# First-order transition point of a 30-state Potts model in three dimensions: bounds proved in Lean

## Problem

Each site of the cubic lattice has one of 30 colours, and a configuration has weight exp(β A), where A is the number of bonds whose ends have the same colour. The model is ordered at β if, when all sites outside the cube [−n, n]³ have the first colour, the probability that the origin has that colour stays bounded away from 1/30 as n grows. The number is the transition point: the infimum of the β ≥ 0 at which the model is ordered. It is less than 2.

## Result

The exact value is between 1.200330722325917370181888923571658600 and 1.200330722325917504220545319335326656. The gap is 1.1e-16 of its size. This result is probabilistic: some of the numerical facts use random numbers, and the proof shows that the chance of a false bound passing is at most 10⁻⁹.

## The claim in Lean 4

```lean
import Mathlib

namespace Problem

noncomputable section

abbrev Site := Fin 3 → ℤ

def box (n : ℕ) : Finset Site := Fintype.piFinset fun _ => Finset.Icc (-(n : ℤ)) n

def colour {n : ℕ} (σ : box n → Fin 30) (x : Site) : Fin 30 :=
  if h : x ∈ box n then σ ⟨x, h⟩ else 0

/-- The sum includes every bond that touches `box n`. -/
def weight (β : ℝ) (n : ℕ) (σ : box n → Fin 30) : ℝ :=
  Real.exp (∑ x ∈ box (n + 1), ∑ i : Fin 3,
    if colour σ x = colour σ (x + Pi.single i 1) then β else 0)

/-- The probability that the origin has the colour of the sites outside `box n`. -/
def sameColour (β : ℝ) (n : ℕ) : ℝ :=
  (∑ σ : box n → Fin 30, if colour σ 0 = 0 then weight β n σ else 0)
    / ∑ σ : box n → Fin 30, weight β n σ

def Ordered (β : ℝ) : Prop := ∃ c : ℝ, 1 / 30 < c ∧ ∀ n, c ≤ sameColour β n

end

end Problem

noncomputable def value : ℝ :=
  sInf (insert 2 {β : ℝ | 0 ≤ β ∧ Problem.Ordered β})

def Lower (b : ℝ) : Prop := b ≤ value

def Upper (b : ℝ) : Prop := value ≤ b
```

## Numerical facts

The proof assumes some finite numerical facts, as the proposition `Facts`, with their definitions in the namespace `Numerics`. They were checked in ball arithmetic by a generated program, which isn't shown.

Some assertions are random. `Passes d` says that those hold for a draw `d` of independent uniform numbers, whose law is `Chance.law`. Of them, `Facts` says only that they hold with probability above 10⁻⁹.

## Proof

These are the proof's source modules, each compiled separately. Generated modules, and some other modules and declarations, are left out, often including the final theorem. Some of these lemmas weren't needed in the end, and some belong to baselines or tests with numerical facts of their own. Only the facts behind the result above were checked. Comments that start with `-->` or `/->` are Lean's own output: what is new in the first goal and its hypotheses before the next tactic, apart from very long entries. In them, … is a subterm that hasn't changed since that goal or hypothesis was last shown.

```lean
section -- Base.Defs
/-! Shared definitions (owner: lead). See ./DESIGN.md. -/
namespace Potts
noncomputable section
open Matrix

abbrev Col := Fin 30

/-- The Potts bond weight. -/
def W (β : ℝ) (s t : Col) : ℝ := if s = t then Real.exp β else 1

/-- Symmetric, positive semidefinite and entrywise nonnegative. -/
structure IsKer {S : Type} (K : S → S → ℝ) : Prop where
  nonneg : ∀ s t, 0 ≤ K s t
  psd : (Matrix.of K).PosSemidef

/-- At most `n` eigenvalues of `E` exceed `θ`. -/
def Gap {S : Type} [Fintype S] (n : ℕ) (E : Matrix S S ℝ) (θ : ℝ) : Prop :=
  ∃ u : Fin n → S → ℝ, ∀ v, (∀ i, u i ⬝ᵥ v = 0) → v ⬝ᵥ E *ᵥ v ≤ θ * (v ⬝ᵥ v)

/-- No eigenvalue of `E` exceeds `θ`. -/
def TopLe {S : Type} [Fintype S] (E : Matrix S S ℝ) (θ : ℝ) : Prop :=
  ∀ v, v ⬝ᵥ E *ᵥ v ≤ θ * (v ⬝ᵥ v)

/-! ### Nearest-neighbour models with site weight `w` and bond kernel `K` -/

def wt1 {S : Type} (K : S → S → ℝ) {b : ℕ} (s : Fin b → S) : ℝ :=
  ∏ i, K (s i) (s (finRotate b i))

def Z1 {S : Type} [Fintype S] (w : S → ℝ) (K : S → S → ℝ) (b : ℕ) : ℝ :=
  ∑ s : Fin b → S, (∏ i, w (s i)) * wt1 K s

/-- `Z1 w K b = trace (chan w K ^ b)` for `1 ≤ b`. -/
def chan {S : Type} (w : S → ℝ) (K : S → S → ℝ) : Matrix S S ℝ :=
  .of fun s t => √(w s) * K s t * √(w t)

def wt2 {S : Type} (K : S → S → ℝ) {b c : ℕ} (s : Fin b × Fin c → S) : ℝ :=
  ∏ p, K (s p) (s (finRotate b p.1, p.2)) * K (s p) (s (p.1, finRotate c p.2))

def Z2 {S : Type} [Fintype S] (w : S → ℝ) (K : S → S → ℝ) (b c : ℕ) : ℝ :=
  ∑ s : Fin b × Fin c → S, (∏ p, w (s p)) * wt2 K s

/-- `Z2 w K b c = trace (rowT w K b ^ c)` for `1 ≤ c`. -/
def rowT {S : Type} (w : S → ℝ) (K : S → S → ℝ) (b : ℕ) : Matrix (Fin b → S) (Fin b → S) ℝ :=
  chan (fun s => (∏ i, w (s i)) * wt1 K s) fun s t => ∏ i, K (s i) (t i)

/-- `Z2 w K = Z2 1 (absorb w K)`. -/
def absorb {S : Type} (w : S → ℝ) (K : S → S → ℝ) (s t : S) : ℝ := √(√(w s)) * K s t * √(√(w t))

/-! ### The Potts model on tori -/

abbrev Plane (b c : ℕ) := Fin b × Fin c → Col

def T (β : ℝ) (b c : ℕ) : Matrix (Plane b c) (Plane b c) ℝ :=
  chan (wt2 (W β)) fun s t => ∏ p, W β (s p) (t p)

def Z3 (β : ℝ) (a b c : ℕ) : ℝ := (T β b c ^ a).trace

/-- With the colours permuted by `g` around the first direction. -/
def Ztw (β : ℝ) (g : Equiv.Perm Col) (a b c : ℕ) : ℝ := ∑ s, (T β b c ^ a) s (g ∘ s)

/-! ### Trial states: marginals of a hidden nearest-neighbour model -/

structure Trial where
  S : Type
  [fin : Fintype S]
  [dec : DecidableEq S]
  col : S → Col
  w : S → ℝ
  K : S → S → ℝ
  w_nonneg : ∀ s, 0 ≤ w s
  ker : IsKer K

attribute [instance] Trial.fin Trial.dec

def Trial.vec (t : Trial) (b c : ℕ) (σ : Plane b c) : ℝ :=
  ∑ s : Fin b × Fin c → t.S, if t.col ∘ s = σ then (∏ p, t.w (s p)) * wt2 t.K s else 0

def Trial.perm (t : Trial) (g : Equiv.Perm Col) : Trial := { t with col := g ∘ t.col }

def Trial.Inv (t : Trial) (g : Equiv.Perm Col) : Prop :=
  ∃ e : Equiv.Perm t.S, ∀ s, t.col (e s) = g (t.col s) ∧ t.w (e s) = t.w s ∧
    ∀ s', t.K (e s) (e s') = t.K s s'

/-- Fully symmetric (disordered phase). -/
def Trial.IsD (t : Trial) : Prop := ∀ g, t.Inv g

/-- Symmetric under the permutations that fix colour 29 (ordered phase). -/
def Trial.IsO (t : Trial) : Prop := ∀ g : Equiv.Perm Col, g 29 = 29 → t.Inv g

def mom (β : ℝ) (t t' : Trial) (k b c : ℕ) : ℝ := t.vec b c ⬝ᵥ (T β b c ^ k) *ᵥ t'.vec b c

/-! ### Baxter's variational numbers for the model `Z2 1 K` -/

/-- A boundary state `φ σ = ∑ ω, [s ∘ ω = σ] ∏ F (ω i) (ω (i + 1))` and a diagonal corner matrix `A`. -/
structure Bdry (S : Type) where
  Ω : Type
  I : Type
  [finΩ : Fintype Ω]
  [decΩ : DecidableEq Ω]
  [finI : Fintype I]
  [decI : DecidableEq I]
  s : Ω → S
  f : Matrix I Ω ℝ
  A : Ω → ℝ
  A_pos : ∀ a, 0 < A a

attribute [instance] Bdry.finΩ Bdry.decΩ Bdry.finI Bdry.decI

/-- Squared residual of `√w * v` as an eigenvector of `chan w K` with eigenvalue 1. -/
def resid {S : Type} [Fintype S] (w : S → ℝ) (K : S → S → ℝ) (v : S → ℝ) : ℝ :=
  ∑ s, w s * ((∑ t, K s t * w t * v t) - v s) ^ 2

namespace Bdry
variable {S : Type} [Fintype S] [DecidableEq S] (B : Bdry S) (K : S → S → ℝ)

def F : Matrix B.Ω B.Ω ℝ := B.fᵀ * B.f
def G : Matrix B.Ω B.Ω ℝ := .of fun a b => K (B.s a) (B.s b) * B.F a b

/-! The strip of height `n` between two boundary states is the 1D model `(wn, kn)`; `vn` is its trial vector. -/
def w1 (a : B.Ω × B.Ω) : ℝ := if B.s a.1 = B.s a.2 then 1 else 0
def k1 (a b : B.Ω × B.Ω) : ℝ := B.G K a.1 b.1 * B.F a.2 b.2
def v1 (a : B.Ω × B.Ω) : ℝ := if a.1 = a.2 then B.A a.1 ^ 2 else 0
def w2 (a : B.Ω × B.Ω) : ℝ := K (B.s a.1) (B.s a.2)
def k2 (a b : B.Ω × B.Ω) : ℝ := B.G K a.1 b.1 * B.G K a.2 b.2
def v2 (a : B.Ω × B.Ω) : ℝ := B.A a.1 * B.F a.1 a.2 * B.A a.2
def w3 (a : S × B.Ω × B.Ω) : ℝ := K a.1 (B.s a.2.1) * K a.1 (B.s a.2.2)
def k3 (a b : S × B.Ω × B.Ω) : ℝ := K a.1 b.1 * B.k2 K a.2 b.2
def v3 (a : S × B.Ω × B.Ω) : ℝ :=
  ∑ c, if B.s c = a.1 then B.A a.2.1 * B.F a.2.1 c * (B.A a.2.2 * B.F a.2.2 c) else 0

def y11 : ℝ := ∑ a, B.A a ^ 4
def y12 : ℝ := ∑ a, B.w2 K a * B.v2 a ^ 2
def y22 : ℝ := (chan B.A (B.G K) ^ 4).trace
def res1 : ℝ := resid B.w1 (B.k1 K) B.v1
def res2 : ℝ := resid (B.w2 K) (B.k2 K) B.v2
def res3 : ℝ := resid (B.w3 K) (B.k3 K) B.v3

/-- What module B1 proves. -/
structure Gaps (θ R : ℝ) : Prop where
  gap1 : Gap 1 (chan B.w1 (B.k1 K)) θ
  gap2 : Gap 1 (chan (B.w2 K) (B.k2 K)) θ
  gap3 : Gap 1 (chan (B.w3 K) (B.k3 K)) θ
  tr1 : Z1 B.w1 (B.k1 K) 2 ≤ R
  tr2 : Z1 (B.w2 K) (B.k2 K) 2 ≤ R
  tr3 : Z1 (B.w3 K) (B.k3 K) 2 ≤ R

end Bdry
end
end Potts
end

section -- Torus.Spec
/-! Eigenvalues, `Gap`, `TopLe`, Temple's inequality and power sums (owner: helper3). -/
namespace Potts
noncomputable section
open Matrix Finset

section Eig
variable {S : Type} [Fintype S] {E : Matrix S S ℝ} {θ L : ℝ} {n : ℕ}

open Classical in
/-- The eigenvalues of a symmetric matrix, in no particular order. -/
@[irreducible] def eig (E : Matrix S S ℝ) : S → ℝ := if h : E.IsHermitian then h.eigenvalues else 0

open Classical in
/-- Row `i` is the unit eigenvector for `eig E i`. -/
@[irreducible] def evec (E : Matrix S S ℝ) : Matrix S S ℝ :=
  if h : E.IsHermitian then (h.eigenvectorUnitary : Matrix S S ℝ)ᵀ else 1

theorem evec_mul_transpose [d : DecidableEq S] (E : Matrix S S ℝ) : evec E * (evec E)ᵀ = 1 := by
  obtain rfl : d = fun a b => Classical.propDecidable _ := Subsingleton.elim _ _
  classical
  unfold evec
  --> ⊢ (if h : E.IsHermitian then (↑h.eigenvectorUnitary)ᵀ else 1) * (if h : E.IsHermitian then (↑h.eigenvectorUnitary)ᵀ else 1)ᵀ = 1
  split_ifs with h
  --> h : E.IsHermitian  ⊢ (↑h.eigenvectorUnitary)ᵀ * (↑h.eigenvectorUnitary)ᵀᵀ = 1
  · exact Unitary.coe_star_mul_self h.eigenvectorUnitary
  --> h : ¬E.IsHermitian  ⊢ 1 * 1ᵀ = 1
  · simp

theorem evec_transpose_mul [DecidableEq S] (E : Matrix S S ℝ) : (evec E)ᵀ * evec E = 1 :=
  mul_eq_one_comm.1 (evec_mul_transpose E)

theorem evec_dot [DecidableEq S] (E : Matrix S S ℝ) (i j : S) :
    evec E i ⬝ᵥ evec E j = if i = j then 1 else 0 := congr($(evec_mul_transpose E) i j)

theorem mulVec_evec (hE : E.IsHermitian) (i : S) : E *ᵥ evec E i = eig E i • evec E i := by
  classical
  simp only [evec, eig, dif_pos hE]
  --> ⊢ E *ᵥ (↑hE.eigenvectorUnitary)ᵀ i = hE.eigenvalues i • (↑hE.eigenvectorUnitary)ᵀ i
  exact hE.mulVec_eigenvectorBasis i

theorem eig_nonneg (hE : E.PosSemidef) (i : S) : 0 ≤ eig E i := by
  classical
  simp only [eig, dif_pos hE.1]
  --> ⊢ 0 ≤ ⋯.eigenvalues i
  exact hE.eigenvalues_nonneg i

theorem form_comm (hE : E.IsHermitian) (u v : S → ℝ) : u ⬝ᵥ E *ᵥ v = v ⬝ᵥ E *ᵥ u := by
  rw [dotProduct_mulVec, ← mulVec_transpose, dotProduct_comm, show Eᵀ = E from hE]

theorem form_nonneg (hE : E.PosSemidef) (v : S → ℝ) : 0 ≤ v ⬝ᵥ E *ᵥ v :=
  hE.dotProduct_mulVec_nonneg v

theorem dot_self_nonneg (v : S → ℝ) : 0 ≤ v ⬝ᵥ v := sum_nonneg fun _ _ => mul_self_nonneg _

theorem dot_eq_sum_eig (E : Matrix S S ℝ) (u v : S → ℝ) :
    u ⬝ᵥ v = ∑ i, (evec E i ⬝ᵥ u) * (evec E i ⬝ᵥ v) := by
  classical
  change _ = (evec E *ᵥ u) ⬝ᵥ (evec E *ᵥ v)
  --> ⊢ u ⬝ᵥ v = evec E *ᵥ u ⬝ᵥ evec E *ᵥ v
  rw [dotProduct_mulVec, ← mulVec_transpose, mulVec_mulVec, evec_transpose_mul, one_mulVec]

theorem evec_dot_mulVec (hE : E.IsHermitian) (i : S) (v : S → ℝ) :
    evec E i ⬝ᵥ E *ᵥ v = eig E i * (evec E i ⬝ᵥ v) := by
  rw [form_comm hE, mulVec_evec hE, dotProduct_smul, dotProduct_comm, smul_eq_mul]

theorem evec_dot_pow [DecidableEq S] (hE : E.IsHermitian) (k : ℕ) (i : S) (v : S → ℝ) :
    evec E i ⬝ᵥ (E ^ k) *ᵥ v = eig E i ^ k * (evec E i ⬝ᵥ v) := by
  induction k with
  --> ⊢ evec E i ⬝ᵥ E ^ 0 *ᵥ v = eig E i ^ 0 * evec E i ⬝ᵥ v
  | zero => simp
  --> ih : evec E i ⬝ᵥ E ^ k *ᵥ v = eig E i ^ k * evec E i ⬝ᵥ v
  --> ⊢ evec E i ⬝ᵥ E ^ (k + 1) *ᵥ v = eig E i ^ (k + 1) * evec E i ⬝ᵥ v
  | succ k ih => rw [pow_succ', ← mulVec_mulVec, evec_dot_mulVec hE, ih]; /-> ⊢ eig E i * (eig E i ^ k * evec E i ⬝ᵥ v) = eig E i ^ (k + 1) * evec E i ⬝ᵥ v -/ ring

theorem form_eq_sum_eig (hE : E.IsHermitian) (u v : S → ℝ) :
    u ⬝ᵥ E *ᵥ v = ∑ i, eig E i * ((evec E i ⬝ᵥ u) * (evec E i ⬝ᵥ v)) := by
  rw [dot_eq_sum_eig E]
  --> ⊢ ∑ i, evec E i ⬝ᵥ u * evec E i ⬝ᵥ E *ᵥ v = ∑ i, eig E i * (evec E i ⬝ᵥ u * evec E i ⬝ᵥ v)
  exact sum_congr rfl fun i _ => by rw [evec_dot_mulVec hE]; /-> i : S;  x✝ : i ∈ univ  ⊢ evec E i ⬝ᵥ u * (eig E i * evec E i ⬝ᵥ v) = eig E i * (evec E i ⬝ᵥ u * evec E i ⬝ᵥ v) -/ ring

theorem form_pow_eq [DecidableEq S] (hE : E.IsHermitian) (k : ℕ) (u v : S → ℝ) :
    u ⬝ᵥ (E ^ k) *ᵥ v = ∑ i, eig E i ^ k * ((evec E i ⬝ᵥ u) * (evec E i ⬝ᵥ v)) := by
  rw [dot_eq_sum_eig E]
  --> ⊢ ∑ i, evec E i ⬝ᵥ u * evec E i ⬝ᵥ E ^ k *ᵥ v = ∑ i, eig E i ^ k * (evec E i ⬝ᵥ u * evec E i ⬝ᵥ v)
  exact sum_congr rfl fun i _ => by rw [evec_dot_pow hE]; /-> i : S;  x✝ : i ∈ univ  ⊢ evec E i ⬝ᵥ u * (eig E i ^ k * evec E i ⬝ᵥ v) = eig E i ^ k * (evec E i ⬝ᵥ u * evec E i ⬝ᵥ v) -/ ring

/-- For twisted traces and traces over a sector. -/
theorem trace_pow_mul_eq [DecidableEq S] (hE : E.IsHermitian) (k : ℕ) (P : Matrix S S ℝ) :
    (E ^ k * P).trace = ∑ i, eig E i ^ k * (evec E i ⬝ᵥ P *ᵥ evec E i) := by
  simp only [← evec_dot_pow hE, mulVec_mulVec]
  --> ⊢ (E ^ k * P).trace = ∑ x, evec E x ⬝ᵥ (E ^ k * P) *ᵥ evec E x
  generalize E ^ k * P = M
  --> M : Matrix S S ℝ  ⊢ M.trace = ∑ x, evec E x ⬝ᵥ M *ᵥ evec E x
  rw [← mul_one M, ← evec_transpose_mul E, ← mul_assoc, trace_mul_comm, mul_assoc M,
    evec_transpose_mul, mul_one]
  --> ⊢ (evec E * (M * (evec E)ᵀ)).trace = ∑ x, evec E x ⬝ᵥ M *ᵥ evec E x
  rfl

theorem trace_pow_eq [DecidableEq S] (hE : E.IsHermitian) (k : ℕ) :
    (E ^ k).trace = ∑ i, eig E i ^ k := by
  simpa [evec_dot] using trace_pow_mul_eq hE k 1

theorem eig_eq_form (hE : E.IsHermitian) (i : S) : eig E i = evec E i ⬝ᵥ E *ᵥ evec E i := by
  classical
  simp [evec_dot_mulVec hE, evec_dot]

theorem form_le_of_eig (hE : E.IsHermitian) (v : S → ℝ) (h : ∀ i, evec E i ⬝ᵥ v = 0 ∨ eig E i ≤ θ) :
    v ⬝ᵥ E *ᵥ v ≤ θ * (v ⬝ᵥ v) := by
  rw [form_eq_sum_eig hE, dot_eq_sum_eig E v v, mul_sum]
  --> ⊢ ∑ i, eig E i * (evec E i ⬝ᵥ v * evec E i ⬝ᵥ v) ≤ ∑ i, θ * (evec E i ⬝ᵥ v * evec E i ⬝ᵥ v)
  refine sum_le_sum fun i _ => ?_
  --> i : S;  x✝ : i ∈ univ
  --> ⊢ eig E i * (evec E i ⬝ᵥ v * evec E i ⬝ᵥ v) ≤ θ * (evec E i ⬝ᵥ v * evec E i ⬝ᵥ v)
  rcases h i with h | h
  --> h : evec E i ⬝ᵥ v = 0
  · simp [h]
  --> h : eig E i ≤ θ
  · exact mul_le_mul_of_nonneg_right h (mul_self_nonneg _)

theorem topLe_iff (hE : E.IsHermitian) : TopLe E θ ↔ ∀ i, eig E i ≤ θ := by
  classical
  exact ⟨fun h i => by simpa [← eig_eq_form hE, evec_dot] using h (evec E i),
    fun h v => form_le_of_eig hE v fun i => .inr (h i)⟩

/-- Fewer equations than unknowns. -/
theorem exists_null {ι κ : Type} [Fintype ι] [Fintype κ] (M : Matrix κ ι ℝ)
    (h : Fintype.card κ < Fintype.card ι) : ∃ c, c ≠ 0 ∧ M *ᵥ c = 0 := by
  obtain ⟨c, h1, h2⟩ := Submodule.exists_mem_ne_zero_of_ne_bot
    (LinearMap.ker_ne_bot_of_finrank_lt (f := M.mulVecLin) (by simpa using h))
  --> c : ι → ℝ;  h1 : c ∈ M.mulVecLin.ker;  h2 : c ≠ 0
  exact ⟨c, h2, h1⟩

/-- Min-max: among more than `n` vectors, some nontrivial combination has Rayleigh quotient `≤ θ`. -/
theorem Gap.exists_comb (h : Gap n E θ) {ι : Type} [Fintype ι] (V : Matrix ι S ℝ)
    (hn : n < Fintype.card ι) :
    ∃ c, c ≠ 0 ∧ (c ᵥ* V) ⬝ᵥ E *ᵥ (c ᵥ* V) ≤ θ * ((c ᵥ* V) ⬝ᵥ (c ᵥ* V)) := by
  obtain ⟨u, hu⟩ := h
  --> u : Fin n → S → ℝ;  hu : ∀ (v : S → ℝ), (∀ (i : Fin n), u i ⬝ᵥ v = 0) → v ⬝ᵥ E *ᵥ v ≤ θ * v ⬝ᵥ v
  obtain ⟨c, h0, hc⟩ := exists_null (Matrix.of u * Vᵀ) (by simpa using hn)
  --> c : ι → ℝ;  h0 : c ≠ 0;  hc : (of u * Vᵀ) *ᵥ c = 0
  rw [← mulVec_mulVec, mulVec_transpose] at hc
  --> hc : of u *ᵥ c ᵥ* V = 0
  exact ⟨c, h0, hu _ fun i => congrFun hc i⟩

theorem gap_iff (hE : E.IsHermitian) :
    Gap n E θ ↔ ∃ I : Finset S, I.card ≤ n ∧ ∀ i ∉ I, eig E i ≤ θ := by
  classical
  constructor
  --> ⊢ Gap n E θ → ∃ I, #I ≤ n ∧ ∀ i ∉ I, eig E i ≤ θ
  · intro h
    --> h : Gap n E θ
    refine ⟨univ.filter (θ < eig E ·), not_lt.1 fun hn => ?_, by simp⟩
    --> hn : n < #{x | θ < eig E x}  ⊢ False
    let V : Matrix {i // θ < eig E i} S ℝ := .of fun i => evec E i
    obtain ⟨c, h0, hc⟩ := h.exists_comb V (by rwa [Fintype.card_subtype])
    --> c : { i // θ < eig E i } → ℝ;  h0 : c ≠ 0;  hc : c ᵥ* V ⬝ᵥ E *ᵥ c ᵥ* V ≤ θ * c ᵥ* V ⬝ᵥ c ᵥ* V
    have e (i) : evec E i ⬝ᵥ (c ᵥ* V) = ∑ j, c j * if j.1 = i then 1 else 0 := by
      rw [dotProduct_comm, ← dotProduct_mulVec]
      --> ⊢ c ⬝ᵥ V *ᵥ evec E i = ∑ j, c j * if ↑j = i then 1 else 0
      exact sum_congr rfl fun j _ => congrArg _ (evec_dot E j i)
    rw [form_eq_sum_eig hE, dot_eq_sum_eig E (c ᵥ* V), mul_sum] at hc
    --> hc : ∑ i, eig E i * (evec E i ⬝ᵥ c ᵥ* V * evec E i ⬝ᵥ c ᵥ* V) ≤ ∑ i, θ * (evec E i ⬝ᵥ c ᵥ* V * evec E i ⬝ᵥ c ᵥ* V)
    obtain ⟨j, hj⟩ := Function.ne_iff.1 h0
    --> j : { i // θ < eig E i };  hj : c j ≠ 0 j
    refine hc.not_gt (sum_lt_sum (fun i _ => ?_) ⟨j, mem_univ _, mul_lt_mul_of_pos_right j.2 ?_⟩)
    --> i : S;  x✝ : i ∈ univ
    --> ⊢ θ * (evec E i ⬝ᵥ c ᵥ* V * evec E i ⬝ᵥ c ᵥ* V) ≤ eig E i * (evec E i ⬝ᵥ c ᵥ* V * evec E i ⬝ᵥ c ᵥ* V)
    · by_cases hi : θ < eig E i
      --> hi : θ < eig E i
      · exact mul_le_mul_of_nonneg_right hi.le (mul_self_nonneg _)
      --> hi : ¬θ < eig E i
      · rw [e, sum_eq_zero fun j _ => by rw [if_neg fun h : j.1 = i => hi (h ▸ j.2), mul_zero]]
        --> ⊢ θ * (0 * 0) ≤ eig E i * (0 * 0)
        simp
    --> ⊢ 0 < evec E ↑j ⬝ᵥ c ᵥ* V * evec E ↑j ⬝ᵥ c ᵥ* V
    · simpa [e, ← Subtype.ext_iff] using hj
  --> ⊢ (∃ I, #I ≤ n ∧ ∀ i ∉ I, eig E i ≤ θ) → Gap n E θ
  · rintro ⟨I, hn, hI⟩
    --> I : Finset S;  hn : #I ≤ n;  hI : ∀ i ∉ I, eig E i ≤ θ
    obtain ⟨f⟩ : Nonempty (I ↪ Fin n) := Function.Embedding.nonempty_of_card_le (by simpa using hn)
    refine ⟨Function.extend f (fun i => evec E i) 0, fun v hv => form_le_of_eig hE v fun i => ?_⟩
    --> v : S → ℝ;  hv : ∀ (i : Fin n), Function.extend (⇑f) (fun i => evec E ↑i) 0 i ⬝ᵥ v = 0;  i : S
    --> ⊢ evec E i ⬝ᵥ v = 0 ∨ eig E i ≤ θ
    by_cases hi : i ∈ I
    --> hi : i ∈ I
    · exact .inl (by simpa [f.injective.extend_apply] using hv (f ⟨i, hi⟩))
    --> hi : i ∉ I
    · exact .inr (hI i hi)

theorem gap_iff_card (hE : E.IsHermitian) : Gap n E θ ↔ #{i | θ < eig E i} ≤ n := by
  rw [gap_iff hE]
  --> ⊢ (∃ I, #I ≤ n ∧ ∀ i ∉ I, eig E i ≤ θ) ↔ #{i | θ < eig E i} ≤ n
  refine ⟨fun ⟨I, hn, hI⟩ => (card_le_card fun i hi => ?_).trans hn, fun h => ⟨_, h, by simp⟩⟩
  --> x✝ : ∃ I, #I ≤ n ∧ ∀ i ∉ I, eig E i ≤ θ;  I : Finset S;  hn : #I ≤ n;  hI : ∀ i ∉ I, eig E i ≤ θ
  --> i : S;  hi : i ∈ {i | θ < eig E i}  ⊢ i ∈ I
  by_contra h
  --> h : i ∉ I  ⊢ False
  exact (hI i h).not_gt (by simpa using hi)

theorem gap_one_iff (hE : E.IsHermitian) :
    Gap 1 E θ ↔ ∀ i, θ < eig E i → ∀ j, θ < eig E j → i = j := by
  simp [gap_iff_card hE, card_le_one]

theorem TopLe.mono (h : TopLe E θ) (hθ : θ ≤ L) : TopLe E L :=
  fun v => (h v).trans (mul_le_mul_of_nonneg_right hθ (dot_self_nonneg v))

theorem Gap.mono (h : Gap n E θ) (hθ : θ ≤ L) : Gap n E L :=
  let ⟨u, hu⟩ := h
  ⟨u, fun v hv => (hu v hv).trans (mul_le_mul_of_nonneg_right hθ (dot_self_nonneg v))⟩

theorem TopLe.gap (h : TopLe E θ) (n : ℕ) : Gap n E θ := ⟨0, fun v _ => h v⟩

variable [DecidableEq S]

theorem TopLe.form_pow_add (h : TopLe E θ) (hE : E.PosSemidef) (j k : ℕ) (v : S → ℝ) :
    v ⬝ᵥ (E ^ (k + j)) *ᵥ v ≤ θ ^ j * (v ⬝ᵥ (E ^ k) *ᵥ v) := by
  rw [form_pow_eq hE.1, form_pow_eq hE.1, mul_sum]
  --> ⊢ ∑ i, eig E i ^ (k + j) * (evec E i ⬝ᵥ v * evec E i ⬝ᵥ v) ≤ ∑ i, θ ^ j * (eig E i ^ k * (evec E i ⬝ᵥ v * evec E i ⬝ᵥ v))
  refine sum_le_sum fun i _ => ?_
  --> i : S;  x✝ : i ∈ univ
  --> ⊢ eig E i ^ (k + j) * (evec E i ⬝ᵥ v * evec E i ⬝ᵥ v) ≤ θ ^ j * (eig E i ^ k * (evec E i ⬝ᵥ v * evec E i ⬝ᵥ v))
  rw [add_comm, pow_add, mul_assoc]
  --> ⊢ eig E i ^ j * … ≤ θ ^ j * (eig E i ^ k * (evec E i ⬝ᵥ v * evec E i ⬝ᵥ v))
  exact mul_le_mul_of_nonneg_right (pow_le_pow_left₀ (eig_nonneg hE i) ((topLe_iff hE.1).1 h i) j)
    (mul_nonneg (pow_nonneg (eig_nonneg hE i) k) (mul_self_nonneg _))

theorem TopLe.pow (h : TopLe E θ) (hE : E.PosSemidef) (j : ℕ) : TopLe (E ^ j) (θ ^ j) :=
  fun v => by simpa using h.form_pow_add hE j 0 v

theorem TopLe.trace_pow_add (h : TopLe E θ) (hE : E.PosSemidef) (j k : ℕ) :
    (E ^ (k + j)).trace ≤ θ ^ j * (E ^ k).trace := by
  simp only [trace, mul_sum]
  --> ⊢ ∑ i, (E ^ (k + j)).diag i ≤ ∑ i, θ ^ j * (E ^ k).diag i
  exact sum_le_sum fun i _ => by simpa using h.form_pow_add hE j k (Pi.single i 1)

/-- Cauchy-Schwarz, and log-convexity of moments. -/
theorem form_sq_le (hE : E.PosSemidef) {i j k : ℕ} (h : i + j = 2 * k) (u v : S → ℝ) :
    (u ⬝ᵥ (E ^ k) *ᵥ v) ^ 2 ≤ (u ⬝ᵥ (E ^ i) *ᵥ u) * (v ⬝ᵥ (E ^ j) *ᵥ v) := by
  simp only [form_pow_eq hE.1]
  --> ⊢ (∑ i, eig E i ^ k * (evec E i ⬝ᵥ u * evec E i ⬝ᵥ v)) ^ 2 ≤ (∑ i_1, eig E i_1 ^ i * (evec E i_1 ⬝ᵥ u * evec E i_1 ⬝ᵥ u)) * ∑ i, eig E i ^ j * (evec E i ⬝ᵥ v * evec E i ⬝ᵥ v)
  have := fun (m : ℕ) (u : S → ℝ) s (_ : s ∈ univ) =>
    mul_nonneg (pow_nonneg (eig_nonneg hE s) m) (mul_self_nonneg (evec E s ⬝ᵥ u))
  --> this : ∀ (m : ℕ) (u : S → ℝ), ∀ s ∈ univ, 0 ≤ eig E s ^ m * (evec E s ⬝ᵥ u * evec E s ⬝ᵥ u)
  refine sum_sq_le_sum_mul_sum_of_sq_le_mul _ (this i u) (this j v) fun s _ => le_of_eq ?_
  --> s : S;  x✝ : s ∈ univ
  --> ⊢ (eig E s ^ k * (evec E s ⬝ᵥ u * evec E s ⬝ᵥ v)) ^ 2 = eig E s ^ i * (evec E s ⬝ᵥ u * evec E s ⬝ᵥ u) * (eig E s ^ j * (evec E s ⬝ᵥ v * evec E s ⬝ᵥ v))
  rw [mul_pow, ← pow_mul', ← h]; /-> ⊢ eig E s ^ (i + j) * (evec E s ⬝ᵥ u * evec E s ⬝ᵥ v) ^ 2 = … -/ ring

/-- Temple's inequality. -/
theorem Gap.temple (h : Gap 1 E θ) (hE : E.IsHermitian) (v : S → ℝ)
    (h1 : θ * (v ⬝ᵥ v) < v ⬝ᵥ E *ᵥ v)
    (h2 : v ⬝ᵥ (E ^ 2) *ᵥ v - θ * (v ⬝ᵥ E *ᵥ v) ≤ L * (v ⬝ᵥ E *ᵥ v - θ * (v ⬝ᵥ v))) : TopLe E L := by
  obtain ⟨i, hi⟩ : ∃ i, θ < eig E i := by
    by_contra! hc
    --> hc : ∀ (i : S), eig E i ≤ θ  ⊢ False
    exact h1.not_ge ((topLe_iff hE).2 hc v)
  have hj (j) : j = i ∨ eig E j ≤ θ :=
    (lt_or_ge _ _).imp_left fun hj => (gap_one_iff hE).1 h j hj i hi
  have key : eig E i * (v ⬝ᵥ E *ᵥ v - θ * (v ⬝ᵥ v)) ≤ v ⬝ᵥ (E ^ 2) *ᵥ v - θ * (v ⬝ᵥ E *ᵥ v) := by
    rw [form_pow_eq hE, form_eq_sum_eig hE, dot_eq_sum_eig E v v]
    --> ⊢ eig E i * (∑ i, eig E i * (evec E i ⬝ᵥ v * evec E i ⬝ᵥ v) - θ * ∑ i, evec E i ⬝ᵥ v * evec E i ⬝ᵥ v) ≤ ∑ i, eig E i ^ 2 * (evec E i ⬝ᵥ v * evec E i ⬝ᵥ v) - θ * ∑ i, eig E i * (evec E i ⬝ᵥ v * evec E i ⬝ᵥ v)
    simp only [mul_sum, ← sum_sub_distrib]
    --> ⊢ ∑ i_1, eig E i * (eig E i_1 * (evec E i_1 ⬝ᵥ v * evec E i_1 ⬝ᵥ v) - θ * (evec E i_1 ⬝ᵥ v * evec E i_1 ⬝ᵥ v)) ≤ ∑ x, (eig E x ^ 2 * (evec E x ⬝ᵥ v * evec E x ⬝ᵥ v) - θ * (eig E x * (evec E x ⬝ᵥ v * evec E x ⬝ᵥ v)))
    refine sum_le_sum fun j _ => ?_
    --> j : S;  x✝ : j ∈ univ
    --> ⊢ eig E i * (eig E j * (evec E j ⬝ᵥ v * evec E j ⬝ᵥ v) - θ * (evec E j ⬝ᵥ v * evec E j ⬝ᵥ v)) ≤ eig E j ^ 2 * (evec E j ⬝ᵥ v * evec E j ⬝ᵥ v) - θ * (eig E j * (evec E j ⬝ᵥ v * evec E j ⬝ᵥ v))
    rcases hj j with rfl | hj
    --> hi : θ < eig E j;  hj : ∀ (j_1 : S), j_1 = j ∨ eig E j_1 ≤ θ  ⊢ eig E j * … ≤ …
    · exact le_of_eq (by ring)
    --> hj : eig E j ≤ θ
    · linarith [mul_nonneg (mul_nonneg (sub_nonneg.2 hj) (sub_nonneg.2 (hj.trans hi.le)))
        (mul_self_nonneg (evec E j ⬝ᵥ v))]
  have hL : eig E i ≤ L := le_of_mul_le_mul_right (key.trans h2) (sub_pos.2 h1)
  exact (topLe_iff hE).2 fun j => by rcases hj j with rfl | hj <;> linarith

/-- The rest of a trace bounds the gap: `n` eigenvalues that use up all but `θ ^ k` of it. -/
theorem gap_of_trace (hE : E.PosSemidef) (hθ : 0 ≤ θ) {k : ℕ} (hk : k ≠ 0) (I : Finset S)
    (hI : I.card ≤ n) (h : (E ^ k).trace ≤ ∑ i ∈ I, eig E i ^ k + θ ^ k) : Gap n E θ := by
  refine (gap_iff hE.1).2 ⟨I, hI, fun j hj => le_of_pow_le_pow_left₀ hk hθ ?_⟩
  --> j : S;  hj : j ∉ I  ⊢ eig E j ^ k ≤ θ ^ k
  have := sum_le_univ_sum_of_nonneg (s := insert j I) fun i => pow_nonneg (eig_nonneg hE i) k
  --> this : ∑ x ∈ insert j I, eig E x ^ k ≤ ∑ x, eig E x ^ k
  rw [sum_insert hj, ← trace_pow_eq hE.1] at this
  --> this : eig E j ^ k + ∑ x ∈ I, eig E x ^ k ≤ (E ^ k).trace
  linarith

theorem topLe_of_trace (hE : E.PosSemidef) (hθ : 0 ≤ θ) {k : ℕ} (hk : k ≠ 0)
    (h : (E ^ k).trace ≤ θ ^ k) : TopLe E θ := fun v =>
  let ⟨_, hu⟩ := gap_of_trace (n := 0) hE hθ hk ∅ le_rfl (by simpa using h)
  hu v fun i => i.elim0

end Eig

/-! ### Power sums: reflection positivity in one direction -/

theorem le_of_pow_le_mul_pow {x y C : ℝ} (hy : 0 ≤ y) (N : ℕ) (h : ∀ n, N ≤ n → x ^ n ≤ C * y ^ n) :
    x ≤ y := by
  by_contra! hc
  --> hc : y < x  ⊢ False
  have hx := hy.trans_lt hc
  --> hx : 0 < x
  have := (tendsto_pow_atTop_nhds_zero_of_lt_one (div_nonneg hy hx.le) ((div_lt_one hx).2 hc)).const_mul C
  --> this : Filter.Tendsto (fun x_1 => C * (y / x) ^ x_1) Filter.atTop (nhds (C * 0))
  obtain ⟨n, h1, h2⟩ := ((this.eventually (gt_mem_nhds (show C * 0 < 1 by simp))).and
    (Filter.eventually_ge_atTop N)).exists
  --> n : ℕ;  h1 : C * (y / x) ^ n < 1;  h2 : N ≤ n
  rw [div_pow, ← mul_div_assoc, div_lt_one (pow_pos hx n)] at h1
  --> h1 : C * y ^ n < x ^ n
  exact h1.not_ge (h n h2)

theorem sum_pow_le_pow {ι : Type} (s : Finset ι) {l : ι → ℝ} (hl : ∀ i, 0 ≤ l i) {x : ℝ} (hx : 0 ≤ x)
    {m n : ℕ} (hm : 1 ≤ m) (hn : m ≤ n) (h : ∑ i ∈ s, l i ^ m ≤ x ^ m) : ∑ i ∈ s, l i ^ n ≤ x ^ n := by
  induction n, hn using Nat.le_induction with
  --> ⊢ ∑ i ∈ s, l i ^ m ≤ x ^ m
  | base => exact h
  | succ n _ ih =>
    --> ih : ∑ i ∈ s, l i ^ n ≤ x ^ n  ⊢ ∑ i ∈ s, l i ^ (n + 1) ≤ x ^ (n + 1)
    simp only [pow_succ]
    --> ⊢ ∑ x ∈ s, l x ^ n * l x ≤ x ^ n * x
    refine le_trans ?_ (mul_le_mul_of_nonneg_right ih hx)
    --> ⊢ ∑ x ∈ s, l x ^ n * l x ≤ (∑ i ∈ s, l i ^ n) * x
    rw [sum_mul]
    --> ⊢ ∑ x ∈ s, l x ^ n * l x ≤ ∑ i ∈ s, l i ^ n * x
    exact sum_le_sum fun i hi => mul_le_mul_of_nonneg_left (le_of_pow_le_pow_left₀ (by omega) hx
      ((single_le_sum (fun i _ => pow_nonneg (hl i) m) hi).trans h)) (pow_nonneg (hl i) n)

def PowSum (Z : ℕ → ℝ) : Prop :=
  ∃ (ι : Type) (_ : Fintype ι) (l : ι → ℝ), (∀ i, 0 ≤ l i) ∧ ∀ n, 1 ≤ n → Z n = ∑ i, l i ^ n

theorem powSum_trace {S : Type} [Fintype S] [DecidableEq S] {E : Matrix S S ℝ} (hE : E.PosSemidef) :
    PowSum fun n => (E ^ n).trace := ⟨S, _, eig E, eig_nonneg hE, fun n _ => trace_pow_eq hE.1 n⟩

namespace PowSum
variable {Z : ℕ → ℝ} {m n : ℕ} {x : ℝ}

theorem congr (h : PowSum Z) {Z' : ℕ → ℝ} (e : ∀ n, 1 ≤ n → Z' n = Z n) : PowSum Z' :=
  let ⟨ι, _, l, h0, h⟩ := h
  ⟨ι, _, l, h0, fun n hn => (e n hn).trans (h n hn)⟩

theorem nonneg (h : PowSum Z) (hn : 1 ≤ n) : 0 ≤ Z n :=
  let ⟨_, _, _, h0, h⟩ := h
  h n hn ▸ sum_nonneg fun i _ => pow_nonneg (h0 i) n

theorem scale (h : PowSum Z) (hx : 0 ≤ x) : PowSum fun n => x ^ n * Z n :=
  let ⟨ι, f, l, h0, h⟩ := h
  ⟨ι, f, fun i => x * l i, fun i => mul_nonneg hx (h0 i), fun n hn => by simp [h n hn, mul_sum, mul_pow]⟩

theorem le_pow (h : PowSum Z) (hx : 0 ≤ x) (hm : 1 ≤ m) (hn : m ≤ n) : Z m ≤ x ^ m → Z n ≤ x ^ n := by
  obtain ⟨ι, _, l, h0, h⟩ := h
  --> ι : Type;  w✝ : Fintype ι;  l : ι → ℝ;  h0 : ∀ (i : ι), 0 ≤ l i
  --> h : ∀ (n : ℕ), 1 ≤ n → Z n = ∑ i, l i ^ n
  rw [h m hm, h n (hm.trans hn)]
  --> ⊢ ∑ i, l i ^ m ≤ x ^ m → ∑ i, l i ^ n ≤ x ^ n
  exact sum_pow_le_pow _ h0 hx hm hn

theorem le_exp (h : PowSum Z) (hm : 1 ≤ m) (hn : m ≤ n) :
    Z m ≤ Real.exp (m * x) → Z n ≤ Real.exp (n * x) := by
  simpa only [Real.exp_nat_mul] using h.le_pow (Real.exp_pos x).le hm hn

theorem le_rpow (h : PowSum Z) (hm : 1 ≤ m) (hn : m ≤ n) (hZ : Z m ≤ x) : Z n ≤ x ^ (n / m : ℝ) := by
  have hx := (h.nonneg hm).trans hZ
  --> hx : 0 ≤ x
  rw [div_eq_inv_mul, Real.rpow_mul_natCast hx]
  --> ⊢ Z n ≤ (x ^ (↑m)⁻¹) ^ n
  exact h.le_pow (Real.rpow_nonneg hx _) hm hn (by rwa [Real.rpow_inv_natCast_pow hx (by omega)])

theorem mul_le (h : PowSum Z) (hm : 1 ≤ m) (hn : 1 ≤ n) : Z (n * m) ≤ Z m ^ n := by
  have := h.le_rpow hm (Nat.le_mul_of_pos_left m hn) le_rfl
  --> this : Z (n * m) ≤ Z m ^ (↑(n * m) / ↑m)
  rwa [Nat.cast_mul, mul_div_cancel_right₀ _ (by positivity), Real.rpow_natCast] at this

theorem sq_le (h : PowSum Z) (hm : 1 ≤ m) (hn : 1 ≤ n) {k : ℕ} (e : m + n = 2 * k) :
    Z k ^ 2 ≤ Z m * Z n := by
  obtain ⟨ι, _, l, h0, h⟩ := h
  --> ι : Type;  w✝ : Fintype ι;  l : ι → ℝ;  h0 : ∀ (i : ι), 0 ≤ l i
  --> h : ∀ (n : ℕ), 1 ≤ n → Z n = ∑ i, l i ^ n
  rw [h m hm, h n hn, h k (by omega)]
  --> ⊢ (∑ i, l i ^ k) ^ 2 ≤ (∑ i, l i ^ m) * ∑ i, l i ^ n
  exact sum_sq_le_sum_mul_sum_of_sq_le_mul _ (fun i _ => pow_nonneg (h0 i) _)
    (fun i _ => pow_nonneg (h0 i) _) fun i _ => by rw [← pow_mul', ← e, pow_add]

end PowSum
end
end Potts
end

section -- Torus.Net
/-! Kernels, transfer matrices and reflection positivity for `Z1`, `Z2`, `Z3`, `Ztw` (owner: helper3). -/
namespace Potts
noncomputable section
open Matrix Finset

variable {S S' : Type} {K K' : S → S → ℝ} {w : S → ℝ} {β x : ℝ} {a b c a' b' c' : ℕ}

/-- The tensor power of a kernel. -/
def prodK {ι : Type} [Fintype ι] (K : S → S → ℝ) (s t : ι → S) : ℝ := ∏ i, K (s i) (t i)

namespace IsKer

theorem symm (h : IsKer K) (s t : S) : K s t = K t s := congr($(h.psd.1.eq) t s)

theorem comp (h : IsKer K) (f : S' → S) : IsKer fun s t => K (f s) (f t) :=
  ⟨fun _ _ => h.nonneg _ _, h.psd.submatrix f⟩

theorem mul (h : IsKer K) (h' : IsKer K') : IsKer fun s t => K s t * K' s t :=
  ⟨fun _ _ => mul_nonneg (h.nonneg _ _) (h'.nonneg _ _), h.psd.hadamard h'.psd⟩

theorem add (h : IsKer K) (h' : IsKer K') : IsKer fun s t => K s t + K' s t :=
  ⟨fun _ _ => add_nonneg (h.nonneg _ _) (h'.nonneg _ _), h.psd.add h'.psd⟩

theorem smul (h : IsKer K) (hx : 0 ≤ x) : IsKer fun s t => x * K s t :=
  ⟨fun _ _ => mul_nonneg hx (h.nonneg _ _), h.psd.smul hx⟩

theorem delta [DecidableEq S] : IsKer fun s t : S => if s = t then 1 else 0 :=
  ⟨fun _ _ => by positivity, PosSemidef.one⟩

theorem one : IsKer fun _ _ : S => 1 := by simpa using (delta (S := Unit)).comp fun _ : S => ()

theorem prod {ι : Type} (I : Finset ι) {K : ι → S → S → ℝ} (h : ∀ i, IsKer (K i)) :
    IsKer fun s t => ∏ i ∈ I, K i s t := by
  induction I using Finset.cons_induction with
  --> ⊢ IsKer fun s t => ∏ i ∈ ∅, K i s t
  | empty => exact one
  --> i : ι;  hi : i ∉ I;  ih : IsKer fun s t => ∏ i ∈ I, K i s t
  --> ⊢ IsKer fun s t => ∏ i ∈ cons i I hi, K i s t
  | cons i I hi ih => simpa only [prod_cons] using (h i).mul ih

theorem pi {ι : Type} [Fintype ι] (h : IsKer K) : IsKer (prodK (ι := ι) K) :=
  prod univ fun i => h.comp fun s : ι → S => s i

theorem kron {K' : S' → S' → ℝ} (h : IsKer K) (h' : IsKer K') :
    IsKer fun s t : S × S' => K s.1 t.1 * K' s.2 t.2 := (h.comp _).mul (h'.comp _)

end IsKer

theorem psd_conj [Finite S] (h : (Matrix.of K).PosSemidef) (f : S → ℝ) :
    (Matrix.of fun s t => f s * K s t * f t).PosSemidef := by
  refine Eq.subst (motive := PosSemidef) ?_ (h.hadamard (posSemidef_vecMulVec_self_star f))
  --> ⊢ of K ⊙ vecMulVec f (star f) = of fun s t => f s * K s t * f t
  ext s t
  --> s t : S  ⊢ (of K ⊙ vecMulVec f (star f)) s t = of (fun s t => f s * K s t * f t) s t
  simp [vecMulVec]; /-> ⊢ K s t * (f s * f t) = f s * K s t * f t -/ ring

theorem IsKer.conj [Finite S] (h : IsKer K) {f : S → ℝ} (hf : ∀ s, 0 ≤ f s) :
    IsKer fun s t => f s * K s t * f t :=
  ⟨fun _ _ => mul_nonneg (mul_nonneg (hf _) (h.nonneg _ _)) (hf _), psd_conj h.psd f⟩

theorem IsKer.absorb [Finite S] (h : IsKer K) (w : S → ℝ) : IsKer (absorb w K) :=
  h.conj fun _ => Real.sqrt_nonneg _

theorem chan_psd [Finite S] (w : S → ℝ) (h : (Matrix.of K).PosSemidef) : (chan w K).PosSemidef :=
  psd_conj h _

theorem chan_nonneg (w : S → ℝ) (h : ∀ s t, 0 ≤ K s t) (s t : S) : 0 ≤ chan w K s t :=
  mul_nonneg (mul_nonneg (Real.sqrt_nonneg _) (h _ _)) (Real.sqrt_nonneg _)

theorem rowT_psd [Finite S] (w : S → ℝ) (h : IsKer K) (b : ℕ) : (rowT w K b).PosSemidef :=
  chan_psd _ h.pi.psd

theorem W_pos (β : ℝ) (s t : Col) : 0 < W β s t := by unfold W; /-> ⊢ 0 < if s = t then Real.exp β else 1 -/ positivity

theorem W_symm (β : ℝ) (s t : Col) : W β s t = W β t s := by simp [W, eq_comm]

theorem W_perm (β : ℝ) (g : Equiv.Perm Col) (s t : Col) : W β (g s) (g t) = W β s t := by simp [W]

theorem W_half (β : ℝ) (s t : Col) : W (β / 2) s t * W (β / 2) s t = W β s t := by
  unfold W; /-> ⊢ ((if s = t then Real.exp (β / 2) else 1) * if s = t then Real.exp (β / 2) else 1) = if s = t then Real.exp β else 1 -/ split_ifs <;> simp [← Real.exp_add]

theorem isKer_W (hβ : 0 ≤ β) : IsKer (W β) := by
  convert IsKer.one.add ((IsKer.delta (S := Col)).smul (sub_nonneg.2 (Real.one_le_exp hβ))) using 3
  --> x✝¹ x✝ : Col  ⊢ W β x✝¹ x✝ = 1 + (Real.exp β - 1) * if x✝¹ = x✝ then 1 else 0
  unfold W; /-> ⊢ (if x✝¹ = x✝ then Real.exp β else 1) = 1 + (Real.exp β - 1) * if x✝¹ = x✝ then 1 else 0 -/ split_ifs <;> simp

theorem wt1_nonneg (h : ∀ s t, 0 ≤ K s t) (s : Fin b → S) : 0 ≤ wt1 K s := prod_nonneg fun _ _ => h _ _

theorem wt2_nonneg (h : ∀ s t, 0 ≤ K s t) (s : Fin b × Fin c → S) : 0 ≤ wt2 K s :=
  prod_nonneg fun _ _ => mul_nonneg (h _ _) (h _ _)

theorem wt2_pos (h : ∀ s t, 0 < K s t) (s : Fin b × Fin c → S) : 0 < wt2 K s :=
  prod_pos fun _ _ => mul_pos (h _ _) (h _ _)

theorem sqrt_wt2_W (β : ℝ) (s : Plane b c) : √(wt2 (W β) s) = wt2 (W (β / 2)) s := by
  rw [Real.sqrt_eq_iff_mul_self_eq_of_pos (wt2_pos (W_pos _) s)]
  --> ⊢ wt2 (W (β / 2)) s * wt2 (W (β / 2)) s = wt2 (W β) s
  simp only [wt2, ← W_half β, prod_mul_distrib]; ring

theorem T_apply (β : ℝ) (s t : Plane b c) :
    T β b c s t = wt2 (W (β / 2)) s * (∏ p, W β (s p) (t p)) * wt2 (W (β / 2)) t := by
  simp only [T, chan, of_apply, sqrt_wt2_W]

theorem T_pos (β : ℝ) (s t : Plane b c) : 0 < T β b c s t := by
  rw [T_apply]
  --> ⊢ 0 < (wt2 (W (β / 2)) s * ∏ p, W β (s p) (t p)) * wt2 (W (β / 2)) t
  exact mul_pos (mul_pos (wt2_pos (W_pos _) _) (prod_pos fun _ _ => W_pos _ _ _)) (wt2_pos (W_pos _) _)

theorem T_perm (β : ℝ) (g : Equiv.Perm Col) (s t : Plane b c) : T β b c (g ∘ s) (g ∘ t) = T β b c s t := by
  simp only [T_apply, wt2, Function.comp, W_perm]

theorem T_psd (hβ : 0 ≤ β) (b c : ℕ) : (T β b c).PosSemidef := chan_psd _ (isKer_W hβ).pi.psd

/-- A ring whose last bond is twisted by `g`. -/
def wtg (K : S → S → ℝ) (g : S → S) (s : Fin a → S) : ℝ :=
  ∏ i, K (s i) (if i.1 + 1 = a then g (s (finRotate a i)) else s (finRotate a i))

theorem wtg_id (K : S → S → ℝ) : wtg (a := a) K id = wt1 K := by
  ext s; /-> s : Fin a → S  ⊢ wtg K id s = wt1 K s -/ simp only [wtg, wt1, id, ite_self]

variable [Fintype S] [Fintype S']

theorem sum_fin_cons (f : (Fin (a + 1) → S) → ℝ) : ∑ s, f s = ∑ x, ∑ s : Fin a → S, f (Fin.cons x s) := by
  rw [← (Fin.consEquiv fun _ => S).sum_comp, Fintype.sum_prod_type]; /-> ⊢ ∑ x, ∑ y, f ((Fin.consEquiv fun x => S) (x, y)) = ∑ x, ∑ s, f (Fin.cons x s) -/ rfl

theorem sum_arrow_prod {ι : Type} [Fintype ι] [DecidableEq ι] (f : (ι → S × S') → ℝ) :
    ∑ s, f s = ∑ s : ι → S, ∑ t : ι → S', f fun i => (s i, t i) := by
  rw [← (Equiv.arrowProdEquivProdArrow ι _ _).symm.sum_comp, Fintype.sum_prod_type]; /-> ⊢ ∑ x, ∑ y, f ((Equiv.arrowProdEquivProdArrow ι (fun i => S) fun i => S').symm (x, y)) = ∑ s, ∑ t, f fun i => (s i, t i) -/ rfl

theorem pow_succ_apply [DecidableEq S] (M : Matrix S S ℝ) (n : ℕ) (s t : S) : (M ^ (n + 1)) s t =
    ∑ σ : Fin n → S, ∏ i, M ((Fin.cons s σ : _ → S) i) ((Fin.snoc σ t : _ → S) i) := by
  induction n generalizing s with
  | zero => simp [Fin.snoc]
  | succ n ih =>
    rw [pow_succ', mul_apply, sum_fin_cons]
    simp only [ih, mul_sum, ← Fin.cons_snoc_eq_snoc_cons, Fin.prod_univ_succ (n := n + 1),
      Fin.cons_zero, Fin.cons_succ]

theorem twisted_trace [DecidableEq S] (M : Matrix S S ℝ) (g : S → S) (ha : 1 ≤ a) :
    ∑ s, (M ^ a) s (g s) = ∑ σ : Fin a → S, wtg (fun s t => M s t) g σ := by
  obtain ⟨n, rfl⟩ := Nat.exists_eq_add_of_le' ha
  --> n : ℕ;  ha : 1 ≤ n + 1  ⊢ ∑ s, (M ^ (n + 1)) s (g s) = ∑ σ, wtg (fun s t => M s t) g σ
  simp only [sum_fin_cons, pow_succ_apply]
  --> ⊢ ∑ x, ∑ σ, ∏ i, M (Fin.cons x σ i) (Fin.snoc σ (g x) i) = ∑ x, ∑ s, wtg (fun s t => M s t) g (Fin.cons x s)
  refine sum_congr rfl fun s _ => sum_congr rfl fun σ _ => prod_congr rfl fun i _ => congrArg _ ?_
  --> s : S;  x✝² : s ∈ univ;  σ : Fin n → S;  x✝¹ : σ ∈ univ;  i : Fin (n + 1);  x✝ : i ∈ univ
  --> ⊢ Fin.snoc σ (g s) i = if ↑i + 1 = n + 1 then g (Fin.cons s σ ((finRotate (n + 1)) i)) else Fin.cons s σ ((finRotate (n + 1)) i)
  induction i using Fin.lastCases with
  --> x✝ : Fin.last n ∈ univ
  --> ⊢ Fin.snoc σ (g s) (Fin.last n) = if ↑(Fin.last n) + 1 = n + 1 then g (Fin.cons s σ ((finRotate (n + 1)) (Fin.last n))) else Fin.cons s σ ((finRotate (n + 1)) (Fin.last n))
  | last => simp
  --> i : Fin n;  x✝ : i.castSucc ∈ univ
  --> ⊢ Fin.snoc σ (g s) i.castSucc = if ↑i.castSucc + 1 = n + 1 then g (Fin.cons s σ ((finRotate (n + 1)) i.castSucc)) else Fin.cons s σ ((finRotate (n + 1)) i.castSucc)
  | cast i => simp [i.2.ne]

theorem trace_pow_eq_wt1 [DecidableEq S] (M : Matrix S S ℝ) (ha : 1 ≤ a) :
    (M ^ a).trace = ∑ σ : Fin a → S, ∏ i, M (σ i) (σ (finRotate a i)) :=
  (twisted_trace M id ha).trans (by rw [wtg_id]; /-> ⊢ ∑ σ, wt1 (fun s t => M s t) σ = ∑ σ, ∏ i, M (σ i) (σ ((finRotate a) i)) -/ rfl)

theorem twisted_trace_chan [DecidableEq S] (hw : ∀ s, 0 ≤ w s) (K : S → S → ℝ) {g : S → S}
    (hg : ∀ s, w (g s) = w s) (ha : 1 ≤ a) :
    ∑ s, (chan w K ^ a) s (g s) = ∑ σ : Fin a → S, (∏ i, w (σ i)) * wtg K g σ := by
  rw [twisted_trace _ g ha]
  --> ⊢ ∑ σ, wtg (fun s t => chan w K s t) g σ = ∑ σ, (∏ i, w (σ i)) * wtg K g σ
  refine sum_congr rfl fun σ _ => ?_
  --> σ : Fin a → S;  x✝ : σ ∈ univ  ⊢ wtg (fun s t => chan w K s t) g σ = (∏ i, w (σ i)) * wtg K g σ
  simp only [wtg, chan, of_apply, apply_ite w, hg, ite_self, prod_mul_distrib]
  --> ⊢ ((∏ x, √(w (σ x))) * ∏ x, K (σ x) (if ↑x + 1 = a then g (σ ((finRotate a) x)) else σ ((finRotate a) x))) * ∏ x, √(w (σ ((finRotate a) x))) = (∏ i, w (σ i)) * ∏ x, K (σ x) (if ↑x + 1 = a then g (σ ((finRotate a) x)) else σ ((finRotate a) x))
  rw [Equiv.prod_comp (finRotate a) fun i => √(w (σ i)), mul_right_comm, ← prod_mul_distrib]
  --> ⊢ (∏ x, √(w (σ x)) * √(w (σ x))) * … = …
  simp only [Real.mul_self_sqrt (hw _)]

theorem Z1_eq_trace [DecidableEq S] (hw : ∀ s, 0 ≤ w s) (K : S → S → ℝ) (hb : 1 ≤ b) :
    Z1 w K b = (chan w K ^ b).trace :=
  ((twisted_trace_chan hw K (g := id) (fun _ => rfl) hb).trans (by rw [wtg_id]; rfl)).symm

theorem Z2_eq_Z1 (w : S → ℝ) (K : S → S → ℝ) (b c : ℕ) :
    Z2 w K b c = Z1 (fun s : Fin b → S => (∏ i, w (s i)) * wt1 K s) (prodK K) c := by
  refine Fintype.sum_equiv ⟨fun s j i => s (i, j), fun s p => s p.2 p.1, fun _ => rfl, fun _ => rfl⟩ _ _
    fun s => ?_
  --> s : Fin b × Fin c → S
  --> ⊢ (∏ p, w (s p)) * wt2 K s = (∏ i, (fun s => (∏ i, w (s i)) * wt1 K s) ({ toFun := fun s j i => s (i, j), invFun := fun s p => s p.2 p.1, left_inv := ⋯, right_inv := ⋯ } s i)) * wt1 (prodK K) ({ toFun := fun s j i => s (i, j), invFun := fun s p => s p.2 p.1, left_inv := ⋯, right_inv := ⋯ } s)
  simp only [wt2, wt1, prodK, prod_mul_distrib, Fintype.prod_prod_type_right, Equiv.coe_fn_mk, mul_assoc]

theorem Z2_eq_trace [DecidableEq S] (hw : ∀ s, 0 ≤ w s) (hK : ∀ s t, 0 ≤ K s t) (b : ℕ) (hc : 1 ≤ c) :
    Z2 w K b c = (rowT w K b ^ c).trace := by
  rw [Z2_eq_Z1]
  --> ⊢ Z1 (fun s => (∏ i, w (s i)) * wt1 K s) (prodK K) c = (rowT w K b ^ c).trace
  exact Z1_eq_trace (fun s => mul_nonneg (prod_nonneg fun _ _ => hw _) (wt1_nonneg hK s)) _ hc

theorem Z2_comm (w : S → ℝ) (K : S → S → ℝ) (b c : ℕ) : Z2 w K b c = Z2 w K c b := by
  refine Fintype.sum_equiv ⟨fun s p => s p.swap, fun s p => s p.swap, fun _ => rfl, fun _ => rfl⟩ _ _
    fun s => ?_
  --> s : Fin b × Fin c → S
  --> ⊢ (∏ p, w (s p)) * wt2 K s = (∏ p, w ({ toFun := fun s p => s p.swap, invFun := fun s p => s p.swap, left_inv := ⋯, right_inv := ⋯ } s p)) * wt2 K ({ toFun := fun s p => s p.swap, invFun := fun s p => s p.swap, left_inv := ⋯, right_inv := ⋯ } s)
  congr 1
  --> ⊢ ∏ p, w (s p) = ∏ p, …
  · exact Fintype.prod_equiv (.prodComm _ _) _ _ fun p => rfl
  --> ⊢ wt2 K s = …
  · exact Fintype.prod_equiv (.prodComm _ _) _ _ fun p => mul_comm _ _

theorem Z2_absorb (hw : ∀ s, 0 ≤ w s) (K : S → S → ℝ) : Z2 1 (absorb w K) = Z2 w K := by
  ext b c
  --> b c : ℕ  ⊢ Z2 1 (absorb w K) b c = Z2 w K b c
  refine sum_congr rfl fun s _ => ?_
  --> s : Fin b × Fin c → S;  x✝ : s ∈ univ
  --> ⊢ (∏ p, 1 (s p)) * wt2 (absorb w K) s = (∏ p, w (s p)) * wt2 K s
  have h1 := ((finRotate b).prodCongr (.refl (Fin c))).prod_comp fun p => √(√(w (s p)))
  --> h1 : ∏ i, √√(w (s ((Equiv.prodCongr (finRotate b) (Equiv.refl (Fin c))) i))) = ∏ i, √√(w (s i))
  have h2 := ((Equiv.refl (Fin b)).prodCongr (finRotate c)).prod_comp fun p => √(√(w (s p)))
  --> h2 : ∏ i, √√(w (s (((Equiv.refl (Fin b)).prodCongr (finRotate c)) i))) = ∏ i, √√(w (s i))
  have h3 : ∏ p, w (s p) = ((∏ p, √(√(w (s p)))) ^ 2) ^ 2 := by
    simp only [← prod_pow, Real.sq_sqrt (Real.sqrt_nonneg _), Real.sq_sqrt (hw _)]
  simp only [Equiv.prodCongr_apply, Prod.map, Equiv.refl_apply] at h1 h2
  --> h1 : ∏ x, √√(w (s ((finRotate b) x.1, x.2))) = ∏ i, √√(w (s i))
  --> h2 : ∏ x, √√(w (s (x.1, (finRotate c) x.2))) = ∏ i, √√(w (s i))
  simp only [wt2, absorb, prod_mul_distrib, h1, h2, h3, Pi.one_apply, prod_const_one]; /-> ⊢ 1 * ((((∏ x, √√(w (s x))) * ∏ x, K (s x) (s ((finRotate b) x.1, x.2))) * ∏ x, √√(w (s x))) * (((∏ x, √√(w (s x))) * ∏ x, K (s x) (s (x.1, (finRotate c) x.2))) * ∏ x, √√(w (s x)))) = ((∏ x, √√(w (s x))) ^ 2) ^ 2 * ((∏ x, K (s x) (s ((finRotate b) x.1, x.2))) * ∏ x, K (s x) (s (x.1, (finRotate c) x.2))) -/ ring

theorem Z2_scale (w : S → ℝ) (K : S → S → ℝ) (x y : ℝ) (b c : ℕ) :
    Z2 (fun s => x * w s) (fun s t => y * K s t) b c = (x * y ^ 2) ^ (b * c) * Z2 w K b c := by
  simp only [Z2, mul_sum, wt2, prod_mul_distrib, prod_const, card_univ, Fintype.card_prod, Fintype.card_fin]
  --> ⊢ ∑ x_1, (x ^ (b * c) * ∏ x, w (x_1 x)) * ((y ^ (b * c) * ∏ x, K (x_1 x) (x_1 ((finRotate b) x.1, x.2))) * (y ^ (b * c) * ∏ x, K (x_1 x) (x_1 (x.1, (finRotate c) x.2)))) = ∑ i, (x * y ^ 2) ^ (b * c) * ((∏ p, w (i p)) * ((∏ x, K (i x) (i ((finRotate b) x.1, x.2))) * ∏ x, K (i x) (i (x.1, (finRotate c) x.2))))
  exact sum_congr rfl fun s _ => by ring

/-- Relabel the states, dropping any of weight 0. -/
theorem Z2_embed (w : S → ℝ) (K : S → S → ℝ) (e : S' → S) (he : e.Injective)
    (h : ∀ s, w s ≠ 0 → ∃ s', e s' = s) : Z2 (fun s => w (e s)) (fun s t => K (e s) (e t)) = Z2 w K := by
  ext b c
  --> b c : ℕ  ⊢ Z2 (fun s => w (e s)) (fun s t => K (e s) (e t)) b c = Z2 w K b c
  refine Fintype.sum_of_injective (e ∘ ·) he.comp_left _ _ (fun s hs => ?_) fun _ => rfl
  --> s : Fin b × Fin c → S;  hs : s ∉ Set.range fun x => e ∘ x  ⊢ (∏ p, w (s p)) * wt2 K s = 0
  by_contra hc
  --> hc : ¬(∏ p, w (s p)) * wt2 K s = 0  ⊢ False
  choose s' h' using fun p => h _ (prod_ne_zero_iff.1 (left_ne_zero_of_mul hc) p (mem_univ p))
  --> s' : Fin b × Fin c → S';  h' : ∀ (p : Fin b × Fin c), e (s' p) = s p
  exact hs ⟨s', funext h'⟩

/-- Merge states that the kernel cannot tell apart. -/
theorem Z2_merge [DecidableEq S] (w : S' → ℝ) (K : S → S → ℝ) (e : S' → S) :
    Z2 w (fun s t => K (e s) (e t)) = Z2 (fun s => ∑ s', if e s' = s then w s' else 0) K := by
  ext b c
  --> b c : ℕ
  --> ⊢ Z2 w (fun s t => K (e s) (e t)) b c = Z2 (fun s => ∑ s', if e s' = s then w s' else 0) K b c
  simp only [Z2, Fintype.prod_sum, sum_mul, Fintype.prod_ite_zero, ← funext_iff, ite_mul, zero_mul]
  --> ⊢ ∑ s, (∏ p, w (s p)) * wt2 (fun s t => K (e s) (e t)) s = ∑ x, ∑ x_1, if (fun x => e (x_1 x)) = x then (∏ i, w (x_1 i)) * wt2 K x else 0
  rw [sum_comm]
  --> ⊢ … = ∑ y, ∑ x, if (fun x => e (y x)) = x then (∏ i, w (y i)) * wt2 K x else 0
  simp only [sum_ite_eq, mem_univ, if_true]; /-> ⊢ ∑ s, (∏ p, w (s p)) * wt2 (fun s t => K (e s) (e t)) s = ∑ x, (∏ i, w (x i)) * wt2 K fun x_1 => e (x x_1) -/ rfl

/-- `Z` is the partition function of a reflection-positive 2D model. -/
def IsZ2 (Z : ℕ → ℕ → ℝ) : Prop :=
  ∃ (S : Type) (_ : Fintype S) (w : S → ℝ) (K : S → S → ℝ), (∀ s, 0 ≤ w s) ∧ IsKer K ∧ Z = Z2 w K

theorem isZ2_Z2 (hw : ∀ s, 0 ≤ w s) (hK : IsKer K) : IsZ2 (Z2 w K) := ⟨S, _, w, K, hw, hK, rfl⟩

namespace IsZ2
variable {Z : ℕ → ℕ → ℝ}

theorem comm (h : IsZ2 Z) (b c : ℕ) : Z b c = Z c b := by
  obtain ⟨S, _, w, K, -, -, rfl⟩ := h
  --> S : Type;  w✝ : Fintype S;  w : S → ℝ;  K : S → S → ℝ  ⊢ Z2 w K b c = Z2 w K c b
  exact Z2_comm w K b c

theorem nonneg (h : IsZ2 Z) (b c : ℕ) : 0 ≤ Z b c := by
  obtain ⟨S, _, w, K, hw, hK, rfl⟩ := h
  --> S : Type;  w✝ : Fintype S;  w : S → ℝ;  K : S → S → ℝ;  hw : ∀ (s : S), 0 ≤ w s;  hK : IsKer K
  --> ⊢ 0 ≤ Z2 w K b c
  exact sum_nonneg fun s _ => mul_nonneg (prod_nonneg fun _ _ => hw _) (wt2_nonneg hK.nonneg s)

theorem right (h : IsZ2 Z) (b : ℕ) : PowSum (Z b) := by
  classical
  obtain ⟨S, _, w, K, hw, hK, rfl⟩ := h
  --> S : Type;  w✝ : Fintype S;  w : S → ℝ;  K : S → S → ℝ;  hw : ∀ (s : S), 0 ≤ w s;  hK : IsKer K
  --> ⊢ PowSum (Z2 w K b)
  exact (powSum_trace (rowT_psd w hK b)).congr fun c hc => Z2_eq_trace hw hK.nonneg b hc

theorem left (h : IsZ2 Z) (c : ℕ) : PowSum (Z · c) := (h.right c).congr fun b _ => h.comm b c

theorem scale (h : IsZ2 Z) (hx : 0 ≤ x) : IsZ2 fun b c => x ^ (b * c) * Z b c := by
  obtain ⟨S, _, w, K, hw, hK, rfl⟩ := h
  --> S : Type;  w✝ : Fintype S;  w : S → ℝ;  K : S → S → ℝ;  hw : ∀ (s : S), 0 ≤ w s;  hK : IsKer K
  --> ⊢ IsZ2 fun b c => x ^ (b * c) * Z2 w K b c
  convert isZ2_Z2 (fun s => mul_nonneg hx (hw s)) (hK.smul zero_le_one)
  --> x✝¹ x✝ : ℕ  ⊢ x ^ (x✝¹ * x✝) * Z2 w K x✝¹ x✝ = Z2 (fun s => x * w s) (fun s t => 1 * K s t) x✝¹ x✝
  rw [Z2_scale]; /-> ⊢ x ^ (x✝¹ * x✝) * Z2 w K x✝¹ x✝ = (x * 1 ^ 2) ^ (x✝¹ * x✝) * Z2 w K x✝¹ x✝ -/ simp

theorem le_pow (h : IsZ2 Z) (hx : 0 ≤ x) (hb : 1 ≤ b) (hc : 1 ≤ c) (hb' : b ≤ b') (hc' : c ≤ c')
    (hZ : Z b c ≤ x ^ (b * c)) : Z b' c' ≤ x ^ (b' * c') := by
  rw [pow_mul] at hZ
  --> hZ : Z b c ≤ (x ^ b) ^ c
  have := (h.right b).le_pow (pow_nonneg hx b) hc hc' hZ
  --> this : Z b c' ≤ (x ^ b) ^ c'
  rw [pow_right_comm] at this
  --> this : Z b c' ≤ (x ^ c') ^ b
  rw [pow_mul']
  --> ⊢ Z b' c' ≤ (x ^ c') ^ b'
  exact (h.left c').le_pow (pow_nonneg hx c') hb hb' this

theorem le_exp (h : IsZ2 Z) (hb : 1 ≤ b) (hc : 1 ≤ c) (hb' : b ≤ b') (hc' : c ≤ c') :
    Z b c ≤ Real.exp (b * c * x) → Z b' c' ≤ Real.exp (b' * c' * x) := by
  simpa only [← Nat.cast_mul, Real.exp_nat_mul] using h.le_pow (Real.exp_pos x).le hb hc hb' hc'

theorem le_rpow (h : IsZ2 Z) (hb : 1 ≤ b) (hc : 1 ≤ c) (hb' : b ≤ b') (hc' : c ≤ c')
    (hZ : Z b c ≤ x) : Z b' c' ≤ x ^ (b' * c' / (b * c) : ℝ) := by
  rw [mul_div_mul_comm, Real.rpow_mul ((h.nonneg b c).trans hZ)]
  --> ⊢ Z b' c' ≤ (x ^ (↑b' / ↑b)) ^ (↑c' / ↑c)
  exact (h.right b').le_rpow hc hc' ((h.left c).le_rpow hb hb' hZ)

/-- Lower bounds pass to smaller tori. -/
theorem pow_le (h : IsZ2 Z) (hx : 0 ≤ x) (hb : 1 ≤ b) (hc : 1 ≤ c) (hb' : b ≤ b') (hc' : c ≤ c')
    (hZ : x ^ (b' * c') ≤ Z b' c') : x ^ (b * c) ≤ Z b c := by
  have e := Real.rpow_inv_natCast_pow (h.nonneg b c) (Nat.mul_pos hb hc).ne'
  --> e : (Z b c ^ (↑(b * c))⁻¹) ^ (b * c) = Z b c
  have h0 := Real.rpow_nonneg (h.nonneg b c) ((b * c : ℕ) : ℝ)⁻¹
  --> h0 : 0 ≤ Z b c ^ (↑(b * c))⁻¹
  exact (pow_le_pow_left₀ hx (le_of_pow_le_pow_left₀ (Nat.mul_pos (hb.trans hb') (hc.trans hc')).ne' h0
    (hZ.trans (h.le_pow h0 hb hc hb' hc' e.ge))) _).trans e.le

theorem exp_le (h : IsZ2 Z) (hb : 1 ≤ b) (hc : 1 ≤ c) (hb' : b ≤ b') (hc' : c ≤ c') :
    Real.exp (b' * c' * x) ≤ Z b' c' → Real.exp (b * c * x) ≤ Z b c := by
  simpa only [← Nat.cast_mul, Real.exp_nat_mul] using h.pow_le (Real.exp_pos x).le hb hc hb' hc'

end IsZ2

/-! ### Three dimensions -/

theorem Ztw_eq_Z2 (β : ℝ) (g : Equiv.Perm Col) (ha : 1 ≤ a) :
    Ztw β g a = Z2 (wtg (a := a) (W β) g) (prodK (W β)) := by
  ext b c
  --> b c : ℕ  ⊢ Ztw β g a b c = Z2 (wtg (W β) ⇑g) (prodK (W β)) b c
  refine (twisted_trace_chan (wt2_nonneg fun s t => (W_pos β s t).le) _ (g := (g ∘ ·))
    (fun s => by simp only [wt2, Function.comp, W_perm]) ha).trans ?_
  --> ⊢ ∑ σ, (∏ i, wt2 (W β) (σ i)) * wtg (fun s t => ∏ p, W β (s p) (t p)) (fun x => ⇑g ∘ x) σ = Z2 (wtg (W β) ⇑g) (prodK (W β)) b c
  refine Fintype.sum_equiv (.piComm _) _ _ fun s => ?_
  --> s : Fin a → Fin b × Fin c → Col
  --> ⊢ (∏ i, wt2 (W β) (s i)) * wtg (fun s t => ∏ p, W β (s p) (t p)) (fun x => ⇑g ∘ x) s = (∏ p, wtg (W β) (⇑g) ((Equiv.piComm fun a b => Col) s p)) * wt2 (prodK (W β)) ((Equiv.piComm fun a b => Col) s)
  rw [mul_comm]
  --> ⊢ … * ∏ i, wt2 (W β) (s i) = …
  congr 1
  --> ⊢ wtg (fun s t => ∏ p, W β (s p) (t p)) (fun x => ⇑g ∘ x) s = ∏ p, wtg (W β) (⇑g) ((Equiv.piComm fun a b => Col) s p)
  · refine prod_comm.trans (prod_congr rfl fun p _ => prod_congr rfl fun i _ => ?_)
    --> p : Fin b × Fin c;  x✝¹ : p ∈ univ;  i : Fin a;  x✝ : i ∈ univ
    --> ⊢ W β (s i p) ((if ↑i + 1 = a then (fun x => ⇑g ∘ x) (s ((finRotate a) i)) else s ((finRotate a) i)) p) = W β ((Equiv.piComm fun a b => Col) s p i) (if ↑i + 1 = a then g ((Equiv.piComm fun a b => Col) s p ((finRotate a) i)) else (Equiv.piComm fun a b => Col) s p ((finRotate a) i))
    split_ifs <;> rfl
  --> ⊢ ∏ i, wt2 (W β) (s i) = wt2 (prodK (W β)) ((Equiv.piComm fun a b => Col) s)
  · exact prod_comm.trans (prod_congr rfl fun p _ => prod_mul_distrib)

theorem Ztw_one (β : ℝ) : Ztw β 1 = Z3 β := rfl

theorem Z3_eq_Z2 (β : ℝ) (ha : 1 ≤ a) : Z3 β a = Z2 (wt1 (b := a) (W β)) (prodK (W β)) :=
  (Ztw_eq_Z2 β 1 ha).trans (by rw [Equiv.Perm.coe_one, wtg_id])

/-- As a sum over configurations of the 3D torus. -/
theorem Ztw_eq_sum (β : ℝ) (g : Equiv.Perm Col) (ha : 1 ≤ a) (b c : ℕ) : Ztw β g a b c =
    ∑ σ : Fin a × Fin b × Fin c → Col, ∏ x,
      W β (σ x) (if x.1.1 + 1 = a then g (σ (finRotate a x.1, x.2)) else σ (finRotate a x.1, x.2)) *
      (W β (σ x) (σ (x.1, finRotate b x.2.1, x.2.2)) * W β (σ x) (σ (x.1, x.2.1, finRotate c x.2.2))) := by
  rw [Ztw_eq_Z2 β g ha]
  --> ⊢ Z2 (wtg (W β) ⇑g) (prodK (W β)) b c = …
  refine Fintype.sum_equiv ⟨fun s x => s x.2 x.1, fun s p i => s (i, p), fun _ => rfl, fun _ => rfl⟩ _ _
    fun s => ?_
  --> s : Fin b × Fin c → Fin a → Col  ⊢ (long)
  rw [Fintype.prod_prod_type_right (α₁ := Fin a)]
  simp only [wtg, wt2, prodK, prod_mul_distrib, Equiv.coe_fn_mk]

theorem Z3_eq_sum (β : ℝ) (ha : 1 ≤ a) (b c : ℕ) : Z3 β a b c =
    ∑ σ : Fin a × Fin b × Fin c → Col, ∏ x, W β (σ x) (σ (finRotate a x.1, x.2)) *
      (W β (σ x) (σ (x.1, finRotate b x.2.1, x.2.2)) * W β (σ x) (σ (x.1, x.2.1, finRotate c x.2.2))) := by
  simp only [← Ztw_one, Ztw_eq_sum β 1 ha, Equiv.Perm.one_apply, ite_self]

theorem Z3_comm12 (β : ℝ) (ha : 1 ≤ a) (hb : 1 ≤ b) (c : ℕ) : Z3 β a b c = Z3 β b a c := by
  rw [Z3_eq_sum β ha, Z3_eq_sum β hb]
  --> ⊢ ∑ σ, ∏ x, W β (σ x) (σ ((finRotate a) x.1, x.2)) * (W β (σ x) (σ (x.1, (finRotate b) x.2.1, x.2.2)) * W β (σ x) (σ (x.1, x.2.1, (finRotate c) x.2.2))) = ∑ σ, ∏ x, W β (σ x) (σ ((finRotate b) x.1, x.2)) * (W β (σ x) (σ (x.1, (finRotate a) x.2.1, x.2.2)) * W β (σ x) (σ (x.1, x.2.1, (finRotate c) x.2.2)))
  let e : Fin a × Fin b × Fin c ≃ Fin b × Fin a × Fin c :=
    ⟨fun x => (x.2.1, x.1, x.2.2), fun x => (x.2.1, x.1, x.2.2), fun _ => rfl, fun _ => rfl⟩
  exact Fintype.sum_equiv (e.arrowCongr (.refl _)) _ _ fun s =>
    Fintype.prod_equiv e _ _ fun x => mul_left_comm _ _ _

theorem Z3_comm23 (β : ℝ) (ha : 1 ≤ a) (b c : ℕ) : Z3 β a b c = Z3 β a c b := by
  rw [Z3_eq_Z2 β ha, Z2_comm]

theorem Z3_comm13 (β : ℝ) (ha : 1 ≤ a) (b : ℕ) (hc : 1 ≤ c) : Z3 β a b c = Z3 β c b a := by
  rw [Z3_comm23 β ha, Z3_comm12 β ha hc, Z3_comm23 β hc]

theorem Ztw_pos (β : ℝ) (g : Equiv.Perm Col) (ha : 1 ≤ a) (b c : ℕ) : 0 < Ztw β g a b c := by
  rw [Ztw_eq_sum β g ha]
  --> ⊢ 0 < ∑ σ, ∏ x, W β (σ x) (if ↑x.1 + 1 = a then g (σ ((finRotate a) x.1, x.2)) else σ ((finRotate a) x.1, x.2)) * (W β (σ x) (σ (x.1, (finRotate b) x.2.1, x.2.2)) * W β (σ x) (σ (x.1, x.2.1, (finRotate c) x.2.2)))
  exact sum_pos (fun _ _ => prod_pos fun _ _ => mul_pos (W_pos ..) (mul_pos (W_pos ..) (W_pos ..)))
    univ_nonempty

theorem Z3_pos (β : ℝ) (ha : 1 ≤ a) (b c : ℕ) : 0 < Z3 β a b c := Ztw_pos β 1 ha b c

/-- Gives `.comm`, `.left`/`.right` (`PowSum`), `.le_pow`, `.le_exp`, `.le_rpow` in `b` and `c`. -/
theorem isZ2_Ztw (hβ : 0 ≤ β) (g : Equiv.Perm Col) (ha : 1 ≤ a) : IsZ2 (Ztw β g a) :=
  Ztw_eq_Z2 β g ha ▸ isZ2_Z2 (fun _ => prod_nonneg fun _ _ => (W_pos ..).le) (isKer_W hβ).pi

theorem isZ2_Z3 (hβ : 0 ≤ β) (ha : 1 ≤ a) : IsZ2 (Z3 β a) := isZ2_Ztw hβ 1 ha

theorem powSum_Z3 (hβ : 0 ≤ β) (b c : ℕ) : PowSum (Z3 β · b c) := powSum_trace (T_psd hβ b c)

theorem Z3_le_pow (hβ : 0 ≤ β) (hx : 0 ≤ x) (ha : 1 ≤ a) (hb : 1 ≤ b) (hc : 1 ≤ c) (ha' : a ≤ a')
    (hb' : b ≤ b') (hc' : c ≤ c') (h : Z3 β a b c ≤ x ^ (a * b * c)) :
    Z3 β a' b' c' ≤ x ^ (a' * b' * c') := by
  rw [mul_assoc, pow_mul] at h
  --> h : Z3 β a b c ≤ (x ^ a) ^ (b * c)
  have := (isZ2_Z3 hβ ha).le_pow (pow_nonneg hx a) hb hc hb' hc' h
  --> this : Z3 β a b' c' ≤ (x ^ a) ^ (b' * c')
  rw [pow_right_comm] at this
  --> this : Z3 β a b' c' ≤ (x ^ (b' * c')) ^ a
  rw [mul_assoc, pow_mul']
  --> ⊢ Z3 β a' b' c' ≤ (x ^ (b' * c')) ^ a'
  exact (powSum_Z3 hβ b' c').le_pow (pow_nonneg hx _) ha ha' this

theorem Z3_le_exp (hβ : 0 ≤ β) (ha : 1 ≤ a) (hb : 1 ≤ b) (hc : 1 ≤ c) (ha' : a ≤ a') (hb' : b ≤ b')
    (hc' : c ≤ c') :
    Z3 β a b c ≤ Real.exp (a * b * c * x) → Z3 β a' b' c' ≤ Real.exp (a' * b' * c' * x) := by
  simpa only [← Nat.cast_mul, Real.exp_nat_mul] using
    Z3_le_pow hβ (Real.exp_pos x).le ha hb hc ha' hb' hc'

theorem topLe_of_traces [DecidableEq S] {E : Matrix S S ℝ} (hE : E.PosSemidef) (hx : 0 ≤ x) (C : ℝ)
    (N : ℕ) (h : ∀ n, N ≤ n → (E ^ n).trace ≤ C * x ^ n) : TopLe E x :=
  (topLe_iff hE.1).2 fun i => le_of_pow_le_mul_pow hx N fun n hn =>
    (single_le_sum (fun i _ => pow_nonneg (eig_nonneg hE i) n) (mem_univ i)).trans
      (trace_pow_eq hE.1 n ▸ h n hn)

/-- The largest eigenvalue per site decreases with the cross-section. -/
theorem topLe_T_pow (hβ : 0 ≤ β) (hx : 0 ≤ x) (hb : 1 ≤ b) (hc : 1 ≤ c) (hb' : b ≤ b') (hc' : c ≤ c')
    (h : TopLe (T β b c) (x ^ (b * c))) : TopLe (T β b' c') (x ^ (b' * c')) := by
  refine topLe_of_traces (T_psd hβ _ _) (pow_nonneg hx _) (30 ^ (b' * c')) 1 fun a ha => ?_
  --> a : ℕ;  ha : 1 ≤ a  ⊢ (T β b' c' ^ a).trace ≤ 30 ^ (b' * c') * (x ^ (b' * c')) ^ a
  rw [pow_right_comm, ← mul_pow]
  --> ⊢ (T β b' c' ^ a).trace ≤ (30 * x ^ a) ^ (b' * c')
  refine (isZ2_Z3 hβ ha).le_pow (by positivity) hb hc hb' hc' ?_
  --> ⊢ Z3 β a b c ≤ (30 * x ^ a) ^ (b * c)
  rw [mul_pow, pow_right_comm, mul_comm]
  --> ⊢ Z3 β a b c ≤ (x ^ (b * c)) ^ a * 30 ^ (b * c)
  simpa [Z3] using h.trace_pow_add (T_psd hβ _ _) a 0

theorem topLe_T_exp (hβ : 0 ≤ β) (hb : 1 ≤ b) (hc : 1 ≤ c) (hb' : b ≤ b') (hc' : c ≤ c') :
    TopLe (T β b c) (Real.exp (b * c * x)) → TopLe (T β b' c') (Real.exp (b' * c' * x)) := by
  simpa only [← Nat.cast_mul, Real.exp_nat_mul] using topLe_T_pow hβ (Real.exp_pos x).le hb hc hb' hc'

end
end Potts
end

section -- Torus.Mom
/-! `mom` is a reflection-positive 2D model; slab forms for `k ≤ 2` (owner: helper3). -/
namespace Potts
noncomputable section
open Matrix Finset

variable {β : ℝ} {b c : ℕ} (t t' : Trial)

theorem Trial.vec_dot (f : Plane b c → ℝ) : t.vec b c ⬝ᵥ f =
    ∑ s : Fin b × Fin c → t.S, (∏ p, t.w (s p)) * wt2 t.K s * f fun p => t.col (s p) := by
  simp only [dotProduct, Trial.vec, sum_mul, ite_mul, zero_mul]
  --> ⊢ (∑ i, ∑ x, if t.col ∘ x = i then (∏ p, t.w (x p)) * wt2 t.K x * f i else 0) = …
  rw [sum_comm]
  --> ⊢ (∑ y, ∑ x, if t.col ∘ y = x then (∏ p, t.w (y p)) * wt2 t.K y * f x else 0) = …
  simp only [sum_ite_eq, mem_univ, if_true]; /-> ⊢ ∑ x, (∏ p, t.w (x p)) * wt2 t.K x * f (t.col ∘ x) = ∑ s, (∏ p, t.w (s p)) * wt2 t.K s * f fun p => t.col (s p) -/ rfl

theorem Trial.vec_nonneg (σ : Plane b c) : 0 ≤ t.vec b c σ :=
  sum_nonneg fun s _ => ite_nonneg
    (mul_nonneg (prod_nonneg fun _ _ => t.w_nonneg _) (wt2_nonneg t.ker.nonneg s)) le_rfl

theorem Trial.vec_perm (g : Equiv.Perm Col) (σ : Plane b c) : (t.perm g).vec b c (g ∘ σ) = t.vec b c σ :=
  sum_congr rfl fun _ _ => if_congr (g.injective.comp_left.eq_iff (a := t.col ∘ _)) rfl rfl

theorem Trial.Inv.vec_comp {t : Trial} {g : Equiv.Perm Col} (h : t.Inv g) (σ : Plane b c) :
    t.vec b c (g ∘ σ) = t.vec b c σ := by
  obtain ⟨e, he⟩ := h
  --> e : Equiv.Perm t.S
  --> he : ∀ (s : t.S), t.col (e s) = g (t.col s) ∧ t.w (e s) = t.w s ∧ ∀ (s' : t.S), t.K (e s) (e s') = t.K s s'
  rw [Trial.vec, ← e.bijective.comp_left.sum_comp]
  --> ⊢ (∑ i, if t.col ∘ ⇑e ∘ i = ⇑g ∘ σ then (∏ p, t.w ((⇑e ∘ i) p)) * wt2 t.K (⇑e ∘ i) else 0) = t.vec b c σ
  refine sum_congr rfl fun s _ => ?_
  --> s : Fin b × Fin c → t.S;  x✝ : s ∈ univ
  --> ⊢ (if t.col ∘ ⇑e ∘ s = ⇑g ∘ σ then (∏ p, t.w ((⇑e ∘ s) p)) * wt2 t.K (⇑e ∘ s) else 0) = if t.col ∘ s = σ then (∏ p, t.w (s p)) * wt2 t.K s else 0
  simp [funext_iff, wt2, (he _).1, (he _).2.1, (he _).2.2]

theorem Trial.Inv.vec_perm {t : Trial} {g : Equiv.Perm Col} (h : t.Inv g) (b c : ℕ) :
    (t.perm g).vec b c = t.vec b c := by
  ext σ
  --> σ : Plane b c  ⊢ (t.perm g).vec b c σ = t.vec b c σ
  obtain ⟨σ, rfl⟩ := g.surjective.comp_left σ
  --> σ : Fin b × Fin c → Col  ⊢ (t.perm g).vec b c ((fun x => ⇑g ∘ x) σ) = t.vec b c ((fun x => ⇑g ∘ x) σ)
  exact (t.vec_perm g σ).trans (h.vec_comp σ).symm

theorem T_pow_perm (β : ℝ) (g : Equiv.Perm Col) (k : ℕ) (s t : Plane b c) :
    (T β b c ^ k) (g ∘ s) (g ∘ t) = (T β b c ^ k) s t := by
  induction k generalizing t with
  --> ⊢ (T β b c ^ 0) (⇑g ∘ s) (⇑g ∘ t) = (T β b c ^ 0) s t
  | zero => exact if_congr g.injective.comp_left.eq_iff rfl rfl
  | succ k ih =>
    --> ih : ∀ (t : Plane b c), (T β b c ^ k) (⇑g ∘ s) (⇑g ∘ t) = (T β b c ^ k) s t
    --> ⊢ (T β b c ^ (k + 1)) (⇑g ∘ s) (⇑g ∘ t) = (T β b c ^ (k + 1)) s t
    rw [pow_succ, mul_apply, mul_apply, ← g.bijective.comp_left.sum_comp]
    --> ⊢ ∑ i, (T β b c ^ k) (⇑g ∘ s) (⇑g ∘ i) * T β b c (⇑g ∘ i) (⇑g ∘ t) = ∑ j, (T β b c ^ k) s j * T β b c j t
    simp only [ih, T_perm]

theorem mom_eq_sum (β : ℝ) (k b c : ℕ) : mom β t t' k b c =
    ∑ s : Fin b × Fin c → t.S, ∑ s' : Fin b × Fin c → t'.S, (∏ p, t.w (s p)) * wt2 t.K s *
      ((∏ p, t'.w (s' p)) * wt2 t'.K s' * (T β b c ^ k) (fun p => t.col (s p)) fun p => t'.col (s' p)) := by
  simp only [mom, t.vec_dot, mulVec, dotProduct_comm _ (t'.vec b c), t'.vec_dot, mul_sum]

theorem mom_perm (β : ℝ) (g : Equiv.Perm Col) : mom β (t.perm g) (t'.perm g) = mom β t t' := by
  ext k b c
  --> k b c : ℕ  ⊢ mom β (t.perm g) (t'.perm g) k b c = mom β t t' k b c
  rw [mom_eq_sum, mom_eq_sum]
  --> ⊢ ∑ s, ∑ s', (∏ p, (t.perm g).w (s p)) * wt2 (t.perm g).K s * ((∏ p, (t'.perm g).w (s' p)) * wt2 (t'.perm g).K s' * (T β b c ^ k) (fun p => (t.perm g).col (s p)) fun p => (t'.perm g).col (s' p)) = ∑ s, ∑ s', (∏ p, t.w (s p)) * wt2 t.K s * ((∏ p, t'.w (s' p)) * wt2 t'.K s' * (T β b c ^ k) (fun p => t.col (s p)) fun p => t'.col (s' p))
  exact sum_congr rfl fun s _ => sum_congr rfl fun s' _ =>
    congrArg _ (congrArg _ (T_pow_perm β g k (t.col ∘ s) (t'.col ∘ s')))

theorem mom_symm (hβ : 0 ≤ β) : mom β t t' = mom β t' t := by
  ext k b c
  --> k b c : ℕ  ⊢ mom β t t' k b c = mom β t' t k b c
  exact form_comm ((T_psd hβ b c).pow k).1 _ _

/-- The kernel of an outer layer of the slab, when `k ≥ 1`. -/
def Trial.Ku (β : ℝ) (t : Trial) (s s' : t.S) : ℝ := t.K s s' * W (β / 2) (t.col s) (t.col s')

theorem Trial.isKer_Ku (hβ : 0 ≤ β) : IsKer (t.Ku β) := t.ker.mul ((isKer_W (by positivity)).comp _)

def slabK {S M S' : Type} (Ku : S → S → ℝ) (Km : M → M → ℝ) (Ku' : S' → S' → ℝ) (x y : S × M × S') : ℝ :=
  Ku x.1 y.1 * (Km x.2.1 y.2.1 * Ku' x.2.2 y.2.2)

theorem IsKer.slab {S M S' : Type} {Ku : S → S → ℝ} {Km : M → M → ℝ} {Ku' : S' → S' → ℝ} (h : IsKer Ku)
    (hm : IsKer Km) (h' : IsKer Ku') : IsKer (slabK Ku Km Ku') := h.kron (hm.kron h')

theorem mom_zero (β : ℝ) : mom β t t' 0 =
    Z2 (fun x : t.S × Unit × t'.S => t.w x.1 * t'.w x.2.2 * if t.col x.1 = t'.col x.2.2 then 1 else 0)
      (slabK t.K (fun _ _ => 1) t'.K) := by
  ext b c
  --> b c : ℕ  ⊢ mom β t t' 0 b c = Z2 … (slabK t.K (fun x x_1 => 1) t'.K) b c
  simp only [mom_eq_sum, Z2, sum_arrow_prod, Fintype.sum_unique (ι := Fin b × Fin c → Unit)]
  --> ⊢ ∑ s, ∑ s', (∏ p, t.w (s p)) * wt2 t.K s * ((∏ p, t'.w (s' p)) * wt2 t'.K s' * (T β b c ^ 0) (fun p => t.col (s p)) fun p => t'.col (s' p)) = ∑ x, ∑ x_1, (∏ x_2, t.w (x x_2) * t'.w (x_1 x_2) * if t.col (x x_2) = t'.col (x_1 x_2) then 1 else 0) * wt2 (slabK t.K (fun x x_2 => 1) t'.K) fun i => (x i, default i, x_1 i)
  refine sum_congr rfl fun s _ => sum_congr rfl fun s' _ => ?_
  --> s : Fin b × Fin c → t.S;  x✝¹ : s ∈ univ;  s' : Fin b × Fin c → t'.S;  x✝ : s' ∈ univ
  --> ⊢ … = (∏ x, t.w (s x) * t'.w (s' x) * if t.col (s x) = t'.col (s' x) then 1 else 0) * wt2 (slabK t.K (fun x x_1 => 1) t'.K) fun i => (s i, default i, s' i)
  simp only [wt2, slabK, prod_mul_distrib, pow_zero, one_apply, Fintype.prod_boole, funext_iff, one_mul]
  split_ifs <;> ring

theorem mom_one (β : ℝ) : mom β t t' 1 =
    Z2 (fun x : t.S × Unit × t'.S => t.w x.1 * t'.w x.2.2 * W β (t.col x.1) (t'.col x.2.2))
      (slabK (t.Ku β) (fun _ _ => 1) (t'.Ku β)) := by
  ext b c
  --> b c : ℕ  ⊢ mom β t t' 1 b c = Z2 … … b c
  simp only [mom_eq_sum, Z2, sum_arrow_prod, Fintype.sum_unique (ι := Fin b × Fin c → Unit)]
  --> ⊢ ∑ s, ∑ s', (∏ p, t.w (s p)) * wt2 t.K s * ((∏ p, t'.w (s' p)) * wt2 t'.K s' * (T β b c ^ 1) (fun p => t.col (s p)) fun p => t'.col (s' p)) = ∑ x, ∑ x_1, (∏ x_2, t.w (x x_2) * t'.w (x_1 x_2) * W β (t.col (x x_2)) (t'.col (x_1 x_2))) * wt2 (slabK (Trial.Ku β t) (fun x x_2 => 1) (Trial.Ku β t')) fun i => (x i, default i, x_1 i)
  refine sum_congr rfl fun s _ => sum_congr rfl fun s' _ => ?_
  --> s : Fin b × Fin c → t.S;  x✝¹ : s ∈ univ;  s' : Fin b × Fin c → t'.S;  x✝ : s' ∈ univ
  --> ⊢ … = (∏ x, t.w (s x) * t'.w (s' x) * W β (t.col (s x)) (t'.col (s' x))) * wt2 (slabK (Trial.Ku β t) (fun x x_1 => 1) (Trial.Ku β t')) fun i => (s i, default i, s' i)
  simp only [wt2, slabK, prod_mul_distrib, pow_one, T_apply, Trial.Ku, one_mul]
  ring

theorem mom_two (β : ℝ) : mom β t t' 2 =
    Z2 (fun x : t.S × Col × t'.S =>
        t.w x.1 * t'.w x.2.2 * (W β (t.col x.1) x.2.1 * W β x.2.1 (t'.col x.2.2)))
      (slabK (t.Ku β) (W β) (t'.Ku β)) := by
  ext b c
  --> b c : ℕ  ⊢ mom β t t' 2 b c = Z2 … … b c
  simp only [mom_eq_sum, Z2, sum_arrow_prod, sq, mul_apply, mul_sum]
  --> ⊢ ∑ x, ∑ x_1, ∑ i, (∏ p, t.w (x p)) * wt2 t.K x * ((∏ p, t'.w (x_1 p)) * wt2 t'.K x_1 * (T β b c (fun p => t.col (x p)) i * T β b c i fun p => t'.col (x_1 p))) = ∑ x, ∑ x_1, ∑ x_2, (∏ x_3, t.w (x x_3) * t'.w (x_2 x_3) * (W β (t.col (x x_3)) (x_1 x_3) * W β (x_1 x_3) (t'.col (x_2 x_3)))) * wt2 … fun i => (x i, x_1 i, x_2 i)
  refine sum_congr rfl fun s _ => sum_comm.trans (sum_congr rfl fun m _ => sum_congr rfl fun s' _ => ?_)
  --> s : Fin b × Fin c → t.S;  x✝² : s ∈ univ;  m : Plane b c;  x✝¹ : m ∈ univ;  s' : Fin b × Fin c → t'.S
  --> x✝ : s' ∈ univ
  --> ⊢ (∏ p, t.w (s p)) * wt2 t.K s * ((∏ p, t'.w (s' p)) * wt2 t'.K s' * (T β b c (fun p => t.col (s p)) m * T β b c m fun p => t'.col (s' p))) = (∏ x, t.w (s x) * t'.w (s' x) * (W β (t.col (s x)) (m x) * W β (m x) (t'.col (s' x)))) * wt2 … fun i => (s i, m i, s' i)
  simp only [wt2, slabK, prod_mul_distrib, T_apply, Trial.Ku, ← W_half β (m _) (m _)]
  ring

/-- Applying `T` to a trial state gives a trial state. -/
@[reducible] def Trial.step (hβ : 0 ≤ β) (t : Trial) : Trial where
  S := Col × t.S
  col := Prod.fst
  w x := W β x.1 (t.col x.2) * t.w x.2
  K x y := W (β / 2) x.1 y.1 * t.Ku β x.2 y.2
  w_nonneg _ := mul_nonneg (W_pos ..).le (t.w_nonneg _)
  ker := (isKer_W (by positivity)).kron (t.isKer_Ku hβ)

theorem Trial.vec_step (hβ : 0 ≤ β) (b c : ℕ) : (t.step hβ).vec b c = T β b c *ᵥ t.vec b c := by
  refine dotProduct_eq _ _ fun f => ?_
  --> f : Plane b c → ℝ  ⊢ (step hβ t).vec b c ⬝ᵥ f = T β b c *ᵥ t.vec b c ⬝ᵥ f
  rw [Trial.vec_dot]
  --> ⊢ (∑ s, (∏ p, (step hβ t).w (s p)) * wt2 (step hβ t).K s * f fun p => (step hβ t).col (s p)) = T β b c *ᵥ t.vec b c ⬝ᵥ f
  refine (sum_arrow_prod _).trans (sum_congr rfl fun m _ => ?_)
  --> m : Fin b × Fin c → Col;  x✝ : m ∈ univ
  --> ⊢ (∑ t_1, ((∏ p, (step hβ t).w ((fun i => (m i, t_1 i)) p)) * wt2 (step hβ t).K fun i => (m i, t_1 i)) * f fun p => (step hβ t).col ((fun i => (m i, t_1 i)) p)) = (T β b c *ᵥ t.vec b c) m * f m
  simp only [mulVec, dotProduct_comm _ (t.vec b c), t.vec_dot, sum_mul]
  --> ⊢ (∑ x, ((∏ x_1, W β (m x_1) (t.col (x x_1)) * t.w (x x_1)) * wt2 (fun x y => W (β / 2) x.1 y.1 * Ku β t x.2 y.2) fun i => (m i, x i)) * f fun p => m p) = ∑ i, ((∏ p, t.w (i p)) * wt2 t.K i * T β b c m fun p => t.col (i p)) * f m
  refine sum_congr rfl fun s _ => ?_
  --> s : Fin b × Fin c → t.S;  x✝ : s ∈ univ
  --> ⊢ (((∏ x, W β (m x) (t.col (s x)) * t.w (s x)) * wt2 … fun i => (m i, s i)) * f fun p => m p) = ((∏ p, t.w (s p)) * wt2 t.K s * T β b c m fun p => t.col (s p)) * f m
  simp only [wt2, prod_mul_distrib, T_apply, Trial.Ku]
  ring

/-- Gives `.comm`, `.nonneg`, `.left`/`.right`, `.le_pow`, `.le_exp`, `.le_rpow`, `.exp_le` in `b`, `c`. -/
theorem isZ2_mom (hβ : 0 ≤ β) (k : ℕ) : IsZ2 (mom β t t' k) := by
  induction k generalizing t' with
  | zero =>
    --> ⊢ IsZ2 (mom β t t' 0)
    rw [mom_zero]
    --> ⊢ IsZ2 (Z2 (fun x => t.w x.1 * t'.w x.2.2 * if t.col x.1 = t'.col x.2.2 then 1 else 0) (slabK t.K (fun x x_1 => 1) t'.K))
    exact isZ2_Z2 (fun _ => mul_nonneg (mul_nonneg (t.w_nonneg _) (t'.w_nonneg _)) (by positivity))
      (t.ker.slab .one t'.ker)
  | succ k ih =>
    --> ih : ∀ (t' : Trial), IsZ2 (mom β t t' k)  ⊢ IsZ2 (mom β t t' (k + 1))
    convert ih (t'.step hβ) using 1
    --> ⊢ mom β t t' (k + 1) = mom β t (Trial.step hβ t') k
    ext b c
    --> b c : ℕ  ⊢ mom β t t' (k + 1) b c = mom β t (Trial.step hβ t') k b c
    rw [mom, mom, t'.vec_step, mulVec_mulVec, pow_succ]

end
end Potts
end

section -- Circ.Unit
/-! The trial states of N.Trial (owner: helper4). -/
namespace Potts.Circ
noncomputable section
open Finset Numerics

variable {a b q B i j l : ℕ} {f : ℕ → ℕ}

/-! ### Tuples as numbers -/

def num (B a : ℕ) (f : ℕ → ℕ) : ℕ := ∑ i ∈ range a, f i * B ^ i

theorem num_congr {g : ℕ → ℕ} (h : ∀ i < a, f i = g i) : num B a f = num B a g :=
  sum_congr rfl fun i hi => by rw [h i (mem_range.1 hi)]

theorem num_eq (h : ∀ i < a, f i < B) : num B a f = finFunctionFinEquiv fun i : Fin a => ⟨f i, h i i.2⟩ :=
  sum_range _

theorem num_lt (h : ∀ i < a, f i < B) : num B a f < B ^ a := num_eq h ▸ Fin.is_lt _

theorem num_dig (h : ∀ i < a, f i < B) (hi : i < a) : num B a f / B ^ i % B = f i := by
  rw [num_eq h, ← finFunctionFinEquiv_symm_apply_val _ ⟨i, hi⟩, Equiv.symm_apply_apply]

theorem num_self {x : ℕ} (h : x < B ^ a) : num B a (x / B ^ · % B) = x :=
  (sum_range _).trans (congrArg Fin.val (finFunctionFinEquiv.apply_symm_apply ⟨x, h⟩))

theorem tr_clr_eq (x i : ℕ) : tr_clr x i = x / 32 ^ i % 32 := by
  induction i generalizing x <;> rw [tr_clr] <;> simp [*, pow_succ', Nat.div_div_eq_div_mul]

theorem tr_dig_eq (x i : ℕ) : tr_dig x i = x / 4 ^ i % 4 := by
  induction i generalizing x <;> rw [tr_dig] <;> simp [*, pow_succ', Nat.div_div_eq_div_mul]

def clr (e : Fin a ↪ Fin q) (i : ℕ) : ℕ := if h : i < a then e ⟨i, h⟩ else 0

theorem clr_fin (e : Fin a ↪ Fin q) (i : Fin a) : clr e i = e i := dif_pos i.2

theorem clr_lt (e : Fin a ↪ Fin q) (h : i < a) : clr e i < q := by simp [clr, h]

theorem clr_inj (e : Fin a ↪ Fin q) (hi : i < a) (hl : l < a) : clr e i = clr e l ↔ i = l := by
  simp [clr, hi, hl, Fin.val_inj]

theorem clr_ext {e e' : Fin a ↪ Fin q} (h : ∀ i < a, clr e i = clr e' i) : e = e' := by
  ext i; /-> i : Fin a  ⊢ ↑(e i) = ↑(e' i) -/ simpa only [clr_fin] using h i i.2

def enc (e : Fin a ↪ Fin q) : ℕ := num 32 a (clr e)

theorem enc_lt (hq : q ≤ 32) (e : Fin a ↪ Fin q) : enc e < 32 ^ a := num_lt fun _ h => (clr_lt e h).trans_le hq

theorem clr_enc (hq : q ≤ 32) (e : Fin a ↪ Fin q) (hi : i < a) : tr_clr (enc e) i = clr e i :=
  (tr_clr_eq ..).trans (num_dig (fun _ h => (clr_lt e h).trans_le hq) hi)

theorem enc_inj (hq : q ≤ 32) : (enc (a := a) (q := q)).Injective := fun e e' h =>
  clr_ext fun i hi => by rw [← clr_enc hq e hi, h, clr_enc hq e' hi]

theorem ok_iff {x : ℕ} : tr_ok q a x = 1 ↔
    ∀ i < a, ∀ l < a, tr_clr x i < q ∧ (tr_clr x i = tr_clr x l → i = l) := by
  simp only [tr_ok, prod_eq_one_iff, mem_range, Nat.one_ne_zero.ite_eq_left_iff, ← imp_iff_not_or]

theorem ok_enc (hq : q ≤ 32) (e : Fin a ↪ Fin q) (h : ∀ i, e i < B) : tr_ok B a (enc e) = 1 :=
  ok_iff.2 fun i hi l hl => by
    --> ⊢ tr_clr (enc e) i < B ∧ (tr_clr (enc e) i = tr_clr (enc e) l → i = l)
    rw [clr_enc hq e hi, clr_enc hq e hl]
    --> ⊢ clr e i < B ∧ (clr e i = clr e l → i = l)
    exact ⟨clr_fin e ⟨i, hi⟩ ▸ h _, (clr_inj e hi hl).1⟩

theorem sum_enc {M : Type} [AddCommMonoid M] (hq : q ≤ 32) (F : ℕ → M) :
    (∑ x ∈ range (32 ^ a), if tr_ok q a x = 1 then F x else 0) = ∑ e : Fin a ↪ Fin q, F (enc e) := by
  rw [← sum_filter]
  --> ⊢ ∑ a ∈ range (32 ^ a) with tr_ok q a a = 1, F a = ∑ e, F (enc e)
  refine (sum_nbij enc (fun e _ => mem_filter.2 ⟨mem_range.2 (enc_lt hq e), ok_enc hq e (by simp)⟩)
    (enc_inj hq).injOn (fun x hx => ?_) fun _ _ => rfl).symm
  --> x : ℕ;  hx : x ∈ ↑({a_1 ∈ range (32 ^ a) | tr_ok q a a_1 = 1})  ⊢ x ∈ enc '' ↑univ
  obtain ⟨h1, h2⟩ := mem_filter.1 hx
  --> h1 : x ∈ range (32 ^ a);  h2 : tr_ok q a x = 1
  rw [ok_iff] at h2
  --> h2 : ∀ i < a, ∀ l < a, tr_clr x i < q ∧ (tr_clr x i = tr_clr x l → i = l)
  refine ⟨⟨fun i => ⟨_, (h2 i i.2 i i.2).1⟩, fun i l h => Fin.ext ((h2 i i.2 l l.2).2 (congrArg Fin.val h))⟩,
    mem_univ _, Eq.trans (num_congr fun i hi => ?_) (num_self (mem_range.1 h1))⟩
  --> i : ℕ;  hi : i < a  ⊢ clr { toFun := fun i => ⟨tr_clr x ↑i, ⋯⟩, inj' := ⋯ } i = x / 32 ^ i % 32
  exact (clr_fin _ ⟨i, hi⟩).trans (tr_clr_eq x i)

/-- Which colours of `c` equal which colours of `d`. -/
def code (a b : ℕ) (c d : ℕ → ℕ) : ℕ := num 4 b fun l => ∑ i ∈ range a, if c i = d l then i + 1 else 0

theorem code_congr {c d c' d' : ℕ → ℕ} (h : ∀ i < a, ∀ l < b, c i = d l ↔ c' i = d' l) :
    code a b c d = code a b c' d' :=
  num_congr fun l hl => sum_congr rfl fun i hi => if_congr (h i (mem_range.1 hi) l hl) rfl rfl

theorem code_spec {c : ℕ → ℕ} (ha : a ≤ 3) (hc : ∀ i < a, ∀ l < a, c i = c l → i = l) (b : ℕ) (d : ℕ → ℕ) :
    code a b c d < 4 ^ b ∧ ∀ l < b, tr_dig (code a b c d) l ≤ a ∧
      ∀ i < a, tr_dig (code a b c d) l = i + 1 ↔ c i = d l := by
  have k (g : ℕ) : let z := ∑ i ∈ range a, if c i = g then i + 1 else 0
      z ≤ a ∧ ∀ i < a, z = i + 1 ↔ c i = g := by
    by_cases h : ∃ i < a, c i = g
    --> h : ∃ i < a, c i = g
    · obtain ⟨i, hi, rfl⟩ := h
      --> i : ℕ;  hi : i < a
      --> ⊢ let z := ∑ i_1 ∈ range a, if c i_1 = c i then i_1 + 1 else 0; z ≤ a ∧ ∀ i_1 < a, z = i_1 + 1 ↔ c i_1 = c i
      rw [sum_eq_single_of_mem i (mem_range.2 hi) (by grind)]
      --> ⊢ let z := if c i = c i then i + 1 else 0; z ≤ a ∧ ∀ i_1 < a, z = i_1 + 1 ↔ c i_1 = c i
      grind
    --> h : ¬∃ i < a, c i = g
    · rw [sum_eq_zero (by grind)]
      --> ⊢ let z := 0; z ≤ a ∧ ∀ i < a, z = i + 1 ↔ c i = g
      grind
  have h (l : ℕ) (_ : l < b) := Nat.lt_succ_of_le ((k (d l)).1.trans ha)
  --> h : ∀ l < b, (∑ i ∈ range a, if c i = d l then i + 1 else 0) < Nat.succ 3
  exact ⟨num_lt h, fun l hl => by rw [tr_dig_eq, code, num_dig h hl]; /-> l : ℕ;  hl : l < b  ⊢ (∑ i ∈ range a, if c i = d l then i + 1 else 0) ≤ a ∧ ∀ i < a, (∑ i ∈ range a, if c i = d l then i + 1 else 0) = i + 1 ↔ c i = d l -/ exact k _⟩

theorem code_enc (hq : q ≤ 32) (e : Fin a ↪ Fin q) (e' : Fin b ↪ Fin q) :
    tr_code a b (enc e) (enc e') = code a b (clr e) (clr e') :=
  code_congr fun i hi l hl => by rw [clr_enc hq e hi, clr_enc hq e' hl]

theorem clr_smul (g : Equiv.Perm (Fin q)) (e : Fin a ↪ Fin q) (e' : Fin b ↪ Fin q) (hi : i < a) (hl : l < b) :
    clr (g • e) i = clr (g • e') l ↔ clr e i = clr e' l := by
  simp [clr, hi, hl, Fin.val_inj, Function.Embedding.smul_apply]

/-- Up to a permutation, `e` is `0, 1, …` and `e'` has small colours. -/
theorem exists_normal (h : a + b ≤ q) (e : Fin a ↪ Fin q) (e' : Fin b → Fin q) :
    ∃ g : Equiv.Perm (Fin q), (∀ i, (g (e i)).1 = i) ∧ ∀ l, g (e' l) < a + b := by
  induction b with
  | zero =>
    --> h : a + 0 ≤ q;  e' : Fin 0 → Fin q
    --> ⊢ ∃ g, (∀ (i : Fin a), ↑(g (e i)) = ↑i) ∧ ∀ (l : Fin 0), ↑(g (e' l)) < a + 0
    obtain ⟨g, hg⟩ := Equiv.Perm.exists_extending_pair _ _ e.injective (Fin.castLE_injective h)
    --> g : Equiv.Perm (Fin q);  hg : ∀ (a_1 : Fin a), g (e a_1) = Fin.castLE h a_1
    exact ⟨g, fun i => congrArg Fin.val (hg i), fun l => l.elim0⟩
  | succ b ih =>
    --> ih : a + b ≤ q → ∀ (e' : Fin b → Fin q), ∃ g, (∀ (i : Fin a), ↑(g (e i)) = ↑i) ∧ ∀ (l : Fin b), ↑(g (e' l)) < a + b
    --> h : a + (b + 1) ≤ q;  e' : Fin (b + 1) → Fin q
    --> ⊢ ∃ g, (∀ (i : Fin a), ↑(g (e i)) = ↑i) ∧ ∀ (l : Fin (b + 1)), ↑(g (e' l)) < a + (b + 1)
    obtain ⟨g, h1, h2⟩ := ih (by omega) fun l => e' l.succ
    --> g : Equiv.Perm (Fin q);  h1 : ∀ (i : Fin a), ↑(g (e i)) = ↑i
    --> h2 : ∀ (l : Fin b), ↑(g (e' l.succ)) < a + b
    simp only [Fin.forall_fin_succ]
    --> ⊢ ∃ g, (∀ (i : Fin a), ↑(g (e i)) = ↑i) ∧ ↑(g (e' 0)) < a + (b + 1) ∧ ∀ (i : Fin b), ↑(g (e' i.succ)) < a + (b + 1)
    by_cases k : g (e' 0) < a + b
    --> k : ↑(g (e' 0)) < a + b
    · exact ⟨g, h1, by omega, fun l => Nat.lt_succ_of_lt (h2 l)⟩
    --> k : ¬↑(g (e' 0)) < a + b
    have fix (x : Fin q) (hx : g x < a + b) : (Equiv.swap (g (e' 0)) ⟨a + b, h⟩ * g) x = g x :=
      Equiv.swap_apply_of_ne_of_ne (by omega) (Fin.ne_of_lt hx)
    exact ⟨_, fun i => (congrArg Fin.val (fix _ (by rw [h1]; omega))).trans (h1 i), by simp,
      fun l => (fix _ (h2 l)).symm ▸ Nat.lt_succ_of_lt (h2 l)⟩

/-! ### Units -/

abbrev US (j : ℕ) := (t : Fin (tr_n j)) × (Fin (tr_ar j t) ↪ Fin (tr_q j))

theorem q_le (j : ℕ) : tr_q j ≤ 32 := by unfold tr_q; /-> ⊢ 30 - j % 2 ≤ 32 -/ omega

def ucol (x : US j) : Col := ⟨if tr_sp j x.1 = 1 then 29 else clr x.2 0, by
  --> ⊢ (if tr_sp j ↑x.fst = 1 then 29 else clr x.snd 0) < 30
  unfold clr; split_ifs
  --> h✝ : tr_sp j ↑x.fst = 1  ⊢ 29 < 30
  exacts [by omega, (Fin.is_lt _).trans_le (Nat.sub_le ..), by omega]⟩

def tabK (tab : ℕ → ℕ → ℕ → ℝ) (x y : US j) : ℝ :=
  tab x.1 y.1 (code (tr_ar j x.1) (tr_ar j y.1) (clr x.2) (clr y.2))

abbrev uK (j : ℕ) : US j → US j → ℝ := tabK (tr_K j)

theorem tabK_smul (tab : ℕ → ℕ → ℕ → ℝ) (g : Equiv.Perm (Fin (tr_q j))) (x y : US j) :
    tabK tab (g • x) (g • y) = tabK tab x y :=
  congrArg _ (code_congr fun _ hi _ hl => clr_smul g x.2 y.2 hi hl)

theorem sum_US {M : Type} [AddCommMonoid M] (F : ℕ → ℕ → M) :
    (∑ t ∈ range (tr_n j), ∑ x ∈ range (32 ^ tr_ar j t), if tr_ok (tr_q j) (tr_ar j t) x = 1 then F t x else 0) =
      ∑ x : US j, F x.1 (enc x.2) := by
  simp only [sum_enc (q_le j)]
  --> ⊢ ∑ x ∈ range (tr_n j), ∑ e, F x (enc e) = ∑ x, F (↑x.fst) (enc x.snd)
  rw [sum_range, Fintype.sum_sigma]

theorem US_eq (x y : US j) : x.1.1 = y.1.1 ∧ enc x.2 = enc y.2 ↔ x = y := by
  obtain ⟨⟨t, ht⟩, e⟩ := x
  --> t : ℕ;  ht : t < tr_n j;  e : Fin (tr_ar j ↑⟨t, ht⟩) ↪ Fin (tr_q j)
  --> ⊢ ↑⟨⟨t, ht⟩, e⟩.fst = ↑y.fst ∧ enc ⟨⟨t, ht⟩, e⟩.snd = enc y.snd ↔ ⟨⟨t, ht⟩, e⟩ = y
  refine ⟨?_, fun h => h ▸ ⟨rfl, rfl⟩⟩
  --> ⊢ ↑⟨⟨t, ht⟩, e⟩.fst = ↑y.fst ∧ enc ⟨⟨t, ht⟩, e⟩.snd = enc y.snd → ⟨⟨t, ht⟩, e⟩ = y
  rintro ⟨rfl : t = _, h⟩
  --> ht : ↑y.fst < tr_n j;  e : Fin (tr_ar j ↑⟨↑y.fst, ht⟩) ↪ Fin (tr_q j)
  --> h : enc ⟨⟨↑y.fst, ht⟩, e⟩.snd = enc y.snd  ⊢ ⟨⟨↑y.fst, ht⟩, e⟩ = y
  exact congrArg (Sigma.mk y.1) (enc_inj (q_le j) h)

theorem cnt_eq (j g : ℕ) : tr_cnt j g = ∑ x : US j, if (ucol x).1 = g then 1 else 0 := by
  rw [tr_cnt, sum_US]
  --> ⊢ (∑ x, if (if tr_sp j ↑x.fst = 1 then 29 else tr_clr (enc x.snd) 0) = g then 1 else 0) = ∑ x, if ↑(ucol x) = g then 1 else 0
  refine sum_congr rfl fun x _ => ?_
  --> x : US j;  x✝ : x ∈ univ  ⊢ (if … then 1 else 0) = if ↑(ucol x) = g then 1 else 0
  suffices h : tr_clr (enc x.2) 0 = clr x.2 0 by rw [h]; /-> h : tr_clr (enc x.snd) 0 = clr x.snd 0  ⊢ (if (if tr_sp j ↑x.fst = 1 then 29 else clr x.snd 0) = g then 1 else 0) = if ↑(ucol x) = g then 1 else 0 -/ rfl
  rcases (tr_ar j x.1).eq_zero_or_pos with h | h
  --> h : tr_ar j ↑x.fst = 0
  · simp [tr_clr_eq, enc, num, clr, h]
  --> h : tr_ar j ↑x.fst > 0
  · exact clr_enc (q_le j) _ h

theorem sum_cnt (j : ℕ) (F : ℕ → ℕ) : ∑ g ∈ range 30, tr_cnt j g * F g = ∑ x : US j, F (ucol x) := by
  simp only [cnt_eq, sum_mul]
  --> ⊢ ∑ x ∈ range 30, ∑ i, (if ↑(ucol i) = x then 1 else 0) * F x = ∑ x, F ↑(ucol x)
  rw [sum_comm]
  --> ⊢ ∑ y, ∑ x ∈ range 30, (if ↑(ucol y) = x then 1 else 0) * F x = ∑ x, F ↑(ucol x)
  simp

theorem card_US (j : ℕ) : tr_card j = Fintype.card (US j) := by
  simpa only [mul_one, tr_card, Fintype.card_eq_sum_ones] using sum_cnt j fun _ => 1

theorem Kx_eq (x y : US j) : tr_Kx j x.1 (enc x.2) y.1 (enc y.2) = uK j x y := by
  rw [tr_Kx, code_enc (q_le j), uK, tabK]

theorem psd_of_near {S : Type} [Fintype S] [DecidableEq S] {K : S → S → ℝ} (L : Matrix S S ℝ) (ε : ℝ)
    (h : ∀ x y, K x y = K y x ∧ |K x y - ∑ z, L x z * L y z - if x = y then ε else 0| * Fintype.card S ≤ ε) :
    (Matrix.of K).PosSemidef := by
  refine .of_dotProduct_mulVec_nonneg (Matrix.ext fun x y => (h y x).1) fun v => ?_
  --> v : S → ℝ  ⊢ 0 ≤ star v ⬝ᵥ (Matrix.of K).mulVec v
  refine (form_nonneg (Matrix.posSemidef_self_mul_conjTranspose L) v).trans ?_
  --> ⊢ v ⬝ᵥ (L * L.conjTranspose).mulVec v ≤ star v ⬝ᵥ (Matrix.of K).mulVec v
  cases isEmpty_or_nonempty S
  --> h✝ : IsEmpty S
  · simp
  --> h✝ : Nonempty S
  have n : (0 : ℝ) < Fintype.card S := by positivity
  have k (x y : S) : v x * ((∑ z, L x z * L y z) * v y) + v x * v y * (if x = y then ε else 0) ≤
      v x * (K x y * v y) + ε / Fintype.card S / 2 * (v x * v x + v y * v y) := by
    obtain ⟨h1, h2⟩ := abs_le.1 ((le_div_iff₀ n).2 (h x y).2)
    --> h1 : -(ε / ↑(Fintype.card S)) ≤ K x y - ∑ z, L x z * L y z - if x = y then ε else 0
    --> h2 : (K x y - ∑ z, L x z * L y z - if x = y then ε else 0) ≤ ε / ↑(Fintype.card S)
    linarith [mul_le_mul_of_nonneg_left h1 (sq_nonneg (v x + v y)),
      mul_le_mul_of_nonneg_left h2 (sq_nonneg (v x - v y))]
  have := sum_le_sum (s := univ) fun x _ => sum_le_sum (s := univ) fun y _ => k x y
  --> this : ∑ i, ∑ i_1, (v i * ((∑ z, L i z * L i_1 z) * v i_1) + v i * v i_1 * if i = i_1 then ε else 0) ≤ ∑ i, ∑ i_1, (v i * (K i i_1 * v i_1) + ε / ↑(Fintype.card S) / 2 * (v i * v i + v i_1 * v i_1))
  simp only [sum_add_distrib, ← mul_sum, mul_ite, mul_zero, Fintype.sum_ite_eq, sum_const, card_univ,
    nsmul_eq_mul, ← sum_mul, mul_left_comm (v _) (Fintype.card S : ℝ)] at this
  --> this : ∑ x, v x * ∑ i, (∑ z, L x z * L i z) * v i + (∑ i, v i * v i) * ε ≤ ∑ x, v x * ∑ i, K x i * v i + ε / ↑(Fintype.card S) / 2 * (↑(Fintype.card S) * ∑ i, v i * v i + ↑(Fintype.card S) * ∑ i, v i * v i)
  exact le_of_add_le_add_right (this.trans_eq (congrArg _ (by field_simp; /-> ⊢ (ε * ∑ x, v x ^ 2) * (1 + 1) = ε * 2 * ∑ x, v x ^ 2 -/ ring)))

variable (h : Facts_TrialOk)
include h

theorem uK_psd (hj : j < 4) : (Matrix.of (uK j)).PosSemidef := by
  refine psd_of_near (tabK (tr_L j)) (tr_eps j) fun x y => ?_
  --> x y : US j
  --> ⊢ uK j x y = uK j y x ∧ |uK j x y - ∑ z, tabK (tr_L j) x z * tabK (tr_L j) y z - if x = y then tr_eps j else 0| * ↑(Fintype.card (US j)) ≤ tr_eps j
  obtain ⟨g, h1, h2⟩ := exists_normal (by
    --> ⊢ tr_ar j ↑x.fst + tr_ar j ↑y.fst ≤ tr_q j
    have := (h.type j (by omega) _ x.1.2).1; have := (h.type j (by omega) _ y.1.2).1
    --> this✝ : tr_ar j ↑x.fst ≤ 3;  this : tr_ar j ↑y.fst ≤ 3
    unfold tr_q; omega) x.2 y.2
  --> g : Equiv.Perm (Fin (tr_q j));  h1 : ∀ (i : Fin (tr_ar j ↑x.fst)), ↑(g (x.snd i)) = ↑i
  --> h2 : ∀ (l : Fin (tr_ar j ↑y.fst)), ↑(g (y.snd l)) < tr_ar j ↑x.fst + tr_ar j ↑y.fst
  have := ((h.pair j hj _ (g • x).1.2 _ (enc_lt (q_le j) (g • x).2)).neg_resolve_left
    (prod_eq_one fun i hi => if_pos ((clr_enc (q_le j) _ (mem_range.1 hi)).trans
      ((dif_pos (mem_range.1 hi)).trans (h1 _)))) _ (g • y).1.2 _
    (enc_lt (q_le j) (g • y).2)).neg_resolve_left (ok_enc (q_le j) _ h2)
  --> this : tr_pair j (↑(g • x).fst) (enc (g • x).snd) (↑(g • y).fst) (enc (g • y).snd) = 1
  have L (x y : US j) : tr_Lx j x.1 (enc x.2) y.1 (enc y.2) = tabK (tr_L j) x y := by
    rw [tr_Lx, code_enc (q_le j), tabK]
  rw [tr_pair, Nat.one_ne_zero.ite_eq_left_iff, tr_LL, sum_US, ← (MulAction.bijective g).sum_comp] at this
  simpa only [Kx_eq, L, US_eq, tabK_smul, card_US, smul_left_cancel_iff] using this

theorem US_code (hj : j < 8) (x y : US j) : let m := code (tr_ar j x.1) (tr_ar j y.1) (clr x.2) (clr y.2)
    m < 4 ^ tr_ar j y.1 ∧ ∀ l < tr_ar j y.1, tr_dig m l ≤ tr_ar j x.1 ∧
      ∀ i < tr_ar j x.1, tr_dig m l = i + 1 ↔ clr x.2 i = clr y.2 l :=
  code_spec (h.type j hj _ x.1.2).1 (fun _ hi _ hl => (clr_inj _ hi hl).1) ..

theorem uK_pos (hj : j < 8) (x y : US j) : 0 ≤ uK j x y ∧ (j < 4 ∨ uK j x y = 1) :=
  h.pos j hj _ x.1.2 _ y.1.2 _ (US_code h hj x y).1

theorem same_iff (hj : j < 6) (x y : US j) :
    tr_same j x.1 y.1 (code (tr_ar j x.1) (tr_ar j y.1) (clr x.2) (clr y.2)) = 1 ↔ ucol x = ucol y := by
  have h1 := (h.type j (by omega) _ x.1.2).2.2
  --> h1 : tr_sp j ↑x.fst = 1 ∧ (j % 2 = 1 ∨ j = 6) ∨ tr_sp j ↑x.fst = 0 ∧ 0 < tr_ar j ↑x.fst
  have h2 := (h.type j (by omega) _ y.1.2).2.2
  --> h2 : tr_sp j ↑y.fst = 1 ∧ (j % 2 = 1 ∨ j = 6) ∨ tr_sp j ↑y.fst = 0 ∧ 0 < tr_ar j ↑y.fst
  have h3 := fun hy hx => ((US_code h (by omega) x y).2 0 hy).2 0 hx
  --> h3 : 0 < tr_ar j ↑y.fst → 0 < tr_ar j ↑x.fst → (tr_dig (code (tr_ar j ↑x.fst) (tr_ar j ↑y.fst) (clr x.snd) (clr y.snd)) 0 = 0 + 1 ↔ clr x.snd 0 = clr y.snd 0)
  have h4 : _ → _ < 30 - j % 2 := clr_lt (i := 0) x.2
  --> h4 : 0 < tr_ar j ↑x.fst → clr x.snd 0 < 30 - j % 2
  have h5 : _ → _ < 30 - j % 2 := clr_lt (i := 0) y.2
  --> h5 : 0 < tr_ar j ↑y.fst → clr y.snd 0 < 30 - j % 2
  rw [tr_dig, if_pos rfl] at h3
  --> h3 : 0 < tr_ar j ↑y.fst → 0 < tr_ar j ↑x.fst → (code (tr_ar j ↑x.fst) (tr_ar j ↑y.fst) (clr x.snd) (clr y.snd) % 4 = 0 + 1 ↔ clr x.snd 0 = clr y.snd 0)
  rw [tr_same, Nat.one_ne_zero.ite_eq_left_iff, ucol, ucol, Fin.mk.injEq]
  --> ⊢ tr_sp j ↑x.fst = tr_sp j ↑y.fst ∧ (tr_sp j ↑x.fst = 1 ∨ code (tr_ar j ↑x.fst) (tr_ar j ↑y.fst) (clr x.snd) (clr y.snd) % 4 = 1) ↔ (if tr_sp j ↑x.fst = 1 then 29 else clr x.snd 0) = if tr_sp j ↑y.fst = 1 then 29 else clr y.snd 0
  rcases h1 with ⟨a, b⟩ | ⟨a, b⟩ <;> rcases h2 with ⟨c, d⟩ | ⟨c, d⟩ <;> simp [a, c]
  --> a : tr_sp j ↑x.fst = 1;  b : j % 2 = 1 ∨ j = 6;  c : tr_sp j ↑y.fst = 0;  d : 0 < tr_ar j ↑y.fst
  --> ⊢ ¬29 = clr y.snd 0
  exacts [by clear h3 h4; omega, by clear h3 h5; omega, h3 d b]

/-- Trial `j`: 0 main d, 1 main o, 2 low d, 3 low o. -/
@[reducible] def trial (j : ℕ) (hj : j < 4) : Trial where
  S := US j
  col := ucol
  w x := tr_w j x.1
  K := uK j
  w_nonneg x := (h.type j (by omega) _ x.1.2).2.1
  ker := ⟨fun x y => (uK_pos h (by omega) x y).1, uK_psd h hj⟩

theorem trial_inv (hj : j < 4) (g : Equiv.Perm Col) (hg : j % 2 = 1 → g 29 = 29) : (trial h j hj).Inv g := by
  let c : Fin (tr_q j) → Col := Fin.castLE (Nat.sub_le ..)
  have lt (i : Fin (tr_q j)) : (g (c i)).1 < 30 - j % 2 := by
    have : (c i).1 < 30 - j % 2 := i.2
    by_contra k
    --> k : ¬↑(g (c i)) < 30 - j % 2  ⊢ False
    have e : g (c i) = g 29 := by rw [hg (by omega)]; /-> ⊢ g (c i) = 29 -/ exact Fin.ext (show _ = 29 by omega)
    have : (c i).1 = 29 := congrArg Fin.val (g.injective e)
    omega
  have inj : Function.Injective fun i => (⟨_, lt i⟩ : Fin (tr_q j)) := fun i l e =>
    Fin.castLE_injective _ (g.injective (Fin.ext (Fin.mk.inj e)))
  --> inj : Function.Injective fun i => ⟨↑(g (c i)), ⋯⟩
  refine ⟨MulAction.toPerm (α := Equiv.Perm _) (.ofBijective _ inj.bijective_of_finite),
    fun x => ⟨Fin.ext ?_, rfl, tabK_smul _ _ x⟩⟩
  --> x : (trial h j hj).S
  --> ⊢ ↑((trial h j hj).col ((MulAction.toPerm (Equiv.ofBijective (fun i => ⟨↑(g (c i)), ⋯⟩) ⋯)) x)) = ↑(g ((trial h j hj).col x))
  rcases (h.type j (by omega) _ x.1.2).2.2 with ⟨h1, h2⟩ | ⟨h1, h2⟩
  --> h1 : tr_sp j ↑x.fst = 1;  h2 : j % 2 = 1 ∨ j = 6
  · rw [show (trial h j hj).col x = 29 from Fin.ext (if_pos h1), hg (by omega)]
    --> ⊢ ↑((trial h j hj).col ((MulAction.toPerm (Equiv.ofBijective (fun i => ⟨↑(g (c i)), ⋯⟩) ⋯)) x)) = ↑29
    exact if_pos h1
  --> h1 : tr_sp j ↑x.fst = 0;  h2 : 0 < tr_ar j ↑x.fst
  · replace h1 : tr_sp j x.1 ≠ 1 := by omega
    rw [show (trial h j hj).col x = c (x.2 ⟨0, h2⟩) from Fin.ext ((if_neg h1).trans (dif_pos h2))]
    --> ⊢ … = ↑(g (c (x.snd ⟨0, h2⟩)))
    exact (if_neg h1).trans (dif_pos h2)

theorem trial_isD (j : ℕ) (hj : j < 4) (e : j % 2 = 0) : (trial h j hj).IsD :=
  fun g => trial_inv h hj g (by omega)

theorem trial_isO (j : ℕ) (hj : j < 4) : (trial h j hj).IsO := fun g hg => trial_inv h hj g fun _ => hg

end
end Potts.Circ
end

section -- Young.Coxeter
/-! The Coxeter presentation of the symmetric group. -/
namespace Potts.Young
open Equiv

/-- The adjacent transposition `(i i+1)`. -/
def sw (q i : ℕ) : Perm (Fin q) := if h : i + 1 < q then swap ⟨i, by omega⟩ ⟨i + 1, h⟩ else 1

theorem sw_val {q i : ℕ} (h : i + 1 < q) (x : Fin q) :
    (sw q i x : ℕ) = if (x : ℕ) = i then i + 1 else if (x : ℕ) = i + 1 then i else x := by
  simp only [sw, h, dite_true, swap_apply_def, Fin.ext_iff]
  --> ⊢ ↑(if ↑x = i then ⟨i + 1, ⋯⟩ else if ↑x = i + 1 then ⟨i, ⋯⟩ else x) = …
  split_ifs <;> rfl

/-- `π` fixes `0, …, r - 1`. -/
def Fix {q : ℕ} (r : ℕ) (π : Perm (Fin q)) : Prop := ∀ i : Fin q, (i : ℕ) < r → π i = i

variable {M : Type} [Monoid M] {q r : ℕ} {g : ℕ → M}

structure IsCox (q : ℕ) (g : ℕ → M) : Prop where
  sq : ∀ i, i + 1 < q → g i * g i = 1
  comm : ∀ i j, i + 1 < j → j + 1 < q → g j * g i = g i * g j
  braid : ∀ i, i + 2 < q → g i * (g (i + 1) * g i) = g (i + 1) * (g i * g (i + 1))

theorem isCox_sw (q : ℕ) : IsCox q (sw q) where
  sq i h := by simp [sw, h]
  comm i j h h' := by
    --> ⊢ sw q j * sw q i = sw q i * sw q j
    ext x
    --> x : Fin q  ⊢ ↑((sw q j * sw q i) x) = ↑((sw q i * sw q j) x)
    simp only [Perm.mul_apply, sw_val h', sw_val (show i + 1 < q by omega)]
    grind
  braid i h := by
    --> ⊢ sw q i * (sw q (i + 1) * sw q i) = sw q (i + 1) * (sw q i * sw q (i + 1))
    ext x
    --> x : Fin q  ⊢ ↑((sw q i * (sw q (i + 1) * sw q i)) x) = ↑((sw q (i + 1) * (sw q i * sw q (i + 1))) x)
    simp only [Perm.mul_apply, sw_val h, sw_val (show i + 1 < q by omega)]
    grind

inductive Gen (q : ℕ) (g : ℕ → M) (r : ℕ) : M → Prop
  | one : Gen q g r 1
  | mul {x : M} (i : ℕ) : r ≤ i → i + 1 < q → Gen q g r x → Gen q g r (g i * x)

theorem Gen.trans {x y : M} (hx : Gen q g r x) (hy : Gen q g r y) : Gen q g r (x * y) := by
  induction hx with
  --> ⊢ Gen q g r (1 * y)
  | one => simpa
  --> i : ℕ;  h : r ≤ i;  h' : i + 1 < q;  a✝ : Gen q g r x✝;  ih : Gen q g r (x✝ * y)
  --> ⊢ Gen q g r (g i * x✝ * y)
  | mul i h h' _ ih => rw [mul_assoc]; /-> ⊢ Gen q g r (g i * (x✝ * y)) -/ exact .mul i h h' ih

def cyc (g : ℕ → M) (r : ℕ) : ℕ → M
  | 0 => 1
  | k + 1 => g (r + k) * cyc g r k

theorem IsCox.cyc_comm (hg : IsCox q g) {j k : ℕ} (h : r + k < j) (hj : j + 1 < q) :
    g j * cyc g r k = cyc g r k * g j := by
  induction k with
  --> h : r + 0 < j  ⊢ g j * cyc g r 0 = cyc g r 0 * g j
  | zero => simp [cyc]
  --> ih : r + k < j → g j * cyc g r k = cyc g r k * g j;  h : r + (k + 1) < j
  --> ⊢ g j * cyc g r (k + 1) = cyc g r (k + 1) * g j
  | succ k ih => rw [cyc, ← mul_assoc, hg.comm (r + k) _ h hj, mul_assoc, ih (by omega), mul_assoc]

theorem IsCox.cyc_shift (hg : IsCox q g) {j k : ℕ} (h : j + 2 ≤ k) (hk : r + k < q) :
    g (r + j) * cyc g r k = cyc g r k * g (r + j + 1) := by
  induction k, h using Nat.le_induction with
  | base =>
    --> hk : r + (j + 2) < q  ⊢ g (r + j) * cyc g r (j + 2) = cyc g r (j + 2) * g (r + j + 1)
    have := congrArg (· * cyc g r j) (hg.braid (r + j) hk)
    --> this : g (r + j) * (g (r + j + 1) * g (r + j)) * cyc g r j = g (r + j + 1) * (g (r + j) * g (r + j + 1)) * cyc g r j
    simpa only [cyc, mul_assoc, ← add_assoc, hg.cyc_comm (Nat.lt_add_one (r + j)) hk] using this
  | succ k h ih =>
    --> ih : r + k < q → g (r + j) * cyc g r k = cyc g r k * g (r + j + 1);  hk : r + (k + 1) < q
    --> ⊢ g (r + j) * cyc g r (k + 1) = cyc g r (k + 1) * g (r + j + 1)
    rw [cyc, ← mul_assoc, ← hg.comm _ (r + k) (by omega) hk, mul_assoc, ih (by omega), mul_assoc]

theorem IsCox.decomp (hg : IsCox q g) (hr : r < q) {x : M} (hx : Gen q g r x) :
    ∃ k y, r + k < q ∧ Gen q g (r + 1) y ∧ x = cyc g r k * y := by
  induction hx with
  --> ⊢ ∃ k y, r + k < q ∧ Gen q g (r + 1) y ∧ 1 = cyc g r k * y
  | one => exact ⟨0, 1, hr, .one, by simp [cyc]⟩
  | mul i h h' _ ih =>
    --> i : ℕ;  h : r ≤ i;  h' : i + 1 < q;  a✝ : Gen q g r x✝
    --> ih : ∃ k y, r + k < q ∧ Gen q g (r + 1) y ∧ x✝ = cyc g r k * y
    --> ⊢ ∃ k y, r + k < q ∧ Gen q g (r + 1) y ∧ g i * x✝ = cyc g r k * y
    obtain ⟨k, y, hk, hy, rfl⟩ := ih
    --> k : ℕ;  y : M;  hk : r + k < q;  hy : Gen q g (r + 1) y;  a✝ : Gen q g r (cyc g r k * y)
    --> ⊢ ∃ k_1 y_1, r + k_1 < q ∧ Gen q g (r + 1) y_1 ∧ g i * (cyc g r k * y) = cyc g r k_1 * y_1
    obtain ⟨j, rfl⟩ := Nat.exists_eq_add_of_le h
    --> j : ℕ;  h : r ≤ r + j;  h' : r + j + 1 < q
    --> ⊢ ∃ k_1 y_1, r + k_1 < q ∧ Gen q g (r + 1) y_1 ∧ g (r + j) * (cyc g r k * y) = cyc g r k_1 * y_1
    obtain h | rfl | rfl | h : k < j ∨ k = j ∨ k = j + 1 ∨ j + 2 ≤ k := by omega
    · exact ⟨k, _, hk, .mul _ (by omega) h' hy, by
        --> ⊢ g (r + j) * (cyc g r k * y) = cyc g r k * (g (r + j) * y)
        rw [← mul_assoc, hg.cyc_comm (by omega) h', mul_assoc]⟩
    --> ⊢ ∃ k_1 y_1, r + k_1 < q ∧ Gen q g (r + 1) y_1 ∧ g (r + k) * (cyc g r k * y) = cyc g r k_1 * y_1
    · exact ⟨k + 1, y, h', hy, by rw [cyc, mul_assoc]⟩
    --> ⊢ ∃ k y_1, r + k < q ∧ Gen q g (r + 1) y_1 ∧ g (r + j) * (cyc g r (j + 1) * y) = cyc g r k * y_1
    · exact ⟨j, y, by omega, hy, by simp only [cyc, ← mul_assoc, hg.sq _ h', one_mul]⟩
    · exact ⟨k, _, hk, .mul (r + j + 1) (by omega) (by omega) hy, by
        --> ⊢ g (r + j) * (cyc g r k * y) = cyc g r k * (g (r + j + 1) * y)
        rw [← mul_assoc, hg.cyc_shift h hk, mul_assoc]⟩

theorem IsCox.gen_of_fix (hg : IsCox q g) (φ : M →* Perm (Fin q)) (hφ : ∀ i, φ (g i) = sw q i)
    {x : M} (hx : Gen q g 0 x) (hr : r ≤ q) (h : Fix r (φ x)) : Gen q g r x := by
  induction r with
  --> hr : 0 ≤ q;  h : Fix 0 (φ x)  ⊢ Gen q g 0 x
  | zero => exact hx
  | succ r ih =>
    --> ih : r ≤ q → Fix r (φ x) → Gen q g r x;  hr : r + 1 ≤ q;  h : Fix (r + 1) (φ x)  ⊢ Gen q g (r + 1) x
    obtain ⟨k, y, hk, hy, rfl⟩ := hg.decomp hr (ih (by omega) fun i hi => h i (by omega))
    --> k : ℕ;  y : M;  hk : r + k < q;  hy : Gen q g (r + 1) y;  hx : Gen q g 0 (cyc g r k * y)
    --> ih : r ≤ q → Fix r (φ (cyc g r k * y)) → Gen q g r (cyc g r k * y)
    --> h : Fix (r + 1) (φ (cyc g r k * y))  ⊢ Gen q g (r + 1) (cyc g r k * y)
    have h1 : φ y ⟨r, hr⟩ = ⟨r, hr⟩ := by
      clear hx ih h
      induction hy with
      --> ⊢ (φ 1) ⟨r, hr⟩ = ⟨r, hr⟩
      | one => simp
      --> i : ℕ;  h : r + 1 ≤ i;  h' : i + 1 < q;  a✝ : Gen q g (r + 1) x✝;  ih : (φ x✝) ⟨r, hr⟩ = ⟨r, hr⟩
      --> ⊢ (φ (g i * x✝)) ⟨r, hr⟩ = ⟨r, hr⟩
      | mul i h h' _ ih => rw [map_mul, Perm.mul_apply, ih, hφ, Fin.ext_iff, sw_val h']; /-> ⊢ (if ↑⟨r, hr⟩ = i then i + 1 else if ↑⟨r, hr⟩ = i + 1 then i else ↑⟨r, hr⟩) = ↑⟨r, hr⟩ -/ grind
    have h2 : (φ (cyc g r k) ⟨r, hr⟩ : ℕ) = r + k := by
      clear hx ih h
      induction k with
      --> hk : r + 0 < q  ⊢ ↑((φ (cyc g r 0)) ⟨r, hr⟩) = r + 0
      | zero => simp [cyc]
      | succ k ih =>
        --> ih : r + k < q → ↑((φ (cyc g r k)) ⟨r, hr⟩) = r + k;  hk : r + (k + 1) < q
        --> ⊢ ↑((φ (cyc g r (k + 1))) ⟨r, hr⟩) = r + (k + 1)
        rw [cyc, map_mul, Perm.mul_apply, hφ, sw_val (i := r + k) hk, if_pos (ih (by omega))]; /-> ⊢ r + k + 1 = r + (k + 1) -/ rfl
    have h3 := h ⟨r, hr⟩ (by simp)
    --> h3 : (φ (cyc g r k * y)) ⟨r, hr⟩ = ⟨r, hr⟩
    rw [map_mul, Perm.mul_apply, h1] at h3
    --> h3 : (φ (cyc g r k)) ⟨r, hr⟩ = ⟨r, hr⟩
    obtain rfl : k = 0 := by simpa [h3] using h2
    --> ⊢ Gen q g (r + 1) (cyc g r 0 * y)
    simpa [cyc]

theorem gen_sw_zero (π : Perm (Fin q)) : Gen q (sw q) 0 π := by
  obtain _ | n := q
  --> π : Perm (Fin 0)  ⊢ Gen 0 (sw 0) 0 π
  · rw [Subsingleton.elim π 1]; /-> ⊢ Gen 0 (sw 0) 0 1 -/ exact .one
  --> n : ℕ;  π : Perm (Fin (n + 1))  ⊢ Gen (n + 1) (sw (n + 1)) 0 π
  induction π using Submonoid.induction_of_closure_eq_top_left (Perm.mclosure_swap_castSucc_succ n) with
  --> ⊢ Gen (n + 1) (sw (n + 1)) 0 1
  | one => exact .one
  | mul_left x hx y ih =>
    --> x : Perm (Fin (n + 1));  hx : x ∈ Set.range fun i => swap i.castSucc i.succ;  y : Perm (Fin (n + 1))
    --> ih : Gen (n + 1) (sw (n + 1)) 0 y  ⊢ Gen (n + 1) (sw (n + 1)) 0 (x * y)
    obtain ⟨i, rfl⟩ := hx
    --> i : Fin n  ⊢ Gen (n + 1) (sw (n + 1)) 0 ((fun i => swap i.castSucc i.succ) i * y)
    have := Gen.mul (i : ℕ) (by omega) (by omega) ih
    --> this : Gen (n + 1) (sw (n + 1)) 0 (sw (n + 1) ↑i * y)
    rwa [sw, dif_pos (by omega)] at this

theorem gen_sw {π : Perm (Fin q)} (hr : r ≤ q) (h : Fix r π) : Gen q (sw q) r π :=
  (isCox_sw q).gen_of_fix (.id _) (fun _ => rfl) (gen_sw_zero π) hr h

theorem IsCox.exists_hom (hg : IsCox q g) :
    ∃ ρ : Perm (Fin q) →* M, ∀ i, i + 1 < q → ρ (sw q i) = g i := by
  have hs := isCox_sw q
  --> hs : IsCox q (sw q)
  have hc : IsCox q fun i => (g i, sw q i) :=
    ⟨fun i h => Prod.ext (hg.sq i h) (hs.sq i h),
      fun i j h h' => Prod.ext (hg.comm i j h h') (hs.comm i j h h'),
      fun i h => Prod.ext (hg.braid i h) (hs.braid i h)⟩
  have ex (π : Perm (Fin q)) : ∃ m, Gen q (fun i => (g i, sw q i)) 0 (m, π) := by
    induction gen_sw_zero π with
    --> ⊢ ∃ m, Gen q (fun i => (g i, sw q i)) 0 (m, 1)
    | one => exact ⟨1, .one⟩
    --> i : ℕ;  h : 0 ≤ i;  h' : i + 1 < q;  a✝ : Gen q (sw q) 0 x✝
    --> ih : ∃ m, Gen q (fun i => (g i, sw q i)) 0 (m, x✝)
    --> ⊢ ∃ m, Gen q (fun i => (g i, sw q i)) 0 (m, sw q i * x✝)
    | mul i h h' _ ih => obtain ⟨m, hm⟩ := ih; /-> m : M;  hm : Gen q (fun i => (g i, sw q i)) 0 (m, x✝) -/ exact ⟨_, .mul i h h' hm⟩
  choose ρ hρ using ex
  --> ρ : Perm (Fin q) → M;  hρ : ∀ (π : Perm (Fin q)), Gen q (fun i => (g i, sw q i)) 0 (ρ π, π)
  have ker {x} (h : Gen q (fun i => (g i, sw q i)) 0 x) (h' : x.2 = 1) : x.1 = 1 := by
    induction hc.gen_of_fix (.snd _ _) (fun _ => rfl) h le_rfl (by simp [Fix, h']) with
    --> h : Gen q (fun i => (g i, sw q i)) 0 1;  h' : 1.2 = 1  ⊢ 1.1 = 1
    | one => rfl
    --> a✝² : q ≤ i✝;  a✝¹ : i✝ + 1 < q;  a✝ : Gen q (fun i => (g i, sw q i)) q x✝
    --> a_ih✝ : Gen q (fun i => (g i, sw q i)) 0 x✝ → x✝.2 = 1 → x✝.1 = 1
    --> h : Gen q (fun i => (g i, sw q i)) 0 ((g i✝, sw q i✝) * x✝);  h' : ((g i✝, sw q i✝) * x✝).2 = 1
    --> ⊢ ((g i✝, sw q i✝) * x✝).1 = 1
    | mul => omega
  have uniq {m π} (h : Gen q (fun i => (g i, sw q i)) 0 (m, π)) : ρ π = m :=
    left_inv_eq_right_inv (ker ((hρ π).trans (hρ π⁻¹)) (by simp)) (ker ((hρ π⁻¹).trans h) (by simp))
  refine ⟨⟨⟨ρ, uniq .one⟩, fun a b => uniq ((hρ a).trans (hρ b))⟩, fun i h => uniq ?_⟩
  --> i : ℕ;  h : i + 1 < q  ⊢ Gen q (fun i => (g i, sw q i)) 0 (g i, sw q i)
  simpa using Gen.mul (g := fun i => (g i, sw q i)) i i.zero_le h .one

end Potts.Young
end

section -- Eng.Sem
/-! What a circuit means: the contract between Eng and Circ. -/
namespace Potts.Eng
noncomputable section
open Numerics Young Equiv

/-- The columns of instance `s`. -/
abbrev Sig (s : ℕ) := (h : Fin (cd_nT s)) × (Fin (cd_r s h) ↪ Fin (cd_q s))

/-- The permutation `π` starts with the colours `e`. -/
def Starts {q r : ℕ} (π : Perm (Fin q)) (e : Fin r ↪ Fin q) : Prop :=
  ∀ (i : Fin r) (h : (i : ℕ) < q), π ⟨i, h⟩ = e i

/-- A term `op` of a node of arity `r`, with source `F`. -/
def opF {q : ℕ} {V : Type} [AddCommMonoid V] (op r : ℕ) (F : Perm (Fin q) → V) (π : Perm (Fin q)) : V :=
  if op < 2 then F π
  else if op = 2 then ∑ c : Fin q, if h : r ≤ c then F (π * swap ⟨r, h.trans_lt c.2⟩ c) else 0
  else F (π * sw q (op - 3))

/-- The circuit of instance `s` applies the (bare) kernel `K`. -/
def Computes (s : ℕ) (K : Sig s → Sig s → ℝ) : Prop :=
  ∀ (T : Sig s → ℝ) (V : ℕ → Perm (Fin (cd_q s)) → ℝ),
    (∀ (σ : Sig s) π, Starts π σ.2 → V σ.1 π = T σ) →
    (∀ n, cd_nT s ≤ n → n < cd_nN s → ∀ π, V n π = ∑ i ∈ Finset.range (cd_nt s n),
      cd_coef s (cd_t0 s n + i) * opF (cd_op s (cd_t0 s n + i)) (cd_r s n) (V (cd_src s (cd_t0 s n + i))) π) →
    ∀ (σ : Sig s) π, Starts π σ.2 → V (cd_out s σ.1) π = ∑ τ, K σ τ * T τ

/-- The model's kernel. -/
def dKd {s : ℕ} (K : Sig s → Sig s → ℝ) (σ τ : Sig s) : ℝ := cd_d s σ.1 * K σ τ * cd_d s τ.1

end
end Potts.Eng
end

section -- Circ.Slab
/-! `Sig s` is the column space of the slab (owner: helper4). -/
namespace Potts.Circ
noncomputable section
open Finset Numerics
open Eng (Sig dKd)

variable {s u v i l j : ℕ}

/-- Colour `i` of layer `u`. -/
def lay (x : Sig s) (u i : ℕ) : ℕ := clr x.2 (ci_pos s x.1 u (i + 1) - 1)

def layK (s u : ℕ) (x y : Sig s) : ℝ :=
  ci_K s u (ci_ty s x.1 u) (ci_ty s y.1 u) (code (ci_a s x.1 u) (ci_a s y.1 u) (lay x u) (lay y u))

/-- The bare kernel. -/
def KS (s : ℕ) (x y : Sig s) : ℝ := ∏ u ∈ range 3, layK s u x y

def uKW (j : ℕ) (β : ℝ) (x y : US j) : ℝ := uK j x y * W β (ucol x) (ucol y)

abbrev Slab (s : ℕ) := US (ci_j s) × US (ci_unit s 1) × US (ci_j s)

def KSlab (s : ℕ) : Slab s → Slab s → ℝ := slabK (uKW _ (ci_beta s 0)) (uKW _ (ci_beta s 1)) (uKW _ (ci_beta s 0))

def wSlab (s : ℕ) (x : Slab s) : ℝ := tr_w (ci_j s) x.1.1 * tr_w (ci_j s) x.2.2.1 *
  if ci_k s = 0 then if ucol x.1 = ucol x.2.2 then 1 else 0
  else if ci_k s = 1 then W beta_val (ucol x.1) (ucol x.2.2)
  else W beta_val (ucol x.1) (ucol x.2.1) * W beta_val (ucol x.2.1) (ucol x.2.2)

theorem isKer_uKW (h : Facts_TrialOk) (hj : j < 8) (s u : ℕ) : IsKer (uKW j (ci_beta s u)) := by
  refine IsKer.mul ?_ ((isKer_W (by unfold ci_beta beta_val; positivity)).comp ucol)
  --> ⊢ IsKer (uK j)
  by_cases k : j < 4
  --> k : j < 4
  · exact (trial h j k).ker
  --> k : ¬j < 4
  · rw [funext₂ fun x y => (uK_pos h hj x y).2.resolve_left k]
    --> ⊢ IsKer fun x y => 1
    exact .one

theorem col_bijective (h : Facts_TrialOk) {o : ℕ} (ho : o < 2) (e : j = 4 + o) : (ucol (j := j)).Bijective := by
  refine (Function.bijective_iff_existsUnique _).2 fun g => (Fintype.existsUnique_iff_card_one _).2 ?_
  --> g : Col  ⊢ #{x | ucol x = g} = 1
  simpa only [← e, cnt_eq, Fin.val_inj, card_filter] using (h.mid o ho).2 g g.2

structure Ok (s : ℕ) : Prop where
  tr : Facts_TrialOk
  cd : Facts_CircData
  ci : Facts_Circ
  lt : s < cd_n

namespace Ok
variable (h : Ok s)
include h

theorem j_lt : ci_j s < 4 := (h.ci.inst s h.lt).1

theorem unit (u : ℕ) : ci_unit s u < 8 ∧ cd_q s = tr_q (ci_unit s u) := by
  obtain ⟨_, -, e, -⟩ := h.ci.inst s h.lt
  --> left✝ : ci_j s < 4;  e : cd_q s = tr_q (ci_j s)
  rw [e]; unfold ci_unit tr_q
  --> ⊢ (if u = 1 then (if ci_k s = 2 then 4 else 6) + ci_j s % 2 else ci_j s) < 8 ∧ 30 - ci_j s % 2 = 30 - (if u = 1 then (if ci_k s = 2 then 4 else 6) + ci_j s % 2 else ci_j s) % 2
  split_ifs <;> omega

theorem r_lt {n : ℕ} (hn : n < cd_nN s) : cd_r s n < 20 := (h.cd.arity s h.lt n hn).trans (h.ci.inst s h.lt).2.2.2.2

theorem lt_nN (t : Fin (cd_nT s)) : t < cd_nN s := t.2.trans_le (h.cd.size s h.lt).2.2.2

theorem ty_lt (x : Sig s) (hu : u < 3) : ci_ty s x.1 u < tr_n (ci_unit s u) := (h.ci.layer s h.lt _ x.1.2 u hu).2.1

theorem a_le (x : Sig s) (hu : u < 3) : ci_a s x.1 u ≤ 3 := (h.tr.type _ (h.unit u).1 _ (h.ty_lt x hu)).1

theorem pos_lt (x : Sig s) (hu : u < 3) (hi : i < ci_a s x.1 u) :
    0 < ci_pos s x.1 u (i + 1) ∧ ci_pos s x.1 u (i + 1) - 1 < cd_r s x.1 := by
  have := ((h.ci.layer s h.lt _ x.1.2 u hu).2.2 i hi).1
  --> this : 0 < ci_pos s (↑x.fst) u (i + 1)
  have := (h.ci.pos s h.lt _ (h.lt_nN x.1) u hu).2 (i + 1) (by have := h.a_le x hu; /-> this : ci_a s (↑x.fst) u ≤ 3  ⊢ i + 1 < 4 -/ omega)
  --> this : ci_pos s (↑x.fst) u (i + 1) ≤ cd_r s ↑x.fst
  omega

theorem lay_lt (x : Sig s) (u i : ℕ) : lay x u i < cd_q s := by
  have := (h.cd.size s h.lt).1
  --> this : 29 ≤ cd_q s
  unfold lay clr; /-> ⊢ (if h : ci_pos s (↑x.fst) u (i + 1) - 1 < cd_r s ↑x.fst then ↑(x.snd ⟨ci_pos s (↑x.fst) u (i + 1) - 1, h⟩) else 0) < cd_q s -/ split_ifs <;> omega

theorem lay_eq (x : Sig s) (hu : u < 3) (hv : v < 3) (hi : i < ci_a s x.1 u) (hl : l < ci_a s x.1 v) :
    lay x u i = lay x v l ↔ ci_pos s x.1 u (i + 1) = ci_pos s x.1 v (l + 1) := by
  have h1 := h.pos_lt x hu hi
  --> h1 : 0 < ci_pos s (↑x.fst) u (i + 1) ∧ ci_pos s (↑x.fst) u (i + 1) - 1 < cd_r s ↑x.fst
  have h2 := h.pos_lt x hv hl
  --> h2 : 0 < ci_pos s (↑x.fst) v (l + 1) ∧ ci_pos s (↑x.fst) v (l + 1) - 1 < cd_r s ↑x.fst
  exact (clr_inj _ h1.2 h2.2).trans (by omega)

theorem layK_smul (hu : u < 3) (g : Equiv.Perm (Fin (cd_q s))) (x y : Sig s) :
    layK s u (g • x) (g • y) = layK s u x y :=
  congrArg _ (code_congr fun _ hi _ hl => clr_smul g x.2 y.2 (h.pos_lt x hu hi).2 (h.pos_lt y hu hl).2)

theorem KS_smul (g : Equiv.Perm (Fin (cd_q s))) (x y : Sig s) : KS s (g • x) (g • y) = KS s x y :=
  prod_congr rfl fun _ hu => h.layK_smul (mem_range.1 hu) g x y

theorem sig_ext {x y : Sig s}
    (e : ∀ u < 3, ci_ty s x.1 u = ci_ty s y.1 u ∧ ∀ i < ci_a s y.1 u, lay x u i = lay y u i) : x = y := by
  have ea (u) (hu : u < 3) : ci_a s x.1 u = ci_a s y.1 u := congrArg _ (e u hu).1
  have e1 : x.1.1 = y.1.1 := by
    refine (h.ci.key s h.lt _ x.1.2 _ y.1.2).neg_resolve_left (num_congr fun u hu => ?_)
    --> u : ℕ;  hu : u < 3
    --> ⊢ 64 * ci_ty s (↑x.fst) u + ci_code s (↑x.fst) u ((u + 1) % 3) = 64 * ci_ty s (↑y.fst) u + ci_code s (↑y.fst) u ((u + 1) % 3)
    have hv : (u + 1) % 3 < 3 := by omega
    refine congrArg₂ (64 * · + ·) (e u hu).1 (?_ : code .. = code ..)
    --> ⊢ (code (ci_a s (↑x.fst) u) (ci_a s (↑x.fst) ((u + 1) % 3)) (fun i => ci_pos s (↑x.fst) u (i + 1)) fun i => ci_pos s (↑x.fst) ((u + 1) % 3) (i + 1)) = code (ci_a s (↑y.fst) u) (ci_a s (↑y.fst) ((u + 1) % 3)) (fun i => ci_pos s (↑y.fst) u (i + 1)) fun i => ci_pos s (↑y.fst) ((u + 1) % 3) (i + 1)
    rw [ea _ hu, ea _ hv]
    --> ⊢ (code (ci_a s (↑y.fst) u) (ci_a s (↑y.fst) ((u + 1) % 3)) … …) = …
    refine code_congr fun i hi l hl => ?_
    --> i : ℕ;  hi : i < ci_a s (↑y.fst) u;  l : ℕ;  hl : l < ci_a s (↑y.fst) ((u + 1) % 3)
    --> ⊢ ci_pos s (↑x.fst) u (i + 1) = ci_pos s (↑x.fst) ((u + 1) % 3) (l + 1) ↔ ci_pos s (↑y.fst) u (i + 1) = ci_pos s (↑y.fst) ((u + 1) % 3) (l + 1)
    rw [← h.lay_eq y hu hv hi hl, ← h.lay_eq x hu hv (ea _ hu ▸ hi) (ea _ hv ▸ hl), (e _ hu).2 i hi, (e _ hv).2 l hl]
  obtain ⟨⟨t, ht⟩, c⟩ := x
  --> t : ℕ;  ht : t < cd_nT s;  c : Fin (cd_r s ↑⟨t, ht⟩) ↪ Fin (cd_q s)
  --> e : ∀ u < 3, ci_ty s (↑⟨⟨t, ht⟩, c⟩.fst) u = ci_ty s (↑y.fst) u ∧ ∀ i < ci_a s (↑y.fst) u, lay ⟨⟨t, ht⟩, c⟩ u i = lay y u i
  --> ea : ∀ u < 3, ci_a s (↑⟨⟨t, ht⟩, c⟩.fst) u = ci_a s (↑y.fst) u;  e1 : ↑⟨⟨t, ht⟩, c⟩.fst = ↑y.fst
  --> ⊢ ⟨⟨t, ht⟩, c⟩ = y
  obtain rfl : t = _ := e1
  --> ht : ↑y.fst < cd_nT s;  c : Fin (cd_r s ↑⟨↑y.fst, ht⟩) ↪ Fin (cd_q s)
  --> e : ∀ u < 3, ci_ty s (↑⟨⟨↑y.fst, ht⟩, c⟩.fst) u = ci_ty s (↑y.fst) u ∧ ∀ i < ci_a s (↑y.fst) u, lay ⟨⟨↑y.fst, ht⟩, c⟩ u i = lay y u i
  --> ea : ∀ u < 3, ci_a s (↑⟨⟨↑y.fst, ht⟩, c⟩.fst) u = ci_a s (↑y.fst) u  ⊢ ⟨⟨↑y.fst, ht⟩, c⟩ = y
  refine congrArg (Sigma.mk y.1) (clr_ext fun l hl => ?_)
  --> l : ℕ;  hl : l < cd_r s ↑⟨↑y.fst, ht⟩  ⊢ clr c l = clr y.snd l
  obtain ⟨u, hu, k⟩ := exists_ne_zero_of_sum_ne_zero ((h.ci.column s h.lt _ ht).2.2 l hl)
  --> u : ℕ;  hu : u ∈ range 3
  --> k : (∑ i ∈ range (ci_a s (↑y.fst) u), if ci_pos s (↑y.fst) u (i + 1) = l + 1 then 1 else 0) ≠ 0
  obtain ⟨i, hi, k⟩ := exists_ne_zero_of_sum_ne_zero k
  --> i : ℕ;  hi : i ∈ range (ci_a s (↑y.fst) u)
  --> k : (if ci_pos s (↑y.fst) u (i + 1) = l + 1 then 1 else 0) ≠ 0
  simpa only [lay, (ite_ne_right_iff.1 k).1, Nat.add_sub_cancel] using (e u (mem_range.1 hu)).2 i (mem_range.1 hi)

/-- Layer `u` of a column. -/
def part (x : Sig s) (u : ℕ) (hu : u < 3) : US (ci_unit s u) :=
  ⟨⟨_, h.ty_lt x hu⟩, fun i => ⟨lay x u i, (h.unit u).2 ▸ h.lay_lt x u i⟩, fun i l e =>
    Fin.ext ((((h.ci.layer s h.lt _ x.1.2 u hu).2.2 i i.2).2 l l.2).neg_resolve_left
      ((h.lay_eq x hu hu i.2 l.2).1 (Fin.mk.inj e)))⟩

theorem clr_part (x : Sig s) (hu : u < 3) (hi : i < ci_a s x.1 u) : clr (h.part x u hu).2 i = lay x u i := dif_pos hi

theorem code_part (x y : Sig s) (hu : u < 3) : code (ci_a s x.1 u) (ci_a s y.1 u) (lay x u) (lay y u) =
    code (tr_ar (ci_unit s u) (h.part x u hu).1) (tr_ar (ci_unit s u) (h.part y u hu).1)
      (clr (h.part x u hu).2) (clr (h.part y u hu).2) :=
  code_congr fun i hi l hl => by rw [h.clr_part x hu hi, h.clr_part y hu hl]

theorem layK_eq (x y : Sig s) (u : ℕ) (hu : u < 3) :
    layK s u x y = uKW _ (ci_beta s u) (h.part x u hu) (h.part y u hu) := by
  rw [layK, h.code_part x y hu]
  --> ⊢ ci_K s u (ci_ty s (↑x.fst) u) (ci_ty s (↑y.fst) u) (code (tr_ar (ci_unit s u) ↑(h.part x u hu).fst) (tr_ar (ci_unit s u) ↑(h.part y u hu).fst) (clr (h.part x u hu).snd) (clr (h.part y u hu).snd)) = …
  refine congrArg (uK _ (h.part x u hu) (h.part y u hu) * ·) ?_
  --> ⊢ (if tr_same (ci_unit s u) (ci_ty s (↑x.fst) u) (ci_ty s (↑y.fst) u) … = 1 then ci_y s u else 1) = W (ci_beta s u) (ucol (h.part x u hu)) (ucol (h.part y u hu))
  by_cases k : ci_beta s u = 0
  --> k : ci_beta s u = 0
  · simp [ci_y, W, k]
  --> k : ¬ci_beta s u = 0
  refine if_congr (same_iff h.tr ?_ (h.part x u hu) (h.part y u hu)) rfl rfl
  --> ⊢ ci_unit s u < 6
  have := h.j_lt
  --> this : ci_j s < 4
  unfold ci_unit
  --> ⊢ (if u = 1 then (if ci_k s = 2 then 4 else 6) + ci_j s % 2 else ci_j s) < 6
  split_ifs with e1 e2
  --> e1 : u = 1;  e2 : ci_k s = 2  ⊢ 4 + ci_j s % 2 < 6
  exacts [by omega, (k (by simp [ci_beta, e1, e2])).elim, by omega]

theorem col_spec (x : Sig s) (hu : u < 3) (k : u ≠ 1 ∨ ci_k s = 2) :
    ci_col s x.1 u = 99 ∧ (ucol (h.part x u hu)).1 = cd_q s ∧ tr_sp (ci_unit s u) (ci_ty s x.1 u) = 1 ∨
      0 < ci_a s x.1 u ∧ ci_col s x.1 u = ci_pos s x.1 u 1 ∧ ci_pos s x.1 u 1 < 99 ∧
        (ucol (h.part x u hu)).1 = lay x u 0 ∧ tr_sp (ci_unit s u) (ci_ty s x.1 u) ≠ 1 := by
  rcases (h.tr.type _ (h.unit u).1 _ (h.ty_lt x hu)).2.2 with ⟨h1, h2⟩ | ⟨h1, h2⟩
  --> h1 : tr_sp (ci_unit s u) (ci_ty s (↑x.fst) u) = 1;  h2 : ci_unit s u % 2 = 1 ∨ ci_unit s u = 6
  · refine .inl ⟨if_pos h1, (if_pos h1).trans ?_, h1⟩
    --> ⊢ 29 = cd_q s
    have : ci_unit s u ≠ 6 := by have := h.j_lt; unfold ci_unit; /-> this : ci_j s < 4  ⊢ (if u = 1 then (if ci_k s = 2 then 4 else 6) + ci_j s % 2 else ci_j s) ≠ 6 -/ split_ifs <;> omega
    rw [(h.unit u).2, tr_q, h2.resolve_right this]
  --> h1 : tr_sp (ci_unit s u) (ci_ty s (↑x.fst) u) = 0;  h2 : 0 < tr_ar (ci_unit s u) (ci_ty s (↑x.fst) u)
  · replace h1 := h1.trans_ne Nat.zero_ne_one
    --> h1 : tr_sp (ci_unit s u) (ci_ty s (↑x.fst) u) ≠ 1
    exact .inr ⟨h2, if_neg h1, ((h.ci.pos s h.lt _ (h.lt_nN x.1) u hu).2 1 (by omega)).trans_lt
      ((h.r_lt (h.lt_nN x.1)).trans (by omega)), (if_neg h1).trans (h.clr_part x hu h2), h1⟩

theorem col_eq (x : Sig s) (hu : u < 3) (hv : v < 3) (k : u ≠ 1 ∧ v ≠ 1 ∨ ci_k s = 2) :
    ci_col s x.1 u = ci_col s x.1 v ↔ ucol (h.part x u hu) = ucol (h.part x v hv) := by
  have := h.lay_lt x u 0
  --> this : lay x u 0 < cd_q s
  have := h.lay_lt x v 0
  --> this : lay x v 0 < cd_q s
  rcases h.col_spec x hu (k.imp_left (·.1)) with ⟨a, b, -⟩ | ⟨i, a, _, b, -⟩ <;>
    rcases h.col_spec x hv (k.imp_left (·.2)) with ⟨c, d, -⟩ | ⟨l, c, _, d, -⟩ <;> rw [Fin.ext_iff, a, b, c, d]
  --> a : ci_col s (↑x.fst) u = 99;  b : ↑(ucol (h.part x u hu)) = cd_q s;  c : ci_col s (↑x.fst) v = 99
  --> d : ↑(ucol (h.part x v hv)) = cd_q s  ⊢ 99 = 99 ↔ cd_q s = cd_q s
  exacts [by simp, by omega, by omega, (h.lay_eq x hu hv i l).symm]

def emb (x : Sig s) : Slab s := (h.part x 0 (by omega), h.part x 1 (by omega), h.part x 2 (by omega))

theorem emb_inj : h.emb.Injective := fun x y e => h.sig_ext fun u hu => by
  --> ⊢ ci_ty s (↑x.fst) u = ci_ty s (↑y.fst) u ∧ ∀ i < ci_a s (↑y.fst) u, lay x u i = lay y u i
  have k : h.part x u hu = h.part y u hu := by
    interval_cases u
    --> hu : 0 < 3  ⊢ h.part x 0 hu = h.part y 0 hu
    exacts [congr($e.1), congr($e.2.1), congr($e.2.2)]
  exact ⟨congr($k.1.1), fun i hi => by rw [← h.clr_part y hu hi, ← k, h.clr_part x hu (hi.trans_eq congr(tr_ar _ $(k.symm).1.1))]⟩

theorem KS_eq (x y : Sig s) : KS s x y = KSlab s (h.emb x) (h.emb y) := by
  rw [KS, prod_range_succ, prod_range_succ, prod_range_one, mul_assoc, h.layK_eq x y 0 (by omega),
    h.layK_eq x y 1 (by omega), h.layK_eq x y 2 (by omega)]; /-> ⊢ uKW (ci_unit s 0) (ci_beta s 0) (h.part x 0 ⋯) (h.part y 0 ⋯) * (uKW (ci_unit s 1) (ci_beta s 1) (h.part x 1 ⋯) (h.part y 1 ⋯) * uKW (ci_unit s 2) (ci_beta s 2) (h.part x 2 ⋯) (h.part y 2 ⋯)) = KSlab s (h.emb x) (h.emb y) -/ rfl

theorem emb_col (x : Sig s) : ci_k s ≠ 0 ∨ ucol (h.emb x).1 = ucol (h.emb x).2.2 :=
  (h.ci.column s h.lt _ x.1.2).2.1.imp_right (h.col_eq x (by omega) (by omega) (by omega)).1

theorem w_eq (x : Sig s) : ci_w s x.1 = wSlab s (h.emb x) := by
  have e (u v : ℕ) (hu : u < 3) (hv : v < 3) (k : u ≠ 1 ∧ v ≠ 1 ∨ ci_k s = 2) : ci_W s x.1 u v = W beta_val _ _ :=
    if_congr (h.col_eq x hu hv k) rfl rfl
  --> e : ∀ (u v : ℕ) (hu : u < 3) (hv : v < 3), u ≠ 1 ∧ v ≠ 1 ∨ ci_k s = 2 → ci_W s (↑x.fst) u v = W beta_val (ucol (h.part x u hu)) (ucol (h.part x v hv))
  have := (h.ci.inst s h.lt).2.1
  --> this : ci_k s < 3
  refine congrArg₂ (· * ·) rfl (ite_congr rfl (fun k => ?_) fun _ => ite_congr rfl (fun _ => ?_) fun _ => ?_)
  --> k : ci_k s = 0  ⊢ 1 = if ucol (h.emb x).1 = ucol (h.emb x).2.2 then 1 else 0
  · rw [if_pos ((h.emb_col x).neg_resolve_left k)]
  --> x✝¹ : ¬ci_k s = 0;  x✝ : ci_k s = 1
  --> ⊢ ci_W s (↑x.fst) 0 2 = W beta_val (ucol (h.emb x).1) (ucol (h.emb x).2.2)
  · exact e 0 2 (by omega) (by omega) (by omega)
  --> x✝¹ : ¬ci_k s = 0;  x✝ : ¬ci_k s = 1
  --> ⊢ ci_W s (↑x.fst) 0 1 * ci_W s (↑x.fst) 1 2 = W beta_val (ucol (h.emb x).1) (ucol (h.emb x).2.1) * W beta_val (ucol (h.emb x).2.1) (ucol (h.emb x).2.2)
  · exact congrArg₂ _ (e 0 1 (by omega) (by omega) (by omega)) (e 1 2 (by omega) (by omega) (by omega))

theorem emb_surj (y : Slab s) (hy : ci_k s ≠ 0 ∨ ucol y.1 = ucol y.2.2) : ∃ x, h.emb x = y := by
  have c := h.ci.card s h.lt
  --> c : ∑ h ∈ range (cd_nT s), ∏ i ∈ range (cd_r s h), (cd_q s - i) = ∑ g ∈ range 30, tr_cnt (ci_j s) g * (tr_card (ci_unit s 1) * ∑ c ∈ range 30, tr_cnt (ci_j s) c * if ci_k s ≠ 0 ∨ g = c then 1 else 0)
  simp only [sum_cnt, card_US, Fin.val_inj, ← Nat.descFactorial_eq_prod_range] at c
  --> c : ∑ x ∈ range (cd_nT s), (cd_q s).descFactorial (cd_r s x) = ∑ x, Fintype.card (US (ci_unit s 1)) * ∑ x_1, if ci_k s ≠ 0 ∨ ucol x = ucol x_1 then 1 else 0
  obtain ⟨x, -, e⟩ := surjOn_of_injOn_of_card_le (s := univ) (t := {y : Slab s | ci_k s ≠ 0 ∨ ucol y.1 = ucol y.2.2})
    h.emb (fun x _ => mem_filter.2 ⟨mem_univ _, h.emb_col x⟩) h.emb_inj.injOn (by
      --> ⊢ #{y | ci_k s ≠ 0 ∨ ucol y.1 = ucol y.2.2} ≤ #univ
      rw [card_univ, Fintype.card_sigma]
      --> ⊢ #{y | ci_k s ≠ 0 ∨ ucol y.1 = ucol y.2.2} ≤ ∑ i, Fintype.card (Fin (cd_r s ↑i) ↪ Fin (cd_q s))
      simp only [card_filter, Fintype.sum_prod_type, Fintype.card_embedding_eq, Fintype.card_fin]
      --> ⊢ (∑ x, ∑ x_1, ∑ x_2, if ci_k s ≠ 0 ∨ ucol x = ucol x_2 then 1 else 0) ≤ ∑ x, (cd_q s).descFactorial (cd_r s ↑x)
      rw [sum_range] at c
      --> c : ∑ i, (cd_q s).descFactorial (cd_r s ↑i) = …
      exact c ▸ sum_le_sum fun _ _ => sum_le_card_nsmul _ _ _ fun _ _ => le_rfl) (mem_filter.2 ⟨mem_univ y, hy⟩)
  --> x : Sig s;  e : h.emb x = y
  exact ⟨x, e⟩

theorem Z2_slab : Z2 (wSlab s) (KSlab s) = mom beta_val (trial h.tr _ h.j_lt) (trial h.tr _ h.j_lt) (ci_k s) := by
  have one (x y) : uK (ci_unit s 1) x y = 1 :=
    (uK_pos h.tr (h.unit 1).1 x y).2.resolve_left (by rw [ci_unit, if_pos rfl]; /-> x y : US (ci_unit s 1)  ⊢ ¬(if ci_k s = 2 then 4 else 6) + ci_j s % 2 < 4 -/ split_ifs <;> omega)
  have key {M : Type} [Fintype M] (f : US (ci_unit s 1) → M) (hf : f.Bijective) {w : _ → ℝ} {K : _ → _ → ℝ}
      (hw : ∀ x, wSlab s x = w (x.1, f x.2.1, x.2.2))
      (hK : ∀ x y, KSlab s x y = K (x.1, f x.2.1, x.2.2) (y.1, f y.2.1, y.2.2)) :
      Z2 (wSlab s) (KSlab s) = Z2 (S := US (ci_j s) × M × US (ci_j s)) w K := by
    have b := (Equiv.refl (US (ci_j s))).bijective
    --> b : Function.Bijective ⇑(Equiv.refl (US (ci_j s)))
    rw [funext hw, funext₂ hK]
    --> ⊢ (Z2 (fun x => w (x.1, f x.2.1, x.2.2)) fun a b => K (a.1, f a.2.1, a.2.2) (b.1, f b.2.1, b.2.2)) = Z2 w K
    exact Z2_embed w K _ (b.prodMap (hf.prodMap b)).1 fun x _ => (b.prodMap (hf.prodMap b)).2 x
  have o := (ci_j s).mod_lt two_pos
  --> o : ci_j s % 2 < 2
  have b (k : ci_k s ≠ 2) : Function.Bijective fun _ : US (ci_unit s 1) => () :=
    (Fintype.equivOfCardEq (β := Unit) (by rw [← card_US, ci_unit, if_neg k]; exact (h.tr.mid _ o).1)).bijective
  --> b : ci_k s ≠ 2 → Function.Bijective fun x => ()
  obtain k | k | k : ci_k s = 0 ∨ ci_k s = 1 ∨ ci_k s = 2 := by have := (h.ci.inst s h.lt).2.1; /-> this : ci_k s < 3 -/ omega
  on_goal 1 => rw [k, mom_zero]; refine key _ (b (by omega)) (fun _ => ?_) fun _ _ => ?_
  on_goal 3 => rw [k, mom_one]; refine key _ (b (by omega)) (fun _ => ?_) fun _ _ => ?_
  on_goal 5 => rw [k, mom_two]; refine key _ (col_bijective h.tr o (by simp [ci_unit, k])) (fun _ => ?_) fun _ _ => ?_
  --> x✝ : Slab s
  --> ⊢ wSlab s x✝ = (trial ⋯ (ci_j s) ⋯).w (x✝.1, (), x✝.2.2).1 * (trial ⋯ (ci_j s) ⋯).w (x✝.1, (), x✝.2.2).2.2 * if (trial ⋯ (ci_j s) ⋯).col (x✝.1, (), x✝.2.2).1 = (trial ⋯ (ci_j s) ⋯).col (x✝.1, (), x✝.2.2).2.2 then 1 else 0
  all_goals simp [wSlab, KSlab, slabK, uKW, one, ci_beta, k, Trial.Ku, show W 0 = fun _ _ => 1 by ext; simp [W]]

theorem isKer_KS : IsKer (KS s) := by
  rw [funext₂ h.KS_eq]
  --> ⊢ IsKer fun a b => KSlab s (h.emb a) (h.emb b)
  have k (u) := isKer_uKW h.tr (h.unit u).1 s u
  --> k : ∀ (u : ℕ), IsKer (uKW (ci_unit s u) (ci_beta s u))
  exact ((k 0).slab (k 1) (k 0)).comp h.emb

theorem w_nonneg (x : Sig s) : 0 ≤ ci_w s x.1 :=
  mul_nonneg (mul_nonneg ((trial h.tr _ h.j_lt).w_nonneg (h.emb x).1) ((trial h.tr _ h.j_lt).w_nonneg (h.emb x).2.2))
    (by unfold ci_W beta_x; /-> ⊢ 0 ≤ if ci_k s = 0 then 1 else if ci_k s = 1 then if ci_col s (↑x.fst) 0 = ci_col s (↑x.fst) 2 then Real.exp beta_val else 1 else (if ci_col s (↑x.fst) 0 = ci_col s (↑x.fst) 1 then Real.exp beta_val else 1) * if ci_col s (↑x.fst) 1 = ci_col s (↑x.fst) 2 then Real.exp beta_val else 1 -/ positivity)

theorem isKer : IsKer (dKd (KS s)) := h.isKer_KS.conj fun _ => mul_nonneg (Real.sqrt_nonneg _) (Real.sqrt_nonneg _)

theorem Z2_bare : Z2 (fun x : Sig s => ci_w s x.1) (KS s) =
    mom beta_val (trial h.tr _ h.j_lt) (trial h.tr _ h.j_lt) (ci_k s) := by
  rw [← h.Z2_slab, funext₂ h.KS_eq, funext h.w_eq]
  --> ⊢ (Z2 (fun x => wSlab s (h.emb x)) fun a b => KSlab s (h.emb a) (h.emb b)) = Z2 (wSlab s) (KSlab s)
  refine Z2_embed _ _ _ h.emb_inj fun y hy => h.emb_surj y ?_
  --> y : Slab s;  hy : wSlab s y ≠ 0  ⊢ ci_k s ≠ 0 ∨ ucol y.1 = ucol y.2.2
  contrapose! hy
  --> hy : ci_k s = 0 ∧ ucol y.1 ≠ ucol y.2.2  ⊢ wSlab s y = 0
  simp [wSlab, hy]

theorem Z2_eq (b c : ℕ) : Z2 1 (dKd (KS s)) b c =
    (ci_scale s ^ 2) ^ (b * c) * mom beta_val (trial h.tr _ h.j_lt) (trial h.tr _ h.j_lt) (ci_k s) b c := by
  rw [← h.Z2_bare, ← Z2_absorb h.w_nonneg, ← one_mul (ci_scale s ^ 2), ← Z2_scale,
    ← Real.mul_self_sqrt (h.ci.inst s h.lt).2.2.2.1.le]
  --> ⊢ Z2 1 (dKd (KS s)) b c = Z2 (fun s_1 => 1 * 1 s_1) (fun s_1 t => √(ci_scale s) * √(ci_scale s) * absorb (fun s_2 => ci_w s ↑s_2.fst) (KS s) s_1 t) b c
  refine congrArg₂ (Z2 · · b c) (funext fun _ => (one_mul _).symm) (funext₂ fun x y => ?_)
  --> x y : Sig s
  --> ⊢ dKd (KS s) x y = √(ci_scale s) * √(ci_scale s) * absorb (fun s_1 => ci_w s ↑s_1.fst) (KS s) x y
  simp only [dKd, cd_d, absorb]; /-> ⊢ √(ci_scale s) * √√(ci_w s ↑x.fst) * KS s x y * (√(ci_scale s) * √√(ci_w s ↑y.fst)) = √(ci_scale s) * √(ci_scale s) * (√√(ci_w s ↑x.fst) * KS s x y * √√(ci_w s ↑y.fst)) -/ ring

end Ok
end
end Potts.Circ
end

section -- B1.Orbit
/-! Sums over a unit, reduced by the permutations that fix the colours below `m` (owner: helper5). -/
namespace Potts.B1
noncomputable section
open Finset Numerics Circ

variable {s p q a b m : ℕ}

def Fix (m : ℕ) (g : Equiv.Perm (Fin q)) : Prop := ∀ c, min (g c).1 m = min c.1 m

theorem exists_fix (e e' : Fin a ↪ Fin q) (h : ∀ i, min (e i).1 m = min (e' i).1 m) (t : Finset (Fin a)) :
    ∃ g, Fix m g ∧ ∀ i ∈ t, g (e i) = e' i := by
  induction t using Finset.induction with
  --> ⊢ ∃ g, Fix m g ∧ ∀ i ∈ ∅, g (e i) = e' i
  | empty => exact ⟨1, fun _ => rfl, nofun⟩
  | insert i t hi ih =>
    --> i : Fin a;  hi : i ∉ t;  ih : ∃ g, Fix m g ∧ ∀ i ∈ t, g (e i) = e' i
    --> ⊢ ∃ g, Fix m g ∧ ∀ i_1 ∈ insert i t, g (e i_1) = e' i_1
    obtain ⟨g, h1, h2⟩ := ih
    --> g : Equiv.Perm (Fin q);  h1 : Fix m g;  h2 : ∀ i ∈ t, g (e i) = e' i
    refine ⟨Equiv.swap (g (e i)) (e' i) * g, fun c => (Equiv.apply_swap_eq_self (v := fun c : Fin q => min c.1 m)
      ((h1 _).trans (h i)) _).trans (h1 c), forall_mem_insert .. |>.2 ⟨by simp, fun l hl => ?_⟩⟩
    --> l : Fin a;  hl : l ∈ t  ⊢ (Equiv.swap (g (e i)) (e' i) * g) (e l) = e' l
    have := ne_of_mem_of_not_mem hl hi
    --> this : l ≠ i
    exact (Equiv.swap_apply_of_ne_of_ne (by simpa) (by simpa [h2 l hl])).trans (h2 l hl)

theorem Fix.smul {g : Equiv.Perm (Fin q)} (h : Fix m g) {e : Fin a ↪ Fin q} (he : ∀ i, e i < m) : g • e = e := by
  ext i
  --> i : Fin a  ⊢ ↑((g • e) i) = ↑(e i)
  have := h (e i)
  --> this : min (↑(g (e i))) m = min (↑(e i)) m
  have := he i
  --> this : ↑(e i) < m
  change (g (e i)).1 = _
  --> ⊢ ↑(g (e i)) = ↑(e i)
  omega

def okey (m : ℕ) (e : Fin a ↪ Fin q) : ℕ := bb_key m a (enc e)
def cod (e : Fin a ↪ Fin q) (e' : Fin b ↪ Fin q) : ℕ := tr_code a b (enc e) (enc e')

abbrev U (s p : ℕ) := (t : Fin (bb_n s p)) × (Fin (bb_ar s p t) ↪ Fin (cd_q s))
abbrev Pm (s : ℕ) := Equiv.Perm (Fin (cd_q s))

def tab (T : ℕ → ℕ → ℕ → ℝ) (x y : U s p) : ℝ := T x.1 y.1 (cod x.2 y.2)
def orb (m : ℕ) (x : U s p) : ℕ := bb_cls s p m x.1 (okey m x.2)

def red (s p m : ℕ) (T : ℕ → ℕ → ℕ → ℝ) (i l : ℕ) : ℝ :=
  let b := bb_cb s p m i
  let a := bb_ca s p m l
  ∑ c ∈ range ((b + 1) ^ a), if bb_key m a (bb_rep b a c) = bb_cc s p m l then bb_cnt (cd_q s) b a c *
    T (bb_ct s p m i) (bb_ct s p m l) (tr_code (bb_ca s p m i) a (bb_cx s p m i) (bb_rep b a c)) else 0

structure Cls (m : ℕ) (κ : U s p → ℕ) : Prop where
  lt : ∀ x, κ x < bb_N s p m
  ty : ∀ x, bb_ct s p m (κ x) = x.1
  sum : ∀ z : ℕ → ℝ, ∑ l ∈ range (bb_N s p m), bb_cm s p m l * z l = ∑ x, z (κ x)
  red : ∀ T (z : ℕ → ℝ) x, ∑ l ∈ range (bb_N s p m), red s p m T (κ x) l * z l = ∑ y, tab T x y * z (κ y)

structure Ok (s : ℕ) : Prop extends Circ.Ok s where
  un : Facts_BUnit

namespace Ok
variable (h : Ok s) (e e' : Fin a ↪ Fin (cd_q s))
include h

theorem q_mem : 29 ≤ cd_q s ∧ cd_q s < 31 := (h.cd.size s h.lt).imp_right (·.1)
theorem q32 : cd_q s ≤ 32 := by have := h.q_mem; /-> this : 29 ≤ cd_q s ∧ cd_q s < 31 -/ omega

theorem cod_smul (g : Pm s) (e' : Fin b ↪ Fin (cd_q s)) : cod (g • e) (g • e') = cod e e' := by
  simp only [cod, code_enc h.q32]
  --> ⊢ code a b (clr (g • e)) (clr (g • e')) = code a b (clr e) (clr e')
  exact code_congr fun _ hi _ hl => clr_smul g e e' hi hl

theorem okey_eq : okey m e = num (m + 1) a fun l => min (clr e l) m :=
  num_congr fun l hl => by rw [clr_enc h.q32 e hl]

theorem okey_lt : okey m e < (m + 1) ^ a := h.okey_eq e ▸ num_lt fun _ _ => by omega

theorem okey_smul {g : Pm s} (hg : Fix m g) : okey m (g • e) = okey m e := by
  simp only [h.okey_eq]
  --> ⊢ (num (m + 1) a fun l => min (clr (g • e) l) m) = num (m + 1) a fun l => min (clr e l) m
  exact num_congr fun l hl => by simp only [clr, dif_pos hl]; /-> l : ℕ;  hl : l < a  ⊢ min (↑((g • e) ⟨l, hl⟩)) m = min (↑(e ⟨l, hl⟩)) m -/ exact hg _

theorem okey_inj (k : okey m e = okey m e') : ∃ g : Pm s, Fix m g ∧ g • e = e' := by
  refine (exists_fix e e' (fun i => ?_) univ).imp fun g k => ⟨k.1, DFunLike.ext _ _ fun i => k.2 i (mem_univ i)⟩
  --> i : Fin a  ⊢ min (↑(e i)) m = min (↑(e' i)) m
  have := congr($k / (m + 1) ^ i.1 % (m + 1))
  --> this : okey m e / (m + 1) ^ ↑i % (m + 1) = okey m e' / (m + 1) ^ ↑i % (m + 1)
  rwa [h.okey_eq, h.okey_eq, num_dig (by omega) i.2, num_dig (by omega) i.2, clr_fin, clr_fin] at this

theorem exists_rep (hm : m < 8) (ha : a < 4) : ∃ g : Pm s, Fix m g ∧ bb_rep m a (okey m e) = enc (g • e) := by
  have := h.q_mem
  --> this : 29 ≤ cd_q s ∧ cd_q s < 31
  obtain ⟨h1, h2, h3⟩ := (h.un.rep m hm a ha _ (enc_lt h.q32 e)).neg_resolve_left (ok_enc h.q32 e fun _ => by omega)
  --> h1 : bb_rep m a (bb_key m a (enc e)) < 32 ^ a;  h2 : tr_ok 29 a (bb_rep m a (bb_key m a (enc e))) = 1
  --> h3 : bb_key m a (bb_rep m a (bb_key m a (enc e))) = bb_key m a (enc e)
  have k := sum_enc (a := a) h.q32 fun x => if bb_rep m a (okey m e) = x then 1 else 0
  --> k : (∑ x ∈ range (32 ^ a), if tr_ok (cd_q s) a x = 1 then if bb_rep m a (okey m e) = x then 1 else 0 else 0) = ∑ e_1, if bb_rep m a (okey m e) = enc e_1 then 1 else 0
  obtain ⟨e', -, k⟩ := exists_ne_zero_of_sum_ne_zero (k.symm.trans_ne fun k => by
    --> k : (∑ x ∈ range (32 ^ a), if tr_ok (cd_q s) a x = 1 then if bb_rep m a (okey m e) = x then 1 else 0 else 0) = 0
    --> ⊢ False
    have := sum_eq_zero_iff.1 k _ (mem_range.2 h1)
    --> this : (if tr_ok (cd_q s) a (bb_rep m a (bb_key m a (enc e))) = 1 then if bb_rep m a (okey m e) = bb_rep m a (bb_key m a (enc e)) then 1 else 0 else 0) = 0
    rw [if_pos (ok_iff.2 fun i hi l hl => (ok_iff.1 h2 i hi l hl).imp_left (by omega))] at this
    --> this : (if bb_rep m a (okey m e) = bb_rep m a (bb_key m a (enc e)) then 1 else 0) = 0
    simp [okey] at this)
  --> e' : Fin a ↪ Fin (cd_q s);  k : (if bb_rep m a (okey m e) = enc e' then 1 else 0) ≠ 0
  replace k := (ite_ne_right_iff.1 k).1
  --> k : bb_rep m a (okey m e) = enc e'
  obtain ⟨g, hg, rfl⟩ := h.okey_inj e e' (h3.symm.trans (congrArg _ k))
  --> g : Pm s;  hg : Fix m g;  k : bb_rep m a (okey m e) = enc (g • e)
  exact ⟨g, hg, k⟩

theorem cnt_eq (c : ℕ) : bb_cnt (cd_q s) m a c = #{e : Fin a ↪ Fin (cd_q s) | okey m e = c} := by
  rw [bb_cnt]
  --> ⊢ (if 29 ≤ cd_q s ∧ c < (m + 1) ^ a then ∑ x ∈ range (32 ^ a), if bb_key m a x = c ∧ tr_ok (cd_q s) a x = 1 then 1 else 0 else 0) = #{e | okey m e = c}
  split_ifs with k
  --> k : 29 ≤ cd_q s ∧ c < (m + 1) ^ a
  --> ⊢ (∑ x ∈ range (32 ^ a), if bb_key m a x = c ∧ tr_ok (cd_q s) a x = 1 then 1 else 0) = #{e | okey m e = c}
  · rw [card_filter]
    --> ⊢ … = ∑ i, if okey m i = c then 1 else 0
    exact .trans (sum_congr rfl fun _ _ => by simp only [← ite_and, and_comm]) (sum_enc h.q32 fun x => if bb_key m a x = c then 1 else 0)
  --> k : ¬(29 ≤ cd_q s ∧ c < (m + 1) ^ a)  ⊢ 0 = #{e | okey m e = c}
  · exact (card_filter_eq_zero_iff.2 fun e _ l => k ⟨h.q_mem.1, l.symm.trans_lt (h.okey_lt e)⟩).symm

theorem sum_okey (F : ℕ → ℝ) :
    ∑ c ∈ range ((m + 1) ^ a), bb_cnt (cd_q s) m a c * F c = ∑ e : Fin a ↪ Fin (cd_q s), F (okey m e) := by
  rw [← sum_fiberwise_of_maps_to' fun e _ => mem_range.2 (h.okey_lt e)]
  --> ⊢ … = ∑ j ∈ range ((m + 1) ^ a), ∑ i with okey m i = j, F j
  simp [h.cnt_eq]

theorem tab_smul (T) (g : Pm s) (x y : U s p) : tab T (g • x) (g • y) = tab T x y := congrArg _ (h.cod_smul x.2 g y.2)

theorem orb_smul {g : Pm s} (hg : Fix m g) (x : U s p) : orb m (g • x) = orb m x :=
  congrArg (bb_cls s p m x.1) (h.okey_smul x.2 hg)

variable (hp : p < 3)
include hp

theorem ar_lt {t : ℕ} (ht : t < bb_n s p) : bb_ar s p t < 4 :=
  have k := (h.un.size s h.lt p hp).2
  (k.2.2 t ht).trans_lt k.1

section
variable (hm : m < bb_R s)
include hm

theorem orb_spec (x : U s p) : orb m x < bb_N s p m ∧ bb_ct s p m (orb m x) = x.1 ∧ bb_cc s p m (orb m x) = okey m x.2 :=
  (h.un.cls s h.lt p hp m hm _ x.1.2 _ (h.okey_lt x.2)).resolve_left (by simp [h.cnt_eq])

theorem sum_orb (F : ℕ → ℕ → ℝ) : ∑ x : U s p, F (orb m x) (enc x.2) =
    ∑ l ∈ range (bb_N s p m), ∑ e : Fin (bb_ca s p m l) ↪ Fin (cd_q s) with okey m e = bb_cc s p m l, F l (enc e) := by
  have k := h.orb_spec hp hm
  --> k : ∀ (x : U s p), orb m x < bb_N s p m ∧ bb_ct s p m (orb m x) = ↑x.fst ∧ bb_cc s p m (orb m x) = okey m x.snd
  rw [← sum_fiberwise_of_maps_to fun x _ => mem_range.2 (k x).1]
  --> ⊢ ∑ j ∈ range (bb_N s p m), ∑ i with orb m i = j, F (orb m i) (enc i.snd) = …
  refine sum_congr rfl fun l hl => ?_
  --> l : ℕ;  hl : l ∈ range (bb_N s p m)
  --> ⊢ ∑ i with orb m i = l, F (orb m i) (enc i.snd) = ∑ e with okey m e = bb_cc s p m l, F l (enc e)
  obtain ⟨h1, -, h2, -⟩ := h.un.orbit s h.lt p hp m hm l (mem_range.1 hl)
  --> h1 : bb_ct s p m l < bb_n s p;  h2 : bb_cls s p m (bb_ct s p m l) (bb_cc s p m l) = l
  have o (e) (he : e ∈ univ.filter (okey m · = bb_cc s p m l)) : orb m (⟨⟨_, h1⟩, e⟩ : U s p) = l :=
    (congrArg _ (mem_filter.1 he).2).trans h2
  --> o : ∀ e ∈ {x | okey m x = bb_cc s p m l}, orb m ⟨⟨bb_ct s p m l, h1⟩, e⟩ = l
  refine (sum_nbij (Sigma.mk (β := fun t : Fin _ => Fin (bb_ar s p t) ↪ _) ⟨_, h1⟩) (fun e he => mem_filter.2 ⟨mem_univ _, o e he⟩)
    sigma_mk_injective.injOn (fun ⟨⟨t, ht⟩, e⟩ he => ?_) fun e he => congrArg (F · _) (o e he).symm).symm
  --> x✝ : (t : Fin (bb_n s p)) × (Fin (bb_ar s p ↑t) ↪ Fin (cd_q s));  t : ℕ;  ht : t < bb_n s p
  --> e : Fin (bb_ar s p ↑⟨t, ht⟩) ↪ Fin (cd_q s);  he : ⟨⟨t, ht⟩, e⟩ ∈ ↑{i | orb m i = l}
  --> ⊢ ⟨⟨t, ht⟩, e⟩ ∈ Sigma.mk ⟨bb_ct s p m l, h1⟩ '' ↑{x | okey m x = bb_cc s p m l}
  have := (k ⟨⟨t, ht⟩, e⟩).2
  --> this : bb_ct s p m (orb m ⟨⟨t, ht⟩, e⟩) = ↑⟨⟨t, ht⟩, e⟩.fst ∧ bb_cc s p m (orb m ⟨⟨t, ht⟩, e⟩) = okey m ⟨⟨t, ht⟩, e⟩.snd
  rw [(mem_filter.1 he).2] at this
  --> this : bb_ct s p m l = ↑⟨⟨t, ht⟩, e⟩.fst ∧ bb_cc s p m l = okey m ⟨⟨t, ht⟩, e⟩.snd
  obtain ⟨rfl : _ = t, k⟩ := this
  --> ht : bb_ct s p m l < bb_n s p;  e : Fin (bb_ar s p ↑⟨bb_ct s p m l, ht⟩) ↪ Fin (cd_q s)
  --> he : ⟨⟨bb_ct s p m l, ht⟩, e⟩ ∈ ↑{i | orb m i = l}
  --> k : bb_cc s p m l = okey m ⟨⟨bb_ct s p m l, ht⟩, e⟩.snd
  --> ⊢ ⟨⟨bb_ct s p m l, ht⟩, e⟩ ∈ Sigma.mk ⟨bb_ct s p m l, h1⟩ '' ↑{x | okey m x = bb_cc s p m l}
  exact ⟨e, mem_filter.2 ⟨mem_univ _, k.symm⟩, rfl⟩

theorem sum_red (T) (z : ℕ → ℝ) (x : U s p) (hx : bb_cx s p m (orb m x) = enc x.2) :
    ∑ l ∈ range (bb_N s p m), red s p m T (orb m x) l * z l = ∑ y, tab T x y * z (orb m y) := by
  have k := h.orb_spec hp hm
  --> k : ∀ (x : U s p), orb m x < bb_N s p m ∧ bb_ct s p m (orb m x) = ↑x.fst ∧ bb_cc s p m (orb m x) = okey m x.snd
  have o := h.un.orbit s h.lt p hp m hm
  --> o : ∀ i < bb_N s p m, bb_ct s p m i < bb_n s p ∧ bb_cm s p m i ≠ 0 ∧ bb_cls s p m (bb_ct s p m i) (bb_cc s p m i) = i ∧ m ≤ bb_cb s p m i ∧ bb_cb s p m i < 8 ∧ tr_ok (bb_cb s p m i) (bb_ca s p m i) (bb_cx s p m i) = 1
  obtain ⟨-, -, -, h1, h2, h3⟩ := o _ (k x).1
  --> h1 : m ≤ bb_cb s p m (orb m x);  h2 : bb_cb s p m (orb m x) < 8
  --> h3 : tr_ok (bb_cb s p m (orb m x)) (bb_ca s p m (orb m x)) (bb_cx s p m (orb m x)) = 1
  have ha : bb_ca s p m (orb m x) = _ := congrArg (bb_ar s p) (k x).2.1
  --> ha : bb_ca s p m (orb m x) = bb_ar s p ↑x.fst
  rw [ha, hx, ok_iff] at h3
  --> h3 : ∀ i < bb_ar s p ↑x.fst, ∀ l < bb_ar s p ↑x.fst, tr_clr (enc x.snd) i < bb_cb s p m (orb m x) ∧ (tr_clr (enc x.snd) i = tr_clr (enc x.snd) l → i = l)
  refine .trans ?_ ((h.sum_orb hp hm fun l y => T x.1 (bb_ct s p m l) (tr_code (bb_ar s p x.1) (bb_ca s p m l) (enc x.2) y) * z l).symm.trans
    (sum_congr rfl fun y _ => by rw [bb_ca, (k y).2.1]; /-> y : U s p;  x✝ : y ∈ univ  ⊢ T (↑x.fst) (↑y.fst) (tr_code (bb_ar s p ↑x.fst) (bb_ar s p ↑y.fst) (enc x.snd) (enc y.snd)) * z (orb m y) = tab T x y * z (orb m y) -/ rfl))
  --> ⊢ … = ∑ l ∈ range (bb_N s p m), ∑ e with okey m e = bb_cc s p m l, T (↑x.fst) (bb_ct s p m l) (tr_code (bb_ar s p ↑x.fst) (bb_ca s p m l) (enc x.snd) (enc e)) * z l
  refine sum_congr rfl fun l hl => ?_
  --> l : ℕ;  hl : l ∈ range (bb_N s p m)  ⊢ red s p m T (orb m x) l * z l = …
  simp only [red, ← mul_ite_zero, h.sum_okey, ← sum_mul, ha, hx, k]
  rw [sum_filter]
  congr! 2 with e
  --> e : Fin (bb_ca s p m l) ↪ Fin (cd_q s);  a✝ : e ∈ univ
  --> ⊢ (if bb_key m (bb_ca s p m l) (bb_rep (bb_cb s p m (orb m x)) (bb_ca s p m l) (okey (bb_cb s p m (orb m x)) e)) = bb_cc s p m l then T (↑x.fst) (bb_ct s p m l) (tr_code (bb_ar s p ↑x.fst) (bb_ca s p m l) (enc x.snd) (bb_rep (bb_cb s p m (orb m x)) (bb_ca s p m l) (okey (bb_cb s p m (orb m x)) e))) else 0) = if okey m e = bb_cc s p m l then … else 0
  obtain ⟨g, hg, he⟩ := h.exists_rep e h2 (h.ar_lt hp (o l (mem_range.1 hl)).1)
  --> g : Pm s;  hg : Fix (bb_cb s p m (orb m x)) g
  --> he : bb_rep (bb_cb s p m (orb m x)) (bb_ca s p m l) (okey (bb_cb s p m (orb m x)) e) = enc (g • e)
  rw [he, ← okey, h.okey_smul _ fun c => by have := hg c; omega, ← cod, ← cod, ← h.cod_smul x.2 g e, hg.smul (e := x.2)]
  --> ⊢ ∀ (i : Fin (bb_ar s p ↑x.fst)), ↑(x.snd i) < bb_cb s p m (orb m x)
  exact fun i => by simpa only [clr_enc h.q32 _ i.2, clr_fin] using (h3 i i.2 i i.2).1

theorem cls (g : Pm s) : Cls m fun x : U s p => orb m (g • x) := by
  have k := h.orb_spec hp hm
  --> k : ∀ (x : U s p), orb m x < bb_N s p m ∧ bb_ct s p m (orb m x) = ↑x.fst ∧ bb_cc s p m (orb m x) = okey m x.snd
  refine ⟨fun _ => (k _).1, fun _ => (k _).2.1, fun z => ?_, fun T z x => ?_⟩
  --> z : ℕ → ℝ  ⊢ ∑ l ∈ range (bb_N s p m), ↑(bb_cm s p m l) * z l = ∑ x, z (orb m (g • x))
  · rw [(MulAction.bijective g).sum_comp fun x => z (orb m x), h.sum_orb hp hm fun l _ => z l]
    --> ⊢ … = ∑ l ∈ range (bb_N s p m), ∑ e with okey m e = bb_cc s p m l, z l
    simp [bb_cm, h.cnt_eq]
  --> T : ℕ → ℕ → ℕ → ℝ;  z : ℕ → ℝ;  x : U s p
  --> ⊢ ∑ l ∈ range (bb_N s p m), red s p m T (orb m (g • x)) l * z l = ∑ y, tab T x y * z (orb m (g • y))
  obtain ⟨f, hf, e⟩ := h.exists_rep (g • x).2 (hm.trans (h.un.size s h.lt p hp).1) (h.ar_lt hp x.1.2)
  --> f : Pm s;  hf : Fix m f
  --> e : bb_rep m (bb_ar s p ↑(g • x).fst) (okey m (g • x).snd) = enc (f • (g • x).snd)
  rw [← h.orb_smul hf, h.sum_red hp hm, ← (MulAction.bijective (f * g)).sum_comp]
  --> ⊢ ∑ i, tab T (f • g • x) ((f * g) • i) * z (orb m ((f * g) • i)) = ∑ y, tab T x y * z (orb m (g • y))
  · simp only [mul_smul, h.tab_smul, h.orb_smul hf]
  --> ⊢ bb_cx s p m (orb m (f • g • x)) = enc (f • g • x).snd
  · rw [h.orb_smul hf, bb_cx, bb_ca, (k _).2.1, (k _).2.2]; /-> ⊢ bb_rep m (bb_ar s p ↑(g • x).fst) (okey m (g • x).snd) = enc (f • g • x).snd -/ exact e

theorem cls_orb : Cls m (orb (s := s) (p := p) m) := by simpa using h.cls hp hm 1

theorem orb_inj {x y : U s p} (e : orb m x = orb m y) : ∃ g : Pm s, Fix m g ∧ g • x = y := by
  have k := (h.orb_spec hp hm x).2
  --> k : bb_ct s p m (orb m x) = ↑x.fst ∧ bb_cc s p m (orb m x) = okey m x.snd
  simp only [e, h.orb_spec hp hm y] at k
  --> k : ↑y.fst = ↑x.fst ∧ okey m y.snd = okey m x.snd
  obtain ⟨⟨t, ht⟩, c⟩ := x
  --> t : ℕ;  ht : t < bb_n s p;  c : Fin (bb_ar s p ↑⟨t, ht⟩) ↪ Fin (cd_q s)
  --> e : orb m ⟨⟨t, ht⟩, c⟩ = orb m y
  --> k : ↑y.fst = ↑⟨⟨t, ht⟩, c⟩.fst ∧ okey m y.snd = okey m ⟨⟨t, ht⟩, c⟩.snd
  --> ⊢ ∃ g, Fix m g ∧ g • ⟨⟨t, ht⟩, c⟩ = y
  obtain ⟨rfl : _ = t, k⟩ := k
  --> ht : ↑y.fst < bb_n s p;  c : Fin (bb_ar s p ↑⟨↑y.fst, ht⟩) ↪ Fin (cd_q s)
  --> e : orb m ⟨⟨↑y.fst, ht⟩, c⟩ = orb m y;  k : okey m y.snd = okey m ⟨⟨↑y.fst, ht⟩, c⟩.snd
  --> ⊢ ∃ g, Fix m g ∧ g • ⟨⟨↑y.fst, ht⟩, c⟩ = y
  exact (h.okey_inj c y.2 k.symm).imp fun g k => ⟨k.1, congrArg (Sigma.mk y.1) k.2⟩

end

/-- Every eigenspace of an invariant matrix has a vector that is constant on orbits. -/
theorem nonneg_of_orb {M : Matrix (U s p) (U s p) ℝ} (hM : M.IsHermitian) (inv : ∀ (g : Pm s) x y, M (g • x) (g • y) = M x y)
    (H : ∀ z : ℕ → ℝ, 0 ≤ z ∘ orb (bb_A s p) ⬝ᵥ M.mulVec (z ∘ orb (bb_A s p))) (v) : 0 ≤ v ⬝ᵥ M.mulVec v := by
  classical
  obtain ⟨-, h1, h2, h3⟩ := h.un.size s h.lt p hp
  --> h1 : bb_A s p < 4;  h2 : bb_A s p < bb_R s;  h3 : ∀ t < bb_n s p, bb_ar s p t ≤ bb_A s p
  rw [form_eq_sum_eig hM]
  --> ⊢ 0 ≤ ∑ i, eig M i * (evec M i ⬝ᵥ v * evec M i ⬝ᵥ v)
  refine sum_nonneg fun i _ => mul_nonneg ?_ (mul_self_nonneg _)
  --> i : U s p;  x✝ : i ∈ univ  ⊢ 0 ≤ eig M i
  obtain ⟨x, -, hx⟩ := exists_ne_zero_of_sum_ne_zero ((evec_dot M i i).trans_ne (by simp))
  --> x : U s p;  hx : evec M i x * evec M i x ≠ 0
  obtain ⟨f, hf, -⟩ := exists_normal (b := 0) (by have := h.q_mem; have := h3 _ x.1.2; omega) x.2 Fin.elim0
  --> f : Equiv.Perm (Fin (cd_q s));  hf : ∀ (i : Fin (bb_ar s p ↑x.fst)), ↑(f (x.snd i)) = ↑i
  let u (y : U s p) := ∑ g : Pm s with Fix (bb_A s p) g, evec M i ((f⁻¹ * g) • y)
  have e : M.mulVec u = eig M i • u := by
    ext y
    --> y : U s p  ⊢ M.mulVec u y = (eig M i • u) y
    simp only [u, Matrix.mulVec, dotProduct, Pi.smul_apply, smul_eq_mul, mul_sum]
    --> ⊢ ∑ x, ∑ i_1 with Fix (bb_A s p) i_1, M y x * evec M i ((f⁻¹ * i_1) • x) = ∑ i_1 with Fix (bb_A s p) i_1, eig M i * evec M i ((f⁻¹ * i_1) • y)
    refine sum_comm.trans (sum_congr rfl fun g _ => .trans ?_ (congrFun (mulVec_evec hM i) _))
    --> g : Equiv.Perm (Fin (cd_q s));  x✝ : g ∈ {g | Fix (bb_A s p) g}
    --> ⊢ ∑ x, M y x * evec M i ((f⁻¹ * g) • x) = M.mulVec (evec M i) ((f⁻¹ * g) • y)
    exact Fintype.sum_bijective _ (MulAction.bijective (f⁻¹ * g)) _ _ fun _ => by simp only [inv]
  obtain ⟨z, hz⟩ := (Function.factorsThrough_iff u (f := orb (bb_A s p))).1 fun x y e => by
    --> hx : evec M i x✝ * evec M i x✝ ≠ 0;  hf : ∀ (i : Fin (bb_ar s p ↑x✝.fst)), ↑(f (x✝.snd i)) = ↑i
    --> y : U s p;  e : orb (bb_A s p) x = orb (bb_A s p) y  ⊢ u x = u y
    obtain ⟨g, hg, rfl⟩ := h.orb_inj hp h2 e.symm
    --> hx : evec M i x * evec M i x ≠ 0;  hf : ∀ (i : Fin (bb_ar s p ↑x.fst)), ↑(f (x.snd i)) = ↑i;  g : Pm s
    --> hg : Fix (bb_A s p) g;  e : orb (bb_A s p) (g • y) = orb (bb_A s p) y  ⊢ u (g • y) = u y
    refine sum_equiv (.mulRight g) (fun k => ?_) (by simp [mul_smul])
    --> k : Equiv.Perm (Fin (cd_q s))
    --> ⊢ k ∈ {g | Fix (bb_A s p) g} ↔ (Equiv.mulRight g) k ∈ {g | Fix (bb_A s p) g}
    simp only [mem_filter_univ]
    --> ⊢ Fix (bb_A s p) k ↔ Fix (bb_A s p) ((Equiv.mulRight g) k)
    exact g.surjective.forall.trans (forall_congr' fun c => by rw [hg c]; /-> c : Fin (cd_q s)  ⊢ min (↑(k (g c))) (bb_A s p) = min (↑c) (bb_A s p) ↔ min (↑(((Equiv.mulRight g) k) c)) (bb_A s p) = min (↑c) (bb_A s p) -/ rfl)
  --> z : ℕ → ℝ;  hz : u = z ∘ orb (bb_A s p)
  have := H z
  --> this : 0 ≤ z ∘ orb (bb_A s p) ⬝ᵥ M.mulVec (z ∘ orb (bb_A s p))
  rw [← hz, e, dotProduct_smul] at this
  --> this : 0 ≤ eig M i • (u ⬝ᵥ u)
  refine nonneg_of_mul_nonneg_left this (sum_pos' (fun _ _ => mul_self_nonneg _) ⟨f • x, mem_univ _, mul_self_pos.2 ?_⟩)
  --> ⊢ u (f • x) ≠ 0
  unfold u
  --> ⊢ ∑ g with Fix (bb_A s p) g, evec M i ((f⁻¹ * g) • f • x) ≠ 0
  rw [sum_eq_card_nsmul fun g hg => congrArg (evec M i) (?_ : _ = x)]
  --> ⊢ #{g | Fix (bb_A s p) g} • evec M i x ≠ 0
  · exact smul_ne_zero (card_ne_zero.2 ⟨1, mem_filter.2 ⟨mem_univ _, fun _ => rfl⟩⟩) (left_ne_zero_of_mul hx)
  --> g : Equiv.Perm (Fin (cd_q s));  hg : g ∈ {g | Fix (bb_A s p) g}  ⊢ (f⁻¹ * g) • f • x = x
  rw [mul_smul, inv_smul_eq_iff]
  --> ⊢ g • f • x = f • x
  exact congrArg (Sigma.mk x.1) ((mem_filter.1 hg).2.smul fun i => (hf i).trans_lt (i.2.trans_le (h3 _ x.1.2)))

end Ok
end
end Potts.B1
end

section -- B1.Norm
/-! Norms of `∑ s, g s • k s (k s)ᵀ`, where `K = kᵀ k`, and how to eliminate one tensor factor (owner: helper5). -/
namespace Potts.B1
noncomputable section
open Finset

variable {S S' I J : Type} {K K' : S → S → ℝ} {L L' : S' → S' → ℝ} {g g' : S → ℝ} {θ θ' : ℝ} {e : ℕ}

def PSD (K : S → S → ℝ) : Prop := (Matrix.of K).PosSemidef
def kron (k : I → S → ℝ) (l : J → S' → ℝ) (x : I × J) (y : S × S') : ℝ := k x.1 y.1 * l x.2 y.2

theorem PSD.congr (h : PSD K) (e : ∀ s t, K' s t = K s t) : PSD K' := funext₂ e ▸ h
theorem PSD.comp (h : PSD K) (f : S' → S) : PSD fun s t => K (f s) (f t) := h.submatrix f
theorem PSD.mul (h : PSD K) (h' : PSD K') : PSD (K * K') := h.hadamard h'
theorem PSD.plus (h : PSD K) (h' : PSD K') : PSD (K + K') := h.add h'
theorem PSD.kron (h : PSD K) (h' : PSD L) : PSD (kron K L) := (h.comp _).mul (h'.comp _)

/-- `0 ≤ K' ≤ K` as quadratic forms. -/
def Below (K' K : S → S → ℝ) : Prop := PSD K' ∧ PSD (K - K')

theorem PSD.below (h : PSD K) : Below K K := ⟨h, by rw [sub_self]; /-> ⊢ PSD 0 -/ exact .zero⟩

theorem Below.kron (h : Below K' K) (h' : Below L' L) : Below (kron K' L') (kron K L) :=
  ⟨h.1.kron h'.1, ((h.2.kron h'.1).plus ((h.2.plus h.1).kron h'.2)).congr fun _ _ => by simp [B1.kron]; /-> ⊢ K x✝¹.1 x✝.1 * L x✝¹.2 x✝.2 - K' x✝¹.1 x✝.1 * L' x✝¹.2 x✝.2 = (K x✝¹.1 x✝.1 - K' x✝¹.1 x✝.1) * L' x✝¹.2 x✝.2 + K x✝¹.1 x✝.1 * (L x✝¹.2 x✝.2 - L' x✝¹.2 x✝.2) -/ ring⟩

variable [Fintype S] [Fintype S'] [Fintype I] [Fintype J]

def gram (k : I → S → ℝ) (s t : S) : ℝ := ∑ i, k i s * k i t
def form (K : S → S → ℝ) (u v : S → ℝ) : ℝ := ∑ s, ∑ t, u s * K s t * v t

theorem form_gram (k : I → S → ℝ) (u v : S → ℝ) :
    form (gram k) u v = ∑ i, (∑ s, k i s * u s) * ∑ s, k i s * v s := by
  simp only [sum_mul_sum]
  --> ⊢ form (gram k) u v = ∑ x, ∑ i, ∑ j, k x i * u i * (k x j * v j)
  rw [sum_comm]
  --> ⊢ form (gram k) u v = ∑ y, ∑ x, ∑ j, k x y * u y * (k x j * v j)
  refine sum_congr rfl fun s _ => (sum_congr rfl fun t _ => ?_).trans sum_comm
  --> s : S;  x✝¹ : s ∈ univ;  t : S;  x✝ : t ∈ univ
  --> ⊢ u s * gram k s t * v t = ∑ y, k y s * u s * (k y t * v t)
  rw [gram, mul_sum, sum_mul]
  --> ⊢ ∑ i, u s * (k i s * k i t) * v t = ∑ y, k y s * u s * (k y t * v t)
  exact sum_congr rfl fun _ _ => by ring

theorem psd_gram (k : I → S → ℝ) : PSD (gram k) := Matrix.posSemidef_conjTranspose_mul_self (.of k)

theorem PSD.eq_gram (h : PSD K) : ∃ k : S → S → ℝ, K = gram k := by
  classical
  open MatrixOrder in exact CStarAlgebra.nonneg_iff_eq_star_mul_self.1 h.nonneg

omit [Fintype S] [Fintype S'] in
theorem kron_gram (k : I → S → ℝ) (l : J → S' → ℝ) : kron (gram k) (gram l) = gram (kron k l) := by
  ext x y
  --> x y : S × S'  ⊢ kron (gram k) (gram l) x y = gram (kron k l) x y
  simp only [kron, gram, sum_mul_sum, Fintype.sum_prod_type, mul_mul_mul_comm]

omit [Fintype S] in
theorem gram_elim (k : I → S → ℝ) (l : J → S → ℝ) : gram (Sum.elim k l) = gram k + gram l :=
  funext₂ fun _ _ => Fintype.sum_sum_type _

theorem PSD.form_le (h : PSD K) {u v : S → ℝ} (h0 : 0 ≤ θ * θ') (hu : form K u u ≤ θ ^ 2)
    (hv : form K v v ≤ θ' ^ 2) : form K u v ≤ θ * θ' := by
  obtain ⟨k, rfl⟩ := h.eq_gram
  --> k : S → S → ℝ;  h : PSD (gram k);  hu : form (gram k) u u ≤ θ ^ 2;  hv : form (gram k) v v ≤ θ' ^ 2
  --> ⊢ form (gram k) u v ≤ θ * θ'
  simp only [form_gram, ← sq] at *
  --> hu : ∑ x, (∑ s, k x s * u s) ^ 2 ≤ θ ^ 2;  hv : ∑ x, (∑ s, k x s * v s) ^ 2 ≤ θ' ^ 2
  --> ⊢ ∑ i, (∑ s, k i s * u s) * ∑ s, k i s * v s ≤ θ * θ'
  refine le_of_pow_le_pow_left₀ two_ne_zero h0 ((sum_mul_sq_le_sq_mul_sq ..).trans ?_)
  --> ⊢ (∑ i, (∑ s, k i s * u s) ^ 2) * ∑ i, (∑ s, k i s * v s) ^ 2 ≤ (θ * θ') ^ 2
  rw [mul_pow]; /-> ⊢ (∑ i, (∑ s, k i s * u s) ^ 2) * ∑ i, (∑ s, k i s * v s) ^ 2 ≤ θ ^ 2 * θ' ^ 2 -/ gcongr

theorem dual (k : I → S → ℝ) {a : I → ℝ} (ha : ∀ i, 0 ≤ a i) (hg : ∀ s, 0 ≤ g s) (hθ : 0 ≤ θ)
    (h : ∀ v : S → ℝ, ∑ i, a i * (∑ s, k i s * (g s * v s)) ^ 2 ≤ θ * ∑ s, g s * v s ^ 2) (ψ : I → ℝ) :
    ∑ s, g s * (∑ i, k i s * (a i * ψ i)) ^ 2 ≤ θ * ∑ i, a i * ψ i ^ 2 := by
  let v (s) := ∑ i, k i s * (a i * ψ i)
  have p (u : I → ℝ) (i) (_ : i ∈ univ) := mul_nonneg (ha i) (sq_nonneg (u i))
  --> p : ∀ (u : I → ℝ), ∀ i ∈ univ, 0 ≤ a i * u i ^ 2
  have e : ∑ i, a i * ψ i * ∑ s, k i s * (g s * v s) = ∑ s, g s * v s ^ 2 := by
    simp only [mul_sum, sq, ← mul_assoc]
    --> ⊢ ∑ x, ∑ x_1, a x * ψ x * k x x_1 * g x_1 * v x_1 = ∑ x, g x * v x * v x
    exact sum_comm.trans (sum_congr rfl fun s _ => (sum_congr rfl fun i _ => by ring).trans (mul_sum ..).symm)
  have := (sum_sq_le_sum_mul_sum_of_sq_le_mul (r := fun i => a i * ψ i * ∑ s, k i s * (g s * v s)) _ (p ψ) (p _)
    fun i _ => le_of_eq (by ring)).trans (mul_le_mul_of_nonneg_left (h v) (sum_nonneg (p ψ)))
  --> this : (∑ i, a i * ψ i * ∑ s, k i s * (g s * v s)) ^ 2 ≤ (∑ i, a i * ψ i ^ 2) * (θ * ∑ s, g s * v s ^ 2)
  rw [e] at this
  --> this : (∑ s, g s * v s ^ 2) ^ 2 ≤ (∑ i, a i * ψ i ^ 2) * (θ * ∑ s, g s * v s ^ 2)
  by_contra! c
  --> c : θ * ∑ i, a i * ψ i ^ 2 < ∑ s, g s * (∑ i, k i s * (a i * ψ i)) ^ 2  ⊢ False
  linarith [mul_lt_mul_of_pos_right c ((mul_nonneg hθ (sum_nonneg (p ψ))).trans_lt c)]

/-- `θ` bounds the total weight (`e = 0`), top eigenvalue (`1`) or Frobenius norm (`2`) of `chan g K`. -/
structure Nrm (e : ℕ) (K : S → S → ℝ) (g : S → ℝ) (θ : ℝ) : Prop where
  psd : PSD K
  pos : ∀ s, 0 ≤ g s
  nonneg : 0 ≤ θ
  sum : e = 0 → ∑ s, g s ≤ θ
  top : e = 1 → ∀ v, form K (g * v) (g * v) ≤ θ * ∑ s, g s * v s ^ 2
  frob : e = 2 → form (K * K) g g ≤ θ ^ 2

theorem top_iff (k : I → S → ℝ) (hg : ∀ s, 0 ≤ g s) (hθ : 0 ≤ θ) :
    (∀ v, form (gram k) (g * v) (g * v) ≤ θ * ∑ s, g s * v s ^ 2) ↔
      ∀ ψ : I → ℝ, ∑ s, g s * (∑ i, k i s * ψ i) ^ 2 ≤ θ * ∑ i, ψ i ^ 2 := by
  have h1 := dual k (fun _ => zero_le_one) hg hθ
  --> h1 : (∀ (v : S → ℝ), ∑ i, 1 * (∑ s, k i s * (g s * v s)) ^ 2 ≤ θ * ∑ s, g s * v s ^ 2) → ∀ (ψ : I → ℝ), ∑ s, g s * (∑ i, k i s * (1 * ψ i)) ^ 2 ≤ θ * ∑ i, 1 * ψ i ^ 2
  have h2 := dual (fun s i => k i s) hg (fun _ => zero_le_one) hθ
  --> h2 : (∀ (v : I → ℝ), ∑ i, g i * (∑ s, k s i * (1 * v s)) ^ 2 ≤ θ * ∑ s, 1 * v s ^ 2) → ∀ (ψ : S → ℝ), ∑ s, 1 * (∑ i, k s i * (g i * ψ i)) ^ 2 ≤ θ * ∑ i, g i * ψ i ^ 2
  simp only [one_mul, form_gram, ← sq] at *
  --> h1 : (∀ (v : S → ℝ), ∑ x, (∑ s, k x s * (g s * v s)) ^ 2 ≤ θ * ∑ s, g s * v s ^ 2) → ∀ (ψ : I → ℝ), ∑ x, g x * (∑ x_1, k x_1 x * ψ x_1) ^ 2 ≤ θ * ∑ x, ψ x ^ 2
  --> h2 : (∀ (v : I → ℝ), ∑ x, g x * (∑ x_1, k x_1 x * v x_1) ^ 2 ≤ θ * ∑ x, v x ^ 2) → ∀ (ψ : S → ℝ), ∑ x, (∑ i, k x i * (g i * ψ i)) ^ 2 ≤ θ * ∑ i, g i * ψ i ^ 2
  --> ⊢ (∀ (v : S → ℝ), ∑ x, (∑ s, k x s * (g * v) s) ^ 2 ≤ θ * ∑ s, g s * v s ^ 2) ↔ …
  exact ⟨h1, h2⟩

theorem sum_comp_le {f : S' → S} (hf : f.Injective) {a : S' → ℝ} (h0 : ∀ s, 0 ≤ g s) (h : ∀ s, a s ≤ g (f s)) :
    ∑ s, a s ≤ ∑ s, g s :=
  (sum_le_sum fun s _ => h s).trans ((sum_map _ ⟨f, hf⟩ g).ge.trans (sum_le_univ_sum_of_nonneg h0))

namespace Nrm

theorem feat {k : I → S → ℝ} (h : Nrm 1 (gram k) g θ) (ψ : I → ℝ) :
    ∑ s, g s * (∑ i, k i s * ψ i) ^ 2 ≤ θ * ∑ i, ψ i ^ 2 := (top_iff k h.pos h.nonneg).1 (h.top rfl) ψ

theorem feats {k : I → S → ℝ} (h : Nrm 1 (gram k) g θ) (ψ : J → I → ℝ) :
    ∑ s, g s * ∑ j, (∑ i, k i s * ψ j i) ^ 2 ≤ θ * ∑ j, ∑ i, ψ j i ^ 2 := by
  rw [mul_sum]
  --> ⊢ ∑ s, g s * ∑ j, (∑ i, k i s * ψ j i) ^ 2 ≤ ∑ i, θ * ∑ i_1, ψ i i_1 ^ 2
  simp only [mul_sum _ _ (g _)]
  --> ⊢ ∑ x, ∑ i, g x * (∑ i_1, k i_1 x * ψ i i_1) ^ 2 ≤ ∑ i, θ * ∑ i_1, ψ i i_1 ^ 2
  exact sum_comm.trans_le (sum_le_sum fun j _ => h.feat _)

theorem of_feat (k : I → S → ℝ) (hk : K = gram k) (hg : ∀ s, 0 ≤ g s) (hθ : 0 ≤ θ)
    (h : ∀ ψ : I → ℝ, ∑ s, g s * (∑ i, k i s * ψ i) ^ 2 ≤ θ * ∑ i, ψ i ^ 2) : Nrm 1 K g θ :=
  hk ▸ ⟨psd_gram k, hg, hθ, nofun, fun _ => (top_iff k hg hθ).2 h, nofun⟩

theorem comap {a : S' → ℝ} (h : Nrm e K g θ) (f : S' → S) (hf : f.Injective) (hK : ∀ s t, L s t = K (f s) (f t))
    (h0 : ∀ s, 0 ≤ a s) (ha : ∀ s, a s ≤ g (f s)) : Nrm e L a θ := by
  obtain rfl := funext₂ hK
  --> hK : ∀ (s t : S'), (fun a b => K (f a) (f b)) s t = K (f s) (f t)
  --> ⊢ Nrm e (fun a b => K (f a) (f b)) a θ
  have p := h.pos
  --> p : ∀ (s : S), 0 ≤ g s
  refine ⟨h.psd.comp f, h0, h.nonneg, fun c => (sum_comp_le hf p ha).trans (h.sum c), ?_, fun c => .trans ?_ (h.frob c)⟩
  --> ⊢ e = 1 → ∀ (v : S' → ℝ), form (fun a b => K (f a) (f b)) (a * v) (a * v) ≤ θ * ∑ s, a s * v s ^ 2
  · rintro rfl
    --> h : Nrm 1 K g θ
    obtain ⟨k, rfl⟩ := h.psd.eq_gram
    --> k : S → S → ℝ;  hK : ∀ (s t : S'), (fun a b => gram k (f a) (f b)) s t = gram k (f s) (f t)
    --> h : Nrm 1 (gram k) g θ
    --> ⊢ ∀ (v : S' → ℝ), form (fun a b => gram k (f a) (f b)) (a * v) (a * v) ≤ θ * ∑ s, a s * v s ^ 2
    exact (top_iff (k · ∘ f) h0 h.nonneg).2 fun ψ => (sum_comp_le hf (fun s => mul_nonneg (p s) (sq_nonneg _))
      fun s => mul_le_mul_of_nonneg_right (ha s) (sq_nonneg _)).trans (h.feat ψ)
  --> c : e = 2  ⊢ form ((fun a b => K (f a) (f b)) * fun a b => K (f a) (f b)) a a ≤ form (K * K) g g
  · have k (s t) : 0 ≤ g s * (K s t * K s t) := mul_nonneg (p s) (mul_self_nonneg _)
    have l (s t) := mul_nonneg (k s t) (p t)
    --> l : ∀ (s t : S), 0 ≤ g s * (K s t * K s t) * g t
    exact sum_comp_le hf (fun s => sum_nonneg fun t _ => l s t) fun s => sum_comp_le hf (l _) fun t =>
      mul_le_mul (mul_le_mul_of_nonneg_right (ha s) (mul_self_nonneg _)) (ha t) (h0 t) (k _ _)

theorem pull {a : S' → ℝ} (h : Nrm e K g θ) (f : S' → S) (hf : f.Injective) (hK : ∀ s t, L s t = K (f s) (f t))
    (ha : ∀ s, a s = g (f s)) : Nrm e L a θ := h.comap f hf hK (fun s => ha s ▸ h.pos _) fun s => (ha s).le

theorem anti (h : Nrm e K g θ) (h0 : ∀ s, 0 ≤ g' s) (hg : ∀ s, g' s ≤ g s) : Nrm e K g' θ :=
  h.comap id (fun _ _ => id) (fun _ _ => rfl) h0 hg

theorem congr (h : Nrm e K g θ) (hg : ∀ s, g' s = g s) : Nrm e K g' θ := funext hg ▸ h

theorem mono (h : Nrm e K g θ) (hθ : θ ≤ θ') : Nrm e K g θ' :=
  ⟨h.psd, h.pos, h.nonneg.trans hθ, fun c => (h.sum c).trans hθ, fun c v => (h.top c v).trans
    (mul_le_mul_of_nonneg_right hθ (sum_nonneg fun s _ => mul_nonneg (h.pos s) (sq_nonneg _))),
    fun c => (h.frob c).trans (pow_le_pow_left₀ h.nonneg hθ 2)⟩

theorem smul (h : Nrm e K g θ) {x : ℝ} (hx : 0 ≤ x) : Nrm e K (x * g ·) (x * θ) := by
  have k {M : S → S → ℝ} {u : S → ℝ} {y} (h : form M u u ≤ y) : form M (x * u ·) (x * u ·) ≤ x ^ 2 * y := by
    grw [← h]
    --> ⊢ (form M (fun x_1 => x * u x_1) fun x_1 => x * u x_1) ≤ x ^ 2 * form M u u
    simp only [form, mul_sum]
    --> ⊢ ∑ x_1, ∑ x_2, x * u x_1 * M x_1 x_2 * (x * u x_2) ≤ ∑ x_1, ∑ i, x ^ 2 * (u x_1 * M x_1 i * u i)
    exact sum_le_sum fun _ _ => sum_le_sum fun _ _ => le_of_eq (by ring)
  refine ⟨h.psd, fun s => mul_nonneg hx (h.pos s), mul_nonneg hx h.nonneg, fun c => by grw [← mul_sum, h.sum c],
    fun c v => ?_, fun c => mul_pow x θ 2 ▸ k (h.frob c)⟩
  --> c : e = 1;  v : S → ℝ
  --> ⊢ form K ((fun x_1 => x * g x_1) * v) ((fun x_1 => x * g x_1) * v) ≤ x * θ * ∑ s, x * g s * v s ^ 2
  simp only [Pi.mul_def, mul_assoc, ← mul_sum]
  --> ⊢ (form K (fun i => x * (g i * v i)) fun i => x * (g i * v i)) ≤ x * (θ * (x * ∑ i, g i * v i ^ 2))
  exact (k (h.top c v)).trans_eq (by ring)

theorem add (h : Nrm e K g θ) (h' : Nrm e K g' θ') : Nrm e K (fun s => g s + g' s) (θ + θ') := by
  have p (s) := add_nonneg (h.pos s) (h'.pos s)
  --> p : ∀ (s : S), 0 ≤ g s + g' s
  have q := add_nonneg h.nonneg h'.nonneg
  --> q : 0 ≤ θ + θ'
  refine ⟨h.psd, p, q, fun c => sum_add_distrib.trans_le (add_le_add (h.sum c) (h'.sum c)), ?_, fun c => ?_⟩
  --> ⊢ e = 1 → ∀ (v : S → ℝ), form K ((fun s => g s + g' s) * v) ((fun s => g s + g' s) * v) ≤ (θ + θ') * ∑ s, (g s + g' s) * v s ^ 2
  · rintro rfl
    --> h : Nrm 1 K g θ;  h' : Nrm 1 K g' θ'
    obtain ⟨k, rfl⟩ := h.psd.eq_gram
    --> k : S → S → ℝ;  h : Nrm 1 (gram k) g θ;  h' : Nrm 1 (gram k) g' θ'
    --> ⊢ ∀ (v : S → ℝ), form (gram k) ((fun s => g s + g' s) * v) ((fun s => g s + g' s) * v) ≤ …
    exact (top_iff k p q).2 fun ψ => by simpa only [add_mul, sum_add_distrib] using add_le_add (h.feat ψ) (h'.feat ψ)
  --> c : e = 2  ⊢ (form (K * K) (fun s => g s + g' s) fun s => g s + g' s) ≤ (θ + θ') ^ 2
  · have k {a b x y} (h : Nrm e K a x) (h' : Nrm e K b y) :=
      (h.psd.mul h.psd).form_le (mul_nonneg h.nonneg h'.nonneg) (h.frob c) (h'.frob c)
    --> k : ∀ {a b : S → ℝ} {x y : ℝ}, Nrm e K a x → Nrm e K b y → form (K * K) a b ≤ x * y
    simp only [form, add_mul, mul_add, sum_add_distrib] at k ⊢
    --> k : ∀ {a b : S → ℝ} {x y : ℝ}, Nrm e K a x → Nrm e K b y → ∑ s, ∑ t, a s * (K * K) s t * b t ≤ x * y
    --> ⊢ ∑ x, ∑ x_1, g x * (K * K) x x_1 * g x_1 + ∑ x, ∑ x_1, g' x * (K * K) x x_1 * g x_1 + (∑ x, ∑ x_1, g x * (K * K) x x_1 * g' x_1 + ∑ x, ∑ x_1, g' x * (K * K) x x_1 * g' x_1) ≤ (θ + θ') ^ 2
    linarith [k h h, k h h', k h' h, k h' h']

theorem sums {n : ℕ} {g : Fin (n + 1) → S → ℝ} (h : ∀ i, Nrm e K (g i) θ) : Nrm e K (∑ i, g i ·) ((n + 1) * θ) := by
  induction n with
  --> g : Fin (0 + 1) → S → ℝ;  h : ∀ (i : Fin (0 + 1)), Nrm e K (g i) θ
  --> ⊢ Nrm e K (fun x => ∑ i, g i x) ((↑0 + 1) * θ)
  | zero => simpa using h 0
  | succ n ih =>
    --> ih : ∀ {g : Fin (n + 1) → S → ℝ}, (∀ (i : Fin (n + 1)), Nrm e K (g i) θ) → Nrm e K (fun x => ∑ i, g i x) ((↑n + 1) * θ)
    --> g : Fin (n + 1 + 1) → S → ℝ;  h : ∀ (i : Fin (n + 1 + 1)), Nrm e K (g i) θ
    --> ⊢ Nrm e K (fun x => ∑ i, g i x) ((↑(n + 1) + 1) * θ)
    exact (((h 0).add (ih fun i => h i.succ)).congr fun _ => Fin.sum_univ_succ _).mono (by push_cast; /-> ⊢ θ + (↑n + 1) * θ ≤ (↑n + 1 + 1) * θ -/ linarith)

/-- Eliminates the second factor, treating the first as frozen. -/
theorem fubini {a : S → S' → ℝ} (h : Nrm e K g θ) (h' : ∀ s, Nrm e L (a s) (g s)) :
    Nrm e (kron K L) (fun x => a x.1 x.2) θ := by
  rcases isEmpty_or_nonempty S with _ | ⟨⟨s⟩⟩
  --> h✝ : IsEmpty S
  · exact h.pull Prod.fst (fun x => isEmptyElim x) isEmptyElim isEmptyElim
  --> s : S
  have hL := (h' s).psd
  --> hL : PSD L
  have p (x : S × S') := (h' x.1).pos x.2
  --> p : ∀ (x : S × S'), 0 ≤ a x.1 x.2
  refine ⟨h.psd.kron hL, p, h.nonneg, fun c => ?_, ?_, fun c => .trans ?_ (h.frob c)⟩
  --> c : e = 0  ⊢ ∑ s, a s.1 s.2 ≤ θ
  · exact (Fintype.sum_prod_type _).trans_le ((sum_le_sum fun s _ => (h' s).sum c).trans (h.sum c))
  --> ⊢ e = 1 → ∀ (v : S × S' → ℝ), form (kron K L) ((fun x => a x.1 x.2) * v) ((fun x => a x.1 x.2) * v) ≤ θ * ∑ s, a s.1 s.2 * v s ^ 2
  · rintro rfl
    --> h : Nrm 1 K g θ;  h' : ∀ (s : S), Nrm 1 L (a s) (g s)
    obtain ⟨k, rfl⟩ := h.psd.eq_gram
    --> k : S → S → ℝ;  h : Nrm 1 (gram k) g θ
    --> ⊢ ∀ (v : S × S' → ℝ), form (kron (gram k) L) ((fun x => a x.1 x.2) * v) ((fun x => a x.1 x.2) * v) ≤ θ * ∑ s, a s.1 s.2 * v s ^ 2
    obtain ⟨l, rfl⟩ := hL.eq_gram
    --> l : S' → S' → ℝ;  hL : PSD (gram l);  h' : ∀ (s : S), Nrm 1 (gram l) (a s) (g s)
    --> ⊢ ∀ (v : S × S' → ℝ), form (kron (gram k) (gram l)) ((fun x => a x.1 x.2) * v) ((fun x => a x.1 x.2) * v) ≤ θ * ∑ s, a s.1 s.2 * v s ^ 2
    rw [kron_gram, top_iff _ p h.nonneg]
    --> ⊢ ∀ (ψ : S × S' → ℝ), ∑ s, a s.1 s.2 * (∑ i, kron k l i s * ψ i) ^ 2 ≤ θ * ∑ i, ψ i ^ 2
    intro ψ
    --> ψ : S × S' → ℝ
    rw [Fintype.sum_prod_type]
    --> ⊢ ∑ x, ∑ y, a (x, y).1 (x, y).2 * (∑ i, kron k l i (x, y) * ψ i) ^ 2 ≤ θ * ∑ i, ψ i ^ 2
    simp only [Fintype.sum_prod_type_right, kron, mul_comm (k _ _) (l _ _), mul_assoc, ← mul_sum]
    --> ⊢ ∑ x, ∑ x_1, a x x_1 * (∑ x_2, l x_2 x_1 * ∑ i, k i x * ψ (i, x_2)) ^ 2 ≤ θ * ∑ y, ∑ x, ψ (x, y) ^ 2
    exact (sum_le_sum fun s _ => (h' s).feat _).trans (h.feats _)
  --> c : e = 2  ⊢ (form (kron K L * kron K L) (fun x => a x.1 x.2) fun x => a x.1 x.2) ≤ form (K * K) g g
  · simp only [form, Fintype.sum_prod_type]
    --> ⊢ ∑ x, ∑ x_1, ∑ x_2, ∑ x_3, a x x_1 * (kron K L * kron K L) (x, x_1) (x_2, x_3) * a x_2 x_3 ≤ ∑ s, ∑ t, g s * (K * K) s t * g t
    refine sum_le_sum fun s _ => sum_comm.trans_le (sum_le_sum fun t _ => ?_)
    --> x✝¹ : s ∈ univ;  t : S;  x✝ : t ∈ univ
    --> ⊢ ∑ x, ∑ x_1, a s x * (kron K L * kron K L) (s, x) (t, x_1) * a t x_1 ≤ g s * (K * K) s t * g t
    rw [mul_right_comm]
    --> ⊢ ∑ x, ∑ x_1, a s x * (kron K L * kron K L) (s, x) (t, x_1) * a t x_1 ≤ g s * g t * (K * K) s t
    refine .trans ?_ (mul_le_mul_of_nonneg_right ((hL.mul hL).form_le (mul_nonneg (h.pos s) (h.pos t))
      ((h' s).frob c) ((h' t).frob c)) (mul_self_nonneg (K s t)))
    --> ⊢ ∑ x, ∑ x_1, a s x * (kron K L * kron K L) (s, x) (t, x_1) * a t x_1 ≤ form (L * L) (a s) (a t) * (K * K) s t
    simp only [form, sum_mul, Pi.mul_apply, kron]
    --> ⊢ ∑ x, ∑ x_1, a s x * (K s t * L x x_1 * (K s t * L x x_1)) * a t x_1 ≤ ∑ x, ∑ i, a s x * (L x i * L x i) * a t i * (K s t * K s t)
    exact sum_le_sum fun _ _ => sum_le_sum fun _ _ => le_of_eq (by ring)

theorem gauge (d : S → ℝ) (h : Nrm e K (fun s => g s * d s ^ 2) θ) (he : e ≠ 0) (hg : ∀ s, 0 ≤ g s)
    (hK : ∀ s t, K' s t = d s * K s t * d t) : Nrm e K' g θ := by
  refine ⟨PSD.congr (psd_conj h.psd d) hK, hg, h.nonneg, he.elim, ?_, fun c => .trans ?_ (h.frob c)⟩
  --> ⊢ e = 1 → ∀ (v : S → ℝ), form K' (g * v) (g * v) ≤ θ * ∑ s, g s * v s ^ 2
  · rintro rfl
    --> h : Nrm 1 K (fun s => g s * d s ^ 2) θ;  he : 1 ≠ 0
    obtain ⟨k, rfl⟩ := h.psd.eq_gram
    --> k : S → S → ℝ;  hK : ∀ (s t : S), K' s t = d s * gram k s t * d t
    --> h : Nrm 1 (gram k) (fun s => g s * d s ^ 2) θ
    refine (of_feat (fun i s => d s * k i s) (funext₂ fun s t => ?_) hg h.nonneg fun ψ => ?_).top rfl
    --> s t : S  ⊢ K' s t = gram (fun i s => d s * k i s) s t
    · simp only [hK, gram, mul_sum, sum_mul]
      --> ⊢ ∑ i, d s * (k i s * k i t) * d t = ∑ x, d s * k x s * (d t * k x t)
      exact sum_congr rfl fun _ _ => by ring
    --> ψ : S → ℝ  ⊢ ∑ s, g s * (∑ i, d s * k i s * ψ i) ^ 2 ≤ θ * ∑ i, ψ i ^ 2
    · simpa only [mul_assoc, ← mul_sum, mul_pow] using h.feat ψ
  --> c : e = 2  ⊢ form (K' * K') g g ≤ form (K * K) (fun s => g s * d s ^ 2) fun s => g s * d s ^ 2
  · exact sum_le_sum fun _ _ => sum_le_sum fun _ _ => le_of_eq (by simp only [Pi.mul_apply, hK]; /-> x✝³ : S;  x✝² : x✝³ ∈ univ;  x✝¹ : S;  x✝ : x✝¹ ∈ univ  ⊢ g x✝³ * (d x✝³ * K x✝³ x✝¹ * d x✝¹ * (d x✝³ * K x✝³ x✝¹ * d x✝¹)) * g x✝¹ = g x✝³ * d x✝³ ^ 2 * (K x✝³ x✝¹ * K x✝³ x✝¹) * (g x✝¹ * d x✝¹ ^ 2) -/ ring)

theorem below (h : Nrm 1 K g θ) (hK : Below K' K) : Nrm 1 K' g θ := by
  refine ⟨hK.1, h.pos, h.nonneg, nofun, fun c v => .trans ?_ (h.top c v), nofun⟩
  --> c : 1 = 1;  v : S → ℝ  ⊢ form K' (g * v) (g * v) ≤ form K (g * v) (g * v)
  obtain ⟨k, hk⟩ := hK.2.eq_gram
  --> k : S → S → ℝ;  hk : K - K' = gram k
  have := (sum_nonneg fun _ _ => mul_self_nonneg _).trans (form_gram k (g * v) (g * v)).ge
  --> this : 0 ≤ form (gram k) (g * v) (g * v)
  simpa only [← hk, form, Pi.sub_apply, mul_sub, sub_mul, sum_sub_distrib, sub_nonneg] using this

/-- An excited state has the first factor excited (`h2`), or has it in the vacuum and the second excited (`h1`). -/
theorem label {π : S → ℝ} {a G : S × S' → ℝ} {α : S' → ℝ} (hK : PSD (K - 1)) (hπ : form (K - 1) π π = 0)
    (h1 : Nrm 1 (L - 1) α θ) (h2 : Nrm 1 (kron (K - 1) L) G θ) (ha : ∀ x, 0 ≤ a x)
    (h : ∀ b t (y : S → ℝ), ∑ s, y s * π s = 0 → ∑ s, a (s, b) * (t + y s) ^ 2 ≤ α b * t ^ 2 + ∑ s, G (s, b) * y s ^ 2) :
    Nrm 1 (kron K L - 1) a θ := by
  obtain ⟨k, hk⟩ := hK.eq_gram
  --> k : S → S → ℝ;  hk : K - 1 = gram k
  obtain ⟨l, hl⟩ := h1.psd.eq_gram
  --> l : S' → S' → ℝ;  hl : L - 1 = gram l
  obtain ⟨m, hm⟩ := (h1.psd.plus (K' := 1) IsKer.one.psd).eq_gram
  --> m : S' → S' → ℝ;  hm : L - 1 + 1 = gram m
  rw [sub_add_cancel] at hm
  --> hm : L = gram m
  rw [hk, form_gram, sum_mul_self_eq_zero_iff] at hπ
  --> hπ : ∀ i ∈ univ, ∑ s, k i s * π s = 0
  rw [hl] at h1
  --> h1 : Nrm 1 (gram l) α θ
  rw [hk, hm, kron_gram] at h2
  --> h2 : Nrm 1 (gram (kron k m)) G θ
  refine of_feat (Sum.elim (fun i x => l i x.2) (kron k m)) (funext₂ fun x y => ?_) ha h1.nonneg fun ψ => ?_
  --> x y : S × S'  ⊢ (kron K L - 1) x y = gram (Sum.elim (fun i x => l i x.2) (kron k m)) x y
  · rw [gram_elim, ← kron_gram, ← hk, ← hm]
    --> ⊢ (kron K L - 1) x y = ((gram fun i x => l i x.2) + kron (K - 1) L) x y
    change _ = gram l x.2 y.2 + _
    --> ⊢ (kron K L - 1) x y = gram l x.2 y.2 + kron (K - 1) L x y
    simp [← hl, kron]; /-> ⊢ K x.1 y.1 * L x.2 y.2 - 1 = L x.2 y.2 - 1 + (K x.1 y.1 - 1) * L x.2 y.2 -/ ring
  --> ψ : S' ⊕ S × S' → ℝ
  --> ⊢ ∑ s, a s * (∑ i, Sum.elim (fun i x => l i x.2) (kron k m) i s * ψ i) ^ 2 ≤ θ * ∑ i, ψ i ^ 2
  simp only [Fintype.sum_sum_type, Sum.elim_inl, Sum.elim_inr]
  --> ⊢ ∑ x, a x * (∑ a₁, l a₁ x.2 * ψ (Sum.inl a₁) + ∑ a₂, kron k m a₂ x * ψ (Sum.inr a₂)) ^ 2 ≤ θ * (∑ a₁, ψ (Sum.inl a₁) ^ 2 + ∑ a₂, ψ (Sum.inr a₂) ^ 2)
  grw [mul_add, ← h1.feat, ← h2.feat]
  --> ⊢ … ≤ ∑ s, α s * (∑ i, l i s * ψ (Sum.inl i)) ^ 2 + ∑ s, G s * (∑ i, kron k m i s * ψ (Sum.inr i)) ^ 2
  simp only [Fintype.sum_prod_type_right (f := fun _ => _ * _ ^ 2), ← sum_add_distrib]
  --> ⊢ ∑ x, ∑ x_1, a (x_1, x) * (∑ x_2, l x_2 x * ψ (Sum.inl x_2) + ∑ a₂, kron k m a₂ (x_1, x) * ψ (Sum.inr a₂)) ^ 2 ≤ ∑ x, (α x * (∑ i, l i x * ψ (Sum.inl i)) ^ 2 + ∑ x_1, G (x_1, x) * (∑ i, kron k m i (x_1, x) * ψ (Sum.inr i)) ^ 2)
  refine sum_le_sum fun b _ => h b _ _ ?_
  --> b : S';  x✝ : b ∈ univ  ⊢ ∑ s, (∑ a₂, kron k m a₂ (s, b) * ψ (Sum.inr a₂)) * π s = 0
  simp only [sum_mul, kron, mul_right_comm _ _ (π _)]
  --> ⊢ ∑ s, ∑ x, k x.1 s * π s * m x.2 b * ψ (Sum.inr x) = 0
  exact sum_comm.trans (by simp [← sum_mul, hπ])

end Nrm

theorem label_ineq (g π y : S → ℝ) (H t : ℝ) {τ : ℝ} (hτ : 0 < τ) (h : ∑ s, y s * π s = 0) :
    ∑ s, g s * (t + y s) ^ 2 ≤
      (∑ s, (g s + τ⁻¹ * |g s - H * π s|)) * t ^ 2 + ∑ s, (g s + τ * |g s - H * π s|) * y s ^ 2 := by
  rw [← add_zero (_ + _), ← mul_zero (2 * t * H), ← h]
  --> ⊢ ∑ s, g s * (t + y s) ^ 2 ≤ … + 2 * t * H * ∑ s, y s * π s
  simp only [sum_mul, mul_sum, ← sum_add_distrib]
  --> ⊢ ∑ s, g s * (t + y s) ^ 2 ≤ ∑ x, ((g x + τ⁻¹ * |g x - H * π x|) * t ^ 2 + (g x + τ * |g x - H * π x|) * y x ^ 2 + 2 * t * H * (y x * π x))
  refine sum_le_sum fun s _ => ?_
  --> s : S;  x✝ : s ∈ univ
  --> ⊢ g s * (t + y s) ^ 2 ≤ (g s + τ⁻¹ * |g s - H * π s|) * t ^ 2 + (g s + τ * |g s - H * π s|) * y s ^ 2 + 2 * t * H * (y s * π s)
  obtain ⟨t, rfl⟩ : τ ∣ t := (Ne.isUnit hτ.ne').dvd
  --> ⊢ g s * (τ * t + y s) ^ 2 ≤ (g s + τ⁻¹ * |g s - H * π s|) * (τ * t) ^ 2 + … + 2 * (τ * t) * H * (y s * π s)
  linear_combination (τ * (t + y s) ^ 2 / 2) * le_abs_self (g s - H * π s) +
    (τ * (t - y s) ^ 2 / 2) * neg_le_abs (g s - H * π s) - |g s - H * π s| * τ * t ^ 2 * inv_mul_cancel₀ hτ.ne'

/-- What is proved about each transfer matrix. -/
def Spec (K : S → S → ℝ) (g : S → ℝ) (θ R : ℝ) : Prop :=
  (∃ j : S → ℝ, Nrm 1 (fun s t => K s t - j s * j t) g θ) ∧ Nrm 2 K g R

theorem Spec.gap {R : ℝ} {a : S' → ℝ} (h : Spec K g θ R) (f : S' → S) (d : S' → ℝ) (hf : f.Injective)
    (hK : ∀ s t, L s t = d s * K (f s) (f t) * d t) (h0 : ∀ s, 0 ≤ a s) (ha : ∀ s, a s * d s ^ 2 = g (f s)) :
    Gap 1 (chan a L) θ ∧ Z1 a L 2 ≤ R ^ 2 := by
  classical
  obtain ⟨⟨j, h1⟩, h2⟩ := h
  --> h2 : Nrm 2 K g R;  j : S → ℝ;  h1 : Nrm 1 (fun s t => K s t - j s * j t) g θ
  replace h1 := (h1.pull f hf (fun _ _ => rfl) ha).gauge d one_ne_zero h0 fun _ _ => rfl
  --> h1 : Nrm 1 (fun x x_1 => d x * (K (f x) (f x_1) - j (f x) * j (f x_1)) * d x_1) a θ
  replace h2 := (h2.pull f hf (fun _ _ => rfl) ha).gauge d two_ne_zero h0 hK
  --> h2 : Nrm 2 L a R
  refine ⟨⟨fun _ s => √(a s) * d s * j (f s), fun v hv => ?_⟩, .trans ?_ (h2.frob rfl)⟩
  --> v : S' → ℝ;  hv : ∀ (i : Fin 1), (fun x s => √(a s) * d s * j (f s)) i ⬝ᵥ v = 0
  --> ⊢ v ⬝ᵥ (chan a L).mulVec v ≤ θ * v ⬝ᵥ v
  · have := ((h1.congr fun s => by simp [h0]).gauge (g := 1) (fun s => √(a s)) one_ne_zero (by simp) fun _ _ => rfl).top rfl v
    --> this : form (fun x x_1 => √(a x) * (d x * (K (f x) (f x_1) - j (f x) * j (f x_1)) * d x_1) * √(a x_1)) (1 * v) (1 * v) ≤ θ * ∑ s, 1 s * v s ^ 2
    simp only [one_mul, Pi.one_apply, sq] at this
    --> this : form … v v ≤ θ * ∑ x, v x * v x
    refine le_trans (le_of_eq (eq_of_sub_eq_zero (.trans ?_ (mul_self_eq_zero.2 (hv 0))))) this
    --> ⊢ v ⬝ᵥ (chan a L).mulVec v - form (fun x x_1 => √(a x) * (d x * (K (f x) (f x_1) - j (f x) * j (f x_1)) * d x_1) * √(a x_1)) v v = (fun x s => √(a s) * d s * j (f s)) 0 ⬝ᵥ v * (fun x s => √(a s) * d s * j (f s)) 0 ⬝ᵥ v
    simp only [dotProduct, sum_mul_sum]
    --> ⊢ ∑ i, v i * (chan a L).mulVec v i - … = ∑ i, ∑ j_1, √(a i) * d i * j (f i) * v i * (√(a j_1) * d j_1 * j (f j_1) * v j_1)
    simp only [form, Matrix.mulVec, dotProduct, mul_sum, ← sum_sub_distrib, chan, Matrix.of_apply, hK]
    --> ⊢ ∑ x, ∑ x_1, (v x * (√(a x) * (d x * K (f x) (f x_1) * d x_1) * √(a x_1) * v x_1) - v x * (… * √(a x_1)) * v x_1) = …
    exact sum_congr rfl fun _ _ => sum_congr rfl fun _ _ => by ring
  --> ⊢ Z1 a L 2 ≤ form (L * L) a a
  · simp only [Z1, ← (finTwoArrowEquiv S').symm.sum_comp, Fintype.sum_prod_type]
    --> ⊢ ∑ x, ∑ y, (∏ i, a ((finTwoArrowEquiv S').symm (x, y) i)) * wt1 L ((finTwoArrowEquiv S').symm (x, y)) ≤ form (L * L) a a
    refine sum_le_sum fun s _ => sum_le_sum fun t _ => le_of_eq ?_
    --> s : S';  x✝¹ : s ∈ univ;  t : S';  x✝ : t ∈ univ
    --> ⊢ (∏ i, a ((finTwoArrowEquiv S').symm (s, t) i)) * wt1 L ((finTwoArrowEquiv S').symm (s, t)) = a s * (L * L) s t * a t
    simp [wt1, show L t s = L s t from congr($(h2.psd.1.eq) s t)]; /-> ⊢ a s * a t * (L s t * L s t) = a s * (L s t * L s t) * a t -/ ring

end
end Potts.B1
end

section -- B1.Unit
/-! A column is a product of three units, whose kernels are `1 +` a small positive form (owner: helper5). -/
namespace Potts.B1
noncomputable section
open Finset Numerics Circ
open Eng (Sig dKd)

theorem schur {S : Type} [Fintype S] {K : S → S → ℝ} (hK : IsKer K) {g : S → ℝ} (hg : ∀ x, 0 ≤ g x) (z v : S → ℝ)
    (H : ∀ x, 0 < z x ∧ g x * ∑ y, K x y * z y ≤ z x) : form K (g * v) (g * v) ≤ 1 * ∑ x, g x * v x ^ 2 := by
  choose u hu using fun x => (Ne.isUnit (H x).1.ne').dvd (a := g x * v x)
  --> u : S → ℝ;  hu : ∀ (x : S), g x * v x = z x * u x
  have h1 : ∑ x, ∑ y, z x * u x ^ 2 * (K x y * z y) ≤ ∑ x, g x * v x ^ 2 := sum_le_sum fun x _ => by
    --> x : S;  x✝ : x ∈ univ  ⊢ ∑ y, z x * u x ^ 2 * (K x y * z y) ≤ g x * v x ^ 2
    rw [← mul_sum, ← mul_le_mul_iff_right₀ (H x).1]
    --> ⊢ z x * (z x * u x ^ 2 * ∑ i, K x i * z i) ≤ z x * (g x * v x ^ 2)
    linear_combination mul_le_mul_of_nonneg_left (H x).2 (mul_nonneg (hg x) (sq_nonneg (v x))) -
      (∑ y, K x y * z y) * congr($(hu x) ^ 2)
  have h2 : ∑ x, ∑ y, 2 * ((g * v) x * K x y * (g * v) y) ≤
      ∑ x, ∑ y, (z x * u x ^ 2 * (K x y * z y) + z y * u y ^ 2 * (K y x * z x)) := by
    gcongr with x _ y
    --> x : S;  a✝¹ : x ∈ univ;  y : S;  a✝ : y ∈ univ
    --> ⊢ 2 * ((g * v) x * K x y * (g * v) y) ≤ z x * u x ^ 2 * (K x y * z y) + z y * u y ^ 2 * (K y x * z x)
    rw [Pi.mul_apply, Pi.mul_apply, hu, hu, hK.symm y x]
    --> ⊢ 2 * (z x * u x * K x y * (z y * u y)) ≤ z x * u x ^ 2 * (K x y * z y) + z y * u y ^ 2 * (K x y * z x)
    linarith [mul_nonneg (mul_nonneg (hK.1 x y) (mul_pos (H x).1 (H y).1).le) (sq_nonneg (u x - u y))]
  simp only [sum_add_distrib, ← mul_sum _ _ (2 : ℝ)] at h2
  --> h2 : 2 * ∑ i, ∑ i_1, (g * v) i * K i i_1 * (g * v) i_1 ≤ ∑ x, ∑ x_1, z x * u x ^ 2 * (K x x_1 * z x_1) + ∑ x, ∑ x_1, z x_1 * u x_1 ^ 2 * (K x_1 x * z x)
  grw [h1, sum_comm.trans_le h1] at h2
  --> h2 : 2 * ∑ i, ∑ i_1, (g * v) i * K i i_1 * (g * v) i_1 ≤ ∑ x, g x * v x ^ 2 + ∑ x, g x * v x ^ 2
  rw [form]; /-> ⊢ ∑ s, ∑ t, (g * v) s * K s t * (g * v) t ≤ 1 * ∑ x, g x * v x ^ 2 -/ linarith

variable {s i m e : ℕ} {p : Fin 3}

abbrev UK (s : ℕ) (p : Fin 3) : U s p → U s p → ℝ := tab (bb_K s p)
abbrev Units (s : ℕ) := ∀ p : Fin 3, U s p

/-- The type of a column. -/
def ty (f : Units s) : ℕ := bb_ix s (∑ u, (64 * (f u).1 + cod (f u).2 (f (u + 1)).2) * 65536 ^ u.1)

namespace Ok
variable (h : Ok s) (σ τ : Sig s)
include h

def units : Units s := fun p =>
  have k := h.un.part s h.lt p p.2 _ σ.1.2
  ⟨⟨_, k.1⟩, .trans ⟨fun i => ⟨_, (k.2 i i.2).1⟩, fun i l e => Fin.ext (((k.2 i i.2).2 l l.2).neg_resolve_left (Fin.mk.inj e))⟩ σ.2⟩

theorem clr_units (hi : i < bb_ar s p (bb_ty s p σ.1)) : clr (h.units σ p).2 i = clr σ.2 (bb_pos s p σ.1 i) :=
  (clr_fin _ ⟨i, hi⟩).trans (clr_fin σ.2 _).symm

theorem ty_eq {n p t x : ℕ} (g : Pm s) (f : Units s) (H : ∀ u : Fin 3, (if u.1 = p then t else bb_ty s u n) = (f u).1 ∧
    (if u.1 = p then x else bb_x s u n) = enc (g • (f u).2)) : bb_ix s (bb_ckey s n p t x) = ty f := by
  refine congrArg _ ((sum_range _).trans (sum_congr rfl fun u _ => ?_))
  --> u : Fin 3;  x✝ : u ∈ univ
  --> ⊢ (64 * (fun u => if u = p then t else bb_ty s u n) ↑u + tr_code (bb_ar s (↑u) ((fun u => if u = p then t else bb_ty s u n) ↑u)) (bb_ar s ((↑u + 1) % 3) ((fun u => if u = p then t else bb_ty s u n) ((↑u + 1) % 3))) ((fun u => if u = p then x else bb_x s u n) ↑u) ((fun u => if u = p then x else bb_x s u n) ((↑u + 1) % 3))) * 65536 ^ ↑u = (64 * ↑(f u).fst + cod (f u).snd (f (u + 1)).snd) * 65536 ^ ↑u
  simp only [show (u.1 + 1) % 3 = (u + 1).1 from rfl, H, ← h.cod_smul (f u).2 g]
  --> ⊢ (64 * ↑(f u).fst + tr_code (bb_ar s ↑u ↑(f u).fst) (bb_ar s ↑(u + 1) ↑(f (u + 1)).fst) (enc (g • (f u).snd)) (enc (g • (f (u + 1)).snd))) * 65536 ^ ↑u = (64 * ↑(f u).fst + cod (g • (f u).snd) (g • (f (u + 1)).snd)) * 65536 ^ ↑u
  rfl

theorem exists_std : ∃ g : Pm s, ∀ f, Fix (cd_r s σ.1) f → ∀ p : Fin 3, bb_x s p σ.1 = enc ((f * g) • (h.units σ p).2) := by
  obtain ⟨g, hg, -⟩ := exists_normal (b := 0) (by have := h.q_mem; have := h.r_lt (h.lt_nN σ.1); omega) σ.2 Fin.elim0
  --> g : Equiv.Perm (Fin (cd_q s));  hg : ∀ (i : Fin (cd_r s ↑σ.fst)), ↑(g (σ.snd i)) = ↑i
  refine ⟨g, fun f hf p => num_congr fun i hi => .symm ((h.clr_units ((f * g) • σ) hi).trans ?_)⟩
  --> f : Equiv.Perm (Fin (cd_q s));  hf : Fix (cd_r s ↑σ.fst) f;  p : Fin 3;  i : ℕ
  --> hi : i < bb_ar s (↑p) (bb_ty s ↑p ↑σ.fst)
  --> ⊢ clr ((f * g) • σ).snd (bb_pos s (↑p) (↑((f * g) • σ).fst) i) = bb_pos s (↑p) (↑σ.fst) i
  change clr ((f * g) • σ.2) _ = _
  --> ⊢ clr ((f * g) • σ.snd) (bb_pos s (↑p) (↑((f * g) • σ).fst) i) = bb_pos s (↑p) (↑σ.fst) i
  rw [mul_smul, hf.smul fun i => (hg i).trans_lt i.2]
  --> ⊢ clr (g • σ.snd) (bb_pos s (↑p) (↑((f * g) • σ).fst) i) = bb_pos s (↑p) (↑σ.fst) i
  exact (dif_pos ((h.un.part s h.lt p p.2 _ σ.1.2).2 i hi).1).trans (hg _)

theorem ty_units : ty (h.units σ) = σ.1 :=
  let ⟨_, hg⟩ := h.exists_std σ
  (h.ty_eq _ _ fun u => ⟨if_neg u.2.ne, (if_neg u.2.ne).trans (hg 1 (fun _ => rfl) u)⟩).symm.trans (h.un.ix s h.lt _ σ.1.2)

theorem units_bij : h.units.Bijective := by
  refine (Fintype.bijective_iff_injective_and_card _).2 ⟨fun ⟨⟨t, ht⟩, c⟩ τ e => ?_, ?_⟩
  --> x✝ τ : Sig s;  t : ℕ;  ht : t < cd_nT s;  c : Fin (cd_r s ↑⟨t, ht⟩) ↪ Fin (cd_q s)
  --> e : h.units ⟨⟨t, ht⟩, c⟩ = h.units τ  ⊢ ⟨⟨t, ht⟩, c⟩ = τ
  · obtain rfl : t = τ.1 := by simpa only [h.ty_units] using congrArg ty e
    --> ⊢ ⟨⟨↑τ.fst, ht⟩, c⟩ = τ
    refine congrArg (Sigma.mk τ.1) (clr_ext fun l hl => ?_)
    --> l : ℕ;  hl : l < cd_r s ↑⟨↑τ.fst, ht⟩  ⊢ clr c l = clr τ.snd l
    obtain ⟨u, hu, k⟩ := exists_ne_zero_of_sum_ne_zero ((h.un.used s h.lt _ ht).2 l hl)
    --> u : ℕ;  hu : u ∈ range 3
    --> k : (∑ i ∈ range (bb_ar s u (bb_ty s u ↑τ.fst)), if bb_pos s u (↑τ.fst) i = l then 1 else 0) ≠ 0
    obtain ⟨i, hi, k⟩ := exists_ne_zero_of_sum_ne_zero k
    --> i : ℕ;  hi : i ∈ range (bb_ar s u (bb_ty s u ↑τ.fst))
    --> k : (if bb_pos s u (↑τ.fst) i = l then 1 else 0) ≠ 0
    obtain rfl := (ite_ne_right_iff.1 k).1
    --> hl : bb_pos s u (↑τ.fst) i < cd_r s ↑⟨↑τ.fst, ht⟩
    --> k✝ : (∑ i_1 ∈ range (bb_ar s u (bb_ty s u ↑τ.fst)), if bb_pos s u (↑τ.fst) i_1 = bb_pos s u (↑τ.fst) i then 1 else 0) ≠ 0
    --> k : (if bb_pos s u (↑τ.fst) i = bb_pos s u (↑τ.fst) i then 1 else 0) ≠ 0
    --> ⊢ clr c (bb_pos s u (↑τ.fst) i) = clr τ.snd (bb_pos s u (↑τ.fst) i)
    rw [mem_range] at hu hi
    --> hu : u < 3;  hi : i < bb_ar s u (bb_ty s u ↑τ.fst)
    exact (h.clr_units ⟨τ.1, c⟩ (p := ⟨u, hu⟩) hi).symm.trans (congr(clr ($e ⟨u, hu⟩).2 i).trans (h.clr_units τ hi))
  --> ⊢ Fintype.card (Sig s) = Fintype.card (Units s)
  · have c := h.un.card s h.lt
    --> c : ∑ h ∈ range (cd_nT s), ∏ i ∈ range (cd_r s h), (cd_q s - i) = ∏ p ∈ range 3, ∑ t ∈ range (bb_n s p), ∏ i ∈ range (bb_ar s p t), (cd_q s - i)
    simp only [← Nat.descFactorial_eq_prod_range] at c
    --> c : ∑ x ∈ range (cd_nT s), (cd_q s).descFactorial (cd_r s x) = ∏ x ∈ range 3, ∑ x_1 ∈ range (bb_n s x), (cd_q s).descFactorial (bb_ar s x x_1)
    simpa only [sum_range, prod_range, Fintype.card_pi, Fintype.card_sigma, Fintype.card_embedding_eq, Fintype.card_fin] using c

theorem ty_spec (f : Units s) : ty f < cd_nT s ∧ ∀ p : Fin 3, bb_ty s p (ty f) = (f p).1 := by
  obtain ⟨σ, rfl⟩ := h.units_bij.2 f
  --> σ : Sig s
  --> ⊢ ty (h.units σ) < cd_nT s ∧ ∀ (p : Fin 3), bb_ty s (↑p) (ty (h.units σ)) = ↑(h.units σ p).fst
  exact h.ty_units σ ▸ ⟨σ.1.2, fun _ => rfl⟩

theorem exists_cls (f : Units s) (p : Fin 3) : ∃ κ, Cls (cd_r s (ty f)) κ ∧
    ∀ x, bb_Kx s p (ty f) (κ x) = UK s p (f p) x ∧ bb_nb s p (ty f) (κ x) = ty (Function.update f p x) := by
  obtain ⟨σ, rfl⟩ := h.units_bij.2 f
  --> σ : Sig s
  --> ⊢ ∃ κ, Cls (cd_r s (ty (h.units σ))) κ ∧ ∀ (x : U s ↑p), bb_Kx s (↑p) (ty (h.units σ)) (κ x) = UK s p (h.units σ p) x ∧ bb_nb s (↑p) (ty (h.units σ)) (κ x) = ty (Function.update (h.units σ) p x)
  obtain ⟨g, hg⟩ := h.exists_std σ
  --> g : Pm s
  --> hg : ∀ (f : Equiv.Perm (Fin (cd_q s))), Fix (cd_r s ↑σ.fst) f → ∀ (p : Fin 3), bb_x s ↑p ↑σ.fst = enc ((f * g) • (h.units σ p).snd)
  have hm := (h.un.used s h.lt _ σ.1.2).1
  --> hm : cd_r s ↑σ.fst < bb_R s
  rw [h.ty_units]
  --> ⊢ ∃ κ, Cls (cd_r s ↑σ.fst) κ ∧ ∀ (x : U s ↑p), bb_Kx s (↑p) (↑σ.fst) (κ x) = UK s p (h.units σ p) x ∧ bb_nb s (↑p) (↑σ.fst) (κ x) = …
  refine ⟨_, h.cls p.2 hm g, fun x => ?_⟩
  --> x : U s ↑p
  --> ⊢ bb_Kx s (↑p) (↑σ.fst) (orb (cd_r s ↑σ.fst) (g • x)) = UK s p (h.units σ p) x ∧ bb_nb s (↑p) (↑σ.fst) (orb (cd_r s ↑σ.fst) (g • x)) = …
  have k := h.orb_spec p.2 hm (g • x)
  --> k : orb (cd_r s ↑σ.fst) (g • x) < bb_N s (↑p) (cd_r s ↑σ.fst) ∧ bb_ct s (↑p) (cd_r s ↑σ.fst) (orb (cd_r s ↑σ.fst) (g • x)) = ↑(g • x).fst ∧ bb_cc s (↑p) (cd_r s ↑σ.fst) (orb (cd_r s ↑σ.fst) (g • x)) = okey (cd_r s ↑σ.fst) (g • x).snd
  obtain ⟨f, hf, e⟩ := h.exists_rep (g • x).2 (hm.trans (h.un.size s h.lt p p.2).1) (h.ar_lt p.2 x.1.2)
  --> f : Pm s;  hf : Fix (cd_r s ↑σ.fst) f
  --> e : bb_rep (cd_r s ↑σ.fst) (bb_ar s ↑p ↑(g • x).fst) (okey (cd_r s ↑σ.fst) (g • x).snd) = enc (f • (g • x).snd)
  simp only [bb_Kx, bb_nb, bb_cx, bb_ca, k, e, σ.1.2, and_self, if_true, hg f hf]
  --> ⊢ bb_K s (↑p) (bb_ty s ↑p ↑σ.fst) (↑(g • x).fst) (tr_code (bb_ar s (↑p) (bb_ty s ↑p ↑σ.fst)) (bb_ar s ↑p ↑(g • x).fst) (enc ((f * g) • (h.units σ p).snd)) (enc (f • (g • x).snd))) = UK s p (h.units σ p) x ∧ bb_ix s (bb_ckey s (↑σ.fst) (↑p) (↑(g • x).fst) (enc (f • (g • x).snd))) = …
  refine ⟨congrArg (bb_K s p _ _) (h.cod_smul _ (f * g) x.2), h.ty_eq (f * g) _ fun u => ?_⟩
  --> u : Fin 3
  --> ⊢ (if ↑u = ↑p then ↑(g • x).fst else bb_ty s ↑u ↑σ.fst) = ↑(Function.update (h.units σ) p x u).fst ∧ (if ↑u = ↑p then enc (f • (g • x).snd) else bb_x s ↑u ↑σ.fst) = enc ((f * g) • (Function.update (h.units σ) p x u).snd)
  split_ifs with e
  --> e : ↑u = ↑p  ⊢ ↑(g • x).fst = … ∧ enc (f • (g • x).snd) = …
  · obtain rfl := Fin.ext e
    --> x : U s ↑u
    --> k : orb (cd_r s ↑σ.fst) (g • x) < bb_N s (↑u) (cd_r s ↑σ.fst) ∧ bb_ct s (↑u) (cd_r s ↑σ.fst) (orb (cd_r s ↑σ.fst) (g • x)) = ↑(g • x).fst ∧ bb_cc s (↑u) (cd_r s ↑σ.fst) (orb (cd_r s ↑σ.fst) (g • x)) = okey (cd_r s ↑σ.fst) (g • x).snd
    --> e✝ : bb_rep (cd_r s ↑σ.fst) (bb_ar s ↑u ↑(g • x).fst) (okey (cd_r s ↑σ.fst) (g • x).snd) = enc (f • (g • x).snd)
    --> e : ↑u = ↑u
    --> ⊢ ↑(g • x).fst = ↑(Function.update (h.units σ) u x u).fst ∧ enc (f • (g • x).snd) = enc ((f * g) • (Function.update (h.units σ) u x u).snd)
    rw [Function.update_self]; /-> ⊢ ↑(g • x).fst = ↑x.fst ∧ enc (f • (g • x).snd) = enc ((f * g) • x.snd) -/ exact ⟨rfl, rfl⟩
  --> e : ¬↑u = ↑p  ⊢ bb_ty s ↑u ↑σ.fst = … ∧ bb_x s ↑u ↑σ.fst = …
  · rw [Function.update_of_ne (Fin.ne_of_val_ne e)]; /-> ⊢ bb_ty s ↑u ↑σ.fst = ↑(h.units σ u).fst ∧ bb_x s ↑u ↑σ.fst = enc ((f * g) • (h.units σ u).snd) -/ exact ⟨rfl, hg f hf u⟩

theorem K0_units (p : Fin 3) : tab (bb_K0 s p) (h.units σ p) (h.units τ p) =
    if ci_k s = 0 then if p.1 = 0 then KS s σ τ else 1 else layK s p σ τ := by
  rw [tab, cod, code_enc h.q32, code_congr (c' := fun i => clr σ.2 (bb_pos s p σ.1 i)) (d' := fun i => clr τ.2 (bb_pos s p τ.1 i))
    fun i hi l hl => by rw [h.clr_units σ hi, h.clr_units τ hl]]
  --> ⊢ bb_K0 s (↑p) (↑(h.units σ p).fst) (↑(h.units τ p).fst) (code (bb_ar s ↑p ↑(h.units σ p).fst) (bb_ar s ↑p ↑(h.units τ p).fst) (fun i => clr σ.snd (bb_pos s (↑p) (↑σ.fst) i)) fun i => clr τ.snd (bb_pos s (↑p) (↑τ.fst) i)) = …
  change bb_K0 s p (bb_ty ..) (bb_ty ..) (code (bb_ar s p (bb_ty ..)) (bb_ar s p (bb_ty ..)) ..) = _
  --> ⊢ bb_K0 s (↑p) (bb_ty s ↑p ↑σ.fst) (bb_ty s ↑p ↑τ.fst) (code (bb_ar s (↑p) (bb_ty s ↑p ↑σ.fst)) (bb_ar s (↑p) (bb_ty s ↑p ↑τ.fst)) … …) = …
  refine ite_congr rfl (fun k => ite_congr rfl (fun l => prod_congr rfl fun u hu => ?_) fun _ => rfl) fun k => ?_
  --> k : ci_k s = 0;  l : ↑p = 0;  u : ℕ;  hu : u ∈ range 3
  --> ⊢ ci_K s u (ci_ty s (bb_ty s ↑p ↑σ.fst) u) (ci_ty s (bb_ty s ↑p ↑τ.fst) u) (bb_sub s u (bb_ty s ↑p ↑σ.fst) (bb_ty s ↑p ↑τ.fst) …) = layK s u σ τ
  · have := h.ar_lt p.2 (h.units σ p).1.2
    --> this : bb_ar s ↑p ↑(h.units σ p).fst < 4
    change bb_ar s p (bb_ty ..) < 4 at this
    simp only [bb_ty, bb_ar, bb_pos, k, l, if_true, mem_range] at this hu ⊢
    --> this : cd_r s ↑σ.fst < 4;  hu : u < 3
    --> ⊢ ci_K s u (ci_ty s (↑σ.fst) u) (ci_ty s (↑τ.fst) u) (bb_sub s u (↑σ.fst) (↑τ.fst) (code (cd_r s ↑σ.fst) (cd_r s ↑τ.fst) (fun i => clr σ.snd i) fun i => clr τ.snd i)) = layK s u σ τ
    refine congrArg _ (num_congr fun l hl => sum_congr rfl fun i hi => if_congr ?_ rfl rfl)
    --> l : ℕ;  hl : l < ci_a s (↑τ.fst) u;  i : ℕ;  hi : i ∈ range (ci_a s (↑σ.fst) u)
    --> ⊢ tr_dig … (ci_pos s (↑τ.fst) u (l + 1) - 1) = ci_pos s (↑σ.fst) u (i + 1) ↔ lay σ u i = lay τ u l
    have k := h.pos_lt σ hu (mem_range.1 hi)
    --> k : 0 < ci_pos s (↑σ.fst) u (i + 1) ∧ ci_pos s (↑σ.fst) u (i + 1) - 1 < cd_r s ↑σ.fst
    rw [← Nat.sub_add_cancel k.1]
    --> ⊢ … = ci_pos s (↑σ.fst) u (i + 1) - Nat.succ 0 + Nat.succ 0 ↔ lay σ u i = lay τ u l
    exact ((code_spec (by omega) (fun _ hi _ hl => (clr_inj σ.2 hi hl).1) ..).2 _ (h.pos_lt τ hu hl).2).2 _ k.2
  --> k : ¬ci_k s = 0  ⊢ ci_K s (↑p) (bb_ty s ↑p ↑σ.fst) (bb_ty s ↑p ↑τ.fst) … = layK s (↑p) σ τ
  · simp only [bb_ty, bb_ar, bb_pos, if_neg k]; /-> ⊢ ci_K s (↑p) (ci_ty s ↑σ.fst ↑p) (ci_ty s ↑τ.fst ↑p) (code (tr_ar (ci_unit s ↑p) (ci_ty s ↑σ.fst ↑p)) (tr_ar (ci_unit s ↑p) (ci_ty s ↑τ.fst ↑p)) (fun i => clr σ.snd (ci_pos s (↑σ.fst) (↑p) (i + 1) - 1)) fun i => clr τ.snd (ci_pos s (↑τ.fst) (↑p) (i + 1) - 1)) = layK s (↑p) σ τ -/ rfl

theorem j_pos (x : U s p) : 0 < bb_j s p x.1 :=
  have k := h.un.pos s h.lt p p.2
  div_pos k.1 (k.2 _ x.1.2).2

theorem pi_pos (x : U s p) : 0 < bb_pi s p x.1 :=
  have k := h.un.pos s h.lt p p.2
  div_pos ((k.2 _ x.1.2).elim mul_pos) (pow_pos k.1 2)

theorem dKd_eq : dKd (KS s) σ τ = bb_D s σ.1 * (∏ p, UK s p (h.units σ p) (h.units τ p)) * bb_D s τ.1 := by
  have k (σ : Sig s) : cd_d s σ.1 = bb_D s σ.1 * ∏ p : Fin 3, bb_j s p (h.units σ p).1 := by
    rw [bb_D, prod_range]
    --> ⊢ cd_d s ↑σ.fst = (cd_d s ↑σ.fst / ∏ i, bb_j s (↑i) (bb_ty s ↑i ↑σ.fst)) * ∏ p, bb_j s ↑p ↑(h.units σ p).fst
    exact (div_mul_cancel₀ _ (prod_pos fun p _ => h.j_pos (h.units σ p)).ne').symm
  have : KS s σ τ = ∏ p : Fin 3, tab (bb_K0 s p) (h.units σ p) (h.units τ p) := by
    simp [h.K0_units, KS, prod_range]
  simp only [dKd, k, this, tab, bb_K, prod_mul_distrib]
  ring

theorem R_pos : 0 < bb_R s := Nat.zero_lt_of_lt (h.un.size s h.lt 0 three_pos).2.2.1

theorem sum_pi (p : Fin 3) : ∑ x : U s p, bb_pi s p x.1 = 1 := by
  have k := Real.sqrt_pos.1 (h.un.pos s h.lt p p.2).1
  --> k : 0 < ∑ l ∈ range (bb_N s (↑p) 0), ↑(bb_cm s (↑p) 0 l) * (bb_u s (↑p) (bb_ct s (↑p) 0 l) * bb_J s (↑p) (bb_ct s (↑p) 0 l))
  have c := h.cls_orb p.2 h.R_pos
  --> c : Cls 0 (orb 0)
  simp only [bb_pi, ← sum_div, bb_z, Real.sq_sqrt k.le, div_eq_one_iff_eq k.ne']
  --> ⊢ ∑ i, bb_u s ↑p ↑i.fst * bb_J s ↑p ↑i.fst = ∑ l ∈ range (bb_N s (↑p) 0), ↑(bb_cm s (↑p) 0 l) * (bb_u s (↑p) (bb_ct s (↑p) 0 l) * bb_J s (↑p) (bb_ct s (↑p) 0 l))
  simp only [c.sum, c.ty]

theorem UK_pi (x : U s p) : ∑ y, UK s p x y * bb_pi s p y.1 = 1 := by
  obtain ⟨hz, k⟩ := h.un.pos s h.lt p p.2
  --> hz : 0 < bb_z s ↑p;  k : ∀ t < bb_n s ↑p, 0 < bb_u s (↑p) t ∧ 0 < bb_J s (↑p) t
  have c := h.cls_orb p.2 h.R_pos
  --> c : Cls 0 (orb 0)
  have e := c.red (bb_K0 s p) (fun l => bb_u s p (bb_ct s p 0 l)) x
  --> e : ∑ l ∈ range (bb_N s (↑p) 0), red s (↑p) 0 (bb_K0 s ↑p) (orb 0 x) l * bb_u s (↑p) (bb_ct s (↑p) 0 l) = ∑ y, tab (bb_K0 s ↑p) x y * bb_u s (↑p) (bb_ct s (↑p) 0 (orb 0 y))
  rw [orb, show okey 0 x.2 = 0 by simpa using h.okey_lt (m := 0) x.2] at e
  --> e : ∑ l ∈ range (bb_N s (↑p) 0), red s (↑p) 0 (bb_K0 s ↑p) (bb_cls s (↑p) 0 (↑x.fst) 0) l * bb_u s (↑p) (bb_ct s (↑p) 0 l) = …
  replace e : bb_J s p x.1 = _ := (if_pos x.1.2).trans e
  --> e : bb_J s ↑p ↑x.fst = ∑ y, tab (bb_K0 s ↑p) x y * bb_u s (↑p) (bb_ct s (↑p) 0 (orb 0 y))
  rw [← div_self (k _ x.1.2).2.ne']
  --> ⊢ ∑ y, UK s p x y * bb_pi s ↑p ↑y.fst = bb_J s ↑p ↑x.fst / bb_J s ↑p ↑x.fst
  nth_rw 1 [e, sum_div]
  --> ⊢ ∑ y, UK s p x y * bb_pi s ↑p ↑y.fst = ∑ i, tab (bb_K0 s ↑p) x i * bb_u s (↑p) (bb_ct s (↑p) 0 (orb 0 i)) / bb_J s ↑p ↑x.fst
  refine sum_congr rfl fun y _ => ?_
  --> y : U s ↑p;  x✝ : y ∈ univ
  --> ⊢ UK s p x y * bb_pi s ↑p ↑y.fst = tab (bb_K0 s ↑p) x y * bb_u s (↑p) (bb_ct s (↑p) 0 (orb 0 y)) / bb_J s ↑p ↑x.fst
  have := (k _ y.1.2).2
  --> this : 0 < bb_J s ↑p ↑y.fst
  simp only [tab, bb_K, bb_j, bb_pi, c.ty]
  --> ⊢ bb_z s ↑p / bb_J s ↑p ↑x.fst * bb_K0 s (↑p) (↑x.fst) (↑y.fst) (cod x.snd y.snd) * (bb_z s ↑p / bb_J s ↑p ↑y.fst) * (bb_u s ↑p ↑y.fst * bb_J s ↑p ↑y.fst / bb_z s ↑p ^ 2) = bb_K0 s (↑p) (↑x.fst) (↑y.fst) (cod x.snd y.snd) * bb_u s ↑p ↑y.fst / bb_J s ↑p ↑x.fst
  field_simp

theorem isKer_UK (p : Fin 3) : IsKer (UK s p) := by
  refine IsKer.conj (K := tab (bb_K0 s p)) ?_ fun x => (h.j_pos x).le
  --> ⊢ IsKer (tab (bb_K0 s ↑p))
  choose f _ using fun p => nonempty_of_sum_ne_zero (ne_zero_of_eq_one (h.sum_pi p))
  --> f : (p : Fin 3) → U s ↑p;  x✝ : ∀ (p : Fin 3), f p ∈ univ
  choose g hg using fun x => (h.units_bij.2 (Function.update f p x)).imp fun _ e => (congrFun e p).trans (Function.update_self ..)
  --> g : U s ↑p → Sig s;  hg : ∀ (x : U s ↑p), h.units (g x) p = x
  suffices k : IsKer fun σ τ => tab (bb_K0 s p) (h.units σ p) (h.units τ p) by simpa only [hg] using k.comp g
  simp only [h.K0_units, h.layK_eq _ _ _ p.2]
  --> ⊢ IsKer fun σ τ => if ci_k s = 0 then if ↑p = 0 then KS s σ τ else 1 else uKW (ci_unit s ↑p) (ci_beta s ↑p) (⋯.part σ ↑p ⋯) (⋯.part τ ↑p ⋯)
  split_ifs
  --> h✝¹ : ci_k s = 0;  h✝ : ↑p = 0  ⊢ IsKer fun σ τ => KS s σ τ
  exacts [h.isKer_KS, .one, (isKer_uKW h.tr (h.unit p).1 s p).comp _]

theorem UK_sub (p : Fin 3) : PSD (UK s p - 1) ∧ form (UK s p - 1) (bb_pi s p ·.1) (bb_pi s p ·.1) = 0 := by
  have e (x) : ∑ y, (UK s p x y - 1) * bb_pi s p y.1 = 0 := by simp [sub_mul, h.UK_pi, h.sum_pi]
  have k := (h.isKer_UK p).psd.conjTranspose_mul_mul_same (1 - .of fun x _ : U s p => bb_pi s p x.1)
  --> k : ((1 - Matrix.of fun x x_1 => bb_pi s ↑p ↑x.fst).conjTranspose * Matrix.of (UK s p) * (1 - Matrix.of fun x x_1 => bb_pi s ↑p ↑x.fst)).PosSemidef
  rw [Matrix.mul_assoc, show Matrix.of (UK s p) * _ = .of (UK s p - 1) by ext; simp [mul_sub, Matrix.mul_apply, h.UK_pi, Matrix.one_apply]] at k
  --> k : ((1 - Matrix.of fun x x_1 => bb_pi s ↑p ↑x.fst).conjTranspose * Matrix.of (UK s p - 1)).PosSemidef
  refine ⟨(congrArg Matrix.PosSemidef (Matrix.ext fun x y => ?_)).mp k, by simp [form, mul_assoc, ← mul_sum, e]⟩
  --> x y : U s ↑p
  --> ⊢ ((1 - Matrix.of fun x x_1 => bb_pi s ↑p ↑x.fst).conjTranspose * Matrix.of (UK s p - 1)) x y = Matrix.of (UK s p - 1) x y
  simp [mul_sub (_ - 1 : ℝ), Matrix.mul_apply, (h.isKer_UK p).symm _ y, mul_comm _ (_ - 1 : ℝ), e, Matrix.one_apply]

theorem nrm_gap {G : ℕ → ℝ} (hG : ∀ t, 0 < G t) (H : let m := bb_A s p; ∀ z : ℕ → ℝ,
    0 ≤ ∑ i ∈ range (bb_N s p m), ∑ l ∈ range (bb_N s p m), z i * (bb_cm s p m i * ((if i = l then 1 / G (bb_ct s p m i) else 0) +
      bb_cm s p m l - bb_j s p (bb_ct s p m i) * (red s p m (bb_K0 s p) i l * bb_j s p (bb_ct s p m l)))) * z l) :
    Nrm 1 (UK s p - 1) (G ·.1) 1 := by
  refine ⟨(h.UK_sub p).1, fun _ => (hG _).le, zero_le_one, nofun, fun _ v => sub_nonneg.1 ?_, nofun⟩
  --> x✝ : 1 = 1;  v : U s ↑p → ℝ
  --> ⊢ 0 ≤ 1 * ∑ s_1, G ↑s_1.fst * v s_1 ^ 2 - form (UK s p - 1) ((fun x => G ↑x.fst) * v) ((fun x => G ↑x.fst) * v)
  refine (h.nonneg_of_orb p.2 ((Matrix.isHermitian_diagonal (1 / G ·.1)).sub (h.UK_sub p).1.1)
    (fun _ _ _ => by simp [Matrix.diagonal, h.tab_smul]; rfl) (fun z => (H z).trans_eq ?_) fun x => G x.1 * v x).trans_eq ?_
  --> z : ℕ → ℝ  ⊢ (long)
  · have c := h.cls_orb p.2 (h.un.size s h.lt p p.2).2.2.1
    --> c : Cls (bb_A s ↑p) (orb (bb_A s ↑p))  ⊢ (long)
    simp only [mul_assoc, ← mul_sum]
    simp only [mul_left_comm (z _), c.sum]
    refine sum_congr rfl fun x _ => congrArg _ ?_
    --> x : U s ↑p;  x✝ : x ∈ univ  ⊢ (long)
    simp [sub_mul, add_mul, sum_add_distrib, mul_assoc, ← mul_sum, c.sum, c.red, c.lt, c.ty, Matrix.mulVec, dotProduct,
      Matrix.diagonal, tab, bb_K]
    --> ⊢ (G ↑x.fst)⁻¹ * z (orb (bb_A s ↑p) x) + ∑ x, z (orb (bb_A s ↑p) x) - bb_j s ↑p ↑x.fst * ∑ y, bb_K0 s (↑p) (↑x.fst) (↑y.fst) (cod x.snd y.snd) * (bb_j s ↑p ↑y.fst * z (orb (bb_A s ↑p) y)) = (G ↑x.fst)⁻¹ * z (orb (bb_A s ↑p) x) - (bb_j s ↑p ↑x.fst * ∑ i, bb_K0 s (↑p) (↑x.fst) (↑i.fst) (cod x.snd i.snd) * (bb_j s ↑p ↑i.fst * z (orb (bb_A s ↑p) i)) - ∑ x, z (orb (bb_A s ↑p) x))
    ring
  --> ⊢ ((fun x => G ↑x.fst * v x) ⬝ᵥ ((Matrix.diagonal fun x => 1 / G ↑x.fst) - Matrix.of (UK s p - 1)).mulVec fun x => G ↑x.fst * v x) = …
  · simp only [form, Matrix.sub_mulVec, dotProduct_sub]
    --> ⊢ (((fun x => G ↑x.fst * v x) ⬝ᵥ ….mulVec fun x => G ↑x.fst * v x) - (fun x => G ↑x.fst * v x) ⬝ᵥ (Matrix.of (UK s p - 1)).mulVec fun x => G ↑x.fst * v x) = 1 * ∑ s_1, G ↑s_1.fst * v s_1 ^ 2 - ∑ s_1, ∑ t, ((fun x => G ↑x.fst) * v) s_1 * (UK s p - 1) s_1 t * ((fun x => G ↑x.fst) * v) t
    simp only [dotProduct, Matrix.mulVec_diagonal, one_div, inv_mul_cancel_left₀ (hG _).ne']
    --> ⊢ ∑ x, G ↑x.fst * v x * v x - ∑ x, G ↑x.fst * v x * (Matrix.of (UK s p - 1)).mulVec (fun x => G ↑x.fst * v x) x = …
    simp only [Matrix.mulVec, dotProduct, mul_sum, mul_assoc, sq, one_mul, Pi.mul_apply, Matrix.of_apply]

theorem KT_le {κ : U s p → ℕ} (c : Cls m κ) (hm : m < bb_R s) (he : e < 2) (z : ℕ → ℕ) (x : U s p) :
    16384 * ∑ y, UK s p x y ^ (e + 1) * z (κ y) ≤
      (∑ l ∈ range (bb_N s p m), bb_KT (bb_base 1 s p m e + κ x * bb_N s p m + l) * z l : ℕ) := by
  refine le_trans ?_ ((c.red (bb_KN s p e · · ·) (z ·) x).symm.trans_le (Nat.cast_sum (R := ℝ) .. ▸ sum_le_sum fun l hl => ?_))
  --> ⊢ … ≤ ∑ y, tab (fun x1 x2 x3 => ↑(bb_KN s (↑p) e x1 x2 x3)) x y * ↑(z (κ y))
  · simp only [mul_sum, ← mul_assoc]
    --> ⊢ ∑ x_1, 16384 * UK s p x x_1 ^ (e + 1) * ↑(z (κ x_1)) ≤ …
    gcongr with y
    --> y : U s ↑p;  a✝ : y ∈ univ
    --> ⊢ 16384 * UK s p x y ^ (e + 1) ≤ tab (fun x1 x2 x3 => ↑(bb_KN s (↑p) e x1 x2 x3)) x y
    refine h.un.KN s h.lt p p.2 e he _ x.1.2 _ y.1.2 _ ((code_enc h.q32 ..).trans_lt ?_)
    --> ⊢ code (bb_ar s ↑p ↑x.fst) (bb_ar s ↑p ↑y.fst) (clr x.snd) (clr y.snd) < 4 ^ bb_ar s ↑p ↑y.fst
    exact (code_spec (Nat.le_of_lt_succ (h.ar_lt p.2 x.1.2)) (fun _ hi _ hl => (clr_inj _ hi hl).1) ..).1
  --> l : ℕ;  hl : l ∈ range (bb_N s (↑p) m)
  --> ⊢ red s (↑p) m (fun x1 x2 x3 => ↑(bb_KN s (↑p) e x1 x2 x3)) (κ x) l * ↑(z l) ≤ ↑(… * z l)
  · rw [h.un.KT s h.lt p p.2 e he m hm _ (c.lt x) l (mem_range.1 hl), bb_redN]
    push_cast; rfl

end Ok
end
end Potts.B1
end

section -- B1.Chain
/-! Sweeping through a chain of columns, one unit at a time; rings and boundary states (owner: helper5). -/
namespace Potts.B1
noncomputable section
open Finset

variable {A B C F X Y Ω I : Type} [Fintype A] [Fintype B] [Fintype C] [Fintype F] [Fintype X] [Fintype Y]
  [Fintype Ω] [Fintype I] {θ R : ℝ} {e n : ℕ}

/-- One more column in front of any system whose first column has kernel `L`. -/
def Fwd (K L V : X → X → ℝ) (α α' ρ : X → ℝ) (θ : ℝ) : Prop :=
  ∀ (F : Type) [Fintype F] (KF : F → F → ℝ) (g : X → F → ℝ), (∀ x, Nrm 1 KF (g x) (ρ x)) →
    Nrm 1 (kron L KF - 1) (fun y => α' y.1 * g y.1 y.2) θ →
    Nrm 1 (kron K (kron L KF) - 1) (fun y => α y.1 * (V y.1 y.2.1 * g y.2.1 y.2.2)) θ

section Row
variable (KA : A → A → ℝ) (KB : B → B → ℝ) (KC : C → C → ℝ)

structure Step (V : A → A → ℝ) (α ρ α' ρ' : A → B → C → ℝ) (θ : ℝ) : Prop where
  psd : PSD (KA - 1)
  pos : ∀ a b c x, 0 ≤ α a b c ∧ 0 ≤ V a x
  rev : ∀ a b c, Nrm 1 KA (fun x => V a x * ρ' x b c) (ρ a b c)
  exc : ∃ (π : A → ℝ) (G : A × B × C × A → ℝ), form (KA - 1) π π = 0 ∧ (∀ y, 0 ≤ G y) ∧
    Nrm 1 (kron (KA - 1) (kron KB (kron KC KA))) (fun y => G y * ρ' y.2.2.2 y.2.1 y.2.2.1) θ ∧
    ∀ b c x t (y : A → ℝ), ∑ a, y a * π a = 0 →
      ∑ a, α a b c * V a x * (t + y a) ^ 2 ≤ α' x b c * t ^ 2 + ∑ a, G (a, b, c, x) * y a ^ 2

def Good (KF : F → F → ℝ) (g : A → B → C → F → ℝ) (α ρ : A → B → C → ℝ) (θ : ℝ) : Prop :=
  (∀ a b c, Nrm 1 KF (g a b c) (ρ a b c)) ∧
    Nrm 1 (kron KA (kron KB (kron KC KF)) - 1) (fun y => α y.1 y.2.1 y.2.2.1 * g y.1 y.2.1 y.2.2.1 y.2.2.2) θ

variable {KA KB KC} {LA VA : A → A → ℝ} {LB VB : B → B → ℝ} {LC VC : C → C → ℝ}
  (hA : Below LA KA) (hB : Below LB KB) (hC : Below LC KC)

include hA hB hC in
theorem Step.good {α ρ α' ρ' g} {KF : F → F → ℝ} (h : Step KA KB KC VA α ρ α' ρ' θ)
    (H : Good LB LC LA KF g (fun b c a => α' a b c) (fun b c a => ρ' a b c) θ) :
    Good KA LB LC (kron LA KF) (fun a b c y => VA a y.1 * g b c y.1 y.2) α ρ θ := by
  have r (a b c) := ((h.rev a b c).below hA).fubini fun x => (H.1 b c x).smul (h.pos a b c x).2
  --> r : ∀ (a : A) (b : B) (c : C), Nrm 1 (kron LA KF) (fun x => VA a x.1 * g b c x.1 x.2) (ρ a b c)
  obtain ⟨π, G, h1, h2, h3, h4⟩ := h.exc
  --> π : A → ℝ;  G : A × B × C × A → ℝ;  h1 : form (KA - 1) π π = 0;  h2 : ∀ (y : A × B × C × A), 0 ≤ G y
  --> h3 : Nrm 1 (kron (KA - 1) (kron KB (kron KC KA))) (fun y => G y * ρ' y.2.2.2 y.2.1 y.2.2.1) θ
  --> h4 : ∀ (b : B) (c : C) (x : A) (t : ℝ) (y : A → ℝ), ∑ a, y a * π a = 0 → ∑ a, α a b c * VA a x * (t + y a) ^ 2 ≤ α' x b c * t ^ 2 + ∑ a, G (a, b, c, x) * y a ^ 2
  replace h3 := (h3.below (h.psd.below.kron (hB.kron (hC.kron hA)))).fubini fun y => (H.1 _ _ _).smul (h2 y)
  --> h3 : Nrm 1 (kron (kron (KA - 1) (kron LB (kron LC LA))) KF) (fun x => G x.1 * g x.1.2.1 x.1.2.2.1 x.1.2.2.2 x.2) θ
  refine ⟨r, .label h.psd h1 H.2 (h3.pull (fun y => ((y.1, y.2.1, y.2.2.1, y.2.2.2.1), y.2.2.2.2))
    (fun _ _ => by simp +contextual [Prod.ext_iff]) (fun _ _ => by simp only [kron, mul_assoc]) fun _ => rfl)
    (fun y => mul_nonneg (h.pos _ _ _ y.1).1 ((r ..).pos _)) fun ⟨b, c, x, f⟩ t y hy => ?_⟩
  --> x✝ : B × C × A × F;  t : ℝ;  y : A → ℝ;  hy : ∑ s, y s * π s = 0;  b : B;  c : C;  x : A;  f : F
  --> ⊢ (long)
  have := mul_le_mul_of_nonneg_right (h4 b c x t y hy) ((H.1 b c x).pos f)
  --> this : (∑ a, α a b c * VA a x * (t + y a) ^ 2) * g b c x f ≤ (α' x b c * t ^ 2 + ∑ a, G (a, b, c, x) * y a ^ 2) * g b c x f
  --> ⊢ (long)
  simpa only [add_mul, sum_mul, ← mul_assoc, mul_right_comm _ (_ ^ 2)] using this

include hA hB hC in
theorem fwd_row (α ρ : ℕ → A × B × C → ℝ)
    (h0 : Step KA KB KC VA (α 0 ⟨·, ·, ·⟩) (ρ 0 ⟨·, ·, ·⟩) (α 1 ⟨·, ·, ·⟩) (ρ 1 ⟨·, ·, ·⟩) θ)
    (h1 : Step KB KC KA VB (fun b c a => α 1 (a, b, c)) (fun b c a => ρ 1 (a, b, c))
      (fun b c a => α 2 (a, b, c)) (fun b c a => ρ 2 (a, b, c)) θ)
    (h2 : Step KC KA KB VC (fun c a b => α 2 (a, b, c)) (fun c a b => ρ 2 (a, b, c))
      (fun c a b => α 3 (a, b, c)) (fun c a b => ρ 3 (a, b, c)) θ) :
    Fwd (kron KA (kron KB KC)) (kron LA (kron LB LC)) (kron VA (kron VB VC)) (α 0) (α 3) (ρ 3) θ := by
  intro F _ KF g H1 H2
  --> F : Type;  KF : F → F → ℝ;  g : A × B × C → F → ℝ;  H1 : ∀ (x : A × B × C), Nrm 1 KF (g x) (ρ 3 x)
  --> H2 : Nrm 1 (kron (kron LA (kron LB LC)) KF - 1) (fun y => α 3 y.1 * g y.1 y.2) θ
  --> ⊢ Nrm 1 (kron (kron KA (kron KB KC)) (kron (kron LA (kron LB LC)) KF) - 1) (fun y => α 0 y.1 * (kron VA (kron VB VC) y.1 y.2.1 * g y.2.1 y.2.2)) θ
  refine (h0.good hA (hB.2.plus hB.1 |>.congr (by simp)).below (hC.2.plus hC.1 |>.congr (by simp)).below <|
    h1.good hB (hC.2.plus hC.1 |>.congr (by simp)).below hA <| h2.good hC hA hB
    ⟨fun a b c => H1 (a, b, c), H2.pull (fun y => ((y.1, y.2.1, y.2.2.1), y.2.2.2)) ?_ ?_ fun _ => rfl⟩).2.pull
    (fun y => (y.1.1, y.1.2.1, y.1.2.2, y.2.1.1, y.2.1.2.1, y.2.1.2.2, y.2.2)) ?_ ?_ ?_
  any_goals simp only [kron, Pi.sub_apply, Pi.one_apply, mul_assoc, implies_true]
  --> ⊢ Function.Injective fun y => ((y.1, y.2.1, y.2.2.1), y.2.2.2)
  all_goals intro _ _; simp +contextual [Prod.ext_iff]

theorem rev_row (ρ : ℕ → A × B × C → ℝ) (pA : ∀ a x, 0 ≤ VA a x) (pB : ∀ a x, 0 ≤ VB a x)
    (h0 : ∀ a b c, Nrm e KA (fun x => VA a x * ρ 1 (x, b, c)) (ρ 0 (a, b, c)))
    (h1 : ∀ b c a, Nrm e KB (fun x => VB b x * ρ 2 (a, x, c)) (ρ 1 (a, b, c)))
    (h2 : ∀ c a b, Nrm e KC (fun x => VC c x * ρ 3 (a, b, x)) (ρ 2 (a, b, c))) (x : A × B × C) :
    Nrm e (kron KA (kron KB KC)) (fun y => kron VA (kron VB VC) x y * ρ 3 y) (ρ 0 x) :=
  ((h0 x.1 x.2.1 x.2.2).fubini fun _ => ((h1 ..).fubini fun _ => (h2 ..).smul (pB ..)).smul (pA ..)).congr
    fun _ => by simp only [kron, mul_assoc]

end Row

variable {K V : X → X → ℝ} {w r φ c : X → ℝ}

theorem top_zero (hK : ∀ x y, K x y = 0) (hw : ∀ x, 0 ≤ w x) (hθ : 0 ≤ θ) : Nrm 1 K w θ :=
  .of_feat (I := Empty) 0 (funext₂ hK) hw hθ (by simp)

theorem nrm_unique [Unique X] (hK : K default default = 1) (h0 : 0 ≤ w default) (h : w default ≤ θ) : Nrm e K w θ := by
  refine Nrm.mono ⟨PSD.congr IsKer.one.psd ?_, Unique.forall_iff.2 h0, h0, ?_, fun _ _ => le_of_eq ?_, ?_⟩ h <;>
    simp [form, hK, Unique.forall_iff, sq]
  --> x✝¹ : e = 1
  --> ⊢ w default * x✝ default * (w default * x✝ default) = w default * (w default * (x✝ default * x✝ default))
  ring

/-- The last column is followed by a dummy one. -/
theorem Fwd.last {π α α' ρ : X → ℝ} (h : Fwd K 1 (fun _ => π) α α' ρ θ) (hπ : ∑ x, π x = 1) (hθ : 0 ≤ θ)
    (H : ∀ x, 0 ≤ α x ∧ 0 ≤ α' x ∧ 1 ≤ ρ x) (hK : PSD (K - 1)) : Nrm 1 (K - 1) α θ := by
  obtain ⟨k, hk⟩ := hK.eq_gram
  --> k : X → X → ℝ;  hk : K - 1 = gram k
  have := h Unit 1 1 (fun x => nrm_unique rfl zero_le_one (H x).2.2) (top_zero (by simp [kron]) (by simp [H]) hθ)
  --> this : Nrm 1 (kron K (kron 1 1) - 1) (fun y => α y.1 * ((fun x => π) y.1 y.2.1 * 1 y.2.1 y.2.2)) θ
  rw [show kron K (kron 1 1) - 1 = gram fun i (y : X × X × Unit) => k i y.1 from
    funext₂ fun x y => .trans (by simp [kron]) congr($hk x.1 y.1)] at this
  --> this : Nrm 1 (gram fun i y => k i y.1) (fun y => α y.1 * ((fun x => π) y.1 y.2.1 * 1 y.2.1 y.2.2)) θ
  exact .of_feat k hk (H · |>.1) hθ fun ψ => by
    --> ψ : X → ℝ  ⊢ ∑ s, α s * (∑ i, k i s * ψ i) ^ 2 ≤ θ * ∑ i, ψ i ^ 2
    simpa [Fintype.sum_prod_type, ← sum_mul, ← mul_sum, hπ] using this.feat ψ

def core (w : X → ℝ) (V : X → X → ℝ) (y : Fin (n + 1) → X) : ℝ :=
  (∏ i, w (y i)) * ∏ i : Fin n, V (y i.castSucc) (y i.succ)

def line (w : X → ℝ) (V : X → X → ℝ) (r : X → ℝ) (y : Fin (n + 1) → X) : ℝ := core w V y * r (y (.last n))

omit [Fintype X] in
theorem line_cons (x : X) (y : Fin (n + 1) → X) : line w V r (Fin.cons x y) = w x * (V x (y 0) * line w V r y) := by
  rw [line, core, Fin.prod_univ_succ, Fin.prod_univ_succ fun i => V _ _]
  --> ⊢ (w (Fin.cons x y 0) * ∏ i, w (Fin.cons x y i.succ)) * (V (Fin.cons x y (Fin.castSucc 0)) (Fin.cons x y (Fin.succ 0)) * ∏ i, V (Fin.cons x y i.succ.castSucc) (Fin.cons x y i.succ.succ)) * r (Fin.cons x y (Fin.last (n + 1))) = w x * (V x (y 0) * line w V r y)
  simp only [line, core, ← Fin.succ_last, ← Fin.succ_castSucc, Fin.cons_succ, Fin.cons_zero, Fin.castSucc_zero]
  --> ⊢ (w x * ∏ x, w (y x)) * (V x (y 0) * ∏ x, V (y x.castSucc) (y x.succ)) * r (y (Fin.last n)) = w x * (V x (y 0) * (((∏ x, w (y x)) * ∏ x, V (y x.castSucc) (y x.succ)) * r (y (Fin.last n))))
  ring

omit [Fintype X] in
theorem prodK_succ (y z : Fin (n + 1) → X) : prodK K y z = kron K (prodK K) (y 0, Fin.tail y) (z 0, Fin.tail z) :=
  Fin.prod_univ_succ _

omit [Fintype X] in
theorem uncons_inj : Function.Injective fun y : Fin (n + 1) → X => (y 0, Fin.tail y) :=
  (Fin.consEquiv fun _ => X).symm.injective

structure Job (K V : X → X → ℝ) (w r φ c : X → ℝ) (n : ℕ) (θ R : ℝ) : Prop where
  exc : Nrm 1 (prodK K - 1) (fun y : Fin (n + 1) → X => r (y 0) * line w V r y) θ
  frob : Nrm 2 (prodK K) (fun y : Fin (n + 1) → X => φ (y 0) * line w V φ y) R
  sum : ∀ x, ∑ f : Fin n → X, line w V r (Fin.cons x f) ≤ c x

/-- What is needed of a boundary state. Here `m σ` picks out the fibre of `σ`. -/
structure BdOk (f : I → Ω → ℝ) (m : X → Ω → ℝ) (r φ c : X → ℝ) (θ : ℝ) (o : I) : Prop where
  frob : ∀ σ, Nrm 2 (gram f) (m σ) (φ σ)
  exc : ∀ x : I → ℝ, x o = 0 → ∃ Γ : X → ℝ, ∑ σ, c σ * Γ σ ≤ θ * ∑ i, x i ^ 2 ∧ ∀ σ t (z : I → ℝ),
    ∑ a, m σ a * (∑ i, f i a * (t * x i + z i)) ^ 2 ≤ t ^ 2 * Γ σ + r σ * ∑ i, z i ^ 2

variable {f : I → Ω → ℝ} {m : X → Ω → ℝ} {o : I}

theorem BdOk.attach (h : BdOk f m r φ c θ o) {L : Y → Y → ℝ} (j g : Y → ℝ) (p : Y → X) (hg : ∀ y, 0 ≤ g y)
    (h1 : Nrm 1 (fun y z => L y z - j y * j z) (fun y => r (p y) * g y) θ)
    (h2 : ∀ Γ : X → ℝ, (∀ σ, 0 ≤ Γ σ) → ∑ y, g y * j y ^ 2 * Γ (p y) ≤ ∑ σ, c σ * Γ σ) :
    Nrm 1 (fun y z => kron (gram f) L y z - f o y.1 * j y.2 * (f o z.1 * j z.2)) (fun y => m (p y.2) y.1 * g y.2) θ := by
  classical
  obtain ⟨l, hl⟩ := h1.psd.eq_gram
  --> l : Y → Y → ℝ;  hl : (fun y z => L y z - j y * j z) = gram l
  rw [hl] at h1
  --> h1 : Nrm 1 (gram l) (fun y => r (p y) * g y) θ
  refine .of_feat (Sum.elim (fun i y => f i y.1 * j y.2 * (1 - if i = o then 1 else 0)) (kron f l)) ?_
    (fun y => mul_nonneg ((h.frob _).pos _) (hg _)) h1.nonneg fun ψ => ?_
  --> ⊢ … = gram (Sum.elim (fun i y => f i y.1 * j y.2 * (1 - if i = o then 1 else 0)) (kron f l))
  · rw [gram_elim, ← kron_gram, ← hl]
    --> ⊢ … = (gram fun i y => …) + kron (gram f) fun y z => L y z - j y * j z
    ext y z
    --> y z : Ω × Y
    --> ⊢ kron (gram f) L y z - f o y.1 * j y.2 * (f o z.1 * j z.2) = ((gram fun i y => f i y.1 * j y.2 * (1 - if i = o then 1 else 0)) + kron (gram f) fun y z => L y z - j y * j z) y z
    simp [kron, gram, mul_sub, sub_mul, mul_mul_mul_comm _ (j _), ← sum_mul]
  --> ψ : I ⊕ I × Y → ℝ
  --> ⊢ ∑ s, m (p s.2) s.1 * g s.2 * (∑ i, Sum.elim (fun i y => f i y.1 * j y.2 * (1 - if i = o then 1 else 0)) (kron f l) i s * ψ i) ^ 2 ≤ θ * ∑ i, ψ i ^ 2
  obtain ⟨Γ, h3, h4⟩ := h.exc (fun i => (1 - if i = o then 1 else 0) * ψ (.inl i)) (by simp)
  --> Γ : X → ℝ;  h3 : ∑ σ, c σ * Γ σ ≤ θ * ∑ i, ((1 - if i = o then 1 else 0) * ψ (Sum.inl i)) ^ 2
  --> h4 : ∀ (σ : X) (t : ℝ) (z : I → ℝ), ∑ a, m σ a * (∑ i, f i a * (t * ((1 - if i = o then 1 else 0) * ψ (Sum.inl i)) + z i)) ^ 2 ≤ t ^ 2 * Γ σ + r σ * ∑ i, z i ^ 2
  replace h3 := (h2 Γ fun σ => le_trans (sum_nonneg fun a _ => mul_nonneg ((h.frob σ).pos a) (sq_nonneg _))
    ((h4 σ 1 0).trans (by simp))).trans h3
  --> h3 : ∑ y, g y * j y ^ 2 * Γ (p y) ≤ θ * ∑ i, ((1 - if i = o then 1 else 0) * ψ (Sum.inl i)) ^ 2
  have := h1.nonneg
  --> this : 0 ≤ θ
  grw [sum_le_sum (g := fun i => ψ (.inl i) ^ 2) (f := fun i => ((1 - if i = o then 1 else 0) * ψ (.inl i)) ^ 2)
    fun i _ => by split_ifs <;> simp [sq_nonneg]] at h3
  --> h3 : ∑ y, g y * j y ^ 2 * Γ (p y) ≤ θ * ∑ i, ψ (Sum.inl i) ^ 2
  simp only [Fintype.sum_sum_type, Sum.elim_inl, Sum.elim_inr]
  --> ⊢ ∑ x, m (p x.2) x.1 * g x.2 * (∑ a₁, f a₁ x.1 * j x.2 * (1 - if a₁ = o then 1 else 0) * ψ (Sum.inl a₁) + ∑ a₂, kron f l a₂ x * ψ (Sum.inr a₂)) ^ 2 ≤ θ * (∑ a₁, ψ (Sum.inl a₁) ^ 2 + ∑ a₂, ψ (Sum.inr a₂) ^ 2)
  grw [Fintype.sum_prod_type_right, Fintype.sum_prod_type, mul_add, ← h3, ← h1.feats, ← sum_add_distrib]
  --> ⊢ ∑ y, ∑ x, m (p (x, y).2) (x, y).1 * g (x, y).2 * (∑ a₁, f a₁ (x, y).1 * j (x, y).2 * (1 - if a₁ = o then 1 else 0) * ψ (Sum.inl a₁) + ∑ a₂, kron f l a₂ (x, y) * ψ (Sum.inr a₂)) ^ 2 ≤ ∑ x, (g x * j x ^ 2 * Γ (p x) + r (p x) * g x * ∑ j, (∑ i, l i x * ψ (Sum.inr (j, i))) ^ 2)
  refine sum_le_sum fun y _ => le_trans ?_ ((mul_le_mul_of_nonneg_right
    (h4 (p y) (j y) fun i => ∑ n, l n y * ψ (.inr (i, n))) (hg y)).trans_eq (by ring))
  --> y : Y;  x✝ : y ∈ univ
  --> ⊢ … ≤ (∑ a, m (p y) a * (∑ i, f i a * (j y * ((1 - if i = o then 1 else 0) * ψ (Sum.inl i)) + ∑ n, l n y * ψ (Sum.inr (i, n)))) ^ 2) * g y
  simp only [sum_mul, Fintype.sum_prod_type, mul_right_comm _ (g y)]
  --> ⊢ ∑ x, m (p y) x * (∑ x_1, f x_1 x * j y * (1 - if x_1 = o then 1 else 0) * ψ (Sum.inl x_1) + ∑ x_1, ∑ y_1, kron f l (x_1, y_1) (x, y) * ψ (Sum.inr (x_1, y_1))) ^ 2 * g y ≤ ∑ i, m (p y) i * (∑ i_1, f i_1 i * (j y * ((1 - if i_1 = o then 1 else 0) * ψ (Sum.inl i_1)) + ∑ n, l n y * ψ (Sum.inr (i_1, n)))) ^ 2 * g y
  simp only [mul_add, sum_add_distrib, mul_sum, kron, mul_assoc, le_rfl]

variable (hw : ∀ x, 0 ≤ w x) (hV : ∀ x y, 0 ≤ V x y)
include hw hV

omit [Fintype X] in
theorem core_nonneg (y : Fin (n + 1) → X) : 0 ≤ core w V y :=
  mul_nonneg (prod_nonneg fun _ _ => hw _) (prod_nonneg fun _ _ => hV ..)

/-- `ρ i` bounds a column's weight times the norm of the `i` columns after it. -/
def Rev (e : ℕ) (K V : X → X → ℝ) (w r : X → ℝ) (ρ : ℕ → X → ℝ) (n : ℕ) : Prop :=
  ∀ x, 0 ≤ r x ∧ w x * r x ≤ ρ 0 x ∧ ∀ i < n, Nrm e K (fun y => w x * (V x y * ρ i y)) (ρ (i + 1) x)

theorem Rev.chain {ρ} (h : Rev e K V w r ρ n) (i : ℕ) (hi : i ≤ n) (x : X) :
    Nrm e (prodK K) (fun f : Fin i → X => line w V r (Fin.cons x f)) (ρ i x) := by
  obtain ⟨h1, h2, h3⟩ := h x
  --> h1 : 0 ≤ r x;  h2 : w x * r x ≤ ρ 0 x
  --> h3 : ∀ i < n, Nrm e K (fun y => w x * (V x y * ρ i y)) (ρ (i + 1) x)
  cases i with
  --> hi : 0 ≤ n  ⊢ Nrm e (prodK K) (fun f => line w V r (Fin.cons x f)) (ρ 0 x)
  | zero => exact nrm_unique rfl (mul_nonneg (core_nonneg hw hV _) h1) (by simpa [line, core])
  | succ i =>
    --> hi : i + 1 ≤ n  ⊢ Nrm e (prodK K) (fun f => line w V r (Fin.cons x f)) (ρ (i + 1) x)
    exact ((h3 i hi).fubini fun y => ((h.chain i (by omega) y).smul (hV ..)).smul (hw _)).pull _ uncons_inj prodK_succ
      fun y => by simp [line_cons]

theorem job (ρ : ℕ → ℕ → X → ℝ) (α : ℕ → X → ℝ) (r0 : Rev 0 K V w r (ρ 0) n) (r1 : Rev 1 K V w r (ρ 1) n)
    (r2 : Rev 2 K V w φ (ρ 2) n) (hα : ∀ i x, 0 ≤ α i x) (h0 : Nrm 1 (K - 1) (fun x => α 0 x * (w x * r x)) θ)
    (h1 : ∀ i < n, ∃ β, Fwd K K V β (α i) (ρ 1 i) θ ∧ ∀ x, α (i + 1) x * w x ≤ β x)
    (h2 : ∀ x, r x ≤ α n x) (h3 : Nrm 2 K (fun x => φ x * ρ 2 n x) R) : Job K V w r φ (ρ 0 n) n θ R := by
  have p {i} (y : Fin (i + 1) → X) : 0 ≤ line w V r y := mul_nonneg (core_nonneg hw hV y) (r1 _).1
  have key (i) (hi : i ≤ n) :
      Nrm 1 (kron K (prodK K) - 1) (fun y : X × (Fin i → X) => α i y.1 * line w V r (Fin.cons y.1 y.2)) θ := by
    induction i with
    --> hi : 0 ≤ n  ⊢ Nrm 1 (kron K (prodK K) - 1) (fun y => α 0 y.1 * line w V r (Fin.cons y.1 y.2)) θ
    | zero => exact h0.pull _ Prod.fst_injective (by simp [kron, prodK]) (by simp [line, core])
    | succ i ih =>
      --> ih : i ≤ n → Nrm 1 (kron K (prodK K) - 1) (fun y => α i y.1 * line w V r (Fin.cons y.1 y.2)) θ
      --> hi : i + 1 ≤ n
      --> ⊢ Nrm 1 (kron K (prodK K) - 1) (fun y => α (i + 1) y.1 * line w V r (Fin.cons y.1 y.2)) θ
      obtain ⟨β, h, hβ⟩ := h1 i hi
      --> β : X → ℝ;  h : Fwd K K V β (α i) (ρ 1 i) θ;  hβ : ∀ (x : X), α (i + 1) x * w x ≤ β x
      refine (h _ _ _ (r1.chain hw hV i (by omega)) (ih (by omega))).comap _ (Function.injective_id.prodMap uncons_inj)
        (fun _ _ => congrArg (_ * · - 1) (prodK_succ ..)) (fun _ => mul_nonneg (hα ..) (p _)) fun y => ?_
      --> y : X × (Fin (i + 1) → X)
      --> ⊢ … ≤ β (Prod.map id (fun y => (y 0, Fin.tail y)) y).1 * (V (Prod.map id (fun y => (y 0, Fin.tail y)) y).1 (Prod.map id (fun y => (y 0, Fin.tail y)) y).2.1 * line w V r (Fin.cons (Prod.map id (fun y => (y 0, Fin.tail y)) y).2.1 (Prod.map id (fun y => (y 0, Fin.tail y)) y).2.2))
      simpa [line_cons, mul_assoc] using mul_le_mul_of_nonneg_right (hβ y.1) (mul_nonneg (hV y.1 (y.2 0)) (p y.2))
  exact ⟨(key n le_rfl).comap _ uncons_inj (fun _ _ => congrArg (· - 1) (prodK_succ ..))
    (fun _ => mul_nonneg (r1 _).1 (p _)) fun y => by simpa using mul_le_mul_of_nonneg_right (h2 _) (p y),
    (h3.fubini fun x => (r2.chain hw hV n le_rfl x).smul (r2 x).1).pull _ uncons_inj prodK_succ (by simp),
    fun x => (r0.chain hw hV n le_rfl x).sum rfl⟩

omit [Fintype X] in
/-- A ring weighs at most the mean of the chains made by cutting it, if these have stronger bonds. -/
theorem ring_le (hK : ∀ x y, 0 ≤ K x y) (h : ∀ x y, K x y ^ (n + 1) ≤ V x y ^ n) (y : Fin (n + 1) → X) :
    (∏ i, w (y i)) * wt1 K y ≤ (n + 1 : ℝ)⁻¹ * ∑ k, core w V fun i => y (i + k) := by
  have p (k) (_ : k ∈ univ) := core_nonneg hw hV fun i => y (i + k)
  --> p : ∀ k ∈ univ, 0 ≤ core w V fun i => y (i + k)
  rw [mul_sum]
  --> ⊢ (∏ i, w (y i)) * wt1 K y ≤ ∑ i, (↑n + 1)⁻¹ * core w V fun i_1 => y (i_1 + i)
  refine le_trans ?_ (Real.geom_mean_le_arith_mean_weighted _ _ _ (fun _ _ => by positivity)
    (by simp [Nat.cast_add_one_ne_zero]) p)
  --> ⊢ (∏ i, w (y i)) * wt1 K y ≤ ∏ i, (core w V fun i_1 => y (i_1 + i)) ^ (↑n + 1)⁻¹
  have w0 := prod_nonneg (s := univ) fun i _ => hw (y i)
  --> w0 : 0 ≤ ∏ i, w (y i)
  rw [Real.finsetProd_rpow _ _ p, Real.le_rpow_inv_iff_of_pos (mul_nonneg w0 (wt1_nonneg hK y)) (prod_nonneg p)
    (by positivity), ← Nat.cast_add_one, Real.rpow_natCast, mul_pow]
  --> ⊢ (∏ i, w (y i)) ^ (n + 1) * wt1 K y ^ (n + 1) ≤ ∏ i, core w V fun i_1 => y (i_1 + i)
  have e1 (k) : ∏ i, w (y (i + k)) = ∏ i, w (y i) := Equiv.prod_comp (.addRight k) (w ∘ y)
  have e2 (i : Fin n) : ∏ k, V (y (i.castSucc + k)) (y (i.succ + k)) = wt1 V y :=
    Fintype.prod_equiv (.addLeft i.castSucc) _ _ fun k => by simp [add_right_comm _ k]
  simp only [core, prod_mul_distrib, e1]
  --> ⊢ … ≤ (∏ x, ∏ i, w (y i)) * ∏ x, ∏ x_1, V (y (x_1.castSucc + x)) (y (x_1.succ + x))
  rw [Fin.prod_const, prod_comm]
  --> ⊢ … ≤ (∏ i, w (y i)) ^ (n + 1) * ∏ y_1, ∏ x, V (y (y_1.castSucc + x)) (y (y_1.succ + x))
  simp only [e2, Fin.prod_const]
  --> ⊢ (∏ i, w (y i)) ^ (n + 1) * wt1 K y ^ (n + 1) ≤ (∏ i, w (y i)) ^ (n + 1) * wt1 V y ^ n
  refine mul_le_mul_of_nonneg_left ?_ (pow_nonneg w0 _)
  --> ⊢ wt1 K y ^ (n + 1) ≤ wt1 V y ^ n
  simp only [wt1, ← prod_pow]
  --> ⊢ ∏ x, K (y x) (y ((finRotate (n + 1)) x)) ^ (n + 1) ≤ ∏ x, V (y x) (y ((finRotate (n + 1)) x)) ^ n
  exact prod_le_prod (fun _ _ => pow_nonneg (hK ..) _) fun _ _ => h ..

theorem Job.ring (H : Job K V w r φ c n θ R) (hK : ∀ x y, 0 ≤ K x y) (h : ∀ x y, K x y ^ (n + 1) ≤ V x y ^ n)
    (hr : ∀ x, 1 ≤ r x) (hφ : ∀ x, 1 ≤ φ x) :
    Spec (prodK K) (fun y : Fin (n + 1) → X => (∏ i, w (y i)) * wt1 K y) θ R := by
  have key {e θ} {r : X → ℝ} (u : ℝ → ℝ) (hr : ∀ x, 1 ≤ r x)
      (H : Nrm e (fun y z => u (prodK K y z)) (fun y : Fin (n + 1) → X => r (y 0) * line w V r y) θ) :
      Nrm e (fun y z => u (prodK K y z)) (fun y : Fin (n + 1) → X => (∏ i, w (y i)) * wt1 K y) θ := by
    replace H := H.anti (core_nonneg hw hV) fun y => by
      --> y : Fin (n + 1) → X  ⊢ core w V y ≤ r (y 0) * line w V r y
      have := core_nonneg hw hV y
      --> this : 0 ≤ core w V y
      have := zero_le_one.trans (hr (y (.last n)))
      --> this : 0 ≤ r (y (Fin.last n))
      grw [line, ← hr (y 0), ← hr, one_mul, mul_one]
    --> H : Nrm e (fun y z => u (prodK K y z)) (core w V) θ
    refine (((Nrm.sums fun k => ?_).smul (by positivity)).anti (fun y => mul_nonneg (prod_nonneg fun _ _ => hw _)
      (wt1_nonneg hK y)) (ring_le hw hV hK h)).mono (inv_mul_cancel_left₀ (by positivity) θ).le
    --> k : Fin (n + 1)  ⊢ Nrm e (fun y z => u (prodK K y z)) (fun s => core w V fun i => s (i + k)) θ
    exact H.pull _ (Equiv.addRight k).surjective.injective_comp_right
      (fun y z => congrArg u (Equiv.prod_comp (.addRight k) _).symm) fun _ => rfl
  exact ⟨⟨1, by simpa using key (· - 1) hr H.exc⟩, key id hφ H.frob⟩

theorem Job.channel (H : Job K V w r φ c n θ R) (h : BdOk f m r φ c θ o) (hs : ∀ x y, V x y = V y x) :
    Spec (kron (gram f) (kron (gram f) (prodK K)))
      (fun z : Ω × Ω × (Fin (n + 1) → X) => m (z.2.2 0) z.1 * line w V (m · z.2.1) z.2.2) θ R := by
  classical
  have p := core_nonneg (n := n) hw hV
  --> p : ∀ (y : Fin (n + 1) → X), 0 ≤ core w V y
  have m0 (σ) := (h.frob σ).pos
  --> m0 : ∀ (σ : X) (s : Ω), 0 ≤ m σ s
  have vac (σ) : ∑ a, m σ a * f o a ^ 2 ≤ r σ := by
    obtain ⟨Γ, -, h⟩ := h.exc 0 rfl
    --> Γ : X → ℝ
    --> h : ∀ (σ : X) (t : ℝ) (z : I → ℝ), ∑ a, m σ a * (∑ i, f i a * (t * 0 i + z i)) ^ 2 ≤ t ^ 2 * Γ σ + r σ * ∑ i, z i ^ 2
    simpa using h σ 0 fun i => if i = o then 1 else 0
  have cl (Γ : X → ℝ) (hΓ : ∀ σ, 0 ≤ Γ σ) : ∑ y : Fin (n + 1) → X, line w V r y * Γ (y 0) ≤ ∑ σ, c σ * Γ σ := by
    simp only [sum_fin_cons, Fin.cons_zero, ← sum_mul]
    --> ⊢ ∑ x, (∑ i, line w V r (Fin.cons x i)) * Γ x ≤ ∑ σ, c σ * Γ σ
    exact sum_le_sum fun σ _ => mul_le_mul_of_nonneg_right (H.sum σ) (hΓ σ)
  have h1 := h.attach (L := prodK K) 1 (fun y => r (y 0) * core w V y) (· (Fin.last n))
    (fun y => mul_nonneg ((sum_nonneg fun a _ => mul_nonneg (m0 ..) (sq_nonneg _)).trans (vac _)) (p y))
    (H.exc.pull id (fun _ _ => id) (by simp) fun _ => by simp only [line, id]; ring) fun Γ hΓ => by
      --> Γ : X → ℝ;  hΓ : ∀ (σ : X), 0 ≤ Γ σ
      --> ⊢ ∑ y, r (y 0) * core w V y * 1 y ^ 2 * Γ (y (Fin.last n)) ≤ ∑ σ, c σ * Γ σ
      refine (Fintype.sum_bijective _ Fin.rev_bijective.comp_right _ _ fun y => ?_).trans_le (cl Γ hΓ)
      --> y : Fin (n + 1) → X
      --> ⊢ r (y 0) * core w V y * 1 y ^ 2 * Γ (y (Fin.last n)) = line w V r (y ∘ Fin.rev) * Γ ((y ∘ Fin.rev) 0)
      have : core w V (y ∘ Fin.rev) = core w V y := congrArg₂ (· * ·) (Fin.rev_bijective.prod_comp (w ∘ y))
        (Fintype.prod_bijective _ Fin.rev_bijective _ _ fun i => (hs ..).trans (by simp [Fin.rev_succ, Fin.rev_castSucc]))
      simp [line, this, mul_comm]
  --> h1 : Nrm 1 (fun y z => kron (gram f) (prodK K) y z - f o y.1 * 1 y.2 * (f o z.1 * 1 z.2)) (fun y => m (y.2 (Fin.last n)) y.1 * (r (y.2 0) * core w V y.2)) θ
  refine ⟨⟨_, h.attach _ (fun y => line w V (m · y.1) y.2) (·.2 0) (fun y => mul_nonneg (p _) (m0 ..))
    (h1.congr fun _ => by rw [line]; ring) fun Γ hΓ => .trans ?_ (cl Γ hΓ)⟩, ?_⟩
  --> Γ : X → ℝ;  hΓ : ∀ (σ : X), 0 ≤ Γ σ
  --> ⊢ ∑ y, line w V (fun x => m x y.1) y.2 * (f o y.1 * 1 y.2) ^ 2 * Γ (y.2 0) ≤ ∑ y, line w V r y * Γ (y 0)
  · rw [Fintype.sum_prod_type_right]
    --> ⊢ ∑ y, ∑ x, line w V (fun x_1 => m x_1 (x, y).1) (x, y).2 * (f o (x, y).1 * 1 (x, y).2) ^ 2 * Γ ((x, y).2 0) ≤ ∑ y, line w V r y * Γ (y 0)
    refine sum_le_sum fun y _ => ?_
    --> y : Fin (n + 1) → X;  x✝ : y ∈ univ  ⊢ … ≤ line w V r y * Γ (y 0)
    have := p y
    --> this : 0 ≤ core w V y
    have := hΓ (y 0)
    --> this : 0 ≤ Γ (y 0)
    grw [line, ← vac]
    --> ⊢ … ≤ (core w V y * ∑ a, m (y (Fin.last n)) a * f o a ^ 2) * Γ (y 0)
    simp [line, mul_sum, sum_mul, mul_assoc]
  --> ⊢ Nrm 2 (kron (gram f) (kron (gram f) (prodK K))) (fun z => m (z.2.2 0) z.1 * line w V (fun x => m x z.2.1) z.2.2) R
  · exact (H.frob.fubini fun y => (((h.frob (y 0)).smul (mul_nonneg (p y) (h.frob _).nonneg)).congr
      (fun _ => mul_comm ..) |>.fubini fun a => ((h.frob _).smul (p y)).smul (m0 ..)).mono (mul_comm ..).le).pull
      (fun z => (z.2.2, z.1, z.2.1)) (fun _ _ => by simp +contextual [Prod.ext_iff])
      (fun _ _ => by simp only [kron]; ring) fun _ => rfl

end
end Potts.B1
end

section -- B1.Job
/-! What the checks of N.BJob mean (owner: helper5). -/
namespace Potts.B1
noncomputable section
open Finset Numerics

variable {s o v c e t J : ℕ} {p u : Fin 3} {k L θ R : ℝ}

theorem F_pos (x : ℕ) : 0 < bb_F x := by unfold bb_F bb_two; /-> ⊢ 0 < ↑(4096 + bb_FD x % 4096) * (2 ^ (bb_FD x / 4096) / 2 ^ 140) -/ positivity
theorem T_pos (s o c p t : ℕ) : 0 < bb_T s o c p t := F_pos _
theorem V_nonneg (hk : 0 ≤ k) (hw : 0 < L) : 0 ≤ bb_V v k L := by unfold bb_V; /-> ⊢ 0 ≤ if v = 0 then L else if v = 1 then k else if v = 2 then 1 else Real.exp (↑v * Real.log (k + 1e-6) / ↑(v - 1)) -/ positivity

def UV (s v : ℕ) (p : Fin 3) (a x : U s p) : ℝ := bb_V v (UK s p a x) (bb_pi s p x.1)
def Upd (p : Fin 3) (n : U s p → Units s) : Prop := ∀ a x, Function.update (n a) p x = n x

theorem Upd.self {n} (h : Upd p n) (a : U s p) : n a p = a := by rw [← h a, Function.update_self]

abbrev Tri (s : ℕ) := U s (0 : Fin 3) × U s (1 : Fin 3) × U s (2 : Fin 3)
def triK (L : ∀ p : Fin 3, U s p → U s p → ℝ) : Tri s → Tri s → ℝ := kron (L 0) (kron (L 1) (L 2))

def tri : Tri s ≃ Units s where
  toFun x := fun | 0 => x.1 | 1 => x.2.1 | 2 => x.2.2
  invFun f := (f 0, f 1, f 2)
  right_inv _ := funext fun | 0 | 1 | 2 => rfl

def triT (o c p : ℕ) (x : Tri s) : ℝ := bb_T s o c p (ty (tri x))
def triD (x : Tri s) : ℝ := bb_D s (ty (tri x))

attribute [local irreducible] bb_F bb_D bb_pi bb_K ty

namespace Ok
variable (h : Ok s)
include h

theorem UV_nonneg (p : Fin 3) (a x : U s p) : 0 ≤ UV s v p a x := V_nonneg ((h.isKer_UK p).1 ..) (h.pi_pos x)

theorem triV_nonneg (x y : Tri s) : 0 ≤ triK (UV s v) x y :=
  mul_nonneg (h.UV_nonneg ..) (mul_nonneg (h.UV_nonneg ..) (h.UV_nonneg ..))

theorem isKer_tri : IsKer (triK (UK s)) := (h.isKer_UK 0).kron ((h.isKer_UK 1).kron (h.isKer_UK 2))

theorem V_ty (f : Units s) (hk : 0 ≤ k) : 0 ≤ bb_V v k (bb_pi s p (bb_ty s p (ty f))) :=
  V_nonneg hk ((h.ty_spec f).2 p ▸ h.pi_pos _)

theorem mix_nonneg (f : Units s) (hk : 0 ≤ k) (hL : 0 < L) : 0 ≤ bb_mix s o v p t (ty f) k L :=
  add_nonneg (mul_nonneg (F_pos _).le (h.V_ty f hk)) (by positivity)

theorem chk {n} (hn : Upd u n) {a : U s u} (H : bb_chk s o v c p (ty (n a)) u e L = 1) (hL : 0 < L := by exact F_pos _) :
    Nrm e (UK s u) (fun x => bb_wt s o v c p (ty (n a)) (ty (n x)) (UK s u a x)) L := by
  obtain ⟨κ, C, hκ⟩ := h.exists_cls (n a) u
  --> κ : U s ↑u → ℕ;  C : Cls (cd_r s (ty (n a))) κ
  --> hκ : ∀ (x : U s ↑u), bb_Kx s (↑u) (ty (n a)) (κ x) = UK s u (n a u) x ∧ bb_nb s (↑u) (ty (n a)) (κ x) = ty (Function.update (n a) u x)
  have K := h.isKer_UK u
  --> K : IsKer (UK s u)
  have T {e} := h.KT_le (e := e) C (h.un.used s h.lt _ (h.ty_spec _).1).1
  --> T : ∀ {e : ℕ}, e < 2 → ∀ (z : ℕ → ℕ) (x : U s ↑u), 16384 * ∑ y, UK s u x y ^ (e + 1) * ↑(z (κ y)) ≤ ↑(∑ l ∈ range (bb_N s (↑u) (cd_r s (ty (n a)))), bb_KT (bb_base 1 s (↑u) (cd_r s (ty (n a))) e + κ x * bb_N s (↑u) (cd_r s (ty (n a))) + l) * z l)
  unfold bb_chk at H
  extract_lets m N b t g y at H
  --> m N b t : ℕ;  g : ℕ → ℝ;  y : ℕ → ℕ
  --> H : (if (e ≠ 0 ∨ ∑ i ∈ range N, ↑(bb_cm s (↑u) m i) * g i ≤ 1) ∧ (e ≠ 1 ∨ ∀ i < N, 0 < bb_chk.z N b g t i ∧ g i * ↑(y i) ≤ 16384 * ↑(bb_chk.z N b g t i)) ∧ (e ≠ 2 ∨ (∀ i < N, g i ≤ ↑(bb_chk.z N b g t i) / 4294967296) ∧ ∑ i ∈ range N, ↑(bb_cm s (↑u) m i) * (↑(bb_chk.z N b g t i) * ↑(y i)) ≤ 302231454903657293676544) then 1 else 0) = 1
  obtain ⟨h0, h1, h2⟩ := Nat.one_ne_zero.ite_eq_left_iff.1 H
  --> h0 : e ≠ 0 ∨ ∑ i ∈ range N, ↑(bb_cm s (↑u) m i) * g i ≤ 1
  --> h1 : e ≠ 1 ∨ ∀ i < N, 0 < bb_chk.z N b g t i ∧ g i * ↑(y i) ≤ 16384 * ↑(bb_chk.z N b g t i)
  --> h2 : e ≠ 2 ∨ (∀ i < N, g i ≤ ↑(bb_chk.z N b g t i) / 4294967296) ∧ ∑ i ∈ range N, ↑(bb_cm s (↑u) m i) * (↑(bb_chk.z N b g t i) * ↑(y i)) ≤ 302231454903657293676544
  have eg (x) : g (κ x) = bb_wt s o v c p (ty (n a)) (ty (n x)) (UK s u a x) / L := by
    simp only [g, hκ, hn a, hn.self]
    --> ⊢ bb_wt s o v c (↑p) (ty (n a)) (ty (n x)) (if c < 5 ∧ v ≠ 0 ∧ v ≠ 2 then UK s u a x else 0) / L = …
    split_ifs with k
    --> k : c < 5 ∧ v ≠ 0 ∧ v ≠ 2  ⊢ … = bb_wt s o v c (↑p) (ty (n a)) (ty (n x)) (UK s u a x) / L
    · rfl
    --> k : ¬(c < 5 ∧ v ≠ 0 ∧ v ≠ 2)
    --> ⊢ bb_wt s o v c (↑p) (ty (n a)) (ty (n x)) 0 / L = bb_wt s o v c (↑p) (ty (n a)) (ty (n x)) (UK s u a x) / L
    obtain rfl | rfl | k : v = 0 ∨ v = 2 ∨ ¬c < 3 ∧ c ≠ 3 ∧ c ≠ 4 := by omega
    --> ⊢ bb_wt s o 0 c (↑p) (ty (n a)) (ty (n x)) 0 / L = bb_wt s o 0 c (↑p) (ty (n a)) (ty (n x)) (UK s u a x) / L
    exacts [rfl, rfl, by simp only [bb_wt, k, if_false]]
  have g0 (x) : 0 ≤ g (κ x) := eg x ▸ div_nonneg (by
    --> x : U s ↑u  ⊢ 0 ≤ bb_wt s o v c (↑p) (ty (n a)) (ty (n x)) (UK s u a x)
    unfold bb_wt; split_ifs
    --> h✝ : c < 3
    --> ⊢ 0 ≤ bb_V v (UK s u a x) (bb_pi s (↑p) (bb_ty s (↑p) (ty (n x)))) * bb_T s o c (↑p + 1) (ty (n x))
    exacts [mul_nonneg (h.V_ty _ (K.1 ..)) (F_pos _).le, h.mix_nonneg _ (K.1 ..) (one_div_pos.2 (F_pos _)),
      mul_nonneg (h.mix_nonneg _ (K.1 ..) (F_pos _)) (F_pos _).le, (F_pos _).le]) hL.le
  refine ((Nrm.smul ⟨K.psd, g0, zero_le_one, fun k => (C.sum g).ge.trans (h0.neg_resolve_left k), ?_, ?_⟩ hL.le).congr
    fun x => by rw [eg, mul_div_cancel₀ _ hL.ne']).mono (mul_one L).le
  --> ⊢ e = 1 → ∀ (v : U s ↑u → ℝ), form (UK s u) ((fun s => g (κ s)) * v) ((fun s => g (κ s)) * v) ≤ 1 * ∑ s, g (κ s) * v s ^ 2
  all_goals rintro rfl; unfold y at h1 h2; generalize bb_chk.z N b g t = z at h1 h2
  --> H : (if (1 ≠ 0 ∨ …) ∧ (1 ≠ 1 ∨ …) ∧ (1 ≠ 2 ∨ …) then 1 else 0) = 1
  --> h0 : 1 ≠ 0 ∨ ∑ i ∈ range N, ↑(bb_cm s (↑u) m i) * g i ≤ 1;  z : ℕ → ℕ
  --> h1 : 1 ≠ 1 ∨ ∀ i < N, 0 < z i ∧ g i * ↑(have r := b + i * N; ∑ l ∈ range N, bb_KT (r + l) * z l) ≤ 16384 * ↑(z i)
  --> h2 : 1 ≠ 2 ∨ (∀ i < N, g i ≤ ↑(z i) / 4294967296) ∧ ∑ i ∈ range N, ↑(bb_cm s (↑u) m i) * (↑(z i) * ↑(have r := b + i * N; ∑ l ∈ range N, bb_KT (r + l) * z l)) ≤ 302231454903657293676544
  · refine fun w => schur K g0 (fun x => z (κ x)) w fun x => (h1.neg_resolve_left rfl _ (C.lt x)).imp Nat.cast_pos.2 fun k => ?_
    --> w : U s ↑u → ℝ;  x : U s ↑u
    --> k : g (κ x) * ↑(have r := b + κ x * N; ∑ l ∈ range N, bb_KT (r + l) * z l) ≤ 16384 * ↑(z (κ x))
    --> ⊢ g (κ x) * ∑ y, UK s u x y * ↑(z (κ y)) ≤ ↑(z (κ x))
    simpa [mul_left_comm (g _)] using (mul_le_mul_of_nonneg_left (T two_pos z x) (g0 x)).trans k
  --> H : (if (2 ≠ 0 ∨ …) ∧ (2 ≠ 1 ∨ …) ∧ (2 ≠ 2 ∨ …) then 1 else 0) = 1
  --> h0 : 2 ≠ 0 ∨ ∑ i ∈ range N, ↑(bb_cm s (↑u) m i) * g i ≤ 1;  z : ℕ → ℕ
  --> h1 : 2 ≠ 1 ∨ ∀ i < N, 0 < z i ∧ g i * ↑(have r := b + i * N; ∑ l ∈ range N, bb_KT (r + l) * z l) ≤ 16384 * ↑(z i)
  --> h2 : 2 ≠ 2 ∨ (∀ i < N, g i ≤ ↑(z i) / 4294967296) ∧ ∑ i ∈ range N, ↑(bb_cm s (↑u) m i) * (↑(z i) * ↑(have r := b + i * N; ∑ l ∈ range N, bb_KT (r + l) * z l)) ≤ 302231454903657293676544
  --> ⊢ (form (UK s u * UK s u) (fun s => g (κ s)) fun s => g (κ s)) ≤ 1 ^ 2
  · obtain ⟨h1, h2⟩ := h2.neg_resolve_left rfl
    --> h1 : ∀ i < N, g i ≤ ↑(z i) / 4294967296
    --> h2 : ∑ i ∈ range N, ↑(bb_cm s (↑u) m i) * (↑(z i) * ↑(have r := b + i * N; ∑ l ∈ range N, bb_KT (r + l) * z l)) ≤ 302231454903657293676544
    rw [C.sum] at h2
    --> h2 : ∑ x, ↑(z (κ x)) * ↑(have r := b + κ x * N; ∑ l ∈ range N, bb_KT (r + l) * z l) ≤ 302231454903657293676544
    rw [one_pow]
    --> ⊢ (form (UK s u * UK s u) (fun s => g (κ s)) fun s => g (κ s)) ≤ 1
    refine le_trans ?_ (div_le_one_of_le₀ h2 (by norm_num))
    --> ⊢ … ≤ (∑ x, ↑(z (κ x)) * ↑(have r := b + κ x * N; ∑ l ∈ range N, bb_KT (r + l) * z l)) / 302231454903657293676544
    rw [sum_div]
    --> ⊢ … ≤ ∑ i, ↑(z (κ i)) * ↑(have r := b + κ i * N; ∑ l ∈ range N, bb_KT (r + l) * z l) / 302231454903657293676544
    refine sum_le_sum fun x _ => ?_
    --> x : U s ↑u;  x✝ : x ∈ univ
    --> ⊢ ∑ t, (fun s => g (κ s)) x * (UK s u * UK s u) x t * (fun s => g (κ s)) t ≤ ↑(z (κ x)) * ↑(have r := b + κ x * N; ∑ l ∈ range N, bb_KT (r + l) * z l) / 302231454903657293676544
    refine le_trans ?_ (div_le_div_of_nonneg_right (mul_le_mul_of_nonneg_left (T one_lt_two z x) (Nat.cast_nonneg _)) (by norm_num))
    --> ⊢ … ≤ ↑(z (κ x)) * (16384 * ∑ y, UK s u x y ^ (1 + 1) * ↑(z (κ y))) / 302231454903657293676544
    simp only [mul_sum, sum_div]
    --> ⊢ ∑ x_1, g (κ x) * (UK s u * UK s u) x x_1 * g (κ x_1) ≤ ∑ i, ↑(z (κ x)) * (16384 * (UK s u x i ^ (1 + 1) * ↑(z (κ i)))) / 302231454903657293676544
    refine sum_le_sum fun x' _ => ?_
    --> x' : U s ↑u;  x✝ : x' ∈ univ
    --> ⊢ g (κ x) * (UK s u * UK s u) x x' * g (κ x') ≤ ↑(z (κ x)) * (16384 * (UK s u x x' ^ (1 + 1) * ↑(z (κ x')))) / 302231454903657293676544
    rw [Pi.mul_apply, Pi.mul_apply]
    --> ⊢ g (κ x) * (UK s u x x' * UK s u x x') * g (κ x') ≤ …
    linear_combination UK s u x x' ^ 2 * mul_le_mul (h1 _ (C.lt x)) (h1 _ (C.lt x')) (g0 _) (by positivity)

theorem nonempty (p : Fin 3) : Nonempty (U s p) := (nonempty_of_sum_ne_zero (ne_zero_of_eq_one (h.sum_pi p))).to_type

theorem exists_equiv : ∃ e : Tri s ≃ Eng.Sig s, (∀ x, ty (tri x) = (e x).1) ∧
    ∀ x y, Eng.dKd (Circ.KS s) (e x) (e y) = triD x * triK (UK s) x y * triD y := by
  let e := tri.trans (Equiv.ofBijective _ h.units_bij).symm
  have k (x) : h.units (e x) = tri x := Equiv.ofBijective_apply_symm_apply _ h.units_bij _
  exact ⟨e, fun x => by rw [← h.ty_units, k], fun x y => by rw [h.dKd_eq, ← h.ty_units, ← h.ty_units, k, k, Fin.prod_univ_three, mul_assoc (UK ..)]; /-> x y : Tri s  ⊢ bb_D s (ty (tri x)) * (UK s 0 (tri x 0) (tri y 0) * (UK s 1 (tri x 1) (tri y 1) * UK s 2 (tri x 2) (tri y 2))) * bb_D s (ty (tri y)) = triD x * triK (UK s) x y * triD y -/ rfl⟩

theorem eq_triv (H : bb_n s p = 1 ∧ bb_A s p = 0) (x y : U s p) : x = y := by
  have := (h.un.size s h.lt p p.2).2.2.2 _ y.1.2
  --> this : bb_ar s ↑p ↑y.fst ≤ bb_A s ↑p
  obtain ⟨t, e⟩ := x
  --> t : Fin (bb_n s ↑p);  e : Fin (bb_ar s ↑p ↑t) ↪ Fin (cd_q s)  ⊢ ⟨t, e⟩ = y
  obtain rfl : t = y.1 := by omega
  --> ⊢ ⟨y.fst, e⟩ = y
  rw [show e = y.2 from Circ.clr_ext (by omega)]

theorem UK_triv (H : bb_n s p = 1 ∧ bb_A s p = 0) (x y : U s p) : UK s p x y = 1 := by
  rw [← h.UK_pi x, ← mul_one (UK s p x y), ← h.sum_pi p, mul_sum]
  --> ⊢ ∑ i, UK s p x y * bb_pi s ↑p ↑i.fst = ∑ y, UK s p x y * bb_pi s ↑p ↑y.fst
  exact sum_congr rfl fun z _ => by rw [h.eq_triv H y z]

theorem rev {n} (hn : Upd p n) {a : U s p} (H : bb_step s o v p (ty (n a)) θ t = 1) (he : e < 3) :
    Nrm e (UK s p) (fun x => UV s (if v = 0 ∧ e = 2 then 2 else v) p a x * bb_T s o e (p + 1) (ty (n x)))
      (bb_T s o e p (ty (n a))) :=
  (h.chk hn ((Nat.one_ne_zero.ite_eq_left_iff.1 H).1 e he)).congr fun x => by simp only [bb_wt, if_pos he, h.ty_spec, hn.self, UV]

variable (jb : Facts_BJob)
include jb

theorem step (p u w : Fin 3) (n : U s p → U s u → U s w → Tri s) (H : ∀ f : Units s, bb_step s o v p (ty f) θ t = 1) (hθ : 0 ≤ θ)
    (hn : (∀ b c, Upd p (tri <| n · b c)) ∧ (∀ a c, Upd u (tri <| n a · c)) ∧ ∀ a b, Upd w (tri <| n a b ·) := by
      refine ⟨?_, ?_, ?_⟩ <;> exact fun _ _ _ _ => funext fun | 0 | 1 | 2 => rfl)
    (e : (p.1 + 2 * 0) % 3 = p ∧ (p.1 + 2 * 1) % 3 = w ∧ (p.1 + 2 * 2) % 3 = u := by decide) :
    Step (UK s p) (UK s u) (UK s w) (UV s v p) (triT o 3 p <| n · · ·) (triT o 1 p <| n · · ·)
      (triT o 3 (p + 1) <| n · · ·) (triT o 1 (p + 1) <| n · · ·) θ := by
  have k (a b c) := (Nat.one_ne_zero.ite_eq_left_iff.1 (H (tri (n a b c)))).2
  --> k : ∀ (a : U s ↑p) (b : U s ↑u) (c : U s ↑w), bb_chk s o v 3 (↑p) (ty (tri (n a b c))) (↑p) 0 (bb_T s o 3 (↑p + 1) (ty (tri (n a b c)))) = 1 ∧ (bb_n s ↑p = 1 ∧ bb_A s ↑p = 0 ∨ (∀ i < 3, bb_chk s o v (4 + i) (↑p) (ty (tri (n a b c))) ((↑p + 2 * i) % 3) 1 (bb_T s o (4 + i) (↑p) (ty (tri (n a b c)))) = 1) ∧ t < bb_nG s ↑p ∧ bb_T s o 6 (↑p) (ty (tri (n a b c))) ≤ θ * bb_F (bb_G s (↑p) t + bb_ty s (↑p) (ty (tri (n a b c)))))
  have K := h.isKer_UK p
  --> K : IsKer (UK s p)
  have y (a b c) : bb_ty s p (ty (tri (n a b c))) = a.1 := by rw [(h.ty_spec _).2, (hn.1 b c).self]
  refine ⟨(h.UK_sub p).1, fun _ _ _ _ => ⟨(F_pos _).le, h.UV_nonneg ..⟩,
    fun a b c => by simpa [triT] using h.rev (hn.1 b c) (a := a) (H _) (e := 1), _,
    fun ⟨a, b, c, x⟩ => bb_mix s o v p (ty (tri (n a b c))) (ty (tri (n x b c))) (UK s p a x) (triT o 8 p (n x b c)),
    (h.UK_sub p).2, fun _ => h.mix_nonneg _ (K.1 ..) (F_pos _), ?_, fun b c x t z hz => ?_⟩
  --> ⊢ Nrm 1 (kron (UK s p - 1) (kron (UK s u) (kron (UK s w) (UK s p)))) (fun y => (fun x => match x with | (a, b, c, x) => bb_mix s o v (↑p) (ty (tri (n a b c))) (ty (tri (n x b c))) (UK s p a x) (triT o 8 (↑p) (n x b c))) y * triT o 1 (↑p + 1) (n y.2.2.2 y.2.1 y.2.2.1)) θ
  · by_cases T : bb_n s p = 1 ∧ bb_A s p = 0
    --> T : bb_n s ↑p = 1 ∧ bb_A s ↑p = 0
    · exact top_zero (by simp [kron, h.UK_triv T]) (fun _ => mul_nonneg (h.mix_nonneg _ (K.1 ..) (F_pos _)) (F_pos _).le) hθ
    --> T : ¬(bb_n s ↑p = 1 ∧ bb_A s ↑p = 0)
    replace k (a b c) := (k a b c).2.resolve_left T
    --> k : ∀ (a : U s ↑p) (b : U s ↑u) (c : U s ↑w), …
    have f (p) := (h.nonempty p).some
    --> f : (p : Fin 3) → U s ↑p
    have l (a b c) := (k a b c).1
    --> l : ∀ (a : U s ↑p) (b : U s ↑u) (c : U s ↑w), ∀ i < 3, bb_chk s o v (4 + i) (↑p) (ty (tri (n a b c))) ((↑p + 2 * i) % 3) 1 (bb_T s o (4 + i) (↑p) (ty (tri (n a b c)))) = 1
    simp only [Nat.forall_lt_succ_right, e] at l
    rw [← mul_one θ]
    --> ⊢ Nrm 1 … … (θ * 1)
    exact ((h.nrm_gap (G := fun i => bb_F (bb_G s p t + i)) (fun _ => F_pos _) (jb.gap s h.lt p p.2 t (k (f _) (f _) (f _)).2.1)).smul hθ).fubini
      fun a => ((h.chk (hn.2.1 a (f _)) (l a (f _) _).2).mono (y a (f _) (f _) ▸ (k ..).2.2)).fubini
      fun b => (h.chk (hn.2.2 a b) (l ..).1.2).fubini fun c => h.chk (hn.1 b c) (l ..).1.1.2
  --> H : ∀ (f : Units s), bb_step s o v (↑p) (ty f) θ t✝ = 1
  --> k : ∀ (a : U s ↑p) (b : U s ↑u) (c : U s ↑w), … ∧ (bb_n s ↑p = 1 ∧ bb_A s ↑p = 0 ∨ … ∧ t✝ < bb_nG s ↑p ∧ … ≤ θ * bb_F (bb_G s (↑p) t✝ + bb_ty s (↑p) (ty (tri (n a b c)))))
  --> b : U s ↑u;  c : U s ↑w;  x : U s ↑p;  t : ℝ;  z : U s ↑p → ℝ;  hz : ∑ a, z a * bb_pi s ↑p ↑a.fst = 0
  --> ⊢ ∑ a, triT o 3 (↑p) (n a b c) * UV s v p a x * (t + z a) ^ 2 ≤ triT o 3 (↑p + 1) (n x b c) * t ^ 2 + ∑ a, (fun x => match x with | (a, b, c, x) => bb_mix s o v (↑p) (ty (tri (n a b c))) (ty (tri (n x b c))) (UK s p a x) (triT o 8 (↑p) (n x b c))) (a, b, c, x) * z a ^ 2
  refine (label_ineq _ _ z (triT o 7 p (n x b c)) t (T_pos s o 8 p (ty (tri (n x b c)))) hz).trans ?_
  --> ⊢ (∑ s_1, (triT o 3 (↑p) (n s_1 b c) * UV s v p s_1 x + (bb_T s o 8 (↑p) (ty (tri (n x b c))))⁻¹ * |triT o 3 (↑p) (n s_1 b c) * UV s v p s_1 x - triT o 7 (↑p) (n x b c) * bb_pi s ↑p ↑s_1.fst|)) * t ^ 2 + ∑ s_1, (triT o 3 (↑p) (n s_1 b c) * UV s v p s_1 x + bb_T s o 8 (↑p) (ty (tri (n x b c))) * |triT o 3 (↑p) (n s_1 b c) * UV s v p s_1 x - triT o 7 (↑p) (n x b c) * bb_pi s ↑p ↑s_1.fst|) * z s_1 ^ 2 ≤ …
  unfold triT
  grw [← (h.chk (hn.1 b c) (k x b c).1).sum rfl]
  simp [bb_wt, bb_mix, y, UV, K.symm x]

theorem row {r : ℕ → ℕ} (H : ∀ p < 3, ∀ f : Units s, bb_step s o v p (ty f) θ (r p) = 1) (hθ : 0 ≤ θ) :
    (∀ L, (∀ p, Below (L p) (UK s p)) → Fwd (triK (UK s)) (triK L) (triK (UV s v)) (triT o 3 0) (triT o 3 3) (triT o 1 3) θ) ∧
    ∀ e < 3, ∀ x, Nrm e (triK (UK s)) (fun y => triK (UV s (if v = 0 ∧ e = 2 then 2 else v)) x y * triT o e 3 y) (triT o e 0 x) :=
  have H (p : Fin 3) := H p p.2
  ⟨fun _ k => fwd_row (k 0) (k 1) (k 2) (triT o 3) (triT o 1) (h.step jb 0 1 2 (·, ·, ·) (H 0) hθ)
    (h.step jb 1 2 0 (fun b c a => (a, b, c)) (H 1) hθ) (h.step jb 2 0 1 (fun c a b => (a, b, c)) (H 2) hθ), fun e he => by
    --> ⊢ ∀ (x : Tri s), Nrm e (triK (UK s)) (fun y => triK (UV s (if v = 0 ∧ e = 2 then 2 else v)) x y * triT o e 3 y) (triT o e 0 x)
    refine rev_row (triT o e) (h.UV_nonneg 0) (h.UV_nonneg 1) (fun _ b c => h.rev (n := fun a => tri (a, b, c)) ?_ (H 0 _) he)
      (fun _ c a => h.rev (n := fun b => tri (a, b, c)) ?_ (H 1 _) he)
      (fun _ a b => h.rev (n := fun c => tri (a, b, c)) ?_ (H 2 _) he) <;> exact fun _ _ => funext fun | 0 | 1 | 2 => rfl⟩

theorem job {n} (hv : v ≠ 0) (H : ∀ t < cd_nT s, bb_job s J n v θ R t = 1) : ∃ L, L ^ 2 ≤ R ∧
    Job (triK (UK s)) (triK (UV s v)) (triD · ^ 4) (triT (bb_row s J 0) 9 0) (triT (bb_row s J 0) 9 1)
      (triT (bb_row s J (n + 1)) 0 3) n θ L := by
  choose h1 h2 h3 h4 h5 h6 h7 h8 using fun f => Nat.one_ne_zero.ite_eq_left_iff.1 (H _ (h.ty_spec f).1)
  --> h1 : ∀ (f : Units s), ∀ i < n + 1, ∀ p < 3, bb_step s (bb_row s J i) (if i = 0 then 0 else v) p (ty f) θ (bb_ref s J i p) = 1
  --> h2 : ∀ (f : Units s), ∀ i < n + 1, ∀ e < 3, (bb_D s (ty f) ^ 4 * if i = 0 then bb_S s J 0 9 (e / 2) (ty f) else bb_S s J i e 0 (ty f)) ≤ bb_S s J (i + 1) e 3 (ty f)
  --> h3 : ∀ (f : Units s), ∀ i < n + 1, (bb_S s J (i + 1) 3 3 (ty f) * if i = 0 then bb_D s (ty f) ^ 4 * bb_S s J 0 9 0 (ty f) else bb_D s (ty f) ^ 4) ≤ bb_S s J i 3 0 (ty f)
  --> h4 : ∀ (f : Units s), 1 ≤ bb_S s J 0 1 3 (ty f)
  --> h5 : ∀ (f : Units s), bb_S s J 0 9 0 (ty f) ≤ bb_S s J (n + 1) 3 3 (ty f)
  --> h6 : ∀ (f : Units s), bb_S s J 0 9 1 (ty f) * bb_S s J (n + 1) 2 3 (ty f) ≤ bb_S s J 0 2 3 (ty f)
  --> h7 : ∀ (f : Units s), bb_S s J 0 2 0 (ty f) ^ 2 ≤ R;  h8 : ∀ (f : Units s), 0 ≤ θ
  have x : Tri s := tri.symm fun p => (h.nonempty p).some
  have r (i hi) := h.row jb (fun p hp f => h1 f i hi p hp) (h8 (tri x))
  have w (x : Tri s) : 0 ≤ triD x ^ 4 := by positivity
  have T {o c p} {x : Tri s} : 0 ≤ triT o c p x := (F_pos _).le
  let ρ (e i) : Tri s → ℝ := triT (bb_row s J (i + 1)) e 3
  have k (e) (he : e < 3) : Rev e (triK (UK s)) (triK (UV s v)) (triD · ^ 4) (triT (bb_row s J 0) 9 (e / 2)) (ρ e) n :=
    fun x => ⟨T, h2 _ 0 n.succ_pos e he, fun i hi => ((((r (i + 1) (by omega)).2 e he x).smul (w x)).mono
      (h2 _ (i + 1) (by omega) e he)).congr (by simp [hv, ρ])⟩
  have b (p) : Below 1 (UK s p) := ⟨IsKer.one.psd, (h.UK_sub p).1⟩
  have e : triK (s := s) (fun _ => 1) = 1 := by ext; /-> ⊢ triK (fun x => 1) x✝¹ x✝ = 1 x✝¹ x✝ -/ simp [triK, kron]
  refine ⟨_, h7 (tri x), B1.job w h.triV_nonneg ρ (ρ 3) (k 0 (by omega)) (k 1 (by omega)) (k 2 (by omega)) (fun _ _ => T)
    (.anti ?_ (fun _ => mul_nonneg T (mul_nonneg (w _) T)) fun _ => h3 _ 0 n.succ_pos)
    (fun i hi => ⟨_, (r (i + 1) (by omega)).1 _ fun p => PSD.below (h.isKer_UK p).2, fun _ => h3 _ (i + 1) (by omega)⟩)
    (fun _ => h5 _) (((r 0 n.succ_pos).2 2 (by omega) x).anti (fun _ => mul_nonneg T T) fun _ => (h6 _).trans (by simp [triK, kron, UV, bb_V, triT, bb_S]))⟩
  --> ⊢ Nrm 1 (triK (UK s) - 1) (fun x => bb_S s J 0 3 0 (ty (tri x))) θ
  replace r := (r 0 n.succ_pos).1 _ b
  --> r : Fwd (triK (UK s)) (triK fun p => 1) (triK (UV s (if 0 = 0 then 0 else v))) (triT (bb_row s J 0) 3 0) (triT (bb_row s J 0) 3 3) (triT (bb_row s J 0) 1 3) θ
  rw [e, if_pos rfl, show triK (UV s 0) = fun _ => triK (UV s 0) x by ext; simp [triK, kron, UV, bb_V]] at r
  --> r : Fwd (triK (UK s)) 1 (fun x_1 => triK (UV s 0) x) (triT (bb_row s J 0) 3 0) (triT (bb_row s J 0) 3 3) (triT (bb_row s J 0) 1 3) θ
  exact r.last
    (by simp only [triK, kron, UV, bb_V, if_true, Fintype.sum_prod_type, ← mul_sum, h.sum_pi, mul_one]) (h8 (tri x))
    (fun _ => ⟨T, T, h4 _⟩) (e ▸ ((b 0).kron ((b 1).kron (b 2))).2)

end Ok
end
end Potts.B1
end

section -- Young.Blk
/-! Tableaux, and block matrices `⊕ₘ X m ⊗ 1`. -/
namespace Potts.Young
noncomputable section
open Numerics Matrix Finset Kronecker

def walk (u : ℕ) (w : List ℕ) : ℕ := w.foldl yg_rem u

/-- The words of `n` contents that can be removed from `u` in turn. -/
def paths : ℕ → ℕ → Finset (List ℕ)
  | 0, u => if u = 0 then ∅ else {[]}
  | n + 1, u => (range 64).biUnion fun c => (paths n (yg_rem u c)).image (c :: ·)

/-- A basis of the irreducible representation `m` of `Sₙ`. -/
abbrev Tab (n m : ℕ) : Type := paths n (yg_sh n m)

/-- A basis of `⊕ₘ ℝ^(c m) ⊗ Vₘ`. -/
abbrev Loc (n : ℕ) (c : ℕ → ℕ) : Type := (m : Fin yg_S) × (Fin (c m) × Tab n m)

def mat (a b : ℕ) (X : ℕ → ℕ → ℝ) : Matrix (Fin a) (Fin b) ℝ := .of fun i j => X i j

@[simp] theorem mat_apply (a b : ℕ) (X : ℕ → ℕ → ℝ) (i j) : mat a b X i j = X i j := rfl

theorem mat_transpose (a b : ℕ) (X : ℕ → ℕ → ℝ) : (mat a b X)ᵀ = mat b a fun i j => X j i := rfl

theorem mat_mul (a b c : ℕ) (X Y : ℕ → ℕ → ℝ) :
    mat a b X * mat b c Y = mat a c fun i k => ∑ j ∈ range b, X i j * Y j k := by
  ext; /-> i✝ : Fin a;  j✝ : Fin c  ⊢ (mat a b X * mat b c Y) i✝ j✝ = mat a c (fun i k => ∑ j ∈ range b, X i j * Y j k) i✝ j✝ -/ simp [Matrix.mul_apply, sum_range]

variable {n : ℕ} {c c' c'' : ℕ → ℕ}

def blk (n : ℕ) (X : ∀ m, Matrix (Fin (c m)) (Fin (c' m)) ℝ) : Matrix (Loc n c) (Loc n c') ℝ :=
  blockDiagonal' fun m : Fin yg_S => X m ⊗ₖ (1 : Matrix (Tab n m) (Tab n m) ℝ)

variable (X Y : ∀ m, Matrix (Fin (c m)) (Fin (c' m)) ℝ)

@[simp] theorem blk_apply_eq (m : Fin yg_S) (i j) (t u : Tab n m) :
    blk n X ⟨m, i, t⟩ ⟨m, j, u⟩ = if t = u then X m i j else 0 := by
  simp [blk, one_apply]

theorem blk_apply_ne {x : Loc n c} {y : Loc n c'} (h : x.1 ≠ y.1) : blk n X x y = 0 :=
  blockDiagonal'_apply_ne _ _ _ h

theorem blk_mul_apply {κ : Type} (M : Matrix (Loc n c') κ ℝ) (m : Fin yg_S) (i) (t : Tab n m) (y : κ) :
    (blk n X * M) ⟨m, i, t⟩ y = ∑ j, X m i j * M ⟨m, j, t⟩ y := by
  rw [Matrix.mul_apply, Fintype.sum_sigma, Fintype.sum_eq_single m]
  --> ⊢ ∑ y_1, blk n X ⟨m, (i, t)⟩ ⟨m, y_1⟩ * M ⟨m, y_1⟩ y = ∑ j, X (↑m) i j * M ⟨m, (j, t)⟩ y
  · simp only [Fintype.sum_prod_type, blk_apply_eq, ite_mul, zero_mul, sum_ite_eq, mem_univ, if_true]
  --> ⊢ ∀ (x : Fin yg_S), x ≠ m → ∑ y_1, blk n X ⟨m, (i, t)⟩ ⟨x, y_1⟩ * M ⟨x, y_1⟩ y = 0
  · exact fun m' h => sum_eq_zero fun _ _ => by rw [blk_apply_ne X h.symm, zero_mul]

theorem blk_mul (Y : ∀ m, Matrix (Fin (c' m)) (Fin (c'' m)) ℝ) :
    blk n X * blk n Y = blk n fun m => X m * Y m := by
  simp only [blk, ← blockDiagonal'_mul, ← mul_kronecker_mul, mul_one]

theorem blk_transpose : (blk n X)ᵀ = blk n fun m => (X m)ᵀ := by
  simp only [blk, blockDiagonal'_transpose, ← kroneckerMap_transpose, transpose_one]

theorem mul_blk_apply {κ : Type} (M : Matrix κ (Loc n c) ℝ) (m : Fin yg_S) (j) (t : Tab n m) (y : κ) :
    (M * blk n X) y ⟨m, j, t⟩ = ∑ i, M y ⟨m, i, t⟩ * X m i j := by
  rw [← transpose_apply (M * _), transpose_mul, blk_transpose, blk_mul_apply]
  --> ⊢ ∑ j_1, (X ↑m)ᵀ j j_1 * Mᵀ ⟨m, (j_1, t)⟩ y = ∑ i, M y ⟨m, (i, t)⟩ * X (↑m) i j
  simp [mul_comm]

theorem blk_add : blk n X + blk n Y = blk n fun m => X m + Y m := by
  simp only [blk, ← blockDiagonal'_add, add_kronecker]; /-> ⊢ blockDiagonal' ((fun m => kroneckerMap (fun x1 x2 => x1 * x2) (X ↑m) 1) + fun m => kroneckerMap (fun x1 x2 => x1 * x2) (Y ↑m) 1) = blockDiagonal' fun m => kroneckerMap (fun x1 x2 => x1 * x2) (X ↑m) 1 + kroneckerMap (fun x1 x2 => x1 * x2) (Y ↑m) 1 -/ rfl

theorem blk_smul (a : ℝ) : a • blk n X = blk n fun m => a • X m := by
  simp only [blk, ← blockDiagonal'_smul, smul_kronecker]; /-> ⊢ blockDiagonal' (a • fun m => kroneckerMap (fun x1 x2 => x1 * x2) (X ↑m) 1) = blockDiagonal' fun m => a • kroneckerMap (fun x1 x2 => x1 * x2) (X ↑m) 1 -/ rfl

theorem blk_sub : blk n X - blk n Y = blk n fun m => X m - Y m := by
  simp [sub_eq_iff_eq_add, blk_add]

theorem blk_zero : blk n (fun m => (0 : Matrix (Fin (c m)) (Fin (c' m)) ℝ)) = 0 := by
  simp only [blk, zero_kronecker]; /-> ⊢ (blockDiagonal' fun m => 0) = 0 -/ exact blockDiagonal'_zero

theorem blk_sum {ι : Type} (s : Finset ι) (X : ι → ∀ m, Matrix (Fin (c m)) (Fin (c' m)) ℝ) :
    ∑ i ∈ s, blk n (X i) = blk n fun m => ∑ i ∈ s, X i m := by
  induction s using Finset.cons_induction <;> simp [blk_zero, blk_add, *]

theorem blk_diagonal (a : ∀ m, Fin (c m) → ℝ) :
    blk n (fun m => diagonal (a m)) = diagonal fun x => a x.1 x.2.1 := by
  simp only [blk, ← diagonal_one, diagonal_kronecker_diagonal, blockDiagonal'_diagonal, mul_one]

theorem blk_one : blk n (fun m => (1 : Matrix (Fin (c m)) (Fin (c m)) ℝ)) = 1 :=
  blk_diagonal fun _ _ => 1

theorem blk_congr {X Y : ∀ m, Matrix (Fin (c m)) (Fin (c' m)) ℝ} (h : ∀ m < yg_S, X m = Y m) :
    blk n X = blk n Y := by
  simp only [blk, h _ (Fin.is_lt _)]

theorem blk_posSemidef {X : ∀ m, Matrix (Fin (c m)) (Fin (c m)) ℝ} (h : ∀ m < yg_S, (X m).PosSemidef) :
    (blk n X).PosSemidef := by
  have (m : ℕ) : ∃ Y : Matrix (Fin (c m)) (Fin (c m)) ℝ, m < yg_S → X m = Yᵀ * Y := by
    by_cases hm : m < yg_S
    --> hm : m < yg_S
    · open MatrixOrder in
      obtain ⟨Y, hY⟩ := CStarAlgebra.nonneg_iff_eq_star_mul_self.1 (h m hm).nonneg
      --> Y : Matrix (Fin (c m)) (Fin (c m)) ℝ;  hY : X m = star Y * Y
      exact ⟨Y, fun _ => hY⟩
    --> hm : ¬m < yg_S
    · exact ⟨0, by simp [hm]⟩
  choose Y hY using this
  --> Y : (m : ℕ) → Matrix (Fin (c m)) (Fin (c m)) ℝ;  hY : ∀ m < yg_S, X m = (Y m)ᵀ * Y m
  rw [blk_congr hY, ← blk_mul, ← blk_transpose]
  --> ⊢ ((blk n Y)ᵀ * blk n Y).PosSemidef
  exact posSemidef_conjTranspose_mul_self _

/-- An orthogonal matrix between two index types. -/
structure Orth {ι κ : Type} [Fintype ι] [Fintype κ] [DecidableEq ι] [DecidableEq κ] (O : Matrix ι κ ℝ) : Prop where
  mul_t : O * Oᵀ = 1
  t_mul : Oᵀ * O = 1

theorem Orth.of_card {ι κ : Type} [Fintype ι] [Fintype κ] [DecidableEq ι] [DecidableEq κ] {O : Matrix ι κ ℝ}
    (h : Fintype.card ι = Fintype.card κ) (h1 : O * Oᵀ = 1) : Orth O :=
  ⟨h1, (mul_eq_one_comm_of_equiv (Fintype.equivOfCardEq h)).1 h1⟩

end
end Potts.Young
end

section -- Young.Rep
/-! Young's orthogonal form. -/
namespace Potts.Young
noncomputable section
open Numerics Matrix Finset Equiv

variable {n r u v a b c i : ℕ} {w p t : List ℕ}

theorem rem_dom (h : yg_rem u c ≠ 0) : u < 32 * yg_S ∧ c < 64 := by
  by_contra h'; /-> h' : ¬(u < 32 * yg_S ∧ c < 64)  ⊢ False -/ exact h (if_neg h')

@[simp] theorem walk_nil : walk u [] = u := rfl
@[simp] theorem walk_cons : walk u (c :: w) = walk (yg_rem u c) w := rfl
@[simp] theorem walk_append : walk u (p ++ t) = walk (walk u p) t := List.foldl_append

theorem sum_paths_succ {M : Type} [AddCommMonoid M] (F : List ℕ → M) :
    ∑ w ∈ paths (n + 1) u, F w = ∑ c ∈ range 64, ∑ w ∈ paths n (yg_rem u c), F (c :: w) := by
  rw [paths, sum_biUnion]
  --> ⊢ ∑ x ∈ range 64, ∑ i ∈ Finset.image (fun x_1 => x :: x_1) (paths n (yg_rem u x)), F i = …
  · simp
  --> ⊢ (↑(range 64)).PairwiseDisjoint fun c => Finset.image (fun x => c :: x) (paths n (yg_rem u c))
  · intro a _ b _ h
    --> a : ℕ;  a✝¹ : a ∈ ↑(range 64);  b : ℕ;  a✝ : b ∈ ↑(range 64);  h : a ≠ b
    --> ⊢ Function.onFun Disjoint (fun c => Finset.image (fun x => c :: x) (paths n (yg_rem u c))) a b
    simp [Function.onFun, Finset.disjoint_left, h.symm]

def swp : ℕ → List ℕ → List ℕ
  | 0, a :: b :: w => b :: a :: w
  | i + 1, a :: w => a :: swp i w
  | _, w => w

def ca (a b : ℕ) : ℝ := ((a : ℝ) - b)⁻¹
def cb (a b : ℕ) : ℝ := √(1 - ca a b ^ 2)

def act (i : ℕ) (f : List ℕ → ℝ) (w : List ℕ) : ℝ :=
  ca (w.getD i 0) (w.getD (i + 1) 0) * f w + cb (w.getD i 0) (w.getD (i + 1) 0) * f (swp i w)

variable {f : List ℕ → ℝ}

theorem act_zero : act 0 f (a :: b :: w) = ca a b * f (a :: b :: w) + cb a b * f (b :: a :: w) := rfl
theorem act_succ : act (i + 1) f (a :: w) = act i (fun t => f (a :: t)) w := rfl

theorem act_right : act (p.length + i) f (p ++ w) = act i (fun t => f (p ++ t)) w := by
  induction p generalizing f with
  --> ⊢ act ([].length + i) f ([] ++ w) = act i (fun t => f ([] ++ t)) w
  | nil => simp
  --> a : ℕ;  ih : ∀ {f : List ℕ → ℝ}, act (p.length + i) f (p ++ w) = act i (fun t => f (p ++ t)) w
  --> ⊢ act ((a :: p).length + i) f (a :: p ++ w) = act i (fun t => f (a :: p ++ t)) w
  | cons a p ih => rw [List.length_cons, add_right_comm, List.cons_append, act_succ, ih]; /-> ⊢ act i (fun t => f (a :: (p ++ t))) w = act i (fun t => f (a :: p ++ t)) w -/ rfl

theorem act_right0 : act p.length f (p ++ w) = act 0 (fun t => f (p ++ t)) w := act_right (i := 0)

theorem split_at (h : w.length = r + n) : ∃ p t, w = p ++ t ∧ p.length = r ∧ t.length = n :=
  ⟨w.take r, w.drop r, by simp, by simp [h], by simp [h]⟩

theorem split_two (h : i + 1 < w.length) : ∃ p a b t, w = p ++ a :: b :: t ∧ p.length = i := by
  obtain ⟨p, t, rfl, hp, ht⟩ := split_at (show w.length = i + (w.length - i - 2 + 2) by omega)
  --> p t : List ℕ;  h : i + 1 < (p ++ t).length;  hp : p.length = i
  --> ht : t.length = (p ++ t).length - i - 2 + 2
  --> ⊢ ∃ p_1 a b t_1, p ++ t = p_1 ++ a :: b :: t_1 ∧ p_1.length = i
  match t, ht with
  --> ht : t✝.length = (p ++ t✝).length - i - 2 + 2;  a b : ℕ
  --> x✝ : (a :: b :: t).length = (p ++ a :: b :: t).length - i - 2 + 2
  --> h : i + 1 < (p ++ a :: b :: t).length
  --> ⊢ ∃ p_1 a_1 b_1 t_1, p ++ a :: b :: t = p_1 ++ a_1 :: b_1 :: t_1 ∧ p_1.length = i
  | a :: b :: t, _ => exact ⟨p, a, b, t, rfl, hp⟩

theorem act_left (h : i + 1 < w.length) : act i f (w ++ t) = act i (fun p => f (p ++ t)) w := by
  obtain ⟨p, a, b, w, rfl, rfl⟩ := split_two h
  --> p : List ℕ;  a b : ℕ;  h : p.length + 1 < (p ++ a :: b :: w).length
  --> ⊢ act p.length f (p ++ a :: b :: w ++ t) = act p.length (fun p => f (p ++ t)) (p ++ a :: b :: w)
  simp only [List.append_assoc, List.cons_append, act_right0, act_zero]

@[simp] theorem length_swp : (swp i w).length = w.length := by
  fun_induction swp i w <;> simp [*]

theorem ca_swap (a b : ℕ) : ca b a = -ca a b := by rw [ca, ca, ← inv_neg, neg_sub]
theorem cb_swap (a b : ℕ) : cb b a = cb a b := by rw [cb, cb, ca_swap, neg_sq]

theorem cb_sq (a b : ℕ) : cb a b ^ 2 = 1 - ca a b ^ 2 := by
  wlog h : b ≤ a
  --> this : ∀ (a b : ℕ), b ≤ a → cb a b ^ 2 = 1 - ca a b ^ 2;  h : ¬b ≤ a
  · rw [cb_swap, ca_swap, neg_sq]; /-> ⊢ cb b a ^ 2 = 1 - ca b a ^ 2 -/ exact this _ _ (by omega)
  --> h : b ≤ a
  refine Real.sq_sqrt (sub_nonneg.2 ?_)
  --> ⊢ ca a b ^ 2 ≤ 1
  rw [ca, ← Nat.cast_sub h]
  --> ⊢ (↑(a - b))⁻¹ ^ 2 ≤ 1
  exact pow_le_one₀ (by positivity) (Nat.cast_inv_le_one _)

theorem cb_near (h : b = a + 1 ∨ a = b + 1) : cb a b = 0 := by
  rcases h with rfl | rfl <;> simp [cb, ca]

theorem cb_far (h : b + 1 < a) : cb a b ≠ 0 := by
  have : (1 : ℝ) < a - b := by rw [lt_sub_iff_add_lt']; /-> ⊢ ↑b + 1 < ↑a -/ exact_mod_cast h
  exact (Real.sqrt_pos.2 (sub_pos.2 (pow_lt_one₀ (inv_nonneg.2 (by linarith))
    (inv_lt_one_of_one_lt₀ this) two_ne_zero))).ne'

theorem act_act (h : i + 1 < w.length) : act i (act i f) w = f w := by
  obtain ⟨p, a, b, w, rfl, rfl⟩ := split_two h
  --> p : List ℕ;  a b : ℕ;  h : p.length + 1 < (p ++ a :: b :: w).length
  --> ⊢ act p.length (act p.length f) (p ++ a :: b :: w) = f (p ++ a :: b :: w)
  simp only [act_right0, act_zero, ca_swap a b, cb_swap a b]
  --> ⊢ ca a b * (ca a b * f (p ++ a :: b :: w) + cb a b * f (p ++ b :: a :: w)) + cb a b * (-ca a b * f (p ++ b :: a :: w) + cb a b * f (p ++ a :: b :: w)) = f (p ++ a :: b :: w)
  linear_combination f (p ++ a :: b :: w) * cb_sq a b

theorem act_comm {j : ℕ} (h : i + 1 < j) (hj : j + 1 < w.length) : act j (act i f) w = act i (act j f) w := by
  obtain ⟨p, a, b, w, rfl, rfl⟩ := split_two (show i + 1 < w.length by omega)
  --> p : List ℕ;  a b : ℕ;  hj : j + 1 < (p ++ a :: b :: w).length;  h : p.length + 1 < j
  --> ⊢ act j (act p.length f) (p ++ a :: b :: w) = act p.length (act j f) (p ++ a :: b :: w)
  obtain ⟨k, rfl⟩ : ∃ k, j = p.length + (k + 1 + 1) := ⟨j - p.length - 2, by omega⟩
  --> ⊢ act (p.length + (k + 1 + 1)) (act p.length f) (p ++ a :: b :: w) = act p.length (act (p.length + (k + 1 + 1)) f) (p ++ a :: b :: w)
  simp only [act_right0, act_right, act_zero, act_succ]
  --> ⊢ act k (fun t => ca a b * f (p ++ a :: b :: t) + cb a b * f (p ++ b :: a :: t)) w = ca a b * act k (fun t => f (p ++ a :: b :: t)) w + cb a b * act k (fun t => f (p ++ b :: a :: t)) w
  simp only [act]; ring

def dlt (w t : List ℕ) : ℝ := if t = w then 1 else 0

theorem act_symm (h : i + 1 < w.length) (h' : i + 1 < t.length) : act i (dlt t) w = act i (dlt w) t := by
  obtain ⟨p, a, b, w, rfl, rfl⟩ := split_two h
  --> p : List ℕ;  a b : ℕ;  h' : p.length + 1 < t.length;  h : p.length + 1 < (p ++ a :: b :: w).length
  --> ⊢ act p.length (dlt t) (p ++ a :: b :: w) = act p.length (dlt (p ++ a :: b :: w)) t
  obtain ⟨p', a', b', w', rfl, e⟩ := split_two h'
  --> p' : List ℕ;  a' b' : ℕ;  w' : List ℕ;  e : p'.length = p.length
  --> h' : p.length + 1 < (p' ++ a' :: b' :: w').length
  --> ⊢ act p.length (dlt (p' ++ a' :: b' :: w')) (p ++ a :: b :: w) = act p.length (dlt (p ++ a :: b :: w)) (p' ++ a' :: b' :: w')
  rw [act_right0, ← e, act_right0]
  --> ⊢ act 0 (fun t => dlt (p' ++ a' :: b' :: w') (p ++ t)) (a :: b :: w) = act 0 (fun t => dlt (p ++ a :: b :: w) (p' ++ t)) (a' :: b' :: w')
  have e1 (x y) : p ++ x = p' ++ y ↔ p = p' ∧ x = y := ⟨(List.append_inj · e.symm), by grind⟩
  simp only [act_zero, dlt, eq_comm (a := p' ++ _), e1, List.cons.injEq]
  --> ⊢ ((ca a b * if p = p' ∧ a = a' ∧ b = b' ∧ w = w' then 1 else 0) + cb a b * if p = p' ∧ b = a' ∧ a = b' ∧ w = w' then 1 else 0) = (ca a' b' * if p = p' ∧ a = a' ∧ b = b' ∧ w = w' then 1 else 0) + cb a' b' * if p = p' ∧ a = b' ∧ b = a' ∧ w = w' then 1 else 0
  have := cb_swap a b
  --> this : cb b a = cb a b
  grind

def Sg (n u i : ℕ) : Matrix (paths n u) (paths n u) ℝ := .of fun w t => act i (dlt t) w

open Classical in
def rho (n u : ℕ) : Perm (Fin n) →* Matrix (paths n u) (paths n u) ℝ :=
  if h : IsCox n (Sg n u) then h.exists_hom.choose else 1

variable (hY : Facts_Young)
include hY

structure Edge (u c : ℕ) : Prop where
  lt : yg_rem u c < u
  lvl : u % 32 - 1 = yg_rem u c % 32 - 1 + 1
  sq : yg_rem (yg_rem u c) c = 0
  last : u % 32 ≠ 2 ∨ c = 10 ∧ yg_rem u c = 1
  pos : 0 < yg_cnt (yg_rem u c)
  inj : ∀ v, yg_rem v c = yg_rem u c → v = u
  tl : ∀ e, yg_rem (yg_rem u c) e ≠ 0 → yg_rem (yg_rem (yg_rem u c) e) c = 0
  comm : ∀ e, yg_rem (yg_rem u c) e ≠ 0 → e = c + 1 ∨ c = e + 1 ∨ yg_rem (yg_rem u c) e = yg_rem (yg_rem u e) c
  far : ∀ e, yg_rem u e ≠ 0 → e ≠ c → e ≠ c + 1 ∧ c ≠ e + 1 ∧ yg_rem (yg_rem u c) e ≠ 0

theorem edge (h : yg_rem u c ≠ 0) : Edge u c := by
  obtain ⟨h1, h2, h3, h4, h5, h6, h7⟩ := (hY.edge u (rem_dom h).1 c (rem_dom h).2).resolve_left h
  --> h1 : yg_rem u c < u;  h2 : u % 32 - 1 = yg_rem u c % 32 - 1 + 1;  h3 : yg_rem (yg_rem u c) c = 0
  --> h4 : u % 32 ≠ 2 ∨ c = 10 ∧ yg_rem u c = 1;  h5 : 0 < yg_cnt (yg_rem u c)
  --> h6 : ∀ v < 32 * yg_S, yg_rem v c ≠ yg_rem u c ∨ v = u
  --> h7 : ∀ e < 64, yg_rem (yg_rem (yg_rem u c) e) c = 0 ∧ (e = c + 1 ∨ c = e + 1 ∨ yg_rem (yg_rem u c) e = yg_rem (yg_rem u e) c) ∧ (e = c ∨ yg_rem u e = 0 ∨ e ≠ c + 1 ∧ c ≠ e + 1 ∧ yg_rem (yg_rem u c) e ≠ 0)
  exact ⟨h1, h2, h3, h4, h5, fun v e => (h6 v (rem_dom (e ▸ h)).1).resolve_left (· e),
    fun e he => (h7 e (rem_dom he).2).1, fun e he => (h7 e (rem_dom he).2).2.1,
    fun e he hc => ((h7 e (rem_dom he).2).2.2.resolve_left hc).resolve_left he⟩

theorem rem_zero : yg_rem 0 c = 0 := by
  by_contra h; /-> h : ¬yg_rem 0 c = 0  ⊢ False -/ exact Nat.not_lt_zero _ (edge hY h).lt

theorem walk_zero : walk 0 w = 0 := by
  induction w <;> simp [rem_zero hY, *]

theorem live (h : walk u w ≠ 0) : u ≠ 0 := by
  rintro rfl; /-> h : walk 0 w ≠ 0  ⊢ False -/ exact h (walk_zero hY)

theorem mem_paths : w ∈ paths n u ↔ w.length = n ∧ walk u w ≠ 0 := by
  induction n generalizing u w with
  --> ⊢ w ∈ paths 0 u ↔ w.length = 0 ∧ walk u w ≠ 0
  | zero => rw [paths]; /-> ⊢ (w ∈ if u = 0 then ∅ else {[]}) ↔ w.length = 0 ∧ walk u w ≠ 0 -/ split_ifs <;> simp +contextual [*]
  | succ n ih =>
    --> ih : ∀ {u : ℕ} {w : List ℕ}, w ∈ paths n u ↔ w.length = n ∧ walk u w ≠ 0
    --> ⊢ w ∈ paths (n + 1) u ↔ w.length = n + 1 ∧ walk u w ≠ 0
    obtain _ | ⟨c, w⟩ := w <;> simp [paths, ih]
    --> c : ℕ  ⊢ w.length = n → ¬walk (yg_rem u c) w = 0 → c < 64
    exact fun _ h => (rem_dom (live hY h)).2

theorem len_paths (w : paths n u) : w.1.length = n := ((mem_paths hY).1 w.2).1

theorem cons_mem : c :: w ∈ paths (n + 1) u ↔ w ∈ paths n (yg_rem u c) := by simp [mem_paths hY]

theorem live_of_mem (h : w ∈ paths n u) : u ≠ 0 := live hY ((mem_paths hY).1 h).2

theorem paths_dead : paths n 0 = ∅ := eq_empty_of_forall_notMem fun _ h => live_of_mem hY h rfl

theorem sum_paths_add {M : Type} [AddCommMonoid M] (F : List ℕ → M) :
    ∑ w ∈ paths (r + n) u, F w = ∑ p ∈ paths r u, ∑ t ∈ paths n (walk u p), F (p ++ t) := by
  induction r generalizing u F with
  --> ⊢ ∑ w ∈ paths (0 + n) u, F w = ∑ p ∈ paths 0 u, ∑ t ∈ paths n (walk u p), F (p ++ t)
  | zero => rw [paths]; /-> ⊢ ∑ w ∈ paths (0 + n) u, F w = ∑ p ∈ if u = 0 then ∅ else {[]}, ∑ t ∈ paths n (walk u p), F (p ++ t) -/ split_ifs <;> simp [*, paths_dead]
  --> ih : ∀ {u : ℕ} (F : List ℕ → M), ∑ w ∈ paths (r + n) u, F w = ∑ p ∈ paths r u, ∑ t ∈ paths n (walk u p), F (p ++ t)
  --> ⊢ ∑ w ∈ paths (r + 1 + n) u, F w = ∑ p ∈ paths (r + 1) u, ∑ t ∈ paths n (walk u p), F (p ++ t)
  | succ r ih => rw [add_right_comm, sum_paths_succ, sum_paths_succ]; simp only [ih]; /-> ⊢ ∑ x ∈ range 64, ∑ p ∈ paths r (yg_rem u x), ∑ t ∈ paths n (walk (yg_rem u x) p), F (x :: (p ++ t)) = ∑ c ∈ range 64, ∑ w ∈ paths r (yg_rem u c), ∑ t ∈ paths n (walk u (c :: w)), F (c :: w ++ t) -/ rfl

/-- `u` is a live vertex of level `n`. -/
structure Lv (n u : ℕ) : Prop where
  lt : u < 32 * yg_S
  lvl : u % 32 - 1 = n
  pos : 0 < yg_cnt u
  root : n = 0 → u = 1

theorem Lv.rem (h : Lv (n + 1) u) (hc : yg_rem u c ≠ 0) : Lv n (yg_rem u c) := by
  have e := edge hY hc
  --> e : Edge u c
  exact ⟨e.lt.trans h.lt, by have := e.lvl; have := h.lvl; omega, e.pos, by have := e.last; have := h.lvl; /-> this✝ : u % 32 ≠ 2 ∨ c = 10 ∧ yg_rem u c = 1;  this : u % 32 - 1 = n + 1  ⊢ n = 0 → yg_rem u c = 1 -/ omega⟩

theorem Lv.walk (h : Lv (r + n) u) (hp : p ∈ paths r u) : Lv n (walk u p) := by
  obtain ⟨rfl, h'⟩ := (mem_paths hY).1 hp
  --> h' : Young.walk u p ≠ 0;  h : Lv (p.length + n) u;  hp : p ∈ paths p.length u
  clear hp
  induction p generalizing u with
  --> h' : Young.walk u [] ≠ 0;  h : Lv ([].length + n) u  ⊢ Lv n (Young.walk u [])
  | nil => simpa using h
  --> c : ℕ;  ih : ∀ {u : ℕ}, Young.walk u p ≠ 0 → Lv (p.length + n) u → Lv n (Young.walk u p)
  --> h' : Young.walk u (c :: p) ≠ 0;  h : Lv ((c :: p).length + n) u  ⊢ Lv n (Young.walk u (c :: p))
  | cons c p ih => exact ih h' (.rem hY (by rwa [add_right_comm]) (live hY (w := p) h'))

theorem cnt_zero (h : Lv n u) : yg_cnt 0 = 0 := by simpa using hY.cnt 0 (Nat.zero_lt_of_lt h.lt)

theorem Lv.card (h : Lv n u) : #(paths n u) = yg_cnt u := by
  induction n generalizing u with
  --> h : Lv 0 u  ⊢ #(paths 0 u) = yg_cnt u
  | zero => rw [hY.cnt u h.lt, if_pos h.lvl, paths]; /-> ⊢ #(if u = 0 then ∅ else {[]}) = min u 1 -/ split_ifs <;> simp <;> omega
  | succ n ih =>
    --> ih : ∀ {u : ℕ}, Lv n u → #(paths n u) = yg_cnt u;  h : Lv (n + 1) u  ⊢ #(paths (n + 1) u) = yg_cnt u
    rw [hY.cnt u h.lt, if_neg (by simp [h.lvl]), card_eq_sum_ones, sum_paths_succ]
    --> ⊢ ∑ c ∈ range 64, ∑ w ∈ paths n (yg_rem u c), 1 = ∑ c ∈ range 64, yg_cnt (yg_rem u c)
    refine sum_congr rfl fun c _ => ?_
    --> c : ℕ;  x✝ : c ∈ range 64  ⊢ ∑ w ∈ paths n (yg_rem u c), 1 = yg_cnt (yg_rem u c)
    by_cases hc : yg_rem u c = 0
    --> hc : yg_rem u c = 0
    · simp [hc, paths_dead hY, cnt_zero hY h]
    --> hc : ¬yg_rem u c = 0
    · simpa using ih (h.rem hY hc)

theorem Lv.nonempty (h : Lv n u) : (paths n u).Nonempty := card_pos.1 (h.card hY ▸ h.pos)

theorem lv_sh {m : ℕ} (h : 20 ≤ n) (h' : n < 31) (hm : m < yg_S) : Lv n (yg_sh n m) :=
  ⟨by rw [yg_sh]; omega, by rw [yg_sh]; omega, (hY.pos.2 n h' m hm).resolve_left (by omega), by omega⟩

theorem swp_mem (h : i + 1 < n) (hw : w ∈ paths n u) :
    cb (w.getD i 0) (w.getD (i + 1) 0) = 0 ∨ swp i w ∈ paths n u := by
  obtain ⟨rfl, h'⟩ := (mem_paths hY).1 hw
  --> h' : walk u w ≠ 0;  h : i + 1 < w.length;  hw : w ∈ paths w.length u
  --> ⊢ cb (w.getD i 0) (w.getD (i + 1) 0) = 0 ∨ swp i w ∈ paths w.length u
  simp only [mem_paths hY, length_swp, true_and]
  --> ⊢ cb (w.getD i 0) (w.getD (i + 1) 0) = 0 ∨ walk u (swp i w) ≠ 0
  obtain ⟨p, a, b, w, rfl, rfl⟩ := split_two h
  --> p : List ℕ;  a b : ℕ;  h' : walk u (p ++ a :: b :: w) ≠ 0
  --> hw : p ++ a :: b :: w ∈ paths (p ++ a :: b :: w).length u
  --> h : p.length + 1 < (p ++ a :: b :: w).length
  --> ⊢ cb ((p ++ a :: b :: w).getD p.length 0) ((p ++ a :: b :: w).getD (p.length + 1) 0) = 0 ∨ walk u (swp p.length (p ++ a :: b :: w)) ≠ 0
  clear h hw
  induction p generalizing u with
  | nil =>
    --> h' : walk u ([] ++ a :: b :: w) ≠ 0
    --> ⊢ cb (([] ++ a :: b :: w).getD [].length 0) (([] ++ a :: b :: w).getD ([].length + 1) 0) = 0 ∨ walk u (swp [].length ([] ++ a :: b :: w)) ≠ 0
    have h2 := live hY (w := w) h'
    --> h2 : yg_rem (yg_rem u a) b ≠ 0
    obtain h | h := or_assoc.2 ((edge hY (live hY (w := b :: w) h')).comm b h2)
    --> h : b = a + 1 ∨ a = b + 1
    · exact .inl (cb_near h)
    --> h : yg_rem (yg_rem u a) b = yg_rem (yg_rem u b) a
    · right; /-> ⊢ walk u (swp [].length ([] ++ a :: b :: w)) ≠ 0 -/ simpa [swp, h] using h'
  --> c : ℕ
  --> ih : ∀ {u : ℕ}, walk u (p ++ a :: b :: w) ≠ 0 → cb ((p ++ a :: b :: w).getD p.length 0) ((p ++ a :: b :: w).getD (p.length + 1) 0) = 0 ∨ walk u (swp p.length (p ++ a :: b :: w)) ≠ 0
  --> h' : walk u (c :: p ++ a :: b :: w) ≠ 0
  --> ⊢ cb ((c :: p ++ a :: b :: w).getD (c :: p).length 0) ((c :: p ++ a :: b :: w).getD ((c :: p).length + 1) 0) = 0 ∨ walk u (swp (c :: p).length (c :: p ++ a :: b :: w)) ≠ 0
  | cons c p ih => exact ih h'

theorem Sg_sum (h : i + 1 < n) (f : List ℕ → ℝ) (w : paths n u) : ∑ t, Sg n u i w t * f t = act i f w := by
  simp only [Sg, of_apply]
  --> ⊢ ∑ t, act i (dlt ↑t) ↑w * f ↑t = act i f ↑w
  rw [sum_coe_sort (paths n u) fun t => act i (dlt t) w * f t]
  --> ⊢ ∑ i_1 ∈ paths n u, act i (dlt i_1) ↑w * f i_1 = act i f ↑w
  simp only [act, dlt, add_mul, sum_add_distrib, mul_ite, ite_mul, mul_zero, zero_mul, mul_one, sum_ite_eq, w.2, if_true]
  --> ⊢ (ca ((↑w).getD i 0) ((↑w).getD (i + 1) 0) * f ↑w + if swp i ↑w ∈ paths n u then cb ((↑w).getD i 0) ((↑w).getD (i + 1) 0) * f (swp i ↑w) else 0) = ca ((↑w).getD i 0) ((↑w).getD (i + 1) 0) * f ↑w + cb ((↑w).getD i 0) ((↑w).getD (i + 1) 0) * f (swp i ↑w)
  obtain h | h := swp_mem hY h w.2 <;> simp only [h, zero_mul, ite_self, if_true]

theorem Sg_mul {κ : Type} (h : i + 1 < n) (F : κ → List ℕ → ℝ) :
    Sg n u i * (.of fun w k => F k w : Matrix (paths n u) κ ℝ) = .of fun w k => act i (F k) w := by
  ext w k; /-> w : ↥(paths n u);  k : κ  ⊢ (Sg n u i * of fun w k => F k ↑w) w k = of (fun w k => act i (F k) ↑w) w k -/ exact Sg_sum hY h (F k) w

theorem Sg_symm (h : i + 1 < n) : (Sg n u i)ᵀ = Sg n u i := by
  ext w t; /-> w t : ↥(paths n u)  ⊢ (Sg n u i)ᵀ w t = Sg n u i w t -/ exact act_symm (by rwa [len_paths hY]) (by rwa [len_paths hY])

theorem isCox_Sg : IsCox n (Sg n u) where
  sq i h := by
    --> ⊢ Sg n u i * Sg n u i = 1
    refine (Sg_mul hY h fun t : paths n u => act i (dlt t)).trans ?_
    --> ⊢ (of fun w k => act i (act i (dlt ↑k)) ↑w) = 1
    ext w t
    --> w t : ↥(paths n u)  ⊢ of (fun w k => act i (act i (dlt ↑k)) ↑w) w t = 1 w t
    simp [act_act (h.trans_eq (len_paths hY w).symm), dlt, one_apply]
  comm i j h h' := by
    --> ⊢ Sg n u j * Sg n u i = Sg n u i * Sg n u j
    refine (Sg_mul hY h' fun t : paths n u => act i (dlt t)).trans
      (.trans ?_ (Sg_mul hY (by omega) fun t : paths n u => act j (dlt t)).symm)
    --> ⊢ (of fun w k => act j (act i (dlt ↑k)) ↑w) = of fun w k => act i (act j (dlt ↑k)) ↑w
    ext w t
    --> w t : ↥(paths n u)
    --> ⊢ of (fun w k => act j (act i (dlt ↑k)) ↑w) w t = of (fun w k => act i (act j (dlt ↑k)) ↑w) w t
    exact act_comm h (by rwa [len_paths hY])
  braid i h := by
    --> ⊢ Sg n u i * (Sg n u (i + 1) * Sg n u i) = Sg n u (i + 1) * (Sg n u i * Sg n u (i + 1))
    have e (i j k) (hi : i + 1 < n) (hj : j + 1 < n) :
        Sg n u i * (Sg n u j * Sg n u k) = .of fun w t : paths n u => act i (act j (act k (dlt t))) w := by
      rw [← Sg_mul hY hi, ← Sg_mul hY hj]; /-> ⊢ Sg n u i * (Sg n u j * Sg n u k) = Sg n u i * (Sg n u j * of fun w k_1 => act k (dlt ↑k_1) ↑w) -/ rfl
    rw [e i _ _ (by omega) h, e (i + 1) _ _ h (by omega)]
    --> ⊢ (of fun w t => act i (act (i + 1) (act i (dlt ↑t))) ↑w) = of fun w t => act (i + 1) (act i (act (i + 1) (dlt ↑t))) ↑w
    ext ⟨w, hw⟩ t
    --> w : List ℕ;  hw : w ∈ paths n u;  t : ↥(paths n u)
    --> ⊢ of (fun w t => …) ⟨w, hw⟩ t = of (fun w t => …) ⟨w, hw⟩ t
    simp only [of_apply]
    --> ⊢ act i (act (i + 1) (act i (dlt ↑t))) w = act (i + 1) (act i (act (i + 1) (dlt ↑t))) w
    generalize dlt t = f
    --> f : List ℕ → ℝ  ⊢ act i (act (i + 1) (act i f)) w = act (i + 1) (act i (act (i + 1) f)) w
    obtain ⟨hl, hw'⟩ := (mem_paths hY).1 hw
    --> hl : w.length = n;  hw' : walk u w ≠ 0
    obtain ⟨p, a, b, w, rfl, rfl⟩ := split_two (show i + 1 < w.length by omega)
    --> p : List ℕ;  a b : ℕ;  hw : p ++ a :: b :: w ∈ paths n u;  hl : (p ++ a :: b :: w).length = n
    --> hw' : walk u (p ++ a :: b :: w) ≠ 0;  h : p.length + 2 < n
    --> ⊢ act p.length (act (p.length + 1) (act p.length f)) (p ++ a :: b :: w) = act (p.length + 1) (act p.length (act (p.length + 1) f)) (p ++ a :: b :: w)
    obtain _ | ⟨c, w⟩ := w
    --> hw : p ++ [a, b] ∈ paths n u;  hl : (p ++ [a, b]).length = n;  hw' : walk u (p ++ [a, b]) ≠ 0
    --> ⊢ act p.length … (p ++ [a, b]) = act (p.length + 1) … (p ++ [a, b])
    · simp at hl; /-> hl : p.length + 2 = n -/ omega
    --> c : ℕ;  hw : p ++ a :: b :: c :: w ∈ paths n u;  hl : (p ++ a :: b :: c :: w).length = n
    --> hw' : walk u (p ++ a :: b :: c :: w) ≠ 0
    --> ⊢ act p.length … (p ++ a :: b :: c :: w) = act (p.length + 1) … (p ++ a :: b :: c :: w)
    rw [walk_append] at hw'
    --> hw' : walk (walk u p) (a :: b :: c :: w) ≠ 0
    have h1 : yg_rem (walk u p) a ≠ 0 := live hY (w := b :: c :: w) hw'
    have h2 : yg_rem (yg_rem _ a) b ≠ 0 := live hY (w := c :: w) hw'
    --> h2 : yg_rem (yg_rem (walk u p) a) b ≠ 0
    have h3 : yg_rem (yg_rem (yg_rem _ a) b) c ≠ 0 := live hY (w := w) hw'
    --> h3 : yg_rem (yg_rem (yg_rem (walk u p) a) b) c ≠ 0
    have ne {x y : ℕ} (h : x ≠ y) : (x : ℝ) - y ≠ 0 := sub_ne_zero.2 (mod_cast h)
    have hab := @ne a b (by rintro rfl; /-> hw : p ++ a :: a :: c :: w ∈ paths n u;  hl : (p ++ a :: a :: c :: w).length = n;  hw' : walk (walk u p) (a :: a :: c :: w) ≠ 0;  h2 : yg_rem (yg_rem (walk u p) a) a ≠ 0;  h3 : yg_rem (yg_rem (yg_rem (walk u p) a) a) c ≠ 0  ⊢ False -/ exact h2 (edge hY h1).sq)
    --> hab : ↑a - ↑b ≠ 0
    have hbc := @ne b c (by rintro rfl; /-> hw : p ++ a :: b :: b :: w ∈ paths n u;  hl : (p ++ a :: b :: b :: w).length = n;  hw' : walk (walk u p) (a :: b :: b :: w) ≠ 0;  h3 : yg_rem (yg_rem (yg_rem (walk u p) a) b) b ≠ 0  ⊢ False -/ exact h3 (edge hY h2).sq)
    --> hbc : ↑b - ↑c ≠ 0
    have hac := @ne a c (by rintro rfl; /-> hw : p ++ a :: b :: a :: w ∈ paths n u;  hl : (p ++ a :: b :: a :: w).length = n;  hw' : walk (walk u p) (a :: b :: a :: w) ≠ 0;  h3 : yg_rem (yg_rem (yg_rem (walk u p) a) b) a ≠ 0;  hbc : ↑b - ↑a ≠ 0  ⊢ False -/ exact h3 ((edge hY h1).tl _ h2))
    --> hac : ↑a - ↑c ≠ 0
    have key : ca a b * ca b c = ca a c * (ca a b + ca b c) := by unfold ca; field_simp; /-> ⊢ ↑a - ↑c = ↑b - ↑c + (↑a - ↑b) -/ ring
    simp only [act_right0, act_right, act_zero, act_succ, ca_swap a b, cb_swap a b, ca_swap b c, cb_swap b c]
    linear_combination f (p ++ a :: b :: c :: w) * (ca a c * (cb_sq a b - cb_sq b c) + (ca a b - ca b c) * key)
      + (cb a b * f (p ++ b :: a :: c :: w) - cb b c * f (p ++ a :: c :: b :: w)) * key

theorem rho_sw (h : i + 1 < n) : rho n u (sw n i) = Sg n u i := by
  rw [rho, dif_pos (isCox_Sg hY)]; /-> ⊢ ⋯.choose (sw n i) = Sg n u i -/ exact (isCox_Sg hY).exists_hom.choose_spec i h

theorem rho_transpose (π : Perm (Fin n)) : (rho n u π)ᵀ = rho n u π⁻¹ := by
  induction gen_sw_zero π with
  --> ⊢ ((rho n u) 1)ᵀ = (rho n u) 1⁻¹
  | one => simp
  | mul i _ h _ ih =>
    --> i : ℕ;  a✝¹ : 0 ≤ i;  h : i + 1 < n;  a✝ : Gen n (sw n) 0 x✝;  ih : ((rho n u) x✝)ᵀ = (rho n u) x✝⁻¹
    --> ⊢ ((rho n u) (sw n i * x✝))ᵀ = (rho n u) (sw n i * x✝)⁻¹
    simp [ih, inv_eq_of_mul_eq_one_left ((isCox_sw n).sq i h), rho_sw hY h, Sg_symm hY h]

theorem orth_rho (π : Perm (Fin n)) : Orth (rho n u π) := by
  constructor <;> rw [rho_transpose hY, ← map_mul] <;> simp

end
end Potts.Young
end

section -- Young.Schur
/-! Schur's lemma, and averages over a stabiliser. -/
namespace Potts.Young
noncomputable section
open Numerics Matrix Finset Equiv

variable {q n r u v i : ℕ} {w t p p' : List ℕ} {F X : List ℕ → List ℕ → ℝ}

def res (q u v : ℕ) (F : List ℕ → List ℕ → ℝ) : Matrix (paths q u) (paths q v) ℝ := .of fun w t => F w t

theorem res_surj (M : Matrix (paths q u) (paths q v) ℝ) : ∃ F, M = res q u v F :=
  ⟨fun w t => if h : w ∈ paths q u ∧ t ∈ paths q v then M ⟨w, h.1⟩ ⟨t, h.2⟩ else 0, by ext; /-> i✝ : ↥(paths q u);  j✝ : ↥(paths q v)  ⊢ M i✝ j✝ = res q u v (fun w t => if h : w ∈ paths q u ∧ t ∈ paths q v then M ⟨w, ⋯⟩ ⟨t, ⋯⟩ else 0) i✝ j✝ -/ simp [res]⟩

def embF (r : ℕ) (X : List ℕ → List ℕ → ℝ) (w t : List ℕ) : ℝ :=
  if w.drop r = t.drop r then X (w.take r) (t.take r) else 0

theorem embF_append (h : p.length = r) (h' : p'.length = r) : embF r X (p ++ w) (p' ++ t) = X p p' * dlt t w := by
  simp [embF, dlt, h, h']

theorem dlt_comm (w t : List ℕ) : dlt w t = dlt t w := by simp only [dlt, eq_comm]

theorem act_mul (x : ℝ) (f : List ℕ → ℝ) : act i (fun w => x * f w) w = x * act i f w := by
  simp only [act]; /-> ⊢ ca (w.getD i 0) (w.getD (i + 1) 0) * (x * f w) + cb (w.getD i 0) (w.getD (i + 1) 0) * (x * f (swp i w)) = x * (ca (w.getD i 0) (w.getD (i + 1) 0) * f w + cb (w.getD i 0) (w.getD (i + 1) 0) * f (swp i w)) -/ ring

def cj (π : Perm (Fin q)) (M : Matrix (paths q u) (paths q v) ℝ) : Matrix (paths q u) (paths q v) ℝ :=
  rho q u π * M * (rho q v π)ᵀ

theorem cj_mul (g π : Perm (Fin q)) (M : Matrix (paths q u) (paths q v) ℝ) : cj (g * π) M = cj g (cj π M) := by
  simp only [cj, map_mul, transpose_mul, Matrix.mul_assoc]

theorem cj_sum {ι : Type} (s : Finset ι) (g : Perm (Fin q)) (M : ι → Matrix (paths q u) (paths q v) ℝ) :
    cj g (∑ i ∈ s, M i) = ∑ i ∈ s, cj g (M i) := by
  simp only [cj, Matrix.mul_sum, Matrix.sum_mul]

/-- The equivariant function of arity `r` with coefficients `X`. -/
def eqv (q u v r : ℕ) (X : List ℕ → List ℕ → ℝ) (π : Perm (Fin q)) := cj π (res q u v (embF r X))

theorem eqv_sum {ι : Type} (s : Finset ι) (c : ι → ℝ) (X : ι → List ℕ → List ℕ → ℝ) (π : Perm (Fin q)) :
    eqv q u v r (∑ i ∈ s, c i • X i) π = ∑ i ∈ s, c i • eqv q u v r (X i) π := by
  have : res q u v (embF r (∑ i ∈ s, c i • X i)) = ∑ i ∈ s, c i • res q u v (embF r (X i)) := by
    ext; /-> i✝ : ↥(paths q u);  j✝ : ↥(paths q v)  ⊢ res q u v (embF r (∑ i ∈ s, c i • X i)) i✝ j✝ = (∑ i ∈ s, c i • res q u v (embF r (X i))) i✝ j✝ -/ simp [res, embF, Matrix.sum_apply]
  rw [eqv, this, cj_sum]; /-> ⊢ ∑ i ∈ s, cj π (c i • res q u v (embF r (X i))) = ∑ i ∈ s, c i • eqv q u v r (X i) π -/ simp [eqv, cj]

variable (hY : Facts_Young)
include hY

theorem word_inj (hu : Lv n u) (hv : Lv n v) (h : w ∈ paths n u) (h' : w ∈ paths n v) : u = v := by
  obtain ⟨rfl, -⟩ := (mem_paths hY).1 h
  --> hu : Lv w.length u;  hv : Lv w.length v;  h : w ∈ paths w.length u;  h' : w ∈ paths w.length v
  induction w generalizing u v with
  --> hu : Lv [].length u;  hv : Lv [].length v;  h : [] ∈ paths [].length u;  h' : [] ∈ paths [].length v
  | nil => rw [hu.root rfl, hv.root rfl]
  | cons c w ih =>
    --> c : ℕ
    --> ih : ∀ {u v : ℕ}, Lv w.length u → Lv w.length v → w ∈ paths w.length u → w ∈ paths w.length v → u = v
    --> hu : Lv (c :: w).length u;  hv : Lv (c :: w).length v;  h : c :: w ∈ paths (c :: w).length u
    --> h' : c :: w ∈ paths (c :: w).length v
    rw [List.length_cons, cons_mem hY] at h h'
    --> h : w ∈ paths w.length (yg_rem u c);  h' : w ∈ paths w.length (yg_rem v c)
    exact (edge hY (live_of_mem hY h')).inj _ (ih (hu.rem hY (live_of_mem hY h)) (hv.rem hY (live_of_mem hY h')) h h')

theorem forall_paths {P : List ℕ → Prop} :
    (∀ w ∈ paths (n + 1) u, P w) ↔ ∀ c, ∀ w ∈ paths n (yg_rem u c), P (c :: w) := by
  refine ⟨fun h c w hw => h _ ((cons_mem hY).2 hw), ?_⟩
  --> ⊢ (∀ (c : ℕ), ∀ w ∈ paths n (yg_rem u c), P (c :: w)) → ∀ w ∈ paths (n + 1) u, P w
  rintro h (_ | ⟨c, w⟩) hw
  --> h : ∀ (c : ℕ), ∀ w ∈ paths n (yg_rem u c), P (c :: w);  hw : [] ∈ paths (n + 1) u  ⊢ P []
  · simp [mem_paths hY] at hw
  --> h : ∀ (c : ℕ), ∀ w ∈ paths n (yg_rem u c), P (c :: w);  c : ℕ;  w : List ℕ
  --> hw : c :: w ∈ paths (n + 1) u  ⊢ P (c :: w)
  · exact h c w ((cons_mem hY).1 hw)

theorem schur (hu : Lv n u) (hv : Lv n v)
    (h : ∀ i, i + 1 < n → ∀ w ∈ paths n u, ∀ t ∈ paths n v, act i (F · t) w = act i (F w) t) :
    ∃ x, ∀ w ∈ paths n u, ∀ t ∈ paths n v, F w t = x * dlt t w := by
  induction n generalizing u v F with
  --> hu : Lv 0 u;  hv : Lv 0 v
  --> h : ∀ (i : ℕ), i + 1 < 0 → ∀ w ∈ paths 0 u, ∀ t ∈ paths 0 v, act i (fun x => F x t) w = act i (F w) t
  --> ⊢ ∃ x, ∀ w ∈ paths 0 u, ∀ t ∈ paths 0 v, F w t = x * dlt t w
  | zero => exact ⟨F [] [], by simp +contextual [mem_paths hY, dlt]⟩
  | succ n ih =>
    --> ih : ∀ {u v : ℕ} {F : List ℕ → List ℕ → ℝ}, Lv n u → Lv n v → (∀ (i : ℕ), i + 1 < n → ∀ w ∈ paths n u, ∀ t ∈ paths n v, act i (fun x => F x t) w = act i (F w) t) → ∃ x, ∀ w ∈ paths n u, ∀ t ∈ paths n v, F w t = x * dlt t w
    --> hu : Lv (n + 1) u;  hv : Lv (n + 1) v
    --> h : ∀ (i : ℕ), i + 1 < n + 1 → ∀ w ∈ paths (n + 1) u, ∀ t ∈ paths (n + 1) v, …
    --> ⊢ ∃ x, ∀ w ∈ paths (n + 1) u, ∀ t ∈ paths (n + 1) v, F w t = x * dlt t w
    have cm {c w n u} := (cons_mem hY (c := c) (w := w) (n := n) (u := u)).2
    --> cm : ∀ {c : ℕ} {w : List ℕ} {n u : ℕ}, w ∈ paths n (yg_rem u c) → c :: w ∈ paths (n + 1) u
    have (c e : ℕ) : ∃ x, ∀ w ∈ paths n (yg_rem u c), ∀ t ∈ paths n (yg_rem v e), F (c :: w) (e :: t) = x * dlt t w := by
      by_cases hc : yg_rem u c = 0
      --> hc : yg_rem u c = 0
      · simp [hc, paths_dead hY]
      --> hc : ¬yg_rem u c = 0
      by_cases he : yg_rem v e = 0
      --> he : yg_rem v e = 0
      · simp [he, paths_dead hY]
      --> he : ¬yg_rem v e = 0
      exact ih (hu.rem hY hc) (hv.rem hY he) fun i hi w hw t ht => h (i + 1) (by omega) _ (cm hw) _ (cm ht)
    choose x hx using this
    --> x : ℕ → ℕ → ℝ
    --> hx : ∀ (c e : ℕ), ∀ w ∈ paths n (yg_rem u c), ∀ t ∈ paths n (yg_rem v e), F (c :: w) (e :: t) = x c e * dlt t w
    have rel {a b c e w} (h1 : a :: b :: w ∈ paths (n + 1) u) (h2 : c :: e :: w ∈ paths (n + 1) v) :
        ca a b * (x a c * dlt (e :: w) (b :: w)) + cb a b * (x b c * dlt (e :: w) (a :: w))
          = ca c e * (x a c * dlt (e :: w) (b :: w)) + cb c e * (x a e * dlt (c :: w) (b :: w)) := by
      have hn : 0 + 1 < n + 1 := by rw [← ((mem_paths hY).1 h1).1]; /-> ⊢ 0 + 1 < (a :: b :: w).length -/ simp
      have hx {c e w t} (h1 : c :: w ∈ paths (n + 1) u) (h2 : e :: t ∈ paths (n + 1) v) :=
        hx c e w ((cons_mem hY).1 h1) t ((cons_mem hY).1 h2)
      --> hx : ∀ {c e : ℕ} {w t : List ℕ}, c :: w ∈ paths (n + 1) u → e :: t ∈ paths (n + 1) v → …
      have e0 := h 0 hn _ h1 _ h2
      --> e0 : act 0 (fun x => F x (c :: e :: w)) (a :: b :: w) = act 0 (F (a :: b :: w)) (c :: e :: w)
      rw [act_zero, act_zero, hx h1 h2] at e0
      --> e0 : ca a b * (x a c * dlt (e :: w) (b :: w)) + cb a b * F (b :: a :: w) (c :: e :: w) = ca c e * (x a c * dlt (e :: w) (b :: w)) + cb c e * F (a :: b :: w) (e :: c :: w)
      convert e0 using 2
      --> ⊢ cb a b * (x b c * dlt (e :: w) (a :: w)) = cb a b * F (b :: a :: w) (c :: e :: w)
      · obtain (h : cb a b = 0) | (h : b :: a :: w ∈ _) := swp_mem hY hn h1
        --> h : cb a b = 0
        · simp [h]
        --> h : b :: a :: w ∈ paths (n + 1) u
        · rw [hx h h2]
      --> ⊢ cb c e * (x a e * dlt (c :: w) (b :: w)) = cb c e * F (a :: b :: w) (e :: c :: w)
      · obtain (h : cb c e = 0) | (h : e :: c :: w ∈ _) := swp_mem hY hn h2
        --> h : cb c e = 0
        · simp [h]
        --> h : e :: c :: w ∈ paths (n + 1) v
        · rw [hx h1 h]
    have off {c e w} (h1 : w ∈ paths n (yg_rem u c)) (h2 : w ∈ paths n (yg_rem v e)) (ne : c ≠ e) : x c e = 0 := by
      have e1 := edge hY (live_of_mem hY h1)
      --> e1 : Edge u c
      have e2 := edge hY (live_of_mem hY h2)
      --> e2 : Edge v e
      obtain ⟨rfl, w1⟩ := (mem_paths hY).1 h1
      --> w1 : walk (yg_rem u c) w ≠ 0
      --> ih : ∀ {u v : ℕ} {F : List ℕ → List ℕ → ℝ}, Lv w.length u → Lv w.length v → (∀ (i : ℕ), i + 1 < w.length → ∀ w_1 ∈ paths w.length u, ∀ t ∈ paths w.length v, act i (fun x => F x t) w_1 = act i (F w_1) t) → ∃ x, ∀ w_1 ∈ paths w.length u, ∀ t ∈ paths w.length v, F w_1 t = x * dlt t w_1
      --> hu : Lv (w.length + 1) u;  hv : Lv (w.length + 1) v
      --> h : ∀ (i : ℕ), i + 1 < w.length + 1 → ∀ w_1 ∈ paths (w.length + 1) u, ∀ t ∈ paths (w.length + 1) v, act i (fun x => F x t) w_1 = act i (F w_1) t
      --> hx : ∀ (c e : ℕ), ∀ w_1 ∈ paths w.length (yg_rem u c), ∀ t ∈ paths w.length (yg_rem v e), F (c :: w_1) (e :: t) = x c e * dlt t w_1
      --> rel : ∀ {a b c e : ℕ} {w_1 : List ℕ}, a :: b :: w_1 ∈ paths (w.length + 1) u → c :: e :: w_1 ∈ paths (w.length + 1) v → ca a b * (x a c * dlt (e :: w_1) (b :: w_1)) + cb a b * (x b c * dlt (e :: w_1) (a :: w_1)) = ca c e * (x a c * dlt (e :: w_1) (b :: w_1)) + cb c e * (x a e * dlt (c :: w_1) (b :: w_1))
      --> h1 : w ∈ paths w.length (yg_rem u c);  h2 : w ∈ paths w.length (yg_rem v e)
      obtain ⟨-, w2⟩ := (mem_paths hY).1 h2
      --> w2 : walk (yg_rem v e) w ≠ 0
      obtain _ | ⟨b, w⟩ := w
      --> w1 : walk (yg_rem u c) [] ≠ 0
      --> ih : ∀ {u v : ℕ} {F : List ℕ → List ℕ → ℝ}, Lv [].length u → Lv [].length v → (∀ (i : ℕ), i + 1 < [].length → ∀ w ∈ paths [].length u, ∀ t ∈ paths [].length v, act i (fun x => F x t) w = act i (F w) t) → ∃ x, ∀ w ∈ paths [].length u, ∀ t ∈ paths [].length v, F w t = x * dlt t w
      --> hu : Lv ([].length + 1) u;  hv : Lv ([].length + 1) v
      --> h : ∀ (i : ℕ), i + 1 < [].length + 1 → ∀ w ∈ paths ([].length + 1) u, ∀ t ∈ paths ([].length + 1) v, act i (fun x => F x t) w = act i (F w) t
      --> hx : ∀ (c e : ℕ), ∀ w ∈ paths [].length (yg_rem u c), ∀ t ∈ paths [].length (yg_rem v e), F (c :: w) (e :: t) = x c e * dlt t w
      --> rel : ∀ {a b c e : ℕ} {w : List ℕ}, a :: b :: w ∈ paths ([].length + 1) u → c :: e :: w ∈ paths ([].length + 1) v → ca a b * (x a c * dlt (e :: w) (b :: w)) + cb a b * (x b c * dlt (e :: w) (a :: w)) = ca c e * (x a c * dlt (e :: w) (b :: w)) + cb c e * (x a e * dlt (c :: w) (b :: w))
      --> h1 : [] ∈ paths [].length (yg_rem u c);  h2 : [] ∈ paths [].length (yg_rem v e)
      --> w2 : walk (yg_rem v e) [] ≠ 0
      · have := e1.last; have := e2.last; have : _ = 1 := hu.lvl; have : _ = 1 := hv.lvl; /-> this✝² : u % 32 ≠ 2 ∨ c = 10 ∧ yg_rem u c = 1;  this✝¹ : v % 32 ≠ 2 ∨ e = 10 ∧ yg_rem v e = 1;  this✝ : u % 32 - 1 = 1;  this : v % 32 - 1 = 1 -/ omega
      --> b : ℕ;  w1 : walk (yg_rem u c) (b :: w) ≠ 0
      --> ih : ∀ {u v : ℕ} {F : List ℕ → List ℕ → ℝ}, Lv (b :: w).length u → Lv (b :: w).length v → (∀ (i : ℕ), i + 1 < (b :: w).length → ∀ w_1 ∈ paths (b :: w).length u, ∀ t ∈ paths (b :: w).length v, …) → ∃ x, ∀ w_1 ∈ paths (b :: w).length u, ∀ t ∈ paths (b :: w).length v, F w_1 t = x * dlt t w_1
      --> hu : Lv ((b :: w).length + 1) u;  hv : Lv ((b :: w).length + 1) v
      --> h : ∀ (i : ℕ), i + 1 < (b :: w).length + 1 → ∀ w_1 ∈ paths ((b :: w).length + 1) u, ∀ t ∈ paths ((b :: w).length + 1) v, …
      --> hx : ∀ (c e : ℕ), ∀ w_1 ∈ paths (b :: w).length (yg_rem u c), ∀ t ∈ paths (b :: w).length (yg_rem v e), …
      --> rel : ∀ {a b_1 c e : ℕ} {w_1 : List ℕ}, a :: b_1 :: w_1 ∈ paths ((b :: w).length + 1) u → c :: e :: w_1 ∈ paths ((b :: w).length + 1) v → ca a b_1 * (x a c * dlt (e :: w_1) (b_1 :: w_1)) + cb a b_1 * (x b_1 c * dlt (e :: w_1) (a :: w_1)) = ca c e * (x a c * dlt (e :: w_1) (b_1 :: w_1)) + cb c e * (x a e * dlt (c :: w_1) (b_1 :: w_1))
      --> h1 : b :: w ∈ paths (b :: w).length (yg_rem u c);  h2 : b :: w ∈ paths (b :: w).length (yg_rem v e)
      --> w2 : walk (yg_rem v e) (b :: w) ≠ 0
      have n1 : c ≠ b := by rintro rfl; exact live hY (w := w) w1 e1.sq
      have n2 : b ≠ e := by rintro rfl; /-> ne : c ≠ b;  e2 : Edge v b;  h2 : b :: w ∈ paths (b :: w).length (yg_rem v b);  w2 : walk (yg_rem v b) (b :: w) ≠ 0  ⊢ False -/ exact live hY (w := w) w2 e2.sq
      simpa [dlt, n1, n2, ca, ne] using rel (cm h1) (cm h2)
    have dg {c e} (huv : u = v) (h1 : yg_rem u c ≠ 0) (h2 : yg_rem u e ≠ 0) (lt : e < c) : x e e = x c c := by
      subst huv
      --> hv : Lv (n + 1) u;  h : ∀ (i : ℕ), i + 1 < n + 1 → ∀ w ∈ paths (n + 1) u, ∀ t ∈ paths (n + 1) u, …
      --> hx : ∀ (c e : ℕ), ∀ w ∈ paths n (yg_rem u c), ∀ t ∈ paths n (yg_rem u e), F (c :: w) (e :: t) = x c e * dlt t w
      --> rel : ∀ {a b c e : ℕ} {w : List ℕ}, a :: b :: w ∈ paths (n + 1) u → c :: e :: w ∈ paths (n + 1) u → …
      --> off : ∀ {c e : ℕ} {w : List ℕ}, w ∈ paths n (yg_rem u c) → w ∈ paths n (yg_rem u e) → c ≠ e → x c e = 0
      obtain ⟨n1, n2, h3⟩ := (edge hY h1).far e h2 lt.ne
      --> n1 : e ≠ c + 1;  n2 : c ≠ e + 1;  h3 : yg_rem (yg_rem u c) e ≠ 0
      obtain ⟨m, rfl⟩ : ∃ m, n = m + 1 := ⟨_, (hu.rem hY h1).lvl.symm.trans (edge hY h3).lvl⟩
      obtain ⟨w, hw⟩ := ((hu.rem hY h1).rem hY h3).nonempty hY
      --> w : List ℕ;  hw : w ∈ paths m (yg_rem (yg_rem u c) e)
      have h4 := (((edge hY h1).comm e h3).resolve_left n1).resolve_left n2
      --> h4 : yg_rem (yg_rem u c) e = yg_rem (yg_rem u e) c
      simpa [dlt, lt.ne, cb_swap c e, cb_far (show e + 1 < c by omega)] using
        rel (cm (cm hw)) (cm (cm (h4 ▸ hw : w ∈ paths m (yg_rem (yg_rem u e) c))))
    obtain ⟨y, hy⟩ : ∃ y, ∀ c w, w ∈ paths n (yg_rem u c) → w ∈ paths n (yg_rem v c) → x c c = y := by
      by_cases ex : ∃ c w, w ∈ paths n (yg_rem u c) ∧ w ∈ paths n (yg_rem v c)
      swap
      --> ex : ¬∃ c, ∃ w ∈ paths n (yg_rem u c), w ∈ paths n (yg_rem v c)
      · exact ⟨0, fun c w h1 h2 => (ex ⟨c, w, h1, h2⟩).elim⟩
      --> ex : ∃ c, ∃ w ∈ paths n (yg_rem u c), w ∈ paths n (yg_rem v c)
      obtain ⟨e, t, h1, h2⟩ := ex
      --> e : ℕ;  t : List ℕ;  h1 : t ∈ paths n (yg_rem u e);  h2 : t ∈ paths n (yg_rem v e)
      have huv := word_inj hY hu hv (cm h1) (cm h2)
      --> huv : u = v
      refine ⟨x e e, fun c w h3 _ => ?_⟩
      --> c : ℕ;  w : List ℕ;  h3 : w ∈ paths n (yg_rem u c);  x✝ : w ∈ paths n (yg_rem v c)  ⊢ x c c = x e e
      obtain lt | rfl | lt := lt_trichotomy c e
      --> lt : c < e
      exacts [dg huv (live_of_mem hY h1) (live_of_mem hY h3) lt, rfl, (dg huv (live_of_mem hY h3) (live_of_mem hY h1) lt).symm]
    refine ⟨y, (forall_paths hY).2 fun c w hw => (forall_paths hY).2 fun e t ht => ?_⟩
    --> c : ℕ;  w : List ℕ;  hw : w ∈ paths n (yg_rem u c);  e : ℕ;  t : List ℕ
    --> ht : t ∈ paths n (yg_rem v e)  ⊢ F (c :: w) (e :: t) = y * dlt (e :: t) (c :: w)
    rw [hx c e w hw t ht]
    --> ⊢ x c e * dlt t w = y * dlt (e :: t) (c :: w)
    obtain rfl | ne := eq_or_ne w t
    --> ht : w ∈ paths n (yg_rem v e)  ⊢ x c e * dlt w w = y * dlt (e :: w) (c :: w)
    · obtain rfl | ne := eq_or_ne c e
      --> ht : w ∈ paths n (yg_rem v c)  ⊢ x c c * dlt w w = y * dlt (c :: w) (c :: w)
      · simp [dlt, hy c w hw ht]
      --> ne : c ≠ e
      · simp [dlt, ne, off hw ht ne]
    --> ne : w ≠ t
    · simp [dlt, ne]

theorem Sg_res (h : i + 1 < q) : Sg q u i * res q u v F = res q u v fun w t => act i (F · t) w :=
  Sg_mul hY h fun t : paths q v => (F · t)

theorem res_Sg (h : i + 1 < q) : res q u v F * Sg q v i = res q u v fun w t => act i (F w) t := by
  apply transpose_injective
  --> ⊢ (res q u v F * Sg q v i)ᵀ = (res q u v fun w t => act i (F w) t)ᵀ
  rw [transpose_mul, Sg_symm hY h]
  --> ⊢ Sg q v i * (res q u v F)ᵀ = (res q u v fun w t => act i (F w) t)ᵀ
  exact Sg_mul hY h fun w : paths q u => F w

theorem cj_sw (h : i + 1 < q) : cj (sw q i) (res q u v F) = res q u v F ↔
    ∀ w ∈ paths q u, ∀ t ∈ paths q v, act i (F · t) w = act i (F w) t := by
  have : cj (sw q i) (res q u v F) = res q u v F ↔ Sg q u i * res q u v F = res q u v F * Sg q v i := by
    rw [cj, rho_sw hY h, rho_sw hY h, Sg_symm hY h]
    --> ⊢ Sg q u i * res q u v F * Sg q v i = res q u v F ↔ Sg q u i * res q u v F = res q u v F * Sg q v i
    constructor <;> intro e <;> simpa [Matrix.mul_assoc, (isCox_Sg hY).sq i h] using congrArg (· * Sg q v i) e
  rw [this, Sg_res hY h, res_Sg hY h, ← Matrix.ext_iff]
  --> ⊢ (∀ (i_1 : ↥(paths q u)) (j : ↥(paths q v)), res q u v (fun w t => act i (fun x => F x t) w) i_1 j = res q u v (fun w t => act i (F w) t) i_1 j) ↔ …
  simp [res]

theorem eqv_fix (hr : r ≤ q) {π : Perm (Fin q)} (h : Fix r π) : eqv q u v r X π = res q u v (embF r X) := by
  unfold eqv
  --> ⊢ cj π (res q u v (embF r X)) = res q u v (embF r X)
  replace h := gen_sw hr h
  --> h : Gen q (sw q) r π
  induction h with
  --> ⊢ cj 1 (res q u v (embF r X)) = res q u v (embF r X)
  | one => simp [cj]
  | mul i hi h _ ih =>
    --> i : ℕ;  hi : r ≤ i;  h : i + 1 < q;  a✝ : Gen q (sw q) r x✝
    --> ih : cj x✝ (res q u v (embF r X)) = res q u v (embF r X)
    --> ⊢ cj (sw q i * x✝) (res q u v (embF r X)) = res q u v (embF r X)
    rw [cj_mul, ih, cj_sw hY h]
    --> ⊢ ∀ w ∈ paths q u, ∀ t ∈ paths q v, act i (fun x => embF r X x t) w = act i (embF r X w) t
    intro w hw t ht
    --> w : List ℕ;  hw : w ∈ paths q u;  t : List ℕ;  ht : t ∈ paths q v
    obtain ⟨n, rfl⟩ := Nat.exists_eq_add_of_le hr
    --> n : ℕ;  hr : r ≤ r + n;  π x✝ : Perm (Fin (r + n));  h : i + 1 < r + n
    --> a✝ : Gen (r + n) (sw (r + n)) r x✝
    --> ih : cj x✝ (res (r + n) u v (embF r X)) = res (r + n) u v (embF r X);  hw : w ∈ paths (r + n) u
    --> ht : t ∈ paths (r + n) v
    obtain ⟨i, rfl⟩ := Nat.exists_eq_add_of_le hi
    --> hi : r ≤ r + i;  h : r + i + 1 < r + n
    --> ⊢ act (r + i) (fun x => embF r X x t) w = act (r + i) (embF r X w) t
    obtain ⟨p, w, rfl, hp, hw⟩ := split_at ((mem_paths hY).1 hw).1
    --> p : List ℕ;  hw✝ : p ++ w ∈ paths (r + n) u;  hp : p.length = r;  hw : w.length = n
    --> ⊢ act (r + i) (fun x => embF r X x t) (p ++ w) = act (r + i) (embF r X (p ++ w)) t
    obtain ⟨p', t, rfl, hp', ht⟩ := split_at ((mem_paths hY).1 ht).1
    --> p' : List ℕ;  ht✝ : p' ++ t ∈ paths (r + n) v;  hp' : p'.length = r;  ht : t.length = n
    --> ⊢ act (r + i) (fun x => embF r X x (p' ++ t)) (p ++ w) = act (r + i) (embF r X (p ++ w)) (p' ++ t)
    rw [← hp, act_right, hp, ← hp', act_right, hp']
    --> ⊢ act i (fun t_1 => embF r X (p ++ t_1) (p' ++ t)) w = act i (fun t => embF r X (p ++ w) (p' ++ t)) t
    simp only [embF_append hp hp', act_mul, dlt_comm _ w]
    --> ⊢ X p p' * act i (dlt t) w = X p p' * act i (dlt w) t
    rw [act_symm (by omega) (by omega)]

theorem eqv_congr (hr : r ≤ q) {g π : Perm (Fin q)} (h : ∀ i : Fin q, i < r → π i = g i) :
    eqv q u v r X π = eqv q u v r X g := by
  rw [← mul_inv_cancel_left g π, eqv, cj_mul]
  --> ⊢ cj g (cj (g⁻¹ * π) (res q u v (embF r X))) = eqv q u v r X g
  exact congrArg _ (eqv_fix hY hr fun i hi => by simp [h i hi])

theorem eqv_sw (hr : r ≤ q) (h : i + 1 < r) (π : Perm (Fin q)) :
    eqv q u v r X (π * sw q i) = eqv q u v r (fun p t => act i (fun w => act i (X w) t) p) π := by
  have hq := h.trans_le hr
  --> hq : i + 1 < q
  rw [eqv, cj_mul, eqv]
  --> ⊢ cj π (cj (sw q i) (res q u v (embF r X))) = cj π (res q u v (embF r fun p t => act i (fun w => act i (X w) t) p))
  congr 1
  --> ⊢ cj (sw q i) (res q u v (embF r X)) = res q u v (embF r fun p t => act i (fun w => act i (X w) t) p)
  rw [cj, rho_sw hY hq, rho_sw hY hq, Sg_symm hY hq, Matrix.mul_assoc, res_Sg hY hq, Sg_res hY hq]
  --> ⊢ (res q u v fun w t => act i (fun x => act i (embF r X x) t) w) = …
  ext ⟨w, hw⟩ ⟨t, ht⟩
  --> w : List ℕ;  hw : w ∈ paths q u;  t : List ℕ;  ht : t ∈ paths q v
  --> ⊢ res q u v (fun w t => …) ⟨w, hw⟩ ⟨t, ht⟩ = res q u v … ⟨w, hw⟩ ⟨t, ht⟩
  obtain ⟨n, rfl⟩ := Nat.exists_eq_add_of_le hr
  --> n : ℕ;  hr : r ≤ r + n;  π : Perm (Fin (r + n));  hq : i + 1 < r + n;  hw : w ∈ paths (r + n) u
  --> ht : t ∈ paths (r + n) v  ⊢ res (r + n) u v … ⟨w, hw⟩ ⟨t, ht⟩ = res (r + n) u v … ⟨w, hw⟩ ⟨t, ht⟩
  obtain ⟨p, w, rfl, hp, -⟩ := split_at ((mem_paths hY).1 hw).1
  --> p : List ℕ;  hw : p ++ w ∈ paths (r + n) u;  hp : p.length = r
  --> ⊢ res (r + n) u v … ⟨p ++ w, hw⟩ ⟨t, ht⟩ = res (r + n) u v … ⟨p ++ w, hw⟩ ⟨t, ht⟩
  obtain ⟨p', t, rfl, hp', -⟩ := split_at ((mem_paths hY).1 ht).1
  --> p' : List ℕ;  ht : p' ++ t ∈ paths (r + n) v;  hp' : p'.length = r
  --> ⊢ res (r + n) u v … ⟨p ++ w, hw⟩ ⟨p' ++ t, ht⟩ = res (r + n) u v … ⟨p ++ w, hw⟩ ⟨p' ++ t, ht⟩
  simp only [res, of_apply, act_left (h.trans_eq hp.symm), act_left (h.trans_eq hp'.symm)]
  --> ⊢ act i (fun p => act i (fun p_1 => embF r X (p ++ w) (p_1 ++ t)) p') p = embF r (fun p t => act i (fun w => act i (X w) t) p) (p ++ w) (p' ++ t)
  simp only [act, embF_append, length_swp, hp, hp']
  ring

theorem ptrace (hp : p ∈ paths r u) (hp' : p' ∈ paths r v) (e : walk u p = walk v p') :
    ∑ t ∈ paths n (walk v p'), F (p ++ t) (p' ++ t)
      = trace (res (r + n) u v F * (res (r + n) u v (embF r fun w t => dlt p w * dlt p' t))ᵀ) := by
  trans ∑ w ∈ paths (r + n) u, ∑ t ∈ paths (r + n) v, F w t * embF r (fun w t => dlt p w * dlt p' t) w t
  --> ⊢ … = ∑ w ∈ paths (r + n) u, ∑ t ∈ paths (r + n) v, F w t * embF r (fun w t => dlt p w * dlt p' t) w t
  · simp only [sum_paths_add hY]
    --> ⊢ … = ∑ p_1 ∈ paths r u, ∑ t ∈ paths n (walk u p_1), ∑ p_2 ∈ paths r v, ∑ t_1 ∈ paths n (walk v p_2), F (p_1 ++ t) (p_2 ++ t_1) * embF r (fun w t => dlt p w * dlt p' t) (p_1 ++ t) (p_2 ++ t_1)
    have l {u p} (h : p ∈ paths r u) := ((mem_paths hY).1 h).1
    --> l : ∀ {u : ℕ} {p : List ℕ}, p ∈ paths r u → p.length = r
    rw [sum_eq_single_of_mem p hp, e]
    --> ⊢ … = ∑ t ∈ paths n (walk v p'), ∑ p_1 ∈ paths r v, ∑ t_1 ∈ paths n (walk v p_1), F (p ++ t) (p_1 ++ t_1) * embF r (fun w t => dlt p w * dlt p' t) (p ++ t) (p_1 ++ t_1)
    · refine sum_congr rfl fun t ht => ?_
      --> t : List ℕ;  ht : t ∈ paths n (walk v p')  ⊢ F (p ++ t) (p' ++ t) = …
      rw [sum_eq_single_of_mem p' hp']
      --> ⊢ F (p ++ t) (p' ++ t) = ∑ t_1 ∈ paths n (walk v p'), F (p ++ t) (p' ++ t_1) * embF r (fun w t => dlt p w * dlt p' t) (p ++ t) (p' ++ t_1)
      · simp [embF_append (l hp) (l hp'), dlt, ht]
      --> ⊢ ∀ b ∈ paths r v, b ≠ p' → ∑ t_1 ∈ paths n (walk v b), F (p ++ t) (b ++ t_1) * embF r (fun w t => dlt p w * dlt p' t) (p ++ t) (b ++ t_1) = 0
      · intro w hw ne; /-> w : List ℕ;  hw : w ∈ paths r v;  ne : w ≠ p'  ⊢ ∑ t_1 ∈ paths n (walk v w), F (p ++ t) (w ++ t_1) * embF r (fun w t => dlt p w * dlt p' t) (p ++ t) (w ++ t_1) = 0 -/ simp [embF_append (l hp) (l hw), dlt, ne]
    --> ⊢ ∀ b ∈ paths r u, b ≠ p → ∑ t ∈ paths n (walk u b), ∑ p_1 ∈ paths r v, ∑ t_1 ∈ paths n (walk v p_1), F (b ++ t) (p_1 ++ t_1) * embF r (fun w t => dlt p w * dlt p' t) (b ++ t) (p_1 ++ t_1) = 0
    · exact fun w hw ne => sum_eq_zero fun _ _ => sum_eq_zero fun t ht => by simp [embF_append (l hw) (l ht), dlt, ne]
  --> ⊢ ∑ w ∈ paths (r + n) u, ∑ t ∈ paths (r + n) v, F w t * embF r (fun w t => dlt p w * dlt p' t) w t = …
  · simp only [← sum_coe_sort (paths _ _)]; /-> ⊢ ∑ i, ∑ i_1, F ↑i ↑i_1 * embF r (fun w t => dlt p w * dlt p' t) ↑i ↑i_1 = … -/ rfl

theorem trace_cj (π : Perm (Fin q)) (M M' : Matrix (paths q u) (paths q v) ℝ) :
    trace (cj π M * (cj π M')ᵀ) = trace (M * M'ᵀ) := by
  simp only [cj, transpose_mul, transpose_transpose, Matrix.mul_assoc]
  --> ⊢ ((rho q u) π * (M * (((rho q v) π)ᵀ * ((rho q v) π * (M'ᵀ * ((rho q u) π)ᵀ))))).trace = (M * M'ᵀ).trace
  rw [← Matrix.mul_assoc (rho q v π)ᵀ, (orth_rho hY π).t_mul, trace_mul_comm]
  --> ⊢ (M * (1 * (M'ᵀ * ((rho q u) π)ᵀ)) * (rho q u) π).trace = (M * M'ᵀ).trace
  simp [Matrix.mul_assoc, (orth_rho hY π).t_mul]

theorem average {ι : Type} (s : Finset ι) (π : ι → Perm (Fin q)) (hq : q = r + n) (hu : Lv q u) (hv : Lv q v)
    (hπ : ∀ i ∈ s, Fix r (π i))
    (inv : ∀ g, Fix r g → ∑ i ∈ s, cj (g * π i) (res q u v F) = ∑ i ∈ s, cj (π i) (res q u v F))
    (hX : ∀ p ∈ paths r u, ∀ p' ∈ paths r v, walk u p = walk v p' →
      #s * ∑ t ∈ paths n (walk v p'), F (p ++ t) (p' ++ t) = yg_cnt (walk v p') * X p p') :
    ∑ i ∈ s, cj (π i) (res q u v F) = res q u v (embF r X) := by
  subst hq
  --> π : ι → Perm (Fin (r + n));  hu : Lv (r + n) u;  hv : Lv (r + n) v
  --> inv : ∀ (g : Perm (Fin (r + n))), Fix r g → ∑ i ∈ s, cj (g * π i) (res (r + n) u v F) = ∑ i ∈ s, cj (π i) (res (r + n) u v F)
  --> ⊢ ∑ i ∈ s, cj (π i) (res (r + n) u v F) = res (r + n) u v (embF r X)
  obtain ⟨M, hM⟩ := res_surj (∑ i ∈ s, cj (π i) (res (r + n) u v F))
  --> M : List ℕ → List ℕ → ℝ;  hM : ∑ i ∈ s, cj (π i) (res (r + n) u v F) = res (r + n) u v M
  simp only [cj_mul, ← cj_sum, hM] at inv
  --> inv : ∀ (g : Perm (Fin (r + n))), Fix r g → cj g (res (r + n) u v M) = res (r + n) u v M
  rw [hM]
  --> ⊢ res (r + n) u v M = res (r + n) u v (embF r X)
  ext ⟨w, hw⟩ ⟨t, ht⟩
  --> w : List ℕ;  hw : w ∈ paths (r + n) u;  t : List ℕ;  ht : t ∈ paths (r + n) v
  --> ⊢ res (r + n) u v M ⟨w, hw⟩ ⟨t, ht⟩ = res (r + n) u v (embF r X) ⟨w, hw⟩ ⟨t, ht⟩
  have sp {u w} (h : w ∈ paths (r + n) u) : ∃ p t, w = p ++ t ∧ p.length = r ∧ p ∈ paths r u ∧ t ∈ paths n (walk u p) := by
    obtain ⟨h, h'⟩ := (mem_paths hY).1 h
    --> h : w.length = r + n;  h' : walk u w ≠ 0
    obtain ⟨p, t, rfl, hp, ht⟩ := split_at h
    --> hw : w ∈ paths (r + n) u✝;  ht✝ : t✝ ∈ paths (r + n) v;  p : List ℕ;  h✝ : p ++ t ∈ paths (r + n) u
    --> h : (p ++ t).length = r + n;  h' : walk u (p ++ t) ≠ 0;  hp : p.length = r;  ht : t.length = n
    --> ⊢ ∃ p_1 t_1, p ++ t = p_1 ++ t_1 ∧ p_1.length = r ∧ p_1 ∈ paths r u ∧ t_1 ∈ paths n (walk u p_1)
    rw [walk_append] at h'
    --> h' : walk (walk u p) t ≠ 0
    exact ⟨p, t, rfl, hp, (mem_paths hY).2 ⟨hp, live hY h'⟩, (mem_paths hY).2 ⟨ht, h'⟩⟩
  obtain ⟨p, w, rfl, l, hp, hw'⟩ := sp hw
  --> p : List ℕ;  hw : p ++ w ∈ paths (r + n) u;  l : p.length = r;  hp : p ∈ paths r u
  --> hw' : w ∈ paths n (walk u p)
  --> ⊢ res (r + n) u v M ⟨p ++ w, hw⟩ ⟨t, ht⟩ = res (r + n) u v (embF r X) ⟨p ++ w, hw⟩ ⟨t, ht⟩
  obtain ⟨p', t, rfl, l', hp', ht'⟩ := sp ht
  --> p' : List ℕ;  ht : p' ++ t ∈ paths (r + n) v;  l' : p'.length = r;  hp' : p' ∈ paths r v
  --> ht' : t ∈ paths n (walk v p')
  --> ⊢ res (r + n) u v M ⟨p ++ w, hw⟩ ⟨p' ++ t, ht⟩ = res (r + n) u v (embF r X) ⟨p ++ w, hw⟩ ⟨p' ++ t, ht⟩
  have lu := hu.walk hY hp
  --> lu : Lv n (walk u p)
  have lv := hv.walk hY hp'
  --> lv : Lv n (walk v p')
  obtain ⟨x, hx⟩ := schur hY (F := fun w t => M (p ++ w) (p' ++ t)) lu lv fun i hi w hw t ht => by
    --> hw✝ : p ++ w✝ ∈ paths (r + n) u;  hw' : w✝ ∈ paths n (walk u p);  ht✝ : p' ++ t✝ ∈ paths (r + n) v
    --> ht' : t✝ ∈ paths n (walk v p');  i : ℕ;  hi : i + 1 < n;  hw : w ∈ paths n (walk u p)
    --> ht : t ∈ paths n (walk v p')
    --> ⊢ act i (fun x => M (p ++ x) (p' ++ t)) w = act i (fun t => M (p ++ w) (p' ++ t)) t
    have h : r + i + 1 < r + n := by omega
    rw [← act_right (f := (M · _)), ← act_right, l, l']
    --> ⊢ act (r + i) (fun x => M x (p' ++ t)) (p ++ w) = act (r + i) (M (p ++ w)) (p' ++ t)
    refine (cj_sw hY h).1 (inv _ fun j hj => ?_) _ ?_ _ ?_
    --> j : Fin (r + n);  hj : ↑j < r  ⊢ (sw (r + n) (r + i)) j = j
    · rw [Fin.ext_iff, sw_val h, if_neg (by omega), if_neg (by omega)]
    --> ⊢ p ++ w ∈ paths (r + n) u
    · simpa [mem_paths hY, l] using hw
    --> ⊢ p' ++ t ∈ paths (r + n) v
    · simpa [mem_paths hY, l'] using ht
  --> x : ℝ;  hx : ∀ w ∈ paths n (walk u p), ∀ t ∈ paths n (walk v p'), M (p ++ w) (p' ++ t) = x * dlt t w
  simp only [res, of_apply, embF_append l l', hx w hw' t ht']
  --> ⊢ x * dlt t w = X p p' * dlt t w
  obtain rfl | ne := eq_or_ne w t
  swap
  --> ne : w ≠ t
  · simp [dlt, ne]
  --> ht : p' ++ w ∈ paths (r + n) v;  ht' : w ∈ paths n (walk v p')  ⊢ x * dlt w w = X p p' * dlt w w
  have e := word_inj hY lu lv hw' ht'
  --> e : walk u p = walk v p'
  congr 1
  --> ⊢ x = X p p'
  apply mul_left_cancel₀ (Nat.cast_ne_zero.2 lv.pos.ne')
  --> ⊢ ↑(yg_cnt (walk v p')) * x = ↑(yg_cnt (walk v p')) * X p p'
  rw [← hX p hp p' hp' e]
  --> ⊢ ↑(yg_cnt (walk v p')) * x = ↑(#s) * ∑ t ∈ paths n (walk v p'), F (p ++ t) (p' ++ t)
  trans ∑ t ∈ paths n (walk v p'), M (p ++ t) (p' ++ t)
  --> ⊢ ↑(yg_cnt (walk v p')) * x = ∑ t ∈ paths n (walk v p'), M (p ++ t) (p' ++ t)
  · rw [sum_congr rfl fun t ht => hx t (e ▸ ht) t ht]; /-> ⊢ ↑(yg_cnt (walk v p')) * x = ∑ t ∈ paths n (walk v p'), x * dlt t t -/ simp [dlt, lv.card hY]
  --> ⊢ ∑ t ∈ paths n (walk v p'), M (p ++ t) (p' ++ t) = ↑(#s) * ∑ t ∈ paths n (walk v p'), F (p ++ t) (p' ++ t)
  rw [ptrace hY hp hp' e, ptrace hY hp hp' e, ← hM, Matrix.sum_mul, trace_sum, ← nsmul_eq_mul, ← sum_const]
  --> ⊢ ∑ i ∈ s, (cj (π i) (res (r + n) u v F) * (res (r + n) u v (embF r fun w t => dlt p w * dlt p' t))ᵀ).trace = ∑ _x ∈ s, (res (r + n) u v F * (res (r + n) u v (embF r fun w t => dlt p w * dlt p' t))ᵀ).trace
  refine sum_congr rfl fun i hi => .trans ?_ (trace_cj hY (π i) _ _)
  --> i : ι;  hi : i ∈ s  ⊢ … = (cj (π i) (res (r + n) u v F) * (cj (π i) …)ᵀ).trace
  rw [← eqv, eqv_fix hY (by omega) (hπ i hi)]

theorem eqv_fresh (hr : r < q) (hu : Lv q u) (hv : Lv q v) (π : Perm (Fin q)) :
    ∑ c : Fin q with r ≤ c.1, eqv q u v (r + 1) X (π * Equiv.swap ⟨r, hr⟩ c) = eqv q u v r (fun p t => ∑ c ∈ range 64,
      (walk v t % 32 - 1 : ℕ) * yg_cnt (yg_rem (walk v t) c) / yg_cnt (walk v t) * X (p ++ [c]) (t ++ [c])) π := by
  simp only [eqv, cj_mul, ← cj_sum]
  --> ⊢ cj π (∑ i with r ≤ ↑i, cj (Equiv.swap ⟨r, hr⟩ i) (res q u v (embF (r + 1) X))) = cj π (res q u v (embF r fun p t => …))
  congr 1
  --> ⊢ ∑ i with r ≤ ↑i, … = res q u v …
  obtain ⟨n, hq⟩ : ∃ n, q = r + (n + 1) := Nat.exists_eq_add_of_lt hr
  have fix {c : Fin q} (hc : r ≤ c) : Fix r (Equiv.swap ⟨r, hr⟩ c) := fun i hi =>
    swap_apply_of_ne_of_ne (Fin.ne_of_val_ne hi.ne) (by omega)
  refine average hY _ _ hq hu hv (fun c hc => fix (by simpa using hc)) (fun g hg => ?_) fun p hp t ht _ => ?_
  --> g : Perm (Fin q);  hg : Fix r g
  --> ⊢ ∑ i with r ≤ ↑i, cj (g * Equiv.swap ⟨r, hr⟩ i) (res q u v (embF (r + 1) X)) = …
  · have key (c : Fin q) : r ≤ c ↔ r ≤ g c := by
      have := hg c; have := hg (g c); have := g.injective (a₁ := g c) (a₂ := c); /-> this✝¹ : ↑c < r → g c = c;  this✝ : ↑(g c) < r → g (g c) = g c;  this : g (g c) = g c → g c = c -/ omega
    refine sum_equiv g (by simpa using key) fun c hc => eqv_congr hY hr fun i hi => ?_
    --> c : Fin q;  hc : c ∈ {c | r ≤ ↑c};  i : Fin q;  hi : ↑i < r.succ
    --> ⊢ (g * Equiv.swap ⟨r, hr⟩ c) i = (Equiv.swap ⟨r, hr⟩ (g c)) i
    replace hc : r ≤ c := by simpa using hc
    obtain hi | rfl := Nat.lt_succ_iff_lt_or_eq.1 hi
    --> hi : ↑i < r
    · rw [Perm.mul_apply, fix hc i hi, fix ((key c).1 hc) i hi, hg i hi]
    --> hr : ↑i < q;  hq : q = ↑i + (n + 1);  fix : ∀ {c : Fin q}, ↑i ≤ ↑c → Fix (↑i) (Equiv.swap ⟨↑i, hr⟩ c)
    --> hg : Fix (↑i) g;  key : ∀ (c : Fin q), ↑i ≤ ↑c ↔ ↑i ≤ ↑(g c);  hi : ↑i < (↑i).succ;  hc : ↑i ≤ ↑c
    --> ⊢ (g * Equiv.swap ⟨↑i, hr⟩ c) i = (Equiv.swap ⟨↑i, hr⟩ (g c)) i
    · simp
  --> p : List ℕ;  hp : p ∈ paths r u;  t : List ℕ;  ht : t ∈ paths r v;  x✝ : walk u p = walk v t
  --> ⊢ ↑(#{c | r ≤ ↑c}) * ∑ t_1 ∈ paths (n + 1) (walk v t), embF (r + 1) X (p ++ t_1) (t ++ t_1) = ↑(yg_cnt (walk v t)) * …
  · have lv := (hq ▸ hv).walk hY ht
    --> lv : Lv (n + 1) (walk v t)
    have c1 : #{c : Fin q | r ≤ c} = n + 1 := by
      rw [show ({c | r ≤ c} : Finset (Fin q)) = Ici ⟨r, hr⟩ by ext; simp [Fin.le_def]]; /-> ⊢ #(Ici ⟨r, hr⟩) = n + 1 -/ simp [hq]
    rw [sum_paths_succ, c1, lv.lvl, Finset.mul_sum, Finset.mul_sum]
    --> ⊢ ∑ i ∈ range 64, ↑(n + 1) * ∑ w ∈ paths n (yg_rem (walk v t) i), embF (r + 1) X (p ++ i :: w) (t ++ i :: w) = ∑ i ∈ range 64, ↑(yg_cnt (walk v t)) * (↑(n + 1) * ↑(yg_cnt (yg_rem (walk v t) i)) / ↑(yg_cnt (walk v t)) * X (p ++ [i]) (t ++ [i]))
    refine sum_congr rfl fun c _ => ?_
    --> c : ℕ;  x✝ : c ∈ range 64
    --> ⊢ ↑(n + 1) * ∑ w ∈ paths n (yg_rem (walk v t) c), embF (r + 1) X (p ++ c :: w) (t ++ c :: w) = ↑(yg_cnt (walk v t)) * (↑(n + 1) * ↑(yg_cnt (yg_rem (walk v t) c)) / ↑(yg_cnt (walk v t)) * X (p ++ [c]) (t ++ [c]))
    have c2 : #(paths n (yg_rem (walk v t) c)) = yg_cnt (yg_rem (walk v t) c) := by
      by_cases hc : yg_rem (walk v t) c = 0
      --> hc : yg_rem (walk v t) c = 0
      · simp [hc, paths_dead hY, cnt_zero hY lv]
      --> hc : ¬yg_rem (walk v t) c = 0
      · exact (lv.rem hY hc).card hY
    have e (w) : embF (r + 1) X (p ++ c :: w) (t ++ c :: w) = X (p ++ [c]) (t ++ [c]) := by
      rw [List.append_cons p, List.append_cons t, embF_append] <;>
        simp [dlt, ((mem_paths hY).1 hp).1, ((mem_paths hY).1 ht).1]
    have := lv.pos
    --> this : 0 < yg_cnt (walk v t)
    simp only [e, sum_const, c2, nsmul_eq_mul]
    --> ⊢ ↑(n + 1) * (↑(yg_cnt (yg_rem (walk v t) c)) * X (p ++ [c]) (t ++ [c])) = …
    field_simp

theorem embF_succ (hw : r < w.length) (ht : r < t.length) : embF r X w t
    = embF (r + 1) (fun p t => if p.getD r 0 = t.getD r 0 then X (p.take r) (t.take r) else 0) w t := by
  rw [embF, List.drop_eq_getElem_cons hw, List.drop_eq_getElem_cons ht]
  --> ⊢ (if w[r] :: List.drop (r + 1) w = t[r] :: List.drop (r + 1) t then X (List.take r w) (List.take r t) else 0) = …
  simp only [List.cons.injEq, embF, ← ite_and]
  --> ⊢ (if w[r] = t[r] ∧ List.drop (r + 1) w = List.drop (r + 1) t then X (List.take r w) (List.take r t) else 0) = if List.drop (r + 1) w = List.drop (r + 1) t ∧ (List.take (r + 1) w).getD r 0 = (List.take (r + 1) t).getD r 0 then X (List.take r (List.take (r + 1) w)) (List.take r (List.take (r + 1) t)) else 0
  simp [List.take_take, hw, ht, and_comm]

end
end Potts.Young
end

section -- Eng.Defs
/-! The objects of Eng/Main.lean. -/
namespace Potts.Eng
noncomputable section
open Numerics Young Matrix Finset Equiv

/-! ### Internal -/

def wd : ℕ → ℕ → List ℕ
  | 0, _ => []
  | r + 1, w => w % 64 :: wd r (w / 64)

def word (q r b m j : ℕ) : List ℕ := wd r (yg_word q r b m j)

def inc (q r b : ℕ) : Matrix (Tab q b) (Loc (q - r) (yg_np r b)) ℝ :=
  .of fun t x => dlt (word q r b x.1 x.2.1 ++ x.2.2) t

def permOf {q r : ℕ} (e : Fin r ↪ Fin q) : Perm (Fin q) := Classical.epsilon (Starts · e)

/-- `opF` on coefficients; `u` is the vertex at which the second word starts. -/
def opX (u op r : ℕ) (X : List ℕ → List ℕ → ℝ) (p t : List ℕ) : ℝ :=
  if op = 0 then X p t
  else if op = 1 then if p.getD (r - 1) 0 = t.getD (r - 1) 0 then X (p.take (r - 1)) (t.take (r - 1)) else 0
  else if op = 2 then ∑ c ∈ range 64,
    (walk u t % 32 - 1 : ℕ) * yg_cnt (yg_rem (walk u t) c) / yg_cnt (walk u t) * X (p ++ [c]) (t ++ [c])
  else act (op - 3) (fun w => act (op - 3) (X w) t) p

def evalX (s b : ℕ) (X : ℕ → List ℕ → List ℕ → ℝ) (n : ℕ) : List ℕ → List ℕ → ℝ :=
  if n < cd_nT s then X n else ∑ i ∈ range (cd_nt s n), cd_coef s (cd_t0 s n + i) •
    opX (yg_sh (cd_q s) b) (cd_op s (cd_t0 s n + i)) (cd_r s n)
      (if cd_src s (cd_t0 s n + i) < n then evalX s b X (cd_src s (cd_t0 s n + i)) else 0)

def toWords (q r a b : ℕ) (x : ℕ → ℕ → ℕ → ℝ) (p t : List ℕ) : ℝ :=
  ∑ m ∈ range yg_S, ∑ i ∈ range (yg_np r a m), ∑ j ∈ range (yg_np r b m),
    if word q r a m i = p ∧ word q r b m j = t then x m i j else 0

/-! ### Public -/

variable (s : ℕ)

/-- The rows of `f`: `⟨a, i, t⟩` is component `t` of mode `i` of sector `a`. -/
abbrev Rows := Loc (cd_q s) (eg_nI s)
/-- The fibre of `Ω` over a column of type `h`: `⟨m, α, t⟩`. -/
abbrev Fib (h : ℕ) := Loc (cd_q s - cd_r s h) (eg_na s h)
abbrev Om := (σ : Sig s) × Fib s σ.1

/-- Splits sector `b` under the stabiliser of `σ`. -/
def rot (σ : Sig s) (b : ℕ) : Matrix (Tab (cd_q s) b) (Loc (cd_q s - cd_r s σ.1) (yg_np (cd_r s σ.1) b)) ℝ :=
  rho (cd_q s) (yg_sh (cd_q s) b) (permOf σ.2) * inc (cd_q s) (cd_r s σ.1) b

/-- Splits the rows of `f` under the stabiliser of `σ`. -/
def rotI (σ : Sig s) : Matrix (Rows s) (Loc (cd_q s - cd_r s σ.1) (eg_nrow s (cd_r s σ.1))) ℝ :=
  .of fun i x => ∑ j : Fin (yg_np (cd_r s σ.1) i.1 x.1),
    if x.2.1 = eg_row s (cd_r s σ.1) x.1 i.1 j i.2.1 then rot s σ i.1 i.2.2 ⟨x.1, j, x.2.2⟩ else 0

def fblk (h m : ℕ) := mat (eg_nrow s (cd_r s h) m) (eg_na s h m) (eg_f s h m)

/-- `f^σ`. -/
def floc (σ : Sig s) : Matrix (Rows s) (Fib s σ.1) ℝ := rotI s σ * blk (cd_q s - cd_r s σ.1) (fblk s σ.1)

/-- Puts one matrix for each column side by side. -/
def glue {ι : Type} (x : ∀ σ : Sig s, Matrix ι (Fib s σ.1) ℝ) : Matrix ι (Om s) ℝ := .of fun i ω => x ω.1 i ω.2

/-- The function on `Ω` given by `g h m α`. -/
def onOm (g : ℕ → ℕ → ℕ → ℝ) (ω : Om s) : ℝ := g ω.1.1 ω.2.1 ω.2.2.1
/-- The same function on the coordinates of sector `b`. -/
def onK (g : ℕ → ℕ → ℕ → ℝ) (b k : ℕ) : ℝ := g (eg_kh s b k) (eg_km s b k) (eg_ka s b k)

theorem A_pos (h m al : ℕ) : 0 < eg_A s h m al := lt_max_of_lt_right (by norm_num)

@[reducible] def bdry : Bdry (Sig s) where
  Ω := Om s
  I := Rows s
  s := Sigma.fst
  f := glue s (floc s)
  A := onOm s (eg_A s)
  A_pos _ := A_pos ..

/-- The pointwise values of the coordinate vector `z` of sector `b`. -/
def zpt (b : ℕ) (z : ℕ → ℝ) (h m j al : ℕ) : ℝ := eg_sc s b h m * z (eg_k s b h m j + al)

def zblk (b : ℕ) (z : ℕ → ℝ) (h m : ℕ) := mat (yg_np (cd_r s h) b m) (eg_na s h m) (zpt s b z h m)

/-- `z^σ`. -/
def zloc (b : ℕ) (z : ℕ → ℝ) (σ : Sig s) : Matrix (Tab (cd_q s) b) (Fib s σ.1) ℝ :=
  rot s σ b * blk (cd_q s - cd_r s σ.1) (zblk s b z σ.1)

/-- The mode `z` as `yg_dim q b` row vectors on `Ω`. -/
def lift (b : ℕ) (z : ℕ → ℝ) : Matrix (Tab (cd_q s) b) (Om s) ℝ := glue s (zloc s b z)

def Phi : Matrix (Loc (cd_q s) (eg_nc s)) (Om s) ℝ := .of fun x => lift s x.1 (Pi.single x.2.1 1) x.2.2

def inpX (b : ℕ) (z : ℕ → ℝ) (a i h : ℕ) : List ℕ → List ℕ → ℝ :=
  toWords (cd_q s) (cd_r s h) a b fun m j' j => ∑ al ∈ range (eg_na s h m),
    eg_f s h m (eg_row s (cd_r s h) m a j' i) al * (cd_d s h * zpt s b z h m j al)

/-- What the template's `N h m x j` computes; see `sum_loc`. -/
def NN (b : ℕ) (z : ℕ → ℝ) (h m x j : ℕ) : ℝ :=
  cd_d s h * evalX s b (inpX s b z (eg_rowa s (cd_r s h) m x) (eg_rowi s (cd_r s h) m x)) (cd_out s h)
    (word (cd_q s) (cd_r s h) (eg_rowa s (cd_r s h) m x) m (eg_rowj s (cd_r s h) m x)) (word (cd_q s) (cd_r s h) b m j)

def Nblk (b : ℕ) (z : ℕ → ℝ) (h m : ℕ) := mat (eg_nrow s (cd_r s h) m) (yg_np (cd_r s h) b m) (NN s b z h m)

/-- What the template's `Z k` computes; see `Gsec_mulVec`. -/
def Gz (b : ℕ) (z : ℕ → ℝ) (k : ℕ) : ℝ :=
  (∑ x ∈ range (eg_nrow s (cd_r s (eg_kh s b k)) (eg_km s b k)),
    NN s b z (eg_kh s b k) (eg_km s b k) x (eg_kj s b k) * eg_f s (eg_kh s b k) (eg_km s b k) x (eg_ka s b k))
    / eg_sc s b (eg_kh s b k) (eg_km s b k)

def Gsec (b : ℕ) := mat (eg_nc s b) (eg_nc s b) fun k l => Gz s b (Pi.single l 1) k

end
end Potts.Eng
end

section -- Eng.Local
/-! From words to numbered paths; evaluation of a circuit on equivariant functions. -/
namespace Potts.Eng
noncomputable section
open Numerics Young Matrix Finset Equiv

variable {q n r u v w a b m m' i j : ℕ} {X : List ℕ → List ℕ → ℝ}

@[simp] theorem length_wd : (wd r w).length = r := by
  induction r generalizing w <;> simp [wd, *]

@[simp] theorem length_word : (word q r b m j).length = r := length_wd

theorem walk_wd : walk u (wd r w) = yg_walk r u w := by
  induction r generalizing u w <;> rw [yg_walk] <;> simp [wd, *]

theorem wd_inj (h : w < 64 ^ r) (h' : v < 64 ^ r) (e : wd r w = wd r v) : w = v := by
  induction r generalizing v w with
  --> h : w < 64 ^ 0;  h' : v < 64 ^ 0;  e : wd 0 w = wd 0 v
  | zero => omega
  | succ r ih =>
    --> ih : ∀ {v w : ℕ}, w < 64 ^ r → v < 64 ^ r → wd r w = wd r v → w = v;  h : w < 64 ^ (r + 1)
    --> h' : v < 64 ^ (r + 1);  e : wd (r + 1) w = wd (r + 1) v
    obtain ⟨e1, e2⟩ := List.cons.inj e
    --> e1 : w % 64 = v % 64;  e2 : wd r (w / 64) = wd r (v / 64)
    have := ih (by omega) (by omega) e2
    --> this : w / 64 = v / 64
    omega

theorem starts_permOf (hr : r ≤ q) (e : Fin r ↪ Fin q) : Starts (permOf e) e := by
  obtain ⟨π, h⟩ := Perm.exists_extending_pair _ _ (Fin.castLE_injective hr) e.injective
  --> π : Perm (Fin q);  h : ∀ (a : Fin r), π (Fin.castLE hr a) = e a
  exact Classical.epsilon_spec (p := (Starts · e)) ⟨π, fun i _ => h i⟩

theorem image_eq_range {ι : Type} [Fintype ι] {f : ι → ℕ} (hf : f.Injective) (h : ∀ i, f i < n)
    (hn : n = Fintype.card ι) : univ.image f = range n :=
  eq_of_subset_of_card_le (by simpa [subset_iff]) (by simp [card_image_of_injective _ hf, hn])

theorem eqv_starts (hY : Facts_Young) (hr : r ≤ q) {e : Fin r ↪ Fin q} {π} (h : Starts π e) :
    eqv q u v r X π = eqv q u v r X (permOf e) :=
  eqv_congr hY hr fun i hi => (h ⟨i, hi⟩ i.2).trans (starts_permOf hr e ⟨i, hi⟩ i.2).symm

theorem eqv_total (hY : Facts_Young) (hr : r ≤ q) (hu : Lv q u) (hv : Lv q v) (w : paths q u) (t : paths q v) :
    ∑ e : Fin r ↪ Fin q, eqv q u v r X (permOf e) w t
      = if w.1 = t.1 then eg_fall q r * trace (res q v v (embF r X)) / yg_cnt v else 0 := by
  rw [← Matrix.sum_apply]
  --> ⊢ (∑ c, eqv q u v r X (permOf c)) w t = …
  refine congrFun₂ (average hY (r := 0) (X := fun _ _ => eg_fall q r * trace (res q v v (embF r X)) / yg_cnt v)
    _ _ (zero_add q).symm hu hv (by simp [Young.Fix]) (fun g _ => ?_) fun p hp t ht _ => ?_) w t
  --> g : Perm (Fin q);  x✝ : Young.Fix 0 g
  --> ⊢ ∑ i, cj (g * permOf i) (res q u v (embF r X)) = ∑ i, cj (permOf i) (res q u v (embF r X))
  · exact Fintype.sum_equiv (MulAction.toPerm g) _ _ fun e =>
      eqv_starts hY hr fun i h => congrArg g (starts_permOf hr e i h)
  --> p : List ℕ;  hp : p ∈ paths 0 u;  t : List ℕ;  ht : t ∈ paths 0 v;  x✝ : walk u p = walk v t
  --> ⊢ ↑(#univ) * ∑ t_1 ∈ paths q (walk v t), embF r X (p ++ t_1) (t ++ t_1) = ↑(yg_cnt (walk v t)) * (… / ↑(yg_cnt v))
  · simp only [mem_paths hY, List.length_eq_zero_iff] at hp ht
    --> hp : p = [] ∧ walk u p ≠ 0;  ht : t = [] ∧ walk v t ≠ 0
    rw [hp.1, ht.1, walk_nil, mul_div_cancel₀ _ (Nat.cast_ne_zero.2 hv.pos.ne'), ← sum_coe_sort, card_univ,
      Fintype.card_embedding_eq, Fintype.card_fin, Fintype.card_fin, Nat.descFactorial_eq_prod_range]
    --> ⊢ ↑(∏ i ∈ range r, (q - i)) * ∑ i, embF r X ([] ++ ↑i) ([] ++ ↑i) = …
    rfl

theorem eqv_op (hY : Facts_Young) (hu : Lv q u) (hv : Lv q v) {op : ℕ} (hr : r ≤ q) (h : yg_ar op r ≤ q)
    (π : Perm (Fin q)) : opF op r (eqv q u v (yg_ar op r) X) π = eqv q u v r (opX v op r X) π := by
  have := hu.lvl
  --> this : u % 32 - 1 = q
  unfold opX opF
  obtain rfl | rfl | rfl | h3 : op = 0 ∨ op = 1 ∨ op = 2 ∨ 3 ≤ op := by omega
  · simp [yg_ar]
  · obtain _ | r := r
    --> hr : 0 ≤ q;  h : yg_ar 1 0 ≤ q  ⊢ (long)
    · simp [yg_ar] at h; /-> h : 99 ≤ q  ⊢ (long) -/ omega
    --> hr : r + 1 ≤ q;  h : yg_ar 1 (r + 1) ≤ q  ⊢ (long)
    refine congrArg (cj π) (Matrix.ext fun w t => embF_succ hY ?_ ?_) <;> rwa [len_paths hY]
  · refine .trans ?_ (eqv_fresh hY h hu hv π)
    --> ⊢ (if 2 < 2 then eqv q u v (yg_ar 2 r) X π else if 2 = 2 then ∑ c, if h : r ≤ ↑c then eqv q u v (yg_ar 2 r) X (π * Equiv.swap ⟨r, ⋯⟩ c) else 0 else eqv q u v (yg_ar 2 r) X (π * sw q (2 - 3))) = ∑ c with r ≤ ↑c, eqv q u v (r + 1) X (π * Equiv.swap ⟨r, h⟩ c)
    rw [sum_filter]; /-> ⊢ … = ∑ a, if r ≤ ↑a then eqv q u v (r + 1) X (π * Equiv.swap ⟨r, h⟩ a) else 0 -/ rfl
  · have e : yg_ar op r = r ∧ op - 3 + 1 < r := by unfold yg_ar at *; /-> h : (if op = 2 then r + 1 else if op = 1 then if r = 0 then 99 else r - 1 else if op < r + 2 then r else 99) ≤ q  ⊢ (if op = 2 then r + 1 else if op = 1 then if r = 0 then 99 else r - 1 else if op < r + 2 then r else 99) = r ∧ op - 3 + 1 < r -/ grind
    simp only [show ¬op < 2 ∧ op ≠ 0 ∧ op ≠ 1 ∧ op ≠ 2 by omega, if_false, e.1]
    --> ⊢ eqv q u v r X (π * sw q (op - 3)) = eqv q u v r (fun p t => act (op - 3) (fun w => act (op - 3) (X w) t) p) π
    exact eqv_sw hY hr e.2 π

theorem card_Tab (hY : Facts_Young) (h : 20 ≤ n) (h' : n < 31) (hm : m < yg_S) :
    Fintype.card (Tab n m) = yg_dim n m := (Fintype.card_coe _).trans ((lv_sh hY h h' hm).card hY)

theorem card_Loc (hY : Facts_Young) (h : 20 ≤ n) (h' : n < 31) (c : ℕ → ℕ) :
    Fintype.card (Loc n c) = ∑ m ∈ range yg_S, c m * yg_dim n m := by
  simp only [Fintype.card_sigma, Fintype.card_prod, Fintype.card_fin, card_Tab hY h h' (Fin.is_lt _), sum_range]

theorem trace_blk (hY : Facts_Young) (h : 20 ≤ n) (h' : n < 31) {c : ℕ → ℕ} (X : ∀ m, Matrix (Fin (c m)) (Fin (c m)) ℝ) :
    (blk n X).trace = ∑ m ∈ range yg_S, yg_dim n m * (X m).trace := by
  simp only [blk, trace_blockDiagonal', trace_kronecker, trace_one, card_Tab hY h h' (Fin.is_lt _), sum_range, mul_comm]

structure QR (q r : ℕ) : Prop where
  young : Facts_Young
  lo : 29 ≤ q
  hi : q < 31
  lt : r < yg_R

def ofWords (q r a b : ℕ) (X : List ℕ → List ℕ → ℝ) (m : ℕ) :=
  mat (yg_np r a m) (yg_np r b m) fun i j => X (word q r a m i) (word q r b m j)

namespace QR
variable (H : QR q r)
include H

theorem bd : 29 ≤ q ∧ q < 31 ∧ r < 10 := ⟨H.lo, H.hi, H.lt.trans_le H.young.pos.1⟩
theorem le : r ≤ q := by have := H.bd; /-> this : 29 ≤ q ∧ q < 31 ∧ r < 10 -/ omega
theorem top (hb : b < yg_S) : Lv q (yg_sh q b) := lv_sh H.young (by have := H.bd; omega) H.hi hb
theorem lv (hb : b < yg_S) : Lv (q - r) (yg_sh (q - r) b) := by
  have := H.bd; exact lv_sh H.young (by omega) (by omega) hb

theorem walk_word (hb : b < yg_S) (hm : m < yg_S) (hj : j < yg_np r b m) :
    walk (yg_sh q b) (word q r b m j) = yg_sh (q - r) m :=
  walk_wd.trans (((H.young.word q H.hi r H.lt b hb).resolve_left H.lo.not_gt).2 m hm j hj).1

theorem word_eq (hb : b < yg_S) (hm : m < yg_S) (hm' : m' < yg_S) (hi : i < yg_np r b m) (hj : j < yg_np r b m')
    (e : word q r b m i = word q r b m' j) : m = m' ∧ i = j := by
  obtain rfl : m = m' := by
    have := H.walk_word hb hm hi
    --> this : walk (yg_sh q b) (word q r b m i) = yg_sh (q - r) m
    rw [e, H.walk_word hb hm' hj, yg_sh, yg_sh] at this; /-> this : 32 * m' + (q - r) + 1 = 32 * m + (q - r) + 1 -/ omega
  --> ⊢ m = m ∧ i = j
  have h := ((H.young.word q H.hi r H.lt b hb).resolve_left H.lo.not_gt).2 m hm
  --> h : ∀ j < yg_np r b m, yg_walk r (yg_sh q b) (yg_word q r b m j) = yg_sh (q - r) m ∧ yg_word q r b m j < 64 ^ r ∧ ∀ i < yg_np r b m, i = j ∨ yg_word q r b m i ≠ yg_word q r b m j
  exact ⟨rfl, ((h j hj).2.2 i hi).resolve_right (· (wd_inj (h i hi).2.1 (h j hj).2.1 e))⟩

theorem toWords_word (ha : a < yg_S) (hb : b < yg_S) (hm : m < yg_S) (hi : i < yg_np r a m) (hj : j < yg_np r b m)
    (x : ℕ → ℕ → ℕ → ℝ) : toWords q r a b x (word q r a m i) (word q r b m j) = x m i j := by
  simp only [toWords, sum_sigma']
  --> ⊢ (∑ x_1 ∈ (range yg_S).sigma fun a_1 => (range (yg_np r a a_1)).sigma fun a => range (yg_np r b a_1), if word q r a x_1.fst x_1.snd.fst = word q r a m i ∧ word q r b x_1.fst x_1.snd.snd = word q r b m j then x x_1.fst x_1.snd.fst x_1.snd.snd else 0) = x m i j
  rw [sum_eq_single_of_mem ⟨m, i, j⟩ (by simp [*]), if_pos ⟨rfl, rfl⟩]
  --> ⊢ ∀ b_1 ∈ …, b_1 ≠ ⟨m, ⟨i, j⟩⟩ → (if word q r a b_1.fst b_1.snd.fst = word q r a m i ∧ word q r b b_1.fst b_1.snd.snd = word q r b m j then x b_1.fst b_1.snd.fst b_1.snd.snd else 0) = 0
  rintro ⟨m', i', j'⟩ h ne
  --> m' i' j' : ℕ
  --> h : ⟨m', ⟨i', j'⟩⟩ ∈ (range yg_S).sigma fun a_1 => (range (yg_np r a a_1)).sigma fun a => range (yg_np r b a_1)
  --> ne : ⟨m', ⟨i', j'⟩⟩ ≠ ⟨m, ⟨i, j⟩⟩
  --> ⊢ (if word q r a ⟨m', ⟨i', j'⟩⟩.fst ⟨m', ⟨i', j'⟩⟩.snd.fst = word q r a m i ∧ word q r b ⟨m', ⟨i', j'⟩⟩.fst ⟨m', ⟨i', j'⟩⟩.snd.snd = word q r b m j then x ⟨m', ⟨i', j'⟩⟩.fst ⟨m', ⟨i', j'⟩⟩.snd.fst ⟨m', ⟨i', j'⟩⟩.snd.snd else 0) = 0
  simp only [mem_sigma, mem_range] at h
  --> h : m' < yg_S ∧ i' < yg_np r a m' ∧ j' < yg_np r b m'
  refine if_neg fun e => ne ?_
  --> e : word q r a ⟨m', ⟨i', j'⟩⟩.fst ⟨m', ⟨i', j'⟩⟩.snd.fst = word q r a m i ∧ word q r b ⟨m', ⟨i', j'⟩⟩.fst ⟨m', ⟨i', j'⟩⟩.snd.snd = word q r b m j
  --> ⊢ ⟨m', ⟨i', j'⟩⟩ = ⟨m, ⟨i, j⟩⟩
  obtain ⟨rfl, rfl⟩ := H.word_eq ha h.1 hm h.2.1 hi e.1
  --> hm : m' < yg_S;  hj : j < yg_np r b m';  hi : i' < yg_np r a m';  ne : ⟨m', ⟨i', j'⟩⟩ ≠ ⟨m', ⟨i', j⟩⟩
  --> e : … = word q r a m' i' ∧ … = word q r b m' j  ⊢ ⟨m', ⟨i', j'⟩⟩ = ⟨m', ⟨i', j⟩⟩
  rw [(H.word_eq hb hm hm h.2.2 hj e.2).2]

theorem inc_mul (hb : b < yg_S) {κ : Type} (F : κ → List ℕ → ℝ) :
    (inc q r b)ᵀ * (.of fun t k => F k t : Matrix (Tab q b) κ ℝ) = .of fun x k => F k (word q r b x.1 x.2.1 ++ x.2.2) := by
  ext ⟨m, j, t⟩ k
  --> m : Fin yg_S;  j : Fin (yg_np r b ↑m);  t : Tab (q - r) ↑m;  k : κ
  --> ⊢ … ⟨m, (j, t)⟩ k = of (fun x k => …) ⟨m, (j, t)⟩ k
  have : word q r b m j ++ t ∈ paths q (yg_sh q b) := by
    simp [mem_paths H.young, H.walk_word hb m.2 j.2, (mem_paths H.young).1 t.2, H.le]
  refine (sum_coe_sort (paths q (yg_sh q b)) fun w => dlt (word q r b m j ++ t) w * F k w).trans ?_
  --> ⊢ ∑ i ∈ paths q (yg_sh q b), dlt (word q r b ↑m ↑j ++ ↑t) i * F k i = …
  simp [dlt, this]

theorem tab_ne {m m' : Fin yg_S} (h : m ≠ m') (t : Tab (q - r) m) (t' : Tab (q - r) m') : t.1 ≠ t'.1 := fun e => by
  --> ⊢ False
  have := word_inj H.young (H.lv m.2) (H.lv m'.2) t.2 (e ▸ t'.2)
  --> this : yg_sh (q - r) ↑m = yg_sh (q - r) ↑m'
  rw [yg_sh, yg_sh] at this; /-> this : 32 * ↑m + (q - r) + 1 = 32 * ↑m' + (q - r) + 1 -/ omega

theorem orth_inc (hb : b < yg_S) : Orth (inc q r b) := by
  suffices h : Orth (inc q r b)ᵀ from ⟨h.2, h.1⟩
  have := H.bd
  --> this : 29 ≤ q ∧ q < 31 ∧ r < 10
  refine .of_card ?_ ((H.inc_mul hb fun x : Loc (q - r) (yg_np r b) => dlt (word q r b x.1 x.2.1 ++ x.2.2)).trans ?_)
  --> ⊢ Fintype.card (Loc (q - r) (yg_np r b)) = Fintype.card (Tab q b)
  · rw [card_Loc H.young (by omega) (by omega), card_Tab H.young (by omega) H.hi hb]
    --> ⊢ ∑ m ∈ range yg_S, yg_np r b m * yg_dim (q - r) m = yg_dim q b
    exact ((H.young.word q H.hi r H.lt b hb).resolve_left H.lo.not_gt).1
  --> ⊢ (of fun x k => dlt (word q r b ↑k.fst ↑k.snd.1 ++ ↑k.snd.2) (word q r b ↑x.fst ↑x.snd.1 ++ ↑x.snd.2)) = 1
  ext x y
  --> x y : Loc (q - r) (yg_np r b)  ⊢ of (fun x k => …) x y = 1 x y
  refine if_congr ⟨fun e => ?_, by rintro rfl; rfl⟩ rfl rfl
  --> e : word q r b ↑x.fst ↑x.snd.1 ++ ↑x.snd.2 = word q r b ↑y.fst ↑y.snd.1 ++ ↑y.snd.2  ⊢ x = y
  obtain ⟨⟨m, hm⟩, ⟨i, hi⟩, t, ht⟩ := x
  --> m : ℕ;  hm : m < yg_S;  i : ℕ;  hi : i < yg_np r b ↑⟨m, hm⟩;  t : List ℕ
  --> ht : t ∈ paths (q - r) (yg_sh (q - r) ↑⟨m, hm⟩)
  --> e : word q r b ↑⟨⟨m, hm⟩, (⟨i, hi⟩, ⟨t, ht⟩)⟩.fst ↑⟨⟨m, hm⟩, (⟨i, hi⟩, ⟨t, ht⟩)⟩.snd.1 ++ ↑⟨⟨m, hm⟩, (⟨i, hi⟩, ⟨t, ht⟩)⟩.snd.2 = …
  --> ⊢ ⟨⟨m, hm⟩, (⟨i, hi⟩, ⟨t, ht⟩)⟩ = y
  obtain ⟨⟨m', hm'⟩, ⟨j, hj⟩, t', ht'⟩ := y
  --> m' : ℕ;  hm' : m' < yg_S;  j : ℕ;  hj : j < yg_np r b ↑⟨m', hm'⟩;  t' : List ℕ
  --> ht' : t' ∈ paths (q - r) (yg_sh (q - r) ↑⟨m', hm'⟩)
  --> e : … = word q r b ↑⟨⟨m', hm'⟩, (⟨j, hj⟩, ⟨t', ht'⟩)⟩.fst ↑⟨⟨m', hm'⟩, (⟨j, hj⟩, ⟨t', ht'⟩)⟩.snd.1 ++ ↑⟨⟨m', hm'⟩, (⟨j, hj⟩, ⟨t', ht'⟩)⟩.snd.2
  --> ⊢ ⟨⟨m, hm⟩, (⟨i, hi⟩, ⟨t, ht⟩)⟩ = ⟨⟨m', hm'⟩, (⟨j, hj⟩, ⟨t', ht'⟩)⟩
  obtain ⟨e1, rfl : t = t'⟩ := List.append_inj e (by simp)
  --> ht' : t ∈ paths (q - r) (yg_sh (q - r) ↑⟨m', hm'⟩)
  --> e : … = word q r b ↑⟨⟨m', hm'⟩, (⟨j, hj⟩, ⟨t, ht'⟩)⟩.fst ↑⟨⟨m', hm'⟩, (⟨j, hj⟩, ⟨t, ht'⟩)⟩.snd.1 ++ ↑⟨⟨m', hm'⟩, (⟨j, hj⟩, ⟨t, ht'⟩)⟩.snd.2
  --> e1 : word q r b ↑⟨⟨m, hm⟩, (⟨i, hi⟩, ⟨t, ht⟩)⟩.fst ↑⟨⟨m, hm⟩, (⟨i, hi⟩, ⟨t, ht⟩)⟩.snd.1 = word q r b ↑⟨⟨m', hm'⟩, (⟨j, hj⟩, ⟨t, ht'⟩)⟩.fst ↑⟨⟨m', hm'⟩, (⟨j, hj⟩, ⟨t, ht'⟩)⟩.snd.1
  --> ⊢ ⟨⟨m, hm⟩, (⟨i, hi⟩, ⟨t, ht⟩)⟩ = ⟨⟨m', hm'⟩, (⟨j, hj⟩, ⟨t, ht'⟩)⟩
  obtain ⟨rfl, rfl⟩ := H.word_eq hb hm hm' hi hj e1
  --> hm' : m < yg_S;  ht' : t ∈ paths (q - r) (yg_sh (q - r) ↑⟨m, hm'⟩);  hj : i < yg_np r b ↑⟨m, hm'⟩
  --> e : … = word q r b ↑⟨⟨m, hm'⟩, (⟨i, hj⟩, ⟨t, ht'⟩)⟩.fst ↑⟨⟨m, hm'⟩, (⟨i, hj⟩, ⟨t, ht'⟩)⟩.snd.1 ++ ↑⟨⟨m, hm'⟩, (⟨i, hj⟩, ⟨t, ht'⟩)⟩.snd.2
  --> e1 : … = word q r b ↑⟨⟨m, hm'⟩, (⟨i, hj⟩, ⟨t, ht'⟩)⟩.fst ↑⟨⟨m, hm'⟩, (⟨i, hj⟩, ⟨t, ht'⟩)⟩.snd.1
  --> ⊢ ⟨⟨m, hm⟩, (⟨i, hi⟩, ⟨t, ht⟩)⟩ = ⟨⟨m, hm'⟩, (⟨i, hj⟩, ⟨t, ht'⟩)⟩
  rfl

theorem res_emb (ha : a < yg_S) (hb : b < yg_S) :
    res q (yg_sh q a) (yg_sh q b) (embF r X) = inc q r a * blk (q - r) (ofWords q r a b X) * (inc q r b)ᵀ := by
  suffices h : blk (q - r) (ofWords q r a b X) = (inc q r a)ᵀ * ((inc q r b)ᵀ * (res q (yg_sh q a) (yg_sh q b) (embF r X))ᵀ)ᵀ by
    --> h : blk (q - r) (ofWords q r a b X) = (inc q r a)ᵀ * ((inc q r b)ᵀ * (res q (yg_sh q a) (yg_sh q b) (embF r X))ᵀ)ᵀ
    rw [h, ← Matrix.mul_assoc, (H.orth_inc ha).1]
    --> ⊢ … = 1 * ((inc q r b)ᵀ * (res q (yg_sh q a) (yg_sh q b) (embF r X))ᵀ)ᵀ * (inc q r b)ᵀ
    simp [Matrix.mul_assoc, (H.orth_inc hb).1]
  erw [H.inc_mul hb fun w : Tab q a => embF r X w,
    H.inc_mul ha fun (y : Loc (q - r) (yg_np r b)) w => embF r X w (word q r b y.1 y.2.1 ++ y.2.2)]
  --> ⊢ blk (q - r) (ofWords q r a b X) = of fun x k => embF r X (word q r a ↑x.fst ↑x.snd.1 ++ ↑x.snd.2) (word q r b ↑k.fst ↑k.snd.1 ++ ↑k.snd.2)
  ext ⟨m, i, t⟩ ⟨m', j, t'⟩
  --> m : Fin yg_S;  i : Fin (yg_np r a ↑m);  t : Tab (q - r) ↑m;  m' : Fin yg_S;  j : Fin (yg_np r b ↑m')
  --> t' : Tab (q - r) ↑m'
  --> ⊢ blk (q - r) (ofWords q r a b X) ⟨m, (i, t)⟩ ⟨m', (j, t')⟩ = of (fun x k => …) ⟨m, (i, t)⟩ ⟨m', (j, t')⟩
  rw [of_apply, embF_append length_word length_word]
  --> ⊢ … = X (word q r a ↑⟨m, (i, t)⟩.fst ↑⟨m, (i, t)⟩.snd.1) (word q r b ↑⟨m', (j, t')⟩.fst ↑⟨m', (j, t')⟩.snd.1) * dlt ↑⟨m', (j, t')⟩.snd.2 ↑⟨m, (i, t)⟩.snd.2
  obtain rfl | ne := eq_or_ne m m'
  --> j : Fin (yg_np r b ↑m);  t' : Tab (q - r) ↑m
  --> ⊢ blk (q - r) (ofWords q r a b X) ⟨m, (i, t)⟩ ⟨m, (j, t')⟩ = X … (word q r b ↑⟨m, (j, t')⟩.fst ↑⟨m, (j, t')⟩.snd.1) * dlt ↑⟨m, (j, t')⟩.snd.2 ↑⟨m, (i, t)⟩.snd.2
  · simp [ofWords, dlt]
  --> ne : m ≠ m'
  · rw [blk_apply_ne _ ne]; /-> ⊢ 0 = X (word q r a ↑⟨m, (i, t)⟩.fst ↑⟨m, (i, t)⟩.snd.1) (word q r b ↑⟨m', (j, t')⟩.fst ↑⟨m', (j, t')⟩.snd.1) * dlt ↑⟨m', (j, t')⟩.snd.2 ↑⟨m, (i, t)⟩.snd.2 -/ simp [dlt, H.tab_ne ne]

end QR

structure Ok (s : ℕ) : Prop where
  young : Facts_Young
  circ : Facts_CircData
  idx : Facts_EngIdx
  lt : s < cd_n

variable {s h : ℕ} {K : Sig s → Sig s → ℝ} (H : Ok s)
include H

theorem Ok.qr (hr : r < cd_R s) : QR (cd_q s) r :=
  have h := H.circ.size s H.lt
  ⟨H.young, h.1, h.2.1, hr.trans_le h.2.2.1⟩

theorem Ok.arT (hh : h < cd_nT s) : cd_r s h < cd_R s := H.circ.arity s H.lt h (hh.trans_le (H.circ.size s H.lt).2.2.2)

theorem Ok.qrT (hh : h < cd_nT s) : QR (cd_q s) (cd_r s h) := H.qr (H.arT hh)

theorem Ok.eqv_eq (ha : a < yg_S) (hb : b < yg_S) (σ : Sig s) :
    eqv (cd_q s) (yg_sh (cd_q s) a) (yg_sh (cd_q s) b) (cd_r s σ.1) X (permOf σ.2)
      = rot s σ a * blk (cd_q s - cd_r s σ.1) (ofWords (cd_q s) (cd_r s σ.1) a b X) * (rot s σ b)ᵀ := by
  simp only [eqv, cj, (H.qrT σ.1.2).res_emb ha hb, rot, transpose_mul, Matrix.mul_assoc]

theorem Ok.eqv_toWords (ha : a < yg_S) (hb : b < yg_S) (σ : Sig s) (x : ℕ → ℕ → ℕ → ℝ) :
    rot s σ a * blk (cd_q s - cd_r s σ.1) (fun m => mat (yg_np (cd_r s σ.1) a m) (yg_np (cd_r s σ.1) b m) (x m)) * (rot s σ b)ᵀ
      = eqv (cd_q s) (yg_sh (cd_q s) a) (yg_sh (cd_q s) b) (cd_r s σ.1) (toWords (cd_q s) (cd_r s σ.1) a b x) (permOf σ.2) := by
  rw [H.eqv_eq ha hb]
  --> ⊢ … = rot s σ a * blk (cd_q s - cd_r s ↑σ.fst) (ofWords (cd_q s) (cd_r s ↑σ.fst) a b …) * (rot s σ b)ᵀ
  congr 2
  --> ⊢ (blk (cd_q s - cd_r s ↑σ.fst) …) = …
  exact blk_congr fun m hm => Matrix.ext fun i j => ((H.qrT σ.1.2).toWords_word ha hb hm i.2 j.2 x).symm

theorem Ok.circuit (hK : Computes s K) (ha : a < yg_S) (hb : b < yg_S) (X : ℕ → List ℕ → List ℕ → ℝ) (σ : Sig s) :
    ∑ τ, K σ τ • eqv (cd_q s) (yg_sh (cd_q s) a) (yg_sh (cd_q s) b) (cd_r s τ.1) (X τ.1) (permOf τ.2)
      = eqv (cd_q s) (yg_sh (cd_q s) a) (yg_sh (cd_q s) b) (cd_r s σ.1) (evalX s b X (cd_out s σ.1)) (permOf σ.2) := by
  ext w t
  --> w : ↥(paths (cd_q s) (yg_sh (cd_q s) a));  t : ↥(paths (cd_q s) (yg_sh (cd_q s) b))
  --> ⊢ (∑ τ, …) w t = eqv (cd_q s) (yg_sh (cd_q s) a) (yg_sh (cd_q s) b) (cd_r s ↑σ.fst) (evalX s b X (cd_out s ↑σ.fst)) (permOf σ.snd) w t
  simp only [Matrix.sum_apply, Matrix.smul_apply, smul_eq_mul]
  --> ⊢ ∑ x, K σ x * eqv (cd_q s) (yg_sh (cd_q s) a) (yg_sh (cd_q s) b) (cd_r s ↑x.fst) (X ↑x.fst) (permOf x.snd) w t = …
  have Q := H.qrT σ.1.2
  --> Q : QR (cd_q s) (cd_r s ↑σ.fst)
  rw [← hK _ (fun n π => eqv _ _ _ (cd_r s n) (evalX s b X n) π w t) _ _ σ _ (starts_permOf Q.le _), (H.circ.out s H.lt _ σ.1.2).2]
  --> ⊢ ∀ (σ : Sig s) (π : Perm (Fin (cd_q s))), Starts π σ.snd → eqv (cd_q s) (yg_sh (cd_q s) a) (yg_sh (cd_q s) b) (cd_r s ↑σ.fst) (evalX s b X ↑σ.fst) π w t = eqv (cd_q s) (yg_sh (cd_q s) a) (yg_sh (cd_q s) b) (cd_r s ↑σ.fst) (X ↑σ.fst) (permOf σ.snd) w t
  · intro τ π h
    --> τ : Sig s;  π : Perm (Fin (cd_q s));  h : Starts π τ.snd
    --> ⊢ eqv (cd_q s) (yg_sh (cd_q s) a) (yg_sh (cd_q s) b) (cd_r s ↑τ.fst) (evalX s b X ↑τ.fst) π w t = eqv (cd_q s) (yg_sh (cd_q s) a) (yg_sh (cd_q s) b) (cd_r s ↑τ.fst) (X ↑τ.fst) (permOf τ.snd) w t
    rw [evalX, if_pos τ.1.2, eqv_starts H.young (H.qrT τ.1.2).le h]
  --> ⊢ ∀ (n : ℕ), cd_nT s ≤ n → n < cd_nN s → ∀ (π : Perm (Fin (cd_q s))), eqv (cd_q s) (yg_sh (cd_q s) a) (yg_sh (cd_q s) b) (cd_r s n) (evalX s b X n) π w t = ∑ i ∈ range (cd_nt s n), cd_coef s (cd_t0 s n + i) * opF (cd_op s (cd_t0 s n + i)) (cd_r s n) (fun π => eqv (cd_q s) (yg_sh (cd_q s) a) (yg_sh (cd_q s) b) (cd_r s (cd_src s (cd_t0 s n + i))) (evalX s b X (cd_src s (cd_t0 s n + i))) π w t) π
  · intro n h1 h2 π
    --> n : ℕ;  h1 : cd_nT s ≤ n;  h2 : n < cd_nN s;  π : Perm (Fin (cd_q s))
    rw [evalX, if_neg h1.not_gt, eqv_sum, Matrix.sum_apply]
    --> ⊢ ∑ c ∈ range (cd_nt s n), (cd_coef s (cd_t0 s n + c) • eqv (cd_q s) (yg_sh (cd_q s) a) (yg_sh (cd_q s) b) (cd_r s n) (opX (yg_sh (cd_q s) b) (cd_op s (cd_t0 s n + c)) (cd_r s n) (if cd_src s (cd_t0 s n + c) < n then evalX s b X (cd_src s (cd_t0 s n + c)) else 0)) π) w t = …
    refine sum_congr rfl fun i hi => congrArg (cd_coef s (cd_t0 s n + i) * ·) ?_
    --> i : ℕ;  hi : i ∈ range (cd_nt s n)
    --> ⊢ eqv (cd_q s) (yg_sh (cd_q s) a) (yg_sh (cd_q s) b) (cd_r s n) (opX (yg_sh (cd_q s) b) (cd_op s (cd_t0 s n + i)) (cd_r s n) (if cd_src s (cd_t0 s n + i) < n then evalX s b X (cd_src s (cd_t0 s n + i)) else 0)) π w t = …
    obtain ⟨h3, h4⟩ := H.circ.term s H.lt n h2 i (mem_range.1 hi)
    --> h3 : cd_src s (cd_t0 s n + i) < n
    --> h4 : cd_r s (cd_src s (cd_t0 s n + i)) = yg_ar (cd_op s (cd_t0 s n + i)) (cd_r s n)
    have le {n} (h) := (H.qr (H.circ.arity s H.lt n h)).le
    --> le : ∀ {n : ℕ}, n < cd_nN s → cd_r s n ≤ cd_q s
    rw [if_pos h3, ← eqv_op H.young (Q.top ha) (Q.top hb) (le h2) (h4 ▸ le (h3.trans h2)), h4, opF, opF]
    split_ifs
    --> h✝ : cd_op s (cd_t0 s n + i) < 2
    --> ⊢ eqv (cd_q s) (yg_sh (cd_q s) a) (yg_sh (cd_q s) b) (yg_ar (cd_op s (cd_t0 s n + i)) (cd_r s n)) … π w t = eqv (cd_q s) (yg_sh (cd_q s) a) (yg_sh (cd_q s) b) (yg_ar (cd_op s (cd_t0 s n + i)) (cd_r s n)) (evalX s b X (cd_src s (cd_t0 s n + i))) π w t
    · rfl
    --> h✝¹ : ¬cd_op s (cd_t0 s n + i) < 2;  h✝ : cd_op s (cd_t0 s n + i) = 2
    --> ⊢ (∑ c, if h : cd_r s n ≤ ↑c then eqv (cd_q s) (yg_sh (cd_q s) a) (yg_sh (cd_q s) b) (yg_ar (cd_op s (cd_t0 s n + i)) (cd_r s n)) … (π * Equiv.swap ⟨cd_r s n, ⋯⟩ c) else 0) w t = ∑ c, if h : cd_r s n ≤ ↑c then eqv (cd_q s) (yg_sh (cd_q s) a) (yg_sh (cd_q s) b) (yg_ar (cd_op s (cd_t0 s n + i)) (cd_r s n)) (evalX s b X (cd_src s (cd_t0 s n + i))) (π * Equiv.swap ⟨cd_r s n, ⋯⟩ c) w t else 0
    · rw [Matrix.sum_apply]; /-> ⊢ ∑ c, (if h : cd_r s n ≤ ↑c then … else 0) w t = … -/ exact sum_congr rfl fun c _ => by split_ifs <;> rfl
    --> h✝¹ : ¬cd_op s (cd_t0 s n + i) < 2;  h✝ : ¬cd_op s (cd_t0 s n + i) = 2
    --> ⊢ eqv (cd_q s) (yg_sh (cd_q s) a) (yg_sh (cd_q s) b) (yg_ar (cd_op s (cd_t0 s n + i)) (cd_r s n)) … (π * sw (cd_q s) (cd_op s (cd_t0 s n + i) - 3)) w t = eqv (cd_q s) (yg_sh (cd_q s) a) (yg_sh (cd_q s) b) (yg_ar (cd_op s (cd_t0 s n + i)) (cd_r s n)) (evalX s b X (cd_src s (cd_t0 s n + i))) (π * sw (cd_q s) (cd_op s (cd_t0 s n + i) - 3)) w t
    · rfl

end
end Potts.Eng
end

section -- Eng.Index
/-! Rows, coordinates, and inner products of modes. -/
namespace Potts.Eng
noncomputable section
open Numerics Young Matrix Finset

variable {s a b h m r i j k x al : ℕ}

theorem glue_mul {ι κ : Type} (x : ∀ σ : Sig s, Matrix ι (Fib s σ.1) ℝ) (y : ∀ σ : Sig s, Matrix κ (Fib s σ.1) ℝ) :
    glue s x * (glue s y)ᵀ = ∑ σ, x σ * (y σ)ᵀ := by
  ext; rw [Matrix.mul_apply, Fintype.sum_sigma, Matrix.sum_apply]; /-> i✝ : ι;  j✝ : κ  ⊢ ∑ x_1, ∑ y_1, glue s x i✝ ⟨x_1, y_1⟩ * (glue s y)ᵀ ⟨x_1, y_1⟩ j✝ = ∑ c, (x c * (y c)ᵀ) i✝ j✝ -/ rfl

theorem lift_apply (z : ℕ → ℝ) (t) (σ : Sig s) (m al u) : lift s b z t ⟨σ, m, al, u⟩
    = ∑ j, rot s σ b t ⟨m, j, u⟩ * (eg_sc s b σ.1 m * z (eg_k s b σ.1 m j + al)) := mul_blk_apply ..

theorem rotI_apply (σ : Sig s) (i : Rows s) (m x u) : rotI s σ i ⟨m, x, u⟩ = ∑ j : Fin (yg_np (cd_r s σ.1) i.1 m),
    if x = eg_row s (cd_r s σ.1) m i.1 j i.2.1 then rot s σ i.1 i.2.2 ⟨m, j, u⟩ else 0 := rfl

variable (H : Ok s)
include H

theorem Ok.row_dec (hr : r < cd_R s) (hm : m < yg_S) (ha : a < yg_S) (hj : j < yg_np r a m) (hi : i < eg_nI s a) :
    eg_row s r m a j i < eg_nrow s r m ∧ eg_rowa s r m (eg_row s r m a j i) = a ∧
      eg_rowj s r m (eg_row s r m a j i) = j ∧ eg_rowi s r m (eg_row s r m a j i) = i :=
  (H.idx.row s H.lt r hr m hm).2 a ha j hj i hi

theorem Ok.coord_dec (hb : b < yg_S) (hh : h < cd_nT s) (hm : m < yg_S) (hj : j < yg_np (cd_r s h) b m) (ha : al < eg_na s h m) :
    eg_k s b h m j + al < eg_nc s b ∧ eg_kh s b (eg_k s b h m j + al) = h ∧ eg_km s b (eg_k s b h m j + al) = m ∧
      eg_kj s b (eg_k s b h m j + al) = j ∧ eg_ka s b (eg_k s b h m j + al) = al :=
  (H.idx.coord b hb s H.lt).2 h hh m hm j hj al ha

omit H in
theorem bijOn_range {ι : Type} {S : Finset ι} {f : ι → ℕ} {n : ℕ} (g : ℕ → ι) (h : ∀ i ∈ S, f i < n ∧ g (f i) = i)
    (hn : n = #S) : Set.BijOn f S (range n) :=
  have h1 : Set.MapsTo f S (range n) := fun i hi => mem_range.2 (h i hi).1
  have h2 := Set.LeftInvOn.injOn fun i hi => (h i hi).2
  ⟨h1, h2, surjOn_of_injOn_of_card_le _ h1 h2 (by simp [hn])⟩

theorem Ok.row_bij (hr : r < cd_R s) (hm : m < yg_S) : Set.BijOn (fun x : (_ : ℕ) × (_ : ℕ) × ℕ => eg_row s r m x.1 x.2.1 x.2.2)
    ((range yg_S).sigma fun a => (range (yg_np r a m)).sigma fun _ => range (eg_nI s a)) (range (eg_nrow s r m)) := by
  refine bijOn_range (fun x => ⟨eg_rowa s r m x, eg_rowj s r m x, eg_rowi s r m x⟩) ?_ ?_
  --> ⊢ ∀ i ∈ (range yg_S).sigma …, eg_row s r m i.fst i.snd.fst i.snd.snd < eg_nrow s r m ∧ ⟨eg_rowa s r m (eg_row s r m i.fst i.snd.fst i.snd.snd), ⟨eg_rowj s r m (eg_row s r m i.fst i.snd.fst i.snd.snd), eg_rowi s r m (eg_row s r m i.fst i.snd.fst i.snd.snd)⟩⟩ = i
  · simp +contextual [H.row_dec hr hm]
  --> ⊢ eg_nrow s r m = #((range yg_S).sigma fun a => (range (yg_np r a m)).sigma fun x => range (eg_nI s a))
  · simpa using (H.idx.row s H.lt r hr m hm).1

theorem Ok.coord_bij (hb : b < yg_S) : Set.BijOn (fun x : (_ : ℕ) × (_ : ℕ) × (_ : ℕ) × ℕ => eg_k s b x.1 x.2.1 x.2.2.1 + x.2.2.2)
    ((range (cd_nT s)).sigma fun h => (range yg_S).sigma fun m => (range (yg_np (cd_r s h) b m)).sigma fun _ => range (eg_na s h m))
    (range (eg_nc s b)) := by
  refine bijOn_range (fun x => ⟨eg_kh s b x, eg_km s b x, eg_kj s b x, eg_ka s b x⟩) ?_ ?_
  --> ⊢ ∀ i ∈ (range (cd_nT s)).sigma …, eg_k s b i.fst i.snd.fst i.snd.snd.fst + i.snd.snd.snd < eg_nc s b ∧ ⟨eg_kh s b (eg_k s b i.fst i.snd.fst i.snd.snd.fst + i.snd.snd.snd), ⟨eg_km s b (eg_k s b i.fst i.snd.fst i.snd.snd.fst + i.snd.snd.snd), ⟨eg_kj s b (eg_k s b i.fst i.snd.fst i.snd.snd.fst + i.snd.snd.snd), eg_ka s b (eg_k s b i.fst i.snd.fst i.snd.snd.fst + i.snd.snd.snd)⟩⟩⟩ = i
  · simp +contextual [H.coord_dec hb]
  --> ⊢ eg_nc s b = #…
  · simpa using (H.idx.coord b hb s H.lt).1

theorem Ok.exists_row (hr : r < cd_R s) (hm : m < yg_S) (hx : x < eg_nrow s r m) :
    ∃ a < yg_S, ∃ j < yg_np r a m, ∃ i < eg_nI s a, eg_row s r m a j i = x := by
  simpa [and_assoc] using (H.row_bij hr hm).2.2 (mem_range.2 hx)

theorem Ok.exists_coord (hb : b < yg_S) (hk : k < eg_nc s b) :
    ∃ h < cd_nT s, ∃ m < yg_S, ∃ j < yg_np (cd_r s h) b m, ∃ al < eg_na s h m, eg_k s b h m j + al = k := by
  simpa [and_assoc] using (H.coord_bij hb).2.2 (mem_range.2 hk)

theorem Ok.sum_row (hr : r < cd_R s) (hm : m < yg_S) (g : ℕ → ℝ) : ∑ x ∈ range (eg_nrow s r m), g x
    = ∑ a ∈ range yg_S, ∑ j ∈ range (yg_np r a m), ∑ i ∈ range (eg_nI s a), g (eg_row s r m a j i) := by
  have h := H.row_bij hr hm
  --> h : Set.BijOn (fun x => eg_row s r m x.fst x.snd.fst x.snd.snd) ↑((range yg_S).sigma fun a => (range (yg_np r a m)).sigma fun x => range (eg_nI s a)) ↑(range (eg_nrow s r m))
  simp only [← sum_nbij (g := g) _ h.1 h.2.1 h.2.2 fun _ _ => rfl, sum_sigma]

theorem Ok.sum_coord (hb : b < yg_S) (g : ℕ → ℝ) : ∑ k ∈ range (eg_nc s b), g k = ∑ h ∈ range (cd_nT s),
    ∑ m ∈ range yg_S, ∑ j ∈ range (yg_np (cd_r s h) b m), ∑ al ∈ range (eg_na s h m), g (eg_k s b h m j + al) := by
  have h := H.coord_bij hb
  --> h : Set.BijOn (fun x => eg_k s b x.fst x.snd.fst x.snd.snd.fst + x.snd.snd.snd) ↑((range (cd_nT s)).sigma fun h => (range yg_S).sigma fun m => (range (yg_np (cd_r s h) b m)).sigma fun x => range (eg_na s h m)) ↑(range (eg_nc s b))
  simp only [← sum_nbij (g := g) _ h.1 h.2.1 h.2.2 fun _ _ => rfl, sum_sigma]

theorem Ok.bd : 29 ≤ cd_q s ∧ cd_q s < 31 := (H.circ.size s H.lt).imp_right (·.1)

theorem Ok.top (hb : b < yg_S) : Lv (cd_q s) (yg_sh (cd_q s) b) := lv_sh H.young (by have := H.bd; omega) H.bd.2 hb

theorem Ok.dim_pos (hb : b < yg_S) : 0 < yg_dim (cd_q s) b := (H.top hb).pos

theorem Ok.mult_pos (hh : h < cd_nT s) (hm : m < yg_S) : 0 < eg_mult s h m :=
  Nat.mul_pos (prod_pos fun _ hi => Nat.sub_pos_of_lt ((mem_range.1 hi).trans_le (H.qrT hh).le)) ((H.qrT hh).lv hm).pos

theorem Ok.sc_sq (hh : h < cd_nT s) (hm : m < yg_S) : eg_mult s h m * eg_sc s b h m ^ 2 = yg_dim (cd_q s) b := by
  rw [eg_sc, Real.sq_sqrt (by positivity), mul_div_cancel₀ _ (Nat.cast_ne_zero.2 (H.mult_pos hh hm).ne')]

theorem Ok.rotI_sum (σ : Sig s) (i : Rows s) (m : Fin yg_S) (u) (g : ℕ → ℝ) :
    ∑ x : Fin (eg_nrow s (cd_r s σ.1) m), rotI s σ i ⟨m, x, u⟩ * g x
    = ∑ j, rot s σ i.1 i.2.2 ⟨m, j, u⟩ * g (eg_row s (cd_r s σ.1) m i.1 j i.2.1) := by
  simp only [rotI_apply, Finset.sum_mul]
  --> ⊢ ∑ x, ∑ i_1, (if ↑x = eg_row s (cd_r s ↑σ.fst) ↑m ↑i.fst ↑i_1 ↑i.snd.1 then rot s σ (↑i.fst) i.snd.2 ⟨m, (i_1, u)⟩ else 0) * g ↑x = …
  rw [sum_comm]
  --> ⊢ ∑ y, ∑ x, (if ↑x = eg_row s (cd_r s ↑σ.fst) ↑m ↑i.fst ↑y ↑i.snd.1 then rot s σ (↑i.fst) i.snd.2 ⟨m, (y, u)⟩ else 0) * g ↑x = …
  refine sum_congr rfl fun j _ => ?_
  --> j : Fin (yg_np (cd_r s ↑σ.fst) ↑i.fst ↑m);  x✝ : j ∈ univ
  --> ⊢ ∑ x, (if ↑x = eg_row s (cd_r s ↑σ.fst) ↑m ↑i.fst ↑j ↑i.snd.1 then … else 0) * g ↑x = rot s σ (↑i.fst) i.snd.2 ⟨m, (j, u)⟩ * …
  refine (Fintype.sum_eq_single (Fin.mk _ (H.row_dec (H.arT σ.1.2) m.2 i.1.2 j.2 i.2.1.2).1) fun x hx => ?_).trans (by simp)
  --> x : Fin (eg_nrow s (cd_r s ↑σ.fst) ↑m);  hx : x ≠ ⟨eg_row s (cd_r s ↑σ.fst) ↑m ↑i.fst ↑j ↑i.snd.1, ⋯⟩
  --> ⊢ (if ↑x = eg_row s (cd_r s ↑σ.fst) ↑m ↑i.fst ↑j ↑i.snd.1 then rot s σ (↑i.fst) i.snd.2 ⟨m, (j, u)⟩ else 0) * g ↑x = 0
  rw [if_neg (Fin.val_ne_of_ne hx), zero_mul]

theorem Ok.rotI_blk (σ : Sig s) (i : Rows s) (c : ℕ → ℕ) (Y : ℕ → ℕ → ℕ → ℝ) :
    (rotI s σ * blk (cd_q s - cd_r s σ.1) fun m => mat (eg_nrow s (cd_r s σ.1) m) (c m) (Y m)) i
      = (rot s σ i.1 * blk (cd_q s - cd_r s σ.1) fun m => mat (yg_np (cd_r s σ.1) i.1 m) (c m)
          fun j => Y m (eg_row s (cd_r s σ.1) m i.1 j i.2.1)) i.2.2 := by
  ext ⟨m, y, u⟩
  --> m : Fin yg_S;  y : Fin (c ↑m);  u : Tab (cd_q s - cd_r s ↑σ.fst) ↑m
  --> ⊢ … i ⟨m, (y, u)⟩ = … i.snd.2 ⟨m, (y, u)⟩
  rw [mul_blk_apply, mul_blk_apply]
  --> ⊢ ∑ i_1, rotI s σ i ⟨m, (i_1, u)⟩ * mat (eg_nrow s (cd_r s ↑σ.fst) ↑m) (c ↑m) (Y ↑m) i_1 y = ∑ i_1, rot s σ (↑i.fst) i.snd.2 ⟨m, (i_1, u)⟩ * mat (yg_np (cd_r s ↑σ.fst) ↑i.fst ↑m) (c ↑m) (fun j => Y (↑m) (eg_row s (cd_r s ↑σ.fst) (↑m) (↑i.fst) j ↑i.snd.1)) i_1 y
  exact H.rotI_sum σ i m u (Y m · y)

theorem Ok.loc_mul (ha : a < yg_S) (hb : b < yg_S) (σ : Sig s) (c : ℕ → ℕ) (x y : ℕ → ℕ → ℕ → ℝ) :
    (rot s σ a * blk (cd_q s - cd_r s σ.1) fun m => mat (yg_np (cd_r s σ.1) a m) (c m) (x m)) *
      (rot s σ b * blk (cd_q s - cd_r s σ.1) fun m => mat (yg_np (cd_r s σ.1) b m) (c m) (y m))ᵀ
      = eqv (cd_q s) (yg_sh (cd_q s) a) (yg_sh (cd_q s) b) (cd_r s σ.1)
        (toWords (cd_q s) (cd_r s σ.1) a b fun m i j => ∑ al ∈ range (c m), x m i al * y m j al) (permOf σ.2) := by
  rw [← H.eqv_toWords ha hb, transpose_mul, ← Matrix.mul_assoc, Matrix.mul_assoc (rot s σ a), blk_transpose, blk_mul]
  --> ⊢ (rot s σ a * blk (cd_q s - cd_r s ↑σ.fst) fun m => … * (mat (yg_np (cd_r s ↑σ.fst) b m) (c m) (y m))ᵀ) * (rot s σ b)ᵀ = (rot s σ a * blk (cd_q s - cd_r s ↑σ.fst) fun m => mat (yg_np (cd_r s ↑σ.fst) a m) (yg_np (cd_r s ↑σ.fst) b m) fun i j => …) * (rot s σ b)ᵀ
  simp only [mat_transpose, mat_mul]

theorem Ok.sum_eqv (ha : a < yg_S) (hb : b < yg_S) (x : ℕ → ℕ → ℕ → ℕ → ℝ) (w t) :
    ∑ σ : Sig s, eqv (cd_q s) (yg_sh (cd_q s) a) (yg_sh (cd_q s) b) (cd_r s σ.1) (toWords (cd_q s) (cd_r s σ.1) a b (x σ.1)) (permOf σ.2) w t
      = if a = b ∧ w.1 = t.1 then (∑ h ∈ range (cd_nT s), ∑ m ∈ range yg_S,
        eg_mult s h m * ∑ j ∈ range (yg_np (cd_r s h) a m), x h m j j) / yg_dim (cd_q s) a else 0 := by
  rw [Fintype.sum_sigma]
  --> ⊢ ∑ x_1, ∑ y, eqv (cd_q s) (yg_sh (cd_q s) a) (yg_sh (cd_q s) b) (cd_r s ↑⟨x_1, y⟩.fst) (toWords (cd_q s) (cd_r s ↑⟨x_1, y⟩.fst) a b (x ↑⟨x_1, y⟩.fst)) (permOf ⟨x_1, y⟩.snd) w t = …
  simp only [eqv_total H.young (H.qrT (Fin.is_lt _)).le (H.top ha) (H.top hb)]
  --> ⊢ (∑ x_1, if ↑w = ↑t then ↑(eg_fall (cd_q s) (cd_r s ↑x_1)) * (res (cd_q s) (yg_sh (cd_q s) b) (yg_sh (cd_q s) b) (embF (cd_r s ↑x_1) (toWords (cd_q s) (cd_r s ↑x_1) a b (x ↑x_1)))).trace / ↑(yg_cnt (yg_sh (cd_q s) b)) else 0) = …
  by_cases e : w.1 = t.1
  swap
  --> e : ¬↑w = ↑t
  · simp [e]
  --> e : ↑w = ↑t
  obtain rfl : a = b := by
    have := word_inj H.young (H.top ha) (H.top hb) w.2 (e ▸ t.2)
    --> this : yg_sh (cd_q s) a = yg_sh (cd_q s) b
    rw [yg_sh, yg_sh] at this; /-> this : 32 * a + cd_q s + 1 = 32 * b + cd_q s + 1 -/ omega
  --> ⊢ (∑ x_1, if ↑w = ↑t then ↑(eg_fall (cd_q s) (cd_r s ↑x_1)) * (res (cd_q s) (yg_sh (cd_q s) a) (yg_sh (cd_q s) a) (embF (cd_r s ↑x_1) (toWords (cd_q s) (cd_r s ↑x_1) a a (x ↑x_1)))).trace / ↑(yg_cnt (yg_sh (cd_q s) a)) else 0) = if a = a ∧ ↑w = ↑t then … else 0
  rw [if_pos ⟨rfl, e⟩, sum_div, sum_range]
  --> ⊢ … = ∑ i, (∑ m ∈ range yg_S, ↑(eg_mult s (↑i) m) * ∑ j ∈ range (yg_np (cd_r s ↑i) a m), x (↑i) m j j) / ↑(yg_dim (cd_q s) a)
  refine sum_congr rfl fun h _ => ?_
  --> h : Fin (cd_nT s);  x✝ : h ∈ univ
  --> ⊢ (if ↑w = ↑t then ↑(eg_fall (cd_q s) (cd_r s ↑h)) * (res (cd_q s) (yg_sh (cd_q s) a) (yg_sh (cd_q s) a) (embF (cd_r s ↑h) (toWords (cd_q s) (cd_r s ↑h) a a (x ↑h)))).trace / ↑(yg_cnt (yg_sh (cd_q s) a)) else 0) = (∑ m ∈ range yg_S, ↑(eg_mult s (↑h) m) * ∑ j ∈ range (yg_np (cd_r s ↑h) a m), x (↑h) m j j) / ↑(yg_dim (cd_q s) a)
  have Q := H.qrT h.2
  --> Q : QR (cd_q s) (cd_r s ↑h)
  have := Q.bd
  --> this : 29 ≤ cd_q s ∧ cd_q s < 31 ∧ cd_r s ↑h < 10
  rw [if_pos e, Q.res_emb hb hb, trace_mul_cycle, (Q.orth_inc hb).2, one_mul, trace_blk H.young (by omega) (by omega)]
  --> ⊢ (↑(eg_fall (cd_q s) (cd_r s ↑h)) * ∑ m ∈ range yg_S, ↑(yg_dim (cd_q s - cd_r s ↑h) m) * (ofWords (cd_q s) (cd_r s ↑h) a a … m).trace) / ↑(yg_cnt (yg_sh (cd_q s) a)) = …
  simp only [trace, Matrix.diag, Finset.mul_sum, sum_div, sum_range (n := yg_np ..)]
  --> ⊢ ∑ x_1 ∈ range yg_S, ∑ i, ↑(eg_fall (cd_q s) (cd_r s ↑h)) * (↑(yg_dim (cd_q s - cd_r s ↑h) x_1) * ofWords (cd_q s) (cd_r s ↑h) a a … x_1 i i) / ↑(yg_cnt (yg_sh (cd_q s) a)) = ∑ x_1 ∈ range yg_S, ∑ i, ↑(eg_mult s (↑h) x_1) * x (↑h) x_1 ↑i ↑i / ↑(yg_dim (cd_q s) a)
  refine sum_congr rfl fun m hm => sum_congr rfl fun j _ => ?_
  --> m : ℕ;  hm : m ∈ range yg_S;  j : Fin (yg_np (cd_r s ↑h) a m);  x✝ : j ∈ univ
  --> ⊢ ↑(eg_fall (cd_q s) (cd_r s ↑h)) * (↑(yg_dim (cd_q s - cd_r s ↑h) m) * ofWords (cd_q s) (cd_r s ↑h) a a … m j j) / ↑(yg_cnt (yg_sh (cd_q s) a)) = ↑(eg_mult s (↑h) m) * x (↑h) m ↑j ↑j / ↑(yg_dim (cd_q s) a)
  rw [mem_range] at hm
  --> hm : m < yg_S
  simp only [ofWords, mat_apply, Q.toWords_word hb hb hm j.2 j.2, eg_mult, Nat.cast_mul, mul_assoc, yg_dim]

theorem Ok.lift_mul_apply (ha : a < yg_S) (hb : b < yg_S) (x z : ℕ → ℝ) (w t) : (lift s a x * (lift s b z)ᵀ) w t
    = if a = b ∧ w.1 = t.1 then ∑ k ∈ range (eg_nc s a), x k * z k else 0 := by
  rw [lift, lift, glue_mul, Matrix.sum_apply]
  --> ⊢ ∑ c, (zloc s a x c * (zloc s b z c)ᵀ) w t = if a = b ∧ ↑w = ↑t then ∑ k ∈ range (eg_nc s a), x k * z k else 0
  unfold zloc zblk
  --> ⊢ ∑ c, ((rot s c a * blk (cd_q s - cd_r s ↑c.fst) fun m => mat (yg_np (cd_r s ↑c.fst) a m) (eg_na s (↑c.fst) m) (zpt s a x (↑c.fst) m)) * (rot s c b * blk (cd_q s - cd_r s ↑c.fst) fun m => mat (yg_np (cd_r s ↑c.fst) b m) (eg_na s (↑c.fst) m) (zpt s b z (↑c.fst) m))ᵀ) w t = …
  simp only [H.loc_mul ha hb]
  --> ⊢ ∑ x_1, eqv (cd_q s) (yg_sh (cd_q s) a) (yg_sh (cd_q s) b) (cd_r s ↑x_1.fst) (toWords (cd_q s) (cd_r s ↑x_1.fst) a b fun m i j => ∑ al ∈ range (eg_na s (↑x_1.fst) m), zpt s a x (↑x_1.fst) m i al * zpt s b z (↑x_1.fst) m j al) (permOf x_1.snd) w t = …
  refine (H.sum_eqv ha hb (fun h m i j => ∑ al ∈ range (eg_na s h m), zpt s a x h m i al * zpt s b z h m j al) w t).trans
    (ite_congr rfl (fun e => div_eq_of_eq_mul (Nat.cast_ne_zero.2 (H.dim_pos ha).ne') ?_) fun _ => rfl)
  --> e : a = b ∧ ↑w = ↑t
  --> ⊢ ∑ h ∈ range (cd_nT s), ∑ m ∈ range yg_S, ↑(eg_mult s h m) * ∑ j ∈ range (yg_np (cd_r s h) a m), ∑ al ∈ range (eg_na s h m), zpt s a x h m j al * zpt s b z h m j al = (∑ k ∈ range (eg_nc s a), x k * z k) * ↑(yg_dim (cd_q s) a)
  obtain rfl := e.1
  --> hb : a < yg_S;  t : Tab (cd_q s) a;  e : a = a ∧ ↑w = ↑t
  --> ⊢ ∑ h ∈ range (cd_nT s), ∑ m ∈ range yg_S, ↑(eg_mult s h m) * ∑ j ∈ range (yg_np (cd_r s h) a m), ∑ al ∈ range (eg_na s h m), zpt s a x h m j al * zpt s a z h m j al = …
  simp only [H.sum_coord ha, Finset.mul_sum, Finset.sum_mul, zpt]
  refine sum_congr rfl fun h hh => sum_congr rfl fun m hm => sum_congr rfl fun _ _ => sum_congr rfl fun _ _ => ?_
  --> h : ℕ;  hh : h ∈ range (cd_nT s);  m : ℕ;  hm : m ∈ range yg_S
  --> x✝² : x✝³ ∈ range (yg_np (cd_r s h) a m);  x✝ : x✝¹ ∈ range (eg_na s h m)
  --> ⊢ ↑(eg_mult s h m) * (eg_sc s a h m * x (eg_k s a h m x✝³ + x✝¹) * (eg_sc s a h m * z (eg_k s a h m x✝³ + x✝¹))) = x (eg_k s a h m x✝³ + x✝¹) * z (eg_k s a h m x✝³ + x✝¹) * ↑(yg_dim (cd_q s) a)
  rw [← H.sc_sq (mem_range.1 hh) (mem_range.1 hm)]
  --> ⊢ … = … * (↑(eg_mult s h m) * eg_sc s a h m ^ 2)
  ring

theorem Ok.rotI_conj (σ : Sig s) (x y : Rows s) (X : ℕ → ℕ → ℕ → ℝ) :
    (rotI s σ * blk (cd_q s - cd_r s σ.1) (fun m => mat (eg_nrow s (cd_r s σ.1) m) (eg_nrow s (cd_r s σ.1) m) (X m)) * (rotI s σ)ᵀ) x y
      = (rot s σ x.1 * blk (cd_q s - cd_r s σ.1) (fun m => mat (yg_np (cd_r s σ.1) x.1 m) (yg_np (cd_r s σ.1) y.1 m) fun j k =>
        X m (eg_row s (cd_r s σ.1) m x.1 j x.2.1) (eg_row s (cd_r s σ.1) m y.1 k y.2.1)) * (rot s σ y.1)ᵀ) x.2.2 y.2.2 := by
  rw [Matrix.mul_apply, H.rotI_blk, ← Matrix.mul_apply, Matrix.mul_assoc, Matrix.mul_assoc]
  --> ⊢ (rot s σ ↑x.fst * ((blk (cd_q s - cd_r s ↑σ.fst) fun m => mat (yg_np (cd_r s ↑σ.fst) (↑x.fst) m) (eg_nrow s (cd_r s ↑σ.fst) m) fun j => X m …) * (rotI s σ)ᵀ)) x.snd.2 y = (rot s σ ↑x.fst * ((blk (cd_q s - cd_r s ↑σ.fst) fun m => mat (yg_np (cd_r s ↑σ.fst) (↑x.fst) m) (yg_np (cd_r s ↑σ.fst) (↑y.fst) m) fun j k => X m (eg_row s (cd_r s ↑σ.fst) m (↑x.fst) j ↑x.snd.1) …) * (rot s σ ↑y.fst)ᵀ)) x.snd.2 y.snd.2
  refine congrArg (rot s σ x.1 x.2.2 ⬝ᵥ ·) (funext fun ⟨m, j, u⟩ => ?_)
  --> x✝ : Loc (cd_q s - cd_r s ↑σ.fst) (yg_np (cd_r s ↑σ.fst) ↑x.fst);  m : Fin yg_S
  --> j : Fin (yg_np (cd_r s ↑σ.fst) ↑x.fst ↑m);  u : Tab (cd_q s - cd_r s ↑σ.fst) ↑m
  --> ⊢ … ⟨m, (j, u)⟩ y = … ⟨m, (j, u)⟩ y.snd.2
  simp only [blk_mul_apply, transpose_apply, mat_apply, mul_comm (X ..)]
  --> ⊢ ∑ j_1, rotI s σ y ⟨m, (j_1, u)⟩ * X (↑m) (eg_row s (cd_r s ↑σ.fst) ↑m ↑x.fst ↑j ↑x.snd.1) ↑j_1 = ∑ j_1, rot s σ (↑y.fst) y.snd.2 ⟨m, (j_1, u)⟩ * X (↑m) (eg_row s (cd_r s ↑σ.fst) ↑m ↑x.fst ↑j ↑x.snd.1) (eg_row s (cd_r s ↑σ.fst) ↑m ↑y.fst ↑j_1 ↑y.snd.1)
  exact H.rotI_sum σ y m u (X m _)

theorem Ok.card_Tab (hm : m < yg_S) : Fintype.card (Tab (cd_q s) m) = yg_dim (cd_q s) m :=
  (Fintype.card_coe _).trans ((H.top hm).card H.young)

end
end Potts.Eng
end

section -- Eng.Main
/-! Interface of the engine (helper7). See also Eng/Index.lean (sum_row, sum_coord, exists_coord, coord_dec, glue_mul, rotI_blk). -/
namespace Potts.Eng
noncomputable section
open Numerics Young Matrix Finset

theorem card_emb (q r : ℕ) : #(univ : Finset (Fin r ↪ Fin q)) = eg_fall q r := by
  rw [card_univ, Fintype.card_embedding_eq, Fintype.card_fin, Fintype.card_fin, Nat.descFactorial_eq_prod_range, eg_fall]

theorem sum_Sig {M : Type} [AddCommMonoid M] (s : ℕ) (g : ℕ → M) :
    ∑ σ : Sig s, g σ.1 = ∑ h ∈ range (cd_nT s), eg_fall (cd_q s) (cd_r s h) • g h := by
  rw [Fintype.sum_sigma, sum_range]
  --> ⊢ ∑ x, ∑ y, g ↑⟨x, y⟩.fst = ∑ i, eg_fall (cd_q s) (cd_r s ↑i) • g ↑i
  exact sum_congr rfl fun h _ => (sum_const (g h)).trans (by rw [card_emb])

variable {s b h m r : ℕ} {K : Sig s → Sig s → ℝ} (H : Ok s)
include H

theorem Ok.trace_blk {c : ℕ → ℕ} (hr : r < 10) (X : ∀ m, Matrix (Fin (c m)) (Fin (c m)) ℝ) :
    (blk (cd_q s - r) X).trace = ∑ m ∈ range yg_S, yg_dim (cd_q s - r) m * (X m).trace := by
  have := H.bd; exact Eng.trace_blk H.young (by omega) (by omega) X

theorem Ok.sum_trace_blk {c : ℕ → ℕ → ℕ} (X : ∀ h m, Matrix (Fin (c h m)) (Fin (c h m)) ℝ) :
    ∑ σ : Sig s, (blk (cd_q s - cd_r s σ.1) (X σ.1)).trace
      = ∑ h ∈ range (cd_nT s), ∑ m ∈ range yg_S, eg_mult s h m * (X h m).trace := by
  refine (sum_Sig s fun h => (blk (cd_q s - cd_r s h) (X h)).trace).trans (sum_congr rfl fun h hh => ?_)
  --> h : ℕ;  hh : h ∈ range (cd_nT s)
  --> ⊢ eg_fall (cd_q s) (cd_r s h) • (blk (cd_q s - cd_r s h) (X h)).trace = …
  simp only [H.trace_blk (H.qrT (mem_range.1 hh)).bd.2.2, nsmul_eq_mul, Finset.mul_sum, eg_mult, eg_fall, Nat.cast_mul, mul_assoc]

theorem Ok.sc_pos (hb : b < yg_S) (hh : h < cd_nT s) (hm : m < yg_S) : 0 < eg_sc s b h m :=
  Real.sqrt_pos.2 (div_pos (mod_cast H.dim_pos hb) (mod_cast H.mult_pos hh hm))

theorem Ok.orth_rot (σ : Sig s) (hb : b < yg_S) : Orth (rot s σ b) := by
  have h1 := orth_rho H.young (u := yg_sh (cd_q s) b) (permOf σ.2)
  --> h1 : Orth ((rho (cd_q s) (yg_sh (cd_q s) b)) (permOf σ.snd))
  have h2 := (H.qrT σ.1.2).orth_inc hb
  --> h2 : Orth (inc (cd_q s) (cd_r s ↑σ.fst) b)
  constructor <;> rw [rot, transpose_mul, Matrix.mul_assoc]
  --> ⊢ (rho (cd_q s) (yg_sh (cd_q s) b)) (permOf σ.snd) * (inc (cd_q s) (cd_r s ↑σ.fst) b * ((inc (cd_q s) (cd_r s ↑σ.fst) b)ᵀ * ((rho (cd_q s) (yg_sh (cd_q s) b)) (permOf σ.snd))ᵀ)) = 1
  · rw [← Matrix.mul_assoc (inc _ _ _), h2.1, one_mul, h1.1]
  --> ⊢ (inc (cd_q s) (cd_r s ↑σ.fst) b)ᵀ * (((rho (cd_q s) (yg_sh (cd_q s) b)) (permOf σ.snd))ᵀ * ((rho (cd_q s) (yg_sh (cd_q s) b)) (permOf σ.snd) * inc (cd_q s) (cd_r s ↑σ.fst) b)) = 1
  · rw [← Matrix.mul_assoc _ _ (inc _ _ _), h1.2, Matrix.one_mul, h2.2]
theorem Ok.orth_rotI (σ : Sig s) : Orth (rotI s σ) := by
  have Q := H.qrT σ.1.2
  --> Q : QR (cd_q s) (cd_r s ↑σ.fst)
  have hr := H.arT σ.1.2
  --> hr : cd_r s ↑σ.fst < cd_R s
  have := Q.bd
  --> this : 29 ≤ cd_q s ∧ cd_q s < 31 ∧ cd_r s ↑σ.fst < 10
  refine .of_card ?_ ?_
  --> ⊢ Fintype.card (Rows s) = Fintype.card (Loc (cd_q s - cd_r s ↑σ.fst) (eg_nrow s (cd_r s ↑σ.fst)))
  · rw [card_Loc H.young (by omega) Q.hi, card_Loc H.young (by omega) (by omega), sum_range, sum_range]
    --> ⊢ ∑ i, eg_nI s ↑i * yg_dim (cd_q s) ↑i = ∑ i, eg_nrow s (cd_r s ↑σ.fst) ↑i * yg_dim (cd_q s - cd_r s ↑σ.fst) ↑i
    simp only [(H.idx.row s H.lt _ hr _ (Fin.is_lt _)).1, sum_range, Finset.mul_sum, Finset.sum_mul,
      ← ((H.young.word _ Q.hi _ Q.lt _ (Fin.is_lt _)).resolve_left Q.lo.not_gt).1]
    --> ⊢ ∑ x, ∑ i, eg_nI s ↑x * (yg_np (cd_r s ↑σ.fst) ↑x ↑i * yg_dim (cd_q s - cd_r s ↑σ.fst) ↑i) = ∑ x, ∑ i, yg_np (cd_r s ↑σ.fst) ↑i ↑x * eg_nI s ↑i * yg_dim (cd_q s - cd_r s ↑σ.fst) ↑x
    rw [sum_comm]; /-> ⊢ ∑ y, ∑ x, eg_nI s ↑x * (yg_np (cd_r s ↑σ.fst) ↑x ↑y * yg_dim (cd_q s - cd_r s ↑σ.fst) ↑y) = … -/ simp only [mul_assoc, mul_left_comm]
  --> ⊢ rotI s σ * (rotI s σ)ᵀ = 1
  ext x y
  --> x y : Rows s  ⊢ (rotI s σ * (rotI s σ)ᵀ) x y = 1 x y
  have key (m u) := H.rotI_sum σ x m u fun k => ∑ j : Fin (yg_np (cd_r s σ.1) y.1 m),
    if k = eg_row s (cd_r s σ.1) m y.1 j y.2.1 then rot s σ y.1 y.2.2 ⟨m, j, u⟩ else 0
  --> key : ∀ (m : Fin yg_S) (u : Tab (cd_q s - cd_r s ↑σ.fst) ↑m), (∑ x_1, rotI s σ x ⟨m, (x_1, u)⟩ * ∑ j, if ↑x_1 = eg_row s (cd_r s ↑σ.fst) ↑m ↑y.fst ↑j ↑y.snd.1 then rot s σ (↑y.fst) y.snd.2 ⟨m, (j, u)⟩ else 0) = ∑ j, rot s σ (↑x.fst) x.snd.2 ⟨m, (j, u)⟩ * ∑ j_1, if eg_row s (cd_r s ↑σ.fst) ↑m ↑x.fst ↑j ↑x.snd.1 = eg_row s (cd_r s ↑σ.fst) ↑m ↑y.fst ↑j_1 ↑y.snd.1 then rot s σ (↑y.fst) y.snd.2 ⟨m, (j_1, u)⟩ else 0
  have inj (m : Fin yg_S) (j : Fin (yg_np (cd_r s σ.1) x.1 m)) (k : Fin (yg_np (cd_r s σ.1) y.1 m)) :
      eg_row s (cd_r s σ.1) m x.1 j x.2.1 = eg_row s (cd_r s σ.1) m y.1 k y.2.1 ↔ x.1 = y.1 ∧ x.2.1.1 = y.2.1 ∧ j.1 = k := by
    refine ⟨fun e => ?_, fun e => by rw [e.2.1, e.2.2, e.1]⟩
    --> e : eg_row s (cd_r s ↑σ.fst) ↑m ↑x.fst ↑j ↑x.snd.1 = eg_row s (cd_r s ↑σ.fst) ↑m ↑y.fst ↑k ↑y.snd.1
    --> ⊢ x.fst = y.fst ∧ ↑x.snd.1 = ↑y.snd.1 ∧ ↑j = ↑k
    have h1 := H.row_dec hr m.2 x.1.2 j.2 x.2.1.2
    --> h1 : eg_row s (cd_r s ↑σ.fst) ↑m ↑x.fst ↑j ↑x.snd.1 < eg_nrow s (cd_r s ↑σ.fst) ↑m ∧ eg_rowa s (cd_r s ↑σ.fst) (↑m) (eg_row s (cd_r s ↑σ.fst) ↑m ↑x.fst ↑j ↑x.snd.1) = ↑x.fst ∧ eg_rowj s (cd_r s ↑σ.fst) (↑m) (eg_row s (cd_r s ↑σ.fst) ↑m ↑x.fst ↑j ↑x.snd.1) = ↑j ∧ eg_rowi s (cd_r s ↑σ.fst) (↑m) (eg_row s (cd_r s ↑σ.fst) ↑m ↑x.fst ↑j ↑x.snd.1) = ↑x.snd.1
    have h2 := H.row_dec hr m.2 y.1.2 k.2 y.2.1.2
    --> h2 : eg_row s (cd_r s ↑σ.fst) ↑m ↑y.fst ↑k ↑y.snd.1 < eg_nrow s (cd_r s ↑σ.fst) ↑m ∧ eg_rowa s (cd_r s ↑σ.fst) (↑m) (eg_row s (cd_r s ↑σ.fst) ↑m ↑y.fst ↑k ↑y.snd.1) = ↑y.fst ∧ eg_rowj s (cd_r s ↑σ.fst) (↑m) (eg_row s (cd_r s ↑σ.fst) ↑m ↑y.fst ↑k ↑y.snd.1) = ↑k ∧ eg_rowi s (cd_r s ↑σ.fst) (↑m) (eg_row s (cd_r s ↑σ.fst) ↑m ↑y.fst ↑k ↑y.snd.1) = ↑y.snd.1
    rw [e] at h1; /-> h1 : eg_row s (cd_r s ↑σ.fst) ↑m ↑y.fst ↑k ↑y.snd.1 < eg_nrow s (cd_r s ↑σ.fst) ↑m ∧ eg_rowa s (cd_r s ↑σ.fst) (↑m) (eg_row s (cd_r s ↑σ.fst) ↑m ↑y.fst ↑k ↑y.snd.1) = ↑x.fst ∧ eg_rowj s (cd_r s ↑σ.fst) (↑m) (eg_row s (cd_r s ↑σ.fst) ↑m ↑y.fst ↑k ↑y.snd.1) = ↑j ∧ eg_rowi s (cd_r s ↑σ.fst) (↑m) (eg_row s (cd_r s ↑σ.fst) ↑m ↑y.fst ↑k ↑y.snd.1) = ↑x.snd.1 -/ omega
  rw [Matrix.mul_apply, Fintype.sum_sigma]
  --> ⊢ ∑ x_1, ∑ y_1, rotI s σ x ⟨x_1, y_1⟩ * (rotI s σ)ᵀ ⟨x_1, y_1⟩ y = 1 x y
  refine (sum_congr rfl fun m _ => (Fintype.sum_prod_type_right _).trans (sum_congr rfl fun u _ => key m u)).trans ?_
  --> ⊢ (∑ m, ∑ u, ∑ j, rot s σ (↑x.fst) x.snd.2 ⟨m, (j, u)⟩ * ∑ j_1, if eg_row s (cd_r s ↑σ.fst) ↑m ↑x.fst ↑j ↑x.snd.1 = eg_row s (cd_r s ↑σ.fst) ↑m ↑y.fst ↑j_1 ↑y.snd.1 then rot s σ (↑y.fst) y.snd.2 ⟨m, (j_1, u)⟩ else 0) = 1 x y
  simp only [inj]
  --> ⊢ (∑ x_1, ∑ x_2, ∑ x_3, rot s σ (↑x.fst) x.snd.2 ⟨x_1, (x_3, x_2)⟩ * ∑ x_4, if x.fst = y.fst ∧ ↑x.snd.1 = ↑y.snd.1 ∧ ↑x_3 = ↑x_4 then rot s σ (↑y.fst) y.snd.2 ⟨x_1, (x_4, x_2)⟩ else 0) = 1 x y
  clear key inj
  obtain ⟨a, i, t⟩ := x
  --> a : Fin yg_S;  i : Fin (eg_nI s ↑a);  t : Tab (cd_q s) ↑a
  --> ⊢ (∑ x, ∑ x_1, ∑ x_2, rot s σ ↑⟨a, (i, t)⟩.fst ⟨a, (i, t)⟩.snd.2 ⟨x, (x_2, x_1)⟩ * ∑ x_3, if ⟨a, (i, t)⟩.fst = y.fst ∧ ↑⟨a, (i, t)⟩.snd.1 = ↑y.snd.1 ∧ ↑x_2 = ↑x_3 then rot s σ (↑y.fst) y.snd.2 ⟨x, (x_3, x_1)⟩ else 0) = 1 ⟨a, (i, t)⟩ y
  obtain ⟨b, k, w⟩ := y
  --> b : Fin yg_S;  k : Fin (eg_nI s ↑b);  w : Tab (cd_q s) ↑b
  --> ⊢ (∑ x, ∑ x_1, ∑ x_2, … * ∑ x_3, if ⟨a, (i, t)⟩.fst = ⟨b, (k, w)⟩.fst ∧ ↑⟨a, (i, t)⟩.snd.1 = ↑⟨b, (k, w)⟩.snd.1 ∧ ↑x_2 = ↑x_3 then rot s σ ↑⟨b, (k, w)⟩.fst ⟨b, (k, w)⟩.snd.2 ⟨x, (x_3, x_1)⟩ else 0) = 1 ⟨a, (i, t)⟩ ⟨b, (k, w)⟩
  obtain ne | rfl := ne_or_eq a b
  --> ne : a ≠ b
  · simp [ne]
  --> k : Fin (eg_nI s ↑a);  w : Tab (cd_q s) ↑a
  --> ⊢ (∑ x, ∑ x_1, ∑ x_2, … * ∑ x_3, if ⟨a, (i, t)⟩.fst = ⟨a, (k, w)⟩.fst ∧ ↑⟨a, (i, t)⟩.snd.1 = ↑⟨a, (k, w)⟩.snd.1 ∧ ↑x_2 = ↑x_3 then rot s σ ↑⟨a, (k, w)⟩.fst ⟨a, (k, w)⟩.snd.2 ⟨x, (x_3, x_1)⟩ else 0) = 1 ⟨a, (i, t)⟩ ⟨a, (k, w)⟩
  obtain ne | rfl := ne_or_eq i k
  --> ne : i ≠ k
  · simp [ne, Fin.val_inj]
  --> ⊢ (∑ x, ∑ x_1, ∑ x_2, … * ∑ x_3, if ⟨a, (i, t)⟩.fst = ⟨a, (i, w)⟩.fst ∧ ↑⟨a, (i, t)⟩.snd.1 = ↑⟨a, (i, w)⟩.snd.1 ∧ ↑x_2 = ↑x_3 then rot s σ ↑⟨a, (i, w)⟩.fst ⟨a, (i, w)⟩.snd.2 ⟨x, (x_3, x_1)⟩ else 0) = 1 ⟨a, (i, t)⟩ ⟨a, (i, w)⟩
  have := congrFun₂ (H.orth_rot σ a.2).1 t w
  --> this : (rot s σ ↑a * (rot s σ ↑a)ᵀ) t w = 1 t w
  simp only [Matrix.mul_apply, Fintype.sum_sigma, Fintype.sum_prod_type_right] at this
  --> this : ∑ x, ∑ y, ∑ x_1, rot s σ (↑a) t ⟨x, (x_1, y)⟩ * (rot s σ ↑a)ᵀ ⟨x, (x_1, y)⟩ w = 1 t w
  simpa [Fin.val_inj, one_apply] using this
theorem Ok.orth_Phi : Orth (Phi s) := by
  have := H.bd
  --> this : 29 ≤ cd_q s ∧ cd_q s < 31
  refine .of_card ?_ ?_
  --> ⊢ Fintype.card (Loc (cd_q s) (eg_nc s)) = Fintype.card (Om s)
  · rw [card_Loc H.young (by omega) this.2, H.idx.card s H.lt, Fintype.card_sigma, sum_Sig s fun h => Fintype.card (Fib s h)]
    --> ⊢ ∑ h ∈ range (cd_nT s), ∑ m ∈ range yg_S, eg_na s h m * eg_mult s h m = ∑ h ∈ range (cd_nT s), eg_fall (cd_q s) (cd_r s h) • Fintype.card (Fib s h)
    refine sum_congr rfl fun h hh => ?_
    --> h : ℕ;  hh : h ∈ range (cd_nT s)
    --> ⊢ ∑ m ∈ range yg_S, eg_na s h m * eg_mult s h m = eg_fall (cd_q s) (cd_r s h) • Fintype.card (Fib s h)
    have := (H.qrT (mem_range.1 hh)).bd
    --> this : 29 ≤ cd_q s ∧ cd_q s < 31 ∧ cd_r s h < 10
    rw [card_Loc H.young (by omega) (by omega), smul_eq_mul, Finset.mul_sum]
    --> ⊢ … = ∑ i ∈ range yg_S, eg_fall (cd_q s) (cd_r s h) * (eg_na s h i * yg_dim (cd_q s - cd_r s h) i)
    exact sum_congr rfl fun m _ => mul_left_comm ..
  --> ⊢ Phi s * (Phi s)ᵀ = 1
  ext ⟨a, i, t⟩ ⟨b, k, w⟩
  --> a : Fin yg_S;  i : Fin (eg_nc s ↑a);  t : Tab (cd_q s) ↑a;  b : Fin yg_S;  k : Fin (eg_nc s ↑b)
  --> w : Tab (cd_q s) ↑b  ⊢ (Phi s * (Phi s)ᵀ) ⟨a, (i, t)⟩ ⟨b, (k, w)⟩ = 1 ⟨a, (i, t)⟩ ⟨b, (k, w)⟩
  refine (H.lift_mul_apply a.2 b.2 (Pi.single i 1) (Pi.single k 1) t w).trans ?_
  --> ⊢ (if ↑a = ↑b ∧ ↑t = ↑w then ∑ k_1 ∈ range (eg_nc s ↑a), Pi.single (↑i) 1 k_1 * Pi.single (↑k) 1 k_1 else 0) = 1 ⟨a, (i, t)⟩ ⟨b, (k, w)⟩
  obtain ne | rfl := ne_or_eq a b
  --> ne : a ≠ b
  · simp [ne, Fin.val_inj]
  --> k : Fin (eg_nc s ↑a);  w : Tab (cd_q s) ↑a
  --> ⊢ (if ↑a = ↑a ∧ ↑t = ↑w then … else 0) = 1 ⟨a, (i, t)⟩ ⟨a, (k, w)⟩
  · by_cases e : t = w <;> simp [one_apply, Pi.single_apply, Fin.val_inj, e, eq_comm (a := k)]

theorem Ok.sum_rotI (X : ℕ → ℕ → ℕ → ℕ → ℝ) : ∑ σ : Sig s, rotI s σ *
      blk (cd_q s - cd_r s σ.1) (fun m => mat (eg_nrow s (cd_r s σ.1) m) (eg_nrow s (cd_r s σ.1) m) (X σ.1 m)) * (rotI s σ)ᵀ
    = blk (cd_q s) fun a => mat (eg_nI s a) (eg_nI s a) fun i l => (∑ h ∈ range (cd_nT s), ∑ m ∈ range yg_S, eg_mult s h m *
      ∑ j ∈ range (yg_np (cd_r s h) a m), X h m (eg_row s (cd_r s h) m a j i) (eg_row s (cd_r s h) m a j l)) / yg_dim (cd_q s) a := by
  ext x y
  --> x y : Rows s  ⊢ (∑ σ, …) x y = blk (cd_q s) (fun a => …) x y
  simp only [Matrix.sum_apply, H.rotI_conj, H.eqv_toWords x.1.2 y.1.2]
  --> ⊢ ∑ x_1, eqv (cd_q s) (yg_sh (cd_q s) ↑x.fst) (yg_sh (cd_q s) ↑y.fst) (cd_r s ↑x_1.fst) (toWords (cd_q s) (cd_r s ↑x_1.fst) ↑x.fst ↑y.fst fun m j k => X (↑x_1.fst) m (eg_row s (cd_r s ↑x_1.fst) m (↑x.fst) j ↑x.snd.1) (eg_row s (cd_r s ↑x_1.fst) m (↑y.fst) k ↑y.snd.1)) (permOf x_1.snd) x.snd.2 y.snd.2 = …
  refine (H.sum_eqv x.1.2 y.1.2 (fun h m j k => X h m (eg_row s (cd_r s h) m x.1 j x.2.1) (eg_row s (cd_r s h) m y.1 k y.2.1)) _ _).trans ?_
  --> ⊢ (if ↑x.fst = ↑y.fst ∧ ↑x.snd.2 = ↑y.snd.2 then (∑ h ∈ range (cd_nT s), ∑ m ∈ range yg_S, ↑(eg_mult s h m) * ∑ j ∈ range (yg_np (cd_r s h) (↑x.fst) m), X h m (eg_row s (cd_r s h) m (↑x.fst) j ↑x.snd.1) (eg_row s (cd_r s h) m (↑y.fst) j ↑y.snd.1)) / ↑(yg_dim (cd_q s) ↑x.fst) else 0) = …
  obtain ⟨a, i, t⟩ := x
  --> a : Fin yg_S;  i : Fin (eg_nI s ↑a);  t : Tab (cd_q s) ↑a
  --> ⊢ (if ↑⟨a, (i, t)⟩.fst = ↑y.fst ∧ ↑⟨a, (i, t)⟩.snd.2 = ↑y.snd.2 then (∑ h ∈ range (cd_nT s), ∑ m ∈ range yg_S, ↑(eg_mult s h m) * ∑ j ∈ range (yg_np (cd_r s h) (↑⟨a, (i, t)⟩.fst) m), X h m (eg_row s (cd_r s h) m (↑⟨a, (i, t)⟩.fst) j ↑⟨a, (i, t)⟩.snd.1) …) / ↑(yg_dim (cd_q s) ↑⟨a, (i, t)⟩.fst) else 0) = blk (cd_q s) … ⟨a, (i, t)⟩ y
  obtain ⟨b, k, w⟩ := y
  --> b : Fin yg_S;  k : Fin (eg_nI s ↑b);  w : Tab (cd_q s) ↑b
  --> ⊢ (if ↑⟨a, (i, t)⟩.fst = ↑⟨b, (k, w)⟩.fst ∧ ↑⟨a, (i, t)⟩.snd.2 = ↑⟨b, (k, w)⟩.snd.2 then (∑ h ∈ range (cd_nT s), ∑ m ∈ range yg_S, ↑(eg_mult s h m) * ∑ j ∈ …, X h m … (eg_row s (cd_r s h) m (↑⟨b, (k, w)⟩.fst) j ↑⟨b, (k, w)⟩.snd.1)) / ↑(yg_dim (cd_q s) ↑⟨a, (i, t)⟩.fst) else 0) = blk (cd_q s) … ⟨a, (i, t)⟩ ⟨b, (k, w)⟩
  obtain ne | rfl := ne_or_eq a b
  --> ne : a ≠ b
  · rw [blk_apply_ne _ ne]; /-> ⊢ (if ↑⟨a, (i, t)⟩.fst = ↑⟨b, (k, w)⟩.fst ∧ ↑⟨a, (i, t)⟩.snd.2 = ↑⟨b, (k, w)⟩.snd.2 then (∑ h ∈ range (cd_nT s), ∑ m ∈ range yg_S, ↑(eg_mult s h m) * ∑ j ∈ range (yg_np (cd_r s h) (↑⟨a, (i, t)⟩.fst) m), X h m (eg_row s (cd_r s h) m (↑⟨a, (i, t)⟩.fst) j ↑⟨a, (i, t)⟩.snd.1) (eg_row s (cd_r s h) m (↑⟨b, (k, w)⟩.fst) j ↑⟨b, (k, w)⟩.snd.1)) / ↑(yg_dim (cd_q s) ↑⟨a, (i, t)⟩.fst) else 0) = 0 -/ exact if_neg fun e => ne (Fin.ext e.1)
  --> k : Fin (eg_nI s ↑a);  w : Tab (cd_q s) ↑a
  --> ⊢ (if ↑⟨a, (i, t)⟩.fst = ↑⟨a, (k, w)⟩.fst ∧ ↑⟨a, (i, t)⟩.snd.2 = ↑⟨a, (k, w)⟩.snd.2 then (∑ h ∈ range (cd_nT s), ∑ m ∈ range yg_S, ↑(eg_mult s h m) * ∑ j ∈ …, X h m … (eg_row s (cd_r s h) m (↑⟨a, (k, w)⟩.fst) j ↑⟨a, (k, w)⟩.snd.1)) / ↑(yg_dim (cd_q s) ↑⟨a, (i, t)⟩.fst) else 0) = blk (cd_q s) … ⟨a, (i, t)⟩ ⟨a, (k, w)⟩
  · simp

/-- A family with `c b` modes `z b i` in sector `b`. -/
theorem Ok.blk_mul_Phi (c : ℕ → ℕ) (z : ℕ → ℕ → ℕ → ℝ) :
    blk (cd_q s) (fun b => mat (c b) (eg_nc s b) (z b)) * Phi s = .of fun x => lift s x.1 (z x.1 x.2.1) x.2.2 := by
  ext ⟨b, i, t⟩ ⟨σ, m, al, u⟩
  --> b : Fin yg_S;  i : Fin (c ↑b);  t : Tab (cd_q s) ↑b;  σ : Sig s;  m : Fin yg_S
  --> al : Fin (eg_na s ↑σ.fst ↑m);  u : Tab (cd_q s - cd_r s ↑σ.fst) ↑m
  --> ⊢ (… * Phi s) ⟨b, (i, t)⟩ ⟨σ, ⟨m, (al, u)⟩⟩ = of (fun x => …) ⟨b, (i, t)⟩ ⟨σ, ⟨m, (al, u)⟩⟩
  simp only [blk_mul_apply, Phi, of_apply, lift_apply, Finset.mul_sum, mat_apply]
  --> ⊢ ∑ j, ∑ i_1, z ↑b ↑i ↑j * (rot s σ (↑b) t ⟨m, (i_1, u)⟩ * (eg_sc s ↑b ↑σ.fst ↑m * Pi.single (↑j) 1 (eg_k s ↑b ↑σ.fst ↑m ↑i_1 + ↑al))) = ∑ j, rot s σ (↑b) t ⟨m, (j, u)⟩ * (eg_sc s ↑b ↑σ.fst ↑m * z (↑b) (↑i) (eg_k s ↑b ↑σ.fst ↑m ↑j + ↑al))
  refine sum_comm.trans (sum_congr rfl fun j _ => ?_)
  --> j : Fin (yg_np (cd_r s ↑σ.fst) ↑b ↑m);  x✝ : j ∈ univ
  --> ⊢ ∑ x, z ↑b ↑i ↑x * (rot s σ (↑b) t ⟨m, (j, u)⟩ * (eg_sc s ↑b ↑σ.fst ↑m * Pi.single (↑x) 1 (eg_k s ↑b ↑σ.fst ↑m ↑j + ↑al))) = …
  refine (Fintype.sum_eq_single (Fin.mk _ (H.coord_dec b.2 σ.1.2 m.2 j.2 al.2).1) fun k hk => ?_).trans ?_
  --> k : Fin (eg_nc s ↑b);  hk : k ≠ ⟨eg_k s ↑b ↑σ.fst ↑m ↑j + ↑al, ⋯⟩
  --> ⊢ z ↑b ↑i ↑k * (rot s σ (↑b) t ⟨m, (j, u)⟩ * (eg_sc s ↑b ↑σ.fst ↑m * Pi.single (↑k) 1 (eg_k s ↑b ↑σ.fst ↑m ↑j + ↑al))) = 0
  · simp [Pi.single_eq_of_ne' (Fin.val_ne_of_ne hk)]
  --> ⊢ z ↑b ↑i ↑⟨eg_k s ↑b ↑σ.fst ↑m ↑j + ↑al, ⋯⟩ * (rot s σ (↑b) t ⟨m, (j, u)⟩ * (eg_sc s ↑b ↑σ.fst ↑m * Pi.single (↑⟨eg_k s ↑b ↑σ.fst ↑m ↑j + ↑al, ⋯⟩) 1 (eg_k s ↑b ↑σ.fst ↑m ↑j + ↑al))) = …
  · rw [Pi.single_eq_same]; /-> ⊢ … * (rot s σ (↑b) t ⟨m, (j, u)⟩ * (eg_sc s ↑b ↑σ.fst ↑m * 1)) = … -/ ring

theorem Ok.floc_apply (σ : Sig s) (x : Rows s) : floc s σ x = zloc s x.1 (eg_fc s x.1 x.2.1) σ x.2.2 := by
  refine (H.rotI_blk σ x _ _).trans (congrFun (congrArg (rot s σ x.1 * ·) (blk_congr fun m hm => ?_)) _)
  --> m : ℕ;  hm : m < yg_S
  --> ⊢ (mat (yg_np (cd_r s ↑σ.fst) (↑x.fst) m) (eg_na s (↑σ.fst) m) fun j => eg_f s (↑σ.fst) m (eg_row s (cd_r s ↑σ.fst) m (↑x.fst) j ↑x.snd.1)) = zblk s (↑x.fst) (eg_fc s ↑x.fst ↑x.snd.1) (↑σ.fst) m
  ext j al
  --> j : Fin (yg_np (cd_r s ↑σ.fst) (↑x.fst) m);  al : Fin (eg_na s (↑σ.fst) m)
  --> ⊢ mat (yg_np (cd_r s ↑σ.fst) (↑x.fst) m) (eg_na s (↑σ.fst) m) (fun j => …) j al = zblk s (↑x.fst) (eg_fc s ↑x.fst ↑x.snd.1) (↑σ.fst) m j al
  simp only [zblk, mat_apply, zpt, eg_fc, H.coord_dec x.1.2 σ.1.2 hm j.2 al.2, mul_div_cancel₀ _ (H.sc_pos x.1.2 σ.1.2 hm).ne']

theorem Ok.f_eq : (bdry s).f = blk (cd_q s) (fun a => mat (eg_nI s a) (eg_nc s a) (eg_fc s a)) * Phi s := by
  rw [H.blk_mul_Phi]; ext x ω; /-> x : (bdry s).I;  ω : (bdry s).Ω  ⊢ (bdry s).f x ω = of (fun x => lift s (↑x.fst) (eg_fc s ↑x.fst ↑x.snd.1) x.snd.2) x ω -/ exact congrFun (H.floc_apply ω.1 x) ω.2

/-- `A` is the case `g = eg_A s`, where `onK s g = eg_Ac s`. -/
theorem Ok.diagonal_eq (g : ℕ → ℕ → ℕ → ℝ) :
    diagonal (onOm s g) = (Phi s)ᵀ * blk (cd_q s) (fun b => diagonal fun k : Fin (eg_nc s b) => onK s g b k) * Phi s := by
  rw [← one_mul (diagonal _), ← H.orth_Phi.2, Matrix.mul_assoc, Matrix.mul_assoc, blk_diagonal]
  --> ⊢ (Phi s)ᵀ * (Phi s * diagonal (onOm s g)) = (Phi s)ᵀ * ((diagonal fun x => onK s g ↑x.fst ↑x.snd.1) * Phi s)
  congr 1
  --> ⊢ Phi s * diagonal (onOm s g) = (diagonal fun x => onK s g ↑x.fst ↑x.snd.1) * Phi s
  ext ⟨b, k, t⟩ ⟨σ, m, al, u⟩
  --> b : Fin yg_S;  k : Fin (eg_nc s ↑b);  t : Tab (cd_q s) ↑b;  σ : Sig s;  m : Fin yg_S
  --> al : Fin (eg_na s ↑σ.fst ↑m);  u : Tab (cd_q s - cd_r s ↑σ.fst) ↑m
  --> ⊢ (Phi s * diagonal (onOm s g)) ⟨b, (k, t)⟩ ⟨σ, ⟨m, (al, u)⟩⟩ = (… * Phi s) ⟨b, (k, t)⟩ ⟨σ, ⟨m, (al, u)⟩⟩
  simp only [mul_diagonal, diagonal_mul, Phi, of_apply, lift_apply, Finset.mul_sum, Finset.sum_mul, Pi.single_apply]
  --> ⊢ ∑ i, rot s σ (↑b) t ⟨m, (i, u)⟩ * (eg_sc s ↑b ↑σ.fst ↑m * if eg_k s ↑b ↑σ.fst ↑m ↑i + ↑al = ↑k then 1 else 0) * onOm s g ⟨σ, ⟨m, (al, u)⟩⟩ = ∑ i, onK s g ↑b ↑k * (rot s σ (↑b) t ⟨m, (i, u)⟩ * (eg_sc s ↑b ↑σ.fst ↑m * if eg_k s ↑b ↑σ.fst ↑m ↑i + ↑al = ↑k then 1 else 0))
  refine sum_congr rfl fun j _ => ?_
  --> j : Fin (yg_np (cd_r s ↑σ.fst) ↑b ↑m);  x✝ : j ∈ univ
  --> ⊢ rot s σ (↑b) t ⟨m, (j, u)⟩ * (eg_sc s ↑b ↑σ.fst ↑m * if eg_k s ↑b ↑σ.fst ↑m ↑j + ↑al = ↑k then 1 else 0) * onOm s g ⟨σ, ⟨m, (al, u)⟩⟩ = onK s g ↑b ↑k * (rot s σ (↑b) t ⟨m, (j, u)⟩ * (eg_sc s ↑b ↑σ.fst ↑m * if eg_k s ↑b ↑σ.fst ↑m ↑j + ↑al = ↑k then 1 else 0))
  split_ifs with e
  --> e : eg_k s ↑b ↑σ.fst ↑m ↑j + ↑al = ↑k
  --> ⊢ rot s σ (↑b) t ⟨m, (j, u)⟩ * (eg_sc s ↑b ↑σ.fst ↑m * 1) * onOm s g ⟨σ, ⟨m, (al, u)⟩⟩ = onK s g ↑b ↑k * (rot s σ (↑b) t ⟨m, (j, u)⟩ * (eg_sc s ↑b ↑σ.fst ↑m * 1))
  · simp only [← e, onK, onOm, H.coord_dec b.2 σ.1.2 m.2 j.2 al.2, mul_comm]
  --> e : ¬eg_k s ↑b ↑σ.fst ↑m ↑j + ↑al = ↑k
  --> ⊢ rot s σ (↑b) t ⟨m, (j, u)⟩ * (eg_sc s ↑b ↑σ.fst ↑m * 0) * onOm s g ⟨σ, ⟨m, (al, u)⟩⟩ = onK s g ↑b ↑k * (rot s σ (↑b) t ⟨m, (j, u)⟩ * (eg_sc s ↑b ↑σ.fst ↑m * 0))
  · simp

theorem Ok.sum_loc (hK : Computes s K) (hb : b < yg_S) (z : ℕ → ℝ) (σ : Sig s) :
    ∑ τ, dKd K σ τ • (floc s τ * (zloc s b z τ)ᵀ)
      = rotI s σ * blk (cd_q s - cd_r s σ.1) (Nblk s b z σ.1) * (rot s σ b)ᵀ := by
  ext ⟨a, i, t⟩ w
  --> a : Fin yg_S;  i : Fin (eg_nI s ↑a);  t : Tab (cd_q s) ↑a;  w : Tab (cd_q s) b
  --> ⊢ (∑ τ, …) ⟨a, (i, t)⟩ w = (… * (rot s σ b)ᵀ) ⟨a, (i, t)⟩ w
  have e1 (τ : Sig s) : cd_d s τ.1 * (floc s τ * (zloc s b z τ)ᵀ) ⟨a, i, t⟩ w
      = eqv _ _ _ (cd_r s τ.1) (inpX s b z a i τ.1) (permOf τ.2) t w := by
    have : cd_d s τ.1 • zloc s b z τ = rot s τ b * blk (cd_q s - cd_r s τ.1) fun m =>
        mat (yg_np (cd_r s τ.1) b m) (eg_na s τ.1 m) fun j al => cd_d s τ.1 * zpt s b z τ.1 m j al := by
      rw [zloc, ← Matrix.mul_smul, blk_smul]; /-> ⊢ (rot s τ b * blk (cd_q s - cd_r s ↑τ.fst) fun m => cd_d s ↑τ.fst • zblk s b z (↑τ.fst) m) = … -/ rfl
    rw [inpX, ← H.loc_mul a.2 hb, ← this, transpose_smul, Matrix.mul_smul]
    --> ⊢ … = (cd_d s ↑τ.fst • ((rot s τ ↑a * blk (cd_q s - cd_r s ↑τ.fst) fun m => mat (yg_np (cd_r s ↑τ.fst) (↑a) m) (eg_na s (↑τ.fst) m) fun j' => eg_f s (↑τ.fst) m (eg_row s (cd_r s ↑τ.fst) m (↑a) j' ↑i)) * (zloc s b z τ)ᵀ)) t w
    exact congrArg (fun v => cd_d s τ.1 * v ⬝ᵥ zloc s b z τ w) (H.rotI_blk τ ⟨a, i, t⟩ _ _)
  --> e1 : ∀ (τ : Sig s), cd_d s ↑τ.fst * (floc s τ * (zloc s b z τ)ᵀ) ⟨a, (i, t)⟩ w = eqv (cd_q s) (yg_sh (cd_q s) ↑a) (yg_sh (cd_q s) b) (cd_r s ↑τ.fst) (inpX s b z ↑a ↑i ↑τ.fst) (permOf τ.snd) t w
  have e2 := congrArg (fun M => (cd_d s σ.1 • M) t w) (H.circuit hK a.2 hb (inpX s b z a i) σ)
  --> e2 : (cd_d s ↑σ.fst • ∑ τ, K σ τ • eqv (cd_q s) (yg_sh (cd_q s) ↑a) (yg_sh (cd_q s) b) (cd_r s ↑τ.fst) (inpX s b z ↑a ↑i ↑τ.fst) (permOf τ.snd)) t w = (cd_d s ↑σ.fst • eqv (cd_q s) (yg_sh (cd_q s) ↑a) (yg_sh (cd_q s) b) (cd_r s ↑σ.fst) (evalX s b (inpX s b z ↑a ↑i) (cd_out s ↑σ.fst)) (permOf σ.snd)) t w
  refine .trans ?_ (e2.trans ?_)
  --> ⊢ … = (cd_d s ↑σ.fst • ∑ τ, K σ τ • eqv (cd_q s) (yg_sh (cd_q s) ↑a) (yg_sh (cd_q s) b) (cd_r s ↑τ.fst) (inpX s b z ↑a ↑i ↑τ.fst) (permOf τ.snd)) t w
  · simp only [Matrix.sum_apply, Matrix.smul_apply, smul_eq_mul, Finset.mul_sum, dKd, mul_assoc, e1]
  --> ⊢ (cd_d s ↑σ.fst • eqv (cd_q s) (yg_sh (cd_q s) ↑a) (yg_sh (cd_q s) b) (cd_r s ↑σ.fst) (evalX s b (inpX s b z ↑a ↑i) (cd_out s ↑σ.fst)) (permOf σ.snd)) t w = …
  refine .trans ?_ (congrArg (· ⬝ᵥ rot s σ b w) (H.rotI_blk σ ⟨a, i, t⟩ _ _).symm)
  --> ⊢ … = (rot s σ ↑⟨a, (i, t)⟩.fst * blk (cd_q s - cd_r s ↑σ.fst) fun m => mat (yg_np (cd_r s ↑σ.fst) (↑⟨a, (i, t)⟩.fst) m) (yg_np (cd_r s ↑σ.fst) b m) fun j => NN s b z (↑σ.fst) m (eg_row s (cd_r s ↑σ.fst) m (↑⟨a, (i, t)⟩.fst) j ↑⟨a, (i, t)⟩.snd.1)) ⟨a, (i, t)⟩.snd.2 ⬝ᵥ rot s σ b w
  rw [H.eqv_eq a.2 hb, ← Matrix.smul_mul, ← Matrix.mul_smul, blk_smul]
  --> ⊢ ((rot s σ ↑a * blk (cd_q s - cd_r s ↑σ.fst) fun m => cd_d s ↑σ.fst • ofWords (cd_q s) (cd_r s ↑σ.fst) (↑a) b … m) * (rot s σ b)ᵀ) t w = …
  refine congrArg (· ⬝ᵥ rot s σ b w) (congrFun (congrArg (rot s σ a * ·) (blk_congr fun m hm => ?_)) t)
  --> m : ℕ;  hm : m < yg_S
  --> ⊢ cd_d s ↑σ.fst • ofWords (cd_q s) (cd_r s ↑σ.fst) (↑a) b (evalX s b (inpX s b z ↑a ↑i) (cd_out s ↑σ.fst)) m = mat (yg_np (cd_r s ↑σ.fst) (↑⟨a, (i, t)⟩.fst) m) (yg_np (cd_r s ↑σ.fst) b m) fun j => NN s b z (↑σ.fst) m (eg_row s (cd_r s ↑σ.fst) m (↑⟨a, (i, t)⟩.fst) j ↑⟨a, (i, t)⟩.snd.1)
  ext j k
  --> j : Fin (yg_np (cd_r s ↑σ.fst) (↑a) m);  k : Fin (yg_np (cd_r s ↑σ.fst) b m)
  --> ⊢ (cd_d s ↑σ.fst • …) j k = mat … (yg_np (cd_r s ↑σ.fst) b m) (fun j => …) j k
  simp only [mat_apply, NN, H.row_dec (H.arT σ.1.2) hm a.2 j.2 i.2]; /-> ⊢ … = cd_d s ↑σ.fst * evalX s b (inpX s b z ↑a ↑i) (cd_out s ↑σ.fst) (word (cd_q s) (cd_r s ↑σ.fst) (↑a) m ↑j) (word (cd_q s) (cd_r s ↑σ.fst) b m ↑k) -/ rfl

theorem Ok.G_mul_lift (hK : Computes s K) (hb : b < yg_S) (z : ℕ → ℝ) :
    (bdry s).G (dKd K) * (lift s b z)ᵀ = (lift s b (Gz s b z))ᵀ := by
  ext ⟨σ, x⟩ w
  --> σ : Sig s;  x : Fib s ↑σ.fst;  w : Tab (cd_q s) b
  --> ⊢ ((bdry s).G (dKd K) * (lift s b z)ᵀ) ⟨σ, x⟩ w = (lift s b (Gz s b z))ᵀ ⟨σ, x⟩ w
  have e : (floc s σ)ᵀ * ∑ τ, dKd K σ τ • (floc s τ * (zloc s b z τ)ᵀ) = (zloc s b (Gz s b z) σ)ᵀ := by
    rw [H.sum_loc hK hb, floc, zloc, transpose_mul, transpose_mul, Matrix.mul_assoc, Matrix.mul_assoc,
      ← Matrix.mul_assoc (rotI s σ)ᵀ, (H.orth_rotI σ).2, Matrix.one_mul, ← Matrix.mul_assoc, blk_transpose, blk_transpose, blk_mul]
    --> ⊢ (blk (cd_q s - cd_r s ↑σ.fst) fun m => (fblk s (↑σ.fst) m)ᵀ * Nblk s b z (↑σ.fst) m) * (rot s σ b)ᵀ = (blk (cd_q s - cd_r s ↑σ.fst) fun m => (zblk s b (Gz s b z) (↑σ.fst) m)ᵀ) * (rot s σ b)ᵀ
    congr 1
    --> ⊢ … = blk (cd_q s - cd_r s ↑σ.fst) …
    refine blk_congr fun m hm => Matrix.ext fun al j => ?_
    --> m : ℕ;  hm : m < yg_S;  al : Fin (eg_na s (↑σ.fst) m);  j : Fin (yg_np (cd_r s ↑σ.fst) b m)
    --> ⊢ ((fblk s (↑σ.fst) m)ᵀ * Nblk s b z (↑σ.fst) m) al j = (zblk s b (Gz s b z) (↑σ.fst) m)ᵀ al j
    simp only [fblk, Nblk, zblk, mat_transpose, mat_mul, mat_apply, zpt, Gz, H.coord_dec hb σ.1.2 hm j.2 al.2,
      mul_div_cancel₀ _ (H.sc_pos hb σ.1.2 hm).ne', mul_comm (eg_f ..)]
  refine .trans ?_ (congrFun₂ e x w)
  --> ⊢ … = ((floc s σ)ᵀ * ∑ τ, dKd K σ τ • (floc s τ * (zloc s b z τ)ᵀ)) x w
  rw [Matrix.mul_apply, Fintype.sum_sigma, Matrix.mul_sum, Matrix.sum_apply]
  --> ⊢ ∑ x_1, ∑ y, (bdry s).G (dKd K) ⟨σ, x⟩ ⟨x_1, y⟩ * (lift s b z)ᵀ ⟨x_1, y⟩ w = ∑ c, ((floc s σ)ᵀ * dKd K σ c • (floc s c * (zloc s b z c)ᵀ)) x w
  refine sum_congr rfl fun τ _ => ?_
  --> τ : Sig s;  x✝ : τ ∈ univ
  --> ⊢ ∑ y, (bdry s).G (dKd K) ⟨σ, x⟩ ⟨τ, y⟩ * (lift s b z)ᵀ ⟨τ, y⟩ w = ((floc s σ)ᵀ * dKd K σ τ • (floc s τ * (zloc s b z τ)ᵀ)) x w
  rw [Matrix.mul_smul, ← Matrix.mul_assoc, ← Matrix.smul_mul]; /-> ⊢ … = (dKd K σ τ • ((floc s σ)ᵀ * floc s τ) * (zloc s b z τ)ᵀ) x w -/ rfl

theorem Ok.G_eq (hK : Computes s K) : (bdry s).G (dKd K) = (Phi s)ᵀ * blk (cd_q s) (Gsec s) * Phi s := by
  rw [← mul_one (Bdry.G _ _), ← H.orth_Phi.2, ← Matrix.mul_assoc]
  --> ⊢ (bdry s).G (dKd K) * (Phi s)ᵀ * Phi s = (Phi s)ᵀ * blk (cd_q s) (Gsec s) * Phi s
  congr 1
  --> ⊢ (bdry s).G (dKd K) * (Phi s)ᵀ = (Phi s)ᵀ * blk (cd_q s) (Gsec s)
  rw [← transpose_transpose (blk _ _), ← transpose_mul, blk_transpose]
  --> ⊢ (bdry s).G (dKd K) * (Phi s)ᵀ = ((blk (cd_q s) fun m => (Gsec s m)ᵀ) * Phi s)ᵀ
  simp only [Gsec, mat_transpose, H.blk_mul_Phi]
  --> ⊢ (bdry s).G (dKd K) * (Phi s)ᵀ = (of fun x => lift s (↑x.fst) (fun j => Gz s (↑x.fst) (Pi.single (↑x.snd.1) 1) j) x.snd.2)ᵀ
  ext ω x
  --> ω : Om s;  x : Loc (cd_q s) (eg_nc s)  ⊢ ((bdry s).G (dKd K) * (Phi s)ᵀ) ω x = … ω x
  exact congrFun₂ (H.G_mul_lift hK x.1.2 (Pi.single x.2.1 1)) ω x.2.2

theorem Ok.Gsec_mulVec (hK : Computes s K) (hb : b < yg_S) (z : ℕ → ℝ) :
    Gsec s b *ᵥ (fun k => z k) = fun k : Fin _ => Gz s b z k := by
  have e (z : ℕ → ℕ → ℝ) : (Phi s)ᵀ * blk (cd_q s) (fun b => mat (eg_nc s b) 1 fun k _ => z b k)
      = .of fun ω x => lift s x.1 (z x.1) x.2.2 ω := by
    rw [← transpose_transpose (blk _ _), ← transpose_mul, blk_transpose]
    --> ⊢ ((blk (cd_q s) fun m => (mat (eg_nc s m) 1 fun k x => z m k)ᵀ) * Phi s)ᵀ = …
    simp only [mat_transpose, H.blk_mul_Phi]; /-> ⊢ (of fun x => lift s (↑x.fst) (fun j => z (↑x.fst) j) x.snd.2)ᵀ = … -/ rfl
  --> e : ∀ (z : ℕ → ℕ → ℝ), ((Phi s)ᵀ * blk (cd_q s) fun b => mat (eg_nc s b) 1 fun k x => z b k) = of fun ω x => lift s (↑x.fst) (z ↑x.fst) x.snd.2 ω
  have : (bdry s).G (dKd K) * ((Phi s)ᵀ * blk (cd_q s) fun b => mat (eg_nc s b) 1 fun k _ => z k)
      = (Phi s)ᵀ * blk (cd_q s) fun b => mat (eg_nc s b) 1 fun k _ => Gz s b z k := by
    rw [e, e]; ext ω x; /-> ω : (bdry s).Ω;  x : Loc (cd_q s) fun b => 1  ⊢ ((bdry s).G (dKd K) * of fun ω x => lift s (↑x.fst) z x.snd.2 ω) ω x = of (fun ω x => lift s (↑x.fst) (Gz s (↑x.fst) z) x.snd.2 ω) ω x -/ exact congrFun₂ (H.G_mul_lift hK x.1.2 z) ω x.2.2
  --> this : (bdry s).G (dKd K) * ((Phi s)ᵀ * blk (cd_q s) fun b => mat (eg_nc s b) 1 fun k x => z k) = (Phi s)ᵀ * blk (cd_q s) fun b => mat (eg_nc s b) 1 fun k x => Gz s b z k
  replace := congrArg (Phi s * ·) this
  --> this : Phi s * ((bdry s).G (dKd K) * …) = Phi s * ((Phi s)ᵀ * …)
  simp only [H.G_eq hK, Matrix.mul_assoc] at this
  --> this : Phi s * ((Phi s)ᵀ * (blk (cd_q s) (Gsec s) * (Phi s * …))) = …
  simp only [← Matrix.mul_assoc (Phi s), H.orth_Phi.1, Matrix.one_mul, blk_mul] at this
  --> this : (blk (cd_q s) fun m => Gsec s m * mat (eg_nc s m) 1 fun k x => z k) = …
  obtain ⟨t, ht⟩ := (H.top hb).nonempty H.young
  --> t : List ℕ;  ht : t ∈ paths (cd_q s) (yg_sh (cd_q s) b)
  ext k
  --> k : Fin (eg_nc s b)  ⊢ (Gsec s b *ᵥ fun k => z ↑k) k = Gz s b z ↑k
  replace := congrFun₂ this ⟨⟨b, hb⟩, k, t, ht⟩ ⟨⟨b, hb⟩, 0, t, ht⟩
  --> this : blk (cd_q s) (fun m => …) ⟨⟨b, hb⟩, (k, ⟨t, ht⟩)⟩ ⟨⟨b, hb⟩, (0, ⟨t, ht⟩)⟩ = blk (cd_q s) (fun b => …) ⟨⟨b, hb⟩, (k, ⟨t, ht⟩)⟩ ⟨⟨b, hb⟩, (0, ⟨t, ht⟩)⟩
  rwa [blk_apply_eq, blk_apply_eq, if_pos rfl, if_pos rfl] at this

end
end Potts.Eng
end

section -- B1.Bd
/-! What the checks of N.BBd mean (owner: helper5). -/
namespace Potts.B1
noncomputable section
open Finset Numerics Eng Young
open Matrix hiding mul_sum sum_mul

theorem psd_fin {n M} (h : psd n M) (w : Fin n → ℝ) : 0 ≤ w ⬝ᵥ mat n n M *ᵥ w := by
  simpa [sum_range, dotProduct, mulVec, mul_sum, mul_assoc] using h fun i => if k : i < n then w ⟨i, k⟩ else 0

theorem fibre_le {I A : Type} [Fintype I] [Fintype A] [DecidableEq A] (F : Matrix I A ℝ) (v : A → ℝ) {r n a : ℝ} {P X}
    (hr : 0 < r) (hn : 0 < n) (ha : 0 < a) (hv : v ⬝ᵥ v ≤ 1) (H : ∀ w, 0 ≤ w ⬝ᵥ P *ᵥ w)
    (hP : P = r • ((n - 1) • 1 + (a / (1 + a)) • vecMulVec v v) - n • (Fᵀ * F))
    (hX : X = n • (F * Fᵀ + a • vecMulVec (F *ᵥ v) (F *ᵥ v))) (t : ℝ) (x z : I → ℝ) :
    (t • x + z) ᵥ* F ⬝ᵥ (t • x + z) ᵥ* F ≤ t ^ 2 * (x ⬝ᵥ X *ᵥ x) + r * (z ⬝ᵥ z) := by
  generalize e : (t • x + z) ᵥ* F = w
  --> w : A → ℝ;  e : (t • x + z) ᵥ* F = w  ⊢ w ⬝ᵥ w ≤ t ^ 2 * x ⬝ᵥ X *ᵥ x + r * z ⬝ᵥ z
  have a1 : 1 + a ≠ 0 := by positivity
  obtain ⟨p, hp⟩ : 1 + a ∣ v ⬝ᵥ w := a1.isUnit.dvd
  have h0 := H w
  --> h0 : 0 ≤ w ⬝ᵥ P *ᵥ w
  have h1 := dot_self_nonneg (F *ᵥ w - r • z)
  --> h1 : 0 ≤ (F *ᵥ w - r • z) ⬝ᵥ (F *ᵥ w - r • z)
  have h2 := dot_self_nonneg (w - (a * p) • v - (n * t) • x ᵥ* F)
  --> h2 : 0 ≤ (w - (a * p) • v - (n * t) • x ᵥ* F) ⬝ᵥ (w - (a * p) • v - (n * t) • x ᵥ* F)
  have h3 := congr($e ⬝ᵥ w)
  --> h3 : (t • x + z) ᵥ* F ⬝ᵥ w = w ⬝ᵥ w
  simp only [hP, hX, add_vecMul, sub_vecMul, smul_vecMul, sub_mulVec, add_mulVec, smul_mulVec, one_mulVec, vecMulVec_mulVec, ← mulVec_mulVec,
    mulVec_transpose, dotProduct_sub, sub_dotProduct, dotProduct_add, add_dotProduct, dotProduct_smul, smul_dotProduct,
    op_smul_eq_smul, smul_eq_mul, dotProduct_comm w, dotProduct_comm _ z, dotProduct_comm _ x, dotProduct_comm v (x ᵥ* F),
    dotProduct_mulVec, hp] at h0 h1 h2 h3 ⊢
  --> h0 : 0 ≤ r * ((n - 1) * w ⬝ᵥ w + a / (1 + a) * ((1 + a) * p * ((1 + a) * p))) - n * (F *ᵥ w) ᵥ* F ⬝ᵥ w
  --> h1 : 0 ≤ (F *ᵥ w) ᵥ* F ⬝ᵥ w - r * z ᵥ* F ⬝ᵥ w - r * (z ᵥ* F ⬝ᵥ w - r * z ⬝ᵥ z)
  --> h2 : 0 ≤ w ⬝ᵥ w - a * p * ((1 + a) * p) - n * t * x ᵥ* F ⬝ᵥ w - a * p * ((1 + a) * p - a * p * v ⬝ᵥ v - n * t * x ᵥ* F ⬝ᵥ v) - n * t * (x ᵥ* F ⬝ᵥ w - a * p * x ᵥ* F ⬝ᵥ v - n * t * x ᵥ* F ⬝ᵥ x ᵥ* F)
  --> h3 : t * x ᵥ* F ⬝ᵥ w + z ᵥ* F ⬝ᵥ w = w ⬝ᵥ w
  --> ⊢ w ⬝ᵥ w ≤ t ^ 2 * (n * (x ᵥ* F ⬝ᵥ x ᵥ* F + a * (x ᵥ* F ⬝ᵥ v * x ᵥ* F ⬝ᵥ v))) + r * z ⬝ᵥ z
  rw [← mul_le_mul_iff_right₀ (mul_pos hn hr)]
  --> ⊢ n * r * w ⬝ᵥ w ≤ n * r * (t ^ 2 * (n * (x ᵥ* F ⬝ᵥ x ᵥ* F + a * (x ᵥ* F ⬝ᵥ v * x ᵥ* F ⬝ᵥ v))) + r * z ⬝ᵥ z)
  linear_combination h0 + n * h1 + r * h2 + r * a * sq_nonneg (p - n * t * (x ᵥ* F ⬝ᵥ v)) + r * (a * p) ^ 2 * hv -
    2 * n * r * h3 + r * (1 + a) * p ^ 2 * div_mul_cancel₀ a a1

variable {s J n : ℕ} {c d : ℕ → ℕ}

def sl (x : Loc n c → ℝ) (m : Fin yg_S) (t : Tab n m) (i : Fin (c m)) : ℝ := x ⟨m, i, t⟩

theorem dot_sl (x y : Loc n c → ℝ) : x ⬝ᵥ y = ∑ m, ∑ t, sl x m t ⬝ᵥ sl y m t :=
  (Fintype.sum_sigma _).trans (sum_congr rfl fun _ _ => Fintype.sum_prod_type_right _)

theorem sl_mulVec (X) (y : Loc n d → ℝ) (m t) : sl (c := c) (blk n X *ᵥ y) m t = X m *ᵥ sl y m t :=
  funext fun i => blk_mul_apply X (fun i _ => y i) m i t ()

theorem sl_vecMul (X) (y : Loc n d → ℝ) (m t) : sl (c := c) (y ᵥ* blk n X) m t = sl y m t ᵥ* X m :=
  funext fun i => mul_blk_apply X (fun _ => y) m i t ()

theorem sum_fib (σ : Sig s) (c : ℝ) (F : Om s → ℝ) : ∑ a : Om s, (if a.1 = σ then c else 0) * F a = c * ∑ a, F ⟨σ, a⟩ := by
  rw [Fintype.sum_sigma, Fintype.sum_eq_single σ] <;> simp +contextual [mul_sum]

def locX (s J : ℕ) (c : ℝ) (σ : Sig s) := rotI s σ * blk (cd_q s - cd_r s σ.1)
  (fun m => mat (eg_nrow s (cd_r s σ.1) m) (eg_nrow s (cd_r s σ.1) m) (c * bb_X s J σ.1 m · ·)) * (rotI s σ)ᵀ

theorem form_locX (c : ℝ) (σ : Sig s) (x) : x ⬝ᵥ locX s J c σ *ᵥ x =
    c * ∑ m, ∑ t, sl (x ᵥ* rotI s σ) m t ⬝ᵥ mat _ _ (bb_X s J σ.1 m) *ᵥ sl (x ᵥ* rotI s σ) m t := by
  rw [locX, ← mulVec_mulVec, ← mulVec_mulVec, mulVec_transpose, dotProduct_mulVec, dot_sl]
  --> ⊢ ∑ m, ∑ t, sl (x ᵥ* rotI s σ) m t ⬝ᵥ sl ((blk (cd_q s - cd_r s ↑σ.fst) fun m => mat (eg_nrow s (cd_r s ↑σ.fst) m) (eg_nrow s (cd_r s ↑σ.fst) m) fun x1 x2 => c * bb_X s J (↑σ.fst) m x1 x2) *ᵥ x ᵥ* rotI s σ) m t = …
  simp only [sl_mulVec]
  --> ⊢ ∑ x_1, ∑ x_2, sl (x ᵥ* rotI s σ) x_1 x_2 ⬝ᵥ (mat (eg_nrow s (cd_r s ↑σ.fst) ↑x_1) (eg_nrow s (cd_r s ↑σ.fst) ↑x_1) fun x1 x2 => c * bb_X s J (↑σ.fst) (↑x_1) x1 x2) *ᵥ sl (x ᵥ* rotI s σ) x_1 x_2 = …
  simp only [dotProduct, mulVec, mat_apply, mul_sum, mul_assoc, mul_left_comm c]

namespace Ok
variable (h : Ok s) (E : Eng.Ok s) (jb : Facts_BJob) (bd : Facts_BBd) (hJ : J < 3)
include h E jb bd hJ

theorem loc (σ : Sig s) : (∑ a, ∑ b, gram (floc s σ) a b ^ 2) / bb_D s σ.1 ^ 2 ≤ bb_S s J 0 9 1 σ.1 ^ 2 ∧ ∀ (t : ℝ) x z,
    (t • x + z) ᵥ* floc s σ ⬝ᵥ (t • x + z) ᵥ* floc s σ ≤ t ^ 2 * (x ⬝ᵥ locX s J 1 σ *ᵥ x) + bb_D s σ.1 * bb_S s J 0 9 0 σ.1 * (z ⬝ᵥ z) := by
  obtain ⟨h1, h2⟩ := (bd.loc _ (σ.1.2.trans_le (jb.size s h.lt).1) s h.lt).resolve_left σ.1.2.not_ge
  --> h1 : bb_fro s ↑σ.fst = 1
  --> h2 : ∀ m < yg_S, ∑ i ∈ range (eg_na s (↑σ.fst) m), bb_v s (↑σ.fst) m i * bb_v s (↑σ.fst) m i ≤ 1 ∧ ∀ J < 3, psd (eg_na s (↑σ.fst) m) fun i l => bb_P (bb_D s ↑σ.fst * bb_S s J 0 9 0 ↑σ.fst) (bb_S s J 0 10 m ↑σ.fst) (bb_S s J 0 9 2 ↑σ.fst) (if i = l then 1 else 0) (bb_v s (↑σ.fst) m i * bb_v s (↑σ.fst) m l) (bb_C s (↑σ.fst) m i l)
  refine ⟨.trans (le_of_eq (congrArg (· / _) ?_)) (Nat.one_ne_zero.ite_eq_left_iff.1 h1 J hJ), fun t x z => ?_⟩
  --> ⊢ ∑ a, ∑ b, gram (floc s σ) a b ^ 2 = ∑ m ∈ range yg_S, ↑(yg_dim (cd_q s - cd_r s ↑σ.fst) m) * ∑ i ∈ range (eg_na s (↑σ.fst) m), ∑ l ∈ range (eg_na s (↑σ.fst) m), bb_C s (↑σ.fst) m i l ^ 2
  · simp only [sq]
    --> ⊢ ∑ x, ∑ x_1, gram (floc s σ) x x_1 * gram (floc s σ) x x_1 = ∑ x ∈ range yg_S, ↑(yg_dim (cd_q s - cd_r s ↑σ.fst) x) * ∑ x_1 ∈ range (eg_na s (↑σ.fst) x), ∑ x_2 ∈ range (eg_na s (↑σ.fst) x), bb_C s (↑σ.fst) x x_1 x_2 * bb_C s (↑σ.fst) x x_1 x_2
    change ((floc s σ)ᵀ * floc s σ * ((floc s σ)ᵀ * floc s σ)ᵀ).trace = _
    --> ⊢ ((floc s σ)ᵀ * floc s σ * ((floc s σ)ᵀ * floc s σ)ᵀ).trace = …
    rw [floc, transpose_mul, Matrix.mul_assoc _ (rotI s σ)ᵀ, ← Matrix.mul_assoc _ (rotI s σ), (E.orth_rotI σ).2, Matrix.one_mul]
    --> ⊢ ((blk (cd_q s - cd_r s ↑σ.fst) (fblk s ↑σ.fst))ᵀ * blk (cd_q s - cd_r s ↑σ.fst) (fblk s ↑σ.fst) * ((blk (cd_q s - cd_r s ↑σ.fst) (fblk s ↑σ.fst))ᵀ * blk (cd_q s - cd_r s ↑σ.fst) (fblk s ↑σ.fst))ᵀ).trace = …
    simp only [blk_transpose, blk_mul, E.trace_blk (E.qrT σ.1.2).bd.2.2, fblk, mat_transpose, mat_mul]
    --> ⊢ ∑ m ∈ range yg_S, ↑(yg_dim (cd_q s - cd_r s ↑σ.fst) m) * (mat (eg_na s (↑σ.fst) m) (eg_na s (↑σ.fst) m) fun i k => ∑ j ∈ range (eg_na s (↑σ.fst) m), (∑ j_1 ∈ range (eg_nrow s (cd_r s ↑σ.fst) m), eg_f s (↑σ.fst) m j_1 i * eg_f s (↑σ.fst) m j_1 j) * ∑ j_1 ∈ range (eg_nrow s (cd_r s ↑σ.fst) m), eg_f s (↑σ.fst) m j_1 k * eg_f s (↑σ.fst) m j_1 j).trace = …
    exact sum_congr rfl fun m _ => congrArg _ (by rw [sum_range]; /-> m : ℕ;  x✝ : m ∈ range yg_S  ⊢ … = ∑ i, ∑ x ∈ range (eg_na s (↑σ.fst) m), bb_C s (↑σ.fst) m (↑i) x * bb_C s (↑σ.fst) m (↑i) x -/ rfl)
  --> t : ℝ;  x z : Rows s → ℝ
  simp only [form_locX, one_mul, floc, ← vecMul_vecMul]
  --> ⊢ (t • x + z) ᵥ* rotI s σ ᵥ* blk (cd_q s - cd_r s ↑σ.fst) (fblk s ↑σ.fst) ⬝ᵥ (t • x + z) ᵥ* rotI s σ ᵥ* blk (cd_q s - cd_r s ↑σ.fst) (fblk s ↑σ.fst) ≤ t ^ 2 * ∑ m, ∑ t, sl (x ᵥ* rotI s σ) m t ⬝ᵥ mat (eg_nrow s (cd_r s ↑σ.fst) ↑m) (eg_nrow s (cd_r s ↑σ.fst) ↑m) (bb_X s J ↑σ.fst ↑m) *ᵥ sl (x ᵥ* rotI s σ) m t + …
  rw [add_vecMul, smul_vecMul, show z ⬝ᵥ z = z ᵥ* rotI s σ ⬝ᵥ z ᵥ* rotI s σ by
    rw [← dotProduct_mulVec, mulVec_vecMul, (E.orth_rotI σ).1, one_mulVec]]
  --> ⊢ (t • x ᵥ* rotI s σ + z ᵥ* rotI s σ) ᵥ* … ⬝ᵥ (t • x ᵥ* rotI s σ + z ᵥ* rotI s σ) ᵥ* … ≤ … + … * z ᵥ* rotI s σ ⬝ᵥ z ᵥ* rotI s σ
  simp only [dot_sl, mul_sum, ← sum_add_distrib, sl_vecMul]
  --> ⊢ ∑ x_1, ∑ x_2, sl (t • x ᵥ* rotI s σ + z ᵥ* rotI s σ) x_1 x_2 ᵥ* fblk s ↑σ.fst ↑x_1 ⬝ᵥ sl (t • x ᵥ* rotI s σ + z ᵥ* rotI s σ) x_1 x_2 ᵥ* fblk s ↑σ.fst ↑x_1 ≤ ∑ x_1, ∑ x_2, (t ^ 2 * sl (x ᵥ* rotI s σ) x_1 x_2 ⬝ᵥ mat (eg_nrow s (cd_r s ↑σ.fst) ↑x_1) (eg_nrow s (cd_r s ↑σ.fst) ↑x_1) (bb_X s J ↑σ.fst ↑x_1) *ᵥ sl (x ᵥ* rotI s σ) x_1 x_2 + … * sl (z ᵥ* rotI s σ) x_1 x_2 ⬝ᵥ sl (z ᵥ* rotI s σ) x_1 x_2)
  refine sum_le_sum fun m _ => sum_le_sum fun u _ => fibre_le (fblk s σ.1 m) (bb_v s σ.1 m ·) (mul_pos (h.un.D s h.lt _ σ.1.2) (F_pos _))
    (T_pos s (bb_row s J 0) 10 m σ.1) (T_pos s (bb_row s J 0) 9 2 σ.1) ((sum_range _).ge.trans (h2 m m.2).1 :)
    (psd_fin ((h2 m m.2).2 J hJ)) ?_ ?_ t _ _ <;> ext <;>
    simp only [mat_apply, bb_P, bb_X, bb_C, bb_y, sum_range, Fin.val_inj] <;> rfl

omit jb in
theorem avg : ∃ o, ∀ x : Rows s → ℝ, x o = 0 →
    x ⬝ᵥ (∑ σ : Sig s, locX s J (bb_S s J (J + 1) 0 3 σ.1 / bb_D s σ.1) σ) *ᵥ x ≤ cl_theta (ci_j s) (ci_k s) J * (x ⬝ᵥ x) := by
  obtain ⟨h1, h2, h3⟩ := bd.vac s h.lt
  --> h1 : 0 < yg_S;  h2 : 0 < eg_nI s 0;  h3 : yg_dim (cd_q s) 0 = 1
  obtain ⟨o, ho⟩ := Fintype.card_eq_one_iff.1 ((E.card_Tab h1).trans h3)
  --> o : Tab (cd_q s) 0;  ho : ∀ (y : Tab (cd_q s) 0), y = o
  refine ⟨⟨⟨0, h1⟩, ⟨0, h2⟩, o⟩, fun x hx => ?_⟩
  --> x : Rows s → ℝ;  hx : x ⟨⟨0, h1⟩, (⟨0, h2⟩, o)⟩ = 0
  have e : ∑ σ : Sig s, locX s J _ σ = blk (cd_q s) fun a => mat _ _ (bb_M s J a) :=
    (E.sum_rotI fun t m x y => bb_S s J (J + 1) 0 3 t / bb_D s t * bb_X s J t m x y).trans <| blk_congr fun a _ =>
      congrArg _ <| funext₂ fun i l => congrArg (· / _) <| sum_congr rfl fun t _ => .symm <|
        sum_subset (by simp) fun m h1 h2 => by simp [bb_X, bb_y, eg_na, show ¬m < eg_M by grind]
  --> e : ∑ σ, locX s J (bb_S s J (J + 1) 0 3 ↑σ.fst / bb_D s ↑σ.fst) σ = blk (cd_q s) fun a => mat (eg_nI s a) (eg_nI s a) (bb_M s J a)
  simp only [e, dot_sl, sl_mulVec, mul_sum]
  --> ⊢ ∑ x_1, ∑ x_2, sl x x_1 x_2 ⬝ᵥ mat (eg_nI s ↑x_1) (eg_nI s ↑x_1) (bb_M s J ↑x_1) *ᵥ sl x x_1 x_2 ≤ ∑ x_1, ∑ i, cl_theta (ci_j s) (ci_k s) J * sl x x_1 i ⬝ᵥ sl x x_1 i
  refine sum_le_sum fun ⟨a, ha⟩ _ => sum_le_sum fun t _ => sub_nonneg.1
    ((psd_fin ((bd.avg J (by omega) s h.lt a ha).resolve_left hJ.not_ge) (sl x ⟨a, ha⟩ t)).trans_eq ?_)
  --> x✝² : Fin yg_S;  a : ℕ;  ha : a < yg_S;  x✝¹ : ⟨a, ha⟩ ∈ univ;  t : Tab (cd_q s) ↑⟨a, ha⟩
  --> x✝ : t ∈ univ
  --> ⊢ sl x ⟨a, ha⟩ t ⬝ᵥ (mat (eg_nI s a) (eg_nI s a) fun i l => (if i = l then if a + i = 0 then 1000000000 else cl_theta (ci_j s) (ci_k s) J else 0) - bb_M s J a i l) *ᵥ sl x ⟨a, ha⟩ t = cl_theta (ci_j s) (ci_k s) J * sl x ⟨a, ha⟩ t ⬝ᵥ sl x ⟨a, ha⟩ t - sl x ⟨a, ha⟩ t ⬝ᵥ mat (eg_nI s ↑⟨a, ha⟩) (eg_nI s ↑⟨a, ha⟩) (bb_M s J ↑⟨a, ha⟩) *ᵥ sl x ⟨a, ha⟩ t
  rw [dotProduct, dotProduct, dotProduct, mul_sum, ← sum_sub_distrib]
  --> ⊢ ∑ i, sl x ⟨a, ha⟩ t i * (… *ᵥ sl x ⟨a, ha⟩ t) i = ∑ x_1, (cl_theta (ci_j s) (ci_k s) J * (sl x ⟨a, ha⟩ t x_1 * sl x ⟨a, ha⟩ t x_1) - sl x ⟨a, ha⟩ t x_1 * (… *ᵥ sl x ⟨a, ha⟩ t) x_1)
  refine sum_congr rfl fun i _ => ?_
  --> i : Fin (eg_nI s a);  x✝ : i ∈ univ
  --> ⊢ … = cl_theta (ci_j s) (ci_k s) J * (sl x ⟨a, ha⟩ t i * sl x ⟨a, ha⟩ t i) - sl x ⟨a, ha⟩ t i * … i
  simp only [mulVec, dotProduct, mat_apply, sub_mul, sum_sub_distrib, Fin.val_inj, ite_zero_mul, Fintype.sum_ite_eq]
  --> ⊢ sl x ⟨a, ha⟩ t i * ((if a + ↑i = 0 then 1000000000 else cl_theta (ci_j s) (ci_k s) J) * sl x ⟨a, ha⟩ t i - ∑ x_1, bb_M s J a ↑i ↑x_1 * sl x ⟨a, ha⟩ t x_1) = … - sl x ⟨a, ha⟩ t i * ∑ x_1, bb_M s J a ↑i ↑x_1 * sl x ⟨a, ha⟩ t x_1
  split_ifs with k
  --> k : a + ↑i = 0  ⊢ sl x ⟨a, ha⟩ t i * (1000000000 * sl x ⟨a, ha⟩ t i - …) = …
  · obtain ⟨i, hi⟩ := i
    --> i : ℕ;  hi : i < eg_nI s a;  x✝ : ⟨i, hi⟩ ∈ univ;  k : a + ↑⟨i, hi⟩ = 0
    --> ⊢ sl x ⟨a, ha⟩ t ⟨i, hi⟩ * (1000000000 * sl x ⟨a, ha⟩ t ⟨i, hi⟩ - ∑ x_1, bb_M s J a ↑⟨i, hi⟩ ↑x_1 * sl x ⟨a, ha⟩ t x_1) = cl_theta (ci_j s) (ci_k s) J * (sl x ⟨a, ha⟩ t ⟨i, hi⟩ * sl x ⟨a, ha⟩ t ⟨i, hi⟩) - sl x ⟨a, ha⟩ t ⟨i, hi⟩ * ∑ x_1, bb_M s J a ↑⟨i, hi⟩ ↑x_1 * sl x ⟨a, ha⟩ t x_1
    obtain ⟨rfl, rfl : i = 0⟩ := Nat.add_eq_zero_iff.1 k
    --> ha : 0 < yg_S;  x✝² : ⟨0, ha⟩ ∈ univ;  t : Tab (cd_q s) ↑⟨0, ha⟩;  hi : 0 < eg_nI s 0
    --> x✝ : ⟨0, hi⟩ ∈ univ;  k : 0 + ↑⟨0, hi⟩ = 0
    --> ⊢ sl x ⟨0, ha⟩ t ⟨0, hi⟩ * (1000000000 * sl x ⟨0, ha⟩ t ⟨0, hi⟩ - ∑ x_1, bb_M s J 0 ↑⟨0, hi⟩ ↑x_1 * sl x ⟨0, ha⟩ t x_1) = cl_theta (ci_j s) (ci_k s) J * (sl x ⟨0, ha⟩ t ⟨0, hi⟩ * sl x ⟨0, ha⟩ t ⟨0, hi⟩) - sl x ⟨0, ha⟩ t ⟨0, hi⟩ * ∑ x_1, bb_M s J 0 ↑⟨0, hi⟩ ↑x_1 * sl x ⟨0, ha⟩ t x_1
    simp [sl, ho t, hx]
  --> k : ¬a + ↑i = 0  ⊢ sl x ⟨a, ha⟩ t i * (cl_theta (ci_j s) (ci_k s) J * sl x ⟨a, ha⟩ t i - …) = …
  · ring

theorem bdOk (e : Tri s ≃ Sig s) (he : ∀ x, ty (tri x) = (e x).1) : ∃ o, BdOk (bdry s).f
    (fun x a => if a.1 = e x then (triD x)⁻¹ else 0) (triT (bb_row s J 0) 9 0) (triT (bb_row s J 0) 9 1)
    (triT (bb_row s J (J + 1)) 0 3) (cl_theta (ci_j s) (ci_k s) J) o := by
  obtain ⟨o, ho⟩ := h.avg E bd hJ
  --> o : Rows s
  --> ho : ∀ (x : Rows s → ℝ), x o = 0 → x ⬝ᵥ (∑ σ, locX s J (bb_S s J (J + 1) 0 3 ↑σ.fst / bb_D s ↑σ.fst) σ) *ᵥ x ≤ cl_theta (ci_j s) (ci_k s) J * x ⬝ᵥ x
  have D (x) := h.un.D s h.lt _ (e x).1.2
  --> D : ∀ (x : Tri s), 0 < bb_D s ↑(e x).fst
  have L (x) := h.loc E jb bd hJ (e x)
  --> L : ∀ (x : Tri s), (∑ a, ∑ b, gram (floc s (e x)) a b ^ 2) / bb_D s ↑(e x).fst ^ 2 ≤ bb_S s J 0 9 1 ↑(e x).fst ^ 2 ∧ ∀ (t : ℝ) (x_1 z : Rows s → ℝ), (t • x_1 + z) ᵥ* floc s (e x) ⬝ᵥ (t • x_1 + z) ᵥ* floc s (e x) ≤ t ^ 2 * x_1 ⬝ᵥ locX s J 1 (e x) *ᵥ x_1 + bb_D s ↑(e x).fst * bb_S s J 0 9 0 ↑(e x).fst * z ⬝ᵥ z
  unfold triD triT
  --> ⊢ ∃ o, BdOk (bdry s).f (fun x a => if a.fst = e x then (bb_D s (ty (tri x)))⁻¹ else 0) (fun x => bb_T s (bb_row s J 0) 9 0 (ty (tri x))) (fun x => bb_T s (bb_row s J 0) 9 1 (ty (tri x))) (fun x => bb_T s (bb_row s J (J + 1)) 0 3 (ty (tri x))) (cl_theta (ci_j s) (ci_k s) J) o
  simp only [he]
  --> ⊢ ∃ o, BdOk (glue s (floc s)) (fun x a => if a.fst = e x then (bb_D s ↑(e x).fst)⁻¹ else 0) (fun x => bb_T s (bb_row s J 0) 9 0 ↑(e x).fst) (fun x => bb_T s (bb_row s J 0) 9 1 ↑(e x).fst) (fun x => bb_T s (bb_row s J (J + 1)) 0 3 ↑(e x).fst) (cl_theta (ci_j s) (ci_k s) J) o
  refine ⟨o, fun y => ⟨psd_gram _, fun _ => by have := D y; positivity, (F_pos _).le, nofun, nofun, fun _ => .trans ?_ (L y).1⟩,
    fun x hx => ⟨fun y => (bb_D s (e y).1)⁻¹ * (x ⬝ᵥ locX s J 1 (e y) *ᵥ x), ?_, fun y t z => ?_⟩⟩
  --> y : Tri s;  x✝ : 2 = 2
  --> ⊢ (form (gram (glue s (floc s)) * gram (glue s (floc s))) (fun a => if a.fst = e y then (bb_D s ↑(e y).fst)⁻¹ else 0) fun a => if a.fst = e y then (bb_D s ↑(e y).fst)⁻¹ else 0) ≤ (∑ a, ∑ b, gram (floc s (e y)) a b ^ 2) / bb_D s ↑(e y).fst ^ 2
  · simp only [form, mul_right_comm _ _ (ite ..)]
    --> ⊢ ∑ x, ∑ x_1, ((if x.fst = e y then (bb_D s ↑(e y).fst)⁻¹ else 0) * if x_1.fst = e y then (bb_D s ↑(e y).fst)⁻¹ else 0) * … x x_1 ≤ …
    simp only [mul_assoc, ← mul_sum, sum_fib, sq, div_eq_inv_mul, mul_inv]
    --> ⊢ (bb_D s ↑(e y).fst)⁻¹ * ((bb_D s ↑(e y).fst)⁻¹ * ∑ i, ∑ a, … ⟨e y, i⟩ ⟨e y, a⟩) ≤ (bb_D s ↑(e y).fst)⁻¹ * ((bb_D s ↑(e y).fst)⁻¹ * ∑ x, ∑ x_1, gram (floc s (e y)) x x_1 * gram (floc s (e y)) x x_1)
    rfl
  --> x : Rows s → ℝ;  hx : x o = 0
  --> ⊢ ∑ σ, bb_T s (bb_row s J (J + 1)) 0 3 ↑(e σ).fst * (fun y => (bb_D s ↑(e y).fst)⁻¹ * x ⬝ᵥ locX s J 1 (e y) *ᵥ x) σ ≤ cl_theta (ci_j s) (ci_k s) J * ∑ i, x i ^ 2
  · simp only [sq]
    --> ⊢ ∑ x_1, bb_T s (bb_row s J (J + 1)) 0 3 ↑(e x_1).fst * ((bb_D s ↑(e x_1).fst)⁻¹ * x ⬝ᵥ locX s J 1 (e x_1) *ᵥ x) ≤ cl_theta (ci_j s) (ci_k s) J * ∑ x_1, x x_1 * x x_1
    refine .trans (le_of_eq ?_) (ho x hx)
    --> ⊢ … = x ⬝ᵥ (∑ σ, locX s J (bb_S s J (J + 1) 0 3 ↑σ.fst / bb_D s ↑σ.fst) σ) *ᵥ x
    rw [sum_mulVec, dotProduct_sum, ← e.sum_comp]
    --> ⊢ … = ∑ i, x ⬝ᵥ locX s J (bb_S s J (J + 1) 0 3 ↑(e i).fst / bb_D s ↑(e i).fst) (e i) *ᵥ x
    simp only [form_locX, one_mul, div_eq_mul_inv, mul_assoc, bb_S]
  --> x : Rows s → ℝ;  hx : x o = 0;  y : Tri s;  t : ℝ;  z : Rows s → ℝ
  --> ⊢ ∑ a, (if a.fst = e y then (bb_D s ↑(e y).fst)⁻¹ else 0) * (∑ i, glue s (floc s) i a * (t * x i + z i)) ^ 2 ≤ t ^ 2 * (fun y => (bb_D s ↑(e y).fst)⁻¹ * x ⬝ᵥ locX s J 1 (e y) *ᵥ x) y + bb_T s (bb_row s J 0) 9 0 ↑(e y).fst * ∑ i, z i ^ 2
  · simp only [sum_fib, sq (∑ _, _), sq (z _), mul_comm _ (t * _ + _)]
    --> ⊢ (bb_D s ↑(e y).fst)⁻¹ * ∑ a, (∑ x_1, (t * x x_1 + z x_1) * glue s (floc s) x_1 ⟨e y, a⟩) * ∑ x_1, (t * x x_1 + z x_1) * glue s (floc s) x_1 ⟨e y, a⟩ ≤ t ^ 2 * ((bb_D s ↑(e y).fst)⁻¹ * x ⬝ᵥ locX s J 1 (e y) *ᵥ x) + … * ∑ x, z x * z x
    refine (mul_le_mul_of_nonneg_left ((L y).2 t x z) (inv_pos.2 (D y)).le).trans_eq ?_
    --> ⊢ (bb_D s ↑(e y).fst)⁻¹ * (t ^ 2 * x ⬝ᵥ locX s J 1 (e y) *ᵥ x + bb_D s ↑(e y).fst * bb_S s J 0 9 0 ↑(e y).fst * z ⬝ᵥ z) = …
    rw [mul_add, mul_left_comm, mul_assoc, inv_mul_cancel_left₀ (D y).ne']
    --> ⊢ … + bb_S s J 0 9 0 ↑(e y).fst * z ⬝ᵥ z = t ^ 2 * ((bb_D s ↑(e y).fst)⁻¹ * x ⬝ᵥ locX s J 1 (e y) *ᵥ x) + …
    rfl

end Ok
end
end Potts.B1
end

section -- B1.Lap
/-! Two ordered states have a small overlap on the 2 by 2 torus (owner: helper5). -/
namespace Potts.B1
noncomputable section
open Finset Numerics Circ Equiv

variable {S : Type} [Fintype S] {s : ℕ} {l m : ℝ}

def tilt (l m : ℝ) (x : Col) : ℝ := if x = 29 then 1 / l else m

theorem tilt_le (ψ : Plane 2 2 → ℝ) (inv : ∀ g : Perm Col, g 29 = 29 → ∀ σ, ψ (g ∘ σ) = ψ σ) (hl : 0 < l) (hm : 0 < m)
    (H : 28 + l ^ 4 ≤ 29 * m ^ 4) : ∑ σ, ψ (swap 0 29 ∘ σ) * ψ σ ≤ ∑ σ, ψ σ ^ 2 * ∏ p, tilt l m (σ p) := by
  let u (c x : Col) := tilt l (if x = c then l else 1) x
  let F (c σ) := ψ σ ^ 2 * ∏ p, u c (σ p)
  have h1 (σ) : 2 * (ψ (swap 0 29 ∘ σ) * ψ σ) ≤ F 0 σ + F 0 (swap 0 29 ∘ σ) := by
    have e (x) : u 0 (swap 0 29 x) = (u 0 x)⁻¹ := by
      by_cases h : x = 0 <;> by_cases k : x = 29 <;> simp [u, tilt, swap_apply_def, h, k]
    simp only [F, Function.comp, e, prod_inv_distrib, mul_comm (ψ _ ^ 2)]
    --> ⊢ 2 * (ψ (⇑(swap 0 29) ∘ σ) * ψ σ) ≤ (∏ p, u 0 (σ p)) * ψ σ ^ 2 + (∏ p, u 0 (σ p))⁻¹ * ψ (⇑(swap 0 29) ∘ σ) ^ 2
    rw [← mul_assoc, mul_right_comm]
    --> ⊢ 2 * ψ σ * ψ (⇑(swap 0 29) ∘ σ) ≤ (∏ p, u 0 (σ p)) * ψ σ ^ 2 + (∏ p, u 0 (σ p))⁻¹ * ψ (⇑(swap 0 29) ∘ σ) ^ 2
    exact two_mul_le_add_mul_sq (prod_pos fun _ _ => by unfold u tilt; /-> x✝¹ : Fin 2 × Fin 2;  x✝ : x✝¹ ∈ univ  ⊢ 0 < if σ x✝¹ = 29 then 1 / l else if σ x✝¹ = 0 then l else 1 -/ positivity)
  have h2 (c) (hc : c ∈ univ.erase 29) : ∑ σ, F c σ = ∑ σ, F 0 σ := by
    have e : swap 0 c 29 = 29 := swap_apply_of_ne_of_ne (by decide) (ne_of_mem_erase hc).symm
    refine Fintype.sum_bijective _ (swap 0 c).bijective.comp_left _ _ fun σ => ?_
    --> σ : Fin 2 × Fin 2 → Col  ⊢ F c σ = F 0 (⇑(swap 0 c) ∘ σ)
    simp only [F, inv _ e, u, tilt, Function.comp, swap_apply_eq_iff, e, swap_apply_left]
  have t (x) : 0 < tilt l m x := by unfold tilt; /-> ⊢ 0 < if x = 29 then 1 / l else m -/ positivity
  have h3 (x) : ∑ c ∈ univ.erase 29, (u c x / tilt l m x) ^ 4 ≤ 29 := by
    simp only [div_pow, ← sum_div, div_le_iff₀ (pow_pos (t x) 4)]
    --> ⊢ ∑ i ∈ univ.erase 29, u i x ^ 4 ≤ 29 * tilt l m x ^ 4
    by_cases k : x = 29
    --> k : x = 29
    · simp [u, tilt, k]
    --> k : ¬x = 29
    rw [← sum_erase_add _ _ (mem_erase.2 ⟨k, mem_univ _⟩), sum_eq_card_nsmul (b := 1) fun c hc => by
      --> c : Col;  hc : c ∈ (univ.erase 29).erase x  ⊢ u c x ^ 4 = 1
      simp [u, tilt, k, (ne_of_mem_erase hc).symm]]
    --> ⊢ #((univ.erase 29).erase x) • 1 + u x x ^ 4 ≤ 29 * tilt l m x ^ 4
    simpa [u, tilt, k]
  have h4 (f : Fin 2 × Fin 2 → ℝ) : ∏ p, f p ≤ (∑ p, f p ^ 4) / 4 := by
    simp only [Fintype.sum_prod_type, Fintype.prod_prod_type, Fin.sum_univ_two, Fin.prod_univ_two]
    --> ⊢ f (0, 0) * f (0, 1) * (f (1, 0) * f (1, 1)) ≤ (f (0, 0) ^ 4 + f (0, 1) ^ 4 + (f (1, 0) ^ 4 + f (1, 1) ^ 4)) / 4
    linarith [sq_nonneg (f (0, 0) ^ 2 - f (0, 1) ^ 2), sq_nonneg (f (1, 0) ^ 2 - f (1, 1) ^ 2),
      sq_nonneg (f (0, 0) * f (0, 1) - f (1, 0) * f (1, 1))]
  have h5 (σ) : ∑ c ∈ univ.erase 29, F c σ ≤ ψ σ ^ 2 * (∏ p, tilt l m (σ p)) * 29 := by
    rw [← mul_sum, mul_assoc]
    --> ⊢ ψ σ ^ 2 * ∑ i ∈ univ.erase 29, ∏ p, u i (σ p) ≤ ψ σ ^ 2 * ((∏ p, tilt l m (σ p)) * 29)
    gcongr
    --> ⊢ ∑ i ∈ univ.erase 29, ∏ p, u i (σ p) ≤ (∏ p, tilt l m (σ p)) * 29
    rw [← div_le_iff₀' (prod_pos fun _ _ => t _), sum_div]
    --> ⊢ ∑ i ∈ univ.erase 29, (∏ p, u i (σ p)) / ∏ i, tilt l m (σ i) ≤ 29
    simp only [← prod_div_distrib]
    --> ⊢ ∑ x ∈ univ.erase 29, ∏ x_1, u x (σ x_1) / tilt l m (σ x_1) ≤ 29
    grw [sum_le_sum fun _ _ => h4 _, ← sum_div, sum_comm, sum_le_sum fun _ _ => h3 _]
    --> ⊢ (∑ i, 29) / 4 ≤ 29
    norm_num
  replace h1 := sum_le_sum (s := univ) fun σ _ => h1 σ
  --> h1 : ∑ i, 2 * (ψ (⇑(swap 0 29) ∘ i) * ψ i) ≤ ∑ i, (F 0 i + F 0 (⇑(swap 0 29) ∘ i))
  replace h5 := sum_le_sum (s := univ) fun σ _ => h5 σ
  --> h5 : ∑ i, ∑ c ∈ univ.erase 29, F c i ≤ ∑ i, (ψ i ^ 2 * ∏ p, tilt l m (i p)) * 29
  rw [sum_add_distrib, (swap 0 29).bijective.comp_left.sum_comp (F 0), ← mul_sum, ← two_mul] at h1
  --> h1 : 2 * ∑ i, ψ (⇑(swap 0 29) ∘ i) * ψ i ≤ 2 * ∑ x, F 0 x
  rw [sum_comm, sum_eq_card_nsmul h2, ← sum_mul, nsmul_eq_mul', show #(univ.erase (29 : Col)) = 29 from rfl] at h5
  --> h5 : (∑ σ, F 0 σ) * ↑29 ≤ (∑ i, ψ i ^ 2 * ∏ p, tilt l m (i p)) * 29
  exact (le_of_mul_le_mul_left h1 two_pos).trans (le_of_mul_le_mul_right h5 (by norm_num))

def cyc (w : S → ℝ) (K : S → S → ℝ) : ℝ := ∑ a, w a * ∑ d, w d * (∑ b, K d b ^ 2 * (w b * K a b ^ 2)) ^ 2

theorem Z2_two (w d : S → ℝ) {K : S → S → ℝ} (hK : IsKer K) :
    Z2 (fun x => w x * d x ^ 4) K 2 2 = cyc w fun x y => d x * K x y * d y := by
  rw [cyc]
  --> ⊢ Z2 (fun x => w x * d x ^ 4) K 2 2 = ∑ a, w a * ∑ d_1, w d_1 * (∑ b, (d d_1 * K d_1 b * d b) ^ 2 * (w b * (d a * K a b * d b) ^ 2)) ^ 2
  simp only [sq (∑ _, _), sum_mul_sum]
  --> ⊢ Z2 (fun x => w x * d x ^ 4) K 2 2 = ∑ x, w x * ∑ x_1, w x_1 * ∑ i, ∑ j, (d x_1 * K x_1 i * d i) ^ 2 * (w i * (d x * K x i * d i) ^ 2) * ((d x_1 * K x_1 j * d j) ^ 2 * (w j * (d x * K x j * d j) ^ 2))
  simp only [mul_sum, ← Fintype.sum_prod_type']
  --> ⊢ Z2 (fun x => w x * d x ^ 4) K 2 2 = ∑ x, w x.1 * (w x.2.1 * ((d x.2.1 * K x.2.1 x.2.2.1 * d x.2.2.1) ^ 2 * (w x.2.2.1 * (d x.1 * K x.1 x.2.2.1 * d x.2.2.1) ^ 2) * ((d x.2.1 * K x.2.1 x.2.2.2 * d x.2.2.2) ^ 2 * (w x.2.2.2 * (d x.1 * K x.1 x.2.2.2 * d x.2.2.2) ^ 2))))
  refine Fintype.sum_equiv ⟨fun s => (s (0, 0), s (1, 1), s (0, 1), s (1, 0)), fun x p => ![![x.1, x.2.2.1], ![x.2.2.2, x.2.1]] p.1 p.2,
    fun _ => funext fun | (0, 0) | (0, 1) | (1, 0) | (1, 1) => rfl, fun _ => rfl⟩ _ _ fun s => ?_
  --> s : Fin 2 × Fin 2 → S  ⊢ (long)
  simp [wt2, Fintype.prod_prod_type, hK.symm]
  ring

namespace Ok
variable (h : Ok s) (k : ci_k s = 0) (hl : 0 < bb_tilt s 0) (hm : 0 < bb_tilt s 1)
include h k hl hm

theorem lap_le (q : cd_q s = 29) (H : 28 + bb_tilt s 0 ^ 4 ≤ 29 * bb_tilt s 1 ^ 4) (t) (ht : t = trial h.tr _ h.j_lt) :
    mom beta_val t (t.perm (swap 0 29)) 0 2 2 ≤ Z2 (fun x : Eng.Sig s =>
      (if tr_sp (ci_j s) (ci_ty s x.1 0) = 1 then 1 / bb_tilt s 0 else bb_tilt s 1) * ci_w s x.1) (KS s) 2 2 := by
  trans mom beta_val { t with
    w x := tilt (bb_tilt s 0) (bb_tilt s 1) (t.col x) * t.w x
    w_nonneg x := mul_nonneg (by unfold tilt; positivity) (t.w_nonneg x) } t 0 2 2
  --> ⊢ … ≤ mom beta_val { S := t.S, fin := t.fin, dec := t.dec, col := t.col, w := fun x => tilt (bb_tilt s 0) (bb_tilt s 1) (t.col x) * t.w x, K := t.K, w_nonneg := ⋯, ker := ⋯ } t 0 2 2
  · simp only [mom, pow_zero, Matrix.one_mulVec, dotProduct]
    --> ⊢ ∑ x, t.vec 2 2 x * (t.perm (swap 0 29)).vec 2 2 x ≤ ∑ x, ….vec 2 2 x * t.vec 2 2 x
    rw [← (swap (0 : Col) 29).bijective.comp_left.sum_comp]
    --> ⊢ ∑ i, t.vec 2 2 (⇑(swap 0 29) ∘ i) * (t.perm (swap 0 29)).vec 2 2 (⇑(swap 0 29) ∘ i) ≤ …
    simp only [Trial.vec_perm]
    --> ⊢ ∑ x, t.vec 2 2 (⇑(swap 0 29) ∘ x) * t.vec 2 2 x ≤ …
    refine (tilt_le _ (fun g hg => ht ▸ (trial_isO _ _ _ g hg).vec_comp) hl hm H).trans_eq (sum_congr rfl fun σ _ => ?_)
    --> σ : Plane 2 2;  x✝ : σ ∈ univ
    --> ⊢ t.vec 2 2 σ ^ 2 * ∏ p, tilt (bb_tilt s 0) (bb_tilt s 1) (σ p) = … 2 2 σ * t.vec 2 2 σ
    rw [sq, mul_right_comm]
    --> ⊢ (t.vec 2 2 σ * …) * t.vec 2 2 σ = …
    refine congrArg (· * _) ((sum_mul ..).trans (sum_congr rfl fun x _ => ?_))
    --> x : Fin 2 × Fin 2 → t.S;  x✝ : x ∈ univ  ⊢ (long)
    rw [ite_zero_mul]
    exact ite_congr rfl (fun e => by simp only [← e, prod_mul_distrib, Function.comp]; ring) fun _ => rfl
  --> ⊢ mom beta_val { S := t.S, fin := t.fin, dec := t.dec, col := t.col, w := fun x => tilt (bb_tilt s 0) (bb_tilt s 1) (t.col x) * t.w x, K := t.K, w_nonneg := ⋯, ker := ⋯ } t 0 2 2 ≤ …
  subst ht
  --> ⊢ mom beta_val { S := (trial ⋯ (ci_j s) ⋯).S, fin := (trial ⋯ (ci_j s) ⋯).fin, dec := (trial ⋯ (ci_j s) ⋯).dec, col := (trial ⋯ (ci_j s) ⋯).col, w := fun x => tilt (bb_tilt s 0) (bb_tilt s 1) ((trial ⋯ (ci_j s) ⋯).col x) * (trial ⋯ (ci_j s) ⋯).w x, K := (trial ⋯ (ci_j s) ⋯).K, w_nonneg := ⋯, ker := ⋯ } (trial ⋯ (ci_j s) ⋯) 0 2 2 ≤ …
  obtain ⟨u, hu⟩ := Fintype.card_eq_one_iff.1 ((card_US (ci_unit s 1)).symm.trans
    (by simpa [ci_unit, k] using (h.tr.mid _ ((ci_j s).mod_lt two_pos)).1))
  --> u : US (ci_unit s 1);  hu : ∀ (y : US (ci_unit s 1)), y = u
  rw [mom_zero, ← Z2_embed _ _ (fun x => ((h.emb x).1, (), (h.emb x).2.2)) (fun x y e => h.emb_inj (by simpa [Prod.ext_iff, hu] using e))
    fun y hy => (h.emb_surj (y.1, u, y.2.2) (.inr (ite_ne_right_iff.1 (right_ne_zero_of_mul hy)).1)).imp fun _ e => by rw [e]]
  refine (congrArg₂ (Z2 · · 2 2) (funext fun x => ?_) (funext₂ fun x y => ?_)).le
  --> x : Eng.Sig s
  --> ⊢ (….w ((⋯.emb x).1, (), (⋯.emb x).2.2).1 * (trial ⋯ (ci_j s) ⋯).w ((⋯.emb x).1, (), (⋯.emb x).2.2).2.2 * if ucol (((⋯.emb x).1, (), (⋯.emb x).2.2).1, u, ((⋯.emb x).1, (), (⋯.emb x).2.2).2.2).1 = ucol (((⋯.emb x).1, (), (⋯.emb x).2.2).1, u, ((⋯.emb x).1, (), (⋯.emb x).2.2).2.2).2.2 then 1 else 0) = …
  · have : ucol (h.emb x).1 = 29 ↔ tr_sp (ci_j s) (ci_ty s x.1 0) = 1 := by
      have := h.lay_lt x 0 0
      --> this : lay x 0 0 < cd_q s
      have := h.col_spec x three_pos (by omega)
      --> this : ci_col s (↑x.fst) 0 = 99 ∧ ↑(ucol (⋯.part x 0 ⋯)) = cd_q s ∧ tr_sp (ci_unit s 0) (ci_ty s (↑x.fst) 0) = 1 ∨ 0 < ci_a s (↑x.fst) 0 ∧ ci_col s (↑x.fst) 0 = ci_pos s (↑x.fst) 0 1 ∧ ci_pos s (↑x.fst) 0 1 < 99 ∧ ↑(ucol (⋯.part x 0 ⋯)) = lay x 0 0 ∧ tr_sp (ci_unit s 0) (ci_ty s (↑x.fst) 0) ≠ 1
      exact Fin.ext_iff.trans (show (ucol (h.part x 0 _)).1 = 29 ↔ tr_sp (ci_unit s 0) _ = 1 by omega)
    simp [h.w_eq, wSlab, k, tilt, this, mul_assoc]
  --> x y : Eng.Sig s
  --> ⊢ slabK ….K (fun x x_1 => 1) (trial ⋯ (ci_j s) ⋯).K ((⋯.emb x).1, (), (⋯.emb x).2.2) ((⋯.emb y).1, (), (⋯.emb y).2.2) = KS s x y
  · simp [h.KS_eq, KSlab, slabK, uKW, ci_beta, k, W, (uK_pos h.tr (h.unit 1).1 ..).2.resolve_left (by simp [ci_unit, k]; /-> ⊢ 4 ≤ 6 + ci_j s % 2 -/ omega)]

theorem cyc_le (H : ∀ t < cd_nT s, ∀ l < bb_N s 0 (cd_r s t), bb_lg s t l ≤ bb_lz s t l) :
    cyc (bb_lw s ·.1) (UK s 0) ≤ ∑ i ∈ range (bb_N s 0 0), bb_cm s 0 0 i * (bb_lw s (bb_ct s 0 0 i) * bb_cyc s (bb_ct s 0 0 i)) := by
  have w (t) : 0 ≤ bb_lw s t := by unfold bb_lw; /-> ⊢ 0 ≤ (if tr_sp (ci_j s) (ci_ty s t 0) = 1 then 1 / bb_tilt s 0 else bb_tilt s 1) * bb_D s t ^ 4 -/ positivity
  have c := h.cls_orb three_pos h.R_pos
  --> c : Cls 0 (orb 0)
  simp only [c.sum, c.ty]
  --> ⊢ cyc (fun x => bb_lw s ↑x.fst) (UK s 0) ≤ ∑ x, bb_lw s ↑x.fst * bb_cyc s ↑x.fst
  refine sum_le_sum fun a _ => mul_le_mul_of_nonneg_left ?_ (w _)
  --> a : U s ↑0;  x✝ : a ∈ univ
  --> ⊢ ∑ d, (fun x => bb_lw s ↑x.fst) d * (∑ b, UK s 0 d b ^ 2 * ((fun x => bb_lw s ↑x.fst) b * UK s 0 a b ^ 2)) ^ 2 ≤ bb_cyc s ↑a.fst
  obtain ⟨f, rfl⟩ := Function.surjective_eval (h := h.nonempty) 0 a
  --> f : (x : Fin 3) → U s ↑x;  x✝ : Function.eval 0 f ∈ univ
  --> ⊢ ∑ d, (fun x => bb_lw s ↑x.fst) d * (∑ b, UK s 0 d b ^ 2 * ((fun x => bb_lw s ↑x.fst) b * UK s 0 (Function.eval 0 f) b ^ 2)) ^ 2 ≤ bb_cyc s ↑(Function.eval 0 f).fst
  obtain ⟨κ, c, hκ⟩ := h.exists_cls f 0
  --> κ : U s ↑0 → ℕ;  c : Cls (cd_r s (ty f)) κ
  --> hκ : ∀ (x : U s ↑0), bb_Kx s (↑0) (ty f) (κ x) = UK s 0 (f 0) x ∧ bb_nb s (↑0) (ty f) (κ x) = ty (Function.update f 0 x)
  obtain ⟨ht, e⟩ := h.ty_spec f
  --> ht : ty f < cd_nT s;  e : ∀ (p : Fin 3), bb_ty s (↑p) (ty f) = ↑(f p).fst
  have T := h.KT_le c (h.un.used s h.lt _ ht).1 one_lt_two (bb_lz s (ty f))
  --> T : ∀ (x : U s ↑0), 16384 * ∑ y, UK s 0 x y ^ (1 + 1) * ↑(bb_lz s (ty f) (κ y)) ≤ ↑(∑ l ∈ range (bb_N s (↑0) (cd_r s (ty f))), bb_KT (bb_base 1 s (↑0) (cd_r s (ty f)) 1 + κ x * bb_N s (↑0) (cd_r s (ty f)) + l) * bb_lz s (ty f) l)
  replace c : Cls (p := 0) _ κ := c
  rw [Function.eval, ← e, bb_ty, if_pos k, if_pos (Fin.val_zero _)]
  --> ⊢ ∑ d, (fun x => bb_lw s ↑x.fst) d * (∑ b, UK s 0 d b ^ 2 * ((fun x => bb_lw s ↑x.fst) b * UK s 0 (f 0) b ^ 2)) ^ 2 ≤ bb_cyc s (ty f)
  simp only [bb_cyc, c.sum, c.ty]
  --> ⊢ ∑ x, bb_lw s ↑x.fst * (∑ x_1, UK s 0 x x_1 ^ 2 * (bb_lw s ↑x_1.fst * UK s 0 (f 0) x_1 ^ 2)) ^ 2 ≤ ∑ x, bb_lw s ↑x.fst * (↑(∑ l ∈ range (bb_N s 0 (cd_r s (ty f))), bb_KT (bb_base 1 s 0 (cd_r s (ty f)) 1 + κ x * bb_N s 0 (cd_r s (ty f)) + l) * bb_lz s (ty f) l) / 274877906944) ^ 2
  refine sum_le_sum fun d _ => mul_le_mul_of_nonneg_left (pow_le_pow_left₀ (sum_nonneg fun b _ => by have := w b.1; /-> d : U s ↑0;  x✝¹ : d ∈ univ;  b : U s ↑0;  x✝ : b ∈ univ;  this : 0 ≤ bb_lw s ↑b.fst  ⊢ 0 ≤ UK s 0 d b ^ 2 * (bb_lw s ↑b.fst * UK s 0 (f 0) b ^ 2) -/ positivity)
    (le_trans ?_ (div_le_div_of_nonneg_right (T d) (by norm_num))) 2) (w _)
  --> d : U s ↑0;  x✝ : d ∈ univ
  --> ⊢ ∑ x, UK s 0 d x ^ 2 * (bb_lw s ↑x.fst * UK s 0 (f 0) x ^ 2) ≤ (16384 * ∑ y, UK s 0 d y ^ (1 + 1) * ↑(bb_lz s (ty f) (κ y))) / 274877906944
  rw [mul_sum, sum_div]
  --> ⊢ … ≤ ∑ i, 16384 * (UK s 0 d i ^ (1 + 1) * ↑(bb_lz s (ty f) (κ i))) / 274877906944
  refine sum_le_sum fun b _ => ?_
  --> b : U s ↑0;  x✝ : b ∈ univ
  --> ⊢ UK s 0 d b ^ 2 * (bb_lw s ↑b.fst * UK s 0 (f 0) b ^ 2) ≤ 16384 * (UK s 0 d b ^ (1 + 1) * ↑(bb_lz s (ty f) (κ b))) / 274877906944
  have := H _ ht _ (c.lt b)
  --> this : bb_lg s (ty f) (κ b) ≤ ↑(bb_lz s (ty f) (κ b))
  rw [bb_lg, c.ty, show bb_Kx s 0 .. = _ from (hκ b).1] at this
  --> this : 16777216 * (bb_lw s ↑b.fst * UK s 0 (f 0) b ^ 2) ≤ ↑(bb_lz s (ty f) (κ b))
  linear_combination UK s 0 d b ^ 2 / 16777216 * this

omit hl hm in
theorem lap (lp : Facts_BLap) (q : cd_q s = 29) (t) (ht : t = trial h.tr _ h.j_lt) :
    mom beta_val t (t.perm (swap 0 29)) 0 2 2 ≤ Real.exp (4 * cl_lap (ci_j s)) := by
  obtain ⟨hl, hm, h1, h2, h3, h4⟩ := ((lp.lap s h.lt).neg_resolve_left k).neg_resolve_left q
  --> hl : 0 < bb_tilt s 0;  hm : 0 < bb_tilt s 1;  h1 : 28 + bb_tilt s 0 ^ 4 ≤ 29 * bb_tilt s 1 ^ 4
  --> h2 : ∀ p < 3, p = 0 ∨ bb_n s p = 1 ∧ bb_A s p = 0
  --> h3 : ∀ h < cd_nT s, ∀ l < bb_N s 0 (cd_r s h), bb_lg s h l ≤ ↑(bb_lz s h l)
  --> h4 : ∑ i ∈ range (bb_N s 0 0), ↑(bb_cm s 0 0 i) * (bb_lw s (bb_ct s 0 0 i) * bb_cyc s (bb_ct s 0 0 i)) ≤ ci_scale s ^ 8 * Real.exp (4 * cl_lap (ci_j s))
  have sc := (h.ci.inst s h.lt).2.2.2.1
  --> sc : 0 < ci_scale s
  refine (h.lap_le k hl hm q h1 t ht).trans (le_of_mul_le_mul_left (.trans (le_of_eq ?_) ((h.cyc_le k hl hm h3).trans h4)) (pow_pos sc 8))
  --> ⊢ ci_scale s ^ 8 * Z2 (fun x => (if tr_sp (ci_j s) (ci_ty s (↑x.fst) 0) = 1 then 1 / bb_tilt s 0 else bb_tilt s 1) * ci_w s ↑x.fst) (KS s) 2 2 = cyc (fun x => bb_lw s ↑x.fst) (UK s 0)
  obtain ⟨e, e1, e2⟩ := h.exists_equiv
  --> e : Tri s ≃ Eng.Sig s;  e1 : ∀ (x : Tri s), ty (tri x) = ↑(e x).fst
  --> e2 : ∀ (x y : Tri s), Eng.dKd (KS s) (e x) (e y) = triD x * triK (UK s) x y * triD y
  have u (p : Fin 3) := (h2 p p.2).resolve_left
  --> u : ∀ (p : Fin 3), ¬↑p = 0 → bb_n s ↑p = 1 ∧ bb_A s ↑p = 0
  have : Unique (U s (1 : Fin 3) × U s (2 : Fin 3)) := ⟨⟨(h.nonempty 1).some, (h.nonempty 2).some⟩,
    fun _ => Prod.ext (h.eq_triv (u 1 nofun) ..) (h.eq_triv (u 2 nofun) ..)⟩
  have y (x : Tri s) : ty (tri x) = x.1.1 := (if_pos k).symm.trans ((h.ty_spec _).2 0)
  have r {x : ℝ} (hx : 0 ≤ x) : √x ^ 4 = x ^ 2 := by rw [pow_mul _ 2 2, Real.sq_sqrt hx]
  refine .trans (b := Z2 (fun x : Eng.Sig s => (if tr_sp (ci_j s) (ci_ty s x.1 0) = 1 then 1 / bb_tilt s 0 else bb_tilt s 1) *
    cd_d s x.1 ^ 4) (1 * KS s · ·) 2 2) ?_ ?_
  --> ⊢ … = Z2 (fun x => (if tr_sp (ci_j s) (ci_ty s (↑x.fst) 0) = 1 then 1 / bb_tilt s 0 else bb_tilt s 1) * cd_d s ↑x.fst ^ 4) (fun x1 x2 => 1 * KS s x1 x2) 2 2
  · simp only [cd_d, mul_pow, r sc.le, r (Real.sqrt_nonneg _), Real.sq_sqrt (h.w_nonneg _), mul_left_comm _ (ci_scale s ^ 2), Z2_scale]
    --> ⊢ … = (ci_scale s ^ 2) ^ (2 * 2) * (1 ^ 2) ^ (2 * 2) * Z2 (fun s_1 => (if tr_sp (ci_j s) (ci_ty s (↑s_1.fst) 0) = 1 then 1 / bb_tilt s 0 else bb_tilt s 1) * ci_w s ↑s_1.fst) (KS s) 2 2
    ring
  --> ⊢ Z2 (fun x => … * cd_d s ↑x.fst ^ 4) (fun x1 x2 => 1 * KS s x1 x2) 2 2 = …
  simp only [Eng.dKd] at e2
  --> e2 : ∀ (x y : Tri s), cd_d s ↑(e x).fst * KS s (e x) (e y) * cd_d s ↑(e y).fst = triD x * triK (UK s) x y * triD y
  simp only [one_mul, Z2_two _ _ h.isKer_KS, cyc, ← e.sum_comp, e2]
  simp only [← e1, triD, y, triK, kron, h.UK_triv (u 1 nofun), h.UK_triv (u 2 nofun), Fintype.sum_prod_type (α₂ := _ × _),
    Fintype.sum_unique, sq (∑ _, _), mul_sum, sum_mul, bb_lw]
  iterate 4 refine sum_congr rfl fun _ _ => ?_
  --> x✝⁷ : U s ↑0;  x✝⁶ : x✝⁷ ∈ univ;  x✝⁵ : U s ↑0;  x✝⁴ : x✝⁵ ∈ univ;  x✝³ : U s ↑0;  x✝² : x✝³ ∈ univ
  --> x✝¹ : U s ↑0;  x✝ : x✝¹ ∈ univ  ⊢ (long)
  ring

end Ok
end
end Potts.B1
end

section -- Circ.Node
/-! The circuit applies `KS` (owner: helper4).
On the input `δ_τ`, each node is a product over the layers of `X`. Here `v` is the layer's type in `τ`, and
its colour `l` is the colour number `ρ l - 1` of the node. -/
namespace Potts.Circ
noncomputable section
open Finset Numerics
open Eng (Sig Starts opF Computes)

variable {s u n e a : ℕ}

def zeta (a : ℕ) (z ρ : ℕ → ℕ) : ℕ := ∏ i ∈ range a, if z i = 0 ∨ z i = ρ i then 1 else 0

theorem prod_test (a : ℕ) (P : ℕ → Prop) [DecidablePred P] :
    (∏ i ∈ range a, if P i then 1 else 0) = if ∀ i < a, P i then 1 else 0 := by
  simp only [prod_boole, mem_range]

theorem zeta_congr {z ρ z' ρ' : ℕ → ℕ} (h : ∀ i < a, z i = 0 ∨ z i = ρ i ↔ z' i = 0 ∨ z' i = ρ' i) :
    zeta a z ρ = zeta a z' ρ' := prod_congr rfl fun i hi => if_congr (h i (mem_range.1 hi)) rfl rfl

def X (s n u : ℕ) (y : ℕ → ℕ) (v : ℕ) (ρ : ℕ → ℕ) : ℝ :=
  if ci_lab s n u = 0 then if v = ci_ty s n u then zeta (ci_a s n u) (fun i => y (i + 1)) ρ else 0
  else ∑ m ∈ range (4 ^ tr_ar (ci_unit s u) v), ci_F (ci_lab s n u) v m *
    (zeta (tr_ar (ci_unit s u) v) (fun i => y (tr_dig m i)) ρ * ci_coef s u (ci_ty s n u) v m)

theorem dig_lt (m i : ℕ) : tr_dig m i < 4 := by rw [tr_dig_eq]; /-> ⊢ m / 4 ^ i % 4 < 4 -/ omega

theorem X_congr {v : ℕ} (hv : tr_ar (ci_unit s u) v ≤ 3) {y ρ y' ρ' : ℕ → ℕ}
    (h : ∀ i < 4, ∀ l, y i = 0 ∨ y i = ρ l ↔ y' i = 0 ∨ y' i = ρ' l) : X s n u y v ρ = X s n u y' v ρ' := by
  refine if_congr .rfl (ite_congr rfl (fun e => ?_) fun _ => rfl) (sum_congr rfl fun m _ => ?_)
  --> e : v = ci_ty s n u
  --> ⊢ ↑(zeta (ci_a s n u) (fun i => y (i + 1)) ρ) = ↑(zeta (ci_a s n u) (fun i => y' (i + 1)) ρ')
  · rw [zeta_congr fun i hi => h (i + 1) (by rw [ci_a, ← e] at hi; omega) i]
  --> m : ℕ;  x✝ : m ∈ range (4 ^ tr_ar (ci_unit s u) v)
  --> ⊢ ↑(ci_F (ci_lab s n u) v m) * (↑(zeta (tr_ar (ci_unit s u) v) (fun i => y (tr_dig m i)) ρ) * ci_coef s u (ci_ty s n u) v m) = ↑(ci_F (ci_lab s n u) v m) * (↑(zeta (tr_ar (ci_unit s u) v) (fun i => y' (tr_dig m i)) ρ') * ci_coef s u (ci_ty s n u) v m)
  · rw [zeta_congr fun i hi => h _ (dig_lt m i) i]

theorem moebius (s u t v : ℕ) {m : ℕ} (hm : m < 4 ^ tr_ar (ci_unit s u) v) :
    ∑ l ∈ range (4 ^ tr_ar (ci_unit s u) v), ci_zeta (tr_ar (ci_unit s u) v) l m * ci_coef s u t v l = ci_K s u t v m := by
  rw [← sum_subset (range_subset_range.2 hm), sum_range_succ, ci_coef, if_pos hm,
    show ci_zeta _ m m = 1 by simp [ci_zeta]]
  --> ⊢ ∑ x ∈ range m, ↑(ci_zeta (tr_ar (ci_unit s u) v) x m) * ci_coef s u t v x + ↑1 * (ci_K s u t v m - ∑ l ∈ range m, …) = ci_K s u t v m
  · simp
  --> ⊢ ∀ x ∈ range (4 ^ tr_ar (ci_unit s u) v), x ∉ range m.succ → ↑(ci_zeta (tr_ar (ci_unit s u) v) x m) * ci_coef s u t v x = 0
  intro l h1 h2
  --> l : ℕ;  h1 : l ∈ range (4 ^ tr_ar (ci_unit s u) v);  h2 : l ∉ range m.succ
  --> ⊢ ↑(ci_zeta (tr_ar (ci_unit s u) v) l m) * ci_coef s u t v l = 0
  rw [ci_zeta, prod_test, if_neg, Nat.cast_zero, zero_mul]
  --> ⊢ ¬∀ i < tr_ar (ci_unit s u) v, tr_dig l i = 0 ∨ tr_dig l i = tr_dig m i
  refine fun k => h2 (mem_range_succ_iff.2 ?_)
  --> k : ∀ i < tr_ar (ci_unit s u) v, tr_dig l i = 0 ∨ tr_dig l i = tr_dig m i  ⊢ l ≤ m
  rw [← num_self (mem_range.1 h1), ← num_self hm]
  --> ⊢ (num 4 (tr_ar (ci_unit s u) v) fun x => l / 4 ^ x % 4) ≤ num 4 (tr_ar (ci_unit s u) v) fun x => m / 4 ^ x % 4
  simp only [← tr_dig_eq]
  --> ⊢ (num 4 (tr_ar (ci_unit s u) v) fun x => tr_dig l x) ≤ num 4 (tr_ar (ci_unit s u) v) fun x => tr_dig m x
  exact sum_le_sum fun i hi => Nat.mul_le_mul_right _ (by have := k i (mem_range.1 hi); beta_reduce; /-> i : ℕ;  hi : i ∈ range (tr_ar (ci_unit s u) v);  this : tr_dig l i = 0 ∨ tr_dig l i = tr_dig m i  ⊢ tr_dig l i ≤ tr_dig m i -/ omega)

theorem swap_val {q : ℕ} (a b x : Fin q) : (Equiv.swap a b x).1 = if x.1 = a then b.1 else if x.1 = b then a.1 else x := by
  simp only [Equiv.swap_apply_def, Fin.val_inj, apply_ite Fin.val]

namespace Ok
variable (h : Ok s) (τ : Sig s) (π : Equiv.Perm (Fin (cd_q s)))

def rho (u l : ℕ) : Fin (cd_q s) := π⁻¹ ⟨_, h.lay_lt τ u l⟩

def Y (n : ℕ) : ℝ := ∏ u ∈ range 3, X s n u (ci_pos s n u) (ci_ty s τ.1 u) fun l => h.rho τ π u l + 1

/-- Colours outside a node of arity `r` look alike. -/
def cut (r u l : ℕ) : ℕ := min (h.rho τ π u l).1 r + 1

theorem rho_swap (a b : Fin (cd_q s)) (u l : ℕ) : h.rho τ (π * Equiv.swap a b) u l = Equiv.swap a b (h.rho τ π u l) := rfl

theorem term (hn : n < cd_nN s) {i : ℕ} (hi : i < cd_nt s n) (he : cd_t0 s n + i = e) (hu : u < 3)
    (H : ci_term s n u e = 1) : opF (cd_op s e) (cd_r s n) (h.Y τ · (cd_src s e)) π =
      ∏ w ∈ range 3, X s (cd_src s e) w (ci_eff s e w) (ci_ty s τ.1 w) (h.cut τ π (cd_r s n) w) := by
  obtain ⟨h1, h2⟩ := he ▸ h.cd.term s h.lt n hn i hi
  --> h1 : cd_src s e < n;  h2 : cd_r s (cd_src s e) = yg_ar (cd_op s e) (cd_r s n)
  replace h1 := h1.trans hn
  --> h1 : cd_src s e < cd_nN s
  have r1 := h.r_lt h1
  --> r1 : cd_r s (cd_src s e) < 20
  have hq := (h.cd.size s h.lt).1
  --> hq : 29 ≤ cd_q s
  have hp (w) (hw : w < 3) := (h.ci.pos s h.lt _ h1 w hw).2
  --> hp : ∀ w < 3, ∀ i < 4, ci_pos s (cd_src s e) w i ≤ cd_r s (cd_src s e)
  obtain ⟨H1, H2, -⟩ := Nat.one_ne_zero.ite_eq_left_iff.1 H
  --> H1 : ∀ v < 3, v = u ∨ ci_lab s (cd_src s e) v = ci_lab s n v ∧ ci_ty s (cd_src s e) v = ci_ty s n v ∧ ∀ i < 4, ci_eff s e v i = ci_pos s n v i ∧ ci_pos s n v i ≤ cd_r s n
  --> H2 : cd_op s e ≠ 2 ∨ ci_lab s (cd_src s e) u = 0 ∧ (∑ i ∈ range (ci_a s (cd_src s e) u), if ci_pos s (cd_src s e) u (i + 1) = cd_r s n + 1 then 1 else 0) = 1
  clear H hn hi he h1
  unfold yg_ar at h2
  --> h2 : cd_r s (cd_src s e) = if cd_op s e = 2 then cd_r s n + 1 else if cd_op s e = 1 then if cd_r s n = 0 then 99 else cd_r s n - 1 else if cd_op s e < cd_r s n + 2 then cd_r s n else 99
  unfold opF ci_eff ci_sw
  by_cases o2 : cd_op s e = 2
  --> o2 : cd_op s e = 2  ⊢ (long)
  · obtain ⟨f0, H2⟩ := H2.neg_resolve_left o2
    --> f0 : ci_lab s (cd_src s e) u = 0
    --> H2 : (∑ i ∈ range (ci_a s (cd_src s e) u), if ci_pos s (cd_src s e) u (i + 1) = cd_r s n + 1 then 1 else 0) = 1
    --> ⊢ (long)
    rw [if_pos o2] at h2
    --> h2 : cd_r s (cd_src s e) = cd_r s n + 1  ⊢ (long)
    simp only [ci_eff, ci_sw, o2, Nat.reduceLT, if_true, if_false, h2] at H1 hp ⊢
    --> H1 : ∀ v < 3, v = u ∨ … ∧ … ∧ ∀ i < 4, ci_pos s (cd_src s e) v i = ci_pos s n v i ∧ ci_pos s n v i ≤ cd_r s n
    --> hp : ∀ w < 3, ∀ i < 4, ci_pos s (cd_src s e) w i ≤ cd_r s n + 1
    --> ⊢ (∑ x, if h_1 : cd_r s n ≤ ↑x then h.Y τ (π * Equiv.swap ⟨cd_r s n, ⋯⟩ x) (cd_src s e) else 0) = ∏ x ∈ range 3, X s (cd_src s e) x (fun i => ci_pos s (cd_src s e) x i) (ci_ty s (↑τ.fst) x) (h.cut τ π (cd_r s n) x)
    rw [← card_filter, card_eq_one] at H2
    --> H2 : ∃ a, {i ∈ range (ci_a s (cd_src s e) u) | ci_pos s (cd_src s e) u (i + 1) = cd_r s n + 1} = {a}
    obtain ⟨l, hl⟩ := H2
    --> H2 : cd_op s e ≠ 2 ∨ ci_lab s (cd_src s e) u = 0 ∧ (∑ i ∈ range (ci_a s (cd_src s e) u), if … then 1 else 0) = 1
    --> l : ℕ
    --> hl : {i ∈ range (ci_a s (cd_src s e) u) | ci_pos s (cd_src s e) u (i + 1) = cd_r s n + 1} = {l}
    simp only [eq_singleton_iff_unique_mem, mem_filter, mem_range, and_imp] at hl
    --> hl : (l < ci_a s (cd_src s e) u ∧ ci_pos s (cd_src s e) u (l + 1) = cd_r s n + 1) ∧ ∀ x < ci_a s (cd_src s e) u, ci_pos s (cd_src s e) u (x + 1) = cd_r s n + 1 → x = l
    obtain ⟨⟨l1, l2⟩, l3⟩ := hl
    --> l3 : ∀ x < ci_a s (cd_src s e) u, ci_pos s (cd_src s e) u (x + 1) = cd_r s n + 1 → x = l
    --> l1 : l < ci_a s (cd_src s e) u;  l2 : ci_pos s (cd_src s e) u (l + 1) = cd_r s n + 1
    refine (sum_congr rfl fun c _ => ?_).trans (Fintype.sum_ite_eq (h.rho τ π u l) fun _ => _)
    --> c : Fin (cd_q s);  x✝ : c ∈ univ
    --> ⊢ (if h_1 : cd_r s n ≤ ↑c then h.Y τ (π * Equiv.swap ⟨cd_r s n, ⋯⟩ c) (cd_src s e) else 0) = if h.rho τ π u l = c then … else 0
    simp only [Y, ← mul_prod_erase _ _ (mem_range.2 hu), rho_swap, swap_val]
    have z (ρ : ℕ → ℕ) (k : ρ l ≠ cd_r s n + 1) : X s (cd_src s e) u (ci_pos s (cd_src s e) u) (ci_ty s τ.1 u) ρ = 0 := by
      rw [X, if_pos f0, zeta, prod_eq_zero (mem_range.2 l1) (if_neg (by omega))]
      --> ⊢ (if ci_ty s (↑τ.fst) u = ci_ty s (cd_src s e) u then ↑0 else 0) = 0
      simp
    split_ifs with c1 c2 c2
    --> c1 : cd_r s n ≤ ↑c;  c2 : h.rho τ π u l = c  ⊢ (long)
    · congr 1
      --> ⊢ (X s (cd_src s e) u (ci_pos s (cd_src s e) u) (ci_ty s (↑τ.fst) u) fun l => (if ↑(h.rho τ π u l) = cd_r s n then ↑c else if ↑(h.rho τ π u l) = ↑c then cd_r s n else ↑(h.rho τ π u l)) + 1) = X s (cd_src s e) u (fun i => ci_pos s (cd_src s e) u i) (ci_ty s (↑τ.fst) u) (h.cut τ π (cd_r s n) u)
      · simp only [X, if_pos f0]
        --> ⊢ (if ci_ty s (↑τ.fst) u = ci_ty s (cd_src s e) u then ↑(zeta (ci_a s (cd_src s e) u) (fun i => ci_pos s (cd_src s e) u (i + 1)) …) else 0) = if ci_ty s (↑τ.fst) u = ci_ty s (cd_src s e) u then ↑(zeta (ci_a s (cd_src s e) u) (fun i => ci_pos s (cd_src s e) u (i + 1)) (h.cut τ π (cd_r s n) u)) else 0
        refine ite_congr rfl (fun k => congrArg _ (zeta_congr fun i hi => ?_)) fun _ => rfl
        --> k : ci_ty s (↑τ.fst) u = ci_ty s (cd_src s e) u;  hi : i < ci_a s (cd_src s e) u
        --> ⊢ ci_pos s (cd_src s e) u (i + 1) = 0 ∨ ci_pos s (cd_src s e) u (i + 1) = (if ↑(h.rho τ π u i) = cd_r s n then ↑c else if ↑(h.rho τ π u i) = ↑c then cd_r s n else ↑(h.rho τ π u i)) + 1 ↔ ci_pos s (cd_src s e) u (i + 1) = 0 ∨ ci_pos s (cd_src s e) u (i + 1) = h.cut τ π (cd_r s n) u i
        have := hp u hu (i + 1) (by have := h.a_le τ hu; rw [ci_a, k, ← ci_a] at this; /-> this : ci_a s (cd_src s e) u ≤ 3  ⊢ i + 1 < 4 -/ omega)
        --> this : ci_pos s (cd_src s e) u (i + 1) ≤ cd_r s n + 1
        have := fun k => congrArg (fun i => (h.rho τ π u i).1) (l3 i hi k)
        --> this : ci_pos s (cd_src s e) u (i + 1) = cd_r s n + 1 → ↑(h.rho τ π u i) = ↑(h.rho τ π u l)
        simp only [cut, c2] at this ⊢
        --> this : ci_pos s (cd_src s e) u (i + 1) = cd_r s n + 1 → ↑(h.rho τ π u i) = ↑c
        --> ⊢ … ↔ ci_pos s (cd_src s e) u (i + 1) = 0 ∨ ci_pos s (cd_src s e) u (i + 1) = min (↑(h.rho τ π u i)) (cd_r s n) + 1
        split_ifs <;> omega
      --> ⊢ (∏ x ∈ (range 3).erase u, X s (cd_src s e) x (ci_pos s (cd_src s e) x) (ci_ty s (↑τ.fst) x) fun l => (if ↑(h.rho τ π x l) = cd_r s n then ↑c else if ↑(h.rho τ π x l) = ↑c then cd_r s n else ↑(h.rho τ π x l)) + 1) = ∏ x ∈ (range 3).erase u, …
      · refine prod_congr rfl fun w hw => ?_
        --> w : ℕ;  hw : w ∈ (range 3).erase u
        --> ⊢ (X s (cd_src s e) w (ci_pos s (cd_src s e) w) (ci_ty s (↑τ.fst) w) fun l => (if ↑(h.rho τ π w l) = cd_r s n then ↑c else if ↑(h.rho τ π w l) = ↑c then cd_r s n else ↑(h.rho τ π w l)) + 1) = X s (cd_src s e) w (fun i => ci_pos s (cd_src s e) w i) (ci_ty s (↑τ.fst) w) (h.cut τ π (cd_r s n) w)
        rw [mem_erase, mem_range] at hw
        --> hw : w ≠ u ∧ w < 3
        refine X_congr (h.a_le τ hw.2) fun i hi l => ?_
        --> l3 : ∀ x < ci_a s (cd_src s e) u, ci_pos s (cd_src s e) u (x + 1) = cd_r s n + 1 → x = l✝
        --> l1 : l✝ < ci_a s (cd_src s e) u;  l2 : ci_pos s (cd_src s e) u (l✝ + 1) = cd_r s n + 1
        --> z : ∀ (ρ : ℕ → ℕ), ρ l✝ ≠ cd_r s n + 1 → X s (cd_src s e) u (ci_pos s (cd_src s e) u) (ci_ty s (↑τ.fst) u) ρ = 0
        --> c2 : h.rho τ π u l✝ = c;  hi : i < 4
        --> ⊢ ci_pos s (cd_src s e) w i = 0 ∨ ci_pos s (cd_src s e) w i = … ↔ ci_pos s (cd_src s e) w i = 0 ∨ ci_pos s (cd_src s e) w i = h.cut τ π (cd_r s n) w l
        have := ((H1 w hw.2).resolve_left hw.1).2.2 i hi
        --> this : ci_pos s (cd_src s e) w i = ci_pos s n w i ∧ ci_pos s n w i ≤ cd_r s n
        unfold cut
        --> ⊢ … ↔ ci_pos s (cd_src s e) w i = 0 ∨ ci_pos s (cd_src s e) w i = min (↑(h.rho τ π w l)) (cd_r s n) + 1
        split_ifs <;> omega
    --> c1 : cd_r s n ≤ ↑c;  c2 : ¬h.rho τ π u l = c
    --> ⊢ ((X s (cd_src s e) u (ci_pos s (cd_src s e) u) (ci_ty s (↑τ.fst) u) fun l => (if ↑(h.rho τ π u l) = cd_r s n then ↑c else if ↑(h.rho τ π u l) = ↑c then cd_r s n else ↑(h.rho τ π u l)) + 1) * ∏ x ∈ (range 3).erase u, X s (cd_src s e) x (ci_pos s (cd_src s e) x) (ci_ty s (↑τ.fst) x) fun l => (if ↑(h.rho τ π x l) = cd_r s n then ↑c else if ↑(h.rho τ π x l) = ↑c then cd_r s n else ↑(h.rho τ π x l)) + 1) = 0
    · rw [z, zero_mul]
      --> ⊢ … ≠ cd_r s n + 1
      split_ifs <;> omega
    --> c1 : ¬cd_r s n ≤ ↑c;  c2 : h.rho τ π u l = c
    --> ⊢ 0 = X s (cd_src s e) u (fun i => ci_pos s (cd_src s e) u i) (ci_ty s (↑τ.fst) u) (h.cut τ π (cd_r s n) u) * ∏ x ∈ (range 3).erase u, …
    · rw [z, zero_mul]
      --> ⊢ h.cut τ π (cd_r s n) u l ≠ cd_r s n + 1
      unfold cut; /-> ⊢ min (↑(h.rho τ π u l)) (cd_r s n) + 1 ≠ cd_r s n + 1 -/ omega
    --> c1 : ¬cd_r s n ≤ ↑c;  c2 : ¬h.rho τ π u l = c  ⊢ 0 = 0
    · rfl
  --> o2 : ¬cd_op s e = 2  ⊢ (long)
  replace h2 : cd_r s (cd_src s e) ≤ cd_r s n ∧ cd_op s e < cd_r s n + 2 ∧ cd_r s n < 21 := by
    clear H2; split_ifs at h2 <;> omega
  clear H2
  by_cases o1 : cd_op s e < 2
  --> o1 : cd_op s e < 2  ⊢ (long)
  · simp only [if_pos o1, if_pos (Nat.lt_succ_of_lt o1)]
    --> ⊢ h.Y τ π (cd_src s e) = ∏ x ∈ range 3, X s (cd_src s e) x (fun i => ci_pos s (cd_src s e) x i) (ci_ty s (↑τ.fst) x) (h.cut τ π (cd_r s n) x)
    refine prod_congr rfl fun w hw => X_congr (h.a_le τ (mem_range.1 hw)) fun i hi l => ?_
    --> w : ℕ;  hw : w ∈ range 3;  hi : i < 4;  l : ℕ
    --> ⊢ ci_pos s (cd_src s e) w i = 0 ∨ ci_pos s (cd_src s e) w i = ↑(h.rho τ π w l) + 1 ↔ ci_pos s (cd_src s e) w i = 0 ∨ ci_pos s (cd_src s e) w i = h.cut τ π (cd_r s n) w l
    have := hp w (mem_range.1 hw) i hi
    --> this : ci_pos s (cd_src s e) w i ≤ cd_r s (cd_src s e)
    unfold cut; /-> ⊢ … ↔ ci_pos s (cd_src s e) w i = 0 ∨ ci_pos s (cd_src s e) w i = min (↑(h.rho τ π w l)) (cd_r s n) + 1 -/ omega
  --> o1 : ¬cd_op s e < 2  ⊢ (long)
  · obtain ⟨k, o⟩ : ∃ k, cd_op s e = k + 3 := ⟨cd_op s e - 3, by omega⟩
    simp only [if_neg o1, if_neg o2, if_neg (show ¬cd_op s e < 3 by omega)]
    --> ⊢ h.Y τ (π * Young.sw (cd_q s) (cd_op s e - 3)) (cd_src s e) = ∏ x ∈ range 3, X s (cd_src s e) x (fun i => if ci_pos s (cd_src s e) x i = cd_op s e - 2 then cd_op s e - 1 else if ci_pos s (cd_src s e) x i = cd_op s e - 1 then cd_op s e - 2 else ci_pos s (cd_src s e) x i) (ci_ty s (↑τ.fst) x) (h.cut τ π (cd_r s n) x)
    simp only [o, Nat.succ_sub_succ_eq_sub, Nat.sub_zero]
    --> ⊢ h.Y τ (π * Young.sw (cd_q s) k) (cd_src s e) = ∏ x ∈ range 3, X s (cd_src s e) x (fun i => if ci_pos s (cd_src s e) x i = k + 1 then k + 2 else if ci_pos s (cd_src s e) x i = k + 2 then k + 1 else ci_pos s (cd_src s e) x i) (ci_ty s (↑τ.fst) x) (h.cut τ π (cd_r s n) x)
    rw [Young.sw, dif_pos (by omega)]
    --> ⊢ h.Y τ (π * Equiv.swap ⟨k, ⋯⟩ ⟨k + 1, ⋯⟩) (cd_src s e) = …
    refine prod_congr rfl fun w hw => X_congr (h.a_le τ (mem_range.1 hw)) fun i hi l => ?_
    --> w : ℕ;  hw : w ∈ range 3;  hi : i < 4;  l : ℕ
    --> ⊢ ci_pos s (cd_src s e) w i = 0 ∨ ci_pos s (cd_src s e) w i = ↑(h.rho τ (π * Equiv.swap ⟨k, ⋯⟩ ⟨k + 1, ⋯⟩) w l) + 1 ↔ (if ci_pos s (cd_src s e) w i = k + 1 then k + 2 else if ci_pos s (cd_src s e) w i = k + 2 then k + 1 else ci_pos s (cd_src s e) w i) = 0 ∨ (if ci_pos s (cd_src s e) w i = k + 1 then k + 2 else if ci_pos s (cd_src s e) w i = k + 2 then k + 1 else ci_pos s (cd_src s e) w i) = h.cut τ π (cd_r s n) w l
    have p1 := (hp w (mem_range.1 hw) i hi).trans h2.1
    --> p1 : ci_pos s (cd_src s e) w i ≤ cd_r s n
    have p2 : k + 1 < cd_r s n := by omega
    simp only [rho_swap, swap_val, cut]
    --> ⊢ ci_pos s (cd_src s e) w i = 0 ∨ ci_pos s (cd_src s e) w i = (if ↑(h.rho τ π w l) = k then k + 1 else if ↑(h.rho τ π w l) = k + 1 then k else ↑(h.rho τ π w l)) + 1 ↔ … ∨ … = min (↑(h.rho τ π w l)) (cd_r s n) + 1
    generalize (h.rho τ π w l).1 = x, ci_pos s (cd_src s e) w i = y at p1
    --> x y : ℕ;  p1 : y ≤ cd_r s n
    --> ⊢ y = 0 ∨ y = (if x = k then k + 1 else if x = k + 1 then k else x) + 1 ↔ (if y = k + 1 then k + 2 else if y = k + 2 then k + 1 else y) = 0 ∨ (if y = k + 1 then k + 2 else if y = k + 2 then k + 1 else y) = min x (cd_r s n) + 1
    clear * - p1 p2
    grind

theorem gather (hu : u < 3) (f0 : ci_lab s n u = 0) (H : ∀ i < cd_nt s n, ci_term s n u (cd_t0 s n + i) = 1)
    (G : ci_gather s n u (ci_a s n u) (cd_r s n) = 1) :
    X s n u (ci_pos s n u) (ci_ty s τ.1 u) (h.cut τ π (cd_r s n) u) = ∑ i ∈ range (cd_nt s n), cd_coef s (cd_t0 s n + i) *
      X s (cd_src s (cd_t0 s n + i)) u (ci_eff s (cd_t0 s n + i) u) (ci_ty s τ.1 u) (h.cut τ π (cd_r s n) u) := by
  have e (i) (hi : i ∈ range (cd_nt s n)) {y v ρ} : cd_coef s (cd_t0 s n + i) * X s (cd_src s (cd_t0 s n + i)) u y v ρ =
      X s n u y v ρ := by
    obtain ⟨-, -, H1, H2⟩ := Nat.one_ne_zero.ite_eq_left_iff.1 (H i (mem_range.1 hi))
    --> H1 : ci_lab s n u ≠ 0 ∨ ci_lab s (cd_src s (cd_t0 s n + i)) u = 0
    --> H2 : if ci_lab s n u ≠ 0 ∧ ci_lab s (cd_src s (cd_t0 s n + i)) u = 0 then ci_cid 0 s (cd_t0 s n + i) = u ∧ u ≠ 3 ∧ ci_cid 1 s (cd_t0 s n + i) = ci_ty s n u ∧ ci_cid 2 s (cd_t0 s n + i) = ci_ty s (cd_src s (cd_t0 s n + i)) u ∧ ci_cid 3 s (cd_t0 s n + i) < 4 ^ ci_a s (cd_src s (cd_t0 s n + i)) u else ci_cid 0 s (cd_t0 s n + i) = 3 ∧ ci_ty s (cd_src s (cd_t0 s n + i)) u = ci_ty s n u
    rw [if_neg (·.1 f0)] at H2
    --> H2 : ci_cid 0 s (cd_t0 s n + i) = 3 ∧ ci_ty s (cd_src s (cd_t0 s n + i)) u = ci_ty s n u
    simp only [X, cd_coef, H1.neg_resolve_left f0, f0, H2, ci_a, if_true, one_mul]
  rw [sum_congr rfl fun i hi => e i hi]
  --> ⊢ … = ∑ i ∈ range (cd_nt s n), X s n u (ci_eff s (cd_t0 s n + i) u) (ci_ty s (↑τ.fst) u) (h.cut τ π (cd_r s n) u)
  by_cases k : ci_ty s τ.1 u = ci_ty s n u <;> simp only [X, f0, k, if_true, if_false, sum_const_zero]
  --> k : ci_ty s (↑τ.fst) u = ci_ty s n u
  --> ⊢ ↑(zeta (ci_a s n u) (fun i => ci_pos s n u (i + 1)) (h.cut τ π (cd_r s n) u)) = ∑ i ∈ range (cd_nt s n), ↑(zeta (ci_a s n u) (fun i_1 => ci_eff s (cd_t0 s n + i) u (i_1 + 1)) (h.cut τ π (cd_r s n) u))
  have ea : ci_a s n u = ci_a s τ.1 u := congrArg _ k.symm
  let x (l : ℕ) := min (h.rho τ π u l).1 (cd_r s n)
  have lt (l) : x l < cd_r s n + 1 := Nat.lt_succ_of_le (min_le_right ..)
  have sel (i) (hi : i < ci_a s n u) : ci_sel (x 0) (x 1) (x 2) i = h.cut τ π (cd_r s n) u i := by
    replace hi := hi.trans_le (ea ▸ h.a_le τ hu)
    --> hi : i < 3
    interval_cases i <;> rfl
  have z (y) : zeta (ci_a s n u) y (h.cut τ π (cd_r s n) u) = zeta (ci_a s n u) y (ci_sel (x 0) (x 1) (x 2)) :=
    zeta_congr fun i hi => by rw [sel i hi]
  simp only [z, ← Nat.cast_sum]
  --> ⊢ ↑(zeta (ci_a s n u) (fun i => ci_pos s n u (i + 1)) (ci_sel (x 0) (x 1) (x 2))) = ↑(∑ x_1 ∈ range (cd_nt s n), zeta (ci_a s n u) (fun i => ci_eff s (cd_t0 s n + x_1) u (i + 1)) (ci_sel (x 0) (x 1) (x 2)))
  refine congrArg _ ((Nat.one_ne_zero.ite_eq_left_iff.1 G _ (lt 0) _ (lt 1) _ (lt 2)).neg_resolve_left
    (prod_eq_one fun i hi => prod_eq_one fun l hl => if_pos ?_)).symm
  --> i : ℕ;  hi : i ∈ range (ci_a s n u);  l : ℕ;  hl : l ∈ range i
  --> ⊢ ci_sel (x 0) (x 1) (x 2) i ≠ ci_sel (x 0) (x 1) (x 2) l ∨ ci_sel (x 0) (x 1) (x 2) i = cd_r s n + 1
  rw [mem_range] at hi hl
  --> hi : i < ci_a s n u;  hl : l < i
  rw [sel i hi, sel l (hl.trans hi), cut, cut]
  --> ⊢ min (↑(h.rho τ π u i)) (cd_r s n) + 1 ≠ min (↑(h.rho τ π u l)) (cd_r s n) + 1 ∨ min (↑(h.rho τ π u i)) (cd_r s n) + 1 = cd_r s n + 1
  rw [ea] at hi
  --> hi : i < ci_a s (↑τ.fst) u
  have : h.rho τ π u i ≠ h.rho τ π u l := fun e => hl.ne' <| congrArg Fin.val <|
    (h.part τ u hu).2.injective (a₁ := ⟨i, hi⟩) (a₂ := ⟨l, hl.trans hi⟩) (Fin.ext (Fin.mk.inj (π⁻¹.injective e)))
  omega

theorem mix {v : ℕ} (hv : v < tr_n (ci_unit s u)) (ρ : ℕ → ℕ) (f0 : ci_lab s n u ≠ 0)
    (H : ∀ i < cd_nt s n, ci_term s n u (cd_t0 s n + i) = 1) (G : ci_mix s n u = 1) :
    X s n u (ci_pos s n u) v ρ = ∑ i ∈ range (cd_nt s n), cd_coef s (cd_t0 s n + i) *
      X s (cd_src s (cd_t0 s n + i)) u (ci_eff s (cd_t0 s n + i) u) v ρ := by
  replace G (m) (hm : m ∈ range _) := Nat.one_ne_zero.ite_eq_left_iff.1 G v hv m (mem_range.1 hm)
  --> G : ∀ m ∈ range (4 ^ tr_ar (ci_unit s u) v), ∑ e ∈ range (cd_nt s n), ci_mult s (cd_t0 s n + e) u v m = ci_F (ci_lab s n u) v m ∧ ∀ e < cd_nt s n, ci_mult s (cd_t0 s n + e) u v m = 0 ∨ ∀ i < tr_ar (ci_unit s u) v, ci_eff s (cd_t0 s n + e) u (if ci_lab s (cd_src s (cd_t0 s n + e)) u = 0 then i + 1 else tr_dig m i) = ci_pos s n u (tr_dig m i)
  rw [X, if_neg f0, sum_congr rfl fun m hm => by rw [← (G m hm).1, Nat.cast_sum, sum_mul], sum_comm]
  --> ⊢ ∑ y ∈ range (cd_nt s n), ∑ x ∈ range (4 ^ tr_ar (ci_unit s u) v), ↑(ci_mult s (cd_t0 s n + y) u v x) * (↑(zeta (tr_ar (ci_unit s u) v) (fun i => ci_pos s n u (tr_dig x i)) ρ) * ci_coef s u (ci_ty s n u) v x) = …
  refine sum_congr rfl fun i hi => ?_
  --> i : ℕ;  hi : i ∈ range (cd_nt s n)
  --> ⊢ ∑ x ∈ range (4 ^ tr_ar (ci_unit s u) v), ↑(ci_mult s (cd_t0 s n + i) u v x) * … = …
  replace H := (Nat.one_ne_zero.ite_eq_left_iff.1 (H i (mem_range.1 hi))).2.2.2
  --> H : if ci_lab s n u ≠ 0 ∧ ci_lab s (cd_src s (cd_t0 s n + i)) u = 0 then ci_cid 0 s (cd_t0 s n + i) = u ∧ u ≠ 3 ∧ ci_cid 1 s (cd_t0 s n + i) = ci_ty s n u ∧ ci_cid 2 s (cd_t0 s n + i) = ci_ty s (cd_src s (cd_t0 s n + i)) u ∧ ci_cid 3 s (cd_t0 s n + i) < 4 ^ ci_a s (cd_src s (cd_t0 s n + i)) u else ci_cid 0 s (cd_t0 s n + i) = 3 ∧ ci_ty s (cd_src s (cd_t0 s n + i)) u = ci_ty s n u
  replace G := fun m hm => (G m hm).2 i (mem_range.1 hi)
  --> G : ∀ m ∈ range (4 ^ tr_ar (ci_unit s u) v), ci_mult s (cd_t0 s n + i) u v m = 0 ∨ ∀ i_1 < tr_ar (ci_unit s u) v, ci_eff s (cd_t0 s n + i) u (if ci_lab s (cd_src s (cd_t0 s n + i)) u = 0 then i_1 + 1 else tr_dig m i_1) = ci_pos s n u (tr_dig m i_1)
  generalize cd_t0 s n + i = e at *
  --> e : ℕ
  --> H : if ci_lab s n u ≠ 0 ∧ ci_lab s (cd_src s e) u = 0 then ci_cid 0 s e = u ∧ u ≠ 3 ∧ ci_cid 1 s e = ci_ty s n u ∧ ci_cid 2 s e = ci_ty s (cd_src s e) u ∧ ci_cid 3 s e < 4 ^ ci_a s (cd_src s e) u else ci_cid 0 s e = 3 ∧ ci_ty s (cd_src s e) u = ci_ty s n u
  --> G : ∀ m ∈ range (4 ^ tr_ar (ci_unit s u) v), ci_mult s e u v m = 0 ∨ ∀ i < tr_ar (ci_unit s u) v, ci_eff s e u (if ci_lab s (cd_src s e) u = 0 then i + 1 else tr_dig m i) = ci_pos s n u (tr_dig m i)
  --> ⊢ ∑ x ∈ range (4 ^ tr_ar (ci_unit s u) v), ↑(ci_mult s e u v x) * … = cd_coef s e * X s (cd_src s e) u (ci_eff s e u) v ρ
  trans ∑ m ∈ range (4 ^ tr_ar (ci_unit s u) v), ci_mult s e u v m * (zeta (tr_ar (ci_unit s u) v)
    (fun i => ci_eff s e u (if ci_lab s (cd_src s e) u = 0 then i + 1 else tr_dig m i)) ρ * ci_coef s u (ci_ty s n u) v m)
  --> ⊢ … = ∑ m ∈ range (4 ^ tr_ar (ci_unit s u) v), ↑(ci_mult s e u v m) * (↑(zeta (tr_ar (ci_unit s u) v) (fun i => ci_eff s e u (if ci_lab s (cd_src s e) u = 0 then i + 1 else tr_dig m i)) ρ) * ci_coef s u (ci_ty s n u) v m)
  · refine sum_congr rfl fun m hm => ?_
    --> m : ℕ;  hm : m ∈ range (4 ^ tr_ar (ci_unit s u) v)
    --> ⊢ ↑(ci_mult s e u v m) * (↑(zeta (tr_ar (ci_unit s u) v) (fun i => ci_pos s n u (tr_dig m i)) ρ) * ci_coef s u (ci_ty s n u) v m) = …
    rcases G m hm with k | k
    --> k : ci_mult s e u v m = 0
    · simp only [k, Nat.cast_zero, zero_mul]
    --> k : ∀ i < tr_ar (ci_unit s u) v, ci_eff s e u (if ci_lab s (cd_src s e) u = 0 then i + 1 else tr_dig m i) = ci_pos s n u (tr_dig m i)
    · congr 3
      --> ⊢ zeta (tr_ar (ci_unit s u) v) … ρ = zeta (tr_ar (ci_unit s u) v) … ρ
      exact zeta_congr fun i hi => by rw [k i hi]
  --> ⊢ ∑ m ∈ range (4 ^ tr_ar (ci_unit s u) v), ↑(ci_mult s e u v m) * (↑(zeta (tr_ar (ci_unit s u) v) (fun i => ci_eff s e u (if ci_lab s (cd_src s e) u = 0 then i + 1 else tr_dig m i)) ρ) * ci_coef s u (ci_ty s n u) v m) = …
  by_cases f : ci_lab s (cd_src s e) u = 0
  --> f : ci_lab s (cd_src s e) u = 0
  · rw [if_pos ⟨f0, f⟩] at H
    --> H : ci_cid 0 s e = u ∧ u ≠ 3 ∧ ci_cid 1 s e = ci_ty s n u ∧ ci_cid 2 s e = ci_ty s (cd_src s e) u ∧ ci_cid 3 s e < 4 ^ ci_a s (cd_src s e) u
    by_cases k : v = ci_ty s (cd_src s e) u
    --> k : v = ci_ty s (cd_src s e) u
    · simp [X, cd_coef, ci_mult, f, k, H.1, H.2.1, H.2.2.1, H.2.2.2.1, show _ < 4 ^ tr_ar _ _ from H.2.2.2.2, ci_a, mul_comm]
    --> k : ¬v = ci_ty s (cd_src s e) u
    · simp [X, ci_mult, f, k]
  --> f : ¬ci_lab s (cd_src s e) u = 0
  · rw [if_neg (f ·.2)] at H
    --> H : ci_cid 0 s e = 3 ∧ ci_ty s (cd_src s e) u = ci_ty s n u
    simp only [X, cd_coef, ci_mult, f, H, if_true, if_false, one_mul]

theorem node (h1 : cd_nT s ≤ n) (hn : n < cd_nN s) : h.Y τ π n = ∑ i ∈ range (cd_nt s n),
    cd_coef s (cd_t0 s n + i) * opF (cd_op s (cd_t0 s n + i)) (cd_r s n) (h.Y τ · (cd_src s (cd_t0 s n + i))) π := by
  have H := (h.ci.node s h.lt n hn).resolve_left h1.not_gt
  --> H : ci_node s n (ci_act s n) = 1
  generalize ci_act s n = u at H
  --> u : ℕ;  H : ci_node s n u = 1
  rcases Nat.one_ne_zero.ite_eq_left_iff.1 H with ⟨hu, H, G⟩ | ⟨e, k, f0, f2, c0, c2, c⟩
  --> hu : u < 3;  H : ∀ e < cd_nt s n, ci_term s n u (cd_t0 s n + e) = 1
  --> G : (if ci_lab s n u = 0 then ci_gather s n u (ci_a s n u) (cd_r s n) else ci_mix s n u) = 1
  · trans ∏ w ∈ range 3, X s n w (ci_pos s n w) (ci_ty s τ.1 w) (h.cut τ π (cd_r s n) w)
    --> ⊢ h.Y τ π n = ∏ w ∈ range 3, X s n w (ci_pos s n w) (ci_ty s (↑τ.fst) w) (h.cut τ π (cd_r s n) w)
    · refine prod_congr rfl fun w hw => X_congr (h.a_le τ (mem_range.1 hw)) fun i hi l => ?_
      --> w : ℕ;  hw : w ∈ range 3;  i : ℕ;  hi : i < 4;  l : ℕ
      --> ⊢ ci_pos s n w i = 0 ∨ ci_pos s n w i = ↑(h.rho τ π w l) + 1 ↔ ci_pos s n w i = 0 ∨ ci_pos s n w i = h.cut τ π (cd_r s n) w l
      have := (h.ci.pos s h.lt n hn w (mem_range.1 hw)).2 i hi
      --> this : ci_pos s n w i ≤ cd_r s n
      unfold cut; /-> ⊢ … ↔ ci_pos s n w i = 0 ∨ ci_pos s n w i = min (↑(h.rho τ π w l)) (cd_r s n) + 1 -/ omega
    --> ⊢ ∏ w ∈ range 3, X s n w (ci_pos s n w) (ci_ty s (↑τ.fst) w) (h.cut τ π (cd_r s n) w) = …
    rw [← mul_prod_erase _ _ (mem_range.2 hu), (em (ci_lab s n u = 0)).elim
      (fun f => h.gather τ π hu f H ((if_pos f).symm.trans G))
      fun f => mix (h.ty_lt τ hu) _ f H ((if_neg f).symm.trans G), sum_mul]
    --> ⊢ ∑ i ∈ range (cd_nt s n), cd_coef s (cd_t0 s n + i) * X s (cd_src s (cd_t0 s n + i)) u (ci_eff s (cd_t0 s n + i) u) (ci_ty s (↑τ.fst) u) (h.cut τ π (cd_r s n) u) * ∏ x ∈ (range 3).erase u, X s n x (ci_pos s n x) (ci_ty s (↑τ.fst) x) (h.cut τ π (cd_r s n) x) = …
    refine sum_congr rfl fun i hi => ?_
    --> i : ℕ;  hi : i ∈ range (cd_nt s n)
    --> ⊢ cd_coef s (cd_t0 s n + i) * X s (cd_src s (cd_t0 s n + i)) u (ci_eff s (cd_t0 s n + i) u) (ci_ty s (↑τ.fst) u) (h.cut τ π (cd_r s n) u) * ∏ x ∈ (range 3).erase u, X s n x (ci_pos s n x) (ci_ty s (↑τ.fst) x) (h.cut τ π (cd_r s n) x) = cd_coef s (cd_t0 s n + i) * opF (cd_op s (cd_t0 s n + i)) (cd_r s n) (fun x => h.Y τ x (cd_src s (cd_t0 s n + i))) π
    rw [mem_range] at hi
    --> hi : i < cd_nt s n
    rw [h.term τ π hn hi rfl hu (H i hi), ← mul_prod_erase _ _ (mem_range.2 hu), mul_assoc]
    --> ⊢ cd_coef s (cd_t0 s n + i) * (… * …) = cd_coef s (cd_t0 s n + i) * (X s (cd_src s (cd_t0 s n + i)) u (ci_eff s (cd_t0 s n + i) u) (ci_ty s (↑τ.fst) u) (h.cut τ π (cd_r s n) u) * ∏ x ∈ (range 3).erase u, X s (cd_src s (cd_t0 s n + i)) x (ci_eff s (cd_t0 s n + i) x) (ci_ty s (↑τ.fst) x) (h.cut τ π (cd_r s n) x))
    refine congrArg _ (congrArg _ (prod_congr rfl fun w hw => ?_))
    --> w : ℕ;  hw : w ∈ (range 3).erase u
    --> ⊢ X s n w (ci_pos s n w) (ci_ty s (↑τ.fst) w) (h.cut τ π (cd_r s n) w) = X s (cd_src s (cd_t0 s n + i)) w (ci_eff s (cd_t0 s n + i) w) (ci_ty s (↑τ.fst) w) (h.cut τ π (cd_r s n) w)
    rw [mem_erase, mem_range] at hw
    --> hw : w ≠ u ∧ w < 3
    obtain ⟨e1, e2, e3⟩ := ((Nat.one_ne_zero.ite_eq_left_iff.1 (H i hi)).1 w hw.2).resolve_left hw.1
    --> e1 : ci_lab s (cd_src s (cd_t0 s n + i)) w = ci_lab s n w
    --> e2 : ci_ty s (cd_src s (cd_t0 s n + i)) w = ci_ty s n w
    --> e3 : ∀ i_1 < 4, ci_eff s (cd_t0 s n + i) w i_1 = ci_pos s n w i_1 ∧ ci_pos s n w i_1 ≤ cd_r s n
    symm
    --> ⊢ … = X s n w (ci_pos s n w) (ci_ty s (↑τ.fst) w) (h.cut τ π (cd_r s n) w)
    rw [X, ci_a, e1, e2]
    exact X_congr (n := n) (h.a_le τ hw.2) fun i hi l => by rw [(e3 i hi).1]
  --> e : cd_nt s n = 0;  k : ci_k s = 0;  f0 : ci_lab s n 0 = 0;  f2 : ci_lab s n 2 = 0
  --> c0 : ci_col s n 0 ≠ 0;  c2 : ci_col s n 2 ≠ 0;  c : ci_col s n 0 ≠ ci_col s n 2
  · rw [e, sum_range_zero]
    --> ⊢ h.Y τ π n = 0
    by_contra z
    --> z : ¬h.Y τ π n = 0  ⊢ False
    have key (u) (hu : u < 3) (f : ci_lab s n u = 0) : ci_ty s τ.1 u = ci_ty s n u ∧
        ∀ i < ci_a s n u, ci_pos s n u (i + 1) = 0 ∨ ci_pos s n u (i + 1) = h.rho τ π u i + 1 := by
      simpa only [X, if_pos f, zeta, prod_test, ite_ne_right_iff, Nat.cast_ne_zero, and_iff_left Nat.one_ne_zero]
        using prod_ne_zero_iff.1 z u (mem_range.2 hu)
    obtain ⟨t0, p0⟩ := key 0 (by omega) f0
    --> t0 : ci_ty s (↑τ.fst) 0 = ci_ty s n 0
    --> p0 : ∀ i < ci_a s n 0, ci_pos s n 0 (i + 1) = 0 ∨ ci_pos s n 0 (i + 1) = ↑(h.rho τ π 0 i) + 1
    obtain ⟨t2, p2⟩ := key 2 (by omega) f2
    --> t2 : ci_ty s (↑τ.fst) 2 = ci_ty s n 2
    --> p2 : ∀ i < ci_a s n 2, ci_pos s n 2 (i + 1) = 0 ∨ ci_pos s n 2 (i + 1) = ↑(h.rho τ π 2 i) + 1
    simp only [ci_col, ci_a, ← t0, ← t2] at c0 c2 c p0 p2
    --> c0 : (if tr_sp (ci_unit s 0) (ci_ty s (↑τ.fst) 0) = 1 then 99 else ci_pos s n 0 1) ≠ 0
    --> c2 : (if tr_sp (ci_unit s 2) (ci_ty s (↑τ.fst) 2) = 1 then 99 else ci_pos s n 2 1) ≠ 0
    --> c : (if tr_sp (ci_unit s 0) (ci_ty s (↑τ.fst) 0) = 1 then 99 else ci_pos s n 0 1) ≠ if tr_sp (ci_unit s 2) (ci_ty s (↑τ.fst) 2) = 1 then 99 else ci_pos s n 2 1
    --> p0 : ∀ i < tr_ar (ci_unit s 0) (ci_ty s (↑τ.fst) 0), …
    --> p2 : ∀ i < tr_ar (ci_unit s 2) (ci_ty s (↑τ.fst) 2), …
    have e := (h.ci.column s h.lt _ τ.1.2).2.1.neg_resolve_left k
    --> e : ci_col s (↑τ.fst) 0 = ci_col s (↑τ.fst) 2
    rcases h.col_spec τ (u := 0) (by omega) (by omega) with ⟨a, -, b⟩ | ⟨i, a, _, -, b⟩ <;>
      rcases h.col_spec τ (u := 2) (by omega) (by omega) with ⟨a', -, b'⟩ | ⟨l, a', _, -, b'⟩
    --> a : ci_col s (↑τ.fst) 0 = 99;  b : tr_sp (ci_unit s 0) (ci_ty s (↑τ.fst) 0) = 1
    --> a' : ci_col s (↑τ.fst) 2 = 99;  b' : tr_sp (ci_unit s 2) (ci_ty s (↑τ.fst) 2) = 1
    · simp [b, b'] at c
    --> a : ci_col s (↑τ.fst) 0 = 99;  b : tr_sp (ci_unit s 0) (ci_ty s (↑τ.fst) 0) = 1
    --> l : 0 < ci_a s (↑τ.fst) 2;  a' : ci_col s (↑τ.fst) 2 = ci_pos s (↑τ.fst) 2 1
    --> left✝ : ci_pos s (↑τ.fst) 2 1 < 99;  b' : tr_sp (ci_unit s 2) (ci_ty s (↑τ.fst) 2) ≠ 1
    · omega
    --> i : 0 < ci_a s (↑τ.fst) 0;  a : ci_col s (↑τ.fst) 0 = ci_pos s (↑τ.fst) 0 1
    --> left✝ : ci_pos s (↑τ.fst) 0 1 < 99;  b : tr_sp (ci_unit s 0) (ci_ty s (↑τ.fst) 0) ≠ 1
    --> a' : ci_col s (↑τ.fst) 2 = 99;  b' : tr_sp (ci_unit s 2) (ci_ty s (↑τ.fst) 2) = 1
    · omega
    --> i : 0 < ci_a s (↑τ.fst) 0;  a : ci_col s (↑τ.fst) 0 = ci_pos s (↑τ.fst) 0 1
    --> left✝¹ : ci_pos s (↑τ.fst) 0 1 < 99;  b : tr_sp (ci_unit s 0) (ci_ty s (↑τ.fst) 0) ≠ 1
    --> l : 0 < ci_a s (↑τ.fst) 2;  a' : ci_col s (↑τ.fst) 2 = ci_pos s (↑τ.fst) 2 1
    --> left✝ : ci_pos s (↑τ.fst) 2 1 < 99;  b' : tr_sp (ci_unit s 2) (ci_ty s (↑τ.fst) 2) ≠ 1
    simp only [b, b', if_false] at c0 c2 c
    --> c0 : ci_pos s n 0 1 ≠ 0;  c2 : ci_pos s n 2 1 ≠ 0;  c : ci_pos s n 0 1 ≠ ci_pos s n 2 1
    refine c (((p0 0 i).resolve_left c0).trans (Eq.trans ?_ ((p2 0 l).resolve_left c2).symm))
    --> ⊢ ↑(h.rho τ π 0 0) + 1 = ↑(h.rho τ π 2 0) + 1
    simp only [rho, (h.lay_eq τ (by omega) (by omega) i l).2 (a.symm.trans (e.trans a'))]

variable {π} {σ : Sig s} (hσ : Starts π σ.2)
include hσ

theorem pos_eq_rho (hu : u < 3) {i : ℕ} (hi : i < ci_a s σ.1 u) (l : ℕ) :
    ci_pos s σ.1 u (i + 1) = 0 ∨ ci_pos s σ.1 u (i + 1) = h.rho τ π u l + 1 ↔ lay σ u i = lay τ u l := by
  obtain ⟨p1, p2⟩ := h.pos_lt σ hu hi
  --> p1 : 0 < ci_pos s (↑σ.fst) u (i + 1);  p2 : ci_pos s (↑σ.fst) u (i + 1) - 1 < cd_r s ↑σ.fst
  have p3 := (p2.trans (h.r_lt (h.lt_nN _))).trans_le (le_trans (by omega) (h.cd.size s h.lt).1)
  --> p3 : ci_pos s (↑σ.fst) u (i + 1) - 1 < cd_q s
  rw [show lay σ u i = π ⟨_, p3⟩ from (dif_pos p2).trans (congrArg _ (hσ ⟨_, p2⟩ p3).symm),
    ← Fin.ext_iff (b := ⟨_, h.lay_lt τ u l⟩), ← π.eq_inv_iff_eq, ← rho.eq_1 h, Fin.ext_iff]
  --> ⊢ … ↔ ↑⟨ci_pos s (↑σ.fst) u (i + 1) - 1, p3⟩ = ↑(h.rho τ π u l)
  simp only; /-> ⊢ … ↔ ci_pos s (↑σ.fst) u (i + 1) - 1 = ↑(h.rho τ π u l) -/ omega

theorem input : h.Y τ π σ.1 = if σ = τ then 1 else 0 := by
  have e (u) (hu : u ∈ range 3) : (X s σ.1 u (ci_pos s σ.1 u) (ci_ty s τ.1 u) fun l => h.rho τ π u l + 1) =
      if ci_ty s σ.1 u = ci_ty s τ.1 u ∧ ∀ i < ci_a s τ.1 u, lay σ u i = lay τ u i then 1 else 0 := by
    rw [mem_range] at hu
    --> hu : u < 3
    rw [X, if_pos (h.ci.layer s h.lt _ σ.1.2 u hu).1, zeta, prod_test, ite_and]
    --> ⊢ (if ci_ty s (↑τ.fst) u = ci_ty s (↑σ.fst) u then ↑(if ∀ i < ci_a s (↑σ.fst) u, ci_pos s (↑σ.fst) u (i + 1) = 0 ∨ ci_pos s (↑σ.fst) u (i + 1) = ↑(h.rho τ π u i) + 1 then 1 else 0) else 0) = if … then if … then 1 else 0 else 0
    refine ite_congr (propext eq_comm) (fun k => ?_) fun _ => rfl
    --> k : ci_ty s (↑σ.fst) u = ci_ty s (↑τ.fst) u
    --> ⊢ ↑(if ∀ i < ci_a s (↑σ.fst) u, ci_pos s (↑σ.fst) u (i + 1) = 0 ∨ ci_pos s (↑σ.fst) u (i + 1) = ↑(h.rho τ π u i) + 1 then 1 else 0) = if ∀ i < ci_a s (↑τ.fst) u, lay σ u i = lay τ u i then 1 else 0
    push_cast
    --> ⊢ (if ∀ i < ci_a s (↑σ.fst) u, ci_pos s (↑σ.fst) u (i + 1) = 0 ∨ ci_pos s (↑σ.fst) u (i + 1) = ↑(h.rho τ π u i) + 1 then 1 else 0) = if ∀ i < ci_a s (↑τ.fst) u, lay σ u i = lay τ u i then 1 else 0
    rw [if_congr (forall₂_congr fun i hi => h.pos_eq_rho τ hσ hu hi i) rfl rfl, ci_a, k]; /-> ⊢ (if ∀ a < tr_ar (ci_unit s u) (ci_ty s (↑τ.fst) u), lay σ u a = lay τ u a then 1 else 0) = … -/ rfl
  rw [Y, prod_congr rfl e, prod_boole]
  --> ⊢ (if ∀ i ∈ range 3, ci_ty s (↑σ.fst) i = ci_ty s (↑τ.fst) i ∧ ∀ i_1 < ci_a s (↑τ.fst) i, lay σ i i_1 = lay τ i i_1 then 1 else 0) = if σ = τ then 1 else 0
  exact if_congr ⟨fun k => h.sig_ext fun u hu => k u (mem_range.2 hu), by rintro rfl; simp⟩ rfl rfl

theorem output : h.Y τ π (cd_out s σ.1) = KS s σ τ := by
  refine prod_congr rfl fun u hu => ?_
  --> u : ℕ;  hu : u ∈ range 3
  --> ⊢ (X s (cd_out s ↑σ.fst) u (ci_pos s (cd_out s ↑σ.fst) u) (ci_ty s (↑τ.fst) u) fun l => ↑(h.rho τ π u l) + 1) = layK s u σ τ
  rw [mem_range] at hu
  --> hu : u < 3
  obtain ⟨f, t, p, F⟩ := h.ci.out s h.lt _ σ.1.2 u hu
  --> f : ci_lab s (cd_out s ↑σ.fst) u ≠ 0;  t : ci_ty s (cd_out s ↑σ.fst) u = ci_ty s (↑σ.fst) u
  --> p : ∀ i < 4, ci_pos s (cd_out s ↑σ.fst) u i = ci_pos s (↑σ.fst) u i
  --> F : ∀ v < tr_n (ci_unit s u), ∀ m < 4 ^ tr_ar (ci_unit s u) v, ci_F (ci_lab s (cd_out s ↑σ.fst) u) v m = ci_valid (ci_a s (↑σ.fst) u) (tr_ar (ci_unit s u) v) m
  have inj (x : Sig s) (i) (hi : i < ci_a s x.1 u) (l) (hl : l < ci_a s x.1 u) (e : lay x u i = lay x u l) : i = l :=
    (clr_inj (h.part x u hu).2 hi hl).1 (by rwa [h.clr_part x hu hi, h.clr_part x hu hl])
  obtain ⟨c1, c2⟩ := code_spec (h.a_le σ hu) (inj σ) (ci_a s τ.1 u) (lay τ u)
  --> c1 : code (ci_a s (↑σ.fst) u) (ci_a s (↑τ.fst) u) (lay σ u) (lay τ u) < 4 ^ ci_a s (↑τ.fst) u
  --> c2 : ∀ l < ci_a s (↑τ.fst) u, tr_dig (code (ci_a s (↑σ.fst) u) (ci_a s (↑τ.fst) u) (lay σ u) (lay τ u)) l ≤ ci_a s (↑σ.fst) u ∧ ∀ i < ci_a s (↑σ.fst) u, tr_dig (code (ci_a s (↑σ.fst) u) (ci_a s (↑τ.fst) u) (lay σ u) (lay τ u)) l = i + 1 ↔ lay σ u i = lay τ u l
  rw [X_congr (h.a_le τ hu) fun i hi l => by rw [p i hi], X, if_neg f, layK, ← moebius _ _ _ _ c1, t]
  generalize code _ _ _ _ = D at c2 ⊢
  --> D : ℕ
  --> c2 : ∀ l < ci_a s (↑τ.fst) u, tr_dig D l ≤ ci_a s (↑σ.fst) u ∧ ∀ i < ci_a s (↑σ.fst) u, tr_dig D l = i + 1 ↔ lay σ u i = lay τ u l
  --> ⊢ (long)
  refine sum_congr rfl fun m hm => ?_
  --> m : ℕ;  hm : m ∈ range (4 ^ tr_ar (ci_unit s u) (ci_ty s (↑τ.fst) u))
  --> ⊢ ↑(ci_F (ci_lab s (cd_out s ↑σ.fst) u) (ci_ty s (↑τ.fst) u) m) * (↑(zeta (tr_ar (ci_unit s u) (ci_ty s (↑τ.fst) u)) (fun i => ci_pos s (↑σ.fst) u (tr_dig m i)) fun l => ↑(h.rho τ π u l) + 1) * ci_coef s u (ci_ty s (↑σ.fst) u) (ci_ty s (↑τ.fst) u) m) = ↑(ci_zeta (tr_ar (ci_unit s u) (ci_ty s (↑τ.fst) u)) m D) * ci_coef s u (ci_ty s (↑σ.fst) u) (ci_ty s (↑τ.fst) u) m
  rw [← mul_assoc, ← Nat.cast_mul, F _ (h.ty_lt τ hu) m (mem_range.1 hm), ← ci_a]
  --> ⊢ ↑(ci_valid (ci_a s (↑σ.fst) u) (ci_a s (↑τ.fst) u) m * zeta (ci_a s (↑τ.fst) u) … fun l => ↑(h.rho τ π u l) + 1) * … = ↑(ci_zeta (ci_a s (↑τ.fst) u) m D) * …
  congr 2
  --> ⊢ … = ci_zeta (ci_a s (↑τ.fst) u) m D
  simp only [ci_valid, ci_zeta, zeta, prod_test, ite_zero_mul_ite_zero]
  --> ⊢ (if (∀ i < ci_a s (↑τ.fst) u, ∀ i_1 < ci_a s (↑τ.fst) u, tr_dig m i ≤ ci_a s (↑σ.fst) u ∧ (tr_dig m i = 0 ∨ tr_dig m i ≠ tr_dig m i_1 ∨ i = i_1)) ∧ ∀ i < ci_a s (↑τ.fst) u, ci_pos s (↑σ.fst) u (tr_dig m i) = 0 ∨ ci_pos s (↑σ.fst) u (tr_dig m i) = ↑(h.rho τ π u i) + 1 then 1 * 1 else 0) = if ∀ i < ci_a s (↑τ.fst) u, tr_dig m i = 0 ∨ tr_dig m i = tr_dig D i then 1 else 0
  have key (l) (hl : l < ci_a s τ.1 u) (d) (hd : d ≤ ci_a s σ.1 u) :
      ci_pos s σ.1 u d = 0 ∨ ci_pos s σ.1 u d = h.rho τ π u l + 1 ↔ d = 0 ∨ d = tr_dig D l := by
    rcases d with _ | i
    --> hd : 0 ≤ ci_a s (↑σ.fst) u
    --> ⊢ ci_pos s (↑σ.fst) u 0 = 0 ∨ ci_pos s (↑σ.fst) u 0 = ↑(h.rho τ π u l) + 1 ↔ 0 = 0 ∨ 0 = tr_dig D l
    · simp [(h.ci.pos s h.lt _ (h.lt_nN σ.1) u hu).1]
    --> i : ℕ;  hd : i + 1 ≤ ci_a s (↑σ.fst) u
    --> ⊢ ci_pos s (↑σ.fst) u (i + 1) = 0 ∨ ci_pos s (↑σ.fst) u (i + 1) = ↑(h.rho τ π u l) + 1 ↔ i + 1 = 0 ∨ i + 1 = tr_dig D l
    · rw [h.pos_eq_rho τ hσ hu hd, ← (c2 l hl).2 i hd]; /-> ⊢ tr_dig D l = i + 1 ↔ i + 1 = 0 ∨ i + 1 = tr_dig D l -/ omega
  refine if_congr ⟨fun k l hl => (key l hl _ (k.1 l hl l hl).1).1 (k.2 l hl), fun k => ?_⟩ rfl rfl
  --> k : ∀ i < ci_a s (↑τ.fst) u, tr_dig m i = 0 ∨ tr_dig m i = tr_dig D i
  --> ⊢ (∀ i < ci_a s (↑τ.fst) u, ∀ i_1 < ci_a s (↑τ.fst) u, tr_dig m i ≤ ci_a s (↑σ.fst) u ∧ (tr_dig m i = 0 ∨ tr_dig m i ≠ tr_dig m i_1 ∨ i = i_1)) ∧ ∀ i < ci_a s (↑τ.fst) u, ci_pos s (↑σ.fst) u (tr_dig m i) = 0 ∨ ci_pos s (↑σ.fst) u (tr_dig m i) = ↑(h.rho τ π u i) + 1
  have le (l) (hl : l < ci_a s τ.1 u) : tr_dig m l ≤ ci_a s σ.1 u := by have := k l hl; have := (c2 l hl).1; /-> this✝ : tr_dig m l = 0 ∨ tr_dig m l = tr_dig D l;  this : tr_dig D l ≤ ci_a s (↑σ.fst) u -/ omega
  refine ⟨fun i hi l hl => ⟨le i hi, ?_⟩, fun l hl => (key l hl _ (le l hl)).2 (k l hl)⟩
  --> i : ℕ;  hi : i < ci_a s (↑τ.fst) u;  l : ℕ;  hl : l < ci_a s (↑τ.fst) u
  --> ⊢ tr_dig m i = 0 ∨ tr_dig m i ≠ tr_dig m l ∨ i = l
  by_contra! z
  --> z : tr_dig m i ≠ 0 ∧ tr_dig m i = tr_dig m l ∧ i ≠ l  ⊢ False
  have := k i hi; have := k l hl; have := le i hi
  --> this✝¹ : tr_dig m i = 0 ∨ tr_dig m i = tr_dig D i;  this✝ : tr_dig m l = 0 ∨ tr_dig m l = tr_dig D l
  --> this : tr_dig m i ≤ ci_a s (↑σ.fst) u
  have d : tr_dig m i - 1 < ci_a s σ.1 u := by omega
  exact z.2.2 (inj τ i hi l hl ((((c2 i hi).2 _ d).1 (by omega)).symm.trans (((c2 l hl).2 _ d).1 (by omega))))

omit hσ in
theorem computes (h : Ok s) : Computes s (KS s) := by
  intro T V h1 h2 σ π hσ
  --> T : Sig s → ℝ;  V : ℕ → Equiv.Perm (Fin (cd_q s)) → ℝ
  --> h1 : ∀ (σ : Sig s) (π : Equiv.Perm (Fin (cd_q s))), Starts π σ.snd → V (↑σ.fst) π = T σ
  --> h2 : ∀ (n : ℕ), cd_nT s ≤ n → n < cd_nN s → ∀ (π : Equiv.Perm (Fin (cd_q s))), V n π = ∑ i ∈ range (cd_nt s n), cd_coef s (cd_t0 s n + i) * opF (cd_op s (cd_t0 s n + i)) (cd_r s n) (V (cd_src s (cd_t0 s n + i))) π
  --> σ : Sig s;  π : Equiv.Perm (Fin (cd_q s));  hσ : Starts π σ.snd
  --> ⊢ V (cd_out s ↑σ.fst) π = ∑ τ, KS s σ τ * T τ
  suffices H : ∀ n < cd_nN s, V n = fun π => ∑ τ, h.Y τ π n * T τ by
    --> H : ∀ n < cd_nN s, V n = fun π => ∑ τ, h.Y τ π n * T τ
    simp only [H _ (h.cd.out s h.lt _ σ.1.2).1, h.output _ hσ]
  intro n
  --> n : ℕ  ⊢ n < cd_nN s → V n = fun π => ∑ τ, h.Y τ π n * T τ
  induction n using Nat.strong_induction_on with | _ n ih =>
  --> ih : ∀ m < n, m < cd_nN s → V m = fun π => ∑ τ, h.Y τ π m * T τ
  refine fun hn => funext fun π => ?_
  --> hσ : Starts π✝ σ.snd;  hn : n < cd_nN s  ⊢ V n π = ∑ τ, h.Y τ π n * T τ
  rcases lt_or_ge n (cd_nT s) with k | k
  --> k : n < cd_nT s
  · have r : cd_r s n ≤ cd_q s := by have := h.r_lt hn; have := (h.cd.size s h.lt).1; /-> this✝ : cd_r s n < 20;  this : 29 ≤ cd_q s -/ omega
    let σ : Sig s := ⟨⟨n, k⟩, π • Fin.castLEEmb r⟩
    have hσ : Starts π σ.2 := fun _ _ => rfl
    change V σ.1 π = ∑ τ, h.Y τ π σ.1 * T τ
    simp only [h1 σ π hσ, h.input _ hσ, boole_mul, Fintype.sum_ite_eq]
  --> k : cd_nT s ≤ n
  simp only [h2 n k hn, h.node _ π k hn, sum_mul, mul_assoc]
  --> ⊢ ∑ i ∈ range (cd_nt s n), cd_coef s (cd_t0 s n + i) * opF (cd_op s (cd_t0 s n + i)) (cd_r s n) (V (cd_src s (cd_t0 s n + i))) π = ∑ x, ∑ x_1 ∈ range (cd_nt s n), cd_coef s (cd_t0 s n + x_1) * (opF (cd_op s (cd_t0 s n + x_1)) (cd_r s n) (fun x_2 => h.Y x x_2 (cd_src s (cd_t0 s n + x_1))) π * T x)
  rw [sum_comm]
  --> ⊢ … = ∑ y ∈ range (cd_nt s n), ∑ x, cd_coef s (cd_t0 s n + y) * (opF (cd_op s (cd_t0 s n + y)) (cd_r s n) (fun x_1 => h.Y x x_1 (cd_src s (cd_t0 s n + y))) π * T x)
  refine sum_congr rfl fun i hi => ?_
  --> i : ℕ;  hi : i ∈ range (cd_nt s n)
  --> ⊢ … = ∑ x, cd_coef s (cd_t0 s n + i) * (opF (cd_op s (cd_t0 s n + i)) (cd_r s n) (fun x_1 => h.Y x x_1 (cd_src s (cd_t0 s n + i))) π * T x)
  have l := (h.cd.term s h.lt n hn i (mem_range.1 hi)).1
  --> l : cd_src s (cd_t0 s n + i) < n
  rw [ih _ l (l.trans hn), ← mul_sum]
  --> ⊢ cd_coef s (cd_t0 s n + i) * opF (cd_op s (cd_t0 s n + i)) (cd_r s n) (fun π => ∑ τ, h.Y τ π (cd_src s (cd_t0 s n + i)) * T τ) π = cd_coef s (cd_t0 s n + i) * ∑ i_1, opF (cd_op s (cd_t0 s n + i)) (cd_r s n) (fun x => h.Y i_1 x (cd_src s (cd_t0 s n + i))) π * T i_1
  refine congrArg _ ?_
  --> ⊢ opF (cd_op s (cd_t0 s n + i)) (cd_r s n) (fun π => ∑ τ, h.Y τ π (cd_src s (cd_t0 s n + i)) * T τ) π = ∑ i_1, opF (cd_op s (cd_t0 s n + i)) (cd_r s n) (fun x => h.Y i_1 x (cd_src s (cd_t0 s n + i))) π * T i_1
  unfold opF
  split_ifs <;> simp only [sum_mul]
  --> h✝¹ : ¬cd_op s (cd_t0 s n + i) < 2;  h✝ : cd_op s (cd_t0 s n + i) = 2
  --> ⊢ (∑ x, if h_1 : cd_r s n ≤ ↑x then ∑ τ, h.Y τ (π * Equiv.swap ⟨cd_r s n, ⋯⟩ x) (cd_src s (cd_t0 s n + i)) * T τ else 0) = ∑ x, ∑ i_1, (if h_1 : cd_r s n ≤ ↑i_1 then h.Y x (π * Equiv.swap ⟨cd_r s n, ⋯⟩ i_1) (cd_src s (cd_t0 s n + i)) else 0) * T x
  exact (sum_comm.trans (sum_congr rfl fun c _ => by split_ifs <;> simp)).symm

end Ok
end
end Potts.Circ
end

section -- Two.Iface
/-! Inputs of module Two (owner: helper3). The output is `Two.bounds` in Two/Main.lean.
Trial `j`: 0 main d, 1 main o, 2 low d, 3 low o. Each producer writes its own `data/SIDE/Claim*.npz`. -/
namespace Potts.Two
noncomputable section
open Numerics

variable {S : Type} [Fintype S] [DecidableEq S]

/-- All eigenvalues but the largest are `≤ θ` (at most 0.8), and their `p`-th powers sum to `≤ ρ`.
From `Z1 w k p ≤ R`, take `ρ = R - 0.999 ^ p`. -/
structure Rest (w : S → ℝ) (k : S → S → ℝ) (θ : ℝ) (p : ℕ) (ρ : ℝ) : Prop where
  gap : Gap 1 (chan w k) θ
  rest : ∀ L, 0.999 ≤ L → TopLe (chan w k) L → Z1 w k p ≤ L ^ p + ρ

/-- B1. -/
structure GapsOk (B : Bdry S) (K : S → S → ℝ) (j k : ℕ) : Prop where
  r1 : Rest B.w1 (B.k1 K) (cl_theta j k 0) (cl_pow j k 0) (cl_rest j k 0)
  r2 : Rest (B.w2 K) (B.k2 K) (cl_theta j k 1) (cl_pow j k 1) (cl_rest j k 1)
  r3 : Rest (B.w3 K) (B.k3 K) (cl_theta j k 2) (cl_pow j k 2) (cl_rest j k 2)
  ring : ∀ b < 12, 0 < cl_ring j k b 1 → Gap 1 (rowT 1 K b) (cl_ring j k b 0) ∧ Z2 1 K b 2 ≤ cl_ring j k b 1

def Within (y : ℝ) (j k q : ℕ) (x : ℝ) : Prop := cl_y j k q 0 * y ≤ x ∧ x ≤ cl_y j k q 1 * y

/-- The engine. All `|cl_y|` must be below 5e-5. Lower bounds on `res` may be 0; positive ones help. -/
structure YOk (B : Bdry S) (K : S → S → ℝ) (j k : ℕ) : Prop where
  pos : 0 < B.y11
  d1 : Within B.y11 j k 0 (B.y12 K - B.y11)
  d2 : Within B.y11 j k 1 (B.y22 K - 2 * B.y12 K + B.y11)
  r1 : Within B.y11 j k 2 (B.res1 K)
  r2 : Within B.y11 j k 3 (B.res2 K)
  r3 : Within B.y11 j k 4 (B.res3 K)

/-- Circ, the engine and B1 together. `K` is `cl_scale * absorb w K₀`: see `Z2_scale`, `Z2_absorb`, `Z2_embed`. -/
def SlabOk (t : Trial) (j k : ℕ) : Prop :=
  ∃ (S : Type) (_ : Fintype S) (_ : DecidableEq S) (K : S → S → ℝ) (B : Bdry S), IsKer K ∧
    (∀ b c, Z2 1 K b c = (cl_scale j k ^ 2) ^ (b * c) * mom beta_val t t k b c) ∧
    YOk B K j k ∧ GapsOk B K j k

/-- B3: one cross-section, up to about 8 × 10; only the excess per site matters. -/
def TopOk : Prop := TopLe (T beta_val cl_topb cl_topc) (Real.exp (cl_topb * cl_topc * cl_top))

end
end Potts.Two
end

section -- Circ.Main
/-! What Circ contributes to `SlabOk` (owner: helper4). -/
namespace Potts.Circ
open Numerics Eng

variable {j k : ℕ}

theorem ok (tr : Facts_TrialOk) (cd : Facts_CircData) (ci : Facts_Circ) (tie : Facts_CircTie) (hj : j < 2) (hk : k < 3) :
    Ok (3 * j + k) := ⟨tr, cd, ci, (tie.tie j hj k hk).1⟩

theorem Ok.slabOk (h : Ok (3 * j + k)) (tie : Facts_CircTie) (hj : j < 2) (hk : k < 3) (B : Bdry (Sig (3 * j + k)))
    (hY : Two.YOk B (dKd (KS _)) j k) (hG : Two.GapsOk B (dKd (KS _)) j k) : Two.SlabOk (trial h.tr j (by omega)) j k := by
  obtain ⟨-, e1, e2, e3⟩ := tie.tie j hj k hk
  --> e1 : ci_j (3 * j + k) = j;  e2 : ci_k (3 * j + k) = k;  e3 : ci_scale (3 * j + k) = cl_scale j k
  exact ⟨_, _, _, _, B, h.isKer, by simpa only [e1, e2, e3] using h.Z2_eq, hY, hG⟩

end Potts.Circ
end

section -- Three.Iface
/-! The one input of module Three besides `Two.Bounds`, `Two.TopOk` and `B3.ToriOk` (owner: helper2). -/
namespace Potts.Three
open Numerics

/-- B2, for odd `j`. -/
def LapOk (t : Trial) (j : ℕ) : Prop :=
  mom beta_val t (t.perm (Equiv.swap 0 29)) 0 2 2 ≤ Real.exp (4 * cl_lap j)

end Potts.Three
end

section -- B1.Main
/-! The results of B1 and B2 (owner: helper5). -/
namespace Potts.B1
noncomputable section
open Finset Numerics Eng

variable {s j k : ℕ}

theorem rest_of {S : Type} [Fintype S] {w : S → ℝ} {K} {θ L ρ : ℝ} {p} (hp : p = 2) (hL : L ^ 2 ≤ 0.998 + ρ)
    (h : Gap 1 (chan w K) θ ∧ Z1 w K 2 ≤ L ^ 2) : Two.Rest w K θ p ρ :=
  ⟨h.1, fun l hl _ => by grw [hp, h.2, hL, ← hl]; /-> ⊢ 0.998 + ρ ≤ 0.999 ^ 2 + ρ -/ norm_num⟩

theorem pow_le_V {x : ℝ} (hx : 0 ≤ x) (w : ℝ) (n : ℕ) : x ^ (n + 3) ≤ bb_V (n + 3) x w ^ (n + 2) := by
  rw [bb_V, if_neg (by omega), if_neg (by omega), if_neg (by omega), ← Real.exp_nat_mul, Nat.add_one_sub_one,
    mul_div_cancel₀ _ (by positivity), Real.exp_nat_mul, Real.exp_log (by positivity)]
  --> ⊢ x ^ (n + 3) ≤ (x + 1e-6) ^ (n + 3)
  gcongr; /-> ⊢ x ≤ x + 1e-6 -/ norm_num

attribute [local irreducible] bb_D bb_K ty cd_d Circ.KS floc

namespace Ok
variable (h : Ok s) (jb : Facts_BJob)
include h jb

theorem rings (b) (hb : b < 12) (H : 0 < cl_ring (ci_j s) (ci_k s) b 1) :
    Gap 1 (rowT 1 (dKd (Circ.KS s)) b) (cl_ring (ci_j s) (ci_k s) b 0) ∧ Z2 1 (dKd (Circ.KS s)) b 2 ≤ cl_ring (ci_j s) (ci_k s) b 1 := by
  choose h1 h2 h3 h4 using fun t (ht : t < cd_nT s) =>
    ((jb.ring t (ht.trans_le (jb.size s h.lt).1) s h.lt b hb).resolve_left ht.not_ge).resolve_left H.not_ge
  --> h1 : ∀ t < cd_nT s, 3 ≤ b;  h2 : ∀ t < cd_nT s, 1 ≤ bb_S s b 0 9 0 t
  --> h3 : ∀ t < cd_nT s, 1 ≤ bb_S s b 0 9 1 t
  --> h4 : ∀ t < cd_nT s, bb_job s b (b - 1) b (cl_ring (ci_j s) (ci_k s) b 0) (cl_ring (ci_j s) (ci_k s) b 1) t = 1
  obtain ⟨n, rfl⟩ := Nat.exists_eq_add_of_le' (h1 _ (h.ty_spec fun p => (h.nonempty p).some).1)
  --> n : ℕ;  hb : n + 3 < 12;  H : 0 < cl_ring (ci_j s) (ci_k s) (n + 3) 1;  h1 : ∀ t < cd_nT s, 3 ≤ n + 3
  --> h2 : ∀ t < cd_nT s, 1 ≤ bb_S s (n + 3) 0 9 0 t;  h3 : ∀ t < cd_nT s, 1 ≤ bb_S s (n + 3) 0 9 1 t
  --> h4 : ∀ t < cd_nT s, bb_job s (n + 3) (n + 3 - 1) (n + 3) (cl_ring (ci_j s) (ci_k s) (n + 3) 0) (cl_ring (ci_j s) (ci_k s) (n + 3) 1) t = 1
  --> ⊢ Gap 1 (rowT 1 (dKd (Circ.KS s)) (n + 3)) (cl_ring (ci_j s) (ci_k s) (n + 3) 0) ∧ Z2 1 (dKd (Circ.KS s)) (n + 3) 2 ≤ cl_ring (ci_j s) (ci_k s) (n + 3) 1
  obtain ⟨e, -, he⟩ := h.exists_equiv
  --> e : Tri s ≃ Sig s
  --> he : ∀ (x y : Tri s), dKd (Circ.KS s) (e x) (e y) = triD x * triK (UK s) x y * triD y
  obtain ⟨L, hL, J⟩ := h.job jb (by omega) h4
  --> L : ℝ;  hL : L ^ 2 ≤ cl_ring (ci_j s) (ci_k s) (n + 3) 1
  --> J : Job (triK (UK s)) (triK (UV s (n + 3))) (fun x => triD x ^ 4) (triT (bb_row s (n + 3) 0) 9 0) (triT (bb_row s (n + 3) 0) 9 1) (triT (bb_row s (n + 3) (n + 3 - 1 + 1)) 0 3) (n + 3 - 1) (cl_ring (ci_j s) (ci_k s) (n + 3) 0) L
  rw [Z2_eq_Z1]
  --> ⊢ … ∧ Z1 (fun s_1 => (∏ i, 1 (s_1 i)) * wt1 (dKd (Circ.KS s)) s_1) (prodK (dKd (Circ.KS s))) 2 ≤ cl_ring (ci_j s) (ci_k s) (n + 3) 1
  refine ((J.ring (fun _ => by positivity) h.triV_nonneg h.isKer_tri.1 (fun x y => ?_) (fun _ => h2 _ (h.ty_spec _).1)
    fun _ => h3 _ (h.ty_spec _).1).gap _ (fun y => ∏ i, triD (e.symm (y i))) e.symm.injective.comp_left (fun x y => ?_)
    (fun _ => by simp [wt1_nonneg h.isKer.1]) fun x => ?_).imp_right (·.trans hL)
  --> x y : Tri s  ⊢ triK (UK s) x y ^ (n + 3 - 1 + 1) ≤ triK (UV s (n + 3)) x y ^ (n + 3 - 1)
  · have a (p x y) := pow_nonneg ((h.isKer_UK p).1 x y) (n + 3)
    --> a : ∀ (p : Fin 3) (x y : U s ↑p), 0 ≤ UK s p x y ^ (n + 3)
    have b (p x y) := pow_le_V ((h.isKer_UK p).1 x y) (bb_pi s p y.1) n
    --> b : ∀ (p : Fin 3) (x y : U s ↑p), UK s p x y ^ (n + 3) ≤ bb_V (n + 3) (UK s p x y) (bb_pi s ↑p ↑y.fst) ^ (n + 2)
    simp only [triK, kron, mul_pow]
    --> ⊢ UK s 0 x.1 y.1 ^ (n + 3 - 1 + 1) * (UK s 1 x.2.1 y.2.1 ^ (n + 3 - 1 + 1) * UK s 2 x.2.2 y.2.2 ^ (n + 3 - 1 + 1)) ≤ UV s (n + 3) 0 x.1 y.1 ^ (n + 3 - 1) * (UV s (n + 3) 1 x.2.1 y.2.1 ^ (n + 3 - 1) * UV s (n + 3) 2 x.2.2 y.2.2 ^ (n + 3 - 1))
    exact mul_le_mul_of_nonneg' (b ..) (mul_le_mul_of_nonneg' (b ..) (b ..) (a ..) ((a ..).trans (b ..)))
      (mul_nonneg (a ..) (a ..)) ((a ..).trans (b ..))
  --> x y : Fin (n + 3 - 1 + 1) → Sig s
  --> ⊢ ∏ i, dKd (Circ.KS s) (x i) (y i) = (∏ i, triD (e.symm (x i))) * prodK (triK (UK s)) (⇑e.symm ∘ x) (⇑e.symm ∘ y) * ∏ i, triD (e.symm (y i))
  all_goals simp only [e.forall_congr_left, e.apply_symm_apply] at he
  --> he : ∀ (b b_1 : Sig s), dKd (Circ.KS s) b b_1 = triD (e.symm b) * triK (UK s) (e.symm b) (e.symm b_1) * triD (e.symm b_1)
  · simp [he, prodK, prod_mul_distrib]
  --> he : ∀ (b b_1 : Sig s), dKd (Circ.KS s) b b_1 = triD (e.symm b) * triK (UK s) (e.symm b) (e.symm b_1) * triD (e.symm b_1)
  --> ⊢ (∏ i, 1 (x i)) * wt1 (dKd (Circ.KS s)) x * (∏ i, triD (e.symm (x i))) ^ 2 = (∏ i, triD ((⇑e.symm ∘ x) i) ^ 4) * wt1 (triK (UK s)) (⇑e.symm ∘ x)
  · simp only [he, wt1, prod_mul_distrib, prod_pow]
    --> ⊢ (∏ i, 1 (x i)) * (((∏ x_1, triD (e.symm (x x_1))) * ∏ x_1, triK (UK s) (e.symm (x x_1)) (e.symm (x ((finRotate (n + 3)) x_1)))) * ∏ x_1, triD (e.symm (x ((finRotate (n + 3)) x_1)))) * (∏ i, triD (e.symm (x i))) ^ 2 = (∏ x_1, triD ((⇑e.symm ∘ x) x_1)) ^ 4 * ∏ i, triK (UK s) ((⇑e.symm ∘ x) i) ((⇑e.symm ∘ x) ((finRotate (n + 3 - 1 + 1)) i))
    erw [Equiv.prod_comp (finRotate _) fun i => triD (e.symm (x i))]
    --> ⊢ (∏ i, 1 (x i)) * (… * ∏ i, triD (e.symm (x i))) * (∏ i, triD (e.symm (x i))) ^ 2 = …
    simp; /-> ⊢ (((∏ x_1, triD (e.symm (x x_1))) * ∏ x_1, triK (UK s) (e.symm (x x_1)) (e.symm (x (x_1 + 1)))) * ∏ i, triD (e.symm (x i))) * (∏ i, triD (e.symm (x i))) ^ 2 = (∏ i, triD (e.symm (x i))) ^ 4 * ∏ x_1, triK (UK s) (e.symm (x x_1)) (e.symm (x (x_1 + 1))) -/ ring

theorem gaps (E : Eng.Ok s) (bd : Facts_BBd) : Two.GapsOk (bdry s) (dKd (Circ.KS s)) (ci_j s) (ci_k s) := by
  obtain ⟨e, e1, e2⟩ := h.exists_equiv
  --> e : Tri s ≃ Sig s;  e1 : ∀ (x : Tri s), ty (tri x) = ↑(e x).fst
  --> e2 : ∀ (x y : Tri s), dKd (Circ.KS s) (e x) (e y) = triD x * triK (UK s) x y * triD y
  simp only [e.forall_congr_left, e.apply_symm_apply] at e2
  --> e2 : ∀ (b b_1 : Sig s), dKd (Circ.KS s) b b_1 = triD (e.symm b) * triK (UK s) (e.symm b) (e.symm b_1) * triD (e.symm b_1)
  obtain ⟨s1, s2⟩ := jb.size s h.lt
  --> s1 : cd_nT s ≤ ci_nH;  s2 : ∀ J < 3, cl_pow (ci_j s) (ci_k s) J = 2
  choose L hL H using fun J hJ => h.job jb one_ne_zero fun t ht => (jb.chan t (ht.trans_le s1) s h.lt J hJ).resolve_left ht.not_ge
  --> L : (J : ℕ) → J < 3 → ℝ
  --> hL : ∀ (J : ℕ) (hJ : J < 3), L J hJ ^ 2 ≤ 0.998 + cl_rest (ci_j s) (ci_k s) J
  --> H : ∀ (J : ℕ) (hJ : J < 3), Job (triK (UK s)) (triK (UV s 1)) (fun x => triD x ^ 4) (triT (bb_row s J 0) 9 0) (triT (bb_row s J 0) 9 1) (triT (bb_row s J (J + 1)) 0 3) J (cl_theta (ci_j s) (ci_k s) J) (L J hJ)
  rw [show UV s 1 = UK s by ext; simp [UV, bb_V]] at H
  --> H : ∀ (J : ℕ) (hJ : J < 3), Job (triK (UK s)) (triK (UK s)) (fun x => triD x ^ 4) (triT (bb_row s J 0) 9 0) (triT (bb_row s J 0) 9 1) (triT (bb_row s J (J + 1)) 0 3) J (cl_theta (ci_j s) (ci_k s) J) (L J hJ)
  have k (J hJ) := (H J hJ).channel (fun _ => by positivity) h.isKer_tri.1 (h.bdOk E jb bd hJ e e1).choose_spec h.isKer_tri.symm
  --> k : ∀ (J : ℕ) (hJ : J < 3), Spec (kron (gram (bdry s).f) (kron (gram (bdry s).f) (prodK (triK (UK s))))) (fun z => (if z.1.fst = e (z.2.2 0) then (triD (z.2.2 0))⁻¹ else 0) * line (fun x => triD x ^ 4) (triK (UK s)) (fun x => if z.2.1.fst = e x then (triD x)⁻¹ else 0) z.2.2) (cl_theta (ci_j s) (ci_k s) J) (L J hJ)
  have D (x : Tri s) : triD x ≠ 0 := (h.un.D s h.lt _ (h.ty_spec _).1).ne'
  have F (a b) : (bdry s).F a b = gram (bdry s).f a b := rfl
  have l (w V r) (y : Fin 1 → Tri s) : line w V r y = w (y 0) * r (y 0) := by simp [line, core]
  let f (a : Om s) := e.symm a.1
  refine ⟨rest_of (s2 0 three_pos) (hL ..) ((k 0 three_pos).gap (fun a => (a.1, a.2, ![f a.1])) (triD <| f ·.1) ?i ?k ?_ fun a => ?_),
    rest_of (s2 1 (by omega)) (hL ..) ((k 1 (by omega)).gap (fun a => (a.1, a.2, ![f a.1, f a.2]))
      (fun a => triD (f a.1) * triD (f a.2)) ?i1 ?k1 (fun _ => h.isKer.1 ..) fun a => ?_),
    rest_of (s2 2 (by omega)) (hL ..) ((k 2 (by omega)).gap (fun a => (a.2.1, a.2.2, ![f a.2.1, e.symm a.1, f a.2.2]))
      (fun a => triD (f a.2.1) * triD (e.symm a.1) * triD (f a.2.2)) ?i2 ?k2 (fun _ => mul_nonneg (h.isKer.1 ..) (h.isKer.1 ..)) fun a => ?_),
    h.rings jb⟩
  --> ⊢ Function.Injective fun a => (a.1, a.2, ![f a.1])
  case i | i1 | i2 => intro _ _; simp +contextual [Prod.ext_iff (β := Om s), Prod.ext_iff (α := Sig s)]
  --> ⊢ ∀ (s_1 t : (bdry s).Ω × (bdry s).Ω), (bdry s).k1 (dKd (Circ.KS s)) s_1 t = triD (f s_1.1) * kron (gram (bdry s).f) (kron (gram (bdry s).f) (prodK (triK (UK s)))) (s_1.1, s_1.2, ![f s_1.1]) (t.1, t.2, ![f t.1]) * triD (f t.1)
  case k | k1 | k2 => intro _ _; simp [Bdry.k1, Bdry.k2, Bdry.k3, Bdry.G, F, e2, kron, prodK, Fin.prod_univ_succ, f]; ring
  --> ⊢ ∀ (s_1 : (bdry s).Ω × (bdry s).Ω), 0 ≤ (bdry s).w1 s_1
  · exact fun _ => ite_nonneg zero_le_one le_rfl
  --> a : (bdry s).Ω × (bdry s).Ω
  --> ⊢ (bdry s).w1 a * triD (f a.1) ^ 2 = (if (a.1, a.2, ![f a.1]).1.fst = e ((a.1, a.2, ![f a.1]).2.2 0) then (triD ((a.1, a.2, ![f a.1]).2.2 0))⁻¹ else 0) * line (fun x => triD x ^ 4) (triK (UK s)) (fun x => if (a.1, a.2, ![f a.1]).2.1.fst = e x then (triD x)⁻¹ else 0) (a.1, a.2, ![f a.1]).2.2
  all_goals simp only [Bdry.w1, Bdry.w2, Bdry.w3, e2, f, Matrix.vecCons, line_cons, l, Fin.cons_zero, e.apply_symm_apply, if_true]
  --> ⊢ (if a.1.fst = a.2.fst then 1 else 0) * triD (e.symm a.1.fst) ^ 2 = (triD (e.symm a.1.fst))⁻¹ * (triD (e.symm a.1.fst) ^ 4 * if a.2.fst = a.1.fst then (triD (e.symm a.1.fst))⁻¹ else 0)
  · by_cases c : a.2.1 = a.1.1 <;> simp [eq_comm (a := a.1.1), c]
    --> c : a.2.fst = a.1.fst
    --> ⊢ triD (e.symm a.1.fst) ^ 2 = (triD (e.symm a.1.fst))⁻¹ * (triD (e.symm a.1.fst) ^ 4 * (triD (e.symm a.1.fst))⁻¹)
    field_simp [D]
  --> ⊢ triD (e.symm a.1.fst) * triK (UK s) (e.symm a.1.fst) (e.symm a.2.fst) * triD (e.symm a.2.fst) * (triD (e.symm a.1.fst) * triD (e.symm a.2.fst)) ^ 2 = (triD (e.symm a.1.fst))⁻¹ * (triD (e.symm a.1.fst) ^ 4 * (triK (UK s) (e.symm a.1.fst) (e.symm a.2.fst) * (triD (e.symm a.2.fst) ^ 4 * (triD (e.symm a.2.fst))⁻¹)))
  · field_simp [D]
  --> a : Sig s × (bdry s).Ω × (bdry s).Ω  ⊢ (long)
  · rw [h.isKer_tri.symm]; field_simp [D]

end Ok

theorem gapsOk (h : Circ.Ok (3 * j + k)) (tie : Facts_CircTie) (yg : Facts_Young) (ix : Facts_EngIdx) (un : Facts_BUnit)
    (jb : Facts_BJob) (bd : Facts_BBd) (hj : j < 2) (hk : k < 3) : Two.GapsOk (bdry (3 * j + k)) (dKd (Circ.KS _)) j k := by
  simpa only [tie.tie j hj k hk] using Ok.gaps ⟨h, un⟩ jb ⟨yg, h.cd, ix, h.lt⟩ bd

theorem lapOk (tr : Facts_TrialOk) (cd : Facts_CircData) (ci : Facts_Circ) (tie : Facts_CircTie) (un : Facts_BUnit)
    (lp : Facts_BLap) : Three.LapOk (Circ.trial tr 1 (by omega)) 1 := by
  obtain ⟨lt, j, k, -⟩ := tie.tie 1 (by omega) 0 three_pos
  --> lt : 3 * 1 + 0 < cd_n;  j : ci_j (3 * 1 + 0) = 1;  k : ci_k (3 * 1 + 0) = 0
  exact (Ok.lap ⟨⟨tr, cd, ci, lt⟩, un⟩ k lp (by rw [(ci.inst _ lt).2.2.1, j]; rfl) _ (by simp only [j])).trans_eq (by rw [j])

end
end Potts.B1
end

section -- B3.Conv
/-! Set functions under subset convolution, and inequalities for their exponential (owner: helper6). -/
namespace Potts.B3
noncomputable section
open Finset

structure SF (V : Type) where
  val : Finset V → ℝ

variable {V : Type}

namespace SF

instance : CoeFun (SF V) fun _ => Finset V → ℝ := ⟨val⟩
def equiv : SF V ≃ (Finset V → ℝ) := ⟨val, mk, fun _ => rfl, fun _ => rfl⟩
theorem eq_of {f g : SF V} (h : ∀ B, f B = g B) : f = g := equiv.injective (funext h)
instance : AddCommGroup (SF V) := equiv.addCommGroup
instance : Module ℝ (SF V) := equiv.module ℝ
instance : PartialOrder (SF V) := .lift val equiv.injective
instance : IsOrderedAddMonoid (SF V) where add_le_add_left _ _ h f B := add_le_add_left (h B) (f B)
instance : PosSMulMono ℝ (SF V) := ⟨fun _ h _ _ k B => mul_le_mul_of_nonneg_left (k B) h⟩

variable (f g h : SF V) (B : Finset V) (k : ℝ)

@[simp] theorem zero_at : (0 : SF V) B = 0 := rfl
@[simp] theorem add_at : (f + g) B = f B + g B := rfl
@[simp] theorem sub_at : (f - g) B = f B - g B := rfl
@[simp] theorem smul_at : (k • f) B = k * f B := rfl
theorem sum_at {ι : Type} (I : Finset ι) (f : ι → SF V) : (∑ i ∈ I, f i) B = ∑ i ∈ I, f i B :=
  map_sum (AddMonoidHom.mk' (fun f : SF V => f B) fun _ _ => rfl) f I

variable [DecidableEq V] (f g h : SF V) (B : Finset V) (k : ℝ)

instance : Mul (SF V) := ⟨fun f g => ⟨fun B => ∑ S ∈ B.powerset, f S * g (B \ S)⟩⟩
instance : One (SF V) := ⟨⟨fun B => if B = ∅ then 1 else 0⟩⟩

theorem mul_at : (f * g) B = ∑ S ∈ B.powerset, f S * g (B \ S) := rfl
@[simp] theorem mul_empty : (f * g) ∅ = f ∅ * g ∅ := by simp [mul_at]
theorem one_at : (1 : SF V) B = if B = ∅ then 1 else 0 := rfl

theorem comm : f * g = g * f := eq_of fun B =>
  sum_nbij' (B \ ·) (B \ ·) (by simp) (by simp) (by simp) (by simp) fun S h => by
    --> ⊢ f.val S * g.val (B \ S) = g.val (B \ S) * f.val (B \ (B \ S))
    rw [Finset.sdiff_sdiff_eq_self (mem_powerset.1 h), mul_comm]

theorem assoc : f * g * h = f * (g * h) := eq_of fun B => by
  --> ⊢ (f * g * h).val B = (f * (g * h)).val B
  simp only [mul_at, sum_mul, mul_sum]
  --> ⊢ ∑ x ∈ B.powerset, ∑ i ∈ x.powerset, f.val i * g.val (x \ i) * h.val (B \ x) = ∑ x ∈ B.powerset, ∑ i ∈ (B \ x).powerset, f.val x * (g.val i * h.val ((B \ x) \ i))
  rw [sum_sigma', sum_sigma']
  --> ⊢ ∑ x ∈ B.powerset.sigma powerset, f.val x.snd * g.val (x.fst \ x.snd) * h.val (B \ x.fst) = ∑ x ∈ B.powerset.sigma fun x => (B \ x).powerset, f.val x.fst * (g.val x.snd * h.val ((B \ x.fst) \ x.snd))
  refine sum_nbij' (fun p => ⟨p.2, p.1 \ p.2⟩) (fun p => ⟨p.1 ∪ p.2, p.1⟩) ?_ ?_ ?_ ?_ ?_ <;>
    simp only [Sigma.forall, mem_sigma, mem_powerset] <;> intro S T k
  --> S T : Finset V;  k : S ⊆ B ∧ T ⊆ S  ⊢ T ⊆ B ∧ S \ T ⊆ B \ T
  · grind
  --> S T : Finset V;  k : S ⊆ B ∧ T ⊆ B \ S  ⊢ S ∪ T ⊆ B ∧ S ⊆ S ∪ T
  · grind
  --> S T : Finset V;  k : S ⊆ B ∧ T ⊆ S  ⊢ ⟨T ∪ S \ T, T⟩ = ⟨S, T⟩
  · rw [union_sdiff_of_subset k.2]
  --> S T : Finset V;  k : S ⊆ B ∧ T ⊆ B \ S  ⊢ ⟨S, (S ∪ T) \ S⟩ = ⟨S, T⟩
  · rw [union_sdiff_cancel_left (subset_sdiff.1 k.2).2.symm]
  --> S T : Finset V;  k : S ⊆ B ∧ T ⊆ S
  --> ⊢ f.val T * g.val (S \ T) * h.val (B \ S) = f.val T * (g.val (S \ T) * h.val ((B \ T) \ (S \ T)))
  · rw [sdiff_sdiff_sdiff_cancel_right k.2, mul_assoc]

theorem unit : 1 * f = f := eq_of fun B => by simp [mul_at, one_at]
theorem null : 0 * f = 0 := eq_of fun B => by simp [mul_at]
theorem dist : f * (g + h) = f * g + f * h := eq_of fun B => by simp [mul_at, mul_add, sum_add_distrib]
theorem scal : f * k • g = k • (f * g) := eq_of fun B => by simp [mul_at, mul_sum, mul_left_comm]

instance : CommRing (SF V) where
  mul_comm := comm
  mul_assoc := assoc
  one_mul := unit
  mul_one f := (comm ..).trans (unit f)
  zero_mul := null
  mul_zero f := (comm ..).trans (null f)
  left_distrib := dist
  right_distrib f g h := by simp only [comm _ h, dist]

instance : IsOrderedRing (SF V) :=
  have : ZeroLEOneClass (SF V) := ⟨fun B => by rw [one_at, zero_at]; /-> ⊢ 0 ≤ if B = ∅ then 1 else 0 -/ positivity⟩
  .of_mul_nonneg fun _ _ h k _ => sum_nonneg fun _ _ => mul_nonneg (h _) (k _)

def D : SF V := ⟨fun B => #B * f B⟩

theorem D_add : (f + g).D = f.D + g.D := eq_of fun _ => mul_add ..
theorem D_sub : (f - g).D = f.D - g.D := eq_of fun _ => mul_sub ..
theorem D_mul : (f * g).D = f.D * g + f * g.D := eq_of fun B => by
  --> ⊢ (f * g).D.val B = (f.D * g + f * g.D).val B
  simp only [add_at, mul_at]
  --> ⊢ (f * g).D.val B = ∑ S ∈ B.powerset, f.D.val S * g.val (B \ S) + ∑ S ∈ B.powerset, f.val S * g.D.val (B \ S)
  simp only [D, mul_at, mul_sum, ← sum_add_distrib]
  --> ⊢ ∑ i ∈ B.powerset, ↑(#B) * (f.val i * g.val (B \ i)) = ∑ x ∈ B.powerset, (↑(#x) * f.val x * g.val (B \ x) + f.val x * (↑(#(B \ x)) * g.val (B \ x)))
  refine sum_congr rfl fun S h => ?_
  --> S : Finset V;  h : S ∈ B.powerset
  --> ⊢ ↑(#B) * (f.val S * g.val (B \ S)) = ↑(#S) * f.val S * g.val (B \ S) + f.val S * (↑(#(B \ S)) * g.val (B \ S))
  rw [cast_card_sdiff (mem_powerset.1 h)]; /-> ⊢ ↑(#B) * (f.val S * g.val (B \ S)) = ↑(#S) * f.val S * g.val (B \ S) + f.val S * ((↑(#B) - ↑(#S)) * g.val (B \ S)) -/ ring

theorem D_mono {f g : SF V} (h : f ≤ g) : f.D ≤ g.D := fun B =>
  mul_le_mul_of_nonneg_left (h B) (Nat.cast_nonneg _)
theorem D_nonneg {f : SF V} (h : 0 ≤ f) : 0 ≤ f.D := fun B => mul_nonneg (Nat.cast_nonneg _) (h B)

end SF
open SF

variable [DecidableEq V] {P Q F G : SF V} {k M : ℝ}

/-- The sum over partitions of `B` of the product of `P` over the blocks. -/
def cexp' (P : SF V) (B : Finset V) : ℝ :=
  if B = ∅ then 1 else (∑ S ∈ B.powerset, if h : #(B \ S) < #B then P.D S * cexp' P (B \ S) else 0) / #B
termination_by #B

def cexp (P : SF V) : SF V := ⟨cexp' P⟩

@[simp] theorem cexp_empty : cexp P ∅ = 1 := by dsimp only [cexp]; rw [cexp']; /-> ⊢ (if ∅ = ∅ then 1 else (∑ S ∈ ∅.powerset, if h : #(∅ \ S) < #∅ then P.D.val S * cexp' P (∅ \ S) else 0) / ↑(#∅)) = 1 -/ simp

theorem D_cexp : (cexp P).D = P.D * cexp P := eq_of fun B => by
  --> ⊢ (cexp P).D.val B = (P.D * cexp P).val B
  rw [mul_at]
  --> ⊢ (cexp P).D.val B = ∑ S ∈ B.powerset, P.D.val S * (cexp P).val (B \ S)
  by_cases h : B = ∅
  --> h : B = ∅
  · simp [h, D]
  --> h : ¬B = ∅
  dsimp only [D, cexp]
  --> ⊢ ↑(#B) * cexp' P B = ∑ S ∈ B.powerset, ↑(#S) * P.val S * cexp' P (B \ S)
  rw [cexp', if_neg h, mul_div_cancel₀ _ (by simpa)]
  --> ⊢ (∑ S ∈ B.powerset, if h : #(B \ S) < #B then P.D.val S * cexp' P (B \ S) else 0) = …
  refine sum_congr rfl fun S hS => ?_
  --> S : Finset V;  hS : S ∈ B.powerset
  --> ⊢ (if h : #(B \ S) < #B then P.D.val S * cexp' P (B \ S) else 0) = ↑(#S) * P.val S * cexp' P (B \ S)
  have := card_sdiff_add_card_eq_card (mem_powerset.1 hS)
  --> this : #(B \ S) + #S = #B
  split_ifs with k
  --> k : #(B \ S) < #B  ⊢ P.D.val S * cexp' P (B \ S) = ↑(#S) * P.val S * cexp' P (B \ S)
  · rfl
  --> k : ¬#(B \ S) < #B  ⊢ 0 = ↑(#S) * P.val S * cexp' P (B \ S)
  · simp [D, show #S = 0 by omega]

theorem nonneg_of_D (hP : 0 ≤ P) (h0 : 0 ≤ F ∅) (h : P.D * F ≤ F.D) : 0 ≤ F := fun B => by
  --> ⊢ SF.val 0 B ≤ F.val B
  induction B using Finset.strongInduction with | _ B ih
  --> ih : ∀ t ⊂ B, SF.val 0 t ≤ F.val t
  rcases B.eq_empty_or_nonempty with rfl | hB
  --> ih : ∀ t ⊂ ∅, SF.val 0 t ≤ F.val t  ⊢ SF.val 0 ∅ ≤ F.val ∅
  · exact h0
  --> hB : B.Nonempty
  refine nonneg_of_mul_nonneg_right (le_trans (sum_nonneg fun S hS => ?_) (h B)) (by simpa)
  --> S : Finset V;  hS : S ∈ B.powerset  ⊢ 0 ≤ P.D.val S * F.val (B \ S)
  rcases S.eq_empty_or_nonempty with rfl | k
  --> hS : ∅ ∈ B.powerset  ⊢ 0 ≤ P.D.val ∅ * F.val (B \ ∅)
  · simp [D]
  --> k : S.Nonempty
  exact mul_nonneg (D_nonneg hP S) (ih _ (sdiff_ssubset (mem_powerset.1 hS) k))

theorem cexp_nonneg (hP : 0 ≤ P) : 0 ≤ cexp P := nonneg_of_D hP (by simp) D_cexp.ge

theorem cexp_unique (hP : 0 ≤ P) (h0 : F ∅ = 1) (h : F.D = P.D * F) : cexp P = F := by
  apply le_antisymm <;> refine sub_nonneg.1 (nonneg_of_D hP (by simp [h0]) ?_) <;>
    rw [D_sub, D_cexp, h, mul_sub]

theorem cexp_mono (hP : 0 ≤ P) (h : P ≤ Q) : cexp P ≤ cexp Q := by
  refine sub_nonneg.1 (nonneg_of_D hP (by simp) ?_)
  --> ⊢ P.D * (cexp Q - cexp P) ≤ (cexp Q - cexp P).D
  rw [D_sub, D_cexp, D_cexp, mul_sub]
  --> ⊢ P.D * cexp Q - P.D * cexp P ≤ Q.D * cexp Q - P.D * cexp P
  exact sub_le_sub_right (mul_le_mul_of_nonneg_right (D_mono h) (cexp_nonneg (hP.trans h))) _

theorem cexp_add (hP : 0 ≤ P) (hQ : 0 ≤ Q) : cexp (P + Q) = cexp P * cexp Q :=
  cexp_unique (add_nonneg hP hQ) (by simp) (by simp only [D_mul, D_add, D_cexp]; /-> ⊢ P.D * cexp P * cexp Q + cexp P * (Q.D * cexp Q) = (P.D + Q.D) * (cexp P * cexp Q) -/ ring)

/-- Independent species. -/
theorem cexp_species (hP : 0 ≤ P) (h : P ≤ Q) (hM : 0 ≤ M) (k : cexp Q ≤ M • cexp P) (n : ℕ) :
    cexp (n • (Q - P) + P) ≤ M ^ n • cexp P := by
  have hG := sub_nonneg.2 h
  --> hG : 0 ≤ Q - P
  induction n with
  --> ⊢ cexp (0 • (Q - P) + P) ≤ M ^ 0 • cexp P
  | zero => simp
  | succ n ih =>
    --> ih : cexp (n • (Q - P) + P) ≤ M ^ n • cexp P  ⊢ cexp ((n + 1) • (Q - P) + P) ≤ M ^ (n + 1) • cexp P
    rw [succ_nsmul', add_assoc, cexp_add hG (add_nonneg (nsmul_nonneg hG n) hP), pow_succ, mul_smul]
    --> ⊢ cexp (Q - P) * cexp (n • (Q - P) + P) ≤ M ^ n • M • cexp P
    refine (mul_le_mul_of_nonneg_left ih (cexp_nonneg hG)).trans ?_
    --> ⊢ cexp (Q - P) * M ^ n • cexp P ≤ M ^ n • M • cexp P
    rw [scal, ← cexp_add hG hP, sub_add_cancel]
    --> ⊢ M ^ n • cexp Q ≤ M ^ n • M • cexp P
    exact smul_le_smul_of_nonneg_left k (pow_nonneg hM n)

theorem cexp_lower (hP : 0 ≤ P) (h : P ≤ Q) (h0 : P ∅ = Q ∅) : (Q - P) * cexp P ≤ cexp Q - cexp P := by
  have hG := sub_nonneg.2 h
  --> hG : 0 ≤ Q - P
  refine sub_nonneg.1 (nonneg_of_D (hP.trans h) (by simp [h0]) (sub_nonneg.1 ?_))
  --> ⊢ 0 ≤ (cexp Q - cexp P - (Q - P) * cexp P).D - Q.D * (cexp Q - cexp P - (Q - P) * cexp P)
  refine (mul_nonneg (mul_nonneg hG (D_nonneg hG)) (cexp_nonneg hP)).trans_eq ?_
  --> ⊢ (Q - P) * (Q - P).D * cexp P = …
  simp only [D_mul, D_sub, D_cexp]; /-> ⊢ (Q - P) * (Q.D - P.D) * cexp P = Q.D * cexp Q - P.D * cexp P - ((Q.D - P.D) * cexp P + (Q - P) * (P.D * cexp P)) - … -/ ring

theorem cexp_upper (hP : 0 ≤ P) (h : P ≤ Q) : cexp Q ≤ cexp P + (Q - P) * cexp Q := by
  have hG := sub_nonneg.2 h
  --> hG : 0 ≤ Q - P
  refine sub_nonneg.1 (nonneg_of_D hP (by simpa using h ∅) (sub_nonneg.1 ?_))
  --> ⊢ 0 ≤ (cexp P + (Q - P) * cexp Q - cexp Q).D - P.D * (cexp P + (Q - P) * cexp Q - cexp Q)
  refine (mul_nonneg (mul_nonneg hG (D_nonneg hG)) (cexp_nonneg (hP.trans h))).trans_eq ?_
  --> ⊢ (Q - P) * (Q - P).D * cexp Q = …
  simp only [D_mul, D_sub, D_add, D_cexp]; /-> ⊢ (Q - P) * (Q.D - P.D) * cexp Q = P.D * cexp P + ((Q.D - P.D) * cexp Q + (Q - P) * (Q.D * cexp Q)) - Q.D * cexp Q - … -/ ring

/-- Single out one block, and pay for it with a difference of two other models. -/
theorem cexp_compare {ι : Type} [Fintype ι] {A A' : ι → SF V} {t : ι → ℝ} (hP : 0 ≤ P) (hQ : 0 ≤ Q)
    (hA : ∀ i, 0 ≤ A i) (hA' : ∀ i, A i ≤ A' i) (h0 : ∀ i, A i ∅ = A' i ∅) (hk : 0 ≤ k) (ht : ∀ i, 0 ≤ t i)
    (h : ∀ i, Q ≤ P + k • (A' i - A i)) (hZ : cexp Q ≤ ∑ i, t i • cexp (A i)) :
    cexp Q ≤ cexp P + ∑ i, t i • k • (cexp (A' i) - cexp (A i)) := by
  let R : SF V := ⟨fun B => min (P B) (Q B)⟩
  have hR : 0 ≤ R := fun B => le_min (hP B) (hQ B)
  have hRQ : R ≤ Q := fun B => min_le_right ..
  refine (cexp_upper hR hRQ).trans (add_le_add (cexp_mono hR fun B => min_le_left ..)
    ((mul_le_mul_of_nonneg_left hZ (sub_nonneg.2 hRQ)).trans ?_))
  --> ⊢ (Q - R) * ∑ i, t i • cexp (A i) ≤ ∑ i, t i • k • (cexp (A' i) - cexp (A i))
  simp only [mul_sum, scal]
  --> ⊢ ∑ x, t x • ((Q - R) * cexp (A x)) ≤ ∑ i, t i • k • (cexp (A' i) - cexp (A i))
  refine sum_le_sum fun i _ => smul_le_smul_of_nonneg_left
    (le_trans ?_ (smul_le_smul_of_nonneg_left (cexp_lower (hA i) (hA' i) (h0 i)) hk)) (ht i)
  --> i : ι;  x✝ : i ∈ univ  ⊢ (Q - R) * cexp (A i) ≤ k • ((A' i - A i) * cexp (A i))
  rw [mul_comm, mul_comm (A' i - _), ← scal]
  --> ⊢ cexp (A i) * (Q - R) ≤ cexp (A i) * k • (A' i - A i)
  refine mul_le_mul_of_nonneg_left (fun B => sub_le_comm.1 (le_min ?_ ?_)) (cexp_nonneg (hA i))
  --> B : Finset V  ⊢ equiv.toFun Q B - (k • (A' i - A i)).val B ≤ P.val B
  · exact sub_le_iff_le_add.2 (h i B)
  --> B : Finset V  ⊢ equiv.toFun Q B - (k • (A' i - A i)).val B ≤ Q.val B
  · exact sub_le_self _ (mul_nonneg hk (sub_nonneg.2 (hA' i B)))

end
end Potts.B3
end

section -- Link.FK
/-! Correlation inequalities on a finite graph with edges `u e — v e`, through subgroups of `V → Col`. -/
namespace Potts.Link
noncomputable section
open Finset

section Group
variable {Γ Γ' : Type} [AddCommGroup Γ] [AddCommGroup Γ']
open AddSubgroup

theorem card_inf_mul (A B : AddSubgroup Γ) : Nat.card ↥(A ⊓ B) * A.relIndex B = Nat.card B := by
  simpa using relIndex_inf_mul_relIndex ⊥ A B

theorem card_mul_card [Finite Γ] {A B C D : AddSubgroup Γ} (hC : A ⊔ B ≤ C) (hD : A ⊓ B ≤ D) :
    Nat.card A * Nat.card B ≤ Nat.card C * Nat.card D := by
  refine le_trans (le_of_eq ?_) (Nat.mul_le_mul (card_le_of_le hC) (card_le_of_le hD))
  --> ⊢ Nat.card ↥A * Nat.card ↥B = Nat.card ↥(A ⊔ B) * Nat.card ↥(A ⊓ B)
  rw [← card_inf_mul A B, ← card_inf_mul A (A ⊔ B), inf_sup_self, relIndex_sup_left]; /-> ⊢ Nat.card ↥A * (Nat.card ↥(A ⊓ B) * A.relIndex B) = Nat.card ↥A * A.relIndex B * Nat.card ↥(A ⊓ B) -/ ring

theorem card_le_ker [Finite Γ'] (f : Γ →+ Γ') (B : AddSubgroup Γ) :
    Nat.card B ≤ Nat.card ↥(f.ker ⊓ B) * Nat.card Γ' := by
  rw [← card_inf_mul f.ker B, relIndex_ker]
  --> ⊢ Nat.card ↥(f.ker ⊓ B) * Nat.card ↥(AddSubgroup.map f B) ≤ Nat.card ↥(f.ker ⊓ B) * Nat.card Γ'
  exact Nat.mul_le_mul_left _ (card_le_card_addGroup _)

open Classical in
def ZG [Fintype Γ] (w : Γ → ℝ) (G : AddSubgroup Γ) : ℝ := ∑ σ, if σ ∈ G then w σ else 0

theorem ZG_eq [Fintype Γ] (w : Γ → ℝ) (G : AddSubgroup Γ) (P : Γ → Prop) [DecidablePred P]
    (h : ∀ σ, σ ∈ G ↔ P σ) : ZG w G = ∑ σ, if P σ then w σ else 0 := by
  simp only [ZG, h]

theorem ZG_pos [Fintype Γ] {w : Γ → ℝ} (hw : ∀ σ, 0 < w σ) (G : AddSubgroup Γ) : 0 < ZG w G :=
  sum_pos' (fun σ _ => by have := hw σ; positivity) ⟨0, mem_univ _, by simp [hw]⟩

end Group

variable {V E : Type} (u v : E → V) {β β' : ℝ}

def agree (A : Finset E) : AddSubgroup (V → Col) where
  carrier := {σ | ∀ e ∈ A, σ (u e) = σ (v e)}
  zero_mem' := by simp
  add_mem' := by simp +contextual
  neg_mem' := by simp

def supp (Λ : Set V) : AddSubgroup (V → Col) where
  carrier := {σ | ∀ x ∉ Λ, σ x = 0}
  zero_mem' := by simp
  add_mem' := by simp +contextual
  neg_mem' := by simp

theorem mem_supp {Λ : Set V} {σ : V → Col} : σ ∈ supp Λ ↔ ∀ x ∉ Λ, σ x = 0 := Iff.rfl

theorem mem_supp_diff (Λ : Set V) (y : V) (σ : V → Col) :
    σ ∈ supp (Λ \ {y}) ↔ σ ∈ supp Λ ∧ σ y = 0 := by
  simp only [mem_supp]; /-> ⊢ (∀ x ∉ Λ \ {y}, σ x = 0) ↔ (∀ x ∉ Λ, σ x = 0) ∧ σ y = 0 -/ grind

def diffHom (x y : V) : (V → Col) →+ Col :=
  Pi.evalAddMonoidHom (fun _ => Col) x - Pi.evalAddMonoidHom (fun _ => Col) y

theorem mem_diffKer (x y : V) (σ : V → Col) : σ ∈ (diffHom x y).ker ↔ σ x = σ y := by
  simp [diffHom, sub_eq_zero]

variable [Fintype E]

def wG (β : ℝ) (σ : V → Col) : ℝ := ∏ e, W β (σ (u e)) (σ (v e))

theorem wG_pos (β : ℝ) (σ : V → Col) : 0 < wG u v β σ := prod_pos fun _ _ => W_pos ..

theorem prod_W [DecidableEq E] (β : ℝ) (s t : E → Col) : ∏ e, W β (s e) (t e) =
    ∑ A : Finset E, (Real.exp β - 1) ^ A.card * if ∀ e ∈ A, s e = t e then 1 else 0 := by
  have (a b : Col) : W β a b = 1 + if a = b then Real.exp β - 1 else 0 := by unfold W; /-> ⊢ (if a = b then Real.exp β else 1) = 1 + if a = b then Real.exp β - 1 else 0 -/ split_ifs <;> simp
  simp [this, prod_one_add, prod_ite_zero]

variable [Fintype V] [DecidableEq V]

theorem ZG_fk (β : ℝ) (G : AddSubgroup (V → Col)) :
    ZG (wG u v β) G = ∑ A : Finset E, (Real.exp β - 1) ^ A.card * Nat.card ↥(G ⊓ agree u v A) := by
  classical
  simp only [ZG, wG, prod_W, ← sum_filter]
  --> ⊢ (∑ a with a ∈ G, ∑ A, (Real.exp β - 1) ^ #A * if ∀ e ∈ A, a (u e) = a (v e) then 1 else 0) = …
  rw [sum_comm]
  --> ⊢ (∑ y, ∑ x with x ∈ G, (Real.exp β - 1) ^ #y * if ∀ e ∈ y, x (u e) = x (v e) then 1 else 0) = …
  refine sum_congr rfl fun A _ => ?_
  --> A : Finset E;  x✝ : A ∈ univ
  --> ⊢ (∑ x with x ∈ G, (Real.exp β - 1) ^ #A * if ∀ e ∈ A, x (u e) = x (v e) then 1 else 0) = …
  rw [← mul_sum, sum_boole, Nat.card_eq_fintype_card, Fintype.card_subtype, filter_filter]
  --> ⊢ (Real.exp β - 1) ^ #A * ↑(#{a | a ∈ G ∧ ∀ e ∈ A, a (u e) = a (v e)}) = (Real.exp β - 1) ^ #A * ↑(#{x | x ∈ G ⊓ agree u v A})
  congr

/-- Griffiths' second inequality. -/
theorem griffiths (h0 : 0 ≤ β') (hβ : β' ≤ β) {A B C D : AddSubgroup (V → Col)} (hA : A ≤ C)
    (hB : B ≤ C) (hD : A ⊓ B ≤ D) :
    ZG (wG u v β') A * ZG (wG u v β) B ≤ ZG (wG u v β') C * ZG (wG u v β) D := by
  classical
  have h1 : 0 ≤ Real.exp β' - 1 := sub_nonneg.2 (Real.one_le_exp h0)
  have h2 : Real.exp β' - 1 ≤ Real.exp β - 1 := by gcongr
  simp only [ZG_fk]
  --> ⊢ (∑ A_1, (Real.exp β' - 1) ^ #A_1 * ↑(Nat.card ↥(A ⊓ agree u v A_1))) * ∑ A, (Real.exp β - 1) ^ #A * ↑(Nat.card ↥(B ⊓ agree u v A)) ≤ (∑ A, (Real.exp β' - 1) ^ #A * ↑(Nat.card ↥(C ⊓ agree u v A))) * ∑ A, (Real.exp β - 1) ^ #A * ↑(Nat.card ↥(D ⊓ agree u v A))
  generalize Real.exp β' - 1 = x at *
  --> x : ℝ;  h1 : 0 ≤ x;  h2 : x ≤ Real.exp β - 1
  --> ⊢ (∑ A_1, x ^ #A_1 * ↑(Nat.card ↥(A ⊓ agree u v A_1))) * … ≤ (∑ A, x ^ #A * ↑(Nat.card ↥(C ⊓ agree u v A))) * …
  generalize Real.exp β - 1 = y at *
  --> y : ℝ;  h2 : x ≤ y
  --> ⊢ … * ∑ A, y ^ #A * ↑(Nat.card ↥(B ⊓ agree u v A)) ≤ … * ∑ A, y ^ #A * ↑(Nat.card ↥(D ⊓ agree u v A))
  have h3 := h1.trans h2
  --> h3 : 0 ≤ y
  have pos {z : ℝ} (hz : 0 ≤ z) (m n : ℕ) : 0 ≤ z ^ m * n := by positivity
  refine four_functions_theorem_univ _ _ _ _ (fun _ => pos h1 ..) (fun _ => pos h3 ..)
    (fun _ => pos h1 ..) (fun _ => pos h3 ..) fun s t => ?_
  --> s t : Finset E
  --> ⊢ x ^ #s * ↑(Nat.card ↥(A ⊓ agree u v s)) * (y ^ #t * ↑(Nat.card ↥(B ⊓ agree u v t))) ≤ x ^ #(s ⊓ t) * ↑(Nat.card ↥(C ⊓ agree u v (s ⊓ t))) * (y ^ #(s ⊔ t) * ↑(Nat.card ↥(D ⊓ agree u v (s ⊔ t))))
  rw [mul_mul_mul_comm, mul_mul_mul_comm (x ^ #(s ⊓ t))]
  --> ⊢ x ^ #s * y ^ #t * (↑(Nat.card ↥(A ⊓ agree u v s)) * ↑(Nat.card ↥(B ⊓ agree u v t))) ≤ x ^ #(s ⊓ t) * y ^ #(s ⊔ t) * (… * …)
  refine mul_le_mul ?_ ?_ (by positivity) (by positivity)
  --> ⊢ x ^ #s * y ^ #t ≤ x ^ #(s ⊓ t) * y ^ #(s ⊔ t)
  · rw [sup_eq_union, inf_eq_inter, ← card_sdiff_add_card, ← card_inter_add_card_sdiff s t, pow_add,
      pow_add, mul_assoc]
    --> ⊢ x ^ #(s ∩ t) * (x ^ #(s \ t) * y ^ #t) ≤ x ^ #(s ∩ t) * (y ^ #(s \ t) * y ^ #t)
    gcongr
  --> ⊢ ↑(Nat.card ↥(A ⊓ agree u v s)) * ↑(Nat.card ↥(B ⊓ agree u v t)) ≤ … * …
  · norm_cast
    --> ⊢ Nat.card ↥(A ⊓ agree u v s) * Nat.card ↥(B ⊓ agree u v t) ≤ Nat.card ↥(C ⊓ agree u v (s ⊓ t)) * Nat.card ↥(D ⊓ agree u v (s ⊔ t))
    exact card_mul_card (sup_le (inf_le_inf hA fun σ h e he => h e (mem_inter.1 he).1)
      (inf_le_inf hB fun σ h e he => h e (mem_inter.1 he).2))
      fun σ h => ⟨hD ⟨h.1.1, h.2.1⟩, fun e he => (mem_union.1 he).elim (h.1.2 e) (h.2.2 e)⟩

/-- The probability of colour 0 at `y`, given colour 0 outside `Λ`. -/
def mag (w : (V → Col) → ℝ) (Λ : Set V) (y : V) : ℝ := ZG w (supp (Λ \ {y})) / ZG w (supp Λ)

theorem le_mag (h0 : 0 ≤ β') (hβ : β' ≤ β) {A C : AddSubgroup (V → Col)} {Λ : Set V} {y : V}
    (hA : A ≤ C) (hB : supp Λ ≤ C) (h : ∀ σ ∈ A, σ ∈ supp Λ → σ y = 0) :
    ZG (wG u v β') A / ZG (wG u v β') C ≤ mag (wG u v β) Λ y := by
  rw [mag, div_le_div_iff₀ (ZG_pos (wG_pos u v _) _) (ZG_pos (wG_pos u v _) _)]
  --> ⊢ ZG (wG u v β') A * ZG (wG u v β) (supp Λ) ≤ ZG (wG u v β) (supp (Λ \ {y})) * ZG (wG u v β') C
  exact (griffiths u v h0 hβ hA hB fun σ k => (mem_supp_diff ..).2 ⟨k.2, h σ k.1 k.2⟩).trans_eq
    (mul_comm _ _)

theorem mag_mono (h0 : 0 ≤ β') (hβ : β' ≤ β) {Λ Λ' : Set V} (h : Λ ⊆ Λ') (y : V) :
    mag (wG u v β') Λ' y ≤ mag (wG u v β) Λ y :=
  le_mag u v h0 hβ (fun _ k => ((mem_supp_diff ..).1 k).1) (fun _ k x hx => k x fun l => hx (h l))
    fun _ k _ => ((mem_supp_diff ..).1 k).2

/-- Griffiths' first inequality. -/
theorem ZG_le_ker {Γ' : Type} [AddCommGroup Γ'] [Finite Γ'] (hβ : 0 ≤ β) (f : (V → Col) →+ Γ') :
    ZG (wG u v β) ⊤ ≤ ZG (wG u v β) f.ker * Nat.card Γ' := by
  simp only [ZG_fk, sum_mul, mul_assoc, top_inf_eq]
  --> ⊢ ∑ x, (Real.exp β - 1) ^ #x * ↑(Nat.card ↥(agree u v x)) ≤ ∑ x, (Real.exp β - 1) ^ #x * (↑(Nat.card ↥(f.ker ⊓ agree u v x)) * ↑(Nat.card Γ'))
  have h1 : 0 ≤ Real.exp β - 1 := sub_nonneg.2 (Real.one_le_exp hβ)
  gcongr
  --> x : Finset E;  a✝ : x ∈ univ
  --> ⊢ ↑(Nat.card ↥(agree u v x)) ≤ ↑(Nat.card ↥(f.ker ⊓ agree u v x)) * ↑(Nat.card Γ')
  exact_mod_cast card_le_ker f _

/-- A twist `γ` that a gauge `U` moves from the sites `P` to the sites `Q` is felt only if they are
connected. -/
theorem twist_le {ι : Type} [Fintype ι] (hβ : 0 ≤ β) (γ : E → Col) (U : V → Col) (P Q : ι → V)
    (hP : ∀ e, (∀ i, P i ≠ v e) → γ e = 0) (hQ : ∀ e, (∀ j, Q j ≠ v e) → U (u e) = U (v e) + γ e) :
    29 * (ZG (wG u v β) ⊤ - ∑ σ : V → Col, ∏ e, W β (σ (u e)) (σ (v e) + γ e)) ≤
      ∑ k : ι × ι, (30 * ZG (wG u v β) (diffHom (P k.1) (Q k.2)).ker - ZG (wG u v β) ⊤) := by
  classical
  simp only [ZG_fk, prod_W, top_inf_eq]
  --> ⊢ 29 * (∑ x, (Real.exp β - 1) ^ #x * ↑(Nat.card ↥(agree u v x)) - ∑ x, ∑ A, (Real.exp β - 1) ^ #A * if ∀ e ∈ A, x (u e) = x (v e) + γ e then 1 else 0) ≤ ∑ x, (30 * ∑ A, (Real.exp β - 1) ^ #A * ↑(Nat.card ↥((diffHom (P x.1) (Q x.2)).ker ⊓ agree u v A)) - ∑ x, (Real.exp β - 1) ^ #x * ↑(Nat.card ↥(agree u v x)))
  rw [sum_comm]
  --> ⊢ 29 * (… - ∑ y, ∑ x, (Real.exp β - 1) ^ #y * if ∀ e ∈ y, x (u e) = x (v e) + γ e then 1 else 0) ≤ …
  simp only [← mul_sum]
  --> ⊢ 29 * (… - ∑ x, (Real.exp β - 1) ^ #x * ∑ i, if ∀ e ∈ x, i (u e) = i (v e) + γ e then 1 else 0) ≤ …
  simp only [mul_sum _ _ (30 : ℝ), mul_sum _ _ (29 : ℝ), ← sum_sub_distrib, mul_left_comm (30 : ℝ),
    ← mul_sub, mul_left_comm (29 : ℝ)]
  --> ⊢ ∑ x, (Real.exp β - 1) ^ #x * (29 * (↑(Nat.card ↥(agree u v x)) - …)) ≤ ∑ x, ∑ x_1, (Real.exp β - 1) ^ #x_1 * (30 * ↑(Nat.card ↥((diffHom (P x.1) (Q x.2)).ker ⊓ agree u v x_1)) - ↑(Nat.card ↥(agree u v x_1)))
  rw [sum_comm]
  --> ⊢ … ≤ ∑ y, ∑ x, (Real.exp β - 1) ^ #y * (30 * ↑(Nat.card ↥((diffHom (P x.1) (Q x.2)).ker ⊓ agree u v y)) - ↑(Nat.card ↥(agree u v y)))
  refine sum_le_sum fun A _ => ?_
  --> A : Finset E;  x✝ : A ∈ univ
  --> ⊢ (Real.exp β - 1) ^ #A * (29 * (↑(Nat.card ↥(agree u v A)) - ∑ i, if ∀ e ∈ A, i (u e) = i (v e) + γ e then 1 else 0)) ≤ ∑ x, (Real.exp β - 1) ^ #A * (30 * ↑(Nat.card ↥((diffHom (P x.1) (Q x.2)).ker ⊓ agree u v A)) - ↑(Nat.card ↥(agree u v A)))
  rw [← mul_sum, sum_boole]
  --> ⊢ (Real.exp β - 1) ^ #A * (29 * (↑(Nat.card ↥(agree u v A)) - ↑(#{x | ∀ e ∈ A, x (u e) = x (v e) + γ e}))) ≤ (Real.exp β - 1) ^ #A * ∑ i, (30 * ↑(Nat.card ↥((diffHom (P i.1) (Q i.2)).ker ⊓ agree u v A)) - ↑(Nat.card ↥(agree u v A)))
  refine mul_le_mul_of_nonneg_left ?_ (pow_nonneg (sub_nonneg.2 (Real.one_le_exp hβ)) _)
  --> ⊢ 29 * (↑(Nat.card ↥(agree u v A)) - ↑(#{x | ∀ e ∈ A, x (u e) = x (v e) + γ e})) ≤ ∑ i, (30 * ↑(Nat.card ↥((diffHom (P i.1) (Q i.2)).ker ⊓ agree u v A)) - ↑(Nat.card ↥(agree u v A)))
  have h0 (k : ι × ι) (_ : k ∈ univ) :
      0 ≤ (30 * Nat.card ↥((diffHom (P k.1) (Q k.2)).ker ⊓ agree u v A) - Nat.card (agree u v A) : ℝ) := by
    rw [sub_nonneg, mul_comm]
    --> ⊢ ↑(Nat.card ↥(agree u v A)) ≤ ↑(Nat.card ↥((diffHom (P k.1) (Q k.2)).ker ⊓ agree u v A)) * 30
    exact_mod_cast Nat.card_fin 30 ▸ card_le_ker (diffHom (P k.1) (Q k.2)) (agree u v A)
  let R (z : V) : Prop := ∃ i, ∀ σ ∈ agree u v A, σ (P i) = σ z
  by_cases h : ∃ j, R (Q j)
  --> h : ∃ j, R (Q j)
  · obtain ⟨j, i, h⟩ := h
    --> j i : ι;  h : ∀ σ ∈ agree u v A, σ (P i) = σ (Q j)
    refine le_trans ?_ (single_le_sum h0 (mem_univ (i, j)))
    --> ⊢ … ≤ 30 * ↑(Nat.card ↥((diffHom (P (i, j).1) (Q (i, j).2)).ker ⊓ agree u v A)) - ↑(Nat.card ↥(agree u v A))
    rw [inf_eq_right.2 fun σ k => (mem_diffKer ..).2 (h σ k)]
    --> ⊢ … ≤ 30 * ↑(Nat.card ↥(agree u v A)) - ↑(Nat.card ↥(agree u v A))
    generalize #_ = m
    --> m : ℕ
    --> ⊢ 29 * (↑(Nat.card ↥(agree u v A)) - ↑m) ≤ 30 * ↑(Nat.card ↥(agree u v A)) - ↑(Nat.card ↥(agree u v A))
    linarith [m.cast_nonneg (α := ℝ)]
  --> h : ¬∃ j, R (Q j)
  refine le_trans (mul_nonpos_of_nonneg_of_nonpos (by norm_num) ?_) (sum_nonneg h0)
  --> ⊢ ↑(Nat.card ↥(agree u v A)) - ↑(#{x | ∀ e ∈ A, x (u e) = x (v e) + γ e}) ≤ 0
  rw [sub_nonpos, Nat.cast_le, Nat.card_eq_fintype_card, Fintype.card_subtype]
  --> ⊢ #{x | x ∈ agree u v A} ≤ #{x | ∀ e ∈ A, x (u e) = x (v e) + γ e}
  refine card_le_card_of_injOn (· + fun z => if R z then U z else 0) (fun σ hσ => ?_)
    (add_left_injective _).injOn
  --> σ : V → Col;  hσ : σ ∈ ↑{x | x ∈ agree u v A}
  --> ⊢ (fun x => x + fun z => if R z then U z else 0) σ ∈ ↑{x | ∀ e ∈ A, x (u e) = x (v e) + γ e}
  refine mem_filter.2 ⟨mem_univ _, fun e he => ?_⟩
  --> e : E;  he : e ∈ A  ⊢ … σ (u e) = (fun x => x + fun z => if R z then U z else 0) σ (v e) + γ e
  have h1 : R (u e) ↔ R (v e) := exists_congr fun i => forall₂_congr fun σ k => by rw [k e he]
  simp only [Pi.add_apply, h1, (mem_filter.1 hσ).2 e he]
  --> ⊢ (σ (v e) + if R (v e) then U (u e) else 0) = (σ (v e) + if R (v e) then U (v e) else 0) + γ e
  split_ifs with k
  --> k : R (v e)  ⊢ σ (v e) + U (u e) = σ (v e) + U (v e) + γ e
  · rw [hQ e fun j l => h ⟨j, l ▸ k⟩, add_assoc]
  --> k : ¬R (v e)  ⊢ σ (v e) + 0 = σ (v e) + 0 + γ e
  · rw [hP e fun i l => k ⟨i, fun _ _ => by rw [l]⟩, add_zero, add_zero]

end
end Potts.Link
end

section -- B3.Poly
/-! Sums over edge sets as exponentials of sums over connected ones (owner: helper6). -/
namespace Potts.B3
noncomputable section
open Finset SF

variable {V E S : Type} [DecidableEq E] {r : ℝ} {Φ Ψ : Finset E → ℝ} {ω A : Finset E} {C : Finset V}

def zz (r : ℝ) (Φ : Finset E → ℝ) (A : Finset E) : ℝ := ∑ ω ∈ A.powerset, r ^ #ω * Φ ω

def Xi (r : ℝ) (Φ : Finset E → ℝ) (A : Finset E) : ℝ := zz r Φ A / (1 + r) ^ #A

theorem zz_prod (y : E → ℝ) : zz r (fun ω => ∏ e ∈ ω, y e) A = ∏ e ∈ A, (1 + r * y e) := by
  simp only [prod_one_add, prod_mul_distrib, prod_const, zz]

theorem Xi_mono (hr : 0 ≤ r) (h : Monotone Φ) : Monotone (Xi r Φ) := by
  refine monotone_iff_forall_le_insert.2 fun A e he => ?_
  --> A : Finset E;  e : E;  he : e ∉ A  ⊢ Xi r Φ A ≤ Xi r Φ (insert e A)
  rw [Xi, Xi, card_insert_of_notMem he, pow_succ', ← div_div]
  --> ⊢ zz r Φ A / (1 + r) ^ #A ≤ zz r Φ (insert e A) / (1 + r) / (1 + r) ^ #A
  gcongr
  --> ⊢ zz r Φ A ≤ zz r Φ (insert e A) / (1 + r)
  rw [le_div_iff₀ (by positivity), zz, zz, sum_powerset_insert he, mul_one_add, sum_mul]
  --> ⊢ ∑ ω ∈ A.powerset, r ^ #ω * Φ ω + ∑ i ∈ A.powerset, r ^ #i * Φ i * r ≤ ∑ t ∈ A.powerset, r ^ #t * Φ t + ∑ t ∈ A.powerset, r ^ #(insert e t) * Φ (insert e t)
  refine add_le_add_right (sum_le_sum fun ω hω => ?_) _
  --> ω : Finset E;  hω : ω ∈ A.powerset  ⊢ r ^ #ω * Φ ω * r ≤ r ^ #(insert e ω) * Φ (insert e ω)
  rw [card_insert_of_notMem fun k => he (mem_powerset.1 hω k), pow_succ, mul_right_comm]
  --> ⊢ r ^ #ω * r * Φ ω ≤ r ^ #ω * r * Φ (insert e ω)
  exact mul_le_mul_of_nonneg_left (h (subset_insert ..)) (by positivity)

theorem Xi_super (hr : 0 ≤ r) (h0 : ∀ ω, 0 ≤ Φ ω) (h : ∀ s t, Φ s * Φ t ≤ Φ (s ∩ t) * Φ (s ∪ t))
    (A B : Finset E) : Xi r Φ A * Xi r Φ B ≤ Xi r Φ (A ∩ B) * Xi r Φ (A ∪ B) := by
  simp only [Xi, div_mul_div_comm, ← pow_add, card_inter_add_card_union, zz, powerset_inter, powerset_union]
  --> ⊢ ((∑ ω ∈ A.powerset, r ^ #ω * Φ ω) * ∑ ω ∈ B.powerset, r ^ #ω * Φ ω) / (1 + r) ^ (#A + #B) ≤ ((∑ ω ∈ A.powerset ⊼ B.powerset, r ^ #ω * Φ ω) * ∑ ω ∈ A.powerset ⊻ B.powerset, r ^ #ω * Φ ω) / (1 + r) ^ (#A + #B)
  refine div_le_div_of_nonneg_right ?_ (by positivity)
  --> ⊢ (∑ ω ∈ A.powerset, r ^ #ω * Φ ω) * ∑ ω ∈ B.powerset, r ^ #ω * Φ ω ≤ … * …
  have k : 0 ≤ fun ω => r ^ #ω * Φ ω := fun ω => mul_nonneg (pow_nonneg hr _) (h0 ω)
  refine four_functions_theorem _ _ _ _ k k k k (fun s t => ?_) _ _
  --> s t : Finset E
  --> ⊢ r ^ #s * Φ s * (r ^ #t * Φ t) ≤ r ^ #(s ⊓ t) * Φ (s ⊓ t) * (r ^ #(s ⊔ t) * Φ (s ⊔ t))
  rw [mul_mul_mul_comm, mul_mul_mul_comm (r ^ #(s ⊓ t)), ← pow_add, ← pow_add, ← card_inter_add_card_union]
  --> ⊢ r ^ (#(s ∩ t) + #(s ∪ t)) * (Φ s * Φ t) ≤ r ^ (#(s ⊓ t) + #(s ⊔ t)) * (Φ (s ⊓ t) * Φ (s ⊔ t))
  exact mul_le_mul_of_nonneg_left (h s t) (pow_nonneg hr _)

theorem greedy {f : Finset E → ℝ} (h0 : f ∅ = 0) (hm : Monotone f)
    (h : ∀ s t, f s + f t ≤ f (s ∩ t) + f (s ∪ t)) (A : Finset E) :
    ∃ α : E → ℝ, (∀ e, 0 ≤ α e) ∧ ∑ e ∈ A, α e = f A ∧ ∀ B ⊆ A, f B ≤ ∑ e ∈ B, α e := by
  induction A using Finset.induction with
  --> ⊢ ∃ α, (∀ (e : E), 0 ≤ α e) ∧ ∑ e ∈ ∅, α e = f ∅ ∧ ∀ B ⊆ ∅, f B ≤ ∑ e ∈ B, α e
  | empty => exact ⟨0, by simp [h0]⟩
  | insert e A he ih =>
    --> e : E;  he : e ∉ A;  ih : ∃ α, (∀ (e : E), 0 ≤ α e) ∧ ∑ e ∈ A, α e = f A ∧ ∀ B ⊆ A, f B ≤ ∑ e ∈ B, α e
    --> ⊢ ∃ α, (∀ (e : E), 0 ≤ α e) ∧ ∑ e ∈ insert e A, α e = f (insert e A) ∧ ∀ B ⊆ insert e A, f B ≤ ∑ e ∈ B, α e
    obtain ⟨α, h1, h2, h3⟩ := ih
    --> α : E → ℝ;  h1 : ∀ (e : E), 0 ≤ α e;  h2 : ∑ e ∈ A, α e = f A;  h3 : ∀ B ⊆ A, f B ≤ ∑ e ∈ B, α e
    refine ⟨Function.update α e (f (insert e A) - f A), fun x => ?_, ?_, fun B hB => ?_⟩
    --> x : E  ⊢ 0 ≤ Function.update α e (f (insert e A) - f A) x
    · rw [Function.update_apply]
      --> ⊢ 0 ≤ if x = e then f (insert e A) - f A else α x
      exact ite_nonneg (sub_nonneg.2 (hm (subset_insert ..))) (h1 x)
    --> ⊢ ∑ e_1 ∈ insert e A, Function.update α e (f (insert e A) - f A) e_1 = f (insert e A)
    · simp [he, sum_update_of_notMem, h2]
    --> B : Finset E;  hB : B ⊆ insert e A  ⊢ f B ≤ ∑ e_1 ∈ B, Function.update α e (f (insert e A) - f A) e_1
    by_cases k : e ∈ B
    --> k : e ∈ B
    · have := h B A
      --> this : f B + f A ≤ f (B ∩ A) + f (B ∪ A)
      rw [show B ∩ A = B \ {e} by grind, show B ∪ A = insert e A by grind] at this
      --> this : f B + f A ≤ f (B \ {e}) + f (insert e A)
      rw [sum_update_of_mem k]
      --> ⊢ f B ≤ f (insert e A) - f A + ∑ x ∈ B \ {e}, α x
      linarith [h3 (B \ {e}) (by grind)]
    --> k : e ∉ B
    · rw [sum_update_of_notMem k]
      --> ⊢ f B ≤ ∑ x ∈ B, α x
      exact h3 B (by grind)

variable [Fintype V] [DecidableEq V] [Fintype E] (u v : E → V)

abbrev Flat (ω : Finset E) (σ : V → S) : Prop := ∀ e ∈ ω, σ (u e) = σ (v e)

def Joins (ω : Finset E) (x y : V) : Prop := ∀ p : V → Prop, (∀ e ∈ ω, p (u e) ↔ p (v e)) → (p x ↔ p y)

def Conn (ω : Finset E) (C : Finset V) : Prop := C.Nonempty ∧ ∀ x ∈ C, ∀ y ∈ C, Joins u v ω x y

def edges (B : Finset V) : Finset E := {e | u e ∈ B ∧ v e ∈ B}

def zed (r : ℝ) (Φ : Finset E → ℝ) : SF V := ⟨fun B => zz r Φ (edges u v B)⟩

open Classical in
def pol (r : ℝ) : (Finset E → ℝ) →ₗ[ℝ] SF V where
  toFun Φ := ⟨fun C => ∑ ω ∈ (edges u v C).powerset with Conn u v ω C, r ^ #ω * Φ ω⟩
  map_add' _ _ := eq_of fun _ => (sum_congr rfl fun _ _ => mul_add ..).trans sum_add_distrib
  map_smul' _ _ := eq_of fun _ => (sum_congr rfl fun _ _ => mul_left_comm ..).trans (mul_sum ..).symm

structure Mult (Φ : Finset E → ℝ) : Prop where
  nonneg : ∀ ω, 0 ≤ Φ ω
  one : Φ ∅ = 1
  mul : ∀ C, ∀ s ⊆ edges u v C, ∀ t ⊆ edges u v Cᶜ, Φ (s ∪ t) = Φ s * Φ t

variable {u v}

theorem sub_edges : ω ⊆ edges u v C ↔ ∀ e ∈ ω, u e ∈ C ∧ v e ∈ C := by simp [subset_iff, edges]

theorem zed_univ : zed u v r Φ univ = zz r Φ univ := by simp [zed, edges]

theorem Joins.eq {x y : V} (h : Joins u v ω x y) {σ : V → S} (k : Flat u v ω σ) : σ x = σ y :=
  (h (σ · = σ y) fun e he => by rw [k e he]).2 rfl

theorem pol_mono (hr : 0 ≤ r) (h : ∀ C, ∀ ω ⊆ edges u v C, Conn u v ω C → Φ ω ≤ Ψ ω) :
    pol u v r Φ ≤ pol u v r Ψ := fun C => sum_le_sum fun ω k => by
  --> ⊢ r ^ #ω * Φ ω ≤ r ^ #ω * Ψ ω
  simp only [mem_filter, mem_powerset] at k
  --> k : ω ⊆ edges u v C ∧ Conn u v ω C
  exact mul_le_mul_of_nonneg_left (h C ω k.1 k.2) (pow_nonneg hr _)

theorem pol_nonneg (hr : 0 ≤ r) (h : ∀ ω, 0 ≤ Φ ω) : 0 ≤ pol u v r Φ := fun _ =>
  sum_nonneg fun ω _ => mul_nonneg (pow_nonneg hr _) (h ω)

theorem pol_empty : pol u v r Φ ∅ = 0 := sum_eq_zero (by simp [Conn])

theorem Mult.cexp (hr : 0 ≤ r) (h : Mult u v Φ) : cexp (pol u v r Φ) = zed u v r Φ := by
  classical
  refine cexp_unique (pol_nonneg hr h.nonneg) (by simp [zed, zz, edges, h.one]) (eq_of fun B => ?_)
  --> B : Finset V  ⊢ (zed u v r Φ).D.val B = (((pol u v r) Φ).D * zed u v r Φ).val B
  obtain ⟨cl, hcl⟩ : ∃ cl : V → Finset E → Finset V, ∀ x ω y, y ∈ cl x ω ↔ Joins u v ω x y :=
    ⟨fun x ω => {y | Joins u v ω x y}, by simp⟩
  have k1 (x ω) : x ∈ cl x ω := (hcl ..).2 fun _ _ => Iff.rfl
  have k2 (x ω e) (he : e ∈ ω) : u e ∈ cl x ω ↔ v e ∈ cl x ω := by
    rw [hcl, hcl]; /-> ⊢ Joins u v ω x (u e) ↔ Joins u v ω x (v e) -/ exact forall₂_congr fun p k => by rw [k e he]
  have key : ∑ p ∈ B.powerset.sigma fun C =>
        C ×ˢ {ω ∈ (edges u v C).powerset | Conn u v ω C} ×ˢ (edges u v (B \ C)).powerset,
      r ^ #p.2.2.1 * Φ p.2.2.1 * (r ^ #p.2.2.2 * Φ p.2.2.2) =
      ∑ p ∈ B ×ˢ (edges u v B).powerset, r ^ #p.2 * Φ p.2 := by
    refine sum_nbij' (fun p => (p.2.1, p.2.2.1 ∪ p.2.2.2))
      (fun p => ⟨cl p.1 p.2, p.1, {e ∈ p.2 | u e ∈ cl p.1 p.2}, {e ∈ p.2 | u e ∉ cl p.1 p.2}⟩)
      ?_ ?_ ?_ (fun p _ => by simp only [filter_union_filter_not_eq]) ?_ <;>
      simp only [Sigma.forall, Prod.forall, mem_sigma, mem_product, mem_filter, mem_powerset, sub_edges,
        mem_sdiff]
    --> ⊢ ∀ (a : Finset V) (a_1 : V) (a_2 b : Finset E), (a ⊆ B ∧ a_1 ∈ a ∧ ((∀ e ∈ a_2, u e ∈ a ∧ v e ∈ a) ∧ Conn u v a_2 a) ∧ ∀ e ∈ b, (u e ∈ B ∧ u e ∉ a) ∧ v e ∈ B ∧ v e ∉ a) → a_1 ∈ B ∧ ∀ e ∈ a_2 ∪ b, u e ∈ B ∧ v e ∈ B
    · grind
    --> ⊢ ∀ (a : V) (b : Finset E), (a ∈ B ∧ ∀ e ∈ b, u e ∈ B ∧ v e ∈ B) → cl a b ⊆ B ∧ a ∈ cl a b ∧ ((∀ (e : E), e ∈ b ∧ u e ∈ cl a b → u e ∈ cl a b ∧ v e ∈ cl a b) ∧ Conn u v ({x ∈ b | u x ∈ cl a b}) (cl a b)) ∧ ∀ (e : E), e ∈ b ∧ u e ∉ cl a b → (u e ∈ B ∧ u e ∉ cl a b) ∧ v e ∈ B ∧ v e ∉ cl a b
    · rintro x ω ⟨hx, hω⟩
      --> x : V;  ω : Finset E;  hx : x ∈ B;  hω : ∀ e ∈ ω, u e ∈ B ∧ v e ∈ B
      --> ⊢ cl x ω ⊆ B ∧ x ∈ cl x ω ∧ ((∀ (e : E), e ∈ ω ∧ u e ∈ cl x ω → u e ∈ cl x ω ∧ v e ∈ cl x ω) ∧ Conn u v ({x_1 ∈ ω | u x_1 ∈ cl x ω}) (cl x ω)) ∧ ∀ (e : E), e ∈ ω ∧ u e ∉ cl x ω → (u e ∈ B ∧ u e ∉ cl x ω) ∧ v e ∈ B ∧ v e ∉ cl x ω
      have := k2 x ω
      --> this : ∀ e ∈ ω, u e ∈ cl x ω ↔ v e ∈ cl x ω
      refine ⟨fun y hy => ((hcl ..).1 hy (· ∈ B) fun e he => iff_of_true (hω e he).1 (hω e he).2).1 hx,
        k1 .., ⟨fun e he => ⟨he.2, (this e he.1).1 he.2⟩, ⟨x, k1 ..⟩, fun y hy z hz p hp => ?_⟩,
        fun e he => ⟨⟨(hω e he.1).1, he.2⟩, (hω e he.1).2, (this e he.1).not.1 he.2⟩⟩
      --> y : V;  hy : y ∈ cl x ω;  z : V;  hz : z ∈ cl x ω;  p : V → Prop
      --> hp : ∀ e ∈ {x_1 ∈ ω | u x_1 ∈ cl x ω}, p (u e) ↔ p (v e)  ⊢ p y ↔ p z
      have k y hy := (hcl x ω y).1 hy (fun w => w ∈ cl x ω ∧ p w) fun e he => by
        --> hy✝ : y✝ ∈ cl x ω;  e : E;  he : e ∈ ω  ⊢ u e ∈ cl x ω ∧ p (u e) ↔ v e ∈ cl x ω ∧ p (v e)
        rw [← this e he]; /-> ⊢ u e ∈ cl x ω ∧ p (u e) ↔ u e ∈ cl x ω ∧ p (v e) -/ exact and_congr_right fun l => hp e (mem_filter.2 ⟨he, l⟩)
      --> k : ∀ y ∈ cl x ω, x ∈ cl x ω ∧ p x ↔ y ∈ cl x ω ∧ p y
      simpa [hy, hz] using (k y hy).symm.trans (k z hz)
    --> ⊢ ∀ (a : Finset V) (a_1 : V) (a_2 b : Finset E), (a ⊆ B ∧ a_1 ∈ a ∧ ((∀ e ∈ a_2, u e ∈ a ∧ v e ∈ a) ∧ Conn u v a_2 a) ∧ ∀ e ∈ b, (u e ∈ B ∧ u e ∉ a) ∧ v e ∈ B ∧ v e ∉ a) → ⟨cl a_1 (a_2 ∪ b), (a_1, {x ∈ a_2 ∪ b | u x ∈ cl a_1 (a_2 ∪ b)}, {x ∈ a_2 ∪ b | u x ∉ cl a_1 (a_2 ∪ b)})⟩ = ⟨a, (a_1, a_2, b)⟩
    · rintro C x s t ⟨-, hx, ⟨hs, hc⟩, ht⟩
      --> C : Finset V;  x : V;  s t : Finset E;  hx : x ∈ C
      --> ht : ∀ e ∈ t, (u e ∈ B ∧ u e ∉ C) ∧ v e ∈ B ∧ v e ∉ C;  hs : ∀ e ∈ s, u e ∈ C ∧ v e ∈ C
      --> hc : Conn u v s C
      --> ⊢ ⟨cl x (s ∪ t), (x, {x_1 ∈ s ∪ t | u x_1 ∈ cl x (s ∪ t)}, {x_1 ∈ s ∪ t | u x_1 ∉ cl x (s ∪ t)})⟩ = ⟨C, (x, s, t)⟩
      have : cl x (s ∪ t) = C := by
        ext y
        --> y : V  ⊢ y ∈ cl x (s ∪ t) ↔ y ∈ C
        rw [hcl]
        --> ⊢ Joins u v (s ∪ t) x y ↔ y ∈ C
        exact ⟨fun k => (k (· ∈ C) (by clear * - hs ht; grind)).1 hx,
          fun hy p hp => hc.2 x hx y hy p fun e he => hp e (mem_union_left _ he)⟩
      rw [this]
      --> ⊢ ⟨C, (x, {x ∈ s ∪ t | u x ∈ C}, {x ∈ s ∪ t | u x ∉ C})⟩ = ⟨C, (x, s, t)⟩
      clear * - hs ht
      congr <;> grind
    --> ⊢ ∀ (a : Finset V) (a_1 : V) (a_2 b : Finset E), (a ⊆ B ∧ a_1 ∈ a ∧ ((∀ e ∈ a_2, u e ∈ a ∧ v e ∈ a) ∧ Conn u v a_2 a) ∧ ∀ e ∈ b, (u e ∈ B ∧ u e ∉ a) ∧ v e ∈ B ∧ v e ∉ a) → r ^ #a_2 * Φ a_2 * (r ^ #b * Φ b) = r ^ #(a_2 ∪ b) * Φ (a_2 ∪ b)
    · rintro C x s t ⟨-, -, ⟨hs, -⟩, ht⟩
      --> C : Finset V;  x : V;  s t : Finset E;  ht : ∀ e ∈ t, (u e ∈ B ∧ u e ∉ C) ∧ v e ∈ B ∧ v e ∉ C
      --> hs : ∀ e ∈ s, u e ∈ C ∧ v e ∈ C  ⊢ r ^ #s * Φ s * (r ^ #t * Φ t) = r ^ #(s ∪ t) * Φ (s ∪ t)
      clear hcl k1 k2
      rw [h.mul C s (sub_edges.2 hs) t (sub_edges.2 fun e he => by simp [ht e he]),
        card_union_of_disjoint (disjoint_left.2 fun e k l => (ht e l).1.2 (hs e k).1)]
      --> ⊢ r ^ #s * Φ s * (r ^ #t * Φ t) = r ^ (#s + #t) * (Φ s * Φ t)
      ring
  simp only [sum_sigma, sum_product, ← mul_sum, ← sum_mul, sum_const, nsmul_eq_mul] at key
  --> key : ∑ x ∈ B.powerset, (∑ i ∈ (edges u v x).powerset with Conn u v i x, r ^ #i * Φ i) * (↑(#x) * ∑ i ∈ (edges u v (B \ x)).powerset, r ^ #i * Φ i) = ↑(#B) * ∑ i ∈ (edges u v B).powerset, r ^ #i * Φ i
  exact key.symm.trans (sum_congr rfl fun _ _ => (mul_left_comm ..).trans (mul_assoc ..).symm)

theorem mult_prod {y : E → ℝ} (h : ∀ e, 0 ≤ y e) : Mult u v fun ω => ∏ e ∈ ω, y e :=
  ⟨fun _ => prod_nonneg fun _ _ => h _, rfl, fun _ _ hs _ ht => prod_union
    (disjoint_left.2 fun e k l => mem_compl.1 (sub_edges.1 ht e l).1 (sub_edges.1 hs e k).1)⟩

theorem Conn.card_le (h : Conn u v ω C) : #C ≤ #ω + 1 := by
  by_contra! k
  --> k : #ω + 1 < #C  ⊢ False
  obtain ⟨x, hx⟩ := h.1
  --> x : V;  hx : x ∈ C
  let δ (x : V) (y : C) : ℝ := if x = y then 1 else 0
  obtain ⟨f, h0, hf⟩ := exists_null (.of fun e : Option ω => e.elim (δ x) fun e => δ (u e) - δ (v e))
    (by simpa using k)
  --> f : ↥C → ℝ;  h0 : f ≠ 0
  --> hf : (Matrix.of fun e => e.elim (δ x) fun e => δ (u ↑e) - δ (v ↑e)).mulVec f = 0
  refine h0 (funext fun y => ?_)
  --> y : ↥C  ⊢ f y = 0 y
  have := ((h.2 y y.2 x hx).eq (σ := (δ · ⬝ᵥ f)) fun e he =>
    sub_eq_zero.1 ((sub_dotProduct ..).symm.trans (congrFun hf (some ⟨e, he⟩)))).trans (congrFun hf none)
  --> this : δ ↑y ⬝ᵥ f = 0 none
  simpa only [δ, dotProduct, ← Subtype.ext_iff, ite_mul, one_mul, zero_mul, Fintype.sum_ite_eq,
    Pi.zero_apply] using this

/-- Twisted colourings are determined by one site of each cluster. -/
theorem card_twist (γ : E → Equiv.Perm Col) (x : V) (F : Finset Col)
    (h : ∀ σ : V → Col, (∀ e ∈ ω, σ (u e) = γ e (σ (v e))) → σ x ∈ F) :
    Nat.card {σ : V → Col // ∀ e ∈ ω, σ (u e) = γ e (σ (v e))} * 30 ≤ #F * Nat.card (Link.agree u v ω) := by
  change _ ≤ _ * Nat.card {σ : V → Col // Flat u v ω σ}
  --> ⊢ Nat.card { σ // ∀ e ∈ ω, σ (u e) = (γ e) (σ (v e)) } * 30 ≤ #F * Nat.card { σ // Flat u v ω σ }
  simp only [Nat.card_eq_fintype_card, Fintype.card_subtype]
  --> ⊢ #{x | ∀ e ∈ ω, x (u e) = (γ e) (x (v e))} * 30 ≤ #F * #{x | Flat u v ω x}
  have (p : V → Prop) : ∃ y, (p x → y = x) ∧ ∀ z, p z → p y := by
    by_cases k : ∀ z, p z → p x
    --> k : ∀ (z : V), p z → p x
    · exact ⟨x, fun _ => rfl, k⟩
    --> k : ¬∀ (z : V), p z → p x
    obtain ⟨z, k, l⟩ : ∃ z, p z ∧ ¬p x := by simpa using k
    exact ⟨z, l.elim, fun _ _ => k⟩
  choose root h1 h2 using this
  --> root : (V → Prop) → V;  h1 : ∀ (p : V → Prop), p x → root p = x
  --> h2 : ∀ (p : V → Prop) (z : V), p z → p (root p)
  have h0 := h1 (Joins u v ω x) fun _ _ => Iff.rfl
  --> h0 : root (Joins u v ω x) = x
  change _ * #(univ : Finset Col) ≤ _
  --> ⊢ #{x | ∀ e ∈ ω, x (u e) = (γ e) (x (v e))} * #univ ≤ #F * #{x | Flat u v ω x}
  rw [← card_product, ← card_product]
  --> ⊢ #({x | ∀ e ∈ ω, x (u e) = (γ e) (x (v e))} ×ˢ univ) ≤ #(F ×ˢ {x | Flat u v ω x})
  refine card_le_card_of_injOn (fun p => (p.1 x, fun y => p.1 (root (Joins u v ω y)) + p.2)) ?_ ?_
  --> ⊢ Set.MapsTo (fun p => (p.1 x, fun y => p.1 (root (Joins u v ω y)) + p.2)) ↑… ↑(F ×ˢ {x | Flat u v ω x})
  · rintro ⟨σ, c⟩ k
    --> σ : V → Col;  c : Col;  k : (σ, c) ∈ ↑({x | ∀ e ∈ ω, x (u e) = (γ e) (x (v e))} ×ˢ univ)
    --> ⊢ (fun p => (p.1 x, fun y => p.1 (root (Joins u v ω y)) + p.2)) (σ, c) ∈ ↑(F ×ˢ {x | Flat u v ω x})
    simp only [mem_coe, mem_product, mem_filter, mem_univ, true_and, and_true] at k ⊢
    --> k : ∀ e ∈ ω, σ (u e) = (γ e) (σ (v e))  ⊢ σ x ∈ F ∧ Flat u v ω fun y => σ (root (Joins u v ω y)) + c
    refine ⟨h σ k, fun e he => ?_⟩
    --> e : E;  he : e ∈ ω
    --> ⊢ (fun y => σ (root (Joins u v ω y)) + c) (u e) = (fun y => σ (root (Joins u v ω y)) + c) (v e)
    have : Joins u v ω (u e) = Joins u v ω (v e) := by ext; /-> ⊢ Joins u v ω (u e) x✝ ↔ Joins u v ω (v e) x✝ -/ exact forall₂_congr fun p k => by rw [k e he]
    simp only [this]
  --> ⊢ Set.InjOn (fun p => (p.1 x, fun y => p.1 (root (Joins u v ω y)) + p.2)) ↑…
  · rintro ⟨σ, c⟩ k ⟨τ, d⟩ l m
    --> σ : V → Col;  c : Col;  k : (σ, c) ∈ ↑({x | ∀ e ∈ ω, x (u e) = (γ e) (x (v e))} ×ˢ univ);  τ : V → Col
    --> d : Col;  l : (τ, d) ∈ ↑({x | ∀ e ∈ ω, x (u e) = (γ e) (x (v e))} ×ˢ univ)
    --> m : (fun p => (p.1 x, fun y => p.1 (root (Joins u v ω y)) + p.2)) (σ, c) = (fun p => (p.1 x, fun y => p.1 (root (Joins u v ω y)) + p.2)) (τ, d)
    --> ⊢ (σ, c) = (τ, d)
    simp only [mem_coe, mem_product, mem_filter, mem_univ, true_and, and_true, Prod.mk.injEq] at k l m ⊢
    --> k : ∀ e ∈ ω, σ (u e) = (γ e) (σ (v e));  l : ∀ e ∈ ω, τ (u e) = (γ e) (τ (v e))
    --> m : σ x = τ x ∧ (fun y => σ (root (Joins u v ω y)) + c) = fun y => τ (root (Joins u v ω y)) + d
    --> ⊢ σ = τ ∧ c = d
    obtain rfl : c = d := by simpa [h0, m.1] using congrFun m.2 x
    --> ⊢ σ = τ ∧ c = c
    refine ⟨funext fun y => (h2 (Joins u v ω y) y (fun _ _ => Iff.rfl) (fun z => σ z = τ z) fun e he => ?_).2
      (add_right_cancel (congrFun m.2 y)), rfl⟩
    --> y : V;  e : E;  he : e ∈ ω  ⊢ σ (u e) = τ (u e) ↔ σ (v e) = τ (v e)
    simp [k e he, l e he]

/-! ### Independent colours -/

variable [Fintype S] {π : S → ℝ}

def Ex (π : S → ℝ) (F : (V → S) → ℝ) : ℝ := ∑ σ : V → S, (∏ x, π (σ x)) * F σ

theorem Ex_prod (f : V → S → ℝ) : Ex π (fun σ => ∏ x, f x (σ x)) = ∏ x, ∑ s, π s * f x s := by
  simp only [Ex, Fintype.prod_sum, prod_mul_distrib]

theorem Ex_on (h : ∑ s, π s = 1) (f : S → ℝ) :
    Ex π (fun σ => ∏ x ∈ C, f (σ x)) = (∑ s, π s * f s) ^ #C := by
  simpa [h] using Ex_prod (π := π) fun x s => if x ∈ C then f s else 1

theorem Ex_one (h : ∑ s, π s = 1) : Ex (V := V) π (fun _ => 1) = 1 := by
  simpa using Ex_on (V := V) (C := ∅) h 0

theorem Ex_indep (h : ∑ s, π s = 1) {F G : (V → S) → ℝ}
    (hF : ∀ σ τ, (∀ x ∈ C, σ x = τ x) → F σ = F τ) (hG : ∀ σ τ, (∀ x ∈ Cᶜ, σ x = τ x) → G σ = G τ) :
    Ex π (fun σ => F σ * G σ) = Ex π F * Ex π G := by
  rw [← mul_one (Ex π _), ← Ex_one (V := V) h]
  --> ⊢ ((Ex π fun σ => F σ * G σ) * Ex π fun x => 1) = Ex π F * Ex π G
  simp only [Ex, sum_mul_sum, ← Fintype.sum_prod_type']
  --> ⊢ ∑ x, (∏ x_1, π (x.1 x_1)) * (F x.1 * G x.1) * ((∏ x_1, π (x.2 x_1)) * 1) = ∑ x, (∏ x_1, π (x.1 x_1)) * F x.1 * ((∏ x_1, π (x.2 x_1)) * G x.2)
  have : Function.Involutive fun p : (V → S) × (V → S) => (C.piecewise p.1 p.2, C.piecewise p.2 p.1) :=
    fun p => by ext x <;> by_cases k : x ∈ C <;> simp [k]
  refine (Fintype.sum_bijective _ this.bijective _ _ fun ⟨σ, τ⟩ => ?_).symm
  --> x✝ : (V → S) × (V → S);  σ τ : V → S
  --> ⊢ (∏ x, π ((σ, τ).1 x)) * F (σ, τ).1 * ((∏ x, π ((σ, τ).2 x)) * G (σ, τ).2) = (∏ x, π ((C.piecewise (σ, τ).1 (σ, τ).2, C.piecewise (σ, τ).2 (σ, τ).1).1 x)) * (F (C.piecewise (σ, τ).1 (σ, τ).2, C.piecewise (σ, τ).2 (σ, τ).1).1 * G (C.piecewise (σ, τ).1 (σ, τ).2, C.piecewise (σ, τ).2 (σ, τ).1).1) * ((∏ x, π ((C.piecewise (σ, τ).1 (σ, τ).2, C.piecewise (σ, τ).2 (σ, τ).1).2 x)) * 1)
  have k : (∏ x, π (C.piecewise σ τ x)) * ∏ x, π (C.piecewise τ σ x) = (∏ x, π (σ x)) * ∏ x, π (τ x) := by
    simp only [← prod_mul_distrib]
    --> ⊢ ∏ x, π (C.piecewise σ τ x) * π (C.piecewise τ σ x) = ∏ x, π (σ x) * π (τ x)
    exact prod_congr rfl fun x _ => by by_cases k : x ∈ C <;> simp [k, mul_comm]
  dsimp only
  --> ⊢ (∏ x, π (σ x)) * F σ * ((∏ x, π (τ x)) * G τ) = (∏ x, π (C.piecewise σ τ x)) * (F (C.piecewise σ τ) * G (C.piecewise σ τ)) * ((∏ x, π (C.piecewise τ σ x)) * 1)
  rw [hF (C.piecewise σ τ) σ (by simp +contextual), hG (C.piecewise σ τ) τ (by simp +contextual)]
  --> ⊢ … = (∏ x, π (C.piecewise σ τ x)) * (F σ * G τ) * ((∏ x, π (C.piecewise τ σ x)) * 1)
  linear_combination -(F σ * G τ) * k

/-- Griffiths' first inequality. -/
theorem Ex_cone {φ : S → ℝ} (h : ∀ n, 0 ≤ ∑ s, π s * φ s ^ n) (hr : 0 ≤ r) (ω : Finset E) (l : List V) :
    0 ≤ Ex π fun σ => (l.map fun x => φ (σ x)).prod * ∏ e ∈ ω, (1 + r * (φ (σ (u e)) * φ (σ (v e)))) := by
  induction ω using Finset.induction generalizing l with
  | empty =>
    --> ⊢ 0 ≤ Ex π fun σ => (List.map (fun x => φ (σ x)) l).prod * ∏ e ∈ ∅, (1 + r * (φ (σ (u e)) * φ (σ (v e))))
    refine (prod_nonneg fun x _ => h (l.count x)).trans_eq ((Ex_prod _).symm.trans (congrArg _ ?_))
    --> ⊢ (fun σ => ∏ x, φ (σ x) ^ List.count x l) = …
    ext σ
    --> σ : V → S  ⊢ ∏ x, φ (σ x) ^ List.count x l = …
    rw [prod_empty, mul_one, prod_list_map_count]
    --> ⊢ ∏ x, φ (σ x) ^ List.count x l = ∏ m ∈ l.toFinset, φ (σ m) ^ List.count m l
    exact (prod_subset (subset_univ _) fun x _ k => by simp [List.count_eq_zero.2 (by simpa using k)]).symm
  | insert e ω he ih =>
    --> e : E;  he : e ∉ ω
    --> ih : ∀ (l : List V), 0 ≤ Ex π fun σ => (List.map (fun x => φ (σ x)) l).prod * ∏ e ∈ ω, (1 + r * (φ (σ (u e)) * φ (σ (v e))))
    --> ⊢ 0 ≤ Ex π fun σ => … * ∏ e ∈ insert e ω, …
    refine (add_nonneg (ih l) (mul_nonneg hr (ih (u e :: v e :: l)))).trans_eq ?_
    --> ⊢ ((Ex π fun σ => … * ∏ e ∈ ω, …) + r * Ex π fun σ => (List.map (fun x => φ (σ x)) (u e :: v e :: l)).prod * ∏ e ∈ ω, (1 + r * (φ (σ (u e)) * φ (σ (v e))))) = Ex π fun σ => (List.map (fun x => φ (σ x)) l).prod * ∏ e ∈ insert e ω, (1 + r * (φ (σ (u e)) * φ (σ (v e))))
    simp only [Ex, mul_sum, ← sum_add_distrib, prod_insert he, List.map_cons, List.prod_cons]
    exact sum_congr rfl fun σ _ => by ring

end
end Potts.B3
end

section -- B3.Ring
/-! Random-cluster weights on the torus, with a factor for each fully open ring (owner: helper6). -/
namespace Potts.B3
noncomputable section
open Finset

abbrev Pt (a b c : ℕ) := Fin a × Fin b × Fin c
abbrev Edge (a b c : ℕ) := Pt a b c × Fin 3

variable {a b c : ℕ} [NeZero a] [NeZero b] [NeZero c] {S : Type} {ω : Finset (Edge a b c)}
  {C : Finset (Pt a b c)} {σ : Pt a b c → S} {y : Fin b × Fin c} {i : Fin a}

def tgt (e : Edge a b c) : Pt a b c := e.1 + ![(1, 0), (0, 1, 0), (0, 0, 1)] e.2

@[simp] theorem tgt_zero : tgt ((i, y), 0) = (i + 1, y) := by simp [tgt]

def rings (ω : Finset (Edge a b c)) : Finset (Fin b × Fin c) := {y | ∀ j, ((j, y), 0) ∈ ω}

theorem mem_rings : y ∈ rings ω ↔ ∀ j, ((j, y), 0) ∈ ω := by simp [rings]

def dead (i : Fin a) (ω : Finset (Edge a b c)) : Finset (Edge a b c) :=
  (rings ω).map ⟨fun y => ((i, y), 0), fun _ _ h => congr(($h).1.2)⟩

theorem mem_dead {e} : e ∈ dead i ω ↔ ∃ y ∈ rings ω, ((i, y), 0) = e := mem_map

theorem dead_sub : dead i ω ⊆ ω := fun _ h => let ⟨_, k, l⟩ := mem_dead.1 h; l ▸ mem_rings.1 k i

theorem ring_const (f : Fin a → S) (h : ∀ j ≠ i, f j = f (j + 1)) (j) : f j = f i := by
  obtain ⟨n, rfl⟩ := Nat.exists_eq_succ_of_ne_zero (NeZero.ne a)
  --> n : ℕ;  i : Fin n.succ;  f : Fin n.succ → S;  h : ∀ (j : Fin n.succ), j ≠ i → f j = f (j + 1)
  --> j : Fin n.succ
  rw [← sub_sub_cancel i j]
  --> ⊢ f (i - (i - j)) = f i
  induction i - j using Fin.induction with
  --> ⊢ f (i - 0) = f i
  | zero => simp
  --> k : Fin n;  ih : f (i - k.castSucc) = f i  ⊢ f (i - k.succ) = f i
  | succ k ih => rw [h _ (by simp), ← ih, ← Fin.coeSucc_eq_succ, ← sub_sub, sub_add_cancel]

theorem flat_ring (h : Flat Prod.fst tgt (ω \ dead i ω) σ) (hy : y ∈ rings ω) (j k) : σ (j, y) = σ (k, y) := by
  have := ring_const (i := i) (fun j => σ (j, y)) fun j hj => by
    --> hj : j ≠ i  ⊢ σ (j, y) = σ (j + 1, y)
    simpa using h ((j, y), 0) (by simp [mem_rings.1 hy, mem_dead, hj.symm])
  --> this : ∀ (j : Fin a), σ (j, y) = σ (i, y)
  exact (this j).trans (this k).symm

theorem Conn.card_rings (h : Conn Prod.fst tgt ω C) : #C + #(rings ω) ≤ #ω + 1 := by
  have : Conn Prod.fst tgt (ω \ dead 0 ω) C := ⟨h.1, fun x hx z hz p hp => h.2 x hx z hz p fun e he => by
    --> x : Pt a b c;  hx : x ∈ C;  z : Pt a b c;  hz : z ∈ C;  p : Pt a b c → Prop
    --> hp : ∀ e ∈ ω \ dead 0 ω, p e.1 ↔ p (tgt e);  e : Pt a b c × Fin 3;  he : e ∈ ω  ⊢ p e.1 ↔ p (tgt e)
    by_cases k : e ∈ dead 0 ω
    --> k : e ∈ dead 0 ω
    · obtain ⟨y, l, rfl⟩ := mem_dead.1 k
      --> y : Fin b × Fin c;  l : y ∈ rings ω;  he : ((0, y), 0) ∈ ω;  k : ((0, y), 0) ∈ dead 0 ω
      --> ⊢ p ((0, y), 0).1 ↔ p (tgt ((0, y), 0))
      rw [tgt_zero, flat_ring (fun e he => propext (hp e he)) l]
    --> k : e ∉ dead 0 ω
    · exact hp e (mem_sdiff.2 ⟨he, k⟩)⟩
  have h1 := this.card_le
  --> h1 : #C ≤ #(ω \ dead 0 ω) + 1
  have h2 := card_sdiff_add_card_eq_card (dead_sub (i := 0) (ω := ω))
  --> h2 : #(ω \ dead 0 ω) + #(dead 0 ω) = #ω
  have h3 : #(dead 0 ω) = #(rings ω) := card_map _
  omega

theorem rings_sub (h : ω ⊆ edges Prod.fst tgt C) (hy : y ∈ rings ω) : (0, y) ∈ C :=
  (sub_edges.1 h _ (mem_rings.1 hy 0)).1

theorem rings_union {s t} (hs : s ⊆ edges Prod.fst tgt C) (ht : t ⊆ edges Prod.fst tgt Cᶜ) :
    rings (s ∪ t) = rings s ∪ rings t := by
  simp only [sub_edges, mem_compl] at hs ht
  --> hs : ∀ e ∈ s, e.1 ∈ C ∧ tgt e ∈ C;  ht : ∀ e ∈ t, e.1 ∉ C ∧ tgt e ∉ C
  ext y
  --> y : Fin b × Fin c  ⊢ y ∈ rings (s ∪ t) ↔ y ∈ rings s ∪ rings t
  refine ⟨fun h => ?_, by simp only [mem_rings, mem_union]; /-> ⊢ ((∀ (j : Fin a), ((j, y), 0) ∈ s) ∨ ∀ (j : Fin a), ((j, y), 0) ∈ t) → ∀ (j : Fin a), ((j, y), 0) ∈ s ∨ ((j, y), 0) ∈ t -/ exact fun h j => h.imp (· j) (· j)⟩
  --> h : y ∈ rings (s ∪ t)  ⊢ y ∈ rings s ∪ rings t
  have := flat_ring (i := 0) (σ := (· ∈ C)) (fun e he => by
    --> e : Pt a b c × Fin 3;  he : e ∈ (s ∪ t) \ dead 0 (s ∪ t)
    --> ⊢ (fun x => x ∈ C) e.1 = (fun x => x ∈ C) (tgt e)
    rcases mem_union.1 (mem_sdiff.1 he).1 with k | k
    --> k : e ∈ s
    exacts [by simp [hs e k], by simp [ht e k]]) h 0
  --> this : ∀ (k : Fin a), ((0, y) ∈ C) = ((k, y) ∈ C)
  simp only [mem_rings, mem_union] at h this ⊢
  --> h : ∀ (j : Fin a), ((j, y), 0) ∈ s ∨ ((j, y), 0) ∈ t
  --> ⊢ (∀ (j : Fin a), ((j, y), 0) ∈ s) ∨ ∀ (j : Fin a), ((j, y), 0) ∈ t
  exact (em ((0, y) ∈ C)).imp (fun k j => (h j).resolve_right fun l => (ht _ l).1 (this j ▸ k))
    fun k j => (h j).resolve_left fun l => k (this j ▸ (hs _ l).1)

variable [Fintype S] [DecidableEq S] {π ρ : S → ℝ} {z : Fin 3 → S → ℝ} {r : ℝ}

structure Prob (π : S → ℝ) : Prop where
  pos : ∀ s, 0 < π s
  sum : ∑ s, π s = 1

def del (π : S → ℝ) (z : Fin 3 → S → ℝ) (d : Fin 3) (s t : S) : ℝ := if s = t then z d s / π s else 0

/-- With `ρ = π` the rings do not count as cycles. -/
def Phi (π : S → ℝ) (z : Fin 3 → S → ℝ) (ρ : S → ℝ) (ω : Finset (Edge a b c)) : ℝ :=
  Ex π fun σ : Pt a b c → S => (∏ e ∈ ω, del π z e.2 (σ e.1) (σ (tgt e))) * ∏ y ∈ rings ω, ρ (σ (0, y))

theorem Prob.del_nonneg (h : Prob π) (hz : 0 ≤ z) (d s t) : 0 ≤ del π z d s t :=
  ite_nonneg (div_nonneg (hz d s) (h.pos s).le) le_rfl

theorem Prob.mult (h : Prob π) (hz : 0 ≤ z) (hρ : 0 ≤ ρ) : Mult (E := Edge a b c) Prod.fst tgt (Phi π z ρ) where
  nonneg ω := sum_nonneg fun σ _ => mul_nonneg (prod_nonneg fun _ _ => (h.pos _).le)
    (mul_nonneg (prod_nonneg fun _ _ => h.del_nonneg hz ..) (prod_nonneg fun _ _ => hρ _))
  one := by simp [Phi, rings, Ex_one h.sum]
  mul C s hs t ht := by
    --> ⊢ Phi π z ρ (s ∪ t) = Phi π z ρ s * Phi π z ρ t
    have k {C : Finset (Pt a b c)} {ω} (hs : ω ⊆ edges Prod.fst tgt C) (σ τ : _ → S) (l : ∀ x ∈ C, σ x = τ x) :
        (∏ e ∈ ω, del π z e.2 (σ e.1) (σ (tgt e))) * ∏ y ∈ rings ω, ρ (σ (0, y)) =
        (∏ e ∈ ω, del π z e.2 (τ e.1) (τ (tgt e))) * ∏ y ∈ rings ω, ρ (τ (0, y)) :=
      congrArg₂ _ (prod_congr rfl fun e he => by rw [l _ (sub_edges.1 hs e he).1, l _ (sub_edges.1 hs e he).2])
        (prod_congr rfl fun y hy => by rw [l _ (rings_sub hs hy)])
    refine (congrArg _ (funext fun σ => ?_)).trans (Ex_indep h.sum (k hs) (k ht))
    --> σ : Pt a b c → S
    --> ⊢ (∏ e ∈ s ∪ t, del π z e.2 (σ e.1) (σ (tgt e))) * ∏ y ∈ rings (s ∪ t), ρ (σ (0, y)) = ((∏ e ∈ s, del π z e.2 (σ e.1) (σ (tgt e))) * ∏ y ∈ rings s, ρ (σ (0, y))) * ((∏ e ∈ t, del π z e.2 (σ e.1) (σ (tgt e))) * ∏ y ∈ rings t, ρ (σ (0, y)))
    rw [rings_union hs ht, prod_union, prod_union, mul_mul_mul_comm] <;> refine disjoint_left.2 fun e k l => ?_
    --> e : Fin b × Fin c;  k : e ∈ rings s;  l : e ∈ rings t  ⊢ False
    · exact mem_compl.1 (rings_sub ht l) (rings_sub hs k)
    --> e : Edge a b c;  k : e ∈ s;  l : e ∈ t  ⊢ False
    · exact mem_compl.1 (sub_edges.1 ht e l).1 (sub_edges.1 hs e k).1

theorem Prob.conn (h : Prob π) (hs : ω ⊆ edges Prod.fst tgt C) (hc : Conn Prod.fst tgt ω C) {n : ℕ}
    (hn : #ω + 1 = #C + #(rings ω) + n) :
    Phi π z ρ ω = ∑ s, π s * (∏ e ∈ ω, z e.2 s) * ((π s)⁻¹ ^ n * (ρ s / π s) ^ #(rings ω)) := by
  obtain ⟨x, hx⟩ := hc.1
  --> x : Pt a b c;  hx : x ∈ C
  have (σ : Pt a b c → S) : (∏ e ∈ ω, del π z e.2 (σ e.1) (σ (tgt e))) * ∏ y ∈ rings ω, ρ (σ (0, y)) =
      ∑ s, (∏ x ∈ C, if σ x = s then 1 else 0) * ((∏ e ∈ ω, z e.2 s / π s) * ∏ y ∈ rings ω, ρ s) := by
    rw [Fintype.sum_eq_single (σ x) fun s k => by rw [prod_eq_zero hx (if_neg k.symm), zero_mul]]
    --> ⊢ … = (∏ x_1 ∈ C, if σ x_1 = σ x then 1 else 0) * ((∏ e ∈ ω, z e.2 (σ x) / π (σ x)) * ∏ y ∈ rings ω, ρ (σ x))
    simp only [del, prod_ite_zero, prod_const_one]
    --> ⊢ (if ∀ i ∈ ω, σ i.1 = σ (tgt i) then ∏ i ∈ ω, z i.2 (σ i.1) / π (σ i.1) else 0) * ∏ y ∈ rings ω, ρ (σ (0, y)) = (if ∀ i ∈ C, σ i = σ x then 1 else 0) * …
    by_cases k : ∀ y ∈ C, σ y = σ x
    --> k : ∀ y ∈ C, σ y = σ x
    · have l e he := (sub_edges.1 hs e he).imp (k _) (k _)
      --> l : ∀ e ∈ ω, σ e.1 = σ x ∧ σ (tgt e) = σ x
      rw [if_pos k, if_pos fun e he => (l e he).1.trans (l e he).2.symm, one_mul]
      --> ⊢ (∏ i ∈ ω, z i.2 (σ i.1) / π (σ i.1)) * ∏ y ∈ rings ω, ρ (σ (0, y)) = (∏ e ∈ ω, z e.2 (σ x) / π (σ x)) * ∏ y ∈ rings ω, ρ (σ x)
      exact congrArg₂ _ (prod_congr rfl fun e he => by rw [(l e he).1])
        (prod_congr rfl fun y hy => by rw [k _ (rings_sub hs hy)])
    --> k : ¬∀ y ∈ C, σ y = σ x
    · rw [if_neg k, if_neg fun l => k fun y hy => (hc.2 y hy x hx).eq l, zero_mul, zero_mul]
  have k (s : S) := Ex_on (C := C) h.sum fun t => if t = s then 1 else 0
  --> k : ∀ (s : S), (Ex π fun σ => ∏ x ∈ C, if σ x = s then 1 else 0) = (∑ s_1, π s_1 * if s_1 = s then 1 else 0) ^ #C
  simp only [Phi, Ex, this, mul_sum] at k ⊢
  --> k : ∀ (s : S), (∑ x, (∏ x_1, π (x x_1)) * ∏ x_1 ∈ C, if x x_1 = s then 1 else 0) = …
  --> ⊢ ∑ x, ∑ i, (∏ x_1, π (x x_1)) * ((∏ x_1 ∈ C, if x x_1 = i then 1 else 0) * ((∏ e ∈ ω, z e.2 i / π i) * ∏ y ∈ rings ω, ρ i)) = …
  rw [sum_comm]
  --> ⊢ ∑ y, ∑ x, (∏ x_1, π (x x_1)) * ((∏ x_1 ∈ C, if x x_1 = y then 1 else 0) * ((∏ e ∈ ω, z e.2 y / π y) * ∏ y_1 ∈ rings ω, ρ y)) = …
  refine sum_congr rfl fun s _ => ?_
  --> s : S;  x✝ : s ∈ univ
  --> ⊢ ∑ x, (∏ x_1, π (x x_1)) * ((∏ x_1 ∈ C, if x x_1 = s then 1 else 0) * ((∏ e ∈ ω, z e.2 s / π s) * ∏ y ∈ rings ω, ρ s)) = …
  simp only [← mul_assoc, ← sum_mul, k]
  --> ⊢ ((∑ s_1, π s_1 * if s_1 = s then 1 else 0) ^ #C * ∏ e ∈ ω, z e.2 s / π s) * ∏ y ∈ rings ω, ρ s = (π s * ∏ e ∈ ω, z e.2 s) * (π s)⁻¹ ^ n * (ρ s / π s) ^ #(rings ω)
  have h0 := h.pos s
  --> h0 : 0 < π s
  have h1 := congr(π s ^ $hn)
  --> h1 : π s ^ (#ω + 1) = π s ^ (#C + #(rings ω) + n)
  simp only [mul_ite, mul_one, mul_zero, Fintype.sum_ite_eq', prod_div_distrib, prod_const, div_pow, inv_pow]
  --> ⊢ π s ^ #C * ((∏ x ∈ ω, z x.2 s) / π s ^ #ω) * ρ s ^ #(rings ω) = (π s * ∏ x ∈ ω, z x.2 s) * (π s ^ n)⁻¹ * (ρ s ^ #(rings ω) / π s ^ #(rings ω))
  field_simp
  --> ⊢ (π s ^ #C * ∏ x ∈ ω, z x.2 s) * ρ s ^ #(rings ω) * π s ^ n * π s ^ #(rings ω) = (∏ x ∈ ω, z x.2 s) * π s ^ #ω * ρ s ^ #(rings ω) * π s
  linear_combination -((∏ e ∈ ω, z e.2 s) * ρ s ^ #(rings ω)) * h1

theorem Phi_one : Phi π z 1 ω = Ex π fun σ : Pt a b c → S => ∏ e ∈ ω, del π z e.2 (σ e.1) (σ (tgt e)) := by
  simp [Phi]

theorem Prob.red (h : Prob π) (i : Fin a) : Phi π 1 π ω = Phi π 1 1 (ω \ dead i ω) := by
  rw [Phi_one]
  --> ⊢ Phi π 1 π ω = Ex π fun σ => ∏ e ∈ ω \ dead i ω, del π 1 e.2 (σ e.1) (σ (tgt e))
  refine congrArg _ (funext fun σ => ?_)
  --> σ : Pt a b c → S  ⊢ (∏ e ∈ ω, del π 1 e.2 (σ e.1) (σ (tgt e))) * ∏ y ∈ rings ω, π (σ (0, y)) = …
  rw [← prod_sdiff (dead_sub (i := i)), mul_assoc]
  --> ⊢ (∏ x ∈ ω \ dead i ω, del π 1 x.2 (σ x.1) (σ (tgt x))) * ((∏ x ∈ dead i ω, del π 1 x.2 (σ x.1) (σ (tgt x))) * ∏ y ∈ rings ω, π (σ (0, y))) = …
  by_cases k : Flat Prod.fst tgt (ω \ dead i ω) σ
  --> k : Flat Prod.fst tgt (ω \ dead i ω) σ
  · refine (congrArg _ ?_).trans (mul_one _)
    --> ⊢ (∏ x ∈ dead i ω, del π 1 x.2 (σ x.1) (σ (tgt x))) * ∏ y ∈ rings ω, π (σ (0, y)) = 1
    rw [dead, prod_map, ← prod_mul_distrib]
    --> ⊢ ∏ x ∈ rings ω, del π 1 ({ toFun := fun y => ((i, y), 0), inj' := ⋯ } x).2 (σ ({ toFun := fun y => ((i, y), 0), inj' := ⋯ } x).1) (σ (tgt ({ toFun := fun y => ((i, y), 0), inj' := ⋯ } x))) * π (σ (0, x)) = 1
    exact prod_eq_one fun y hy => by
      --> y : Fin b × Fin c;  hy : y ∈ rings ω
      --> ⊢ del π 1 (… y).2 (σ (… y).1) (σ (tgt (… y))) * π (σ (0, y)) = 1
      change del π 1 0 (σ (i, y)) (σ (tgt ((i, y), 0))) * _ = _
      --> ⊢ del π 1 0 (σ (i, y)) (σ (tgt ((i, y), 0))) * π (σ (0, y)) = 1
      simp [del, flat_ring k hy i 0, flat_ring k hy (i + 1) 0, (h.pos _).ne']
  --> k : ¬Flat Prod.fst tgt (ω \ dead i ω) σ
  · simp only [del, prod_ite_zero, if_neg k, zero_mul]

theorem Prob.mono (h : Prob π) (hm : Monotone (α := Finset (Edge a b c)) (Phi π 1 1)) :
    Monotone (α := Finset (Edge a b c)) (Phi π 1 π) := by
  refine monotone_iff_forall_le_insert.2 fun ω e he => ?_
  --> ω : Finset (Edge a b c);  e : Edge a b c;  he : e ∉ ω  ⊢ Phi π 1 π ω ≤ Phi π 1 π (insert e ω)
  rw [h.red e.1.1, h.red e.1.1]
  --> ⊢ Phi π 1 1 (ω \ dead e.1.1 ω) ≤ Phi π 1 1 (insert e ω \ dead e.1.1 (insert e ω))
  refine hm fun x hx => ?_
  --> x : Edge a b c;  hx : x ∈ ω \ dead e.1.1 ω  ⊢ x ∈ insert e ω \ dead e.1.1 (insert e ω)
  rw [mem_sdiff, mem_dead] at hx ⊢
  --> hx : x ∈ ω ∧ ¬∃ y ∈ rings ω, ((e.1.1, y), 0) = x
  --> ⊢ x ∈ insert e ω ∧ ¬∃ y ∈ rings (insert e ω), ((e.1.1, y), 0) = x
  refine ⟨mem_insert_of_mem hx.1, fun ⟨y, k, l⟩ => hx.2 ⟨y, mem_rings.2 fun j =>
    (mem_insert.1 (mem_rings.1 k j)).resolve_left ?_, l⟩⟩
  --> x✝ : ∃ y ∈ rings (insert e ω), ((e.1.1, y), 0) = x;  y : Fin b × Fin c;  k : y ∈ rings (insert e ω)
  --> l : ((e.1.1, y), 0) = x;  j : Fin a  ⊢ ¬((j, y), 0) = e
  rintro rfl
  --> he : ((j, y), 0) ∉ ω;  hx : x ∈ ω ∧ ¬∃ y_1 ∈ rings ω, ((((j, y), 0).1.1, y_1), 0) = x
  --> x✝ : ∃ y_1 ∈ rings (insert ((j, y), 0) ω), ((((j, y), 0).1.1, y_1), 0) = x
  --> k : y ∈ rings (insert ((j, y), 0) ω);  l : ((((j, y), 0).1.1, y), 0) = x  ⊢ False
  exact he (l ▸ hx.1)

theorem Prob.mono_two {π : Fin 2 → ℝ} (h : Prob π) {m : ℝ} (hm : 1 ≤ m) (k : π 1 = π 0 * m) :
    Monotone (α := Finset (Edge a b c)) (Phi π 1 1) := by
  have h0 := h.pos 0
  --> h0 : 0 < π 0
  have h1 : π 0 + π 0 * m = 1 := by simpa [k] using h.sum
  have h2 (d s t) : del π 1 d s t = 1 + m⁻¹ * (![m, -1] s * ![m, -1] t) := by
    fin_cases s <;> fin_cases t <;> simp [del, k] <;> field_simp <;> linarith
  have h3 (n : ℕ) : 0 ≤ ∑ s, π s * ![m, -1] s ^ n := by
    rcases n with _ | n
    --> ⊢ 0 ≤ ∑ s, π s * ![m, -1] s ^ 0
    · simp [h.sum]
    --> ⊢ 0 ≤ ∑ s, π s * ![m, -1] s ^ (n + 1)
    have : 0 ≤ m ^ n - (-1) ^ n := sub_nonneg.2 ((le_abs_self _).trans (by simpa using one_le_pow₀ hm))
    exact (mul_nonneg (h.pos 1).le this).trans_eq (by simp [k]; /-> ⊢ π 0 * m * (m ^ n - (-1) ^ n) = π 0 * m ^ (n + 1) + π 0 * m * (-1) ^ (n + 1) -/ ring)
  have h4 : 0 ≤ m⁻¹ := by positivity
  refine monotone_iff_forall_le_insert.2 fun ω e he => sub_nonneg.1
    ((mul_nonneg h4 (Ex_cone (u := Prod.fst) (v := tgt) h3 h4 ω [e.1, tgt e])).trans_eq ?_)
  --> ω : Finset (Edge a b c);  e : Edge a b c;  he : e ∉ ω
  --> ⊢ (m⁻¹ * Ex π fun σ => (List.map (fun x => ![m, -1] (σ x)) [e.1, tgt e]).prod * ∏ e ∈ ω, (1 + m⁻¹ * (![m, -1] (σ e.1) * ![m, -1] (σ (tgt e))))) = Phi π 1 1 (insert e ω) - Phi π 1 1 ω
  simp only [Phi_one, h2, Ex, mul_sum, ← sum_sub_distrib, prod_insert he, List.map, List.prod_cons, List.prod_nil]
  --> ⊢ ∑ i, m⁻¹ * ((∏ x, π (i x)) * (![m, -1] (i e.1) * (![m, -1] (i (tgt e)) * 1) * ∏ e ∈ ω, (1 + m⁻¹ * (![m, -1] (i e.1) * ![m, -1] (i (tgt e)))))) = ∑ x, ((∏ x_1, π (x x_1)) * ((1 + m⁻¹ * (![m, -1] (x e.1) * ![m, -1] (x (tgt e)))) * ∏ x_1 ∈ ω, (1 + m⁻¹ * (![m, -1] (x x_1.1) * ![m, -1] (x (tgt x_1))))) - (∏ x_1, π (x x_1)) * ∏ x_1 ∈ ω, (1 + m⁻¹ * (![m, -1] (x x_1.1) * ![m, -1] (x (tgt x_1)))))
  exact sum_congr rfl fun σ _ => by ring

theorem sum_ring {ι : Type} [Fintype ι] [DecidableEq ι] (t : ι → ℝ) (x : ℝ) :
    ∑ A : Finset ι, (∏ j ∈ A, t j) * (if A = univ then x else 1) = ∏ j, (1 + t j) + (x - 1) * ∏ j, t j := by
  rw [prod_one_add, powerset_univ, ← sub_eq_iff_eq_add', ← sum_sub_distrib,
    Fintype.sum_eq_single univ fun A h => by simp [h], if_pos rfl]
  --> ⊢ (∏ j, t j) * x - ∏ i, t i = (x - 1) * ∏ j, t j
  ring

theorem sum_rings (t : Edge a b c → ℝ) (x : Fin b × Fin c → ℝ) :
    ∑ ω : Finset (Edge a b c), (∏ e ∈ ω, t e) * ∏ y ∈ rings ω, x y = ∏ k : _ × Fin 3,
      (∏ j, (1 + t ((j, k.1), k.2)) + ((if k.2 = 0 then x k.1 else 1) - 1) * ∏ j, t ((j, k.1), k.2)) := by
  simp only [← sum_ring, Fintype.prod_sum]
  --> ⊢ … = ∑ x_1, ∏ i, (∏ j ∈ x_1 i, t ((j, i.1), i.2)) * if x_1 i = univ then if i.2 = 0 then x i.1 else 1 else 1
  let q : Finset (Edge a b c) ≃ (_ × Fin 3 → Finset (Fin a)) :=
    ⟨fun ω k => {j | ((j, k.1), k.2) ∈ ω}, fun F => univ.filter fun e : Edge a b c => e.1.1 ∈ F (e.1.2, e.2),
      fun _ => by simp, fun _ => by simp⟩
  refine Fintype.sum_equiv q _ _ fun ω => ?_
  --> ω : Finset (Edge a b c)
  --> ⊢ (∏ e ∈ ω, t e) * ∏ y ∈ rings ω, x y = ∏ i, (∏ j ∈ q ω i, t ((j, i.1), i.2)) * if q ω i = univ then if i.2 = 0 then x i.1 else 1 else 1
  simp only [q, prod_mul_distrib, Equiv.coe_fn_mk, prod_filter, rings]
  --> ⊢ ((∏ e ∈ ω, t e) * ∏ a_1, if ∀ (j : Fin a), ((j, a_1), 0) ∈ ω then x a_1 else 1) = (∏ x, ∏ a_1, if ((a_1, x.1), x.2) ∈ ω then t ((a_1, x.1), x.2) else 1) * ∏ x_1, if {j | ((j, x_1.1), x_1.2) ∈ ω} = univ then if x_1.2 = 0 then x x_1.1 else 1 else 1
  congr 1
  --> ⊢ ∏ e ∈ ω, t e = ∏ x, ∏ a_1, if ((a_1, x.1), x.2) ∈ ω then t ((a_1, x.1), x.2) else 1
  · rw [← Fintype.prod_ite_mem, ← Fintype.prod_prod_type']
    --> ⊢ (∏ i, if i ∈ ω then t i else 1) = ∏ x, if ((x.2, x.1.1), x.1.2) ∈ ω then t ((x.2, x.1.1), x.1.2) else 1
    exact Fintype.prod_equiv ⟨fun e => ((e.1.2, e.2), e.1.1), fun p => ((p.2, p.1.1), p.1.2), fun _ => rfl,
      fun _ => rfl⟩ _ _ fun _ => rfl
  --> ⊢ (∏ a_1, …) = …
  · simp [Fintype.prod_prod_type (α₂ := Fin 3), Fin.prod_univ_three]

def ringW (r : ℝ) (π : S → ℝ) (z : Fin 3 → S → ℝ) (ρ : S → ℝ) (s : Fin a → S) : ℝ :=
  (∏ j, π (s j)) *
    (∏ j, (1 + r * del π z 0 (s j) (s (j + 1))) + (ρ (s 0) - 1) * ∏ j, r * del π z 0 (s j) (s (j + 1)))

def ringK (r : ℝ) (π : S → ℝ) (z : Fin 3 → S → ℝ) (d : Fin 3) : (Fin a → S) → (Fin a → S) → ℝ :=
  prodK fun s t => 1 + r * del π z d s t

/-- An anisotropic `Z2`. -/
def Za {R : Type} [Fintype R] (w : R → ℝ) (K X : R → R → ℝ) (b c : ℕ) : ℝ :=
  Z1 (fun s : Fin b → R => (∏ i, w (s i)) * wt1 K s) (prodK X) c

variable (a b c) in
def tot (r : ℝ) (π : S → ℝ) (z : Fin 3 → S → ℝ) (ρ : S → ℝ) : ℝ := zz (E := Edge a b c) r (Phi π z ρ) univ

theorem tot_eq {R : Type} [Fintype R] (e : R ≃ (Fin a → S)) : tot a b c r π z ρ =
    Za (fun s => ringW r π z ρ (e s)) (fun s t => ringK r π z 1 (e s) (e t))
      (fun s t => ringK r π z 2 (e s) (e t)) b c := by
  simp only [tot, zz, Phi, Ex, mul_sum, mul_left_comm (r ^ _) (∏ x, π _), ← mul_assoc (r ^ _), pow_card_mul_prod,
    powerset_univ]
  --> ⊢ ∑ x, ∑ x_1, (∏ x, π (x_1 x)) * ((∏ a_1 ∈ x, r * del π z a_1.2 (x_1 a_1.1) (x_1 (tgt a_1))) * ∏ y ∈ rings x, ρ (x_1 (0, y))) = …
  rw [sum_comm]
  --> ⊢ ∑ y, ∑ x, (∏ x, π (y x)) * ((∏ a_1 ∈ x, r * del π z a_1.2 (y a_1.1) (y (tgt a_1))) * ∏ y_1 ∈ rings x, ρ (y (0, y_1))) = …
  simp only [← mul_sum, sum_rings]
  --> ⊢ ∑ x, (∏ x_1, π (x x_1)) * ∏ x_1, (∏ x_2, (1 + r * del π z x_1.2 (x (x_2, x_1.1)) (x (tgt ((x_2, x_1.1), x_1.2)))) + ((if x_1.2 = 0 then ρ (x (0, x_1.1)) else 1) - 1) * ∏ x_2, r * del π z x_1.2 (x (x_2, x_1.1)) (x (tgt ((x_2, x_1.1), x_1.2)))) = …
  refine (Fintype.sum_equiv ⟨fun s x => e (s x.2.2 x.2.1) x.1, fun σ k j => e.symm fun i => σ (i, j, k),
    fun _ => by simp, fun _ => by simp⟩ _ _ fun s => ?_).symm
  --> s : Fin c → Fin b → R  ⊢ (long)
  rw [Fintype.prod_prod_type_right (α₁ := Fin a), Fintype.prod_prod_type (α₂ := Fin 3), ← prod_mul_distrib]
  simp only [wt1, prodK, ← prod_mul_distrib (s := (univ : Finset (Fin b × Fin c))),
    ← prod_mul_distrib (s := (univ : Finset (Fin c))), ← prod_mul_distrib (s := (univ : Finset (Fin b)))]
  rw [Fintype.prod_prod_type_right]
  refine prod_congr rfl fun k _ => prod_congr rfl fun j _ => ?_
  --> k : Fin c;  x✝¹ : k ∈ univ;  j : Fin b;  x✝ : j ∈ univ  ⊢ (long)
  simp [Fin.prod_univ_three, tgt, ringW, ringK, prodK, mul_assoc]

/-! ### The Potts model -/

def uni (_ : Col) : ℝ := 30⁻¹

theorem prob_uni : Prob uni := ⟨by simp [uni], by simp [uni]⟩

theorem sum_ind {ι : Type} {_ : Fintype ι} {p : ι → Prop} {d : ∀ i, Decidable (p i)} (x : ℝ) :
    ∑ i, @ite _ (p i) (d i) x 0 = Nat.card {i // p i} * x := by
  simp [← sum_filter, Fintype.card_subtype]

theorem Phi_uni : Phi uni 1 1 ω = 30 ^ #ω * Nat.card (Link.agree Prod.fst tgt ω) / 30 ^ (a * (b * c)) := by
  change _ = _ * (Nat.card {σ : _ → Col // Flat Prod.fst tgt ω σ} : ℝ) / _
  --> ⊢ Phi uni 1 1 ω = 30 ^ #ω * ↑(Nat.card { σ // Flat Prod.fst tgt ω σ }) / 30 ^ (a * (b * c))
  simp only [Phi_one, Ex, del, prod_ite_zero, uni, ← mul_sum, Pi.one_apply, prod_const, card_univ,
    Fintype.card_prod, Fintype.card_fin, inv_pow, Flat, one_div, inv_inv]
  --> ⊢ ((30 ^ (a * (b * c)))⁻¹ * ∑ i, if ∀ i_1 ∈ ω, i i_1.1 = i (tgt i_1) then 30 ^ #ω else 0) = 30 ^ #ω * ↑(Nat.card { σ // ∀ e ∈ ω, σ e.1 = σ (tgt e) }) / 30 ^ (a * (b * c))
  erw [sum_ind]
  --> ⊢ (30 ^ (a * (b * c)))⁻¹ * (↑(Nat.card { i // ∀ i_1 ∈ ω, i i_1.1 = i (tgt i_1) }) * 30 ^ #ω) = …
  field_simp

theorem mono_uni : Monotone (α := Finset (Edge a b c)) (Phi uni 1 1) := by
  refine monotone_iff_forall_le_insert.2 fun ω e he => ?_
  --> ω : Finset (Edge a b c);  e : Edge a b c;  he : e ∉ ω  ⊢ Phi uni 1 1 ω ≤ Phi uni 1 1 (insert e ω)
  rw [Phi_uni, Phi_uni, card_insert_of_notMem he, pow_succ, mul_assoc, mul_comm 30]
  --> ⊢ 30 ^ #ω * ↑(Nat.card ↥(Link.agree Prod.fst tgt ω)) / 30 ^ (a * (b * c)) ≤ 30 ^ #ω * (↑(Nat.card ↥(Link.agree Prod.fst tgt (insert e ω))) * 30) / 30 ^ (a * (b * c))
  gcongr
  --> ⊢ ↑(Nat.card ↥(Link.agree Prod.fst tgt ω)) ≤ ↑(Nat.card ↥(Link.agree Prod.fst tgt (insert e ω))) * 30
  norm_cast
  --> ⊢ Nat.card ↥(Link.agree Prod.fst tgt ω) ≤ Nat.card ↥(Link.agree Prod.fst tgt (insert e ω)) * 30
  exact (Link.card_le_ker (Link.diffHom e.1 (tgt e)) _).trans (Nat.mul_le_mul (AddSubgroup.card_le_of_le
    fun σ h => (forall_mem_insert ..).2 ⟨(Link.mem_diffKer ..).1 h.1, h.2⟩) (by simp))

theorem super_uni (s t : Finset (Edge a b c)) :
    Phi uni 1 1 s * Phi uni 1 1 t ≤ Phi uni 1 1 (s ∩ t) * Phi uni 1 1 (s ∪ t) := by
  simp only [Phi_uni, div_mul_div_comm]
  --> ⊢ 30 ^ #s * ↑(Nat.card ↥(Link.agree Prod.fst tgt s)) * (30 ^ #t * ↑(Nat.card ↥(Link.agree Prod.fst tgt t))) / (30 ^ (a * (b * c)) * 30 ^ (a * (b * c))) ≤ 30 ^ #(s ∩ t) * ↑(Nat.card ↥(Link.agree Prod.fst tgt (s ∩ t))) * (30 ^ #(s ∪ t) * ↑(Nat.card ↥(Link.agree Prod.fst tgt (s ∪ t)))) / (30 ^ (a * (b * c)) * 30 ^ (a * (b * c)))
  rw [mul_mul_mul_comm, mul_mul_mul_comm (30 ^ #(s ∩ t)), ← pow_add _ #s, ← pow_add _ #(s ∩ t),
    card_inter_add_card_union]
  --> ⊢ 30 ^ (#s + #t) * (… * …) / … ≤ 30 ^ (#s + #t) * (… * …) / …
  gcongr _ * ?_ / _
  --> ⊢ ↑(Nat.card ↥(Link.agree Prod.fst tgt s)) * ↑(Nat.card ↥(Link.agree Prod.fst tgt t)) ≤ ↑(Nat.card ↥(Link.agree Prod.fst tgt (s ∩ t))) * ↑(Nat.card ↥(Link.agree Prod.fst tgt (s ∪ t)))
  norm_cast
  --> ⊢ Nat.card ↥(Link.agree Prod.fst tgt s) * Nat.card ↥(Link.agree Prod.fst tgt t) ≤ Nat.card ↥(Link.agree Prod.fst tgt (s ∩ t)) * Nat.card ↥(Link.agree Prod.fst tgt (s ∪ t))
  exact Link.card_mul_card (sup_le (fun σ h e he => h e (mem_inter.1 he).1) fun σ h e he => h e (mem_inter.1 he).2)
    fun σ h e he => (mem_union.1 he).elim (h.1 e) (h.2 e)

theorem Xi_shift (t : Pt a b c) (A : Finset (Edge a b c)) :
    Xi r (Phi π z 1) (A.map (addLeftEmbedding (t, 0))) = Xi r (Phi π z 1) A := by
  have (A : Finset (Edge a b c)) : zz r (Phi π z 1) A =
      Ex π fun σ : Pt a b c → S => ∏ e ∈ A, (1 + r * del π z e.2 (σ e.1) (σ (tgt e))) := by
    simp only [← zz_prod, zz, Phi_one, Ex, mul_sum, mul_left_comm (r ^ _)]
    --> ⊢ ∑ x ∈ A.powerset, ∑ x_1, (∏ x, π (x_1 x)) * (r ^ #x * ∏ e ∈ x, del π z e.2 (x_1 e.1) (x_1 (tgt e))) = ∑ x, ∑ i ∈ A.powerset, (∏ x_1, π (x x_1)) * (r ^ #i * ∏ e ∈ i, del π z e.2 (x e.1) (x (tgt e)))
    exact sum_comm
  simp only [Xi, this, card_map, prod_map]
  --> ⊢ (Ex π fun σ => ∏ x ∈ A, (1 + r * del π z ((addLeftEmbedding (t, 0)) x).2 (σ ((addLeftEmbedding (t, 0)) x).1) (σ (tgt ((addLeftEmbedding (t, 0)) x))))) / (1 + r) ^ #A = (Ex π fun σ => ∏ e ∈ A, (1 + r * del π z e.2 (σ e.1) (σ (tgt e)))) / (1 + r) ^ #A
  congr 1
  --> ⊢ (Ex π fun σ => ∏ x ∈ A, (1 + r * del π z ((addLeftEmbedding (t, 0)) x).2 (σ ((addLeftEmbedding (t, 0)) x).1) (σ (tgt ((addLeftEmbedding (t, 0)) x))))) = Ex π fun σ => ∏ e ∈ A, (1 + r * del π z e.2 (σ e.1) (σ (tgt e)))
  refine Fintype.sum_bijective _ (Equiv.addLeft t).bijective.comp_right _ _ fun σ =>
    congrArg₂ _ (Equiv.prod_comp (.addLeft t) fun x => π (σ x)).symm ?_
  --> σ : Pt a b c → S  ⊢ (fun σ => …) σ = (fun σ => …) (σ ∘ ⇑(Equiv.addLeft t))
  simp [tgt, add_assoc]

theorem Ztw_le {β : ℝ} (hr : 0 ≤ r) (hβ : Real.exp β - 1 = r * 30) (g : Equiv.Perm Col) :
    Ztw β g a b c / 30 ^ (a * (b * c)) * 30 ≤
      (30 - #{s | g s = s}) * tot a b c r uni 1 uni + #{s | g s = s} * tot a b c r uni 1 1 := by
  let γ (e : Edge a b c) : Equiv.Perm Col := if e.2 = 0 ∧ e.1.1.1 + 1 = a then g else 1
  have : Ztw β g a b c = ∑ σ : Pt a b c → Col, ∏ e, W β (σ e.1) (γ e (σ (tgt e))) := by
    simp only [Ztw_eq_sum β g (NeZero.pos a), Fintype.prod_prod_type (α₂ := Fin 3)]
    --> ⊢ ∑ σ, ∏ x, W β (σ x) (if ↑x.1 + 1 = a then g (σ ((finRotate a) x.1, x.2)) else σ ((finRotate a) x.1, x.2)) * (W β (σ x) (σ (x.1, (finRotate b) x.2.1, x.2.2)) * W β (σ x) (σ (x.1, x.2.1, (finRotate c) x.2.2))) = ∑ x, ∏ x_1, ∏ x_2, W β (x x_1) ((γ (x_1, x_2)) (x (tgt (x_1, x_2))))
    refine sum_congr rfl fun σ _ => prod_congr rfl fun ⟨i, j, k⟩ _ => ?_
    --> σ : Fin a × Fin b × Fin c → Col;  x✝² : σ ∈ univ;  x✝¹ : Fin a × Fin b × Fin c;  i : Fin a;  j : Fin b
    --> k : Fin c;  x✝ : (i, j, k) ∈ univ
    --> ⊢ W β (σ (i, j, k)) (if ↑(i, j, k).1 + 1 = a then g (σ ((finRotate a) (i, j, k).1, (i, j, k).2)) else σ ((finRotate a) (i, j, k).1, (i, j, k).2)) * (W β (σ (i, j, k)) (σ ((i, j, k).1, (finRotate b) (i, j, k).2.1, (i, j, k).2.2)) * W β (σ (i, j, k)) (σ ((i, j, k).1, (i, j, k).2.1, (finRotate c) (i, j, k).2.2))) = ∏ x, W β (σ (i, j, k)) ((γ ((i, j, k), x)) (σ (tgt ((i, j, k), x))))
    by_cases h : i.1 + 1 = a <;> simp [Fin.prod_univ_three, γ, h, tgt, mul_assoc]
  simp only [this, Link.prod_W, hβ, mul_pow, mul_assoc]
  --> ⊢ (∑ x, ∑ x_1, r ^ #x_1 * (30 ^ #x_1 * if ∀ e ∈ x_1, x e.1 = (γ e) (x (tgt e)) then 1 else 0)) / 30 ^ (a * (b * c)) * 30 ≤ …
  rw [sum_comm, sum_div, sum_mul, tot, tot, zz, zz, mul_sum, mul_sum, ← sum_add_distrib, powerset_univ]
  --> ⊢ ∑ i, (∑ x, r ^ #i * (30 ^ #i * if ∀ e ∈ i, x e.1 = (γ e) (x (tgt e)) then 1 else 0)) / 30 ^ (a * (b * c)) * 30 ≤ ∑ x, ((30 - ↑(#{s | g s = s})) * (r ^ #x * Phi uni 1 uni x) + ↑(#{s | g s = s}) * (r ^ #x * Phi uni 1 1 x))
  refine sum_le_sum fun ω _ => ?_
  --> ω : Finset (Edge a b c);  x✝ : ω ∈ univ
  --> ⊢ (∑ x, r ^ #ω * (30 ^ #ω * if ∀ e ∈ ω, x e.1 = (γ e) (x (tgt e)) then 1 else 0)) / 30 ^ (a * (b * c)) * 30 ≤ (30 - ↑(#{s | g s = s})) * (r ^ #ω * Phi uni 1 uni ω) + ↑(#{s | g s = s}) * (r ^ #ω * Phi uni 1 1 ω)
  simp only [← mul_sum, mul_left_comm _ (r ^ _), ← mul_add]
  --> ⊢ r ^ #ω * (30 ^ #ω * ∑ i, if ∀ e ∈ ω, i e.1 = (γ e) (i (tgt e)) then 1 else 0) / 30 ^ (a * (b * c)) * 30 ≤ r ^ #ω * ((30 - ↑(#{s | g s = s})) * Phi uni 1 uni ω + ↑(#{s | g s = s}) * Phi uni 1 1 ω)
  erw [sum_ind (1 : ℝ)]
  --> ⊢ r ^ #ω * (30 ^ #ω * (↑(Nat.card { i // ∀ e ∈ ω, i e.1 = (γ e) (i (tgt e)) }) * 1)) / 30 ^ (a * (b * c)) * 30 ≤ …
  rw [mul_one, mul_div_assoc, mul_assoc, div_mul_eq_mul_div, mul_assoc]
  --> ⊢ r ^ #ω * (30 ^ #ω * (… * 30) / 30 ^ (a * (b * c))) ≤ …
  gcongr _ * ?_
  --> ⊢ … / 30 ^ (a * (b * c)) ≤ … + ↑(#{s | g s = s}) * Phi uni 1 1 ω
  have key (x) (F : Finset Col) (h : ∀ σ : _ → Col, (∀ e ∈ ω, σ e.1 = γ e (σ (tgt e))) → σ x ∈ F) :
      30 ^ #ω * (Nat.card {σ : Pt a b c → Col // ∀ e ∈ ω, σ e.1 = γ e (σ (tgt e))} * 30) / 30 ^ (a * (b * c)) ≤
        #F * Phi uni 1 1 ω := by
    rw [Phi_uni, ← mul_div_assoc, mul_left_comm (#F : ℝ)]
    --> ⊢ … ≤ 30 ^ #ω * (↑(#F) * ↑(Nat.card ↥(Link.agree Prod.fst tgt ω))) / 30 ^ (a * (b * c))
    gcongr _ * ?_ / _
    --> ⊢ … * 30 ≤ ↑(#F) * …
    exact_mod_cast card_twist γ x F h
  rcases (rings ω).eq_empty_or_nonempty with h | ⟨y, hy⟩
  --> h : rings ω = ∅
  · rw [show Phi uni 1 uni ω = Phi uni 1 1 ω by simp [Phi, h], ← add_mul, sub_add_cancel]
    --> ⊢ … ≤ 30 * Phi uni 1 1 ω
    exact key 0 univ fun _ _ => mem_univ _
  --> y : Fin b × Fin c;  hy : y ∈ rings ω
  refine le_add_of_nonneg_of_le (mul_nonneg (sub_nonneg.2 (mod_cast card_le_univ _))
    ((prob_uni.mult zero_le_one fun s => (prob_uni.pos s).le).nonneg ω)) ?_
  --> ⊢ … ≤ ↑(#{s | g s = s}) * Phi uni 1 1 ω
  obtain ⟨i, hi⟩ : ∃ i : Fin a, i.1 + 1 = a := have := NeZero.pos a; ⟨⟨a - 1, by omega⟩, by simp; /-> this : 0 < a  ⊢ a - 1 + 1 = a -/ omega⟩
  refine key (i, y) {s | g s = s} fun σ h => ?_
  --> σ : Pt a b c → Col;  h : ∀ e ∈ ω, σ e.1 = (γ e) (σ (tgt e))  ⊢ σ (i, y) ∈ {s | g s = s}
  have h1 j := h _ (mem_rings.1 hy j)
  --> h1 : ∀ (j : Fin a), σ ((j, y), 0).1 = (γ ((j, y), 0)) (σ (tgt ((j, y), 0)))
  have h2 := ring_const (i := i) (fun j => σ (j, y)) (fun j hj => by
    --> j : Fin a;  hj : j ≠ i  ⊢ σ (j, y) = σ (j + 1, y)
    simpa [γ, show j.1 + 1 ≠ a by omega] using h1 j) (i + 1)
  --> h2 : σ (i + 1, y) = σ (i, y)
  simpa [γ, hi, h2] using (h1 i).symm

end
end Potts.B3
end

section -- B3.Chain
/-! Traces from the moments of one or two vectors, and moments of a trial row as chains (owner: helper6). -/
namespace Potts.B3
noncomputable section
open Finset Matrix Numerics

variable {S : Type} [Fintype S] {w d o q μ : S → ℝ} {K : S → S → ℝ} {k b : ℕ} {t l u L U x y z X Y Z e f g R : ℝ}

def ap (w : S → ℝ) (K : S → S → ℝ) (d : S → ℝ) (s : S) : ℝ := ∑ t, K s t * (w t * d t)

def ip (w d o : S → ℝ) : ℝ := ∑ s, w s * (d s * o s)

theorem ip_nonpos (h : ∀ i, d i = 0 ∨ q i ≤ 0) : ip q d d ≤ 0 :=
  sum_nonpos fun i _ => (h i).elim (by simp +contextual) (mul_nonpos_of_nonpos_of_nonneg · (mul_self_nonneg _))

theorem pos_one (h : 0 < ip q d d) : ∃ i, 0 < q i := by
  contrapose! h
  --> h : ∀ (i : S), q i ≤ 0  ⊢ ip q d d ≤ 0
  exact ip_nonpos fun i => .inr (h i)

theorem pos_two (hd : |ip q d o| < ip q d d) (ho : |ip q d o| < ip q o o) (j : S) : ∃ i ≠ j, 0 < q i := by
  by_contra! h
  --> h : ∀ (i : S), i ≠ j → q i ≤ 0  ⊢ False
  have k {v : S → ℝ} (l : v j = 0) : ip q v v ≤ 0 := ip_nonpos fun i => (em (i = j)).imp (by simp +contextual [l]) (h i)
  have h1 : d j ≠ 0 := fun l => (k l).not_gt ((abs_nonneg _).trans_lt hd)
  have h2 : o j ^ 2 * ip q d d + d j ^ 2 * ip q o o - 2 * o j * d j * ip q d o ≤ 0 := by
    refine le_of_eq_of_le ?_ (@k (fun i => o j * d i - d j * o i) (by ring))
    --> ⊢ … = ip q (fun i => o j * d i - d j * o i) fun i => o j * d i - d j * o i
    simp only [ip, mul_sum, ← sum_add_distrib, ← sum_sub_distrib]
    --> ⊢ ∑ x, (o j ^ 2 * (q x * (d x * d x)) + d j ^ 2 * (q x * (o x * o x)) - 2 * o j * d j * (q x * (d x * o x))) = ∑ x, q x * ((o j * d x - d j * o x) * (o j * d x - d j * o x))
    exact sum_congr rfl fun _ _ => by ring
  linarith [mul_lt_mul_of_pos_left ho (sq_pos_iff.2 h1), mul_le_mul_of_nonneg_left hd.le (sq_nonneg (o j)),
    mul_le_mul_of_nonneg_left (le_abs_self (ip q d o)) (sq_nonneg (o j + d j)),
    mul_le_mul_of_nonneg_left (neg_le_abs (ip q d o)) (sq_nonneg (o j - d j))]

theorem sum_pow_le (h0 : ∀ i, 0 ≤ μ i) (ht : 0 ≤ t) (hk : 1 ≤ k) (hb : k ≤ b) (I J : Finset S) (hI : #I ≤ #J)
    (hJ : ∀ i ∈ J, t < μ i) (h : ∑ i, μ i ^ k ≤ ∑ i ∈ I, μ i ^ k + t ^ k) :
    ∑ i, μ i ^ b ≤ ∑ i ∈ J, μ i ^ b + t ^ b := by
  classical
  rw [← sum_add_sum_compl I, add_le_add_iff_left] at h
  --> h : ∑ i ∈ Iᶜ, μ i ^ k ≤ t ^ k
  obtain rfl : J = I := eq_of_subset_of_card_le (fun i hi => by_contra fun l => (hJ i hi).not_ge
    (le_of_pow_le_pow_left₀ (by omega) ht ((single_le_sum (fun i _ => pow_nonneg (h0 i) k) (mem_compl.2 l)).trans h))) hI
  rw [← sum_add_sum_compl J, add_le_add_iff_left]
  --> ⊢ ∑ i ∈ Jᶜ, μ i ^ b ≤ t ^ b
  exact sum_pow_le_pow _ h0 ht hk hb h

def Fit (t l u x y z : ℝ) : Prop := 0 ≤ t ∧ t ≤ l ∧ l ≤ u ∧ l * x < y ∧ z + t * u * x < (t + u) * y

theorem fit_iff : b3_fit t l u x y z = 1 ↔ Fit t l u x y z := one_ne_zero.ite_eq_left_iff

theorem Fit.mono (h : Fit t l u x y z) (hx : 0 ≤ x) (ht : t ≤ L) (hl : L ≤ l) (hu : u ≤ U) : Fit t L U x y z := by
  obtain ⟨h1, h2, h3, h4, h5⟩ := h
  --> h1 : 0 ≤ t;  h2 : t ≤ l;  h3 : l ≤ u;  h4 : l * x < y;  h5 : z + t * u * x < (t + u) * y
  have k {L} (h : L ≤ l) := (mul_le_mul_of_nonneg_right h hx).trans_lt h4
  --> k : ∀ {L : ℝ}, L ≤ l → L * x < y
  exact ⟨h1, ht, by linarith, k hl, by linarith [mul_le_mul_of_nonneg_left (k h2).le (sub_nonneg.2 hu)]⟩

theorem Fit.between (h : Fit t l u x y z) (k : 0 < (t + u) * e - t * u - 1 * e ^ 2) : t < e ∧ e < u := by
  have := h.2.1.trans h.2.2.1
  --> this : t ≤ u
  rcases pos_and_pos_or_neg_and_neg_of_mul_pos (by linarith : 0 < (e - t) * (u - e)) with l | l <;>
    constructor <;> linarith [l.1, l.2]

structure Chain (w : S → ℝ) (K : S → S → ℝ) : Prop where
  w0 : ∀ s, 0 ≤ w s
  ker : (Matrix.of K).PosSemidef

structure Mom (w : S → ℝ) (K : S → S → ℝ) (d : S → ℝ) (x y z : ℝ) : Prop where
  m0 : ip w d d ≤ x
  m1 : y ≤ ip w d (ap w K d)
  m2 : ip w (ap w K d) (ap w K d) ≤ z

structure Rep (w : S → ℝ) (K : S → S → ℝ) (μ : S → ℝ) (c : (S → ℝ) → S → ℝ) : Prop where
  pos : ∀ i, 0 ≤ μ i
  tr : ∀ {n}, 1 ≤ n → Z1 w K n = ∑ i, μ i ^ n
  form : ∀ d o x y z, ip (fun i => y * μ i - x - z * μ i ^ 2) (c d) (c o) =
    y * ip w d (ap w K o) - x * ip w d o - z * ip w (ap w K d) (ap w K o)

theorem Chain.rep (h : Chain w K) : ∃ μ c, Rep w K μ c := by
  classical
  have hE := chan_psd w h.ker
  --> hE : (chan w K).PosSemidef
  let c (d : S → ℝ) i := evec (chan w K) i ⬝ᵥ fun s => √(w s) * d s
  have h1 (d o) : ip w d o = ∑ i, c d i * c o i :=
    .trans (sum_congr rfl fun s _ => by rw [mul_mul_mul_comm, Real.mul_self_sqrt (h.w0 s)]) (dot_eq_sum_eig ..)
  have h2 (d i) : c (ap w K d) i = eig (chan w K) i * c d i := by
    refine .trans (congrArg (evec _ i ⬝ᵥ ·) (funext fun s => (mul_sum ..).trans (sum_congr rfl fun t _ => ?_)))
      (evec_dot_mulVec hE.1 ..)
    --> s t : S;  x✝ : t ∈ univ
    --> ⊢ √(w s) * (K s t * (w t * d t)) = (fun j => chan w K s j) t * (√(w t) * d t)
    simp only [chan, of_apply]
    --> ⊢ √(w s) * (K s t * (w t * d t)) = √(w s) * K s t * √(w t) * (√(w t) * d t)
    linear_combination -(√(w s) * K s t * d t) * Real.mul_self_sqrt (h.w0 t)
  refine ⟨_, c, eig_nonneg hE, fun hn => (Z1_eq_trace h.w0 K hn).trans (trace_pow_eq hE.1 _), fun d o x y z => ?_⟩
  --> d o : S → ℝ;  x y z : ℝ
  --> ⊢ ip (fun i => y * eig (chan w K) i - x - z * eig (chan w K) i ^ 2) (c d) (c o) = y * ip w d (ap w K o) - x * ip w d o - z * ip w (ap w K d) (ap w K o)
  simp only [h1, h2, mul_sum, ← sum_sub_distrib]
  --> ⊢ … = ∑ x_1, (y * (c d x_1 * (eig (chan w K) x_1 * c o x_1)) - x * (c d x_1 * c o x_1) - z * (eig (chan w K) x_1 * c d x_1 * (eig (chan w K) x_1 * c o x_1)))
  exact sum_congr rfl fun _ _ => by ring

theorem Rep.one {c} (h : Rep w K μ c) (m : Mom w K d x y z) (F : Fit t l u x y z) :
    (∃ i, l < μ i) ∧ ∃ i, t < μ i ∧ μ i < u := by
  have k (X Y Z) (h0 : 0 ≤ X) (h1 : 0 ≤ Y) (h2 : 0 ≤ Z) (l : Z * z + X * x < Y * y) :=
    pos_one ((h.form d d X Y Z).trans_gt (by
      --> F : Fit t l✝ u x y z;  X Y Z : ℝ;  h0 : 0 ≤ X;  h1 : 0 ≤ Y;  h2 : 0 ≤ Z;  l : Z * z + X * x < Y * y
      --> ⊢ 0 < Y * ip w d (ap w K d) - X * ip w d d - Z * ip w (ap w K d) (ap w K d)
      linarith [mul_le_mul_of_nonneg_left m.m0 h0, mul_le_mul_of_nonneg_left m.m1 h1, mul_le_mul_of_nonneg_left m.m2 h2]))
  --> k : ∀ (X Y Z : ℝ), 0 ≤ X → 0 ≤ Y → 0 ≤ Z → Z * z + X * x < Y * y → ∃ i, 0 < Y * μ i - X - Z * μ i ^ 2
  have ⟨h1, h2, h3, h4, h5⟩ := F
  --> h1 : 0 ≤ t;  h2 : t ≤ l;  h3 : l ≤ u;  h4 : l * x < y;  h5 : z + t * u * x < (t + u) * y
  exact ⟨by simpa using k l 1 0 (h1.trans h2) zero_le_one le_rfl (by simpa),
    (k (t * u) (t + u) 1 (mul_nonneg h1 (by linarith)) (by linarith) zero_le_one (by simpa)).imp fun _ => F.between⟩

theorem Rep.two {c} (h : Rep w K μ c) (m : Mom w K d x y z) (M : Mom w K o X Y Z) (he : |ip w d o| ≤ e)
    (hf : |ip w d (ap w K o)| ≤ f) (hg : |ip w (ap w K d) (ap w K o)| ≤ g)
    (F : Fit t l u (x + e) (y - f) (z + g)) (G : Fit t l u (X + e) (Y - f) (Z + g)) (j : S) :
    (∃ i ≠ j, l < μ i) ∧ ∃ i ≠ j, t < μ i ∧ μ i < u := by
  have k (A B C) (h0 : 0 ≤ A) (h1 : 0 ≤ B) (h2 : 0 ≤ C) {v x y z} (m : Mom w K v x y z)
      (l : C * (z + g) + A * (x + e) < B * (y - f)) :
      |ip (fun i => B * μ i - A - C * μ i ^ 2) (c d) (c o)| < ip (fun i => B * μ i - A - C * μ i ^ 2) (c v) (c v) := by
    have k {A x e : ℝ} (h : |x| ≤ e) (l : 0 ≤ A) : |A * x| ≤ A * e := by rw [abs_mul, abs_of_nonneg l]; /-> ⊢ A * |x| ≤ A * e -/ gcongr
    rw [h.form, h.form]
    --> ⊢ |B * ip w d (ap w K o) - A * ip w d o - C * ip w (ap w K d) (ap w K o)| < B * ip w v (ap w K v) - A * ip w v v - C * ip w (ap w K v) (ap w K v)
    refine ((abs_sub ..).trans (add_le_add ((abs_sub ..).trans (add_le_add (k hf h1) (k he h0))) (k hg h2))).trans_lt ?_
    --> ⊢ B * f + A * e + C * g < B * ip w v (ap w K v) - A * ip w v v - C * ip w (ap w K v) (ap w K v)
    linarith [mul_le_mul_of_nonneg_left m.m0 h0, mul_le_mul_of_nonneg_left m.m1 h1, mul_le_mul_of_nonneg_left m.m2 h2]
  have ⟨h1, h2, h3, h4, h5⟩ := F
  --> h1 : 0 ≤ t;  h2 : t ≤ l;  h3 : l ≤ u;  h4 : l * (x + e) < y - f
  --> h5 : z + g + t * u * (x + e) < (t + u) * (y - f)
  have ⟨h6, h7⟩ := G.2.2.2
  --> h6 : l * (X + e) < Y - f;  h7 : Z + g + t * u * (X + e) < (t + u) * (Y - f)
  have k1 := @k l 1 0 (h1.trans h2) zero_le_one le_rfl
  --> k1 : ∀ {v : S → ℝ} {x y z : ℝ}, Mom w K v x y z → 0 * (z + g) + l * (x + e) < 1 * (y - f) → |ip (fun i => 1 * μ i - l - 0 * μ i ^ 2) (c d) (c o)| < ip (fun i => 1 * μ i - l - 0 * μ i ^ 2) (c v) (c v)
  have k2 := @k (t * u) (t + u) 1 (mul_nonneg h1 (by linarith)) (by linarith) zero_le_one
  --> k2 : ∀ {v : S → ℝ} {x y z : ℝ}, Mom w K v x y z → 1 * (z + g) + t * u * (x + e) < (t + u) * (y - f) → |ip (fun i => (t + u) * μ i - t * u - 1 * μ i ^ 2) (c d) (c o)| < ip (fun i => (t + u) * μ i - t * u - 1 * μ i ^ 2) (c v) (c v)
  exact ⟨by simpa using pos_two (k1 m (by simpa)) (k1 M (by simpa)) j,
    (pos_two (k2 m (by simpa)) (k2 M (by simpa)) j).imp fun _ => .imp_right F.between⟩

namespace Chain
variable (h : Chain w K)
include h

theorem powSum : PowSum (Z1 w K) := let ⟨μ, _, r⟩ := h.rep; ⟨S, _, μ, r.pos, @r.tr⟩

theorem ip_nonneg : 0 ≤ ip w d d := sum_nonneg fun s _ => mul_nonneg (h.w0 s) (mul_self_nonneg _)

theorem up0 (hb : 2 ≤ b) (hR : Z1 w K 2 = R) : |Z1 w K b| ≤ √R ^ b := by
  rw [abs_of_nonneg (h.powSum.nonneg (by omega)), ← hR]
  --> ⊢ Z1 w K b ≤ √(Z1 w K 2) ^ b
  exact h.powSum.le_pow (Real.sqrt_nonneg _) one_le_two hb (Real.sq_sqrt (h.powSum.nonneg one_le_two)).ge

theorem up1 (hk : 1 ≤ k) (hb : k ≤ b) (hR : Z1 w K k ≤ R) (m : Mom w K d x y z) :
    Z1 w K b ≤ b3_up1 k b R x y z := by
  unfold b3_up1
  --> ⊢ Z1 w K b ≤ have l := b3_ray x y; have t := b3_th k (R - l ^ k); have u := b3_tem t x y z; if R ≤ l ^ k + t ^ k ∧ b3_fit t l u x y z = 1 then u ^ b + t ^ b else max R 1 ^ b
  extract_lets l t u
  --> l t u : ℝ
  --> ⊢ Z1 w K b ≤ if R ≤ l ^ k + t ^ k ∧ b3_fit t l u x y z = 1 then u ^ b + t ^ b else max R 1 ^ b
  clear_value u t l
  split_ifs with F
  swap
  --> F : ¬(R ≤ l ^ k + t ^ k ∧ b3_fit t l u x y z = 1)  ⊢ Z1 w K b ≤ max R 1 ^ b
  · exact h.powSum.le_pow (by simp) hk hb (hR.trans ((le_max_left ..).trans (le_self_pow₀ (le_max_right ..) (by omega))))
  --> F : R ≤ l ^ k + t ^ k ∧ b3_fit t l u x y z = 1  ⊢ Z1 w K b ≤ u ^ b + t ^ b
  obtain ⟨μ, c, r⟩ := h.rep
  --> μ : S → ℝ;  c : (S → ℝ) → S → ℝ;  r : Rep w K μ c
  rw [fit_iff] at F
  --> F : R ≤ l ^ k + t ^ k ∧ Fit t l u x y z
  obtain ⟨⟨i, hi⟩, j, h1, h2⟩ := r.one m F.2
  --> i : S;  hi : l < μ i;  j : S;  h1 : t < μ j;  h2 : μ j < u
  rw [r.tr (by omega)] at hR ⊢
  --> hR : ∑ i, μ i ^ k ≤ R  ⊢ ∑ i, μ i ^ b ≤ u ^ b + t ^ b
  obtain ⟨F, h3, h4, -⟩ := F
  --> F : R ≤ l ^ k + t ^ k;  h3 : 0 ≤ t;  h4 : t ≤ l
  refine (sum_pow_le r.pos h3 hk hb {i} {j} le_rfl (by simpa) (hR.trans (F.trans ?_))).trans ?_ <;>
    rw [sum_singleton] <;> gcongr <;> linarith

theorem up2 (hk : 1 ≤ k) (hb : k ≤ b) (hR : Z1 w K k ≤ R) (m : Mom w K d x y z) (M : Mom w K o X Y Z)
    (he : |ip w d o| ≤ e) (hf : |ip w d (ap w K o)| ≤ f) (hg : |ip w (ap w K d) (ap w K o)| ≤ g) :
    Z1 w K b ≤ b3_up2 k b R x y z X Y Z e f g := by
  unfold b3_up2
  --> ⊢ Z1 w K b ≤ have l := b3_ray (x + e) (y - f); have L := b3_ray (X + e) (Y - f); have t := b3_th k (R - l ^ k - L ^ k); have u := b3_tem t (x + e) (y - f) (z + g); have U := b3_tem t (X + e) (Y - f) (Z + g); if R ≤ l ^ k + L ^ k + t ^ k ∧ b3_fit t l u (x + e) (y - f) (z + g) = 1 ∧ b3_fit t L U (X + e) (Y - f) (Z + g) = 1 then u ^ b + U ^ b + t ^ b else b3_up1 k b R x y z
  extract_lets l L t u U
  --> l L t u U : ℝ  ⊢ Z1 w K b ≤ …
  clear_value U u t L l
  split_ifs with F
  swap
  --> F : ¬(R ≤ l ^ k + L ^ k + t ^ k ∧ b3_fit t l u (x + e) (y - f) (z + g) = 1 ∧ b3_fit t L U (X + e) (Y - f) (Z + g) = 1)
  --> ⊢ Z1 w K b ≤ b3_up1 k b R x y z
  · exact h.up1 hk hb hR m
  --> F : R ≤ l ^ k + L ^ k + t ^ k ∧ b3_fit t l u (x + e) (y - f) (z + g) = 1 ∧ b3_fit t L U (X + e) (Y - f) (Z + g) = 1
  --> ⊢ Z1 w K b ≤ u ^ b + U ^ b + t ^ b
  obtain ⟨μ, c, r⟩ := h.rep
  --> μ : S → ℝ;  c : (S → ℝ) → S → ℝ;  r : Rep w K μ c
  obtain ⟨E, F, G⟩ := F
  --> E : R ≤ l ^ k + L ^ k + t ^ k;  F : b3_fit t l u (x + e) (y - f) (z + g) = 1
  --> G : b3_fit t L U (X + e) (Y - f) (Z + g) = 1
  rw [fit_iff] at F G
  --> F : Fit t l u (x + e) (y - f) (z + g);  G : Fit t L U (X + e) (Y - f) (Z + g)
  have wide {v x y z} (m : Mom w K v x y z) : Mom w K v (x + e) (y - f) (z + g) :=
    ⟨le_add_of_le_of_nonneg m.m0 ((abs_nonneg _).trans he), (sub_le_self _ ((abs_nonneg _).trans hf)).trans m.m1,
      le_add_of_le_of_nonneg m.m2 ((abs_nonneg _).trans hg)⟩
  have ht := le_min F.2.1 G.2.1
  --> ht : t ≤ min l L
  have two := r.two m M he hf hg (F.mono (h.ip_nonneg.trans (wide m).m0) ht (min_le_left ..) (le_max_left u U))
    (G.mono (h.ip_nonneg.trans (wide M).m0) ht (min_le_right ..) (le_max_right ..))
  --> two : ∀ (j : S), (∃ i, i ≠ j ∧ min l L < μ i) ∧ ∃ i, i ≠ j ∧ t < μ i ∧ μ i < max u U
  obtain ⟨⟨i1, h1⟩, i2, h2⟩ := r.one (wide m) F
  --> i1 : S;  h1 : l < μ i1;  i2 : S;  h2 : t < μ i2 ∧ μ i2 < u
  obtain ⟨⟨i3, h3⟩, i4, h4⟩ := r.one (wide M) G
  --> i3 : S;  h3 : L < μ i3;  i4 : S;  h4 : t < μ i4 ∧ μ i4 < U
  obtain ⟨i, j, n1, k1, k2⟩ : ∃ i j, i ≠ j ∧ l < μ i ∧ L < μ j := by
    rcases min_choice l L with k | k <;> rw [k] at two
    --> hk : 1 ≤ k✝;  hb : k✝ ≤ b;  hR : Z1 w K k✝ ≤ R;  E : R ≤ l ^ k✝ + L ^ k✝ + t ^ k✝
    --> two : ∀ (j : S), (∃ i, i ≠ j ∧ l < μ i) ∧ ∃ i, i ≠ j ∧ t < μ i ∧ μ i < max u U;  k : min l L = l
    · exact let ⟨i, n, k⟩ := (two i3).1; ⟨i, i3, n, k, h3⟩
    --> hk : 1 ≤ k✝;  hb : k✝ ≤ b;  hR : Z1 w K k✝ ≤ R;  E : R ≤ l ^ k✝ + L ^ k✝ + t ^ k✝
    --> two : ∀ (j : S), (∃ i, i ≠ j ∧ L < μ i) ∧ ∃ i, i ≠ j ∧ t < μ i ∧ μ i < max u U;  k : min l L = L
    · exact let ⟨i, n, k⟩ := (two i1).1; ⟨i1, i, n.symm, h1, k⟩
  obtain ⟨I, J, n2, ⟨k3, k4⟩, k5, k6⟩ : ∃ i j, i ≠ j ∧ (t < μ i ∧ μ i < u) ∧ t < μ j ∧ μ j < U := by
    rcases max_choice u U with k | k <;> rw [k] at two
    --> hk : 1 ≤ k✝;  hb : k✝ ≤ b;  hR : Z1 w K k✝ ≤ R;  E : R ≤ l ^ k✝ + L ^ k✝ + t ^ k✝
    --> two : ∀ (j : S), (∃ i, i ≠ j ∧ min l L < μ i) ∧ ∃ i, i ≠ j ∧ t < μ i ∧ μ i < u;  k : max u U = u
    · exact let ⟨i, n, k⟩ := (two i4).2; ⟨i, i4, n, k, h4⟩
    --> hk : 1 ≤ k✝;  hb : k✝ ≤ b;  hR : Z1 w K k✝ ≤ R;  E : R ≤ l ^ k✝ + L ^ k✝ + t ^ k✝
    --> two : ∀ (j : S), (∃ i, i ≠ j ∧ min l L < μ i) ∧ ∃ i, i ≠ j ∧ t < μ i ∧ μ i < U;  k : max u U = U
    · exact let ⟨i, n, k⟩ := (two i2).2; ⟨i2, i, n.symm, h2, k⟩
  rw [r.tr (by omega)] at hR ⊢
  --> hR : ∑ i, μ i ^ k ≤ R  ⊢ ∑ i, μ i ^ b ≤ u ^ b + U ^ b + t ^ b
  have := F.1.trans F.2.1
  --> this : 0 ≤ l
  have := G.1.trans G.2.1
  --> this : 0 ≤ L
  have := r.pos I
  --> this : 0 ≤ μ I
  have := r.pos J
  --> this : 0 ≤ μ J
  classical
  refine (sum_pow_le r.pos F.1 hk hb {i, j} {I, J} (by simp [n1, n2]) (by simp [k3, k5])
    (hR.trans (E.trans ?_))).trans ?_ <;> rw [sum_pair (by assumption)] <;> gcongr

theorem low (hb : 1 ≤ b) (hx : ip w d d ≤ x) (hy : y ≤ ip w d (ap w K d)) : max (y / x) 0 ^ b ≤ Z1 w K b := by
  have h0 := h.powSum.nonneg hb
  --> h0 : 0 ≤ Z1 w K b
  obtain ⟨t, ht, e⟩ : ∃ t, 0 ≤ t ∧ t ^ b = Z1 w K b := ⟨_, Real.rpow_nonneg h0 _, Real.rpow_inv_natCast_pow h0 (by omega)⟩
  obtain ⟨μ, c, r⟩ := h.rep
  --> μ : S → ℝ;  c : (S → ℝ) → S → ℝ;  r : Rep w K μ c
  have := (r.form d d t 1 0).ge.trans (ip_nonpos fun i => .inr (by
    --> i : S  ⊢ 1 * μ i - t - 0 * μ i ^ 2 ≤ 0
    simpa using le_of_pow_le_pow_left₀ (by omega) ht
      ((single_le_sum (fun i _ => pow_nonneg (r.pos i) b) (mem_univ i)).trans (e.trans (r.tr hb)).ge)))
  --> this : 1 * ip w d (ap w K d) - t * ip w d d - 0 * ip w (ap w K d) (ap w K d) ≤ 0
  rw [← e]
  --> ⊢ max (y / x) 0 ^ b ≤ t ^ b
  gcongr
  --> ⊢ max (y / x) 0 ≤ t
  exact max_le (div_le_of_le_mul₀ (h.ip_nonneg.trans hx) ht (by linarith [mul_le_mul_of_nonneg_left hx ht])) ht

theorem two : Z1 w K 2 = ∑ s, w s * ∑ t, K s t ^ 2 * w t := by
  simp only [Z1, sum_fin_cons, Fintype.sum_unique (ι := Fin 0 → S), mul_sum, wt1, Fin.prod_univ_two]
  --> ⊢ ∑ x, ∑ x_1, w (Fin.cons x (Fin.cons x_1 default) 0) * w (Fin.cons x (Fin.cons x_1 default) 1) * (K (Fin.cons x (Fin.cons x_1 default) 0) (Fin.cons x (Fin.cons x_1 default) ((finRotate 2) 0)) * K (Fin.cons x (Fin.cons x_1 default) 1) (Fin.cons x (Fin.cons x_1 default) ((finRotate 2) 1))) = ∑ x, ∑ i, w x * (K x i ^ 2 * w i)
  refine sum_congr rfl fun s _ => sum_congr rfl fun t _ => ?_
  --> s : S;  x✝¹ : s ∈ univ;  t : S;  x✝ : t ∈ univ
  --> ⊢ w (Fin.cons s (Fin.cons t default) 0) * w (Fin.cons s (Fin.cons t default) 1) * (K (Fin.cons s (Fin.cons t default) 0) (Fin.cons s (Fin.cons t default) ((finRotate 2) 0)) * K (Fin.cons s (Fin.cons t default) 1) (Fin.cons s (Fin.cons t default) ((finRotate 2) 1))) = w s * (K s t ^ 2 * w t)
  change w s * w t * (K s t * K t s) = _
  --> ⊢ w s * w t * (K s t * K t s) = w s * (K s t ^ 2 * w t)
  rw [show K t s = K s t from congr($(h.ker.1.eq) s t)]; /-> ⊢ w s * w t * (K s t * K s t) = w s * (K s t ^ 2 * w t) -/ ring

end Chain

section Rows
variable (w K) (X J J' : S → S → ℝ)

def rowW (b : ℕ) (s : Fin b → S) : ℝ := (∏ i, w (s i)) * wt1 K s

theorem row_zero : ip (rowW w K b) (wt1 J) (wt1 J') = Z1 w (fun s t => K s t * J s t * J' s t) b :=
  sum_congr rfl fun _ _ => by simp only [rowW, wt1, prod_mul_distrib]; /-> ⊢ ((∏ i, w (x✝¹ i)) * ∏ i, K (x✝¹ i) (x✝¹ ((finRotate b) i))) * ((∏ i, J (x✝¹ i) (x✝¹ ((finRotate b) i))) * ∏ i, J' (x✝¹ i) (x✝¹ ((finRotate b) i))) = (∏ i, w (x✝¹ i)) * (((∏ i, K (x✝¹ i) (x✝¹ ((finRotate b) i))) * ∏ i, J (x✝¹ i) (x✝¹ ((finRotate b) i))) * ∏ i, J' (x✝¹ i) (x✝¹ ((finRotate b) i))) -/ ring

theorem row_one : ip (rowW w K b) (wt1 J) (ap (rowW w K b) (prodK X) (wt1 J')) =
    Z1 (fun s : S × S => w s.1 * (X s.1 s.2 * w s.2))
      (fun s t => K s.1 t.1 * J s.1 t.1 * (K s.2 t.2 * J' s.2 t.2)) b := by
  simp only [ip, ap, Z1, sum_arrow_prod, mul_sum, rowW, wt1, prodK, prod_mul_distrib]
  exact sum_congr rfl fun _ _ => sum_congr rfl fun _ _ => by ring

theorem row_two : ip (rowW w K b) (ap (rowW w K b) (prodK X) (wt1 J)) (ap (rowW w K b) (prodK X) (wt1 J')) =
    Z1 (fun s => w s.1 * (X s.1 s.2.1 * w s.2.1 * (X s.1 s.2.2 * w s.2.2)))
      (slabK K (fun s t => K s t * J s t) fun s t => K s t * J' s t) b := by
  simp only [ip, ap, sum_mul_sum]
  --> ⊢ ∑ x, rowW w K b x * ∑ i, ∑ j, prodK X x i * (rowW w K b i * wt1 J i) * (prodK X x j * (rowW w K b j * wt1 J' j)) = …
  simp only [Z1, sum_arrow_prod, mul_sum, rowW, wt1, prodK, slabK, prod_mul_distrib]
  exact sum_congr rfl fun _ _ => sum_congr rfl fun _ _ => sum_congr rfl fun _ _ => by ring

theorem row_three : Za w K X b 3 =
    Z1 (fun s => X s.1 s.2.1 * w s.2.1 * (X s.2.1 s.2.2 * w s.2.2) * (X s.2.2 s.1 * w s.1)) (slabK K K K) b := by
  simp only [Za, Z1, sum_arrow_prod, sum_fin_cons, Fintype.sum_unique (ι := Fin 0 → _), wt1, Fin.prod_univ_three]
  refine sum_congr rfl fun s _ => sum_congr rfl fun t _ => sum_congr rfl fun u _ => ?_
  --> s : Fin b → S;  x✝² : s ∈ univ;  t : Fin b → S;  x✝¹ : t ∈ univ;  u : Fin b → S;  x✝ : u ∈ univ
  --> ⊢ (long)
  change rowW w K b s * rowW w K b t * rowW w K b u * (prodK X s t * prodK X t u * prodK X u s) = _
  --> ⊢ rowW w K b s * rowW w K b t * rowW w K b u * (prodK X s t * prodK X t u * prodK X u s) = (∏ x, X (s x) (t x) * w (t x) * (X (t x) (u x) * w (u x)) * (X (u x) (s x) * w (s x))) * ∏ x, slabK K K K (s x, t x, u x) (s ((finRotate b) x), t ((finRotate b) x), u ((finRotate b) x))
  simp only [rowW, wt1, prodK, slabK, prod_mul_distrib]; ring

end Rows
end
end Potts.B3
end

section -- B3.Comp
/-! The Potts model is bounded by two-colour models (owner: helper6). -/
namespace Potts.B3
noncomputable section
open Finset SF

/-- Shearer's inequality for a translation-invariant log-supermodular function. -/
theorem shearer {G : Type} [AddCommGroup G] [Fintype G] [DecidableEq G] {X : Finset (G × Fin 3) → ℝ} {x t : ℝ}
    (h0 : X ∅ = 1) (hm : Monotone X) (h : ∀ s t, X s * X t ≤ X (s ∩ t) * X (s ∪ t))
    (hs : ∀ g A, X (A.map (addLeftEmbedding (g, 0))) = X A) (hx : 1 < x) (ht : 1 ≤ t)
    (hX : X univ ≤ t * x ^ Fintype.card G) :
    ∃ l : Fin 3 → ℝ, (∀ i, 0 ≤ l i) ∧ ∑ i, l i = 1 ∧ ∀ A, X A ≤ ∑ i, l i * t * x ^ #{e ∈ A | e.2 = i} := by
  have pos (A) : 0 < X A := one_pos.trans_le (h0 ▸ hm (empty_subset A))
  obtain ⟨α, h1, h2, h3⟩ := greedy (f := fun A => (X A).log) (by simp [h0])
    (fun _ _ k => Real.log_le_log (pos _) (hm k)) (fun s t => by
      --> ht : 1 ≤ t✝;  hX : X univ ≤ t✝ * x ^ Fintype.card G;  s t : Finset (G × Fin 3)
      --> ⊢ Real.log (X s) + Real.log (X t) ≤ Real.log (X (s ∩ t)) + Real.log (X (s ∪ t))
      simpa only [Real.log_mul (pos _).ne' (pos _).ne'] using Real.log_le_log (mul_pos (pos s) (pos t)) (h s t)) univ
  --> α : G × Fin 3 → ℝ;  h1 : ∀ (e : G × Fin 3), 0 ≤ α e;  h2 : ∑ e, α e = Real.log (X univ)
  --> h3 : ∀ B ⊆ univ, Real.log (X B) ≤ ∑ e ∈ B, α e
  set N := Fintype.card G
  have hN : (0 : ℝ) < N := Nat.cast_pos.2 (Fintype.card_pos_iff.2 ⟨0⟩)
  have hx' := Real.log_pos hx
  --> hx' : 0 < Real.log x
  have ht' := Real.log_nonneg ht
  --> ht' : 0 ≤ Real.log t
  have hF := Real.log_le_log (pos _) hX
  --> hF : Real.log (X univ) ≤ Real.log (t * x ^ N)
  rw [Real.log_mul (by positivity) (by positivity), Real.log_pow, ← sub_nonneg] at hF
  --> hF : 0 ≤ Real.log t + ↑N * Real.log x - Real.log (X univ)
  rw [Fintype.sum_prod_type_right, Fin.sum_univ_three] at h2
  --> h2 : ∑ x, α (x, 0) + ∑ x, α (x, 1) + ∑ x, α (x, 2) = Real.log (X univ)
  obtain ⟨l, l0, l1, l2⟩ : ∃ l : Fin 3 → ℝ, (∀ i, 0 ≤ l i) ∧ ∑ i, l i = 1 ∧
      ∀ i, ∑ g, α (g, i) ≤ l i * (t.log + N * x.log) := by
    have : 0 < t.log + N * x.log := by positivity
    generalize t.log + N * x.log = F at *
    --> F : ℝ;  hF : 0 ≤ F - Real.log (X univ);  this : 0 < F
    --> ⊢ ∃ l, (∀ (i : Fin 3), 0 ≤ l i) ∧ ∑ i, l i = 1 ∧ ∀ (i : Fin 3), ∑ g, α (g, i) ≤ l i * F
    refine ⟨fun i => (∑ g, α (g, i) + (F - (X univ).log) / 3) / F, fun i => ?_, ?_, fun i => ?_⟩
    --> i : Fin 3  ⊢ 0 ≤ (fun i => (∑ g, α (g, i) + (F - Real.log (X univ)) / 3) / F) i
    · exact div_nonneg (add_nonneg (sum_nonneg fun _ _ => h1 _) (by positivity)) this.le
    --> ⊢ ∑ i, (fun i => (∑ g, α (g, i) + (F - Real.log (X univ)) / 3) / F) i = 1
    · rw [← sum_div, div_eq_one_iff_eq this.ne', Fin.sum_univ_three]; /-> ⊢ ∑ g, α (g, 0) + (F - Real.log (X univ)) / 3 + (∑ g, α (g, 1) + (F - Real.log (X univ)) / 3) + (∑ g, α (g, 2) + (F - Real.log (X univ)) / 3) = F -/ linarith
    --> i : Fin 3  ⊢ ∑ g, α (g, i) ≤ (fun i => (∑ g, α (g, i) + (F - Real.log (X univ)) / 3) / F) i * F
    · rw [div_mul_cancel₀ _ this.ne']; /-> ⊢ ∑ g, α (g, i) ≤ ∑ g, α (g, i) + (F - Real.log (X univ)) / 3 -/ linarith
  refine ⟨l, l0, l1, fun A => ?_⟩
  --> A : Finset (G × Fin 3)
  have k1 (i) : (#{e ∈ A | e.2 = i} : ℝ) ≤ N := Nat.cast_le.2 (card_le_card_of_injOn Prod.fst (by simp)
    fun e he f hf k => Prod.ext k ((mem_filter.1 he).2.trans (mem_filter.1 hf).2.symm))
  have k2 : N * (X A).log ≤ N * ∑ i, l i * (t.log + #{e ∈ A | e.2 = i} * x.log) := calc
    _ = ∑ g : G, (X (A.map (addLeftEmbedding (g, 0)))).log := by simp [hs, N]
    _ ≤ ∑ g, ∑ e ∈ A, α ((g, 0) + e) := sum_le_sum fun g _ => (h3 _ (subset_univ _)).trans_eq (sum_map ..)
    _ = ∑ e ∈ A, ∑ g, α (g, e.2) := sum_comm.trans (sum_congr rfl fun ⟨e, i⟩ _ =>
      Fintype.sum_equiv (.addRight e) _ _ (by simp))
    _ ≤ _ := by
      rw [← sum_fiberwise' A Prod.snd fun i => ∑ g, α (g, i), mul_sum]
      --> ⊢ ∑ j, ∑ i ∈ A with i.2 = j, ∑ g, α (g, j) ≤ ∑ i, ↑N * (l i * …)
      refine sum_le_sum fun i _ => ?_
      --> i : Fin 3;  x✝ : i ∈ univ
      --> ⊢ ∑ i_1 ∈ A with i_1.2 = i, ∑ g, α (g, i) ≤ ↑N * (l i * (Real.log t + ↑(#({e ∈ A | e.2 = i})) * Real.log x))
      rw [sum_const, nsmul_eq_mul]
      --> ⊢ ↑(#({i_1 ∈ A | i_1.2 = i})) * ∑ g, α (g, i) ≤ ↑N * (l i * (Real.log t + ↑(#({e ∈ A | e.2 = i})) * Real.log x))
      linarith [mul_le_mul_of_nonneg_left (l2 i) (#{e ∈ A | e.2 = i}).cast_nonneg,
        mul_le_mul_of_nonneg_left (k1 i) (mul_nonneg (l0 i) ht')]
  refine ((Real.le_exp_of_log_le (le_of_mul_le_mul_left k2 hN)).trans
    (convexOn_exp.map_sum_le (fun i _ => l0 i) l1 (by simp))).trans_eq ?_
  --> ⊢ ∑ i, l i • Real.exp (Real.log t + ↑(#({e ∈ A | e.2 = i})) * Real.log x) = …
  simp [Real.exp_add, Real.exp_nat_mul, Real.exp_log (one_pos.trans hx), Real.exp_log (one_pos.trans_le ht), mul_assoc]

def p30 : Fin 2 → ℝ := ![1 / 30, 29 / 30]
def p2 (_ : Fin 2) : ℝ := 1 / 2
def zs (y : ℝ) (i d : Fin 3) (s : Fin 2) : ℝ := if d = i ∧ s = 1 then (30 * y - 1) / 29 else 1

theorem prob_p30 : Prob p30 := by constructor <;> norm_num [p30, Fin.forall_fin_two]
theorem prob_p2 : Prob p2 := by constructor <;> norm_num [p2]

theorem weights (n : ℕ) : (2 : ℝ) ^ n ≤ 30 ^ n / 30 + 29 / 30 * (30 / 29) ^ n ∧
    (30 : ℝ) ^ n + 28 + 1.036 * 2 ^ n ≤ 30.036 * (30 ^ n / 30 + 29 / 30 * (30 / 29) ^ n) := by
  rcases n with _ | _ | _ | n
  --> ⊢ 2 ^ 0 ≤ 30 ^ 0 / 30 + 29 / 30 * (30 / 29) ^ 0 ∧ 30 ^ 0 + 28 + 1.036 * 2 ^ 0 ≤ 30.036 * (30 ^ 0 / 30 + 29 / 30 * (30 / 29) ^ 0)
  iterate 3 norm_num
  --> ⊢ 2 ^ (n + 1 + 1 + 1) ≤ 30 ^ (n + 1 + 1 + 1) / 30 + 29 / 30 * (30 / 29) ^ (n + 1 + 1 + 1) ∧ 30 ^ (n + 1 + 1 + 1) + 28 + 1.036 * 2 ^ (n + 1 + 1 + 1) ≤ 30.036 * (30 ^ (n + 1 + 1 + 1) / 30 + 29 / 30 * (30 / 29) ^ (n + 1 + 1 + 1))
  have h1 : (2 : ℝ) ^ n ≤ 30 ^ n := by gcongr; /-> ⊢ 2 ≤ 30 -/ norm_num
  have h2 : (1 : ℝ) ≤ (30 / 29) ^ n := one_le_pow₀ (by norm_num)
  have h3 : (0 : ℝ) ≤ 2 ^ n := by positivity
  simp only [pow_succ]
  --> ⊢ 2 ^ n * 2 * 2 * 2 ≤ 30 ^ n * 30 * 30 * 30 / 30 + 29 / 30 * ((30 / 29) ^ n * (30 / 29) * (30 / 29) * (30 / 29)) ∧ 30 ^ n * 30 * 30 * 30 + 28 + 1.036 * (2 ^ n * 2 * 2 * 2) ≤ 30.036 * (30 ^ n * 30 * 30 * 30 / 30 + 29 / 30 * ((30 / 29) ^ n * (30 / 29) * (30 / 29) * (30 / 29)))
  constructor <;> linarith

variable {a b c : ℕ} [NeZero a] [NeZero b] [NeZero c] {r y : ℝ} {Φ : Finset (Edge a b c) → ℝ}

theorem card_edge : #(univ : Finset (Edge a b c)) = a * (b * c) * 3 := by simp

theorem cexp_base (hr : 0 ≤ r) (B : Finset (Pt a b c)) :
    cexp (pol Prod.fst tgt r 1) B = (1 + r) ^ #(edges Prod.fst tgt B) := by
  simpa [Pi.one_def] using congr($((mult_prod (u := Prod.fst) (v := tgt) fun _ => zero_le_one).cexp hr) B).trans (zz_prod _)

theorem Mult.pol (h : Mult Prod.fst tgt Φ) (hr : 0 ≤ r) : 0 ≤ pol Prod.fst tgt r Φ := pol_nonneg hr h.nonneg

theorem Mult.univ (h : Mult Prod.fst tgt Φ) (hr : 0 ≤ r) : B3.cexp (B3.pol Prod.fst tgt r Φ) univ = zz r Φ univ := by
  rw [h.cexp hr, zed_univ]

theorem Mult.le_base (h : Mult Prod.fst tgt Φ) (hr : 0 ≤ r) (hm : Monotone Φ) :
    B3.cexp (B3.pol Prod.fst tgt r Φ) ≤ Xi r Φ .univ • B3.cexp (B3.pol Prod.fst tgt r 1) := fun B => by
  --> ⊢ (B3.cexp ((B3.pol Prod.fst tgt r) Φ)).val B ≤ (Xi r Φ Finset.univ • B3.cexp ((B3.pol Prod.fst tgt r) 1)).val B
  rw [smul_at, cexp_base hr, h.cexp hr, ← div_le_iff₀ (by positivity)]
  --> ⊢ (zed Prod.fst tgt r Φ).val B / (1 + r) ^ #(edges Prod.fst tgt B) ≤ Xi r Φ Finset.univ
  exact Xi_mono hr hm (subset_univ _)

theorem Mult.Xi_nonneg (h : Mult Prod.fst tgt Φ) (hr : 0 ≤ r) (A) : 0 ≤ Xi r Φ A :=
  div_nonneg (sum_nonneg fun ω _ => mul_nonneg (pow_nonneg hr _) (h.nonneg ω)) (by positivity)

theorem Prob.le {S : Type} [Fintype S] {π : S → ℝ} (h : Prob π) : 0 ≤ π := fun s => (h.pos s).le

/-- Without rings: 29 independent species, and what they miss. -/
theorem dis_le (hr : 0 ≤ r) {B : ℝ} (hB : B = (1 + r) ^ (a * (b * c) * 3)) :
    tot a b c r uni 1 uni / B * (1 - 1.036 * (tot a b c r p30 1 p30 - tot a b c r p2 1 p2) / B) ≤
      (tot a b c r p30 1 p30 / B) ^ 29 := by
  have mu := prob_uni.mult (a := a) (b := b) (c := c) zero_le_one prob_uni.le
  --> mu : Mult Prod.fst tgt (Phi uni 1 uni)
  have m30 := prob_p30.mult (a := a) (b := b) (c := c) zero_le_one prob_p30.le
  --> m30 : Mult Prod.fst tgt (Phi p30 1 p30)
  have m2 := prob_p2.mult (a := a) (b := b) (c := c) zero_le_one prob_p2.le
  --> m2 : Mult Prod.fst tgt (Phi p2 1 p2)
  have key (C : Finset (Pt a b c)) (ω) (hs : ω ⊆ edges Prod.fst tgt C) (hc : Conn Prod.fst tgt ω C) :
      1 ≤ Phi p30 1 p30 ω ∧ Phi p2 1 p2 ω ≤ Phi p30 1 p30 ω ∧
      Phi uni 1 uni ω ≤ 29 • (Phi p30 1 p30 ω - 1) + 1 + 1.036 * (Phi p30 1 p30 ω - Phi p2 1 p2 ω) := by
    obtain ⟨n, hn⟩ := Nat.exists_eq_add_of_le hc.card_rings
    --> n : ℕ;  hn : #ω + 1 = #C + #(rings ω) + n
    rw [prob_uni.conn hs hc hn, prob_p30.conn hs hc hn, prob_p2.conn hs hc hn]
    obtain ⟨h1, h2⟩ := weights n
    --> h1 : 2 ^ n ≤ 30 ^ n / 30 + 29 / 30 * (30 / 29) ^ n
    --> h2 : 30 ^ n + 28 + 1.036 * 2 ^ n ≤ 30.036 * (30 ^ n / 30 + 29 / 30 * (30 / 29) ^ n)  ⊢ (long)
    have h3 : (1 : ℝ) ≤ 2 ^ n := one_le_pow₀ one_le_two
    norm_num [uni, p30, p2, -inv_pow]
    --> ⊢ 1 ≤ 1 / 30 * 30 ^ n + 29 / 30 * (30 / 29) ^ n ∧ 2 * (1 / 2 * 2 ^ n) ≤ 1 / 30 * 30 ^ n + 29 / 30 * (30 / 29) ^ n ∧ 30 * (1 / 30 * 30 ^ n) ≤ 29 * (1 / 30 * 30 ^ n + 29 / 30 * (30 / 29) ^ n - 1) + 1 + 259 / 250 * (1 / 30 * 30 ^ n + 29 / 30 * (30 / 29) ^ n - 2 * (1 / 2 * 2 ^ n))
    refine ⟨?_, ?_, ?_⟩ <;> linarith
  have h0 := pol_nonneg (E := Edge a b c) (u := Prod.fst) (v := tgt) (Φ := 1) hr fun _ => zero_le_one
  --> h0 : 0 ≤ (pol Prod.fst tgt r) 1
  have h1 := pol_mono (Φ := 1) hr fun C ω hs hc => (key C ω hs hc).1
  --> h1 : (pol Prod.fst tgt r) 1 ≤ (pol Prod.fst tgt r) (Phi p30 1 p30)
  have h2 := cexp_species h0 h1 (m30.Xi_nonneg hr _)
    (m30.le_base hr (prob_p30.mono (prob_p30.mono_two (m := 29) (by norm_num) (by norm_num [p30])))) 29 univ
  --> h2 : (cexp (29 • ((pol Prod.fst tgt r) (Phi p30 1 p30) - (pol Prod.fst tgt r) 1) + (pol Prod.fst tgt r) 1)).val univ ≤ (Xi r (Phi p30 1 p30) univ ^ 29 • cexp ((pol Prod.fst tgt r) 1)).val univ
  have h3 := pol_mono (E := Edge a b c) (Φ := 1) (Ψ := Phi p2 1 p2) hr fun C ω hs hc => by
    --> C : Finset ?m.683;  ω : Finset (Edge a b c);  hs : ω ⊆ edges ?m.702 ?m.703 C
    --> hc : Conn ?m.702 ?m.703 ω C  ⊢ 1 ω ≤ Phi p2 1 p2 ω
    obtain ⟨n, hn⟩ := Nat.exists_eq_add_of_le (Conn.card_rings hc)
    --> C : Finset (Pt a b c);  hs : ω ⊆ edges Prod.fst tgt C;  hc : Conn Prod.fst tgt ω C;  n : ℕ
    --> hn : #ω + 1 = #C + #(rings ω) + n
    rw [prob_p2.conn hs hc hn]
    --> ⊢ 1 ω ≤ ∑ s, (p2 s * ∏ e ∈ ω, 1 e.2 s) * ((p2 s)⁻¹ ^ n * (p2 s / p2 s) ^ #(rings ω))
    simpa [p2] using one_le_pow₀ one_le_two
  --> h3 : (pol Prod.fst tgt r) 1 ≤ (pol Prod.fst tgt r) (Phi p2 1 p2)
  have h4 := cexp_compare (ι := Unit) (k := 1.036) (add_nonneg (nsmul_nonneg (sub_nonneg.2 h1) 29) h0)
    (pol_nonneg hr mu.nonneg) (fun _ => h0.trans h3) (fun _ => pol_mono hr fun C ω hs hc => (key C ω hs hc).2.1)
    (by simp [pol_empty]) (by norm_num) (fun _ => mu.Xi_nonneg hr univ)
    (fun _ => by
      --> x✝ : Unit
      --> ⊢ (pol ?m.813 ?m.814 r) (Phi uni 1 uni) ≤ 29 • ((pol Prod.fst tgt r) (Phi p30 1 p30) - (pol Prod.fst tgt r) 1) + (pol Prod.fst tgt r) 1 + 1.036 • ((pol Prod.fst tgt r) (Phi p30 1 p30) - (pol Prod.fst tgt r) (Phi p2 1 p2))
      simp only [← map_sub, ← map_nsmul, ← map_smul, ← map_add]
      --> ⊢ … ≤ (pol Prod.fst tgt r) (29 • (Phi p30 1 p30 - 1) + 1 + 1.036 • (Phi p30 1 p30 - Phi p2 1 p2))
      exact pol_mono hr fun C ω hs hc => (key C ω hs hc).2.2)
    (by simpa using (mu.le_base hr (prob_uni.mono mono_uni)).trans
          (smul_le_smul_of_nonneg_left (cexp_mono h0 h3) (mu.Xi_nonneg hr _))) univ
  --> h4 : (cexp ((pol Prod.fst tgt r) (Phi uni 1 uni))).val univ ≤ (cexp (29 • ((pol Prod.fst tgt r) (Phi p30 1 p30) - (pol Prod.fst tgt r) 1) + (pol Prod.fst tgt r) 1) + ∑ i, Xi r (Phi uni 1 uni) univ • 1.036 • (cexp ((pol Prod.fst tgt r) (Phi p30 1 p30)) - cexp ((pol Prod.fst tgt r) (Phi p2 1 p2)))).val univ
  simp only [Fintype.sum_unique, add_at, sub_at, smul_at, mu.univ hr, m30.univ hr, m2.univ hr, cexp_base hr, Xi,
    edges, mem_univ, and_self, filter_true, card_edge, ← hB] at h2 h4
  --> h2 : … ≤ (zz r (Phi p30 1 p30) univ / B) ^ 29 * B
  --> h4 : zz r (Phi uni 1 uni) univ ≤ (cexp …).val univ + zz r (Phi uni 1 uni) univ / B * (1.036 * (zz r (Phi p30 1 p30) univ - zz r (Phi p2 1 p2) univ))
  have : 0 < B := hB ▸ by positivity
  refine le_of_mul_le_mul_right (le_trans (le_trans (le_of_eq ?_) (sub_le_iff_le_add.2 h4)) h2) this
  --> ⊢ … * B = zz r (Phi uni 1 uni) univ - zz r (Phi uni 1 uni) univ / B * (1.036 * (zz r (Phi p30 1 p30) univ - zz r (Phi p2 1 p2) univ))
  simp only [tot]
  --> ⊢ zz r (Phi uni 1 uni) univ / B * (1 - 1.036 * … / B) * B = zz r (Phi uni 1 uni) univ - zz r (Phi uni 1 uni) univ / B * (1.036 * (zz r (Phi p30 1 p30) univ - zz r (Phi p2 1 p2) univ))
  field_simp

/-- A cluster with a ring has colour 0 of the two-colour model, and the holes in it are paid for by a shift. -/
theorem ord_step (hr : 0 < r) (hy : 1 < y) {t O : ℝ} (ht : 1 ≤ t)
    (hO : ∀ i, tot a b c r p30 (zs y i) 1 - tot a b c r p30 (zs y i) p30 ≤ O)
    (hX : tot a b c r uni 1 1 ≤ t * (((1 + r * y) / (1 + r)) ^ (a * (b * c)) * (1 + r) ^ (a * (b * c) * 3))) :
    tot a b c r uni 1 1 ≤ tot a b c r uni 1 uni + t * (30 * O) := by
  have hz : 1 ≤ (30 * y - 1) / 29 := by linarith
  have mu {ρ} := prob_uni.mult (a := a) (b := b) (c := c) (ρ := ρ) zero_le_one
  --> mu : ∀ {ρ : Col → ℝ}, 0 ≤ ρ → Mult Prod.fst tgt (Phi uni 1 ρ)
  have ms (i) {ρ} := prob_p30.mult (a := a) (b := b) (c := c) (ρ := ρ) (z := zs y i)
    fun _ _ => ite_nonneg (by linarith) zero_le_one
  --> ms : ∀ (i : Fin 3) {ρ : Fin 2 → ℝ}, 0 ≤ ρ → Mult Prod.fst tgt (Phi p30 (zs y i) ρ)
  have mb (i) := mult_prod (u := Prod.fst) (v := tgt) (y := fun e : Edge a b c => if e.2 = i then y else 1)
    fun _ => by positivity
  --> mb : ∀ (i : Fin 3), Mult Prod.fst tgt fun ω => ∏ e ∈ ω, if e.2 = i then y else 1
  have key (i) (C : Finset (Pt a b c)) (ω) (hs : ω ⊆ edges Prod.fst tgt C) (hc : Conn Prod.fst tgt ω C) :
      ∏ e ∈ ω, (if e.2 = i then y else 1) ≤ Phi p30 (zs y i) p30 ω ∧ Phi p30 (zs y i) p30 ω ≤ Phi p30 (zs y i) 1 ω ∧
      Phi uni 1 1 ω ≤ Phi uni 1 uni ω + 30 * (Phi p30 (zs y i) 1 ω - Phi p30 (zs y i) p30 ω) := by
    obtain ⟨n, hn⟩ := Nat.exists_eq_add_of_le hc.card_rings
    --> n : ℕ;  hn : #ω + 1 = #C + #(rings ω) + n
    simp only [prob_uni.conn hs hc hn, prob_p30.conn hs hc hn]
    have h1 := (convexOn_pow (𝕜 := ℝ) #{e ∈ ω | e.2 = i}).2 (Set.mem_Ici.2 zero_le_one) (zero_le_one.trans hz)
      (by norm_num : (0 : ℝ) ≤ 1 / 30) (by norm_num : (0 : ℝ) ≤ 29 / 30) (by norm_num)
    --> h1 : (fun x => x ^ #({e ∈ ω | e.2 = i})) ((1 / 30) • 1 + (29 / 30) • ((30 * y - 1) / 29)) ≤ (1 / 30) • (fun x => x ^ #({e ∈ ω | e.2 = i})) 1 + (29 / 30) • (fun x => x ^ #({e ∈ ω | e.2 = i})) ((30 * y - 1) / 29)
    --> ⊢ (long)
    simp only [smul_eq_mul, one_pow, show 1 / 30 * 1 + 29 / 30 * ((30 * y - 1) / 29) = y by ring] at h1
    --> h1 : y ^ #({e ∈ ω | e.2 = i}) ≤ 1 / 30 * 1 + 29 / 30 * ((30 * y - 1) / 29) ^ #({e ∈ ω | e.2 = i})
    --> ⊢ (long)
    norm_num [uni, p30, zs, -inv_pow, -prod_div_distrib, ← prod_filter]
    generalize #(rings ω) = R, #{e ∈ ω | e.2 = i} = k at *
    --> R k : ℕ;  hn : #ω + 1 = #C + R + n;  h1 : y ^ k ≤ 1 / 30 * 1 + 29 / 30 * ((30 * y - 1) / 29) ^ k
    --> ⊢ (long)
    have h2 : (1 : ℝ) ≤ 30 ^ n := one_le_pow₀ (by norm_num)
    have h3 {x q : ℝ} (n : ℕ) (hx : 0 ≤ x) (hq : 1 ≤ q) : x ≤ x * q ^ n := le_mul_of_one_le_right hx (one_le_pow₀ hq)
    have h4 := @h3 (30 ^ n) 30 R (by positivity) (by norm_num)
    --> h4 : 30 ^ n ≤ 30 ^ n * 30 ^ R  ⊢ (long)
    have h5 := @h3 (((30 * y - 1) / 29) ^ k) (30 / 29) n (by positivity) (by norm_num)
    --> h5 : ((30 * y - 1) / 29) ^ k ≤ ((30 * y - 1) / 29) ^ k * (30 / 29) ^ n  ⊢ (long)
    have h6 := @h3 _ (30 / 29) R (le_trans (by positivity) h5) (by norm_num)
    --> h6 : ((30 * y - 1) / 29) ^ k * (30 / 29) ^ n ≤ ((30 * y - 1) / 29) ^ k * (30 / 29) ^ n * (30 / 29) ^ R
    --> ⊢ (long)
    refine ⟨?_, ?_, ?_⟩ <;> linarith only [h1, h2, h4, h5, h6]
  obtain ⟨l, l0, l1, l2⟩ := shearer (G := Pt a b c) (x := (1 + r * y) / (1 + r))
    (by simp [Xi, zz, (mu zero_le_one).one]) (Xi_mono hr.le mono_uni)
    (Xi_super hr.le (mu zero_le_one).nonneg super_uni) Xi_shift
    (by rw [one_lt_div (by positivity)]; linarith [mul_lt_mul_of_pos_left hy hr]) ht
    (by rw [Xi, card_edge, div_le_iff₀ (by positivity), mul_assoc t]; /-> ⊢ zz r (Phi uni 1 1) univ ≤ t * (((1 + r * y) / (1 + r)) ^ Fintype.card (Pt a b c) * (1 + r) ^ (a * (b * c) * 3)) -/ simpa [tot] using hX)
  --> l : Fin 3 → ℝ;  l0 : ∀ (i : Fin 3), 0 ≤ l i;  l1 : ∑ i, l i = 1
  --> l2 : ∀ (A : Finset (Pt a b c × Fin 3)), Xi r (Phi uni 1 1) A ≤ ∑ i, l i * t * ((1 + r * y) / (1 + r)) ^ #({e ∈ A | e.2 = i})
  have h4 := cexp_compare (k := 30) (t := (l · * t)) ((mu prob_uni.le).pol hr.le)
    ((mu zero_le_one).pol hr.le) (fun i => (ms i prob_p30.le).pol hr.le)
    (fun i => pol_mono hr.le fun C ω hs hc => (key i C ω hs hc).2.1)
    (by simp [pol_empty]) (by norm_num) (fun i => mul_nonneg (l0 i) (by positivity))
    (fun i => by
      --> i : Fin 3
      --> ⊢ (pol Prod.fst tgt r) (Phi uni 1 1) ≤ (pol Prod.fst tgt r) (Phi uni 1 uni) + 30 • ((pol Prod.fst tgt r) (Phi p30 (zs y i) 1) - (pol Prod.fst tgt r) (Phi p30 (zs y i) p30))
      simp only [← map_sub, ← map_smul, ← map_add]
      --> ⊢ (pol Prod.fst tgt r) (Phi uni 1 1) ≤ (pol Prod.fst tgt r) (Phi uni 1 uni + 30 • (Phi p30 (zs y i) 1 - Phi p30 (zs y i) p30))
      exact pol_mono hr.le fun C ω hs hc => (key i C ω hs hc).2.2)
    (fun B => by
      --> B : Finset (Pt a b c)
      --> ⊢ (cexp ((pol Prod.fst tgt r) (Phi uni 1 1))).val B ≤ (∑ i, (l i * t) • cexp ((pol Prod.fst tgt r) (Phi p30 (zs y i) p30))).val B
      rw [(mu zero_le_one).cexp hr.le, sum_at]
      --> ⊢ (zed Prod.fst tgt r (Phi uni 1 1)).val B ≤ ∑ i, ((l i * t) • …).val B
      refine ((div_le_iff₀ (by positivity)).1 (l2 _)).trans ((sum_mul ..).trans_le (sum_le_sum fun i _ => ?_))
      --> i : Fin 3;  x✝ : i ∈ univ
      --> ⊢ l i * t * ((1 + r * y) / (1 + r)) ^ #({e ∈ edges Prod.fst tgt B | e.2 = i}) * (1 + r) ^ #(edges Prod.fst tgt B) ≤ …
      rw [mul_assoc]
      --> ⊢ l i * t * (… * (1 + r) ^ #(edges Prod.fst tgt B)) ≤ …
      refine mul_le_mul_of_nonneg_left (le_trans (ge_of_eq ?_) (cexp_mono (pol_nonneg hr.le (mb i).nonneg)
        (pol_mono hr.le fun C ω hs hc => (key i C ω hs hc).1) B)) (mul_nonneg (l0 i) (by positivity))
      --> ⊢ (cexp ((pol Prod.fst tgt r) fun ω => ∏ e ∈ ω, if e.2 = i then y else 1)).val B = … * (1 + r) ^ #(edges Prod.fst tgt B)
      simp only [(mb i).cexp hr.le, zed, zz_prod]
      --> ⊢ ∏ e ∈ edges Prod.fst tgt B, (1 + r * if e.2 = i then y else 1) = …
      rw [← prod_const, ← prod_const, prod_filter, ← prod_mul_distrib]
      --> ⊢ … = ∏ x ∈ edges Prod.fst tgt B, (if x.2 = i then (1 + r * y) / (1 + r) else 1) * (1 + r)
      exact prod_congr rfl fun e _ => by split_ifs <;> field_simp) univ
  --> h4 : (cexp ((pol Prod.fst tgt r) (Phi uni 1 1))).val univ ≤ (cexp ((pol Prod.fst tgt r) (Phi uni 1 uni)) + ∑ i, (l i * t) • 30 • (cexp ((pol Prod.fst tgt r) (Phi p30 (zs y i) 1)) - cexp ((pol Prod.fst tgt r) (Phi p30 (zs y i) p30)))).val univ
  simp only [sum_at, add_at, sub_at, smul_at, (mu zero_le_one).univ hr.le, (mu prob_uni.le).univ hr.le,
    (ms _ zero_le_one).univ hr.le, (ms _ prob_p30.le).univ hr.le, mul_assoc] at h4
  --> h4 : zz r (Phi uni 1 1) univ ≤ zz r (Phi uni 1 uni) univ + ∑ i, l i * (t * (30 * (zz r (Phi p30 (zs y i) 1) univ - zz r (Phi p30 (zs y i) p30) univ)))
  rw [← one_mul (t * _), ← l1, sum_mul]
  --> ⊢ tot a b c r uni 1 1 ≤ tot a b c r uni 1 uni + ∑ i, l i * (t * (30 * O))
  refine h4.trans (add_le_add le_rfl (sum_le_sum fun i _ => mul_le_mul_of_nonneg_left ?_ (l0 i)))
  --> i : Fin 3;  x✝ : i ∈ univ
  --> ⊢ t * (30 * (zz r (Phi p30 (zs y i) 1) univ - zz r (Phi p30 (zs y i) p30) univ)) ≤ t * (30 * O)
  gcongr
  --> ⊢ zz r (Phi p30 (zs y i) 1) univ - zz r (Phi p30 (zs y i) p30) univ ≤ O
  exact hO i

theorem ord_le (hr : 0 < r) (hy : 1 < y) {D O : ℝ} (h0 : 0 < D) (hD : tot a b c r uni 1 uni ≤ D)
    (hO : ∀ i, tot a b c r p30 (zs y i) 1 - tot a b c r p30 (zs y i) p30 ≤ O)
    (hX : D + 30 * O ≤ ((1 + r * y) / (1 + r)) ^ (a * (b * c)) * (1 + r) ^ (a * (b * c) * 3)) :
    tot a b c r uni 1 1 ≤ D + 30 * O := by
  have h t ht := ord_step hr hy (t := t) ht hO
  --> h : ∀ (t : ℝ), 1 ≤ t → tot a b c r uni 1 1 ≤ t * (((1 + r * y) / (1 + r)) ^ (a * (b * c)) * (1 + r) ^ (a * (b * c) * 3)) → tot a b c r uni 1 1 ≤ tot a b c r uni 1 uni + t * (30 * O)
  have h1 : 0 < ((1 + r * y) / (1 + r)) ^ (a * (b * c)) * (1 + r) ^ (a * (b * c) * 3) := by positivity
  generalize _ * (1 + r) ^ (a * (b * c) * 3) = X at h1 h hX
  --> X : ℝ;  h1 : 0 < X
  --> h : ∀ (t : ℝ), 1 ≤ t → tot a b c r uni 1 1 ≤ t * X → tot a b c r uni 1 1 ≤ tot a b c r uni 1 uni + t * (30 * O)
  --> hX : D + 30 * O ≤ X
  obtain ⟨t, e⟩ : ∃ t, tot a b c r uni 1 1 = t * X := ⟨_, (div_mul_cancel₀ _ h1.ne').symm⟩
  rw [e] at h ⊢
  --> h : ∀ (t_1 : ℝ), 1 ≤ t_1 → t * X ≤ t_1 * X → t * X ≤ tot a b c r uni 1 uni + t_1 * (30 * O)
  --> ⊢ t * X ≤ D + 30 * O
  rcases le_or_gt t 1 with k | k
  --> k : t ≤ 1
  · linarith [h 1 le_rfl (by gcongr)]
  --> k : 1 < t
  · linarith [h t k.le le_rfl, mul_le_mul_of_nonneg_left hX (one_pos.trans k).le, mul_lt_mul_of_pos_left k h0]

end
end Potts.B3
end

section -- B3.Iface
/-! Output of module B3 (owner: helper6): `B3.toriOk` and `B3.topOk` in B3/Main.lean. -/
namespace Potts.B3
open Finset Numerics

def ToriOk : Prop := ∀ i < cl_tori, ∀ g : Equiv.Perm Col,
  Ztw beta_val g (cl_a i) (cl_b i) (cl_c i) ≤ cl_Ud i + #{s | g s = s} * cl_Uo i

theorem ToriOk.z3 (h : ToriOk) {i : ℕ} (hi : i < cl_tori) :
    Z3 beta_val (cl_a i) (cl_b i) (cl_c i) ≤ cl_Ud i + 30 * cl_Uo i :=
  (h i hi 1).trans (by simp)

end Potts.B3
end

section -- B3.Num
/-! What the functions of N/B3.py bound (owner: helper6). -/
namespace Potts.B3
noncomputable section
open Finset Matrix Numerics

variable (i m : ℕ)

abbrev St := Fin (b3_n i)
def nw (s : St i) : ℝ := b3_w i m s
def nK (d : ℕ) (s t : St i) : ℝ := b3_K i m d s t
def nJ (p : ℕ) (s t : St i) : ℝ := b3_J i m p 0 s t
abbrev nW := rowW (nw i m) (nK i m 1) (cl_b i)
abbrev nT := ap (nW i m) (prodK (nK i m 2))

theorem isKer_nJ (p : ℕ) : (Matrix.of (nJ i m p)).PosSemidef := by
  refine Eq.subst (motive := PosSemidef) ?_
    (posSemidef_self_mul_conjTranspose (.of fun (s : St i) (j : Fin 8) => b3_dat i m p s (8 * 0 + j)))
  --> ⊢ (of fun s j => b3_dat i m p (↑s) (8 * 0 + ↑j)) * (of fun s j => b3_dat i m p (↑s) (8 * 0 + ↑j))ᴴ = of (nJ i m p)
  ext s t
  --> s t : St i  ⊢ (… * …) s t = of (nJ i m p) s t
  simp only [nJ, b3_J, of_apply, sum_range]; /-> ⊢ … = ∑ i_1, b3_dat i m p (↑s) (8 * 0 + ↑i_1) * b3_dat i m p (↑t) (8 * 0 + ↑i_1) -/ rfl

structure Good : Prop where
  w : ∀ s, 0 ≤ nw i m s
  K : IsKer (nK i m 1)
  X : IsKer (nK i m 2)
  b : 2 ≤ cl_b i
  c : 3 ≤ cl_c i

theorem Mom.of_eq {S : Type} [Fintype S] {w : S → ℝ} {K x y z} (d g) (h : ∀ s, ap w K d s = g s)
    (k : ip w d d = x ∧ ip w d g = y ∧ ip w g g = z) : Mom w K d x y z := by
  obtain rfl := funext h
  --> h : ∀ (s : S), ap w K d s = ap w K d s
  --> k : ip w d d = x ∧ ip w d (ap w K d) = y ∧ ip w (ap w K d) (ap w K d) = z
  exact ⟨k.1.le, k.2.1.ge, k.2.2.le⟩

theorem psd_kron {S S' : Type} {K : S → S → ℝ} {K' : S' → S' → ℝ} (h : (Matrix.of K).PosSemidef)
    (k : (Matrix.of K').PosSemidef) : (Matrix.of fun s t : S × S' => K s.1 t.1 * K' s.2 t.2).PosSemidef :=
  (h.submatrix Prod.fst).hadamard (k.submatrix Prod.snd)

namespace Good
variable {i m} (h : Good i m) (p q : ℕ)
include h

theorem A (s t) : 0 ≤ nK i m 2 s t * nw i m t := mul_nonneg (h.X.nonneg ..) (h.w t)

theorem M : (Matrix.of fun s t => nK i m 1 s t * nJ i m p s t).PosSemidef := h.K.psd.hadamard (isKer_nJ i m p)

theorem zero : |ip (nW i m) (wt1 (nJ i m 0)) (wt1 (nJ i m 1))| ≤ √(b3_tr1 i m 0 1) ^ cl_b i ∧
    ∀ p, ip (nW i m) (wt1 (nJ i m p)) (wt1 (nJ i m p)) ≤ b3_m0 i m p := by
  have c (p q) : Chain (nw i m) fun s t => nK i m 1 s t * nJ i m p s t * nJ i m q s t :=
    ⟨h.w, (h.M p).hadamard (isKer_nJ i m q)⟩
  have t (p q) := (c p q).two.trans (c := b3_tr1 i m p q) (by simp only [b3_tr1, sum_range, b3_M, nw, nK, nJ])
  --> t : ∀ (p q : ℕ), Z1 (nw i m) (fun s t => nK i m 1 s t * nJ i m p s t * nJ i m q s t) 2 = b3_tr1 i m p q
  simp only [row_zero]
  --> ⊢ |Z1 (nw i m) (fun s t => nK i m 1 s t * nJ i m 0 s t * nJ i m 1 s t) (cl_b i)| ≤ √(b3_tr1 i m 0 1) ^ cl_b i ∧ ∀ (p : ℕ), Z1 (nw i m) (fun s t => nK i m 1 s t * nJ i m p s t * nJ i m p s t) (cl_b i) ≤ b3_m0 i m p
  refine ⟨(c 0 1).up0 h.b (t ..), fun p => (c p p).up1 one_le_two h.b (t ..).le
    (.of_eq (fun s : St i => b3_dat i m p s 16 ^ 2) _ (fun _ => rfl) ?_)⟩
  --> p : ℕ  ⊢ (long)
  simp only [ip, ap, sum_range, b3_M, nw, nK, nJ, and_self]

theorem one : |ip (nW i m) (wt1 (nJ i m 0)) (nT i m (wt1 (nJ i m 1)))| ≤ √(b3_tr2 i m 0 1) ^ cl_b i ∧
    ∀ p, b3_m1 i m p ≤ ip (nW i m) (wt1 (nJ i m p)) (nT i m (wt1 (nJ i m p))) := by
  have c (p q) := Chain.mk (fun s : _ × _ => mul_nonneg (h.w s.1) (h.A s.1 s.2)) (psd_kron (h.M p) (h.M q))
  --> c : ∀ (p q : ℕ), Chain (fun s => nw i m s.1 * (nK i m 2 s.1 s.2 * nw i m s.2)) fun s t => nK i m 1 s.1 t.1 * nJ i m p s.1 t.1 * (nK i m 1 s.2 t.2 * nJ i m q s.2 t.2)
  simp only [row_one]
  --> ⊢ |Z1 (fun s => nw i m s.1 * (nK i m 2 s.1 s.2 * nw i m s.2)) (fun s t => nK i m 1 s.1 t.1 * nJ i m 0 s.1 t.1 * (nK i m 1 s.2 t.2 * nJ i m 1 s.2 t.2)) (cl_b i)| ≤ √(b3_tr2 i m 0 1) ^ cl_b i ∧ ∀ (p : ℕ), b3_m1 i m p ≤ Z1 (fun s => nw i m s.1 * (nK i m 2 s.1 s.2 * nw i m s.2)) (fun s t => nK i m 1 s.1 t.1 * nJ i m p s.1 t.1 * (nK i m 1 s.2 t.2 * nJ i m p s.2 t.2)) (cl_b i)
  refine ⟨(c 0 1).up0 h.b ((c 0 1).two.trans ?_), fun p => (c p p).low (one_le_two.trans h.b)
    (d := fun s => b3_dat i m p s.1 16 * b3_F i m p s.1 s.2) (le_of_eq ?_) (le_of_eq ?_)⟩ <;>
    simp only [b3_tr2, b3_arm, b3_G, ip, ap, sum_range, Fintype.sum_prod_type, b3_M, b3_A, nw, nK, nJ, mul_sum]
  · exact sum_congr rfl fun _ _ => sum_comm.trans
      (sum_congr rfl fun _ _ => sum_congr rfl fun _ _ => sum_congr rfl fun _ _ => by ring)
  --> p : ℕ  ⊢ (long)
  · iterate 4 refine sum_congr rfl fun _ _ => ?_
    --> x✝⁷ : Fin (b3_n i);  x✝⁶ : x✝⁷ ∈ univ;  x✝⁵ : Fin (b3_n i);  x✝⁴ : x✝⁵ ∈ univ;  x✝³ : Fin (b3_n i)
    --> x✝² : x✝³ ∈ univ;  x✝¹ : Fin (b3_n i);  x✝ : x✝¹ ∈ univ  ⊢ (long)
    ring

theorem two : |ip (nW i m) (nT i m (wt1 (nJ i m 0))) (nT i m (wt1 (nJ i m 1)))| ≤ √(b3_tr3 i m 0 1) ^ cl_b i ∧
    ∀ p, ip (nW i m) (nT i m (wt1 (nJ i m p))) (nT i m (wt1 (nJ i m p))) ≤ b3_m2 i m p := by
  have c (p q) := Chain.mk (fun s : _ × _ × _ => mul_nonneg (h.w s.1) (mul_nonneg (h.A s.1 s.2.1) (h.A s.1 s.2.2)))
    (psd_kron h.K.psd (psd_kron (h.M p) (h.M q)))
  --> c : ∀ (p q : ℕ), Chain (fun s => nw i m s.1 * (nK i m 2 s.1 s.2.1 * nw i m s.2.1 * (nK i m 2 s.1 s.2.2 * nw i m s.2.2))) fun s t => nK i m 1 s.1 t.1 * (nK i m 1 s.2.1 t.2.1 * nJ i m p s.2.1 t.2.1 * (nK i m 1 s.2.2 t.2.2 * nJ i m q s.2.2 t.2.2))
  have t (p q) := (c p q).two.trans (c := b3_tr3 i m p q) (by
    --> p q : ℕ
    --> ⊢ ∑ s, nw i m s.1 * (nK i m 2 s.1 s.2.1 * nw i m s.2.1 * (nK i m 2 s.1 s.2.2 * nw i m s.2.2)) * ∑ t, (nK i m 1 s.1 t.1 * (nK i m 1 s.2.1 t.2.1 * nJ i m p s.2.1 t.2.1 * (nK i m 1 s.2.2 t.2.2 * nJ i m q s.2.2 t.2.2))) ^ 2 * (nw i m t.1 * (nK i m 2 t.1 t.2.1 * nw i m t.2.1 * (nK i m 2 t.1 t.2.2 * nw i m t.2.2))) = b3_tr3 i m p q
    simp only [b3_tr3, sum_mul_sum]
    --> ⊢ … = ∑ x ∈ range (b3_n i), b3_w i m x * ∑ x_1 ∈ range (b3_n i), b3_K i m 1 x x_1 ^ 2 * b3_w i m x_1 * ∑ i_1 ∈ range (b3_n i), ∑ j ∈ range (b3_n i), b3_A i m x i_1 * b3_arm i m p x_1 i_1 * (b3_A i m x j * b3_arm i m q x_1 j)
    simp only [b3_arm, mul_sum _ _ (b3_A ..), sum_mul_sum]
    --> ⊢ … = ∑ x ∈ range (b3_n i), b3_w i m x * ∑ x_1 ∈ range (b3_n i), b3_K i m 1 x x_1 ^ 2 * b3_w i m x_1 * ∑ x_2 ∈ range (b3_n i), ∑ x_3 ∈ range (b3_n i), ∑ i_1 ∈ range (b3_n i), ∑ j ∈ range (b3_n i), b3_A i m x x_2 * (b3_M i m p x_2 i_1 ^ 2 * b3_A i m x_1 i_1) * (b3_A i m x x_3 * (b3_M i m q x_3 j ^ 2 * b3_A i m x_1 j))
    simp only [sum_range, Fintype.sum_prod_type, b3_M, b3_A, nw, nK, nJ, mul_sum]
    refine sum_congr rfl fun _ _ => sum_comm_cycle.trans ?_
    --> x✝¹ : St i;  x✝ : x✝¹ ∈ univ  ⊢ (long)
    iterate 5 refine sum_congr rfl fun _ _ => ?_
    --> x✝¹⁰ : x✝¹¹ ∈ univ;  x✝⁸ : x✝⁹ ∈ univ;  x✝⁶ : x✝⁷ ∈ univ;  x✝⁴ : x✝⁵ ∈ univ;  x✝² : x✝³ ∈ univ
    --> ⊢ (long)
    ring)
  --> t : ∀ (p q : ℕ), Z1 (fun s => nw i m s.1 * (nK i m 2 s.1 s.2.1 * nw i m s.2.1 * (nK i m 2 s.1 s.2.2 * nw i m s.2.2))) (fun s t => nK i m 1 s.1 t.1 * (nK i m 1 s.2.1 t.2.1 * nJ i m p s.2.1 t.2.1 * (nK i m 1 s.2.2 t.2.2 * nJ i m q s.2.2 t.2.2))) 2 = b3_tr3 i m p q
  simp only [row_two]
  refine ⟨(c 0 1).up0 h.b (t ..), fun p => (c p p).up1 one_le_two h.b (t ..).le
    (.of_eq (fun s => b3_F i m p s.1 s.2.1 * b3_F i m p s.1 s.2.2)
      (fun s => ∑ t, nK i m 1 s.1 t * (nw i m t * (b3_G i m p t s.2.1 * b3_G i m p t s.2.2))) (fun s => ?_) ?_)⟩
  --> p : ℕ;  s : St i × St i × St i
  --> ⊢ ap (fun s => nw i m s.1 * (nK i m 2 s.1 s.2.1 * nw i m s.2.1 * (nK i m 2 s.1 s.2.2 * nw i m s.2.2))) (fun s t => nK i m 1 s.1 t.1 * (nK i m 1 s.2.1 t.2.1 * nJ i m p s.2.1 t.2.1 * (nK i m 1 s.2.2 t.2.2 * nJ i m p s.2.2 t.2.2))) (fun s => b3_F i m p ↑s.1 ↑s.2.1 * b3_F i m p ↑s.1 ↑s.2.2) s = ∑ t, nK i m 1 s.1 t * (nw i m t * (b3_G i m p ↑t ↑s.2.1 * b3_G i m p ↑t ↑s.2.2))
  · simp only [b3_G, sum_mul_sum]
    --> ⊢ … = ∑ x, nK i m 1 s.1 x * (nw i m x * ∑ i_1 ∈ range (b3_n i), ∑ j ∈ range (b3_n i), b3_M i m p (↑s.2.1) i_1 * (b3_A i m (↑x) i_1 * b3_F i m p (↑x) i_1) * (b3_M i m p (↑s.2.2) j * (b3_A i m (↑x) j * b3_F i m p (↑x) j)))
    simp only [ap, sum_range, Fintype.sum_prod_type, b3_M, b3_A, nw, nK, nJ, mul_sum]
    iterate 3 refine sum_congr rfl fun _ _ => ?_
    --> x✝⁵ : St i;  x✝⁴ : x✝⁵ ∈ univ;  x✝³ : St i;  x✝² : x✝³ ∈ univ;  x✝¹ : St i;  x✝ : x✝¹ ∈ univ
    --> ⊢ (long)
    ring
  --> p : ℕ  ⊢ (long)
  · simp only [ip, sum_range, Fintype.sum_prod_type, b3_A, nw, nK, and_self]

theorem root : Za (nw i m) (nK i m 1) (nK i m 2) (cl_b i) 3 ≤ b3_root i m := by
  let W (s : St i × St i × St i) := b3_A i m s.1 s.2.1 * b3_A i m s.2.1 s.2.2 * b3_A i m s.2.2 s.1
  have c : Chain W (slabK (nK i m 1) (nK i m 1) (nK i m 1)) :=
    ⟨fun s => mul_nonneg (mul_nonneg (h.A ..) (h.A ..)) (h.A ..), (h.K.slab h.K h.K).psd⟩
  let f (v) (s : St i × St i × St i) := b3_tri i m v s.1 s.2.1 s.2.2
  rw [row_three]
  --> ⊢ Z1 (fun s => nK i m 2 s.1 s.2.1 * nw i m s.2.1 * (nK i m 2 s.2.1 s.2.2 * nw i m s.2.2) * (nK i m 2 s.2.2 s.1 * nw i m s.1)) (slabK (nK i m 1) (nK i m 1) (nK i m 1)) (cl_b i) ≤ b3_root i m
  refine c.up2 one_le_two h.b (c.two.trans ?_).le (.of_eq (f 0) _ (fun _ => rfl) ?_)
    (.of_eq (f 1) _ (fun _ => rfl) ?_) (le_of_eq ?_) (le_of_eq ?_) (le_of_eq ?_) <;>
  simp only [ip, ap, sum_range, Fintype.sum_prod_type, W, f, slabK, nK, reduceIte, Nat.reduceEqDiff, mul_pow,
    mul_assoc, ← mul_sum, one_mul, mul_one, and_self]

theorem rows : Chain (nW i m) (prodK (nK i m 2)) :=
  ⟨fun s => mul_nonneg (prod_nonneg fun _ _ => h.w _) (wt1_nonneg h.K.nonneg s), h.X.pi.psd⟩

theorem up : Za (nw i m) (nK i m 1) (nK i m 2) (cl_b i) (cl_c i) ≤ b3_up i m :=
  h.rows.up2 (by norm_num) h.c h.root ⟨h.zero.2 0, h.one.2 0, h.two.2 0⟩ ⟨h.zero.2 1, h.one.2 1, h.two.2 1⟩
    h.zero.1 h.one.1 h.two.1

theorem lo : b3_lo i m ≤ Za (nw i m) (nK i m 1) (nK i m 2) (cl_b i) (cl_c i) :=
  h.rows.low (le_trans (by norm_num) h.c) (h.zero.2 0) (h.one.2 0)

end Good

theorem tot_bounds [NeZero (cl_a i)] [NeZero (cl_b i)] [NeZero (cl_c i)] (hb : 2 ≤ cl_b i) (hc : 3 ≤ cl_c i)
    (hr : 0 ≤ b3_r) {π ρ : Fin 2 → ℝ} {z : Fin 3 → Fin 2 → ℝ} (h : Prob π) (hz : 0 ≤ z) (hρ : 0 ≤ ρ)
    (k : ∀ s : Fin 2, b3_pi m s = π s ∧ b3_rho m s = ρ s ∧ ∀ d : Fin 3, b3_kap i m d s = z d s / π s) :
    tot (cl_a i) (cl_b i) (cl_c i) b3_r π z ρ ∈ Set.Icc (b3_lo i m) (b3_up i m) := by
  obtain ⟨e, he⟩ : ∃ e : St i ≃ (Fin (cl_a i) → Fin 2), ∀ (s : St i) (j : Fin _), b3_bit s j = e s j :=
    ⟨finFunctionFinEquiv.symm, fun _ _ => rfl⟩
  --> e : St i ≃ (Fin (cl_a i) → Fin 2);  he : ∀ (s : St i) (j : Fin (cl_a i)), b3_bit ↑s ↑j = ↑(e s j)
  have ht (d : Fin 3) (s t : Fin 2) : b3_r * del π z d s t = b3_t i m d s t := by
    simp only [b3_t, del, (k s).2.2, Fin.val_inj]
  have hK (d : Fin 3) : nK i m d = fun s t => ringK b3_r π z d (e s) (e t) := by
    ext s t; /-> s t : St i  ⊢ nK i m (↑d) s t = ringK b3_r π z d (e s) (e t) -/ simp only [nK, b3_K, prod_range, he, ringK, prodK, ht]
  have hw : nw i m = fun s => ringW b3_r π z ρ (e s) := by
    ext s
    --> s : St i  ⊢ nw i m s = ringW b3_r π z ρ (e s)
    simp only [nw, b3_w, prod_range, ringW, ht, ← (k _).1, ← (k _).2.1, ← he]
    --> ⊢ (∏ i_1, b3_pi m (b3_bit ↑s ↑i_1)) * (∏ i_1, (1 + b3_t i m 0 (b3_bit ↑s ↑i_1) (b3_bit (↑s) ((↑i_1 + 1) % cl_a i))) + (b3_rho m (b3_bit (↑s) 0) - 1) * ∏ i_1, b3_t i m 0 (b3_bit ↑s ↑i_1) (b3_bit (↑s) ((↑i_1 + 1) % cl_a i))) = (∏ i_1, b3_pi m (b3_bit ↑s ↑i_1)) * (∏ x, (1 + b3_t i m (↑0) (b3_bit ↑s ↑x) (b3_bit ↑s ↑(x + 1))) + (b3_rho m (b3_bit ↑s ↑0) - 1) * ∏ x, b3_t i m (↑0) (b3_bit ↑s ↑x) (b3_bit ↑s ↑(x + 1)))
    simp [Fin.val_add]
  have t0 (d s t) := mul_nonneg hr (h.del_nonneg hz d s t)
  --> t0 : ∀ (d : Fin 3) (s t : Fin 2), 0 ≤ b3_r * del π z d s t
  have ker (d : Fin 3) : IsKer (nK i m d) := hK d ▸ (IsKer.one.add (.smul
    ⟨h.del_nonneg hz d, .diagonal fun s => div_nonneg (hz d s) (h.pos s).le⟩ hr)).pi.comp e
  have g : Good i m := by
    refine ⟨fun s => ?_, ker 1, ker 2, hb, hc⟩
    --> s : St i  ⊢ 0 ≤ nw i m s
    simp only [hw, ringW, sub_one_mul, ← add_sub_assoc]
    --> ⊢ 0 ≤ (∏ j, π (e s j)) * (∏ j, (1 + b3_r * del π z 0 (e s j) (e s (j + 1))) + ρ (e s 0) * ∏ j, b3_r * del π z 0 (e s j) (e s (j + 1)) - ∏ j, b3_r * del π z 0 (e s j) (e s (j + 1)))
    exact mul_nonneg (prod_nonneg fun _ _ => (h.pos _).le) (sub_nonneg.2 (le_add_of_le_of_nonneg
      (prod_le_prod (fun _ _ => t0 ..) (by simp)) (mul_nonneg (hρ _) (prod_nonneg fun _ _ => t0 ..))))
  rw [tot_eq e, ← hw, ← hK, ← hK]
  --> ⊢ Za (nw i m) (nK i m ↑1) (nK i m ↑2) (cl_b i) (cl_c i) ∈ Set.Icc (b3_lo i m) (b3_up i m)
  exact ⟨g.lo, g.up⟩

end
end Potts.B3
end

section -- B3.Main
/-! The root bounds from the facts of N/B3.py (owner: helper6). -/
namespace Potts.B3
open Finset Numerics

theorem toriOk (h : Facts_Beta) (F : Facts_B3) : ToriOk := fun i hi g => by
  --> ⊢ Ztw beta_val g (cl_a i) (cl_b i) (cl_c i) ≤ cl_Ud i + ↑(#{s | g s = s}) * cl_Uo i
  obtain ⟨ha, hb, hc, hy⟩ := F.sizes i hi
  --> ha : 1 ≤ cl_a i;  hb : 2 ≤ cl_b i;  hc : 3 ≤ cl_c i;  hy : 1 < b3_y i
  have : NeZero (cl_a i) := ⟨by omega⟩
  have : NeZero (cl_b i) := ⟨by omega⟩
  have : NeZero (cl_c i) := ⟨by omega⟩
  have hr : 0 < b3_r := div_pos (sub_pos.2 (Real.one_lt_exp_iff.2 (by linarith [h.range.1]))) (by norm_num)
  have hB : 0 < b3_be i := pow_pos (by positivity) _
  have k m := @tot_bounds i m _ _ _ hb hc hr.le
  --> k : ∀ (m : ℕ) {π ρ : Fin 2 → ℝ} {z : Fin 3 → Fin 2 → ℝ}, Prob π → 0 ≤ z → 0 ≤ ρ → (∀ (s : Fin 2), b3_pi m ↑s = π s ∧ b3_rho m ↑s = ρ s ∧ ∀ (d : Fin 3), b3_kap i m ↑d ↑s = z d s / π s) → tot (cl_a i) (cl_b i) (cl_c i) b3_r π z ρ ∈ Set.Icc (b3_lo i m) (b3_up i m)
  have k6 : _ ≤ b3_Z 6 i := (k 6 prob_p30 zero_le_one prob_p30.le
    (by simp [Fin.forall_fin_succ, b3_pi, b3_rho, b3_kap, p30])).2
  --> k6 : tot (cl_a i) (cl_b i) (cl_c i) b3_r p30 1 p30 ≤ b3_Z 6 i
  have k7 : b3_Z 7 i ≤ _ := (k 7 prob_p2 zero_le_one prob_p2.le
    (by simp [Fin.forall_fin_succ, b3_pi, b3_rho, b3_kap, p2])).1
  --> k7 : b3_Z 7 i ≤ tot (cl_a i) (cl_b i) (cl_c i) b3_r p2 1 p2
  have D0 : 0 < b3_D i := div_pos (Real.exp_pos _) (by positivity)
  have hD : tot (cl_a i) (cl_b i) (cl_c i) b3_r uni 1 uni ≤ b3_D i := by
    have h0 : 0 < tot (cl_a i) (cl_b i) (cl_c i) b3_r p30 1 p30 :=
      have m := prob_p30.mult (a := cl_a i) (b := cl_b i) (c := cl_c i) zero_le_one prob_p30.le
      sum_pos' (fun ω _ => mul_nonneg (by positivity) (m.nonneg ω)) ⟨∅, by simp [m.one]⟩
    have h1 := pos_of_mul_pos_right ((pow_pos (div_pos (h0.trans_le k6) hB) _).trans_le (F.dis i hi)) (by positivity)
    --> h1 : 0 < 1 - 1.036 * (b3_Z 6 i - b3_Z 7 i) / b3_be i
    by_contra! l
    --> l : b3_D i < tot (cl_a i) (cl_b i) (cl_c i) b3_r uni 1 uni  ⊢ False
    have := D0.trans l
    --> this : 0 < tot (cl_a i) (cl_b i) (cl_c i) b3_r uni 1 uni
    refine (((dis_le (a := cl_a i) (b := cl_b i) (c := cl_c i) (B := b3_be i) hr.le rfl).trans (by gcongr)).trans
      (F.dis i hi)).not_gt ((mul_lt_mul_of_pos_right (div_lt_div_of_pos_right l hB) h1).trans_le (by gcongr))
  have hO := ord_le hr hy D0 hD (fun d => by
    --> d : Fin 3
    --> ⊢ tot (cl_a i) (cl_b i) (cl_c i) b3_r p30 (zs (b3_y i) d) 1 - tot (cl_a i) (cl_b i) (cl_c i) b3_r p30 (zs (b3_y i) d) p30 ≤ b3_O i
    have hz : 0 ≤ zs (b3_y i) d := fun _ _ => ite_nonneg (by linarith) zero_le_one
    have e : 2 * d.1 ≠ 7 ∧ 2 * d.1 ≠ 6 ∧ (2 * d.1 + 1) / 2 = d := by omega
    have l := F.ord i hi d d.2
    --> l : b3_Z (2 * ↑d) i - b3_Z (2 * ↑d + 1) i ≤ b3_O i
    rw [b3_Z, b3_Z, if_pos (by omega), if_neg (by omega)] at l
    --> l : b3_up i (2 * ↑d) - b3_lo i (2 * ↑d + 1) ≤ b3_O i
    refine (sub_le_sub (k _ prob_p30 hz zero_le_one ?_).2 (k _ prob_p30 hz prob_p30.le ?_).1).trans l <;>
      simp [Fin.forall_fin_two, b3_pi, b3_rho, b3_kap, p30, zs, e, Fin.val_inj]) (F.fix i hi)
  --> hO : tot (cl_a i) (cl_b i) (cl_c i) b3_r uni 1 1 ≤ b3_D i + 30 * b3_O i
  have l : (0 : ℝ) ≤ 30 - #{s | g s = s} := sub_nonneg.2 (mod_cast card_le_univ _)
  have := (Ztw_le (β := beta_val) hr.le (div_mul_cancel₀ _ (by norm_num)).symm g).trans
    (add_le_add (mul_le_mul_of_nonneg_left hD l) (mul_le_mul_of_nonneg_left hO (Nat.cast_nonneg _)))
  --> this : Ztw beta_val g (cl_a i) (cl_b i) (cl_c i) / 30 ^ (cl_a i * (cl_b i * cl_c i)) * 30 ≤ (30 - ↑(#{s | g s = s})) * b3_D i + ↑(#{s | g s = s}) * (b3_D i + 30 * b3_O i)
  rw [← le_div_iff₀ (by norm_num), div_le_iff₀ (by positivity), b3_D, b3_O, b3_V] at this
  --> this : … ≤ ((30 - ↑(#{s | g s = s})) * (cl_Ud i / 30 ^ (cl_a i * (cl_b i * cl_c i))) + ↑(#{s | g s = s}) * (cl_Ud i / 30 ^ (cl_a i * (cl_b i * cl_c i)) + 30 * (cl_Uo i / 30 ^ (cl_a i * (cl_b i * cl_c i))))) / 30 * 30 ^ (cl_a i * (cl_b i * cl_c i))
  exact this.trans_eq (by field_simp; /-> ⊢ (30 - ↑(#{s | g s = s})) * cl_Ud i + ↑(#{s | g s = s}) * (cl_Ud i + 30 * cl_Uo i) = 30 * (cl_Ud i + ↑(#{s | g s = s}) * cl_Uo i) -/ ring)

theorem topOk (h : Facts_Beta) (F : Facts_B3) : Two.TopOk := by
  obtain ⟨h0, h1, h2, h3⟩ := F.top
  --> h0 : 0 < cl_tori;  h1 : cl_topb = cl_a 0;  h2 : cl_topc = cl_b 0
  --> h3 : cl_Ud 0 + 30 * cl_Uo 0 ≤ Real.exp (↑cl_topb * ↑cl_topc * cl_top) ^ cl_c 0
  obtain ⟨ha, hb, hc, -⟩ := F.sizes 0 h0
  --> ha : 1 ≤ cl_a 0;  hb : 2 ≤ cl_b 0;  hc : 3 ≤ cl_c 0
  refine topLe_of_trace (T_psd (by linarith [h.range.1]) _ _) (Real.exp_pos _).le (by omega)
    (le_of_eq_of_le ?_ (((toriOk h F).z3 h0).trans h3))
  --> ⊢ (T beta_val cl_topb cl_topc ^ cl_c 0).trace = Z3 beta_val (cl_a 0) (cl_b 0) (cl_c 0)
  rw [Z3_comm23 _ ha, Z3_comm12 _ ha (by omega), ← h1, ← h2, Z3]

end Potts.B3
end

section -- Diag.Defs
/-! The (110) direction: definitions (owner: helper2). A plane has `b × c` sites: `b` along t and `c` along z. -/
namespace Potts
noncomputable section
open Matrix

/-- A 2D model whose columns alternate between the classes `A` and `B` along t. `KA`, `KB` act along z. -/
structure Bip (A B : Type) where
  wA : A → ℝ
  wB : B → ℝ
  KA : A → A → ℝ
  KB : B → B → ℝ
  Kt : A → B → ℝ

variable {A B : Type} {b c : ℕ}

def wtz (w : A → ℝ) (K : A → A → ℝ) (s : Fin b × Fin c → A) : ℝ :=
  ∏ p, w (s p) * K (s p) (s (p.1, finRotate c p.2))

/-- Column `i` of class `B` lies between columns `i` and `i + 1` of class `A`. -/
def wtt (K : A → B → ℝ) (s : Fin b × Fin c → A) (r : Fin b × Fin c → B) : ℝ :=
  ∏ p, K (s p) (r p) * K (s (finRotate b p.1, p.2)) (r p)

namespace Bip
variable (M : Bip A B)

structure Ok : Prop where
  wA : ∀ x, 0 ≤ M.wA x
  wB : ∀ y, 0 ≤ M.wB y
  KA : IsKer M.KA
  KB : IsKer M.KB
  Kt : ∀ x y, 0 ≤ M.Kt x y

def swap : Bip B A := ⟨M.wB, M.wA, M.KB, M.KA, fun y x => M.Kt x y⟩

def wt (s : Fin b × Fin c → A) (r : Fin b × Fin c → B) : ℝ := wtz M.wA M.KA s * wtt M.Kt s r * wtz M.wB M.KB r

/-- The torus with `b` pairs of columns, each a z-ring of length `c`. -/
def Z [Fintype A] [Fintype B] (b c : ℕ) : ℝ := ∑ s : Fin b × Fin c → A, ∑ r, M.wt s r

end Bip

def twoPlanes (β : ℝ) : Bip Col Col := ⟨1, 1, W (β / 2), W (β / 2), W β⟩

def mirror (s : Fin b × Fin c → A) (p : Fin b × Fin c) : A := s (p.1.rev, p.2)

/-- From one plane to the next. Numbering that one backwards makes it symmetric. It is NOT positive semidefinite. -/
def T2 (β : ℝ) (b c : ℕ) : Matrix (Plane b c) (Plane b c) ℝ := .of fun s r => (twoPlanes β).wt s (mirror r)

/-- The rotated torus with `2 a` planes and `2 b` columns: `2 a b c` sites. -/
def Zrot (β : ℝ) (a b c : ℕ) : ℝ := (T2 β b c ^ (2 * a)).trace

/-- Class `A` holds the physical plane. -/
structure Trial2 where
  A : Type
  B : Type
  [finA : Fintype A]
  [finB : Fintype B]
  col : A → Col
  M : Bip A B
  ok : M.Ok

attribute [instance] Trial2.finA Trial2.finB

namespace Trial2
variable (t : Trial2)

def vec (b c : ℕ) (σ : Plane b c) : ℝ := ∑ s : Fin b × Fin c → t.A, if t.col ∘ s = σ then ∑ r, t.M.wt s r else 0

def perm (g : Equiv.Perm Col) : Trial2 := { t with col := g ∘ t.col }

def Inv (g : Equiv.Perm Col) : Prop := ∃ (e : Equiv.Perm t.A) (f : Equiv.Perm t.B),
  (∀ x, t.col (e x) = g (t.col x)) ∧ (∀ x, t.M.wA (e x) = t.M.wA x) ∧ (∀ y, t.M.wB (f y) = t.M.wB y) ∧
  (∀ x y, t.M.KA (e x) (e y) = t.M.KA x y) ∧ (∀ x y, t.M.KB (f x) (f y) = t.M.KB x y) ∧
  ∀ x y, t.M.Kt (e x) (f y) = t.M.Kt x y

def IsD : Prop := ∀ g, t.Inv g

def IsO : Prop := ∀ g : Equiv.Perm Col, g 29 = 29 → t.Inv g

/-- `KA` with the other half of the physical z bond. -/
def Ku (β : ℝ) (x y : t.A) : ℝ := t.M.KA x y * W (β / 2) (t.col x) (t.col y)

end Trial2

variable (β : ℝ) (t u : Trial2)

def mom2 (k b c : ℕ) : ℝ := t.vec b c ⬝ᵥ (T2 β b c ^ k) *ᵥ u.vec b c

/-! `mom2 β t u k = (slabk ..).Z`: see Diag/Mom.lean. The layers are ordered as in `slab` of offline/diag/gate.py. -/

def slab0 : Bip (t.A × u.A) (t.B × u.B) where
  wA x := t.M.wA x.1 * u.M.wA x.2 * if t.col x.1 = u.col x.2 then 1 else 0
  wB x := t.M.wB x.1 * u.M.wB x.2
  KA x y := t.M.KA x.1 y.1 * u.M.KA x.2 y.2
  KB x y := t.M.KB x.1 y.1 * u.M.KB x.2 y.2
  Kt x y := t.M.Kt x.1 y.1 * u.M.Kt x.2 y.2

def slab1 : Bip (t.A × u.B) (t.B × u.A) where
  wA x := t.M.wA x.1 * u.M.wB x.2
  wB x := t.M.wB x.1 * u.M.wA x.2
  KA x y := t.Ku β x.1 y.1 * u.M.KB x.2 y.2
  KB x y := t.M.KB x.1 y.1 * u.Ku β x.2 y.2
  Kt x y := t.M.Kt x.1 y.1 * W β (t.col x.1) (u.col y.2) * u.M.Kt y.2 x.2

def slab2 : Bip (t.A × u.A) (t.B × Col × u.B) where
  wA x := t.M.wA x.1 * u.M.wA x.2
  wB x := t.M.wB x.1 * u.M.wB x.2.2
  KA x y := t.Ku β x.1 y.1 * u.Ku β x.2 y.2
  KB x y := t.M.KB x.1 y.1 * (W β x.2.1 y.2.1 * u.M.KB x.2.2 y.2.2)
  Kt x y := t.M.Kt x.1 y.1 * (W β (t.col x.1) y.2.1 * W β (u.col x.2) y.2.1) * u.M.Kt x.2 y.2.2

end
end Potts
end

section -- Base.Defs2
/-! What the v2 certificate proves about a slab `M` with `M.wA = 1`, `M.wB = 1` (owners: helper4, helper5).
`P.f`, `Q.f` are the arrays f^z; the field `Bdry.A` is not used. The strip of height 1 is `(P.w1, P.k1 M.KA)`. -/
namespace Potts
noncomputable section
open Matrix Real

variable {S A B : Type} [Fintype S] [Fintype A] [Fintype B] [DecidableEq A] [DecidableEq B]

/-- Some unit vector has Rayleigh quotient at most `exp (a + y 0)` and variance at most `y 1`. -/
def Ritz (w : S → ℝ) (k : S → S → ℝ) (a : ℝ) (y : ℕ → ℝ) : Prop :=
  -0.001 ≤ a ∧ ∃ v m, 0.999 ≤ m ∧ m ≤ exp (a + y 0) ∧ v ⬝ᵥ v = 1 ∧ v ⬝ᵥ chan w k *ᵥ v = m ∧
    chan w k *ᵥ v ⬝ᵥ chan w k *ᵥ v ≤ m ^ 2 + y 1

namespace Bip
variable (M : Bip A B) (P : Bdry A) (Q : Bdry B)

/-! The strips AB and BAB, as 1D models along z. ABA is BAB for `M.swap`. -/
def w2 (a : P.Ω × Q.Ω) : ℝ := M.Kt (P.s a.1) (Q.s a.2)
def k2 (a b : P.Ω × Q.Ω) : ℝ := P.G M.KA a.1 b.1 * Q.G M.KB a.2 b.2
def w3 (a : A × Q.Ω × Q.Ω) : ℝ := M.Kt a.1 (Q.s a.2.1) * M.Kt a.1 (Q.s a.2.2)
def k3 (a b : A × Q.Ω × Q.Ω) : ℝ := M.KA a.1 b.1 * Q.k2 M.KB a.2 b.2

/-- `y i` is for the strips A, B, ABA, BAB. The free energy per pair of columns is about `2 * l`.
Uncertainty in `l` is not amplified by `1 / (1 - th2)`, but `y 2` and `y 3` are. A lower bound needs only `up = False`. -/
structure Strips (up : Prop) (a b l : ℝ) (y : ℕ → ℕ → ℝ) : Prop where
  A : Ritz P.w1 (P.k1 M.KA) a (y 0)
  B : Ritz Q.w1 (Q.k1 M.KB) b (y 1)
  AB : ∃ v, v ⬝ᵥ v = 1 ∧ exp ((a + b) / 2 + l) ≤ v ⬝ᵥ chan (M.w2 P Q) (M.k2 P Q) *ᵥ v
  ABA : up → Ritz (M.swap.w3 P) (M.swap.k3 P) (a + 2 * l) (y 2)
  BAB : up → Ritz (M.w3 Q) (M.k3 Q) (b + 2 * l) (y 3)

end Bip
end
end Potts
end

section -- Res.Fro
/-! Frobenius norm inequalities. -/
namespace Potts.Res
noncomputable section
open Matrix Finset

def sadd (x y : ℝ) : ℝ := (√x + √y) ^ 2

/-- The triangle inequality for squared norms. -/
structure Tri (x y z : ℝ) : Prop where
  x0 : 0 ≤ x
  y0 : 0 ≤ y
  out : z ≤ x + y + 2 * (√x * √y)

variable {ι κ ν S : Type} {x y z X Y : ℝ}

theorem Tri.le (h : Tri x y z) (hx : x ≤ X) (hy : y ≤ Y) : z ≤ sadd X Y := by
  refine h.out.trans (le_trans (b := (√x + √y) ^ 2) ?_ (by unfold sadd; /-> ⊢ (√x + √y) ^ 2 ≤ (√X + √Y) ^ 2 -/ gcongr))
  --> ⊢ x + y + 2 * (√x * √y) ≤ (√x + √y) ^ 2
  rw [add_sq', Real.sq_sqrt h.x0, Real.sq_sqrt h.y0, mul_assoc]

theorem Tri.sq (x y : ℝ) : Tri (x ^ 2) (y ^ 2) ((x + y) ^ 2) :=
  ⟨sq_nonneg _, sq_nonneg _, by rw [Real.sqrt_sq_eq_abs, Real.sqrt_sq_eq_abs, ← abs_mul]; /-> ⊢ (x + y) ^ 2 ≤ x ^ 2 + y ^ 2 + 2 * |x * y| -/ linarith [le_abs_self (x * y)]⟩

theorem Tri.mul (hX : 0 ≤ X) (h : Tri x y z) : Tri (X * x) (X * y) (X * z) :=
  ⟨mul_nonneg hX h.x0, mul_nonneg hX h.y0, by
    --> ⊢ X * z ≤ X * x + X * y + 2 * (√(X * x) * √(X * y))
    rw [Real.sqrt_mul hX, Real.sqrt_mul hX, mul_mul_mul_comm, Real.mul_self_sqrt hX]
    --> ⊢ X * z ≤ X * x + X * y + 2 * (X * (√x * √y))
    linarith [mul_le_mul_of_nonneg_left h.out hX]⟩

theorem Tri.sum [Fintype ι] {x y z : ι → ℝ} (h : ∀ i, Tri (x i) (y i) (z i)) : Tri (∑ i, x i) (∑ i, y i) (∑ i, z i) :=
  ⟨sum_nonneg fun i _ => (h i).x0, sum_nonneg fun i _ => (h i).y0, (sum_le_sum fun i _ => (h i).out).trans <| by
    --> ⊢ ∑ i, (x i + y i + 2 * (√(x i) * √(y i))) ≤ ∑ i, x i + ∑ i, y i + 2 * (√(∑ i, x i) * √(∑ i, y i))
    simp only [sum_add_distrib, ← Finset.mul_sum]
    --> ⊢ ∑ x_1, x x_1 + ∑ x, y x + 2 * ∑ i, √(x i) * √(y i) ≤ ∑ x_1, x x_1 + ∑ x, y x + 2 * (√(∑ x_1, x x_1) * √(∑ x, y x))
    linarith [Real.sum_sqrt_mul_sqrt_le univ (fun i => (h i).x0) fun i => (h i).y0]⟩

def dsq [DecidableEq ι] (w : ι → ℝ) : Matrix ι ι ℝ := diagonal fun i => √(w i)

@[simp] theorem dsq_transpose [DecidableEq ι] (w : ι → ℝ) : (dsq w)ᵀ = dsq w := diagonal_transpose _

def low (s : Finset ℕ) (u v : ℕ → ι → ℝ) : Matrix ι ι ℝ := .of fun k l => ∑ i ∈ s, u i k * v i l

variable [Fintype ι] [Fintype κ] [Fintype ν] [Fintype S] {w : ι → ℝ}

def fro (M : Matrix ι κ ℝ) : ℝ := ∑ i, ∑ j, M i j ^ 2
def kn (K : ι → ι → ℝ) (M : Matrix ι ι ℝ) : ℝ := ∑ i, ∑ j, K i j * M i j ^ 2
def kk (w : ι → ℝ) := kn fun i j => w i * w j

theorem fro_nonneg (M : Matrix ι κ ℝ) : 0 ≤ fro M := by unfold fro; positivity
theorem fro_transpose (M : Matrix ι κ ℝ) : fro Mᵀ = fro M := sum_comm
theorem fro_eq (M : Matrix ι κ ℝ) : fro M = trace (M * Mᵀ) := by simp only [fro, sq]; rfl

theorem fro_add (P Q : Matrix ι κ ℝ) : Tri (fro P) (fro Q) (fro (P + Q)) := .sum fun _ => .sum fun _ => .sq _ _

theorem kn_add {K : ι → ι → ℝ} (hK : ∀ i j, 0 ≤ K i j) (P Q : Matrix ι ι ℝ) : Tri (kn K P) (kn K Q) (kn K (P + Q)) :=
  .sum fun _ => .sum fun _ => .mul (hK _ _) (.sq _ _)

theorem kk_add (hw : ∀ i, 0 ≤ w i) (P Q : Matrix ι ι ℝ) : Tri (kk w P) (kk w Q) (kk w (P + Q)) :=
  kn_add (fun i j => mul_nonneg (hw i) (hw j)) P Q

theorem fro_mul (P : Matrix ι κ ℝ) (Q : Matrix κ ν ℝ) : fro (P * Q) ≤ fro P * fro Q := by
  rw [← fro_transpose Q, fro, fro, fro, sum_mul_sum]
  exact sum_le_sum fun i _ => sum_le_sum fun j _ => sum_mul_sq_le_sq_mul_sq _ _ _

theorem tr_le (P : Matrix ι κ ℝ) (Q : Matrix κ ι ℝ) : trace (P * Q) ≤ √(fro P) * √(fro Q) := by
  rw [← fro_transpose Q]
  exact le_trans (sum_le_sum fun i _ => Real.sum_mul_le_sqrt_mul_sqrt _ _ _)
    (Real.sum_sqrt_mul_sqrt_le _ (fun _ => by positivity) fun _ => by positivity)

theorem sum_tr_le {ι : S → Type} [∀ σ, Fintype (ι σ)] (P Q : ∀ σ, Matrix (ι σ) (ι σ) ℝ)
    (hP : ∑ σ, fro (P σ) ≤ X) (hQ : ∑ σ, fro (Q σ) ≤ Y) : ∑ σ, trace (P σ * Q σ) ≤ √X * √Y :=
  (sum_le_sum fun _ _ => tr_le _ _).trans <|
    (Real.sum_sqrt_mul_sqrt_le _ (fun _ => fro_nonneg _) fun _ => fro_nonneg _).trans (by gcongr)

theorem sandwich (y : Matrix ι κ ℝ) (E : Matrix ι ι ℝ) (hE : Eᵀ = E) : fro (yᵀ * E * y) ≤ fro (y * yᵀ * E) := by
  refine le_trans (le_of_eq ?_) ((tr_le _ _).trans_eq (Real.mul_self_sqrt (fro_nonneg _)))
  --> ⊢ fro (yᵀ * E * y) = (y * yᵀ * E * (y * yᵀ * E)).trace
  simp only [fro_eq, transpose_mul, transpose_transpose, hE, ← Matrix.mul_assoc]
  --> ⊢ (yᵀ * E * y * yᵀ * E * y).trace = (y * yᵀ * E * y * yᵀ * E).trace
  rw [trace_mul_comm]; /-> ⊢ (y * (yᵀ * E * y * yᵀ * E)).trace = (y * yᵀ * E * y * yᵀ * E).trace -/ simp only [Matrix.mul_assoc]

theorem lieb (k Z : Matrix ι ι ℝ) (hk : kᵀ = k) (hZ : Zᵀ = Z) :
    fro (k * Z * k * (k * Z * k)) ≤ fro (k * k * (k * k) * (Z * Z)) := by
  have h1 := sandwich k (Z * (k * k) * Z) (by simp [hk, hZ, mul_assoc])
  --> h1 : fro (kᵀ * (Z * (k * k) * Z) * k) ≤ fro (k * kᵀ * (Z * (k * k) * Z))
  have h2 := sandwich Z (k * k * (k * k)) (by simp [hk, mul_assoc])
  --> h2 : fro (Zᵀ * (k * k * (k * k)) * Z) ≤ fro (Z * Zᵀ * (k * k * (k * k)))
  have h3 := sandwich (k * k) (Z * Z) (by simp [hZ])
  --> h3 : fro ((k * k)ᵀ * (Z * Z) * (k * k)) ≤ fro (k * k * (k * k)ᵀ * (Z * Z))
  have h4 := tr_le (Z * (k * k * (k * k)) * Z) (k * k * (Z * Z) * (k * k))
  --> h4 : (Z * (k * k * (k * k)) * Z * (k * k * (Z * Z) * (k * k))).trace ≤ √(fro (Z * (k * k * (k * k)) * Z)) * √(fro (k * k * (Z * Z) * (k * k)))
  have h5 := trace_mul_comm (Z * (k * k)) (k * k * Z * (k * k * (Z * Z) * (k * k)))
  --> h5 : (Z * (k * k) * (k * k * Z * (k * k * (Z * Z) * (k * k)))).trace = (k * k * Z * (k * k * (Z * Z) * (k * k)) * (Z * (k * k))).trace
  rw [← fro_transpose (Z * Zᵀ * _)] at h2
  --> h2 : fro (Zᵀ * (k * k * (k * k)) * Z) ≤ fro (Z * Zᵀ * (k * k * (k * k)))ᵀ
  rw [fro_eq (k * kᵀ * _)] at h1
  --> h1 : fro (kᵀ * (Z * (k * k) * Z) * k) ≤ (k * kᵀ * (Z * (k * k) * Z) * (k * kᵀ * (Z * (k * k) * Z))ᵀ).trace
  simp only [transpose_mul, hk, hZ, mul_assoc] at h1 h2 h3 h4 h5 ⊢
  --> h1 : fro (k * (Z * (k * (k * (Z * k))))) ≤ (k * (k * (Z * (k * (k * (Z * (Z * (k * (k * (Z * (k * k))))))))))).trace
  --> h2 : fro (Z * (k * (k * (k * (k * Z))))) ≤ fro (k * (k * (k * (k * (Z * Z)))))
  --> h3 : fro (k * (k * (Z * (Z * (k * k))))) ≤ fro (k * (k * (k * (k * (Z * Z)))))
  --> h4 : (Z * (k * (k * (k * (k * (Z * (k * (k * (Z * (Z * (k * k))))))))))).trace ≤ √(fro (Z * (k * (k * (k * (k * Z)))))) * √(fro (k * (k * (Z * (Z * (k * k))))))
  --> h5 : (Z * (k * (k * (k * (k * (Z * (k * (k * (Z * (Z * (k * k))))))))))).trace = (k * (k * (Z * (k * (k * (Z * (Z * (k * (k * (Z * (k * k))))))))))).trace
  --> ⊢ fro (k * (Z * (k * (k * (Z * k))))) ≤ fro (k * (k * (k * (k * (Z * Z)))))
  rw [← Real.mul_self_sqrt (fro_nonneg (k * (k * _)))]
  --> ⊢ fro (k * (Z * (k * (k * (Z * k))))) ≤ √(fro (k * (k * (k * (k * (Z * Z)))))) * √(fro (k * (k * (k * (k * (Z * Z))))))
  exact h1.trans (h5.symm.trans_le (h4.trans (by gcongr)))

theorem three (T : S → Matrix κ κ ℝ) (y : S → Matrix ι κ ℝ) {ν : S → Type} [∀ σ, Fintype (ν σ)] (g : ∀ σ, Matrix ι (ν σ) ℝ)
    (hT : ∀ σ, (T σ)ᵀ = T σ) {e t u : ℝ} (he : ∑ σ, fro (y σ * (y σ)ᵀ * (y σ * (y σ)ᵀ - g σ * (g σ)ᵀ)) ≤ e)
    (ht : ∑ σ, fro (T σ * T σ) ≤ t) (hu : ∑ σ, fro (T σ * (y σ)ᵀ * g σ) ≤ u) :
    ∑ σ, fro ((T σ + (y σ)ᵀ * y σ) * (T σ + (y σ)ᵀ * y σ) - (y σ)ᵀ * g σ * (g σ)ᵀ * y σ)
      ≤ sadd (sadd e t) (4 * (u + √t * √e)) := by
  replace he := (sum_le_sum fun σ _ => sandwich (y σ) _ (by simp)).trans he
  --> he : ∑ i, fro ((y i)ᵀ * (y i * (y i)ᵀ - g i * (g i)ᵀ) * y i) ≤ e
  have hC : ∑ σ, fro (T σ * (y σ)ᵀ * y σ) ≤ u + √t * √e := by
    refine le_trans (le_of_eq ?_) (add_le_add hu (sum_tr_le _ _ ht he))
    --> ⊢ ∑ σ, fro (T σ * (y σ)ᵀ * y σ) = ∑ σ, fro (T σ * (y σ)ᵀ * g σ) + ∑ σ, (T σ * T σ * ((y σ)ᵀ * (y σ * (y σ)ᵀ - g σ * (g σ)ᵀ) * y σ)).trace
    rw [← sum_add_distrib]
    --> ⊢ ∑ σ, fro (T σ * (y σ)ᵀ * y σ) = ∑ x, (fro (T x * (y x)ᵀ * g x) + (T x * T x * ((y x)ᵀ * (y x * (y x)ᵀ - g x * (g x)ᵀ) * y x)).trace)
    refine sum_congr rfl fun σ _ => ?_
    --> σ : S;  x✝ : σ ∈ univ
    --> ⊢ fro (T σ * (y σ)ᵀ * y σ) = fro (T σ * (y σ)ᵀ * g σ) + (T σ * T σ * ((y σ)ᵀ * (y σ * (y σ)ᵀ - g σ * (g σ)ᵀ) * y σ)).trace
    rw [← trace_mul_cycle (T σ) _ (T σ)]
    --> ⊢ fro (T σ * (y σ)ᵀ * y σ) = fro (T σ * (y σ)ᵀ * g σ) + (T σ * … * T σ).trace
    simp [fro_eq, hT, Matrix.mul_sub, Matrix.sub_mul, Matrix.mul_assoc]
  have h4 : ∑ σ, fro (T σ * (y σ)ᵀ * y σ + (T σ * (y σ)ᵀ * y σ)ᵀ) ≤ 4 * (u + √t * √e) := by
    refine ((Tri.sum fun _ => fro_add _ _).le hC (by simp only [fro_transpose]; exact hC)).trans_eq ?_
    --> ⊢ sadd (u + √t * √e) (u + √t * √e) = 4 * (u + √t * √e)
    unfold sadd
    --> ⊢ (√(u + √t * √e) + √(u + √t * √e)) ^ 2 = 4 * (u + √t * √e)
    linear_combination 4 * Real.sq_sqrt ((sum_nonneg fun _ _ => fro_nonneg _).trans hC)
  refine le_trans (le_of_eq (sum_congr rfl fun σ _ => congrArg fro ?_))
    ((Tri.sum fun _ => fro_add _ _).le ((Tri.sum fun _ => fro_add _ _).le he ht) h4)
  --> σ : S;  x✝ : σ ∈ univ
  --> ⊢ … - (y σ)ᵀ * g σ * (g σ)ᵀ * y σ = (y σ)ᵀ * (y σ * (y σ)ᵀ - g σ * (g σ)ᵀ) * y σ + T σ * T σ + (T σ * (y σ)ᵀ * y σ + (T σ * (y σ)ᵀ * y σ)ᵀ)
  simp only [transpose_mul, transpose_transpose, hT, Matrix.mul_sub, Matrix.sub_mul, mul_add, add_mul, Matrix.mul_assoc]
  --> ⊢ T σ * T σ + (y σ)ᵀ * (y σ * T σ) + (T σ * ((y σ)ᵀ * y σ) + (y σ)ᵀ * (y σ * ((y σ)ᵀ * y σ))) - (y σ)ᵀ * (g σ * ((g σ)ᵀ * y σ)) = (y σ)ᵀ * (y σ * ((y σ)ᵀ * y σ)) - (y σ)ᵀ * (g σ * ((g σ)ᵀ * y σ)) + T σ * T σ + (T σ * ((y σ)ᵀ * y σ) + (y σ)ᵀ * (y σ * T σ))
  abel

theorem dsq_mul [DecidableEq ι] (hw : ∀ i, 0 ≤ w i) : dsq w * dsq w = diagonal w := by
  simp [dsq, hw]

theorem kk_eq [DecidableEq ι] (hw : ∀ i, 0 ≤ w i) (M : Matrix ι ι ℝ) : kk w M = fro (dsq w * M * dsq w) := by
  simp [kk, kn, fro, dsq, mul_pow, hw, mul_right_comm]

theorem kk_tr [DecidableEq ι] (M : Matrix ι ι ℝ) : kk w M = trace (diagonal w * M * diagonal w * Mᵀ) :=
  sum_congr rfl fun i _ => sum_congr rfl fun j _ => by simp; /-> ⊢ w i * w j * M i j ^ 2 = w i * M i j * w j * M i j -/ ring

theorem kk_sub [DecidableEq ι] (M P : Matrix ι ι ℝ) :
    kk w (M - P) = kk w M - 2 * trace (diagonal w * M * diagonal w * Pᵀ) + kk w P := by
  simp only [kk, kn, trace, Matrix.diag, Matrix.mul_apply (N := Pᵀ), Finset.mul_sum, ← sum_sub_distrib, ← sum_add_distrib]
  --> ⊢ ∑ x, ∑ x_1, w x * w x_1 * (M - P) x x_1 ^ 2 = ∑ x, ∑ x_1, (w x * w x_1 * M x x_1 ^ 2 - 2 * ((diagonal w * M * diagonal w) x x_1 * Pᵀ x_1 x) + w x * w x_1 * P x x_1 ^ 2)
  exact sum_congr rfl fun i _ => sum_congr rfl fun j _ => by simp; /-> i : ι;  x✝¹ : i ∈ univ;  j : ι;  x✝ : j ∈ univ  ⊢ w i * w j * (M i j - P i j) ^ 2 = w i * w j * M i j ^ 2 - 2 * (w i * M i j * w j * P i j) + w i * w j * P i j ^ 2 -/ ring

theorem sum_four [DecidableEq ι] (K : S → ι → ℝ) (hK : ∀ σ i, 0 ≤ K σ i) (hw : ∀ i, 0 < w i) (hC : ∀ i, ∑ σ, K σ i ^ 4 ≤ X * w i ^ 4)
    (T : Matrix ι ι ℝ) (hT : Tᵀ = T) : ∑ σ, fro (dsq (K σ) * T * dsq (K σ) * (dsq (K σ) * T * dsq (K σ)))
      ≤ X * fro (dsq w * T * dsq w * (dsq w * T * dsq w)) := by
  have e (σ) : dsq (K σ) * T * dsq (K σ) = dsq (K σ / w) * (dsq w * T * dsq w) * dsq (K σ / w) := by
    ext i j
    --> i j : ι
    --> ⊢ (dsq (K σ) * T * dsq (K σ)) i j = (dsq (K σ / w) * (dsq w * T * dsq w) * dsq (K σ / w)) i j
    have := hw i; have := hw j
    --> this✝ : 0 < w i;  this : 0 < w j
    simp only [dsq, mul_diagonal, diagonal_mul, Pi.div_apply, Real.sqrt_div (hK _ _)]
    --> ⊢ √(K σ i) * T i j * √(K σ j) = √(K σ i) / √(w i) * (√(w i) * T i j * √(w j)) * (√(K σ j) / √(w j))
    field_simp
  simp only [e]
  --> ⊢ ∑ x, fro (dsq (K x / w) * (dsq w * T * dsq w) * dsq (K x / w) * (dsq (K x / w) * (dsq w * T * dsq w) * dsq (K x / w))) ≤ …
  refine (sum_le_sum fun σ _ => lieb _ _ (dsq_transpose _) (by simp [hT, mul_assoc])).trans ?_
  --> ⊢ ∑ i, fro (dsq (K i / w) * dsq (K i / w) * (dsq (K i / w) * dsq (K i / w)) * …) ≤ X * fro (dsq w * T * dsq w * (dsq w * T * dsq w))
  generalize dsq w * T * dsq w * (dsq w * T * dsq w) = Z
  --> Z : Matrix ι ι ℝ
  --> ⊢ ∑ i, fro (dsq (K i / w) * dsq (K i / w) * (dsq (K i / w) * dsq (K i / w)) * Z) ≤ X * fro Z
  simp only [fun σ => dsq_mul (w := K σ / w) fun i => div_nonneg (hK σ i) (hw i).le, diagonal_mul_diagonal,
    fro, diagonal_mul, mul_pow _ (Z _ _), ← Finset.mul_sum]
  --> ⊢ ∑ i, ∑ x, ((K i / w) x * (K i / w) x) ^ 2 * ∑ i, Z x i ^ 2 ≤ X * ∑ i, ∑ j, Z i j ^ 2
  rw [sum_comm, Finset.mul_sum]
  --> ⊢ ∑ y, ∑ x, ((K x / w) y * (K x / w) y) ^ 2 * ∑ i, Z y i ^ 2 ≤ ∑ i, X * ∑ j, Z i j ^ 2
  refine sum_le_sum fun i _ => ?_
  --> i : ι;  x✝ : i ∈ univ
  --> ⊢ ∑ x, ((K x / w) i * (K x / w) i) ^ 2 * ∑ i_1, Z i i_1 ^ 2 ≤ X * ∑ j, Z i j ^ 2
  rw [← Finset.sum_mul]
  --> ⊢ (∑ i_1, ((K i_1 / w) i * (K i_1 / w) i) ^ 2) * ∑ i_1, Z i i_1 ^ 2 ≤ X * ∑ j, Z i j ^ 2
  gcongr
  --> ⊢ ∑ i_1, ((K i_1 / w) i * (K i_1 / w) i) ^ 2 ≤ X
  simp only [← sq, ← pow_mul, Pi.div_apply, div_pow, ← sum_div]
  --> ⊢ (∑ i_1, K i_1 i ^ 2 ^ 2) / w i ^ 2 ^ 2 ≤ X
  exact (div_le_iff₀ (pow_pos (hw i) 4)).2 (hC i)

theorem kk_low (s : Finset ℕ) (u v : ℕ → ι → ℝ) :
    kk w (low s u v) = ∑ i ∈ s, ∑ j ∈ s, (∑ k, w k * (u i k * u j k)) * ∑ k, w k * (v i k * v j k) := by
  simp only [kk, kn, low, of_apply, sq, sum_mul_sum]
  --> ⊢ ∑ x, ∑ x_1, w x * w x_1 * ∑ i ∈ s, ∑ j ∈ s, u i x * v i x_1 * (u j x * v j x_1) = ∑ x ∈ s, ∑ x_1 ∈ s, ∑ i, ∑ j, w i * (u x i * u x_1 i) * (w j * (v x j * v x_1 j))
  simp only [Finset.mul_sum, sum_comm (s := univ) (t := s)]
  --> ⊢ ∑ x ∈ s, ∑ y ∈ s, ∑ x_1, ∑ x_2, w x_1 * w x_2 * (u x x_1 * v x x_2 * (u y x_1 * v y x_2)) = …
  congr! 4; /-> x✝³ : ℕ;  a✝³ : x✝³ ∈ s;  x✝² : ℕ;  a✝² : x✝² ∈ s;  x✝¹ : ι;  a✝¹ : x✝¹ ∈ univ;  x✝ : ι;  a✝ : x✝ ∈ univ  ⊢ w x✝¹ * w x✝ * (u x✝³ x✝¹ * v x✝³ x✝ * (u x✝² x✝¹ * v x✝² x✝)) = w x✝¹ * (u x✝³ x✝¹ * u x✝² x✝¹) * (w x✝ * (v x✝³ x✝ * v x✝² x✝)) -/ ring

theorem kk_low_le (hw : ∀ i, 0 ≤ w i) (n : ℕ) (u v : ℕ → ι → ℝ) (e : ℕ → ℝ)
    (h : ∀ i < n, (∑ k, w k * u i k ^ 2) * ∑ k, w k * v i k ^ 2 ≤ e i) :
    kk w (low (range n) u v) ≤ (∑ i ∈ range n, √(e i)) ^ 2 := by
  induction n with
  --> h : ∀ i < 0, (∑ k, w k * u i k ^ 2) * ∑ k, w k * v i k ^ 2 ≤ e i
  --> ⊢ kk w (low (range 0) u v) ≤ (∑ i ∈ range 0, √(e i)) ^ 2
  | zero => simp [kk_low]
  | succ n ih =>
    --> ih : (∀ i < n, (∑ k, w k * u i k ^ 2) * ∑ k, w k * v i k ^ 2 ≤ e i) → kk w (low (range n) u v) ≤ (∑ i ∈ range n, √(e i)) ^ 2
    --> h : ∀ i < n + 1, (∑ k, w k * u i k ^ 2) * ∑ k, w k * v i k ^ 2 ≤ e i
    --> ⊢ kk w (low (range (n + 1)) u v) ≤ (∑ i ∈ range (n + 1), √(e i)) ^ 2
    have := (kk_add hw _ (low {n} u v)).le (Y := e n) (ih fun i hi => h i (by omega)) (by simpa [kk_low, sq] using h n (by omega))
    --> this : kk w (low (range n) u v + low {n} u v) ≤ sadd ((∑ i ∈ range n, √(e i)) ^ 2) (e n)
    rw [sadd, Real.sqrt_sq (by positivity), ← sum_range_succ] at this
    --> this : kk w (low (range n) u v + low {n} u v) ≤ (∑ x ∈ range (n + 1), √(e x)) ^ 2
    convert this
    --> ⊢ low (range (n + 1)) u v = low (range n) u v + low {n} u v
    ext; /-> i✝ j✝ : ι  ⊢ low (range (n + 1)) u v i✝ j✝ = (low (range n) u v + low {n} u v) i✝ j✝ -/ simp [low, sum_range_succ]

theorem kk_le {A : ι → ℝ} (hA : ∀ i, 0 < A i) {M : Matrix ι ι ℝ} (hM : Mᵀ = M) :
    kk w M ≤ ∑ i, ∑ j, w i ^ 2 / A i * A j * M i j ^ 2 := by
  refine le_of_mul_le_mul_left ?_ two_pos
  --> ⊢ 2 * kk w M ≤ 2 * ∑ i, ∑ j, w i ^ 2 / A i * A j * M i j ^ 2
  rw [two_mul (∑ _, _)]
  --> ⊢ 2 * kk w M ≤ ∑ x, ∑ j, w x ^ 2 / A x * A j * M x j ^ 2 + ∑ x, ∑ j, w x ^ 2 / A x * A j * M x j ^ 2
  nth_rw 1 [sum_comm]
  --> ⊢ 2 * kk w M ≤ ∑ y, ∑ x, w x ^ 2 / A x * A y * M x y ^ 2 + ∑ x, ∑ j, w x ^ 2 / A x * A j * M x j ^ 2
  simp only [kk, kn, Finset.mul_sum, ← sum_add_distrib]
  --> ⊢ ∑ x, ∑ i, 2 * (w x * w i * M x i ^ 2) ≤ ∑ x, ∑ x_1, (w x_1 ^ 2 / A x_1 * A x * M x_1 x ^ 2 + w x ^ 2 / A x * A x_1 * M x x_1 ^ 2)
  refine sum_le_sum fun i _ => sum_le_sum fun j _ => sub_nonneg.1 ?_
  --> i : ι;  x✝¹ : i ∈ univ;  j : ι;  x✝ : j ∈ univ
  --> ⊢ 0 ≤ w j ^ 2 / A j * A i * M j i ^ 2 + w i ^ 2 / A i * A j * M i j ^ 2 - 2 * (w i * w j * M i j ^ 2)
  have := hA i; have := hA j
  --> this✝ : 0 < A i;  this : 0 < A j
  refine le_of_le_of_eq (b := (w i * A j - w j * A i) ^ 2 * M i j ^ 2 / A i / A j) (by positivity) ?_
  --> ⊢ (w i * A j - w j * A i) ^ 2 * M i j ^ 2 / A i / A j = …
  rw [show M j i = M i j from congrFun₂ hM i j]
  --> ⊢ … = w j ^ 2 / A j * A i * M i j ^ 2 + w i ^ 2 / A i * A j * M i j ^ 2 - 2 * (w i * w j * M i j ^ 2)
  field_simp; /-> ⊢ … = M i j ^ 2 * (w j ^ 2 * A i ^ 2 + w i ^ 2 * A j ^ 2 - w i * A j * w j * A i * 2) -/ ring

end
end Potts.Res
end

section -- Two.Baxter
/-! The moments of the row transfer matrix and of the three channels (owner: helper3). -/
namespace Potts.Two
noncomputable section
open Matrix Finset

variable {S Ω : Type} [Fintype S] [DecidableEq S] [Fintype Ω] {w : S → ℝ} {K : S → S → ℝ}

def wmom (w : S → ℝ) (K : S → S → ℝ) (v : S → ℝ) (n : ℕ) : ℝ :=
  (fun s => √(w s) * v s) ⬝ᵥ (chan w K ^ n) *ᵥ fun s => √(w s) * v s

def push (f : Ω → S) (φ : Ω → ℝ) (s : S) : ℝ := ∑ a, if f a = s then φ a else 0

theorem sum_mul_push (f : Ω → S) (φ : Ω → ℝ) (g : S → ℝ) : ∑ s, g s * push f φ s = ∑ a, g (f a) * φ a := by
  simp only [push, mul_sum, mul_ite, mul_zero]
  --> ⊢ (∑ s, ∑ x, if f x = s then g s * φ x else 0) = ∑ a, g (f a) * φ a
  rw [sum_comm]
  --> ⊢ (∑ y, ∑ x, if f y = x then g x * φ y else 0) = ∑ a, g (f a) * φ a
  simp only [sum_ite_eq, mem_univ, if_true]

theorem sum_sq_eq (f : Ω → ℝ) : (∑ a, f a) ^ 2 = ∑ p : Ω × Ω, f p.1 * f p.2 := by
  rw [sq, sum_mul_sum, Fintype.sum_prod_type]

section
variable (hw : ∀ s, 0 ≤ w s) (K : S → S → ℝ) (v : S → ℝ)
include hw

omit [DecidableEq S] in
theorem chan_mulVec : (chan w K *ᵥ fun s => √(w s) * v s) = fun s => √(w s) * ∑ t, K s t * w t * v t := by
  ext s
  --> s : S  ⊢ (chan w K *ᵥ fun s => √(w s) * v s) s = √(w s) * ∑ t, K s t * w t * v t
  rw [mul_sum]
  --> ⊢ (chan w K *ᵥ fun s => √(w s) * v s) s = ∑ i, √(w s) * (K s i * w i * v i)
  refine sum_congr rfl fun t _ => ?_
  --> t : S;  x✝ : t ∈ univ
  --> ⊢ (fun j => chan w K s j) t * (fun s => √(w s) * v s) t = √(w s) * (K s t * w t * v t)
  simp only [chan, of_apply]
  --> ⊢ √(w s) * K s t * √(w t) * (√(w t) * v t) = √(w s) * (K s t * w t * v t)
  linear_combination √(w s) * K s t * v t * Real.mul_self_sqrt (hw t)

theorem wmom_zero : wmom w K v 0 = ∑ s, w s * v s * v s := by
  rw [wmom, pow_zero, one_mulVec]
  --> ⊢ ((fun s => √(w s) * v s) ⬝ᵥ fun s => √(w s) * v s) = ∑ s, w s * v s * v s
  exact sum_congr rfl fun s _ => by linear_combination v s * v s * Real.mul_self_sqrt (hw s)

theorem wmom_one : wmom w K v 1 = ∑ s, w s * (∑ t, K s t * w t * v t) * v s := by
  rw [wmom, pow_one, chan_mulVec hw]
  --> ⊢ ((fun s => √(w s) * v s) ⬝ᵥ fun s => √(w s) * ∑ t, K s t * w t * v t) = …
  exact sum_congr rfl fun s _ => by
    --> s : S;  x✝ : s ∈ univ  ⊢ (fun s => √(w s) * v s) s * (fun s => √(w s) * ∑ t, K s t * w t * v t) s = …
    linear_combination (∑ t, K s t * w t * v t) * v s * Real.mul_self_sqrt (hw s)

theorem wmom_two (hK : (Matrix.of K).PosSemidef) : wmom w K v 2 = ∑ s, w s * (∑ t, K s t * w t * v t) ^ 2 := by
  rw [wmom, sq, ← mulVec_mulVec, form_comm (chan_psd w hK).1, chan_mulVec hw]
  --> ⊢ ((fun s => √(w s) * ∑ t, K s t * w t * v t) ⬝ᵥ fun s => √(w s) * ∑ t, K s t * w t * v t) = …
  exact sum_congr rfl fun s _ => by
    --> s : S;  x✝ : s ∈ univ
    --> ⊢ … s * (fun s => √(w s) * ∑ t, K s t * w t * v t) s = w s * (∑ t, K s t * w t * v t) ^ 2
    linear_combination (∑ t, K s t * w t * v t) ^ 2 * Real.mul_self_sqrt (hw s)

theorem resid_eq (hK : (Matrix.of K).PosSemidef) :
    resid w K v = wmom w K v 2 - 2 * wmom w K v 1 + wmom w K v 0 := by
  rw [wmom_zero hw, wmom_one hw, wmom_two hw K v hK, mul_sum, ← sum_sub_distrib, ← sum_add_distrib]
  --> ⊢ resid w K v = ∑ x, (w x * (∑ t, K x t * w t * v t) ^ 2 - 2 * ((w x * ∑ t, K x t * w t * v t) * v x) + w x * v x * v x)
  exact sum_congr rfl fun s _ => by ring

end

variable (B : Bdry S)

section
omit [Fintype S] [DecidableEq S]

theorem F_psd : B.F.PosSemidef := posSemidef_conjTranspose_mul_self B.f

theorem F_symm (a b : B.Ω) : B.F a b = B.F b a := congr($((F_psd B).1.eq) b a)

theorem w1_nonneg [DecidableEq S] (a) : 0 ≤ B.w1 a := by unfold Bdry.w1; /-> ⊢ 0 ≤ if B.s a.1 = B.s a.2 then 1 else 0 -/ positivity

variable (hK : IsKer K)
include hK

theorem G_psd : (B.G K).PosSemidef := (hK.comp B.s).psd.hadamard (F_psd B)
theorem k1_psd : (Matrix.of (B.k1 K)).PosSemidef := (G_psd B hK).kronecker (F_psd B)
theorem k2_psd : (Matrix.of (B.k2 K)).PosSemidef := (G_psd B hK).kronecker (G_psd B hK)
theorem k3_psd [Finite S] : (Matrix.of (B.k3 K)).PosSemidef := hK.psd.kronecker (k2_psd B hK)
theorem w2_nonneg (a) : 0 ≤ B.w2 K a := hK.nonneg _ _
theorem w3_nonneg (a) : 0 ≤ B.w3 K a := mul_nonneg (hK.nonneg _ _) (hK.nonneg _ _)

end

variable (hK : IsKer K)
include hK

theorem row_moments (b : ℕ) : ∃ v, Z1 B.w1 (B.k1 K) b = v ⬝ᵥ (rowT 1 K b ^ 0) *ᵥ v ∧
    Z1 (B.w2 K) (B.k2 K) b = v ⬝ᵥ (rowT 1 K b ^ 1) *ᵥ v ∧
    Z1 (B.w3 K) (B.k3 K) b = v ⬝ᵥ (rowT 1 K b ^ 2) *ᵥ v := by
  have hw := wt1_nonneg (b := b) hK.nonneg
  --> hw : ∀ (s : Fin b → S), 0 ≤ wt1 K s
  rw [show rowT 1 K b = chan (wt1 K) (prodK K) by simp [rowT]; /-> ⊢ (chan (fun s => wt1 K s) fun s t => ∏ i, K (s i) (t i)) = chan (wt1 K) (prodK K) -/ rfl]
  --> ⊢ ∃ v, Z1 B.w1 (B.k1 K) b = v ⬝ᵥ chan (wt1 K) (prodK K) ^ 0 *ᵥ v ∧ Z1 (B.w2 K) (B.k2 K) b = v ⬝ᵥ chan (wt1 K) (prodK K) ^ 1 *ᵥ v ∧ Z1 (B.w3 K) (B.k3 K) b = v ⬝ᵥ chan (wt1 K) (prodK K) ^ 2 *ᵥ v
  let φ := push (fun (ω : Fin b → B.Ω) i => B.s (ω i)) (wt1 fun a b => B.F a b)
  refine ⟨_, .trans ?_ (wmom_zero hw _ φ).symm, .trans ?_ (wmom_one hw _ φ).symm,
    .trans ?_ (wmom_two hw _ φ hK.pi.psd).symm⟩ <;> simp only [φ, sum_mul_push, Z1, sum_arrow_prod] <;>
    refine sum_congr rfl fun s _ => ?_
  --> s : Fin b → B.Ω;  x✝ : s ∈ univ
  --> ⊢ (∑ x, (∏ x_1, B.w1 (s x_1, x x_1)) * wt1 (B.k1 K) fun i => (s i, x i)) = ((wt1 K fun i => B.s (s i)) * push (fun ω i => B.s (ω i)) (wt1 fun a b => B.F a b) fun i => B.s (s i)) * wt1 (fun a b => B.F a b) s
  · simp only [push, mul_sum, sum_mul]
    --> ⊢ … = ∑ i, ((wt1 K fun i => B.s (s i)) * if (fun i_1 => B.s (i i_1)) = fun i => B.s (s i) then wt1 (fun a b => B.F a b) i else 0) * wt1 (fun a b => B.F a b) s
    refine sum_congr rfl fun t _ => ?_
    --> t : Fin b → B.Ω;  x✝ : t ∈ univ
    --> ⊢ ((∏ x, B.w1 (s x, t x)) * wt1 (B.k1 K) fun i => (s i, t i)) = ((wt1 K fun i => B.s (s i)) * if (fun i => B.s (t i)) = fun i => B.s (s i) then wt1 (fun a b => B.F a b) t else 0) * wt1 (fun a b => B.F a b) s
    simp only [wt1, Bdry.w1, Bdry.k1, Bdry.G, of_apply, prod_mul_distrib, Fintype.prod_boole, funext_iff,
      eq_comm (a := B.s (t _))]
    --> ⊢ (if ∀ (i : Fin b), B.s (s i) = B.s (t i) then 1 else 0) * (((∏ x, K (B.s (s x)) (B.s (s ((finRotate b) x)))) * ∏ x, B.F (s x) (s ((finRotate b) x))) * ∏ x, B.F (t x) (t ((finRotate b) x))) = ((∏ x, K (B.s (s x)) (B.s (s ((finRotate b) x)))) * if ∀ (i : Fin b), B.s (s i) = B.s (t i) then ∏ x, B.F (t x) (t ((finRotate b) x)) else 0) * ∏ x, B.F (s x) (s ((finRotate b) x))
    split_ifs <;> ring
  --> s : Fin b → B.Ω;  x✝ : s ∈ univ
  --> ⊢ (∑ x, (∏ x_1, B.w2 K (s x_1, x x_1)) * wt1 (B.k2 K) fun i => (s i, x i)) = ((wt1 K fun i => B.s (s i)) * ∑ a, ((prodK K (fun i => B.s (s i)) fun i => B.s (a i)) * wt1 K fun i => B.s (a i)) * wt1 (fun a b => B.F a b) a) * wt1 (fun a b => B.F a b) s
  · simp only [mul_sum, sum_mul]
    --> ⊢ … = ∑ i, (wt1 K fun i => B.s (s i)) * (((prodK K (fun i => B.s (s i)) fun i_1 => B.s (i i_1)) * wt1 K fun i_1 => B.s (i i_1)) * wt1 (fun a b => B.F a b) i) * wt1 (fun a b => B.F a b) s
    refine sum_congr rfl fun t _ => ?_
    --> t : Fin b → B.Ω;  x✝ : t ∈ univ
    --> ⊢ ((∏ x, B.w2 K (s x, t x)) * wt1 (B.k2 K) fun i => (s i, t i)) = (wt1 K fun i => B.s (s i)) * (((prodK K (fun i => B.s (s i)) fun i => B.s (t i)) * wt1 K fun i => B.s (t i)) * wt1 (fun a b => B.F a b) t) * wt1 (fun a b => B.F a b) s
    simp only [wt1, Bdry.w2, Bdry.k2, Bdry.G, of_apply, prod_mul_distrib, prodK]; ring
  --> s : Fin b → S;  x✝ : s ∈ univ
  --> ⊢ (∑ x, ∑ x_1, (∏ x_2, B.w3 K (s x_2, x x_2, x_1 x_2)) * wt1 (B.k3 K) fun i => (s i, x i, x_1 i)) = wt1 K s * (∑ a, ((prodK K s fun i => B.s (a i)) * wt1 K fun i => B.s (a i)) * wt1 (fun a b => B.F a b) a) ^ 2
  · rw [sq, sum_mul_sum]
    --> ⊢ … = wt1 K s * ∑ i, ∑ j, ((prodK K s fun i_1 => B.s (i i_1)) * wt1 K fun i_1 => B.s (i i_1)) * wt1 (fun a b => B.F a b) i * (((prodK K s fun i => B.s (j i)) * wt1 K fun i => B.s (j i)) * wt1 (fun a b => B.F a b) j)
    simp only [mul_sum]
    --> ⊢ … = ∑ x, ∑ i, wt1 K s * (((prodK K s fun i => B.s (x i)) * wt1 K fun i => B.s (x i)) * wt1 (fun a b => B.F a b) x * (… * wt1 (fun a b => B.F a b) i))
    refine sum_congr rfl fun t _ => sum_congr rfl fun u _ => ?_
    --> t : Fin b → B.Ω;  x✝¹ : t ∈ univ;  u : Fin b → B.Ω;  x✝ : u ∈ univ
    --> ⊢ ((∏ x, B.w3 K (s x, t x, u x)) * wt1 (B.k3 K) fun i => (s i, t i, u i)) = wt1 K s * (((prodK K s fun i => B.s (t i)) * wt1 K fun i => B.s (t i)) * wt1 (fun a b => B.F a b) t * (((prodK K s fun i => B.s (u i)) * wt1 K fun i => B.s (u i)) * wt1 (fun a b => B.F a b) u))
    simp only [wt1, Bdry.w3, Bdry.k3, Bdry.k2, Bdry.G, of_apply, prod_mul_distrib, prodK]; ring

omit hK in
theorem sum_mul_v1 (g : B.Ω × B.Ω → ℝ) : ∑ x, g x * B.v1 x = ∑ a, g (a, a) * B.A a ^ 2 := by
  simp [Fintype.sum_prod_type, Bdry.v1]

omit hK in
theorem sum_mul_v3 (g : S × B.Ω × B.Ω → ℝ) :
    ∑ x, g x * B.v3 x = ∑ c, ∑ p, g (B.s c, p) * (B.A p.1 * B.F c p.1 * (B.A p.2 * B.F c p.2)) := by
  rw [Fintype.sum_prod_type_right]
  --> ⊢ ∑ y, ∑ x, g (x, y) * B.v3 (x, y) = ∑ c, ∑ p, g (B.s c, p) * (B.A p.1 * B.F c p.1 * (B.A p.2 * B.F c p.2))
  refine .trans (sum_congr rfl fun p _ => ?_) sum_comm
  --> p : B.Ω × B.Ω;  x✝ : p ∈ univ
  --> ⊢ ∑ x, g (x, p) * B.v3 (x, p) = ∑ y, g (B.s y, p) * (B.A p.1 * B.F y p.1 * (B.A p.2 * B.F y p.2))
  simp [F_symm B _ p.1, F_symm B _ p.2, Bdry.v3, ← sum_mul_push B.s _ fun s => g (s, p), push]

omit hK in
theorem y11_eq : wmom B.w1 (B.k1 K) B.v1 0 = B.y11 := by
  rw [wmom_zero (w1_nonneg B), sum_mul_v1]
  --> ⊢ ∑ a, B.w1 (a, a) * B.v1 (a, a) * B.A a ^ 2 = B.y11
  exact sum_congr rfl fun a _ => by simp only [Bdry.w1, Bdry.v1, if_true]; /-> a : B.Ω;  x✝ : a ∈ univ  ⊢ 1 * B.A a ^ 2 * B.A a ^ 2 = B.A a ^ 4 -/ ring

omit hK in
theorem y12_eq : wmom B.w1 (B.k1 K) B.v1 1 = B.y12 K := by
  simp only [wmom_one (w1_nonneg B), sum_mul_v1]
  --> ⊢ ∑ a, (B.w1 (a, a) * ∑ a_1, B.k1 K (a, a) (a_1, a_1) * B.w1 (a_1, a_1) * B.A a_1 ^ 2) * B.A a ^ 2 = B.y12 K
  simp only [Bdry.y12, Fintype.sum_prod_type, mul_sum, sum_mul]
  --> ⊢ ∑ x, ∑ i, B.w1 (x, x) * (B.k1 K (x, x) (i, i) * B.w1 (i, i) * B.A i ^ 2) * B.A x ^ 2 = ∑ x, ∑ y, B.w2 K (x, y) * B.v2 (x, y) ^ 2
  refine sum_congr rfl fun a _ => sum_congr rfl fun b _ => ?_
  --> a : B.Ω;  x✝¹ : a ∈ univ;  b : B.Ω;  x✝ : b ∈ univ
  --> ⊢ B.w1 (a, a) * (B.k1 K (a, a) (b, b) * B.w1 (b, b) * B.A b ^ 2) * B.A a ^ 2 = B.w2 K (a, b) * B.v2 (a, b) ^ 2
  simp only [Bdry.w1, Bdry.k1, Bdry.w2, Bdry.v2, Bdry.G, of_apply, if_true]; /-> ⊢ 1 * (K (B.s a) (B.s b) * B.F a b * B.F a b * 1 * B.A b ^ 2) * B.A a ^ 2 = K (B.s a) (B.s b) * (B.A a * B.F a b * B.A b) ^ 2 -/ ring

theorem y21_eq : wmom (B.w2 K) (B.k2 K) B.v2 0 = B.y12 K := by
  simp only [wmom_zero (w2_nonneg B hK), Bdry.y12, sq, mul_assoc]

theorem y22_eq : wmom (B.w2 K) (B.k2 K) B.v2 1 = B.y22 K := by
  rw [wmom_one (w2_nonneg B hK)]
  --> ⊢ ∑ s, (B.w2 K s * ∑ t, B.k2 K s t * B.w2 K t * B.v2 t) * B.v2 s = B.y22 K
  refine .trans ?_ (Z1_eq_trace (b := 4) (fun a => (B.A_pos a).le) (fun a b => B.G K a b) (by norm_num))
  --> ⊢ ∑ s, (B.w2 K s * ∑ t, B.k2 K s t * B.w2 K t * B.v2 t) * B.v2 s = Z1 B.A (fun a b => B.G K a b) 4
  simp only [Z1, sum_fin_cons, Fintype.sum_unique (ι := Fin 0 → B.Ω), Fintype.sum_prod_type, mul_sum, sum_mul]
  --> ⊢ ∑ x, ∑ y, ∑ x_1, ∑ i, B.w2 K (x, y) * (B.k2 K (x, y) (x_1, i) * B.w2 K (x_1, i) * B.v2 (x_1, i)) * B.v2 (x, y) = ∑ x, ∑ x_1, ∑ x_2, ∑ x_3, (∏ i, B.A (Fin.cons x (Fin.cons x_1 (Fin.cons x_2 (Fin.cons x_3 default))) i)) * wt1 (fun a b => B.G K a b) (Fin.cons x (Fin.cons x_1 (Fin.cons x_2 (Fin.cons x_3 default))))
  refine sum_congr rfl fun a _ => sum_congr rfl fun b _ => sum_comm.trans <|
    sum_congr rfl fun c _ => sum_congr rfl fun d _ => ?_
  --> a : B.Ω;  x✝³ : a ∈ univ;  b : B.Ω;  x✝² : b ∈ univ;  c : B.Ω;  x✝¹ : c ∈ univ;  d : B.Ω
  --> x✝ : d ∈ univ
  --> ⊢ B.w2 K (a, b) * (B.k2 K (a, b) (d, c) * B.w2 K (d, c) * B.v2 (d, c)) * B.v2 (a, b) = (∏ i, B.A (Fin.cons a (Fin.cons b (Fin.cons c (Fin.cons d default))) i)) * wt1 (fun a b => B.G K a b) (Fin.cons a (Fin.cons b (Fin.cons c (Fin.cons d default))))
  simp only [wt1, Fin.prod_univ_four]
  change _ = B.A a * B.A b * B.A c * B.A d * (B.G K a b * B.G K b c * B.G K c d * B.G K d a)
  --> ⊢ … = B.A a * B.A b * B.A c * B.A d * (B.G K a b * B.G K b c * B.G K c d * B.G K d a)
  simp only [Bdry.k2, Bdry.w2, Bdry.v2, Bdry.G, of_apply, hK.symm (B.s d), F_symm B d]; /-> ⊢ K (B.s a) (B.s b) * (K (B.s a) (B.s d) * B.F a d * (K (B.s b) (B.s c) * B.F b c) * K (B.s c) (B.s d) * (B.A d * B.F c d * B.A c)) * (B.A a * B.F a b * B.A b) = B.A a * B.A b * B.A c * B.A d * (K (B.s a) (B.s b) * B.F a b * (K (B.s b) (B.s c) * B.F b c) * (K (B.s c) (B.s d) * B.F c d) * (K (B.s a) (B.s d) * B.F a d)) -/ ring

theorem y31_eq : wmom (B.w3 K) (B.k3 K) B.v3 0 = wmom B.w1 (B.k1 K) B.v1 2 := by
  rw [wmom_zero (w3_nonneg B hK), wmom_two (w1_nonneg B) _ _ (k1_psd B hK), sum_mul_v3, Fintype.sum_prod_type]
  --> ⊢ ∑ c, ∑ p, B.w3 K (B.s c, p) * B.v3 (B.s c, p) * (B.A p.1 * B.F c p.1 * (B.A p.2 * B.F c p.2)) = ∑ x, ∑ y, B.w1 (x, y) * (∑ t, B.k1 K (x, y) t * B.w1 t * B.v1 t) ^ 2
  simp only [sum_mul_v1]
  --> ⊢ … = ∑ x, ∑ x_1, B.w1 (x, x_1) * (∑ a, B.k1 K (x, x_1) (a, a) * B.w1 (a, a) * B.A a ^ 2) ^ 2
  simp only [sum_sq_eq, Bdry.v3, mul_sum, sum_mul]
  --> ⊢ ∑ x, ∑ x_1, ∑ i, (B.w3 K (B.s x, x_1) * if B.s i = B.s x then B.A x_1.1 * B.F x_1.1 i * (B.A x_1.2 * B.F x_1.2 i) else 0) * (B.A x_1.1 * B.F x x_1.1 * (B.A x_1.2 * B.F x x_1.2)) = ∑ x, ∑ x_1, ∑ i, B.w1 (x, x_1) * (B.k1 K (x, x_1) (i.1, i.1) * B.w1 (i.1, i.1) * B.A i.1 ^ 2 * (B.k1 K (x, x_1) (i.2, i.2) * B.w1 (i.2, i.2) * B.A i.2 ^ 2))
  refine sum_congr rfl fun a _ => sum_comm.trans <| sum_congr rfl fun b _ => sum_congr rfl fun p _ => ?_
  --> a : B.Ω;  x✝² : a ∈ univ;  b : B.Ω;  x✝¹ : b ∈ univ;  p : B.Ω × B.Ω;  x✝ : p ∈ univ
  --> ⊢ (B.w3 K (B.s a, p) * if B.s b = B.s a then B.A p.1 * B.F p.1 b * (B.A p.2 * B.F p.2 b) else 0) * (B.A p.1 * B.F a p.1 * (B.A p.2 * B.F a p.2)) = B.w1 (a, b) * (B.k1 K (a, b) (p.1, p.1) * B.w1 (p.1, p.1) * B.A p.1 ^ 2 * (B.k1 K (a, b) (p.2, p.2) * B.w1 (p.2, p.2) * B.A p.2 ^ 2))
  simp only [Bdry.w1, Bdry.k1, Bdry.w3, Bdry.G, of_apply, if_true, F_symm B _ b, eq_comm (a := B.s b)]
  --> ⊢ (K (B.s a) (B.s p.1) * K (B.s a) (B.s p.2) * if B.s a = B.s b then B.A p.1 * B.F b p.1 * (B.A p.2 * B.F b p.2) else 0) * … = (if B.s a = B.s b then 1 else 0) * (K (B.s a) (B.s p.1) * B.F a p.1 * B.F b p.1 * 1 * B.A p.1 ^ 2 * (K (B.s a) (B.s p.2) * B.F a p.2 * B.F b p.2 * 1 * B.A p.2 ^ 2))
  split_ifs <;> ring

theorem y32_eq : wmom (B.w3 K) (B.k3 K) B.v3 1 = wmom (B.w2 K) (B.k2 K) B.v2 2 := by
  rw [wmom_one (w3_nonneg B hK), wmom_two (w2_nonneg B hK) _ _ (k2_psd B hK), sum_mul_v3, Fintype.sum_prod_type]
  --> ⊢ ∑ c, ∑ p, (B.w3 K (B.s c, p) * ∑ t, B.k3 K (B.s c, p) t * B.w3 K t * B.v3 t) * (B.A p.1 * B.F c p.1 * (B.A p.2 * B.F c p.2)) = ∑ x, ∑ y, B.w2 K (x, y) * (∑ t, B.k2 K (x, y) t * B.w2 K t * B.v2 t) ^ 2
  simp only [sum_mul_v3]
  --> ⊢ ∑ x, ∑ x_1, (B.w3 K (B.s x, x_1) * ∑ c, ∑ p, B.k3 K (B.s x, x_1) (B.s c, p) * B.w3 K (B.s c, p) * …) * (B.A x_1.1 * B.F x x_1.1 * (B.A x_1.2 * B.F x x_1.2)) = …
  simp only [sum_sq_eq, mul_sum, sum_mul]
  --> ⊢ ∑ x, ∑ x_1, ∑ x_2, ∑ i, B.w3 K (B.s x, x_1) * (B.k3 K (B.s x, x_1) (B.s x_2, i) * B.w3 K (B.s x_2, i) * (B.A i.1 * B.F x_2 i.1 * (B.A i.2 * B.F x_2 i.2))) * … = ∑ x, ∑ x_1, ∑ i, B.w2 K (x, x_1) * (B.k2 K (x, x_1) i.1 * B.w2 K i.1 * B.v2 i.1 * (B.k2 K (x, x_1) i.2 * B.w2 K i.2 * B.v2 i.2))
  refine sum_congr rfl fun a _ => sum_comm.trans <| sum_congr rfl fun b _ => ?_
  --> a : B.Ω;  x✝¹ : a ∈ univ;  b : B.Ω;  x✝ : b ∈ univ
  --> ⊢ ∑ x, ∑ i, B.w3 K (B.s a, x) * (B.k3 K (B.s a, x) (B.s b, i) * B.w3 K (B.s b, i) * (B.A i.1 * B.F b i.1 * (B.A i.2 * B.F b i.2))) * (B.A x.1 * B.F a x.1 * (B.A x.2 * B.F a x.2)) = ∑ i, B.w2 K (a, b) * (B.k2 K (a, b) i.1 * B.w2 K i.1 * B.v2 i.1 * (B.k2 K (a, b) i.2 * B.w2 K i.2 * B.v2 i.2))
  rw [← Fintype.sum_prod_type']
  --> ⊢ ∑ x, B.w3 K (B.s a, x.1) * (B.k3 K (B.s a, x.1) (B.s b, x.2) * B.w3 K (B.s b, x.2) * (B.A x.2.1 * B.F b x.2.1 * (B.A x.2.2 * B.F b x.2.2))) * (B.A x.1.1 * B.F a x.1.1 * (B.A x.1.2 * B.F a x.1.2)) = …
  refine Fintype.sum_equiv (.prodProdProdComm ..) _ _ fun p => ?_
  --> p : (B.Ω × B.Ω) × B.Ω × B.Ω  ⊢ (long)
  simp only [Equiv.prodProdProdComm_apply, Bdry.w3, Bdry.k3, Bdry.k2, Bdry.w2, Bdry.v2, Bdry.G, of_apply]; ring

end
end Potts.Two
end

section -- Circ2.Baxter
/-! Baxter's numbers for a bipartite slab, and the moments of its strips (owner: helper4). -/
namespace Potts.Circ2
noncomputable section
open Matrix Finset

variable {A B ι κ ι' κ' : Type} {m0 m1 m2 r r' N : ℝ} {P : Bdry A} {Q : Bdry B}
  {K : A → B → ℝ} {s : ι → A} {t : κ → B} {s' : ι' → A} {t' : κ' → B} {C : Matrix ι' ι ℝ} {D : Matrix κ' κ ℝ}

def dlt [DecidableEq A] (x y : A) : ℝ := if x = y then 1 else 0

theorem dlt_nonneg [DecidableEq A] (x y : A) : 0 ≤ dlt x y := IsKer.delta.nonneg x y

/-- `P.G K = had K P.s P.s P.F`. -/
def had (K : A → B → ℝ) (s : ι → A) (t : κ → B) (X : Matrix ι κ ℝ) : Matrix ι κ ℝ := .of fun a b => K (s a) (t b) * X a b

def Loc (s : ι → A) (t : κ → A) (C : Matrix ι κ ℝ) : Prop := ∀ a c, s a = t c ∨ C a c = 0

/-- The alphas of the direction t, and a matrix per column between those of z and t. -/
structure Corner (P : Bdry A) where
  Ω : Type
  [fin : Fintype Ω]
  s : Ω → A
  C : Matrix P.Ω Ω ℝ
  loc : Loc P.s s C

attribute [instance] Corner.fin

theorem Loc.transpose (h : Loc s' s C) : Loc s s' Cᵀ := fun _ _ => (h ..).imp_left .symm

theorem Loc.had [Fintype ι] [Fintype κ] (hC : Loc s' s C) (hD : Loc t' t D) (F) :
    had K s' t' (C * (F : Matrix ι κ ℝ) * Dᵀ) = C * had K s t F * Dᵀ := by
  ext a b
  --> a : ι';  b : κ'  ⊢ Circ2.had K s' t' (C * F * Dᵀ) a b = (C * Circ2.had K s t F * Dᵀ) a b
  simp only [Circ2.had, of_apply, mul_apply, mul_sum, sum_mul, transpose_apply]
  --> ⊢ ∑ x, ∑ i, K (s' a) (t' b) * (C a i * F i x * D b x) = ∑ j, ∑ i, C a i * (K (s i) (t j) * F i j) * D b j
  exact sum_congr rfl fun d _ => sum_congr rfl fun c _ => by rcases hC a c with e | e <;> rcases hD b d with f | f <;> rw [e, f] <;> ring

theorem Loc.sq [DecidableEq A] [Fintype ι'] (h : Loc s' s C) : Circ2.had dlt s s (Cᵀ * C) = Cᵀ * C := by
  ext a b
  --> a b : ι  ⊢ Circ2.had dlt s s (Cᵀ * C) a b = (Cᵀ * C) a b
  refine (mul_sum ..).trans (sum_congr rfl fun c _ => ?_)
  --> c : ι';  x✝ : c ∈ univ
  --> ⊢ dlt (s a) (s b) * ((fun j => Cᵀ a j) c * (fun j => C j b) c) = (fun j => Cᵀ a j) c * (fun j => C j b) c
  rcases h c a with e | e <;> rcases h c b with f | f <;> simp_all [dlt]

variable [Fintype ι] [Fintype κ] [Fintype ι'] [Fintype κ']

def kn (K : A → B → ℝ) (s : ι → A) (t : κ → B) (X : Matrix ι κ ℝ) : ℝ := ∑ a, ∑ b, K (s a) (t b) * X a b ^ 2

def y11 (C : Matrix ι κ ℝ) : ℝ := trace (Cᵀ * C * (Cᵀ * C))

def gram (K : A → A → ℝ) (s : ι → A) (Y : Matrix ι κ ℝ) (x : A × κ × κ) : ℝ := ∑ c, K x.1 (s c) * (Y c x.2.1 * Y c x.2.2)

theorem kn_eq (X : Matrix ι κ ℝ) : kn K s t X = trace (had K s t X * Xᵀ) := by simp only [kn, sq, ← mul_assoc]; /-> ⊢ ∑ x, ∑ x_1, K (s x) (t x_1) * X x x_1 * X x x_1 = (had K s t X * Xᵀ).trace -/ rfl

theorem kn_transpose (X : Matrix ι κ ℝ) : kn (fun y x => K x y) t s Xᵀ = kn K s t X := sum_comm

theorem y11_transpose (C : Matrix ι κ ℝ) : y11 Cᵀ = y11 C := by
  simp only [y11, transpose_transpose, Matrix.mul_assoc, trace_mul_comm C]

theorem Loc.y11 [DecidableEq A] (h : Loc s' s C) : kn dlt s s (Cᵀ * C) = y11 C := by rw [kn_eq, h.sq, transpose_mul]; /-> ⊢ (Cᵀ * C * (Cᵀ * Cᵀᵀ)).trace = Circ2.y11 C -/ rfl

theorem Loc.y12 [DecidableEq A] (hC : Loc s' s C) (hD : Loc t' t D) (F) :
    trace (Cᵀ * C * (Circ2.had K s t F * (Dᵀ * D) * Fᵀ)ᵀ) = kn K s' t' (C * F * Dᵀ) := by
  rw [kn_eq, hC.had hD, eq_comm, ← trace_transpose]
  --> ⊢ (C * Circ2.had K s t F * Dᵀ * (C * F * Dᵀ)ᵀ)ᵀ.trace = (Cᵀ * C * (Circ2.had K s t F * (Dᵀ * D) * Fᵀ)ᵀ).trace
  simp only [transpose_mul, transpose_transpose, Matrix.mul_assoc, trace_mul_comm C, trace_mul_comm Cᵀ]

/-- The Gram matrix of two vectors at squared distance at most `r`. -/
structure Gram (m0 m1 m2 r : ℝ) : Prop where
  pos : 0 ≤ m0
  cs : m1 ^ 2 ≤ m0 * m2
  ge : 2 * m1 - m0 ≤ m2
  le : m2 ≤ 2 * m1 - m0 + r

def Mom (w : ι → ℝ) (k : ι → ι → ℝ) (m0 m1 r : ℝ) : Prop :=
  ∃ v, v ⬝ᵥ v = m0 ∧ v ⬝ᵥ chan w k *ᵥ v = m1 ∧ Gram m0 m1 (chan w k *ᵥ v ⬝ᵥ chan w k *ᵥ v) r

variable {w : ι → ℝ} {k : ι → ι → ℝ} {n : ℝ}

theorem gram_sum (hw : ∀ i, 0 ≤ w i) (v x : ι → ℝ) :
    Gram (∑ i, w i * v i ^ 2) (∑ i, w i * v i * x i) (∑ i, w i * x i ^ 2) (∑ i, w i * (x i - v i) ^ 2) := by
  have p (v : ι → ℝ) (i) (_ : i ∈ univ) := mul_nonneg (hw i) (sq_nonneg (v i))
  --> p : ∀ (v : ι → ℝ), ∀ i ∈ univ, 0 ≤ w i * v i ^ 2
  have e := Fintype.sum_congr (fun i => w i * x i ^ 2 + w i * v i ^ 2) (fun i => 2 * (w i * v i * x i) + w i * (x i - v i) ^ 2) fun _ => by ring
  --> e : ∑ a, (w a * x a ^ 2 + w a * v a ^ 2) = ∑ a, (2 * (w a * v a * x a) + w a * (x a - v a) ^ 2)
  simp only [sum_add_distrib, ← mul_sum] at e
  --> e : ∑ x_1, w x_1 * x x_1 ^ 2 + ∑ x, w x * v x ^ 2 = 2 * ∑ i, w i * v i * x i + ∑ x_1, w x_1 * (x x_1 - v x_1) ^ 2
  exact ⟨sum_nonneg (p v), sum_sq_le_sum_mul_sum_of_sq_le_mul _ (p v) (p x) fun _ _ => by linarith,
    by linarith [sum_nonneg (p fun i => x i - v i)], by linarith⟩

theorem gram_kn (hK : ∀ x y, 0 ≤ K x y) (s : ι → A) (t : κ → B) (V X) :
    Gram (kn K s t V) (trace (had K s t V * Xᵀ)) (kn K s t X) (kn K s t (X - V)) := by
  have := gram_sum (fun p : ι × κ => hK (s p.1) (t p.2)) (fun p => V p.1 p.2) fun p => X p.1 p.2
  --> this : Gram (∑ i, K (s i.1) (t i.2) * V i.1 i.2 ^ 2) (∑ i, K (s i.1) (t i.2) * V i.1 i.2 * X i.1 i.2) (∑ i, K (s i.1) (t i.2) * X i.1 i.2 ^ 2) (∑ i, K (s i.1) (t i.2) * (X i.1 i.2 - V i.1 i.2) ^ 2)
  simp only [Fintype.sum_prod_type] at this
  --> this : Gram (∑ x, ∑ x_1, K (s x) (t x_1) * V x x_1 ^ 2) (∑ x, ∑ x_1, K (s x) (t x_1) * V x x_1 * X x x_1) (∑ x, ∑ x_1, K (s x) (t x_1) * X x x_1 ^ 2) (∑ x, ∑ x_1, K (s x) (t x_1) * (X x x_1 - V x x_1) ^ 2)
  exact this

theorem mom_of (hw : ∀ i, 0 ≤ w i) (v x : ι → ℝ) (e : ∀ i, ∑ j, k i j * w j * v j = x i) :
    Mom w k (∑ i, w i * v i ^ 2) (∑ i, w i * v i * x i) (∑ i, w i * (x i - v i) ^ 2) := by
  have d (v x : ι → ℝ) : ((fun i => √(w i) * v i) ⬝ᵥ fun i => √(w i) * x i) = ∑ i, w i * (v i * x i) :=
    sum_congr rfl fun i _ => by rw [mul_mul_mul_comm, Real.mul_self_sqrt (hw i)]
  refine ⟨fun i => √(w i) * v i, ?_, ?_, ?_⟩ <;> simp only [Two.chan_mulVec hw, d, e, ← sq, gram_sum hw]
  --> ⊢ ∑ i, w i * (v i * x i) = ∑ i, w i * v i * x i
  simp only [mul_assoc]

theorem mom_kn (hK : ∀ x y, 0 ≤ K x y) (s : ι → A) (t : κ → B) (G : Matrix ι ι ℝ) (H : Matrix κ κ ℝ) (V) :
    Mom (fun p : ι × κ => K (s p.1) (t p.2)) (fun p r => G p.1 r.1 * H p.2 r.2) (kn K s t V)
      (trace (had K s t V * (G * had K s t V * Hᵀ)ᵀ)) (kn K s t (G * had K s t V * Hᵀ - V)) := by
  have := mom_of (k := fun p r => G p.1 r.1 * H p.2 r.2) (fun p : ι × κ => hK (s p.1) (t p.2)) (fun p => V p.1 p.2) fun p => (G * had K s t V * Hᵀ) p.1 p.2
  --> this : (∀ (i : ι × κ), ∑ j, G i.1 j.1 * H i.2 j.2 * K (s j.1) (t j.2) * V j.1 j.2 = (G * had K s t V * Hᵀ) i.1 i.2) → Mom (fun p => K (s p.1) (t p.2)) (fun p r => G p.1 r.1 * H p.2 r.2) (∑ i, K (s i.1) (t i.2) * V i.1 i.2 ^ 2) (∑ i, K (s i.1) (t i.2) * V i.1 i.2 * (G * had K s t V * Hᵀ) i.1 i.2) (∑ i, K (s i.1) (t i.2) * ((G * had K s t V * Hᵀ) i.1 i.2 - V i.1 i.2) ^ 2)
  simp only [Fintype.sum_prod_type] at this
  --> this : (∀ (i : ι × κ), ∑ x, ∑ x_1, G i.1 x * H i.2 x_1 * K (s x) (t x_1) * V x x_1 = (G * had K s t V * Hᵀ) i.1 i.2) → Mom (fun p => K (s p.1) (t p.2)) (fun p r => G p.1 r.1 * H p.2 r.2) (∑ x, ∑ x_1, K (s x) (t x_1) * V x x_1 ^ 2) (∑ x, ∑ x_1, K (s x) (t x_1) * V x x_1 * (G * had K s t V * Hᵀ) x x_1) (∑ x, ∑ x_1, K (s x) (t x_1) * ((G * had K s t V * Hᵀ) x x_1 - V x x_1) ^ 2)
  refine this fun p => sum_comm.trans (sum_congr rfl fun _ _ => .trans (sum_congr rfl fun _ _ => ?_) (sum_mul ..).symm)
  --> p : ι × κ;  x✝³ : κ;  x✝² : x✝³ ∈ univ;  x✝¹ : ι;  x✝ : x✝¹ ∈ univ
  --> ⊢ G p.1 x✝¹ * H p.2 x✝³ * K (s x✝¹) (t x✝³) * V x✝¹ x✝³ = (fun j => G p.1 j) x✝¹ * (fun j => had K s t V j x✝³) x✝¹ * (fun j => Hᵀ j p.2) x✝³
  simp only [had, of_apply, transpose_apply]; /-> ⊢ … = G p.1 x✝¹ * (K (s x✝¹) (t x✝³) * V x✝¹ x✝³) * H p.2 x✝³ -/ ring

theorem Gram.nonneg (h : Gram m0 m1 m2 r) : 0 ≤ r := by linarith [h.ge, h.le]

theorem Gram.div (h : Gram m0 m1 m2 r) (h0 : 0 < n) (hN : n ≤ N) (hr : r ≤ r') : Gram (m0 / N) (m1 / N) (m2 / N) (r' / n) := by
  have p := h0.trans_le hN
  --> p : 0 < N
  exact ⟨div_nonneg h.pos p.le, by linear_combination h.cs / N ^ 2, by linear_combination h.ge / N,
    by linear_combination h.le / N + div_le_div₀ (h.nonneg.trans hr) hr h0 hN⟩

theorem Mom.div (h : Mom w k m0 m1 r) (h0 : 0 < n) (hN : n ≤ N) (hr : r ≤ r') : Mom w k (m0 / N) (m1 / N) (r' / n) := by
  obtain ⟨v, rfl, rfl, h⟩ := h
  --> v : ι → ℝ;  h : Gram (v ⬝ᵥ v) (v ⬝ᵥ chan w k *ᵥ v) (chan w k *ᵥ v ⬝ᵥ chan w k *ᵥ v) r
  --> ⊢ Mom w k (v ⬝ᵥ v / N) (v ⬝ᵥ chan w k *ᵥ v / N) (r' / n)
  have d (v x : ι → ℝ) : (√N)⁻¹ • v ⬝ᵥ (√N)⁻¹ • x = v ⬝ᵥ x / N := by
    rw [smul_dotProduct, dotProduct_smul, smul_smul, ← mul_inv, Real.mul_self_sqrt (h0.le.trans hN), div_eq_inv_mul]; /-> ⊢ N⁻¹ • (v ⬝ᵥ x) = N⁻¹ * v ⬝ᵥ x -/ rfl
  exact ⟨_, d v v, by simpa only [mulVec_smul, d, true_and] using h.div h0 hN hr⟩

section
variable [Fintype A] [DecidableEq A] (M : Bip A B) (U : Corner P) (V : Corner Q) (F : Matrix U.Ω V.Ω ℝ)

/-! `F` is f^t_Aᵀ f^t_B. These are for class `A`; for `B` use `M.swap V U Fᵀ`. -/

def Gt := had M.Kt U.s V.s F
def y12z : ℝ := kn M.KA U.s U.s (U.Cᵀ * P.F * U.C)
def y12t : ℝ := kn M.Kt P.s Q.s (U.C * F * V.Cᵀ)
def Yt := Gt M U V F * V.Cᵀ * Q.G M.KB
def Xz := Yt M U V F * V.C * (Gt M U V F)ᵀ
def y22 : ℝ := trace (U.Cᵀ * P.G M.KA * U.C * Xz M U V F)
def lin : ℝ := 2 * y22 M U V F - y12z M U - y12z M.swap V - 2 * y12t M U V F + y11 U.C + y11 V.C
def res1z : ℝ := kn dlt P.s P.s (P.G M.KA * (U.C * U.Cᵀ) * P.F - U.C * U.Cᵀ)
def res1t : ℝ := kn dlt U.s U.s (Gt M U V F * (V.Cᵀ * V.C) * Fᵀ - U.Cᵀ * U.C)
def res2 : ℝ := kn M.KA U.s U.s (Xz M U V F - U.Cᵀ * P.F * U.C)
def res3 : ℝ := ∑ x, M.w3 Q x * (gram M.KA U.s (Yt M U V F) x - gram dlt U.s (F * V.Cᵀ) x) ^ 2

structure ResLe (up : Prop) (r : ℕ → ℝ) : Prop where
  z : res1z M U ≤ r 0
  t : res1t M U V F ≤ r 1
  two : up → res2 M U V F ≤ r 2
  three : up → res3 M U V F ≤ r 3

structure Half (P : Bdry A) (Q : Bdry B) (up : Prop) (α p t y : ℝ) (r : ℕ → ℝ) : Prop where
  one : Mom P.w1 (P.k1 M.KA) α p (r 0)
  three : ∃ m0, Gram α t m0 (r 1) ∧ (up → ∃ m1, Gram p y m1 (r 2) ∧ Mom (M.w3 Q) (M.k3 Q) m0 m1 (r 3))

theorem sum_gram (g : A × κ × κ → ℝ) (Y : Matrix ι κ ℝ) :
    ∑ x, g x * gram dlt s Y x = ∑ c, ∑ a, ∑ b, g (s c, a, b) * (Y c a * Y c b) := by
  simp only [gram, mul_sum]
  --> ⊢ ∑ x, ∑ i, g x * (dlt x.1 (s i) * (Y i x.2.1 * Y i x.2.2)) = ∑ c, ∑ a, ∑ b, g (s c, a, b) * (Y c a * Y c b)
  rw [sum_comm]
  --> ⊢ ∑ y, ∑ x, g x * (dlt x.1 (s y) * (Y y x.2.1 * Y y x.2.2)) = ∑ c, ∑ a, ∑ b, g (s c, a, b) * (Y c a * Y c b)
  simp [Fintype.sum_prod_type, dlt]

theorem mom_three (h : M.Ok) (s : ι → A) (Y : Matrix ι Q.Ω ℝ) :
    Mom (M.w3 Q) (M.k3 Q) (kn dlt s s (had M.Kt s Q.s Y * Yᵀ)) (kn M.KA s s (had M.Kt s Q.s Y * Q.G M.KB * (had M.Kt s Q.s Y)ᵀ))
      (∑ x, M.w3 Q x * (gram M.KA s (had M.Kt s Q.s Y * Q.G M.KB) x - gram dlt s Y x) ^ 2) := by
  have G : (Q.G M.KB)ᵀ = _ := (Two.G_psd Q h.KB).1
  --> G : (Q.G M.KB)ᵀ = Q.G M.KB
  have e (K Z) : ∑ x, M.w3 Q x * gram dlt s Y x * gram K s Z x = kn K s s (had M.Kt s Q.s Y * Zᵀ) := by
    simp only [mul_right_comm _ _ (gram K s Z _), sum_gram]
    --> ⊢ ∑ c, ∑ a, ∑ b, M.w3 Q (s c, a, b) * gram K s Z (s c, a, b) * (Y c a * Y c b) = kn K s s (had M.Kt s Q.s Y * Zᵀ)
    simp only [kn, gram, mul_apply, sq, mul_sum, sum_mul, sum_comm (γ := Q.Ω) (α := ι), Bip.w3, had, of_apply, transpose_apply]
    --> ⊢ ∑ x, ∑ y, ∑ x_1, ∑ x_2, M.Kt (s x) (Q.s x_1) * M.Kt (s x) (Q.s x_2) * (K (s x) (s y) * (Z y x_1 * Z y x_2)) * (Y x x_1 * Y x x_2) = ∑ x, ∑ x_1, ∑ x_2, ∑ i, K (s x) (s x_1) * (M.Kt (s x) (Q.s i) * Y x i * Z x_1 i * (M.Kt (s x) (Q.s x_2) * Y x x_2 * Z x_1 x_2))
    congr! 4; /-> x✝³ : ι;  a✝³ : x✝³ ∈ univ;  x✝² : ι;  a✝² : x✝² ∈ univ;  x✝¹ : Q.Ω;  a✝¹ : x✝¹ ∈ univ;  x✝ : Q.Ω;  a✝ : x✝ ∈ univ  ⊢ M.Kt (s x✝³) (Q.s x✝¹) * M.Kt (s x✝³) (Q.s x✝) * (K (s x✝³) (s x✝²) * (Z x✝² x✝¹ * Z x✝² x✝)) * (Y x✝³ x✝¹ * Y x✝³ x✝) = K (s x✝³) (s x✝²) * (M.Kt (s x✝³) (Q.s x✝) * Y x✝³ x✝ * Z x✝² x✝ * (M.Kt (s x✝³) (Q.s x✝¹) * Y x✝³ x✝¹ * Z x✝² x✝¹)) -/ ring
  convert mom_of (w := M.w3 Q) (fun _ => mul_nonneg (h.Kt ..) (h.Kt ..)) _ _ fun x => ?_ using 1
  --> ⊢ kn dlt s s (had M.Kt s Q.s Y * Yᵀ) = ∑ i, M.w3 Q i * gram dlt s Y i ^ 2
  · simp only [sq, ← mul_assoc, e]
  --> ⊢ kn M.KA s s … = ∑ i, M.w3 Q i * gram dlt s Y i * gram M.KA s (had M.Kt s Q.s Y * Q.G M.KB) i
  · rw [e, transpose_mul, G, Matrix.mul_assoc]
  --> x : A × Q.Ω × Q.Ω
  --> ⊢ ∑ j, M.k3 Q x j * M.w3 Q j * gram dlt s Y j = gram M.KA s (had M.Kt s Q.s Y * Q.G M.KB) x
  · rw [sum_gram, ← G]
    --> ⊢ ∑ c, ∑ a, ∑ b, M.k3 Q x (s c, a, b) * M.w3 Q (s c, a, b) * (Y c a * Y c b) = gram M.KA s (had M.Kt s Q.s Y * (Q.G M.KB)ᵀ) x
    simp only [gram, mul_apply, sum_mul_sum]
    --> ⊢ … = ∑ x_1, M.KA x.1 (s x_1) * ∑ i, ∑ j, had M.Kt s Q.s Y x_1 i * (Q.G M.KB)ᵀ i x.2.1 * (had M.Kt s Q.s Y x_1 j * (Q.G M.KB)ᵀ j x.2.2)
    simp only [mul_sum, had, of_apply, transpose_apply, Bip.k3, Bip.w3, Bdry.k2]
    --> ⊢ ∑ c, ∑ a, ∑ b, M.KA x.1 (s c) * (Q.G M.KB x.2.1 a * Q.G M.KB x.2.2 b) * (M.Kt (s c) (Q.s a) * M.Kt (s c) (Q.s b)) * (Y c a * Y c b) = ∑ x_1, ∑ x_2, ∑ i, M.KA x.1 (s x_1) * (M.Kt (s x_1) (Q.s x_2) * Y x_1 x_2 * Q.G M.KB x.2.1 x_2 * (M.Kt (s x_1) (Q.s i) * Y x_1 i * Q.G M.KB x.2.2 i))
    congr! 3; /-> x✝² : ι;  a✝² : x✝² ∈ univ;  x✝¹ : Q.Ω;  a✝¹ : x✝¹ ∈ univ;  x✝ : Q.Ω;  a✝ : x✝ ∈ univ  ⊢ M.KA x.1 (s x✝²) * (Q.G M.KB x.2.1 x✝¹ * Q.G M.KB x.2.2 x✝) * (M.Kt (s x✝²) (Q.s x✝¹) * M.Kt (s x✝²) (Q.s x✝)) * (Y x✝² x✝¹ * Y x✝² x✝) = M.KA x.1 (s x✝²) * (M.Kt (s x✝²) (Q.s x✝¹) * Y x✝² x✝¹ * Q.G M.KB x.2.1 x✝¹ * (M.Kt (s x✝²) (Q.s x✝) * Y x✝² x✝ * Q.G M.KB x.2.2 x✝)) -/ ring

variable {M U V F} in
theorem ResLe.half {up r} (R : ResLe M U V F up r) (h : M.Ok) (h0 : 0 < n) (hN : n ≤ N) :
    Half M P Q up (y11 U.C / N) (y12z M U / N) (y12t M U V F / N) (y22 M U V F / N) (r · / n) := by
  have L := U.loc.transpose
  --> L : Loc U.s P.s U.Cᵀ
  refine ⟨.div ?_ h0 hN R.z, kn dlt U.s U.s (Gt M U V F * (V.Cᵀ * V.C) * Fᵀ) / N, .div ?_ h0 hN R.t,
    fun u => ⟨kn M.KA U.s U.s (Xz M U V F) / N, .div ?_ h0 hN (R.two u), .div ?_ h0 hN (R.three u)⟩⟩
  --> ⊢ Mom P.w1 (P.k1 M.KA) (y11 U.C) (y12z M U) (res1z M U)
  · have := mom_kn dlt_nonneg P.s P.s (had M.KA P.s P.s P.F) P.F (U.Cᵀᵀ * U.Cᵀ)
    --> this : Mom (fun p => dlt (P.s p.1) (P.s p.2)) (fun p r => had M.KA P.s P.s P.F p.1 r.1 * P.F p.2 r.2) (kn dlt P.s P.s (U.Cᵀᵀ * U.Cᵀ)) (had dlt P.s P.s (U.Cᵀᵀ * U.Cᵀ) * (had M.KA P.s P.s P.F * had dlt P.s P.s (U.Cᵀᵀ * U.Cᵀ) * P.Fᵀ)ᵀ).trace (kn dlt P.s P.s (had M.KA P.s P.s P.F * had dlt P.s P.s (U.Cᵀᵀ * U.Cᵀ) * P.Fᵀ - U.Cᵀᵀ * U.Cᵀ))
    rwa [L.y11, y11_transpose, L.sq, L.y12 L, show P.Fᵀ = _ from (Two.F_psd P).1] at this
  --> ⊢ Gram (y11 U.C) (y12t M U V F) (kn dlt U.s U.s (Gt M U V F * (V.Cᵀ * V.C) * Fᵀ)) (res1t M U V F)
  · have := gram_kn dlt_nonneg U.s U.s (U.Cᵀ * U.C) (Gt M U V F * (V.Cᵀ * V.C) * Fᵀ)
    --> this : Gram (kn dlt U.s U.s (U.Cᵀ * U.C)) (had dlt U.s U.s (U.Cᵀ * U.C) * (Gt M U V F * (V.Cᵀ * V.C) * Fᵀ)ᵀ).trace (kn dlt U.s U.s (Gt M U V F * (V.Cᵀ * V.C) * Fᵀ)) (kn dlt U.s U.s (Gt M U V F * (V.Cᵀ * V.C) * Fᵀ - U.Cᵀ * U.C))
    rwa [U.loc.y11, U.loc.sq, Gt, U.loc.y12 V.loc] at this
  --> u : up  ⊢ Gram (y12z M U) (y22 M U V F) (kn M.KA U.s U.s (Xz M U V F)) (res2 M U V F)
  · convert gram_kn h.KA.nonneg U.s U.s (U.Cᵀ * P.F * U.Cᵀᵀ) (Xz M U V F)
    --> ⊢ y12z M U = kn M.KA U.s U.s (U.Cᵀ * P.F * U.Cᵀᵀ)
    all_goals try simp only [y12z, res2, transpose_transpose]
    --> ⊢ y22 M U V F = (had M.KA U.s U.s (U.Cᵀ * P.F * U.C) * (Xz M U V F)ᵀ).trace
    refine congrArg trace (congrArg₂ (· * ·) (L.had L _).symm ?_)
    --> ⊢ Xz M U V F = (Xz M U V F)ᵀ
    simp only [Xz, Yt, transpose_mul, transpose_transpose, Matrix.mul_assoc, show (Q.G M.KB)ᵀ = _ from (Two.G_psd Q h.KB).1]
  --> u : up
  --> ⊢ Mom (M.w3 Q) (M.k3 Q) (kn dlt U.s U.s (Gt M U V F * (V.Cᵀ * V.C) * Fᵀ)) (kn M.KA U.s U.s (Xz M U V F)) (res3 M U V F)
  · classical
    have e := Loc.had (K := M.Kt) (s := U.s) (s' := U.s) (C := 1) (fun a c => (eq_or_ne a c).imp (congrArg _) one_apply_ne) V.loc F
    --> e : had M.Kt U.s Q.s (1 * F * V.Cᵀ) = 1 * had M.Kt U.s V.s F * V.Cᵀ
    simp only [Matrix.one_mul] at e
    --> e : had M.Kt U.s Q.s (F * V.Cᵀ) = had M.Kt U.s V.s F * V.Cᵀ
    simpa only [e, res3, Xz, Yt, Gt, transpose_mul, transpose_transpose, Matrix.mul_assoc] using mom_three M h U.s (F * V.Cᵀ)

omit [Fintype A] [DecidableEq A]

theorem Gt_swap : Gt M.swap V U Fᵀ = (Gt M U V F)ᵀ := rfl

theorem y12t_swap : y12t M.swap V U Fᵀ = y12t M U V F := by
  rw [y12t, ← kn_transpose, transpose_mul, transpose_mul, ← Matrix.mul_assoc]; /-> ⊢ kn (fun y x => M.swap.Kt x y) P.s Q.s (U.Cᵀᵀ * Fᵀᵀ * V.Cᵀ) = y12t M U V F -/ rfl

theorem y22_swap : y22 M.swap V U Fᵀ = y22 M U V F := by
  have := trace_mul_comm (V.Cᵀ * Q.G M.KB * V.C * (Gt M U V F)ᵀ) (U.Cᵀ * P.G M.KA * U.C * Gt M U V F)
  --> this : (V.Cᵀ * Q.G M.KB * V.C * (Gt M U V F)ᵀ * (U.Cᵀ * P.G M.KA * U.C * Gt M U V F)).trace = (U.Cᵀ * P.G M.KA * U.C * Gt M U V F * (V.Cᵀ * Q.G M.KB * V.C * (Gt M U V F)ᵀ)).trace
  simp only [y22, Xz, Yt, Gt_swap, Matrix.mul_assoc] at this ⊢
  --> this : (V.Cᵀ * (Q.G M.KB * (V.C * ((Gt M U V F)ᵀ * (U.Cᵀ * (P.G M.KA * (U.C * Gt M U V F))))))).trace = (U.Cᵀ * (P.G M.KA * (U.C * (Gt M U V F * (V.Cᵀ * (Q.G M.KB * (V.C * (Gt M U V F)ᵀ))))))).trace
  --> ⊢ (V.Cᵀ * (Q.G M.swap.KA * (V.C * ((Gt M U V F)ᵀ * (U.Cᵀ * (P.G M.swap.KB * (U.C * (Gt M U V F)ᵀᵀ))))))).trace = (U.Cᵀ * (P.G M.KA * (U.C * (Gt M U V F * (V.Cᵀ * (Q.G M.KB * (V.C * (Gt M U V F)ᵀ))))))).trace
  exact this

theorem mom_AB (h : M.Ok) : ∃ r, Mom (M.w2 P Q) (M.k2 P Q) (y12t M U V F) (y22 M U V F) r := by
  have := mom_kn h.Kt P.s Q.s (P.G M.KA) (Q.G M.KB) (U.C * F * V.Cᵀ)
  --> this : Mom (fun p => M.Kt (P.s p.1) (Q.s p.2)) (fun p r => P.G M.KA p.1 r.1 * Q.G M.KB p.2 r.2) (kn M.Kt P.s Q.s (U.C * F * V.Cᵀ)) (had M.Kt P.s Q.s (U.C * F * V.Cᵀ) * (P.G M.KA * had M.Kt P.s Q.s (U.C * F * V.Cᵀ) * (Q.G M.KB)ᵀ)ᵀ).trace (kn M.Kt P.s Q.s (P.G M.KA * had M.Kt P.s Q.s (U.C * F * V.Cᵀ) * (Q.G M.KB)ᵀ - U.C * F * V.Cᵀ))
  rw [← trace_transpose, U.loc.had V.loc, show (Q.G M.KB)ᵀ = _ from (Two.G_psd Q h.KB).1] at this
  --> this : Mom (fun p => M.Kt (P.s p.1) (Q.s p.2)) … (kn M.Kt P.s Q.s (U.C * F * V.Cᵀ)) (U.C * had M.Kt U.s V.s F * V.Cᵀ * (P.G M.KA * (U.C * had M.Kt U.s V.s F * V.Cᵀ) * Q.G M.KB)ᵀ)ᵀ.trace (kn M.Kt P.s Q.s (P.G M.KA * (U.C * had M.Kt U.s V.s F * V.Cᵀ) * Q.G M.KB - U.C * F * V.Cᵀ))
  simp only [y12t, y22, Xz, Yt, transpose_mul, transpose_transpose, Matrix.mul_assoc, trace_mul_comm U.Cᵀ] at this ⊢
  --> this : Mom (fun p => M.Kt (P.s p.1) (Q.s p.2)) … (kn M.Kt P.s Q.s (U.C * (F * V.Cᵀ))) (P.G M.KA * (U.C * (had M.Kt U.s V.s F * (V.Cᵀ * (Q.G M.KB * (V.C * ((had M.Kt U.s V.s F)ᵀ * U.Cᵀ))))))).trace (kn M.Kt P.s Q.s (P.G M.KA * (U.C * (had M.Kt U.s V.s F * (V.Cᵀ * Q.G M.KB))) - U.C * (F * V.Cᵀ)))
  --> ⊢ ∃ r, Mom (M.w2 P Q) (M.k2 P Q) (kn M.Kt P.s Q.s (U.C * (F * V.Cᵀ))) (P.G M.KA * (U.C * (Gt M U V F * (V.Cᵀ * (Q.G M.KB * (V.C * ((Gt M U V F)ᵀ * U.Cᵀ))))))).trace r
  exact ⟨_, this⟩

end
end
end Potts.Circ2
end

section -- Cert.Flat
/-! Block matrices, and Schatten norm inequalities (owner: helper4). -/
namespace Potts.Cert
noncomputable section
open Matrix Finset Circ2
open Res hiding kn

variable {I S T U ι κ ν : Type}

abbrev Mat (I : Type) := Matrix I I ℝ

def flat (M : S → T → Mat I) : Matrix (S × I) (T × I) ℝ := .of fun a b => M a.1 b.1 a.2 b.2
def wide (v : S → Mat I) : Matrix I (S × I) ℝ := .of fun i a => v a.1 i a.2
def dg [DecidableEq S] (v : S → Mat I) := flat fun σ τ => if σ = τ then v σ else 0

section
variable (M M' : S → T → Mat I) (N : T → U → Mat I) (u u' : S → Mat I) (v : T → Mat I) (K : S → T → ℝ)

@[simp] theorem flat_t : (flat M)ᵀ = flat fun τ σ => (M σ τ)ᵀ := rfl
@[simp] theorem flat_sub : flat M - flat M' = flat fun σ τ => M σ τ - M' σ τ := rfl
@[simp] theorem flat_add : flat M + flat M' = flat fun σ τ => M σ τ + M' σ τ := rfl
@[simp] theorem flat_smul (a : ℝ) : a • flat M = flat fun σ τ => a • M σ τ := rfl
@[simp] theorem had_flat : had K Prod.fst Prod.fst (flat M) = flat fun σ τ => K σ τ • M σ τ := rfl
@[simp] theorem dg_t [DecidableEq S] : (dg u)ᵀ = dg fun σ => (u σ)ᵀ := by
  rw [dg, flat_t]; /-> ⊢ (flat fun τ σ => (if σ = τ then u σ else 0)ᵀ) = dg fun σ => (u σ)ᵀ -/ exact congrArg flat (funext₂ fun σ τ => by by_cases e : σ = τ <;> simp [e, eq_comm (a := τ)])
theorem loc_dg [DecidableEq S] : Loc Prod.fst Prod.fst (dg u) := fun a b => (em _).imp_right fun e => by simp [dg, flat, e]

variable [Fintype I]

@[simp] theorem wide_t_mul : (wide u)ᵀ * wide v = flat fun σ τ => (u σ)ᵀ * v τ := rfl
@[simp] theorem mul_wide (c : Mat I) : c * wide u = wide fun σ => c * u σ := rfl
@[simp] theorem flat_mul [Fintype T] : flat M * flat N = flat fun σ ρ => ∑ τ, M σ τ * N τ ρ := by
  ext; /-> i✝ : S × I;  j✝ : U × I  ⊢ (flat M * flat N) i✝ j✝ = flat (fun σ ρ => ∑ τ, M σ τ * N τ ρ) i✝ j✝ -/ exact (Fintype.sum_prod_type _).trans (Matrix.sum_apply _ _ _ fun τ => M _ τ * N τ _).symm
@[simp] theorem flat_dg [Fintype T] [DecidableEq T] : flat M * dg v = flat fun σ τ => M σ τ * v τ := by simp [dg]

variable [Fintype S]

@[simp] theorem wide_flat : wide u * flat M = wide fun τ => ∑ σ, u σ * M σ τ := by
  ext; /-> i✝ : I;  j✝ : T × I  ⊢ (wide u * flat M) i✝ j✝ = wide (fun τ => ∑ σ, u σ * M σ τ) i✝ j✝ -/ exact (Fintype.sum_prod_type _).trans (Matrix.sum_apply _ _ _ fun σ => u σ * M σ _).symm
@[simp] theorem wide_dg [DecidableEq S] : wide u * dg u' = wide fun σ => u σ * u' σ := by simp [dg]
@[simp] theorem wide_mul_t : wide u * (wide u')ᵀ = ∑ σ, u σ * (u' σ)ᵀ := by
  ext; rw [Matrix.sum_apply]; /-> i✝ j✝ : I  ⊢ (wide u * (wide u')ᵀ) i✝ j✝ = ∑ c, (u c * (u' c)ᵀ) i✝ j✝ -/ exact Fintype.sum_prod_type _
@[simp] theorem dg_flat [DecidableEq S] : dg u * flat M = flat fun σ τ => u σ * M σ τ := by simp [dg]
@[simp] theorem dg_dg [DecidableEq S] : dg u * dg u' = dg fun σ => u σ * u' σ := by rw [dg.eq_1 u', dg_flat]; /-> ⊢ (flat fun σ τ => u σ * if σ = τ then u' σ else 0) = dg fun σ => u σ * u' σ -/ simp [dg]
@[simp] theorem wide_diag [DecidableEq S] [DecidableEq I] (k : S → ℝ) : wide u * diagonal (k ∘ Prod.fst (β := I)) = wide fun σ => k σ • u σ := by
  ext; rw [mul_diagonal]; /-> i✝ : I;  j✝ : S × I  ⊢ wide u i✝ j✝ * (k ∘ Prod.fst) j✝ = wide (fun σ => k σ • u σ) i✝ j✝ -/ exact mul_comm ..
@[simp] theorem fro_wide : fro (wide u) = ∑ σ, fro (u σ) := by simp only [fro, Fintype.sum_prod_type]; /-> ⊢ ∑ x, ∑ x_1, ∑ y, wide u x (x_1, y) ^ 2 = ∑ σ, ∑ i, ∑ j, u σ i j ^ 2 -/ exact sum_comm
@[simp] theorem trace_flat (M : S → S → Mat I) : trace (flat M) = ∑ σ, trace (M σ σ) := Fintype.sum_prod_type _

variable [Fintype T]

def kf : ℝ := ∑ σ, ∑ τ, K σ τ * fro (M σ τ)

@[simp] theorem kn_flat : kn K Prod.fst Prod.fst (flat M) = kf M K := by
  simp only [kn, kf, fro, Fintype.sum_prod_type, Finset.mul_sum]; /-> ⊢ ∑ x, ∑ x_1, ∑ x_2, ∑ x_3, K x x_2 * flat M (x, x_1) (x_2, x_3) ^ 2 = ∑ x, ∑ τ, ∑ x_1, ∑ i, K x τ * M x τ x_1 i ^ 2 -/ exact sum_congr rfl fun _ _ => sum_comm
@[simp] theorem fro_flat : fro (flat M) = ∑ σ, ∑ τ, fro (M σ τ) := by simpa [kn, kf, fro] using kn_flat M 1

theorem kf_add (hK : ∀ σ τ, 0 ≤ K σ τ) : Tri (kf M K) (kf M' K) (kf (fun σ τ => M σ τ + M' σ τ) K) :=
  .sum fun _ => .sum fun _ => .mul (hK ..) (fro_add ..)

end

variable [Fintype S] [Fintype ι] [Fintype κ] [Fintype ν]

def four (M : Matrix ι κ ℝ) : ℝ := fro (M * Mᵀ)

theorem four_t (M : Matrix ι κ ℝ) : four Mᵀ = four M := by simpa [y11, four, fro_eq] using y11_transpose Mᵀ

theorem fro_smul (a : ℝ) (M : Matrix ι κ ℝ) : fro (a • M) = a ^ 2 * fro M := by simp [fro, Finset.mul_sum, mul_pow]

theorem fro_blocks [Fintype T] (A : Matrix ι κ ℝ) (B C) (D : Matrix S T ℝ) : fro (fromBlocks A B C D) = fro A + fro B + (fro C + fro D) := by
  simp [fro, sum_add_distrib]; /-> ⊢ ∑ a₁, ∑ a₁_1, A a₁ a₁_1 ^ 2 + ∑ a₂, ∑ a₁, C a₂ a₁ ^ 2 + (∑ a₁, ∑ a₂, B a₁ a₂ ^ 2 + ∑ a₂, ∑ a₂_1, D a₂ a₂_1 ^ 2) = ∑ a₁, ∑ a₁_1, A a₁ a₁_1 ^ 2 + ∑ a₁, ∑ a₂, B a₁ a₂ ^ 2 + (∑ a₂, ∑ a₁, C a₂ a₁ ^ 2 + ∑ a₂, ∑ a₂_1, D a₂ a₂_1 ^ 2) -/ ring

theorem sum_fro_nonneg (M : S → Matrix ι κ ℝ) : 0 ≤ ∑ σ, fro (M σ) := sum_nonneg fun _ _ => fro_nonneg _

theorem abs_tr (P : Matrix ι κ ℝ) (Q : Matrix κ ι ℝ) : |trace (P * Q)| ≤ √(fro P) * √(fro Q) := abs_le'.2 ⟨tr_le .., by simpa [fro] using tr_le (-P) Q⟩

theorem abs_tr_le (P Q : S → Mat ι) {a b} (hP : ∑ σ, fro (P σ) ≤ a) (hQ : ∑ σ, fro (Q σ) ≤ b) : |∑ σ, trace (P σ * Q σ)| ≤ √a * √b :=
  abs_le'.2 ⟨sum_tr_le _ _ hP hQ, by simpa using sum_tr_le (-P) Q (X := a) (by simpa [fro] using hP) hQ⟩

theorem holder_sq (P Q : S → Mat ι) : |∑ σ, trace (P σ * Q σ * (P σ * Q σ))| ≤ √(∑ σ, four (P σ)) * √(∑ σ, four (Q σ)) := by
  refine (abs_tr_le _ _ le_rfl le_rfl).trans (.trans (le_of_eq ?_) (sum_tr_le _ _ (sum_congr rfl fun _ _ => four_t _).le le_rfl))
  --> ⊢ √(∑ σ, fro (P σ * Q σ)) * √(∑ σ, fro (P σ * Q σ)) = ∑ σ, ((P σ)ᵀ * (P σ)ᵀᵀ * (Q σ * (Q σ)ᵀ)).trace
  rw [Real.mul_self_sqrt (sum_fro_nonneg _)]
  --> ⊢ ∑ σ, fro (P σ * Q σ) = ∑ σ, ((P σ)ᵀ * (P σ)ᵀᵀ * (Q σ * (Q σ)ᵀ)).trace
  simp [fro_eq, mul_assoc, trace_mul_comm _ᵀ]

theorem four_le (Z : Matrix ι κ ℝ) {a : Mat ι} {b : Mat κ} (ha : aᵀ = a) (hb : bᵀ = b) :
    four (a * Z * b) ≤ √(fro (a * a * (a * a) * (Z * Zᵀ))) * √(fro (b * b * (b * b) * (Zᵀ * Z))) := by
  have h1 := sandwich a (Z * (b * b) * Zᵀ) (by simp [hb, Matrix.mul_assoc])
  --> h1 : fro (aᵀ * (Z * (b * b) * Zᵀ) * a) ≤ fro (a * aᵀ * (Z * (b * b) * Zᵀ))
  have h2 := sandwich Z (a * a * (a * a)) (by simp [ha, mul_assoc])
  --> h2 : fro (Zᵀ * (a * a * (a * a)) * Z) ≤ fro (Z * Zᵀ * (a * a * (a * a)))
  have h3 := sandwich (b * b) (Zᵀ * Z) (by simp)
  --> h3 : fro ((b * b)ᵀ * (Zᵀ * Z) * (b * b)) ≤ fro (b * b * (b * b)ᵀ * (Zᵀ * Z))
  have h4 := tr_le (Zᵀ * (a * a * (a * a)) * Z) (b * b * (Zᵀ * Z) * (b * b))
  --> h4 : (Zᵀ * (a * a * (a * a)) * Z * (b * b * (Zᵀ * Z) * (b * b))).trace ≤ √(fro (Zᵀ * (a * a * (a * a)) * Z)) * √(fro (b * b * (Zᵀ * Z) * (b * b)))
  have h5 := trace_mul_comm (Zᵀ * (a * a)) (a * a * Z * (b * b * (Zᵀ * Z) * (b * b)))
  --> h5 : (Zᵀ * (a * a) * (a * a * Z * (b * b * (Zᵀ * Z) * (b * b)))).trace = (a * a * Z * (b * b * (Zᵀ * Z) * (b * b)) * (Zᵀ * (a * a))).trace
  rw [← fro_transpose (Z * Zᵀ * _)] at h2
  --> h2 : fro (Zᵀ * (a * a * (a * a)) * Z) ≤ fro (Z * Zᵀ * (a * a * (a * a)))ᵀ
  rw [fro_eq (a * aᵀ * _)] at h1
  --> h1 : fro (aᵀ * (Z * (b * b) * Zᵀ) * a) ≤ (a * aᵀ * (Z * (b * b) * Zᵀ) * (a * aᵀ * (Z * (b * b) * Zᵀ))ᵀ).trace
  simp only [four, transpose_mul, transpose_transpose, ha, hb, Matrix.mul_assoc] at h1 h2 h3 h4 h5 ⊢
  --> h1 : fro (a * (Z * (b * (b * (Zᵀ * a))))) ≤ (a * (a * (Z * (b * (b * (Zᵀ * (Z * (b * (b * (Zᵀ * (a * a))))))))))).trace
  --> h2 : fro (Zᵀ * (a * (a * (a * (a * Z))))) ≤ fro (a * (a * (a * (a * (Z * Zᵀ)))))
  --> h3 : fro (b * (b * (Zᵀ * (Z * (b * b))))) ≤ fro (b * (b * (b * (b * (Zᵀ * Z)))))
  --> h4 : (Zᵀ * (a * (a * (a * (a * (Z * (b * (b * (Zᵀ * (Z * (b * b))))))))))).trace ≤ √(fro (Zᵀ * (a * (a * (a * (a * Z)))))) * √(fro (b * (b * (Zᵀ * (Z * (b * b))))))
  --> h5 : (Zᵀ * (a * (a * (a * (a * (Z * (b * (b * (Zᵀ * (Z * (b * b))))))))))).trace = (a * (a * (Z * (b * (b * (Zᵀ * (Z * (b * (b * (Zᵀ * (a * a))))))))))).trace
  --> ⊢ fro (a * (Z * (b * (b * (Zᵀ * a))))) ≤ √(fro (a * (a * (a * (a * (Z * Zᵀ)))))) * √(fro (b * (b * (b * (b * (Zᵀ * Z))))))
  exact h1.trans (h5.symm.trans_le (h4.trans (by gcongr)))

structure Dom (l : S → ℝ) (K : S → ι → ℝ) (k : ι → ℝ) : Prop where
  l0 : ∀ σ, 0 ≤ l σ
  pos : ∀ i, 0 < k i
  le : ∀ i, ∑ σ, l σ * K σ i ^ 4 ≤ k i ^ 8

variable {l l' : S → ℝ} {K : S → T → ℝ} {K' : S → U → ℝ} {k : T → ℝ} {k' : U → ℝ}

theorem Dom.split [DecidableEq ι] (h : Dom l K k) (e : ι → T) : ∃ a : S → ι → ℝ, (∀ σ, dsq (K σ ∘ e) = diagonal (a σ) * diagonal (k ∘ e)) ∧
    ∀ Z : Mat ι, ∑ σ, l σ * fro (diagonal (a σ) * diagonal (a σ) * (diagonal (a σ) * diagonal (a σ)) * Z) ≤ fro Z := by
  refine ⟨fun σ i => √(K σ (e i)) / k (e i), by simp [dsq, (h.pos _).ne'], fun Z => ?_⟩
  --> Z : Mat ι
  --> ⊢ ∑ σ, l σ * fro (diagonal ((fun σ i => √(K σ (e i)) / k (e i)) σ) * diagonal ((fun σ i => √(K σ (e i)) / k (e i)) σ) * (diagonal ((fun σ i => √(K σ (e i)) / k (e i)) σ) * diagonal ((fun σ i => √(K σ (e i)) / k (e i)) σ)) * Z) ≤ fro Z
  simp only [diagonal_mul_diagonal, fro, diagonal_mul, div_mul_div_comm, ← sq √_, Real.sq_sqrt', Finset.mul_sum, sum_comm (γ := S)]
  --> ⊢ ∑ x, ∑ y, ∑ x_1, l x_1 * (max (K x_1 (e x)) 0 * max (K x_1 (e x)) 0 / (k (e x) * k (e x) * (k (e x) * k (e x))) * Z x y) ^ 2 ≤ ∑ i, ∑ j, Z i j ^ 2
  gcongr with i _ j
  --> i : ι;  a✝¹ : i ∈ univ;  j : ι;  a✝ : j ∈ univ
  --> ⊢ ∑ x, l x * (max (K x (e i)) 0 * max (K x (e i)) 0 / (k (e i) * k (e i) * (k (e i) * k (e i))) * Z i j) ^ 2 ≤ Z i j ^ 2
  have := h.pos (e i)
  --> this : 0 < k (e i)
  refine le_trans ?_ (mul_le_of_le_one_left (sq_nonneg _) (div_le_one_of_le₀ (h.le (e i)) (by positivity)))
  --> ⊢ … ≤ (∑ σ, l σ * K σ (e i) ^ 4) / k (e i) ^ 8 * Z i j ^ 2
  rw [sum_div, Finset.sum_mul]
  --> ⊢ … ≤ ∑ i_1, l i_1 * K i_1 (e i) ^ 4 / k (e i) ^ 8 * Z i j ^ 2
  refine sum_le_sum fun σ _ => ?_
  --> σ : S;  x✝ : σ ∈ univ
  --> ⊢ l σ * (max (K σ (e i)) 0 * max (K σ (e i)) 0 / … * Z i j) ^ 2 ≤ l σ * K σ (e i) ^ 4 / k (e i) ^ 8 * Z i j ^ 2
  have := h.l0 σ
  --> this : 0 ≤ l σ
  rcases max_choice (K σ (e i)) 0 with e | e <;> rw [e]
  --> this✝ : 0 < k (e✝ i);  e : max (K σ (e✝ i)) 0 = K σ (e✝ i)
  --> ⊢ l σ * (K σ (e✝ i) * K σ (e✝ i) / (k (e✝ i) * k (e✝ i) * (k (e✝ i) * k (e✝ i))) * Z i j) ^ 2 ≤ l σ * K σ (e✝ i) ^ 4 / k (e✝ i) ^ 8 * Z i j ^ 2
  · apply le_of_eq; /-> ⊢ l σ * (K σ (e✝ i) * K σ (e✝ i) / (k (e✝ i) * k (e✝ i) * (k (e✝ i) * k (e✝ i))) * Z i j) ^ 2 = l σ * K σ (e✝ i) ^ 4 / k (e✝ i) ^ 8 * Z i j ^ 2 -/ ring
  --> this✝ : 0 < k (e✝ i);  e : max (K σ (e✝ i)) 0 = 0
  --> ⊢ l σ * (0 * 0 / (k (e✝ i) * k (e✝ i) * (k (e✝ i) * k (e✝ i))) * Z i j) ^ 2 ≤ l σ * K σ (e✝ i) ^ 4 / k (e✝ i) ^ 8 * Z i j ^ 2
  · simp; /-> ⊢ 0 ≤ l σ * K σ (e✝ i) ^ 4 / k (e✝ i) ^ 8 * Z i j ^ 2 -/ positivity

theorem Dom.four [DecidableEq ι] [DecidableEq κ] (h : Dom l K k) (h' : Dom l' K' k') (hl : ∀ σ, 1 ≤ l σ * l' σ) (e : ι → T) (e' : κ → U) (Z : Matrix ι κ ℝ) :
    ∑ σ, four (dsq (K σ ∘ e) * Z * dsq (K' σ ∘ e')) ≤ four (diagonal (k ∘ e) * Z * diagonal (k' ∘ e')) := by
  obtain ⟨a, ea, ha⟩ := h.split e
  --> a : S → ι → ℝ;  ea : ∀ (σ : S), dsq (K σ ∘ e) = diagonal (a σ) * diagonal (k ∘ e)
  --> ha : ∀ (Z : Mat ι), ∑ σ, l σ * fro (diagonal (a σ) * diagonal (a σ) * (diagonal (a σ) * diagonal (a σ)) * Z) ≤ fro Z
  obtain ⟨b, eb, hb⟩ := h'.split e'
  --> b : S → κ → ℝ;  eb : ∀ (σ : S), dsq (K' σ ∘ e') = diagonal (b σ) * diagonal (k' ∘ e')
  --> hb : ∀ (Z : Mat κ), ∑ σ, l' σ * fro (diagonal (b σ) * diagonal (b σ) * (diagonal (b σ) * diagonal (b σ)) * Z) ≤ fro Z
  simp only [ea, eb, (commute_diagonal (b _) _).eq, ← Matrix.mul_assoc _ _ (diagonal (b _)), Matrix.mul_assoc (diagonal (a _)) _ Z,
    Matrix.mul_assoc (diagonal (a _)) _ (diagonal (k' ∘ e'))]
  --> ⊢ ∑ x, Cert.four (diagonal (a x) * … * diagonal (b x)) ≤ Cert.four (diagonal (k ∘ e) * Z * diagonal (k' ∘ e'))
  generalize diagonal (k ∘ e) * Z * diagonal (k' ∘ e') = Z
  --> ⊢ ∑ x, Cert.four (diagonal (a x) * Z * diagonal (b x)) ≤ Cert.four Z
  rw [← Real.mul_self_sqrt (x := Cert.four Z) (fro_nonneg _)]
  --> ⊢ ∑ x, Cert.four (diagonal (a x) * Z * diagonal (b x)) ≤ √(Cert.four Z) * √(Cert.four Z)
  nth_rw 2 [← four_t Z]
  --> ⊢ ∑ x, Cert.four (diagonal (a x) * Z * diagonal (b x)) ≤ √(Cert.four Z) * √(Cert.four Zᵀ)
  grw [Cert.four, Cert.four, ← ha, ← hb, ← Real.sum_sqrt_mul_sqrt_le _ (fun σ => mul_nonneg (h.l0 σ) (fro_nonneg _)) fun σ => mul_nonneg (h'.l0 σ) (fro_nonneg _)]
  --> ⊢ … ≤ ∑ i, √(l i * fro (diagonal (a i) * diagonal (a i) * (diagonal (a i) * diagonal (a i)) * (Z * Zᵀ))) * √(l' i * fro (diagonal (b i) * diagonal (b i) * (diagonal (b i) * diagonal (b i)) * (Zᵀ * Zᵀᵀ)))
  refine sum_le_sum fun σ _ => (four_le Z (diagonal_transpose _) (diagonal_transpose _)).trans ?_
  --> σ : S;  x✝ : σ ∈ univ
  --> ⊢ √(fro (diagonal (a σ) * diagonal (a σ) * (diagonal (a σ) * diagonal (a σ)) * (Z * Zᵀ))) * √(fro (diagonal (b σ) * diagonal (b σ) * (diagonal (b σ) * diagonal (b σ)) * (Zᵀ * Z))) ≤ √(l σ * fro (diagonal (a σ) * diagonal (a σ) * (diagonal (a σ) * diagonal (a σ)) * (Z * Zᵀ))) * √(l' σ * fro (diagonal (b σ) * diagonal (b σ) * (diagonal (b σ) * diagonal (b σ)) * (Zᵀ * Zᵀᵀ)))
  rw [Real.sqrt_mul (h.l0 σ), Real.sqrt_mul (h'.l0 σ), mul_mul_mul_comm √_, ← Real.sqrt_mul (h.l0 σ)]
  --> ⊢ … ≤ √(l σ * l' σ) * (√(fro …) * √(fro …))
  exact le_mul_of_one_le_left (by positivity) (Real.one_le_sqrt.2 (hl σ))

theorem three_le (Z : S → Matrix ν κ ℝ) (a : S → Matrix ι κ ℝ) (b : S → Matrix ι ν ℝ) (m f : S → Mat ι) {p q z u : ℝ}
    (hp : ∑ σ, fro ((a σ)ᵀ * (b σ * (b σ)ᵀ - m σ) * a σ) ≤ p) (hq : ∑ σ, fro ((b σ)ᵀ * (a σ * (a σ)ᵀ - f σ * (f σ)ᵀ) * b σ) ≤ q)
    (hz : ∑ σ, four (Z σ) ≤ z) (hu : ∑ σ, fro ((f σ)ᵀ * b σ * Z σ) ≤ u) :
    ∑ σ, fro ((Z σ + (b σ)ᵀ * a σ)ᵀ * (Z σ + (b σ)ᵀ * a σ) - (a σ)ᵀ * m σ * a σ) ≤ sadd (sadd p z) (sadd (u + √z * √q) (u + √z * √q)) := by
  have hC : ∑ σ, fro ((a σ)ᵀ * b σ * Z σ) ≤ u + √z * √q := by
    refine le_trans (le_of_eq ?_) (add_le_add hu (sum_tr_le _ _ hz hq))
    --> ⊢ ∑ σ, fro ((a σ)ᵀ * b σ * Z σ) = ∑ σ, fro ((f σ)ᵀ * b σ * Z σ) + ∑ σ, (Z σ * (Z σ)ᵀ * ((b σ)ᵀ * (a σ * (a σ)ᵀ - f σ * (f σ)ᵀ) * b σ)).trace
    rw [← sum_add_distrib]
    --> ⊢ ∑ σ, fro ((a σ)ᵀ * b σ * Z σ) = ∑ x, (fro ((f x)ᵀ * b x * Z x) + (Z x * (Z x)ᵀ * ((b x)ᵀ * (a x * (a x)ᵀ - f x * (f x)ᵀ) * b x)).trace)
    refine sum_congr rfl fun σ _ => ?_
    --> σ : S;  x✝ : σ ∈ univ
    --> ⊢ fro ((a σ)ᵀ * b σ * Z σ) = fro ((f σ)ᵀ * b σ * Z σ) + (Z σ * (Z σ)ᵀ * ((b σ)ᵀ * (a σ * (a σ)ᵀ - f σ * (f σ)ᵀ) * b σ)).trace
    rw [← fro_transpose, ← fro_transpose (_ * Z σ)]
    --> ⊢ fro ((a σ)ᵀ * b σ * Z σ)ᵀ = fro ((f σ)ᵀ * b σ * Z σ)ᵀ + …
    simp [fro_eq, Matrix.mul_sub, Matrix.sub_mul, Matrix.mul_assoc, trace_mul_comm (Z σ)]
  simp only [← four_t (Z _)] at hz
  --> hz : ∑ x, four (Z x)ᵀ ≤ z
  refine le_trans (le_of_eq (sum_congr rfl fun σ _ => congrArg fro ?_)) ((Tri.sum fun _ => fro_add _ _).le
    ((Tri.sum fun _ => fro_add _ _).le hp hz) ((Tri.sum fun _ => fro_add _ _).le hC ((sum_congr rfl fun _ _ => fro_transpose _).trans_le hC)))
  --> σ : S;  x✝ : σ ∈ univ
  --> ⊢ … - (a σ)ᵀ * m σ * a σ = (a σ)ᵀ * (b σ * (b σ)ᵀ - m σ) * a σ + (Z σ)ᵀ * (Z σ)ᵀᵀ + ((a σ)ᵀ * b σ * Z σ + ((a σ)ᵀ * b σ * Z σ)ᵀ)
  simp only [transpose_mul, transpose_transpose, transpose_add, Matrix.mul_sub, Matrix.sub_mul, Matrix.mul_add, Matrix.add_mul, Matrix.mul_assoc]
  --> ⊢ (Z σ)ᵀ * Z σ + (a σ)ᵀ * (b σ * Z σ) + ((Z σ)ᵀ * ((b σ)ᵀ * a σ) + (a σ)ᵀ * (b σ * ((b σ)ᵀ * a σ))) - (a σ)ᵀ * (m σ * a σ) = (a σ)ᵀ * (b σ * ((b σ)ᵀ * a σ)) - (a σ)ᵀ * (m σ * a σ) + (Z σ)ᵀ * Z σ + ((a σ)ᵀ * (b σ * Z σ) + (Z σ)ᵀ * ((b σ)ᵀ * a σ))
  abel

end
end Potts.Cert
end

section -- Diag.Bip
/-! Transfer matrices and reflection positivity for `Bip.Z` (owner: helper2). -/
namespace Potts
noncomputable section
open Matrix Finset

variable {A B A' B' : Type} {b c b' c' : ℕ} {x y : ℝ}

structure IsRP (Z : ℕ → ℕ → ℝ) : Prop where
  nonneg : ∀ b c, 0 ≤ Z b c
  left : ∀ c, PowSum (Z · c)
  right : ∀ b, PowSum (Z b)

namespace IsRP
variable {Z : ℕ → ℕ → ℝ}

theorem scale (h : IsRP Z) (hx : 0 ≤ x) : IsRP fun b c => x ^ (b * c) * Z b c :=
  ⟨fun b c => mul_nonneg (pow_nonneg hx _) (h.nonneg b c), fun c => by simpa only [pow_mul'] using (h.left c).scale (pow_nonneg hx c),
    fun b => by simpa only [pow_mul] using (h.right b).scale (pow_nonneg hx b)⟩

theorem le_pow (h : IsRP Z) (hx : 0 ≤ x) (hb : 1 ≤ b) (hc : 1 ≤ c) (hb' : b ≤ b') (hc' : c ≤ c')
    (hZ : Z b c ≤ x ^ (b * c)) : Z b' c' ≤ x ^ (b' * c') := …  -- left out, as it's much like another proof

theorem le_exp (h : IsRP Z) (hb : 1 ≤ b) (hc : 1 ≤ c) (hb' : b ≤ b') (hc' : c ≤ c') :
    Z b c ≤ Real.exp (b * c * x) → Z b' c' ≤ Real.exp (b' * c' * x) := …  -- left out, as it's much like another proof

theorem le_rpow (h : IsRP Z) (hb : 1 ≤ b) (hc : 1 ≤ c) (hb' : b ≤ b') (hc' : c ≤ c')
    (hZ : Z b c ≤ x) : Z b' c' ≤ x ^ (b' * c' / (b * c) : ℝ) := …  -- left out, as it's much like another proof

/-- Lower bounds pass to smaller tori. -/
theorem pow_le (h : IsRP Z) (hx : 0 ≤ x) (hb : 1 ≤ b) (hc : 1 ≤ c) (hb' : b ≤ b') (hc' : c ≤ c')
    (hZ : x ^ (b' * c') ≤ Z b' c') : x ^ (b * c) ≤ Z b c := …  -- left out, as it's much like another proof

theorem exp_le (h : IsRP Z) (hb : 1 ≤ b) (hc : 1 ≤ c) (hb' : b ≤ b') (hc' : c ≤ c') :
    Real.exp (b' * c' * x) ≤ Z b' c' → Real.exp (b * c * x) ≤ Z b c := …  -- left out, as it's much like another proof

end IsRP

theorem rot_rev_rot (i : Fin b) : finRotate b (finRotate b i).rev = i.rev := by
  obtain _ | b := b
  --> i : Fin 0  ⊢ (finRotate 0) ((finRotate 0) i).rev = i.rev
  · exact i.elim0
  --> i : Fin (b + 1)  ⊢ (finRotate (b + 1)) ((finRotate (b + 1)) i).rev = i.rev
  · simp [Fin.rev_add]

def shift (s : Fin b × Fin c → A) (p : Fin b × Fin c) : A := s (finRotate b p.1, p.2)

@[simp] theorem mirror_mirror (s : Fin b × Fin c → A) : mirror (mirror s) = s := by ext; /-> x✝ : Fin b × Fin c  ⊢ mirror (mirror s) x✝ = s x✝ -/ simp [mirror]

theorem mirror_bij : (mirror (A := A) (b := b) (c := c)).Bijective := Function.Involutive.bijective mirror_mirror

theorem shift_bij : (shift (A := A) (b := b) (c := c)).Bijective :=
  ((finRotate b).prodCongr (.refl _)).bijective.comp_right

theorem prod_fst_perm (e : Equiv.Perm (Fin b)) (f : Fin b × Fin c → ℝ) : ∏ p : _ × _, f (e p.1, p.2) = ∏ p, f p :=
  (e.prodCongr (.refl _)).prod_comp f

theorem wtz_mirror (w K) (s : Fin b × Fin c → A) : wtz w K (mirror s) = wtz w K s :=
  .symm (prod_fst_perm Fin.revPerm _).symm

theorem wtz_shift (w K) (s : Fin b × Fin c → A) : wtz w K (shift s) = wtz w K s :=
  .symm (prod_fst_perm (finRotate b) _).symm

theorem wtt_shift (K : A → B → ℝ) (s) (r : Fin b × Fin c → B) : wtt K s (shift r) = wtt (fun y x => K x y) r s := by
  rw [wtt, wtt, prod_mul_distrib, prod_mul_distrib, mul_comm, ← prod_fst_perm (finRotate b) fun p => K (s p) (r p)]; /-> ⊢ (∏ x, K (s ((finRotate b) x.1, x.2)) (shift r x)) * ∏ x, K (s x) (shift r x) = (∏ p, K (s ((finRotate b) p.1, p.2)) (r ((finRotate b) p.1, p.2))) * ∏ x, K (s x) (r ((finRotate b) x.1, x.2)) -/ rfl

theorem wtt_mirror (K : A → B → ℝ) (s) (r : Fin b × Fin c → B) :
    wtt K (mirror s) (mirror r) = wtt (fun y x => K x y) r s := by
  rw [wtt, wtt, prod_mul_distrib, prod_mul_distrib]
  --> ⊢ (∏ x, K (mirror s x) (mirror r x)) * ∏ x, K (mirror s ((finRotate b) x.1, x.2)) (mirror r x) = (∏ x, K (s x) (r x)) * ∏ x, K (s x) (r ((finRotate b) x.1, x.2))
  refine congrArg₂ _ (prod_fst_perm Fin.revPerm fun p => K (s p) (r p)) (.trans ?_ (prod_fst_perm ((finRotate b).trans Fin.revPerm) _))
  --> ⊢ … = ∏ p, K (s ((Equiv.trans (finRotate b) Fin.revPerm) p.1, p.2)) (r ((finRotate b) ((Equiv.trans (finRotate b) Fin.revPerm) p.1, p.2).1, ((Equiv.trans (finRotate b) Fin.revPerm) p.1, p.2).2))
  simp only [mirror, Equiv.trans_apply, Fin.revPerm_apply, rot_rev_rot]

theorem wtz_gauge {w w' d e : A → ℝ} {K K' : A → A → ℝ} (hw : ∀ s, w' s * (d s * e s) ^ 2 = x * w s)
    (hK : ∀ s t, K' s t = d s * K s t * d t) (s : Fin b × Fin c → A) :
    wtz w' K' s * (∏ p, e (s p)) ^ 2 = x ^ (b * c) * wtz w K s := by
  have := Fintype.prod_congr _ _ fun p => hw (s p)
  --> this : ∏ a, w' (s a) * (d (s a) * e (s a)) ^ 2 = ∏ a, x * w (s a)
  have e : ∏ p : _ × _, d (s (p.1, finRotate c p.2)) = _ := ((Equiv.refl _).prodCongr (finRotate c)).prod_comp fun p => d (s p)
  --> hw : ∀ (s : A), w' s * (d s * e✝ s) ^ 2 = x * w s
  --> this : ∏ a, w' (s a) * (d (s a) * e✝ (s a)) ^ 2 = ∏ a, x * w (s a)
  --> e : ∏ p, d (s (p.1, (finRotate c) p.2)) = ∏ i, d (s i)
  --> ⊢ wtz w' K' s * (∏ p, e✝ (s p)) ^ 2 = x ^ (b * c) * wtz w K s
  simp only [wtz, hK, prod_mul_distrib, prod_pow, e, prod_const, card_univ, Fintype.card_prod,
    Fintype.card_fin] at this ⊢
  --> this : (∏ x, w' (s x)) * ((∏ x, d (s x)) * ∏ x, e✝ (s x)) ^ 2 = x ^ (b * c) * ∏ x, w (s x)
  --> ⊢ (∏ x, w' (s x)) * (((∏ x, d (s x)) * ∏ x, K (s x) (s (x.1, (finRotate c) x.2))) * ∏ x, d (s x)) * (∏ p, e✝ (s p)) ^ 2 = x ^ (b * c) * ((∏ x, w (s x)) * ∏ x, K (s x) (s (x.1, (finRotate c) x.2)))
  rw [← mul_assoc (x ^ _), ← this]; /-> ⊢ … = (∏ x, w' (s x)) * ((∏ x, d (s x)) * ∏ x, e✝ (s x)) ^ 2 * … -/ ring

namespace Bip
variable (M : Bip A B)

theorem wt_mirror (s) (r : Fin b × Fin c → B) : M.wt (mirror s) (mirror r) = M.swap.wt r s := by
  simp only [wt, wtz_mirror, wtt_mirror, swap]; /-> ⊢ wtz M.wA M.KA s * wtt (fun y x => M.Kt x y) r s * wtz M.wB M.KB r = wtz M.wB M.KB r * wtt (fun y x => M.Kt x y) r s * wtz M.wA M.KA s -/ ring

theorem wt_shift (s) (r : Fin b × Fin c → B) : M.wt s (shift r) = M.swap.wt r s := by
  simp only [wt, wtz_shift, wtt_shift, swap]; ring

/-- The weight of a z-ring of class `A`; for `B` use `M.swap.zring`. -/
def zring (s : Fin c → A) : ℝ := (∏ i, M.wA (s i)) * wt1 M.KA s

def hop (c : ℕ) : Matrix (Fin c → A) (Fin c → B) ℝ :=
  .of fun s r => √(M.zring s) * (∏ i, M.Kt (s i) (r i)) * √(M.swap.zring r)

def tring (s : (Fin b → A) × (Fin b → B)) : ℝ :=
  ∏ i, M.wA (s.1 i) * M.wB (s.2 i) * (M.Kt (s.1 i) (s.2 i) * M.Kt (s.1 (finRotate b i)) (s.2 i))

variable {M}

theorem Ok.swap (h : M.Ok) : M.swap.Ok := ⟨h.wB, h.wA, h.KB, h.KA, fun _ _ => h.Kt ..⟩

theorem Ok.zring (h : M.Ok) (s : Fin c → A) : 0 ≤ M.zring s :=
  mul_nonneg (prod_nonneg fun _ _ => h.wA _) (wt1_nonneg h.KA.nonneg s)

theorem Ok.tring (h : M.Ok) (s : (Fin b → A) × (Fin b → B)) : 0 ≤ M.tring s :=
  prod_nonneg fun _ _ => mul_nonneg (mul_nonneg (h.wA _) (h.wB _)) (mul_nonneg (h.Kt ..) (h.Kt ..))

theorem Ok.wt (h : M.Ok) (s) (r : Fin b × Fin c → B) : 0 ≤ M.wt s r :=
  mul_nonneg (mul_nonneg (prod_nonneg fun _ _ => mul_nonneg (h.wA _) (h.KA.nonneg ..))
    (prod_nonneg fun _ _ => mul_nonneg (h.Kt ..) (h.Kt ..))) (prod_nonneg fun _ _ => mul_nonneg (h.wB _) (h.KB.nonneg ..))

variable [Fintype A] [Fintype B] [Fintype A'] [Fintype B']

theorem Z_swap (M : Bip A B) : M.swap.Z = M.Z := by
  ext b c
  --> b c : ℕ  ⊢ M.swap.Z b c = M.Z b c
  simp only [Z, ← wt_shift]
  --> ⊢ ∑ x, ∑ x_1, M.wt x_1 (shift x) = ∑ s, ∑ r, M.wt s r
  exact sum_comm.trans (sum_congr rfl fun s _ => shift_bij.sum_comp _)

/-- Transfer along z. -/
theorem Z_eq_Z1 (M : Bip A B) (b c : ℕ) :
    M.Z b c = Z1 (M.tring (b := b)) (fun s t => prodK M.KA s.1 t.1 * prodK M.KB s.2 t.2) c := by
  rw [Z, ← Fintype.sum_prod_type']
  --> ⊢ ∑ x, M.wt x.1 x.2 = Z1 M.tring (fun s t => prodK M.KA s.1 t.1 * prodK M.KB s.2 t.2) c
  refine Fintype.sum_equiv ⟨fun s j => (fun i => s.1 (i, j), fun i => s.2 (i, j)),
    fun s => (fun p => (s p.2).1 p.1, fun p => (s p.2).2 p.1), fun _ => rfl, fun _ => rfl⟩ _ _ fun s => ?_
  --> s : (Fin b × Fin c → A) × (Fin b × Fin c → B)
  --> ⊢ M.wt s.1 s.2 = (∏ i, M.tring ({ toFun := fun s j => (fun i => s.1 (i, j), fun i => s.2 (i, j)), invFun := fun s => (fun p => (s p.2).1 p.1, fun p => (s p.2).2 p.1), left_inv := ⋯, right_inv := ⋯ } s i)) * wt1 … ({ toFun := fun s j => (fun i => s.1 (i, j), fun i => s.2 (i, j)), invFun := fun s => (fun p => (s p.2).1 p.1, fun p => (s p.2).2 p.1), left_inv := ⋯, right_inv := ⋯ } s)
  simp only [wt, wtz, wtt, wt1, tring, prodK, prod_mul_distrib, Fintype.prod_prod_type_right, Equiv.coe_fn_mk]; ring

theorem _root_.Potts.trace_mul_pow [DecidableEq A] (P : Matrix A B ℝ) (Q : Matrix B A ℝ) (hb : 1 ≤ b) : ((P * Q) ^ b).trace =
    ∑ s : Fin b → A, ∑ r : Fin b → B, ∏ i, P (s i) (r i) * Q (r i) (s (finRotate b i)) := by
  simp only [trace_pow_eq_wt1 _ hb, mul_apply, Fintype.prod_sum]

theorem _root_.Potts.sum_curry (f : (Fin b → Fin c → A) → ℝ) : ∑ s, f s = ∑ s : Fin b × Fin c → A, f fun i j => s (i, j) :=
  ((Equiv.curry ..).sum_comp f).symm

/-- Transfer along t. -/
theorem Ok.Z_eq_trace [DecidableEq A] (h : M.Ok) (hb : 1 ≤ b) (c : ℕ) : M.Z b c = ((M.hop c * (M.hop c)ᵀ) ^ b).trace := by
  simp only [trace_mul_pow _ _ hb, sum_curry]
  --> ⊢ M.Z b c = ∑ x, ∑ x_1, ∏ x_2, (M.hop c (fun j => x (x_2, j)) fun j => x_1 (x_2, j)) * (M.hop c)ᵀ (fun j => x_1 (x_2, j)) fun j => x ((finRotate b) x_2, j)
  refine sum_congr rfl fun s _ => sum_congr rfl fun r _ => ?_
  --> s : Fin b × Fin c → A;  x✝¹ : s ∈ univ;  r : Fin b × Fin c → B;  x✝ : r ∈ univ
  --> ⊢ M.wt s r = ∏ x, (M.hop c (fun j => s (x, j)) fun j => r (x, j)) * (M.hop c)ᵀ (fun j => r (x, j)) fun j => s ((finRotate b) x, j)
  trans (∏ i, √(M.zring fun j => s (i, j)) ^ 2) * wtt M.Kt s r * ∏ i, √(M.swap.zring fun j => r (i, j)) ^ 2
  --> ⊢ M.wt s r = (∏ i, √(M.zring fun j => s (i, j)) ^ 2) * wtt M.Kt s r * ∏ i, √(M.swap.zring fun j => r (i, j)) ^ 2
  · simp only [Real.sq_sqrt (h.zring _), Real.sq_sqrt (h.swap.zring _)]
    --> ⊢ M.wt s r = (∏ x, M.zring fun j => s (x, j)) * wtt M.Kt s r * ∏ x, M.swap.zring fun j => r (x, j)
    simp only [Bip.wt, wtz, Bip.zring, wt1, Bip.swap, Fintype.prod_prod_type, prod_mul_distrib]
  --> ⊢ (∏ i, √(M.zring fun j => s (i, j)) ^ 2) * wtt M.Kt s r * ∏ i, √(M.swap.zring fun j => r (i, j)) ^ 2 = …
  · simp only [hop, transpose_apply, of_apply, wtt, Fintype.prod_prod_type, prod_mul_distrib, prod_pow,
      (finRotate b).prod_comp univ fun i => √(M.zring fun j => s (i, j)), coe_univ, Set.subset_univ]; ring

theorem Ok.isRP (h : M.Ok) : IsRP M.Z := by
  classical
  exact ⟨fun _ _ => sum_nonneg fun _ _ => sum_nonneg fun _ _ => h.wt ..,
    fun c => (powSum_trace (posSemidef_self_mul_conjTranspose (M.hop c))).congr fun b hb => h.Z_eq_trace hb c,
    fun b => (powSum_trace (chan_psd _ (h.KA.pi.kron h.KB.pi).psd)).congr fun c hc =>
      (M.Z_eq_Z1 b c).trans (Z1_eq_trace h.tring _ hc)⟩

/-- Relabel the states (dropping any of weight 0), move weights into the kernels, and rescale. -/
theorem Z_gauge (M : Bip A B) (N : Bip A' B') (i : A' → A) (j : B' → B) (hi : i.Injective) (hj : j.Injective)
    (si : ∀ s, M.wA s ≠ 0 → ∃ s', i s' = s) (sj : ∀ s, M.wB s ≠ 0 → ∃ s', j s' = s) (dA eA : A' → ℝ) (dB eB : B' → ℝ)
    (wA : ∀ s, N.wA s * (dA s * eA s) ^ 2 = x * M.wA (i s)) (wB : ∀ s, N.wB s * (dB s * eB s) ^ 2 = y * M.wB (j s))
    (KA : ∀ s t, N.KA s t = dA s * M.KA (i s) (i t) * dA t) (KB : ∀ s t, N.KB s t = dB s * M.KB (j s) (j t) * dB t)
    (Kt : ∀ s t, N.Kt s t = eA s * M.Kt (i s) (j t) * eB t) (b c : ℕ) : N.Z b c = (x * y) ^ (b * c) * M.Z b c := by
  have z {A A' : Type} {i : A' → A} {w K} (si : ∀ s, w s ≠ 0 → ∃ s', i s' = s) {s : Fin b × Fin c → A}
      (hs : s ∉ Set.range (i ∘ ·)) : wtz w K s = 0 := by
    by_contra hc
    --> hc : ¬wtz w K s = 0  ⊢ False
    choose s' h' using fun p => si _ (left_ne_zero_of_mul (prod_ne_zero_iff.1 hc p (mem_univ p)))
    --> s' : Fin b × Fin c → A';  h' : ∀ (p : Fin b × Fin c), i (s' p) = s p
    exact hs ⟨s', funext h'⟩
  simp only [Z, mul_sum]
  --> ⊢ ∑ s, ∑ r, N.wt s r = ∑ x_1, ∑ i, (x * y) ^ (b * c) * M.wt x_1 i
  refine Fintype.sum_of_injective (i ∘ ·) hi.comp_left _ _ (fun s hs => by simp [wt, z si hs]) fun s =>
    Fintype.sum_of_injective (j ∘ ·) hj.comp_left _ _ (fun s hs => by simp [wt, z sj hs]) fun r => ?_
  --> s : Fin b × Fin c → A';  r : Fin b × Fin c → B'
  --> ⊢ N.wt s r = (x * y) ^ (b * c) * M.wt (i ∘ s) (j ∘ r)
  have := congrArg₂ (· * wtt M.Kt (i ∘ s) (j ∘ r) * ·) (wtz_gauge wA KA s) (wtz_gauge wB KB r)
  --> this : wtz N.wA N.KA s * (∏ p, eA (s p)) ^ 2 * wtt M.Kt (i ∘ s) (j ∘ r) * (wtz N.wB N.KB r * (∏ p, eB (r p)) ^ 2) = x ^ (b * c) * wtz (fun s => M.wA (i s)) (fun s t => M.KA (i s) (i t)) s * wtt M.Kt (i ∘ s) (j ∘ r) * (y ^ (b * c) * wtz (fun s => M.wB (j s)) (fun s t => M.KB (j s) (j t)) r)
  simp only [wt, wtz, wtt, Kt, prod_mul_distrib, prod_fst_perm _ fun p => eA (s p), Function.comp] at this ⊢
  linear_combination this

end Bip
end
end Potts
end

section -- Diag.Mom
/-! `mom2` is a reflection-positive 2D model; slab forms for `k ≤ 2` (owner: helper2). -/
namespace Potts
noncomputable section
open Matrix Finset

variable {β : ℝ} {b c : ℕ} (t u : Trial2)

theorem twoPlanes_swap (β : ℝ) : (twoPlanes β).swap = twoPlanes β := congrArg (Bip.mk _ _ _ _) (funext₂ fun _ _ => W_symm ..)

theorem T2_mirror (β : ℝ) (s r : Plane b c) : T2 β b c s (mirror r) = (twoPlanes β).wt s r := by simp [T2]

theorem T2_symm (β : ℝ) (s r : Plane b c) : T2 β b c s r = T2 β b c r s := by
  simpa [T2, twoPlanes_swap] using (twoPlanes β).wt_mirror (mirror s) r

theorem T2_herm (β : ℝ) (b c : ℕ) : (T2 β b c).IsHermitian := .ext fun _ _ => T2_symm ..

theorem T2_perm (β : ℝ) (g : Equiv.Perm Col) (s r : Plane b c) : T2 β b c (g ∘ s) (g ∘ r) = T2 β b c s r := by
  simp only [T2, of_apply, Bip.wt, wtz, wtt, twoPlanes, mirror, Function.comp, W_perm, Pi.one_apply]

theorem T2_pow_perm (β : ℝ) (g : Equiv.Perm Col) (k : ℕ) (s t : Plane b c) :
    (T2 β b c ^ k) (g ∘ s) (g ∘ t) = (T2 β b c ^ k) s t := by
  induction k generalizing t with
  --> ⊢ (T2 β b c ^ 0) (⇑g ∘ s) (⇑g ∘ t) = (T2 β b c ^ 0) s t
  | zero => exact if_congr g.injective.comp_left.eq_iff rfl rfl
  | succ k ih =>
    --> ih : ∀ (t : Plane b c), (T2 β b c ^ k) (⇑g ∘ s) (⇑g ∘ t) = (T2 β b c ^ k) s t
    --> ⊢ (T2 β b c ^ (k + 1)) (⇑g ∘ s) (⇑g ∘ t) = (T2 β b c ^ (k + 1)) s t
    rw [pow_succ, mul_apply, mul_apply, ← g.bijective.comp_left.sum_comp]
    --> ⊢ ∑ i, (T2 β b c ^ k) (⇑g ∘ s) (⇑g ∘ i) * T2 β b c (⇑g ∘ i) (⇑g ∘ t) = ∑ j, (T2 β b c ^ k) s j * T2 β b c j t
    simp only [ih, T2_perm]

namespace Trial2

theorem vec_dot (f : Plane b c → ℝ) : t.vec b c ⬝ᵥ f = ∑ s, ∑ r, t.M.wt s r * f (t.col ∘ s) := by
  simp only [dotProduct, vec, sum_mul, ite_mul, zero_mul]
  --> ⊢ (∑ i, ∑ x, if t.col ∘ x = i then ∑ i_1, t.M.wt x i_1 * f i else 0) = ∑ s, ∑ r, t.M.wt s r * f (t.col ∘ s)
  rw [sum_comm]
  --> ⊢ (∑ y, ∑ x, if t.col ∘ y = x then ∑ i, t.M.wt y i * f x else 0) = ∑ s, ∑ r, t.M.wt s r * f (t.col ∘ s)
  simp only [sum_ite_eq, mem_univ, if_true]

theorem vec_nonneg (σ : Plane b c) : 0 ≤ t.vec b c σ :=
  sum_nonneg fun _ _ => ite_nonneg (sum_nonneg fun _ _ => t.ok.wt ..) le_rfl

theorem vec_perm (g : Equiv.Perm Col) (σ : Plane b c) : (t.perm g).vec b c (g ∘ σ) = t.vec b c σ :=
  sum_congr rfl fun _ _ => if_congr (g.injective.comp_left.eq_iff (a := t.col ∘ _)) rfl rfl

theorem vec_symm {g : Plane b c → Plane b c} {e f} (hg : g.Injective) (he : Function.Bijective e) (hf : Function.Bijective f)
    (h1 : ∀ s, t.col ∘ e s = g (t.col ∘ s)) (h2 : ∀ s r, t.M.wt (e s) (f r) = t.M.wt s r) (σ : Plane b c) :
    t.vec b c (g σ) = t.vec b c σ := by
  rw [vec, ← he.sum_comp]
  --> ⊢ (∑ i, if t.col ∘ e i = g σ then ∑ r, t.M.wt (e i) r else 0) = t.vec b c σ
  simp only [h1, hg.eq_iff, ← hf.sum_comp (t.M.wt (e _)), h2, vec]

theorem vec_shift (σ : Plane b c) : t.vec b c (shift σ) = t.vec b c σ :=
  t.vec_symm shift_bij.1 shift_bij shift_bij (fun _ => rfl) (fun _ _ => (Bip.wt_shift ..).trans (Bip.wt_shift ..)) σ

theorem vec_mirror (σ : Plane b c) : t.vec b c (mirror σ) = t.vec b c σ :=
  t.vec_symm mirror_bij.1 mirror_bij (shift_bij.comp mirror_bij) (fun _ => rfl)
    (fun _ _ => (Bip.wt_shift ..).trans (Bip.wt_mirror ..)) σ

theorem Inv.vec_comp {t : Trial2} {g : Equiv.Perm Col} (h : t.Inv g) (σ : Plane b c) : t.vec b c (g ∘ σ) = t.vec b c σ := by
  obtain ⟨e, f, h⟩ := h
  --> e : Equiv.Perm t.A;  f : Equiv.Perm t.B
  --> h : (∀ (x : t.A), t.col (e x) = g (t.col x)) ∧ (∀ (x : t.A), t.M.wA (e x) = t.M.wA x) ∧ (∀ (y : t.B), t.M.wB (f y) = t.M.wB y) ∧ (∀ (x y : t.A), t.M.KA (e x) (e y) = t.M.KA x y) ∧ (∀ (x y : t.B), t.M.KB (f x) (f y) = t.M.KB x y) ∧ ∀ (x : t.A) (y : t.B), t.M.Kt (e x) (f y) = t.M.Kt x y
  exact t.vec_symm g.injective.comp_left e.bijective.comp_left f.bijective.comp_left (fun _ => funext fun _ => h.1 _)
    (fun _ _ => by simp only [Bip.wt, wtz, wtt, Function.comp, h]) σ

theorem Inv.vec_perm {t : Trial2} {g : Equiv.Perm Col} (h : t.Inv g) (b c : ℕ) : (t.perm g).vec b c = t.vec b c := …  -- left out, as it's much like another proof

theorem isKer_Ku (hβ : 0 ≤ β) : IsKer (t.Ku β) := t.ok.KA.mul ((isKer_W (by positivity)).comp _)

theorem mul_vec (β : ℝ) (σ : Plane b c) :
    (T2 β b c *ᵥ t.vec b c) σ = ∑ s, ∑ r, t.M.wt s r * (twoPlanes β).wt (t.col ∘ s) σ := by
  rw [← t.vec_dot ((twoPlanes β).wt · σ), mulVec, dotProduct, ← (mirror_bij.comp shift_bij).sum_comp]
  --> ⊢ ∑ i, T2 β b c σ ((mirror ∘ shift) i) * t.vec b c ((mirror ∘ shift) i) = t.vec b c ⬝ᵥ fun x => (twoPlanes β).wt x σ
  simp only [Function.comp, T2_mirror, vec_mirror, vec_shift, Bip.wt_shift, twoPlanes_swap, dotProduct, mul_comm]

theorem mul_vec' (β : ℝ) (σ : Plane b c) :
    (T2 β b c *ᵥ t.vec b c) σ = ∑ r, ∑ s, t.M.swap.wt r s * (twoPlanes β).wt σ (t.col ∘ s) := by
  rw [mul_vec, sum_comm]
  --> ⊢ ∑ y, ∑ x, t.M.wt x y * (twoPlanes β).wt (t.col ∘ x) σ = …
  refine sum_congr rfl fun r _ => Fintype.sum_bijective _ shift_bij _ _ fun s => congrArg₂ _ (t.M.swap.wt_shift r s).symm ?_
  --> r : Fin b × Fin c → t.B;  x✝ : r ∈ univ;  s : Fin b × Fin c → t.A
  --> ⊢ (twoPlanes β).wt (t.col ∘ s) σ = (twoPlanes β).wt σ (t.col ∘ shift s)
  exact ((Bip.wt_shift _ σ (t.col ∘ s)).trans (by rw [twoPlanes_swap])).symm

/-- Applying `T2` to a trial state gives a trial state. -/
@[reducible] def step (hβ : 0 ≤ β) : Trial2 where
  A := Col × t.B
  B := t.A
  col := Prod.fst
  M := ⟨(t.M.wB ·.2), t.M.wA, fun x y => W (β / 2) x.1 y.1 * t.M.KB x.2 y.2, t.Ku β, fun x y => W β x.1 (t.col y) * t.M.Kt y x.2⟩
  ok := ⟨fun _ => t.ok.wB _, t.ok.wA, (isKer_W (by positivity)).kron t.ok.KB, t.isKer_Ku hβ,
    fun _ _ => mul_nonneg (W_pos ..).le (t.ok.Kt ..)⟩

theorem vec_step (hβ : 0 ≤ β) (b c : ℕ) : (t.step hβ).vec b c = T2 β b c *ᵥ t.vec b c := by
  refine dotProduct_eq _ _ fun f => ?_
  --> f : Plane b c → ℝ  ⊢ (t.step hβ).vec b c ⬝ᵥ f = T2 β b c *ᵥ t.vec b c ⬝ᵥ f
  rw [vec_dot]
  --> ⊢ ∑ s, ∑ r, (t.step hβ).M.wt s r * f ((t.step hβ).col ∘ s) = T2 β b c *ᵥ t.vec b c ⬝ᵥ f
  refine (sum_arrow_prod _).trans (sum_congr rfl fun m _ => ?_)
  --> m : Fin b × Fin c → Col;  x✝ : m ∈ univ
  --> ⊢ ∑ t_1, ∑ r, (t.step hβ).M.wt (fun i => (m i, t_1 i)) r * f ((t.step hβ).col ∘ fun i => (m i, t_1 i)) = (T2 β b c *ᵥ t.vec b c) m * f m
  simp only [mul_vec', sum_mul]
  --> ⊢ ∑ x, ∑ x_1, { wA := fun x => t.M.wB x.2, wB := t.M.wA, KA := fun x y => W (β / 2) x.1 y.1 * t.M.KB x.2 y.2, KB := t.Ku β, Kt := fun x y => W β x.1 (t.col y) * t.M.Kt y x.2 }.wt (fun i => (m i, x i)) x_1 * f (Prod.fst ∘ fun i => (m i, x i)) = ∑ x, ∑ i, t.M.swap.wt x i * (twoPlanes β).wt m (t.col ∘ i) * f m
  refine sum_congr rfl fun r _ => sum_congr rfl fun s _ => congrArg (· * f m) ?_
  --> r : Fin b × Fin c → t.B;  x✝¹ : r ∈ univ;  s : Fin b × Fin c → t.A;  x✝ : s ∈ univ
  --> ⊢ … (fun i => (m i, r i)) s = t.M.swap.wt r s * (twoPlanes β).wt m (t.col ∘ s)
  simp only [Bip.wt, wtz, wtt, twoPlanes, Bip.swap, Ku, Pi.one_apply, one_mul, prod_mul_distrib, Function.comp]
  ring

end Trial2

theorem mom2_perm (β : ℝ) (g : Equiv.Perm Col) : mom2 β (t.perm g) (u.perm g) = mom2 β t u := by
  ext k b c
  --> k b c : ℕ  ⊢ mom2 β (t.perm g) (u.perm g) k b c = mom2 β t u k b c
  refine (Fintype.sum_bijective _ g.bijective.comp_left _ _ fun s => congrArg₂ _ (t.vec_perm g s).symm
    (Fintype.sum_bijective _ g.bijective.comp_left _ _ fun r => ?_)).symm
  --> s r : Fin b × Fin c → Col
  --> ⊢ (fun j => (T2 β b c ^ k) s j) r * u.vec b c r = (fun j => (T2 β b c ^ k) (⇑g ∘ s) j) (⇑g ∘ r) * (u.perm g).vec b c (⇑g ∘ r)
  simp only [T2_pow_perm, u.vec_perm]

theorem mom2_symm (β : ℝ) : mom2 β t u = mom2 β u t := by
  ext k b c
  --> k b c : ℕ  ⊢ mom2 β t u k b c = mom2 β u t k b c
  exact form_comm ((T2_herm β b c).pow k) _ _

theorem mom2_zero (β : ℝ) : mom2 β t u 0 = (slab0 t u).Z := by
  ext b c
  --> b c : ℕ  ⊢ mom2 β t u 0 b c = (slab0 t u).Z b c
  rw [mom2, pow_zero, one_mulVec, t.vec_dot]
  --> ⊢ ∑ s, ∑ r, t.M.wt s r * u.vec b c (t.col ∘ s) = (slab0 t u).Z b c
  simp only [Trial2.vec, Bip.Z, sum_arrow_prod, ite_sum_zero, mul_sum]
  --> ⊢ (∑ x, ∑ x_1, ∑ x_2, ∑ i, t.M.wt x x_1 * if u.col ∘ x_2 = t.col ∘ x then u.M.wt x_2 i else 0) = ∑ s, ∑ t_1, ∑ s_1, ∑ t_2, (slab0 t u).wt (fun i => (s i, t_1 i)) fun i => (s_1 i, t_2 i)
  refine sum_congr rfl fun s _ => sum_comm.trans (sum_congr rfl fun s' _ => sum_congr rfl fun r _ => sum_congr rfl fun r' _ => ?_)
  --> s : Fin b × Fin c → t.A;  x✝³ : s ∈ univ;  s' : Fin b × Fin c → u.A;  x✝² : s' ∈ univ
  --> r : Fin b × Fin c → t.B;  x✝¹ : r ∈ univ;  r' : Fin b × Fin c → u.B;  x✝ : r' ∈ univ
  --> ⊢ (t.M.wt s r * if u.col ∘ s' = t.col ∘ s then u.M.wt s' r' else 0) = (slab0 t u).wt (fun i => (s i, s' i)) fun i => (r i, r' i)
  simp only [Bip.wt, wtz, wtt, slab0, prod_mul_distrib, Fintype.prod_boole, funext_iff, Function.comp, eq_comm (a := t.col _)]
  split_ifs <;> ring

theorem mom2_one (β : ℝ) : mom2 β t u 1 = (slab1 β t u).Z := by
  ext b c
  --> b c : ℕ  ⊢ mom2 β t u 1 b c = (slab1 β t u).Z b c
  simp only [mom2, pow_one, t.vec_dot, u.mul_vec', Bip.Z, sum_arrow_prod, mul_sum]
  --> ⊢ ∑ x, ∑ x_1, ∑ x_2, ∑ i, t.M.wt x x_1 * (u.M.swap.wt x_2 i * (twoPlanes β).wt (t.col ∘ x) (u.col ∘ i)) = ∑ s, ∑ t_1, ∑ s_1, ∑ t_2, (slab1 β t u).wt (fun i => (s i, t_1 i)) fun i => (s_1 i, t_2 i)
  refine sum_congr rfl fun s _ => sum_comm.trans (sum_congr rfl fun s' _ => sum_congr rfl fun r _ => sum_congr rfl fun r' _ => ?_)
  --> s : Fin b × Fin c → t.A;  x✝³ : s ∈ univ;  s' : Fin b × Fin c → u.B;  x✝² : s' ∈ univ
  --> r : Fin b × Fin c → t.B;  x✝¹ : r ∈ univ;  r' : Fin b × Fin c → u.A;  x✝ : r' ∈ univ
  --> ⊢ t.M.wt s r * (u.M.swap.wt s' r' * (twoPlanes β).wt (t.col ∘ s) (u.col ∘ r')) = (slab1 β t u).wt (fun i => (s i, s' i)) fun i => (r i, r' i)
  simp only [Bip.wt, wtz, wtt, slab1, twoPlanes, Bip.swap, Trial2.Ku, Pi.one_apply, one_mul, prod_mul_distrib, Function.comp]
  ring

theorem mom2_two (β : ℝ) : mom2 β t u 2 = (slab2 β t u).Z := by
  ext b c
  --> b c : ℕ  ⊢ mom2 β t u 2 b c = (slab2 β t u).Z b c
  rw [mom2, sq, ← mulVec_mulVec, form_comm (T2_herm ..), dotProduct_comm]
  --> ⊢ T2 β b c *ᵥ t.vec b c ⬝ᵥ T2 β b c *ᵥ u.vec b c = (slab2 β t u).Z b c
  simp only [dotProduct, Trial2.mul_vec, Bip.Z, sum_arrow_prod, sum_mul_sum]
  --> ⊢ ∑ x, ∑ x_1, ∑ x_2, ∑ i, ∑ j, t.M.wt x_1 i * (twoPlanes β).wt (t.col ∘ x_1) x * (u.M.wt x_2 j * (twoPlanes β).wt (u.col ∘ x_2) x) = ∑ s, ∑ t_1, ∑ x, ∑ x_1, ∑ x_2, (slab2 β t u).wt (fun i => (s i, t_1 i)) fun i => (x i, x_1 i, x_2 i)
  iterate 3 refine sum_comm.trans (sum_congr rfl fun _ _ => ?_)
  --> x✝⁵ : Fin b × Fin c → t.A;  x✝⁴ : x✝⁵ ∈ univ;  x✝³ : Fin b × Fin c → u.A;  x✝² : x✝³ ∈ univ
  --> x✝¹ : Fin b × Fin c → t.B;  x✝ : x✝¹ ∈ univ
  --> ⊢ ∑ x, ∑ j, t.M.wt x✝⁵ x✝¹ * (twoPlanes β).wt (t.col ∘ x✝⁵) x * (u.M.wt x✝³ j * (twoPlanes β).wt (u.col ∘ x✝³) x) = ∑ x, ∑ x_1, (slab2 β t u).wt (fun i => (x✝⁵ i, x✝³ i)) fun i => (x✝¹ i, x i, x_1 i)
  refine sum_congr rfl fun m _ => sum_congr rfl fun _ _ => ?_
  --> x✝⁷ : x✝⁸ ∈ univ;  x✝⁵ : x✝⁶ ∈ univ;  x✝³ : x✝⁴ ∈ univ;  m : Plane b c;  x✝² : m ∈ univ
  --> x✝¹ : Fin b × Fin c → u.B
  --> ⊢ t.M.wt x✝⁸ x✝⁴ * (twoPlanes β).wt (t.col ∘ x✝⁸) m * (u.M.wt x✝⁶ x✝¹ * (twoPlanes β).wt (u.col ∘ x✝⁶) m) = (slab2 β t u).wt (fun i => (x✝⁸ i, x✝⁶ i)) fun i => (x✝⁴ i, m i, x✝¹ i)
  simp only [Bip.wt, wtz, wtt, slab2, twoPlanes, Trial2.Ku, Pi.one_apply, one_mul, prod_mul_distrib, Function.comp, ← W_half β (m _) (m _)]
  ring

theorem slab0_ok : (slab0 t u).Ok :=
  ⟨fun _ => mul_nonneg (mul_nonneg (t.ok.wA _) (u.ok.wA _)) (by positivity), fun _ => mul_nonneg (t.ok.wB _) (u.ok.wB _),
    t.ok.KA.kron u.ok.KA, t.ok.KB.kron u.ok.KB, fun _ _ => mul_nonneg (t.ok.Kt ..) (u.ok.Kt ..)⟩

theorem slab1_ok (hβ : 0 ≤ β) : (slab1 β t u).Ok :=
  ⟨fun _ => mul_nonneg (t.ok.wA _) (u.ok.wB _), fun _ => mul_nonneg (t.ok.wB _) (u.ok.wA _), (t.isKer_Ku hβ).kron u.ok.KB,
    t.ok.KB.kron (u.isKer_Ku hβ), fun _ _ => mul_nonneg (mul_nonneg (t.ok.Kt ..) (W_pos ..).le) (u.ok.Kt ..)⟩

theorem slab2_ok (hβ : 0 ≤ β) : (slab2 β t u).Ok :=
  ⟨fun _ => mul_nonneg (t.ok.wA _) (u.ok.wA _), fun _ => mul_nonneg (t.ok.wB _) (u.ok.wB _), (t.isKer_Ku hβ).kron (u.isKer_Ku hβ),
    t.ok.KB.kron ((isKer_W hβ).kron u.ok.KB), fun _ _ => mul_nonneg (mul_nonneg (t.ok.Kt ..) (mul_pos (W_pos ..) (W_pos ..)).le) (u.ok.Kt ..)⟩

/-- Gives `.nonneg`, `.left`/`.right`, `.le_pow`, `.le_exp`, `.le_rpow`, `.exp_le` in `b`, `c`. -/
theorem isRP_mom2 (hβ : 0 ≤ β) (k : ℕ) : IsRP (mom2 β t u k) := by
  induction k generalizing u with
  --> ⊢ IsRP (mom2 β t u 0)
  | zero => exact mom2_zero t u β ▸ (slab0_ok t u).isRP
  | succ k ih =>
    --> ih : ∀ (u : Trial2), IsRP (mom2 β t u k)  ⊢ IsRP (mom2 β t u (k + 1))
    convert ih (u.step hβ) using 1
    --> ⊢ mom2 β t u (k + 1) = mom2 β t (u.step hβ) k
    ext b c
    --> b c : ℕ  ⊢ mom2 β t u (k + 1) b c = mom2 β t (u.step hβ) k b c
    rw [mom2, mom2, u.vec_step, mulVec_mulVec, pow_succ]

end
end Potts
end

section -- Fast.Gate
/-! The columns and kernels of N.Gate. -/
namespace Potts.Fast
noncomputable section
open Numerics Finset

abbrev Sig (s X : ℕ) := (h : Fin (gt_nT s X)) × (Fin (gt_r s X h) ↪ Fin (gt_q s))

def clr {a q : ℕ} (e : Fin a → Fin q) (i : ℕ) : ℕ := if h : i < a then e ⟨i, h⟩ else 0

variable (s X Y : ℕ)

def gid (v h j : ℕ) (c d : ℕ → ℕ) : ℕ :=
  gt_id (gt_gate s X Y v) (gt_ty s X v h) (gt_ty s Y v j) (∑ l ∈ range (gt_ar s Y v j),
    (∑ i ∈ range (gt_ar s X v h), if c (gt_pos s X v h i) = d (gt_pos s Y v j l) then i + 1 else 0) * 4 ^ l)

def bare (σ : Sig s X) (τ : Sig s Y) : ℝ := ∏ v ∈ range 4, gt_val
  (if gt_class s X v ≤ gt_class s Y v then gid s X Y v σ.1 τ.1 (clr σ.2) (clr τ.2) else gid s Y X v τ.1 σ.1 (clr τ.2) (clr σ.2))

def Ker (σ : Sig s X) (τ : Sig s Y) : ℝ := if X < 2 ∧ Y < 2 then gt_scale s (X + Y) * gt_d s X σ.1 * gt_d s Y τ.1 * bare s X Y σ τ else 1

end
end Potts.Fast
end

section -- Circ2.Unit
/-! The trial states of N.Unit (owner: helper4). -/
namespace Potts.Circ2
noncomputable section
open Finset Numerics
open Fast (clr)

variable {a b q B i j l X Y : ℕ} {f : ℕ → ℕ}

/-! ### Tuples as numbers -/

def num (B a : ℕ) (f : ℕ → ℕ) : ℕ := ∑ i ∈ range a, f i * B ^ i

theorem num_congr {g : ℕ → ℕ} (h : ∀ i < a, f i = g i) : num B a f = num B a g :=
  sum_congr rfl fun i hi => by rw [h i (mem_range.1 hi)]

theorem num_eq (h : ∀ i < a, f i < B) : num B a f = finFunctionFinEquiv fun i : Fin a => ⟨f i, h i i.2⟩ :=
  sum_range _

theorem num_lt (h : ∀ i < a, f i < B) : num B a f < B ^ a := num_eq h ▸ Fin.is_lt _

theorem num_dig (h : ∀ i < a, f i < B) (hi : i < a) : num B a f / B ^ i % B = f i := by
  rw [num_eq h, ← finFunctionFinEquiv_symm_apply_val _ ⟨i, hi⟩, Equiv.symm_apply_apply]

theorem num_self {x : ℕ} (h : x < B ^ a) : num B a (x / B ^ · % B) = x :=
  (sum_range _).trans (congrArg Fin.val (finFunctionFinEquiv.apply_symm_apply ⟨x, h⟩))

theorem un_clr_eq (x i : ℕ) : un_clr x i = x / 32 ^ i % 32 := by
  induction i generalizing x <;> rw [un_clr] <;> simp [*, pow_succ', Nat.div_div_eq_div_mul]

def dig (m l : ℕ) : ℕ := m / 4 ^ l % 4

theorem clr_fin (e : Fin a ↪ Fin q) (i : Fin a) : clr e i = e i := dif_pos i.2

theorem clr_lt (e : Fin a ↪ Fin q) (h : i < a) : clr e i < q := by simp [clr, h]

theorem clr_inj (e : Fin a ↪ Fin q) (hi : i < a) (hl : l < a) : clr e i = clr e l ↔ i = l := by
  simp [clr, hi, hl, Fin.val_inj]

theorem clr_ext {e e' : Fin a ↪ Fin q} (h : ∀ i < a, clr e i = clr e' i) : e = e' := by
  ext i; simpa only [clr_fin] using h i i.2

def enc (e : Fin a ↪ Fin q) : ℕ := num 32 a (clr e)

theorem enc_lt (hq : q ≤ 32) (e : Fin a ↪ Fin q) : enc e < 32 ^ a := num_lt fun _ h => (clr_lt e h).trans_le hq

theorem clr_enc (hq : q ≤ 32) (e : Fin a ↪ Fin q) (hi : i < a) : un_clr (enc e) i = clr e i :=
  (un_clr_eq ..).trans (num_dig (fun _ h => (clr_lt e h).trans_le hq) hi)

theorem enc_inj (hq : q ≤ 32) : (enc (a := a) (q := q)).Injective := fun e e' h =>
  clr_ext fun i hi => by rw [← clr_enc hq e hi, h, clr_enc hq e' hi]

theorem ok_iff {x : ℕ} : un_ok q a x = 1 ↔
    ∀ i < a, ∀ l < a, un_clr x i < q ∧ (un_clr x i = un_clr x l → i = l) := by
  simp only [un_ok, prod_eq_one_iff, mem_range, Nat.one_ne_zero.ite_eq_left_iff, ← imp_iff_not_or]

theorem ok_enc (hq : q ≤ 32) (e : Fin a ↪ Fin q) (h : ∀ i, e i < B) : un_ok B a (enc e) = 1 :=
  ok_iff.2 fun i hi l hl => by
    --> ⊢ un_clr (enc e) i < B ∧ (un_clr (enc e) i = un_clr (enc e) l → i = l)
    rw [clr_enc hq e hi, clr_enc hq e hl]
    --> ⊢ clr (⇑e) i < B ∧ (clr (⇑e) i = clr (⇑e) l → i = l)
    exact ⟨clr_fin e ⟨i, hi⟩ ▸ h _, (clr_inj e hi hl).1⟩

theorem sum_enc {M : Type} [AddCommMonoid M] (hq : q ≤ 32) (F : ℕ → M) :
    (∑ x ∈ range (32 ^ a), if un_ok q a x = 1 then F x else 0) = ∑ e : Fin a ↪ Fin q, F (enc e) := …  -- left out, as it's much like another proof

/-- Which colours of `c` equal which colours of `d`. -/
def code (a b : ℕ) (c d : ℕ → ℕ) : ℕ := num 4 b fun l => ∑ i ∈ range a, if c i = d l then i + 1 else 0

theorem code_congr {c d c' d' : ℕ → ℕ} (h : ∀ i < a, ∀ l < b, c i = d l ↔ c' i = d' l) :
    code a b c d = code a b c' d' :=
  num_congr fun l hl => sum_congr rfl fun i hi => if_congr (h i (mem_range.1 hi) l hl) rfl rfl

theorem code_spec {c : ℕ → ℕ} (ha : a ≤ 3) (hc : ∀ i < a, ∀ l < a, c i = c l → i = l) (b : ℕ) (d : ℕ → ℕ) :
    code a b c d < 4 ^ b ∧ ∀ l < b, dig (code a b c d) l ≤ a ∧
      ∀ i < a, dig (code a b c d) l = i + 1 ↔ c i = d l := …  -- left out, as it's much like another proof

theorem code_enc (hq : q ≤ 32) (e : Fin a ↪ Fin q) (e' : Fin b ↪ Fin q) :
    un_code a b (enc e) (enc e') = code a b (clr e) (clr e') :=
  code_congr fun i hi l hl => by rw [clr_enc hq e hi, clr_enc hq e' hl]

theorem clr_smul (g : Equiv.Perm (Fin q)) (e : Fin a ↪ Fin q) (e' : Fin b ↪ Fin q) (hi : i < a) (hl : l < b) :
    clr ⇑(g • e) i = clr ⇑(g • e') l ↔ clr e i = clr e' l := by
  simp [clr, hi, hl, Fin.val_inj, Function.Embedding.smul_apply]

/-- Up to a permutation, `e` is `0, 1, …` and `e'` has small colours. -/
theorem exists_normal (h : a + b ≤ q) (e : Fin a ↪ Fin q) (e' : Fin b → Fin q) :
    ∃ g : Equiv.Perm (Fin q), (∀ i, (g (e i)).1 = i) ∧ ∀ l, g (e' l) < a + b := …  -- left out, as it's much like another proof

/-! ### Units -/

abbrev US (j X : ℕ) := (t : Fin (un_n j X)) × (Fin (un_ar j X t) ↪ Fin (un_q j))

theorem q_le (j : ℕ) : un_q j ≤ 32 := by unfold un_q; omega

def ucol (x : US j X) : Col := ⟨if un_sp j X x.1 = 1 then 29 else clr x.2 0, by
  --> ⊢ (if un_sp j X ↑x.fst = 1 then 29 else clr (⇑x.snd) 0) < 30
  unfold clr; split_ifs
  --> h✝ : un_sp j X ↑x.fst = 1  ⊢ 29 < 30
  exacts [by omega, (Fin.is_lt _).trans_le (Nat.sub_le ..), by omega]⟩

def ucode (x : US j X) (y : US j Y) : ℕ := code (un_ar j X x.1) (un_ar j Y y.1) (clr x.2) (clr y.2)

def tabK (tab : ℕ → ℕ → ℕ → ℝ) (x : US j X) (y : US j Y) : ℝ := tab x.1 y.1 (ucode x y)

/-- For `X ≤ Y`. -/
abbrev uK : US j X → US j Y → ℝ := tabK (un_K j (X + Y))

theorem tabK_smul (tab : ℕ → ℕ → ℕ → ℝ) (g : Equiv.Perm (Fin (un_q j))) (x : US j X) (y : US j Y) :
    tabK tab (g • x) (g • y) = tabK tab x y :=
  congrArg _ (code_congr fun _ hi _ hl => clr_smul g x.2 y.2 hi hl)

theorem sum_US {M : Type} [AddCommMonoid M] (F : ℕ → ℕ → M) :
    (∑ t ∈ range (un_n j X), ∑ x ∈ range (32 ^ un_ar j X t), if un_ok (un_q j) (un_ar j X t) x = 1 then F t x else 0) =
      ∑ x : US j X, F x.1 (enc x.2) := by
  simp only [sum_enc (q_le j)]
  --> ⊢ ∑ x ∈ range (un_n j X), ∑ e, F x (enc e) = ∑ x, F (↑x.fst) (enc x.snd)
  rw [sum_range, Fintype.sum_sigma]

theorem cnt_eq (j X g : ℕ) : un_cnt j X g = ∑ x : US j X, if (ucol x).1 = g then 1 else 0 := by
  rw [un_cnt, sum_US]
  --> ⊢ (∑ x, if (if un_sp j X ↑x.fst = 1 then 29 else un_clr (enc x.snd) 0) = g then 1 else 0) = ∑ x, if ↑(ucol x) = g then 1 else 0
  refine sum_congr rfl fun x _ => ?_
  --> x : US j X;  x✝ : x ∈ univ  ⊢ (if … then 1 else 0) = if ↑(ucol x) = g then 1 else 0
  suffices h : un_clr (enc x.2) 0 = clr x.2 0 by rw [h]; /-> h : un_clr (enc x.snd) 0 = clr (⇑x.snd) 0  ⊢ (if (if un_sp j X ↑x.fst = 1 then 29 else clr (⇑x.snd) 0) = g then 1 else 0) = if ↑(ucol x) = g then 1 else 0 -/ rfl
  rcases (un_ar j X x.1).eq_zero_or_pos with h | h
  --> h : un_ar j X ↑x.fst = 0
  · simp [un_clr_eq, enc, num, clr, h]
  --> h : un_ar j X ↑x.fst > 0
  · exact clr_enc (q_le j) _ h

theorem sum_cnt (j X : ℕ) (F : ℕ → ℕ) : ∑ g ∈ range 30, un_cnt j X g * F g = ∑ x : US j X, F (ucol x) := by
  simp only [cnt_eq, sum_mul]
  --> ⊢ ∑ x ∈ range 30, ∑ i, (if ↑(ucol i) = x then 1 else 0) * F x = ∑ x, F ↑(ucol x)
  rw [sum_comm]
  --> ⊢ ∑ y, ∑ x ∈ range 30, (if ↑(ucol y) = x then 1 else 0) * F x = ∑ x, F ↑(ucol x)
  simp

theorem card_US (j X : ℕ) : un_card j X = Fintype.card (US j X) := by
  simpa only [mul_one, un_card, Fintype.card_eq_sum_ones] using sum_cnt j X fun _ => 1

theorem Kx_eq (x y : US j X) : un_Kx j X x.1 (enc x.2) y.1 (enc y.2) = uK x y := by
  rw [un_Kx, code_enc (q_le j), uK, tabK, ucode]

theorem psd_of_near {S T : Type} [Fintype S] [Fintype T] [DecidableEq S] {K : S → S → ℝ} (L : Matrix S T ℝ) (ε : ℝ)
    (h : ∀ x y, K x y = K y x ∧ |K x y - ∑ z, L x z * L y z - if x = y then ε else 0| * Fintype.card S ≤ ε) :
    (Matrix.of K).PosSemidef := …  -- left out, as it's much like another proof

theorem psd_of_blind {S T : Type} [Fintype S] [DecidableEq T] {K : S → S → ℝ} (L : Matrix S S ℝ) (ε : ℝ) (f : S → T) (k : T → T → ℝ)
    (h : ∀ x y, K x y = K y x ∧ |K x y - ∑ z, L x z * L y z - if f x = f y then ε else 0| * Fintype.card S ≤ ε ∧ K x y = k (f x) (f y)) :
    (Matrix.of K).PosSemidef := by
  let g := Set.rangeSplitting f
  have e (x) : f (g x) = x := Set.apply_rangeSplitting f x
  convert (psd_of_near (K := fun x y => K (g x) (g y)) (fun x => L (g x)) ε fun x y => ⟨(h ..).1, (h (g x) (g y)).2.1.trans' ?_⟩).submatrix (Set.rangeFactorization f) using 1
  --> ⊢ Matrix.of K = (Matrix.of fun x y => K (g x) (g y)).submatrix (Set.rangeFactorization f) (Set.rangeFactorization f)
  · ext; /-> i✝ j✝ : S  ⊢ Matrix.of K i✝ j✝ = … (Set.rangeFactorization f) (Set.rangeFactorization f) i✝ j✝ -/ simp [(h ..).2.2, e]
  --> x y : ↑(Set.range f)
  --> ⊢ |K (g x) (g y) - ∑ z, L (g x) z * L (g y) z - if x = y then ε else 0| * ↑(Fintype.card ↑(Set.range f)) ≤ |K (g x) (g y) - ∑ z, L (g x) z * L (g y) z - if f (g x) = f (g y) then ε else 0| * ↑(Fintype.card S)
  · simp only [e, Subtype.val_inj]; gcongr; /-> ⊢ Fintype.card ↑(Set.range f) ≤ Fintype.card S -/ exact Fintype.card_range_le f

theorem enc_iff {a b q} (h : q ≤ 32) (g : Equiv.Perm (Fin q)) (e : Fin a ↪ Fin q) (f : Fin b ↪ Fin q) : a = b ∧ enc (g • e) = enc (g • f) ↔ a = b ∧ clr e = clr f := by
  refine and_congr_right fun k => ?_
  --> k : a = b  ⊢ enc (g • e) = enc (g • f) ↔ clr ⇑e = clr ⇑f
  subst k
  --> f : Fin a ↪ Fin q
  refine ⟨fun k => by rw [MulAction.injective g (show g • e = g • f from enc_inj h k)], fun k => ?_⟩
  --> k : clr ⇑e = clr ⇑f  ⊢ enc (g • e) = enc (g • f)
  rw [show e = f by ext i; /-> i : Fin a  ⊢ ↑(e i) = ↑(f i) -/ simpa [clr] using congrFun k i]

theorem US_lt (x : US j X) : j < gt_n ∧ X < 2 := by
  have := (ite_ne_right_iff.1 x.1.pos.ne').1; /-> this : 3 * j < gt_n ∧ X < 2 -/ omega

variable (h : Facts_Unit)
include h

theorem US_type (x : US j X) : un_ar j X x.1 ≤ 3 ∧ 0 ≤ gt_w j X x.1 ∧
    (X = 1 ∨ un_sp j X x.1 = 1 ∧ j % 2 = 1 ∨ un_sp j X x.1 = 0 ∧ 0 < un_ar j X x.1) :=
  h.type j (US_lt x).1 X (US_lt x).2 _ x.1.2

theorem uK_psd : (Matrix.of (@uK j X X)).PosSemidef := by
  classical
  refine psd_of_blind (fun x y => tabK (un_L j X) x y / √(un_card j X)) (un_eps j X) (fun x => (un_rep j X x.1, un_ar j X x.1, clr x.2))
    (fun x y => un_K j (X + X) x.1 y.1 (code x.2.1 y.2.1 x.2.2 y.2.2)) fun x y => ?_
  --> x y : US j X  ⊢ (long)
  obtain ⟨g, h1, h2⟩ := exists_normal (by
    --> ⊢ un_ar j X ↑x.fst + un_ar j X ↑y.fst ≤ un_q j
    have := (US_type h x).1; have := (US_type h y).1
    --> this✝ : un_ar j X ↑x.fst ≤ 3;  this : un_ar j X ↑y.fst ≤ 3
    unfold un_q; omega) x.2 y.2
  --> g : Equiv.Perm (Fin (un_q j));  h1 : ∀ (i : Fin (un_ar j X ↑x.fst)), ↑(g (x.snd i)) = ↑i
  --> h2 : ∀ (l : Fin (un_ar j X ↑y.fst)), ↑(g (y.snd l)) < un_ar j X ↑x.fst + un_ar j X ↑y.fst  ⊢ (long)
  have := ((h.pair j (US_lt x).1 X (US_lt x).2 _ (g • x).1.2 _ (enc_lt (q_le j) (g • x).2)).neg_resolve_left
    (prod_eq_one fun i hi => if_pos ((clr_enc (q_le j) _ (mem_range.1 hi)).trans
      ((dif_pos (mem_range.1 hi)).trans (h1 _)))) _ (g • y).1.2 _
    (enc_lt (q_le j) (g • y).2)).neg_resolve_left (ok_enc (q_le j) _ h2)
  --> this : un_pair j X (↑(g • x).fst) (enc (g • x).snd) (↑(g • y).fst) (enc (g • y).snd) = 1  ⊢ (long)
  have L (x y : US j X) : un_Lx j X x.1 (enc x.2) y.1 (enc y.2) = tabK (un_L j X) x y := by
    rw [un_Lx, code_enc (q_le j), tabK, ucode]
  rw [un_pair, Nat.one_ne_zero.ite_eq_left_iff, un_LL, sum_US, ← (MulAction.bijective g).sum_comp] at this
  have e : un_ar j X (g • x).1 = un_ar j X (g • y).1 ∧ enc (g • x).2 = enc (g • y).2 ↔ _ := enc_iff (q_le j) g x.2 y.2
  --> e : un_ar j X ↑(g • x).fst = un_ar j X ↑(g • y).fst ∧ enc (g • x).snd = enc (g • y).snd ↔ un_ar j X ↑x.fst = un_ar j X ↑y.fst ∧ clr ⇑x.snd = clr ⇑y.snd
  --> ⊢ (long)
  have c : un_code (un_ar j X (g • x).1) (un_ar j X (g • y).1) (enc (g • x).2) (enc (g • y).2) = _ := (code_enc (q_le j) ..).trans (code_congr fun _ hi _ hl => clr_smul g x.2 y.2 hi hl)
  --> c : un_code (un_ar j X ↑(g • x).fst) (un_ar j X ↑(g • y).fst) (enc (g • x).snd) (enc (g • y).snd) = code (un_ar j X ↑(g • x).fst) (un_ar j X ↑(g • y).fst) (clr ⇑x.snd) (clr ⇑y.snd)
  --> ⊢ (long)
  simp only [e, c] at this
  simpa only [Kx_eq, L, tabK_smul, card_US, Prod.mk.injEq, div_mul_div_comm, ← sum_div,
    Real.mul_self_sqrt (Nat.cast_nonneg _)] using! this

theorem US_code (x : US j X) (y : US j Y) : ucode x y < 4 ^ un_ar j Y y.1 ∧ ∀ l < un_ar j Y y.1,
    dig (ucode x y) l ≤ un_ar j X x.1 ∧ ∀ i < un_ar j X x.1, dig (ucode x y) l = i + 1 ↔ clr x.2 i = clr y.2 l :=
  code_spec (US_type h x).1 (fun _ hi _ hl => (clr_inj _ hi hl).1) ..

theorem uK_nonneg (x : US j X) (y : US j Y) : 0 ≤ uK x y :=
  h.pos j (US_lt x).1 X (US_lt x).2 _ x.1.2 Y (US_lt y).2 _ y.1.2 _ (US_code h x y).1

/-- It has no states if `j` is too large. -/
@[reducible] def trial (j : ℕ) : Trial2 where
  A := US j 0
  B := US j 1
  col := ucol
  M := ⟨(gt_w j 0 ·.1), (gt_w j 1 ·.1), uK, uK, uK⟩
  ok := ⟨fun x => (US_type h x).2.1, fun x => (US_type h x).2.1, ⟨uK_nonneg h, uK_psd h⟩, ⟨uK_nonneg h, uK_psd h⟩, uK_nonneg h⟩

theorem trial_inv (g : Equiv.Perm Col) (hg : j % 2 = 1 → g 29 = 29) : (trial h j).Inv g := by
  let c : Fin (un_q j) → Col := Fin.castLE (Nat.sub_le ..)
  have lt (i : Fin (un_q j)) : (g (c i)).1 < 30 - j % 2 := by
    have : (c i).1 < 30 - j % 2 := i.2
    by_contra k
    --> k : ¬↑(g (c i)) < 30 - j % 2  ⊢ False
    have e : g (c i) = g 29 := by rw [hg (by omega)]; exact Fin.ext (show _ = 29 by omega)
    have : (c i).1 = 29 := congrArg Fin.val (g.injective e)
    omega
  have inj : Function.Injective fun i => (⟨_, lt i⟩ : Fin (un_q j)) := fun i l e =>
    Fin.castLE_injective _ (g.injective (Fin.ext (Fin.mk.inj e)))
  --> inj : Function.Injective fun i => ⟨↑(g (c i)), ⋯⟩
  let π : Equiv.Perm (Fin (un_q j)) := .ofBijective _ inj.bijective_of_finite
  refine ⟨MulAction.toPerm π, MulAction.toPerm π, fun x => Fin.ext ?_, fun _ => rfl, fun _ => rfl,
    by simp only [MulAction.toPerm_apply, uK, tabK_smul, implies_true, and_self]⟩
  --> x : (trial h j).A  ⊢ ↑((trial h j).col ((MulAction.toPerm π) x)) = ↑(g ((trial h j).col x))
  rcases (US_type h x).2.2.resolve_left nofun with ⟨h1, h2⟩ | ⟨h1, h2⟩
  --> h1 : un_sp j 0 ↑x.fst = 1;  h2 : j % 2 = 1
  · rw [show (trial h j).col x = 29 from Fin.ext (if_pos h1), hg (by omega)]
    --> ⊢ ↑((trial h j).col ((MulAction.toPerm π) x)) = ↑29
    exact if_pos h1
  --> h1 : un_sp j 0 ↑x.fst = 0;  h2 : 0 < un_ar j 0 ↑x.fst
  · replace h1 : un_sp j 0 x.1 ≠ 1 := by omega
    rw [show (trial h j).col x = c (x.2 ⟨0, h2⟩) from Fin.ext ((if_neg h1).trans (dif_pos h2))]
    --> ⊢ ↑((trial h j).col ((MulAction.toPerm π) x)) = ↑(g (c (x.snd ⟨0, h2⟩)))
    exact (if_neg h1).trans (dif_pos h2)

theorem trial_isD (j : ℕ) (e : j % 2 = 0) : (trial h j).IsD :=
  fun g => trial_inv h g (by omega)

theorem trial_isO (j : ℕ) : (trial h j).IsO := fun g hg => trial_inv h g fun _ => hg

end
end Potts.Circ2
end

section -- Circ2.Slab
/-! `Fast.Ker s` is the slab of moment `s % 3` between the trials `gt_j (s / 3)` (owner: helper4). -/
namespace Potts.Circ2
noncomputable section
open Finset Numerics
open Fast (clr Sig gid bare Ker)

variable {s X Y Z Z' v i l a b q : ℕ}

def hue (e : Fin a ↪ Fin q) (i : ℕ) : ℕ := if i < a then clr e i else q

/-- Colour `i` of view `v`, or `gt_q s` if there is none. -/
def look (x : Sig s X) (v i : ℕ) : ℕ := if i < gt_ar s X v x.1 then clr x.2 (gt_pos s X v x.1 i) else gt_q s

def spin (x : Sig s X) (v : ℕ) : Col := ⟨min (look x v 0) 29, by omega⟩

def fac (x : Sig s X) (y : Sig s Y) (v : ℕ) : ℝ := gt_val (gid s X Y v x.1 y.1 (clr x.2) (clr y.2))

theorem fac_eq (x : Sig s X) (y : Sig s Y) (v : ℕ) : fac x y v = gt_val (gt_id (gt_gate s X Y v) (gt_ty s X v x.1) (gt_ty s Y v y.1)
    (code (gt_ar s X v x.1) (gt_ar s Y v y.1) (look x v) (look y v))) :=
  congrArg _ (congrArg _ (code_congr fun i hi l hl => by rw [look, look, if_pos hi, if_pos hl]))

theorem bare_eq (x : Sig s X) (y : Sig s Y) :
    bare s X Y x y = ∏ v ∈ range 4, if gt_class s X v ≤ gt_class s Y v then fac x y v else fac y x v :=
  prod_congr rfl fun _ _ => apply_ite ..

def bip (s : ℕ) : Bip (Sig s 0) (Sig s 1) := ⟨1, 1, Ker s 0 0, Ker s 1 1, Ker s 0 1⟩

/-- `e` identifies class `X` with `(w, K)`. -/
structure Side {A : Type} (e : Sig s X → A) (w : A → ℝ) (K : A → A → ℝ) : Prop where
  inj : e.Injective
  surj : ∀ a, w a ≠ 0 → ∃ x, e x = a
  w_eq : ∀ x, gt_d s X x.1 ^ 4 = w (e x)
  K_eq : ∀ x y, bare s X X x y = K (e x) (e y)

structure Iso {A B : Type} (N : Bip A B) (e : Sig s 0 → A) (f : Sig s 1 → B) : Prop where
  A : Side e N.wA N.KA
  B : Side f N.wB N.KB
  Kt : ∀ x y, bare s 0 1 x y = N.Kt (e x) (f y)

structure Ok (s X : ℕ) : Prop where
  un : Facts_Unit
  vw : Facts_View
  hs : s < gt_n
  hX : X < 2

namespace Ok
variable (h : Ok s X) (h' : Ok s Y) (x : Sig s X) (y : Sig s Y)
include h

theorem A : Ok s 0 := { h with hX := two_pos }
theorem B : Ok s 1 := { h with hX := one_lt_two }

theorem pos_lt (hv : v < 4) (hi : i < gt_ar s X v x.1) : gt_pos s X v x.1 i < gt_r s X x.1 :=
  (h.vw.pos s h.hs X h.hX _ x.1.2 v hv i hi).1

theorem look_lt (hv : v < 4) (hi : i < gt_ar s X v x.1) : look x v i < 30 - s / 3 % 2 :=
  (if_pos hi).trans_lt (clr_lt _ (h.pos_lt x hv hi))

theorem look_eq {u : ℕ} (hu : u < 4) (hv : v < 4) : look x u i = look x v l ↔ vw_at s X u x.1 i = vw_at s X v x.1 l := by
  have r : gt_r s X x.1 ≤ 30 - _ := Fin.nonempty_embedding_iff.1 ⟨x.2⟩
  --> r : gt_r s X ↑x.fst ≤ 30 - s / 3 % 2
  have k {v} (hv : v < 4) (i) (hi : i < _) := And.intro (h.pos_lt x hv hi) (clr_lt x.2 (h.pos_lt x hv hi))
  --> k : ∀ {v : ℕ}, v < 4 → ∀ i < gt_ar s X v ↑x.fst, gt_pos s X v (↑x.fst) i < gt_r s X ↑x.fst ∧ clr (⇑x.snd) (gt_pos s X v (↑x.fst) i) < gt_q s
  have k1 := k hu i
  --> k1 : i < gt_ar s X u ↑x.fst → gt_pos s X u (↑x.fst) i < gt_r s X ↑x.fst ∧ clr (⇑x.snd) (gt_pos s X u (↑x.fst) i) < gt_q s
  have k2 := k hv l
  --> k2 : l < gt_ar s X v ↑x.fst → gt_pos s X v (↑x.fst) l < gt_r s X ↑x.fst ∧ clr (⇑x.snd) (gt_pos s X v (↑x.fst) l) < gt_q s
  unfold look vw_at
  --> ⊢ ((if i < gt_ar s X u ↑x.fst then clr (⇑x.snd) (gt_pos s X u (↑x.fst) i) else gt_q s) = if l < gt_ar s X v ↑x.fst then clr (⇑x.snd) (gt_pos s X v (↑x.fst) l) else gt_q s) ↔ (if i < gt_ar s X u ↑x.fst then gt_pos s X u (↑x.fst) i else 99) = if l < gt_ar s X v ↑x.fst then gt_pos s X v (↑x.fst) l else 99
  split_ifs with a b
  --> a : i < gt_ar s X u ↑x.fst;  b : l < gt_ar s X v ↑x.fst
  --> ⊢ … = … ↔ gt_pos s X u (↑x.fst) i = gt_pos s X v (↑x.fst) l
  exacts [clr_inj _ (k1 a).1 (k2 b).1, by omega, by omega, by omega]

theorem look_inj (hv : v < 4) (i) (hi : i < gt_ar s X v x.1) (l) (hl : l < gt_ar s X v x.1) (e : look x v i = look x v l) : i = l := by
  rw [h.look_eq x hv hv, vw_at, vw_at, if_pos hi, if_pos hl] at e
  --> e : gt_pos s X v (↑x.fst) i = gt_pos s X v (↑x.fst) l
  exact ((h.vw.pos s h.hs X h.hX _ x.1.2 v hv i hi).2 l hl).neg_resolve_left e

theorem unit (e : v < 2 ∧ (X + v * (s % 3)) % 2 = Z) :
    gt_ty s X v x.1 < un_n (gt_j (s / 3) v) Z ∧ gt_ar s X v x.1 = un_ar (gt_j (s / 3) v) Z (gt_ty s X v x.1) :=
  e.2 ▸ h.vw.unit s h.hs X h.hX _ x.1.2 v e.1

/-- The top (`v = 0`) or bottom unit. -/
def part (v Z : ℕ) (e : v < 2 ∧ (X + v * (s % 3)) % 2 = Z := by omega) : US (gt_j (s / 3) v) Z :=
  ⟨⟨_, (h.unit x e).1⟩, fun i => ⟨look x v i, (h.look_lt x (by omega) (i.2.trans_eq (h.unit x e).2.symm)).trans_eq (by simp [un_q, gt_j])⟩, fun i l k =>
    Fin.ext (h.look_inj x (v := v) (by omega) _ (i.2.trans_eq (h.unit x e).2.symm) _ (l.2.trans_eq (h.unit x e).2.symm) (Fin.mk.inj k))⟩

theorem part_fst (e) : (h.part x v Z e).1.1 = gt_ty s X v x.1 := rfl

theorem clr_part (e) (hi : i < gt_ar s X v x.1) : clr (h.part x v Z e).2 i = look x v i := dif_pos (hi.trans_eq (h.unit x e).2)

theorem hue_part (e) : hue (h.part x v Z e).2 i = look x v i :=
  ite_congr congr(i < $((h.unit x e).2.symm)) (fun hi => (h.clr_part x e hi).trans (if_pos hi)) fun _ => by simp [un_q, gt_j, gt_q]

theorem ucol_part (e) : (ucol (h.part x v 0 e)).1 = look x v (9 * un_sp (gt_j (s / 3) v) 0 (gt_ty s X v x.1)) := by
  obtain ⟨a, b, c | ⟨c, d⟩ | ⟨c, d⟩⟩ := US_type h.un (h.part x v 0 e)
  --> a : un_ar (gt_j (s / 3) v) 0 ↑(h.part x v 0 e).fst ≤ 3
  --> b : 0 ≤ gt_w (gt_j (s / 3) v) 0 ↑(h.part x v 0 e).fst;  c : 0 = 1
  · omega
  --> a : un_ar (gt_j (s / 3) v) 0 ↑(h.part x v 0 e).fst ≤ 3
  --> b : 0 ≤ gt_w (gt_j (s / 3) v) 0 ↑(h.part x v 0 e).fst
  --> c : un_sp (gt_j (s / 3) v) 0 ↑(h.part x v 0 e).fst = 1;  d : gt_j (s / 3) v % 2 = 1
  all_goals rw [← h.hue_part x e, ← h.part_fst x e, c, hue]
  --> ⊢ ↑(ucol (h.part x v 0 e)) = if 9 * 1 < un_ar (gt_j (s / 3) v) 0 ↑(h.part x v 0 e).fst then clr (⇑(h.part x v 0 e).snd) (9 * 1) else un_q (gt_j (s / 3) v)
  · rw [if_neg (by omega)]; /-> ⊢ ↑(ucol (h.part x v 0 e)) = un_q (gt_j (s / 3) v) -/ exact (if_pos c).trans (show _ = 30 - _ by omega)
  --> c : un_sp (gt_j (s / 3) v) 0 ↑(h.part x v 0 e).fst = 0
  --> d : 0 < un_ar (gt_j (s / 3) v) 0 ↑(h.part x v 0 e).fst
  --> ⊢ ↑(ucol (h.part x v 0 e)) = if 9 * 0 < un_ar (gt_j (s / 3) v) 0 ↑(h.part x v 0 e).fst then clr (⇑(h.part x v 0 e).snd) (9 * 0) else un_q (gt_j (s / 3) v)
  · rw [if_pos d]; /-> ⊢ ↑(ucol (h.part x v 0 e)) = clr (⇑(h.part x v 0 e).snd) (9 * 0) -/ exact if_neg (by omega)

theorem fac_unit (v Z Z' : ℕ) (e : v < 2 ∧ (X + v * (s % 3)) % 2 = Z := by omega) (e' : v < 2 ∧ (Y + v * (s % 3)) % 2 = Z' := by omega) :
    fac x y v = uK (h.part x v Z e) (h'.part y v Z' e') := by
  rw [fac_eq, gt_gate, if_pos e.1, gt_class, gt_class, e.2, e'.2, code_congr fun i hi l hl =>
    (Eq.congr (h.clr_part x e hi) (h'.clr_part y e' hl)).symm, (h.unit x e).2, (h'.unit y e').2]; /-> ⊢ gt_val (gt_id (3 * gt_j (s / 3) v + 3 + (Z + Z')) (gt_ty s X v ↑x.fst) (gt_ty s Y v ↑y.fst) (code (un_ar (gt_j (s / 3) v) Z (gt_ty s X v ↑x.fst)) (un_ar (gt_j (s / 3) v) Z' (gt_ty s Y v ↑y.fst)) (clr ⇑(h.part x v Z e).snd) (clr ⇑(h'.part y v Z' e').snd))) = … -/ rfl

theorem spin_val (h2 : 2 ≤ v) (hv : v < s % 3 + 2) : (spin x v).1 = look x v 0 := by
  have := (h.vw.spin s h.hs X h.hX _ x.1.2 v (by omega)).resolve_left h2.not_gt
  --> this : gt_ty s X v ↑x.fst ≤ s / 3 % 2 ∧ gt_ar s X v ↑x.fst + gt_ty s X v ↑x.fst = min 1 (s % 3 + 2 - v)
  have := h.look_lt x (v := v) (i := 0) (by omega)
  --> this : 0 < gt_ar s X v ↑x.fst → look x v 0 < 30 - s / 3 % 2
  have : _ → look x v 0 = 30 - _ := (if_neg ·)
  --> this : ¬0 < gt_ar s X v ↑x.fst → look x v 0 = 30 - s / 3 % 2
  exact min_eq_left (by omega)

include h' in
theorem fac_spin (v) (h2 : 2 ≤ v) (hv : v < 4) :
    fac x y v = W (gt_gate s X Y v * beta_val / 2) (spin x v) (spin y v) := by
  have a := (h.vw.spin s h.hs X h.hX _ x.1.2 v hv).resolve_left h2.not_gt
  --> a : gt_ty s X v ↑x.fst ≤ s / 3 % 2 ∧ gt_ar s X v ↑x.fst + gt_ty s X v ↑x.fst = min 1 (s % 3 + 2 - v)
  have b := (h.vw.spin s h.hs Y h'.hX _ y.1.2 v hv).resolve_left h2.not_gt
  --> b : gt_ty s Y v ↑y.fst ≤ s / 3 % 2 ∧ gt_ar s Y v ↑y.fst + gt_ty s Y v ↑y.fst = min 1 (s % 3 + 2 - v)
  have g : gt_gate s X Y v < 3 := by unfold gt_gate; /-> ⊢ (if v < 2 then 3 * gt_j (s / 3) v + 3 + (gt_class s X v + gt_class s Y v) else if s % 3 + 2 ≤ v then 0 else if X ≠ Y then 2 else if s % 3 + X < 3 then 1 else 6 - 2 * v) < 3 -/ split_ifs <;> omega
  have c {a b c d} (ha : a < 2) (hb : b < 2) : code a b c d = if a = 1 ∧ b = 1 ∧ c 0 = d 0 then 1 else 0 := by
    interval_cases a <;> interval_cases b <;> simp [code, num]
  rw [fac_eq, c (by omega) (by omega), h.vw.potts _ g _ (by omega) _ (by omega) _ (by split <;> decide), apply_ite gt_val, W]
  --> ⊢ (if gt_ty s X v ↑x.fst = gt_ty s Y v ↑y.fst ∧ (if gt_ar s X v ↑x.fst = 1 ∧ gt_ar s Y v ↑y.fst = 1 ∧ look x v 0 = look y v 0 then 1 else 0) + gt_ty s X v ↑x.fst = 1 then gt_val (gt_gate s X Y v) else gt_val 0) = if spin x v = spin y v then Real.exp (↑(gt_gate s X Y v) * beta_val / 2) else 1
  by_cases k : s % 3 + 2 ≤ v
  --> k : s % 3 + 2 ≤ v
  · rw [gt_gate, if_neg h2.not_gt, if_pos k]; /-> ⊢ (if … then gt_val 0 else gt_val 0) = if spin x v = spin y v then Real.exp (↑0 * beta_val / 2) else 1 -/ simp [gt_val]
  --> k : ¬s % 3 + 2 ≤ v
  refine if_congr ?_ (by interval_cases gt_gate s X Y v <;> simp [gt_val, beta_x, beta_y]) (by simp [gt_val])
  --> ⊢ … ↔ spin x v = spin y v
  rw [Fin.ext_iff, h.spin_val x h2 (by omega), h'.spin_val y h2 (by omega)]
  --> ⊢ … ↔ look x v 0 = look y v 0
  rw [min_eq_left (by omega)] at a b
  --> a : gt_ty s X v ↑x.fst ≤ s / 3 % 2 ∧ gt_ar s X v ↑x.fst + gt_ty s X v ↑x.fst = 1
  --> b : gt_ty s Y v ↑y.fst ≤ s / 3 % 2 ∧ gt_ar s Y v ↑y.fst + gt_ty s Y v ↑y.fst = 1
  have := h.look_lt x (i := 0) hv
  --> this : 0 < gt_ar s X v ↑x.fst → look x v 0 < 30 - s / 3 % 2
  have := h'.look_lt y (i := 0) hv
  --> this : 0 < gt_ar s Y v ↑y.fst → look y v 0 < 30 - s / 3 % 2
  have : _ → look x v 0 = 30 - _ := (if_neg ·)
  --> this : ¬0 < gt_ar s X v ↑x.fst → look x v 0 = 30 - s / 3 % 2
  have : _ → look y v 0 = 30 - _ := (if_neg ·)
  --> this : ¬0 < gt_ar s Y v ↑y.fst → look y v 0 = 30 - s / 3 % 2
  split <;> omega

theorem d_pow : gt_d s X x.1 ^ 4 = gt_w (gt_j (s / 3) 0) (X % 2) (gt_ty s X 0 x.1) * gt_w (gt_j (s / 3) 1) ((X + s % 3) % 2) (gt_ty s X 1 x.1) := by
  rw [gt_d, pow_mul _ 2 2, Real.sq_sqrt (Real.sqrt_nonneg _), Real.sq_sqrt]
  --> ⊢ ∏ v ∈ range 2, gt_w (gt_j (s / 3) v) (gt_class s X v) (gt_ty s X v ↑x.fst) = …
  · simp only [prod_range_succ, prod_range_zero, gt_class, one_mul, zero_mul, add_zero]
  --> ⊢ 0 ≤ ∏ v ∈ range 2, gt_w (gt_j (s / 3) v) (gt_class s X v) (gt_ty s X v ↑x.fst)
  · exact prod_nonneg fun v hv => (US_type h.un (h.part x v _ ⟨mem_range.1 hv, rfl⟩)).2.1

theorem spin_eq (v u : ℕ) (k : 2 ≤ v ∧ v < s % 3 + 2 ∧ s % 3 + X < 3 ∧ u + 2 = v + X := by omega)
    (e : u < 2 ∧ (X + u * (s % 3)) % 2 = 0 := by omega) : spin x v = ucol (h.part x u 0 e) := by
  rw [Fin.ext_iff, h.spin_val x k.1 k.2.1, ucol_part, h.look_eq x (by omega) (by omega)]
  --> ⊢ vw_at s X v (↑x.fst) 0 = vw_at s X u (↑x.fst) (9 * un_sp (gt_j (s / 3) u) 0 (gt_ty s X u ↑x.fst))
  obtain ⟨v, rfl⟩ := Nat.exists_eq_add_of_le' k.1
  --> k : 2 ≤ v + 2 ∧ v + 2 < s % 3 + 2 ∧ s % 3 + X < 3 ∧ u + 2 = v + 2 + X
  --> ⊢ vw_at s X (v + 2) (↑x.fst) 0 = vw_at s X u (↑x.fst) (9 * un_sp (gt_j (s / 3) u) 0 (gt_ty s X u ↑x.fst))
  obtain rfl : u = v + X := by omega
  --> ⊢ vw_at s X (v + 2) (↑x.fst) 0 = vw_at s X (v + X) (↑x.fst) (9 * un_sp (gt_j (s / 3) (v + X)) 0 (gt_ty s X (v + X) ↑x.fst))
  obtain ⟨_, -⟩ | ⟨_, -⟩ | t := h.vw.tie s h.hs X h.hX _ x.1.2
  --> left✝ : s % 3 + X = 0
  exacts [by omega, by omega, t.2 v (by omega)]

/-- The top and bottom units. -/
abbrev ends (Z : ℕ) (e : (X + s % 3) % 2 = Z := by omega) (x : Sig s X) : US (gt_j (s / 3) 0) X × US (gt_j (s / 3) 1) Z :=
  (h.part x 0 X (by have := h.hX; omega), h.part x 1 Z)

theorem sig_ext {x y : Sig s X} {k} (e : h.ends Z k x = h.ends Z k y) (m : s % 3 + X = 3 → spin x 2 = spin y 2) : x = y := by
  have hX := h.hX
  --> hX : X < 2
  have lt {p} (hp : p < max 6 (s % 3 + X + 4)) : p / 3 < 4 := by omega
  have eq {p} (hp : p < max 6 (s % 3 + X + 4)) : look x (p / 3) (p % 3) = look y (p / 3) (p % 3) := by
    obtain v | v | rfl : p / 3 = 0 ∨ p / 3 = 1 ∨ p = 6 := by omega
    · simpa only [v, hue_part] using congrArg (hue ·.1.2 (p % 3)) e
    · simpa only [v, hue_part] using congrArg (hue ·.2.2 (p % 3)) e
    --> ⊢ look x (6 / 3) (6 % 3) = look y (6 / 3) (6 % 3)
    · exact (h.spin_val x le_rfl (by omega)).symm.trans (m (by omega) ▸ h.spin_val y le_rfl (by omega))
  have e1 : x.1.1 = y.1.1 := by
    refine (((h.vw.key s h.hs X hX _ x.1.2 _ y.1.2).neg_resolve_left (congrArg (·.1.1.1) e)).neg_resolve_left
      (congrArg (·.2.1.1) e)).neg_resolve_left (sum_congr rfl fun p hp => sum_congr rfl fun r hr => if_congr ?_ rfl rfl)
    --> p : ℕ;  hp : p ∈ range (max 6 (s % 3 + X + 4));  r : ℕ;  hr : r ∈ range p
    --> ⊢ vw_at s X (p / 3) (↑x.fst) (p % 3) = vw_at s X (r / 3) (↑x.fst) (r % 3) ↔ vw_at s X (p / 3) (↑y.fst) (p % 3) = vw_at s X (r / 3) (↑y.fst) (r % 3)
    rw [mem_range] at hp hr
    --> hp : p < max 6 (s % 3 + X + 4);  hr : r < p
    replace hr := hr.trans hp
    --> hr : r < max 6 (s % 3 + X + 4)
    rw [← h.look_eq x (lt hp) (lt hr), ← h.look_eq y (lt hp) (lt hr), eq hp, eq hr]
  have e2 (l) (hl : l < gt_r s X y.1) : clr x.2 l = clr y.2 l := by
    obtain ⟨p, hp, k⟩ := exists_ne_zero_of_sum_ne_zero (h.vw.cover s h.hs X hX _ y.1.2 l hl)
    --> e : h.ends Z k✝ x = h.ends Z k✝ y;  p : ℕ;  hp : p ∈ range (max 6 (s % 3 + X + 4))
    --> k : (if vw_at s X (p / 3) (↑y.fst) (p % 3) = l then 1 else 0) ≠ 0
    have r : gt_r s X y.1 ≤ 30 - _ := Fin.nonempty_embedding_iff.1 ⟨y.2⟩
    --> r : gt_r s X ↑y.fst ≤ 30 - s / 3 % 2
    obtain k | k := ite_eq_iff.1 (ite_ne_right_iff.1 k).1
    --> e : h.ends Z k✝¹ x = h.ends Z k✝¹ y
    --> k : p % 3 < gt_ar s X (p / 3) ↑y.fst ∧ gt_pos s X (p / 3) (↑y.fst) (p % 3) = l
    · simpa only [look, e1, k, if_true] using eq (mem_range.1 hp)
    --> e : h.ends Z k✝¹ x = h.ends Z k✝¹ y;  k : ¬p % 3 < gt_ar s X (p / 3) ↑y.fst ∧ 99 = l
    · omega
  obtain ⟨⟨t, ht⟩, c⟩ := x
  --> t : ℕ;  ht : t < gt_nT s X;  c : Fin (gt_r s X ↑⟨t, ht⟩) ↪ Fin (gt_q s)
  --> e : h.ends Z k ⟨⟨t, ht⟩, c⟩ = h.ends Z k y;  m : s % 3 + X = 3 → spin ⟨⟨t, ht⟩, c⟩ 2 = spin y 2
  --> eq : ∀ {p : ℕ}, p < max 6 (s % 3 + X + 4) → look ⟨⟨t, ht⟩, c⟩ (p / 3) (p % 3) = look y (p / 3) (p % 3)
  --> e1 : ↑⟨⟨t, ht⟩, c⟩.fst = ↑y.fst
  --> e2 : ∀ l < gt_r s X ↑y.fst, clr (⇑⟨⟨t, ht⟩, c⟩.snd) l = clr (⇑y.snd) l  ⊢ ⟨⟨t, ht⟩, c⟩ = y
  obtain rfl : t = _ := e1
  --> ht : ↑y.fst < gt_nT s X;  c : Fin (gt_r s X ↑⟨↑y.fst, ht⟩) ↪ Fin (gt_q s)
  --> e : h.ends Z k ⟨⟨↑y.fst, ht⟩, c⟩ = h.ends Z k y
  --> m : s % 3 + X = 3 → spin ⟨⟨↑y.fst, ht⟩, c⟩ 2 = spin y 2
  --> eq : ∀ {p : ℕ}, p < max 6 (s % 3 + X + 4) → look ⟨⟨↑y.fst, ht⟩, c⟩ (p / 3) (p % 3) = look y (p / 3) (p % 3)
  --> e2 : ∀ l < gt_r s X ↑y.fst, clr (⇑⟨⟨↑y.fst, ht⟩, c⟩.snd) l = clr (⇑y.snd) l  ⊢ ⟨⟨↑y.fst, ht⟩, c⟩ = y
  exact congrArg (Sigma.mk y.1) (clr_ext e2)

theorem ends_inj (k) (m : s % 3 + X ≠ 3) : (h.ends Z k).Injective := fun _ _ e => h.sig_ext e m.elim

theorem card (k : (X + s % 3) % 2 = Z) : Fintype.card (Sig s X) =
    if s % 3 + X = 0 then #{y : US (gt_j (s / 3) 0) 0 × US (gt_j (s / 3) 1) 0 | ucol y.1 = ucol y.2}
    else Fintype.card (US (gt_j (s / 3) 0) X) * ((if s % 3 + X = 3 then 30 else 1) * Fintype.card (US (gt_j (s / 3) 1) Z)) := by
  have c := h.vw.card s h.hs X h.hX
  --> c : ∑ h ∈ range (gt_nT s X), ∏ i ∈ range (gt_r s X h), (gt_q s - i) = if s % 3 + X = 0 then ∑ g ∈ range 30, un_cnt (gt_j (s / 3) 1) 0 g * un_cnt (gt_j (s / 3) 0) 0 g else un_card (gt_j (s / 3) 0) X * ((if s % 3 + X = 3 then 30 else 1) * un_card (gt_j (s / 3) 1) ((X + s % 3) % 2))
  simp only [sum_cnt, card_US, ← Nat.descFactorial_eq_prod_range, k] at c
  --> c : ∑ x ∈ range (gt_nT s X), (gt_q s).descFactorial (gt_r s X x) = if s % 3 + X = 0 then ∑ x, un_cnt (gt_j (s / 3) 0) 0 ↑(ucol x) else Fintype.card (US (gt_j (s / 3) 0) X) * ((if s % 3 + X = 3 then 30 else 1) * Fintype.card (US (gt_j (s / 3) 1) Z))
  rw [sum_range] at c
  --> c : ∑ i, (gt_q s).descFactorial (gt_r s X ↑i) = …
  rw [Fintype.card_sigma]
  --> ⊢ ∑ i, Fintype.card (Fin (gt_r s X ↑i) ↪ Fin (gt_q s)) = …
  simpa only [card_filter, Fintype.sum_prod_type_right, Fintype.card_embedding_eq, Fintype.card_fin, cnt_eq, Fin.val_inj] using c

theorem ends_surj (k) (m : (s + X) % 3 ≠ 0) : (h.ends Z k).Surjective :=
  ((Fintype.bijective_iff_injective_and_card _).2 ⟨h.ends_inj k (by omega), by
    --> ⊢ Fintype.card (Sig s X) = Fintype.card (US (gt_j (s / 3) 0) X × US (gt_j (s / 3) 1) Z)
    rw [h.card k, if_neg (by omega), if_neg (by omega), one_mul, Fintype.card_prod]⟩).2

end Ok

theorem Ok.ends_range (h : Ok s 0) (k : s % 3 = 0) (y) : (∃ x, h.ends 0 (by omega) x = y) ↔ ucol y.1 = ucol y.2 := by
  have c (x) : ucol (h.part x 0 0) = ucol (h.part x 1 0) := by
    rw [Fin.ext_iff, ucol_part, ucol_part, h.look_eq x (by omega) (by omega)]
    --> ⊢ vw_at s 0 0 (↑x.fst) (9 * un_sp (gt_j (s / 3) 0) 0 (gt_ty s 0 0 ↑x.fst)) = vw_at s 0 1 (↑x.fst) (9 * un_sp (gt_j (s / 3) 1) 0 (gt_ty s 0 1 ↑x.fst))
    obtain t | ⟨_, -⟩ | ⟨_, -⟩ := h.vw.tie s h.hs _ h.hX _ x.1.2
    --> t : s % 3 + 0 = 0 ∧ vw_col s 0 0 ↑x.fst = vw_col s 0 1 ↑x.fst
    exacts [t.2, by omega, by omega]
  refine ⟨fun ⟨x, e⟩ => e ▸ c x, fun hy => ?_⟩
  --> hy : ucol y.1 = ucol y.2  ⊢ ∃ x, h.ends 0 ⋯ x = y
  obtain ⟨x, -, e⟩ := surjOn_of_injOn_of_card_le (s := univ) (h.ends 0) (fun x _ => mem_filter.2 ⟨mem_univ _, by exact c x⟩)
    (h.ends_inj _ (by omega)).injOn ((h.card rfl).trans (if_pos k)).ge (mem_filter.2 ⟨mem_univ y, hy⟩)
  --> x : Sig s 0;  e : h.ends 0 ⋯ x = y
  exact ⟨x, e⟩

namespace Ok
variable (h : Ok s X)

theorem W_zero (a b : Col) : W 0 a b = 1 := by simp [W]

theorem iso0 (k : s % 3 = 0) : Iso (slab0 (trial h.un (gt_j (s / 3) 0)) (trial h.un (gt_j (s / 3) 1))) (h.A.ends 0) (h.B.ends 1) := by
  have K {X Y} (h : Ok s X) (h' : Ok s Y) (l : X ≤ Y ∧ Y < 2) (x y) :
      bare s X Y x y = uK (h.part x 0 X) (h'.part y 0 Y) * uK (h.part x 1 X) (h'.part y 1 Y) := by
    simp [bare_eq, prod_range_succ, gt_class, k, show X % 2 ≤ Y % 2 by omega, h.fac_spin h', gt_gate, W_zero, ← fac_unit]
  refine ⟨⟨h.A.ends_inj _ (by omega), fun y hy => (h.A.ends_range k y).2 (ite_ne_right_iff.1 (right_ne_zero_of_mul hy)).1, fun x => ?_, K h.A h.A (by omega)⟩,
    ⟨h.B.ends_inj _ (by omega), fun y _ => h.B.ends_surj _ (by omega) y, fun x => ?_, K h.B h.B (by omega)⟩, K h.A h.B (by omega)⟩
  --> x : Sig s 0
  --> ⊢ gt_d s 0 ↑x.fst ^ 4 = (slab0 (trial ⋯ (gt_j (s / 3) 0)) (trial ⋯ (gt_j (s / 3) 1))).wA (⋯.ends 0 ⋯ x)
  · simp [h.A.d_pow, slab0, k, part_fst, (h.A.ends_range k _).1 ⟨x, rfl⟩]
  --> x : Sig s 1
  --> ⊢ gt_d s 1 ↑x.fst ^ 4 = (slab0 (trial ⋯ (gt_j (s / 3) 0)) (trial ⋯ (gt_j (s / 3) 1))).wB (⋯.ends 1 ⋯ x)
  · simp [h.B.d_pow, slab0, k, part_fst]

theorem iso1 (k : s % 3 = 1) : Iso (slab1 beta_val (trial h.un (gt_j (s / 3) 0)) (trial h.un (gt_j (s / 3) 1))) (h.A.ends 1) (h.B.ends 0) := by
  refine ⟨⟨h.A.ends_inj _ (by omega), fun y _ => h.A.ends_surj _ (by omega) y, fun x => ?_, fun x y => ?_⟩,
    ⟨h.B.ends_inj _ (by omega), fun y _ => h.B.ends_surj _ (by omega) y, fun x => ?_, fun x y => ?_⟩, fun x y => ?_⟩
  --> x : Sig s 0
  --> ⊢ gt_d s 0 ↑x.fst ^ 4 = (slab1 beta_val (trial ⋯ (gt_j (s / 3) 0)) (trial ⋯ (gt_j (s / 3) 1))).wA (⋯.ends 1 ⋯ x)
  all_goals simp [h.A.d_pow, h.B.d_pow, slab1, k, part_fst, bare_eq, prod_range_succ, gt_class, fac_spin, h.A, h.B, gt_gate, W_zero, ← fac_unit,
    Trial2.Ku, (h.A.spin_eq · 2 0), (h.B.spin_eq · 2 1)] <;> ring

/-- Class `B` of the second moment. -/
abbrev three (k : s % 3 = 2) (x : Sig s 1) : US (gt_j (s / 3) 0) 1 × Col × US (gt_j (s / 3) 1) 1 := (h.B.part x 0 1, spin x 2, h.B.part x 1 1)

theorem three_bij (k : s % 3 = 2) : (h.three k).Bijective :=
  (Fintype.bijective_iff_injective_and_card _).2 ⟨fun _ _ e => h.B.sig_ext (Z := 1) (k := by omega) (congrArg (fun y => (y.1, y.2.2)) e)
    fun _ => congrArg (·.2.1) e, by rw [h.B.card (Z := 1) (by omega), if_neg (by omega), if_pos (by omega), Fintype.card_prod, Fintype.card_prod, Fintype.card_fin]⟩

theorem iso2 (k : s % 3 = 2) : Iso (slab2 beta_val (trial h.un (gt_j (s / 3) 0)) (trial h.un (gt_j (s / 3) 1))) (h.A.ends 0) (h.three k) := by
  have e (x : Sig s 1) : spin x 3 = spin x 2 := by
    obtain ⟨_, -⟩ | t | ⟨_, -⟩ := h.vw.tie s h.hs _ h.B.hX _ x.1.2
    --> left✝ : s % 3 + 1 = 0
    exacts [by omega, by simp only [spin, (h.B.look_eq x (by omega) (by omega)).2 t.2], by omega]
  refine ⟨⟨h.A.ends_inj _ (by omega), fun y _ => h.A.ends_surj _ (by omega) y, fun x => ?_, fun x y => ?_⟩,
    ⟨(h.three_bij k).1, fun y _ => (h.three_bij k).2 y, fun x => ?_, fun x y => ?_⟩, fun x y => ?_⟩
  --> x : Sig s 0
  --> ⊢ gt_d s 0 ↑x.fst ^ 4 = (slab2 beta_val (trial ⋯ (gt_j (s / 3) 0)) (trial ⋯ (gt_j (s / 3) 1))).wA (⋯.ends 0 ⋯ x)
  all_goals simp [h.A.d_pow, h.B.d_pow, slab2, k, part_fst, bare_eq, prod_range_succ, gt_class, fac_spin, h.A, h.B, gt_gate, W_zero, ← fac_unit,
    Trial2.Ku, (h.A.spin_eq · 2 0), (h.A.spin_eq · 3 1), e] <;> ring

end Ok

theorem Iso.slab {A B : Type} [Fintype A] [Fintype B] {N : Bip A B} {e f} (I : Iso (s := s) N e f) (h : Ok s X) (ok : N.Ok) :
    (bip s).Ok ∧ ∀ b c, (bip s).Z b c = c2_scale s ^ (b * c) * N.Z b c := by
  have p (g) (hg : g < 3) := (h.vw.scale s h.hs g hg).le
  --> p : ∀ g < 3, 0 ≤ gt_scale s g
  let d (X) (x : Sig s X) := √(gt_scale s (X + X)) * gt_d s X x.1
  have d0 (X x) : 0 ≤ d X x := mul_nonneg (Real.sqrt_nonneg _) (Real.sqrt_nonneg _)
  have K {X A e w K} (I : @Side s X A e w K) (hX : X < 2) (x y) : Ker s X X x y = d X x * K (e x) (e y) * d X y := by
    rw [Ker, if_pos ⟨hX, hX⟩, I.K_eq, ← Real.sq_sqrt (p (X + X) (by omega))]; unfold d; /-> ⊢ √(gt_scale s (X + X)) ^ 2 * gt_d s X ↑x.fst * gt_d s X ↑y.fst * K (e x) (e y) = √(gt_scale s (X + X)) * gt_d s X ↑x.fst * K (e x) (e y) * (√(gt_scale s (X + X)) * gt_d s X ↑y.fst) -/ ring
  have T (x y) : Ker s 0 1 x y = gt_scale s 1 * gt_d s 0 x.1 * N.Kt (e x) (f y) * gt_d s 1 y.1 := by
    rw [Ker, if_pos (by omega), I.Kt, mul_right_comm]
  refine ⟨⟨fun _ => zero_le_one, fun _ => zero_le_one, ?_, ?_, fun x y => .trans ?_ (T x y).ge⟩,
    Bip.Z_gauge N _ e f I.A.inj I.B.inj I.A.surj I.B.surj _ _ _ _ (fun x => ?_) (fun x => ?_) (K I.A two_pos) (K I.B one_lt_two) T⟩
  --> ⊢ IsKer (bip s).KA
  · convert (ok.KA.comp e).conj (d0 0); /-> x✝¹ x✝ : Sig s 0  ⊢ (bip s).KA x✝¹ x✝ = d 0 x✝¹ * N.KA (e x✝¹) (e x✝) * d 0 x✝ -/ exact K I.A two_pos ..
  --> ⊢ IsKer (bip s).KB
  · convert (ok.KB.comp f).conj (d0 1); /-> x✝¹ x✝ : Sig s 1  ⊢ (bip s).KB x✝¹ x✝ = d 1 x✝¹ * N.KB (f x✝¹) (f x✝) * d 1 x✝ -/ exact K I.B one_lt_two ..
  --> x : Sig s 0;  y : Sig s 1  ⊢ 0 ≤ gt_scale s 1 * gt_d s 0 ↑x.fst * N.Kt (e x) (f y) * gt_d s 1 ↑y.fst
  · have := p 1 (by omega); have := ok.Kt (e x) (f y); unfold gt_d; /-> this✝ : 0 ≤ gt_scale s 1;  this : 0 ≤ N.Kt (e x) (f y)  ⊢ 0 ≤ gt_scale s 1 * √√(∏ v ∈ range 2, gt_w (gt_j (s / 3) v) (gt_class s 0 v) (gt_ty s 0 v ↑x.fst)) * N.Kt (e x) (f y) * √√(∏ v ∈ range 2, gt_w (gt_j (s / 3) v) (gt_class s 1 v) (gt_ty s 1 v ↑y.fst)) -/ positivity
  --> x : Sig s 0
  --> ⊢ (bip s).wA x * (d 0 x * (gt_scale s 1 * gt_d s 0 ↑x.fst)) ^ 2 = gt_scale s 0 * gt_scale s 1 ^ 2 * N.wA (e x)
  all_goals simp only [← I.A.w_eq, ← I.B.w_eq, d, mul_pow, bip, Pi.one_apply]; rw [Real.sq_sqrt (p _ (by omega))]; ring

/-- The fields `ok` and `eq` of `Two2.SlabOk`. -/
theorem Ok.slab (h : Ok s X) : (bip s).Ok ∧
    ∀ b c, (bip s).Z b c = c2_scale s ^ (b * c) * mom2 beta_val (trial h.un (gt_j (s / 3) 0)) (trial h.un (gt_j (s / 3) 1)) (s % 3) b c := by
  have β : 0 ≤ beta_val := by unfold beta_val; /-> ⊢ 0 ≤ ↑beta_num / 1000000000000000000 + ↑beta_fine / 1000000000000000000000000000000000000 -/ positivity
  obtain k | k | k : s % 3 = 0 ∨ s % 3 = 1 ∨ s % 3 = 2 := by omega
  · rw [k, mom2_zero]; /-> ⊢ (bip s).Ok ∧ ∀ (b c : ℕ), (bip s).Z b c = c2_scale s ^ (b * c) * (slab0 (trial ⋯ (gt_j (s / 3) 0)) (trial ⋯ (gt_j (s / 3) 1))).Z b c -/ exact (h.iso0 k).slab h (slab0_ok ..)
  · rw [k, mom2_one]; /-> ⊢ (bip s).Ok ∧ ∀ (b c : ℕ), (bip s).Z b c = c2_scale s ^ (b * c) * (slab1 beta_val (trial ⋯ (gt_j (s / 3) 0)) (trial ⋯ (gt_j (s / 3) 1))).Z b c -/ exact (h.iso1 k).slab h (slab1_ok _ _ β)
  · rw [k, mom2_two]; /-> ⊢ (bip s).Ok ∧ ∀ (b c : ℕ), (bip s).Z b c = c2_scale s ^ (b * c) * (slab2 beta_val (trial ⋯ (gt_j (s / 3) 0)) (trial ⋯ (gt_j (s / 3) 1))).Z b c -/ exact (h.iso2 k).slab h (slab2_ok _ _ β)

theorem Ker_swap (x : Sig s 0) (y : Sig s 1) : Ker s 1 0 y x = Ker s 0 1 x y := by
  rw [Ker, Ker, if_pos (by omega), if_pos (by omega), mul_right_comm (gt_scale ..), bare_eq, bare_eq]
  --> ⊢ (gt_scale s (1 + 0) * gt_d s 0 ↑x.fst * gt_d s 1 ↑y.fst * ∏ v ∈ range 4, if gt_class s 1 v ≤ gt_class s 0 v then fac y x v else fac x y v) = gt_scale s (0 + 1) * gt_d s 0 ↑x.fst * gt_d s 1 ↑y.fst * ∏ v ∈ range 4, if gt_class s 0 v ≤ gt_class s 1 v then fac x y v else fac y x v
  exact congrArg _ (prod_congr rfl fun v _ => (ite_not ..).symm.trans (if_congr (by unfold gt_class; omega) rfl rfl))

end
end Potts.Circ2
end

section -- Lift.Rot
/-! One sector at one column: orthogonality and completeness (owner: helper2). -/
namespace Potts.Lift
noncomputable section
open Numerics Young Matrix Finset
open Eng (QR permOf inc toWords ofWords)

variable {q r a b m : ℕ} (e : Fin r ↪ Fin q)

def rot (b : ℕ) : Matrix (Tab q b) (Loc (q - r) (yg_np r b)) ℝ := rho q (yg_sh q b) (permOf e) * inc q r b

def pair (a b : ℕ) (x : ℕ → ℕ → ℕ → ℝ) := rot e a * blk (q - r) (fun m => mat (yg_np r a m) (yg_np r b m) (x m)) * (rot e b)ᵀ

def mult (q r m : ℕ) : ℕ := (∏ i ∈ range r, (q - i)) * yg_dim (q - r) m

variable (Q : QR q r)
include Q

theorem mult_pos (hm : m < yg_S) : 0 < mult q r m :=
  Nat.mul_pos (prod_pos fun _ hi => Nat.sub_pos_of_lt ((mem_range.1 hi).trans_le Q.le)) (Q.lv hm).pos

theorem orth_rot (hb : b < yg_S) : Orth (rot e b) := by
  have h1 := orth_rho Q.young (u := yg_sh q b) (permOf e)
  --> h1 : Orth ((rho q (yg_sh q b)) (permOf e))
  have h2 := Q.orth_inc hb
  --> h2 : Orth (inc q r b)
  constructor <;> rw [rot, transpose_mul, Matrix.mul_assoc]
  --> ⊢ (rho q (yg_sh q b)) (permOf e) * (inc q r b * ((inc q r b)ᵀ * ((rho q (yg_sh q b)) (permOf e))ᵀ)) = 1
  · rw [← Matrix.mul_assoc (inc _ _ _), h2.1, one_mul, h1.1]
  --> ⊢ (inc q r b)ᵀ * (((rho q (yg_sh q b)) (permOf e))ᵀ * ((rho q (yg_sh q b)) (permOf e) * inc q r b)) = 1
  · rw [← Matrix.mul_assoc _ _ (inc _ _ _), h1.2, Matrix.one_mul, h2.2]

theorem eqv_eq (ha : a < yg_S) (hb : b < yg_S) (X) :
    eqv q _ _ r X (permOf e) = pair e a b fun m i j => X (Eng.word q r a m i) (Eng.word q r b m j) := by
  simp only [eqv, cj, Q.res_emb ha hb, pair, rot, transpose_mul, Matrix.mul_assoc]; /-> ⊢ (rho q (yg_sh q a)) (permOf e) * (inc q r a * (blk (q - r) (ofWords q r a b X) * ((inc q r b)ᵀ * ((rho q (yg_sh q b)) (permOf e))ᵀ))) = (rho q (yg_sh q a)) (permOf e) * (inc q r a * ((blk (q - r) fun m => mat (yg_np r a m) (yg_np r b m) fun i j => …) * ((inc q r b)ᵀ * ((rho q (yg_sh q b)) (permOf e))ᵀ))) -/ rfl

omit Q in
theorem pair_congr {x y} (h : ∀ m < yg_S, ∀ i < yg_np r a m, ∀ j < yg_np r b m, x m i j = y m i j) : pair e a b x = pair e a b y :=
  congrArg (rot e a * · * (rot e b)ᵀ) (blk_congr fun m hm => Matrix.ext fun i j => h m hm i i.2 j j.2)

theorem pair_eq (ha : a < yg_S) (hb : b < yg_S) (x) : pair e a b x = eqv q _ _ r (toWords q r a b x) (permOf e) := by
  rw [eqv_eq e Q ha hb]
  --> ⊢ pair e a b x = pair e a b fun m i j => toWords q r a b x (Eng.word q r a m i) (Eng.word q r b m j)
  exact pair_congr e fun m hm i hi j hj => (Q.toWords_word ha hb hm hi hj x).symm

theorem sum_pair (ha : a < yg_S) (hb : b < yg_S) (x w t) : ∑ e : Fin r ↪ Fin q, pair e a b x w t
    = if a = b ∧ w.1 = t.1 then (∑ m ∈ range yg_S, mult q r m * ∑ j ∈ range (yg_np r a m), x m j j) / yg_dim q a else 0 := by
  simp only [pair_eq _ Q ha hb, Eng.eqv_total Q.young Q.le (Q.top ha) (Q.top hb)]
  --> ⊢ (if ↑w = ↑t then ↑(eg_fall q r) * (res q (yg_sh q b) (yg_sh q b) (embF r (toWords q r a b x))).trace / ↑(yg_cnt (yg_sh q b)) else 0) = …
  by_cases e : w.1 = t.1
  swap
  --> e : ¬↑w = ↑t
  · simp [e]
  --> e : ↑w = ↑t
  obtain rfl : a = b := by
    have := word_inj Q.young (Q.top ha) (Q.top hb) w.2 (e ▸ t.2)
    --> this : yg_sh q a = yg_sh q b
    rw [yg_sh, yg_sh] at this; /-> this : 32 * a + q + 1 = 32 * b + q + 1 -/ omega
  --> ⊢ (if ↑w = ↑t then ↑(eg_fall q r) * (res q (yg_sh q a) (yg_sh q a) (embF r (toWords q r a a x))).trace / ↑(yg_cnt (yg_sh q a)) else 0) = if a = a ∧ ↑w = ↑t then … else 0
  have := Q.bd
  --> this : 29 ≤ q ∧ q < 31 ∧ r < 10
  rw [if_pos e, if_pos ⟨rfl, e⟩, Q.res_emb hb hb, trace_mul_cycle, (Q.orth_inc hb).2, one_mul, Eng.trace_blk Q.young (by omega) (by omega)]
  --> ⊢ (↑(eg_fall q r) * ∑ m ∈ range yg_S, ↑(yg_dim (q - r) m) * (ofWords q r a a (toWords q r a a x) m).trace) / ↑(yg_cnt (yg_sh q a)) = …
  simp only [trace, Matrix.diag, Finset.mul_sum, sum_div, sum_range (n := yg_np ..)]
  --> ⊢ ∑ x_1 ∈ range yg_S, ∑ i, ↑(eg_fall q r) * (↑(yg_dim (q - r) x_1) * ofWords q r a a (toWords q r a a x) x_1 i i) / ↑(yg_cnt (yg_sh q a)) = ∑ x_1 ∈ range yg_S, ∑ i, ↑(mult q r x_1) * x x_1 ↑i ↑i / ↑(yg_dim q a)
  refine sum_congr rfl fun m hm => sum_congr rfl fun j _ => ?_
  --> m : ℕ;  hm : m ∈ range yg_S;  j : Fin (yg_np r a m);  x✝ : j ∈ univ
  --> ⊢ ↑(eg_fall q r) * (↑(yg_dim (q - r) m) * ofWords q r a a (toWords q r a a x) m j j) / ↑(yg_cnt (yg_sh q a)) = ↑(mult q r m) * x m ↑j ↑j / ↑(yg_dim q a)
  simp only [ofWords, mat_apply, Q.toWords_word hb hb (mem_range.1 hm) j.2 j.2, mult, eg_fall, Nat.cast_mul, mul_assoc, yg_dim]

theorem complete (m : Fin yg_S) (h : ∑ b ∈ range yg_S, yg_np r b m * yg_dim q b = mult q r m) (e' u u') :
    ∑ b ∈ range yg_S, yg_dim q b / mult q r m * ∑ j, ∑ t, rot e b t ⟨m, j, u⟩ * rot e' b t ⟨m, j, u'⟩ = if (e, u) = (e', u') then 1 else 0 := by
  let V : Matrix (Loc q (yg_np r · m)) ((Fin r ↪ Fin q) × Tab (q - r) m) ℝ := .of fun x y => rot y.1 x.1 x.2.2 ⟨m, x.2.1, y.2⟩
  have := Q.bd
  --> this : 29 ≤ q ∧ q < 31 ∧ r < 10
  suffices h : Vᵀ * Matrix.of (fun x y => (yg_dim q x.1 / mult q r m : ℝ) * V x y) = 1 by
    --> h : (Vᵀ * of fun x y => ↑(yg_dim q ↑x.fst) / ↑(mult q r ↑m) * V x y) = 1
    refine .trans ?_ (congrFun₂ h (e, u) (e', u'))
    --> ⊢ … = (Vᵀ * of fun x y => ↑(yg_dim q ↑x.fst) / ↑(mult q r ↑m) * V x y) (e, u) (e', u')
    simp only [Matrix.mul_apply, Fintype.sum_sigma, Fintype.sum_prod_type, sum_range, Finset.mul_sum, mul_left_comm (_ / _ : ℝ)]; /-> ⊢ ∑ i, ∑ x, ∑ x_1, rot e (↑i) x_1 ⟨m, (x, u)⟩ * (↑(yg_dim q ↑i) / ↑(mult q r ↑m) * rot e' (↑i) x_1 ⟨m, (x, u')⟩) = ∑ x, ∑ x_1, ∑ y, Vᵀ (e, u) ⟨x, (x_1, y)⟩ * of (fun x y => …) ⟨x, (x_1, y)⟩ (e', u') -/ rfl
  refine (mul_eq_one_comm_of_equiv (Fintype.equivOfCardEq ?_)).1 ?_
  --> ⊢ Fintype.card (Loc q fun x => yg_np r x ↑m) = Fintype.card ((Fin r ↪ Fin q) × Tab (q - r) ↑m)
  · rw [Eng.card_Loc Q.young (by omega) Q.hi, h, Fintype.card_prod, Eng.card_Tab Q.young (by omega) (by omega) m.2, ← card_univ, Eng.card_emb]; /-> ⊢ mult q r ↑m = eg_fall q r * yg_dim (q - r) ↑m -/ rfl
  --> ⊢ (of fun x y => ↑(yg_dim q ↑x.fst) / ↑(mult q r ↑m) * V x y) * Vᵀ = 1
  ext ⟨a, i, t⟩ ⟨b, j, w⟩
  --> a : Fin yg_S;  i : Fin ((fun x => yg_np r x ↑m) ↑a);  t : Tab q ↑a;  b : Fin yg_S
  --> j : Fin ((fun x => yg_np r x ↑m) ↑b);  w : Tab q ↑b
  --> ⊢ (… * Vᵀ) ⟨a, (i, t)⟩ ⟨b, (j, w)⟩ = 1 ⟨a, (i, t)⟩ ⟨b, (j, w)⟩
  have key (e) : pair e a b (fun n k l => if n = m then if l = j then if k = i then 1 else 0 else 0 else 0) t w
      = ∑ u, V ⟨a, i, t⟩ (e, u) * V ⟨b, j, w⟩ (e, u) := by
    rw [pair, Matrix.mul_apply]
    --> ⊢ ∑ j_1, (rot e ↑a * blk (q - r) fun m_1 => mat (yg_np r (↑a) m_1) (yg_np r (↑b) m_1) fun k l => if m_1 = ↑m then … else 0) t j_1 * (rot e ↑b)ᵀ j_1 w = …
    simp [Fintype.sum_sigma, Fintype.sum_prod_type, mul_blk_apply, Fin.val_inj, V]
  simp only [Matrix.mul_apply, of_apply, mul_assoc, ← Finset.mul_sum, Fintype.sum_prod_type, transpose_apply, ← key, sum_pair Q a.2 b.2]
  --> ⊢ (↑(yg_dim q ↑a) / ↑(mult q r ↑m) * if ↑a = ↑b ∧ ↑t = ↑w then (∑ m_1 ∈ range yg_S, ↑(mult q r m_1) * ∑ j_1 ∈ range (yg_np r (↑a) m_1), if m_1 = ↑m then if j_1 = ↑j then if j_1 = ↑i then 1 else 0 else 0 else 0) / ↑(yg_dim q ↑a) else 0) = 1 ⟨a, (i, t)⟩ ⟨b, (j, w)⟩
  obtain ne | rfl := ne_or_eq a b
  --> ne : a ≠ b
  · simp [ne, Fin.val_inj]
  --> j : Fin ((fun x => yg_np r x ↑m) ↑a);  w : Tab q ↑a
  --> key : ∀ (e : Fin r ↪ Fin q), pair e (↑a) (↑a) … t w = ∑ u, V ⟨a, (i, t)⟩ (e, u) * V ⟨a, (j, w)⟩ (e, u)
  --> ⊢ (↑(yg_dim q ↑a) / ↑(mult q r ↑m) * if ↑a = ↑a ∧ ↑t = ↑w then … else 0) = 1 ⟨a, (i, t)⟩ ⟨a, (j, w)⟩
  have : yg_dim q a ≠ 0 := (Q.top a.2).pos.ne'
  by_cases e : t = w <;> simp [one_apply, Fin.val_inj, e, eq_comm (a := j), ite_div, this, (mult_pos Q m.2).ne']

end
end Potts.Lift
end

section -- Lift.Path
/-! A weight on colourings that is large only for a few colours of each line is dominated by a weight on paths (owner: helper2).
The part of a function that comes from a step in the first row is spread evenly over the colours. -/
namespace Potts.Lift
noncomputable section
open Numerics Young Matrix Finset Equiv
open Eng (QR permOf wd)

variable {q r k N : ℕ} {ι : Type} [Fintype ι]

structure Thin (N l : ℕ) (κ : Fin q → ℝ) : Prop where
  mem : ∀ c, 0 ≤ κ c ∧ κ c < 1
  le : ∀ S : Finset (Fin q), #S = q - l → ∑ c ∈ S, κ c / (1 - κ c) ≤ N

def Fair (N : ℕ) (κ : (Fin r ↪ Fin q) → ℝ) : Prop :=
  if N = 0 then κ = 1 else ∃ k : Fin r → Fin q → ℝ, (∀ l : Fin r, Thin N l (k l)) ∧ ∀ e, κ e ≤ ∏ l, k l (e l)

namespace Path

def quad (G : ι → ι → ℝ) (a : ι → ℝ) := ∑ i, ∑ j, a i * a j * G i j

theorem quad_eq {α : Type} (W : Finset α) (y : ι → α → ℝ) (a) : quad (fun i j => ∑ w ∈ W, y i w * y j w) a = ∑ w ∈ W, (∑ i, a i * y i w) ^ 2 := by
  simp only [sq, sum_mul_sum]
  --> ⊢ quad (fun i j => ∑ w ∈ W, y i w * y j w) a = ∑ x ∈ W, ∑ i, ∑ j, a i * y i x * (a j * y j x)
  simp only [quad, Finset.mul_sum, sum_comm (s := W), mul_mul_mul_comm]

theorem quad_split (c : ι → ℕ) (G a) : ∑ n ∈ univ.image c, quad G (fun i => if c i = n then a i else 0) = quad (fun i j => if c i = c j then G i j else 0) a := by
  simp [quad, sum_comm (γ := ℕ)]

theorem wd_snoc (k w) : wd (k + 1) w = wd k w ++ [yg_let k w] := by
  induction k generalizing w <;> rw [wd, yg_let]
  --> ⊢ wd (0 + 1) w = [] ++ [if 0 = 0 then w % 64 else yg_let (0 - 1) (w / 64)]
  exacts [rfl, congrArg _ (by apply_assumption)]

def ratio (k u w : ℕ) := ∏ l ∈ range k, ph_rho (yg_walk l u w) (yg_let l w)

theorem ratio_eq (hY : Facts_Young) {u w} (hu : Lv q u) (hk : k ≤ q) (h : walk u (wd k w) ≠ 0) :
    ratio k u w = ((∏ l ∈ range k, (q - l)) * yg_cnt (walk u (wd k w)) : ℕ) / yg_cnt u := by
  induction k with
  --> hk : 0 ≤ q;  h : walk u (wd 0 w) ≠ 0
  --> ⊢ ratio 0 u w = ↑((∏ l ∈ range 0, (q - l)) * yg_cnt (walk u (wd 0 w))) / ↑(yg_cnt u)
  | zero => simp [ratio, wd, hu.pos.ne']
  | succ k ih
  --> ih : k ≤ q → walk u (wd k w) ≠ 0 → ratio k u w = ↑((∏ l ∈ range k, (q - l)) * yg_cnt (walk u (wd k w))) / ↑(yg_cnt u)
  --> hk : k + 1 ≤ q;  h : walk u (wd (k + 1) w) ≠ 0
  --> ⊢ ratio (k + 1) u w = ↑((∏ l ∈ range (k + 1), (q - l)) * yg_cnt (walk u (wd (k + 1) w))) / ↑(yg_cnt u)
  rw [wd_snoc, walk_append] at h ⊢
  --> h : walk (walk u (wd k w)) [yg_let k w] ≠ 0
  --> ⊢ ratio (k + 1) u w = ↑((∏ l ∈ range (k + 1), (q - l)) * yg_cnt (walk (walk u (wd k w)) [yg_let k w])) / ↑(yg_cnt u)
  obtain ⟨-, e, _, -⟩ : Lv (q - k) (walk u (wd k w)) := Lv.walk hY (r := k) (by convert hu; omega) (by simp [mem_paths hY, live hY h])
  rw [ratio, prod_range_succ, prod_range_succ, ← ratio, ih (by omega) (live hY h), ph_rho, ← Eng.walk_wd, e]
  --> ⊢ ↑((∏ l ∈ range k, (q - l)) * yg_cnt (walk u (wd k w))) / ↑(yg_cnt u) * (↑(q - k) * ↑(yg_cnt (yg_rem (walk u (wd k w)) (yg_let k w))) / ↑(yg_cnt (walk u (wd k w)))) = ↑((∏ x ∈ range k, (q - x)) * (q - k) * …) / ↑(yg_cnt u)
  simp; /-> ⊢ (∏ i ∈ range k, ↑(q - i)) * ↑(yg_cnt (walk u (wd k w))) / ↑(yg_cnt u) * … = (∏ i ∈ range k, ↑(q - i)) * ↑(q - k) * ↑(yg_cnt (yg_rem (walk u (wd k w)) (yg_let k w))) / ↑(yg_cnt u) -/ field_simp

theorem rho_nonneg (u c) : 0 ≤ ph_rho u c := by unfold ph_rho; /-> ⊢ 0 ≤ ↑(u % 32 - 1) * ↑(yg_cnt (yg_rem u c)) / ↑(yg_cnt u) -/ positivity
theorem step_nonneg (N u c) : 0 ≤ ph_step N u c := by unfold ph_step ph_rho; /-> ⊢ 0 ≤ if c = ph_top (yg_rem u c) then ↑N / (↑N + ↑(u % 32 - 1) * ↑(yg_cnt (yg_rem u c)) / ↑(yg_cnt u)) else 1 -/ positivity

variable {u : ι → ℕ} (p : ι → ℕ) (x : ∀ i, paths q (u i)) (π : Perm (Fin q))

def coef (i : ι) (w : List ℕ) : ℝ := ∑ t, rho q (u i) π (x i) t * dlt w t

def inn (k : ℕ) (i j : ι) : ℝ := eqv q (u i) (u j) k (fun w t => dlt (wd k (p i)) w * dlt (wd k (p j)) t) π (x i) (x j)

def ends (q : ℕ) (u : ι → ℕ) := univ.biUnion fun t : (i : ι) × paths q (u i) => t.2.1.tails.toFinset

theorem mem_ends {i w} (t : paths q (u i)) (h : w <:+ t) : w ∈ ends q u := mem_biUnion.2 ⟨⟨i, t⟩, by simpa⟩

theorem le_ends (a : ι → ℝ) (P : ι → List ℕ) (S) : ∑ w ∈ S, (∑ i, a i * coef x π i (P i ++ w)) ^ 2 ≤ ∑ w ∈ ends q u, (∑ i, a i * coef x π i (P i ++ w)) ^ 2 :=
  sum_le_hasSum _ (fun _ _ => sq_nonneg _) <| hasSum_sum_of_ne_finset_zero (L := .unconditional _) fun w hw => by
    --> ⊢ (∑ i, a i * coef x π i (P i ++ w)) ^ 2 = 0
    simp [coef, dlt, show ∀ i (t : paths q (u i)) a, t.1 ≠ a ++ w from fun i t a e => hw (mem_ends t ⟨a, e.symm⟩)]

variable (hY : Facts_Young) (hu : ∀ i, Lv q (u i))
include hY

theorem inn_eq (hk : k ≤ q) : inn p x π k = fun i j => ∑ w ∈ ends q u, coef x π i (wd k (p i) ++ w) * coef x π j (wd k (p j) ++ w) := by
  have e (i w) (t : paths q (u i)) : dlt (wd k (p i) ++ w) t = if t.1.drop k = w then dlt (wd k (p i)) (t.1.take k) else 0 := by
    obtain ⟨a, b, e, l, -⟩ := split_at ((len_paths hY t).trans (Nat.add_sub_cancel' hk).symm)
    --> a b : List ℕ;  e : ↑t = a ++ b;  l : a.length = k
    simp [e, l, dlt, List.append_eq_append_iff_of_size_eq_left, ← ite_and, and_comm]
  ext i j
  --> i j : ι
  --> ⊢ inn p x π k i j = ∑ w ∈ ends q u, coef x π i (wd k (p i) ++ w) * coef x π j (wd k (p j) ++ w)
  simp only [inn, eqv, cj, Matrix.mul_apply, coef, Finset.mul_sum]
  --> ⊢ ∑ j_1, (∑ j_2, (rho q (u i)) π (x i) j_2 * res q (u i) (u j) (embF k fun w t => dlt (wd k (p i)) w * dlt (wd k (p j)) t) j_2 j_1) * ((rho q (u j)) π)ᵀ j_1 (x j) = ∑ w ∈ ends q u, ∑ i_1, (∑ t, (rho q (u i)) π (x i) t * dlt (wd k (p i) ++ w) ↑t) * ((rho q (u j)) π (x j) i_1 * dlt (wd k (p j) ++ w) ↑i_1)
  simp only [Finset.sum_mul, sum_comm (s := ends q u), e]
  --> ⊢ ∑ x_1, ∑ i_1, (rho q (u i)) π (x i) i_1 * res q (u i) (u j) … i_1 x_1 * ((rho q (u j)) π)ᵀ x_1 (x j) = ∑ x_1, ∑ y, ∑ x_2 ∈ ends q u, ((rho q (u i)) π (x i) y * if List.drop k ↑y = x_2 then dlt (wd k (p i)) (List.take k ↑y) else 0) * ((rho q (u j)) π (x j) x_1 * if List.drop k ↑x_1 = x_2 then dlt (wd k (p j)) (List.take k ↑x_1) else 0)
  congr! 2 with t
  --> t : ↥(paths q (u j));  a✝¹ : t ∈ univ;  x✝ : ↥(paths q (u i));  a✝ : x✝ ∈ univ
  --> ⊢ (rho q (u i)) π (x i) x✝ * res q (u i) (u j) … x✝ t * ((rho q (u j)) π)ᵀ t (x j) = ∑ x_1 ∈ ends q u, ((rho q (u i)) π (x i) x✝ * if List.drop k ↑x✝ = x_1 then dlt (wd k (p i)) (List.take k ↑x✝) else 0) * ((rho q (u j)) π (x j) t * if List.drop k ↑t = x_1 then dlt (wd k (p j)) (List.take k ↑t) else 0)
  simp [mem_ends t (List.drop_suffix ..), res, embF]; /-> ⊢ (if List.drop k ↑x✝ = List.drop k ↑t then (rho q (u i)) π (x i) x✝ * (dlt (wd k (p i)) (List.take k ↑x✝) * dlt (wd k (p j)) (List.take k ↑t)) * (rho q (u j)) π (x j) t else 0) = if List.drop k ↑x✝ = List.drop k ↑t then (rho q (u i)) π (x i) x✝ * dlt (wd k (p i)) (List.take k ↑x✝) * ((rho q (u j)) π (x j) t * dlt (wd k (p j)) (List.take k ↑t)) else 0 -/ ring_nf

include hu

theorem inn_ne (hk : k ≤ q) {i j} (h : inn p x π k i j ≠ 0) : walk (u i) (wd k (p i)) = walk (u j) (wd k (p j)) := by
  rw [inn_eq p x π hY hk] at h
  --> h : (fun i j => ∑ w ∈ ends q u, coef x π i (wd k (p i) ++ w) * coef x π j (wd k (p j) ++ w)) i j ≠ 0
  obtain ⟨w, -, h⟩ := exists_ne_zero_of_sum_ne_zero h
  --> w : List ℕ;  h : coef x π i (wd k (p i) ++ w) * coef x π j (wd k (p j) ++ w) ≠ 0
  have e {i} (h : coef x π i (wd k (p i) ++ w) ≠ 0) : Lv (q - k) (walk (u i) (wd k (p i))) ∧ w ∈ paths (q - k) (walk (u i) (wd k (p i))) := by
    obtain ⟨⟨t, m⟩, -, h⟩ := exists_ne_zero_of_sum_ne_zero h
    --> t : List ℕ;  m : t ∈ paths q (u i)
    --> h : (rho q (u i)) π (x i) ⟨t, m⟩ * dlt (wd k (p i) ++ w) ↑⟨t, m⟩ ≠ 0
    obtain rfl : t = _ := (ite_ne_right_iff.1 (right_ne_zero_of_mul h)).1
    --> m : wd k (p i) ++ w ∈ paths q (u i)
    --> h : (rho q (u i)) π (x i) ⟨wd k (p i) ++ w, m⟩ * dlt (wd k (p i) ++ w) ↑⟨wd k (p i) ++ w, m⟩ ≠ 0
    simp [mem_paths hY] at m ⊢
    --> h : (rho q (u i)) π (x i) ⟨wd k (p i) ++ w, m✝⟩ * dlt (wd k (p i) ++ w) ↑⟨wd k (p i) ++ w, m✝⟩ ≠ 0
    --> m : k + w.length = q ∧ ¬walk (walk (u i) (wd k (p i))) w = 0
    --> ⊢ Lv (q - k) (walk (u i) (wd k (p i))) ∧ w.length = q - k ∧ ¬walk (walk (u i) (wd k (p i))) w = 0
    exact ⟨Lv.walk hY (r := k) (by simp [hk, hu]) (by simp [mem_paths hY, live hY m.2]), by omega, m.2⟩
  obtain ⟨a, b⟩ := (mul_ne_zero_iff.1 h).imp e e
  --> a : Lv (q - k) (walk (u i) (wd k (p i))) ∧ w ∈ paths (q - k) (walk (u i) (wd k (p i)))
  --> b : Lv (q - k) (walk (u j) (wd k (p j))) ∧ w ∈ paths (q - k) (walk (u j) (wd k (p j)))
  exact word_inj hY a.1 b.1 a.2 b.2

theorem step (k : Fin q) (N0 : N ≠ 0) {κ : Fin q → ℝ} (h : Thin N k κ) (a) : ∑ c ∈ Ici k, κ (π c) * quad (inn p x (π * swap k c) (k + 1)) a
    ≤ quad (fun i j => if yg_let k (p i) = yg_let k (p j) then inn p x π k i j else 0) fun i => √(ph_step N (yg_walk k (u i) (p i)) (yg_let k (p i))) * √(ph_rho (yg_walk k (u i) (p i)) (yg_let k (p i))) * a i := by
  let z (i) := (1 - ph_step N (walk (u i) (wd k (p i))) (yg_let k (p i))) * a i
  set G := fun i j => ite (yg_let k (p i) = yg_let k (p j)) (inn p x π k i j) 0
  --> ⊢ … ≤ quad G …
  have E (π) := inn_eq p x π hY (Nat.add_one_le_of_lt k.2)
  --> E : ∀ (π : Perm (Fin q)), inn p x π (↑k + 1) = fun i j => ∑ w ∈ ends q u, coef x π i (wd (↑k + 1) (p i) ++ w) * coef x π j (wd (↑k + 1) (p j) ++ w)
  have flat (c) (hc : c ∈ Ici k) : quad (inn p x (π * swap k c) (k + 1)) z ≤ quad G z := by
    have e : inn p x π k = inn p x (π * swap k c) k := funext₂ fun i j => congrFun₂ (eqv_congr hY k.2.le fun i l => by simp at hc ⊢; grind) ..
    simp only [G, e]
    --> ⊢ … ≤ quad (fun i j => if yg_let (↑k) (p i) = yg_let (↑k) (p j) then inn p x (π * Equiv.swap k c) (↑k) i j else 0) z
    generalize π * swap k c = π
    --> e : inn p x π✝ ↑k = inn p x (π✝ * Equiv.swap k c) ↑k
    --> ⊢ quad (inn p x π (↑k + 1)) z ≤ quad (fun i j => if … then inn p x π (↑k) i j else 0) z
    refine .trans ?_ ((quad_split (yg_let k <| p ·) (inn p x π (k + 1)) z).ge.trans ((sum_le_sum fun n _ => ?_).trans_eq (quad_split ..)))
    --> ⊢ quad (inn p x π (↑k + 1)) z ≤ quad (fun i j => if … then inn p x π (↑k + 1) i j else 0) z
    · unfold quad; apply le_of_eq; congr! 2 with i _ j
      --> i : ι;  a✝¹ : i ∈ univ;  j : ι;  a✝ : j ∈ univ
      --> ⊢ z i * z j * inn p x π (↑k + 1) i j = z i * z j * … i j
      have := inn_ne p x π hY hu (Nat.add_one_le_of_lt k.2) (i := i) (j := j)
      --> this : inn p x π (↑k + 1) i j ≠ 0 → walk (u i) (wd (↑k + 1) (p i)) = walk (u j) (wd (↑k + 1) (p j))
      simp only [wd_snoc, walk_append, walk_cons, walk_nil, z, ph_step] at this ⊢
      --> this : inn p x π (↑k + 1) i j ≠ 0 → yg_rem (walk (u i) (wd (↑k) (p i))) (yg_let (↑k) (p i)) = yg_rem (walk (u j) (wd (↑k) (p j))) (yg_let (↑k) (p j))
      --> ⊢ (long)
      clear * - this; grind
    --> n : ℕ;  x✝ : n ∈ Finset.image (fun x => yg_let (↑k) (p x)) univ
    --> ⊢ (quad (inn p x π (↑k + 1)) fun i => if yg_let (↑k) (p i) = n then z i else 0) ≤ quad (inn p x π ↑k) fun i => if yg_let (↑k) (p i) = n then z i else 0
    rw [E, inn_eq p x π hY k.2.le, quad_eq, quad_eq]
    --> ⊢ ∑ w ∈ ends q u, (∑ i, (if yg_let (↑k) (p i) = n then z i else 0) * coef x π i (wd (↑k + 1) (p i) ++ w)) ^ 2 ≤ ∑ w ∈ ends q u, (∑ i, (if yg_let (↑k) (p i) = n then z i else 0) * coef x π i (wd (↑k) (p i) ++ w)) ^ 2
    refine le_trans ?_ (le_ends x π _ _ ((ends q u).image (n :: ·)))
    --> ⊢ … ≤ ∑ w ∈ Finset.image (fun x => n :: x) (ends q u), …
    rw [sum_image (by simp)]; /-> ⊢ … ≤ ∑ x_1 ∈ ends q u, (∑ i, … * coef x π i (wd (↑k) (p i) ++ n :: x_1)) ^ 2 -/ simp +contextual [wd_snoc]
  have G0 : 0 ≤ quad G z := le_trans (by rw [E, quad_eq]; positivity) (flat k (by simp))
  trans ∑ c ∈ Ici k, (quad (inn p x (π * swap k c) (k + 1)) (a - z) + κ (π c) / (1 - κ (π c)) * quad G z)
  --> ⊢ … ≤ ∑ c ≥ k, (quad (inn p x (π * Equiv.swap k c) (↑k + 1)) (a - z) + κ (π c) / (1 - κ (π c)) * quad G z)
  · refine sum_le_sum fun c hc => ?_
    --> c : Fin q;  hc : c ∈ Ici k  ⊢ … ≤ … + κ (π c) / (1 - κ (π c)) * quad G z
    obtain ⟨k0, k1⟩ := (h.mem (π c)).imp_right sub_pos.2
    --> k0 : 0 ≤ κ (π c);  k1 : 0 < 1 - κ (π c)
    grw [← flat c hc]
    --> ⊢ … ≤ … + κ (π c) / (1 - κ (π c)) * quad (inn p x (π * Equiv.swap k c) (↑k + 1)) z
    simp only [E, quad_eq, Finset.mul_sum, ← sum_add_distrib, Pi.sub_apply, sub_mul, sum_sub_distrib]
    --> ⊢ ∑ i ∈ ends q u, κ (π c) * (∑ i_1, a i_1 * coef x (π * Equiv.swap k c) i_1 (wd (↑k + 1) (p i_1) ++ i)) ^ 2 ≤ ∑ x_1 ∈ ends q u, ((∑ x_2, a x_2 * coef x (π * Equiv.swap k c) x_2 (wd (↑k + 1) (p x_2) ++ x_1) - ∑ x_2, z x_2 * coef x (π * Equiv.swap k c) x_2 (wd (↑k + 1) (p x_2) ++ x_1)) ^ 2 + κ (π c) / (1 - κ (π c)) * (∑ i, z i * coef x (π * Equiv.swap k c) i (wd (↑k + 1) (p i) ++ x_1)) ^ 2)
    refine sum_le_sum fun w _ => (?_ : ∀ y z, _ * y ^ 2 ≤ (y - z) ^ 2 + _ * z ^ 2) _ _
    --> w : List ℕ;  x✝ : w ∈ ends q u
    --> ⊢ ∀ (y z : ℝ), κ (π c) * y ^ 2 ≤ (y - z) ^ 2 + κ (π c) / (1 - κ (π c)) * z ^ 2
    intro y z; field_simp; /-> flat : ∀ c ∈ Ici k, quad (inn p x (π * Equiv.swap k c) (↑k + 1)) z✝ ≤ quad G z✝;  G0 : 0 ≤ quad G z✝;  y z : ℝ  ⊢ κ (π c) * y ^ 2 * (1 - κ (π c)) ≤ (y - z) ^ 2 * (1 - κ (π c)) + κ (π c) * z ^ 2 -/ linarith only [sq_nonneg ((1 - κ (π c)) * y - z)]
  --> ⊢ ∑ c ≥ k, (quad … (a - z) + κ (π c) / (1 - κ (π c)) * quad G z) ≤ …
  grw [sum_add_distrib, ← Finset.sum_mul, show ∑ c ∈ Ici k, κ (π c) / (1 - κ (π c)) ≤ N by simpa using h.le ((Ici k).map π)]
  --> ⊢ ∑ x_1 ≥ k, quad (inn p x (π * Equiv.swap k x_1) (↑k + 1)) (a - z) + ↑N * quad G z ≤ …
  simp only [quad, sum_comm (s := Ici k), Finset.mul_sum, ← sum_add_distrib]
  refine sum_le_sum fun i _ => sum_le_sum fun j _ => le_of_eq ?_
  --> i : ι;  x✝¹ : i ∈ univ;  j : ι;  x✝ : j ∈ univ
  --> ⊢ ∑ x_1 ≥ k, (a - z) i * (a - z) j * inn p x (π * Equiv.swap k x_1) (↑k + 1) i j + ↑N * (z i * z j * G i j) = … * (√(ph_step N (yg_walk (↑k) (u j) (p j)) (yg_let (↑k) (p j))) * √(ph_rho (yg_walk (↑k) (u j) (p j)) (yg_let (↑k) (p j))) * a j) * G i j
  have f : ∑ c ∈ Ici k, inn p x (π * swap k c) (k + 1) i j = ph_rho (walk (u j) (wd k (p j))) (yg_let k (p j)) * G i j := by
    simp only [inn, ← Matrix.sum_apply, ← filter_le_eq_Ici, G]
    --> ⊢ (∑ c with k ≤ c, eqv q (u i) (u j) (↑k + 1) (fun w t => dlt (wd (↑k + 1) (p i)) w * dlt (wd (↑k + 1) (p j)) t) (π * Equiv.swap k c)) (x i) (x j) = … * if yg_let (↑k) (p i) = yg_let (↑k) (p j) then eqv q (u i) (u j) (↑k) (fun w t => dlt (wd (↑k) (p i)) w * dlt (wd (↑k) (p j)) t) π (x i) (x j) else 0
    refine (congrFun₂ (eqv_fresh hY k.2 (hu i) (hu j) π) ..).trans ?_
    --> ⊢ eqv q (u i) (u j) (↑k) (fun p_1 t => ∑ c ∈ range 64, ↑(walk (u j) t % 32 - 1) * ↑(yg_cnt (yg_rem (walk (u j) t) c)) / ↑(yg_cnt (walk (u j) t)) * (dlt (wd (↑k + 1) (p i)) (p_1 ++ [c]) * dlt (wd (↑k + 1) (p j)) (t ++ [c]))) π (x i) (x j) = …
    rw [← boole_mul, ← mul_assoc]
    --> ⊢ … = (… * if … then 1 else 0) * …
    refine .trans (congrFun₂ (.trans ?_ (eqv_sum univ ![ph_rho (walk (u j) (wd k (p j))) (yg_let k (p j)) * if yg_let k (p i) = yg_let k (p j) then 1 else 0]
      ![fun w t => dlt (wd k (p i)) w * dlt (wd k (p j)) t] π (r := k))) ..) (by rw [Fin.sum_univ_one]; /-> ⊢ (![… * …] 0 • eqv q (u i) (u j) (↑k) (![fun w t => …] 0) π) (x i) (x j) = (ph_rho (walk (u j) (wd (↑k) (p j))) (yg_let (↑k) (p j)) * if yg_let (↑k) (p i) = yg_let (↑k) (p j) then 1 else 0) * eqv q (u i) (u j) (↑k) (fun w t => dlt (wd (↑k) (p i)) w * dlt (wd (↑k) (p j)) t) π (x i) (x j) -/ rfl)
    --> ⊢ eqv q (u i) (u j) (↑k) … π = eqv q (u i) (u j) (↑k) (∑ i_1, ![… * …] i_1 • ![fun w t => …] i_1) π
    congr 1; ext w t
    --> w t : List ℕ
    --> ⊢ ∑ c ∈ range 64, … * (dlt (wd (↑k + 1) (p i)) (w ++ [c]) * dlt (wd (↑k + 1) (p j)) (t ++ [c])) = … w t
    rw [sum_eq_single (yg_let k (p j)) (by simp +contextual [wd_snoc, dlt]) fun h => by simp [yg_rem, cnt_zero hY (hu i), mem_range.not.1 h]]
    --> ⊢ ↑(walk (u j) t % 32 - 1) * ↑(yg_cnt (yg_rem (walk (u j) t) (yg_let (↑k) (p j)))) / ↑(yg_cnt (walk (u j) t)) * (dlt (wd (↑k + 1) (p i)) (w ++ [yg_let (↑k) (p j)]) * dlt (wd (↑k + 1) (p j)) (t ++ [yg_let (↑k) (p j)])) = …
    simp [wd_snoc, dlt, ph_rho, -ite_smul]; clear * -; /-> ⊢ (if t = wd (↑k) (p j) then if w = wd (↑k) (p i) ∧ yg_let (↑k) (p j) = yg_let (↑k) (p i) then … else 0 else 0) = if t = wd (↑k) (p j) then if w = wd (↑k) (p i) then if … then ↑(walk (u j) (wd (↑k) (p j)) % 32 - 1) * ↑(yg_cnt (yg_rem (walk (u j) (wd (↑k) (p j))) (yg_let (↑k) (p j)))) / ↑(yg_cnt (walk (u j) (wd (↑k) (p j)))) else 0 else 0 else 0 -/ grind
  rw [← Finset.mul_sum, f]
  --> ⊢ (a - z) i * (a - z) j * (ph_rho (walk (u j) (wd (↑k) (p j))) (yg_let (↑k) (p j)) * G i j) + ↑N * (z i * z j * G i j) = …
  by_cases e : G i j = 0
  --> e : G i j = 0
  · simp [e]
  --> e : ¬G i j = 0
  replace e := (ite_ne_right_iff.1 e).imp_right (inn_ne p x π hY hu k.2.le)
  --> e : yg_let (↑k) (p i) = yg_let (↑k) (p j) ∧ walk (u i) (wd (↑k) (p i)) = walk (u j) (wd (↑k) (p j))
  simp only [z, Pi.sub_apply, ← Eng.walk_wd, e, mul_mul_mul_comm (√_ * _) (a i)]
  have := rho_nonneg (walk (u j) (wd k (p j))) (yg_let k (p j))
  --> this : 0 ≤ ph_rho (walk (u j) (wd (↑k) (p j))) (yg_let (↑k) (p j))  ⊢ (long)
  rw [mul_mul_mul_comm √_, Real.mul_self_sqrt (step_nonneg ..), Real.mul_self_sqrt this]
  unfold ph_step; split <;> field_simp <;> ring

theorem steps (hk : k ≤ q) (N0 : N ≠ 0) (κ : Fin k → Fin q → ℝ) (h : ∀ l : Fin k, Thin N l (κ l)) (a) :
    (∏ l ∈ range k, (q - l) : ℕ) * ∑ π : Perm (Fin q), (∏ l, κ l (π (l.castLE hk))) * quad (inn p x π k) a
    ≤ ∑ π, quad (fun i j => if wd k (p i) = wd k (p j) then inn p x π 0 i j else 0) fun i => √(ph_wt N k (u i) (p i)) * √(ratio k (u i) (p i)) * a i := by
  induction k generalizing a with
  --> hk : 0 ≤ q;  κ : Fin 0 → Fin q → ℝ;  h : ∀ (l : Fin 0), Thin N (↑l) (κ l)
  --> ⊢ ↑(∏ l ∈ range 0, (q - l)) * ∑ π, (∏ l, κ l (π (Fin.castLE hk l))) * quad (inn p x π 0) a ≤ ∑ π, quad (fun i j => if wd 0 (p i) = wd 0 (p j) then inn p x π 0 i j else 0) fun i => √(ph_wt N 0 (u i) (p i)) * √(ratio 0 (u i) (p i)) * a i
  | zero => simp [wd, ph_wt, ratio]
  | succ k ih
  --> ih : ∀ (hk : k ≤ q) (κ : Fin k → Fin q → ℝ), (∀ (l : Fin k), Thin N (↑l) (κ l)) → ∀ (a : ι → ℝ), ↑(∏ l ∈ range k, (q - l)) * ∑ π, (∏ l, κ l (π (Fin.castLE hk l))) * quad (inn p x π k) a ≤ ∑ π, quad (fun i j => if wd k (p i) = wd k (p j) then inn p x π 0 i j else 0) fun i => √(ph_wt N k (u i) (p i)) * √(ratio k (u i) (p i)) * a i
  --> hk : k + 1 ≤ q;  κ : Fin (k + 1) → Fin q → ℝ;  h : ∀ (l : Fin (k + 1)), Thin N (↑l) (κ l)
  --> ⊢ ↑(∏ l ∈ range (k + 1), (q - l)) * ∑ π, (∏ l, κ l (π (Fin.castLE hk l))) * quad (inn p x π (k + 1)) a ≤ ∑ π, quad (fun i j => if wd (k + 1) (p i) = wd (k + 1) (p j) then inn p x π 0 i j else 0) fun i => √(ph_wt N (k + 1) (u i) (p i)) * √(ratio (k + 1) (u i) (p i)) * a i
  rw [prod_range_succ, Nat.cast_mul, mul_assoc, ← Fin.card_Ici ⟨k, hk⟩, ← nsmul_eq_mul #_, ← sum_const,
    ← sum_congr rfl fun c _ => Equiv.sum_comp (.mulRight (swap (⟨k, hk⟩ : Fin q) c)) _, sum_comm]
  --> ⊢ ↑(∏ x ∈ range k, (q - x)) * ∑ y, ∑ x_1 ≥ ⟨k, hk⟩, (∏ l, κ l (((Equiv.mulRight (Equiv.swap ⟨k, hk⟩ x_1)) y) (Fin.castLE hk l))) * quad (inn p x ((Equiv.mulRight (Equiv.swap ⟨k, hk⟩ x_1)) y) (k + 1)) a ≤ …
  grw [sum_le_sum fun π _ => le_trans ?_ (mul_le_mul_of_nonneg_left (step p x π hY hu ⟨k, hk⟩ N0 (h (.last k)) a)
    (prod_nonneg (s := univ) fun (l : Fin k) _ => ((h l.castSucc).mem (π (l.castLE (by omega)))).1))]
  --> ⊢ (↑(∏ x ∈ range k, (q - x)) * ∑ i, (∏ i_1, κ i_1.castSucc (i (Fin.castLE ⋯ i_1))) * quad (fun i_1 j => if yg_let (↑⟨k, hk⟩) (p i_1) = yg_let (↑⟨k, hk⟩) (p j) then inn p x i (↑⟨k, hk⟩) i_1 j else 0) fun i => √(ph_step N (yg_walk (↑⟨k, hk⟩) (u i) (p i)) (yg_let (↑⟨k, hk⟩) (p i))) * √(ph_rho (yg_walk (↑⟨k, hk⟩) (u i) (p i)) (yg_let (↑⟨k, hk⟩) (p i))) * a i) ≤ …
  · simp only [← quad_split, Finset.mul_sum (s := image ..)]
    --> ⊢ (↑(∏ x ∈ range k, (q - x)) * ∑ x_1, ∑ i ∈ Finset.image (fun i => yg_let k (p i)) univ, (∏ i, κ i.castSucc (x_1 (Fin.castLE ⋯ i))) * quad (inn p x x_1 k) fun i_1 => if yg_let k (p i_1) = i then √(ph_step N (yg_walk k (u i_1) (p i_1)) (yg_let k (p i_1))) * √(ph_rho (yg_walk k (u i_1) (p i_1)) (yg_let k (p i_1))) * a i_1 else 0) ≤ …
    grw [sum_comm, Finset.mul_sum, sum_le_sum fun _ _ => ih _ _ (h ·.castSucc) _, sum_comm]
    --> ⊢ (∑ y, ∑ x_1 ∈ …, quad (fun i j => if wd k (p i) = wd k (p j) then inn p x y 0 i j else 0) fun i => √(ph_wt N k (u i) (p i)) * √(ratio k (u i) (p i)) * if yg_let k (p i) = x_1 then √(ph_step N (yg_walk k (u i) (p i)) (yg_let k (p i))) * √(ph_rho (yg_walk k (u i) (p i)) (yg_let k (p i))) * a i else 0) ≤ …
    refine sum_le_sum fun π _ => le_of_eq ?_
    --> π : Perm (Fin q);  x✝ : π ∈ univ
    --> ⊢ (∑ x_1 ∈ …, quad (fun i j => if wd k (p i) = wd k (p j) then inn p x π 0 i j else 0) …) = …
    simp [quad_split, wd_snoc, ← ite_and, and_comm, ph_wt, N0, prod_range_succ, step_nonneg, ratio, rho_nonneg]
    congr 1; ext; /-> x✝ : ι  ⊢ (long) -/ ring
  --> π : Perm (Fin q);  x✝ : π ∈ univ
  --> ⊢ ∑ x_1 ≥ ⟨k, hk⟩, (∏ l, κ l ((… π) (Fin.castLE hk l))) * quad (inn p x (… π) (k + 1)) a ≤ (∏ i, κ i.castSucc (π (Fin.castLE ⋯ i))) * ∑ c ≥ ⟨k, hk⟩, κ (Fin.last k) (π c) * quad (inn p x (π * Equiv.swap ⟨k, hk⟩ c) (↑⟨k, hk⟩ + 1)) a
  rw [Finset.mul_sum]
  --> ⊢ … ≤ ∑ i ≥ ⟨k, hk⟩, … * (κ (Fin.last k) (π i) * quad (inn p x (π * Equiv.swap ⟨k, hk⟩ i) (↑⟨k, hk⟩ + 1)) a)
  refine sum_le_sum fun c hc => le_of_eq ?_
  --> c : Fin q;  hc : c ∈ Ici ⟨k, hk⟩
  --> ⊢ (∏ l, κ l (((Equiv.mulRight (Equiv.swap ⟨k, hk⟩ c)) π) (Fin.castLE hk l))) * quad (inn p x ((Equiv.mulRight (Equiv.swap ⟨k, hk⟩ c)) π) (k + 1)) a = … * (κ (Fin.last k) (π c) * quad (inn p x (π * Equiv.swap ⟨k, hk⟩ c) (↑⟨k, hk⟩ + 1)) a)
  have (l : Fin k) (e) : swap ⟨k, hk⟩ c (l.castLE e) = l.castLE e := by simp at hc; /-> hc : ⟨k, hk⟩ ≤ c -/ grind
  simp [Fin.prod_univ_castSucc, this, show (Fin.last k).castLE hk = ⟨k, hk⟩ from rfl, mul_assoc]

end Path

open Path in
theorem Fair.le {κ : (Fin r ↪ Fin q) → ℝ} (F : Fair N κ) (Q : QR q r) (m : Fin yg_S) (h : ∑ b ∈ range yg_S, yg_np r b m * yg_dim q b = mult q r m)
    (v : (Fin r ↪ Fin q) × Tab (q - r) m → ℝ) : ∑ y, κ y.1 * v y ^ 2 ≤
    ∑ b ∈ range yg_S, ∑ j : Fin _, ph_wt N r (yg_sh q b) (yg_word q r b m j) * (yg_dim q b / mult q r m) * ∑ t, (∑ y, v y * rot y.1 b t ⟨m, j, y.2⟩) ^ 2 := by
  let V (i : Loc q (yg_np r · m)) (y : _ × _) := rot y.1 i.1 i.2.2 ⟨m, i.2.1, y.2⟩
  let p (i : Loc q (yg_np r · m)) := yg_word q r i.1 m i.2.1
  let x (i : Loc q (yg_np r · m)) : paths q (yg_sh q i.1) := i.2.2
  let a (i : Loc q _) := yg_dim q i.1 / mult q r m * ∑ y, v y * V i y
  have e (z) : v z = ∑ i, a i * V i z := by
    trans ∑ y, v y * if (y.1, y.2) = (z.1, z.2) then 1 else 0
    --> ⊢ v z = ∑ y, v y * if (y.1, y.2) = (z.1, z.2) then 1 else 0
    · simp
    --> ⊢ (∑ y, v y * if (y.1, y.2) = (z.1, z.2) then 1 else 0) = ∑ i, a i * V i z
    simp only [← complete _ Q m h, a, Finset.mul_sum, Finset.sum_mul, sum_comm (γ := _ × Tab (q - r) m)]
    --> ⊢ ∑ x ∈ range yg_S, ∑ x_1, ∑ y, ∑ x_2, v x_2 * (↑(yg_dim q x) / ↑(mult q r ↑m) * (rot x_2.1 x y ⟨m, (x_1, x_2.2)⟩ * rot z.1 x y ⟨m, (x_1, z.2)⟩)) = ∑ x, ∑ i, ↑(yg_dim q ↑x.fst) / ↑(mult q r ↑m) * (v i * V x i) * V x z
    simp only [Fintype.sum_sigma, Fintype.sum_prod_type, sum_range, V]
    --> ⊢ ∑ i, ∑ x, ∑ x_1, ∑ x_2, ∑ x_3, v (x_2, x_3) * (↑(yg_dim q ↑i) / ↑(mult q r ↑m) * (rot x_2 (↑i) x_1 ⟨m, (x, x_3)⟩ * rot z.1 (↑i) x_1 ⟨m, (x, z.2)⟩)) = ∑ x, ∑ x_1, ∑ x_2, ∑ x_3, ∑ x_4, ↑(yg_dim q ↑x) / ↑(mult q r ↑m) * (v (x_3, x_4) * rot x_3 (↑x) x_2 ⟨m, (x_1, x_4)⟩) * rot z.1 (↑x) x_2 ⟨m, (x_1, z.2)⟩
    congr! 5; ring
  trans ∑ i : Loc q _, ph_wt N r (yg_sh q i.1) (p i) * a i * ∑ y, v y * V i y
  swap
  --> ⊢ ∑ i, ph_wt N r (yg_sh q ↑i.fst) (p i) * a i * ∑ y, v y * V i y ≤ …
  · simp only [Fintype.sum_sigma, Fintype.sum_prod_type (α₁ := Fin _), sum_range, a, V, p, mul_assoc, ← Finset.mul_sum, sq, le_rfl]
  --> ⊢ ∑ y, κ y.1 * v y ^ 2 ≤ ∑ i, ph_wt N r (yg_sh q ↑i.fst) (p i) * a i * ∑ y, v y * V i y
  unfold Fair at F; split_ifs at F with N0
  --> N0 : N = 0;  F : κ = 1
  · simp only [F, ph_wt, if_pos N0, Pi.one_apply, one_mul, Finset.mul_sum, mul_left_comm (a _)]
    --> ⊢ ∑ x, v x ^ 2 ≤ ∑ x, ∑ x_1, v x_1 * (a x * V x x_1)
    rw [sum_comm]; /-> ⊢ ∑ x, v x ^ 2 ≤ ∑ y, ∑ x, v y * (a x * V x y) -/ simp only [← Finset.mul_sum, ← e, sq, le_rfl]
  --> N0 : ¬N = 0
  --> F : ∃ k, (∀ (l : Fin r), Thin N (↑l) (k l)) ∧ ∀ (e : Fin r ↪ Fin q), κ e ≤ ∏ l, k l (e l)
  obtain ⟨k, T, le⟩ := F
  --> k : Fin r → Fin q → ℝ;  T : ∀ (l : Fin r), Thin N (↑l) (k l)
  --> le : ∀ (e : Fin r ↪ Fin q), κ e ≤ ∏ l, k l (e l)
  let f (e : Fin r ↪ Fin q) := (∏ l, k l (e l)) * quad (inn p x (permOf e) r) a
  trans ∑ e, f e
  --> ⊢ ∑ y, κ y.1 * v y ^ 2 ≤ ∑ e, f e
  · rw [Fintype.sum_prod_type]
    --> ⊢ ∑ x, ∑ y, κ (x, y).1 * v (x, y) ^ 2 ≤ ∑ e, f e
    refine sum_le_sum fun z _ => (mul_sum _ _ (κ z)).ge.trans (mul_le_mul (le z) ?_ (by positivity) (prod_nonneg fun l _ => ((T l).mem _).1))
    --> z : Fin r ↪ Fin q;  x✝ : z ∈ univ  ⊢ ∑ i, v (z, i) ^ 2 ≤ quad (inn p x (permOf z) r) a
    rw [inn_eq p x _ Q.young Q.le, quad_eq]
    --> ⊢ ∑ i, v (z, i) ^ 2 ≤ ∑ w ∈ ends q fun i => yg_sh q ↑i.fst, (∑ i, a i * coef x (permOf z) i (wd r (p i) ++ w)) ^ 2
    refine le_trans ?_ (le_ends x _ _ _ (paths (q - r) (yg_sh (q - r) m)))
    --> ⊢ ∑ i, v (z, i) ^ 2 ≤ ∑ w ∈ paths (q - r) (yg_sh (q - r) ↑m), …
    simp only [e]; /-> ⊢ ∑ x, (∑ i, a i * V i (z, x)) ^ 2 ≤ ∑ x_1 ∈ paths (q - r) (yg_sh (q - r) ↑m), (∑ x_2, a x_2 * coef x (permOf z) x_2 (wd r (p x_2) ++ x_1)) ^ 2 -/ exact (sum_coe_sort ..).le.trans_eq' rfl
  --> ⊢ ∑ e, f e ≤ ∑ i, ph_wt N r (yg_sh q ↑i.fst) (p i) * a i * ∑ y, v y * V i y
  have mean (z : Fin r ↪ Fin q) : ∑ π : Perm (Fin q), f (π • z) = ∑ π : Perm (Fin q), (∏ l, k l (π (l.castLE Q.le))) * quad (inn p x π r) a := by
    refine Fintype.sum_equiv (.mulRight (permOf z)) _ _ fun π => ?_
    --> π : Perm (Fin q)
    --> ⊢ f (π • z) = (∏ l, k l (((Equiv.mulRight (permOf z)) π) (Fin.castLE ⋯ l))) * quad (inn p x ((Equiv.mulRight (permOf z)) π) r) a
    have S (i : Fin r) (h) : (π * permOf z) ⟨i, h⟩ = (π • z) i := congrArg π (Eng.starts_permOf Q.le z i h)
    exact congrArg₂ _ (prod_congr rfl fun l _ => congrArg _ (S ..).symm) (congrArg (quad · a) (funext₂ fun i j => congrFun₂ (Eng.eqv_starts Q.young Q.le S).symm ..))
  have S := steps p x Q.young (Q.top ·.1.2) Q.le N0 k T a
  --> S : ↑(∏ l ∈ range r, (q - l)) * ∑ π, (∏ l, k l (π (Fin.castLE ⋯ l))) * quad (inn p x π r) a ≤ ∑ π, quad (fun i j => if wd r (p i) = wd r (p j) then inn p x π 0 i j else 0) fun i => √(ph_wt N r (yg_sh q ↑i.fst) (p i)) * √(ratio r (yg_sh q ↑i.fst) (p i)) * a i
  rw [← show _ = ∏ l ∈ range r, (q - l) from Eng.card_emb q r, ← nsmul_eq_mul, ← sum_const, ← sum_congr rfl fun z _ => mean z, sum_comm] at S
  --> S : ∑ y, ∑ x, f (y • x) ≤ …
  obtain ⟨π, -, S⟩ := exists_le_of_sum_le univ_nonempty S
  --> π : Perm (Fin q);  S : ∑ x, f (π • x) ≤ …
  refine (Equiv.sum_comp (MulAction.toPerm π) f).ge.trans (S.trans (sum_le_sum fun i _ => le_of_eq ?_))
  --> i : Loc q fun x => yg_np r x ↑m;  x✝ : i ∈ univ
  --> ⊢ ∑ j, (fun i => √(ph_wt N r (yg_sh q ↑i.fst) (p i)) * √(ratio r (yg_sh q ↑i.fst) (p i)) * a i) i * (fun i => √(ph_wt N r (yg_sh q ↑i.fst) (p i)) * √(ratio r (yg_sh q ↑i.fst) (p i)) * a i) j * (fun i j => if wd r (p i) = wd r (p j) then inn p x π 0 i j else 0) i j = …
  have o (j) : inn p x π 0 i j = if (x i).1 = (x j).1 then 1 else 0 := by
    rw [inn, eqv_fix Q.young q.zero_le (by simp [Young.Fix])]; /-> ⊢ res q (yg_sh q ↑i.fst) (yg_sh q ↑j.fst) (embF 0 fun w t => dlt (wd 0 (p i)) w * dlt (wd 0 (p j)) t) (x i) (x j) = if ↑(x i) = ↑(x j) then 1 else 0 -/ simp [res, embF, dlt, wd]
  simp only [o]
  --> ⊢ (∑ x_1, … * (√(ph_wt N r (yg_sh q ↑x_1.fst) (p x_1)) * √(ratio r (yg_sh q ↑x_1.fst) (p x_1)) * a x_1) * if wd r (p i) = wd r (p x_1) then if ↑(x i) = ↑(x x_1) then 1 else 0 else 0) = …
  have w : walk _ (wd r (p i)) = _ := Q.walk_word i.1.2 m.2 i.2.1.2
  --> w : walk (yg_sh q ↑i.fst) (wd r (p i)) = yg_sh (q - r) ↑m
  rw [Fintype.sum_eq_single i fun j ne => ?_, if_pos rfl, if_pos rfl, ← sq, mul_pow, mul_pow, Real.sq_sqrt (by unfold ph_wt ph_step ph_rho; /-> ⊢ 0 ≤ if N = 0 then 1 else ∏ l ∈ range r, if yg_let l (p i) = ph_top (yg_rem (yg_walk l (yg_sh q ↑i.fst) (p i)) (yg_let l (p i))) then ↑N / (↑N + ↑(yg_walk l (yg_sh q ↑i.fst) (p i) % 32 - 1) * ↑(yg_cnt (yg_rem (yg_walk l (yg_sh q ↑i.fst) (p i)) (yg_let l (p i)))) / ↑(yg_cnt (yg_walk l (yg_sh q ↑i.fst) (p i)))) else 1 -/ positivity),
    ratio_eq Q.young (Q.top i.1.2) Q.le (w ▸ Nat.succ_ne_zero _), Real.sq_sqrt (by positivity), w, ← yg_dim, ← yg_dim, ← mult]
  --> ⊢ ph_wt N r (yg_sh q ↑i.fst) (p i) * (↑(mult q r ↑m) / ↑(yg_dim q ↑i.fst)) * a i ^ 2 * 1 = …
  · simp only [a]; /-> ⊢ … * (↑(yg_dim q ↑i.fst) / ↑(mult q r ↑m) * ∑ y, v y * V i y) ^ 2 * 1 = ph_wt N r (yg_sh q ↑i.fst) (p i) * (↑(yg_dim q ↑i.fst) / ↑(mult q r ↑m) * ∑ y, v y * V i y) * ∑ y, v y * V i y -/ field_simp
  --> j : Loc q fun x => yg_np r x ↑m;  ne : j ≠ i
  --> ⊢ (… * (√(ph_wt N r (yg_sh q ↑j.fst) (p j)) * √(ratio r (yg_sh q ↑j.fst) (p j)) * a j) * if wd r (p i) = wd r (p j) then if ↑(x i) = ↑(x j) then 1 else 0 else 0) = 0
  split_ifs with c d <;> try exact mul_zero _
  --> c : wd r (p i) = wd r (p j);  d : ↑(x i) = ↑(x j)
  --> ⊢ √(ph_wt N r (yg_sh q ↑i.fst) (p i)) * √(ratio r (yg_sh q ↑i.fst) (p i)) * a i * (√(ph_wt N r (yg_sh q ↑j.fst) (p j)) * √(ratio r (yg_sh q ↑j.fst) (p j)) * a j) * 1 = 0
  obtain ⟨⟨b, i, t⟩, ⟨b', j, t'⟩⟩ := i, j
  --> b : Fin yg_S;  i : Fin ((fun x => yg_np r x ↑m) ↑b);  t : Tab q ↑b;  x✝ : ⟨b, (i, t)⟩ ∈ univ
  --> o : ∀ (j : Loc q fun x => yg_np r x ↑m), inn p x π 0 ⟨b, (i, t)⟩ j = if ↑(x ⟨b, (i, t)⟩) = ↑(x j) then 1 else 0
  --> w : walk (yg_sh q ↑⟨b, (i, t)⟩.fst) (wd r (p ⟨b, (i, t)⟩)) = yg_sh (q - r) ↑m;  b' : Fin yg_S
  --> j : Fin ((fun x => yg_np r x ↑m) ↑b');  t' : Tab q ↑b';  ne : ⟨b', (j, t')⟩ ≠ ⟨b, (i, t)⟩
  --> c : wd r (p ⟨b, (i, t)⟩) = wd r (p ⟨b', (j, t')⟩);  d : ↑(x ⟨b, (i, t)⟩) = ↑(x ⟨b', (j, t')⟩)
  --> ⊢ √(ph_wt N r (yg_sh q ↑⟨b, (i, t)⟩.fst) (p ⟨b, (i, t)⟩)) * √(ratio r (yg_sh q ↑⟨b, (i, t)⟩.fst) (p ⟨b, (i, t)⟩)) * a ⟨b, (i, t)⟩ * (√(ph_wt N r (yg_sh q ↑⟨b', (j, t')⟩.fst) (p ⟨b', (j, t')⟩)) * √(ratio r (yg_sh q ↑⟨b', (j, t')⟩.fst) (p ⟨b', (j, t')⟩)) * a ⟨b', (j, t')⟩) * 1 = 0
  obtain rfl : b = b' := by
    have := word_inj Q.young (Q.top b.2) (Q.top b'.2) t.2 (d ▸ t'.2)
    --> this : yg_sh q ↑b = yg_sh q ↑b'
    rw [yg_sh, yg_sh] at this; /-> this : 32 * ↑b + q + 1 = 32 * ↑b' + q + 1 -/ omega
  --> ⊢ … * (√(ph_wt N r (yg_sh q ↑⟨b, (j, t')⟩.fst) (p ⟨b, (j, t')⟩)) * √(ratio r (yg_sh q ↑⟨b, (j, t')⟩.fst) (p ⟨b, (j, t')⟩)) * a ⟨b, (j, t')⟩) * 1 = 0
  exact (ne (by rw [Fin.ext (Q.word_eq b.2 m.2 m.2 i.2 j.2 c).2, show t = t' from Subtype.ext d])).elim

end
end Potts.Lift
end

section -- Cert.KerMax
/-! Pointwise and fourth-moment bounds on the kernels, by enumerating pairs of columns (owner: helper4). -/
namespace Potts.Cert
open Finset Numerics Circ2
open Fast (clr Sig bare Ker)

variable {s X Y a b q : ℕ}

theorem yes {c} [Decidable c] (h : ite c 1 0 = 1) : c := Nat.one_ne_zero.ite_eq_left_iff.1 h

theorem exists_code (hq : q ≤ 30) (a : ℕ) (τ : Fin b ↪ Fin q) : ∃ c : (Fin a ↪ Fin q) → Fin ((b + 1) ^ a),
    (∀ e, ∀ i < a, ∀ l < b, km_dig b (c e) i = l + 1 ↔ clr e i = clr τ l) ∧ ∀ x, #{e | c e = x} ≤ km_mul a b x ∧
    ∃ cl : Fin q → Fin (b + 1), (∀ e (i : Fin a), km_dig b (c e) i = cl (e i)) ∧ ∀ {c d}, cl c = cl d → (cl d).1 ≠ 0 → c = d := by
  have this (c) : ∃ y : Fin (b + 1), ∀ l : Fin b, y = l.succ ↔ c = τ l := by
    obtain ⟨l, rfl⟩ | h := em (∃ l, c = τ l)
    --> l : Fin b  ⊢ ∃ y, ∀ (l_1 : Fin b), y = l_1.succ ↔ τ l = τ l_1
    exacts [⟨l.succ, by simp⟩, ⟨0, fun l => iff_of_false l.succ_ne_zero.symm (h ⟨l, ·⟩)⟩]
  choose cl h using this
  --> cl : Fin q → Fin (b + 1);  h : ∀ (c : Fin q) (l : Fin b), cl c = l.succ ↔ c = τ l
  have d (y : Fin a → Fin (b + 1)) (i : Fin a) : km_dig b (finFunctionFinEquiv y) i = y i := by
    rw [km_dig, ← finFunctionFinEquiv_symm_apply_val, Equiv.symm_apply_apply]
  have inj {c d} (e : cl c = cl d) (n : (cl d).1 ≠ 0) : c = d := by
    obtain ⟨l, k⟩ := Fin.eq_succ_of_ne_zero (i := cl d) (Fin.val_ne_iff.1 n)
    --> l : Fin b;  k : cl d = l.succ
    rw [(h c l).1 (e.trans k), (h d l).1 k]
  refine ⟨fun e => finFunctionFinEquiv fun i => cl (e i), fun e i hi l hl => ?_, fun x => ⟨?_, cl, fun _ => d _, inj⟩⟩
  --> e : Fin a ↪ Fin q;  i : ℕ;  hi : i < a;  l : ℕ;  hl : l < b
  --> ⊢ km_dig b (↑((fun e => finFunctionFinEquiv fun i => cl (e i)) e)) i = l + 1 ↔ clr (⇑e) i = clr (⇑τ) l
  · rw [d _ ⟨i, hi⟩, clr_fin e ⟨i, hi⟩, clr_fin τ ⟨l, hl⟩, Fin.val_inj, ← h, Fin.ext_iff]; /-> ⊢ ↑(cl (e ⟨i, hi⟩)) = l + 1 ↔ ↑(cl (e ⟨i, hi⟩)) = ↑⟨l, hl⟩.succ -/ rfl
  --> x : Fin ((b + 1) ^ a)
  --> ⊢ #{e | (fun e => finFunctionFinEquiv fun i => cl (e i)) e = x} ≤ km_mul a b ↑x
  refine le_of_not_gt fun lt => lt.not_ge ?_
  --> lt : km_mul a b ↑x < #{e | (fun e => finFunctionFinEquiv fun i => cl (e i)) e = x}
  obtain ⟨e, he⟩ := card_pos.1 (Nat.zero_lt_of_lt lt)
  --> e : Fin a ↪ Fin q;  he : e ∈ {e | (fun e => finFunctionFinEquiv fun i => cl (e i)) e = x}
  obtain rfl := (mem_filter.1 he).2
  --> lt : km_mul a b ↑(… e) < #{e_1 | (fun e => finFunctionFinEquiv fun i => cl (e i)) e_1 = (fun e => finFunctionFinEquiv fun i => cl (e i)) e}
  --> he : e ∈ {e_1 | … e_1 = (fun e => finFunctionFinEquiv fun i => cl (e i)) e}
  --> ⊢ #{e_1 | … e_1 = (fun e => finFunctionFinEquiv fun i => cl (e i)) e} ≤ km_mul a b ↑((fun e => finFunctionFinEquiv fun i => cl (e i)) e)
  refine (card_le_card_of_injOn (t := Fintype.piFinset fun i => {c | cl c = cl (e i)}) _ (fun f hf => ?_) DFunLike.coe_injective.injOn).trans ?_
  --> f : Fin a ↪ Fin q
  --> hf : f ∈ ↑{e_1 | (fun e => finFunctionFinEquiv fun i => cl (e i)) e_1 = (fun e => finFunctionFinEquiv fun i => cl (e i)) e}
  --> ⊢ ⇑f ∈ ↑(Fintype.piFinset fun i => {c | cl c = cl (e i)})
  · simpa [funext_iff] using hf
  --> ⊢ #(Fintype.piFinset fun i => {c | cl c = cl (e i)}) ≤ …
  rw [Fintype.card_piFinset, km_mul, prod_range]
  --> ⊢ ∏ i, #{c | cl c = cl (e i)} ≤ ∏ i, if km_dig b … ↑i = 0 then 30 else ∏ l ∈ range ↑i, if km_dig b (↑((fun e => finFunctionFinEquiv fun i => cl (e i)) e)) l ≠ km_dig b ↑((fun e => finFunctionFinEquiv fun i => cl (e i)) e) ↑i then 1 else 0
  refine prod_le_prod' fun i _ => ?_
  --> i : Fin a;  x✝ : i ∈ univ  ⊢ #{c | cl c = cl (e i)} ≤ …
  rw [d]
  --> ⊢ #{c | cl c = cl (e i)} ≤ if ↑(cl (e i)) = 0 then 30 else ∏ l ∈ range ↑i, if … ≠ ↑(cl (e i)) then 1 else 0
  split
  --> h✝ : ↑(cl (e i)) = 0  ⊢ #{c | cl c = cl (e i)} ≤ 30
  · exact (card_le_univ _).trans (by simpa)
  --> h✝ : ¬↑(cl (e i)) = 0  ⊢ #{c | cl c = cl (e i)} ≤ …
  rw [prod_eq_one fun l hl => if_pos ?_]
  --> ⊢ #{c | cl c = cl (e i)} ≤ 1
  · exact card_le_one.2 fun c hc c' hc' => (inj (mem_filter.1 hc).2 ‹_›).trans (inj (mem_filter.1 hc').2 ‹_›).symm
  --> l : ℕ;  hl : l ∈ range ↑i
  --> ⊢ km_dig b (↑((fun e => finFunctionFinEquiv fun i => cl (e i)) e)) l ≠ ↑(cl (e i))
  · rw [d _ ⟨l, (mem_range.1 hl).trans i.2⟩]
    --> ⊢ ↑(cl (e ⟨l, ⋯⟩)) ≠ ↑(cl (e i))
    exact fun k => (mem_range.1 hl).ne (Fin.mk.inj (e.injective (inj (Fin.ext k) ‹_›)))

theorem ker_type (h : Ok s X) (h' : Ok s Y) (t : Fin (gt_nT s X)) (τ : Sig s Y) :
    (∀ {p N g}, N ≠ 0 → km_pair s X Y t τ.1 (gt_r s X t) (gt_r s Y τ.1) p N (km_fac s X Y t τ.1) g = 1 → Lift.Fair N (Ker s X Y ⟨t, ·⟩ τ / g)) ∧
    ∑ e, Ker s X Y ⟨t, e⟩ τ ^ 4 ≤ km_fac s X Y t τ.1 ^ 4 * km_four s X Y t τ.1 := by
  obtain ⟨c, hc, n⟩ := exists_code (q := gt_q s) (Nat.sub_le ..) (gt_r s X t) τ.2
  --> c : (Fin (gt_r s X ↑t) ↪ Fin (gt_q s)) → Fin ((gt_r s Y ↑τ.fst + 1) ^ gt_r s X ↑t)
  --> hc : ∀ (e : Fin (gt_r s X ↑t) ↪ Fin (gt_q s)), ∀ i < gt_r s X ↑t, ∀ l < gt_r s Y ↑τ.fst, km_dig (gt_r s Y ↑τ.fst) (↑(c e)) i = l + 1 ↔ clr (⇑e) i = clr (⇑τ.snd) l
  --> n : ∀ (x : Fin ((gt_r s Y ↑τ.fst + 1) ^ gt_r s X ↑t)), #{e | c e = x} ≤ km_mul (gt_r s X ↑t) (gt_r s Y ↑τ.fst) ↑x ∧ ∃ cl, (∀ (e : Fin (gt_r s X ↑t) ↪ Fin (gt_q s)) (i : Fin (gt_r s X ↑t)), km_dig (gt_r s Y ↑τ.fst) ↑(c e) ↑i = ↑(cl (e i))) ∧ ∀ {c d : Fin (gt_q s)}, cl c = cl d → ↑(cl d) ≠ 0 → c = d
  have K (e) : Ker s X Y ⟨t, e⟩ τ = km_fac s X Y t τ.1 * km_bare s X Y t τ.1 (c e) := by
    rw [Ker, if_pos ⟨h.hX, h'.hX⟩, km_fac, bare, km_bare]
    refine congrArg _ (prod_congr rfl fun v hv => congrArg gt_val ?_)
    --> v : ℕ;  hv : v ∈ range 4
    --> ⊢ (if gt_class s X v ≤ gt_class s Y v then Fast.gid s X Y v (↑⟨t, e⟩.fst) (↑τ.fst) (clr ⇑⟨t, e⟩.snd) (clr ⇑τ.snd) else Fast.gid s Y X v (↑τ.fst) (↑⟨t, e⟩.fst) (clr ⇑τ.snd) (clr ⇑⟨t, e⟩.snd)) = km_id s X Y (↑t) (↑τ.fst) (↑(c e)) v (gt_ar s X v ↑t) (gt_ar s Y v ↑τ.fst)
    rw [km_id, Fast.gid, Fast.gid]
    have k {i l} (hi hl) := (hc e _ (h.pos_lt (i := i) ⟨t, e⟩ (mem_range.1 hv) (mem_range.1 hi)) _ (h'.pos_lt (i := l) τ (mem_range.1 hv) (mem_range.1 hl))).symm
    --> k : ∀ {i l : ℕ}, i ∈ range (gt_ar s X v ↑⟨t, e⟩.fst) → l ∈ range (gt_ar s Y v ↑τ.fst) → (clr (⇑e) (gt_pos s X v (↑⟨t, e⟩.fst) i) = clr (⇑τ.snd) (gt_pos s Y v (↑τ.fst) l) ↔ km_dig (gt_r s Y ↑τ.fst) (↑(c e)) (gt_pos s X v (↑⟨t, e⟩.fst) i) = gt_pos s Y v (↑τ.fst) l + 1)
    --> ⊢ (long)
    refine if_congr .rfl ?_ ?_ <;> refine congrArg (gt_id _ _ _) (sum_congr rfl fun l hl => congrArg (· * _) (sum_congr rfl fun i hi => if_congr ?_ rfl rfl))
    --> l : ℕ;  hl : l ∈ range (gt_ar s Y v ↑τ.fst);  i : ℕ;  hi : i ∈ range (gt_ar s X v ↑t)
    --> ⊢ clr (⇑⟨t, e⟩.snd) (gt_pos s X v (↑⟨t, e⟩.fst) i) = clr (⇑τ.snd) (gt_pos s Y v (↑τ.fst) l) ↔ km_dig (gt_r s Y ↑τ.fst) (↑(c e)) (gt_pos s X v (↑t) i) = gt_pos s Y v (↑τ.fst) l + 1
    exacts [k hi hl, eq_comm.trans (k hl hi)]
  refine ⟨fun N0 hg => (if_neg N0).mpr ?_, ?_⟩
  --> g✝ : ℝ;  N0 : N✝ ≠ 0
  --> hg : km_pair s X Y (↑t) (↑τ.fst) (gt_r s X ↑t) (gt_r s Y ↑τ.fst) p✝ N✝ (km_fac s X Y ↑t ↑τ.fst) g✝ = 1
  --> ⊢ ∃ k, (∀ (l : Fin (gt_r s X ↑t)), Lift.Thin N✝ (↑l) (k l)) ∧ ∀ (e : Fin (gt_r s X ↑t) ↪ Fin (gt_q s)), (fun x => Ker s X Y ⟨t, x⟩ τ / g✝) e ≤ ∏ l, k l (e l)
  · obtain ⟨cl, e, inj⟩ := (n 0).2
    --> cl : Fin (gt_q s) → Fin (gt_r s Y ↑τ.fst + 1)
    --> e : ∀ (e : Fin (gt_r s X ↑t) ↪ Fin (gt_q s)) (i : Fin (gt_r s X ↑t)), km_dig (gt_r s Y ↑τ.fst) ↑(c e) ↑i = ↑(cl (e i))
    --> inj : ∀ {c d : Fin (gt_q s)}, cl c = cl d → ↑(cl d) ≠ 0 → c = d
    unfold km_pair at hg; extract_lets k odds at hg; clear_value k
    --> k : ℕ → ℕ → ℝ;  odds : ℝ → ℝ
    --> hg : (if (∀ l < gt_r s X ↑t, (∀ i < gt_r s Y ↑τ.fst + 1, 0 ≤ k l i ∧ k l i < 1) ∧ ↑(gt_q s - l) * odds (k l 0) + ∑ i ∈ range (gt_r s Y ↑τ.fst + 1), max (odds (k l i) - odds (k l 0)) 0 ≤ ↑N✝) ∧ ∀ x < (gt_r s Y ↑τ.fst + 1) ^ gt_r s X ↑t, km_mul (gt_r s X ↑t) (gt_r s Y ↑τ.fst) x = 0 ∨ km_fac s X Y ↑t ↑τ.fst * km_bare s X Y (↑t) (↑τ.fst) x / g✝ ≤ ∏ l ∈ range (gt_r s X ↑t), k l (km_dig (gt_r s Y ↑τ.fst) x l) then 1 else 0) = 1
    obtain ⟨a, b⟩ := yes hg
    --> a : ∀ l < gt_r s X ↑t, (∀ i < gt_r s Y ↑τ.fst + 1, 0 ≤ k l i ∧ k l i < 1) ∧ ↑(gt_q s - l) * odds (k l 0) + ∑ i ∈ range (gt_r s Y ↑τ.fst + 1), max (odds (k l i) - odds (k l 0)) 0 ≤ ↑N✝
    --> b : ∀ x < (gt_r s Y ↑τ.fst + 1) ^ gt_r s X ↑t, km_mul (gt_r s X ↑t) (gt_r s Y ↑τ.fst) x = 0 ∨ km_fac s X Y ↑t ↑τ.fst * km_bare s X Y (↑t) (↑τ.fst) x / g✝ ≤ ∏ l ∈ range (gt_r s X ↑t), k l (km_dig (gt_r s Y ↑τ.fst) x l)
    refine ⟨fun l c => k l (cl c), fun l => ⟨fun c => (a l l.2).1 _ (cl c).2, fun S hS => .trans ?_ (a l l.2).2⟩, fun z => ?_⟩
    --> l : Fin (gt_r s X ↑t);  S : Finset (Fin (gt_q s));  hS : #S = gt_q s - ↑l
    --> ⊢ ∑ c ∈ S, (fun l c => k ↑l ↑(cl c)) l c / (1 - (fun l c => k ↑l ↑(cl c)) l c) ≤ ↑(gt_q s - ↑l) * odds (k (↑l) 0) + ∑ i ∈ range (gt_r s Y ↑τ.fst + 1), max (odds (k (↑l) i) - odds (k (↑l) 0)) 0
    · rw [← hS, ← nsmul_eq_mul, ← sum_const, ← sub_le_iff_le_add', ← sum_sub_distrib, ← sum_filter_of_ne (p := fun c => (cl c).1 ≠ 0) (by grind)]
      --> ⊢ ∑ x ∈ S with ↑(cl x) ≠ 0, ((fun l c => k ↑l ↑(cl c)) l x / (1 - (fun l c => k ↑l ↑(cl c)) l x) - odds (k (↑l) 0)) ≤ …
      refine le_trans ?_ (sum_le_sum_of_subset_of_nonneg (s := image (fun c => (cl c).1) {c ∈ S | (cl c).1 ≠ 0}) (by grind) (by simp))
      --> ⊢ … ≤ ∑ i ∈ image (fun c => ↑(cl c)) ({c ∈ S | ↑(cl c) ≠ 0}), …
      rw [sum_image fun _ _ _ h e => inj (Fin.ext e) (mem_filter.1 h).2]
      --> ⊢ … ≤ ∑ x ∈ S with ↑(cl x) ≠ 0, max (odds (k ↑l ↑(cl x)) - odds (k (↑l) 0)) 0
      exact sum_le_sum fun _ _ => le_max_left ..
    --> z : Fin (gt_r s X ↑t) ↪ Fin (gt_q s)
    --> ⊢ (fun x => Ker s X Y ⟨t, x⟩ τ / g✝) z ≤ ∏ l, (fun l c => k ↑l ↑(cl c)) l (z l)
    · simpa only [K, prod_range, e] using (b _ (c z).2).resolve_left ((card_pos.2 ⟨z, by simp⟩).trans_le (n _).1).ne'
  --> ⊢ ∑ e, Ker s X Y ⟨t, e⟩ τ ^ 4 ≤ km_fac s X Y ↑t ↑τ.fst ^ 4 * km_four s X Y ↑t ↑τ.fst
  simp only [K, mul_pow, ← mul_sum]
  --> ⊢ km_fac s X Y ↑t ↑τ.fst ^ 4 * ∑ i, km_bare s X Y ↑t ↑τ.fst ↑(c i) ^ 4 ≤ …
  rw [km_four, sum_range, ← sum_fiberwise' _ c fun x => km_bare s X Y t τ.1 x ^ 4]
  --> ⊢ km_fac s X Y ↑t ↑τ.fst ^ 4 * ∑ j, ∑ i with c i = j, km_bare s X Y ↑t ↑τ.fst ↑j ^ 4 ≤ km_fac s X Y ↑t ↑τ.fst ^ 4 * ∑ i, if km_mul (gt_r s X ↑t) (gt_r s Y ↑τ.fst) ↑i = 0 then 0 else ↑(km_mul (gt_r s X ↑t) (gt_r s Y ↑τ.fst) ↑i) * km_bare s X Y ↑t ↑τ.fst ↑i ^ 4
  gcongr with x
  --> x : Fin ((gt_r s Y ↑τ.fst + 1) ^ gt_r s X ↑t);  a✝ : x ∈ univ
  --> ⊢ ∑ i with c i = x, km_bare s X Y ↑t ↑τ.fst ↑x ^ 4 ≤ if km_mul (gt_r s X ↑t) (gt_r s Y ↑τ.fst) ↑x = 0 then 0 else ↑(km_mul (gt_r s X ↑t) (gt_r s Y ↑τ.fst) ↑x) * km_bare s X Y ↑t ↑τ.fst ↑x ^ 4
  grw [sum_const, nsmul_eq_mul, (n x).1]
  --> ⊢ … ≤ if km_mul (gt_r s X ↑t) (gt_r s Y ↑τ.fst) ↑x = 0 then 0 else ↑(km_mul (gt_r s X ↑t) (gt_r s Y ↑τ.fst) ↑x) * km_bare s X Y ↑t ↑τ.fst ↑x ^ 4
  split <;> simp [*]

variable (F : Facts_KerMax) (h : Ok s X) (h' : Ok s Y)
include F h h'

theorem ker_fair (u : c2_has s ≠ 0) {t} (ht : t < 3) (N0 : km_N s t Y ((X + Y) % 2) ≠ 0) (τ i) :
    Lift.Fair (km_N s t Y ((X + Y) % 2)) (Ker s X Y ⟨i, ·⟩ τ / (km_w s t Y ((X + Y) % 2) τ.1 * km_w s (t + 3) X ((X + Y) % 2) i) ^ 2) :=
  (ker_type h h' i τ).1 N0 (((yes (((F.ok _ (τ.1.2.trans_le (F.size s h.hs Y h'.hX)) s h.hs X h.hX Y h'.hX).resolve_left u).resolve_left τ.1.2.not_ge)).1 t ht i i.2).resolve_left N0)

theorem ker_dom (u : c2_has s = 2) : Dom (km_lam s X ((X + Y) % 2) ·.1) (Ker s X Y) (km_w s 1 Y ((X + Y) % 2) ·.1) ∧
    ∀ τ : Sig s Y, 1 ≤ km_lam s Y ((X + X) % 2) τ.1 * km_lam s Y ((X + (1 - X)) % 2) τ.1 := by
  have ok {X Y} (hX : X < 2) (hY : Y < 2) (j : Fin (gt_nT s Y)) :=
    (yes (((F.ok j (j.2.trans_le (F.size s h.hs Y hY)) s h.hs X hX Y hY).resolve_left (by omega)).resolve_left j.2.not_ge)).2.neg_resolve_left u
  --> ok : ∀ {X Y : ℕ}, X < 2 → Y < 2 → ∀ (j : Fin (gt_nT s Y)), 0 ≤ km_lam s Y ((X + Y) % 2) ↑j ∧ 1 ≤ km_lam s Y 0 ↑j * km_lam s Y 1 ↑j ∧ ∑ h ∈ range (gt_nT s X), km_lam s X ((X + Y) % 2) h * km_fac s X Y h ↑j ^ 4 * km_four s X Y h ↑j ≤ km_w s 1 Y ((X + Y) % 2) ↑j ^ 8
  have l (t) := add_comm Y X ▸ (ok h'.hX h.hX t).1
  --> l : ∀ (t : Fin (gt_nT s X)), 0 ≤ km_lam s X ((X + Y) % 2) ↑t
  refine ⟨⟨(l ·.1), fun _ => Real.exp_pos _, fun τ => .trans ?_ (ok h.hX h'.hX τ.1).2.2⟩, fun τ => ?_⟩
  --> τ : Sig s Y
  --> ⊢ ∑ σ, km_lam s X ((X + Y) % 2) ↑σ.fst * Ker s X Y σ τ ^ 4 ≤ ∑ h ∈ range (gt_nT s X), km_lam s X ((X + Y) % 2) h * km_fac s X Y h ↑τ.fst ^ 4 * km_four s X Y h ↑τ.fst
  · rw [Fintype.sum_sigma, sum_range]
    --> ⊢ ∑ x, ∑ y, km_lam s X ((X + Y) % 2) ↑⟨x, y⟩.fst * Ker s X Y ⟨x, y⟩ τ ^ 4 ≤ ∑ i, km_lam s X ((X + Y) % 2) ↑i * km_fac s X Y ↑i ↑τ.fst ^ 4 * km_four s X Y ↑i ↑τ.fst
    gcongr with t
    --> t : Fin (gt_nT s X);  a✝ : t ∈ univ
    --> ⊢ ∑ y, km_lam s X ((X + Y) % 2) ↑⟨t, y⟩.fst * Ker s X Y ⟨t, y⟩ τ ^ 4 ≤ km_lam s X ((X + Y) % 2) ↑t * km_fac s X Y ↑t ↑τ.fst ^ 4 * km_four s X Y ↑t ↑τ.fst
    simp only [← mul_sum, mul_assoc]
    --> ⊢ km_lam s X ((X + Y) % 2) ↑t * ∑ i, Ker s X Y ⟨t, i⟩ τ ^ 4 ≤ km_lam s X ((X + Y) % 2) ↑t * (km_fac s X Y ↑t ↑τ.fst ^ 4 * km_four s X Y ↑t ↑τ.fst)
    exact mul_le_mul_of_nonneg_left (ker_type h h' t τ).2 (l t)
  --> τ : Sig s Y
  · have := h.hX
    --> this : X < 2
    convert (ok h.hX h'.hX τ.1).2.1 <;> omega

end Potts.Cert
end

section -- Cert.Wit
/-! The residuals of a witness (owner: helper4; CERT.md, section 2).
`f X Y` is the array of class `X` on its edges to class `Y`: f^z if `Y = X`, else f^t. The classes round a face are `X, Y, 1 - X, 1 - Y`. -/
namespace Potts.Cert
noncomputable section
open Matrix Finset Circ2
open Res hiding kn

structure Wit (S : ℕ → Type) (I : Type) where
  K : ∀ X Y, S X → S Y → ℝ
  f : ∀ X, ℕ → S X → Mat I
  c : Mat I

namespace Wit
variable {S : ℕ → Type} {I : Type} [∀ X, Fintype (S X)] [Fintype I] [DecidableEq I] (w : Wit S I) (X Y Z W : ℕ)

def m (σ : S X) := w.f X Y σ * (w.f X Y σ)ᵀ
def A (σ : S X) := (w.f X Y σ)ᵀ * w.c * w.f X (1 - Y) σ
def x (σ : S X) := w.f X Y σ * w.A X Y σ
def N (σ : S X) := ∑ τ, w.K X Y σ τ • (w.x Y X τ * (w.x Y X τ)ᵀ)
def dm (σ : S X) := w.N X Y σ - w.c * w.m X (1 - Y) σ * w.c
def E (σ : S X) := (w.f X Y σ)ᵀ * w.dm X Y σ
def D (σ : S X) := w.c⁻¹ * w.dm X Y σ * w.c⁻¹
def G (σ : S X) (τ : S Y) := w.K X Y σ τ • ((w.f X Y σ)ᵀ * w.f Y X τ)
def GA {T : Type} (v : S Y → T → Mat I) (σ : S X) (ρ : T) := (w.f X Y σ)ᵀ * ∑ τ, w.K X Y σ τ • (w.x Y X τ * v τ ρ)
def Yr (σ : S X) (ρ : S Z) := w.GA X Y (w.G Y Z) σ ρ - (w.x X (1 - Y) σ)ᵀ * (w.c⁻¹ * w.x Z (1 - Y) ρ)
def Xr (σ : S X) (π : S W) := w.GA X Y (w.GA Y Z (w.G Z W)) σ π - (w.x X W σ)ᵀ * w.x W X π
def Ex (σ : S X) (π : S W) := w.E X Y σ * w.c⁻¹ * w.x W X π
def Rr (σ : S X) (π : S W) := w.GA X Y (w.Yr Y Z W) σ π - (w.Ex W Z X π σ)ᵀ
abbrev u [DecidableEq (S Y)] (σ) := wide (w.x Y X) * dsq (w.K X Y σ ∘ Prod.fst (β := I))

def Zn [∀ X, DecidableEq (S X)] := ∑ σ, four (dsq (w.K X Y σ ∘ Prod.fst (β := I)) * flat (w.Yr Y Z W) * dsq (w.K X W σ ∘ Prod.fst (β := I)))
def r1 := ∑ σ, fro (w.E X Y σ * w.f X Y σ)
def En := kf (w.Ex X Y W) (w.K X W)
def tau := |∑ σ, trace (w.dm X Y σ * w.D X (1 - Y) σ * (w.dm X Y σ * w.D X (1 - Y) σ))|
def Rn := kf (w.Rr X Y Z W) (w.K X W)
def r2 := kf (w.Xr X Y Z W) (w.K X W)
def r3 := ∑ σ, kk (w.K X W σ ∘ Prod.fst) ((flat (w.GA Y Z (w.G Z W)))ᵀ * flat (fun τ π => w.K X Y σ τ • w.GA Y Z (w.G Z W) τ π)
  - (wide (w.x W X))ᵀ * w.m X W σ * wide (w.x W X))

structure Ok : Prop where
  ct : w.cᵀ = w.c
  cu : IsUnit w.c.det
  K : ∀ X < 2, ∀ Y < 2, ∀ σ τ, 0 ≤ w.K X Y σ τ ∧ w.K Y X τ σ = w.K X Y σ τ

structure Face : Prop extends w.Ok where
  e : 1 - X = Z ∧ 1 - Z = X ∧ 1 - Y = W ∧ 1 - W = Y

variable {w X Y Z W}

section
omit [∀ X, Fintype (S X)]

theorem Ok.face (h : w.Ok) (X Y : ℕ) (k : X < 2 ∧ Y < 2 := by omega) : w.Face X Y (1 - X) (1 - Y) := ⟨h, by omega⟩

theorem Ok.c (h : w.Ok) : w.cᵀ = w.c ∧ w.c⁻¹ᵀ = w.c⁻¹ ∧ w.c * w.c⁻¹ = 1 ∧ w.c⁻¹ * w.c = 1 ∧
    ∀ (T : Type) (M : Matrix I T ℝ), w.c * (w.c⁻¹ * M) = M ∧ w.c⁻¹ * (w.c * M) = M := by
  simp [h.ct, h.cu, transpose_nonsing_inv, -isUnit_iff_ne_zero]

variable (h : w.Face X Y Z W)
include h

theorem Face.rot : w.Face Y Z W X := ⟨h.1, by simp [h.e]⟩
theorem Face.rev : w.Face W Z Y X := ⟨h.1, by simp [h.e]⟩
theorem Face.flip : w.Face X W Z Y := h.rot.rev
theorem Face.ker (σ τ) : 0 ≤ w.K X Y σ τ ∧ w.K Y X τ σ = w.K X Y σ τ := have := h.e; h.K X (by omega) Y (by omega) σ τ

end

namespace Face
variable (h : w.Face X Y Z W)
include h

omit h [DecidableEq I] in
theorem N_t (σ) : (w.N X Y σ)ᵀ = w.N X Y σ := by simp [N, transpose_sum]

theorem dm_t (Y σ) : (w.dm X Y σ)ᵀ = w.dm X Y σ := by simp [dm, N_t, m, h.c, mul_assoc]

theorem Yr_t (σ ρ) : (w.Yr X Y Z σ ρ)ᵀ = w.Yr Z Y X ρ σ := by
  simp [Yr, GA, G, x, A, h.c, h.e, transpose_sum, Finset.mul_sum, mul_assoc, h.ker, h.rot.ker, smul_comm (w.K X Y _ _)]

theorem Xr_t (σ π) : (w.Xr X Y Z W σ π)ᵀ = w.Xr W Z Y X π σ := by
  simp [Xr, GA, G, x, A, h.c, h.e, transpose_sum, Finset.mul_sum, smul_sum, mul_assoc, h.ker, h.rot.ker, h.rot.rot.ker]
  rw [sum_comm]; congr! 2; /-> x✝¹ : S Z;  a✝¹ : x✝¹ ∈ univ;  x✝ : S Y;  a✝ : x✝ ∈ univ  ⊢ (long) -/ module

theorem Xr_eq (σ π) : w.Xr X Y Z W σ π = w.GA X Y (w.Yr Y Z W) σ π + w.Ex X Y W σ π := by
  rw [Xr, GA, GA.eq_1 w X]
  --> ⊢ (w.f X Y σ)ᵀ * ∑ τ, w.K X Y σ τ • (w.x Y X τ * w.GA Y Z (w.G Z W) τ π) - (w.x X W σ)ᵀ * w.x W X π = (w.f X Y σ)ᵀ * ∑ τ, w.K X Y σ τ • (w.x Y X τ * w.Yr Y Z W τ π) + w.Ex X Y W σ π
  simp [Yr, Ex, E, dm, N, m, x.eq_1 w X, A, h.c, h.e, mul_sub, sub_mul, smul_sub, Finset.sum_mul, mul_assoc]

theorem kf_t (M : S X → S Y → Mat I) : kf (fun τ σ => (M σ τ)ᵀ) (w.K Y X) = kf M (w.K X Y) := by
  simp only [kf, h.ker, fro_transpose]; /-> ⊢ ∑ x, ∑ x_1, w.K X Y x_1 x * fro (M x_1 x) = ∑ σ, ∑ τ, w.K X Y σ τ * fro (M σ τ) -/ exact sum_comm

theorem Rn_rev : w.Rn W Z Y X = w.Rn X Y Z W := by
  refine .trans (congrArg (kf · _) (funext₂ fun π σ => ?_)) (h.flip.kf_t _)
  --> π : S W;  σ : S X  ⊢ w.Rr W Z Y X π σ = (w.Rr X Y Z W σ π)ᵀ
  have := h.Xr_t σ π
  --> this : (w.Xr X Y Z W σ π)ᵀ = w.Xr W Z Y X π σ
  rw [h.Xr_eq, h.rev.Xr_eq] at this
  --> this : (w.GA X Y (w.Yr Y Z W) σ π + w.Ex X Y W σ π)ᵀ = w.GA W Z (w.Yr Z Y X) π σ + w.Ex W Z X π σ
  exact sub_eq_sub_iff_add_eq_add.2 this.symm

theorem GY_le : kf (w.GA X Y (w.Yr Y Z W)) (w.K X W) ≤ sadd (w.Rn X Y Z W) (w.En W Z X) := by
  simpa only [Rr, sub_add_cancel] using (kf_add (w.Rr X Y Z W) _ _ fun σ π => (h.flip.ker σ π).1).le (X := w.Rn X Y Z W) (Y := w.En W Z X)
    le_rfl (h.rev.flip.kf_t _).le

theorem r2_le : w.r2 X Y Z W ≤ sadd (sadd (w.Rn X Y Z W) (w.En W Z X)) (w.En X Y W) := by
  rw [r2, funext₂ h.Xr_eq]
  --> ⊢ kf (fun a b => w.GA X Y (w.Yr Y Z W) a b + w.Ex X Y W a b) (w.K X W) ≤ …
  exact (kf_add _ _ _ fun σ π => (h.flip.ker σ π).1).le h.GY_le le_rfl

theorem pp_eq {T : Type} [Fintype T] {u : S X → Matrix I T ℝ} (e : ∀ σ, u σ * (u σ)ᵀ = w.N X W σ) :
    w.r1 X Y + ∑ σ, fro ((u σ)ᵀ * w.D X Y σ * u σ) ≤ 2 * w.En X Y W + w.tau X Y := by
  have : w.En X Y W = ∑ σ, trace (w.E X Y σ * (w.c⁻¹ * u σ * (w.c⁻¹ * u σ)ᵀ) * (w.E X Y σ)ᵀ) := by
    simp only [transpose_mul, Matrix.mul_assoc _ (u _), ← Matrix.mul_assoc (u _), e]
    --> ⊢ w.En X Y W = ∑ x, (w.E X Y x * (w.c⁻¹ * (w.N X W x * w.c⁻¹ᵀ)) * (w.E X Y x)ᵀ).trace
    simp [En, kf, Ex, N, fro_eq, Finset.mul_sum, Finset.sum_mul, mul_assoc]
  grw [this, tau, ← le_abs_self, r1, Finset.mul_sum, ← sum_add_distrib, ← sum_add_distrib]
  --> ⊢ ∑ x, (fro (w.E X Y x * w.f X Y x) + fro ((u x)ᵀ * w.D X Y x * u x)) ≤ ∑ x, (2 * (w.E X Y x * (w.c⁻¹ * u x * (w.c⁻¹ * u x)ᵀ) * (w.E X Y x)ᵀ).trace + (w.dm X Y x * w.D X (1 - Y) x * (w.dm X Y x * w.D X (1 - Y) x)).trace)
  refine sum_le_sum fun σ _ => le_of_eq ?_
  --> σ : S X;  x✝ : σ ∈ univ
  --> ⊢ fro (w.E X Y σ * w.f X Y σ) + fro ((u σ)ᵀ * w.D X Y σ * u σ) = 2 * (w.E X Y σ * (w.c⁻¹ * u σ * (w.c⁻¹ * u σ)ᵀ) * (w.E X Y σ)ᵀ).trace + (w.dm X Y σ * w.D X (1 - Y) σ * (w.dm X Y σ * w.D X (1 - Y) σ)).trace
  have k : w.D X W σ = w.c⁻¹ * u σ * (w.c⁻¹ * u σ)ᵀ - w.m X Y σ := by simp [D, dm, ← e, h.e, h.c, mul_sub, sub_mul, Matrix.mul_assoc]
  rw [h.e.2.2.1, k, show (u σ)ᵀ * w.D X Y σ * u σ = (w.c⁻¹ * u σ)ᵀ * w.dm X Y σ * (w.c⁻¹ * u σ) by simp [D, h.c, Matrix.mul_assoc]]
  --> ⊢ fro (w.E X Y σ * w.f X Y σ) + fro ((w.c⁻¹ * u σ)ᵀ * w.dm X Y σ * (w.c⁻¹ * u σ)) = … + (w.dm X Y σ * (w.c⁻¹ * u σ * (w.c⁻¹ * u σ)ᵀ - w.m X Y σ) * (w.dm X Y σ * (w.c⁻¹ * u σ * (w.c⁻¹ * u σ)ᵀ - w.m X Y σ))).trace
  generalize w.c⁻¹ * u σ = v
  --> v : Matrix I T ℝ
  --> ⊢ fro (w.E X Y σ * w.f X Y σ) + fro (vᵀ * w.dm X Y σ * v) = 2 * (w.E X Y σ * (v * vᵀ) * (w.E X Y σ)ᵀ).trace + (w.dm X Y σ * (v * vᵀ - w.m X Y σ) * (w.dm X Y σ * (v * vᵀ - w.m X Y σ))).trace
  have := trace_mul_comm (w.dm X Y σ * v * vᵀ) (w.dm X Y σ * w.m X Y σ)
  --> this : (w.dm X Y σ * v * vᵀ * (w.dm X Y σ * w.m X Y σ)).trace = (w.dm X Y σ * w.m X Y σ * (w.dm X Y σ * v * vᵀ)).trace
  simp only [fro_eq, E, m, transpose_mul, transpose_transpose, h.dm_t, mul_sub, sub_mul, Matrix.mul_assoc, trace_sub,
    trace_mul_comm _ᵀ] at this ⊢
  --> this : (w.dm X Y σ * (v * (vᵀ * (w.dm X Y σ * (w.f X Y σ * (w.f X Y σ)ᵀ))))).trace = (w.dm X Y σ * (w.f X Y σ * ((w.f X Y σ)ᵀ * (w.dm X Y σ * (v * vᵀ))))).trace
  --> ⊢ (long)
  linarith

variable [∀ X, DecidableEq (S X)]

theorem u_dsq (σ) : w.u X Y σ * dsq (w.K X Y σ ∘ Prod.fst (β := I)) = wide fun τ => w.K X Y σ τ • w.x Y X τ := by
  rw [Matrix.mul_assoc, dsq_mul (w := _ ∘ _) fun _ => (h.ker ..).1, wide_diag]

theorem u_sq (σ) : w.u X Y σ * (w.u X Y σ)ᵀ = w.N X Y σ := by
  rw [transpose_mul, dsq_transpose, ← Matrix.mul_assoc, h.u_dsq]; /-> ⊢ (wide fun τ => w.K X Y σ τ • w.x Y X τ) * (wide (w.x Y X))ᵀ = w.N X Y σ -/ simp [N]

theorem r1_le : w.r1 X Y ≤ 2 * w.En X Y W + w.tau X Y := le_of_add_le_of_nonneg_left (h.pp_eq h.flip.u_sq) (sum_fro_nonneg _)

theorem r3_le : let s := sadd (w.Rn X Y Z W) (w.En W Z X) + √(w.Zn X Y Z W) * √(2 * w.En X W Y + w.tau X W)
    w.r3 X Y Z W ≤ sadd (sadd (2 * w.En X Y W + w.tau X Y) (w.Zn X Y Z W)) (sadd s s) := by
  have n {Y W} (h : w.Face X Y Z W) := le_of_add_le_of_nonneg_right (h.pp_eq h.flip.u_sq) (sum_fro_nonneg _)
  --> n : ∀ {Y W : ℕ}, w.Face X Y Z W → ∑ σ, fro ((w.u X W σ)ᵀ * w.D X Y σ * w.u X W σ) ≤ 2 * w.En X Y W + w.tau X Y
  refine le_trans (le_of_eq (sum_congr rfl fun σ _ => ?_)) (three_le _ (w.c⁻¹ * w.u X W ·) (w.u X Y) (w.c * w.m X W · * w.c) (w.f X Y)
    (.trans ?_ (n h)) (.trans ?_ (n h.flip)) le_rfl (.trans ?_ h.GY_le))
  --> σ : S X;  x✝ : σ ∈ univ  ⊢ (long)
  · have Y' : flat (w.Yr Y Z W) = flat (w.GA Y Z (w.G Z W)) - (wide (w.x Y X))ᵀ * (w.c⁻¹ * wide (w.x W X)) := by unfold Yr; /-> ⊢ (flat fun σ ρ => w.GA Y Z (w.G Z W) σ ρ - (w.x Y (1 - Z) σ)ᵀ * (w.c⁻¹ * w.x W (1 - Z) ρ)) = … -/ simp [h.e]
    have d (M : S Y → S W → Mat I) : flat (fun τ π => w.K X Y σ τ • M τ π) = diagonal (w.K X Y σ ∘ Prod.fst (β := I)) * flat M := by
      ext; rw [diagonal_mul]; /-> i✝ : S Y × I;  j✝ : S W × I  ⊢ flat (fun τ π => w.K X Y σ τ • M τ π) i✝ j✝ = (w.K X Y σ ∘ Prod.fst) i✝ * flat M i✝ j✝ -/ rfl
    rw [kk_eq (w := _ ∘ _) fun _ => (h.flip.ker ..).1, d, ← dsq_mul (w := _ ∘ _) fun _ => (h.ker ..).1, Y']
    simp only [u, transpose_mul, dsq_transpose, Matrix.mul_sub, Matrix.sub_mul, Matrix.mul_assoc, sub_add_cancel, h.c]
  --> ⊢ ∑ σ, fro ((w.c⁻¹ * w.u X W σ)ᵀ * (w.u X Y σ * (w.u X Y σ)ᵀ - w.c * w.m X W σ * w.c) * (w.c⁻¹ * w.u X W σ)) ≤ ∑ σ, fro ((w.u X W σ)ᵀ * w.D X Y σ * w.u X W σ)
  · simp only [← h.u_sq, D, dm, h.e, transpose_mul, h.c, Matrix.mul_assoc, le_rfl]
  --> ⊢ ∑ σ, fro ((w.u X Y σ)ᵀ * (w.c⁻¹ * w.u X W σ * (w.c⁻¹ * w.u X W σ)ᵀ - w.f X Y σ * (w.f X Y σ)ᵀ) * w.u X Y σ) ≤ ∑ σ, fro ((w.u X Y σ)ᵀ * w.D X W σ * w.u X Y σ)
  · simp only [← h.flip.u_sq, D, dm, m, h.e, transpose_mul, h.c, mul_sub, sub_mul, Matrix.mul_assoc, mul_one, le_rfl]
  --> ⊢ ∑ σ, fro ((w.f X Y σ)ᵀ * w.u X Y σ * (dsq (w.K X Y σ ∘ Prod.fst) * flat (w.Yr Y Z W) * dsq (w.K X W σ ∘ Prod.fst))) ≤ kf (w.GA X Y (w.Yr Y Z W)) (w.K X W)
  · simp only [← Matrix.mul_assoc _ _ (dsq (w.K X W _ ∘ _)), Matrix.mul_assoc _ (w.u X Y _), ← Matrix.mul_assoc (w.u X Y _), h.u_dsq]
    --> ⊢ ∑ x, fro ((w.f X Y x)ᵀ * ((wide fun τ => w.K X Y x τ • w.x Y X τ) * flat (w.Yr Y Z W)) * dsq (w.K X W x ∘ Prod.fst)) ≤ …
    simp [show ∀ k : S W → ℝ, dsq (k ∘ Prod.fst (β := I)) = diagonal ((fun π => √(k π)) ∘ Prod.fst) from fun _ => rfl, kf, GA, fro_smul, (h.flip.ker _ _).1]

end Face

/-! ### Baxter's numbers -/

variable [∀ X, DecidableEq (S X)] (w X Y Z)

abbrev bip : Bip (S X) (S Z) := ⟨1, 1, w.K X X, w.K Z Z, w.K X Z⟩
abbrev bdry : Bdry (S X) := { Ω := S X × I, I, s := Prod.fst, f := wide (w.f X X), A := 1, A_pos _ := one_pos }
abbrev corner : Corner (w.bdry X) := ⟨S X × I, Prod.fst, dg (w.A X X), loc_dg _⟩
def Ft := flat fun σ τ => (w.f X Z σ)ᵀ * w.f Z X τ

variable {w X Z}

omit [∀ X, DecidableEq (S X)] [∀ X, Fintype (S X)] in
theorem Face.swap (h : w.Face X X Z Z) : (w.bip X Z).swap = w.bip Z X ∧ (w.Ft X Z)ᵀ = w.Ft Z X := by
  simp [Bip.swap, Ft, h.rev.rot.ker]

theorem bdry_F : (w.bdry X).F = w.Ft X X ∧ (w.bdry X).G (w.K X X) = flat (w.G X X) := ⟨rfl, rfl⟩

theorem Face.Yt_eq (h : w.Face X X Z Z) : Yt (w.bip X Z) (w.corner X) (w.corner Z) (w.Ft X Z) = flat (w.GA X Z (w.G Z Z)) := by
  unfold GA; /-> ⊢ … = flat fun σ ρ => (w.f X Z σ)ᵀ * ∑ τ, w.K X Z σ τ • (w.x Z X τ * w.G Z Z τ ρ) -/ simp [Yt, Gt, Ft, bdry_F, x, A, h.c, h.e, Finset.mul_sum, mul_assoc]

theorem Face.Xz_eq (h : w.Face X X Z Z) : Xz (w.bip X Z) (w.corner X) (w.corner Z) (w.Ft X Z) = flat (w.GA X Z (w.GA Z Z (w.G Z X))) := by
  rw [Xz, h.Yt_eq]
  --> ⊢ flat (w.GA X Z (w.G Z Z)) * (w.corner Z).C * (Gt (w.bip X Z) (w.corner X) (w.corner Z) (w.Ft X Z))ᵀ = …
  unfold GA; simp [Gt, Ft, G, x, A, h.e, Finset.mul_sum, Finset.sum_mul, smul_sum, mul_assoc, h.rot.ker]
  congr! 3; rw [sum_comm]; congr! 2; /-> x✝³ x✝² : S X;  x✝¹ : S Z;  a✝¹ : x✝¹ ∈ univ;  x✝ : S Z;  a✝ : x✝ ∈ univ  ⊢ (long) -/ module

theorem Face.resLe (h : w.Face X X Z Z) {up r} (h0 : w.r1 X X ≤ r 0) (h1 : w.r1 X Z ≤ r 1) (h2 : up → w.r2 X Z Z X ≤ r 2 ∧ w.r3 X X Z Z ≤ r 3) :
    ResLe (w.bip X Z) (w.corner X) (w.corner Z) (w.Ft X Z) up r := by
  have e (M) (v : S X → Mat I) : kn dlt Prod.fst Prod.fst (flat M - dg v) = ∑ σ, fro (M σ σ - v σ) := by simp [dg, kf, dlt]
  refine ⟨h0.trans_eq' ?_, h1.trans_eq' ?_, fun u => (h2 u).1.trans_eq' ?_, fun u => (h2 u).2.trans_eq' ?_⟩
  --> ⊢ w.r1 X X = res1z (w.bip X Z) (w.corner X)
  iterate 2 simp [res1z, res1t, bdry_F, Gt, Ft, G, e, r1, E, dm, N, m, x, A, h.c, h.e, Finset.mul_sum, Finset.sum_mul, mul_sub, sub_mul, mul_assoc (G := Mat I)]
  --> u : up  ⊢ w.r2 X Z Z X = res2 (w.bip X Z) (w.corner X) (w.corner Z) (w.Ft X Z)
  · unfold r2 Xr; rw [res2, h.Xz_eq]; /-> ⊢ kf (fun σ π => w.GA X Z (w.GA Z Z (w.G Z X)) σ π - (w.x X X σ)ᵀ * w.x X X π) (w.K X X) = kn (w.bip X Z).KA (w.corner X).s (w.corner X).s (flat (w.GA X Z (w.GA Z Z (w.G Z X))) - (w.corner X).Cᵀ * (w.bdry X).F * (w.corner X).C) -/ simp [bdry_F, Ft, x, mul_assoc]
  --> u : up  ⊢ w.r3 X X Z Z = res3 (w.bip X Z) (w.corner X) (w.corner Z) (w.Ft X Z)
  rw [res3, h.Yt_eq, Fintype.sum_prod_type]
  --> ⊢ w.r3 X X Z Z = ∑ x, ∑ y, (w.bip X Z).w3 (w.bdry Z) (x, y) * (Circ2.gram (w.bip X Z).KA (w.corner X).s (flat (w.GA X Z (w.G Z Z))) (x, y) - Circ2.gram dlt (w.corner X).s (w.Ft X Z * (w.corner Z).Cᵀ) (x, y)) ^ 2
  refine sum_congr rfl fun σ _ => ?_
  --> σ : S X;  x✝ : σ ∈ univ
  --> ⊢ kk (w.K X Z σ ∘ Prod.fst) (((flat (w.GA X Z (w.G Z Z)))ᵀ * flat fun τ π => w.K X X σ τ • w.GA X Z (w.G Z Z) τ π) - (wide (w.x Z X))ᵀ * w.m X Z σ * wide (w.x Z X)) = ∑ y, (w.bip X Z).w3 (w.bdry Z) (σ, y) * (Circ2.gram (w.bip X Z).KA (w.corner X).s (flat (w.GA X Z (w.G Z Z))) (σ, y) - Circ2.gram dlt (w.corner X).s (w.Ft X Z * (w.corner Z).Cᵀ) (σ, y)) ^ 2
  have : w.Ft X Z * (dg (w.A Z Z))ᵀ = flat fun σ τ => (w.f X Z σ)ᵀ * w.x Z X τ := by simp [Ft, x, A, h.c, h.e, mul_assoc]
  rw [Fintype.sum_prod_type, this, show (wide (w.x Z X))ᵀ * w.m X Z σ * wide (w.x Z X) =
    ((w.f X Z σ)ᵀ * wide (w.x Z X))ᵀ * ((w.f X Z σ)ᵀ * wide (w.x Z X)) by simp only [m, transpose_mul, transpose_transpose, Matrix.mul_assoc]]
  --> ⊢ kk (w.K X Z σ ∘ Prod.fst) (… - ((w.f X Z σ)ᵀ * wide (w.x Z X))ᵀ * ((w.f X Z σ)ᵀ * wide (w.x Z X))) = ∑ x, ∑ y, (w.bip X Z).w3 (w.bdry Z) (σ, x, y) * (Circ2.gram (w.bip X Z).KA (w.corner X).s (flat (w.GA X Z (w.G Z Z))) (σ, x, y) - Circ2.gram dlt (w.corner X).s (flat fun σ τ => (w.f X Z σ)ᵀ * w.x Z X τ) (σ, x, y)) ^ 2
  refine sum_congr rfl fun a _ => sum_congr rfl fun b _ => congrArg₂ (fun x y : ℝ => (_ : ℝ) * (x - y) ^ 2) (sum_congr rfl fun _ _ => mul_left_comm ..) ?_
  --> a : S Z × I;  x✝¹ : a ∈ univ;  b : S Z × I;  x✝ : b ∈ univ
  --> ⊢ (((w.f X Z σ)ᵀ * wide (w.x Z X))ᵀ * ((w.f X Z σ)ᵀ * wide (w.x Z X))) a b = Circ2.gram dlt (w.corner X).s … (σ, a, b)
  simp [Circ2.gram, Fintype.sum_prod_type_right, dlt, -transpose_mul]; /-> ⊢ flat (fun σ_1 τ => ((w.f X Z σ)ᵀ * w.x Z X σ_1)ᵀ * ((w.f X Z σ)ᵀ * w.x Z X τ)) a b = ∑ x, flat (fun σ τ => (w.f X Z σ)ᵀ * w.x Z X τ) (σ, x) a * flat (fun σ τ => (w.f X Z σ)ᵀ * w.x Z X τ) (σ, x) b -/ rfl

end Wit
end
end Potts.Cert
end

section -- Cert.Lin
/-! `lin` is a trace on the rows plus a small tail (owner: helper4; CERT.md, section 3). `F` is `f` with extra rows. -/
namespace Potts.Cert.Wit
noncomputable section
open Matrix Finset Circ2
open Res hiding kn

variable {S : ℕ → Type} {I : Type} [∀ X, Fintype (S X)] [∀ X, DecidableEq (S X)] [Fintype I] [DecidableEq I]
  (w : Wit S I) (F : ∀ X, ℕ → S X → Mat I) (X Y Z W : ℕ)

def Af := dg (w.A X Y)
def Gf := flat (w.G X Y)
def dn := wide (F X (1 - Y)) * w.Af X (1 - Y)
def out := w.dn F X (1 - Y) * w.Af X (1 - Y)
def pf := w.c⁻¹ * w.c⁻¹ * w.dn F X Y
def Nf (K : Mat I) (k : ℕ) := w.Af Z Z * ((w.pf F Z X)ᵀ * K * w.pf F X Z + (k - 8 : ℝ) • w.Gf Z X) * w.Af X Z
def Bf := w.out F X Y * w.Gf X Y * (w.out F Y X)ᵀ
def Of := w.c * (w.dn F X X * (w.out F X X)ᵀ)
def Wf (K q : Mat I) := q * (w.Bf F 0 0 - w.Of F 0 + (w.Bf F 1 1 - w.Of F 1) + (2 : ℝ) • w.Bf F 1 0)
  + (2 : ℝ) • (Kᵀ * w.c⁻¹ * w.c⁻¹ * w.out F 1 1 * w.Gf 1 1 * w.Nf F 0 1 K 6 * w.Gf 0 0 * (w.out F 0 0)ᵀ)

variable {w F X Y Z W} {p K : Mat I}

omit [∀ X, Fintype (S X)] in
theorem Face.t (h : w.Face X Y Z W) : (w.Af X Y)ᵀ = w.Af X W ∧ (w.Gf X Y)ᵀ = w.Gf Y X := by
  unfold Af Gf A G; /-> ⊢ ((dg fun σ => (w.f X Y σ)ᵀ * w.c * w.f X (1 - Y) σ)ᵀ = dg fun σ => (w.f X W σ)ᵀ * w.c * w.f X (1 - W) σ) ∧ (flat fun σ τ => w.K X Y σ τ • ((w.f X Y σ)ᵀ * w.f Y X τ))ᵀ = flat fun σ τ => w.K Y X σ τ • ((w.f Y X σ)ᵀ * w.f X Y τ) -/ simp [h.c, h.e, h.ker, mul_assoc]

theorem Yr_flat : flat (w.Yr X Y Z) = w.Gf X Y * w.Af Y X * w.Gf Y Z - (w.dn w.f X Y)ᵀ * (w.c⁻¹ * w.dn w.f Z Y) := by
  unfold Yr; /-> ⊢ (flat fun σ ρ => w.GA X Y (w.G Y Z) σ ρ - (w.x X (1 - Y) σ)ᵀ * (w.c⁻¹ * w.x Z (1 - Y) ρ)) = … -/ simp [Gf, Af, dn, GA, G.eq_1 w X, x, Finset.mul_sum, mul_assoc]

theorem Face.Ex_flat (h : w.Face X Y Z W) :
    flat (w.Ex X Y W) = w.Gf X Y * w.Af Y X * ((w.dn w.f Y Z)ᵀ * (w.c⁻¹ * w.dn w.f W Z)) - (w.dn w.f X Y)ᵀ * w.dn w.f W Z := by
  unfold Ex; /-> ⊢ (flat fun σ π => w.E X Y σ * w.c⁻¹ * w.x W X π) = … -/ simp [Gf, Af, dn, G, E, dm, N, m, x, A, h.c, h.e, mul_sub, sub_mul, Finset.mul_sum, Finset.sum_mul, mul_assoc]

theorem Rr_flat : flat (w.Rr X Y Z W) = w.Gf X Y * w.Af Y X * flat (w.Yr Y Z W) - (flat (w.Ex W Z X))ᵀ := by
  unfold Rr; /-> ⊢ (flat fun σ π => w.GA X Y (w.Yr Y Z W) σ π - (w.Ex W Z X π σ)ᵀ) = … -/ simp [Gf, Af, GA, G, x, Finset.mul_sum, mul_assoc]

structure Hat (w : Wit S I) (F : ∀ X, ℕ → S X → Mat I) (p : Mat I) : Prop extends w.Ok where
  f : ∀ X Y σ, w.f X Y σ = p * F X Y σ
  proj : pᵀ = p ∧ p * p = p
  comm : w.c * p = p * w.c

namespace Hat
variable (H : w.Hat F p)
include H

omit [∀ X, Fintype (S X)] [∀ X, DecidableEq (S X)] in
theorem tr_p (M) : trace (p * M) = trace (p * M * pᵀ) := by rw [trace_mul_cycle]; /-> ⊢ (p * M).trace = (pᵀ * p * M).trace -/ simp only [H.proj]

theorem dn_eq : w.dn w.f X Y = p * w.dn F X Y := by simp [dn, Af, H.f, mul_assoc]

theorem tr_B (h : w.Face X Y Z W) : trace (p * w.Bf F Y X) = kf (fun σ τ => (w.x X Y σ)ᵀ * w.x Y X τ) (w.K X Y) := by
  trans trace (w.Bf w.f Y X)
  --> ⊢ (p * w.Bf F Y X).trace = (w.Bf w.f Y X).trace
  · rw [H.tr_p]; /-> ⊢ (p * w.Bf F Y X * pᵀ).trace = (w.Bf w.f Y X).trace -/ simp only [Bf, out, H.dn_eq, transpose_mul, Matrix.mul_assoc]
  --> ⊢ (w.Bf w.f Y X).trace = kf (fun σ τ => (w.x X Y σ)ᵀ * w.x Y X τ) (w.K X Y)
  simp [Bf, out, dn, Af, Gf, G, kf, fro_eq, x, A, h.c, h.e, h.ker, Finset.sum_mul, mul_assoc]
  congr! 3 with σ _ τ
  --> σ : S X;  a✝¹ : σ ∈ univ;  τ : S Y;  a✝ : τ ∈ univ  ⊢ (long)
  simpa [x, A, h.c, h.e, mul_assoc] using trace_mul_comm (w.x Y X τ * (w.x Y X τ)ᵀ * w.x X Y σ) (w.x X Y σ)ᵀ

theorem tr_O (h : w.Face X X Z Z) : trace (p * w.Of F X) = y11 (w.corner X).C := by
  trans trace (w.Of w.f X)
  --> ⊢ (p * w.Of F X).trace = (w.Of w.f X).trace
  · rw [H.tr_p]; /-> ⊢ (p * w.Of F X * pᵀ).trace = (w.Of w.f X).trace -/ simp only [Of, out, H.dn_eq, transpose_mul, ← Matrix.mul_assoc, H.comm]
  --> ⊢ (w.Of w.f X).trace = y11 (w.corner X).C
  simp [Of, out, dn, Af, y11, Finset.mul_sum]
  --> ⊢ ∑ i, trace (w.c * (w.f X (1 - X) i * w.A X (1 - X) i * ((w.A X (1 - X) i)ᵀ * ((w.A X (1 - (1 - X)) i)ᵀ * (w.f X (1 - (1 - X)) i)ᵀ)))) = (dg fun σ => (w.A X X σ)ᵀ * w.A X X σ * ((w.A X X σ)ᵀ * w.A X X σ)).trace
  simp [dg]
  --> ⊢ … = ∑ x, ((w.A X X x)ᵀ * w.A X X x * ((w.A X X x)ᵀ * w.A X X x)).trace
  congr! 1 with σ
  --> σ : S X;  a✝ : σ ∈ univ
  --> ⊢ trace (w.c * (w.f X (1 - X) σ * w.A X (1 - X) σ * ((w.A X (1 - X) σ)ᵀ * ((w.A X (1 - (1 - X)) σ)ᵀ * (w.f X (1 - (1 - X)) σ)ᵀ)))) = ((w.A X X σ)ᵀ * w.A X X σ * ((w.A X X σ)ᵀ * w.A X X σ)).trace
  simpa [A, h.c, h.e, mul_assoc] using trace_mul_comm (w.c * w.f X Z σ * (w.A X X σ)ᵀ * w.A X X σ) (w.f X X σ * w.A X X σ)ᵀ

theorem y22_eq : 2 * y22 (w.bip 0 1) (w.corner 0) (w.corner 1) (w.Ft 0 1) 
    = 2 * trace (w.Nf F 0 1 K 7 * w.Gf 0 0 * (w.Nf F 1 0 Kᵀ 7 * w.Gf 1 1)) - trace (w.c⁻¹ * w.c⁻¹ * w.Wf F K 0) := by
  change 2 * trace ((w.Af 0 0)ᵀ * w.Gf 0 0 * w.Af 0 0 * (w.Gf 0 1 * (w.Af 1 1)ᵀ * w.Gf 1 1 * w.Af 1 1 * (w.Gf 0 1)ᵀ)) = _
  --> ⊢ 2 * ((w.Af 0 0)ᵀ * w.Gf 0 0 * w.Af 0 0 * (w.Gf 0 1 * (w.Af 1 1)ᵀ * w.Gf 1 1 * w.Af 1 1 * (w.Gf 0 1)ᵀ)).trace = …
  have := trace_transpose (w.Af 0 0 * (w.pf F 0 1)ᵀ * Kᵀ * w.pf F 1 0 * w.Af 1 0 * w.Gf 1 1 * w.Af 1 1 * w.Gf 1 0 * w.Af 0 1 * w.Gf 0 0)
  --> this : (w.Af 0 0 * (w.pf F 0 1)ᵀ * Kᵀ * w.pf F 1 0 * w.Af 1 0 * w.Gf 1 1 * w.Af 1 1 * w.Gf 1 0 * w.Af 0 1 * w.Gf 0 0)ᵀ.trace = (w.Af 0 0 * (w.pf F 0 1)ᵀ * Kᵀ * w.pf F 1 0 * w.Af 1 0 * w.Gf 1 1 * w.Af 1 1 * w.Gf 1 0 * w.Af 0 1 * w.Gf 0 0).trace
  simp only [Nf, Wf, pf, out, zero_mul, zero_add, Matrix.add_mul, Matrix.mul_add, Nat.cast_ofNat, transpose_mul, transpose_transpose, H.c,
    (H.face 0 0).t, (H.face 0 1).t, (H.face 1 0).t, (H.face 1 1).t, Nat.reduceSub, mul_add, Matrix.mul_smul,
    Matrix.smul_mul, trace_add, trace_smul, smul_eq_mul, Matrix.mul_assoc] at this ⊢
  --> this : (w.Gf 0 0 * (w.Af 0 0 * (w.Gf 0 1 * (w.Af 1 0 * (w.Gf 1 1 * (w.Af 1 1 * ((w.dn F 1 0)ᵀ * (w.c⁻¹ * (w.c⁻¹ * (K * (w.c⁻¹ * (w.c⁻¹ * (w.dn F 0 1 * w.Af 0 1))))))))))))).trace = (w.Af 0 0 * ((w.dn F 0 1)ᵀ * (w.c⁻¹ * (w.c⁻¹ * (Kᵀ * (w.c⁻¹ * (w.c⁻¹ * (w.dn F 1 0 * (w.Af 1 0 * (w.Gf 1 1 * (w.Af 1 1 * (w.Gf 1 0 * (w.Af 0 1 * w.Gf 0 0))))))))))))).trace
  --> ⊢ (long)
  simp only [Matrix.mul_assoc, trace_mul_comm w.c⁻¹, trace_mul_comm K, trace_mul_comm (w.dn _ _ _), trace_mul_comm _ᵀ, trace_mul_comm (w.Gf _ _),
    trace_mul_comm (w.Af 1 _), trace_mul_comm (w.Af 0 1)] at this ⊢
  --> this : (w.Af 0 0 * (w.Gf 0 1 * (w.Af 1 0 * (w.Gf 1 1 * (w.Af 1 1 * ((w.dn F 1 0)ᵀ * (w.c⁻¹ * (w.c⁻¹ * (K * (w.c⁻¹ * (w.c⁻¹ * (w.dn F 0 1 * (w.Af 0 1 * w.Gf 0 0))))))))))))).trace = …
  --> ⊢ (long)
  linarith

theorem lin_eq : lin (w.bip 0 1) (w.corner 0) (w.corner 1) (w.Ft 0 1)
    = 2 * trace (w.Nf F 0 1 K 7 * w.Gf 0 0 * (w.Nf F 1 0 Kᵀ 7 * w.Gf 1 1)) - trace (w.c⁻¹ * w.c⁻¹ * w.Wf F K (w.c * w.c * p)) := by
  have z {X Z} (h : w.Face X X Z Z) : y12z (w.bip X Z) (w.corner X) = trace (p * w.Bf F X X) := by
    simp [H.tr_B h, y12z, bdry_F, Ft, x, mul_assoc]
  have h : w.Face 0 0 1 1 := H.face 0 0
  have t : y12t (w.bip 0 1) (w.corner 0) (w.corner 1) (w.Ft 0 1) = trace (p * w.Bf F 1 0) := by
    simp [H.tr_B h.rot, y12t, Ft, x, A, h.c, mul_assoc]
  have k (M) : w.c⁻¹ * w.c⁻¹ * (w.c * w.c * p * M) = p * M := by simp [mul_assoc, h.c]
  rw [lin, H.y22_eq (K := K), h.swap.1, z h, z h.rev, t, ← H.tr_O h, ← H.tr_O h.rev]
  --> ⊢ … - (w.c⁻¹ * w.c⁻¹ * w.Wf F K 0).trace - (p * w.Bf F 0 0).trace - (p * w.Bf F 1 1).trace - 2 * (p * w.Bf F 1 0).trace + (p * w.Of F 0).trace + (p * w.Of F 1).trace = 2 * (w.Nf F 0 1 K 7 * w.Gf 0 0 * (w.Nf F 1 0 Kᵀ 7 * w.Gf 1 1)).trace - …
  simp only [Wf, mul_add, trace_add, k, zero_mul, mul_zero, trace_zero, mul_sub, trace_sub, Matrix.mul_smul, trace_smul, smul_eq_mul]
  ring

end Hat
end
end Potts.Cert.Wit
end

section -- Fast.Slot
/-! Slot coordinates `Tr` of a function on words, and the generators in these coordinates. -/
namespace Potts.Fast
noncomputable section
open Numerics Young Eng Finset

abbrev Vec := ℕ → ℝ

variable {i l o op r r' k u c d p t w n m j e : ℕ} {x y : Vec} {f g : List ℕ → ℝ}

def cutv (n : ℕ) : Vec →ₗ[ℝ] Vec := .pi fun p => if p < n then .proj p else 0

def ap (o l u c : ℕ) : Vec →ₗ[ℝ] Vec := .pi fun p =>
  ∑ e ∈ range (sl_len o l u p c), sl_int (sl_item o l u p c e) • .proj (sl_idx o l (sl_item o l u p c e))

def gen (i l op r u c : ℕ) := cutv (sl_np i l r u) ∘ₗ ap (sl_gen i r op) l u c

def ev (i l w r u c : ℕ) : Vec →ₗ[ℝ] Vec := if w = 0 then .id else
  gen i l (w % 16) r u c ∘ₗ ev i l (w / 16) (yg_ar (w % 16) r) (sl_to (w % 16) u c) (if 2 < w % 16 then c else 0)

def Tr (i l : ℕ) : ℕ → ℕ → (List ℕ → ℝ) →ₗ[ℝ] Vec
  | 0, u => cutv (sl_np i l 0 u) ∘ₗ .pi fun _ => .proj []
  | r + 1, u => ∑ c ∈ range 64, sl_g i 1 u c • gen i l 1 (r + 1) u c ∘ₗ Tr i l r (sl_add u c) ∘ₗ .funLeft ℝ ℝ (· ++ [c])

theorem cutv_apply : cutv n x p = if p < n then x p else 0 := by
  rw [cutv, LinearMap.pi_apply]; /-> ⊢ (if p < n then LinearMap.proj p else 0) x = if p < n then x p else 0 -/ split_ifs <;> rfl

theorem ap_apply : ap o l u c x p =
    ∑ e ∈ range (sl_len o l u p c), sl_int (sl_item o l u p c e) * x (sl_idx o l (sl_item o l u p c e)) := by
  simp [ap]

theorem gen_apply : gen i l op r u c x p = if p < sl_np i l r u then ap (sl_gen i r op) l u c x p else 0 := cutv_apply

theorem Tr_zero : Tr i l 0 u f p = if p < sl_np i l 0 u then f [] else 0 := cutv_apply

theorem Tr_succ : Tr i l (r + 1) u f =
    ∑ c ∈ range 64, sl_g i 1 u c • gen i l 1 (r + 1) u c (Tr i l r (sl_add u c) fun w => f (w ++ [c])) := by
  rw [Tr, LinearMap.sum_apply]; /-> ⊢ ∑ d ∈ range 64, (sl_g i 1 u d • gen i l 1 (r + 1) u d ∘ₗ Tr i l r (sl_add u d) ∘ₗ LinearMap.funLeft ℝ ℝ fun x => x ++ [d]) f = … -/ rfl

theorem Tr_out (h : ¬p < sl_np i l r u) : Tr i l r u f p = 0 := by
  cases r <;> simp [Tr_zero, Tr_succ, gen_apply, h]

theorem ap_zero (h : sl_ok o = 0) : ap o l u c = ap o l u 0 := by simp only [ap, sl_len, sl_item, sl_grp, h, if_true]

theorem vec_ext {M : Type} [AddCommGroup M] [Module ℝ M] (F G : Vec →ₗ[ℝ] M) (n : ℕ)
    (h0 : ∀ x : Vec, (∀ t < n, x t = 0) → F x = G x) (h : ∀ t < n, F (Pi.single t 1) = G (Pi.single t 1)) : F x = G x := by
  have := h0 (x - ∑ t ∈ range n, x t • Pi.single t 1) fun t ht => by simp [Pi.single_apply, ht]
  --> this : F (x - ∑ t ∈ range n, x t • Pi.single t 1) = G (x - ∑ t ∈ range n, x t • Pi.single t 1)
  simpa [sum_range, h] using this

theorem same_eq {x n m y a b : ℝ} (h : sl_same x n m y a b = 1) (hn : 0 ≤ n) (hm : 0 < m) (ha : 0 ≤ a) (hb : 0 < b) :
    x * √(n / m) = y * √(a / b) := by
  have (x y : ℝ) (h : x * |x| = y * |y|) : x = y := by
    have : |x| = |y| := (mul_self_inj (abs_nonneg _) (abs_nonneg _)).1 (by simpa using congrArg abs h)
    grind
  apply this
  --> ⊢ x * √(n / m) * |x * √(n / m)| = y * √(a / b) * |y * √(a / b)|
  rw [abs_mul, abs_mul, abs_of_nonneg (Real.sqrt_nonneg _), abs_of_nonneg (Real.sqrt_nonneg _), mul_mul_mul_comm,
    mul_mul_mul_comm y, Real.mul_self_sqrt (by positivity), Real.mul_self_sqrt (by positivity), ← mul_div_assoc,
    ← mul_div_assoc, div_eq_div_iff hm.ne' hb.ne']
  --> ⊢ x * |x| * n * b = y * |y| * a * m
  simpa [sl_same] using h

theorem gg_pos : 0 < sl_gg i k u c d := by unfold sl_gg; /-> ⊢ 0 < ↑(if k = 0 then 1 else sl_gD (i % 2) k u (sl_grp k u c) d + 1) -/ positivity
theorem g2_pos : 0 < sl_g2 i k u c d e := mul_pos gg_pos gg_pos
theorem g_zero : sl_g i 0 u c = 1 := by simp [sl_g, sl_gg]
theorem g2_eq : √(sl_g2 i k u c d 0 / sl_g2 i k u c d 1) = sl_g i k u c * sl_g i 1 (sl_to k u c) d := by
  rw [sl_g2, sl_g2, mul_div_mul_comm, Real.sqrt_mul (div_pos gg_pos gg_pos).le]; /-> ⊢ √(sl_gg i k u c 0 / sl_gg i k u c 1) * √(sl_gg i 1 (sl_to k u c) d 0 / sl_gg i 1 (sl_to k u c) d 1) = … -/ rfl

theorem of_ite {P : Prop} {_ : Decidable P} (h : (if P then 1 else 0) = 1) : P := by simpa using h

/-- A generator, the arities of its node and source, and its kind. -/
inductive Op : ℕ → ℕ → ℕ → ℕ → Prop
  | pad {r : ℕ} : r + 1 < sl_R → Op 1 (r + 1) r 1
  | sum {r : ℕ} : r + 1 < sl_R → Op 2 r (r + 1) 2
  | swap {j r : ℕ} : j + 1 < r → r < sl_R → Op (j + 3) r r 0

theorem Op.ar (h : Op op r r' k) : yg_ar op r = r' := by cases h <;> simp [yg_ar]; /-> a✝¹ : j✝ + 1 < r;  a✝ : r < sl_R  ⊢ r ≤ j✝ + 1 → 99 = r -/ omega
theorem Op.to (h : Op op r r' k) : sl_to op u c = sl_to k u c := by cases h <;> rfl

def Ev (i l w r u c d t : ℕ) (x : Vec) := ∀ p < sl_np i l r u, sl_ev i l w r u p c d t = x p

theorem Ev.zero : Ev i l 0 r u c d t (Pi.single t 1) := fun p _ => by rw [sl_ev]; /-> ⊢ (if 0 = 0 then ↑(if p = t then 1 else 0) else ∑ e ∈ range (sl_len (sl_gen i r (0 % 16)) l u p c), sl_int (sl_item (sl_gen i r (0 % 16)) l u p c e) * sl_ev i l (0 / 16) (yg_ar (0 % 16) r) (sl_to (0 % 16) u c) (sl_idx (sl_gen i r (0 % 16)) l (sl_item (sl_gen i r (0 % 16)) l u p c e)) (if 2 < 0 % 16 then c else d) d t) = Pi.single t 1 p -/ simp [Pi.single_apply]

structure Side (i l : ℕ) : Prop where
  young : Facts_Young
  slot : Facts_Slot
  hi : i < 4
  hl : l < sl_L i

def cvM (d i l r m : ℕ) := mat (yg_np r l m) (yg_np r l m) (sl_cv d i l r m)

namespace Side
variable (H : Side i l)
include H

theorem qr (hr : r < sl_R) : QR (sl_q i) r :=
  ⟨H.young, Nat.le_add_right .., by have := H.hi; rw [sl_q]; omega, hr.trans_le H.slot.add.1⟩
theorem lt : l < yg_S := H.hl.trans_le (H.slot.add.2.1 i H.hi)
theorem R_le : sl_R ≤ 10 := H.slot.add.1.trans H.young.pos.1

theorem np_pos (hp : p < sl_np i l r u) :
    r < sl_R ∧ u < 32 * yg_S ∧ yg_sh (sl_q i - r) (u / 32) = u ∧ p < yg_np r l (u / 32) := by
  have := H.R_le
  --> this : sl_R ≤ 10
  unfold sl_np yg_sh sl_q at *; /-> hp : p < if u % 32 + r = 29 + i / 2 + 1 ∧ u < 32 * yg_S ∧ r < sl_R then yg_np r l (u / 32) else 0  ⊢ r < sl_R ∧ u < 32 * yg_S ∧ 32 * (u / 32) + (29 + i / 2 - r) + 1 = u ∧ p < yg_np r l (u / 32) -/ split_ifs at hp <;> omega

theorem np_sh (hr : r < sl_R) (hm : m < yg_S) : sl_np i l r (yg_sh (sl_q i - r) m) = yg_np r l m := by
  have := (H.qr hr).bd
  --> this : 29 ≤ sl_q i ∧ sl_q i < 31 ∧ r < 10
  rw [sl_np, yg_sh, if_pos (by omega)]; congr; /-> ⊢ (32 * m + (sl_q i - r) + 1) / 32 = m -/ omega

theorem gen_op (h : Op op r r' k) (o := sl_gen i r op) (e : o = sl_gen i r op := by rfl) :
    o < sl_nO ∧ sl_oi o = i ∧ sl_or o = r ∧ sl_os o = r' ∧ sl_ok o = k ∧ sl_om o = yg_S := by
  have := H.R_le
  --> this : sl_R ≤ 10
  have b : r < sl_R ∧ op < 16 ∧ r' < sl_R ∧ op ≠ 0 ∧ (if 2 < op then 0 else op) = k := by cases h <;> grind
  simpa only [h.ar, b, b.2.2.1.not_ge, false_or, e] using H.slot.gen i H.hi r b.1 op b.2.1

theorem ap_congr (ho : o < sl_nO) (hi : sl_oi o = i) (hu : u < 32 * sl_om o) (hp : p < sl_np i l (sl_or o) u)
    (hc : c < sl_nc (sl_ok o)) (e : ∀ t < sl_np i l (sl_os o) (sl_to (sl_ok o) u c), x t = y t) :
    ap o l u c x p = ap o l u c y p := by
  subst hi
  --> H : Side (sl_oi o) l;  hp : p < sl_np (sl_oi o) l (sl_or o) u
  --> e : ∀ t < sl_np (sl_oi o) l (sl_os o) (sl_to (sl_ok o) u c), x t = y t
  rw [ap_apply, ap_apply]
  --> ⊢ ∑ e ∈ range (sl_len o l u p c), sl_int (sl_item o l u p c e) * x (sl_idx o l (sl_item o l u p c e)) = ∑ e ∈ range (sl_len o l u p c), sl_int (sl_item o l u p c e) * y (sl_idx o l (sl_item o l u p c e))
  exact sum_congr rfl fun j hj => congrArg _ (e _ (of_ite (H.slot.item o ho l H.hl u hu p hp c hc j (mem_range.1 hj))).1)

theorem gen_c (h : Op op r r' 0) : gen i l op r u c = gen i l op r u 0 := by
  rw [gen, gen, ap_zero (H.gen_op h).2.2.2.2.1]

theorem gen_congr (h : Op op r r' k) (hc : c < 64) (e : ∀ t < sl_np i l r' (sl_to k u c), x t = y t) :
    gen i l op r u c x = gen i l op r u c y := by
  wlog hk : c < sl_nc k generalizing c
  --> this : ∀ {c : ℕ}, c < 64 → (∀ t < sl_np i l r' (sl_to k u c), x t = y t) → c < sl_nc k → (gen i l op r u c) x = (gen i l op r u c) y
  --> hk : ¬c < sl_nc k
  · obtain rfl : k = 0 := by unfold sl_nc at hk; /-> hk : ¬c < if k = 0 then 1 else 64 -/ grind
    rw [H.gen_c h]; /-> ⊢ (gen i l op r u 0) x = (gen i l op r u 0) y -/ exact this (by omega) e one_pos
  --> hk : c < sl_nc k
  obtain ⟨h1, h2, h3, rfl, rfl, h4⟩ := H.gen_op h
  --> h1 : sl_gen i r op < sl_nO;  h2 : sl_oi (sl_gen i r op) = i;  h3 : sl_or (sl_gen i r op) = r
  --> h4 : sl_om (sl_gen i r op) = yg_S;  hk : c < sl_nc (sl_ok (sl_gen i r op))
  --> h : Op op r (sl_os (sl_gen i r op)) (sl_ok (sl_gen i r op))
  --> e : ∀ t < sl_np i l (sl_os (sl_gen i r op)) (sl_to (sl_ok (sl_gen i r op)) u c), x t = y t
  ext p
  --> p : ℕ  ⊢ (gen i l op r u c) x p = (gen i l op r u c) y p
  rw [gen_apply, gen_apply]
  --> ⊢ (if p < sl_np i l r u then (ap (sl_gen i r op) l u c) x p else 0) = if p < sl_np i l r u then (ap (sl_gen i r op) l u c) y p else 0
  exact ite_congr rfl (fun hp => H.ap_congr h1 h2 (h4 ▸ (H.np_pos hp).2.1) (by rwa [h3]) hk e) fun _ => rfl

theorem gen_nil (h : Op op r r' k) (hc : c < 64) (e : ∀ t < sl_np i l r' (sl_to k u c), x t = 0) :
    gen i l op r u c x = 0 := (H.gen_congr h hc e).trans (map_zero _)

theorem step (h : Op op r r' k) (hc : c < 64) (e : Ev i l w r' (sl_to k u c) (if k = 0 then c else d) d t x) :
    Ev i l (op + 16 * w) r u c d t (gen i l op r u c x) := fun p hp => by
  --> ⊢ sl_ev i l (op + 16 * w) r u p c d t = (gen i l op r u c) x p
  have := H.R_le
  --> this : sl_R ≤ 10
  have : (op + 16 * w) % 16 = op ∧ (op + 16 * w) / 16 = w ∧ op + 16 * w ≠ 0 ∧ (2 < op ↔ k = 0) := by cases h <;> omega
  rw [← H.gen_congr h hc e, sl_ev]
  simp only [this, gen_apply, hp, ap_apply, h.ar, h.to, if_true, if_false]

theorem rel_sum (hr : r + 1 < sl_R) (hc : c < 64) (hd : d < 64) :
    (sl_g i 2 u c * sl_g i 1 (yg_rem u c) d) • gen i l 2 r u c (gen i l 1 (r + 1) (yg_rem u c) d x)
      = (if c = d then √(sl_wt u c 0 / sl_wt u c 1) else 0) • cutv (sl_np i l r u) x := by
  refine vec_ext ((_ : ℝ) • gen .. ∘ₗ gen ..) ((_ : ℝ) • cutv _) (sl_np i l r (sl_add (yg_rem u c) d)) (fun x h => ?_) fun t ht => ?_
  --> h : ∀ t < sl_np i l r (sl_add (yg_rem u c) d), x t = 0
  --> ⊢ (… • gen i l 2 r u c ∘ₗ gen i l 1 (r + 1) (yg_rem u c) d) x = (… • cutv (sl_np i l r u)) x
  all_goals
    ext p
    obtain hp | hp := em' (p < sl_np i l r u)
    · simp [gen_apply, cutv_apply, hp, -ite_smul]
    obtain ⟨h1, hu, h2, -⟩ := H.np_pos hp
    have lv := h2 ▸ (H.qr h1).lv (b := u / 32) (by omega)
  --> p : ℕ;  hp : p < sl_np i l r u;  h1 : r < sl_R;  hu : u < 32 * yg_S
  --> h2 : yg_sh (sl_q i - r) (u / 32) = u;  lv : Lv (sl_q i - r) u
  --> ⊢ ((sl_g i 2 u c * sl_g i 1 (yg_rem u c) d) • gen i l 2 r u c ∘ₗ gen i l 1 (r + 1) (yg_rem u c) d) x p = ((if c = d then √(sl_wt u c 0 / sl_wt u c 1) else 0) • cutv (sl_np i l r u)) x p
  · obtain rfl | e := eq_or_ne c d
    --> hd : c < 64;  h : ∀ t < sl_np i l r (sl_add (yg_rem u c) c), x t = 0
    --> ⊢ ((sl_g i 2 u c * sl_g i 1 (yg_rem u c) c) • gen i l 2 r u c ∘ₗ gen i l 1 (r + 1) (yg_rem u c) c) x p = ((if c = c then √(sl_wt u c 0 / sl_wt u c 1) else 0) • cutv (sl_np i l r u)) x p
    · obtain e | e := (H.slot.add.2.2 u hu c hc).2 <;> simp [H.gen_nil (.pad hr) hd h]
      --> e : yg_rem u c = 0  ⊢ √(sl_wt u c 0 / sl_wt u c 1) = 0 ∨ (cutv (sl_np i l r u)) x p = 0
      · simp [sl_wt, e, cnt_zero H.young lv]
      --> e : sl_add (yg_rem u c) c = u  ⊢ √(sl_wt u c 0 / sl_wt u c 1) = 0 ∨ (cutv (sl_np i l r u)) x p = 0
      · simp [cutv_apply, h p (by rwa [e])]
    --> e : c ≠ d
    · simp [H.gen_nil (.pad hr) hd h, e]
  --> t : ℕ;  ht : t < sl_np i l r (sl_add (yg_rem u c) d);  p : ℕ;  hp : p < sl_np i l r u;  h1 : r < sl_R
  --> hu : u < 32 * yg_S;  h2 : yg_sh (sl_q i - r) (u / 32) = u;  lv : Lv (sl_q i - r) u
  --> ⊢ … (Pi.single t 1) p = … (Pi.single t 1) p
  · have e := (((H.slot.rel i H.hi l H.hl r h1 u hu).resolve_left (by omega) c hc).1.resolve_left hr.not_ge) d hd t ht p hp
    --> e : sl_rsum i l r u p c d t = 1
    simp only [sl_rsum, H.step (.sum hr) hc (d := d) (t := t) (H.step (.pad hr) hd .zero) p hp] at e
    --> e : (if c = d ∧ p = t then sl_same ((gen i l 2 r u c) ((gen i l 1 (r + 1) (sl_to 2 u c) (if 2 = 0 then c else d)) (Pi.single t 1)) p) (sl_g2 i 2 u c d 0) (sl_g2 i 2 u c d 1) 1 (sl_wt u c 0) (sl_wt u c 1) else if (gen i l 2 r u c) ((gen i l 1 (r + 1) (sl_to 2 u c) (if 2 = 0 then c else d)) (Pi.single t 1)) p = 0 then 1 else 0) = 1
    split at e
    --> h✝ : c = d ∧ p = t
    --> e : sl_same ((gen i l 2 r u c) ((gen i l 1 (r + 1) (sl_to 2 u c) (if 2 = 0 then c else d)) (Pi.single t 1)) p) (sl_g2 i 2 u c d 0) (sl_g2 i 2 u c d 1) 1 (sl_wt u c 0) (sl_wt u c 1) = 1
    · have := same_eq e g2_pos.le g2_pos (by unfold sl_wt; positivity) (Nat.cast_pos.2 lv.pos)
      --> this : (gen i l 2 r u c) ((gen i l 1 (r + 1) (sl_to 2 u c) (if 2 = 0 then c else d)) (Pi.single t 1)) p * √(sl_g2 i 2 u c d 0 / sl_g2 i 2 u c d 1) = 1 * √(sl_wt u c 0 / sl_wt u c 1)
      rw [g2_eq, mul_comm] at this
      --> this : sl_g i 2 u c * sl_g i 1 (sl_to 2 u c) d * … = 1 * √(sl_wt u c 0 / sl_wt u c 1)
      obtain ⟨rfl, rfl⟩ := ‹_ ∧ _›
      --> hd : c < 64;  ht : p < sl_np i l r (sl_add (yg_rem u c) c);  h✝ : c = c ∧ p = p
      --> e : sl_same ((gen i l 2 r u c) ((gen i l 1 (r + 1) (sl_to 2 u c) (if 2 = 0 then c else c)) (Pi.single p 1)) p) (sl_g2 i 2 u c c 0) (sl_g2 i 2 u c c 1) 1 (sl_wt u c 0) (sl_wt u c 1) = 1
      --> this : sl_g i 2 u c * sl_g i 1 (sl_to 2 u c) c * (gen i l 2 r u c) ((gen i l 1 (r + 1) (sl_to 2 u c) (if 2 = 0 then c else c)) (Pi.single p 1)) p = 1 * √(sl_wt u c 0 / sl_wt u c 1)
      --> ⊢ ((sl_g i 2 u c * sl_g i 1 (yg_rem u c) c) • gen i l 2 r u c ∘ₗ gen i l 1 (r + 1) (yg_rem u c) c) (Pi.single p 1) p = ((if c = c then √(sl_wt u c 0 / sl_wt u c 1) else 0) • cutv (sl_np i l r u)) (Pi.single p 1) p
      exact this.trans (by simp [cutv_apply, hp])
    --> h✝ : ¬(c = d ∧ p = t);  e : (if … then 1 else 0) = 1
    · refine (mul_eq_zero_of_right _ (of_ite e)).trans ?_
      --> ⊢ 0 = ((if c = d then √(sl_wt u c 0 / sl_wt u c 1) else 0) • cutv (sl_np i l r u)) (Pi.single t 1) p
      simp [cutv_apply, -ite_smul]; /-> ⊢ p < sl_np i l r u → c = d → √(sl_wt u c 0 / sl_wt u c 1) = 0 ∨ Pi.single t 1 p = 0 -/ grind

theorem rel_comm (hj : j + 1 < r) (hr : r + 1 < sl_R) (hc : c < 64) :
    gen i l (j + 3) (r + 1) u 0 (gen i l 1 (r + 1) u c x) = gen i l 1 (r + 1) u c (gen i l (j + 3) r (sl_add u c) 0 x) := by
  have s1 := Op.swap (hj.trans r.lt_add_one) hr
  --> s1 : Op (j + 3) (r + 1) (r + 1) 0
  have s2 := Op.swap hj (by omega)
  --> s2 : Op (j + 3) r r 0
  refine vec_ext (gen .. ∘ₗ gen ..) (gen .. ∘ₗ gen ..) (sl_np i l r (sl_add u c)) (fun x h => ?_) fun t ht => ?_
  --> h : ∀ t < sl_np i l r (sl_add u c), x t = 0
  --> ⊢ (gen i l (j + 3) (r + 1) u 0 ∘ₗ gen i l 1 (r + 1) u c) x = (gen i l 1 (r + 1) u c ∘ₗ gen i l (j + 3) r (sl_add u c) 0) x
  · simp [H.gen_nil (.pad hr) hc h, H.gen_nil s2 (c := 0) (u := sl_add u c) (by omega) h]
  --> t : ℕ;  ht : t < sl_np i l r (sl_add u c)
  --> ⊢ (gen i l (j + 3) (r + 1) u 0 ∘ₗ gen i l 1 (r + 1) u c) (Pi.single t 1) = (gen i l 1 (r + 1) u c ∘ₗ gen i l (j + 3) r (sl_add u c) 0) (Pi.single t 1)
  ext p
  --> p : ℕ  ⊢ … (Pi.single t 1) p = … (Pi.single t 1) p
  obtain hp | hp := em' (p < sl_np i l (r + 1) u)
  --> hp : ¬p < sl_np i l (r + 1) u
  · simp [gen_apply, hp]
  --> hp : p < sl_np i l (r + 1) u
  rw [← H.gen_c s1 (c := c)]
  --> ⊢ (gen i l (j + 3) (r + 1) u c ∘ₗ gen i l 1 (r + 1) u c) (Pi.single t 1) p = …
  refine (H.step s1 hc (d := 0) (H.step (.pad hr) hc .zero) p hp).symm.trans (.trans ?_
    (H.step (.pad hr) hc (d := 0) (H.step s2 (c := 0) (by omega) .zero) p hp))
  --> ⊢ sl_ev i l (j + 3 + 16 * (1 + 16 * 0)) (r + 1) u p c 0 t = sl_ev i l (1 + 16 * (j + 3 + 16 * 0)) (r + 1) u p c 0 t
  rw [show 1 + 16 * (j + 3 + 16 * 0) = 16 * j + 49 by omega]
  --> ⊢ sl_ev i l (j + 3 + 16 * (1 + 16 * 0)) (r + 1) u p c 0 t = sl_ev i l (16 * j + 49) (r + 1) u p c 0 t
  exact ((H.slot.rel i H.hi l H.hl _ hr u (H.np_pos hp).2.1).resolve_left (by omega) c hc).2.1 j (by omega) t ht p hp

omit H in
def pad2 (i l r u c d : ℕ) :=
  (sl_g i 1 u c * sl_g i 1 (sl_add u c) d) • gen i l 1 (r + 2) u c ∘ₗ gen i l 1 (r + 1) (sl_add u c) d

theorem rel_swap (hr : r + 2 < sl_R) (hc : c < 64) (hd : d < 64) (F : ℕ → Vec) :
    gen i l (r + 3) (r + 2) u 0 (pad2 i l r u c d (F (sl_add (sl_add u c) d)))
      = ca d c • pad2 i l r u c d (F (sl_add (sl_add u c) d)) + cb d c • pad2 i l r u d c (F (sl_add (sl_add u d) c)) := by
  have s := Op.swap (r + 1).lt_add_one hr
  --> s : Op (r + 3) (r + 1 + 1) (r + 1 + 1) 0
  have p1 := Op.pad (r := r) (by omega)
  --> p1 : Op 1 (r + 1) r 1
  set n := max (sl_np i l r (sl_add (sl_add u c) d)) (sl_np i l r (sl_add (sl_add u d) c))
  have nil (x : Vec) (h : ∀ t < n, x t = 0) : pad2 i l r u c d x = 0 ∧ pad2 i l r u d c x = 0 := by
    simp [pad2, H.gen_nil p1 hd fun t ht => h t (lt_max_of_lt_left ht), H.gen_nil p1 hc fun t ht => h t (lt_max_of_lt_right ht)]
  suffices h : ∀ t < n, ∀ p, (gen i l (r + 3) (r + 2) u 0 ∘ₗ pad2 i l r u c d) (Pi.single t 1) p
      = (ca d c • pad2 i l r u c d + cb d c • pad2 i l r u d c) (Pi.single t 1) p ∧
      (sl_add (sl_add u c) d = sl_add (sl_add u d) c ∨ (cb d c • pad2 i l r u d c) (Pi.single t 1) p = 0) by
    --> h : ∀ t < n, ∀ (p : ℕ), (gen i l (r + 3) (r + 2) u 0 ∘ₗ pad2 i l r u c d) (Pi.single t 1) p = (ca d c • pad2 i l r u c d + cb d c • pad2 i l r u d c) (Pi.single t 1) p ∧ (sl_add (sl_add u c) d = sl_add (sl_add u d) c ∨ (cb d c • pad2 i l r u d c) (Pi.single t 1) p = 0)
    refine (vec_ext _ _ n (fun x h => by simp [nil x h]) fun t ht => funext fun p => (h t ht p).1).trans ?_
    --> ⊢ (ca d c • pad2 i l r u c d + cb d c • pad2 i l r u d c) (F (sl_add (sl_add u c) d)) = …
    simp only [LinearMap.add_apply, LinearMap.smul_apply, add_right_inj]
    --> ⊢ cb d c • (pad2 i l r u d c) (F (sl_add (sl_add u c) d)) = …
    by_cases e : sl_add (sl_add u c) d = sl_add (sl_add u d) c
    --> e : sl_add (sl_add u c) d = sl_add (sl_add u d) c
    · rw [e]
    --> e : ¬sl_add (sl_add u c) d = sl_add (sl_add u d) c
    have (x : Vec) := vec_ext (x := x) (cb d c • pad2 i l r u d c) 0 n (fun x h => by simp [nil x h])
      fun t ht => funext fun p => (h t ht p).2.resolve_left e
    --> this : ∀ (x : Vec), (cb d c • pad2 i l r u d c) x = 0 x
    exact Eq.trans (b := 0) (this _) (this _).symm
  intro t ht p
  --> t : ℕ;  ht : t < n;  p : ℕ
  obtain hp | hp := em' (p < sl_np i l (r + 2) u)
  --> hp : ¬p < sl_np i l (r + 2) u
  · simp [pad2, gen_apply, hp]
  --> hp : p < sl_np i l (r + 2) u
  obtain ⟨ne, e1, e⟩ := of_ite (((H.slot.rel i H.hi l H.hl _ hr u (H.np_pos hp).2.1).resolve_left (by omega) c hc).2.2.resolve_left
    (by omega) d hd t ht p hp)
  --> ne : c ≠ d
  --> e1 : sl_add (sl_add u c) d = sl_add (sl_add u d) c ∨ sl_ev i l 17 (r + 2) u p d c t = 0 ∨ (↑d - ↑c) ^ 2 = 1
  --> e : sl_same ((↑d - ↑c) * sl_ev i l (r + 2 + 273) (r + 2) u p c d t - sl_ev i l 17 (r + 2) u p c d t) (sl_g2 i 1 u c d 0) (sl_g2 i 1 u c d 1) ((↑d - ↑c) * sl_ev i l 17 (r + 2) u p d c t) (((↑d - ↑c) ^ 2 - 1) * sl_g2 i 1 u d c 0) ((↑d - ↑c) ^ 2 * sl_g2 i 1 u d c 1) = 1
  have pp {c d} (hc : c < 64) (hd : d < 64) : Ev i l 17 (r + 2) u c d t (gen _ _ _ _ _ c (gen _ _ _ _ (sl_add u c) d _)) :=
    H.step (.pad hr) hc (H.step p1 hd .zero)
  --> pp : ∀ {c d : ℕ}, c < 64 → d < 64 → Ev i l 17 (r + 2) u c d t ((gen i l 1 (r + 1 + 1) u c) ((gen i l 1 (r + 1) (sl_add u c) d) (Pi.single t 1)))
  rw [show r + 2 + 273 = r + 3 + 16 * 17 by omega, H.step s hc (pp hc hd) p hp, H.gen_c s, pp hc hd p hp] at e
  --> e : sl_same ((↑d - ↑c) * (gen i l (r + 3) (r + 1 + 1) u 0) ((gen i l 1 (r + 1 + 1) u (if 0 = 0 then c else d)) ((gen i l 1 (r + 1) (sl_add u (if 0 = 0 then c else d)) d) (Pi.single t 1))) p - (gen i l 1 (r + 1 + 1) u c) ((gen i l 1 (r + 1) (sl_add u c) d) (Pi.single t 1)) p) (sl_g2 i 1 u c d 0) (sl_g2 i 1 u c d 1) … … ((↑d - ↑c) ^ 2 * sl_g2 i 1 u d c 1) = 1
  rw [pp hd hc p hp] at e e1
  --> e1 : … ∨ (gen i l 1 (r + 1 + 1) u d) ((gen i l 1 (r + 1) (sl_add u d) c) (Pi.single t 1)) p = 0 ∨ (↑d - ↑c) ^ 2 = 1
  --> e : sl_same … (sl_g2 i 1 u c d 0) (sl_g2 i 1 u c d 1) ((↑d - ↑c) * (gen i l 1 (r + 1 + 1) u d) ((gen i l 1 (r + 1) (sl_add u d) c) (Pi.single t 1)) p) … ((↑d - ↑c) ^ 2 * sl_g2 i 1 u d c 1) = 1
  have n0 : (d : ℝ) - c ≠ 0 := sub_ne_zero.2 (mod_cast ne.symm)
  have b : ((d : ℝ) - c) ^ 2 - 1 = cb d c ^ 2 * (d - c) ^ 2 := by rw [cb_sq, ca]; /-> ⊢ (↑d - ↑c) ^ 2 - 1 = (1 - (↑d - ↑c)⁻¹ ^ 2) * (↑d - ↑c) ^ 2 -/ field_simp
  rw [b] at e
  --> e : sl_same … (sl_g2 i 1 u c d 0) (sl_g2 i 1 u c d 1) … (cb d c ^ 2 * (↑d - ↑c) ^ 2 * sl_g2 i 1 u d c 0) ((↑d - ↑c) ^ 2 * sl_g2 i 1 u d c 1) = 1
  replace e := same_eq e g2_pos.le g2_pos (mul_nonneg (by positivity) g2_pos.le) (mul_pos (by positivity) g2_pos)
  --> e : … * √(sl_g2 i 1 u c d 0 / sl_g2 i 1 u c d 1) = (↑d - ↑c) * … * √(cb d c ^ 2 * (↑d - ↑c) ^ 2 * sl_g2 i 1 u d c 0 / ((↑d - ↑c) ^ 2 * sl_g2 i 1 u d c 1))
  rw [mul_div_mul_comm, mul_div_cancel_right₀ _ (by positivity), Real.sqrt_mul (sq_nonneg _), g2_eq, g2_eq,
    Real.sqrt_sq (x := cb d c) (Real.sqrt_nonneg _)] at e
  --> e : … * (sl_g i 1 u c * sl_g i 1 (sl_to 1 u c) d) = … * (cb d c * (sl_g i 1 u d * sl_g i 1 (sl_to 1 u d) c))
  simp only [pad2, sl_to, if_true, LinearMap.comp_apply, LinearMap.smul_apply, LinearMap.add_apply, map_smul, Pi.smul_apply,
    Pi.add_apply, smul_eq_mul, ca] at e ⊢
  --> e : ((↑d - ↑c) * (gen i l (r + 3) (r + 1 + 1) u 0) ((gen i l 1 (r + 1 + 1) u c) …) p - (gen i l 1 (r + 1 + 1) u c) ((gen i l 1 (r + 1) (sl_add u c) d) (Pi.single t 1)) p) * (sl_g i 1 u c * sl_g i 1 (sl_add u c) d) = … * (cb d c * (sl_g i 1 u d * sl_g i 1 (sl_add u d) c))
  --> ⊢ (long)
  refine ⟨by field_simp; linear_combination e, e1.imp_right (·.elim (by simp +contextual) fun h => ?_)⟩
  --> x✝ : (gen i l 1 (r + 1 + 1) u d) ((gen i l 1 (r + 1) (sl_add u d) c) (Pi.single t 1)) p = 0 ∨ (↑d - ↑c) ^ 2 = 1
  --> h : (↑d - ↑c) ^ 2 = 1
  --> ⊢ cb d c * (sl_g i 1 u d * sl_g i 1 (sl_add u d) c * (gen i l 1 (r + 2) u d) ((gen i l 1 (r + 1) (sl_add u d) c) (Pi.single t 1)) p) = 0
  simp [show cb d c = 0 by simpa [h] using b.symm]

theorem Tr_congr (h : ∀ w : List ℕ, w.length = r → walk (yg_sh (sl_q i) l) w = u → u ≠ 0 → f w = g w) :
    Tr i l r u f = Tr i l r u g := by
  induction r generalizing u f g
  --> h : ∀ (w : List ℕ), w.length = 0 → walk (yg_sh (sl_q i) l) w = u → u ≠ 0 → f w = g w
  --> ⊢ (Tr i l 0 u) f = (Tr i l 0 u) g
  all_goals
    ext p
    refine Classical.byCases (fun hp => ?_) fun hp => (Tr_out hp).trans (Tr_out hp).symm
    obtain ⟨h1, hu, h2, h3⟩ := H.np_pos hp
    have u0 : u ≠ 0 := h2 ▸ Nat.succ_ne_zero _
  --> p : ℕ;  hp : p < sl_np i l 0 u;  h1 : 0 < sl_R;  hu : u < 32 * yg_S
  --> h2 : yg_sh (sl_q i - 0) (u / 32) = u;  h3 : p < yg_np 0 l (u / 32);  u0 : u ≠ 0
  --> ⊢ (Tr i l 0 u) f p = (Tr i l 0 u) g p
  · rw [Tr_zero, Tr_zero, h [] rfl (((H.qr h1).walk_word H.lt (by omega) h3).trans h2) u0]
  --> a✝ : ∀ {u : ℕ} {f g : List ℕ → ℝ}, (∀ (w : List ℕ), w.length = n✝ → walk (yg_sh (sl_q i) l) w = u → u ≠ 0 → f w = g w) → (Tr i l n✝ u) f = (Tr i l n✝ u) g
  --> h : ∀ (w : List ℕ), w.length = n✝ + 1 → walk (yg_sh (sl_q i) l) w = u → u ≠ 0 → f w = g w;  p : ℕ
  --> hp : p < sl_np i l (n✝ + 1) u;  h1 : n✝ + 1 < sl_R;  hu : u < 32 * yg_S
  --> h2 : yg_sh (sl_q i - (n✝ + 1)) (u / 32) = u;  h3 : p < yg_np (n✝ + 1) l (u / 32);  u0 : u ≠ 0
  --> ⊢ (Tr i l (n✝ + 1) u) f p = (Tr i l (n✝ + 1) u) g p
  · rename_i ih
    --> ih : ∀ {u : ℕ} {f g : List ℕ → ℝ}, (∀ (w : List ℕ), w.length = n✝ → walk (yg_sh (sl_q i) l) w = u → u ≠ 0 → f w = g w) → (Tr i l n✝ u) f = (Tr i l n✝ u) g
    rw [Tr_succ, Tr_succ]
    --> ⊢ (∑ c ∈ range 64, sl_g i 1 u c • (gen i l 1 (n✝ + 1) u c) ((Tr i l n✝ (sl_add u c)) fun w => f (w ++ [c]))) p = (∑ c ∈ range 64, sl_g i 1 u c • (gen i l 1 (n✝ + 1) u c) ((Tr i l n✝ (sl_add u c)) fun w => g (w ++ [c]))) p
    refine congrFun (sum_congr rfl fun c hc => congrArg _ (congrArg _ (ih fun w hw e ne => h _ (by simpa) ?_ u0))) p
    --> c : ℕ;  hc : c ∈ range 64;  w : List ℕ;  hw : w.length = n✝
    --> e : walk (yg_sh (sl_q i) l) w = sl_add u c;  ne : sl_add u c ≠ 0
    --> ⊢ walk (yg_sh (sl_q i) l) (w ++ [c]) = u
    simpa [e, ne] using (H.slot.add.2.2 u hu c (mem_range.1 hc)).1

theorem Tr_sum (hr : r + 1 < sl_R) (hc : c < 64) : sl_g i 2 u c • gen i l 2 r u c (Tr i l (r + 1) (yg_rem u c) f)
    = √(sl_wt u c 0 / sl_wt u c 1) • Tr i l r u fun w => f (w ++ [c]) := by
  simp only [Tr_succ, map_sum, smul_sum, map_smul, smul_smul]
  --> ⊢ ∑ x ∈ range 64, (sl_g i 2 u c * sl_g i 1 (yg_rem u c) x) • (gen i l 2 r u c) ((gen i l 1 (r + 1) (yg_rem u c) x) ((Tr i l r (sl_add (yg_rem u c) x)) fun w => f (w ++ [x]))) = …
  rw [sum_congr rfl fun d hd => H.rel_sum hr hc (mem_range.1 hd)]
  --> ⊢ ∑ d ∈ range 64, (if c = d then √(sl_wt u c 0 / sl_wt u c 1) else 0) • (cutv (sl_np i l r u)) ((Tr i l r (sl_add (yg_rem u c) d)) fun w => f (w ++ [d])) = …
  simp only [mem_range, ite_smul, zero_smul, sum_ite_eq, hc, if_true]
  --> ⊢ √(sl_wt u c 0 / sl_wt u c 1) • (cutv (sl_np i l r u)) ((Tr i l r (sl_add (yg_rem u c) c)) fun w => f (w ++ [c])) = …
  by_cases e : yg_rem u c = 0
  --> e : yg_rem u c = 0
  · simp [sl_wt, e, cnt_zero H.young ((H.qr hr).top H.lt)]
  --> e : ¬yg_rem u c = 0
  rw [(H.slot.add.2.2 u (rem_dom e).1 c hc).2.resolve_left e]
  --> ⊢ √(sl_wt u c 0 / sl_wt u c 1) • (cutv (sl_np i l r u)) ((Tr i l r u) fun w => f (w ++ [c])) = …
  exact congrArg _ (funext fun p => cutv_apply.trans (ite_eq_left_iff.2 fun h => (Tr_out h).symm))

theorem Tr_swap (hj : j + 1 < r) (hr : r < sl_R) : Tr i l r u (act j f) = gen i l (j + 3) r u 0 (Tr i l r u f) := by
  induction r, hj using Nat.le_induction generalizing u f with
  | succ r hj ih =>
    --> hj : (j + 1).succ ≤ r
    --> ih : ∀ {u : ℕ} {f : List ℕ → ℝ}, r < sl_R → (Tr i l r u) (act j f) = (gen i l (j + 3) r u 0) ((Tr i l r u) f)
    --> hr : r + 1 < sl_R
    --> ⊢ (Tr i l (r + 1) u) (act j f) = (gen i l (j + 3) (r + 1) u 0) ((Tr i l (r + 1) u) f)
    simp only [Tr_succ, map_sum, map_smul]
    --> ⊢ ∑ c ∈ range 64, sl_g i 1 u c • (gen i l 1 (r + 1) u c) ((Tr i l r (sl_add u c)) fun w => act j f (w ++ [c])) = ∑ x ∈ range 64, sl_g i 1 u x • (gen i l (j + 3) (r + 1) u 0) ((gen i l 1 (r + 1) u x) ((Tr i l r (sl_add u x)) fun w => f (w ++ [x])))
    refine sum_congr rfl fun c hc => ?_
    --> c : ℕ;  hc : c ∈ range 64
    --> ⊢ … = sl_g i 1 u c • (gen i l (j + 3) (r + 1) u 0) ((gen i l 1 (r + 1) u c) ((Tr i l r (sl_add u c)) fun w => f (w ++ [c])))
    rw [H.rel_comm hj hr (mem_range.1 hc), ← ih (by omega), H.Tr_congr fun w hw _ _ => act_left (by omega)]
  | base =>
    --> hr : (j + 1).succ < sl_R
    --> ⊢ (Tr i l (j + 1).succ u) (act j f) = (gen i l (j + 3) (j + 1).succ u 0) ((Tr i l (j + 1).succ u) f)
    have e (f) : Tr i l (j + 2) u f = ∑ c ∈ range 64, ∑ d ∈ range 64,
        pad2 i l j u c d (Tr i l j (sl_add (sl_add u c) d) fun w => f (w ++ [d, c])) := by
      simp [Tr_succ, smul_sum, smul_smul, pad2]
    have e2 (u c d) : (Tr i l j u fun w => act j f (w ++ [d, c]))
        = Tr i l j u ((ca d c • fun w => f (w ++ [d, c])) + cb c d • fun w => f (w ++ [c, d])) :=
      H.Tr_congr (by rintro w rfl - -; rw [act_right0, cb_swap]; /-> c d : ℕ;  w : List ℕ;  hr : (w.length + 1).succ < sl_R;  e : ∀ (f : List ℕ → ℝ), (Tr i l (w.length + 2) u✝) f = ∑ c ∈ range 64, ∑ d ∈ range 64, (pad2 i l w.length u✝ c d) ((Tr i l w.length (sl_add (sl_add u✝ c) d)) fun w => f (w ++ [d, c]))  ⊢ act 0 (fun t => f (w ++ t)) [d, c] = ((ca d c • fun w => f (w ++ [d, c])) + cb d c • fun w => f (w ++ [c, d])) w -/ rfl)
    simp only [e, e2, map_add, map_smul, map_sum, sum_add_distrib]
    rw [sum_comm (f := fun c d => cb c d • _)]
    --> ⊢ ∑ x ∈ range 64, ∑ x_1 ∈ range 64, ca x_1 x • (pad2 i l j u x x_1) ((Tr i l j (sl_add (sl_add u x) x_1)) fun w => f (w ++ [x_1, x])) + ∑ y ∈ range 64, ∑ x ∈ range 64, cb x y • (pad2 i l j u x y) ((Tr i l j (sl_add (sl_add u x) y)) fun w => f (w ++ [x, y])) = ∑ x ∈ range 64, ∑ x_1 ∈ range 64, (gen i l (j + 3) (j + 1).succ u 0) ((pad2 i l j u x x_1) ((Tr i l j (sl_add (sl_add u x) x_1)) fun w => f (w ++ [x_1, x])))
    simp only [← sum_add_distrib]
    --> ⊢ ∑ x ∈ range 64, ∑ x_1 ∈ range 64, (… + cb x_1 x • (pad2 i l j u x_1 x) ((Tr i l j (sl_add (sl_add u x_1) x)) fun w => f (w ++ [x_1, x]))) = …
    exact sum_congr rfl fun c hc => sum_congr rfl fun d hd => (H.rel_swap hr (mem_range.1 hc) (mem_range.1 hd) (Tr i l j · _)).symm

theorem Tr_pad (hc : c < 64) (h : ∀ w : List ℕ, w.length = r → ∀ d, f (w ++ [d]) = if c = d then g w else 0) :
    Tr i l (r + 1) u f = sl_g i 1 u c • gen i l 1 (r + 1) u c (Tr i l r (sl_add u c) g) := by
  rw [Tr_succ, sum_eq_single_of_mem c (mem_range.2 hc), H.Tr_congr fun w hw _ _ => (h w hw c).trans (if_pos rfl)]
  --> ⊢ ∀ b ∈ range 64, b ≠ c → sl_g i 1 u b • (gen i l 1 (r + 1) u b) ((Tr i l r (sl_add u b)) fun w => f (w ++ [b])) = 0
  intro d _ ne
  --> d : ℕ;  a✝ : d ∈ range 64;  ne : d ≠ c
  --> ⊢ sl_g i 1 u d • (gen i l 1 (r + 1) u d) ((Tr i l r (sl_add u d)) fun w => f (w ++ [d])) = 0
  simp [H.Tr_congr (g := 0) fun w hw _ _ => (h w hw d).trans (if_neg ne.symm)]

theorem C_eq (hp : p < sl_np i l r u) : sl_C i l r u p w = Tr i l r u (dlt (wd r w)) p := by
  have e (r w) : yg_let r w < 64 ∧ wd (r + 1) w = wd r w ++ [yg_let r w] := by
    induction r generalizing w <;> rw [yg_let, wd]
    --> hp : p < sl_np i l r u
    --> ⊢ (if 0 = 0 then w % 64 else yg_let (0 - 1) (w / 64)) < 64 ∧ wd (0 + 1) w = [] ++ [if 0 = 0 then w % 64 else yg_let (0 - 1) (w / 64)]
    · simp [wd]; /-> ⊢ w % 64 < 64 -/ omega
    --> hp : p < sl_np i l r u;  a✝ : ∀ (w : ℕ), yg_let n✝ w < 64 ∧ wd (n✝ + 1) w = wd n✝ w ++ [yg_let n✝ w]
    --> ⊢ (if n✝ + 1 = 0 then w % 64 else yg_let (n✝ + 1 - 1) (w / 64)) < 64 ∧ w % 64 :: wd (n✝ + 1) (w / 64) = wd (n✝ + 1) w ++ [if n✝ + 1 = 0 then w % 64 else yg_let (n✝ + 1 - 1) (w / 64)]
    · simp [*]; /-> ⊢ w % 64 :: (wd n✝ (w / 64) ++ [yg_let n✝ (w / 64)]) = wd n✝ w ++ [yg_let n✝ w, yg_let n✝ (w / 64)] -/ simp [← List.cons_append, ← wd.eq_2, *]
  induction r generalizing u p with
  --> hp : p < sl_np i l 0 u  ⊢ sl_C i l 0 u p w = (Tr i l 0 u) (dlt (wd 0 w)) p
  | zero => rw [sl_C]; /-> ⊢ (if 0 = 0 then 1 else sl_g i 1 u (yg_let (0 - 1) w) * ∑ e ∈ range (sl_len (sl_gen i 0 1) l u p (yg_let (0 - 1) w)), sl_int (sl_item (sl_gen i 0 1) l u p (yg_let (0 - 1) w) e) * sl_C i l (0 - 1) (sl_add u (yg_let (0 - 1) w)) (sl_idx (sl_gen i 0 1) l (sl_item (sl_gen i 0 1) l u p (yg_let (0 - 1) w) e)) w) = (Tr i l 0 u) (dlt (wd 0 w)) p -/ simp [Tr_zero, hp, wd, dlt]
  | succ r ih =>
    --> ih : ∀ {u p : ℕ}, p < sl_np i l r u → sl_C i l r u p w = (Tr i l r u) (dlt (wd r w)) p
    --> hp : p < sl_np i l (r + 1) u  ⊢ sl_C i l (r + 1) u p w = (Tr i l (r + 1) u) (dlt (wd (r + 1) w)) p
    rw [H.Tr_pad (e r w).1 (g := dlt (wd r w)) (by simp [dlt, e]; grind), ← H.gen_congr (u := u) (.pad (H.np_pos hp).1) (e r w).1 (@ih (sl_add u _)), sl_C]
    simp [gen_apply, hp, ap_apply, sl_to]

theorem D_eq (hr : r + n < sl_R) (hp : p < sl_np i l r u) (h : walk u (wd n w) ≠ 0) :
    ∑ t ∈ range (sl_np i l (r + n) (walk u (wd n w))), sl_D i l n r u p w t * Tr i l (r + n) (walk u (wd n w)) f t
      = Tr i l r u (fun v => f (v ++ wd n w)) p := by
  induction n generalizing r u p w with
  --> hr : r + 0 < sl_R;  h : walk u (wd 0 w) ≠ 0
  --> ⊢ ∑ t ∈ range (sl_np i l (r + 0) (walk u (wd 0 w))), sl_D i l 0 r u p w t * (Tr i l (r + 0) (walk u (wd 0 w))) f t = (Tr i l r u) (fun v => f (v ++ wd 0 w)) p
  | zero => unfold sl_D; /-> ⊢ ∑ x ∈ …, (have o := sl_gen i r 2; have c := w % 64; if 0 = 0 then ↑(if p = x then 1 else 0) else sl_g i 2 u c / √(sl_wt u c 0 / sl_wt u c 1) * ∑ e ∈ range (sl_len o l u p c), sl_int (sl_item o l u p c e) * sl_D i l (0 - 1) (r + 1) (yg_rem u c) (sl_idx o l (sl_item o l u p c e)) (w / 64) x) * (Tr i l (r + 0) (walk u (wd 0 w))) f x = … -/ simp [wd, hp]
  | succ n ih =>
    --> ih : ∀ {r u p w : ℕ}, r + n < sl_R → p < sl_np i l r u → walk u (wd n w) ≠ 0 → ∑ t ∈ range (sl_np i l (r + n) (walk u (wd n w))), sl_D i l n r u p w t * (Tr i l (r + n) (walk u (wd n w))) f t = (Tr i l r u) (fun v => f (v ++ wd n w)) p
    --> hr : r + (n + 1) < sl_R;  h : walk u (wd (n + 1) w) ≠ 0
    --> ⊢ ∑ t ∈ range (sl_np i l (r + (n + 1)) (walk u (wd (n + 1) w))), sl_D i l (n + 1) r u p w t * (Tr i l (r + (n + 1)) (walk u (wd (n + 1) w))) f t = (Tr i l r u) (fun v => f (v ++ wd (n + 1) w)) p
    have hc : w % 64 < 64 := by omega
    have h1 : r + 1 < sl_R := by omega
    rw [show r + (n + 1) = r + 1 + n by omega] at hr ⊢
    --> hr : r + 1 + n < sl_R
    --> ⊢ ∑ t ∈ range (sl_np i l (r + 1 + n) (walk u (wd (n + 1) w))), sl_D i l (n + 1) r u p w t * (Tr i l (r + 1 + n) (walk u (wd (n + 1) w))) f t = …
    have e := congrFun (H.Tr_sum (u := u) (f := fun v => f (v ++ wd n (w / 64))) h1 hc) p
    --> e : (sl_g i 2 u (w % 64) • (gen i l 2 r u (w % 64)) ((Tr i l (r + 1) (yg_rem u (w % 64))) fun v => f (v ++ wd n (w / 64)))) p = (√(sl_wt u (w % 64) 0 / sl_wt u (w % 64) 1) • (Tr i l r u) fun w_1 => f (w_1 ++ [w % 64] ++ wd n (w / 64))) p
    rw [← H.gen_congr (u := u) (.sum h1) hc fun p hp => ih (u := yg_rem u _) (p := p) hr hp h] at e
    --> e : (sl_g i 2 u (w % 64) • (gen i l 2 r u (w % 64)) fun p => ∑ t ∈ range (sl_np i l (r + 1 + n) (walk (yg_rem u (w % 64)) (wd n (w / 64)))), sl_D i l n (r + 1) (yg_rem u (w % 64)) p (w / 64) t * (Tr i l (r + 1 + n) (walk (yg_rem u (w % 64)) (wd n (w / 64)))) f t) p = …
    obtain ⟨h1, hu, h2, -⟩ := H.np_pos hp
    --> h1 : r < sl_R;  hu : u < 32 * yg_S;  h2 : yg_sh (sl_q i - r) (u / 32) = u
    have := (h2 ▸ (H.qr h1).lv (b := u / 32) (by omega)).pos
    --> this : 0 < yg_cnt u
    have ed := edge H.young (live H.young (w := wd n _) h)
    --> ed : Edge u (w % 64)
    have := ed.pos
    --> this : 0 < yg_cnt (yg_rem u (w % 64))
    have s0 : √(sl_wt u (w % 64) 0 / sl_wt u (w % 64) 1) ≠ 0 := by unfold sl_wt; rw [ed.lvl]; /-> ⊢ √((if 0 = 0 then ↑(yg_rem u (w % 64) % 32 - 1 + 1) * ↑(yg_cnt (yg_rem u (w % 64))) else ↑(yg_cnt u)) / if 1 = 0 then ↑(yg_rem u (w % 64) % 32 - 1 + 1) * ↑(yg_cnt (yg_rem u (w % 64))) else ↑(yg_cnt u)) ≠ 0 -/ positivity
    simp only [List.append_assoc, Pi.smul_apply, smul_eq_mul, gen_apply, if_pos hp, ap_apply, mul_sum] at e
    --> e : ∑ x ∈ range (sl_len (sl_gen i r 2) l u p (w % 64)), ∑ i_1 ∈ …, sl_g i 2 u (w % 64) * (sl_int (sl_item (sl_gen i r 2) l u p (w % 64) x) * (sl_D i l n (r + 1) (yg_rem u (w % 64)) (sl_idx (sl_gen i r 2) l (sl_item (sl_gen i r 2) l u p (w % 64) x)) (w / 64) i_1 * … f i_1)) = … * (Tr i l r u) (fun w_1 => f (w_1 ++ ([w % 64] ++ wd n (w / 64)))) p
    refine mul_left_cancel₀ s0 (.trans ?_ e)
    rw [sum_comm, mul_sum]
    refine sum_congr rfl fun t _ => ?_
    --> t : ℕ;  x✝ : t ∈ range (sl_np i l (r + 1 + n) (walk (yg_rem u (w % 64)) (wd n (w / 64))))
    --> ⊢ √(sl_wt u (w % 64) 0 / sl_wt u (w % 64) 1) * (sl_D i l (n + 1) r u p w t * …) = ∑ x ∈ range (sl_len (sl_gen i r 2) l u p (w % 64)), sl_g i 2 u (w % 64) * (sl_int (sl_item (sl_gen i r 2) l u p (w % 64) x) * (sl_D i l n (r + 1) (yg_rem u (w % 64)) (sl_idx (sl_gen i r 2) l (sl_item (sl_gen i r 2) l u p (w % 64) x)) (w / 64) t * (Tr i l (r + 1 + n) (walk (yg_rem u (w % 64)) (wd n (w / 64)))) f t))
    rw [sl_D, if_neg n.succ_ne_zero]
    --> ⊢ … * ((sl_g i 2 u (w % 64) / √(sl_wt u (w % 64) 0 / sl_wt u (w % 64) 1) * ∑ e ∈ …, sl_int (sl_item (sl_gen i r 2) l u p (w % 64) e) * sl_D i l (n + 1 - 1) (r + 1) (yg_rem u (w % 64)) (sl_idx (sl_gen i r 2) l (sl_item (sl_gen i r 2) l u p (w % 64) e)) (w / 64) t) * (Tr i l (r + 1 + n) (walk u (wd (n + 1) w))) f t) = ∑ x ∈ range (sl_len (sl_gen i r 2) l u p (w % 64)), …
    simp only [mul_sum, sum_mul, ← mul_assoc, mul_div_cancel₀ _ s0]; /-> ⊢ ∑ x ∈ …, sl_g i 2 u (w % 64) * … * sl_D i l (n + 1 - 1) (r + 1) (yg_rem u (w % 64)) … (w / 64) t * (Tr i l (r + 1 + n) (walk u (wd (n + 1) w))) f t = ∑ x ∈ range (sl_len (sl_gen i r 2) l u p (w % 64)), sl_g i 2 u (w % 64) * sl_int (sl_item (sl_gen i r 2) l u p (w % 64) x) * sl_D i l n (r + 1) (yg_rem u (w % 64)) (sl_idx (sl_gen i r 2) l (sl_item (sl_gen i r 2) l u p (w % 64) x)) (w / 64) t * … -/ rfl

theorem D_Tr (hr : r < sl_R) (hm : m < yg_S) :
    (cvM 1 i l r m).mulVec (Tr i l r (yg_sh (sl_q i - r) m) f ·) = fun p => f (word (sl_q i) r l m p.1) := by
  ext p
  --> p : Fin (yg_np r l m)
  --> ⊢ (cvM 1 i l r m).mulVec (fun x => (Tr i l r (yg_sh (sl_q i - r) m)) f ↑x) p = f (word (sl_q i) r l m ↑p)
  have e : walk _ (wd ..) = _ := (H.qr hr).walk_word H.lt hm p.2
  --> e : walk (yg_sh (sl_q i) l) (wd r (yg_word (sl_q i) r l m ↑p)) = yg_sh (sl_q i - r) m
  have h0 : 0 < sl_np i l 0 (yg_sh (sl_q i) l) := (H.slot.op.2 l H.lt).trans_eq (H.np_sh (by omega) H.lt).symm
  have := H.D_eq (f := f) (by omega) h0 (e.trans_ne (Nat.succ_ne_zero _))
  --> this : ∑ t ∈ range (sl_np i l (0 + r) (walk (yg_sh (sl_q i) l) (wd r (yg_word (sl_q i) r l m ↑p)))), sl_D i l r 0 (yg_sh (sl_q i) l) 0 (yg_word (sl_q i) r l m ↑p) t * (Tr i l (0 + r) (walk (yg_sh (sl_q i) l) (wd r (yg_word (sl_q i) r l m ↑p)))) f t = (Tr i l 0 (yg_sh (sl_q i) l)) (fun v => f (v ++ wd r (yg_word (sl_q i) r l m ↑p))) 0
  rwa [e, zero_add, H.np_sh hr hm, Tr_zero, if_pos h0, sum_range] at this

theorem D_mul_C (hr : r < sl_R) (hm : m < yg_S) : cvM 1 i l r m * cvM 0 i l r m = 1 := by
  ext p t
  --> p t : Fin (yg_np r l m)  ⊢ (cvM 1 i l r m * cvM 0 i l r m) p t = 1 p t
  have (j : Fin _) : cvM 0 i l r m j t = _ := H.C_eq (j.2.trans_eq (H.np_sh hr hm).symm)
  --> this : ∀ (j : Fin (yg_np r l m)), cvM 0 i l r m j t = (Tr i l r (yg_sh (sl_q i - r) m)) (dlt (wd r (yg_word (sl_q i) r l m ↑t))) ↑j
  simp only [Matrix.mul_apply, this, Matrix.one_apply]
  --> ⊢ ∑ x, cvM 1 i l r m p x * (Tr i l r (yg_sh (sl_q i - r) m)) (dlt (wd r (yg_word (sl_q i) r l m ↑t))) ↑x = if p = t then 1 else 0
  refine (congrFun (H.D_Tr hr hm) p).trans (if_congr ⟨fun e => ?_, by rintro rfl; rfl⟩ rfl rfl)
  --> e : word (sl_q i) r l m ↑p = wd r (yg_word (sl_q i) r l m ↑t)  ⊢ p = t
  exact Fin.ext ((H.qr hr).word_eq H.lt hm hm p.2 t.2 e).2

theorem Tr_eq (hr : r < sl_R) (hm : m < yg_S) (p : Fin (yg_np r l m)) :
    Tr i l r (yg_sh (sl_q i - r) m) f p = ∑ t, cvM 0 i l r m p t * f (word (sl_q i) r l m t) := by
  have := congrArg (cvM 0 i l r m).mulVec (H.D_Tr (f := f) hr hm)
  --> this : (cvM 0 i l r m).mulVec ((cvM 1 i l r m).mulVec fun x => (Tr i l r (yg_sh (sl_q i - r) m)) f ↑x) = (cvM 0 i l r m).mulVec fun p => f (word (sl_q i) r l m ↑p)
  rw [Matrix.mulVec_mulVec, mul_eq_one_comm.1 (H.D_mul_C hr hm), Matrix.one_mulVec] at this
  --> this : (fun x => (Tr i l r (yg_sh (sl_q i - r) m)) f ↑x) = (cvM 0 i l r m).mulVec fun p => f (word (sl_q i) r l m ↑p)
  exact congrFun this p

end Side
end
end Potts.Fast
end

section -- Fast.Pair
/-! Ops in slot coordinates on both sides, as sums over pairs of items. -/
namespace Potts.Fast
noncomputable section
open Numerics Young Eng Finset

variable {i i' l a b o o' op r r' k u u' c p t w n m cut x y : ℕ} {X : List ℕ → List ℕ → ℝ} {f : Vec}

/-- A word of generators, as in `Op`. -/
inductive Wd : ℕ → ℕ → ℕ → ℕ → Prop
  | nil {r : ℕ} : r < sl_R → Wd 0 r r 0
  | cons {w r s r' k k' : ℕ} : w ≠ 0 → Op (w % 16) r s k → Wd (w / 16) s r' k' → k = 0 ∨ k' = 0 → Wd w r r' (k + k')

theorem Op.lt (h : Op op r r' k) : r < sl_R ∧ r' < sl_R ∧ (2 < op ↔ k = 0) := by cases h <;> omega
theorem Wd.lt (h : Wd w r r' k) : r < sl_R := by
  obtain h | ⟨_, h, _, _⟩ := h
  --> h : r < sl_R
  exacts [h, h.lt.1]

theorem wd_of (hR : sl_R ≤ 10) (h : sl_kind w < 3) (e : sl_ar w r < sl_R) : Wd w r (sl_ar w r) (sl_kind w) := by
  fun_induction sl_ar w r with
  --> h✝ : sl_R ≤ r✝;  h : sl_kind w✝ < 3;  e : 99 < sl_R  ⊢ Wd w✝ r✝ 99 (sl_kind w✝)
  | case1 => omega
  --> hr : ¬sl_R ≤ r;  h : sl_kind 0 < 3;  e : r < sl_R  ⊢ Wd 0 r r (sl_kind 0)
  | case2 r hr => rw [sl_kind]; /-> ⊢ Wd 0 r r (if 0 = 0 then 0 else if 2 < 0 % 16 then sl_kind (0 / 16) else if 0 < 0 % 16 ∧ sl_kind (0 / 16) = 0 then 0 % 16 else 3) -/ exact .nil (by omega)
  | case3 w r hr hw ih =>
    --> hr : ¬sl_R ≤ r;  hw : ¬w = 0
    --> ih : sl_kind (w / 16) < 3 → sl_ar (w / 16) (yg_ar (w % 16) r) < sl_R → Wd (w / 16) (yg_ar (w % 16) r) (sl_ar (w / 16) (yg_ar (w % 16) r)) (sl_kind (w / 16))
    --> e : sl_ar (w / 16) (yg_ar (w % 16) r) < sl_R
    --> ⊢ Wd w r (sl_ar (w / 16) (yg_ar (w % 16) r)) (sl_kind w)
    obtain ⟨e1, e2, e3⟩ : sl_kind w = (if 2 < w % 16 then 0 else w % 16) + sl_kind (w / 16) ∧ 0 < w % 16
      ∧ (2 < w % 16 ∨ sl_kind (w / 16) = 0) := by rw [sl_kind] at h ⊢; /-> h : (if w = 0 then 0 else if 2 < w % 16 then sl_kind (w / 16) else if 0 < w % 16 ∧ sl_kind (w / 16) = 0 then w % 16 else 3) < 3  ⊢ (if w = 0 then 0 else if 2 < w % 16 then sl_kind (w / 16) else if 0 < w % 16 ∧ sl_kind (w / 16) = 0 then w % 16 else 3) = … ∧ … -/ grind
    replace ih := ih (by omega) e
    --> ih : Wd (w / 16) (yg_ar (w % 16) r) (sl_ar (w / 16) (yg_ar (w % 16) r)) (sl_kind (w / 16))
    refine e1 ▸ .cons hw ?_ ih (e3.imp_left (if_pos ·))
    --> ⊢ Op (w % 16) r (yg_ar (w % 16) r) (if 2 < w % 16 then 0 else w % 16)
    have h1 := ih.lt
    --> h1 : yg_ar (w % 16) r < sl_R
    generalize w % 16 = op at *
    --> op : ℕ;  e : sl_ar (w / 16) (yg_ar op r) < sl_R
    --> e1 : sl_kind w = (if 2 < op then 0 else op) + sl_kind (w / 16);  e2 : 0 < op
    --> e3 : 2 < op ∨ sl_kind (w / 16) = 0
    --> ih : Wd (w / 16) (yg_ar op r) (sl_ar (w / 16) (yg_ar op r)) (sl_kind (w / 16))
    --> h1 : yg_ar op r < sl_R  ⊢ Op op r (yg_ar op r) (if 2 < op then 0 else op)
    obtain _ | _ | _ | j := op
    --> e : sl_ar (w / 16) (yg_ar 0 r) < sl_R;  e1 : sl_kind w = (if 2 < 0 then 0 else 0) + sl_kind (w / 16)
    --> e2 : 0 < 0;  e3 : 2 < 0 ∨ sl_kind (w / 16) = 0
    --> ih : Wd (w / 16) (yg_ar 0 r) (sl_ar (w / 16) (yg_ar 0 r)) (sl_kind (w / 16));  h1 : yg_ar 0 r < sl_R
    --> ⊢ Op 0 r (yg_ar 0 r) (if 2 < 0 then 0 else 0)
    · omega
    --> e : sl_ar (w / 16) (yg_ar (0 + 1) r) < sl_R
    --> e1 : sl_kind w = (if 2 < 0 + 1 then 0 else 0 + 1) + sl_kind (w / 16);  e2 : 0 < 0 + 1
    --> e3 : 2 < 0 + 1 ∨ sl_kind (w / 16) = 0
    --> ih : Wd (w / 16) (yg_ar (0 + 1) r) (sl_ar (w / 16) (yg_ar (0 + 1) r)) (sl_kind (w / 16))
    --> h1 : yg_ar (0 + 1) r < sl_R  ⊢ Op (0 + 1) r (yg_ar (0 + 1) r) (if 2 < 0 + 1 then 0 else 0 + 1)
    · cases r
      --> hr : ¬sl_R ≤ 0;  e : sl_ar (w / 16) (yg_ar (0 + 1) 0) < sl_R
      --> ih : Wd (w / 16) (yg_ar (0 + 1) 0) (sl_ar (w / 16) (yg_ar (0 + 1) 0)) (sl_kind (w / 16))
      --> h1 : yg_ar (0 + 1) 0 < sl_R  ⊢ Op (0 + 1) 0 (yg_ar (0 + 1) 0) (if 2 < 0 + 1 then 0 else 0 + 1)
      exacts [by simp [yg_ar] at h1; omega, .pad (by omega)]
    --> e : sl_ar (w / 16) (yg_ar (0 + 1 + 1) r) < sl_R
    --> e1 : sl_kind w = (if 2 < 0 + 1 + 1 then 0 else 0 + 1 + 1) + sl_kind (w / 16);  e2 : 0 < 0 + 1 + 1
    --> e3 : 2 < 0 + 1 + 1 ∨ sl_kind (w / 16) = 0
    --> ih : Wd (w / 16) (yg_ar (0 + 1 + 1) r) (sl_ar (w / 16) (yg_ar (0 + 1 + 1) r)) (sl_kind (w / 16))
    --> h1 : yg_ar (0 + 1 + 1) r < sl_R
    --> ⊢ Op (0 + 1 + 1) r (yg_ar (0 + 1 + 1) r) (if 2 < 0 + 1 + 1 then 0 else 0 + 1 + 1)
    · exact .sum h1
    --> j : ℕ;  e : sl_ar (w / 16) (yg_ar (j + 1 + 1 + 1) r) < sl_R
    --> e1 : sl_kind w = (if 2 < j + 1 + 1 + 1 then 0 else j + 1 + 1 + 1) + sl_kind (w / 16)
    --> e2 : 0 < j + 1 + 1 + 1;  e3 : 2 < j + 1 + 1 + 1 ∨ sl_kind (w / 16) = 0
    --> ih : Wd (w / 16) (yg_ar (j + 1 + 1 + 1) r) (sl_ar (w / 16) (yg_ar (j + 1 + 1 + 1) r)) (sl_kind (w / 16))
    --> h1 : yg_ar (j + 1 + 1 + 1) r < sl_R
    --> ⊢ Op (j + 1 + 1 + 1) r (yg_ar (j + 1 + 1 + 1) r) (if 2 < j + 1 + 1 + 1 then 0 else j + 1 + 1 + 1)
    · have := @Op.swap j r (by unfold yg_ar at h1; grind) (by omega)
      --> this : Op (j + 3) r r 0
      rwa [this.ar, if_pos (by omega)]

def ten {α β : Type} (F : (α → ℝ) →ₗ[ℝ] Vec) (G : (β → ℝ) →ₗ[ℝ] Vec) : (α → β → ℝ) →ₗ[ℝ] ℕ → Vec :=
  .pi fun p => .pi fun t => .proj p ∘ₗ F ∘ₗ .pi fun w => .proj t ∘ₗ G ∘ₗ .proj w

theorem ten_apply {α β : Type} (F G) (X : α → β → ℝ) : ten F G X p t = F (fun w => G (X w) t) p := rfl

theorem ten_gen {α β : Type} (F F' G) (X : α → β → ℝ) :
    ten F (gen i l op r u c) (ten F' G X) = ten (F ∘ₗ F') (gen i l op r u c ∘ₗ G) X := by
  ext p t
  --> p t : ℕ
  --> ⊢ (ten F (gen i l op r u c)) ((ten F' G) X) p t = (ten (F ∘ₗ F') (gen i l op r u c ∘ₗ G)) X p t
  refine congrFun (congrArg F (funext fun p => ?_)) p
  --> ⊢ (LinearMap.pi fun w => LinearMap.proj t ∘ₗ gen i l op r u c ∘ₗ LinearMap.proj w) ((ten F' G) X) p = F' ((LinearMap.pi fun w => LinearMap.proj t ∘ₗ (gen i l op r u c ∘ₗ G) ∘ₗ LinearMap.proj w) X) p
  change gen _ _ _ _ _ _ _ t = F' (fun w => gen i l op r u c (G (X w)) t) p
  --> ⊢ (gen i l op r u c) ((LinearMap.proj p) ((ten F' G) X)) t = F' (fun w => (gen i l op r u c) (G (X w)) t) p
  simp only [gen_apply, ap_apply]
  split_ifs
  --> h✝ : t < sl_np i l r u
  --> ⊢ ∑ e ∈ range (sl_len (sl_gen i r op) l u t c), sl_int (sl_item (sl_gen i r op) l u t c e) * (LinearMap.proj p) ((ten F' G) X) (sl_idx (sl_gen i r op) l (sl_item (sl_gen i r op) l u t c e)) = F' (fun w => ∑ e ∈ range (sl_len (sl_gen i r op) l u t c), sl_int (sl_item (sl_gen i r op) l u t c e) * G (X w) (sl_idx (sl_gen i r op) l (sl_item (sl_gen i r op) l u t c e))) p
  · rw [← sum_fn, map_sum, Finset.sum_apply]
    --> ⊢ … = ∑ c_1 ∈ …, F' (fun w => sl_int (sl_item (sl_gen i r op) l u t c c_1) * G (X w) (sl_idx (sl_gen i r op) l (sl_item (sl_gen i r op) l u t c c_1))) p
    exact sum_congr rfl fun e _ => (congrFun (F'.map_smul ..) p).symm
  --> h✝ : ¬t < sl_np i l r u  ⊢ 0 = F' (fun w => 0) p
  · exact (congrFun F'.map_zero p).symm

def Tr2 (i i' a b r u : ℕ) := ten (Tr i a r u) (Tr i' b r u)

/-- The word `w` of the operations `F op r`. -/
def opW {α : Type} (F : ℕ → ℕ → α → α) (w r : ℕ) (X : α) : α :=
  if w = 0 then X else F (w % 16) r (opW F (w / 16) (yg_ar (w % 16) r) X)

theorem Tr2_op (A : Side i a) (B : Side i' b) (h : Op op r r' k) :
    Tr2 i i' a b r u (opX (yg_sh (sl_q i') b) op r X) = ∑ c ∈ range (sl_nc k),
      (sl_g i k u c * sl_g i' k u c) • ten (gen i a op r u c) (gen i' b op r u c) (Tr2 i i' a b r' (sl_to k u c) X) := by
  ext p t
  --> p t : ℕ  ⊢ (Tr2 i i' a b r u) (opX (yg_sh (sl_q i') b) op r X) p t = (∑ c ∈ range (sl_nc k), …) p t
  trans (∑ c ∈ range (sl_nc k), sl_g i k u c • gen i a op r u c (Tr i a r' (sl_to k u c)
    (sl_g i' k u c • fun w => gen i' b op r u c (Tr i' b r' (sl_to k u c) (X w)) t))) p
  swap
  --> ⊢ (∑ c ∈ range (sl_nc k), sl_g i k u c • (gen i a op r u c) ((Tr i a r' (sl_to k u c)) (sl_g i' k u c • fun w => (gen i' b op r u c) ((Tr i' b r' (sl_to k u c)) (X w)) t))) p = …
  · simp [Tr2, ten_gen, ten_apply, mul_assoc]
  --> ⊢ … = (∑ c ∈ range (sl_nc k), sl_g i k u c • (gen i a op r u c) ((Tr i a r' (sl_to k u c)) (sl_g i' k u c • fun w => (gen i' b op r u c) ((Tr i' b r' (sl_to k u c)) (X w)) t))) p
  rw [Tr2, ten_apply]
  --> ⊢ (Tr i a r u) (fun w => (Tr i' b r u) (opX (yg_sh (sl_q i') b) op r X w) t) p = …
  refine congrFun ?_ p
  --> ⊢ ((Tr i a r u) fun w => …) = ∑ c ∈ range (sl_nc k), …
  obtain hr | hr | ⟨hj, hr⟩ := h
  --> hr : r' + 1 < sl_R
  --> ⊢ ((Tr i a (r' + 1) u) fun w => (Tr i' b (r' + 1) u) (opX (yg_sh (sl_q i') b) 1 (r' + 1) X w) t) = ∑ c ∈ range (sl_nc 1), sl_g i 1 u c • (gen i a 1 (r' + 1) u c) ((Tr i a r' (sl_to 1 u c)) (sl_g i' 1 u c • fun w => (gen i' b 1 (r' + 1) u c) ((Tr i' b r' (sl_to 1 u c)) (X w)) t))
  · refine Tr_succ.trans (sum_congr rfl fun c hc => congrArg _ (congrArg _ (A.Tr_congr fun w hw _ _ =>
      congrFun (B.Tr_pad (mem_range.1 hc) fun v hv d => ?_) t)))
    --> c : ℕ;  hc : c ∈ range (sl_nc 1);  w : List ℕ;  hw : w.length = r'
    --> x✝¹ : walk (yg_sh (sl_q i) a) w = sl_add u c;  x✝ : sl_add u c ≠ 0;  v : List ℕ;  hv : v.length = r'
    --> d : ℕ  ⊢ opX (yg_sh (sl_q i') b) 1 (r' + 1) X (w ++ [c]) (v ++ [d]) = if c = d then X w v else 0
    simp [opX, hw, hv]
  --> hr : r + 1 < sl_R
  --> ⊢ ((Tr i a r u) fun w => (Tr i' b r u) (opX (yg_sh (sl_q i') b) 2 r X w) t) = ∑ c ∈ range (sl_nc 2), sl_g i 2 u c • (gen i a 2 r u c) ((Tr i a (r + 1) (sl_to 2 u c)) (sl_g i' 2 u c • fun w => (gen i' b 2 r u c) ((Tr i' b (r + 1) (sl_to 2 u c)) (X w)) t))
  · refine .trans ?_ (sum_congr rfl fun c hc => (A.Tr_sum hr (mem_range.1 hc)).symm)
    --> ⊢ … = ∑ c ∈ range (sl_nc 2), √(sl_wt u c 0 / sl_wt u c 1) • (Tr i a r u) fun w => … (w ++ [c])
    simp only [← map_smul, ← map_sum]
    --> ⊢ … = (Tr i a r u) (∑ x ∈ range (sl_nc 2), √(sl_wt u x 0 / sl_wt u x 1) • fun w => (sl_g i' 2 u x • fun w => (gen i' b 2 r u x) ((Tr i' b (r + 1) (sl_to 2 u x)) (X w)) t) (w ++ [x]))
    refine congrArg _ (funext fun w => ?_)
    --> w : List ℕ
    --> ⊢ (Tr i' b r u) (opX (yg_sh (sl_q i') b) 2 r X w) t = (∑ x ∈ range (sl_nc 2), √(sl_wt u x 0 / sl_wt u x 1) • fun w => (sl_g i' 2 u x • fun w => (gen i' b 2 r u x) ((Tr i' b (r + 1) (sl_to 2 u x)) (X w)) t) (w ++ [x])) w
    rw [B.Tr_congr (g := ∑ c ∈ range 64, (sl_wt u c 0 / sl_wt u c 1) • fun v => X (w ++ [c]) (v ++ [c]))
      fun v _ e _ => by simp [opX, e, sl_wt], map_sum, Finset.sum_apply, Finset.sum_apply]
    --> ⊢ ∑ c ∈ range 64, (Tr i' b r u) ((sl_wt u c 0 / sl_wt u c 1) • fun v => X (w ++ [c]) (v ++ [c])) t = ∑ c ∈ range (sl_nc 2), (√(sl_wt u c 0 / sl_wt u c 1) • fun w => (sl_g i' 2 u c • fun w => (gen i' b 2 r u c) ((Tr i' b (r + 1) (sl_to 2 u c)) (X w)) t) (w ++ [c])) w
    refine sum_congr rfl fun c hc => .trans ?_ (congrArg (√(sl_wt u c 0 / sl_wt u c 1) * · t) (B.Tr_sum hr (mem_range.1 hc))).symm
    --> c : ℕ;  hc : c ∈ range (sl_nc 2)
    --> ⊢ … = √(sl_wt u c 0 / sl_wt u c 1) * (√(sl_wt u c 0 / sl_wt u c 1) • (Tr i' b r u) fun w_1 => X (w ++ [c]) (w_1 ++ [c])) t
    simp only [map_smul, Pi.smul_apply, smul_eq_mul]
    --> ⊢ sl_wt u c 0 / sl_wt u c 1 * (Tr i' b r u) (fun v => X (w ++ [c]) (v ++ [c])) t = √(sl_wt u c 0 / sl_wt u c 1) * (√(sl_wt u c 0 / sl_wt u c 1) * (Tr i' b r u) (fun v => X (w ++ [c]) (v ++ [c])) t)
    rw [← mul_assoc, Real.mul_self_sqrt (by unfold sl_wt; /-> ⊢ 0 ≤ (if 0 = 0 then ↑(u % 32 - 1) * ↑(yg_cnt (yg_rem u c)) else ↑(yg_cnt u)) / if 1 = 0 then ↑(u % 32 - 1) * ↑(yg_cnt (yg_rem u c)) else ↑(yg_cnt u) -/ positivity)]
  --> hj : j✝ + 1 < r;  hr : r < sl_R
  --> ⊢ ((Tr i a r u) fun w => (Tr i' b r u) (opX (yg_sh (sl_q i') b) (j✝ + 3) r X w) t) = ∑ c ∈ range (sl_nc 0), sl_g i 0 u c • (gen i a (j✝ + 3) r u c) ((Tr i a r (sl_to 0 u c)) (sl_g i' 0 u c • fun w => (gen i' b (j✝ + 3) r u c) ((Tr i' b r (sl_to 0 u c)) (X w)) t))
  · simp [sl_nc, g_zero, sl_to, ← A.Tr_swap hj hr, ← B.Tr_swap hj hr]
    --> ⊢ … = (Tr i a r u) (act j✝ fun w => (Tr i' b r u) (act j✝ (X w)) t)
    refine congrArg _ (funext fun w => ?_)
    --> w : List ℕ
    --> ⊢ (Tr i' b r u) (opX (yg_sh (sl_q i') b) (j✝ + 3) r X w) t = act j✝ (fun w => (Tr i' b r u) (act j✝ (X w)) t) w
    change Tr i' b r u (ca _ _ • act _ (X w) + cb _ _ • act _ (X _)) t = _
    --> ⊢ (Tr i' b r u) (ca (w.getD (j✝ + 3 - 3) 0) (w.getD (j✝ + 3 - 3 + 1) 0) • act (j✝ + 3 - 3) (X w) + cb (w.getD (j✝ + 3 - 3) 0) (w.getD (j✝ + 3 - 3 + 1) 0) • act (j✝ + 3 - 3) (X (swp (j✝ + 3 - 3) w))) t = …
    rw [map_add, map_smul, map_smul]; /-> ⊢ (… • (Tr i' b r u) (act (j✝ + 3 - 3) (X w)) + … • (Tr i' b r u) (act (j✝ + 3 - 3) (X (swp (j✝ + 3 - 3) w)))) t = … -/ rfl

theorem Tr2_word (A : Side i a) (B : Side i' b) (h : Wd w r r' k) :
    Tr2 i i' a b r u (opW (opX (yg_sh (sl_q i') b)) w r X) = ∑ c ∈ range (sl_nc k),
      (sl_g i k u c * sl_g i' k u c) • ten (ev i a w r u c) (ev i' b w r u c) (Tr2 i i' a b r' (sl_to k u c) X) := by
  induction h generalizing u with
  --> a✝ : r✝ < sl_R
  --> ⊢ (Tr2 i i' a b r✝ u) (opW (opX (yg_sh (sl_q i') b)) 0 r✝ X) = ∑ c ∈ range (sl_nc 0), (sl_g i 0 u c * sl_g i' 0 u c) • (ten (ev i a 0 r✝ u c) (ev i' b 0 r✝ u c)) ((Tr2 i i' a b r✝ (sl_to 0 u c)) X)
  | nil => unfold opW ev; simp [sl_nc, g_zero]; /-> ⊢ (Tr2 i i' a b r✝ u) X = (ten LinearMap.id LinearMap.id) ((Tr2 i i' a b r✝ (sl_to 0 u 0)) X) -/ rfl
  | @cons w r s r' k k' hw h _ hk ih =>
    --> s k' : ℕ;  hw : w ≠ 0;  h : Op (w % 16) r s k;  a✝ : Wd (w / 16) s r' k';  hk : k = 0 ∨ k' = 0
    --> ih : ∀ {u : ℕ}, (Tr2 i i' a b s u) (opW (opX (yg_sh (sl_q i') b)) (w / 16) s X) = ∑ c ∈ range (sl_nc k'), (sl_g i k' u c * sl_g i' k' u c) • (ten (ev i a (w / 16) s u c) (ev i' b (w / 16) s u c)) ((Tr2 i i' a b r' (sl_to k' u c)) X)
    --> ⊢ … = ∑ c ∈ range (sl_nc (k + k')), (sl_g i (k + k') u c * sl_g i' (k + k') u c) • … ((Tr2 i i' a b r' (sl_to (k + k') u c)) X)
    unfold opW ev
    simp only [if_neg hw, h.ar, h.to, h.lt, Tr2_op A B h, ih, map_sum, map_smul, ten_gen]
    obtain rfl | rfl := hk
    --> h : Op (w % 16) r s 0  ⊢ (long)
    · simp [show sl_nc 0 = 1 from rfl, g_zero]
      exact sum_congr rfl fun c _ => by rw [A.gen_c h (c := c), B.gen_c h (c := c)]; /-> c : ℕ;  x✝ : c ∈ range (sl_nc k')  ⊢ (long) -/ rfl
    --> a✝ : Wd (w / 16) s r' 0
    --> ih : ∀ {u : ℕ}, … = ∑ c ∈ range (sl_nc 0), (sl_g i 0 u c * sl_g i' 0 u c) • … ((Tr2 i i' a b r' (sl_to 0 u c)) X)
    --> ⊢ (long)
    · refine sum_congr rfl fun c hc => ?_
      --> c : ℕ;  hc : c ∈ range (sl_nc (k + 0))  ⊢ (long)
      rw [show (if k = 0 then c else 0) = 0 by unfold sl_nc at hc; /-> hc : c ∈ range (if k + 0 = 0 then 1 else 64) -/ grind]
      simp [sl_nc, g_zero]; /-> ⊢ (sl_g i k u c * sl_g i' k u c) • (ten (gen i a (w % 16) r u c ∘ₗ ev i a (w / 16) s (sl_to k u c) 0) (gen i' b (w % 16) r u c ∘ₗ ev i' b (w / 16) s (sl_to k u c) 0)) ((Tr2 i i' a b r' (sl_to 0 (sl_to k u c) 0)) X) = (sl_g i k u c * sl_g i' k u c) • (ten (gen i a (w % 16) r u c ∘ₗ ev i a (w / 16) s (sl_to k u c) 0) (gen i' b (w % 16) r u c ∘ₗ ev i' b (w / 16) s (sl_to k u c) 0)) ((Tr2 i i' a b r' (sl_to k u c)) X) -/ rfl

theorem Side.ev_eq (H : Side i l) (h : Wd w r r' k) (hc : c < 64) : (∀ t, Ev i l w r u c 0 t (ev i l w r u c (Pi.single t 1)))
    ∧ ∀ f : Vec, (∀ t < sl_np i l r' (sl_to k u c), f t = 0) → ∀ p < sl_np i l r u, ev i l w r u c f p = 0 := by
  induction h generalizing u c with
  --> a✝ : r✝ < sl_R
  --> ⊢ (∀ (t : ℕ), Ev i l 0 r✝ u c 0 t ((ev i l 0 r✝ u c) (Pi.single t 1))) ∧ ∀ (f : Vec), (∀ t < sl_np i l r✝ (sl_to 0 u c), f t = 0) → ∀ p < sl_np i l r✝ u, (ev i l 0 r✝ u c) f p = 0
  | nil => rw [ev]; /-> ⊢ (∀ (t : ℕ), Ev i l 0 r✝ u c 0 t ((if 0 = 0 then LinearMap.id else gen i l (0 % 16) r✝ u c ∘ₗ ev i l (0 / 16) (yg_ar (0 % 16) r✝) (sl_to (0 % 16) u c) (if 2 < 0 % 16 then c else 0)) (Pi.single t 1))) ∧ ∀ (f : Vec), … → ∀ p < sl_np i l r✝ u, (if 0 = 0 then LinearMap.id else gen i l (0 % 16) r✝ u c ∘ₗ ev i l (0 / 16) (yg_ar (0 % 16) r✝) (sl_to (0 % 16) u c) (if 2 < 0 % 16 then c else 0)) f p = 0 -/ exact ⟨fun _ => .zero, fun _ h => h⟩
  | @cons w r s r' k k' hw h _ hk ih =>
    --> s k' : ℕ;  hw : w ≠ 0;  h : Op (w % 16) r s k;  a✝ : Wd (w / 16) s r' k';  hk : k = 0 ∨ k' = 0
    --> ih : ∀ {u c : ℕ}, c < 64 → (∀ (t : ℕ), Ev i l (w / 16) s u c 0 t ((ev i l (w / 16) s u c) (Pi.single t 1))) ∧ ∀ (f : Vec), (∀ t < sl_np i l r' (sl_to k' u c), f t = 0) → ∀ p < sl_np i l s u, (ev i l (w / 16) s u c) f p = 0
    --> ⊢ … ∧ ∀ (f : Vec), (∀ t < sl_np i l r' (sl_to (k + k') u c), f t = 0) → …
    rw [ev]
    --> ⊢ (∀ (t : ℕ), Ev i l w r u c 0 t ((if w = 0 then LinearMap.id else gen i l (w % 16) r u c ∘ₗ ev i l (w / 16) (yg_ar (w % 16) r) (sl_to (w % 16) u c) (if 2 < w % 16 then c else 0)) (Pi.single t 1))) ∧ ∀ (f : Vec), … → ∀ p < sl_np i l r u, (if w = 0 then LinearMap.id else gen i l (w % 16) r u c ∘ₗ ev i l (w / 16) (yg_ar (w % 16) r) (sl_to (w % 16) u c) (if 2 < w % 16 then c else 0)) f p = 0
    simp only [if_neg hw, h.ar, h.to, h.lt]
    --> ⊢ (∀ (t : ℕ), Ev i l w r u c 0 t ((gen i l (w % 16) r u c ∘ₗ ev i l (w / 16) s (sl_to k u c) (if k = 0 then c else 0)) (Pi.single t 1))) ∧ ∀ (f : Vec), … → ∀ p < sl_np i l r u, (gen i l (w % 16) r u c ∘ₗ ev i l (w / 16) s (sl_to k u c) (if k = 0 then c else 0)) f p = 0
    replace ih := @ih (sl_to k u c) (if k = 0 then c else 0) (by split_ifs <;> omega)
    --> ih : (∀ (t : ℕ), Ev i l (w / 16) s (sl_to k u c) (if k = 0 then c else 0) 0 t ((ev i l (w / 16) s (sl_to k u c) (if k = 0 then c else 0)) (Pi.single t 1))) ∧ ∀ (f : Vec), (∀ t < sl_np i l r' (sl_to k' (sl_to k u c) (if k = 0 then c else 0)), f t = 0) → ∀ p < sl_np i l s (sl_to k u c), (ev i l (w / 16) s (sl_to k u c) (if k = 0 then c else 0)) f p = 0
    refine ⟨fun t => ?_, fun f e p _ => congrFun (H.gen_nil h hc (ih.2 f ?_)) p⟩
    --> t : ℕ
    --> ⊢ Ev i l w r u c 0 t ((gen i l (w % 16) r u c ∘ₗ ev i l (w / 16) s (sl_to k u c) (if k = 0 then c else 0)) (Pi.single t 1))
    · simpa [Nat.mod_add_div] using H.step h hc (ih.1 t)
    --> f : Vec;  e : ∀ t < sl_np i l r' (sl_to (k + k') u c), f t = 0;  p : ℕ;  x✝ : p < sl_np i l r u
    --> ⊢ ∀ t < sl_np i l r' (sl_to k' (sl_to k u c) (if k = 0 then c else 0)), f t = 0
    · obtain rfl | rfl := hk
      --> h : Op (w % 16) r s 0
      --> ih : (∀ (t : ℕ), Ev i l (w / 16) s (sl_to 0 u c) (if 0 = 0 then c else 0) 0 t ((ev i l (w / 16) s (sl_to 0 u c) (if 0 = 0 then c else 0)) (Pi.single t 1))) ∧ ∀ (f : Vec), (∀ t < sl_np i l r' (sl_to k' (sl_to 0 u c) (if 0 = 0 then c else 0)), f t = 0) → ∀ p < sl_np i l s (sl_to 0 u c), (ev i l (w / 16) s (sl_to 0 u c) (if 0 = 0 then c else 0)) f p = 0
      --> e : ∀ t < sl_np i l r' (sl_to (0 + k') u c), f t = 0
      --> ⊢ ∀ t < sl_np i l r' (sl_to k' (sl_to 0 u c) (if 0 = 0 then c else 0)), f t = 0
      exacts [by rwa [zero_add] at e, e]

def ival (o l u p c e : ℕ) : ℝ := if o < sl_nS then sl_g (sl_oi o) (sl_ok o) u c * sl_int (sl_item o l u p c e)
  else sl_cv (o % 2) (sl_oi o) l (sl_or o) (u / 32) p e

/-- Row `p` of matrix `o`, applied to `f`. -/
def apv (o l u p c : ℕ) (f : Vec) : ℝ := ∑ e ∈ range (sl_len o l u p c), ival o l u p c e * f (sl_idx o l (sl_item o l u p c e))

structure Row (o l u p : ℕ) : Prop where
  side : Side (sl_oi o) l
  ho : o < sl_nO
  hu : u < 32 * sl_om o
  hp : p < sl_np (sl_oi o) l (sl_or o) u

/-- Item `x` has the value `α` and points to a path that ends at `v`. -/
structure Item (o l v x : ℕ) (α : ℝ) : Prop where
  lt : sl_idx o l x < sl_np (sl_oi o) l (sl_os o) v
  shape : x / 65536 % 65536 = v / 32
  pos : x % 65536 = sl_pos (sl_oi o) (sl_os o) (v / 32) l + sl_idx o l x
  near : fx_near (sl_va (x / 4294967296)) (sl_vw (x / 4294967296)) α = 1

theorem Side.wd (H : Side i l) (ho : o < sl_nO) : Wd (sl_ow o) (sl_or o) (sl_os o) (sl_ok o) :=
  have h := H.slot.op.1 o ho
  wd_of H.R_le h.2.1 h.2.2.1

theorem Row.item (A : Row o l u p) (hc : c < sl_nc (sl_ok o)) {e : ℕ} (he : e < sl_len o l u p c) :
    Item o l (sl_to (sl_ok o) u c) (sl_item o l u p c e) (ival o l u p c e) ∧ (o < sl_nS ∨ sl_idx o l (sl_item o l u p c e) = e) :=
  have ⟨h1, h2, h3, h4, h5⟩ := of_ite (A.side.slot.item o A.ho l A.side.hl u A.hu p A.hp c hc e he)
  ⟨⟨h1, h2, h3, h5⟩, h4⟩

set_option linter.defProp false in
def Row.row (A : Row o l u p) := A.side.slot.row o A.ho l A.side.hl u A.hu p A.hp

theorem of_bad {v : ℕ} (h : sl_bad o l v x y w r u p c = 0) (ne : sl_diff o l v x y t ≠ 0) : sl_ev (sl_oi o) l w r u p c 0 t = 0 := by
  induction w using Nat.strong_induction_on generalizing r u p c with | _ w ih
  --> ih : ∀ m < w, ∀ {r u c p : ℕ}, sl_bad o l v x y m r u p c = 0 → sl_ev (sl_oi o) l m r u p c 0 t = 0
  rw [sl_bad] at h; rw [sl_ev]
  --> h : (if w = 0 then sl_diff o l v x y p else ∑ e ∈ range (sl_len (sl_gen (sl_oi o) r (w % 16)) l u p c), sl_bad o l v x y (w / 16) (yg_ar (w % 16) r) (sl_to (w % 16) u c) (sl_idx (sl_gen (sl_oi o) r (w % 16)) l (sl_item (sl_gen (sl_oi o) r (w % 16)) l u p c e)) (if 2 < w % 16 then c else 0)) = 0
  --> ⊢ (if w = 0 then ↑(if p = t then 1 else 0) else ∑ e ∈ range (sl_len (sl_gen (sl_oi o) r (w % 16)) l u p c), sl_int (sl_item (sl_gen (sl_oi o) r (w % 16)) l u p c e) * sl_ev (sl_oi o) l (w / 16) (yg_ar (w % 16) r) (sl_to (w % 16) u c) (sl_idx (sl_gen (sl_oi o) r (w % 16)) l (sl_item (sl_gen (sl_oi o) r (w % 16)) l u p c e)) (if 2 < w % 16 then c else 0) 0 t) = 0
  by_cases hw : w = 0 <;> simp only [hw, if_true, if_false] at h ⊢
  --> hw : w = 0;  h : sl_diff o l v x y p = 0  ⊢ ↑(if p = t then 1 else 0) = 0
  · rw [if_neg, Nat.cast_zero]; rintro rfl; /-> ne : sl_diff o l v x y p ≠ 0;  ih : ∀ m < w, ∀ {r u c p_1 : ℕ}, sl_bad o l v x y m r u p_1 c = 0 → sl_ev (sl_oi o) l m r u p_1 c 0 p = 0  ⊢ False -/ exact ne h
  --> hw : ¬w = 0
  --> h : ∑ e ∈ range (sl_len (sl_gen (sl_oi o) r (w % 16)) l u p c), sl_bad o l v x y (w / 16) (yg_ar (w % 16) r) (sl_to (w % 16) u c) (sl_idx (sl_gen (sl_oi o) r (w % 16)) l (sl_item (sl_gen (sl_oi o) r (w % 16)) l u p c e)) (if 2 < w % 16 then c else 0) = 0
  --> ⊢ ∑ e ∈ range (sl_len (sl_gen (sl_oi o) r (w % 16)) l u p c), sl_int (sl_item (sl_gen (sl_oi o) r (w % 16)) l u p c e) * sl_ev (sl_oi o) l (w / 16) (yg_ar (w % 16) r) (sl_to (w % 16) u c) (sl_idx (sl_gen (sl_oi o) r (w % 16)) l (sl_item (sl_gen (sl_oi o) r (w % 16)) l u p c e)) (if 2 < w % 16 then c else 0) 0 t = 0
  · exact sum_eq_zero fun e he => mul_eq_zero_of_right _ (ih _ (by omega) (sum_eq_zero_iff.1 h e he))

theorem Row.ent_eq (A : Row o l u p) (ho : o < sl_nS) (hc : c < sl_nc (sl_ok o)) (ht : t < sl_np (sl_oi o) l (sl_os o) (sl_to (sl_ok o) u c)) :
    sl_ent o l u p c t = sl_ev (sl_oi o) l (sl_ow o) (sl_or o) u p c 0 t := by
  obtain ⟨h1, h2⟩ := ((if_pos ho).mp A.row.2.2 c hc).resolve_left (by omega)
  --> h1 : sl_bad o l u p c (sl_ow o) (sl_or o) u p c = 0
  --> h2 : ∀ e < sl_len o l u p c, sl_diff o l u p c (sl_idx o l (sl_item o l u p c e)) = 0
  by_contra ne
  --> ne : ¬sl_ent o l u p c t = sl_ev (sl_oi o) l (sl_ow o) (sl_or o) u p c 0 t  ⊢ False
  have d : sl_diff o l u p c t ≠ 0 := by simp [sl_diff, ne]
  exact ne ((of_bad h1 d).symm ▸ sum_eq_zero fun e he => if_neg (by rintro rfl; /-> e : ℕ;  he : e ∈ range (sl_len o l u p c);  ht : sl_idx o l (sl_item o l u p c e) < sl_np (sl_oi o) l (sl_os o) (sl_to (sl_ok o) u c);  ne : ¬sl_ent o l u p c (sl_idx o l (sl_item o l u p c e)) = sl_ev (sl_oi o) l (sl_ow o) (sl_or o) u p c 0 (sl_idx o l (sl_item o l u p c e));  d : sl_diff o l u p c (sl_idx o l (sl_item o l u p c e)) ≠ 0 -/ exact d (h2 e (mem_range.1 he))))

theorem Row.apv_word (A : Row o l u p) (ho : o < sl_nS) (hc : c < sl_nc (sl_ok o)) :
    apv o l u p c f = sl_g (sl_oi o) (sl_ok o) u c * ev (sl_oi o) l (sl_ow o) (sl_or o) u c f p := by
  trans sl_g (sl_oi o) (sl_ok o) u c * ap o l u c f p
  --> ⊢ apv o l u p c f = sl_g (sl_oi o) (sl_ok o) u c * (ap o l u c) f p
  · simp only [apv, ival, if_pos ho, ap_apply, mul_sum, mul_assoc]
  --> ⊢ sl_g (sl_oi o) (sl_ok o) u c * (ap o l u c) f p = …
  have h := A.side.ev_eq (u := u) (A.side.wd A.ho) (show c < 64 by unfold sl_nc at hc; /-> hc : c < if sl_ok o = 0 then 1 else 64 -/ grind)
  --> h : (∀ (t : ℕ), Ev (sl_oi o) l (sl_ow o) (sl_or o) u c 0 t ((ev (sl_oi o) l (sl_ow o) (sl_or o) u c) (Pi.single t 1))) ∧ ∀ (f : Vec), (∀ t < sl_np (sl_oi o) l (sl_os o) (sl_to (sl_ok o) u c), f t = 0) → ∀ p < sl_np (sl_oi o) l (sl_or o) u, (ev (sl_oi o) l (sl_ow o) (sl_or o) u c) f p = 0
  refine congrArg _ (vec_ext (.proj p ∘ₗ ap ..) (.proj p ∘ₗ ev ..) _ (fun f e => .trans ?_ (h.2 f e p A.hp).symm) fun t ht => ?_)
  --> e : ∀ t < sl_np (sl_oi o) l (sl_os o) (sl_to (sl_ok o) u c), f t = 0
  --> ⊢ (LinearMap.proj p ∘ₗ ap o l u c) f = 0
  · exact (A.side.ap_congr A.ho rfl A.hu A.hp hc e).trans (congrFun (map_zero _) p)
  --> t : ℕ;  ht : t < sl_np (sl_oi o) l (sl_os o) (sl_to (sl_ok o) u c)
  --> ⊢ (LinearMap.proj p ∘ₗ ap o l u c) (Pi.single t 1) = (LinearMap.proj p ∘ₗ ev (sl_oi o) l (sl_ow o) (sl_or o) u c) (Pi.single t 1)
  · refine .trans ?_ ((A.ent_eq ho hc ht).trans (h.1 t p A.hp))
    --> ⊢ (LinearMap.proj p ∘ₗ ap o l u c) (Pi.single t 1) = sl_ent o l u p c t
    simp [ap_apply, sl_ent, Pi.single_apply]

theorem Row.apv_cv (A : Row o l u p) (ho : ¬o < sl_nS) :
    apv o l u p 0 f = ∑ t ∈ range (sl_np (sl_oi o) l (sl_or o) u), sl_cv (o % 2) (sl_oi o) l (sl_or o) (u / 32) p t * f t := by
  have e := (if_neg ho).mp A.row.2.2
  --> e : sl_len o l u p 0 = sl_rows o l u
  refine sum_congr (congrArg _ e) fun t ht => ?_
  --> t : ℕ;  ht : t ∈ range (sl_np (sl_oi o) l (sl_or o) u)
  --> ⊢ ival o l u p 0 t * f (sl_idx o l (sl_item o l u p 0 t)) = …
  rw [ival, if_neg ho, (A.item (by unfold sl_nc; positivity) (e ▸ mem_range.1 ht)).2.resolve_left ho]

theorem Row.Tr2_eq (A : Row o a u p) (B : Row o' b u t) (h : o < sl_nS) (h' : o' < sl_nS) (hr : sl_or o = sl_or o') (hw : sl_ow o = sl_ow o') :
    Tr2 (sl_oi o) (sl_oi o') a b (sl_or o') u (opW (opX (yg_sh (sl_q (sl_oi o')) b)) (sl_ow o') (sl_or o') X) p t
      = ∑ c ∈ range (sl_nc (sl_ok o')), apv o a u p c fun x =>
        apv o' b u t c (Tr2 (sl_oi o) (sl_oi o') a b (sl_os o') (sl_to (sl_ok o') u c) X x) := by
  have hk : sl_ok o = sl_ok o' := congrArg sl_kind hw
  rw [Tr2_word A.side B.side (B.side.wd B.ho), Finset.sum_apply, Finset.sum_apply]
  --> ⊢ ∑ c ∈ range (sl_nc (sl_ok o')), ((sl_g (sl_oi o) (sl_ok o') u c * sl_g (sl_oi o') (sl_ok o') u c) • (ten (ev (sl_oi o) a (sl_ow o') (sl_or o') u c) (ev (sl_oi o') b (sl_ow o') (sl_or o') u c)) (… X)) p t = ∑ c ∈ range (sl_nc (sl_ok o')), apv o a u p c fun x => apv o' b u t c ((Tr2 (sl_oi o) (sl_oi o') a b (sl_os o') (sl_to (sl_ok o') u c)) X x)
  refine sum_congr rfl fun c hc => ?_
  --> c : ℕ;  hc : c ∈ range (sl_nc (sl_ok o'))
  --> ⊢ ((sl_g (sl_oi o) (sl_ok o') u c * sl_g (sl_oi o') (sl_ok o') u c) • (ten (ev (sl_oi o) a (sl_ow o') (sl_or o') u c) (ev (sl_oi o') b (sl_ow o') (sl_or o') u c)) ((Tr2 (sl_oi o) (sl_oi o') a b (sl_os o') (sl_to (sl_ok o') u c)) X)) p t = apv o a u p c fun x => apv o' b u t c ((Tr2 (sl_oi o) (sl_oi o') a b (sl_os o') (sl_to (sl_ok o') u c)) X x)
  simp only [A.apv_word h (hk ▸ mem_range.1 hc), B.apv_word h' (mem_range.1 hc), hk, hr, hw]
  --> ⊢ … = sl_g (sl_oi o) (sl_ok o') u c * (ev (sl_oi o) a (sl_ow o') (sl_or o') u c) (fun x => sl_g (sl_oi o') (sl_ok o') u c * (ev (sl_oi o') b (sl_ow o') (sl_or o') u c) … t) p
  exact (mul_assoc ..).trans (congrArg _ (congrFun ((ev ..).map_smul _ fun _ => _) p).symm)

/-- `v` is the sum of `n` numbers, and number `k` satisfies `P k`. -/
def Sums (n : ℕ) (P : ℕ → ℝ → Prop) (v : ℝ) := ∃ F : Vec, v = ∑ k ∈ range n, F k ∧ ∀ k < n, P k (F k)

theorem Sums.add {P Q : ℕ → ℝ → Prop} {v v' : ℝ} (h : Sums m Q v') (h' : Sums n P v) (e : ∀ k v, Q k v → P (n + k) v) :
    Sums (n + m) P (v + v') := by
  obtain ⟨G, rfl, h⟩ := h
  --> G : Vec;  h : ∀ k < m, Q k (G k)  ⊢ Sums (n + m) P (v + ∑ k ∈ range m, G k)
  obtain ⟨F, rfl, h'⟩ := h'
  --> F : Vec;  h' : ∀ k < n, P k (F k)  ⊢ Sums (n + m) P (∑ k ∈ range n, F k + ∑ k ∈ range m, G k)
  refine ⟨fun k => if k < n then F k else G (k - n), by rw [sum_range_add]; simp [sum_range], fun k hk => ?_⟩
  --> k : ℕ;  hk : k < n + m  ⊢ P k ((fun k => if k < n then F k else G (k - n)) k)
  have := e (k - n); /-> this : ∀ (v : ℝ), Q (k - n) v → P (n + (k - n)) v -/ grind

def byt (h j : ℕ) := h / 256 ^ j % 256
theorem byt_succ : byt n (k + 1) = byt (n / 256) k := by rw [byt, byt, Nat.div_div_eq_div_mul, pow_succ']
theorem byt_zero : byt n 0 = n % 256 := by simp [byt]
theorem byte_eq (h : k < 4) : sl_byte n k = byt n k := by interval_cases k <;> simp [sl_byte, byt]
theorem cnt_eq : sl_cnt m a b = ∑ j ∈ range 4, byt (m % 4294967296) j * byt a j * byt b j := by
  simp only [sl_cnt, sum_range_succ, sum_range_zero, zero_add, byt]; congrm ?_ * ?_ * ?_ + ?_ * _ * _ + ?_ * _ * _ + ?_ * _ * _ <;> omega
theorem ptr_eq (h : k ≤ 4) : sl_ptr n k = n / 4294967296 + ∑ j ∈ range k, byt n j := by
  induction k with
  --> h : 0 ≤ 4  ⊢ sl_ptr n 0 = n / 4294967296 + ∑ j ∈ range 0, byt n j
  | zero => rw [sl_ptr]; /-> ⊢ (if 0 = 0 then n / 4294967296 else sl_ptr n (0 - 1) + sl_byte n (0 - 1)) = … -/ simp
  --> ih : k ≤ 4 → sl_ptr n k = n / 4294967296 + ∑ j ∈ range k, byt n j;  h : k + 1 ≤ 4
  --> ⊢ sl_ptr n (k + 1) = n / 4294967296 + ∑ j ∈ range (k + 1), byt n j
  | succ k ih => rw [sl_ptr]; /-> ⊢ (if k + 1 = 0 then n / 4294967296 else sl_ptr n (k + 1 - 1) + sl_byte n (k + 1 - 1)) = … -/ simp [ih (by omega), byte_eq h, sum_range_succ, add_assoc]

theorem pair_lt (hm : m < 256 ^ n) (h : sl_pair m a b x y k ≠ 0) : k < ∑ j ∈ range n, byt m j * byt a j * byt b j := by
  induction n generalizing m a b x y k <;> rw [sl_pair] at h
  --> hm : m < 256 ^ 0
  --> h : (if m = 0 then 0 else if k < m % 256 * (a % 256) * (b % 256) then 4294967296 * (x + k / (b % 256) + 1) + (y + k % (b % 256)) % 4294967296 else sl_pair (m / 256) (a / 256) (b / 256) (x + a % 256) (y + b % 256) (k - m % 256 * (a % 256) * (b % 256))) ≠ 0
  --> ⊢ k < ∑ j ∈ range 0, byt m j * byt a j * byt b j
  · exact (h (if_pos (by omega))).elim
  --> a✝ : ∀ {a b k m x y : ℕ}, m < 256 ^ n✝ → sl_pair m a b x y k ≠ 0 → k < ∑ j ∈ range n✝, byt m j * byt a j * byt b j
  --> hm : m < 256 ^ (n✝ + 1)
  --> h : (if m = 0 then 0 else if k < m % 256 * (a % 256) * (b % 256) then 4294967296 * (x + k / (b % 256) + 1) + (y + k % (b % 256)) % 4294967296 else sl_pair (m / 256) (a / 256) (b / 256) (x + a % 256) (y + b % 256) (k - m % 256 * (a % 256) * (b % 256))) ≠ 0
  --> ⊢ k < ∑ j ∈ range (n✝ + 1), byt m j * byt a j * byt b j
  rename_i ih
  --> ih : ∀ {a b k m x y : ℕ}, m < 256 ^ n✝ → sl_pair m a b x y k ≠ 0 → k < ∑ j ∈ range n✝, byt m j * byt a j * byt b j
  simp only [sum_range_succ', byt_succ, byt_zero] at h ⊢
  --> ⊢ k < ∑ x ∈ range n✝, byt (m / 256) x * byt (a / 256) x * byt (b / 256) x + m % 256 * (a % 256) * (b % 256)
  split_ifs at h
  --> h✝ : m = 0;  h : 0 ≠ 0
  exacts [(h rfl).elim, by omega, by have := ih (by omega) h; /-> h✝¹ : ¬m = 0;  h✝ : ¬k < m % 256 * (a % 256) * (b % 256);  h : sl_pair (m / 256) (a / 256) (b / 256) (x + a % 256) (y + b % 256) (k - m % 256 * (a % 256) * (b % 256)) ≠ 0;  this : k - m % 256 * (a % 256) * (b % 256) < ∑ j ∈ range n✝, byt (m / 256) j * byt (a / 256) j * byt (b / 256) j -/ omega]

theorem pair_sums (P : ℕ → ℕ → ℝ → Prop) (F : ℕ → ℕ → ℕ → ℝ) (hy : y + ∑ j ∈ range n, byt b j < 4294967296)
    (h : ∀ j < n, byt m j ≠ 0 → ∀ e < byt a j, ∀ d < byt b j, byt m j = 1 ∧
      P (x + ∑ i ∈ range j, byt a i + e) (y + ∑ i ∈ range j, byt b i + d) (F j e d)) :
    Sums (∑ j ∈ range n, byt m j * byt a j * byt b j) (fun k => P (sl_pair m a b x y k / 4294967296 - 1) (sl_pair m a b x y k % 4294967296))
      (∑ j ∈ range n, if byt m j = 0 then 0 else ∑ e ∈ range (byt a j), ∑ d ∈ range (byt b j), F j e d) := by
  induction n generalizing m a b x y F with
  --> hy : y + ∑ j ∈ range 0, byt b j < 4294967296
  --> h : ∀ j < 0, byt m j ≠ 0 → ∀ e < byt a j, ∀ d < byt b j, byt m j = 1 ∧ P (x + ∑ i ∈ range j, byt a i + e) (y + ∑ i ∈ range j, byt b i + d) (F j e d)
  --> ⊢ Sums (∑ j ∈ range 0, byt m j * byt a j * byt b j) … (∑ j ∈ range 0, …)
  | zero => exact ⟨0, rfl, by simp⟩
  | succ n ih =>
  --> hy : y + ∑ j ∈ range (n + 1), byt b j < 4294967296;  h : ∀ j < n + 1, …
  --> ⊢ Sums (∑ j ∈ range (n + 1), byt m j * byt a j * byt b j) … (∑ j ∈ range (n + 1), …)
  have s {M : Type} [AddCommMonoid M] (f : ℕ → M) (n) := (sum_range_succ' f n).trans (add_comm ..)
  --> s : ∀ {M : Type} [inst : AddCommMonoid M] (f : ℕ → M) (n : ℕ), ∑ k ∈ range (n + 1), f k = f 0 + ∑ k ∈ range n, f (k + 1)
  simp only [Nat.forall_lt_succ_left, s, byt_succ, byt_zero, ← add_assoc, sum_range_zero, add_zero] at hy h ⊢
  --> hy : y + b % 256 + ∑ x ∈ range n, byt (b / 256) x < 4294967296
  --> h : (m % 256 ≠ 0 → ∀ e < a % 256, ∀ d < b % 256, m % 256 = 1 ∧ P (x + e) (y + d) (F 0 e d)) ∧ ∀ m_1 < n, byt (m / 256) m_1 ≠ 0 → ∀ e < byt (a / 256) m_1, ∀ d < byt (b / 256) m_1, byt (m / 256) m_1 = 1 ∧ P (x + a % 256 + ∑ x ∈ range m_1, byt (a / 256) x + e) (y + b % 256 + ∑ x ∈ range m_1, byt (b / 256) x + d) (F (m_1 + 1) e d)
  --> ⊢ Sums (m % 256 * (a % 256) * (b % 256) + ∑ x ∈ range n, byt (m / 256) x * byt (a / 256) x * byt (b / 256) x) … ((if m % 256 = 0 then 0 else ∑ x ∈ range (a % 256), ∑ x_1 ∈ range (b % 256), F 0 x x_1) + ∑ x ∈ range n, if byt (m / 256) x = 0 then 0 else ∑ x_1 ∈ range (byt (a / 256) x), ∑ x_2 ∈ range (byt (b / 256) x), F (x + 1) x_1 x_2)
  by_cases m0 : m = 0
  --> m0 : m = 0
  · simp [m0, byt, Sums]
  --> m0 : ¬m = 0
  refine (ih _ hy h.2).add ?_ fun k v h => by rw [sl_pair]; /-> k : ℕ;  v : ℝ;  h : P (sl_pair (m / 256) (a / 256) (b / 256) (x + a % 256) (y + b % 256) k / 4294967296 - 1) (sl_pair (m / 256) (a / 256) (b / 256) (x + a % 256) (y + b % 256) k % 4294967296) v  ⊢ (long) -/ simpa [m0] using h
  --> ⊢ Sums (m % 256 * (a % 256) * (b % 256)) … …
  by_cases z : m % 256 * (a % 256) * (b % 256) = 0
  --> z : m % 256 * (a % 256) * (b % 256) = 0
  · obtain (z | z) | z := (by simpa using z : (m % 256 = 0 ∨ a % 256 = 0) ∨ b % 256 = 0) <;> simp [z, Sums]
  --> z : ¬m % 256 * (a % 256) * (b % 256) = 0
  simp only [mul_eq_zero, not_or] at z
  --> z : (¬m % 256 = 0 ∧ ¬a % 256 = 0) ∧ ¬b % 256 = 0
  have m1 := (h.1 z.1.1 0 (by omega) 0 (by omega)).1
  --> m1 : m % 256 = 1
  refine ⟨fun k => F 0 (k / (b % 256)) (k % (b % 256)), ?_, fun k hk => ?_⟩
  --> ⊢ … = ∑ k ∈ range (m % 256 * (a % 256) * (b % 256)), (fun k => F 0 (k / (b % 256)) (k % (b % 256))) k
  · rw [m1, one_mul]
    --> ⊢ (if 1 = 0 then 0 else …) = ∑ k ∈ range (a % 256 * (b % 256)), …
    simp only [sum_range]
    --> ⊢ (if 1 = 0 then 0 else ∑ i, ∑ i_1, F 0 ↑i ↑i_1) = ∑ i, F 0 (↑i / (b % 256)) (↑i % (b % 256))
    exact (Fintype.sum_prod_type' _).symm.trans (finProdFinEquiv.symm.sum_comp _).symm
  --> k : ℕ;  hk : k < m % 256 * (a % 256) * (b % 256)
  --> ⊢ … k ((fun k => F 0 (k / (b % 256)) (k % (b % 256))) k)
  have h2 := k.mod_lt (Nat.pos_of_ne_zero z.2)
  --> h2 : k % (b % 256) < b % 256
  beta_reduce
  --> ⊢ P … (sl_pair m a b x y k % 4294967296) (F 0 (k / (b % 256)) (k % (b % 256)))
  rw [sl_pair, if_neg m0, if_pos hk]
  --> ⊢ P ((4294967296 * (x + k / (b % 256) + 1) + (y + k % (b % 256)) % 4294967296) / 4294967296 - 1) ((4294967296 * (x + k / (b % 256) + 1) + (y + k % (b % 256)) % 4294967296) % 4294967296) …
  rw [m1, one_mul, mul_comm] at hk
  --> hk : k < b % 256 * (a % 256)
  have h3 := Nat.div_lt_of_lt_mul hk
  --> h3 : k / (b % 256) < a % 256
  generalize k / _ = e, k % _ = d at *
  --> e d : ℕ;  h2 : d < b % 256;  h3 : e < a % 256
  --> ⊢ P ((4294967296 * (x + e + 1) + (y + d) % 4294967296) / 4294967296 - 1) ((4294967296 * (x + e + 1) + (y + d) % 4294967296) % 4294967296) (F 0 e d)
  convert (h.1 z.1.1 _ h3 _ h2).2 using 1 <;> omega

/-- `v` is the sum over the pairs of items of the rows `a` and `b`, with mask `m`. -/
def Pairs (m a b : ℕ) (P : ℕ → ℕ → ℝ → Prop) := Sums (sl_cnt m a b) fun k =>
  have z := sl_pair (m % 4294967296) a b (a / 4294967296) (b / 4294967296) k
  P (sl_it (z / 4294967296 - 1)) (sl_it (z % 4294967296))

theorem Row.pairs (A : Row o a u' p) (B : Row o' b u t) (ka : sl_ok o = k) (kb : sl_ok o' = k) (hu : k = 0 ∨ u' = u)
    (eu : yg_sh n m = u) (hn : n < 31) (hm : m < 16) (hcut : cut < 16) (P : ℕ → ℕ → ℝ → Prop) (S : ℕ → ℕ → Vec)
    (h : ∀ c < sl_nc k, sl_to k u c / 32 < cut → ∀ x y α β, Item o a (sl_to k u' c) x α → Item o' b (sl_to k u c) y β →
      P x y (α * (β * S c (sl_idx o a x) (sl_idx o' b y)))) :
    Pairs (sl_mask (sl_cut k n cut + m)) (sl_hd o a u' p) (sl_hd o' b u t) P
      (∑ c ∈ range (sl_nc k), if sl_to k u c / 32 < cut then apv o a u' p c fun x => apv o' b u t c (S c x) else 0) := by
  have F := B.side.slot
  --> F : Facts_Slot
  have k3 : k < 3 := kb ▸ (F.op.1 _ B.ho).2.1
  have G := F.grp k k3 u (B.side.np_pos B.hp).2.1
  --> G : (∀ c < sl_nc k, 4 ≤ sl_grp k u c ∨ sl_let k u (sl_grp k u c) = c) ∧ ∀ j < 4, sl_nc k ≤ sl_let k u j ∨ sl_grp k u (sl_let k u j) = j
  have eg (c) : sl_grp k u' c = sl_grp k u c := by obtain rfl | rfl := hu <;> rfl
  have pl (l j) : sl_place k l u j = j ∧ sl_place k l u' j = j := by unfold yg_sh at eu; /-> eu : 32 * m + n + 1 = u -/ exact ⟨if_pos (by omega), if_pos (by omega)⟩
  have lt (j) (hj : j < 4) (ne : byt (sl_hd o' b u t) j ≠ 0) : sl_let k u j < sl_nc k ∧ sl_grp k u (sl_let k u j) = j ∧
      byt (sl_mask (sl_cut k n cut + m) % 4294967296) j = if sl_to k u (sl_let k u j) / 32 < cut then 1 else 0 := by
    subst kb eu
    --> ka : sl_ok o = sl_ok o';  k3 : sl_ok o' < 3;  B : Row o' b (yg_sh n m) t
    --> ne : byt (sl_hd o' b (yg_sh n m) t) j ≠ 0;  hu : sl_ok o' = 0 ∨ u' = yg_sh n m
    --> h : ∀ c < sl_nc (sl_ok o'), sl_to (sl_ok o') (yg_sh n m) c / 32 < cut → ∀ (x y : ℕ) (α β : ℝ), Item o a (sl_to (sl_ok o') u' c) x α → Item o' b (sl_to (sl_ok o') (yg_sh n m) c) y β → …
    --> G : (∀ c < sl_nc (sl_ok o'), 4 ≤ sl_grp (sl_ok o') (yg_sh n m) c ∨ sl_let (sl_ok o') (yg_sh n m) (sl_grp (sl_ok o') (yg_sh n m) c) = c) ∧ ∀ j < 4, sl_nc (sl_ok o') ≤ sl_let (sl_ok o') (yg_sh n m) j ∨ sl_grp (sl_ok o') (yg_sh n m) (sl_let (sl_ok o') (yg_sh n m) j) = j
    --> eg : ∀ (c : ℕ), sl_grp (sl_ok o') u' c = sl_grp (sl_ok o') (yg_sh n m) c
    --> pl : ∀ (l j : ℕ), sl_place (sl_ok o') l (yg_sh n m) j = j ∧ sl_place (sl_ok o') l u' j = j
    --> ⊢ sl_let (sl_ok o') (yg_sh n m) j < sl_nc (sl_ok o') ∧ sl_grp (sl_ok o') (yg_sh n m) (sl_let (sl_ok o') (yg_sh n m) j) = j ∧ byt (sl_mask (sl_cut (sl_ok o') n cut + m) % 4294967296) j = if sl_to (sl_ok o') (yg_sh n m) (sl_let (sl_ok o') (yg_sh n m) j) / 32 < cut then 1 else 0
    have h1 := (B.row.1 j hj).resolve_right (byte_eq hj ▸ ne)
    --> h1 : sl_let (sl_ok o') (yg_sh n m) j < sl_nc (sl_ok o')
    refine ⟨h1, (G.2 j hj).resolve_left h1.not_ge, .trans ?_ ((F.mask.1 _ k3 n hn cut hcut m hm j hj).resolve_left h1.not_ge)⟩
    --> ⊢ byt (sl_mask (sl_cut (sl_ok o') n cut + m) % 4294967296) j = sl_byte (sl_mask (sl_cut (sl_ok o') n cut + m)) j
    rw [byte_eq hj, byt, byt]; /-> ⊢ … % 4294967296 / 256 ^ j % 256 = sl_mask (sl_cut (sl_ok o') n cut + m) / 256 ^ j % 256 -/ interval_cases j <;> omega
  rw [Pairs, cnt_eq]
  --> ⊢ Sums (∑ j ∈ range 4, byt (sl_mask (sl_cut k n cut + m) % 4294967296) j * byt (sl_hd o a u' p) j * byt (sl_hd o' b u t) j) (fun k_1 => have z := sl_pair (sl_mask (sl_cut k n cut + m) % 4294967296) (sl_hd o a u' p) (sl_hd o' b u t) (sl_hd o a u' p / 4294967296) (sl_hd o' b u t / 4294967296) k_1; P (sl_it (z / 4294967296 - 1)) (sl_it (z % 4294967296))) …
  convert pair_sums (fun x y => P (sl_it x) (sl_it y)) (fun j e d => have c := sl_let k u j; ival o a u' p c e *
    (ival o' b u t c d * S c (sl_idx o a (sl_item o a u' p c e)) (sl_idx o' b (sl_item o' b u t c d)))) (ptr_eq le_rfl ▸ B.row.2.1) ?_ using 1
  --> ⊢ … = ∑ j ∈ range 4, if byt (sl_mask (sl_cut k n cut + m) % 4294967296) j = 0 then 0 else ∑ e ∈ range (byt (sl_hd o a u' p) j), ∑ d ∈ range (byt (sl_hd o' b u t) j), have c := sl_let k u j; ival o a u' p c e * (ival o' b u t c d * S c (sl_idx o a (sl_item o a u' p c e)) (sl_idx o' b (sl_item o' b u t c d)))
  · rw [← sum_filter_of_ne (s := range 4) (p := (byt (sl_hd o' b u t) · ≠ 0)) fun j _ h e => h (by simp [e])]
    --> ⊢ … = ∑ x ∈ range 4 with byt (sl_hd o' b u t) x ≠ 0, if byt … x = 0 then 0 else ∑ e ∈ range (byt (sl_hd o a u' p) x), ∑ d ∈ range (byt (sl_hd o' b u t) x), have c := sl_let k u x; …
    refine (sum_of_injOn (sl_let k u) (fun i hi j hj e => ?_) (fun j hj => ?_) (fun c hc e => ?_) fun j hj => ?_).symm
    --> i : ℕ;  hi : i ∈ ↑({x ∈ range 4 | byt (sl_hd o' b u t) x ≠ 0});  j : ℕ
    --> hj : j ∈ ↑({x ∈ range 4 | byt (sl_hd o' b u t) x ≠ 0});  e : sl_let k u i = sl_let k u j  ⊢ i = j
    · simp at hi hj; /-> hi : i < 4 ∧ ¬byt (sl_hd o' b u t) i = 0;  hj : j < 4 ∧ ¬byt (sl_hd o' b u t) j = 0 -/ rw [← (lt i hi.1 hi.2).2.1, e, (lt j hj.1 hj.2).2.1]
    --> j : ℕ;  hj : j ∈ ↑({x ∈ range 4 | byt (sl_hd o' b u t) x ≠ 0})  ⊢ sl_let k u j ∈ ↑(range (sl_nc k))
    · simp at hj; /-> hj : j < 4 ∧ ¬byt (sl_hd o' b u t) j = 0 -/ simp [lt j hj.1 hj.2]
    --> c : ℕ;  hc : c ∈ range (sl_nc k);  e : c ∉ sl_let k u '' ↑({x ∈ range 4 | byt (sl_hd o' b u t) x ≠ 0})
    --> ⊢ (if sl_to k u c / 32 < cut then apv o a u' p c fun x => apv o' b u t c (S c x) else 0) = 0
    · suffices sl_byte (sl_hd o' b u t) (sl_grp k u c) = 0 by simp [apv, sl_len, pl, kb, this]
      by_contra ne
      --> ne : ¬sl_byte (sl_hd o' b u t) (sl_grp k u c) = 0  ⊢ False
      have l : sl_grp k u c < 4 := by unfold sl_byte at ne; /-> ne : ¬(if sl_grp k u c = 0 then sl_hd o' b u t % 256 else if sl_grp k u c = 1 then sl_hd o' b u t / 256 % 256 else if sl_grp k u c = 2 then sl_hd o' b u t / 65536 % 256 else if sl_grp k u c = 3 then sl_hd o' b u t / 16777216 % 256 else 0) = 0 -/ split_ifs at ne <;> omega
      exact e ⟨_, by simpa [l, byte_eq l] using ne, (G.1 c (mem_range.1 hc)).resolve_left l.not_ge⟩
    --> j : ℕ;  hj : j ∈ {x ∈ range 4 | byt (sl_hd o' b u t) x ≠ 0}
    --> ⊢ (if byt … j = 0 then 0 else ∑ e ∈ range (byt (sl_hd o a u' p) j), ∑ d ∈ range (byt (sl_hd o' b u t) j), have c := sl_let k u j; …) = if sl_to k u (sl_let k u j) / 32 < cut then apv o a u' p (sl_let k u j) fun x => apv o' b u t (sl_let k u j) (S (sl_let k u j) x) else 0
    · simp at hj; simp [apv, sl_len, pl, ka, kb, eg, lt j hj.1 hj.2, byte_eq hj.1, mul_sum, -not_lt]
      --> hj : j < 4 ∧ ¬byt (sl_hd o' b u t) j = 0  ⊢ (long)
      split_ifs <;> first | rfl | omega
  --> ⊢ ∀ j < 4, … ≠ 0 → ∀ e < byt (sl_hd o a u' p) j, ∀ d < byt (sl_hd o' b u t) j, byt … j = 1 ∧ P (sl_it (sl_hd o a u' p / 4294967296 + ∑ i ∈ range j, byt (sl_hd o a u' p) i + e)) (sl_it (sl_hd o' b u t / 4294967296 + ∑ i ∈ range j, byt (sl_hd o' b u t) i + d)) (have c := sl_let k u j; ival o a u' p c e * (ival o' b u t c d * S c (sl_idx o a (sl_item o a u' p c e)) (sl_idx o' b (sl_item o' b u t c d))))
  · intro j hj ne e he d hd
    --> j : ℕ;  hj : j < 4;  ne : byt (sl_mask (sl_cut k n cut + m) % 4294967296) j ≠ 0;  e : ℕ
    --> he : e < byt (sl_hd o a u' p) j;  d : ℕ;  hd : d < byt (sl_hd o' b u t) j
    obtain ⟨h1, h2, h3⟩ := lt j hj (by omega)
    --> h1 : sl_let k u j < sl_nc k;  h2 : sl_grp k u (sl_let k u j) = j
    --> h3 : byt (sl_mask (sl_cut k n cut + m) % 4294967296) j = if sl_to k u (sl_let k u j) / 32 < cut then 1 else 0
    have h4 := (ite_ne_right_iff.1 (h3 ▸ ne)).1
    --> h4 : sl_to k u (sl_let k u j) / 32 < cut
    have := h _ h1 h4 _ _ _ _ (ka ▸ (A.item (ka ▸ h1) (e := e) (by rwa [sl_len, ka, (pl ..).2, eg, h2, byte_eq hj])).1)
      (kb ▸ (B.item (kb ▸ h1) (e := d) (by rwa [sl_len, kb, (pl ..).1, h2, byte_eq hj])).1)
    --> this : P (sl_item o a u' p (sl_let k u j) e) (sl_item o' b u t (sl_let k u j) d) (ival o a u' p (sl_let k u j) e * (ival o' b u t (sl_let k u j) d * S (sl_let k u j) (sl_idx o a (sl_item o a u' p (sl_let k u j) e)) (sl_idx o' b (sl_item o' b u t (sl_let k u j) d))))
    exact ⟨h3.trans (if_pos h4), by simpa only [sl_item, pl, ka, kb, eg, h2, ptr_eq hj.le] using this⟩

end
end Potts.Fast
end

section -- Probe.Law
/-! The law of one coordinate. Only outer measures are used, so nothing has to be measurable. -/
namespace Potts.Probe
open Finset Real Chance Numerics MeasureTheory

theorem law_all {κ : Type} [Fintype κ] {e : κ → ℕ} (he : e.Injective) (A : κ → Draw → Prop) :
    law.real {d | ∀ k, A k (part d (e k))} ≤ ∏ k, law.real {d | A k d} := by
  have m (k) := measurableSet_toMeasurable law {d | A k d}
  --> m : ∀ (k : κ), MeasurableSet (toMeasurable law {d | A k d})
  have h := congrArg ENNReal.toReal ((indep_part.precomp he).measure_inter_preimage_eq_mul univ fun k _ => m k)
  --> h : (law (⋂ i ∈ univ, (fun d => part d (e i)) ⁻¹' toMeasurable law {d | A i d})).toReal = (∏ i, law ((fun d => part d (e i)) ⁻¹' toMeasurable law {d | A i d})).toReal
  simp only [(law_part _).measure_preimage (m _).nullMeasurableSet, measure_toMeasurable, ENNReal.toReal_prod] at h
  --> h : … = ∏ i, (law {d | A i d}).toReal
  refine le_trans ?_ h.le
  --> ⊢ … ≤ (law (⋂ i ∈ univ, (fun d => part d (e i)) ⁻¹' toMeasurable law {d | A i d})).toReal
  exact measureReal_mono fun d hd => Set.mem_iInter₂.2 fun k _ => subset_toMeasurable law {d | A k d} (hd k)

theorem law_cover {ι : Type} [Fintype ι] {P : Draw → Prop} (A : ι → Draw → Prop) (h : ∀ d, P d → ∃ i, A i d) :
    law.real {d | P d} ≤ ∑ i, law.real {d | A i d} :=
  le_trans (measureReal_mono fun d hd => Set.mem_iUnion.2 (h d hd)) (measureReal_iUnion_fintype_le _)

theorem law_two {n r : ℕ} (hr : r < n) (A : Draw → Prop) :
    law.real {d | randint (part d 0) 0 n = r ∧ A (part d 1)} ≤ law.real {d | A d} / n := by
  simpa [Fin.forall_fin_two, law_randint 0 hr, inv_mul_eq_div] using
    law_all Fin.val_injective ![fun d => randint d 0 n = r, A]

theorem reject {C R S : ℕ} {acc : ℕ → ℕ} {cell : Draw → ℕ → ℕ} (h1 : ∀ c < C, acc c ≤ R)
    (h2 : S = ∑ c ∈ range C, acc c) (h3 : 0 < S) (h4 : S ≤ C * R)
    (H : ∀ d t r, randint (part d 0) 0 (C * R) = r →
      cell d (t + 1) = if r % R < acc (r / R) then r / R else cell (part d 1) t) {c : ℕ} (hc : c < C) (t : ℕ) :
    law.real {d | cell d t = c} ≤ acc c / S + (1 - S / (C * R : ℕ)) ^ t := by
  have pos := h3.trans_le h4
  --> pos : 0 < C * R
  induction t with
  --> ⊢ law.real {d | cell d 0 = c} ≤ ↑(acc c) / ↑S + (1 - ↑S / ↑(C * R)) ^ 0
  | zero => exact measureReal_le_one.trans (le_add_of_nonneg_left (by positivity))
  | succ t ih =>
    --> ih : law.real {d | cell d t = c} ≤ ↑(acc c) / ↑S + (1 - ↑S / ↑(C * R)) ^ t
    --> ⊢ law.real {d | cell d (t + 1) = c} ≤ ↑(acc c) / ↑S + (1 - ↑S / ↑(C * R)) ^ (t + 1)
    let A (r : ℕ) (d : Draw) := (if r % R < acc (r / R) then r / R else cell d t) = c
    refine (law_cover (fun (r : Fin (C * R)) d => randint (part d 0) 0 (C * R) = r ∧ A r (part d 1))
      fun d hd => ⟨⟨_, randint_lt (part d 0) 0 pos⟩, rfl, (H d t _ rfl).symm.trans hd⟩).trans
      ((sum_le_sum fun (r : Fin _) _ => law_two r.2 (A r)).trans ?_)
    --> ⊢ ∑ i, law.real {d | A (↑i) d} / ↑(C * R) ≤ ↑(acc c) / ↑S + (1 - ↑S / ↑(C * R)) ^ (t + 1)
    have e (i : Fin C) : ∑ u, law.real {d | A (finProdFinEquiv (m := C) (n := R) (i, u)) d} =
        (if i = c then (acc i : ℝ) else 0) + (R - acc i) * law.real {d | cell d t = c} := by
      trans ∑ u ∈ range R, law.real {d | (if u < acc i then i.1 else cell d t) = c}
      --> ⊢ … = ∑ u ∈ range R, law.real {d | (if u < acc ↑i then ↑i else cell d t) = c}
      · rw [sum_range]
        --> ⊢ … = ∑ i_1, law.real {d | (if ↑i_1 < acc ↑i then ↑i else cell d t) = c}
        refine sum_congr rfl fun u _ => ?_
        --> u : Fin R;  x✝ : u ∈ univ
        --> ⊢ law.real {d | A (↑(finProdFinEquiv (i, u))) d} = law.real {d | (if ↑u < acc ↑i then ↑i else cell d t) = c}
        simp [A, Nat.add_mul_div_left _ _ u.pos, Nat.mod_eq_of_lt u.2, Nat.div_eq_of_lt u.2]
      --> ⊢ ∑ u ∈ range R, law.real {d | (if u < acc ↑i then ↑i else cell d t) = c} = …
      obtain ⟨k, rfl⟩ := Nat.exists_eq_add_of_le (h1 i i.2)
      --> k : ℕ;  h1 : ∀ c < C, acc c ≤ acc ↑i + k;  h4 : S ≤ C * (acc ↑i + k)
      --> H : ∀ (d : Draw) (t r : ℕ), randint (part d 0) 0 (C * (acc ↑i + k)) = r → cell d (t + 1) = if r % (acc ↑i + k) < acc (r / (acc ↑i + k)) then r / (acc ↑i + k) else cell (part d 1) t
      --> pos : 0 < C * (acc ↑i + k)
      --> ih : law.real {d | cell d t = c} ≤ ↑(acc c) / ↑S + (1 - ↑S / ↑(C * (acc ↑i + k))) ^ t
      --> ⊢ ∑ u ∈ range (acc ↑i + k), … = (if ↑i = c then ↑(acc ↑i) else 0) + (↑(acc ↑i + k) - ↑(acc ↑i)) * law.real {d | cell d t = c}
      rw [sum_range_add, sum_range]
      --> ⊢ ∑ i_1, law.real {d | (if ↑i_1 < acc ↑i then ↑i else cell d t) = c} + ∑ x ∈ range k, law.real {d | (if acc ↑i + x < acc ↑i then ↑i else cell d t) = c} = …
      by_cases e : i = c <;> simp only [Fin.is_lt, if_true] <;> simp [e]
    rw [← sum_div, ← finProdFinEquiv.sum_comp, Fintype.sum_prod_type]
    --> ⊢ (∑ x, ∑ y, law.real {d | A (↑(finProdFinEquiv (x, y))) d}) / ↑(C * R) ≤ …
    simp only [e]
    --> ⊢ (∑ x, ((if ↑x = c then ↑(acc ↑x) else 0) + (↑R - ↑(acc ↑x)) * law.real {d | cell d t = c})) / ↑(C * R) ≤ …
    rw [← sum_range fun i => (if i = c then (acc i : ℝ) else 0) + (R - acc i) * law.real {d | cell d t = c},
      sum_add_distrib, sum_ite_eq', if_pos (mem_range.2 hc), ← sum_mul, sum_sub_distrib, sum_const, card_range,
      nsmul_eq_mul, ← Nat.cast_sum, ← h2, ← Nat.cast_mul]
    --> ⊢ (↑(acc c) + (↑(C * R) - ↑S) * law.real {d | cell d t = c}) / ↑(C * R) ≤ …
    have : (0 : ℝ) ≤ (C * R : ℕ) - S := sub_nonneg.2 (Nat.cast_le.2 h4)
    grw [ih, pow_succ]
    --> ⊢ (↑(acc c) + (↑(C * R) - ↑S) * (↑(acc c) / ↑S + (1 - ↑S / ↑(C * R)) ^ t)) / ↑(C * R) ≤ ↑(acc c) / ↑S + (1 - ↑S / ↑(C * R)) ^ t * (1 - ↑S / ↑(C * R))
    generalize (_ - _ : ℝ) ^ t = y
    --> y : ℝ
    --> ⊢ (↑(acc c) + (↑(C * R) - ↑S) * (↑(acc c) / ↑S + y)) / ↑(C * R) ≤ ↑(acc c) / ↑S + y * (1 - ↑S / ↑(C * R))
    exact le_of_eq (by field_simp; /-> ⊢ ↑(acc c) * ↑S + (↑(C * R) - ↑S) * (↑(acc c) + ↑S * y) = ↑(acc c) * ↑(C * R) + ↑S * (↑(C * R) - ↑S) * y -/ ring)

theorem cell_lt (t : ℕ) (d : Draw) : pb_cell d t < 134217728 := by
  induction t generalizing d with
  --> ⊢ pb_cell d 0 < 134217728
  | zero => rw [pb_cell]; /-> ⊢ (if 0 = 0 then 0 else if randint (part d 0) 0 (134217728 * 68719476736) % 68719476736 < pb_acc (randint (part d 0) 0 (134217728 * 68719476736) / 68719476736) then randint (part d 0) 0 (134217728 * 68719476736) / 68719476736 else pb_cell (part d 1) (0 - 1)) < 134217728 -/ simp
  | succ t ih =>
    --> ih : ∀ (d : Draw), pb_cell d t < 134217728  ⊢ pb_cell d (t + 1) < 134217728
    rw [pb_cell, if_neg t.succ_ne_zero]
    --> ⊢ (if randint (part d 0) 0 (134217728 * 68719476736) % 68719476736 < pb_acc (randint (part d 0) 0 (134217728 * 68719476736) / 68719476736) then randint (part d 0) 0 (134217728 * 68719476736) / 68719476736 else pb_cell (part d 1) (t + 1 - 1)) < 134217728
    split_ifs
    --> h✝ : randint (part d 0) 0 (134217728 * 68719476736) % 68719476736 < pb_acc (randint (part d 0) 0 (134217728 * 68719476736) / 68719476736)
    --> ⊢ randint (part d 0) 0 (134217728 * 68719476736) / 68719476736 < 134217728
    exacts [(Nat.div_lt_iff_lt_mul (by norm_num)).2 (randint_lt _ _ (by norm_num)), ih _]

theorem nat_lt {n : ℕ} (hn : 0 < n) (d : Draw) (k : ℕ) : pb_nat d k n < n * 134217728 :=
  (Nat.add_lt_add_left (randint_lt _ _ hn) _).trans_le (Nat.mul_le_mul_left n (cell_lt 200 _))

theorem bell_le (h : Facts_Probe) {y : ℕ} (hy : y ≤ 67108864 * 67108864) :
    pb_bell y + 1 ≤ 2 ^ 36 * exp (-(y / 2 ^ 48)) := by
  obtain ⟨h1, h2⟩ := h.tab (y / 34359738368) (by omega)
  --> h1 : ↑(pb_exp (y / 34359738368)) ≤ 68719476736 * rexp (-(↑(y / 34359738368) / 8192))
  --> h2 : 2 ≤ pb_exp (y / 34359738368)
  unfold pb_bell pb_cut
  --> ⊢ ↑(pb_exp (y / 34359738368) - (pb_exp (y / 34359738368) * (y % 34359738368 / 4096 + 1) / 68719476736 + 2)) + 1 ≤ 2 ^ 36 * rexp (-(↑y / 2 ^ 48))
  have e1 : y ≤ y / 34359738368 * 2 ^ 35 + (y % 34359738368 / 4096 + 1) * 4096 := by omega
  have e2 : y % 34359738368 / 4096 + 1 ≤ 2 ^ 35 := by omega
  generalize pb_exp _ = t, y % 34359738368 / 4096 + 1 = r at *
  --> t r : ℕ;  h1 : ↑t ≤ 68719476736 * rexp (-(↑(y / 34359738368) / 8192));  h2 : 2 ≤ t
  --> e1 : y ≤ y / 34359738368 * 2 ^ 35 + r * 4096;  e2 : r ≤ 2 ^ 35
  --> ⊢ ↑(t - (t * r / 68719476736 + 2)) + 1 ≤ 2 ^ 36 * rexp (-(↑y / 2 ^ 48))
  generalize y / 34359738368 = i at *
  --> i : ℕ;  h1 : ↑t ≤ 68719476736 * rexp (-(↑i / 8192));  e1 : y ≤ i * 2 ^ 35 + r * 4096
  have e3 : (t - (t * r / 68719476736 + 2) + 1) * 2 ^ 36 + t * r ≤ t * 2 ^ 36 := by
    have := Nat.mul_le_mul_left t e2
    --> this : t * r ≤ t * 2 ^ 35
    omega
  generalize t - _ = a at *
  --> a : ℕ;  e3 : (a + 1) * 2 ^ 36 + t * r ≤ t * 2 ^ 36  ⊢ ↑a + 1 ≤ 2 ^ 36 * rexp (-(↑y / 2 ^ 48))
  rify at e1 e2 e3
  --> e1 : ↑y ≤ ↑i * 2 ^ 35 + ↑r * 4096;  e2 : ↑r ≤ 2 ^ 35;  e3 : (↑a + 1) * 2 ^ 36 + ↑t * ↑r ≤ ↑t * 2 ^ 36
  grw [show -(y / 2 ^ 48 : ℝ) ≥ -(i / 8192) + -(r / 2 ^ 36) by linarith, exp_add, ← add_one_le_exp (-(r / 2 ^ 36))]
  --> ⊢ ↑a + 1 ≤ 2 ^ 36 * (rexp (-(↑i / 8192)) * (-(↑r / 2 ^ 36) + 1))
  linarith [mul_le_mul_of_nonneg_right h1 (show (0 : ℝ) ≤ 1 - r / 2 ^ 36 by linarith)]

theorem acc_le (h : Facts_Probe) {c : ℕ} (hc : c < 134217728) {x : ℝ} (h1 : c ≤ x) (h2 : x ≤ c + 1) :
    pb_acc c + 1 ≤ 2 ^ 36 * exp (-(x / 16777216 - 4) ^ 2) := by
  obtain ⟨m, e, m1, m2, m3⟩ : ∃ m, max (c + 1 - pb_mid) (pb_mid - c) = m ∧ m ≤ 67108864 ∧
    c + 1 ≤ 67108864 + m ∧ 67108864 ≤ c + m := ⟨_, rfl, by have : pb_mid = 67108864 := if_pos pi_pos; /-> ⊢ max (c + 1 - pb_mid) (pb_mid - c) ≤ 67108864 ∧ c + 1 ≤ 67108864 + max (c + 1 - pb_mid) (pb_mid - c) ∧ 67108864 ≤ c + max (c + 1 - pb_mid) (pb_mid - c) -/ omega⟩
  grw [pb_acc, e, bell_le h (Nat.mul_le_mul m1 m1)]
  --> ⊢ 2 ^ 36 * rexp (-(↑(m * m) / 2 ^ 48)) ≤ 2 ^ 36 * rexp (-(x / 16777216 - 4) ^ 2)
  rify at m2 m3
  --> m2 : ↑c + 1 ≤ 67108864 + ↑m;  m3 : 67108864 ≤ ↑c + ↑m
  gcongr 3
  --> ⊢ (x / 16777216 - 4) ^ 2 ≤ ↑(m * m) / 2 ^ 48
  push_cast
  --> ⊢ (x / 16777216 - 4) ^ 2 ≤ ↑m * ↑m / 2 ^ 48
  linarith [sq_le_sq' (a := x - 67108864) (b := m) (by linarith) (by linarith)]

theorem law_one (h : Facts_Probe) {n z : ℕ} (hz : z < n * 134217728) :
    law.real {d | pb_one d n = z} ≤
      1.000000055 * (16777216 * n : ℝ)⁻¹ / √π * exp (-(z * (16777216 * n : ℝ)⁻¹ - 4) ^ 2) := by
  have hn : 0 < n := by omega
  have hc := Nat.div_lt_of_lt_mul hz
  --> hc : z / n < 134217728
  obtain ⟨C, S, hC, hS, s1, s2, s3⟩ : ∃ C S : ℕ, C = 134217728 ∧ S = pb_sum C ∧
      1152921504606846976 * √π ≤ 1.000000055 * S ∧ 2000000000000000000 ≤ S ∧ S ≤ 9223372036854775808 := by
    obtain ⟨i, hi⟩ : ∃ i, i < 1 := ⟨0, one_pos⟩
    exact ⟨134217728 + i, _, by omega, rfl, Nat.one_ne_zero.ite_eq_left_iff.1 (h.total i hi)⟩
  have k := reject (R := 68719476736) (cell := pb_cell) (fun c hc => by
    --> c : ℕ;  hc : c < C  ⊢ pb_acc c ≤ 68719476736
    have := acc_le h (hC ▸ hc) le_rfl (by simp)
    --> this : ↑(pb_acc c) + 1 ≤ 2 ^ 36 * rexp (-(↑c / 16777216 - 4) ^ 2)
    grw [exp_le_one_iff.2 (neg_nonpos.2 (sq_nonneg _))] at this
    --> this : ↑(pb_acc c) + 1 ≤ 2 ^ 36 * 1
    rify; linarith) hS (by omega) (by omega)
    (fun d t r e => by rw [pb_cell, if_neg t.succ_ne_zero, ← e, hC]; rfl) (hc.trans_eq hC.symm) 200
  --> k : law.real {d | pb_cell d 200 = z / n} ≤ ↑(pb_acc (z / n)) / ↑S + (1 - ↑S / ↑(C * 68719476736)) ^ 200
  clear hS
  have e : (1 - S / (C * 68719476736 : ℕ) : ℝ) ^ 200 ≤ 1 / S := by
    rify at s2 s3
    --> s2 : 2000000000000000000 ≤ ↑S;  s3 : ↑S ≤ 9223372036854775808
    rw [hC]
    --> ⊢ (1 - ↑S / ↑(134217728 * 68719476736)) ^ 200 ≤ 1 / ↑S
    refine (pow_le_pow_left₀ (b := 0.8) (by push_cast; linarith) (by push_cast; linarith) _).trans ?_
    --> ⊢ 0.8 ^ 200 ≤ 1 / ↑S
    exact le_trans (by norm_num) (one_div_le_one_div_of_le (by linarith) s3)
  refine le_trans (measureReal_mono fun d hd => ?_) ((law_two (z.mod_lt hn) (pb_cell · 200 = z / n)).trans ?_)
  --> d : Draw;  hd : d ∈ {d | pb_one d n = z}
  --> ⊢ d ∈ {d | randint (part d 0) 0 n = z % n ∧ pb_cell (part d 1) 200 = z / n}
  · have := (Nat.div_mod_unique hn).2 ⟨(add_comm ..).trans hd, randint_lt (part d 0) 0 hn⟩
    --> this : z / n = pb_cell (part d 1) 200 ∧ z % n = randint (part d 0) 0 n
    exact ⟨this.2.symm, this.1.symm⟩
  --> ⊢ law.real {d | pb_cell d 200 = z / n} / ↑n ≤ …
  have a := acc_le h hc Nat.cast_div_le (Nat.floor_div_eq_div (K := ℝ) z n ▸ (Nat.lt_floor_add_one _).le)
  --> a : ↑(pb_acc (z / n)) + 1 ≤ 2 ^ 36 * rexp (-(↑z / ↑n / 16777216 - 4) ^ 2)
  grw [k, e, ← add_div, a]
  --> ⊢ 2 ^ 36 * rexp (-(↑z / ↑n / 16777216 - 4) ^ 2) / ↑S / ↑n ≤ …
  have : 0 < S := by omega
  rw [div_div (z : ℝ), mul_comm (n : ℝ), div_eq_mul_inv (z : ℝ), mul_div_right_comm, mul_div_right_comm]
  --> ⊢ 2 ^ 36 / ↑S / ↑n * … ≤ 1.000000055 * (16777216 * ↑n)⁻¹ / √π * rexp (-(↑z * (16777216 * ↑n)⁻¹ - 4) ^ 2)
  gcongr ?_ * _
  --> ⊢ 2 ^ 36 / ↑S / ↑n ≤ 1.000000055 * (16777216 * ↑n)⁻¹ / √π
  field_simp
  --> ⊢ 2 ^ 36 * 16777216 * √π ≤ ↑S * 1.000000055
  linarith

end Potts.Probe
end

section -- Fast.Ratio
/-! A rational function of bounded size that vanishes at random points modulo random primes is zero. (helper6) -/
namespace Potts.Ratio
noncomputable section
open Finset MvPolynomial Chance MeasureTheory

structure Pt where
  K : Type
  [field : Field K]
  x : ℕ → K
attribute [instance] Pt.field

abbrev Fam := ∀ P : Pt, P.K

def M := 2 ^ 41
theorem M_eq : M = 2 ^ 41 := rfl
theorem M_ge : 32 ≤ M := by simp [M]
attribute [irreducible] M

variable {G : Pt → Prop} {n m k N : ℕ} {f g D E : Fam} {F : ℕ → Fam} {w : ℕ → ℕ}

variable (G n f) in
def Sm := ∃ A : MvPolynomial ℕ ℤ, A.totalDegree ≤ n ∧ (∀ z : ℕ → ℕ, (∀ i, z i < M) → (eval (z · : ℕ → ℤ) A).natAbs ≤ M ^ n) ∧ ∀ P, G P → aeval P.x A = f P

theorem Sm.mul : Sm G n f → Sm G m g → Sm G (n + m) (f * g) := fun ⟨A, a, b, c⟩ ⟨B, a', b', c'⟩ =>
  ⟨A * B, by grw [totalDegree_mul, a, a'], fun z h => by grw [map_mul, Int.natAbs_mul, b z h, b' z h, pow_add], fun P h => by simp [c P h, c' P h]⟩

theorem Sm.nat (h : N ≤ M ^ k) : Sm G k N := ⟨C N, by rw [totalDegree_C]; omega, by simp [h], by simp⟩

theorem Sm.sum (h : ∀ i ∈ range N, Sm G n (F i)) (l : N ≤ M ^ k) : Sm G (k + n) (∑ i ∈ range N, F i) := by
  choose! A a b c using h
  --> A : ℕ → MvPolynomial ℕ ℤ;  a : ∀ i ∈ range N, (A i).totalDegree ≤ n
  --> b : ∀ i ∈ range N, ∀ (z : ℕ → ℕ), (∀ (i : ℕ), z i < M) → ((eval fun x => ↑(z x)) (A i)).natAbs ≤ M ^ n
  --> c : ∀ i ∈ range N, ∀ (P : Pt), G P → (aeval P.x) (A i) = F i P
  refine ⟨∑ i ∈ range N, A i, le_add_left (totalDegree_finsetSum_le a), fun z h => ?_, by simp +contextual only [map_sum, c, Finset.sum_apply, implies_true]⟩
  --> z : ℕ → ℕ;  h : ∀ (i : ℕ), z i < M
  --> ⊢ ((eval fun x => ↑(z x)) (∑ i ∈ range N, A i)).natAbs ≤ M ^ (k + n)
  grw [map_sum, Int.natAbs_sum_le, sum_le_card_nsmul _ _ _ (b · · z h), card_range, pow_add, ← l]; /-> ⊢ N • M ^ n ≤ N * M ^ n -/ rfl

variable (G D n f) in
/-- At the points in `G`, `f` is a quotient of polynomials of size `n`, with the denominator `D`. -/
def Over := (∀ P, G P → D P ≠ 0) ∧ Sm G n D ∧ Sm G n (D * f)

namespace Over

theorem mul (a : Over G n f D) (b : Over G m g E) : Over G (n + m) (f * g) (D * E) :=
  ⟨fun P h => mul_ne_zero (a.1 P h) (b.1 P h), a.2.1.mul b.2.1, mul_mul_mul_comm D f E g ▸ a.2.2.mul b.2.2⟩

theorem one (a : Over G n f D) : Over G n 1 D := ⟨a.1, a.2.1, by simpa using a.2.1⟩

theorem of_sm (h : Sm G n f) : Over G n f 1 :=
  ⟨by simp, by simpa using Sm.nat (G := G) (Nat.one_le_pow n M (by simp [M_eq])), by simpa⟩

theorem mono (a : Over G n f D) (h : n ≤ m) (e : ∀ P, f P = g P) : Over G m g D := by
  simpa [h, funext e] using a.mul (of_sm (.nat (k := m - n) (Nat.zero_le _))).one

theorem nat (h : N ≤ 32) : Over G 1 N 1 := of_sm (.nat (by simpa using h.trans M_ge))

theorem var (i : ℕ) : Over G 1 (·.x i) 1 := of_sm ⟨X i, by simp, fun z h => by simpa using (h i).le, by simp⟩

theorem neg (a : Over G n f D) : Over G n (-f) D := by simpa using a.mul (of_sm (n := 0) (f := -1) ⟨-1, by simp⟩)

theorem zero (a : Over G n f D) : Over G n 0 D := by simpa using a.mul (of_sm (.nat (k := 0) (Nat.zero_le _)))

theorem inv (a : Over G n f D) (h : ∀ P, G P → f P ≠ 0) : Over G n f⁻¹ (D * f) :=
  ⟨fun P g => mul_ne_zero (a.1 P g) (h P g), a.2.2, by simpa +contextual [Sm, h] using a.2.1⟩

theorem sum (a : Over G n f D) (l : N ≤ M ^ k) (h : ∀ i < N, Over G n (F i) D) : Over G (k + n) (fun P => ∑ i ∈ range N, F i P) D :=
  ⟨a.1, (a.mono (by omega) fun _ => rfl).2.1, by rw [← sum_fn, mul_sum]; /-> ⊢ Sm G (k + n) (∑ i ∈ range N, D * F i) -/ exact .sum (fun i hi => (h i (mem_range.1 hi)).2.2) l⟩

theorem left (a : Over G n f D) (b : Over G m g E) : Over G (n + m) f (D * E) := by simpa using a.mul b.one
theorem right (a : Over G n f D) (b : Over G m g E) : Over G (n + m) g (D * E) := by simpa using a.one.mul b

theorem add (a : Over G n f D) (b : Over G m g E) : Over G (n + m + 1) (f + g) (D * E) :=
  ((a.mul b).sum (N := 2) (k := 1) (F := (if · = 0 then f else g)) (by simp [M_eq]) fun i _ => by
    --> ⊢ Over G (n + m) (if i = 0 then f else g) (D * E)
    split; exacts [a.left b, a.right b]).mono (by omega) (by simp [sum_range_succ])

theorem common (h : ∀ i, ∃ D, Over G (w i) (F i) D) (N) : ∃ D, Over G (∑ i ∈ range N, w i) 1 D ∧ ∀ i < N, Over G (∑ i ∈ range N, w i) (F i) D := by
  induction N with
  --> ⊢ ∃ D, Over G (∑ i ∈ range 0, w i) 1 D ∧ ∀ i < 0, Over G (∑ i ∈ range 0, w i) (F i) D
  | zero => exact ⟨1, (of_sm (.nat (Nat.zero_le _))).one, by simp⟩
  | succ N ih =>
    --> ih : ∃ D, Over G (∑ i ∈ range N, w i) 1 D ∧ ∀ i < N, Over G (∑ i ∈ range N, w i) (F i) D
    --> ⊢ ∃ D, Over G (∑ i ∈ range (N + 1), w i) 1 D ∧ ∀ i < N + 1, Over G (∑ i ∈ range (N + 1), w i) (F i) D
    obtain ⟨⟨D, a, b⟩, E, c⟩ := And.intro ih (h N)
    --> D : Fam;  a : Over G (∑ i ∈ range N, w i) 1 D;  b : ∀ i < N, Over G (∑ i ∈ range N, w i) (F i) D
    --> E : Fam;  c : Over G (w N) (F N) E
    rw [sum_range_succ]
    --> ⊢ ∃ D, Over G (∑ x ∈ range N, w x + w N) 1 D ∧ ∀ i < N + 1, Over G (∑ x ∈ range N, w x + w N) (F i) D
    exact ⟨_, a.left c, Nat.forall_lt_succ_right.2 ⟨fun i h => (b i h).left c, a.right c⟩⟩

end Over

def cand (L : ℕ) (d : Draw) (i : ℕ) := M + (2 * randint (part d i) 0 L + 1)

def Hit (L m n N : ℕ) (d : Draw) := N ≤ M ^ n ∧ ∃ i < m, (cand L d i).Prime ∧ cand L d i ∣ N

theorem law_hit {L} (l : 0 < L) : law.real {d | Hit L m n N d} ≤ (if N = 0 then 1 else 0) + m * n / L := by
  split_ifs with z
  --> z : N = 0  ⊢ law.real {d | Hit L m n N d} ≤ 1 + ↑m * ↑n / ↑L
  · exact measureReal_le_one.trans (le_add_of_nonneg_right (by positivity))
  --> z : ¬N = 0  ⊢ law.real {d | Hit L m n N d} ≤ 0 + ↑m * ↑n / ↑L
  let c (r) := M + (2 * r + 1)
  let S := {r ∈ range L | N ≤ M ^ n ∧ (c r).Prime ∧ c r ∣ N}
  have s {r} (h : r ∈ S) := mem_filter.1 h
  --> s : ∀ {r : ℕ}, r ∈ S → r ∈ range L ∧ N ≤ M ^ n ∧ Nat.Prime (c r) ∧ c r ∣ N
  have : #S ≤ n := by
    obtain e | ⟨r, h⟩ := S.eq_empty_or_nonempty
    --> e : S = ∅
    · simp [e]
    --> r : ℕ;  h : r ∈ S
    refine (Nat.pow_le_pow_iff_right (by simp [M_eq])).1 (((pow_card_le_prod S c M (by simp [c])).trans (Nat.le_of_dvd (by omega) ?_)).trans (s h).2.1)
    --> ⊢ S.prod c ∣ N
    exact prod_dvd_of_isRelPrime (fun a h b k e => Nat.coprime_iff_isRelPrime.1 ((Nat.coprime_primes (s h).2.2.1 (s k).2.2.1).2 (by simpa [c]))) fun _ h => (s h).2.2.2
  grw [Probe.law_cover (fun (x : Fin m × S) d => ∀ _ : Unit, randint (part d x.1) 0 L = x.2) fun d (⟨h, i, a, b⟩ : Hit L m n N d) =>
    ⟨⟨⟨i, a⟩, _, mem_filter.2 ⟨mem_range.2 (randint_lt _ _ l), h, b⟩⟩, fun _ => rfl⟩,
    sum_le_sum fun (x : Fin m × S) _ => Probe.law_all (e := fun _ : Unit => x.1) (fun _ _ _ => rfl) fun _ d => randint d 0 L = x.2, ← this]
  --> ⊢ ∑ i, ∏ k, law.real {d | randint d 0 L = ↑i.2} ≤ 0 + ↑m * ↑(#S) / ↑L
  simp [fun r : S => law_randint 0 (mem_range.1 (s r.2).1), div_eq_mul_inv]

def coord (d : Draw) (i : ℕ) := randint (part (part d 0) i) 0 M

theorem law_round {L} (l : 0 < L) {A : MvPolynomial ℕ ℤ} (z : A ≠ 0) (h : A.totalDegree ≤ n) :
    law.real {d | Hit L m n (eval (coord d · : ℕ → ℤ) A).natAbs (part d 1)} ≤ n / M + m * n / L := by
  obtain ⟨k, f, hf, E, rfl⟩ := exists_fin_rename A
  --> k : ℕ;  f : Fin k → ℕ;  hf : Function.Injective f;  E : MvPolynomial (Fin k) ℤ;  z : (rename f) E ≠ 0
  --> h : ((rename f) E).totalDegree ≤ n
  --> ⊢ law.real {d | Hit L m n ((eval fun x => ↑(coord d x)) ((rename f) E)).natAbs (part d 1)} ≤ ↑n / ↑M + ↑m * ↑n / ↑L
  rw [← weightedTotalDegree_one, weightedTotalDegree_rename_of_injective hf, Pi.one_comp, weightedTotalDegree_one] at h
  --> h : E.totalDegree ≤ n
  have p : 0 < M := by simp [M_eq]
  have sz := (NNRat.cast_le (K := ℝ)).2 (schwartz_zippel_totalDegree (p := E) (fun h => z (by simp [h])) (Ico 0 M))
  --> sz : ↑(↑(#({f ∈ Fintype.piFinset fun x => Ico 0 ↑M | (eval f) E = 0})) / ↑(#(Ico 0 ↑M)) ^ k) ≤ ↑(↑E.totalDegree / ↑(#(Ico 0 ↑M)))
  set S := Fintype.piFinset fun _ : Fin k => Ico (0 : ℤ) M
  let B (x : S) : Fin 2 → Draw → Prop := ![fun d => ∀ i, randint (part d (f i)) 0 M = (x.1 i).toNat, Hit L m n (eval x E).natAbs]
  have b (x : S) : ∏ j, law.real {d | B x j d} ≤ (1 / M) ^ k * ((if eval x.1 E = 0 then 1 else 0) + m * n / L) := by
    have this (i) : (x.1 i).toNat < M := by have := mem_Ico.1 (Fintype.mem_piFinset.1 x.2 i); /-> this : 0 ≤ ↑x i ∧ ↑x i < ↑M -/ omega
    simp only [Fin.prod_univ_two, B, Matrix.cons_val]
    --> ⊢ law.real {d | ∀ (i : Fin k), randint (part d (f i)) 0 M = (↑x i).toNat} * law.real {d | Hit L m n ((eval ↑x) E).natAbs d} ≤ …
    grw [law_hit l, Probe.law_all hf fun i d => randint d 0 M = (x.1 i).toNat]
    --> ⊢ (∏ k_1, law.real {d | randint d 0 M = (↑x k_1).toNat}) * ((if ((eval ↑x) E).natAbs = 0 then 1 else 0) + ↑m * ↑n / ↑L) ≤ …
    simp [law_randint 0 (this _)]
  grw [Probe.law_cover fun x d => ∀ j : Fin 2, B x j (part d j), sum_le_sum fun x _ => (Probe.law_all Fin.val_injective (B x)).trans (b x)]
  --> ⊢ ∑ i, (1 / ↑M) ^ k * ((if (eval ↑i) E = 0 then 1 else 0) + ↑m * ↑n / ↑L) ≤ ↑n / ↑M + ↑m * ↑n / ↑L
  · rw [← mul_sum, sum_add_distrib, sum_coe_sort S fun x => if eval x E = 0 then (1 : ℝ) else 0, mul_add]
    --> ⊢ ((1 / ↑M) ^ k * ∑ i ∈ S, if (eval i) E = 0 then 1 else 0) + (1 / ↑M) ^ k * ∑ x, ↑m * ↑n / ↑L ≤ ↑n / ↑M + ↑m * ↑n / ↑L
    refine add_le_add ?_ (by simp [S, p.ne'])
    --> ⊢ ((1 / ↑M) ^ k * ∑ i ∈ S, if (eval i) E = 0 then 1 else 0) ≤ ↑n / ↑M
    grw [← h]; /-> ⊢ ((1 / ↑M) ^ k * ∑ i ∈ S, if (eval i) E = 0 then 1 else 0) ≤ ↑E.totalDegree / ↑M -/ simpa [inv_mul_eq_div] using sz
  --> ⊢ ∀ (d : Draw), … → ∃ i, ∀ (j : Fin 2), B i j (part d ↑j)
  exact fun d h => ⟨⟨(coord d ·) ∘ f, by simp [S, coord, randint_lt _ _ p]⟩, by simpa [B, coord, eval_rename] using h⟩

abbrev modPt (d : Draw) (p : ℕ) [Fact p.Prime] : Pt := ⟨ZMod p, (coord d ·)⟩

theorem Over.eq_zero (h : Over G 25000001 f D) {T : Draw → Prop} (hT : (1 : ℝ) / 10 ^ 9 < law.real {d | T d})
    (H : ∀ d, T d → ∀ z < 4, ∃ p, ∃ _ : Fact p.Prime, (∃ i < 240, p = cand (2 ^ 40) (part (part d z) 1) i) ∧ G (modPt (part d z) p) ∧ f (modPt (part d z) p) = 0)
    {P} (g : G P) : f P = 0 := by
  obtain ⟨A, a, b, c⟩ := h.2.2
  --> A : MvPolynomial ℕ ℤ;  a : A.totalDegree ≤ 25000001
  --> b : ∀ (z : ℕ → ℕ), (∀ (i : ℕ), z i < M) → ((eval fun x => ↑(z x)) A).natAbs ≤ M ^ 25000001
  --> c : ∀ (P : Pt), G P → (aeval P.x) A = (D * f) P
  by_contra z
  --> z : ¬f P = 0  ⊢ False
  refine hT.not_ge ((measureReal_mono fun d t (z : Fin 4) => ?_).trans ((Probe.law_all Fin.val_injective _).trans ((prod_le_prod (by simp) fun (_ : Fin 4) _ =>
    law_round (m := 240) (Nat.two_pow_pos 40) (fun e => by simpa [e, z, h.1 P g] using c P g) a).trans (by norm_num [M_eq]))))
  --> d : Draw;  t : d ∈ {d | T d};  z : Fin 4
  --> ⊢ Hit (2 ^ 40) 240 25000001 ((eval fun x => ↑(coord (part d ↑z) x)) A).natAbs (part (part d ↑z) 1)
  obtain ⟨p, pr, ⟨i, l, e⟩, g, v⟩ := H d t z z.2
  --> p : ℕ;  pr : Fact (Nat.Prime p);  i : ℕ;  l : i < 240;  e : p = cand (2 ^ 40) (part (part d ↑z) 1) i
  --> g : G (modPt (part d ↑z) p);  v : f (modPt (part d ↑z) p) = 0
  refine ⟨b _ fun _ => randint_lt _ _ (by simp [M_eq]), i, l, e ▸ ⟨pr.1, ?_⟩⟩
  --> ⊢ p ∣ ((eval fun x => ↑(coord (part d ↑z) x)) A).natAbs
  rw [← Int.natCast_dvd, ← ZMod.intCast_zmod_eq_zero_iff_dvd, ← (c _ g).trans (mul_eq_zero_of_right _ v)]
  --> ⊢ ↑((eval fun x => ↑(coord (part d ↑z) x)) A) = (aeval (modPt (part d ↑z) p).x) A
  simp [eval_eq, aeval_def, eval₂_eq]

end
end Potts.Ratio
end

section -- Fast.Net
/-! The circuits of N.Net apply `Ker`, by the Schwartz-Zippel lemma. -/
namespace Potts.Fast
noncomputable section
open Numerics Young Finset Chance Equiv
open Eng hiding Sig

variable {s X Y h n k e p q r r' i j c w u v a b op : ℕ} {d : Draw} {f f' : ℕ → ℕ}

section
open Ratio
variable {K : Type} [Field K] (x : ℕ → K)

def Ex (e : ℕ) : K := if nt_how e = 1 ∧ nt_a e < e ∧ nt_b e < e then if nt_kind e = 2 then Ex (nt_a e) + Ex (nt_b e) else
  if nt_kind e = 3 then Ex (nt_a e) * Ex (nt_b e) else if nt_kind e = 4 then Ex (nt_a e) / Ex (nt_b e) else Ex (nt_a e) - Ex (nt_b e)
  else if nt_kind e = 1 then x (2 * nt_a e) else (nt_a e % 32 : ℕ)

def goW {R : Type} [Semiring R] (q w r k : ℕ) (U : ℕ → R) (x : ℕ) : R :=
  ∑ c ∈ range (if k = 2 then 8 else 1), nt_go 1 q w r x c * U (nt_go 0 q w r x c)

def Un (s X Y n k : ℕ) : K := if nt_num (nt_ar (nt_n0 s X Y + n)) ≤ k then 0 else
  if n < gt_nT s Y then if nt_dec k = nt_first (nt_ar (nt_n0 s X Y + n)) then x (2 * n + 1) else 0 else
  have F (t : ℕ) := Ex x (nt_co t) * ∑ c ∈ range (if sl_ok (nt_op t) = 2 then 8 else 1), nt_to (nt_op t) (s / 3 % 2) k c 1 *
    if n - nt_src t < n then Un s X Y (n - nt_src t) (nt_idx (nt_to (nt_op t) (s / 3 % 2) k c 0)) else 0
  ∑ i ∈ range (nt_nt (nt_n0 s X Y + n)), F (nt_t0 (nt_n0 s X Y + n) + i)

def Val (i : ℕ) : K := if nt_tied i = 1 then Ex x (nt_off i) else x (2 * i)

def Want (s X Y h y : ℕ) : K := ∑ j ∈ range (gt_nT s Y), x (2 * j + 1) * if X < 2 ∧ Y < 2 then ∏ u ∈ range 4,
  Val x (if gt_class s X u ≤ gt_class s Y u then nt_gid s X Y u h j y (nt_first (gt_r s Y j)) else nt_gid s Y X u j h (nt_first (gt_r s Y j)) y) else 1

def NoPole (P : Pt) := ∀ e < nt_nE, nt_kind e = 4 → Ex P.x (nt_b e) ≠ 0

theorem over_Ex (e) : ∃ D, Ratio.Over NoPole (nt_len e) (Ex ·.x e) D := by
  fun_induction nt_len e with unfold Ex
  | case1 e h a b =>
    --> h : nt_how e = 1 ∧ nt_a e < e ∧ nt_b e < e
    --> a : ∃ D, Over NoPole (nt_len (nt_a e)) (fun x => Ex x.x (nt_a e)) D
    --> b : ∃ D, Over NoPole (nt_len (nt_b e)) (fun x => Ex x.x (nt_b e)) D
    --> ⊢ ∃ D, Over NoPole (nt_len (nt_a e) + nt_len (nt_b e) + 1) (fun x => if nt_how e = 1 ∧ nt_a e < e ∧ nt_b e < e then if nt_kind e = 2 then Ex x.x (nt_a e) + Ex x.x (nt_b e) else if nt_kind e = 3 then Ex x.x (nt_a e) * Ex x.x (nt_b e) else if nt_kind e = 4 then Ex x.x (nt_a e) / Ex x.x (nt_b e) else Ex x.x (nt_a e) - Ex x.x (nt_b e) else if nt_kind e = 1 then x.x (2 * nt_a e) else ↑(nt_a e % 32)) D
    obtain ⟨⟨_, a⟩, _, b⟩ := And.intro a b
    --> w✝¹ : Fam;  a : Over NoPole (nt_len (nt_a e)) (fun x => Ex x.x (nt_a e)) w✝¹;  w✝ : Fam
    --> b : Over NoPole (nt_len (nt_b e)) (fun x => Ex x.x (nt_b e)) w✝
    simp only [if_pos h, div_eq_mul_inv, sub_eq_add_neg]
    --> ⊢ ∃ D, Over NoPole … (fun x => if nt_kind e = 2 then Ex x.x (nt_a e) + Ex x.x (nt_b e) else if nt_kind e = 3 then Ex x.x (nt_a e) * Ex x.x (nt_b e) else if nt_kind e = 4 then Ex x.x (nt_a e) * (Ex x.x (nt_b e))⁻¹ else Ex x.x (nt_a e) + -Ex x.x (nt_b e)) D
    split_ifs with _ _ k
    --> _ : nt_kind e = 2
    --> ⊢ ∃ D, Over NoPole (nt_len (nt_a e) + nt_len (nt_b e) + 1) (fun x => Ex x.x (nt_a e) + Ex x.x (nt_b e)) D
    exacts [⟨_, a.add b⟩, ⟨_, (a.mul b).mono (by omega) fun _ => rfl⟩,
      ⟨_, (a.mul (b.inv fun P g => g e (of_ite h.1).2 k)).mono (by omega) fun _ => rfl⟩, ⟨_, a.add b.neg⟩]
  --> h : ¬(nt_how e = 1 ∧ nt_a e < e ∧ nt_b e < e)
  --> ⊢ ∃ D, Over NoPole 1 (fun x => if nt_how e = 1 ∧ nt_a e < e ∧ nt_b e < e then if nt_kind e = 2 then Ex x.x (nt_a e) + Ex x.x (nt_b e) else if nt_kind e = 3 then Ex x.x (nt_a e) * Ex x.x (nt_b e) else if nt_kind e = 4 then Ex x.x (nt_a e) / Ex x.x (nt_b e) else Ex x.x (nt_a e) - Ex x.x (nt_b e) else if nt_kind e = 1 then x.x (2 * nt_a e) else ↑(nt_a e % 32)) D
  | case2 e h => simp only [if_neg h]; split_ifs; /-> h✝ : nt_kind e = 1  ⊢ ∃ D, Over NoPole 1 (fun x => x.x (2 * nt_a e)) D -/ exacts [⟨_, .var _⟩, ⟨_, .nat (by omega)⟩]

theorem over_Want : ∃ D, Ratio.Over NoPole (398 * gt_nT s Y) (Want ·.x s X Y h k) D := by
  have this (i) : ∃ D, Ratio.Over NoPole 99 (Val ·.x i) D := by
    unfold Val; split_ifs with t
    --> t : nt_tied i = 1  ⊢ ∃ D, Over NoPole 99 (fun x => Ex x.x (nt_off i)) D
    exacts [(over_Ex _).imp fun _ a => a.mono (of_ite t).2.1 fun _ => rfl, ⟨_, (Over.var _).mono (by omega) fun _ => rfl⟩]
  choose _ v using this
  --> D✝ : ℕ → Fam;  v : ∀ (i : ℕ), Over NoPole 99 (fun x => Val x.x i) (D✝ i)
  refine (Over.common (w := fun _ => 397) (fun j => ?_) (gt_nT s Y)).imp fun _ a => (a.1.sum (Nat.lt_pow_self (by simp [M_eq])).le a.2).mono (by simp; omega) fun _ => rfl
  --> j : ℕ
  --> ⊢ ∃ D, Over NoPole 397 (fun x => x.x (2 * j + 1) * if X < 2 ∧ Y < 2 then ∏ u ∈ range 4, Val x.x (if gt_class s X u ≤ gt_class s Y u then nt_gid s X Y u h j k (nt_first (gt_r s Y j)) else nt_gid s Y X u j h (nt_first (gt_r s Y j)) k) else 1) D
  simp only [prod_range_succ, prod_range_zero, one_mul]
  split
  --> h✝ : X < 2 ∧ Y < 2  ⊢ (long)
  exacts [⟨_, (Over.var _).mul ((((v _).mul (v _)).mul (v _)).mul (v _))⟩, ⟨_, (Over.var _).mono (by omega) fun _ => (mul_one _).symm⟩]

theorem over_Un (F : Facts_Net) (n) : ∃ D, Ratio.Over NoPole (nt_lens (nt_n0 s X Y) n) 1 D ∧ ∀ m < n, ∀ k, Ratio.Over NoPole (nt_lens (nt_n0 s X Y) n) (Un ·.x s X Y m k) D := by
  induction n with
  --> ⊢ ∃ D, Over NoPole (nt_lens (nt_n0 s X Y) 0) 1 D ∧ ∀ m < 0, ∀ (k : ℕ), Over NoPole (nt_lens (nt_n0 s X Y) 0) (fun x => Un x.x s X Y m k) D
  | zero => exact ⟨1, (Over.of_sm (.nat (Nat.zero_le _))).one, by simp⟩
  | succ n ih =>
    --> ih : ∃ D, Over NoPole (nt_lens (nt_n0 s X Y) n) 1 D ∧ ∀ m < n, ∀ (k : ℕ), Over NoPole (nt_lens (nt_n0 s X Y) n) (fun x => Un x.x s X Y m k) D
    --> ⊢ ∃ D, Over NoPole (nt_lens (nt_n0 s X Y) (n + 1)) 1 D ∧ ∀ m < n + 1, ∀ (k : ℕ), Over NoPole (nt_lens (nt_n0 s X Y) (n + 1)) (fun x => Un x.x s X Y m k) D
    obtain ⟨D, a, b⟩ := ih
    --> D : Fam;  a : Over NoPole (nt_lens (nt_n0 s X Y) n) 1 D
    --> b : ∀ m < n, ∀ (k : ℕ), Over NoPole (nt_lens (nt_n0 s X Y) n) (fun x => Un x.x s X Y m k) D
    obtain ⟨E, c, d⟩ := Over.common (fun i => over_Ex (nt_co (nt_t0 (nt_n0 s X Y + n) + i))) (nt_nt (nt_n0 s X Y + n))
    --> E : Fam
    --> c : Over NoPole (∑ i ∈ range (nt_nt (nt_n0 s X Y + n)), nt_len (nt_co (nt_t0 (nt_n0 s X Y + n) + i))) 1 E
    --> d : ∀ i < nt_nt (nt_n0 s X Y + n), Over NoPole (∑ i ∈ range (nt_nt (nt_n0 s X Y + n)), nt_len (nt_co (nt_t0 (nt_n0 s X Y + n) + i))) (fun x => Ex x.x (nt_co (nt_t0 (nt_n0 s X Y + n) + i))) E
    rw [nt_lens, sum_range_succ, ← nt_lens]
    --> ⊢ ∃ D, Over NoPole (nt_lens (nt_n0 s X Y) n + (∑ i ∈ range (nt_nt (nt_n0 s X Y + n)), nt_len (nt_co (nt_t0 (nt_n0 s X Y + n) + i)) + 2 + nt_nt (nt_n0 s X Y + n))) 1 D ∧ ∀ m < n + 1, ∀ (k : ℕ), Over NoPole (nt_lens (nt_n0 s X Y) n + (∑ i ∈ range (nt_nt (nt_n0 s X Y + n)), nt_len (nt_co (nt_t0 (nt_n0 s X Y + n) + i)) + 2 + nt_nt (nt_n0 s X Y + n))) (fun x => Un x.x s X Y m k) D
    refine ⟨_, (c.right a).mono (by omega) fun _ => rfl, Nat.forall_lt_succ_right.2 ⟨fun m h k => (c.right (b m h k)).mono (by omega) fun _ => rfl, fun k => ?_⟩⟩
    --> k : ℕ  ⊢ Over NoPole … (fun x => Un x.x s X Y n k) (E * D)
    conv => arg 3; ext; rw [Un]
    split_ifs
    --> h✝ : nt_num (nt_ar (nt_n0 s X Y + n)) ≤ k  ⊢ Over NoPole … (fun x => 0) (E * D)
    any_goals exact (c.mul a).zero.mono (by omega) fun _ => rfl
    --> h✝² : ¬nt_num (nt_ar (nt_n0 s X Y + n)) ≤ k;  h✝¹ : n < gt_nT s Y
    --> h✝ : nt_dec k = nt_first (nt_ar (nt_n0 s X Y + n))
    --> ⊢ Over NoPole … (fun x => x.x (2 * n + 1)) (E * D)
    · exact mul_one (E * D) ▸ ((c.mul a).right (.var _)).mono (by omega) fun _ => rfl
    --> h✝¹ : ¬nt_num (nt_ar (nt_n0 s X Y + n)) ≤ k;  h✝ : ¬n < gt_nT s Y
    --> ⊢ Over NoPole … (fun x => have F := fun t => Ex x.x (nt_co t) * ∑ c ∈ range (if sl_ok (nt_op t) = 2 then 8 else 1), ↑(nt_to (nt_op t) (s / 3 % 2) k c 1) * if n - nt_src t < n then Un x.x s X Y (n - nt_src t) (nt_idx (nt_to (nt_op t) (s / 3 % 2) k c 0)) else 0; ∑ i ∈ range (nt_nt (nt_n0 s X Y + n)), F (nt_t0 (nt_n0 s X Y + n) + i)) (E * D)
    have z := (Over.nat le_rfl).mul a
    --> z : Over NoPole (1 + nt_lens (nt_n0 s X Y) n) (↑32 * 1) (1 * D)
    rw [← one_mul D]
    --> ⊢ Over NoPole … … (E * (1 * D))
    refine ((c.mul (z.mono (Nat.le_add_left _ 1) fun _ => rfl)).sum (Nat.lt_pow_self (by simp [M_eq])).le fun i h =>
      (d i h).mul (z.sum (N := if sl_ok (nt_op (nt_t0 (nt_n0 s X Y + n) + i)) = 2 then 8 else 1) ?_ fun j _ => (Over.nat ?_).mul ?_)).mono (by omega) fun _ => by dsimp
    --> i : ℕ;  h : i < nt_nt (nt_n0 s X Y + n)
    --> ⊢ (if sl_ok (nt_op (nt_t0 (nt_n0 s X Y + n) + i)) = 2 then 8 else 1) ≤ M ^ 1
    · split <;> simp [M_eq]
    --> i : ℕ;  h : i < nt_nt (nt_n0 s X Y + n);  j : ℕ
    --> x✝ : j < if sl_ok (nt_op (nt_t0 (nt_n0 s X Y + n) + i)) = 2 then 8 else 1
    --> ⊢ nt_to (nt_op (nt_t0 (nt_n0 s X Y + n) + i)) (s / 3 % 2) k j 1 ≤ 32
    · by_contra z
      --> z : ¬nt_to (nt_op (nt_t0 (nt_n0 s X Y + n) + i)) (s / 3 % 2) k j 1 ≤ 32  ⊢ False
      obtain ⟨⟨a, b, c⟩, -⟩ := ite_ne_right_iff.1 (Nat.ne_zero_of_lt (not_le.1 z))
      --> a : nt_op (nt_t0 (nt_n0 s X Y + n) + i) < sl_nS
      --> b : k < nt_num (sl_or (nt_op (nt_t0 (nt_n0 s X Y + n) + i)))
      --> c : j < if sl_ok (nt_op (nt_t0 (nt_n0 s X Y + n) + i)) = 2 then 8 else 1
      exact z (F.few _ a _ (by omega) _ b _ c)
    --> i : ℕ;  h : i < nt_nt (nt_n0 s X Y + n);  j : ℕ
    --> x✝ : j < if sl_ok (nt_op (nt_t0 (nt_n0 s X Y + n) + i)) = 2 then 8 else 1
    --> ⊢ Over NoPole (nt_lens (nt_n0 s X Y) n) (fun x => if n - nt_src (nt_t0 (nt_n0 s X Y + n) + i) < n then Un x.x s X Y (n - nt_src (nt_t0 (nt_n0 s X Y + n) + i)) (nt_idx (nt_to (nt_op (nt_t0 (nt_n0 s X Y + n) + i)) (s / 3 % 2) k j 0)) else 0) D
    · split_ifs with l; /-> l : n - nt_src (nt_t0 (nt_n0 s X Y + n) + i) < n  ⊢ Over NoPole (nt_lens (nt_n0 s X Y) n) (fun x => …) D -/ exacts [b _ l _, a.zero]

theorem pick_eq : ∃ i < n + 1, nt_pick d n = cand (2 ^ 40) d i := by
  fun_induction nt_pick d n with
  --> h✝ : n = 0 ∨ nt_pow 2 p✝ p✝ = 2  ⊢ ∃ i < n + 1, p✝ = cand (2 ^ 40) d i
  | case1 n => exact ⟨n, by omega, by rw [cand, M_eq]⟩
  --> h✝ : ¬(n = 0 ∨ nt_pow 2 p✝ p✝ = 2);  h : ∃ i < n - 1 + 1, nt_pick d (n - 1) = cand (2 ^ 40) d i
  --> ⊢ ∃ i < n + 1, nt_pick d (n - 1) = cand (2 ^ 40) d i
  | case2 n _ _ h => exact h.imp fun _ h => ⟨by omega, h.2⟩

def realX (j i : ℕ) : ℝ := if i % 2 = 0 then gt_val (i / 2) else if i / 2 = j then 1 else 0

theorem real_X : realX j (2 * i) = gt_val i ∧ realX j (2 * i + 1) = if i = j then 1 else 0 := by simp [realX, Nat.mul_add_div]
theorem real_Ex : Ex (realX j) e = nt_ex e := by
  induction e using Nat.strong_induction_on with | _ e ih => rw [Ex, nt_ex]; /-> ih : ∀ m < e, Ex (realX j) m = nt_ex m  ⊢ (long) -/ simp +contextual only [ih, real_X]
theorem real_Val : Val (realX j) i = gt_val i := by
  rw [Val]; split_ifs with h; /-> h : nt_tied i = 1  ⊢ Ex (realX j) (nt_off i) = gt_val i -/ exacts [real_Ex.trans (of_ite h).2.2, real_X.1]

theorem Un_eq (F : Facts_Net) (T : (1 : ℝ) / 10 ^ 9 < law.real {d | nt_test d = 0}) (hs : s < gt_n) (hX : X < 3) (hY : Y < 3)
    (hh : h < gt_nT s X) (hk : k < nt_num (gt_r s X h)) : Un (realX j) s X Y (nt_out s X Y + h) k = Want (realX j) s X Y h (nt_dec k) := by
  obtain ⟨⟨_, -, a⟩, _, b⟩ := And.intro (@over_Un s X Y F (nt_out s X Y + gt_nT s X)) (@over_Want s X Y h (nt_dec k))
  --> w✝¹ : Fam
  --> a : ∀ m < nt_out s X Y + gt_nT s X, ∀ (k : ℕ), Over NoPole (nt_lens (nt_n0 s X Y) (nt_out s X Y + gt_nT s X)) (fun x => Un x.x s X Y m k) w✝¹
  --> w✝ : Fam;  b : Over NoPole (398 * gt_nT s Y) (fun x => Want x.x s X Y h (nt_dec k)) w✝
  refine add_neg_eq_zero.1 ((((a (nt_out s X Y + h) (by omega) k).add b.neg).mono (by have := F.len s hs X hX Y hY; omega) fun _ => rfl).eq_zero
    (P := ⟨ℝ, realX j⟩) T (fun d H z hz => ?_) fun e l k => real_Ex.trans_ne ((F.div e l).neg_resolve_left k))
  --> d : Draw;  H : nt_test d = 0;  z : ℕ;  hz : z < 4
  --> ⊢ ∃ p, ∃ (x : Fact (Nat.Prime p)), (∃ i < 240, p = cand (2 ^ 40) (part (part d z) 1) i) ∧ NoPole (modPt (part d z) p) ∧ ((fun x => Un x.x s X Y (nt_out s X Y + h) k) + -fun x => Want x.x s X Y h (nt_dec k)) (modPt (part d z) p) = 0
  clear a b
  simp only [nt_test, Nat.one_ne_zero.ite_eq_left_iff, Nat.zero_ne_one.ite_eq_left_iff] at H
  obtain ⟨⟨pr, inv⟩, E⟩ := And.intro (H.1 z hz) (H.2 s hs X hX Y hY h hh k hk z hz)
  --> pr : ∀ k < nt_pick (part (part d z) 1) 239 / 1400000, k < 2 ∨ nt_pick (part (part d z) 1) 239 % k ≠ 0
  --> inv : ∀ e < nt_nE, nt_kind e ≠ 4 ∨ nt_mul (nt_test.ex d (fun z => nt_pick (part (part d z) 1) 239) z (nt_b e)) (nt_pow (nt_test.ex d (fun z => nt_pick (part (part d z) 1) 239) z (nt_b e)) (nt_pick (part (part d z) 1) 239 - 2) (nt_pick (part (part d z) 1) 239)) (nt_pick (part (part d z) 1) 239) = 1
  clear H
  obtain ⟨i, l, ep⟩ := @pick_eq 239 (part (part d z) 1)
  --> i : ℕ;  l : i < 239 + 1;  ep : nt_pick (part (part d z) 1) 239 = cand (2 ^ 40) (part (part d z) 1) i
  obtain ⟨ps, hs, hp⟩ : ∃ ps, (fun z => nt_pick (part (part d z) 1) 239) = ps ∧ ps z = nt_pick (part (part d z) 1) 239 := ⟨_, rfl, rfl⟩
  rw [hs] at inv E
  --> inv : ∀ e < nt_nE, nt_kind e ≠ 4 ∨ nt_mul (nt_test.ex d ps z (nt_b e)) (nt_pow (nt_test.ex d ps z (nt_b e)) … (nt_pick (part (part d z) 1) 239)) (nt_pick (part (part d z) 1) 239) = 1
  generalize nt_pick (part (part d z) 1) 239 = p at *
  --> p : ℕ;  pr : ∀ k < p / 1400000, k < 2 ∨ p % k ≠ 0;  ep : p = cand (2 ^ 40) (part (part d z) 1) i
  --> inv : ∀ e < nt_nE, nt_kind e ≠ 4 ∨ nt_mul (nt_test.ex d ps z (nt_b e)) (nt_pow (nt_test.ex d ps z (nt_b e)) (p - 2) p) p = 1
  --> hp : ps z = p
  have big : 2 ^ 41 ≤ p := by simp [ep, cand, M_eq]
  have P : Fact p.Prime := ⟨Nat.prime_def_le_sqrt.2 ⟨by omega, fun k h l e => (pr k (by
    --> hh : h✝ < gt_nT s X;  hk : k✝ < nt_num (gt_r s X h✝);  h : 2 ≤ k;  l : k ≤ p.sqrt;  e : k ∣ p
    --> ⊢ k < p / 1400000
    have := Nat.le_sqrt.1 l; have : 1400000 * k + 1400000 ≤ p := by zify at this big ⊢; /-> this : ↑k * ↑k ≤ ↑p;  big : 2 ^ 41 ≤ ↑p  ⊢ 1400000 * ↑k + 1400000 ≤ ↑p -/ linarith [sq_nonneg ((k : ℤ) - 1400000)]
    omega)).resolve_left h.not_gt (Nat.mod_eq_zero_of_dvd e)⟩⟩
  have mul (a b) : (nt_mul a b p : ZMod p) = a * b := by
    rw [nt_mul]; generalize 1048576 = m
    --> m : ℕ  ⊢ ↑((m * (a * (b / m) % p) + a * (b % m)) % p) = ↑a * ↑b
    conv_rhs => rw [← b.div_add_mod m]
    --> ⊢ ↑((m * (a * (b / m) % p) + a * (b % m)) % p) = ↑a * ↑(m * (b / m) + b % m)
    push_cast [ZMod.natCast_mod]; /-> ⊢ ↑m * (↑a * ↑(b / m)) + ↑a * ↑(b % m) = ↑a * (↑m * ↑(b / m) + ↑(b % m)) -/ ring
  replace inv (e l k) := (mul ..).symm.trans ((congrArg _ ((inv e l).neg_resolve_left k)).trans Nat.cast_one)
  --> inv : ∀ e < nt_nE, nt_kind e = 4 → ↑(nt_test.ex d ps z (nt_b e)) * ↑… = 1
  have sym : coord = nt_sym := by ext; /-> ⊢ coord x✝¹ x✝ = nt_sym x✝¹ x✝ -/ rw [coord, M_eq, nt_sym]
  have ex (e) : nt_test.ex d ps z e = Ex (nt_sym (part d z) · : ℕ → ZMod p) e := by
    fun_induction Ex (nt_sym (part d z) · : ℕ → ZMod p) e <;> rw [nt_test.ex] <;> split_ifs
    case case3 e h _ _ k a b => rw [hp, mul, eq_inv_of_mul_eq_one_right (inv e (of_ite h.1).2 k), a, b, div_eq_mul_inv]
    --> h✝¹ : nt_how x✝ = 1 ∧ nt_a x✝ < x✝ ∧ nt_b x✝ < x✝;  h✝ : nt_kind x✝ = 2
    --> ih2✝ : ↑(nt_test.ex d ps z (nt_a x✝)) = Ex (fun x => ↑(nt_sym (part d z) x)) (nt_a x✝)
    --> ih1✝ : ↑(nt_test.ex d ps z (nt_b x✝)) = Ex (fun x => ↑(nt_sym (part d z) x)) (nt_b x✝)
    --> ⊢ ↑((nt_test.ex d ps z (nt_a x✝) + nt_test.ex d ps z (nt_b x✝)) % ps z) = Ex (fun x => ↑(nt_sym (part d z) x)) (nt_a x✝) + Ex (fun x => ↑(nt_sym (part d z) x)) (nt_b x✝)
    all_goals clear ep hs E; simp [*, Nat.cast_pred P.1.pos, sub_eq_add_neg]
  have U (n k) : nt_test.U d ps (fun z j => nt_sym (part d z) (2 * j + 1)) s X Y z n k = Un (nt_sym (part d z) · : ℕ → ZMod p) s X Y n k := by
    induction n using Nat.strong_induction_on generalizing k with | _ n ih
    --> ih : ∀ m < n, ∀ (k : ℕ), ↑(nt_test.U d ps (fun z j => nt_sym (part d z) (2 * j + 1)) s X Y z m k) = Un (fun x => ↑(nt_sym (part d z) x)) s X Y m k
    rw [nt_test.U, Un]
    simp +contextual only [hp, push_cast, mul, ZMod.natCast_mod, ex, ih]
  refine ⟨p, P, ⟨i, l, ep⟩, fun e l k => ?_, add_neg_eq_zero.2 ?_⟩
  --> hk : k✝ < nt_num (gt_r s X h);  e : ℕ;  l : e < nt_nE;  k : nt_kind e = 4
  --> ⊢ Ex (modPt (part d z) p).x (nt_b e) ≠ 0
  · simpa [sym, ex] using left_ne_zero_of_mul_eq_one (inv e l k)
  --> ⊢ … (modPt (part d z) p) = (fun x => Want x.x s X Y h (nt_dec k)) (modPt (part d z) p)
  simpa only [sym, Want, Val, push_cast, mul, ZMod.natCast_mod, ex, U, prod_range_succ, prod_range_zero, one_mul] using congrArg (Nat.cast : ℕ → ZMod p) E

end

def enc (f : ℕ → ℕ) : ℕ → ℕ
  | 0 => 0
  | r + 1 => 8 * enc f r + nt_cl (f r)

theorem cl_lt : nt_cl k < 8 := by unfold nt_cl; /-> ⊢ (if k + 1 < min sl_R 8 then k + 1 else 0) < 8 -/ split_ifs <;> omega
theorem enc_succ : enc f (r + 1) / 8 = enc f r ∧ enc f (r + 1) % 8 = nt_cl (f r) := by have := @cl_lt (f r); rw [enc]; /-> this : nt_cl (f r) < 8  ⊢ (8 * enc f r + nt_cl (f r)) / 8 = enc f r ∧ (8 * enc f r + nt_cl (f r)) % 8 = nt_cl (f r) -/ omega
theorem enc_spec : enc f r < 8 ^ r ∧ nt_first r = enc id r ∧ (∀ c, nt_cnt r (enc f r) c = ∑ i ∈ range r, if nt_cl (f i) = c then 1 else 0) := by
  induction r <;> unfold nt_cnt nt_first
  --> ⊢ enc f 0 < 8 ^ 0 ∧ (if 0 = 0 then 0 else 8 * nt_first (0 - 1) + nt_cl (0 - 1)) = enc id 0 ∧ ∀ (c : ℕ), (if 0 = 0 then 0 else nt_cnt (0 - 1) (enc f 0 / 8) c + if enc f 0 % 8 = c then 1 else 0) = ∑ i ∈ range 0, if nt_cl (f i) = c then 1 else 0
  · simp [enc]
  --> a✝ : enc f n✝ < 8 ^ n✝ ∧ nt_first n✝ = enc id n✝ ∧ ∀ (c : ℕ), nt_cnt n✝ (enc f n✝) c = ∑ i ∈ range n✝, if nt_cl (f i) = c then 1 else 0
  --> ⊢ enc f (n✝ + 1) < 8 ^ (n✝ + 1) ∧ (if n✝ + 1 = 0 then 0 else 8 * nt_first (n✝ + 1 - 1) + nt_cl (n✝ + 1 - 1)) = enc id (n✝ + 1) ∧ ∀ (c : ℕ), (if n✝ + 1 = 0 then 0 else nt_cnt (n✝ + 1 - 1) (enc f (n✝ + 1) / 8) c + if enc f (n✝ + 1) % 8 = c then 1 else 0) = ∑ i ∈ range (n✝ + 1), if nt_cl (f i) = c then 1 else 0
  · simp [enc_succ, *, pow_succ, sum_range_succ, -sum_boole, ← Nat.div_lt_iff_lt_mul]; /-> ⊢ 8 * enc id n✝ + nt_cl n✝ = enc id (n✝ + 1) -/ rfl
theorem dig_enc (h : i < r) : nt_dig r (enc f r) i = nt_cl (f i) := by
  induction r, h using Nat.le_induction <;> rw [nt_dig] <;> simp [enc_succ, *]; /-> hmn✝ : i.succ ≤ n✝;  a✝ : nt_dig n✝ (enc f n✝) i = nt_cl (f i)  ⊢ n✝ ≤ i → nt_cl (f n✝) = nt_cl (f i) -/ omega
theorem enc_inj : enc f r = enc f' r ↔ ∀ i < r, nt_cl (f i) = nt_cl (f' i) := by
  refine ⟨fun e i h => by rw [← dig_enc h, e, dig_enc h], ?_⟩
  --> ⊢ (∀ i < r, nt_cl (f i) = nt_cl (f' i)) → enc f r = enc f' r
  induction r <;> simp_all only [Nat.forall_lt_succ_right, enc, implies_true]
theorem sw_enc (h : j + 1 < r) (e : ∀ i < r, f' i = f (if i = j then j + 1 else if i = j + 1 then j else i)) :
    nt_sw r (enc f r) j = enc f' r := by
  induction r, h using Nat.le_induction <;> rw [nt_sw] <;> simp only [enc_succ, Nat.succ_eq_add_one] <;> simp only [enc]
  --> e : ∀ i < (j + 1).succ, f' i = f (if i = j then j + 1 else if i = j + 1 then j else i)
  --> ⊢ (if j + 1 + 1 ≤ j + 2 then 8 * (8 * enc f j + nt_cl (f (j + 1))) + nt_cl (f j) else 8 * nt_sw (j + 1 + 1 - 1) (8 * enc f j + nt_cl (f j)) j + nt_cl (f (j + 1))) = 8 * (8 * enc f' j + nt_cl (f' j)) + nt_cl (f' (j + 1))
  · have := (@enc_inj j f f').2 (by grind); /-> this : enc f j = enc f' j -/ grind
  --> hmn✝ : (j + 1).succ ≤ n✝
  --> a✝ : (∀ i < n✝, f' i = f (if i = j then j + 1 else if i = j + 1 then j else i)) → nt_sw n✝ (enc f n✝) j = enc f' n✝
  --> e : ∀ i < n✝ + 1, f' i = f (if i = j then j + 1 else if i = j + 1 then j else i)
  --> ⊢ (if n✝ + 1 ≤ j + 2 then 8 * (8 * (enc f n✝ / 8) + nt_cl (f n✝)) + enc f n✝ % 8 else 8 * nt_sw (n✝ + 1 - 1) (enc f n✝) j + nt_cl (f n✝)) = 8 * enc f' n✝ + nt_cl (f' n✝)
  · grind

def pv (π : Perm (Fin q)) := clr π

theorem size_eq (π : Perm (Fin q)) (h : r ≤ q) :
    nt_size q c = nt_cnt r (enc (pv π) r) c + ∑ k : Fin q, if r ≤ k ∧ nt_cl (π k) = c then 1 else 0 := by
  rw [enc_spec.2.2, ← inter_eq_right.2 (range_mono h), ← sum_ite_mem, nt_size, sum_range, sum_range, ← Equiv.sum_comp π, ← sum_add_distrib]
  --> ⊢ (∑ i, if nt_cl ↑(π i) = c then 1 else 0) = ∑ x, ((if ↑x ∈ range r then if nt_cl (pv π ↑x) = c then 1 else 0 else 0) + if r ≤ ↑x ∧ nt_cl ↑(π x) = c then 1 else 0)
  exact sum_congr rfl fun k _ => by simp [pv, clr]; /-> k : Fin q;  x✝ : k ∈ univ  ⊢ (if nt_cl ↑(π k) = c then 1 else 0) = (if ↑k < r then if nt_cl ↑(π k) = c then 1 else 0 else 0) + if r ≤ ↑k ∧ nt_cl ↑(π k) = c then 1 else 0 -/ grind

section
variable {ι : Type} [Fintype ι] {g : ι → Perm (Fin q)} {T : ι → Matrix (paths q u) (paths q v) ℝ} {Z : List ℕ → List ℕ → ℝ} {U : ι → Vec}

variable (g T) in
def Rep (r : ℕ) (Z : List ℕ → List ℕ → ℝ) (U : ι → Vec) := ∀ π, eqv q u v r Z π = ∑ t, U t (enc (pv (g t * π)) r) • T t

theorem Rep.word (hY : Facts_Young) (hu : Lv q u) (hv : Lv q v) (hq : sl_R ≤ q) (W : Wd w r r' k) (H : Rep g T r' Z U) :
    Rep g T r (opW (opX v) w r Z) fun t => goW q w r k (U t) := by
  induction W with
  --> a✝ : r✝ < sl_R;  H : Rep g T r✝ Z U  ⊢ Rep g T r✝ (opW (opX v) 0 r✝ Z) fun t => goW q 0 r✝ 0 (U t)
  | nil => unfold opW goW nt_go; simpa using H
  | @cons w r s r' k k' hw h _ hk ih =>
    --> s k' : ℕ;  hw : w ≠ 0;  h : Op (w % 16) r s k;  a✝ : Wd (w / 16) s r' k';  hk : k = 0 ∨ k' = 0
    --> ih : Rep g T r' Z U → Rep g T s (opW (opX v) (w / 16) s Z) fun t => goW q (w / 16) s k' (U t)
    --> ⊢ Rep g T r (opW (opX v) w r Z) fun t => goW q w r (k + k') (U t)
    intro π
    --> π : Perm (Fin q)
    --> ⊢ eqv q u v r (opW (opX v) w r Z) π = ∑ t, (fun t => goW q w r (k + k') (U t)) t (enc (pv (g t * π)) r) • T t
    have l := h.lt
    --> l : r < sl_R ∧ s < sl_R ∧ (2 < w % 16 ↔ k = 0)
    unfold opW goW nt_go
    rw [if_neg hw, ← eqv_op hY hu hv (by omega) (h.ar ▸ by omega), h.ar, funext (ih H)]
    generalize w % 16 = op at h
    --> op : ℕ;  h : Op op r s k  ⊢ (long)
    clear ih H
    obtain hr | hr | ⟨hj, hr⟩ := h
    --> hr : s + 1 < sl_R;  hk : 1 = 0 ∨ k' = 0;  l : s + 1 < sl_R ∧ s < sl_R ∧ (2 < w % 16 ↔ 1 = 0)
    --> ⊢ (long)
    · simp [opF, goW, hw, enc_succ, show k' = 0 by omega]
    --> hr : r + 1 < sl_R;  a✝ : Wd (w / 16) (r + 1) r' k';  hk : 2 = 0 ∨ k' = 0
    --> l : r < sl_R ∧ r + 1 < sl_R ∧ (2 < w % 16 ↔ 2 = 0)  ⊢ (long)
    · obtain rfl : k' = 0 := by omega
      have e (π : Perm (Fin q)) (c : Fin q) (h : r ≤ c) : enc (pv (π * swap ⟨r, h.trans_lt c.2⟩ c)) (r + 1) = 8 * enc (pv π) r + nt_cl (π c) := by
        rw [enc, (enc_inj (f' := pv π)).2 fun i hi => by simp only [pv, clr, Perm.mul_apply, swap_apply_def]; /-> i : ℕ;  hi : i < r  ⊢ nt_cl (if h_1 : i < q then ↑(π (if ⟨i, h_1⟩ = ⟨r, ⋯⟩ then c else if ⟨i, h_1⟩ = c then ⟨r, ⋯⟩ else ⟨i, h_1⟩)) else 0) = nt_cl (if h : i < q then ↑(π ⟨i, h⟩) else 0) -/ grind]
        --> ⊢ 8 * enc (pv π) r + nt_cl (pv (π * swap ⟨r, ⋯⟩ c) r) = 8 * enc (pv π) r + nt_cl ↑(π c)
        simp [pv, clr, h.trans_lt c.2]
      simp only [opF, hw, ↓reduceIte, lt_irrefl, add_zero, one_ne_zero, ← mul_assoc,
        fun π c => Nat.sub_eq_of_eq_add' (@size_eq q r c π (by omega))]
      --> ⊢ (∑ x, if h : r ≤ ↑x then ∑ x_1, goW q (w / 16) (r + 1) 0 (U x_1) (enc (pv (g x_1 * π * swap ⟨r, ⋯⟩ x)) (r + 1)) • T x_1 else 0) = ∑ x, (∑ x_1 ∈ range 8, ↑((∑ k, if r ≤ ↑k ∧ nt_cl ↑((g x * π) k) = x_1 then 1 else 0) * nt_go 1 q (w / 16) (r + 1) (8 * enc (pv (g x * π)) r + x_1) 0) * U x (1 * nt_go 0 q (w / 16) (r + 1) (8 * enc (pv (g x * π)) r + x_1) 0)) • T x
      push_cast [sum_mul, sum_comm (s := range 8), sum_smul (s := univ)]
      --> ⊢ … = ∑ x, ∑ i, (∑ x_1 ∈ range 8, ↑(if r ≤ ↑i ∧ nt_cl ↑((⇑(g x) ∘ ⇑π) i) = x_1 then 1 else 0) * ↑(nt_go 1 q (w / 16) (r + 1) (8 * enc (pv (g x * π)) r + x_1) 0) * …) • T x
      rw [sum_comm]
      --> ⊢ … = ∑ y, ∑ x, (∑ x_1 ∈ range 8, ↑(if r ≤ ↑y ∧ nt_cl ↑((⇑(g x) ∘ ⇑π) y) = x_1 then 1 else 0) * … * …) • T x
      refine sum_congr rfl fun c _ => ?_
      --> c : Fin q;  x✝ : c ∈ univ
      --> ⊢ (if h : r ≤ ↑c then ∑ x, goW q (w / 16) (r + 1) 0 (U x) (enc (pv (g x * π * swap ⟨r, ⋯⟩ c)) (r + 1)) • T x else 0) = ∑ x, (∑ x_1 ∈ range 8, ↑(if r ≤ ↑c ∧ nt_cl ↑((⇑(g x) ∘ ⇑π) c) = x_1 then 1 else 0) * … * …) • T x
      by_cases h : r ≤ c <;> simp [h, e, -Perm.coe_mul, cl_lt, goW]; /-> h : r ≤ ↑c  ⊢ ∑ x, (↑(nt_go 1 q (w / 16) (r + 1) (8 * enc (pv (g x * π)) r + nt_cl ↑((g x * π) c)) 0) * U x (nt_go 0 q (w / 16) (r + 1) (8 * enc (pv (g x * π)) r + nt_cl ↑((g x * π) c)) 0)) • T x = ∑ x, (↑(nt_go 1 q (w / 16) (r + 1) (8 * enc (pv (g x * π)) r + nt_cl ↑((g x) (π c))) 0) * U x (nt_go 0 q (w / 16) (r + 1) (8 * enc (pv (g x * π)) r + nt_cl ↑((g x) (π c))) 0)) • T x -/ rfl
    --> hj : j✝ + 1 < r;  hr : r < sl_R;  a✝ : Wd (w / 16) r r' k';  hk : 0 = 0 ∨ k' = 0
    --> l : r < sl_R ∧ r < sl_R ∧ (2 < w % 16 ↔ 0 = 0)  ⊢ (long)
    · simp [opF, hw, -Perm.coe_mul, ← mul_assoc]
      --> ⊢ ∑ x, goW q (w / 16) r k' (U x) (enc (pv (g x * π * sw q j✝)) r) • T x = ∑ x, (∑ x_1 ∈ range (if k' = 2 then 8 else 1), ↑(nt_go 1 q (w / 16) r (nt_sw r (enc (pv (g x * π)) r) j✝) x_1) * U x (nt_go 0 q (w / 16) r (nt_sw r (enc (pv (g x * π)) r) j✝) x_1)) • T x
      refine sum_congr rfl fun t _ => ?_
      --> t : ι;  x✝ : t ∈ univ
      --> ⊢ goW q (w / 16) r k' (U t) (enc (pv (g t * π * sw q j✝)) r) • T t = (∑ x ∈ range (if k' = 2 then 8 else 1), ↑(nt_go 1 q (w / 16) r (nt_sw r (enc (pv (g t * π)) r) j✝) x) * U t (nt_go 0 q (w / 16) r (nt_sw r (enc (pv (g t * π)) r) j✝) x)) • T t
      rw [← sw_enc hj (f := pv (g t * π)) fun i hi => ?_]; /-> ⊢ goW q (w / 16) r k' (U t) (nt_sw r (enc (pv (g t * π)) r) j✝) • T t = … -/ rfl
      --> i : ℕ;  hi : i < r
      --> ⊢ pv (g t * π * sw q j✝) i = pv (g t * π) (if i = j✝ then j✝ + 1 else if i = j✝ + 1 then j✝ else i)
      have : i < q := by omega
      rw [← sw_val (by omega) ⟨i, this⟩]; /-> ⊢ pv (g t * π * sw q j✝) i = pv (g t * π) ↑((sw q j✝) ⟨i, this⟩) -/ simp [pv, clr, this]
end

def evalW (s X Y b : ℕ) (Z : ℕ → List ℕ → List ℕ → ℝ) (n : ℕ) : List ℕ → List ℕ → ℝ := if n < gt_nT s Y then Z n else
  have F (t : ℕ) := nt_coef s X Y n t • opW (opX (yg_sh (gt_q s) b)) (sl_ow (nt_op t)) (nt_ar (nt_n0 s X Y + n))
    (if n - nt_src t < n then evalW s X Y b Z (n - nt_src t) else 0)
  ∑ i ∈ range (nt_nt (nt_n0 s X Y + n)), F (nt_t0 (nt_n0 s X Y + n) + i)

structure Nets (s : ℕ) : Prop where
  young : Facts_Young
  slot : Facts_Slot
  net : Facts_Net
  test : (1 : ℝ) / 10 ^ 9 < law.real {d | nt_test d = 0}
  hs : s < gt_n

namespace Nets
variable (H : Nets s)
include H

theorem qr (hr : r < sl_R) : QR (gt_q s) r :=
  have h := H.net.view.2.2 s H.hs
  ⟨H.young, h.1, h.2.1, hr.trans_le H.slot.add.1⟩

theorem r_lt (hX : X < 3) (hh : h < gt_nT s X) : gt_r s X h < sl_R := by
  obtain ⟨-, -, h1, h2⟩ := H.net.net s H.hs X hX X hX
  --> h1 : ∀ h < gt_nT s X, nt_ar (nt_n0 s X X + (nt_out s X X + h)) = gt_r s X h
  --> h2 : ∀ n < nt_out s X X + gt_nT s X, 0 < nt_gauge s X X n ∧ nt_ar (nt_n0 s X X + n) < sl_R ∧ ∀ k < nt_nt (nt_n0 s X X + n), nt_term (nt_n0 s X X) n (nt_t0 (nt_n0 s X X + n) + k) = 1
  exact h1 h hh ▸ (h2 _ (by omega)).2.1

theorem idx (hr : r < sl_R) (π : Perm (Fin (gt_q s))) : nt_dec (nt_idx (enc (pv π) r)) = enc (pv π) r ∧ ¬nt_num r ≤ nt_idx (enc (pv π) r) :=
  ((H.net.idx (s / 3 % 2) (by omega) r hr _ enc_spec.1).neg_resolve_left (by rw [← gt_q]; simp [size_eq π (H.qr hr).le])).imp_right (·.not_ge)

theorem cl_eq {π} {e : Fin r ↪ Fin (gt_q s)} (h : Starts π e) (e' : Fin r' ↪ _) (hr : r < sl_R) (hr' : r' < sl_R) (hi : i < r) (hj : j < r') :
    nt_cl (pv ((permOf e')⁻¹ * π) i) = nt_cl j ↔ clr e i = clr e' j := by
  have l := hi.trans_le (H.qr hr).le
  --> l : i < gt_q s
  simp only [pv, clr, l, hi, hj, dite_true, Fin.val_inj, ← h ⟨i, hi⟩ l, ← starts_permOf (H.qr hr').le e' ⟨j, hj⟩ (hj.trans_le (H.qr hr').le)]
  --> ⊢ nt_cl ↑(((permOf e')⁻¹ * π) ⟨i, ⋯⟩) = nt_cl j ↔ π ⟨i, l⟩ = (permOf e') ⟨j, ⋯⟩
  rw [← Perm.inv_eq_iff_eq, Fin.ext_iff, Perm.mul_apply, nt_cl, nt_cl]
  --> ⊢ ((if ↑((permOf e')⁻¹ (π ⟨i, ⋯⟩)) + 1 < min sl_R 8 then ↑((permOf e')⁻¹ (π ⟨i, ⋯⟩)) + 1 else 0) = if j + 1 < min sl_R 8 then j + 1 else 0) ↔ ↑((permOf e')⁻¹ (π ⟨i, l⟩)) = ↑⟨j, ⋯⟩
  have := H.net.view.1
  --> this : sl_R ≤ 8
  grind

variable (hX : X < 3) (hY : Y < 3) (ha : a < yg_S) (hb : b < yg_S) (Z : ℕ → List ℕ → List ℕ → ℝ)
include hX hY ha hb

theorem rep (hn : n < nt_out s X Y + gt_nT s X) : Rep (fun τ : Sig s Y => (permOf τ.2)⁻¹)
    (fun τ => eqv _ (yg_sh (gt_q s) a) (yg_sh (gt_q s) b) (gt_r s Y τ.1) (Z τ.1) (permOf τ.2)) (nt_ar (nt_n0 s X Y + n)) (evalW s X Y b Z n)
    fun τ x => nt_gauge s X Y n / nt_gauge s X Y τ.1 * Un (realX τ.1) s X Y n (nt_idx x) := by
  obtain ⟨-, h1, -, h2⟩ := H.net.net s H.hs X hX Y hY
  --> h1 : ∀ h < gt_nT s Y, nt_ar (nt_n0 s X Y + h) = gt_r s Y h
  --> h2 : ∀ n < nt_out s X Y + gt_nT s X, 0 < nt_gauge s X Y n ∧ nt_ar (nt_n0 s X Y + n) < sl_R ∧ ∀ k < nt_nt (nt_n0 s X Y + n), nt_term (nt_n0 s X Y) n (nt_t0 (nt_n0 s X Y + n) + k) = 1
  induction n using Nat.strong_induction_on with | _ n ih
  --> ih : ∀ m < n, m < nt_out s X Y + gt_nT s X → Rep (fun τ => (permOf τ.snd)⁻¹) (fun τ => eqv (gt_q s) (yg_sh (gt_q s) a) (yg_sh (gt_q s) b) (gt_r s Y ↑τ.fst) (Z ↑τ.fst) (permOf τ.snd)) (nt_ar (nt_n0 s X Y + m)) (evalW s X Y b Z m) fun τ x => nt_gauge s X Y m / nt_gauge s X Y ↑τ.fst * Un (realX ↑τ.fst) s X Y m (nt_idx x)
  obtain ⟨h3, h4, h5⟩ := h2 n hn
  --> h3 : 0 < nt_gauge s X Y n;  h4 : nt_ar (nt_n0 s X Y + n) < sl_R
  --> h5 : ∀ k < nt_nt (nt_n0 s X Y + n), nt_term (nt_n0 s X Y) n (nt_t0 (nt_n0 s X Y + n) + k) = 1
  have Q := H.qr h4
  --> Q : QR (gt_q s) (nt_ar (nt_n0 s X Y + n))
  intro π
  --> π : Perm (Fin (gt_q s))
  --> ⊢ eqv (gt_q s) (yg_sh (gt_q s) a) (yg_sh (gt_q s) b) (nt_ar (nt_n0 s X Y + n)) (evalW s X Y b Z n) π = ∑ t, (fun τ x => …) t (enc (pv ((fun τ => (permOf τ.snd)⁻¹) t * π)) (nt_ar (nt_n0 s X Y + n))) • (fun τ => eqv (gt_q s) (yg_sh (gt_q s) a) (yg_sh (gt_q s) b) (gt_r s Y ↑τ.fst) (Z ↑τ.fst) (permOf τ.snd)) t
  unfold Un evalW
  by_cases l : n < gt_nT s Y <;> simp only [H.idx h4, l, ↓reduceIte]
  --> l : n < gt_nT s Y
  --> ⊢ eqv (gt_q s) (yg_sh (gt_q s) a) (yg_sh (gt_q s) b) (nt_ar (nt_n0 s X Y + n)) (Z n) π = ∑ x, (nt_gauge s X Y n / nt_gauge s X Y ↑x.fst * if enc (pv ((permOf x.snd)⁻¹ * π)) (nt_ar (nt_n0 s X Y + n)) = nt_first (nt_ar (nt_n0 s X Y + n)) then realX (↑x.fst) (2 * n + 1) else 0) • eqv (gt_q s) (yg_sh (gt_q s) a) (yg_sh (gt_q s) b) (gt_r s Y ↑x.fst) (Z ↑x.fst) (permOf x.snd)
  · rw [h1 n l] at Q h4 ⊢
    --> h4 : gt_r s Y n < sl_R;  Q : QR (gt_q s) (gt_r s Y n)
    --> ⊢ eqv (gt_q s) (yg_sh (gt_q s) a) (yg_sh (gt_q s) b) (gt_r s Y n) (Z n) π = ∑ x, (… * if enc (pv ((permOf x.snd)⁻¹ * π)) (gt_r s Y n) = nt_first (gt_r s Y n) then realX (↑x.fst) (2 * n + 1) else 0) • …
    obtain ⟨e, st⟩ : ∃ e : Fin (gt_r s Y n) ↪ _, Starts π e := ⟨(Fin.castLEEmb Q.le).trans π, fun _ _ => rfl⟩
    --> e : Fin (gt_r s Y n) ↪ Fin (gt_q s);  st : Starts π e
    have (e' : Fin _ ↪ _) : enc (pv ((permOf e')⁻¹ * π)) (gt_r s Y n) = nt_first (gt_r s Y n) ↔ e = e' := by
      rw [(enc_spec (f := id)).2.1, enc_inj, DFunLike.ext_iff, Fin.forall_iff]
      --> ⊢ (∀ i < gt_r s Y n, nt_cl (pv ((permOf e')⁻¹ * π) i) = nt_cl (id i)) ↔ ∀ (i : ℕ) (h : i < gt_r s Y n), e ⟨i, h⟩ = e' ⟨i, h⟩
      exact forall₂_congr fun i hi => (H.cl_eq st e' h4 h4 hi hi).trans (by simp [pv, clr, hi, Fin.val_inj])
    rw [Fintype.sum_sigma, Fintype.sum_eq_single (⟨n, l⟩ : Fin _) fun j ne => by simp [real_X, (Fin.val_ne_of_ne ne).symm]]
    --> ⊢ … = ∑ y, (nt_gauge s X Y n / nt_gauge s X Y ↑⟨⟨n, l⟩, y⟩.fst * if enc (pv ((permOf ⟨⟨n, l⟩, y⟩.snd)⁻¹ * π)) (gt_r s Y n) = nt_first (gt_r s Y n) then realX (↑⟨⟨n, l⟩, y⟩.fst) (2 * n + 1) else 0) • eqv (gt_q s) (yg_sh (gt_q s) a) (yg_sh (gt_q s) b) (gt_r s Y ↑⟨⟨n, l⟩, y⟩.fst) (Z ↑⟨⟨n, l⟩, y⟩.fst) (permOf ⟨⟨n, l⟩, y⟩.snd)
    simp only [this]
    --> ⊢ … = ∑ x, (nt_gauge s X Y n / nt_gauge s X Y n * if e = x then realX n (2 * n + 1) else 0) • eqv (gt_q s) (yg_sh (gt_q s) a) (yg_sh (gt_q s) b) (gt_r s Y n) (Z n) (permOf x)
    simp [real_X, h3.ne', eqv_starts H.young Q.le st]
  --> l : ¬n < gt_nT s Y  ⊢ (long)
  simp only [eqv_sum, mul_sum, sum_smul]
  rw [sum_comm]
  refine sum_congr rfl fun k hk => ?_
  --> k : ℕ;  hk : k ∈ range (nt_nt (nt_n0 s X Y + n))  ⊢ (long)
  obtain ⟨t1, t2, t3, t4, t5⟩ := of_ite (h5 k (mem_range.1 hk))
  --> t1 : 0 < nt_src (nt_t0 (nt_n0 s X Y + n) + k);  t2 : nt_src (nt_t0 (nt_n0 s X Y + n) + k) ≤ n
  --> t3 : nt_op (nt_t0 (nt_n0 s X Y + n) + k) + 1 < sl_nS
  --> t4 : sl_or (nt_op (nt_t0 (nt_n0 s X Y + n) + k)) = nt_ar (nt_n0 s X Y + n)
  --> t5 : sl_os (nt_op (nt_t0 (nt_n0 s X Y + n) + k)) = nt_ar (nt_n0 s X Y + (n - nt_src (nt_t0 (nt_n0 s X Y + n) + k)))
  --> ⊢ (long)
  generalize _ + k = t at *
  --> t : ℕ;  t1 : 0 < nt_src t;  t2 : nt_src t ≤ n;  t3 : nt_op t + 1 < sl_nS
  --> t4 : sl_or (nt_op t) = nt_ar (nt_n0 s X Y + n)
  --> t5 : sl_os (nt_op t) = nt_ar (nt_n0 s X Y + (n - nt_src t))  ⊢ (long)
  have lt : n - nt_src t < n := by omega
  obtain ⟨v1, v2, -⟩ := H.net.view
  --> v1 : sl_R ≤ 8;  v2 : sl_nS ≤ sl_nO  ⊢ (long)
  obtain ⟨-, o1, o2, -⟩ := H.slot.op.1 (nt_op t) (by omega)
  --> o1 : sl_ok (nt_op t) < 3;  o2 : sl_os (nt_op t) < sl_R  ⊢ (long)
  have W : Wd _ _ (sl_os _) (sl_ok _) := wd_of (by omega) o1 o2
  --> W : Wd (sl_ow (nt_op t)) (sl_or (nt_op t)) (sl_os (nt_op t)) (sl_ok (nt_op t))  ⊢ (long)
  rw [t4, t5] at W
  --> W : Wd (sl_ow (nt_op t)) (nt_ar (nt_n0 s X Y + n)) (nt_ar (nt_n0 s X Y + (n - nt_src t))) (sl_ok (nt_op t))
  --> ⊢ (long)
  rw [if_pos lt, (ih _ lt (lt.trans hn)).word H.young (Q.top ha) (Q.top hb) (by have := Q.lo; omega) W π, smul_sum]
  refine sum_congr rfl fun τ _ => ?_
  --> τ : Sig s Y;  x✝ : τ ∈ univ  ⊢ (long)
  simp only [smul_smul, goW, lt, if_true, real_Ex, mul_sum, nt_coef]
  have := (h2 _ (lt.trans hn)).1
  --> this : 0 < nt_gauge s X Y (n - nt_src t)  ⊢ (long)
  rw [← sum_smul]; congr 1; refine sum_congr rfl fun c hc => ?_
  --> c : ℕ;  hc : c ∈ range (if sl_ok (nt_op t) = 2 then 8 else 1)  ⊢ (long)
  simp only [nt_to, t4, not_le.1 (H.idx h4 _).2, H.idx h4, Nat.lt_of_succ_lt t3, mem_range.1 hc, and_self, if_true, ← gt_q.eq_1]
  field_simp

theorem circuit (σ : Sig s X) :
    ∑ τ, Ker s X Y σ τ • eqv _ (yg_sh (gt_q s) a) (yg_sh (gt_q s) b) (gt_r s Y τ.1) (Z τ.1) (permOf τ.2)
      = eqv _ _ _ (gt_r s X σ.1) (evalW s X Y b Z (nt_out s X Y + σ.1)) (permOf σ.2) := by
  obtain ⟨h0, -, h1, -⟩ := H.net.net s H.hs X hX Y hY
  --> h0 : gt_nT s Y ≤ nt_out s X Y
  --> h1 : ∀ h < gt_nT s X, nt_ar (nt_n0 s X Y + (nt_out s X Y + h)) = gt_r s X h
  have hr := H.r_lt hX σ.1.2
  --> hr : gt_r s X ↑σ.fst < sl_R
  have := H.rep hX hY ha hb Z (Nat.add_lt_add_left σ.1.2 _) (permOf σ.2)
  rw [h1 _ σ.1.2] at this
  refine .trans (sum_congr rfl fun τ _ => congrArg (· • _) ?_) this.symm
  --> τ : Sig s Y;  x✝ : τ ∈ univ
  --> ⊢ Ker s X Y σ τ = (fun τ x => nt_gauge s X Y (nt_out s X Y + ↑σ.fst) / nt_gauge s X Y ↑τ.fst * Un (realX ↑τ.fst) s X Y (nt_out s X Y + ↑σ.fst) (nt_idx x)) τ (enc (pv ((fun τ => (permOf τ.snd)⁻¹) τ * permOf σ.snd)) (gt_r s X ↑σ.fst))
  obtain ⟨i1, i2⟩ := H.idx hr ((permOf τ.2)⁻¹ * permOf σ.2)
  --> i1 : nt_dec (nt_idx (enc (pv ((permOf τ.snd)⁻¹ * permOf σ.snd)) (gt_r s X ↑σ.fst))) = enc (pv ((permOf τ.snd)⁻¹ * permOf σ.snd)) (gt_r s X ↑σ.fst)
  --> i2 : ¬nt_num (gt_r s X ↑σ.fst) ≤ nt_idx (enc (pv ((permOf τ.snd)⁻¹ * permOf σ.snd)) (gt_r s X ↑σ.fst))
  simp only [Un_eq H.net H.test H.hs hX hY σ.1.2 (not_le.1 i2), i1, Want, real_X, boole_mul, sum_ite_eq', mem_range, τ.1.2, ↓reduceIte, Ker, nt_gauge,
    (h0.trans (Nat.le_add_right _ σ.1)).not_gt, (Nat.le_add_right _ σ.1).not_gt, Nat.add_sub_cancel_left]
  split
  swap; /-> h✝ : ¬(X < 2 ∧ Y < 2)  ⊢ 1 = 1 / 1 * 1 -/ simp
  --> h✝ : X < 2 ∧ Y < 2  ⊢ (long)
  rename_i l
  --> l : X < 2 ∧ Y < 2  ⊢ (long)
  have v := (H.net.view.2.2 s H.hs).2.2
  --> v : ∀ X < 2, ∀ v < 4, ∀ h < gt_nT s X, ∀ i < gt_ar s X v h, gt_pos s X v h i < gt_r s X h  ⊢ (long)
  have key {i j} (hi : i < _) (hj : j < _) := ((Eq.congr (dig_enc hi) (dig_enc (f := id) hj)).trans
    (H.cl_eq (starts_permOf (H.qr hr).le σ.2) τ.2 hr (H.r_lt hY τ.1.2) hi hj)).symm
  --> key : ∀ {i j : ℕ}, i < gt_r s X ↑σ.fst → j < gt_r s Y ↑τ.fst → (clr (⇑σ.snd) i = clr (⇑τ.snd) (id j) ↔ nt_dig (gt_r s X ↑σ.fst) (enc (pv ((permOf τ.snd)⁻¹ * permOf σ.snd)) (gt_r s X ↑σ.fst)) i = nt_dig (gt_r s Y ↑τ.fst) (enc id (gt_r s Y ↑τ.fst)) j)
  --> ⊢ (long)
  replace key {u i j} (hu) (hi) (hj) := key (v X l.1 u hu _ σ.1.2 i (mem_range.1 hi)) (v Y l.2 u hu _ τ.1.2 j (mem_range.1 hj))
  --> key : ∀ {u i j : ℕ}, u < 4 → i ∈ range (gt_ar s X u ↑σ.fst) → j ∈ range (gt_ar s Y u ↑τ.fst) → (clr (⇑σ.snd) (gt_pos s X u (↑σ.fst) i) = clr (⇑τ.snd) (id (gt_pos s Y u (↑τ.fst) j)) ↔ nt_dig (gt_r s X ↑σ.fst) … (gt_pos s X u (↑σ.fst) i) = nt_dig (gt_r s Y ↑τ.fst) (enc id (gt_r s Y ↑τ.fst)) (gt_pos s Y u (↑τ.fst) j))
  --> ⊢ (long)
  simp only [one_div, div_inv_eq_mul, real_Val, (enc_spec (f := id)).2.1]
  refine congrArg (_ * ·) (prod_congr rfl fun u hu => congrArg gt_val (if_congr .rfl ?_ ?_)) <;>
    refine congrArg (gt_id _ _ _) (sum_congr rfl fun j hj => congrArg (· * _) (sum_congr rfl fun i hi => if_congr ?_ rfl rfl))
  --> u : ℕ;  hu : u ∈ range 4;  j : ℕ;  hj : j ∈ range (gt_ar s Y u ↑τ.fst);  i : ℕ
  --> hi : i ∈ range (gt_ar s X u ↑σ.fst)
  --> ⊢ clr (⇑σ.snd) (gt_pos s X u (↑σ.fst) i) = clr (⇑τ.snd) (gt_pos s Y u (↑τ.fst) j) ↔ nt_dig (gt_r s X ↑σ.fst) (enc (pv ((permOf τ.snd)⁻¹ * permOf σ.snd)) (gt_r s X ↑σ.fst)) (gt_pos s X u (↑σ.fst) i) = nt_dig (gt_r s Y ↑τ.fst) (enc id (gt_r s Y ↑τ.fst)) (gt_pos s Y u (↑τ.fst) j)
  exacts [key (mem_range.1 hu) hi hj, eq_comm.trans ((key (mem_range.1 hu) hj hi).trans eq_comm)]

end Nets
end
end Potts.Fast
end

section -- Fast.Prog
/-! The exact meaning of the stages, in Young's basis. -/
namespace Potts.Fast
noncomputable section
open Numerics Finset

/-- A vector of sector `b`, by type `h`, local shape `m`, path `j` of `b`, and coordinate `x`. -/
abbrev Blk := ℕ → ℕ → ℕ → Vec
/-- `g X d h m x α`. -/
abbrev Witness := ℕ → ℕ → Blk

section
variable (s : ℕ) (g : Witness) (X e : ℕ)

def atKey (F : ℕ → ℕ → Vec) (h m x : ℕ) : ℝ := F (pg_h e h) (pg_a s e (gt_r s X h) m x) (pg_i s e (gt_r s X h) m x)

def mask := atKey s X e fun h a i => if pg_lo s e a ≤ i ∧ i < pg_hi s X e h a then 1 else 0

def fM (h m x y : ℕ) : ℝ := atKey s X 2 (fun _ a i => (√(wt_c s a i))⁻¹) h m x * g X e h m x y

def AM (e' h m x y : ℕ) : ℝ := ∑ z ∈ range (pg_nrow s (gt_r s X h) m), mask s X 3 h m z * (g X e h m z x * g X e' h m z y)

def modeM (N : Blk) (h m x y : ℕ) : ℝ :=
  if pg_a s e (gt_r s X h) m x = pg_a s e (gt_r s X h) m y ∧ pg_p s e (gt_r s X h) m x = pg_p s e (gt_r s X h) m y
  then atKey s X e (N · · · (pg_i s e (gt_r s X h) m y)) h m x else 0

def locV (M V : Blk) : Blk := fun h m j x => ∑ y ∈ range (pg_nrow s (gt_r s X h) m), M h m x y * V h m j y

def inpW (b : ℕ) (V : Blk) (a i h : ℕ) := Eng.toWords (gt_q s) (gt_r s X h) a b fun m p j => V h m j (pg_row s (gt_r s X h) m a p i)

def kerV (Y b : ℕ) (V : Blk) : Blk := fun h m j x =>
  evalW s X Y b (inpW s Y b V (pg_rowa s (gt_r s X h) m x) (pg_rowi s (gt_r s X h) m x)) (nt_out s X Y + h)
    (Eng.word (gt_q s) (gt_r s X h) (pg_rowa s (gt_r s X h) m x) m (pg_rowj s (gt_r s X h) m x)) (Eng.word (gt_q s) (gt_r s X h) b m j)

def gramV (V W : Blk) (h m j k : ℕ) : ℝ := ∑ x ∈ range (pg_nrow s (gt_r s X h) m), V h m j x * W h m k x

/-- The trace (`kind = 0`) or the squared Frobenius norm of the Gram matrix of the columns of `n` vectors in one block. -/
def blockStat (b kind n : ℕ) (V : ℕ → Blk) (h m : ℕ) : ℝ := ∑ z ∈ range n, ∑ j ∈ range (yg_np (gt_r s X h) b m),
  if kind = 0 then gramV s X (V z) (V z) h m j j else ∑ w ∈ range n, ∑ k ∈ range (yg_np (gt_r s X h) b m), gramV s X (V z) (V w) h m j k ^ 2
end

structure Spaces (s : ℕ) : Prop extends Nets s where
  space : Facts_Space

variable {s a m r i j x : ℕ} (H : Spaces s)
include H

theorem Spaces.row_dec (hr : r < sl_R) (hm : m < yg_S) (ha : a < yg_S) (hj : j < yg_np r a m) (hi : i < wt_nI s a) :
    pg_row s r m a j i < pg_nrow s r m ∧ pg_rowa s r m (pg_row s r m a j i) = a ∧
      pg_rowj s r m (pg_row s r m a j i) = j ∧ pg_rowi s r m (pg_row s r m a j i) = i :=
  (H.space.row s H.hs r hr m hm).2 a ha j hj i hi

theorem Spaces.row_bij (hr : r < sl_R) (hm : m < yg_S) : Set.BijOn (fun x : (_ : ℕ) × (_ : ℕ) × ℕ => pg_row s r m x.1 x.2.1 x.2.2)
    ((range yg_S).sigma fun a => (range (yg_np r a m)).sigma fun _ => range (wt_nI s a)) (range (pg_nrow s r m)) := by
  refine Eng.bijOn_range (fun x => ⟨pg_rowa s r m x, pg_rowj s r m x, pg_rowi s r m x⟩) ?_ ?_
  --> ⊢ ∀ i ∈ (range yg_S).sigma …, pg_row s r m i.fst i.snd.fst i.snd.snd < pg_nrow s r m ∧ ⟨pg_rowa s r m (pg_row s r m i.fst i.snd.fst i.snd.snd), ⟨pg_rowj s r m (pg_row s r m i.fst i.snd.fst i.snd.snd), pg_rowi s r m (pg_row s r m i.fst i.snd.fst i.snd.snd)⟩⟩ = i
  · simp +contextual [H.row_dec hr hm]
  --> ⊢ pg_nrow s r m = #((range yg_S).sigma fun a => (range (yg_np r a m)).sigma fun x => range (wt_nI s a))
  · simpa using (H.space.row s H.hs r hr m hm).1

theorem Spaces.exists_row (hr : r < sl_R) (hm : m < yg_S) (hx : x < pg_nrow s r m) :
    ∃ a < yg_S, ∃ j < yg_np r a m, ∃ i < wt_nI s a, pg_row s r m a j i = x := by
  simpa [and_assoc] using (H.row_bij hr hm).2.2 (mem_range.2 hx)

theorem Spaces.sum_row (hr : r < sl_R) (hm : m < yg_S) (g : ℕ → ℝ) : ∑ x ∈ range (pg_nrow s r m), g x
    = ∑ a ∈ range yg_S, ∑ j ∈ range (yg_np r a m), ∑ i ∈ range (wt_nI s a), g (pg_row s r m a j i) := by
  have h := H.row_bij hr hm
  --> h : Set.BijOn (fun x => pg_row s r m x.fst x.snd.fst x.snd.snd) ↑((range yg_S).sigma fun a => (range (yg_np r a m)).sigma fun x => range (wt_nI s a)) ↑(range (pg_nrow s r m))
  simp only [← sum_nbij (g := g) _ h.1 h.2.1 h.2.2 fun _ _ => rfl, sum_sigma]

end
end Potts.Fast
end

section -- Lift.Loc
/-! Block families as matrices on the rows (owner: helper2). -/
namespace Potts.Lift
noncomputable section
open Numerics Young Matrix Finset Fast

variable {s X Y a b e h m : ℕ} {ι : Type}

abbrev Rows (s : ℕ) := Loc (gt_q s) (wt_nI s)
abbrev R (s : ℕ) := Matrix (Rows s) (Rows s) ℝ

structure Cls (s X : ℕ) : Prop extends Spaces s where
  hX : X < 3

def rotI (σ : Sig s X) : Matrix (Rows s) (Loc (gt_q s - gt_r s X σ.1) (pg_nrow s (gt_r s X σ.1))) ℝ :=
  .of fun i x => ∑ j : Fin (yg_np (gt_r s X σ.1) i.1 x.1),
    if x.2.1 = pg_row s (gt_r s X σ.1) x.1 i.1 j i.2.1 then rot σ.2 i.1 i.2.2 ⟨x.1, j, x.2.2⟩ else 0

theorem rotI_apply (σ : Sig s X) (i : Rows s) (m x u) : rotI σ i ⟨m, x, u⟩ = ∑ j : Fin (yg_np (gt_r s X σ.1) i.1 m),
    if x = pg_row s (gt_r s X σ.1) m i.1 j i.2.1 then rot σ.2 i.1 i.2.2 ⟨m, j, u⟩ else 0 := rfl

def loc (M : Blk) (σ : Sig s X) : R s :=
  rotI σ * blk (gt_q s - gt_r s X σ.1) (fun m => mat (pg_nrow s (gt_r s X σ.1) m) (pg_nrow s (gt_r s X σ.1) m) (M σ.1 m)) * (rotI σ)ᵀ

def dia (w : ℕ → ℕ → Vec) (σ : Sig s X) := loc (fun h m x y => if x = y then w h m x else 0) σ

def vec (b : ℕ) (V : Blk) (σ : Sig s X) : Matrix (Rows s) (Tab (gt_q s) b) ℝ :=
  rotI σ * blk (gt_q s - gt_r s X σ.1) (fun m => mat (pg_nrow s (gt_r s X σ.1) m) (yg_np (gt_r s X σ.1) b m) fun x j => V σ.1 m j x) * (rot σ.2 b)ᵀ

variable {M N V W : Blk} {w v : ℕ → ℕ → Vec} {σ : Sig s X}

theorem loc_congr (H : ∀ m < yg_S, ∀ x < pg_nrow s (gt_r s X σ.1) m, ∀ y < pg_nrow s (gt_r s X σ.1) m, M σ.1 m x y = N σ.1 m x y) :
    loc M σ = loc N σ := by
  unfold loc; congr 2; /-> ⊢ (blk (gt_q s - gt_r s X ↑σ.fst) fun m => mat (pg_nrow s (gt_r s X ↑σ.fst) m) (pg_nrow s (gt_r s X ↑σ.fst) m) (M (↑σ.fst) m)) = blk (gt_q s - gt_r s X ↑σ.fst) fun m => mat (pg_nrow s (gt_r s X ↑σ.fst) m) (pg_nrow s (gt_r s X ↑σ.fst) m) (N (↑σ.fst) m) -/ exact blk_congr fun m hm => Matrix.ext fun x y => H m hm x x.2 y y.2

theorem loc_t : (loc M σ)ᵀ = loc (fun h m x y => M h m y x) σ := by
  simp only [loc, transpose_mul, transpose_transpose, blk_transpose, mat_transpose, Matrix.mul_assoc]

theorem dia_t : (dia w σ)ᵀ = dia w σ := loc_t.trans (loc_congr (by grind))

theorem blk_lin {n} {c c' : ℕ → ℕ} (t : Finset ι) (a : ι → ℝ) (M : ι → ℕ → ℕ → Vec) :
    blk n (fun m => mat (c m) (c' m) fun x y => ∑ i ∈ t, a i * M i m x y) = ∑ i ∈ t, a i • blk n fun m => mat (c m) (c' m) (M i m) := by
  simp only [blk_smul, blk_sum]; congr; ext; /-> i✝ : Fin (c x✝);  j✝ : Fin (c' x✝)  ⊢ mat (c x✝) (c' x✝) (fun x y => ∑ i ∈ t, a i * M i x✝ x y) i✝ j✝ = (∑ i ∈ t, a i • mat (c x✝) (c' x✝) (M i x✝)) i✝ j✝ -/ simp [Matrix.sum_apply]

theorem loc_sum (t : Finset ι) (a : ι → ℝ) (M : ι → Blk) : ∑ i ∈ t, a i • loc (M i) σ = loc (fun h m x y => ∑ i ∈ t, a i * M i h m x y) σ := by
  simp [loc, blk_lin, Matrix.mul_sum, Matrix.sum_mul]

theorem vec_sum (t : Finset ι) (a : ι → ℝ) (M : ι → Blk) : ∑ i ∈ t, a i • vec b (M i) σ = vec b (fun h m x y => ∑ i ∈ t, a i * M i h m x y) σ := by
  simp [vec, blk_lin, Matrix.mul_sum, Matrix.sum_mul]

theorem loc_zero : loc (fun _ _ _ _ => 0) σ = 0 := (loc_sum (∅ : Finset ℕ) 0 0).symm
theorem vec_zero : vec b (fun _ _ _ _ => 0) σ = 0 := (vec_sum (∅ : Finset ℕ) 0 0).symm
theorem loc_smul (a : ℝ) : a • loc M σ = loc (fun h m x y => a * M h m x y) σ := by simpa using loc_sum univ ![a] ![M]
theorem loc_sub : loc M σ - loc N σ = loc (M - N) σ := by simpa using! loc_sum univ ![1, -1] ![M, N]
theorem loc_add : loc M σ + loc N σ = loc (M + N) σ := by simpa using! loc_sum univ 1 ![M, N]
theorem vec_add (a : ℝ) : vec b V σ + a • vec b W σ = vec b (V + a • W) σ := by simpa using! vec_sum univ ![1, a] ![V, W]

namespace Cls
variable (H : Cls s X)
include H

theorem arT (hh : h < gt_nT s X) : gt_r s X h < sl_R := H.r_lt H.hX hh
theorem qrT (hh : h < gt_nT s X) : Eng.QR (gt_q s) (gt_r s X h) := H.qr (H.arT hh)

theorem rotI_sum (σ : Sig s X) (i : Rows s) (m : Fin yg_S) (u) (g : ℕ → ℝ) :
    ∑ x : Fin (pg_nrow s (gt_r s X σ.1) m), rotI σ i ⟨m, x, u⟩ * g x
    = ∑ j, rot σ.2 i.1 i.2.2 ⟨m, j, u⟩ * g (pg_row s (gt_r s X σ.1) m i.1 j i.2.1) := by
  simp only [rotI_apply, Finset.sum_mul]
  --> ⊢ ∑ x, ∑ i_1, (if ↑x = pg_row s (gt_r s X ↑σ.fst) ↑m ↑i.fst ↑i_1 ↑i.snd.1 then rot σ.snd (↑i.fst) i.snd.2 ⟨m, (i_1, u)⟩ else 0) * g ↑x = …
  rw [sum_comm]
  --> ⊢ ∑ y, ∑ x, (if ↑x = pg_row s (gt_r s X ↑σ.fst) ↑m ↑i.fst ↑y ↑i.snd.1 then rot σ.snd (↑i.fst) i.snd.2 ⟨m, (y, u)⟩ else 0) * g ↑x = …
  refine sum_congr rfl fun j _ => ?_
  --> j : Fin (yg_np (gt_r s X ↑σ.fst) ↑i.fst ↑m);  x✝ : j ∈ univ
  --> ⊢ ∑ x, (if ↑x = pg_row s (gt_r s X ↑σ.fst) ↑m ↑i.fst ↑j ↑i.snd.1 then … else 0) * g ↑x = rot σ.snd (↑i.fst) i.snd.2 ⟨m, (j, u)⟩ * …
  refine (Fintype.sum_eq_single (Fin.mk _ (H.row_dec (H.arT σ.1.2) m.2 i.1.2 j.2 i.2.1.2).1) fun x hx => ?_).trans (by simp)
  --> x : Fin (pg_nrow s (gt_r s X ↑σ.fst) ↑m)
  --> hx : x ≠ ⟨pg_row s (gt_r s X ↑σ.fst) ↑m ↑i.fst ↑j ↑i.snd.1, ⋯⟩
  --> ⊢ (if ↑x = pg_row s (gt_r s X ↑σ.fst) ↑m ↑i.fst ↑j ↑i.snd.1 then rot σ.snd (↑i.fst) i.snd.2 ⟨m, (j, u)⟩ else 0) * g ↑x = 0
  rw [if_neg (Fin.val_ne_of_ne hx), zero_mul]

theorem rotI_blk (σ : Sig s X) (i : Rows s) (c : ℕ → ℕ) (Y : ℕ → ℕ → ℕ → ℝ) :
    (rotI σ * blk (gt_q s - gt_r s X σ.1) fun m => mat (pg_nrow s (gt_r s X σ.1) m) (c m) (Y m)) i
      = (rot σ.2 i.1 * blk (gt_q s - gt_r s X σ.1) fun m => mat (yg_np (gt_r s X σ.1) i.1 m) (c m)
          fun j => Y m (pg_row s (gt_r s X σ.1) m i.1 j i.2.1)) i.2.2 := by
  ext ⟨m, y, u⟩
  --> m : Fin yg_S;  y : Fin (c ↑m);  u : Tab (gt_q s - gt_r s X ↑σ.fst) ↑m
  --> ⊢ … i ⟨m, (y, u)⟩ = … i.snd.2 ⟨m, (y, u)⟩
  rw [mul_blk_apply, mul_blk_apply]
  --> ⊢ ∑ i_1, rotI σ i ⟨m, (i_1, u)⟩ * mat (pg_nrow s (gt_r s X ↑σ.fst) ↑m) (c ↑m) (Y ↑m) i_1 y = ∑ i_1, rot σ.snd (↑i.fst) i.snd.2 ⟨m, (i_1, u)⟩ * mat (yg_np (gt_r s X ↑σ.fst) ↑i.fst ↑m) (c ↑m) (fun j => Y (↑m) (pg_row s (gt_r s X ↑σ.fst) (↑m) (↑i.fst) j ↑i.snd.1)) i_1 y
  exact H.rotI_sum σ i m u (Y m · y)

theorem rotI_conj (σ : Sig s X) (x y : Rows s) (Y : ℕ → ℕ → ℕ → ℝ) :
    (rotI σ * blk (gt_q s - gt_r s X σ.1) (fun m => mat (pg_nrow s (gt_r s X σ.1) m) (pg_nrow s (gt_r s X σ.1) m) (Y m)) * (rotI σ)ᵀ) x y
      = (rot σ.2 x.1 * blk (gt_q s - gt_r s X σ.1) (fun m => mat (yg_np (gt_r s X σ.1) x.1 m) (yg_np (gt_r s X σ.1) y.1 m) fun j k =>
        Y m (pg_row s (gt_r s X σ.1) m x.1 j x.2.1) (pg_row s (gt_r s X σ.1) m y.1 k y.2.1)) * (rot σ.2 y.1)ᵀ) x.2.2 y.2.2 := by
  rw [Matrix.mul_apply, H.rotI_blk, ← Matrix.mul_apply, Matrix.mul_assoc, Matrix.mul_assoc]
  --> ⊢ (rot σ.snd ↑x.fst * ((blk (gt_q s - gt_r s X ↑σ.fst) fun m => mat … (pg_nrow s (gt_r s X ↑σ.fst) m) fun j => Y m …) * (rotI σ)ᵀ)) x.snd.2 y = (rot σ.snd ↑x.fst * ((blk (gt_q s - gt_r s X ↑σ.fst) fun m => mat (yg_np (gt_r s X ↑σ.fst) (↑x.fst) m) (yg_np (gt_r s X ↑σ.fst) (↑y.fst) m) fun j k => Y m (pg_row s (gt_r s X ↑σ.fst) m (↑x.fst) j ↑x.snd.1) …) * (rot σ.snd ↑y.fst)ᵀ)) x.snd.2 y.snd.2
  refine congrArg (rot σ.2 x.1 x.2.2 ⬝ᵥ ·) (funext fun ⟨m, j, u⟩ => ?_)
  --> x✝ : Loc (gt_q s - gt_r s X ↑σ.fst) (yg_np (gt_r s X ↑σ.fst) ↑x.fst);  m : Fin yg_S
  --> j : Fin (yg_np (gt_r s X ↑σ.fst) ↑x.fst ↑m);  u : Tab (gt_q s - gt_r s X ↑σ.fst) ↑m
  --> ⊢ … ⟨m, (j, u)⟩ y = … ⟨m, (j, u)⟩ y.snd.2
  simp only [blk_mul_apply, transpose_apply, mat_apply, mul_comm (Y ..)]
  --> ⊢ ∑ j_1, rotI σ y ⟨m, (j_1, u)⟩ * Y (↑m) (pg_row s (gt_r s X ↑σ.fst) ↑m ↑x.fst ↑j ↑x.snd.1) ↑j_1 = ∑ j_1, rot σ.snd (↑y.fst) y.snd.2 ⟨m, (j_1, u)⟩ * Y (↑m) (pg_row s (gt_r s X ↑σ.fst) ↑m ↑x.fst ↑j ↑x.snd.1) (pg_row s (gt_r s X ↑σ.fst) ↑m ↑y.fst ↑j_1 ↑y.snd.1)
  exact H.rotI_sum σ y m u (Y m _)

theorem orth_rotI (σ : Sig s X) : Orth (rotI σ) := by
  have Q := H.qrT σ.1.2
  --> Q : Eng.QR (gt_q s) (gt_r s X ↑σ.fst)
  have hr := H.arT σ.1.2
  --> hr : gt_r s X ↑σ.fst < sl_R
  have := Q.bd
  --> this : 29 ≤ gt_q s ∧ gt_q s < 31 ∧ gt_r s X ↑σ.fst < 10
  refine .of_card ?_ ?_
  --> ⊢ Fintype.card (Rows s) = Fintype.card (Loc (gt_q s - gt_r s X ↑σ.fst) (pg_nrow s (gt_r s X ↑σ.fst)))
  · rw [Eng.card_Loc H.young (by omega) Q.hi, Eng.card_Loc H.young (by omega) (by omega), sum_range, sum_range]
    --> ⊢ ∑ i, wt_nI s ↑i * yg_dim (gt_q s) ↑i = ∑ i, pg_nrow s (gt_r s X ↑σ.fst) ↑i * yg_dim (gt_q s - gt_r s X ↑σ.fst) ↑i
    simp only [(H.space.row s H.hs _ hr _ (Fin.is_lt _)).1, sum_range, Finset.mul_sum, Finset.sum_mul,
      ← ((H.young.word _ Q.hi _ Q.lt _ (Fin.is_lt _)).resolve_left Q.lo.not_gt).1]
    --> ⊢ ∑ x, ∑ i, wt_nI s ↑x * (yg_np (gt_r s X ↑σ.fst) ↑x ↑i * …) = ∑ x, ∑ i, yg_np (gt_r s X ↑σ.fst) ↑i ↑x * wt_nI s ↑i * yg_dim (gt_q s - gt_r s X ↑σ.fst) ↑x
    rw [sum_comm]; /-> ⊢ ∑ y, ∑ x, wt_nI s ↑x * (yg_np (gt_r s X ↑σ.fst) ↑x ↑y * yg_dim (gt_q s - gt_r s X ↑σ.fst) ↑y) = … -/ simp only [mul_assoc, mul_left_comm]
  --> ⊢ rotI σ * (rotI σ)ᵀ = 1
  ext x y
  --> x y : Rows s  ⊢ (rotI σ * (rotI σ)ᵀ) x y = 1 x y
  have key (m u) := H.rotI_sum σ x m u fun k => ∑ j : Fin (yg_np (gt_r s X σ.1) y.1 m),
    if k = pg_row s (gt_r s X σ.1) m y.1 j y.2.1 then rot σ.2 y.1 y.2.2 ⟨m, j, u⟩ else 0
  --> key : ∀ (m : Fin yg_S) (u : Tab (gt_q s - gt_r s X ↑σ.fst) ↑m), (∑ x_1, rotI σ x ⟨m, (x_1, u)⟩ * ∑ j, if ↑x_1 = pg_row s (gt_r s X ↑σ.fst) ↑m ↑y.fst ↑j ↑y.snd.1 then rot σ.snd (↑y.fst) y.snd.2 ⟨m, (j, u)⟩ else 0) = ∑ j, rot σ.snd (↑x.fst) x.snd.2 ⟨m, (j, u)⟩ * ∑ j_1, if pg_row s (gt_r s X ↑σ.fst) ↑m ↑x.fst ↑j ↑x.snd.1 = pg_row s (gt_r s X ↑σ.fst) ↑m ↑y.fst ↑j_1 ↑y.snd.1 then rot σ.snd (↑y.fst) y.snd.2 ⟨m, (j_1, u)⟩ else 0
  have inj (m : Fin yg_S) (j : Fin (yg_np (gt_r s X σ.1) x.1 m)) (k : Fin (yg_np (gt_r s X σ.1) y.1 m)) :
      pg_row s (gt_r s X σ.1) m x.1 j x.2.1 = pg_row s (gt_r s X σ.1) m y.1 k y.2.1 ↔ x.1 = y.1 ∧ x.2.1.1 = y.2.1 ∧ j.1 = k := by
    refine ⟨fun e => ?_, fun e => by rw [e.2.1, e.2.2, e.1]⟩
    --> e : pg_row s (gt_r s X ↑σ.fst) ↑m ↑x.fst ↑j ↑x.snd.1 = pg_row s (gt_r s X ↑σ.fst) ↑m ↑y.fst ↑k ↑y.snd.1
    --> ⊢ x.fst = y.fst ∧ ↑x.snd.1 = ↑y.snd.1 ∧ ↑j = ↑k
    have h1 := H.row_dec hr m.2 x.1.2 j.2 x.2.1.2
    --> h1 : pg_row s (gt_r s X ↑σ.fst) ↑m ↑x.fst ↑j ↑x.snd.1 < pg_nrow s (gt_r s X ↑σ.fst) ↑m ∧ pg_rowa s (gt_r s X ↑σ.fst) (↑m) (pg_row s (gt_r s X ↑σ.fst) ↑m ↑x.fst ↑j ↑x.snd.1) = ↑x.fst ∧ pg_rowj s (gt_r s X ↑σ.fst) (↑m) (pg_row s (gt_r s X ↑σ.fst) ↑m ↑x.fst ↑j ↑x.snd.1) = ↑j ∧ pg_rowi s (gt_r s X ↑σ.fst) (↑m) (pg_row s (gt_r s X ↑σ.fst) ↑m ↑x.fst ↑j ↑x.snd.1) = ↑x.snd.1
    have h2 := H.row_dec hr m.2 y.1.2 k.2 y.2.1.2
    --> h2 : pg_row s (gt_r s X ↑σ.fst) ↑m ↑y.fst ↑k ↑y.snd.1 < pg_nrow s (gt_r s X ↑σ.fst) ↑m ∧ pg_rowa s (gt_r s X ↑σ.fst) (↑m) (pg_row s (gt_r s X ↑σ.fst) ↑m ↑y.fst ↑k ↑y.snd.1) = ↑y.fst ∧ pg_rowj s (gt_r s X ↑σ.fst) (↑m) (pg_row s (gt_r s X ↑σ.fst) ↑m ↑y.fst ↑k ↑y.snd.1) = ↑k ∧ pg_rowi s (gt_r s X ↑σ.fst) (↑m) (pg_row s (gt_r s X ↑σ.fst) ↑m ↑y.fst ↑k ↑y.snd.1) = ↑y.snd.1
    rw [e] at h1; /-> h1 : pg_row s (gt_r s X ↑σ.fst) ↑m ↑y.fst ↑k ↑y.snd.1 < pg_nrow s (gt_r s X ↑σ.fst) ↑m ∧ pg_rowa s (gt_r s X ↑σ.fst) (↑m) (pg_row s (gt_r s X ↑σ.fst) ↑m ↑y.fst ↑k ↑y.snd.1) = ↑x.fst ∧ pg_rowj s (gt_r s X ↑σ.fst) (↑m) (pg_row s (gt_r s X ↑σ.fst) ↑m ↑y.fst ↑k ↑y.snd.1) = ↑j ∧ pg_rowi s (gt_r s X ↑σ.fst) (↑m) (pg_row s (gt_r s X ↑σ.fst) ↑m ↑y.fst ↑k ↑y.snd.1) = ↑x.snd.1 -/ omega
  rw [Matrix.mul_apply, Fintype.sum_sigma]
  --> ⊢ ∑ x_1, ∑ y_1, rotI σ x ⟨x_1, y_1⟩ * (rotI σ)ᵀ ⟨x_1, y_1⟩ y = 1 x y
  refine (sum_congr rfl fun m _ => (Fintype.sum_prod_type_right _).trans (sum_congr rfl fun u _ => key m u)).trans ?_
  --> ⊢ (∑ m, ∑ u, ∑ j, rot σ.snd (↑x.fst) x.snd.2 ⟨m, (j, u)⟩ * ∑ j_1, if pg_row s (gt_r s X ↑σ.fst) ↑m ↑x.fst ↑j ↑x.snd.1 = pg_row s (gt_r s X ↑σ.fst) ↑m ↑y.fst ↑j_1 ↑y.snd.1 then rot σ.snd (↑y.fst) y.snd.2 ⟨m, (j_1, u)⟩ else 0) = 1 x y
  simp only [inj]
  --> ⊢ (∑ x_1, ∑ x_2, ∑ x_3, rot σ.snd (↑x.fst) x.snd.2 ⟨x_1, (x_3, x_2)⟩ * ∑ x_4, if x.fst = y.fst ∧ ↑x.snd.1 = ↑y.snd.1 ∧ ↑x_3 = ↑x_4 then rot σ.snd (↑y.fst) y.snd.2 ⟨x_1, (x_4, x_2)⟩ else 0) = 1 x y
  clear key inj
  obtain ⟨a, i, t⟩ := x
  --> a : Fin yg_S;  i : Fin (wt_nI s ↑a);  t : Tab (gt_q s) ↑a
  --> ⊢ (∑ x, ∑ x_1, ∑ x_2, rot σ.snd ↑⟨a, (i, t)⟩.fst ⟨a, (i, t)⟩.snd.2 ⟨x, (x_2, x_1)⟩ * ∑ x_3, if ⟨a, (i, t)⟩.fst = y.fst ∧ ↑⟨a, (i, t)⟩.snd.1 = ↑y.snd.1 ∧ ↑x_2 = ↑x_3 then rot σ.snd (↑y.fst) y.snd.2 ⟨x, (x_3, x_1)⟩ else 0) = 1 ⟨a, (i, t)⟩ y
  obtain ⟨b, k, w⟩ := y
  --> b : Fin yg_S;  k : Fin (wt_nI s ↑b);  w : Tab (gt_q s) ↑b
  --> ⊢ (∑ x, ∑ x_1, ∑ x_2, … * ∑ x_3, if ⟨a, (i, t)⟩.fst = ⟨b, (k, w)⟩.fst ∧ ↑⟨a, (i, t)⟩.snd.1 = ↑⟨b, (k, w)⟩.snd.1 ∧ ↑x_2 = ↑x_3 then rot σ.snd ↑⟨b, (k, w)⟩.fst ⟨b, (k, w)⟩.snd.2 ⟨x, (x_3, x_1)⟩ else 0) = 1 ⟨a, (i, t)⟩ ⟨b, (k, w)⟩
  obtain ne | rfl := ne_or_eq a b
  --> ne : a ≠ b
  · simp [ne]
  --> k : Fin (wt_nI s ↑a);  w : Tab (gt_q s) ↑a
  --> ⊢ (∑ x, ∑ x_1, ∑ x_2, … * ∑ x_3, if ⟨a, (i, t)⟩.fst = ⟨a, (k, w)⟩.fst ∧ ↑⟨a, (i, t)⟩.snd.1 = ↑⟨a, (k, w)⟩.snd.1 ∧ ↑x_2 = ↑x_3 then rot σ.snd ↑⟨a, (k, w)⟩.fst ⟨a, (k, w)⟩.snd.2 ⟨x, (x_3, x_1)⟩ else 0) = 1 ⟨a, (i, t)⟩ ⟨a, (k, w)⟩
  obtain ne | rfl := ne_or_eq i k
  --> ne : i ≠ k
  · simp [ne, Fin.val_inj]
  --> ⊢ (∑ x, ∑ x_1, ∑ x_2, … * ∑ x_3, if ⟨a, (i, t)⟩.fst = ⟨a, (i, w)⟩.fst ∧ ↑⟨a, (i, t)⟩.snd.1 = ↑⟨a, (i, w)⟩.snd.1 ∧ ↑x_2 = ↑x_3 then rot σ.snd ↑⟨a, (i, w)⟩.fst ⟨a, (i, w)⟩.snd.2 ⟨x, (x_3, x_1)⟩ else 0) = 1 ⟨a, (i, t)⟩ ⟨a, (i, w)⟩
  have := congrFun₂ (orth_rot σ.2 Q a.2).1 t w
  --> this : (rot σ.snd ↑a * (rot σ.snd ↑a)ᵀ) t w = 1 t w
  simp only [Matrix.mul_apply, Fintype.sum_sigma, Fintype.sum_prod_type_right] at this
  --> this : ∑ x, ∑ y, ∑ x_1, rot σ.snd (↑a) t ⟨x, (x_1, y)⟩ * (rot σ.snd ↑a)ᵀ ⟨x, (x_1, y)⟩ w = 1 t w
  simpa [Fin.val_inj, one_apply] using this

theorem loc_apply (x y) : loc M σ x y = pair σ.2 x.1 y.1 (fun m j k =>
    M σ.1 m (pg_row s (gt_r s X σ.1) m x.1 j x.2.1) (pg_row s (gt_r s X σ.1) m y.1 k y.2.1)) x.2.2 y.2.2 := H.rotI_conj ..

theorem vec_apply (x t) : vec b V σ x t = pair σ.2 x.1 b (fun m p j => V σ.1 m j (pg_row s (gt_r s X σ.1) m x.1 p x.2.1)) x.2.2 t :=
  congrArg (· ⬝ᵥ rot σ.2 b t) (H.rotI_blk σ x _ _)

omit H in
theorem cancel {κ ν μ : Type} [Fintype μ] [DecidableEq μ] {n c d e} {O : Matrix μ (Loc n d) ℝ} (h : Orth O)
    (A : Matrix κ (Loc n c) ℝ) (B : Matrix (Loc n e) ν ℝ) (M N : ℕ → ℕ → Vec) :
    A * blk n (fun m => mat (c m) (d m) (M m)) * Oᵀ * (O * blk n (fun m => mat (d m) (e m) (N m)) * B)
      = A * blk n (fun m => mat (c m) (e m) fun x y => ∑ z ∈ range (d m), M m x z * N m z y) * B := by
  simp only [← Matrix.mul_assoc]
  --> ⊢ (… * O * …) * B = …
  rw [Matrix.mul_assoc _ Oᵀ, h.2, Matrix.mul_one, Matrix.mul_assoc A, blk_mul]
  --> ⊢ (A * blk n fun m => mat (c m) (d m) (M m) * mat (d m) (e m) (N m)) * B = …
  simp only [mat_mul]

theorem loc_mul : loc M σ * loc N σ = loc (fun h m x y => ∑ z ∈ range (pg_nrow s (gt_r s X h) m), M h m x z * N h m z y) σ :=
  cancel (H.orth_rotI σ) ..

theorem loc_vec : loc M σ * vec b V σ = vec b (locV s X M V) σ := cancel (H.orth_rotI σ) ..

theorem vec_mul (hb : b < yg_S) :
    vec b V σ * (vec b W σ)ᵀ = loc (fun h m x y => ∑ j ∈ range (yg_np (gt_r s X h) b m), V h m j x * W h m j y) σ := by
  rw [vec.eq_1 b W, transpose_mul, transpose_mul, blk_transpose, ← Matrix.mul_assoc _ᵀ]
  --> ⊢ vec b V σ * (((rot σ.snd b)ᵀᵀ * blk (gt_q s - gt_r s X ↑σ.fst) fun m => (mat (pg_nrow s (gt_r s X ↑σ.fst) m) (yg_np (gt_r s X ↑σ.fst) b m) fun x j => W (↑σ.fst) m j x)ᵀ) * (rotI σ)ᵀ) = …
  exact cancel (orth_rot σ.2 (H.qrT σ.1.2) hb) ..

theorem dia_vec : dia w σ * vec b V σ = vec b (fun h m j x => w h m x * V h m j x) σ := by
  rw [dia, H.loc_vec, vec, vec]; congr; ext; /-> i✝ : Fin (pg_nrow s (gt_r s X ↑σ.fst) x✝);  j✝ : Fin (yg_np (gt_r s X ↑σ.fst) b x✝)  ⊢ mat (pg_nrow s (gt_r s X ↑σ.fst) x✝) (yg_np (gt_r s X ↑σ.fst) b x✝) (fun x j => locV s X (fun h m x y => if x = y then w h m x else 0) V (↑σ.fst) x✝ j x) i✝ j✝ = mat (pg_nrow s (gt_r s X ↑σ.fst) x✝) (yg_np (gt_r s X ↑σ.fst) b x✝) (fun x j => w (↑σ.fst) x✝ x * V (↑σ.fst) x✝ j x) i✝ j✝ -/ simp [locV]

theorem dia_mul : dia w σ * loc M σ = loc (fun h m x y => w h m x * M h m x y) σ := H.loc_mul.trans (loc_congr (by simp +contextual))
theorem mul_dia : loc M σ * dia w σ = loc (fun h m x y => M h m x y * w h m y) σ := H.loc_mul.trans (loc_congr (by simp +contextual))
theorem dia_dia : dia w σ * dia v σ = dia (w * v) σ := H.dia_mul.trans (loc_congr (by simp))

theorem loc_mode (he : ¬e < 2) : loc (modeM s X e N) σ = blk _ fun a => mat (wt_nI s a) (wt_nI s a) (N 0 a) := by
  ext ⟨a, i, t⟩ ⟨b, k, u⟩
  --> a : Fin yg_S;  i : Fin (wt_nI s ↑a);  t : Tab (gt_q s) ↑a;  b : Fin yg_S;  k : Fin (wt_nI s ↑b)
  --> u : Tab (gt_q s) ↑b
  --> ⊢ loc (modeM s X e N) σ ⟨a, (i, t)⟩ ⟨b, (k, u)⟩ = blk (gt_q s) (fun a => mat (wt_nI s a) (wt_nI s a) (N 0 a)) ⟨a, (i, t)⟩ ⟨b, (k, u)⟩
  rw [H.loc_apply, pair_congr (y := fun _ j l => if a = b ∧ j = l then N 0 a i k else 0) _ fun m hm j hj l hl => by
    --> m : ℕ;  hm : m < yg_S;  j : ℕ;  hj : j < yg_np (gt_r s X ↑σ.fst) (↑⟨a, (i, t)⟩.fst) m;  l : ℕ
    --> hl : l < yg_np (gt_r s X ↑σ.fst) (↑⟨b, (k, u)⟩.fst) m
    --> ⊢ modeM s X e N (↑σ.fst) m (pg_row s (gt_r s X ↑σ.fst) m (↑⟨a, (i, t)⟩.fst) j ↑⟨a, (i, t)⟩.snd.1) (pg_row s (gt_r s X ↑σ.fst) m (↑⟨b, (k, u)⟩.fst) l ↑⟨b, (k, u)⟩.snd.1) = if a = b ∧ j = l then N 0 ↑a ↑i ↑k else 0
    simp [modeM, atKey, pg_a, pg_p, pg_i, pg_h, he, H.row_dec (H.arT σ.1.2) hm, hj, hl, Fin.val_inj]]
  --> ⊢ pair σ.snd (↑⟨a, (i, t)⟩.fst) (↑⟨b, (k, u)⟩.fst) (fun x j l => if a = b ∧ j = l then N 0 ↑a ↑i ↑k else 0) ⟨a, (i, t)⟩.snd.2 ⟨b, (k, u)⟩.snd.2 = …
  obtain ne | rfl := ne_or_eq a b
  --> ne : a ≠ b
  · simp [blk_apply_ne, ne, pair, show ∀ a b, (mat a b fun _ _ => 0) = 0 from fun _ _ => rfl, blk_zero]
  --> k : Fin (wt_nI s ↑a);  u : Tab (gt_q s) ↑a
  --> ⊢ pair σ.snd (↑⟨a, (i, t)⟩.fst) (↑⟨a, (k, u)⟩.fst) (fun x j l => if a = a ∧ j = l then N 0 ↑a ↑i ↑k else 0) ⟨a, (i, t)⟩.snd.2 ⟨a, (k, u)⟩.snd.2 = blk (gt_q s) … ⟨a, (i, t)⟩ ⟨a, (k, u)⟩
  have (n) (c : ℝ) : (mat n n fun j l => if j = l then c else 0) = c • 1 := by ext; /-> i✝ j✝ : Fin n  ⊢ mat n n (fun j l => if j = l then c else 0) i✝ j✝ = (c • 1) i✝ j✝ -/ simp [one_apply, Fin.val_inj]
  simp [pair, this, ← blk_smul, blk_one, (orth_rot σ.2 (H.qrT σ.1.2) a.2).1, one_apply]

theorem mode_diag : loc (modeM s X e fun h a i j => if i = j then w h a i else 0) σ = dia (atKey s X e w) σ := by
  refine loc_congr fun m hm x hx y hy => (ite_and ..).symm.trans (if_congr ⟨?_, by simp +contextual⟩ rfl rfl)
  --> m : ℕ;  hm : m < yg_S;  x : ℕ;  hx : x < pg_nrow s (gt_r s X ↑σ.fst) m;  y : ℕ
  --> hy : y < pg_nrow s (gt_r s X ↑σ.fst) m
  --> ⊢ (pg_a s e (gt_r s X ↑σ.fst) m x = pg_a s e (gt_r s X ↑σ.fst) m y ∧ pg_p s e (gt_r s X ↑σ.fst) m x = pg_p s e (gt_r s X ↑σ.fst) m y) ∧ pg_i s e (gt_r s X ↑σ.fst) m x = pg_i s e (gt_r s X ↑σ.fst) m y → x = y
  have hr := H.arT σ.1.2
  --> hr : gt_r s X ↑σ.fst < sl_R
  obtain ⟨a, ha, j, hj, i, hi, rfl⟩ := H.exists_row hr hm hx
  --> a : ℕ;  ha : a < yg_S;  j : ℕ;  hj : j < yg_np (gt_r s X ↑σ.fst) a m;  i : ℕ;  hi : i < wt_nI s a
  --> hx : pg_row s (gt_r s X ↑σ.fst) m a j i < pg_nrow s (gt_r s X ↑σ.fst) m
  --> ⊢ (pg_a s e (gt_r s X ↑σ.fst) m (pg_row s (gt_r s X ↑σ.fst) m a j i) = pg_a s e (gt_r s X ↑σ.fst) m y ∧ pg_p s e (gt_r s X ↑σ.fst) m (pg_row s (gt_r s X ↑σ.fst) m a j i) = pg_p s e (gt_r s X ↑σ.fst) m y) ∧ pg_i s e (gt_r s X ↑σ.fst) m (pg_row s (gt_r s X ↑σ.fst) m a j i) = pg_i s e (gt_r s X ↑σ.fst) m y → pg_row s (gt_r s X ↑σ.fst) m a j i = y
  obtain ⟨b, hb, l, hl, k, hk, rfl⟩ := H.exists_row hr hm hy
  --> b : ℕ;  hb : b < yg_S;  l : ℕ;  hl : l < yg_np (gt_r s X ↑σ.fst) b m;  k : ℕ;  hk : k < wt_nI s b
  --> hy : pg_row s (gt_r s X ↑σ.fst) m b l k < pg_nrow s (gt_r s X ↑σ.fst) m
  --> ⊢ (… = pg_a s e (gt_r s X ↑σ.fst) m (pg_row s (gt_r s X ↑σ.fst) m b l k) ∧ … = pg_p s e (gt_r s X ↑σ.fst) m (pg_row s (gt_r s X ↑σ.fst) m b l k)) ∧ … = pg_i s e (gt_r s X ↑σ.fst) m (pg_row s (gt_r s X ↑σ.fst) m b l k) → pg_row s (gt_r s X ↑σ.fst) m a j i = pg_row s (gt_r s X ↑σ.fst) m b l k
  simp only [pg_a, pg_p, pg_i, H.row_dec hr hm ha hj hi, H.row_dec hr hm hb hl hk]
  --> ⊢ ((((if e < 2 then m else a) = if e < 2 then m else b) ∧ (if e < 2 then 0 else j) = if e < 2 then 0 else l) ∧ (if e < 2 then pg_row s (gt_r s X ↑σ.fst) m a j i else i) = if e < 2 then pg_row s (gt_r s X ↑σ.fst) m b l k else k) → …
  split_ifs <;> simp +contextual

theorem dia_mode (he : ¬e < 2) : dia (atKey s X e w) σ = diagonal fun i => w 0 i.1 i.2.1 := by
  rw [← H.mode_diag, H.loc_mode he]
  --> ⊢ (blk (gt_q s) fun a => mat (wt_nI s a) (wt_nI s a) fun i j => if i = j then w 0 a i else 0) = …
  exact (blk_congr fun _ _ => by ext; simp [diagonal, Fin.val_inj]).trans (blk_diagonal fun a i => w 0 a i)

theorem dia_type (c : Vec) : dia (fun h _ _ => c h) σ = c σ.1 • 1 :=
  (H.dia_mode (w := fun _ _ _ => c σ.1) (lt_irrefl 2)).trans (smul_one_eq_diagonal _).symm

theorem trace_loc : ∑ σ : Sig s X, trace (loc M σ)
    = ∑ h ∈ range (gt_nT s X), ∑ m ∈ range yg_S, mult (gt_q s) (gt_r s X h) m * ∑ x ∈ range (pg_nrow s (gt_r s X h) m), M h m x x := by
  simp only [loc, trace_mul_cycle _ _ _ᵀ, (H.orth_rotI _).2, one_mul]
  --> ⊢ ∑ σ, (blk (gt_q s - gt_r s X ↑σ.fst) fun m => mat (pg_nrow s (gt_r s X ↑σ.fst) m) (pg_nrow s (gt_r s X ↑σ.fst) m) (M (↑σ.fst) m)).trace = …
  rw [Fintype.sum_sigma, sum_range]
  --> ⊢ ∑ x, ∑ y, (blk (gt_q s - gt_r s X ↑⟨x, y⟩.fst) fun m => mat (pg_nrow s (gt_r s X ↑⟨x, y⟩.fst) m) (pg_nrow s (gt_r s X ↑⟨x, y⟩.fst) m) (M (↑⟨x, y⟩.fst) m)).trace = ∑ i, ∑ m ∈ range yg_S, ↑(mult (gt_q s) (gt_r s X ↑i) m) * ∑ x ∈ range (pg_nrow s (gt_r s X ↑i) m), M (↑i) m x x
  refine sum_congr rfl fun h _ => ?_
  --> h : Fin (gt_nT s X);  x✝ : h ∈ univ
  --> ⊢ ∑ y, (blk (gt_q s - gt_r s X ↑⟨h, y⟩.fst) fun m => mat (pg_nrow s (gt_r s X ↑⟨h, y⟩.fst) m) (pg_nrow s (gt_r s X ↑⟨h, y⟩.fst) m) (M (↑⟨h, y⟩.fst) m)).trace = ∑ m ∈ range yg_S, ↑(mult (gt_q s) (gt_r s X ↑h) m) * ∑ x ∈ range (pg_nrow s (gt_r s X ↑h) m), M (↑h) m x x
  have := (H.qrT h.2).bd
  --> this : 29 ≤ gt_q s ∧ gt_q s < 31 ∧ gt_r s X ↑h < 10
  dsimp +instances only
  --> ⊢ ∑ y, (blk (gt_q s - gt_r s X ↑h) fun m => mat (pg_nrow s (gt_r s X ↑h) m) (pg_nrow s (gt_r s X ↑h) m) (M (↑h) m)).trace = …
  rw [sum_const, Eng.card_emb, Eng.trace_blk H.young (by omega) (by omega), nsmul_eq_mul, Finset.mul_sum]
  --> ⊢ ∑ i ∈ range yg_S, ↑(eg_fall (gt_q s) (gt_r s X ↑h)) * (↑(yg_dim (gt_q s - gt_r s X ↑h) i) * (mat (pg_nrow s (gt_r s X ↑h) i) (pg_nrow s (gt_r s X ↑h) i) (M (↑h) i)).trace) = …
  simp only [mult, Nat.cast_mul, mul_assoc, sum_range]; /-> ⊢ ∑ i, ↑(eg_fall (gt_q s) (gt_r s X ↑h)) * (↑(yg_dim (gt_q s - gt_r s X ↑h) ↑i) * (mat (pg_nrow s (gt_r s X ↑h) ↑i) (pg_nrow s (gt_r s X ↑h) ↑i) (M ↑h ↑i)).trace) = ∑ i, ↑(∏ i ∈ range (gt_r s X ↑h), (gt_q s - i)) * (↑(yg_dim (gt_q s - gt_r s X ↑h) ↑i) * ∑ i_1, M ↑h ↑i ↑i_1 ↑i_1) -/ rfl

theorem ker_pair (H' : Cls s Y) (ha : a < yg_S) (hb : b < yg_S) (M : Blk) (t u) : ∑ τ, Ker s X Y σ τ * pair τ.2 a b (M τ.1) t u
    = pair σ.2 a b (fun m p j => evalW s X Y b (fun h => Eng.toWords (gt_q s) (gt_r s Y h) a b (M h)) (nt_out s X Y + σ.1)
      (Eng.word (gt_q s) (gt_r s X σ.1) a m p) (Eng.word (gt_q s) (gt_r s X σ.1) b m j)) t u := by
  rw [← eqv_eq _ (H.qrT σ.1.2) ha hb, ← H.circuit H.hX H'.hX ha hb, Matrix.sum_apply]
  --> ⊢ … = ∑ c, (Ker s X Y σ c • eqv (gt_q s) (yg_sh (gt_q s) a) (yg_sh (gt_q s) b) (gt_r s Y ↑c.fst) (Eng.toWords (gt_q s) (gt_r s Y ↑c.fst) a b (M ↑c.fst)) (Eng.permOf c.snd)) t u
  simp only [pair_eq _ (H'.qrT (Fin.is_lt _)) ha hb]; /-> ⊢ ∑ x, Ker s X Y σ x * eqv (gt_q s) (yg_sh (gt_q s) a) (yg_sh (gt_q s) b) (gt_r s Y ↑x.fst) (Eng.toWords (gt_q s) (gt_r s Y ↑x.fst) a b (M ↑x.fst)) (Eng.permOf x.snd) t u = … -/ rfl

theorem vec_ker (H' : Cls s Y) (hb : b < yg_S) : vec b (kerV s X Y b V) σ = ∑ τ, Ker s X Y σ τ • vec b V τ := by
  ext x t
  --> x : Rows s;  t : Tab (gt_q s) b
  --> ⊢ vec b (kerV s X Y b V) σ x t = (∑ τ, Ker s X Y σ τ • vec b V τ) x t
  simp only [Matrix.sum_apply, Matrix.smul_apply, H.vec_apply, H'.vec_apply]
  --> ⊢ pair σ.snd (↑x.fst) b (fun m p j => kerV s X Y b V (↑σ.fst) m j (pg_row s (gt_r s X ↑σ.fst) m (↑x.fst) p ↑x.snd.1)) x.snd.2 t = ∑ x_1, Ker s X Y σ x_1 • pair x_1.snd (↑x.fst) b (fun m p j => V (↑x_1.fst) m j (pg_row s (gt_r s Y ↑x_1.fst) m (↑x.fst) p ↑x.snd.1)) x.snd.2 t
  refine .trans (congrFun₂ (pair_congr _ fun m hm p hp j _ => ?_) _ _)
    (H.ker_pair H' x.1.2 hb (fun h m p j => V h m j (pg_row s (gt_r s Y h) m x.1 p x.2.1)) ..).symm
  --> m : ℕ;  hm : m < yg_S;  p : ℕ;  hp : p < yg_np (gt_r s X ↑σ.fst) (↑x.fst) m;  j : ℕ
  --> x✝ : j < yg_np (gt_r s X ↑σ.fst) b m
  --> ⊢ … = evalW s X Y b (fun h => Eng.toWords (gt_q s) (gt_r s Y h) (↑x.fst) b fun m p j => V h m j (pg_row s (gt_r s Y h) m (↑x.fst) p ↑x.snd.1)) (nt_out s X Y + ↑σ.fst) (Eng.word (gt_q s) (gt_r s X ↑σ.fst) (↑x.fst) m p) (Eng.word (gt_q s) (gt_r s X ↑σ.fst) b m j)
  simp only [kerV, H.row_dec (H.arT σ.1.2) hm x.1.2 hp x.2.1.2]; /-> ⊢ evalW s X Y b (inpW s Y b V ↑x.fst ↑x.snd.1) (nt_out s X Y + ↑σ.fst) … … = evalW s X Y b (fun h => Eng.toWords (gt_q s) (gt_r s Y h) (↑x.fst) b fun m p j => V h m j (pg_row s (gt_r s Y h) m (↑x.fst) p ↑x.snd.1)) (nt_out s X Y + ↑σ.fst) (Eng.word (gt_q s) (gt_r s X ↑σ.fst) (↑x.fst) m p) (Eng.word (gt_q s) (gt_r s X ↑σ.fst) b m j) -/ rfl

theorem ker_loc (H' : Cls s Y) (M) : ∃ N, ∀ σ, ∑ τ, Ker s X Y σ τ • loc M τ = loc N σ := by
  refine ⟨fun h m x y => have r := gt_r s X h; kerV s X Y (pg_rowa s r m y)
    (fun h n j x => M h n x (pg_row s (gt_r s Y h) n (pg_rowa s r m y) j (pg_rowi s r m y))) h m (pg_rowj s r m y) x, fun σ => ?_⟩
  --> σ : Sig s X
  --> ⊢ ∑ τ, Ker s X Y σ τ • loc M τ = loc (fun h m x y => have r := gt_r s X h; kerV s X Y (pg_rowa s r m y) (fun h n j x => M h n x (pg_row s (gt_r s Y h) n (pg_rowa s r m y) j (pg_rowi s r m y))) h m (pg_rowj s r m y) x) σ
  ext x y
  --> x y : Rows s  ⊢ (∑ τ, Ker s X Y σ τ • loc M τ) x y = loc … σ x y
  have := congrFun₂ (H.vec_ker (σ := σ) (V := fun h n j x => M h n x (pg_row s (gt_r s Y h) n y.1 j y.2.1)) H' y.1.2) x y.2.2
  --> this : vec (↑y.fst) (kerV s X Y ↑y.fst fun h n j x => M h n x (pg_row s (gt_r s Y h) n (↑y.fst) j ↑y.snd.1)) σ x y.snd.2 = (∑ τ, Ker s X Y σ τ • vec (↑y.fst) (fun h n j x => M h n x (pg_row s (gt_r s Y h) n (↑y.fst) j ↑y.snd.1)) τ) x y.snd.2
  simp only [Matrix.sum_apply, Matrix.smul_apply, H.vec_apply, H'.vec_apply, H.loc_apply, H'.loc_apply] at this ⊢
  --> this : pair σ.snd (↑x.fst) (↑y.fst) (fun m p j => kerV s X Y (↑y.fst) … (↑σ.fst) m j (pg_row s (gt_r s X ↑σ.fst) m (↑x.fst) p ↑x.snd.1)) x.snd.2 y.snd.2 = ∑ x_1, Ker s X Y σ x_1 • pair x_1.snd (↑x.fst) (↑y.fst) (fun m p j => M (↑x_1.fst) m (pg_row s (gt_r s Y ↑x_1.fst) m (↑x.fst) p ↑x.snd.1) (pg_row s (gt_r s Y ↑x_1.fst) m (↑y.fst) j ↑y.snd.1)) x.snd.2 y.snd.2
  --> ⊢ (long)
  exact this ▸ congrFun₂ (pair_congr _ fun m hm _ _ p hp => by simp only [H.row_dec (H.arT σ.1.2) hm y.1.2 hp y.2.1.2]) _ _

end Cls
end
end Potts.Lift
end

section -- Lift.Geo
/-! Bounds by a geometric mean over the jobs (owner: helper2). -/
namespace Potts.Lift
open Finset Real

structure Share (J : ℕ) where
  φ : ℕ → ℝ
  nonneg : ∀ i, 0 ≤ φ i
  total : ∑ i ∈ range J, φ i = 1

variable {J j : ℕ} {x y c : ℝ} {u v w : ℕ → ℝ}

namespace Share
variable (S : Share J)

def avg (v : ℕ → ℝ) : ℝ := ∑ i ∈ range J, S.φ i * v i

theorem lin : (∀ c, S.avg (fun _ => c) = c) ∧ ∀ v : ℕ → ℝ, (∀ c, S.avg (c * v ·) = c * S.avg v ∧ S.avg (v · * c) = S.avg v * c ∧ S.avg (v · / c) = S.avg v / c) ∧
    ∀ w : ℕ → ℝ, S.avg (fun i => v i + w i) = S.avg v + S.avg w ∧ S.avg (fun i => v i - w i) = S.avg v - S.avg w :=
  ⟨by simp [avg, ← sum_mul, S.total], by simp [avg, mul_add, mul_sub, sum_add_distrib, mul_sum, sum_mul, sum_div, mul_assoc, mul_left_comm, mul_div_assoc]⟩

include S in
theorem pos : 0 < J := Nat.pos_of_ne_zero fun h => by simpa [h] using S.total

theorem mono (h : ∀ i < J, v i ≤ w i) : S.avg v ≤ S.avg w := sum_le_sum fun i hi => mul_le_mul_of_nonneg_left (h i (mem_range.1 hi)) (S.nonneg i)
theorem le (h : ∀ i < J, v i ≤ c) : S.avg v ≤ c := (S.mono h).trans_eq (S.lin.1 c)
theorem ge (h : ∀ i < J, c ≤ v i) : c ≤ S.avg v := (S.mono h).trans_eq' (S.lin.1 c)

theorem lt (h : ∀ i < J, v i < w i) : S.avg v < S.avg w := by
  obtain ⟨i, hi, k⟩ := (range J).exists_max_image (fun i => v i - w i) ⟨0, mem_range.2 S.pos⟩
  --> i : ℕ;  hi : i ∈ range J;  k : ∀ x' ∈ range J, v x' - w x' ≤ v i - w i
  simp only [mem_range] at hi k
  --> hi : i < J;  k : ∀ x' < J, v x' - w x' ≤ v i - w i
  simpa [S.lin] using (S.le k).trans_lt (sub_neg.2 (h i hi))

end Share

structure Geo (S : Share J) (x : ℝ) (v : ℕ → ℝ) : Prop where
  nonneg : 0 ≤ x
  pos : ∀ i, 0 < v i
  le_exp : x ≤ exp (∑ i ∈ range J, S.φ i * log (v i))

namespace Geo
variable {S : Share J}

theorem const (hc : 0 < c := by positivity) : Geo S c fun _ => c :=
  ⟨hc.le, fun _ => hc, by rw [← sum_mul, S.total, one_mul, exp_log hc]⟩

theorem base {lo hi : ℝ} (hj : j < J) (x0 : 0 ≤ x) (l0 : 0 < lo) (h0 : 0 < hi) (h : x ≤ lo * exp (log (hi / lo) * S.φ j)) :
    Geo S x fun i => if i = j then hi else lo := by
  refine ⟨x0, fun _ => by positivity, h.trans_eq ?_⟩
  --> ⊢ lo * rexp (log (hi / lo) * S.φ j) = rexp (∑ i ∈ range J, S.φ i * log (if i = j then hi else lo))
  have e (i) : log (if i = j then hi else lo) = log lo + if i = j then log (hi / lo) else 0 := by
    split_ifs <;> simp [log_div h0.ne' l0.ne']
  simp [e, mul_add, sum_add_distrib, ← sum_mul, S.total, hj, exp_add, exp_log l0, mul_comm (S.φ j)]

theorem le_sum (h : Geo S x v) : x ≤ ∑ i ∈ range J, S.φ i * v i := h.le_exp.trans <| by
  --> ⊢ rexp (∑ i ∈ range J, S.φ i * log (v i)) ≤ ∑ i ∈ range J, S.φ i * v i
  simpa [exp_log (h.pos _)] using convexOn_exp.map_sum_le (p := fun i => log (v i)) (fun i _ => S.nonneg i) S.total

theorem le_avg (h : Geo S x v) (hv : ∀ i < J, v i ≤ w i) : x ≤ S.avg w := h.le_sum.trans (S.mono hv)

theorem le (h : Geo S x v) (hv : ∀ i < J, v i ≤ c) : x ≤ c := h.le_sum.trans (S.le hv)

theorem mono (h : Geo S x v) (y0 : 0 ≤ y) (hy : y ≤ x) : Geo S y v := ⟨y0, h.pos, hy.trans h.le_exp⟩

theorem mul (h : Geo S x v) (g : Geo S y w) : Geo S (x * y) fun i => v i * w i := by
  refine ⟨mul_nonneg h.1 g.1, fun i => mul_pos (h.2 i) (g.2 i), ?_⟩
  --> ⊢ x * y ≤ rexp (∑ i ∈ range J, S.φ i * log (v i * w i))
  simp only [log_mul (h.2 _).ne' (g.2 _).ne', mul_add, sum_add_distrib, exp_add]
  --> ⊢ x * y ≤ rexp (∑ x ∈ range J, S.φ x * log (v x)) * rexp (∑ x ∈ range J, S.φ x * log (w x))
  exact mul_le_mul h.3 g.3 g.1 (exp_nonneg _)

theorem add (h : Geo S x v) (g : Geo S y w) : Geo S (x + y) fun i => v i + w i := by
  have p (i) := add_pos (h.2 i) (g.2 i)
  --> p : ∀ (i : ℕ), 0 < v i + w i
  have key {x u} (h : Geo S x u) := le_sum (S := S) ⟨exp_nonneg _, fun i => div_pos (h.2 i) (p i), le_rfl⟩
  --> key : ∀ {x : ℝ} {u : ℕ → ℝ}, Geo S x u → rexp (∑ i ∈ range J, S.φ i * log (u i / (v i + w i))) ≤ ∑ i ∈ range J, S.φ i * (u i / (v i + w i))
  refine ⟨add_nonneg h.1 g.1, p, (add_le_add h.3 g.3).trans ((div_le_one (exp_pos _)).1 ?_)⟩
  --> ⊢ (rexp (∑ i ∈ range J, S.φ i * log (v i)) + rexp (∑ i ∈ range J, S.φ i * log (w i))) / rexp (∑ i ∈ range J, S.φ i * log (v i + w i)) ≤ 1
  simpa only [log_div (h.2 _).ne' (p _).ne', log_div (g.2 _).ne' (p _).ne', mul_sub, sum_sub_distrib, exp_sub, ← add_div,
    ← sum_add_distrib, ← mul_add, div_self (p _).ne', mul_one, S.total] using add_le_add (key h) (key g)

theorem sqrt (h : Geo S x v) : Geo S √x fun i => √(v i) := by
  refine ⟨sqrt_nonneg _, fun i => sqrt_pos.2 (h.2 i), ?_⟩
  --> ⊢ √x ≤ rexp (∑ i ∈ range J, S.φ i * log √(v i))
  simpa only [log_sqrt (h.2 _).le, ← mul_div_assoc, ← sum_div, exp_half] using sqrt_le_sqrt h.3

theorem pow (h : Geo S x v) (n : ℕ) : Geo S (x ^ n) fun i => v i ^ n := by
  induction n with
  --> ⊢ Geo S (x ^ 0) fun i => v i ^ 0
  | zero => exact const one_pos
  --> ih : Geo S (x ^ n) fun i => v i ^ n  ⊢ Geo S (x ^ (n + 1)) fun i => v i ^ (n + 1)
  | succ n ih => exact ih.mul h

theorem div (h : Geo S x v) (hc : 0 < c) : Geo S (x / c) (v · / c) := h.mul (const (inv_pos.2 hc))

theorem plus (h : Geo S x v) (hc : 0 ≤ c) : Geo S (x + c) (v · + c) := hc.eq_or_lt.elim (fun e => by simpa [← e]) fun e => h.add (const e)

theorem of_le (h : x ≤ S.avg v) : Geo S (exp x) fun i => exp (v i) := ⟨exp_nonneg _, fun _ => exp_pos _, by simpa⟩

theorem log_le (h : Geo S x v) (x0 : 0 < x) : log x ≤ S.avg fun i => log (v i) := (log_le_iff_le_exp x0).2 h.3

/-- Temple's condition is convex once the right side is replaced by its tangent at `m`. -/
theorem temple {m} (h : Geo S x v) (g : Geo S y w) (c0 : 0 < c)
    (H : ∀ i < J, log c ≤ u i ∧ c * v i ≤ 1 ∧ w i + c * exp (u i) * v i < c + exp m * (u i - m + 1)) :
    c ≤ exp (S.avg u) ∧ c * x ≤ 1 ∧ y + c * exp (S.avg u) * x < c + exp (S.avg u) := by
  simp only [imp_and, forall_and] at H
  --> H : (∀ x < J, log c ≤ u x) ∧ (∀ x < J, c * v x ≤ 1) ∧ ∀ x < J, w x + c * rexp (u x) * v x < c + rexp m * (u x - m + 1)
  refine ⟨(log_le_iff_le_exp c0).1 (S.ge H.1), ((const c0).mul h).le H.2.1,
    (g.add (((const c0).mul (of_le le_rfl)).mul h)).le_sum.trans_lt ((S.lt H.2.2).trans_le ?_)⟩
  --> ⊢ (S.avg fun i => c + rexp m * (u i - m + 1)) ≤ c + rexp (S.avg u)
  simp only [S.lin]
  --> ⊢ c + rexp m * (S.avg u - m + 1) ≤ c + rexp (S.avg u)
  grw [add_one_le_exp, ← exp_add, add_sub_cancel]

end Geo
end Potts.Lift
end

section -- Fast.Iface
/-! What layer 1 delivers. Fast/Main.lean defines `wit`, and proves `JobOk (wit (ts_s J)) d J` for all `J < ts_n`,
from `fa_all d = 0` and `ts_inp .. < 2 ^ 64`. -/
namespace Potts.Fast
noncomputable section
open Numerics Finset

def opM (s : ℕ) (g : Witness) (X e e' op k : ℕ) : Blk :=
  if op = 3 then fun h m x y => fM s g X e h m y x else if op = 4 then fM s g X e' else if op = 5 then AM s g X e e'
  else modeM s X e fun h a i j => if op = 6 then if i = j then jb_w s k h a i else 0 else pg_word (jb_claim s k h a i j)

/-- Stage `n` of program `P` in sector `b`, if the input in space `e` of class `X` is `Z X e`. -/
def stage (s : ℕ) (g : Witness) (P b : ℕ) (Z : ℕ → ℕ → Blk) (n : ℕ) : Blk := fun h m j x =>
  have A := if jb_a P n < n then stage s g P b Z (jb_a P n) else 0
  have B := if jb_b P n < n then stage s g P b Z (jb_b P n) else 0
  mask s (jb_X P n) (jb_e P n) h m x * (if jb_op P n = 0 then Z (jb_X P n) (jb_e P n)
    else if jb_op P n = 1 then kerV s (jb_X P n) (jb_X P (jb_a P n)) b A else if jb_op P n = 2 then A + (jb_k P n - 8 : ℝ) • B
    else locV s (jb_X P n) (opM s g (jb_X P n) (jb_e P n) (jb_e P (jb_a P n)) (jb_op P n) (jb_k P n)) A) h m j x

variable (g : Witness) (d : Chance.Draw) (J t : ℕ)

def input (z X e : ℕ) : Blk := fun h m j x =>
  atKey (ts_s J) X e (pg_wt (ts_s J) (ts_in J X e)) h m x * (ts_inp d J t z X e h m j x / 2 ^ 64 - 1 / 2)

def output (k z : ℕ) : Blk := stage (ts_s J) g (ts_P J) (ts_b J) (input d J t (ts_z0 J k + z)) (ts_stage J k)

def outW (k z : ℕ) : Blk := fun h m j x =>
  atKey (ts_s J) (jb_X (ts_P J) (ts_stage J k)) (jb_e (ts_P J) (ts_stage J k)) (pg_wt (ts_s J) (ts_out J k)) h m x * output g d J t k z h m j x

def stat (k : ℕ) : ℝ := ∑ h ∈ range (ts_nT J k), ∑ m ∈ range yg_S, ts_bw J k h m *
  blockStat (ts_s J) (jb_X (ts_P J) (ts_stage J (ts_k J k h))) (ts_b J) (ts_kind J k) (ts_zn J k) (outW g d J t (ts_k J k h)) (ts_h J k h) m

def JobOk : Prop := ∀ k < ts_nt J, ∃ (n : ℕ) (x : Vec), (∀ t, stat g d J t k ≤ x t) ∧
  n ≤ ts_reps J ∧ ts_ok J n (∑ t ∈ range n, ts_score J k (x t)) = 1

end
end Potts.Fast
end

section -- Lift.Iface
/-! What layer 2 delivers (owner: helper2). Lift/Main.lean proves `∃ S, ∀ s, Bounds s g S`. -/
namespace Potts.Lift
noncomputable section
open Numerics Matrix Finset Fast

variable {s X Y n : ℕ} (g : Witness) (P o i : ℕ) (τ : Sig s Y)

/-- Block `(σ, τ)` of the matrix from the input to stage `n`. -/
def opr (n X : ℕ) (σ : Sig s X) : R s :=
  have A := if jb_a P n < n then opr (jb_a P n) else 0
  have B := if jb_b P n < n then opr (jb_b P n) else 0
  dia (mask s X (jb_e P n)) σ * if jb_op P n = 0 then if n = i ∧ (⟨X, σ⟩ : Sigma (Sig s)) = ⟨Y, τ⟩ then 1 else 0
    else if jb_op P n = 1 then ∑ ρ, Ker s X (jb_X P (jb_a P n)) σ ρ • A _ ρ
    else if jb_op P n = 2 then A X σ + (jb_k P n - 8 : ℝ) • B X σ
    else loc (opM s g X (jb_e P n) (jb_e P (jb_a P n)) (jb_op P n) (jb_k P n)) σ * A X σ

def weighted (σ : Sig s X) : R s :=
  dia (atKey s X (jb_e P (ou_stage P o)) (pg_wt s (ou_out P o))) σ * opr g P i τ (ou_stage P o) X σ * dia (atKey s Y (jb_e P i) (pg_wt s (ou_in P Y))) τ

def blocked (σ : Sig s X) : R s := dia (fun h m _ => pg_wt s (ou_blk P o) h m 0) σ * weighted g P o i τ σ

variable (s X Y) in
def piece : ℝ := ∑ σ : Sig s X, ∑ τ : Sig s Y, Res.fro (weighted g P o i τ σ)

variable (Y) in
def gram (σ : Sig s X) := ∑ τ : Sig s Y, blocked g P o i τ σ * (blocked g P o i τ σ)ᵀ

variable (s X) in
def size : ℝ := if ou_kind P o = 0 then ∑ i ∈ range (ou_ni P), piece s X (jb_X P i) g P o i
  else √(∑ σ : Sig s X, Res.fro (∑ i ∈ range (ou_ni P), gram (jb_X P i) g P o i σ))

variable (s) in
def sizes := size s (jb_X P (ou_stage P o)) g P o + if ou_ni P = 2 then size s (jb_X P (ou_stage P 1)) g P 1 else 0

structure Traced (s P o : ℕ) (u : ℕ → ℕ → Vec) : Prop where
  e : ou_tr P ≠ 0 ∧ ou_kind P o = 0 ∧ ou_ni P = 1 ∧ jb_X P 0 = 2 ∧ jb_e P 0 = 2 ∧ jb_X P (ou_stage P o) = 2 ∧ jb_e P (ou_stage P o) = 2
  le : ∀ m < yg_S, ∀ x < pg_nrow s 0 m,
    |atKey s 2 2 u 0 m x| ≤ atKey s 2 2 (pg_wt s (ou_out P o)) 0 m x * atKey s 2 2 (pg_wt s (ts_pin P 2)) 0 m x

variable (s) in
structure Bounds {N} (S : Share N) : Prop where
  pt : Fintype.card (Sig s 2) = 1
  geo : ∀ P < ou_n, ∀ o < ou_no s P, ou_tr P = 0 ∧ ou_N s P = 0 → Geo S (sizes s g P o) (ou_val s P o)
  fair : ∀ P < ou_n, ∀ o < ou_no s P, ou_tr P = 0 ∧ ou_kind P o = 0 ∧ ou_ni P = 1 → ∀ {X Y}, jb_X P (ou_stage P o) = X → jb_X P 0 = Y → ∀ f : Sig s X → Sig s Y → ℝ,
    (∀ σ τ, 0 ≤ f σ τ) → (∀ σ h, Fair (ou_N s P) (f σ ⟨h, ·⟩)) → Geo S (∑ σ, ∑ τ, f σ τ * Res.fro (weighted g P o 0 τ σ)) (ou_val s P o)
  diag : ∀ P < ou_n, ∀ o < ou_no s P, ∀ u, Traced s P o u → ∀ τ : Sig s 2,
    Geo S |trace (dia (atKey s 2 2 u) τ * opr g P 0 τ (ou_stage P o) 2 τ)| (ou_val s P o)
  loc : ∀ P < ou_n, ∀ o < ou_no s P, ∀ X < 3, ∀ i (τ : Sig s 2), ∃ M, ∀ σ, opr g P i τ (ou_stage P o) X σ = loc M σ

variable {g P i τ} {σ : Sig s X} (H : Cls s X)

theorem opr_zero (h : jb_op P n = 0) (σ) : opr g P i τ n Y σ = if n = i ∧ σ = τ then dia (mask s Y (jb_e P n)) σ else 0 := by
  rw [opr]; simp [h]

include H

theorem Cls.opr_fix (n) : dia (mask s X (jb_e P n)) σ * opr g P i τ n X σ = opr g P i τ n X σ := by
  rw [opr, ← mul_assoc, H.dia_dia]
  congr 2; ext; /-> ⊢ (mask s X (jb_e P n) * mask s X (jb_e P n)) x✝² x✝¹ x✝ = mask s X (jb_e P n) x✝² x✝¹ x✝ -/ simp [mask, atKey]

theorem Cls.blk_comm (c : ℕ → Vec) (M) : dia (fun h m _ => c h m) σ * loc M σ = loc M σ * dia (fun h m _ => c h m) σ := by
  simp only [H.dia_mul, H.mul_dia, mul_comm]

end
end Potts.Lift
end

section -- Cert.Shape
/-! The operators that N.Shape recognises (owner: helper4). -/
namespace Potts.Cert
noncomputable section
open Matrix Finset Numerics Lift
open Fast (Sig Ker Witness mask atKey fM AM opM)

variable {s X Y Z W P n e e' op t a b k : ℕ} {g : Witness}

def dI (s : ℕ) (w : ℕ → ℕ → ℝ) : R s := diagonal fun i => w i.1 i.2.1
def prj (s e : ℕ) := dI s fun a i => if pg_lo s e a ≤ i ∧ i < pg_hi s 0 e 0 a then 1 else 0
def ff (g : Witness) (e d : ℕ) (σ : Sig s X) := prj s e * loc (fM s g X d) σ * dia (mask s X d) σ
def wit (s : ℕ) (g : Witness) : Wit (Sig s) (Rows s) := ⟨Ker s, fun X Y => ff g 3 (sp_d X Y), dI s (wt_c s)⟩

local notation "w" => wit s g

@[simp] theorem dI_t (u) : (dI s u)ᵀ = dI s u := diagonal_transpose _
theorem dI_mul (u v) : dI s u * dI s v = dI s (u * v) := diagonal_mul_diagonal ..

theorem mask_eq (H : Cls s X) (he : ¬e < 2) (σ : Sig s X) : dia (mask s X e) σ = prj s e := by
  simp only [mask, H.dia_mode he, prj, dI, pg_hi, he, if_false]

theorem c_pos (H : Fast.Spaces s) (i : Rows s) : 0 < wt_c s i.1 i.2.1 := (H.space.size.2 _ i.1.2 s H.hs).2.1 _ i.2.1.2

theorem c_inv (H : Fast.Spaces s) : (w).c * dI s (wt_c s)⁻¹ = 1 := by simp [wit, dI, (c_pos H _).ne']

theorem A_eq (H : Cls s X) (σ : Sig s X) : dia (mask s X e) σ * loc (AM s g X e e') σ * dia (mask s X e') σ = (ff g 3 e σ)ᵀ * (w).c * ff g 3 e' σ := by
  suffices loc (AM s g X e e') σ = (loc (fM s g X e) σ)ᵀ * (prj s 3)ᵀ * (w).c * prj s 3 * loc (fM s g X e') σ by
    --> this : loc (AM s g X e e') σ = (loc (fM s g X e) σ)ᵀ * (prj s 3)ᵀ * w.c * prj s 3 * loc (fM s g X e') σ
    simp only [this, ff, transpose_mul, dia_t, mul_assoc]
  rw [← mask_eq H (by simp) σ, show (w).c = _ from (H.dia_mode (σ := σ) («w» := fun _ => wt_c s) (lt_irrefl 2)).symm, dia_t, loc_t,
    H.mul_dia, H.mul_dia, H.mul_dia, H.loc_mul]
  --> ⊢ loc (AM s g X e e') σ = loc (fun h m x y => ∑ z ∈ range (pg_nrow s (gt_r s X h) m), fM s g X e h m z x * mask s X 3 h m z * atKey s X 2 (fun x => wt_c s) h m z * mask s X 3 h m z * fM s g X e' h m z y) σ
  refine loc_congr fun m hm x _ y _ => sum_congr rfl fun z hz => ?_
  --> m : ℕ;  hm : m < yg_S;  x : ℕ;  x✝¹ : x < pg_nrow s (gt_r s X ↑σ.fst) m;  y : ℕ
  --> x✝ : y < pg_nrow s (gt_r s X ↑σ.fst) m;  z : ℕ;  hz : z ∈ range (pg_nrow s (gt_r s X ↑σ.fst) m)
  --> ⊢ mask s X 3 (↑σ.fst) m z * (g X e (↑σ.fst) m z x * g X e' (↑σ.fst) m z y) = fM s g X e (↑σ.fst) m z x * mask s X 3 (↑σ.fst) m z * atKey s X 2 (fun x => wt_c s) (↑σ.fst) m z * mask s X 3 (↑σ.fst) m z * fM s g X e' (↑σ.fst) m z y
  obtain ⟨a, ha, j, hj, i, hi, rfl⟩ := H.exists_row (H.arT σ.1.2) hm (mem_range.1 hz)
  --> a : ℕ;  ha : a < yg_S;  j : ℕ;  hj : j < yg_np (gt_r s X ↑σ.fst) a m;  i : ℕ;  hi : i < wt_nI s a
  --> hz : pg_row s (gt_r s X ↑σ.fst) m a j i ∈ range (pg_nrow s (gt_r s X ↑σ.fst) m)  ⊢ (long)
  have := (H.space.size.2 _ ha s H.hs).2.1 _ hi
  --> this : 0 < wt_c s a i  ⊢ (long)
  simp only [fM, atKey, pg_a, pg_i, lt_irrefl, if_false, H.row_dec (H.arT σ.1.2) hm ha hj hi]
  field_simp
  --> ⊢ mask s X 3 (↑σ.fst) m (pg_row s (gt_r s X ↑σ.fst) m a j i) * g X e (↑σ.fst) m (pg_row s (gt_r s X ↑σ.fst) m a j i) x * g X e' (↑σ.fst) m (pg_row s (gt_r s X ↑σ.fst) m a j i) y * √(wt_c s a i) ^ 2 = mask s X 3 (↑σ.fst) m (pg_row s (gt_r s X ↑σ.fst) m a j i) ^ 2 * g X e (↑σ.fst) m (pg_row s (gt_r s X ↑σ.fst) m a j i) x * g X e' (↑σ.fst) m (pg_row s (gt_r s X ↑σ.fst) m a j i) y * wt_c s a i
  simp [Real.sq_sqrt this.le, mask, atKey]

def msk (s X e : ℕ) := dg fun σ : Sig s X => dia (mask s X e) σ
def dW (s X e : ℕ) (u : ℕ → ℕ → ℕ → ℝ) := dg fun σ : Sig s X => dia (atKey s X e u) σ
def Kf (s X Y : ℕ) := flat fun σ τ => Ker s X Y σ τ • (1 : R s)
def one (s X : ℕ) := wide fun _ : Sig s X => (1 : R s)
def claim (s k : ℕ) : R s := Young.blk _ fun a => .of fun i j => pg_word (jb_claim s k 0 a i j)
def FF (s : ℕ) (g : Witness) (e X Y : ℕ) : Sig s X → R s := ff g e (sp_d X Y)

local notation "F" => FF s g 2

theorem dW_mul (H : Cls s X) (u v) : dW s X e u * dW s X e v = dW s X e (u * v) := by simp only [dW, dg_dg, H.dia_dia]; /-> ⊢ (dg fun σ => dia (atKey s X e u * atKey s X e v) σ) = dg fun σ => dia (atKey s X e (u * v)) σ -/ rfl

theorem dW_comm (H : Cls s X) (u) : msk s X e * dW s X e u = dW s X e u * msk s X e :=
  (dW_mul H ..).trans (mul_comm u _ ▸ dW_mul H ..).symm

theorem dW_row (H : Cls s X) (he : ¬e < 2) (u) : dW s X e u = dg fun _ => dI s (u 0) := congrArg dg (funext fun _ => H.dia_mode he)

theorem dW_type (H : Cls s X) (c : ℕ → ℝ) : dW s X (sp_d X Y) (fun h _ _ => c h) = diagonal fun i => c i.1.1 := by
  ext ⟨σ, i⟩ ⟨τ, j⟩
  --> σ : Sig s X;  i : Rows s;  τ : Sig s X;  j : Rows s
  --> ⊢ dW s X (sp_d X Y) (fun h x x_1 => c h) (σ, i) (τ, j) = diagonal (fun i => c ↑i.1.fst) (σ, i) (τ, j)
  unfold dW atKey
  --> ⊢ dg (fun σ => dia (fun h m x => (fun h x x_1 => c h) (pg_h (sp_d X Y) h) (pg_a s (sp_d X Y) (gt_r s X h) m x) (pg_i s (sp_d X Y) (gt_r s X h) m x)) σ) (σ, i) (τ, j) = …
  by_cases e : σ = τ <;> simp [pg_h, sp_d, Nat.mod_lt, H.dia_type, dg, flat, diagonal, one_apply, e, -Order.lt_two_iff]

theorem claim_t : (claim s 3)ᵀ = claim s 4 := (Young.blk_transpose ..).trans (Young.blk_congr fun _ _ => by ext; /-> i✝ j✝ : Fin (wt_nI s x✝¹)  ⊢ (of fun i j => pg_word (jb_claim s 3 0 x✝¹ ↑i ↑j))ᵀ i✝ j✝ = of (fun i j => pg_word (jb_claim s 4 0 x✝¹ ↑i ↑j)) i✝ j✝ -/ simp [jb_claim])

theorem prj_two : prj s 2 = 1 := by simp [prj, dI, pg_lo, pg_hi]

theorem msk_msk (H : Cls s X) : msk s X e * msk s X e = msk s X e := (dW_mul H ..).trans (congrArg (dW s X e) (by ext; /-> ⊢ ((fun h a i => if pg_lo s e a ≤ i ∧ i < pg_hi s X e h a then 1 else 0) * fun h a i => if pg_lo s e a ≤ i ∧ i < pg_hi s X e h a then 1 else 0) x✝² x✝¹ x✝ = if pg_lo s e x✝¹ ≤ x✝ ∧ x✝ < pg_hi s X e x✝² x✝¹ then 1 else 0 -/ simp +contextual))

variable {T : Type} {v : ℕ → ∀ X, Matrix (Sig s X × Rows s) T ℝ} {u u' : Matrix (Sig s X × Rows s) T ℝ} {p p' : Matrix (Rows s) T ℝ} {β β' : Prop}

structure Run (g : Witness) (P : ℕ) (v : ℕ → ∀ X, Matrix (Sig s X × Rows s) T ℝ) : Prop extends Fast.Spaces s, (wit s g).Ok where
  pt : one s 2 * (one s 2)ᵀ = 1
  eq : ∀ n, jb_a P n < n → jb_b P n < n → jb_op P n ≠ 0 → v n (jb_X P n) = msk s (jb_X P n) (jb_e P n) *
    if jb_op P n = 1 then Kf s (jb_X P n) (jb_X P (jb_a P n)) * v (jb_a P n) (jb_X P (jb_a P n))
    else if jb_op P n = 2 then v (jb_a P n) (jb_X P n) + (jb_k P n - 8 : ℝ) • v (jb_b P n) (jb_X P n)
    else dg (loc (s := s) (X := jb_X P n) (opM s g (jb_X P n) (jb_e P n) (jb_e P (jb_a P n)) (jb_op P n) (jb_k P n))) * v (jb_a P n) (jb_X P n)

/-- Stage `n`, if it exists, is `u` after masking. If `β`, the mask does nothing. -/
structure Has (g : Witness) (P : ℕ) (v : ℕ → ∀ X, Matrix (Sig s X × Rows s) T ℝ) (β : Prop) (n X e : ℕ) (u : Matrix (Sig s X × Rows s) T ℝ) : Prop where
  run : Run g P v
  H : Cls s X
  fix : β → msk s X e * u = u
  val : n < 999 → jb_X P n = X ∧ jb_e P n = e ∧ v n X = msk s X e * u

def Pt (g : Witness) (P : ℕ) (v) (β : Prop) (n e : ℕ) (p : Matrix (Rows s) T ℝ) := Has g P v β n 2 e ((one s 2)ᵀ * p)

local notation "has" => Has g P v
local notation "pt" => Pt g P v

theorem Run.w_eq (h : Run g P v) : FF s g 3 = (w).f ∧ dI s (jb_w s 0 0) = (w).c ∧ dI s (jb_w s 1 0) = (w).c⁻¹ ∧ dI s (jb_w s 2 0) = (w).c⁻¹ * (w).c⁻¹ ∧
    dI s (jb_w s 3 0) = (w).c * (w).c * prj s 3 :=
  ⟨rfl, by rw [inv_eq_right_inv (c_inv h.1)]; /-> ⊢ dI s (jb_w s 0 0) = w.c ∧ dI s (jb_w s 1 0) = dI s (wt_c s)⁻¹ ∧ dI s (jb_w s 2 0) = dI s (wt_c s)⁻¹ * dI s (wt_c s)⁻¹ ∧ dI s (jb_w s 3 0) = w.c * w.c * prj s 3 -/ simp [wit, dI, prj, jb_w, pg_lo, sq]⟩

theorem Run.step (r : Run g P v) (H : Cls s X) (hb : β → msk s X e * u = u) (ho : op ≠ 0) (h : a < 999 → b < 999 → msk s X e *
    (if op = 1 then Kf s X (jb_X P a) * v a (jb_X P a) else if op = 2 then v a X + (k - 8 : ℝ) • v b X
      else dg (loc (s := s) (X := X) (opM s g X e (jb_e P a) op k)) * v a X) = msk s X e * (msk s X e * u)) : has β (sp_by P op X e k a b) X e u := by
  refine ⟨r, H, hb, ?_⟩
  --> ⊢ sp_by P op X e k a b < 999 → jb_X P (sp_by P op X e k a b) = X ∧ jb_e P (sp_by P op X e k a b) = e ∧ v (sp_by P op X e k a b) X = msk s X e * u
  simp only [sp_by]
  generalize (∑ m ∈ range (sp_n P), _ : ℕ) = n
  --> n : ℕ
  --> ⊢ (if sp_is P n op X e k a b = 1 then n else 999) < 999 → jb_X P (if sp_is P n op X e k a b = 1 then n else 999) = X ∧ jb_e P (if sp_is P n op X e k a b = 1 then n else 999) = e ∧ v (if sp_is P n op X e k a b = 1 then n else 999) X = msk s X e * u
  split
  swap; /-> h✝ : ¬sp_is P n op X e k a b = 1  ⊢ 999 < 999 → jb_X P 999 = X ∧ jb_e P 999 = e ∧ v 999 X = msk s X e * u -/ nofun
  --> h✝ : sp_is P n op X e k a b = 1  ⊢ n < 999 → jb_X P n = X ∧ jb_e P n = e ∧ v n X = msk s X e * u
  obtain ⟨rfl, rfl, rfl, rfl, rfl, rfl, l, m⟩ := Nat.one_ne_zero.ite_eq_left_iff.1 ‹_›
  --> u : Matrix (Sig s (jb_X P n) × Rows s) T ℝ;  H : Cls s (jb_X P n)
  --> hb : β → msk s (jb_X P n) (jb_e P n) * u = u;  ho : jb_op P n ≠ 0
  --> h✝ : sp_is P n (jb_op P n) (jb_X P n) (jb_e P n) (jb_k P n) (jb_a P n) (jb_b P n) = 1
  --> l : jb_a P n < n;  m : jb_b P n < n
  --> ⊢ n < 999 → jb_X P n = jb_X P n ∧ jb_e P n = jb_e P n ∧ v n (jb_X P n) = msk s (jb_X P n) (jb_e P n) * u
  exact fun k => ⟨rfl, rfl, by rw [r.eq n l m ho, h (l.trans k) (m.trans k), ← Matrix.mul_assoc, msk_msk H]⟩

namespace Has

theorem cast (h : has β n X e u) (k : u = u') : has β n X e u' := k ▸ h

theorem ker (h : has β n X e u) (hY : ¬e < 2 ∧ Y < 3 := by omega) : has β (sp_by P 1 Y e 0 n 0) Y e (Kf s Y X * u) := by
  have H := Cls.mk h.H.1 hY.2
  --> H : Cls s Y
  have : msk s Y e * (Kf s Y X * u) = Kf s Y X * (msk s X e * u) := by simp [← Matrix.mul_assoc, msk, Kf, mask_eq H hY.1, mask_eq h.H hY.1]
  refine h.1.step H (fun b => by rw [this, h.fix b]) nofun fun l _ => ?_
  --> l : n < 999;  x✝ : 0 < 999
  --> ⊢ (msk s Y e * if 1 = 1 then Kf s Y (jb_X P n) * v n (jb_X P n) else if 1 = 2 then v n Y + (↑0 - 8) • v 0 Y else dg (loc (opM s g Y e (jb_e P n) 1 0)) * v n Y) = msk s Y e * (msk s Y e * (Kf s Y X * u))
  obtain ⟨rfl, -, k⟩ := h.val l
  --> u : Matrix (Sig s (jb_X P n) × Rows s) T ℝ;  h : has β n (jb_X P n) e u
  --> this : msk s Y e * (Kf s Y (jb_X P n) * u) = Kf s Y (jb_X P n) * (msk s (jb_X P n) e * u)
  --> k : v n (jb_X P n) = msk s (jb_X P n) e * u  ⊢ … = msk s Y e * (msk s Y e * (Kf s Y (jb_X P n) * u))
  rw [this, k, if_pos rfl]

theorem add (h : has β a X e u) (k) (h' : has β b X e u') : has β (sp_add P X e a k b) X e (u + (k - 8 : ℝ) • u') :=
  h.1.step h.2 (fun b => by simp [Matrix.mul_add, h.fix b, h'.fix b]) nofun fun l m => by simp [h.val l, h'.val m, Matrix.mul_add]

theorem sub (h : has β a X e u) (h' : has β b X e u') : has β (sp_add P X e a 7 b) X e (u - u') := (h.add 7 h').cast (by module)

theorem mat (h : has β n X e' u) {M : Sig s X → R s} (hM : ∀ σ, dia (mask s X e) σ * loc (opM s g X e e' (op + 3) k) σ * dia (mask s X e') σ = M σ) :
    has True (sp_by P (op + 3) X e k n 0) X e (dg M * u) := by
  rw [show dg M = msk s X e * dg (loc (s := s) (X := X) (opM s g X e e' (op + 3) k)) * msk s X e' by simp [msk, hM]]
  --> ⊢ has True (sp_by P (op + 3) X e k n 0) X e (msk s X e * dg (loc (opM s g X e e' (op + 3) k)) * msk s X e' * u)
  apply h.1.step h.2 <;> simp +contextual [h.val, ← Matrix.mul_assoc, msk_msk h.H]

theorem mul (h : has β n X e u) : has β (sp_mul P X e k n) X e (dW s X e (jb_w s k) * u) := by
  refine h.1.step h.2 (fun b => by rw [← Matrix.mul_assoc, dW_comm h.H, Matrix.mul_assoc, h.fix b]) nofun fun l _ => ?_
  --> l : n < 999;  x✝ : 0 < 999
  --> ⊢ (msk s X e * if 6 = 1 then Kf s X (jb_X P n) * v n (jb_X P n) else if 6 = 2 then v n X + (↑k - 8) • v 0 X else dg (loc (opM s g X e (jb_e P n) 6 k)) * v n X) = msk s X e * (msk s X e * (dW s X e (jb_w s k) * u))
  simp [show dg (loc (opM s g X e e 6 k)) = dW s X e (jb_w s k) from congrArg dg (funext fun _ => h.H.mode_diag), h.val l, ← Matrix.mul_assoc _ _ u, dW_comm h.H]

theorem f (h : has β n X (sp_d X Y) u) (he : ¬e < 2 := by omega) : has True (sp_by P 4 X e 0 n 0) X e (dg (FF s g e X Y) * u) :=
  h.mat fun σ => by rw [mask_eq h.H he]; /-> ⊢ prj s e * loc (opM s g X e (sp_d X Y) (1 + 3) 0) σ * dia (mask s X (sp_d X Y)) σ = FF s g e X Y σ -/ rfl

theorem ft (h : has β n X e u) (he : ¬e < 2 := by omega) : has True (sp_by P 3 X (sp_d X Y) 0 n 0) X (sp_d X Y) ((dg fun σ => (FF s g e X Y σ)ᵀ) * u) :=
  h.mat fun σ => by simp only [mask_eq h.H he, FF, ff, transpose_mul, loc_t, dia_t, prj, dI_t, mul_assoc]; /-> ⊢ dia (mask s X (sp_d X Y)) σ * (loc (opM s g X (sp_d X Y) e (0 + 3) 0) σ * dI s fun a i => if pg_lo s e a ≤ i ∧ i < pg_hi s 0 e 0 a then 1 else 0) = dia (mask s X (sp_d X Y)) σ * (loc (fun h m x y => fM s g X (sp_d X Y) h m y x) σ * dI s fun a i => if pg_lo s e a ≤ i ∧ i < pg_hi s 0 e 0 a then 1 else 0) -/ rfl

theorem A (h : has β n X (sp_d X W) u) (Y) (e : 1 - Y = W := by omega) : has True (sp_A P X Y n) X (sp_d X Y) ((w).Af X Y * u) :=
  h.mat fun σ => e ▸ A_eq h.H σ

theorem G (h : has β n X (sp_d X Y) u) (k : Y < 3 := by omega) : has True (sp_G P Y X n) Y (sp_d Y X) ((w).Gf Y X * u) :=
  h.f.ker.ft.cast (by simp [← Matrix.mul_assoc, Kf]; /-> ⊢ (flat fun σ τ => Ker s Y X σ τ • ((FF s g 3 Y X σ)ᵀ * FF s g 3 X Y τ)) * u = w.Gf Y X * u -/ rfl)

theorem dn (h : has β n X (sp_d X Y) u) (e) (k : ¬e < 2 ∧ Y < 2 := by omega) : pt True (sp_dn P X Y e n) e ((w).dn (FF s g e) X Y * u) :=
  (h.A (1 - Y)).f.ker.cast (by simp [← Matrix.mul_assoc, Kf, Ker, Wit.dn, one])

end Has

namespace Pt

theorem src (h : pt β n e p) (X Y) (k : ¬e < 2 ∧ X < 3 := by omega) : has True (sp_fK P X Y e n) X (sp_d X Y) ((wide (FF s g e X Y))ᵀ * p) := by
  refine (Has.ker h k).ft.cast (.trans (b := (wide (FF s g e X Y))ᵀ * (one s 2 * (one s 2)ᵀ) * p) ?_ (by rw [h.run.pt, Matrix.mul_one]))
  --> ⊢ (dg fun σ => (FF s g e X Y σ)ᵀ) * (Kf s X 2 * ((one s 2)ᵀ * p)) = (wide (FF s g e X Y))ᵀ * (one s 2 * (one s 2)ᵀ) * p
  simp only [← Matrix.mul_assoc]; /-> ⊢ (dg fun σ => (FF s g e X Y σ)ᵀ) * Kf s X 2 * (one s 2)ᵀ * p = (wide (FF s g e X Y))ᵀ * one s 2 * (one s 2)ᵀ * p -/ simp [Kf, Ker, one]

theorem up (h : pt β n e p) (X Y) (k : ¬e < 2 ∧ X < 2 ∧ Y < 2 := by omega) : has True (sp_up P X Y e n) X (sp_d X Y) (((w).dn (FF s g e) X Y)ᵀ * p) :=
  ((h.src X (1 - Y)).A Y).cast (by simp only [Wit.dn, transpose_mul, (h.run.face X Y).flip.t, Matrix.mul_assoc])

theorem add (h : pt β a e p) (k) (h' : pt β b e p') : pt β (sp_add P 2 e a k b) e (p + (k - 8 : ℝ) • p') := (Has.add h k h').cast (by simp [Matrix.mul_add])

theorem sub (h : pt β a e p) (h' : pt β b e p') : pt β (sp_add P 2 e a 7 b) e (p - p') := (Has.sub h h').cast (Matrix.mul_sub ..).symm

theorem of {M : R s} (h : has β n 2 e ((dg fun _ : Sig s 2 => M) * ((one s 2)ᵀ * p))) : pt β n e (M * p) := h.cast <| by
  --> ⊢ (dg fun x => M) * ((one s 2)ᵀ * p) = (one s 2)ᵀ * (M * p)
  rw [← Matrix.mul_assoc, ← Matrix.mul_assoc]; congr 1
  --> ⊢ (dg fun x => M) * (one s 2)ᵀ = (one s 2)ᵀ * M
  exact transpose_injective (by simp [one])

theorem mul (h : pt β n e p) (k) (he : ¬e < 2 := by omega) : pt β (sp_mul P 2 e k n) e (dI s (jb_w s k 0) * p) := of (dW_row h.H he _ ▸ Has.mul h)

theorem inp (h : pt β n 2 p) (X Y) (k : X < 2 ∧ Y < 2 := by omega) : has True (sp_in P X Y n) X (sp_d X Y) (((w).out F X Y)ᵀ * p) :=
  ((h.up X (1 - Y)).A Y).cast (by simp only [Wit.out, transpose_mul, (h.run.face X Y).flip.t, Matrix.mul_assoc])

theorem word (h : pt β n 2 p) (k) : pt True (sp_K P k n) 2 (claim s k * p) :=
  .of (Has.mat h (op := 4) fun _ => by simp [mask_eq h.H, prj_two, opM, h.H.loc_mode]; /-> ⊢ (Young.blk (gt_q s) fun a => Young.mat (wt_nI s a) (wt_nI s a) fun i j => pg_word (jb_claim s k 0 a i j)) = claim s k -/ rfl)

end Pt

namespace Has

theorem out (h : has β n X (sp_d X Y) u) (k : Y < 2 := by omega) : pt True (sp_out P X Y n) 2 ((w).out F X Y * u) :=
  ((h.A (1 - Y)).dn 2).cast (by rw [Wit.out, Matrix.mul_assoc])

theorem pf (h : has β n X (sp_d X Y) u) (k : Y < 2 := by omega) : pt True (sp_p P X Y n) 2 ((w).pf F X Y * u) := by
  simpa only [Wit.pf, h.run.w_eq, Matrix.mul_assoc] using! (h.dn 2).mul 2

theorem N (h : has β n X (sp_d X X) u) (k) (e : X + Z = 1) : has True (sp_N P X Z k n) Z (sp_d Z Z) ((w).Nf F X Z (claim s (X + 3)) k * u) :=
  ((((((h.A Z).pf.word _).mul 2).up Z X).add k (h.A Z).G).A Z).cast <| by
    --> ⊢ w.Af Z Z * ((w.dn F Z X)ᵀ * (dI s (jb_w s 2 0) * (claim s (X + 3) * (w.pf F X Z * (w.Af X Z * u)))) + (↑k - 8) • (w.Gf Z X * (w.Af X Z * u))) = w.Nf F X Z (claim s (X + 3)) k * u
    simp only [Wit.Nf, Wit.pf, h.run.w_eq, h.run.c, transpose_mul, Matrix.add_mul, Matrix.smul_mul, Matrix.mul_assoc]

theorem D (h : has β 0 X (sp_d X X) u) (k : pt True 1 2 p) (e : X + Z = 1) :
    has True (sp_D P X Z) Z (sp_d Z Z) ((w).Nf F X Z (claim s (X + 3)) 7 * ((w).Gf X X * u - ((w).dn F X X)ᵀ * ((w).pf F X X * u - p))) :=
  (h.G.sub ((h.pf.sub k).up X X)).N 7 e

theorem Yr {u} (h : has β n Z (sp_d Z Y) u) (C : (w).Face X Y Z W) : has True (sp_Y P X Y n) X (sp_d X Y) (flat ((w).Yr X Y Z) * u) := by
  obtain ⟨rfl, _⟩ := C.e
  --> u : Matrix (Sig s (1 - X) × Rows s) T ℝ;  h : has β n (1 - X) (sp_d (1 - X) Y) u
  --> C : w.Face X Y (1 - X) W;  right✝ : 1 - (1 - X) = X ∧ 1 - Y = W ∧ 1 - W = Y
  --> ⊢ has True (sp_Y P X Y n) X (sp_d X Y) (flat (w.Yr X Y (1 - X)) * u)
  exact ((h.G.A X).G.sub (((h.dn 3).mul 1).up X Y)).cast (by simp only [Wit.Yr_flat, h.run.w_eq, Matrix.sub_mul, Matrix.mul_assoc])

theorem Ex {u} (h : has β 0 W (sp_d W Z) u) (C : (w).Face X Y Z W) : has True (sp_E P X Y) X (sp_d X Y) (flat ((w).Ex X Y W) * u) := by
  obtain ⟨rfl, _, rfl, _⟩ := C.e
  --> left✝ : 1 - (1 - X) = X;  u : Matrix (Sig s (1 - Y) × Rows s) T ℝ
  --> h : has β 0 (1 - Y) (sp_d (1 - Y) (1 - X)) u;  C : w.Face X Y (1 - X) (1 - Y)
  --> right✝ : 1 - (1 - Y) = Y  ⊢ has True (sp_E P X Y) X (sp_d X Y) (flat (w.Ex X Y (1 - Y)) * u)
  exact (((((h.dn 3).mul 1).up Y (1 - X)).A X).G.sub ((h.dn 3).up X Y)).cast (by simp only [C.Ex_flat, h.run.w_eq, Matrix.sub_mul, Matrix.mul_assoc])

theorem Rr {u} (h : has β 0 W (sp_d W Z) u) (C : (w).Face X Y Z W) : has True (sp_R P X Y) X (sp_d X Y) (flat ((w).Rr X Y Z W) * u) := by
  obtain ⟨rfl, _, rfl, _⟩ := C.e
  --> left✝ : 1 - (1 - X) = X;  u : Matrix (Sig s (1 - Y) × Rows s) T ℝ
  --> h : has β 0 (1 - Y) (sp_d (1 - Y) (1 - X)) u;  C : w.Face X Y (1 - X) (1 - Y)
  --> right✝ : 1 - (1 - Y) = Y  ⊢ has True (sp_R P X Y) X (sp_d X Y) (flat (w.Rr X Y (1 - X) (1 - Y)) * u)
  refine (((h.Yr C.rot).A X).G.sub (((((h.G.A Y).dn 3).mul 1).sub (h.dn 3)).up X Y)).cast ?_
  --> ⊢ w.Gf X Y * (w.Af Y X * (flat (w.Yr Y (1 - X) (1 - Y)) * u)) - (w.dn (FF s g 3) X Y)ᵀ * (dI s (jb_w s 1 0) * (w.dn (FF s g 3) (1 - X) Y * (w.Af (1 - X) Y * (w.Gf (1 - X) (1 - Y) * u))) - w.dn (FF s g 3) (1 - Y) (1 - X) * u) = flat (w.Rr X Y (1 - X) (1 - Y)) * u
  simp only [Wit.Rr_flat, C.rev.Ex_flat, C.rev.t, C.rot.rot.t, C.c, h.run.w_eq, transpose_sub, transpose_mul, transpose_transpose,
    Matrix.sub_mul, Matrix.mul_sub, Matrix.mul_assoc]

end Has

theorem Pt.Of (h : pt True 0 2 p) (X) (k : X < 2 := by omega) : pt True (sp_o P X) 2 ((w).Of F X * p) :=
  (((h.inp X X).dn 2).mul 0).cast (by simp only [Wit.Of, h.run.w_eq, Matrix.mul_assoc])

theorem Pt.Wf (h : pt True 0 2 p) :
    pt True (sp_W P) 2 (((w).Wf F (claim s 3) ((w).c * (w).c * prj s 3) - (w).c * (claim s 0 + claim s 2 * claim s 1) * (w).c) * p) := by
  have b (X) (_ : X < 2) := (h.inp X X).G.out.sub (h.Of X)
  --> b : ∀ X < 2, pt True (sp_add P 2 2 (sp_out P X X (sp_G P X X (sp_in P X X 0))) 7 (sp_o P X)) 2 (w.out F X X * (w.Gf X X * ((w.out F X X)ᵀ * p)) - w.Of F X * p)
  have v := ((((h.inp 0 0).G.N (Z := 1) 6 rfl).G.out).mul 2).word 4
  --> h : Pt g P v✝ True 0 2 p;  b : ∀ X < 2, Pt g P v✝ True … 2 …
  --> v : Pt g P v✝ True (sp_K P 4 (sp_mul P 2 2 2 (sp_out P 1 1 (sp_G P 1 1 (sp_N P 0 1 6 (sp_G P 0 0 (sp_in P 0 0 0))))))) 2 (claim s 4 * (dI s (jb_w s 2 0) * (w.out F 1 1 * (w.Gf 1 1 * (w.Nf F 0 1 (claim s (0 + 3)) 6 * (w.Gf 0 0 * ((w.out F 0 0)ᵀ * p)))))))
  --> ⊢ Pt g P v✝ True (sp_W P) 2 …
  have c := ((h.mul 0).word 0).add 9 (((h.mul 0).word 1).word 2)
  --> c : Pt g P v✝ True (sp_add P 2 2 (sp_K P 0 (sp_mul P 2 2 0 0)) 9 (sp_K P 2 (sp_K P 1 (sp_mul P 2 2 0 0)))) 2 (claim s 0 * (dI s (jb_w s 0 0) * p) + (↑9 - 8) • (claim s 2 * (claim s 1 * (dI s (jb_w s 0 0) * p))))
  refine ((((((b 0 two_pos).add 9 (b 1 one_lt_two)).add 10 (h.inp 0 1).G.out).mul 3).add 10 v).sub (c.mul 0)).cast (congrArg _ ?_)
  norm_num1
  simp only [Wit.Wf, Wit.Bf, claim_t, h.run.w_eq, Matrix.sub_mul, Matrix.add_mul, Matrix.smul_mul, Matrix.mul_assoc, one_smul]

end
end Potts.Cert
end

section -- Diag.Geo
/-! Rotated and straight tori bound each other, since each is a screwed version of the other (owner: helper2). -/
namespace Potts
noncomputable section
open Matrix Finset

variable {S : Type} [Fintype S] [DecidableEq S] {ρ σ : S → S} {F : Matrix S S ℝ} {β L : ℝ} {a b c n e : ℕ} {g : Equiv.Perm Col}

theorem screw_pow (hρ : ρ.Bijective) (h : ∀ s r, F (ρ s) (ρ r) = F s r) {G : Matrix S S ℝ} (hG : ∀ s r, G s r = F (ρ s) r)
    (n : ℕ) (s r : S) : (G ^ n) s r = (F ^ n) (ρ^[n] s) r := by
  have e (n s r) : F (ρ^[n] s) (ρ^[n] r) = F s r := by induction n generalizing s r <;> simp [*]
  induction n generalizing s with
  --> ⊢ (G ^ 0) s r = (F ^ 0) (ρ^[0] s) r
  | zero => rfl
  | succ n ih =>
    --> ih : ∀ (s : S), (G ^ n) s r = (F ^ n) (ρ^[n] s) r
    --> ⊢ (G ^ (n + 1)) s r = (F ^ (n + 1)) (ρ^[n + 1] s) r
    rw [pow_succ', pow_succ', mul_apply, mul_apply]
    --> ⊢ ∑ j, G s j * (G ^ n) j r = ∑ j, F (ρ^[n + 1] s) j * (F ^ n) j r
    exact Fintype.sum_bijective _ (hρ.iterate n) _ _ fun x => by simp [ih, e, hG]

theorem perm_trace_le (hF : F.PosSemidef) (hρ : ρ.Bijective) : ∑ s, F (ρ s) s ≤ F.trace := by
  have := sum_nonneg (s := univ) fun s _ => form_nonneg hF (Pi.single (ρ s) 1 - Pi.single s 1)
  --> this : 0 ≤ ∑ i, (Pi.single (ρ i) 1 - Pi.single i 1) ⬝ᵥ F *ᵥ (Pi.single (ρ i) 1 - Pi.single i 1)
  have e (s) : F s (ρ s) = F (ρ s) s := hF.1.apply ..
  simp [mulVec_sub, e, hρ.sum_comp fun s => F s s, trace] at this ⊢
  --> this : ∑ x, F (ρ x) x ≤ ∑ i, F i i - ∑ x, F (ρ x) x + ∑ i, F i i  ⊢ ∑ s, F (ρ s) s ≤ ∑ i, F i i
  linarith

def screw (g : Equiv.Perm Col) (s : Plane n c) (p : Fin n × Fin c) : Col := (if p.1.1 + 1 = n then g else 1) (shift s p)

theorem screw_one : screw (n := n) (c := c) 1 = shift := by ext; /-> x✝¹ : Plane n c;  x✝ : Fin n × Fin c  ⊢ ↑(screw 1 x✝¹ x✝) = ↑(shift x✝¹ x✝) -/ simp [screw]

theorem screw_bij (g) : (screw (n := n) (c := c) g).Bijective :=
  (Equiv.piCongrRight fun p : Fin n × Fin c => if p.1.1 + 1 = n then g else 1).bijective.comp shift_bij

theorem screw_iter (hg : g ^ e = 1) (hb : n * e ∣ b) (s : Plane n c) : (screw g)^[b] s = s := by
  funext ⟨i, z⟩
  --> i : Fin n;  z : Fin c  ⊢ (screw g)^[b] s (i, z) = s (i, z)
  obtain _ | n := n
  --> hb : 0 * e ∣ b;  s : Plane 0 c;  i : Fin 0
  · exact i.elim0
  --> hb : (n + 1) * e ∣ b;  s : Plane (n + 1) c;  i : Fin (n + 1)
  have key (j) : (screw g)^[j] s (i, z) = (g ^ ((i + j) / (n + 1))) (s (⟨(i + j) % (n + 1), Nat.mod_lt _ i.pos⟩, z)) := by
    induction j generalizing i with
    --> ⊢ (screw g)^[0] s (i, z) = (g ^ ((↑i + 0) / (n + 1))) (s (⟨(↑i + 0) % (n + 1), ⋯⟩, z))
    | zero => simp [Nat.div_eq_of_lt i.2, Nat.mod_eq_of_lt i.2]
    | succ j ih =>
      --> ih : ∀ (i : Fin (n + 1)), (screw g)^[j] s (i, z) = (g ^ ((↑i + j) / (n + 1))) (s (⟨(↑i + j) % (n + 1), ⋯⟩, z))
      --> ⊢ (screw g)^[j + 1] s (i, z) = (g ^ ((↑i + (j + 1)) / (n + 1))) (s (⟨(↑i + (j + 1)) % (n + 1), ⋯⟩, z))
      rw [Function.iterate_succ_apply', screw, shift, ih]
      --> ⊢ (if ↑(i, z).1 + 1 = n + 1 then g else 1) ((g ^ ((↑((finRotate (n + 1)) (i, z).1) + j) / (n + 1))) (s (⟨(↑((finRotate (n + 1)) (i, z).1) + j) % (n + 1), ⋯⟩, z))) = …
      induction i using Fin.lastCases with
      --> ⊢ (if ↑(Fin.last n, z).1 + 1 = n + 1 then g else 1) ((g ^ ((↑((finRotate (n + 1)) (Fin.last n, z).1) + j) / (n + 1))) (s (⟨(↑((finRotate (n + 1)) (Fin.last n, z).1) + j) % (n + 1), ⋯⟩, z))) = (g ^ ((↑(Fin.last n) + (j + 1)) / (n + 1))) (s (⟨(↑(Fin.last n) + (j + 1)) % (n + 1), ⋯⟩, z))
      | last => simp [add_left_comm n, pow_succ']
      --> i : Fin n
      --> ⊢ (if ↑(i.castSucc, z).1 + 1 = n + 1 then g else 1) ((g ^ ((↑((finRotate (n + 1)) (i.castSucc, z).1) + j) / (n + 1))) (s (⟨(↑((finRotate (n + 1)) (i.castSucc, z).1) + j) % (n + 1), ⋯⟩, z))) = (g ^ ((↑i.castSucc + (j + 1)) / (n + 1))) (s (⟨(↑i.castSucc + (j + 1)) % (n + 1), ⋯⟩, z))
      | cast i => simp [i.2.ne, add_assoc, add_comm 1]
  --> key : ∀ (j : ℕ), (screw g)^[j] s (i, z) = (g ^ ((↑i + j) / (n + 1))) (s (⟨(↑i + j) % (n + 1), ⋯⟩, z))
  obtain ⟨m, rfl⟩ := hb
  --> m : ℕ  ⊢ (screw g)^[(n + 1) * e * m] s (i, z) = s (i, z)
  simp [key, mul_assoc, Nat.add_mul_div_left, Nat.div_eq_of_lt i.2, Nat.mod_eq_of_lt i.2, pow_mul, hg]

theorem prod_screw (β g) (s r : Plane n c) : prodK (W β) (screw g s) (screw g r) = prodK (W β) s r := by
  simp only [prodK, screw, W_perm]
  --> ⊢ ∏ i, W β (shift s i) (shift r i) = ∏ i, W β (s i) (r i)
  exact .symm (prod_fst_perm _ _).symm

/-- The weight of a plane with a twist inside it. -/
def wscrew (β : ℝ) (g : Equiv.Perm Col) (s : Plane n c) : ℝ := prodK (W β) s (screw g s) * prodK (W β) s fun p => s (p.1, finRotate c p.2)

theorem wscrew_nonneg (β g) (s : Plane n c) : 0 ≤ wscrew β g s := by
  apply mul_nonneg <;> exact prod_nonneg fun _ _ => (W_pos ..).le

def flipPlanes (a b c : ℕ) : (Fin a → Plane b c) ≃ (Fin b → Plane a c) :=
  ⟨fun s j p => s p.1 (j, p.2), fun s j p => s p.1 (j, p.2), fun _ => rfl, fun _ => rfl⟩

theorem prod_flip (f : Fin a → Fin b × Fin c → ℝ) : ∏ i, ∏ p, f i p = ∏ j, ∏ p : _ × _, f p.1 (j, p.2) := by
  simp only [Fintype.prod_prod_type]; /-> ⊢ ∏ x, ∏ x_1, ∏ y, f x (x_1, y) = ∏ x, ∏ x_1, ∏ x_2, f x_1 (x, x_2) -/ exact prod_comm

theorem screw_flip (g : Equiv.Perm Col) (s : Fin n → Plane b c) (i p) :
    (if i.1 + 1 = n then g ∘ s (finRotate n i) else s (finRotate n i)) p = screw g (flipPlanes n b c s p.1) (i, p.2) := by
  unfold screw; /-> ⊢ … = (if ↑(i, p.2).1 + 1 = n then g else 1) (shift ((flipPlanes n b c) s p.1) (i, p.2)) -/ split_ifs <;> rfl

theorem Ztw_eq_screw (β g) (hn : 1 ≤ n) (hb : 1 ≤ b) (c : ℕ) :
    Ztw β g n b c = (chan (wscrew (n := n) (c := c) β g) (prodK (W β)) ^ b).trace := by
  rw [← Z1_eq_trace (wscrew_nonneg β g) _ hb, Ztw, T,
    twisted_trace_chan (fun _ => (wt2_pos (W_pos β) _).le) _ (g := (g ∘ ·)) (by simp [wt2, W_perm]) hn]
  --> ⊢ ∑ σ, (∏ i, wt2 (W β) (σ i)) * wtg (fun s t => ∏ p, W β (s p) (t p)) (fun x => ⇑g ∘ x) σ = Z1 (wscrew β g) (prodK (W β)) b
  refine Fintype.sum_equiv (flipPlanes ..) _ _ fun s => ?_
  --> s : Fin n → Plane b c
  --> ⊢ (∏ i, wt2 (W β) (s i)) * wtg (fun s t => ∏ p, W β (s p) (t p)) (fun x => ⇑g ∘ x) s = (∏ i, wscrew β g ((flipPlanes n b c) s i)) * wt1 (prodK (W β)) ((flipPlanes n b c) s)
  simp only [wtg, wt1, wt2, wscrew, prodK, screw_flip, ← prod_mul_distrib]
  refine (prod_flip _).trans (prod_congr rfl fun _ _ => prod_congr rfl fun _ _ => ?_)
  --> x✝³ : Fin b;  x✝² : x✝³ ∈ univ;  x✝¹ : Fin n × Fin c;  x✝ : x✝¹ ∈ univ  ⊢ (long)
  simp only [flipPlanes, Equiv.coe_fn_mk]; /-> ⊢ W β (s x✝¹.1 (x✝³, x✝¹.2)) (s x✝¹.1 ((finRotate b) x✝³, x✝¹.2)) * W β (s x✝¹.1 (x✝³, x✝¹.2)) (s x✝¹.1 (x✝³, (finRotate c) x✝¹.2)) * W β (s x✝¹.1 (x✝³, x✝¹.2)) (screw g (fun p => s p.1 (x✝³, p.2)) (x✝¹.1, x✝¹.2)) = W β (s x✝¹.1 (x✝³, x✝¹.2)) (screw g (fun p => s p.1 (x✝³, p.2)) x✝¹) * W β (s x✝¹.1 (x✝³, x✝¹.2)) (s x✝¹.1 (x✝³, (finRotate c) x✝¹.2)) * W β (s x✝¹.1 (x✝³, x✝¹.2)) (s x✝¹.1 ((finRotate b) x✝³, x✝¹.2)) -/ ring

theorem planes_eq_screw (β g) (hn : 1 ≤ n) (hb : 1 ≤ b) (c : ℕ) :
    ∑ s : Plane n c, (chan (wscrew β g) (prodK (W β)) ^ b) ((screw g)^[b] s) s =
      ∑ s : Plane b c, (of (twoPlanes β).wt ^ n) s (g ∘ s) := by
  have e (s : Plane n c) : wscrew β g (screw g s) = wscrew β g s :=
    congrArg₂ (· * ·) (prod_screw ..) (prod_screw β g s fun p => s (p.1, finRotate c p.2))
  trans Z1 (wscrew (n := n) (c := c) β g) (fun s => prodK (W β) (screw g s)) b
  --> ⊢ … = Z1 (wscrew β g) (fun s => prodK (W β) (screw g s)) b
  · rw [Z1_eq_trace (wscrew_nonneg β g) _ hb]
    --> ⊢ … = ((chan (wscrew β g) fun s => prodK (W β) (screw g s)) ^ b).trace
    exact sum_congr rfl fun s _ => (screw_pow (screw_bij g) (by simp [chan, e, prod_screw]) (by simp [chan, e]) ..).symm
  --> ⊢ Z1 (wscrew β g) (fun s => prodK (W β) (screw g s)) b = ∑ s, (of (twoPlanes β).wt ^ n) s (⇑g ∘ s)
  rw [twisted_trace _ (g ∘ ·) hn]
  --> ⊢ … = ∑ σ, wtg (fun s t => of (twoPlanes β).wt s t) (fun x => ⇑g ∘ x) σ
  refine (Fintype.sum_equiv (flipPlanes ..) _ _ fun s => ?_).symm
  --> s : Fin n → Plane b c
  --> ⊢ wtg … (fun x => ⇑g ∘ x) s = (∏ i, wscrew β g ((flipPlanes n b c) s i)) * wt1 (fun s => prodK (W β) (screw g s)) ((flipPlanes n b c) s)
  have z (s : Plane b c) : wtz 1 (W (β / 2)) (g ∘ s) = wtz 1 (W (β / 2)) s := by simp [wtz, W_perm]
  simp only [wtg, of_apply, Bip.wt, twoPlanes, apply_ite (wtz _ _), z, ite_self, prod_mul_distrib,
    Equiv.prod_comp (finRotate n) fun i => wtz 1 (W (β / 2)) (s i)]
  --> ⊢ ((∏ x, wtz 1 (W (β / 2)) (s x)) * ∏ x, wtt (W β) (s x) (if ↑x + 1 = n then ⇑g ∘ s ((finRotate n) x) else s ((finRotate n) x))) * ∏ i, wtz 1 (W (β / 2)) (s i) = …
  simp only [wtz, wtt, wt1, wscrew, prodK, screw_flip, ← prod_mul_distrib]
  refine (prod_flip _).trans (prod_congr rfl fun _ _ => prod_congr rfl fun _ _ => ?_)
  --> x✝³ : Fin b;  x✝² : x✝³ ∈ univ;  x✝¹ : Fin n × Fin c;  x✝ : x✝¹ ∈ univ  ⊢ (long)
  simp only [flipPlanes, Equiv.coe_fn_mk, Pi.one_apply, ← W_half β (s _ _) (s _ _), W_symm β (screw ..)]; ring

theorem T2_sq (β : ℝ) (b c : ℕ) : T2 β b c ^ 2 = of (twoPlanes β).wt * (of (twoPlanes β).wt)ᵀ := by
  ext s r
  --> s r : Plane b c  ⊢ (T2 β b c ^ 2) s r = (of (twoPlanes β).wt * (of (twoPlanes β).wt)ᵀ) s r
  rw [sq, mul_apply, ← mirror_bij.sum_comp]
  --> ⊢ ∑ i, T2 β b c s (mirror i) * T2 β b c (mirror i) r = (of (twoPlanes β).wt * (of (twoPlanes β).wt)ᵀ) s r
  simp only [T2_symm β _ r, T2_mirror]; /-> ⊢ ∑ x, (twoPlanes β).wt s x * (twoPlanes β).wt r x = (of (twoPlanes β).wt * (of (twoPlanes β).wt)ᵀ) s r -/ rfl

theorem planes_pow (β : ℝ) (a : ℕ) (s r : Plane b c) :
    (of (twoPlanes β).wt ^ (2 * a)) s r = (T2 β b c ^ (2 * a)) (shift^[a] s) r := by
  have e (s r : Plane b c) := twoPlanes_swap β ▸ (twoPlanes β).wt_shift s r
  --> e : ∀ (s r : Plane b c), (twoPlanes β).wt s (shift r) = (twoPlanes β).wt r s
  rw [pow_mul, pow_mul, T2_sq, sq]
  --> ⊢ ((of (twoPlanes β).wt * of (twoPlanes β).wt) ^ a) s r = ((of (twoPlanes β).wt * (of (twoPlanes β).wt)ᵀ) ^ a) (shift^[a] s) r
  apply screw_pow shift_bij <;> intro s r <;> rw [mul_apply (i := shift s), ← shift_bij.sum_comp] <;> simp [e, mul_apply]

theorem T2_pow_psd (β : ℝ) (a b c : ℕ) : (T2 β b c ^ (2 * a)).PosSemidef := by
  simpa only [(T2_herm β b c).eq, ← sq, ← pow_mul] using (posSemidef_self_mul_conjTranspose (T2 β b c)).pow a

theorem Zrot_comm (β : ℝ) (ha : 1 ≤ a) (hb : 1 ≤ b) (c : ℕ) : Zrot β a b c = Zrot β b a c := by
  simp only [Zrot, pow_mul, T2_sq, trace_mul_pow _ _ ha, trace_mul_pow _ _ hb]
  --> ⊢ ∑ s, ∑ r, ∏ i, of (twoPlanes β).wt (s i) (r i) * (of (twoPlanes β).wt)ᵀ (r i) (s ((finRotate a) i)) = ∑ s, ∑ r, ∏ i, of (twoPlanes β).wt (s i) (r i) * (of (twoPlanes β).wt)ᵀ (r i) (s ((finRotate b) i))
  refine Fintype.sum_equiv (flipPlanes ..) _ _ fun s => Fintype.sum_equiv (flipPlanes ..) _ _ fun r => ?_
  --> s r : Fin a → Plane b c
  --> ⊢ … = ∏ i, of (twoPlanes β).wt ((flipPlanes a b c) s i) ((flipPlanes a b c) r i) * (of (twoPlanes β).wt)ᵀ ((flipPlanes a b c) r i) ((flipPlanes a b c) s ((finRotate b) i))
  have e {a b} (s : Fin a → Plane b c) (w K) := Equiv.prod_comp (finRotate a) fun i => wtz w K (s i)
  --> e : ∀ {a b : ℕ} (s : Fin a → Plane b c) (w : Col → ℝ) (K : Col → Col → ℝ), ∏ i, wtz w K (s ((finRotate a) i)) = ∏ i, wtz w K (s i)
  simp only [transpose_apply, of_apply, Bip.wt, prod_mul_distrib, e]
  simp only [wtz, wtt, ← prod_mul_distrib]
  refine (prod_flip _).trans (prod_congr rfl fun _ _ => prod_congr rfl fun _ _ => ?_)
  --> x✝³ : Fin b;  x✝² : x✝³ ∈ univ;  x✝¹ : Fin a × Fin c;  x✝ : x✝¹ ∈ univ  ⊢ (long)
  simp only [flipPlanes, Equiv.coe_fn_mk]; ring

theorem Ztw_eq_rot (β : ℝ) (hg : g ^ e = 1) (ha : 1 ≤ a) (hb : 1 ≤ b) (h : 2 * a * e ∣ b) (c : ℕ) :
    Ztw β g (2 * a) b c = ∑ s, (T2 β b c ^ (2 * a)) (shift^[a] s) (g ∘ s) := by
  have : 1 ≤ 2 * a := by omega
  simp only [← planes_pow, ← planes_eq_screw β g this hb, screw_iter hg h]
  --> ⊢ Ztw β g (2 * a) b c = ∑ x, (chan (wscrew β g) (prodK (W β)) ^ b) x x
  exact Ztw_eq_screw β g this hb c

theorem Z3_le_Zrot (β : ℝ) (ha : 1 ≤ a) (hb : 1 ≤ b) (h : 2 * a ∣ b) (c : ℕ) : Z3 β (2 * a) b c ≤ Zrot β a b c :=
  (Ztw_eq_rot β (pow_one 1) ha hb (by simpa) c).trans_le (perm_trace_le (T2_pow_psd ..) (shift_bij.iterate a))

theorem Zrot_le_Z3 (hβ : 0 ≤ β) (ha : 1 ≤ a) (hb : 1 ≤ b) (h : a ∣ b) (c : ℕ) : Zrot β a b c ≤ Z3 β a (2 * b) c := by
  have e := planes_eq_screw β 1 (n := 2 * b) (by omega) ha c
  --> e : ∑ s, (chan (wscrew β 1) (prodK (W β)) ^ a) ((screw 1)^[a] s) s = ∑ s, (of (twoPlanes β).wt ^ (2 * b)) s (⇑1 ∘ s)
  have : wscrew (n := 2 * b) (c := c) β 1 = wt2 (W β) := funext fun s => by rw [wscrew, screw_one]; /-> s : Plane (2 * b) c  ⊢ (prodK (W β) s (shift s) * prodK (W β) s fun p => s (p.1, (finRotate c) p.2)) = wt2 (W β) s -/ exact prod_mul_distrib.symm
  simp only [planes_pow, ← screw_one, screw_iter (pow_one 1) (show a * 1 ∣ b by simpa), this] at e
  --> e : ∑ x, (chan (wt2 (W β)) (prodK (W β)) ^ a) ((screw 1)^[a] x) x = ∑ x, (T2 β a c ^ (2 * b)) x (⇑1 ∘ x)
  rw [Zrot_comm β ha hb]
  --> ⊢ Zrot β b a c ≤ Z3 β a (2 * b) c
  exact e.ge.trans (perm_trace_le ((T_psd hβ _ _).pow a) ((screw_bij 1).iterate a))

theorem Zrot_eq (β : ℝ) (a b c : ℕ) : Zrot β a b c = ∑ j, (eig (T2 β b c) j ^ 2) ^ a := by
  simp only [← pow_mul, Zrot, trace_pow_eq (T2_herm ..)]

/-- The spectral radius of `T2` is at most `L`. -/
def RadLe (β : ℝ) (b c : ℕ) (L : ℝ) : Prop := ∀ j, |eig (T2 β b c) j| ≤ L

theorem radLe_of_traces (L0 : 0 ≤ L) (ha : 1 ≤ a) (C : ℝ) (h : ∀ n, 1 ≤ n → Zrot β (a * n) b c ≤ C * L ^ (2 * (a * n))) :
    RadLe β b c L := fun j => by
  --> ⊢ |eig (T2 β b c) j| ≤ L
  refine abs_le_of_sq_le_sq (le_of_pow_le_pow_left₀ (n := a) (by omega) (by positivity)
    (le_of_pow_le_mul_pow (C := C) (by positivity) 1 fun n hn => ?_)) L0
  --> n : ℕ;  hn : 1 ≤ n  ⊢ ((eig (T2 β b c) j ^ 2) ^ a) ^ n ≤ C * ((L ^ 2) ^ a) ^ n
  grw [← pow_mul, ← pow_mul _ a, ← pow_mul L, ← h n hn, Zrot_eq]
  --> ⊢ (eig (T2 β b c) j ^ 2) ^ (a * n) ≤ ∑ j, (eig (T2 β b c) j ^ 2) ^ (a * n)
  exact single_le_sum (f := fun j => (eig _ j ^ 2) ^ _) (fun _ _ => by positivity) (mem_univ j)

theorem TopLe.radLe (h : TopLe (T β b c) L) (hβ : 0 ≤ β) (hb : 1 ≤ b) : RadLe β b c L :=
  have hE := T_psd hβ b c
  radLe_of_traces ((eig_nonneg hE 0).trans ((topLe_iff hE.1).1 h 0)) hb (Z3 β 0 b c) fun n hn => by
    --> ⊢ Zrot β (b * n) b c ≤ Z3 β 0 b c * L ^ (2 * (b * n))
    have := Nat.mul_pos hb hn
    --> this : 0 < b * n
    grw [Zrot_comm β this hb, Zrot_le_Z3 hβ hb this ⟨n, rfl⟩, Z3_comm12 β hb (by omega), mul_comm (Z3 ..)]
    --> ⊢ Z3 β (2 * (b * n)) b c ≤ L ^ (2 * (b * n)) * Z3 β 0 b c
    simpa only [zero_add] using! h.trace_pow_add hE _ 0

theorem RadLe.pow (h : RadLe β b c L) (k : ℕ) (j) : eig (T2 β b c) j ^ k ≤ L ^ k := by
  grw [le_abs_self (_ ^ k), abs_pow, h j]

theorem RadLe.mom2 (h : RadLe β b c L) (t : Trial2) (k : ℕ) : mom2 β t t k b c ≤ L ^ k * mom2 β t t 0 b c := by
  simp only [Potts.mom2, form_pow_eq (T2_herm ..), mul_sum, ← sq]
  --> ⊢ ∑ x, eig (T2 β b c) x ^ k * (evec (T2 β b c) x ⬝ᵥ t.vec b c) ^ 2 ≤ ∑ i, L ^ k * (eig (T2 β b c) i ^ 0 * (evec (T2 β b c) i ⬝ᵥ t.vec b c) ^ 2)
  exact sum_le_sum fun j _ => by grw [h.pow k j, pow_zero, one_mul]

theorem mom2_le_top (hβ : 0 ≤ β) (hb : 1 ≤ b) (h : TopLe (T β b c) L) (t : Trial2) (k : ℕ) :
    mom2 β t t k b c ≤ L ^ k * mom2 β t t 0 b c := (h.radLe hβ hb).mom2 t k

end
end Potts
end

section -- Two2.Iface
/-! Inputs of level 2 (owner: helper5). `Two2.bounds` (Main.lean) gives `Three.Bounds2` from `Inputs` and `RadOk j`.
Odd trials are ordered. Instance `s = 3 * j + k` is moment `k` between the trials `gt_j j`. -/
namespace Potts.Two2
noncomputable section
open Numerics Real

def RadOk (j : ℕ) : Prop := ∀ i < c2_rads j, ∀ b c, c2_radb i ≤ b → c2_radc i ≤ c → RadLe beta_val b c (exp (b * c * c2_rad i))

variable {S A B : Type} [Fintype S] [Fintype A] [Fintype B] [DecidableEq A] [DecidableEq B]

def Rest (w : S → ℝ) (k : S → S → ℝ) (g : ℕ → ℝ) : Prop := Gap 1 (chan w k) (g 0) ∧ Z1 w k 2 ≤ g 1 ^ 2

structure GapsOk (M : Bip A B) (P : Bdry A) (Q : Bdry B) (s : ℕ) : Prop where
  A : Rest P.w1 (P.k1 M.KA) (c2_gap s 0)
  B : Rest Q.w1 (Q.k1 M.KB) (c2_gap s 1)
  ABA : c2_has s = 2 → Rest (M.swap.w3 P) (M.swap.k3 P) (c2_gap s 2)
  BAB : c2_has s = 2 → Rest (M.w3 Q) (M.k3 Q) (c2_gap s 3)

/-- `gaps` is helper5's, the rest helper4's. -/
structure SlabOk (M : Bip A B) (P : Bdry A) (Q : Bdry B) (Z : ℕ → ℕ → ℝ) (φ : Lift.Share c2_n) (s : ℕ) : Prop where
  ok : M.Ok
  one : M.wA = 1 ∧ M.wB = 1
  eq : ∀ b c, M.Z b c = c2_scale s ^ (b * c) * Z b c
  strips : ∃ a b l, φ.avg (c2_l s 0) ≤ l ∧ l ≤ φ.avg (c2_l s 1) ∧ M.Strips P Q (c2_has s = 2) a b l fun i q => φ.avg (c2_y s i q)
  gaps : GapsOk M P Q s

/-- At most one term of the power sum `Z` exceeds `θ`. -/
def GapZ (Z : ℕ → ℝ) (θ : ℝ) : Prop := ∃ C, ∀ b, 1 ≤ b → Z b ^ 2 - Z (2 * b) ≤ C * (θ ^ b * Z b)

/-- All terms of `Z 3` but the largest add up to at most `θ ^ 3`. -/
def TailZ (Z : ℕ → ℝ) (θ : ℝ) : Prop := ∃ L, 0 ≤ L ∧ (∀ b, 1 ≤ b → L ^ b ≤ Z b) ∧ Z 3 ≤ L ^ 3 + θ ^ 3

def inst (t : ℕ → Trial2) (s : ℕ) : ℕ → ℕ → ℝ := mom2 beta_val (t (gt_j (s / 3) 0)) (t (gt_j (s / 3) 1)) (s % 3)

structure RingOk (t : ℕ → Trial2) (s : ℕ) : Prop where
  root : c2_m s 0 ≠ 0 → ∀ c, 2 ≤ c → inst t s (c2_m s 0) c ≤ c2_Z s 0 c
  cut : c2_m s 1 ≠ 0 → ∀ c, 2 ≤ c → ∀ ρ θ δ : ℝ, 0 ≤ ρ → 0 ≤ θ → 0 ≤ δ →
    c2_Z s 0 c - 2 * ρ * c2_ring s 1 0 ^ c + ρ ^ 2 * c2_Z s 2 c ≤ δ ^ 2 →
    c2_Z s 4 c ≤ (c2_ring s 5 0 ^ c / c2_Z s 6 c) ^ 3 + θ ^ 3 → TailZ (inst t s · c) (ρ * θ + δ)
  lap : s % 6 = 3 → t2_full (s / 3) = 1 → c2_m s 3 ≠ 0 → ∀ c, 2 ≤ c → mom2 beta_val (t (s / 3)) ((t (s / 3)).perm (.swap 0 29)) 0 (c2_m s 3) c ≤ c2_Z s 3 c

def Inputs (t : ℕ → Trial2) (φ : Lift.Share c2_n) : Prop := ∀ s < t2_slabs, RingOk t s ∧ (c2_has s ≠ 0 →
  ∃ (A B : Type) (_ : Fintype A) (_ : Fintype B) (_ : DecidableEq A) (_ : DecidableEq B) (M : Bip A B) (P Q : _), SlabOk M P Q (inst t s) φ s)

end
end Potts.Two2
end

section -- Circ2.Strips
/-! From the raw output `Cert` of the certificate to `Two2.SlabOk` (owner: helper4). -/
namespace Potts.Circ2
open Matrix Real Numerics Lift

variable {A B ι : Type} [Fintype A] [DecidableEq A] [Fintype ι] {w : ι → ℝ} {k : ι → ι → ℝ} {M : Bip A B} {P : Bdry A} {Q : Bdry B}
  {m0 m1 m2 ρ a δ α p q t y lo hi : ℝ} {r Y Z : ℕ → ℝ} {up : Prop} {s : ℕ}

theorem Gram.sq_le (h : Gram m0 m1 m2 ρ) : (m1 - m0) ^ 2 ≤ m0 * ρ := by linarith [h.cs, mul_le_mul_of_nonneg_left h.le h.pos]

theorem Gram.near (h : Gram m0 m1 m2 ρ) (h0 : 0 ≤ δ) (hr : ρ ≤ δ ^ 2) : |m1 - m0| ≤ δ * (m0 + 1) / 2 :=
  have := h.pos
  abs_le_of_sq_le_sq (by linarith [h.sq_le, mul_le_mul_of_nonneg_left hr h.pos, sq_nonneg (δ * (m0 - 1))]) (by positivity)

theorem Mom.ritz (h : Mom w k m0 m1 ρ) (h0 : 0.999 ≤ m0) (hY : ρ ≤ Y 1 * 0.999) (hr : ρ ≤ 0.0000009) (ha : -0.001 ≤ a)
    (h1 : m1 ≤ exp (a + Y 0) * m0) : Ritz w k a Y := by
  have p : 0 < m0 := by linarith
  obtain ⟨v, e0, e1, g⟩ := div_self p.ne' ▸ h.div (by norm_num) h0 le_rfl
  --> v : ι → ℝ;  e0 : v ⬝ᵥ v = 1;  e1 : v ⬝ᵥ chan w k *ᵥ v = m1 / m0
  --> g : Gram 1 (m1 / m0) (chan w k *ᵥ v ⬝ᵥ chan w k *ᵥ v) (ρ / 0.999)
  refine ⟨ha, v, _, ?_, (div_le_iff₀ p).2 h1, e0, e1, ?_⟩
  --> ⊢ 0.999 ≤ m1 / m0
  · linear_combination 500 * (g.sq_le + sq_nonneg (m1 / m0 - 0.999) + hr / 0.999)
  --> ⊢ chan w k *ᵥ v ⬝ᵥ chan w k *ᵥ v ≤ (m1 / m0) ^ 2 + Y 1
  · linear_combination g.le + sq_nonneg (m1 / m0 - 1) + hY / 0.999

theorem near_div (h : |y - t| ≤ 2 * δ) (ht : 0.9 ≤ t) : |y / t - 1| ≤ 3 * δ := by
  have p : 0 < t := by linarith
  have := (abs_nonneg _).trans h
  --> this : 0 ≤ 2 * δ
  rw [div_sub_one p.ne', abs_div, abs_of_pos p, div_le_iff₀ p]
  --> ⊢ |y - t| ≤ 3 * δ * t
  linarith [mul_le_mul_of_nonneg_left ht this]

theorem sub_le_mul_log (hy : 0 < y) (hp : 0 < p) : y - p ≤ y * (log y - log p) := by
  have := log_le_sub_one_of_pos (div_pos hp hy)
  --> this : log (p / y) ≤ p / y - 1
  rw [log_div hp.ne' hy.ne'] at this
  --> this : log p - log y ≤ p / y - 1
  linear_combination y * this + mul_div_cancel₀ p hy.ne'

theorem log_bounds (hδ : δ ≤ 0.0001) (ht : |t - 1| ≤ δ) (hp : |p - 1| ≤ 3 * δ) (hq : |q - 1| ≤ 3 * δ) (hy : |y - 1| ≤ 3 * δ)
    (hlo : lo ≤ t * (2 * y - p - q)) (hhi : t * (2 * y - p - q) ≤ hi) :
    lo - 20 * δ * |lo| ≤ 2 * log y - log p - log q ∧ 2 * log y - log p - log q ≤ hi + 20 * δ * |hi| + (p - q) ^ 2 / 3.99 := by
  have d0 := (abs_nonneg _).trans ht
  --> d0 : 0 ≤ δ
  have mul {a b e} (ha : |a - 1| ≤ e) (hb : |b - 1| ≤ 3 * δ) (he : e ≤ 1) : |a * b - 1| ≤ e + 6 * δ := by
    grw [show a * b - 1 = a - 1 + a * (b - 1) by ring, abs_add_le, abs_mul, ha, hb, show |a| ≤ 2 by linarith [abs_sub_abs_le_abs_sub a 1, abs_one (α := ℝ)]]
    --> ⊢ e + 2 * (3 * δ) ≤ e + 6 * δ
    linarith
  have ge {a : ℝ} (h : |a - 1| ≤ 13 * δ) : 0.998 ≤ a := by linarith [neg_abs_le (a - 1)]
  have pos {a : ℝ} (h) : 0 < a := lt_of_lt_of_le (by norm_num) (@ge a h)
  have key (u v x z) (hu : |u - 1| ≤ 13 * δ) (hv : |v - 1| ≤ 3 * δ) (h : v * x ≤ u * z) : x - 20 * δ * |x| ≤ z := by
    have : (u - v) * x ≤ (13 * δ + 3 * δ) * |x| := by grw [le_abs_self (_ * x), abs_mul, abs_sub_le u 1, hu, abs_sub_comm, hv]
    have n := mul_nonneg d0 (abs_nonneg x)
    --> n : 0 ≤ δ * |x|
    exact le_of_mul_le_mul_left (by linarith [mul_le_mul_of_nonneg_left (ge hu) n]) (pos hu)
  obtain ⟨t0, p0, q0, y0⟩ : 0 < t ∧ 0 < p ∧ 0 < q ∧ 0 < y := by and_intros <;> exact pos (by linarith)
  have pq : 3.99 / 4 ≤ p * q := by linarith only [(abs_le.1 (mul hp hq (by linarith))).1, hδ]
  have l := sub_le_mul_log (mul_pos p0 q0) (pow_pos y0 2)
  --> l : p * q - y ^ 2 ≤ p * q * (log (p * q) - log (y ^ 2))
  rw [log_mul p0.ne' q0.ne', log_pow] at l
  --> l : p * q - y ^ 2 ≤ p * q * (log p + log q - ↑2 * log y)
  have := key (t * p * q) y (-hi) ((p - q) ^ 2 / 3.99 - (2 * log y - log p - log q))
    (by linarith [mul (mul ht hp (by linarith)) hq (by linarith)]) hy (by
      --> ⊢ y * -hi ≤ t * p * q * ((p - q) ^ 2 / 3.99 - (2 * log y - log p - log q))
      linear_combination y * hhi + t * (l + sq_nonneg (2 * y - p - q) / 4 + (p - q) ^ 2 / 3.99 * pq))
  --> this : -hi - 20 * δ * |(-hi)| ≤ (p - q) ^ 2 / 3.99 - (2 * log y - log p - log q)
  exact ⟨key (t * y) 1 _ _ (by linarith [mul ht hy (by linarith)]) (by simpa) (by
    --> ⊢ 1 * lo ≤ t * y * (2 * log y - log p - log q)
    linear_combination hlo + t * (sub_le_mul_log y0 p0 + sub_le_mul_log y0 q0)), by rw [abs_neg] at this; /-> this : -hi - 20 * δ * |hi| ≤ (p - q) ^ 2 / 3.99 - (2 * log y - log p - log q)  ⊢ 2 * log y - log p - log q ≤ hi + 20 * δ * |hi| + (p - q) ^ 2 / 3.99 -/ linarith⟩

namespace Half
variable (h : Half M P Q up α p t y r)
include h

theorem near (h0 : 0 ≤ δ) (hδ : δ ≤ 0.0001) (r0 : r 0 ≤ δ ^ 2) (r1 : r 1 ≤ δ ^ 2) (ht : |t - 1| ≤ δ) :
    |t - α| ≤ 1.5 * δ ∧ |p - α| ≤ 1.5 * δ ∧ 0.999 ≤ α := by
  obtain ⟨⟨_, -, -, f⟩, _, g, -⟩ := h
  --> w✝¹ : P.Ω × P.Ω → ℝ
  --> f : Gram α p (chan P.w1 (P.k1 M.KA) *ᵥ w✝¹ ⬝ᵥ chan P.w1 (P.k1 M.KA) *ᵥ w✝¹) (r 0)
  --> g : Gram α t w✝ (r 1)
  have n := g.near h0 r1
  --> n : |t - α| ≤ δ * (α + 1) / 2
  have : δ * α ≤ δ * 2 := by gcongr; /-> ⊢ α ≤ 2 -/ linarith [neg_abs_le (t - α), le_abs_self (t - 1), mul_le_mul_of_nonneg_left hδ g.pos]
  exact ⟨by linarith, by linarith [f.near h0 r0], by linarith [neg_abs_le (t - 1), le_abs_self (t - α)]⟩

theorem cross (h0 : 0.999 ≤ α) (hY : r 0 ≤ a * 0.999) : |p - α + t - t * (p / α)| ≤ √(r 0 * r 1) ∧ (p / α - 1) ^ 2 ≤ a := by
  obtain ⟨⟨_, -, -, f⟩, _, g, -⟩ := h
  --> w✝¹ : P.Ω × P.Ω → ℝ
  --> f : Gram α p (chan P.w1 (P.k1 M.KA) *ᵥ w✝¹ ⬝ᵥ chan P.w1 (P.k1 M.KA) *ᵥ w✝¹) (r 0)
  --> g : Gram α t w✝ (r 1)
  have p0 : 0 < α := by linarith
  have := (div_self p0.ne' ▸ f.div (by norm_num) h0 hY).sq_le
  --> this : (p / α - 1) ^ 2 ≤ 1 * (a * 0.999 / 0.999)
  refine ⟨abs_le_sqrt ?_, by linear_combination this⟩
  --> ⊢ (p - α + t - t * (p / α)) ^ 2 ≤ r 0 * r 1
  field_simp
  --> ⊢ (α * (p - α + t) - p * t) ^ 2 ≤ α ^ 2 * r 0 * r 1
  linarith [mul_le_mul f.sq_le g.sq_le (sq_nonneg _) (mul_nonneg f.pos f.nonneg)]

theorem ritz (hδ : δ ≤ 0.0001) (ht : |t - 1| ≤ δ) (hy : |y - t| ≤ 2 * δ) (n : |t - α| ≤ 1.5 * δ ∧ |p - α| ≤ 1.5 * δ ∧ 0.999 ≤ α)
    (r0 : r 0 ≤ δ ^ 2) (c : 0 ≤ Y 0 ∧ r 0 ≤ Y 1 * 0.999 ∧ (¬up ∨ r 2 ≤ Z 0 * 0.999 ∧ r 3 ≤ Z 1 * 0.999 ∧ r 3 ≤ 0.0000009)) :
    Ritz P.w1 (P.k1 M.KA) (log (p / α)) Y ∧ (up → Ritz (M.w3 Q) (M.k3 Q) (2 * log (y / t) - log (p / α)) Z) := by
  obtain ⟨n1, n2, n3⟩ := n
  --> n1 : |t - α| ≤ 1.5 * δ;  n2 : |p - α| ≤ 1.5 * δ;  n3 : 0.999 ≤ α
  have d0 := (abs_nonneg _).trans ht
  --> d0 : 0 ≤ δ
  have lg {y t} (h : |y - t| ≤ 2 * δ) (ht : 0.9 ≤ t) : 0 < t ∧ exp (log (y / t)) = y / t ∧ |log (y / t)| ≤ 1 / 3000 := by
    have := abs_le.1 (near_div h ht)
    --> this : -(3 * δ) ≤ y / t - 1 ∧ y / t - 1 ≤ 3 * δ
    have p : 0 < y / t := by linarith
    refine ⟨by linarith, exp_log p, abs_le.2 ⟨le_of_mul_le_mul_left ?_ p, by linarith [log_le_sub_one_of_pos p]⟩⟩
    --> ⊢ y / t * -(1 / 3000) ≤ y / t * log (y / t)
    linarith [log_one ▸ sub_le_mul_log p one_pos]
  rw [abs_le] at ht
  --> ht : -δ ≤ t - 1 ∧ t - 1 ≤ δ
  obtain ⟨a0, e1, l1⟩ := @lg p α (by linarith) (by linarith)
  --> a0 : 0 < α;  e1 : rexp (log (p / α)) = p / α;  l1 : |log (p / α)| ≤ 1 / 3000
  obtain ⟨t0, e2, l2⟩ := lg hy (by linarith)
  --> t0 : 0 < t;  e2 : rexp (log (y / t)) = y / t;  l2 : |log (y / t)| ≤ 1 / 3000
  rw [abs_le] at hy n1 n2 l1 l2
  --> hy : -(2 * δ) ≤ y - t ∧ y - t ≤ 2 * δ;  n1 : -(1.5 * δ) ≤ t - α ∧ t - α ≤ 1.5 * δ
  --> n2 : -(1.5 * δ) ≤ p - α ∧ p - α ≤ 1.5 * δ;  l1 : -(1 / 3000) ≤ log (p / α) ∧ log (p / α) ≤ 1 / 3000
  --> l2 : -(1 / 3000) ≤ log (y / t) ∧ log (y / t) ≤ 1 / 3000
  refine ⟨h.one.ritz n3 c.2.1 (by grw [r0, hδ]; norm_num) (by linarith) (by grw [← c.1, add_zero, e1, div_mul_cancel₀ _ a0.ne']), fun u => ?_⟩
  --> u : up  ⊢ Ritz (M.w3 Q) (M.k3 Q) (2 * log (y / t) - log (p / α)) Z
  obtain ⟨m0, f, H⟩ := h.three
  --> m0 : ℝ;  f : Gram α t m0 (r 1);  H : up → ∃ m1, Gram p y m1 (r 2) ∧ Mom (M.w3 Q) (M.k3 Q) m0 m1 (r 3)
  obtain ⟨m1, g, H⟩ := H u
  --> m1 : ℝ;  g : Gram p y m1 (r 2);  H : Mom (M.w3 Q) (M.k3 Q) m0 m1 (r 3)
  obtain ⟨c1, c2, c3⟩ := c.2.2.neg_resolve_left u
  --> c1 : r 2 ≤ Z 0 * 0.999;  c2 : r 3 ≤ Z 1 * 0.999;  c3 : r 3 ≤ 9e-7
  refine H.ritz (by linarith [f.ge]) c2 c3 (by linarith) ?_
  --> ⊢ m1 ≤ rexp (2 * log (y / t) - log (p / α) + Z 0) * m0
  have p0 : 0 < p := by linarith
  have z0 : 0 ≤ Z 0 := by linarith [g.nonneg]
  have : 2 * y - p ≤ y / t * (y / t) / (p / α) * (t ^ 2 / α) := by field_simp; /-> ⊢ p * (2 * y - p) ≤ y ^ 2 -/ linarith [sq_nonneg (y - p)]
  grw [← (div_le_iff₀' a0).2 f.cs, exp_add, ← add_one_le_exp (Z 0), mul_right_comm, exp_sub, two_mul, exp_add, e1, e2, ← this]
  --> ⊢ m1 ≤ (2 * y - p) * (Z 0 + 1)
  linarith only [g.le, c1, mul_le_mul_of_nonneg_left (show 0.999 ≤ 2 * y - p by linarith) z0]

end Half

variable [Fintype B] [DecidableEq B] {S : Share c2_n}

structure GeoRes (S : Share c2_n) (s X : ℕ) (r : ℕ → ℝ) : Prop where
  z : Geo S (r 0) (ct_r1 s X X)
  t : Geo S (r 1) (ct_r1 s X (1 - X))
  up : c2_has s = 2 → Geo S (r 2) (ct_r2 s X) ∧ Geo S (r 3) (ct_r3 s X)

/-- What the certificate has to prove. -/
structure Cert (M : Bip A B) (U : Corner P) (V : Corner Q) (F : Matrix U.Ω V.Ω ℝ) (S : Share c2_n) (s : ℕ) : Prop where
  y11 : Geo S |y11 U.C - ct_mid s 1| (ct_rad s 1)
  lin : Geo S |lin M U V F + ct_mid s 0| (ct_lin s)
  A : ∃ r, ResLe M U V F (c2_has s = 2) r ∧ GeoRes S s 0 r
  B : ∃ r, ResLe M.swap V U Fᵀ (c2_has s = 2) r ∧ GeoRes S s 1 r

theorem GeoRes.small {X} (g : GeoRes S s X r) (H : Facts_Bax) (hs : s < gt_n) (h0 : c2_has s ≠ 0) (hX : X < 2) :
    let r i := r i / bx_y s
    let y i q := S.avg (c2_y s i q)
    r 0 ≤ bx_delta s ^ 2 ∧ r 1 ≤ bx_delta s ^ 2 ∧ 0 ≤ y X 0 ∧ r 0 ≤ y X 1 * 0.999 ∧
      (c2_has s ≠ 2 ∨ r 2 ≤ y (3 - X) 0 * 0.999 ∧ r 3 ≤ y (3 - X) 1 * 0.999 ∧ r 3 ≤ 0.0000009) := by
  have d {x v} (g : Geo S x v) := g.div ((H.lin s hs).resolve_left h0).1
  --> d : ∀ {x : ℝ} {v : ℕ → ℝ}, Geo S x v → Geo S (x / bx_y s) fun x => v x / bx_y s
  have a := (H.one s hs X hX).resolve_left h0
  --> a : ∀ i < c2_n, bx_r s X X i ≤ bx_delta s ^ 2 ∧ bx_r s X (1 - X) i ≤ bx_delta s ^ 2 ∧ 0 ≤ c2_y s X 0 i ∧ bx_r s X X i ≤ c2_y s X 1 i * 0.999
  have b := H.two s hs X hX
  --> b : c2_has s ≠ 2 ∨ ∀ i < c2_n, ct_r2 s X i / bx_y s ≤ c2_y s (3 - X) 0 i * 0.999 ∧ ct_r3 s X i / bx_y s ≤ c2_y s (3 - X) 1 i * 0.999 ∧ ct_r3 s X i / bx_y s ≤ 9e-7
  simp only [imp_and, forall_and, ← ((S.lin.2 _).1 _).2.1] at a b ⊢
  --> a : (∀ x < c2_n, bx_r s X X x ≤ bx_delta s ^ 2) ∧ (∀ x < c2_n, bx_r s X (1 - X) x ≤ bx_delta s ^ 2) ∧ (∀ x < c2_n, 0 ≤ c2_y s X 0 x) ∧ ∀ x < c2_n, bx_r s X X x ≤ c2_y s X 1 x * 0.999
  --> b : c2_has s ≠ 2 ∨ (∀ x < c2_n, ct_r2 s X x / bx_y s ≤ c2_y s (3 - X) 0 x * 0.999) ∧ (∀ x < c2_n, ct_r3 s X x / bx_y s ≤ c2_y s (3 - X) 1 x * 0.999) ∧ ∀ x < c2_n, ct_r3 s X x / bx_y s ≤ 9e-7
  --> ⊢ r 0 / bx_y s ≤ bx_delta s ^ 2 ∧ r 1 / bx_y s ≤ bx_delta s ^ 2 ∧ 0 ≤ S.avg (c2_y s X 0) ∧ (r 0 / bx_y s ≤ S.avg fun x => c2_y s X 1 x * 0.999) ∧ (c2_has s ≠ 2 ∨ (r 2 / bx_y s ≤ S.avg fun x => c2_y s (3 - X) 0 x * 0.999) ∧ (r 3 / bx_y s ≤ S.avg fun x => c2_y s (3 - X) 1 x * 0.999) ∧ r 3 / bx_y s ≤ 9e-7)
  exact ⟨(d g.z).le a.1, (d g.t).le a.2.1, S.ge a.2.2.1, (d g.z).le_avg a.2.2.2, not_or_of_imp fun u =>
    have ⟨x, y⟩ := g.up u
    (b.neg_resolve_left u).imp (d x).le_avg (.imp (d y).le_avg (d y).le)⟩

theorem Cert.strips {U : Corner P} {V : Corner Q} {F} (c : Cert M U V F S s) (ok : M.Ok) (H : Facts_Bax) (hs : s < gt_n) (h0 : c2_has s ≠ 0) :
    ∃ a b l, S.avg (c2_l s 0) ≤ l ∧ l ≤ S.avg (c2_l s 1) ∧ M.Strips P Q (c2_has s = 2) a b l fun i q => S.avg (c2_y s i q) := by
  have k := (H.lin s hs).resolve_left h0
  --> k : 0 < bx_y s ∧ bx_delta s ≤ 1e-4 ∧ ∀ i < c2_n, ct_rad s 1 i ≤ bx_rad s ∧ bx_lin s i ≤ bx_delta s - |bx_m s| ∧ bx_e s i ≤ bx_m s - 2 * c2_l s 0 i ∧ bx_e s i ≤ 2 * c2_l s 1 i - bx_m s - (c2_y s 0 1 i + c2_y s 1 1 i) / 1.995
  simp only [imp_and, forall_and] at k
  --> k : 0 < bx_y s ∧ bx_delta s ≤ 1e-4 ∧ (∀ x < c2_n, ct_rad s 1 x ≤ bx_rad s) ∧ (∀ x < c2_n, bx_lin s x ≤ bx_delta s - |bx_m s|) ∧ (∀ x < c2_n, bx_e s x ≤ bx_m s - 2 * c2_l s 0 x) ∧ ∀ x < c2_n, bx_e s x ≤ 2 * c2_l s 1 x - bx_m s - (c2_y s 0 1 x + c2_y s 1 1 x) / 1.995
  obtain ⟨n0, d1, rad, d2, l0, l1⟩ := k
  --> n0 : 0 < bx_y s;  d1 : bx_delta s ≤ 1e-4;  rad : ∀ x < c2_n, ct_rad s 1 x ≤ bx_rad s
  --> d2 : ∀ x < c2_n, bx_lin s x ≤ bx_delta s - |bx_m s|
  --> l0 : ∀ x < c2_n, bx_e s x ≤ bx_m s - 2 * c2_l s 0 x
  --> l1 : ∀ x < c2_n, bx_e s x ≤ 2 * c2_l s 1 x - bx_m s - (c2_y s 0 1 x + c2_y s 1 1 x) / 1.995
  replace rad := c.y11.le rad
  --> rad : |Circ2.y11 U.C - ct_mid s 1| ≤ bx_rad s
  have n1 : bx_y s ≤ Circ2.y11 U.C := sub_le_of_abs_sub_le_left rad
  obtain ⟨r, hA, gA⟩ := c.A
  --> r : ℕ → ℝ;  hA : ResLe M U V F (c2_has s = 2) r;  gA : GeoRes S s 0 r
  obtain ⟨r', hB, gB⟩ := c.B
  --> r' : ℕ → ℝ;  hB : ResLe M.swap V U Fᵀ (c2_has s = 2) r';  gB : GeoRes S s 1 r'
  obtain ⟨β, p, q, t, y, ρ, hA, hB, m, g⟩ : ∃ β p q t y ρ, Half M P Q (c2_has s = 2) 1 p t y (r · / bx_y s) ∧
      Half M.swap Q P (c2_has s = 2) β q t y (r' · / bx_y s) ∧ Mom (M.w2 P Q) (M.k2 P Q) t y ρ ∧
      Geo S |2 * y - p - q - 2 * t + 1 + β - bx_m s| (bx_lin s) := by
    have hB := hB.half ok.swap n0 n1
    --> hB : Half M.swap Q P (c2_has s = 2) (Circ2.y11 V.C / Circ2.y11 U.C) (y12z M.swap V / Circ2.y11 U.C) (y12t M.swap V U Fᵀ / Circ2.y11 U.C) (y22 M.swap V U Fᵀ / Circ2.y11 U.C) fun x => r' x / bx_y s
    have p := n0.trans_le n1
    --> p : 0 < Circ2.y11 U.C
    rw [y12t_swap, y22_swap] at hB
    --> hB : Half M.swap Q P (c2_has s = 2) (Circ2.y11 V.C / Circ2.y11 U.C) (y12z M.swap V / Circ2.y11 U.C) (y12t M U V F / Circ2.y11 U.C) (y22 M U V F / Circ2.y11 U.C) fun x => r' x / bx_y s
    rw [← div_self p.ne']
    --> ⊢ ∃ β p q t y ρ, (Half M P Q (c2_has s = 2) (Circ2.y11 U.C / Circ2.y11 U.C) p t y fun x => r x / bx_y s) ∧ … ∧ Mom (M.w2 P Q) (M.k2 P Q) t y ρ ∧ Geo S |2 * y - p - q - 2 * t + Circ2.y11 U.C / Circ2.y11 U.C + β - bx_m s| (bx_lin s)
    refine ⟨_, _, _, _, _, _, hA.half ok n0 n1, hB, (mom_AB M U V F ok).choose_spec.div n0 n1 le_rfl,
      ((c.lin.plus (mul_nonneg (abs_nonneg _) ((abs_nonneg _).trans rad))).div n0).mono (abs_nonneg _) ?_⟩
    --> ⊢ |2 * (y22 M U V F / Circ2.y11 U.C) - y12z M U / Circ2.y11 U.C - y12z M.swap V / Circ2.y11 U.C - 2 * (y12t M U V F / Circ2.y11 U.C) + Circ2.y11 U.C / Circ2.y11 U.C + Circ2.y11 V.C / Circ2.y11 U.C - bx_m s| ≤ (|Circ2.lin M U V F + ct_mid s 0| + |bx_m s| * bx_rad s) / bx_y s
    simp only [← mul_div_assoc, ← sub_div, ← add_div]
    --> ⊢ |(2 * y22 M U V F - y12z M U - y12z M.swap V - 2 * y12t M U V F + Circ2.y11 U.C + Circ2.y11 V.C) / Circ2.y11 U.C - bx_m s| ≤ …
    have : 0 < ct_mid s 1 := ((abs_nonneg _).trans rad).trans_lt (sub_pos.1 n0)
    grw [← rad, ← abs_mul, ← abs_sub, n1, div_sub' p.ne', abs_div, abs_of_pos p, bx_m, Circ2.lin]
    --> ⊢ |… + Circ2.y11 V.C - Circ2.y11 U.C * (-ct_mid s 0 / ct_mid s 1)| / Circ2.y11 U.C ≤ |2 * y22 M U V F - y12z M U - y12z M.swap V - 2 * y12t M U V F + Circ2.y11 U.C + Circ2.y11 V.C + ct_mid s 0 - -ct_mid s 0 / ct_mid s 1 * (Circ2.y11 U.C - ct_mid s 1)| / Circ2.y11 U.C
    apply le_of_eq; congr 2; field_simp; /-> ⊢ (… + Circ2.y11 V.C) * ct_mid s 1 - -(Circ2.y11 U.C * ct_mid s 0) = ct_mid s 1 * (… + ct_mid s 0) - -(ct_mid s 0 * (Circ2.y11 U.C - ct_mid s 1)) -/ ring
  obtain ⟨a0, a1, a2⟩ := gA.small H hs h0 two_pos
  --> a0 : (fun i => r i / bx_y s) 0 ≤ bx_delta s ^ 2;  a1 : (fun i => r i / bx_y s) 1 ≤ bx_delta s ^ 2
  --> a2 : 0 ≤ (fun i q => S.avg (c2_y s i q)) 0 0 ∧ (fun i => r i / bx_y s) 0 ≤ (fun i q => S.avg (c2_y s i q)) 0 1 * 0.999 ∧ (c2_has s ≠ 2 ∨ (fun i => r i / bx_y s) 2 ≤ (fun i q => S.avg (c2_y s i q)) (3 - 0) 0 * 0.999 ∧ (fun i => r i / bx_y s) 3 ≤ (fun i q => S.avg (c2_y s i q)) (3 - 0) 1 * 0.999 ∧ (fun i => r i / bx_y s) 3 ≤ 9e-7)
  obtain ⟨b0, b1, b2⟩ := gB.small H hs h0 one_lt_two
  --> b0 : (fun i => r' i / bx_y s) 0 ≤ bx_delta s ^ 2;  b1 : (fun i => r' i / bx_y s) 1 ≤ bx_delta s ^ 2
  --> b2 : 0 ≤ (fun i q => S.avg (c2_y s i q)) 1 0 ∧ (fun i => r' i / bx_y s) 0 ≤ (fun i q => S.avg (c2_y s i q)) 1 1 * 0.999 ∧ (c2_has s ≠ 2 ∨ (fun i => r' i / bx_y s) 2 ≤ (fun i q => S.avg (c2_y s i q)) (3 - 1) 0 * 0.999 ∧ (fun i => r' i / bx_y s) 3 ≤ (fun i q => S.avg (c2_y s i q)) (3 - 1) 1 * 0.999 ∧ (fun i => r' i / bx_y s) 3 ≤ 9e-7)
  obtain ⟨lo, hi⟩ := abs_le.1 ((sub_le_sub_iff_right _).1 ((abs_sub_abs_le_abs_sub ..).trans (g.le d2)))
  --> lo : -bx_delta s ≤ 2 * y - p - q - 2 * t + 1 + β;  hi : 2 * y - p - q - 2 * t + 1 + β ≤ bx_delta s
  have d0 := neg_le_self_iff.1 (lo.trans hi)
  --> d0 : 0 ≤ bx_delta s
  have ht : |t - 1| ≤ bx_delta s := by linarith only [hA.three.choose_spec.1.near d0 a1]
  have t0 : 0.9 ≤ t := by linarith only [neg_abs_le (t - 1), ht, d1]
  have tp : 0 < t := by positivity
  have nA := hA.near d0 d1 a0 a1 ht
  --> nA : |t - 1| ≤ 1.5 * bx_delta s ∧ |p - 1| ≤ 1.5 * bx_delta s ∧ 0.999 ≤ 1
  have nB := hB.near d0 d1 b0 b1 ht
  --> nB : |t - β| ≤ 1.5 * bx_delta s ∧ |q - β| ≤ 1.5 * bx_delta s ∧ 0.999 ≤ β
  have hy : |y - t| ≤ 2 * bx_delta s := abs_le.2 (by constructor <;> linarith only [lo, hi, abs_le.1 nA.2.1, abs_le.1 nB.2.1])
  have cA := hA.cross nA.2.2 a2.2.1
  --> cA : |p - 1 + t - t * (p / 1)| ≤ √(r 0 / bx_y s * (r 1 / bx_y s)) ∧ (p / 1 - 1) ^ 2 ≤ (fun i q => S.avg (c2_y s i q)) 0 1
  have cB := hB.cross nB.2.2 b2.2.1
  --> cB : |q - β + t - t * (q / β)| ≤ √(r' 0 / bx_y s * (r' 1 / bx_y s)) ∧ (q / β - 1) ^ 2 ≤ (fun i q => S.avg (c2_y s i q)) 1 1
  have e := mul_div_cancel₀ y tp.ne'
  --> e : t * (y / t) = y
  have ny := near_div hy t0
  --> ny : |y / t - 1| ≤ 3 * bx_delta s
  have cr {X r} (g : GeoRes S s X r) := ((g.z.div n0).mul (g.t.div n0)).sqrt
  --> cr : ∀ {X : ℕ} {r : ℕ → ℝ}, GeoRes S s X r → Geo S √(r 0 / bx_y s * (r 1 / bx_y s)) fun i => √(ct_r1 s X X i / bx_y s * (ct_r1 s X (1 - X) i / bx_y s))
  replace g := ((g.add (cr gA)).add (cr gB)).mono (abs_nonneg (t * (2 * (y / t) - p / 1 - q / β) - bx_m s)) (by
    --> ⊢ |t * (2 * (y / t) - p / 1 - q / β) - bx_m s| ≤ |2 * y - p - q - 2 * t + 1 + β - bx_m s| + √(r 0 / bx_y s * (r 1 / bx_y s)) + √(r' 0 / bx_y s * (r' 1 / bx_y s))
    grw [← cA.1, ← cB.1, ← abs_add_three]
    --> ⊢ … ≤ |… + (p - 1 + t - t * (p / 1)) + (q - β + t - t * (q / β))|
    exact le_of_eq (congrArg _ (by linarith only [e])))
  --> g : Geo S |t * (2 * (y / t) - p / 1 - q / β) - bx_m s| fun i => bx_lin s i + √(ct_r1 s 0 0 i / bx_y s * (ct_r1 s 0 (1 - 0) i / bx_y s)) + √(ct_r1 s 1 1 i / bx_y s * (ct_r1 s 1 (1 - 1) i / bx_y s))
  have L := log_bounds d1 ht (near_div (y := p) (t := 1) (by linarith only [nA.2.1, d0]) (by norm_num))
    (near_div (y := q) (t := β) (by linarith only [nB.2.1, d0]) (le_trans (by norm_num) nB.2.2)) ny le_rfl le_rfl
  --> L : t * (2 * (y / t) - p / 1 - q / β) - 20 * bx_delta s * |t * (2 * (y / t) - p / 1 - q / β)| ≤ 2 * log (y / t) - log (p / 1) - log (q / β) ∧ 2 * log (y / t) - log (p / 1) - log (q / β) ≤ t * (2 * (y / t) - p / 1 - q / β) + 20 * bx_delta s * |t * (2 * (y / t) - p / 1 - q / β)| + (p / 1 - q / β) ^ 2 / 3.99
  generalize t * (2 * (y / t) - p / 1 - q / β) = x at g L
  --> x : ℝ;  g : Geo S |x - bx_m s| …
  --> L : x - 20 * bx_delta s * |x| ≤ … ∧ … ≤ x + 20 * bx_delta s * |x| + (p / 1 - q / β) ^ 2 / 3.99
  replace g : Geo S (|x - bx_m s| + 20 * bx_delta s * |x|) (bx_e s) := (((Geo.const (by norm_num)).mul g).plus (by positivity)).mono (by positivity)
    (by linear_combination 20 * bx_delta s * abs_sub_abs_le_abs_sub x (bx_m s) + 20 * |x - bx_m s| * d1)
  replace l0 := g.le_avg l0
  --> l0 : |x - bx_m s| + 20 * bx_delta s * |x| ≤ S.avg fun i => bx_m s - 2 * c2_l s 0 i
  replace l1 := g.le_avg l1
  --> l1 : |x - bx_m s| + 20 * bx_delta s * |x| ≤ S.avg fun i => 2 * c2_l s 1 i - bx_m s - (c2_y s 0 1 i + c2_y s 1 1 i) / 1.995
  simp only [S.lin] at l0 l1
  --> l0 : |x - bx_m s| + 20 * bx_delta s * |x| ≤ bx_m s - 2 * S.avg (c2_l s 0)
  --> l1 : … ≤ 2 * S.avg (c2_l s 1) - bx_m s - (S.avg (c2_y s 0 1) + S.avg (c2_y s 1 1)) / 1.995
  have rA := hA.ritz (Y := fun q => S.avg (c2_y s 0 q)) (Z := fun q => S.avg (c2_y s 3 q)) d1 ht hy nA a0 a2
  --> rA : (Ritz P.w1 (P.k1 M.KA) (log (p / 1)) fun q => S.avg (c2_y s 0 q)) ∧ (c2_has s = 2 → Ritz (M.w3 Q) (M.k3 Q) (2 * log (y / t) - log (p / 1)) fun q => S.avg (c2_y s 3 q))
  have rB := hB.ritz (Y := fun q => S.avg (c2_y s 1 q)) (Z := fun q => S.avg (c2_y s 2 q)) d1 ht hy nB b0 b2
  --> rB : (Ritz Q.w1 (Q.k1 M.swap.KA) (log (q / β)) fun q => S.avg (c2_y s 1 q)) ∧ (c2_has s = 2 → Ritz (M.swap.w3 P) (M.swap.k3 P) (2 * log (y / t) - log (q / β)) fun q => S.avg (c2_y s 2 q))
  obtain ⟨v, v0, v1, -⟩ := m.div (by norm_num) t0 le_rfl
  --> v : P.Ω × Q.Ω → ℝ;  v0 : v ⬝ᵥ v = t / t;  v1 : v ⬝ᵥ chan (M.w2 P Q) (M.k2 P Q) *ᵥ v = y / t
  refine ⟨_, _, log (y / t) - (log (p / 1) + log (q / β)) / 2, by linarith only [L.1, l0, neg_abs_le (x - bx_m s)],
    by linear_combination (L.2 + l1 + le_abs_self (x - bx_m s) + (2 * cA.2 + 2 * cB.2 + sq_nonneg (p + q / β - 2)) / 3.99) / 2,
    rA.1, rB.1, ⟨v, v0.trans (div_self tp.ne'), ?_⟩, fun u => ?_, fun u => ?_⟩
  --> ⊢ rexp ((log (p / 1) + log (q / β)) / 2 + (log (y / t) - (log (p / 1) + log (q / β)) / 2)) ≤ v ⬝ᵥ chan (M.w2 P Q) (M.k2 P Q) *ᵥ v
  · rw [v1, add_sub_cancel, exp_log (by linarith only [abs_le.1 ny, d1])]
  --> u : c2_has s = 2
  --> ⊢ Ritz (M.swap.w3 P) (M.swap.k3 P) (log (p / 1) + 2 * (log (y / t) - (log (p / 1) + log (q / β)) / 2)) fun q => S.avg (c2_y s 2 q)
  · convert rB.2 u using 1; /-> ⊢ log (p / 1) + 2 * (log (y / t) - (log (p / 1) + log (q / β)) / 2) = 2 * log (y / t) - log (q / β) -/ ring
  --> u : c2_has s = 2
  --> ⊢ Ritz (M.w3 Q) (M.k3 Q) (log (q / β) + 2 * (log (y / t) - (log (p / 1) + log (q / β)) / 2)) fun q => S.avg (c2_y s 3 q)
  · convert rA.2 u using 1; /-> ⊢ log (q / β) + 2 * (log (y / t) - (log (p / 1) + log (q / β)) / 2) = 2 * log (y / t) - log (p / 1) -/ ring

theorem Cert.slabOk {P Q} {U : Corner P} {V : Corner Q} {F} (c : Cert (bip s) U V F S s) (h : Ok s 0) (H : Facts_Bax) (h0 : c2_has s ≠ 0)
    (g : Two2.GapsOk (bip s) P Q s) : Two2.SlabOk (bip s) P Q (Two2.inst (trial h.un) s) S s :=
  ⟨h.slab.1, ⟨rfl, rfl⟩, h.slab.2, c.strips h.slab.1 H h.hs h0, g⟩

end Potts.Circ2
end

section -- Cert.Main
/-! From the outputs of the jobs to `Circ2.Cert` (owner: helper4). -/
namespace Potts.Cert
noncomputable section
open Matrix Finset Numerics Lift
open Fast (Sig Ker Witness mask atKey)
open Res (fro fro_nonneg sadd)

variable {s X Y Z W P Q G G' n e e' o t k i : ℕ} {g : Witness} {S : Share c2_n} {x y : ℝ} {a b : ℕ → ℝ} {β : Prop}

local notation "w" => wit s g
local notation "F" => FF s g 2

theorem geo_sadd (h : Geo S x a) (k : Geo S y b) : Geo S (sadd x y) fun i => ct_add (a i) (b i) := (h.sqrt.add k.sqrt).pow 2

theorem wt_inv {h a i} (k : ct_e s G h a i + ct_e s G' h a i = 2048) : pg_wt s G h a i * pg_wt s G' h a i = 1 := by
  rify [ct_e] at k
  --> k : ↑(pg_prof (pg_off s G h a + i)) + ↑(pg_prof (pg_off s G' h a + i)) = 2048
  simp [pg_wt, fx_pow, ← Real.exp_add]; /-> ⊢ (↑(pg_prof (pg_off s G h a + i)) - 1024) / 23 + (↑(pg_prof (pg_off s G' h a + i)) - 1024) / 23 = 0 -/ linarith

theorem dW_msk (H : Cls s X) {u v : ℕ → ℕ → ℕ → ℝ} (k : ∀ h < gt_nT s X, ∀ a < yg_S, ∀ i < pg_hi s X (sp_d X Y) h a, u h a i = v h a i) :
    msk s X (sp_d X Y) * dW s X (sp_d X Y) u = msk s X (sp_d X Y) * dW s X (sp_d X Y) v := by
  refine (dW_mul H ..).trans (.trans (congrArg dg (funext fun σ => loc_congr fun m hm x _ y _ => ?_)) (dW_mul H ..).symm)
  --> σ : Sig s X;  m : ℕ;  hm : m < yg_S;  x : ℕ;  x✝¹ : x < pg_nrow s (gt_r s X ↑σ.fst) m;  y : ℕ
  --> x✝ : y < pg_nrow s (gt_r s X ↑σ.fst) m
  --> ⊢ (if x = y then atKey s X (sp_d X Y) ((fun h a i => if pg_lo s (sp_d X Y) a ≤ i ∧ i < pg_hi s X (sp_d X Y) h a then 1 else 0) * u) (↑σ.fst) m x else 0) = if x = y then atKey s X (sp_d X Y) ((fun h a i => if pg_lo s (sp_d X Y) a ≤ i ∧ i < pg_hi s X (sp_d X Y) h a then 1 else 0) * v) (↑σ.fst) m x else 0
  simp +contextual [atKey, pg_h, pg_a, pg_i, show sp_d X Y < 2 from Nat.mod_lt _ two_pos, k _ σ.1.2 m hm]

def kw (s t X d : ℕ) : Mat (Sig s X × Rows s) := diagonal ((fun σ => km_w s t X d σ.1) ∘ Prod.fst)

theorem flat_eq (H : Cls s X) (k : ct_flat s G t X Y = 1) :
    msk s X (sp_d X Y) * dW s X (sp_d X Y) (pg_wt s G) = msk s X (sp_d X Y) * dW s X (sp_d X Y) fun h _ _ => km_w s t X (sp_d X (1 - Y)) h :=
  dW_msk H fun h hh a ha i hi => by rw [km_w, ← yes k h hh a ha i hi]; /-> ⊢ pg_wt s G h a i = fx_pow (↑(ct_e s G h a i) - 1024) -/ rfl

def vv (s : ℕ) (g : Witness) (P i Y n X : ℕ) := flat (fun σ (τ : Sig s Y) => opr g P i τ n X σ) * dW s Y (jb_e P i) (pg_wt s (ou_in P Y))

structure Ctx (s : ℕ) (g : Witness) (S : Share c2_n) : Prop extends Fast.Spaces s, Bounds s g S where
  slab : Circ2.Ok s 0
  km : Facts_KerMax
  ct : Facts_Cert
  has : c2_has s ≠ 0

namespace Ctx
variable (H : Ctx s g S)
include H

theorem cls (X) (k : X < 3 := by omega) : Cls s X := ⟨H.1, k⟩
theorem ok (X) (k : X < 2 := by omega) : Circ2.Ok s X := { H.slab with hX := k }
theorem unique : Nonempty (Unique (Sig s 2)) := Fintype.card_eq_one_iff_nonempty_unique.1 H.pt

theorem hat : (w).Hat F (prj s 3) where
  ct := dI_t _
  cu := isUnit_det_of_right_inverse (c_inv H.1)
  K X hX Y hY σ τ := by
    --> ⊢ 0 ≤ w.K X Y σ τ ∧ w.K Y X τ σ = w.K X Y σ τ
    have h := H.slab.slab.1
    --> h : (Circ2.bip s).Ok
    interval_cases X <;> interval_cases Y
    --> hX : 0 < 2;  σ : Sig s 0;  hY : 0 < 2;  τ : Sig s 0  ⊢ 0 ≤ w.K 0 0 σ τ ∧ w.K 0 0 τ σ = w.K 0 0 σ τ
    exacts [⟨h.KA.nonneg .., h.KA.symm ..⟩, ⟨h.Kt .., Circ2.Ker_swap ..⟩, ⟨(h.Kt ..).trans (Circ2.Ker_swap ..).ge, (Circ2.Ker_swap ..).symm⟩, ⟨h.KB.nonneg .., h.KB.symm ..⟩]
  f := by simp [wit, FF, ff, prj_two, mul_assoc]
  proj := by simp +contextual [prj, dI]
  comm := commute_diagonal ..

theorem start (j : ct_io s P o k Y e n i = 1) (hY : Y < 3) {u : Mat (Sig s Y × Rows s)} (hb : β → msk s Y e * u = u)
    (hu : msk s Y e * dW s Y e (pg_wt s (ou_in P Y)) = msk s Y e * u) : Has g P (vv s g P i Y) β i Y e u := by
  obtain ⟨-, -, -, op, c, rfl, -⟩ := yes j
  --> op : jb_op P i = 0;  c : jb_X P i = Y;  j : ct_io s P o k Y (jb_e P i) n i = 1
  --> hb : β → msk s Y (jb_e P i) * u = u
  --> hu : msk s Y (jb_e P i) * dW s Y (jb_e P i) (pg_wt s (ou_in P Y)) = msk s Y (jb_e P i) * u
  --> ⊢ Has g P (vv s g P i Y) β i Y (jb_e P i) u
  refine ⟨⟨H.1, H.hat.1, by simp [one, H.pt, -Fintype.card_sigma], fun n a b k => ?_⟩, H.cls Y, hb, fun _ => ⟨c, rfl, ?_⟩⟩
  --> j : ct_io s P o k✝ Y (jb_e P i) n✝ i = 1;  a : jb_a P n < n;  b : jb_b P n < n;  k : jb_op P n ≠ 0
  --> ⊢ vv s g P i Y n (jb_X P n) = msk s (jb_X P n) (jb_e P n) * if jb_op P n = 1 then Kf s (jb_X P n) (jb_X P (jb_a P n)) * vv s g P i Y (jb_a P n) (jb_X P (jb_a P n)) else if jb_op P n = 2 then vv s g P i Y (jb_a P n) (jb_X P n) + (↑(jb_k P n) - 8) • vv s g P i Y (jb_b P n) (jb_X P n) else dg (loc (Fast.opM s g (jb_X P n) (jb_e P n) (jb_e P (jb_a P n)) (jb_op P n) (jb_k P n))) * vv s g P i Y (jb_a P n) (jb_X P n)
  · rw [vv]
    --> ⊢ (flat fun σ τ => opr g P i τ n (jb_X P n) σ) * dW s Y (jb_e P i) (pg_wt s (ou_in P Y)) = …
    conv_lhs => unfold opr
    split_ifs <;> simp [vv, msk, Kf, dW, mul_assoc, add_mul, Finset.sum_mul, *]
  --> x✝ : i < 999  ⊢ vv s g P i Y i Y = msk s Y (jb_e P i) * u
  · simp only [← hu, vv, opr_zero op, true_and]; /-> ⊢ (flat fun σ τ => if σ = τ then dia (mask s Y (jb_e P i)) σ else 0) * dW s Y (jb_e P i) (pg_wt s (ou_in P Y)) = msk s Y (jb_e P i) * dW s Y (jb_e P i) (pg_wt s (ou_in P Y)) -/ rfl

theorem zero (j : ct_io s P o k X e n t = 1) (r : Run g P (vv s g P i Y)) (hX : X < 3 ∧ t ≠ i := by omega) : Has g P (vv s g P i Y) True t X e 0 :=
  ⟨r, H.cls X, by simp, fun _ => ⟨(yes j).2.2.2.2.1, by simp only [vv, opr.eq_1 _ _ _ _ t]; simp [yes j, hX]; /-> ⊢ (flat fun σ τ => 0) * dW s Y (jb_e P i) (pg_wt s (ou_in P Y)) = 0 -/ exact Matrix.zero_mul _⟩⟩

omit H in
theorem stop (j : ct_io s P o k Y e' n i = 1) {u} (h : Has g P (vv s g P i Y) True n X e u) :
    flat (fun σ τ => weighted g P o i τ σ) = dW s X e (pg_wt s (ou_out P o)) * u := by
  obtain ⟨-, -, l, -, -, -, rfl, -⟩ := yes j
  --> j : ct_io s P o k Y e' (ou_stage P o) i = 1;  h : Has g P (vv s g P i Y) True (ou_stage P o) X e u
  --> l : ou_stage P o < 999
  rw [← h.fix ⟨⟩, ← (h.val l).2.2]
  --> ⊢ (flat fun σ τ => weighted g P o i τ σ) = dW s X e (pg_wt s (ou_out P o)) * vv s g P i Y (ou_stage P o) X
  simp [vv, dW, weighted, (h.val l).2.1, mul_assoc]

theorem size (j : ct_io s P 0 k Y e' n i = 1) (hk : k < 2 := by simp) : Geo S (sizes s g P 0) (ou_val s P 0) :=
  have ⟨p, q, _⟩ := yes j
  H.geo P p 0 q (by omega)

omit H in
theorem last (j : ct_io s P o k Y e' n i = 1) {u} (h : Has g P (vv s g P i Y) True n X e u) : jb_X P n = X := (h.val (yes j).2.2.1).1

omit H in
theorem out (j : ct_io s P o k Y e' n i = 1) {u U} (h : Has g P (vv s g P i Y) True n X e u)
    (hu : msk s X e * dW s X e (pg_wt s (ou_out P o)) = msk s X e * dW s X e U) : flat (fun σ τ => weighted g P o i τ σ) = dW s X e U * u := by
  simp only [dW_comm h.H] at hu
  --> hu : dW s X e (pg_wt s (ou_out P o)) * msk s X e = dW s X e U * msk s X e
  rw [← h.fix ⟨⟩, ← Matrix.mul_assoc, ← hu, Matrix.mul_assoc, h.fix ⟨⟩, ← stop j h]

omit H in
theorem piece (j : ct_io s P o k Y e' n i = 1) {u U} (h : Has g P (vv s g P i Y) True n X e u)
    (hu : msk s X e * dW s X e (pg_wt s (ou_out P o)) = msk s X e * dW s X e U) : piece s X Y g P o i = fro (dW s X e U * u) := by
  rw [← out j h hu, fro_flat]; /-> ⊢ Lift.piece s X Y g P o i = ∑ σ, ∑ τ, fro (weighted g P o i τ σ) -/ rfl

theorem fro (j : ct_job s P 0 0 Y e' n = 1) {u U} (h : Has g P (vv s g P 0 Y) True n X e u)
    (hu : msk s X e * dW s X e (pg_wt s (ou_out P 0)) = msk s X e * dW s X e U) : Geo S (fro (dW s X e U * u)) (ou_val s P 0) := by
  obtain ⟨j, e⟩ := yes j
  --> h : Has g P (vv s g P 0 Y) True n X e✝ u
  --> hu : msk s X e✝ * dW s X e✝ (pg_wt s (ou_out P 0)) = msk s X e✝ * dW s X e✝ U
  --> j : ct_io s P 0 0 Y e' n 0 = 1;  e : ou_ni P = 1  ⊢ Geo S (Res.fro (dW s X e✝ U * u)) (ou_val s P 0)
  simpa [sizes, last j h, Lift.size, yes j, e, piece j h hu] using H.size j

theorem matrix (j : ct_norm s P k i t X Y W Z n = 1) (hW : W < 3) {M : Matrix (Sig s X × Rows s) (Sig s W × Rows s) ℝ}
    (k : ∀ {u}, Has g P (vv s g P 0 W) False 0 W (sp_d W Z) u → Has g P (vv s g P 0 W) True n X (sp_d X Y) (M * u)) :
    jb_X P (ou_stage P 0) = X ∧ flat (fun σ τ => weighted g P 0 0 τ σ) = kw s t X (sp_d X (1 - Y)) * (M * kw s i W (sp_d W (1 - Z))) := by
  obtain ⟨j, i, o⟩ := yes j
  --> j✝ : ct_norm s P k✝ i✝ t X Y W Z n = 1;  j : ct_job s P 0 k✝ W (sp_d W Z) n = 1
  --> i : ct_flat s (ou_in P W) i✝ W Z = 1;  o : ct_flat s (ou_out P 0) t X Y = 1
  --> ⊢ jb_X P (ou_stage P 0) = X ∧ … = kw s t X (sp_d X (1 - Y)) * (M * kw s i✝ W (sp_d W (1 - Z)))
  have h := k (H.start (yes j).1 hW nofun (flat_eq (H.cls W) i))
  --> h : Has g P (vv s g P 0 W) True n X (sp_d X Y) (M * dW s W (sp_d W Z) fun h x x_1 => km_w s i✝ W (sp_d W (1 - Z)) h)
  replace j := (yes j).1
  --> j : ct_io s P 0 k✝ W (sp_d W Z) n 0 = 1
  exact ⟨by simp [yes j, last j h], by simpa only [dW_type h.H, dW_type (H.cls W)] using! out j h (flat_eq h.H o)⟩

theorem norm (j : ct_norm s P 0 t t X Y W Z n = 1) (hW : W < 3) {M : Matrix (Sig s X × Rows s) (Sig s W × Rows s) ℝ}
    (k : ∀ {u}, Has g P (vv s g P 0 W) False 0 W (sp_d W Z) u → Has g P (vv s g P 0 W) True n X (sp_d X Y) (M * u)) :
    Geo S (Res.fro (kw s t X (sp_d X (1 - Y)) * (M * kw s t W (sp_d W (1 - Z))))) (ou_val s P 0) := by
  obtain ⟨rfl, e⟩ := H.matrix j hW k
  --> j : ct_norm s P 0 t t (jb_X P (ou_stage P 0)) Y W Z n = 1
  --> M : Matrix (Sig s (jb_X P (ou_stage P 0)) × Rows s) (Sig s W × Rows s) ℝ
  --> k : ∀ {u : …}, … → Has g P (vv s g P 0 W) True n (jb_X P (ou_stage P 0)) (sp_d (jb_X P (ou_stage P 0)) Y) (M * u)
  --> e : (flat fun σ τ => weighted g P 0 0 τ σ) = kw s t (jb_X P (ou_stage P 0)) (sp_d (jb_X P (ou_stage P 0)) (1 - Y)) * (M * kw s t W (sp_d W (1 - Z)))
  --> ⊢ Geo S (Res.fro (kw s t (jb_X P (ou_stage P 0)) (sp_d (jb_X P (ou_stage P 0)) (1 - Y)) * (M * kw s t W (sp_d W (1 - Z))))) (ou_val s P 0)
  obtain ⟨j, n⟩ := yes (yes j).1
  --> j✝ : ct_norm s P 0 t t (jb_X P (ou_stage P 0)) Y W Z n✝ = 1
  --> k : ∀ {u : …}, … → Has g P (vv s g P 0 W) True n✝ (jb_X P (ou_stage P 0)) (sp_d (jb_X P (ou_stage P 0)) Y) (M * u)
  --> j : ct_io s P 0 0 W (sp_d W Z) n✝ 0 = 1;  n : ou_ni P = 1
  obtain ⟨-, -, -, -, rfl, -, -, k, -⟩ := yes j
  --> hW : jb_X P 0 < 3;  j✝ : ct_norm s P 0 t t (jb_X P (ou_stage P 0)) Y (jb_X P 0) Z n✝ = 1
  --> M : Matrix (Sig s (jb_X P (ou_stage P 0)) × Rows s) (Sig s (jb_X P 0) × Rows s) ℝ
  --> k✝ : ∀ {u : Matrix (Sig s (jb_X P 0) × Rows s) (Sig s (jb_X P 0) × Rows s) ℝ}, Has g P (vv s g P 0 (jb_X P 0)) False 0 (jb_X P 0) (sp_d (jb_X P 0) Z) u → Has g P (vv s g P 0 (jb_X P 0)) True n✝ (jb_X P (ou_stage P 0)) (sp_d (jb_X P (ou_stage P 0)) Y) (M * u)
  --> e : … = … * (M * kw s t (jb_X P 0) (sp_d (jb_X P 0) (1 - Z)))
  --> j : ct_io s P 0 0 (jb_X P 0) (sp_d (jb_X P 0) Z) n✝ 0 = 1;  k : ou_kind P 0 = 0 % 2
  --> ⊢ Geo S (Res.fro (… * (M * kw s t (jb_X P 0) (sp_d (jb_X P 0) (1 - Z))))) (ou_val s P 0)
  rw [← e]
  --> ⊢ Geo S (Res.fro (flat fun σ τ => weighted g P 0 0 τ σ)) (ou_val s P 0)
  simpa [sizes, Lift.size, n, k, Lift.piece] using H.size j

theorem kf (C : (w).Face X Y Z W) (j : ct_fair s P t X Y n = 1) (ht : t < 3) {M : Sig s X → Sig s W → Mat (Rows s)}
    (k : ∀ {u}, Has g P (vv s g P 0 W) False 0 W (sp_d W Z) u → Has g P (vv s g P 0 W) True n X (sp_d X Y) (flat M * u)) : Geo S (kf M (Ker s X W)) (ou_val s P 0) := by
  have c := C.e
  --> c : 1 - X = Z ∧ 1 - Z = X ∧ 1 - Y = W ∧ 1 - W = Y
  obtain ⟨j, e, N0⟩ := yes j
  --> j : ct_norm s P 4 (t + 3) t X Y (1 - Y) (1 - X) n = 1;  e : ou_N s P = km_N s t X (sp_d (1 - Y) X)
  --> N0 : ou_N s P ≠ 0
  simp only [c] at j e
  --> j : ct_norm s P 4 (t + 3) t X Y W Z n = 1;  e : ou_N s P = km_N s t X (sp_d W X)
  obtain ⟨l, m⟩ := H.matrix j (by omega) k
  --> l : jb_X P (ou_stage P 0) = X
  --> m : (flat fun σ τ => weighted g P 0 0 τ σ) = kw s t X (sp_d X (1 - Y)) * (flat M * kw s (t + 3) W (sp_d W (1 - Z)))
  obtain ⟨j, n⟩ := yes (yes j).1
  --> j✝¹ : ct_fair s P t X Y n✝ = 1
  --> k : ∀ {u : …}, … → Has g P (vv s g P 0 W) True n✝ X (sp_d X Y) (flat M * u)
  --> j✝ : ct_norm s P 4 (t + 3) t X Y W Z n✝ = 1;  j : ct_io s P 0 4 W (sp_d W Z) n✝ 0 = 1
  --> n : ou_ni P = 1
  obtain ⟨p, q, j⟩ := yes j
  --> p : P < ou_n;  q : 0 < ou_no s P
  --> j : n✝ < 999 ∧ jb_op P 0 = 0 ∧ jb_X P 0 = W ∧ jb_e P 0 = sp_d W Z ∧ ou_stage P 0 = n✝ ∧ ou_kind P 0 = 4 % 2 ∧ ou_tr P = 4 / 2 % 2 ∧ (4 = 4 ∨ ou_N s P = 0)
  convert H.fair P p 0 q (by omega) l j.2.2.1 (fun σ τ => Ker s W X τ σ / (km_w s t X (sp_d W X) σ.1 * km_w s (t + 3) W (sp_d W X) τ.1) ^ 2)
    (fun _ _ => div_nonneg (C.rev.flip.ker ..).1 (sq_nonneg _)) (e ▸ ker_fair H.km (H.ok W) (H.ok X) H.has ht (e.symm.trans_ne N0))
  --> ⊢ Cert.kf M (Ker s X W) = ∑ σ, ∑ τ, Ker s W X τ σ / (km_w s t X (sp_d W X) ↑σ.fst * km_w s (t + 3) W (sp_d W X) ↑τ.fst) ^ 2 * Res.fro (weighted g P 0 0 τ σ)
  simp only [Cert.kf, Res.fro, Finset.mul_sum]
  --> ⊢ ∑ x, ∑ τ, ∑ x_1, ∑ i, Ker s X W x τ * M x τ x_1 i ^ 2 = ∑ x, ∑ τ, ∑ x_1, ∑ i, Ker s W X τ x / (km_w s t X (sp_d W X) ↑x.fst * km_w s (t + 3) W (sp_d W X) ↑τ.fst) ^ 2 * weighted g P 0 0 τ x x_1 i ^ 2
  congr! 4 with σ _ τ _ a _ b
  --> σ : Sig s X;  a✝³ : σ ∈ univ;  τ : Sig s W;  a✝² : τ ∈ univ;  a : Rows s;  a✝¹ : a ∈ univ;  b : Rows s
  --> a✝ : b ∈ univ
  --> ⊢ Ker s X W σ τ * M σ τ a b ^ 2 = Ker s W X τ σ / (km_w s t X (sp_d W X) ↑σ.fst * km_w s (t + 3) W (sp_d W X) ↑τ.fst) ^ 2 * weighted g P 0 0 τ σ a b ^ 2
  replace m := congrFun₂ m (σ, a) (τ, b)
  --> m : flat (fun σ τ => weighted g P 0 0 τ σ) (σ, a) (τ, b) = (kw s t X (sp_d X (1 - Y)) * …) (σ, a) (τ, b)
  simp only [kw, diagonal_mul, mul_diagonal, c, flat, of_apply] at m
  --> m : weighted g P 0 0 τ σ a b = ((fun σ => km_w s t X (sp_d X W) ↑σ.fst) ∘ Prod.fst) (σ, a) * (M σ τ a b * ((fun σ => km_w s (t + 3) W (sp_d W X) ↑σ.fst) ∘ Prod.fst) (τ, b))
  simp only [m, sp_d, add_comm W, show Ker s W X τ σ = Ker s X W σ τ from (C.flip.ker ..).2, Function.comp, km_w, fx_pow]
  --> ⊢ Ker s X W σ τ * M σ τ a b ^ 2 = Ker s X W σ τ / (Real.exp ((↑(km_e s t X ((X + W) % 2) ↑σ.fst) - 1024) / 23) * Real.exp ((↑(km_e s (t + 3) W ((X + W) % 2) ↑τ.fst) - 1024) / 23)) ^ 2 * (Real.exp ((↑(km_e s t X ((X + W) % 2) ↑σ.fst) - 1024) / 23) * (M σ τ a b * Real.exp ((↑(km_e s (t + 3) W ((X + W) % 2) ↑τ.fst) - 1024) / 23))) ^ 2
  field_simp

theorem En (C : (w).Face X Y Z W) : Geo S ((w).En X Y W) (ct_v s 0 X Y) := by
  obtain ⟨rfl, _, rfl, _⟩ := C.e
  --> left✝ : 1 - (1 - X) = X;  C : w.Face X Y (1 - X) (1 - Y);  right✝ : 1 - (1 - Y) = Y
  --> ⊢ Geo S (w.En X Y (1 - Y)) (ct_v s 0 X Y)
  exact H.kf C ((H.ct.one s H.hs X (by omega) Y (by omega)).resolve_left H.has).1 (by omega) (·.Ex C)

theorem Rn (C : (w).Face X Y Z W) (up : c2_has s = 2) (k : X + Y ≠ 2) : Geo S ((w).Rn X Y Z W) (ct_v s 2 X Y) := by
  obtain ⟨rfl, _, rfl, _⟩ := C.e
  --> left✝ : 1 - (1 - X) = X;  C : w.Face X Y (1 - X) (1 - Y);  right✝ : 1 - (1 - Y) = Y
  --> ⊢ Geo S (w.Rn X Y (1 - X) (1 - Y)) (ct_v s 2 X Y)
  exact H.kf C (((H.ct.two s H.hs X (by omega) Y (by omega)).neg_resolve_left up).1.resolve_left k) (by omega) (·.Rr C)

theorem Zn (C : (w).Face X X Z Z) (up : c2_has s = 2) : Geo S ((w).Zn X X Z Z) (ct_v s 3 X 0) := by
  have e := C.e
  --> e : 1 - X = Z ∧ 1 - Z = X ∧ 1 - X = Z ∧ 1 - Z = X
  have j := ((H.ct.two s H.hs X (by omega) 0 two_pos).neg_resolve_left up).2
  --> j : ct_norm s (ct_P 3 X 0) 0 1 1 (1 - X) (1 - X) (1 - X) (1 - X) (sp_Z (ct_P 3 X 0) X (1 - X)) = 1
  simp only [sp_Z, e] at j
  --> j : ct_norm s (ct_P 3 X 0) 0 1 1 Z Z Z Z (sp_Y (ct_P 3 X 0) Z Z (sp_mul (ct_P 3 X 0) X (sp_d X Z) (X + 4) (sp_Y (ct_P 3 X 0) X Z 0))) = 1
  have D (Y) (_ : Y < 2) := ker_dom H.km (H.ok X) (H.ok Y) up
  --> D : ∀ Y < 2, (Dom (fun x => km_lam s X ((X + Y) % 2) ↑x.fst) (Ker s X Y) fun x => km_w s 1 Y ((X + Y) % 2) ↑x.fst) ∧ ∀ (τ : Sig s Y), 1 ≤ km_lam s Y ((X + X) % 2) ↑τ.fst * km_lam s Y ((X + (1 - X)) % 2) ↑τ.fst
  refine (H.norm j (by omega) fun h => ((h.Yr C.rot).mul.Yr C.rev).cast (by rw [← Matrix.mul_assoc, ← Matrix.mul_assoc])).mono (sum_fro_nonneg _)
    (((D X (by omega)).1.four (D Z (by omega)).1 (e.1 ▸ (D X (by omega)).2) ..).trans ((four_t _).ge.trans_eq (congrArg Res.fro ?_)))
  simp only [e, sp_d, add_comm Z, transpose_mul, transpose_transpose, diagonal_transpose]
  unfold jb_w
  simp [show ¬X + 4 < 3 ∧ sp_d X X = 0 by unfold sp_d; omega, dW_type (H.cls X), ← sp_d.eq_1, C.rot.Yr_t, kw, Matrix.mul_assoc, sq, ← Matrix.mul_assoc (diagonal _) (diagonal _)]

theorem point (j : ct_io s P o k 2 e n i = 1) (he : ¬e < 2) : Pt g P (vv s g P i 2) (e = 2) i e (wide fun _ => dI s (pg_wt s (ou_in P 2) 0)) := by
  obtain ⟨_⟩ := H.unique
  --> val✝ : Unique (Sig s 2)
  refine H.start j (by simp) (by rintro rfl; simp [msk, mask_eq (H.cls 2), prj_two, one]) ?_
  --> ⊢ msk s 2 e * dW s 2 e (pg_wt s (ou_in P 2)) = msk s 2 e * ((one s 2)ᵀ * wide …)
  simp [dW_row (H.cls 2) he, one, dg, eq_iff_true_of_subsingleton]

local notation "α" X:max => pg_wt s (ou_in (ct_P 4 X 0) X)
local notation "ζ" X:max => pg_wt s (ou_in (ct_P 4 X 0) 2)

variable (s g X) in
def Out := fromRows (dW s X (sp_d X X) (α X)⁻¹) (dW s 2 2 (ζ X)⁻¹ * (one s 2)ᵀ * (w).pf F X X)

variable (s g X) in
def In := fromCols (((w).Gf X X - ((w).dn F X X)ᵀ * (w).pf F X X) * dW s X (sp_d X X) (α X)) (((w).dn F X X)ᵀ * wide fun _ : Sig s 2 => dI s ((ζ X) 0))

theorem in_out (hX : X < 2) : In s X g * Out s X g = (w).Gf X X := by
  have a : dW s X (sp_d X X) (α X) * dW s X (sp_d X X) (α X)⁻¹ = 1 := by simp [dW_mul (H.cls X), Pi.mul_def, pg_wt, fx_pow, dW_type (H.cls X)]
  have b : (wide fun _ : Sig s 2 => dI s ((ζ X) 0)) * (dW s 2 2 (ζ X)⁻¹ * (one s 2)ᵀ) = 1 := by
    simp [← Matrix.mul_assoc, dW_row (H.cls 2), one, H.pt, dI, pg_wt, fx_pow, -Fintype.card_sigma]
  --> b : (wide fun x => dI s ((ζ X) 0)) * (dW s 2 2 (ζ X)⁻¹ * (one s 2)ᵀ) = 1
  rw [In, Out, fromCols_mul_fromRows, Matrix.mul_assoc, a, Matrix.mul_assoc, ← Matrix.mul_assoc (wide _), b]; /-> ⊢ (w.Gf X X - (w.dn F X X)ᵀ * w.pf F X X) * 1 + (w.dn F X X)ᵀ * (1 * w.pf F X X) = w.Gf X X -/ simp

theorem tail (C : (w).Face X X Z Z) : Geo S (Res.fro (Out s Z g * ((w).Nf F X Z (claim s (X + 3)) 7 * In s X g))) (ct_tail s X) := by
  obtain ⟨rfl, _⟩ := C.e
  --> C : w.Face X X (1 - X) (1 - X);  right✝ : 1 - (1 - X) = X ∧ 1 - X = 1 - X ∧ 1 - (1 - X) = X
  --> ⊢ Geo S (Res.fro (Out s (1 - X) g * (w.Nf F X (1 - X) (claim s (X + 3)) 7 * In s X g))) (ct_tail s X)
  obtain ⟨⟨a, b, n, i⟩, c, d, -, k⟩ := (yes ((H.ct.one s H.hs X (by omega) 0 two_pos).resolve_left H.has).2.2.1).imp yes yes
  --> a : ct_io s (ct_P 4 X 0) 0 0 X (sp_d X X) (sp_D (ct_P 4 X 0) X (1 - X)) 0 = 1
  --> b : ct_io s (ct_P 4 X 0) 0 0 2 2 (sp_D (ct_P 4 X 0) X (1 - X)) 1 = 1;  n : ou_ni (ct_P 4 X 0) = 2
  --> i : ct_inv s (ou_in (ct_P 4 (1 - X) 0) (1 - X)) (ou_out (ct_P 4 X 0) 0) (1 - X) (sp_d (1 - X) (1 - X)) = 1
  --> c : ct_io s (ct_P 4 X 0) 1 0 X (sp_d X X) (sp_Dp (ct_P 4 X 0) X (1 - X)) 0 = 1
  --> d : ct_io s (ct_P 4 X 0) 1 0 2 2 (sp_Dp (ct_P 4 X 0) X (1 - X)) 1 = 1
  --> k : ct_inv s (ou_in (ct_P 4 (1 - X) 0) 2) (ou_out (ct_P 4 X 0) 1) 2 2 = 1
  replace i := dW_msk (v := (α (1 - X))⁻¹) (H.cls (1 - X)) fun h hh a ha j hj => eq_inv_of_mul_eq_one_right (wt_inv (yes i h hh a ha j hj))
  --> i : (msk s (1 - X) (sp_d (1 - X) (1 - X)) * dW s (1 - X) (sp_d (1 - X) (1 - X)) fun h a j => pg_wt s (ou_out (ct_P 4 X 0) 0) h a j) = msk s (1 - X) (sp_d (1 - X) (1 - X)) * dW s (1 - X) (sp_d (1 - X) (1 - X)) (pg_wt s (ou_in (ct_P 4 (1 - X) 0) (1 - X)))⁻¹
  replace k (i : Rows s) := eq_inv_of_mul_eq_one_right (wt_inv (yes k 0 H.unique.some.default.1.pos _ i.1.2 _ i.2.1.2))
  --> k : ∀ (i : Rows s), pg_wt s (ou_out (ct_P 4 X 0) 1) 0 ↑i.fst ↑i.snd.1 = ((ζ(1 - X)) 0 ↑i.fst ↑i.snd.1)⁻¹
  replace k : msk s 2 2 * dW s 2 2 (pg_wt s (ou_out (ct_P 4 X 0) 1)) = msk s 2 2 * dW s 2 2 (ζ (1 - X))⁻¹ := by simp [dW_row (H.cls 2), dI, k]
  have x := H.start a (by omega) (β := False) nofun rfl
  --> x : Has g (ct_P 4 X 0) (vv s g (ct_P 4 X 0) 0 X) False 0 X (sp_d X X) (dW s X (sp_d X X) (pg_wt s (ou_in (ct_P 4 X 0) X)))
  have y := eq_self 2 ▸ H.point b (lt_irrefl 2)
  --> y : Pt g (ct_P 4 X 0) (vv s g (ct_P 4 X 0) 1 2) True 1 2 (wide fun x => dI s ((ζ X) 0))
  replace x := x.D (Z := 1 - X) ((H.zero b x.1).cast (Matrix.mul_zero _).symm) (by omega)
  --> x : Has g (ct_P 4 X 0) (vv s g (ct_P 4 X 0) 0 X) True (sp_D (ct_P 4 X 0) X (1 - X)) (1 - X) (sp_d (1 - X) (1 - X)) (w.Nf F X (1 - X) (claim s (X + 3)) 7 * (w.Gf X X * dW s X (sp_d X X) (pg_wt s (ou_in (ct_P 4 X 0) X)) - (w.dn F X X)ᵀ * (w.pf F X X * dW s X (sp_d X X) (pg_wt s (ou_in (ct_P 4 X 0) X)) - 0)))
  replace y := (H.zero a y.1).D (Z := 1 - X) y (by omega)
  --> y : Has g (ct_P 4 X 0) (vv s g (ct_P 4 X 0) 1 2) True (sp_D (ct_P 4 X 0) X (1 - X)) (1 - X) (sp_d (1 - X) (1 - X)) (w.Nf F X (1 - X) (claim s (X + 3)) 7 * (w.Gf X X * 0 - (w.dn F X X)ᵀ * (w.pf F X X * 0 - wide fun x => dI s ((ζ X) 0))))
  refine (H.size a).mono (fro_nonneg _) (le_of_eq ?_)
  --> ⊢ Res.fro (Out s (1 - X) g * (w.Nf F X (1 - X) (claim s (X + 3)) 7 * In s X g)) = sizes s g (ct_P 4 X 0) 0
  simp only [sizes, last a x, show jb_X _ (sp_Dp ..) = 2 from last c x.pf, Lift.size, yes a, yes b, yes c, n, if_true, sum_range_succ, sum_range_zero, zero_add, piece a x i, piece b y i, piece c x.pf k, piece d y.pf k,
    In, mul_fromCols ((w).Nf _ _ _ _ _), Out, fromRows_mul_fromCols, fro_blocks, Matrix.mul_assoc, Matrix.sub_mul, Matrix.mul_zero, sub_zero, zero_sub, Matrix.mul_neg, neg_neg]

theorem T (C : (w).Face X Y Z W) (j : ct_T s P Q X Y = 1) :
    let B σ := dI s (pg_wt s (ou_out P 0) 0) * (w).dm X Y σ * (w).c⁻¹ * dI s (pg_wt s (ou_in P 2) 0)
    Geo S √(∑ σ, four (dia (fun h m _ => pg_wt s (ou_blk P 0) h m 0) σ * B σ)) (ou_val s P 0) ∧ ∀ (c : ℕ → ℕ → ℝ) σ, Commute (dia (fun h m _ => c h m) σ) (B σ) := by
  intro B
  --> B : Sig s X → Matrix (Rows s) (Rows s) ℝ
  --> ⊢ Geo S (√(∑ σ, four (dia (fun h m x => pg_wt s (ou_blk P 0) h m 0) σ * B σ))) (ou_val s P 0) ∧ ∀ (c : ℕ → ℕ → ℝ) (σ : Sig s X), Commute (dia (fun h m x => c h m) σ) (B σ)
  replace j := (yes j).1
  --> j : ct_job s P 0 1 2 3 (sp_T P X Y) = 1
  have e := C.e
  --> e : 1 - X = Z ∧ 1 - Z = X ∧ 1 - Y = W ∧ 1 - W = Y
  obtain ⟨i, n⟩ := yes j
  --> i : ct_io s P 0 1 2 3 (sp_T P X Y) 0 = 1;  n : ou_ni P = 1
  have p := H.point i (by simp)
  --> p : Pt g P (vv s g P 0 2) (3 = 2) 0 3 (wide fun x => dI s (pg_wt s (ou_in P 2) 0))
  have h : Has g P _ _ (sp_T P X Y) X 3 _ := (((p.mul 1).up Y (1 - X)).A X).f.ker.sub (p.src X (1 - Y)).f.mul
  --> h : Has g P (vv s g P 0 2) True (sp_T P X Y) X 3 (Kf s X Y * (dg (FF s g 3 Y X) * (w.Af Y X * ((w.dn (FF s g 3) Y (1 - X))ᵀ * (dI s (jb_w s 1 0) * wide fun x => dI s (pg_wt s (ou_in P 2) 0))))) - dW s X 3 (jb_w s 0) * (dg (FF s g 3 X (1 - Y)) * ((wide (FF s g 3 X (1 - Y)))ᵀ * wide fun x => dI s (pg_wt s (ou_in P 2) 0))))
  have k : flat (fun σ τ => weighted g P 0 0 τ σ) = flat fun σ (_ : Sig s 2) => B σ := by
    rw [stop i h]
    --> ⊢ dW s X 3 (pg_wt s (ou_out P 0)) * (Kf s X Y * (dg (FF s g 3 Y X) * (w.Af Y X * ((w.dn (FF s g 3) Y (1 - X))ᵀ * (dI s (jb_w s 1 0) * wide fun x => dI s (pg_wt s (ou_in P 2) 0))))) - dW s X 3 (jb_w s 0) * (dg (FF s g 3 X (1 - Y)) * ((wide (FF s g 3 X (1 - Y)))ᵀ * wide fun x => dI s (pg_wt s (ou_in P 2) 0)))) = flat fun σ x => B σ
    simp [B, dW_row h.H, h.run.w_eq, Kf, Wit.Af, Wit.dn, Wit.dm, Wit.N, Wit.x, Wit.m, e, C.c, mul_assoc, sub_mul, Finset.sum_mul]; rfl
  --> k : (flat fun σ τ => weighted g P 0 0 τ σ) = flat fun σ x => B σ
  replace k (σ) (τ : Sig s 2) : weighted g P 0 0 τ σ = B σ := Matrix.ext fun i j => congrFun₂ k (σ, i) (τ, j)
  obtain ⟨_⟩ := H.unique
  --> val✝ : Unique (Sig s 2)
  have a := H.size i
  --> a : Geo S (sizes s g P 0) (ou_val s P 0)
  simp only [sizes, yes i, last i h] at a
  --> a : Geo S (Lift.size s X g P 0 + if ou_ni P = 2 then Lift.size s (jb_X P (ou_stage P 1)) g P 1 else 0) (ou_val s P 0)
  refine ⟨by simpa [Lift.size, yes i, n, gram.eq_1 2, blocked, k, four] using a, fun c σ => ?_⟩
  --> c : ℕ → ℕ → ℝ;  σ : Sig s X
  obtain ⟨M, e⟩ := H.loc P (yes i).1 0 (yes i).2.1 X h.H.hX 0 default
  --> M : Fast.Blk;  e : ∀ (σ : Sig s X), opr g P 0 default (ou_stage P 0) X σ = loc M σ
  rw [← k σ default, weighted, e, (yes i).2.2.2.2.2.1, (H.cls 2).dia_mode (by simp), ← h.H.dia_mode (σ := σ) (lt_irrefl 2)]
  --> ⊢ Commute (dia (fun h m x => c h m) σ) (dia (atKey s X (jb_e P (ou_stage P 0)) (pg_wt s (ou_out P 0))) σ * loc M σ * dia (atKey s X 2 (pg_wt s (ou_in P 2))) σ)
  exact .mul_right (.mul_right (h.H.blk_comm ..) (h.H.blk_comm ..)) (h.H.blk_comm ..)

theorem tau (C : (w).Face X Y Z W) : Geo S ((w).tau X Y) fun i => ct_v s 1 X Y i * ct_v s 1 X (1 - Y) i := by
  have e := C.e
  --> e : 1 - X = Z ∧ 1 - Z = X ∧ 1 - Y = W ∧ 1 - W = Y
  have j (Y) (_ : Y < 2) := ((H.ct.one s H.hs X (by omega) Y ‹_›).resolve_left H.has).2.1
  --> j : ∀ Y < 2, ct_T s (ct_P 1 X Y) (ct_P 1 X (1 - Y)) X Y = 1
  have i {P Q Y} (j : ct_T s P Q X Y = 1) (M : R s) : dI s (pg_wt s (ou_in P 2) 0) * (dI s (pg_wt s (ou_out Q 0) 0) * M) = M := by
    simp [← mul_assoc, dI, fun i : Rows s => wt_inv (yes (yes j).2.1 0 H.unique.some.default.1.pos _ i.1.2 _ i.2.1.2)]
  have p := j Y (by omega)
  --> p : ct_T s (ct_P 1 X Y) (ct_P 1 X (1 - Y)) X Y = 1
  have q := j W (by omega)
  --> q : ct_T s (ct_P 1 X W) (ct_P 1 X (1 - W)) X W = 1
  simp only [e] at p q ⊢
  --> p : ct_T s (ct_P 1 X Y) (ct_P 1 X W) X Y = 1;  q : ct_T s (ct_P 1 X W) (ct_P 1 X Y) X W = 1
  --> ⊢ Geo S (w.tau X Y) fun i => ct_v s 1 X Y i * ct_v s 1 X W i
  obtain ⟨a, c⟩ := H.T C p
  --> a : Geo S (√(∑ σ, four (dia (fun h m x => pg_wt s (ou_blk (ct_P 1 X Y) 0) h m 0) σ * (fun σ => dI s (pg_wt s (ou_out (ct_P 1 X Y) 0) 0) * w.dm X Y σ * w.c⁻¹ * dI s (pg_wt s (ou_in (ct_P 1 X Y) 2) 0)) σ))) (ou_val s (ct_P 1 X Y) 0)
  --> c : ∀ (c : ℕ → ℕ → ℝ) (σ : Sig s X), Commute (dia (fun h m x => c h m) σ) ((fun σ => dI s (pg_wt s (ou_out (ct_P 1 X Y) 0) 0) * w.dm X Y σ * w.c⁻¹ * dI s (pg_wt s (ou_in (ct_P 1 X Y) 2) 0)) σ)
  refine (a.mul (H.T C.flip q).1).mono (abs_nonneg _) (le_of_eq_of_le (congrArg abs (sum_congr rfl fun σ _ => ?_)) (holder_sq ..))
  --> σ : Sig s X;  x✝ : σ ∈ univ  ⊢ (long)
  rw [c, mul_assoc _ (dia _ _), ← mul_assoc (dia _ _), (H.cls X).dia_dia, show dia _ σ = _ from .trans (loc_congr fun m hm _ _ _ _ =>
    if_congr .rfl (wt_inv ((yes p).2.2 _ σ.1.2 m hm)) rfl) ((H.cls X).dia_type 1)]
  simp [mul_assoc, i p, i q, Wit.D, e]
  --> ⊢ (w.dm X Y σ * (w.c⁻¹ * (w.dm X W σ * (w.c⁻¹ * (w.dm X Y σ * (w.c⁻¹ * (w.dm X W σ * w.c⁻¹))))))).trace = (dI s (pg_wt s (ou_out (ct_P 1 X Y) 0) 0) * (w.dm X Y σ * (w.c⁻¹ * (w.dm X W σ * (w.c⁻¹ * (w.dm X Y σ * (w.c⁻¹ * (w.dm X W σ * (w.c⁻¹ * dI s (pg_wt s (ou_in (ct_P 1 X W) 2) 0)))))))))).trace
  have := i q 1
  --> this : dI s (pg_wt s (ou_in (ct_P 1 X W) 2) 0) * (dI s (pg_wt s (ou_out (ct_P 1 X Y) 0) 0) * 1) = 1
  rw [mul_one] at this
  --> this : dI s (pg_wt s (ou_in (ct_P 1 X W) 2) 0) * dI s (pg_wt s (ou_out (ct_P 1 X Y) 0) 0) = 1
  rw [trace_mul_comm (dI _ _)]
  --> ⊢ … = (w.dm X Y σ * … * dI s (pg_wt s (ou_out (ct_P 1 X Y) 0) 0)).trace
  simp only [mul_assoc, this, mul_one]

theorem r1 (C : (w).Face X Y Z W) : Geo S (2 * (w).En X Y W + (w).tau X Y) (ct_r1 s X Y) := ((Geo.const two_pos).mul (H.En C)).add (H.tau C)

theorem res (C : (w).Face X X Z Z) :
    ∃ r, Circ2.ResLe ((w).bip X Z) ((w).corner X) ((w).corner Z) ((w).Ft X Z) (c2_has s = 2) r ∧ Circ2.GeoRes S s X r := by
  obtain ⟨rfl, _⟩ := C.e
  --> C : w.Face X X (1 - X) (1 - X);  right✝ : 1 - (1 - X) = X ∧ 1 - X = 1 - X ∧ 1 - (1 - X) = X
  --> ⊢ ∃ r, Circ2.ResLe (w.bip X (1 - X)) (w.corner X) (w.corner (1 - X)) (w.Ft X (1 - X)) (c2_has s = 2) r ∧ Circ2.GeoRes S s X r
  refine ⟨_, C.resLe (r := [_, _, _, _].getI) C.r1_le C.flip.r1_le fun _ => ⟨C.flip.r2_le, C.r3_le⟩, H.r1 C, H.r1 C.flip, fun up => ?_⟩
  --> up : c2_has s = 2  ⊢ (long)
  have R : Geo S ((w).Rn X X (1 - X) (1 - X)) (ct_v s 2 0 0) := by
    obtain rfl | rfl : X = 0 ∨ X = 1 := by omega
    --> ⊢ Geo S (w.Rn 0 0 (1 - 0) (1 - 0)) (ct_v s 2 0 0)
    exacts [H.Rn C up nofun, C.Rn_rev ▸ H.Rn C.rev up nofun]
  have x := (geo_sadd R (H.En C.rev)).add ((H.Zn C up).sqrt.mul (H.r1 C.flip).sqrt)
  --> x : Geo S (sadd (w.Rn X X (1 - X) (1 - X)) (w.En (1 - X) (1 - X) X) + √(w.Zn X X (1 - X) (1 - X)) * √(2 * w.En X (1 - X) X + w.tau X (1 - X))) fun i => ct_add (ct_v s 2 0 0 i) (ct_v s 0 (1 - X) (1 - X) i) + √(ct_v s 3 X 0 i) * √(ct_r1 s X (1 - X) i)
  --> ⊢ (long)
  exact ⟨geo_sadd (geo_sadd (H.Rn C.flip up (by omega)) (H.En C.flip)) (H.En C.flip), geo_sadd (geo_sadd (H.r1 C) (H.Zn C up)) (geo_sadd x x)⟩

theorem tr (j : ct_job s (ct_W o) 0 2 2 2 n = 1) (ho : o < 2) {M C : R s} (hC : ∀ i, C i i = ct_c s o i.1 i.2.1)
    (k : ∀ {p}, Pt g (ct_W o) (vv s g (ct_W o) 0 2) True 0 2 p → Pt g (ct_W o) (vv s g (ct_W o) 0 2) True n 2 ((M - C) * p)) :
    Geo S |trace (dI s (ct_d s o) * M) - ct_mid s o| (ct_rad s o) := by
  obtain ⟨_⟩ := H.unique
  --> val✝ : Unique (Sig s 2)
  obtain ⟨j, e⟩ := yes j
  --> j : ct_io s (ct_W o) 0 2 2 2 n 0 = 1;  e : ou_ni (ct_W o) = 1
  obtain ⟨p, q, l, -, x, y, rfl, t⟩ := yes j
  --> p : ct_W o < ou_n;  q : 0 < ou_no s (ct_W o);  x : jb_X (ct_W o) 0 = 2;  y : jb_e (ct_W o) 0 = 2
  --> t : ou_kind (ct_W o) 0 = 2 % 2 ∧ ou_tr (ct_W o) = 2 / 2 % 2 ∧ (2 = 4 ∨ ou_N s (ct_W o) = 0)
  --> j✝ : ct_job s (ct_W o) 0 2 2 2 (ou_stage (ct_W o) 0) = 1
  --> k : ∀ {p : …}, … → Pt g (ct_W o) (vv s g (ct_W o) 0 2) True (ou_stage (ct_W o) 0) 2 ((M - C) * p)
  --> j : ct_io s (ct_W o) 0 2 2 2 (ou_stage (ct_W o) 0) 0 = 1;  l : ou_stage (ct_W o) 0 < 999
  obtain ⟨a, b, h⟩ := (k (eq_self 2 ▸ H.point j (lt_irrefl 2))).val l
  --> a : jb_X (ct_W o) (ou_stage (ct_W o) 0) = 2;  b : jb_e (ct_W o) (ou_stage (ct_W o) 0) = 2
  --> h : vv s g (ct_W o) 0 2 (ou_stage (ct_W o) 0) 2 = msk s 2 2 * ((one s 2)ᵀ * ((M - C) * wide fun x => dI s (pg_wt s (ou_in (ct_W o) 2) 0)))
  simp [vv, msk, mask_eq (H.cls 2), prj_two, y, dW_row (H.cls 2), one] at h
  --> h : (flat fun σ τ => opr g (ct_W o) 0 τ (ou_stage (ct_W o) 0) 2 σ * dI s (pg_wt s (ou_in (ct_W o) 2) 0)) = flat fun σ τ => (M - C) * dI s (pg_wt s (ou_in (ct_W o) 2) 0)
  replace h (i) := congrFun₂ h (default, i) (default, i)
  --> h : ∀ (i : Rows s), flat (fun σ τ => …) (default, i) (default, i) = flat (fun σ τ => …) (default, i) (default, i)
  simp [flat, dI, pg_wt, fx_pow] at h
  --> h : ∀ (i : Rows s), opr g (ct_W o) 0 default (ou_stage (ct_W o) 0) 2 default i i = M i i - C i i
  have sum (f : ℕ → ℕ → ℝ) : ∑ a ∈ range yg_S, yg_dim (gt_q s) a * ∑ i ∈ range (wt_nI s a), f a i = ∑ i : Rows s, f i.1 i.2.1 := by
    simp [Fintype.sum_sigma, Fintype.sum_prod_type, sum_range, Finset.mul_sum,
      ← Eng.card_Tab (n := gt_q s) H.young (by unfold gt_q; omega) (by unfold gt_q; omega) (Fin.is_lt _)]
  have := H.diag _ p 0 q (fun _ => ct_d s o) ⟨by simp [t, e, x, y, a, b], fun m hm x hx => (yes ((H.ct.dual s H.hs o ho).resolve_left H.has m hm x hx) :)⟩ default
  --> this : Geo S |(dia (atKey s 2 2 fun x => ct_d s o) default * opr g (ct_W o) 0 default (ou_stage (ct_W o) 0) 2 default).trace| (ou_val s (ct_W o) 0)
  simpa [ct_mid, H.has, sum, trace, (H.cls 2).dia_mode, h, hC, mul_sub, dI]

theorem y11 : Geo S |Circ2.y11 ((w).corner 0).C - ct_mid s 1| (ct_rad s 1) := by
  rw [← H.hat.tr_O (H.hat.face 0 0), show prj s 3 = dI s (ct_d s 1) by simp [prj, dI, ct_d, jb_w, pg_lo, (c_pos H.1 _).ne']]
  --> ⊢ Geo S |(dI s (ct_d s 1) * w.Of F 0).trace - ct_mid s 1| (ct_rad s 1)
  exact H.tr ((H.ct.one s H.hs 1 one_lt_two 0 two_pos).resolve_left H.has).2.2.2 one_lt_two (C := dI s (jb_w s 3 0) * dI s (jb_w s 3 0))
    (by simp [dI, ct_c, sq]) fun h => ((h.Of 0).sub ((h.mul 3).mul 3)).cast (by rw [Matrix.sub_mul, Matrix.mul_assoc])

theorem lin : Geo S |Circ2.lin ((w).bip 0 1) ((w).corner 0) ((w).corner 1) ((w).Ft 0 1) + ct_mid s 0| (ct_lin s) := by
  have j := ((H.ct.one s H.hs 0 two_pos 0 two_pos).resolve_left H.has).2.2.2
  --> j : ct_job s (ct_W 0) 0 2 2 2 (if 0 = 0 then sp_W (ct_W 0) else sp_O (ct_W 1)) = 1
  have C : (w).Face 0 0 1 1 := H.hat.face 0 0
  refine (((Geo.const two_pos).mul ((H.tail C).sqrt.mul (H.tail C.rev).sqrt)).add (H.tr j two_pos (by simp [Sigma.forall, claim, Young.blk_mul, ct_c, ct_k, wit, dI, sum_range]; simp [mul_apply]) Pt.Wf)).mono (abs_nonneg _) ?_
  --> ⊢ … ≤ 2 * (√(Res.fro (Out s 1 g * (w.Nf F 0 1 (claim s (0 + 3)) 7 * In s 0 g))) * √(Res.fro (Out s 0 g * (w.Nf F 1 0 (claim s (1 + 3)) 7 * In s 1 g)))) + |(dI s (ct_d s 0) * w.Wf F (claim s 3) (w.c * w.c * prj s 3)).trace - ct_mid s 0|
  grw [← abs_tr, H.hat.lin_eq (K := claim s 3), sub_add, abs_sub, abs_mul, abs_two, ← (H.point (yes j).1 (lt_irrefl 2)).run.w_eq.2.2.2.1]
  --> ⊢ 2 * |(w.Nf F 0 1 (claim s 3) 7 * w.Gf 0 0 * (w.Nf F 1 0 (claim s 3)ᵀ 7 * w.Gf 1 1)).trace| + |(dI s (jb_w s 2 0) * …).trace - ct_mid s 0| ≤ 2 * |(Out s 1 g * (w.Nf F 0 1 (claim s (0 + 3)) 7 * In s 0 g) * (Out s 0 g * (w.Nf F 1 0 (claim s (1 + 3)) 7 * In s 1 g))).trace| + |(dI s (ct_d s 0) * w.Wf F (claim s 3) (w.c * w.c * prj s 3)).trace - ct_mid s 0|
  simp [Matrix.mul_assoc, trace_mul_comm (Out _ _ _), ← H.in_out, claim_t, dI, ct_d]

theorem cert : Circ2.Cert (Circ2.bip s) ((w).corner 0) ((w).corner 1) ((w).Ft 0 1) S s :=
  have C : (w).Face 0 0 1 1 := H.hat.face 0 0
  ⟨H.y11, H.lin, H.res C, by simpa only [← C.swap.1, ← C.swap.2] using! H.res C.rev⟩

theorem slabOk (b : Facts_Bax) : Two2.GapsOk (Circ2.bip s) ((w).bdry 0) ((w).bdry 1) s →
    Two2.SlabOk (Circ2.bip s) ((w).bdry 0) ((w).bdry 1) (Two2.inst (Circ2.trial H.slab.un) s) S s := H.cert.slabOk H.slab b H.has

end Ctx
end
end Potts.Cert
end

section -- Circ.KerBd
/-! Pointwise bounds on the model's kernel (owner: helper4). -/
namespace Potts.Circ.Ok
open Finset Numerics
open Eng (Sig dKd)

variable {s : ℕ} (h : Ok s)

theorem diag_nonneg (s t : ℕ) : 0 ≤ kb_diag s t := by unfold kb_diag cd_d; /-> ⊢ 0 ≤ √(ci_scale s) * √√(ci_w s t) * √(∏ u ∈ range 3, ci_K s u (ci_ty s t u) (ci_ty s t u) (ci_code s t u u)) -/ positivity

include h

theorem diag_sq (σ : Sig s) : kb_diag s σ.1 ^ 2 = dKd (KS s) σ σ := by
  have e : kb_diag s σ.1 = cd_d s σ.1 * √(KS s σ σ) := by
    refine congrArg (_ * √·) (prod_congr rfl fun u hu => ?_)
    --> u : ℕ;  hu : u ∈ range 3
    --> ⊢ ci_K s u (ci_ty s (↑σ.fst) u) (ci_ty s (↑σ.fst) u) (ci_code s (↑σ.fst) u u) = layK s u σ σ
    rw [layK, code_congr fun i hi l hl => h.lay_eq σ (mem_range.1 hu) (mem_range.1 hu) hi hl, ci_code, code, num]
  rw [e, mul_pow, Real.sq_sqrt (h.isKer_KS.nonneg σ σ), dKd]; /-> ⊢ cd_d s ↑σ.fst ^ 2 * KS s σ σ = cd_d s ↑σ.fst * KS s σ σ * cd_d s ↑σ.fst -/ ring

theorem le_diag (σ τ : Sig s) : dKd (KS s) σ τ ≤ kb_diag s σ.1 * kb_diag s τ.1 := by
  refine le_of_sq_le_sq ?_ (mul_nonneg (diag_nonneg ..) (diag_nonneg ..))
  --> ⊢ dKd (KS s) σ τ ^ 2 ≤ (kb_diag s ↑σ.fst * kb_diag s ↑τ.fst) ^ 2
  simpa [mul_pow, h.diag_sq] using form_sq_le h.isKer.psd (i := 1) (j := 1) (k := 1) rfl (Pi.single σ 1) (Pi.single τ 1)

theorem K_eq {u : ℕ} (x y : US (ci_unit s u)) : tabK (ci_K s u) x y = uKW _ (ci_beta s u) x y := by
  refine congrArg (uK _ x y * ·) ?_
  --> ⊢ (if tr_same (ci_unit s u) (↑x.fst) (↑y.fst) (code (tr_ar (ci_unit s u) ↑x.fst) (tr_ar (ci_unit s u) ↑y.fst) (clr x.snd) (clr y.snd)) = 1 then ci_y s u else 1) = W (ci_beta s u) (ucol x) (ucol y)
  by_cases k : ci_beta s u = 0
  --> k : ci_beta s u = 0
  · simp [ci_y, W, k]
  --> k : ¬ci_beta s u = 0
  refine if_congr (same_iff h.tr ?_ x y) rfl rfl
  --> ⊢ ci_unit s u < 6
  have := h.j_lt
  --> this : ci_j s < 4
  unfold ci_unit
  --> ⊢ (if u = 1 then (if ci_k s = 2 then 4 else 6) + ci_j s % 2 else ci_j s) < 6
  split_ifs with e1 e2
  --> e1 : u = 1;  e2 : ci_k s = 2  ⊢ 4 + ci_j s % 2 < 6
  exacts [by omega, (k (by simp [ci_beta, e1, e2])).elim, by omega]

theorem sum_M (kb : Facts_KerBd) {τ : Sig s} (hτ : ∀ i, (τ.2 i).1 = i) (u : ℕ) (hu : u < 3) (F : ℕ → ℝ) :
    ∑ g ∈ range 30, kb_M s τ.1 u g * F g = ∑ x : US (ci_unit s u),
      (if u = 1 then 1 else tr_w (ci_j s) x.1) * uKW _ (ci_beta s u) x (h.part τ u hu) ^ 4 * F (ucol x) := by
  obtain ⟨e1, e2, e3⟩ := kb.rep s h.lt _ τ.1.2 u hu
  --> e1 : kb_rep s (kb_rep s (↑τ.fst) u) u = kb_rep s (↑τ.fst) u
  --> e2 : ci_ty s (kb_rep s (↑τ.fst) u) u = ci_ty s (↑τ.fst) u
  --> e3 : ∀ l < ci_a s (↑τ.fst) u, ci_pos s (kb_rep s (↑τ.fst) u) u (l + 1) = ci_pos s (↑τ.fst) u (l + 1)
  simp only [kb_M, kb_memo, if_pos e1, e2, kb_sum, sum_US]
  simp only [sum_mul _ _ (F _)]
  --> ⊢ ∑ x ∈ range 30, ∑ i, (if (if tr_sp (ci_unit s u) ↑i.fst = 1 then 29 else tr_clr (enc i.snd) 0) = x then (if u = 1 then 1 else tr_w (ci_j s) ↑i.fst) * ci_K s u (↑i.fst) (ci_ty s (↑τ.fst) u) (∑ x ∈ range (tr_ar (ci_unit s u) (ci_ty s (↑τ.fst) u)), (∑ i_1 ∈ range (tr_ar (ci_unit s u) ↑i.fst), if tr_clr (enc i.snd) i_1 = ci_pos s (kb_rep s (↑τ.fst) u) u (x + 1) - 1 then i_1 + 1 else 0) * 4 ^ x) ^ 4 else 0) * F x = …
  refine sum_comm.trans (sum_congr rfl fun x _ => ?_)
  --> x : US (ci_unit s u);  x✝ : x ∈ univ  ⊢ (long)
  have c : (if tr_sp (ci_unit s u) x.1 = 1 then 29 else tr_clr (enc x.2) 0) = (ucol x).1 :=
    ite_congr rfl (fun _ => rfl) fun k =>
      clr_enc (q_le _) _ ((h.tr.type _ (h.unit u).1 _ x.1.2).2.2.resolve_left (k ·.1)).2
  simp only [c, ite_zero_mul _ _ (F _), sum_ite_eq, mem_range, Fin.is_lt, if_true, ← h.K_eq, tabK]
  congr 4
  --> ⊢ ∑ x_1 ∈ …, (∑ i ∈ range (tr_ar (ci_unit s u) ↑x.fst), if tr_clr (enc x.snd) i = ci_pos s (kb_rep s (↑τ.fst) u) u (x_1 + 1) - 1 then i + 1 else 0) * 4 ^ x_1 = code (tr_ar (ci_unit s u) ↑x.fst) (tr_ar (ci_unit s u) ↑(h.part τ u hu).fst) (clr x.snd) (clr (h.part τ u hu).snd)
  refine code_congr fun i hi l hl => ?_
  --> i : ℕ;  hi : i < tr_ar (ci_unit s u) ↑x.fst;  l : ℕ
  --> hl : l < tr_ar (ci_unit s u) (ci_ty s (↑τ.fst) u)
  --> ⊢ tr_clr (enc x.snd) i = ci_pos s (kb_rep s (↑τ.fst) u) u (l + 1) - 1 ↔ clr x.snd i = clr (h.part τ u hu).snd l
  rw [clr_enc (q_le _) _ hi, e3 l hl, h.clr_part τ hu hl, lay, clr_fin _ ⟨_, (h.pos_lt τ hu hl).2⟩, hτ]

theorem sum_four (kb : Facts_KerBd) (τ : Sig s) : ∑ σ, dKd (KS s) σ τ ^ 4 = kb_four s τ.1 := by
  wlog hτ : ∀ i, (τ.2 i).1 = i generalizing τ
  --> this : ∀ (τ : Sig s), (∀ (i : Fin (cd_r s ↑τ.fst)), ↑(τ.snd i) = ↑i) → ∑ σ, dKd (KS s) σ τ ^ 4 = kb_four s ↑τ.fst
  --> hτ : ¬∀ (i : Fin (cd_r s ↑τ.fst)), ↑(τ.snd i) = ↑i
  · obtain ⟨g, hg, -⟩ := exists_normal (b := 0)
      (by have := h.r_lt (h.lt_nN τ.1); have := (h.cd.size s h.lt).1; omega) τ.2 Fin.elim0
    --> g : Equiv.Perm (Fin (cd_q s));  hg : ∀ (i : Fin (cd_r s ↑τ.fst)), ↑(g (τ.snd i)) = ↑i
    exact (Fintype.sum_bijective _ (MulAction.bijective g) _ _ fun σ => by rw [dKd, dKd, h.KS_smul]; rfl).trans
      (this (g • τ) hg)
  --> hτ : ∀ (i : Fin (cd_r s ↑τ.fst)), ↑(τ.snd i) = ↑i
  let f (y x : US (ci_j s)) := tr_w (ci_j s) x.1 * uKW _ (ci_beta s 0) x y ^ 4
  have m0 (F : ℕ → ℝ) : _ = ∑ x, f (h.emb τ).1 x * F (ucol x) := h.sum_M kb hτ 0 (by omega) F
  --> m0 : ∀ (F : ℕ → ℝ), ∑ g ∈ range 30, kb_M s (↑τ.fst) 0 g * F g = ∑ x, f (h.emb τ).1 x * F ↑(ucol x)
  have m2 (F : ℕ → ℝ) : _ = ∑ x, f (h.emb τ).2.2 x * F (ucol x) := h.sum_M kb hτ 2 (by omega) F
  --> m2 : ∀ (F : ℕ → ℝ), ∑ g ∈ range 30, kb_M s (↑τ.fst) 2 g * F g = ∑ x, f (h.emb τ).2.2 x * F ↑(ucol x)
  have m1 (F : ℕ → ℝ) : _ = ∑ x, 1 * uKW _ (ci_beta s 1) x (h.emb τ).2.1 ^ 4 * F (ucol x) := h.sum_M kb hτ 1 (by omega) F
  --> m1 : ∀ (F : ℕ → ℝ), ∑ g ∈ range 30, kb_M s (↑τ.fst) 1 g * F g = ∑ x, 1 * uKW (ci_unit s 1) (ci_beta s 1) x (h.emb τ).2.1 ^ 4 * F ↑(ucol x)
  have e : ∑ σ, dKd (KS s) σ τ ^ 4 = ∑ x, ci_scale s ^ 2 * cd_d s τ.1 ^ 4 * (wSlab s x * KSlab s x (h.emb τ) ^ 4) := by
    refine Fintype.sum_of_injective _ h.emb_inj _ _ (fun y hy => ?_) fun σ => ?_
    --> y : Slab s;  hy : y ∉ Set.range h.emb
    --> ⊢ ci_scale s ^ 2 * cd_d s ↑τ.fst ^ 4 * (wSlab s y * KSlab s y (h.emb τ) ^ 4) = 0
    · have := mt (h.emb_surj y) hy
      --> this : ¬(ci_k s ≠ 0 ∨ ucol y.1 = ucol y.2.2)
      rw [not_or, not_not] at this
      --> this : ci_k s = 0 ∧ ¬ucol y.1 = ucol y.2.2
      simp [wSlab, this]
    --> σ : Sig s
    --> ⊢ dKd (KS s) σ τ ^ 4 = ci_scale s ^ 2 * cd_d s ↑τ.fst ^ 4 * (wSlab s (h.emb σ) * KSlab s (h.emb σ) (h.emb τ) ^ 4)
    rw [← h.w_eq, ← h.KS_eq, ← Real.sq_sqrt (h.w_nonneg σ), ← Real.sq_sqrt (Real.sqrt_nonneg (ci_w ..)),
      ← Real.sq_sqrt (h.ci.inst s h.lt).2.2.2.1.le, dKd, cd_d]
    --> ⊢ (√(ci_scale s) * √√(ci_w s ↑σ.fst) * KS s σ τ * cd_d s ↑τ.fst) ^ 4 = (√(ci_scale s) ^ 2) ^ 2 * cd_d s ↑τ.fst ^ 4 * ((√√(ci_w s ↑σ.fst) ^ 2) ^ 2 * KS s σ τ ^ 4)
    ring
  rw [e, ← mul_sum, kb_four, if_pos τ.1.2]
  --> ⊢ ci_scale s ^ 2 * cd_d s ↑τ.fst ^ 4 * ∑ i, wSlab s i * KSlab s i (h.emb τ) ^ 4 = ci_scale s ^ 2 * cd_d s ↑τ.fst ^ 4 * if ci_k s = 2 then ∑ g ∈ range 30, kb_M s (↑τ.fst) 1 g * (kb_MW s (↑τ.fst) 0 g * kb_MW s (↑τ.fst) 2 g) else (∑ g ∈ range 30, kb_M s (↑τ.fst) 1 g * 1) * ∑ g ∈ range 30, kb_M s (↑τ.fst) 0 g * kb_MW s (↑τ.fst) 2 g
  refine congrArg _ ?_
  --> ⊢ ∑ i, wSlab s i * KSlab s i (h.emb τ) ^ 4 = if ci_k s = 2 then ∑ g ∈ range 30, kb_M s (↑τ.fst) 1 g * (kb_MW s (↑τ.fst) 0 g * kb_MW s (↑τ.fst) 2 g) else (∑ g ∈ range 30, kb_M s (↑τ.fst) 1 g * 1) * ∑ g ∈ range 30, kb_M s (↑τ.fst) 0 g * kb_MW s (↑τ.fst) 2 g
  simp only [kb_MW, m0, m1, m2, Fintype.sum_prod_type, Fin.val_inj]
  rw [sum_comm]
  by_cases k : ci_k s = 2
  --> k : ci_k s = 2  ⊢ (long)
  on_goal 1 => simp only [if_pos k, sum_mul_sum]
  on_goal 2 => simp only [if_neg k, sum_mul_sum]
  --> ⊢ ∑ y, ∑ x, ∑ y_1, wSlab s (x, y, y_1) * KSlab s (x, y, y_1) (h.emb τ) ^ 4 = ∑ x, 1 * uKW (ci_unit s 1) (ci_beta s 1) x (h.emb τ).2.1 ^ 4 * ∑ i, ∑ j, (f (h.emb τ).1 i * if ci_k s = 0 then ↑(if ucol x = ucol i then 1 else 0) else if ucol x = ucol i then beta_x else 1) * (f (h.emb τ).2.2 j * if ci_k s = 0 then ↑(if ucol x = ucol j then 1 else 0) else if ucol x = ucol j then beta_x else 1)
  all_goals
    simp only [mul_sum]
    refine sum_congr rfl fun y _ => sum_congr rfl fun x _ => sum_congr rfl fun z _ => ?_
    simp only [wSlab, KSlab, slabK, f, W, beta_x, eq_comm (b := ucol y)]
  on_goal 2 => obtain k | k : ci_k s = 0 ∨ ci_k s = 1 := by have := (h.ci.inst s h.lt).2.1; /-> k : ¬ci_k s = 2;  y : US (ci_unit s 1);  x✝² : y ∈ univ;  x : US (ci_j s);  x✝¹ : x ∈ univ;  z : US (ci_j s);  x✝ : z ∈ univ;  this : ci_k s < 3 -/ omega
  --> y : US (ci_unit s 1);  x✝² : y ∈ univ;  x : US (ci_j s);  x✝¹ : x ∈ univ;  z : US (ci_j s)
  --> x✝ : z ∈ univ  ⊢ (long)
  all_goals simp only [k, Nat.reduceEqDiff, if_true, if_false, Nat.cast_ite, Nat.cast_one, Nat.cast_zero]; ring1

end Potts.Circ.Ok
end

section -- Eng.Entry
/-! The exact value `VV` of each entry of each node, and its recurrence. -/
namespace Potts.Eng
noncomputable section
open Numerics Young Finset

variable {s b h m n r i j k x e u v w c op : ℕ} {z : ℕ → ℝ}

theorem getD_wd (h : i < r) : (wd r w).getD i 0 = yg_let i w := by
  induction i generalizing r w <;> obtain _ | r := r <;> rw [yg_let] <;> simp_all [wd]

theorem let_lt (i w : ℕ) : yg_let i w < 64 := by
  fun_induction yg_let i w <;> omega

theorem take_wd : (wd (r + 1) w).take r = wd r (yg_app r w 0) := by
  induction r generalizing w with
  --> ⊢ List.take 0 (wd (0 + 1) w) = wd 0 (yg_app 0 w 0)
  | zero => rfl
  --> ih : ∀ {w : ℕ}, List.take r (wd (r + 1) w) = wd r (yg_app r w 0)
  --> ⊢ List.take (r + 1) (wd (r + 1 + 1) w) = wd (r + 1) (yg_app (r + 1) w 0)
  | succ r ih => rw [yg_app, wd, List.take_succ_cons, ih]; /-> ⊢ w % 64 :: wd r (yg_app r (w / 64) 0) = wd (r + 1) (if r + 1 = 0 then 0 else w % 64 + 64 * yg_app (r + 1 - 1) (w / 64) 0) -/ simp [wd, Nat.add_mul_div_left]

theorem wd_app (hc : c < 64) : wd (r + 1) (yg_app r w c) = wd r w ++ [c] := by
  induction r generalizing w with
  --> ⊢ wd (0 + 1) (yg_app 0 w c) = wd 0 w ++ [c]
  | zero => rw [yg_app]; /-> ⊢ wd (0 + 1) (if 0 = 0 then c else w % 64 + 64 * yg_app (0 - 1) (w / 64) c) = wd 0 w ++ [c] -/ simp [wd, hc]
  --> ih : ∀ {w : ℕ}, wd (r + 1) (yg_app r w c) = wd r w ++ [c]
  --> ⊢ wd (r + 1 + 1) (yg_app (r + 1) w c) = wd (r + 1) w ++ [c]
  | succ r ih => rw [yg_app, wd, wd.eq_2 w]; /-> ⊢ (if r + 1 = 0 then c else w % 64 + 64 * yg_app (r + 1 - 1) (w / 64) c) % 64 :: wd (r + 1) ((if r + 1 = 0 then c else w % 64 + 64 * yg_app (r + 1 - 1) (w / 64) c) / 64) = w % 64 :: wd r (w / 64) ++ [c] -/ simp [Nat.add_mul_div_left, ih]

theorem wd_swap (h : i + 1 < r) : wd r (yg_swap i w) = swp i (wd r w) := by
  obtain ⟨n, rfl⟩ : ∃ n, r = n + 2 + i := ⟨r - i - 2, by omega⟩
  --> ⊢ wd (n + 2 + i) (yg_swap i w) = swp i (wd (n + 2 + i) w)
  clear h
  induction i generalizing w <;> rw [yg_swap] <;> simp [← add_assoc, wd, swp, Nat.add_mul_div_left, *]

theorem wt_zero : yg_wt 0 = 0 := by simp [yg_wt]
theorem wt_one : yg_wt 1 = 1 := by simp [yg_wt]

theorem wt_big (hk : k < 4) (h : 65536 + (k + 4 * u) = i) : yg_wt i = yg_w2 u k := by
  rw [yg_wt, if_neg (show ¬i < 2 by omega), if_neg (show ¬i < 65536 by omega)]
  --> ⊢ yg_w2 ((i - 65536) / 4) ((i - 65536) % 4) = yg_w2 u k
  exact congrArg₂ _ (by omega) (by omega)

theorem wt_both (hk : k < 2) (hj : j < 2) : yg_wt (yg_both (yg_half i w k) (yg_half i v j))
    = (if k = 0 then ca else cb) (yg_let i w) (yg_let (i + 1) w) * (if j = 0 then ca else cb) (yg_let i v) (yg_let (i + 1) v) := by
  have h (w) {k} (hk : k < 2) : (0 < yg_half i w k ∧ yg_half i w k < 256) ∧
      (if k = 0 then ca else cb) (yg_let i w) (yg_let (i + 1) w) = yg_w1 (yg_half i w k) := by
    have h1 := let_lt i w
    --> h1 : yg_let i w < 64
    have h2 := let_lt (i + 1) w
    --> h2 : yg_let (i + 1) w < 64
    rw [yg_half, yg_w1, Nat.mul_add_div two_pos, Nat.div_eq_of_lt hk, add_zero, Nat.cast_sub (by omega)]
    --> ⊢ (0 < 2 * (yg_let i w + 64 - yg_let (i + 1) w) + k ∧ 2 * (yg_let i w + 64 - yg_let (i + 1) w) + k < 256) ∧ … = if (2 * (yg_let i w + 64 - yg_let (i + 1) w) + k) % 2 = 0 then 1 / (↑(yg_let i w + 64) - ↑(yg_let (i + 1) w) - 64) else √(1 - (1 / (↑(yg_let i w + 64) - ↑(yg_let (i + 1) w) - 64)) ^ 2)
    exact ⟨by omega, by interval_cases k <;> simp [ca, cb, sub_right_comm _ _ (64 : ℝ)]⟩
  obtain ⟨h1, e1⟩ := h w hk
  --> h1 : 0 < yg_half i w k ∧ yg_half i w k < 256
  --> e1 : (if k = 0 then ca else cb) (yg_let i w) (yg_let (i + 1) w) = yg_w1 (yg_half i w k)
  obtain ⟨h2, e2⟩ := h v hj
  --> h2 : 0 < yg_half i v j ∧ yg_half i v j < 256
  --> e2 : (if j = 0 then ca else cb) (yg_let i v) (yg_let (i + 1) v) = yg_w1 (yg_half i v j)
  rw [e1, e2, yg_both]
  --> ⊢ yg_wt (if yg_half i w k = 127 ∨ yg_half i w k = 131 ∨ yg_half i v j = 127 ∨ yg_half i v j = 131 then 0 else 256 * yg_half i w k + yg_half i v j) = yg_w1 (yg_half i w k) * yg_w1 (yg_half i v j)
  clear e1 e2
  split_ifs with h
  --> h : yg_half i w k = 127 ∨ yg_half i w k = 131 ∨ yg_half i v j = 127 ∨ yg_half i v j = 131
  --> ⊢ yg_wt 0 = yg_w1 (yg_half i w k) * yg_w1 (yg_half i v j)
  · rw [wt_zero]; /-> ⊢ 0 = yg_w1 (yg_half i w k) * yg_w1 (yg_half i v j) -/ rcases h with h | h | h | h <;> rw [h] <;> norm_num [yg_w1.eq_1 127, yg_w1.eq_1 131]
  --> h : ¬(yg_half i w k = 127 ∨ yg_half i w k = 131 ∨ yg_half i v j = 127 ∨ yg_half i v j = 131)
  --> ⊢ yg_wt (256 * yg_half i w k + yg_half i v j) = yg_w1 (yg_half i w k) * yg_w1 (yg_half i v j)
  · rw [yg_wt, if_neg (by omega), if_pos (by omega)]; /-> ⊢ yg_w1 (… / 256) * yg_w1 ((256 * yg_half i w k + yg_half i v j) % 256) = … -/ congr 2 <;> omega

theorem opX_code (hY : Facts_Young) (X : List ℕ → List ℕ → ℝ) (h : yg_ar op r < 99) (hu : walk b (wd r v) = u) (lt : u < 32 * yg_S) :
    opX b op r X (wd r w) (wd r v) = ∑ k ∈ range 4, yg_wt (yg_wid op r u w v k) *
      X (wd (yg_ar op r) (yg_code op r u w k (k % 2))) (wd (yg_ar op r) (yg_code op r u v k (k / 2))) := by
  unfold opX yg_wid yg_code
  obtain rfl | rfl | rfl | h3 : op = 0 ∨ op = 1 ∨ op = 2 ∨ 3 ≤ op := by omega
  · simp [yg_ar, sum_range_succ, wt_zero, wt_one]
  · obtain _ | r := r
    --> hu : walk b (wd 0 v) = u;  h : yg_ar 1 0 < 99  ⊢ (long)
    · simp [yg_ar] at h
    --> hu : walk b (wd (r + 1) v) = u;  h : yg_ar 1 (r + 1) < 99  ⊢ (long)
    simp only [Nat.add_sub_cancel, getD_wd r.lt_add_one, take_wd]
    by_cases e : yg_let r w = yg_let r v <;> simp [yg_ar, sum_range_succ, wt_zero, wt_one, e]
  · obtain ⟨h1, h2⟩ := hY.corner u lt
    --> h1 : ∀ k < 4, ∀ l < 4, k = l ∨ yg_corner u k ≠ yg_corner u l
    --> h2 : ∀ c < 64, yg_rem u c = 0 ∨ yg_corner u 0 = c ∨ yg_corner u 1 = c ∨ yg_corner u 2 = c ∨ yg_corner u 3 = c
    --> ⊢ (long)
    have h0 : yg_cnt 0 = 0 := by simpa using hY.cnt 0 (by omega)
    simp only [hu, yg_ar, Nat.reduceEqDiff, if_false, if_true]
    --> ⊢ ∑ x ∈ range 64, ↑(u % 32 - 1) * ↑(yg_cnt (yg_rem u x)) / ↑(yg_cnt u) * X (wd r w ++ [x]) (wd r v ++ [x]) = ∑ x ∈ range 4, yg_wt (if yg_rem u (yg_corner u x) = 0 then 0 else 65536 + (x + 4 * u)) * X (wd (r + 1) (yg_app r w (yg_corner u x))) (wd (r + 1) (yg_app r v (yg_corner u x)))
    symm
    --> ⊢ … = ∑ x ∈ range 64, ↑(u % 32 - 1) * ↑(yg_cnt (yg_rem u x)) / ↑(yg_cnt u) * X (wd r w ++ [x]) (wd r v ++ [x])
    rw [sum_congr_of_eq_on_inter (s₁ := range 64) (s₂ := (range 4).image (yg_corner u)) _ _ fun _ _ _ => rfl,
      sum_image fun k hk l hl e => (h1 k (mem_range.1 hk) l (mem_range.1 hl)).resolve_right (· e)]
    --> ⊢ … = ∑ x ∈ range 4, ↑(u % 32 - 1) * ↑(yg_cnt (yg_rem u (yg_corner u x))) / ↑(yg_cnt u) * X (wd r w ++ [yg_corner u x]) (wd r v ++ [yg_corner u x])
    · refine sum_congr rfl fun k hk => ?_
      --> k : ℕ;  hk : k ∈ range 4
      --> ⊢ yg_wt (if yg_rem u (yg_corner u k) = 0 then 0 else 65536 + (k + 4 * u)) * X (wd (r + 1) (yg_app r w (yg_corner u k))) (wd (r + 1) (yg_app r v (yg_corner u k))) = ↑(u % 32 - 1) * ↑(yg_cnt (yg_rem u (yg_corner u k))) / ↑(yg_cnt u) * X (wd r w ++ [yg_corner u k]) (wd r v ++ [yg_corner u k])
      rw [mem_range] at hk
      --> hk : k < 4
      split_ifs with e
      --> e : yg_rem u (yg_corner u k) = 0  ⊢ yg_wt 0 * … = …
      · simp [e, h0, wt_zero]
      --> e : ¬yg_rem u (yg_corner u k) = 0  ⊢ yg_wt (65536 + (k + 4 * u)) * … = …
      rw [wd_app (rem_dom e).2, wd_app (rem_dom e).2, wt_big hk rfl, yg_w2]
    --> ⊢ ∀ a ∈ range 64, a ∉ image (yg_corner u) (range 4) → ↑(u % 32 - 1) * ↑(yg_cnt (yg_rem u a)) / ↑(yg_cnt u) * X (wd r w ++ [a]) (wd r v ++ [a]) = 0
    · intro c hc h
      --> c : ℕ;  hc : c ∈ range 64;  h : c ∉ image (yg_corner u) (range 4)
      --> ⊢ ↑(u % 32 - 1) * ↑(yg_cnt (yg_rem u c)) / ↑(yg_cnt u) * X (wd r w ++ [c]) (wd r v ++ [c]) = 0
      simp only [mem_image, mem_range, not_exists, not_and] at h
      --> h : ∀ x < 4, ¬yg_corner u x = c
      simp [show yg_rem u c = 0 by simpa [h] using h2 c (mem_range.1 hc), h0]
    --> ⊢ ∀ a ∈ image (yg_corner u) (range 4), a ∉ range 64 → ↑(u % 32 - 1) * ↑(yg_cnt (yg_rem u a)) / ↑(yg_cnt u) * X (wd r w ++ [a]) (wd r v ++ [a]) = 0
    · intro c _ h
      --> c : ℕ;  a✝ : c ∈ image (yg_corner u) (range 4);  h : c ∉ range 64
      --> ⊢ ↑(u % 32 - 1) * ↑(yg_cnt (yg_rem u c)) / ↑(yg_cnt u) * X (wd r w ++ [c]) (wd r v ++ [c]) = 0
      simp [yg_rem, mem_range.not.1 h, h0]
  · have e : yg_ar op r = r ∧ op - 3 + 1 < r := by unfold yg_ar at *; /-> h : (if op = 2 then r + 1 else if op = 1 then if r = 0 then 99 else r - 1 else if op < r + 2 then r else 99) < 99  ⊢ (if op = 2 then r + 1 else if op = 1 then if r = 0 then 99 else r - 1 else if op < r + 2 then r else 99) = r ∧ op - 3 + 1 < r -/ grind
    simp only [show op ≠ 0 ∧ op ≠ 1 ∧ op ≠ 2 by omega, if_false, e.1, act, getD_wd e.2, getD_wd (Nat.lt_of_succ_lt e.2)]
    simp [sum_range_succ, wt_both, wd_swap e.2]
    ring

theorem op_lt (h : yg_ar op r < 10) : op < 12 := by unfold yg_ar at h; /-> h : (if op = 2 then r + 1 else if op = 1 then if r = 0 then 99 else r - 1 else if op < r + 2 then r else 99) < 10 -/ grind

def VV (s b : ℕ) (z : ℕ → ℝ) (n e : ℕ) : ℝ :=
  evalX s b (inpX s b z (eg_ea (eg_e0 s b (cd_r s n) + e)) (eg_ei (eg_e0 s b (cd_r s n) + e))) n
    (wd (cd_r s n) (eg_ew (eg_e0 s b (cd_r s n) + e))) (wd (cd_r s n) (eg_ev (eg_e0 s b (cd_r s n) + e)))

def opS (op c e : ℕ) (V : ℕ → ℝ) : ℝ :=
  if op = 0 then V e else ∑ k ∈ range 4, if eg_opw op c k = 0 then 0 else yg_wt (eg_opw op c k) * V (eg_ope op c k)

theorem of_ite_one {P : Prop} {_ : Decidable P} (h : (if P then 1 else 0) = 1) : P := by
  by_contra n; simp [n] at h

structure Dec (s b r c : ℕ) : Prop where
  m : eg_em c < yg_S
  j : eg_ej c < yg_np r b (eg_em c)
  x : eg_ex c < eg_nrow s r (eg_em c)
  eq : eg_ea c = eg_rowa s r (eg_em c) (eg_ex c) ∧ eg_ei c = eg_rowi s r (eg_em c) (eg_ex c) ∧
    eg_ew c = yg_word (cd_q s) r (eg_ea c) (eg_em c) (eg_rowj s r (eg_em c) (eg_ex c)) ∧
    eg_ev c = yg_word (cd_q s) r b (eg_em c) (eg_ej c)

variable (H : Ok s) (hE : Facts_Eng) (hb : b < yg_S)
include H hE hb

theorem Ok.dec (hr : r < cd_R s) (he : e < eg_ne s b r) : Dec s b r (eg_e0 s b r + e) :=
  have h := of_ite_one (hE.dec b hb s H.lt r hr e he)
  ⟨h.1, h.2.1, h.2.2.1, h.2.2.2⟩

theorem Ok.VV_inp (hn : n < cd_nT s) (he : e < eg_ne s b (cd_r s n)) (hc : c = eg_e0 s b (cd_r s n) + e) :
    VV s b z n e = ∑ al ∈ range (eg_na s n (eg_em c)), eg_f s n (eg_em c) (eg_ex c) al * (cd_d s n * zpt s b z n (eg_em c) (eg_ej c) al) := by
  have D := H.dec hE hb (H.arT hn) he
  --> D : Dec s b (cd_r s n) (eg_e0 s b (cd_r s n) + e)
  rw [← hc] at D
  --> D : Dec s b (cd_r s n) c
  obtain ⟨a, ha, j, hj, i, hi, hx⟩ := H.exists_row (H.arT hn) D.m D.x
  --> a : ℕ;  ha : a < yg_S;  j : ℕ;  hj : j < yg_np (cd_r s n) a (eg_em c);  i : ℕ;  hi : i < eg_nI s a
  --> hx : eg_row s (cd_r s n) (eg_em c) a j i = eg_ex c
  rw [VV, evalX, if_pos hn, ← hc]
  --> ⊢ inpX s b z (eg_ea c) (eg_ei c) n (wd (cd_r s n) (eg_ew c)) (wd (cd_r s n) (eg_ev c)) = …
  simp only [D.eq, ← hx, H.row_dec (H.arT hn) D.m ha hj hi]
  --> ⊢ inpX s b z a i n (wd (cd_r s n) (yg_word (cd_q s) (cd_r s n) a (eg_em c) j)) (wd (cd_r s n) (yg_word (cd_q s) (cd_r s n) b (eg_em c) (eg_ej c))) = ∑ x ∈ range (eg_na s n (eg_em c)), eg_f s n (eg_em c) (eg_row s (cd_r s n) (eg_em c) a j i) x * (cd_d s n * zpt s b z n (eg_em c) (eg_ej c) x)
  exact (H.qrT hn).toWords_word ha hb D.m hj D.j _

omit hE hb in
theorem Ok.op0_lt (hn : n < cd_nN s) (he : e < eg_ne s b (cd_r s n)) (hi : i < cd_nt s n) (h : cd_op s (cd_t0 s n + i) = 0) :
    e < eg_ne s b (cd_r s (cd_src s (cd_t0 s n + i))) := by
  simpa [(H.circ.term s H.lt n hn i hi).2, h, yg_ar] using he

theorem Ok.ope_lt (hn : n < cd_nN s) (he : e < eg_ne s b (cd_r s n)) (hi : i < cd_nt s n) (hk : k < 4)
    (h : eg_opw (cd_op s (cd_t0 s n + i)) (eg_e0 s b (cd_r s n) + e) k ≠ 0) :
    eg_ope (cd_op s (cd_t0 s n + i)) (eg_e0 s b (cd_r s n) + e) k < eg_ne s b (cd_r s (cd_src s (cd_t0 s n + i))) := by
  obtain ⟨h1, h2⟩ := H.circ.term s H.lt n hn i hi
  --> h1 : cd_src s (cd_t0 s n + i) < n
  --> h2 : cd_r s (cd_src s (cd_t0 s n + i)) = yg_ar (cd_op s (cd_t0 s n + i)) (cd_r s n)
  have h3 := H.circ.arity s H.lt _ (h1.trans hn)
  --> h3 : cd_r s (cd_src s (cd_t0 s n + i)) < cd_R s
  rw [h2] at h3 ⊢
  --> h3 : yg_ar (cd_op s (cd_t0 s n + i)) (cd_r s n) < cd_R s
  --> ⊢ … < eg_ne s b (yg_ar (cd_op s (cd_t0 s n + i)) (cd_r s n))
  exact ((of_ite_one ((hE.ops b hb s H.lt _ (H.circ.arity s H.lt _ hn) _
    (op_lt (H.qr h3).bd.2.2)).resolve_left h3.not_ge e he k hk)).2.resolve_left h).1

theorem Ok.VV_step (hT : ¬n < cd_nT s) (hn : n < cd_nN s) (he : e < eg_ne s b (cd_r s n)) :
    VV s b z n e = ∑ i ∈ range (cd_nt s n), cd_coef s (cd_t0 s n + i) *
      opS (cd_op s (cd_t0 s n + i)) (eg_e0 s b (cd_r s n) + e) e (VV s b z (cd_src s (cd_t0 s n + i))) := by
  rw [VV, evalX, if_neg hT, Finset.sum_apply, Finset.sum_apply]
  --> ⊢ ∑ c ∈ range (cd_nt s n), (cd_coef s (cd_t0 s n + c) • opX (yg_sh (cd_q s) b) (cd_op s (cd_t0 s n + c)) (cd_r s n) (if cd_src s (cd_t0 s n + c) < n then evalX s b (inpX s b z (eg_ea (eg_e0 s b (cd_r s n) + e)) (eg_ei (eg_e0 s b (cd_r s n) + e))) (cd_src s (cd_t0 s n + c)) else 0)) (wd (cd_r s n) (eg_ew (eg_e0 s b (cd_r s n) + e))) (wd (cd_r s n) (eg_ev (eg_e0 s b (cd_r s n) + e))) = …
  refine sum_congr rfl fun i hi => congrArg (cd_coef s (cd_t0 s n + i) * ·) ?_
  --> i : ℕ;  hi : i ∈ range (cd_nt s n)
  --> ⊢ opX (yg_sh (cd_q s) b) (cd_op s (cd_t0 s n + i)) (cd_r s n) (if cd_src s (cd_t0 s n + i) < n then evalX s b … (cd_src s (cd_t0 s n + i)) else 0) … … = …
  obtain ⟨h1, h2⟩ := H.circ.term s H.lt n hn i (mem_range.1 hi)
  --> h1 : cd_src s (cd_t0 s n + i) < n
  --> h2 : cd_r s (cd_src s (cd_t0 s n + i)) = yg_ar (cd_op s (cd_t0 s n + i)) (cd_r s n)
  have hr := H.circ.arity s H.lt _ hn
  --> hr : cd_r s n < cd_R s
  have h3 := H.circ.arity s H.lt _ (h1.trans hn)
  --> h3 : cd_r s (cd_src s (cd_t0 s n + i)) < cd_R s
  rw [h2] at h3
  --> h3 : yg_ar (cd_op s (cd_t0 s n + i)) (cd_r s n) < cd_R s
  have h4 := (H.qr h3).bd.2.2
  --> h4 : yg_ar (cd_op s (cd_t0 s n + i)) (cd_r s n) < 10
  have D := H.dec hE hb hr he
  --> D : Dec s b (cd_r s n) (eg_e0 s b (cd_r s n) + e)
  rw [if_pos h1]
  --> ⊢ opX (yg_sh (cd_q s) b) (cd_op s (cd_t0 s n + i)) (cd_r s n) (evalX s b … (cd_src s (cd_t0 s n + i))) … … = …
  simp only [opS, VV, h2]
  generalize cd_op s (cd_t0 s n + i) = op at *
  --> op : ℕ;  h2 : cd_r s (cd_src s (cd_t0 s n + i)) = yg_ar op (cd_r s n)
  --> h3 : yg_ar op (cd_r s n) < cd_R s;  h4 : yg_ar op (cd_r s n) < 10  ⊢ (long)
  split_ifs with h0
  --> h0 : op = 0
  --> ⊢ opX (yg_sh (cd_q s) b) op (cd_r s n) … … … = evalX s b (inpX s b z (eg_ea (eg_e0 s b (yg_ar op (cd_r s n)) + e)) (eg_ei (eg_e0 s b (yg_ar op (cd_r s n)) + e))) (cd_src s (cd_t0 s n + i)) (wd (yg_ar op (cd_r s n)) (eg_ew (eg_e0 s b (yg_ar op (cd_r s n)) + e))) (wd (yg_ar op (cd_r s n)) (eg_ev (eg_e0 s b (yg_ar op (cd_r s n)) + e)))
  · simp [h0, opX, yg_ar]
  --> h0 : ¬op = 0  ⊢ (long)
  rw [opX_code H.young _ (by omega) (by rw [D.eq.2.2.2]; exact (H.qr hr).walk_word hb D.m D.j) ((H.qr hr).lv D.m).lt]
  refine sum_congr rfl fun k hk => ?_
  --> k : ℕ;  hk : k ∈ range 4  ⊢ (long)
  obtain ⟨h5, h6⟩ := of_ite_one ((hE.ops b hb s H.lt _ hr op (op_lt h4)).resolve_left h3.not_ge e he k (mem_range.1 hk))
  --> h5 : eg_opw op (eg_e0 s b (cd_r s n) + e) k = yg_wid op (cd_r s n) (yg_sh (cd_q s - cd_r s n) (eg_em (eg_e0 s b (cd_r s n) + e))) (eg_ew (eg_e0 s b (cd_r s n) + e)) (eg_ev (eg_e0 s b (cd_r s n) + e)) k
  --> ⊢ (long)
  rw [← h5]
  split_ifs with h
  --> h : eg_opw op (eg_e0 s b (cd_r s n) + e) k = 0
  --> ⊢ yg_wt (eg_opw op (eg_e0 s b (cd_r s n) + e) k) * evalX s b … (cd_src s (cd_t0 s n + i)) (wd (yg_ar op (cd_r s n)) (yg_code op (cd_r s n) (yg_sh (cd_q s - cd_r s n) (eg_em (eg_e0 s b (cd_r s n) + e))) (eg_ew (eg_e0 s b (cd_r s n) + e)) k (k % 2))) (wd (yg_ar op (cd_r s n)) (yg_code op (cd_r s n) (yg_sh (cd_q s - cd_r s n) (eg_em (eg_e0 s b (cd_r s n) + e))) (eg_ev (eg_e0 s b (cd_r s n) + e)) k (k / 2))) = 0
  · rw [h, wt_zero, zero_mul]
  --> h : ¬eg_opw op (eg_e0 s b (cd_r s n) + e) k = 0  ⊢ (long)
  · simp only [h6.resolve_left h]

theorem Ok.NN_eq (hh : h < cd_nT s) (hm : m < yg_S) (hx : x < eg_nrow s (cd_r s h) m) (hj : j < yg_np (cd_r s h) b m) (z : ℕ → ℝ) :
    eg_e s b (cd_r s h) m j + x < eg_ne s b (cd_r s (cd_out s h)) ∧
      NN s b z h m x j = cd_d s h * VV s b z (cd_out s h) (eg_e s b (cd_r s h) m j + x) := by
  have E := hE.enc b hb s H.lt _ (H.arT hh) m hm j hj x hx
  --> E : eg_e s b (cd_r s h) m j + x < eg_ne s b (cd_r s h) ∧ eg_em (eg_e0 s b (cd_r s h) + (eg_e s b (cd_r s h) m j + x)) = m ∧ eg_ej (eg_e0 s b (cd_r s h) + (eg_e s b (cd_r s h) m j + x)) = j ∧ eg_ex (eg_e0 s b (cd_r s h) + (eg_e s b (cd_r s h) m j + x)) = x
  simp only [VV, NN, word, (H.circ.out s H.lt h hh).2, (H.dec hE hb (H.arT hh) E.1).eq, E, and_self]

theorem Ok.node_pos (hn : n < cd_nN s) (he : e < eg_ne s b (cd_r s n)) : eg_node s b (eg_pos s b n + e) = n :=
  (of_ite_one (hE.node b hb s H.lt n hn)).1 e he

theorem Ok.pos_lt (hn : n < cd_nN s) (hi : i < cd_nt s n) (he : e < eg_ne s b (cd_r s (cd_src s (cd_t0 s n + i)))) :
    eg_pos s b (cd_src s (cd_t0 s n + i)) + e < eg_pos s b n + x := by
  have := (of_ite_one (hE.node b hb s H.lt n hn)).2 i hi
  --> this : eg_pos s b (cd_src s (cd_t0 s n + i)) + eg_ne s b (cd_r s (cd_src s (cd_t0 s n + i))) ≤ eg_pos s b n
  omega

end
end Potts.Eng
end

section -- Eng.Real
/-! Correctness of real.tpl. Usage: `delta job at h; extract_lets z1 zs1 N1 Z1 at h`
`have : Exact s b z1 N1 Z1 := H.real_run hE hb z1 (job.val1 s b zs1) fun p => job.val1.eq_1 ..` -/
namespace Potts.Eng
noncomputable section
open Numerics Young Finset

def zsOf (s b : ℕ) (z : ℕ → ℝ) (k : ℕ) : ℝ := cd_d s (eg_kh s b k) * (eg_sc s b (eg_kh s b k) (eg_km s b k) * z k)

def realStep (s b : ℕ) (z val : ℕ → ℝ) (p : ℕ) : ℝ :=
  let n := eg_node s b p
  let e := p - eg_pos s b n
  let c := eg_e0 s b (cd_r s n) + e
  if eg_ne s b (cd_r s n) ≤ e then 0
  else if n < cd_nT s then ∑ al ∈ range (eg_na s n (eg_em c)),
    eg_f s n (eg_em c) (eg_ex c) al * zsOf s b z (eg_k s b n (eg_em c) (eg_ej c) + al)
  else ∑ i ∈ range (cd_nt s n), cd_coef s (cd_t0 s n + i) * opS (cd_op s (cd_t0 s n + i)) c e fun x =>
    if eg_pos s b (cd_src s (cd_t0 s n + i)) + x < p then val (eg_pos s b (cd_src s (cd_t0 s n + i)) + x) else 0

def realN (s b : ℕ) (val : ℕ → ℝ) (h m x j : ℕ) : ℝ := cd_d s h * val (eg_outpos s b h m j + x)

def realZ (s b : ℕ) (val : ℕ → ℝ) (k : ℕ) : ℝ :=
  let h := eg_kh s b k
  let m := eg_km s b k
  cd_d s h * (∑ x ∈ range (eg_nrow s (cd_r s h) m), val (eg_outpos s b h m (eg_kj s b k) + x) * eg_f s h m x (eg_ka s b k))
    / eg_sc s b h m

structure Exact (s b : ℕ) (z : ℕ → ℝ) (N : ℕ → ℕ → ℕ → ℕ → ℝ) (Z : ℕ → ℝ) : Prop where
  n : ∀ h < cd_nT s, ∀ m < yg_S, ∀ x < eg_nrow s (cd_r s h) m, ∀ j < yg_np (cd_r s h) b m, N h m x j = NN s b z h m x j
  z : ∀ k < eg_nc s b, Z k = Gz s b z k

theorem Ok.real_run {s b : ℕ} (H : Ok s) (hE : Facts_Eng) (hb : b < yg_S) (z val : ℕ → ℝ)
    (hv : ∀ p, val p = realStep s b z val p) : Exact s b z (realN s b val) (realZ s b val) := by
  have key (n) : n < cd_nN s → ∀ e < eg_ne s b (cd_r s n), val (eg_pos s b n + e) = VV s b z n e := by
    induction n using Nat.strong_induction_on with | _ n ih
    --> ih : ∀ m < n, m < cd_nN s → ∀ e < eg_ne s b (cd_r s m), val (eg_pos s b m + e) = VV s b z m e
    intro hn e he
    --> hn : n < cd_nN s;  e : ℕ;  he : e < eg_ne s b (cd_r s n)
    rw [hv]
    --> ⊢ realStep s b z val (eg_pos s b n + e) = VV s b z n e
    simp only [realStep, H.node_pos hE hb hn he, Nat.add_sub_cancel_left, he.not_ge, if_false]
    split_ifs with hT
    --> hT : n < cd_nT s
    --> ⊢ ∑ x ∈ range (eg_na s n (eg_em (eg_e0 s b (cd_r s n) + e))), eg_f s n (eg_em (eg_e0 s b (cd_r s n) + e)) (eg_ex (eg_e0 s b (cd_r s n) + e)) x * zsOf s b z (eg_k s b n (eg_em (eg_e0 s b (cd_r s n) + e)) (eg_ej (eg_e0 s b (cd_r s n) + e)) + x) = VV s b z n e
    · have D := H.dec hE hb (H.arT hT) he
      --> D : Dec s b (cd_r s n) (eg_e0 s b (cd_r s n) + e)
      rw [H.VV_inp hE hb hT he rfl]
      --> ⊢ … = ∑ al ∈ range (eg_na s n (eg_em (eg_e0 s b (cd_r s n) + e))), eg_f s n (eg_em (eg_e0 s b (cd_r s n) + e)) (eg_ex (eg_e0 s b (cd_r s n) + e)) al * (cd_d s n * zpt s b z n (eg_em (eg_e0 s b (cd_r s n) + e)) (eg_ej (eg_e0 s b (cd_r s n) + e)) al)
      exact sum_congr rfl fun al ha => by simp only [zsOf, zpt, H.coord_dec hb hT D.m D.j (mem_range.1 ha)]
    --> hT : ¬n < cd_nT s
    --> ⊢ (∑ x ∈ range (cd_nt s n), cd_coef s (cd_t0 s n + x) * opS (cd_op s (cd_t0 s n + x)) (eg_e0 s b (cd_r s n) + e) e fun x_1 => if eg_pos s b (cd_src s (cd_t0 s n + x)) + x_1 < eg_pos s b n + e then val (eg_pos s b (cd_src s (cd_t0 s n + x)) + x_1) else 0) = VV s b z n e
    rw [H.VV_step hE hb hT hn he]
    --> ⊢ … = ∑ i ∈ range (cd_nt s n), cd_coef s (cd_t0 s n + i) * opS (cd_op s (cd_t0 s n + i)) (eg_e0 s b (cd_r s n) + e) e (VV s b z (cd_src s (cd_t0 s n + i)))
    refine sum_congr rfl fun i hi => congrArg _ ?_
    --> i : ℕ;  hi : i ∈ range (cd_nt s n)
    --> ⊢ (opS (cd_op s (cd_t0 s n + i)) (eg_e0 s b (cd_r s n) + e) e fun x => if eg_pos s b (cd_src s (cd_t0 s n + i)) + x < eg_pos s b n + e then val (eg_pos s b (cd_src s (cd_t0 s n + i)) + x) else 0) = …
    rw [mem_range] at hi
    --> hi : i < cd_nt s n
    have lt := (H.circ.term s H.lt n hn i hi).1
    --> lt : cd_src s (cd_t0 s n + i) < n
    have get {x} (hx) := (if_pos (h := Nat.decLt _ _) (e := 0) (H.pos_lt (x := e) hE hb hn hi hx)).trans (ih _ lt (lt.trans hn) x hx)
    --> get : ∀ {x : ℕ}, x < eg_ne s b (cd_r s (cd_src s (cd_t0 s n + i))) → (if eg_pos s b (cd_src s (cd_t0 s n + i)) + x < eg_pos s b n + e then val (eg_pos s b (cd_src s (cd_t0 s n + i)) + x) else 0) = VV s b z (cd_src s (cd_t0 s n + i)) x
    exact ite_congr rfl (fun h => get (H.op0_lt hn he hi h)) (fun _ => sum_congr rfl fun k hk => ite_congr rfl (fun _ => rfl) fun h =>
      congrArg _ (get (H.ope_lt hE hb hn he hi (mem_range.1 hk) h)))
  have hN (h) (hh : h < cd_nT s) (m) (hm : m < yg_S) (x) (hx : x < eg_nrow s (cd_r s h) m) (j) (hj : j < yg_np (cd_r s h) b m) :
      realN s b val h m x j = NN s b z h m x j := by
    obtain ⟨h1, h2⟩ := H.NN_eq (h := h) (m := m) (x := x) (j := j) hE hb hh hm hx hj z
    --> h1 : eg_e s b (cd_r s h) m j + x < eg_ne s b (cd_r s (cd_out s h))
    --> h2 : NN s b z h m x j = cd_d s h * VV s b z (cd_out s h) (eg_e s b (cd_r s h) m j + x)
    rw [h2, ← key _ (H.circ.out s H.lt h hh).1 _ h1, ← add_assoc]; /-> ⊢ realN s b val h m x j = cd_d s h * val (eg_pos s b (cd_out s h) + eg_e s b (cd_r s h) m j + x) -/ rfl
  refine ⟨hN, fun k hk => ?_⟩
  --> k : ℕ;  hk : k < eg_nc s b  ⊢ realZ s b val k = Gz s b z k
  obtain ⟨h, hh, m, hm, j, hj, al, ha, rfl⟩ := H.exists_coord hb hk
  --> h : ℕ;  hh : h < cd_nT s;  m : ℕ;  hm : m < yg_S;  j : ℕ;  hj : j < yg_np (cd_r s h) b m;  al : ℕ
  --> ha : al < eg_na s h m;  hk : eg_k s b h m j + al < eg_nc s b
  --> ⊢ realZ s b val (eg_k s b h m j + al) = Gz s b z (eg_k s b h m j + al)
  simp only [realZ, Gz, H.coord_dec hb hh hm hj ha, Finset.mul_sum, ← mul_assoc]
  --> ⊢ (∑ x ∈ range (eg_nrow s (cd_r s h) m), cd_d s h * val (eg_outpos s b h m j + x) * eg_f s h m x al) / eg_sc s b h m = (∑ x ∈ range (eg_nrow s (cd_r s h) m), NN s b z h m x j * eg_f s h m x al) / eg_sc s b h m
  congr 1
  --> ⊢ ∑ x ∈ range (eg_nrow s (cd_r s h) m), … = ∑ x ∈ range (eg_nrow s (cd_r s h) m), NN s b z h m x j * eg_f s h m x al
  exact sum_congr rfl fun x hx => by rw [← hN h hh m hm x (mem_range.1 hx) j hj, realN]

end
end Potts.Eng
end

section -- Fast.Fx
/-! Fixed-point arithmetic. -/
namespace Potts.Fast
noncomputable section
open Numerics Finset

variable {a b c d x y z w s k n : ℕ} {α β γ δ E F : ℝ}

theorem real_eq : fx_real a x = a / 2 ^ 64 + x / 2 ^ 96 := by rw [fx_real]; /-> ⊢ (4294967296 * ↑a + ↑x) / 79228162514264337593543950336 = ↑a / 2 ^ 64 + ↑x / 2 ^ 96 -/ ring
theorem real_nonneg : 0 ≤ fx_real a x := by rw [fx_real]; /-> ⊢ 0 ≤ (4294967296 * ↑a + ↑x) / 79228162514264337593543950336 -/ positivity
theorem real_le (h : x < 2 ^ 32) : fx_real a x < (a + 1) / 2 ^ 64 := by rify at h; rw [real_eq]; /-> h : ↑x < 2 ^ 32  ⊢ ↑a / 2 ^ 64 + ↑x / 2 ^ 96 < (↑a + 1) / 2 ^ 64 -/ linarith
theorem real_lt (ha : a < 2 ^ 64) (h : x < 2 ^ 32) : fx_real a x < 1 :=
  (real_le h).trans_le (div_le_one_of_le₀ (mod_cast ha) (by positivity))
theorem lt_of_real (h : fx_real a x < 1) : a < 2 ^ 64 := by
  rify; rw [real_eq] at h; /-> h : ↑a / 2 ^ 64 + ↑x / 2 ^ 96 < 1  ⊢ ↑a < 2 ^ 64 -/ linarith [x.cast_nonneg (α := ℝ)]
theorem real_add : fx_real (a + b) (x + y) = fx_real a x + fx_real b y := by simp only [real_eq]; push_cast; /-> ⊢ (↑a + ↑b) / 2 ^ 64 + (↑x + ↑y) / 2 ^ 96 = ↑a / 2 ^ 64 + ↑x / 2 ^ 96 + (↑b / 2 ^ 64 + ↑y / 2 ^ 96) -/ ring
theorem real_sum (f g : ℕ → ℕ) : fx_real (∑ k ∈ range n, f k) (∑ k ∈ range n, g k) = ∑ k ∈ range n, fx_real (f k) (g k) := by
  simp [real_eq, sum_add_distrib, sum_div]
theorem real_carry : fx_real (a + s / 4294967296) (s % 4294967296) = fx_real a s := by
  conv_rhs => rw [← s.div_add_mod 4294967296]
  --> ⊢ fx_real (a + s / 4294967296) (s % 4294967296) = fx_real a (4294967296 * (s / 4294967296) + s % 4294967296)
  simp only [real_eq]; push_cast; /-> ⊢ (↑a + ↑(s / 4294967296)) / 2 ^ 64 + ↑(s % 4294967296) / 2 ^ 96 = ↑a / 2 ^ 64 + (4294967296 * ↑(s / 4294967296) + ↑(s % 4294967296)) / 2 ^ 96 -/ ring

theorem prod_nat (a b : ℕ) (hx : x < 2 ^ 32) (hy : y < 2 ^ 32) :
    (2 ^ 96 * (2 ^ 32 * fx_hi a b + fx_lo a x b y) ≤ (2 ^ 32 * a + x) * (2 ^ 32 * b + y) ∧
    (2 ^ 32 * a + x) * (2 ^ 32 * b + y) ≤ 2 ^ 96 * (6 + 2 ^ 32 * fx_hi a b + fx_lo a x b y)) ∧
    2 ^ 64 * fx_hi a b ≤ a * b ∧ a * b ≤ 2 ^ 64 * (3 + fx_hi a b) := by
  have ha := a.div_add_mod 4294967296
  --> ha : 4294967296 * (a / 4294967296) + a % 4294967296 = a
  have hb := b.div_add_mod 4294967296
  --> hb : 4294967296 * (b / 4294967296) + b % 4294967296 = b
  have h1 : a % 4294967296 < 2 ^ 32 := by omega
  have h2 : b % 4294967296 < 2 ^ 32 := by omega
  rw [fx_hi, fx_lo]
  generalize a / _ = p, a % _ = q, b / _ = r, b % _ = s at *
  --> p q r s : ℕ;  ha : 4294967296 * p + q = a;  hb : 4294967296 * r + s = b;  h1 : q < 2 ^ 32
  --> h2 : s < 2 ^ 32  ⊢ (long)
  subst ha hb
  have := Nat.mul_lt_mul'' h1 hy; have := Nat.mul_lt_mul'' hx h2; have := Nat.mul_lt_mul'' hx hy
  --> this✝¹ : q * y < 2 ^ 32 * 2 ^ 32;  this✝ : x * s < 2 ^ 32 * 2 ^ 32;  this : x * y < 2 ^ 32 * 2 ^ 32
  --> ⊢ (long)
  have := Nat.mul_lt_mul'' h1 h2
  --> this : q * s < 2 ^ 32 * 2 ^ 32  ⊢ (long)
  have e (n : ℕ) : _ ∧ n % 4294967296 < 4294967296 ∧ 0 ≤ n % 4294967296 := ⟨n.div_add_mod 4294967296, by omega⟩
  --> e : ∀ (n : ℕ), 4294967296 * (n / 4294967296) + n % 4294967296 = n ∧ n % 4294967296 < 4294967296 ∧ 0 ≤ n % 4294967296
  --> ⊢ (long)
  refine ⟨⟨?_, ?_⟩, ?_, ?_⟩ <;> linarith [e (p * s), e (q * r), e (q * s), e (p * y), e (x * r), Nat.zero_le (q * y),
    Nat.zero_le (x * s), Nat.zero_le (x * y), Nat.zero_le (q * s)]

theorem prod96 (a b : ℕ) (hx : x < 2 ^ 32) (hy : y < 2 ^ 32) :
    fx_real a x * fx_real b y - fx_real (fx_hi a b) (fx_lo a x b y) ∈ Set.Icc 0 (6 / 2 ^ 96) := by
  have := (prod_nat a b hx hy).1
  --> this : 2 ^ 96 * (2 ^ 32 * fx_hi a b + fx_lo a x b y) ≤ (2 ^ 32 * a + x) * (2 ^ 32 * b + y) ∧ (2 ^ 32 * a + x) * (2 ^ 32 * b + y) ≤ 2 ^ 96 * (6 + 2 ^ 32 * fx_hi a b + fx_lo a x b y)
  rify at this; simp only [real_eq]; /-> this : 2 ^ 96 * (2 ^ 32 * ↑(fx_hi a b) + ↑(fx_lo a x b y)) ≤ (2 ^ 32 * ↑a + ↑x) * (2 ^ 32 * ↑b + ↑y) ∧ (2 ^ 32 * ↑a + ↑x) * (2 ^ 32 * ↑b + ↑y) ≤ 2 ^ 96 * (6 + 2 ^ 32 * ↑(fx_hi a b) + ↑(fx_lo a x b y))  ⊢ (↑a / 2 ^ 64 + ↑x / 2 ^ 96) * (↑b / 2 ^ 64 + ↑y / 2 ^ 96) - (↑(fx_hi a b) / 2 ^ 64 + ↑(fx_lo a x b y) / 2 ^ 96) ∈ Set.Icc 0 (6 / 2 ^ 96) -/ constructor <;> linarith

theorem prod64 (a b : ℕ) : (a * b / 2 ^ 64 - fx_hi a b : ℝ) ∈ Set.Icc 0 3 := by
  have := (prod_nat a b (Nat.two_pow_pos _) (Nat.two_pow_pos _)).2
  --> this : 2 ^ 64 * fx_hi a b ≤ a * b ∧ a * b ≤ 2 ^ 64 * (3 + fx_hi a b)
  rify at this; /-> this : 2 ^ 64 * ↑(fx_hi a b) ≤ ↑a * ↑b ∧ ↑a * ↑b ≤ 2 ^ 64 * (3 + ↑(fx_hi a b)) -/ constructor <;> linarith

def Apx (a x : ℕ) (α E : ℝ) := a < 2 ^ 64 ∧ x < 2 ^ 32 ∧ |fx_real a x - α| ≤ E / 2 ^ 96

theorem abs_mul_le (h : |α| ≤ E) (k : |β| ≤ F) : |α * β| ≤ E * F :=
  (abs_mul ..).trans_le (mul_le_mul h k (abs_nonneg _) ((abs_nonneg _).trans h))

theorem Apx.le (h : Apx a x α E) : |fx_real a x| ≤ 1 := (abs_of_nonneg real_nonneg).trans_le (real_lt h.1 h.2.1).le

theorem Apx.mul (h : Apx a x α E) (k : Apx b y β F) (e : E * F ≤ 999) :
    Apx (fx_mul a x b y 0) (fx_mul a x b y 1) (α * β) (E + F + 7) := by
  have : fx_mul a x b y 0 = fx_hi a b + fx_lo a x b y / 4294967296 ∧ fx_mul a x b y 1 = fx_lo a x b y % 4294967296 := by
    simp only [fx_mul, fx_hi, fx_lo, ↓reduceIte, one_ne_zero, and_self, show x % 4294967296 = x ∧ y % 4294967296 = y by have := h.2.1; have := k.2.1; /-> this✝ : x < 2 ^ 32;  this : y < 2 ^ 32 -/ omega]
  obtain ⟨p1, p2⟩ := prod96 a b h.2.1 k.2.1
  --> p1 : 0 ≤ fx_real a x * fx_real b y - fx_real (fx_hi a b) (fx_lo a x b y)
  --> p2 : fx_real a x * fx_real b y - fx_real (fx_hi a b) (fx_lo a x b y) ≤ 6 / 2 ^ 96
  rw [this.1, this.2]
  --> ⊢ Apx (fx_hi a b + fx_lo a x b y / 4294967296) (fx_lo a x b y % 4294967296) (α * β) (E + F + 7)
  refine ⟨lt_of_real (real_carry.trans_lt ((sub_nonneg.1 p1).trans_lt
    (mul_lt_one_of_nonneg_of_lt_one_left real_nonneg (real_lt h.1 h.2.1) (real_lt k.1 k.2.1).le))), by omega, ?_⟩
  --> ⊢ |fx_real (fx_hi a b + fx_lo a x b y / 4294967296) (fx_lo a x b y % 4294967296) - α * β| ≤ (E + F + 7) / 2 ^ 96
  rw [real_carry, abs_le]
  --> ⊢ -((E + F + 7) / 2 ^ 96) ≤ fx_real (fx_hi a b) (fx_lo a x b y) - α * β ∧ fx_real (fx_hi a b) (fx_lo a x b y) - α * β ≤ (E + F + 7) / 2 ^ 96
  constructor <;> linarith [abs_le.1 (abs_mul_le h.le k.2.2), abs_le.1 (abs_mul_le h.2.2 k.le), abs_le.1 (abs_mul_le h.2.2 k.2.2)]

theorem Apx.mul4 (h1 : Apx a x α 2) (h2 : Apx b y β 2) (h3 : Apx c z γ 2) (h4 : Apx d w δ 3) :
    Apx (fx_mul4 a x b y c z d w 0) (fx_mul4 a x b y c z d w 1) (α * β * (γ * δ)) 30 := by
  have (i : ℕ) : fx_mul4 a x b y c z d w i = fx_mul (fx_mul a x b y 0) (fx_mul a x b y 1) (fx_mul c z d w 0) (fx_mul c z d w 1) i := by
    simp only [fx_mul4, fx_mul, if_true, one_ne_zero, if_false, Nat.mod_mod]
  rw [this, this, show (30 : ℝ) = 2 + 2 + 7 + (2 + 3 + 7) + 7 by norm_num]
  --> ⊢ Apx (fx_mul (fx_mul a x b y 0) (fx_mul a x b y 1) (fx_mul c z d w 0) (fx_mul c z d w 1) 0) (fx_mul (fx_mul a x b y 0) (fx_mul a x b y 1) (fx_mul c z d w 0) (fx_mul c z d w 1) 1) (α * β * (γ * δ)) (2 + 2 + 7 + (2 + 3 + 7) + 7)
  exact (h1.mul h2 (by norm_num)).mul (h3.mul h4 (by norm_num)) (by norm_num)

theorem fpow_pos : 0 < fx_pow α := Real.exp_pos _
theorem fpow_add : fx_pow (α + β) = fx_pow α * fx_pow β := by simp only [fx_pow, add_div, Real.exp_add]
theorem fpow_sub : fx_pow (α - β) = fx_pow α / fx_pow β := by simp only [fx_pow, sub_div, Real.exp_sub]
theorem abs_sg : |fx_sg w| = 1 := by unfold fx_sg; /-> ⊢ |if w % 2 = 0 then 1 else -1| = 1 -/ split_ifs <;> simp
theorem sg_add : fx_sg (a + b) = fx_sg a * fx_sg b := by unfold fx_sg; /-> ⊢ (if (a + b) % 2 = 0 then 1 else -1) = (if a % 2 = 0 then 1 else -1) * if b % 2 = 0 then 1 else -1 -/ grind
theorem sg_sq : fx_sg a * fx_sg a = 1 := by rw [← abs_mul_abs_self, abs_sg, one_mul]

theorem two_eq : fx_two α = 2 ^ α := (Real.rpow_def_of_pos two_pos _).symm
theorem two_pos' : 0 < fx_two α := Real.exp_pos _
theorem two_add : fx_two (α + β) = fx_two α * fx_two β := by simp only [fx_two, mul_add, Real.exp_add]
theorem two_sub : fx_two (α - β) = fx_two α / fx_two β := by simp only [fx_two, mul_sub, Real.exp_sub]
theorem two_nat : fx_two n = 2 ^ n := by simp [two_eq]
theorem two_le : fx_two α ≤ fx_two β ↔ α ≤ β := by simp [two_eq]

theorem near_apx (h : fx_near a w α = 1) : Apx a (w / 4294967296) (fx_sg w * α * fx_two (512 - (w / 2 % 2147483648 : ℕ) / 1024)) 2 := by
  obtain ⟨h1, h2, h3⟩ := (ite_ne_right_iff.1 (h.trans_ne one_ne_zero)).1
  --> h1 : a ≤ 18446744073709551615;  h2 : w / 4294967296 < 4294967296
  --> h3 : |fx_real a (w / 4294967296) - fx_sg w * α * fx_two (512 - ↑(w / 2 % 2147483648) / 1024)| * 39614081257132168796771975168 ≤ 1
  exact ⟨by omega, h2, by linarith⟩

theorem th_apx (h : Facts_Fx) (k : ℕ) : Apx (fx_th (min k 98399)) (fx_tl (min k 98399)) (fx_two (-k / 1024)) 3 := by
  obtain ⟨h1, h2, h3⟩ := near_apx (h.th.1 (min k 98399) (by omega))
  --> h1 : fx_th (min k 98399) < 2 ^ 64
  --> h2 : (4294967296 * fx_tl (min k 98399) + 1048576) / 4294967296 < 2 ^ 32
  --> h3 : |fx_real (fx_th (min k 98399)) ((4294967296 * fx_tl (min k 98399) + 1048576) / 4294967296) - fx_sg (4294967296 * fx_tl (min k 98399) + 1048576) * fx_two (-↑(min k 98399) / 1024) * fx_two (512 - ↑((4294967296 * fx_tl (min k 98399) + 1048576) / 2 % 2147483648) / 1024)| ≤ 2 / 2 ^ 96
  generalize fx_tl _ = x at *
  --> x : ℕ;  h2 : (4294967296 * x + 1048576) / 4294967296 < 2 ^ 32
  --> h3 : |fx_real (fx_th (min k 98399)) ((4294967296 * x + 1048576) / 4294967296) - fx_sg (4294967296 * x + 1048576) * fx_two (-↑(min k 98399) / 1024) * fx_two (512 - ↑((4294967296 * x + 1048576) / 2 % 2147483648) / 1024)| ≤ 2 / 2 ^ 96
  --> ⊢ Apx (fx_th (min k 98399)) x (fx_two (-↑k / 1024)) 3
  rw [fx_sg, if_pos (by omega), show _ % 2147483648 = 524288 by omega, show _ / 4294967296 = x by omega, one_mul, ← two_add,
    show 512 - _ = (0 : ℝ) by norm_num, add_zero] at h3
  --> h3 : |fx_real (fx_th (min k 98399)) x - fx_two (-↑(min k 98399) / 1024)| ≤ 2 / 2 ^ 96
  refine ⟨h1, by omega, ?_⟩
  --> ⊢ |fx_real (fx_th (min k 98399)) x - fx_two (-↑k / 1024)| ≤ 3 / 2 ^ 96
  obtain l | l := le_total k 98399
  --> l : k ≤ 98399
  · rw [min_eq_left l] at *; /-> h1 : fx_th k < 2 ^ 64;  h3 : |fx_real (fx_th k) x - fx_two (-↑k / 1024)| ≤ 2 / 2 ^ 96  ⊢ |fx_real (fx_th k) x - fx_two (-↑k / 1024)| ≤ 3 / 2 ^ 96 -/ linarith
  --> l : 98399 ≤ k
  have : fx_two (-k / 1024) ≤ fx_two (-98399 / 1024) := two_le.2 (by rify at l; /-> l : 98399 ≤ ↑k  ⊢ -↑k / 1024 ≤ -98399 / 1024 -/ linarith)
  rw [min_eq_right l, abs_le] at *
  --> h1 : fx_th 98399 < 2 ^ 64
  --> h3 : -(2 / 2 ^ 96) ≤ fx_real (fx_th 98399) x - fx_two (-↑98399 / 1024) ∧ fx_real (fx_th 98399) x - fx_two (-↑98399 / 1024) ≤ 2 / 2 ^ 96
  --> ⊢ -(3 / 2 ^ 96) ≤ fx_real (fx_th 98399) x - fx_two (-↑k / 1024) ∧ fx_real (fx_th 98399) x - fx_two (-↑k / 1024) ≤ 3 / 2 ^ 96
  push_cast at h3
  --> h3 : -(2 / 2 ^ 96) ≤ fx_real (fx_th 98399) x - fx_two (-98399 / 1024) ∧ fx_real (fx_th 98399) x - fx_two (-98399 / 1024) ≤ 2 / 2 ^ 96
  constructor <;> linarith [h.th.2, @two_pos' (-k / 1024)]

theorem mul4_two : fx_mul4 a x b y c z d w 2 = 4294967296 * (fx_mul4 a x b y c z d w 0 % 131072) + fx_mul4 a x b y c z d w 1 := by
  simp only [fx_mul4, fx_mul, ↓reduceIte, one_ne_zero, OfNat.ofNat_ne_zero, OfNat.ofNat_ne_one]

/-- The last place: `W = 0` is the narrow mode. -/
def ulp (W : ℕ) : ℝ := if W = 0 then 1 / 2 ^ 64 else 1 / 2 ^ 96
theorem ulp_pos : 0 < ulp n := by unfold ulp; /-> ⊢ 0 < if n = 0 then 1 / 2 ^ 64 else 1 / 2 ^ 96 -/ positivity
theorem ulp_le : ulp n ≤ 1 / 2 ^ 64 := by unfold ulp; /-> ⊢ (if n = 0 then 1 / 2 ^ 64 else 1 / 2 ^ 96) ≤ 1 / 2 ^ 64 -/ split_ifs <;> norm_num

/-- The coefficient held in two words. -/
def cf (c w : ℕ) : ℝ := fx_sg w * fx_real c (w % 4294967296)

theorem cf_le : |cf c w| ≤ (c / 2 + 1 : ℕ) / 2 ^ 63 := by
  have : c + 1 ≤ 2 * (c / 2 + 1) := by omega
  generalize c / 2 + 1 = d at *
  --> d : ℕ;  this : c + 1 ≤ 2 * d  ⊢ |cf c w| ≤ ↑d / 2 ^ 63
  rify at this
  --> this : ↑c + 1 ≤ 2 * ↑d
  rw [cf, abs_mul, abs_sg, abs_of_nonneg real_nonneg]
  --> ⊢ 1 * fx_real c (w % 4294967296) ≤ ↑d / 2 ^ 63
  linarith [@real_le c (w % 4294967296) (by omega)]

theorem Apx.cf (h : Apx c x (fx_sg s * α) 30) (W d : ℕ) :
    |cf c (4294967296 * d + 2 * ((if W < 1 then 0 else x) / 2 % 2147483648) + s % 2) - α| ≤ 32 * ulp W := by
  generalize e : _ + s % 2 = w
  --> w : ℕ;  e : 4294967296 * d + 2 * ((if W < 1 then 0 else x) / 2 % 2147483648) + s % 2 = w
  --> ⊢ |Fast.cf c w - α| ≤ 32 * ulp W
  obtain ⟨-, h1, h2⟩ := h
  --> h1 : x < 2 ^ 32;  h2 : |fx_real c x - fx_sg s * α| ≤ 30 / 2 ^ 96
  have : fx_sg w = fx_sg s := by rw [fx_sg, fx_sg, show w % 2 = s % 2 by omega]
  rw [← one_mul |_|, ← @abs_sg s, ← abs_mul, Fast.cf, mul_sub, this, ← mul_assoc, sg_sq]
  --> ⊢ |1 * fx_real c (w % 4294967296) - fx_sg s * α| ≤ 32 * ulp W
  generalize e2 : w % 4294967296 = y
  --> y : ℕ;  e2 : w % 4294967296 = y  ⊢ |1 * fx_real c y - fx_sg s * α| ≤ 32 * ulp W
  have : x ≤ (if W = 0 then 2 ^ 32 else 1) + y ∧ y ≤ 1 + x := by split_ifs at e ⊢ <;> omega
  rw [abs_le, real_eq, ulp] at *
  --> h2 : -(30 / 2 ^ 96) ≤ ↑c / 2 ^ 64 + ↑x / 2 ^ 96 - fx_sg s * α ∧ ↑c / 2 ^ 64 + ↑x / 2 ^ 96 - fx_sg s * α ≤ 30 / 2 ^ 96
  --> ⊢ -(32 * if W = 0 then 1 / 2 ^ 64 else 1 / 2 ^ 96) ≤ 1 * (↑c / 2 ^ 64 + ↑y / 2 ^ 96) - fx_sg s * α ∧ 1 * (↑c / 2 ^ 64 + ↑y / 2 ^ 96) - fx_sg s * α ≤ 32 * if W = 0 then 1 / 2 ^ 64 else 1 / 2 ^ 96
  split_ifs at this ⊢ <;> rify at this <;> constructor <;> linarith

theorem flip_cast (h : y ≤ n) : (fx_flip w y n : ℝ) = n / 2 + fx_sg w * (y - n / 2) := by
  unfold fx_flip fx_sg; /-> ⊢ ↑(if w % 2 = 0 then y else n - y) = ↑n / 2 + (if w % 2 = 0 then 1 else -1) * (↑y - ↑n / 2) -/ split_ifs <;> push_cast [h] <;> ring

/-- What a term adds, if the source has the words `y` and `s`. -/
def tm (W c w y s : ℕ) : ℝ := fx_real (fx_hi c (fx_flip w y 18446744073709551615)) (if W = 0 then 0 else fx_low c w y s)

theorem tm_err (W w s : ℕ) (hc : c < 2 ^ 64) (hy : y < 2 ^ 64) :
    |tm W c w y s - (c / 2 + 1 : ℕ) / 2 ^ 64 - cf c w * (fx_real y (if W = 0 then 0 else s % 4294967296) - 1 / 2)| ≤ 8 * ulp W := by
  have hw : w % 4294967296 < 2 ^ 32 := by omega
  have e1 := @flip_cast y w 18446744073709551615 (by omega)
  --> e1 : ↑(fx_flip w y 18446744073709551615) = ↑18446744073709551615 / 2 + fx_sg w * (↑y - ↑18446744073709551615 / 2)
  have cast {a b : ℕ} (h : a ≤ b) : (a : ℝ) ≤ b := mod_cast h
  rw [tm, ulp, cf, abs_le]
  split_ifs
  --> h✝ : W = 0
  --> ⊢ -(8 * (1 / 2 ^ 64)) ≤ fx_real (fx_hi c (fx_flip w y 18446744073709551615)) 0 - ↑(c / 2 + 1) / 2 ^ 64 - fx_sg w * fx_real c (w % 4294967296) * (fx_real y 0 - 1 / 2) ∧ fx_real (fx_hi c (fx_flip w y 18446744073709551615)) 0 - ↑(c / 2 + 1) / 2 ^ 64 - fx_sg w * fx_real c (w % 4294967296) * (fx_real y 0 - 1 / 2) ≤ 8 * (1 / 2 ^ 64)
  · obtain ⟨h1, h2⟩ := prod64 c (fx_flip w y 18446744073709551615)
    --> h1 : 0 ≤ ↑c * ↑(fx_flip w y 18446744073709551615) / 2 ^ 64 - ↑(fx_hi c (fx_flip w y 18446744073709551615))
    --> h2 : ↑c * ↑(fx_flip w y 18446744073709551615) / 2 ^ 64 - ↑(fx_hi c (fx_flip w y 18446744073709551615)) ≤ 3
    have h3 := @cast (2 * (c / 2)) c (by omega)
    --> h3 : ↑(2 * (c / 2)) ≤ ↑c
    have h4 := @cast c (2 * (c / 2) + 1) (by omega)
    --> h4 : ↑c ≤ ↑(2 * (c / 2) + 1)
    generalize w % _ = x at *
    --> x : ℕ;  hw : x < 2 ^ 32
    --> ⊢ -(8 * (1 / 2 ^ 64)) ≤ … - fx_sg w * fx_real c x * (fx_real y 0 - 1 / 2) ∧ … - fx_sg w * fx_real c x * (fx_real y 0 - 1 / 2) ≤ 8 * (1 / 2 ^ 64)
    rify at hc hy hw
    --> hc : ↑c < 2 ^ 64;  hy : ↑y < 2 ^ 64;  hw : ↑x < 2 ^ 32
    have h5 := abs_mul_le (@abs_sg w).le (abs_mul_le ((Nat.abs_cast x).trans_le hw.le)
      (abs_le.2 ⟨by linarith [y.cast_nonneg (α := ℝ)], by linarith⟩ : |(y : ℝ) - 2 ^ 63| ≤ 2 ^ 63))
    --> h5 : |fx_sg w * (↑x * (↑y - 2 ^ 63))| ≤ 1 * (2 ^ 32 * 2 ^ 63)
    have h6 := abs_mul_le (@abs_sg w).le ((Nat.abs_cast c).trans_le hc.le)
    --> h6 : |fx_sg w * ↑c| ≤ 1 * 2 ^ 64
    push_cast [real_eq, e1, abs_le] at *
    --> e1 : 18446744073709551615 / 2 + fx_sg w * (↑y - 18446744073709551615 / 2) = 18446744073709551615 / 2 + fx_sg w * (↑y - 18446744073709551615 / 2)
    --> h1 : 0 ≤ ↑c * (18446744073709551615 / 2 + fx_sg w * (↑y - 18446744073709551615 / 2)) / 2 ^ 64 - …
    --> h2 : ↑c * (18446744073709551615 / 2 + fx_sg w * (↑y - 18446744073709551615 / 2)) / 2 ^ 64 - … ≤ 3
    --> h3 : 2 * ↑(c / 2) ≤ ↑c;  h4 : ↑c ≤ 2 * ↑(c / 2) + 1
    --> h5 : -(1 * (2 ^ 32 * 2 ^ 63)) ≤ fx_sg w * (↑x * (↑y - 2 ^ 63)) ∧ fx_sg w * (↑x * (↑y - 2 ^ 63)) ≤ 1 * (2 ^ 32 * 2 ^ 63)
    --> h6 : -(1 * 2 ^ 64) ≤ fx_sg w * ↑c ∧ fx_sg w * ↑c ≤ 1 * 2 ^ 64
    --> ⊢ -(8 * (1 / 2 ^ 64)) ≤ ↑… / 2 ^ 64 + 0 / 2 ^ 96 - (↑(c / 2) + 1) / 2 ^ 64 - fx_sg w * (↑c / 2 ^ 64 + ↑x / 2 ^ 96) * (↑y / 2 ^ 64 + 0 / 2 ^ 96 - 1 / 2) ∧ ↑… / 2 ^ 64 + 0 / 2 ^ 96 - (↑(c / 2) + 1) / 2 ^ 64 - fx_sg w * (↑c / 2 ^ 64 + ↑x / 2 ^ 96) * (↑y / 2 ^ 64 + 0 / 2 ^ 96 - 1 / 2) ≤ 8 * (1 / 2 ^ 64)
    constructor <;> linarith
  --> h✝ : ¬W = 0
  --> ⊢ -(8 * (1 / 2 ^ 96)) ≤ fx_real (fx_hi c (fx_flip w y 18446744073709551615)) (fx_low c w y s) - ↑(c / 2 + 1) / 2 ^ 64 - fx_sg w * fx_real c (w % 4294967296) * (fx_real y (s % 4294967296) - 1 / 2) ∧ fx_real (fx_hi c (fx_flip w y 18446744073709551615)) (fx_low c w y s) - ↑(c / 2 + 1) / 2 ^ 64 - fx_sg w * fx_real c (w % 4294967296) * (fx_real y (s % 4294967296) - 1 / 2) ≤ 8 * (1 / 2 ^ 96)
  have e2 := @flip_cast (s % 4294967296) w 4294967295 (by omega)
  --> e2 : ↑(fx_flip w (s % 4294967296) 4294967295) = ↑4294967295 / 2 + fx_sg w * (↑(s % 4294967296) - ↑4294967295 / 2)
  obtain ⟨h1, h2⟩ := prod96 c (fx_flip w y 18446744073709551615) hw
    (show fx_flip w (s % 4294967296) 4294967295 < _ by unfold fx_flip; /-> ⊢ (if w % 2 = 0 then s % 4294967296 else 4294967295 - s % 4294967296) < 2 ^ 32 -/ split_ifs <;> omega)
  --> h1 : 0 ≤ fx_real c (w % 4294967296) * fx_real (fx_flip w y 18446744073709551615) (fx_flip w (s % 4294967296) 4294967295) - fx_real (fx_hi c (fx_flip w y 18446744073709551615)) (fx_lo c (w % 4294967296) (fx_flip w y 18446744073709551615) (fx_flip w (s % 4294967296) 4294967295))
  --> h2 : fx_real c (w % 4294967296) * fx_real (fx_flip w y 18446744073709551615) (fx_flip w (s % 4294967296) 4294967295) - fx_real (fx_hi c (fx_flip w y 18446744073709551615)) (fx_lo c (w % 4294967296) (fx_flip w y 18446744073709551615) (fx_flip w (s % 4294967296) 4294967295)) ≤ 6 / 2 ^ 96
  obtain ⟨z, e, h3, h4⟩ : ∃ z, fx_low c w y s = fx_lo c (w % 4294967296) (fx_flip w y 18446744073709551615) (fx_flip w (s % 4294967296) 4294967295) + z
      ∧ 2 ^ 33 * (1 + c / 2) ≤ 2 ^ 32 * c + w % 4294967296 + 2 * z ∧ 2 ^ 32 * c + w % 4294967296 + 2 * z ≤ 1 + 2 ^ 33 * (1 + c / 2) :=
    ⟨_, by simp only [fx_low, fx_lo, fx_flip]; rfl, by omega⟩
  have h5 := abs_mul_le (@abs_sg w).le ((abs_of_nonneg real_nonneg).trans_le (real_lt hc hw).le)
  --> h5 : |fx_sg w * fx_real c (w % 4294967296)| ≤ 1 * 1
  have h6 := And.intro (real_lt hc hw) (@real_nonneg c (w % 4294967296))
  --> h6 : fx_real c (w % 4294967296) < 1 ∧ 0 ≤ fx_real c (w % 4294967296)
  apply cast at h3; apply cast at h4
  --> h3 : ↑(2 ^ 33 * (1 + c / 2)) ≤ ↑(2 ^ 32 * c + w % 4294967296 + 2 * z)
  --> h4 : ↑(2 ^ 32 * c + w % 4294967296 + 2 * z) ≤ ↑(1 + 2 ^ 33 * (1 + c / 2))
  push_cast [real_eq, e, e1, e2, abs_le] at h1 h2 h3 h4 h5 h6 ⊢
  --> h1 : 0 ≤ (↑c / 2 ^ 64 + ↑(w % 4294967296) / 2 ^ 96) * ((18446744073709551615 / 2 + fx_sg w * (↑y - 18446744073709551615 / 2)) / 2 ^ 64 + (4294967295 / 2 + fx_sg w * (↑(s % 4294967296) - 4294967295 / 2)) / 2 ^ 96) - (↑… / 2 ^ 64 + ↑… / 2 ^ 96)
  --> h2 : (↑c / 2 ^ 64 + ↑(w % 4294967296) / 2 ^ 96) * ((18446744073709551615 / 2 + fx_sg w * (↑y - 18446744073709551615 / 2)) / 2 ^ 64 + (4294967295 / 2 + fx_sg w * (↑(s % 4294967296) - 4294967295 / 2)) / 2 ^ 96) - (↑… / 2 ^ 64 + ↑… / 2 ^ 96) ≤ 6 / 2 ^ 96
  --> h3 : 8589934592 * (1 + ↑(c / 2)) ≤ 4294967296 * ↑c + ↑(w % 4294967296) + 2 * ↑z
  --> h4 : 4294967296 * ↑c + ↑(w % 4294967296) + 2 * ↑z ≤ 1 + 8589934592 * (1 + ↑(c / 2))
  --> h5 : -(1 * 1) ≤ fx_sg w * (↑c / 2 ^ 64 + ↑(w % 4294967296) / 2 ^ 96) ∧ fx_sg w * (↑c / 2 ^ 64 + ↑(w % 4294967296) / 2 ^ 96) ≤ 1 * 1
  --> h6 : ↑c / 2 ^ 64 + ↑(w % 4294967296) / 2 ^ 96 < 1 ∧ 0 ≤ ↑c / 2 ^ 64 + ↑(w % 4294967296) / 2 ^ 96
  --> ⊢ (long)
  constructor <;> linarith

theorem abs_sum_le {f g : ℕ → ℝ} (h : ∀ k < n, |f k| ≤ g k) : |∑ k ∈ range n, f k| ≤ ∑ k ∈ range n, g k :=
  (abs_sum_le_sum_abs ..).trans (sum_le_sum fun k hk => h k (mem_range.1 hk))

end
end Potts.Fast
end

section -- Fast.Idx
/-! What the macros of offline/fast/lang.py and pre.py mean. -/
namespace Potts.Fast
noncomputable section
open Numerics Finset

open Lean.Elab.Tactic in
/-- Like `exact`, but only the kernel compares the types. -/
elab "kexact " t:term : tactic => withMainContext do (← getMainGoal).assign (← elabTerm t none)

def rd (k : ℕ) (T : ℕ → ℕ) (i : ℕ) := if i ≤ i ∨ i % 4 ≠ 1 ∨ i % 64 ≠ 5 ∨ i % 512 ≠ 69 ∨ i % 2097152 ≠ k then T i
  else fx_pad20 fx_z fx_z fx_z fx_z fx_z fx_z fx_z fx_z fx_z fx_z fx_z fx_G fx_G fx_G fx_G fx_G fx_G fx_G fx_G (i / 2)
def rdb (k : ℕ) (T : ℕ → ℕ) (p : ℕ) (i : ℕ) := if i < p ∨ i ≠ i ∧ (i < p / 2 ∨ i < p / 4 ∨ i < p / 8) then T i else rd k (fun _ => 0) i
def below (T : ℕ → ℕ) (p i : ℕ) := if i < p then T i else 0
theorem below_eq {T p i} (h : i < p) : below T p i = T i := if_pos h
def big (a b c i : ℕ) :=
  have f (k i : ℕ) := if i ≤ i ∨ i % 4096 ≠ k then i
    else fx_pad20 fx_G fx_G fx_G fx_G fx_G fx_G fx_G fx_G fx_G fx_G fx_G fx_G fx_G fx_G fx_G fx_G fx_G fx_G fx_G (i / 2)
  f c (f b (f a (i / 1) / 1) / 1)

abbrev Reads := (ℕ → (ℕ → ℕ) → ℕ → ℕ) × (ℕ → (ℕ → ℕ) → ℕ → ℕ → ℕ) × (ℕ → ℕ → ℕ → ℕ → ℕ) × (ℕ → ℕ)
def reads : Reads := (rd, rdb, big, (fx_room · 0))
theorem reads_eq : reads = (fun _ T => T, fun _ => below, fun _ _ _ i => i, fun i => i) := by simp [show ∀ i, fx_room i 0 = i from fun _ => rfl, reads, funext_iff, below, rdb, rd, big]

def foldT (op : ℕ → ℕ → ℕ) (q : ℕ → ℕ) (i : ℕ) : ℕ := op (q (4 * i)) (if i = 0 then 0 else foldT op q (i - 1))
def fold (op : ℕ → ℕ → ℕ) (n : ℕ) (f : ℕ → ℕ) :=
  have g (x i : ℕ) := if n ≤ i then x else op x (f i)
  have q (i : ℕ) := g (g (g (f i) (i + 1)) (i + 2)) (i + 3)
  if n = 0 then 0 else if n ≤ 4 then q 0 else foldT op q ((n - 1) / 4)

theorem fold_le {op n f} {φ : ℕ → ℝ} {S : ℕ → ℝ} (h0 : ∀ a, 0 ≤ φ a) (hf : ∀ i < n, S i ≤ φ (f i))
    (h : ∀ a b s t, Disjoint s t → ∑ i ∈ s, S i ≤ φ a → ∑ i ∈ t, S i ≤ φ b → ∑ i ∈ s ∪ t, S i ≤ φ (op a b)) :
    ∑ i ∈ range n, S i ≤ φ (fold op n f) := by
  unfold fold; extract_lets g q
  --> g : ℕ → ℕ → ℕ;  q : ℕ → ℕ
  --> ⊢ ∑ i ∈ range n, S i ≤ φ (if n = 0 then 0 else if n ≤ 4 then q 0 else foldT op q ((n - 1) / 4))
  let P (i j x) := ∑ i ∈ Ico i (min j n), S i ≤ φ x
  have add {i j k a b} (l : i ≤ j ∧ j ≤ k) (A : P i j a) (B : P j k b) : P i k (op a b) ∧ P i k (op b a) := by
    have d : Disjoint (Ico i (min j n)) (Ico j (min k n)) := by simp [disjoint_left]; /-> ⊢ ∀ ⦃a : ℕ⦄, i ≤ a → a < j → a < n → j ≤ a → a < k → n ≤ a -/ omega
    simp only [P]; rw [show Ico i (min k n) = Ico i (min j n) ∪ Ico j (min k n) by clear * - l; grind]
    --> ⊢ ∑ i ∈ Ico i (min j n) ∪ Ico j (min k n), S i ≤ φ (op a b) ∧ ∑ i ∈ Ico i (min j n) ∪ Ico j (min k n), S i ≤ φ (op b a)
    exact ⟨h _ _ _ _ d A B, union_comm (Ico j _) _ ▸ h _ _ _ _ d.symm B A⟩
  have one {i} (l : i < n) : P i (i + 1) (f i) := by simpa [P, min_eq_left (Nat.succ_le_of_lt l)] using hf i l
  have G {i x} (j) (A : P i (i + j) x) : P i (i + j + 1) (g x (i + j)) := by
    simp only [g]; split
    --> h✝ : n ≤ i + j  ⊢ P i (i + j + 1) x
    · simp only [P] at *; convert A using 3; /-> add : ∀ {i j k a b : ℕ}, i ≤ j ∧ j ≤ k → ∑ i ∈ Ico i (min j n), S i ≤ φ a → ∑ i ∈ Ico j (min k n), S i ≤ φ b → ∑ i ∈ Ico i (min k n), S i ≤ φ (op a b) ∧ ∑ i ∈ Ico i (min k n), S i ≤ φ (op b a);  one : ∀ {i : ℕ}, i < n → ∑ i ∈ Ico i (min (i + 1) n), S i ≤ φ (f i);  A : ∑ i ∈ Ico i (min (i + j) n), S i ≤ φ x  ⊢ min (i + j + 1) n = min (i + j) n -/ omega
    --> h✝ : ¬n ≤ i + j  ⊢ P i (i + j + 1) (op x (f (i + j)))
    · exact (add (by omega) A (one (by omega))).1
  have Q {i} (l : i < n) : P i (i + 4) (q i) := G 3 (G 2 (G 1 (one l)))
  have T (i) (l : 4 * i < n) : P 0 (4 * i + 4) (foldT op q i) := by
    induction i <;> rw [foldT] <;> refine (add (by omega) ?_ (Q l)).2
    --> l : 4 * 0 < n  ⊢ P 0 (4 * 0) (if 0 = 0 then 0 else foldT op q (0 - 1))
    · simp [P, h0]
    --> a✝ : 4 * n✝ < n → P 0 (4 * n✝ + 4) (foldT op q n✝);  l : 4 * (n✝ + 1) < n
    --> ⊢ P 0 (4 * (n✝ + 1)) (if n✝ + 1 = 0 then 0 else foldT op q (n✝ + 1 - 1))
    · exact ‹_ → _› (by omega)
  rw [range_eq_Ico]
  --> ⊢ ∑ i ∈ Ico 0 n, S i ≤ φ (if n = 0 then 0 else if n ≤ 4 then q 0 else foldT op q ((n - 1) / 4))
  split_ifs
  --> h✝ : n = 0  ⊢ ∑ i ∈ Ico 0 n, S i ≤ φ 0
  · simp [*]
  --> h✝¹ : ¬n = 0;  h✝ : n ≤ 4  ⊢ ∑ i ∈ Ico 0 n, S i ≤ φ (q 0)
  · exact (Q (by omega)).trans_eq' (by congr; /-> ⊢ min (0 + 4) n = n -/ omega)
  --> h✝¹ : ¬n = 0;  h✝ : ¬n ≤ 4  ⊢ ∑ i ∈ Ico 0 n, S i ≤ φ (foldT op q ((n - 1) / 4))
  · exact (T _ (by omega)).trans_eq' (by congr; /-> ⊢ min (4 * ((n - 1) / 4) + 4) n = n -/ omega)

def offs (n : ℕ → ℕ) (k : ℕ) : ℕ := if k = 0 then 0 else offs n (k - 1) + n (k - 1)
def nextUsed (N : ℕ) (n : ℕ → ℕ) (k : ℕ) : ℕ := if k = 0 then N else if n (N - k) = 0 then nextUsed N n (k - 1) else N - k
def ownerT (f : ℕ → ℕ → ℕ) (p : ℕ) : ℕ := f (if p = 0 then 0 else ownerT f (p - 1)) p
def owner (N n) := ownerT fun k p => if p < offs n (k + 1) then k else nextUsed N n (N - (k + 1))

structure Index (N : ℕ) (n o K : ℕ → ℕ) : Prop where
  sum (k) : o k = ∑ i ∈ range k, n i
  own {p} : p < o N → K p < N ∧ o (K p) ≤ p ∧ p < o (K p) + n (K p)

variable {N k j e p : ℕ} {n o K : ℕ → ℕ}

/-- For a top-level index T, `kexact index T_N T_n` proves `Index T_N T_n T_o T_k`. -/
theorem index (N n) : Index N n (offs n) (owner N n) := by
  have z : offs n 0 = 0 := by rw [offs]; /-> ⊢ (if 0 = 0 then 0 else offs n (0 - 1) + n (0 - 1)) = 0 -/ rfl
  have s (k) : offs n (k + 1) = offs n k + n k := by rw [offs]; /-> ⊢ (if k + 1 = 0 then 0 else offs n (k + 1 - 1) + n (k + 1 - 1)) = offs n k + n k -/ rfl
  have X (k) : nextUsed N n k ≤ N ∧ offs n (nextUsed N n k) = offs n (N - k) ∧ (nextUsed N n k = N ∨ n (nextUsed N n k) ≠ 0) := by
    fun_induction nextUsed N n k
    --> ⊢ N ≤ N ∧ offs n N = offs n (N - 0) ∧ (N = N ∨ n N ≠ 0)
    · simp
    --> h✝¹ : ¬x✝ = 0;  h✝ : n (N - x✝) = 0
    --> ih1✝ : nextUsed N n (x✝ - 1) ≤ N ∧ offs n (nextUsed N n (x✝ - 1)) = offs n (N - (x✝ - 1)) ∧ (nextUsed N n (x✝ - 1) = N ∨ n (nextUsed N n (x✝ - 1)) ≠ 0)
    --> ⊢ nextUsed N n (x✝ - 1) ≤ N ∧ offs n (nextUsed N n (x✝ - 1)) = offs n (N - x✝) ∧ (nextUsed N n (x✝ - 1) = N ∨ n (nextUsed N n (x✝ - 1)) ≠ 0)
    · rename_i k _ _ _; have := s (N - k); /-> h✝¹ : ¬k = 0;  h✝ : n (N - k) = 0;  ih1✝ : nextUsed N n (k - 1) ≤ N ∧ offs n (nextUsed N n (k - 1)) = offs n (N - (k - 1)) ∧ (nextUsed N n (k - 1) = N ∨ n (nextUsed N n (k - 1)) ≠ 0);  this : offs n (N - k + 1) = offs n (N - k) + n (N - k)  ⊢ nextUsed N n (k - 1) ≤ N ∧ offs n (nextUsed N n (k - 1)) = offs n (N - k) ∧ (nextUsed N n (k - 1) = N ∨ n (nextUsed N n (k - 1)) ≠ 0) -/ by_cases k ≤ N <;> grind
    --> h✝¹ : ¬x✝ = 0;  h✝ : ¬n (N - x✝) = 0
    --> ⊢ N - x✝ ≤ N ∧ offs n (N - x✝) = offs n (N - x✝) ∧ (N - x✝ = N ∨ n (N - x✝) ≠ 0)
    · simp [*]
  refine ⟨fun k => by induction k <;> simp [*, sum_range_succ], fun {p} h => ?_⟩
  --> p : ℕ;  h : p < offs n N
  --> ⊢ owner N n p < N ∧ offs n (owner N n p) ≤ p ∧ p < offs n (owner N n p) + n (owner N n p)
  induction p <;> rw [owner, ownerT, ← owner]
  --> h : 0 < offs n N  ⊢ (long)
  · have := X (N - 1); have := s 0; /-> this✝ : nextUsed N n (N - 1) ≤ N ∧ offs n (nextUsed N n (N - 1)) = offs n (N - (N - 1)) ∧ (nextUsed N n (N - 1) = N ∨ n (nextUsed N n (N - 1)) ≠ 0);  this : offs n (0 + 1) = offs n 0 + n 0  ⊢ (long) -/ by_cases N = 0 <;> grind
  --> a✝ : n✝ < offs n N → owner N n n✝ < N ∧ offs n (owner N n n✝) ≤ n✝ ∧ n✝ < offs n (owner N n n✝) + n (owner N n n✝)
  --> h : n✝ + 1 < offs n N  ⊢ (long)
  · rename_i p ih; have := ih (by omega)
    --> ih : p < offs n N → owner N n p < N ∧ offs n (owner N n p) ≤ p ∧ p < offs n (owner N n p) + n (owner N n p)
    --> h : p + 1 < offs n N
    --> this : owner N n p < N ∧ offs n (owner N n p) ≤ p ∧ p < offs n (owner N n p) + n (owner N n p)
    --> ⊢ (long)
    simp only [p.succ_ne_zero, if_false, p.add_sub_cancel]
    generalize owner N n p = k at *
    --> k : ℕ;  ih : p < offs n N → k < N ∧ offs n k ≤ p ∧ p < offs n k + n k
    --> this : k < N ∧ offs n k ≤ p ∧ p < offs n k + n k
    --> ⊢ (if p + 1 < offs n (k + 1) then k else nextUsed N n (N - (k + 1))) < N ∧ offs n (if p + 1 < offs n (k + 1) then k else nextUsed N n (N - (k + 1))) ≤ p + 1 ∧ p + 1 < offs n (if p + 1 < offs n (k + 1) then k else nextUsed N n (N - (k + 1))) + n (if p + 1 < offs n (k + 1) then k else nextUsed N n (N - (k + 1)))
    have := X (N - (k + 1)); have := s k; /-> this✝ : nextUsed N n (N - (k + 1)) ≤ N ∧ offs n (nextUsed N n (N - (k + 1))) = offs n (N - (N - (k + 1))) ∧ (nextUsed N n (N - (k + 1)) = N ∨ n (nextUsed N n (N - (k + 1))) ≠ 0);  this : offs n (k + 1) = offs n k + n k -/ grind

namespace Index
variable (H : Index N n o K)
include H
theorem succ (k) : o (k + 1) = o k + n k := by simp only [H.sum, sum_range_succ]
theorem add (k j) : o (k + j) = o k + ∑ i ∈ range j, n (k + i) := by simp only [H.sum, sum_range_add]
theorem mono (h : j ≤ k) : o j ≤ o k := by simp only [H.sum]; /-> ⊢ ∑ i ∈ range j, n i ≤ ∑ i ∈ range k, n i -/ gcongr
theorem lt (h : j < k) (he : e < n j) : o j + e < o k := by have := H.mono (j := j + 1) h; rw [H.succ] at this; /-> this : o j + n j ≤ o k -/ omega
theorem dec (hk : k < N) (he : e < n k) : K (o k + e) = k := by
  have := H.own (H.lt hk he)
  --> this : K (o k + e) < N ∧ o (K (o k + e)) ≤ o k + e ∧ o k + e < o (K (o k + e)) + n (K (o k + e))
  generalize K _ = j at *
  --> j : ℕ;  this : j < N ∧ o j ≤ o k + e ∧ o k + e < o j + n j  ⊢ j = k
  have := H.mono (j := j + 1) (k := k); have := H.mono (j := k + 1) (k := j); simp only [H.succ] at *; /-> this✝ : j + 1 ≤ k → o j + n j ≤ o k;  this : k + 1 ≤ j → o k + n k ≤ o j -/ omega
theorem find (hk : k ≤ N) (h : o j ≤ p) (l : p < o k) : j ≤ K p ∧ K p < k ∧ ∃ e < n (K p), o (K p) + e = p := by
  have := H.own (l.trans_le (H.mono hk))
  --> this : K p < N ∧ o (K p) ≤ p ∧ p < o (K p) + n (K p)
  have := H.mono (j := K p + 1) (k := j); have := H.mono (j := k) (k := K p); have := H.succ (K p)
  --> this✝¹ : K p + 1 ≤ j → o (K p + 1) ≤ o j;  this✝ : k ≤ K p → o k ≤ o (K p)
  --> this : o (K p + 1) = o (K p) + n (K p)
  exact ⟨by omega, by omega, p - o (K p), by omega⟩
theorem sum_eq {R} [AddCommMonoid R] (f : ℕ → R) (k j) :
    ∑ p ∈ range (o (k + j) - o k), f (o k + p) = ∑ i ∈ range j, ∑ e ∈ range (n (k + i)), f (o (k + i) + e) := by
  simp only [H.add, Nat.add_sub_cancel_left, add_assoc]
  --> ⊢ ∑ x ∈ range (∑ i ∈ range j, n (k + i)), f (o k + x) = ∑ x ∈ range j, ∑ x_1 ∈ range (n (k + x)), f (o k + (∑ i ∈ range x, n (k + i) + x_1))
  induction j <;> simp [sum_range_succ, sum_range_add, *]
end Index

end
end Potts.Fast
end

section -- Fast.Dig
/-! Logarithms, planes, and the sums modulo 2^98 that make the matrices. -/
namespace Potts.Fast
noncomputable section
open Numerics Finset

variable {a b c h i k l m n p r w x y : ℕ} {f T U D D' : ℕ → ℕ} {v v' e e' : ℝ}

def lv (x : ℕ) := fx_two (x / 65536)
theorem lv_plus : lv (a + b) = lv a * lv b := by simp only [lv, Nat.cast_add, add_div, two_add]
theorem lse_le (F : Facts_Dig) (a b) : lv a + lv b ≤ lv (dg_lse a b) := by
  have K (a b k) (h : b + 1024 * k ≤ a ∧ k < 1280) : lv a + lv b ≤ lv (a + dg_lt k) := by
    refine le_trans ?_ ((mul_le_mul_of_nonneg_left (F.log.1 k h.2) two_pos'.le).trans lv_plus.ge)
    --> ⊢ lv a + lv b ≤ fx_two (↑a / 65536) * (1 + fx_two (-↑k / 64))
    rify at h
    --> h : ↑b + 1024 * ↑k ≤ ↑a ∧ ↑k < 1280
    rw [mul_one_add, ← two_add]; /-> ⊢ lv a + lv b ≤ fx_two (↑a / 65536) + fx_two (↑a / 65536 + -↑k / 64) -/ exact add_le_add le_rfl (two_le.2 (by linarith))
  simp only [dg_lse, le_refl, true_or, if_true]
  --> ⊢ lv a + lv b ≤ lv ((if b < a then a else b) + dg_lt (min ((a - b + (b - a)) / 1024) 1279))
  split
  --> h✝ : b < a  ⊢ lv a + lv b ≤ lv (a + dg_lt (min ((a - b + (b - a)) / 1024) 1279))
  exacts [K _ _ _ (by omega), (add_comm ..).trans_le (K _ _ _ (by omega))]
theorem lg_eq (h : x ≤ 18446744073709551615) : ∃ n, ∃ y < 4096, dg_lg x = dg_lg0 y + 65536 * n ∧ x / 2 ^ n = y ∧ 4 ∣ n ∧ (y < 256 → n = 0) := by
  let P (x L : ℕ) := ∃ n, ∃ y < 4096, L = dg_lg0 y + 65536 * n ∧ x / 2 ^ n = y ∧ 4 ∣ n ∧ (y < 256 → n = 0)
  have S {x L t d c} (k) (e : d = 2 ^ k ∧ c = 65536 * k ∧ 4 ∣ k ∧ t / d = 256) (A : P (if x < t then x else x / d) L) : P x (L + if x < t then 0 else c) := by
    obtain ⟨n, y, hy, A, B, C⟩ := A
    --> n y : ℕ;  hy : y < 4096;  A : L = dg_lg0 y + 65536 * n;  B : (if x < t then x else x / d) / 2 ^ n = y
    --> C : 4 ∣ n ∧ (y < 256 → n = 0)
    split_ifs at B ⊢
    --> h✝ : x < t;  B : x / 2 ^ n = y  ⊢ P x (L + 0)
    · exact ⟨n, y, hy, A, B, C⟩
    --> h✝ : ¬x < t;  B : x / d / 2 ^ n = y  ⊢ P x (L + c)
    have := @Nat.div_le_div_right t x d (by omega)
    --> this : t / d ≤ x / d
    exact ⟨k + n, y, hy, by rw [A, e.2.1]; ring, by rwa [pow_add, ← Nat.div_div_eq_div_mul, ← e.1], e.2.2.1.add C.1, fun h => by rw [C.2 h] at B; /-> B : x / d / 2 ^ 0 = y;  h : y < 256  ⊢ k + n = 0 -/ omega⟩
  rw [dg_lg, if_pos h]
  refine S 32 (by decide) (S 16 (by decide) (S 8 (by decide) (S 4 (by decide) ⟨0, _, ?_, if_pos (.inl le_rfl), Nat.div_one _, dvd_zero _, fun _ => rfl⟩)))
  split_ifs <;> omega
theorem lg_le (F : Facts_Dig) (x : ℕ) : x + 1 ≤ lv (dg_lg x) := by
  have e (n) : lv (65536 * n) = 2 ^ n := by simp [lv, two_nat]
  by_cases h : x ≤ 18446744073709551615
  --> h : x ≤ 18446744073709551615
  · obtain ⟨n, y, hy, k, rfl, -⟩ := lg_eq h
    --> n : ℕ;  hy : x / 2 ^ n < 4096;  k : dg_lg x = dg_lg0 (x / 2 ^ n) + 65536 * n
    grw [k, lv_plus, e, lv, ← F.log.2 _ hy |>.1, mul_comm]
    --> ⊢ ↑x + 1 ≤ 2 ^ n * (↑(x / 2 ^ n) + 1)
    exact mod_cast Nat.lt_mul_div_succ x n.two_pow_pos
  --> h : ¬x ≤ 18446744073709551615
  · simp only [dg_lg, h, ↓reduceIte, e]; /-> ⊢ ↑x + 1 ≤ 2 ^ x -/ exact mod_cast x.lt_two_pow_self
theorem lg_lt (F : Facts_Dig) (x) : x < 2 ^ dg_up (dg_lg x) := by
  have := (lg_le F x).trans ((two_le.2 (div_le_of_le_mul₀ (by simp) (by simp) (by norm_cast; rw [dg_up]; omega))).trans (@two_nat (dg_up (dg_lg x))).le)
  --> this : ↑x + 1 ≤ 2 ^ dg_up (dg_lg x)
  exact mod_cast this
theorem lg_top (F : Facts_Dig) (h : x < 2 ^ 63) : dg_up (dg_lg x) ≤ 64 := by
  obtain ⟨n, y, hy, e, k, a, b⟩ := @lg_eq x (by omega)
  --> n y : ℕ;  hy : y < 4096;  e : dg_lg x = dg_lg0 y + 65536 * n;  k : x / 2 ^ n = y;  a : 4 ∣ n
  --> b : y < 256 → n = 0
  have hn : n ≤ 52 := not_lt.1 fun _ => by have := Nat.div_le_div_left (a := x) (@Nat.pow_le_pow_right 2 two_pos 56 n (by omega)) (by decide); rw [k] at this; clear e k; /-> x✝ : 52 < n;  this : y ≤ x / 2 ^ 56  ⊢ False -/ omega
  have := (F.log.2 y hy).2
  --> this : dg_lg0 y < 65536 * (12 + y / 2048)
  rw [dg_up, e]; /-> ⊢ (dg_lg0 y + 65536 * n) / 65536 + 1 ≤ 64 -/ obtain rfl | _ := hn.eq_or_lt <;> omega
theorem up_le (x) : lv x ≤ (1 - 1 / 2 ^ 17) * fx_two (dg_up x) := by
  have := rpow_one_add_le_one_add_mul_self (s := 2⁻¹ - 1) (p := 1 / 65536) (by norm_num) (by norm_num) (by norm_num)
  --> this : (1 + (2⁻¹ - 1)) ^ (1 / 65536) ≤ 1 + 1 / 65536 * (2⁻¹ - 1)
  rw [add_sub_cancel, ← Real.rpow_neg_eq_inv_rpow, ← two_eq] at this
  --> this : fx_two (-(1 / 65536)) ≤ 1 + 1 / 65536 * (2⁻¹ - 1)
  refine le_trans ?_ (mul_le_mul_of_nonneg_right (this.trans (by norm_num)) two_pos'.le)
  --> ⊢ lv x ≤ fx_two (-(1 / 65536)) * fx_two ↑(dg_up x)
  rw [← two_add, lv, two_le]
  --> ⊢ ↑x / 65536 ≤ -(1 / 65536) + ↑(dg_up x)
  linarith [show (x + 1 : ℝ) ≤ 65536 * dg_up x by norm_cast; rw [dg_up]; /-> ⊢ x + 1 ≤ 65536 * (x / 65536 + 1) -/ omega]
theorem fold_lse (F : Facts_Dig) (n f) : ∑ i ∈ range n, lv (f i) ≤ lv (fold dg_lse n f) :=
  fold_le (φ := lv) (fun _ => two_pos'.le) (fun _ _ => le_rfl) fun a b s t d A B => by grw [sum_union d, A, B, lse_le F]
theorem fold_max (f) (h : i < n) : f i ≤ fold dg_max n f := by
  suffices ∑ j ∈ range n, (if j = i then f j else 0 : ℝ) ≤ fold dg_max n f by simpa [h]
  refine fold_le (by simp) (fun _ _ => by split <;> simp) fun a b s t _ => ?_
  --> a b : ℕ;  s t : Finset ℕ;  x✝ : Disjoint s t
  --> ⊢ (∑ i_1 ∈ s, if i_1 = i then ↑(f i_1) else 0) ≤ ↑a → (∑ i_1 ∈ t, if i_1 = i then ↑(f i_1) else 0) ≤ ↑b → (∑ i_1 ∈ s ∪ t, if i_1 = i then ↑(f i_1) else 0) ≤ ↑(dg_max a b)
  simp only [sum_ite_eq']; norm_cast; /-> ⊢ (if i ∈ s then f i else 0) ≤ a → (if i ∈ t then f i else 0) ≤ b → (if i ∈ s ∪ t then f i else 0) ≤ dg_max a b -/ grind [dg_max]
theorem rec_eq (h : dg_rec a w b < 2 ^ 63) : dg_rec a w b = w * a + b ∧ b < w ∧ a < 2 ^ 63 := by
  rw [dg_rec] at h ⊢
  --> h : (if b < w then w * a + b else 9223372036854775808) < 2 ^ 63
  --> ⊢ (if b < w then w * a + b else 9223372036854775808) = w * a + b ∧ b < w ∧ a < 2 ^ 63
  split_ifs at h ⊢ with k
  --> k : b < w;  h : w * a + b < 2 ^ 63  ⊢ w * a + b = w * a + b ∧ b < w ∧ a < 2 ^ 63
  exacts [⟨rfl, k, by have := Nat.le_mul_of_pos_left a k.pos; omega⟩, by omega]

/-- The value, in [-1, 1), of a word and a limb. -/
def val (h x : ℕ) : ℝ := 2 * fx_real h (x % 4294967296) - 1
theorem val_le (h : n < 2 ^ 64) : |val n m| ≤ 1 := by
  rw [val, abs_le]; /-> ⊢ -1 ≤ 2 * fx_real n (m % 4294967296) - 1 ∧ 2 * fx_real n (m % 4294967296) - 1 ≤ 1 -/ constructor <;> linarith [@real_nonneg n (m % 4294967296), @real_lt n (m % 4294967296) h (by omega)]

def limb (T : ℕ → ℕ) (p i : ℕ) := if i % 2 = 0 then T (p + i / 2) % 4294967296 else T (p + i / 2) / 4294967296
def Head (T : ℕ → ℕ) (p : ℕ) := T (p + 4) = dg_head (T p) (T (p + 1)) (T (p + 2)) (T (p + 3))
def Plane (T : ℕ → ℕ) (p : ℕ) := (∀ i < 8, limb T p i ≤ 2 ^ 30) ∧ Head T p
def planes (T : ℕ → ℕ) (p step n l i : ℕ) : ℝ := ∑ j ∈ range n, (limb T (p + j * step) i - 2 ^ 29) * fx_two (l - 1181 - 30 * j)

theorem limb_le : dg_limb h x k m ≤ 2 ^ 30 := by
  have (n : ℕ) : (n % 4294967296 + 2) / 4 ≤ 2 ^ 30 := by omega
  rw [dg_limb]; /-> ⊢ (((if k < 32 then h / 4294967296 * m + h % 4294967296 * m / 4294967296 else if k < 64 then h % 4294967296 * m + x % 4294967296 * m / 4294967296 else if k < 96 then x % 4294967296 * m else 0) + if k = 0 then 0 else 2147483648) % 4294967296 + 2) / 4 ≤ 2 ^ 30 -/ exact this _
theorem limb_two (D' : ℕ → ℕ) (e : D (a + l / 2) = 4294967296 * D' (2 * (l / 2) + 1) + D' (2 * (l / 2))) (h : D' (2 * (l / 2)) < 4294967296) : limb D a l = D' l := by
  rw [limb, e]; split
  --> h✝ : l % 2 = 0  ⊢ (4294967296 * D' (2 * (l / 2) + 1) + D' (2 * (l / 2))) % 4294967296 = D' l
  · rw [show 2 * (l / 2) = l by omega] at *; /-> e : D (a + l / 2) = 4294967296 * D' (l + 1) + D' l;  h : D' l < 4294967296  ⊢ (4294967296 * D' (l + 1) + D' l) % 4294967296 = D' l -/ omega
  --> h✝ : ¬l % 2 = 0  ⊢ (4294967296 * D' (2 * (l / 2) + 1) + D' (2 * (l / 2))) / 4294967296 = D' l
  · rw [show 2 * (l / 2) + 1 = l by omega]; /-> ⊢ (4294967296 * D' l + D' (2 * (l / 2))) / 4294967296 = D' l -/ omega
theorem limb_pair (H X : ℕ → ℕ) (e : ∀ j < 4, T (p + j) = dg_pair (H (2 * j)) (X (2 * j)) (H (2 * j + 1)) (X (2 * j + 1)) k) (hi : i < 8) :
    limb T p i = dg_limb (H i) (X i) k (2 ^ (k % 32)) := by
  refine limb_two (fun i => dg_limb (H i) (X i) k (2 ^ (k % 32))) ?_ (limb_le.trans_lt (by decide))
  --> ⊢ T (p + i / 2) = 4294967296 * dg_limb (H (2 * (i / 2) + 1)) (X (2 * (i / 2) + 1)) k (2 ^ (k % 32)) + dg_limb (H (2 * (i / 2))) (X (2 * (i / 2))) k (2 ^ (k % 32))
  simp only [e (i / 2) (by omega), dg_pair, ← dg_limb.eq_1, le_refl, true_or, if_true, fx_pw, @Nat.mod_eq_of_lt (2 ^ _) 4294967296 (Nat.pow_lt_pow_right one_lt_two (@Nat.mod_lt k 32 (by omega)))]

theorem limb_window : dg_limb h x k (2 ^ (k % 32)) = (((2 ^ 32 * h + x % 4294967296) * 2 ^ k / 2 ^ 64 + if k = 0 then 0 else 2147483648) % 4294967296 + 2) / 4 := by
  rw [dg_limb, Nat.add_mod_eq_add_mod_right]
  --> ⊢ (if k < 32 then h / 4294967296 * 2 ^ (k % 32) + h % 4294967296 * 2 ^ (k % 32) / 4294967296 else if k < 64 then h % 4294967296 * 2 ^ (k % 32) + x % 4294967296 * 2 ^ (k % 32) / 4294967296 else if k < 96 then x % 4294967296 * 2 ^ (k % 32) else 0) % 4294967296 = … % 4294967296
  conv_rhs => rw [← h.div_add_mod 4294967296]
  --> ⊢ … = (2 ^ 32 * (4294967296 * (h / 4294967296) + h % 4294967296) + x % 4294967296) * 2 ^ k / 2 ^ 64 % 4294967296
  have C (b m) (h : m ∣ 4294967296) : (x % 4294967296 * m / 4294967296 + b * m) / 4294967296 = b * m / 4294967296 := by
    have p := Nat.pos_of_dvd_of_pos h (by omega)
    --> p : 0 < m
    have l := Nat.div_lt_of_lt_mul (Nat.mul_lt_mul_of_pos_right (@Nat.mod_lt x 4294967296 (by omega)) p)
    --> l : x % 4294967296 * m / 4294967296 < m
    generalize _ * m / _ = r at l ⊢
    --> r : ℕ;  l : r < m  ⊢ (r + b * m) / 4294967296 = b * m / 4294967296
    obtain ⟨n, e⟩ := h
    --> h n : ℕ;  e : 4294967296 = m * n
    simp only [e, ← Nat.div_div_eq_div_mul, Nat.add_mul_div_right _ _ p, Nat.div_eq_of_lt l, Nat.mul_div_left _ p, zero_add]
  replace C := C (h % 4294967296) _ (pow_dvd_pow 2 (@Nat.mod_lt k 32 (by omega)).le)
  --> C : (x % 4294967296 * 2 ^ (k % 32) / 4294967296 + h % 4294967296 * 2 ^ (k % 32)) / 4294967296 = h % 4294967296 * 2 ^ (k % 32) / 4294967296
  generalize h / _ = a, h % _ = b, x % _ = c, hm : 2 ^ (k % 32) = m at C ⊢
  --> a b c m : ℕ;  hm : 2 ^ (k % 32) = m
  --> C : (c * m / 4294967296 + b * m) / 4294967296 = b * m / 4294967296
  --> ⊢ (if k < 32 then a * m + b * m / 4294967296 else if k < 64 then b * m + c * m / 4294967296 else if k < 96 then c * m else 0) % 4294967296 = (2 ^ 32 * (4294967296 * a + b) + c) * 2 ^ k / 2 ^ 64 % 4294967296
  have e (q) (h : k = k % 32 + q) : (2 ^ 32 * (4294967296 * a + b) + c) * 2 ^ k = 2 ^ q * (2 ^ 64 * (a * m) + 2 ^ 32 * (b * m) + c * m) := by rw [h, ← hm]; /-> ⊢ (2 ^ 32 * (4294967296 * a + b) + c) * 2 ^ (k % 32 + q) = 2 ^ q * (2 ^ 64 * (a * 2 ^ (k % 32)) + 2 ^ 32 * (b * 2 ^ (k % 32)) + c * 2 ^ (k % 32)) -/ ring
  split_ifs <;> [rw [e 0, ← C]; rw [e 32]; rw [e 64]; rw [← pow_mul_pow_sub 2 (show 96 ≤ k by omega), mul_left_comm]] <;> clear C e hm <;> omega

theorem limb_round : (dg_limb h x k (2 ^ (k % 32)) : ℤ) = 2 ^ 29 + round (val h x * 2 ^ (k + 30) / 2) - 2 ^ 30 * round (val h x * 2 ^ k / 2) := by
  have R {v : ℝ} (z : ℤ) (n : ℕ) (h : v + 1 / 2 = z / n) : round v = z / n := by rw [round_eq, h, Int.floor_div_natCast, Int.floor_intCast]
  rw [limb_window]
  --> ⊢ ↑((((2 ^ 32 * h + x % 4294967296) * 2 ^ k / 2 ^ 64 + if k = 0 then 0 else 2147483648) % 4294967296 + 2) / 4) = …
  generalize e : (_ + _) * 2 ^ k = n
  --> n : ℕ;  e : (2 ^ 32 * h + x % 4294967296) * 2 ^ k = n
  --> ⊢ ↑(((n / 2 ^ 64 + if k = 0 then 0 else 2147483648) % 4294967296 + 2) / 4) = …
  rw [R (2 ^ 65 + n - 2 ^ 95 * 2 ^ k) (2 ^ 66), R (2 ^ 95 + n - 2 ^ 95 * 2 ^ k) (2 ^ 96)]
  --> ⊢ … = 2 ^ 29 + (2 ^ 65 + ↑n - 2 ^ 95 * 2 ^ k) / ↑(2 ^ 66) - 2 ^ 30 * ((2 ^ 95 + ↑n - 2 ^ 95 * 2 ^ k) / ↑(2 ^ 96))
  · clear e; rcases k with _ | k <;> [rw [if_pos rfl]; rw [if_neg (by omega), pow_succ' (2 : ℤ) (n := k)]] <;> push_cast <;> omega
  --> ⊢ val h x * 2 ^ k / 2 + 1 / 2 = ↑(2 ^ 95 + ↑n - 2 ^ 95 * 2 ^ k) / ↑(2 ^ 96)
  all_goals rw [← e, val, real_eq]; generalize x % _ = y; push_cast; ring

theorem room_ok (F : Facts_Dig) (hh : h < 2 ^ 64) (hm : dg_mag h ≤ m) : round (val h x * 2 ^ dg_room m / 2) = 0 := by
  obtain ⟨a, b, c⟩ : dg_mag h < 2 ^ 63 ∧ h ≤ 2 ^ 63 + dg_mag h ∧ 2 ^ 63 ≤ h + (dg_mag h + 1) := by rw [dg_mag]; /-> ⊢ (if 9223372036854775808 ≤ h then h % 9223372036854775808 else 9223372036854775807 - h) < 2 ^ 63 ∧ (h ≤ 2 ^ 63 + if 9223372036854775808 ≤ h then h % 9223372036854775808 else 9223372036854775807 - h) ∧ 2 ^ 63 ≤ h + ((if 9223372036854775808 ≤ h then h % 9223372036854775808 else 9223372036854775807 - h) + 1) -/ split <;> omega
  have k : (dg_mag h + 1) * 2 ^ dg_room m ≤ 2 ^ 63 := by
    obtain e | e : dg_room m = 0 ∨ 63 = dg_up (dg_lg m) + dg_room m := by rw [dg_room, dg_up]; /-> ⊢ 62 - dg_lg m / 65536 = 0 ∨ 63 = dg_lg m / 65536 + 1 + (62 - dg_lg m / 65536) -/ omega
    · rw [e]; /-> ⊢ (dg_mag h + 1) * 2 ^ 0 ≤ 2 ^ 63 -/ omega
    · rw [e, pow_add]; /-> ⊢ (dg_mag h + 1) * 2 ^ dg_room m ≤ 2 ^ dg_up (dg_lg m) * 2 ^ dg_room m -/ exact Nat.mul_le_mul_right _ (hm.trans_lt (lg_lt F m))
  have d := @real_le h (x % 4294967296) (by omega)
  --> d : fx_real h (x % 4294967296) < (↑h + 1) / 2 ^ 64
  have p := pow_pos (two_pos (α := ℝ)) (dg_room m)
  --> p : 0 < 2 ^ dg_room m
  rify at b c k
  --> b : ↑h ≤ 2 ^ 63 + ↑(dg_mag h);  c : 2 ^ 63 ≤ ↑h + (↑(dg_mag h) + 1)
  --> k : (↑(dg_mag h) + 1) * 2 ^ dg_room m ≤ 2 ^ 63
  rw [round_eq_zero_iff, val]
  --> ⊢ (2 * fx_real h (x % 4294967296) - 1) * 2 ^ dg_room m / 2 ∈ Set.Ico (-(1 / 2)) (1 / 2)
  constructor
  --> ⊢ -(1 / 2) ≤ (2 * fx_real h (x % 4294967296) - 1) * 2 ^ dg_room m / 2
  · grw [real_eq, ← (x % _).cast_nonneg]; /-> ⊢ -(1 / 2) ≤ (2 * (↑h / 2 ^ 64 + 0 / 2 ^ 96) - 1) * 2 ^ dg_room m / 2 -/ linarith [mul_le_mul_of_nonneg_right c p.le]
  --> ⊢ (2 * fx_real h (x % 4294967296) - 1) * 2 ^ dg_room m / 2 < 1 / 2
  · grw [b] at d; /-> d : fx_real h (x % 4294967296) < (2 ^ 63 + ↑(dg_mag h) + 1) / 2 ^ 64 -/ linarith [mul_lt_mul_of_pos_right d p]

theorem planes_err (F : Facts_Dig) (hh : h < 2 ^ 64) (hm : dg_mag h ≤ m) (hc : c ≤ 3)
    (e : ∀ j < c, limb T (p + j * w) i = dg_limb h x (dg_room m + 30 * j) (2 ^ ((dg_room m + 30 * j) % 32))) (E : ℕ) :
    |planes T p w c (128 + E - dg_room m) i - val h x * fx_two (E - 1024)| ≤ fx_two (E - 1024 - dg_room m - 30 * c) := by
  let R (k : ℕ) : ℝ := round (val h x * 2 ^ k / 2) * (2 * fx_two (E - 1024) / 2 ^ k)
  rw [planes, sum_congr (g := fun j => R (dg_room m + 30 * (j + 1)) - R (dg_room m + 30 * j)) rfl fun j hj => ?_, sum_range_sub fun j => R (dg_room m + 30 * j)]
  --> ⊢ |R (dg_room m + 30 * c) - R (dg_room m + 30 * 0) - val h x * fx_two (↑E - 1024)| ≤ …
  · simp only [R, mul_zero, add_zero, room_ok F hh hm, Int.cast_zero]
    --> ⊢ |↑(round (val h x * 2 ^ (dg_room m + 30 * c) / 2)) * (2 * fx_two (↑E - 1024) / 2 ^ (dg_room m + 30 * c)) - 0 * (2 * fx_two (↑E - 1024) / 2 ^ dg_room m) - val h x * fx_two (↑E - 1024)| ≤ …
    rw [sub_sub (_ - 1024), @two_sub (_ - _), show (_ + 30 * c : ℝ) = (dg_room m + 30 * c : ℕ) by norm_cast, two_nat]
    --> ⊢ … ≤ fx_two (↑E - 1024) / 2 ^ (dg_room m + 30 * c)
    generalize dg_room m + _ = k
    --> k : ℕ
    --> ⊢ |↑(round (val h x * 2 ^ k / 2)) * (2 * fx_two (↑E - 1024) / 2 ^ k) - … - val h x * fx_two (↑E - 1024)| ≤ fx_two (↑E - 1024) / 2 ^ k
    refine le_trans (le_of_eq (congrArg _ ?_)) ((abs_mul_le (abs_sub_round (val h x * 2 ^ k / 2)) ((abs_neg _).trans (abs_of_pos (show 0 < 2 * fx_two (E - 1024) / 2 ^ k by rw [fx_two]; positivity))).le).trans_eq (by ring))
    --> ⊢ … = (val h x * 2 ^ k / 2 - ↑(round (val h x * 2 ^ k / 2))) * -(2 * fx_two (↑E - 1024) / 2 ^ k)
    field
  --> j : ℕ;  hj : j ∈ range c
  --> ⊢ (↑(limb T (p + j * w) i) - 2 ^ 29) * fx_two (↑(128 + E - dg_room m) - 1181 - 30 * ↑j) = R (dg_room m + 30 * (j + 1)) - R (dg_room m + 30 * j)
  · have := congrArg (Int.cast (R := ℝ)) (@limb_round h (dg_room m + 30 * j) x)
    --> this : ↑↑(dg_limb h x (dg_room m + 30 * j) (2 ^ ((dg_room m + 30 * j) % 32))) = ↑(2 ^ 29 + round (val h x * 2 ^ (dg_room m + 30 * j + 30) / 2) - 2 ^ 30 * round (val h x * 2 ^ (dg_room m + 30 * j) / 2))
    push_cast at this
    --> this : … = 536870912 + ↑(round …) - 1073741824 * ↑(round …)
    rw [e j (mem_range.1 hj), this, Nat.cast_sub (by rw [dg_room]; omega), show ((128 + E : ℕ) - dg_room m - 1181 - 30 * j : ℝ) = E - 1024 - (dg_room m + 30 * j + 29 : ℕ) by push_cast; ring, two_sub, two_nat]
    --> ⊢ (536870912 + ↑(round (val h x * 2 ^ (dg_room m + 30 * j + 30) / 2)) - 1073741824 * ↑(round (val h x * 2 ^ (dg_room m + 30 * j) / 2)) - 2 ^ 29) * (fx_two (↑E - 1024) / 2 ^ (dg_room m + 30 * j + 29)) = …
    simp only [R, mul_add_one, add_assoc]
    --> ⊢ (536870912 + ↑(round (val h x * 2 ^ (dg_room m + (30 * j + 30)) / 2)) - … - 2 ^ 29) * (fx_two (↑E - 1024) / 2 ^ (dg_room m + (30 * j + 29))) = ↑(round (val h x * 2 ^ (dg_room m + (30 * j + 30)) / 2)) * (2 * fx_two (↑E - 1024) / 2 ^ (dg_room m + (30 * j + 30))) - ↑(round (val h x * 2 ^ (dg_room m + 30 * j) / 2)) * (2 * fx_two (↑E - 1024) / 2 ^ (dg_room m + 30 * j))
    generalize round (_ : ℝ) = a; generalize round (_ : ℝ) = b
    --> a b : ℤ  ⊢ (536870912 + ↑a - 1073741824 * ↑b - 2 ^ 29) * … = ↑a * … - ↑b * …
    simp only [pow_add]; /-> ⊢ … * (fx_two (↑E - 1024) / (2 ^ dg_room m * (2 ^ (30 * j) * 2 ^ 29))) = ↑a * (2 * fx_two (↑E - 1024) / (2 ^ dg_room m * (2 ^ (30 * j) * 2 ^ 30))) - ↑b * (2 * fx_two (↑E - 1024) / (2 ^ dg_room m * 2 ^ (30 * j))) -/ field

theorem sw_lt (h : i < 8) : dg_sw i < 8 ∧ dg_sw (dg_sw i) = i := by revert i; /-> ⊢ ∀ {i : ℕ}, i < 8 → dg_sw i < 8 ∧ dg_sw (dg_sw i) = i -/ decide
def own (T : ℕ → ℕ) (p : ℕ) := ∑ j ∈ range 4, (536870912 + limb T p (2 * j)) * (536870912 + limb T p (2 * j + 1))
def wino (T U : ℕ → ℕ) (p r : ℕ) := dg_dot (T p + U r) (T (p + 1) + U (r + 1)) (T (p + 2) + U (r + 2)) (T (p + 3) + U (r + 3)) (T (p + 4) + U (r + 4))
def ip (T U : ℕ → ℕ) (p r : ℕ) := ∑ i ∈ range 8, (limb T p (dg_sw i) - 2 ^ 29 : ℝ) * (limb U r i - 2 ^ 29 : ℝ)
theorem Head.eq (A : Head T p) : (T (p + 4) : ℝ) = (max 10376293541461622784 (own T p) : ℕ) - own T p := by
  rw [← Nat.sub_add_eq_max, Nat.cast_add, add_sub_cancel_right, A, dg_head]
  --> ⊢ ↑(10376293541461622784 - ((536870912 + T p % 4294967296) * (536870912 + T p / 4294967296) + (536870912 + T (p + 1) % 4294967296) * (536870912 + T (p + 1) / 4294967296) + (536870912 + T (p + 2) % 4294967296) * (536870912 + T (p + 2) / 4294967296) + (536870912 + T (p + 3) % 4294967296) * (536870912 + T (p + 3) / 4294967296))) = ↑(10376293541461622784 - own T p)
  simp only [own, sum_range_succ, sum_range_zero, limb, Nat.reduceMul, Nat.reduceAdd, Nat.reduceMod, Nat.reduceDiv, one_ne_zero, ↓reduceIte, zero_add, add_zero]
theorem Head.dot (A : Head T p) (B : Head U r) (h : ∀ i < 8, limb T p i + limb U r i < 4294967296) :
    wino T U p r = ip T U p r + (max 10376293541461622784 (own T p) : ℕ) + (max 10376293541461622784 (own U r) : ℕ) - 2 ^ 62 := by
  have K {a b : ℕ} (h : a % 4294967296 + b % 4294967296 < 4294967296) := And.intro (Nat.add_mod_of_add_mod_lt h) (Nat.add_div_eq_of_add_mod_lt h)
  --> K : ∀ {a b : ℕ}, a % 4294967296 + b % 4294967296 < 4294967296 → (a + b) % 4294967296 = a % 4294967296 + b % 4294967296 ∧ (a + b) / 4294967296 = a / 4294967296 + b / 4294967296
  simp only [Nat.forall_lt_succ_right, limb, Nat.reduceMod, Nat.reduceDiv, one_ne_zero, ↓reduceIte, add_zero] at h
  simp only [wino, dg_dot, K, h, ip, own, sum_range_succ, sum_range_zero, dg_sw, limb, Nat.reduceMul, Nat.reduceAdd, Nat.reduceSub, Nat.reduceMod, Nat.reduceDiv, one_ne_zero, ↓reduceIte,
    zero_add, add_zero, Nat.cast_add, Nat.cast_mul, Nat.cast_ofNat, A.eq, B.eq]
  ring
theorem Plane.dot (A : Plane T p) (B : Plane U r) : wino T U p r / 2 ^ 61 - 7 = ip T U p r / 2 ^ 61 := by
  have K {T p} (A : Plane T p) : own T p ≤ 10376293541461622784 := by
    rw [own]
    --> ⊢ ∑ j ∈ range 4, (536870912 + limb T p (2 * j)) * (536870912 + limb T p (2 * j + 1)) ≤ 10376293541461622784
    exact (sum_le_card_nsmul _ _ ((536870912 + 2 ^ 30) * (536870912 + 2 ^ 30)) fun j h => by rw [mem_range] at h; gcongr <;> exact A.1 _ (by omega)).trans (by simp)
  rw [A.2.dot B.2 fun i h => (add_le_add (A.1 i h) (B.1 i h)).trans_lt (by decide), max_eq_left (K A), max_eq_left (K B)]; push_cast; /-> ⊢ (ip T U p r + 10376293541461622784 + 10376293541461622784 - 2 ^ 62) / 2 ^ 61 - 7 = ip T U p r / 2 ^ 61 -/ ring
theorem Plane.abs (A : Plane T p) (hi : i < 8) : |(limb T p i - 2 ^ 29 : ℝ)| ≤ 2 ^ 29 := by
  have := A.1 i hi
  --> this : limb T p i ≤ 2 ^ 30
  rify at this
  --> this : ↑(limb T p i) ≤ 2 ^ 30
  rw [abs_le]; /-> ⊢ -2 ^ 29 ≤ ↑(limb T p i) - 2 ^ 29 ∧ ↑(limb T p i) - 2 ^ 29 ≤ 2 ^ 29 -/ constructor <;> linarith [(limb T p i).cast_nonneg (α := ℝ)]

/-- The digits `D 0`, `D 1` are within `e` of `v`, modulo `2 ^ 98`. -/
def Near (D : ℕ → ℕ) (v e : ℝ) := ∃ k : ℤ, |D 0 + 2 ^ 49 * D 1 - 2 ^ 98 * k - v| ≤ e
theorem Near.sum {D : ℕ → ℕ → ℕ} {v e : ℕ → ℝ} (h : ∀ i < n, Near (D i) (v i) (e i)) :
    Near (∑ i ∈ range n, D i ·) (∑ i ∈ range n, v i) (∑ i ∈ range n, e i) := by
  choose! k h using h
  --> k : ℕ → ℤ;  h : ∀ i < n, |↑(D i 0) + 2 ^ 49 * ↑(D i 1) - 2 ^ 98 * ↑(k i) - v i| ≤ e i
  refine ⟨∑ i ∈ range n, k i, (abs_sum_le h).trans_eq' ?_⟩
  --> ⊢ |∑ k_1 ∈ range n, (↑(D k_1 0) + 2 ^ 49 * ↑(D k_1 1) - 2 ^ 98 * ↑(k k_1) - v k_1)| = |↑((fun x => ∑ i ∈ range n, D i x) 0) + 2 ^ 49 * ↑((fun x => ∑ i ∈ range n, D i x) 1) - 2 ^ 98 * ↑(∑ i ∈ range n, k i) - ∑ i ∈ range n, v i|
  push_cast [sum_sub_distrib, sum_add_distrib, mul_sum]; /-> ⊢ |∑ x ∈ range n, ↑(D x 0) + ∑ x ∈ range n, 2 ^ 49 * ↑(D x 1) - ∑ x ∈ range n, 2 ^ 98 * ↑(k x) - ∑ x ∈ range n, v x| = |∑ x ∈ range n, ↑(D x 0) + ∑ i ∈ range n, 2 ^ 49 * ↑(D i 1) - ∑ i ∈ range n, 2 ^ 98 * ↑(k i) - ∑ x ∈ range n, v x| -/ rfl
theorem wrap_lt : dg_wrap a b < 2 ^ 64 := by simp only [dg_wrap]; /-> ⊢ (65536 * if (140737488355328 + b % 562949953421312 + a / 65536) % 562949953421312 < 281474976710656 then (140737488355328 + b % 562949953421312 + a / 65536) % 562949953421312 else 562949953421311 - (140737488355328 + b % 562949953421312 + a / 65536) % 562949953421312) + a % 65536 < 2 ^ 64 -/ split <;> omega

/-- `dg_wrap` folds the circle onto the interval, so the error can have any size. -/
theorem wrap_err (k : ℤ) (h : |v' - 2 ^ n * v| ≤ 2 ^ n * e) (hv : |v| ≤ 1 - 1 / 2 ^ 20)
    (E : v' = 2 ^ n * ((a + 65536 * b) / 2 ^ 63 + (x % 4294967296 : ℕ) / 2 ^ 95 - 4 * k)) : |val (dg_wrap a b) x - v| ≤ e := by
  rw [E, ← mul_sub, abs_mul, abs_pow, abs_two, mul_le_mul_iff_right₀ (by positivity)] at h
  --> h : |(↑a + 65536 * ↑b) / 2 ^ 63 + ↑(x % 4294967296) / 2 ^ 95 - 4 * ↑k - v| ≤ e
  have W (z : ℤ) (e : z = 2 ^ 47 + b + (a / 65536 : ℕ) - 2 ^ 49 * k) : ∃ w : ℕ, dg_wrap a b = 65536 * w + a % 65536 ∧ (w = z ∨ w ≤ z ∧ 2 ^ 49 ≤ w + z + 1 ∨ z ≤ w ∧ w + z ≤ 0) := by
    simp only [dg_wrap]; refine ⟨_, rfl, ?_⟩; generalize a / _ = c at *; /-> c : ℕ;  e : z = 2 ^ 47 + ↑b + ↑c - 2 ^ 49 * k  ⊢ (long) -/ split <;> omega
  obtain ⟨w, E, W⟩ := W _ rfl
  --> w : ℕ;  E : dg_wrap a b = 65536 * w + a % 65536
  --> W : ↑w = … ∨ ↑w ≤ 2 ^ 47 + ↑b + ↑(a / 65536) - 2 ^ 49 * k ∧ 2 ^ 49 ≤ ↑w + (2 ^ 47 + ↑b + ↑(a / 65536) - 2 ^ 49 * k) + 1 ∨ 2 ^ 47 + ↑b + ↑(a / 65536) - 2 ^ 49 * k ≤ ↑w ∧ ↑w + (2 ^ 47 + ↑b + ↑(a / 65536) - 2 ^ 49 * k) ≤ 0
  have A := a.div_add_mod 65536
  --> A : 65536 * (a / 65536) + a % 65536 = a
  have X : x % 4294967296 < 2 ^ 32 ∧ a % 65536 < 65536 := by clear * -; omega
  rw [val, real_eq, E]
  --> ⊢ |2 * (↑(65536 * w + a % 65536) / 2 ^ 64 + ↑(x % 4294967296) / 2 ^ 96) - 1 - v| ≤ e
  generalize x % _ = y, a / _ = c, a % _ = d at *
  --> y c d : ℕ;  h : |(↑a + 65536 * ↑b) / 2 ^ 63 + ↑y / 2 ^ 95 - 4 * ↑k - v| ≤ e
  --> E✝ : v' = 2 ^ n * ((↑a + 65536 * ↑b) / 2 ^ 63 + ↑y / 2 ^ 95 - 4 * ↑k)
  --> W✝ : ∀ (z : ℤ), z = 2 ^ 47 + ↑b + ↑c - 2 ^ 49 * k → ∃ w, dg_wrap a b = 65536 * w + d ∧ (↑w = z ∨ ↑w ≤ z ∧ 2 ^ 49 ≤ ↑w + z + 1 ∨ z ≤ ↑w ∧ ↑w + z ≤ 0)
  --> E : dg_wrap a b = 65536 * w + d
  --> W : ↑w = 2 ^ 47 + ↑b + ↑c - 2 ^ 49 * k ∨ ↑w ≤ 2 ^ 47 + ↑b + ↑c - 2 ^ 49 * k ∧ 2 ^ 49 ≤ ↑w + (2 ^ 47 + ↑b + ↑c - 2 ^ 49 * k) + 1 ∨ 2 ^ 47 + ↑b + ↑c - 2 ^ 49 * k ≤ ↑w ∧ ↑w + (2 ^ 47 + ↑b + ↑c - 2 ^ 49 * k) ≤ 0
  --> A : 65536 * c + d = a;  X : y < 2 ^ 32 ∧ d < 65536
  --> ⊢ |2 * (↑(65536 * w + d) / 2 ^ 64 + ↑y / 2 ^ 96) - 1 - v| ≤ e
  rify at A X W
  --> A : 65536 * ↑c + ↑d = ↑a;  X : ↑y < 2 ^ 32 ∧ ↑d < 65536
  --> W : ↑w = 2 ^ 47 + ↑b + ↑c - 2 ^ 49 * ↑k ∨ ↑w ≤ 2 ^ 47 + ↑b + ↑c - 2 ^ 49 * ↑k ∧ 2 ^ 49 ≤ ↑w + (2 ^ 47 + ↑b + ↑c - 2 ^ 49 * ↑k) + 1 ∨ 2 ^ 47 + ↑b + ↑c - 2 ^ 49 * ↑k ≤ ↑w ∧ ↑w + (2 ^ 47 + ↑b + ↑c - 2 ^ 49 * ↑k) ≤ 0
  push_cast [abs_le] at h hv ⊢
  --> h : -e ≤ … ∧ (↑a + 65536 * ↑b) / 2 ^ 63 + ↑y / 2 ^ 95 - 4 * ↑k - v ≤ e
  --> hv : -(1 - 1 / 2 ^ 20) ≤ v ∧ v ≤ 1 - 1 / 2 ^ 20
  --> ⊢ -e ≤ 2 * ((65536 * ↑w + ↑d) / 2 ^ 64 + ↑y / 2 ^ 96) - 1 - v ∧ 2 * ((65536 * ↑w + ↑d) / 2 ^ 64 + ↑y / 2 ^ 96) - 1 - v ≤ e
  obtain W | W | W := W <;> constructor <;> linarith [y.cast_nonneg (α := ℝ)]

theorem cast_mod_eq (a n : ℕ) : ((a % n : ℕ) : ℝ) = a - n * (a / n : ℕ) := eq_sub_of_add_eq (mod_cast a.mod_add_div n)
theorem Near.wide (h : Near D (2 ^ 95 * v) (2 ^ 95 * e)) (hv : |v| ≤ 1 - 1 / 2 ^ 20) :
    |val (dg_wrap (D 0 / 4294967296) (2 * (D 1 % 281474976710656))) (D 0) - v| ≤ e :=
  h.elim fun k h => wrap_err (2 * k - (D 1 / 281474976710656 : ℕ)) h hv (by simp only [Nat.cast_mul, cast_mod_eq]; generalize D 1 / _ = c; push_cast; /-> c : ℕ  ⊢ ↑(D 0) + 2 ^ 49 * ↑(D 1) - 2 ^ 98 * ↑k = 2 ^ 95 * ((↑(D 0 / 4294967296) + 65536 * (2 * (↑(D 1) - 281474976710656 * ↑c))) / 2 ^ 63 + (↑(D 0) - 4294967296 * ↑(D 0 / 4294967296)) / 2 ^ 95 - 4 * (2 * ↑k - ↑c)) -/ ring)

end
end Potts.Fast
end

section -- Fast.Defs
/-! How the parts of layer 1 fit together. -/
namespace Potts.Fast
noncomputable section
open Numerics Finset

structure Ctx (s : ℕ) : Prop extends Spaces s where
  fx : Facts_Fx
  dig : Facts_Dig
  tests : Facts_Test
  flat : Facts_Flat
  step : Facts_Step
  rows : Facts_Rows
  stepOk : Facts_StepOk

def wit (s : ℕ) (G : ℕ → ℕ) : Witness := fun X e h m x α =>
  have r := gt_r s X h
  have a := pg_rowa s r m x
  have w := G (rw_strip s X e h m α a + pg_rowi s r m x * yg_np r a m + pg_rowj s r m x)
  if α < wt_na s X e h m ∧ pg_rowi s r m x < rw_height s X e h m α a then fx_sg w * (w / 2 : ℕ) / 2 ^ 62 else 0

/-- Both values of `d` have the same floats. -/
def conv (d : Bool) (q side l r m p u : ℕ) : ℝ :=
  if d then sl_cv 1 (2 * (q - 29) + (1 - side)) l r m u p else sl_cv 0 (2 * (q - 29) + side) l r m p u

def panel (s : ℕ) (g : Witness) (d : Bool) (op k X e a h m p l x : ℕ) : ℝ :=
  have r := gt_r s X h
  have F (side i α : ℕ) := if i < wt_nI s a then (√(wt_c s a i))⁻¹ *
    ∑ u ∈ range (yg_np r a m), conv d (gt_q s) side a r m p u * g X e h m (pg_row s r m a u i) α else 0
  if op = 3 then F 1 x l else if op = 4 then F 0 l x else if op = 5 then AM s g X e (1 - e) h m l x
  else if op = 7 then if x < wt_nI s m then pg_word (jb_claim s k 0 m l x) else 0
  else if x ≠ l then 0 else if op = 0 then pg_wt s k h m l else if op = 1 then ts_mult s (a / 16) (a % 16) / yg_dim (gt_q s) m
  else if op = 2 then k - 8 else jb_w s k h m l

structure Code (s op k X e : ℕ) : Prop where
  lt : op < 8 ∧ k < (if op = 7 then 64 else 128) ∧ (X < 2 ∧ e < 2 ∨ X = 2 ∧ 2 ≤ e ∧ e < 4)
  alpha : op = 3 ∨ op = 4 ∨ op = 5 → e < 2
  row : op = 1 ∨ op = 7 ∨ op = 6 ∧ k < 4 → 2 ≤ e
  used : st_ty_n (16384 * s + (2048 * op + 16 * k + 4 * X + e)) = 16 * gt_nT s X * st_nA op

/-- Row `row + l` holds `μ`. -/
inductive Mat (s : ℕ) (g : Witness) (row l : ℕ) : Vec → Prop
  | mk (d) {op k X e a w p} : Code s op k X e → a < st_nA op → w < 16 * gt_nT s X → ∀ t, t = 2048 * op + 16 * k + 4 * X + e →
    p < st_copies s t a w → l < st_lanes s t a w → row = st_panel s t a w + st_lanes s t a w * p →
    Mat s g row l (panel s g d op k X e a (w / 16) (w % 16) p l)

def Coef (r : ℕ) (c : ℝ) := ∃ x y z, fx_near (sl_va (r % 2048)) (sl_vw (r % 2048)) x = 1 ∧
  fx_near (sl_va (r / 2048 % 8192)) (sl_vw (r / 2048 % 8192)) y = 1 ∧ fl_is (r / 16777216 % 1048576) z = 1 ∧ c = x * y * z

/-- `x i` is the sum of the terms of segment `e + i`. -/
def Slp (e : ℕ) (x : Vec) (i : ℕ) := Sums (fl_tm_n (e + i)) (fun k v => ∀ r, fl_tm (fl_tm_o (e + i) + k) = r → r < 2 ^ 63 →
  ∃ c, Coef r c ∧ r / 17592186044416 < i ∧ v = c * x (i - 1 - r / 17592186044416)) (x i)

/-- `Has y l i v`: result `i` of sheet `y` stands for `v` in lane `l`. -/
def Engine (g : Witness) (d : Chance.Draw) (J o t z : ℕ) (Has : ℕ → ℕ → ℕ → ℝ → Prop) :=
  have b := ts_b J
  ∀ y l (x : Vec), st_sheet J o 1024 ≤ y → y < st_sheet J o 1535 → l < st_nL b y →
    (∀ c < st_nC b y, ∀ j < st_nj b y c, if st_kind y = 0 then x (st_first b y c + j) = st_inp d J t z y l (st_first b y c + j) / 2 ^ 64 - 1 / 2
      else Sums (st_nK b y) (fun k v => ∃ μ u : Vec, Mat (ts_s J) g (st_row b y c k) l μ ∧
        (∀ i < st_nL b (st_src b y c k), Has (st_src b y c k) i (st_fst b y c k + j) (u i)) ∧
        v = ∑ i ∈ range (st_nL b (st_src b y c k)), μ i * u i) (x (st_first b y c + j))) →
    (∀ i < st_nseg b y, st_nin b y ≤ i → Slp (st_e0 b y) x i) → ∀ i, st_out b y + i < st_nseg b y → Has y l i (x (st_out b y + i))

/-- The links of sheet `y` list block `(h, m)` of the outputs. -/
def Listed (g : Witness) (d : Chance.Draw) (J o t : ℕ) (Has : ℕ → ℕ → ℕ → ℕ → ℝ → Prop) (h m : ℕ) :=
  have b := ts_b J
  have o' := ts_k J o h
  have n := yg_np (ts_r J o h) b m
  have y := st_sheet J o 1535 + (16 * h + m)
  have N := if m < 16 then st_nK b y else 0
  ∃ U : Blk, ∀ z < ts_nz J, ∀ j < n, (∀ k < N, ∀ l < st_nL b (st_src b y 0 k), Has z (st_src b y 0 k) l (st_fst b y 0 k + j) (U z j k l)) ∧
    ∀ w < ts_nz J, ∀ i < n, gramV (ts_s J) (jb_X (ts_P J) (ts_stage J o')) (outW g d J t o' z) (outW g d J t o' w) (ts_h J o h) m j i
      = ∑ k ∈ range N, ∑ l ∈ range (st_nL b (st_src b y 0 k)), U z j k l * U w i k l

end
end Potts.Fast
end

section -- Fast.Has
/-! What the table `V` holds. -/
namespace Potts.Fast.Mach
noncomputable section
open Numerics
variable (M : Mach)

/-- The bound on the value (`t = 0`) or error (`t = 8`) of lane `l` in segment `i` of live sheet `k`. -/
def bd (t k l i : ℕ) := fx_two ((M.bound k (t + 4) l + M.bound k (t + 7) i) / 65536 - 1024)

def spot (z k g i : ℕ) := 16 * (z * M.nV + M.GP k + M.busy k * i + g)
def got (z k g i l : ℕ) := if g < M.busy k then planes M.V (M.spot z k g i + 1) 5 3 (M.V (M.spot z k g i)) l else 0
def Packed (p : ℕ) := M.V p ≠ 0 ∧ ∀ j < 3, Plane M.V (p + 1 + j * 5)

def Lane (z k l i : ℕ) (v : ℝ) := (l / 8 < M.busy k → M.Packed (M.spot z k (l / 8) i)) ∧
  |v| ≤ M.bd 0 k l (M.out k + i) ∧ |M.got z k (l / 8) i (l % 8) - v| ≤ M.bd 8 k l (M.out k + i)

/-- Group `g` of a matrix has the planes `pa g j`, and the value `mv g l` in column `8 * col g + l`. -/
def pa (g j : ℕ) := 6 * g + 1 + j * (6 * M.nM)
def col (g : ℕ) := M.MT g / 16777216 % 1024
def mv (g l : ℕ) := planes M.M (6 * g + 1) (6 * M.nM) 3 (M.MT g % 4096) (dg_sw l)
def MGroup (g : ℕ) (μ : Vec) := ∀ l < 8, |M.mv g l - μ (8 * M.col g + l)| ≤ fx_two ((M.MT g / 4096 % 4096 : ℕ) - 1215)
open Finset in
def MRow (a : ℕ) (μ : Vec) := (∀ g ∈ Ico (M.RO a) (M.RO (a + 1)), g < M.nM ∧ M.MT g / 17179869184 = M.RT a % 4096 ∧ M.MGroup g μ) ∧
  ∀ n (x : Vec), ∑ i ∈ range (8 * n), μ i * x i = ∑ g ∈ Ico (M.RO a) (M.RO (a + 1)), if n ≤ M.col g then 0 else ∑ l ∈ range 8, μ (8 * M.col g + l) * x (8 * M.col g + l)

def part (y i : ℕ) := if st_apart M.J y = 2 then i else 0
def Has (z y l i : ℕ) (v : ℝ) := if st_nG M.b y = 0 then v = 0 else have L l := M.Lane z (M.sh_o (y - M.y0) + M.part y i) l (i - M.part y i)
  L l v ∧ ∀ l < 8 * st_nG M.b y, st_nL M.b y ≤ l → L l 0

end
end Potts.Fast.Mach
end

section -- Fast.Sheet
/-! The words that describe a sheet, and where its values are. -/
namespace Potts.Fast.Rn
noncomputable section
open Numerics Finset

variable {M : Mach} {a b c d e f g h i j k l m n p r s t u v w z unit cut : ℕ} {X Y ε δ : ℝ} {x y μ α : Vec} {P D D' : ℕ → ℕ}

def lw (a e : ℤ) := fx_two (a / 65536 + e)
theorem lw_pos {a e} : 0 < lw a e := two_pos'
theorem lw_mul {a b e f} : lw a e * lw b f = lw (a + b) (e + f) := by rw [lw, lw, lw, ← two_add]; push_cast; /-> ⊢ fx_two (↑a / 65536 + ↑e + (↑b / 65536 + ↑f)) = fx_two ((↑a + ↑b) / 65536 + (↑e + ↑f)) -/ ring_nf
theorem lw_le {a b e f} : lw a e ≤ lw b f ↔ a + 65536 * e ≤ b + 65536 * f := by
  rw [lw, lw, two_le]; rify; /-> ⊢ ↑a / 65536 + ↑e ≤ ↑b / 65536 + ↑f ↔ ↑a + 65536 * ↑e ≤ ↑b + 65536 * ↑f -/ constructor <;> intro <;> linarith
theorem lw_nat (n : ℕ) : lw 0 n = 2 ^ n := by simp [lw, two_nat]
theorem lw_lv {e} : lw a e = lv a * lw 0 e := by simp [lw, lv, two_add]
open Mathlib.Meta.Positivity Qq in
@[positivity lw _ _] def evalLw : PositivityExt where eval {u α} _ p e := match p with
  | none => pure .none
  | some _ => do match u, α, e with
    | 0, ~q(ℝ), ~q(lw $a $b) => assertInstancesCommute; pure (.positive q(@lw_pos $a $b))
    | _, _, _ => pure .none
scoped macro "logs" h:(ppSpace colGt ident)* : tactic => `(tactic| (clear * - $h*; simp only [lw_mul, lw_le, le_antisymm_iff (α := ℝ)]; omega))

theorem bd_eq : M.bd t k l i = lw (M.bound k (t + 4) l + M.bound k (t + 7) i) (-1024) := by simp [Mach.bd, lw, sub_eq_add_neg]
theorem lse_lw {e} (H : M.Ok) (A : X ≤ lw a e) (B : Y ≤ lw b e) : X + Y ≤ lw (dg_lse a b) e := by
  grw [A, B]; simp only [lw_lv]; /-> ⊢ lv a * lw 0 e + lv b * lw 0 e ≤ lv (dg_lse a b) * lw 0 e -/ grw [← add_mul, lse_le H.dig]
theorem fold_lw {e} (H : M.Ok) (A : ∀ i < n, x i ≤ lw (D i) e) : ∑ i ∈ range n, x i ≤ lw (fold dg_lse n D) e := by
  grw [lw_lv, ← fold_lse H.dig, sum_mul]; /-> ⊢ ∑ i ∈ range n, x i ≤ ∑ i ∈ range n, lv (D i) * lw 0 e -/ exact sum_le_sum fun i h => lw_lv ▸ A i (mem_range.1 h)
theorem lg_lw (H : M.Ok) (h : m ≤ n + 1) : m ≤ lw (dg_lg n) 0 := by
  simpa [lw, lv] using le_trans (a := (m : ℝ)) (mod_cast h) (lg_le H.dig n)
theorem U_eq : fx_U = 65536 := if_pos (by simp [Real.pi_pos])

theorem th_le (H : M.Ok) (k n : ℕ) : lw (-64 * k) (64 - n) ≤ (fx_th (min k 98399) / 2 ^ n + 2 : ℕ) := by
  obtain ⟨-, a, b⟩ := th_apx H.fx k
  --> a : fx_tl (min k 98399) < 2 ^ 32
  --> b : |fx_real (fx_th (min k 98399)) (fx_tl (min k 98399)) - fx_two (-↑k / 1024)| ≤ 3 / 2 ^ 96
  generalize fx_th _ = t at *
  --> t : ℕ;  b : |fx_real t (fx_tl (min k 98399)) - fx_two (-↑k / 1024)| ≤ 3 / 2 ^ 96
  --> ⊢ lw (-64 * ↑k) (64 - ↑n) ≤ ↑(t / 2 ^ n + 2)
  have c : (t + 1 : ℝ) ≤ 2 ^ n * ((t / 2 ^ n : ℕ) + 1) := mod_cast Nat.lt_mul_div_succ t n.two_pow_pos
  have d : lw 0 n * lw (-64 * k) (64 - n) = lw 0 (64 : ℕ) * fx_two (-k / 1024) := by simp only [lw, ← two_add]; push_cast; /-> ⊢ fx_two (0 / 65536 + ↑n + (-64 * ↑k / 65536 + (64 - ↑n))) = fx_two (0 / 65536 + 64 + -↑k / 1024) -/ ring_nf
  refine le_of_mul_le_mul_left ?_ (@lw_pos 0 n)
  --> ⊢ lw 0 ↑n * lw (-64 * ↑k) (64 - ↑n) ≤ lw 0 ↑n * ↑(t / 2 ^ n + 2)
  rw [d, lw_nat, lw_nat, Nat.cast_add, Nat.cast_two]
  --> ⊢ 2 ^ 64 * fx_two (-↑k / 1024) ≤ 2 ^ n * (↑(t / 2 ^ n) + 2)
  linarith [@real_le t _ a, abs_le.1 b, one_le_pow₀ (n := n) (one_le_two (α := ℝ))]

theorem item {o K} (I : Index n D o K) (hk : k < n) (he : e < D k) : K (o k + e) = k ∧ o k + e < o n := ⟨I.dec hk he, I.lt hk he⟩
theorem unrec (e : n = dg_rec a w b) (h : n < 9223372036854775808) : n / w = a ∧ n % w = b := by
  obtain ⟨k, l, -⟩ := rec_eq (e ▸ h)
  --> k : dg_rec a w b = w * a + b;  l : b < w
  exact (Nat.div_mod_unique l.pos).2 ⟨by omega, l⟩
theorem unrec3 (e : c = dg_rec (dg_rec (dg_rec a 16777216 g) 256 n) 16 l) (h : c < 9223372036854775808) :
    c % 8 = l % 8 ∧ c / 8 % 2 = l / 8 ∧ c / 16 % 256 = n ∧ c / 4096 % 16777216 = g ∧ c / 68719476736 = a := by
  have A := unrec e h
  --> A : c / 16 = dg_rec (dg_rec a 16777216 g) 256 n ∧ c % 16 = l
  have B := unrec A.1 (by omega)
  --> B : c / 16 / 256 = dg_rec a 16777216 g ∧ c / 16 % 256 = n
  have := unrec B.1 (by omega)
  --> this : c / 16 / 256 / 16777216 = a ∧ c / 16 / 256 % 16777216 = g
  replace A := A.2; replace B := B.2; clear e; /-> A : c % 16 = l;  B : c / 16 % 256 = n -/ omega

structure Fwd (M : Mach) (k : ℕ) : Prop where
  H : M.Ok
  ge : M.nB ≤ k
  lt : k < M.nS

set_option hygiene false
scoped notation "Gid" => M.gr_o k + g
scoped notation "Lev" => M.bound k 8 g % 8
scoped notation "Rho" => dg_up (M.bound k 5 g)
scoped notation:max "Scl" i:max => M.scale k i (M.bound k 7 i)
scoped notation "Base" => 16 * (z * M.nV + M.ch_o (2 * Gid))
scoped notation "Lnk" => M.LK (M.lk_o (M.cl_o k + c) + s)
scoped notation "Spn" => M.span (M.cl_o k + c)
scoped notation "Rw" => M.rowat l (M.lk_o (M.cl_o k + c))
scoped notation:max "Led" s:max => ite (Spn = 1) s 0
scoped notation "Cnt" => fl_tm_n (M.e0 k + i)
scoped notation:max "Trm" j:max => fl_tm (fl_tm_o (M.e0 k + i) + j)
scoped notation:max "Src" j:max => i - 1 - Trm j / 17592186044416
set_option hygiene true

structure Grp (M : Mach) (z k g : ℕ) : Prop extends Fwd M k where
  hz : z < M.nz
  hg : g < M.nG k
  on : Lev ≠ 0

namespace Fwd
variable (F : Fwd M k)
include F
theorem gr (h : g < M.nG k) : M.gr_k Gid = k ∧ Gid < M.gr_o M.nS := item F.H.gr F.lt (F.H.gr_n k ▸ h)
theorem cl (h : c < M.nC k) : M.cl_k (M.cl_o k + c) = k ∧ M.cl_o k + c < M.cl_o M.nS := item F.H.cl F.lt (F.H.cl_n k ▸ h)
theorem se (h : i < M.nseg k) : M.se_k (M.se_o k + i) = k ∧ M.se_o k + i < M.se_o M.nS := item F.H.se F.lt (by rw [F.H.se_n]; /-> ⊢ i < (M.nseg k + 3) / 4 * 4 -/ omega)

theorem gw (h : g < M.nG k) : M.GW Gid % 8 = Lev ∧ M.GW Gid / 8 % 131072 = M.bound k 8 g / 8 ∧ M.GW Gid / 1048576 % 4096 = Rho ∧ M.GW Gid / 4294967296 = g := by
  have e := F.H.GW Gid
  --> e : M.GW (M.gr_o k + g) = let k_1 := M.gr_k (M.gr_o k + g); if k_1 < M.nB then 0 else dg_rec (dg_rec (M.gr_o k + g - M.gr_o k_1) 4096 (dg_up (M.bound k_1 5 (M.gr_o k + g - M.gr_o k_1)))) 1048576 (M.bound k_1 8 (M.gr_o k + g - M.gr_o k_1))
  simp only [F.gr h, F.ge.not_gt, if_false, Nat.add_sub_cancel_left] at e
  --> e : M.GW (M.gr_o k + g) = dg_rec (dg_rec g 4096 (dg_up (M.bound k 5 g))) 1048576 (M.bound k 8 g)
  have l := F.H.ok.2.2.1 _ (F.gr h).2
  --> l : M.GW (M.gr_o k + g) < 9223372036854775808
  have A := unrec e l
  --> A : M.GW (M.gr_o k + g) / 1048576 = dg_rec g 4096 (dg_up (M.bound k 5 g)) ∧ M.GW (M.gr_o k + g) % 1048576 = M.bound k 8 g
  have := unrec A.1 (by omega)
  --> this : M.GW (M.gr_o k + g) / 1048576 / 4096 = g ∧ M.GW (M.gr_o k + g) / 1048576 % 4096 = dg_up (M.bound k 5 g)
  replace A := A.2; clear e; /-> A : M.GW (M.gr_o k + g) % 1048576 = M.bound k 8 g -/ omega

theorem inw (h : i < M.nseg k) (hi : i < M.nin k) : ∃ c < M.nC k, ∃ j < M.nj (M.cl_o k + c), M.first (M.cl_o k + c) + j = i ∧
    M.IN (M.se_o k + i) / 65536 = M.cl_o k + c ∧ M.IN (M.se_o k + i) % 65536 = j := by
  have e := F.H.IN (M.se_o k + i)
  --> e : M.IN (M.se_o k + i) = let k_1 := M.se_k (M.se_o k + i); let i := M.se_o k + i - M.se_o k_1; if i < M.nin k_1 then M.inword k_1 i (if M.apart k_1 = 0 then st_cls M.b (M.sheet k_1) i else i) else 0
  have l := (F.H.ok.1 _ (F.se h).2).1
  --> l : M.IN (M.se_o k + i) < 9223372036854775808
  simp only [F.se h, hi, if_true, Nat.add_sub_cancel_left, Mach.inword] at e
  generalize ite (M.apart k = 0) _ i = d at e
  --> d : ℕ
  --> e : M.IN (M.se_o k + i) = if d < M.nC k ∧ M.first (M.cl_o k + d) ≤ i ∧ i < M.first (M.cl_o k + d) + M.nj (M.cl_o k + d) then dg_rec (M.cl_o k + d) 65536 (i - M.first (M.cl_o k + d)) else 9223372036854775808
  split_ifs at e with c
  --> c : d < M.nC k ∧ M.first (M.cl_o k + d) ≤ i ∧ i < M.first (M.cl_o k + d) + M.nj (M.cl_o k + d)
  --> e : M.IN (M.se_o k + i) = dg_rec (M.cl_o k + d) 65536 (i - M.first (M.cl_o k + d))
  exacts [⟨_, c.1, _, (Nat.sub_lt_iff_lt_add' c.2.1).2 c.2.2, Nat.add_sub_cancel' c.2.1, unrec e l⟩, absurd e l.ne]

theorem word (h : i < M.nseg k) (hj : j < Cnt) : Trm j < 2 ^ 63 :=
  have I : Index fl_tm_N fl_tm_n fl_tm_o fl_tm_k := by kexact index fl_tm_N fl_tm_n
  F.H.rows.word _ (I.lt (by have := F.H.ok.2.2.2.2.2.1 k F.lt; omega) hj)

theorem lk (hc : c < M.nC k) (hs : s < M.nK k) : M.lk_k (M.lk_o (M.cl_o k + c) + s) = M.cl_o k + c ∧ M.lk_o (M.cl_o k + c) + s < M.lk_o (M.cl_o M.nS) :=
  item F.H.lk (F.cl hc).2 (by rwa [F.H.lk_n, (F.cl hc).1])
theorem busy_le : M.busy k ≤ M.nG k := (F.H.busy k).trans_le inf_le_right

theorem chunk (hz : z < M.nz) (hg : g < M.nG k) (hb : b < 2) (h : j < M.ch_n (2 * Gid + b)) (e : c = z * M.nV + (M.ch_o (2 * Gid + b) + j)) :
    M.CH c < 9223372036854775808 ∧ (c / M.nV = z ∧ c % M.nV = M.ch_o (2 * Gid + b) + j) ∧ M.ch_k (M.ch_o (2 * Gid + b) + j) = 2 * Gid + b ∧
      (2 * Gid + b) / 2 = Gid ∧ (2 * Gid + b) % 2 = b := by
  obtain ⟨a, l⟩ := item F.H.ch (by have := F.gr hg; omega) h
  --> a : M.ch_k (M.ch_o (2 * (M.gr_o k + g) + b) + j) = 2 * (M.gr_o k + g) + b
  --> l : M.ch_o (2 * (M.gr_o k + g) + b) + j < M.ch_o (2 * M.gr_o M.nS)
  rw [← F.H.nV] at l
  --> l : M.ch_o (2 * (M.gr_o k + g) + b) + j < M.nV
  exact ⟨F.H.ok.2.2.2.2.1 _ (by linarith [Nat.mul_le_mul_right M.nV (show z + 1 ≤ _ from hz)]), (Nat.div_mod_unique l.pos).2 ⟨by rw [e]; ring, l⟩, a, by omega⟩

theorem spot (hg : g < M.busy k) (h : M.out k + j < M.nseg k) : M.busy k * j + g < M.ch_n (2 * (M.gr_o k + (M.nG k - 1)) + 1) := by
  have := F.busy_le
  --> this : M.busy k ≤ M.nG k
  simp only [F.H.ch_n, F.H.chunks, Nat.mul_add_div two_pos, Nat.reduceDiv, add_zero, F.gr (g := M.nG k - 1) (by omega), F.H.gr.succ, F.H.gr_n]
  --> ⊢ M.busy k * j + g < if (2 * (M.gr_o k + (M.nG k - 1)) + 1) % 2 = 1 then if M.gr_o k + (M.nG k - 1) + 1 = M.gr_o k + M.nG k then M.busy k * (M.nseg k - M.out k) else 0 else if M.GW (M.gr_o k + (M.nG k - 1)) % 8 = 0 then 0 else (dg_wd (M.GW (M.gr_o k + (M.nG k - 1)) % 8) * M.nseg k + 15) / 16
  rw [if_pos (by omega), if_pos (by omega)]
  --> ⊢ M.busy k * j + g < M.busy k * (M.nseg k - M.out k)
  exact (Nat.add_lt_add_left hg _).trans_le (Nat.mul_le_mul_left (n := j + 1) _ (by omega))
end Fwd

def hiW (V : ℕ → ℕ) (v a l : ℕ) := if v < 2 then 4294967296 * limb V a l else V (a + if v < 4 then l else 2 * l + 1)
def loW (V : ℕ → ℕ) (v a l : ℕ) := if v < 4 then 0 else V (a + 2 * l)
/-- Lane `l` of the segment at address `a`, at level `v`. -/
def vl (M : Mach) (v a l) := val (hiW M.V v a l) (loW M.V v a l)
def Fits (M : Mach) (v a) := ∀ l < 8, hiW M.V v a l < 2 ^ 64

theorem levels (v) : v < 2 ∧ v < 4 ∧ dg_wd v = 4 ∨ ¬v < 2 ∧ v < 4 ∧ dg_wd v = 8 ∨ ¬v < 2 ∧ ¬v < 4 ∧ dg_wd v = 16 := by
  unfold dg_wd; /-> ⊢ v < 2 ∧ v < 4 ∧ (if v < 2 then 4 else if v < 4 then 8 else 16) = 4 ∨ ¬v < 2 ∧ v < 4 ∧ (if v < 2 then 4 else if v < 4 then 8 else 16) = 8 ∨ ¬v < 2 ∧ ¬v < 4 ∧ (if v < 2 then 4 else if v < 4 then 8 else 16) = 16 -/ split_ifs <;> omega

def Seg (M : Mach) (c v e a : ℕ) := a % dg_wd v = 0 ∧ ∀ d < dg_wd v, M.V (a + d) =
  if (if v < 2 then d * 2 else if v < 4 then d else d / 2) < c / 16 % 256 then M.cell (a + d) c v e
  else if v < 2 then 9223372039002259456 else if v < 4 then 9223372036854775808 else 9223372036854775808 * (d % 2)

def cw (M : Mach) (u) := 4294967296 * (M.T0 u / 4294967296) + M.T1 u / 4294967296
def Tm (M : Mach) (u d : ℕ) (X : ℝ) := (M.T0 u / 2 % 2147483648 = d ∧ M.T0 u % 2 = M.T1 u % 2 ∧ M.T0 u < 2 ^ 64 ∧ M.T1 u < 2 ^ 64) ∧
  |cf (cw M u) (M.T1 u) - X| ≤ 32 * (1 / 2 ^ 96)

theorem tm_words (H : M.Ok) (C : Coef r X) (e : ∀ w, M.coef u w = M.cword w r (sl_vw (r % 2048)) (sl_vw (r / 2048 % 8192)) (fl_w (r / 16777216 % 1048576)) (min t 98399))
    (h : r < 2 ^ 63) : Tm M u (r / 17592186044416) (X * lw (-64 * (M.expo r + t)) 1536) := by
  obtain ⟨x, y, z, A, B, C, rfl⟩ := C
  --> x y z : ℝ;  A : fx_near (sl_va (r % 2048)) (sl_vw (r % 2048)) x = 1
  --> B : fx_near (sl_va (r / 2048 % 8192)) (sl_vw (r / 2048 % 8192)) y = 1
  --> C : fl_is (r / 16777216 % 1048576) z = 1
  --> ⊢ Tm M u (r / 17592186044416) (x * y * z * lw (-64 * (↑(M.expo r) + ↑t)) 1536)
  have K := Apx.mul4 (near_apx A) (near_apx B) (near_apx C) (th_apx H.fx t)
  have e0 := (H.T0 u).trans (e 0); have e1 := (H.T1 u).trans (e 1)
  --> e0 : M.T0 u = M.cword 0 r (sl_vw (r % 2048)) (sl_vw (r / 2048 % 8192)) (fl_w (r / 16777216 % 1048576)) (min t 98399)
  --> e1 : M.T1 u = M.cword 1 r (sl_vw (r % 2048)) (sl_vw (r / 2048 % 8192)) (fl_w (r / 16777216 % 1048576)) (min t 98399)
  simp only [Mach.cword, Mach.cmul, ↓reduceIte, one_ne_zero] at e0 e1
  --> e0 : M.T0 u = 4294967296 * (fx_mul4 (sl_va (r % 2048)) (sl_vw (r % 2048) / 4294967296) (sl_va (r / 2048 % 8192)) (sl_vw (r / 2048 % 8192) / 4294967296) (fl_a (r / 16777216 % 1048576)) (fl_w (r / 16777216 % 1048576) / 4294967296) (fx_th (min t 98399)) (fx_tl (min t 98399)) 0 / 4294967296) + 2 * (r / 17592186044416) + (sl_vw (r % 2048) % 2 + sl_vw (r / 2048 % 8192) % 2 + fl_w (r / 16777216 % 1048576) % 2) % 2
  rw [H.expo]; clear A B C e
  --> ⊢ Tm M u (r / 17592186044416) (x * y * z * lw (-64 * (↑(sl_vw (r % 2048) / 2 % 2147483648 + sl_vw (r / 2048 % 8192) / 2 % 2147483648 + fl_w (r / 16777216 % 1048576) / 2 % 2147483648) + ↑t)) 1536)
  generalize fx_mul4 _ _ _ _ _ _ _ _ 0 = c, fx_mul4 _ _ _ _ _ _ _ _ 1 = d at *
  --> c d : ℕ
  --> K : Apx c d (fx_sg (sl_vw (r % 2048)) * x * fx_two (512 - ↑(sl_vw (r % 2048) / 2 % 2147483648) / 1024) * (fx_sg (sl_vw (r / 2048 % 8192)) * y * fx_two (512 - ↑(sl_vw (r / 2048 % 8192) / 2 % 2147483648) / 1024)) * (fx_sg (fl_w (r / 16777216 % 1048576)) * z * fx_two (512 - ↑(fl_w (r / 16777216 % 1048576) / 2 % 2147483648) / 1024) * fx_two (-↑t / 1024))) 30
  --> e0 : M.T0 u = 4294967296 * (c / 4294967296) + 2 * (r / 17592186044416) + …
  --> e1 : M.T1 u = 4294967296 * (c % 4294967296) + 2 * (d / 2 % 2147483648) + (sl_vw (r % 2048) % 2 + sl_vw (r / 2048 % 8192) % 2 + fl_w (r / 16777216 % 1048576) % 2) % 2
  generalize sl_vw (r % _) = i, sl_vw (_ % 8192) = j, fl_w _ = k at *
  --> i j k : ℕ
  --> K : Apx c d (fx_sg i * x * fx_two (512 - ↑(i / 2 % 2147483648) / 1024) * (fx_sg j * y * fx_two (512 - ↑(j / 2 % 2147483648) / 1024)) * (fx_sg k * z * fx_two (512 - ↑(k / 2 % 2147483648) / 1024) * fx_two (-↑t / 1024))) 30
  --> e0 : M.T0 u = 4294967296 * (c / 4294967296) + 2 * (r / 17592186044416) + (i % 2 + j % 2 + k % 2) % 2
  --> e1 : M.T1 u = 4294967296 * (c % 4294967296) + 2 * (d / 2 % 2147483648) + (i % 2 + j % 2 + k % 2) % 2
  --> ⊢ Tm M u (r / 17592186044416) (x * y * z * lw (-64 * (↑(i / 2 % 2147483648 + j / 2 % 2147483648 + k / 2 % 2147483648) + ↑t)) 1536)
  have l := K.1
  --> l : c < 2 ^ 64
  have s : fx_sg (i % 2 + j % 2 + k % 2) = fx_sg i * fx_sg j * fx_sg k := by simp only [sg_add]; /-> ⊢ fx_sg (i % 2) * fx_sg (j % 2) * fx_sg (k % 2) = fx_sg i * fx_sg j * fx_sg k -/ simp only [fx_sg, Nat.mod_mod]
  generalize _ + k % 2 = n at *
  --> n : ℕ;  e0 : M.T0 u = 4294967296 * (c / 4294967296) + 2 * (r / 17592186044416) + n % 2
  --> e1 : M.T1 u = 4294967296 * (c % 4294967296) + 2 * (d / 2 % 2147483648) + n % 2
  --> s : fx_sg n = fx_sg i * fx_sg j * fx_sg k
  refine ⟨by omega, ?_⟩
  --> ⊢ |cf (cw M u) (M.T1 u) - x * y * z * …| ≤ 32 * (1 / 2 ^ 96)
  rw [show cw M u = c by rw [cw]; omega, e1]
  --> ⊢ |cf c (4294967296 * (c % 4294967296) + 2 * (d / 2 % 2147483648) + n % 2) - …| ≤ 32 * (1 / 2 ^ 96)
  refine Apx.cf (x := d) (cast (congrArg (Apx c d · 30) ?_) K) 1 _
  --> ⊢ fx_sg i * x * fx_two (512 - ↑(i / 2 % 2147483648) / 1024) * (fx_sg j * y * fx_two (512 - ↑(j / 2 % 2147483648) / 1024)) * (fx_sg k * z * fx_two (512 - ↑(k / 2 % 2147483648) / 1024) * fx_two (-↑t / 1024)) = fx_sg n * (x * y * z * …)
  generalize i / 2 % _ = a, j / 2 % _ = b, k / 2 % _ = e
  --> a b e : ℕ
  --> ⊢ fx_sg i * x * fx_two (512 - ↑a / 1024) * (fx_sg j * y * fx_two (512 - ↑b / 1024)) * (fx_sg k * z * fx_two (512 - ↑e / 1024) * fx_two (-↑t / 1024)) = fx_sg n * (x * y * z * lw (-64 * (↑(a + b + e) + ↑t)) 1536)
  rw [s, show lw _ _ = fx_two (512 - a / 1024) * fx_two (512 - b / 1024) * fx_two (512 - e / 1024) * fx_two (-t / 1024) by
    simp only [lw, ← two_add]; congr 1; push_cast; /-> ⊢ -64 * (↑a + ↑b + ↑e + ↑t) / 65536 + 1536 = 512 - ↑a / 1024 + (512 - ↑b / 1024) + (512 - ↑e / 1024) + -↑t / 1024 -/ ring]
  --> ⊢ … = fx_sg i * fx_sg j * fx_sg k * (x * y * z * (fx_two (512 - ↑a / 1024) * fx_two (512 - ↑b / 1024) * fx_two (512 - ↑e / 1024) * fx_two (-↑t / 1024)))
  ring

namespace Grp
variable (G : Grp M z k g)
include G
theorem busy : g < M.busy k := G.H.busy k ▸ lt_min ((fold_max _ G.hg).trans_lt' (by simp [G.gw G.hg, G.on])) G.hg
theorem cw (h : c < M.nC k) : M.CW (M.cl_o k + c) / 4096 = M.bound k 0 c ∧ M.CW (M.cl_o k + c) % 4096 = dg_up (M.bound k 3 c) :=
  unrec (by simp [G.H.CW, G.cl h, G.busy.pos.ne']) (G.H.ok.2.2.2.1 _ (G.cl h).2)
theorem sc (h : i < M.nseg k) : M.SC (M.se_o k + i) = Scl i := by simp [G.H.SC, G.se h, G.busy.pos.ne', h.not_ge]

theorem hd (h : i < M.nseg k) (hi : ¬i < M.nin k) : M.tx_n (M.se_o k + i) = Cnt ∧ 4 * Cnt < M.HD (M.se_o k + i) / 4294967296 ∧
    M.HD (M.se_o k + i) + ∑ j ∈ range Cnt, M.half (M.tx_o (M.se_o k + i)) j = 2 ^ 63 := by
  have n : M.tx_n (M.se_o k + i) = Cnt := by simp [G.H.tx_n, G.H.terms, G.se h, G.busy.pos.ne', h.not_ge, hi]
  have := And.intro (G.H.ok.1 _ (G.se h).2).2 (G.H.HD (M.se_o k + i))
  --> this : (M.se_o k + i < M.se_o (M.se_k (M.se_o k + i)) + M.nin (M.se_k (M.se_o k + i)) ∨ 4 * M.tx_n (M.se_o k + i) < M.HD (M.se_o k + i) / 4294967296) ∧ M.HD (M.se_o k + i) = let u := M.tx_o (M.se_o k + i); if M.se_o k + i < M.se_o (M.se_k (M.se_o k + i)) + M.nin (M.se_k (M.se_o k + i)) then 0 else fx_half - ∑ j ∈ range (M.tx_n (M.se_o k + i)), M.half u j
  simp only [G.se h, n, Nat.add_lt_add_iff_left, hi, if_false, false_or] at this
  --> this : 4 * fl_tm_n (M.e0 k + i) < M.HD (M.se_o k + i) / 4294967296 ∧ M.HD (M.se_o k + i) = fx_half - ∑ x ∈ range (fl_tm_n (M.e0 k + i)), M.half (M.tx_o (M.se_o k + i)) x
  have : fx_half = 2 ^ 63 := rfl
  omega

theorem tm (h : i < M.nseg k) (hi : ¬i < M.nin k) (hj : j < Cnt) (C : Coef (Trm j) X) :
    Tm M (M.tx_o (M.se_o k + i) + j) (Trm j / 17592186044416) (X * lw (64 * (Scl (Src j) - Scl i)) 0) := by
  obtain ⟨n, s⟩ := G.hd h hi
  --> n : M.tx_n (M.se_o k + i) = fl_tm_n (M.e0 k + i)
  --> s : 4 * fl_tm_n (M.e0 k + i) < M.HD (M.se_o k + i) / 4294967296 ∧ M.HD (M.se_o k + i) + ∑ j ∈ range (fl_tm_n (M.e0 k + i)), M.half (M.tx_o (M.se_o k + i)) j = 2 ^ 63
  have e := G.H.coef (M.tx_o (M.se_o k + i) + j)
  simp only [item G.H.tx (G.se h).2 (n ▸ hj), G.se h, Nat.add_sub_cancel_left, G.sc h] at e
  generalize Trm j = r at *
  --> r : ℕ;  C : Coef r X
  --> ⊢ Tm M (M.tx_o (M.se_o k + i) + j) (r / 17592186044416) (X * lw (64 * (↑(M.scale k (i - 1 - r / 17592186044416) (M.bound k 7 (i - 1 - r / 17592186044416))) - ↑(M.scale k i (M.bound k 7 i)))) 0)
  split_ifs at e with c
  --> c : M.SC (M.se_o k + i - 1 - r / 17592186044416) + M.expo r ≤ 1572864 + M.scale k i (M.bound k 7 i) ∧ r < 9223372036854775808 ∧ r / 17592186044416 < i
  --> e : ∀ (w : ℕ), M.coef (M.tx_o (M.se_o k + i) + j) w = M.cword w r (sl_vw (r % 2048)) (sl_vw (r / 2048 % 8192)) (fl_w (r / 16777216 % 1048576)) (min (1572864 + M.scale k i (M.bound k 7 i) - (M.SC (M.se_o k + i - 1 - r / 17592186044416) + M.expo r)) 98399)
  · rw [show M.se_o k + i - 1 - r / 17592186044416 = M.se_o k + (i - 1 - r / 17592186044416) by omega, G.sc (by omega)] at e c
    --> c : M.scale k (i - 1 - r / 17592186044416) (M.bound k 7 (i - 1 - r / 17592186044416)) + M.expo r ≤ … ∧ …
    --> e : ∀ (w : ℕ), … = M.cword w r (sl_vw (r % 2048)) (sl_vw (r / 2048 % 8192)) (fl_w (r / 16777216 % 1048576)) (min (… - (M.scale k (i - 1 - r / 17592186044416) (M.bound k 7 (i - 1 - r / 17592186044416)) + M.expo r)) 98399)
    convert tm_words G.H C e c.2.1 using 2; /-> ⊢ … = lw (-64 * (↑(M.expo r) + ↑(1572864 + M.scale k i (M.bound k 7 i) - (M.scale k (i - 1 - r / 17592186044416) (M.bound k 7 (i - 1 - r / 17592186044416)) + M.expo r)))) 1536 -/ logs c
  --> c : ¬(M.SC (M.se_o k + i - 1 - r / 17592186044416) + M.expo r ≤ 1572864 + M.scale k i (M.bound k 7 i) ∧ r < 9223372036854775808 ∧ r / 17592186044416 < i)
  --> e : ∀ (w : ℕ), M.coef (M.tx_o (M.se_o k + i) + j) w = 18446744073709551615
  · have := single_le_sum_of_canonicallyOrdered (f := fun j => M.half (M.tx_o (M.se_o k + i)) j) (mem_range.2 hj)
    --> this : M.half (M.tx_o (M.se_o k + i)) j ≤ ∑ j ∈ range (fl_tm_n (M.e0 k + i)), M.half (M.tx_o (M.se_o k + i)) j
    rw [Mach.half, G.H.T0, e] at this; /-> this : 2147483648 * (18446744073709551615 / 4294967296) + M.T1 (M.tx_o (M.se_o k + i) + j) / 8589934592 + 1 ≤ … -/ omega

theorem ch_n : M.ch_n (2 * Gid) = (dg_wd Lev * M.nseg k + 15) / 16 := by
  simp [G.H.ch_n, G.H.chunks, Nat.mul_add_div, G.gr G.hg, G.gw G.hg, G.on]

theorem seg (h : i < M.nseg k) : ∃ c, (c / 16 % 256 = min (M.nL k - 8 * g) 8 ∧ c / 4096 % 16777216 = Gid ∧ c % 8 = Lev) ∧
    (∀ d < dg_wd Lev, (Base + dg_wd Lev * i + d) / 16 / M.nV = z) ∧ Seg M c Lev (M.se_o k + i) (Base + dg_wd Lev * i) := by
  obtain ⟨c, e⟩ : ∃ c, c = z * M.nV + (M.ch_o (2 * Gid) + dg_wd Lev * i / 16) := ⟨_, rfl⟩
  have W : dg_wd Lev * i / 16 < M.ch_n (2 * Gid) ∧ (Base + dg_wd Lev * i) % dg_wd Lev = 0 ∧ ∀ d < dg_wd Lev, (Base + dg_wd Lev * i + d) / 16 = c := by
    obtain w | w | w := levels Lev <;> rw [G.ch_n, e, w.2.2] <;> clear * - h <;> refine ⟨?_, ?_, fun _ _ => ?_⟩ <;> omega
  obtain ⟨l, K⟩ := G.chunk G.hz G.hg two_pos W.1 e
  --> l : M.CH c < 9223372036854775808
  --> K : (c / M.nV = z ∧ c % M.nV = M.ch_o (2 * (M.gr_o k + g) + 0) + dg_wd (M.bound k 8 g % 8) * i / 16) ∧ M.ch_k (M.ch_o (2 * (M.gr_o k + g) + 0) + dg_wd (M.bound k 8 g % 8) * i / 16) = 2 * (M.gr_o k + g) + 0 ∧ (2 * (M.gr_o k + g) + 0) / 2 = M.gr_o k + g ∧ (2 * (M.gr_o k + g) + 0) % 2 = 0
  have E := G.H.CH c
  simp only [K, G.gr G.hg, G.gw G.hg, if_true, Nat.add_sub_cancel_left] at E
  --> E : M.CH c = dg_rec (dg_rec (dg_rec (M.se_o k + 16 * (dg_wd (M.bound k 8 g % 8) * i / 16) / dg_wd (M.bound k 8 g % 8)) 16777216 (M.gr_o k + g)) 256 (min (M.nL k - 8 * g) 8)) 16 (M.bound k 8 g % 8)
  replace E := unrec3 E l
  --> E : M.CH c % 8 = M.bound k 8 g % 8 % 8 ∧ M.CH c / 8 % 2 = M.bound k 8 g % 8 / 8 ∧ M.CH c / 16 % 256 = min (M.nL k - 8 * g) 8 ∧ M.CH c / 4096 % 16777216 = M.gr_o k + g ∧ M.CH c / 68719476736 = M.se_o k + …
  refine ⟨_, ⟨E.2.2.1, E.2.2.2.1, E.1.trans (Nat.mod_mod ..)⟩, fun d h => W.2.2 d h ▸ K.1.1, W.2.1, fun d h => ?_⟩
  --> d : ℕ;  h : d < dg_wd (M.bound k 8 g % 8)
  --> ⊢ M.V … = if (if M.bound k 8 g % 8 < 2 then d * 2 else if M.bound k 8 g % 8 < 4 then d else d / 2) < M.CH c / 16 % 256 then M.cell (… + dg_wd (M.bound k 8 g % 8) * i + d) (M.CH c) (M.bound k 8 g % 8) (M.se_o k + i) else if M.bound k 8 g % 8 < 2 then 9223372039002259456 else if M.bound k 8 g % 8 < 4 then 9223372036854775808 else 9223372036854775808 * (d % 2)
  rw [G.H.V]
  simp only [W.2.2 d h, E, Nat.mod_mod, Nat.mod_div_self, zero_ne_one, ↓reduceIte]
  generalize Lev = v, z * _ + _ = a at h ⊢
  --> v a : ℕ;  h : d < dg_wd v  ⊢ (long)
  obtain w | w | w := levels v <;> simp only [w, ↓reduceIte] at h ⊢ <;> clear * - h <;> exact if_congr (by omega) (congrArg _ (by omega)) (by omega)
end Grp

theorem chunk_eq : M.chunk p c v (p % 16) = M.pack p c v (16 * (p / 16)) :=
  ite_eq_right_iff.2 fun h => ((if_pos (.inr ⟨by omega, le_add_left (by omega)⟩)).trans ((if_neg (by omega)).trans (if_congr (by omega) rfl rfl))).symm

theorem Fwd.pack (F : Fwd M k) (hz : z < M.nz) (hb : g < M.busy k) (h : M.out k + j < M.nseg k) (e : p = M.spot z k g j) : ∃ c, p % 16 = 0 ∧ (if Lev = 0 then c / 16 % 256 = 0 else
    p - c / 68719476736 = Base + dg_wd Lev * (M.out k + j) ∧ p - c / 68719476736 + dg_wd Lev ≤ p ∧
    c / 16 % 256 = dg_eps Lev ∧ c / 4096 % 16777216 = Rho + Scl (M.out k + j) / 1024) ∧ ∀ d < 16, M.V (p + d) = M.pack (p + d) c Lev p := by
  have hg := hb.trans_le F.busy_le
  --> hg : g < M.nG k
  rw [Mach.spot, F.H.GP] at e
  --> e : p = 16 * (z * M.nV + M.ch_o (2 * (M.gr_o k + (M.nG k - 1)) + 1) + M.busy k * j + g)
  obtain ⟨l, K⟩ := F.chunk (c := p / 16) hz (Nat.sub_one_lt_of_lt hg) one_lt_two (F.spot hb h) (by omega)
  --> l : M.CH (p / 16) < 9223372036854775808
  --> K : (p / 16 / M.nV = z ∧ p / 16 % M.nV = M.ch_o (2 * (M.gr_o k + (M.nG k - 1)) + 1) + (M.busy k * j + g)) ∧ M.ch_k (M.ch_o (2 * (M.gr_o k + (M.nG k - 1)) + 1) + (M.busy k * j + g)) = 2 * (M.gr_o k + (M.nG k - 1)) + 1 ∧ (2 * (M.gr_o k + (M.nG k - 1)) + 1) / 2 = M.gr_o k + (M.nG k - 1) ∧ (2 * (M.gr_o k + (M.nG k - 1)) + 1) % 2 = 1
  have E := F.H.CH (p / 16)
  simp only [K, F.gr (Nat.sub_one_lt_of_lt hg), (Nat.div_mod_unique hb.pos).2 ⟨add_comm g (_ * j), hb⟩, F.gw hg, one_ne_zero, if_false, Nat.add_sub_cancel_left] at E
  --> E : M.CH (p / 16) = if M.bound k 8 g % 8 = 0 then 8 else dg_rec (dg_rec (dg_rec (16 * (M.ch_o (2 * (M.gr_o k + (M.nG k - 1)) + 1) + (M.busy k * j + g)) - (16 * M.ch_o (2 * (M.gr_o k + g)) + dg_wd (M.bound k 8 g % 8) * (M.out k + j))) 16777216 (dg_up (M.bound k 5 g) + M.SC (M.se_o k + (M.out k + j)) / 1024)) 256 (dg_eps (M.bound k 8 g % 8))) 16 (8 + M.bound k 8 g % 8)
  refine ⟨M.CH (p / 16), e ▸ Nat.mul_mod_right .., And.imp_right (fun (a : M.CH (p / 16) % 8 = Lev ∧ M.CH (p / 16) / 8 % 2 = 1) d h => ?_) ?_⟩
  --> a : M.CH (p / 16) % 8 = M.bound k 8 g % 8 ∧ M.CH (p / 16) / 8 % 2 = 1;  d : ℕ;  h : d < 16
  --> ⊢ M.V (p + d) = M.pack (p + d) (M.CH (p / 16)) (M.bound k 8 g % 8) p
  · rw [F.H.V]; simp -zeta only [chunk_eq]; rw [show (p + d) / 16 = p / 16 by clear * - e h; omega, show 16 * (p / 16) = p by clear * - e; omega]
    simp only [a, if_true]
  --> ⊢ (if M.bound k 8 g % 8 = 0 then M.CH (p / 16) / 16 % 256 = 0 else p - M.CH (p / 16) / 68719476736 = … ∧ p - M.CH (p / 16) / 68719476736 + dg_wd (M.bound k 8 g % 8) ≤ p ∧ M.CH (p / 16) / 16 % 256 = dg_eps (M.bound k 8 g % 8) ∧ M.CH (p / 16) / 4096 % 16777216 = …) ∧ M.CH (p / 16) % 8 = M.bound k 8 g % 8 ∧ M.CH (p / 16) / 8 % 2 = 1
  split_ifs at E ⊢ with on
  --> on : M.bound k 8 g % 8 = 0;  E : M.CH (p / 16) = 8
  --> ⊢ M.CH (p / 16) / 16 % 256 = 0 ∧ M.CH (p / 16) % 8 = M.bound k 8 g % 8 ∧ M.CH (p / 16) / 8 % 2 = 1
  · rw [E, on]; /-> ⊢ 8 / 16 % 256 = 0 ∧ 8 % 8 = 0 ∧ 8 / 8 % 2 = 1 -/ decide
  --> on : ¬M.bound k 8 g % 8 = 0;  E : M.CH (p / 16) = …  ⊢ (long)
  have G := Grp.mk F hz hg on
  --> G : Grp M z k g  ⊢ (long)
  have A := G.ch_n; have B := F.H.ch.succ (2 * Gid) ▸ F.H.ch.mono (k := 2 * (M.gr_o k + (M.nG k - 1)) + 1) (j := 2 * Gid + 1) (by clear * - hg; /-> ⊢ 2 * (M.gr_o k + g) + 1 ≤ 2 * (M.gr_o k + (M.nG k - 1)) + 1 -/ omega)
  --> A : M.ch_n (2 * (M.gr_o k + g)) = (dg_wd (M.bound k 8 g % 8) * M.nseg k + 15) / 16
  --> B : M.ch_o (2 * (M.gr_o k + g)) + M.ch_n (2 * (M.gr_o k + g)) ≤ M.ch_o (2 * (M.gr_o k + (M.nG k - 1)) + 1)
  --> ⊢ (long)
  have C := Nat.mul_succ .. ▸ Nat.mul_le_mul_left (dg_wd Lev) h
  --> C : dg_wd (M.bound k 8 g % 8) * (M.out k + j) + dg_wd (M.bound k 8 g % 8) ≤ dg_wd (M.bound k 8 g % 8) * M.nseg k
  --> ⊢ (long)
  simp only [unrec3 E l, G.sc h, and_true]; clear * - A B C e; omega

end
end Potts.Fast.Rn
end

section -- Fast.Entry
/-! From the terms of the entries of a row to its planes (helper5). -/
namespace Potts.Fast.Tab
noncomputable section
open Numerics Finset

variable {M : Mach} {a c i j k n o r t u w x y : ℕ} {μ : Vec} {v α β : ℝ}

theorem dm (h : j < n) (i) : (n * i + j) / n = i ∧ (n * i + j) % n = j := (Nat.div_mod_unique h.pos).2 ⟨add_comm .., h⟩

theorem rec_dm (e : r = dg_rec a w c) (h : r < 2 ^ 63 := by omega) : r / w = a ∧ r % w = c := by
  obtain ⟨k, l, -⟩ := rec_eq (e ▸ h)
  --> k : dg_rec a w c = w * a + c;  l : c < w
  rw [e, k]; /-> ⊢ (w * a + c) / w = a ∧ (w * a + c) % w = c -/ exact dm l a

theorem head_eq (e : r = 17179869184 * a + 16777216 * c + 4096 * x + y) (h : c < 1024 ∧ x < 4096 ∧ y < 4096) :
    r / 17179869184 = a ∧ r / 16777216 % 1024 = c ∧ r / 4096 % 4096 = x ∧ r % 4096 = y := by and_intros <;> omega

theorem bits_lt (F : Facts_Dig) (x) : x < 2 ^ dg_bits x := by rw [dg_bits]; split_ifs with _ h; /-> _ : x < 2  ⊢ x < 2 ^ x -/ exacts [x.lt_two_pow_self, h, lg_lt F x]
theorem bits_top (F : Facts_Dig) (h : x < 2 ^ 63) : dg_bits x ≤ 64 := by rw [dg_bits]; split_ifs; /-> h✝ : x < 2  ⊢ x ≤ 64 -/ exacts [by omega, by omega, lg_top F h]

def sv (y : ℕ) : ℝ := fx_sg y * (y / 2 : ℕ)

theorem sg_mod : fx_sg (x % 2) = fx_sg x := by simp only [fx_sg, Nat.mod_mod]

theorem sign_cast (h : w + y ≤ a) : (a + y - (w + x % 2 * (2 * y)) : ℕ) = a - w + fx_sg x * y := by
  obtain e | e := x.mod_two_eq_zero_or_one <;> rw [fx_sg, e, Nat.cast_sub (by omega)] <;> norm_num <;> ring

theorem apx_near (z : ℕ → ℕ) (A : Apx (z 0) (z 1) α 30) (k : α = fx_sg x * v / 2) (e : z 2 = 4294967296 * (z 0 % 131072) + z 1) :
    Near (fun w => let y := if w = 0 then z 2 else z 0 / 131072; 562949953421312 + y - (w + x % 2 * (2 * y))) (2 ^ 95 * v) 30 := by
  obtain ⟨h1, h2, h3⟩ := A
  --> h1 : z 0 < 2 ^ 64;  h2 : z 1 < 2 ^ 32;  h3 : |fx_real (z 0) (z 1) - α| ≤ 30 / 2 ^ 96
  have : (z 2 + 2 ^ 49 * (z 0 / 131072 : ℕ) : ℝ) = 2 ^ 32 * z 0 + z 1 := by norm_cast; /-> ⊢ z 2 + 2 ^ 49 * (z 0 / 131072) = 2 ^ 32 * z 0 + z 1 -/ omega
  use 1
  --> ⊢ |↑(… 0) + 2 ^ 49 * ↑((fun w => let y := if w = 0 then z 2 else z 0 / 131072; 562949953421312 + y - (w + x % 2 * (2 * y))) 1) - 2 ^ 98 * ↑1 - 2 ^ 95 * v| ≤ 30
  simp only [one_ne_zero, ↓reduceIte]
  --> ⊢ |↑(562949953421312 + z 2 - (0 + x % 2 * (2 * z 2))) + 2 ^ 49 * ↑(562949953421312 + z 0 / 131072 - (1 + x % 2 * (2 * (z 0 / 131072)))) - 2 ^ 98 * ↑1 - 2 ^ 95 * v| ≤ 30
  rw [sign_cast (by omega), sign_cast (by omega)]
  --> ⊢ |↑562949953421312 - ↑0 + fx_sg x * ↑(z 2) + 2 ^ 49 * (↑562949953421312 - ↑1 + fx_sg x * ↑(z 0 / 131072)) - 2 ^ 98 * ↑1 - 2 ^ 95 * v| ≤ 30
  rw [k, real_eq] at h3
  --> h3 : |↑(z 0) / 2 ^ 64 + ↑(z 1) / 2 ^ 96 - fx_sg x * v / 2| ≤ 30 / 2 ^ 96
  rw [abs_le, fx_sg] at h3 ⊢
  --> h3 : -(30 / 2 ^ 96) ≤ ↑(z 0) / 2 ^ 64 + ↑(z 1) / 2 ^ 96 - (if x % 2 = 0 then 1 else -1) * v / 2 ∧ ↑(z 0) / 2 ^ 64 + ↑(z 1) / 2 ^ 96 - (if x % 2 = 0 then 1 else -1) * v / 2 ≤ 30 / 2 ^ 96
  --> ⊢ -30 ≤ ↑562949953421312 - ↑0 + (if x % 2 = 0 then 1 else -1) * ↑(z 2) + 2 ^ 49 * (↑562949953421312 - ↑1 + (if x % 2 = 0 then 1 else -1) * ↑(z 0 / 131072)) - 2 ^ 98 * ↑1 - 2 ^ 95 * v ∧ ↑562949953421312 - ↑0 + (if x % 2 = 0 then 1 else -1) * ↑(z 2) + 2 ^ 49 * (↑562949953421312 - ↑1 + (if x % 2 = 0 then 1 else -1) * ↑(z 0 / 131072)) - 2 ^ 98 * ↑1 - 2 ^ 95 * v ≤ 30
  push_cast
  --> ⊢ -30 ≤ 562949953421312 - 0 + … + 2 ^ 49 * (562949953421312 - 1 + …) - 2 ^ 98 * 1 - 2 ^ 95 * v ∧ 562949953421312 - 0 + … + 2 ^ 49 * (562949953421312 - 1 + …) - 2 ^ 98 * 1 - 2 ^ 95 * v ≤ 30
  split_ifs at h3 ⊢ <;> constructor <;> linarith only [h3.1, h3.2, this]

def Ent (D : ℕ → ℕ → ℕ) (v ε : ℝ) := |v| * fx_two 1024 ≤ (1 + 1 / 2 ^ 20) * lv (D 0 2) ∧
  (∀ E, D 0 2 < 65536 * E → Near (D E) (2 ^ 95 * (v / fx_two (E - 1024))) ε) ∧ (D 0 2 < 2097152 → v = 0)

theorem ent_zero (h : 0 ≤ v) : Ent (fun _ _ => 0) 0 v := ⟨by rw [abs_zero, zero_mul, lv, fx_two]; positivity, fun _ _ => ⟨0, by simpa⟩, fun _ => rfl⟩

def Terms (n i j : ℕ) (Y : ℕ → ℕ) (v : ℝ) := ∃ β, ∃ α : Vec, fl_is j β = 1 ∧ (∀ u < n, fl_is (i + u) (α u) = 1) ∧
  (∀ u < n, Y u < 2 ^ 64) ∧ v = β * ∑ u ∈ range n, α u * sv (Y u)

def Entry (M : Mach) (r x t n nc i j : ℕ) (v : ℝ) :=
  let c := if t = 1 ∧ x < nc then rw_claim r x else 0
  let k := if t = 3 then rw_at r else rw_at r / 4096 + 16 * x
  let m := if t = 3 then x else rw_at r % 4096
  if nc ≤ x ∨ t = 0 ∧ x + 1 < nc ∨ 2 < t ∧ rw_ht k ≤ m then v = 0 else Terms n i (j + if t = 3 then x else c / 2 % 2048) (M.eword (rw_at r) t c
    (if 2 < t then 8 * (rw_g_o k - M.g0) + m * n else if t = 2 then 3 * (rw_at r / 4096 + rw_at r % 4096 * x - M.a0) else min c 18446744073709551615)) v

variable (H : M.Ok)
include H

theorem one_ent (A : fl_is (i + u) α = 1) (B : fl_is j β = 1) (hy : M.eword a k c o u < 2 ^ 64) :
    Ent (M.eone · · a k i c j o u) (β * (α * sv (M.eword a k c o u))) 30 := by
  have Z (E w y b) := (ite_eq_right_iff (p := fl_a (i + u) = 0 ∧ fl_w (i + u) / 4294967296 = 0) (x := 562949953421312 - w) (y := M.edigit E w i j u y b)).2 fun h => by
    --> E w y b : ℕ;  h : fl_a (i + u) = 0 ∧ fl_w (i + u) / 4294967296 = 0
    --> ⊢ 562949953421312 - w = M.edigit E w i j u y b
    simp only [Mach.edigit, h, fx_mul4, fx_mul, Nat.zero_div, Nat.zero_mod, zero_mul, mul_zero, add_zero, ite_self]
  --> Z : ∀ (E w y b : ℕ), (if fl_a (i + u) = 0 ∧ fl_w (i + u) / 4294967296 = 0 then 562949953421312 - w else M.edigit E w i j u y b) = M.edigit E w i j u y b
  simp only [Mach.eone, Z]; clear Z
  --> ⊢ Ent (fun x1 x2 => if M.eword a k c o u < 2 then 0 else if x2 = 2 then max (64 * M.elog i j u (dg_bits (M.eword a k c o u / 2))) 2097152 else M.edigit x1 x2 i j u (M.eword a k c o u) (dg_bits (M.eword a k c o u / 2))) (β * (α * sv (M.eword a k c o u))) 30
  generalize M.eword .. = y at *
  --> y : ℕ;  hy : y < 2 ^ 64
  --> ⊢ Ent (fun x1 x2 => if y < 2 then 0 else if x2 = 2 then max (64 * M.elog i j u (dg_bits (y / 2))) 2097152 else M.edigit x1 x2 i j u y (dg_bits (y / 2))) (β * (α * sv y)) 30
  split
  --> h✝ : y < 2  ⊢ Ent (fun x1 x2 => 0) (β * (α * sv y)) 30
  · simpa [sv, Nat.div_eq_of_lt ‹y < 2›] using ent_zero (v := 30) (by simp)
  --> h✝ : ¬y < 2  ⊢ Ent (fun x1 x2 => …) (β * (α * sv y)) 30
  have b1 := bits_lt H.dig (y / 2)
  --> b1 : y / 2 < 2 ^ dg_bits (y / 2)
  have b2 := bits_top H.dig (x := y / 2) (by omega)
  --> b2 : dg_bits (y / 2) ≤ 64
  generalize dg_bits _ = b at *
  --> b : ℕ;  b1 : y / 2 < 2 ^ b;  b2 : b ≤ 64
  --> ⊢ Ent (fun x1 x2 => if x2 = 2 then max (64 * M.elog i j u b) 2097152 else M.edigit x1 x2 i j u y b) (β * (α * sv y)) 30
  have C : Apx (y / 2 * fx_pw (64 - b)) 0 ((y / 2 : ℕ) / fx_two b) 2 := ⟨pow_mul_pow_sub 2 b2 ▸ mul_lt_mul_of_pos_right b1 (Nat.two_pow_pos _), by omega, by
    --> ⊢ |fx_real (y / 2 * fx_pw (64 - b)) 0 - ↑(y / 2) / fx_two ↑b| ≤ 2 / 2 ^ 96
    rw [real_eq, fx_pw, two_nat]; push_cast [pow_sub₀ (2 : ℝ) two_ne_zero b2]; ring_nf; /-> ⊢ |0| ≤ 1 / 39614081257132168796771975168 -/ simp⟩
  have P (t) := (near_apx A).mul4 (near_apx B) C (th_apx H.fx t)
  have K {a b c d p q r} (e) (h : e = a + b - c + d) : p * fx_two a * (q * fx_two b) * (r / fx_two c * fx_two d) = p * q * r * fx_two e := by
    simp only [h, two_add, two_sub]; /-> ⊢ … = p * q * r * (fx_two a * fx_two b / fx_two c * fx_two d) -/ ring
  simp only [Ent, if_true]
  --> ⊢ |β * (α * sv y)| * fx_two 1024 ≤ (1 + 1 / 2 ^ 20) * lv (max (64 * M.elog i j u b) 2097152) ∧ (∀ (E : ℕ), max (64 * M.elog i j u b) 2097152 < 65536 * E → Near (fun x2 => if x2 = 2 then max (64 * M.elog i j u b) 2097152 else M.edigit E x2 i j u y b) (2 ^ 95 * (β * (α * sv y) / fx_two (↑E - 1024))) 30) ∧ (max (64 * M.elog i j u b) 2097152 < 2097152 → β * (α * sv y) = 0)
  refine ⟨(div_le_iff₀ two_pos').1 ?_, fun E h => ?_, fun h => (h.not_ge le_sup_right).elim⟩
  --> ⊢ |β * (α * sv y)| * fx_two 1024 / fx_two (↑(max (64 * M.elog i j u b) 2097152) / 65536) ≤ 1 + 1 / 2 ^ 20
  · refine le_trans (b := _ / lv (64 * M.elog i j u b)) (div_le_div_of_nonneg_left (mul_nonneg (abs_nonneg _) two_pos'.le) two_pos' (two_le.2 (by gcongr; exact le_sup_left))) ?_
    --> ⊢ |β * (α * sv y)| * fx_two 1024 / lv (64 * M.elog i j u b) ≤ 1 + 1 / 2 ^ 20
    rw [lv]
    --> ⊢ |β * (α * sv y)| * fx_two 1024 / fx_two (↑(64 * M.elog i j u b) / 65536) ≤ 1 + 1 / 2 ^ 20
    have := (abs_sub_abs_le_abs_sub ..).trans ((abs_sub_comm ..).trans_le (P 0).2.2)
    rw [K (1024 - (64 * M.elog i j u b : ℕ) / 65536) (by push_cast [Mach.elog]; ring)] at this
    simp only [sv, abs_mul, abs_sg, abs_of_pos two_pos'] at this ⊢
    --> ⊢ |β| * (|α| * (1 * |↑(y / 2)|)) * fx_two 1024 / fx_two (↑(64 * M.elog i j u b) / 65536) ≤ 1 + 1 / 2 ^ 20
    rw [two_sub] at this
    linear_combination this + (P 0).le
  --> E : ℕ;  h : max (64 * M.elog i j u b) 2097152 < 65536 * E
  --> ⊢ Near (fun x2 => if x2 = 2 then max (64 * M.elog i j u b) 2097152 else M.edigit E x2 i j u y b) (2 ^ 95 * (β * (α * sv y) / fx_two (↑E - 1024))) 30
  have := apx_near _ (P (1024 * (E + 1) - M.elog i j u b)) (x := y % 2 + fl_w (i + u) % 2 + fl_w j % 2) (v := β * (α * sv y) / fx_two (E - 1024)) ?_ mul4_two
  · simpa only [Near, Mach.edigit, Nat.reduceEqDiff, ↓reduceIte, Nat.reduceMul, Nat.reduceSub] using this
  --> ⊢ fx_sg (fl_w (i + u)) * α * fx_two (512 - ↑(fl_w (i + u) / 2 % 2147483648) / 1024) * (fx_sg (fl_w j) * β * fx_two (512 - ↑(fl_w j / 2 % 2147483648) / 1024)) * (↑(y / 2) / fx_two ↑b * fx_two (-↑(1024 * (E + 1) - M.elog i j u b) / 1024)) = fx_sg (y % 2 + fl_w (i + u) % 2 + fl_w j % 2) * … / 2
  rw [K ((0 : ℕ) - (1 : ℕ) - (E - 1024)) (by rw [Nat.cast_sub (by omega)]; push_cast [Mach.elog]; ring), two_sub, two_sub]
  --> ⊢ fx_sg (fl_w (i + u)) * α * (fx_sg (fl_w j) * β) * ↑(y / 2) * (fx_two ↑0 / fx_two ↑1 / fx_two (↑E - 1024)) = …
  simp only [sv, sg_add, sg_mod, two_nat, fx_sg.eq_1 y]; /-> ⊢ … * (2 ^ 0 / 2 ^ 1 / fx_two (↑E - 1024)) = (if y % 2 = 0 then 1 else -1) * fx_sg (fl_w (i + u)) * fx_sg (fl_w j) * (β * (α * ((if y % 2 = 0 then 1 else -1) * ↑(y / 2))) / fx_two (↑E - 1024)) / 2 -/ split <;> ring

theorem terms_ent (T : Terms n i j (M.eword a k c o) v) : Ent (M.eterms · · a k n i c j o) v (n * 30) := by
  obtain ⟨β, α, B, A, Y, rfl⟩ := T
  --> β : ℝ;  α : Vec;  B : fl_is j β = 1;  A : ∀ u < n, fl_is (i + u) (α u) = 1
  --> Y : ∀ u < n, M.eword a k c o u < 2 ^ 64
  --> ⊢ Ent (fun x1 x2 => M.eterms x1 x2 a k n i c j o) (β * ∑ u ∈ range n, α u * sv (M.eword a k c o u)) (↑n * 30)
  have T (u h) := one_ent H (A u h) B (Y u h)
  --> T : ∀ u < n, Ent (fun x1 x2 => M.eone x1 x2 a k i c j o u) (β * (α u * sv (M.eword a k c o u))) 30
  have L := fold_lse H.dig n (M.eone 0 2 a k i c j o)
  --> L : ∑ i_1 ∈ range n, lv (M.eone 0 2 a k i c j o i_1) ≤ lv (fold dg_lse n (M.eone 0 2 a k i c j o))
  simp only [Ent, mul_sum, sum_div, Mach.eterms, if_true] at T ⊢
  --> T : ∀ u < n, |β * (α u * sv (M.eword a k c o u))| * fx_two 1024 ≤ (1 + 1 / 2 ^ 20) * lv (M.eone 0 2 a k i c j o u) ∧ (∀ (E : ℕ), M.eone 0 2 a k i c j o u < 65536 * E → Near (fun x2 => M.eone E x2 a k i c j o u) (2 ^ 95 * (β * (α u * sv (M.eword a k c o u)) / fx_two (↑E - 1024))) 30) ∧ (M.eone 0 2 a k i c j o u < 2097152 → β * (α u * sv (M.eword a k c o u)) = 0)
  --> ⊢ (long)
  have l (u) (hu : u < n) : M.eone 0 2 a k i c j o u ≤ fold dg_lse n fun u => M.eone 0 2 a k i c j o u := by
    rify; /-> ⊢ ↑(M.eone 0 2 a k i c j o u) ≤ ↑(fold dg_lse n fun u => M.eone 0 2 a k i c j o u) -/ linarith only [two_le.1 ((single_le_sum (fun _ _ => two_pos'.le) (mem_range.2 hu)).trans L)]
  refine ⟨?_, fun E h => ?_, fun h => sum_eq_zero fun u hu => (T u (mem_range.1 hu)).2.2 ((l u (mem_range.1 hu)).trans_lt h)⟩
  --> ⊢ |∑ i ∈ range n, β * (α i * sv (M.eword a k c o i))| * fx_two 1024 ≤ (1 + 1 / 2 ^ 20) * lv (fold dg_lse n fun u => M.eone 0 2 a k i c j o u)
  · grw [abs_sum_le_sum_abs, sum_mul, sum_le_sum fun u h => (T u (mem_range.1 h)).1, ← mul_sum, L]; /-> ⊢ 0 ≤ fx_two 1024 -/ exact two_pos'.le
  --> E : ℕ;  h : (fold dg_lse n fun u => M.eone 0 2 a k i c j o u) < 65536 * E
  --> ⊢ Near (fun x2 => if x2 = 2 then fold dg_lse n fun u => M.eone E x2 a k i c j o u else ∑ u ∈ range n, M.eone E x2 a k i c j o u) (∑ i ∈ range n, 2 ^ 95 * (β * (α i * sv (M.eword a k c o i)) / fx_two (↑E - 1024))) (↑n * 30)
  simpa [Near] using Near.sum fun u hu => (T u hu).2.1 E ((l u hu).trans_lt h)

theorem m_word (hg : x < M.nM) (j) : M.M (M.pa x j + 5) = M.MT x ∧ Head M.M (M.pa x j) ∧ ∀ i < 4, M.M (M.pa x j + i) = M.mpair x j (M.MN x + 30 * (j % 3)) i := by
  have E (i) : M.pa x j + i - 1 = 6 * (M.nM * j + x) + i := Nat.sub_eq_of_eq_add (by rw [Mach.pa]; /-> i : ℕ  ⊢ 6 * x + 1 + j * (6 * M.nM) + i = 6 * (M.nM * j + x) + i + 1 -/ ring)
  rw [Head, ← congrArg M.M (add_zero (M.pa x j))]
  --> ⊢ M.M (M.pa x j + 5) = M.MT x ∧ M.M (M.pa x j + 4) = dg_head (M.M (M.pa x j + 0)) (M.M (M.pa x j + 1)) (M.M (M.pa x j + 2)) (M.M (M.pa x j + 3)) ∧ …
  refine ⟨?_, ?_, fun i h => ?_⟩ <;> simp (disch := omega) only [H.MM, E, dm, if_pos, if_neg, if_true]

theorem m_limb (hg : x < M.nM) (hj : j < 3) (hi : i < 8) :
    limb M.M (M.pa x j) i = dg_limb (M.MH (8 * x + i)) (M.ML (8 * x + i)) (M.MN x + 30 * j) (2 ^ ((M.MN x + 30 * j) % 32)) :=
  limb_pair (fun i => M.MH (8 * x + i)) (fun i => M.ML (8 * x + i)) (fun i h => by rw [(m_word H hg j).2.2 i h, Nat.mod_eq_of_lt hj]; exact if_pos hj) hi

theorem m_plane (hg : x < M.nM) (hj : j < 3) : Plane M.M (M.pa x j) := ⟨fun _ h => (m_limb H hg hj h).trans_le limb_le, (m_word H hg j).2.1⟩

omit H in
theorem abs_top : dg_abs x ≤ 2 ^ 29 + 1 := by rw [dg_abs]; /-> ⊢ (if x / 536870912 = 1 then x % 536870912 else 536870912 - x % 536870912) + 1 ≤ 2 ^ 29 + 1 -/ split <;> omega

theorem m_abs (hg : x < M.nM) (hi : i < 8) : limb M.M (M.pa x 3) i = 536870912 + dg_abs (limb M.M (M.pa x 0) i) := by
  refine limb_two (fun i => 536870912 + dg_abs (limb M.M (M.pa x 0) i)) ?_ ((Nat.add_le_add_left abs_top _).trans_lt (by decide))
  --> ⊢ M.M (M.pa x 3 + i / 2) = 4294967296 * (536870912 + dg_abs (limb M.M (M.pa x 0) (2 * (i / 2) + 1))) + (536870912 + dg_abs (limb M.M (M.pa x 0) (2 * (i / 2))))
  simp only [limb, dm one_lt_two, Nat.mul_mod_right, Nat.mul_div_right _ two_pos, (m_word H hg _).2.2 (i / 2) (by omega), Mach.mpair, Nat.reduceLT, Nat.reduceMod, one_ne_zero, ↓reduceIte, dg_abs2, dg_abs]

theorem me_le (hi : i < 8) : dg_up (M.digit k i 0 2) ≤ M.ME k := H.ME k ▸ Nat.succ_le_succ (Nat.div_le_div_right (fold_max (M.digit k · 0 2) hi))

theorem group_ok (hg : x < M.nM) (hk : M.kp_k x = k) (hi : i < 8) (T : Ent (M.digit k i) v (n * 30)) :
    |planes M.M (6 * x + 1) (6 * M.nM) 3 (128 + M.ME k - M.MN x) i - v| ≤ fx_two ((M.ME k + dg_bits n + 101 : ℕ) - 1215) := by
  have b1 : (n + 1 : ℝ) ≤ 2 ^ dg_bits n := mod_cast bits_lt H.dig n
  generalize dg_bits _ = b at *
  --> b : ℕ;  b1 : ↑n + 1 ≤ 2 ^ b
  --> ⊢ |planes M.M (6 * x + 1) (6 * M.nM) 3 (128 + M.ME k - M.MN x) i - v| ≤ fx_two (↑(M.ME k + b + 101) - 1215)
  have A := planes_err H.dig ((H.MH _).trans_lt wrap_lt) (fold_max (fun i => dg_mag (M.MH (8 * x + i))) hi) le_rfl (fun j h => H.MN x ▸ m_limb H hg h hi) (M.ME k)
  --> A : |planes M.M (6 * x + 1) (6 * M.nM) 3 (128 + M.ME k - dg_room (fold dg_max 8 fun i => dg_mag (M.MH (8 * x + i)))) i - val (M.MH (8 * x + i)) (M.ML (8 * x + i)) * fx_two (↑(M.ME k) - 1024)| ≤ fx_two (↑(M.ME k) - 1024 - ↑(dg_room (fold dg_max 8 fun i => dg_mag (M.MH (8 * x + i)))) - 30 * ↑3)
  have m := me_le H (k := k) hi
  --> m : dg_up (M.digit k i 0 2) ≤ M.ME k
  have B := T.2.1 (M.ME k) (by rw [dg_up] at m; /-> m : M.digit k i 0 2 / 65536 + 1 ≤ M.ME k  ⊢ M.digit k i 0 2 < 65536 * M.ME k -/ omega)
  --> B : Near (M.digit k i (M.ME k)) (2 ^ 95 * (v / fx_two (↑(M.ME k) - 1024))) (↑n * 30)
  rw [← mul_div_cancel₀ (n * 30 : ℝ) (b := 2 ^ 95) (by simp)] at B
  --> B : Near (M.digit k i (M.ME k)) (2 ^ 95 * (v / fx_two (↑(M.ME k) - 1024))) (2 ^ 95 * (↑n * 30 / 2 ^ 95))
  replace B := B.wide (by
    --> ⊢ |v / fx_two (↑(M.ME k) - 1024)| ≤ 1 - 1 / 2 ^ 20
    grw [abs_div, abs_of_pos two_pos', two_sub, div_div_eq_mul_div, div_le_iff₀ two_pos', T.1, up_le, two_le.2 (Nat.cast_le.2 m)]
    --> ⊢ (1 + 1 / 2 ^ 20) * ((1 - 1 / 2 ^ 17) * fx_two ↑(M.ME k)) ≤ (1 - 1 / 2 ^ 20) * fx_two ↑(M.ME k)
    linarith [@two_pos' (M.ME k)])
  --> B : |val (dg_wrap (M.digit k i (M.ME k) 0 / 4294967296) (2 * (M.digit k i (M.ME k) 1 % 281474976710656))) (M.digit k i (M.ME k) 0) - v / fx_two (↑(M.ME k) - 1024)| ≤ ↑n * 30 / 2 ^ 95
  rw [← H.MN, H.MH, H.ML, (dm hi x).1, (dm hi x).2, hk] at A
  --> A : |planes M.M (6 * x + 1) (6 * M.nM) 3 (128 + M.ME k - M.MN x) i - val (let g := k; dg_wrap ((let g := k; M.digit g i (M.ME g) 0) / 4294967296) (2 * (M.digit g i (M.ME g) 1 % 281474976710656))) (let g := k; M.digit g i (M.ME g) 0) * fx_two (↑(M.ME k) - 1024)| ≤ fx_two (↑(M.ME k) - 1024 - ↑(M.MN x) - 30 * ↑3)
  dsimp only at A
  --> A : |… - val (dg_wrap (M.digit k i (M.ME k) 0 / 4294967296) (2 * (M.digit k i (M.ME k) 1 % 281474976710656))) (M.digit k i (M.ME k) 0) * fx_two (↑(M.ME k) - 1024)| ≤ …
  rw [sub_div' two_pos'.ne', abs_div, abs_of_pos two_pos', div_le_iff₀ two_pos'] at B
  --> B : |… * fx_two (↑(M.ME k) - 1024) - v| ≤ ↑n * 30 / 2 ^ 95 * fx_two (↑(M.ME k) - 1024)
  grw [abs_sub_le _ (val _ _ * _), A, B, (@two_le (_ - _ * _) (M.ME k - 1024 - (90 : ℕ))).2 (by push_cast; /-> ⊢ ↑(M.ME k) - 1024 - ↑(M.MN x) - 30 * 3 ≤ ↑(M.ME k) - 1024 - 90 -/ linarith [(M.MN k).cast_nonneg (α := ℝ)])]
  --> ⊢ fx_two (↑(M.ME k) - 1024 - ↑90) + ↑n * 30 / 2 ^ 95 * fx_two (↑(M.ME k) - 1024) ≤ fx_two (↑(M.ME k + b + 101) - 1215)
  rw [show _ - 1215 = (M.ME k - 1024 - (90 : ℕ) + b : ℝ) by push_cast; ring, two_add, @two_sub (_ - _), two_nat, two_nat]
  --> ⊢ fx_two (↑(M.ME k) - 1024) / 2 ^ 90 + … ≤ fx_two (↑(M.ME k) - 1024) / 2 ^ 90 * 2 ^ b
  nlinarith only [b1, @two_pos' (M.ME k - 1024), n.cast_nonneg (α := ℝ)]

theorem row_ok (hk : k < M.nR) (hr : M.RT k / 4096 = r) (f : rw_info r < 2 ^ 63) (e : rw_info r = rw_pack t n c i j)
    (T : ∀ x, Entry M r x t n c i j (μ x)) : M.MRow k μ := by
  replace hr : rw_row (M.r0 + k) = r := by rw [H.RT] at hr; /-> hr : (4096 * rw_row (M.r0 + k) + rw_tag (M.r0 + k) % 4096) / 4096 = r -/ omega
  replace e : rw_info r % 8 = t ∧ rw_info r / 8 % 256 = n ∧ rw_info r / 2048 % 4096 = c ∧ rw_info r / 8388608 % 1048576 = i ∧ rw_info r / 8796093022208 = j := by
    iterate 4 obtain ⟨e, _⟩ := rec_dm e
    --> e✝² : rw_info r / 8 = dg_rec (dg_rec (dg_rec j 1048576 i) 4096 c) 256 n;  right✝³ : rw_info r % 8 = t
    --> e✝¹ : rw_info r / 8 / 256 = dg_rec (dg_rec j 1048576 i) 4096 c;  right✝² : rw_info r / 8 % 256 = n
    --> e✝ : rw_info r / 8 / 256 / 4096 = dg_rec j 1048576 i;  right✝¹ : rw_info r / 8 / 256 % 4096 = c
    --> e : rw_info r / 8 / 256 / 4096 / 1048576 = j;  right✝ : rw_info r / 8 / 256 / 4096 % 1048576 = i
    omega
  have R := H.RW k; have N := H.mg_n k; have L := rw_lo.eq_1 (rw_info r)
  --> R : M.RW k = 1024 * rw_row (M.r0 + k) + rw_lo (rw_info (rw_row (M.r0 + k)))
  --> N : M.mg_n k = (rw_info (rw_row (M.r0 + k)) / 2048 % 4096 + 7) / 8 - rw_lo (rw_info (rw_row (M.r0 + k)))
  --> L : rw_lo (rw_info r) = if rw_info r % 8 = 0 then (rw_info r / 2048 % 4096 - 1) / 8 else 0
  simp only [hr, e] at R N L
  --> R : M.RW k = 1024 * r + rw_lo (rw_info r);  N : M.mg_n k = (c + 7) / 8 - rw_lo (rw_info r)
  --> L : rw_lo (rw_info r) = if t = 0 then (c - 1) / 8 else 0
  generalize rw_lo _ = l at *
  --> l : ℕ;  R : M.RW k = 1024 * r + l;  N : M.mg_n k = (c + 7) / 8 - l
  --> L : l = if t = 0 then (c - 1) / 8 else 0
  have : t = 0 ∧ l = (c - 1) / 8 ∨ l = 0 := by split at L <;> omega
  replace R : M.RW k % 1024 = l ∧ M.RW k / 1024 = r := by have := e.2.2.1; clear e; /-> this : rw_info r / 2048 % 4096 = c -/ omega
  have E {u y} (hu : u < M.mg_n k) (hy : y < 8) : Ent (M.digit (M.mg_o k + u) (dg_sw y)) (μ (8 * (l + u) + y)) (n * 30) := by
    simp only [funext₂ (H.digit _ _), H.mg.dec hk hu, R, Nat.add_sub_cancel_left, H.entry, e, sw_lt hy]
    generalize _ + y = x
    --> x : ℕ  ⊢ (long)
    specialize T x
    --> T : Entry M r x t n c i j (μ x)  ⊢ (long)
    unfold Entry at T
    by_cases h : c ≤ x ∨ t = 0 ∧ x + 1 < c ∨ 2 < t ∧ rw_ht (if t = 3 then rw_at r else rw_at r / 4096 + 16 * x) ≤ if t = 3 then x else rw_at r % 4096 <;> simp only [h, ↓reduceIte] at T ⊢
    --> h : c ≤ x ∨ t = 0 ∧ x + 1 < c ∨ 2 < t ∧ rw_ht (if t = 3 then rw_at r else rw_at r / 4096 + 16 * x) ≤ if t = 3 then x else rw_at r % 4096
    --> T : μ x = 0  ⊢ Ent (fun a b => 0) (μ x) (↑n * 30)
    exacts [T ▸ ent_zero (by positivity), terms_ent H T]
  have G {u y x} (hu : u < M.mg_n k) (hy : y < M.kp_n (M.mg_o k + u)) (hx : M.kp_o (M.mg_o k + u) + y = x) :
      M.col x = l + u ∧ x < M.nM ∧ M.MT x / 17179869184 = M.RT k % 4096 ∧ M.MGroup x μ := by
    have a := H.mg.lt hk hu; have b := hx ▸ H.nM ▸ H.kp.lt a hy; have d := hx ▸ H.kp.dec a hy
    --> a : M.mg_o k + u < M.mg_o M.nR;  b : x < M.nM;  d : M.kp_k x = M.mg_o k + u
    have K := H.MT x
    --> K : M.MT x = let g := M.kp_k x; let k := M.mg_k g; 17179869184 * (M.RT k % 4096) + 16777216 * (M.RW k % 1024 + (g - M.mg_o k)) + 4096 * (M.ME g + dg_bits (rw_info (M.RW k / 1024) / 8 % 256) + 101) + (128 + M.ME g - M.MN x)
    simp only [d, H.mg.dec hk hu, R, e, Nat.add_sub_cancel_left] at K
    --> K : M.MT x = 17179869184 * (M.RT k % 4096) + 16777216 * (l + u) + 4096 * (M.ME (M.mg_o k + u) + dg_bits n + 101) + (128 + M.ME (M.mg_o k + u) - M.MN x)
    simp only [Mach.MGroup, Mach.mv, Mach.col, head_eq K (by have := H.tabok.1 _ a; have := bits_top H.dig (x := n) (by omega); have := e.2.2.1; clear e K R; omega), b, true_and]
    --> ⊢ ∀ l_1 < 8, |planes M.M (6 * x + 1) (6 * M.nM) 3 (128 + M.ME (M.mg_o k + u) - M.MN x) (dg_sw l_1) - μ (8 * (l + u) + l_1)| ≤ fx_two (↑(M.ME (M.mg_o k + u) + dg_bits n + 101) - 1215)
    exact fun i h => group_ok H b d (sw_lt h).1 (E hu h)
  simp only [Mach.MRow, H.RO, H.mg.succ, mem_Ico]
  --> ⊢ (∀ (g : ℕ), M.kp_o (M.mg_o k) ≤ g ∧ g < M.kp_o (M.mg_o k + M.mg_n k) → g < M.nM ∧ M.MT g / 17179869184 = M.RT k % 4096 ∧ M.MGroup g μ) ∧ ∀ (n : ℕ) (x : Vec), ∑ i ∈ range (8 * n), μ i * x i = ∑ x_1 ∈ Ico (M.kp_o (M.mg_o k)) (M.kp_o (M.mg_o k + M.mg_n k)), if n ≤ M.col x_1 then 0 else ∑ l ∈ range 8, μ (8 * M.col x_1 + l) * x (8 * M.col x_1 + l)
  refine ⟨fun x h => ?_, fun m x => ?_⟩
  --> x : ℕ;  h : M.kp_o (M.mg_o k) ≤ x ∧ x < M.kp_o (M.mg_o k + M.mg_n k)
  --> ⊢ x < M.nM ∧ M.MT x / 17179869184 = M.RT k % 4096 ∧ M.MGroup x μ
  · obtain ⟨a, b, y, hy, e⟩ := H.kp.find (H.mg.succ k ▸ H.mg.mono hk) h.1 h.2
    --> a : M.mg_o k ≤ M.kp_k x;  b : M.kp_k x < M.mg_o k + M.mg_n k;  y : ℕ;  hy : y < M.kp_n (M.kp_k x)
    --> e : M.kp_o (M.kp_k x) + y = x
    obtain ⟨u, a⟩ := Nat.le.dest a
    --> u : ℕ;  a : M.mg_o k + u = M.kp_k x
    exact (G (u := u) (by omega) (a ▸ hy) (a ▸ e)).2
  --> m : ℕ;  x : Vec  ⊢ ∑ i ∈ range (8 * m), μ i * x i = ∑ x_1 ∈ …, if m ≤ M.col x_1 then 0 else …
  let F (c) := ∑ l ∈ range 8, μ (8 * c + l) * x (8 * c + l)
  have S (m) : ∑ i ∈ range (8 * m), μ i * x i = ∑ c ∈ range m, F c := by
    induction' m with m ih; /-> ⊢ ∑ i ∈ range (8 * 0), μ i * x i = ∑ c ∈ range 0, F c -/ · rfl
    --> ih : ∑ i ∈ range (8 * m), μ i * x i = ∑ c ∈ range m, F c
    --> ⊢ ∑ i ∈ range (8 * (m + 1)), μ i * x i = ∑ c ∈ range (m + 1), F c
    rw [Nat.mul_succ, sum_range_add, ih, sum_range_succ _ m]
  rw [S, sum_Ico_eq_sum_range, H.kp.sum_eq fun g => if m ≤ M.col g then 0 else F (M.col g), ← sum_subset (inter_subset_right (s₁ := Ico l (l + M.mg_n k))), ← sum_ite_mem, sum_Ico_eq_sum_range, Nat.add_sub_cancel_left]
  --> ⊢ (∑ k ∈ range (M.mg_n k), if l + k ∈ range m then F (l + k) else 0) = ∑ i ∈ range (M.mg_n k), ∑ e ∈ range (M.kp_n (M.mg_o k + i)), if m ≤ M.col (M.kp_o (M.mg_o k + i) + e) then 0 else F (M.col (M.kp_o (M.mg_o k + i) + e))
  · refine sum_congr rfl fun u hu => ?_
    --> u : ℕ;  hu : u ∈ range (M.mg_n k)
    --> ⊢ (if l + u ∈ range m then F (l + u) else 0) = ∑ e ∈ range (M.kp_n (M.mg_o k + u)), if m ≤ M.col (M.kp_o (M.mg_o k + u) + e) then 0 else F (M.col (M.kp_o (M.mg_o k + u) + e))
    simp only [mem_range] at hu ⊢
    --> hu : u < M.mg_n k  ⊢ (if l + u < m then F (l + u) else 0) = …
    have K := H.kp_n (M.mg_o k + u)
    --> K : M.kp_n (M.mg_o k + u) = if 32 < M.ME (M.mg_o k + u) then 1 else 0
    split_ifs at K with h
    --> h : 32 < M.ME (M.mg_o k + u);  K : M.kp_n (M.mg_o k + u) = 1
    · simp only [K, sum_range_one, (G hu (K ▸ one_pos) rfl).1, ← not_lt, ite_not]
    --> h : ¬32 < M.ME (M.mg_o k + u);  K : M.kp_n (M.mg_o k + u) = 0
    rw [K, show F _ = 0 from sum_eq_zero fun y hy => mul_eq_zero_of_left ((E hu (mem_range.1 hy)).2.2 (by
      --> y : ℕ;  hy : y ∈ range 8  ⊢ M.digit (M.mg_o k + u) (dg_sw y) 0 2 < 2097152
      have := me_le H (k := M.mg_o k + u) (sw_lt (mem_range.1 hy)).1; rw [dg_up] at this; clear * - this h; omega)) _, ite_self]; /-> ⊢ 0 = ∑ e ∈ range 0, if m ≤ M.col (M.kp_o (M.mg_o k + u) + e) then 0 else F (M.col (M.kp_o (M.mg_o k + u) + e)) -/ rfl
  --> ⊢ ∀ x ∈ range m, x ∉ Ico l (l + M.mg_n k) ∩ range m → F x = 0
  exact fun g a b => sum_eq_zero fun y hy => mul_eq_zero_of_left ((if_pos (or_assoc.1 (.inl (by clear * - a b hy N this; simp at a b hy; omega)))).mp (T _)) _

end
end Potts.Fast.Tab
end

section -- Fast.Bound
/-! The table `B`. -/
namespace Potts.Fast.Rn
noncomputable section
open Numerics Finset

variable {M : Mach} {a b c d e f g h i j k l m n p r s t u v w z unit cut : ℕ} {X Y ε δ : ℝ} {x y μ α : Vec} {P D D' : ℕ → ℕ}

def len (M : Mach) (k : ℕ) : ℕ → ℕ
  | 0 | 3 => M.nC k | 1 => 3 * (M.nK k * M.nC k) | 2 => 8 * M.nG k * M.nC k | 4 | 6 => 8 * M.nG k | 5 | 8 => M.nG k | 7 => M.nseg k | 13 => M.nG k + 1 | _ => 0

theorem grid (hc : c < m) (h : l < n) : n * c + l < n * m ∧ (n * c + l) / n = c ∧ (n * c + l) % n = l :=
  ⟨by linarith [Nat.mul_le_mul_left n (show c + 1 ≤ m from hc)], (Nat.div_mod_unique h.pos).2 ⟨add_comm .., h⟩⟩

theorem coef_le (H : M.Ok) (C : Coef r X) : |X| ≤ lw (64 * M.expo r + 3) (-1536) := by
  have K {a w X} (h : fx_near a w X = 1) : |X| ≤ lw (64 * (w / 2 % 2147483648 : ℕ) + 1) (-512) := by
    have A := near_apx h
    --> A : Apx a (w / 4294967296) (fx_sg w * X * fx_two (512 - ↑(w / 2 % 2147483648) / 1024)) 2
    have B := (abs_sub_abs_le_abs_sub ..).trans ((abs_sub_comm ..).trans_le A.2.2)
    --> B : |fx_sg w * X * fx_two (512 - ↑(w / 2 % 2147483648) / 1024)| - |fx_real a (w / 4294967296)| ≤ 2 / 2 ^ 96
    rw [abs_mul, abs_mul, abs_sg, abs_of_pos two_pos'] at B
    --> B : 1 * |X| * fx_two (512 - ↑(w / 2 % 2147483648) / 1024) - |fx_real a (w / 4294967296)| ≤ 2 / 2 ^ 96
    generalize w / 2 % _ = e at *
    --> e : ℕ;  A : Apx a (w / 4294967296) (fx_sg w * X * fx_two (512 - ↑e / 1024)) 2
    --> B : 1 * |X| * fx_two (512 - ↑e / 1024) - |fx_real a (w / 4294967296)| ≤ 2 / 2 ^ 96
    --> ⊢ |X| ≤ lw (64 * ↑e + 1) (-512)
    refine le_of_mul_le_mul_right ?_ (@two_pos' (512 - e / 1024))
    --> ⊢ |X| * fx_two (512 - ↑e / 1024) ≤ lw (64 * ↑e + 1) (-512) * fx_two (512 - ↑e / 1024)
    rw [lw, ← two_add]
    --> ⊢ |X| * fx_two (512 - ↑e / 1024) ≤ fx_two (↑(64 * ↑e + 1) / 65536 + ↑(-512) + (512 - ↑e / 1024))
    refine le_trans ?_ (Real.add_one_le_exp _)
    --> ⊢ |X| * fx_two (512 - ↑e / 1024) ≤ fx_ln * (↑(64 * ↑e + 1) / 65536 + ↑(-512) + (512 - ↑e / 1024)) + 1
    push_cast [fx_ln]; /-> ⊢ |X| * fx_two (512 - ↑e / 1024) ≤ Real.log 2 * ((64 * ↑e + 1) / 65536 + -512 + (512 - ↑e / 1024)) + 1 -/ linarith [A.le, Real.log_two_gt_d9]
  obtain ⟨x, y, z, A, B, C, rfl⟩ := C
  --> x y z : ℝ;  A : fx_near (sl_va (r % 2048)) (sl_vw (r % 2048)) x = 1
  --> B : fx_near (sl_va (r / 2048 % 8192)) (sl_vw (r / 2048 % 8192)) y = 1
  --> C : fl_is (r / 16777216 % 1048576) z = 1  ⊢ |x * y * z| ≤ lw (64 * ↑(M.expo r) + 3) (-1536)
  grw [abs_mul, abs_mul, K A, K B, K C, H.expo]; /-> ⊢ lw (64 * ↑(sl_vw (r % 2048) / 2 % 2147483648) + 1) (-512) * lw (64 * ↑(sl_vw (r / 2048 % 8192) / 2 % 2147483648) + 1) (-512) * lw (64 * ↑(fl_w (r / 16777216 % 1048576) / 2 % 2147483648) + 1) (-512) ≤ lw (64 * ↑(sl_vw (r % 2048) / 2 % 2147483648 + sl_vw (r / 2048 % 8192) / 2 % 2147483648 + fl_w (r / 16777216 % 1048576) / 2 % 2147483648) + 3) (-1536) -/ logs

theorem abs_limb (h : n ≤ 2 ^ 30) : |(n - 2 ^ 29 : ℝ)| ≤ dg_abs n - 1 := by
  have : |(n - 2 ^ 29 : ℤ)| ≤ dg_abs n - 1 := by rw [abs_le, dg_abs]; /-> ⊢ -(↑((if n / 536870912 = 1 then n % 536870912 else 536870912 - n % 536870912) + 1) - 1) ≤ ↑n - 2 ^ 29 ∧ ↑n - 2 ^ 29 ≤ ↑((if n / 536870912 = 1 then n % 536870912 else 536870912 - n % 536870912) + 1) - 1 -/ split <;> omega
  rify at this; linarith

/-- What the eight products of the matrix group `m` add to the value (`t = 0`) or to the error (`t = 8`). -/
def gb (M : Mach) (t k i m : ℕ) := ∑ l ∈ range 8, (dg_abs (limb M.M (M.pa m 0) (dg_sw l)) * lw 0 ((M.MT m % 4096 : ℕ) - 1181) * M.bd t k (8 * M.col m + l) i
  + lw 0 ((M.MT m / 4096 % 4096 : ℕ) - 1215) * M.bd 0 k (8 * M.col m + l) i)

def huge (n : ℕ) := if n < 4503599627370496 then n else 2 ^ n
theorem huge_le (n) : n ≤ huge n ∧ huge n ≤ 2 ^ n := by have := n.lt_two_pow_self; rw [huge]; /-> this : n < 2 ^ n  ⊢ (n ≤ if n < 4503599627370496 then n else 2 ^ n) ∧ (if n < 4503599627370496 then n else 2 ^ n) ≤ 2 ^ n -/ split <;> omega
theorem huge_sum {ι} (s : Finset ι) (f : ι → ℕ) : ∑ i ∈ s, huge (f i) ≤ huge (∑ i ∈ s, f i) := by
  refine le_sum_of_subadditive (N := ℕᵒᵈ) huge (Nat.zero_le _) (fun a b => (?_ : huge a + huge b ≤ huge (a + b))) s f
  --> a b : ℕ  ⊢ huge a + huge b ≤ huge (a + b)
  obtain rfl | rfl | h : a = 0 ∨ b = 0 ∨ a ≠ 0 ∧ b ≠ 0 := by omega
  --> ⊢ huge 0 + huge b ≤ huge (0 + b)
  iterate 2 · simp [huge]
  rw [huge.eq_1 (a + b)]; split
  --> h✝ : a + b < 4503599627370496  ⊢ huge a + huge b ≤ a + b
  · rw [huge, huge, if_pos, if_pos] <;> omega
  --> h✝ : ¬a + b < 4503599627370496  ⊢ huge a + huge b ≤ 2 ^ (a + b)
  grw [(huge_le a).2, (huge_le b).2, pow_add]; /-> ⊢ 2 ^ a + 2 ^ b ≤ 2 ^ a * 2 ^ b -/ exact Nat.add_le_mul (Nat.one_lt_two_pow h.1) (Nat.one_lt_two_pow h.2)

def units (d f e : ℕ) := if f < 57344 ∧ e < 49152 then fx_hi d (fx_th (65535 - f)) + (if e = 0 then 7 else fx_th (49151 - e) / 65536 + 7) else 4503599627370496 + max f e

theorem units_le (H : M.Ok) (A : X ≤ d) (B : X ≤ 2 ^ 64) (C : 0 ≤ X) : X / 2 ^ 64 * lw (64 * (f + 1)) 0 + lw (64 * (e + 1)) 0 ≤ huge (units d f e) := by
  rw [units]; split
  --> h✝ : f < 57344 ∧ e < 49152
  --> ⊢ … ≤ ↑(huge (fx_hi d (fx_th (65535 - f)) + if e = 0 then 7 else fx_th (49151 - e) / 65536 + 7))
  next h =>
    --> h : f < 57344 ∧ e < 49152
    have K (e k n : ℕ) (h : e + 1 + k + 1024 * n = 65536 := by omega) : lw (64 * (e + 1)) 0 ≤ (fx_th k / 2 ^ n + 2 : ℕ) :=
      le_trans (by logs h) (min_eq_left (show k ≤ 98399 by omega) ▸ th_le H k n)
    have : lw (64 * (e + 1)) 0 + 5 ≤ (if e = 0 then 7 else fx_th (49151 - e) / 65536 + 7 : ℕ) := by
      split_ifs with h
      --> h : e = 0  ⊢ lw (64 * (↑e + 1)) 0 + 5 ≤ ↑7
      · grw [show lw _ 0 ≤ lw 0 (1 : ℕ) by logs h, lw_nat]; /-> ⊢ 2 ^ 1 + 5 ≤ ↑7 -/ norm_num
      --> h : ¬e = 0  ⊢ lw (64 * (↑e + 1)) 0 + 5 ≤ ↑(fx_th (49151 - e) / 65536 + 7)
      · grw [K e (49151 - e) 16]; /-> ⊢ ↑(fx_th (49151 - e) / 2 ^ 16 + 2) + 5 ≤ ↑(fx_th (49151 - e) / 65536 + 7) -/ norm_cast
    grw [← (huge_le _).1, K f (65535 - f) 0, pow_zero, Nat.div_one, Nat.cast_add, Nat.cast_add, ← this, Nat.cast_two]
    --> ⊢ X / 2 ^ 64 * (↑(fx_th (65535 - f)) + 2) + lw (64 * (↑e + 1)) 0 ≤ ↑(fx_hi d (fx_th (65535 - f))) + (lw (64 * (↑e + 1)) 0 + 5)
    generalize fx_th (65535 - f) = n
    --> n : ℕ  ⊢ X / 2 ^ 64 * (↑n + 2) + lw (64 * (↑e + 1)) 0 ≤ ↑(fx_hi d n) + (lw (64 * (↑e + 1)) 0 + 5)
    linarith only [(prod64 d n).2, B, mul_le_mul_of_nonneg_right A n.cast_nonneg]
  --> h✝ : ¬(f < 57344 ∧ e < 49152)
  --> ⊢ X / 2 ^ 64 * lw (64 * (↑f + 1)) 0 + lw (64 * (↑e + 1)) 0 ≤ ↑(huge (4503599627370496 + max f e))
  generalize h : _ + max f e = n
  --> n : ℕ;  h : 4503599627370496 + max f e = n
  --> ⊢ X / 2 ^ 64 * lw (64 * (↑f + 1)) 0 + lw (64 * (↑e + 1)) 0 ≤ ↑(huge n)
  grw [huge, if_neg (by omega), B, div_self (by simp), one_mul, Nat.cast_pow, Nat.cast_two, ← lw_nat, show lw 0 n = lw 0 (1 : ℕ) * lw 0 (n - 1) by logs, lw_nat, pow_one, two_mul]
  --> ⊢ lw (64 * (↑f + 1)) 0 + lw (64 * (↑e + 1)) 0 ≤ lw 0 (↑n - 1) + lw 0 (↑n - 1)
  gcongr <;> logs h

namespace Fwd
variable (F : Fwd M k)
include F

theorem size (hi : i < len M k n) (h : a = n ∧ n < 16 ∨ a = 8 + n ∧ 0 < n ∧ n < 8) : i < M.size (16 * k + a) := by
  have := F.ge
  --> this : M.nB ≤ k
  rw [F.H.size, if_neg (by omega), show (16 * k + a) / 16 = k by omega, show (16 * k + a) % 16 = a by omega, F.H.sz]
  --> ⊢ i < if a = 0 then M.nC k else if a = 8 then M.nG k else if a % 8 = 5 then M.nG k + a / 8 else if a % 8 = 1 then 3 * (M.nK k * M.nC k) else if a % 8 = 2 then 8 * M.nG k * M.nC k else if a % 8 = 3 then M.nC k else if a % 8 = 7 then M.nseg k else 8 * M.nG k
  obtain ⟨rfl, _⟩ | ⟨rfl, _, _⟩ := h <;> [interval_cases a; interval_cases n] <;> first | exact hi | exact Nat.lt_succ_of_lt hi | cases hi

theorem before (hp : M.start v j ≤ p) (a n) (hi : i < len M k n) (h : (a = n ∧ n < 16 ∨ a = 8 + n ∧ 0 < n ∧ n < 8) ∧ 16 * k + a < 16 * v + j := by omega) : M.start k a + i < p := by
  have := F.size hi h.1
  --> this : i < M.size (16 * k + a)
  have := F.H.bi.lt (e := i / 8) h.2 (by rw [F.H.bi_n]; /-> ⊢ i / 8 < (M.size (16 * k + a) + 7) / 8 -/ omega)
  --> this : M.bi_o (16 * k + a) + i / 8 < M.bi_o (16 * v + j)
  rw [F.H.start] at *; /-> hp : 8 * M.bi_o (16 * v + j) ≤ p  ⊢ 8 * M.bi_o (16 * k + a) + i < p -/ omega

theorem rd (hp : M.start v j ≤ p) (a n) (hi : i < len M k n) (h : (a = n ∧ n < 16 ∨ a = 8 + n ∧ 0 < n ∧ n < 8) ∧ 16 * k + a < 16 * v + j := by omega) :
    below M.B p (M.start k a + i) = M.bound k a i ∧ M.get p k a i = M.bound k a i := by
  simp only [Mach.get, ← F.H.start, F.H.bound, and_self, below_eq (F.before hp a n hi h)]

theorem look (t j n) (hi : i < len M k n) (h : (t = 0 ∨ t = 8) ∧ 0 < j ∧ j < 8 ∧ (n = j ∨ n = t + j) := by omega) :
    M.bound k (t + j) i = M.look (M.start k (t + j) + i) i k t j := by
  have s := F.size (a := t + j) hi (by omega)
  --> s : i < M.size (16 * k + (t + j))
  have := F.lt
  --> this : k < M.nS
  rw [F.H.bound, F.H.B, F.H.start, Nat.mul_add_div (by decide), F.H.bi.dec (by omega) (by rw [F.H.bi_n]; /-> ⊢ i / 8 < (M.size (16 * k + (t + j)) + 7) / 8 -/ omega)]
  --> ⊢ (let x := 16 * k + (t + j); let i_1 := 8 * M.bi_o (16 * k + (t + j)) + i - 8 * M.bi_o x; let k_1 := x / 16; let t_1 := 8 * (x / 8 % 2); if M.size x ≤ i_1 then 0 else M.look (8 * M.bi_o (16 * k + (t + j)) + i) i_1 k_1 t_1 (x % 8)) = M.look (8 * M.bi_o (16 * k + (t + j)) + i) i k t j
  simp only [Nat.add_sub_cancel_left, s.not_ge, if_false]
  --> ⊢ M.look (8 * M.bi_o (16 * k + (t + j)) + i) i ((16 * k + (t + j)) / 16) (8 * ((16 * k + (t + j)) / 8 % 2)) ((16 * k + (t + j)) % 8) = …
  congr 1 <;> omega

theorem place_le (hl : l < 8 * M.nG k) (h : M.nin k < M.nseg k) (e : l / 8 = g) (on : Lev ≠ 0) :
    65536 * (Rho + 512 - dg_eps Lev) - M.bound k 12 l ≤ M.bound k 13 (M.nG k) := by
  rw [F.look 8 5 13 (Nat.lt_succ_self _)]
  --> ⊢ … ≤ M.look (M.start k (8 + 5) + M.nG k) (M.nG k) k 8 5
  refine ((fold_max (i := l) _ (by rwa [min_eq_right (by omega), mul_one])).trans_eq' ?_).trans (if_neg (lt_irrefl _)).ge
  --> ⊢ M.place (M.start k (8 + 5) + M.nG k) k l = …
  have hp := Nat.le_add_right (M.start k 13) (M.nG k)
  --> hp : M.start k 13 ≤ M.start k 13 + M.nG k
  have hg : g < M.nG k := by omega
  simp only [Mach.place, e, F.rd hp 8 8 hg, F.rd hp 5 5 hg, F.rd hp 12 4 hl, if_neg on]

variable (T : t = 0 ∨ t = 8)
include T

theorem lane_le (hc : c < M.nC k) (hl : l < 8 * M.nG k) : M.bound k (t + 2) (8 * M.nG k * c + l) ≤ M.bound k (t + 4) l + M.bound k (t + 3) c := by
  have hp := Nat.le_add_right (M.start k (t + 4)) l
  --> hp : M.start k (t + 4) ≤ M.start k (t + 4) + l
  rw [F.look t 4 4 hl, ← Nat.sub_le_iff_le_add]
  --> ⊢ M.bound k (t + 2) (8 * M.nG k * c + l) - M.bound k (t + 3) c ≤ M.look (M.start k (t + 4) + l) l k t 4
  exact (fold_max _ hc).trans_eq' (by rw [(F.rd hp (t + 2) 2 (grid hc hl).1).1, (F.rd hp (t + 3) 3 hc).1])

theorem eight_le (hg : g < M.nG k) : ∑ l ∈ range 8, lw (M.bound k (t + 4) (8 * g + l)) 0 ≤ lw (M.bound k (t + 5) g) 0 := by
  rw [(F.look t 5 5 hg).trans (if_pos hg)]
  --> ⊢ … ≤ lw (↑(M.eight (M.start k (t + 5) + g) (M.start k (t + 4) + 8 * g))) 0
  simp (disch := decide) only [Mach.eight, Mach.two, add_assoc, fun l h => (F.rd (Nat.le_add_right (M.start k (t + 5)) g) (t + 4) 4 (grid (l := l) hg h).1).1]
  --> ⊢ … ≤ lw (↑(dg_lse (dg_lse (dg_lse (M.bound k (t + 4) (8 * g + 0)) (M.bound k (t + 4) (8 * g + (0 + 1)))) (dg_lse (M.bound k (t + 4) (8 * g + 2)) (M.bound k (t + 4) (8 * g + (2 + 1))))) (dg_lse (dg_lse (M.bound k (t + 4) (8 * g + 4)) (M.bound k (t + 4) (8 * g + (4 + 1)))) (dg_lse (M.bound k (t + 4) (8 * g + 6)) (M.bound k (t + 4) (8 * g + (6 + 1))))))) 0
  have K {a b : ℕ} := lse_lw F.H (le_refl (lw a 0)) (le_refl (lw b 0))
  --> K : ∀ {a b : ℕ}, lw (↑a) 0 + lw (↑b) 0 ≤ lw (↑(dg_lse a b)) 0
  refine (lse_lw F.H (lse_lw F.H K K) (lse_lw F.H K K)).trans_eq' ?_
  --> ⊢ lw (↑(M.bound k (t + 4) (8 * g + 0))) 0 + lw (↑…) 0 + (lw (↑(M.bound k (t + 4) (8 * g + 2))) 0 + lw (↑…) 0) + (lw (↑(M.bound k (t + 4) (8 * g + 4))) 0 + lw (↑…) 0 + (lw (↑(M.bound k (t + 4) (8 * g + 6))) 0 + lw (↑…) 0)) = ∑ l ∈ range 8, lw (↑(M.bound k (t + 4) (8 * g + l))) 0
  simp only [sum_range_succ, sum_range_zero, Nat.reduceAdd, zero_add, add_assoc]

theorem top_le (hl : l < 8 * M.nG k) : M.bound k (t + 4) l ≤ M.bound k (t + 5) (l / 8) := by
  simpa [lw_le, Nat.div_add_mod] using (single_le_sum (fun _ _ => lw_pos.le) (mem_range.2 (l.mod_lt (by decide)))).trans (F.eight_le T (g := l / 8) (by omega))

theorem minis (hg : g < M.nG k) (e : M.start k (t + 6) + 8 * g = r) : (M.B (r + 6) = M.bound k 5 g ∧ M.B (r + 7) = M.bound k (t + 5) g) ∧ Head M.B r ∧
    ∀ l < 8, ∃ n ≤ 2 ^ 31 + 1, limb M.B r l = 536870912 + n ∧ lw (M.bound k (t + 4) (8 * g + l) - M.bound k (t + 5) g) 31 ≤ n := by
  have hp (d) : M.start k (t + 6) ≤ r + d := by omega
  have E (d) (h : d < 8) : M.B (r + d) = M.minis (r + d) (8 * g + d) k t (M.bound k (t + 5) g) d := by
    simpa only [Mach.look, Nat.reduceEqDiff, ↓reduceIte, F.H.bound k (t + 6), ← F.H.start, ← add_assoc (M.start ..), e, grid hg h, F.rd (hp d) (t + 5) 5 hg] using F.look t 6 6 (grid hg h).1
  refine ⟨⟨?_, E 7 (by decide)⟩, ?_, fun l h => ⟨_, ?_, limb_two (fun l => 536870912 + (fx_th (min ((M.bound k (t + 5) g - M.bound k (t + 4) (8 * g + l)) / 64) 98399) / 8589934592 + 2)) ?_ ?_, ?_⟩⟩
  --> ⊢ M.B (r + 6) = M.bound k 5 g
  · simp only [E 6 (by decide), Mach.minis, Nat.reduceLT, Nat.reduceEqDiff, ↓reduceIte, @grid g 6 _ 8 hg (by decide), F.rd (hp 6) 5 5 hg]
  --> ⊢ Head M.B r
  · simp (disch := omega) only [Head, E 4 (by decide), Mach.minis, lt_irrefl, ↓reduceIte, below_eq, Nat.reduceSubDiff, Nat.add_sub_cancel]
  rotate_left
  --> l : ℕ;  h : l < 8
  --> ⊢ M.B (r + l / 2) = 4294967296 * (536870912 + (fx_th (min ((M.bound k (t + 5) g - M.bound k (t + 4) (8 * g + (2 * (l / 2) + 1))) / 64) 98399) / 8589934592 + 2)) + (536870912 + (fx_th (min ((M.bound k (t + 5) g - M.bound k (t + 4) (8 * g + 2 * (l / 2))) / 64) 98399) / 8589934592 + 2))
  · have h : l / 2 < 4 := by omega
    simp (disch := omega) only [E, Mach.minis, if_pos h, Mach.mini, grid hg, fun d l h => (F.rd (hp d) (t + 4) 4 (grid (l := l) hg h).1).2]
  rotate_left
  --> l : ℕ;  h : l < 8
  --> ⊢ … ≤ ↑(fx_th (min ((M.bound k (t + 5) g - M.bound k (t + 4) (8 * g + l)) / 64) 98399) / 8589934592 + 2)
  · have := F.top_le T (grid hg h).1
    --> this : M.bound k (t + 4) (8 * g + l) ≤ M.bound k (t + 5) ((8 * g + l) / 8)
    rw [(grid hg h).2.1] at this
    --> this : M.bound k (t + 4) (8 * g + l) ≤ M.bound k (t + 5) g
    exact le_trans (by logs this) (th_le F.H _ 33)
  --> l : ℕ;  h : l < 8
  --> ⊢ fx_th (min ((M.bound k (t + 5) g - M.bound k (t + 4) (8 * g + l)) / 64) 98399) / 8589934592 + 2 ≤ 2 ^ 31 + 1
  all_goals generalize (_ - _) / 64 = n; have := (th_apx F.H.fx n).1; omega

theorem gb_le (hm : m < M.nM) (hg : M.col m < M.nG k) (er : M.start k (t + 6) + 8 * M.col m = r) (hs : M.bound k (t + 7) i ≤ s) (hb : M.bound k 7 i ≤ b) : gb M t k i m ≤
    huge (units (wino M.M M.B (M.pa m 3) r - dg_C) ((65536 * (M.MT m % 4096 + 67) + M.bound k (t + 5) (M.col m) + s - unit) / 64)
      ((65536 * (M.MT m / 4096 % 4096) + M.bound k 5 (M.col m) + b - unit) / 64)) * lw unit (-2239) := by
  obtain ⟨-, A, B⟩ := F.minis T hg er
  --> A : Head M.B r
  --> B : ∀ l < 8, ∃ n ≤ 2 ^ 31 + 1, limb M.B r l = 536870912 + n ∧ lw (↑(M.bound k (t + 4) (8 * M.col m + l)) - ↑(M.bound k (t + 5) (M.col m))) 31 ≤ ↑n
  choose! D B C E using B
  --> D : ℕ → ℕ;  B : ∀ l < 8, D l ≤ 2 ^ 31 + 1;  C : ∀ l < 8, limb M.B r l = 536870912 + D l
  --> E : ∀ l < 8, lw (↑(M.bound k (t + 4) (8 * M.col m + l)) - ↑(M.bound k (t + 5) (M.col m))) 31 ≤ ↑(D l)
  have W := (Tab.m_word F.H hm 3).2.1.dot A fun l h => by grw [Tab.m_abs F.H hm h, C l h, B l h, Tab.abs_top]; /-> l : ℕ;  h : l < 8  ⊢ 536870912 + (2 ^ 29 + 1) + (536870912 + (2 ^ 31 + 1)) < 4294967296 -/ decide
  --> W : ↑(wino M.M M.B (M.pa m 3) r) = ip M.M M.B (M.pa m 3) r + ↑(max 10376293541461622784 (own M.M (M.pa m 3))) + ↑(max 10376293541461622784 (own M.B r)) - 2 ^ 62
  rw [ip, sum_congr (g := fun l => (dg_abs (limb M.M (M.pa m 0) (dg_sw l)) * D l : ℝ)) rfl fun l h => by
    --> W : ↑(wino M.M M.B (M.pa m 3) r) = ∑ i ∈ range 8, (↑(limb M.M (M.pa m 3) (dg_sw i)) - 2 ^ 29) * (↑(limb M.B r i) - 2 ^ 29) + … + … - 2 ^ 62
    --> l : ℕ;  h : l ∈ range 8
    --> ⊢ (↑(limb M.M (M.pa m 3) (dg_sw l)) - 2 ^ 29) * (↑(limb M.B r l) - 2 ^ 29) = ↑(dg_abs (limb M.M (M.pa m 0) (dg_sw l))) * ↑(D l)
    rw [mem_range] at h; rw [Tab.m_abs F.H hm (sw_lt h).1, C l h]; push_cast; ring] at W
  --> W : ↑(wino M.M M.B (M.pa m 3) r) = ∑ l ∈ range 8, ↑(dg_abs (limb M.M (M.pa m 0) (dg_sw l))) * ↑(D l) + … + … - 2 ^ 62
  grw [gb, ← units_le F.H (X := ∑ l ∈ range 8, dg_abs (limb M.M (M.pa m 0) (dg_sw l)) * D l) ?_ ?_ (by positivity), sum_add_distrib, add_mul, ← mul_sum, sum_div, sum_mul, sum_mul]
  --> ⊢ ∑ x ∈ range 8, ↑(dg_abs (limb M.M (M.pa m 0) (dg_sw x))) * lw 0 (↑(M.MT m % 4096) - 1181) * M.bd t k (8 * M.col m + x) i + lw 0 (↑(M.MT m / 4096 % 4096) - 1215) * ∑ i_1 ∈ range 8, M.bd 0 k (8 * M.col m + i_1) i ≤ ∑ i ∈ range 8, ↑(dg_abs (limb M.M (M.pa m 0) (dg_sw i))) * ↑(D i) / 2 ^ 64 * lw (64 * (↑… + 1)) 0 * lw (↑unit) (-2239) + lw (64 * (↑… + 1)) 0 * lw (↑unit) (-2239)
  · generalize M.MT m % _ = e, _ / _ % 4096 = f
    --> e f : ℕ
    --> ⊢ ∑ x ∈ range 8, … * lw 0 (↑e - 1181) * M.bd t k (8 * M.col m + x) i + lw 0 (↑f - 1215) * … ≤ ∑ i ∈ range 8, … * lw (64 * (↑((65536 * (e + 67) + M.bound k (t + 5) (M.col m) + s - unit) / 64) + 1)) 0 * lw (↑unit) (-2239) + lw (64 * (↑((65536 * f + M.bound k 5 (M.col m) + b - unit) / 64) + 1)) 0 * lw (↑unit) (-2239)
    refine add_le_add (sum_le_sum fun l h => ?_) ?_
    --> l : ℕ;  h : l ∈ range 8
    --> ⊢ ↑(dg_abs (limb M.M (M.pa m 0) (dg_sw l))) * lw 0 (↑e - 1181) * M.bd t k (8 * M.col m + l) i ≤ ↑(dg_abs (limb M.M (M.pa m 0) (dg_sw l))) * ↑(D l) / 2 ^ 64 * … * lw (↑unit) (-2239)
    · grw [← E l (mem_range.1 h), div_eq_mul_inv, ← lw_nat, show (lw 0 (64 : ℕ))⁻¹ = lw 0 (-64) by simp [lw, fx_two, Real.exp_neg]]
      --> ⊢ … ≤ … * lw (↑(M.bound k (t + 4) (8 * M.col m + l)) - ↑(M.bound k (t + 5) (M.col m))) 31 * lw 0 (-64) * … * lw (↑unit) (-2239)
      simp only [mul_assoc, bd_eq]; gcongr _ * ?_; /-> ⊢ lw 0 (↑e - 1181) * lw (… + ↑(M.bound k (t + 7) i)) (-1024) ≤ lw (↑(M.bound k (t + 4) (8 * M.col m + l)) - ↑(M.bound k (t + 5) (M.col m))) 31 * (lw 0 (-64) * (… * lw (↑unit) (-2239))) -/ logs hs
    --> ⊢ lw 0 (↑f - 1215) * ∑ i_1 ∈ range 8, M.bd 0 k (8 * M.col m + i_1) i ≤ lw (64 * (↑((65536 * f + M.bound k 5 (M.col m) + b - unit) / 64) + 1)) 0 * lw (↑unit) (-2239)
    grw [sum_le_sum (g := fun l => lw (M.bound k (0 + 4) (8 * M.col m + l)) 0 * lw b (-1024)) fun l _ => by simp only [bd_eq, zero_add]; logs hb, ← sum_mul, F.eight_le (.inl rfl) hg, zero_add]; /-> ⊢ lw 0 (↑f - 1215) * (lw (↑(M.bound k 5 (M.col m))) 0 * lw (↑b) (-1024)) ≤ … -/ logs
  --> ⊢ ∑ l ∈ range 8, ↑(dg_abs (limb M.M (M.pa m 0) (dg_sw l))) * ↑(D l) ≤ ↑(wino M.M M.B (M.pa m 3) r - dg_C)
  · have : dg_C = 16140901064495857664 := if_pos Real.pi_pos
    generalize wino .. = w, ha : max _ (own M.M _) = a, hb : max _ (own M.B _) = b at W ⊢
    --> hb✝ : M.bound k 7 i ≤ b✝;  w a : ℕ;  ha : max 10376293541461622784 (own M.M (M.pa m 3)) = a
    --> hb : max 10376293541461622784 (own M.B r) = b
    --> W : ↑w = ∑ l ∈ range 8, ↑(dg_abs (limb M.M (M.pa m 0) (dg_sw l))) * ↑(D l) + ↑a + ↑b - 2 ^ 62
    --> ⊢ ∑ l ∈ range 8, ↑(dg_abs (limb M.M (M.pa m 0) (dg_sw l))) * ↑(D l) ≤ ↑(w - dg_C)
    replace : w ≤ 16140901064495857664 + (w - dg_C) ∧ 18 * 2 ^ 60 ≤ a + b := by omega
    rify at this; /-> this : ↑w ≤ 16140901064495857664 + ↑(w - dg_C) ∧ 18 * 2 ^ 60 ≤ ↑a + ↑b -/ linarith only [this, W]
  --> ⊢ ∑ l ∈ range 8, ↑(dg_abs (limb M.M (M.pa m 0) (dg_sw l))) * ↑(D l) ≤ 2 ^ 64
  · refine (sum_le_card_nsmul _ _ (2 ^ 61) fun l h => ?_).trans (by norm_num)
    --> l : ℕ;  h : l ∈ range 8  ⊢ ↑(dg_abs (limb M.M (M.pa m 0) (dg_sw l))) * ↑(D l) ≤ 2 ^ 61
    grw [B l (mem_range.1 h), Tab.abs_top]; /-> ⊢ ↑(2 ^ 29 + 1) * ↑(2 ^ 31 + 1) ≤ 2 ^ 61 -/ norm_num

theorem link (hc : c < M.nC k) (hs : s < M.nK k) (e : M.start k (t + 1) + 3 * (M.nK k * c + s) = a) (h : d < 3) : M.B (a + d) = M.link (a + d) (3 * (M.nK k * c + s) + d) k t Lnk d := by
  have K := grid (grid hc hs).1 h
  --> K : 3 * (M.nK k * c + s) + d < 3 * (M.nK k * M.nC k) ∧ (3 * (M.nK k * c + s) + d) / 3 = M.nK k * c + s ∧ (3 * (M.nK k * c + s) + d) % 3 = d
  simpa only [Mach.look, Nat.reduceEqDiff, ↓reduceIte, F.H.bound, ← F.H.start, ← add_assoc (M.start ..), e, K, grid hc hs] using F.look t 1 1 K.1

theorem in_eq (h : i < M.nseg k) (hi : i < M.nin k) (hc : c < M.nC k) (e : M.IN (M.se_o k + i) / 65536 = M.cl_o k + c) :
    M.bound k (t + 7) i = M.bound k (t + 3) c := by
  rw [(F.look t 7 7 h).trans (if_pos hi), e, Nat.add_sub_cancel_left, (F.rd le_self_add _ 3 hc).2]

theorem seg_le (h : i < M.nseg k) (hi : ¬i < M.nin k) (C : ∀ j < Cnt, Coef (Trm j) (α j) ∧ Trm j / 17592186044416 < i) :
    ∑ j ∈ range Cnt, |α j| * lw (M.bound k (t + 7) (Src j)) 0 + (if t = 0 then 0 else (Cnt + 2 : ℕ) * lw (M.bound k 13 (M.nG k) + 64 * Scl i) (-512))
      ≤ lw (M.bound k (t + 7) i) 0 := by
  have hp := Nat.le_add_right (M.start k (t + 7)) i
  --> hp : M.start k (t + 7) ≤ M.start k (t + 7) + i
  rw [(F.look t 7 7 h).trans (if_neg hi)]
  --> ⊢ … ≤ lw (↑(M.seg (M.start k (t + 7) + i) i k t (M.e0 k + i))) 0
  unfold Mach.seg; extract_lets u n v d y
  --> u n v d y : ℕ
  --> ⊢ … ≤ lw (↑(if t = 0 then y else dg_lse y (M.get (M.start k (t + 7) + i) k 13 (M.nG k) + 64 * M.scale k i (M.get (M.start k (t + 7) + i) k 7 i) + dg_lg (n + 1) - 512 * fx_U))) 0
  have : ∑ j ∈ range Cnt, |α j| * lw (M.bound k (t + 7) (Src j)) 0 ≤ lw y 0 := by
    refine (fold_lw (e := -1536) (D := fun j => M.bterm (M.start k (t + 7) + i) i u v d j) F.H fun j hj => ?_).trans (by simp only [y, n, U_eq]; /-> ⊢ lw (↑(fold dg_lse (fl_tm_n (M.e0 k + i)) fun j => M.bterm (M.start k (t + 7) + i) i u v d j)) (-1536) ≤ lw (↑((fold dg_lse (fl_tm_n (M.e0 k + i)) fun j => M.bterm (M.start k (t + 7) + i) i u v d j) - 1536 * 65536)) 0 -/ logs)
    --> j : ℕ;  hj : j < fl_tm_n (M.e0 k + i)
    --> ⊢ … ≤ lw (↑(M.bterm (M.start k (t + 7) + i) i u v d j)) (-1536)
    obtain ⟨A, B⟩ := C j hj
    --> A : Coef (fl_tm (fl_tm_o (M.e0 k + i) + j)) (α j)
    --> B : fl_tm (fl_tm_o (M.e0 k + i) + j) / 17592186044416 < i
    simp only [Mach.bterm, u, v, Nat.add_sub_cancel]
    --> ⊢ … ≤ lw (↑(below M.B (M.start k (t + 7) + i) (M.start k (t + 7) + (i - 1 - fl_tm (fl_tm_o (M.e0 k + i) + j) / 17592186044416)) + 64 * (M.expo (fl_tm (fl_tm_o (M.e0 k + i) + j)) + if fl_tm (fl_tm_o (M.e0 k + i) + j) / 17592186044416 < d then 1025 else 1))) (-1536)
    grw [coef_le F.H A, below_eq (by omega), F.H.start, F.H.bound]
    --> ⊢ lw (64 * ↑(M.expo (fl_tm (fl_tm_o (M.e0 k + i) + j))) + 3) (-1536) * lw (↑(M.B (8 * M.bi_o (16 * k + (t + 7)) + …))) 0 ≤ lw (↑(M.B (8 * M.bi_o (16 * k + (t + 7)) + …) + …)) (-1536)
    split <;> logs
  split
  --> h✝ : t = 0  ⊢ … + 0 ≤ lw (↑y) 0
  · rwa [add_zero]
  --> h✝ : ¬t = 0  ⊢ … + … ≤ lw (↑(dg_lse y …)) 0
  refine lse_lw F.H this ?_
  --> ⊢ ↑(fl_tm_n (M.e0 k + i) + 2) * lw (↑(M.bound k 13 (M.nG k)) + 64 * ↑(M.scale k i (M.bound k 7 i))) (-512) ≤ lw (↑(M.get (M.start k (t + 7) + i) k 13 (M.nG k) + 64 * M.scale k i (M.get (M.start k (t + 7) + i) k 7 i) + dg_lg (n + 1) - 512 * fx_U)) 0
  grw [(F.rd hp 13 13 (Nat.lt_succ_self _)).2, (F.rd hp 7 7 h).2, lg_lw (n := n + 1) F.H le_rfl, U_eq]; /-> ⊢ lw (↑(dg_lg (n + 1))) 0 * … ≤ lw (↑(M.bound k 13 (M.nG k) + 64 * M.scale k i (M.bound k 7 i) + dg_lg (n + 1) - 512 * 65536)) 0 -/ logs
end Fwd

/-- Link `s` of class `c` of sheet `k` reads the results from `f` on of sheet `v`. -/
structure Link (M : Mach) (k c s v f j : ℕ) : Prop extends Fwd M k where
  src : Fwd M v
  hc : c < M.nC k
  hs : s < M.nK k
  hj : j < M.nj (M.cl_o k + c)
  hv : v < k ∧ M.out v + f + M.nj (M.cl_o k + c) ≤ M.nseg v
  eq : M.nG v ≠ 0 ∧ Lnk % 1024 = M.nG v ∧ Lnk / 1024 % 4194304 = f ∧ Lnk / 4294967296 = v

def From (M : Mach) (z k c j s : ℕ) (x : Vec) := Lnk = 0 ∨ ∃ v f, Link M k c s v f j ∧ ∀ i < 8 * M.nG v, M.Lane z v i (f + j) (x i)

/-- The matrix group `m` belongs to link `s`. -/
structure Item (M : Mach) (z k c j s m : ℕ) : Prop extends Fwd M k where
  hc : c < M.nC k
  hs : s < M.nK k
  hm : m < M.nM
  tag : Spn = 1 ∨ M.MT m / 17179869184 = s
  src : ∃ x, From M z k c j s x

def ib (M : Mach) (t k c j s m : ℕ) := if Lnk % 1024 ≤ M.col m then 0 else gb M t (Lnk / 4294967296) (M.out (Lnk / 4294967296) + (Lnk / 1024 % 4194304 + j)) m

theorem Item.abs (I : Item M z k c j s m) (e : g + u = m) (T : t = 0 ∨ t = 8) (hp : M.start k (t + 2) ≤ p) : ib M t k c j s m ≤
    huge (M.absgroup p (if Spn = 1 then 0 else 3) unit (3 * M.nM + g) (M.start k (t + 1) + 3 * (M.nK k * c) + 3 * Led s + 2) u) * lw unit (-2239) := by
  by_cases hg : Lnk % 1024 ≤ M.col m
  --> hg : M.LK (M.lk_o (M.cl_o k + c) + s) % 1024 ≤ M.col m
  · rw [ib, if_pos hg]; /-> ⊢ 0 ≤ ↑(huge (M.absgroup p (if M.span (M.cl_o k + c) = 1 then 0 else 3) unit (3 * M.nM + g) ((M.start k (t + 1) + 3 * (M.nK k * c) + 3 * if M.span (M.cl_o k + c) = 1 then s else 0) + 2) u)) * lw (↑unit) (-2239) -/ positivity
  --> hg : ¬M.LK (M.lk_o (M.cl_o k + c) + s) % 1024 ≤ M.col m
  obtain ⟨x, h | ⟨v, f, L, -⟩⟩ := I.src
  --> x : Vec;  h : M.LK (M.lk_o (M.cl_o k + c) + s) = 0
  · simp [h] at hg
  --> x : Vec;  v f : ℕ;  L : Link M k c s v f j
  rw [L.eq.2.1, not_le] at hg
  --> hg : M.col m < M.nG v
  have em : 6 * ((3 * M.nM + g) % 4294967296 + u % 4294967296 + 1) = M.pa m 3 + 5 := by
    have := I.H.tabok.2.1; have := I.hm; /-> this✝ : M.nM < 1073741824;  this : m < M.nM -/ rw [Mach.pa, Nat.mod_eq_of_lt, Nat.mod_eq_of_lt] <;> omega
  obtain ⟨a, ea⟩ : ∃ a, M.start k (t + 1) + 3 * (M.nK k * c + s) = a := ⟨_, rfl⟩
  obtain ⟨r, er⟩ : ∃ r, M.start v (t + 6) + 8 * M.col m = r := ⟨_, rfl⟩
  have hv := L.hv; have hj := L.hj
  --> hv : v < k ∧ M.out v + f + M.nj (M.cl_o k + c) ≤ M.nseg v;  hj : j < M.nj (M.cl_o k + c)
  have la := I.before hp (t + 1) 1 (grid (grid I.hc I.hs).1 (Nat.lt_succ_self 2)).1
  --> la : M.start k (t + 1) + (Nat.succ 2 * (M.nK k * c + s) + 2) < p
  have lr := L.src.before hp (t + 6) 6 (grid hg (Nat.lt_succ_self 7)).1
  --> lr : M.start v (t + 6) + (Nat.succ 7 * M.col m + 7) < p
  have K {d} := I.link (d := d) T I.hc I.hs ea
  --> K : ∀ {d : ℕ}, d < 3 → M.B (a + d) = M.link (a + d) (3 * (M.nK k * c + s) + d) k t (M.LK (M.lk_o (M.cl_o k + c) + s)) d
  have B (d) (h : d < 2) : M.bound v (t * d + 7) (M.out v + (f + j)) ≤ M.B (a + d) := by
    simp only [K (Nat.lt_succ_of_lt h), Mach.link, grid (grid I.hc I.hs).1 (show d < 3 by omega), grid I.hc I.hs, L.eq, h.ne, if_false, ← add_assoc]
    --> ⊢ M.bound v (t * d + 7) (M.out v + f + j) ≤ M.most (a + d) v (t * d + 7) (M.out v + f) (M.nj (M.cl_o k + c))
    exact (fold_max _ hj).trans_eq' (L.src.rd (v := k) (j := t + 1) (by omega) _ 7 (show _ < M.nseg v by omega) (by interval_cases d <;> omega)).2
  have W := (grid (Nat.lt_succ_self (M.start v (t + 6) + 7)) (L.eq.2.1 ▸ Nat.mod_lt _ (by decide) : M.nG v < 1024)).2
  --> W : (1024 * (M.start v (t + 6) + 7) + M.nG v) / 1024 = M.start v (t + 6) + 7 ∧ (1024 * (M.start v (t + 6) + 7) + M.nG v) % 1024 = M.nG v
  have E : M.start k (t + 1) + 3 * (M.nK k * c) + 3 * Led s + 2 + (if Spn = 1 then 0 else 3) % 4 * (M.MT m / 17179869184) = a + 2 ∧ M.start v (t + 6) + 7 + 8 * M.col m = r + 7 := by
    have := I.tag; clear * - this ea er; /-> this : M.span (M.cl_o k + c) = 1 ∨ M.MT m / 17179869184 = s -/ split <;> omega
  have R : (∀ d ≤ 2, a + d < p) ∧ ∀ d ≤ 7, r + d < p := by clear * - la lr ea er; grind
  simp only [ib, Mach.absgroup, em, (Tab.m_word I.H I.hm 3).1, ← Mach.col.eq_1, E, below_eq (R.1 _ _), below_eq (R.2 _ _), @below_eq _ p a (R.1 0 (by decide)), @below_eq _ p r (R.2 0 (by decide)),
    @K 2 (by decide), Mach.link, L.eq, W, hg.not_ge, (R.1 2 le_rfl).not_ge, (R.2 7 le_rfl).not_ge, (Nat.le_add_left ..).not_gt, Nat.reduceLeDiff, Nat.reduceSubDiff, Nat.add_sub_cancel, or_self, ↓reduceIte, (L.src.minis T hg er).1]
  exact L.src.gb_le T I.hm hg er (mul_one t ▸ B 1 one_lt_two) (B 0 two_pos)

theorem sums_le (H : M.Ok) (A : ∀ unit : ℕ, X ≤ huge (M.quick p l a b c d e f n unit) * lw unit (-2239)) : X ≤ lw (M.sums p l a b c d e f n m) (-1024) := by
  have K (u) : X ≤ lw (M.result u (M.quick p l a b c d e f n u)) (-1024) := by
    grw [A u, Mach.result, huge, U_eq]
    --> ⊢ ↑(if M.quick p l a b c d e f n u < 4503599627370496 then M.quick p l a b c d e f n u else 2 ^ M.quick p l a b c d e f n u) * lw (↑u) (-2239) ≤ lw (↑((u + if M.quick p l a b c d e f n u < 4503599627370496 then dg_lg (M.quick p l a b c d e f n u) else 65536 * M.quick p l a b c d e f n u) - 1215 * 65536)) (-1024)
    generalize M.quick .. = n
    --> A : ∀ (unit : ℕ), X ≤ ↑(huge (M.quick p l a b c d e f n✝ unit)) * lw (↑unit) (-2239)
    --> ⊢ ↑(if n < 4503599627370496 then n else 2 ^ n) * lw (↑u) (-2239) ≤ lw (↑((u + if n < 4503599627370496 then dg_lg n else 65536 * n) - 1215 * 65536)) (-1024)
    split <;> [grw [lg_lw H n.le_succ]; rw [Nat.cast_pow, Nat.cast_two, ← lw_nat]] <;> logs
  have : X ≤ lw (M.again p l a b c d e f n) (-1024) := by rw [Mach.again, ownerT, Mach.search, if_pos rfl]; /-> ⊢ X ≤ lw (↑(M.result ((64 * if (if c = b then n else b) = 0 then 0 else ownerT (M.search p l a b c d e f n (if c = b then n else b)) ((if c = b then n else b) - 1)) - 44 * fx_U) (M.quick p l a b c d e f n ((64 * if (if c = b then n else b) = 0 then 0 else ownerT (M.search p l a b c d e f n (if c = b then n else b)) ((if c = b then n else b) - 1)) - 44 * fx_U)))) (-1024) -/ with_reducible apply K
  simp only [Mach.sums]
  split_ifs <;> first | with_reducible exact this | with_reducible apply K | omega

end
end Potts.Fast.Rn
end

section -- Fast.Mod
/-! Sums modulo 2^54. -/
namespace Potts.Fast
noncomputable section
open Numerics Finset

variable {a b c d k n x cut : ℕ} {X Y ε δ : ℝ}

def M54 (a : ℕ) (X ε : ℝ) := ∃ k : ℤ, |a - 2 ^ 54 * k - X| ≤ ε
namespace M54
theorem sum {ι} {s : Finset ι} {D : ι → ℕ} {v : ι → ℝ} (h : ∀ i ∈ s, M54 (D i) (v i) ε) : M54 (∑ i ∈ s, D i) (∑ i ∈ s, v i) (#s * ε) := by
  choose! k h using h
  --> k : ι → ℤ;  h : ∀ i ∈ s, |↑(D i) - 2 ^ 54 * ↑(k i) - v i| ≤ ε
  refine ⟨∑ i ∈ s, k i, ((abs_sum_le_sum_abs ..).trans ((sum_le_card_nsmul _ _ _ h).trans (by simp))).trans_eq' ?_⟩
  --> ⊢ |∑ i ∈ s, (↑(D i) - 2 ^ 54 * ↑(k i) - v i)| = |↑(∑ i ∈ s, D i) - 2 ^ 54 * ↑(∑ i ∈ s, k i) - ∑ i ∈ s, v i|
  push_cast [sum_sub_distrib, mul_sum]; /-> ⊢ |∑ x ∈ s, ↑(D x) - ∑ x ∈ s, 2 ^ 54 * ↑(k x) - ∑ x ∈ s, v x| = |∑ x ∈ s, ↑(D x) - ∑ i ∈ s, 2 ^ 54 * ↑(k i) - ∑ x ∈ s, v x| -/ rfl
theorem add (A : M54 a X ε) (B : M54 b Y δ) : M54 (a + b) (X + Y) (ε + δ) :=
  A.elim fun a A => B.elim fun b B => ⟨a + b, ((abs_add_le ..).trans (add_le_add A B)).trans_eq' (congrArg _ (by push_cast; /-> ⊢ ↑a✝ - 2 ^ 54 * ↑a - X + (↑b✝ - 2 ^ 54 * ↑b - Y) = ↑a✝ + ↑b✝ - 2 ^ 54 * (↑a + ↑b) - (X + Y) -/ ring))⟩
theorem mono (A : M54 a X ε) (h : |X - Y| ≤ δ - ε) : M54 a Y δ := A.imp fun _ A => (abs_sub_le _ X _).trans (by linarith)
theorem self (a) : M54 a a 0 := ⟨0, by simp⟩
theorem zero (h : |X| ≤ ε) : M54 0 X ε := ⟨0, by simpa⟩
theorem mod (A : M54 a X ε) (e : b % 2 ^ 54 = a % 2 ^ 54) : M54 b X ε := by
  obtain ⟨k, A⟩ := A
  --> k : ℤ;  A : |↑a - 2 ^ 54 * ↑k - X| ≤ ε
  obtain ⟨l, e⟩ := Nat.ModEq.dvd e
  --> l : ℤ;  e : ↑a - ↑b = ↑(2 ^ 54) * l
  rify at e
  --> e : ↑a - ↑b = 2 ^ 54 * ↑l
  exact ⟨k - l, A.trans_eq' (congrArg _ (by push_cast; /-> ⊢ ↑a - 2 ^ 54 * ↑k - X = ↑b - 2 ^ 54 * (↑k - ↑l) - X -/ linarith))⟩
theorem frac (q n d c m : ℕ) (e : X = n / d - c) (h : (a + c) % 2 ^ 54 = q % 2 ^ 54 ∧ d * q ≤ n ∧ n < d * (q + m)) : M54 a X m := by
  obtain ⟨k, A⟩ := (self q).mod h.1
  --> k : ℤ;  A : |↑(a + c) - 2 ^ 54 * ↑k - ↑q| ≤ 0
  obtain ⟨-, l, u⟩ := h
  --> l : d * q ≤ n;  u : n < d * (q + m)
  have p := Nat.pos_of_lt_mul_right u
  --> p : 0 < d
  rify at l u p A
  --> l : ↑d * ↑q ≤ ↑n;  u : ↑n < ↑d * (↑q + ↑m);  p : 0 < ↑d;  A : |↑a + ↑c - 2 ^ 54 * ↑k - ↑q| ≤ 0
  rw [← le_div_iff₀' p] at l; rw [← div_lt_iff₀' p] at u
  --> l : ↑q ≤ ↑n / ↑d;  u : ↑n / ↑d < ↑q + ↑m
  use k; rw [abs_le] at *; /-> A : -0 ≤ ↑a + ↑c - 2 ^ 54 * ↑k - ↑q ∧ ↑a + ↑c - 2 ^ 54 * ↑k - ↑q ≤ 0  ⊢ -↑m ≤ ↑a - 2 ^ 54 * ↑k - X ∧ ↑a - 2 ^ 54 * ↑k - X ≤ ↑m -/ constructor <;> linarith
theorem cap (d) : ∃ n, 2 ^ d = 2 ^ min d 54 + 2 ^ 54 * n ∧ 2 ^ min d 54 ≤ 2 ^ 54 := by
  obtain h | h := le_total d 54
  --> h : d ≤ 54
  · rw [min_eq_left h]; /-> ⊢ ∃ n, 2 ^ d = 2 ^ d + 2 ^ 54 * n ∧ 2 ^ d ≤ 2 ^ 54 -/ exact ⟨0, rfl, Nat.pow_le_pow_right two_pos h⟩
  --> h : 54 ≤ d
  · rw [min_eq_right h, ← pow_mul_pow_sub 2 h]; /-> ⊢ ∃ n, 2 ^ 54 * 2 ^ (d - 54) = 2 ^ 54 + 2 ^ 54 * n ∧ 2 ^ 54 ≤ 2 ^ 54 -/ exact ⟨2 ^ (d - 54) - 1, by have := (d - 54).two_pow_pos; /-> this : 0 < 2 ^ (d - 54)  ⊢ 2 ^ 54 * 2 ^ (d - 54) = 2 ^ 54 + 2 ^ 54 * (2 ^ (d - 54) - 1) ∧ 2 ^ 54 ≤ 2 ^ 54 -/ omega⟩
theorem shl (A : M54 a X ε) (d) : M54 (dg_shl a d) (X * 2 ^ d) (ε * 2 ^ d) := by
  obtain ⟨k, A⟩ := A
  --> k : ℤ;  A : |↑a - 2 ^ 54 * ↑k - X| ≤ ε
  refine mod (a := a * 2 ^ d) ⟨k * 2 ^ d, (abs_mul_le A (abs_of_pos (by simp)).le).trans_eq' (congrArg _ (by push_cast; ring))⟩ ?_
  --> ⊢ dg_shl a d % 2 ^ 54 = a * 2 ^ d % 2 ^ 54
  obtain ⟨n, e, -⟩ := cap d
  --> n : ℕ;  e : 2 ^ d = 2 ^ min d 54 + 2 ^ 54 * n
  simp only [dg_shl, le_refl, true_or, if_true, fx_pw, e]
  --> ⊢ (a % 134217728 * (2 ^ min d 54 % 134217728) + 134217728 * ((a / 134217728 % 134217728 * (2 ^ min d 54 % 134217728) + a % 134217728 * (2 ^ min d 54 / 134217728 % 134217728)) % 134217728)) % 18014398509481984 % 2 ^ 54 = a * (2 ^ min d 54 + 2 ^ 54 * n) % 2 ^ 54
  generalize 2 ^ min d 54 = y
  --> y : ℕ
  --> ⊢ (a % 134217728 * (y % 134217728) + 134217728 * ((a / 134217728 % 134217728 * (y % 134217728) + a % 134217728 * (y / 134217728 % 134217728)) % 134217728)) % 18014398509481984 % 2 ^ 54 = a * (y + 2 ^ 54 * n) % 2 ^ 54
  have S (a : ℕ) : ∃ x y z, a % 134217728 = x ∧ a / 134217728 % 134217728 = y ∧ a = x + 2 ^ 27 * y + 2 ^ 54 * z := ⟨_, _, a / 2 ^ 54, rfl, rfl, by omega⟩
  obtain ⟨p, q, r, e1, e2, e3⟩ := S a
  --> p q r : ℕ;  e1 : a % 134217728 = p;  e2 : a / 134217728 % 134217728 = q
  --> e3 : a = p + 2 ^ 27 * q + 2 ^ 54 * r
  obtain ⟨s, t, u, e4, e5, e6⟩ := S y
  --> s t u : ℕ;  e4 : y % 134217728 = s;  e5 : y / 134217728 % 134217728 = t
  --> e6 : y = s + 2 ^ 27 * t + 2 ^ 54 * u
  rw [e1, e2, e4, e5, show a * _ = p * s + 2 ^ 27 * (q * s + p * t) + 2 ^ 54 * (q * t + a * (u + n) + r * (s + 2 ^ 27 * t)) by rw [e3, e6]; /-> ⊢ (p + 2 ^ 27 * q + 2 ^ 54 * r) * (s + 2 ^ 27 * t + 2 ^ 54 * u + 2 ^ 54 * n) = p * s + 2 ^ 27 * (q * s + p * t) + 2 ^ 54 * (q * t + (p + 2 ^ 27 * q + 2 ^ 54 * r) * (u + n) + r * (s + 2 ^ 27 * t)) -/ ring]
  --> ⊢ (p * s + 134217728 * ((q * s + p * t) % 134217728)) % 18014398509481984 % 2 ^ 54 = (p * s + 2 ^ 27 * (q * s + p * t) + 2 ^ 54 * (q * t + a * (u + n) + r * (s + 2 ^ 27 * t))) % 2 ^ 54
  clear * -; omega
theorem sh (a k) : M54 (dg_sh a k) ((a / 2 ^ 61 - 7) * 2 ^ k) 1 := by
  simp only [dg_sh, le_refl, true_or, if_true, fx_pw]
  --> ⊢ M54 (if k ≤ 61 then (a / 2 ^ (61 - k) + 7 * (18014398509481984 - 2 ^ min k 54)) % 18014398509481984 else dg_shl a (k - 61)) ((↑a / 2 ^ 61 - 7) * 2 ^ k) 1
  split_ifs with h
  --> h : k ≤ 61  ⊢ M54 (… % 18014398509481984) ((↑a / 2 ^ 61 - 7) * 2 ^ k) 1
  · obtain ⟨n, e⟩ := cap k
    --> n : ℕ;  e : 2 ^ k = 2 ^ min k 54 + 2 ^ 54 * n ∧ 2 ^ min k 54 ≤ 2 ^ 54
    rw [← Nat.cast_one (R := ℝ)]
    --> ⊢ M54 … ((↑a / 2 ^ 61 - 7) * 2 ^ k) ↑1
    refine frac (a / 2 ^ (61 - k)) a _ (7 * 2 ^ k) 1 ?_ ⟨by generalize a / _ = q; omega, Nat.mul_div_le .., Nat.lt_mul_div_succ _ (by simp)⟩
    --> ⊢ (↑a / 2 ^ 61 - 7) * 2 ^ k = ↑a / ↑(2 ^ (61 - k)) - ↑(7 * 2 ^ k)
    push_cast; rw [pow_sub₀ _ two_ne_zero h]; /-> ⊢ (↑a / 2 ^ 61 - 7) * 2 ^ k = ↑a / (2 ^ 61 * (2 ^ k)⁻¹) - 7 * 2 ^ k -/ field
  --> h : ¬k ≤ 61  ⊢ M54 (dg_shl a (k - 61)) ((↑a / 2 ^ 61 - 7) * 2 ^ k) 1
  obtain ⟨k, rfl⟩ := Nat.le.dest (le_of_not_ge h)
  --> h : ¬61 + k ≤ 61  ⊢ M54 (dg_shl a (61 + k - 61)) ((↑a / 2 ^ 61 - 7) * 2 ^ (61 + k)) 1
  obtain ⟨l, A⟩ := (self a).shl k
  --> l : ℤ;  A : |↑(dg_shl a k) - 2 ^ 54 * ↑l - ↑a * 2 ^ k| ≤ 0 * 2 ^ k
  exact ⟨l + 896 * 2 ^ k, (A.trans (by simp)).trans_eq' (congrArg _ (by rw [Nat.add_sub_cancel_left]; push_cast; /-> ⊢ ↑(dg_shl a k) - 2 ^ 54 * ↑l - ↑a * 2 ^ k = ↑(dg_shl a k) - 2 ^ 54 * (↑l + 896 * 2 ^ k) - (↑a / 2 ^ 61 - 7) * 2 ^ (61 + k) -/ ring))⟩
theorem sh1 (a) (h : k < 29) : M54 (17732923532771328 + dg_sh1 a (2 ^ k)) ((a / 2 ^ 61 - 7) * 2 ^ k * 16) (2 : ℕ) := by
  refine frac (a / 1073741824 * 2 ^ k / 134217728) (a * 2 ^ k) (2 ^ 57) (112 * 2 ^ k) 2 (by push_cast; ring) ?_
  --> ⊢ (17732923532771328 + dg_sh1 a (2 ^ k) + 112 * 2 ^ k) % 2 ^ 54 = a / 1073741824 * 2 ^ k / 134217728 % 2 ^ 54 ∧ 2 ^ 57 * (a / 1073741824 * 2 ^ k / 134217728) ≤ a * 2 ^ k ∧ a * 2 ^ k < 2 ^ 57 * (a / 1073741824 * 2 ^ k / 134217728 + 2)
  rw [dg_sh1]
  --> ⊢ (17732923532771328 + (a / 1073741824 * 2 ^ k / 134217728 + (281474976710656 - 112 * 2 ^ k)) + 112 * 2 ^ k) % 2 ^ 54 = … ∧ …
  obtain rfl | h : k = 28 ∨ k ≤ 27 := by omega
  --> ⊢ (17732923532771328 + (a / 1073741824 * 2 ^ 28 / 134217728 + (281474976710656 - 112 * 2 ^ 28)) + 112 * 2 ^ 28) % 2 ^ 54 = a / 1073741824 * 2 ^ 28 / 134217728 % 2 ^ 54 ∧ 2 ^ 57 * (a / 1073741824 * 2 ^ 28 / 134217728) ≤ a * 2 ^ 28 ∧ a * 2 ^ 28 < 2 ^ 57 * (a / 1073741824 * 2 ^ 28 / 134217728 + 2)
  · omega
  have := Nat.pow_le_pow_right two_pos h
  --> this : 2 ^ k ≤ 2 ^ 27
  have := Nat.mul_le_mul_right (2 ^ k) (@Nat.mod_lt a 1073741824 (by decide)).le
  --> this : a % 1073741824 * 2 ^ k ≤ 1073741824 * 2 ^ k
  have := congrArg (· * 2 ^ k) (a.div_add_mod 1073741824)
  --> this : (1073741824 * (a / 1073741824) + a % 1073741824) * 2 ^ k = a * 2 ^ k
  simp only [add_mul, mul_assoc] at this; /-> this : 1073741824 * (a / 1073741824 * 2 ^ k) + a % 1073741824 * 2 ^ k = a * 2 ^ k -/ omega
theorem sh2 (a) (h : 0 < n) : M54 (17732923532771328 + dg_sh2 a n) ((a / 2 ^ 61 - 7) * n * 2 ^ 33) (1 : ℕ) := by
  refine frac (a * n / 268435456) (a * n) 268435456 (2 ^ 33 * (7 * n)) 1 (by push_cast; ring) ?_
  --> ⊢ (17732923532771328 + dg_sh2 a n + 2 ^ 33 * (7 * n)) % 2 ^ 54 = a * n / 268435456 % 2 ^ 54 ∧ 268435456 * (a * n / 268435456) ≤ a * n ∧ a * n < 268435456 * (a * n / 268435456 + 1)
  have := congrArg (· * n) (a.div_add_mod 268435456)
  --> this : (268435456 * (a / 268435456) + a % 268435456) * n = a * n
  simp only [add_mul, mul_assoc] at this; rw [dg_sh2, ← this, Nat.mul_add_div (by decide)]; clear this; omega

theorem bias (h : |X| ≤ ε) : M54 (17732923532771328 + 281474976710656) X ε := (zero h).mod rfl
theorem one {f g : ℕ → ℕ} (h : ∀ i, 17732923532771328 + f i ≡ g i [MOD 2 ^ 54]) : 17732923532771328 + dg_one (∑ i ∈ range n, f i) n ≡ ∑ i ∈ range n, g i [MOD 2 ^ 54] :=
  .trans (by rw [dg_one, sum_add_distrib, sum_const, card_range, smul_eq_mul, mul_comm n, Nat.ModEq]; omega) (.sum fun i _ => h i)

theorem tiers (D : ℕ → ℕ) (h : ∀ i < 9, |(D i / 2 ^ 61 - 7 : ℝ)| ≤ 1) (e : x - cut = k) :
    M54 (17732923532771328 + if x < cut then 281474976710656 else if k < 29 then dg_sh1 (D 0) (dg_pw (k % 64) % 536870912)
      else if 57 < k then (281474976710656 + ∑ i ∈ range 9, if k + 4 ≤ 30 * (i / 3 + i % 3) then 0 else dg_sh (D i) (k + 4 - 30 * (i / 3 + i % 3))) % 18014398509481984
      else dg_sh2 (if k < 29 ∨ 57 < k then 0 else D 0 + D 1 / 1073741824 + D 3 / 1073741824 - dg_C / 536870912) (dg_pw (k % 64) % 536870912))
    (∑ i ∈ range 9, (D i / 2 ^ 61 - 7) * (2 ^ x / 2 ^ cut) * 16 / 2 ^ (30 * (i / 3 + i % 3))) 10.05 := by
  have B (i) (l : i < 9 := by decide) := abs_le.1 (abs_mul_le (h i l) (abs_of_pos (show (0 : ℝ) < 2 ^ x / 2 ^ cut by simp)).le)
  --> B : ∀ (i : ℕ), autoParam (i < 9) tiers._auto_1_1 → -(1 * (2 ^ x / 2 ^ cut)) ≤ (↑(D i) / 2 ^ 61 - 7) * (2 ^ x / 2 ^ cut) ∧ (↑(D i) / 2 ^ 61 - 7) * (2 ^ x / 2 ^ cut) ≤ 1 * (2 ^ x / 2 ^ cut)
  have R := And.intro (B 2) (And.intro (And.intro (B 4) (B 5)) (And.intro (B 6) (And.intro (B 7) (B 8))))
  by_cases c : x < cut
  --> c : x < cut
  · have : (2 ^ x / 2 ^ cut : ℝ) ≤ 1 / 2 := by grw [← Nat.succ_le_of_lt c]; /-> ⊢ 2 ^ x / 2 ^ x.succ ≤ 1 / 2 -/ exacts [le_of_eq (by rw [pow_succ]; field), one_le_two]
    rw [if_pos c]; apply bias; simp only [sum_range_succ, sum_range_zero, abs_le, Nat.reduceDiv, Nat.reduceMod]
    constructor <;> linarith only [R, this, B 0, B 1, B 3]
  --> c : ¬x < cut
  rw [if_neg c]
  --> ⊢ M54 (17732923532771328 + …) … 10.05
  rw [show (2 ^ x / 2 ^ cut : ℝ) = 2 ^ k by rw [← e, pow_sub₀ _ two_ne_zero (not_lt.1 c)]; rfl] at *
  --> B : ∀ (i : ℕ), autoParam (i < 9) tiers._auto_1_1 → -(1 * 2 ^ k) ≤ (↑(D i) / 2 ^ 61 - 7) * 2 ^ k ∧ (↑(D i) / 2 ^ 61 - 7) * 2 ^ k ≤ 1 * 2 ^ k
  --> ⊢ M54 … (∑ i ∈ range 9, (↑(D i) / 2 ^ 61 - 7) * 2 ^ k * 16 / 2 ^ (30 * (i / 3 + i % 3))) 10.05
  have L : 2 ^ (k % 29) ≤ 2 ^ 28 := Nat.pow_le_pow_right two_pos (by omega)
  have P (h : ¬57 < k) : dg_pw (k % 64) % 536870912 = 2 ^ (k % 29) := by rw [dg_pw, @Nat.mod_eq_of_lt k 64 (by omega)]; /-> ⊢ 2 ^ (k % 29) % 536870912 = 2 ^ (k % 29) -/ exact Nat.mod_eq_of_lt (by omega)
  rify at L
  by_cases a : k < 29
  --> a : k < 29
  · rw [Nat.mod_eq_of_lt a] at L P
    --> P : ¬57 < k → dg_pw (k % 64) % 536870912 = 2 ^ k;  L : 2 ^ k ≤ 2 ^ 28
    rw [if_pos a, P (by omega)]; apply (sh1 _ a).mono; simp only [sum_range_succ, sum_range_zero, abs_le, Nat.reduceDiv, Nat.reduceMod, Nat.cast_two]
    constructor <;> linarith only [R, L, B 1, B 3]
  --> a : ¬k < 29
  by_cases b : 57 < k <;> simp only [a, b, or_self, ↓reduceIte]
  --> b : 57 < k  ⊢ M54 (17732923532771328 + …) … 10.05
  · refine ((sum (ε := 1) fun i hi => ?_).mod ((by omega : ∀ a, (17732923532771328 + (281474976710656 + a) % 18014398509481984) % 2 ^ 54 = a % 2 ^ 54) _)).mono (by rw [sub_self]; /-> ⊢ |0| ≤ 10.05 - ↑(#(range 9)) * 1 -/ norm_num)
    --> i : ℕ;  hi : i ∈ range 9
    --> ⊢ M54 (if k + 4 ≤ 30 * (i / 3 + i % 3) then 0 else …) ((↑(D i) / 2 ^ 61 - 7) * 2 ^ k * 16 / 2 ^ (30 * (i / 3 + i % 3))) 1
    generalize 30 * _ = n
    --> n : ℕ
    --> ⊢ M54 (if k + 4 ≤ n then 0 else dg_sh (D i) (k + 4 - n)) ((↑(D i) / 2 ^ 61 - 7) * 2 ^ k * 16 / 2 ^ n) 1
    rw [mul_assoc, mul_div_assoc, show (2 ^ k * 16 : ℝ) = 2 ^ (k + 4) by ring]
    --> ⊢ M54 (if k + 4 ≤ n then 0 else dg_sh (D i) (k + 4 - n)) ((↑(D i) / 2 ^ 61 - 7) * (2 ^ (k + 4) / 2 ^ n)) 1
    split
    --> h✝ : k + 4 ≤ n  ⊢ M54 0 ((↑(D i) / 2 ^ 61 - 7) * (2 ^ (k + 4) / 2 ^ n)) 1
    · exact zero ((abs_mul_le (h i (mem_range.1 hi)) ((abs_of_pos (by simp)).trans_le (div_le_one_of_le₀ (pow_le_pow_right₀ one_le_two ‹_›) (by simp)))).trans (by simp))
    --> h✝ : ¬k + 4 ≤ n  ⊢ M54 (dg_sh (D i) (k + 4 - n)) ((↑(D i) / 2 ^ 61 - 7) * (2 ^ (k + 4) / 2 ^ n)) 1
    · rw [div_eq_mul_inv (2 ^ _), ← pow_sub₀ _ two_ne_zero (by omega)]; /-> ⊢ M54 (dg_sh (D i) (k + 4 - n)) ((↑(D i) / 2 ^ 61 - 7) * 2 ^ (k + 4 - n)) 1 -/ exact sh ..
  --> b : ¬57 < k
  --> ⊢ M54 (17732923532771328 + dg_sh2 (… - dg_C / 536870912) (dg_pw (k % 64) % 536870912)) … 10.05
  rw [show (2 ^ k : ℝ) = 2 ^ 29 * 2 ^ (k % 29) by rw [← pow_add]; congr 1; omega] at *
  --> B : ∀ (i : ℕ), autoParam (i < 9) tiers._auto_1_1 → -(1 * (2 ^ 29 * 2 ^ (k % 29))) ≤ (↑(D i) / 2 ^ 61 - 7) * (2 ^ 29 * 2 ^ (k % 29)) ∧ (↑(D i) / 2 ^ 61 - 7) * (2 ^ 29 * 2 ^ (k % 29)) ≤ 1 * (2 ^ 29 * 2 ^ (k % 29))
  --> ⊢ M54 … (∑ i ∈ range 9, (↑(D i) / 2 ^ 61 - 7) * (2 ^ 29 * 2 ^ (k % 29)) * 16 / 2 ^ (30 * (i / 3 + i % 3))) 10.05
  have C : dg_C = 16140901064495857664 := if_pos Real.pi_pos
  have l : 2 ^ 61 ≤ D 0 := by rify; /-> ⊢ 2 ^ 61 ≤ ↑(D 0) -/ linarith only [abs_le.1 (h 0 (by decide))]
  generalize E : _ - dg_C / _ = n
  --> n : ℕ;  E : D 0 + D 1 / 1073741824 + D 3 / 1073741824 - dg_C / 536870912 = n
  --> ⊢ M54 (17732923532771328 + dg_sh2 n (dg_pw (k % 64) % 536870912)) … 10.05
  replace E : |(2 ^ 30 * n + 7 * 2 ^ 62 - (2 ^ 30 * D 0 + D 1 + D 3) : ℤ)| ≤ 2 ^ 31 := by clear * - C E l; rw [abs_le]; /-> ⊢ -2 ^ 31 ≤ … ∧ 2 ^ 30 * ↑n + 7 * 2 ^ 62 - (2 ^ 30 * ↑(D 0) + ↑(D 1) + ↑(D 3)) ≤ 2 ^ 31 -/ omega
  rify at E
  replace E := abs_le.1 (abs_mul_le E (abs_of_pos (pow_pos two_pos (k % 29))).le)
  --> E : -(2 ^ 31 * 2 ^ (k % 29)) ≤ (2 ^ 30 * ↑n + 7 * 2 ^ 62 - (2 ^ 30 * ↑(D 0) + ↑(D 1) + ↑(D 3))) * 2 ^ (k % 29) ∧ (2 ^ 30 * ↑n + 7 * 2 ^ 62 - (2 ^ 30 * ↑(D 0) + ↑(D 1) + ↑(D 3))) * 2 ^ (k % 29) ≤ 2 ^ 31 * 2 ^ (k % 29)
  rw [P b]; apply (sh2 _ (by simp)).mono; push_cast [sum_range_succ, sum_range_zero, abs_le]
  constructor <;> linarith only [R, L, E]
end M54

def tp (y x : ℕ) := dg_join (y / 2) (if y % 2 = 0 then 8796093022208 * (y / 2 % 65536) else x)
theorem tp_eq : (if a % 2 = 0 ∧ (4503599627370496 + a / 2) % 18014398509481984 < 9007199254740992 then 2048 * ((4503599627370496 + a / 2) % 18014398509481984) else tp a x) = tp a x := by
  refine ite_eq_right_iff.2 fun ⟨h, k⟩ => ?_
  --> x✝ : a % 2 = 0 ∧ (4503599627370496 + a / 2) % 18014398509481984 < 9007199254740992;  h : a % 2 = 0
  --> k : (4503599627370496 + a / 2) % 18014398509481984 < 9007199254740992
  --> ⊢ 2048 * ((4503599627370496 + a / 2) % 18014398509481984) = tp a x
  simp only [tp, dg_join, dg_wrap, if_pos h]
  generalize a / 2 = c at k ⊢
  --> c : ℕ;  k : (4503599627370496 + c) % 18014398509481984 < 9007199254740992  ⊢ (long)
  rw [show (201326592 + 8796093022208 * (c % 65536) / 4294967296 - 2048 * (c % 65536)) % 134217728 = 67108864 by omega, if_pos] <;> omega
theorem tp_lt : tp a x < 2 ^ 64 := by rw [tp, dg_join]; /-> ⊢ dg_wrap ((201326592 + (if a % 2 = 0 then 8796093022208 * (a / 2 % 65536) else x) / 4294967296 - 2048 * (a / 2 % 65536)) % 134217728 + 2048 * (a / 2 % 32)) (562949953420288 + a / 2 / 32) < 2 ^ 64 -/ exact wrap_lt

theorem join_err (c x : ℕ) (hX : |X| ≤ 1 - 1 / 2 ^ 20) : ∃ r < 2 ^ 27, (2048 * c + r) % 2 ^ 27 = (2 ^ 26 + x / 4294967296) % 2 ^ 27 ∧
    ∀ (k : ℤ) y, |val (dg_join c x) y - X| ≤ |(2048 * c + (r : ℕ) - 2 ^ 26) / 2 ^ 63 + (y % 4294967296 : ℕ) / 2 ^ 95 - 4 * k - X| := by
  rw [dg_join]
  --> ⊢ ∃ r < 2 ^ 27, … ∧ ∀ (k : ℤ) (y : ℕ), |val (dg_wrap ((201326592 + x / 4294967296 - 2048 * (c % 65536)) % 134217728 + 2048 * (c % 32)) (562949953420288 + c / 32)) y - X| ≤ …
  generalize e : (_ - _) % 134217728 = r
  --> r : ℕ;  e : (201326592 + x / 4294967296 - 2048 * (c % 65536)) % 134217728 = r
  --> ⊢ ∃ r_1 < 2 ^ 27, (2048 * c + r_1) % 2 ^ 27 = (2 ^ 26 + x / 4294967296) % 2 ^ 27 ∧ ∀ (k : ℤ) (y : ℕ), |val (dg_wrap (r + 2048 * (c % 32)) (562949953420288 + c / 32)) y - X| ≤ |(2048 * ↑c + ↑r_1 - 2 ^ 26) / 2 ^ 63 + ↑(y % 4294967296) / 2 ^ 95 - 4 * ↑k - X|
  refine ⟨r, by omega, by omega, fun k y => wrap_err (n := 0) (k + 1) (le_of_eq ?_) hX rfl⟩
  --> k : ℤ;  y : ℕ
  --> ⊢ |2 ^ 0 * ((↑(r + 2048 * (c % 32)) + 65536 * ↑(562949953420288 + c / 32)) / 2 ^ 63 + ↑(y % 4294967296) / 2 ^ 95 - 4 * ↑(k + 1)) - 2 ^ 0 * X| = 2 ^ 0 * |(2048 * ↑c + ↑r - 2 ^ 26) / 2 ^ 63 + ↑(y % 4294967296) / 2 ^ 95 - 4 * ↑k - X|
  rw [Nat.cast_add, Nat.cast_add, Nat.cast_mul, cast_mod_eq c, pow_zero, one_mul |_|]; congr 1; simp only [Nat.cast_ofNat, Int.cast_add]; /-> ⊢ 1 * ((↑r + 2048 * (↑c - 32 * ↑(c / 32)) + 65536 * (562949953420288 + ↑(c / 32))) / 2 ^ 63 + ↑(y % 4294967296) / 2 ^ 95 - 4 * (↑k + ↑1)) - 1 * X = … -/ ring

def dp (d w : ℕ) := if d = 0 then w else max (20 + d) w
def Digit (d w : ℕ) (Y ε : ℝ) (y : ℕ) := ∃ S, y = 2 * dg_shl S (dp d w - w) + (if d < if w < 58 then 1 else 38 then 1 else 0) ∧
  if w < 58 ∧ (if w = 0 then 1 else 38) ≤ d then S = 0 else M54 S (Y * 2 ^ 110 / 2 ^ dp d w) ε
def fn (b c : ℕ) := if b % 2 = 0 then 32 * (b / 2) else dg_mend (b / 2) (c / 65536)

theorem Digit.get {w} (A : Digit d w Y ε a) (h : ¬(w < 58 ∧ (if w = 0 then 1 else 38) ≤ d)) (e : dp d w = w + n) :
    (a % 2 = 0 ↔ (if w < 58 then 1 else 38) ≤ d) ∧ M54 (a / 2) (Y * 2 ^ 110 / 2 ^ w) (ε * 2 ^ n) := by
  obtain ⟨S, ea, A⟩ := A
  --> S : ℕ;  ea : a = 2 * dg_shl S (dp d w - w) + if d < if w < 58 then 1 else 38 then 1 else 0
  --> A : if w < 58 ∧ (if w = 0 then 1 else 38) ≤ d then S = 0 else M54 S (Y * 2 ^ 110 / 2 ^ dp d w) ε
  replace A := ((if_neg h).mp A).shl n
  --> A : M54 (dg_shl S n) (Y * 2 ^ 110 / 2 ^ dp d w * 2 ^ n) (ε * 2 ^ n)
  rw [e, pow_add _ w, ← div_div, div_mul_cancel₀ _ (by simp)] at A
  --> A : M54 (dg_shl S n) (Y * 2 ^ 110 / 2 ^ w) (ε * 2 ^ n)
  rw [e, Nat.add_sub_cancel_left] at ea
  --> ea : a = 2 * dg_shl S n + if d < if w < 58 then 1 else 38 then 1 else 0
  generalize ite (w < 58) 1 38 = m at ea ⊢
  --> m : ℕ;  ea : a = 2 * dg_shl S n + if d < m then 1 else 0
  --> ⊢ (a % 2 = 0 ↔ m ≤ d) ∧ M54 (a / 2) (Y * 2 ^ 110 / 2 ^ w) (ε * 2 ^ n)
  split at ea <;> exact ⟨by omega, (by omega : dg_shl S n = a / 2) ▸ A⟩

theorem Digit.fine (B : Digit d 20 Y ε b) (C : Digit d 0 Y ε c) (h : ε ≤ 21000) (l : d < 38) :
    ∃ m : ℤ, |fn b c - 2 ^ 59 * m - Y * 2 ^ 95| ≤ 32 * if d = 0 then 1 / 16 else ε * 2 ^ d := by
  obtain ⟨e, m, B⟩ := B.get (n := d) (l.not_ge ·.2) (by rw [dp]; /-> ⊢ (if d = 0 then 20 else max (20 + d) 20) = 20 + d -/ split <;> omega)
  --> e : b % 2 = 0 ↔ (if 20 < 58 then 1 else 38) ≤ d;  m : ℤ
  --> B : |↑(b / 2) - 2 ^ 54 * ↑m - Y * 2 ^ 110 / 2 ^ 20| ≤ ε * 2 ^ d
  simp only [fn, e, Nat.reduceLT, if_true, Nat.one_le_iff_ne_zero, ite_not]
  --> ⊢ ∃ m, |↑(if d = 0 then dg_mend (b / 2) (c / 65536) else 32 * (b / 2)) - 2 ^ 59 * ↑m - Y * 2 ^ 95| ≤ …
  split_ifs with z; swap
  --> z : ¬d = 0  ⊢ ∃ m, |↑(32 * (b / 2)) - 2 ^ 59 * ↑m - Y * 2 ^ 95| ≤ 32 * (ε * 2 ^ d)
  · use m; push_cast [abs_le] at B ⊢; /-> B : -(ε * 2 ^ d) ≤ … ∧ ↑(b / 2) - 2 ^ 54 * ↑m - Y * 2 ^ 110 / 2 ^ 20 ≤ ε * 2 ^ d  ⊢ -(32 * (ε * 2 ^ d)) ≤ 32 * ↑(b / 2) - 2 ^ 59 * ↑m - Y * 2 ^ 95 ∧ 32 * ↑(b / 2) - 2 ^ 59 * ↑m - Y * 2 ^ 95 ≤ 32 * (ε * 2 ^ d) -/ constructor <;> linarith only [B]
  --> z : d = 0  ⊢ ∃ m, |↑(dg_mend (b / 2) (c / 65536)) - 2 ^ 59 * ↑m - Y * 2 ^ 95| ≤ 32 * (1 / 16)
  subst z
  --> B✝ : Digit 0 20 Y ε b;  C : Digit 0 0 Y ε c;  l : 0 < 38
  --> e : b % 2 = 0 ↔ (if 20 < 58 then 1 else 38) ≤ 0
  --> B : |↑(b / 2) - 2 ^ 54 * ↑m - Y * 2 ^ 110 / 2 ^ 20| ≤ ε * 2 ^ 0
  obtain ⟨-, k, C⟩ := C.get (n := 0) (by decide) rfl
  --> k : ℤ;  C : |↑(c / 2) - 2 ^ 54 * ↑k - Y * 2 ^ 110 / 2 ^ 0| ≤ ε * 2 ^ 0
  rw [dg_mend]
  --> ⊢ ∃ m, |↑(576460752302374912 + 32 * (b / 2) + (3145728 + c / 65536 - 32 * (b / 2 % 65536)) % 2097152) - 2 ^ 59 * ↑m - Y * 2 ^ 95| ≤ 32 * (1 / 16)
  generalize er : _ % 2097152 = r
  --> r : ℕ;  er : (3145728 + c / 65536 - 32 * (b / 2 % 65536)) % 2097152 = r
  --> ⊢ ∃ m, |↑(576460752302374912 + 32 * (b / 2) + r) - 2 ^ 59 * ↑m - Y * 2 ^ 95| ≤ 32 * (1 / 16)
  obtain ⟨⟨n, e⟩, u⟩ : (2 ^ 21 : ℤ) ∣ 32 * (b / 2 : ℕ) + r - 2 ^ 20 - 2 ^ 59 * m - (c / 65536 : ℕ) + 2 ^ 39 * k ∧ r ≤ 2 ^ 21 ∧
    32768 * (c / 65536) ≤ c / 2 ∧ c / 2 ≤ 32768 * (1 + c / 65536) := by clear * - er; omega
  generalize b / 2 = f, c / 2 = g, c / 65536 = x at B C e u ⊢
  --> f g x : ℕ;  B : |↑f - 2 ^ 54 * ↑m - Y * 2 ^ 110 / 2 ^ 20| ≤ ε * 2 ^ 0
  --> C : |↑g - 2 ^ 54 * ↑k - Y * 2 ^ 110 / 2 ^ 0| ≤ ε * 2 ^ 0
  --> e : 32 * ↑f + ↑r - 2 ^ 20 - 2 ^ 59 * m - ↑x + 2 ^ 39 * k = 2 ^ 21 * n
  --> u : r ≤ 2 ^ 21 ∧ 32768 * x ≤ g ∧ g ≤ 32768 * (1 + x)
  --> ⊢ ∃ m, |↑(576460752302374912 + 32 * f + r) - 2 ^ 59 * ↑m - Y * 2 ^ 95| ≤ 32 * (1 / 16)
  rify at e u
  --> e : 32 * ↑f + ↑r - 2 ^ 20 - 2 ^ 59 * ↑m - ↑x + 2 ^ 39 * ↑k = 2 ^ 21 * ↑n
  --> u : ↑r ≤ 2 ^ 21 ∧ 32768 * ↑x ≤ ↑g ∧ ↑g ≤ 32768 * (1 + ↑x)
  rw [abs_le] at B C
  --> B : -(ε * 2 ^ 0) ≤ ↑f - 2 ^ 54 * ↑m - Y * 2 ^ 110 / 2 ^ 20 ∧ ↑f - 2 ^ 54 * ↑m - Y * 2 ^ 110 / 2 ^ 20 ≤ ε * 2 ^ 0
  --> C : -(ε * 2 ^ 0) ≤ ↑g - 2 ^ 54 * ↑k - Y * 2 ^ 110 / 2 ^ 0 ∧ ↑g - 2 ^ 54 * ↑k - Y * 2 ^ 110 / 2 ^ 0 ≤ ε * 2 ^ 0
  obtain rfl : n = 0 := Int.abs_lt_one_iff.1 (by rify; rw [abs_lt]; /-> ⊢ -1 < ↑n ∧ ↑n < 1 -/ constructor <;> linarith only [B, C, e, u, h, r.cast_nonneg (α := ℝ)])
  use m + 1; push_cast [abs_le] at e ⊢; /-> e : 32 * ↑f + ↑r - 2 ^ 20 - 2 ^ 59 * ↑m - ↑x + 2 ^ 39 * ↑k = 2 ^ 21 * 0  ⊢ -(32 * (1 / 16)) ≤ 576460752302374912 + 32 * ↑f + ↑r - 2 ^ 59 * (↑m + 1) - Y * 2 ^ 95 ∧ 576460752302374912 + 32 * ↑f + ↑r - 2 ^ 59 * (↑m + 1) - Y * 2 ^ 95 ≤ 32 * (1 / 16) -/ constructor <;> linarith only [e, C, u, h]

theorem Digit.join (A : Digit d 58 Y ε a) (B : Digit d 20 Y ε b) (C : Digit d 0 Y ε c) (h : ε ≤ 21000) (hX : |X| ≤ 1 - 1 / 2 ^ 20) :
    |val (tp a (fn b c)) (fn b c) - X| ≤ |Y - X| + (if d = 0 then 1 / 16 else ε * 2 ^ d) / 2 ^ 90 := by
  rw [tp, add_comm]
  --> ⊢ |val (dg_join (a / 2) (if a % 2 = 0 then 8796093022208 * (a / 2 % 65536) else fn b c)) (fn b c) - X| ≤ … + |Y - X|
  obtain l | l := lt_or_ge d 38
  --> l : d < 38
  · obtain ⟨ea, k, A⟩ := A.get (n := 0) (by simp) (by rw [dp]; /-> ⊢ (if d = 0 then 58 else max (20 + d) 58) = 58 + 0 -/ split <;> omega)
    --> ea : a % 2 = 0 ↔ (if 58 < 58 then 1 else 38) ≤ d;  k : ℤ
    --> A : |↑(a / 2) - 2 ^ 54 * ↑k - Y * 2 ^ 110 / 2 ^ 58| ≤ ε * 2 ^ 0
    obtain ⟨m, B⟩ := B.fine C h l
    --> m : ℤ;  B : |↑(fn b c) - 2 ^ 59 * ↑m - Y * 2 ^ 95| ≤ 32 * if d = 0 then 1 / 16 else ε * 2 ^ d
    rw [if_neg (mt ea.1 l.not_ge)]; clear ea
    --> ⊢ |val (dg_join (a / 2) (fn b c)) (fn b c) - X| ≤ (if d = 0 then 1 / 16 else ε * 2 ^ d) / 2 ^ 90 + |Y - X|
    generalize fn b c = f, a / 2 = c at *
    --> C : Digit d 0 Y ε c✝;  f : ℕ;  A : |↑c - 2 ^ 54 * ↑k - Y * 2 ^ 110 / 2 ^ 58| ≤ ε * 2 ^ 0
    --> B : |↑f - 2 ^ 59 * ↑m - Y * 2 ^ 95| ≤ 32 * if d = 0 then 1 / 16 else ε * 2 ^ d
    --> ⊢ |val (dg_join c f) f - X| ≤ (if d = 0 then 1 / 16 else ε * 2 ^ d) / 2 ^ 90 + |Y - X|
    obtain ⟨r, hr, e, J⟩ := join_err c f hX
    --> r : ℕ;  hr : r < 2 ^ 27;  e : (2048 * c + r) % 2 ^ 27 = (2 ^ 26 + f / 4294967296) % 2 ^ 27
    --> J : ∀ (k : ℤ) (y : ℕ), |val (dg_join c f) y - X| ≤ |(2048 * ↑c + ↑r - 2 ^ 26) / 2 ^ 63 + ↑(y % 4294967296) / 2 ^ 95 - 4 * ↑k - X|
    refine (J k _).trans ((abs_sub_le _ Y _).trans (add_le_add ?_ le_rfl))
    --> ⊢ |(2048 * ↑c + ↑r - 2 ^ 26) / 2 ^ 63 + ↑(f % 4294967296) / 2 ^ 95 - 4 * ↑k - Y| ≤ …
    generalize hy : _ % 4294967296 = y
    --> y : ℕ;  hy : f % 4294967296 = y
    --> ⊢ |(2048 * ↑c + ↑r - 2 ^ 26) / 2 ^ 63 + ↑y / 2 ^ 95 - 4 * ↑k - Y| ≤ …
    obtain ⟨⟨n, e⟩, u⟩ : (2 ^ 59 : ℤ) ∣ 2 ^ 32 * (2048 * c + r - 2 ^ 26) + y - 2 ^ 97 * k - f + 2 ^ 59 * m ∧ 2 ^ 32 * r + y ≤ 2 ^ 59 := by clear * - hy hr e; omega
    rify at e u
    --> e : 2 ^ 32 * (2048 * ↑c + ↑r - 2 ^ 26) + ↑y - 2 ^ 97 * ↑k - ↑f + 2 ^ 59 * ↑m = 2 ^ 59 * ↑n
    --> u : 2 ^ 32 * ↑r + ↑y ≤ 2 ^ 59
    have : ite (d = 0) (1 / 16) (ε * 2 ^ d) ≤ 21000 * 2 ^ 37 := by split; norm_num; gcongr; /-> h✝ : ¬d = 0  ⊢ 1 ≤ 2 -/ exacts [one_le_two, by omega]
    clear J hX; rw [abs_le] at *
    --> A : -(ε * 2 ^ 0) ≤ ↑c - 2 ^ 54 * ↑k - Y * 2 ^ 110 / 2 ^ 58 ∧ ↑c - 2 ^ 54 * ↑k - Y * 2 ^ 110 / 2 ^ 58 ≤ ε * 2 ^ 0
    --> B : -(32 * if d = 0 then 1 / 16 else ε * 2 ^ d) ≤ ↑f - 2 ^ 59 * ↑m - Y * 2 ^ 95 ∧ ↑f - 2 ^ 59 * ↑m - Y * 2 ^ 95 ≤ …
    --> ⊢ -(… / 2 ^ 90) ≤ (2048 * ↑c + ↑r - 2 ^ 26) / 2 ^ 63 + ↑y / 2 ^ 95 - 4 * ↑k - Y ∧ (2048 * ↑c + ↑r - 2 ^ 26) / 2 ^ 63 + ↑y / 2 ^ 95 - 4 * ↑k - Y ≤ (if d = 0 then 1 / 16 else ε * 2 ^ d) / 2 ^ 90
    obtain rfl : n = 0 := Int.abs_lt_one_iff.1 (by rify; rw [abs_lt]; constructor <;> linarith only [A, B, e, u, this, h, r.cast_nonneg (α := ℝ), y.cast_nonneg (α := ℝ)])
    push_cast at e; /-> e : 2 ^ 32 * (2048 * ↑c + ↑r - 2 ^ 26) + ↑y - 2 ^ 97 * ↑k - ↑f + 2 ^ 59 * ↑m = 2 ^ 59 * 0 -/ constructor <;> linarith only [e, B]
  --> l : 38 ≤ d
  obtain ⟨T, eb, B⟩ := B
  --> T : ℕ;  eb : b = 2 * dg_shl T (dp d 20 - 20) + if d < if 20 < 58 then 1 else 38 then 1 else 0
  --> B : if 20 < 58 ∧ (if 20 = 0 then 1 else 38) ≤ d then T = 0 else M54 T (Y * 2 ^ 110 / 2 ^ dp d 20) ε
  obtain ⟨d, rfl⟩ := Nat.le.dest l
  --> A : Digit (38 + d) 58 Y ε a;  C : Digit (38 + d) 0 Y ε c;  l : 38 ≤ 38 + d
  --> eb : b = 2 * dg_shl T (dp (38 + d) 20 - 20) + if 38 + d < if 20 < 58 then 1 else 38 then 1 else 0
  --> B : if 20 < 58 ∧ (if 20 = 0 then 1 else 38) ≤ 38 + d then T = 0 else M54 T (Y * 2 ^ 110 / 2 ^ dp (38 + d) 20) ε
  --> ⊢ … ≤ (if 38 + d = 0 then 1 / 16 else ε * 2 ^ (38 + d)) / 2 ^ 90 + |Y - X|
  obtain ⟨ea, k, A⟩ := A.get (n := d) (by simp) (by rw [dp]; /-> ⊢ (if 38 + d = 0 then 58 else max (20 + (38 + d)) 58) = 58 + d -/ split <;> omega)
  --> ea : a % 2 = 0 ↔ (if 58 < 58 then 1 else 38) ≤ 38 + d;  k : ℤ
  --> A : |↑(a / 2) - 2 ^ 54 * ↑k - Y * 2 ^ 110 / 2 ^ 58| ≤ ε * 2 ^ d
  rw [if_pos (ea.2 l), if_neg (by omega), show b = 0 by simpa [(if_pos ⟨by decide, l⟩).mp B, dg_shl] using eb, fn, if_pos rfl]
  --> ⊢ |val (dg_join (a / 2) (8796093022208 * (a / 2 % 65536))) (32 * (0 / 2)) - X| ≤ ε * 2 ^ (38 + d) / 2 ^ 90 + |Y - X|
  generalize a / 2 = c at A ⊢
  --> C : Digit (38 + d) 0 Y ε c✝;  A : |↑c - 2 ^ 54 * ↑k - Y * 2 ^ 110 / 2 ^ 58| ≤ ε * 2 ^ d
  --> ⊢ |val (dg_join c (8796093022208 * (c % 65536))) (32 * (0 / 2)) - X| ≤ ε * 2 ^ (38 + d) / 2 ^ 90 + |Y - X|
  obtain ⟨r, hr, e, J⟩ := join_err c (8796093022208 * (c % 65536)) hX
  --> r : ℕ;  hr : r < 2 ^ 27
  --> e : (2048 * c + r) % 2 ^ 27 = (2 ^ 26 + 8796093022208 * (c % 65536) / 4294967296) % 2 ^ 27
  --> J : ∀ (k : ℤ) (y : ℕ), |val (dg_join c (8796093022208 * (c % 65536))) y - X| ≤ |(2048 * ↑c + ↑r - 2 ^ 26) / 2 ^ 63 + ↑(y % 4294967296) / 2 ^ 95 - 4 * ↑k - X|
  obtain rfl : r = 2 ^ 26 := by clear * - hr e; omega
  refine (J k _).trans ((abs_sub_le _ Y _).trans (add_le_add ?_ le_rfl))
  --> ⊢ |(2048 * ↑c + ↑(2 ^ 26) - 2 ^ 26) / 2 ^ 63 + ↑(32 * (0 / 2) % 4294967296) / 2 ^ 95 - 4 * ↑k - Y| ≤ ε * 2 ^ (38 + d) / 2 ^ 90
  push_cast [abs_le, pow_add _ 38] at A ⊢; /-> A : -(ε * 2 ^ d) ≤ ↑c - 2 ^ 54 * ↑k - Y * 2 ^ 110 / 2 ^ 58 ∧ ↑c - 2 ^ 54 * ↑k - Y * 2 ^ 110 / 2 ^ 58 ≤ ε * 2 ^ d  ⊢ -(ε * (2 ^ 38 * 2 ^ d) / 2 ^ 90) ≤ (2048 * ↑c + 67108864 - 2 ^ 26) / 2 ^ 63 + 0 / 2 ^ 95 - 4 * ↑k - Y ∧ (2048 * ↑c + 67108864 - 2 ^ 26) / 2 ^ 63 + 0 / 2 ^ 95 - 4 * ↑k - Y ≤ ε * (2 ^ 38 * 2 ^ d) / 2 ^ 90 -/ constructor <;> linarith only [A]

end
end Potts.Fast
end

section -- Fast.Cell
/-! The words of one segment, at each level. -/
namespace Potts.Fast.Rn
noncomputable section
open Numerics Finset

variable {M : Mach} {a b c d e f g h i j k l m n p r s t u v w z unit cut : ℕ} {X Y ε δ : ℝ} {x y μ α : Vec} {P D D' : ℕ → ℕ}

theorem limb_half (D' : ℕ → ℕ) (e : D (a + l / 2) = 4294967296 * D' (l / 2 * 2 + 1) + D' (l / 2 * 2)) (h : 4294967296 * D' (l / 2 * 2) < 2 ^ 64) : limb D a l = D' l := by
  rw [mul_comm _ 2] at e h; /-> e : D (a + l / 2) = 4294967296 * D' (2 * (l / 2) + 1) + D' (2 * (l / 2));  h : 4294967296 * D' (2 * (l / 2)) < 2 ^ 64 -/ exact limb_two D' e (by omega)

theorem half_eq : M.half u j = cw M (u + j) / 2 + 1 := by rw [Mach.half, cw]; /-> ⊢ 2147483648 * (M.T0 (u + j) / 4294967296) + M.T1 (u + j) / 8589934592 + 1 = (4294967296 * (M.T0 (u + j) / 4294967296) + M.T1 (u + j) / 4294967296) / 2 + 1 -/ omega
theorem Tm.lt (T : Tm M u d X) : cw M u < 2 ^ 64 := by have := T.1; rw [cw]; /-> this : M.T0 u / 2 % 2147483648 = d ∧ M.T0 u % 2 = M.T1 u % 2 ∧ M.T0 u < 2 ^ 64 ∧ M.T1 u < 2 ^ 64  ⊢ 4294967296 * (M.T0 u / 4294967296) + M.T1 u / 4294967296 < 2 ^ 64 -/ omega

theorem Tm.wide (T : Tm M u d X) (h : n < 2 ^ 64) (e : w = 0 → m = 0) :
    |tm w (cw M u) (M.T1 u) n m - (cw M u / 2 + 1 : ℕ) / 2 ^ 64 - X * val n m / 2| ≤ 32 * ulp w := by
  have A := tm_err w (M.T1 u) m T.lt h
  --> A : |tm w (cw M u) (M.T1 u) n m - ↑(cw M u / 2 + 1) / 2 ^ 64 - cf (cw M u) (M.T1 u) * (fx_real n (if w = 0 then 0 else m % 4294967296) - 1 / 2)| ≤ 8 * ulp w
  have B := abs_mul_le T.2 (@val_le m n h)
  --> B : |(cf (cw M u) (M.T1 u) - X) * val n m| ≤ 32 * (1 / 2 ^ 96) * 1
  have C : 1 / 2 ^ 96 ≤ ulp w := by rw [ulp]; /-> ⊢ 1 / 2 ^ 96 ≤ if w = 0 then 1 / 2 ^ 64 else 1 / 2 ^ 96 -/ split <;> norm_num
  rw [show ite (w = 0) .. = m % 4294967296 from ite_eq_right_iff.2 fun h => by simp [e h]] at A
  --> A : |… - cf (cw M u) (M.T1 u) * (fx_real n (m % 4294967296) - 1 / 2)| ≤ 8 * ulp w
  rw [val] at B ⊢
  --> B : |(cf (cw M u) (M.T1 u) - X) * (2 * fx_real n (m % 4294967296) - 1)| ≤ 32 * (1 / 2 ^ 96) * 1
  --> ⊢ |… - X * (2 * fx_real n (m % 4294967296) - 1) / 2| ≤ 32 * ulp w
  rw [abs_le] at *; /-> A : -(8 * ulp w) ≤ … ∧ tm w (cw M u) (M.T1 u) n m - ↑(cw M u / 2 + 1) / 2 ^ 64 - cf (cw M u) (M.T1 u) * (fx_real n (m % 4294967296) - 1 / 2) ≤ 8 * ulp w;  B : -(32 * (1 / 2 ^ 96) * 1) ≤ … ∧ (cf (cw M u) (M.T1 u) - X) * (2 * fx_real n (m % 4294967296) - 1) ≤ 32 * (1 / 2 ^ 96) * 1  ⊢ -(32 * ulp w) ≤ … ∧ tm w (cw M u) (M.T1 u) n m - ↑(cw M u / 2 + 1) / 2 ^ 64 - X * (2 * fx_real n (m % 4294967296) - 1) / 2 ≤ 32 * ulp w -/ constructor <;> linarith

theorem Tm.narrow (T : Tm M u d X) (h : 4294967296 * n < 2 ^ 64) : |(M.T0 u / 4294967296 * fx_flip (M.T0 u) n 4294967295 / 4294967296 + 1 : ℕ) / 2 ^ 32
    - (cw M u / 2 + 1 : ℕ) / 2 ^ 64 - X * val (4294967296 * n) 0 / 2| ≤ 1 / 2 ^ 31 := by
  obtain ⟨A, B⟩ := T
  --> A : M.T0 u / 2 % 2147483648 = d ∧ M.T0 u % 2 = M.T1 u % 2 ∧ M.T0 u < 2 ^ 64 ∧ M.T1 u < 2 ^ 64
  --> B : |cf (cw M u) (M.T1 u) - X| ≤ 32 * (1 / 2 ^ 96)
  rw [cf, show fx_sg (M.T1 u) = fx_sg (M.T0 u) by simp only [fx_sg, A.2.1]] at B
  --> B : |fx_sg (M.T0 u) * fx_real (cw M u) (M.T1 u % 4294967296) - X| ≤ 32 * (1 / 2 ^ 96)
  have E := @flip_cast n (M.T0 u) 4294967295 (by omega)
  --> E : ↑(fx_flip (M.T0 u) n 4294967295) = ↑4294967295 / 2 + fx_sg (M.T0 u) * (↑n - ↑4294967295 / 2)
  generalize fx_flip .. = f, hc : M.T0 u / 4294967296 = c at E ⊢
  --> f c : ℕ;  hc : M.T0 u / 4294967296 = c
  --> E : ↑f = ↑4294967295 / 2 + fx_sg (M.T0 u) * (↑n - ↑4294967295 / 2)
  --> ⊢ |↑(c * f / 4294967296 + 1) / 2 ^ 32 - ↑(cw M u / 2 + 1) / 2 ^ 64 - X * val (4294967296 * n) 0 / 2| ≤ 1 / 2 ^ 31
  generalize hq : c * f / _ = q, hh : cw M u / 2 = g, hx : M.T1 u % _ = x at B ⊢
  --> q g x : ℕ;  hq : c * f / 4294967296 = q;  hh : cw M u / 2 = g;  hx : M.T1 u % 4294967296 = x
  --> B : |fx_sg (M.T0 u) * fx_real (cw M u) x - X| ≤ 32 * (1 / 2 ^ 96)
  --> ⊢ |↑(q + 1) / 2 ^ 32 - ↑(g + 1) / 2 ^ 64 - X * val (4294967296 * n) 0 / 2| ≤ 1 / 2 ^ 31
  have N : (2 ^ 32 * q ≤ c * f ∧ c * f ≤ 2 ^ 32 * (1 + q) ∧ 2 ^ 31 * c ≤ g ∧ 1 + g ≤ 2 ^ 31 * (1 + c) ∧ 1 + c ≤ 2 ^ 32) ∧
      2 ^ 64 * c ≤ 2 ^ 32 * cw M u + x ∧ 2 ^ 32 * cw M u + x ≤ 2 ^ 64 * (1 + c) := by rw [cw] at hh ⊢; /-> hh : (4294967296 * (M.T0 u / 4294967296) + M.T1 u / 4294967296) / 2 = g  ⊢ … ∧ 2 ^ 64 * c ≤ 2 ^ 32 * (4294967296 * (M.T0 u / 4294967296) + M.T1 u / 4294967296) + x ∧ 2 ^ 32 * (4294967296 * (M.T0 u / 4294967296) + M.T1 u / 4294967296) + x ≤ 2 ^ 64 * (1 + c) -/ omega
  rify at N
  --> N : (2 ^ 32 * ↑q ≤ ↑c * ↑f ∧ ↑c * ↑f ≤ 2 ^ 32 * (1 + ↑q) ∧ 2 ^ 31 * ↑c ≤ ↑g ∧ 1 + ↑g ≤ 2 ^ 31 * (1 + ↑c) ∧ 1 + ↑c ≤ 2 ^ 32) ∧ 2 ^ 64 * ↑c ≤ 2 ^ 32 * ↑(cw M u) + ↑x ∧ 2 ^ 32 * ↑(cw M u) + ↑x ≤ 2 ^ 64 * (1 + ↑c)
  have C : |fx_real (cw M u) x - c / 2 ^ 32| ≤ 1 / 2 ^ 32 := by rw [real_eq, abs_le]; /-> ⊢ -(1 / 2 ^ 32) ≤ ↑(cw M u) / 2 ^ 64 + ↑x / 2 ^ 96 - ↑c / 2 ^ 32 ∧ ↑(cw M u) / 2 ^ 64 + ↑x / 2 ^ 96 - ↑c / 2 ^ 32 ≤ 1 / 2 ^ 32 -/ constructor <;> linarith only [N.2]
  have V := @val_le 0 _ h
  --> V : |val (4294967296 * n) 0| ≤ 1
  have S := (@abs_sg (M.T0 u)).le
  --> S : |fx_sg (M.T0 u)| ≤ 1
  have K := And.intro (abs_mul_le B V) (And.intro (abs_mul_le S (abs_mul_le C V)) (abs_mul_le S (Nat.abs_cast c).le))
  --> K : |(fx_sg (M.T0 u) * fx_real (cw M u) x - X) * val (4294967296 * n) 0| ≤ 32 * (1 / 2 ^ 96) * 1 ∧ |fx_sg (M.T0 u) * ((fx_real (cw M u) x - ↑c / 2 ^ 32) * val (4294967296 * n) 0)| ≤ 1 * (1 / 2 ^ 32 * 1) ∧ |fx_sg (M.T0 u) * ↑c| ≤ 1 * ↑c
  push_cast [val, real_eq, abs_le, E] at K N ⊢
  --> N : (2 ^ 32 * ↑q ≤ ↑c * (4294967295 / 2 + fx_sg (M.T0 u) * (↑n - 4294967295 / 2)) ∧ ↑c * (4294967295 / 2 + fx_sg (M.T0 u) * (↑n - 4294967295 / 2)) ≤ 2 ^ 32 * (1 + ↑q) ∧ …) ∧ …
  --> ⊢ -(1 / 2 ^ 31) ≤ (↑q + 1) / 2 ^ 32 - (↑g + 1) / 2 ^ 64 - X * (2 * (4294967296 * ↑n / 2 ^ 64 + 0 / 2 ^ 96) - 1) / 2 ∧ (↑q + 1) / 2 ^ 32 - (↑g + 1) / 2 ^ 64 - X * (2 * (4294967296 * ↑n / 2 ^ 64 + 0 / 2 ^ 96) - 1) / 2 ≤ 1 / 2 ^ 31
  constructor <;> linarith only [K, N.1]

theorem total (hd : 4 * n < h / 4294967296 ∧ h + ∑ j ∈ range n, M.half u j = 2 ^ 63) (he : ε ≤ 1 / 2 ^ 31 ∧ δ = 2 * ε)
    (T : ∀ j < n, Tm M (u + j) (D j) (α j) ∧ |x j| ≤ 1 ∧ |y j - (cw M (u + j) / 2 + 1 : ℕ) / 2 ^ 64 - α j * x j / 2| ≤ ε)
    (e : h / 2 ^ 64 + ∑ j ∈ range n, y j - fx_real a (b % 4294967296) ∈ Set.Icc 0 ε) :
    a < 2 ^ 64 ∧ |val a b - ∑ j ∈ range n, α j * x j| ≤ (n + 1) * δ := by
  have A := abs_sum_le fun j h => (T j h).2.2
  --> A : |∑ k ∈ range n, (y k - ↑(cw M (u + k) / 2 + 1) / 2 ^ 64 - α k * x k / 2)| ≤ ∑ k ∈ range n, ε
  have B := abs_sum_le fun j h => abs_mul_le (sub_le_iff_le_add.1 ((abs_sub_abs_le_abs_sub ..).trans ((abs_sub_comm ..).trans_le (T j h).1.2))
    |>.trans (add_le_add le_rfl cf_le)) (T j h).2.1
  --> B : |∑ k ∈ range n, α k * x k| ≤ ∑ k ∈ range n, (32 * (1 / 2 ^ 96) + ↑(cw M (u + k) / 2 + 1) / 2 ^ 63) * 1
  simp only [← half_eq, sum_sub_distrib, sum_add_distrib, mul_one, sum_const, card_range, nsmul_eq_mul, ← sum_div, abs_le] at A B
  --> A : -(↑n * ε) ≤ ∑ x ∈ range n, y x - (∑ i ∈ range n, ↑(M.half u i)) / 2 ^ 64 - (∑ i ∈ range n, α i * x i) / 2 ∧ ∑ x ∈ range n, y x - (∑ i ∈ range n, ↑(M.half u i)) / 2 ^ 64 - (∑ i ∈ range n, α i * x i) / 2 ≤ ↑n * ε
  --> B : -(↑n * (32 * (1 / 2 ^ 96)) + (∑ i ∈ range n, ↑(M.half u i)) / 2 ^ 63) ≤ ∑ k ∈ range n, α k * x k ∧ ∑ k ∈ range n, α k * x k ≤ ↑n * (32 * (1 / 2 ^ 96)) + (∑ i ∈ range n, ↑(M.half u i)) / 2 ^ 63
  have C : 2 ^ 34 * n < h ∧ _ := And.intro (by omega) hd.2
  --> C : 2 ^ 34 * n < h ∧ h + ∑ j ∈ range n, M.half u j = 2 ^ 63
  rify at C
  --> C : 2 ^ 34 * ↑n < ↑h ∧ ↑h + ∑ x ∈ range n, ↑(M.half u x) = 2 ^ 63
  have := mul_le_mul_of_nonneg_left he.1 n.cast_nonneg
  --> this : ↑n * ε ≤ ↑n * (1 / 2 ^ 31)
  rw [val, abs_le, he.2]
  --> ⊢ a < 2 ^ 64 ∧ -((↑n + 1) * (2 * ε)) ≤ 2 * fx_real a (b % 4294967296) - 1 - ∑ j ∈ range n, α j * x j ∧ 2 * fx_real a (b % 4294967296) - 1 - ∑ j ∈ range n, α j * x j ≤ (↑n + 1) * (2 * ε)
  refine ⟨lt_of_real (x := b % 4294967296) ?_, ?_, ?_⟩ <;> linarith only [A, B, C, this, e.1, e.2, n.cast_nonneg (α := ℝ)]

def Act (c v l : ℕ) := (if v < 2 then l / 2 * 2 else l) < c / 16 % 256

namespace Seg
variable (S : Seg M c v e a) (hl : l < 8)
include S hl

theorem idle (A : ¬Act c v l) : hiW M.V v a l < 2 ^ 64 ∧ vl M v a l = 0 := by
  suffices hiW M.V v a l = 2 ^ 63 ∧ loW M.V v a l = 0 by norm_num [vl, this, val, real_eq]
  obtain w | w | w := levels v <;> simp only [Seg, Act, hiW, loW, limb, w, ↓reduceIte] at S A ⊢ <;> simp (disch := omega) [S.2, if_neg]

theorem cases (A : Act c v l) : v < 2 ∧ v < 4 ∧ (a + l / 2) % 4 = l / 2 ∧ M.V (a + l / 2) = M.cell (a + l / 2) c v e ∨
    ¬v < 2 ∧ v < 4 ∧ (a + l) % 8 = l ∧ M.V (a + l) = M.cell (a + l) c v e ∨ ¬v < 2 ∧ ¬v < 4 ∧ a % 16 = 0 ∧
    M.V (a + 2 * l) = M.cell (a + 2 * l) c v e ∧ M.V (a + (2 * l + 1)) = M.cell (a + (2 * l + 1)) c v e := by
  refine (levels v).imp ?_ (.imp ?_ ?_) <;> intro w <;> simp only [Seg, Act, w, ↓reduceIte] at S A <;> obtain ⟨_, S⟩ := S <;>
    simp (disch := omega) only [S, if_pos, and_true] <;> omega

attribute [local irreducible] dg_join val Mach.digits Mach.fine in
theorem head (A : Act c v l) (h : M.HD e = 0) : hiW M.V v a l < 2 ^ 64 ∧ ∃ p < dg_wd v, ∃ q < dg_wd v,
    |vl M v a l - val (tp (M.digits (a + p) c e l 58) (M.fine (a + q) c e l)) (M.fine (a + q) c e l)| ≤ 1 / 2 ^ dg_eps v := by
  have K {m n x b : ℕ} (h : m ≤ n ∧ n + 1 ≤ b + m) : |val m 0 - val n x| ≤ b / 2 ^ 63 := by
    have := @Nat.mod_lt x 4294967296 (by decide)
    --> this : x % 4294967296 < 4294967296
    rw [val, val, Nat.zero_mod]; generalize x % _ = y at *
    --> y : ℕ;  this : y < 4294967296  ⊢ |2 * fx_real m 0 - 1 - (2 * fx_real n y - 1)| ≤ ↑b / 2 ^ 63
    rify at this h; push_cast [real_eq, abs_le]; /-> this : ↑y < 4294967296;  h : ↑m ≤ ↑n ∧ ↑n + 1 ≤ ↑b + ↑m  ⊢ -(↑b / 2 ^ 63) ≤ 2 * (↑m / 2 ^ 64 + 0 / 2 ^ 96) - 1 - (2 * (↑n / 2 ^ 64 + ↑y / 2 ^ 96) - 1) ∧ 2 * (↑m / 2 ^ 64 + 0 / 2 ^ 96) - 1 - (2 * (↑n / 2 ^ 64 + ↑y / 2 ^ 96) - 1) ≤ ↑b / 2 ^ 63 -/ constructor <;> linarith only [this, h, y.cast_nonneg (α := ℝ)]
  obtain ⟨p, q, r, s⟩ | ⟨p, q, r, s⟩ | ⟨p, q, r, s⟩ := S.cases hl A <;>
    simp only [vl, hiW, loW, dg_wd, dg_eps, Mach.cell, Mach.head, Mach.top, ← tp.eq_1, tp_eq, ← @not_lt ℕ _ v 4, not_true, not_false_iff, false_and, true_and, h, p, q, r, ↓reduceIte] at s ⊢
  --> p : v < 2;  q : v < 4;  r : (a + l / 2) % 4 = l / 2
  --> s : M.V (a + l / 2) = 4294967296 * (tp (M.digits (a + l / 2) c e (l / 2 * 2 + 1) 58) (M.fine (a + l / 2) c e (l / 2 * 2 + 1)) / 4294967296) + tp (M.digits (a + l / 2) c e (l / 2 * 2) 58) (M.fine (a + l / 2) c e (l / 2 * 2)) / 4294967296
  --> ⊢ 4294967296 * limb M.V a l < 2 ^ 64 ∧ ∃ p < 4, ∃ q < 4, |val (4294967296 * limb M.V a l) 0 - …| ≤ 1 / 2 ^ 30
  · have W {a x} := (Nat.mul_div_le _ 4294967296).trans_lt (@tp_lt a x)
    --> W : ∀ {a x : ℕ}, 4294967296 * (tp a x / 4294967296) < 2 ^ 64
    rw [limb_half (fun i => tp (M.digits (a + l / 2) c e i 58) (M.fine (a + l / 2) c e i) / 4294967296) s W]
    --> ⊢ 4294967296 * (tp (M.digits (a + l / 2) c e l 58) (M.fine (a + l / 2) c e l) / 4294967296) < 2 ^ 64 ∧ ∃ p < 4, ∃ q < 4, |val (4294967296 * (tp (M.digits (a + l / 2) c e l 58) (M.fine (a + l / 2) c e l) / 4294967296)) 0 - …| ≤ 1 / 2 ^ 30
    exact ⟨W, l / 2, by omega, l / 2, by omega, (@K _ _ _ (2 ^ 32) (by clear * -; omega)).trans (by norm_num)⟩
  --> p : ¬v < 2;  q : v < 4;  r : (a + l) % 8 = l
  --> s : M.V (a + l) = tp (M.digits (a + l) c e l 58) (M.fine (a + l) c e l)
  --> ⊢ M.V (a + l) < 2 ^ 64 ∧ ∃ p < 8, ∃ q < 8, |val (M.V (a + l)) 0 - …| ≤ 1 / 2 ^ 58
  · rw [s]; /-> ⊢ tp (M.digits (a + l) c e l 58) (M.fine (a + l) c e l) < 2 ^ 64 ∧ ∃ p < 8, ∃ q < 8, |val (tp (M.digits (a + l) c e l 58) (M.fine (a + l) c e l)) 0 - …| ≤ 1 / 2 ^ 58 -/ exact ⟨tp_lt, l, hl, l, hl, (@K _ _ _ 1 (by omega)).trans (by norm_num)⟩
  --> p : ¬v < 2;  q : ¬v < 4;  r : a % 16 = 0
  --> ⊢ M.V (a + (2 * l + 1)) < 2 ^ 64 ∧ ∃ p < 16, ∃ q < 16, |val (M.V (a + (2 * l + 1))) (M.V (a + 2 * l)) - …| ≤ 1 / 2 ^ 90
  simp (disch := omega) only [if_pos, if_neg, below_eq, show (a + 2 * l) / 2 % 8 = l ∧ (a + (2 * l + 1)) / 2 % 8 = l by omega, Nat.add_succ_sub_one] at s
  --> s : M.V (a + 2 * l) = M.fine (a + 2 * l) c e l ∧ M.V (a + (2 * l + 1)) = tp (M.digits (a + (2 * l + 1)) c e l 58) (M.V (a + 2 * l))
  rw [s.2, s.1]; /-> ⊢ tp (M.digits (a + (2 * l + 1)) c e l 58) (M.fine (a + 2 * l) c e l) < 2 ^ 64 ∧ ∃ p < 16, ∃ q < 16, |val (tp (M.digits (a + (2 * l + 1)) c e l 58) (M.fine (a + 2 * l) c e l)) (M.fine (a + 2 * l) c e l) - …| ≤ 1 / 2 ^ 90 -/ exact ⟨tp_lt, 2 * l + 1, by omega, 2 * l, by omega, by rw [sub_self]; /-> ⊢ |0| ≤ 1 / 2 ^ 90 -/ norm_num⟩

theorem step (A : Act c v l) (hd : M.tx_n e = n ∧ 4 * n < M.HD e / 4294967296 ∧ M.HD e + ∑ j ∈ range n, M.half (M.tx_o e) j = 2 ^ 63)
    (T : ∀ j < n, Tm M (M.tx_o e + j) (D j) (α j)) (hP : ∀ j < n, a = P j + dg_wd v * (D j + 1)) (F : ∀ j < n, Fits M v (P j)) :
    hiW M.V v a l < 2 ^ 64 ∧ |vl M v a l - ∑ j ∈ range n, α j * vl M v (P j) l| ≤ (n + 1) * (1 / 2 ^ dg_eps v) := by
  obtain ⟨hn, hd⟩ := hd
  --> hn : M.tx_n e = n
  --> hd : 4 * n < M.HD e / 4294967296 ∧ M.HD e + ∑ j ∈ range n, M.half (M.tx_o e) j = 2 ^ 63
  have h : M.HD e ≠ 0 := by omega
  obtain ⟨p, q, r, s⟩ | ⟨p, q, r, s⟩ | ⟨p, q, r, s⟩ := S.cases hl A <;>
    simp only [Fits, vl, hiW, loW, dg_wd, dg_eps, Mach.cell, Mach.circuit, h, hn, p, q, ↓reduceIte] at s hP F ⊢ <;> generalize M.tx_o e = u, M.HD e = z at *
  --> p : v < 2;  q : v < 4;  r : (a + l / 2) % 4 = l / 2;  hP : ∀ j < n, a = P j + 4 * (D j + 1)
  --> F : ∀ j < n, ∀ l < 8, 4294967296 * limb M.V (P j) l < 2 ^ 64;  u z : ℕ
  --> T : ∀ j < n, Tm M (u + j) (D j) (α j)
  --> hd : 4 * n < z / 4294967296 ∧ z + ∑ j ∈ range n, M.half u j = 2 ^ 63;  h : z ≠ 0
  --> s : M.V (a + l / 2) = 4294967297 * (z / 4294967296 + n) + M.narrow (a + l / 2) u n
  --> ⊢ 4294967296 * limb M.V a l < 2 ^ 64 ∧ |val (4294967296 * limb M.V a l) 0 - ∑ x ∈ range n, α x * val (4294967296 * limb M.V (P x) l) 0| ≤ (↑n + 1) * (1 / 2 ^ 30)
  · let Y (l) := z / 4294967296 + ∑ j ∈ range n, (M.T0 (u + j) / 4294967296 * fx_flip (M.T0 (u + j)) (limb M.V (P j) l) 4294967295 / 4294967296 + 1)
    have K (l) (hl : l < 8) := total (a := 4294967296 * Y l) (b := 0) (δ := 1 / 2 ^ 30) hd (by norm_num) (fun j h => ⟨T j h, val_le (F j h l hl), (T j h).narrow (F j h l hl)⟩) (by
      --> hl✝ : l✝ < 8;  A : Act c v l✝;  r : (a + l✝ / 2) % 4 = l✝ / 2
      --> s : M.V (a + l✝ / 2) = 4294967297 * (z / 4294967296 + n) + M.narrow (a + l✝ / 2) u n
      --> ⊢ ↑z / 2 ^ 64 + ∑ j ∈ range n, ↑(M.T0 (u + j) / 4294967296 * fx_flip (M.T0 (u + j)) (limb M.V (P j) l) 4294967295 / 4294967296 + 1) / 2 ^ 32 - fx_real (4294967296 * Y l) (0 % 4294967296) ∈ Set.Icc 0 (1 / 2 ^ 31)
      rw [← sum_div, ← Nat.cast_sum, real_eq]; simp only [Y]
      --> ⊢ ↑z / 2 ^ 64 + ↑(∑ x ∈ range n, (M.T0 (u + x) / 4294967296 * fx_flip (M.T0 (u + x)) (limb M.V (P x) l) 4294967295 / 4294967296 + 1)) / 2 ^ 32 - (↑(4294967296 * (z / 4294967296 + ∑ x ∈ range n, (M.T0 (u + x) / 4294967296 * fx_flip (M.T0 (u + x)) (limb M.V (P x) l) 4294967295 / 4294967296 + 1))) / 2 ^ 64 + ↑(0 % 4294967296) / 2 ^ 96) ∈ Set.Icc 0 (1 / 2 ^ 31)
      generalize ∑ j ∈ range n, (_ + 1) = m, e : z / _ = q
      --> S : Seg M c v e✝ a;  hn : M.tx_n e✝ = n;  m q : ℕ;  e : z / 4294967296 = q
      --> ⊢ ↑z / 2 ^ 64 + ↑m / 2 ^ 32 - (↑(4294967296 * (q + m)) / 2 ^ 64 + ↑(0 % 4294967296) / 2 ^ 96) ∈ Set.Icc 0 (1 / 2 ^ 31)
      have : 2 ^ 32 * q ≤ z ∧ z ≤ 2 ^ 32 * (1 + q) := by omega
      rify at this; push_cast; /-> this : 2 ^ 32 * ↑q ≤ ↑z ∧ ↑z ≤ 2 ^ 32 * (1 + ↑q)  ⊢ ↑z / 2 ^ 64 + ↑m / 2 ^ 32 - (4294967296 * (↑q + ↑m) / 2 ^ 64 + 0 / 2 ^ 96) ∈ Set.Icc 0 (1 / 2 ^ 31) -/ constructor <;> linarith only [this])
    --> K : ∀ l < 8, 4294967296 * Y l < 2 ^ 64 ∧ |val (4294967296 * Y l) 0 - ∑ j ∈ range n, α j * val (4294967296 * limb M.V (P j) l) 0| ≤ (↑n + 1) * (1 / 2 ^ 30)
    rw [limb_half Y (s.trans ?_) (K _ (by omega)).1]; /-> ⊢ 4294967296 * Y l < 2 ^ 64 ∧ |val (4294967296 * Y l) 0 - …| ≤ (↑n + 1) * (1 / 2 ^ 30) -/ · exact K l hl
    --> ⊢ 4294967297 * (z / 4294967296 + n) + M.narrow (a + l / 2) u n = 4294967296 * Y (l / 2 * 2 + 1) + Y (l / 2 * 2)
    rw [Mach.narrow, sum_congr rfl fun j h => (?_ : _ = (fun f : ℕ → ℕ => 4294967296 * f (l / 2 * 2 + 1) + f (l / 2 * 2)) fun l =>
      M.T0 (u + j) / 4294967296 * fx_flip (M.T0 (u + j)) (limb M.V (P j) l) 4294967295 / 4294967296)]
    --> ⊢ (4294967297 * (z / 4294967296 + n) + ∑ j ∈ range n, (fun f => 4294967296 * f (l / 2 * 2 + 1) + f (l / 2 * 2)) fun l => M.T0 (u + j) / 4294967296 * fx_flip (M.T0 (u + j)) (limb M.V (P j) l) 4294967295 / 4294967296) = …
    · simp only [Y, sum_add_distrib, ← mul_sum, ← card_eq_sum_ones, card_range]; ring
    --> j : ℕ;  h : j ∈ range n
    --> ⊢ M.term1 (a + l / 2) u j = (fun f => 4294967296 * f (l / 2 * 2 + 1) + f (l / 2 * 2)) fun l => M.T0 (u + j) / 4294967296 * fx_flip (M.T0 (u + j)) (limb M.V (P j) l) 4294967295 / 4294967296
    rw [mem_range] at h
    --> h : j < n
    have := hP j h; have f := F j h (l / 2 * 2 + 1) (by omega)
    --> this : a = P j + 4 * (D j + 1);  f : 4294967296 * limb M.V (P j) (l / 2 * 2 + 1) < 2 ^ 64
    simp only [Mach.term1, (T j h).1.1, show a + l / 2 - 4 * (D j + 1) = P j + l / 2 ∧ (l / 2 * 2 + 1) / 2 = l / 2 ∧ l / 2 * 2 / 2 = l / 2 ∧ ¬(l / 2 * 2 + 1) % 2 = 0 by omega,
      @below_eq _ (a + l / 2) (P j + l / 2) (by omega), limb, Nat.mul_mod_left, ↓reduceIte] at f ⊢
    --> f : 4294967296 * (M.V (P j + l / 2) / 4294967296) < 2 ^ 64  ⊢ (long)
    refine congrArg₂ (fun x y : ℕ => 4294967296 * (M.T0 (u + j) / 4294967296 * x / 4294967296) + M.T0 (u + j) / 4294967296 * y / 4294967296) ?_ ?_ <;> clear * - f <;> unfold fx_flip <;> split <;> omega
  --> p : ¬v < 2;  q : v < 4;  r : (a + l) % 8 = l;  hP : ∀ j < n, a = P j + 8 * (D j + 1)
  --> F : ∀ j < n, ∀ l < 8, M.V (P j + l) < 2 ^ 64;  u z : ℕ;  T : ∀ j < n, Tm M (u + j) (D j) (α j)
  --> hd : 4 * n < z / 4294967296 ∧ z + ∑ j ∈ range n, M.half u j = 2 ^ 63;  h : z ≠ 0
  --> s : M.V (a + l) = z + M.middle (a + l) u n
  --> ⊢ M.V (a + l) < 2 ^ 64 ∧ |val (M.V (a + l)) 0 - ∑ x ∈ range n, α x * val (M.V (P x + l)) 0| ≤ (↑n + 1) * (1 / 2 ^ 58)
  · refine total hd (by norm_num [ulp]) (fun j h => ⟨T j h, val_le (F j h l hl), (T j h).wide (w := 0) (F j h l hl) id⟩) ?_
    --> ⊢ ↑z / 2 ^ 64 + ∑ j ∈ range n, tm 0 (cw M (u + j)) (M.T1 (u + j)) (M.V (P j + l)) 0 - fx_real (M.V (a + l)) (0 % 4294967296) ∈ Set.Icc 0 (32 * ulp 0)
    rw [s, sub_eq_zero_of_eq]; /-> ⊢ 0 ∈ Set.Icc 0 (32 * ulp 0) -/ · simp [ulp_pos.le]
    --> ⊢ … = fx_real (z + M.middle (a + l) u n) (0 % 4294967296)
    simp only [tm, if_true, ← real_sum, sum_const_zero]
    --> ⊢ ↑z / 2 ^ 64 + fx_real (∑ k ∈ range n, fx_hi (cw M (u + k)) (fx_flip (M.T1 (u + k)) (M.V (P k + l)) 18446744073709551615)) 0 = …
    rw [Mach.middle, sum_congr (g := fun j => M.term2 (a + l) u j) rfl fun j h => ?_]; /-> ⊢ ↑z / 2 ^ 64 + fx_real (∑ j ∈ range n, M.term2 (a + l) u j) 0 = fx_real (z + ∑ j ∈ range n, M.term2 (a + l) u j) (0 % 4294967296) -/ · push_cast [real_eq]; /-> ⊢ ↑z / 2 ^ 64 + ((∑ x ∈ range n, ↑(M.term2 (a + l) u x)) / 2 ^ 64 + 0 / 2 ^ 96) = (↑z + ∑ x ∈ range n, ↑(M.term2 (a + l) u x)) / 2 ^ 64 + 0 / 2 ^ 96 -/ ring
    --> j : ℕ;  h : j ∈ range n
    --> ⊢ fx_hi (cw M (u + j)) (fx_flip (M.T1 (u + j)) (M.V (P j + l)) 18446744073709551615) = M.term2 (a + l) u j
    rw [mem_range] at h
    --> h : j < n
    have := hP j h; have t := (T j h).1
    --> this : a = P j + 8 * (D j + 1)
    --> t : M.T0 (u + j) / 2 % 2147483648 = D j ∧ M.T0 (u + j) % 2 = M.T1 (u + j) % 2 ∧ M.T0 (u + j) < 2 ^ 64 ∧ M.T1 (u + j) < 2 ^ 64
    simp only [Mach.term2, t.1, fx_hi, fx_flip, t.2.1, @below_eq _ (a + l) (P j + l) (by omega), show a + l - 8 * (D j + 1) = P j + l ∧
      cw M (u + j) / 4294967296 = M.T0 (u + j) / 4294967296 ∧ cw M (u + j) % 4294967296 = M.T1 (u + j) / 4294967296 by rw [cw]; /-> ⊢ a + l - 8 * (D j + 1) = P j + l ∧ (4294967296 * (M.T0 (u + j) / 4294967296) + M.T1 (u + j) / 4294967296) / 4294967296 = M.T0 (u + j) / 4294967296 ∧ (4294967296 * (M.T0 (u + j) / 4294967296) + M.T1 (u + j) / 4294967296) % 4294967296 = M.T1 (u + j) / 4294967296 -/ omega]
  --> p : ¬v < 2;  q : ¬v < 4;  r : a % 16 = 0;  hP : ∀ j < n, a = P j + 16 * (D j + 1)
  --> F : ∀ j < n, ∀ l < 8, M.V (P j + (2 * l + 1)) < 2 ^ 64;  u z : ℕ
  --> T : ∀ j < n, Tm M (u + j) (D j) (α j)
  --> hd : 4 * n < z / 4294967296 ∧ z + ∑ j ∈ range n, M.half u j = 2 ^ 63;  h : z ≠ 0
  --> s : M.V (a + 2 * l) = (if (a + 2 * l) % 2 = 0 then 0 else below M.V (a + 2 * l) (a + 2 * l - 1) / 4294967296 + z) + M.wide (a + 2 * l) u n ∧ M.V (a + (2 * l + 1)) = (if (a + (2 * l + 1)) % 2 = 0 then 0 else below M.V (a + (2 * l + 1)) (a + (2 * l + 1) - 1) / 4294967296 + z) + M.wide (a + (2 * l + 1)) u n
  --> ⊢ M.V (a + (2 * l + 1)) < 2 ^ 64 ∧ |val (M.V (a + (2 * l + 1))) (M.V (a + 2 * l)) - ∑ x ∈ range n, α x * val (M.V (P x + (2 * l + 1))) (M.V (P x + 2 * l))| ≤ (↑n + 1) * (1 / 2 ^ 90)
  refine total hd (by norm_num [ulp]) (fun j h => ⟨T j h, val_le (F j h l hl), (T j h).wide (w := 1) (F j h l hl) nofun⟩) ?_
  --> ⊢ ↑z / 2 ^ 64 + ∑ j ∈ range n, tm 1 (cw M (u + j)) (M.T1 (u + j)) (M.V (P j + (2 * l + 1))) (M.V (P j + 2 * l)) - fx_real (M.V (a + (2 * l + 1))) (M.V (a + 2 * l) % 4294967296) ∈ Set.Icc 0 (32 * ulp 1)
  rw [if_pos (by omega), if_neg (by omega), below_eq (by omega), Nat.add_succ_sub_one, add_assoc (_ / _), add_comm (_ / _)] at s
  --> s : M.V (a + 2 * l) = 0 + M.wide (a + 2 * l) u n ∧ M.V (a + (2 * l + 1)) = z + M.wide (a + (2 * l + 1)) u n + M.V (a + 2 * l) / 4294967296
  rw [s.2, real_carry, s.1, real_add, Mach.wide, Mach.wide, real_sum, sub_eq_zero_of_eq]; /-> ⊢ 0 ∈ Set.Icc 0 (32 * ulp 1) -/ · simp [ulp_pos.le]
  --> ⊢ … = fx_real z 0 + ∑ k ∈ range n, fx_real (M.term4 (a + (2 * l + 1)) u k) (M.term4 (a + 2 * l) u k)
  refine congrArg₂ _ (by simp [real_eq]) (sum_congr rfl fun j h => ?_)
  --> j : ℕ;  h : j ∈ range n  ⊢ … = fx_real (M.term4 (a + (2 * l + 1)) u j) (M.term4 (a + 2 * l) u j)
  rw [mem_range] at h
  --> h : j < n
  have := hP j h
  --> this : a = P j + 16 * (D j + 1)
  simp only [Mach.term4, (T j h).1.1, show 2 * ((a + 2 * l) / 2) - 16 * (D j + 1) = P j + 2 * l ∧ (a + (2 * l + 1)) / 2 = (a + 2 * l) / 2 by omega]
  simp (disch := omega) only [tm, cw, if_pos, if_neg, below_eq, add_assoc]
end Seg

variable (hp : p % 16 = 0) (V : ∀ d < 16, M.V (p + d) = M.pack (p + d) c v p)
include hp V

theorem pack_plane (hj : j < 3) (e : 128 + c / 4096 % 16777216 - M.V p + 30 * j = k) : Head M.V (p + 1 + j * 5) ∧
    (c / 16 % 256 ≤ k → ∀ l < 8, limb M.V (p + 1 + j * 5) l = 2 ^ 29) ∧ (¬c / 16 % 256 ≤ k → ∀ i < 4, M.V (p + 1 + j * 5 + i) = M.plane (p + 1 + j * 5 + i) v (p - c / 68719476736) k i) := by
  generalize er : p + 1 + _ = r
  --> r : ℕ;  er : p + 1 + j * 5 = r
  --> ⊢ Head M.V r ∧ (c / 16 % 256 ≤ k → ∀ l < 8, limb M.V r l = 2 ^ 29) ∧ (¬c / 16 % 256 ≤ k → ∀ i < 4, M.V (r + i) = M.plane (r + i) v (p - c / 68719476736) k i)
  have K (i) (h : i < 5) : (M.V (r + i) = M.pack (r + i) c v p) ∧ below M.V (r + i) p = M.V p ∧ r + i ≠ p ∧ ((r + i) % 16 - 1) / 5 = j ∧ ((r + i) % 16 - 1) % 5 = i :=
    ⟨by simpa only [← add_assoc, er] using V (1 + j * 5 + i) (by omega), below_eq (by omega), by clear e; rw [show (r + i) % 16 = 1 + j * 5 + i by omega]; /-> i : ℕ;  h : i < 5  ⊢ r + i ≠ p ∧ (1 + j * 5 + i - 1) / 5 = j ∧ (1 + j * 5 + i - 1) % 5 = i -/ omega⟩
  have E (i h) := (K i h).1
  --> E : ∀ i < 5, M.V (r + i) = M.pack (r + i) c v p
  simp +contextual only [Mach.pack, fun i h => (K i h).2, e, ne_eq, not_false_eq_true, true_and, or_iff_right_of_imp (Eq.trans_le · k.zero_le)] at E
  clear K V e er hp
  refine ⟨?_, fun h l hl => ?_, fun h i hi => by simp only [E i (by omega), h, hi.ne, if_false]⟩
  --> ⊢ Head M.V r
  · by_cases h : c / 16 % 256 ≤ k
    --> h : c / 16 % 256 ≤ k
    · simp [Head, E, h, show M.V r = _ from E 0 (by decide), dg_head]
    --> h : ¬c / 16 % 256 ≤ k
    simp (disch := omega) only [Head, E 4 (by decide), h, ↓reduceIte, below_eq, Nat.reduceSubDiff, Nat.add_sub_cancel]
  --> h : c / 16 % 256 ≤ k;  l : ℕ;  hl : l < 8  ⊢ limb M.V r l = 2 ^ 29
  simp [limb, E (l / 2) (by omega), h, show l / 2 ≠ 4 by omega]

theorem pack_dead (h : c / 16 % 256 = 0) (hl : l < 8) : M.Packed p ∧ planes M.V (p + 1) 5 3 (M.V p) l = 0 := by
  have K {j} (hj : j < 3) := (pack_plane hp V hj rfl).2.1 (h.trans_le bot_le)
  --> K : ∀ {j : ℕ}, j < 3 → ∀ l < 8, limb M.V (p + 1 + j * 5) l = 2 ^ 29
  exact ⟨⟨((V 0 (by decide)).trans ((if_pos (.inl h)).trans (if_pos rfl))).trans_ne one_ne_zero, fun j hj => ⟨fun l h => (K hj l h).trans_le (by decide), (pack_plane hp V hj rfl).1⟩⟩,
    sum_eq_zero fun j h => by norm_num [K (mem_range.1 h) l hl]⟩

attribute [local irreducible] dg_mag in
theorem pack_ok (h : p - c / 68719476736 = a ∧ p - c / 68719476736 + dg_wd v ≤ p ∧ c / 16 % 256 = dg_eps v ∧ c / 4096 % 16777216 = e) (H : M.Ok) (F : Fits M v a) (hl : l < 8) :
    M.Packed p ∧ |planes M.V (p + 1) 5 3 (M.V p) l - vl M v a l * lw 0 (e - 1024)| ≤ lw 0 (e - 1024 - dg_eps v) := by
  obtain ⟨ha, le, he⟩ := h
  --> ha : p - c / 68719476736 = a;  le : p - c / 68719476736 + dg_wd v ≤ p
  --> he : c / 16 % 256 = dg_eps v ∧ c / 4096 % 16777216 = e
  rw [ha] at le
  --> le : a + dg_wd v ≤ p
  have W {q j} (h : p ≤ q) (hj : j < 4) : M.mag q v a j = max (dg_mag (hiW M.V v a (2 * j))) (dg_mag (hiW M.V v a (2 * j + 1))) ∧
      ∀ k, M.plane q v a k j = dg_pair (hiW M.V v a (2 * j)) (loW M.V v a (2 * j)) (hiW M.V v a (2 * j + 1)) (loW M.V v a (2 * j + 1)) k := by
    clear * - le h hj
    obtain w | w | w := levels v <;> simp only [Mach.mag, Mach.plane, hiW, loW, limb, w, ↓reduceIte] <;>
      simp (disch := omega) only [below_eq, if_pos, if_neg, Nat.add_sub_assoc, Nat.reduceSub, add_zero, implies_true, and_self,
        show 2 * j / 2 = j ∧ (2 * j + 1) / 2 = j ∧ 2 * (2 * j) = 4 * j ∧ 2 * (2 * j + 1) = 4 * j + 2 by omega]
  have w : 0 < dg_eps v ∧ dg_eps v ≤ 90 := by rw [dg_eps]; /-> ⊢ (0 < if v < 2 then 30 else if v < 4 then 58 else 90) ∧ (if v < 2 then 30 else if v < 4 then 58 else 90) ≤ 90 -/ split_ifs <;> decide
  have E := (V 0 (by decide)).trans ((if_neg (by omega)).trans (if_pos rfl))
  --> E : M.V (p + 0) = 128 + c / 4096 % 16777216 - dg_room (max (max (M.mag (p + 0) v (p - c / 68719476736) 0) (M.mag (p + 0) v (p - c / 68719476736) 1)) (max (M.mag (p + 0) v (p - c / 68719476736) 2) (M.mag (p + 0) v (p - c / 68719476736) 3)))
  simp only [add_zero, he, ha, W le_rfl, Nat.reduceLT] at E
  --> E : M.V p = 128 + e - dg_room (max (max (max (dg_mag (hiW M.V v a (2 * 0))) (dg_mag (hiW M.V v a (2 * 0 + 1)))) (max (dg_mag (hiW M.V v a (2 * 1))) (dg_mag (hiW M.V v a (2 * 1 + 1))))) (max (max (dg_mag (hiW M.V v a (2 * 2))) (dg_mag (hiW M.V v a (2 * 2 + 1)))) (max (dg_mag (hiW M.V v a (2 * 3))) (dg_mag (hiW M.V v a (2 * 3 + 1))))))
  generalize hm : max (_ : ℕ) _ = m at E
  --> m : ℕ
  --> hm : max (max (max (dg_mag (hiW M.V v a (2 * 0))) (dg_mag (hiW M.V v a (2 * 0 + 1)))) (max (dg_mag (hiW M.V v a (2 * 1))) (dg_mag (hiW M.V v a (2 * 1 + 1))))) (max (max (dg_mag (hiW M.V v a (2 * 2))) (dg_mag (hiW M.V v a (2 * 2 + 1)))) (max (dg_mag (hiW M.V v a (2 * 3))) (dg_mag (hiW M.V v a (2 * 3 + 1))))) = m
  --> E : M.V p = 128 + e - dg_room m
  replace hm : dg_mag (hiW M.V v a l) ≤ m := by rw [← hm]; clear * - hl; generalize hiW M.V v a = D; /-> D : ℕ → ℕ  ⊢ dg_mag (D l) ≤ max (max (max (dg_mag (D (2 * 0))) (dg_mag (D (2 * 0 + 1)))) (max (dg_mag (D (2 * 1))) (dg_mag (D (2 * 1 + 1))))) (max (max (dg_mag (D (2 * 2))) (dg_mag (D (2 * 2 + 1)))) (max (dg_mag (D (2 * 3))) (dg_mag (D (2 * 3 + 1))))) -/ interval_cases l <;> simp only [Nat.reduceMul, Nat.reduceAdd, le_sup_iff, le_refl, true_or, or_true]
  have r : dg_room m ≤ 62 := Nat.sub_le ..
  have K {j} (hj) := pack_plane (j := j) (k := dg_room m + 30 * j) hp V hj (by omega)
  --> K : ∀ {j : ℕ}, j < 3 → Head M.V (p + 1 + j * 5) ∧ (c / 16 % 256 ≤ dg_room m + 30 * j → ∀ l < 8, limb M.V (p + 1 + j * 5) l = 2 ^ 29) ∧ (¬c / 16 % 256 ≤ dg_room m + 30 * j → ∀ i < 4, M.V (p + 1 + j * 5 + i) = M.plane (p + 1 + j * 5 + i) v (p - c / 68719476736) (dg_room m + 30 * j) i)
  simp only [he, ha] at K; clear he ha V hp le
  --> K : ∀ {j : ℕ}, j < 3 → Head M.V (p + 1 + j * 5) ∧ (dg_eps v ≤ dg_room m + 30 * j → …) ∧ (¬dg_eps v ≤ dg_room m + 30 * j → ∀ i < 4, M.V (p + 1 + j * 5 + i) = M.plane (p + 1 + j * 5 + i) v a (dg_room m + 30 * j) i)
  have L {j} (hj : j < 3) (h) {i} := limb_pair (i := i) (hiW M.V v a) (loW M.V v a) fun i hi => ((K hj).2.2 h i hi).trans ((W (by omega) hi).2 _)
  --> L : ∀ {j : ℕ}, j < 3 → ¬dg_eps v ≤ dg_room m + 30 * j → ∀ {i : ℕ}, i < 8 → limb M.V (p + 1 + j * 5) i = dg_limb (hiW M.V v a i) (loW M.V v a i) (dg_room m + 30 * j) (2 ^ ((dg_room m + 30 * j) % 32))
  refine ⟨⟨by omega, fun j hj => ⟨fun i hi => (em _).elim (fun h => ((K hj).2.1 h i hi).trans_le (by decide)) fun h => (L hj h hi).trans_le limb_le, (K hj).1⟩⟩, ?_⟩
  --> ⊢ |planes M.V (p + 1) 5 3 (M.V p) l - vl M v a l * lw 0 (↑e - 1024)| ≤ lw 0 (↑e - 1024 - ↑(dg_eps v))
  obtain ⟨n, hn, b, d⟩ : ∃ n ≤ 3, dg_eps v ≤ dg_room m + 30 * n ∧ ∀ j < n, ¬dg_eps v ≤ dg_room m + 30 * j := ⟨(dg_eps v + 29 - dg_room m) / 30, by omega, by omega, by omega⟩
  refine ((planes_err H.dig (F l hl) hm hn (fun j h => L (h.trans_le hn) (d j h) hl) e).trans_eq' ?_).trans (two_le.2 (by rify at b; push_cast; /-> b : ↑(dg_eps v) ≤ ↑(dg_room m) + 30 * ↑n  ⊢ ↑e - 1024 - ↑(dg_room m) - 30 * ↑n ≤ 0 / 65536 + (↑e - 1024 - ↑(dg_eps v)) -/ linarith only [b]))
  --> ⊢ |planes M.V (p + 1) 5 n (128 + e - dg_room m) l - val (hiW M.V v a l) (loW M.V v a l) * fx_two (↑e - 1024)| = …
  rw [E, planes, planes, sum_subset (range_mono hn) fun j h k => by rw [mem_range] at h k; norm_num [(K h).2.1 (by omega) l hl]]; /-> ⊢ |∑ x ∈ range 3, (↑(limb M.V (p + 1 + x * 5) l) - 2 ^ 29) * fx_two (↑(128 + e - dg_room m) - 1181 - 30 * ↑x) - …| = |∑ j ∈ range 3, (↑(limb M.V (p + 1 + j * 5) l) - 2 ^ 29) * fx_two (↑(128 + e - dg_room m) - 1181 - 30 * ↑j) - vl M v a l * lw 0 (↑e - 1024)| -/ simp [lw, vl]

end
end Potts.Fast.Rn
end

section -- Fast.Form
/-! The scalar programs of N.Flat (owner: helper2). -/
namespace Potts.Fast.St
noncomputable section
open Numerics Finset

variable {s b a f n r m p j i k l c d N X Y : ℕ} {x u u' : Vec} {v : ℝ} {P Q : ℕ → ℝ → Prop} {F : ℕ → Blk}

theorem nd : Index (32768 * gt_n) fl_nd_n fl_nd_o fl_nd_k := by kexact index fl_nd_N fl_nd_n
theorem sg : Index (16 * fl_nd_o (32768 * gt_n)) fl_sg_n fl_sg_o fl_sg_k := by kexact index fl_sg_N fl_sg_n
theorem tm : Index fl_tm_N fl_tm_n fl_tm_o fl_tm_k := by kexact index fl_tm_N fl_tm_n
theorem sh : Index (262144 * gt_n) st_sh_n st_sh_o st_sh_k := by kexact index st_sh_N st_sh_n
theorem lk : Index (2048 * gt_n) st_lk_n st_lk_o st_lk_k := by kexact index st_lk_N st_lk_n

theorem dm (h : j < n) : (∀ p, (n * p + j) / n = p) ∧ (∀ p, (n * p + j) % n = j) ∧ j / n = 0 ∧ j % n = j := by
  simp [Nat.mul_add_div h.bot_lt, Nat.mod_eq_of_lt, h]

theorem sums_mul (c) (h : Sums n P v) (e : ∀ k < n, ∀ v, P k v → Q k (c * v)) : Sums n Q (c * v) :=
  have ⟨F, a, b⟩ := h
  ⟨(c * F ·), by rw [a, mul_sum], fun k l => e k l _ (b k l)⟩

theorem sums_imp (h : Sums n P v) (e : ∀ k < n, ∀ v, P k v → Q k v) : Sums n Q v := one_mul v ▸ sums_mul 1 h (by simpa)

theorem sums_one (h : P 0 v) : Sums 1 P v := ⟨fun _ => v, by simpa⟩

def Term (x : Vec) (i r : ℕ) (v : ℝ) := r < 2 ^ 63 → ∃ c, Coef r c ∧ r / 17592186044416 < i ∧ v = c * x (i - 1 - r / 17592186044416)

theorem slp_iff : Slp n x i ↔ Sums (fl_terms (n + i)) (fun k => Term x i (fl_tm (fl_tm_o (n + i) + k))) (x i) := by
  simp only [Slp, forall_eq']; /-> ⊢ Sums (fl_tm_n (n + i)) (fun k v => fl_tm (fl_tm_o (n + i) + k) < 2 ^ 63 → ∃ c, Coef (fl_tm (fl_tm_o (n + i) + k)) c ∧ fl_tm (fl_tm_o (n + i) + k) / 17592186044416 < i ∧ v = c * x (i - 1 - fl_tm (fl_tm_o (n + i) + k) / 17592186044416)) (x i) ↔ … -/ rfl

theorem term {α β γ} (A : fx_near (sl_va a) (sl_vw a) α = 1) (B : fx_near (sl_va b) (sl_vw b) β = 1) (C : fl_is c γ = 1)
    (e : d + j + 1 = i) : Term x i (fl_word d c b a) (γ * (α * (β * x j))) := by
  intro h
  --> h : fl_word d c b a < 2 ^ 63
  --> ⊢ ∃ c_1, Coef (fl_word d c b a) c_1 ∧ fl_word d c b a / 17592186044416 < i ∧ γ * (α * (β * x j)) = c_1 * x (i - 1 - fl_word d c b a / 17592186044416)
  obtain ⟨e1, l1, h⟩ := rec_eq h
  --> e1 : dg_rec (dg_rec (dg_rec d 1048576 c) 8192 b) 2048 a = 2048 * dg_rec (dg_rec d 1048576 c) 8192 b + a
  --> l1 : a < 2048;  h : dg_rec (dg_rec d 1048576 c) 8192 b < 2 ^ 63
  obtain ⟨e2, l2, h⟩ := rec_eq h
  --> e2 : dg_rec (dg_rec d 1048576 c) 8192 b = 8192 * dg_rec d 1048576 c + b;  l2 : b < 8192
  --> h : dg_rec d 1048576 c < 2 ^ 63
  obtain ⟨e3, l3, -⟩ := rec_eq h
  --> e3 : dg_rec d 1048576 c = 1048576 * d + c;  l3 : c < 1048576
  have (r : ℕ) : r / 17592186044416 = r / 2048 / 8192 / 1048576 ∧ r / 16777216 = r / 2048 / 8192 := by simp [Nat.div_div_eq_div_mul]
  rw [fl_word, e1, e2, e3, Coef.eq_unfold]
  simp only [this, dm l1, dm l2, dm l3]
  --> ⊢ ∃ c_1, (∃ x y z, fx_near (sl_va a) (sl_vw a) x = 1 ∧ fx_near (sl_va b) (sl_vw b) y = 1 ∧ fl_is c z = 1 ∧ c_1 = x * y * z) ∧ d < i ∧ γ * (α * (β * x j)) = c_1 * x (i - 1 - d)
  exact ⟨_, ⟨_, _, _, A, B, C, rfl⟩, by omega, by rw [show i - 1 - d = j by omega]; /-> ⊢ γ * (α * (β * x j)) = α * β * γ * x j -/ ring⟩

/-- To slots (`d = 0`) or back, on the rows (`i = 0`) or columns. -/
def cv (s d i l r m : ℕ) (u : Vec) (p : ℕ) := ∑ t ∈ range (yg_np r l m), sl_cv d (2 * (gt_q s - 29) + i) l r m p t * u t

theorem cv_congr (h : ∀ t < yg_np r l m, u t = u' t) : cv s d i l r m u p = cv s d i l r m u' p :=
  sum_congr rfl fun t l => by rw [h t (mem_range.1 l)]

theorem cv_sum {U : ℕ → Vec} : cv s d i l r m (fun t => ∑ k ∈ range n, u k * U k t) p = ∑ k ∈ range n, u k * cv s d i l r m (U k) p := by
  simp only [cv, mul_sum, mul_left_comm (u _)]; /-> ⊢ ∑ x ∈ range (yg_np r l m), ∑ i_1 ∈ range n, sl_cv d (2 * (gt_q s - 29) + i) l r m p x * (u i_1 * U i_1 x) = ∑ k ∈ range n, ∑ x ∈ range (yg_np r l m), sl_cv d (2 * (gt_q s - 29) + i) l r m p x * (u k * U k x) -/ exact sum_comm

theorem q_eq (s) (h : i < 2) : sl_q (2 * (gt_q s - 29) + i) = gt_q s := by unfold sl_q gt_q; /-> ⊢ 29 + (2 * (30 - s / 3 % 2 - 29) + i) / 2 = 30 - s / 3 % 2 -/ omega

structure Sec (s b : ℕ) : Prop extends Ctx s where
  hb : b < sl_L 1

structure Path (s i l r m p : ℕ) : Prop extends Ctx s where
  hi : i < 2
  hl : l < sl_L i
  hr : r < sl_R
  hm : m < sl_L 0
  hp : p < yg_np r l m

namespace Sec
variable (H : Sec s b)
include H
theorem lt (h : m < 16) : m < yg_S := h.trans_le H.slot.mask.2
theorem a_lt (ha : a < yg_S) (h : 0 < wt_nI s a) : a < sl_L 0 := (H.space.size.2 a ha s H.hs).1.resolve_right h.ne'
theorem m_le (hr : r < sl_R) (ha : a < yg_S) (hm : m < yg_S) (h : p < yg_np r a m) : m ≤ a :=
  (H.flat.size.2.2.2.2.2 r hr a ha m hm).resolve_right h.ne_bot
theorem np_zero (hr : r < sl_R) (ha : a < 16) (hm : m < yg_S) (h : 16 ≤ m) : yg_np r a m = 0 := by have := H.m_le (p := 0) hr (H.lt ha) hm; /-> this : 0 < yg_np r a m → m ≤ a -/ omega
theorem path (hr : r < sl_R) (ha : a < 16) (hm : m < 16) (hp : p < yg_np r a m) (h : 0 < wt_nI s a) : Path s 0 a r m p :=
  have l := H.a_lt (H.lt ha) h
  ⟨H.1, two_pos, l, hr, (H.m_le hr (H.lt ha) (H.lt hm) hp).trans_lt l, hp⟩
theorem col (A : Path s 0 a r m p) (hj : j < yg_np r b m) : Path s 1 b r m j := ⟨H.1, one_lt_two, H.hb, A.hr, A.hm, hj⟩
end Sec

namespace Path
variable (H : Path s i l r m p)
include H
theorem lt : m < yg_S := H.hm.trans_le (H.slot.add.2.1 0 (by simp))

theorem side : Side (2 * (gt_q s - 29) + i) l := by
  have := H.hi; have := H.hl; have e := H.flat.size.2.2.2
  --> this✝ : i < 2;  this : l < sl_L i
  --> e : sl_L 2 = sl_L 0 ∧ sl_L 3 = sl_L 1 ∧ ∀ r < sl_R, ∀ a < yg_S, ∀ m < yg_S, m ≤ a ∨ yg_np r a m = 0
  have : gt_q s - 29 < 2 := by unfold gt_q; /-> ⊢ 30 - s / 3 % 2 - 29 < 2 -/ omega
  exact ⟨H.young, H.slot, by omega, by interval_cases i <;> interval_cases gt_q s - 29 <;> simpa [e]⟩

theorem inv : cv s 1 i l r m (cv s 0 i l r m u) p = u p := by
  have := congrArg (·.mulVec (u ·) ⟨p, H.hp⟩) (H.side.D_mul_C H.hr H.lt)
  --> this : (cvM 1 (2 * (gt_q s - 29) + i) l r m * cvM 0 (2 * (gt_q s - 29) + i) l r m).mulVec (fun x => u ↑x) ⟨p, ⋯⟩ = Matrix.mulVec 1 (fun x => u ↑x) ⟨p, ⋯⟩
  simpa only [← Matrix.mulVec_mulVec, Matrix.one_mulVec, cv, sum_range] using! this

theorem Tr_eq (f) : Tr (2 * (gt_q s - 29) + i) l r (yg_sh (gt_q s - r) m) f p = cv s 0 i l r m (fun t => f (Eng.word (gt_q s) r l m t)) p := by
  simpa only [q_eq s H.hi, cv, sum_range] using! H.side.Tr_eq H.hr H.lt ⟨p, H.hp⟩

theorem sums {T : ℕ → ℕ} (hd : d < 2) (h : ∀ c < yg_np r l m, ∃ j n, x j = u c ∧ T c = fl_word n (if d = 0
    then fl_cv (2 * (gt_q s - 29) + i) r l m + yg_np r l m * p + c else fl_cv (2 * (gt_q s - 29) + (1 - i)) r l m + yg_np r l m * c + p) 0 0 ∧ n + j + 1 = k) :
    Sums (yg_np r l m) (fun c => Term x k (T c)) (cv s d i l r m u p) := by
  refine ⟨_, rfl, fun c hc => ?_⟩
  --> c : ℕ;  hc : c < yg_np r l m
  --> ⊢ (fun c => Term x k (T c)) c (sl_cv d (2 * (gt_q s - 29) + i) l r m p c * u c)
  obtain ⟨j, n, a, b, e⟩ := h c hc
  --> j n : ℕ;  a : x j = u c
  --> b : T c = fl_word n (if d = 0 then fl_cv (2 * (gt_q s - 29) + i) r l m + yg_np r l m * p + c else fl_cv (2 * (gt_q s - 29) + (1 - i)) r l m + yg_np r l m * c + p) 0 0
  --> e : n + j + 1 = k  ⊢ Term x k (T c) (sl_cv d (2 * (gt_q s - 29) + i) l r m p c * u c)
  have C := H.flat.cv _ H.side.hi r H.hr l H.side.hl m H.hm
  --> C : ∀ p < yg_np r l m, ∀ t < yg_np r l m, fl_is (fl_cv (2 * (gt_q s - 29) + i) r l m + yg_np r l m * p + t) (sl_cv 0 (2 * (gt_q s - 29) + i) l r m p t) = 1 ∧ fl_is (fl_cv (2 * (gt_q s - 29) + i + 1 - (2 * (gt_q s - 29) + i) % 2 * 2) r l m + yg_np r l m * p + t) (sl_cv 1 (2 * (gt_q s - 29) + i) l r m t p) = 1
  rw [← a, b, ← one_mul (x j), ← one_mul (1 * x j)]
  --> ⊢ Term x k (fl_word n (if d = 0 then fl_cv (2 * (gt_q s - 29) + i) r l m + yg_np r l m * p + c else fl_cv (2 * (gt_q s - 29) + (1 - i)) r l m + yg_np r l m * c + p) 0 0) (… * (1 * (1 * x j)))
  refine term H.flat.pow.2.2.2 H.flat.pow.2.2.2 ?_ e
  --> ⊢ fl_is … (sl_cv d (2 * (gt_q s - 29) + i) l r m p c) = 1
  have := H.hi
  --> this : i < 2
  interval_cases d
  --> hd : 0 < 2
  --> h : ∀ c < yg_np r l m, ∃ j n, x j = u c ∧ T c = fl_word n (if 0 = 0 then … else …) 0 0 ∧ n + j + 1 = k
  --> b : T c = fl_word n (if 0 = 0 then … else …) 0 0
  --> ⊢ fl_is (if 0 = 0 then … else …) (sl_cv 0 (2 * (gt_q s - 29) + i) l r m p c) = 1
  exacts [(C p H.hp c hc).1, by rw [if_neg one_ne_zero]; convert (C c hc p H.hp).2 using 5; /-> hd : 1 < 2;  h : ∀ c < yg_np r l m, ∃ j n, x j = u c ∧ T c = fl_word n (if 1 = 0 then … else …) 0 0 ∧ n + j + 1 = k;  b : T c = fl_word n (if 1 = 0 then … else …) 0 0  ⊢ 2 * (gt_q s - 29) + (1 - i) = 2 * (gt_q s - 29) + i + 1 - (2 * (gt_q s - 29) + i) % 2 * 2 -/ omega]

theorem row {o} (h : so_op s o = 1) (ho : o + 1 < sl_nS) (e : sl_or o = r) : Row (o + i) l (yg_sh (gt_q s - r) m) p := by
  obtain ⟨a, b, c, -⟩ := of_ite h i H.hi
  --> a : sl_oi (o + i) = 2 * (gt_q s - 29) + i;  b : sl_L 0 ≤ sl_om (o + i);  c : sl_or (o + i) = sl_or o
  have := H.hi; have := H.hm; have := H.net.view.2.1
  --> this✝¹ : i < 2;  this✝ : m < sl_L 0;  this : sl_nS ≤ sl_nO
  refine ⟨a ▸ H.side, by omega, by unfold yg_sh gt_q; omega, H.hp.trans_eq ?_⟩
  --> ⊢ yg_np r l m = sl_np (sl_oi (o + i)) l (sl_or (o + i)) (yg_sh (gt_q s - r) m)
  rw [← H.side.np_sh H.hr H.lt, a, c, e, q_eq s H.hi]
end Path

structure Form (s b a f : ℕ) : Prop extends Sec s b where
  ha : a < 16
  hf : f < 32
  live : if 16 ≤ f then f % 8 < sl_R else f < 11 ∧ f ≠ 7 ∧ 0 < wt_nI s a

structure Seg (s b a f n r m p j : ℕ) : Prop extends Form s b a f where
  hn : n < fl_nN s f
  ar : fl_ar s f n = r
  hm : m < 16
  hp : p < fl_na a f r m
  hj : j < fl_nb b f r m

def pos (s b a f n r m p j : ℕ) := fl_off (fl_id s b a f) (16 * n + m) + (fl_nb b f r m * p + j)

def Fills (s b a f : ℕ) (F : ℕ → Blk) (x : Vec) := ∀ {n r m p j}, Seg s b a f n r m p j → x (pos s b a f n r m p j) = F n r m p j

def Solves (s b a f N : ℕ) (F : ℕ → Blk) := ∀ {x n r m p j}, Fills s b a f F x → Seg s b a f n r m p j → N ≤ n →
  Slp (fl_sg_o (16 * fl_id s b a f)) x (pos s b a f n r m p j)

local notation "I" => fl_id s b a f

theorem sg_add : fl_sg_o (16 * n + k) = fl_sg_o (16 * n) + fl_off n k := by simp [fl_off, sg.add]

namespace Form
variable (H : Form s b a f)
include H

theorem key (hn : n < fl_nN s f) : ∃ i, I + n < fl_nd_o (32768 * gt_n) ∧
    fl_nd_k (I + n) = i ∧ fl_nd_o i = I ∧ i / 32768 = s ∧ i / 512 % 64 = b ∧ i / 32 % 16 = a ∧ i % 32 = f := by
  have := H.ha; have := H.hf; have := H.hs; have := H.hb.trans_le H.flat.size.2.2.1
  --> this✝² : a < 16;  this✝¹ : f < 32;  this✝ : s < gt_n;  this : b < 64
  unfold fl_id
  --> ⊢ ∃ i, fl_nd_o (32768 * s + 512 * b + 32 * a + f) + n < fl_nd_o (32768 * gt_n) ∧ fl_nd_k (fl_nd_o (32768 * s + 512 * b + 32 * a + f) + n) = i ∧ fl_nd_o i = fl_nd_o (32768 * s + 512 * b + 32 * a + f) ∧ …
  generalize e : _ + f = i
  --> i : ℕ;  e : 32768 * s + 512 * b + 32 * a + f = i
  --> ⊢ ∃ i_1, fl_nd_o i + n < fl_nd_o (32768 * gt_n) ∧ fl_nd_k (fl_nd_o i + n) = i_1 ∧ fl_nd_o i_1 = fl_nd_o i ∧ i_1 / 32768 = s ∧ i_1 / 512 % 64 = b ∧ i_1 / 32 % 16 = a ∧ i_1 % 32 = f
  replace e : i / 32768 = s ∧ i / 512 % 64 = b ∧ i / 32 % 16 = a ∧ i % 32 = f := by omega
  replace hn : n < fl_nd_n i := by simpa only [fl_nd_n, e, show i % 8 = f % 8 by omega, H.hb, H.live]
  exact ⟨i, nd.lt (by omega) hn, nd.dec (by omega) hn, rfl, e⟩

theorem size (hk : k < 16 * fl_nN s f) :
    fl_sg_n (16 * I + k) = fl_na a f (fl_ar s f (k / 16)) (k % 16) * fl_nb b f (fl_ar s f (k / 16)) (k % 16) := by
  obtain ⟨i, -, e⟩ := H.key (Nat.div_lt_of_lt_mul hk)
  --> i : ℕ
  --> e : fl_nd_k (I + k / 16) = i ∧ fl_nd_o i = I ∧ i / 32768 = s ∧ i / 512 % 64 = b ∧ i / 32 % 16 = a ∧ i % 32 = f
  simp [fl_sg_n, fl_segs, Nat.mul_add_div, e]

theorem off (hk : k ≤ 16 * fl_nN s f) :
    fl_off I k = ∑ k ∈ range k, fl_na a f (fl_ar s f (k / 16)) (k % 16) * fl_nb b f (fl_ar s f (k / 16)) (k % 16) := by
  rw [fl_off, sg.add, Nat.add_sub_cancel_left]
  --> ⊢ ∑ i ∈ range k, fl_sg_n (16 * I + i) = …
  exact sum_congr rfl fun i l => H.size ((mem_range.1 l).trans_le hk)

theorem find (hN : N ≤ fl_nN s f) (h : i < fl_off I (16 * N)) : ∃ n < N, ∃ r m p j, Seg s b a f n r m p j ∧ i = pos s b a f n r m p j := by
  have : N ≠ 0 := by rintro rfl; /-> hN : 0 ≤ fl_nN s f;  h : i < fl_off I (16 * 0)  ⊢ False -/ simp [fl_off] at h
  obtain ⟨-, l, -⟩ := H.key (n := N - 1) (by omega)
  --> l : I + (N - 1) < fl_nd_o (32768 * gt_n)
  obtain ⟨u, v, e, he, eq⟩ := sg.find (k := 16 * I + 16 * N) (j := 16 * I) (by omega) (Nat.le_add_right _ i) (by rw [sg_add]; /-> ⊢ fl_sg_o (16 * I) + i < fl_sg_o (16 * I) + fl_off I (16 * N) -/ omega)
  --> u : 16 * I ≤ fl_sg_k (fl_sg_o (16 * I) + i);  v : fl_sg_k (fl_sg_o (16 * I) + i) < 16 * I + 16 * N
  --> e : ℕ;  he : e < fl_sg_n (fl_sg_k (fl_sg_o (16 * I) + i))
  --> eq : fl_sg_o (fl_sg_k (fl_sg_o (16 * I) + i)) + e = fl_sg_o (16 * I) + i
  obtain ⟨k, u⟩ := exists_add_of_le u
  --> k : ℕ;  u : fl_sg_k (fl_sg_o (16 * I) + i) = 16 * I + k
  rw [u, H.size (by omega), mul_comm] at he
  --> he : e < fl_nb b f (fl_ar s f (k / 16)) (k % 16) * fl_na a f (fl_ar s f (k / 16)) (k % 16)
  rw [u, sg_add] at eq
  --> eq : fl_sg_o (16 * I) + fl_off I k + e = fl_sg_o (16 * I) + i
  exact ⟨k / 16, by omega, _, _, _, _, ⟨H, by omega, rfl, by omega, Nat.div_lt_of_lt_mul he, e.mod_lt (Nat.pos_of_mul_pos_right he.bot_lt)⟩,
    by simp only [pos, Nat.div_add_mod]; /-> ⊢ i = fl_off I k + e -/ omega⟩

theorem sum_eq (hN : N ≤ fl_nN s f) (G : ℕ → ℕ → Vec) : ∑ i ∈ range (fl_off I (16 * N)), G (st_blk I i / 16) (st_blk I i % 16) (st_in I i)
    = ∑ n ∈ range N, ∑ m ∈ range 16, ∑ p ∈ range (fl_na a f (fl_ar s f n) m * fl_nb b f (fl_ar s f n) m), G n m p := by
  have := sg.sum_eq (fun i => have i := i - fl_sg_o (16 * I); G (st_blk I i / 16) (st_blk I i % 16) (st_in I i)) (16 * I) (16 * N)
  --> this : (∑ p ∈ range (fl_sg_o (16 * I + 16 * N) - fl_sg_o (16 * I)), have i := fl_sg_o (16 * I) + p - fl_sg_o (16 * I); G (st_blk I i / 16) (st_blk I i % 16) (st_in I i)) = ∑ i ∈ range (16 * N), ∑ e ∈ range (fl_sg_n (16 * I + i)), have i := fl_sg_o (16 * I + i) + e - fl_sg_o (16 * I); G (st_blk I i / 16) (st_blk I i % 16) (st_in I i)
  simp only [sg_add, add_assoc, Nat.add_sub_cancel_left] at this
  --> this : ∑ x ∈ range (fl_off I (16 * N)), G (st_blk I x / 16) (st_blk I x % 16) (st_in I x) = ∑ x ∈ range (16 * N), ∑ x_1 ∈ range (fl_sg_n (16 * I + x)), G (st_blk I (fl_off I x + x_1) / 16) (st_blk I (fl_off I x + x_1) % 16) (st_in I (fl_off I x + x_1))
  rw [this]; clear this
  --> ⊢ ∑ x ∈ range (16 * N), ∑ x_1 ∈ range (fl_sg_n (16 * I + x)), G (st_blk I (fl_off I x + x_1) / 16) (st_blk I (fl_off I x + x_1) % 16) (st_in I (fl_off I x + x_1)) = …
  induction N with
  --> hN : 0 ≤ fl_nN s f  ⊢ ∑ x ∈ range (16 * 0), … = ∑ n ∈ range 0, …
  | zero => simp
  | succ n ih =>
    --> n : ℕ
    --> ih : n ≤ fl_nN s f → ∑ x ∈ range (16 * n), ∑ x_1 ∈ range (fl_sg_n (16 * I + x)), G (st_blk I (fl_off I x + x_1) / 16) (st_blk I (fl_off I x + x_1) % 16) (st_in I (fl_off I x + x_1)) = ∑ n ∈ range n, ∑ m ∈ range 16, ∑ p ∈ range (fl_na a f (fl_ar s f n) m * fl_nb b f (fl_ar s f n) m), G n m p
    --> hN : n + 1 ≤ fl_nN s f  ⊢ ∑ x ∈ range (16 * (n + 1)), … = ∑ n ∈ range (n + 1), …
    obtain ⟨-, l, -⟩ := H.key hN
    --> l : I + n < fl_nd_o (32768 * gt_n)
    rw [Nat.mul_succ, sum_range_add, sum_range_succ _ n, ih (by omega)]
    refine congrArg _ (sum_congr rfl fun m hm => .symm ?_)
    --> m : ℕ;  hm : m ∈ range 16
    --> ⊢ … = ∑ x ∈ range (fl_sg_n (16 * I + (16 * n + m))), G (st_blk I (fl_off I (16 * n + m) + x) / 16) (st_blk I (fl_off I (16 * n + m) + x) % 16) (st_in I (fl_off I (16 * n + m) + x))
    rw [mem_range] at hm
    --> hm : m < 16
    refine sum_congr (by simp only [H.size (k := 16 * n + m) (by omega), dm hm]) fun p hp => ?_
    --> p : ℕ;  hp : p ∈ range (fl_sg_n (16 * I + (16 * n + m)))
    --> ⊢ G n m p = G (st_blk I (fl_off I (16 * n + m) + p) / 16) (st_blk I (fl_off I (16 * n + m) + p) % 16) (st_in I (fl_off I (16 * n + m) + p))
    rw [st_in, st_blk, ← add_assoc, ← sg_add, sg.dec (by omega) (mem_range.1 hp)]; /-> ⊢ G n m p = G ((16 * I + (16 * n + m) - 16 * I) / 16) ((16 * I + (16 * n + m) - 16 * I) % 16) (fl_off I (16 * n + m) + p - fl_off I (16 * I + (16 * n + m) - 16 * I)) -/ simp [dm hm]
end Form

namespace Seg
variable (S : Seg s b a f n r m p j)
include S

theorem lt : fl_nb b f r m * p + j < fl_sg_n (16 * I + (16 * n + m)) := by
  have := S.hn; have := S.hm
  --> this✝ : n < fl_nN s f;  this : m < 16
  rw [S.size (by omega)]
  --> ⊢ fl_nb b f r m * p + j < fl_na a f (fl_ar s f ((16 * n + m) / 16)) ((16 * n + m) % 16) * fl_nb b f (fl_ar s f ((16 * n + m) / 16)) ((16 * n + m) % 16)
  simp only [dm S.hm, S.ar]; /-> ⊢ fl_nb b f r m * p + j < fl_na a f r m * fl_nb b f r m -/ nlinarith only [S.hp, S.hj]

theorem lt_iff : pos s b a f n r m p j < fl_off I (16 * N) ↔ n < N := by
  have u := (sg.lt (k := 16 * I + 16 * N) · S.lt)
  --> u : 16 * I + (16 * n + m) < 16 * I + 16 * N → fl_sg_o (16 * I + (16 * n + m)) + (fl_nb b f r m * p + j) < fl_sg_o (16 * I + 16 * N)
  have v := sg.mono (j := 16 * I + 16 * N) (k := 16 * I + (16 * n + m))
  --> v : 16 * I + 16 * N ≤ 16 * I + (16 * n + m) → fl_sg_o (16 * I + 16 * N) ≤ fl_sg_o (16 * I + (16 * n + m))
  have := S.hm
  --> this : m < 16
  simp only [sg_add, pos] at u v ⊢; /-> u : … → fl_sg_o (16 * I) + fl_off I (16 * n + m) + (fl_nb b f r m * p + j) < fl_sg_o (16 * I) + fl_off I (16 * N);  v : … → fl_sg_o (16 * I) + fl_off I (16 * N) ≤ fl_sg_o (16 * I) + fl_off I (16 * n + m)  ⊢ fl_off I (16 * n + m) + (fl_nb b f r m * p + j) < fl_off I (16 * N) ↔ n < N -/ omega

theorem dec : have e := fl_sg_o (16 * I) + pos s b a f n r m p j
    (∀ c < fl_terms e, fl_tm_k (fl_tm_o e + c) = e) ∧ fl_sg_k e = 16 * (I + n) + m ∧ e - fl_sg_o (16 * (I + n) + m) = fl_nb b f r m * p + j := by
  obtain ⟨-, l, -⟩ := S.key S.hn
  --> l : I + n < fl_nd_o (32768 * gt_n)
  have := S.hm
  --> this : m < 16
  rw [pos, ← add_assoc, ← sg_add, mul_add, add_assoc (16 * _)]
  --> ⊢ have e := fl_sg_o (16 * I + (16 * n + m)) + (fl_nb b f r m * p + j); … ∧ fl_sg_k e = 16 * I + (16 * n + m) ∧ e - fl_sg_o (16 * I + (16 * n + m)) = fl_nb b f r m * p + j
  exact ⟨fun c => tm.dec (sg.lt (by omega) S.lt), sg.dec (by omega) S.lt, by omega⟩

theorem blk : st_blk I (pos s b a f n r m p j) = 16 * n + m ∧ st_in I (pos s b a f n r m p j) = fl_nb b f r m * p + j := by
  rw [st_in, st_blk, S.dec.2.1]; /-> ⊢ 16 * (I + n) + m - 16 * I = 16 * n + m ∧ pos s b a f n r m p j - fl_off I (16 * (I + n) + m - 16 * I) = fl_nb b f r m * p + j -/ simp [mul_add, add_assoc, pos]

theorem back {n' r' m' p' j'} (T : Seg s b a f n' r' m' p' j') (l : n' < n) (hk : k = 16 * I + (16 * n' + m')) (hf : f < 8) :
    fl_sg_o (16 * I) + pos s b a f n r m p j - 1 - (fl_sg_o k + (yg_np r' b m' * p' + j')) + pos s b a f n' r' m' p' j' + 1 = pos s b a f n r m p j := by
  have := (T.lt_iff.2 l).trans_le (not_lt.1 (S.lt_iff.not.2 n.lt_irrefl))
  --> this : pos s b a f n' r' m' p' j' < pos s b a f n r m p j
  rw [hk, sg_add]
  --> ⊢ … - (fl_sg_o (16 * I) + fl_off I (16 * n' + m') + (yg_np r' b m' * p' + j')) + pos s b a f n' r' m' p' j' + 1 = pos s b a f n r m p j
  rw [pos.eq_1 _ _ _ _ n', fl_nb, if_neg (by omega)] at this ⊢; /-> this : fl_off I (16 * n' + m') + (yg_np r' b m' * p' + j') < pos s b a f n r m p j  ⊢ … + (fl_off I (16 * n' + m') + (yg_np r' b m' * p' + j')) + 1 = pos s b a f n r m p j -/ omega

theorem paths (hf : f < 8) (hr : r < sl_R) : Path s 0 a r m p ∧ Path s 1 b r m j :=
  have A := S.path hr S.ha S.hm (S.hp.trans_eq (if_pos (by omega))) ((if_neg (by omega)).mp S.live).2.2
  ⟨A, S.col A (S.hj.trans_eq (if_neg (by omega)))⟩
end Seg

theorem Form.seg (H : Form s b a f) (hf : f < 8) (hn : n < fl_nN s f) (e : fl_ar s f n = r) (hm : m < 16) (hp : p < yg_np r a m) (hj : j < yg_np r b m) :
    Seg s b a f n r m p j := ⟨H, hn, e, hm, hp.trans_eq (if_pos (by omega)).symm, hj.trans_eq (if_neg (by omega)).symm⟩

theorem fills (s b a f F) : ∃ x, Fills s b a f F x :=
  ⟨fun i => have k := st_blk (fl_id s b a f) i; have e := st_in (fl_id s b a f) i; have r := fl_ar s f (k / 16); have n := fl_nb b f r (k % 16)
    F (k / 16) r (k % 16) (e / n) (e % n), fun S => by simp only [S.blk, dm S.hm, S.ar, dm S.hj]⟩

theorem Sec.alpha (H : Sec s b) (hd : d < 2) (hr : r < sl_R) (ha : a < 8) (hf : 16 + 8 * d + r = f) :
    (fl_nO s f = 1 ∧ fl_nN s f = 2 ∧ fl_off I 16 = yg_np r b a ∧ fl_off I 32 = yg_np r b a + yg_np r b a) ∧
    ∀ x : Vec, ∀ j < yg_np r b a, x (yg_np r b a + j) = cv s d 1 b r a x j → Slp (fl_sg_o (16 * I)) x (yg_np r b a + j) := by
  have := H.net.view.1
  --> this : sl_R ≤ 8
  have e : f % 8 = r ∧ f < 32 ∧ ¬f < 4 ∧ ¬f < 8 ∧ ¬f < 16 ∧ 16 ≤ f ∧ f / 4 ≠ 2 ∧ (f < 24 ↔ d = 0) := by omega
  have l : a < 16 := by omega
  have F : Form s b a f := ⟨H, l, e.2.1, by simpa [e]⟩
  have n : fl_nO s f = 1 ∧ fl_nN s f = 2 := by simp [fl_nN, fl_nO, e]
  have z (n) : fl_ar s f n = r ∧ fl_nb b f r n = yg_np r b n ∧ fl_na a f r n = if n = a then 1 else 0 := by simp [fl_ar, fl_nb, fl_na, e]; /-> ⊢ (if n = a ∧ n < 8 then 1 else 0) = if n = a then 1 else 0 -/ grind
  have u {k} (hk : k ≤ 16) : ∑ i ∈ range k, (if i % 16 = a then yg_np r b (i % 16) else 0) = if a < k then yg_np r b a else 0 := by
    rw [sum_congr rfl fun i l => by rw [Nat.mod_eq_of_lt ((mem_range.1 l).trans_le hk)]]; /-> ⊢ (∑ i ∈ range k, if i = a then yg_np r b i else 0) = if a < k then yg_np r b a else 0 -/ simp
  have o (k) (hk : k ≤ 16) : fl_off I (16 + k) = yg_np r b a + if a < k then yg_np r b a else 0 := by
    rw [F.off (by omega), sum_range_add]; /-> ⊢ ∑ x ∈ range 16, fl_na a f (fl_ar s f (x / 16)) (x % 16) * fl_nb b f (fl_ar s f (x / 16)) (x % 16) + ∑ x ∈ range k, fl_na a f (fl_ar s f ((16 + x) / 16)) ((16 + x) % 16) * fl_nb b f (fl_ar s f ((16 + x) / 16)) ((16 + x) % 16) = … -/ simp [z, u, hk, l]
  refine ⟨⟨n.1, n.2, o 0 (by simp), by simpa [l] using o 16⟩, fun x j hj h => ?_⟩
  --> x : Vec;  j : ℕ;  hj : j < yg_np r b a;  h : x (yg_np r b a + j) = cv s d 1 b r a x j
  have S : Seg s b a f 1 r a 0 j := ⟨F, by omega, (z 1).1, l, by simp [z], by simpa [z]⟩
  obtain ⟨i, -, k⟩ := F.key S.hn
  --> i : ℕ
  --> k : fl_nd_k (I + 1) = i ∧ fl_nd_o i = I ∧ i / 32768 = s ∧ i / 512 % 64 = b ∧ i / 32 % 16 = a ∧ i % 32 = f
  obtain ⟨t, D⟩ := S.dec
  --> t : ∀ c < fl_terms (fl_sg_o (16 * I) + pos s b a f 1 r a 0 j), fl_tm_k (fl_tm_o (fl_sg_o (16 * I) + pos s b a f 1 r a 0 j) + c) = fl_sg_o (16 * I) + pos s b a f 1 r a 0 j
  --> D : fl_sg_k (fl_sg_o (16 * I) + pos s b a f 1 r a 0 j) = 16 * (I + 1) + a ∧ fl_sg_o (16 * I) + pos s b a f 1 r a 0 j - fl_sg_o (16 * (I + 1) + a) = fl_nb b f r a * 0 + j
  rw [show pos s b a f 1 r a 0 j = yg_np r b a + j by simp [pos, o a l.le]] at t D
  --> t : ∀ c < fl_terms (fl_sg_o (16 * I) + (yg_np r b a + j)), fl_tm_k (fl_tm_o (fl_sg_o (16 * I) + (yg_np r b a + j)) + c) = fl_sg_o (16 * I) + (yg_np r b a + j)
  --> D : fl_sg_k (fl_sg_o (16 * I) + (yg_np r b a + j)) = 16 * (I + 1) + a ∧ fl_sg_o (16 * I) + (yg_np r b a + j) - fl_sg_o (16 * (I + 1) + a) = fl_nb b f r a * 0 + j
  rw [slp_iff, h]
  --> ⊢ Sums (fl_terms (fl_sg_o (16 * I) + (yg_np r b a + j))) (fun k => Term x (yg_np r b a + j) (fl_tm (fl_tm_o (fl_sg_o (16 * I) + (yg_np r b a + j)) + k))) (cv s d 1 b r a x j)
  rw [show fl_terms _ = yg_np r b a by simp [fl_terms, D, dm l, k, e, z]] at t ⊢
  --> t : ∀ c < yg_np r b a, …  ⊢ Sums (yg_np r b a) … (cv s d 1 b r a x j)
  exact Path.sums ⟨H.1, one_lt_two, H.hb, hr, ha.trans_le H.stepOk.na.1, hj⟩ hd fun c hc =>
    ⟨c, yg_np r b a + j - 1 - c, rfl, by simp [fl_tm, t c hc, D, dm l, dm hj, k, e, z], by omega⟩

theorem form4 (h : X < 3) : ¬4 + X < 4 ∧ 4 + X < 8 ∧ ¬16 ≤ 4 + X ∧ (4 + X) % 4 = X ∧ fl_nO s (4 + X) = 2 * gt_nT s X ∧
    fl_nN s (4 + X) = 2 * gt_nT s X + gt_nT s X ∧ ∀ n, fl_ar s (4 + X) n = gt_r s X (n % gt_nT s X) := by
  interval_cases X <;> simp [fl_nO, fl_nN, fl_ar]

theorem full (h : f < 8) : (∀ a r m, fl_na a f r m = yg_np r a m) ∧ ∀ b r m, fl_nb b f r m = yg_np r b m :=
  ⟨fun _ _ _ => if_pos (by omega), fun _ _ _ => if_neg (by omega)⟩

theorem solves_cv (hX : X < 3) (U : Blk) : Solves s b a (4 + X) (gt_nT s X) fun n r m p =>
    have V j := cv s 0 0 a r m (U (n % gt_nT s X) m j) p
    if n < gt_nT s X then cv s 0 1 b r m V else if n < 2 * gt_nT s X then V else (U (n % gt_nT s X) m · p) := by
  intro x n r m p j h S le
  --> x : Vec;  n r m p j : ℕ
  --> h : Fills s b a (4 + X) (fun n r m p => have V := fun j => cv s 0 0 a r m (U (n % gt_nT s X) m j) p; if n < gt_nT s X then cv s 0 1 b r m V else if n < 2 * gt_nT s X then V else fun x => U (n % gt_nT s X) m x p) x
  --> S : Seg s b a (4 + X) n r m p j;  le : gt_nT s X ≤ n
  --> ⊢ Slp (fl_sg_o (16 * fl_id s b a (4 + X))) x (pos s b a (4 + X) n r m p j)
  have e := form4 (s := s) hX
  --> e : ¬4 + X < 4 ∧ 4 + X < 8 ∧ ¬16 ≤ 4 + X ∧ (4 + X) % 4 = X ∧ fl_nO s (4 + X) = 2 * gt_nT s X ∧ fl_nN s (4 + X) = 2 * gt_nT s X + gt_nT s X ∧ ∀ (n : ℕ), fl_ar s (4 + X) n = gt_r s X (n % gt_nT s X)
  have hn := S.hn
  --> hn : n < fl_nN s (4 + X)
  obtain ⟨A, B⟩ := S.paths e.2.1 (by simpa only [← S.ar, e] using S.r_lt hX (Nat.mod_lt _ (by omega)))
  --> A : Path s 0 a r m p;  B : Path s 1 b r m j
  obtain ⟨i, -, k⟩ := S.key hn
  --> i : ℕ
  --> k : fl_nd_k (fl_id s b a (4 + X) + n) = i ∧ fl_nd_o i = fl_id s b a (4 + X) ∧ i / 32768 = s ∧ i / 512 % 64 = b ∧ i / 32 % 16 = a ∧ i % 32 = 4 + X
  obtain ⟨t, D⟩ := S.dec
  --> t : ∀ c < fl_terms (fl_sg_o (16 * fl_id s b a (4 + X)) + pos s b a (4 + X) n r m p j), fl_tm_k (fl_tm_o (fl_sg_o (16 * fl_id s b a (4 + X)) + pos s b a (4 + X) n r m p j) + c) = fl_sg_o (16 * fl_id s b a (4 + X)) + pos s b a (4 + X) n r m p j
  --> D : fl_sg_k (fl_sg_o (16 * fl_id s b a (4 + X)) + pos s b a (4 + X) n r m p j) = 16 * (fl_id s b a (4 + X) + n) + m ∧ fl_sg_o (16 * fl_id s b a (4 + X)) + pos s b a (4 + X) n r m p j - fl_sg_o (16 * (fl_id s b a (4 + X) + n) + m) = fl_nb b (4 + X) r m * p + j
  have E := (Nat.mod_eq_sub_mod le).symm
  --> E : (n - gt_nT s X) % gt_nT s X = n % gt_nT s X
  have T {p j} := S.seg (n := n - gt_nT s X) (r := r) (p := p) (j := j) e.2.1 (by omega) (by simp only [← S.ar, e, E]) S.hm
  --> T : ∀ {p j : ℕ}, p < yg_np r a m → j < yg_np r b m → Seg s b a (4 + X) (n - gt_nT s X) r m p j
  simp only [slp_iff, h S, le.not_gt, if_false]
  --> ⊢ Sums (fl_terms (fl_sg_o (16 * fl_id s b a (4 + X)) + pos s b a (4 + X) n r m p j)) (fun k => Term x (pos s b a (4 + X) n r m p j) (fl_tm (fl_tm_o (fl_sg_o (16 * fl_id s b a (4 + X)) + pos s b a (4 + X) n r m p j) + k))) ((if n < 2 * gt_nT s X then fun j => cv s 0 0 a r m (U (n % gt_nT s X) m j) p else fun x => U (n % gt_nT s X) m x p) j)
  by_cases l : n < 2 * gt_nT s X <;> simp only [fl_terms, D, dm S.hm, k, e, full e.2.1, Nat.add_sub_cancel_left, ← not_lt (b := 2 * _), l, ↓reduceIte, true_and, not_true, not_false_iff,
    (e.2.2.2.2.2.2 n).symm.trans S.ar] at t ⊢
  --> l : n < 2 * gt_nT s X;  t : ∀ c < yg_np r b m, …
  --> ⊢ Sums (yg_np r b m) … (cv s 0 0 a r m (U (n % gt_nT s X) m j) p)
  on_goal 1 => rw [← B.inv (u := fun j => cv s 0 0 a r m (U _ m j) p)]
               --> ⊢ Sums (yg_np r b m) … (cv s 1 1 b r m (cv s 0 1 b r m fun j => cv s 0 0 a r m (U (n % gt_nT s X) m j) p) j)
               refine B.sums one_lt_two fun c hc => ⟨_, _, (h (T A.hp hc)).trans ?_, ?_, S.back (k := 16 * (fl_id s b a (4 + X) + n) + m - 16 * gt_nT s X) (T A.hp hc) (by omega) (by omega) e.2.1⟩
  on_goal 3 => rw [← A.inv (u := U _ m j)]
               --> l : ¬n < 2 * gt_nT s X;  t : ∀ c < yg_np r a m, …
               --> ⊢ Sums (yg_np r a m) … (cv s 1 0 a r m (cv s 0 0 a r m (U (n % gt_nT s X) m j)) p)
               refine A.sums one_lt_two fun c hc => ⟨_, _, (h (T hc B.hp)).trans ?_, ?_, S.back (k := 16 * (fl_id s b a (4 + X) + n) + m - 16 * gt_nT s X) (T hc B.hp) (by omega) (by omega) e.2.1⟩
  --> c : ℕ;  hc : c < yg_np r b m
  --> ⊢ (fun n r m p => have V := …; if n < gt_nT s X then cv s 0 1 b r m V else if n < 2 * gt_nT s X then V else fun x => U (n % gt_nT s X) m x p) (n - gt_nT s X) r m p c = cv s 0 1 b r m (fun j => cv s 0 0 a r m (U (n % gt_nT s X) m j) p) c
  any_goals simp (disch := omega) only [E, if_pos, if_neg]
  --> ⊢ fl_tm (fl_tm_o (fl_sg_o (16 * fl_id s b a (4 + X)) + pos s b a (4 + X) n r m p j) + c) = fl_word (fl_sg_o (16 * fl_id s b a (4 + X)) + pos s b a (4 + X) n r m p j - 1 - (fl_sg_o (16 * (fl_id s b a (4 + X) + n) + m - 16 * gt_nT s X) + (yg_np r b m * p + c))) (fl_cv (2 * (gt_q s - 29) + (1 - 1)) r b m + yg_np r b m * c + j) 0 0
  all_goals simp only [fl_tm, t c hc, D, dm S.hm, dm B.hp, k, e, full e.2.1, Nat.add_sub_cancel_left, l, ↓reduceIte, (e.2.2.2.2.2.2 n).symm.trans S.ar] <;> rfl

theorem form0 (hX : X < 2) (hY : Y < 2) (h : 2 * X + Y = f) : f < 8 ∧ f < 4 ∧ f / 2 % 2 = X ∧ f % 2 = Y ∧ fl_nO s f = nt_out s X Y ∧
    fl_nN s f = nt_out s X Y + gt_nT s X ∧ ∀ n, fl_ar s f n = nt_ar (nt_n0 s X Y + n) := by
  subst h; /-> ⊢ 2 * X + Y < 8 ∧ 2 * X + Y < 4 ∧ (2 * X + Y) / 2 % 2 = X ∧ (2 * X + Y) % 2 = Y ∧ fl_nO s (2 * X + Y) = nt_out s X Y ∧ fl_nN s (2 * X + Y) = nt_out s X Y + gt_nT s X ∧ ∀ (n : ℕ), fl_ar s (2 * X + Y) n = nt_ar (nt_n0 s X Y + n) -/ interval_cases X <;> interval_cases Y <;> simp [fl_nO, fl_nN, fl_ar]

theorem find_sums {w e t} (h : ∀ k < n, Sums (fl_cnt a b w p j (t + k)) (fun c => P (fl_pair a b w p j e (t + k) c)) (u k)) :
    Sums (∑ k ∈ range n, fl_cnt a b w p j (t + k)) (fun c => P (fl_find a b w p j e t n c)) (∑ k ∈ range n, u k) := by
  induction n with
  --> h : ∀ k < 0, Sums (fl_cnt a b w p j (t + k)) (fun c => P (fl_pair a b w p j e (t + k) c)) (u k)
  --> ⊢ Sums (∑ k ∈ range 0, fl_cnt a b w p j (t + k)) (fun c => P (fl_find a b w p j e t 0 c)) (∑ k ∈ range 0, u k)
  | zero => exact ⟨0, rfl, nofun⟩
  | succ n ih =>
    --> ih : (∀ k < n, Sums (fl_cnt a b w p j (t + k)) (fun c => P (fl_pair a b w p j e (t + k) c)) (u k)) → Sums (∑ k ∈ range n, fl_cnt a b w p j (t + k)) (fun c => P (fl_find a b w p j e t n c)) (∑ k ∈ range n, u k)
    --> h : ∀ k < n + 1, Sums (fl_cnt a b w p j (t + k)) (fun c => P (fl_pair a b w p j e (t + k) c)) (u k)
    --> ⊢ Sums (∑ k ∈ range (n + 1), fl_cnt a b w p j (t + k)) (fun c => P (fl_find a b w p j e t (n + 1) c)) (∑ k ∈ range (n + 1), u k)
    simp only [sum_range_succ_comm]
    --> ⊢ Sums (fl_cnt a b w p j (t + n) + ∑ k ∈ range n, fl_cnt a b w p j (t + k)) … (u n + ∑ k ∈ range n, u k)
    refine (ih fun k l => h k (by omega)).add (sums_imp (h n (by simp)) ?_) ?_ <;> intros <;> rw [fl_find] <;> simp [*]

theorem solves_ker (hX : X < 2) (hY : Y < 2) (hf : 2 * X + Y = f) (Z) : Solves s b a f (gt_nT s Y) fun n r m =>
    Tr2 (2 * (gt_q s - 29) + 0) (2 * (gt_q s - 29) + 1) a b r (yg_sh (gt_q s - r) m) (evalW s X Y b Z n) := by
  intro x n r m p j h S le
  --> x : Vec;  n r m p j : ℕ
  --> h : Fills s b a f (fun n r m => (Tr2 (2 * (gt_q s - 29) + 0) (2 * (gt_q s - 29) + 1) a b r (yg_sh (gt_q s - r) m)) (evalW s X Y b Z n)) x
  --> S : Seg s b a f n r m p j;  le : gt_nT s Y ≤ n  ⊢ Slp (fl_sg_o (16 * I)) x (pos s b a f n r m p j)
  have e := form0 (s := s) hX hY hf
  --> e : f < 8 ∧ f < 4 ∧ f / 2 % 2 = X ∧ f % 2 = Y ∧ fl_nO s f = nt_out s X Y ∧ fl_nN s f = nt_out s X Y + gt_nT s X ∧ ∀ (n : ℕ), fl_ar s f n = nt_ar (nt_n0 s X Y + n)
  have hn := S.hn; have ar := S.ar
  --> hn : n < fl_nN s f;  ar : fl_ar s f n = r
  simp only [e] at hn ar
  --> hn : n < nt_out s X Y + gt_nT s X;  ar : nt_ar (nt_n0 s X Y + n) = r
  obtain ⟨-, hr, T⟩ := (S.net.net s S.hs X (by omega) Y (by omega)).2.2.2 n hn
  --> hr : nt_ar (nt_n0 s X Y + n) < sl_R
  --> T : ∀ k < nt_nt (nt_n0 s X Y + n), nt_term (nt_n0 s X Y) n (nt_t0 (nt_n0 s X Y + n) + k) = 1
  obtain ⟨A, B⟩ := S.paths e.1 (ar ▸ hr)
  --> A : Path s 0 a r m p;  B : Path s 1 b r m j
  obtain ⟨i, -, k⟩ := S.key S.hn
  --> i : ℕ
  --> k : fl_nd_k (I + n) = i ∧ fl_nd_o i = I ∧ i / 32768 = s ∧ i / 512 % 64 = b ∧ i / 32 % 16 = a ∧ i % 32 = f
  obtain ⟨t, D⟩ := S.dec
  --> t : ∀ c < fl_terms (fl_sg_o (16 * I) + pos s b a f n r m p j), fl_tm_k (fl_tm_o (fl_sg_o (16 * I) + pos s b a f n r m p j) + c) = fl_sg_o (16 * I) + pos s b a f n r m p j
  --> D : fl_sg_k (fl_sg_o (16 * I) + pos s b a f n r m p j) = 16 * (I + n) + m ∧ fl_sg_o (16 * I) + pos s b a f n r m p j - fl_sg_o (16 * (I + n) + m) = fl_nb b f r m * p + j
  simp only [slp_iff, h S, fl_terms, D, dm S.hm, dm B.hp, k, e, ar, full e.1, Nat.add_sub_cancel_left, if_true] at t ⊢
  --> t : ∀ c < ∑ x ∈ range (nt_nt (nt_n0 s X Y + n)), fl_cnt a b (yg_sh (gt_q s - r) m) p j (nt_t0 (nt_n0 s X Y + n) + x), …
  --> ⊢ Sums (∑ x ∈ range (nt_nt (nt_n0 s X Y + n)), fl_cnt a b (yg_sh (gt_q s - r) m) p j (nt_t0 (nt_n0 s X Y + n) + x)) (fun k => Term x (pos s b a f n r m p j) (fl_tm (fl_tm_o (fl_sg_o (16 * I) + pos s b a f n r m p j) + k))) ((Tr2 (2 * (gt_q s - 29) + 0) (2 * (gt_q s - 29) + 1) a b r (yg_sh (gt_q s - r) m)) (evalW s X Y b Z n) p j)
  rw [evalW, if_neg le.not_gt, map_sum, Finset.sum_apply, Finset.sum_apply]
  --> ⊢ Sums … … (∑ c ∈ range (nt_nt (nt_n0 s X Y + n)), … ((fun t => nt_coef s X Y n t • opW (Eng.opX (yg_sh (gt_q s) b)) (sl_ow (nt_op t)) (nt_ar (nt_n0 s X Y + n)) (if n - nt_src t < n then evalW s X Y b Z (n - nt_src t) else 0)) (nt_t0 (nt_n0 s X Y + n) + c)) p j)
  refine sums_imp (find_sums (P := Term x (pos s b a f n r m p j)) (e := fl_sg_o (16 * I) + pos s b a f n r m p j) fun c hc => ?_) fun c hc v h => by
    --> c : ℕ
    --> hc : c < ∑ x ∈ range (nt_nt (nt_n0 s X Y + n)), fl_cnt a b (yg_sh (gt_q s - r) m) p j (nt_t0 (nt_n0 s X Y + n) + x)
    --> v : ℝ
    --> h : Term x (pos s b a f n r m p j) (fl_find a b (yg_sh (gt_q s - r) m) p j (fl_sg_o (16 * I) + pos s b a f n r m p j) (nt_t0 (nt_n0 s X Y + n)) (nt_nt (nt_n0 s X Y + n)) c) v
    --> ⊢ Term x (pos s b a f n r m p j) (fl_tm (fl_tm_o (fl_sg_o (16 * I) + pos s b a f n r m p j) + c)) v
    simpa only [fl_tm, t c hc, D, dm S.hm, dm B.hp, k, e, ar, full e.1, Nat.add_sub_cancel_left, if_true] using h
  --> c : ℕ;  hc : c < nt_nt (nt_n0 s X Y + n)
  --> ⊢ Sums (fl_cnt a b (yg_sh (gt_q s - r) m) p j (nt_t0 (nt_n0 s X Y + n) + c)) (fun c_1 => Term x (pos s b a f n r m p j) (fl_pair a b (yg_sh (gt_q s - r) m) p j … (nt_t0 (nt_n0 s X Y + n) + c) c_1)) (… … p j)
  have O := S.stepOk.op s S.hs X hX Y hY n hn c hc
  --> O : so_op s (nt_op (nt_t0 (nt_n0 s X Y + n) + c)) = 1
  have C := S.flat.coef s S.hs X hX Y hY n hn c hc
  --> C : fl_is (fl_co + (nt_t0 (nt_n0 s X Y + n) + c)) (nt_coef s X Y n (nt_t0 (nt_n0 s X Y + n) + c)) = 1
  obtain ⟨t1, t2, t3, t4, t5⟩ := of_ite (T c hc)
  --> t1 : 0 < nt_src (nt_t0 (nt_n0 s X Y + n) + c);  t2 : nt_src (nt_t0 (nt_n0 s X Y + n) + c) ≤ n
  --> t3 : nt_op (nt_t0 (nt_n0 s X Y + n) + c) + 1 < sl_nS
  --> t4 : sl_or (nt_op (nt_t0 (nt_n0 s X Y + n) + c)) = nt_ar (nt_n0 s X Y + n)
  --> t5 : sl_os (nt_op (nt_t0 (nt_n0 s X Y + n) + c)) = nt_ar (nt_n0 s X Y + (n - nt_src (nt_t0 (nt_n0 s X Y + n) + c)))
  clear t T k
  generalize _ + c = t at *
  --> t : ℕ;  O : so_op s (nt_op t) = 1;  C : fl_is (fl_co + t) (nt_coef s X Y n t) = 1;  t1 : 0 < nt_src t
  --> t2 : nt_src t ≤ n;  t3 : nt_op t + 1 < sl_nS;  t4 : sl_or (nt_op t) = nt_ar (nt_n0 s X Y + n)
  --> t5 : sl_os (nt_op t) = nt_ar (nt_n0 s X Y + (n - nt_src t))
  --> ⊢ Sums (fl_cnt a b (yg_sh (gt_q s - r) m) p j t) (fun c => Term x (pos s b a f n r m p j) (fl_pair a b (yg_sh (gt_q s - r) m) p j … t c)) (… (… t) p j)
  have lt : n - nt_src t < n := by omega
  have R : Row (nt_op t) _ _ _ := A.row O t3 (t4.trans ar)
  --> R : Row (nt_op t) a (yg_sh (gt_q s - r) m) p
  have R' := B.row O t3 (t4.trans ar)
  --> R' : Row (nt_op t + 1) b (yg_sh (gt_q s - r) m) j
  have o := of_ite O 1 one_lt_two
  --> o : sl_oi (nt_op t + 1) = 2 * (gt_q s - 29) + 1 ∧ sl_L 0 ≤ sl_om (nt_op t + 1) ∧ sl_or (nt_op t + 1) = sl_or (nt_op t) ∧ sl_ow (nt_op t + 1) = sl_ow (nt_op t)
  have o0 : sl_oi (nt_op t) = _ := (of_ite O 0 two_pos).1
  --> o0 : sl_oi (nt_op t) = 2 * (gt_q s - 29) + 0
  have o1 : sl_ok (nt_op t + 1) = sl_ok (nt_op t) ∧ sl_os (nt_op t + 1) = sl_os (nt_op t) := by simp only [sl_ok, sl_os, o, and_self]
  have E := R.Tr2_eq (X := evalW s X Y b Z (n - nt_src t)) R' (by omega) t3 o.2.2.1.symm o.2.2.2.symm
  simp only [add_zero, o, o0, o1, t4, ar, q_eq s one_lt_two] at E
  simp only [add_zero, lt, if_true, map_smul, Pi.smul_apply, ar, E]
  --> ⊢ Sums … … (nt_coef s X Y n t • ∑ x ∈ range (sl_nc (sl_ok (nt_op t))), apv (nt_op t) a (yg_sh (gt_q s - r) m) p x fun x_1 => apv (nt_op t + 1) b (yg_sh (gt_q s - r) m) j x ((Tr2 (2 * (gt_q s - 29)) (2 * (gt_q s - 29) + 1) a b (sl_os (nt_op t)) (sl_to (sl_ok (nt_op t)) (yg_sh (gt_q s - r) m) x)) (evalW s X Y b Z (n - nt_src t)) x_1))
  rw [← sum_filter_of_ne (p := (sl_to (sl_ok (nt_op t)) (yg_sh (gt_q s - r) m) · / 32 < 15)), sum_filter]
  swap
  --> ⊢ ∀ x ∈ range (sl_nc (sl_ok (nt_op t))), (apv (nt_op t) a (yg_sh (gt_q s - r) m) p x …) ≠ 0 → sl_to (sl_ok (nt_op t)) (yg_sh (gt_q s - r) m) x / 32 < 15
  · intro c hc ne
    --> hc✝ : c✝ < nt_nt (nt_n0 s X Y + n);  hc : c ∈ range (sl_nc (sl_ok (nt_op t)))
    --> ne : (apv (nt_op t) a (yg_sh (gt_q s - r) m) p c fun x => apv (nt_op t + 1) b (yg_sh (gt_q s - r) m) j c ((Tr2 (2 * (gt_q s - 29)) (2 * (gt_q s - 29) + 1) a b (sl_os (nt_op t)) (sl_to (sl_ok (nt_op t)) (yg_sh (gt_q s - r) m) c)) (evalW s X Y b Z (n - nt_src t)) x)) ≠ 0
    --> ⊢ sl_to (sl_ok (nt_op t)) (yg_sh (gt_q s - r) m) c / 32 < 15
    obtain ⟨e, he, -⟩ := exists_ne_zero_of_sum_ne_zero ne
    --> e : ℕ;  he : e ∈ range (sl_len (nt_op t) a (yg_sh (gt_q s - r) m) p c)
    obtain ⟨u, v, -, w⟩ := R.side.np_pos (R.item (mem_range.1 hc) (mem_range.1 he)).1.lt
    --> u : sl_os (nt_op t) < sl_R;  v : sl_to (sl_ok (nt_op t)) (yg_sh (gt_q s - r) m) c < 32 * yg_S
    --> w : sl_idx (nt_op t) a (sl_item (nt_op t) a (yg_sh (gt_q s - r) m) p c e) < yg_np (sl_os (nt_op t)) a (sl_to (sl_ok (nt_op t)) (yg_sh (gt_q s - r) m) c / 32)
    exact ((S.m_le u A.side.lt (Nat.div_lt_of_lt_mul v) w).trans_lt A.hl).trans_le S.flat.size.1
  --> ⊢ Sums … … (nt_coef s X Y n t • ∑ a_1 ∈ range (sl_nc (sl_ok (nt_op t))), if sl_to (sl_ok (nt_op t)) (yg_sh (gt_q s - r) m) a_1 / 32 < 15 then apv (nt_op t) a (yg_sh (gt_q s - r) m) p a_1 fun x => apv (nt_op t + 1) b (yg_sh (gt_q s - r) m) j a_1 ((Tr2 (2 * (gt_q s - 29)) (2 * (gt_q s - 29) + 1) a b (sl_os (nt_op t)) (sl_to (sl_ok (nt_op t)) (yg_sh (gt_q s - r) m) a_1)) (evalW s X Y b Z (n - nt_src t)) x) else 0)
  let U w := Tr2 (2 * (gt_q s - 29)) (2 * (gt_q s - 29) + 1) a b (sl_os (nt_op t)) w (evalW s X Y b Z (n - nt_src t))
  have P := R.pairs R' rfl o1.1 (.inr rfl) (Eq.refl (yg_sh (gt_q s - r) m)) (by unfold gt_q; omega) S.hm (Nat.lt_add_one 15) (fun y z v => Term x (pos s b a f n r m p j) (fl_word
    (fl_sg_o (16 * I) + pos s b a f n r m p j - 1 - (fl_sg_o (16 * (I + n - nt_src t) + y / 65536 % 65536) + (yg_np (sl_os (nt_op t)) b (y / 65536 % 65536)
      * sl_idx (nt_op t) a y + sl_idx (nt_op t + 1) b z))) (fl_co + t) (z / 4294967296) (y / 4294967296)) (nt_coef s X Y n t * v))
    (fun c => U (sl_to (sl_ok (nt_op t)) (yg_sh (gt_q s - r) m) c)) fun c _ l y z α β u v => ?_
  · have u : yg_sh (gt_q s - r) m % 32 - 1 = gt_q s - r ∧ yg_sh (gt_q s - r) m / 32 = m := by clear * -; unfold yg_sh gt_q; /-> ⊢ (32 * m + (30 - s / 3 % 2 - r) + 1) % 32 - 1 = 30 - s / 3 % 2 - r ∧ (32 * m + (30 - s / 3 % 2 - r) + 1) / 32 = m -/ omega
    simp only [fl_cnt, fl_pair, u, D, dm S.hm]
    exact sums_mul (nt_coef s X Y n t) P fun _ _ _ h => h
  --> hc : c✝ < nt_nt (nt_n0 s X Y + n);  x✝ : c < sl_nc (sl_ok (nt_op t))
  --> l : sl_to (sl_ok (nt_op t)) (yg_sh (gt_q s - r) m) c / 32 < 15;  y z : ℕ;  α β : ℝ
  --> u : Item (nt_op t) a (sl_to (sl_ok (nt_op t)) (yg_sh (gt_q s - r) m) c) y α
  --> v : Item (nt_op t + 1) b (sl_to (sl_ok (nt_op t)) (yg_sh (gt_q s - r) m) c) z β  ⊢ (long)
  generalize sl_to _ _ c = w at *
  --> w : ℕ;  l : w / 32 < 15;  u : Item (nt_op t) a w y α;  v : Item (nt_op t + 1) b w z β
  --> ⊢ Term x (pos s b a f n r m p j) (fl_word (fl_sg_o (16 * I) + pos s b a f n r m p j - 1 - (fl_sg_o (16 * (I + n - nt_src t) + y / 65536 % 65536) + (yg_np (sl_os (nt_op t)) b (y / 65536 % 65536) * sl_idx (nt_op t) a y + sl_idx (nt_op t + 1) b z))) (fl_co + t) (z / 4294967296) (y / 4294967296)) (nt_coef s X Y n t * (α * (β * U w (sl_idx (nt_op t) a y) (sl_idx (nt_op t + 1) b z))))
  obtain ⟨-, -, hw, hj⟩ := R'.side.np_pos v.lt
  --> hw : yg_sh (sl_q (sl_oi (nt_op t + 1)) - sl_os (nt_op t + 1)) (w / 32) = w
  --> hj : sl_idx (nt_op t + 1) b z < yg_np (sl_os (nt_op t + 1)) b (w / 32)
  simp only [o, o1, q_eq s one_lt_two] at hw hj
  --> hw : yg_sh (gt_q s - sl_os (nt_op t)) (w / 32) = w
  --> hj : sl_idx (nt_op t + 1) b z < yg_np (sl_os (nt_op t)) b (w / 32)
  have T := S.seg (n := n - nt_src t) e.1 (lt.trans S.hn) (by simp only [e, t5]) (by omega) (R.side.np_pos u.lt).2.2.2 (by exact hj)
  --> T : Seg s b a f (n - nt_src t) (sl_os (nt_op t)) (w / 32) (sl_idx (nt_op t) a y) (sl_idx (nt_op t + 1) b z)
  have := term (x := x) u.near v.near C (S.back (k := 16 * (I + n - nt_src t) + w / 32) T lt (by omega) e.1)
  --> this : Term x (pos s b a f n r m p j) (fl_word (fl_sg_o (16 * I) + pos s b a f n r m p j - 1 - (fl_sg_o (16 * (I + n - nt_src t) + w / 32) + (yg_np (sl_os (nt_op t)) b (w / 32) * sl_idx (nt_op t) a y + sl_idx (nt_op t + 1) b z))) (fl_co + t) (z / 4294967296) (y / 4294967296)) (nt_coef s X Y n t * (α * (β * x (pos s b a f (n - nt_src t) (sl_os (nt_op t)) (w / 32) (sl_idx (nt_op t) a y) (sl_idx (nt_op t + 1) b z)))))
  simpa only [h T, hw, u.shape] using! this

end
end Potts.Fast.St
end

section -- Fast.Link
/-! What a step holds, given its sums (owner: helper2). -/
namespace Potts.Fast.St
noncomputable section
open Numerics Finset

structure Env where
  (g : Witness) (d : Chance.Draw) (J o t z : ℕ) (Has : ℕ → ℕ → ℕ → ℝ → Prop)
  H : Sec (ts_s J) (ts_b J)
  eng : Engine g d J o t z Has

variable (E : Env)
local notation "s" => ts_s (Env.J E)
local notation "b" => ts_b (Env.J E)

section
variable (K0 K kind X e γ : ℕ) (c : Bool) (V : Blk) (h m a p j : ℕ)

structure Typ : Prop where
  hX : X < 3
  he : e < 4
  hh : h < gt_nT s X

/-- The lanes of a cell are the alphas of a block, or the modes of sector `a` on path `p`. -/
structure Cell : Prop extends Typ E X e h where
  hm : m < 16
  ha : a < 16
  hp : if e < 2 then a = m else p < yg_np (gt_r s X h) a m

def co (l : ℕ) := if e < 2 then l else pg_row s (gt_r s X h) m a p l
def idx := if e < 2 then j else pos s b a (4 + X) h (gt_r s X h) m p j
def cut : Blk := fun h m j x => mask s X e h m x * V h m j x
def cvb (i l r m : ℕ) (u : Vec) (p : ℕ) := if c then cv s 0 i l r m u p else u p
def vl (l : ℕ) := cvb E c 1 b (gt_r s X h) m (fun j => cvb E (c && !e < 2) 0 a (gt_r s X h) m (fun p => V h m j (co E X e h m a p l)) p) j

def Lnk (y l c j k : ℕ) (v : ℝ) := ∃ μ u : Vec, Mat s E.g (st_row b y c k) l μ ∧
  (∀ i < st_nL b (st_src b y c k), E.Has (st_src b y c k) i (st_fst b y c k + j) (u i)) ∧ v = ∑ i ∈ range (st_nL b (st_src b y c k)), μ i * u i

def Tot (y l c j : ℕ) (v : ℝ) :=
  if st_kind y = 0 then v = st_inp E.d E.J E.t E.z y l (st_first b y c + j) / 2 ^ 64 - 1 / 2 else Sums (st_nK b y) (Lnk E y l c j) v

def Ins := ∀ ⦃h m a p j l k i⦄, Cell E X e h m a p → j < yg_np (gt_r s X h) b m → l < pg_hi s X e (pg_h e h) a →
  (γ < 4 → st_first b (st_sh_o K + (16 * pg_h e h + a)) k + i = idx E X e h m a p j) →
  (if e < 2 then if kind = 7 then k = j ∧ i = 0 else i = j else i = j ∧ st_blk (fl_id s b a (8 + X)) k = 16 * h + m ∧ st_in (fl_id s b a (8 + X)) k = p) →
  Tot E (st_sh_o K + (16 * pg_h e h + a)) l k i (vl E X e c V h m a p j l)

/-- Step `K` holds `V`, in slot coordinates if `c`. -/
structure Holds : Prop where
  fix : cut E X e V = V
  he : e < 4
  nL {h m a p : ℕ} : Cell E X e h m a p → st_nL b (st_sh_o K + (16 * pg_h e h + a)) = pg_hi s X e (pg_h e h) a
  has {h m a p j l : ℕ} : Cell E X e h m a p → j < yg_np (gt_r s X h) b m → l < pg_hi s X e (pg_h e h) a →
    E.Has (st_sh_o K + (16 * pg_h e h + a)) l (idx E X e h m a p j) (vl E X e c V h m a p j l)

def la (n k : ℕ) := st_lk_k (st_lk_o n + k) - n
def lp (n k : ℕ) := st_lk_o n + k - st_lk_o (n + la n k)
end

variable {E} {K0 K kind X Y e e' γ h m a p j l k i w n r f : ℕ} {c c' : Bool} {V W : Blk} {u u' : Vec} {F : ℕ → Blk}

theorem cvb_sum {U : ℕ → Vec} : cvb E c i l r m (fun t => ∑ k ∈ range n, U k t) p = ∑ k ∈ range n, cvb E c i l r m (U k) p := by
  cases c; rfl; simp only [cvb, cv, mul_sum]; /-> ⊢ (if True then ∑ x ∈ range (yg_np r l m), ∑ i_1 ∈ range n, sl_cv 0 (2 * (gt_q (ts_s E.J) - 29) + i) l r m p x * U i_1 x else ∑ k ∈ range n, U k p) = ∑ k ∈ range n, if True then ∑ t ∈ range (yg_np r l m), sl_cv 0 (2 * (gt_q (ts_s E.J) - 29) + i) l r m p t * U k t else U k p -/ exact sum_comm

theorem cvb_mul {v : ℝ} : cvb E c i l r m (fun t => v * u t) p = v * cvb E c i l r m u p := by simp [cvb, cv, mul_sum, mul_left_comm v]

theorem hi_le (he : ¬e < 2) : pg_hi s X e h a ≤ wt_nI s a := by unfold pg_hi; /-> ⊢ (if e < 2 then wt_na (ts_s E.J) X e h a else if e = 2 then wt_nI (ts_s E.J) a else min (wt_nI (ts_s E.J) a) (pg_range (ts_s E.J) e a 1)) ≤ wt_nI (ts_s E.J) a -/ split_ifs <;> omega
theorem hi_X : pg_hi s (so_X X e) e h a = pg_hi s X e h a := by unfold pg_hi so_X; /-> ⊢ (if e < 2 then wt_na (ts_s E.J) (if e < 2 then X else 2) e h a else if e = 2 then wt_nI (ts_s E.J) a else min (wt_nI (ts_s E.J) a) (pg_range (ts_s E.J) e a 1)) = if e < 2 then wt_na (ts_s E.J) X e h a else if e = 2 then wt_nI (ts_s E.J) a else min (wt_nI (ts_s E.J) a) (pg_range (ts_s E.J) e a 1) -/ split <;> rfl
theorem nT_two : gt_nT s 2 = 1 ∧ gt_r s 2 0 = 0 := E.H.tests.point _ E.H.hs
theorem cut_cut : cut E X e (cut E X e V) = cut E X e V := by ext; simp [cut, mask, atKey]; grind

namespace Typ
variable (T : Typ E X e h)
include T

theorem hr : gt_r s X h < sl_R := E.H.r_lt T.hX T.hh

theorem sum_alpha (he : e < 2) (hm : m < yg_S) :
    ∑ x ∈ range (pg_nrow s (gt_r s X h) m), u x * cut E X e V h m j x = ∑ l ∈ range (pg_hi s X e h m), u l * V h m j l := by
  have := (E.H.space.size.2 m hm s E.H.hs).2.2.2 X T.hX e he h T.hh
  --> this : wt_na (ts_s E.J) X e h m ≤ pg_nrow (ts_s E.J) (gt_r (ts_s E.J) X h) m
  simp [cut, mask, atKey, pg_lo, T.he, pg_h, pg_a, pg_i, pg_hi, he, ← sum_filter]
  --> ⊢ ∑ a ∈ … with a < wt_na (ts_s E.J) X e h m, u a * V h m j a = ∑ a ∈ range (wt_na (ts_s E.J) X e h m), u a * V h m j a
  congr; ext; simp; /-> ⊢ a✝ < wt_na (ts_s E.J) X e h m → a✝ < pg_nrow (ts_s E.J) (gt_r (ts_s E.J) X h) m -/ omega

theorem sum_rows (he : ¬e < 2) (hm : m < yg_S) : ∑ x ∈ range (pg_nrow s (gt_r s X h) m), u x * cut E X e V h m j x
    = ∑ a ∈ range 16, ∑ p ∈ range (yg_np (gt_r s X h) a m), ∑ l ∈ range (pg_hi s X e 0 a), u (co E X e h m a p l) * V h m j (co E X e h m a p l) := by
  rw [E.H.sum_row T.hr hm]
  --> ⊢ ∑ a ∈ range yg_S, ∑ j_1 ∈ …, ∑ i ∈ range (wt_nI (ts_s E.J) a), u (pg_row (ts_s E.J) (gt_r (ts_s E.J) X h) m a j_1 i) * cut E X e V h m j (pg_row (ts_s E.J) (gt_r (ts_s E.J) X h) m a j_1 i) = ∑ a ∈ range 16, ∑ p ∈ range (yg_np (gt_r (ts_s E.J) X h) a m), …
  refine (sum_subset_zero_on_sdiff (range_mono E.H.slot.mask.2) (fun a ha => ?_) fun a ha => sum_congr rfl fun p hp => ?_).symm
  --> a : ℕ;  ha : a ∈ range yg_S \ range 16
  --> ⊢ ∑ j_1 ∈ range (yg_np (gt_r (ts_s E.J) X h) a m), ∑ i ∈ range (wt_nI (ts_s E.J) a), u (pg_row (ts_s E.J) (gt_r (ts_s E.J) X h) m a j_1 i) * cut E X e V h m j (pg_row (ts_s E.J) (gt_r (ts_s E.J) X h) m a j_1 i) = 0
  · simp at ha
    --> ha : a < yg_S ∧ 16 ≤ a
    have := E.H.a_lt ha.1; have := E.H.flat.size.1
    --> this✝ : 0 < wt_nI (ts_s E.J) a → a < sl_L 0;  this : sl_L 0 ≤ 15
    simp [show wt_nI s a = 0 by omega]
  --> a : ℕ;  ha : a ∈ range 16;  p : ℕ;  hp : p ∈ range (yg_np (gt_r (ts_s E.J) X h) a m)
  --> ⊢ … = ∑ i ∈ range (wt_nI (ts_s E.J) a), u (pg_row (ts_s E.J) (gt_r (ts_s E.J) X h) m a p i) * cut E X e V h m j (pg_row (ts_s E.J) (gt_r (ts_s E.J) X h) m a p i)
  have D {i} := E.H.row_dec (i := i) T.hr hm (E.H.lt (mem_range.1 ha)) (mem_range.1 hp)
  have L {i} (h : i < pg_hi s X e 0 a) := h.trans_le (hi_le he)
  --> L : ∀ {i : ℕ}, i < pg_hi (ts_s E.J) X e 0 a → i < wt_nI (ts_s E.J) a
  apply sum_subset_zero_on_sdiff (range_mono (hi_le he)) <;> simp +contextual [cut, co, mask, atKey, pg_lo, T.he, pg_h, pg_a, pg_i, he, D, L, -not_lt]

theorem links (he : ¬e < 2) (hm : m < 16) (hn : 2048 * s + 256 * gt_r s X h + 16 * m = n) :
    (∀ k < st_lk_o (n + 16) - st_lk_o n, Cell E X e h m (la n k) (lp n k)) ∧ ∀ G : ℕ → ℕ → Vec,
    ∑ k ∈ range (st_lk_o (n + 16) - st_lk_o n), ∑ l ∈ range (pg_hi s X e 0 (la n k)), G (la n k) (lp n k) l
      = ∑ a ∈ range 16, ∑ p ∈ range (yg_np (gt_r s X h) a m), ∑ l ∈ range (pg_hi s X e 0 a), G a p l := by
  have := T.hr.trans_le E.H.net.view.1; have := E.H.hs
  --> this✝ : gt_r (ts_s E.J) X h < 8;  this : ts_s E.J < gt_n
  have N {a} (ha : a < 16) : st_lk_n (n + a) = if 0 < wt_nI s a then yg_np (gt_r s X h) a m else 0 := by
    simp only [st_lk_n, show (n + a) / 2048 = s ∧ (n + a) / 256 % 8 = gt_r s X h ∧ (n + a) / 16 % 16 = m ∧ (n + a) % 16 = a by omega, T.hr, true_and]
  refine ⟨fun k hk => ?_, fun G => ?_⟩
  --> k : ℕ;  hk : k < st_lk_o (n + 16) - st_lk_o n  ⊢ Cell E X e h m (la n k) (lp n k)
  · obtain ⟨u, v, p, hp, e⟩ := lk.find (k := n + 16) (j := n) (by omega) (Nat.le_add_right _ k) (by omega)
    --> T : Typ E X e✝ h;  he : ¬e✝ < 2;  u : n ≤ st_lk_k (st_lk_o n + k)
    --> v : st_lk_k (st_lk_o n + k) < n + 16;  p : ℕ;  hp : p < st_lk_n (st_lk_k (st_lk_o n + k))
    --> e : st_lk_o (st_lk_k (st_lk_o n + k)) + p = st_lk_o n + k  ⊢ Cell E X e✝ h m (la n k) (lp n k)
    obtain ⟨a, u⟩ := exists_add_of_le u
    --> a : ℕ;  u : st_lk_k (st_lk_o n + k) = n + a
    simp only [lp, la, u, Nat.add_sub_cancel_left, add_lt_add_iff_left] at *
    --> u✝ : n ≤ n + a;  v : a < 16;  hp : p < st_lk_n (n + a);  e : st_lk_o (n + a) + p = st_lk_o n + k
    --> u : True  ⊢ Cell E X e✝ h m a (st_lk_o n + k - st_lk_o (n + a))
    exact ⟨T, hm, v, by rw [N v] at hp; /-> hp : p < if 0 < wt_nI (ts_s E.J) a then yg_np (gt_r (ts_s E.J) X h) a m else 0  ⊢ if e✝ < 2 then a = m else st_lk_o n + k - st_lk_o (n + a) < yg_np (gt_r (ts_s E.J) X h) a m -/ split_ifs at hp ⊢ <;> omega⟩
  --> G : ℕ → ℕ → Vec
  refine (lk.sum_eq (fun x => have a := st_lk_k x - n; ∑ l ∈ range (pg_hi s X e 0 a), G a (x - st_lk_o (n + a)) l) ..).trans (sum_congr rfl fun a ha => ?_)
  --> a : ℕ;  ha : a ∈ range 16
  --> ⊢ (∑ e_1 ∈ range (st_lk_n (n + a)), have a_1 := st_lk_k (st_lk_o (n + a) + e_1) - n; ∑ l ∈ range (pg_hi (ts_s E.J) X e 0 a_1), G a_1 (st_lk_o (n + a) + e_1 - st_lk_o (n + a_1)) l) = …
  rw [mem_range] at ha
  --> ha : a < 16
  rw [sum_congr rfl fun p hp => by rw [lk.dec (by omega) (mem_range.1 hp)], N ha]
  --> ⊢ (∑ p ∈ range (if 0 < wt_nI (ts_s E.J) a then yg_np (gt_r (ts_s E.J) X h) a m else 0), have a_1 := n + a - n; ∑ l ∈ range (pg_hi (ts_s E.J) X e 0 a_1), G a_1 (st_lk_o (n + a) + p - st_lk_o (n + a_1)) l) = …
  split; /-> h✝ : 0 < wt_nI (ts_s E.J) a  ⊢ (∑ x ∈ …, have a_1 := n + a - n; ∑ l ∈ range (pg_hi (ts_s E.J) X e 0 a_1), G a_1 (st_lk_o (n + a) + x - st_lk_o (n + a_1)) l) = ∑ p ∈ range (yg_np (gt_r (ts_s E.J) X h) a m), … -/ simp
  --> h✝ : ¬0 < wt_nI (ts_s E.J) a
  --> ⊢ (∑ x ∈ range 0, have a_1 := n + a - n; ∑ l ∈ range (pg_hi (ts_s E.J) X e 0 a_1), G a_1 (st_lk_o (n + a) + x - st_lk_o (n + a_1)) l) = …
  simp [show pg_hi s X e 0 a = 0 from Nat.le_zero.1 ((hi_le he).trans (by omega))]
end Typ

namespace Cell
variable (C : Cell E X e h m a p)
include C

theorem hw : 16 * pg_h e h + a < 16 * gt_nT s (so_X X e) := by
  have := C.hh; have := C.ha; have := @nT_two E
  --> this✝¹ : h < gt_nT (ts_s E.J) X;  this✝ : a < 16
  --> this : gt_nT (ts_s E.J) 2 = 1 ∧ gt_r (ts_s E.J) 2 0 = 0
  unfold pg_h so_X; /-> ⊢ (16 * if e < 2 then h else 0) + a < 16 * gt_nT (ts_s E.J) (if e < 2 then X else 2) -/ split <;> omega

theorem dec (hl : l < pg_hi s X e n a) : pg_a s e (gt_r s X h) m (co E X e h m a p l) = a ∧ pg_i s e (gt_r s X h) m (co E X e h m a p l) = l ∧
    pg_p s e (gt_r s X h) m (co E X e h m a p l) = if e < 2 then 0 else p := by
  have := C.hp
  --> this : if e < 2 then a = m else p < yg_np (gt_r (ts_s E.J) X h) a m
  split at this <;> simp [pg_a, pg_i, pg_p, co, *]
  --> h✝ : ¬e < 2;  this : p < yg_np (gt_r (ts_s E.J) X h) a m
  --> ⊢ pg_rowa (ts_s E.J) (gt_r (ts_s E.J) X h) m (pg_row (ts_s E.J) (gt_r (ts_s E.J) X h) m a p l) = a ∧ pg_rowi (ts_s E.J) (gt_r (ts_s E.J) X h) m (pg_row (ts_s E.J) (gt_r (ts_s E.J) X h) m a p l) = l ∧ pg_rowj (ts_s E.J) (gt_r (ts_s E.J) X h) m (pg_row (ts_s E.J) (gt_r (ts_s E.J) X h) m a p l) = p
  simp [E.H.row_dec C.hr (E.H.lt C.hm) (E.H.lt C.ha) this (hl.trans_le (hi_le ‹_›))]

theorem cut (hl : l < pg_hi s X e (pg_h e h) a) : cut E X e V h m j (co E X e h m a p l) = V h m j (co E X e h m a p l) := by
  simp [St.cut, mask, atKey, C.dec hl, pg_lo, C.he, hl]

theorem congr (H : ∀ p, Cell E X e h m a p → u p = u' p) : cvb E (c && !e < 2) 0 a (gt_r s X h) m u p = cvb E (c && !e < 2) 0 a (gt_r s X h) m u' p :=
  ite_congr rfl (fun k => cv_congr fun p hp => H p { C with hp := by grind }) fun _ => H p C

theorem vl_cut (hl : l < pg_hi s X e (pg_h e h) a) : vl E X e c (St.cut E X e V) h m a p j l = vl E X e c V h m a p j l := by
  unfold vl; congr 1; ext; /-> ⊢ cvb E (c && !decide (e < 2)) 0 a (gt_r (ts_s E.J) X h) m (fun p => St.cut E X e V h m x✝ (co E X e h m a p l)) p = cvb E (c && !decide (e < 2)) 0 a (gt_r (ts_s E.J) X h) m (fun p => V h m x✝ (co E X e h m a p l)) p -/ exact C.congr fun _ C => C.cut hl

theorem path (he : ¬e < 2) (hl : l < pg_hi s X e n a) : Path s 0 a (gt_r s X h) m p :=
  E.H.path C.hr C.ha C.hm ((if_neg he).mp C.hp) (hl.trans_le (hi_le he)).bot_lt
end Cell

theorem form (he : ¬e < 2) (ha : a < 16) (hl : l < pg_hi s X e n a) (hf : f < 11 ∧ f ≠ 7) : Form s b a f :=
  ⟨E.H, ha, by omega, (if_neg (by omega)).mpr ⟨hf.1, hf.2, (hl.trans_le (hi_le he)).bot_lt⟩⟩

theorem form8 (h : X < 3) : fl_nN s (8 + X) = gt_nT s X ∧ (∀ n < gt_nT s X, fl_ar s (8 + X) n = gt_r s X n) ∧
    ∀ a r m, fl_na a (8 + X) r m = yg_np r a m ∧ fl_nb a (8 + X) r m = min (yg_np r a m) 1 := by
  interval_cases X <;> simp +contextual [fl_nO, fl_nN, fl_ar, fl_na, fl_nb, Nat.mod_eq_of_lt]

theorem cls (hX : X < 3 ∧ e < 4) (he : ¬e < 2) (ha : a < 16) (hl : l < pg_hi s X e n a) (hk : k < fl_off (fl_id s b a (8 + X)) (16 * gt_nT s X)) :
    ∃ h m p, Cell E X e h m a p ∧ st_blk (fl_id s b a (8 + X)) k = 16 * h + m ∧ st_in (fl_id s b a (8 + X)) k = p ∧ fl_off (fl_id s b a (8 + X)) (16 * h + m) + p = k := by
  have f := form8 (E := E) hX.1
  --> f : fl_nN (ts_s E.J) (8 + X) = gt_nT (ts_s E.J) X ∧ (∀ n < gt_nT (ts_s E.J) X, fl_ar (ts_s E.J) (8 + X) n = gt_r (ts_s E.J) X n) ∧ ∀ (a r m : ℕ), fl_na a (8 + X) r m = yg_np r a m ∧ fl_nb a (8 + X) r m = min (yg_np r a m) 1
  obtain ⟨h, hh, r, m, p, j, S, rfl⟩ := (form he ha hl (by omega)).find f.1.ge hk
  --> h : ℕ;  hh : h < gt_nT (ts_s E.J) X;  r m p j : ℕ;  S : Seg (ts_s E.J) (ts_b E.J) a (8 + X) h r m p j
  --> hk : pos (ts_s E.J) (ts_b E.J) a (8 + X) h r m p j < …
  --> ⊢ ∃ h_1 m_1 p_1, Cell E X e h_1 m_1 a p_1 ∧ st_blk … (pos (ts_s E.J) (ts_b E.J) a (8 + X) h r m p j) = 16 * h_1 + m_1 ∧ st_in … (pos (ts_s E.J) (ts_b E.J) a (8 + X) h r m p j) = p_1 ∧ fl_off … (16 * h_1 + m_1) + p_1 = pos (ts_s E.J) (ts_b E.J) a (8 + X) h r m p j
  have hp := S.hp
  --> hp : p < fl_na a (8 + X) r m
  obtain ⟨rfl, n⟩ : j = 0 ∧ fl_nb b (8 + X) r m = 1 := by have := S.hj; simp only [f] at this ⊢; /-> this : j < min (yg_np r (ts_b E.J) m) 1  ⊢ j = 0 ∧ min (yg_np r (ts_b E.J) m) 1 = 1 -/ omega
  --> ⊢ ∃ h_1 m_1 p_1, Cell E X e h_1 m_1 a p_1 ∧ st_blk … (pos (ts_s E.J) (ts_b E.J) a (8 + X) h r m p 0) = 16 * h_1 + m_1 ∧ st_in … (pos (ts_s E.J) (ts_b E.J) a (8 + X) h r m p 0) = p_1 ∧ … = pos (ts_s E.J) (ts_b E.J) a (8 + X) h r m p 0
  exact ⟨h, m, p, ⟨⟨hX.1, hX.2, hh⟩, S.hm, ha, by simpa [he, f, ← S.ar, hh] using hp⟩, S.blk.1, by simp [S.blk, n], by simp [pos, n]⟩

theorem sheet (S : so_is s K0 K kind X e γ = 1) (hw : w < 16 * gt_nT s (so_X X e)) : st_sh_k (st_sh_o K + w) = K :=
  have ⟨e, n, _⟩ := of_ite S
  sh.dec (Nat.lt_mul_of_div_lt (e.1.trans_lt E.H.hs) (by simp) |>.trans_eq (mul_comm ..)) (hw.trans_le n)

theorem lanes (S : so_is s K0 K kind X e γ = 1) (hγ : γ ≠ 1) (C : Cell E Y e h m a p) (hY : so_X Y e = so_X X e) :
    st_nL b (st_sh_o K + (16 * pg_h e h + a)) = pg_hi s Y e (pg_h e h) a := by
  rw [← hi_X, hY, hi_X]; /-> ⊢ st_nL (ts_b E.J) (st_sh_o K + (16 * pg_h e h + a)) = pg_hi (ts_s E.J) X e (pg_h e h) a -/ simp [st_nL, sheet S (hY ▸ C.hw), (of_ite S).1, hγ, dm C.ha]

variable (S : so_is (ts_s E.J) (so_K E.J E.o) K kind X e γ = 1)
include S

theorem sheet_in (hw : w < 16 * gt_nT s (so_X X e)) : st_sheet E.J E.o 1024 ≤ st_sh_o K + w ∧ st_sh_o K + w < st_sheet E.J E.o 1535 :=
  have ⟨_, n, u, v, _⟩ := of_ite S
  ⟨le_add_right (sh.mono u), sh.lt (v.trans_eq (by simp only [so_K, add_assoc])) (hw.trans_le n)⟩

theorem run_rows (he : ¬e < 2) (hl : l < pg_hi s X e 0 a) (hγ : γ = 1 → a = b) (hf : ∀ r, st_form X e γ r = f)
    (ar : gt_nT s X ≤ fl_nN s f ∧ f < 16 ∧ ∀ h < gt_nT s X, fl_ar s f h = gt_r s X h) (sol : 2 ≤ γ → Solves s b a f (gt_nT s X) F)
    (I : ∀ h m p j k, Cell E X e h m a p → j < fl_nb b f (gt_r s X h) m → st_first b (st_sh_o K + a) k + j = pos s b a f h (gt_r s X h) m p j →
      st_blk (fl_id s b a (8 + X)) k = 16 * h + m ∧ st_in (fl_id s b a (8 + X)) k = p → Tot E (st_sh_o K + a) l k j (F h (gt_r s X h) m p j))
    (T : Seg s b a f n r m p j) (hn : γ < 2 → n < gt_nT s X) (hi : (if γ < 2 then 0 else fl_off (fl_id s b a f) (16 * fl_nO s f)) + i = pos s b a f n r m p j) :
    E.Has (st_sh_o K + a) l i (F n r m p j) := by
  have hw : a < 16 * gt_nT s (so_X X e) := by simp [so_X, he, nT_two, T.ha]
  have D := And.intro (sheet S hw) (And.intro (of_ite S).1 (dm T.ha))
  --> D : st_sh_k (st_sh_o K + a) = K ∧ (K / 262144 = ts_s E.J ∧ K / 1024 % 2 = 1 ∧ K % 262144 / 1024 % 2 = 1 ∧ st_step (K % 262144) 0 = kind ∧ st_step (K % 262144) 1 = X ∧ st_step (K % 262144) 2 = e ∧ st_step (K % 262144) 3 = γ) ∧ (∀ (p : ℕ), (16 * p + a) / 16 = p) ∧ (∀ (p : ℕ), (16 * p + a) % 16 = a) ∧ a / 16 = 0 ∧ a % 16 = a
  obtain ⟨x, hx⟩ := fills s b a f F
  --> x : Vec;  hx : Fills (ts_s E.J) (ts_b E.J) a f F x
  have R := E.eng _ l x (sheet_in S hw).1 (sheet_in S hw).2 (by simp [st_nL, D]; /-> ⊢ l < if γ = 1 ∧ ¬a = ts_b E.J then 0 else pg_hi (ts_s E.J) X e 0 a -/ rwa [if_neg (by omega)])
  simp only [st_nC, st_nj, st_nseg, st_nin, st_out, st_e0, D, Nat.add_sub_cancel_left, hf, he, if_false] at R
  rw [← hx T, ← hi]
  --> ⊢ E.Has (st_sh_o K + a) l i (x ((if γ < 2 then 0 else fl_off (fl_id (ts_s E.J) (ts_b E.J) a f) (16 * fl_nO (ts_s E.J) f)) + i))
  refine R (fun k hk j hj => ?_) (fun i u v => ?_) _ (by rw [hi]; /-> ⊢ pos (ts_s E.J) (ts_b E.J) a f n r m p j < if γ < 2 then fl_off (fl_id (ts_s E.J) (ts_b E.J) a f) (16 * gt_nT (ts_s E.J) X) else fl_off (fl_id (ts_s E.J) (ts_b E.J) a f) (16 * fl_nN (ts_s E.J) f) -/ split <;> simp [T.lt_iff, T.hn, *])
  --> T : Seg (ts_s E.J) (ts_b E.J) a f n r m p j✝;  hi : … = pos (ts_s E.J) (ts_b E.J) a f n r m p j✝
  --> k : ℕ;  hk : k < fl_off (fl_id (ts_s E.J) (ts_b E.J) a (8 + X)) (16 * gt_nT (ts_s E.J) X)
  --> hj : j < fl_nb (ts_b E.J) f (gt_r (ts_s E.J) X (st_blk (fl_id (ts_s E.J) (ts_b E.J) a (8 + X)) k / 16)) (st_blk (fl_id (ts_s E.J) (ts_b E.J) a (8 + X)) k % 16)
  --> ⊢ (long)
  · obtain ⟨h, m, p, C, c⟩ := cls (of_ite S).2.2.2.2 he T.ha hl hk
    --> T : Seg (ts_s E.J) (ts_b E.J) a f n r m✝ p✝ j✝;  hi : … = pos (ts_s E.J) (ts_b E.J) a f n r m✝ p✝ j✝
    --> h : ℕ;  C : Cell E X e h m a p
    --> c : st_blk (fl_id (ts_s E.J) (ts_b E.J) a (8 + X)) k = 16 * h + m ∧ st_in (fl_id (ts_s E.J) (ts_b E.J) a (8 + X)) k = p ∧ fl_off (fl_id (ts_s E.J) (ts_b E.J) a (8 + X)) (16 * h + m) + p = k
    --> ⊢ (long)
    simp only [c, dm C.hm] at hj
    --> hj : j < fl_nb (ts_b E.J) f (gt_r (ts_s E.J) X h) m  ⊢ (long)
    have e : st_first b (st_sh_o K + a) k + j = pos s b a f h (gt_r s X h) m p j := by simp [st_first, st_nj, D, hf, he, c, dm C.hm, pos, add_assoc]
    have := I h m p j k C hj e ⟨c.1, c.2.1⟩
    --> this : Tot E (st_sh_o K + a) l k j (F h (gt_r (ts_s E.J) X h) m p j)  ⊢ (long)
    rwa [← hx ⟨T.1, C.hh.trans_le ar.1, ar.2.2 _ C.hh, C.hm, by simpa [fl_na, ar, he] using C.hp, hj⟩, ← e] at this
  --> hi : (if γ < 2 then 0 else fl_off (fl_id (ts_s E.J) (ts_b E.J) a f) (16 * fl_nO (ts_s E.J) f)) + i✝ = pos (ts_s E.J) (ts_b E.J) a f n r m p j
  --> u : i < if γ < 2 then fl_off (fl_id (ts_s E.J) (ts_b E.J) a f) (16 * gt_nT (ts_s E.J) X) else fl_off (fl_id (ts_s E.J) (ts_b E.J) a f) (16 * fl_nN (ts_s E.J) f)
  --> v : fl_off (fl_id (ts_s E.J) (ts_b E.J) a f) (16 * gt_nT (ts_s E.J) X) ≤ i
  --> ⊢ Slp (fl_sg_o (16 * fl_id (ts_s E.J) (ts_b E.J) a f)) x i
  split at u; /-> h✝ : γ < 2;  u : i < fl_off (fl_id (ts_s E.J) (ts_b E.J) a f) (16 * gt_nT (ts_s E.J) X) -/ omega
  --> h✝ : ¬γ < 2;  u : i < fl_off (fl_id (ts_s E.J) (ts_b E.J) a f) (16 * fl_nN (ts_s E.J) f)
  obtain ⟨n, -, r, m, p, j, T, rfl⟩ := T.find le_rfl u
  --> T✝ : Seg (ts_s E.J) (ts_b E.J) a f n✝ r✝ m✝ p✝ j✝;  hn : γ < 2 → n✝ < gt_nT (ts_s E.J) X
  --> hi : … + i = pos (ts_s E.J) (ts_b E.J) a f n✝ r✝ m✝ p✝ j✝
  --> v : fl_off (fl_id (ts_s E.J) (ts_b E.J) a f) (16 * gt_nT (ts_s E.J) X) ≤ pos (ts_s E.J) (ts_b E.J) a f n r m p j
  --> u : pos (ts_s E.J) (ts_b E.J) a f n r m p j < fl_off (fl_id (ts_s E.J) (ts_b E.J) a f) (16 * fl_nN (ts_s E.J) f)
  --> ⊢ Slp (fl_sg_o (16 * fl_id (ts_s E.J) (ts_b E.J) a f)) x (pos (ts_s E.J) (ts_b E.J) a f n r m p j)
  exact sol (by omega) hx T (not_lt.1 (T.lt_iff.not.1 v.not_gt))

theorem run_diag (hγ : γ = 1) (he : ¬e < 2) (hl : l < pg_hi s X e 0 b) (U : ℕ → ℕ → Vec) (I : ∀ h m p k, Cell E X e h m b p →
      st_blk (fl_id s b b (8 + X)) k = 16 * h + m ∧ st_in (fl_id s b b (8 + X)) k = p → Tot E (st_sh_o K + b) l k 0 (U h m p))
    (C : Cell E X e h m b p) : E.Has (st_sh_o K + b) l (fl_off (fl_id s b b (8 + X)) (16 * h + m) + p) (U h m p) := by
  have hX := C.hX; have f := form8 (E := E) hX; have hp := (C.path he hl).hp
  --> hX : X < 3
  --> f : fl_nN (ts_s E.J) (8 + X) = gt_nT (ts_s E.J) X ∧ (∀ n < gt_nT (ts_s E.J) X, fl_ar (ts_s E.J) (8 + X) n = gt_r (ts_s E.J) X n) ∧ ∀ (a r m : ℕ), fl_na a (8 + X) r m = yg_np r a m ∧ fl_nb a (8 + X) r m = min (yg_np r a m) 1
  --> hp : p < yg_np (gt_r (ts_s E.J) X h) (ts_b E.J) m
  have n : 1 ≤ _ := Nat.zero_lt_of_lt hp
  --> n : 1 ≤ yg_np (gt_r (ts_s E.J) X h) (ts_b E.J) m
  refine run_rows (f := 8 + X) (F := fun h _ m p _ => U h m p) (j := 0) S he hl (fun _ => rfl) (by simp [st_form, he, hγ]) ⟨f.1.ge, by omega, f.2.1⟩ (by omega)
    (fun h m p j k C hj _ => ?_) ⟨form he C.ha hl (by omega), f.1 ▸ C.hh, f.2.1 _ C.hh, C.hm, by simpa [f], by simp [f, n]⟩ (fun _ => C.hh) (by simp [hγ, pos, f, n])
  --> C✝ : Cell E X e h✝ m✝ (ts_b E.J) p✝;  hp : p✝ < yg_np (gt_r (ts_s E.J) X h✝) (ts_b E.J) m✝
  --> n : 1 ≤ yg_np (gt_r (ts_s E.J) X h✝) (ts_b E.J) m✝;  j k : ℕ
  --> hj : j < fl_nb (ts_b E.J) (8 + X) (gt_r (ts_s E.J) X h) m
  --> x✝ : st_first (ts_b E.J) (st_sh_o K + ts_b E.J) k + j = pos (ts_s E.J) (ts_b E.J) (ts_b E.J) (8 + X) h (gt_r (ts_s E.J) X h) m p j
  --> ⊢ st_blk … k = 16 * h + m ∧ st_in (fl_id (ts_s E.J) (ts_b E.J) (ts_b E.J) (8 + X)) k = p → Tot E (st_sh_o K + ts_b E.J) l k j (U h m p)
  obtain rfl : j = 0 := by simp only [f] at hj; /-> hj : j < min (yg_np (gt_r (ts_s E.J) X h) (ts_b E.J) m) 1 -/ omega
  --> ⊢ … → Tot E (st_sh_o K + ts_b E.J) l k 0 (U h m p)
  exact I h m p k C

theorem run_full (he : ¬e < 2) (hl : l < pg_hi s Y e 0 a) (hγ : γ ≠ 1 ∧ f < 7 ∧ (γ < 4 → f = 4 + X ∧ Y = X)) (hf : ∀ r, st_form X e γ r = f)
    (hn : (if γ < 2 then 0 else fl_nO s f) = n) (le : gt_nT s X ≤ fl_nN s f ∧ n + gt_nT s Y ≤ fl_nN s f)
    (ar : (∀ h < gt_nT s X, fl_ar s f h = gt_r s X h) ∧ ∀ h < gt_nT s Y, fl_ar s f (n + h) = gt_r s Y h) (sol : Solves s b a f (gt_nT s X) F) (I : Ins E K kind X e γ c V)
    (eq : ∀ h m p j, Cell E X e h m a p → Path s 0 a (gt_r s X h) m p → j < yg_np (gt_r s X h) b m → F h (gt_r s X h) m p j = vl E X e c V h m a p j l)
    (C : Cell E Y e h m a p) (hj : j < yg_np (gt_r s Y h) b m) : E.Has (st_sh_o K + a) l (idx E Y e h m a p j) (F (n + h) (gt_r s Y h) m p j) := by
  have hl' : l < pg_hi s X e 0 a := by simpa only [pg_hi, he] using! hl
  have f8 : f < 8 := by omega
  have hY := C.hX; have hh := C.hh; have := C.hm
  --> hY : Y < 3;  hh : h < gt_nT (ts_s E.J) Y;  this : m < 16
  have G := form (f := f) he C.ha hl (by omega)
  --> G : Form (ts_s E.J) (ts_b E.J) a f
  refine run_rows S he hl' (by omega) hf ⟨le.1, by omega, ar.1⟩ (fun _ => sol) (fun h m p j k C hj u v => ?_)
    (G.seg f8 (by omega) (ar.2 h hh) C.hm (C.path he hl).hp hj) (by clear * - hh hn hγ; grind) ?_
  --> C✝ : Cell E Y e h✝ m✝ a p✝;  hj✝ : j✝ < yg_np (gt_r (ts_s E.J) Y h✝) (ts_b E.J) m✝
  --> hh : h✝ < gt_nT (ts_s E.J) Y;  this : m✝ < 16;  k : ℕ;  C : Cell E X e h m a p
  --> hj : j < fl_nb (ts_b E.J) f (gt_r (ts_s E.J) X h) m
  --> u : st_first (ts_b E.J) (st_sh_o K + a) k + j = pos (ts_s E.J) (ts_b E.J) a f h (gt_r (ts_s E.J) X h) m p j
  --> v : st_blk (fl_id (ts_s E.J) (ts_b E.J) a (8 + X)) k = 16 * h + m ∧ st_in (fl_id (ts_s E.J) (ts_b E.J) a (8 + X)) k = p
  --> ⊢ Tot E (st_sh_o K + a) l k j (F h (gt_r (ts_s E.J) X h) m p j)
  · rw [(full f8).2] at hj
    --> hj : j < yg_np (gt_r (ts_s E.J) X h) (ts_b E.J) m
    have := @I h m a p j l k j C hj
    --> this : l < pg_hi (ts_s E.J) X e (pg_h e h) a → (γ < 4 → st_first (ts_b E.J) (st_sh_o K + (16 * pg_h e h + a)) k + j = idx E X e h m a p j) → (if e < 2 then if kind = 7 then k = j ∧ j = 0 else j = j else j = j ∧ st_blk (fl_id (ts_s E.J) (ts_b E.J) a (8 + X)) k = 16 * h + m ∧ st_in (fl_id (ts_s E.J) (ts_b E.J) a (8 + X)) k = p) → Tot E (st_sh_o K + (16 * pg_h e h + a)) l k j (vl E X e c V h m a p j l)
    simp only [pg_h, idx, he, if_false, mul_zero, zero_add] at this
    --> this : l < pg_hi (ts_s E.J) X e 0 a → (γ < 4 → st_first (ts_b E.J) (st_sh_o K + a) k + j = pos (ts_s E.J) (ts_b E.J) a (4 + X) h (gt_r (ts_s E.J) X h) m p j) → True ∧ … → Tot E (st_sh_o K + a) l k j (vl E X e c V h m a p j l)
    exact eq _ _ _ _ C (C.path he hl') hj ▸ this hl' (fun l => (hγ.2.2 l).1 ▸ u) ⟨⟨⟩, v⟩
  --> ⊢ (if γ < 2 then 0 else fl_off (fl_id (ts_s E.J) (ts_b E.J) a f) (16 * fl_nO (ts_s E.J) f)) + idx E Y e h m a p j = pos (ts_s E.J) (ts_b E.J) a f (n + h) (gt_r (ts_s E.J) Y h) m p j
  rw [idx, if_neg he]
  --> ⊢ … + pos (ts_s E.J) (ts_b E.J) a (4 + Y) h (gt_r (ts_s E.J) Y h) m p j = …
  split_ifs at hn ⊢
  --> h✝ : γ < 2;  hn : 0 = n
  --> ⊢ 0 + pos (ts_s E.J) (ts_b E.J) a (4 + Y) h (gt_r (ts_s E.J) Y h) m p j = pos (ts_s E.J) (ts_b E.J) a f (n + h) (gt_r (ts_s E.J) Y h) m p j
  · simp [← hn, hγ.2.2 (by omega)]
  --> h✝ : ¬γ < 2;  hn : fl_nO (ts_s E.J) f = n
  --> ⊢ fl_off (fl_id (ts_s E.J) (ts_b E.J) a f) (16 * fl_nO (ts_s E.J) f) + pos (ts_s E.J) (ts_b E.J) a (4 + Y) h (gt_r (ts_s E.J) Y h) m p j = pos (ts_s E.J) (ts_b E.J) a f (n + h) (gt_r (ts_s E.J) Y h) m p j
  have e := form4 («s» := s) hY
  --> S : so_is (ts_s E.J) (so_K E.J E.o) K kind X e✝ γ = 1;  he : ¬e✝ < 2
  --> hl : l < pg_hi (ts_s E.J) Y e✝ 0 a;  hf : ∀ (r : ℕ), st_form X e✝ γ r = f
  --> I : Ins E K kind X e✝ γ c V
  --> eq : ∀ (h m p j : ℕ), Cell E X e✝ h m a p → … → … → F h (gt_r (ts_s E.J) X h) m p j = vl E X e✝ c V h m a p j l
  --> C : Cell E Y e✝ h m a p;  hl' : l < pg_hi (ts_s E.J) X e✝ 0 a
  --> e : ¬4 + Y < 4 ∧ 4 + Y < 8 ∧ ¬16 ≤ 4 + Y ∧ (4 + Y) % 4 = Y ∧ fl_nO (ts_s E.J) (4 + Y) = 2 * gt_nT (ts_s E.J) Y ∧ fl_nN (ts_s E.J) (4 + Y) = 2 * gt_nT (ts_s E.J) Y + gt_nT (ts_s E.J) Y ∧ ∀ (n : ℕ), fl_ar (ts_s E.J) (4 + Y) n = gt_r (ts_s E.J) Y (n % gt_nT (ts_s E.J) Y)
  rw [pos, pos, hn, G.off (by omega), G.off (by omega), (form he C.ha hl (by omega)).off (by omega), mul_add, add_assoc (16 * n), sum_range_add _ (16 * n), ← add_assoc]
  simp only [full f8, full e.2.1]
  congr! 3 with k hk
  --> k : ℕ;  hk : k ∈ range (16 * h + m)
  --> ⊢ yg_np (fl_ar (ts_s E.J) (4 + Y) (k / 16)) a (k % 16) * yg_np (fl_ar (ts_s E.J) (4 + Y) (k / 16)) (ts_b E.J) (k % 16) = yg_np (fl_ar (ts_s E.J) f ((16 * n + k) / 16)) a ((16 * n + k) % 16) * yg_np (fl_ar (ts_s E.J) f ((16 * n + k) / 16)) (ts_b E.J) ((16 * n + k) % 16)
  have l : k / 16 < gt_nT s Y := by simp at hk; /-> hk : k < 16 * h + m -/ omega
  simp [e, Nat.mul_add_div, ar.2 _ l, dm l]

theorem run_alpha (he : e < 2) (hγ : γ = 0 ∧ c = c' ∨ γ = 2 + c.toNat ∧ c' = !c) (I : Ins E K kind X e γ c V) (C : Cell E X e h m a p)
    (hj : j < yg_np (gt_r s X h) b m) (hl : l < pg_hi s X e h a) : E.Has (st_sh_o K + (16 * h + a)) l j (vl E X e c' V h m a p j l) := by
  obtain rfl := (if_pos he).mp C.hp
  --> C : Cell E X e h a a p;  hj : j < yg_np (gt_r (ts_s E.J) X h) (ts_b E.J) a
  --> ⊢ E.Has (st_sh_o K + (16 * h + a)) l j (vl E X e c' V h a a p j l)
  have hw := C.hw
  --> hw : 16 * pg_h e h + a < 16 * gt_nT (ts_s E.J) (so_X X e)
  replace I := fun j k i => @I h a a p j l k i C
  simp only [pg_h, idx, he, if_true] at hw I
  --> hw : 16 * h + a < 16 * gt_nT (ts_s E.J) (so_X X e)
  --> I : ∀ (j k i : ℕ), j < yg_np (gt_r (ts_s E.J) X h) (ts_b E.J) a → l < pg_hi (ts_s E.J) X e h a → (γ < 4 → st_first (ts_b E.J) (st_sh_o K + (16 * h + a)) k + i = j) → (if kind = 7 then k = j ∧ i = 0 else i = j) → Tot E (st_sh_o K + (16 * h + a)) l k i (vl E X e c V h a a p j l)
  have D := And.intro (sheet S hw) (And.intro (of_ite S).1 (dm C.ha))
  --> D : st_sh_k (st_sh_o K + (16 * h + a)) = K ∧ (K / 262144 = ts_s E.J ∧ K / 1024 % 2 = 1 ∧ K % 262144 / 1024 % 2 = 1 ∧ st_step (K % 262144) 0 = kind ∧ st_step (K % 262144) 1 = X ∧ st_step (K % 262144) 2 = e ∧ st_step (K % 262144) 3 = γ) ∧ (∀ (p : ℕ), (16 * p + a) / 16 = p) ∧ (∀ (p : ℕ), (16 * p + a) % 16 = a) ∧ a / 16 = 0 ∧ a % 16 = a
  have l8 := (E.H.stepOk.na.2 s E.H.hs X C.hX e he h C.hh a (E.H.lt C.ha)).resolve_right (hl.trans_eq (if_pos he)).ne_bot
  --> l8 : a < 8
  obtain ⟨o, sol⟩ := E.H.alpha (γ.mod_lt two_pos) C.hr l8 rfl
  --> sol : ∀ (x : Vec), ∀ j < yg_np (gt_r (ts_s E.J) X h) (ts_b E.J) a, x (yg_np (gt_r (ts_s E.J) X h) (ts_b E.J) a + j) = cv (ts_s E.J) (γ % 2) 1 (ts_b E.J) (gt_r (ts_s E.J) X h) a x j → Slp (fl_sg_o (16 * fl_id (ts_s E.J) (ts_b E.J) a (16 + 8 * (γ % 2) + gt_r (ts_s E.J) X h))) x (yg_np (gt_r (ts_s E.J) X h) (ts_b E.J) a + j)
  have R := E.eng _ l (fun i => if i < yg_np (gt_r s X h) b a then vl E X e c V h a a p i l else vl E X e c' V h a a p (i - yg_np (gt_r s X h) b a) l)
    (sheet_in S hw).1 (sheet_in S hw).2 (by simp [st_nL, D]; /-> ⊢ l < if γ = 1 ∧ ¬16 * h + a = ts_b E.J then 0 else pg_hi (ts_s E.J) X e h a -/ rwa [if_neg (by omega)])
  change (∀ c < _, ∀ j < _, Tot E _ l c j _) → _ at R
  simp only [st_nC, st_nj, st_first, st_nseg, st_nin, st_out, st_e0, st_form, D, Nat.add_sub_cancel_left, he, if_true, o, Nat.reduceMul] at R I
  --> I : ∀ (j k i : ℕ), … → l < pg_hi (ts_s E.J) X e h a → (γ < 4 → k + i = j) → …
  convert R (fun k hk i hi => ?_) (fun i u v => ?_) j (by split <;> omega) using 1
  --> ⊢ vl E X e c' V h a a p j l = if (if γ < 2 then 0 else yg_np (gt_r (ts_s E.J) X h) (ts_b E.J) a) + j < yg_np (gt_r (ts_s E.J) X h) (ts_b E.J) a then vl E X e c V h a a p ((if γ < 2 then 0 else yg_np (gt_r (ts_s E.J) X h) (ts_b E.J) a) + j) l else vl E X e c' V h a a p ((if γ < 2 then 0 else yg_np (gt_r (ts_s E.J) X h) (ts_b E.J) a) + j - yg_np (gt_r (ts_s E.J) X h) (ts_b E.J) a) l
  · obtain h | h := hγ <;> simp [h, hj, add_comm 2]
  --> k : ℕ;  hk : k < if kind = 7 then yg_np (gt_r (ts_s E.J) X h) (ts_b E.J) a else 1;  i : ℕ
  --> hi : i < if kind = 7 then 1 else yg_np (gt_r (ts_s E.J) X h) (ts_b E.J) a
  --> ⊢ Tot E (st_sh_o K + (16 * h + a)) l k i (if k + i < yg_np (gt_r (ts_s E.J) X h) (ts_b E.J) a then vl E X e c V h a a p (k + i) l else vl E X e c' V h a a p (k + i - yg_np (gt_r (ts_s E.J) X h) (ts_b E.J) a) l)
  · have : k + i < yg_np (gt_r s X h) b a := by split_ifs at hk hi <;> omega
    rw [if_pos this]
    --> ⊢ Tot E (st_sh_o K + (16 * h + a)) l k i (vl E X e c V h a a p (k + i) l)
    exact I _ k i this hl (fun _ => rfl) (by split_ifs at hk hi ⊢ <;> omega)
  --> i : ℕ
  --> u : i < if γ < 2 then yg_np (gt_r (ts_s E.J) X h) (ts_b E.J) a else yg_np (gt_r (ts_s E.J) X h) (ts_b E.J) a + yg_np (gt_r (ts_s E.J) X h) (ts_b E.J) a
  --> v : yg_np (gt_r (ts_s E.J) X h) (ts_b E.J) a ≤ i
  --> ⊢ Slp (fl_sg_o (16 * fl_id (ts_s E.J) (ts_b E.J) a (16 + 8 * (γ % 2) + gt_r (ts_s E.J) X h))) (fun i => if i < yg_np (gt_r (ts_s E.J) X h) (ts_b E.J) a then vl E X e c V h a a p i l else vl E X e c' V h a a p (i - yg_np (gt_r (ts_s E.J) X h) (ts_b E.J) a) l) i
  split at u; /-> h✝ : γ < 2;  u : i < yg_np (gt_r (ts_s E.J) X h) (ts_b E.J) a -/ omega
  --> h✝ : ¬γ < 2
  --> u : i < yg_np (gt_r (ts_s E.J) X h) (ts_b E.J) a + yg_np (gt_r (ts_s E.J) X h) (ts_b E.J) a
  obtain ⟨j, rfl⟩ := exists_add_of_le v
  --> hj : j✝ < yg_np (gt_r (ts_s E.J) X h) (ts_b E.J) a
  --> v : yg_np (gt_r (ts_s E.J) X h) (ts_b E.J) a ≤ yg_np (gt_r (ts_s E.J) X h) (ts_b E.J) a + j
  --> u : … + j < … + yg_np (gt_r (ts_s E.J) X h) (ts_b E.J) a
  --> ⊢ Slp … … (yg_np (gt_r (ts_s E.J) X h) (ts_b E.J) a + j)
  obtain ⟨rfl, rfl⟩ := hγ.resolve_left (by omega)
  --> S : so_is (ts_s E.J) (so_K E.J E.o) K kind X e (2 + c.toNat) = 1
  --> D : … ∧ (K / 262144 = ts_s E.J ∧ K / 1024 % 2 = 1 ∧ K % 262144 / 1024 % 2 = 1 ∧ st_step (K % 262144) 0 = kind ∧ st_step (K % 262144) 1 = X ∧ st_step (K % 262144) 2 = e ∧ st_step (K % 262144) 3 = 2 + c.toNat) ∧ …
  --> sol : ∀ (x : Vec), ∀ j < …, … = cv (ts_s E.J) ((2 + c.toNat) % 2) 1 (ts_b E.J) (gt_r (ts_s E.J) X h) a x j → Slp (fl_sg_o (16 * fl_id (ts_s E.J) (ts_b E.J) a (16 + 8 * ((2 + c.toNat) % 2) + gt_r (ts_s E.J) X h))) x …
  --> I : ∀ (j k i : ℕ), … → l < pg_hi (ts_s E.J) X e h a → (2 + c.toNat < 4 → k + i = j) → …
  --> h✝ : ¬2 + c.toNat < 2;  hγ : 2 + c.toNat = 0 ∧ c = !c ∨ 2 + c.toNat = 2 + c.toNat ∧ (!c) = !c
  --> ⊢ Slp (fl_sg_o (16 * fl_id (ts_s E.J) (ts_b E.J) a (16 + 8 * ((2 + c.toNat) % 2) + gt_r (ts_s E.J) X h))) (fun i => if … then vl E X e c V h a a p i l else vl E X e (!c) V h a a p … l) …
  have B : Path s 1 b _ a j := ⟨E.H.1, one_lt_two, E.H.hb, C.hr, l8.trans_le E.H.stepOk.na.1, by omega⟩
  --> B : Path (ts_s E.J) 1 (ts_b E.J) (gt_r (ts_s E.J) X h) a j
  refine sol _ j B.hp ?_
  --> ⊢ (if … + j < … then vl E X e c V h a a p … l else vl E X e (!c) V h a a p (yg_np (gt_r (ts_s E.J) X h) (ts_b E.J) a + j - yg_np (gt_r (ts_s E.J) X h) (ts_b E.J) a) l) = cv (ts_s E.J) ((2 + c.toNat) % 2) 1 (ts_b E.J) (gt_r (ts_s E.J) X h) a (fun i => if i < yg_np (gt_r (ts_s E.J) X h) (ts_b E.J) a then vl E X e c V h a a p i l else vl E X e (!c) V h a a p (i - yg_np (gt_r (ts_s E.J) X h) (ts_b E.J) a) l) j
  rw [cv_congr fun _ l => if_pos l]
  --> ⊢ … = cv (ts_s E.J) ((2 + c.toNat) % 2) 1 (ts_b E.J) (gt_r (ts_s E.J) X h) a (fun i => vl E X e c V h a a p i l) j
  cases c <;> simp [vl, cvb, he, B.inv]

theorem run (hγ : γ = 0 ∧ c = c' ∨ γ = 2 + c.toNat ∧ c' = !c) (hc : e < 2 ∨ c) (I : Ins E K kind X e γ c V) : Holds E K X e c' (cut E X e V) := by
  have γ1 : γ ≠ 1 ∧ γ < 4 := by have := c.toNat_le; /-> this : c.toNat ≤ 1 -/ omega
  refine ⟨cut_cut, (of_ite S).2.2.2.2.2, (lanes S γ1.1 · rfl), fun {h m a p j l} C hj hl => ?_⟩
  --> h m a p j l : ℕ;  C : Cell E X e h m a p;  hj : j < yg_np (gt_r (ts_s E.J) X h) (ts_b E.J) m
  --> hl : l < pg_hi (ts_s E.J) X e (pg_h e h) a
  --> ⊢ E.Has (st_sh_o K + (16 * pg_h e h + a)) l (idx E X e h m a p j) (vl E X e c' (cut E X e V) h m a p j l)
  rw [C.vl_cut hl]
  --> ⊢ E.Has (st_sh_o K + (16 * pg_h e h + a)) l (idx E X e h m a p j) (vl E X e c' V h m a p j l)
  by_cases he : e < 2 <;> simp only [pg_h, he, ↓reduceIte, mul_zero, zero_add] at hl ⊢
  --> he : e < 2;  hl : l < pg_hi (ts_s E.J) X e h a
  --> ⊢ E.Has (st_sh_o K + (16 * h + a)) l (idx E X e h m a p j) (vl E X e c' V h m a p j l)
  · rw [idx, if_pos he]; /-> ⊢ E.Has (st_sh_o K + (16 * h + a)) l j (vl E X e c' V h m a p j l) -/ exact run_alpha S he hγ I C hj hl
  --> he : ¬e < 2;  hl : l < pg_hi (ts_s E.J) X e 0 a
  --> ⊢ E.Has (st_sh_o K + a) l (idx E X e h m a p j) (vl E X e c' V h m a p j l)
  have hX := C.hX; have f := form4 («s» := s) hX
  --> hX : X < 3
  --> f : ¬4 + X < 4 ∧ 4 + X < 8 ∧ ¬16 ≤ 4 + X ∧ (4 + X) % 4 = X ∧ fl_nO (ts_s E.J) (4 + X) = 2 * gt_nT (ts_s E.J) X ∧ fl_nN (ts_s E.J) (4 + X) = 2 * gt_nT (ts_s E.J) X + gt_nT (ts_s E.J) X ∧ ∀ (n : ℕ), fl_ar (ts_s E.J) (4 + X) n = gt_r (ts_s E.J) X (n % gt_nT (ts_s E.J) X)
  obtain rfl := hc.resolve_left he
  --> hγ : γ = 0 ∧ true = c' ∨ γ = 2 + true.toNat ∧ c' = !true;  hc : e < 2 ∨ true = true
  --> I : Ins E K kind X e γ true V
  convert run_full S he hl (by omega) (by simp [st_form, he, γ1]) rfl (by split <;> omega) (by split <;> simp +contextual [f, Nat.mod_eq_of_lt])
    (solves_cv hX fun h m j p => V h m j (co E X e h m a p l)) I (fun h m p j C _ _ => by simp [vl, cvb, he, C.hh, dm C.hh]) C hj using 1
  obtain k | k := hγ <;> simp [vl, cvb, he, k, f, C.hh, dm C.hh, show ¬2 * gt_nT s X + h < gt_nT s X by omega]

omit S in
theorem Ins.run (I : Ins E K kind X e 0 true V) (S : so_is s (so_K E.J E.o) K kind X e 0 = 1) : Holds E K X e true (cut E X e V) :=
  St.run S (by simp) (by simp) I

theorem run_ker (hγ : γ = 4 + Y) (he : ¬e < 2) (hX : X < 2) (hY : Y < 2) (I : Ins E K kind X e γ true V) :
    Holds E K Y e true (cut E Y e (kerV s Y X b (cut E X e V))) := by
  replace I : Ins E K kind X e γ true (cut E X e V) := fun _ _ _ _ _ _ _ _ C hj hl => by rw [C.vl_cut hl]; /-> C : Cell E X e x✝⁷ x✝⁶ x✝⁵ x✝⁴;  hj : x✝³ < yg_np (gt_r (ts_s E.J) X x✝⁷) (ts_b E.J) x✝⁶;  hl : x✝² < pg_hi (ts_s E.J) X e (pg_h e x✝⁷) x✝⁵  ⊢ (long) -/ exact I C hj hl
  generalize cut E X e V = V at I
  --> I : Ins E K kind X e γ true V  ⊢ Holds E K Y e true (cut E Y e (kerV (ts_s E.J) Y X (ts_b E.J) V))
  refine ⟨cut_cut, (of_ite S).2.2.2.2.2, (lanes S (by omega) · (by simp [so_X, he])), fun {h m a p j l} C hj hl => ?_⟩
  --> h m a p j l : ℕ;  C : Cell E Y e h m a p;  hj : j < yg_np (gt_r (ts_s E.J) Y h) (ts_b E.J) m
  --> hl : l < pg_hi (ts_s E.J) Y e (pg_h e h) a
  --> ⊢ E.Has (st_sh_o K + (16 * pg_h e h + a)) l (idx E Y e h m a p j) (vl E Y e true … h m a p j l)
  rw [C.vl_cut hl]
  --> ⊢ E.Has (st_sh_o K + (16 * pg_h e h + a)) l (idx E Y e h m a p j) (vl E Y e true (kerV (ts_s E.J) Y X (ts_b E.J) V) h m a p j l)
  simp only [pg_h, he, ↓reduceIte, mul_zero, zero_add] at hl ⊢
  --> hl : l < pg_hi (ts_s E.J) Y e 0 a
  --> ⊢ E.Has (st_sh_o K + a) l (idx E Y e h m a p j) (vl E Y e true (kerV (ts_s E.J) Y X (ts_b E.J) V) h m a p j l)
  have f := form0 («s» := s) hY hX rfl
  --> f : 2 * Y + X < 8 ∧ 2 * Y + X < 4 ∧ (2 * Y + X) / 2 % 2 = Y ∧ (2 * Y + X) % 2 = X ∧ fl_nO (ts_s E.J) (2 * Y + X) = nt_out (ts_s E.J) Y X ∧ fl_nN (ts_s E.J) (2 * Y + X) = nt_out (ts_s E.J) Y X + gt_nT (ts_s E.J) Y ∧ ∀ (n : ℕ), fl_ar (ts_s E.J) (2 * Y + X) n = nt_ar (nt_n0 (ts_s E.J) Y X + n)
  obtain ⟨n, u, v, -⟩ := E.H.net.net s E.H.hs Y C.hX X (by omega)
  --> n : gt_nT (ts_s E.J) X ≤ nt_out (ts_s E.J) Y X
  --> u : ∀ h < gt_nT (ts_s E.J) X, nt_ar (nt_n0 (ts_s E.J) Y X + h) = gt_r (ts_s E.J) X h
  --> v : ∀ h < gt_nT (ts_s E.J) Y, nt_ar (nt_n0 (ts_s E.J) Y X + (nt_out (ts_s E.J) Y X + h)) = gt_r (ts_s E.J) Y h
  have T {X h m p j} {Z : _ → _ → ℝ} {V : Blk} (A : Path s 0 a (gt_r s X h) m p) (hj : j < yg_np (gt_r s X h) b m) (k : ∀ j < yg_np (gt_r s X h) b m, ∀ p < yg_np (gt_r s X h) a m,
      Z (Eng.word (gt_q s) (gt_r s X h) a m p) (Eng.word (gt_q s) (gt_r s X h) b m j) = V h m j (pg_row s (gt_r s X h) m a p l)) :
      Tr2 (2 * (gt_q s - 29) + 0) (2 * (gt_q s - 29) + 1) a b (gt_r s X h) (yg_sh (gt_q s - gt_r s X h) m) Z p j = vl E X e true V h m a p j l := by
    simp only [Tr2, ten_apply, A.Tr_eq, (E.H.col A hj).Tr_eq]
    --> ⊢ cv (ts_s E.J) 0 0 a (gt_r (ts_s E.J) X h) m (fun t => cv (ts_s E.J) 0 1 (ts_b E.J) (gt_r (ts_s E.J) X h) m (fun t_1 => Z (Eng.word (gt_q (ts_s E.J)) (gt_r (ts_s E.J) X h) a m t) (Eng.word (gt_q (ts_s E.J)) (gt_r (ts_s E.J) X h) (ts_b E.J) m t_1)) j) p = vl E X e true V h m a p j l
    simp [vl, cvb, co, he]
    --> ⊢ … = cv (ts_s E.J) 0 1 (ts_b E.J) (gt_r (ts_s E.J) X h) m (fun j => cv (ts_s E.J) 0 0 a (gt_r (ts_s E.J) X h) m (fun p => V h m j (pg_row (ts_s E.J) (gt_r (ts_s E.J) X h) m a p l)) p) j
    exact cv_sum.trans (cv_congr fun j hj => cv_congr (k j hj))
  convert run_full S he hl (by omega) (by simp [st_form, he, hγ]; omega) (n := nt_out s Y X) (by split <;> omega) (by omega) (by simp only [f]; /-> ⊢ (∀ h < gt_nT (ts_s E.J) X, nt_ar (nt_n0 (ts_s E.J) Y X + h) = gt_r (ts_s E.J) X h) ∧ ∀ h < gt_nT (ts_s E.J) Y, nt_ar (nt_n0 (ts_s E.J) Y X + (nt_out (ts_s E.J) Y X + h)) = gt_r (ts_s E.J) Y h -/ exact ⟨u, v⟩)
    (solves_ker hY hX rfl (inpW s X b V a l)) I (fun h m p j C A hj => T A hj fun j hj p hp => ?_) C hj using 1
  --> ⊢ vl E Y e true (kerV (ts_s E.J) Y X (ts_b E.J) V) h m a p j l = (Tr2 (2 * (gt_q (ts_s E.J) - 29) + 0) (2 * (gt_q (ts_s E.J) - 29) + 1) a (ts_b E.J) (gt_r (ts_s E.J) Y h) (yg_sh (gt_q (ts_s E.J) - gt_r (ts_s E.J) Y h) m)) (evalW (ts_s E.J) Y X (ts_b E.J) (inpW (ts_s E.J) X (ts_b E.J) V a l) (nt_out (ts_s E.J) Y X + h)) p j
  · exact (T (C.path he hl) hj fun j _ p hp => by simp only [kerV, E.H.row_dec C.hr (E.H.lt C.hm) (E.H.lt C.ha) hp (hl.trans_le (hi_le he))]).symm
  --> C✝ : Cell E Y e h✝ m✝ a p✝¹;  hj✝¹ : j✝¹ < yg_np (gt_r (ts_s E.J) Y h✝) (ts_b E.J) m✝
  --> C : Cell E X e h m a p✝;  A : Path (ts_s E.J) 0 a (gt_r (ts_s E.J) X h) m p✝
  --> hj✝ : j✝ < yg_np (gt_r (ts_s E.J) X h) (ts_b E.J) m
  --> hj : j < yg_np (gt_r (ts_s E.J) X h) (ts_b E.J) m;  hp : p < yg_np (gt_r (ts_s E.J) X h) a m
  --> ⊢ evalW (ts_s E.J) Y X (ts_b E.J) (inpW (ts_s E.J) X (ts_b E.J) V a l) h (Eng.word (gt_q (ts_s E.J)) (gt_r (ts_s E.J) X h) a m p) (Eng.word (gt_q (ts_s E.J)) (gt_r (ts_s E.J) X h) (ts_b E.J) m j) = V h m j (pg_row (ts_s E.J) (gt_r (ts_s E.J) X h) m a p l)
  · rw [evalW, if_pos C.hh]; /-> ⊢ inpW (ts_s E.J) X (ts_b E.J) V a l h … … = … -/ exact (E.H.qr C.hr).toWords_word A.side.lt (E.H.col A hj).side.lt A.lt hp hj _

end
end Potts.Fast.St
end

section -- Lift.Point
/-! The kernels to and from the point (owner: helper2). -/
namespace Potts.Lift
open Numerics Young Matrix Finset Fast

variable {s X Y q r a b h m p j i : ℕ} (ha : a < yg_S) (hb : b < yg_S) (hm : m < yg_S)
include ha hb hm

theorem pair_scalar {e : Fin r ↪ Fin q} {x c} (Q : Eng.QR q r) (hp : p < yg_np r a m) (hj : j < yg_np r b m)
    (h : ∀ t u, pair e a b x t u = if a = b ∧ t.1 = u.1 then c else 0) : x m p j = if a = b ∧ p = j then c else 0 := by
  have := Q.bd
  --> this : 29 ≤ q ∧ q < 31 ∧ r < 10
  obtain ⟨u⟩ := Fintype.card_pos_iff.1 ((Q.lv hm).pos.trans_eq (Eng.card_Tab (n := q - r) Q.young (by omega) (by omega) hm).symm)
  --> u : Tab (q - r) m
  trans ((rot e a)ᵀ * pair e a b x * rot e b) ⟨⟨m, hm⟩, ⟨p, hp⟩, u⟩ ⟨⟨m, hm⟩, ⟨j, hj⟩, u⟩
  --> ⊢ x m p j = ((rot e a)ᵀ * pair e a b x * rot e b) ⟨⟨m, hm⟩, (⟨p, hp⟩, u)⟩ ⟨⟨m, hm⟩, (⟨j, hj⟩, u)⟩
  · simp only [pair, Matrix.mul_assoc, (orth_rot e Q hb).2]
    --> ⊢ x m p j = ((rot e a)ᵀ * (rot e a * ((blk (q - r) fun m => mat (yg_np r a m) (yg_np r b m) (x m)) * 1))) ⟨⟨m, hm⟩, (⟨p, hp⟩, u)⟩ ⟨⟨m, hm⟩, (⟨j, hj⟩, u)⟩
    simp only [← Matrix.mul_assoc, (orth_rot e Q ha).2, Matrix.one_mul, Matrix.mul_one]
    --> ⊢ x m p j = blk (q - r) (fun m => …) ⟨⟨m, hm⟩, (⟨p, hp⟩, u)⟩ ⟨⟨m, hm⟩, (⟨j, hj⟩, u)⟩
    rw [blk_apply_eq _ ⟨m, hm⟩, if_pos rfl]; /-> ⊢ x m p j = mat (yg_np r a ↑⟨m, hm⟩) (yg_np r b ↑⟨m, hm⟩) (x ↑⟨m, hm⟩) ⟨p, hp⟩ ⟨j, hj⟩ -/ rfl
  --> ⊢ ((rot e a)ᵀ * pair e a b x * rot e b) ⟨⟨m, hm⟩, (⟨p, hp⟩, u)⟩ ⟨⟨m, hm⟩, (⟨j, hj⟩, u)⟩ = if a = b ∧ p = j then c else 0
  obtain ne | rfl := ne_or_eq a b
  --> ne : a ≠ b
  · simp [ne, show pair e a b x = 0 by ext; /-> i✝ : Tab q a;  j✝ : Tab q b  ⊢ pair e a b x i✝ j✝ = 0 i✝ j✝ -/ simp [h, ne]]
  --> hb : a < yg_S;  hj : j < yg_np r a m
  --> h : ∀ (t u : Tab q a), pair e a a x t u = if a = a ∧ ↑t = ↑u then c else 0
  --> ⊢ ((rot e a)ᵀ * pair e a a x * rot e a) ⟨⟨m, hm⟩, (⟨p, hp⟩, u)⟩ ⟨⟨m, hm⟩, (⟨j, hj⟩, u)⟩ = if a = a ∧ p = j then c else 0
  · simp [(orth_rot e Q ha).2, one_apply, show pair e a a x = c • 1 by ext; /-> i✝ j✝ : Tab q a  ⊢ pair e a a x i✝ j✝ = (c • 1) i✝ j✝ -/ simp [h, one_apply]]

variable (H : Spaces s) (hX : X < 3) (hh : h < gt_nT s X) (hp : p < yg_np (gt_r s X h) a m) (hj : j < yg_np (gt_r s X h) b m) (hi : i < wt_nI s a)
include H hX hh hp hj hi

theorem kerV_one (hY : Y < 3) (e : ¬(X < 2 ∧ Y < 2)) (V) : kerV s X Y b V h m j (pg_row s (gt_r s X h) m a p i) = if a = b ∧ p = j then
    ∑ h ∈ range (gt_nT s Y), (∑ m ∈ range yg_S, ts_mult s (gt_r s Y h) m * ∑ j ∈ range (yg_np (gt_r s Y h) a m), V h m j (pg_row s (gt_r s Y h) m a j i))
      / yg_dim (gt_q s) a else 0 := by
  have K := Cls.mk H hX
  --> K : Cls s X
  have L := Cls.mk H hY
  --> L : Cls s Y
  obtain ⟨σ, rfl⟩ : ∃ σ : Sig s X, σ.1 = h := ⟨⟨⟨h, hh⟩, Fin.castLEEmb (K.qrT hh).le⟩, rfl⟩
  --> ⊢ kerV s X Y b V (↑σ.fst) m j (pg_row s (gt_r s X ↑σ.fst) m a p i) = …
  lift a to Fin yg_S using ha
  --> a : Fin yg_S;  hi : i < wt_nI s ↑a;  hp : p < yg_np (gt_r s X ↑σ.fst) (↑a) m
  --> ⊢ kerV s X Y b V (↑σ.fst) m j (pg_row s (gt_r s X ↑σ.fst) m (↑a) p i) = if ↑a = b ∧ p = j then ∑ h ∈ range (gt_nT s Y), (∑ m ∈ range yg_S, ↑(ts_mult s (gt_r s Y h) m) * ∑ j ∈ range (yg_np (gt_r s Y h) (↑a) m), V h m j (pg_row s (gt_r s Y h) m (↑a) j i)) / ↑(yg_dim (gt_q s) ↑a) else 0
  lift i to Fin (wt_nI s a) using hi
  --> i : Fin (wt_nI s ↑a)
  --> ⊢ kerV s X Y b V (↑σ.fst) m j (pg_row s (gt_r s X ↑σ.fst) m (↑a) p ↑i) = if ↑a = b ∧ p = j then ∑ h ∈ range (gt_nT s Y), (∑ m ∈ range yg_S, ↑(ts_mult s (gt_r s Y h) m) * ∑ j ∈ range (yg_np (gt_r s Y h) (↑a) m), V h m j (pg_row s (gt_r s Y h) m (↑a) j ↑i)) / ↑(yg_dim (gt_q s) ↑a) else 0
  refine pair_scalar (e := σ.2) (x := fun m p j => kerV s X Y b V σ.1 m j (pg_row s (gt_r s X σ.1) m a p i)) a.2 hb hm (K.qrT hh) hp hj fun t u => ?_
  --> t : Tab (gt_q s) ↑a;  u : Tab (gt_q s) b
  --> ⊢ pair σ.snd (↑a) b (fun m p j => …) t u = if ↑a = b ∧ ↑t = ↑u then … else 0
  rw [← K.vec_apply ⟨a, i, t⟩]
  --> ⊢ vec b (kerV s X Y b V) σ ⟨a, (i, t)⟩ u = …
  simp only [K.vec_ker L hb, Ker, e, if_false, one_smul, Matrix.sum_apply, L.vec_apply, Fintype.sum_sigma]
  --> ⊢ ∑ x, ∑ x_1, pair x_1 (↑a) b (fun m p j => V (↑x) m j (pg_row s (gt_r s Y ↑x) m (↑a) p ↑i)) t u = …
  refine (sum_congr rfl fun (h : Fin _) _ => sum_pair (L.qrT h.2) a.2 hb (fun m p j => V h m j (pg_row s (gt_r s Y h) m a p i)) t u).trans ?_
  --> ⊢ (∑ h, if ↑a = b ∧ ↑t = ↑u then (∑ m ∈ range yg_S, ↑(mult (gt_q s) (gt_r s Y ↑h) m) * ∑ j ∈ range (yg_np (gt_r s Y ↑h) (↑a) m), V (↑h) m j (pg_row s (gt_r s Y ↑h) m (↑a) j ↑i)) / ↑(yg_dim (gt_q s) ↑a) else 0) = …
  split <;> simp only [sum_const_zero, sum_range (n := gt_nT ..), mult, ts_mult]

theorem kerV_up (F : Facts_Test) (V) :
    kerV s X 2 b V h m j (pg_row s (gt_r s X h) m a p i) = if a = b ∧ p = j then V 0 a 0 (pg_row s 0 a a 0 i) else 0 := by
  have : yg_dim (gt_q s) a ≠ 0 := (((Cls.mk H hX).qrT hh).top ha).pos.ne'
  refine (kerV_one ha hb hm H hX hh hp hj hi (by simp) (by simp) V).trans (if_congr .rfl ?_ rfl)
  --> ⊢ ∑ h ∈ range (gt_nT s 2), (∑ m ∈ range yg_S, ↑(ts_mult s (gt_r s 2 h) m) * ∑ j ∈ range (yg_np (gt_r s 2 h) a m), V h m j (pg_row s (gt_r s 2 h) m a j i)) / ↑(yg_dim (gt_q s) a) = V 0 a 0 (pg_row s 0 a a 0 i)
  simp only [F.point s H.hs, sum_range_one]
  --> ⊢ (∑ x ∈ range yg_S, ↑(ts_mult s 0 x) * ∑ x_1 ∈ range (yg_np 0 a x), V 0 x x_1 (pg_row s 0 x a x_1 i)) / ↑(yg_dim (gt_q s) a) = V 0 a 0 (pg_row s 0 a a 0 i)
  rw [sum_eq_single_of_mem a (mem_range.2 ha)] <;> simp +contextual [F.path a ha, ts_mult, this, ha, eq_comm]

end Potts.Lift
end

section -- Fast.Kind
/-! The sums of each kind of step (owner: helper2). -/
namespace Potts.Fast.St
noncomputable section
open Numerics Finset

variable {E : Env} {K0 K kind op X Y e e' γ h m a p j l k i t y n r : ℕ} {c : Bool} {V W : Blk} {u μ : Vec}
local notation "s" => ts_s (Env.J E)
local notation "b" => ts_b (Env.J E)

theorem mat (M : so_mat s K i op k X e = 1) (d a p) (hw : 16 * h + m < 16 * gt_nT s X) (hm : m < 16) (hp : a < st_nA op ∧
    (p < if op = 1 then min (fl_np (a / 16) (16 * h + m) (a % 16)) 1 else if op = 3 ∨ op = 4 then yg_np (gt_r s X h) a m else 1) ∧
    l < if op = 4 then wt_nI s a else pg_hi s X e h m)
    (hr : have t := st_step (K % 262144) (6 + i); r = st_panel s t a (16 * h + m) + st_lanes s t a (16 * h + m) * p) :
    Mat s E.g r l (panel s E.g d op k X e a h m p l) := by
  obtain ⟨t, u, v, w, n⟩ := of_ite M
  --> t : st_step (K % 262144) (6 + i) = 2048 * op + 16 * k + 4 * X + e
  --> u : op < 8 ∧ (k < if op = 7 then 64 else 128) ∧ (X < 2 ∧ e < 2 ∨ X = 2 ∧ 2 ≤ e ∧ e < 4)
  --> v : e < 2 ∨ op < 3 ∨ 5 < op;  w : 2 ≤ e ∨ op ≠ 1 ∧ op ≠ 7 ∧ (op ≠ 6 ∨ 4 ≤ k)
  --> n : st_ty_n (16384 * ts_s E.J + (2048 * op + 16 * k + 4 * X + e)) = 16 * gt_nT (ts_s E.J) X * st_nA op
  generalize st_step _ _ = T at *
  --> T : ℕ
  --> hr : have t := T; r = st_panel (ts_s E.J) t a (16 * h + m) + st_lanes (ts_s E.J) t a (16 * h + m) * p
  --> t : T = 2048 * op + 16 * k + 4 * X + e
  have D : T / 2048 = op ∧ T / 4 % 4 = X ∧ T % 4 = e := by clear * - t u; split at u <;> omega
  simpa only [dm hm] using Mat.mk (g := E.g) (l := l) d ⟨u, by omega, by omega, n⟩ hp.1 hw T t (by simpa only [st_copies, D, dm hm] using hp.2.1)
    (by simpa only [st_lanes, D, dm hm] using hp.2.2) hr

theorem Holds.lnk (H : Holds E K X e c V) (C : Cell E X e h m a p) (hj : j < yg_np (gt_r s X h) b m) (M : Mat s E.g (st_row b y k t) l μ)
    (hs : st_src b y k t = st_sh_o K + (16 * pg_h e h + a) ∧ st_fst b y k t + i = idx E X e h m a p j) :
    Lnk E y l k i t (∑ x ∈ range (pg_hi s X e (pg_h e h) a), μ x * vl E X e c V h m a p j x) :=
  ⟨μ, vl E X e c V h m a p j, M, by simp +contextual only [hs, H.nL C, H.has C hj, implies_true, and_self]⟩

variable (E) in
/-- Link `t` of a step of kind 1 adds `W`. -/
inductive Gives (K t X e : ℕ) (c : Bool) (W : Blk) : Prop
  | mk {op k e' : ℕ} {V : Blk} : so_mat s K t op k (so_X X e) e = 1 → Holds E (st_from K t) X e' c V → (e' < 2 ↔ e < 2) ∧ op ≠ 1 ∧ op ≠ 3 ∧ op ≠ 4 →
    (∀ h m a p j l, Cell E X e h m a p → l < pg_hi s X e (pg_h e h) a → W h m j (co E X e h m a p l) = ∑ i ∈ range (pg_hi s X e' (pg_h e h) a),
      panel s E.g false op k (so_X X e) e 0 (pg_h e h) a 0 l i * V h m j (co E X e h m a p i)) → Gives K t X e c W

theorem ins_same (S : so_is s K0 K 1 X e γ = 1) (hγ : γ < 4) (hn : 1 + min (st_step (K % 262144) 5) 1 = n) (U : ℕ → Blk)
    (G : ∀ t < n, Gives E K t X e c (U t)) : Ins E K 1 X e γ c (∑ t ∈ range n, U t) := by
  intro h m a p j l k i C hj hl f _
  --> h m a p j l k i : ℕ;  C : Cell E X e h m a p;  hj : j < yg_np (gt_r (ts_s E.J) X h) (ts_b E.J) m
  --> hl : l < pg_hi (ts_s E.J) X e (pg_h e h) a
  --> f : γ < 4 → st_first (ts_b E.J) (st_sh_o K + (16 * pg_h e h + a)) k + i = idx E X e h m a p j
  --> a✝ : if e < 2 then if 1 = 7 then k = j ∧ i = 0 else i = j else i = j ∧ st_blk (fl_id (ts_s E.J) (ts_b E.J) a (8 + X)) k = 16 * h + m ∧ st_in (fl_id (ts_s E.J) (ts_b E.J) a (8 + X)) k = p
  --> ⊢ Tot E (st_sh_o K + (16 * pg_h e h + a)) l k i (vl E X e c (∑ t ∈ range n, U t) h m a p j l)
  have D := And.intro (sheet S C.hw) (of_ite S).1
  --> D : st_sh_k (st_sh_o K + (16 * pg_h e h + a)) = K ∧ K / 262144 = ts_s E.J ∧ K / 1024 % 2 = 1 ∧ K % 262144 / 1024 % 2 = 1 ∧ st_step (K % 262144) 0 = 1 ∧ st_step (K % 262144) 1 = X ∧ st_step (K % 262144) 2 = e ∧ st_step (K % 262144) 3 = γ
  refine (if_neg (by simp [st_kind, D])).mpr ?_
  --> ⊢ Sums (st_nK (ts_b E.J) (st_sh_o K + (16 * pg_h e h + a))) (Lnk E (st_sh_o K + (16 * pg_h e h + a)) l k i) …
  rw [show st_nK _ _ = n by simp [st_nK, D, hn]]
  --> ⊢ Sums n (Lnk E (st_sh_o K + (16 * pg_h e h + a)) l k i) (vl E X e c (∑ t ∈ range n, U t) h m a p j l)
  refine ⟨fun t => vl E X e c (U t) h m a p j l, by simp only [vl, Finset.sum_apply, cvb_sum], fun t ht => ?_⟩
  --> t : ℕ;  ht : t < n
  --> ⊢ Lnk E (st_sh_o K + (16 * pg_h e h + a)) l k i t ((fun t => vl E X e c (U t) h m a p j l) t)
  obtain ⟨M, H, u, v⟩ := G t ht
  --> V✝ : Blk;  M : so_mat (ts_s E.J) K t op✝ k✝ (so_X X e) e = 1;  H : Holds E (st_from K t) X e'✝ c V✝
  --> u : (e'✝ < 2 ↔ e < 2) ∧ op✝ ≠ 1 ∧ op✝ ≠ 3 ∧ op✝ ≠ 4
  --> v : ∀ (h m a p j l : ℕ), Cell E X e h m a p → l < pg_hi (ts_s E.J) X e (pg_h e h) a → U t h m j (co E X e h m a p l) = ∑ i ∈ range (pg_hi (ts_s E.J) X e'✝ (pg_h e h) a), panel (ts_s E.J) E.g false op✝ k✝ (so_X X e) e 0 (pg_h e h) a 0 l i * V✝ h m j (co E X e h m a p i)
  convert H.lnk (p := p) ⟨⟨C.hX, H.he, C.hh⟩, C.hm, C.ha, by simpa only [u] using C.hp⟩ hj (mat M false 0 0 C.hw C.ha ?_ ?_) ?_ using 1
  --> ⊢ … t = ∑ x ∈ range (pg_hi (ts_s E.J) X e'✝ (pg_h e'✝ h) a), panel (ts_s E.J) E.g false op✝ k✝ (so_X X e) e 0 (pg_h e h) a 0 l x * vl E X e'✝ c V✝ h m a p j x
  · simp only [vl, fun j => C.congr (c := c) fun p C => v h m a p j l C hl, cvb_sum, cvb_mul]; simp only [co, pg_h, u]
  --> ⊢ 0 < st_nA op✝ ∧ (0 < if op✝ = 1 then min (fl_np (0 / 16) (16 * pg_h e h + a) (0 % 16)) 1 else if op✝ = 3 ∨ op✝ = 4 then yg_np (gt_r (ts_s E.J) (so_X X e) (pg_h e h)) 0 a else 1) ∧ l < if op✝ = 4 then wt_nI (ts_s E.J) 0 else pg_hi (ts_s E.J) (so_X X e) e (pg_h e h) a
  · simp [st_nA, hi_X, hl, u]
  --> ⊢ have t_1 := st_step (K % 262144) (6 + t); st_row (ts_b E.J) (st_sh_o K + (16 * pg_h e h + a)) k t = st_panel (ts_s E.J) t_1 0 (16 * pg_h e h + a) + st_lanes (ts_s E.J) t_1 0 (16 * pg_h e h + a) * 0
  · simp [st_row, D]
  --> ⊢ st_src (ts_b E.J) (st_sh_o K + (16 * pg_h e h + a)) k t = st_sh_o (st_from K t) + (16 * pg_h e'✝ h + a) ∧ st_fst (ts_b E.J) (st_sh_o K + (16 * pg_h e h + a)) k t + i = idx E X e'✝ h m a p j
  · simp [st_src, st_fst, D, f hγ]; /-> ⊢ pg_h e h = pg_h e'✝ h ∧ idx E X e h m a p j = idx E X e'✝ h m a p j -/ simp [idx, pg_h, u]

theorem ins_one (S : so_one s K0 K X e γ op k = 1) (hγ : γ < 4) (G : Gives E K 0 X e c W) : Ins E K 1 X e γ c W := by
  simpa using ins_same (n := 1) (c := c) (of_ite S).1 hγ (by simp [of_ite S]) (fun _ => W) (by simpa)

theorem Holds.self (H : Holds E K X e c V) : Holds E K X e c (cut E X e V) := by rwa [H.fix]

theorem Holds.diag (H : Holds E (st_from K t) X e c (cut E X e V)) (M : so_mat s K t op k (so_X X e) e = 1) (ho : op = 0 ∨ op = 2) :
    Gives E K t X e c fun h m j x => (if op = 0 then atKey s X e (pg_wt s k) h m x else k - 8) * V h m j x :=
  ⟨M, H, by omega, fun h m a p j l C hl => by obtain rfl | rfl := ho <;> simp [panel, hl, C.cut, atKey, C.dec hl]⟩

theorem ins_add (S : so_is s K0 K 1 X e 0 = 1) (n : st_step (K % 262144) 5 ≠ 0) (M : so_mat s K 0 2 9 (so_X X e) e = 1) (N : so_mat s K 1 2 k (so_X X e) e = 1)
    (A : Holds E (st_from K 0) X e c V) (B : Holds E (st_from K 1) X e c W) : Ins E K 1 X e 0 c (V + (k - 8 : ℝ) • W) := by
  convert ins_same S (by simp) (n := 2) (by omega) [(9 - 8 : ℝ) • V, (k - 8 : ℝ) • W].getI fun t l => ?_ using 1
  --> ⊢ V + (↑k - 8) • W = ∑ t ∈ range 2, [(9 - 8) • V, (↑k - 8) • W].getI t
  · norm_num [sum_range_succ]
  --> t : ℕ;  l : t < 2  ⊢ Gives E K t X e c ([(9 - 8) • V, (↑k - 8) • W].getI t)
  interval_cases t
  --> l : 0 < 2  ⊢ Gives E K 0 X e c ([(9 - 8) • V, (↑k - 8) • W].getI 0)
  exacts [A.self.diag M (.inr rfl), B.self.diag N (.inr rfl)]

theorem Cell.mode (C : Cell E X e h m a p) (hl : l < pg_hi s X e n a) (N) : locV s X (modeM s X e N) (St.cut E X e V) h m j (co E X e h m a p l)
    = ∑ i ∈ range (pg_hi s X e (pg_h e h) a), N (pg_h e h) a l i * V h m j (co E X e h m a p i) := by
  have hp := C.hp
  --> hp : if e < 2 then a = m else p < yg_np (gt_r (ts_s E.J) X h) a m
  simp only [locV, modeM, atKey, C.dec hl]
  --> ⊢ ∑ x ∈ range (pg_nrow (ts_s E.J) (gt_r (ts_s E.J) X h) m), (if a = pg_a (ts_s E.J) e (gt_r (ts_s E.J) X h) m x ∧ (if e < 2 then 0 else p) = pg_p (ts_s E.J) e (gt_r (ts_s E.J) X h) m x then N (pg_h e h) a l (pg_i (ts_s E.J) e (gt_r (ts_s E.J) X h) m x) else 0) * St.cut E X e V h m j x = …
  split_ifs at hp with he
  --> he : e < 2;  hp : a = m
  · rw [C.sum_alpha he (E.H.lt C.hm)]; /-> ⊢ ∑ l_1 ∈ range (pg_hi (ts_s E.J) X e h m), (if a = pg_a (ts_s E.J) e (gt_r (ts_s E.J) X h) m l_1 ∧ (if e < 2 then 0 else p) = pg_p (ts_s E.J) e (gt_r (ts_s E.J) X h) m l_1 then N (pg_h e h) a l (pg_i (ts_s E.J) e (gt_r (ts_s E.J) X h) m l_1) else 0) * V h m j l_1 = … -/ simp [pg_h, pg_a, pg_p, pg_i, co, he, hp]
  --> he : ¬e < 2;  hp : p < yg_np (gt_r (ts_s E.J) X h) a m
  rw [C.sum_rows he (E.H.lt C.hm), sum_congr rfl fun a ha => sum_congr rfl fun p hp => sum_congr rfl fun i hi => by
    --> C : Cell E X e h m a✝ p✝;  hl : l < pg_hi (ts_s E.J) X e n a✝
    --> hp✝ : p✝ < yg_np (gt_r (ts_s E.J) X h) a✝ m;  ha : a ∈ range 16
    --> hp : p ∈ range (yg_np (gt_r (ts_s E.J) X h) a m);  i : ℕ;  hi : i ∈ range (pg_hi (ts_s E.J) X e 0 a)
    --> ⊢ (if a✝ = pg_a (ts_s E.J) e (gt_r (ts_s E.J) X h) m (co E X e h m a p i) ∧ (if e < 2 then 0 else p✝) = pg_p (ts_s E.J) e (gt_r (ts_s E.J) X h) m (co E X e h m a p i) then N (pg_h e h) a✝ l (pg_i (ts_s E.J) e (gt_r (ts_s E.J) X h) m (co E X e h m a p i)) else 0) * V h m j (co E X e h m a p i) = ?m.136 a p i
    have := (Cell.mk C.1 C.hm (mem_range.1 ha) ((if_neg he).mpr (mem_range.1 hp))).dec (mem_range.1 hi)
    --> this : pg_a (ts_s E.J) e (gt_r (ts_s E.J) X h) m (co E X e h m a p i) = a ∧ pg_i (ts_s E.J) e (gt_r (ts_s E.J) X h) m (co E X e h m a p i) = i ∧ pg_p (ts_s E.J) e (gt_r (ts_s E.J) X h) m (co E X e h m a p i) = if e < 2 then 0 else p
    rw [this.1, this.2.1, this.2.2]]
  --> ⊢ ∑ a_1 ∈ range 16, ∑ p_1 ∈ range (yg_np (gt_r (ts_s E.J) X h) a_1 m), ∑ i ∈ range (pg_hi (ts_s E.J) X e 0 a_1), (if a = a_1 ∧ (if e < 2 then 0 else p) = if e < 2 then 0 else p_1 then N (pg_h e h) a l i else 0) * V h m j (co E X e h m a_1 p_1 i) = …
  simp [he, ite_and, hp, C.ha, pg_h]

theorem Holds.loc (H : Holds E (st_from K t) X e' c V) (M : so_mat s K t op k (so_X X e) e = 1) (ho : op = 5 ∧ e' = 1 - e ∨ (op = 6 ∨ op = 7) ∧ e' = e) :
    Gives E K t X e c (locV s X (opM s E.g X e e' op k) V) := by
  obtain ⟨-, -, u, v, -⟩ := of_ite M
  --> u : e < 2 ∨ op < 3 ∨ 5 < op;  v : 2 ≤ e ∨ op ≠ 1 ∧ op ≠ 7 ∧ (op ≠ 6 ∨ 4 ≤ k)
  refine ⟨M, H, by omega, fun h m a p j l C hl => ?_⟩
  --> h m a p j l : ℕ;  C : Cell E X e h m a p;  hl : l < pg_hi (ts_s E.J) X e (pg_h e h) a
  --> ⊢ locV (ts_s E.J) X (opM (ts_s E.J) E.g X e e' op k) V h m j (co E X e h m a p l) = ∑ i ∈ range (pg_hi (ts_s E.J) X e' (pg_h e h) a), panel (ts_s E.J) E.g false op k (so_X X e) e 0 (pg_h e h) a 0 l i * V h m j (co E X e h m a p i)
  conv_lhs => rw [← H.fix]
  --> ⊢ locV (ts_s E.J) X (opM (ts_s E.J) E.g X e e' op k) (cut E X e' V) h m j (co E X e h m a p l) = …
  obtain ⟨rfl, rfl⟩ | ⟨rfl | rfl, rfl⟩ := ho
  --> M : so_mat (ts_s E.J) K t 5 k (so_X X e) e = 1;  u : e < 2 ∨ 5 < 3 ∨ 5 < 5
  --> v : 2 ≤ e ∨ 5 ≠ 1 ∧ 5 ≠ 7 ∧ (5 ≠ 6 ∨ 4 ≤ k);  H : Holds E (st_from K t) X (1 - e) c V
  --> ⊢ locV (ts_s E.J) X (opM (ts_s E.J) E.g X e (1 - e) 5 k) (cut E X (1 - e) V) h m j (co E X e h m a p l) = ∑ i ∈ range (pg_hi (ts_s E.J) X (1 - e) (pg_h e h) a), panel (ts_s E.J) E.g false 5 k (so_X X e) e 0 (pg_h e h) a 0 l i * V h m j (co E X e h m a p i)
  · have he : e < 2 := by omega
    simp [locV, (Typ.mk C.hX H.he C.hh).sum_alpha (by omega) (E.H.lt C.hm), (if_pos he).mp C.hp, co, pg_h, so_X, he, panel, opM]
  --> C : Cell E X e' h m a p;  hl : l < pg_hi (ts_s E.J) X e' (pg_h e' h) a
  --> M : so_mat (ts_s E.J) K t 6 k (so_X X e') e' = 1;  u : e' < 2 ∨ 6 < 3 ∨ 5 < 6
  --> v : 2 ≤ e' ∨ 6 ≠ 1 ∧ 6 ≠ 7 ∧ (6 ≠ 6 ∨ 4 ≤ k)
  --> ⊢ locV (ts_s E.J) X (opM (ts_s E.J) E.g X e' e' 6 k) (cut E X e' V) h m j (co E X e' h m a p l) = ∑ i ∈ range (pg_hi (ts_s E.J) X e' (pg_h e' h) a), panel (ts_s E.J) E.g false 6 k (so_X X e') e' 0 (pg_h e' h) a 0 l i * V h m j (co E X e' h m a p i)
  all_goals simp only [opM, Nat.reduceEqDiff, ↓reduceIte, C.mode hl]; refine sum_congr rfl fun i hi => ?_
  --> i : ℕ;  hi : i ∈ range (pg_hi (ts_s E.J) X e' (pg_h e' h) a)
  --> ⊢ (if l = i then jb_w (ts_s E.J) k (pg_h e' h) a l else 0) * V h m j (co E X e' h m a p i) = …
  · simp [panel, eq_comm (a := i)]
  --> M : so_mat (ts_s E.J) K t 7 k (so_X X e') e' = 1;  u : e' < 2 ∨ 7 < 3 ∨ 5 < 7
  --> v : 2 ≤ e' ∨ 7 ≠ 1 ∧ 7 ≠ 7 ∧ (7 ≠ 6 ∨ 4 ≤ k);  i : ℕ
  --> hi : i ∈ range (pg_hi (ts_s E.J) X e' (pg_h e' h) a)
  --> ⊢ pg_word (jb_claim (ts_s E.J) k (pg_h e' h) a l i) * V h m j (co E X e' h m a p i) = panel (ts_s E.J) E.g false 7 k (so_X X e') e' 0 (pg_h e' h) a 0 l i * V h m j (co E X e' h m a p i)
  · have he : ¬e' < 2 := by omega
    simp [panel, pg_h, he, (mem_range.1 hi).trans_le (hi_le he)]

theorem Cell.point (C : Cell E 2 e h m a p) (he : ¬e < 2) (hj : j < yg_np (gt_r s 2 h) b m) :
    (h = 0 ∧ m = b ∧ a = b ∧ p = 0 ∧ j = 0) ∧ pg_row s 0 b b 0 l = l ∧ ∀ c V, vl E 2 e c V 0 b b 0 0 l = V 0 b 0 l := by
  obtain rfl : h = 0 := by simpa [nT_two] using C.hh
  --> ⊢ (0 = 0 ∧ m = ts_b E.J ∧ a = ts_b E.J ∧ p = 0 ∧ j = 0) ∧ pg_row (ts_s E.J) 0 (ts_b E.J) (ts_b E.J) 0 l = l ∧ ∀ (c : Bool) (V : Blk), vl E 2 e c V 0 (ts_b E.J) (ts_b E.J) 0 0 l = V 0 (ts_b E.J) 0 l
  have P := E.H.tests.path
  --> P : ∀ a < yg_S, ∀ m < yg_S, yg_np 0 a m = if a = m then 1 else 0
  have hb := E.H.hb.trans_le (E.H.slot.add.2.1 1 (by simp))
  --> hb : ts_b E.J < yg_S
  have hp := (if_neg he).mp C.hp
  --> hp : p < yg_np (gt_r (ts_s E.J) 2 0) a m
  simp only [nT_two, P, E.H.lt, C.hm, C.ha, hb] at hp hj
  --> hp : p < if a = m then 1 else 0;  hj : j < if ts_b E.J = m then 1 else 0
  have r : pg_row s 0 b b 0 l = l := by simp +contextual [pg_row, pg_row0, P, hb, hb.trans', ne_of_lt]
  exact ⟨by split_ifs at hp hj <;> omega, r, by simp +contextual [vl, cvb, cv, sl_cv, sl_C.eq_1 _ _ 0, nT_two, P, hb, co, he, r]⟩

theorem idx_point (he : ¬e < 2) (hb : b < 16) (hl : l < pg_hi s X e n b) : idx E 2 e 0 b b 0 0 = 0 := by
  suffices fl_off (fl_id s b b 6) b = 0 by simp [idx, pos, this]
  rw [(form he hb hl (by simp)).off (by simp [fl_nN, nT_two]; /-> ⊢ ts_b E.J ≤ 16 * (fl_nO (ts_s E.J) 6 + 1) -/ omega)]
  --> ⊢ ∑ k ∈ range (ts_b E.J), fl_na (ts_b E.J) 6 (fl_ar (ts_s E.J) 6 (k / 16)) (k % 16) * fl_nb (ts_b E.J) 6 (fl_ar (ts_s E.J) 6 (k / 16)) (k % 16) = 0
  refine sum_eq_zero fun k l => ?_
  --> hl : l✝ < pg_hi (ts_s E.J) X e n (ts_b E.J);  k : ℕ;  l : k ∈ range (ts_b E.J)
  rw [mem_range] at l
  --> l : k < ts_b E.J
  simp [fl_ar, nT_two, fl_na, dm (l.trans hb), E.H.tests.path _ (E.H.lt hb) k (E.H.lt (l.trans hb)), l.ne']

theorem ins_raw (S : so_is s K0 K 0 X e 0 = 1) (hX : e < 2 ∨ X = 2) :
    Ins E K 0 X e 0 (!e < 2) fun h m j x => ts_inp E.d E.J E.t E.z X e h m j x / 2 ^ 64 - 1 / 2 := by
  intro h m a p j l k i C hj hl f _
  --> h m a p j l k i : ℕ;  C : Cell E X e h m a p;  hj : j < yg_np (gt_r (ts_s E.J) X h) (ts_b E.J) m
  --> hl : l < pg_hi (ts_s E.J) X e (pg_h e h) a
  --> f : 0 < 4 → st_first (ts_b E.J) (st_sh_o K + (16 * pg_h e h + a)) k + i = idx E X e h m a p j
  --> a✝ : if e < 2 then if 0 = 7 then k = j ∧ i = 0 else i = j else i = j ∧ st_blk (fl_id (ts_s E.J) (ts_b E.J) a (8 + X)) k = 16 * h + m ∧ st_in (fl_id (ts_s E.J) (ts_b E.J) a (8 + X)) k = p
  --> ⊢ Tot E (st_sh_o K + (16 * pg_h e h + a)) l k i (vl E X e (!decide (e < 2)) (fun h m j x => …) h m a p j l)
  simp only [Tot, st_kind, st_inp, sheet S C.hw, (of_ite S).1, f (by simp), Nat.add_sub_cancel_left, dm C.ha, if_true]
  --> ⊢ vl E X e (!decide (e < 2)) … h m a p j l = ↑(ts_inp E.d E.J E.t E.z X e (pg_h e h) a (idx E X e h m a p j) l) / 2 ^ 64 - 1 / 2
  by_cases he : e < 2
  --> he : e < 2
  · simp [vl, cvb, co, idx, pg_h, he, (if_pos he).mp C.hp]
  --> he : ¬e < 2
  obtain rfl := hX.resolve_left he
  --> S : so_is (ts_s E.J) K0 K 0 2 e 0 = 1;  hX : e < 2 ∨ 2 = 2;  C : Cell E 2 e h m a p
  --> hj : j < yg_np (gt_r (ts_s E.J) 2 h) (ts_b E.J) m;  hl : l < pg_hi (ts_s E.J) 2 e (pg_h e h) a
  --> f : 0 < 4 → st_first (ts_b E.J) (st_sh_o K + (16 * pg_h e h + a)) k + i = idx E 2 e h m a p j
  --> a✝ : if e < 2 then … else i = j ∧ st_blk (fl_id (ts_s E.J) (ts_b E.J) a (8 + 2)) k = 16 * h + m ∧ st_in (fl_id (ts_s E.J) (ts_b E.J) a (8 + 2)) k = p
  --> ⊢ vl E 2 e (!decide (e < 2)) (fun h m j x => ↑(ts_inp E.d E.J E.t E.z 2 e h m j x) / 2 ^ 64 - 1 / 2) h m a p j l = ↑(ts_inp E.d E.J E.t E.z 2 e (pg_h e h) a (idx E 2 e h m a p j) l) / 2 ^ 64 - 1 / 2
  obtain ⟨⟨rfl, rfl, rfl, rfl, rfl⟩, v⟩ := C.point (l := l) he hj
  --> v : pg_row (ts_s E.J) 0 (ts_b E.J) (ts_b E.J) 0 l = l ∧ ∀ (c : Bool) (V : Blk), vl E 2 e c V 0 (ts_b E.J) (ts_b E.J) 0 0 l = V 0 (ts_b E.J) 0 l
  --> hl : l < pg_hi (ts_s E.J) 2 e (pg_h e 0) (ts_b E.J);  C : Cell E 2 e 0 (ts_b E.J) (ts_b E.J) 0
  --> hj : 0 < yg_np (gt_r (ts_s E.J) 2 0) (ts_b E.J) (ts_b E.J)
  --> f : 0 < 4 → st_first (ts_b E.J) (st_sh_o K + (16 * pg_h e 0 + ts_b E.J)) k + i = idx E 2 e 0 (ts_b E.J) (ts_b E.J) 0 0
  --> a✝ : if e < 2 then if 0 = 7 then k = 0 ∧ i = 0 else i = 0 else i = 0 ∧ st_blk (fl_id (ts_s E.J) (ts_b E.J) (ts_b E.J) (8 + 2)) k = 16 * 0 + ts_b E.J ∧ st_in (fl_id (ts_s E.J) (ts_b E.J) (ts_b E.J) (8 + 2)) k = 0
  --> ⊢ vl E 2 e (!decide (e < 2)) … 0 (ts_b E.J) (ts_b E.J) 0 0 l = ↑(ts_inp E.d E.J E.t E.z 2 e (pg_h e 0) (ts_b E.J) (idx E 2 e 0 (ts_b E.J) (ts_b E.J) 0 0) l) / 2 ^ 64 - 1 / 2
  simp [v, pg_h, idx_point he C.ha hl]

theorem Cell.f_eq (C : Cell E X e h m a p) (he : ¬e < 2) (hl : l < pg_hi s X e n a) (d e' p α) :
    panel s E.g d 4 0 X e' a h m p l α = ∑ u ∈ range (yg_np (gt_r s X h) a m), conv d (gt_q s) 0 a (gt_r s X h) m p u * fM s E.g X e' h m (co E X e h m a u l) α ∧
    panel s E.g d 3 0 X e' a h m p α l = ∑ u ∈ range (yg_np (gt_r s X h) a m), conv d (gt_q s) 1 a (gt_r s X h) m p u * fM s E.g X e' h m (co E X e h m a u l) α := by
  have l := hl.trans_le (hi_le he)
  --> hl : l✝ < pg_hi (ts_s E.J) X e n a;  l : l✝ < wt_nI (ts_s E.J) a
  --> ⊢ panel (ts_s E.J) E.g d 4 0 X e' a h m p l✝ α = ∑ u ∈ …, … * fM (ts_s E.J) E.g X e' h m (co E X e h m a u l✝) α ∧ panel (ts_s E.J) E.g d 3 0 X e' a h m p α l✝ = ∑ u ∈ …, … * fM (ts_s E.J) E.g X e' h m (co E X e h m a u l✝) α
  have D {p} (h : p ∈ _) := E.H.row_dec C.hr (E.H.lt C.hm) (E.H.lt C.ha) (mem_range.1 h) l
  simp +contextual [panel, fM, co, he, l, atKey, pg_a, pg_i, D, mul_sum, mul_left_comm _⁻¹]

theorem dual {μ f v : ℕ → Vec} (H : ∀ x < n, ∀ p < yg_np r l m, Path s i l r m p ∧ μ p x = ∑ u ∈ range (yg_np r l m), conv true (gt_q s) (1 - i) l r m p u * f u x) :
    ∑ p ∈ range (yg_np r l m), ∑ x ∈ range n, f p x * v p x = ∑ p ∈ range (yg_np r l m), ∑ x ∈ range n, μ p x * cv s 0 i l r m (v · x) p := by
  rw [sum_comm, sum_comm (t := range n)]
  --> ⊢ ∑ y ∈ range n, ∑ x ∈ range (yg_np r l m), f x y * v x y = ∑ y ∈ range n, ∑ x ∈ range (yg_np r l m), μ x y * cv (ts_s E.J) 0 i l r m (fun x => v x y) x
  refine sum_congr rfl fun x hx => ?_
  --> x : ℕ;  hx : x ∈ range n
  --> ⊢ ∑ x_1 ∈ range (yg_np r l m), f x_1 x * v x_1 x = ∑ x_1 ∈ range (yg_np r l m), μ x_1 x * cv (ts_s E.J) 0 i l r m (fun x_2 => v x_2 x) x_1
  replace H (p hp) := H x (mem_range.1 hx) p (mem_range.1 hp)
  --> H : ∀ p ∈ range (yg_np r l m), …
  rw [eq_comm, sum_congr rfl fun p hp => by rw [(H p hp).2, sum_mul], sum_comm]
  --> ⊢ ∑ y ∈ range (yg_np r l m), ∑ x_1 ∈ range (yg_np r l m), conv true (gt_q (ts_s E.J)) (1 - i) l r m x_1 y * f y x * … = ∑ x_1 ∈ range (yg_np r l m), f x_1 x * v x_1 x
  refine sum_congr rfl fun p hp => ?_
  --> p : ℕ;  hp : p ∈ range (yg_np r l m)
  --> ⊢ ∑ x_1 ∈ range (yg_np r l m), conv true (gt_q (ts_s E.J)) (1 - i) l r m x_1 p * f p x * … = f p x * v p x
  rw [← (H p hp).1.inv (u := (v · x)), cv, mul_sum]
  --> ⊢ … = ∑ i_1 ∈ range (yg_np r l m), f p x * (sl_cv 1 (2 * (gt_q (ts_s E.J) - 29) + i) l r m p i_1 * cv (ts_s E.J) 0 i l r m (fun x_1 => v x_1 x) i_1)
  simp [conv, Nat.sub_sub_self (Nat.le_of_lt_succ (H p hp).1.hi), mul_assoc, mul_left_comm]

theorem mat_f (M : so_mat s K 0 op 0 X e = 1) (h : op = 3 ∨ op = 4 := by simp) : X < 2 ∧ e < 2 := by have := of_ite M; /-> this : st_step (K % 262144) (6 + 0) = 2048 * op + 16 * 0 + 4 * X + e ∧ (op < 8 ∧ (0 < if op = 7 then 64 else 128) ∧ (X < 2 ∧ e < 2 ∨ X = 2 ∧ 2 ≤ e ∧ e < 4)) ∧ (e < 2 ∨ op < 3 ∨ 5 < op) ∧ (2 ≤ e ∨ op ≠ 1 ∧ op ≠ 7 ∧ (op ≠ 6 ∨ 4 ≤ 0)) ∧ st_ty_n (16384 * ts_s E.J + (2048 * op + 16 * 0 + 4 * X + e)) = 16 * gt_nT (ts_s E.J) X * st_nA op -/ omega

theorem Cell.alpha (C : Cell E X e h m a p) (he : e' < 2) : Cell E X e' h m m 0 := ⟨⟨C.hX, by omega, C.hh⟩, C.hm, C.hm, by simp [he]⟩
theorem Cell.lt (C : Cell E X e h m a p) : 16 * h + m < 16 * gt_nT s X := (C.alpha two_pos).hw

theorem Holds.f (H : Holds E (st_from K 0) X e' true V) (S : so_is s K0 K kind X e γ = 1) (M : so_mat s K 0 4 0 X e' = 1) (he : ¬e < 2) (d)
    (C : Cell E X e h m a p) (hj : j < yg_np (gt_r s X h) b m) (hl : l < pg_hi s X e n a) (hk : kind = 4 ∧ i = j ∨ kind = 6 ∧ p + i = j)
    (u : st_blk (fl_id s b a (8 + X)) k = 16 * h + m ∧ st_in (fl_id s b a (8 + X)) k = p) : Tot E (st_sh_o K + (16 * pg_h e h + a)) l k i
      (∑ x ∈ range (pg_hi s X e' h m), panel s E.g d 4 0 X e' a h m p l x * cv s 0 1 b (gt_r s X h) m (V h m · x) j) := by
  have D := And.intro (sheet S C.hw) (And.intro (of_ite S).1 (dm C.ha))
  --> D : st_sh_k (st_sh_o K + (16 * pg_h e h + a)) = K ∧ (K / 262144 = ts_s E.J ∧ K / 1024 % 2 = 1 ∧ K % 262144 / 1024 % 2 = 1 ∧ st_step (K % 262144) 0 = kind ∧ st_step (K % 262144) 1 = X ∧ st_step (K % 262144) 2 = e ∧ st_step (K % 262144) 3 = γ) ∧ (∀ (p : ℕ), (16 * p + a) / 16 = p) ∧ (∀ (p : ℕ), (16 * p + a) % 16 = a) ∧ a / 16 = 0 ∧ a % 16 = a
  have e := (mat_f M).2
  --> S : so_is (ts_s E.J) K0 K kind X e✝ γ = 1;  he : ¬e✝ < 2;  C : Cell E X e✝ h m a p
  --> hl : l < pg_hi (ts_s E.J) X e✝ n a
  --> D : st_sh_k (st_sh_o K + (16 * pg_h e✝ h + a)) = K ∧ (K / 262144 = ts_s E.J ∧ K / 1024 % 2 = 1 ∧ K % 262144 / 1024 % 2 = 1 ∧ st_step (K % 262144) 0 = kind ∧ st_step (K % 262144) 1 = X ∧ st_step (K % 262144) 2 = e✝ ∧ st_step (K % 262144) 3 = γ) ∧ …
  --> e : e' < 2  ⊢ Tot E (st_sh_o K + (16 * pg_h e✝ h + a)) l k i …
  simp only [pg_h, he, ↓reduceIte, mul_zero, zero_add] at D ⊢
  --> D : st_sh_k (st_sh_o K + a) = K ∧ …  ⊢ Tot E (st_sh_o K + a) l k i …
  refine (if_neg (by simp [st_kind, D]; omega)).mpr ?_
  --> ⊢ Sums (st_nK (ts_b E.J) (st_sh_o K + a)) (Lnk E (st_sh_o K + a) l k i) …
  rw [show st_nK _ _ = 1 from ?_]
  --> ⊢ Sums 1 (Lnk E (st_sh_o K + a) l k i) …
  refine sums_one ?_
  --> ⊢ Lnk E (st_sh_o K + a) l k i 0 …
  convert H.lnk (C.alpha e) hj (mat M d a p C.lt C.hm ⟨C.ha, (C.path he hl).hp, hl.trans_le (hi_le he)⟩ ?_) ?_ using 1
  --> ⊢ ∑ x ∈ range (pg_hi (ts_s E.J) X e' h m), … = ∑ x ∈ range (pg_hi (ts_s E.J) X e' (pg_h e' h) m), panel (ts_s E.J) E.g d 4 0 X e' a h m p l x * vl E X e' true V h m m 0 j x
  · simp [vl, cvb, co, pg_h, e]
  --> ⊢ have t := st_step (K % 262144) (6 + 0); st_row (ts_b E.J) (st_sh_o K + a) k 0 = st_panel (ts_s E.J) t a (16 * h + m) + st_lanes (ts_s E.J) t a (16 * h + m) * p
  all_goals obtain k | k := hk <;> simp [st_nK, st_row, st_src, st_fst, D, k, u, idx, pg_h, e]

theorem ins_f (S : so_is s K0 K 4 X e γ = 1) (M : so_mat s K 0 4 0 X e' = 1) (he : ¬e < 2) (H : Holds E (st_from K 0) X e' true V) :
    Ins E K 4 X e γ true (locV s X (fM s E.g X e') V) := by
  intro h m a p j l k i C hj hl _ u
  --> h m a p j l k i : ℕ;  C : Cell E X e h m a p;  hj : j < yg_np (gt_r (ts_s E.J) X h) (ts_b E.J) m
  --> hl : l < pg_hi (ts_s E.J) X e (pg_h e h) a
  --> a✝ : γ < 4 → st_first (ts_b E.J) (st_sh_o K + (16 * pg_h e h + a)) k + i = idx E X e h m a p j
  --> u : if e < 2 then if 4 = 7 then k = j ∧ i = 0 else i = j else i = j ∧ st_blk (fl_id (ts_s E.J) (ts_b E.J) a (8 + X)) k = 16 * h + m ∧ st_in (fl_id (ts_s E.J) (ts_b E.J) a (8 + X)) k = p
  --> ⊢ Tot E (st_sh_o K + (16 * pg_h e h + a)) l k i (vl E X e true … h m a p j l)
  rw [if_neg he] at u
  --> u : i = j ∧ st_blk (fl_id (ts_s E.J) (ts_b E.J) a (8 + X)) k = 16 * h + m ∧ st_in (fl_id (ts_s E.J) (ts_b E.J) a (8 + X)) k = p
  convert H.f S M he false C hj hl (.inl ⟨rfl, u.1⟩) u.2 using 1
  --> ⊢ vl E X e true … h m a p j l = ∑ x ∈ range (pg_hi (ts_s E.J) X e' h m), panel (ts_s E.J) E.g false 4 0 X e' a h m p l x * cv (ts_s E.J) 0 1 (ts_b E.J) (gt_r (ts_s E.J) X h) m (fun x_1 => V h m x_1 x) j
  conv_lhs => rw [← H.fix]
  --> ⊢ vl E X e true (locV (ts_s E.J) X (fM (ts_s E.J) E.g X e') (cut E X e' V)) h m a p j l = …
  simp only [vl, locV, C.f_eq he hl, (C.alpha (mat_f M).2).sum_alpha (mat_f M).2 (E.H.lt C.hm), cvb_sum, ← mul_comm (V ..), cvb_mul]
  simp only [mul_comm (V ..), cvb_mul, he]; rfl

theorem Holds.fT (H : Holds E K X e' true V) (T : Typ E X e' h) (he : ¬e' < 2) (hm : m < 16) :
    locV s X (fun h m x y => fM s E.g X e h m y x) V h m j l = ∑ a ∈ range 16, ∑ p ∈ range (yg_np (gt_r s X h) a m), ∑ x ∈ range (pg_hi s X e' 0 a),
      panel s E.g true 3 0 X e a h m p l x * cv s 0 0 a (gt_r s X h) m (fun p => V h m j (co E X e' h m a p x)) p := by
  conv_lhs => rw [← H.fix, locV, T.sum_rows he (E.H.lt hm)]
  --> ⊢ ∑ a ∈ range 16, ∑ p ∈ …, ∑ l_1 ∈ range (pg_hi (ts_s E.J) X e' 0 a), fM (ts_s E.J) E.g X e h m (co E X e' h m a p l_1) l * V h m j (co E X e' h m a p l_1) = ∑ a ∈ range 16, ∑ p ∈ range (yg_np (gt_r (ts_s E.J) X h) a m), …
  refine sum_congr rfl fun a ha => dual fun x hx p hp => ?_
  --> a : ℕ;  ha : a ∈ range 16;  x : ℕ;  hx : x < pg_hi (ts_s E.J) X e' 0 a;  p : ℕ
  --> hp : p < yg_np (gt_r (ts_s E.J) X h) a m
  --> ⊢ Path (ts_s E.J) 0 a (gt_r (ts_s E.J) X h) m p ∧ … = ∑ u ∈ range (yg_np (gt_r (ts_s E.J) X h) a m), conv true (gt_q (ts_s E.J)) (1 - 0) a (gt_r (ts_s E.J) X h) m p u * fM (ts_s E.J) E.g X e h m (co E X e' h m a u x) l
  have C := Cell.mk T hm (mem_range.1 ha) ((if_neg he).mpr hp)
  --> C : Cell E X e' h m a p
  exact ⟨C.path he hx, (C.f_eq he hx ..).2⟩

theorem ins_fT (S : so_is s K0 K 5 X e γ = 1) (M : so_mat s K 0 3 0 X e = 1) (he : ¬e' < 2) (H : Holds E (st_from K 0) X e' true V) :
    Ins E K 5 X e γ true (locV s X (fun h m x y => fM s E.g X e h m y x) V) := by
  intro h m a p j l k i C hj hl _ u
  --> h m a p j l k i : ℕ;  C : Cell E X e h m a p;  hj : j < yg_np (gt_r (ts_s E.J) X h) (ts_b E.J) m
  --> hl : l < pg_hi (ts_s E.J) X e (pg_h e h) a
  --> a✝ : γ < 4 → st_first (ts_b E.J) (st_sh_o K + (16 * pg_h e h + a)) k + i = idx E X e h m a p j
  --> u : if e < 2 then if 5 = 7 then k = j ∧ i = 0 else i = j else i = j ∧ st_blk (fl_id (ts_s E.J) (ts_b E.J) a (8 + X)) k = 16 * h + m ∧ st_in (fl_id (ts_s E.J) (ts_b E.J) a (8 + X)) k = p
  --> ⊢ Tot E (st_sh_o K + (16 * pg_h e h + a)) l k i (vl E X e true … h m a p j l)
  have e2 := (mat_f M).2
  --> e2 : e < 2
  obtain rfl := (if_pos e2).mp C.hp
  --> C : Cell E X e h a a p;  hj : j < yg_np (gt_r (ts_s E.J) X h) (ts_b E.J) a
  --> a✝ : γ < 4 → st_first (ts_b E.J) (st_sh_o K + (16 * pg_h e h + a)) k + i = idx E X e h a a p j
  --> u : if e < 2 then … else i = j ∧ … = 16 * h + a ∧ …
  --> ⊢ Tot E (st_sh_o K + (16 * pg_h e h + a)) l k i (vl E X e true … h a a p j l)
  obtain rfl : i = j := (if_pos e2).mp u
  --> ⊢ Tot E (st_sh_o K + (16 * pg_h e h + a)) l k i (vl E X e true … h a a p i l)
  have D := And.intro (sheet S C.hw) (And.intro (of_ite S).1 (dm C.ha))
  --> D : st_sh_k (st_sh_o K + (16 * pg_h e h + a)) = K ∧ (K / 262144 = ts_s E.J ∧ K / 1024 % 2 = 1 ∧ K % 262144 / 1024 % 2 = 1 ∧ st_step (K % 262144) 0 = 5 ∧ st_step (K % 262144) 1 = X ∧ st_step (K % 262144) 2 = e ∧ st_step (K % 262144) 3 = γ) ∧ (∀ (p : ℕ), (16 * p + a) / 16 = p) ∧ (∀ (p : ℕ), (16 * p + a) % 16 = a) ∧ a / 16 = 0 ∧ a % 16 = a
  rw [pg_h, if_pos e2] at D hl ⊢
  --> hl : l < pg_hi (ts_s E.J) X e h a;  D : st_sh_k (st_sh_o K + (16 * h + a)) = K ∧ …
  --> ⊢ Tot E (st_sh_o K + (16 * h + a)) l k i …
  have T := Typ.mk C.hX H.he C.hh
  --> T : Typ E X e' h
  obtain ⟨L, sum⟩ := T.links he C.hm rfl
  --> L : ∀ k < st_lk_o (2048 * ts_s E.J + 256 * gt_r (ts_s E.J) X h + 16 * a + 16) - st_lk_o (2048 * ts_s E.J + 256 * gt_r (ts_s E.J) X h + 16 * a), Cell E X e' h a (la (2048 * ts_s E.J + 256 * gt_r (ts_s E.J) X h + 16 * a) k) (lp (2048 * ts_s E.J + 256 * gt_r (ts_s E.J) X h + 16 * a) k)
  simp only [Tot, st_kind, st_nK, D, Nat.add_sub_cancel_left, vl, H.fT T he C.hm, ← sum]
  simp only [show (true && !e < 2) = false by simp [e2], co.eq_1 E X e, if_pos e2, cvb.eq_1 E false, Bool.false_eq_true, if_false, cvb_sum, cvb_mul]
  refine ⟨_, rfl, fun t ht => ?_⟩
  --> t : ℕ  ⊢ (long)
  have B := L t ht
  --> B : Cell E X e' h a (la (2048 * ts_s E.J + 256 * gt_r (ts_s E.J) X h + 16 * a) t) (lp (2048 * ts_s E.J + 256 * gt_r (ts_s E.J) X h + 16 * a) t)
  --> ⊢ (long)
  convert H.lnk B hj (mat M true _ _ C.lt C.hm ⟨B.ha, (if_neg he).mp B.hp, hl⟩ ?_) ?_ using 1
  · simp [vl, cvb, co, pg_h, he]
  --> ⊢ have t_1 := st_step (K % 262144) (6 + 0); st_row (ts_b E.J) (st_sh_o K + (16 * h + a)) k t = st_panel (ts_s E.J) t_1 (la (2048 * ts_s E.J + 256 * gt_r (ts_s E.J) X h + 16 * a) t) (16 * h + a) + st_lanes (ts_s E.J) t_1 (la (2048 * ts_s E.J + 256 * gt_r (ts_s E.J) X h + 16 * a) t) (16 * h + a) * lp (2048 * ts_s E.J + 256 * gt_r (ts_s E.J) X h + 16 * a) t
  · simp [st_row, D, la, lp]
  --> ⊢ st_src (ts_b E.J) (st_sh_o K + (16 * h + a)) k t = st_sh_o (st_from K 0) + (16 * pg_h e' h + la (2048 * ts_s E.J + 256 * gt_r (ts_s E.J) X h + 16 * a) t) ∧ st_fst (ts_b E.J) (st_sh_o K + (16 * h + a)) k t + i = idx E X e' h a (la (2048 * ts_s E.J + 256 * gt_r (ts_s E.J) X h + 16 * a) t) (lp (2048 * ts_s E.J + 256 * gt_r (ts_s E.J) X h + 16 * a) t) i
  · simp [st_src, st_fst, D, la, lp, idx, pg_h, he, pos, full (form4 («s» := s) C.hX).2.1, ← add_assoc (fl_off ..)]

theorem ins_dn (S : so_is s K0 K 2 2 e γ = 1) (M : so_mat s K 0 1 0 2 2 = 1) (S' : so_is s (so_K E.J E.o) (st_from K 0) 6 X e 1 = 1)
    (N : so_mat s (st_from K 0) 0 4 0 X e' = 1) (he : ¬e < 2) (H : Holds E (st_from (st_from K 0) 0) X e' true V) :
    Ins E K 2 2 e γ true (kerV s 2 X b (cut E X e (locV s X (fM s E.g X e') V))) := by
  rintro h m a p j l k i C hj hl - u
  --> h m a p j l k i : ℕ;  C : Cell E 2 e h m a p;  hj : j < yg_np (gt_r (ts_s E.J) 2 h) (ts_b E.J) m
  --> hl : l < pg_hi (ts_s E.J) 2 e (pg_h e h) a
  --> u : if e < 2 then if 2 = 7 then k = j ∧ i = 0 else i = j else i = j ∧ st_blk (fl_id (ts_s E.J) (ts_b E.J) a (8 + 2)) k = 16 * h + m ∧ st_in (fl_id (ts_s E.J) (ts_b E.J) a (8 + 2)) k = p
  --> ⊢ Tot E (st_sh_o K + (16 * pg_h e h + a)) l k i (vl E 2 e true … h m a p j l)
  obtain ⟨⟨rfl, rfl, rfl, rfl, rfl⟩, v⟩ := C.point (l := l) he hj
  --> v : pg_row (ts_s E.J) 0 (ts_b E.J) (ts_b E.J) 0 l = l ∧ ∀ (c : Bool) (V : Blk), vl E 2 e c V 0 (ts_b E.J) (ts_b E.J) 0 0 l = V 0 (ts_b E.J) 0 l
  --> hl : l < pg_hi (ts_s E.J) 2 e (pg_h e 0) (ts_b E.J);  C : Cell E 2 e 0 (ts_b E.J) (ts_b E.J) 0
  --> hj : 0 < yg_np (gt_r (ts_s E.J) 2 0) (ts_b E.J) (ts_b E.J)
  --> u : if e < 2 then if 2 = 7 then k = 0 ∧ i = 0 else i = 0 else i = 0 ∧ st_blk (fl_id (ts_s E.J) (ts_b E.J) (ts_b E.J) (8 + 2)) k = 16 * 0 + ts_b E.J ∧ st_in (fl_id (ts_s E.J) (ts_b E.J) (ts_b E.J) (8 + 2)) k = 0
  --> ⊢ Tot E (st_sh_o K + (16 * pg_h e 0 + ts_b E.J)) l k i (vl E 2 e true … 0 (ts_b E.J) (ts_b E.J) 0 0 l)
  obtain ⟨rfl, -⟩ := (if_neg he).mp u
  --> u : if e < 2 then if 2 = 7 then k = 0 ∧ 0 = 0 else 0 = 0 else 0 = 0 ∧ …  ⊢ Tot E … l k 0 …
  have hX := (of_ite S').2.2.2.2; have hb := C.ha; have e2 := (mat_f N).2; have f := form8 (E := E) hX.1
  --> hX : X < 3 ∧ e < 4;  hb : ts_b E.J < 16;  e2 : e' < 2
  --> f : fl_nN (ts_s E.J) (8 + X) = gt_nT (ts_s E.J) X ∧ (∀ n < gt_nT (ts_s E.J) X, fl_ar (ts_s E.J) (8 + X) n = gt_r (ts_s E.J) X n) ∧ ∀ (a r m : ℕ), fl_na a (8 + X) r m = yg_np r a m ∧ fl_nb a (8 + X) r m = min (yg_np r a m) 1
  have hw (X) : b < 16 * gt_nT s (so_X X e) := by simp [so_X, he, nT_two, hb]
  replace hl : l < pg_hi s X e 0 b := by simpa [pg_hi, he] using hl
  have D := And.intro (sheet S (hw _)) (And.intro (of_ite S).1 (And.intro (sheet S' (hw _)) (And.intro (of_ite S').1 (dm hb))))
  have ker := Lift.kerV_one (E.H.lt hb) (E.H.lt hb) (E.H.lt hb) E.H.1.1 C.hX C.hh hj hj (hl.trans_le (hi_le he)) hX.1 (by simp)
  simp only [nT_two, v] at ker
  --> ker : ∀ (V : Blk), kerV (ts_s E.J) 2 X (ts_b E.J) V 0 (ts_b E.J) 0 l = if True ∧ True then ∑ h ∈ range (gt_nT (ts_s E.J) X), (∑ m ∈ range yg_S, ↑(ts_mult (ts_s E.J) (gt_r (ts_s E.J) X h) m) * ∑ j ∈ range (yg_np (gt_r (ts_s E.J) X h) (ts_b E.J) m), V h m j (pg_row (ts_s E.J) (gt_r (ts_s E.J) X h) m (ts_b E.J) j l)) / ↑(yg_dim (gt_q (ts_s E.J)) (ts_b E.J)) else 0
  let U (l h m p) := ∑ x ∈ range (pg_hi s X e' h m), panel s E.g true 4 0 X e' b h m p l x * cv s 0 1 b (gt_r s X h) m (V h m · x) p
  simp only [Tot, st_kind, st_nK, st_nin, st_form, pg_h, he, ↓reduceIte, mul_zero, zero_add, D, Nat.add_sub_cancel_left, v, ker, and_self, Nat.reduceEqDiff]
  --> ⊢ Sums (fl_off (fl_id (ts_s E.J) (ts_b E.J) (ts_b E.J) (8 + X)) (16 * gt_nT (ts_s E.J) X)) (Lnk E (st_sh_o K + ts_b E.J) l k 0) (∑ h ∈ range (gt_nT (ts_s E.J) X), (∑ m ∈ range yg_S, ↑(ts_mult (ts_s E.J) (gt_r (ts_s E.J) X h) m) * ∑ j ∈ range (yg_np (gt_r (ts_s E.J) X h) (ts_b E.J) m), cut E X e … h m j (pg_row (ts_s E.J) (gt_r (ts_s E.J) X h) m (ts_b E.J) j l)) / ↑(yg_dim (gt_q (ts_s E.J)) (ts_b E.J)))
  refine ⟨fun t => have k := st_blk (fl_id s b b (8 + X)) t
    ts_mult s (gt_r s X (k / 16)) (k % 16) / yg_dim (gt_q s) b * U l (k / 16) (k % 16) (st_in (fl_id s b b (8 + X)) t), ?_, fun t ht => ?_⟩
  --> ⊢ ∑ h ∈ range (gt_nT (ts_s E.J) X), … = ∑ k ∈ range (fl_off (fl_id (ts_s E.J) (ts_b E.J) (ts_b E.J) (8 + X)) (16 * gt_nT (ts_s E.J) X)), (fun t => have k := st_blk (fl_id (ts_s E.J) (ts_b E.J) (ts_b E.J) (8 + X)) t; ↑(ts_mult (ts_s E.J) (gt_r (ts_s E.J) X (k / 16)) (k % 16)) / ↑(yg_dim (gt_q (ts_s E.J)) (ts_b E.J)) * U l (k / 16) (k % 16) (st_in (fl_id (ts_s E.J) (ts_b E.J) (ts_b E.J) (8 + X)) t)) k
  · rw [(form he hb hl (by omega)).sum_eq f.1.ge fun h m p => ts_mult s (gt_r s X h) m / yg_dim (gt_q s) b * U l h m p]
    --> ⊢ … = ∑ n ∈ range (gt_nT (ts_s E.J) X), ∑ m ∈ range 16, ∑ p ∈ range (fl_na (ts_b E.J) (8 + X) (fl_ar (ts_s E.J) (8 + X) n) m * fl_nb (ts_b E.J) (8 + X) (fl_ar (ts_s E.J) (8 + X) n) m), ↑(ts_mult (ts_s E.J) (gt_r (ts_s E.J) X n) m) / … * U l n m p
    refine sum_congr rfl fun h hh => ?_
    --> hh : h ∈ range (gt_nT (ts_s E.J) X)
    --> ⊢ … = ∑ m ∈ range 16, ∑ p ∈ range (fl_na (ts_b E.J) (8 + X) (fl_ar (ts_s E.J) (8 + X) h) m * fl_nb (ts_b E.J) (8 + X) (fl_ar (ts_s E.J) (8 + X) h) m), ↑(ts_mult (ts_s E.J) (gt_r (ts_s E.J) X h) m) / … * U l h m p
    have T := Typ.mk hX.1 hX.2 (mem_range.1 hh)
    --> T : Typ E X e h
    rw [sum_div]
    --> ⊢ ∑ i ∈ range yg_S, (↑(ts_mult (ts_s E.J) (gt_r (ts_s E.J) X h) i) * ∑ j ∈ range (yg_np (gt_r (ts_s E.J) X h) (ts_b E.J) i), cut E X e … h i j (pg_row (ts_s E.J) (gt_r (ts_s E.J) X h) i (ts_b E.J) j l)) / … = …
    refine (sum_subset_zero_on_sdiff (range_mono E.H.slot.mask.2) (fun m hm => ?_) fun m hm => ?_).symm <;> simp at hm
    --> hm : m < yg_S ∧ 16 ≤ m
    --> ⊢ (… * ∑ j ∈ range (yg_np (gt_r (ts_s E.J) X h) (ts_b E.J) m), cut E X e (locV (ts_s E.J) X (fM (ts_s E.J) E.g X e') V) h m j (pg_row (ts_s E.J) (gt_r (ts_s E.J) X h) m (ts_b E.J) j l)) / … = 0
    · simp [E.H.np_zero T.hr hb hm.1 hm.2]
    --> hm : m < 16
    --> ⊢ … = (↑(ts_mult (ts_s E.J) (gt_r (ts_s E.J) X h) m) * ∑ j ∈ range (yg_np (gt_r (ts_s E.J) X h) (ts_b E.J) m), cut E X e (locV (ts_s E.J) X (fM (ts_s E.J) E.g X e') V) h m j (pg_row (ts_s E.J) (gt_r (ts_s E.J) X h) m (ts_b E.J) j l)) / ↑(yg_dim (gt_q (ts_s E.J)) (ts_b E.J))
    rw [← mul_sum, mul_div_right_comm, f.2.1 h T.hh]
    --> ⊢ … * ∑ i ∈ range (fl_na (ts_b E.J) (8 + X) (gt_r (ts_s E.J) X h) m * fl_nb (ts_b E.J) (8 + X) (gt_r (ts_s E.J) X h) m), U l h m i = … / … * ∑ j ∈ range (yg_np (gt_r (ts_s E.J) X h) (ts_b E.J) m), cut E X e (locV (ts_s E.J) X (fM (ts_s E.J) E.g X e') V) h m j (pg_row (ts_s E.J) (gt_r (ts_s E.J) X h) m (ts_b E.J) j l)
    simp only [f, show ∀ n : ℕ, n * min n 1 = n by rintro (_ | _) <;> simp]
    --> ⊢ … * ∑ x ∈ …, U l h m x = ↑(ts_mult (ts_s E.J) (gt_r (ts_s E.J) X h) m) / ↑(yg_dim (gt_q (ts_s E.J)) (ts_b E.J)) * ∑ j ∈ range (yg_np (gt_r (ts_s E.J) X h) (ts_b E.J) m), …
    have C {p} (hp : p < _) := Cell.mk T hm hb ((if_neg he).mpr hp)
    --> C : ∀ {p : ℕ}, p < yg_np (gt_r (ts_s E.J) X h) (ts_b E.J) m → Cell E X e h m (ts_b E.J) p
    have d := dual (n := pg_hi s X e' h m) (i := 1) (μ := (panel s E.g true 4 0 X e' b h m · l)) (f := fun u => fM s E.g X e' h m (co E X e h m b u l)) (v := V h m)
      fun x _ p hp => ⟨E.H.col ((C hp).path he hl) hp, ((C hp).f_eq he hl true e' p x).1⟩
    --> d : ∑ p ∈ range (yg_np (gt_r (ts_s E.J) X h) (ts_b E.J) m), ∑ x ∈ range (pg_hi (ts_s E.J) X e' h m), fM (ts_s E.J) E.g X e' h m (co E X e h m (ts_b E.J) p l) x * V h m p x = ∑ p ∈ range (yg_np (gt_r (ts_s E.J) X h) (ts_b E.J) m), ∑ x ∈ range (pg_hi (ts_s E.J) X e' h m), panel (ts_s E.J) E.g true 4 0 X e' (ts_b E.J) h m p l x * cv (ts_s E.J) 0 1 (ts_b E.J) (gt_r (ts_s E.J) X h) m (fun x_1 => V h m x_1 x) p
    refine congrArg _ (d.symm.trans (sum_congr rfl fun p hp => .symm ?_))
    --> hp : p ∈ range (yg_np (gt_r (ts_s E.J) X h) (ts_b E.J) m)
    --> ⊢ cut E X e … h m p (pg_row (ts_s E.J) (gt_r (ts_s E.J) X h) m (ts_b E.J) p l) = ∑ x ∈ range (pg_hi (ts_s E.J) X e' h m), fM (ts_s E.J) E.g X e' h m (co E X e h m (ts_b E.J) p l) x * V h m p x
    replace C := C (mem_range.1 hp)
    --> C : Cell E X e h m (ts_b E.J) p
    rw [← (C.alpha e2).sum_alpha e2 (E.H.lt hm), H.fix, ← locV, ← C.cut (V := locV _ _ _ _) (by rwa [pg_h, if_neg he]), co, if_neg he]
  --> t : ℕ;  ht : t < fl_off (fl_id (ts_s E.J) (ts_b E.J) (ts_b E.J) (8 + X)) (16 * gt_nT (ts_s E.J) X)
  --> ⊢ Lnk E (st_sh_o K + ts_b E.J) l k 0 t ((fun t => have k := st_blk … t; ↑(ts_mult (ts_s E.J) (gt_r (ts_s E.J) X (k / 16)) (k % 16)) / … * U l (k / 16) (k % 16) (st_in (fl_id (ts_s E.J) (ts_b E.J) (ts_b E.J) (8 + X)) t)) t)
  obtain ⟨h, m, p, B, c⟩ := cls hX he hb hl ht
  --> B : Cell E X e h m (ts_b E.J) p
  --> c : st_blk (fl_id (ts_s E.J) (ts_b E.J) (ts_b E.J) (8 + X)) t = 16 * h + m ∧ st_in (fl_id (ts_s E.J) (ts_b E.J) (ts_b E.J) (8 + X)) t = p ∧ fl_off (fl_id (ts_s E.J) (ts_b E.J) (ts_b E.J) (8 + X)) (16 * h + m) + p = t
  have A := B.path he hl
  --> A : Path (ts_s E.J) 0 (ts_b E.J) (gt_r (ts_s E.J) X h) m p
  have := A.hr.trans_le E.H.net.view.1; have := B.hm
  --> this✝ : gt_r (ts_s E.J) X h < 8;  this : m < 16
  replace M := mat (h := 0) (l := l) (r := st_row b (st_sh_o K + b) k t) M true (16 * gt_r s X h + m) 0 C.lt hb
    ⟨by simp [st_nA]; omega, by simp [fl_np, dm B.hm, A.hr, A.hm, E.H.hb, A.hp.pos], hl.trans_le (hi_le he)⟩ (by simp [st_row, D, c, dm B.hm])
  --> M : Mat (ts_s E.J) E.g (st_row (ts_b E.J) (st_sh_o K + ts_b E.J) k t) l (panel (ts_s E.J) E.g true 1 0 2 2 (16 * gt_r (ts_s E.J) X h + m) 0 (ts_b E.J) 0 l)
  refine ⟨_, (U · h m p), M, ?_⟩
  --> ⊢ (∀ i < st_nL (ts_b E.J) (st_src (ts_b E.J) (st_sh_o K + ts_b E.J) k t), E.Has (st_src (ts_b E.J) (st_sh_o K + ts_b E.J) k t) i (st_fst (ts_b E.J) (st_sh_o K + ts_b E.J) k t + 0) ((fun x => U x h m p) i)) ∧ … t = ∑ i ∈ range (st_nL (ts_b E.J) (st_src (ts_b E.J) (st_sh_o K + ts_b E.J) k t)), panel (ts_s E.J) E.g true 1 0 2 2 (16 * gt_r (ts_s E.J) X h + m) 0 (ts_b E.J) 0 l i * (fun x => U x h m p) i
  simp [st_src, st_fst, st_nL, D, c, dm B.hm, panel, hl]
  --> ⊢ ∀ i < pg_hi (ts_s E.J) X e 0 (ts_b E.J), E.Has (st_sh_o (st_from K 0) + ts_b E.J) i t (U i h m p)
  intro l hl
  --> v : pg_row (ts_s E.J) 0 (ts_b E.J) (ts_b E.J) 0 l✝ = l✝ ∧ ∀ (c : Bool) (V : Blk), vl E 2 e c V 0 (ts_b E.J) (ts_b E.J) 0 0 l✝ = V 0 (ts_b E.J) 0 l✝
  --> hl✝ : l✝ < pg_hi (ts_s E.J) X e 0 (ts_b E.J)
  --> ker : ∀ (V : Blk), kerV (ts_s E.J) 2 X (ts_b E.J) V 0 (ts_b E.J) 0 l✝ = if True ∧ True then ∑ h ∈ range (gt_nT (ts_s E.J) X), (∑ m ∈ range yg_S, … * ∑ j ∈ …, V h m j (pg_row (ts_s E.J) (gt_r (ts_s E.J) X h) m (ts_b E.J) j l✝)) / … else 0
  --> M : Mat (ts_s E.J) E.g … l✝ (panel (ts_s E.J) E.g true 1 0 2 2 (16 * gt_r (ts_s E.J) X h + m) 0 (ts_b E.J) 0 l✝)
  --> ⊢ E.Has (st_sh_o (st_from K 0) + ts_b E.J) l t (U l h m p)
  rw [← c.2.2]
  --> ⊢ E.Has (st_sh_o (st_from K 0) + ts_b E.J) l (fl_off (fl_id (ts_s E.J) (ts_b E.J) (ts_b E.J) (8 + X)) (16 * h + m) + p) (U l h m p)
  refine run_diag S' rfl he hl (U l) (fun h m p k C u => ?_) B
  --> u✝ : if e < 2 then if 2 = 7 then k✝ = 0 ∧ 0 = 0 else 0 = 0 else 0 = 0 ∧ st_blk (fl_id (ts_s E.J) (ts_b E.J) (ts_b E.J) (8 + 2)) k✝ = 16 * 0 + ts_b E.J ∧ st_in (fl_id (ts_s E.J) (ts_b E.J) (ts_b E.J) (8 + 2)) k✝ = 0
  --> B : Cell E X e h✝ m✝ (ts_b E.J) p✝;  c : … = 16 * h✝ + m✝ ∧ … = p✝ ∧ fl_off … (16 * h✝ + m✝) + p✝ = t
  --> A : Path (ts_s E.J) 0 (ts_b E.J) (gt_r (ts_s E.J) X h✝) m✝ p✝;  this✝ : gt_r (ts_s E.J) X h✝ < 8
  --> this : m✝ < 16
  --> M : Mat (ts_s E.J) E.g (st_row (ts_b E.J) (st_sh_o K + ts_b E.J) k✝ t) l✝ (panel (ts_s E.J) E.g true 1 0 2 2 (16 * gt_r (ts_s E.J) X h✝ + m✝) 0 (ts_b E.J) 0 l✝)
  --> C : Cell E X e h m (ts_b E.J) p
  --> u : st_blk (fl_id (ts_s E.J) (ts_b E.J) (ts_b E.J) (8 + X)) k = 16 * h + m ∧ st_in (fl_id (ts_s E.J) (ts_b E.J) (ts_b E.J) (8 + X)) k = p
  --> ⊢ Tot E (st_sh_o (st_from K 0) + ts_b E.J) l k 0 (U l h m p)
  simpa [pg_h, he] using H.f (i := 0) S' N he true C (C.path he hl).hp hl (by simp) u

theorem ins_up (S : so_is s K0 K 7 X e γ = 1) (M : so_mat s K 0 3 0 X e = 1) (S' : so_is s (so_K E.J E.o) (st_from K 0) 3 X e' 1 = 1)
    (N : so_mat s (st_from K 0) 0 2 9 2 2 = 1) (he : ¬e' < 2) (H : Holds E (st_from (st_from K 0) 0) 2 e' true V) :
    Ins E K 7 X e γ true (locV s X (fun h m x y => fM s E.g X e h m y x) (cut E X e' (kerV s X 2 b V))) := by
  rintro h m a p j l k i C hj hl - u
  --> h m a p j l k i : ℕ;  C : Cell E X e h m a p;  hj : j < yg_np (gt_r (ts_s E.J) X h) (ts_b E.J) m
  --> hl : l < pg_hi (ts_s E.J) X e (pg_h e h) a
  --> u : if e < 2 then if 7 = 7 then k = j ∧ i = 0 else i = j else i = j ∧ st_blk (fl_id (ts_s E.J) (ts_b E.J) a (8 + X)) k = 16 * h + m ∧ st_in (fl_id (ts_s E.J) (ts_b E.J) a (8 + X)) k = p
  --> ⊢ Tot E (st_sh_o K + (16 * pg_h e h + a)) l k i (vl E X e true … h m a p j l)
  have e2 := (mat_f M).2
  --> e2 : e < 2
  obtain rfl := (if_pos e2).mp C.hp
  --> C : Cell E X e h a a p;  hj : j < yg_np (gt_r (ts_s E.J) X h) (ts_b E.J) a
  --> u : if e < 2 then … else i = j ∧ … = 16 * h + a ∧ …
  --> ⊢ Tot E (st_sh_o K + (16 * pg_h e h + a)) l k i (vl E X e true … h a a p j l)
  obtain ⟨rfl, rfl⟩ := (if_pos e2).mp u
  --> hj : k < yg_np (gt_r (ts_s E.J) X h) (ts_b E.J) a
  --> u : if e < 2 then if 7 = 7 then k = k ∧ 0 = 0 else 0 = k else 0 = k ∧ …
  --> ⊢ Tot E (st_sh_o K + (16 * pg_h e h + a)) l k 0 (vl E X e true … h a a p k l)
  have D := And.intro (sheet S C.hw) (And.intro (of_ite S).1 (dm C.ha))
  --> D : st_sh_k (st_sh_o K + (16 * pg_h e h + a)) = K ∧ (K / 262144 = ts_s E.J ∧ K / 1024 % 2 = 1 ∧ K % 262144 / 1024 % 2 = 1 ∧ st_step (K % 262144) 0 = 7 ∧ st_step (K % 262144) 1 = X ∧ st_step (K % 262144) 2 = e ∧ st_step (K % 262144) 3 = γ) ∧ (∀ (p : ℕ), (16 * p + a) / 16 = p) ∧ (∀ (p : ℕ), (16 * p + a) % 16 = a) ∧ a / 16 = 0 ∧ a % 16 = a
  rw [pg_h, if_pos e2] at D hl ⊢
  --> hl : l < pg_hi (ts_s E.J) X e h a;  D : st_sh_k (st_sh_o K + (16 * h + a)) = K ∧ …
  --> ⊢ Tot E (st_sh_o K + (16 * h + a)) l k 0 …
  have T := Typ.mk C.hX H.he C.hh
  --> T : Typ E X e' h
  have ker {c p j l} (hc : c ∈ _) (hp : p ∈ _) (hj : j ∈ _) (hl : l ∈ range (pg_hi s X e' 0 c)) := Lift.kerV_up (E.H.lt (mem_range.1 hc))
    (E.H.hb.trans_le (E.H.slot.add.2.1 1 (by simp))) (E.H.lt C.hm) E.H.1.1 C.hX C.hh (mem_range.1 hp) (mem_range.1 hj) ((mem_range.1 hl).trans_le (hi_le he)) E.H.tests V
  --> ker : ∀ {c p j l : ℕ}, c ∈ range 16 → p ∈ range (yg_np (gt_r (ts_s E.J) X h) c a) → j ∈ range (yg_np (gt_r (ts_s E.J) X h) (ts_b E.J) a) → l ∈ range (pg_hi (ts_s E.J) X e' 0 c) → kerV (ts_s E.J) X 2 (ts_b E.J) V h a j (pg_row (ts_s E.J) (gt_r (ts_s E.J) X h) a c p l) = if c = ts_b E.J ∧ p = j then V 0 c 0 (pg_row (ts_s E.J) 0 c c 0 l) else 0
  simp +contextual [Tot, st_kind, st_nK, D, vl, cvb, cv, e2, locV, T.sum_rows he (E.H.lt C.hm), co, he, ker, ite_and]
  obtain z | z := (wt_nI s b).eq_zero_or_pos
  --> z : wt_nI (ts_s E.J) (ts_b E.J) = 0  ⊢ (long)
  · simp [Sums, z, pg_hi, he]
  --> z : wt_nI (ts_s E.J) (ts_b E.J) > 0  ⊢ (long)
  have hb : b < 16 := by have := E.H.a_lt (E.H.hb.trans_le (E.H.slot.add.2.1 1 (by simp))) z; have := E.H.flat.size.1; /-> this✝ : ts_b E.J < sl_L 0;  this : sl_L 0 ≤ 15 -/ omega
  have D' := And.intro (sheet (w := b) S' (by simp [so_X, he, nT_two, hb])) (And.intro (of_ite S').1 (dm hb))
  have B := Cell.mk T C.hm hb ((if_neg he).mpr hj)
  --> B : Cell E X e' h a (ts_b E.J) k  ⊢ (long)
  have n : 0 < yg_np (gt_r s 2 0) b b := by simp [nT_two, E.H.tests.path, E.H.lt hb]
  have P : Cell E 2 e' 0 b b 0 := ⟨⟨by simp, H.he, by simp [nT_two]⟩, hb, hb, (if_neg he).mpr n⟩
  rw [min_eq_right z]
  refine sums_one ⟨_, V 0 b 0, mat M false b k C.lt C.hm ⟨hb, hj, hl⟩ (by simp [st_row, D]), ?_, ?_⟩ <;> simp +contextual [st_src, st_fst, st_nL, D, D', hb, fun l (h : l ∈ _) => B.f_eq (n := 0) he (mem_range.1 h)]
  swap
  · simp only [mul_sum, sum_mul, mul_assoc, co, he]; rw [sum_comm]; simp [P.point he n, conv]
  --> ⊢ ∀ i < pg_hi (ts_s E.J) X e' 0 (ts_b E.J), E.Has (st_sh_o (st_from K 0) + ts_b E.J) i (fl_off (fl_id (ts_s E.J) (ts_b E.J) (ts_b E.J) (8 + X)) (16 * h + a) + k) (V 0 (ts_b E.J) 0 i)
  refine fun l hl => run_diag S' rfl he hl (fun _ _ _ => V 0 b 0 l) (fun _ _ _ k _ _ => ?_) B
  --> hl✝ : l✝ < pg_hi (ts_s E.J) X e h a;  hj : k✝ < yg_np (gt_r (ts_s E.J) X h) (ts_b E.J) a
  --> u : if e < 2 then if 7 = 7 then k✝ = k✝ ∧ 0 = 0 else 0 = k✝ else 0 = k✝ ∧ st_blk … k✝ = 16 * h + a ∧ st_in … k✝ = p
  --> B : Cell E X e' h a (ts_b E.J) k✝;  hl : l < pg_hi (ts_s E.J) X e' 0 (ts_b E.J)
  --> x✝¹ : Cell E X e' x✝⁴ x✝³ (ts_b E.J) x✝²
  --> x✝ : st_blk (fl_id (ts_s E.J) (ts_b E.J) (ts_b E.J) (8 + X)) k = 16 * x✝⁴ + x✝³ ∧ st_in (fl_id (ts_s E.J) (ts_b E.J) (ts_b E.J) (8 + X)) k = x✝²
  --> ⊢ Tot E (st_sh_o (st_from K 0) + ts_b E.J) l k 0 (V 0 (ts_b E.J) 0 l)
  simp only [Tot, st_kind, st_nK, D']
  refine sums_one ?_
  --> ⊢ Lnk E (st_sh_o (st_from K 0) + ts_b E.J) l k 0 0 (V 0 (ts_b E.J) 0 l)
  convert H.lnk P n (mat N false 0 0 P.lt hb ⟨one_pos, one_pos, hl.trans_le (hi_le he)⟩ ?_) ?_ using 1
  --> ⊢ V 0 (ts_b E.J) 0 l = ∑ x ∈ range (pg_hi (ts_s E.J) 2 e' (pg_h e' 0) (ts_b E.J)), panel (ts_s E.J) E.g false 2 9 2 2 0 0 (ts_b E.J) 0 l x * vl E 2 e' true V 0 (ts_b E.J) (ts_b E.J) 0 0 x
  · norm_num [panel, P.point he n, show ∀ h, l < pg_hi s 2 e' h b by simpa [pg_hi, he] using hl]
  --> ⊢ have t := st_step (st_from K 0 % 262144) (6 + 0); st_row (ts_b E.J) (st_sh_o (st_from K 0) + ts_b E.J) k 0 = st_panel (ts_s E.J) t 0 (16 * 0 + ts_b E.J) + st_lanes (ts_s E.J) t 0 (16 * 0 + ts_b E.J) * 0
  · simp [st_row, D']
  --> ⊢ st_src (ts_b E.J) (st_sh_o (st_from K 0) + ts_b E.J) k 0 = st_sh_o (st_from (st_from K 0) 0) + (16 * pg_h e' 0 + ts_b E.J) ∧ st_fst (ts_b E.J) (st_sh_o (st_from K 0) + ts_b E.J) k 0 + 0 = idx E 2 e' 0 (ts_b E.J) (ts_b E.J) 0 0
  · simp [st_src, st_fst, D', pg_h, idx_point he hb hl]

end
end Potts.Fast.St
end

section -- Fast.Sum
/-! The sums at the start of a sheet. -/
namespace Potts.Fast.Rn
noncomputable section
open Numerics Finset

variable {M : Mach} {a b c d e f g h i j k l m n p r s t u v w z unit cut : ℕ} {X Y ε δ : ℝ} {x y μ α : Vec} {P D D' : ℕ → ℕ}

theorem prod1_eq (h : v + 4 < p) : M.prod1 p (m + 4) (v + 4) = wino M.M M.V m v := by
  simp (disch := omega) only [Mach.prod1, wino, if_neg, below_eq, Nat.reduceSubDiff, Nat.add_sub_cancel, Nat.sub_zero]

theorem nine_eq (H : M.Ok) (hm : m < M.nM) (A : M.Packed v) (e : ∀ i < 9, D i = wino M.M M.V (M.pa m (i % 3)) (v + 1 + i / 3 * 5)) : (∀ i < 9, |(D i / 2 ^ 61 - 7 : ℝ)| ≤ 1) ∧
    (∑ l ∈ range 8, M.mv m l * planes M.V (v + 1) 5 3 (M.V v) l) * lw 0 (2305 - cut) = ∑ i ∈ range 9, (D i / 2 ^ 61 - 7) * (2 ^ (M.MT m % 4096 + M.V v) / 2 ^ cut : ℝ) * 16 / 2 ^ (30 * (i / 3 + i % 3)) := by
  have B (i : ℕ) := Tab.m_plane H hm (i.mod_lt three_pos)
  --> B : ∀ (i : ℕ), Plane M.M (M.pa m (i % 3))
  replace A {i} (h : i < 9) := A.2 (i / 3) (by omega)
  --> A : ∀ {i : ℕ}, i < 9 → Plane M.V (v + 1 + i / 3 * 5)
  replace e (i h) := (e i h).symm ▸ (B i).dot (A h)
  --> e : ∀ i < 9, ↑(D i) / 2 ^ 61 - 7 = ip M.M M.V (M.pa m (i % 3)) (v + 1 + i / 3 * 5) / 2 ^ 61
  refine ⟨fun i h => by grw [e i h, ip, abs_div, abs_sum_le fun _ l => abs_mul_le ((B i).abs (sw_lt l).1) ((A h).abs l)]; norm_num, ?_⟩
  --> ⊢ (∑ l ∈ range 8, M.mv m l * planes M.V (v + 1) 5 3 (M.V v) l) * lw 0 (2305 - ↑cut) = ∑ i ∈ range 9, (↑(D i) / 2 ^ 61 - 7) * (2 ^ (M.MT m % 4096 + M.V v) / 2 ^ cut) * 16 / 2 ^ (30 * (i / 3 + i % 3))
  have S (x y : Vec) : (∑ i ∈ range 3, x i) * ∑ i ∈ range 3, y i = ∑ i ∈ range 9, x (i % 3) * y (i / 3) := by simp [sum_range_succ]; /-> ⊢ (x 0 + x 1 + x 2) * (y 0 + y 1 + y 2) = x 0 * y 0 + x 1 * y 0 + x 2 * y 0 + x 0 * y 1 + x 1 * y 1 + x 2 * y 1 + x 0 * y 2 + x 1 * y 2 + x 2 * y 2 -/ ring
  simp only [Mach.mv, planes, S]
  --> ⊢ (∑ l ∈ range 8, ∑ i ∈ range 9, (↑(limb M.M (6 * m + 1 + i % 3 * (6 * M.nM)) (dg_sw l)) - 2 ^ 29) * fx_two (↑(M.MT m % 4096) - 1181 - 30 * ↑(i % 3)) * ((↑(limb M.V (v + 1 + i / 3 * 5) l) - 2 ^ 29) * fx_two (↑(M.V v) - 1181 - 30 * ↑(i / 3)))) * lw 0 (2305 - ↑cut) = …
  simp +contextual only [fun i h => e i (mem_range.1 h), ip, sum_mul, sum_div, sum_comm (s := range 8)]
  refine sum_congr rfl fun i _ => sum_congr rfl fun l _ => ?_
  --> i : ℕ;  x✝¹ : i ∈ range 9;  l : ℕ;  x✝ : l ∈ range 8
  --> ⊢ … * lw 0 (2305 - ↑cut) = (↑(limb M.M (M.pa m (i % 3)) (dg_sw l)) - 2 ^ 29) * (↑(limb M.V (v + 1 + i / 3 * 5) l) - 2 ^ 29) / 2 ^ 61 * … * 16 / 2 ^ (30 * (i / 3 + i % 3))
  have K {x y a b c d e f g h} (k : a + b + c = e + g - f - d - h) : x * fx_two a * (y * fx_two b) * fx_two c = x * y / fx_two d * (fx_two e / fx_two f) * fx_two g / fx_two h := by
    replace k := congrArg fx_two k; simp only [two_add, two_sub] at k; /-> k : fx_two a * fx_two b * fx_two c = fx_two e * fx_two g / fx_two f / fx_two d / fx_two h -/ linear_combination x * y * k
  simp only [show (16 : ℝ) = 2 ^ 4 by norm_num, ← two_nat, lw]; /-> ⊢ (… - fx_two ↑29) * … * ((↑(limb M.V (v + 1 + i / 3 * 5) l) - fx_two ↑29) * …) * fx_two (↑0 / 65536 + ↑(2305 - ↑cut)) = (… - fx_two ↑29) * (↑(limb M.V (v + 1 + i / 3 * 5) l) - fx_two ↑29) / fx_two ↑61 * (fx_two ↑(M.MT m % 4096 + M.V v) / fx_two ↑cut) * fx_two ↑4 / fx_two ↑(30 * (i / 3 + i % 3)) -/ exact K (by push_cast; /-> ⊢ ↑(M.MT m % 4096) - 1181 - 30 * ↑(i % 3) + (↑(M.V v) - 1181 - 30 * ↑(i / 3)) + (0 / 65536 + (2305 - ↑cut)) = ↑(M.MT m % 4096) + ↑(M.V v) + 4 - ↑cut - 61 - 30 * (↑(i / 3) + ↑(i % 3)) -/ ring)

def iy (M : Mach) (z k c j s m : ℕ) := if Lnk % 1024 ≤ M.col m then 0 else ∑ l ∈ range 8, M.mv m l * M.got z (Lnk / 4294967296) (M.col m) (Lnk / 1024 % 4194304 + j) l

theorem Item.near (I : Item M z k c j s m) (e : b + u = m) (hp : Base ≤ p) (hj : j < 65536)
    (ea : (if Spn = 1 then M.LV (z * M.nX + (M.lk_o (M.cl_o k + c) + Led s)) else 67108864 * (z * M.nX + M.lk_o (M.cl_o k + c)) + 1024 * j) = a) (ew : a + 16384 * (a % 1024 * j) = w) :
    M54 (17732923532771328 + if Spn = 1 ∧ w % 1024 = 0 then 281474976710656 else M.group p (4294967296 * cut + b) w u) (iy M z k c j s m * lw 0 (2305 - cut)) 10.05 := by
  have em : 6 * (b + u % 4294967296 + 1) = M.pa m 0 + 5 ∧ b < 4294967296 := by
    have := I.H.tabok.2.1; have := I.hm; clear ew; rw [Mach.pa, Nat.mod_eq_of_lt] <;> omega
  have E := I.H.LV (z * M.nX + (M.lk_o (M.cl_o k + c) + s))
  --> E : M.LV (z * M.nX + (M.lk_o (M.cl_o k + c) + s)) = let w := M.LK ((z * M.nX + (M.lk_o (M.cl_o k + c) + s)) % M.nX); 1024 * (16 * ((z * M.nX + (M.lk_o (M.cl_o k + c) + s)) / M.nX * M.nV + M.GP (w / 4294967296) + M.busy (w / 4294967296) * (w / 1024 % 4194304)) + 5) + min (M.busy (w / 4294967296)) (w % 1024)
  conv_rhs at E => simp only [mul_comm z M.nX, Tab.dm (I.H.nX ▸ (I.lk I.hc I.hs).2)]
  --> E : … = 1024 * (16 * (z * M.nV + M.GP (M.LK (M.lk_o (M.cl_o k + c) + s) / 4294967296) + M.busy (M.LK (M.lk_o (M.cl_o k + c) + s) / 4294967296) * (M.LK (M.lk_o (M.cl_o k + c) + s) / 1024 % 4194304)) + 5) + min (M.busy (M.LK (M.lk_o (M.cl_o k + c) + s) / 4294967296)) (M.LK (M.lk_o (M.cl_o k + c) + s) % 1024)
  generalize ed : M.LV (_ + (_ + s)) = d at E
  --> d : ℕ;  ed : M.LV (z * M.nX + (M.lk_o (M.cl_o k + c) + s)) = d
  --> E : d = 1024 * (16 * (z * M.nV + M.GP (M.LK (M.lk_o (M.cl_o k + c) + s) / 4294967296) + M.busy (M.LK (M.lk_o (M.cl_o k + c) + s) / 4294967296) * (M.LK (M.lk_o (M.cl_o k + c) + s) / 1024 % 4194304)) + 5) + min (M.busy (M.LK (M.lk_o (M.cl_o k + c) + s) / 4294967296)) (M.LK (M.lk_o (M.cl_o k + c) + s) % 1024)
  obtain ⟨r, er⟩ : ∃ r, d + 16384 * (d % 1024 * j) = r := ⟨_, rfl⟩
  have A : if Spn = 1 ∧ w % 1024 = 0 then w = r else (if w % 1024 = 0 then M.find w (M.MT m) else w) = r := by
    by_cases h : Spn = 1 <;> simp only [h, ↓reduceIte, ed, true_and, false_and] at ea ⊢
    --> h : M.span (M.cl_o k + c) = 1;  ea : d = a
    --> ⊢ if w % 1024 = 0 then w = r else (if w % 1024 = 0 then M.find w (M.MT m) else w) = r
    · rw [← ea, er] at ew; /-> ew : r = w -/ simp +contextual [ew]
    --> h : ¬M.span (M.cl_o k + c) = 1;  ea : 67108864 * (z * M.nX + M.lk_o (M.cl_o k + c)) + 1024 * j = a
    --> ⊢ (if w % 1024 = 0 then M.find w (M.MT m) else w) = r
    simp only [show w % 1024 = 0 ∧ w / 1024 % 65536 = j ∧ w / 67108864 = z * M.nX + M.lk_o (M.cl_o k + c) by clear E er; rw [show a % 1024 = 0 by omega] at ew; /-> ew : a + 16384 * (0 * j) = w -/ omega,
      if_true, Mach.find, I.tag.resolve_left h, add_assoc, ed, er]
  replace E := E ▸ Tab.dm (min_lt_of_right_lt (Nat.mod_lt _ (by decide))) _
  --> E : d / 1024 = … + 5 ∧ d % 1024 = …
  replace er : r % 1024 = d % 1024 ∧ r / 1024 = d / 1024 + 16 * (d % 1024 * j) := by clear * - er; omega
  simp only [E] at er
  clear ea ew ed E
  unfold Mach.group
  simp -zeta only [Tab.dm em.2, em.1]
  by_cases h : r % 1024 ≤ M.col m
  --> h : r % 1024 ≤ M.col m  ⊢ (long)
  · rw [show iy .. = 0 by obtain h | h := min_le_iff.1 (er.1 ▸ h) <;> simp [iy, Mach.got, h, h.not_gt], zero_mul, ite_eq_left_iff.2 fun k => ?_]
    --> ⊢ M54 (17732923532771328 + 281474976710656) 0 10.05
    · exact .bias (by norm_num)
    --> I : Item M z k✝ c j s m;  hp : 16 * (z * M.nV + M.ch_o (2 * (M.gr_o k✝ + g))) ≤ p
    --> A : if M.span (M.cl_o k✝ + c) = 1 ∧ w % 1024 = 0 then w = r else …
    --> k : ¬(M.span (M.cl_o k✝ + c) = 1 ∧ w % 1024 = 0)  ⊢ (long)
    simp only [(Tab.m_word I.H I.hm 0).1, (if_neg k).mp A, ← Mach.col.eq_1, h, true_or, if_true]
  --> h : ¬r % 1024 ≤ M.col m  ⊢ (long)
  have n : ¬(Spn = 1 ∧ w % 1024 = 0) := fun k => h (by rw [← (if_pos k).mp A, k.2]; /-> I : Item M z k✝ c j s m;  hp : 16 * (z * M.nV + M.ch_o (2 * (M.gr_o k✝ + g))) ≤ p;  A : if M.span (M.cl_o k✝ + c) = 1 ∧ w % 1024 = 0 then w = r else …;  k : M.span (M.cl_o k✝ + c) = 1 ∧ w % 1024 = 0  ⊢ 0 ≤ M.col m -/ exact bot_le)
  obtain ⟨hb, hg⟩ := lt_min_iff.1 (er.1 ▸ not_le.1 h)
  --> hb : M.col m < M.busy (M.LK (M.lk_o (M.cl_o k + c) + s) / 4294967296)
  --> hg : M.col m < M.LK (M.lk_o (M.cl_o k + c) + s) % 1024  ⊢ (long)
  obtain ⟨x, h | ⟨v, f, L, B⟩⟩ := I.src
  --> x : Vec;  h : M.LK (M.lk_o (M.cl_o k + c) + s) = 0  ⊢ (long)
  · simp [h] at hg
  --> x : Vec;  v f : ℕ;  L : Link M k c s v f j;  B : ∀ i < 8 * M.nG v, M.Lane z v i (f + j) (x i)
  --> ⊢ (long)
  replace er := er.2
  --> er : r / 1024 = 16 * (z * M.nV + M.GP (M.LK (M.lk_o (M.cl_o k + c) + s) / 4294967296) + M.busy (M.LK (M.lk_o (M.cl_o k + c) + s) / 4294967296) * (M.LK (M.lk_o (M.cl_o k + c) + s) / 1024 % 4194304)) + 5 + 16 * (min (M.busy (M.LK (M.lk_o (M.cl_o k + c) + s) / 4294967296)) (M.LK (M.lk_o (M.cl_o k + c) + s) % 1024) * j)
  --> ⊢ (long)
  simp only [L.eq, min_eq_left L.src.busy_le] at er hg hb
  --> er : r / 1024 = 16 * (z * M.nV + M.GP v + M.busy v * f) + 5 + 16 * (M.busy v * j)
  --> hg : M.col m < M.nG v;  hb : M.col m < M.busy v  ⊢ (long)
  replace B := (B (8 * M.col m) (by gcongr)).1
  --> B : 8 * M.col m / 8 < M.busy v → M.Packed (M.spot z v (8 * M.col m / 8) (f + j))  ⊢ (long)
  rw [Nat.mul_div_right _ (by decide)] at B
  --> B : M.col m < M.busy v → M.Packed (M.spot z v (M.col m) (f + j))  ⊢ (long)
  replace er : r / 1024 + 16 * M.col m = M.spot z v (M.col m) (f + j) + 5 := by rw [er, Mach.spot]; /-> ⊢ 16 * (z * M.nV + M.GP v + M.busy v * f) + 5 + 16 * (M.busy v * j) + 16 * M.col m = 16 * (z * M.nV + M.GP v + M.busy v * (f + j) + M.col m) + 5 -/ ring
  replace hp : M.spot z v (M.col m) (f + j) + 16 ≤ p := by
    clear em er h n
    have := L.hv; have := L.hj; have := L.H.gr.lt L.hv.1 ((Nat.sub_one_lt_of_lt hg).trans_eq (L.H.gr_n v).symm)
    --> this✝¹ : v < k ∧ M.out v + f + M.nj (M.cl_o k + c) ≤ M.nseg v;  this✝ : j < M.nj (M.cl_o k + c)
    --> this : M.gr_o v + (M.nG v - 1) < M.gr_o k
    have := L.H.ch.lt (k := 2 * Gid) (by omega) (L.src.spot (j := f + j) hb (by omega))
    --> this : M.ch_o (2 * (M.gr_o v + (M.nG v - 1)) + 1) + (M.busy v * (f + j) + M.col m) < M.ch_o (2 * (M.gr_o k + g))
    rw [Mach.spot, L.H.GP]; /-> ⊢ 16 * (z * M.nV + M.ch_o (2 * (M.gr_o v + (M.nG v - 1)) + 1) + M.busy v * (f + j) + M.col m) + 16 ≤ p -/ omega
  simp only [(Tab.m_word I.H I.hm 0).1, (if_neg n).mp A, n, ← Mach.col.eq_1, h, er, iy, L.eq, hg.not_ge, Mach.got, hb, (Nat.le_add_left ..).not_gt, false_or, or_false, ↓reduceIte]
  generalize M.spot .. = v at B hp ⊢
  --> L : Link M k c s v✝ f j;  hg : M.col m < M.nG v✝;  hb : M.col m < M.busy v✝
  --> er : r / 1024 + 16 * M.col m = M.spot z v✝ (M.col m) (f + j) + 5
  --> B : M.col m < M.busy v✝ → M.Packed v;  hp : v + 16 ≤ p  ⊢ (long)
  have hm := I.hm; have H := I.H
  --> hm : m < M.nM;  H : M.Ok  ⊢ (long)
  obtain ⟨A, E⟩ := nine_eq (D := fun i => M.prod1 p (M.pa m 0 + 4 + i % 3 * (6 * M.nM)) (v + 5 + i / 3 * 5)) (cut := cut) H hm (B hb) fun i h => by
    --> i : ℕ;  h : i < 9
    --> ⊢ M.prod1 p (M.pa m 0 + 4 + i % 3 * (6 * M.nM)) (v + 5 + i / 3 * 5) = wino M.M M.V (M.pa m (i % 3)) (v + 1 + i / 3 * 5)
    clear * - hp h; rw [← prod1_eq (p := p) (by omega), Mach.pa, Mach.pa]; /-> ⊢ M.prod1 p (6 * m + 1 + 0 * (6 * M.nM) + 4 + i % 3 * (6 * M.nM)) (v + 5 + i / 3 * 5) = M.prod1 p (6 * m + 1 + i % 3 * (6 * M.nM) + 4) (v + 1 + i / 3 * 5 + 4) -/ exact congrArg₂ _ (by omega) (by omega)
  --> A : ∀ i < 9, |↑(M.prod1 p (M.pa m 0 + 4 + i % 3 * (6 * M.nM)) (v + 5 + i / 3 * 5)) / 2 ^ 61 - 7| ≤ 1
  --> E : (∑ l ∈ range 8, M.mv m l * planes M.V (v + 1) 5 3 (M.V v) l) * lw 0 (2305 - ↑cut) = ∑ i ∈ range 9, (↑(M.prod1 p (M.pa m 0 + 4 + i % 3 * (6 * M.nM)) (v + 5 + i / 3 * 5)) / 2 ^ 61 - 7) * (2 ^ (M.MT m % 4096 + M.V v) / 2 ^ cut) * 16 / 2 ^ (30 * (i / 3 + i % 3))
  --> ⊢ (long)
  rw [E]; clear * - hp A
  replace A := M54.tiers (x := M.MT m % 4096 + M.V v) (cut := cut) _ A rfl
  simpa only [Mach.nine, Mach.cross, Mach.prod1.eq_1 M p (M.pa m 0 + 4) (v + 5), (Nat.le_add_left ..).not_gt, show ¬p ≤ v + 5 ∧ ¬v + 5 < 4 by omega, @below_eq _ p v (by omega), or_self, if_false,
    Nat.reduceSubDiff, Nat.add_sub_cancel, Nat.sub_zero, Nat.reduceDiv, Nat.reduceMod, zero_mul, one_mul, add_zero, Nat.div_one] using A

theorem lane_mul (H : M.Ok) (hm : m < M.nM) (A : M.MGroup m μ) (hl : l < 8) (B : |X| ≤ ε) (C : |Y - X| ≤ δ) : |M.mv m l * Y - μ (8 * M.col m + l) * X| ≤
    dg_abs (limb M.M (M.pa m 0) (dg_sw l)) * lw 0 ((M.MT m % 4096 : ℕ) - 1181) * δ + lw 0 ((M.MT m / 4096 % 4096 : ℕ) - 1215) * ε := by
  have K (e : ℕ) {l} (hl : l < 8) : |planes M.M (6 * m + 1) (6 * M.nM) 3 e l| ≤ dg_abs (limb M.M (M.pa m 0) l) * lw 0 (e - 1181) := by
    have A (j) := Tab.m_plane (j := j) H hm
    --> A : ∀ j < 3, Plane M.M (M.pa m j)
    have E (j : ℕ) : fx_two (e - 1181 - 30 * j) = (2 ^ (30 * j))⁻¹ * lw 0 (e - 1181) := by rw [two_sub, ← two_nat, lw, inv_mul_eq_div]; /-> ⊢ fx_two (↑e - 1181) / fx_two (30 * ↑j) = fx_two (↑0 / 65536 + ↑(↑e - 1181)) / fx_two ↑(30 * j) -/ simp
    simp only [planes, E, ← mul_assoc (G := ℝ), ← sum_mul]
    --> ⊢ |(∑ i ∈ range 3, (↑(limb M.M (6 * m + 1 + i * (6 * M.nM)) l) - 2 ^ 29) * (2 ^ (30 * i))⁻¹) * lw 0 (↑e - 1181)| ≤ …
    refine abs_mul_le ((abs_sum_le_sum_abs ..).trans ?_) (abs_of_pos lw_pos).le
    --> ⊢ ∑ i ∈ range 3, |…| ≤ ↑(dg_abs (limb M.M (M.pa m 0) l))
    simp only [sum_range_succ, sum_range_zero, abs_mul, ← Mach.pa.eq_1]
    --> ⊢ 0 + |↑(limb M.M (M.pa m 0) l) - 2 ^ 29| * |(2 ^ (30 * 0))⁻¹| + |↑(limb M.M (M.pa m 1) l) - 2 ^ 29| * |(2 ^ (30 * 1))⁻¹| + |↑(limb M.M (M.pa m 2) l) - 2 ^ 29| * |(2 ^ (30 * 2))⁻¹| ≤ ↑(dg_abs (limb M.M (M.pa m 0) l))
    grw [(A 1 (by decide)).abs hl, (A 2 (by decide)).abs hl, abs_limb ((A 0 three_pos).1 l hl)]
    --> ⊢ 0 + (↑(dg_abs (limb M.M (M.pa m 0) l)) - 1) * |(2 ^ (30 * 0))⁻¹| + 2 ^ 29 * |(2 ^ (30 * 1))⁻¹| + 2 ^ 29 * |(2 ^ (30 * 2))⁻¹| ≤ ↑(dg_abs (limb M.M (M.pa m 0) l))
    norm_num; /-> ⊢ ↑(dg_abs (limb M.M (M.pa m 0) l)) - 1 + 1 / 2 + 1 / 2147483648 ≤ ↑(dg_abs (limb M.M (M.pa m 0) l)) -/ linarith
  have E := A l hl
  --> E : |M.mv m l - μ (8 * M.col m + l)| ≤ fx_two (↑(M.MT m / 4096 % 4096) - 1215)
  generalize _ / _ % 4096 = e at *
  --> e : ℕ;  E : |M.mv m l - μ (8 * M.col m + l)| ≤ fx_two (↑e - 1215)  ⊢ … ≤ … + lw 0 (↑e - 1215) * ε
  rw [show lw 0 (e - 1215) = fx_two (e - 1215) by simp [lw]]
  --> ⊢ … ≤ … + fx_two (↑e - 1215) * ε
  exact ((abs_add_le ..).trans (add_le_add (abs_mul_le (K _ (sw_lt hl).1) C) (abs_mul_le E B))).trans_eq' (congrArg _ (by rw [Mach.mv]; /-> ⊢ planes M.M (6 * m + 1) (6 * M.nM) 3 (M.MT m % 4096) (dg_sw l) * (Y - X) + (planes M.M (6 * m + 1) (6 * M.nM) 3 (M.MT m % 4096) (dg_sw l) - μ (8 * M.col m + l)) * X = planes M.M (6 * m + 1) (6 * M.nM) 3 (M.MT m % 4096) (dg_sw l) * Y - μ (8 * M.col m + l) * X -/ ring))

def place (M : Mach) (l x : ℕ) := M.LR x / 4096 + M.LR x % 4096 * l
def items (M : Mach) (k c l : ℕ) := (range (M.nK k)).sigma fun s => Ico (Rw s 0) (Rw s 1)

theorem Fwd.loop (F : Fwd M k) (hc : c < M.nC k) (l) : (∀ x ∈ items M k c l, Rw (Led x.1) 0 ≤ x.2) ∧ ∀ (S : ℕ → ℕ) (f : ℕ → ℕ → ℕ), (∀ s, S s = ∑ u ∈ range (Rw s Spn - Rw s 0), f s u) →
    (if Spn = M.nK k then S 0 else ∑ s ∈ range (M.nK k), S s) = ∑ x ∈ items M k c l, f (Led x.1) (x.2 - Rw (Led x.1) 0) := by
  by_cases h : Spn = 1 <;> simp only [h, ↓reduceIte, items, sum_sigma, mem_sigma, mem_Ico]
  --> h : M.span (M.cl_o k + c) = 1  ⊢ (long)
  · exact ⟨fun _ h => h.2.1, fun S f e => by split_ifs with h <;> [rw [← h]; skip] <;> simp [e, sum_Ico_eq_sum_range]⟩
  --> h : ¬M.span (M.cl_o k + c) = 1
  --> ⊢ (∀ (x : (_ : ℕ) × ℕ), x.fst ∈ range (M.nK k) ∧ M.rowat l (M.lk_o (M.cl_o k + c)) x.fst 0 ≤ x.snd ∧ x.snd < M.rowat l (M.lk_o (M.cl_o k + c)) x.fst 1 → M.rowat l (M.lk_o (M.cl_o k + c)) 0 0 ≤ x.snd) ∧ ∀ (S : ℕ → ℕ) (f : ℕ → ℕ → ℕ), … → … = ∑ x ∈ range (M.nK k), ∑ x ∈ Ico (M.rowat l (M.lk_o (M.cl_o k + c)) x 0) (M.rowat l (M.lk_o (M.cl_o k + c)) x 1), f 0 (x - M.rowat l (M.lk_o (M.cl_o k + c)) 0 0)
  obtain ⟨⟨n, A, -⟩, E⟩ := (ite_eq_iff.1 (F.H.span _).symm).resolve_right (h ·.2.symm)
  --> E : M.lk_n (M.cl_o k + c) = M.span (M.cl_o k + c);  n : 1 < M.lk_n (M.cl_o k + c)
  --> A : (∑ t ∈ range (M.lk_n (M.cl_o k + c)), if M.LR (M.lk_o (M.cl_o k + c) + t) = M.LR (M.lk_o (M.cl_o k + c)) + 4096 * t then 0 else 1) = 0
  simp only [F.H.lk_n, F.cl hc, sum_eq_zero_iff, zero_ne_one.ite_eq_left_iff] at A E
  --> A : ∀ i ∈ range (M.nK k), M.LR (M.lk_o (M.cl_o k + c) + i) = M.LR (M.lk_o (M.cl_o k + c)) + 4096 * i
  --> E : M.nK k = M.span (M.cl_o k + c)
  have R {s} (h : s ∈ range (M.nK k)) (d) : Rw s d = Rw 0 (s + d) := by
    simp only [Mach.rowat, A s h, add_zero, Nat.add_mul_mod_self_left]; /-> ⊢ M.RO ((M.LR (M.lk_o (M.cl_o k + c)) + 4096 * s) / 4096 + M.LR (M.lk_o (M.cl_o k + c)) % 4096 * l + d) = M.RO (M.LR (M.lk_o (M.cl_o k + c)) / 4096 + M.LR (M.lk_o (M.cl_o k + c)) % 4096 * l + (s + d)) -/ exact congrArg _ (by omega)
  have L : Monotone (Rw 0) := fun _ _ h => by simp only [Mach.rowat, F.H.RO]; /-> h : x✝¹ ≤ x✝  ⊢ M.kp_o (M.mg_o (M.LR (M.lk_o (M.cl_o k + c) + 0) / 4096 + M.LR (M.lk_o (M.cl_o k + c) + 0) % 4096 * l + x✝¹)) ≤ M.kp_o (M.mg_o (M.LR (M.lk_o (M.cl_o k + c) + 0) / 4096 + M.LR (M.lk_o (M.cl_o k + c) + 0) % 4096 * l + x✝)) -/ exact F.H.kp.mono (F.H.mg.mono (by omega))
  refine ⟨fun x h => (L bot_le).trans (R h.1 0 ▸ h.2.1), fun S f e => ?_⟩
  --> S : ℕ → ℕ;  f : ℕ → ℕ → ℕ
  --> e : ∀ (s : ℕ), S s = ∑ u ∈ range (M.rowat l (M.lk_o (M.cl_o k + c)) s (M.span (M.cl_o k + c)) - M.rowat l (M.lk_o (M.cl_o k + c)) s 0), f s u
  rw [if_pos E.symm, e, ← E, sum_congr (s₁ := range (M.nK k)) rfl fun s h => by rw [R h, R h]]
  --> ⊢ ∑ u ∈ range (M.rowat l (M.lk_o (M.cl_o k + c)) 0 (M.nK k) - …), f 0 u = ∑ s ∈ range (M.nK k), ∑ x ∈ Ico (M.rowat l (M.lk_o (M.cl_o k + c)) 0 (s + 0)) (M.rowat l (M.lk_o (M.cl_o k + c)) 0 (s + 1)), f 0 (x - M.rowat l (M.lk_o (M.cl_o k + c)) 0 0)
  trans ∑ m ∈ Ico (Rw 0 0) (Rw 0 (M.nK k)), f 0 (m - Rw 0 0); /-> ⊢ … = ∑ m ∈ Ico (M.rowat l (M.lk_o (M.cl_o k + c)) 0 0) (M.rowat l (M.lk_o (M.cl_o k + c)) 0 (M.nK k)), f 0 (m - …) -/ · simp [sum_Ico_eq_sum_range]
  --> ⊢ ∑ m ∈ Ico (M.rowat l (M.lk_o (M.cl_o k + c)) 0 0) (M.rowat l (M.lk_o (M.cl_o k + c)) 0 (M.nK k)), f 0 (m - …) = …
  induction' M.nK k with n ih; /-> ⊢ ∑ m ∈ Ico … (M.rowat l (M.lk_o (M.cl_o k + c)) 0 0), … = ∑ s ∈ range 0, … -/ · simp
  --> n : ℕ
  --> ih : ∑ m ∈ Ico (M.rowat l (M.lk_o (M.cl_o k + c)) 0 0) (M.rowat l (M.lk_o (M.cl_o k + c)) 0 n), f 0 (m - M.rowat l (M.lk_o (M.cl_o k + c)) 0 0) = ∑ s ∈ range n, ∑ x ∈ Ico (M.rowat l (M.lk_o (M.cl_o k + c)) 0 (s + 0)) (M.rowat l (M.lk_o (M.cl_o k + c)) 0 (s + 1)), f 0 (x - M.rowat l (M.lk_o (M.cl_o k + c)) 0 0)
  --> ⊢ ∑ m ∈ Ico … (M.rowat l (M.lk_o (M.cl_o k + c)) 0 (n + 1)), … = ∑ s ∈ range (n + 1), …
  rw [sum_range_succ, ← ih, add_zero, sum_Ico_consecutive _ (L n.zero_le) (L n.le_succ)]

def Term (M : Mach) (z k c j l s : ℕ) (X : ℝ) := ∃ μ x, M.MRow (place M l (M.lk_o (M.cl_o k + c) + s)) μ ∧
  (Spn = 1 ∨ M.RT (place M l (M.lk_o (M.cl_o k + c) + s)) % 4096 = s) ∧ From M z k c j s x ∧ X = ∑ i ∈ range (8 * (Lnk % 1024)), μ i * x i

theorem Fwd.rows (F : Fwd M k) (hc : c < M.nC k) (S : Sums (M.nK k) (Term M z k c j l) X) : (∀ x ∈ items M k c l, Item M z k c j x.1 x.2) ∧
    ∀ t : ℕ, t = 0 ∨ t = 8 → |(∑ x ∈ items M k c l, iy M z k c j x.1 x.2) * (t / 8) - X| ≤ ∑ x ∈ items M k c l, ib M t k c j x.1 x.2 := by
  obtain ⟨y, rfl, S⟩ := S
  --> y : Vec;  S : ∀ k_1 < M.nK k, Term M z k c j l k_1 (y k_1)
  --> ⊢ … ∧ ∀ (t : ℕ), t = 0 ∨ t = 8 → |… - ∑ k ∈ range (M.nK k), y k| ≤ …
  choose! μ x R A B E using S
  --> μ x : ℕ → Vec;  R : ∀ k_1 < M.nK k, M.MRow (place M l (M.lk_o (M.cl_o k + c) + k_1)) (μ k_1)
  --> A : ∀ k_1 < M.nK k, M.span (M.cl_o k + c) = 1 ∨ M.RT (place M l (M.lk_o (M.cl_o k + c) + k_1)) % 4096 = k_1
  --> B : ∀ k_1 < M.nK k, From M z k c j k_1 (x k_1)
  --> E : ∀ k_1 < M.nK k, y k_1 = ∑ i ∈ range (8 * (M.LK (M.lk_o (M.cl_o k + c) + k_1) % 1024)), μ k_1 i * x k_1 i
  simp only [items, mem_sigma, mem_range, sum_sigma, sum_mul, ← sum_sub_distrib]
  refine ⟨fun x ⟨h, k⟩ => have e := (R _ h).1 _ k; ⟨F, hc, h, e.1, e.2.1 ▸ A _ h, _, B _ h⟩, fun t T => abs_sum_le fun s h => ?_⟩
  --> t : ℕ;  T : t = 0 ∨ t = 8;  s : ℕ;  h : s < M.nK k
  --> ⊢ |∑ i ∈ Ico (M.rowat l (M.lk_o (M.cl_o k + c)) s 0) (M.rowat l (M.lk_o (M.cl_o k + c)) s 1), iy M z k c j s i * (↑t / 8) - y s| ≤ ∑ x ∈ Ico (M.rowat l (M.lk_o (M.cl_o k + c)) s 0) (M.rowat l (M.lk_o (M.cl_o k + c)) s 1), ib M t k c j s x
  rw [E s h, (R s h).2]
  --> ⊢ |… - ∑ g ∈ Ico (M.RO (place M l (M.lk_o (M.cl_o k + c) + s))) (M.RO (place M l (M.lk_o (M.cl_o k + c) + s) + 1)), if M.LK (M.lk_o (M.cl_o k + c) + s) % 1024 ≤ M.col g then 0 else ∑ l ∈ range 8, μ s (8 * M.col g + l) * x s (8 * M.col g + l)| ≤ …
  refine ((abs_sum_le_sum_abs ..).trans (sum_le_sum fun m hm => ?_)).trans_eq' (congrArg _ (sum_sub_distrib ..))
  --> m : ℕ;  hm : m ∈ Ico (M.rowat l (M.lk_o (M.cl_o k + c)) s 0) (M.rowat l (M.lk_o (M.cl_o k + c)) s 1)
  --> ⊢ |iy M z k c j s m * (↑t / 8) - if … ≤ M.col m then 0 else ∑ l ∈ range 8, μ s (8 * M.col m + l) * x s (8 * M.col m + l)| ≤ ib M t k c j s m
  rw [iy, ib]; split_ifs with hg; /-> hg : M.LK (M.lk_o (M.cl_o k + c) + s) % 1024 ≤ M.col m  ⊢ |0 * (↑t / 8) - 0| ≤ 0 -/ · simp
  --> hg : ¬M.LK (M.lk_o (M.cl_o k + c) + s) % 1024 ≤ M.col m
  --> ⊢ |(∑ l ∈ range 8, M.mv m l * M.got z (M.LK (M.lk_o (M.cl_o k + c) + s) / 4294967296) (M.col m) (M.LK (M.lk_o (M.cl_o k + c) + s) / 1024 % 4194304 + j) l) * (↑t / 8) - …| ≤ gb M t (M.LK (M.lk_o (M.cl_o k + c) + s) / 4294967296) (M.out (M.LK (M.lk_o (M.cl_o k + c) + s) / 4294967296) + (M.LK (M.lk_o (M.cl_o k + c) + s) / 1024 % 4194304 + j)) m
  obtain e | ⟨v, f, L, B⟩ := B s h; /-> e : M.LK (M.lk_o (M.cl_o k + c) + s) = 0 -/ · simp [e] at hg
  --> v f : ℕ;  L : Link M k c s v f j;  B : ∀ i < 8 * M.nG v, M.Lane z v i (f + j) (x s i)
  simp only [L.eq, sum_mul, ← sum_sub_distrib, mul_assoc (M.mv _ _), not_le, gb] at hg ⊢
  --> hg : M.col m < M.nG v
  --> ⊢ |∑ x_1 ∈ range 8, (M.mv m x_1 * (M.got z v (M.col m) (f + j) x_1 * (↑t / 8)) - μ s (8 * M.col m + x_1) * x s (8 * M.col m + x_1))| ≤ ∑ x ∈ range 8, (↑(dg_abs (limb M.M (M.pa m 0) (dg_sw x))) * lw 0 (↑(M.MT m % 4096) - 1181) * M.bd t v (8 * M.col m + x) (M.out v + (f + j)) + lw 0 (↑(M.MT m / 4096 % 4096) - 1215) * M.bd 0 v (8 * M.col m + x) (M.out v + (f + j)))
  refine abs_sum_le fun l hl => ?_
  --> R : ∀ k_1 < M.nK k, M.MRow (place M l✝ (M.lk_o (M.cl_o k + c) + k_1)) (μ k_1)
  --> A : ∀ k_1 < M.nK k, M.span (M.cl_o k + c) = 1 ∨ M.RT (place M l✝ (M.lk_o (M.cl_o k + c) + k_1)) % 4096 = k_1
  --> hm : m ∈ Ico (M.rowat l✝ (M.lk_o (M.cl_o k + c)) s 0) (M.rowat l✝ (M.lk_o (M.cl_o k + c)) s 1)
  --> hl : l < 8
  --> ⊢ |M.mv m l * (M.got z v (M.col m) (f + j) l * (↑t / 8)) - μ s (8 * M.col m + l) * x s (8 * M.col m + l)| ≤ ↑(dg_abs (limb M.M (M.pa m 0) (dg_sw l))) * lw 0 (↑(M.MT m % 4096) - 1181) * M.bd t v (8 * M.col m + l) (M.out v + (f + j)) + … * M.bd 0 v (8 * M.col m + l) (M.out v + (f + j))
  obtain ⟨-, B, C⟩ := B _ (grid hg hl).1
  --> B : |x s (8 * M.col m + l)| ≤ M.bd 0 v (8 * M.col m + l) (M.out v + (f + j))
  --> C : |M.got z v ((8 * M.col m + l) / 8) (f + j) ((8 * M.col m + l) % 8) - x s (8 * M.col m + l)| ≤ M.bd 8 v (8 * M.col m + l) (M.out v + (f + j))
  obtain ⟨a, -, b⟩ := (R s h).1 m hm
  --> a : m < M.nM;  b : M.MGroup m (μ s)
  refine lane_mul F.H a b hl B ?_
  --> ⊢ |M.got z v (M.col m) (f + j) l * (↑t / 8) - x s (8 * M.col m + l)| ≤ …
  obtain rfl | rfl := T <;> [simpa; simpa [grid hg hl] using C]

def Inp (M : Mach) (z k c j l i : ℕ) (X : ℝ) := if M.nL k ≤ l then X = 0 else if M.kinds k ≠ 0 then Sums (M.nK k) (Term M z k c j l) X
  else M.nK k = 0 ∧ |X| ≤ lw 0 (-1) ∧ X = st_inp M.dr M.J M.rep z (M.sheet k) l i / 2 ^ 64 - 1 / 2

theorem Fwd.raw_eq (F : Fwd M k) (T : t = 0 ∨ t = 8) (hc : c < M.nC k) (hl : l < 8 * M.nG k) :
    ∃ p, M.start k (t + 2) ≤ p ∧ M.bound k (t + 2) (8 * M.nG k * c + l) = M.raw p (8 * M.nG k * c + l) k t c l :=
  ⟨_, Nat.le_add_right _ (8 * M.nG k * c + l), (F.look t 2 2 (grid hc hl).1).trans (congrArg₂ (M.raw _ _ k t) (grid hc hl).2.1 (grid hc hl).2.2)⟩

def cnt (M : Mach) (k c l : ℕ) := if M.nL k ≤ l then 0 else if M.nK k = 0 then 1 else #(items M k c l)
def rnd (e n d : ℕ) := if d = 0 then lw 0 (e - 1118) else n * 10.05 * lw 0 (e + d - 1114)
def tot (M : Mach) (z k c j l : ℕ) (X : ℝ) := if M.nL k ≤ l then 0 else if M.nK k = 0 then X else ∑ x ∈ items M k c l, iy M z k c j x.1 x.2

theorem Inp.cases (I : Inp M z k c j l i X) : M.nL k ≤ l ∧ X = 0 ∨ ¬M.nL k ≤ l ∧ ¬M.nK k = 0 ∧ Sums (M.nK k) (Term M z k c j l) X ∨
    ¬M.nL k ≤ l ∧ M.nK k = 0 ∧ if M.kinds k = 0 then |X| ≤ lw 0 (-1) ∧ X = st_inp M.dr M.J M.rep z (M.sheet k) l i / 2 ^ 64 - 1 / 2 else X = 0 := by
  have : M.nK k = 0 → Sums (M.nK k) (Term M z k c j l) X → X = 0 := by simp +contextual [Sums]
  rw [Inp] at I; /-> I : if M.nL k ≤ l then X = 0 else if M.kinds k ≠ 0 then Sums (M.nK k) (Term M z k c j l) X else M.nK k = 0 ∧ |X| ≤ lw 0 (-1) ∧ X = ↑(st_inp M.dr M.J M.rep z (M.sheet k) l i) / 2 ^ 64 - 1 / 2 -/ split_ifs at I ⊢ <;> tauto

theorem Inp.raw (I : Inp M z k c j l i X) (F : Fwd M k) (T : t = 0 ∨ t = 8) (on : ¬(t ≠ 0 ∧ Lev = 0)) (hc : c < M.nC k) (hl : l < 8 * M.nG k) (eg : l / 8 = g)
    (he : Rho + dg_up (M.bound k 3 c) = e) (hd : dg_drop Lev (e + (M.bound k 8 g / 8 + M.bound k 0 c) / 16) = d) : |tot M z k c j l X * (t / 8) - X| + (if t = 0 then 0 else
      rnd e (cnt M k c l) (if cnt M k c l ≤ 2048 then d else 90) + lw 0 (e - dg_eps Lev - 1023)) ≤ lw (M.bound k (t + 2) (8 * M.nG k * c + l)) (-1024) := by
  obtain ⟨p, hp, E⟩ := F.raw_eq T hc hl
  --> p : ℕ;  hp : M.start k (t + 2) ≤ p
  --> E : M.bound k (t + 2) (8 * M.nG k * c + l) = M.raw p (8 * M.nG k * c + l) k t c l
  rw [E]; clear E
  --> ⊢ … ≤ lw (↑(M.raw p (8 * M.nG k * c + l) k t c l)) (-1024)
  unfold Mach.raw; extract_lets h E last cl l0 n0 W b1 gap r1 a1 g1 N d' extra y
  --> h E last cl l0 n0 W b1 gap r1 a1 g1 N d' extra y : ℕ
  --> ⊢ … ≤ lw (↑(if t ≠ 0 ∧ h % 8 = 0 then M.get p k 2 (8 * M.nG k * c + l) else if M.nL k ≤ l then last else if N = 0 then last else if t = 0 then y else dg_lse y extra)) (-1024)
  have R (n : ¬t = 0) : h = M.bound k 8 g ∧ E = e ∧ M.get p k 0 c = M.bound k 0 c := by
    have hg : g < M.nG k := by omega
    simp only [h, E, if_neg n, eg, F.rd hp 8 8 hg, F.rd hp 5 5 hg, F.rd hp 3 3 hc, F.rd hp 0 0 hc, he, and_self]
  have L (n : ¬t = 0) : lw 0 (e - 1118) + lw 0 (e - dg_eps Lev - 1023) ≤ lw last (-1024) := by
    have a : dg_eps Lev ≤ 90 := by rw [dg_eps]; /-> ⊢ (if M.bound k 8 g % 8 < 2 then 30 else if M.bound k 8 g % 8 < 4 then 58 else 90) ≤ 90 -/ split_ifs <;> decide
    have b : 33 / 32 ≤ lw 4096 0 := by grw [lw, fx_two, ← Real.add_one_le_exp, fx_ln, ← Real.log_two_gt_d9]; /-> ⊢ 33 / 32 ≤ 0.6931471803 * (↑4096 / 65536 + ↑0) + 1 -/ norm_num
    have c : lw 0 (5 : ℕ) * lw 0 (e - 1118) ≤ lw 0 (e - dg_eps Lev - 1023) ∧ lw 4096 0 * lw 0 (e - dg_eps Lev - 1023) ≤ lw last (-1024) := by simp only [last, R n, if_neg n]; /-> ⊢ … ∧ … ≤ lw (↑(4096 + 65536 * (e + 1 + (if 3 < M.bound k 8 g % 8 then 7 else 9) * min (M.out k) 1 - dg_eps (M.bound k 8 g % 8)))) (-1024) -/ logs a
    grw [lw_nat, ← b] at c; /-> c : 2 ^ 5 * lw 0 (↑e - 1118) ≤ … ∧ 33 / 32 * … ≤ lw (↑last) (-1024) -/ linarith only [c]
  have Z {X Y} (h : X ≤ 0) : X + (if t = 0 then 0 else rnd e 0 Y + lw 0 (e - dg_eps Lev - 1023)) ≤ lw last (-1024) := by
    grw [h]; /-> ⊢ (0 + if t = 0 then 0 else rnd e 0 Y + lw 0 (↑e - ↑(dg_eps (M.bound k 8 g % 8)) - 1023)) ≤ lw (↑last) (-1024) -/ split_ifs with h <;> [simp [lw_pos.le]; (grw [← L h, rnd]; /-> R : ¬t = 0 → h✝¹ = M.bound k 8 g ∧ E = e ∧ M.get p k 0 c = M.bound k 0 c;  h : ¬t = 0  ⊢ 0 + ((if Y = 0 then lw 0 (↑e - 1118) else ↑0 * 10.05 * lw 0 (↑e + ↑Y - 1114)) + …) ≤ lw 0 (↑e - 1118) + lw 0 (↑e - ↑(dg_eps (M.bound k 8 g % 8)) - 1023) -/ split <;> simp [lw_pos.le])]
  rw [if_neg (c := _ ∧ _) fun k => on ⟨k.1, (R k.1).1 ▸ k.2⟩]
  --> ⊢ … ≤ lw (↑(if M.nL k ≤ l then last else …)) (-1024)
  by_cases a : M.nL k ≤ l
  --> a : M.nL k ≤ l
  · simp only [cnt, tot, if_pos a, (if_pos a).mp I]; /-> ⊢ (|0 * (↑t / 8) - 0| + if t = 0 then 0 else rnd e 0 (if 0 ≤ 2048 then d else 90) + …) ≤ lw (↑last) (-1024) -/ exact Z (by simp)
  --> a : ¬M.nL k ≤ l
  have Q (n : ¬M.nK k = 0) : g1 = Rw 0 0 ∧ M.RO (a1 + W) = Rw 0 W := by simp only [g1, a1, r1, n0, if_neg n]; /-> ⊢ M.RO (M.LR l0 / 4096 + M.LR l0 % 4096 * l) = … ∧ M.RO (M.LR l0 / 4096 + M.LR l0 % 4096 * l + W) = … -/ exact ⟨rfl, rfl⟩
  have eN : cnt M k c l = N := by
    rw [cnt, if_neg a, card_eq_sum_ones, ← (F.loop hc l).2 (fun s => Rw s Spn - Rw s 0) (fun _ _ => 1) (by simp)]
    --> ⊢ (if M.nK k = 0 then 1 else if M.span (M.cl_o k + c) = M.nK k then M.rowat l (M.lk_o (M.cl_o k + c)) 0 (M.span (M.cl_o k + c)) - M.rowat l (M.lk_o (M.cl_o k + c)) 0 0 else ∑ s ∈ range (M.nK k), (M.rowat l (M.lk_o (M.cl_o k + c)) s (M.span (M.cl_o k + c)) - M.rowat l (M.lk_o (M.cl_o k + c)) s 0)) = N
    exact ite_congr rfl (fun _ => rfl) fun n => by simp only [Q n]; /-> n : ¬n0 = 0  ⊢ (if M.span (M.cl_o k + c) = M.nK k then … else …) = if W = n0 then M.rowat l (M.lk_o (M.cl_o k + c)) 0 W - M.rowat l (M.lk_o (M.cl_o k + c)) 0 0 else ∑ j ∈ range n0, (M.rowat l l0 j W - M.rowat l l0 j 0) -/ rfl
  have K : (N = 0 → |tot M z k c j l X * (t / 8) - X| ≤ 0) ∧ |tot M z k c j l X * (t / 8) - X| ≤ lw y (-1024) := by
    rw [← eN]
    --> ⊢ (cnt M k c l = 0 → …) ∧ …
    obtain ⟨-, n, S⟩ | ⟨-, n, S⟩ := I.cases.resolve_left (a ·.1) <;> simp only [tot, cnt, y, n0, a, n, ite_not, ↓reduceIte]
    --> n : ¬M.nK k = 0;  S : Sums (M.nK k) (Term M z k c j l) X
    --> ⊢ (#(items M k c l) = 0 → |(∑ x ∈ items M k c l, iy M z k c j x.fst x.snd) * (↑t / 8) - X| ≤ 0) ∧ |(∑ x ∈ items M k c l, iy M z k c j x.fst x.snd) * (↑t / 8) - X| ≤ lw (↑(M.sums p l l0 (M.nK k) W b1 gap g1 N extra)) (-1024)
    · obtain ⟨A, B⟩ := F.rows hc S
      --> A : ∀ x ∈ items M k c l, Item M z k c j x.fst x.snd
      --> B : ∀ (t : ℕ), t = 0 ∨ t = 8 → |(∑ x ∈ items M k c l, iy M z k c j x.fst x.snd) * (↑t / 8) - X| ≤ ∑ x ∈ items M k c l, ib M t k c j x.fst x.snd
      refine ⟨fun h => (B t T).trans (by rw [card_eq_zero.1 h, sum_empty]), sums_le F.H fun u => ?_⟩
      --> u : ℕ  ⊢ … ≤ ↑(huge (M.quick p l l0 (M.nK k) W b1 gap g1 N u)) * lw (↑u) (-2239)
      have : M.quick p l l0 (M.nK k) W b1 gap g1 N u = _ := .trans ?_ ((F.loop hc l).2 (fun s => M.part1 p b1 gap s (Rw s 0) (Rw s Spn - Rw s 0) u) _ fun _ => rfl)
      --> this : M.quick p l l0 (M.nK k) W b1 gap g1 N u = ∑ x ∈ items M k c l, M.absgroup p gap u (3 * M.nM + M.rowat l (M.lk_o (M.cl_o k + c)) (if M.span (M.cl_o k + c) = 1 then x.fst else 0) 0) ((b1 + 3 * if M.span (M.cl_o k + c) = 1 then x.fst else 0) + 2) (x.snd - M.rowat l (M.lk_o (M.cl_o k + c)) (if M.span (M.cl_o k + c) = 1 then x.fst else 0) 0)
      grw [B t T, this, ← huge_sum, Nat.cast_sum, sum_mul]
      --> ⊢ ∑ x ∈ items M k c l, ib M t k c j x.fst x.snd ≤ ∑ i ∈ items M k c l, ↑(huge (M.absgroup p gap u (3 * M.nM + M.rowat l (M.lk_o (M.cl_o k + c)) (if M.span (M.cl_o k + c) = 1 then i.fst else 0) 0) ((b1 + 3 * if M.span (M.cl_o k + c) = 1 then i.fst else 0) + 2) (i.snd - M.rowat l (M.lk_o (M.cl_o k + c)) (if M.span (M.cl_o k + c) = 1 then i.fst else 0) 0))) * lw (↑u) (-2239)
      · exact sum_le_sum fun x h => (A x h).abs (Nat.add_sub_cancel' ((F.loop hc l).1 x h)) T hp
      exact ite_congr rfl (fun h => by simp only [N, n0, if_neg n, if_pos (c := W = _) h, Q n]; rfl) fun _ => rfl
    --> n : M.nK k = 0
    --> S : if M.kinds k = 0 then |X| ≤ lw 0 (-1) ∧ X = ↑(st_inp M.dr M.J M.rep z (M.sheet k) l i) / 2 ^ 64 - 1 / 2 else X = 0
    --> ⊢ (1 = 0 → |X * (↑t / 8) - X| ≤ 0) ∧ |X * (↑t / 8) - X| ≤ lw (↑(if t ≠ 0 ∨ M.kinds k ≠ 0 then 0 else 67043328 + st_seed M.J M.test (M.sheet k) c)) (-1024)
    refine ⟨nofun, ?_⟩
    --> ⊢ |X * (↑t / 8) - X| ≤ lw (↑(if t ≠ 0 ∨ M.kinds k ≠ 0 then 0 else 67043328 + st_seed M.J M.test (M.sheet k) c)) (-1024)
    obtain rfl | rfl := T; swap; /-> on : ¬(8 ≠ 0 ∧ M.bound k 8 g % 8 = 0);  hp : M.start k (8 + 2) ≤ p;  R : ¬8 = 0 → h = M.bound k 8 g ∧ E = e ∧ M.get p k 0 c = M.bound k 0 c;  L : ¬8 = 0 → lw 0 (↑e - 1118) + lw 0 (↑e - ↑(dg_eps (M.bound k 8 g % 8)) - 1023) ≤ lw (↑last) (-1024);  Z : ∀ {X : ℝ} {Y : ℕ}, X ≤ 0 → (X + if 8 = 0 then 0 else …) ≤ lw (↑last) (-1024)  ⊢ |X * (↑8 / 8) - X| ≤ lw (↑(if 8 ≠ 0 ∨ M.kinds k ≠ 0 then 0 else …)) (-1024) -/ · simp [lw_pos.le]
    --> on : ¬(0 ≠ 0 ∧ M.bound k 8 g % 8 = 0);  hp : M.start k (0 + 2) ≤ p
    --> R : ¬0 = 0 → h = M.bound k 8 g ∧ E = e ∧ M.get p k 0 c = M.bound k 0 c
    --> L : ¬0 = 0 → lw 0 (↑e - 1118) + lw 0 (↑e - ↑(dg_eps (M.bound k 8 g % 8)) - 1023) ≤ lw (↑last) (-1024)
    --> Z : ∀ {X : ℝ} {Y : ℕ}, X ≤ 0 → (X + if 0 = 0 then 0 else …) ≤ lw (↑last) (-1024)
    --> ⊢ |X * (↑0 / 8) - X| ≤ lw (↑(if 0 ≠ 0 ∨ M.kinds k ≠ 0 then 0 else …)) (-1024)
    split_ifs at S with h; swap; /-> R : ¬0 = 0 → h✝ = M.bound k 8 g ∧ E = e ∧ M.get p k 0 c = M.bound k 0 c;  h : ¬M.kinds k = 0;  S : X = 0 -/ · simp [S, lw_pos.le]
    --> R : ¬0 = 0 → h✝ = M.bound k 8 g ∧ E = e ∧ M.get p k 0 c = M.bound k 0 c;  h : M.kinds k = 0
    --> S : |X| ≤ lw 0 (-1) ∧ X = ↑(st_inp M.dr M.J M.rep z (M.sheet k) l i) / 2 ^ 64 - 1 / 2
    simp [h]; grw [S.1]; /-> ⊢ lw 0 (-1) ≤ lw (67043328 + ↑(st_seed M.J M.test (M.sheet k) c)) (-1024) -/ logs
  rw [if_neg a, eN]
  --> ⊢ (|tot M z k c j l X * (↑t / 8) - X| + if t = 0 then 0 else rnd e N (if N ≤ 2048 then d else 90) + …) ≤ lw (↑(if N = 0 then last else if t = 0 then y else dg_lse y extra)) (-1024)
  by_cases n : N = 0
  --> n : N = 0
  · rw [if_pos n, n]; /-> ⊢ (|tot M z k c j l X * (↑t / 8) - X| + if t = 0 then 0 else rnd e 0 (if 0 ≤ 2048 then d else 90) + …) ≤ lw (↑last) (-1024) -/ exact Z (K.1 n)
  --> n : ¬N = 0
  by_cases b : t = 0 <;> simp only [if_neg n, extra] <;> [rw [if_pos b, if_pos b, add_zero]; simp only [if_neg b, d', R b, hd, rnd]]
  --> b : t = 0  ⊢ |tot M z k c j l X * (↑t / 8) - X| ≤ lw (↑y) (-1024)
  · exact K.2
  --> b : ¬t = 0
  --> ⊢ |tot M z k c j l X * (↑t / 8) - X| + ((if (if N ≤ 2048 then d else 90) = 0 then lw 0 (↑e - 1118) else ↑N * 10.05 * lw 0 (↑e + ↑(if N ≤ 2048 then d else 90) - 1114)) + …) ≤ lw (↑(dg_lse y (if (if N ≤ 2048 then d else 90) = 0 then last else dg_lse (65536 * ((e + if N ≤ 2048 then d else 90) - 87) + (24576 + dg_lg (N - 1))) last))) (-1024)
  refine lse_lw F.H K.2 ?_
  --> ⊢ … + … ≤ lw (↑…) (-1024)
  have : 10.05 ≤ lw 24576 0 * lw 0 (3 : ℕ) := by grw [lw_nat, lw, fx_two, ← Real.add_one_le_exp, fx_ln, ← Real.log_two_gt_d9]; /-> ⊢ 10.05 ≤ (0.6931471803 * (↑24576 / 65536 + ↑0) + 1) * 2 ^ 3 -/ norm_num
  generalize N = n
  --> n : ℕ
  --> ⊢ (if (if n ≤ 2048 then d else 90) = 0 then lw 0 (↑e - 1118) else ↑n * 10.05 * lw 0 (↑e + ↑(if n ≤ 2048 then d else 90) - 1114)) + … ≤ lw (↑(if (if n ≤ 2048 then d else 90) = 0 then last else dg_lse (65536 * ((e + if n ≤ 2048 then d else 90) - 87) + (24576 + dg_lg (n - 1))) last)) (-1024)
  generalize ite (n ≤ 2048) _ 90 = d
  --> hd : dg_drop (M.bound k 8 g % 8) (e + (M.bound k 8 g / 8 + M.bound k 0 c) / 16) = d✝
  --> ⊢ (if d = 0 then lw 0 (↑e - 1118) else ↑n * 10.05 * lw 0 (↑e + ↑d - 1114)) + … ≤ lw (↑(if d = 0 then last else dg_lse (65536 * (e + d - 87) + (24576 + dg_lg (n - 1))) last)) (-1024)
  split; /-> h✝ : d = 0  ⊢ lw 0 (↑e - 1118) + lw 0 (↑e - ↑(dg_eps (M.bound k 8 g % 8)) - 1023) ≤ lw (↑last) (-1024) -/ · exact L b
  --> h✝ : ¬d = 0  ⊢ ↑n * 10.05 * lw 0 (↑e + ↑d - 1114) + … ≤ lw (↑(dg_lse … last)) (-1024)
  refine lse_lw F.H ?_ (le_of_add_le_of_nonneg_right (L b) lw_pos.le)
  --> ⊢ ↑n * 10.05 * lw 0 (↑e + ↑d - 1114) ≤ lw (↑(65536 * (e + d - 87) + (24576 + dg_lg (n - 1)))) (-1024)
  grw [this, lg_lw (m := n) (n := n - 1) F.H le_tsub_add]; /-> ⊢ lw (↑(dg_lg (n - 1))) 0 * (lw 24576 0 * lw 0 ↑3) * lw 0 (↑e + ↑d - 1114) ≤ … -/ logs

theorem Inp.mag (I : Inp M z k c j l i X) (F : Fwd M k) (T : t = 0 ∨ t = 8 ∧ M.bound k 8 (l / 8) % 8 = 0) (hc : c < M.nC k) (hl : l < 8 * M.nG k) :
    |X| ≤ lw (M.bound k (t + 2) (8 * M.nG k * c + l)) (-1024) := by
  wlog e : t = 0
  --> this : ∀ {M : Mach} {c i j k l t z : ℕ} {X : ℝ}, Inp M z k c j l i X → Fwd M k → t = 0 ∨ t = 8 ∧ M.bound k 8 (l / 8) % 8 = 0 → c < M.nC k → l < 8 * M.nG k → t = 0 → |X| ≤ lw (↑(M.bound k (t + 2) (8 * M.nG k * c + l))) (-1024)
  --> e : ¬t = 0
  · obtain ⟨rfl, o⟩ := T.resolve_left e
    --> o : M.bound k 8 (l / 8) % 8 = 0;  T : 8 = 0 ∨ 8 = 8 ∧ M.bound k 8 (l / 8) % 8 = 0;  e : ¬8 = 0
    --> ⊢ |X| ≤ lw (↑(M.bound k (8 + 2) (8 * M.nG k * c + l))) (-1024)
    obtain ⟨p, hp, e⟩ := F.raw_eq (.inr rfl) hc hl
    --> p : ℕ;  hp : M.start k (8 + 2) ≤ p
    --> e : M.bound k (8 + 2) (8 * M.nG k * c + l) = M.raw p (8 * M.nG k * c + l) k 8 c l
    simpa [e, Mach.raw, F.rd hp 8 8 (show l / 8 < M.nG k by omega), o, F.rd hp 2 2 (grid hc hl).1] using this I F (.inl rfl) hc hl rfl
  --> e : t = 0
  subst e
  --> T : 0 = 0 ∨ 0 = 8 ∧ M.bound k 8 (l / 8) % 8 = 0
  --> ⊢ |X| ≤ lw (↑(M.bound k (0 + 2) (8 * M.nG k * c + l))) (-1024)
  simpa using I.raw F (.inl rfl) (·.1 rfl) hc hl rfl rfl rfl

variable (I : Inp M z k c j (8 * g + l) i X) (G : Grp M z k g) (hc : c < M.nC k) (hl : l < 8)
    (hi : M.IN (M.se_o k + i) / 65536 = M.cl_o k + c ∧ M.IN (M.se_o k + i) % 65536 = j)
    (ha : a / 16 % 256 = min (M.nL k - 8 * g) 8 ∧ a / 4096 % 16777216 = Gid ∧ a % 8 = Lev) (he : Rho + dg_up (M.bound k 3 c) = e)
include I G hc hl hi ha he

theorem Inp.digit (hd : dg_drop Lev (e + (M.bound k 8 g / 8 + M.bound k 0 c) / 16) = d) (hp : Base ≤ p ∧ p / 16 / M.nV = z) :
    Digit d w (tot M z k c j (8 * g + l) X * lw (-0) (-(e - 1024))) (cnt M k c (8 * g + l) * 10.05) (M.digits p a (M.se_o k + i) l w) := by
  have P := G.H.plan a (M.cl_o k + c)
  --> P : M.plan a (M.cl_o k + c) = let gw := M.GW (a / 4096 % 16777216); let cw := M.CW (M.cl_o k + c); let E := gw / 1048576 % 4096 + cw % 4096; let need := E + (gw / 8 % 131072 + cw / 4096) / 16; 4294967296 * (gw / 4294967296) + 128 * E + dg_drop (a % 8) need
  simp only [ha, G.gw G.hg, G.cw hc, he, hd] at P
  --> P : M.plan a (M.cl_o k + c) = 4294967296 * g + 128 * e + d
  have L : d ≤ 85 ∧ e < 8192 := ⟨by rw [← hd, dg_drop]; exact inf_le_right, by rw [← he, ← (G.gw G.hg).2.2.1, ← (G.cw hc).2]; clear * -; /-> ⊢ M.GW (M.gr_o k + g) / 1048576 % 4096 + M.CW (M.cl_o k + c) % 4096 < 8192 -/ omega⟩
  generalize ep : M.plan .. = n at P
  --> n : ℕ;  ep : M.plan a (M.cl_o k + c) = n;  P : n = 4294967296 * g + 128 * e + d
  replace P : n % 128 = d ∧ n / 128 % 33554432 = e ∧ n / 4294967296 = g := by clear * - P L; omega
  simp only [Mach.digits, ha, hi, ep, P, (ite_eq_right_iff.2 fun h => (Nat.div_eq_of_lt h).symm).trans hp.2, G.H.lk_n, G.cl hc, ← dp.eq_1,
    show min (M.nL k - 8 * g) 8 ≤ l ↔ M.nL k ≤ 8 * g + l by clear * - hl; omega]
  refine ⟨_, rfl, ite_prop_iff_and.2 ⟨fun h => if_pos (.inr h), fun h => ?_⟩⟩
  --> h : ¬(w < 58 ∧ (if w = 0 then 1 else 38) ≤ d)  ⊢ (long)
  simp only [h, or_false]; clear ha he hd P L h ep
  generalize dp d _ = d, 8 * g + l = l at I ⊢
  --> hl : l✝ < 8;  I : Inp M z k c j l i X  ⊢ (long)
  generalize ec : 1171 + e + d = cut
  --> cut : ℕ;  ec : 1171 + e + d = cut  ⊢ (long)
  rw [mul_assoc, mul_div_assoc, show _ / 2 ^ d = lw 0 (2305 - cut) by rw [div_eq_iff (by simp), ← lw_nat, ← lw_nat]; /-> ⊢ lw (-0) (-(↑e - 1024)) * lw 0 ↑110 = lw 0 (2305 - ↑cut) * lw 0 ↑d -/ logs ec]
  have K (s) (P : ℕ → Prop) [DecidablePred P] (f : ℕ → ℕ → ℕ) {n} : 17732923532771328 + (if P s then 281474976710656 else dg_one (∑ u ∈ range n, f s u) n)
      ≡ ∑ u ∈ range n, (17732923532771328 + if P s then 281474976710656 else f s u) [MOD 2 ^ 54] := by
    split; /-> h✝ : P s  ⊢ 17732923532771328 + 281474976710656 ≡ ∑ x ∈ range n, (17732923532771328 + 281474976710656) [MOD 2 ^ 54] -/ exacts [.trans (by decide) (Nat.ModEq.sum_zero fun _ _ => by decide).symm, M54.one fun _ => rfl]
  obtain ⟨a, -⟩ | ⟨a, n, S⟩ | ⟨a, n, S⟩ := I.cases <;> simp only [tot, cnt, a, ite_not, ↓reduceIte]
  --> a : M.nL k ≤ l  ⊢ M54 0 (0 * lw 0 (2305 - ↑cut)) (↑0 * 10.05)
  · exact .zero (by simp)
  --> a : ¬M.nL k ≤ l;  n : ¬M.nK k = 0;  S : Sums (M.nK k) (Term M z k c j l) X  ⊢ (long)
  · simp only [if_neg n]; rw [sum_mul]
    --> ⊢ M54 (17732923532771328 + if M.span (M.cl_o k + c) = M.nK k then M.vlink p (M.IN (M.se_o k + i)) cut z (M.lk_o (M.cl_o k + c)) (M.span (M.cl_o k + c)) l 0 else dg_one (∑ x ∈ range (M.nK k), M.vlink p (M.IN (M.se_o k + i)) cut z (M.lk_o (M.cl_o k + c)) (M.span (M.cl_o k + c)) l x) (M.nK k)) (∑ i ∈ items M k c l, iy M z k c j i.fst i.snd * lw 0 (2305 - ↑cut)) (↑(#(items M k c l)) * 10.05)
    refine (M54.sum fun x h => ((G.rows hc S).1 x h).near (Nat.add_sub_cancel' ((G.loop hc l).1 x h)) hp.1 (hi.2 ▸ Nat.mod_lt _ (by decide)) rfl rfl).mod ?_
    let w s := (fun a => a + 16384 * (a % 1024 * j)) (if Spn = 1 then M.LV (z * M.nX + (M.lk_o (M.cl_o k + c) + s)) else 67108864 * (z * M.nX + M.lk_o (M.cl_o k + c)) + 1024 * j)
    replace K (s) := @K s (Spn = 1 ∧ w · % 1024 = 0) _ (fun s => M.group p (4294967296 * cut + Rw s 0) (w s)) (Rw s Spn - Rw s 0)
    have L := (G.loop hc l).2 _ (fun s u => 17732923532771328 + if Spn = 1 ∧ w s % 1024 = 0 then 281474976710656 else M.group p (4294967296 * cut + Rw s 0) (w s) u) fun _ => rfl
    refine .trans ?_ (congrArg (· % 2 ^ 54) L)
    by_cases h : Spn = M.nK k <;> [rw [if_pos h, if_pos h]; rw [if_neg h, if_neg h]] <;> simp only [Mach.vlink, hi]
    --> h : M.span (M.cl_o k + c) = M.nK k  ⊢ (long)
    exacts [K 0, M54.one K]
  --> a : ¬M.nL k ≤ l;  n : M.nK k = 0
  --> S : if M.kinds k = 0 then |X| ≤ lw 0 (-1) ∧ X = ↑(st_inp M.dr M.J M.rep z (M.sheet k) l i) / 2 ^ 64 - 1 / 2 else X = 0
  --> ⊢ (long)
  clear K
  simp only [G.H.span, G.H.lk_n, G.cl hc, n, Nat.reduceLT, false_and, one_ne_zero, ↓reduceIte, G.H.input, G.gr G.hg, Nat.add_sub_cancel_left]
  --> ⊢ M54 (if M.kinds k = 0 ∧ cut - 4 < 2298 then dg_sh (st_inp M.dr M.J M.rep z (M.sheet k) l i) (2298 - (cut - 4)) + dg_shl 3 (2298 - (cut - 4)) else 0) (X * lw 0 (2305 - ↑cut)) (↑1 * 10.05)
  split_ifs with h
  --> h : M.kinds k = 0 ∧ cut - 4 < 2298
  --> ⊢ M54 (… + dg_shl 3 (2298 - (cut - 4))) (X * lw 0 (2305 - ↑cut)) (↑1 * 10.05)
  · refine ((M54.sh ..).add ((M54.self 3).shl _)).mono ?_
    --> ⊢ |(↑… / 2 ^ 61 - 7) * 2 ^ (2298 - (cut - 4)) + ↑3 * 2 ^ (2298 - (cut - 4)) - X * lw 0 (2305 - ↑cut)| ≤ ↑1 * 10.05 - (1 + 0 * 2 ^ (2298 - (cut - 4)))
    rw [((if_pos h.1).mp S).2, show lw 0 (2305 - cut) = lw 0 (3 : ℕ) * lw 0 (2298 - (cut - 4) : ℕ) by logs h ec, lw_nat, lw_nat, sub_eq_zero_of_eq (a := _ + _) (by push_cast; ring)]; /-> ⊢ |0| ≤ ↑1 * 10.05 - (1 + 0 * 2 ^ (2298 - (cut - 4))) -/ norm_num
  --> h : ¬(M.kinds k = 0 ∧ cut - 4 < 2298)  ⊢ M54 0 (X * lw 0 (2305 - ↑cut)) (↑1 * 10.05)
  refine .zero ?_
  --> ⊢ |X * lw 0 (2305 - ↑cut)| ≤ ↑1 * 10.05
  split_ifs at S with k
  --> G : Grp M z k✝ g;  hc : c < M.nC k✝
  --> hi : M.IN (M.se_o k✝ + i) / 65536 = M.cl_o k✝ + c ∧ M.IN (M.se_o k✝ + i) % 65536 = j
  --> hp : 16 * (z * M.nV + M.ch_o (2 * (M.gr_o k✝ + g))) ≤ p ∧ p / 16 / M.nV = z;  I : Inp M z k✝ c j l i X
  --> a : ¬M.nL k✝ ≤ l;  n : M.nK k✝ = 0;  h : ¬(M.kinds k✝ = 0 ∧ cut - 4 < 2298);  k : M.kinds k✝ = 0
  --> S : |X| ≤ lw 0 (-1) ∧ X = ↑(st_inp M.dr M.J M.rep z (M.sheet k✝) l i) / 2 ^ 64 - 1 / 2
  · grw [abs_mul_le S.1 (abs_of_pos lw_pos).le, show _ * lw .. ≤ lw 0 (2 : ℕ) by logs h k, lw_nat]; /-> ⊢ 2 ^ 2 ≤ ↑1 * 10.05 -/ norm_num
  --> G : Grp M z k✝ g;  hc : c < M.nC k✝
  --> hi : M.IN (M.se_o k✝ + i) / 65536 = M.cl_o k✝ + c ∧ M.IN (M.se_o k✝ + i) % 65536 = j
  --> hp : 16 * (z * M.nV + M.ch_o (2 * (M.gr_o k✝ + g))) ≤ p ∧ p / 16 / M.nV = z;  I : Inp M z k✝ c j l i X
  --> a : ¬M.nL k✝ ≤ l;  n : M.nK k✝ = 0;  h : ¬(M.kinds k✝ = 0 ∧ cut - 4 < 2298);  k : ¬M.kinds k✝ = 0
  --> S : X = 0
  · norm_num [S]

theorem Inp.near : ∃ ε ≥ 0, ε + lw 0 (e - dg_eps Lev - 1023) ≤ lw (M.bound k (8 + 2) (8 * M.nG k * c + (8 * g + l))) (-1024) ∧
    (|X * lw (-0) (-(e - 1024))| ≤ 1 - 1 / 2 ^ 20 → ∀ p q, Base ≤ p ∧ p / 16 / M.nV = z → Base ≤ q ∧ q / 16 / M.nV = z →
      |val (tp (M.digits p a (M.se_o k + i) l 58) (M.fine q a (M.se_o k + i) l)) (M.fine q a (M.se_o k + i) l) - X * lw (-0) (-(e - 1024))| ≤ ε * lw (-0) (-(e - 1024))) := by
  have R := I.raw G.toFwd (.inr rfl) (G.on ·.2) hc (grid G.hg hl).1 (grid G.hg hl).2.1 he rfl
  --> R : (|tot M z k c j (8 * g + l) X * (↑8 / 8) - X| + if 8 = 0 then 0 else rnd e (cnt M k c (8 * g + l)) (if cnt M k c (8 * g + l) ≤ 2048 then dg_drop (M.bound k 8 g % 8) (e + (M.bound k 8 g / 8 + M.bound k 0 c) / 16) else 90) + lw 0 (↑e - ↑(dg_eps (M.bound k 8 g % 8)) - 1023)) ≤ lw (↑(M.bound k (8 + 2) (8 * M.nG k * c + (8 * g + l)))) (-1024)
  have D {p w} := I.digit (p := p) (w := w) G hc hl hi ha he rfl
  --> D : ∀ {p w : ℕ}, 16 * (z * M.nV + M.ch_o (2 * (M.gr_o k + g))) ≤ p ∧ p / 16 / M.nV = z → Digit (dg_drop (M.bound k 8 g % 8) (e + (M.bound k 8 g / 8 + M.bound k 0 c) / 16)) w (tot M z k c j (8 * g + l) X * lw (-0) (-(↑e - 1024))) (↑(cnt M k c (8 * g + l)) * 10.05) (M.digits p a (M.se_o k + i) l w)
  clear * - R D
  generalize dg_drop .. = d, cnt .. = n, tot .. = Y at R D
  --> d n : ℕ;  Y : ℝ
  --> R : (|Y * (↑8 / 8) - X| + if 8 = 0 then 0 else rnd e n (if n ≤ 2048 then d else 90) + …) ≤ …
  --> D : ∀ {p w : ℕ}, … → Digit d w (Y * lw (-0) (-(↑e - 1024))) (↑n * 10.05) (M.digits p a (M.se_o k + i) l w)
  rw [if_neg (by decide), ← add_assoc, Nat.cast_ofNat, div_self (by simp), mul_one] at R
  --> R : |Y - X| + … + … ≤ …
  refine ⟨_, by rw [rnd]; positivity, R, fun h p q hp hq => ?_⟩
  --> h : |X * lw (-0) (-(↑e - 1024))| ≤ 1 - 1 / 2 ^ 20;  p q : ℕ
  --> hp : 16 * (z * M.nV + M.ch_o (2 * (M.gr_o k + g))) ≤ p ∧ p / 16 / M.nV = z
  --> hq : 16 * (z * M.nV + M.ch_o (2 * (M.gr_o k + g))) ≤ q ∧ q / 16 / M.nV = z
  --> ⊢ … ≤ (|Y - X| + rnd e n (if n ≤ 2048 then d else 90)) * lw (-0) (-(↑e - 1024))
  rw [add_mul]
  --> ⊢ … ≤ |Y - X| * lw (-0) (-(↑e - 1024)) + … * lw (-0) (-(↑e - 1024))
  split_ifs with k
  --> R : … + lw 0 (↑e - ↑(dg_eps (M.bound k✝ 8 g % 8)) - 1023) ≤ lw (↑(M.bound k✝ (8 + 2) (8 * M.nG k✝ * c + (8 * g + l)))) (-1024)
  --> D : ∀ {p w : ℕ}, 16 * (z * M.nV + M.ch_o (2 * (M.gr_o k✝ + g))) ≤ p ∧ p / 16 / M.nV = z → Digit d w (Y * lw (-0) (-(↑e - 1024))) (↑n * 10.05) (M.digits p a (M.se_o k✝ + i) l w)
  --> hp : 16 * (z * M.nV + M.ch_o (2 * (M.gr_o k✝ + g))) ≤ p ∧ p / 16 / M.nV = z
  --> hq : 16 * (z * M.nV + M.ch_o (2 * (M.gr_o k✝ + g))) ≤ q ∧ q / 16 / M.nV = z;  k : n ≤ 2048
  --> ⊢ |val (tp (M.digits p a (M.se_o k✝ + i) l 58) (M.fine q a (M.se_o k✝ + i) l)) (M.fine q a (M.se_o k✝ + i) l) - X * lw (-0) (-(↑e - 1024))| ≤ |Y - X| * lw (-0) (-(↑e - 1024)) + rnd e n d * lw (-0) (-(↑e - 1024))
  · refine ((D hp).join (D hq) (D hq) (by grw [k]; norm_num) h).trans_eq ?_
    --> ⊢ |Y * lw (-0) (-(↑e - 1024)) - X * lw (-0) (-(↑e - 1024))| + (if d = 0 then 1 / 16 else ↑n * 10.05 * 2 ^ d) / 2 ^ 90 = …
    rw [← sub_mul, abs_mul, abs_of_pos lw_pos, rnd, add_right_inj, div_eq_iff (by simp)]
    --> ⊢ … = (if d = 0 then lw 0 (↑e - 1118) else ↑n * 10.05 * lw 0 (↑e + ↑d - 1114)) * lw (-0) (-(↑e - 1024)) * 2 ^ 90
    split
    --> h✝ : d = 0  ⊢ 1 / 16 = lw 0 (↑e - 1118) * lw (-0) (-(↑e - 1024)) * 2 ^ 90
    · rw [div_eq_iff (by simp), show (16 : ℝ) = 2 ^ 4 by norm_num, ← pow_zero 2]; simp only [← lw_nat]; /-> ⊢ lw 0 ↑0 = lw 0 (↑e - 1118) * lw (-0) (-(↑e - 1024)) * lw 0 ↑90 * lw 0 ↑4 -/ logs
    --> h✝ : ¬d = 0
    --> ⊢ ↑n * 10.05 * 2 ^ d = ↑n * 10.05 * lw 0 (↑e + ↑d - 1114) * lw (-0) (-(↑e - 1024)) * 2 ^ 90
    · simp only [← lw_nat, mul_assoc]; congr 2; /-> ⊢ lw 0 ↑d = lw 0 (↑e + ↑d - 1114) * (lw (-0) (-(↑e - 1024)) * lw 0 ↑90) -/ logs
  --> R : … + lw 0 (↑e - ↑(dg_eps (M.bound k✝ 8 g % 8)) - 1023) ≤ lw (↑(M.bound k✝ (8 + 2) (8 * M.nG k✝ * c + (8 * g + l)))) (-1024)
  --> D : ∀ {p w : ℕ}, 16 * (z * M.nV + M.ch_o (2 * (M.gr_o k✝ + g))) ≤ p ∧ p / 16 / M.nV = z → Digit d w (Y * lw (-0) (-(↑e - 1024))) (↑n * 10.05) (M.digits p a (M.se_o k✝ + i) l w)
  --> hp : 16 * (z * M.nV + M.ch_o (2 * (M.gr_o k✝ + g))) ≤ p ∧ p / 16 / M.nV = z
  --> hq : 16 * (z * M.nV + M.ch_o (2 * (M.gr_o k✝ + g))) ≤ q ∧ q / 16 / M.nV = z;  k : ¬n ≤ 2048
  --> ⊢ |val (tp (M.digits p a (M.se_o k✝ + i) l 58) (M.fine q a (M.se_o k✝ + i) l)) (M.fine q a (M.se_o k✝ + i) l) - X * lw (-0) (-(↑e - 1024))| ≤ |Y - X| * lw (-0) (-(↑e - 1024)) + rnd e n 90 * lw (-0) (-(↑e - 1024))
  rw [rnd, if_neg (by simp), mul_assoc]
  --> ⊢ … ≤ |Y - X| * lw (-0) (-(↑e - 1024)) + ↑n * 10.05 * (lw 0 (↑e + ↑90 - 1114) * lw (-0) (-(↑e - 1024)))
  grw [abs_sub, val_le tp_lt, h, ← abs_nonneg, ← not_le.1 k, show lw .. * _ = lw 0 (0 : ℕ) by logs, lw_nat]; /-> ⊢ 1 + (1 - 1 / 2 ^ 20) ≤ 0 * lw (-0) (-(↑e - 1024)) + ↑2048 * 10.05 * 2 ^ 0 -/ norm_num

end
end Potts.Fast.Rn
end

section -- Fast.Tab
/-! The table `M` holds the matrices (helper5). -/
namespace Potts.Fast
noncomputable section
open Numerics Finset
namespace Tab

variable {M : Mach} {a c e i j k l m n p r u w x y X : ℕ}

theorem idx_lt (h : i < m) (k : j < n) : n * i + j < n * m := by nlinarith

theorem within {N n o K} (H : Index N n o K) (h : j ≤ k ∧ k < m ∧ m ≤ N) (he : e < n k) :
    K (o k + e) = k ∧ o j ≤ o k + e ∧ o k + e < o m ∧ o m ≤ o N :=
  ⟨H.dec (h.2.1.trans_le h.2.2) he, le_add_right (H.mono h.1), H.lt h.2.1 he, H.mono h.2.2⟩

theorem len_spec (k i n x) : rw_len k i n ≤ x ∨ rw_ht (k + 16 * x) ≤ i ↔ n ≤ x ∨ rw_ht (k + 16 * x) ≤ i := by
  fun_induction rw_len k i n <;> grind

theorem sv_two : sv (2 * n) = n := by simp [sv, fx_sg]
theorem sv_add : sv (2 * n + x % 2) = fx_sg x * n := by simp only [sv, fx_sg, dm (x.mod_lt two_pos)]
theorem sv_sub : sv (if x ≤ y then 2 * (y - x) else 2 * (x - y) + 1) = y - x := by
  split <;> [rw [sv_two]; rw [@sv_add _ 1]] <;> rw [Nat.cast_sub (by omega)]
  --> h✝ : ¬x ≤ y  ⊢ fx_sg 1 * (↑x - ↑y) = ↑y - ↑x
  simp [fx_sg]

theorem aterm_eq (H : M.Ok) : ∑ w ∈ range 3, 1 / 2 ^ (42 * w + 40) * (M.aterm w x y j - 17592186044416 : ℝ) = sv (M.G (x + j)) / 2 ^ 62 * (sv (M.G (y + j)) / 2 ^ 62) := by
  have h := And.intro (H.G (x + j)) (H.G (y + j))
  --> h : M.G (x + j) < 2 ^ 64 ∧ M.G (y + j) < 2 ^ 64
  simp only [Mach.aterm, sv]
  generalize M.G (x + j) = x, M.G (y + j) = y at *
  --> h : x < 2 ^ 64 ∧ y < 2 ^ 64  ⊢ (long)
  have D {x} (h : x < 2 ^ 64) : ∃ a < 2 ^ 32, ∃ b < 2 ^ 31, x / 2 % 4294967296 = a ∧ x / 8589934592 = b ∧ x / 2 = a + 2 ^ 32 * b := ⟨_, by omega, _, by omega, rfl, rfl, by omega⟩
  obtain ⟨a, ha, b, hb, e1, e2, e3⟩ := D h.1
  --> a : ℕ;  ha : a < 2 ^ 32;  b : ℕ;  hb : b < 2 ^ 31;  e1 : x / 2 % 4294967296 = a
  --> e2 : x / 8589934592 = b;  e3 : x / 2 = a + 2 ^ 32 * b  ⊢ (long)
  obtain ⟨c, hc, d, hd, e4, e5, e6⟩ := D h.2
  --> c : ℕ;  hc : c < 2 ^ 32;  d : ℕ;  hd : d < 2 ^ 31;  e4 : y / 2 % 4294967296 = c
  --> e5 : y / 8589934592 = d;  e6 : y / 2 = c + 2 ^ 32 * d  ⊢ (long)
  have S (x y) := @sign_cast 17592186044416 0 x y
  --> S : ∀ (x y : ℕ), 0 + y ≤ 17592186044416 → ↑(17592186044416 + y - (0 + x % 2 * (2 * y))) = ↑17592186044416 - ↑0 + fx_sg x * ↑y
  --> ⊢ (long)
  have B := And.intro (And.intro (Nat.mul_lt_mul'' ha hc) (Nat.mul_lt_mul'' hb hd)) (add_lt_add (Nat.mul_lt_mul'' hb hc) (Nat.mul_lt_mul'' ha hd))
  --> B : (a * c < 2 ^ 32 * 2 ^ 32 ∧ b * d < 2 ^ 31 * 2 ^ 31) ∧ b * c + a * d < 2 ^ 31 * 2 ^ 32 + 2 ^ 32 * 2 ^ 31
  --> ⊢ (long)
  rw [e1, e2, e4, e5, e3, e6, div_mul_div_comm, mul_mul_mul_comm, ← Nat.cast_mul, show (a + _) * _ = a * c + 2 ^ 32 * (b * c + a * d) + 2 ^ 64 * (b * d) by ring]
  clear * - S B
  generalize a * c = p, b * c + a * d = q, b * d = r at *
  --> p q r : ℕ;  B : (p < 2 ^ 32 * 2 ^ 32 ∧ r < 2 ^ 31 * 2 ^ 31) ∧ q < 2 ^ 31 * 2 ^ 32 + 2 ^ 32 * 2 ^ 31
  --> ⊢ (long)
  simp only [sum_range_succ, sum_range_zero, zero_add, Nat.reduceEqDiff, ↓reduceIte] at S ⊢
  --> S : ∀ (x y : ℕ), y ≤ 17592186044416 → ↑(17592186044416 + y - x % 2 * (2 * y)) = ↑17592186044416 - ↑0 + fx_sg x * ↑y
  --> ⊢ (long)
  rw [S, S, S, sg_add, sg_mod, sg_mod]
  · conv_rhs => rw [← p.div_add_mod 4398046511104, ← r.div_add_mod 1048576, ← q.div_add_mod 1024, ← (q / 1024).div_add_mod 4398046511104, Nat.div_div_eq_div_mul]
    push_cast; ring
  --> ⊢ p % 4398046511104 + 4294967296 * (q % 1024) ≤ 17592186044416
  all_goals omega

variable (H : M.Ok)
include H

theorem is_two (k n) (h : k < 128 ∧ n = if k < 4 then 42 * k - 2 else k := by decide) : fl_is k (1 / 2 ^ n) = 1 := h.2 ▸ H.flat.pow.1 k h.1

theorem is_pow (h : fl_pow + k < fl_n) : fl_is (fl_pow + k) (fx_pow (k - 1024)) = 1 :=
  H.flat.pow.2.2.1 k (lt_of_add_lt_add_left (h.trans_eq H.flat.pow.2.1))

theorem claim_terms : Terms 2 63 (fl_pow + c / 2 % 2048) (M.eword a 1 c (min c 18446744073709551615)) (pg_word c) := by
  refine ⟨_, _, is_pow H (by rw [H.flat.pow.2.1]; omega), fun u _ => is_two H _ (63 + u) (by split <;> omega), fun u _ => ?_, ?_⟩ <;>
    simp only [Mach.eword, Nat.reduceLT, Nat.reduceEqDiff, ↓reduceIte, sum_range_succ, sum_range_zero, sv_add, pg_word, fx_ex, real_eq]
  --> u : ℕ;  x✝ : u < 2
  --> ⊢ (2 * if u = 1 then min c 18446744073709551615 % 2 else min c 18446744073709551615 / 2) + c % 2 < 2 ^ 64
  · split <;> omega
  --> ⊢ fx_sg c * (↑(min c 18446744073709551615) / 2 ^ 64 + ↑0 / 2 ^ 96) * fx_pow (↑(c / 2 % 2048) - 1024) = fx_pow (↑(c / 2 % 2048) - 1024) * (0 + 1 / 2 ^ (63 + 0) * (fx_sg c * ↑(min c 18446744073709551615 / 2)) + 1 / 2 ^ (63 + 1) * (fx_sg c * ↑(min c 18446744073709551615 % 2)))
  nth_rw 1 [← (min c _).div_add_mod 2]
  --> ⊢ fx_sg c * (↑(2 * (min c 18446744073709551615 / 2) + min c 18446744073709551615 % 2) / 2 ^ 64 + ↑0 / 2 ^ 96) * fx_pow (↑(c / 2 % 2048) - 1024) = …
  push_cast; /-> ⊢ fx_sg c * ((2 * ↑(min c 18446744073709551615 / 2) + ↑(min c 18446744073709551615 % 2)) / 2 ^ 64 + 0 / 2 ^ 96) * fx_pow (↑(c / 2 % 2048) - 1024) = fx_pow (↑(c / 2 % 2048) - 1024) * (0 + 1 / 2 ^ 63 * … + 1 / 2 ^ 64 * …) -/ ring

theorem lt_S (h : a < 16 := by omega) : a < yg_S := by have := H.space.size.1; /-> this : 32 ≤ yg_S -/ omega

variable (hX : X < 2) (hw : w < 16 * gt_nT M.s X)
include hX hw

theorem ar_lt : gt_r M.s X (w / 16) < sl_R := H.r_lt (by omega) (by omega)

theorem wit_row (ha : a < 16) (hu : u < yg_np (gt_r M.s X (w / 16)) a (w % 16)) (hi : i < wt_nI M.s a) :
    wit M.s M.G X e (w / 16) (w % 16) (pg_row M.s (gt_r M.s X (w / 16)) (w % 16) a u i) x =
    if x < wt_na M.s X e (w / 16) (w % 16) ∧ i < rw_ht (rw_key M.s X e w + a + 16 * x)
    then sv (M.G (8 * (rw_g_o (rw_key M.s X e w + a + 16 * x) - M.g0) + i * yg_np (gt_r M.s X (w / 16)) a (w % 16) + u)) / 2 ^ 62 else 0 := by
  simp only [wit, H.row_dec (ar_lt H hX hw) (lt_S H) (lt_S H) hu hi, rw_strip, rw_height, w.div_add_mod, H.g0, sv]

theorem f_terms (d e c i x) (hc : c < 2) (ha : a < 16) (hp : p < yg_np (gt_r M.s X (w / 16)) a (w % 16)) :
    let r := gt_r M.s X (w / 16); let n := yg_np r a (w % 16); let K := rw_key M.s X e w + a + 16 * x
    let v := if i < wt_nI M.s a then (√(wt_c M.s a i))⁻¹ * ∑ u ∈ range n, conv d (gt_q M.s) c a r (w % 16) p u * wit M.s M.G X e (w / 16) (w % 16) (pg_row M.s r (w % 16) a u i) x else 0
    if wt_nI M.s a ≤ i ∨ wt_na M.s X e (w / 16) (w % 16) ≤ x ∨ rw_ht K ≤ i then v = 0
    else Terms n (fl_cv (2 * (gt_q M.s - 29) + c) r a (w % 16) + n * p) (fl_c M.s 4 a + i) (fun u => M.G (8 * (rw_g_o K - M.g0) + i * n + u)) v := by
  dsimp only
  obtain hi | hi := le_or_gt (wt_nI M.s a) i
  --> hi : wt_nI M.s a ≤ i  ⊢ (long)
  · rw [if_pos (.inl hi), if_neg hi.not_gt]
  --> hi : i < wt_nI M.s a  ⊢ (long)
  rw [if_pos hi, sum_congr rfl fun u h => congrArg _ (wit_row H hX hw ha (mem_range.1 h) hi)]
  split_ifs <;> try omega
  --> h✝¹ : wt_nI M.s a ≤ i ∨ wt_na M.s X e (w / 16) (w % 16) ≤ x ∨ rw_ht (rw_key M.s X e w + a + 16 * x) ≤ i
  --> h✝ : ¬(x < wt_na M.s X e (w / 16) (w % 16) ∧ i < rw_ht (rw_key M.s X e w + a + 16 * x))
  --> ⊢ (√(wt_c M.s a i))⁻¹ * ∑ x ∈ range (yg_np (gt_r M.s X (w / 16)) a (w % 16)), conv d (gt_q M.s) c a (gt_r M.s X (w / 16)) (w % 16) p x * 0 = 0
  · simp
  --> h✝¹ : ¬(wt_nI M.s a ≤ i ∨ wt_na M.s X e (w / 16) (w % 16) ≤ x ∨ rw_ht (rw_key M.s X e w + a + 16 * x) ≤ i)
  --> h✝ : x < wt_na M.s X e (w / 16) (w % 16) ∧ i < rw_ht (rw_key M.s X e w + a + 16 * x)  ⊢ (long)
  refine ⟨_, conv d (gt_q M.s) c a (gt_r M.s X (w / 16)) (w % 16) p, (H.flat.mode _ H.hs a ha).2 4 (by omega) i hi, fun u hu => ?_, fun _ _ => H.G _, ?_⟩
  --> u : ℕ;  hu : u < yg_np (gt_r M.s X (w / 16)) a (w % 16)
  --> ⊢ fl_is (fl_cv (2 * (gt_q M.s - 29) + c) (gt_r M.s X (w / 16)) a (w % 16) + yg_np (gt_r M.s X (w / 16)) a (w % 16) * p + u) (conv d (gt_q M.s) c a (gt_r M.s X (w / 16)) (w % 16) p u) = 1
  · have r := ar_lt H hX hw
    --> r : gt_r M.s X (w / 16) < sl_R
    have l1 := (H.space.size.2 a (lt_S H) _ H.hs).1.resolve_right hi.ne_bot
    --> l1 : a < sl_L 0
    obtain ⟨-, _, -, _, _, l⟩ := H.flat.size
    --> left✝² : sl_L 0 ≤ sl_L 1;  left✝¹ : sl_L 2 = sl_L 0;  left✝ : sl_L 3 = sl_L 1
    --> l : ∀ r < sl_R, ∀ a < yg_S, ∀ m < yg_S, m ≤ a ∨ yg_np r a m = 0
    have l2 := ((l _ r a (lt_S H) _ (lt_S H)).resolve_right hp.ne_bot).trans_lt l1
    --> l2 : w % 16 < sl_L 0
    obtain ⟨_, _, -⟩ := H.net.view.2.2 _ H.hs
    --> left✝¹ : 29 ≤ gt_q M.s;  left✝ : gt_q M.s < 31
    have C (i h) := H.flat.cv i h _ r a (by interval_cases i <;> omega) _ l2 p hp u hu
    --> C : ∀ i < 4, fl_is (fl_cv i (gt_r M.s X (w / 16)) a (w % 16) + yg_np (gt_r M.s X (w / 16)) a (w % 16) * p + u) (sl_cv 0 i a (gt_r M.s X (w / 16)) (w % 16) p u) = 1 ∧ fl_is (fl_cv (i + 1 - i % 2 * 2) (gt_r M.s X (w / 16)) a (w % 16) + yg_np (gt_r M.s X (w / 16)) a (w % 16) * p + u) (sl_cv 1 i a (gt_r M.s X (w / 16)) (w % 16) u p) = 1
    cases d
    --> ⊢ fl_is … (conv false (gt_q M.s) c a (gt_r M.s X (w / 16)) (w % 16) p u) = 1
    · exact (C _ (by omega)).1
    --> ⊢ fl_is … (conv true (gt_q M.s) c a (gt_r M.s X (w / 16)) (w % 16) p u) = 1
    convert (C (2 * (gt_q M.s - 29) + (1 - c)) (by omega)).2 using 5
    --> ⊢ 2 * (gt_q M.s - 29) + c = 2 * (gt_q M.s - 29) + (1 - c) + 1 - (2 * (gt_q M.s - 29) + (1 - c)) % 2 * 2
    all_goals first | omega | rfl
  simp only [mul_sum, fl_mode, lt_irrefl, if_false]; congr 1; ext; ring

theorem A_terms (hx : x < wt_na M.s X 0 (w / 16) (w % 16)) (hy : y < wt_na M.s X 1 (w / 16) (w % 16))
    (E : j = rw_ad_o (32768 * M.s + 16384 * X + w) + (wt_na M.s X 1 (w / 16) (w % 16) * x + y)) :
    Terms 3 1 0 (fun u => M.AD (3 * (j - M.a0) + u)) (AM M.s (wit M.s M.G) X 0 1 (w / 16) (w % 16) x y) := by
  have hs := H.hs
  --> hs : M.s < gt_n
  have := H.rows.fit.2 _ hs X hX
  --> this : gt_nT M.s X ≤ 1024
  have hh : w / 16 < gt_nT M.s X := by omega
  have N {a} (h : a < 16) : rw_np (rw_key M.s X 0 w + a + 16 * x) = yg_np (gt_r M.s X (w / 16)) a (w % 16) := by
    rw [add_right_comm, rw_key, ← mul_add]
    --> ⊢ rw_np (16 * (rw_al_o (65536 * M.s + 32768 * X + 16384 * 0 + w) + x) + a) = …
    generalize e : _ + w = k
    --> k : ℕ;  e : 65536 * M.s + 32768 * X + 16384 * 0 + w = k
    --> ⊢ rw_np (16 * (rw_al_o k + x) + a) = yg_np (gt_r M.s X (w / 16)) a (w % 16)
    replace e : k < 65536 * gt_n ∧ k / 65536 = M.s ∧ k / 32768 % 2 = X ∧ k / 16384 % 2 = 0 ∧ k / 16 % 1024 = w / 16 ∧ k % 16 = w % 16 := by and_intros <;> omega
    have I : Index rw_al_N rw_al_n rw_al_o rw_al_k := by kexact index rw_al_N rw_al_n
    simp only [rw_np, dm h, I.dec (e := x) e.1 (by simpa only [rw_al_n, e, hh, if_true]), e]
  generalize e : _ + w = k at E
  --> k : ℕ;  e : 32768 * M.s + 16384 * X + w = k
  --> E : j = rw_ad_o k + (wt_na M.s X 1 (w / 16) (w % 16) * x + y)
  have I : Index (32768 * gt_n) rw_ad_n rw_ad_o rw_ad_k := by kexact index rw_ad_N rw_ad_n
  have d : k / 32768 = M.s ∧ k / 16384 % 2 = X ∧ k % 16384 = w ∧ k / 16 % 1024 = w / 16 ∧ k % 16 = w % 16 := by and_intros <;> omega
  replace I := within (j := 32768 * M.s) (k := k) (m := 32768 * (M.s + 1)) I (by omega) ((idx_lt hx hy).trans_eq (by simp only [rw_ad_n, d, hh, if_true, mul_comm]))
  --> I : rw_ad_k (rw_ad_o k + (wt_na M.s X 1 (w / 16) (w % 16) * x + y)) = k ∧ rw_ad_o (32768 * M.s) ≤ rw_ad_o k + (wt_na M.s X 1 (w / 16) (w % 16) * x + y) ∧ rw_ad_o k + (wt_na M.s X 1 (w / 16) (w % 16) * x + y) < rw_ad_o (32768 * (M.s + 1)) ∧ rw_ad_o (32768 * (M.s + 1)) ≤ rw_ad_o (32768 * gt_n)
  rw [← E, ← H.a0] at I
  --> I : rw_ad_k j = k ∧ M.a0 ≤ j ∧ j < rw_ad_o (32768 * (M.s + 1)) ∧ …
  refine ⟨_, _, is_two H 0 0, fun u _ => is_two H _ (42 * u + 40) (by split <;> omega), fun u _ => (H.tabok.2.2 _ (by omega)).trans (by decide), ?_⟩
  --> ⊢ AM M.s (wit M.s M.G) X 0 1 (w / 16) (w % 16) x y = 1 / 2 ^ 0 * ∑ u ∈ range 3, 1 / 2 ^ (42 * u + 40) * sv (… u)
  simp +contextual only [H.AD, fun u h => @dm u 3 (mem_range.1 h), Nat.add_sub_cancel' I.2.1, I.1, d, Nat.sub_eq_of_eq_add' E, dm hy, sv_sub]
  --> ⊢ … = 1 / 2 ^ 0 * ∑ x_1 ∈ range 3, 1 / 2 ^ (42 * x_1 + 40) * (↑(∑ x_2 ∈ range 16, M.asum x_1 (8 * (rw_g_o (rw_key M.s X 0 w + 16 * x + x_2) - M.g0)) (8 * (rw_g_o (rw_key M.s X 1 w + 16 * y + x_2) - M.g0)) (M.alen (rw_key M.s X 0 w + 16 * x) (rw_key M.s X 1 w + 16 * y) x_2)) - ↑(17592186044416 * ∑ x_2 ∈ range 16, M.alen (rw_key M.s X 0 w + 16 * x) (rw_key M.s X 1 w + 16 * y) x_2))
  simp only [Mach.asum, ↓mul_sum, Nat.cast_sum, Nat.cast_ofNat, ← sum_sub_distrib, show ∀ n, 17592186044416 * n = ∑ _ ∈ range n, 17592186044416 by simp [mul_comm]]
  --> ⊢ … = ∑ x_1 ∈ range 3, ∑ x_2 ∈ range 16, ∑ i ∈ range …, 1 / 2 ^ 0 * (1 / 2 ^ (42 * x_1 + 40) * (↑(M.aterm x_1 (8 * (rw_g_o (rw_key M.s X 0 w + 16 * x + x_2) - M.g0)) (8 * (rw_g_o (rw_key M.s X 1 w + 16 * y + x_2) - M.g0)) i) - 17592186044416))
  rw [pow_zero, div_one, sum_comm, AM, H.sum_row (ar_lt H hX hw) (lt_S H), eventually_constant_sum (N := 16) (fun a h => by simp [wt_nI, h.not_gt]) (lt_S H)]
  refine sum_congr rfl fun a ha => ?_
  --> a : ℕ;  ha : a ∈ range 16  ⊢ (long)
  rw [mem_range] at ha
  --> ha : a < 16  ⊢ (long)
  rw [sum_comm, sum_comm (s := range 3)]
  simp +contextual only [one_mul, aterm_eq H, Mach.alen, H.modes, add_right_comm _ _ a, N ha]
  have S (φ : Vec) (m n) : ∑ k ∈ range (m * n), φ k = ∑ v ∈ range m, ∑ r ∈ range n, φ (v * n + r) := by
    induction m with | zero => simp | succ _ h => rw [add_one_mul, sum_range_add, h, sum_range_succ]
  have P : pg_hi M.s 0 3 0 a ≤ wt_nI M.s a := min_le_left ..
  rw [S, ← min_eq_right (min_le_of_right_le P), ← range_inter_range, ← sum_ite_mem]
  simp only [ite_sum_zero]
  refine sum_congr rfl fun i hi => sum_congr rfl fun u hu => ?_
  --> i : ℕ;  hi : i ∈ range (wt_nI M.s a);  u : ℕ;  hu : u ∈ range (yg_np (gt_r M.s X (w / 16)) a (w % 16))
  --> ⊢ (long)
  rw [mem_range] at hi hu
  --> hi : i < wt_nI M.s a;  hu : u < yg_np (gt_r M.s X (w / 16)) a (w % 16)  ⊢ (long)
  simp only [wit_row H hX hw ha hu hi, mask, ite_zero_mul_ite_zero, atKey, add_assoc]
  exact if_congr (by simp [pg_lo, pg_hi, pg_a, pg_i, H.row_dec (ar_lt H hX hw) (lt_S H) (lt_S H) hu hi, hx, hy]; omega) (one_mul _) rfl

end Tab

open Tab in
theorem Mach.Ok.mrow {M : Mach} {row l n μ} (H : M.Ok) (h : Mat M.s (wit M.s M.G) row l μ) (hn : n < M.nR) (en : M.RT n / 4096 = row + l) : M.MRow n μ := by
  obtain @⟨d, op, k, X, e, a, w, p, ⟨lt, al, ro, us⟩, ha, hw, t, ht, hp, hl, hr⟩ := h
  --> d : Bool;  op k X e a w p : ℕ;  ha : a < st_nA op;  hw : w < 16 * gt_nT M.s X;  t : ℕ
  --> ht : t = 2048 * op + 16 * k + 4 * X + e;  hp : p < st_copies M.s t a w;  hl : l < st_lanes M.s t a w
  --> hr : row = st_panel M.s t a w + st_lanes M.s t a w * p
  --> lt : op < 8 ∧ (k < if op = 7 then 64 else 128) ∧ (X < 2 ∧ e < 2 ∨ X = 2 ∧ 2 ≤ e ∧ e < 4)
  --> al : op = 3 ∨ op = 4 ∨ op = 5 → e < 2;  ro : op = 1 ∨ op = 7 ∨ op = 6 ∧ k < 4 → 2 ≤ e
  --> us : st_ty_n (16384 * M.s + (2048 * op + 16 * k + 4 * X + e)) = 16 * gt_nT M.s X * st_nA op
  --> ⊢ M.MRow n (panel M.s (wit M.s M.G) d op k X e a (w / 16) (w % 16) p l)
  have hs := H.hs
  --> hs : M.s < gt_n
  have hk : k < 128 := by split at lt <;> omega
  have t1 : t < 16384 := by omega
  have E : t / 2048 = op ∧ t / 16 % 128 = k ∧ t / 4 % 4 = X ∧ t % 4 = e := by and_intros <;> omega
  have I : Index (16384 * gt_n) st_ty_n st_ty_o st_ty_k := by kexact index st_ty_N st_ty_n
  have J : Index (st_ty_o (16384 * gt_n)) st_pn_n st_pn_o st_pn_k := by kexact index st_pn_N st_pn_n
  obtain ⟨d1, I⟩ := within (j := 16384 * M.s) (m := 16384 * (M.s + 1)) I (by omega) ((idx_lt ha hw).trans_eq (ht ▸ us).symm)
  --> d1 : st_ty_k (st_ty_o (16384 * M.s + t) + (16 * gt_nT M.s X * a + w)) = 16384 * M.s + t
  --> I : st_ty_o (16384 * M.s) ≤ st_ty_o (16384 * M.s + t) + (16 * gt_nT M.s X * a + w) ∧ st_ty_o (16384 * M.s + t) + (16 * gt_nT M.s X * a + w) < st_ty_o (16384 * (M.s + 1)) ∧ st_ty_o (16384 * (M.s + 1)) ≤ st_ty_o (16384 * gt_n)
  have L := idx_lt hp hl
  --> L : st_lanes M.s t a w * p + l < st_lanes M.s t a w * st_copies M.s t a w
  replace J (x) (h : x ≤ _) := within J I ((h.trans_lt L).trans_eq (by simp only [st_pn_n, st_rows, d1, dm t1, E, Nat.add_sub_cancel_left, dm hw]; /-> x : ℕ;  h : x ≤ st_lanes M.s t a w * p + l  ⊢ st_lanes M.s t a w * st_copies M.s t a w = st_copies M.s t a w * st_lanes M.s t a w -/ apply mul_comm))
  specialize J _ le_rfl
  have d2 := Nat.sub_eq_of_eq_add' ((congrArg (· + l) hr).trans (add_assoc ..))
  --> d2 : row + l - st_panel M.s t a w = st_lanes M.s t a w * p + l
  rw [← add_assoc (st_pn_o _)] at J
  simp only [st_panel, E] at hr d2
  --> hr : row = st_pn_o (st_ty_o (16384 * M.s + t) + (16 * gt_nT M.s X * a + w)) + st_lanes M.s t a w * p
  --> d2 : row + l - st_pn_o (st_ty_o (16384 * M.s + t) + (16 * gt_nT M.s X * a + w)) = st_lanes M.s t a w * p + l
  simp only [← hr, ← rw_r0.eq_1] at J
  --> J : st_pn_k (row + l) = st_ty_o (16384 * M.s + t) + (16 * gt_nT M.s X * a + w) ∧ rw_r0 M.s ≤ row + l ∧ row + l < rw_r0 (M.s + 1) ∧ rw_r0 (M.s + 1) ≤ rw_r0 gt_n
  obtain ⟨f1, f2, f3⟩ := H.rows.fit.1 (row + l) (by omega)
  --> f1 : rw_info (row + l) < 9223372036854775808;  f2 : rw_at (row + l) < 9223372036854775808
  --> f3 : rw_pow (row + l) < fl_n
  have A := And.intro (And.intro (rw_info.eq_1 (row + l)) (rw_at.eq_1 (row + l))) (And.intro (rw_pow.eq_1 (row + l)) (rw_claim.eq_1 (row + l)))
  simp only [J.1, d1, d2, dm t1, E, Nat.add_sub_cancel_left, dm hw, dm hl] at A
  obtain ⟨⟨B, A⟩, P, C⟩ := A
  --> P : rw_pow (row + l) = fl_pow + if op = 0 then pg_prof (pg_off M.s k (w / 16) (w % 16) + l) else if op = 6 ∧ 3 < k then km_e M.s 1 (k - 4) 0 (w / 16) else 0
  --> C : ∀ (x : ℕ), rw_claim (row + l) x = if k < 64 then jb_claim M.s k 0 (w % 16) l x else jb_claim M.s (k - 64) 0 (w % 16) x l
  have R {t n c i j μ} := @row_ok M c i j _ n _ t μ H hn en f1
  --> R : ∀ {t n_1 c i j : ℕ} {μ : Vec}, rw_info (row + l) = rw_pack t n_1 c i j → (∀ (x : ℕ), Entry M (row + l) x t n_1 c i j (μ x)) → M.MRow n μ
  simp only [st_lanes, st_copies, E, st_nA, pg_hi] at hl hp ha B
  --> ha : a < if op = 1 then 128 else if op = 3 ∨ op = 4 then 16 else 1
  --> hl : l < if op = 4 then wt_nI M.s a else if e < 2 then wt_na M.s X e (w / 16) (w % 16) else if e = 2 then wt_nI M.s (w % 16) else min (wt_nI M.s (w % 16)) (pg_range M.s e (w % 16) 1)
  --> hp : p < if op = 1 then min (fl_np (a / 16) w (a % 16)) 1 else if op = 3 ∨ op = 4 then yg_np (gt_r M.s X (w / 16)) a (w % 16) else 1
  clear * - H lt al ro ha hw hp hl f2 f3 A B P C R
  obtain rfl | rfl | rfl | rfl | o : op = 3 ∨ op = 4 ∨ op = 5 ∨ op = 7 ∨ op ≠ 3 ∧ op ≠ 4 ∧ op ≠ 5 ∧ op ≠ 7 := by omega
  --> ⊢ M.MRow n (panel M.s (wit M.s M.G) d 3 k X e a (w / 16) (w % 16) p l)
  all_goals try simp only [Nat.reduceEqDiff, ↓reduceIte, true_or, or_true, false_or, Nat.reduceSub, zero_mul, one_mul, add_zero, forall_const] at A B hl hp ha al ro lt
  --> A : rw_at (row + l) = rw_key M.s X e w + a + 16 * l
  --> B : rw_info (row + l) = rw_pack 3 (yg_np (gt_r M.s X (w / 16)) a (w % 16)) (min … (wt_nI M.s a)) (fl_cv (2 * (gt_q M.s - 29) + 1) (gt_r M.s X (w / 16)) a (w % 16) + … * p) (fl_c M.s 4 a)
  --> hl : l < if e < 2 then wt_na M.s X e (w / 16) (w % 16) else if e = 2 then wt_nI M.s (w % 16) else min (wt_nI M.s (w % 16)) (pg_range M.s e (w % 16) 1)
  --> hp : p < yg_np (gt_r M.s X (w / 16)) a (w % 16);  ha : a < 16;  al : e < 2
  --> ro : False ∧ k < 4 → 2 ≤ e;  lt : 3 < 8 ∧ k < 128 ∧ (X < 2 ∧ e < 2 ∨ X = 2 ∧ 2 ≤ e ∧ e < 4)
  · refine R B fun x => ?_
    --> x : ℕ
    --> ⊢ Entry M (row + l) x 3 (yg_np (gt_r M.s X (w / 16)) a (w % 16)) (min (rw_ht (rw_key M.s X e w + a + 16 * l)) (wt_nI M.s a)) (fl_cv (2 * (gt_q M.s - 29) + 1) (gt_r M.s X (w / 16)) a (w % 16) + yg_np (gt_r M.s X (w / 16)) a (w % 16) * p) (fl_c M.s 4 a) (panel M.s (wit M.s M.G) d 3 k X e a (w / 16) (w % 16) p l x)
    rw [if_pos al] at hl
    --> hl : l < wt_na M.s X e (w / 16) (w % 16)
    simpa [Entry, panel, A, hl.not_ge, or_comm, or_left_comm] using! f_terms H (by omega) hw d e 1 x l one_lt_two ha hp
  --> P : rw_pow (row + l) = fl_pow + if 4 = 0 then … else if 4 = 6 ∧ 3 < k then km_e M.s 1 (k - 4) 0 (w / 16) else 0
  --> A : rw_at (row + l) = dg_rec (rw_key M.s X e w + a) 4096 l
  --> B : rw_info (row + l) = rw_pack 4 (yg_np (gt_r M.s X (w / 16)) a (w % 16)) (rw_len (rw_key M.s X e w + a) l (wt_na M.s X e (w / 16) (w % 16))) (fl_cv (2 * (gt_q M.s - 29)) (gt_r M.s X (w / 16)) a (w % 16) + … * p) (fl_c M.s 4 a + l)
  --> hl : l < wt_nI M.s a;  hp : p < yg_np (gt_r M.s X (w / 16)) a (w % 16);  ha : a < 16;  al : e < 2
  --> ro : False ∧ k < 4 → 2 ≤ e;  lt : 4 < 8 ∧ k < 128 ∧ (X < 2 ∧ e < 2 ∨ X = 2 ∧ 2 ≤ e ∧ e < 4)
  --> ⊢ M.MRow n (panel M.s (wit M.s M.G) d 4 k X e a (w / 16) (w % 16) p l)
  · refine R B fun x => ?_
    --> x : ℕ
    --> ⊢ Entry M (row + l) x 4 (yg_np (gt_r M.s X (w / 16)) a (w % 16)) (rw_len (rw_key M.s X e w + a) l (wt_na M.s X e (w / 16) (w % 16))) (fl_cv (2 * (gt_q M.s - 29)) (gt_r M.s X (w / 16)) a (w % 16) + yg_np (gt_r M.s X (w / 16)) a (w % 16) * p) (fl_c M.s 4 a + l) (panel M.s (wit M.s M.G) d 4 k X e a (w / 16) (w % 16) p l x)
    simpa [Entry, panel, rec_dm A, hl.not_ge, len_spec] using! f_terms H (by omega) hw d e 0 l x two_pos ha hp
  --> P : rw_pow (row + l) = fl_pow + if 5 = 0 then … else if 5 = 6 ∧ 3 < k then km_e M.s 1 (k - 4) 0 (w / 16) else 0
  --> A : rw_at (row + l) = …
  --> B : rw_info (row + l) = rw_pack 2 3 (wt_na M.s X (1 - e) (w / 16) (w % 16)) 1 0
  --> hl : l < if e < 2 then wt_na M.s X e (w / 16) (w % 16) else if e = 2 then wt_nI M.s (w % 16) else min (wt_nI M.s (w % 16)) (pg_range M.s e (w % 16) 1)
  --> hp : p < 1;  ha : a < 1;  al : e < 2;  ro : False ∧ k < 4 → 2 ≤ e
  --> lt : 5 < 8 ∧ k < 128 ∧ (X < 2 ∧ e < 2 ∨ X = 2 ∧ 2 ≤ e ∧ e < 4)
  --> ⊢ M.MRow n (panel M.s (wit M.s M.G) d 5 k X e a (w / 16) (w % 16) p l)
  · refine R B fun x => ite_prop_iff_and.2 ⟨fun h => ?_, fun h => ?_⟩ <;> simp at h <;> simp [panel, (rec_dm A).1, (rec_dm A).2]
    --> x : ℕ;  h : wt_na M.s X (1 - e) (w / 16) (w % 16) ≤ x
    --> ⊢ AM M.s (wit M.s M.G) X e (1 - e) (w / 16) (w % 16) l x = 0
    · simp [AM, wit, h.not_gt]
    --> x : ℕ;  h : x < wt_na M.s X (1 - e) (w / 16) (w % 16)
    --> ⊢ Terms 3 1 0 (M.eword (rw_at (row + l)) 2 0 (3 * (((rw_ad_o (32768 * M.s + 16384 * X + w) + if e = 0 then wt_na M.s X 1 (w / 16) (w % 16) * l else l) + if e = 0 then x else wt_na M.s X 1 (w / 16) (w % 16) * x) - M.a0))) (AM M.s (wit M.s M.G) X e (1 - e) (w / 16) (w % 16) l x)
    obtain rfl | rfl : e = 0 ∨ e = 1 := by omega
    --> ⊢ Terms 3 1 0 (M.eword (rw_at (row + l)) 2 0 (3 * (((… + if 0 = 0 then wt_na M.s X 1 (w / 16) (w % 16) * l else l) + if 0 = 0 then x else wt_na M.s X 1 (w / 16) (w % 16) * x) - M.a0))) (AM M.s (wit M.s M.G) X 0 (1 - 0) (w / 16) (w % 16) l x)
    · exact A_terms H (by omega) hw hl h (by simp [add_assoc])
    --> ⊢ Terms 3 1 0 (M.eword (rw_at (row + l)) 2 0 (3 * (((… + if 1 = 0 then wt_na M.s X 1 (w / 16) (w % 16) * l else l) + if 1 = 0 then x else wt_na M.s X 1 (w / 16) (w % 16) * x) - M.a0))) (AM M.s (wit M.s M.G) X 1 (1 - 1) (w / 16) (w % 16) l x)
    simpa only [AM, mul_comm (wit _ _ _ 0 _ _ _ _)] using! A_terms H (by omega) hw h hl (by simp; /-> ⊢ … + l + wt_na M.s X 1 (w / 16) (w % 16) * x = rw_ad_o (32768 * M.s + 16384 * X + w) + (wt_na M.s X 1 (w / 16) (w % 16) * x + l) -/ omega)
  --> P : rw_pow (row + l) = fl_pow + if 7 = 0 then … else if 7 = 6 ∧ 3 < k then km_e M.s 1 (k - 4) 0 (w / 16) else 0
  --> A : rw_at (row + l) = 2;  B : rw_info (row + l) = rw_pack 1 2 (wt_nI M.s (w % 16)) 63 fl_pow
  --> hl : l < if e < 2 then wt_na M.s X e (w / 16) (w % 16) else if e = 2 then wt_nI M.s (w % 16) else min (wt_nI M.s (w % 16)) (pg_range M.s e (w % 16) 1)
  --> hp : p < 1;  ha : a < 1;  al : False → e < 2;  ro : 2 ≤ e
  --> lt : 7 < 8 ∧ k < 64 ∧ (X < 2 ∧ e < 2 ∨ X = 2 ∧ 2 ≤ e ∧ e < 4)
  --> ⊢ M.MRow n (panel M.s (wit M.s M.G) d 7 k X e a (w / 16) (w % 16) p l)
  · refine R B fun x => ite_prop_iff_and.2 ⟨fun h => ?_, fun h => ?_⟩ <;> simp at h
    --> x : ℕ;  h : wt_nI M.s (w % 16) ≤ x  ⊢ panel M.s (wit M.s M.G) d 7 k X e a (w / 16) (w % 16) p l x = 0
    exacts [by simp [panel, h.not_gt], by simp [panel, h, C, lt, claim_terms H]]
  simp only [o, or_self, if_false] at A B hl
  --> A : rw_at (row + l) = if op = 1 then 2 * ts_mult M.s (a / 16) (a % 16) else if op = 2 then if 8 ≤ k then 2 * (k - 8) else 2 * (8 - k) + 1 else 2
  --> B : rw_info (row + l) = rw_pack 0 1 (l + 1) (if op = 0 ∨ op = 6 ∧ 3 < k then rw_pow (row + l) else if op = 1 then fl_dim (gt_q M.s) + w % 16 else 0) (if op < 6 then 0 else if 3 < k then rw_pow (row + l) else fl_c M.s k (w % 16) + l)
  --> hl : l < if e < 2 then wt_na M.s X e (w / 16) (w % 16) else if e = 2 then wt_nI M.s (w % 16) else min (wt_nI M.s (w % 16)) (pg_range M.s e (w % 16) 1)
  refine R B fun x => ite_prop_iff_and.2 ⟨fun h => ?_, fun h => ?_⟩ <;> simp at h
  --> x : ℕ;  h : ¬l = x  ⊢ panel M.s (wit M.s M.G) d op k X e a (w / 16) (w % 16) p l x = 0
  · simp [panel, o, show x ≠ l by omega]
  --> x : ℕ;  h : l = x  ⊢ (long)
  have T {i j α β v c o} (a : fl_is i α = 1) (b : fl_is j β = 1) (h : v = β * (α * sv (rw_at (row + l)))) : Terms 1 i j (M.eword (rw_at (row + l)) 0 c o) v :=
    ⟨β, fun _ => α, b, by simpa, fun _ _ => f2.trans (by decide), by rwa [sum_range_one]⟩
  have one := is_two H 0 0
  --> one : fl_is 0 (1 / 2 ^ 0) = 1  ⊢ (long)
  have md := H.flat.mode _ H.hs (w % 16) (by omega)
  --> md : fl_is (fl_dim (gt_q M.s) + w % 16) (1 / ↑(yg_dim (gt_q M.s) (w % 16))) = 1 ∧ ∀ k < 5, ∀ i < wt_nI M.s (w % 16), fl_is (fl_c M.s k (w % 16) + i) (fl_mode M.s k (w % 16) i) = 1
  --> ⊢ (long)
  obtain rfl : x = l := by omega
  rw [P] at f3 ⊢
  --> f3 : (fl_pow + if op = 0 then pg_prof (pg_off M.s k (w / 16) (w % 16) + x) else if op = 6 ∧ 3 < k then km_e M.s 1 (k - 4) 0 (w / 16) else 0) < fl_n
  --> ⊢ (long)
  obtain rfl | rfl | rfl | ⟨rfl, h | h⟩ : op = 0 ∨ op = 1 ∨ op = 2 ∨ op = 6 ∧ (3 < k ∨ ¬3 < k) := by omega
  all_goals simp [h, panel] at f3 ⊢
  --> f3 : fl_pow + pg_prof (pg_off M.s k (w / 16) (w % 16) + x) < fl_n
  --> ⊢ Terms 1 (fl_pow + pg_prof (pg_off M.s k (w / 16) (w % 16) + x)) 0 (M.eword (rw_at (row + x)) 0 0 0) (pg_wt M.s k (w / 16) (w % 16) x)
  · exact T (is_pow H f3) one (by simp [A, @sv_two 1, pg_wt])
  --> ha : a < if 1 = 1 then 128 else if 1 = 3 ∨ 1 = 4 then 16 else 1
  --> lt : 1 < 8 ∧ (k < if 1 = 7 then 64 else 128) ∧ (X < 2 ∧ e < 2 ∨ X = 2 ∧ 2 ≤ e ∧ e < 4)
  --> al : 1 = 3 ∨ 1 = 4 ∨ 1 = 5 → e < 2;  ro : 1 = 1 ∨ 1 = 7 ∨ 1 = 6 ∧ k < 4 → 2 ≤ e
  --> hp : p < if 1 = 1 then min (fl_np (a / 16) w (a % 16)) 1 else if 1 = 3 ∨ 1 = 4 then … else 1
  --> o : 1 ≠ 3 ∧ 1 ≠ 4 ∧ 1 ≠ 5 ∧ 1 ≠ 7
  --> P : rw_pow (row + x) = fl_pow + if 1 = 0 then … else if 1 = 6 ∧ 3 < k then km_e M.s 1 (k - 4) 0 (w / 16) else 0
  --> A : rw_at (row + x) = if 1 = 1 then 2 * ts_mult M.s (a / 16) (a % 16) else if 1 = 2 then … else 2
  --> B : rw_info (row + x) = rw_pack 0 1 (x + 1) (if 1 = 0 ∨ 1 = 6 ∧ 3 < k then rw_pow (row + x) else if 1 = 1 then fl_dim (gt_q M.s) + w % 16 else 0) (if 1 < 6 then 0 else …)
  --> f3 : fl_pow < fl_n
  --> ⊢ Terms 1 (fl_dim (gt_q M.s) + w % 16) 0 (M.eword (rw_at (row + x)) 0 0 0) (↑(ts_mult M.s (a / 16) (a % 16)) / ↑(yg_dim (gt_q M.s) (w % 16)))
  · exact T md.1 one (by simp [A, sv_two, div_eq_inv_mul])
  --> ha : a < if 2 = 1 then 128 else if 2 = 3 ∨ 2 = 4 then 16 else 1
  --> lt : 2 < 8 ∧ (k < if 2 = 7 then 64 else 128) ∧ (X < 2 ∧ e < 2 ∨ X = 2 ∧ 2 ≤ e ∧ e < 4)
  --> al : 2 = 3 ∨ 2 = 4 ∨ 2 = 5 → e < 2;  ro : 2 = 1 ∨ 2 = 7 ∨ 2 = 6 ∧ k < 4 → 2 ≤ e
  --> hp : p < if 2 = 1 then min (fl_np (a / 16) w (a % 16)) 1 else if 2 = 3 ∨ 2 = 4 then … else 1
  --> o : 2 ≠ 3 ∧ 2 ≠ 4 ∧ 2 ≠ 5 ∧ 2 ≠ 7
  --> P : rw_pow (row + x) = fl_pow + if 2 = 0 then … else if 2 = 6 ∧ 3 < k then km_e M.s 1 (k - 4) 0 (w / 16) else 0
  --> A : rw_at (row + x) = if 2 = 1 then 2 * ts_mult M.s (a / 16) (a % 16) else if 2 = 2 then … else 2
  --> B : rw_info (row + x) = rw_pack 0 1 (x + 1) (if 2 = 0 ∨ 2 = 6 ∧ 3 < k then rw_pow (row + x) else if 2 = 1 then fl_dim (gt_q M.s) + w % 16 else 0) (if 2 < 6 then 0 else …)
  --> f3 : fl_pow < fl_n  ⊢ Terms 1 0 0 (M.eword (rw_at (row + x)) 0 0 0) (↑k - 8)
  · exact T one one (by simp [A, sv_sub])
  --> ha : a < if 6 = 1 then 128 else if 6 = 3 ∨ 6 = 4 then 16 else 1
  --> lt : 6 < 8 ∧ (k < if 6 = 7 then 64 else 128) ∧ (X < 2 ∧ e < 2 ∨ X = 2 ∧ 2 ≤ e ∧ e < 4)
  --> al : 6 = 3 ∨ 6 = 4 ∨ 6 = 5 → e < 2;  ro : 6 = 1 ∨ 6 = 7 ∨ 6 = 6 ∧ k < 4 → 2 ≤ e
  --> hp : p < if 6 = 1 then min (fl_np (a / 16) w (a % 16)) 1 else if 6 = 3 ∨ 6 = 4 then … else 1
  --> o : 6 ≠ 3 ∧ 6 ≠ 4 ∧ 6 ≠ 5 ∧ 6 ≠ 7
  --> P : rw_pow (row + x) = fl_pow + if 6 = 0 then … else if 6 = 6 ∧ 3 < k then km_e M.s 1 (k - 4) 0 (w / 16) else 0
  --> A : rw_at (row + x) = if 6 = 1 then 2 * ts_mult M.s (a / 16) (a % 16) else if 6 = 2 then … else 2
  --> B : rw_info (row + x) = rw_pack 0 1 (x + 1) (if 6 = 0 ∨ 6 = 6 ∧ 3 < k then rw_pow (row + x) else if 6 = 1 then fl_dim (gt_q M.s) + w % 16 else 0) (if 6 < 6 then 0 else …)
  --> h : 3 < k;  f3 : fl_pow + km_e M.s 1 (k - 4) 0 (w / 16) < fl_n
  --> ⊢ Terms 1 (fl_pow + km_e M.s 1 (k - 4) 0 (w / 16)) (fl_pow + km_e M.s 1 (k - 4) 0 (w / 16)) (M.eword (rw_at (row + x)) 0 0 0) (jb_w M.s k (w / 16) (w % 16) x)
  · exact T (is_pow H f3) (is_pow H f3) (by simp [A, @sv_two 1, jb_w, h, h.not_gt, h.pos.ne', km_w, sq])
  --> ha : a < if 6 = 1 then 128 else if 6 = 3 ∨ 6 = 4 then 16 else 1
  --> lt : 6 < 8 ∧ (k < if 6 = 7 then 64 else 128) ∧ (X < 2 ∧ e < 2 ∨ X = 2 ∧ 2 ≤ e ∧ e < 4)
  --> al : 6 = 3 ∨ 6 = 4 ∨ 6 = 5 → e < 2;  ro : 6 = 1 ∨ 6 = 7 ∨ 6 = 6 ∧ k < 4 → 2 ≤ e
  --> hp : p < if 6 = 1 then min (fl_np (a / 16) w (a % 16)) 1 else if 6 = 3 ∨ 6 = 4 then … else 1
  --> o : 6 ≠ 3 ∧ 6 ≠ 4 ∧ 6 ≠ 5 ∧ 6 ≠ 7
  --> P : rw_pow (row + x) = fl_pow + if 6 = 0 then … else if 6 = 6 ∧ 3 < k then km_e M.s 1 (k - 4) 0 (w / 16) else 0
  --> A : rw_at (row + x) = if 6 = 1 then 2 * ts_mult M.s (a / 16) (a % 16) else if 6 = 2 then … else 2
  --> B : rw_info (row + x) = rw_pack 0 1 (x + 1) (if 6 = 0 ∨ 6 = 6 ∧ 3 < k then rw_pow (row + x) else if 6 = 1 then fl_dim (gt_q M.s) + w % 16 else 0) (if 6 < 6 then 0 else …)
  --> h : ¬3 < k;  f3 : fl_pow < fl_n
  --> ⊢ Terms 1 0 (fl_c M.s k (w % 16) + x) (M.eword (rw_at (row + x)) 0 0 0) (jb_w M.s k (w / 16) (w % 16) x)
  exact T one (md.2 k (by omega) x (by split_ifs at hl <;> omega)) (by simp [A, @sv_two 1, fl_mode, jb_w, h, show k < 4 by omega])

end
end Potts.Fast
end

section -- Fast.Value
/-! The machine computes every sheet. -/
namespace Potts.Fast.Rn
noncomputable section
open Numerics Finset

variable {M : Mach} {a b c d e f g h i j k l m n p r s t u v w z unit cut : ℕ} {X Y ε δ : ℝ} {x y μ α : Vec} {P D D' : ℕ → ℕ}

structure Col (M : Mach) (z k l : ℕ) (x : Vec) : Prop extends Fwd M k where
  hl : l < 8 * M.nG k
  pad : M.nL k ≤ l → x = 0
  inp : ∀ c < M.nC k, ∀ j < M.nj (M.cl_o k + c), Inp M z k c j l (M.first (M.cl_o k + c) + j) (x (M.first (M.cl_o k + c) + j))
  slp : ∀ i < M.nseg k, ¬i < M.nin k → ∃ α : Vec, (∀ j < Cnt, Coef (Trm j) (α j) ∧ Trm j / 17592186044416 < i) ∧ x i = ∑ j ∈ range Cnt, α j * x (Src j)

theorem bd_mul : M.bd t k l i = lw (M.bound k (t + 7) i) 0 * lw (M.bound k (t + 4) l) (-1024) := by rw [bd_eq]; /-> ⊢ lw (↑(M.bound k (t + 4) l) + ↑(M.bound k (t + 7) i)) (-1024) = … -/ logs

theorem Fwd.step_le (F : Fwd M k) (T : t = 0 ∨ t = 8) (h : i < M.nseg k) (hi : ¬i < M.nin k) (C : ∀ j < Cnt, Coef (Trm j) (α j) ∧ Trm j / 17592186044416 < i)
    (A : ∀ j < i, |x j| ≤ M.bd t k l j) : |∑ j ∈ range Cnt, α j * x (Src j)|
      + (if t = 0 then 0 else (Cnt + 2 : ℕ) * lw (M.bound k 13 (M.nG k) + 64 * Scl i) (-512)) * lw (M.bound k (t + 4) l) (-1024) ≤ M.bd t k l i := by
  grw [bd_mul, ← F.seg_le T h hi C, add_mul, sum_mul, abs_sum_le fun j h => abs_mul_le le_rfl (A (Src j) (by have := (C j h).2; /-> j : ℕ;  h : j < fl_tm_n (M.e0 k + i);  this : fl_tm (fl_tm_o (M.e0 k + i) + j) / 17592186044416 < i  ⊢ i - 1 - fl_tm (fl_tm_o (M.e0 k + i) + j) / 17592186044416 < i -/ omega))]
  simp only [bd_mul, mul_assoc, le_refl]

theorem Col.mag (C : Col M z k l x) (T : t = 0 ∨ t = 8 ∧ M.bound k 8 (l / 8) % 8 = 0) (h : i < M.nseg k) : |x i| ≤ M.bd t k l i := by
  have t := T.imp_right And.left
  --> T : t✝ = 0 ∨ t✝ = 8 ∧ M.bound k 8 (l / 8) % 8 = 0;  t : t✝ = 0 ∨ t✝ = 8  ⊢ |x i| ≤ M.bd t✝ k l i
  induction' i using Nat.strong_induction_on with i ih
  --> ih : ∀ m < i, m < M.nseg k → |x m| ≤ M.bd t✝ k l m
  by_cases hi : i < M.nin k
  --> hi : i < M.nin k
  · obtain ⟨c, hc, j, hj, rfl, e, -⟩ := C.inw h hi
    --> c : ℕ;  hc : c < M.nC k;  j : ℕ;  hj : j < M.nj (M.cl_o k + c)
    --> ih : ∀ m < M.first (M.cl_o k + c) + j, m < M.nseg k → |x m| ≤ M.bd t✝ k l m
    --> h : M.first (M.cl_o k + c) + j < M.nseg k;  hi : M.first (M.cl_o k + c) + j < M.nin k
    --> e : M.IN (M.se_o k + (M.first (M.cl_o k + c) + j)) / 65536 = M.cl_o k + c
    --> ⊢ |x (M.first (M.cl_o k + c) + j)| ≤ M.bd t✝ k l (M.first (M.cl_o k + c) + j)
    have := C.lane_le t hc C.hl
    --> this : M.bound k (t✝ + 2) (8 * M.nG k * c + l) ≤ M.bound k (t✝ + 4) l + M.bound k (t✝ + 3) c
    grw [(C.inp c hc j hj).mag C.toFwd T hc C.hl, bd_eq, C.in_eq t h hi hc e]; /-> ⊢ lw (↑(M.bound k (t✝ + 2) (8 * M.nG k * c + l))) (-1024) ≤ lw (↑(M.bound k (t✝ + 4) l) + ↑(M.bound k (t✝ + 3) c)) (-1024) -/ logs this
  --> hi : ¬i < M.nin k
  obtain ⟨α, A, e⟩ := C.slp i h hi
  --> α : Vec
  --> A : ∀ j < fl_tm_n (M.e0 k + i), Coef (fl_tm (fl_tm_o (M.e0 k + i) + j)) (α j) ∧ fl_tm (fl_tm_o (M.e0 k + i) + j) / 17592186044416 < i
  --> e : x i = ∑ j ∈ range (fl_tm_n (M.e0 k + i)), α j * x (i - 1 - fl_tm (fl_tm_o (M.e0 k + i) + j) / 17592186044416)
  exact e ▸ le_of_add_le_of_nonneg_left (C.step_le t h hi A fun j hj => ih j hj (hj.trans h)) (by positivity)

theorem Col.err (C : Col M z k (8 * g + l) x) (G : Grp M z k g) (hl : l < 8) (h : i < M.nseg k) : Fits M Lev (Base + dg_wd Lev * i) ∧
    |vl M Lev (Base + dg_wd Lev * i) l * lw (64 * Scl i) (Rho - 1024) - x i| + lw (64 * Scl i) (Rho - 1024 - dg_eps Lev) ≤ M.bd 8 k (8 * g + l) i := by
  have inv (n : ℕ) : 1 / 2 ^ n = lw 0 (-n) := by rw [div_eq_iff (by simp), ← lw_nat, ← pow_zero 2, ← lw_nat]; /-> ⊢ lw 0 ↑0 = lw 0 (-↑n) * lw 0 ↑n -/ logs
  have U {X Y ε : ℝ} {a e} (h : |X - Y * lw (-a) (-e)| ≤ ε) : |X * lw a e - Y| ≤ ε * lw a e :=
    (abs_mul_le h (abs_of_pos lw_pos).le).trans_eq' (by rw [sub_mul, mul_assoc, lw_mul]; /-> X Y ε : ℝ;  a e : ℤ;  h : |X - Y * lw (-a) (-e)| ≤ ε  ⊢ |X * lw a e - Y * lw (-a + a) (-e + e)| = |X * lw a e - Y| -/ simp [lw, fx_two])
  induction' i using Nat.strong_induction_on with i ih
  obtain ⟨a, ha, hz, S⟩ := G.seg h
  --> a : ℕ
  --> ha : a / 16 % 256 = min (M.nL k - 8 * g) 8 ∧ a / 4096 % 16777216 = M.gr_o k + g ∧ a % 8 = M.bound k 8 g % 8
  --> hz : ∀ d < dg_wd (M.bound k 8 g % 8), (16 * (z * M.nV + M.ch_o (2 * (M.gr_o k + g))) + dg_wd (M.bound k 8 g % 8) * i + d) / 16 / M.nV = z
  --> S : Seg M a (M.bound k 8 g % 8) (M.se_o k + i) (16 * (z * M.nV + M.ch_o (2 * (M.gr_o k + g))) + dg_wd (M.bound k 8 g % 8) * i)
  have Z (A : ¬Act a Lev l) (X) : |vl M Lev (Base + dg_wd Lev * i) l * X - x i| = 0 := by
    simp [S.idle hl A, C.pad (by rw [Act, ha.1] at A; clear * - A hl; /-> A : ¬(if M.bound k 8 g % 8 < 2 then l / 2 * 2 else l) < min (M.nL k - 8 * g) 8  ⊢ M.nL k ≤ 8 * g + l -/ split_ifs at A <;> omega)]
  by_cases hi : i < M.nin k
  --> hi : i < M.nin k
  · have d : M.HD (M.se_o k + i) = 0 := by simp [G.H.HD, G.se h, hi]
    refine ⟨fun l hl => (em _).elim (fun A => (S.head hl A d).1) fun A => (S.idle hl A).1, ?_⟩
    --> ⊢ |vl M (M.bound k 8 g % 8) (16 * (z * M.nV + M.ch_o (2 * (M.gr_o k + g))) + dg_wd (M.bound k 8 g % 8) * i) l * lw (64 * ↑(M.scale k i (M.bound k 7 i))) (↑(dg_up (M.bound k 5 g)) - 1024) - x i| + lw (64 * ↑(M.scale k i (M.bound k 7 i))) (↑(dg_up (M.bound k 5 g)) - 1024 - ↑(dg_eps (M.bound k 8 g % 8))) ≤ M.bd 8 k (8 * g + l) i
    obtain ⟨c, hc, j, hj, e, hn⟩ := C.inw h hi
    --> c : ℕ;  hc : c < M.nC k;  j : ℕ;  hj : j < M.nj (M.cl_o k + c);  e : M.first (M.cl_o k + c) + j = i
    --> hn : M.IN (M.se_o k + i) / 65536 = M.cl_o k + c ∧ M.IN (M.se_o k + i) % 65536 = j
    have I := e ▸ C.inp c hc j hj
    --> I : Inp M z k c j (8 * g + l) i (x i)
    obtain ⟨ε, e0, e1, N⟩ := I.near G hc hl hn ha rfl
    --> ε : ℝ;  e0 : ε ≥ 0
    --> e1 : ε + lw 0 (↑(dg_up (M.bound k 5 g) + dg_up (M.bound k 3 c)) - ↑(dg_eps (M.bound k 8 g % 8)) - 1023) ≤ lw (↑(M.bound k (8 + 2) (8 * M.nG k * c + (8 * g + l)))) (-1024)
    have s : Scl i = 1024 * dg_up (M.bound k 3 c) := by rw [G.H.scale, if_pos hi, C.in_eq (.inl rfl) h hi hc hn.1]
    have L := C.lane_le (.inr rfl) hc C.hl
    --> L : M.bound k (8 + 2) (8 * M.nG k * c + (8 * g + l)) ≤ M.bound k (8 + 4) (8 * g + l) + M.bound k (8 + 3) c
    refine le_trans ?_ (e1.trans (by rw [bd_eq, C.in_eq (.inr rfl) h hi hc hn.1]; /-> ⊢ lw (↑(M.bound k (8 + 2) (8 * M.nG k * c + (8 * g + l)))) (-1024) ≤ lw (↑(M.bound k (8 + 4) (8 * g + l)) + ↑(M.bound k (8 + 3) c)) (-1024) -/ logs L))
    --> ⊢ … ≤ ε + lw 0 (↑(dg_up (M.bound k 5 g) + dg_up (M.bound k 3 c)) - ↑(dg_eps (M.bound k 8 g % 8)) - 1023)
    generalize he : Rho + _ = e at N ⊢
    --> e : ℕ;  he : dg_up (M.bound k 5 g) + dg_up (M.bound k 3 c) = e
    --> N : |x i * lw (-0) (-(↑e - 1024))| ≤ 1 - 1 / 2 ^ 20 → ∀ (p q : ℕ), 16 * (z * M.nV + M.ch_o (2 * (M.gr_o k + g))) ≤ p ∧ p / 16 / M.nV = z → 16 * (z * M.nV + M.ch_o (2 * (M.gr_o k + g))) ≤ q ∧ q / 16 / M.nV = z → |val (tp (M.digits p a (M.se_o k + i) l 58) (M.fine q a (M.se_o k + i) l)) (M.fine q a (M.se_o k + i) l) - x i * lw (-0) (-(↑e - 1024))| ≤ ε * lw (-0) (-(↑e - 1024))
    --> ⊢ … ≤ ε + lw 0 (↑e - ↑(dg_eps (M.bound k 8 g % 8)) - 1023)
    have B : |x i * lw (-0) (-(e - 1024))| ≤ 1 - 1 / 2 ^ 20 := by
      have L := (C.lane_le (.inl rfl) hc C.hl).trans (Nat.add_le_add_right (C.top_le (.inl rfl) C.hl) _)
      --> L : M.bound k (0 + 2) (8 * M.nG k * c + (8 * g + l)) ≤ M.bound k (0 + 5) ((8 * g + l) / 8) + M.bound k (0 + 3) c
      have K (n : ℕ) : lw n 0 ≤ (1 - 1 / 2 ^ 17) * lw 0 (dg_up n) := by simpa [lw, lv] using up_le n
      grw [abs_mul, abs_of_pos lw_pos, (I.mag C.toFwd (.inl rfl) hc C.hl).trans (c := lw (M.bound k 5 g) 0 * lw (M.bound k 3 c) 0 * lw 0 (-1024))
        (by simp only [grid G.hg hl, zero_add] at L ⊢; logs L), K, K, mul_mul_mul_comm, mul_assoc, mul_assoc, show lw .. * _ * _ = lw 0 (0 : ℕ) by logs he, lw_nat]
      --> ⊢ (1 - 1 / 2 ^ 17) * (1 - 1 / 2 ^ 17) * 2 ^ 0 ≤ 1 - 1 / 2 ^ 20
      norm_num
    rw [show lw (64 * Scl i) (Rho - 1024) = lw 0 (e - 1024) by logs s he, show lw (64 * Scl i) _ = lw 0 (-dg_eps Lev) * lw 0 (e - 1024) by logs s he,
      show lw 0 (_ - 1023) = lw 0 (1 : ℕ) * lw 0 (-dg_eps Lev) * lw 0 (e - 1024) by logs, lw_nat]
    --> ⊢ |… * lw 0 (↑e - 1024) - x i| + lw 0 (-↑(dg_eps (M.bound k 8 g % 8))) * lw 0 (↑e - 1024) ≤ ε + 2 ^ 1 * lw 0 (-↑(dg_eps (M.bound k 8 g % 8))) * lw 0 (↑e - 1024)
    by_cases A : Act a Lev l
    --> A : Act a (M.bound k 8 g % 8) l
    · obtain ⟨-, p, hp, q, hq, K⟩ := S.head hl A d
      --> p : ℕ;  hp : p < dg_wd (M.bound k 8 g % 8);  q : ℕ;  hq : q < dg_wd (M.bound k 8 g % 8)
      grw [U ((abs_sub_le ..).trans (add_le_add K (N B _ _ ⟨le_self_add.trans le_self_add, hz p hp⟩ ⟨le_self_add.trans le_self_add, hz q hq⟩))),
        inv, add_mul, mul_assoc, show lw (-0) _ * _ = lw 0 (0 : ℕ) by logs, lw_nat]
      --> ⊢ … + ε * 2 ^ 0 + … * lw 0 (↑e - 1024) ≤ ε + 2 ^ 1 * lw 0 (-↑(dg_eps (M.bound k 8 g % 8))) * lw 0 (↑e - 1024)
      linarith only
    --> A : ¬Act a (M.bound k 8 g % 8) l
    · rw [Z A]
      --> ⊢ 0 + lw 0 (-↑(dg_eps (M.bound k 8 g % 8))) * lw 0 (↑e - 1024) ≤ ε + 2 ^ 1 * lw 0 (-↑(dg_eps (M.bound k 8 g % 8))) * lw 0 (↑e - 1024)
      linarith only [e0, mul_pos (@lw_pos 0 (-dg_eps Lev)) (@lw_pos 0 (e - 1024))]
  --> hi : ¬i < M.nin k
  obtain ⟨α, T, e⟩ := C.slp i h hi
  --> α : Vec
  --> T : ∀ j < fl_tm_n (M.e0 k + i), Coef (fl_tm (fl_tm_o (M.e0 k + i) + j)) (α j) ∧ fl_tm (fl_tm_o (M.e0 k + i) + j) / 17592186044416 < i
  --> e : x i = ∑ j ∈ range (fl_tm_n (M.e0 k + i)), α j * x (i - 1 - fl_tm (fl_tm_o (M.e0 k + i) + j) / 17592186044416)
  have K (l hl A) := S.step (l := l) (P := fun j => Base + dg_wd Lev * Src j) hl A (G.hd h hi) (fun j hj => G.tm h hi hj (T j hj).1)
    (fun j hj => by have := (T j hj).2; clear * - this; rw [add_assoc, ← mul_add]; congr 2; omega) fun j hj =>
    have : Src j < i := by have := (T j hj).2; clear * - this; /-> this : fl_tm (fl_tm_o (M.e0 k + i) + j) / 17592186044416 < i -/ omega
    (ih _ this (this.trans h)).1
  refine ⟨fun l hl => (em _).elim (fun A => (K l hl A).1) fun A => (S.idle hl A).1, ?_⟩
  --> ⊢ |vl M (M.bound k 8 g % 8) (16 * (z * M.nV + M.ch_o (2 * (M.gr_o k + g))) + dg_wd (M.bound k 8 g % 8) * i) l * lw (64 * ↑(M.scale k i (M.bound k 7 i))) (↑(dg_up (M.bound k 5 g)) - 1024) - x i| + lw (64 * ↑(M.scale k i (M.bound k 7 i))) (↑(dg_up (M.bound k 5 g)) - 1024 - ↑(dg_eps (M.bound k 8 g % 8))) ≤ M.bd 8 k (8 * g + l) i
  refine le_trans ?_ (C.step_le (.inr rfl) h hi T fun j hj => le_of_add_le_of_nonneg_left (ih j hj (hj.trans h)).2 lw_pos.le)
  have L := C.place_le C.hl ((not_lt.1 hi).trans_lt h) (grid G.hg hl).2.1 G.on
  --> L : 65536 * (dg_up (M.bound k 5 g) + 512 - dg_eps (M.bound k 8 g % 8)) - M.bound k 12 (8 * g + l) ≤ M.bound k 13 (M.nG k)
  --> ⊢ (long)
  grw [if_neg (by decide), mul_assoc, ← show lw (64 * Scl i) (Rho - 1024 - dg_eps Lev) ≤ lw (M.bound k 13 (M.nG k) + 64 * Scl i) (-512) * lw (M.bound k 12 (8 * g + l)) (-1024) by logs L,
    Nat.cast_succ, add_one_mul (α := ℝ), ← add_assoc]
  refine add_le_add ?_ le_rfl
  by_cases A : Act a Lev (l); swap
  --> A : ¬Act a (M.bound k 8 g % 8) l  ⊢ (long)
  · rw [Z A]; positivity
  --> A : Act a (M.bound k 8 g % 8) l  ⊢ (long)
  grw [abs_sub_le _ (∑ j ∈ range Cnt, α j * (vl M Lev (Base + dg_wd Lev * Src j) l * lw (64 * Scl (Src j)) (Rho - 1024))), U ((K l hl A).2.trans_eq' ?_), add_comm]
  · simp only [e, mul_sub, sum_sub_distrib, inv, Nat.cast_succ, mul_assoc]; gcongr _ + _ * ?_; /-> ⊢ lw 0 (-↑(dg_eps (M.bound k 8 g % 8))) * … ≤ … -/ logs
  rw [sum_mul]; congr! 3
  --> a✝ : x✝ ∈ range (fl_tm_n (M.e0 k + i))  ⊢ (long)
  simp only [mul_assoc]; rw [mul_comm (lw ..) (vl ..)]; congr 2; logs

theorem Col.lane (C : Col M z k l x) (hz : z < M.nz) (h : M.out k + j < M.nseg k) : M.Lane z k l j (x (M.out k + j)) := by
  have hg : l / 8 < M.nG k := by have := C.hl; /-> this : l < 8 * M.nG k -/ omega
  have m := C.mag (.inl rfl) h
  --> m : |x (M.out k + j)| ≤ M.bd 0 k l (M.out k + j)
  have hl := @Nat.mod_lt l 8 (by decide)
  --> hl : l % 8 < 8
  by_cases on : M.bound k 8 (l / 8) % 8 = 0
  --> on : M.bound k 8 (l / 8) % 8 = 0
  · have K (hb) := have A := (C.pack hz hb h rfl).choose_spec; pack_dead A.1 A.2.2 ((if_pos on).mp A.2.1) hl
    --> K : l / 8 < M.busy k → M.Packed (M.spot z k (l / 8) j) ∧ planes M.V (M.spot z k (l / 8) j + 1) 5 3 (M.V (M.spot z k (l / 8) j)) (l % 8) = 0
    simpa +contextual [Mach.Lane, Mach.got, K, m] using C.mag (.inr ⟨rfl, on⟩) h
  --> on : ¬M.bound k 8 (l / 8) % 8 = 0
  have G := Grp.mk C.toFwd hz hg on
  --> G : Grp M z k (l / 8)
  obtain ⟨F, E⟩ := Col.err (x := x) (by rwa [l.div_add_mod]) G hl h
  --> F : Fits M (M.bound k 8 (l / 8) % 8) (16 * (z * M.nV + M.ch_o (2 * (M.gr_o k + l / 8))) + dg_wd (M.bound k 8 (l / 8) % 8) * (M.out k + j))
  obtain ⟨c, p, e, V⟩ := G.pack hz G.busy h rfl
  --> c : ℕ;  p : M.spot z k (l / 8) j % 16 = 0
  --> V : ∀ d < 16, M.V (M.spot z k (l / 8) j + d) = M.pack (M.spot z k (l / 8) j + d) c (M.bound k 8 (l / 8) % 8) (M.spot z k (l / 8) j)
  obtain ⟨A, K⟩ := pack_ok p V ((if_neg on).mp e) G.H F hl
  --> A : M.Packed (M.spot z k (l / 8) j)
  simp only [Mach.Lane, Mach.got, if_pos G.busy, l.div_add_mod] at E ⊢
  --> ⊢ (l / 8 < M.busy k → M.Packed (M.spot z k (l / 8) j)) ∧ |x (M.out k + j)| ≤ M.bd 0 k l (M.out k + j) ∧ |planes M.V (M.spot z k (l / 8) j + 1) 5 3 (M.V (M.spot z k (l / 8) j)) (l % 8) - x (M.out k + j)| ≤ M.bd 8 k l (M.out k + j)
  have s : Scl (M.out k + j) % 1024 = 0 := by rw [G.H.scale, if_pos le_self_add]; /-> ⊢ (if M.out k + j < M.nin k then 1024 * dg_up (M.bound k 7 (M.out k + j)) else 1024 * (dg_up (M.bound k 7 (M.out k + j)) + 1)) % 1024 = 0 -/ split <;> exact Nat.mul_mod_right ..
  refine ⟨fun _ => A, m, (abs_sub_le ..).trans ((add_comm ..).trans_le ((add_le_add (le_of_eq ?_) (K.trans (by logs s))).trans E))⟩
  congr 3; /-> ⊢ lw 0 (↑(dg_up (M.bound k 5 (l / 8)) + M.scale k (M.out k + j) (M.bound k 7 (M.out k + j)) / 1024) - 1024) = lw (64 * ↑(M.scale k (M.out k + j) (M.bound k 7 (M.out k + j)))) (↑(dg_up (M.bound k 5 (l / 8))) - 1024) -/ logs s

theorem apart_two (h : st_apart j u = 2) : st_kind u ≠ 0 ∧ st_out b u = 0 ∧ st_nin b u = st_nseg b u := by
  simp only [st_apart] at h
  --> h : (if ou_tr (ts_P j) + ou_ni (ts_P j) < 2 ∨ st_sh_k u % 262144 % 2048 < 1024 then 0 else if 5 < st_step (st_sh_k u % 262144) 0 ∧ st_step (st_sh_k u % 262144) 3 < 2 then 2 else 1) = 2
  split_ifs at h with _ k <;> try omega
  --> _ : ¬(ou_tr (ts_P j) + ou_ni (ts_P j) < 2 ∨ st_sh_k u % 262144 % 2048 < 1024)
  --> k : 5 < st_step (st_sh_k u % 262144) 0 ∧ st_step (st_sh_k u % 262144) 3 < 2;  h : 2 = 2
  exact ⟨k.1.ne_bot, if_pos k.2, (if_pos k.2).symm⟩

theorem live (H : M.Ok) (h : M.y0 ≤ u ∧ u < M.y1) (n : d < M.sh_n (u - M.y0)) (e : M.sh_o (u - M.y0) + d = k) :
    M.sheet k = u ∧ M.copy k = d ∧ (∀ v, u < v → k < M.sh_o (v - M.y0)) ∧ st_nG M.b u ≠ 0 ∧ st_nL M.b u ≤ 8 * st_nG M.b u := by
  have K := e ▸ H.sh.dec (by omega) n
  --> K : M.sh_k k = u - M.y0
  refine ⟨by rw [H.sheet, K]; omega, by rw [H.copy, K]; omega, fun v _ => e ▸ H.sh.lt (by omega) n, ?_⟩
  --> ⊢ st_nG M.b u ≠ 0 ∧ st_nL M.b u ≤ 8 * st_nG M.b u
  have g : st_nG M.b u ≠ 0 := fun g => by simp [H.sh_n, h.1, g] at n
  · rw [st_nG] at g ⊢; /-> g : (if st_nL M.b u = 0 ∨ st_nseg M.b u ≤ st_out M.b u then 0 else (st_nL M.b u + 7) / 8) ≠ 0  ⊢ (if st_nL M.b u = 0 ∨ st_nseg M.b u ≤ st_out M.b u then 0 else (st_nL M.b u + 7) / 8) ≠ 0 ∧ st_nL M.b u ≤ 8 * if st_nL M.b u = 0 ∨ st_nseg M.b u ≤ st_out M.b u then 0 else (st_nL M.b u + 7) / 8 -/ split_ifs at g ⊢ <;> omega

theorem term_of (F : Fwd M k) (e : M.sh_o (M.sheet k - M.y0) ≤ k ∧ M.sheet k < M.y1) (hc : c < M.nC k) (hj : j < M.nj (M.cl_o k + c)) (hs : s < M.nK k)
    (eu : st_src M.b (M.sheet k) (M.c0 (M.cl_o k + c)) s = u) (R : Mat M.s (wit M.s M.G) (st_row M.b (M.sheet k) (M.c0 (M.cl_o k + c)) s) l μ) (hl : l < M.nL k)
    (A : ∀ i < st_nL M.b u, M.Has z u i (st_fst M.b (M.sheet k) (M.c0 (M.cl_o k + c)) s + (M.j0 (M.cl_o k + c) + j)) (x i)) : Term M z k c j l s (∑ i ∈ range (st_nL M.b u), μ i * x i) := by
  have H := F.H
  --> H : M.Ok
  have I := F.lk hc hs
  --> I : M.lk_k (M.lk_o (M.cl_o k + c) + s) = M.cl_o k + c ∧ M.lk_o (M.cl_o k + c) + s < M.lk_o (M.cl_o M.nS)
  have E := H.LK (M.lk_o (M.cl_o k + c) + s)
  obtain ⟨L, S⟩ := H.ok.2.1 _ I.2
  --> L : M.LK (M.lk_o (M.cl_o k + c) + s) < 9223372036854775808
  --> S : M.stored (M.lk_o (M.cl_o k + c) + s) = 0
  simp only [H.stored, H.row0, I, F.cl hc, Nat.add_sub_cancel_left, sum_eq_zero_iff, Mach.found, zero_ne_one.ite_eq_left_iff] at S
  --> S : ∀ i ∈ range (M.nL k), M.LR (M.lk_o (M.cl_o k + c) + s) / 4096 + M.LR (M.lk_o (M.cl_o k + c) + s) % 4096 * i < M.nR ∧ M.RT (M.LR (M.lk_o (M.cl_o k + c) + s) / 4096 + M.LR (M.lk_o (M.cl_o k + c) + s) % 4096 * i) / 4096 = st_row M.b (M.sheet k) (M.c0 (M.cl_o k + c)) s + i ∧ (M.span (M.cl_o k + c) = 1 ∨ M.RT (M.LR (M.lk_o (M.cl_o k + c) + s) / 4096 + M.LR (M.lk_o (M.cl_o k + c) + s) % 4096 * i) % 4096 = s)
  obtain ⟨s1, s2, S⟩ := S l (mem_range.2 hl)
  --> s1 : M.LR (M.lk_o (M.cl_o k + c) + s) / 4096 + M.LR (M.lk_o (M.cl_o k + c) + s) % 4096 * l < M.nR
  --> s2 : M.RT (M.LR (M.lk_o (M.cl_o k + c) + s) / 4096 + M.LR (M.lk_o (M.cl_o k + c) + s) % 4096 * l) / 4096 = st_row M.b (M.sheet k) (M.c0 (M.cl_o k + c)) s + l
  --> S : M.span (M.cl_o k + c) = 1 ∨ M.RT (… + … * l) % 4096 = s
  replace R := H.mrow R s1 s2
  --> R : M.MRow (M.LR (M.lk_o (M.cl_o k + c) + s) / 4096 + M.LR (M.lk_o (M.cl_o k + c) + s) % 4096 * l) μ
  simp only [I, F.cl hc, Nat.add_sub_cancel_left, eu] at E
  rw [← add_assoc] at A
  --> A : ∀ i < st_nL M.b u, M.Has z u i (… + M.j0 (M.cl_o k + c) + j) (x i)
  generalize st_fst .. + _ = f at E A
  --> f : ℕ;  A : ∀ i < st_nL M.b u, M.Has z u i (f + j) (x i)
  obtain ⟨h, E⟩ := (ite_eq_iff.1 E.symm).resolve_left (L.ne' ·.2)
  --> h : ¬(u < M.y0 ∨ M.sheet k ≤ u)
  rw [not_or, not_lt, not_le] at h
  --> h : M.y0 ≤ u ∧ u < M.sheet k
  obtain ⟨g, E⟩ | ⟨-, E⟩ := ite_eq_iff.1 E
  --> g : M.sh_n (u - M.y0) = 0;  E : 0 = M.LK (M.lk_o (M.cl_o k + c) + s)
  · replace g : st_nG M.b u = 0 := by
      rw [H.sh_n, Nat.add_sub_cancel' h.1] at g; split_ifs at g with h; /-> h : st_nG M.b u = 0;  g : 0 = 0 -/ exacts [h, if_pos (.inr (g.trans_le bot_le))]
    exact ⟨μ, x, R, S, .inl E.symm, E ▸ sum_eq_zero fun i h => by rw [(if_pos g).mp (A i (mem_range.1 h)), mul_zero]⟩
  rw [← Mach.part] at E
  --> E : (if M.part u f < M.sh_n (u - M.y0) ∧ M.out (M.sh_o (u - M.y0) + M.part u f) + (f - M.part u f) + M.nj (M.cl_o k + c) ≤ M.nseg (M.sh_o (u - M.y0) + M.part u f) ∧ (k < M.nB ∨ M.nB ≤ M.sh_o (u - M.y0) + M.part u f) then dg_rec (dg_rec (M.sh_o (u - M.y0) + M.part u f) 4194304 (f - M.part u f)) 1024 (M.nG (M.sh_o (u - M.y0) + M.part u f)) else 9223372036854775808) = M.LK (M.lk_o (M.cl_o k + c) + s)
  generalize ev : _ + M.part u f = v at E
  --> v : ℕ;  ev : M.sh_o (u - M.y0) + M.part u f = v
  --> E : (if M.part u f < M.sh_n (u - M.y0) ∧ M.out v + (f - M.part u f) + M.nj (M.cl_o k + c) ≤ M.nseg v ∧ (k < M.nB ∨ M.nB ≤ v) then dg_rec (dg_rec v 4194304 (f - M.part u f)) 1024 (M.nG v) else 9223372036854775808) = M.LK (M.lk_o (M.cl_o k + c) + s)
  obtain ⟨⟨d, b⟩, K⟩ := (ite_eq_iff.1 E).resolve_right (L.ne' ·.2)
  --> K : dg_rec (dg_rec v 4194304 (f - M.part u f)) 1024 (M.nG v) = M.LK (M.lk_o (M.cl_o k + c) + s)
  --> d : M.part u f < M.sh_n (u - M.y0)
  --> b : M.out v + (f - M.part u f) + M.nj (M.cl_o k + c) ≤ M.nseg v ∧ (k < M.nB ∨ M.nB ≤ v)
  obtain ⟨rfl, -, lt, g, n⟩ := live H ⟨h.1, h.2.trans e.2⟩ d ev
  --> eu : st_src M.b (M.sheet k) (M.c0 (M.cl_o k + c)) s = M.sheet v
  --> A : ∀ i < st_nL M.b (M.sheet v), M.Has z (M.sheet v) i (f + j) (x i)
  --> h : M.y0 ≤ M.sheet v ∧ M.sheet v < M.sheet k
  --> ev : M.sh_o (M.sheet v - M.y0) + M.part (M.sheet v) f = v
  --> E : (if M.part (M.sheet v) f < M.sh_n (M.sheet v - M.y0) ∧ M.out v + (f - M.part (M.sheet v) f) + M.nj (M.cl_o k + c) ≤ M.nseg v ∧ (k < M.nB ∨ M.nB ≤ v) then dg_rec (dg_rec v 4194304 (f - M.part (M.sheet v) f)) 1024 (M.nG v) else 9223372036854775808) = M.LK (M.lk_o (M.cl_o k + c) + s)
  --> K : dg_rec (dg_rec v 4194304 (f - M.part (M.sheet v) f)) 1024 (M.nG v) = M.LK (M.lk_o (M.cl_o k + c) + s)
  --> d : M.part (M.sheet v) f < M.sh_n (M.sheet v - M.y0)
  --> b : M.out v + (f - M.part (M.sheet v) f) + M.nj (M.cl_o k + c) ≤ M.nseg v ∧ (k < M.nB ∨ M.nB ≤ v)
  --> lt : ∀ (v_1 : ℕ), M.sheet v < v_1 → v < M.sh_o (v_1 - M.y0);  g : st_nG M.b (M.sheet v) ≠ 0
  --> n : st_nL M.b (M.sheet v) ≤ 8 * st_nG M.b (M.sheet v)
  --> ⊢ Term M z k c j l s (∑ i ∈ range (st_nL M.b (M.sheet v)), μ i * x i)
  have hv := (lt _ h.2).trans_le e.1
  --> hv : v < k
  have V : Fwd M v := ⟨H, b.2.resolve_left F.ge.not_gt, hv.trans F.lt⟩
  have P : M.part (M.sheet v) (f + j) = M.part (M.sheet v) f ∧ f + j - M.part (M.sheet v) f = f - M.part (M.sheet v) f + j := by
    have := b.1; rw [H.nseg, H.apart] at this; clear * - this hj; unfold Mach.part; /-> this : M.out v + (f - M.part (M.sheet v) f) + M.nj (M.cl_o k + c) ≤ if st_apart M.J (M.sheet v) = 2 then 1 else st_nseg M.b (M.sheet v)  ⊢ ((if st_apart M.J (M.sheet v) = 2 then f + j else 0) = if st_apart M.J (M.sheet v) = 2 then f else 0) ∧ (f + j - if st_apart M.J (M.sheet v) = 2 then f else 0) = (f - if st_apart M.J (M.sheet v) = 2 then f else 0) + j -/ split_ifs at this ⊢ <;> omega
  simp only [Mach.Has, g, if_false, P, ev] at A
  --> A : ∀ i < st_nL M.b (M.sheet v), M.Lane z v i (f - M.part (M.sheet v) f + j) (x i) ∧ ∀ l < 8 * st_nG M.b (M.sheet v), st_nL M.b (M.sheet v) ≤ l → M.Lane z v l (f - M.part (M.sheet v) f + j) 0
  rw [← H.nG] at g n A
  --> g : M.nG v ≠ 0;  n : st_nL M.b (M.sheet v) ≤ 8 * M.nG v
  --> A : ∀ i < st_nL M.b (M.sheet v), … ∧ ∀ l < 8 * M.nG v, …
  have W := unrec K.symm L
  --> W : M.LK (M.lk_o (M.cl_o k + c) + s) / 1024 = dg_rec v 4194304 (f - M.part (M.sheet v) f) ∧ M.LK (M.lk_o (M.cl_o k + c) + s) % 1024 = M.nG v
  have U := unrec W.1 ((Nat.div_le_self ..).trans_lt L)
  --> U : M.LK (M.lk_o (M.cl_o k + c) + s) / 1024 / 4194304 = v ∧ M.LK (M.lk_o (M.cl_o k + c) + s) / 1024 % 4194304 = f - M.part (M.sheet v) f
  refine ⟨μ, fun i => if i < st_nL M.b (M.sheet v) then x i else 0, R, S, .inr ⟨v, _, ⟨F, V, hc, hs, hj, ⟨hv, b.1⟩, g, W.2, U.2, by rw [← U.1, Nat.div_div_eq_div_mul]⟩, fun i hi => ?_⟩, W.2 ▸ ?_⟩
  --> i : ℕ;  hi : i < 8 * M.nG v
  --> ⊢ M.Lane z v i (f - M.part (M.sheet v) f + j) ((fun i => if i < st_nL M.b (M.sheet v) then x i else 0) i)
  · dsimp only; split_ifs with h
    --> h : i < st_nL M.b (M.sheet v)  ⊢ M.Lane z v i (f - M.part (M.sheet v) f + j) (x i)
    exacts [(A i h).1, (A 0 (Nat.pos_of_ne_zero fun h => g (by rw [H.nG, st_nG, if_pos (.inl h)]))).2 i hi (not_lt.1 h)]
  --> ⊢ ∑ i ∈ range (st_nL M.b (M.sheet v)), μ i * x i = ∑ i ∈ range (8 * M.nG v), μ i * (fun i => if i < st_nL M.b (M.sheet v) then x i else 0) i
  · refine sum_subset_zero_on_sdiff (range_mono n) ?_ ?_ <;> clear * - <;> grind

theorem _root_.Potts.Fast.Mach.Ok.engine (H : M.Ok) (hz : z < M.nz) : Engine (wit M.s M.G) M.dr M.J M.test M.rep z (M.Has z) := by
  simp only [Engine, ← H.b, H.job, ← H.y1]
  intro u l x h0 h1 hl A B i hi
  --> u l : ℕ;  x : Vec;  h0 : st_sheet M.J M.test 1024 ≤ u;  h1 : u < M.y1;  hl : l < st_nL M.b u
  --> B : ∀ i < st_nseg M.b u, st_nin M.b u ≤ i → Slp (st_e0 M.b u) x i;  i : ℕ
  --> hi : st_out M.b u + i < st_nseg M.b u  ⊢ M.Has z u l i (x (st_out M.b u + i))
  have g : st_nG M.b u ≠ 0 := by rw [st_nG, if_neg (by omega)]; /-> ⊢ (st_nL M.b u + 7) / 8 ≠ 0 -/ omega
  have I : Index st_sh_N st_sh_n st_sh_o st_sh_k := by kexact index st_sh_N st_sh_n
  rw [Mach.Has, if_neg g]
  --> ⊢ have L := fun l => M.Lane z (M.sh_o (u - M.y0) + M.part u i) l (i - M.part u i); L l (x (st_out M.b u + i)) ∧ ∀ l < 8 * st_nG M.b u, st_nL M.b u ≤ l → L l 0
  generalize e : M.sh_o _ + _ = k
  --> k : ℕ;  e : M.sh_o (u - M.y0) + M.part u i = k  ⊢ have L := fun l => M.Lane z k l (i - M.part u i); …
  have y0 : M.y0 ≤ u := H.y0 ▸ le_trans (by rw [st_sheet, st_sheet]; exact I.mono (by gcongr; decide)) h0
  obtain ⟨rfl, cp, lt, -, n⟩ := live H ⟨y0, h1⟩ (by
    --> ⊢ M.part u i < M.sh_n (u - M.y0)
    rw [H.sh_n, Nat.add_sub_cancel' y0, if_neg g, Mach.part]; clear * - hi; split <;> omega) e
  --> h0 : st_sheet M.J M.test 1024 ≤ M.sheet k;  h1 : M.sheet k < M.y1;  hl : l < st_nL M.b (M.sheet k)
  --> B : ∀ i < st_nseg M.b (M.sheet k), st_nin M.b (M.sheet k) ≤ i → Slp (st_e0 M.b (M.sheet k)) x i
  --> hi : st_out M.b (M.sheet k) + i < st_nseg M.b (M.sheet k);  g : st_nG M.b (M.sheet k) ≠ 0
  --> e : M.sh_o (M.sheet k - M.y0) + M.part (M.sheet k) i = k;  y0 : M.y0 ≤ M.sheet k
  --> cp : M.copy k = M.part (M.sheet k) i;  lt : ∀ (v : ℕ), M.sheet k < v → k < M.sh_o (v - M.y0)
  --> n : st_nL M.b (M.sheet k) ≤ 8 * st_nG M.b (M.sheet k)
  --> ⊢ have L := fun l => M.Lane z k l (i - M.part (M.sheet k) i); L l (x (st_out M.b (M.sheet k) + i)) ∧ ∀ l < 8 * st_nG M.b (M.sheet k), st_nL M.b (M.sheet k) ≤ l → L l 0
  replace e := Nat.le.intro e
  --> e : M.sh_o (M.sheet k - M.y0) ≤ k
  have F : Fwd M k := ⟨H, H.nB ▸ (H.sh.mono (Nat.sub_le_sub_right h0 _)).trans e, H.nS ▸ lt _ h1⟩
  have Q : M.copy k = 0 ∧ st_nin M.b (M.sheet k) = M.nin k ∧ st_nseg M.b (M.sheet k) = M.nseg k ∨ M.kinds k ≠ 0 ∧ M.copy k = i ∧ M.out k = 0 ∧ M.nin k = 1 ∧ M.nseg k = 1 := by
    rw [cp, H.nin, H.nseg, H.apart, H.kinds, H.out, Mach.part]; split <;> [simp [apart_two (b := M.b) ‹_›]; simp]
  simp only [← H.nL k, ← H.nG, ← H.nK, ← H.e0, ← H.out, ← H.kinds, ← cp] at hl hi n A B ⊢
  --> hl : l < M.nL k;  hi : M.out k + i < st_nseg M.b (M.sheet k);  n : M.nL k ≤ 8 * M.nG k
  --> B : ∀ i < st_nseg M.b (M.sheet k), st_nin M.b (M.sheet k) ≤ i → Slp (M.e0 k) x i
  --> ⊢ M.Lane z k l (i - M.copy k) (x (M.out k + i)) ∧ ∀ l < 8 * M.nG k, M.nL k ≤ l → M.Lane z k l (i - M.copy k) 0
  have C : Col M z k l fun i => x (M.copy k + i) := by
    refine ⟨F, hl.trans_le n, (absurd · hl.not_ge), fun c hc j hj => ?_, fun i h hi => ?_⟩
    --> c : ℕ;  hc : c < M.nC k;  j : ℕ;  hj : j < M.nj (M.cl_o k + c)
    --> ⊢ Inp M z k c j l (M.first (M.cl_o k + c) + j) (x (M.copy k + (M.first (M.cl_o k + c) + j)))
    · obtain ⟨J, E⟩ := (ite_eq_iff.1 (H.j0 _).symm).resolve_right ((H.ok.2.2.2.2.2.2.1 _ (F.cl hc).2).ne' ·.2)
      --> J : M.c0 (M.cl_o k + c) < st_nC M.b (M.sheet (M.cl_k (M.cl_o k + c))) ∧ st_first M.b (M.sheet (M.cl_k (M.cl_o k + c))) (M.c0 (M.cl_o k + c)) ≤ M.copy (M.cl_k (M.cl_o k + c)) + M.first (M.cl_o k + c) ∧ M.copy (M.cl_k (M.cl_o k + c)) + M.first (M.cl_o k + c) + M.nj (M.cl_o k + c) ≤ st_first M.b (M.sheet (M.cl_k (M.cl_o k + c))) (M.c0 (M.cl_o k + c)) + st_nj M.b (M.sheet (M.cl_k (M.cl_o k + c))) (M.c0 (M.cl_o k + c))
      --> E : M.copy (M.cl_k (M.cl_o k + c)) + M.first (M.cl_o k + c) - st_first M.b (M.sheet (M.cl_k (M.cl_o k + c))) (M.c0 (M.cl_o k + c)) = M.j0 (M.cl_o k + c)
      simp only [F.cl hc] at J E
      --> J : M.c0 (M.cl_o k + c) < st_nC M.b (M.sheet k) ∧ st_first M.b (M.sheet k) (M.c0 (M.cl_o k + c)) ≤ M.copy k + M.first (M.cl_o k + c) ∧ M.copy k + M.first (M.cl_o k + c) + M.nj (M.cl_o k + c) ≤ st_first M.b (M.sheet k) (M.c0 (M.cl_o k + c)) + st_nj M.b (M.sheet k) (M.c0 (M.cl_o k + c))
      --> E : M.copy k + M.first (M.cl_o k + c) - st_first M.b (M.sheet k) (M.c0 (M.cl_o k + c)) = M.j0 (M.cl_o k + c)
      specialize A _ J.1 (M.j0 (M.cl_o k + c) + j) (by clear * - J E hj; /-> ⊢ M.j0 (M.cl_o k + c) + j < st_nj M.b (M.sheet k) (M.c0 (M.cl_o k + c)) -/ omega)
      rw [← add_assoc, Nat.add_comm _ (M.j0 _), ← Nat.eq_add_of_sub_eq J.2.1 E, add_assoc] at A
      simp only [Inp, hl.not_ge, if_false, ite_not]
      --> ⊢ if M.kinds k = 0 then M.nK k = 0 ∧ |x …| ≤ lw 0 (-1) ∧ x (M.copy k + (M.first (M.cl_o k + c) + j)) = ↑(st_inp M.dr M.J M.rep z (M.sheet k) l (M.first (M.cl_o k + c) + j)) / 2 ^ 64 - 1 / 2 else Sums (M.nK k) (Term M z k c j l) (x (M.copy k + (M.first (M.cl_o k + c) + j)))
      split_ifs at A ⊢ with h
      --> h : M.kinds k = 0
      --> A : x (M.copy k + (M.first (M.cl_o k + c) + j)) = ↑(st_inp M.dr M.J M.rep z (M.sheet k) l (M.copy k + (M.first (M.cl_o k + c) + j))) / 2 ^ 64 - 1 / 2
      --> ⊢ M.nK k = 0 ∧ |x (M.copy k + (M.first (M.cl_o k + c) + j))| ≤ lw 0 (-1) ∧ x (M.copy k + (M.first (M.cl_o k + c) + j)) = ↑(st_inp M.dr M.J M.rep z (M.sheet k) l (M.first (M.cl_o k + c) + j)) / 2 ^ 64 - 1 / 2
      · rw [(Q.resolve_right (·.1 h)).1, zero_add] at A ⊢
        --> A : x (M.first (M.cl_o k + c) + j) = ↑(st_inp M.dr M.J M.rep z (M.sheet k) l (M.first (M.cl_o k + c) + j)) / 2 ^ 64 - 1 / 2
        --> ⊢ M.nK k = 0 ∧ |x (M.first (M.cl_o k + c) + j)| ≤ lw 0 (-1) ∧ x (M.first (M.cl_o k + c) + j) = …
        refine ⟨(H.nK k).trans (if_pos ((H.kinds k).symm.trans h)), ?_, A⟩
        --> ⊢ |x (M.first (M.cl_o k + c) + j)| ≤ lw 0 (-1)
        have K (i) : st_inp M.dr M.J M.rep z (M.sheet k) l i < 137438953472 * 134217728 := by
          simp only [st_inp, ts_inp]; split; exacts [Probe.nat_lt (by decide) .., by decide]
        have := K (M.first (M.cl_o k + c) + j)
        --> this : st_inp M.dr M.J M.rep z (M.sheet k) l (M.first (M.cl_o k + c) + j) < 137438953472 * 134217728
        rify at this
        --> this : ↑(st_inp M.dr M.J M.rep z (M.sheet k) l (M.first (M.cl_o k + c) + j)) < 137438953472 * 134217728
        rw [A, show lw 0 (-1) = 2⁻¹ by simp [lw, two_eq, Real.rpow_neg], abs_le]
        --> ⊢ -2⁻¹ ≤ ↑(st_inp M.dr M.J M.rep z (M.sheet k) l (M.first (M.cl_o k + c) + j)) / 2 ^ 64 - 1 / 2 ∧ ↑(st_inp M.dr M.J M.rep z (M.sheet k) l (M.first (M.cl_o k + c) + j)) / 2 ^ 64 - 1 / 2 ≤ 2⁻¹
        generalize st_inp .. = n at this ⊢
        --> n : ℕ;  this : ↑n < 137438953472 * 134217728
        --> ⊢ -2⁻¹ ≤ ↑n / 2 ^ 64 - 1 / 2 ∧ ↑n / 2 ^ 64 - 1 / 2 ≤ 2⁻¹
        constructor <;> linarith only [this, n.cast_nonneg (α := ℝ)]
      --> h : ¬M.kinds k = 0  ⊢ Sums (M.nK k) (Term M z k c j l) (x (M.copy k + (M.first (M.cl_o k + c) + j)))
      refine A.imp fun y => .imp_right fun A s hs => ?_
      --> y : Vec;  s : ℕ;  hs : s < M.nK k  ⊢ Term M z k c j l s (y s)
      obtain ⟨μ, x, R, A, E⟩ := A s hs
      --> B : ∀ i < st_nseg M.b (M.sheet k), st_nin M.b (M.sheet k) ≤ i → Slp (M.e0 k) x✝ i;  μ : Vec
      --> R : Mat M.s (wit M.s M.G) (st_row M.b (M.sheet k) (M.c0 (M.cl_o k + c)) s) l μ
      --> A : ∀ i < st_nL M.b (st_src M.b (M.sheet k) (M.c0 (M.cl_o k + c)) s), M.Has z (st_src M.b (M.sheet k) (M.c0 (M.cl_o k + c)) s) i (st_fst M.b (M.sheet k) (M.c0 (M.cl_o k + c)) s + (M.j0 (M.cl_o k + c) + j)) (x i)
      --> E : y s = ∑ x_1 ∈ range (st_nL M.b (st_src M.b (M.sheet k) (M.c0 (M.cl_o k + c)) s)), μ x_1 * x x_1
      exact E ▸ term_of F ⟨e, h1⟩ hc hj hs rfl R hl A
    --> cp : M.copy k = M.part (M.sheet k) i✝;  Q : … ∨ M.kinds k ≠ 0 ∧ M.copy k = i✝ ∧ …
    --> hi✝ : M.out k + i✝ < st_nseg M.b (M.sheet k);  h : i < M.nseg k;  hi : ¬i < M.nin k
    --> ⊢ ∃ α, (∀ j < fl_tm_n (M.e0 k + i), Coef (fl_tm (fl_tm_o (M.e0 k + i) + j)) (α j) ∧ fl_tm (fl_tm_o (M.e0 k + i) + j) / 17592186044416 < i) ∧ x (M.copy k + i) = ∑ j ∈ range (fl_tm_n (M.e0 k + i)), α j * x (M.copy k + (i - 1 - fl_tm (fl_tm_o (M.e0 k + i) + j) / 17592186044416))
    simp only [Q.resolve_right (by clear * - h hi; omega), zero_add] at B ⊢
    --> B : ∀ i < M.nseg k, M.nin k ≤ i → Slp (M.e0 k) x i
    --> ⊢ ∃ α, … ∧ x i = ∑ x_1 ∈ range (fl_tm_n (M.e0 k + i)), α x_1 * x (i - 1 - fl_tm (fl_tm_o (M.e0 k + i) + x_1) / 17592186044416)
    obtain ⟨y, E, B⟩ := B i h (not_lt.1 hi)
    --> y : Vec;  E : x i = ∑ k ∈ range (fl_tm_n (M.e0 k + i)), y k
    --> B : ∀ k_1 < fl_tm_n (M.e0 k + i), (fun k_2 v => ∀ (r : ℕ), fl_tm (fl_tm_o (M.e0 k + i) + k_2) = r → r < 2 ^ 63 → ∃ c, Coef r c ∧ r / 17592186044416 < i ∧ v = c * x (i - 1 - r / 17592186044416)) k_1 (y k_1)
    choose! α a b c using fun j hj => B j hj _ rfl (F.word h hj)
    --> α : ℕ → ℝ;  a : ∀ j < fl_tm_n (M.e0 k + i), Coef (fl_tm (fl_tm_o (M.e0 k + i) + j)) (α j)
    --> b : ∀ j < fl_tm_n (M.e0 k + i), fl_tm (fl_tm_o (M.e0 k + i) + j) / 17592186044416 < i
    --> c : ∀ j < fl_tm_n (M.e0 k + i), y j = α j * x (i - 1 - fl_tm (fl_tm_o (M.e0 k + i) + j) / 17592186044416)
    exact ⟨α, fun j h => ⟨a j h, b j h⟩, E.trans (sum_congr rfl fun j h => c j (mem_range.1 h))⟩
  replace hi : M.out k + (i - M.copy k) < M.nseg k ∧ M.copy k + (M.out k + (i - M.copy k)) = M.out k + i := by clear * - Q hi; omega
  exact ⟨by simpa only [hi.2] using C.lane hz hi.1, fun l hl h => Col.lane (x := 0) ⟨F, hl, fun _ => rfl, by simp [Inp, h], fun i h hi => (C.slp i h hi).imp fun _ h => ⟨h.1, by simp⟩⟩ hz hi.1⟩
end
end Potts.Fast.Rn
end

section -- Fast.Open
/-! Tactics that turn the `let`s of a program into variables and equations (helper5). The kernel never has to compare a value with a variable. -/
namespace Potts.Fast

theorem index_of {N N'} (e : N = N') (n o K f) (a : o = fun k => offs n k) (b : K = fun p => ownerT f p)
    (c : f = fun k p => if p < offs n (k + 1) then k else nextUsed N n (N - (k + 1))) : Index N' n o K := by subst e a b c; /-> ⊢ Index N n (fun k => offs n k) fun p => ownerT (fun k p => if p < offs n (k + 1) then k else nextUsed N n (N - (k + 1))) p -/ exact index N n

section
open Lean Meta Elab Tactic

def withLets {α} (e : Expr) (k : Array Expr → Expr → MetaM α) : MetaM α := do
  letTelescope ((← delta? e).getD e).headBeta k (preserveNondepLet := false)

elab "upto_G% " e:term : term => do withLets (← instantiateMVars (← Term.elabTerm e none)) fun xs _ => do
  mkLetFVars xs (← getFVarFromUserName `G)

/-- From `a = (let x := v; b)`, gives `x`, `x_eq : x = v` and `opened : a = b`. A second proof is of `_ = G`. -/
elab "open_lets " hs:term,+ : tactic => withMainContext do
  let hs ← hs.getElems.mapM fun h : Term => elabTerm h none
  let T ← hs.mapM fun h => do instantiateMVars (← inferType h)
  liftMetaTactic fun g => do
  let (p, n) ← withLets T[0]!.appArg! fun xs b => do
    let mut t := mkForall `opened .default (.app T[0]!.appFn! b) (← instantiateMVars (← g.getType))
    if hs.size > 1 then t := mkForall `words_eq .default (.app T[1]!.appFn! (← getFVarFromUserName `G)) t
    let ys ← xs.filterM fun x => return !(← x.fvarId!.getUserName).toString.startsWith "ws"
    for x in ys.reverse do
      let d ← x.fvarId!.getDecl
      t := mkForall (if d.userName.toString.startsWith "w2" then `wrap_eq else d.userName.appendAfter "_eq") .default (← mkEq x d.value) t
    t := t.abstract xs
    for (x, i) in xs.zipIdx.reverse do
      let d ← x.fvarId!.getDecl
      t := if ys.contains x then mkForall d.userName .default d.type t else mkLet d.userName d.type (d.value.abstractRange i xs) t
    return (mkLambda `H .default t (← mkLetFVars xs (mkAppN (.bvar xs.size) (ys ++ (← ys.mapM mkEqRefl)))), xs.size + ys.size)
  let m ← mkFreshExprSyntheticOpaqueMVar p.bindingDomain!
  g.assign (mkAppN (.app p m) hs.reverse)
  return [(← m.mvarId!.introNP (n + hs.size)).2]

def named (n : String) : MetaM Expr := getFVarFromUserName (.mkSimple n) <|> do
  let c ← getConstInfo (.str `Numerics.fa_inst n)
  return mkAppN (.const c.name []) (← c.type.getForallBinderNames.dropLast.toArray.mapM getFVarFromUserName)

elab "mach%" : term => return mkAppN (.const ``Mach.mk []) (← (getStructureFields (← getEnv) ``Mach).mapM (named ·.getString!))

elab "mach_field" : tactic => liftMetaFinishingTactic fun g => do
  let n := (← g.getTag).getString!.replace "MM" "M"
  let t ← g.getType
  if t.isAppOf ``Index then g.assign (mkAppN (← mkAppM ``index_of #[← named (n ++ "_N_eq")]) (← #["_n", "_o", "_k", "_f", "_o_eq", "_k_eq", "_f_eq"].mapM (named <| n ++ ·)))
  else if n.endsWith "ok" then g.assign (← named (n ++ "_yes"))
  else if (← getEnv).contains (.str `Numerics.fa_inst n) then
    g.assign (mkAppN (.const (← getUnfoldEqnFor? (.str `Numerics.fa_inst n) true).get! []) (← named n).getAppArgs)
  else forallTelescope t fun xs _ => do g.assign (← mkLambdaFVars xs (← xs.foldlM Meta.mkCongrFun (← named (n ++ "_eq"))))

end
end Potts.Fast
end

section -- Fast.Step
/-! The steps compute the stages (owner: helper2). -/
namespace Potts.Fast
noncomputable section
open Numerics Finset

namespace St
variable {E : Env} {K n k : ℕ}
local notation "s" => ts_s (Env.J E)
local notation "P" => ts_P (Env.J E)
local notation "V" => stage s (Env.g E) P (ts_b (Env.J E)) (input (Env.d E) (Env.J E) (Env.t E) (Env.z E))

theorem stage_eq (n) : V n = cut E (jb_X P n) (jb_e P n) (have A := if jb_a P n < n then V (jb_a P n) else 0
    if jb_op P n = 0 then input E.d E.J E.t E.z (jb_X P n) (jb_e P n) else if jb_op P n = 1 then kerV s (jb_X P n) (jb_X P (jb_a P n)) (ts_b E.J) A
    else if jb_op P n = 2 then A + (jb_k P n - 8 : ℝ) • if jb_b P n < n then V (jb_b P n) else 0
    else locV s (jb_X P n) (opM s E.g (jb_X P n) (jb_e P n) (jb_e P (jb_a P n)) (jb_op P n) (jb_k P n)) A) := by
  ext; rw [stage]; rfl

theorem holds_in {X e} (S : so_one s (so_K E.J E.o) K X e (if e < 2 then 2 else 0) 0 (ts_pin P X) = 1) (R : so_is s (so_K E.J E.o) (st_from K 0) 0 X e 0 = 1)
    (x : e < 2 ∨ X = 2) : Holds E K X e true (cut E X e (input E.d E.J E.t E.z X e)) := by
  have G := (run R (.inl ⟨rfl, rfl⟩) (by simp; omega) (ins_raw R x)).diag (of_ite S).2.1 (.inl rfl)
  --> G : Gives E K 0 X e (!decide (e < 2)) fun h m j x => (if 0 = 0 then atKey (ts_s E.J) X e (pg_wt (ts_s E.J) (ts_pin (ts_P E.J) X)) h m x else ↑(ts_pin (ts_P E.J) X) - 8) * (↑(ts_inp E.d E.J E.t E.z X e h m j x) / 2 ^ 64 - 1 / 2)
  unfold input
  --> ⊢ Holds E K X e true (cut E X e fun h m j x => atKey (ts_s E.J) X e (pg_wt (ts_s E.J) (ts_in E.J X e)) h m x * (↑(ts_inp E.d E.J E.t E.z X e h m j x) / 2 ^ 64 - 1 / 2))
  simp only [if_true, ts_in] at G ⊢
  --> G : Gives E K 0 X e (!decide (e < 2)) fun h m j x => … * …
  --> ⊢ Holds E K X e true (cut E X e fun h m j x => atKey (ts_s E.J) X e (pg_wt (ts_s E.J) (ts_pin (ts_P E.J) X)) h m x * …)
  refine run (of_ite S).1 ?_ ?_ (ins_one S ?_ G) <;> clear * - <;> by_cases h : e < 2 <;> simp only [h] <;> simp

theorem holds (h : so_ok s P (so_K E.J E.o) K n k = 1) : Holds E K (jb_X P n) (jb_e P n) true (V n) := by
  induction k generalizing K n <;> rw [so_ok] at h
  · cases h
  --> a✝ : ∀ {K n : ℕ}, so_ok (ts_s E.J) (ts_P E.J) (so_K E.J E.o) K n n✝ = 1 → Holds E K (jb_X (ts_P E.J) n) (jb_e (ts_P E.J) n) true (stage (ts_s E.J) E.g (ts_P E.J) (ts_b E.J) (input E.d E.J E.t E.z) n)
  rename_i ih
  --> ih : ∀ {K n : ℕ}, so_ok (ts_s E.J) (ts_P E.J) (so_K E.J E.o) K n n✝ = 1 → Holds E K (jb_X (ts_P E.J) n) (jb_e (ts_P E.J) n) true (stage (ts_s E.J) E.g (ts_P E.J) (ts_b E.J) (input E.d E.J E.t E.z) n)
  obtain ⟨e, S, R, x⟩ | ⟨-, f, a⟩ | ⟨e, ⟨x, f, a⟩ | ⟨x, S, M, f, a⟩⟩ | ⟨x, ⟨e, u, S, M, N, a, b⟩ | ⟨e, S, a⟩ | ⟨e, l, M, ⟨S, a⟩ | ⟨u, S, R, N, a⟩⟩⟩ := of_ite h <;> clear h <;> rw [stage_eq]
  --> e : jb_op (ts_P E.J) n = 0
  --> S : so_one (ts_s E.J) (so_K E.J E.o) K (jb_X (ts_P E.J) n) (jb_e (ts_P E.J) n) (if jb_e (ts_P E.J) n < 2 then 2 else 0) 0 (ts_pin (ts_P E.J) (jb_X (ts_P E.J) n)) = 1
  --> R : so_is (ts_s E.J) (so_K E.J E.o) (st_from K 0) 0 (jb_X (ts_P E.J) n) (jb_e (ts_P E.J) n) 0 = 1
  --> x : jb_e (ts_P E.J) n < 2 ∨ jb_X (ts_P E.J) n = 2  ⊢ (long)
  · simpa only [e, if_true] using holds_in S R x
  --> f : so_f (ts_s E.J) (ts_P E.J) (so_K E.J E.o) K n 4 0 = 1
  --> a : so_ok (ts_s E.J) (ts_P E.J) (so_K E.J E.o) (st_from K 0) (jb_a (ts_P E.J) n) (n✝ + 1 - 1) = 1
  --> ⊢ (long)
  all_goals replace a := ih a
  --> a : Holds E (st_from K 0) (jb_X (ts_P E.J) (jb_a (ts_P E.J) n)) (jb_e (ts_P E.J) (jb_a (ts_P E.J) n)) true (stage (ts_s E.J) E.g (ts_P E.J) (ts_b E.J) (input E.d E.J E.t E.z) (jb_a (ts_P E.J) n))
  --> ⊢ (long)
  any_goals obtain ⟨R, N, l, u⟩ := of_ite f
  --> R : so_is (ts_s E.J) (so_K E.J E.o) K 4 (jb_X (ts_P E.J) n) (jb_e (ts_P E.J) n) 0 = 1
  --> N : so_mat (ts_s E.J) K 0 4 0 (jb_X (ts_P E.J) n) (jb_e (ts_P E.J) (jb_a (ts_P E.J) n)) = 1
  --> l : 2 ≤ jb_e (ts_P E.J) n
  --> u : jb_op (ts_P E.J) n = 4 ∧ jb_a (ts_P E.J) n < n ∧ jb_X (ts_P E.J) (jb_a (ts_P E.J) n) = jb_X (ts_P E.J) n
  --> ⊢ (long)
  · simpa [u, opM] using (ins_f R N l.not_gt (u.2.2 ▸ a)).run R
  --> e : jb_op (ts_P E.J) n = 1 ∧ jb_a (ts_P E.J) n < n ∧ jb_e (ts_P E.J) (jb_a (ts_P E.J) n) = jb_e (ts_P E.J) n
  --> x : jb_X (ts_P E.J) n < 2
  --> f : so_f (ts_s E.J) (ts_P E.J) (so_K E.J E.o) K (jb_a (ts_P E.J) n) 4 (4 + jb_X (ts_P E.J) n) = 1
  --> a : Holds E (st_from K 0) (jb_X (ts_P E.J) (jb_a (ts_P E.J) (jb_a (ts_P E.J) n))) (jb_e (ts_P E.J) (jb_a (ts_P E.J) (jb_a (ts_P E.J) n))) true (stage (ts_s E.J) E.g (ts_P E.J) (ts_b E.J) (input E.d E.J E.t E.z) (jb_a (ts_P E.J) (jb_a (ts_P E.J) n)))
  --> R : so_is (ts_s E.J) (so_K E.J E.o) K 4 (jb_X (ts_P E.J) (jb_a (ts_P E.J) n)) (jb_e (ts_P E.J) (jb_a (ts_P E.J) n)) (4 + jb_X (ts_P E.J) n) = 1
  --> N : so_mat (ts_s E.J) K 0 4 0 (jb_X (ts_P E.J) (jb_a (ts_P E.J) n)) (jb_e (ts_P E.J) (jb_a (ts_P E.J) (jb_a (ts_P E.J) n))) = 1
  --> l : 2 ≤ jb_e (ts_P E.J) (jb_a (ts_P E.J) n)
  --> u : jb_op (ts_P E.J) (jb_a (ts_P E.J) n) = 4 ∧ jb_a (ts_P E.J) (jb_a (ts_P E.J) n) < jb_a (ts_P E.J) n ∧ jb_X (ts_P E.J) (jb_a (ts_P E.J) (jb_a (ts_P E.J) n)) = jb_X (ts_P E.J) (jb_a (ts_P E.J) n)
  --> ⊢ (long)
  · rw [stage_eq (jb_a P n)]; simpa [e, u, opM] using run_ker R rfl l.not_gt (mat_f N).1 x (ins_f R N l.not_gt (u.2.2 ▸ a))
  --> e : jb_op (ts_P E.J) n = 1 ∧ jb_a (ts_P E.J) n < n ∧ jb_e (ts_P E.J) (jb_a (ts_P E.J) n) = jb_e (ts_P E.J) n
  --> x : jb_X (ts_P E.J) n = 2;  S : so_is (ts_s E.J) (so_K E.J E.o) K 2 2 (jb_e (ts_P E.J) n) 0 = 1
  --> M : so_mat (ts_s E.J) K 0 1 0 2 2 = 1
  --> f : so_f (ts_s E.J) (ts_P E.J) (so_K E.J E.o) (st_from K 0) (jb_a (ts_P E.J) n) 6 1 = 1
  --> a : Holds E (st_from (st_from K 0) 0) (jb_X (ts_P E.J) (jb_a (ts_P E.J) (jb_a (ts_P E.J) n))) (jb_e (ts_P E.J) (jb_a (ts_P E.J) (jb_a (ts_P E.J) n))) true (stage (ts_s E.J) E.g (ts_P E.J) (ts_b E.J) (input E.d E.J E.t E.z) (jb_a (ts_P E.J) (jb_a (ts_P E.J) n)))
  --> R : so_is (ts_s E.J) (so_K E.J E.o) (st_from K 0) 6 (jb_X (ts_P E.J) (jb_a (ts_P E.J) n)) (jb_e (ts_P E.J) (jb_a (ts_P E.J) n)) 1 = 1
  --> N : so_mat (ts_s E.J) (st_from K 0) 0 4 0 (jb_X (ts_P E.J) (jb_a (ts_P E.J) n)) (jb_e (ts_P E.J) (jb_a (ts_P E.J) (jb_a (ts_P E.J) n))) = 1
  --> l : 2 ≤ jb_e (ts_P E.J) (jb_a (ts_P E.J) n)
  --> u : jb_op (ts_P E.J) (jb_a (ts_P E.J) n) = 4 ∧ jb_a (ts_P E.J) (jb_a (ts_P E.J) n) < jb_a (ts_P E.J) n ∧ jb_X (ts_P E.J) (jb_a (ts_P E.J) (jb_a (ts_P E.J) n)) = jb_X (ts_P E.J) (jb_a (ts_P E.J) n)
  --> ⊢ (long)
  · rw [stage_eq (jb_a P n)]; simpa [e, u, x, opM] using (ins_dn S M (e.2.2 ▸ R) N (by omega) (u.2.2 ▸ a)).run S
  --> x : jb_a (ts_P E.J) n < n ∧ jb_X (ts_P E.J) (jb_a (ts_P E.J) n) = jb_X (ts_P E.J) n
  --> e : jb_op (ts_P E.J) n = 2 ∧ jb_e (ts_P E.J) (jb_a (ts_P E.J) n) = jb_e (ts_P E.J) n ∧ jb_b (ts_P E.J) n < n ∧ jb_X (ts_P E.J) (jb_b (ts_P E.J) n) = jb_X (ts_P E.J) n ∧ jb_e (ts_P E.J) (jb_b (ts_P E.J) n) = jb_e (ts_P E.J) n
  --> u : st_step (K % 262144) 5 ≠ 0
  --> S : so_is (ts_s E.J) (so_K E.J E.o) K 1 (jb_X (ts_P E.J) n) (jb_e (ts_P E.J) n) 0 = 1
  --> M : so_mat (ts_s E.J) K 0 2 9 (so_X (jb_X (ts_P E.J) n) (jb_e (ts_P E.J) n)) (jb_e (ts_P E.J) n) = 1
  --> N : so_mat (ts_s E.J) K 1 2 (jb_k (ts_P E.J) n) (so_X (jb_X (ts_P E.J) n) (jb_e (ts_P E.J) n)) (jb_e (ts_P E.J) n) = 1
  --> b : so_ok (ts_s E.J) (ts_P E.J) (so_K E.J E.o) (st_from K 1) (jb_b (ts_P E.J) n) (n✝ + 1 - 1) = 1
  --> a : Holds E (st_from K 0) (jb_X (ts_P E.J) (jb_a (ts_P E.J) n)) (jb_e (ts_P E.J) (jb_a (ts_P E.J) n)) true (stage (ts_s E.J) E.g (ts_P E.J) (ts_b E.J) (input E.d E.J E.t E.z) (jb_a (ts_P E.J) n))
  --> ⊢ (long)
  · replace b := ih b
    --> b : Holds E (st_from K 1) (jb_X (ts_P E.J) (jb_b (ts_P E.J) n)) (jb_e (ts_P E.J) (jb_b (ts_P E.J) n)) true (stage (ts_s E.J) E.g (ts_P E.J) (ts_b E.J) (input E.d E.J E.t E.z) (jb_b (ts_P E.J) n))
    --> ⊢ (long)
    simp only [e, x] at a b ⊢
    --> a : Holds E (st_from K 0) (jb_X (ts_P E.J) n) (jb_e (ts_P E.J) n) true …
    --> b : Holds E (st_from K 1) (jb_X (ts_P E.J) n) (jb_e (ts_P E.J) n) true …  ⊢ (long)
    exact (ins_add S u M N a b).run S
  --> x : jb_a (ts_P E.J) n < n ∧ jb_X (ts_P E.J) (jb_a (ts_P E.J) n) = jb_X (ts_P E.J) n
  --> e : jb_op (ts_P E.J) n = 5 ∧ jb_e (ts_P E.J) (jb_a (ts_P E.J) n) = 1 - jb_e (ts_P E.J) n ∨ (jb_op (ts_P E.J) n = 6 ∨ jb_op (ts_P E.J) n = 7) ∧ jb_e (ts_P E.J) (jb_a (ts_P E.J) n) = jb_e (ts_P E.J) n
  --> S : so_one (ts_s E.J) (so_K E.J E.o) K (jb_X (ts_P E.J) n) (jb_e (ts_P E.J) n) 0 (jb_op (ts_P E.J) n) (jb_k (ts_P E.J) n) = 1
  --> a : Holds E (st_from K 0) (jb_X (ts_P E.J) (jb_a (ts_P E.J) n)) (jb_e (ts_P E.J) (jb_a (ts_P E.J) n)) true (stage (ts_s E.J) E.g (ts_P E.J) (ts_b E.J) (input E.d E.J E.t E.z) (jb_a (ts_P E.J) n))
  --> ⊢ (long)
  · simp only [x] at a ⊢
    --> a : Holds E (st_from K 0) (jb_X (ts_P E.J) n) … true …  ⊢ (long)
    iterate 3 rw [if_neg (by omega)]
    --> ⊢ Holds E K (jb_X (ts_P E.J) n) (jb_e (ts_P E.J) n) true (cut E (jb_X (ts_P E.J) n) (jb_e (ts_P E.J) n) (locV (ts_s E.J) (jb_X (ts_P E.J) n) (opM (ts_s E.J) E.g (jb_X (ts_P E.J) n) (jb_e (ts_P E.J) n) (jb_e (ts_P E.J) (jb_a (ts_P E.J) n)) (jb_op (ts_P E.J) n) (jb_k (ts_P E.J) n)) (if True then stage (ts_s E.J) E.g (ts_P E.J) (ts_b E.J) (input E.d E.J E.t E.z) (jb_a (ts_P E.J) n) else 0)))
    exact (ins_one S (by simp) (a.loc (of_ite S).2.1 e)).run (of_ite S).1
  --> x : jb_a (ts_P E.J) n < n ∧ jb_X (ts_P E.J) (jb_a (ts_P E.J) n) = jb_X (ts_P E.J) n
  --> e : jb_op (ts_P E.J) n = 3;  l : 2 ≤ jb_e (ts_P E.J) (jb_a (ts_P E.J) n)
  --> M : so_mat (ts_s E.J) K 0 3 0 (jb_X (ts_P E.J) n) (jb_e (ts_P E.J) n) = 1
  --> S : so_is (ts_s E.J) (so_K E.J E.o) K 5 (jb_X (ts_P E.J) n) (jb_e (ts_P E.J) n) 0 = 1
  --> a : Holds E (st_from K 0) (jb_X (ts_P E.J) (jb_a (ts_P E.J) n)) (jb_e (ts_P E.J) (jb_a (ts_P E.J) n)) true (stage (ts_s E.J) E.g (ts_P E.J) (ts_b E.J) (input E.d E.J E.t E.z) (jb_a (ts_P E.J) n))
  --> ⊢ (long)
  · simpa [e, x, opM] using (ins_fT S M l.not_gt (x.2 ▸ a)).run S
  --> x : jb_a (ts_P E.J) n < n ∧ jb_X (ts_P E.J) (jb_a (ts_P E.J) n) = jb_X (ts_P E.J) n
  --> e : jb_op (ts_P E.J) n = 3;  l : 2 ≤ jb_e (ts_P E.J) (jb_a (ts_P E.J) n)
  --> M : so_mat (ts_s E.J) K 0 3 0 (jb_X (ts_P E.J) n) (jb_e (ts_P E.J) n) = 1
  --> u : jb_op (ts_P E.J) (jb_a (ts_P E.J) n) = 1 ∧ jb_a (ts_P E.J) (jb_a (ts_P E.J) n) < jb_a (ts_P E.J) n ∧ jb_X (ts_P E.J) (jb_a (ts_P E.J) (jb_a (ts_P E.J) n)) = 2 ∧ jb_e (ts_P E.J) (jb_a (ts_P E.J) (jb_a (ts_P E.J) n)) = jb_e (ts_P E.J) (jb_a (ts_P E.J) n)
  --> S : so_is (ts_s E.J) (so_K E.J E.o) K 7 (jb_X (ts_P E.J) n) (jb_e (ts_P E.J) n) 0 = 1
  --> R : so_is (ts_s E.J) (so_K E.J E.o) (st_from K 0) 3 (jb_X (ts_P E.J) n) (jb_e (ts_P E.J) (jb_a (ts_P E.J) n)) 1 = 1
  --> N : so_mat (ts_s E.J) (st_from K 0) 0 2 9 2 2 = 1
  --> a : Holds E (st_from (st_from K 0) 0) (jb_X (ts_P E.J) (jb_a (ts_P E.J) (jb_a (ts_P E.J) n))) (jb_e (ts_P E.J) (jb_a (ts_P E.J) (jb_a (ts_P E.J) n))) true (stage (ts_s E.J) E.g (ts_P E.J) (ts_b E.J) (input E.d E.J E.t E.z) (jb_a (ts_P E.J) (jb_a (ts_P E.J) n)))
  --> ⊢ (long)
  · simp only [u] at a
    --> a : Holds E (st_from (st_from K 0) 0) 2 (jb_e (ts_P E.J) (jb_a (ts_P E.J) n)) true …  ⊢ (long)
    rw [stage_eq (jb_a P n)]; simpa [e, u, x, opM] using (ins_up S M R N l.not_gt a).run S

theorem holds_out (h : so_out E.J E.o K k = 1) : Holds E K (jb_X P (ts_stage E.J k)) (jb_e P (ts_stage E.J k)) false (outW E.g E.d E.J E.t k E.z) := by
  obtain ⟨R, a⟩ := of_ite h
  --> R : so_one (ts_s E.J) (so_K E.J E.o) K (jb_X (ts_P E.J) (ts_stage E.J k)) (jb_e (ts_P E.J) (ts_stage E.J k)) 3 0 (ts_out E.J k) = 1
  --> a : so_ok (ts_s E.J) (ts_P E.J) (so_K E.J E.o) (st_from K 0) (ts_stage E.J k) (ts_stage E.J k + 1) = 1
  have G := (holds a).self.diag (of_ite R).2.1 (.inl rfl)
  --> G : Gives E K 0 (jb_X (ts_P E.J) (ts_stage E.J k)) (jb_e (ts_P E.J) (ts_stage E.J k)) true fun h m j x => (if 0 = 0 then atKey (ts_s E.J) (jb_X (ts_P E.J) (ts_stage E.J k)) (jb_e (ts_P E.J) (ts_stage E.J k)) (pg_wt (ts_s E.J) (ts_out E.J k)) h m x else ↑(ts_out E.J k) - 8) * stage (ts_s E.J) E.g (ts_P E.J) (ts_b E.J) (input E.d E.J E.t E.z) (ts_stage E.J k) h m j x
  convert run (c' := false) (of_ite R).1 (.inr ⟨rfl, rfl⟩) (.inr rfl) (ins_one R (by simp) G) using 1
  --> ⊢ outW E.g E.d E.J E.t k E.z = cut E (jb_X (ts_P E.J) (ts_stage E.J k)) (jb_e (ts_P E.J) (ts_stage E.J k)) fun h m j x => (if 0 = 0 then atKey (ts_s E.J) (jb_X (ts_P E.J) (ts_stage E.J k)) (jb_e (ts_P E.J) (ts_stage E.J k)) (pg_wt (ts_s E.J) (ts_out E.J k)) h m x else ↑(ts_out E.J k) - 8) * stage (ts_s E.J) E.g (ts_P E.J) (ts_b E.J) (input E.d E.J E.t E.z) (ts_stage E.J k) h m j x
  ext; rw [outW, output, ts_z0, zero_add]
  --> ⊢ atKey (ts_s E.J) (jb_X (ts_P E.J) (ts_stage E.J k)) (jb_e (ts_P E.J) (ts_stage E.J k)) (pg_wt (ts_s E.J) (ts_out E.J k)) x✝³ x✝² x✝ * stage (ts_s E.J) E.g (ts_P E.J) (ts_b E.J) (input E.d E.J E.t E.z) (ts_stage E.J k) x✝³ x✝² x✝¹ x✝ = cut E (jb_X (ts_P E.J) (ts_stage E.J k)) (jb_e (ts_P E.J) (ts_stage E.J k)) (fun h m j x => …) x✝³ x✝² x✝¹ x✝
  conv_lhs => rw [← (holds a).fix]
  --> ⊢ … * cut E (jb_X (ts_P E.J) (ts_stage E.J k)) (jb_e (ts_P E.J) (ts_stage E.J k)) (stage (ts_s E.J) E.g (ts_P E.J) (ts_b E.J) (input E.d E.J E.t E.z) (ts_stage E.J k)) x✝³ x✝² x✝¹ x✝ = …
  exact mul_left_comm ..

theorem Holds.point {W m j} (H : Holds E K 2 2 false W) (hm : m < yg_S) (hj : j < yg_np (gt_r s 2 0) (ts_b E.J) m) : have n := st_nL (ts_b E.J) (st_sh_o K + m)
    j = 0 ∧ (∀ U, gramV s 2 U W 0 m 0 0 = if m < 16 then ∑ l ∈ range n, U 0 m 0 l * W 0 m 0 l else 0) ∧ (m < 16 → ∀ l < n, E.Has (st_sh_o K + m) l 0 (W 0 m 0 l)) := by
  have T : Typ E 2 2 0 := by constructor <;> simp [nT_two]
  have e (U) := T.sum_rows (u := U) (j := 0) («V» := W) (lt_irrefl 2) hm
  --> e : ∀ (U : Vec), ∑ x ∈ range (pg_nrow (ts_s E.J) (gt_r (ts_s E.J) 2 0) m), U x * cut E 2 2 W 0 m 0 x = ∑ a ∈ range 16, ∑ p ∈ range (yg_np (gt_r (ts_s E.J) 2 0) a m), ∑ l ∈ range (pg_hi (ts_s E.J) 2 2 0 a), U (co E 2 2 0 m a p l) * W 0 m 0 (co E 2 2 0 m a p l)
  simp only [H.fix] at e
  --> e : ∀ (U : Vec), ∑ x ∈ …, U x * W 0 m 0 x = …
  obtain k | k := le_or_gt 16 m
  --> k : 16 ≤ m
  · simp only [gramV, e]
    --> ⊢ j = 0 ∧ (∀ (U : Blk), ∑ a ∈ range 16, ∑ p ∈ range (yg_np (gt_r (ts_s E.J) 2 0) a m), ∑ l ∈ range (pg_hi (ts_s E.J) 2 2 0 a), U 0 m 0 (co E 2 2 0 m a p l) * W 0 m 0 (co E 2 2 0 m a p l) = if m < 16 then ∑ l ∈ range (st_nL (ts_b E.J) (st_sh_o K + m)), U 0 m 0 l * W 0 m 0 l else 0) ∧ (m < 16 → ∀ l < st_nL (ts_b E.J) (st_sh_o K + m), …)
    simp only [nT_two, E.H.tests.path _ (E.H.hb.trans_le (E.H.slot.add.2.1 1 (by simp))) m hm] at hj
    --> hj : j < if ts_b E.J = m then 1 else 0
    simpa [k.not_gt, sum_range (n := 16), E.H.np_zero T.hr (Fin.is_lt _) hm k] using show j = 0 by split at hj <;> omega
  --> k : m < 16
  have Q (a) (h : a ∈ range 16) := E.H.tests.path a (E.H.lt (mem_range.1 h)) m hm
  --> Q : ∀ a ∈ range 16, yg_np 0 a m = if a = m then 1 else 0
  have C : Cell E 2 2 0 m m 0 := ⟨T, k, k, by simp [nT_two, Q, k]⟩
  obtain ⟨-, rfl, -, -, rfl⟩ := (C.point (l := 0) (lt_irrefl 2) hj).1
  --> hm : ts_b E.J < yg_S
  --> e : ∀ (U : Vec), ∑ x ∈ range (pg_nrow (ts_s E.J) (gt_r (ts_s E.J) 2 0) (ts_b E.J)), U x * W 0 (ts_b E.J) 0 x = ∑ a ∈ range 16, ∑ p ∈ range (yg_np (gt_r (ts_s E.J) 2 0) a (ts_b E.J)), ∑ l ∈ range (pg_hi (ts_s E.J) 2 2 0 a), U (co E 2 2 0 (ts_b E.J) a p l) * W 0 (ts_b E.J) 0 (co E 2 2 0 (ts_b E.J) a p l)
  --> k : ts_b E.J < 16;  Q : ∀ a ∈ range 16, yg_np 0 a (ts_b E.J) = if a = ts_b E.J then 1 else 0
  --> C : Cell E 2 2 0 (ts_b E.J) (ts_b E.J) 0;  hj : 0 < yg_np (gt_r (ts_s E.J) 2 0) (ts_b E.J) (ts_b E.J)
  --> ⊢ have n := st_nL (ts_b E.J) (st_sh_o K + ts_b E.J); 0 = 0 ∧ (∀ (U : Blk), gramV (ts_s E.J) 2 U W 0 (ts_b E.J) 0 0 = if ts_b E.J < 16 then ∑ l ∈ range n, U 0 (ts_b E.J) 0 l * W 0 (ts_b E.J) 0 l else 0) ∧ (ts_b E.J < 16 → ∀ l < n, E.Has (st_sh_o K + ts_b E.J) l 0 (W 0 (ts_b E.J) 0 l))
  have v {l} := (C.point (l := l) (lt_irrefl 2) hj).2
  --> v : ∀ {l : ℕ}, pg_row (ts_s E.J) 0 (ts_b E.J) (ts_b E.J) 0 l = l ∧ ∀ (c : Bool) («V» : Blk), vl E 2 2 c «V» 0 (ts_b E.J) (ts_b E.J) 0 0 l = «V» 0 (ts_b E.J) 0 l
  have N := H.nL C
  --> N : st_nL (ts_b E.J) (st_sh_o K + (16 * pg_h 2 0 + ts_b E.J)) = pg_hi (ts_s E.J) 2 2 (pg_h 2 0) (ts_b E.J)
  simp [pg_h] at N
  --> N : st_nL (ts_b E.J) (st_sh_o K + ts_b E.J) = pg_hi (ts_s E.J) 2 2 0 (ts_b E.J)
  simp only [gramV, e, N]
  --> ⊢ True ∧ (∀ (U : Blk), ∑ a ∈ range 16, ∑ p ∈ range (yg_np (gt_r (ts_s E.J) 2 0) a (ts_b E.J)), ∑ l ∈ range (pg_hi (ts_s E.J) 2 2 0 a), U 0 (ts_b E.J) 0 (co E 2 2 0 (ts_b E.J) a p l) * W 0 (ts_b E.J) 0 (co E 2 2 0 (ts_b E.J) a p l) = if ts_b E.J < 16 then ∑ x ∈ range (pg_hi (ts_s E.J) 2 2 0 (ts_b E.J)), U 0 (ts_b E.J) 0 x * W 0 (ts_b E.J) 0 x else 0) ∧ (ts_b E.J < 16 → ∀ l < pg_hi (ts_s E.J) 2 2 0 (ts_b E.J), …)
  refine ⟨⟨⟩, fun U => ?_, fun _ l h => by simpa [pg_h, v, idx_point (lt_irrefl 2) k h] using H.has C hj h⟩
  --> U : Blk
  --> ⊢ ∑ a ∈ range 16, ∑ p ∈ range (yg_np (gt_r (ts_s E.J) 2 0) a (ts_b E.J)), ∑ l ∈ range (pg_hi (ts_s E.J) 2 2 0 a), U 0 (ts_b E.J) 0 (co E 2 2 0 (ts_b E.J) a p l) * W 0 (ts_b E.J) 0 (co E 2 2 0 (ts_b E.J) a p l) = if ts_b E.J < 16 then ∑ x ∈ range (pg_hi (ts_s E.J) 2 2 0 (ts_b E.J)), U 0 (ts_b E.J) 0 x * W 0 (ts_b E.J) 0 x else 0
  rw [sum_eq_single_of_mem _ (mem_range.2 k) fun a h n => by simp [nT_two, Q a h, n]]
  --> ⊢ ∑ p ∈ range (yg_np (gt_r (ts_s E.J) 2 0) (ts_b E.J) (ts_b E.J)), ∑ l ∈ …, U 0 (ts_b E.J) 0 (co E 2 2 0 (ts_b E.J) (ts_b E.J) p l) * W 0 (ts_b E.J) 0 (co E 2 2 0 (ts_b E.J) (ts_b E.J) p l) = if ts_b E.J < 16 then ∑ x ∈ range (pg_hi (ts_s E.J) 2 2 0 (ts_b E.J)), … else 0
  simp [nT_two, Q, k, co, v]

end St

open St in
theorem listed {g d J o t Has h m} (H : Ctx (ts_s J)) (hJ : J < ts_n) (ho : o < ts_nt J) (E : ∀ z < ts_nz J, Engine g d J o t z (Has z))
    (hh : h < ts_nT J o) (hm : m < yg_S) : Listed g d J o t Has h m := by
  obtain ⟨hb, S, n, a⟩ := (H.stepOk.job J hJ o ho).imp_right of_ite
  --> hb : ts_b J < sl_L 1
  --> S : so_is (ts_s J) (so_K J o + 511) (so_K J o + 511) (if jb_e (ts_P J) (ts_stage J o) < 2 then 1 else 5) (jb_X (ts_P J) (ts_stage J o)) 0 0 = 1
  --> n : st_step ((so_K J o + 511) % 262144) 5 = 0;  a : so_out J o (st_from (so_K J o + 511) 0) o = 1
  let E {z} (l : z < _) : Env := ⟨g, d, J, o, t, z, _, ⟨H, hb⟩, E z l⟩
  rw [ts_nT] at hh
  --> hh : h < ts_top J o + if ou_ni (ts_P J) = 2 then 1 else 0
  obtain u | hh := le_or_gt (ts_top J o) h
  --> u : ts_top J o ≤ h
  · obtain ⟨two, rfl⟩ : ou_ni (ts_P J) = 2 ∧ h = ts_top J o := by split at hh <;> omega
    --> ⊢ Listed g d J o t Has (ts_top J o) m
    obtain ⟨e, a, L⟩ := (H.stepOk.point J hJ o ho).neg_resolve_left two
    --> e : jb_X (ts_P J) (ts_stage J 1) = 2 ∧ jb_e (ts_P J) (ts_stage J 1) = 2
    --> a : so_out J o (so_K J o + 510) 1 = 1
    --> L : ∀ m < 16, so_link (ts_b J) (st_sheet J o 1535 + (16 * ts_top J o + m)) (st_sh_o (so_K J o + 510) + m) = 1
    have A {z} (l : z < _) : Holds (E l) (so_K J o + 510) 2 2 false (outW g d J t 1 z) := by simpa only [E, e] using holds_out (E := E l) a

    simp only [Listed, ts_r, ts_k, ts_h, lt_irrefl, if_false, e]
    refine ⟨fun z _ _ => outW g d J t 1 z 0 m 0, fun z l j hj => ?_⟩
    --> z : ℕ;  l : z < ts_nz J;  j : ℕ;  hj : j < yg_np (gt_r (ts_s J) 2 0) (ts_b J) m  ⊢ (long)
    obtain ⟨rfl, -, I⟩ := (A l).point hm hj
    --> hj : 0 < yg_np (gt_r (ts_s J) 2 0) (ts_b J) m
    --> I : m < 16 → ∀ l_1 < st_nL (ts_b (E l).J) (st_sh_o (so_K J o + 510) + m), (E l).Has (st_sh_o (so_K J o + 510) + m) l_1 0 (outW g d J t 1 z 0 m 0 l_1)
    --> ⊢ (long)
    refine ⟨?_, fun w l i hi => ?_⟩
    on_goal 2 => obtain ⟨rfl, I, -⟩ := (A l).point hm hi; refine (I _).trans ?_
    --> ⊢ ∀ k < if m < 16 then st_nK (ts_b J) (st_sheet J o 1535 + (16 * ts_top J o + m)) else 0, ∀ l < st_nL (ts_b J) (st_src (ts_b J) (st_sheet J o 1535 + (16 * ts_top J o + m)) 0 k), Has z (st_src (ts_b J) (st_sheet J o 1535 + (16 * ts_top J o + m)) 0 k) l (st_fst (ts_b J) (st_sheet J o 1535 + (16 * ts_top J o + m)) 0 k + 0) ((fun z x x_1 => outW g d J t 1 z 0 m 0) z 0 k l)
    all_goals by_cases k : m < 16 <;> [simp [k, of_ite (L m k), E]; simp [k]]
    --> k : m < 16
    --> ⊢ ∀ l < st_nL (ts_b J) (st_sh_o (so_K J o + 510) + m), Has z (st_sh_o (so_K J o + 510) + m) l 0 (outW g d J t 1 z 0 m 0 l)
    exact I k
  --> hh : h < ts_top J o
  simp only [Listed, ts_r, ts_k, ts_h, hh, if_true]
  rw [ts_top] at hh
  --> hh : h < gt_nT (ts_s J) (jb_X (ts_P J) (ts_stage J o))  ⊢ (long)
  have A {z} (l : z < _) : Holds (E l) _ (jb_X (ts_P J) (ts_stage J o)) (jb_e (ts_P J) (ts_stage J o)) false (outW g d J t o z) := holds_out (E := E l) a
  --> A : ∀ {z : ℕ} (l : z < ts_nz J), Holds (E l) (st_from (so_K J o + 511) 0) (jb_X (ts_P J) (ts_stage J o)) (jb_e (ts_P J) (ts_stage J o)) false (outW g d J t o z)
  --> ⊢ (long)
  generalize jb_X .. = X, jb_e .. = e, outW g d J t o = W at *
  --> X e : ℕ;  W : ℕ → Blk
  --> S : so_is (ts_s J) (so_K J o + 511) (so_K J o + 511) (if e < 2 then 1 else 5) X 0 0 = 1
  --> hh : h < gt_nT (ts_s J) X
  --> A : ∀ {z : ℕ} (l : z < ts_nz J), Holds (E l) (st_from (so_K J o + 511) 0) X e false (W z)  ⊢ (long)
  have T {z} (l : z < _) : Typ (E l) X e h := ⟨(of_ite S).2.2.2.2.1, (A l).he, hh⟩
  have D {z} (l : z < _) (hm : m < 16) := And.intro (sheet (E := E l) (w := 16 * h + m) S (show _ < 16 * gt_nT (ts_s J) X by omega)) (And.intro (of_ite S).1 (dm hm))
  rw [show st_sheet J o 1535 = st_sh_o (so_K J o + 511) by simp only [st_sheet, so_K, add_assoc]]
  let N := 2048 * ts_s J + 256 * gt_r (ts_s J) X h + 16 * m
  refine ⟨fun z j k l => W z h m j (if e < 2 then l else pg_row (ts_s J) (gt_r (ts_s J) X h) m (la N k) (St.lp N k) l), fun z l j hj => ⟨fun k hk i => ?_, fun w l i _ => ?_⟩⟩
  --> z : ℕ;  l : z < ts_nz J;  j : ℕ;  hj : j < yg_np (gt_r (ts_s J) X h) (ts_b J) m;  k : ℕ
  --> hk : k < if m < 16 then st_nK (ts_b J) (st_sh_o (so_K J o + 511) + (16 * h + m)) else 0;  i : ℕ
  --> ⊢ i < st_nL (ts_b J) (st_src (ts_b J) (st_sh_o (so_K J o + 511) + (16 * h + m)) 0 k) → Has z (st_src (ts_b J) (st_sh_o (so_K J o + 511) + (16 * h + m)) 0 k) i (st_fst (ts_b J) (st_sh_o (so_K J o + 511) + (16 * h + m)) 0 k + j) ((fun z j k l => W z h m j (if e < 2 then l else pg_row (ts_s J) (gt_r (ts_s J) X h) m (la N k) (St.lp N k) l)) z j k i)
  · split at hk; swap; /-> h✝ : ¬m < 16;  hk : k < 0 -/ omega
    --> h✝ : m < 16;  hk : k < st_nK (ts_b J) (st_sh_o (so_K J o + 511) + (16 * h + m))
    rename_i hm
    --> hm : m < 16
    by_cases he : e < 2 <;> simp [st_nK, D l hm, he, n] at hk
    --> he : e < 2;  hk : k = 0
    on_goal 1 => have C : Cell _ X e h m m 0 := ⟨T l, hm, hm, (if_pos he).mpr rfl⟩
    on_goal 2 => have C := ((T l).links he hm rfl).1 k hk
    --> C : Cell (E l) X e h m m 0
    all_goals
      have := (A l).has (l := i) C hj
      rw [← (A l).nL C] at this
      simpa [st_src, st_fst, st_first, D l hm, he, hk, pg_h, idx, vl, cvb, co, la, St.lp, pos, full (form4 (s := 0) C.hX).2.1, ← add_assoc (fl_off ..)] using! this
  --> z : ℕ;  l✝ : z < ts_nz J;  j : ℕ;  hj : j < yg_np (gt_r (ts_s J) X h) (ts_b J) m;  w : ℕ
  --> l : w < ts_nz J;  i : ℕ;  x✝ : i < yg_np (gt_r (ts_s J) X h) (ts_b J) m  ⊢ (long)
  change gramV (ts_s (E l).J) X (W z) (W w) .. = _
  conv_lhs => rw [← (A l).fix, gramV]
  by_cases he : e < 2 <;> [rw [(T l).sum_alpha he hm]; rw [(T l).sum_rows he hm]] <;> obtain k | k := lt_or_ge m 16
  --> he : e < 2;  k : m < 16  ⊢ (long)
  · simpa [st_nK, st_src, D l k, he, n, k, pg_h] using sum_congr (congrArg range ((A l).nL (p := 0) ⟨T l, k, k, (if_pos he).mpr rfl⟩).symm)
      fun x _ => .refl (W z h m j x * W w h m i x)
  --> he : e < 2;  k : 16 ≤ m  ⊢ (long)
  · simp [k.not_gt, pg_hi, he, E, (H.stepOk.na.2 _ H.hs X (T l).hX e he h hh m hm).resolve_left (by omega)]
  --> he : ¬e < 2;  k : m < 16  ⊢ (long)
  · obtain ⟨C, sum⟩ := (T l).links he k rfl
    --> C : ∀ k < st_lk_o (2048 * ts_s (E l).J + 256 * gt_r (ts_s (E l).J) X h + 16 * m + 16) - st_lk_o (2048 * ts_s (E l).J + 256 * gt_r (ts_s (E l).J) X h + 16 * m), Cell (E l) X e h m (la (2048 * ts_s (E l).J + 256 * gt_r (ts_s (E l).J) X h + 16 * m) k) (St.lp (2048 * ts_s (E l).J + 256 * gt_r (ts_s (E l).J) X h + 16 * m) k)
    --> ⊢ (long)
    refine (sum _).symm.trans (.symm (sum_congr (by simp [st_nK, D l k, he, k, E]) fun x hx => sum_congr (congrArg _ ?_) fun _ _ => rfl))
    --> x : ℕ
    --> hx : x ∈ range (st_lk_o (2048 * ts_s (E l).J + 256 * gt_r (ts_s (E l).J) X h + 16 * m + 16) - st_lk_o (2048 * ts_s (E l).J + 256 * gt_r (ts_s (E l).J) X h + 16 * m))
    --> ⊢ st_nL (ts_b J) (st_src (ts_b J) (st_sh_o (so_K J o + 511) + (16 * h + m)) 0 x) = pg_hi (ts_s (E l).J) X e 0 (la (2048 * ts_s (E l).J + 256 * gt_r (ts_s (E l).J) X h + 16 * m) x)
    simpa [st_src, D l k, he, pg_h] using! (A l).nL (C x (mem_range.1 hx))
  --> he : ¬e < 2;  k : 16 ≤ m  ⊢ (long)
  · exact (sum_eq_zero fun a ha => by simp [(E l).H.np_zero (T l).hr (mem_range.1 ha) hm k]).trans (by simp [k.not_gt])

end
end Potts.Fast
end

section -- Fast.Stat
/-! The statistic of a block is at most that of its first planes, plus the Frobenius norm of the rest. -/
namespace Potts.Fast
noncomputable section
open Numerics Finset
namespace Stat
open Res Matrix

variable {M : Mach} {a e : ℝ} {k x y z nb nc nl n L u v i : ℕ}

def sch (k n : ℕ) (G : ℕ → Vec) := ∑ u ∈ range n, if k = 0 then G u u else ∑ v ∈ range n, G u v ^ 2

section
variable {ι κ : Type} [Fintype ι] [Fintype κ] {P Q : Matrix ι κ ℝ}
def Fro (P : Matrix ι κ ℝ) (a : ℝ) := 0 ≤ a ∧ fro P ≤ a ^ 2

theorem Fro.add (p : Fro P a) (q : Fro Q e) : Fro (P + Q) (a + e) :=
  ⟨add_nonneg p.1 q.1, by simpa [sadd, p.1, q.1] using (fro_add P Q).le p.2 q.2⟩

theorem Fro.mix (h : 0 ≤ a * e) (p : Fro (P * Pᵀ) (a ^ 2)) (q : Fro (Q * Qᵀ) (e ^ 2)) : Fro (P * Qᵀ) (a * e) := by
  have t (P Q : Matrix ι κ ℝ) : fro (P * Qᵀ) = trace (Pᵀ * P * (Qᵀ * Q)) := by
    rw [fro_eq, transpose_mul, ← Matrix.mul_assoc, trace_mul_comm]; /-> ⊢ (Pᵀ * (P * Qᵀ * Qᵀᵀ)).trace = (Pᵀ * P * (Qᵀ * Q)).trace -/ simp [Matrix.mul_assoc]
  have s (P : Matrix ι κ ℝ) : fro (Pᵀ * P) = fro (P * Pᵀ) := by rw [t, fro_eq]; /-> ⊢ (Pᵀ * P * (Pᵀ * P)ᵀ).trace = (Pᵀ * P * (Pᵀ * P)).trace -/ simp
  refine ⟨h, ?_⟩
  --> ⊢ fro (P * Qᵀ) ≤ (a * e) ^ 2
  grw [t, tr_le, s, s, p.2, q.2]; /-> ⊢ √((a ^ 2) ^ 2) * √((e ^ 2) ^ 2) ≤ (a * e) ^ 2 -/ simp [sq_nonneg, mul_pow]
end

theorem sch_add {β : Type} {t : Finset β} (P W : ℕ → β → ℝ) (hk : k ≤ 1) (ha : 0 ≤ a) (he : 0 ≤ e)
    (p : sch k n (fun u v => ∑ x ∈ t, P u x * P v x) ≤ a ^ (2 + 2 * k)) (q : ∑ u ∈ range n, ∑ x ∈ t, (W u x - P u x) ^ 2 ≤ e ^ 2) :
    sch k n (fun u v => ∑ x ∈ t, W u x * W v x) ≤ (a + e) ^ (2 + 2 * k) := by
  let m (P : ℕ → β → ℝ) : Matrix (Fin n) t ℝ := .of fun u x => P u x
  have s (P) : sch k n (fun u v => ∑ x ∈ t, P u x * P v x) = if k = 0 then fro (m P) else fro (m P * (m P)ᵀ) := by
    simp only [sch, sum_range, ← sum_coe_sort t, sum_ite_irrel, ← sq]; /-> ⊢ (if k = 0 then ∑ i, ∑ i_1, P ↑i ↑i_1 ^ 2 else ∑ i, ∑ i_1, (∑ i_2, P ↑i ↑i_2 * P ↑i_1 ↑i_2) ^ 2) = … -/ rfl
  replace q : Fro (m W - m P) e := ⟨he, by simp only [sum_range, ← sum_coe_sort t] at q; /-> q : ∑ i, ∑ i_1, (W ↑i ↑i_1 - P ↑i ↑i_1) ^ 2 ≤ e ^ 2  ⊢ fro (m W - m P) ≤ e ^ 2 -/ exact q⟩
  rw [s] at p ⊢
  --> p : (if k = 0 then fro (m P) else fro (m P * (m P)ᵀ)) ≤ a ^ (2 + 2 * k)
  --> ⊢ (if k = 0 then fro (m W) else fro (m W * (m W)ᵀ)) ≤ (a + e) ^ (2 + 2 * k)
  rw [← add_sub_cancel (m P) (m W)]
  --> ⊢ (if k = 0 then fro (m P + (m W - m P)) else fro ((m P + (m W - m P)) * (m P + (m W - m P))ᵀ)) ≤ (a + e) ^ (2 + 2 * k)
  generalize m P = A, m W - m P = E at p q
  --> A E : Matrix (Fin n) ↥t ℝ;  p : (if k = 0 then fro A else fro (A * Aᵀ)) ≤ a ^ (2 + 2 * k)
  --> q : Fro E e  ⊢ (if k = 0 then fro (A + E) else fro ((A + E) * (A + E)ᵀ)) ≤ (a + e) ^ (2 + 2 * k)
  interval_cases k
  --> hk : 0 ≤ 1
  --> s : ∀ (P : ℕ → β → ℝ), (sch 0 n fun u v => ∑ x ∈ t, P u x * P v x) = if 0 = 0 then fro (m P) else fro (m P * (m P)ᵀ)
  --> p : (if 0 = 0 then fro A else fro (A * Aᵀ)) ≤ a ^ (2 + 2 * 0)
  --> ⊢ (if 0 = 0 then fro (A + E) else fro ((A + E) * (A + E)ᵀ)) ≤ (a + e) ^ (2 + 2 * 0)
  · exact (Fro.add ⟨ha, p⟩ q).2
  --> hk : 1 ≤ 1
  --> s : ∀ (P : ℕ → β → ℝ), (sch 1 n fun u v => ∑ x ∈ t, P u x * P v x) = if 1 = 0 then fro (m P) else fro (m P * (m P)ᵀ)
  --> p : (if 1 = 0 then fro A else fro (A * Aᵀ)) ≤ a ^ (2 + 2 * 1)
  --> ⊢ (if 1 = 0 then fro (A + E) else fro ((A + E) * (A + E)ᵀ)) ≤ (a + e) ^ (2 + 2 * 1)
  replace p : Fro (A * Aᵀ) (a ^ 2) := ⟨sq_nonneg _, p.trans_eq (by ring)⟩
  replace q : Fro (E * Eᵀ) (e ^ 2) := ⟨sq_nonneg _, by have := fro_nonneg E; /-> this : 0 ≤ fro E  ⊢ fro (E * Eᵀ) ≤ (e ^ 2) ^ 2 -/ grw [fro_mul, fro_transpose, ← sq, q.2]⟩
  rw [if_neg one_ne_zero, transpose_add, Matrix.add_mul, Matrix.mul_add, Matrix.mul_add]
  --> ⊢ fro (A * Aᵀ + A * Eᵀ + (E * Aᵀ + E * Eᵀ)) ≤ (a + e) ^ (2 + 2 * 1)
  exact ((p.add (p.mix (mul_nonneg ha he) q)).add ((q.mix (mul_nonneg he ha) p).add q)).2.trans (by ring_nf; /-> ⊢ a * e ^ 3 * 4 + a ^ 2 * e ^ 2 * 6 + a ^ 3 * e * 4 + a ^ 4 + e ^ 4 ≤ a * e ^ 3 * 4 + a ^ 2 * e ^ 2 * 6 + a ^ 3 * e * 4 + a ^ 4 + e ^ 4 -/ rfl)

theorem sum_dm (n k) (f : ℕ → Vec) : ∑ z ∈ range n, ∑ j ∈ range k, f z j = ∑ u ∈ range (k * n), f (u / k) (u % k) := by
  induction n; /-> ⊢ ∑ z ∈ range 0, ∑ j ∈ range k, f z j = ∑ u ∈ range (k * 0), f (u / k) (u % k) -/ simp
  --> a✝ : ∑ z ∈ range n✝, ∑ j ∈ range k, f z j = ∑ u ∈ range (k * n✝), f (u / k) (u % k)
  --> ⊢ ∑ z ∈ range (n✝ + 1), ∑ j ∈ range k, f z j = ∑ u ∈ range (k * (n✝ + 1)), f (u / k) (u % k)
  rw [sum_range_succ, Nat.mul_succ, sum_range_add]
  --> ⊢ ∑ x ∈ range n✝, ∑ j ∈ range k, f x j + ∑ j ∈ range k, f n✝ j = ∑ x ∈ range (k * n✝), f (x / k) (x % k) + ∑ x ∈ range k, f ((k * n✝ + x) / k) ((k * n✝ + x) % k)
  congr! 2 with j h
  --> j : ℕ;  h : j ∈ range k  ⊢ f n✝ j = f ((k * n✝ + j) / k) ((k * n✝ + j) % k)
  rw [mem_range] at h
  --> h : j < k
  simp [Nat.mul_add_div h.pos, Nat.div_eq_of_lt h, Nat.mod_eq_of_lt h]

def sc (e : ℝ) (x : ℕ) := fx_two (x / 65536 - e)
theorem sc_lse (F : Facts_Dig) : sc e x + sc e y ≤ sc e (dg_lse x y) := by
  simp only [sc, two_sub, ← add_div]; /-> ⊢ (fx_two (↑x / 65536) + fx_two (↑y / 65536)) / fx_two e ≤ fx_two (↑(dg_lse x y) / 65536) / fx_two e -/ exact div_le_div_of_nonneg_right (lse_le F x y) two_pos'.le
theorem sc_fold (F : Facts_Dig) {v : Vec} {f} (h : ∀ i < n, v i ≤ sc e (f i)) : ∑ i ∈ range n, v i ≤ sc e (fold dg_lse n f) := by
  refine (sum_le_sum fun i hi => h i (mem_range.1 hi)).trans ?_
  --> ⊢ ∑ i ∈ range n, sc e (f i) ≤ sc e (fold dg_lse n f)
  simp only [sc, two_sub, ← sum_div]; /-> ⊢ (∑ i ∈ range n, fx_two (↑(f i) / 65536)) / fx_two e ≤ fx_two (↑(fold dg_lse n f) / 65536) / fx_two e -/ exact div_le_div_of_nonneg_right (fold_lse F n f) two_pos'.le
theorem sc_sq (h : |a| ≤ sc e x) : a ^ 2 ≤ sc (2 * e) (2 * x) := by
  grw [← sq_abs, h, sc, sq, ← two_add, sc, two_le]; push_cast; /-> ⊢ ↑x / 65536 - e + (↑x / 65536 - e) ≤ 2 * ↑x / 65536 - 2 * e -/ linarith
theorem two_pow : fx_two a ^ n = fx_two (n * a) := by rw [fx_two, fx_two, ← Real.exp_nat_mul, mul_left_comm]

theorem both_le : sc e z + sc e x ≤ sc e (M.both x z % 4294967296) + sc e (M.both x z / 4294967296) := by
  rw [Mach.both]; split
  --> h✝ : z < 4294967296
  --> ⊢ sc e z + sc e x ≤ sc e ((4294967296 * x + z) % 4294967296) + sc e ((4294967296 * x + z) / 4294967296)
  · apply le_of_eq; /-> ⊢ sc e z + sc e x = sc e ((4294967296 * x + z) % 4294967296) + sc e ((4294967296 * x + z) / 4294967296) -/ congr <;> omega
  --> h✝ : ¬z < 4294967296
  --> ⊢ sc e z + sc e x ≤ sc e ((4294967296 * x + 4294967296 * z) % 4294967296) + sc e ((4294967296 * x + 4294967296 * z) / 4294967296)
  have (x : ℕ) : 1 ≤ fx_two (x / 65536) := by rw [two_eq]; /-> ⊢ 1 ≤ 2 ^ (↑x / 65536) -/ exact Real.one_le_rpow one_le_two (by positivity)
  rw [← mul_add, Nat.mul_mod_right, Nat.mul_div_right _ (by omega)]
  --> ⊢ sc e z + sc e x ≤ sc e 0 + sc e (x + z)
  simp only [sc, two_sub, ← add_div]; refine div_le_div_of_nonneg_right ?_ two_pos'.le
  --> ⊢ fx_two (↑z / 65536) + fx_two (↑x / 65536) ≤ fx_two (↑0 / 65536) + fx_two (↑(x + z) / 65536)
  simp [add_div, two_add, @two_eq 0]; /-> ⊢ fx_two (↑z / 65536) + fx_two (↑x / 65536) ≤ 1 + fx_two (↑x / 65536) * fx_two (↑z / 65536) -/ nlinarith [this x, this z]

def top (T : ℕ → ℕ) (p x r : ℕ) : ℝ := if x = 0 then 0 else (limb T p r - 2 ^ 29) * fx_two (x - 1181)

theorem lane_le {l p} (h : M.Lane z k l i a) (hp : p = if l / 8 < M.busy k then M.spot z k (l / 8) i + 1 else 0)
    (hx : x = if p = 0 then 0 else M.V (p - 1)) (hL : x ≤ L) :
    (x ≠ 0 → Plane M.V p) ∧ |a - top M.V p x (l % 8)| ≤ M.bd 8 k l (M.out k + i) + sc 1024 (65536 * (L - 157)) := by
  have s : fx_two (x - 1181) ≤ sc 1024 (65536 * (L - 157)) := two_le.2 (by have := (by omega : x ≤ L - 157 + 157); rify at this ⊢; /-> this : ↑x ≤ ↑(L - 157) + 157  ⊢ ↑x - 1181 ≤ 65536 * ↑(L - 157) / 65536 - 1024 -/ linarith)
  have o := @two_pos' (x - 1181)
  --> o : 0 < fx_two (↑x - 1181)
  obtain ⟨P, -, h⟩ := h
  --> P : l / 8 < M.busy k → M.Packed (M.spot z k (l / 8) i)
  --> h : |M.got z k (l / 8) i (l % 8) - a| ≤ M.bd 8 k l (M.out k + i)
  rw [Mach.got] at h; rw [abs_sub_comm, top]
  --> h : |(if l / 8 < M.busy k then planes M.V (M.spot z k (l / 8) i + 1) 5 3 (M.V (M.spot z k (l / 8) i)) (l % 8) else 0) - a| ≤ M.bd 8 k l (M.out k + i)
  --> ⊢ (x ≠ 0 → Plane M.V p) ∧ |(if x = 0 then 0 else (↑(limb M.V p (l % 8)) - 2 ^ 29) * fx_two (↑x - 1181)) - a| ≤ …
  split_ifs at h hp with b; swap
  --> b : ¬l / 8 < M.busy k;  h : |0 - a| ≤ M.bd 8 k l (M.out k + i);  hp : p = 0
  · simp [hx, hp] at h ⊢; /-> h : |a| ≤ M.bd 8 k l (M.out k + i)  ⊢ |a| ≤ M.bd 8 k l (M.out k + i) + sc 1024 (65536 * (L - 157)) -/ linarith
  --> b : l / 8 < M.busy k;  h : |… - a| ≤ M.bd 8 k l (M.out k + i);  hp : p = M.spot z k (l / 8) i + 1
  replace hx : M.V (M.spot z k (l / 8) i) = x := by simp [hx, hp]
  rw [Mach.Packed] at P; rw [hx, ← hp] at P h
  --> P : l / 8 < M.busy k → x ≠ 0 ∧ ∀ j < 3, Plane M.V (p + j * 5)
  --> h : |planes M.V p 5 3 x (l % 8) - a| ≤ M.bd 8 k l (M.out k + i)
  obtain ⟨d, P⟩ := P b
  --> d : x ≠ 0;  P : ∀ j < 3, Plane M.V (p + j * 5)
  refine ⟨fun _ => P 0 (by omega), ?_⟩
  --> ⊢ |(if x = 0 then 0 else (↑(limb M.V p (l % 8)) - 2 ^ 29) * fx_two (↑x - 1181)) - a| ≤ M.bd 8 k l (M.out k + i) + sc 1024 (65536 * (L - 157))
  rw [planes, sum_range_succ'] at h
  --> h : |∑ k ∈ range 2, (↑(limb M.V (p + (k + 1) * 5) (l % 8)) - 2 ^ 29) * fx_two (↑x - 1181 - 30 * ↑(k + 1)) + (↑(limb M.V (p + 0 * 5) (l % 8)) - 2 ^ 29) * fx_two (↑x - 1181 - 30 * ↑0) - a| ≤ M.bd 8 k l (M.out k + i)
  have := abs_sum_le (n := 2) fun j _ => abs_mul_le ((P (j + 1) (by omega)).abs (l.mod_lt (by omega))) <|
    (abs_of_pos two_pos').trans_le <| (@two_le (x - 1181 - 30 * (j + 1 : ℕ)) (x - 1181 - (30 : ℕ))).2 (by gcongr; /-> j : ℕ;  x✝ : j < 2  ⊢ ↑30 ≤ 30 * ↑(j + 1) -/ simp)
  --> this : |∑ k ∈ range 2, (↑(limb M.V (p + (k + 1) * 5) (l % 8)) - 2 ^ 29) * fx_two (↑x - 1181 - 30 * ↑(k + 1))| ≤ ∑ k ∈ range 2, 2 ^ 29 * fx_two (↑x - 1181 - ↑30)
  rw [sum_const, card_range, two_sub, two_nat, nsmul_eq_mul] at this
  --> this : … ≤ ↑2 * (2 ^ 29 * (fx_two (↑x - 1181) / 2 ^ 30))
  simp only [if_neg d, zero_mul, add_zero, Nat.cast_zero, mul_zero, sub_zero, abs_le] at h this ⊢
  --> h : -M.bd 8 k l (M.out k + i) ≤ … + (↑(limb M.V p (l % 8)) - 2 ^ 29) * fx_two (↑x - 1181) - a ∧ ∑ k ∈ range 2, (↑(limb M.V (p + (k + 1) * 5) (l % 8)) - 2 ^ 29) * fx_two (↑x - 1181 - 30 * ↑(k + 1)) + (↑(limb M.V p (l % 8)) - 2 ^ 29) * fx_two (↑x - 1181) - a ≤ M.bd 8 k l (M.out k + i)
  --> this : -(↑2 * …) ≤ ∑ k ∈ range 2, (↑(limb M.V (p + (k + 1) * 5) (l % 8)) - 2 ^ 29) * fx_two (↑x - 1181 - 30 * ↑(k + 1)) ∧ ∑ k ∈ range 2, (↑(limb M.V (p + (k + 1) * 5) (l % 8)) - 2 ^ 29) * fx_two (↑x - 1181 - 30 * ↑(k + 1)) ≤ ↑2 * (2 ^ 29 * (fx_two (↑x - 1181) / 2 ^ 30))
  --> ⊢ -(M.bd 8 k l (M.out k + i) + sc 1024 (65536 * (L - 157))) ≤ … - a ∧ (↑(limb M.V p (l % 8)) - 2 ^ 29) * fx_two (↑x - 1181) - a ≤ …
  generalize ∑ _ ∈ _, (_ : ℝ) = S at h this
  --> S : ℝ;  h : -M.bd 8 k l (M.out k + i) ≤ S + … - a ∧ S + … - a ≤ M.bd 8 k l (M.out k + i)
  --> this : -(↑2 * (2 ^ 29 * (fx_two (↑x - 1181) / 2 ^ 30))) ≤ S ∧ S ≤ ↑2 * (2 ^ 29 * (fx_two (↑x - 1181) / 2 ^ 30))
  constructor <;> linarith

variable (M y nb nl n L) in
def Good (u : ℕ) := M.ex y nb nl n u ≤ L ∧ (M.ex y nb nl n u ≠ 0 → Plane M.V (M.addr y nb nl n u))
variable (M y nb nl n) in
def pl (u : ℕ) := top M.V (M.addr y nb nl n u) (M.ex y nb nl n u)

theorem gprod_eq (A : Plane M.V u) (B : Plane M.V v) : M.gprod u v = 3 * 2 ^ 61 + ∑ i ∈ range 8, (limb M.V u i - 2 ^ 29 : ℝ) * (limb M.V v i - 2 ^ 29 : ℝ) := by
  have K {a b c d : ℕ} (h : a ≤ 2 ^ 30 ∧ b ≤ 2 ^ 30 ∧ c ≤ 2 ^ 30 ∧ d ≤ 2 ^ 30) := @Nat.cast_sub ℝ _ (a + b + (c + d)) 4294967296 (by omega)
  --> K : ∀ {a b c d : ℕ}, a ≤ 2 ^ 30 ∧ b ≤ 2 ^ 30 ∧ c ≤ 2 ^ 30 ∧ d ≤ 2 ^ 30 → ↑(4294967296 - (a + b + (c + d))) = ↑4294967296 - ↑(a + b + (c + d))
  have h := And.intro A.1 B.1
  --> h : (∀ i < 8, limb M.V u i ≤ 2 ^ 30) ∧ ∀ i < 8, limb M.V v i ≤ 2 ^ 30
  simp only [Nat.forall_lt_succ_right, limb, Nat.reduceMod, Nat.reduceDiv, one_ne_zero, ↓reduceIte, Mach.gprod, Mach.gprod2, sum_range_succ, sum_range_zero, zero_add] at h ⊢
  simp only [Nat.cast_add, Nat.cast_mul, Nat.cast_ofNat, K, h, and_self]; ring

theorem gterm_le (A : Good M y nb nl n L (u + i)) (B : Good M y nb nl n L (v + i)) :
    |(∑ r ∈ range 8, pl M y nb nl n (u + i) r * pl M y nb nl n (v + i) r) * fx_two (2347 - 2 * L) + 2 ^ 48 - M.gterm y nb nl n L u v i| ≤ 1 := by
  unfold Good at A B; unfold Mach.gterm pl top
  --> A : M.ex y nb nl n (u + i) ≤ L ∧ (M.ex y nb nl n (u + i) ≠ 0 → Plane M.V (M.addr y nb nl n (u + i)))
  --> B : M.ex y nb nl n (v + i) ≤ L ∧ (M.ex y nb nl n (v + i) ≠ 0 → Plane M.V (M.addr y nb nl n (v + i)))
  --> ⊢ (long)
  generalize M.ex _ _ _ _ (u + i) = x, M.ex _ _ _ _ (v + i) = z, M.addr _ _ _ _ (u + i) = p, M.addr _ _ _ _ (v + i) = q at *
  --> x z p q : ℕ;  A : x ≤ L ∧ (x ≠ 0 → Plane M.V p);  B : z ≤ L ∧ (z ≠ 0 → Plane M.V q)
  --> ⊢ |(∑ r ∈ range 8, (if x = 0 then 0 else (↑(limb M.V p r) - 2 ^ 29) * fx_two (↑x - 1181)) * if z = 0 then 0 else (↑(limb M.V q r) - 2 ^ 29) * fx_two (↑z - 1181)) * fx_two (2347 - 2 * ↑L) + 2 ^ 48 - ↑(have x := x; have z := z; have k := x + z + 46 - 2 * L; if k = 0 ∨ x = 0 ∨ z = 0 then 281474976710656 else 281474976710656 + M.gprod p q / fx_pw (61 - k) - 3 * fx_pw k)| ≤ 1
  by_cases hx : x = 0; /-> hx : x = 0 -/ norm_num [hx]
  --> hx : ¬x = 0
  by_cases hz : z = 0; /-> hz : z = 0 -/ norm_num [hz]
  --> hz : ¬z = 0
  have d := gprod_eq (A.2 hx) (B.2 hz)
  --> d : ↑(M.gprod p q) = 3 * 2 ^ 61 + ∑ i ∈ range 8, (↑(limb M.V p i) - 2 ^ 29) * (↑(limb M.V q i) - 2 ^ 29)
  have b := abs_sum_le fun _ h => abs_mul_le ((A.2 hx).abs h) ((B.2 hz).abs h)
  --> b : |∑ k ∈ range 8, (↑(limb M.V p k) - 2 ^ 29) * (↑(limb M.V q k) - 2 ^ 29)| ≤ ∑ k ∈ range 8, 2 ^ 29 * 2 ^ 29
  simp only [hx, hz, if_false, or_false, mul_mul_mul_comm _ (fx_two _), ← sum_mul, ← two_add]
  --> ⊢ |(∑ i ∈ range 8, (↑(limb M.V p i) - 2 ^ 29) * (↑(limb M.V q i) - 2 ^ 29)) * fx_two (↑x - 1181 + (↑z - 1181)) * fx_two (2347 - 2 * ↑L) + 2 ^ 48 - ↑(if x + z + 46 - 2 * L = 0 then 281474976710656 else 281474976710656 + M.gprod p q / fx_pw (61 - (x + z + 46 - 2 * L)) - 3 * fx_pw (x + z + 46 - 2 * L))| ≤ 1
  rw [mul_assoc, ← two_add, show (x - 1181 + (z - 1181) + (2347 - 2 * L) : ℝ) = (x + z + 46 : ℕ) - (2 * L : ℕ) - (61 : ℕ) by push_cast; ring, two_sub, two_nat]
  --> ⊢ |… * (fx_two (↑(x + z + 46) - ↑(2 * L)) / 2 ^ 61) + 2 ^ 48 - …| ≤ 1
  generalize ∑ _ ∈ _, (_ - _ : ℝ) * _ = D at *
  --> D : ℝ;  d : ↑(M.gprod p q) = 3 * 2 ^ 61 + D;  b : |D| ≤ ∑ k ∈ range 8, 2 ^ 29 * 2 ^ 29
  --> ⊢ |D * … + 2 ^ 48 - …| ≤ 1
  split
  --> h✝ : x + z + 46 - 2 * L = 0
  --> ⊢ |D * (fx_two (↑(x + z + 46) - ↑(2 * L)) / 2 ^ 61) + 2 ^ 48 - ↑281474976710656| ≤ 1
  · rw [add_sub_assoc, show (2 ^ 48 - _ : ℝ) = 0 by norm_num, add_zero]
    --> ⊢ |D * (fx_two (↑(x + z + 46) - ↑(2 * L)) / 2 ^ 61)| ≤ 1
    refine (abs_mul_le b (F := fx_two (0 : ℕ) / 2 ^ 61) ?_).trans (by rw [two_nat]; /-> ⊢ (∑ k ∈ range 8, 2 ^ 29 * 2 ^ 29) * (2 ^ 0 / 2 ^ 61) ≤ 1 -/ norm_num)
    --> ⊢ |fx_two (↑(x + z + 46) - ↑(2 * L)) / 2 ^ 61| ≤ fx_two ↑0 / 2 ^ 61
    rw [abs_of_pos (div_pos two_pos' (by simp))]; gcongr; /-> ⊢ fx_two (↑(x + z + 46) - ↑(2 * L)) ≤ fx_two ↑0 -/ exact two_le.2 (by norm_cast; /-> ⊢ Int.subNatNat (x + z + 46) (2 * L) ≤ 0 -/ grind)
  --> h✝ : ¬x + z + 46 - 2 * L = 0  ⊢ |… - ↑(… - 3 * fx_pw (x + z + 46 - 2 * L))| ≤ 1
  rw [← Nat.cast_sub (by omega), two_nat, fx_pw, fx_pw]
  --> ⊢ |D * (2 ^ (x + z + 46 - 2 * L) / 2 ^ 61) + 2 ^ 48 - ↑(281474976710656 + M.gprod p q / 2 ^ (61 - (x + z + 46 - 2 * L)) - 3 * 2 ^ (x + z + 46 - 2 * L))| ≤ 1
  have l : x + z + 46 - 2 * L ≤ 46 := by omega
  generalize x + z + 46 - 2 * L = k, M.gprod p q = G at *
  --> k G : ℕ;  d : ↑G = 3 * 2 ^ 61 + D;  h✝ : ¬k = 0;  l : k ≤ 46
  --> ⊢ |D * (2 ^ k / 2 ^ 61) + 2 ^ 48 - ↑(281474976710656 + G / 2 ^ (61 - k) - 3 * 2 ^ k)| ≤ 1
  have := Nat.pow_le_pow_right two_pos l
  --> this : 2 ^ k ≤ 2 ^ 46
  have f := Nat.abs_sub_floor_le (a := (G : ℝ) / (2 ^ (61 - k) : ℕ)) (by positivity)
  --> f : |↑G / ↑(2 ^ (61 - k)) - ↑⌊↑G / ↑(2 ^ (61 - k))⌋₊| ≤ 1
  rw [Nat.floor_div_eq_div] at f
  --> f : |↑G / ↑(2 ^ (61 - k)) - ↑(G / 2 ^ (61 - k))| ≤ 1
  generalize G / _ = Q at *
  --> Q : ℕ;  f : |↑G / ↑(2 ^ (61 - k)) - ↑Q| ≤ 1
  --> ⊢ |D * (2 ^ k / 2 ^ 61) + 2 ^ 48 - ↑(281474976710656 + Q - 3 * 2 ^ k)| ≤ 1
  rw [Nat.cast_sub (by omega)]
  --> ⊢ |D * (2 ^ k / 2 ^ 61) + 2 ^ 48 - (↑(281474976710656 + Q) - ↑(3 * 2 ^ k))| ≤ 1
  refine f.trans_eq' (congrArg _ ?_); push_cast
  --> ⊢ ↑G / 2 ^ (61 - k) - ↑Q = D * (2 ^ k / 2 ^ 61) + 2 ^ 48 - (281474976710656 + ↑Q - 3 * 2 ^ k)
  rw [d, pow_sub₀ _ two_ne_zero (by omega)]; field_simp; /-> ⊢ (3 * 2 ^ 61 + D) * 2 ^ k - 2 ^ 61 * ↑Q = D * 2 ^ k + 2 ^ 109 - 2 ^ 61 * (281474976710656 + ↑Q - 3 * 2 ^ k) -/ ring

theorem gram_le (F : Facts_Dig) (A : ∀ i < n, Good M y nb nl n L (u + i)) (B : ∀ i < n, Good M y nb nl n L (v + i)) :
    |∑ i ∈ range n, ∑ r ∈ range 8, pl M y nb nl n (u + i) r * pl M y nb nl n (v + i) r| ≤ sc (2347 - 2 * L) (M.gram y nb nl n L u v) := by
  have h := abs_sum_le fun i h => gterm_le (A i h) (B i h)
  --> h : |∑ k ∈ range n, ((∑ r ∈ range 8, pl M y nb nl n (u + k) r * pl M y nb nl n (v + k) r) * fx_two (2347 - 2 * ↑L) + 2 ^ 48 - ↑(M.gterm y nb nl n L u v k))| ≤ ∑ k ∈ range n, 1
  simp only [sum_sub_distrib, sum_add_distrib, ← sum_mul, sum_const, card_range, nsmul_eq_mul, abs_le] at h
  --> h : -(↑n * 1) ≤ (∑ i ∈ range n, ∑ r ∈ range 8, pl M y nb nl n (u + i) r * pl M y nb nl n (v + i) r) * fx_two (2347 - 2 * ↑L) + ↑n * 2 ^ 48 - ∑ x ∈ range n, ↑(M.gterm y nb nl n L u v x) ∧ (∑ i ∈ range n, ∑ r ∈ range 8, pl M y nb nl n (u + i) r * pl M y nb nl n (v + i) r) * fx_two (2347 - 2 * ↑L) + ↑n * 2 ^ 48 - ∑ x ∈ range n, ↑(M.gterm y nb nl n L u v x) ≤ ↑n * 1
  rw [sc, two_sub, le_div_iff₀ two_pos', ← abs_of_pos two_pos', ← abs_mul, Mach.gram]
  --> ⊢ |(∑ i ∈ range n, …) * fx_two (2347 - 2 * ↑L)| ≤ fx_two (↑(dg_lg (∑ i ∈ range n, M.gterm y nb nl n L u v i - 281474976710656 * n + (281474976710656 * n - ∑ i ∈ range n, M.gterm y nb nl n L u v i) + n)) / 65536)
  refine le_trans (abs_le.2 ?_) (lg_le F _)
  --> ⊢ -(↑… + 1) ≤ (∑ i ∈ range n, ∑ r ∈ range 8, pl M y nb nl n (u + i) r * pl M y nb nl n (v + i) r) * fx_two (2347 - 2 * ↑L) ∧ (∑ i ∈ range n, ∑ r ∈ range 8, pl M y nb nl n (u + i) r * pl M y nb nl n (v + i) r) * fx_two (2347 - 2 * ↑L) ≤ ↑(∑ i ∈ range n, M.gterm y nb nl n L u v i - 281474976710656 * n + (281474976710656 * n - ∑ i ∈ range n, M.gterm y nb nl n L u v i) + n) + 1
  generalize e : 281474976710656 * n = m
  --> m : ℕ;  e : 281474976710656 * n = m
  --> ⊢ -(↑(… - m + (m - …) + n) + 1) ≤ … ∧ … ≤ ↑(… - m + (m - …) + n) + 1
  rw [← Nat.cast_sum] at h
  --> h : -(↑n * 1) ≤ … - ↑(∑ x ∈ range n, M.gterm y nb nl n L u v x) ∧ … - ↑(∑ x ∈ range n, M.gterm y nb nl n L u v x) ≤ ↑n * 1
  generalize ∑ _ ∈ _, M.gterm .. = G at *
  --> G : ℕ;  h : -(↑n * 1) ≤ … - ↑G ∧ … - ↑G ≤ ↑n * 1
  --> ⊢ -(↑(G - m + (m - G) + n) + 1) ≤ … ∧ … ≤ ↑(G - m + (m - G) + n) + 1
  have : G ≤ G - m + m ∧ m ≤ m - G + G ∧ 0 ≤ G - m ∧ 0 ≤ m - G := by omega
  rify at this e ⊢; /-> this : ↑G ≤ ↑(G - m) + ↑m ∧ ↑m ≤ ↑(m - G) + ↑G ∧ 0 ≤ ↑(G - m) ∧ 0 ≤ ↑(m - G);  e : 281474976710656 * ↑n = ↑m  ⊢ -(↑(G - m) + ↑(m - G) + ↑n + 1) ≤ … ∧ … ≤ ↑(G - m) + ↑(m - G) + ↑n + 1 -/ constructor <;> linarith

theorem block_le (H : M.Ok) {w} {W : ℕ → (_ : ℕ) × ℕ → ℝ} (hy : M.y1 + w = y)
    (hb : yg_np (ts_r M.J M.test (w / 16)) M.b (w % 16) = nb) (hc : M.nz * nb = nc) (hl : min nb 1 * st_nK M.b y = nl)
    (h : ∀ u < nc, ∀ t < nl, ∀ l < 8 * M.it_n y t, M.Lane (u / nb) (M.src y t) l (M.fst y t + u % nb) (W u ⟨t, l⟩)) :
    sch (ts_kind M.J M.test) nc (fun u v => ∑ x ∈ (range nl).sigma fun t => range (8 * M.it_n y t), W u x * W v x) ≤
      if M.block w = 0 then 0 else (sc 1024 (M.block w % 4294967296) + sc 1024 (M.block w / 4294967296)) ^ (2 + 2 * ts_kind M.J M.test) := by
  have e := H.block w
  have I := index nl (M.it_n y)
  --> I : Index nl (M.it_n y) (offs (M.it_n y)) (owner nl (M.it_n y))
  have K : ts_kind M.J M.test ≤ 1 := by rw [ts_kind]; /-> ⊢ min (ou_kind (ts_P M.J) M.test) 1 ≤ 1 -/ omega
  simp only [hy, hb, hc, hl] at e
  generalize hn : offs (M.it_n y) nl = n, ts_kind _ _ = k at e K ⊢
  --> n k : ℕ;  hn : offs (M.it_n y) nl = n;  K : k ≤ 1
  --> ⊢ (sch k nc …) ≤ if M.block w = 0 then 0 else … ^ (2 + 2 * k)
  have X (x) := @fold_max x (n * nc) fun x => M.ex y nb nl n x
  --> X : ∀ x < n * nc, M.ex y nb nl n x ≤ fold dg_max (n * nc) fun x => M.ex y nb nl n x
  generalize fold dg_max _ _ = L at e X
  --> L : ℕ
  --> e : M.block w = if n = 0 then 0 else M.both (((fold dg_lse nl fun t => M.lerr y nb L t) + dg_lg (nc - 1)) / 2 + 1) ((if k = 0 then ((fold dg_lse nc fun u => M.gram y nb nl n L (n * u) (n * u)) + 1) / 2 else ((fold dg_lse nc fun u => M.grow y nb nc nl n L u) + 3) / 4) + 32768 * (2 * L - 299))
  --> X : ∀ x < n * nc, M.ex y nb nl n x ≤ L
  by_cases n0 : n = 0
  --> n0 : n = 0
  · rw [if_pos n0] at e
    --> e : M.block w = 0
    rw [n0, I.sum] at hn
    --> hn : ∑ i ∈ range nl, M.it_n y i = 0
    rw [sigma_eq_empty.2 (by simpa using hn)]; /-> ⊢ (sch k nc fun u v => ∑ x ∈ ∅, W u x * W v x) ≤ … -/ simp [sch, e]
  --> n0 : ¬n = 0
  replace X {u i} (hu : u < nc) (hi : i < n) := X (n * u + i) (by nlinarith only [hu, hi])
  --> X : ∀ {u i : ℕ}, u < nc → i < n → M.ex y nb nl n (n * u + i) ≤ L
  have Y {u t l} (hu : u < nc) (ht : t < nl) (hl : l < 8 * M.it_n y t) :=
    have g : l / 8 < M.it_n y t := by omega
    have i := (I.lt ht g).trans_eq hn
    lane_le (h u hu t ht l hl) (p := M.addr y nb nl n (n * u + (offs (M.it_n y) t + l / 8)))
      (by simp [Mach.addr, Mach.spot, Nat.mul_add_div i.pos, Nat.div_eq_of_lt i, Nat.mod_eq_of_lt i, I.dec ht g]) (by rw [Mach.ex]) (X hu i)
  have G {u} (hu : u < nc) (i) (hi : i < n) : Good M y nb nl n L (n * u + i) := by
    obtain ⟨-, t, g, hg, e⟩ := I.find (j := 0) le_rfl (by simp [I.sum]) (hi.trans_eq hn.symm)
    --> t : owner nl (M.it_n y) i < nl;  g : ℕ;  hg : g < M.it_n y (owner nl (M.it_n y) i)
    --> e : offs (M.it_n y) (owner nl (M.it_n y) i) + g = i
    exact ⟨X hu hi, by simpa [e] using (Y (l := 8 * g) hu t (by omega)).1⟩
  replace G {u v} (hu : u < nc) (hv : v < nc) := gram_le H.dig (G hu) (G hv)
  --> G : ∀ {u v : ℕ}, u < nc → v < nc → |∑ i ∈ range n, ∑ r ∈ range 8, pl M y nb nl n (n * u + i) r * pl M y nb nl n (n * v + i) r| ≤ sc (2347 - 2 * ↑L) (M.gram y nb nl n L (n * u) (n * v))
  rw [e, if_neg n0, if_neg (by rw [Mach.both]; omega)]; clear e h X
  refine (sch_add (fun u x => pl M y nb nl n (n * u + (offs (M.it_n y) x.1 + x.2 / 8)) (x.2 % 8)) W K two_pos'.le two_pos'.le ?_ ?_).trans
    (pow_le_pow_left₀ (add_pos two_pos' two_pos').le both_le _)
  --> ⊢ (sch k nc fun u v => ∑ x ∈ …, pl M y nb nl n (n * u + (offs (M.it_n y) x.fst + x.snd / 8)) (x.snd % 8) * pl M y nb nl n (n * v + (offs (M.it_n y) x.fst + x.snd / 8)) (x.snd % 8)) ≤ fx_two (↑((if k = 0 then ((fold dg_lse nc fun u => M.gram y nb nl n L (n * u) (n * u)) + 1) / 2 else ((fold dg_lse nc fun u => M.grow y nb nc nl n L u) + 3) / 4) + 32768 * (2 * L - 299)) / 65536 - 1024) ^ (2 + 2 * k)
  · have S (u v) := I.sum_eq (fun i => ∑ r ∈ range 8, pl M y nb nl n (n * u + i) r * pl M y nb nl n (n * v + i) r) 0 nl
    --> S : ∀ (u v : ℕ), ∑ p ∈ range (offs (M.it_n y) (0 + nl) - offs (M.it_n y) 0), ∑ r ∈ range 8, pl M y nb nl n (n * u + (offs (M.it_n y) 0 + p)) r * pl M y nb nl n (n * v + (offs (M.it_n y) 0 + p)) r = ∑ i ∈ range nl, ∑ e ∈ range (M.it_n y (0 + i)), ∑ r ∈ range 8, pl M y nb nl n (n * u + (offs (M.it_n y) (0 + i) + e)) r * pl M y nb nl n (n * v + (offs (M.it_n y) (0 + i) + e)) r
    simp only [zero_add, I.sum 0, sum_range_zero, hn, Nat.sub_zero, sum_dm (M.it_n ..)] at S
    --> S : ∀ (u v : ℕ), ∑ x ∈ range n, ∑ x_1 ∈ range 8, pl M y nb nl n (n * u + x) x_1 * pl M y nb nl n (n * v + x) x_1 = ∑ x ∈ range nl, ∑ u_1 ∈ range (8 * M.it_n y x), pl M y nb nl n (n * u + (offs (M.it_n y) x + u_1 / 8)) (u_1 % 8) * pl M y nb nl n (n * v + (offs (M.it_n y) x + u_1 / 8)) (u_1 % 8)
    have C {x N p : ℕ} {c : ℝ} (h : x ≤ p * N) (e : c = p * (2347 / 2 - L)) : sc c x ≤ sc 1024 (N + 32768 * (2 * L - 299)) ^ p := by
      have := Nat.mul_le_mul_left p (by omega : 2 * L ≤ 2 * L - 299 + 299)
      --> this : p * (2 * L) ≤ p * (2 * L - 299 + 299)
      rw [sc, sc, two_pow, two_le]; rify at h this ⊢; /-> h : ↑x ≤ ↑p * ↑N;  this : ↑p * (2 * ↑L) ≤ ↑p * (↑(2 * L - 299) + 299)  ⊢ ↑x / 65536 - c ≤ ↑p * ((↑N + 32768 * ↑(2 * L - 299)) / 65536 - 1024) -/ linarith
    simp only [sum_sigma, ← S, sch]
    --> ⊢ (∑ x ∈ range nc, if k = 0 then ∑ x_1 ∈ range n, ∑ x_2 ∈ range 8, pl M y nb nl n (n * x + x_1) x_2 * pl M y nb nl n (n * x + x_1) x_2 else ∑ x_1 ∈ range nc, (∑ x_2 ∈ range n, ∑ x_3 ∈ range 8, pl M y nb nl n (n * x + x_2) x_3 * pl M y nb nl n (n * x_1 + x_2) x_3) ^ 2) ≤ …
    interval_cases k <;> simp only [↓reduceIte, one_ne_zero]
    --> K : 0 ≤ 1  ⊢ ∑ x ∈ range nc, … ≤ fx_two (↑(… + 32768 * (2 * L - 299)) / 65536 - 1024) ^ (2 + 2 * 0)
    · exact (sc_fold H.dig fun u hu => le_of_abs_le (G hu hu)).trans (C (by omega) (by push_cast; /-> ⊢ 2347 - 2 * ↑L = 2 * (2347 / 2 - ↑L) -/ ring))
    --> K : 1 ≤ 1  ⊢ ∑ x ∈ range nc, … ≤ fx_two (↑(… + 32768 * (2 * L - 299)) / 65536 - 1024) ^ (2 + 2 * 1)
    refine (sc_fold (f := fun u => M.grow y nb nc nl n L u) (e := 2 * (2347 - 2 * L)) H.dig fun u hu => ?_).trans (C (by omega) (by push_cast; /-> ⊢ 2 * (2347 - 2 * ↑L) = 4 * (2347 / 2 - ↑L) -/ ring))
    --> u : ℕ;  hu : u < nc
    --> ⊢ ∑ x ∈ range nc, (∑ x_1 ∈ range n, ∑ x_2 ∈ range 8, pl M y nb nl n (n * u + x_1) x_2 * pl M y nb nl n (n * x + x_1) x_2) ^ 2 ≤ sc (2 * (2347 - 2 * ↑L)) (M.grow y nb nc nl n L u)
    rw [Mach.grow]
    --> ⊢ … ≤ sc (2 * (2347 - 2 * ↑L)) (fold dg_lse nc fun v => 2 * M.tri y nb nc nl n L (nc * max u v + min u v))
    refine sc_fold H.dig fun v hv => sc_sq ?_
    --> v : ℕ;  hv : v < nc
    --> ⊢ |∑ x ∈ range n, ∑ x_1 ∈ range 8, pl M y nb nl n (n * u + x) x_1 * pl M y nb nl n (n * v + x) x_1| ≤ sc (2347 - 2 * ↑L) (M.tri y nb nc nl n L (nc * max u v + min u v))
    have m : min u v < nc := by omega
    rw [Mach.tri, Nat.mul_add_div m.pos, Nat.mul_add_mod, Nat.div_eq_of_lt m, Nat.mod_eq_of_lt m, if_neg (by omega)]
    --> ⊢ … ≤ sc (2347 - 2 * ↑L) (M.gram y nb nl n L (n * (max u v + 0)) (n * min u v))
    obtain l | l := le_total u v
    --> l : u ≤ v
    · rw [sum_congr rfl fun _ _ => sum_congr rfl fun _ _ => mul_comm _ _]; /-> ⊢ |∑ x ∈ range n, ∑ x_1 ∈ range 8, pl M y nb nl n (n * v + x) x_1 * pl M y nb nl n (n * u + x) x_1| ≤ … -/ simpa [l] using G hv hu
    --> l : v ≤ u
    · simpa [l] using G hu hv
  --> ⊢ ∑ u ∈ range nc, ∑ x ∈ …, (W u x - pl M y nb nl n (n * u + (offs (M.it_n y) x.fst + x.snd / 8)) (x.snd % 8)) ^ 2 ≤ fx_two (↑(((fold dg_lse nl fun t => M.lerr y nb L t) + dg_lg (nc - 1)) / 2 + 1) / 65536 - 1024) ^ 2
  refine (sum_le_card_nsmul _ _ (sc (2 * 1024) (fold dg_lse nl fun t => M.lerr y nb L t)) fun u hu => ?_).trans ?_
  --> u : ℕ;  hu : u ∈ range nc  ⊢ … ≤ sc (2 * 1024) …
  · rw [sum_sigma]; rw [mem_range] at hu
    --> hu : u < nc
    --> ⊢ ∑ a ∈ range nl, ∑ s ∈ range (8 * M.it_n y a), (W u ⟨a, s⟩ - pl M y nb nl n (n * u + (offs (M.it_n y) ⟨a, s⟩.fst + ⟨a, s⟩.snd / 8)) (⟨a, s⟩.snd % 8)) ^ 2 ≤ …
    refine sc_fold H.dig fun t ht => ?_
    --> t : ℕ;  ht : t < nl
    --> ⊢ ∑ s ∈ range (8 * M.it_n y t), (W u ⟨t, s⟩ - pl M y nb nl n (n * u + (offs (M.it_n y) ⟨t, s⟩.fst + ⟨t, s⟩.snd / 8)) (⟨t, s⟩.snd % 8)) ^ 2 ≤ sc (2 * 1024) (M.lerr y nb L t)
    rw [Mach.lerr]
    --> ⊢ … ≤ sc (2 * 1024) (fold dg_lse (8 * M.it_n y t) fun l => 2 * dg_lse (M.bound (M.src y t) 12 l + fold dg_max (nb * min (M.it_n y t) 1) fun j => M.bound (M.src y t) 15 (M.out (M.src y t) + (M.fst y t + j))) (65536 * (L - 157)))
    refine sc_fold H.dig fun l hl => sc_sq ((Y hu ht hl).2.trans (le_trans (add_le_add (two_le.2 ?_) le_rfl) (sc_lse H.dig)))
    --> l : ℕ;  hl : l < 8 * M.it_n y t
    --> ⊢ (↑(M.bound (M.src y t) (8 + 4) l) + ↑(M.bound (M.src y t) (8 + 7) (M.out (M.src y t) + (M.fst y t + u % nb)))) / 65536 - 1024 ≤ ↑… / 65536 - 1024
    push_cast; gcongr
    --> ⊢ M.bound (M.src y t) 15 … ≤ …
    rw [min_eq_right (by omega), mul_one]
    --> ⊢ … ≤ fold dg_max nb …
    exact (fold_max _ (u.mod_lt (Nat.pos_of_lt_mul_left (hc ▸ hu)))).trans' le_rfl
  --> ⊢ #(range nc) • sc (2 * 1024) … ≤ fx_two (↑(((fold dg_lse nl fun t => M.lerr y nb L t) + dg_lg (nc - 1)) / 2 + 1) / 65536 - 1024) ^ 2
  have : (nc : ℝ) ≤ lv (dg_lg (nc - 1)) := le_trans (by norm_cast; omega) (lg_le H.dig _)
  rw [card_range, nsmul_eq_mul]
  --> ⊢ ↑nc * sc (2 * 1024) (fold dg_lse nl fun t => M.lerr y nb L t) ≤ fx_two (↑(((fold dg_lse nl fun t => M.lerr y nb L t) + dg_lg (nc - 1)) / 2 + 1) / 65536 - 1024) ^ 2
  refine (mul_le_mul_of_nonneg_right this two_pos'.le).trans ?_
  --> ⊢ lv (dg_lg (nc - 1)) * fx_two (↑… / 65536 - 2 * 1024) ≤ …
  rw [lv, ← two_add, two_pow, two_le]
  --> ⊢ ↑(dg_lg (nc - 1)) / 65536 + … ≤ ↑2 * …
  generalize fold _ _ _ = a, dg_lg _ = b
  --> a b : ℕ  ⊢ ↑b / 65536 + (↑a / 65536 - 2 * 1024) ≤ ↑2 * (↑((a + b) / 2 + 1) / 65536 - 1024)
  have : a + b ≤ 2 * ((a + b) / 2 + 1) := by omega
  generalize (a + b) / 2 = c at *
  --> c : ℕ;  this : a + b ≤ 2 * (c + 1)
  --> ⊢ ↑b / 65536 + (↑a / 65536 - 2 * 1024) ≤ ↑2 * (↑(c + 1) / 65536 - 1024)
  rify at this ⊢; /-> this : ↑a + ↑b ≤ 2 * (↑c + 1)  ⊢ ↑b / 65536 + (↑a / 65536 - 2 * 1024) ≤ 2 * ((↑c + 1) / 65536 - 1024) -/ linarith

theorem has_lane {U : Vec} (h : ∀ l < st_nL M.b y, M.Has z y l i (U l)) (a : st_apart M.J y ≠ 2) : (∀ l < 8 * st_nG M.b y, M.Lane z (M.sh_o (y - M.y0)) l i (if l < st_nL M.b y then U l else 0)) ∧
    ∀ V : Vec, ∑ l ∈ range (st_nL M.b y), U l * V l = ∑ l ∈ range (8 * st_nG M.b y), (if l < st_nL M.b y then U l else 0) * if l < st_nL M.b y then V l else 0 := by
  by_cases g : st_nG M.b y = 0 <;> (unfold Mach.Has at h; simp only [g, Mach.part, a, ↓reduceIte] at h)
  --> g : st_nG M.b y = 0;  h : ∀ l < st_nL M.b y, U l = 0
  · simpa [g] using fun V : Vec => sum_eq_zero fun l hl => mul_eq_zero_of_left (h l (mem_range.1 hl)) (V l)
  --> g : ¬st_nG M.b y = 0
  --> h : ∀ l < st_nL M.b y, M.Lane z (M.sh_o (y - M.y0) + 0) l (i - 0) (U l) ∧ ∀ l < 8 * st_nG M.b y, st_nL M.b y ≤ l → M.Lane z (M.sh_o (y - M.y0) + 0) l (i - 0) 0
  have : 0 < st_nL M.b y ∧ st_nL M.b y ≤ 8 * st_nG M.b y := by rw [st_nG] at g ⊢; /-> g : ¬(if st_nL M.b y = 0 ∨ st_nseg M.b y ≤ st_out M.b y then 0 else (st_nL M.b y + 7) / 8) = 0  ⊢ 0 < st_nL M.b y ∧ st_nL M.b y ≤ 8 * if st_nL M.b y = 0 ∨ st_nseg M.b y ≤ st_out M.b y then 0 else (st_nL M.b y + 7) / 8 -/ split_ifs at g ⊢ <;> omega
  refine ⟨fun l hl => ?_, fun V => sum_subset_zero_on_sdiff (range_mono this.2) (by simp +contextual [-not_lt]) (by simp +contextual)⟩
  --> l : ℕ;  hl : l < 8 * st_nG M.b y
  --> ⊢ M.Lane z (M.sh_o (y - M.y0)) l i (if l < st_nL M.b y then U l else 0)
  split; /-> h✝ : l < st_nL M.b y  ⊢ M.Lane z (M.sh_o (y - M.y0)) l i (U l) -/ exacts [(h l ‹_›).1, (h 0 this.1).2 l hl (by omega)]
end Stat

open Stat in
theorem Mach.Ok.stat_le {M : Mach} {g} (H : M.Ok)
    (L : ∀ h < ts_nT M.J M.test, ∀ m < yg_S, Listed g M.dr M.J M.test M.rep M.Has h m) :
    |Fast.stat g M.dr M.J M.rep M.test - M.stat 1 / 2| ≤ M.stat 1 / 2 := by
  suffices 0 ≤ Fast.stat g M.dr M.J M.rep M.test ∧ Fast.stat g M.dr M.J M.rep M.test ≤ M.stat 1 by rw [abs_le]; /-> this : 0 ≤ Fast.stat g M.dr M.J M.rep M.test ∧ Fast.stat g M.dr M.J M.rep M.test ≤ M.stat 1  ⊢ -(M.stat 1 / 2) ≤ … ∧ Fast.stat g M.dr M.J M.rep M.test - M.stat 1 / 2 ≤ M.stat 1 / 2 -/ constructor <;> linarith
  have bw (h m) : 0 ≤ ts_bw M.J M.test h m := by rw [ts_bw]; /-> ⊢ 0 ≤ ↑(ts_mult (ts_s M.J) (ts_r M.J M.test h) m) * ts_blk (ts_s M.J) (ts_P M.J) M.test h m ^ 4 -/ positivity
  simp only [Listed, ← H.b, ← H.nz, ← H.y1, H.job.2.1] at L
  simp only [Fast.stat, ts_zn, ← H.b, ← H.nz, H.job.2.1]
  constructor
  --> ⊢ 0 ≤ ∑ x ∈ range (ts_nT M.J M.test), ∑ x_1 ∈ range yg_S, ts_bw M.J M.test x x_1 * blockStat M.s (jb_X (ts_P M.J) (ts_stage M.J (ts_k M.J M.test x))) M.b (ts_kind M.J M.test) M.nz (outW g M.dr M.J M.rep (ts_k M.J M.test x)) (ts_h M.J M.test x) x_1
  · refine sum_nonneg fun h _ => sum_nonneg fun m _ => mul_nonneg (bw h m) ?_
    --> h : ℕ;  x✝¹ : h ∈ range (ts_nT M.J M.test);  m : ℕ;  x✝ : m ∈ range yg_S
    --> ⊢ 0 ≤ blockStat M.s (jb_X (ts_P M.J) (ts_stage M.J (ts_k M.J M.test h))) M.b (ts_kind M.J M.test) M.nz (outW g M.dr M.J M.rep (ts_k M.J M.test h)) (ts_h M.J M.test h) m
    simp only [blockStat, gramV, ← sq]; positivity
  --> ⊢ ∑ x ∈ range (ts_nT M.J M.test), ∑ x_1 ∈ range yg_S, ts_bw M.J M.test x x_1 * blockStat M.s (jb_X (ts_P M.J) (ts_stage M.J (ts_k M.J M.test x))) M.b (ts_kind M.J M.test) M.nz (outW g M.dr M.J M.rep (ts_k M.J M.test x)) (ts_h M.J M.test x) x_1 ≤ M.stat 1
  let B (w) := if M.block w = 0 then 0 else (sc 1024 (M.block w % 4294967296) + sc 1024 (M.block w / 4294967296)) ^ (2 + 2 * ts_kind M.J M.test)
  have B0 (w) : 0 ≤ B w := ite_nonneg le_rfl (pow_nonneg (add_pos two_pos' two_pos').le _)
  have : M.stat 1 = ∑ h ∈ range (ts_nT M.J M.test), ∑ m ∈ range 16, ts_bw M.J M.test h m * B (16 * h + m) := by
    simp only [sum_dm, H.stat, Nat.div_add_mod, B, sc, mul_ite, mul_zero, Nat.cast_one, one_mul]
  rw [this]
  --> ⊢ … ≤ ∑ h ∈ range (ts_nT M.J M.test), ∑ m ∈ range 16, ts_bw M.J M.test h m * B (16 * h + m)
  refine sum_le_sum fun h hh => le_trans ?_ (sum_le_sum_of_subset_of_nonneg (inter_subset_right (s₁ := range yg_S)) fun m _ _ => mul_nonneg (bw h m) (B0 _))
  --> h : ℕ;  hh : h ∈ range (ts_nT M.J M.test)
  --> ⊢ ∑ x ∈ range yg_S, ts_bw M.J M.test h x * blockStat M.s (jb_X (ts_P M.J) (ts_stage M.J (ts_k M.J M.test h))) M.b (ts_kind M.J M.test) M.nz (outW g M.dr M.J M.rep (ts_k M.J M.test h)) (ts_h M.J M.test h) x ≤ ∑ i ∈ range yg_S ∩ range 16, ts_bw M.J M.test h i * B (16 * h + i)
  rw [← sum_ite_mem]
  --> ⊢ … ≤ ∑ i ∈ range yg_S, if i ∈ range 16 then … else 0
  refine sum_le_sum fun m hm => ?_
  --> m : ℕ;  hm : m ∈ range yg_S
  --> ⊢ ts_bw M.J M.test h m * blockStat M.s … M.b (ts_kind M.J M.test) M.nz … (ts_h M.J M.test h) m ≤ if m ∈ range 16 then ts_bw M.J M.test h m * B (16 * h + m) else 0
  obtain ⟨U, L⟩ := L h (mem_range.1 hh) m (mem_range.1 hm)
  --> U : Blk
  rw [← mul_ite_zero, blockStat]; refine mul_le_mul_of_nonneg_left ?_ (bw h m)
  rw [show gt_r M.s _ _ = ts_r M.J M.test h by rw [ts_r, H.job.2.1]]
  generalize hb : yg_np _ _ _ = nb, hy : M.y1 + _ = y at L ⊢
  --> nb y : ℕ;  hb : yg_np (ts_r M.J M.test h) M.b m = nb;  hy : M.y1 + (16 * h + m) = y  ⊢ (long)
  have D {u} (hu : u < nb * M.nz) : u / nb < M.nz ∧ u % nb < nb := ⟨Nat.div_lt_of_lt_mul hu, u.mod_lt (Nat.pos_of_lt_mul_right hu)⟩
  replace L {u} (hu : u < nb * M.nz) := L _ (D hu).1 _ (D hu).2
  have E {u v} (hu : u < nb * M.nz) (hv : v < nb * M.nz) := (L hu).2 _ (D hv).1 _ (D hv).2
  --> E : ∀ {u v : ℕ}, u < nb * M.nz → v < nb * M.nz → gramV M.s (jb_X (ts_P M.J) (ts_stage M.J (ts_k M.J M.test h))) (outW g M.dr M.J M.rep (ts_k M.J M.test h) (u / nb)) (outW g M.dr M.J M.rep (ts_k M.J M.test h) (v / nb)) (ts_h M.J M.test h) m (u % nb) (v % nb) = ∑ x ∈ range (if m < 16 then st_nK M.b y else 0), ∑ x_1 ∈ range (st_nL M.b (st_src M.b y 0 x)), U (u / nb) (u % nb) x x_1 * U (v / nb) (v % nb) x x_1
  --> ⊢ (long)
  simp only [sum_dm M.nz nb, mem_range]
  have C {G G' : ℕ → Vec} {k n} (e : ∀ {u v}, u < n → v < n → G u v = G' u v) : sch k n G = sch k n G' := by simp [sch, sum_range, e]
  refine (C E).trans_le ?_
  --> ⊢ (sch (ts_kind M.J M.test) (nb * M.nz) fun {u v} => ∑ x ∈ range (if m < 16 then st_nK M.b y else 0), ∑ x_1 ∈ range (st_nL M.b (st_src M.b y 0 x)), U (u / nb) (u % nb) x x_1 * U (v / nb) (v % nb) x x_1) ≤ if m < 16 then B (16 * h + m) else 0
  by_cases l : m < 16 <;> simp only [l, ↓reduceIte] at L ⊢
  swap; /-> l : ¬m < 16  ⊢ (sch (ts_kind M.J M.test) (nb * M.nz) fun {u v} => ∑ x ∈ range 0, …) ≤ 0 -/ simp [sch]
  --> l : m < 16
  --> ⊢ (sch (ts_kind M.J M.test) (nb * M.nz) fun {u v} => ∑ x ∈ range (st_nK M.b y), …) ≤ B (16 * h + m)
  have N {u} (hu : u < nb * M.nz) : min nb 1 * st_nK M.b y = st_nK M.b y := by rw [min_eq_right (D hu).2.pos, one_mul]
  have A := H.ok.2.2.2.2.2.2.2 (16 * h + m) (by rw [mem_range] at hh; /-> hh : h < ts_nT M.J M.test  ⊢ 16 * h + m < 16 * ts_nT M.J M.test -/ omega)
  --> A : ∀ t < min (yg_np (ts_r M.J M.test ((16 * h + m) / 16)) M.b ((16 * h + m) % 16)) 1 * st_nK M.b (M.y1 + (16 * h + m)), st_apart M.J (st_src M.b (M.y1 + (16 * h + m)) 0 t) ≠ 2
  simp only [show (16 * h + m) / 16 = h ∧ (16 * h + m) % 16 = m by omega, hb, hy] at A
  --> A : ∀ t < min nb 1 * st_nK M.b y, st_apart M.J (st_src M.b y 0 t) ≠ 2
  refine (C fun hu _ => ?_).trans_le (block_le H (W := fun u x => if x.2 < st_nL M.b (st_src M.b y 0 x.1) then U (u / nb) (u % nb) x.1 x.2 else 0)
    hy (by rw [← hb]; congr <;> omega) (mul_comm _ nb) rfl fun u hu t ht => (has_lane ((L hu).1 t (N hu ▸ ht)) (A t ht)).1)
  --> hu : u✝ < nb * M.nz;  x✝ : v✝ < nb * M.nz
  --> ⊢ ∑ x ∈ range (st_nK M.b y), ∑ x_1 ∈ …, U (u✝ / nb) (u✝ % nb) x x_1 * U (v✝ / nb) (v✝ % nb) x x_1 = ∑ x ∈ (range (min nb 1 * st_nK M.b y)).sigma fun t => range (8 * M.it_n y t), (if x.snd < st_nL M.b (st_src M.b y 0 x.fst) then U (u✝ / nb) (u✝ % nb) x.fst x.snd else 0) * if x.snd < st_nL M.b (st_src M.b y 0 x.fst) then U (v✝ / nb) (v✝ % nb) x.fst x.snd else 0
  rw [N hu, sum_sigma]
  --> ⊢ … = ∑ a ∈ range (st_nK M.b y), ∑ s ∈ range (8 * M.it_n y a), (if ⟨a, s⟩.snd < st_nL M.b (st_src M.b y 0 ⟨a, s⟩.fst) then U (u✝ / nb) (u✝ % nb) ⟨a, s⟩.fst ⟨a, s⟩.snd else 0) * if ⟨a, s⟩.snd < st_nL M.b (st_src M.b y 0 ⟨a, s⟩.fst) then U (v✝ / nb) (v✝ % nb) ⟨a, s⟩.fst ⟨a, s⟩.snd else 0
  exact sum_congr rfl fun t ht => (has_lane ((L hu).1 t (mem_range.1 ht)) (A t ((N hu).symm ▸ mem_range.1 ht))).2 _

end
end Potts.Fast
end

section -- Ring.Norm
/-! Covering one weighted space by another; eliminating a unit whose kernel reads the others (owner: helper5). -/
namespace Potts.Rg
noncomputable section
open Finset B1 BigOperators Function

variable {S S' U A B : Type} [Fintype S] [Fintype S'] [Fintype U] [Fintype A] [Fintype B]
  {K L : S → S → ℝ} {K' L' : S' → S' → ℝ} {g R : S → ℝ} {a : S' → ℝ} {f : S' → S} {θ : ℝ} {e n : ℕ}

def Push (f : S' → S) (a : S' → ℝ) (g : S → ℝ) : Prop := ∀ φ : S → ℝ, ∑ s, a s * φ (f s) = ∑ s, g s * φ s
def Unif (f : S' → S) : Prop := ∀ φ : S → ℝ, 𝔼 s, φ (f s) = 𝔼 s, φ s
@[irreducible] def dens (S : Type) [Fintype S] : ℝ := (Fintype.card S)⁻¹
def av (g : S → ℝ) (s : S) : ℝ := dens S * g s

theorem dens_nonneg : 0 ≤ dens S := by unfold dens; /-> ⊢ 0 ≤ (↑(Fintype.card S))⁻¹ -/ positivity
theorem av_nonneg (h : ∀ s, 0 ≤ g s) (s) : 0 ≤ av g s := mul_nonneg dens_nonneg (h s)
theorem av_le (h : ∀ s, R s ≤ g s) (s) : av R s ≤ av g s := mul_le_mul_of_nonneg_left (h s) dens_nonneg
theorem expect_eq (g : S → ℝ) : 𝔼 s, g s = dens S * ∑ s, g s := by rw [dens, expect_eq_sum_div_card, div_eq_inv_mul, card_univ]
theorem sum_av (g φ : S → ℝ) : ∑ s, av g s * φ s = 𝔼 s, g s * φ s := by simp only [expect_eq, av, mul_sum, mul_assoc]

theorem expect_prod (φ : A × B → ℝ) : 𝔼 x, φ x = 𝔼 a, 𝔼 b, φ (a, b) := expect_product ..

theorem unif_equiv (e : A ≃ B) : Unif e := fun _ => Fintype.expect_equiv e _ _ fun _ => rfl

theorem expect_snoc (φ : (Fin (n + 1) → A) → ℝ) : 𝔼 u, φ u = 𝔼 c, 𝔼 u : Fin n → A, φ (Fin.snoc u c) :=
  (unif_equiv (Fin.snocEquiv _) φ).symm.trans (expect_prod _)

theorem Unif.comp {e : S → U} (h : Unif e) (k : Unif f) : Unif fun s => e (f s) := fun φ => (k (φ ∘ e)).trans (h φ)

theorem exists_put [DecidableEq S] [DecidableEq S'] (hf : f.Injective) : ∃ put : (S → Col) × (S' → Col) → S → Col,
    Unif put ∧ (∀ x l, put x (f l) = x.2 l) ∧ ∀ x a, (¬∃ l, f l = a) → put x a = x.1 a := by
  refine ⟨fun x => extend f x.2 x.1, fun φ => ?_, fun _ => hf.extend_apply _ _, fun _ => extend_apply' _ _⟩
  --> φ : (S → Col) → ℝ  ⊢ 𝔼 s, φ ((fun x => extend f x.2 x.1) s) = 𝔼 s, φ s
  have : Involutive fun x : (S → Col) × (S' → Col) => (extend f x.2 x.1, x.1 ∘ f) := fun x =>
    Prod.ext (funext fun a => by obtain ⟨l, rfl⟩ | h := em (∃ l, f l = a) <;> simp [hf.extend_apply, *]) (extend_comp hf ..)
  exact (unif_equiv this.toPerm (φ ·.1)).trans (by simp [expect_prod])

theorem unif_sub [DecidableEq S] [DecidableEq S'] (hf : f.Injective) : Unif fun (y : S → Col) l => y (f l) := fun φ => by
  --> ⊢ 𝔼 s, φ ((fun y l => y (f l)) s) = 𝔼 s, φ s
  obtain ⟨put, h, e, -⟩ := exists_put hf
  --> put : (S → Col) × (S' → Col) → S → Col;  h : Unif put
  --> e : ∀ (x : (S → Col) × (S' → Col)) (l : S'), put x (f l) = x.2 l
  rw [← h]; /-> ⊢ 𝔼 s, φ ((fun y l => y (f l)) (put s)) = 𝔼 s, φ s -/ simp [e, expect_prod]

theorem nrm_iff (k : U → S → ℝ) (hg : ∀ s, 0 ≤ g s) : Nrm e (gram k) g θ ↔ 0 ≤ θ ∧ (e = 0 → ∑ s, g s * 1 ≤ θ) ∧
    (e = 1 → ∀ ψ : U → ℝ, ∑ s, g s * (∑ i, k i s * ψ i) ^ 2 ≤ θ * ∑ i, ψ i ^ 2) ∧ (e = 2 → form (gram k * gram k) g g ≤ θ ^ 2) := by
  simp only [mul_one]
  --> ⊢ Nrm e (gram k) g θ ↔ 0 ≤ θ ∧ (e = 0 → ∑ x, g x ≤ θ) ∧ …
  exact ⟨fun h => ⟨h.nonneg, h.sum, fun c => (c ▸ h).feat, h.frob⟩, fun ⟨a, b, c, d⟩ => ⟨psd_gram k, hg, a, b, (top_iff k hg a).2 ∘ c, d⟩⟩

theorem push_iff [DecidableEq S] : Push f a g ↔ ∀ t, g t = ∑ s, if f s = t then a s else 0 :=
  ⟨fun h t => by simpa using (h (if · = t then 1 else 0)).symm, fun h φ => by simp only [h, sum_mul]; rw [sum_comm]; /-> ⊢ ∑ s, a s * φ (f s) = ∑ y, ∑ x, (if f y = x then a y else 0) * φ x -/ simp⟩

namespace Push
variable (h : Push f a g)
include h

theorem mul (u : S → ℝ) : Push f (fun s => a s * u (f s)) fun s => g s * u s := fun φ => by simpa [mul_assoc] using h (u * φ)

theorem congr {a' g'} (ha : ∀ s, a' s = a s) (hg : ∀ s, g' s = g s) : Push f a' g' := by rwa [funext ha, funext hg]

theorem pi [DecidableEq U] : Push (fun s : U → S' => f ∘ s) (fun s => ∏ i, a (s i)) fun s => ∏ i, g (s i) := by
  classical
  rw [push_iff] at h ⊢
  --> h : ∀ (t : S), g t = ∑ s, if f s = t then a s else 0
  --> ⊢ ∀ (t : U → S), ∏ i, g (t i) = ∑ s, if f ∘ s = t then ∏ i, a (s i) else 0
  simp [h, Fintype.prod_sum, Fintype.prod_ite_zero, funext_iff]

theorem form_eq (K) : form K g g = form (fun s t => K (f s) (f t)) a a := by
  simp only [form, mul_assoc, ← mul_sum, mul_comm (K ..), ← h _]

theorem nrm (hK : PSD K) (ha : ∀ s, 0 ≤ a s) (hg : ∀ s, 0 ≤ g s) (H : ∀ s t, K' s t = K (f s) (f t)) : Nrm e K' a θ ↔ Nrm e K g θ := by
  obtain rfl := funext₂ H
  --> H : ∀ (s t : S'), (fun a b => K (f a) (f b)) s t = K (f s) (f t)
  --> ⊢ Nrm e (fun a b => K (f a) (f b)) a θ ↔ Nrm e K g θ
  obtain ⟨k, rfl⟩ := hK.eq_gram
  --> k : S → S → ℝ;  hK : PSD (gram k)
  --> H : ∀ (s t : S'), (fun a b => gram k (f a) (f b)) s t = gram k (f s) (f t)
  --> ⊢ Nrm e (fun a b => gram k (f a) (f b)) a θ ↔ Nrm e (gram k) g θ
  simp only [nrm_iff k hg, h.form_eq, ← h _]
  --> ⊢ … ↔ 0 ≤ θ ∧ (e = 0 → ∑ s, a s * 1 ≤ θ) ∧ (e = 1 → ∀ (ψ : S → ℝ), ∑ s, a s * (∑ i, k i (f s) * ψ i) ^ 2 ≤ θ * ∑ i, ψ i ^ 2) ∧ (e = 2 → form (fun s t => (gram k * gram k) (f s) (f t)) a a ≤ θ ^ 2)
  exact nrm_iff (k · ∘ f) ha

end Push

theorem Unif.nrm (h : Unif f) (hK : PSD K) (hg : ∀ s, 0 ≤ g s) : (∀ s t, K' s t = K (f s) (f t)) →
    (Nrm e K' (av fun s => g (f s)) θ ↔ Nrm e K (av g) θ) :=
  Push.nrm (fun φ => by rw [sum_av, sum_av, ← h]) hK (av_nonneg fun _ => hg _) (av_nonneg hg)

theorem nrm_const [Nonempty S] (h : 0 ≤ θ) : Nrm e 1 (av fun _ : S => θ) θ :=
  (Push.nrm (f := fun _ => ()) (fun φ => by simp [sum_av]) IsKer.one.psd (av_nonneg fun _ => h) (fun _ => h) fun _ _ => rfl).2
    (nrm_unique rfl h le_rfl)

theorem schur (hK : PSD K) (hg : ∀ s, 0 ≤ g s) (hθ : 0 ≤ θ) (hR : ∀ s, 0 < R s) (h : ∀ t, ∑ s, g s * (|K s t| * R s) ≤ R t * θ) : Nrm 1 K g θ := by
  refine ⟨hK, hg, hθ, nofun, fun _ v => ?_, nofun⟩
  --> x✝ : 1 = 1;  v : S → ℝ  ⊢ form K (g * v) (g * v) ≤ θ * ∑ s, g s * v s ^ 2
  obtain ⟨z, rfl⟩ : R ∣ v := (Pi.isUnit_iff.2 fun s => (hR s).ne'.isUnit).dvd
  --> ⊢ form K (g * (R * z)) (g * (R * z)) ≤ θ * ∑ s, g s * (R * z) s ^ 2
  let c (s t) := g t * R t * z t ^ 2 * (g s * (|K s t| * R s))
  have p (s) := mul_nonneg (hg s) (hR s).le
  --> p : ∀ (s : S), 0 ≤ g s * R s
  refine (sum_le_sum fun s _ => sum_le_sum (g := fun t => (c s t + c t s) / 2) fun t _ => ?_).trans ?_
  --> s : S;  x✝¹ : s ∈ univ;  t : S;  x✝ : t ∈ univ
  --> ⊢ (g * (R * z)) s * K s t * (g * (R * z)) t ≤ (c s t + c t s) / 2
  · have := mul_nonneg (p s) (p t)
    --> this : 0 ≤ g s * R s * (g t * R t)
    simp only [c, Pi.mul_apply, show K t s = K s t from congr($(hK.1.eq) s t)]
    --> ⊢ g s * (R s * z s) * K s t * (g t * (R t * z t)) ≤ (g t * R t * z t ^ 2 * (g s * (|K s t| * R s)) + g s * R s * z s ^ 2 * (g t * (|K s t| * R t))) / 2
    linear_combination g s * R s * (g t * R t) * ((z s + z t) ^ 2 * le_abs_self (K s t) + (z s - z t) ^ 2 * neg_le_abs (K s t)) / 4
  --> ⊢ ∑ i, ∑ i_1, (c i i_1 + c i_1 i) / 2 ≤ θ * ∑ s, g s * (R * z) s ^ 2
  simp only [← sum_div, sum_add_distrib]
  --> ⊢ (∑ x, ∑ x_1, c x x_1 + ∑ x, ∑ x_1, c x_1 x) / 2 ≤ θ * ∑ s, g s * (R * z) s ^ 2
  rw [sum_comm, add_self_div_two, mul_sum]
  --> ⊢ ∑ y, ∑ x, c x y ≤ ∑ i, θ * (g i * (R * z) i ^ 2)
  refine sum_le_sum fun t _ => (mul_sum ..).ge.trans ?_
  --> t : S;  x✝ : t ∈ univ  ⊢ g t * R t * z t ^ 2 * ∑ i, g i * (|K i t| * R i) ≤ θ * (g t * (R * z) t ^ 2)
  rw [Pi.mul_apply]
  --> ⊢ g t * R t * z t ^ 2 * ∑ i, g i * (|K i t| * R i) ≤ θ * (g t * (R t * z t) ^ 2)
  linarith [mul_le_mul_of_nonneg_left (h t) (mul_nonneg (p t) (sq_nonneg (z t)))]

theorem fibre {L : S × U → S × U → ℝ} {a : S → U → ℝ} (h : Nrm e K g θ) (hL : PSD L)
    (h' : ∀ s, Nrm e (fun u v => L (s, u) (s, v)) (a s) (g s)) : Nrm e (fun x y => K x.1 y.1 * L x y) (fun x => a x.1 x.2) θ := by
  have p (x : S × U) := (h' x.1).pos x.2
  --> p : ∀ (x : S × U), 0 ≤ a x.1 x.2
  refine ⟨(h.psd.comp _).mul hL, p, h.nonneg, fun c => ?_, ?_, fun c => .trans ?_ (h.frob c)⟩
  --> c : e = 0  ⊢ ∑ s, a s.1 s.2 ≤ θ
  · exact (Fintype.sum_prod_type _).trans_le ((sum_le_sum fun s _ => (h' s).sum c).trans (h.sum c))
  --> ⊢ e = 1 → ∀ (v : S × U → ℝ), form (fun x y => K x.1 y.1 * L x y) ((fun x => a x.1 x.2) * v) ((fun x => a x.1 x.2) * v) ≤ θ * ∑ s, a s.1 s.2 * v s ^ 2
  · rintro rfl
    --> h : Nrm 1 K g θ;  h' : ∀ (s : S), Nrm 1 (fun u v => L (s, u) (s, v)) (a s) (g s)
    obtain ⟨k, rfl⟩ := h.psd.eq_gram
    --> k : S → S → ℝ;  h : Nrm 1 (gram k) g θ
    --> ⊢ ∀ (v : S × U → ℝ), form (fun x y => gram k x.1 y.1 * L x y) ((fun x => a x.1 x.2) * v) ((fun x => a x.1 x.2) * v) ≤ θ * ∑ s, a s.1 s.2 * v s ^ 2
    obtain ⟨l, rfl⟩ := hL.eq_gram
    --> l : S × U → S × U → ℝ;  hL : PSD (gram l)
    --> h' : ∀ (s : S), Nrm 1 (fun u v => gram l (s, u) (s, v)) (a s) (g s)
    --> ⊢ ∀ (v : S × U → ℝ), form (fun x y => gram k x.1 y.1 * gram l x y) ((fun x => a x.1 x.2) * v) ((fun x => a x.1 x.2) * v) ≤ θ * ∑ s, a s.1 s.2 * v s ^ 2
    refine (Nrm.of_feat (fun i (x : S × U) => kron k l i (x.1, x)) (funext₂ fun x y => congrFun₂ (kron_gram k l) (x.1, x) (y.1, y)) p h.nonneg fun ψ => ?_).top rfl
    --> ψ : S × S × U → ℝ  ⊢ ∑ s, a s.1 s.2 * (∑ i, kron k l i (s.1, s) * ψ i) ^ 2 ≤ θ * ∑ i, ψ i ^ 2
    rw [Fintype.sum_prod_type]
    --> ⊢ ∑ x, ∑ y, a (x, y).1 (x, y).2 * (∑ i, kron k l i ((x, y).1, x, y) * ψ i) ^ 2 ≤ θ * ∑ i, ψ i ^ 2
    simp only [Fintype.sum_prod_type_right (α₂ := S × U), kron, mul_comm (k _ _) (l _ _), mul_assoc, ← mul_sum]
    --> ⊢ ∑ x, ∑ x_1, a x x_1 * (∑ x_2, l x_2 (x, x_1) * ∑ i, k i x * ψ (i, x_2)) ^ 2 ≤ θ * ∑ y, ∑ x, ψ (x, y) ^ 2
    exact (sum_le_sum fun s _ => (h' s).feat (k := fun i u => l i (s, u)) _).trans (h.feats _)
  --> c : e = 2
  --> ⊢ (form ((fun x y => K x.1 y.1 * L x y) * fun x y => K x.1 y.1 * L x y) (fun x => a x.1 x.2) fun x => a x.1 x.2) ≤ form (K * K) g g
  · classical
    have k (M s t) : form M (fun x : S × U => if x.1 = s then a s x.2 else 0) (fun x => if x.1 = t then a t x.2 else 0) =
        form (fun u v => M (s, u) (t, v)) (a s) (a t) := by simp [form, Fintype.sum_prod_type]
    simp only [form, Fintype.sum_prod_type]
    --> ⊢ ∑ x, ∑ x_1, ∑ x_2, ∑ x_3, a x x_1 * … (x, x_1) (x_2, x_3) * a x_2 x_3 ≤ ∑ s, ∑ t, g s * (K * K) s t * g t
    refine sum_le_sum fun s _ => sum_comm.trans_le (sum_le_sum fun t _ => ?_)
    --> s : S;  x✝¹ : s ∈ univ;  t : S;  x✝ : t ∈ univ
    --> ⊢ ∑ x, ∑ x_1, a s x * … (s, x) (t, x_1) * a t x_1 ≤ g s * (K * K) s t * g t
    rw [mul_right_comm]
    --> ⊢ … ≤ g s * g t * (K * K) s t
    refine .trans ?_ (mul_le_mul_of_nonneg_right ((hL.mul hL).form_le (mul_nonneg (h.pos s) (h.pos t))
      ((k ..).trans_le ((h' s).frob c)) ((k ..).trans_le ((h' t).frob c))) (mul_self_nonneg (K s t)))
    --> ⊢ … ≤ (form (L * L) (fun x => if x.1 = s then a s x.2 else 0) fun x => if x.1 = t then a t x.2 else 0) * (K * K) s t
    rw [k]
    --> ⊢ … ≤ form (fun u v => (L * L) (s, u) (t, v)) (a s) (a t) * (K * K) s t
    simp only [form, sum_mul, Pi.mul_apply]
    --> ⊢ ∑ x, ∑ x_1, a s x * (K s t * L (s, x) (t, x_1) * (K s t * L (s, x) (t, x_1))) * a t x_1 ≤ ∑ x, ∑ i, a s x * (L (s, x) (t, i) * L (s, x) (t, i)) * a t i * (K s t * K s t)
    exact sum_le_sum fun _ _ => sum_le_sum fun _ _ => le_of_eq (by ring)

/-- `put` overwrites a unit, on which `K` and `R` do not depend. -/
structure Cut (put : S × U → S) (K : S → S → ℝ) (R : S → ℝ) : Prop where
  unif : Unif put
  ker : ∀ x y, K (put x) (put y) = K x.1 y.1
  wt : ∀ x, R (put x) = R x.1
  pos : ∀ s, 0 ≤ R s

namespace Cut
variable {put : S × U → S} {a G : S → ℝ} (c : Cut put K R) (hL : PSD L) (ha : ∀ s, 0 ≤ a s)
include c hL ha

theorem remove (h : Nrm e K (av (R * g)) θ) (H : ∀ s, Nrm e (fun u v => L (put (s, u)) (put (s, v))) (av fun u => a (put (s, u))) (g s)) :
    Nrm e (K * L) (av (R * a)) θ :=
  (c.unif.nrm (h.psd.mul hL) (fun s => mul_nonneg (c.pos s) (ha s)) (by simp [c.ker])).1
    ((fibre h (hL.comp put) fun s => ((H s).smul (c.pos s)).smul dens_nonneg).congr fun x => by simp [av, dens, c.wt]; /-> ⊢ (↑(Fintype.card U))⁻¹ * (↑(Fintype.card S))⁻¹ * (R x.1 * a (put x)) = (↑(Fintype.card S))⁻¹ * (R x.1 * ((↑(Fintype.card U))⁻¹ * a (put x))) -/ ring)

theorem label {τ : ℝ} (hτ : 0 < τ) (h1 : Nrm 1 (K - 1) (av (R * g)) θ) (h2 : Nrm 1 (K * L) (av (R * G)) θ)
    (h : ∀ s, ∃ π H, form (fun u v => L (put (s, u)) (put (s, v))) π π = 0 ∧ 𝔼 u, (a (put (s, u)) + τ⁻¹ * |a (put (s, u)) - H * π u|) ≤ g s ∧
      ∀ u, a (put (s, u)) + τ * |a (put (s, u)) - H * π u| ≤ G (put (s, u))) : Nrm 1 (K * (L + 1) - 1) (av (R * a)) θ := by
  obtain ⟨k, rfl⟩ := hL.eq_gram
  --> k : S → S → ℝ;  hL : PSD (gram k);  h2 : Nrm 1 (K * gram k) (av (R * G)) θ
  --> h : ∀ (s : S), ∃ π H, form (fun u v => gram k (put (s, u)) (put (s, v))) π π = 0 ∧ …
  --> ⊢ Nrm 1 (K * (gram k + 1) - 1) (av (R * a)) θ
  obtain ⟨l, hl⟩ := h1.psd.eq_gram
  --> l : S → S → ℝ;  hl : K - 1 = gram l
  obtain ⟨m, rfl⟩ := ((h1.psd.plus IsKer.one.psd).congr (K' := K) (by simp)).eq_gram
  --> m : S → S → ℝ;  c : Cut put (gram m) R;  h1 : Nrm 1 (gram m - 1) (av (R * g)) θ
  --> h2 : Nrm 1 (gram m * gram k) (av (R * G)) θ;  hl : gram m - 1 = gram l
  --> ⊢ Nrm 1 (gram m * (gram k + 1) - 1) (av (R * a)) θ
  have p (s) := mul_nonneg (c.pos s) (ha s)
  --> p : ∀ (s : S), 0 ≤ R s * a s
  have e (x y) : gram (fun i x => kron m k i (x.1, put x)) x y = (gram m * gram k) (put x) (put y) :=
    congr($(kron_gram m k) (x.1, put x) (y.1, put y)).symm.trans (by simp [kron, c.ker])
  choose π H h h3 h4 using h
  --> π : S → U → ℝ;  H : S → ℝ
  --> h : ∀ (s : S), form (fun u v => gram k (put (s, u)) (put (s, v))) (π s) (π s) = 0
  --> h3 : ∀ (s : S), 𝔼 u, (a (put (s, u)) + τ⁻¹ * |a (put (s, u)) - H s * π s u|) ≤ g s
  --> h4 : ∀ (s : S) (u : U), a (put (s, u)) + τ * |a (put (s, u)) - H s * π s u| ≤ G (put (s, u))
  have h5 := (Push.nrm (a := av fun x => R (put x) * G (put x)) (fun φ => by rw [sum_av, sum_av, ← c.unif]; rfl) h2.psd
    (av_nonneg fun x => mul_nonneg (c.pos _) ((add_nonneg (ha _) (by positivity)).trans (h4 ..))) h2.pos e).2 h2
  --> h5 : Nrm 1 (gram fun i x => kron m k i (x.1, put x)) (av fun x => R (put x) * G (put x)) θ
  refine (c.unif.nrm ((h1.psd.plus h2.psd).congr fun _ _ => by simp; ring) p fun _ _ => rfl).1 <| .of_feat
    (Sum.elim (fun i x => l i x.1) fun i x => kron m k i (x.1, put x)) (funext₂ fun x y => ?_) (av_nonneg fun _ => p _) h1.nonneg fun ψ => ?_
  --> x y : S × U
  --> ⊢ (gram m * (gram k + 1) - 1) (put x) (put y) = gram (Sum.elim (fun i x => l i x.1) fun i x => kron m k i (x.1, put x)) x y
  · simp only [gram_elim, Pi.add_apply, e]
    --> ⊢ … = gram (fun i x => l i x.1) x y + (gram m * gram k) (put x) (put y)
    change _ = gram l x.1 y.1 + _
    --> ⊢ (gram m * (gram k + 1) - 1) (put x) (put y) = gram l x.1 y.1 + (gram m * gram k) (put x) (put y)
    simp [← hl, c.ker]; /-> ⊢ gram m x.1 y.1 * (gram k (put x) (put y) + 1) - 1 = gram m x.1 y.1 - 1 + gram m x.1 y.1 * gram k (put x) (put y) -/ ring
  --> ψ : S ⊕ S × S → ℝ
  --> ⊢ ∑ s, av (fun s => R (put s) * a (put s)) s * (∑ i, Sum.elim (fun i x => l i x.1) (fun i x => kron m k i (x.1, put x)) i s * ψ i) ^ 2 ≤ θ * ∑ i, ψ i ^ 2
  simp only [Fintype.sum_sum_type, Sum.elim_inl, Sum.elim_inr]
  --> ⊢ ∑ x, av (fun s => R (put s) * a (put s)) x * (∑ a₁, l a₁ x.1 * ψ (Sum.inl a₁) + ∑ a₂, kron m k a₂ (x.1, put x) * ψ (Sum.inr a₂)) ^ 2 ≤ θ * (∑ a₁, ψ (Sum.inl a₁) ^ 2 + ∑ a₂, ψ (Sum.inr a₂) ^ 2)
  rw [hl] at h1
  --> h1 : Nrm 1 (gram l) (av (R * g)) θ
  grw [mul_add, ← h1.feat, ← h5.feat]
  --> ⊢ … ≤ ∑ s, av (R * g) s * (∑ i, l i s * ψ (Sum.inl i)) ^ 2 + ∑ s, av (fun x => R (put x) * G (put x)) s * (∑ i, kron m k i (s.1, put s) * ψ (Sum.inr i)) ^ 2
  simp only [sum_av, expect_prod, ← expect_add_distrib, Pi.mul_apply, c.wt, mul_assoc, ← mul_expect, ← mul_add]
  --> ⊢ 𝔼 i, R i * 𝔼 i_1, a (put (i, i_1)) * (∑ x, l x i * ψ (Sum.inl x) + ∑ x, kron m k x (i, put (i, i_1)) * ψ (Sum.inr x)) ^ 2 ≤ 𝔼 i, R i * (g i * (∑ i_1, l i_1 i * ψ (Sum.inl i_1)) ^ 2 + 𝔼 i_1, G (put (i, i_1)) * (∑ x, kron m k x (i, put (i, i_1)) * ψ (Sum.inr x)) ^ 2)
  refine expect_le_expect fun s _ => mul_le_mul_of_nonneg_left ?_ (c.pos s)
  --> s : S;  x✝ : s ∈ univ
  --> ⊢ 𝔼 i, a (put (s, i)) * (∑ x, l x s * ψ (Sum.inl x) + ∑ x, kron m k x (s, put (s, i)) * ψ (Sum.inr x)) ^ 2 ≤ g s * (∑ i, l i s * ψ (Sum.inl i)) ^ 2 + 𝔼 i, G (put (s, i)) * (∑ x, kron m k x (s, put (s, i)) * ψ (Sum.inr x)) ^ 2
  grw [← h3, ← h4, expect_eq, expect_eq, expect_eq, mul_assoc, ← mul_add]
  --> ⊢ dens U * ∑ s_1, a (put (s, s_1)) * (∑ x, l x s * ψ (Sum.inl x) + ∑ x, kron m k x (s, put (s, s_1)) * ψ (Sum.inr x)) ^ 2 ≤ dens U * ((∑ s_1, (a (put (s, s_1)) + τ⁻¹ * |a (put (s, s_1)) - H s * π s s_1|)) * (∑ i, l i s * ψ (Sum.inl i)) ^ 2 + ∑ s_1, (a (put (s, s_1)) + τ * |a (put (s, s_1)) - H s * π s s_1|) * (∑ x, kron m k x (s, put (s, s_1)) * ψ (Sum.inr x)) ^ 2)
  refine mul_le_mul_of_nonneg_left (label_ineq _ _ _ _ _ hτ ?_) dens_nonneg
  --> ⊢ ∑ s_1, (∑ x, kron m k x (s, put (s, s_1)) * ψ (Sum.inr x)) * π s s_1 = 0
  replace h := (sum_mul_self_eq_zero_iff ..).1 ((form_gram (fun i u => k i (put (s, u))) ..).symm.trans (h s))
  --> h : ∀ i ∈ univ, ∑ s_1, k i (put (s, s_1)) * π s s_1 = 0
  simp only [sum_mul, kron, mul_right_comm _ (ψ _), mul_assoc (m ..) (k ..) (π ..)]
  --> ⊢ ∑ s_1, ∑ x, m x.1 s * (k x.2 (put (s, s_1)) * π s s_1) * ψ (Sum.inr x) = 0
  exact sum_comm.trans (by simp [← sum_mul, ← mul_sum, h])

end Cut

theorem form_le_of_psd (h : PSD (K - L)) (v) : form L v v ≤ form K v v := by
  obtain ⟨k, hk⟩ := h.eq_gram
  --> k : S → S → ℝ;  hk : K - L = gram k
  have := (sum_nonneg fun _ _ => mul_self_nonneg _).trans (form_gram k v v).ge
  --> this : 0 ≤ form (gram k) v v
  simpa only [← hk, form, Pi.sub_apply, mul_sub, sub_mul, sum_sub_distrib, sub_nonneg] using this

theorem rest_of_spec {R : ℝ} (h : Spec K' a θ R) (b : Below L' K') (γ : S' → ℝ) (hg : ∀ s, 0 ≤ g s)
    (hK : ∀ s t, a s ≠ 0 → a t ≠ 0 → L' s t = γ s * K (f s) (f t) * γ t) (p : Push f (fun s => a s * γ s ^ 2) g) :
    Gap 1 (chan g K) θ ∧ Z1 g K 2 ≤ R ^ 2 := by
  classical
  obtain ⟨⟨j, h1⟩, h2⟩ := h
  --> h2 : Nrm 2 K' a R;  j : S' → ℝ;  h1 : Nrm 1 (fun s t => K' s t - j s * j t) a θ
  have k (s t) : a s * a t * L' s t = a s * a t * (γ s * K (f s) (f t) * γ t) := by have := hK s t; clear * - this; /-> this : a s ≠ 0 → a t ≠ 0 → L' s t = γ s * K (f s) (f t) * γ t -/ grind
  refine ⟨⟨fun _ t => ∑ s, if f s = t then a s * γ s * j s / √(g (f s)) else 0, fun v hv => ?_⟩, .trans ?_ ((form_le_of_psd (L := L' * L')
    ((b.kron b).2.comp fun s => (s, s)) a).trans (h2.frob rfl))⟩
  --> v : S → ℝ
  --> hv : ∀ (i : Fin 1), (fun x t => ∑ s, if f s = t then a s * γ s * j s / √(g (f s)) else 0) i ⬝ᵥ v = 0
  --> ⊢ v ⬝ᵥ (chan g K).mulVec v ≤ θ * v ⬝ᵥ v
  · replace hv := (push_iff.2 (fun _ => rfl) v).trans (hv 0)
    --> hv : ∑ s, a s * γ s * j s / √(g (f s)) * v (f s) = 0
    have := (form_le_of_psd (L := fun s t => L' s t - j s * j t) (b.2.congr (by simp)) _).trans (h1.top rfl fun s => γ s * (v (f s) / √(g (f s))))
    --> this : form (fun s t => L' s t - j s * j t) (a * fun s => γ s * (v (f s) / √(g (f s)))) (a * fun s => γ s * (v (f s) / √(g (f s)))) ≤ θ * ∑ s, a s * (γ s * (v (f s) / √(g (f s)))) ^ 2
    simp only [mul_pow, ← mul_assoc (a _), p fun s => (v s / √(g s)) ^ 2] at this
    --> this : … ≤ θ * ∑ s, g s * (v s / √(g s)) ^ 2
    refine le_trans ?_ (this.trans (mul_le_mul_of_nonneg_left (sum_le_sum fun s _ => ?_) h1.nonneg))
    --> ⊢ v ⬝ᵥ (chan g K).mulVec v ≤ form (fun s t => L' s t - j s * j t) (a * fun s => γ s * (v (f s) / √(g (f s)))) (a * fun s => γ s * (v (f s) / √(g (f s))))
    · refine le_of_eq (.trans ?_ (((p.mul fun s => v s / √(g s)).form_eq K).trans (eq_of_sub_eq_zero (.trans ?_ (mul_self_eq_zero.2 hv)))))
      on_goal 2 => rw [sum_mul_sum]
      --> ⊢ v ⬝ᵥ (chan g K).mulVec v = form K (fun s => g s * (v s / √(g s))) fun s => g s * (v s / √(g s))
      all_goals
        simp only [form, Matrix.mulVec, dotProduct, mul_sum, ← sum_sub_distrib, chan, Matrix.of_apply, Pi.mul_apply, mul_div_left_comm (g _), Real.div_sqrt]
        refine sum_congr rfl fun s _ => sum_congr rfl fun t _ => ?_
      --> s : S;  x✝¹ : s ∈ univ;  t : S;  x✝ : t ∈ univ
      --> ⊢ v s * (√(g s) * K s t * √(g t) * v t) = v s * √(g s) * K s t * (v t * √(g t))
      exacts [by ring, by linear_combination -(γ s * γ t * v (f s) / √(g (f s)) * v (f t) / √(g (f t))) * k s t]
    --> s : S;  x✝ : s ∈ univ  ⊢ g s * (v s / √(g s)) ^ 2 ≤ v s * v s
    · grw [div_pow, Real.sq_sqrt (hg s), mul_div_left_comm, div_self_le_one, mul_one, sq]
  --> ⊢ Z1 g K 2 ≤ form (L' * L') a a
  · rw [Z1, ← p.pi]
    --> ⊢ ∑ s, (fun s => ∏ i, a (s i) * γ (s i) ^ 2) s * wt1 K ((fun s => f ∘ s) s) ≤ form (L' * L') a a
    simp only [← (finTwoArrowEquiv S').symm.sum_comp, Fintype.sum_prod_type]
    --> ⊢ ∑ x, ∑ y, (∏ i, a ((finTwoArrowEquiv S').symm (x, y) i) * γ ((finTwoArrowEquiv S').symm (x, y) i) ^ 2) * wt1 K (f ∘ (finTwoArrowEquiv S').symm (x, y)) ≤ form (L' * L') a a
    refine sum_le_sum fun s _ => sum_le_sum fun t _ => le_of_eq ?_
    --> s : S';  x✝¹ : s ∈ univ;  t : S';  x✝ : t ∈ univ
    --> ⊢ (∏ i, a ((finTwoArrowEquiv S').symm (s, t) i) * γ ((finTwoArrowEquiv S').symm (s, t) i) ^ 2) * wt1 K (f ∘ (finTwoArrowEquiv S').symm (s, t)) = a s * (L' * L') s t * a t
    have : L' t s = L' s t := congr($(b.1.1.eq) s t)
    simp [wt1]; /-> ⊢ a s * γ s ^ 2 * (a t * γ t ^ 2) * (K (f s) (f t) * K (f t) (f s)) = a s * (L' s t * L' s t) * a t -/ linear_combination -L' s t * k s t - γ s * K (f s) (f t) * γ t * (k t s - a s * a t * this)

/-- `(a, K')` is `(g, K)` with its states split up, in another gauge. -/
def Cov (f : S' → S) (a : S' → ℝ) (K' : S' → S' → ℝ) (g : S → ℝ) (K : S → S → ℝ) : Prop :=
  ∃ γ : S' → ℝ, (∀ s t, K' s t = γ s * K (f s) (f t) * γ t) ∧ Push f (fun s => a s * γ s ^ 2) g

theorem Cov.push (h : Cov f a K' g K) (b c) : Push (fun s : Fin b × Fin c → S' => f ∘ s) (wtz a K') (wtz g K) := by
  obtain ⟨γ, k, p⟩ := h
  --> γ : S' → ℝ;  k : ∀ (s t : S'), K' s t = γ s * K (f s) (f t) * γ t
  --> p : Push f (fun s => a s * γ s ^ 2) g
  refine (p.pi.mul (wtz 1 K)).congr (fun s => ?_) (by simp [wtz, prod_mul_distrib])
  --> s : Fin b × Fin c → S'  ⊢ wtz a K' s = (∏ i, a (s i) * γ (s i) ^ 2) * wtz 1 K (f ∘ s)
  have e : ∏ p : _ × _, γ (s (p.1, finRotate c p.2)) = _ := ((Equiv.refl _).prodCongr (finRotate c)).prod_comp fun p => γ (s p)
  --> e : ∏ p, γ (s (p.1, (finRotate c) p.2)) = ∏ i, γ (s i)
  simp only [wtz, k, prod_mul_distrib, prod_pow, e, Pi.one_apply, one_mul, comp]; /-> ⊢ (∏ x, a (s x)) * (((∏ x, γ (s x)) * ∏ x, K (f (s x)) (f (s (x.1, (finRotate c) x.2)))) * ∏ x, γ (s x)) = (∏ x, a (s x)) * (∏ x, γ (s x)) ^ 2 * ∏ x, K (f (s x)) (f (s (x.1, (finRotate c) x.2))) -/ ring

theorem Cov.Z {M : Bip S' U} {N : Bip S B} {e} (h : Cov f M.wA M.KA N.wA N.KA) (k : Cov e M.wB M.KB N.wB N.KB)
    (H : ∀ x y, M.Kt x y = N.Kt (f x) (e y)) : M.Z = N.Z := by
  ext b c
  --> b c : ℕ  ⊢ M.Z b c = N.Z b c
  simp only [Bip.Z, Bip.wt, mul_assoc, ← mul_sum, mul_comm (wtt ..), ← h.push b c _, ← k.push b c _, funext₂ H]; /-> ⊢ ∑ x, wtz M.wA M.KA x * ∑ i, wtz M.wB M.KB i * wtt (fun a b => N.Kt (f a) (e b)) x i = ∑ x, wtz M.wA M.KA x * ∑ x_1, wtz M.wB M.KB x_1 * wtt N.Kt (f ∘ x) (e ∘ x_1) -/ rfl

/-- Boundary states at both ends, `p` and `p ∘ e`. -/
theorem spec_ends {f : A → B → ℝ} {m : U → B → ℝ} {r φ c o R} (h : BdOk f m r φ c θ o) (p : S → U) {e : S → S} (he : Involutive e)
    (hg : ∀ y, 0 ≤ g y) (hs : ∀ y, g (e y) = g y) (h1 : Nrm 1 (K - 1) (fun y => r (p (e y)) * (r (p y) * g y)) θ)
    (h2 : Nrm 2 K (fun y => g y * φ (p (e y)) * φ (p y)) R)
    (cl : ∀ Γ : U → ℝ, (∀ σ, 0 ≤ Γ σ) → ∑ y, r (p (e y)) * g y * Γ (p y) ≤ ∑ σ, c σ * Γ σ) :
    Spec (kron (gram f) (kron (gram f) K)) (fun z => m (p z.2.2) z.1 * (m (p (e z.2.2)) z.2.1 * g z.2.2)) θ R := by
  classical
  have m0 (σ) := (h.frob σ).pos
  --> m0 : ∀ (σ : U) (s : B), 0 ≤ m σ s
  have vac (σ) : ∑ a, m σ a * f o a ^ 2 ≤ r σ := by
    obtain ⟨Γ, -, h⟩ := h.exc 0 rfl
    --> Γ : U → ℝ
    --> h : ∀ (σ : U) (t : ℝ) (z : A → ℝ), ∑ a, m σ a * (∑ i, f i a * (t * 0 i + z i)) ^ 2 ≤ t ^ 2 * Γ σ + r σ * ∑ i, z i ^ 2
    simpa using h σ 0 fun i => if i = o then 1 else 0
  replace h1 := h.attach (L := K) 1 (fun y => r (p y) * g y) (fun y => p (e y))
    (fun y => mul_nonneg ((sum_nonneg fun a _ => mul_nonneg (m0 ..) (sq_nonneg _)).trans (vac _)) (hg y))
    (h1.pull id (fun _ _ => id) (by simp) fun _ => rfl) fun Γ hΓ =>
      (Fintype.sum_bijective _ he.bijective _ _ (by simp [he _, hs])).trans_le (cl Γ hΓ)
  --> h1 : Nrm 1 (fun y z => kron (gram f) K y z - f o y.1 * 1 y.2 * (f o z.1 * 1 z.2)) (fun y => m (p (e y.2)) y.1 * (r (p y.2) * g y.2)) θ
  refine ⟨⟨_, h.attach _ (fun y => m (p (e y.2)) y.1 * g y.2) (p ·.2) (fun y => mul_nonneg (m0 ..) (hg _))
    (h1.congr fun _ => by ring) fun Γ hΓ => .trans ?_ (cl Γ hΓ)⟩, ?_⟩
  --> Γ : U → ℝ;  hΓ : ∀ (σ : U), 0 ≤ Γ σ
  --> ⊢ ∑ y, m (p (e y.2)) y.1 * g y.2 * (f o y.1 * 1 y.2) ^ 2 * Γ (p y.2) ≤ ∑ y, r (p (e y)) * g y * Γ (p y)
  · rw [Fintype.sum_prod_type_right]
    --> ⊢ ∑ y, ∑ x, m (p (e (x, y).2)) (x, y).1 * g (x, y).2 * (f o (x, y).1 * 1 (x, y).2) ^ 2 * Γ (p (x, y).2) ≤ ∑ y, r (p (e y)) * g y * Γ (p y)
    refine sum_le_sum fun y _ => ?_
    --> y : S;  x✝ : y ∈ univ  ⊢ … ≤ r (p (e y)) * g y * Γ (p y)
    have := hg y
    --> this : 0 ≤ g y
    have := hΓ (p y)
    --> this : 0 ≤ Γ (p y)
    grw [← vac]
    --> ⊢ … ≤ (∑ a, m (p (e y)) a * f o a ^ 2) * g y * Γ (p y)
    simp [sum_mul, mul_right_comm _ (g y)]
  --> ⊢ Nrm 2 (kron (gram f) (kron (gram f) K)) (fun z => m (p z.2.2) z.1 * (m (p (e z.2.2)) z.2.1 * g z.2.2)) R
  · exact (h2.fubini fun y => ((h.frob (p y)).smul (mul_nonneg (hg y) (h.frob _).nonneg)).congr
      (fun _ => mul_comm ..) |>.fubini fun a => ((h.frob _).smul (hg y)).smul (m0 ..)).pull
      (fun z => (z.2.2, z.1, z.2.1)) (fun _ _ => by simp +contextual [Prod.ext_iff])
      (fun _ _ => by simp only [kron]; ring) fun _ => by ring

end
end Potts.Rg
end

section -- Ring.Idx
/-! Ranks of tuples modulo colour permutations, and means as sums over classes (owner: helper5). -/
namespace Potts.Rg
noncomputable section
open Finset Numerics Equiv Function BigOperators

abbrev Y := ℕ → Col
abbrev Tup (n : ℕ) := Fin n → Col

variable {g h i l m n o p r s v w f : ℕ} {π σ : Perm Col} {x y z : Y} {a b : Col}

theorem yes {P : Prop} [Decidable P] (h : (if P then 1 else 0) = 1) : P := Nat.one_ne_zero.ite_eq_left_iff.1 h

@[to_additive sum_range_mul] theorem prod_range_mul {M : Type} [CommMonoid M] (φ : ℕ → M) (m n : ℕ) :
    ∏ k ∈ range (m * n), φ k = ∏ v ∈ range m, ∏ r ∈ range n, φ (v * n + r) := by
  induction m <;> simp [add_mul, prod_range_add, *]

def dg (w : ℕ) : Y := fun i => ⟨rg_dig w i, by unfold rg_dig; /-> ⊢ w / rg_pw i % 16 < 30 -/ omega⟩
def cat (u : Tup n) (y : Y) : Y := fun i => if h : i < n then u ⟨i, h⟩ else y (i - n)
def fill (u : Tup n) : Y := cat u 0

theorem dig_zero : rg_dig w 0 = w % 16 := by simp [rg_dig, rg_pw]
theorem dig_div : rg_dig (w / rg_pw n) i = rg_dig w (i + n) := by simp [rg_dig, rg_pw, Nat.div_div_eq_div_mul, pow_add, mul_comm]
theorem dig_succ : rg_dig w (i + 1) = rg_dig (w / 16) i := dig_div.symm

theorem dig_add (e : rg_dig w i = 0) (hv : v < 16) (l) : rg_dig (w + v * rg_pw i) l = if l = i then v else rg_dig w l := by
  unfold rg_pw
  --> ⊢ rg_dig (w + v * 16 ^ i) l = if l = i then v else rg_dig w l
  induction i generalizing w l <;> cases l <;> simp only [dig_zero, dig_succ, pow_succ, ← mul_assoc] at * <;>
    simp [Nat.add_mul_div_right, *]
  --> e : w % 16 = 0  ⊢ (w + v) % 16 = v
  exacts [by omega, congrArg₂ _ (by omega) rfl]

theorem dg_cat : dg (rg_cat n w v) = cat (fun l : Fin n => dg w l) (dg v) := by
  suffices ∀ l, rg_dig (rg_cat n w v) l = if l < n then rg_dig w l else rg_dig v (l - n) by ext; /-> this : ∀ (l : ℕ), rg_dig (rg_cat n w v) l = if l < n then rg_dig w l else rg_dig v (l - n)  ⊢ ↑(dg (rg_cat n w v) x✝) = ↑(cat (fun l => dg w ↑l) (dg v) x✝) -/ grind [dg, cat]
  unfold rg_cat rg_pw
  --> ⊢ ∀ (l : ℕ), rg_dig (w % 16 ^ n + v * 16 ^ n) l = if l < n then rg_dig w l else rg_dig v (l - n)
  induction n generalizing w with
  --> ⊢ ∀ (l : ℕ), rg_dig (w % 16 ^ 0 + v * 16 ^ 0) l = if l < 0 then rg_dig w l else rg_dig v (l - 0)
  | zero => simp [Nat.mod_one]
  --> ih : ∀ {w : ℕ} (l : ℕ), rg_dig (w % 16 ^ n + v * 16 ^ n) l = if l < n then rg_dig w l else rg_dig v (l - n)
  --> ⊢ ∀ (l : ℕ), rg_dig (w % 16 ^ (n + 1) + v * 16 ^ (n + 1)) l = if l < n + 1 then rg_dig w l else rg_dig v (l - (n + 1))
  | succ n ih => rintro (_ | l) <;> simp [dig_zero, dig_succ, pow_succ, ← mul_assoc, Nat.add_mul_div_right, Nat.mod_mul_left_div_self, ih]

theorem rad_dvd (g i) : rg_rad g i ∣ 30 := by unfold rg_rad; /-> ⊢ (if i < rg_len g ∧ 30 % rg_radD g i = 0 then rg_radD g i else 1) ∣ 30 -/ split <;> simp [Nat.dvd_iff_mod_eq_zero, *]
theorem rad_pos (g i) : 0 < rg_rad g i := Nat.pos_of_dvd_of_pos (rad_dvd g i) (by omega)
theorem lt_len (e : rg_rad g i ≠ 1) : i < rg_len g := (ite_ne_right_iff.1 e).1.1

def Eqv (π : Perm Col) (f : ℕ) (a b : Col) : Prop := if f = 30 then π a = b else a % f = b % f

theorem Eqv.live (h : f ≠ 1 → Eqv π f a b) : Eqv π f a b := by by_cases f = 1 <;> simp_all [Eqv, Nat.mod_one]
theorem Eqv.of_eq (h : a = b) : Eqv 1 f a b := by simp [Eqv, h]
theorem Eqv.or (h : Eqv π v a b) (e : f = 1 ∨ f = v) : Eqv π f a b := .live fun k => e.resolve_left k ▸ h
theorem Eqv.eq (h : Eqv π f a b) (e : f = 30) : π a = b := (if_pos e).mp h

structure Sim (g : ℕ) (π : Perm Col) (y z : Y) : Prop where
  fix : g % 2 = 1 → π 0 = 0
  eqv : ∀ i, Eqv π (rg_rad g i) (y i) (z i)

def sc (g : ℕ) (y : Y) (o e : ℕ) : ℕ → ℕ → ℕ
  | 0, s => e * s
  | i + 1, s => (if e = 0 then rg_lab (rg_rad g (o + i)) s (y i) (rg_pw (y i)) * rg_N g (o + i) (s % 16) else 0) +
    sc g y o e i (rg_next (rg_rad g (o + i)) s (rg_pw (y i)))

def rk (g : ℕ) (y : Y) : ℕ := sc g y 0 0 (rg_len g) (17 * (g % 2))

theorem scan_eq {e} : rg_scan g p w o e i s = sc g (dg w ∘ rg_pos p) o e i s := by
  induction i generalizing s <;> rw [rg_scan] <;> simp [sc, dg, *]

theorem rank_eq : rg_rank g p w = rk g (dg w ∘ rg_pos p) := scan_eq

theorem pos_zero : y ∘ rg_pos 0 = y := rfl

theorem next_eq (f s v) : let new := f = 30 ∧ rg_dig (s / 16) v = 0 ∧ s % 16 < 15
    rg_next f s (rg_pw v) % 16 = (if new then s % 16 + 1 else s % 16) ∧
      ∀ c, rg_dig (rg_next f s (rg_pw v) / 16) c = if new ∧ c = v then s % 16 + 1 else rg_dig (s / 16) c := by
  simp only [rg_next, ← rg_dig.eq_1]
  --> ⊢ ((if … then s + 1 + 16 * ((s % 16 + 1) * rg_pw v) else s) % 16 = if f = 30 ∧ rg_dig (s / 16) v = 0 ∧ s % 16 < 15 then s % 16 + 1 else s % 16) ∧ ∀ (c : ℕ), rg_dig ((if f = 30 ∧ rg_dig (s / 16) v = 0 ∧ s % 16 < 15 then s + 1 + 16 * ((s % 16 + 1) * rg_pw v) else s) / 16) c = if (f = 30 ∧ rg_dig (s / 16) v = 0 ∧ s % 16 < 15) ∧ c = v then s % 16 + 1 else rg_dig (s / 16) c
  split <;> rename_i h
  --> h : f = 30 ∧ rg_dig (s / 16) v = 0 ∧ s % 16 < 15
  --> ⊢ (s + 1 + 16 * ((s % 16 + 1) * rg_pw v)) % 16 = s % 16 + 1 ∧ ∀ (c : ℕ), rg_dig ((s + 1 + 16 * ((s % 16 + 1) * rg_pw v)) / 16) c = …
  · refine ⟨by omega, fun c => .trans (congrArg₂ _ (by omega) rfl) ((dig_add (v := s % 16 + 1) h.2.1 (by omega) c).trans (by simp [h]))⟩
  --> h : ¬(f = 30 ∧ rg_dig (s / 16) v = 0 ∧ s % 16 < 15)
  --> ⊢ s % 16 = s % 16 ∧ ∀ (c : ℕ), rg_dig (s / 16) c = …
  · simp [h]

theorem lab_eq : rg_lab f s v (rg_pw v) = if f = 30 then rg_dig (s / 16) v - 1 + (1 - rg_dig (s / 16) v) * (s % 16) else v % f := by
  by_cases f = 1 <;> simp [rg_lab, rg_dig, Nat.mod_one, *]

theorem sc_rel (H : ∀ l < i, Eqv π (rg_rad g l) (y l) (z l)) (h1 : r % 16 = s % 16) (h2 : ∀ c, rg_dig (s / 16) (π c) = rg_dig (r / 16) c) :
    sc g y 0 0 i r = sc g z 0 0 i s := by
  induction i generalizing r s with
  --> H : ∀ l < 0, Eqv π (rg_rad g l) (y l) (z l)  ⊢ sc g y 0 0 0 r = sc g z 0 0 0 s
  | zero => simp [sc]
  | succ i ih =>
    --> ih : ∀ {r s : ℕ}, (∀ l < i, Eqv π (rg_rad g l) (y l) (z l)) → r % 16 = s % 16 → (∀ (c : Col), rg_dig (s / 16) ↑(π c) = rg_dig (r / 16) ↑c) → sc g y 0 0 i r = sc g z 0 0 i s
    --> H : ∀ l < i + 1, Eqv π (rg_rad g l) (y l) (z l)  ⊢ sc g y 0 0 (i + 1) r = sc g z 0 0 (i + 1) s
    have e := H i (by omega)
    --> e : Eqv π (rg_rad g i) (y i) (z i)
    refine congrArg₂ (· + ·) ?_ (ih (fun l _ => H l (by omega)) ?_ fun c => ?_) <;> unfold Eqv at e <;> split at e <;> rename_i k <;>
      simp [next_eq, lab_eq, ← e, h1, h2, k, Fin.val_inj]

theorem sc_congr (H : ∀ l < i, y l = z l) : sc g y 0 0 i s = sc g z 0 0 i s := sc_rel (fun l h => .of_eq (H l h)) rfl fun _ => rfl

theorem dig_init (c) : rg_dig (17 * (g % 2) / 16) c = if c = 0 then g % 2 else 0 := by
  cases c
  --> ⊢ rg_dig (17 * (g % 2) / 16) 0 = if 0 = 0 then g % 2 else 0
  · rcases g.mod_two_eq_zero_or_one with e | e <;> simp [dig_zero, e]
  --> ⊢ rg_dig (17 * (g % 2) / 16) (n✝ + 1) = if n✝ + 1 = 0 then g % 2 else 0
  · rw [dig_succ, show 17 * (g % 2) / 16 / 16 = 0 by omega]; /-> ⊢ rg_dig 0 n✝ = if n✝ + 1 = 0 then g % 2 else 0 -/ simp [rg_dig]

theorem Sim.rk (h : Sim g π y z) : rk g y = rk g z := sc_rel (fun l _ => h.eqv l) rfl fun c => by
  --> ⊢ rg_dig (17 * (g % 2) / 16) ↑(π c) = rg_dig (17 * (g % 2) / 16) ↑c
  rcases g.mod_two_eq_zero_or_one with e | e <;> rw [dig_init, dig_init]
  --> e : g % 2 = 0  ⊢ (if ↑(π c) = 0 then g % 2 else 0) = if ↑c = 0 then g % 2 else 0
  · simp [e]
  --> e : g % 2 = 1  ⊢ (if ↑(π c) = 0 then g % 2 else 0) = if ↑c = 0 then g % 2 else 0
  · simp [π.injective.eq_iff' (h.fix e)]

theorem Sim.of_eq (H : ∀ l < rg_len g, rg_rad g l = 1 ∨ y l = z l) : Sim g 1 y z :=
  ⟨fun _ => rfl, fun l => .live fun k => .of_eq ((H l (lt_len k)).resolve_left k)⟩

theorem rk_congr (H : ∀ l < rg_len g, y l = z l) : rk g y = rk g z := (Sim.of_eq fun l h => .inr (H l h)).rk

theorem rk_nil (e : rg_len g = 0) : rk g y = 0 := by simp [rk, e, sc]

theorem rk_cat (e : n ≤ rg_len g) : rk g (cat (fun l : Fin n => z l) (dg w ∘ rg_pos p)) = rg_part g p w n 0 + sc g z 0 0 n (rg_part g p w n 1) := by
  obtain ⟨i, e⟩ := Nat.exists_eq_add_of_le e
  --> i : ℕ;  e : rg_len g = n + i
  simp only [rk, rg_part, scan_eq, e, Nat.add_sub_cancel_left]
  --> ⊢ sc g … 0 0 (n + i) (17 * (g % 2)) = sc g (dg w ∘ rg_pos p) n 0 i (17 * (g % 2)) + sc g z 0 0 n (sc g (dg w ∘ rg_pos p) n 1 i (17 * (g % 2)))
  generalize 17 * _ = s
  --> s : ℕ
  --> ⊢ sc g … 0 0 (n + i) s = sc g (dg w ∘ rg_pos p) n 0 i s + sc g z 0 0 n (sc g (dg w ∘ rg_pos p) n 1 i s)
  clear e
  --> e : n ≤ rg_len g
  induction i generalizing s
  --> ⊢ sc g … 0 0 (n + 0) s = sc g (dg w ∘ rg_pos p) n 0 0 s + sc g z 0 0 n (sc g (dg w ∘ rg_pos p) n 1 0 s)
  · simpa [sc] using sc_congr (y := cat (fun l : Fin n => z l) _) (z := z) fun _ h => dif_pos h
  --> a✝ : ∀ (s : ℕ), sc g (cat (fun l => z ↑l) (dg w ∘ rg_pos p)) 0 0 (n + n✝) s = sc g (dg w ∘ rg_pos p) n 0 n✝ s + sc g z 0 0 n (sc g (dg w ∘ rg_pos p) n 1 n✝ s)
  --> ⊢ sc g … 0 0 (n + (n✝ + 1)) s = sc g (dg w ∘ rg_pos p) n 0 (n✝ + 1) s + sc g z 0 0 n (sc g (dg w ∘ rg_pos p) n 1 (n✝ + 1) s)
  · rw [← add_assoc, sc]; /-> ⊢ (if 0 = 0 then rg_lab (rg_rad g (0 + (n + n✝))) s (↑(cat (fun l => z ↑l) (dg w ∘ rg_pos p) (n + n✝))) (rg_pw ↑(cat (fun l => z ↑l) (dg w ∘ rg_pos p) (n + n✝))) * rg_N g (0 + (n + n✝)) (s % 16) else 0) + sc g … 0 0 (n + n✝) (rg_next (rg_rad g (0 + (n + n✝))) s (rg_pw ↑(cat (fun l => z ↑l) (dg w ∘ rg_pos p) (n + n✝)))) = … -/ simp [sc, cat, add_assoc, *]

theorem sub_refl : rg_sub g 0 0 g = 1 := by simp [rg_sub, rg_pos]

theorem sub_rad (e : rg_sub g o p h = 1) (l) : rg_rad g (o + l) = 1 ∨ rg_rad g (o + l) = rg_rad h (rg_pos p l) :=
  by_cases .inl fun k => (yes e).2.2 l (by have := lt_len k; /-> this : o + l < rg_len g  ⊢ l < rg_len g -/ omega)

theorem Sim.sub (s : Sim h π y z) (e : rg_sub g 0 p h = 1) : Sim g π (y ∘ rg_pos p) (z ∘ rg_pos p) :=
  ⟨fun _ => s.fix (by have := (yes e).1; omega), fun l => (s.eqv _).or (by simpa using sub_rad e l)⟩

theorem Sim.cat {u v : Tup n} (s : Sim h π y z) (e : rg_sub g n p h = 1) (H : ∀ l : Fin n, Eqv π (rg_rad g l) (u l) (v l)) :
    Sim g π (cat u (y ∘ rg_pos p)) (cat v (z ∘ rg_pos p)) := by
  refine ⟨fun _ => s.fix (by have := (yes e).1; omega), fun l => ?_⟩
  --> l : ℕ  ⊢ Eqv π (rg_rad g l) (Rg.cat u (y ∘ rg_pos p) l) (Rg.cat v (z ∘ rg_pos p) l)
  unfold Rg.cat; split <;> rename_i k
  --> k : l < n  ⊢ Eqv π (rg_rad g l) (u ⟨l, k⟩) (v ⟨l, k⟩)
  exacts [H ⟨l, k⟩, (s.eqv _).or (by simpa [not_lt.1 k] using sub_rad e (l - n))]

/-! ### One slot -/

def lab (π : Perm Col) (f m : ℕ) (c : Col) : ℕ := if f = 30 then min (π c).1 m else c % f
def Ext (m : ℕ) (π σ : Perm Col) : Prop := ∀ c, π c < m → σ c = π c

theorem lab_lt : lab π (rg_rad g i) m a < rg_cnt (rg_rad g i) m := by
  unfold lab rg_cnt; split
  --> h✝ : rg_rad g i = 30  ⊢ min (↑(π a)) m < m + 1
  exacts [by omega, Nat.mod_lt _ (rad_pos ..)]

theorem exists_step (π f m c) : ∃ σ : Perm Col, (∀ d, σ d < rg_up f m (lab π f m c) ↔ π d < m ∨ f = 30 ∧ d = c) ∧
    ∀ τ, Ext (rg_up f m (lab π f m c)) σ τ → Ext m π τ ∧ Eqv τ f c (.ofNat _ (lab π f m c)) := by
  have e (d) : d = c ↔ (π d).1 = π c := by simp [Fin.val_inj]
  have := Nat.mod_eq_of_lt ((Nat.mod_le c f).trans_lt c.2)
  --> this : ↑c % f % 30 = ↑c % f
  have := Nat.mod_mod c f
  --> this : ↑c % f % f = ↑c % f
  simp only [Ext, Eqv, lab, rg_up, e]
  by_cases h : f = 30 ∧ m ≤ π c
  --> h : f = 30 ∧ m ≤ ↑(π c)  ⊢ (long)
  · refine ⟨swap (π c) ⟨m, by omega⟩ * π, ?_⟩
    simp [h, swap_apply_def, Fin.ext_iff, apply_ite Fin.val]
    --> ⊢ (∀ (d : Col), (if ↑d = ↑c then m else if ↑(π d) = m then ↑(π c) else ↑(π d)) ≤ m ↔ ↑(π d) < m ∨ ↑(π d) = ↑(π c)) ∧ ∀ (τ : Perm Col), (∀ (c_1 : Col), (if ↑c_1 = ↑c then m else if ↑(π c_1) = m then ↑(π c) else ↑(π c_1)) ≤ m → ↑(τ c_1) = if ↑c_1 = ↑c then m else if ↑(π c_1) = m then ↑(π c) else ↑(π c_1)) → (∀ (c : Col), ↑(π c) < m → ↑(τ c) = ↑(π c)) ∧ ↑(τ c) = m % 30
    exact ⟨by grind, fun τ k => ⟨by grind, by have := k c; /-> τ : Perm Col;  k : ∀ (c_1 : Col), (if ↑c_1 = ↑c then m else if ↑(π c_1) = m then ↑(π c) else ↑(π c_1)) ≤ m → ↑(τ c_1) = if ↑c_1 = ↑c then m else if ↑(π c_1) = m then ↑(π c) else ↑(π c_1);  this : (if ↑c = ↑c then m else if ↑(π c) = m then ↑(π c) else ↑(π c)) ≤ m → ↑(τ c) = if ↑c = ↑c then m else if ↑(π c) = m then ↑(π c) else ↑(π c)  ⊢ ↑(τ c) = m % 30 -/ grind⟩⟩
  --> h : ¬(f = 30 ∧ m ≤ ↑(π c))  ⊢ (long)
  · refine ⟨π, by grind, fun τ k => ⟨by grind, ?_⟩⟩
    --> τ : Perm Col
    --> k : ∀ (c_1 : Col), (↑(π c_1) < if f = 30 ∧ (if f = 30 then min (↑(π c)) m else ↑c % f) = m then m + 1 else m) → τ c_1 = π c_1
    --> ⊢ if f = 30 then τ c = Fin.ofNat 30 (if f = 30 then min (↑(π c)) m else ↑c % f) else ↑c % f = ↑(Fin.ofNat 30 (if f = 30 then min (↑(π c)) m else ↑c % f)) % f
    have := k c
    --> this : (↑(π c) < if f = 30 ∧ (if f = 30 then min (↑(π c)) m else ↑c % f) = m then m + 1 else m) → τ c = π c
    simp only [Fin.ext_iff, Fin.val_ofNat]; /-> ⊢ if f = 30 then ↑(τ c) = … % 30 else ↑c % f = … % 30 % f -/ split <;> [grind; simp only [*]]

theorem sum_lab (π) (hf : f ∣ 30) (hm : m ≤ 30) (ψ : ℕ → ℝ) : ∑ c, ψ (lab π f m c) = ∑ v ∈ range (rg_cnt f m), rg_mul f m v * ψ v := by
  unfold lab rg_cnt rg_mul; split
  --> h✝ : f = 30  ⊢ ∑ x, ψ (min (↑(π x)) m) = ∑ x ∈ range (m + 1), ↑(if x = m then 30 - m else 1) * ψ x
  · rw [Equiv.sum_comp π fun c => ψ (min c m), ← sum_range fun c => ψ (min c m), sum_range_succ _ m, ← Nat.add_sub_cancel' hm, sum_range_add]
    --> ⊢ ∑ x ∈ range m, ψ (min x m) + ∑ x ∈ range (30 - m), ψ (min (m + x) m) = ∑ x ∈ range m, ↑(if x = m then m + (30 - m) - m else 1) * ψ x + ↑(if m = m then m + (30 - m) - m else 1) * ψ m
    exact congrArg₂ _ (sum_congr rfl (by simp +contextual [le_of_lt, ne_of_lt])) (by simp)
  --> h✝ : ¬f = 30  ⊢ ∑ x, ψ (↑x % f) = ∑ x ∈ range f, ↑(30 / f) * ψ x
  · rw [← sum_range fun c => ψ (c % f), ← congrArg range (Nat.div_mul_cancel hf), sum_range_mul, sum_comm]
    --> ⊢ ∑ y ∈ range f, ∑ x ∈ range (30 / f), ψ ((x * f + y) % f) = ∑ x ∈ range f, ↑(30 / f) * ψ x
    exact sum_congr rfl (by simp +contextual [Nat.mod_eq_of_lt])

theorem N_pos : 0 < rg_N g i m := by
  fun_induction rg_N <;> simp [rad_pos, *]

def Ok (g i m : ℕ) : Prop := m + rg_nc g i ≤ 15

theorem Ok.of_le (e : m + i ≤ 15) : Ok g i m :=
  e.trans' (Nat.add_le_add_left ((card_filter ..).ge.trans ((card_filter_le ..).trans (card_range i).le)) m)

namespace Ok
variable (ok : Ok g (i + 1) m)
include ok

theorem le : m ≤ 30 := by unfold Ok at ok; /-> ok : m + rg_nc g (i + 1) ≤ 15 -/ omega

theorem step (hv : v < rg_cnt (rg_rad g i) m) : Ok g i (rg_up (rg_rad g i) m v) ∧ v < 15 := by
  have : ∀ f ≤ 30, f ∣ 30 → f = 30 ∨ f ≤ 15 := by decide
  have := this _ (Nat.le_of_dvd (by omega) (rad_dvd g i)) (rad_dvd g i)
  --> this : rg_rad g i = 30 ∨ rg_rad g i ≤ 15
  rw [Ok, rg_nc, sum_range_succ, ← rg_nc] at ok
  --> ok : m + (rg_nc g i + if rg_rad g i = 30 then 1 else 0) ≤ 15
  grind [Ok, rg_up, rg_cnt]

theorem sum (φ : ℕ → ℝ) : ∑ k ∈ range (rg_N g (i + 1) m), φ k =
    ∑ v ∈ range (rg_cnt (rg_rad g i) m), ∑ r ∈ range (rg_N g i (rg_up (rg_rad g i) m v)), φ (v * rg_N g i m + r) := by
  rw [rg_N, if_neg (by simpa [Ok] using ok)]
  --> ⊢ ∑ k ∈ range (if rg_rad g (i + 1 - 1) = 30 then m * rg_N g (i + 1 - 1) m + rg_N g (i + 1 - 1) (m + 1) else rg_rad g (i + 1 - 1) * rg_N g (i + 1 - 1) m), φ k = …
  by_cases e : rg_rad g i = 30 <;> simp [rg_cnt, rg_up, e, sum_range_add, sum_range_mul]
  --> e : rg_rad g i = 30
  --> ⊢ ∑ v ∈ range m, ∑ r ∈ range (rg_N g i m), φ (v * rg_N g i m + r) = ∑ x ∈ range m, ∑ x_1 ∈ range (rg_N g i (if x = m then m + 1 else m)), φ (x * rg_N g i m + x_1)
  exact sum_congr rfl (by simp +contextual [ne_of_lt])

theorem decode (hv : v < rg_cnt (rg_rad g i) m) (hr : r < rg_N g i (rg_up (rg_rad g i) m v)) : v * rg_N g i m + r < rg_N g (i + 1) m ∧
    rg_word g (i + 1) m (v * rg_N g i m + r) = rg_word g i (rg_up (rg_rad g i) m v) r + v * rg_pw i ∧
    rg_mult g (i + 1) m (v * rg_N g i m + r) = rg_mul (rg_rad g i) m v * rg_mult g i (rg_up (rg_rad g i) m v) r := by
  have : rg_head (rg_rad g i) m ((v * rg_N g i m + r) / rg_N g i m) = v := by
    rw [mul_comm, Nat.mul_add_div N_pos]
    --> ⊢ rg_head (rg_rad g i) m (v + r / rg_N g i m) = v
    have := @Nat.div_eq_of_lt r (rg_N g i m)
    --> this : r < rg_N g i m → r / rg_N g i m = 0
    grind [rg_head, rg_up, rg_cnt]
  rw [rg_word, rg_mult, rg_N.eq_1 g (i + 1), if_neg (by simpa [Ok] using ok)]
  refine ⟨?_, by simp [this]⟩
  --> ⊢ v * rg_N g i m + r < if rg_rad g (i + 1 - 1) = 30 then m * rg_N g (i + 1 - 1) m + rg_N g (i + 1 - 1) (m + 1) else rg_rad g (i + 1 - 1) * rg_N g (i + 1 - 1) m
  have k (n) := @Nat.mul_le_mul_right (v + 1) n (rg_N g i m)
  --> k : ∀ (n : ℕ), v + 1 ≤ n → (v + 1) * rg_N g i m ≤ n * rg_N g i m
  have := k m
  --> this : v + 1 ≤ m → (v + 1) * rg_N g i m ≤ m * rg_N g i m
  have := k (rg_rad g i)
  --> this : v + 1 ≤ rg_rad g i → (v + 1) * rg_N g i m ≤ rg_rad g i * rg_N g i m
  clear k
  grind [rg_up, rg_cnt]

end Ok

theorem Ok.dig (h : Ok g i m) (hr : r < rg_N g i m) (hl : i ≤ l) : rg_dig (rg_word g i m r) l = 0 := by
  induction i generalizing m r l with
  --> h : Ok g 0 m;  hr : r < rg_N g 0 m;  hl : 0 ≤ l  ⊢ rg_dig (rg_word g 0 m r) l = 0
  | zero => rw [rg_word]; /-> ⊢ rg_dig (if 0 = 0 then 0 else rg_word g (0 - 1) (rg_up (rg_rad g (0 - 1)) m (rg_head (rg_rad g (0 - 1)) m (r / rg_N g (0 - 1) m))) (r - rg_head (rg_rad g (0 - 1)) m (r / rg_N g (0 - 1) m) * rg_N g (0 - 1) m) + rg_head (rg_rad g (0 - 1)) m (r / rg_N g (0 - 1) m) * rg_pw (0 - 1)) l = 0 -/ simp [rg_dig]
  | succ i ih =>
    --> ih : ∀ {l m r : ℕ}, Ok g i m → r < rg_N g i m → i ≤ l → rg_dig (rg_word g i m r) l = 0
    --> h : Ok g (i + 1) m;  hr : r < rg_N g (i + 1) m;  hl : i + 1 ≤ l
    --> ⊢ rg_dig (rg_word g (i + 1) m r) l = 0
    obtain ⟨v, hv, e⟩ := exists_ne_zero_of_sum_ne_zero ((h.sum fun k => if k = r then 1 else 0).symm.trans_ne (by simpa))
    --> v : ℕ;  hv : v ∈ range (rg_cnt (rg_rad g i) m)
    --> e : (∑ r_1 ∈ range (rg_N g i (rg_up (rg_rad g i) m v)), if v * rg_N g i m + r_1 = r then 1 else 0) ≠ 0
    obtain ⟨k, hk, e⟩ := exists_ne_zero_of_sum_ne_zero e
    --> k : ℕ;  hk : k ∈ range (rg_N g i (rg_up (rg_rad g i) m v))
    --> e : (if v * rg_N g i m + k = r then 1 else 0) ≠ 0
    rw [mem_range] at hv hk
    --> hv : v < rg_cnt (rg_rad g i) m;  hk : k < rg_N g i (rg_up (rg_rad g i) m v)
    obtain ⟨h1, h2⟩ := h.step hv
    --> h1 : Ok g i (rg_up (rg_rad g i) m v);  h2 : v < 15
    rw [← (ite_ne_right_iff.1 e).1, (h.decode hv hk).2.1, dig_add (ih h1 hk le_rfl), if_neg, ih h1 hk] <;> omega

theorem Ok.dg (h : Ok g (i + 1) m) (hv : v < rg_cnt (rg_rad g i) m) (hr : r < rg_N g i (rg_up (rg_rad g i) m v)) :
    dg (rg_word g (i + 1) m (v * rg_N g i m + r)) = update (dg (rg_word g i (rg_up (rg_rad g i) m v) r)) i (.ofNat _ v) := by
  obtain ⟨h1, h2⟩ := h.step hv
  --> h1 : Ok g i (rg_up (rg_rad g i) m v);  h2 : v < 15
  ext l
  --> l : ℕ  ⊢ ↑(Rg.dg … l) = ↑(update … i (Fin.ofNat 30 v) l)
  rw [(h.decode hv hr).2.1, update_apply, apply_ite Fin.val, Fin.val_ofNat, Nat.mod_eq_of_lt (by omega)]
  --> ⊢ ↑(Rg.dg (rg_word g i (rg_up (rg_rad g i) m v) r + v * rg_pw i) l) = if l = i then v else ↑(Rg.dg … l)
  exact dig_add (h1.dig hr le_rfl) (by omega) l

theorem Ok.sc (h : Ok g i m) (h1 : s % 16 = m) (h2 : ∀ c : Col, rg_dig (s / 16) c = if π c < m then (π c).1 + 1 else 0) :
    sc g y 0 0 i s < rg_N g i m ∧ ∃ σ, Ext m π σ ∧ ∀ l < i, Eqv σ (rg_rad g l) (y l) (Rg.dg (rg_word g i m (sc g y 0 0 i s)) l) := by
  induction i generalizing m s π with
  --> h : Ok g 0 m
  --> ⊢ Rg.sc g y 0 0 0 s < rg_N g 0 m ∧ ∃ σ, Ext m π σ ∧ ∀ l < 0, Eqv σ (rg_rad g l) (y l) (Rg.dg (rg_word g 0 m (Rg.sc g y 0 0 0 s)) l)
  | zero => simpa [Rg.sc, N_pos] using ⟨π, fun _ _ => rfl⟩
  | succ i ih => ?_
  --> ih : ∀ {m s : ℕ} {π : Perm Col}, Ok g i m → s % 16 = m → (∀ (c : Col), rg_dig (s / 16) ↑c = if ↑(π c) < m then ↑(π c) + 1 else 0) → Rg.sc g y 0 0 i s < rg_N g i m ∧ ∃ σ, Ext m π σ ∧ ∀ l < i, Eqv σ (rg_rad g l) (y l) (Rg.dg (rg_word g i m (Rg.sc g y 0 0 i s)) l)
  --> h : Ok g (i + 1) m
  --> ⊢ Rg.sc g y 0 0 (i + 1) s < rg_N g (i + 1) m ∧ ∃ σ, Ext m π σ ∧ ∀ l < i + 1, Eqv σ (rg_rad g l) (y l) (Rg.dg (rg_word g (i + 1) m (Rg.sc g y 0 0 (i + 1) s)) l)
  obtain ⟨σ, k1, k2⟩ := exists_step π (rg_rad g i) m (y i)
  --> σ : Perm Col
  --> k1 : ∀ (d : Col), ↑(σ d) < rg_up (rg_rad g i) m (lab π (rg_rad g i) m (y i)) ↔ ↑(π d) < m ∨ rg_rad g i = 30 ∧ d = y i
  --> k2 : ∀ (τ : Perm Col), Ext (rg_up (rg_rad g i) m (lab π (rg_rad g i) m (y i))) σ τ → Ext m π τ ∧ Eqv τ (rg_rad g i) (y i) (Fin.ofNat 30 (lab π (rg_rad g i) m (y i)))
  obtain ⟨o1, o2⟩ := h.step (lab_lt (π := π) (a := y i))
  --> o1 : Ok g i (rg_up (rg_rad g i) m (lab π (rg_rad g i) m (y i)));  o2 : lab π (rg_rad g i) m (y i) < 15
  obtain ⟨n1, n2⟩ := next_eq (rg_rad g i) s (y i)
  --> n1 : rg_next (rg_rad g i) s (rg_pw ↑(y i)) % 16 = if rg_rad g i = 30 ∧ rg_dig (s / 16) ↑(y i) = 0 ∧ s % 16 < 15 then s % 16 + 1 else s % 16
  --> n2 : ∀ (c : ℕ), rg_dig (rg_next (rg_rad g i) s (rg_pw ↑(y i)) / 16) c = if (rg_rad g i = 30 ∧ rg_dig (s / 16) ↑(y i) = 0 ∧ s % 16 < 15) ∧ c = ↑(y i) then s % 16 + 1 else rg_dig (s / 16) c
  obtain ⟨e1, e2⟩ := k2 σ fun _ _ => rfl
  --> e1 : Ext m π σ;  e2 : Eqv σ (rg_rad g i) (y i) (Fin.ofNat 30 (lab π (rg_rad g i) m (y i)))
  obtain ⟨lt, τ, t1, t2⟩ := ih (π := σ) o1 (n1.trans (by rw [h1, h2]; clear * - o2; grind [rg_up, lab])) fun c => by
    --> c : Col
    --> ⊢ rg_dig (rg_next (rg_rad g i) s (rg_pw ↑(y i)) / 16) ↑c = if ↑(σ c) < rg_up (rg_rad g i) m (lab π (rg_rad g i) m (y i)) then ↑(σ c) + 1 else 0
    simp only [n2, h1, h2, k1, Fin.val_inj]
    --> ⊢ (if (rg_rad g i = 30 ∧ (if ↑(π (y i)) < m then ↑(π (y i)) + 1 else 0) = 0 ∧ m < 15) ∧ c = y i then m + 1 else if ↑(π c) < m then ↑(π c) + 1 else 0) = if ↑(π c) < m ∨ rg_rad g i = 30 ∧ c = y i then ↑(σ c) + 1 else 0
    have := e1 c
    --> this : ↑(π c) < m → σ c = π c
    simp only [Eqv, Fin.ext_iff, Fin.val_ofNat] at e2
    --> e2 : if rg_rad g i = 30 then ↑(σ (y i)) = lab π (rg_rad g i) m (y i) % 30 else ↑(y i) % rg_rad g i = lab π (rg_rad g i) m (y i) % 30 % rg_rad g i
    clear * - this e2 o2; grind [lab]
  --> lt : Rg.sc g y 0 0 i (rg_next (rg_rad g i) s (rg_pw ↑(y i))) < rg_N g i (rg_up (rg_rad g i) m (lab π (rg_rad g i) m (y i)))
  --> τ : Perm Col;  t1 : Ext (rg_up (rg_rad g i) m (lab π (rg_rad g i) m (y i))) σ τ
  --> t2 : ∀ l < i, Eqv τ (rg_rad g l) (y l) (Rg.dg (rg_word g i (rg_up (rg_rad g i) m (lab π (rg_rad g i) m (y i))) (Rg.sc g y 0 0 i (rg_next (rg_rad g i) s (rg_pw ↑(y i))))) l)
  rw [Rg.sc, zero_add, if_pos rfl, show rg_lab _ s _ _ = lab π (rg_rad g i) m (y i) by rw [lab_eq, h1, h2, lab]; split_ifs <;> simp <;> omega, h1, h.dg lab_lt lt]
  --> ⊢ lab π (rg_rad g i) m (y i) * rg_N g i m + Rg.sc g y 0 0 i (rg_next (rg_rad g i) s (rg_pw ↑(y i))) < rg_N g (i + 1) m ∧ ∃ σ, Ext m π σ ∧ ∀ l < i + 1, Eqv σ (rg_rad g l) (y l) (update (Rg.dg (rg_word g i (rg_up (rg_rad g i) m (lab π (rg_rad g i) m (y i))) (Rg.sc g y 0 0 i (rg_next (rg_rad g i) s (rg_pw ↑(y i)))))) i (Fin.ofNat 30 (lab π (rg_rad g i) m (y i))) l)
  refine ⟨(h.decode lab_lt lt).1, τ, (k2 τ t1).1, fun l hl => ?_⟩
  --> l : ℕ;  hl : l < i + 1  ⊢ Eqv τ (rg_rad g l) (y l) …
  rw [update_apply]; split
  --> h✝ : l = i  ⊢ Eqv τ (rg_rad g l) (y l) (Fin.ofNat 30 (lab π (rg_rad g i) m (y i)))
  exacts [‹l = i› ▸ (k2 τ t1).2, t2 l (by omega)]

/-- The canonical word of `y`. -/
def can (g : ℕ) (y : Y) : ℕ := rg_unrank g (rk g y)

theorem rk_spec (g y) : rk g y < rg_size g ∧ ∃ π, Sim g π y (dg (can g y)) := by
  have : rg_nc g (rg_len g) < 15 := by
    rw [rg_len]; split <;> rename_i h
    --> h : (∑ i ∈ range (rg_lenD g), if rg_radD g i = 30 then 1 else 0) < 15  ⊢ rg_nc g (rg_lenD g) < 15
    · exact h.trans_le' (sum_le_sum (by grind [rg_rad]))
    --> h : ¬(∑ i ∈ range (rg_lenD g), if rg_radD g i = 30 then 1 else 0) < 15  ⊢ rg_nc g 0 < 15
    · simp [rg_nc]
  obtain ⟨h, σ, h1, h2⟩ := Ok.sc (g := g) (y := y) (i := rg_len g) (m := g % 2) (s := 17 * (g % 2)) (π := 1) (by unfold Ok; omega) (by omega)
    fun c => by rw [dig_init, Perm.one_apply]; /-> c : Col  ⊢ (if ↑c = 0 then g % 2 else 0) = if ↑c < g % 2 then ↑c + 1 else 0 -/ grind
  --> h : sc g y 0 0 (rg_len g) (17 * (g % 2)) < rg_N g (rg_len g) (g % 2);  σ : Perm Col
  --> h1 : Ext (g % 2) 1 σ
  --> h2 : ∀ l < rg_len g, Eqv σ (rg_rad g l) (y l) (dg (rg_word g (rg_len g) (g % 2) (sc g y 0 0 (rg_len g) (17 * (g % 2)))) l)
  exact ⟨h, σ, fun e => h1 0 (by simp [e]), fun l => .live fun k => h2 l (lt_len k)⟩

theorem rk_lt (g y) : rk g y < rg_size g := (rk_spec g y).1

theorem rank_can (e : rg_sub g 0 p h = 1) : rg_rank g p (can h y) = rk g (y ∘ rg_pos p) :=
  rank_eq.trans ((rk_spec h y).2.choose_spec.sub e).rk.symm

/-! ### Means -/

def cav (g n m : ℕ) (Ψ : Y → ℝ) : ℝ := (∑ r ∈ range (rg_N g n m), rg_mult g n m r * Ψ (dg (rg_word g n m r))) / 30 ^ n

variable {Ψ : Y → ℝ} {Φ : Tup n → ℝ}

theorem cav_zero : cav g 0 m Ψ = Ψ (dg (rg_word g 0 m 0)) := by rw [cav, rg_N, if_pos (.inl rfl), sum_range_one, rg_mult]; /-> ⊢ ↑(if 0 = 0 then 1 else rg_mul (rg_rad g (0 - 1)) m (rg_head (rg_rad g (0 - 1)) m (0 / rg_N g (0 - 1) m)) * rg_mult g (0 - 1) (rg_up (rg_rad g (0 - 1)) m (rg_head (rg_rad g (0 - 1)) m (0 / rg_N g (0 - 1) m))) (0 - rg_head (rg_rad g (0 - 1)) m (0 / rg_N g (0 - 1) m) * rg_N g (0 - 1) m)) * Ψ (dg (rg_word g 0 m 0)) / 30 ^ 0 = Ψ (dg (rg_word g 0 m 0)) -/ simp

theorem Ok.cav (h : Ok g (i + 1) m) : cav g (i + 1) m Ψ = (∑ v ∈ range (rg_cnt (rg_rad g i) m),
    rg_mul (rg_rad g i) m v * cav g i (rg_up (rg_rad g i) m v) fun z => Ψ (update z i (.ofNat _ v))) / 30 := by
  simp only [Rg.cav, h.sum, sum_div, mul_sum]
  refine sum_congr rfl fun v hv => sum_congr rfl fun r hr => ?_
  --> v : ℕ;  hv : v ∈ range (rg_cnt (rg_rad g i) m);  r : ℕ
  --> hr : r ∈ range (rg_N g i (rg_up (rg_rad g i) m v))
  --> ⊢ ↑(rg_mult g (i + 1) m (v * rg_N g i m + r)) * Ψ (Rg.dg (rg_word g (i + 1) m (v * rg_N g i m + r))) / 30 ^ (i + 1) = ↑(rg_mul (rg_rad g i) m v) * (↑(rg_mult g i (rg_up (rg_rad g i) m v) r) * Ψ (update (Rg.dg (rg_word g i (rg_up (rg_rad g i) m v) r)) i (Fin.ofNat 30 v)) / 30 ^ i) / 30
  rw [mem_range] at hv hr
  --> hv : v < rg_cnt (rg_rad g i) m;  hr : r < rg_N g i (rg_up (rg_rad g i) m v)
  rw [h.dg hv hr, (h.decode hv hr).2.2, Nat.cast_mul]; /-> ⊢ ↑(rg_mul (rg_rad g i) m v) * … * … / 30 ^ (i + 1) = ↑(rg_mul (rg_rad g i) m v) * (↑(rg_mult g i (rg_up (rg_rad g i) m v) r) * Ψ (update (Rg.dg (rg_word g i (rg_up (rg_rad g i) m v) r)) i (Fin.ofNat 30 v)) / 30 ^ i) / 30 -/ ring

theorem Ok.master (h : Ok g n m) (H : ∀ σ u z, Ext m π σ → (∀ l : Fin n, Eqv σ (rg_rad g l) (u l) (z l)) → Φ u = Ψ z) :
    𝔼 u, Φ u = Rg.cav g n m Ψ := by
  induction n generalizing m π Ψ with
  --> Φ : Tup 0 → ℝ;  h : Ok g 0 m
  --> H : ∀ (σ : Perm Col) (u : Tup 0) (z : Y), Ext m π σ → (∀ (l : Fin 0), Eqv σ (rg_rad g ↑l) (u l) (z ↑l)) → Φ u = Ψ z
  --> ⊢ 𝔼 u, Φ u = Rg.cav g 0 m Ψ
  | zero => simp [cav_zero, (H π · (Rg.dg (rg_word g 0 m 0)) (fun _ _ => rfl) nofun)]
  | succ n ih =>
    --> ih : ∀ {m : ℕ} {π : Perm Col} {Ψ : Y → ℝ} {Φ : Tup n → ℝ}, Ok g n m → (∀ (σ : Perm Col) (u : Tup n) (z : Y), Ext m π σ → (∀ (l : Fin n), Eqv σ (rg_rad g ↑l) (u l) (z ↑l)) → Φ u = Ψ z) → 𝔼 u, Φ u = Rg.cav g n m Ψ
    --> Φ : Tup (n + 1) → ℝ;  h : Ok g (n + 1) m
    --> H : ∀ (σ : Perm Col) (u : Tup (n + 1)) (z : Y), Ext m π σ → (∀ (l : Fin (n + 1)), Eqv σ (rg_rad g ↑l) (u l) (z ↑l)) → Φ u = Ψ z
    --> ⊢ 𝔼 u, Φ u = Rg.cav g (n + 1) m Ψ
    rw [expect_snoc, h.cav, ← sum_lab π (rad_dvd ..) h.le, expect_eq_sum_div_card]
    --> ⊢ (∑ i, 𝔼 u, Φ (Fin.snoc u i)) / ↑(#univ) = (∑ c, Rg.cav g n (rg_up (rg_rad g n) m (lab π (rg_rad g n) m c)) fun z => Ψ (update z n (Fin.ofNat 30 (lab π (rg_rad g n) m c)))) / 30
    refine congrArg₂ _ (sum_congr rfl fun c _ => ?_) rfl
    --> c : Col;  x✝ : c ∈ univ  ⊢ 𝔼 u, Φ (Fin.snoc u c) = …
    obtain ⟨σ, -, k⟩ := exists_step π (rg_rad g n) m c
    --> σ : Perm Col
    --> k : ∀ (τ : Perm Col), Ext (rg_up (rg_rad g n) m (lab π (rg_rad g n) m c)) σ τ → Ext m π τ ∧ Eqv τ (rg_rad g n) c (Fin.ofNat 30 (lab π (rg_rad g n) m c))
    exact ih (h.step lab_lt).1 fun τ u z e E => H τ _ _ (k τ e).1 (Fin.lastCases (by simpa using (k τ e).2) fun l => by simpa [l.2.ne] using E l)

theorem le_top (g w i) : g % 2 ≤ rg_top g w i ∧ ∀ l < i, rg_rad g l = 30 → rg_dig w l < rg_top g w i := by
  fun_induction rg_top <;> grind

theorem Sim.master (s : Sim h π y (dg w)) (ok : Ok g n (rg_top h w (rg_len h))) (Ψ)
    (H : ∀ σ u z, Sim h σ y (dg w) → (∀ l : Fin n, Eqv σ (rg_rad g l) (u l) (z l)) → Φ u = Ψ z) : 𝔼 u, Φ u = cav g n (rg_top h w (rg_len h)) Ψ := by
  obtain ⟨t1, t2⟩ := le_top h w (rg_len h)
  --> t1 : h % 2 ≤ rg_top h w (rg_len h)
  --> t2 : ∀ l < rg_len h, rg_rad h l = 30 → rg_dig w l < rg_top h w (rg_len h)
  refine ok.master (π := π) fun σ u z e => H σ u z ⟨fun k => ?_, fun l => ?_⟩
  --> σ : Perm Col;  u : Tup n;  z : Y;  e : Ext (rg_top h w (rg_len h)) π σ;  k : h % 2 = 1  ⊢ σ 0 = 0
  · rw [e 0] <;> rw [s.fix k]; /-> ⊢ ↑0 < rg_top h w (rg_len h) -/ exact k.ge.trans t1
  --> σ : Perm Col;  u : Tup n;  z : Y;  e : Ext (rg_top h w (rg_len h)) π σ;  l : ℕ
  --> ⊢ Eqv σ (rg_rad h l) (y l) (dg w l)
  have k := s.eqv l
  --> k : Eqv π (rg_rad h l) (y l) (dg w l)
  unfold Eqv at *; split_ifs at * with c
  --> H : ∀ (σ : Perm Col) (u : Tup n) (z : Y), Sim h σ y (dg w) → (∀ (l : Fin n), if rg_rad g ↑l = 30 then σ (u l) = z ↑l else ↑(u l) % rg_rad g ↑l = ↑(z ↑l) % rg_rad g ↑l) → Φ u = Ψ z
  --> c : rg_rad h l = 30;  k : π (y l) = dg w l  ⊢ σ (y l) = dg w l
  exacts [(e _ (k ▸ t2 l (lt_len (by omega)) c)).trans k, k]

def nest (g h : ℕ) (L : ℕ → ℕ → ℕ) (n m a r b s : ℕ) : ℕ := match n with
  | 0 => L a b
  | i + 1 => (∑ v ∈ range (rg_cnt (rg_rad g i) m), rg_mul (rg_rad g i) m v * nest g h L i (rg_up (rg_rad g i) m v)
    (a + rg_lab (rg_rad g i) r v (rg_pw v) * if i = 0 then 1 else rg_N g i (r % 16)) (rg_next (rg_rad g i) r (rg_pw v))
    (b + rg_lab (rg_rad h i) s v (rg_pw v) * if i = 0 then 1 else rg_N h i (s % 16)) (rg_next (rg_rad h i) s (rg_pw v))) / 30

theorem Ok.nest (ok : Ok g n m) (h L a r b s) : (Rg.cav g n m fun z => (L (a + Rg.sc g z 0 0 n r) (b + Rg.sc h z 0 0 n s) : ℕ)) ∈
    Set.Icc (nest g h L n m a r b s : ℝ) (nest g h L n m a r b s + n) := by
  induction n generalizing m a r b s with
  --> ok : Ok g 0 m
  --> ⊢ (Rg.cav g 0 m fun z => ↑(L (a + Rg.sc g z 0 0 0 r) (b + Rg.sc h z 0 0 0 s))) ∈ Set.Icc (↑(Rg.nest g h L 0 m a r b s)) (↑(Rg.nest g h L 0 m a r b s) + ↑0)
  | zero => simp [cav_zero, Rg.nest, Rg.sc]
  | succ n ih => ?_
  --> ih : ∀ {m : ℕ}, Ok g n m → ∀ (a r b s : ℕ), (Rg.cav g n m fun z => ↑(L (a + Rg.sc g z 0 0 n r) (b + Rg.sc h z 0 0 n s))) ∈ Set.Icc (↑(Rg.nest g h L n m a r b s)) (↑(Rg.nest g h L n m a r b s) + ↑n)
  --> ok : Ok g (n + 1) m
  --> ⊢ (Rg.cav g (n + 1) m fun z => ↑(L (a + Rg.sc g z 0 0 (n + 1) r) (b + Rg.sc h z 0 0 (n + 1) s))) ∈ Set.Icc (↑(Rg.nest g h L (n + 1) m a r b s)) (↑(Rg.nest g h L (n + 1) m a r b s) + ↑(n + 1))
  have e (g m) : (if n = 0 then 1 else rg_N g n m) = rg_N g n m := ite_eq_right_iff.2 fun h => by rw [rg_N, if_pos (.inl h)]
  have k {I} {w x : ℕ → ℕ} {y : ℕ → ℝ} (e : ∑ v ∈ I, (w v : ℝ) = 30) (H : ∀ v ∈ I, y v ∈ Set.Icc (x v : ℝ) (x v + n)) :
      (∑ v ∈ I, w v * y v) / 30 ∈ Set.Icc (((∑ v ∈ I, w v * x v) / 30 : ℕ) : ℝ) (((∑ v ∈ I, w v * x v) / 30 : ℕ) + (n + 1 : ℕ)) := by
    have h1 := sum_le_sum fun v hv => mul_le_mul_of_nonneg_left (H v hv).1 (w v).cast_nonneg
    --> h1 : ∑ i ∈ I, ↑(w i) * ↑(x i) ≤ ∑ i ∈ I, ↑(w i) * y i
    have h2 := sum_le_sum fun v hv => mul_le_mul_of_nonneg_left (H v hv).2 (w v).cast_nonneg
    --> h2 : ∑ i ∈ I, ↑(w i) * y i ≤ ∑ i ∈ I, ↑(w i) * (↑(x i) + ↑n)
    have (t : ℕ) : (30 * (t / 30 : ℕ) : ℝ) ≤ t ∧ (t : ℝ) ≤ 30 * (t / 30 : ℕ) + 30 := by norm_cast; /-> ⊢ 30 * (t / 30) ≤ t ∧ t ≤ 30 * (t / 30) + 30 -/ omega
    specialize this (∑ v ∈ I, w v * x v)
    --> this : 30 * ↑((∑ v ∈ I, w v * x v) / 30) ≤ ↑(∑ v ∈ I, w v * x v) ∧ ↑(∑ v ∈ I, w v * x v) ≤ 30 * ↑((∑ v ∈ I, w v * x v) / 30) + 30
    push_cast [mul_add, sum_add_distrib, ← sum_mul, e] at this h2 ⊢
    --> this : 30 * ↑((∑ v ∈ I, w v * x v) / 30) ≤ ∑ x_1 ∈ I, ↑(w x_1) * ↑(x x_1) ∧ ∑ x_1 ∈ I, ↑(w x_1) * ↑(x x_1) ≤ …
    --> h2 : ∑ i ∈ I, ↑(w i) * y i ≤ ∑ x_1 ∈ I, ↑(w x_1) * ↑(x x_1) + 30 * ↑n
    --> ⊢ (∑ v ∈ I, ↑(w v) * y v) / 30 ∈ Set.Icc (↑((∑ v ∈ I, w v * x v) / 30)) (↑((∑ v ∈ I, w v * x v) / 30) + (↑n + 1))
    constructor <;> linarith
  rw [ok.cav, Rg.nest]
  refine k (by simpa using (sum_lab 1 (rad_dvd g n) ok.le 1).symm) fun v hv => ?_
  --> v : ℕ;  hv : v ∈ range (rg_cnt (rg_rad g n) m)  ⊢ (long)
  obtain ⟨h1, h2⟩ := ok.step (mem_range.1 hv)
  --> h1 : Ok g n (rg_up (rg_rad g n) m v);  h2 : v < 15  ⊢ (long)
  have u (g z c s) : Rg.sc g (update z n c) 0 0 n s = Rg.sc g z 0 0 n s := sc_congr fun _ h => update_of_ne h.ne ..
  simpa only [e, Rg.sc, u, update_self, Fin.val_ofNat, show v % 30 = v by omega, if_true, zero_add, ← add_assoc] using ih h1 ..

attribute [irreducible] rk

end
end Potts.Rg
end

section -- Ring.Gram
/-! What Ring/Bd.src checks (owner: helper5). -/
namespace Potts.Rg
noncomputable section
open Finset Numerics Function BigOperators B1
set_option maxHeartbeats 400000

variable {s X h m a i l k n y z S T : ℕ} {M N : ℕ → ℕ → ℝ} {v x : ℕ → ℝ} {c d r t : ℝ}

def outer (v : ℕ → ℝ) (i l : ℕ) := v i * v l

def qf (n : ℕ) (x : ℕ → ℝ) : (ℕ → ℕ → ℝ) →ₗ[ℝ] ℝ where
  toFun M := ∑ i ∈ range n, ∑ l ∈ range n, x i * (M i l * x l)
  map_add' := by simp [mul_add, add_mul, sum_add_distrib]
  map_smul' c := by simp [mul_sum, mul_assoc, mul_left_comm c]

theorem qf_outer : qf n x (outer v) = (∑ i ∈ range n, x i * v i) ^ 2 := by
  simp [qf, outer, sq, sum_mul_sum, mul_assoc, mul_comm (v _) (x _)]

theorem qf_le {r : ℕ → ℝ} (h : ∀ i ∈ range n, ∀ l ∈ range n, |M i l| ≤ N i l ∧ N l i = N i l)
    (k : ∀ i ∈ range n, 0 < v i ∧ ∑ l ∈ range n, N i l * v l ≤ r i * v i) : qf n x M ≤ ∑ i ∈ range n, r i * x i ^ 2 := by
  let T (i l) := x i ^ 2 / v i / 2 * (N i l * v l)
  refine le_trans (b := ∑ i ∈ range n, ∑ l ∈ range n, (T i l + T l i)) ?_ ?_
  --> ⊢ (qf n x) M ≤ ∑ i ∈ range n, ∑ l ∈ range n, (T i l + T l i)
  · dsimp only [qf, LinearMap.coe_mk, AddHom.coe_mk]
    --> ⊢ ∑ i ∈ range n, ∑ l ∈ range n, x i * (M i l * x l) ≤ ∑ i ∈ range n, ∑ l ∈ range n, (T i l + T l i)
    refine sum_le_sum fun i a => sum_le_sum fun l b => ?_
    --> i : ℕ;  a : i ∈ range n;  l : ℕ;  b : l ∈ range n  ⊢ x i * (M i l * x l) ≤ T i l + T l i
    have := (k i a).1
    --> this : 0 < v i
    have := (k l b).1
    --> this : 0 < v l
    have e := abs_le.1 (h i a l b).1
    --> e : -N i l ≤ M i l ∧ M i l ≤ N i l
    simp only [T, (h i a l b).2]; field_simp
    --> ⊢ x i * M i l * x l * v i * 2 * v l ≤ N i l * (x i ^ 2 * v l ^ 2 + x l ^ 2 * v i ^ 2)
    linear_combination ((x i * v l + x l * v i) ^ 2 * e.2 + (x i * v l - x l * v i) ^ 2 * e.1) / 2
  --> ⊢ ∑ i ∈ range n, ∑ l ∈ range n, (T i l + T l i) ≤ ∑ i ∈ range n, r i * x i ^ 2
  simp only [sum_add_distrib]
  --> ⊢ ∑ x ∈ range n, ∑ x_1 ∈ range n, T x x_1 + ∑ x ∈ range n, ∑ x_1 ∈ range n, T x_1 x ≤ ∑ i ∈ range n, r i * x i ^ 2
  rw [← sum_comm (f := T), ← sum_add_distrib]
  --> ⊢ ∑ x ∈ range n, (∑ x_1 ∈ range n, T x x_1 + ∑ y ∈ range n, T x y) ≤ ∑ i ∈ range n, r i * x i ^ 2
  refine sum_le_sum fun i a => ?_
  --> i : ℕ;  a : i ∈ range n  ⊢ ∑ x ∈ range n, T i x + ∑ y ∈ range n, T i y ≤ r i * x i ^ 2
  have := (k i a).1
  --> this : 0 < v i
  grw [← mul_sum, (k i a).2]; field_simp; /-> ⊢ x i ^ 2 * r i * (1 + 1) ≤ x i ^ 2 * 2 * r i -/ linarith

def Near (i l : ℕ) (M : ℕ → ℕ → ℝ) (c r : ℝ) : Prop := |M i l - c| ≤ (M i i + M l l) / 4096 + r
def Est (i l : ℕ) (M : ℕ → ℕ → ℝ) (S n : ℕ) : Prop := Near i l M (S / 2 ^ 47 - 4 * n) (n / 2 ^ 33)
def Low (i l : ℕ) (M : ℕ → ℕ → ℝ) (k S : ℕ) : Prop := Near i l M 0 (S / 2 ^ k)
def Rd (c : ℝ) (y : ℕ) : Prop := y ≤ 33554432 ∧ |2 ^ 23 * c - (y - 2 ^ 24)| ≤ 2 ∧ |(y - 2 ^ 24 : ℝ)| ≤ |2 ^ 23 * c|

theorem Near.add (h : Near i l M c r) (k : Near i l N d t) : Near i l (M + N) (c + d) (r + t) := by
  simp only [Near, Pi.add_apply] at *
  --> h : |M i l - c| ≤ (M i i + M l l) / 4096 + r;  k : |N i l - d| ≤ (N i i + N l l) / 4096 + t
  --> ⊢ |M i l + N i l - (c + d)| ≤ (M i i + N i i + (M l l + N l l)) / 4096 + (r + t)
  grw [add_sub_add_comm, abs_add_le]; /-> ⊢ |M i l - c| + |N i l - d| ≤ (M i i + N i i + (M l l + N l l)) / 4096 + (r + t) -/ linear_combination h + k

theorem Low.add (h : Low i l M k S) (e : Low i l N k T) : Low i l (M + N) k (S + T) := by simpa [Low, add_div] using Near.add h e

theorem Low.sum {M : ℕ → _} {S : ℕ → ℕ} (h : ∀ j < n, Low i l (M j) k (S j)) : Low i l (∑ j ∈ range n, M j) k (∑ j ∈ range n, S j) := by
  induction n with
  --> h : ∀ j < 0, Low i l (M j) k (S j)  ⊢ Low i l (∑ j ∈ range 0, M j) k (∑ j ∈ range 0, S j)
  | zero => simp [Low, Near]
  --> ih : (∀ j < n, Low i l (M j) k (S j)) → Low i l (∑ j ∈ range n, M j) k (∑ j ∈ range n, S j)
  --> h : ∀ j < n + 1, Low i l (M j) k (S j)
  --> ⊢ Low i l (∑ j ∈ range (n + 1), M j) k (∑ j ∈ range (n + 1), S j)
  | succ n ih => simpa only [sum_range_succ] using (ih fun j e => h j e.step).add (h n .refl)

theorem Est.sum {M : ℕ → _} {S T : ℕ → ℕ} (e : k ≤ n) (h : ∀ j < k, Est i l (M j) (S j) (T j))
    (z : ∀ j < n, k ≤ j → Est i l (M j) 0 0 := by exact fun _ a b => absurd a b.not_gt) : Est i l (∑ j ∈ range n, M j) (∑ j ∈ range k, S j) (∑ j ∈ range k, T j) := by
  induction n generalizing k with
  --> e : k ≤ 0;  z : ∀ j < 0, k ≤ j → Est i l (M j) 0 0
  --> ⊢ Est i l (∑ j ∈ range 0, M j) (∑ j ∈ range k, S j) (∑ j ∈ range k, T j)
  | zero => cases e; /-> h : ∀ j < 0, Est i l (M j) (S j) (T j);  z : ∀ j < 0, 0 ≤ j → Est i l (M j) 0 0  ⊢ Est i l (∑ j ∈ range 0, M j) (∑ j ∈ range 0, S j) (∑ j ∈ range 0, T j) -/ simp [Est, Near]
  | succ n ih =>
    --> ih : ∀ {k : ℕ}, k ≤ n → (∀ j < k, Est i l (M j) (S j) (T j)) → (∀ j < n, k ≤ j → Est i l (M j) 0 0) → Est i l (∑ j ∈ range n, M j) (∑ j ∈ range k, S j) (∑ j ∈ range k, T j)
    --> e : k ≤ n + 1;  z : ∀ j < n + 1, k ≤ j → Est i l (M j) 0 0
    --> ⊢ Est i l (∑ j ∈ range (n + 1), M j) (∑ j ∈ range k, S j) (∑ j ∈ range k, T j)
    obtain _ | e := e <;> simp only [sum_range_succ]
    --> h : ∀ j < n + 1, Est i l (M j) (S j) (T j);  z : ∀ j < n + 1, n + 1 ≤ j → Est i l (M j) 0 0
    --> ⊢ Est i l (∑ j ∈ range n, M j + M n) (∑ j ∈ range n, S j + S n) (∑ j ∈ range n, T j + T n)
    · simpa only [Est, Nat.cast_add, add_div, mul_add, add_sub_add_comm] using (ih le_rfl (fun j e => h j e.step) fun _ a b => absurd a b.not_gt).add (h n .refl)
    --> e : k.le n  ⊢ Est i l (∑ j ∈ range n, M j + M n) (∑ j ∈ range k, S j) (∑ j ∈ range k, T j)
    · simpa [Est] using (ih e h fun j e => z j e.step).add (z n .refl e)

theorem Est.run {v : ℕ → ℕ → ℝ} {y z : ℕ → ℕ} (h : ∀ p < n, Rd (v p i) (y p) ∧ Rd (v p l) (z p)) :
    Est i l (∑ p ∈ range n, outer (v p)) (∑ p ∈ range n, (y p * z p + (33554432 - y p) * (33554432 - z p))) n := by
  conv => arg 5; rw [← card_range n, card_eq_sum_ones]
  --> ⊢ Est i l (∑ p ∈ range n, outer (v p)) … (∑ x ∈ range n, 1)
  refine .sum le_rfl fun p hp => ?_
  --> p : ℕ;  hp : p < n  ⊢ Est i l (outer (v p)) (y p * z p + (33554432 - y p) * (33554432 - z p)) 1
  obtain ⟨⟨a, b, c⟩, d, e, -⟩ := h p hp
  --> a : y p ≤ 33554432;  b : |2 ^ 23 * v p i - (↑(y p) - 2 ^ 24)| ≤ 2
  --> c : |↑(y p) - 2 ^ 24| ≤ |2 ^ 23 * v p i|;  d : z p ≤ 33554432
  --> e : |2 ^ 23 * v p l - (↑(z p) - 2 ^ 24)| ≤ 2
  have k : |2 ^ 23 * v p l * (2 ^ 23 * v p i - (y p - 2 ^ 24)) + (y p - 2 ^ 24) * (2 ^ 23 * v p l - (z p - 2 ^ 24))| ≤ |2 ^ 23 * v p l| * 2 + |2 ^ 23 * v p i| * 2 := by
    grw [abs_add_le, abs_mul, b, abs_mul (_ - _), c, e]
  have q (x : ℝ) : |x| * 2 ≤ x ^ 2 / 4096 + 4096 := by linear_combination (sq_nonneg (|x| - 4096) + sq_abs x) / 4096
  grw [q, q, abs_le] at k
  --> k : -((2 ^ 23 * v p l) ^ 2 / 4096 + 4096 + ((2 ^ 23 * v p i) ^ 2 / 4096 + 4096)) ≤ … ∧ 2 ^ 23 * v p l * (2 ^ 23 * v p i - (↑(y p) - 2 ^ 24)) + (↑(y p) - 2 ^ 24) * (2 ^ 23 * v p l - (↑(z p) - 2 ^ 24)) ≤ (2 ^ 23 * v p l) ^ 2 / 4096 + 4096 + ((2 ^ 23 * v p i) ^ 2 / 4096 + 4096)
  simp only [Est, Near, outer, abs_le]; push_cast [a, d]
  --> ⊢ -((v p i * v p i + v p l * v p l) / 4096 + 1 / 2 ^ 33) ≤ v p i * v p l - ((↑(y p) * ↑(z p) + (33554432 - ↑(y p)) * (33554432 - ↑(z p))) / 2 ^ 47 - 4 * 1) ∧ v p i * v p l - ((↑(y p) * ↑(z p) + (33554432 - ↑(y p)) * (33554432 - ↑(z p))) / 2 ^ 47 - 4 * 1) ≤ (v p i * v p i + v p l * v p l) / 4096 + 1 / 2 ^ 33
  exact ⟨by linear_combination k.1 / 2 ^ 46, by linear_combination k.2 / 2 ^ 46⟩

theorem Est.zero {v : ℕ → ℕ → ℝ} (k) (h : ∀ p < n, v p i = 0 ∨ v p l = 0) : Est i l (∑ p ∈ range n, outer (v p)) (562949953421312 * k) k := by
  simp only [Est, Near, Finset.sum_apply, outer, ← sq, sum_eq_zero fun p e => mul_eq_zero.2 (h p (mem_range.1 e))]
  --> ⊢ |0 - (↑(562949953421312 * k) / 2 ^ 47 - 4 * ↑k)| ≤ (∑ c ∈ range n, v c i ^ 2 + ∑ c ∈ range n, v c l ^ 2) / 4096 + ↑k / 2 ^ 33
  rw [abs_eq_zero.2 (by push_cast; ring)]; /-> ⊢ 0 ≤ (∑ c ∈ range n, v c i ^ 2 + ∑ c ∈ range n, v c l ^ 2) / 4096 + ↑k / 2 ^ 33 -/ positivity

theorem Est.low (h : Est i l M S n) : Low i l M 30 (bd_abs S n) := by
  obtain ⟨a, b⟩ : S + 2 ^ 14 * n ≤ 2 ^ 49 * n + 2 ^ 17 * bd_abs S n ∧ 2 ^ 49 * n + 2 ^ 14 * n ≤ S + 2 ^ 17 * bd_abs S n := by rw [bd_abs]; /-> ⊢ S + 2 ^ 14 * n ≤ 2 ^ 49 * n + 2 ^ 17 * ((131071 + (S - 562949953421312 * n) + (562949953421312 * n - S) + 16384 * n) / 131072) ∧ 2 ^ 49 * n + 2 ^ 14 * n ≤ S + 2 ^ 17 * ((131071 + (S - 562949953421312 * n) + (562949953421312 * n - S) + 16384 * n) / 131072) -/ omega
  rify at a b
  --> a : ↑S + 2 ^ 14 * ↑n ≤ 2 ^ 49 * ↑n + 2 ^ 17 * ↑(bd_abs S n)
  --> b : 2 ^ 49 * ↑n + 2 ^ 14 * ↑n ≤ ↑S + 2 ^ 17 * ↑(bd_abs S n)
  simp only [Est, Low, Near, abs_le] at *
  --> h : -((M i i + M l l) / 4096 + ↑n / 2 ^ 33) ≤ M i l - (↑S / 2 ^ 47 - 4 * ↑n) ∧ M i l - (↑S / 2 ^ 47 - 4 * ↑n) ≤ (M i i + M l l) / 4096 + ↑n / 2 ^ 33
  --> ⊢ -((M i i + M l l) / 4096 + ↑(bd_abs S n) / 2 ^ 30) ≤ M i l - 0 ∧ M i l - 0 ≤ (M i i + M l l) / 4096 + ↑(bd_abs S n) / 2 ^ 30
  exact ⟨by linear_combination h.1 + b / 2 ^ 47, by linear_combination h.2 + a / 2 ^ 47⟩

theorem Low.smul (h : Low i l M n S) (e : 0 ≤ c) (k : c * (S / 2 ^ n) ≤ T / 2 ^ m) : Low i l (c • M) m T := by
  simp only [Low, Near, Pi.smul_apply, smul_eq_mul, sub_zero, abs_mul, abs_of_nonneg e] at *
  --> h : |M i l| ≤ (M i i + M l l) / 4096 + ↑S / 2 ^ n
  --> ⊢ c * |M i l| ≤ (c * M i i + c * M l l) / 4096 + ↑T / 2 ^ m
  linear_combination c * h + k

theorem Low.abs {L : ℕ → ℕ → ℕ} (h : ∀ i < n, ∀ l ≤ i, Low i l M 30 (L i l)) (e : M i l = M l i) (hi : i < n) (hl : l < n) :
    |M i l| ≤ (L (max i l) (min i l) + (L i i + L l l) / 4000 + 1 : ℕ) / 2 ^ 30 := by
  wlog k : l ≤ i generalizing i l
  --> this : ∀ {i l : ℕ}, M i l = M l i → i < n → l < n → l ≤ i → |M i l| ≤ ↑(L (max i l) (min i l) + (L i i + L l l) / 4000 + 1) / 2 ^ 30
  --> k : ¬l ≤ i
  · simpa only [e, max_comm, min_comm, add_comm (L i i)] using this e.symm hl hi (by omega)
  --> k : l ≤ i
  have d := (Nat.lt_mul_div_succ (L i i + L l l) (b := 4000) (by omega)).le
  --> d : L i i + L l l ≤ 4000 * ((L i i + L l l) / 4000 + 1)
  generalize _ / 4000 = u at *
  --> u : ℕ;  d : L i i + L l l ≤ 4000 * (u + 1)  ⊢ |M i l| ≤ ↑(L (max i l) (min i l) + u + 1) / 2 ^ 30
  simp only [Low, Near, sub_zero] at h
  --> h : ∀ i < n, ∀ l ≤ i, |M i l| ≤ (M i i + M l l) / 4096 + ↑(L i l) / 2 ^ 30
  rw [max_eq_left k, min_eq_right k]
  --> ⊢ |M i l| ≤ ↑(L i l + u + 1) / 2 ^ 30
  have z := (L i i + L l l).zero_le
  --> z : 0 ≤ L i i + L l l
  rify at d z ⊢
  --> d : ↑(L i i) + ↑(L l l) ≤ 4000 * (↑u + 1);  z : 0 ≤ ↑(L i i) + ↑(L l l)
  --> ⊢ |M i l| ≤ (↑(L i l) + ↑u + 1) / 2 ^ 30
  linarith [h i hi l k, le_of_abs_le (h i hi i le_rfl), le_of_abs_le (h l hl l le_rfl)]

theorem rd_near (h : bd_near n S y = 1) (e : S ≤ 33554432 / c ∧ 33554432 / c ≤ (S + 1 : ℕ)) : Rd (c⁻¹ * (fx_sg n * (n / 2 : ℕ) / 2 ^ 62)) y := by
  obtain ⟨a, b, k⟩ := yes h
  --> a : n / 67108864 + S < 549755813888;  b : y ≤ 33554432
  --> k : y + n % 2 * (2 * (n / 67108864 * S / 549755813888)) = 16777216 + n / 67108864 * S / 549755813888
  generalize hu : n / 67108864 = u at a k
  --> u : ℕ;  hu : n / 67108864 = u;  a : u + S < 549755813888
  --> k : y + n % 2 * (2 * (u * S / 549755813888)) = 16777216 + u * S / 549755813888
  generalize hz : u * S / 549755813888 = z at k
  --> z : ℕ;  hz : u * S / 549755813888 = z;  k : y + n % 2 * (2 * z) = 16777216 + z
  obtain ⟨p, q, r, s⟩ : 2 ^ 25 * u ≤ n / 2 ∧ n / 2 ≤ 2 ^ 25 * (u + 1) ∧ 2 ^ 39 * z ≤ u * S ∧ u * S + u + S + 1 ≤ 2 ^ 39 * (z + 2) := by clear k; omega
  generalize n / 2 = w at *
  --> w : ℕ;  p : 2 ^ 25 * u ≤ w;  q : w ≤ 2 ^ 25 * (u + 1)  ⊢ Rd (c⁻¹ * (fx_sg n * ↑w / 2 ^ 62)) y
  rw [Rd, show 2 ^ 23 * (c⁻¹ * (fx_sg n * w / 2 ^ 62)) = fx_sg n * (w * (33554432 / c) / 2 ^ 64) by ring,
    show (y - 2 ^ 24 : ℝ) = fx_sg n * z by obtain e | e := n.mod_two_eq_zero_or_one <;> rw [e] at k <;> rify at k <;> simp [fx_sg, e] <;> linear_combination k, ← mul_sub]
  --> ⊢ y ≤ 33554432 ∧ |fx_sg n * (↑w * (33554432 / c) / 2 ^ 64 - ↑z)| ≤ 2 ∧ |fx_sg n * ↑z| ≤ |fx_sg n * (↑w * (33554432 / c) / 2 ^ 64)|
  simp only [abs_mul, show |fx_sg n| = 1 by rw [fx_sg]; split <;> simp, one_mul, abs_le]
  --> ⊢ y ≤ 33554432 ∧ (-2 ≤ ↑w * (33554432 / c) / 2 ^ 64 - ↑z ∧ ↑w * (33554432 / c) / 2 ^ 64 - ↑z ≤ 2) ∧ -|↑w * (33554432 / c) / 2 ^ 64| ≤ ↑z ∧ ↑z ≤ |↑w * (33554432 / c) / 2 ^ 64|
  generalize 33554432 / c = d at e
  --> d : ℝ;  e : ↑S ≤ d ∧ d ≤ ↑(S + 1)
  --> ⊢ y ≤ 33554432 ∧ (-2 ≤ ↑w * d / 2 ^ 64 - ↑z ∧ ↑w * d / 2 ^ 64 - ↑z ≤ 2) ∧ -|↑w * d / 2 ^ 64| ≤ ↑z ∧ ↑z ≤ |↑w * d / 2 ^ 64|
  rify at p q r s e
  --> p : 2 ^ 25 * ↑u ≤ ↑w;  q : ↑w ≤ 2 ^ 25 * (↑u + 1);  r : 2 ^ 39 * ↑z ≤ ↑u * ↑S
  --> s : ↑u * ↑S + ↑u + ↑S + 1 ≤ 2 ^ 39 * (↑z + 2);  e : ↑S ≤ d ∧ d ≤ ↑S + 1
  have : z ≤ w * d / 2 ^ 64 := by linear_combination ((w : ℝ) * e.1 + (S : ℝ) * p + 2 ^ 25 * r) / 2 ^ 64
  exact ⟨b, ⟨by linear_combination this, by linear_combination ((w : ℝ) * e.2 + (S + 1 : ℝ) * q + 2 ^ 25 * s) / 2 ^ 64⟩, abs_le.1 (abs_le_abs_of_nonneg z.cast_nonneg this)⟩

theorem sum_first {f : ℕ → ℕ → ℕ → ℝ} : ∑ j ∈ range n, v (min j 1) • f j = v 1 • ∑ j ∈ range (n - 1), f (1 + j) + v 0 • ∑ j ∈ range (min n 1), f (0 + j) := by
  cases n <;> simp [sum_range_succ', smul_sum, add_comm 1]

def Part (N L j n k : ℕ) : Prop := k ≤ n ∧ ∀ α < n, j + α < N ∧ (k ≤ α → L ≤ j + α)

theorem ranges : Part n l 1 (n - 1) (min l n - 1) ∧ Part n l 0 (min n 1) (min (min l n) 1) := by constructor <;> exact ⟨by omega, by omega⟩

variable (s X) (e : ℕ → ℕ → ℕ → ℕ → ℕ → ℕ → ℝ)

def gramB (h m : ℕ) := ∑ a ∈ range 16, ∑ i ∈ range (pg_hi s X 3 0 a), ∑ p ∈ range (yg_np (gt_r s X h) a m), outer (e h m a p i)
def gramS (a : ℕ) := (yg_dim (gt_q s) a : ℝ)⁻¹ • ∑ h ∈ range (gt_nT s X), ∑ m ∈ range 8, ∑ α ∈ range (wt_na s X 0 h m),
  bd_weight s X h m (min α 1) • ∑ p ∈ range (yg_np (gt_r s X h) a m), outer (e h m a p · α)

structure Grams : Prop where
  op : ∀ h < gt_nT s X, ∀ m < 8, ∀ x, qf (wt_na s X 0 h m) x (gramB s X e h m) ≤ ∑ α ∈ range (wt_na s X 0 h m), bd_rho s X h m (min α 1) / 1073741824 * x α ^ 2
  pos : 0 ≤ c2_fro s X
  fro : ∀ h < gt_nT s X, ∑ m ∈ range 8, yg_dim (gt_q s - gt_r s X h) m *
    ∑ α ∈ range (wt_na s X 0 h m), ∑ β ∈ range (wt_na s X 0 h m), gramB s X e h m α β ^ 2 ≤ (c2_fro s X * c2_op s X h) ^ 2
  sec : ∀ a < 16, ∀ x : ℕ → ℝ, (a = 0 → x 0 = 0) → qf (pg_hi s X 3 0 a) x (gramS s X e a) ≤ ∑ i ∈ range (pg_hi s X 3 0 a), x i ^ 2

variable {s X e} (w0 : ∀ h < gt_nT s X, ∀ m < 8, ∀ j < 2, 0 ≤ bd_weight s X h m j)
include w0

theorem gramS_le : qf n x (gramS s X e a) ≤ (∑ i ∈ range n, gramS s X e a i i) * ∑ i ∈ range n, x i ^ 2 := by
  generalize k : ∑ i ∈ range n, x i ^ 2 = c
  --> c : ℝ;  k : ∑ i ∈ range n, x i ^ 2 = c
  --> ⊢ (qf n x) (gramS s X e a) ≤ (∑ i ∈ range n, gramS s X e a i i) * c
  simp only [gramS, map_sum, map_smul, qf_outer, Finset.sum_apply, Pi.smul_apply, ← smul_sum, sum_comm (s := range n), smul_mul_assoc, sum_mul]
  gcongr with h hh m hm
  --> k : ∑ i ∈ range n, x✝ i ^ 2 = c;  h : ℕ;  hh : h ∈ range (gt_nT s X);  m : ℕ;  hm : m ∈ range 8
  --> x : ℕ;  a✝ : x ∈ range (wt_na s X 0 h m)  ⊢ 0 ≤ bd_weight s X h m (min x 1)
  · exact w0 h (mem_range.1 hh) m (mem_range.1 hm) _ (by omega)
  --> k : ∑ i ∈ range n, x✝¹ i ^ 2 = c;  h : ℕ;  hh : h ∈ range (gt_nT s X);  m : ℕ;  hm : m ∈ range 8
  --> a✝¹ : x✝ ∈ range (wt_na s X 0 h m);  x : ℕ;  a✝ : x ∈ range (yg_np (gt_r s X h) a m)
  --> ⊢ (∑ i ∈ range n, x✝¹ i * e h m a x i x✝) ^ 2 ≤ ∑ i ∈ range n, outer (fun x_1 => e h m a x x_1 x✝) i i * c
  · grw [sum_mul_sq_le_sq_mul_sq, k, mul_comm, sum_mul]; /-> ⊢ ∑ i ∈ range n, e h m a x i x✝ ^ 2 * c ≤ ∑ i ∈ range n, outer (fun x_1 => e h m a x x_1 x✝) i i * c -/ simp [outer, sq]

theorem grams {G strip height} (H : bdClass s G strip height X = 1) (hd : ∀ a < 16, 0 < yg_dim (gt_q s) a)
    (he : ∀ h < gt_nT s X, ∀ m < 8, ∀ a < 16, ∀ α < wt_na s X 0 h m, ∀ p < yg_np (gt_r s X h) a m, ∀ i, let w := G (strip X 0 h m α a + i * yg_np (gt_r s X h) a m + p)
      e h m a p i α = if i < min (height X 0 h m α a) (pg_hi s X 3 0 a) then (√(wt_c s a i))⁻¹ * (fx_sg w * (w / 2 : ℕ) / 2 ^ 62) else 0) : Grams s X e := by
  delta bdClass at H
  extract_lets -merge -underBinder nT na o NA N blk np hi sz src s1 s2 st seek own HH last len S W Y run block rows two sector dot test fro copy at H
  --> nT : ℕ;  na : ℕ → ℕ → ℕ;  o : ℕ → ℕ;  NA N : ℕ;  blk np hi sz src s1 s2 st : ℕ → ℕ
  --> seek : ℕ → ℕ → ℕ → ℕ → ℕ;  own : ℕ → ℕ;  HH : ℕ;  last len : ℕ → ℕ → ℕ → ℕ;  S : ℕ → ℕ → ℕ
  --> W : ℕ → ℕ → ℕ → ℕ;  Y : ℕ → ℕ;  run : ℕ → ℕ → ℕ → ℕ;  block : ℕ → ℕ → ℕ;  rows : ℕ → ℕ → ℕ → ℕ → ℕ → ℕ
  --> two : ℕ → ℕ → ℕ → ℕ → ℕ → ℕ → ℕ → ℕ;  sector : ℕ → ℕ → ℕ → ℕ → ℕ → ℕ;  dot : ℕ → ℕ → ℕ → ℕ → ℕ
  --> test : ℕ → ℕ → ℕ → ℕ → ℕ → ℕ;  fro : ℕ → ℕ → ℕ;  copy : ℕ → ℕ → ℕ → ℕ → ℕ → ℕ → ℕ
  obtain ⟨hS, hW, hY, hF, pos, hT⟩ := yes H
  --> hS : ∀ bd_a < 16, ∀ bd_i < pg_hi s X 3 0 bd_a, ↑(S bd_a bd_i) ≤ bd_inv s bd_a bd_i ∧ bd_inv s bd_a bd_i ≤ ↑(S bd_a bd_i + 1)
  --> hW : ∀ bd_h < nT, ∀ bd_m < 8, ∀ bd_e < 2, bd_big s X bd_h bd_m bd_e ≤ ↑(W bd_h bd_m bd_e)
  --> hY : ∀ bd_h < nT, ∀ bd_m < 8, ∀ bd_al < na bd_h bd_m, ∀ bd_a < 16, copy (8 * bd_h + bd_m) bd_al bd_a (yg_np (gt_r s X bd_h) bd_a bd_m) (min (height X 0 bd_h bd_m bd_al bd_a) (pg_hi s X 3 0 bd_a)) (strip X 0 bd_h bd_m bd_al bd_a) = 1
  --> hF : ∀ bd_h < nT, (∀ bd_m < 8, fro bd_h bd_m ≠ 0) ∧ ∑ bd_m ∈ range 8, ↑(yg_dim (gt_q s - gt_r s X bd_h) bd_m) * bd_unit (fro bd_h bd_m) ≤ (c2_fro s X * c2_op s X bd_h) ^ 2
  --> pos : 0 ≤ c2_fro s X
  --> hT : ∀ bd_a < 4, ∀ bd_b < 4, ∑ bd_i ∈ range (pg_hi s X 3 0 (4 * bd_a + bd_b)), dot nT (4 * bd_a + bd_b) bd_i bd_i ≤ 1073000000 ∨ test nT (4 * bd_a + bd_b) (pg_hi s X 3 0 (4 * bd_a + bd_b)) (if 4 * bd_a + bd_b = 0 then 9223372036854775808 else 1073741824) 1073741824 ≠ 0
  clear H
  clear_value S W Y len st sz NA o
  clear N blk np hi src s1 s2 seek own HH last
  have R (u v n) : run u v n = ∑ p ∈ range n, (Y (u + p) * Y (v + p) + (33554432 - Y (u + p)) * (33554432 - Y (v + p))) := by simp only [run, Nat.div_one, le_refl, true_or, ↓reduceIte]
  have D (h) (hh : h < nT) (m) (hm : m < 8) : (∀ α < na h m, ∀ β ≤ α, Low α β (gramB s X e h m) 30 (dot h m α β)) ∧ ∀ a < 16, ∀ i, ∀ l ≤ i,
      Low i l (∑ α ∈ range (na h m), bd_weight s X h m (min α 1) • ∑ p ∈ range (yg_np (gt_r s X h) a m), outer (e h m a p · α)) 46 (sector h m a i l) := by
    replace hY {a α} (ha hα) := yes (hY h hh m hm α hα a ha)
    have rd {a α i p} (ha hα hi) (hp : p < _) := ((@hY a α ha hα).2 i (Nat.lt_of_lt_of_eq hi (if_neg (Nat.ne_zero_of_lt hp)).symm)).imp_right (b := Rd (e h m a p i α) _) fun k =>
      ((he h hh m hm a ha α hα p hp i).trans (if_pos hi)).substr (p := (Rd · _)) (rd_near (k p hp) (hS a ha i (lt_min_iff.1 hi).2))
    --> rd : ∀ {a α i p : ℕ}, a < 16 → α < na h m → i < min (height X 0 h m α a) (pg_hi s X 3 0 a) → p < yg_np (gt_r s X h) a m → α < len a i (8 * h + m) ∧ Rd (e h m a p i α) (Y (st (a * NA + o (8 * h + m) + α) + i * yg_np (gt_r s X h) a m + p))
    have zero {a α i p} (ha hα hi hp) := (he h hh m hm a ha α hα p hp i).trans (if_neg (not_lt.2 hi))
    --> zero : ∀ {a α i p : ℕ}, a < 16 → α < wt_na s X 0 h m → min (height X 0 h m α a) (pg_hi s X 3 0 a) ≤ i → p < yg_np (gt_r s X h) a m → e h m a p i α = 0
    refine ⟨fun α hα β hβ => ?_, fun a ha i l hl => ?_⟩
    --> α : ℕ;  hα : α < na h m;  β : ℕ;  hβ : β ≤ α  ⊢ Low α β (gramB s X e h m) 30 (dot h m α β)
    · replace hβ := hβ.trans_lt hα
      --> hβ : β < na h m
      simp only [dot, hh, block, ← add_assoc, Nat.div_one, le_refl, true_or, ↓reduceIte]
      --> ⊢ Low α β (gramB s X e h m) 30 (bd_abs (∑ x ∈ range 16, if min (sz (x * NA + o (8 * h + m) + α)) (sz (x * NA + o (8 * h + m) + β)) = 0 then 0 else run (st (x * NA + o (8 * h + m) + α)) (st (x * NA + o (8 * h + m) + β)) (min (sz (x * NA + o (8 * h + m) + α)) (sz (x * NA + o (8 * h + m) + β)))) (∑ x ∈ range 16, min (sz (x * NA + o (8 * h + m) + α)) (sz (x * NA + o (8 * h + m) + β))))
      refine (Est.sum le_rfl fun a ha => ?_).low
      --> a : ℕ;  ha : a < 16
      --> ⊢ Est α β (∑ i ∈ range (pg_hi s X 3 0 a), ∑ p ∈ range (yg_np (gt_r s X h) a m), outer (e h m a p i)) (if min (sz (a * NA + o (8 * h + m) + α)) (sz (a * NA + o (8 * h + m) + β)) = 0 then 0 else run (st (a * NA + o (8 * h + m) + α)) (st (a * NA + o (8 * h + m) + β)) (min (sz (a * NA + o (8 * h + m) + α)) (sz (a * NA + o (8 * h + m) + β)))) (min (sz (a * NA + o (8 * h + m) + α)) (sz (a * NA + o (8 * h + m) + β)))
      rw [R, ite_eq_right_iff.2 fun k => by rw [k, sum_range_zero], (hY ha hα).1, (hY ha hβ).1, Nat.mul_min_mul_right, sum_range_mul]
      conv => arg 5; rw [← card_range (min _ _), ← smul_eq_mul, ← sum_const]
      refine .sum (min_le_of_left_le (min_le_right ..)) (fun i k => .run fun p hp => ?_) fun i _ k => .zero 0 fun p hp => (min_le_iff.1 k).imp (zero ha hα · hp) (zero ha hβ · hp)
      --> i : ℕ
      --> k : i < min (min (height X 0 h m α a) (pg_hi s X 3 0 a)) (min (height X 0 h m β a) (pg_hi s X 3 0 a))
      --> p : ℕ;  hp : p < yg_np (gt_r s X h) a m
      --> ⊢ Rd (e h m a p i α) (Y (st (a * NA + o (8 * h + m) + α) + (i * yg_np (gt_r s X h) a m + p))) ∧ Rd (e h m a p i β) (Y (st (a * NA + o (8 * h + m) + β) + (i * yg_np (gt_r s X h) a m + p)))
      rw [← add_assoc _ (i * _), ← add_assoc _ (i * _)]
      --> ⊢ Rd (e h m a p i α) (Y (st (a * NA + o (8 * h + m) + α) + i * yg_np (gt_r s X h) a m + p)) ∧ Rd (e h m a p i β) (Y (st (a * NA + o (8 * h + m) + β) + i * yg_np (gt_r s X h) a m + p))
      exact (lt_min_iff.1 k).imp (rd ha hα · hp |>.2) (rd ha hβ · hp |>.2)
    --> a : ℕ;  ha : a < 16;  i l : ℕ;  hl : l ≤ i
    have K (j n k) (hj : j < 2) (c : Part (na h m) (len a i (8 * h + m)) j n k) : let P := yg_np (gt_r s X h) a m
        Low i l (bd_weight s X h m j • ∑ α ∈ range n, ∑ p ∈ range P, outer (e h m a p · (j + α))) 46 (W h m j * rows (a * NA + o (8 * h + m) + j) P (i * P) (l * P) k) := by
      simp only [rows, Nat.div_one, le_refl, true_or, ↓reduceIte]
      refine (Est.low ?_).smul (w0 h hh m hm j hj) (by grw [Nat.cast_mul, ← hW h hh m hm j hj, bd_big]; generalize bd_abs .. = u; /-> u : ℕ  ⊢ bd_weight s X h m j * (↑u / 2 ^ 30) ≤ 65536 * bd_weight s X h m j * ↑u / 2 ^ 46 -/ linear_combination)
      conv => arg 5; rw [← card_range k, ← smul_eq_mul, ← sum_const]
      refine .sum c.1 (fun α u => ?_) fun α u v => .zero 0 fun p hp => .inl (zero ha (c.2 α u).1 (not_lt.1 fun w => (rd ha (c.2 α u).1 w hp).1.not_ge ((c.2 α u).2 v)) hp)
      --> α : ℕ;  u : α < k
      --> ⊢ Est i l (∑ p ∈ range (yg_np (gt_r s X h) a m), outer fun x => e h m a p x (j + α)) (if i * yg_np (gt_r s X h) a m < sz (a * NA + o (8 * h + m) + j + α) then run (st (a * NA + o (8 * h + m) + j + α) + i * yg_np (gt_r s X h) a m) (st (a * NA + o (8 * h + m) + j + α) + l * yg_np (gt_r s X h) a m) (yg_np (gt_r s X h) a m) else 562949953421312 * yg_np (gt_r s X h) a m) (yg_np (gt_r s X h) a m)
      replace u := (c.2 α (u.trans_le c.1)).1
      --> u : j + α < na h m
      rw [add_assoc _ j, (hY ha u).1, R]
      split_ifs with w
      --> w : i * yg_np (gt_r s X h) a m < min (height X 0 h m (j + α) a) (pg_hi s X 3 0 a) * yg_np (gt_r s X h) a m
      --> ⊢ Est i l … (∑ p ∈ range (yg_np (gt_r s X h) a m), (Y (st (a * NA + o (8 * h + m) + (j + α)) + i * yg_np (gt_r s X h) a m + p) * Y (st (a * NA + o (8 * h + m) + (j + α)) + l * yg_np (gt_r s X h) a m + p) + (33554432 - Y (st (a * NA + o (8 * h + m) + (j + α)) + i * yg_np (gt_r s X h) a m + p)) * (33554432 - Y (st (a * NA + o (8 * h + m) + (j + α)) + l * yg_np (gt_r s X h) a m + p)))) (yg_np (gt_r s X h) a m)
      · exact .run fun p hp => have w := Nat.lt_of_mul_lt_mul_right w; ⟨(rd ha u w hp).2, (rd ha u (hl.trans_lt w) hp).2⟩
      --> w : ¬i * yg_np (gt_r s X h) a m < min (height X 0 h m (j + α) a) (pg_hi s X 3 0 a) * yg_np (gt_r s X h) a m
      --> ⊢ Est i l … (562949953421312 * yg_np (gt_r s X h) a m) (yg_np (gt_r s X h) a m)
      · exact .zero _ fun p hp => .inl (zero ha u (Nat.le_of_mul_le_mul_right (not_lt.1 w) hp.pos) hp)
    simp only [sum_first, sector, hl, two, ↓reduceIte]
    rw [ite_eq_right_iff.2 fun k => ?_]
    · exact (K 1 _ _ one_lt_two ranges.1).add (K 0 _ _ two_pos ranges.2)
    --> k : len a i (8 * h + m) = 0
    --> ⊢ 0 = W h m 1 * rows (a * NA + o (8 * h + m) + 1) (yg_np (gt_r s X h) a m) (i * yg_np (gt_r s X h) a m) (l * yg_np (gt_r s X h) a m) (min (len a i (8 * h + m)) (na h m) - 1) + W h m 0 * rows (a * NA + o (8 * h + m)) (yg_np (gt_r s X h) a m) (i * yg_np (gt_r s X h) a m) (l * yg_np (gt_r s X h) a m) (min (min (len a i (8 * h + m)) (na h m)) 1)
    simp only [k, Nat.zero_min, Nat.zero_sub, show ∀ k P x y, rows k P x y 0 = 0 from fun _ P _ _ => congrArg (bd_abs 0) P.zero_mul, mul_zero, add_zero]
  clear hS hW hY R
  have E (a) (ha : a < 16) (i l) (hl : l ≤ i) : Low i l (gramS s X e a) 30 (dot nT a i l) := by
    simp only [dot, lt_irrefl, ↓reduceIte]
    --> ⊢ Low i l (gramS s X e a) 30 ((∑ bd_t ∈ range nT, ∑ bd_m ∈ range 8, sector bd_t bd_m a i l) / (65536 * yg_dim (gt_q s) a) + 1)
    refine (Low.sum fun h hh => .sum fun m hm => (D h hh m hm).2 a ha i l hl).smul (by positivity) ?_
    --> ⊢ (↑(yg_dim (gt_q s) a))⁻¹ * (↑(∑ j ∈ range nT, ∑ j_1 ∈ range 8, sector j j_1 a i l) / 2 ^ 46) ≤ ↑… / 2 ^ 30
    generalize (∑ _ ∈ _, _ : ℕ) = u
    --> u : ℕ  ⊢ (↑(yg_dim (gt_q s) a))⁻¹ * (↑u / 2 ^ 46) ≤ ↑(u / (65536 * yg_dim (gt_q s) a) + 1) / 2 ^ 30
    have d := hd a ha
    --> d : 0 < yg_dim (gt_q s) a
    grw [Nat.cast_le.2 (Nat.lt_mul_div_succ u (b := 65536 * yg_dim (gt_q s) a) (by positivity)).le]
    --> ⊢ (↑(yg_dim (gt_q s) a))⁻¹ * (↑(65536 * yg_dim (gt_q s) a * …) / 2 ^ 46) ≤ ↑(u / (65536 * yg_dim (gt_q s) a) + 1) / 2 ^ 30
    push_cast; field_simp; /-> ⊢ 65536 ≤ 2 ^ 16 -/ norm_num
  have T {h a n r r'} (M) (k : test h a n r r' ≠ 0) (hM : ∀ i < n, ∀ l ≤ i, Low i l M 30 (dot h a i l)) (sym : ∀ i l, M i l = M l i) :
      (∀ x, qf n x M ≤ ∑ i ∈ range n, (if i = 0 then r else r' : ℕ) / 1073741824 * x i ^ 2) ∧ (h < nT → ∑ i ∈ range n, ∑ l ∈ range n, M i l ^ 2 ≤ test h a n r r' / 1152921504606846976) := by
    generalize e : test h a n r r' = z at k
    --> he : ∀ h < gt_nT s X, ∀ m < 8, ∀ a < 16, ∀ α < wt_na s X 0 h m, ∀ p < yg_np (gt_r s X h) a m, ∀ (i : ℕ), let w := …; e✝ h m a p i α = …
    --> D : ∀ h < nT, ∀ m < 8, (∀ α < na h m, ∀ β ≤ α, Low α β (gramB s X e✝ h m) 30 (dot h m α β)) ∧ ∀ a < 16, ∀ (i l : ℕ), l ≤ i → Low i l (∑ α ∈ range (na h m), bd_weight s X h m (min α 1) • ∑ p ∈ range (yg_np (gt_r s X h) a m), outer fun x => e✝ h m a p x α) 46 (sector h m a i l)
    --> E : ∀ a < 16, ∀ (i l : ℕ), l ≤ i → Low i l (gramS s X e✝ a) 30 (dot nT a i l);  z : ℕ
    --> e : test h a n r r' = z;  k : z ≠ 0  ⊢ … ∧ (h < nT → … ≤ ↑z / 1152921504606846976)
    dsimp -zeta only [test] at e
    extract_lets -merge -underBinder parts low C v3 v2 v1 v at e
    --> parts : ℕ → ℕ → ℕ → ℕ;  low : ℕ → ℕ → ℕ;  C v3 v2 v1 v : ℕ → ℕ
    --> e : (if ∀ bd_i < n, 0 < v bd_i ∧ ∑ bd_l ∈ range n, C (bd_i * n + bd_l) * v bd_l ≤ (if bd_i = 0 then r else r') * v bd_i then (if h < nT then ∑ bd_k ∈ range (n * n), C bd_k * C bd_k else 0) + 1 else 0) = z
    subst e
    --> e : ℕ → ℕ → ℕ → ℕ → ℕ → ℕ → ℝ
    --> he : ∀ h < gt_nT s X, ∀ m < 8, ∀ a < 16, ∀ α < wt_na s X 0 h m, ∀ p < yg_np (gt_r s X h) a m, ∀ (i : ℕ), let w := …; e h m a p i α = …
    --> D : ∀ h < nT, ∀ m < 8, (∀ α < na h m, ∀ β ≤ α, Low α β (gramB s X e h m) 30 (dot h m α β)) ∧ ∀ a < 16, ∀ (i l : ℕ), l ≤ i → Low i l (∑ α ∈ range (na h m), bd_weight s X h m (min α 1) • ∑ p ∈ range (yg_np (gt_r s X h) a m), outer fun x => e h m a p x α) 46 (sector h m a i l)
    --> E : ∀ a < 16, ∀ (i l : ℕ), l ≤ i → Low i l (gramS s X e a) 30 (dot nT a i l)
    --> k : (if ∀ bd_i < n, 0 < v bd_i ∧ ∑ bd_l ∈ range n, C (bd_i * n + bd_l) * v bd_l ≤ (if bd_i = 0 then r else r') * v bd_i then (if h < nT then ∑ bd_k ∈ range (n * n), C bd_k * C bd_k else 0) + 1 else 0) ≠ 0
    --> ⊢ … ∧ (h < nT → … ≤ ↑(if ∀ bd_i < n, 0 < v bd_i ∧ ∑ bd_l ∈ range n, C (bd_i * n + bd_l) * v bd_l ≤ (if bd_i = 0 then r else r') * v bd_i then (if h < nT then ∑ bd_k ∈ range (n * n), C bd_k * C bd_k else 0) + 1 else 0) / 1152921504606846976)
    clear_value v
    replace k := (ite_ne_right_iff.1 k).1
    --> k : ∀ bd_i < n, 0 < v bd_i ∧ ∑ bd_l ∈ range n, C (bd_i * n + bd_l) * v bd_l ≤ (if bd_i = 0 then r else r') * v bd_i
    rw [if_pos k]
    --> ⊢ … ∧ (h < nT → … ≤ ↑(… + 1) / 1152921504606846976)
    have c (i) (hi : i ∈ range n) (l) (hl : l ∈ range n) : |M i l| ≤ C (i * n + l) / 2 ^ 30 ∧ (C (l * n + i) / 2 ^ 30 : ℝ) = C (i * n + l) / 2 ^ 30 := by
      rw [mem_range] at hi hl
      --> hi : i < n;  hl : l < n
      simp only [C, mul_comm _ n, Nat.mul_add_div hi.pos, Nat.mul_add_mod, Nat.div_eq_of_lt, Nat.mod_eq_of_lt, hi, hl, add_zero, max_comm l, min_comm l, add_comm (low l l), and_true]
      --> ⊢ |M i l| ≤ ↑(low (max i l) (min i l) + (low i i + low l l) / 4000 + 1) / 2 ^ 30
      exact Low.abs (fun i hi l hl => by convert hM i hi l hl; by_cases e : h < nT <;> simp only [low, dot, parts, hl, e, ↓reduceIte]) (sym ..) hi hl
    refine ⟨fun x => qf_le (v := (v ·)) c fun i hi => (k i (mem_range.1 hi)).imp Nat.cast_pos.2 fun k => ?_, fun e => ?_⟩
    --> x : ℕ → ℝ;  i : ℕ;  hi : i ∈ range n
    --> k : ∑ bd_l ∈ range n, C (i * n + bd_l) * v bd_l ≤ (if i = 0 then r else r') * v i
    --> ⊢ ∑ l ∈ range n, ↑(C (i * n + l)) / 2 ^ 30 * ↑(v l) ≤ ↑(if i = 0 then r else r') / 1073741824 * ↑(v i)
    · simp only [div_mul_eq_mul_div, ← sum_div]; generalize ite (i = 0) r r' = u at k; rify at k; /-> u : ℕ;  k : ∑ x ∈ range n, ↑(C (i * n + x)) * ↑(v x) ≤ ↑u * ↑(v i)  ⊢ (∑ i_1 ∈ range n, ↑(C (i * n + i_1)) * ↑(v i_1)) / 2 ^ 30 ≤ ↑u * ↑(v i) / 1073741824 -/ linear_combination k / 2 ^ 30
    --> he : ∀ h < gt_nT s X, ∀ m < 8, ∀ a < 16, ∀ α < wt_na s X 0 h m, ∀ p < yg_np (gt_r s X h) a m, ∀ (i : ℕ), let w := …; e✝ h m a p i α = …
    --> D : ∀ h < nT, ∀ m < 8, (∀ α < na h m, ∀ β ≤ α, Low α β (gramB s X e✝ h m) 30 (dot h m α β)) ∧ ∀ a < 16, ∀ (i l : ℕ), l ≤ i → Low i l (∑ α ∈ range (na h m), bd_weight s X h m (min α 1) • ∑ p ∈ range (yg_np (gt_r s X h) a m), outer fun x => e✝ h m a p x α) 46 (sector h m a i l)
    --> E : ∀ a < 16, ∀ (i l : ℕ), l ≤ i → Low i l (gramS s X e✝ a) 30 (dot nT a i l);  e : h < nT
    --> ⊢ ∑ i ∈ range n, ∑ l ∈ range n, M i l ^ 2 ≤ ↑((if h < nT then ∑ bd_k ∈ range (n * n), C bd_k * C bd_k else 0) + 1) / 1152921504606846976
    · grw [if_pos e, ← Nat.le_add_right, sum_range_mul]; push_cast [sum_div]
      --> ⊢ … ≤ ∑ x ∈ range n, ∑ i ∈ range n, ↑(C (x * n + i)) * ↑(C (x * n + i)) / 1152921504606846976
      refine sum_le_sum fun i hi => sum_le_sum fun l hl => ?_
      --> i : ℕ;  hi : i ∈ range n;  l : ℕ;  hl : l ∈ range n
      --> ⊢ M i l ^ 2 ≤ ↑(C (i * n + l)) * ↑(C (i * n + l)) / 1152921504606846976
      grw [← sq_abs, (c i hi l hl).1]; /-> ⊢ (↑(C (i * n + l)) / 2 ^ 30) ^ 2 ≤ ↑(C (i * n + l)) * ↑(C (i * n + l)) / 1152921504606846976 -/ linear_combination
  clear_value test dot
  simp only [fro, bd_unit] at hF
  --> hF : ∀ bd_h < nT, (∀ bd_m < 8, test bd_h bd_m (na bd_h bd_m) (bd_rho s X bd_h bd_m 0) (bd_rho s X bd_h bd_m 1) ≠ 0) ∧ ∑ bd_m ∈ range 8, … * (↑(test bd_h bd_m (na bd_h bd_m) (bd_rho s X bd_h bd_m 0) (bd_rho s X bd_h bd_m 1)) / 1152921504606846976) ≤ (c2_fro s X * c2_op s X bd_h) ^ 2
  have B (h hh m hm) := T _ ((hF h hh).1 m hm) (D h hh m hm).1 (fun _ _ => by simp only [gramB, Finset.sum_apply, outer, mul_comm])
  --> B : ∀ h < nT, ∀ m < 8, (∀ (x : ℕ → ℝ), (qf (na h m) x) (gramB s X e h m) ≤ ∑ i ∈ range (na h m), ↑(if i = 0 then bd_rho s X h m 0 else bd_rho s X h m 1) / 1073741824 * x i ^ 2) ∧ (h < nT → ∑ i ∈ range (na h m), ∑ l ∈ range (na h m), gramB s X e h m i l ^ 2 ≤ ↑(test h m (na h m) (bd_rho s X h m 0) (bd_rho s X h m 1)) / 1152921504606846976)
  refine ⟨fun h hh m hm x => ((B h hh m hm).1 x).trans_eq (sum_congr rfl fun i _ => by cases i <;> simp), pos,
    fun h hh => (hF h hh).2.trans' (sum_le_sum fun m hm => mul_le_mul_of_nonneg_left ((B h hh m (mem_range.1 hm)).2 hh) (Nat.cast_nonneg _)), fun a ha x hx => ?_⟩
  --> a : ℕ;  ha : a < 16;  x : ℕ → ℝ;  hx : a = 0 → x 0 = 0
  --> ⊢ (qf (pg_hi s X 3 0 a) x) (gramS s X e a) ≤ ∑ i ∈ range (pg_hi s X 3 0 a), x i ^ 2
  obtain k | k := hT (a / 4) (Nat.div_lt_of_lt_mul ha) _ (a.mod_lt four_pos) <;> rw [Nat.div_add_mod] at k
  --> k : ∑ bd_i ∈ range (pg_hi s X 3 0 a), dot nT a bd_i bd_i ≤ 1073000000
  · refine (gramS_le w0).trans (mul_le_of_le_one_left (by positivity) ?_)
    --> ⊢ ∑ i ∈ range (pg_hi s X 3 0 a), gramS s X e a i i ≤ 1
    grw [sum_le_sum (g := fun i => (dot nT a i i / 1073000000 : ℝ)) fun i _ => by linarith only [le_of_abs_le (E a ha i i le_rfl), (dot nT a i i).cast_nonneg (α := ℝ)], ← sum_div, ← Nat.cast_sum, k]
    --> ⊢ ↑1073000000 / 1073000000 ≤ 1
    norm_num
  --> k : test nT a (pg_hi s X 3 0 a) (if a = 0 then 9223372036854775808 else 1073741824) 1073741824 ≠ 0
  · refine ((T _ k (fun i _ => E a ha i) (fun _ _ => by simp only [gramS, Finset.sum_apply, Pi.smul_apply, outer, mul_comm])).1 x).trans_eq (sum_congr rfl fun i _ => ?_)
    --> i : ℕ;  x✝ : i ∈ range (pg_hi s X 3 0 a)
    --> ⊢ ↑(if i = 0 then if a = 0 then 9223372036854775808 else 1073741824 else 1073741824) / 1073741824 * x i ^ 2 = x i ^ 2
    split_ifs with u v
    --> u : i = 0;  v : a = 0  ⊢ ↑9223372036854775808 / 1073741824 * x i ^ 2 = x i ^ 2
    exacts [by simp [u, hx v], by simp, by simp]

end
end Potts.Rg
end

section -- Ring.Iface
/-! What the strips need of a boundary state (owner: helper5). -/
namespace Potts.Rg
noncomputable section
open Finset Numerics Function BigOperators B1
set_option maxHeartbeats 100000

def BdNorms {s X : ℕ} (P : Bdry (Fast.Sig s X)) : Prop :=
  ∃ o, BdOk (P.f · ·) (fun σ a => if P.s a = σ then 1 else 0) (c2_op s X ·.1) (c2_fro s X * c2_op s X ·.1) (c2_wt s X ·.1) 1 o

end
end Potts.Rg
end

section -- Ring.Bd
/-! `BdNorms` for the witness (owner: helper5). -/
namespace Potts.Rg
noncomputable section
open Finset Numerics Function BigOperators B1
set_option maxHeartbeats 400000

open Young Lift Fast
open Matrix hiding mul_sum sum_mul

variable {s X h m a p i n k α β : ℕ} {g : Witness} {w : ℕ → ℕ → ℕ → ℝ} {σ : Sig s X}

theorem sum_cut {f g : ℕ → ℝ} (e : k ≤ n) (h : ∀ j < k, f j = g j) (z : ∀ j < n, ¬j < k → f j = 0) : ∑ j ∈ range n, f j = ∑ j ∈ range k, g j :=
  (sum_subset_zero_on_sdiff (range_mono e) (by simpa using z) fun j e => (h j (mem_range.1 e)).symm).symm

theorem split_le {I : Type} [Fintype I] {f : I → ℕ → ℝ} {ρ : ℕ → ℝ} {r : ℝ} (h : ∀ y, qf n y (∑ i, outer (f i)) ≤ ∑ α ∈ range n, ρ α * y α ^ 2)
    (k : ∀ α, 0 < ρ α ∧ ρ α < r) (t : ℝ) (x z : I → ℝ) :
    ∑ α ∈ range n, ((t • x + z) ⬝ᵥ (f · α)) ^ 2 ≤ t ^ 2 * ∑ α ∈ range n, r / (r - ρ α) * (x ⬝ᵥ (f · α)) ^ 2 + r * (z ⬝ᵥ z) := by
  choose y hy using fun α => (k α).1.ne'.isUnit.dvd (a := z ⬝ᵥ (f · α))
  --> y : ℕ → ℝ;  hy : ∀ (α : ℕ), (z ⬝ᵥ fun x => f x α) = ρ α * y α
  have e : ∑ α ∈ range n, ρ α * y α ^ 2 = ∑ i, z i * ∑ α ∈ range n, y α * f i α := by
    simp only [sq, ← mul_assoc, ← hy, dotProduct, mul_sum, sum_mul, mul_right_comm _ (y _)]; /-> ⊢ ∑ x ∈ range n, ∑ i, z i * f i x * y x = ∑ x, ∑ x_1 ∈ range n, z x * f x x_1 * y x_1 -/ exact sum_comm
  have := sum_le_sum (s := univ) fun i _ => two_mul_le_add_sq (z i) (∑ α ∈ range n, y α * f i α)
  --> this : ∑ i, 2 * z i * ∑ α ∈ range n, y α * f i α ≤ ∑ i, (z i ^ 2 + (∑ α ∈ range n, y α * f i α) ^ 2)
  replace h := h y
  --> h : (qf n y) (∑ i, outer (f i)) ≤ ∑ α ∈ range n, ρ α * y α ^ 2
  simp only [map_sum, qf_outer, sum_add_distrib, mul_assoc, ← mul_sum, sq (z _)] at h this
  --> h : ∑ x, (∑ i ∈ range n, y i * f x i) ^ 2 ≤ ∑ α ∈ range n, ρ α * y α ^ 2
  --> this : 2 * ∑ i, z i * ∑ α ∈ range n, y α * f i α ≤ ∑ x, z x * z x + ∑ x, (∑ α ∈ range n, y α * f x α) ^ 2
  have r0 := (k 0).1.trans (k 0).2
  --> r0 : 0 < r
  grw [← show ∑ α ∈ range n, ρ α * y α ^ 2 ≤ z ⬝ᵥ z by rw [dotProduct]; linear_combination h + this + 2 * e, mul_sum, mul_sum, ← sum_add_distrib]
  --> ⊢ … ≤ ∑ x_1 ∈ range n, (t ^ 2 * (r / (r - ρ x_1) * (x ⬝ᵥ fun x => f x x_1) ^ 2) + r * (ρ x_1 * y x_1 ^ 2))
  refine sum_le_sum fun α _ => ?_
  --> α : ℕ;  x✝ : α ∈ range n
  --> ⊢ ((t • x + z) ⬝ᵥ fun x => f x α) ^ 2 ≤ t ^ 2 * (r / (r - ρ α) * (x ⬝ᵥ fun x => f x α) ^ 2) + r * (ρ α * y α ^ 2)
  have := sub_pos.2 (k α).2
  --> this : 0 < r - ρ α
  rw [add_dotProduct, smul_dotProduct, hy, smul_eq_mul]; field_simp
  --> ⊢ ((t * x ⬝ᵥ fun x => f x α) + ρ α * y α) ^ 2 * (r - ρ α) ≤ r * (t ^ 2 * (x ⬝ᵥ fun x => f x α) ^ 2 + ρ α * y α ^ 2 * (r - ρ α))
  linear_combination sq_nonneg (t * x ⬝ᵥ (f · α) - (r - ρ α) * y α) |> mul_nonneg (k α).1.le

def ent (s X : ℕ) (g : Witness) (h m a p i α : ℕ) := if i < pg_hi s X 3 0 a then (√(wt_c s a i))⁻¹ * g X 0 h m (pg_row s (gt_r s X h) m a p i) α else 0
def fB (s X : ℕ) (g : Witness) : Blk := fun h m x α => mask s X 3 h m x * fM s g X 0 h m x α
def mB (s X : ℕ) (g : Witness) (w : ℕ → ℕ → ℕ → ℝ) : Blk := fun h m x y => ∑ α ∈ range (wt_na s X 0 h m), w h m α * (fB s X g h m x α * fB s X g h m y α)

theorem form_mB (x) : x ⬝ᵥ Lift.loc (mB s X g w) σ *ᵥ x =
    ∑ m : Fin yg_S, ∑ t, ∑ α ∈ range (wt_na s X 0 σ.1 m), w σ.1 m α * (sl (x ᵥ* rotI σ) m t ⬝ᵥ (fB s X g σ.1 m · α)) ^ 2 := by
  rw [Lift.loc, ← mulVec_mulVec, ← mulVec_mulVec, mulVec_transpose, dotProduct_mulVec, dot_sl]
  --> ⊢ ∑ m, ∑ t, sl (x ᵥ* rotI σ) m t ⬝ᵥ sl ((blk (gt_q s - gt_r s X ↑σ.fst) fun m => mat (pg_nrow s (gt_r s X ↑σ.fst) m) (pg_nrow s (gt_r s X ↑σ.fst) m) (mB s X g w (↑σ.fst) m)) *ᵥ x ᵥ* rotI σ) m t = …
  refine sum_congr rfl fun m _ => sum_congr rfl fun t _ => ?_
  --> m : Fin yg_S;  x✝¹ : m ∈ univ;  t : Tab (gt_q s - gt_r s X ↑σ.fst) ↑m;  x✝ : t ∈ univ
  --> ⊢ sl (x ᵥ* rotI σ) m t ⬝ᵥ sl ((blk (gt_q s - gt_r s X ↑σ.fst) fun m => mat (pg_nrow s (gt_r s X ↑σ.fst) m) (pg_nrow s (gt_r s X ↑σ.fst) m) (mB s X g w (↑σ.fst) m)) *ᵥ x ᵥ* rotI σ) m t = ∑ α ∈ range (wt_na s X 0 ↑σ.fst ↑m), w (↑σ.fst) (↑m) α * (sl (x ᵥ* rotI σ) m t ⬝ᵥ fun x => fB s X g (↑σ.fst) (↑m) (↑x) α) ^ 2
  rw [sl_mulVec]
  --> ⊢ sl (x ᵥ* rotI σ) m t ⬝ᵥ mat (pg_nrow s (gt_r s X ↑σ.fst) ↑m) (pg_nrow s (gt_r s X ↑σ.fst) ↑m) (mB s X g w ↑σ.fst ↑m) *ᵥ sl (x ᵥ* rotI σ) m t = …
  simp only [dotProduct, mulVec, mat_apply, mB, sq, mul_sum, sum_mul, sum_comm (t := range _)]
  --> ⊢ ∑ y ∈ range (wt_na s X 0 ↑σ.fst ↑m), ∑ x_1, ∑ i, sl (x ᵥ* rotI σ) m t x_1 * (w (↑σ.fst) (↑m) y * (fB s X g (↑σ.fst) (↑m) (↑x_1) y * fB s X g (↑σ.fst) (↑m) (↑i) y) * sl (x ᵥ* rotI σ) m t i) = ∑ x_1 ∈ range (wt_na s X 0 ↑σ.fst ↑m), ∑ x_2, ∑ i, w (↑σ.fst) (↑m) x_1 * (sl (x ᵥ* rotI σ) m t i * fB s X g (↑σ.fst) (↑m) (↑i) x_1 * (sl (x ᵥ* rotI σ) m t x_2 * fB s X g (↑σ.fst) (↑m) (↑x_2) x_1))
  exact sum_congr rfl fun _ _ => sum_congr rfl fun _ _ => sum_congr rfl fun _ _ => by ring

variable (H : Lift.Cls s X)
include H

theorem fB_row (hh : h < gt_nT s X) (hm : m < yg_S) (ha : a < yg_S) (hp : p < yg_np (gt_r s X h) a m) (hi : i < wt_nI s a) :
    fB s X g h m (pg_row s (gt_r s X h) m a p i) = ent s X g h m a p i := by
  ext; /-> ⊢ fB s X g h m (pg_row s (gt_r s X h) m a p i) x✝ = ent s X g h m a p i x✝ -/ simp [fB, ent, mask, fM, atKey, pg_a, pg_i, pg_h, pg_lo, H.row_dec (H.arT hh) hm ha hp hi]

theorem sum_loc (M) : ∑ σ : Sig s X, Lift.loc M σ = blk _ fun a => mat _ _ fun i l => (yg_dim (gt_q s) a : ℝ)⁻¹ * ∑ h ∈ range (gt_nT s X), ∑ m ∈ range yg_S,
    Lift.mult (gt_q s) (gt_r s X h) m * ∑ p ∈ range (yg_np (gt_r s X h) a m), M h m (pg_row s (gt_r s X h) m a p i) (pg_row s (gt_r s X h) m a p l) := by
  ext ⟨a, i, t⟩ ⟨b, l, u⟩
  --> a : Fin yg_S;  i : Fin (wt_nI s ↑a);  t : Tab (gt_q s) ↑a;  b : Fin yg_S;  l : Fin (wt_nI s ↑b)
  --> u : Tab (gt_q s) ↑b
  --> ⊢ (∑ σ, loc M σ) ⟨a, (i, t)⟩ ⟨b, (l, u)⟩ = blk (gt_q s) (fun a => …) ⟨a, (i, t)⟩ ⟨b, (l, u)⟩
  simp only [Matrix.sum_apply, H.loc_apply, Fintype.sum_sigma]
  --> ⊢ ∑ x, ∑ x_1, pair x_1 (↑a) (↑b) (fun m j k => M (↑x) m (pg_row s (gt_r s X ↑x) m (↑a) j ↑i) (pg_row s (gt_r s X ↑x) m (↑b) k ↑l)) t u = …
  simp only [Lift.sum_pair (H.qrT (Fin.is_lt _)) a.2 b.2]
  --> ⊢ (∑ x, if ↑a = ↑b ∧ ↑t = ↑u then (∑ m ∈ range yg_S, ↑(mult (gt_q s) (gt_r s X ↑x) m) * ∑ j ∈ range (yg_np (gt_r s X ↑x) (↑a) m), M (↑x) m … (pg_row s (gt_r s X ↑x) m (↑b) j ↑l)) / ↑(yg_dim (gt_q s) ↑a) else 0) = …
  obtain ne | rfl := ne_or_eq a b
  --> ne : a ≠ b
  · simp [blk_apply_ne, ne, Fin.val_inj]
  --> l : Fin (wt_nI s ↑a);  u : Tab (gt_q s) ↑a
  --> ⊢ (∑ x, if ↑a = ↑a ∧ ↑t = ↑u then (∑ m ∈ range yg_S, ↑(mult (gt_q s) (gt_r s X ↑x) m) * ∑ j ∈ range (yg_np (gt_r s X ↑x) (↑a) m), M (↑x) m … (pg_row s (gt_r s X ↑x) m (↑a) j ↑l)) / ↑(yg_dim (gt_q s) ↑a) else 0) = blk (gt_q s) … ⟨a, (i, t)⟩ ⟨a, (l, u)⟩
  · simp [sum_range (n := gt_nT s X), div_eq_inv_mul, ← mul_sum]

theorem bdNorms (F : Facts_RgBd) (has : c2_has s ≠ 0) (hX : X < 2) {G strip height} (ok : bdClass s G strip height X = 1)
    (hg : ∀ h < gt_nT s X, ∀ m < 8, ∀ a < 16, ∀ α < wt_na s X 0 h m, ∀ p < yg_np (gt_r s X h) a m, ∀ i < wt_nI s a,
      let w := G (strip X 0 h m α a + i * yg_np (gt_r s X h) a m + p)
      g X 0 h m (pg_row s (gt_r s X h) m a p i) α = if i < height X 0 h m α a then fx_sg w * (w / 2 : ℕ) / 2 ^ 62 else 0) :
    BdNorms ((Cert.wit s g).bdry X) := by
  obtain ⟨n0, d0, A, B⟩ := (F.size s H.hs X hX).resolve_left has
  --> n0 : 0 < wt_nI s 0;  d0 : yg_dim (gt_q s) 0 = 1;  A : ∀ a < yg_S, a < 16 ∨ wt_nI s a = 0
  --> B : ∀ h < gt_nT s X, (∀ m < yg_S, m < 8 ∨ wt_na s X 0 h m = 0) ∧ 0 ≤ c2_wt s X h ∧ ∀ m < 8, ∀ e < 2, 0 < bd_rho s X h m e ∧ ↑(bd_rho s X h m e) / 1073741824 < c2_op s X h
  have S := H.space.size.1
  --> S : 32 ≤ yg_S
  have q := H.net.view.2.2 s H.hs
  --> q : 29 ≤ gt_q s ∧ gt_q s < 31 ∧ ∀ X < 2, ∀ v < 4, ∀ h < gt_nT s X, ∀ i < gt_ar s X v h, gt_pos s X v h i < gt_r s X h
  have S8 : 8 ≤ yg_S := by omega
  have S16 : 16 ≤ yg_S := by omega
  have hi {a} : pg_hi s X 3 0 a ≤ wt_nI s a := min_le_left ..
  have ρ {h m j} (hh hm hj) := (B h hh).2.2 m hm j hj
  --> ρ : ∀ {h m j : ℕ}, h < gt_nT s X → m < 8 → j < 2 → 0 < bd_rho s X h m j ∧ ↑(bd_rho s X h m j) / 1073741824 < c2_op s X h
  have na {h m} (hh hm) := ((B h hh).1 m hm).resolve_left
  --> na : ∀ {h m : ℕ}, h < gt_nT s X → m < yg_S → ¬m < 8 → wt_na s X 0 h m = 0
  have K : Grams s X (ent s X g) := grams (fun h hh m hm j hj => by
      --> h : ℕ;  hh : h < gt_nT s X;  m : ℕ;  hm : m < 8;  j : ℕ;  hj : j < 2  ⊢ 0 ≤ bd_weight s X h m j
      have := sub_pos.2 (ρ hh hm hj).2
      --> this : 0 < c2_op s X h - ↑(bd_rho s X h m j) / 1073741824
      unfold bd_weight bd_factor; positivity [(B h hh).2.1, (ρ hh hm hj).2.trans_le' (c := 0) (by positivity)]) ok
    (fun a ha => (lv_sh H.young (by omega) q.2.1 (ha.trans_le S16)).pos) fun h hh m hm a ha α hα p hp i => by
      --> h : ℕ;  hh : h < gt_nT s X;  m : ℕ;  hm : m < 8;  a : ℕ;  ha : a < 16;  α : ℕ
      --> hα : α < wt_na s X 0 h m;  p : ℕ;  hp : p < yg_np (gt_r s X h) a m;  i : ℕ
      --> ⊢ have w := G (strip X 0 h m α a + i * yg_np (gt_r s X h) a m + p); ent s X g h m a p i α = if i < min (height X 0 h m α a) (pg_hi s X 3 0 a) then (√(wt_c s a i))⁻¹ * (fx_sg w * ↑(w / 2) / 2 ^ 62) else 0
      by_cases k : i < pg_hi s X 3 0 a <;> simp only [ent, k, lt_min_iff, and_true, and_false, ↓reduceIte]
      --> k : i < pg_hi s X 3 0 a
      --> ⊢ (√(wt_c s a i))⁻¹ * g X 0 h m (pg_row s (gt_r s X h) m a p i) α = if i < height X 0 h m α a then (√(wt_c s a i))⁻¹ * (fx_sg (G …) * ↑(G (strip X 0 h m α a + i * yg_np (gt_r s X h) a m + p) / 2) / 2 ^ 62) else 0
      rw [hg h hh m hm a ha α hα p hp i (k.trans_le hi), mul_ite_zero]
  clear ok hg
  have C {h m} (hh : h < gt_nT s X) (hm : m < yg_S) : ∑ x ∈ range (pg_nrow s (gt_r s X h) m), outer (fB s X g h m x) = gramB s X (ent s X g) h m := by
    ext; simp only [gramB, Finset.sum_apply, H.sum_row (H.arT hh) hm, sum_comm (s := range (yg_np ..))]
    --> ⊢ ∑ x ∈ range yg_S, ∑ y ∈ range (wt_nI s x), ∑ x_1 ∈ range (yg_np (gt_r s X h) x m), outer (fB s X g h m (pg_row s (gt_r s X h) m x x_1 y)) x✝¹ x✝ = ∑ x ∈ range 16, ∑ x_1 ∈ range (pg_hi s X 3 0 x), ∑ c ∈ range (yg_np (gt_r s X h) x m), outer (ent s X g h m x c x_1) x✝¹ x✝
    refine sum_cut S16 (fun a ha => ?_) fun a ha k => by rw [(A a ha).resolve_left k, sum_range_zero]
    --> a : ℕ;  ha : a < 16
    --> ⊢ ∑ y ∈ range (wt_nI s a), ∑ x ∈ range (yg_np (gt_r s X h) a m), outer (fB s X g h m (pg_row s (gt_r s X h) m a x y)) x✝¹ x✝ = ∑ x ∈ range (pg_hi s X 3 0 a), ∑ c ∈ range (yg_np (gt_r s X h) a m), outer (ent s X g h m a c x) x✝¹ x✝
    simp +contextual only [fB_row H hh hm (ha.trans_le S16), ← mem_range]
    --> ⊢ ∑ x ∈ range (wt_nI s a), ∑ x_1 ∈ range (yg_np (gt_r s X h) a m), outer (ent s X g h m a x_1 x) x✝¹ x✝ = ∑ x ∈ range (pg_hi s X 3 0 a), ∑ x_1 ∈ range (yg_np (gt_r s X h) a m), outer (ent s X g h m a x_1 x) x✝¹ x✝
    exact sum_cut hi (fun _ _ => rfl) fun _ _ k => by simp [outer, ent, k]
  have cut {h m} (hh : h < gt_nT s X) (hm : m < yg_S) (f : ℕ → ℝ) : ∑ α ∈ range (pg_nrow s (gt_r s X h) m), mask s X 0 h m α ^ 2 * f α = ∑ α ∈ range (wt_na s X 0 h m), f α := by
    refine sum_cut ((H.space.size.2 m hm s H.hs).2.2.2 X H.hX 0 two_pos h hh) ?_ ?_ <;> simp +contextual [mask, atKey, pg_lo, pg_hi, pg_h, pg_a, pg_i, -not_lt]
  have f (σ : Sig s X) : (Cert.wit s g).f X X σ = Lift.loc (fun h m x α => fB s X g h m x α * mask s X 0 h m α) σ := by
    simp only [Cert.wit, Cert.ff, sp_d, show (X + X) % 2 = 0 by omega, ← Cert.mask_eq (e := 3) H (by omega) σ, H.dia_mul, H.mul_dia, fB]
  have fib (σ) (φ : Sig s X × Rows s → ℝ) : ∑ a, (if a.1 = σ then 1 else 0) * φ a = ∑ a, φ (σ, a) := by simp [Fintype.sum_prod_type_right]
  obtain ⟨o, ho⟩ := Fintype.card_eq_one_iff.1 ((Eng.card_Tab H.young (by omega) q.2.1 (by omega)).trans d0)
  --> o : Tab (gt_q s) 0;  ho : ∀ (y : Tab (gt_q s) 0), y = o
  refine ⟨⟨⟨0, by omega⟩, ⟨0, n0⟩, o⟩, fun σ => ⟨psd_gram _, fun _ => by positivity,
    mul_nonneg K.pos ((ρ (m := 0) σ.1.2 (by omega) two_pos).2.le.trans' (by positivity)), nofun, nofun, fun _ => (K.fro _ σ.1.2).trans_eq' (.symm ?_)⟩,
    fun x hx => ⟨fun σ => x ⬝ᵥ Lift.loc (mB s X g fun h m α => bd_factor s X h m (min α 1)) σ *ᵥ x, ?_, fun σ t z => ?_⟩⟩
  --> σ : Sig s X;  x✝ : 2 = 2
  --> ⊢ (form ((B1.gram fun x1 x2 => ((Cert.wit s g).bdry X).f x1 x2) * B1.gram fun x1 x2 => ((Cert.wit s g).bdry X).f x1 x2) (fun a => if ((Cert.wit s g).bdry X).s a = σ then 1 else 0) fun a => if ((Cert.wit s g).bdry X).s a = σ then 1 else 0) = ∑ m ∈ range 8, ↑(yg_dim (gt_q s - gt_r s X ↑σ.fst) m) * ∑ α ∈ range (wt_na s X 0 (↑σ.fst) m), ∑ β ∈ range (wt_na s X 0 (↑σ.fst) m), gramB s X (ent s X g) (↑σ.fst) m α β ^ 2
  · simp only [B1.form, mul_right_comm _ _ (ite ..)]
    --> ⊢ ∑ x, ∑ x_1, ((if x.1 = σ then 1 else 0) * if x_1.1 = σ then 1 else 0) * ((B1.gram fun x1 x2 => Cert.wide ((Cert.wit s g).f X X) x1 x2) * B1.gram fun x1 x2 => Cert.wide ((Cert.wit s g).f X X) x1 x2) x x_1 = …
    simp only [mul_assoc, ← mul_sum, fib]
    --> ⊢ ∑ a, ∑ a_1, … (σ, a) (σ, a_1) = …
    refine (show _ = let F := (Cert.wit s g).f X X σ; (Fᵀ * F * (Fᵀ * F)ᵀ).trace from rfl).trans ?_
    --> ⊢ (let F := (Cert.wit s g).f X X σ; (Fᵀ * F * (Fᵀ * F)ᵀ).trace) = …
    simp only [f, loc_t, H.loc_mul]
    --> ⊢ trace (loc (fun h m x y => ∑ z ∈ range (pg_nrow s (gt_r s X h) m), (∑ z_1 ∈ range (pg_nrow s (gt_r s X h) m), fB s X g h m z_1 x * mask s X 0 h m x * (fB s X g h m z_1 z * mask s X 0 h m z)) * ∑ z_1 ∈ range (pg_nrow s (gt_r s X h) m), fB s X g h m z_1 y * mask s X 0 h m y * (fB s X g h m z_1 z * mask s X 0 h m z)) σ) = …
    have := (H.qrT σ.1.2).bd
    --> this : 29 ≤ gt_q s ∧ gt_q s < 31 ∧ gt_r s X ↑σ.fst < 10
    rw [Lift.loc, trace_mul_cycle, (H.orth_rotI _).2, one_mul, Eng.trace_blk H.young (by omega) (by omega)]
    refine .trans (sum_congr rfl fun m hm => congrArg _ ?_) (sum_cut S8 (fun _ _ => rfl) fun m hm k => by simp [na σ.1.2 hm k])
    --> m : ℕ;  hm : m ∈ range yg_S  ⊢ (long)
    rw [mem_range] at hm
    --> hm : m < yg_S  ⊢ (long)
    simp only [← cut σ.1.2 hm, ← C σ.1.2 hm, mul_sum, ← mul_pow, Finset.sum_apply, outer]
    rw [sum_range]; dsimp only [trace, Matrix.diag, mat_apply]
    exact sum_congr rfl fun _ _ => sum_congr rfl fun _ _ => ((sq _).trans (mul_sum ..)).symm.trans (congrArg (· ^ 2) (sum_congr rfl fun _ _ => by ring))
  --> x : ((Cert.wit s g).bdry X).I → ℝ;  hx : x ⟨⟨0, ⋯⟩, (⟨0, n0⟩, o)⟩ = 0
  --> ⊢ ∑ σ, c2_wt s X ↑σ.fst * (fun σ => x ⬝ᵥ loc (mB s X g fun h m α => bd_factor s X h m (min α 1)) σ *ᵥ x) σ ≤ 1 * ∑ i, x i ^ 2
  · simp only [← smul_eq_mul (c2_wt ..), ← dotProduct_smul, ← smul_mulVec, ← dotProduct_sum, ← sum_mulVec, loc_smul]
    --> ⊢ x ⬝ᵥ (∑ i, loc (fun h m x y => c2_wt s X ↑i.fst • mB s X g (fun h m α => bd_factor s X h m (min α 1)) h m x y) i) *ᵥ x ≤ 1 * ∑ i, x i ^ 2
    erw [sum_loc H fun h m x y => c2_wt s X h * mB s X g _ h m x y]
    --> ⊢ x ⬝ᵥ (blk (gt_q s) fun a => mat (wt_nI s a) (wt_nI s a) fun i l => (↑(yg_dim (gt_q s) a))⁻¹ * ∑ h ∈ range (gt_nT s X), ∑ m ∈ range yg_S, ↑(mult (gt_q s) (gt_r s X h) m) * ∑ p ∈ range (yg_np (gt_r s X h) a m), c2_wt s X h * mB s X g … h m (pg_row s (gt_r s X h) m a p i) (pg_row s (gt_r s X h) m a p l)) *ᵥ x ≤ 1 * ∑ i, x i ^ 2
    simp only [sq, one_mul, ← dotProduct.eq_1 x, dot_sl, sl_mulVec]
    --> ⊢ ∑ x_1, ∑ x_2, sl x x_1 x_2 ⬝ᵥ (mat (wt_nI s ↑x_1) (wt_nI s ↑x_1) fun i l => (↑(yg_dim (gt_q s) ↑x_1))⁻¹ * ∑ h ∈ range (gt_nT s X), ∑ m ∈ range yg_S, ↑(mult (gt_q s) (gt_r s X h) m) * ∑ p ∈ range (yg_np (gt_r s X h) (↑x_1) m), c2_wt s X h * mB s X g … h m (pg_row s (gt_r s X h) m (↑x_1) p i) (pg_row s (gt_r s X h) m (↑x_1) p l)) *ᵥ sl x x_1 x_2 ≤ ∑ m, ∑ t, sl x m t ⬝ᵥ sl x m t
    refine sum_le_sum fun ⟨a, ha⟩ _ => sum_le_sum fun t _ => ?_
    --> x✝² : Fin yg_S;  a : ℕ;  ha : a < yg_S;  x✝¹ : ⟨a, ha⟩ ∈ univ;  t : Tab (gt_q s) ↑⟨a, ha⟩
    --> x✝ : t ∈ univ
    --> ⊢ sl x ⟨a, ha⟩ t ⬝ᵥ (mat (wt_nI s ↑⟨a, ha⟩) (wt_nI s ↑⟨a, ha⟩) fun i l => (↑(yg_dim (gt_q s) ↑⟨a, ha⟩))⁻¹ * ∑ h ∈ range (gt_nT s X), ∑ m ∈ range yg_S, ↑(mult (gt_q s) (gt_r s X h) m) * ∑ p ∈ range (yg_np (gt_r s X h) (↑⟨a, ha⟩) m), c2_wt s X h * mB s X g … h m (pg_row s (gt_r s X h) m (↑⟨a, ha⟩) p i) (pg_row s (gt_r s X h) m (↑⟨a, ha⟩) p l)) *ᵥ sl x ⟨a, ha⟩ t ≤ sl x ⟨a, ha⟩ t ⬝ᵥ sl x ⟨a, ha⟩ t
    obtain ⟨y, hy⟩ := Fin.val_injective.surjective_comp_right (sl x ⟨a, ha⟩ t)
    --> y : ℕ → ℝ;  hy : (fun g => g ∘ Fin.val) y = sl x ⟨a, ha⟩ t
    suffices qf (wt_nI s a) y (gramS s X (ent s X g) a) ≤ ∑ i ∈ range (wt_nI s a), y i ^ 2 by
      --> this : (qf (wt_nI s a) y) (gramS s X (ent s X g) a) ≤ ∑ i ∈ range (wt_nI s a), y i ^ 2
      simp only [qf, LinearMap.coe_mk, AddHom.coe_mk, sum_range (n := wt_nI s a), sq, ← mul_sum, ← hy] at this ⊢
      --> this : ∑ i, y ↑i * ∑ i_1, gramS s X (ent s X g) a ↑i ↑i_1 * y ↑i_1 ≤ ∑ i, y ↑i * y ↑i
      --> ⊢ y ∘ Fin.val ⬝ᵥ (mat (wt_nI s a) (wt_nI s a) fun i l => (↑(yg_dim (gt_q s) a))⁻¹ * ∑ x ∈ range (gt_nT s X), ∑ x_1 ∈ range yg_S, ↑(mult (gt_q s) (gt_r s X x) x_1) * (c2_wt s X x * ∑ i_1 ∈ range (yg_np (gt_r s X x) a x_1), mB s X g … x x_1 (pg_row s (gt_r s X x) x_1 a i_1 i) (pg_row s (gt_r s X x) x_1 a i_1 l))) *ᵥ y ∘ Fin.val ≤ y ∘ Fin.val ⬝ᵥ y ∘ Fin.val
      refine this.trans_eq' (sum_congr rfl fun i _ => congrArg _ (sum_congr rfl fun l _ => congrArg (· * _) ?_))
      --> i : Fin (wt_nI s a);  x✝¹ : i ∈ univ;  l : Fin (wt_nI s a);  x✝ : l ∈ univ
      --> ⊢ gramS s X (ent s X g) a ↑i ↑l = (fun j => mat (wt_nI s a) (wt_nI s a) (fun i l => …) i j) l
      simp only [gramS, Finset.sum_apply, Pi.smul_apply, smul_eq_mul, mat_apply, mB]
      refine congrArg _ (sum_congr rfl fun h hh => .symm (sum_cut S8 (fun m hm => ?_) fun m hm k => by simp [na (mem_range.1 hh) hm k]))
      --> h : ℕ;  hh : h ∈ range (gt_nT s X);  m : ℕ;  hm : m < 8
      --> ⊢ ↑(mult (gt_q s) (gt_r s X h) m) * (c2_wt s X h * ∑ i_1 ∈ range (yg_np (gt_r s X h) a m), ∑ x ∈ range (wt_na s X 0 h m), bd_factor s X h m (min x 1) * (fB s X g h m (pg_row s (gt_r s X h) m a i_1 ↑i) x * fB s X g h m (pg_row s (gt_r s X h) m a i_1 ↑l) x)) = ∑ x ∈ range (wt_na s X 0 h m), bd_weight s X h m (min x 1) * ∑ c ∈ range (yg_np (gt_r s X h) a m), outer (fun x_1 => ent s X g h m a c x_1 x) ↑i ↑l
      simp only [mul_sum]; rw [sum_comm]
      --> ⊢ ∑ y ∈ range (wt_na s X 0 h m), ∑ x ∈ range (yg_np (gt_r s X h) a m), ↑(mult (gt_q s) (gt_r s X h) m) * (c2_wt s X h * (bd_factor s X h m (min y 1) * (fB s X g h m (pg_row s (gt_r s X h) m a x ↑i) y * fB s X g h m (pg_row s (gt_r s X h) m a x ↑l) y))) = ∑ x ∈ range (wt_na s X 0 h m), ∑ i_1 ∈ range (yg_np (gt_r s X h) a m), bd_weight s X h m (min x 1) * outer (fun x_1 => ent s X g h m a i_1 x_1 x) ↑i ↑l
      refine sum_congr rfl fun _ _ => sum_congr rfl fun _ hp => ?_
      --> x✝¹ : x✝² ∈ range (wt_na s X 0 h m);  hp : x✝ ∈ range (yg_np (gt_r s X h) a m)
      --> ⊢ ↑(mult (gt_q s) (gt_r s X h) m) * (c2_wt s X h * (bd_factor s X h m (min x✝² 1) * (fB s X g h m (pg_row s (gt_r s X h) m a x✝ ↑i) x✝² * fB s X g h m (pg_row s (gt_r s X h) m a x✝ ↑l) x✝²))) = bd_weight s X h m (min x✝² 1) * outer (fun x => ent s X g h m a x✝ x x✝²) ↑i ↑l
      simp only [fB_row H (mem_range.1 hh) (hm.trans_le S8) ha (mem_range.1 hp) (Fin.is_lt _), outer, bd_weight, Lift.mult, mul_assoc]
    obtain k | k := (A a ha).symm
    --> k : wt_nI s a = 0
    · simp [k, qf]
    --> k : a < 16
    refine ((K.sec a k y ?_).trans (sum_mono_set_of_nonneg (fun _ => sq_nonneg _) (range_mono hi))).trans_eq' ?_
    --> ⊢ a = 0 → y 0 = 0
    · rintro rfl; cases ho t; /-> ha : 0 < yg_S;  x✝¹ : ⟨0, ha⟩ ∈ univ;  k : 0 < 16;  x✝ : o ∈ univ;  hy : (fun g => g ∘ Fin.val) y = sl x ⟨0, ha⟩ o -/ exact (congrFun hy ⟨0, n0⟩).trans hx
    --> ⊢ (qf (pg_hi s X 3 0 a) y) (gramS s X (ent s X g) a) = (qf (wt_nI s a) y) (gramS s X (ent s X g) a)
    have e (h m p α) := sum_cut (f := fun i => y i * ent s X g h m a p i α) (@hi a) (fun _ _ => rfl) fun _ _ k => by simp [ent, k]
    --> e : ∀ (h m p α : ℕ), ∑ j ∈ range (wt_nI s a), y j * ent s X g h m a p j α = ∑ j ∈ range (pg_hi s X 3 0 a), y j * ent s X g h m a p j α
    simp only [gramS, map_sum, map_smul, qf_outer, e]
  --> x : ((Cert.wit s g).bdry X).I → ℝ;  hx : x ⟨⟨0, ⋯⟩, (⟨0, n0⟩, o)⟩ = 0;  σ : Sig s X;  t : ℝ
  --> z : ((Cert.wit s g).bdry X).I → ℝ
  --> ⊢ ∑ a, (if ((Cert.wit s g).bdry X).s a = σ then 1 else 0) * (∑ i, ((Cert.wit s g).bdry X).f i a * (t * x i + z i)) ^ 2 ≤ t ^ 2 * (fun σ => x ⬝ᵥ loc (mB s X g fun h m α => bd_factor s X h m (min α 1)) σ *ᵥ x) σ + c2_op s X ↑σ.fst * ∑ i, z i ^ 2
  · rw [fib]
    --> ⊢ ∑ a, (∑ i, ((Cert.wit s g).bdry X).f i (σ, a) * (t * x i + z i)) ^ 2 ≤ …
    refine .trans_eq' (b := (t • x + z) ⬝ᵥ Lift.loc (mB s X g 1) σ *ᵥ (t • x + z)) ?_ ?_
    --> ⊢ (t • x + z) ⬝ᵥ loc (mB s X g 1) σ *ᵥ (t • x + z) ≤ …
    · rw [show ∑ i, z i ^ 2 = z ᵥ* rotI σ ⬝ᵥ z ᵥ* rotI σ by
        rw [← dotProduct_mulVec, mulVec_vecMul, (H.orth_rotI σ).1, one_mulVec]; simp only [sq]; /-> ⊢ ∑ x, z x * z x = z ⬝ᵥ z -/ rfl]
      --> ⊢ … ≤ … + c2_op s X ↑σ.fst * z ᵥ* rotI σ ⬝ᵥ z ᵥ* rotI σ
      simp only [form_mB]
      --> ⊢ ∑ m, ∑ t_1, ∑ α ∈ range (wt_na s X 0 ↑σ.fst ↑m), 1 (↑σ.fst) (↑m) α * (sl ((t • x + z) ᵥ* rotI σ) m t_1 ⬝ᵥ fun x => fB s X g (↑σ.fst) (↑m) (↑x) α) ^ 2 ≤ t ^ 2 * ∑ m, ∑ t, ∑ α ∈ range (wt_na s X 0 ↑σ.fst ↑m), bd_factor s X (↑σ.fst) (↑m) (min α 1) * (sl (x ᵥ* rotI σ) m t ⬝ᵥ fun x => fB s X g (↑σ.fst) (↑m) (↑x) α) ^ 2 + …
      simp only [dot_sl, mul_sum univ, ← sum_add_distrib, add_vecMul, smul_vecMul, Pi.one_apply, one_mul]
      --> ⊢ ∑ x_1, ∑ x_2, ∑ x_3 ∈ range (wt_na s X 0 ↑σ.fst ↑x_1), (sl (t • x ᵥ* rotI σ + z ᵥ* rotI σ) x_1 x_2 ⬝ᵥ fun x => fB s X g (↑σ.fst) (↑x_1) (↑x) x_3) ^ 2 ≤ ∑ x_1, ∑ x_2, (t ^ 2 * ∑ α ∈ range (wt_na s X 0 ↑σ.fst ↑x_1), bd_factor s X (↑σ.fst) (↑x_1) (min α 1) * (sl (x ᵥ* rotI σ) x_1 x_2 ⬝ᵥ fun x => fB s X g (↑σ.fst) (↑x_1) (↑x) α) ^ 2 + c2_op s X ↑σ.fst * sl (z ᵥ* rotI σ) x_1 x_2 ⬝ᵥ sl (z ᵥ* rotI σ) x_1 x_2)
      refine sum_le_sum fun m _ => sum_le_sum fun u _ => ?_
      --> m : Fin yg_S;  x✝¹ : m ∈ univ;  u : Tab (gt_q s - gt_r s X ↑σ.fst) ↑m;  x✝ : u ∈ univ
      --> ⊢ ∑ x_1 ∈ range (wt_na s X 0 ↑σ.fst ↑m), (sl (t • x ᵥ* rotI σ + z ᵥ* rotI σ) m u ⬝ᵥ fun x => fB s X g (↑σ.fst) (↑m) (↑x) x_1) ^ 2 ≤ t ^ 2 * ∑ α ∈ range (wt_na s X 0 ↑σ.fst ↑m), bd_factor s X (↑σ.fst) (↑m) (min α 1) * (sl (x ᵥ* rotI σ) m u ⬝ᵥ fun x => fB s X g (↑σ.fst) (↑m) (↑x) α) ^ 2 + c2_op s X ↑σ.fst * sl (z ᵥ* rotI σ) m u ⬝ᵥ sl (z ᵥ* rotI σ) m u
      have r {m} (hm : m < 8) (α) := (ρ (j := min α 1) σ.1.2 hm (by omega)).imp_left fun k => div_pos (Nat.cast_pos.2 k) (show (0 : ℝ) < 1073741824 by simp)
      --> r : ∀ {m : ℕ}, m < 8 → ∀ (α : ℕ), 0 < ↑(bd_rho s X (↑σ.fst) m (min α 1)) / 1073741824 ∧ ↑(bd_rho s X (↑σ.fst) m (min α 1)) / 1073741824 < c2_op s X ↑σ.fst
      by_cases hm : m.1 < 8
      --> hm : ↑m < 8
      · exact split_le (by rw [← sum_range fun x => outer (fB s X g _ _ x), C σ.1.2 m.2]; exact K.op _ σ.1.2 m hm) (r hm) t _ _
      --> hm : ¬↑m < 8
      · simpa [na σ.1.2 m.2 hm] using mul_nonneg ((@r 0 (by omega) 0).elim lt_trans).le (dot_self_nonneg _)
    --> ⊢ (t • x + z) ⬝ᵥ loc (mB s X g 1) σ *ᵥ (t • x + z) = …
    suffices Lift.loc (mB s X g 1) σ = (Cert.wit s g).f X X σ * ((Cert.wit s g).f X X σ)ᵀ by
      --> this : loc (mB s X g 1) σ = (Cert.wit s g).f X X σ * ((Cert.wit s g).f X X σ)ᵀ
      rw [this, ← mulVec_mulVec, mulVec_transpose, dotProduct_mulVec]; simp only [sq, mul_comm _ (_ + _)]; /-> ⊢ (t • x + z) ᵥ* (Cert.wit s g).f X X σ ⬝ᵥ (t • x + z) ᵥ* (Cert.wit s g).f X X σ = ∑ x_1, (∑ x_2, (t * x x_2 + z x_2) * Cert.wide ((Cert.wit s g).f X X) x_2 (σ, x_1)) * ∑ x_2, (t * x x_2 + z x_2) * Cert.wide ((Cert.wit s g).f X X) x_2 (σ, x_1) -/ rfl
    rw [f, loc_t, H.loc_mul]
    --> ⊢ loc (mB s X g 1) σ = loc (fun h m x y => ∑ z ∈ range (pg_nrow s (gt_r s X h) m), fB s X g h m x z * mask s X 0 h m z * (fB s X g h m y z * mask s X 0 h m z)) σ
    exact loc_congr fun m hm _ _ _ _ => (cut σ.1.2 hm _).symm.trans (sum_congr rfl fun _ _ => by dsimp; /-> m : ℕ;  hm : m < yg_S;  x✝⁴ : x✝⁵ < pg_nrow s (gt_r s X ↑σ.fst) m;  x✝² : x✝³ < pg_nrow s (gt_r s X ↑σ.fst) m;  x✝ : x✝¹ ∈ range (pg_nrow s (gt_r s X ↑σ.fst) m)  ⊢ mask s X 0 (↑σ.fst) m x✝¹ ^ 2 * (1 * (fB s X g (↑σ.fst) m x✝⁵ x✝¹ * fB s X g (↑σ.fst) m x✝³ x✝¹)) = fB s X g (↑σ.fst) m x✝⁵ x✝¹ * mask s X 0 (↑σ.fst) m x✝¹ * (fB s X g (↑σ.fst) m x✝³ x✝¹ * mask s X 0 (↑σ.fst) m x✝¹) -/ ring)

end
end Potts.Rg
end

section -- Fast.Main
/-! What `fa_all` proves (helper5). -/
namespace Potts.Fast
noncomputable section
open Numerics Finset

theorem Mach.Ok.sound {M : Mach} (H : M.Ok) : |Fast.stat (wit M.s M.G) M.dr M.J M.rep M.test - M.stat 1 / 2| ≤ M.stat 1 / 2 :=
  H.stat_le fun _ hh _ => listed (H.job.2.1 ▸ H.toCtx) H.job.1 H.job.2.2 (fun _ h => H.engine (H.nz ▸ h)) hh

theorem stop_le {J} {u f : ℕ → ℕ} (h : ∀ k, u k = if k = 0 then 0 else u (k - 1) + if ts_ok J (k - 1) (u (k - 1)) = 1 then ts_skip J else f (k - 1))
    (ok : ts_ok J (ts_reps J) (u (ts_reps J)) ≠ 0) : ∃ n ≤ ts_reps J, ts_ok J n (∑ t ∈ range n, f t) = 1 := by
  replace ok : ts_ok .. = 1 := if_pos (ite_ne_right_iff.1 ok).1
  obtain ⟨n, a, b⟩ := Nat.findX (p := fun n => ts_ok J n (u n) = 1) ⟨_, ok⟩
  --> n : ℕ;  a : ts_ok J n (u n) = 1;  b : ∀ m < n, ¬ts_ok J m (u m) = 1
  have e := sum_range_induction f u (h 0) n fun k l => by simpa [b k l] using h (k + 1)
  --> e : ∑ k ∈ range n, f k = u n
  exact ⟨n, le_of_not_gt (b _ · ok), e ▸ a⟩

variable {dr : Chance.Draw} {s : ℕ}

@[irreducible] def decoded (s : ℕ) : ℕ → ℕ := upto_G% fa_inst dr s

set_option maxRecDepth 9999 in
theorem inst_ok (ctx : Ctx s) (h : fa_inst dr s = 0) : (c2_has s = 0 ∨ ∀ X < 2, Rg.bdClass s (decoded s) (rw_strip s) (rw_height s) X = 1) ∧
    ∀ J < ts_n, ts_s J = s → JobOk (wit s (decoded s)) dr J := by
  open_lets h.symm, Eq.refl (decoded s)
  --> gn_A0 gn_P0 gn_P1 gn_K0 gn_K1 gn_z0 gn_grp0 gn_v0 gn_n0 gn_g0 gn_H0 gn_w0 : ℕ
  --> gn_coef gn_zat gn_uat gn_V : ℕ → ℕ;  gn_entry : ℕ → ℕ → ℕ → ℕ → ℕ;  gn_Gram : ℕ → ℕ
  --> gn_div : ℕ → ℕ → ℕ → ℕ;  gn_Unit gn_N : ℕ → ℕ;  gn_G gn_word gn_get : ℕ → ℕ → ℕ → ℕ
  --> wt_get : ℕ → ℕ → ℕ → ℕ → ℕ → ℕ → ℕ → ℕ → ℕ;  g0 : ℕ;  G : ℕ → ℕ
  --> strip height : ℕ → ℕ → ℕ → ℕ → ℕ → ℕ → ℕ;  bd_class : ℕ → ℕ;  bdok a0 r0 : ℕ;  modes AD : ℕ → ℕ
  --> entry : ℕ → ℕ → ℕ → ℕ → ℕ;  nR : ℕ;  mg_n : ℕ → ℕ;  mg_N : ℕ;  mg_f : ℕ → ℕ → ℕ
  --> mg_o mg_k RW RT : ℕ → ℕ;  digit : ℕ → ℕ → ℕ → ℕ → ℕ;  ME kp_n : ℕ → ℕ;  kp_N : ℕ;  kp_f : ℕ → ℕ → ℕ
  --> kp_o kp_k : ℕ → ℕ;  nM : ℕ;  RO ML MH MN MT M : ℕ → ℕ;  tabok : ℕ;  job : ℕ → ℕ → ℕ;  passes : ℕ → ℕ
  --> gn_A0_eq : gn_A0 = gn_A s;  gn_P0_eq : gn_P0 = gn_pair_o (gn_i0 gn_A0)
  --> gn_P1_eq : gn_P1 = gn_pair_o (gn_i0 (gn_A0 + 4));  gn_K0_eq : gn_K0 = 8 * gn_h0 (8 * gn_A0)
  --> gn_K1_eq : gn_K1 = 8 * gn_h0 (8 * gn_A0 + 32);  gn_z0_eq : gn_z0 = gn_z_o gn_P0
  --> gn_grp0_eq : gn_grp0 = gn_grp_o gn_P0;  gn_v0_eq : gn_v0 = gn_v_o (8 * gn_P0)
  --> gn_n0_eq : gn_n0 = gn_n_o (gn_sg_o gn_K0);  gn_g0_eq : gn_g0 = gn_g_o (16 * gn_al_o gn_K0)
  --> gn_H0_eq : gn_H0 = gn_H_o gn_K0;  gn_w0_eq : gn_w0 = gn_seed (gn_A0 / 4)
  --> gn_uat_eq : gn_uat = fun pos => have at0 := pos + gn_grp0; have k := gn_grp_find at0 21; have e := at0 - gn_grp_o k; have w := gn_pair k; have u := 32 * (w / 2048 % 512) + gn_l (gn_s0 (w % 1024) + e); 274877906944 * (gn_U_o u + gn_c0 u (w / 1024 % 2)) + 131072 * gn_t0 u + 32 * gn_D u + u % 32
  --> gn_Gram_eq : gn_Gram = fun pos => have at0 := pos + gn_H0; have k0 := gn_H_c (at0 / 32); have k := if at0 < gn_H_o (k0 + 1) then k0 else gn_H_back (gn_H_c (at0 / 32 + 1)) at0; have e := at0 - gn_H_o k; have a := gn_tri e; have w := gn_E (gn_E_o k + a); gn_entry k (gn_mode (gn_hA (k / 8)) (w / 65536 % 65536)) (w % 65536) (gn_E (gn_E_o k + e - a * (a + 1) / 2))
  --> gn_div_eq : gn_div = fun x d k => gn_mul (gn_times x (gn_pw (d % 32 + k))) d
  --> gn_word_eq : gn_word = fun y f j => 2 * ((y - gn_O + (gn_O - y)) / 16 * (16 + f % 16) * gn_pw (f / 16 - gn_es j) / gn_pw (gn_es j - f / 16)) + (1 + y / 9223372036854775808 + gn_sign j) % 2
  --> wt_get_eq : wt_get = fun X d h m a i p al => gn_get (gn_strip (gn_A0 + 2 * X + d) h m al a) i p
  --> g0_eq : g0 = rw_g_o (rw_key s 0 0 0);  strip_eq : strip = fun X e h m al a => rw_strip s X e h m al a
  --> height_eq : height = fun X e h m al a => rw_height s X e h m al a
  --> bdok_eq : bdok = if c2_has s = 0 ∨ ∀ X < 2, bd_class X = 1 then 1 else 0
  --> a0_eq : a0 = rw_ad_o (32768 * s);  r0_eq : r0 = rw_s0 s;  modes_eq : modes = fun k => pg_hi s 0 3 0 k
  --> nR_eq : nR = rw_s0 (s + 1) - r0
  --> mg_n_eq : mg_n = fun k => (rw_info (rw_row (r0 + k)) / 2048 % 4096 + 7) / 8 - rw_lo (rw_info (rw_row (r0 + k)))
  --> mg_N_eq : mg_N = nR
  --> mg_f_eq : mg_f = fun k p => if p < fa_inst.mg_p mg_n (k + 1) then k else fa_inst.mg_x mg_n mg_N (mg_N - (k + 1))
  --> mg_o_eq : mg_o = fun k => fa_inst.mg_p mg_n k;  mg_k_eq : mg_k = fun p => fa_inst.mg_q mg_f p
  --> RW_eq : RW = fun k => 1024 * rw_row (r0 + k) + rw_lo (rw_info (rw_row (r0 + k)))
  --> RT_eq : RT = fun k => 4096 * rw_row (r0 + k) + rw_tag (r0 + k) % 4096
  --> kp_n_eq : kp_n = fun k => if 32 < ME k then 1 else 0;  kp_N_eq : kp_N = mg_o nR
  --> kp_f_eq : kp_f = fun k p => if p < fa_inst.kp_p kp_n (k + 1) then k else fa_inst.kp_x kp_n kp_N (kp_N - (k + 1))
  --> kp_o_eq : kp_o = fun k => fa_inst.kp_p kp_n k;  kp_k_eq : kp_k = fun p => fa_inst.kp_q kp_f p
  --> nM_eq : nM = kp_o (mg_o nR);  RO_eq : RO = fun k => kp_o (mg_o k)
  --> MT_eq : MT = fun x => have g := kp_k x; have k := mg_k g; 17179869184 * (RT k % 4096) + 16777216 * (RW k % 1024 + (g - mg_o k)) + 4096 * (ME g + dg_bits (rw_info (RW k / 1024) / 8 % 256) + 101) + (128 + ME g - MN x)
  --> tabok_eq : tabok = if (∀ g < mg_o nR, ME g < 3000) ∧ nM < 1073741824 ∧ ∀ p < 3 * (rw_ad_o (32768 * (s + 1)) - a0), AD p < 9223372036854775808 then 1 else 0
  --> passes_eq : passes = fun J => have score := fun k => job J k; if ∀ k < ts_nt J, 0 < score k then 1 else 0
  --> words_eq : decoded s = G
  --> opened : 0 = if bdok = 1 ∧ tabok = 1 ∧ ∀ J < ts_n, ts_s J ≠ s ∨ passes J = 1 then 0 else 1
  have h := zero_ne_one.ite_eq_left_iff.1 opened.symm
  --> h : bdok = 1 ∧ tabok = 1 ∧ ∀ J < ts_n, ts_s J ≠ s ∨ passes J = 1
  have tabok_yes := Rg.yes (tabok_eq.symm.trans h.2.1)
  --> tabok_yes : (∀ g < mg_o nR, ME g < 3000) ∧ nM < 1073741824 ∧ ∀ p < 3 * (rw_ad_o (32768 * (s + 1)) - a0), AD p < 9223372036854775808
  rw [words_eq]
  --> ⊢ (c2_has s = 0 ∨ ∀ X < 2, Rg.bdClass s G (rw_strip s) (rw_height s) X = 1) ∧ ∀ J < ts_n, ts_s J = s → JobOk (wit s G) dr J
  refine ⟨?_, fun J hJ hs => ?_⟩
  --> ⊢ c2_has s = 0 ∨ ∀ X < 2, Rg.bdClass s G (rw_strip s) (rw_height s) X = 1
  · have e : bd_class = Rg.bdClass s G strip height := by kexact bd_class_eq
    simpa only [e, strip_eq, height_eq] using Rg.yes (bdok_eq.symm.trans h.1)
  --> J : ℕ;  hJ : J < ts_n;  hs : ts_s J = s
  have P := Rg.yes ((congrFun passes_eq J).symm.trans ((h.2.2 J hJ).neg_resolve_left hs))
  --> P : ∀ k < ts_nt J, 0 < (fun k => job J k) k
  intro test ht
  --> test : ℕ;  ht : test < ts_nt J
  --> ⊢ ∃ n x, (∀ (t : ℕ), stat (wit s G) dr J t test ≤ x t) ∧ n ≤ ts_reps J ∧ ts_ok J n (∑ t ∈ range n, ts_score J test (x t)) = 1
  open_lets congrFun₂ job_eq J test
  --> b nz y0 y1 : ℕ;  sh_n : ℕ → ℕ;  sh_N : ℕ;  sh_f : ℕ → ℕ → ℕ;  sh_o sh_k : ℕ → ℕ;  nS nB : ℕ
  --> sheet apart copy nG nL nK e0 nin nC out nseg kinds adj gr_n : ℕ → ℕ;  gr_N : ℕ;  gr_f : ℕ → ℕ → ℕ
  --> gr_o gr_k cl_n : ℕ → ℕ;  cl_N : ℕ;  cl_f : ℕ → ℕ → ℕ;  cl_o cl_k lk_n : ℕ → ℕ;  lk_N : ℕ
  --> lk_f : ℕ → ℕ → ℕ;  lk_o lk_k se_n : ℕ → ℕ;  se_N : ℕ;  se_f : ℕ → ℕ → ℕ
  --> se_o se_k nj first c0 j0 IN row0 LR span LK stored : ℕ → ℕ;  sz : ℕ → ℕ → ℕ;  size bi_n : ℕ → ℕ
  --> bi_N : ℕ;  bi_f : ℕ → ℕ → ℕ;  bi_o bi_k : ℕ → ℕ;  start : ℕ → ℕ → ℕ;  scale : ℕ → ℕ → ℕ → ℕ
  --> expo : ℕ → ℕ
  --> wsw2164w wsw2090w wsw2129w wsw2092w wsw2093w wsw2094w wsw2095w wsw2098w wsw2099w wsw2100w wsw2096w wsw2097w wsw2130w wsw2131w wsw2134w wsw2137w wsw2147w wsw2156w wsw2157w wsw2158w wsw2159w wsw2160w wsw2161w wsw2162w wsw2163w wsB0 : ℕ → ℕ → ℕ
  --> wsB15 wsB30 wsB45 : ℕ → ℕ → ℕ → ℕ;  wsB48 : ℕ → ℕ → ℕ → ℕ → ℕ;  bound : ℕ → ℕ → ℕ → ℕ
  --> GW busy CW SC terms tx_n : ℕ → ℕ;  tx_N : ℕ;  tx_f : ℕ → ℕ → ℕ;  tx_o tx_k : ℕ → ℕ;  coef : ℕ → ℕ → ℕ
  --> T0 T1 HD chunks ch_n : ℕ → ℕ;  ch_N : ℕ;  ch_f : ℕ → ℕ → ℕ;  ch_o ch_k : ℕ → ℕ;  nV : ℕ;  GP : ℕ → ℕ
  --> nX : ℕ;  LV CH : ℕ → ℕ;  ok : ℕ;  run once : ℕ → ℕ;  b_eq : b = ts_b J;  nz_eq : nz = ts_nz J
  --> y0_eq : y0 = st_sheet J test 0;  y1_eq : y1 = st_sheet J test 1535
  --> sh_n_eq : sh_n = fun k => if st_nG b (y0 + k) = 0 then 0 else if st_apart J (y0 + k) = 2 then st_nseg b (y0 + k) else 1
  --> sh_N_eq : sh_N = y1 - y0
  --> sh_f_eq : sh_f = fun k p => if p < fa_inst.sh_p sh_n (k + 1) then k else fa_inst.sh_x sh_n sh_N (sh_N - (k + 1))
  --> sh_o_eq : sh_o = fun k => fa_inst.sh_p sh_n k;  sh_k_eq : sh_k = fun p => fa_inst.sh_q sh_f p
  --> nS_eq : nS = sh_o (y1 - y0);  nB_eq : nB = sh_o (st_sheet J test 1024 - y0)
  --> sheet_eq : sheet = fun k => y0 + sh_k k;  apart_eq : apart = fun k => st_apart J (sheet k)
  --> copy_eq : copy = fun k => k - sh_o (sh_k k);  nG_eq : nG = fun k => st_nG b (sheet k)
  --> nL_eq : nL = fun k => st_nL b (sheet k);  nK_eq : nK = fun k => st_nK b (sheet k)
  --> e0_eq : e0 = fun k => st_e0 b (sheet k)
  --> nin_eq : nin = fun k => if apart k = 2 then 1 else st_nin b (sheet k)
  --> nC_eq : nC = fun k => if apart k = 0 then st_nC b (sheet k) else nin k
  --> out_eq : out = fun k => st_out b (sheet k)
  --> nseg_eq : nseg = fun k => if apart k = 2 then 1 else st_nseg b (sheet k)
  --> kinds_eq : kinds = fun k => st_kind (sheet k);  adj_eq : adj = fun k => sh_o (st_adj (sheet k) - y0)
  --> gr_n_eq : gr_n = fun k => nG k;  gr_N_eq : gr_N = nS
  --> gr_f_eq : gr_f = fun k p => if p < fa_inst.gr_p gr_n (k + 1) then k else fa_inst.gr_x gr_n gr_N (gr_N - (k + 1))
  --> gr_o_eq : gr_o = fun k => fa_inst.gr_p gr_n k;  gr_k_eq : gr_k = fun p => fa_inst.gr_q gr_f p
  --> cl_n_eq : cl_n = fun k => nC k;  cl_N_eq : cl_N = nS
  --> cl_f_eq : cl_f = fun k p => if p < fa_inst.cl_p cl_n (k + 1) then k else fa_inst.cl_x cl_n cl_N (cl_N - (k + 1))
  --> cl_o_eq : cl_o = fun k => fa_inst.cl_p cl_n k;  cl_k_eq : cl_k = fun p => fa_inst.cl_q cl_f p
  --> lk_n_eq : lk_n = fun k => nK (cl_k k);  lk_N_eq : lk_N = cl_o nS
  --> lk_f_eq : lk_f = fun k p => if p < fa_inst.lk_p lk_n (k + 1) then k else fa_inst.lk_x lk_n lk_N (lk_N - (k + 1))
  --> lk_o_eq : lk_o = fun k => fa_inst.lk_p lk_n k;  lk_k_eq : lk_k = fun p => fa_inst.lk_q lk_f p
  --> se_n_eq : se_n = fun k => (nseg k + 3) / 4 * 4;  se_N_eq : se_N = nS
  --> se_f_eq : se_f = fun k p => if p < fa_inst.se_p se_n (k + 1) then k else fa_inst.se_x se_n se_N (se_N - (k + 1))
  --> se_o_eq : se_o = fun k => fa_inst.se_p se_n k;  se_k_eq : se_k = fun p => fa_inst.se_q se_f p
  --> nj_eq : nj = fun x => have k := cl_k x; have c := x - cl_o k; if apart k = 0 then st_nj b (sheet k) c else 1
  --> first_eq : first = fun x => have k := cl_k x; have c := x - cl_o k; if apart k = 0 then st_first b (sheet k) c else c
  --> c0_eq : c0 = fun x => have k := cl_k x; have c := x - cl_o k; if apart k = 0 then c else st_cls b (sheet k) (copy k + c)
  --> j0_eq : j0 = fun x => have k := cl_k x; have i := copy k + first x; have f := st_first b (sheet k) (c0 x); if c0 x < st_nC b (sheet k) ∧ f ≤ i ∧ i + nj x ≤ f + st_nj b (sheet k) (c0 x) then i - f else 9223372036854775808
  --> row0_eq : row0 = fun x => have k := cl_k (lk_k x); st_row b (sheet k) (c0 (lk_k x)) (x - lk_o (lk_k x))
  --> LR_eq : LR = fun x => rw_slot (row0 x)
  --> span_eq : span = fun k => if 1 < lk_n k ∧ (∑ t ∈ range (lk_n k), if LR (lk_o k + t) = LR (lk_o k) + 4096 * t then 0 else 1) = 0 ∧ LR (lk_o k) % 4096 = lk_n k then lk_n k else 1
  --> sz_eq : sz = fun k j => if j = 0 then nC k else if j = 8 then nG k else if j % 8 = 5 then nG k + j / 8 else if j % 8 = 1 then 3 * (nK k * nC k) else if j % 8 = 2 then 8 * nG k * nC k else if j % 8 = 3 then nC k else if j % 8 = 7 then nseg k else 8 * nG k
  --> size_eq : size = fun k => if k < 16 * nB ∧ (k % 16 = 0 ∨ 7 < k % 16) then 0 else sz (k / 16) (k % 16)
  --> bi_n_eq : bi_n = fun k => (size k + 7) / 8;  bi_N_eq : bi_N = 16 * nS
  --> bi_f_eq : bi_f = fun k p => if p < fa_inst.bi_p bi_n (k + 1) then k else fa_inst.bi_x bi_n bi_N (bi_N - (k + 1))
  --> bi_o_eq : bi_o = fun k => fa_inst.bi_p bi_n k;  bi_k_eq : bi_k = fun p => fa_inst.bi_q bi_f p
  --> start_eq : start = fun k j => have w2078w := fun wx wy => if wx ≤ wy ∨ wy % 4 ≠ 1 ∨ wy % 64 ≠ 5 ∨ wy % 512 ≠ 69 ∨ wy % 2097152 ≠ 1064005 then bi_o wx else fx_pad20 fx_z fx_z fx_z fx_z fx_z fx_z fx_z fx_z fx_z fx_z fx_z fx_G fx_G fx_G fx_G fx_G fx_G fx_G fx_G (wy / 2); 8 * w2078w (16 * k + j) (16 * k + j)
  --> GW_eq : GW = fun g => have k := gr_k g; if k < nB then 0 else dg_rec (dg_rec (g - gr_o k) 4096 (bound k 5 (g - gr_o k) / 65536 + 1)) 1048576 (bound k 8 (g - gr_o k))
  --> CW_eq : CW = fun c => have k := cl_k c; if busy k = 0 then 0 else dg_rec (bound k 0 (c - cl_o k)) 4096 (bound k 3 (c - cl_o k) / 65536 + 1)
  --> tx_n_eq : tx_n = fun k => terms k;  tx_N_eq : tx_N = se_o nS
  --> tx_f_eq : tx_f = fun k p => if p < fa_inst.tx_p tx_n (k + 1) then k else fa_inst.tx_x tx_n tx_N (tx_N - (k + 1))
  --> tx_o_eq : tx_o = fun k => fa_inst.tx_p tx_n k;  tx_k_eq : tx_k = fun p => fa_inst.tx_q tx_f p
  --> T0_eq : T0 = fun k => coef k 0;  T1_eq : T1 = fun k => coef k 1
  --> chunks_eq : chunks = fun x => have k := gr_k (x / 2); have lev := GW (x / 2) % 8; if x % 2 = 1 then if x / 2 + 1 = gr_o (k + 1) then busy k * (nseg k - out k) else 0 else if lev = 0 then 0 else ((if lev < 2 then 4 else if lev < 4 then 8 else 16) * nseg k + 15) / 16
  --> ch_n_eq : ch_n = fun k => chunks k;  ch_N_eq : ch_N = 2 * gr_o nS
  --> ch_f_eq : ch_f = fun k p => if p < fa_inst.ch_p ch_n (k + 1) then k else fa_inst.ch_x ch_n ch_N (ch_N - (k + 1))
  --> ch_o_eq : ch_o = fun k => fa_inst.ch_p ch_n k;  ch_k_eq : ch_k = fun p => fa_inst.ch_q ch_f p
  --> nV_eq : nV = ch_o (2 * gr_o nS);  GP_eq : GP = fun k => ch_o (2 * (gr_o k + (nG k - 1)) + 1)
  --> nX_eq : nX = lk_o (cl_o nS)
  --> LV_eq : LV = fun x => have w := LK (x % nX); 1024 * (16 * (x / nX * nV + GP (w / 4294967296) + busy (w / 4294967296) * (w / 1024 % 4194304)) + 5) + min (busy (w / 4294967296)) (w % 1024)
  --> opened : job J test = ok * ts_ok J (ts_reps J) (fa_inst.sofar J once (ts_reps J))
  have ne := mul_ne_zero_iff.1 (opened.symm.trans_ne (P test ht).ne')
  --> ne : ok ≠ 0 ∧ ts_ok J (ts_reps J) (fa_inst.sofar J once (ts_reps J)) ≠ 0
  have ok_yes := (ite_ne_right_iff.1 (ok_eq.symm.trans_ne ne.1)).1
  obtain ⟨stop, le⟩ := stop_le (fa_inst.sofar.eq_def J once) ne.2
  --> stop : ℕ;  le : stop ≤ ts_reps J ∧ ts_ok J stop (∑ t ∈ range stop, once t) = 1
  suffices ∀ t, ∃ x, |stat (wit s G) dr J t test - x / 2| ≤ x / 2 ∧ run t = ts_score J test x by
    --> this : ∀ (t : ℕ), ∃ x, |stat (wit s G) dr J t test - x / 2| ≤ x / 2 ∧ run t = ts_score J test x
    choose x a b using this
    --> b_eq : b✝ = ts_b J
    --> sh_n_eq : sh_n = fun k => if st_nG b✝ (y0 + k) = 0 then 0 else if st_apart J (y0 + k) = 2 then st_nseg b✝ (y0 + k) else 1
    --> nG_eq : nG = fun k => st_nG b✝ (sheet k);  nL_eq : nL = fun k => st_nL b✝ (sheet k)
    --> nK_eq : nK = fun k => st_nK b✝ (sheet k);  e0_eq : e0 = fun k => st_e0 b✝ (sheet k)
    --> nin_eq : nin = fun k => if apart k = 2 then 1 else st_nin b✝ (sheet k)
    --> nC_eq : nC = fun k => if apart k = 0 then st_nC b✝ (sheet k) else nin k
    --> out_eq : out = fun k => st_out b✝ (sheet k)
    --> nseg_eq : nseg = fun k => if apart k = 2 then 1 else st_nseg b✝ (sheet k)
    --> nj_eq : nj = fun x => have k := cl_k x; have c := x - cl_o k; if apart k = 0 then st_nj b✝ (sheet k) c else 1
    --> first_eq : first = fun x => have k := cl_k x; have c := x - cl_o k; if apart k = 0 then st_first b✝ (sheet k) c else c
    --> c0_eq : c0 = fun x => have k := cl_k x; have c := x - cl_o k; if apart k = 0 then c else st_cls b✝ (sheet k) (copy k + c)
    --> j0_eq : j0 = fun x => have k := cl_k x; have i := copy k + first x; have f := st_first b✝ (sheet k) (c0 x); if c0 x < st_nC b✝ (sheet k) ∧ f ≤ i ∧ i + nj x ≤ f + st_nj b✝ (sheet k) (c0 x) then i - f else 9223372036854775808
    --> row0_eq : row0 = fun x => have k := cl_k (lk_k x); st_row b✝ (sheet k) (c0 (lk_k x)) (x - lk_o (lk_k x))
    --> x : ℕ → ℝ;  a : ∀ (t : ℕ), |stat (wit s G) dr J t test - x t / 2| ≤ x t / 2
    --> b : ∀ (t : ℕ), run t = ts_score J test (x t)
    refine ⟨stop, x, fun t => by linarith only [le_of_abs_le (a t)], ?_⟩
    --> ⊢ stop ≤ ts_reps J ∧ ts_ok J stop (∑ t ∈ range stop, ts_score J test (x t)) = 1
    simpa only [once_eq, b, Nat.div_one, le_refl, true_or, if_true] using le
  intro rep
  --> rep : ℕ  ⊢ ∃ x, |stat (wit s G) dr J rep test - x / 2| ≤ x / 2 ∧ run rep = ts_score J test x
  open_lets congrFun run_eq rep
  --> input : ℕ → ℕ → ℕ → ℕ → ℕ → ℕ
  --> plan wsw2246w wsw2247w wsw2248w wsw2249w wsw2250w wsw2251w wsw2271w wsw2318w wsw2319w wsw2320w : ℕ → ℕ → ℕ
  --> wsV0 : ℕ → ℕ → ℕ → ℕ;  wsV15 : ℕ → ℕ → ℕ → ℕ → ℕ → ℕ → ℕ;  block : ℕ → ℕ;  stat : ℕ → ℝ;  total : ℝ
  --> input_eq : input = fun z g l e unit => have k := gr_k g; if kinds k = 0 ∧ unit < 2298 then dg_sh (st_inp dr J rep z (sheet k) l (e - se_o k)) (2298 - unit) + dg_shl 3 (2298 - unit) else 0
  --> stat_eq : stat = fun f => ∑ w ∈ range (16 * ts_nT J test), if block w = 0 then 0 else ts_bw J test (w / 16) (w % 16) * (↑f * fx_two (↑(block w % 4294967296) / 65536 - 1024) + fx_two (↑(block w / 4294967296) / 65536 - 1024)) ^ (2 + 2 * ts_kind J test)
  --> total_eq : total = if fa_loud = 0 then stat 1 else fa_print J test (stat 1) (stat 0)
  --> opened : run rep = ts_score J test total
  refine ⟨stat 1, Mach.Ok.sound (M := mach%) (Mach.Ok'.clean ?_), by simp only [opened, total_eq, fa_print, zero_mul, add_zero, ite_self]⟩
  constructor
  · exact ctx
  · exact ⟨hJ, hs, ht⟩
  · exact fun p => (congrFun G_eq p).trans_lt (min_lt_of_right_lt (by decide))
  all_goals mach_field

theorem all_ok (H : Ctx s) (F : Facts_RgBd) (h : fa_all dr = 0) : (c2_has s ≠ 0 → ∀ X, Lift.Cls s X → X < 2 → Rg.BdNorms ((Cert.wit s (wit s (decoded s))).bdry X)) ∧
    ∀ J < ts_n, ts_s J = s → JobOk (wit s (decoded s)) dr J := by
  simp only [fa_all, sum_eq_zero_iff, mem_range] at h
  --> h : ∀ i < gt_n / 7 + 1, ∀ i_1 < min (gt_n - 7 * i) 7, fa_inst dr (7 * i + i_1) = 0
  have := H.hs
  --> this : s < gt_n
  refine (inst_ok H (s.div_add_mod 7 ▸ h _ (by omega) _ (by omega))).imp_left fun b has X C hX => ?_
  --> b : c2_has s = 0 ∨ ∀ X < 2, Rg.bdClass s (decoded s) (rw_strip s) (rw_height s) X = 1
  --> has : c2_has s ≠ 0;  X : ℕ;  C : Lift.Cls s X;  hX : X < 2
  --> ⊢ Rg.BdNorms ((Cert.wit s (wit s (decoded s))).bdry X)
  refine Rg.bdNorms C F has hX (b.resolve_left has X hX) fun h hh m hm a ha α hα p hp i hi => ?_
  --> h : ℕ;  hh : h < gt_nT s X;  m : ℕ;  hm : m < 8;  a : ℕ;  ha : a < 16;  α : ℕ
  --> hα : α < wt_na s X 0 h m;  p : ℕ;  hp : p < yg_np (gt_r s X h) a m;  i : ℕ;  hi : i < wt_nI s a
  --> ⊢ have w := decoded s (rw_strip s X 0 h m α a + i * yg_np (gt_r s X h) a m + p); wit s (decoded s) X 0 h m (pg_row s (gt_r s X h) m a p i) α = if i < rw_height s X 0 h m α a then fx_sg w * ↑(w / 2) / 2 ^ 62 else 0
  have S := H.space.size.1
  --> S : 32 ≤ yg_S
  simp only [wit, H.row_dec (H.r_lt C.hX hh) (by omega) (by omega) hp hi, hα, true_and]

end
end Potts.Fast
end

section -- Three.Spec
/-! Several trial vectors `u i` for the diagonal matrix `l` (owner: helper2). -/
namespace Potts.Three
noncomputable section
open Finset

variable {ι S : Type} [Fintype ι] [Fintype S] {l g g' v : S → ℝ} {u : ι → S → ℝ} {D D' y Λ : ι → ℝ}
  {I : Finset ι} {J : Finset S} {k a b : ℕ} {θ c X Y : ℝ}

def form (g v : S → ℝ) : ℝ := ∑ j, g j * v j ^ 2

def comb (u : ι → S → ℝ) (x : ι → ℝ) (j : S) : ℝ := ∑ i, x i * u i j

/-- On the span of the `u i`, the form `g` is at least the diagonal form `D`. -/
def Lo (u : ι → S → ℝ) (g : S → ℝ) (D : ι → ℝ) : Prop := ∀ x, form D x ≤ form g (comb u x)

abbrev Up (u : ι → S → ℝ) (g : S → ℝ) (D : ι → ℝ) : Prop := Lo u (-g ·) (-D ·)

theorem form_mono (h : ∀ j, g j ≤ g' j) (v : S → ℝ) : form g v ≤ form g' v :=
  sum_le_sum fun j _ => mul_le_mul_of_nonneg_right (h j) (sq_nonneg _)

theorem form_neg (g v : S → ℝ) : form (-g ·) v = -form g v := by simp [form]

theorem form_smul (c : ℝ) (g v : S → ℝ) : form (c * g ·) v = c * form g v := by
  simp only [form, mul_sum, mul_assoc]

theorem form_add (g g' v : S → ℝ) : form (fun j => g j + g' j) v = form g v + form g' v := by
  simp only [form, add_mul, sum_add_distrib]

theorem Lo.mono (h : Lo u g D) (hD : ∀ i, D' i ≤ D i) : Lo u g D' := fun x => (form_mono hD x).trans (h x)

theorem Lo.smul (h : Lo u g D) (hc : 0 ≤ c) : Lo u (c * g ·) (c * D ·) := fun x => by
  --> ⊢ form (fun x => c * D x) x ≤ form (fun x => c * g x) (comb u x)
  rw [form_smul, form_smul]; /-> ⊢ c * form D x ≤ c * form g (comb u x) -/ exact mul_le_mul_of_nonneg_left (h x) hc

theorem Lo.add (h : Lo u g D) (h' : Lo u g' D') : Lo u (fun j => g j + g' j) fun i => D i + D' i := fun x => by
  --> ⊢ form (fun i => D i + D' i) x ≤ form (fun j => g j + g' j) (comb u x)
  rw [form_add, form_add]; /-> ⊢ form D x + form D' x ≤ form g (comb u x) + form g' (comb u x) -/ exact add_le_add (h x) (h' x)

omit [Fintype S] in
theorem exists_comb (u : ι → S → ℝ) (hD : ∀ i ∈ I, 0 < D i) (h : #J < #I) :
    ∃ x, 0 < form D x ∧ ∀ j ∈ J, comb u x j = 0 := by
  classical
  obtain ⟨x, x0, hx⟩ := exists_null (ι := ι) (κ := J ⊕ ↥Iᶜ) (.of (Sum.elim (fun j i => u i j) (Pi.single ·.1 1)))
    (by have := I.card_le_univ; simp only [Fintype.card_sum, Fintype.card_coe, card_compl]; /-> this : #I ≤ Fintype.card ι  ⊢ #J + (Fintype.card ι - #I) < Fintype.card ι -/ omega)
  --> x : ι → ℝ;  x0 : x ≠ 0
  --> hx : (Matrix.of (Sum.elim (fun j i => u i ↑j) fun x => Pi.single (↑x) 1)).mulVec x = 0
  have hI (i) (h : x i ≠ 0) : 0 < D i * x i ^ 2 := mul_pos (hD i (by_contra fun hi => h (by
    --> i : ι;  h : x i ≠ 0;  hi : i ∉ I  ⊢ x i = 0
    simpa [Matrix.mulVec] using congrFun hx (.inr ⟨i, mem_compl.2 hi⟩)))) (by positivity)
  obtain ⟨i, hi⟩ := Function.ne_iff.1 x0
  --> i : ι;  hi : x i ≠ 0 i
  refine ⟨x, sum_pos' (fun i _ => ?_) ⟨i, mem_univ i, hI i hi⟩, fun j hj =>
    (dotProduct_comm ..).trans (congrFun hx (.inl ⟨j, hj⟩))⟩
  --> hi : x i✝ ≠ 0 i✝;  x✝ : i ∈ univ  ⊢ 0 ≤ D i * x i ^ 2
  by_cases h : x i = 0
  --> h : x i = 0
  · simp [h]
  --> h : ¬x i = 0
  · exact (hI i h).le

theorem Lo.count (h : Lo u g D) (hD : ∀ i ∈ I, 0 < D i) (hg : ∀ j ∉ J, g j ≤ 0) : #I ≤ #J := by
  by_contra! hc
  --> hc : #J < #I  ⊢ False
  obtain ⟨x, x0, hx⟩ := exists_comb u hD hc
  --> x : ι → ℝ;  x0 : 0 < form D x;  hx : ∀ j ∈ J, comb u x j = 0
  refine (x0.trans_le (h x)).not_ge (sum_nonpos fun j _ => ?_)
  --> j : S;  x✝ : j ∈ univ  ⊢ g j * comb u x j ^ 2 ≤ 0
  by_cases hj : j ∈ J
  --> hj : j ∈ J
  · simp [hx j hj]
  --> hj : j ∉ J
  · exact mul_nonpos_of_nonpos_of_nonneg (hg j hj) (sq_nonneg _)

/-- The trial vectors span the coordinates `J`. -/
theorem Lo.complete (h : Lo u g D) (hD : ∀ i, 0 < D i) (hJ : #J ≤ Fintype.card ι) (hg : ∀ j ∉ J, g j ≤ 0)
    {f : S → ℝ} (hf : ∀ j, 0 ≤ f j) (h0 : ∀ j, 0 ≤ g' j) (h1 : ∀ j, g j * f j ≤ g' j) :
    ∑ j ∈ J, f j ≤ ∑ i, form g' (u i) / D i := by
  classical
  have p0 (j) : 0 ≤ ∑ i, u i j ^ 2 / D i := sum_nonneg fun i _ => div_nonneg (sq_nonneg _) (hD i).le
  simp only [form, sum_div, mul_div_assoc]
  --> ⊢ ∑ j ∈ J, f j ≤ ∑ i, ∑ x, g' x * (u i x ^ 2 / D i)
  rw [sum_comm]
  --> ⊢ ∑ j ∈ J, f j ≤ ∑ y, ∑ x, g' y * (u x y ^ 2 / D x)
  simp only [← mul_sum]
  --> ⊢ ∑ j ∈ J, f j ≤ ∑ x, g' x * ∑ i, u i x ^ 2 / D i
  refine (sum_le_sum fun j hj => ?_).trans (sum_le_univ_sum_of_nonneg fun j => mul_nonneg (h0 j) (p0 j))
  --> j : S;  hj : j ∈ J  ⊢ f j ≤ g' j * ∑ i, u i j ^ 2 / D i
  obtain ⟨x, x0, hx⟩ := exists_comb (I := univ) u (fun i _ => hD i) ((card_erase_lt_of_mem hj).trans_le hJ)
  --> x : ι → ℝ;  x0 : 0 < form D x;  hx : ∀ j_1 ∈ J.erase j, comb u x j_1 = 0
  have e1 : form D x ≤ g j * comb u x j ^ 2 := by
    grw [h x, form, ← add_sum_erase _ _ (mem_univ j)]
    --> ⊢ g j * comb u x j ^ 2 + ∑ x_1 ∈ univ.erase j, g x_1 * comb u x x_1 ^ 2 ≤ g j * comb u x j ^ 2
    refine add_le_of_nonpos_right (sum_nonpos fun j' n => ?_)
    --> j' : S;  n : j' ∈ univ.erase j  ⊢ g j' * comb u x j' ^ 2 ≤ 0
    by_cases hj : j' ∈ J
    --> hj : j' ∈ J
    · simp [hx j' (mem_erase.2 ⟨ne_of_mem_erase n, hj⟩)]
    --> hj : j' ∉ J
    · exact mul_nonpos_of_nonpos_of_nonneg (hg j' hj) (sq_nonneg _)
  have e2 : comb u x j ^ 2 ≤ form D x * ∑ i, u i j ^ 2 / D i :=
    sum_sq_le_sum_mul_sum_of_sq_le_mul _ (fun i _ => mul_nonneg (hD i).le (sq_nonneg _))
      (fun i _ => div_nonneg (sq_nonneg _) (hD i).le) fun i _ => le_of_eq (by have := hD i; /-> i : ι;  x✝ : i ∈ univ;  this : 0 < D i  ⊢ (x i * u i j) ^ 2 = D i * x i ^ 2 * (u i j ^ 2 / D i) -/ field_simp)
  have g0 := pos_of_mul_pos_left (x0.trans_le e1) (sq_nonneg _)
  --> g0 : 0 < g j
  grw [e2, mul_left_comm, le_mul_iff_one_le_right x0] at e1
  --> e1 : 1 ≤ g j * ∑ i, u i j ^ 2 / D i
  linarith [mul_le_mul_of_nonneg_right e1 (hf j), mul_le_mul_of_nonneg_right (h1 j) (p0 j)]

theorem bessel (h : Up u g D) (hg : ∀ j, 0 ≤ g j) (hy : ∀ i, 0 ≤ y i ∧ y i * D i ≤ 1) (v : S → ℝ) :
    form y (fun i => ∑ j, g j * (u i j * v j)) ≤ form g v := by
  set p := fun i => ∑ j, g j * (u i j * v j) with hp
  --> ⊢ form y p ≤ form g v
  set x := fun i => y i * p i
  have h1 := h x
  --> h1 : form (fun x => -D x) x ≤ form (fun x => -g x) (comb u x)
  rw [form_neg, form_neg] at h1
  --> h1 : -form D x ≤ -form g (comb u x)
  have h2 : form D x ≤ form y p := sum_le_sum fun i _ => by
    --> i : ι;  x✝ : i ∈ univ  ⊢ D i * x i ^ 2 ≤ y i * p i ^ 2
    linarith [mul_le_mul_of_nonneg_left (hy i).2 (mul_nonneg (hy i).1 (sq_nonneg (p i))),
      show D i * x i ^ 2 = D i * (y i * p i) ^ 2 from rfl]
  have h3 : form y p = ∑ j, g j * (comb u x j * v j) := by
    rw [show form y p = ∑ i, x i * p i from sum_congr rfl fun i _ => by ring]
    --> ⊢ ∑ i, x i * p i = ∑ j, g j * (comb u x j * v j)
    clear_value x
    simp only [hp, comb, mul_sum, sum_mul]
    --> ⊢ ∑ x_1, ∑ i, x x_1 * (g i * (u x_1 i * v i)) = ∑ x_1, ∑ i, g x_1 * (x i * u i x_1 * v x_1)
    exact sum_comm.trans (sum_congr rfl fun _ _ => sum_congr rfl fun _ _ => by ring)
  have h4 : 2 * form y p ≤ form g v + form g (comb u x) := by
    rw [h3, form, form, mul_sum, ← sum_add_distrib]
    --> ⊢ ∑ i, 2 * (g i * (comb u x i * v i)) ≤ ∑ x_1, (g x_1 * v x_1 ^ 2 + g x_1 * comb u x x_1 ^ 2)
    exact sum_le_sum fun j _ => by linarith [mul_nonneg (hg j) (sq_nonneg (v j - comb u x j))]
  linarith

theorem exists_emb (P : ι → S → Prop) [∀ i j, Decidable (P i j)] (y : ι → ℝ)
    (h : ∀ i, #{i' | y i' ≤ y i} ≤ #{j | P i j}) : ∃ e : ι ↪ S, ∀ i, P i (e i) := by
  classical
  obtain ⟨e, h1, h2⟩ := (Fintype.all_card_le_filter_rel_iff_exists_injective P).1 fun I => by
    --> I : Finset ι  ⊢ #I ≤ #{b | ∃ a ∈ I, P a b}
    rcases I.eq_empty_or_nonempty with rfl | hI
    --> ⊢ #∅ ≤ #{b | ∃ a ∈ ∅, P a b}
    · simp
    --> hI : I.Nonempty
    obtain ⟨i, hi, hm⟩ := I.exists_max_image y hI
    --> i : ι;  hi : i ∈ I;  hm : ∀ x' ∈ I, y x' ≤ y i
    refine (card_le_card fun i' h' => ?_).trans ((h i).trans (card_le_card fun j hj => ?_))
    --> i' : ι;  h' : i' ∈ I  ⊢ i' ∈ {i' | y i' ≤ y i}
    · simpa using hm i' h'
    --> j : S;  hj : j ∈ {j | P i j}  ⊢ j ∈ {b | ∃ a ∈ I, P a b}
    · simp only [mem_filter_univ] at hj ⊢
      --> hj : P i j  ⊢ ∃ a ∈ I, P a j
      exact ⟨i, hi, hj⟩
  --> e : ι → S;  h1 : Function.Injective e;  h2 : ∀ (x : ι), P x (e x)
  exact ⟨⟨e, h1⟩, h2⟩

/-- There are distinct eigenvalues above the `y i`. -/
def Low (l : S → ℝ) (y : ι → ℝ) : Prop := ∃ e : ι ↪ S, ∀ i, y i ≤ l (e i)

/-- The eigenvalues above `θ` are indexed by `ι`, and below `Λ`. -/
structure Top (l : S → ℝ) (θ : ℝ) (Λ : ι → ℝ) : Prop where
  gap : #{j | θ < l j} ≤ Fintype.card ι
  emb : ∃ e : ι ↪ S, ∀ i, θ < l (e i) ∧ l (e i) ≤ Λ i

theorem low (hl : ∀ j, 0 ≤ l j) (hU : Up u (l · ^ k) D) (hL : Lo u (l · ^ (k + a)) D') (hy : ∀ i, 0 ≤ y i)
    (hD : ∀ i, 0 ≤ D i) (h : ∀ i, y i ^ a * D i < D' i) : Low l y := by
  refine exists_emb (y · ≤ l ·) (-y ·) fun i =>
    (hL.add (hU.smul (pow_nonneg (hy i) a))).count (fun i' hi => ?_) fun j hj => ?_
  --> i i' : ι;  hi : i' ∈ {i' | -y i' ≤ -y i}  ⊢ 0 < D' i' + y i ^ a * -D i'
  · rw [mem_filter_univ, neg_le_neg_iff] at hi
    --> hi : y i ≤ y i'
    linarith [h i', mul_le_mul_of_nonneg_right (pow_le_pow_left₀ (hy i) hi a) (hD i')]
  --> i : ι;  j : S;  hj : j ∉ {j | y i ≤ l j}  ⊢ l j ^ (k + a) + y i ^ a * -(fun x => l x ^ k) j ≤ 0
  · rw [mem_filter_univ, not_le] at hj
    --> hj : l j < y i
    linarith [pow_add (l j) k a, mul_le_mul_of_nonneg_right (pow_le_pow_left₀ (hl j) hj.le a) (pow_nonneg (hl j) k)]

theorem temple {D0 D1 D2 : ι → ℝ} (gap : #{j | θ < l j} ≤ Fintype.card ι) (hθ : 0 ≤ θ) (h0 : Up u (l · ^ 0) D0)
    (h1 : Lo u (l · ^ 1) D1) (h2 : Up u (l · ^ 2) D2)
    (h : ∀ i, θ ≤ Λ i ∧ θ * D0 i ≤ D1 i ∧ D2 i - θ * D1 i < Λ i * (D1 i - θ * D0 i)) : Top l θ Λ := by
  refine ⟨gap, exists_emb (fun i j => θ < l j ∧ l j ≤ Λ i) Λ fun i => ?_⟩
  --> i : ι  ⊢ #{i' | Λ i' ≤ Λ i} ≤ #{j | θ < l j ∧ l j ≤ Λ i}
  have hΛ := (h i).1
  --> hΛ : θ ≤ Λ i
  refine (((h0.smul (mul_nonneg hθ (hθ.trans hΛ))).add (h1.smul (add_nonneg hθ (hθ.trans hΛ)))).add h2).count
    (fun i' hi => ?_) fun j hj => ?_
  --> i' : ι;  hi : i' ∈ {i' | Λ i' ≤ Λ i}  ⊢ 0 < θ * Λ i * -D0 i' + (θ + Λ i) * D1 i' + -D2 i'
  · rw [mem_filter_univ] at hi
    --> hi : Λ i' ≤ Λ i
    linarith [(h i').2.2, mul_le_mul_of_nonneg_right hi (sub_nonneg.2 (h i').2.1)]
  --> j : S;  hj : j ∉ {j | θ < l j ∧ l j ≤ Λ i}
  --> ⊢ θ * Λ i * -(fun x => l x ^ 0) j + (θ + Λ i) * l j ^ 1 + -(fun x => l x ^ 2) j ≤ 0
  · rw [mem_filter_univ, not_and_or] at hj
    --> hj : ¬θ < l j ∨ ¬l j ≤ Λ i
    suffices 0 ≤ (l j - θ) * (l j - Λ i) by linarith
    exact mul_nonneg_iff.2 (hj.symm.imp (fun _ => ⟨by linarith, by linarith⟩) fun _ => ⟨by linarith, by linarith⟩)

theorem le_of_notMem (gap : #{j | θ < l j} ≤ Fintype.card ι) {e : ι ↪ S} (he : ∀ i, θ < l (e i)) {j : S}
    (hj : j ∉ univ.map e) : l j ≤ θ := by
  rwa [eq_of_subset_of_card_le (s := univ.map e) (t := {j | θ < l j}) (by simpa [subset_iff] using he)
    (by simpa using gap), mem_filter_univ, not_lt] at hj

theorem Top.le (h : Top l θ Λ) (hθ : θ ≤ X) (hΛ : ∀ i, Λ i ≤ X) (j : S) : l j ≤ X := by
  obtain ⟨e, he⟩ := h.emb
  --> e : ι ↪ S;  he : ∀ (i : ι), θ < l (e i) ∧ l (e i) ≤ Λ i
  by_cases hj : j ∈ univ.map e
  --> hj : j ∈ map e univ
  · obtain ⟨i, -, rfl⟩ := mem_map.1 hj
    --> i : ι;  hj : e i ∈ map e univ  ⊢ l (e i) ≤ X
    exact (he i).2.trans (hΛ i)
  --> hj : j ∉ map e univ
  · exact (le_of_notMem h.gap (fun i => (he i).1) hj).trans hθ

theorem Top.sep (h : Top l θ Λ) (h' : Low l y) (i : ι) : ∃ i', y i' ≤ Λ i := by
  obtain ⟨e, he⟩ := h.emb
  --> e : ι ↪ S;  he : ∀ (i : ι), θ < l (e i) ∧ l (e i) ≤ Λ i
  obtain ⟨e', he'⟩ := h'
  --> e' : ι ↪ S;  he' : ∀ (i : ι), y i ≤ l (e' i)
  by_contra! hc
  --> hc : ∀ (i' : ι), Λ i < y i'  ⊢ False
  have lt (i') := (he i).2.trans_lt ((hc i').trans_le (he' i'))
  --> lt : ∀ (i' : ι), l (e i) < l (e' i')
  refine (he i).1.not_ge (le_of_notMem h.gap (fun i' => (he i).1.trans (lt i')) fun hj => ?_)
  --> hj : e i ∈ map e' univ
  obtain ⟨i', -, hi⟩ := mem_map.1 hj
  --> i' : ι;  hi : e' i' = e i
  exact (lt i').ne' (congrArg l hi)

theorem Top.ext (h : Top l θ Λ) (hl : ∀ j, 0 ≤ l j) (gap : #{j | c < l j} ≤ Fintype.card ι + 1) (c0 : 0 ≤ c)
    (hc : c ≤ θ) (hX : ∑ j, l j ^ a ≤ X) (hb : a ≤ b) :
    ∑ j, l j ^ b ≤ ∑ i, Λ i ^ b + θ ^ b + (X - (∑ i, Λ i ^ a + θ ^ a)) * c ^ (b - a) := by
  classical
  obtain ⟨n, rfl⟩ := Nat.exists_eq_add_of_le hb
  --> n : ℕ;  hb : a ≤ a + n
  --> ⊢ ∑ j, l j ^ (a + n) ≤ ∑ i, Λ i ^ (a + n) + θ ^ (a + n) + (X - (∑ i, Λ i ^ a + θ ^ a)) * c ^ (a + n - a)
  obtain ⟨e, he⟩ := h.emb
  --> e : ι ↪ S;  he : ∀ (i : ι), θ < l (e i) ∧ l (e i) ≤ Λ i
  let f (x : ℝ) := x ^ a * (x ^ n - c ^ n)
  have mono {x z} (h1 : c ≤ x) (h2 : x ≤ z) : f x ≤ f z := by
    have := c0.trans h1; have := this.trans h2; have := sub_nonneg.2 (pow_le_pow_left₀ c0 h1 n)
    --> this✝¹ : 0 ≤ x;  this✝ : 0 ≤ z;  this : 0 ≤ x ^ n - c ^ n
    unfold f; /-> ⊢ x ^ a * (x ^ n - c ^ n) ≤ z ^ a * (z ^ n - c ^ n) -/ gcongr
  have sub : univ.map e ⊆ ({j | c < l j} : Finset S) := by simpa [subset_iff] using fun i => hc.trans_lt (he i).1
  have : ∑ j, f (l j) ≤ 1 • f θ + ∑ i, f (Λ i) + 0 := by
    rw [← sum_filter_add_sum_filter_not univ (c < l ·), ← sum_sdiff sub, sum_map]
    --> ⊢ ∑ x ∈ {j | c < l j} \ map e univ, f (l x) + ∑ x, f (l (e x)) + ∑ x with ¬c < l x, f (l x) ≤ 1 • f θ + ∑ i, f (Λ i) + 0
    refine add_le_add (add_le_add ((sum_le_card_nsmul _ _ (f θ) fun j hj => ?_).trans (nsmul_le_nsmul_left ?_ ?_))
      (sum_le_sum fun i _ => mono (hc.trans (he i).1.le) (he i).2)) (sum_nonpos fun j hj => ?_)
    --> j : S;  hj : j ∈ {j | c < l j} \ map e univ  ⊢ f (l j) ≤ f θ
    · rw [mem_sdiff, mem_filter_univ] at hj
      --> hj : c < l j ∧ j ∉ map e univ
      exact mono hj.1.le (le_of_notMem h.gap (fun i => (he i).1) hj.2)
    --> ⊢ 0 ≤ f θ
    · simpa [f] using mono le_rfl hc
    --> ⊢ #({j | c < l j} \ map e univ) ≤ 1
    · rw [card_sdiff_of_subset sub, card_map, card_univ]; /-> ⊢ #{j | c < l j} - Fintype.card ι ≤ 1 -/ omega
    --> j : S;  hj : j ∈ {x | ¬c < l x}  ⊢ f (l j) ≤ 0
    · exact mul_nonpos_of_nonneg_of_nonpos (pow_nonneg (hl j) a)
        (sub_nonpos.2 (pow_le_pow_left₀ (hl j) (by simpa using hj) n))
  grw [← hX]
  --> ⊢ ∑ j, l j ^ (a + n) ≤ ∑ i, Λ i ^ (a + n) + θ ^ (a + n) + (∑ j, l j ^ a - (∑ i, Λ i ^ a + θ ^ a)) * c ^ (a + n - a)
  simp only [f, mul_sub, sum_sub_distrib, ← sum_mul, one_smul] at this
  --> this : ∑ x, l x ^ a * l x ^ n - (∑ i, l i ^ a) * c ^ n ≤ θ ^ a * θ ^ n - θ ^ a * c ^ n + (∑ x, Λ x ^ a * Λ x ^ n - (∑ i, Λ i ^ a) * c ^ n) + 0
  simp only [pow_add, Nat.add_sub_cancel_left]
  --> ⊢ ∑ x, l x ^ a * l x ^ n ≤ ∑ x, Λ x ^ a * Λ x ^ n + θ ^ a * θ ^ n + … * c ^ n
  linarith

theorem Low.gap (h : Low l y) (hl : ∀ j, 0 ≤ l j) (hy : ∀ i, 0 ≤ y i) (hθ : 0 ≤ θ) (ha : a ≠ 0)
    (hZ : ∑ j, l j ^ a ≤ ∑ i, y i ^ a + θ ^ a) : #{j | θ < l j} ≤ Fintype.card ι := by
  classical
  obtain ⟨e, he⟩ := h
  --> e : ι ↪ S;  he : ∀ (i : ι), y i ≤ l (e i)
  refine (card_le_card fun j hj => ?_).trans (card_map e (s := univ)).le
  --> j : S;  hj : j ∈ {j | θ < l j}  ⊢ j ∈ map e univ
  by_contra hn
  --> hn : j ∉ map e univ  ⊢ False
  have := sum_le_univ_sum_of_nonneg (s := insert j (univ.map e)) fun j => pow_nonneg (hl j) a
  --> this : ∑ x ∈ insert j (map e univ), l x ^ a ≤ ∑ x, l x ^ a
  rw [sum_insert hn, sum_map] at this
  --> this : l j ^ a + ∑ x, l (e x) ^ a ≤ ∑ x, l x ^ a
  linarith [pow_lt_pow_left₀ (mem_filter.1 hj).2 hθ ha, sum_le_sum fun i (_ : i ∈ univ) => pow_le_pow_left₀ (hy i) (he i) a]

theorem Low.sum_le (h : Low l y) (hl : ∀ j, 0 ≤ l j) (hy : ∀ i, 0 ≤ y i) (a : ℕ) : ∑ i, y i ^ a ≤ ∑ j, l j ^ a := by
  obtain ⟨e, he⟩ := h
  --> e : ι ↪ S;  he : ∀ (i : ι), y i ≤ l (e i)
  grw [← sum_le_univ_sum_of_nonneg (s := univ.map e) fun j => pow_nonneg (hl j) a, sum_map]
  --> ⊢ ∑ i, y i ^ a ≤ ∑ x, l (e x) ^ a
  exact sum_le_sum fun i _ => pow_le_pow_left₀ (hy i) (he i) a

theorem convex_excess {f : ℝ → ℝ} (hf : ConvexOn ℝ (Set.Ici 0) f) (h0 : ∀ j, 0 ≤ g j) (h1 : ∀ j, g j ≤ l j)
    (h2 : ∀ j, g j ≤ Y) (Y0 : 0 ≤ Y) (hX : Y < X) (h : ∑ j, (l j - g j) ≤ X - Y) :
    ∑ j, (f (l j) - f (g j)) ≤ (f X - f Y) / (X - Y) * ∑ j, (l j - g j) := by
  rw [mul_sum]
  --> ⊢ ∑ j, (f (l j) - f (g j)) ≤ ∑ i, (f X - f Y) / (X - Y) * (l i - g i)
  refine sum_le_sum fun j hj => ?_
  --> j : S;  hj : j ∈ univ  ⊢ f (l j) - f (g j) ≤ (f X - f Y) / (X - Y) * (l j - g j)
  rcases (h1 j).eq_or_lt with e | e
  --> e : g j = l j
  · simp [e]
  --> e : g j < l j
  have := (single_le_sum (fun j _ => sub_nonneg.2 (h1 j)) hj).trans h
  --> this : l j - g j ≤ X - Y
  have X0 := Y0.trans hX.le
  --> X0 : 0 ≤ X
  have gX := (h2 j).trans_lt hX
  --> gX : g j < X
  grw [← div_le_iff₀ (sub_pos.2 e), hf.secant_mono (h0 j) ((h0 j).trans e.le) X0 e.ne' gX.ne' (by linarith [h2 j]),
    ← neg_div_neg_eq, neg_sub, neg_sub, hf.secant_mono X0 (h0 j) Y0 gX.ne hX.ne (h2 j), ← neg_div_neg_eq, neg_sub, neg_sub]

/-- The excess over the lower bounds is submultiplicative. -/
theorem Low.sub (h : Low l y) (hl : ∀ j, 0 ≤ l j) (hy : ∀ i, 0 ≤ y i) (hY : ∀ i, y i ≤ Y) (Y0 : 0 ≤ Y) (hX : Y < X)
    (ha : a ≠ 0) (hb : a ≤ b) (hZ : ∑ j, l j ^ a ≤ ∑ i, y i ^ a + (X ^ a - Y ^ a)) :
    ∑ j, l j ^ b ≤ ∑ i, y i ^ b + (X ^ b - Y ^ b) := by
  obtain ⟨e, he⟩ := h
  --> e : ι ↪ S;  he : ∀ (i : ι), y i ≤ l (e i)
  let g := Function.extend e y 0
  have hg (j) : 0 ≤ g j ∧ g j ≤ l j ∧ g j ≤ Y := by
    by_cases hj : ∃ i, e i = j
    --> hj : ∃ i, e i = j
    · obtain ⟨i, rfl⟩ := hj
      --> i : ι  ⊢ 0 ≤ g (e i) ∧ g (e i) ≤ l (e i) ∧ g (e i) ≤ Y
      simp only [g, e.injective.extend_apply]; /-> ⊢ 0 ≤ y i ∧ y i ≤ l (e i) ∧ y i ≤ Y -/ exact ⟨hy i, he i, hY i⟩
    --> hj : ¬∃ i, e i = j
    · simp only [g, Function.extend_apply' _ _ _ hj]; /-> ⊢ 0 ≤ 0 j ∧ 0 j ≤ l j ∧ 0 j ≤ Y -/ exact ⟨le_rfl, hl j, Y0⟩
  have es {n} (hn : n ≠ 0) : ∑ i, y i ^ n = ∑ j, g j ^ n := Fintype.sum_of_injective e e.injective _ _
    (fun j hj => by simp [g, Function.extend_apply' _ _ _ hj, hn]) fun i => by simp only [g, e.injective.extend_apply]
  rw [← sub_le_iff_le_add', es (by omega), ← sum_sub_distrib] at hZ ⊢
  --> hZ : ∑ x, (l x ^ a - g x ^ a) ≤ X ^ a - Y ^ a  ⊢ ∑ x, (l x ^ b - g x ^ b) ≤ X ^ b - Y ^ b
  have ep {x : ℝ} (hx : 0 ≤ x) : (x ^ a) ^ (b / a : ℝ) = x ^ b := by
    rw [← Real.rpow_natCast_mul hx, mul_div_cancel₀ _ (by positivity), Real.rpow_natCast]
  have lt := pow_lt_pow_left₀ hX Y0 ha
  --> lt : Y ^ a < X ^ a
  have := convex_excess (convexOn_rpow (p := b / a) ((one_le_div (by positivity)).2 (mod_cast hb)))
    (fun j => pow_nonneg (hg j).1 a) (fun j => pow_le_pow_left₀ (hg j).1 (hg j).2.1 a)
    (fun j => pow_le_pow_left₀ (hg j).1 (hg j).2.2 a) (pow_nonneg Y0 a) lt hZ
  --> this : ∑ j, ((l j ^ a) ^ (↑b / ↑a) - (g j ^ a) ^ (↑b / ↑a)) ≤ ((X ^ a) ^ (↑b / ↑a) - (Y ^ a) ^ (↑b / ↑a)) / (X ^ a - Y ^ a) * ∑ j, (l j ^ a - g j ^ a)
  simp only [ep Y0, ep (Y0.trans hX.le), ep (hl _), ep (hg _).1] at this
  --> this : ∑ x, (l x ^ b - g x ^ b) ≤ (X ^ b - Y ^ b) / (X ^ a - Y ^ a) * ∑ j, (l j ^ a - g j ^ a)
  grw [this, hZ, div_mul_cancel₀ _ (sub_pos.2 lt).ne']
  --> ⊢ 0 ≤ (X ^ b - Y ^ b) / (X ^ a - Y ^ a)
  exact div_nonneg (sub_nonneg.2 (by gcongr)) (sub_pos.2 lt).le

theorem Low.pure (h : Low l fun _ : ι => Y) [Nonempty ι] (hl : ∀ j, 0 ≤ l j) (Y0 : 0 ≤ Y)
    (hZ : ∑ j, l j ^ a ≤ (Fintype.card ι + 1 / 2) * Y ^ a) :
    (∑ j, l j ^ (32 * a)) ^ 2 ≤ Fintype.card ι * (1 + 1e-8) * ∑ j, l j ^ (2 * (32 * a)) := by
  classical
  obtain ⟨e, he⟩ := h
  --> e : ι ↪ S;  he : ∀ (i : ι), (fun x => Y) i ≤ l (e i)
  have lo (n) : Fintype.card ι * Y ^ n ≤ ∑ j ∈ univ.map e, l j ^ n := by
    simpa using sum_le_sum fun i (_ : i ∈ univ) => pow_le_pow_left₀ Y0 (he i) n
  rw [← sum_add_sum_compl (univ.map e)] at hZ
  --> hZ : ∑ i ∈ map e univ, l i ^ a + ∑ i ∈ (map e univ)ᶜ, l i ^ a ≤ (↑(Fintype.card ι) + 1 / 2) * Y ^ a
  have h1 := sum_pow_le_pow (univ.map e)ᶜ (fun j => pow_nonneg (hl j) a) (x := Y ^ a / 2) (by positivity) le_rfl
    (show 1 ≤ 32 by norm_num) (by simp only [pow_one]; /-> ⊢ ∑ x ∈ (map e univ)ᶜ, l x ^ a ≤ Y ^ a / 2 -/ linarith [lo a])
  --> h1 : ∑ i ∈ (map e univ)ᶜ, (l i ^ a) ^ 32 ≤ (Y ^ a / 2) ^ 32
  simp only [div_pow, ← pow_mul'] at h1
  --> h1 : ∑ x ∈ (map e univ)ᶜ, l x ^ (32 * a) ≤ Y ^ (32 * a) / 2 ^ 32
  generalize 32 * a = n at *
  --> n : ℕ;  h1 : ∑ x ∈ (map e univ)ᶜ, l x ^ n ≤ Y ^ n / 2 ^ 32
  --> ⊢ (∑ j, l j ^ n) ^ 2 ≤ ↑(Fintype.card ι) * (1 + 1e-8) * ∑ j, l j ^ (2 * n)
  have h2 : ∑ j, l j ^ n ≤ (1 + 1e-9) * ∑ j ∈ univ.map e, l j ^ n := by
    rw [← sum_add_sum_compl (univ.map e)]
    --> ⊢ ∑ i ∈ map e univ, l i ^ n + ∑ i ∈ (map e univ)ᶜ, l i ^ n ≤ (1 + 1e-9) * ∑ j ∈ map e univ, l j ^ n
    linarith [lo n, pow_nonneg Y0 n, le_mul_of_one_le_left (pow_nonneg Y0 n)
      (Nat.one_le_cast.2 (Fintype.card_pos (α := ι)))]
  have := sum_nonneg fun j (_ : j ∈ univ) => pow_nonneg (hl j) n
  --> this : 0 ≤ ∑ i, l i ^ n
  grw [h2, mul_pow, sq_sum_le_card_mul_sum_sq, sum_le_univ_sum_of_nonneg fun j => sq_nonneg (l j ^ n)]
  --> ⊢ (1 + 1e-9) ^ 2 * (↑(#(map e univ)) * ∑ x, (l x ^ n) ^ 2) ≤ ↑(Fintype.card ι) * (1 + 1e-8) * ∑ j, l j ^ (2 * n)
  simp only [card_map, card_univ, pow_mul']
  --> ⊢ (1 + 1e-9) ^ 2 * (↑(Fintype.card ι) * ∑ x, (l x ^ n) ^ 2) ≤ ↑(Fintype.card ι) * (1 + 1e-8) * ∑ x, (l x ^ n) ^ 2
  rw [mul_left_comm, ← mul_assoc]
  --> ⊢ ↑(Fintype.card ι) * (1 + 1e-9) ^ 2 * ∑ x, (l x ^ n) ^ 2 ≤ ↑(Fintype.card ι) * (1 + 1e-8) * ∑ x, (l x ^ n) ^ 2
  gcongr; /-> ⊢ (1 + 1e-9) ^ 2 ≤ 1 + 1e-8 -/ norm_num

/-- Ratios of moments increase. -/
theorem ratio_mono (hl : ∀ j, 0 ≤ l j) (Y0 : 0 ≤ Y) (ha : 1 ≤ a)
    (h : Y ^ a * form (l · ^ k) v ≤ form (l · ^ (k + a)) v) {n : ℕ} (hn : k + a ≤ n + 1) (b : ℕ) :
    Y ^ b * form (l · ^ n) v ≤ form (l · ^ (n + b)) v := by
  have step (n) (hn : k + a ≤ n + 1) : Y * form (l · ^ n) v ≤ form (l · ^ (n + 1)) v := by
    by_contra! hc
    --> hc : form (fun x => l x ^ (n + 1)) v < Y * form (fun x => l x ^ n) v  ⊢ False
    have down {m} (hm : m ≤ n) : form (l · ^ (m + 1)) v < Y * form (l · ^ m) v := by
      refine Nat.decreasingInduction (fun m _ ih => lt_of_not_ge fun hm => ?_) hc hm
      --> hm✝ : m✝ ≤ n;  x✝ : m < n
      --> ih : form (fun x => l x ^ (m + 1 + 1)) v < Y * form (fun x => l x ^ (m + 1)) v
      --> hm : Y * form (fun x => l x ^ m) v ≤ form (fun x => l x ^ (m + 1)) v  ⊢ False
      have := form_mono (g := (2 * Y * l · ^ (m + 1))) (g' := fun j => l j ^ (m + 1 + 1) + Y ^ 2 * l j ^ m)
        (fun j => by simp only [pow_succ]; linarith [mul_nonneg (pow_nonneg (hl j) m) (sq_nonneg (l j - Y))]) v
      --> this : form (fun x => 2 * Y * l x ^ (m + 1)) v ≤ form (fun j => l j ^ (m + 1 + 1) + Y ^ 2 * l j ^ m) v
      rw [form_add, form_smul, form_smul] at this
      --> this : 2 * Y * form (fun x => l x ^ (m + 1)) v ≤ form (fun j => l j ^ (m + 1 + 1)) v + Y ^ 2 * form (fun j => l j ^ m) v
      linarith [mul_le_mul_of_nonneg_left hm Y0]
    refine h.not_gt ?_
    --> ⊢ form (fun x => l x ^ (k + a)) v < Y ^ a * form (fun x => l x ^ k) v
    clear * - ha hn down Y0
    induction a, ha using Nat.le_induction with
    --> hn : k + 1 ≤ n + 1  ⊢ form (fun x => l x ^ (k + 1)) v < Y ^ 1 * form (fun x => l x ^ k) v
    | base => simpa using down (m := k) (by omega)
    | succ a _ ih =>
      --> ih : k + a ≤ n + 1 → form (fun x => l x ^ (k + a)) v < Y ^ a * form (fun x => l x ^ k) v
      --> hn : k + (a + 1) ≤ n + 1
      --> ⊢ form (fun x => l x ^ (k + (a + 1))) v < Y ^ (a + 1) * form (fun x => l x ^ k) v
      grw [pow_succ', mul_assoc, ← (ih (by omega)).le]
      --> ⊢ form (fun x => l x ^ (k + (a + 1))) v < Y * form (fun x => l x ^ (k + a)) v
      exact down (m := k + a) (by omega)
  induction b with
  --> ⊢ Y ^ 0 * form (fun x => l x ^ n) v ≤ form (fun x => l x ^ (n + 0)) v
  | zero => simp
  | succ b ih =>
    --> ih : Y ^ b * form (fun x => l x ^ n) v ≤ form (fun x => l x ^ (n + b)) v
    --> ⊢ Y ^ (b + 1) * form (fun x => l x ^ n) v ≤ form (fun x => l x ^ (n + (b + 1))) v
    grw [pow_succ', mul_assoc, ih]
    --> ⊢ Y * form (fun x => l x ^ (n + b)) v ≤ form (fun x => l x ^ (n + (b + 1))) v
    exact step _ (by omega)

/-- The top eigenvalues are at most the ratios of high moments. -/
theorem top_sum {D0 : ι → ℝ} (hl : ∀ j, 0 ≤ l j) (gap : #{j | θ < l j} ≤ Fintype.card ι) (hθ : 0 ≤ θ)
    (h0 : Up u (l · ^ 0) D0) (hk : Lo u (l · ^ k) D) (hD : ∀ i, 0 < D' i) (h : ∀ i, θ ^ k * D0 i ≤ D i - D' i)
    (ha : a ≤ k) : ∑ j, l j ^ k ≤ ∑ i, form (l · ^ (k + k)) (u i) / D' i + θ ^ (k - a) * ∑ j, l j ^ a := by
  rw [← sum_filter_add_sum_filter_not univ (θ < l ·)]
  --> ⊢ ∑ x with θ < l x, l x ^ k + ∑ x with ¬θ < l x, l x ^ k ≤ …
  refine add_le_add ((hk.add (h0.smul (pow_nonneg hθ k))).mono (fun i => by linarith [h i]) |>.complete hD gap
    (fun j hj => ?_) (fun j => pow_nonneg (hl j) _) (fun j => pow_nonneg (hl j) _) fun j => ?_) ?_
  --> j : S;  hj : j ∉ {j | θ < l j}  ⊢ l j ^ k + θ ^ k * -(fun x => l x ^ 0) j ≤ 0
  · rw [mem_filter_univ, not_lt] at hj
    --> hj : l j ≤ θ
    linarith [pow_le_pow_left₀ (hl j) hj k]
  --> j : S  ⊢ (l j ^ k + θ ^ k * -(fun x => l x ^ 0) j) * l j ^ k ≤ l j ^ (k + k)
  · linarith [pow_add (l j) k k, mul_nonneg (pow_nonneg hθ k) (pow_nonneg (hl j) k)]
  --> ⊢ ∑ x with ¬θ < l x, l x ^ k ≤ θ ^ (k - a) * ∑ j, l j ^ a
  · grw [← sum_le_univ_sum_of_nonneg (s := {j | ¬θ < l j}) fun j => pow_nonneg (hl j) a, mul_sum]
    --> ⊢ ∑ x with ¬θ < l x, l x ^ k ≤ ∑ i with ¬θ < l i, θ ^ (k - a) * l i ^ a
    refine sum_le_sum fun j hj => ?_
    --> j : S;  hj : j ∈ {x | ¬θ < l x}  ⊢ l j ^ k ≤ θ ^ (k - a) * l j ^ a
    rw [mem_filter_univ, not_lt] at hj
    --> hj : l j ≤ θ
    have := hl j
    --> this : 0 ≤ l j
    rw [← pow_sub_mul_pow _ ha]; /-> ⊢ l j ^ (k - a) * l j ^ a ≤ θ ^ (k - a) * l j ^ a -/ gcongr

end
end Potts.Three
end

section -- Three.Block
/-! The 31 trial vectors and their overlaps (owner: helper2). -/
namespace Potts.Three
noncomputable section
open Finset Matrix Equiv

structure Pair where
  t : ℕ → Trial
  d : (t 0).IsD
  o : (t 1).IsO

abbrev Idx := Option Col

@[simp] def ph : Idx → ℕ
  | none => 0
  | some _ => 1

theorem ph_lt (i : Idx) : ph i < 2 := by cases i <;> simp

theorem sum_ph (F : ℕ → ℝ) : ∑ i, F (ph i) = F 0 + 30 * F 1 := by simp

theorem card_Idx : Fintype.card Idx = 31 := by simp

namespace Pair
variable (P : Pair) (β : ℝ)

def tr : Idx → Trial
  | none => P.t 0
  | some i => (P.t 1).perm (Equiv.swap i 29)

def u (b c : ℕ) (i : Idx) (j : Plane b c) : ℝ := evec (T β b c) j ⬝ᵥ (P.tr i).vec b c
abbrev m (p : ℕ) := mom β (P.t p) (P.t p)
abbrev x := mom β (P.t 0) (P.t 1)
abbrev y := mom β (P.t 1) ((P.t 1).perm (Equiv.swap 0 29))

/-- The matrix of `k`-th moments is diagonal up to a relative error `ε`. -/
structure Near (k b c : ℕ) (ε : ℝ) : Prop where
  nonneg : 0 ≤ ε
  le_one : ε ≤ 1
  lo : Lo (P.u β b c) (eig (T β b c) · ^ k) fun i => (1 - ε) * P.m β (ph i) k b c
  up : Up (P.u β b c) (eig (T β b c) · ^ k) fun i => (1 + ε) * P.m β (ph i) k b c

variable {β} {k b c : ℕ} {ε X Y : ℝ} {U : ℕ → ℝ}

theorem vec_map (g : Perm Col) (i : Idx) (σ : Plane b c) :
    (P.tr (i.map g)).vec b c (g ∘ σ) = (P.tr i).vec b c σ := by
  rcases i with _ | i
  --> ⊢ (P.tr (Option.map (⇑g) none)).vec b c (⇑g ∘ σ) = (P.tr none).vec b c σ
  · exact (P.d g).vec_comp σ
  --> i : Col  ⊢ (P.tr (Option.map (⇑g) (some i))).vec b c (⇑g ∘ σ) = (P.tr (some i)).vec b c σ
  obtain ⟨σ, rfl⟩ := (Equiv.swap i 29).surjective.comp_left σ
  --> σ : Fin b × Fin c → Col
  --> ⊢ … b c (⇑g ∘ (fun x => ⇑(Equiv.swap i 29) ∘ x) σ) = (P.tr (some i)).vec b c ((fun x => ⇑(Equiv.swap i 29) ∘ x) σ)
  simp only [Option.map, tr, Trial.vec_perm]
  --> ⊢ ((P.t 1).perm (Equiv.swap (g i) 29)).vec b c (⇑g ∘ ⇑(Equiv.swap i 29) ∘ σ) = (P.t 1).vec b c σ
  rw [← (P.o (Equiv.swap (g i) 29 * g * Equiv.swap i 29) (by simp)).vec_comp,
    ← (P.t 1).vec_perm (Equiv.swap (g i) 29)]
  --> ⊢ … = ((P.t 1).perm (Equiv.swap (g i) 29)).vec b c (⇑(Equiv.swap (g i) 29) ∘ ⇑(Equiv.swap (g i) 29 * g * Equiv.swap i 29) ∘ σ)
  simp [Function.comp_def]

theorem mom_map (g : Perm Col) (i i' : Idx) :
    mom β (P.tr i) (P.tr i') k b c = mom β (P.tr (i.map g)) (P.tr (i'.map g)) k b c := by
  have e (i : Idx) : (P.tr (i.map g)).vec b c = ((P.tr i).perm g).vec b c :=
    funext <| g.surjective.comp_left.forall.2 fun σ => by rw [vec_map, Trial.vec_perm]
  rw [← mom_perm _ _ β g, mom, mom, e, e]

theorem tr_last : P.tr (some 29) = P.t 1 := by rw [tr, swap_self]; /-> ⊢ (P.t 1).perm (Equiv.refl Col) = P.t 1 -/ rfl

theorem mom_diag (i : Idx) : mom β (P.tr i) (P.tr i) k b c = P.m β (ph i) k b c := by
  rcases i with _ | i
  --> ⊢ mom β (P.tr none) (P.tr none) k b c = P.m β (ph none) k b c
  · rfl
  --> i : Col  ⊢ mom β (P.tr (some i)) (P.tr (some i)) k b c = P.m β (ph (some i)) k b c
  rw [P.mom_map (Equiv.swap i 29)]; /-> ⊢ mom β (P.tr (Option.map (⇑(Equiv.swap i 29)) (some i))) (P.tr (Option.map (⇑(Equiv.swap i 29)) (some i))) k b c = P.m β (ph (some i)) k b c -/ simp [tr_last]

theorem mom_none (i : Col) : mom β (P.tr none) (P.tr i) k b c = P.x β k b c := by
  rw [P.mom_map (Equiv.swap i 29), Option.map_some, swap_apply_left, tr_last]; /-> ⊢ mom β (P.tr (Option.map (⇑(Equiv.swap i 29)) none)) (P.t 1) k b c = P.x β k b c -/ rfl

theorem mom_some (i i' : Col) : mom β (P.tr i) (P.tr i') k b c =
    (if i' = i then P.m β 1 k b c - P.y β k b c else 0) + P.y β k b c := by
  split_ifs with h
  --> h : i' = i
  --> ⊢ mom β (P.tr (some i)) (P.tr (some i')) k b c = P.m β 1 k b c - P.y β k b c + P.y β k b c
  · simp [h, mom_diag]
  --> h : ¬i' = i  ⊢ mom β (P.tr (some i)) (P.tr (some i')) k b c = 0 + P.y β k b c
  have : 29 ≠ Equiv.swap i 29 i' := by rwa [ne_comm, Ne, swap_apply_eq_iff, swap_apply_right]
  rw [P.mom_map (Equiv.swap i 29), P.mom_map (Equiv.swap (Equiv.swap i 29 i') 0)]
  --> ⊢ mom β (P.tr (Option.map (⇑(Equiv.swap ((Equiv.swap i 29) i') 0)) (Option.map (⇑(Equiv.swap i 29)) (some i)))) (P.tr (Option.map (⇑(Equiv.swap ((Equiv.swap i 29) i') 0)) (Option.map (⇑(Equiv.swap i 29)) (some i')))) k b c = 0 + P.y β k b c
  simp only [Option.map_some, swap_apply_left, swap_apply_of_ne_of_ne (b := 0) this (by decide), tr_last, zero_add]
  --> ⊢ mom β (P.t 1) (P.tr (some 0)) k b c = P.y β k b c
  rfl

variable {P} in
theorem Near.lo' (h : P.Near β k b c ε) (hU : ∀ p < 2, U p ≤ P.m β p k b c) :
    Lo (P.u β b c) (eig (T β b c) · ^ k) fun i => (1 - ε) * U (ph i) :=
  h.lo.mono fun i => mul_le_mul_of_nonneg_left (hU _ (ph_lt i)) (sub_nonneg.2 h.le_one)

variable {P} in
theorem Near.up' (h : P.Near β k b c ε) (hU : ∀ p < 2, P.m β p k b c ≤ U p) :
    Up (P.u β b c) (eig (T β b c) · ^ k) fun i => (1 + ε) * U (ph i) :=
  h.up.mono fun i => neg_le_neg (mul_le_mul_of_nonneg_left (hU _ (ph_lt i)) (by linarith [h.nonneg]))

variable (hβ : 0 ≤ β)
include hβ

theorem m_nonneg (p k b c : ℕ) : 0 ≤ P.m β p k b c := (isZ2_mom _ _ hβ k).nonneg b c

theorem form_u (i : Idx) : form (eig (T β b c) · ^ k) (P.u β b c i) = P.m β (ph i) k b c := by
  simp only [← mom_diag, mom, form_pow_eq (T_psd hβ b c).1, form, u, sq]

theorem ratio {p a n : ℕ} (Y0 : 0 ≤ Y) (ha : 1 ≤ a) (h : Y ^ a * P.m β p k b c ≤ P.m β p (k + a) b c)
    (hn : k + a ≤ n + 1) (d : ℕ) : Y ^ d * P.m β p n b c ≤ P.m β p (n + d) b c := by
  simp only [mom, form_pow_eq (T_psd hβ b c).1, ← sq] at h ⊢
  --> h : Y ^ a * ∑ x, eig (T β b c) x ^ k * (evec (T β b c) x ⬝ᵥ (P.t p).vec b c) ^ 2 ≤ ∑ x, eig (T β b c) x ^ (k + a) * (evec (T β b c) x ⬝ᵥ (P.t p).vec b c) ^ 2
  --> ⊢ Y ^ d * ∑ x, eig (T β b c) x ^ n * (evec (T β b c) x ⬝ᵥ (P.t p).vec b c) ^ 2 ≤ ∑ x, eig (T β b c) x ^ (n + d) * (evec (T β b c) x ⬝ᵥ (P.t p).vec b c) ^ 2
  exact ratio_mono (eig_nonneg (T_psd hβ b c)) Y0 ha h hn d

theorem form_comb (z : Idx → ℝ) : form (eig (T β b c) · ^ k) (comb (P.u β b c) z) =
    z none ^ 2 * P.m β 0 k b c + 2 * z none * (∑ i : Col, z i) * P.x β k b c +
      (∑ i : Col, z i ^ 2) * (P.m β 1 k b c - P.y β k b c) + (∑ i : Col, z i) ^ 2 * P.y β k b c := by
  trans ∑ i, ∑ i', z i * z i' * mom β (P.tr i) (P.tr i') k b c
  --> ⊢ … = ∑ i, ∑ i', z i * z i' * mom β (P.tr i) (P.tr i') k b c
  · simp only [mom, form_pow_eq (T_psd hβ b c).1, form, comb, u, sq, sum_mul_sum]
    --> ⊢ ∑ x, eig (T β b c) x ^ k * ∑ i, ∑ j, z i * evec (T β b c) x ⬝ᵥ (P.tr i).vec b c * (z j * evec (T β b c) x ⬝ᵥ (P.tr j).vec b c) = ∑ x, ∑ x_1, z x * z x_1 * ∑ i, eig (T β b c) i ^ k * (evec (T β b c) i ⬝ᵥ (P.tr x).vec b c * evec (T β b c) i ⬝ᵥ (P.tr x_1).vec b c)
    simp only [mul_sum]
    --> ⊢ ∑ x, ∑ x_1, ∑ i, eig (T β b c) x ^ k * (z x_1 * evec (T β b c) x ⬝ᵥ (P.tr x_1).vec b c * (z i * …)) = ∑ x, ∑ x_1, ∑ i, z x * z x_1 * (eig (T β b c) i ^ k * …)
    exact sum_comm.trans (sum_congr rfl fun i _ => sum_comm.trans
      (sum_congr rfl fun _ _ => sum_congr rfl fun _ _ => by ring))
  --> ⊢ ∑ i, ∑ i', z i * z i' * mom β (P.tr i) (P.tr i') k b c = …
  · simp only [Fintype.sum_option, mom_symm (P.tr (some _)) (P.tr none) hβ, mom_none, mom_some, P.mom_diag none, ph,
      mul_add, mul_ite, mul_zero, sum_add_distrib, sum_ite_eq', mem_univ, if_true, ← sum_mul, ← mul_sum, sq]
    --> ⊢ z none * z none * P.m β 0 k b c + (∑ i, z (some i)) * z none * P.x β k b c + ((z none * ∑ i, z (some i)) * P.x β k b c + ((∑ i, z (some i) * z (some i)) * (P.m β 1 k b c - P.y β k b c) + ((∑ i, z (some i)) * ∑ i, z (some i)) * P.y β k b c)) = z none * z none * P.m β 0 k b c + … + (∑ x, z (some x) * z (some x)) * (P.m β 1 k b c - P.y β k b c) + ((∑ i, z (some i)) * ∑ i, z (some i)) * P.y β k b c
    ring

theorem near_of {A B : ℝ} (A0 : 0 ≤ A) (B0 : 0 ≤ B) (X0 : 0 ≤ X) (Y0 : 0 ≤ Y) (hA : A ^ 2 ≤ P.m β 0 k b c)
    (hB : B ^ 2 ≤ P.m β 1 k b c) (hX : P.x β k b c ≤ X * A * B) (hY : P.y β k b c ≤ Y * B ^ 2)
    (h : 5.5 * X + 29 * Y ≤ ε) (h1 : ε ≤ 1) : P.Near β k b c ε := by
  have key (z : Idx → ℝ) : |form (eig (T β b c) · ^ k) (comb (P.u β b c) z) - form (fun i => P.m β (ph i) k b c) z| ≤
      ε * form (fun i => P.m β (ph i) k b c) z := by
    rw [P.form_comb hβ]
    --> ⊢ |z none ^ 2 * P.m β 0 k b c + (2 * z none * ∑ i, z (some i)) * P.x β k b c + (∑ i, z (some i) ^ 2) * (P.m β 1 k b c - P.y β k b c) + (∑ i, z (some i)) ^ 2 * P.y β k b c - …| ≤ …
    simp only [form, Fintype.sum_option, ph, ← mul_sum]
    --> ⊢ |… - (P.m β 0 k b c * z none ^ 2 + P.m β 1 k b c * ∑ i, z (some i) ^ 2)| ≤ ε * (P.m β 0 k b c * z none ^ 2 + P.m β 1 k b c * ∑ i, z (some i) ^ 2)
    have cs : (∑ i : Col, z i) ^ 2 ≤ 30 * ∑ i : Col, z i ^ 2 := by
      simpa using sq_sum_le_card_mul_sum_sq (s := univ) (f := fun i : Col => z i)
    have Q0 : 0 ≤ ∑ i : Col, z i ^ 2 := by positivity
    generalize ∑ i : Col, z i = s, ∑ i : Col, z i ^ 2 = Q, z none = d at *
    --> s Q d : ℝ;  cs : s ^ 2 ≤ 30 * Q;  Q0 : 0 ≤ Q
    --> ⊢ |d ^ 2 * P.m β 0 k b c + 2 * d * s * P.x β k b c + Q * (P.m β 1 k b c - P.y β k b c) + s ^ 2 * P.y β k b c - (P.m β 0 k b c * d ^ 2 + P.m β 1 k b c * Q)| ≤ ε * (P.m β 0 k b c * d ^ 2 + P.m β 1 k b c * Q)
    have e1 : |2 * d * s| * (A * B) ≤ 5.5 * (A ^ 2 * d ^ 2 + B ^ 2 * Q) := by
      rcases abs_choice (2 * d * s) with e | e <;> rw [e] <;>
        linarith [sq_nonneg (5.5 * A * d - B * s), sq_nonneg (5.5 * A * d + B * s),
          mul_le_mul_of_nonneg_left cs (sq_nonneg B), mul_nonneg (sq_nonneg B) Q0]
    have e2 : |s ^ 2 - Q| ≤ 29 * Q := abs_le.2 ⟨by linarith [sq_nonneg s], by linarith⟩
    have x0 : 0 ≤ P.x β k b c := (isZ2_mom _ _ hβ k).nonneg b c
    have y0 : 0 ≤ P.y β k b c := (isZ2_mom _ _ hβ k).nonneg b c
    have : 0 ≤ ε := by linarith
    calc _ = |2 * d * s * P.x β k b c + (s ^ 2 - Q) * P.y β k b c| := by congr 1; /-> ⊢ d ^ 2 * P.m β 0 k b c + 2 * d * s * P.x β k b c + Q * (P.m β 1 k b c - P.y β k b c) + s ^ 2 * P.y β k b c - (P.m β 0 k b c * d ^ 2 + P.m β 1 k b c * Q) = 2 * d * s * P.x β k b c + (s ^ 2 - Q) * P.y β k b c -/ ring
      _ ≤ _ := by
        grw [abs_add_le, abs_mul _ (P.x ..), abs_mul _ (P.y ..), abs_of_nonneg x0, abs_of_nonneg y0, e2, hX, hY,
          ← hA, ← hB, ← h]
        --> ⊢ |2 * d * s| * (X * A * B) + 29 * Q * (Y * B ^ 2) ≤ (5.5 * X + 29 * Y) * (A ^ 2 * d ^ 2 + B ^ 2 * Q)
        linarith [mul_le_mul_of_nonneg_left e1 X0, mul_nonneg Y0 (sq_nonneg (A * d))]
  refine ⟨by linarith, h1, fun z => ?_, fun z => ?_⟩ <;> simp only [form_neg, form_smul] <;>
    linarith [(abs_le.1 (key z)).1, (abs_le.1 (key z)).2]

theorem near_rate {b' c' : ℕ} (hb : 1 ≤ b) (hc : 1 ≤ c) (hb' : b ≤ b') (hc' : c ≤ c')
    (hU : ∀ p < 2, Real.exp (b' * c' * U p) ≤ P.m β p k b' c')
    (hX : P.x β k b' c' ≤ Real.exp (b' * c' * X)) (hY : P.y β k b' c' ≤ Real.exp (b' * c' * Y))
    (h : 5.5 * Real.exp (b * c * (X - (U 0 + U 1) / 2)) + 29 * Real.exp (b * c * (Y - U 1)) ≤ ε) (h1 : ε ≤ 1) :
    P.Near β k b' c' ε := by
  have mono {z} (hz : Real.exp (b * c * z) ≤ 1) : Real.exp (b' * c' * z) ≤ Real.exp (b * c * z) :=
    Real.exp_le_exp.2 (mul_le_mul_of_nonpos_right (by gcongr)
      (nonpos_of_mul_nonpos_right (Real.exp_le_one_iff.1 hz) (by positivity)))
  refine P.near_of hβ (Real.exp_nonneg (b' * c' * U 0 / 2)) (Real.exp_nonneg (b' * c' * U 1 / 2))
    (Real.exp_nonneg (b' * c' * (X - (U 0 + U 1) / 2))) (Real.exp_nonneg (b' * c' * (Y - U 1)))
    (le_of_eq_of_le ?_ (hU 0 two_pos)) (le_of_eq_of_le ?_ (hU 1 one_lt_two)) (hX.trans_eq ?_) (hY.trans_eq ?_) ?_ h1
  --> ⊢ Real.exp (↑b' * ↑c' * U 0 / 2) ^ 2 = Real.exp (↑b' * ↑c' * U 0)
  iterate 4 simp only [sq, ← Real.exp_add]; congr 1; ring
  --> ⊢ 5.5 * Real.exp (↑b' * ↑c' * (X - (U 0 + U 1) / 2)) + 29 * Real.exp (↑b' * ↑c' * (Y - U 1)) ≤ ε
  grw [mono, mono (z := Y - _), h] <;>
    linarith [Real.exp_nonneg (b * c * (X - (U 0 + U 1) / 2)), Real.exp_nonneg (b * c * (Y - U 1))]

omit hβ in
theorem le_sqrt_of_quad {A B : ℝ} (h : ∀ s, 0 ≤ s ^ 2 * A + 60 * s * X + 30 * B) : X ≤ √(A * B / 30) := by
  have := discrim_le_zero (a := A) (b := 60 * X) (c := 30 * B) fun s => by linarith [h s]
  --> this : discrim A (60 * X) (30 * B) ≤ 0
  exact Real.le_sqrt_of_sq_le (by unfold discrim at this; /-> this : (60 * X) ^ 2 - 4 * A * (30 * B) ≤ 0  ⊢ X ^ 2 ≤ A * B / 30 -/ linarith)

theorem form_const (k b c : ℕ) (s : ℝ) : form (eig (T β b c) · ^ k) (comb (P.u β b c) (·.elim s 1)) =
    s ^ 2 * P.m β 0 k b c + 60 * s * P.x β k b c + 30 * (P.m β 1 k b c + 29 * P.y β k b c) := by
  simp [P.form_comb hβ]; /-> ⊢ s ^ 2 * P.m β 0 k b c + 2 * s * 30 * P.x β k b c + 30 * (P.m β 1 k b c - P.y β k b c) + 30 ^ 2 * P.y β k b c = … -/ ring

theorem lap_zero (hU : ∀ p < 2, P.m β p 0 b c ≤ U p) (hY : P.y β 0 b c ≤ Y) :
    P.x β 0 b c ≤ √(U 0 * (U 1 + 29 * Y) / 30) := le_sqrt_of_quad fun s => by
  --> ⊢ 0 ≤ s ^ 2 * U 0 + 60 * s * P.x β 0 b c + 30 * (U 1 + 29 * Y)
  grw [← hU 0 two_pos, ← hU 1 one_lt_two, ← hY, ← P.form_const hβ]
  --> ⊢ 0 ≤ form (fun x => eig (T β b c) x ^ 0) (comb (P.u β b c) fun x => Option.elim x s 1)
  exact sum_nonneg fun _ _ => by positivity

theorem lap_pow {L : ℝ} (hL : TopLe (T β b c) L) (hU : ∀ p < 2, L ^ k * P.m β p 0 b c - P.m β p k b c ≤ U p)
    (hX : L ^ k * P.x β 0 b c ≤ X) (hY : L ^ k * P.y β 0 b c ≤ Y) :
    P.x β k b c ≤ X + √(U 0 * (U 1 + 29 * Y) / 30) ∧ P.y β k b c ≤ Y + U 1 / 29 := by
  have hE := T_psd hβ b c
  --> hE : (T β b c).PosSemidef
  have key (s : ℝ) := form_mono (g' := (L ^ k * eig (T β b c) · ^ 0)) (fun j =>
    (pow_le_pow_left₀ (eig_nonneg hE j) ((topLe_iff hE.1).1 hL j) k).trans_eq (by simp)) (comb (P.u β b c) (·.elim s 1))
  --> key : ∀ (s : ℝ), form (fun j => eig (T β b c) j ^ k) (comb (P.u β b c) fun x => Option.elim x s 1) ≤ form (fun x => L ^ k * eig (T β b c) x ^ 0) (comb (P.u β b c) fun x => Option.elim x s 1)
  simp only [form_smul, P.form_const hβ] at key
  --> key : ∀ (s : ℝ), s ^ 2 * P.m β 0 k b c + 60 * s * P.x β k b c + 30 * (P.m β 1 k b c + 29 * P.y β k b c) ≤ L ^ k * (s ^ 2 * P.m β 0 0 b c + 60 * s * P.x β 0 b c + 30 * (P.m β 1 0 b c + 29 * P.y β 0 b c))
  have h1 := hU 1 one_lt_two
  --> h1 : L ^ k * P.m β 1 0 b c - P.m β 1 k b c ≤ U 1
  refine ⟨?_, by linarith [key 0]⟩
  --> ⊢ P.x β k b c ≤ X + √(U 0 * (U 1 + 29 * Y) / 30)
  have : 0 ≤ P.y β k b c := (isZ2_mom _ _ hβ k).nonneg b c
  grw [← hX, ← sub_le_iff_le_add']
  --> ⊢ P.x β k b c - L ^ k * P.x β 0 b c ≤ √(U 0 * (U 1 + 29 * Y) / 30)
  exact le_sqrt_of_quad fun s => by linarith [key (-s), mul_le_mul_of_nonneg_left (hU 0 two_pos) (sq_nonneg s)]

end Pair
end
end Potts.Three
end

section -- Three.Singlet
/-! Twisted traces: eigenvalues of non-singlets have multiplicity at least 28 (owner: helper2). -/
namespace Potts.Three
noncomputable section
open Finset Matrix Equiv

abbrev nfix (g : Perm Col) : ℕ := #{i | g i = i}

open Polynomial in
theorem small_rep {J : Type} [Fintype J] [DecidableEq J] (σ : Perm Col →* Matrix J J ℂ) (h : Fintype.card J < 28) :
    ∃ g, g ≠ 1 ∧ σ g = 1 := by
  have pr : Fact (Nat.Prime 29) := ⟨by norm_num⟩
  obtain ⟨g, hg⟩ := exists_prime_orderOf_dvd_card' (G := Perm Col) 29
    (by rw [Nat.card_perm]; /-> ⊢ 29 ∣ (Nat.card Col).factorial -/ exact Nat.dvd_factorial (by norm_num) (by simp))
  --> g : Perm Col;  hg : orderOf g = 29
  refine ⟨g, fun e => by simp [e] at hg, ?_⟩
  --> ⊢ σ g = 1
  have cyc {g : Perm Col} (hg : orderOf g = 29) : g.IsCycle := Perm.isCycle_of_prime_order' (hg ▸ pr.1) (by simp [hg])
  have e := congrArg (aeval (σ g)) (cyclotomic_prime_mul_X_sub_one ℂ 29)
  --> e : (aeval (σ g)) (cyclotomic 29 ℂ * (X - 1)) = (aeval (σ g)) (X ^ 29 - 1)
  simp only [map_mul, map_sub, map_pow, aeval_X, map_one] at e
  --> e : (aeval (σ g)) (cyclotomic 29 ℂ) * (σ g - 1) = σ g ^ 29 - 1
  rw [← map_pow, show g ^ 29 = 1 from hg ▸ pow_orderOf_eq_one g, map_one, sub_self] at e
  --> e : (aeval (σ g)) (cyclotomic 29 ℂ) * (σ g - 1) = 0
  refine sub_eq_zero.1 ((IsUnit.mul_right_eq_zero ?_).1 e)
  --> ⊢ IsUnit ((aeval (σ g)) (cyclotomic 29 ℂ))
  rw [← spectrum.zero_notMem_iff ℂ, spectrum.map_polynomial_aeval_of_degree_pos _ _ (degree_cyclotomic_pos _ _ pr.1.pos)]
  --> ⊢ 0 ∉ (fun x => eval x (cyclotomic 29 ℂ)) '' spectrum ℂ (σ g)
  rintro ⟨z, hz, root⟩
  --> z : ℂ;  hz : z ∈ spectrum ℂ (σ g);  root : (fun x => eval x (cyclotomic 29 ℂ)) z = 0  ⊢ False
  have prim : IsPrimitiveRoot z 29 := isRoot_cyclotomic_iff.1 root
  refine (σ g).charpoly_monic.ne_zero (eq_zero_of_natDegree_lt_card_of_eval_eq_zero _
    (f := fun j : Fin 28 => z ^ (j.1 + 1)) (fun i j e => ?_) (fun j => ?_) (by simpa using h))
  --> i j : Fin 28;  e : (fun j => z ^ (↑j + 1)) i = (fun j => z ^ (↑j + 1)) j  ⊢ i = j
  · have := prim.pow_inj (by omega) (by omega) e; /-> this : ↑i + 1 = ↑j + 1 -/ omega
  --> j : Fin 28  ⊢ eval (z ^ (↑j + 1)) (σ g).charpoly = 0
  have o : orderOf (g ^ (j.1 + 1)) = 29 :=
    (Nat.Coprime.orderOf_pow (hg ▸ Nat.coprime_of_lt_prime (by omega) (by omega) pr.1)).trans hg
  obtain ⟨c, hc⟩ := isConj_iff.1 ((cyc hg).isConj (cyc o) (by rw [← (cyc hg).orderOf, ← (cyc o).orderOf, hg, o]))
  --> c : Perm Col;  hc : c * g * c⁻¹ = g ^ (↑j + 1)
  have := spectrum.pow_mem_pow _ (j.1 + 1) hz
  --> this : z ^ (↑j + 1) ∈ spectrum ℂ (σ g ^ (↑j + 1))
  rw [← map_pow, ← hc, map_mul, map_mul] at this
  --> this : z ^ (↑j + 1) ∈ spectrum ℂ (σ c * σ g * σ c⁻¹)
  exact mem_spectrum_iff_isRoot_charpoly.1 ((spectrum.units_conjugate (u := σ.toHomUnits c)).le this)

theorem sum_nfix (K : Subgroup (Perm Col)) [Fintype K] (hK : K.Normal) {g : Perm Col} (g1 : g ≠ 1) (hg : g ∈ K) :
    ∑ g : K, nfix g = Fintype.card K := by
  obtain ⟨x, hx : g x ≠ x⟩ := DFunLike.ne_iff.1 g1
  --> x : Col;  hx : g x ≠ x
  have tr (y) : ∃ h : K, h.1 x = y := by
    by_cases e : x = y
    --> e : x = y
    · exact ⟨1, e⟩
    --> e : ¬x = y
    · exact ⟨⟨_, hK.conj_mem g hg (Equiv.swap (g x) y)⟩, by simp [swap_apply_of_ne_of_ne hx.symm e]⟩
  simp only [card_filter]
  --> ⊢ (∑ x, ∑ i, if ↑x i = i then 1 else 0) = Fintype.card ↥K
  trans ∑ y, ∑ g : K, if g.1 x = y then 1 else 0
  --> ⊢ (∑ x, ∑ i, if ↑x i = i then 1 else 0) = ∑ y, ∑ g, if ↑g x = y then 1 else 0
  · refine sum_comm.trans (sum_congr rfl fun y _ => ?_)
    --> y : Col;  x✝ : y ∈ univ  ⊢ (∑ x, if ↑x y = y then 1 else 0) = ∑ g, if ↑g x = y then 1 else 0
    obtain ⟨h, rfl⟩ := tr y
    --> h : ↥K;  x✝ : ↑h x ∈ univ
    --> ⊢ (∑ x_1, if ↑x_1 (↑h x) = ↑h x then 1 else 0) = ∑ g, if ↑g x = ↑h x then 1 else 0
    exact Fintype.sum_equiv (.mulRight h) _ _ fun _ => rfl
  --> ⊢ (∑ y, ∑ g, if ↑g x = y then 1 else 0) = Fintype.card ↥K
  · rw [sum_comm]; /-> ⊢ (∑ y, ∑ x_1, if ↑y x = x_1 then 1 else 0) = Fintype.card ↥K -/ simp only [sum_ite_eq, mem_univ, if_true, Fintype.card_eq_sum_ones]

variable {a b c n : ℕ} {R : Matrix (Plane b c) (Plane b c) ℝ} {β ε θ X Y : ℝ} {w : ℕ → ℝ}

def act (g : Perm Col) (v : Plane b c → ℝ) (s : Plane b c) : ℝ := v (g ∘ s)

def twist (R : Matrix (Plane b c) (Plane b c) ℝ) (g : Perm Col) : ℝ := ∑ s, R s (g ∘ s)

theorem act_dot (g : Perm Col) (u v : Plane b c → ℝ) : act g u ⬝ᵥ act g v = u ⬝ᵥ v :=
  g.bijective.comp_left.sum_comp fun s => u s * v s

theorem twist_eq (hR : R.IsHermitian) (g : Perm Col) : twist R g = ∑ j, eig R j * (act g (evec R j) ⬝ᵥ evec R j) := by
  have e (s t) : R s t = ∑ j, eig R j * (evec R j t * evec R j s) := by
    simpa [mul_comm] using form_eq_sum_eig hR (Pi.single s 1) (Pi.single t 1)
  simp only [twist, e, dotProduct, mul_sum]
  --> ⊢ ∑ x, ∑ j, eig R j * (evec R j (⇑g ∘ x) * evec R j x) = ∑ j, ∑ i, eig R j * (act g (evec R j) i * evec R j i)
  exact sum_comm

theorem twist_le (hR : R.PosSemidef) (g : Perm Col) : twist R g ≤ twist R 1 := by
  rw [twist_eq hR.1, twist_eq hR.1]
  --> ⊢ ∑ j, eig R j * act g (evec R j) ⬝ᵥ evec R j ≤ ∑ j, eig R j * act 1 (evec R j) ⬝ᵥ evec R j
  refine sum_le_sum fun j _ => mul_le_mul_of_nonneg_left (?_ : _ ≤ evec R j ⬝ᵥ _) (eig_nonneg hR j)
  --> j : Plane b c;  x✝ : j ∈ univ  ⊢ act g (evec R j) ⬝ᵥ evec R j ≤ evec R j ⬝ᵥ evec R j
  have := dot_self_nonneg (act g (evec R j) - evec R j)
  --> this : 0 ≤ (act g (evec R j) - evec R j) ⬝ᵥ (act g (evec R j) - evec R j)
  simp only [sub_dotProduct, dotProduct_sub, act_dot, dotProduct_comm (evec R j) (act g _)] at this
  --> this : 0 ≤ evec R j ⬝ᵥ evec R j - act g (evec R j) ⬝ᵥ evec R j - (act g (evec R j) ⬝ᵥ evec R j - evec R j ⬝ᵥ evec R j)
  linarith

theorem singlet (hR : R.PosSemidef) (inv : ∀ (g : Perm Col) s t, R (g ∘ s) (g ∘ t) = R s t)
    (h : ∀ g, twist R g ≤ X + nfix g * Y) (hθ : 0 ≤ θ) (h1 : X + 30 * Y ≤ 28 * θ) (h2 : X + Y ≤ (n + 1) * θ) :
    #{j | θ < eig R j} ≤ n := by
  by_contra! hn
  --> hn : n < #{j | θ < eig R j}  ⊢ False
  set J : Finset (Plane b c) := {j | θ < eig R j} with hJ
  have big : #J * θ < ∑ j ∈ J, eig R j := by
    simpa using sum_lt_sum_of_nonempty (s := J) (card_pos.1 (by omega)) fun j hj => (mem_filter.1 hj).2
  have dim : Fintype.card J < 28 := by
    have e : twist R 1 = ∑ j, eig R j := by simpa using! trace_pow_eq hR.1 1
    grw [sum_le_univ_sum_of_nonneg (eig_nonneg hR), ← e, h, show nfix 1 = 30 by simp [nfix], Nat.cast_ofNat, h1] at big
    --> big : ↑(#J) * θ < 28 * θ
    simpa using lt_of_mul_lt_mul_right big hθ
  have zero (g) (j : J) (k) (hk : k ∉ J) : act g (evec R j) ⬝ᵥ evec R k = 0 := by
    have e : R *ᵥ act g (evec R j) = eig R j • act g (evec R j) := funext fun s =>
      (Fintype.sum_bijective _ g.bijective.comp_left _ _ fun t => by simp only [inv]; rfl).trans
        (congrFun (mulVec_evec hR.1 j) (g ∘ s))
    have := evec_dot_mulVec hR.1 k (act g (evec R j))
    --> this : evec R k ⬝ᵥ R *ᵥ act g (evec R ↑j) = eig R k * evec R k ⬝ᵥ act g (evec R ↑j)
    rw [e, dotProduct_smul, smul_eq_mul, mul_eq_mul_right_iff, dotProduct_comm] at this
    --> this : eig R ↑j = eig R k ∨ act g (evec R ↑j) ⬝ᵥ evec R k = 0
    exact this.resolve_left fun e => hk ((mem_filter_univ _).2 (e ▸ (mem_filter.1 j.2).2))
  let σ : Perm Col →* Matrix J J ℝ :=
    { toFun g := .of fun j k => act g (evec R j) ⬝ᵥ evec R k
      map_one' := Matrix.ext fun j k => (evec_dot R j k).trans (if_congr Subtype.val_inj rfl rfl)
      map_mul' g h := Matrix.ext fun j k => by
        --> g h : Perm Col;  j k : ↥J
        --> ⊢ of (fun j k => act (g * h) (evec R ↑j) ⬝ᵥ evec R ↑k) j k = ((of fun j k => act g (evec R ↑j) ⬝ᵥ evec R ↑k) * of fun j k => act h (evec R ↑j) ⬝ᵥ evec R ↑k) j k
        have e (u v : Plane b c → ℝ) : act h u ⬝ᵥ v = u ⬝ᵥ act h⁻¹ v := by
          rw [← act_dot h u]; congr 1; ext s; /-> s : Plane b c  ⊢ v s = act h (act h⁻¹ v) s -/ simp [act, Function.comp_def]
        refine (e (act g _) _).trans ?_
        --> ⊢ act g (evec R ↑j) ⬝ᵥ act h⁻¹ (evec R ↑k) = …
        simp only [mul_apply, of_apply, e, dot_eq_sum_eig R (act g _) (act h⁻¹ _), dotProduct_comm (evec R _) (act g _)]
        --> ⊢ ∑ x, act g (evec R ↑j) ⬝ᵥ evec R x * evec R x ⬝ᵥ act h⁻¹ (evec R ↑k) = ∑ j_1, act g (evec R ↑j) ⬝ᵥ evec R ↑j_1 * evec R ↑j_1 ⬝ᵥ act h⁻¹ (evec R ↑k)
        rw [← sum_subset J.subset_univ fun i _ hi => by rw [zero g j i hi, zero_mul], ← sum_coe_sort] }
  obtain ⟨g, g1, hg⟩ := small_rep (Complex.ofRealHom.mapMatrix.toMonoidHom.comp σ) dim
  --> g : Perm Col;  g1 : g ≠ 1;  hg : ((↑Complex.ofRealHom.mapMatrix).comp σ) g = 1
  have fin := Fintype.ofFinite σ.ker
  --> fin : Fintype ↥σ.ker
  have fix := sum_nfix σ.ker inferInstance g1 (Matrix.map_injective Complex.ofReal_injective (hg.trans (by simp)))
  --> fix : ∑ g, nfix ↑g = Fintype.card ↥σ.ker
  have K0 : (0 : ℝ) < Fintype.card σ.ker := Nat.cast_pos.2 (Fintype.card_pos_iff.2 ⟨1⟩)
  have pos (v : Plane b c → ℝ) : 0 ≤ ∑ g : σ.ker, act g v ⬝ᵥ v := by
    have e (h : σ.ker) : ∑ g : σ.ker, act g v ⬝ᵥ v = ∑ g : σ.ker, act g v ⬝ᵥ act h v :=
      Fintype.sum_equiv (.mulRight h) _ _ fun g => (act_dot h _ _).symm
    have := dot_self_nonneg (∑ g : σ.ker, act g v)
    --> this : 0 ≤ (∑ g, act (↑g) v) ⬝ᵥ ∑ g, act (↑g) v
    simp only [dotProduct_sum, sum_dotProduct, ← e, sum_const, nsmul_eq_mul] at this
    --> this : 0 ≤ ↑(#univ) * ∑ g, act (↑g) v ⬝ᵥ v
    exact nonneg_of_mul_nonneg_right this K0
  have := sum_le_sum fun (g : σ.ker) (_ : g ∈ univ) => h g
  --> this : ∑ i, twist R ↑i ≤ ∑ i, (X + ↑(nfix ↑i) * Y)
  simp only [twist_eq hR.1, sum_add_distrib, ← sum_mul, ← Nat.cast_sum, fix] at this
  --> this : ∑ x, ∑ j, eig R j * act (↑x) (evec R j) ⬝ᵥ evec R j ≤ ∑ x, X + ↑(Fintype.card ↥σ.ker) * Y
  rw [sum_comm] at this
  --> this : ∑ y, ∑ x, eig R y * act (↑x) (evec R y) ⬝ᵥ evec R y ≤ ∑ x, X + ↑(Fintype.card ↥σ.ker) * Y
  simp only [← mul_sum] at this
  --> this : ∑ x, eig R x * ∑ i, act (↑i) (evec R x) ⬝ᵥ evec R x ≤ ∑ x, X + ↑(Fintype.card ↥σ.ker) * Y
  grw [← sum_le_univ_sum_of_nonneg (s := J) fun j => mul_nonneg (eig_nonneg hR j) (pos (evec R j))] at this
  --> this : ∑ x ∈ J, eig R x * ∑ g, act (↑g) (evec R x) ⬝ᵥ evec R x ≤ ∑ x, X + ↑(Fintype.card ↥σ.ker) * Y
  rw [sum_congr rfl (g := fun j => eig R j * ∑ _ : σ.ker, 1) fun j hj => congrArg _ (sum_congr rfl fun g _ =>
    (congrFun₂ g.2 ⟨j, hj⟩ ⟨j, hj⟩).trans (one_apply_eq _)), ← sum_mul] at this
  --> this : (∑ i ∈ J, eig R i) * ∑ x, 1 ≤ ∑ x, X + ↑(Fintype.card ↥σ.ker) * Y
  simp only [sum_const, nsmul_eq_mul, card_univ] at this
  --> this : (∑ i ∈ J, eig R i) * (↑(Fintype.card ↥σ.ker) * 1) ≤ ↑(Fintype.card ↥σ.ker) * X + ↑(Fintype.card ↥σ.ker) * Y
  grw [← show (n + 1 : ℝ) ≤ #J from mod_cast hn, ← h2] at big
  --> big : X + Y < ∑ j ∈ J, eig R j
  linarith [mul_lt_mul_of_pos_right big K0]

namespace Pair
variable {P : Pair} (hβ : 0 ≤ β) (h : P.Near β a b c ε)
include hβ h

/-- What is left of `T ^ a` when the trial vectors are taken out. -/
theorem Near.rest (hw : ∀ p < 2, 0 ≤ w p ∧ w p * ((1 + ε) * P.m β p a b c) ≤ 1) :
    ∃ R : Matrix (Plane b c) (Plane b c) ℝ, R.PosSemidef ∧ (∀ (g : Perm Col) s t, R (g ∘ s) (g ∘ t) = R s t) ∧
      (∀ g, twist R g = Ztw β g a b c - (w 0 * P.m β 0 (a + a) b c +
        w 1 * (nfix g * (P.m β 1 (a + a) b c - P.y β (a + a) b c) + 30 * P.y β (a + a) b c))) ∧
      ∀ n θ, 0 ≤ θ → a ≠ 0 → Gap n R (θ ^ a) → #{j | θ < eig (T β b c) j} ≤ 31 + n := by
  have hE := T_psd hβ b c
  --> hE : (T β b c).PosSemidef
  let z (i : Idx) := (T β b c ^ a) *ᵥ (P.tr i).vec b c
  let R := T β b c ^ a - ∑ i, w (ph i) • vecMulVec (z i) (z i)
  have eR (s t) : R s t = (T β b c ^ a) s t - ∑ i, w (ph i) * (z i s * z i t) := by
    simp only [R, Matrix.sub_apply, Matrix.sum_apply]; /-> ⊢ (T β b c ^ a) s t - ∑ c_1, (w (ph c_1) • vecMulVec (z c_1) (z c_1)) s t = … -/ rfl
  have fR (v) : v ⬝ᵥ R *ᵥ v = v ⬝ᵥ (T β b c ^ a) *ᵥ v - form (fun i => w (ph i)) (v ⬝ᵥ z ·) := by
    simp only [R, sub_mulVec, sum_mulVec, smul_mulVec, vecMulVec_mulVec, dotProduct_sub, dotProduct_sum,
      dotProduct_smul, op_smul_eq_smul, smul_eq_mul, form, sq, dotProduct_comm (z _) v]
  have ez (g : Perm Col) (i : Idx) (s) : z (i.map g) (g ∘ s) = z i s :=
    (Fintype.sum_bijective _ g.bijective.comp_left _ _ fun t => by simp only [T_pow_perm, vec_map]).symm
  refine ⟨R, .of_dotProduct_mulVec_nonneg (Matrix.ext fun s t => ?_) fun v => ?_, fun g s t => ?_, fun g => ?_, ?_⟩
  --> s t : Plane b c  ⊢ Rᴴ s t = R s t
  · simp only [conjTranspose_apply, star_trivial, eR, ← (hE.pow a).1.apply s t, mul_comm (z _ s)]
  --> v : Plane b c → ℝ  ⊢ 0 ≤ star v ⬝ᵥ R *ᵥ v
  · rw [star_trivial, fR, sub_nonneg]
    --> ⊢ (form (fun i => w (ph i)) fun x => v ⬝ᵥ z x) ≤ v ⬝ᵥ T β b c ^ a *ᵥ v
    simp only [z, form_comm (hE.pow a).1 v (Trial.vec _ b c)]
    --> ⊢ (form (fun i => w (ph i)) fun x => (P.tr x).vec b c ⬝ᵥ T β b c ^ a *ᵥ v) ≤ v ⬝ᵥ T β b c ^ a *ᵥ v
    simp only [form_pow_eq hE.1, ← sq]
    --> ⊢ (form (fun i => w (ph i)) fun x => ∑ i, eig (T β b c) i ^ a * (evec (T β b c) i ⬝ᵥ (P.tr x).vec b c * evec (T β b c) i ⬝ᵥ v)) ≤ ∑ x, eig (T β b c) x ^ a * (evec (T β b c) x ⬝ᵥ v) ^ 2
    exact bessel h.up (fun j => pow_nonneg (eig_nonneg hE j) a) (fun i => hw _ (ph_lt i)) _
  --> g : Perm Col;  s t : Fin b × Fin c → Col  ⊢ R (⇑g ∘ s) (⇑g ∘ t) = R s t
  · rw [eR, eR, T_pow_perm, ← g.optionCongr.sum_comp]
    --> ⊢ (T β b c ^ a) s t - ∑ i, w (ph ((optionCongr g) i)) * (z ((optionCongr g) i) (⇑g ∘ s) * z ((optionCongr g) i) (⇑g ∘ t)) = (T β b c ^ a) s t - ∑ i, w (ph i) * (z i s * z i t)
    refine congrArg _ (sum_congr rfl fun i _ => ?_)
    --> i : Option Col;  x✝ : i ∈ univ  ⊢ … = w (ph i) * (z i s * z i t)
    rw [optionCongr_apply, ez, ez]
    --> ⊢ w (ph (Option.map (⇑g) i)) * (z i s * z i t) = w (ph i) * (z i s * z i t)
    cases i <;> rfl
  --> g : Perm Col
  --> ⊢ twist R g = Ztw β g a b c - (w 0 * P.m β 0 (a + a) b c + w 1 * (↑(nfix g) * (P.m β 1 (a + a) b c - P.y β (a + a) b c) + 30 * P.y β (a + a) b c))
  · have e (i : Idx) : ∑ s, z (i.map g) s * z (i.map g) (g ∘ s) = mom β (P.tr i) (P.tr (i.map g)) (a + a) b c := by
      simp only [ez]
      --> ⊢ ∑ x, z (Option.map (⇑g) i) x * z i x = mom β (P.tr i) (P.tr (Option.map (⇑g) i)) (a + a) b c
      rw [mom, pow_add, ← mulVec_mulVec, form_comm (hE.pow a).1]; /-> ⊢ … = T β b c ^ a *ᵥ (P.tr (Option.map (⇑g) i)).vec b c ⬝ᵥ T β b c ^ a *ᵥ (P.tr i).vec b c -/ rfl
    simp only [twist, eR, sum_sub_distrib]
    --> ⊢ ∑ x, (T β b c ^ a) x (⇑g ∘ x) - ∑ x, ∑ i, w (ph i) * (z i x * z i (⇑g ∘ x)) = …
    rw [sum_comm, ← g.optionCongr.sum_comp]
    --> ⊢ ∑ x, (T β b c ^ a) x (⇑g ∘ x) - ∑ i, ∑ x, w (ph ((optionCongr g) i)) * (z ((optionCongr g) i) x * z ((optionCongr g) i) (⇑g ∘ x)) = …
    simp only [← mul_sum, optionCongr_apply, e]
    --> ⊢ ∑ x, (T β b c ^ a) x (⇑g ∘ x) - ∑ x, w (ph (Option.map (⇑g) x)) * mom β (P.tr x) (P.tr (Option.map (⇑g) x)) (a + a) b c = …
    simp only [Fintype.sum_option, Option.map, ph, P.mom_diag none, mom_some, ← mul_sum, sum_add_distrib,
      ← sum_filter, sum_const, nsmul_eq_mul, card_fin]
    --> ⊢ ∑ x, (T β b c ^ a) x (⇑g ∘ x) - (w 0 * P.m β 0 (a + a) b c + w 1 * (↑(#{a | g a = a}) * … + ↑30 * P.y β (a + a) b c)) = Ztw β g a b c - (w 0 * P.m β 0 (a + a) b c + w 1 * (↑(nfix g) * (P.m β 1 (a + a) b c - P.y β (a + a) b c) + 30 * P.y β (a + a) b c))
    rfl
  --> ⊢ ∀ (n : ℕ) (θ : ℝ), 0 ≤ θ → a ≠ 0 → Gap n R (θ ^ a) → #{j | θ < eig (T β b c) j} ≤ 31 + n
  · rintro n θ hθ ha ⟨q, hq⟩
    --> n : ℕ;  θ : ℝ;  hθ : 0 ≤ θ;  ha : a ≠ 0;  q : Fin n → Plane b c → ℝ
    --> hq : ∀ (v : Plane b c → ℝ), (∀ (i : Fin n), q i ⬝ᵥ v = 0) → v ⬝ᵥ R *ᵥ v ≤ θ ^ a * v ⬝ᵥ v
    by_contra! hc
    --> hc : 31 + n < #{j | θ < eig (T β b c) j}  ⊢ False
    obtain ⟨x, x0, hx⟩ := exists_comb (J := univ) (D := (eig (T β b c) · ^ a - θ ^ a))
      (fun j k => evec (T β b c) j ⬝ᵥ Sum.elim z q k) (I := {j | θ < eig (T β b c) j})
      (fun j hj => sub_pos.2 (pow_lt_pow_left₀ (mem_filter.1 hj).2 hθ ha)) (by simpa using hc)
    --> x : Plane b c → ℝ;  x0 : 0 < form (fun x => eig (T β b c) x ^ a - θ ^ a) x
    --> hx : ∀ j ∈ univ, comb (fun j k => evec (T β b c) j ⬝ᵥ (z ⊕ᵥ q) k) x j = 0
    have o (k) : (x ᵥ* evec (T β b c)) ⬝ᵥ Sum.elim z q k = 0 := (dotProduct_mulVec ..).symm.trans (hx k (mem_univ k))
    have e (j) : evec (T β b c) j ⬝ᵥ (x ᵥ* evec (T β b c)) = x j := congrFun (f := evec _ *ᵥ _)
      (by rw [← mulVec_transpose, mulVec_mulVec, evec_mul_transpose, one_mulVec]) j
    generalize x ᵥ* evec (T β b c) = v at o e
    --> v : Plane b c → ℝ;  o : ∀ (k : Idx ⊕ Fin n), v ⬝ᵥ (z ⊕ᵥ q) k = 0
    --> e : ∀ (j : Plane b c), evec (T β b c) j ⬝ᵥ v = x j
    have := hq v fun i => (dotProduct_comm ..).trans (o (.inr i))
    --> this : v ⬝ᵥ R *ᵥ v ≤ θ ^ a * v ⬝ᵥ v
    rw [fR, form, sum_eq_zero fun i _ => by simp [show v ⬝ᵥ z i = 0 from o (.inl i)], form_pow_eq hE.1,
      dot_eq_sum_eig (T β b c) v v] at this
    --> this : ∑ i, eig (T β b c) i ^ a * (evec (T β b c) i ⬝ᵥ v * evec (T β b c) i ⬝ᵥ v) - 0 ≤ θ ^ a * ∑ i, evec (T β b c) i ⬝ᵥ v * evec (T β b c) i ⬝ᵥ v
    simp only [e, form, sub_mul, sum_sub_distrib, ← mul_sum, sq] at this x0
    --> this : ∑ x_1, eig (T β b c) x_1 ^ a * (x x_1 * x x_1) - 0 ≤ θ ^ a * ∑ x_1, x x_1 * x x_1
    --> x0 : 0 < ∑ x_1, eig (T β b c) x_1 ^ a * (x x_1 * x x_1) - θ ^ a * ∑ i, x i * x i
    linarith

theorem Near.gap {y : ℕ → ℝ} (ha : a ≠ 0) (pos : ∀ p < 2, 0 < P.m β p (a + a) b c)
    (hy : ∀ p < 2, 0 ≤ y p ∧ y p * ((1 + ε) * P.m β p a b c) ≤ P.m β p (a + a) b c)
    (hZ : ∀ g, Ztw β g a b c ≤ X + nfix g * Y) (hθ : 0 ≤ θ) (h1 : X - y 0 + 30 * (Y - y 1) ≤ 28 * θ ^ a)
    (h2 : X - y 0 + (Y - y 1) ≤ (n + 1) * θ ^ a) : #{j | θ < eig (T β b c) j} ≤ 31 + n := by
  have w0 (p hp) := div_nonneg (hy p hp).1 (pos p hp).le
  --> w0 : ∀ p < 2, 0 ≤ y p / P.m β p (a + a) b c
  obtain ⟨R, hR, inv, tw, gap⟩ := h.rest hβ (w := fun p => y p / P.m β p (a + a) b c) fun p hp =>
    ⟨w0 p hp, by rw [div_mul_eq_mul_div, div_le_one (pos p hp)]; /-> p : ℕ;  hp : p < 2  ⊢ y p * ((1 + ε) * P.m β p a b c) ≤ P.m β p (a + a) b c -/ exact (hy p hp).2⟩
  --> R : Matrix (Plane b c) (Plane b c) ℝ;  hR : R.PosSemidef
  --> inv : ∀ (g : Perm Col) (s t : Fin b × Fin c → Col), R (⇑g ∘ s) (⇑g ∘ t) = R s t
  --> tw : ∀ (g : Perm Col), twist R g = Ztw β g a b c - (y 0 / P.m β 0 (a + a) b c * P.m β 0 (a + a) b c + y 1 / P.m β 1 (a + a) b c * (↑(nfix g) * (P.m β 1 (a + a) b c - P.y β (a + a) b c) + 30 * P.y β (a + a) b c))
  --> gap : ∀ (n : ℕ) (θ : ℝ), 0 ≤ θ → a ≠ 0 → Gap n R (θ ^ a) → #{j | θ < eig (T β b c) j} ≤ 31 + n
  refine gap n θ hθ ha ((gap_iff_card hR.1).2 (singlet hR inv (fun g => ?_) (by positivity) h1 h2))
  --> g : Perm Col  ⊢ twist R g ≤ X - y 0 + ↑(nfix g) * (Y - y 1)
  have : (nfix g : ℝ) ≤ 30 := mod_cast card_finset_fin_le _
  have y0 : 0 ≤ P.y β (a + a) b c := (isZ2_mom _ _ hβ _).nonneg b c
  linear_combination tw g + hZ g + mul_le_mul_of_nonneg_left this (mul_nonneg (w0 1 one_lt_two) y0) -
    div_mul_cancel₀ (y 0) (pos 0 two_pos).ne' - nfix g * div_mul_cancel₀ (y 1) (pos 1 one_lt_two).ne'

theorem Near.twist (h2 : P.Near β (a + a) b c ε) (pos : ∀ p < 2, 0 < P.m β p a b c)
    (hY : Y * ((1 + ε) * P.m β 1 a b c) ≤ (1 - ε) * P.m β 1 (a + a) b c) {g : Perm Col} (hg : ∀ i, g i ≠ i) :
    Ztw β g a b c ≤ Z3 β a b c - 30 * Y := by
  have U0 (p hp) := mul_pos (add_pos_of_pos_of_nonneg one_pos h.nonneg) (pos p hp)
  --> U0 : ∀ p < 2, 0 < (1 + ε) * P.m β p a b c
  obtain ⟨R, hR, -, tw, -⟩ := h.rest hβ (w := fun p => ((1 + ε) * P.m β p a b c)⁻¹) fun p hp =>
    ⟨(inv_pos.2 (U0 p hp)).le, inv_mul_le_one⟩
  --> R : Matrix (Plane b c) (Plane b c) ℝ;  hR : R.PosSemidef
  --> tw : ∀ (g : Perm Col), Three.twist R g = Ztw β g a b c - (((1 + ε) * P.m β 0 a b c)⁻¹ * P.m β 0 (a + a) b c + ((1 + ε) * P.m β 1 a b c)⁻¹ * (↑(nfix g) * (P.m β 1 (a + a) b c - P.y β (a + a) b c) + 30 * P.y β (a + a) b c))
  have e1 := twist_le hR g
  --> e1 : Three.twist R g ≤ Three.twist R 1
  rw [tw, tw, show nfix 1 = 30 by simp [nfix], show nfix g = 0 by simp [hg], Ztw_one] at e1
  --> e1 : Ztw β g a b c - (((1 + ε) * P.m β 0 a b c)⁻¹ * P.m β 0 (a + a) b c + ((1 + ε) * P.m β 1 a b c)⁻¹ * (↑0 * (P.m β 1 (a + a) b c - P.y β (a + a) b c) + 30 * P.y β (a + a) b c)) ≤ Z3 β a b c - (((1 + ε) * P.m β 0 a b c)⁻¹ * P.m β 0 (a + a) b c + ((1 + ε) * P.m β 1 a b c)⁻¹ * (↑30 * (P.m β 1 (a + a) b c - P.y β (a + a) b c) + 30 * P.y β (a + a) b c))
  have e2 : (1 - ε) * P.m β 1 (a + a) b c ≤ P.m β 1 (a + a) b c - P.y β (a + a) b c := by
    have := h2.up (·.elim 0 1)
    --> this : (form (fun x => -(fun i => (1 + ε) * P.m β (ph i) (a + a) b c) x) fun x => Option.elim x 0 1) ≤ form (fun x => -(fun x => eig (T β b c) x ^ (a + a)) x) (comb (P.u β b c) fun x => Option.elim x 0 1)
    rw [form_neg, form_neg, P.form_const hβ] at this
    --> this : (-form … fun x => Option.elim x 0 1) ≤ -(0 ^ 2 * P.m β 0 (a + a) b c + 60 * 0 * P.x β (a + a) b c + 30 * (P.m β 1 (a + a) b c + 29 * P.y β (a + a) b c))
    simp [form] at this
    --> this : P.m β 1 (a + a) b c + 29 * P.y β (a + a) b c ≤ (1 + ε) * P.m β 1 (a + a) b c
    linarith [mul_nonneg h.nonneg (P.m_nonneg hβ 1 (a + a) b c)]
  push_cast at e1
  --> e1 : Ztw β g a b c - (… + ((1 + ε) * P.m β 1 a b c)⁻¹ * (0 * … + 30 * P.y β (a + a) b c)) ≤ Z3 β a b c - (… + ((1 + ε) * P.m β 1 a b c)⁻¹ * (30 * … + 30 * P.y β (a + a) b c))
  linarith [(le_inv_mul_iff₀' (U0 1 one_lt_two)).2 (hY.trans e2)]

end Pair
end
end Potts.Three
end

section -- Link.Boot
/-! The purity bootstrap. `U` is the trace over the symmetric one of `q` sectors. -/
namespace Potts.Link
noncomputable section
open Finset Real Matrix

structure Sector (β q : ℝ) (U : ℕ → ℕ → ℕ → ℝ) : Prop where
  hβ : 0 ≤ β
  q_pos : 0 < q
  q_le : q ≤ 30
  powSum : ∀ b c, PowSum (U · b c)
  comm : ∀ {a}, 1 ≤ a → ∀ b c, U a b c = U a c b
  le : ∀ {a}, 1 ≤ a → ∀ b c, Z3 β a b c ≤ q * U a b c
  sq : ∀ {a b}, 1 ≤ a → 1 ≤ b → ∀ c,
    q * U a (2 * b) c - Z3 β a (2 * b) c ≤ (q * U a b c - Z3 β a b c) ^ 2

theorem powSum_wedge {Z : ℕ → ℝ} (h : PowSum Z) {a : ℕ} (ha : 1 ≤ a) :
    Z (2 * a) ^ 2 - Z (2 * (2 * a)) ≤ (Z a ^ 2 - Z (2 * a)) ^ 2 := by
  classical
  obtain ⟨ι, _, l, h0, h⟩ := h
  --> ι : Type;  w✝ : Fintype ι;  l : ι → ℝ;  h0 : ∀ (i : ι), 0 ≤ l i
  --> h : ∀ (n : ℕ), 1 ≤ n → Z n = ∑ i, l i ^ n
  refine PowSum.mul_le (Z := fun a => Z a ^ 2 - Z (2 * a))
    ⟨ι × ι, inferInstance, fun k => if k.1 = k.2 then 0 else l k.1 * l k.2,
      fun k => by have := h0 k.1; have := h0 k.2; positivity, fun n hn => ?_⟩ ha one_le_two
  --> n : ℕ;  hn : 1 ≤ n
  --> ⊢ (fun a => Z a ^ 2 - Z (2 * a)) n = ∑ i, (fun k => if k.1 = k.2 then 0 else l k.1 * l k.2) i ^ n
  simp only [h n hn, h (2 * n) (by omega), sq, sum_mul_sum, Fintype.sum_prod_type, ← sum_sub_distrib]
  --> ⊢ ∑ x, (∑ j, l x ^ n * l j ^ n - l x ^ (2 * n)) = ∑ x, ∑ x_1, (if x = x_1 then 0 else l x * l x_1) ^ n
  refine sum_congr rfl fun i _ => ?_
  --> i : ι;  x✝ : i ∈ univ
  --> ⊢ ∑ j, l i ^ n * l j ^ n - l i ^ (2 * n) = ∑ x, (if i = x then 0 else l i * l x) ^ n
  rw [← Fintype.sum_ite_eq i fun j => l j ^ (2 * n), ← sum_sub_distrib]
  --> ⊢ ∑ x, (l i ^ n * l x ^ n - if i = x then l x ^ (2 * n) else 0) = ∑ x, (if i = x then 0 else l i * l x) ^ n
  refine sum_congr rfl fun j _ => ?_
  --> j : ι;  x✝ : j ∈ univ
  --> ⊢ (l i ^ n * l j ^ n - if i = j then l j ^ (2 * n) else 0) = (if i = j then 0 else l i * l j) ^ n
  split_ifs with e
  --> e : i = j  ⊢ l i ^ n * l j ^ n - l j ^ (2 * n) = 0 ^ n
  · rw [e, zero_pow (by omega)]; /-> ⊢ l j ^ n * l j ^ n - l j ^ (2 * n) = 0 -/ ring
  --> e : ¬i = j  ⊢ l i ^ n * l j ^ n - 0 = (l i * l j) ^ n
  · ring

theorem exp_sub_one_le {ε : ℝ} (h0 : 0 ≤ ε) (h : ε ≤ 0.01) : exp ε - 1 ≤ 1.01 * ε := by
  have := (abs_le.1 (abs_exp_sub_one_sub_id_le (x := ε) (by rw [abs_le]; constructor <;> linarith))).2
  --> this : rexp ε - 1 - ε ≤ ε ^ 2
  linarith [mul_le_mul_of_nonneg_left h h0]

/-- The inequalities between `z = log (Z3 / q)` and `x = log U`. -/
structure Logs (z x : ℕ → ℕ → ℕ → ℝ) : Prop where
  z12 : ∀ {a b}, 1 ≤ a → 1 ≤ b → ∀ c, z a b c = z b a c
  z23 : ∀ {a}, 1 ≤ a → ∀ b c, z a b c = z a c b
  x23 : ∀ {a}, 1 ≤ a → ∀ b c, x a b c = x a c b
  lin : ∀ {a}, 1 ≤ a → ∀ b c, z a b c ≤ x a b c ∧ x (2 * a) b c ≤ 2 * x a b c ∧
    z (2 * a) b c ≤ x a b c + z a b c ∧ 3 * z (2 * a) b c ≤ 2 * z a b c + z (2 * (2 * a)) b c
  long : ∀ {a b c ε}, 1 ≤ a → ε ≤ 0.01 → 2 * x a b c - x (2 * a) b c ≤ ε →
    2 * x (2 * a) b c - x (2 * (2 * a)) b c ≤ 2 * ε ^ 2
  wide : ∀ {a b c ε}, 1 ≤ a → 1 ≤ b → ε ≤ 0.01 → x a b c - z a b c ≤ ε →
    2 * z a b c - z a (2 * b) c ≤ 0.01 → x a (2 * b) c - z a (2 * b) c ≤ 32 * ε ^ 2

namespace Logs
variable {z x : ℕ → ℕ → ℕ → ℝ} {a b c n : ℕ} {ε : ℝ}

/-- The impurity. -/
def p (z x : ℕ → ℕ → ℕ → ℝ) (a b c : ℕ) : ℝ := 2 * x a b c - z (2 * a) b c

variable (h : Logs z x)
include h

theorem p_comm (ha : 1 ≤ a) (b c : ℕ) : p z x a b c = p z x a c b := by
  rw [p, p, h.x23 ha, h.z23 (by omega)]

theorem facts (ha : 1 ≤ a) (hp : p z x a b c ≤ ε) : 0 ≤ ε ∧
    2 * z a b c - z (2 * a) b c ≤ ε ∧ 2 * z (2 * a) b c - z (2 * (2 * a)) b c ≤ ε ∧
    x (2 * (2 * a)) b c - z (2 * (2 * a)) b c ≤ 3 * ε := by
  obtain ⟨_, _, _, _⟩ := h.lin ha b c
  --> left✝² : z a b c ≤ x a b c;  left✝¹ : x (2 * a) b c ≤ 2 * x a b c
  --> left✝ : z (2 * a) b c ≤ x a b c + z a b c
  --> right✝ : 3 * z (2 * a) b c ≤ 2 * z a b c + z (2 * (2 * a)) b c
  obtain ⟨_, _, _, _⟩ := h.lin (a := 2 * a) (by omega) b c
  --> left✝² : z (2 * a) b c ≤ x (2 * a) b c;  left✝¹ : x (2 * (2 * a)) b c ≤ 2 * x (2 * a) b c
  --> left✝ : z (2 * (2 * a)) b c ≤ x (2 * a) b c + z (2 * a) b c
  --> right✝ : 3 * z (2 * (2 * a)) b c ≤ 2 * z (2 * a) b c + z (2 * (2 * (2 * a))) b c
  unfold p at hp
  --> hp : 2 * x a b c - z (2 * a) b c ≤ ε
  refine ⟨?_, ?_, ?_, ?_⟩ <;> linarith

theorem grow (hn : 1 ≤ n) (hε : ε ≤ 0.01) (h1 : p z x n n c ≤ ε) (h2 : p z x n (2 * n) c ≤ ε) :
    p z x n (2 * (2 * n)) c ≤ 5 * ε := by
  have hn2 : 1 ≤ 2 * n := by omega
  have hn4 : 1 ≤ 2 * (2 * n) := by omega
  obtain ⟨_, _, _, _⟩ := h.lin hn n c
  --> left✝² : z n n c ≤ x n n c;  left✝¹ : x (2 * n) n c ≤ 2 * x n n c
  --> left✝ : z (2 * n) n c ≤ x n n c + z n n c
  --> right✝ : 3 * z (2 * n) n c ≤ 2 * z n n c + z (2 * (2 * n)) n c
  obtain ⟨_, _, _, _⟩ := h.lin hn2 n c
  --> left✝² : z (2 * n) n c ≤ x (2 * n) n c;  left✝¹ : x (2 * (2 * n)) n c ≤ 2 * x (2 * n) n c
  --> left✝ : z (2 * (2 * n)) n c ≤ x (2 * n) n c + z (2 * n) n c
  --> right✝ : 3 * z (2 * (2 * n)) n c ≤ 2 * z (2 * n) n c + z (2 * (2 * (2 * n))) n c
  obtain ⟨_, _, _, _⟩ := h.lin hn (2 * n) c
  --> left✝² : z n (2 * n) c ≤ x n (2 * n) c;  left✝¹ : x (2 * n) (2 * n) c ≤ 2 * x n (2 * n) c
  --> left✝ : z (2 * n) (2 * n) c ≤ x n (2 * n) c + z n (2 * n) c
  --> right✝ : 3 * z (2 * n) (2 * n) c ≤ 2 * z n (2 * n) c + z (2 * (2 * n)) (2 * n) c
  have := h.z12 hn hn2 c
  --> this : z n (2 * n) c = z (2 * n) n c
  have := h.z12 hn hn4 c
  --> this : z n (2 * (2 * n)) c = z (2 * (2 * n)) n c
  have := h.z12 hn2 hn4 c
  --> this : z (2 * n) (2 * (2 * n)) c = z (2 * (2 * n)) (2 * n) c
  unfold p at *
  --> h1 : 2 * x n n c - z (2 * n) n c ≤ ε;  h2 : 2 * x n (2 * n) c - z (2 * n) (2 * n) c ≤ ε
  --> ⊢ 2 * x n (2 * (2 * n)) c - z (2 * n) (2 * (2 * n)) c ≤ 5 * ε
  have e : x n (2 * n) c - z n (2 * n) c ≤ 0.01 := by linarith
  have := h.wide hn hn2 e le_rfl (by linarith)
  --> this : x n (2 * (2 * n)) c - z n (2 * (2 * n)) c ≤ 32 * (x n (2 * n) c - z n (2 * n) c) ^ 2
  linarith [mul_le_mul_of_nonneg_left e (show 0 ≤ x n (2 * n) c - z n (2 * n) c by linarith)]

theorem square (hn : 1 ≤ n) (hb : 1 ≤ b) (hε : ε ≤ 1e-6) (h1 : p z x n b c ≤ 5 * ε)
    (h2 : p z x n (2 * b) c ≤ 25 * ε)
    (h3 : 2 * z b (2 * (2 * n)) c - z (2 * b) (2 * (2 * n)) c ≤ 25 * ε) :
    p z x (2 * n) (2 * b) c ≤ ε / 100 := by
  have hn4 : 1 ≤ 2 * (2 * n) := by omega
  obtain ⟨h0, -, -, e⟩ := h.facts hn h1
  --> h0 : 0 ≤ 5 * ε;  e : x (2 * (2 * n)) b c - z (2 * (2 * n)) b c ≤ 3 * (5 * ε)
  rw [h.z12 hb hn4, h.z12 (a := 2 * b) (by omega) hn4] at h3
  --> h3 : 2 * z (2 * (2 * n)) b c - z (2 * (2 * n)) (2 * b) c ≤ 25 * ε
  have := h.wide hn4 hb (by linarith) e (by linarith)
  --> this : x (2 * (2 * n)) (2 * b) c - z (2 * (2 * n)) (2 * b) c ≤ 32 * (3 * (5 * ε)) ^ 2
  have := (h.lin (a := 2 * n) (by omega) (2 * b) c).1
  --> this : z (2 * n) (2 * b) c ≤ x (2 * n) (2 * b) c
  unfold p at *
  --> h1 : 2 * x n b c - z (2 * n) b c ≤ 5 * ε;  h2 : 2 * x n (2 * b) c - z (2 * n) (2 * b) c ≤ 25 * ε
  --> ⊢ 2 * x (2 * n) (2 * b) c - z (2 * (2 * n)) (2 * b) c ≤ ε / 100
  have := h.long (b := 2 * b) (c := c) (ε := 25 * ε) hn (by linarith) (by linarith)
  --> this : 2 * x (2 * n) (2 * b) c - x (2 * (2 * n)) (2 * b) c ≤ 2 * (25 * ε) ^ 2
  linarith [mul_le_mul_of_nonneg_left hε h0]

theorem step (hn : 1 ≤ n) (hε : ε ≤ 1e-6)
    (H : ∀ b c, b = n ∨ b = 2 * n → c = n ∨ c = 2 * n → p z x n b c ≤ ε) (b c : ℕ)
    (hb : b = 2 * n ∨ b = 2 * (2 * n)) (hc : c = 2 * n ∨ c = 2 * (2 * n)) :
    p z x (2 * n) b c ≤ ε / 100 := by
  have h0 := (h.facts hn (H n n (.inl rfl) (.inl rfl))).1
  --> h0 : 0 ≤ ε
  have H1 (b) (hb : b = n ∨ b = 2 * n) : p z x n b c ≤ 5 * ε := by
    rcases hc with rfl | rfl
    --> ⊢ p z x n b (2 * n) ≤ 5 * ε
    · linarith [H b _ hb (.inr rfl)]
    --> ⊢ p z x n b (2 * (2 * n)) ≤ 5 * ε
    · rw [h.p_comm hn]
      --> ⊢ p z x n (2 * (2 * n)) b ≤ 5 * ε
      exact h.grow hn (by linarith) (H _ b (.inl rfl) hb) (H _ b (.inr rfl) hb)
  have h1 := H1 _ (.inl rfl)
  --> h1 : p z x n n c ≤ 5 * ε
  have h2 := H1 _ (.inr rfl)
  --> h2 : p z x n (2 * n) c ≤ 5 * ε
  have h4 := h.grow hn (by linarith) h1 h2
  --> h4 : p z x n (2 * (2 * n)) c ≤ 5 * (5 * ε)
  obtain ⟨-, _, _, -⟩ := h.facts hn h4
  --> left✝¹ : 2 * z n (2 * (2 * n)) c - z (2 * n) (2 * (2 * n)) c ≤ 5 * (5 * ε)
  --> left✝ : 2 * z (2 * n) (2 * (2 * n)) c - z (2 * (2 * n)) (2 * (2 * n)) c ≤ 5 * (5 * ε)
  rcases hb with rfl | rfl
  --> ⊢ p z x (2 * n) (2 * n) c ≤ ε / 100
  · exact h.square hn hn hε h1 (by linarith) (by linarith)
  --> ⊢ p z x (2 * n) (2 * (2 * n)) c ≤ ε / 100
  · exact h.square hn (by omega) hε h2 (by linarith) (by linarith)

theorem iter (hn : 1 ≤ n) (H : ∀ b c, b = n ∨ b = 2 * n → c = n ∨ c = 2 * n → p z x n b c ≤ 1e-6)
    (k : ℕ) : ∀ b c, b = 2 ^ k * n ∨ b = 2 * (2 ^ k * n) → c = 2 ^ k * n ∨ c = 2 * (2 ^ k * n) →
      p z x (2 ^ k * n) b c ≤ 1e-6 / 100 ^ k := by
  induction k with
  --> ⊢ ∀ (b c : ℕ), b = 2 ^ 0 * n ∨ b = 2 * (2 ^ 0 * n) → c = 2 ^ 0 * n ∨ c = 2 * (2 ^ 0 * n) → p z x (2 ^ 0 * n) b c ≤ 1e-6 / 100 ^ 0
  | zero => simpa using H
  | succ k ih =>
    --> ih : ∀ (b c : ℕ), b = 2 ^ k * n ∨ b = 2 * (2 ^ k * n) → c = 2 ^ k * n ∨ c = 2 * (2 ^ k * n) → p z x (2 ^ k * n) b c ≤ 1e-6 / 100 ^ k
    --> ⊢ ∀ (b c : ℕ), b = 2 ^ (k + 1) * n ∨ b = 2 * (2 ^ (k + 1) * n) → c = 2 ^ (k + 1) * n ∨ c = 2 * (2 ^ (k + 1) * n) → p z x (2 ^ (k + 1) * n) b c ≤ 1e-6 / 100 ^ (k + 1)
    rw [pow_succ' 2, mul_assoc, pow_succ, ← div_div]
    --> ⊢ ∀ (b c : ℕ), b = 2 * (2 ^ k * n) ∨ b = 2 * (2 * (2 ^ k * n)) → c = 2 * (2 ^ k * n) ∨ c = 2 * (2 * (2 ^ k * n)) → p z x (2 * (2 ^ k * n)) b c ≤ 1e-6 / 100 ^ k / 100
    exact h.step (Nat.mul_pos (by positivity) hn) (div_le_self (by norm_num) (one_le_pow₀ (by norm_num))) ih

end Logs

namespace Sector
variable {β q : ℝ} {U : ℕ → ℕ → ℕ → ℝ} {a : ℕ} (h : Sector β q U)
include h

theorem pos (ha : 1 ≤ a) (b c : ℕ) : 0 < U a b c :=
  pos_of_mul_pos_right ((Z3_pos β ha b c).trans_le (h.le ha b c)) h.q_pos.le

/-- Perron-Frobenius. -/
theorem topLe (ha : 1 ≤ a) (b c : ℕ) : TopLe (T β b c ^ a) (U a b c) := by
  refine topLe_of_traces ((T_psd h.hβ b c).pow a) (h.pos ha b c).le q 1 fun n hn => ?_
  --> n : ℕ;  hn : 1 ≤ n  ⊢ ((T β b c ^ a) ^ n).trace ≤ q * U a b c ^ n
  rw [← pow_mul']
  --> ⊢ (T β b c ^ (n * a)).trace ≤ q * U a b c ^ n
  exact (h.le (Nat.mul_pos hn ha) b c).trans
    (mul_le_mul_of_nonneg_left ((h.powSum b c).mul_le ha hn) h.q_pos.le)

theorem logs : Logs (fun a b c => log (Z3 β a b c) - log q) fun a b c => log (U a b c) where
  z12 ha hb c := by rw [Z3_comm12 β ha hb]
  z23 ha b c := by rw [Z3_comm23 β ha]
  x23 ha b c := by rw [h.comm ha]
  lin {a} ha b c := by
    --> ⊢ log (Z3 β a b c) - log q ≤ log (U a b c) ∧ log (U (2 * a) b c) ≤ 2 * log (U a b c) ∧ log (Z3 β (2 * a) b c) - log q ≤ log (U a b c) + (log (Z3 β a b c) - log q) ∧ 3 * (log (Z3 β (2 * a) b c) - log q) ≤ 2 * (log (Z3 β a b c) - log q) + (log (Z3 β (2 * (2 * a)) b c) - log q)
    have Z (n) (hn : 1 ≤ n) := Z3_pos β hn b c
    --> Z : ∀ (n : ℕ), 1 ≤ n → 0 < Z3 β n b c
    have conv (m n k) (hm : 1 ≤ m) (hn : 1 ≤ n) (e : m + n = 2 * k) :
        2 * log (Z3 β k b c) ≤ log (Z3 β m b c) + log (Z3 β n b c) := by
      simpa [log_mul (Z m hm).ne' (Z n hn).ne'] using
        log_le_log (pow_pos (Z k (by omega)) 2) ((powSum_Z3 h.hβ b c).sq_le hm hn e)
    have h1 := log_le_log (Z a ha) (h.le ha b c)
    --> h1 : log (Z3 β a b c) ≤ log (q * U a b c)
    have h3 := (h.topLe ha b c).trace_pow_add ((T_psd h.hβ b c).pow a) 1 1
    --> h3 : ((T β b c ^ a) ^ (1 + 1)).trace ≤ U a b c ^ 1 * ((T β b c ^ a) ^ 1).trace
    rw [← pow_mul', pow_one, pow_one] at h3
    --> h3 : (T β b c ^ ((1 + 1) * a)).trace ≤ U a b c * (T β b c ^ a).trace
    replace h3 : _ ≤ log (_ * Z3 β a b c) := log_le_log (Z (2 * a) (by omega)) h3
    --> h3 : log (Z3 β (2 * a) b c) ≤ log (U a b c * Z3 β a b c)
    rw [log_mul h.q_pos.ne' (h.pos ha b c).ne'] at h1
    --> h1 : log (Z3 β a b c) ≤ log q + log (U a b c)
    rw [log_mul (h.pos ha b c).ne' (Z a ha).ne'] at h3
    --> h3 : log (Z3 β (2 * a) b c) ≤ log (U a b c) + log (Z3 β a b c)
    refine ⟨by linarith, ?_, by linarith, ?_⟩
    --> ⊢ log (U (2 * a) b c) ≤ 2 * log (U a b c)
    · simpa using log_le_log (h.pos (by omega) b c) ((h.powSum b c).mul_le ha one_le_two)
    --> ⊢ 3 * (log (Z3 β (2 * a) b c) - log q) ≤ 2 * (log (Z3 β a b c) - log q) + (log (Z3 β (2 * (2 * a)) b c) - log q)
    · linarith [conv a (3 * a) (2 * a) ha (by omega) (by omega),
        conv (2 * a) (2 * (2 * a)) (3 * a) (by omega) (by omega) (by omega)]
  long {a b c ε} ha hε H := by
    --> ⊢ 2 * log (U (2 * a) b c) - log (U (2 * (2 * a)) b c) ≤ 2 * ε ^ 2
    have h1 := h.pos ha b c
    --> h1 : 0 < U a b c
    have h2 := h.pos (a := 2 * a) (by omega) b c
    --> h2 : 0 < U (2 * a) b c
    have h4 := h.pos (a := 2 * (2 * a)) (by omega) b c
    --> h4 : 0 < U (2 * (2 * a)) b c
    have w := powSum_wedge (h.powSum b c) ha
    --> w : U (2 * a) b c ^ 2 - U (2 * (2 * a)) b c ≤ (U a b c ^ 2 - U (2 * a) b c) ^ 2
    have l := (h.powSum b c).mul_le ha one_le_two
    --> l : U (2 * a) b c ≤ U a b c ^ 2
    generalize U a b c = u, U (2 * a) b c = v, U (2 * (2 * a)) b c = y at *
    --> u v y : ℝ;  H : 2 * log u - log v ≤ ε;  h1 : 0 < u;  h2 : 0 < v;  h4 : 0 < y
    --> w : v ^ 2 - y ≤ (u ^ 2 - v) ^ 2;  l : v ≤ u ^ 2  ⊢ 2 * log v - log y ≤ 2 * ε ^ 2
    have h0 : 0 ≤ ε := by linarith [show log v ≤ 2 * log u by simpa using log_le_log h2 l]
    have e : u ^ 2 / v ≤ exp ε :=
      (log_le_iff_le_exp (by positivity)).1 (by simpa [log_div, h1.ne', h2.ne'] using H)
    have e2 : u ^ 2 ≤ (1 + 1.01 * ε) * v := (div_le_iff₀ h2).1 (by linarith [exp_sub_one_le h0 hε])
    have e3 : (u ^ 2 - v) ^ 2 ≤ (1.01 * ε * v) ^ 2 := pow_le_pow_left₀ (by linarith) (by linarith) 2
    have e4 : (ε * v) ^ 2 ≤ (0.01 * v) ^ 2 := by gcongr
    have e5 : ε ^ 2 * v ^ 2 ≤ ε ^ 2 * (1.5 * y) := by gcongr; /-> ⊢ v ^ 2 ≤ 1.5 * y -/ linarith
    have e6 : v ^ 2 / y ≤ 1 + 2 * ε ^ 2 :=
      (div_le_iff₀ h4).2 (by linarith [show 0 ≤ ε ^ 2 * y by positivity])
    have := log_le_sub_one_of_pos (show 0 < v ^ 2 / y by positivity)
    --> this : log (v ^ 2 / y) ≤ v ^ 2 / y - 1
    rw [log_div (by positivity) h4.ne', log_pow] at this
    --> this : ↑2 * log v - log y ≤ v ^ 2 / y - 1
    push_cast at this
    --> this : 2 * log v - log y ≤ v ^ 2 / y - 1
    linarith
  wide {a b c ε} ha hb hε H H' := by
    --> ⊢ log (U a (2 * b) c) - (log (Z3 β a (2 * b) c) - log q) ≤ 32 * ε ^ 2
    have hq := h.q_pos
    --> hq : 0 < q
    have h1 := h.pos ha b c
    --> h1 : 0 < U a b c
    have h2 := h.pos ha (2 * b) c
    --> h2 : 0 < U a (2 * b) c
    have z1 := Z3_pos β ha b c
    --> z1 : 0 < Z3 β a b c
    have z2 := Z3_pos β ha (2 * b) c
    --> z2 : 0 < Z3 β a (2 * b) c
    have w := h.sq ha hb c
    --> w : q * U a (2 * b) c - Z3 β a (2 * b) c ≤ (q * U a b c - Z3 β a b c) ^ 2
    have l := h.le ha b c
    --> l : Z3 β a b c ≤ q * U a b c
    generalize U a b c = u, U a (2 * b) c = v, Z3 β a b c = y, Z3 β a (2 * b) c = z at *
    --> u v y z : ℝ;  H : log u - (log y - log q) ≤ ε;  H' : 2 * (log y - log q) - (log z - log q) ≤ 1e-2
    --> h1 : 0 < u;  h2 : 0 < v;  z1 : 0 < y;  z2 : 0 < z;  w : q * v - z ≤ (q * u - y) ^ 2;  l : y ≤ q * u
    --> ⊢ log v - (log z - log q) ≤ 32 * ε ^ 2
    have e : log (q * u / y) ≤ ε := by
      rw [log_div (by positivity) z1.ne', log_mul hq.ne' h1.ne']; /-> ⊢ log q + log u - log y ≤ ε -/ linarith
    have e' : log (y ^ 2 / (q * z)) ≤ 0.01 := by
      rw [log_div (by positivity) (by positivity), log_mul hq.ne' z2.ne', log_pow]; push_cast; /-> ⊢ 2 * log y - (log q + log z) ≤ 1e-2 -/ linarith
    have h0 : 0 ≤ ε := (log_nonneg ((one_le_div z1).2 l)).trans e
    rw [log_le_iff_le_exp (by positivity)] at e e'
    --> e : q * u / y ≤ rexp ε;  e' : y ^ 2 / (q * z) ≤ rexp 1e-2
    have e1 : q * u ≤ (1 + 1.01 * ε) * y := (div_le_iff₀ z1).1 (by linarith [exp_sub_one_le h0 hε])
    have e2 : y ^ 2 ≤ 1.02 * (q * z) := (div_le_iff₀ (by positivity)).1
      (by linarith [exp_sub_one_le (ε := 0.01) (by norm_num) le_rfl])
    have e3 : (q * u - y) ^ 2 ≤ (1.01 * ε * y) ^ 2 := pow_le_pow_left₀ (by linarith) (by linarith) 2
    have e5 : ε ^ 2 * y ^ 2 ≤ ε ^ 2 * (31 * z) := by
      gcongr; /-> ⊢ y ^ 2 ≤ 31 * z -/ linarith [mul_le_mul_of_nonneg_right h.q_le z2.le]
    have e6 : q * v / z ≤ 1 + 32 * ε ^ 2 :=
      (div_le_iff₀ z2).2 (by linarith [show 0 ≤ ε ^ 2 * z by positivity])
    have := log_le_sub_one_of_pos (show 0 < q * v / z by positivity)
    --> this : log (q * v / z) ≤ q * v / z - 1
    rw [log_div (by positivity) z2.ne', log_mul hq.ne' h2.ne'] at this
    --> this : log q + log v - log z ≤ q * v / z - 1
    linarith

/-- Purity at one scale gives purity at all larger dyadic scales. -/
theorem iter {n : ℕ} (hn : 1 ≤ n)
    (H : ∀ b c, b = n ∨ b = 2 * n → c = n ∨ c = 2 * n → q * U n b c ^ 2 ≤ (1 + 1e-6) * Z3 β (2 * n) b c)
    {k m b c : ℕ} (hm : m = 2 ^ k * n) (hb : b = m ∨ b = 2 * m) (hc : c = m ∨ c = 2 * m) :
    q * U m b c ^ 2 ≤ (1 + 1 / 100 ^ k) * Z3 β (2 * m) b c := by
  have hq := h.q_pos
  --> hq : 0 < q
  have e {a} (ha : 1 ≤ a) (b c) : q * U a b c ^ 2 = exp (Logs.p
      (fun a b c => log (Z3 β a b c) - log q) (fun a b c => log (U a b c)) a b c) * Z3 β (2 * a) b c := by
    have := Z3_pos β (a := 2 * a) (by omega) b c
    --> this : 0 < Z3 β (2 * a) b c
    rw [Logs.p, exp_sub, exp_sub, two_mul (log _), Real.exp_add, exp_log hq, exp_log this,
      exp_log (h.pos ha b c)]
    --> ⊢ q * U a b c ^ 2 = U a b c * U a b c / (Z3 β (2 * a) b c / q) * Z3 β (2 * a) b c
    field_simp
  have hm1 : 1 ≤ m := hm ▸ Nat.mul_pos (by positivity) hn
  rw [e hm1]
  --> ⊢ rexp (Logs.p (fun a b c => log (Z3 β a b c) - log q) (fun a b c => log (U a b c)) m b c) * Z3 β (2 * m) b c ≤ …
  refine mul_le_mul_of_nonneg_right ?_ (Z3_pos β (by omega) b c).le
  --> ⊢ rexp (Logs.p (fun a b c => log (Z3 β a b c) - log q) (fun a b c => log (U a b c)) m b c) ≤ 1 + 1 / 100 ^ k
  subst hm
  --> hb : b = 2 ^ k * n ∨ b = 2 * (2 ^ k * n);  hc : c = 2 ^ k * n ∨ c = 2 * (2 ^ k * n)
  --> hm1 : 1 ≤ 2 ^ k * n  ⊢ rexp (Logs.p … (fun a b c => log (U a b c)) (2 ^ k * n) b c) ≤ 1 + 1 / 100 ^ k
  refine (exp_le_exp.2 (h.logs.iter hn (fun b c hb hc => ?_) k b c hb hc)).trans ?_
  --> hb✝ : b✝ = 2 ^ k * n ∨ b✝ = 2 * (2 ^ k * n);  hc✝ : c✝ = 2 ^ k * n ∨ c✝ = 2 * (2 ^ k * n)
  --> hb : b = n ∨ b = 2 * n;  hc : c = n ∨ c = 2 * n
  --> ⊢ Logs.p (fun a b c => log (Z3 β a b c) - log q) (fun a b c => log (U a b c)) n b c ≤ 1e-6
  · have := le_of_mul_le_mul_right (e hn b c ▸ H b c hb hc) (Z3_pos β (by omega) b c)
    --> this : rexp (Logs.p (fun a b c => log (Z3 β a b c) - log q) (fun a b c => log (U a b c)) n b c) ≤ 1 + 1e-6
    linarith [(add_one_le_exp _).trans this]
  --> ⊢ rexp (1e-6 / 100 ^ k) ≤ 1 + 1 / 100 ^ k
  · have h0 : (0 : ℝ) ≤ 1 / 100 ^ k := by positivity
    have h1 : (1 : ℝ) / 100 ^ k ≤ 1 := div_le_self (by norm_num) (one_le_pow₀ (by norm_num))
    rw [← mul_one_div]
    --> ⊢ rexp (1e-6 * (1 / 100 ^ k)) ≤ 1 + 1 / 100 ^ k
    linarith [exp_sub_one_le (ε := 1e-6 * (1 / 100 ^ k)) (by linarith) (by linarith)]

end Sector
end
end Potts.Link
end

section -- Three.Fe
/-! The free energy of a 2D model is close to its value on one nearly pure torus (owner: helper2). -/
namespace Potts.Three
noncomputable section
open Finset Real

def Rate (Z : ℕ → ℕ → ℝ) (s : ℝ) : Prop := ∀ b c : ℕ, 1 ≤ b → 1 ≤ c → exp (b * c * s) ≤ Z b c

def fe (Z : ℕ → ℕ → ℝ) : ℝ := sSup {s | Rate Z s}

variable {Z : ℕ → ℕ → ℝ} {z : ℕ → ℝ} {s η r : ℝ} {n p b c : ℕ}

theorem Rate.pos (h : Rate Z s) (hb : 1 ≤ b) (hc : 1 ≤ c) : 0 < Z b c := (exp_pos _).trans_le (h b c hb hc)

theorem Rate.mono (h : Rate Z s) (hr : r ≤ s) : Rate Z r := fun b c hb hc => by grw [hr, h b c hb hc]

theorem Rate.le_fe (h : Rate Z s) : s ≤ fe Z := le_csSup ⟨Z 1 1, fun t ht => by
  --> ⊢ t ≤ Z 1 1
  have := ht 1 1 le_rfl le_rfl
  --> this : rexp (↑1 * ↑1 * t) ≤ Z 1 1
  simp only [Nat.cast_one, one_mul] at this
  --> this : rexp t ≤ Z 1 1
  linarith [add_one_le_exp t]⟩ h

theorem Rate.best (h : Rate Z s) : Rate Z (fe Z) := fun b c hb hc => by
  --> ⊢ rexp (↑b * ↑c * fe Z) ≤ Z b c
  have e (t) : exp (b * c * t) ≤ Z b c ↔ t ≤ log (Z b c) / (b * c) := by
    rw [le_div_iff₀' (by positivity), le_log_iff_exp_le (h.pos hb hc)]
  exact (e _).2 (csSup_le ⟨s, h⟩ fun t ht => (e t).1 (ht b c hb hc))

theorem rate_of_large (h : IsZ2 Z) (hn : ∀ m, ∃ n : ℕ, m ≤ n ∧ exp (n * n * s) ≤ Z n n) : Rate Z s := fun b c hb hc =>
  let ⟨_, h1, h2⟩ := hn (b + c)
  h.exp_le hb hc (by omega) (by omega) h2

def imp (z : ℕ → ℝ) (n : ℕ) : ℝ := 2 * log (z n) - log (z (2 * n))

theorem imp_le_iff (pos : ∀ n, 1 ≤ n → 0 < z n) (hn : 1 ≤ n) : imp z n ≤ η ↔ z n ^ 2 ≤ exp η * z (2 * n) := by
  rw [imp, sub_le_iff_le_add, ← exp_le_exp, two_mul, exp_add, exp_add, exp_log (pos n hn), exp_log (pos _ (by omega)), sq]

theorem imp_nonneg (h : PowSum z) (pos : ∀ n, 1 ≤ n → 0 < z n) (hn : 1 ≤ n) : 0 ≤ imp z n := by
  simpa [imp] using log_le_log (pos _ (by omega)) (h.mul_le hn one_le_two)

theorem imp_double (h : PowSum z) (pos : ∀ n, 1 ≤ n → 0 < z n) (hn : 1 ≤ n) (hη : η ≤ 0.001) (h1 : imp z n ≤ 3 * η) :
    imp z (2 * n) ≤ η := by
  have η0 : 0 ≤ η := by linarith [imp_nonneg h pos hn]
  rw [imp_le_iff pos (by omega)] at h1 ⊢
  --> h1 : z n ^ 2 ≤ rexp (3 * η) * z (2 * n)  ⊢ z (2 * n) ^ 2 ≤ rexp η * z (2 * (2 * n))
  have z0 := pos (2 * n) (by omega)
  --> z0 : 0 < z (2 * n)
  have z1 := pos (2 * (2 * n)) (by omega)
  --> z1 : 0 < z (2 * (2 * n))
  have e := (Link.powSum_wedge h hn).trans (pow_le_pow_left₀ (b := 4 * η * z (2 * n)) (sub_nonneg.2 (h.mul_le hn one_le_two))
    (by linarith [mul_le_mul_of_nonneg_right (Link.exp_sub_one_le (ε := 3 * η) (by linarith) (by linarith)) z0.le,
      mul_nonneg η0 z0.le]) 2)
  --> e : z (2 * n) ^ 2 - z (2 * (2 * n)) ≤ (4 * η * z (2 * n)) ^ 2
  grw [← add_one_le_exp η, ← show (1 - η / 2) * z (2 * n) ^ 2 ≤ z (2 * (2 * n)) by
    linarith [mul_le_mul_of_nonneg_right hη (mul_nonneg η0 (sq_nonneg (z (2 * n)))), mul_nonneg η0 (sq_nonneg (z (2 * n)))],
    ← mul_assoc]
  --> ⊢ z (2 * n) ^ 2 ≤ (η + 1) * (1 - η / 2) * z (2 * n) ^ 2
  exact le_mul_of_one_le_left (sq_nonneg _) (by linarith [mul_le_mul_of_nonneg_right hη η0])

theorem imp_le (h : PowSum z) (s0 : 0 < s) (lo : ∀ n, 1 ≤ n → s ^ n ≤ z n) (r0 : 0 ≤ r) (hp : 1 ≤ p) (hn : p ≤ n)
    (up : z p ≤ s ^ p * (1 + r ^ p)) : imp z n ≤ 2 * r ^ n := by
  classical
  have pos (n hn) := (pow_pos s0 n).trans_le (lo n hn)
  --> pos : ∀ (n : ℕ), 1 ≤ n → 0 < z n
  obtain ⟨ι, _, l, l0, e⟩ := h
  --> ι : Type;  w✝ : Fintype ι;  l : ι → ℝ;  l0 : ∀ (i : ι), 0 ≤ l i
  --> e : ∀ (n : ℕ), 1 ≤ n → z n = ∑ i, l i ^ n
  obtain ⟨i, hi, top⟩ := univ.exists_max_image l (nonempty_of_sum_ne_zero (e p hp ▸ (pos p hp).ne'))
  --> i : ι;  hi : i ∈ univ;  top : ∀ x' ∈ univ, l x' ≤ l i
  have big : s ≤ l i := le_of_pow_le_mul_pow (C := #(univ : Finset ι)) (l0 i) 1 fun n hn => by
    --> hn✝ : p ≤ n✝;  hn : 1 ≤ n  ⊢ s ^ n ≤ ↑(#univ) * l i ^ n
    grw [lo n hn, e n hn, ← nsmul_eq_mul]
    --> ⊢ ∑ i, l i ^ n ≤ #univ • l i ^ n
    exact sum_le_card_nsmul _ _ _ fun j hj => pow_le_pow_left₀ (l0 j) (top j hj) n
  have li := l0 i
  --> li : 0 ≤ l i
  grw [e p hp, ← add_sum_erase _ _ hi, big, mul_one_add, add_le_add_iff_left, ← mul_pow] at up
  --> up : ∑ x ∈ univ.erase i, l x ^ p ≤ (l i * r) ^ p
  have : z n ≤ exp (r ^ n) * l i ^ n := by
    grw [e n (by omega), ← add_sum_erase _ _ hi, sum_pow_le_pow _ l0 (by positivity) hp hn up, ← add_one_le_exp]
    --> ⊢ l i ^ n + (l i * r) ^ n ≤ (r ^ n + 1) * l i ^ n
    exact le_of_eq (by ring)
  have z0 := pos n (by omega)
  --> z0 : 0 < z n
  grw [imp_le_iff pos (by omega), this, e _ (by omega), ← single_le_sum (fun j _ => pow_nonneg (l0 j) _) hi, two_mul, exp_add]
  --> ⊢ (rexp (r ^ n) * l i ^ n) ^ 2 ≤ rexp (r ^ n) * rexp (r ^ n) * l i ^ (2 * n)
  exact le_of_eq (by ring)

theorem le_fe_add (h : IsZ2 Z) (lo : Rate Z s) (r0 : 0 ≤ r) (hp : 1 ≤ p) (hn : p ≤ n) (hr : 2 * r ^ n ≤ η) (hη : η ≤ 0.001)
    (up : ∀ c, n ≤ c → c ≤ 2 * n → Z p c ≤ exp (p * c * s) * (1 + r ^ p)) : Z n n ≤ exp (n * n * fe Z + η) := by
  have η0 : 0 ≤ η := le_trans (by positivity) hr
  have n1 := hp.trans hn
  --> n1 : 1 ≤ n
  have start (c) (h1 : n ≤ c) (h2 : c ≤ 2 * n) : imp (Z c) n ≤ η := by
    refine (imp_le (h.right c) (exp_pos (c * s)) (fun m hm => ?_) r0 hp hn ?_).trans hr <;>
      rw [h.comm, ← exp_nat_mul, ← mul_assoc]
    --> m : ℕ;  hm : 1 ≤ m  ⊢ rexp (↑m * ↑c * s) ≤ Z m c
    exacts [lo _ _ hm (by omega), up c h1 h2]
  obtain ⟨t, ht⟩ : ∃ t, n * n * t = log (Z n n) - η := ⟨_, mul_div_cancel₀ _ (by positivity)⟩
  have key (j : ℕ) : ∃ m, j < m ∧ imp (Z m) m ≤ η ∧ imp (Z (2 * m)) m ≤ η ∧ m * m * t ≤ log (Z m m) - η := by
    induction j with
    --> ⊢ ∃ m, 0 < m ∧ imp (Z m) m ≤ η ∧ imp (Z (2 * m)) m ≤ η ∧ ↑m * ↑m * t ≤ log (Z m m) - η
    | zero => exact ⟨n, n1, start _ le_rfl (by omega), start _ (by omega) le_rfl, ht.le⟩
    | succ j ih =>
      --> ih : ∃ m, j < m ∧ imp (Z m) m ≤ η ∧ imp (Z (2 * m)) m ≤ η ∧ ↑m * ↑m * t ≤ log (Z m m) - η
      --> ⊢ ∃ m, j + 1 < m ∧ imp (Z m) m ≤ η ∧ imp (Z (2 * m)) m ≤ η ∧ ↑m * ↑m * t ≤ log (Z m m) - η
      obtain ⟨m, hm, h1, h2, h3⟩ := ih
      --> m : ℕ;  hm : j < m;  h1 : imp (Z m) m ≤ η;  h2 : imp (Z (2 * m)) m ≤ η
      --> h3 : ↑m * ↑m * t ≤ log (Z m m) - η
      have m1 : 1 ≤ m := by omega
      have dbl (c) (hc : 1 ≤ c) := imp_double (h.right c) (fun _ => lo.pos hc) m1 hη
      --> dbl : ∀ (c : ℕ), 1 ≤ c → imp (Z c) m ≤ 3 * η → imp (Z c) (2 * m) ≤ η
      have h4 := dbl (2 * m) (by omega) (by linarith)
      --> h4 : imp (Z (2 * m)) (2 * m) ≤ η
      have h5 := imp_nonneg (h.right m) (fun _ => lo.pos m1) (n := 2 * m) (by omega)
      --> h5 : 0 ≤ imp (Z m) (2 * m)
      refine ⟨2 * m, by omega, h4, dbl _ (by omega) ?_, ?_⟩ <;>
        simp only [imp, h.comm (2 * (2 * m)), h.comm (2 * m) m, Nat.cast_mul, Nat.cast_ofNat] at h1 h2 h4 h5 ⊢ <;> linarith
  have : Rate Z t := rate_of_large h fun j => by
    --> j : ℕ  ⊢ ∃ n, j ≤ n ∧ rexp (↑n * ↑n * t) ≤ Z n n
    obtain ⟨m, hm, -, -, h3⟩ := key j
    --> m : ℕ;  hm : j < m;  h3 : ↑m * ↑m * t ≤ log (Z m m) - η
    exact ⟨m, hm.le, (le_log_iff_exp_le (lo.pos (by omega) (by omega))).1 (by linarith)⟩
  grw [← this.le_fe, ht, sub_add_cancel, exp_log (lo.pos n1 n1)]

end
end Potts.Three
end

section -- Two.Chain
/-! Temple's inequality for a channel (`Chain`) and for the row transfer matrix (`Strip`). -/
namespace Potts.Two
noncomputable section
open Matrix Finset Real

variable {S : Type} [Fintype S] [DecidableEq S]

theorem log_bounds {x u v lo hi e : ℝ} (he : e ≤ 0.00005) (hu : |u| ≤ 10 * e) (hv : |v| ≤ 30 * e)
    (hlo : -10 * e ≤ lo) (hhi : hi ≤ 30 * e) (h1 : lo ≤ x + x * u) (h2 : x + x * v ≤ hi) :
    0.999 ≤ 1 + x ∧ |log (1 + x)| ≤ 35 * e ∧ lo - 3000 * e ^ 2 ≤ log (1 + x) ∧
      log (1 + x) ≤ hi + 3000 * e ^ 2 := by
  have e0 : 0 ≤ e := by linarith [abs_nonneg u]
  obtain ⟨a1, a2⟩ := abs_le.1 ((abs_mul x u).trans_le (mul_le_mul_of_nonneg_left hu (abs_nonneg x)))
  --> a1 : -(|x| * (10 * e)) ≤ x * u;  a2 : x * u ≤ |x| * (10 * e)
  obtain ⟨a3, a4⟩ := abs_le.1 ((abs_mul x v).trans_le (mul_le_mul_of_nonneg_left hv (abs_nonneg x)))
  --> a3 : -(|x| * (30 * e)) ≤ x * v;  a4 : x * v ≤ |x| * (30 * e)
  have a5 := mul_le_mul_of_nonneg_left he (abs_nonneg x)
  --> a5 : |x| * e ≤ |x| * 5e-5
  have hx : |x| ≤ 31 * e := by rcases abs_choice x with h | h <;> linarith
  have a6 := mul_le_mul_of_nonneg_left hx e0
  --> a6 : e * |x| ≤ e * (31 * e)
  have a7 := mul_le_mul_of_nonneg_left he e0
  --> a7 : e * e ≤ e * 5e-5
  obtain ⟨x1, x2⟩ := abs_le.1 hx
  --> x1 : -(31 * e) ≤ x;  x2 : x ≤ 31 * e
  have a8 := sq_le_sq' x1 x2
  --> a8 : x ^ 2 ≤ (31 * e) ^ 2
  have p : 0 < 1 + x := by linarith
  have l1 := log_le_sub_one_of_pos p
  --> l1 : log (1 + x) ≤ 1 + x - 1
  have l2 := one_sub_inv_le_log_of_pos p
  --> l2 : 1 - (1 + x)⁻¹ ≤ log (1 + x)
  have l3 : (1 + x)⁻¹ ≤ 1 - x + 2 * x ^ 2 := by
    rw [inv_le_iff_one_le_mul₀ p]
    --> ⊢ 1 ≤ (1 - x + 2 * x ^ 2) * (1 + x)
    linarith only [mul_nonneg (sq_nonneg x) (show 0 ≤ 1 + 2 * x by linarith)]
  have := sq_nonneg e
  --> this : 0 ≤ e ^ 2
  refine ⟨?_, abs_le.2 ⟨?_, ?_⟩, ?_, ?_⟩ <;> linarith

/-- `M b` is `exp (b * l)` plus a nonnegative rest that decays like `θ ^ b`. -/
structure Chain (M : ℕ → ℝ) (l e θ : ℝ) (p : ℕ) (ρ : ℝ) : Prop where
  small : |l| ≤ 35 * e
  lo {b : ℕ} : 1 ≤ b → exp (b * l) ≤ M b
  decay {s b : ℕ} {r : ℝ} : p ≤ s → s ≤ b → M s ≤ exp (s * l) + r → M b ≤ exp (b * l) + θ ^ (b - s) * r
  root : M p ≤ exp (p * l) + ρ
  bigO : ∃ C, ∀ b, 1 ≤ b → M b ≤ C * exp l ^ b

theorem exists_chain {w v : S → ℝ} {k : S → S → ℝ} {θ ρ y e : ℝ} {p : ℕ} (hw : ∀ s, 0 ≤ w s)
    (hk : (Matrix.of k).PosSemidef) (h : Rest w k θ p ρ) (hθ : 0 ≤ θ ∧ θ ≤ 0.8 ∧ 1 ≤ p) (hy : 0 < y)
    (he : e ≤ 0.00005) (α δ : ℝ) {r : ℝ} (m2 : resid w k v = r * y) (m0 : wmom w k v 0 = (1 + α) * y)
    (m1 : wmom w k v 1 = (1 + α + δ) * y) (hs : |α| ≤ 5 * e ∧ |δ| ≤ 5 * e ∧ |r| ≤ 5 * e) :
    ∃ l, δ + r - 3000 * e ^ 2 ≤ l ∧ l ≤ δ + 1 / (1 - θ) * r + 3000 * e ^ 2 ∧ Chain (Z1 w k) l e θ p ρ := by
  obtain ⟨θ0, θ1, hp⟩ := hθ
  --> θ0 : 0 ≤ θ;  θ1 : θ ≤ 0.8;  hp : 1 ≤ p
  have hE := chan_psd w hk
  --> hE : (chan w k).PosSemidef
  replace m2 : wmom w k v 2 = (1 + α + 2 * δ + r) * y := by rw [resid_eq hw k v hk] at m2; /-> m2 : wmom w k v 2 - 2 * wmom w k v 1 + wmom w k v 0 = r * y -/ linarith
  have θ2 : 0 < 1 - θ := by linarith
  have hg : |1 / (1 - θ)| ≤ 5 := by rw [abs_of_pos (by positivity), div_le_iff₀ θ2]; /-> ⊢ 1 ≤ 5 * (1 - θ) -/ linarith
  obtain ⟨g1, g2⟩ := abs_le.1 ((abs_mul ..).trans_le (mul_le_mul hg hs.2.1 (abs_nonneg _) (by norm_num)))
  --> g1 : -(5 * (5 * e)) ≤ 1 / (1 - θ) * δ;  g2 : 1 / (1 - θ) * δ ≤ 5 * (5 * e)
  obtain ⟨-, g3⟩ := abs_le.1 ((abs_mul ..).trans_le (mul_le_mul hg hs.2.2 (abs_nonneg _) (by norm_num)))
  --> g3 : 1 / (1 - θ) * r ≤ 5 * (5 * e)
  simp only [abs_le] at hs
  --> hs : (-(5 * e) ≤ α ∧ α ≤ 5 * e) ∧ (-(5 * e) ≤ δ ∧ δ ≤ 5 * e) ∧ -(5 * e) ≤ r ∧ r ≤ 5 * e
  obtain ⟨⟨a1, a2⟩, ⟨a3, a4⟩, a5, -⟩ := hs
  --> a1 : -(5 * e) ≤ α;  a2 : α ≤ 5 * e;  a3 : -(5 * e) ≤ δ;  a4 : δ ≤ 5 * e;  a5 : -(5 * e) ≤ r
  have : Nonempty S := by
    by_contra! hc
    --> hc : IsEmpty S  ⊢ False
    simp [wmom, hy.ne'] at m0
    --> m0 : 1 + α = 0
    linarith
  obtain ⟨i, hi⟩ := Finite.exists_max (eig (chan w k))
  --> i : S;  hi : ∀ (x : S), eig (chan w k) x ≤ eig (chan w k) i
  obtain ⟨x, hx⟩ : ∃ x, eig (chan w k) i = 1 + x := ⟨_, (add_sub_cancel ..).symm⟩
  have top := (topLe_iff hE.1).2 hi
  --> top : TopLe (chan w k) (eig (chan w k) i)
  have h1 : wmom w k v 2 ≤ _ * wmom w k v 1 := top.form_pow_add hE 1 1 _
  --> h1 : wmom w k v 2 ≤ eig (chan w k) i ^ 1 * wmom w k v 1
  rw [m1, m2, hx, ← mul_assoc, mul_le_mul_iff_left₀ hy] at h1
  --> h1 : 1 + α + 2 * δ + r ≤ (1 + x) ^ 1 * (1 + α + δ)
  have den : 0 < 1 + α + 1 / (1 - θ) * δ := by linarith
  have gθ := one_div_mul_cancel θ2.ne'
  --> gθ : 1 / (1 - θ) * (1 - θ) = 1
  simp only [wmom, pow_zero, pow_one, one_mulVec] at m0 m1 m2
  --> m2 : ((fun s => √(w s) * v s) ⬝ᵥ chan w k ^ 2 *ᵥ fun s => √(w s) * v s) = (1 + α + 2 * δ + r) * y
  --> m0 : ((fun s => √(w s) * v s) ⬝ᵥ fun s => √(w s) * v s) = (1 + α) * y
  --> m1 : ((fun s => √(w s) * v s) ⬝ᵥ chan w k *ᵥ fun s => √(w s) * v s) = (1 + α + δ) * y
  have h2 : TopLe (chan w k) (1 + (δ + 1 / (1 - θ) * r) / (1 + α + 1 / (1 - θ) * δ)) := by
    have e1 : (1 + α + δ) * y - θ * ((1 + α) * y) = (1 + α + 1 / (1 - θ) * δ) * ((1 - θ) * y) := by
      linear_combination -δ * y * gθ
    refine h.gap.temple hE.1 (fun s => √(w s) * v s) ?_ ?_
    --> ⊢ (θ * (fun s => √(w s) * v s) ⬝ᵥ fun s => √(w s) * v s) < (fun s => √(w s) * v s) ⬝ᵥ chan w k *ᵥ fun s => √(w s) * v s
    · rw [m0, m1, ← sub_pos, e1]; /-> ⊢ 0 < (1 + α + 1 / (1 - θ) * δ) * ((1 - θ) * y) -/ positivity
    --> ⊢ (((fun s => √(w s) * v s) ⬝ᵥ chan w k ^ 2 *ᵥ fun s => √(w s) * v s) - θ * (fun s => √(w s) * v s) ⬝ᵥ chan w k *ᵥ fun s => √(w s) * v s) ≤ … * (((fun s => √(w s) * v s) ⬝ᵥ chan w k *ᵥ fun s => √(w s) * v s) - θ * (fun s => √(w s) * v s) ⬝ᵥ fun s => √(w s) * v s)
    · rw [m0, m1, m2, e1, one_add_mul, ← mul_assoc (_ / _), div_mul_cancel₀ _ den.ne']
      --> ⊢ (1 + α + 2 * δ + r) * y - θ * ((1 + α + δ) * y) ≤ (1 + α + 1 / (1 - θ) * δ) * ((1 - θ) * y) + (δ + 1 / (1 - θ) * r) * ((1 - θ) * y)
      linear_combination -(δ + r) * y * gθ
  replace h2 := (topLe_iff hE.1).1 h2 i
  --> h2 : eig (chan w k) i ≤ 1 + (δ + 1 / (1 - θ) * r) / (1 + α + 1 / (1 - θ) * δ)
  rw [hx, add_le_add_iff_left, le_div_iff₀ den] at h2
  --> h2 : x * (1 + α + 1 / (1 - θ) * δ) ≤ δ + 1 / (1 - θ) * r
  obtain ⟨x1, l0, l1, l2⟩ := log_bounds (x := x) (u := α + δ) (v := α + 1 / (1 - θ) * δ) (lo := δ + r)
    (hi := δ + 1 / (1 - θ) * r) he (abs_le.2 ⟨by linarith only [a1, a3], by linarith only [a2, a4]⟩)
    (abs_le.2 ⟨by linarith only [a1, g1], by linarith only [a2, g2]⟩) (by linarith only [a3, a5])
    (by linarith only [a4, g3]) (by linarith only [h1]) (by linarith only [h2])
  --> x1 : 0.999 ≤ 1 + x;  l0 : |log (1 + x)| ≤ 35 * e;  l1 : δ + r - 3000 * e ^ 2 ≤ log (1 + x)
  --> l2 : log (1 + x) ≤ δ + 1 / (1 - θ) * r + 3000 * e ^ 2
  have ex (b : ℕ) : exp (b * log (1 + x)) = eig (chan w k) i ^ b := by
    rw [exp_nat_mul, exp_log (by linarith only [x1]), hx]
  have tr {b} (hb : 1 ≤ b) : Z1 w k b = exp (b * log (1 + x)) + ∑ j ∈ univ.erase i, eig (chan w k) j ^ b := by
    rw [Z1_eq_trace hw k hb, trace_pow_eq hE.1, ← add_sum_erase _ _ (mem_univ i), ex]
  have pos := fun b j => pow_nonneg (eig_nonneg hE j) b
  --> pos : ∀ (b : ℕ) (j : S), 0 ≤ eig (chan w k) j ^ b
  refine ⟨_, l1, l2, l0, fun hb => ?_, fun {s b t} hs hb ht => ?_, ?_, Fintype.card S, fun b hb => ?_⟩
  --> hb : 1 ≤ b✝  ⊢ rexp (↑b✝ * log (1 + x)) ≤ Z1 w k b✝
  · rw [tr hb]
    --> ⊢ rexp (↑b✝ * log (1 + x)) ≤ rexp (↑b✝ * log (1 + x)) + ∑ j ∈ univ.erase i, eig (chan w k) j ^ b✝
    exact le_add_of_nonneg_right (sum_nonneg fun j _ => pos _ j)
  --> s b : ℕ;  t : ℝ;  hs : p ≤ s;  hb : s ≤ b;  ht : Z1 w k s ≤ rexp (↑s * log (1 + x)) + t
  --> ⊢ Z1 w k b ≤ rexp (↑b * log (1 + x)) + θ ^ (b - s) * t
  · rw [tr (by omega), add_le_add_iff_left] at ht ⊢
    --> ht : ∑ j ∈ univ.erase i, eig (chan w k) j ^ s ≤ t
    --> ⊢ ∑ j ∈ univ.erase i, eig (chan w k) j ^ b ≤ θ ^ (b - s) * t
    refine le_trans ?_ (mul_le_mul_of_nonneg_left ht (pow_nonneg θ0 _))
    --> ⊢ ∑ j ∈ univ.erase i, eig (chan w k) j ^ b ≤ θ ^ (b - s) * ∑ j ∈ univ.erase i, eig (chan w k) j ^ s
    rw [mul_sum]
    --> ⊢ ∑ j ∈ univ.erase i, eig (chan w k) j ^ b ≤ ∑ i ∈ univ.erase i, θ ^ (b - s) * eig (chan w k) i ^ s
    refine sum_le_sum fun j hj => ?_
    --> j : S;  hj : j ∈ univ.erase i  ⊢ eig (chan w k) j ^ b ≤ θ ^ (b - s) * eig (chan w k) j ^ s
    rw [← pow_sub_mul_pow _ hb]
    --> ⊢ eig (chan w k) j ^ (b - s) * eig (chan w k) j ^ s ≤ θ ^ (b - s) * eig (chan w k) j ^ s
    refine mul_le_mul_of_nonneg_right (pow_le_pow_left₀ (eig_nonneg hE j) (not_lt.1 fun hc => ?_) _) (pos _ _)
    --> hc : θ < eig (chan w k) j  ⊢ False
    exact ne_of_mem_erase hj ((gap_one_iff hE.1).1 h.gap j hc i (hc.trans_le (hi j)))
  --> ⊢ Z1 w k p ≤ rexp (↑p * log (1 + x)) + ρ
  · exact ex p ▸ h.rest _ (hx ▸ x1) top
  --> b : ℕ;  hb : 1 ≤ b  ⊢ Z1 w k b ≤ ↑(Fintype.card S) * rexp (log (1 + x)) ^ b
  · rw [← exp_nat_mul, ex, Z1_eq_trace hw k hb, mul_comm]
    --> ⊢ (chan w k ^ b).trace ≤ eig (chan w k) i ^ b * ↑(Fintype.card S)
    simpa using top.trace_pow_add hE b 0

/-- Majorisation for two numbers. -/
theorem pow_add_pow_le {x y L ρ : ℝ} {m n : ℕ} (hm : 1 ≤ m) (hn : m ≤ n) (hρ : 0 ≤ ρ) (hy : 0 ≤ y) (hx : y ≤ x)
    (hL : x ≤ L) (h : x ^ m + y ^ m ≤ L ^ m + ρ ^ m) : x ^ n + y ^ n ≤ L ^ n + ρ ^ n := by
  have x0 := hy.trans hx
  --> x0 : 0 ≤ x
  rcases le_or_gt y ρ with h1 | h1
  --> h1 : y ≤ ρ
  · gcongr
  --> h1 : ρ < y
  obtain ⟨n, rfl⟩ := Nat.exists_eq_add_of_le hn
  --> hn : m ≤ m + n  ⊢ x ^ (m + n) + y ^ (m + n) ≤ L ^ (m + n) + ρ ^ (m + n)
  obtain ⟨m, rfl⟩ := Nat.exists_eq_add_of_le' hm
  --> hm : 1 ≤ m + 1;  h : x ^ (m + 1) + y ^ (m + 1) ≤ L ^ (m + 1) + ρ ^ (m + 1);  hn : m + 1 ≤ m + 1 + n
  --> ⊢ x ^ (m + 1 + n) + y ^ (m + 1 + n) ≤ L ^ (m + 1 + n) + ρ ^ (m + 1 + n)
  have i1 : ∫ t in ρ..y, t ^ (m + n) ≤ ∫ t in ρ..y, t ^ m * x ^ n :=
    intervalIntegral.integral_mono_on h1.le (by simp) (.mul_const (by simp) _) fun t ht => by
      --> t : ℝ;  ht : t ∈ Set.Icc ρ y  ⊢ t ^ (m + n) ≤ t ^ m * x ^ n
      have := hρ.trans ht.1
      --> this : 0 ≤ t
      rw [pow_add]; gcongr; /-> ⊢ t ≤ x -/ exact ht.2.trans hx
  have i2 : ∫ t in x..L, t ^ m * x ^ n ≤ ∫ t in x..L, t ^ (m + n) :=
    intervalIntegral.integral_mono_on hL (.mul_const (by simp) _) (by simp) fun t ht => by
      --> t : ℝ;  ht : t ∈ Set.Icc x L  ⊢ t ^ m * x ^ n ≤ t ^ (m + n)
      have := x0.trans ht.1
      --> this : 0 ≤ t
      rw [pow_add]; gcongr; /-> ⊢ x ≤ t -/ exact ht.1
  simp only [intervalIntegral.integral_mul_const, integral_pow, add_right_comm m n] at i1 i2
  --> i1 : (y ^ (m + 1 + n) - ρ ^ (m + 1 + n)) / (↑(m + n) + 1) ≤ (y ^ (m + 1) - ρ ^ (m + 1)) / (↑m + 1) * x ^ n
  --> i2 : (L ^ (m + 1) - x ^ (m + 1)) / (↑m + 1) * x ^ n ≤ (L ^ (m + 1 + n) - x ^ (m + 1 + n)) / (↑(m + n) + 1)
  grw [show y ^ (m + 1) - ρ ^ (m + 1) ≤ L ^ (m + 1) - x ^ (m + 1) by linarith, i2] at i1
  --> i1 : (y ^ (m + 1 + n) - ρ ^ (m + 1 + n)) / (↑(m + n) + 1) ≤ (L ^ (m + 1 + n) - x ^ (m + 1 + n)) / (↑(m + n) + 1)
  linarith [(div_le_div_iff_of_pos_right (by positivity)).1 i1]

theorem exists_eig_between {E : Matrix S S ℝ} (hE : E.PosSemidef) (v : S → ℝ) {θ L : ℝ} (hL : θ ≤ L)
    (h : v ⬝ᵥ (E ^ 2) *ᵥ v + θ * L * (v ⬝ᵥ (E ^ 0) *ᵥ v) < (θ + L) * (v ⬝ᵥ (E ^ 1) *ᵥ v)) :
    ∃ j, θ < eig E j ∧ eig E j ≤ L := by
  simp only [form_pow_eq hE.1, mul_sum, ← sum_add_distrib] at h
  --> h : ∑ x, (eig E x ^ 2 * (evec E x ⬝ᵥ v * evec E x ⬝ᵥ v) + θ * L * (eig E x ^ 0 * (evec E x ⬝ᵥ v * evec E x ⬝ᵥ v))) < ∑ i, (θ + L) * (eig E i ^ 1 * (evec E i ⬝ᵥ v * evec E i ⬝ᵥ v))
  obtain ⟨j, -, hj⟩ := exists_lt_of_sum_lt h
  --> j : S
  --> hj : eig E j ^ 2 * (evec E j ⬝ᵥ v * evec E j ⬝ᵥ v) + θ * L * (eig E j ^ 0 * (evec E j ⬝ᵥ v * evec E j ⬝ᵥ v)) < (θ + L) * (eig E j ^ 1 * (evec E j ⬝ᵥ v * evec E j ⬝ᵥ v))
  replace hj : 0 < (eig E j - θ) * (L - eig E j) :=
    pos_of_mul_pos_left (by linarith) (mul_self_nonneg (evec E j ⬝ᵥ v))
  use j
  --> ⊢ θ < eig E j ∧ eig E j ≤ L
  rcases mul_pos_iff.1 hj with ⟨_, _⟩ | ⟨_, _⟩ <;> constructor <;> linarith

theorem trace_le_of_gap {E : Matrix S S ℝ} (hE : E.PosSemidef) (v : S → ℝ) {n : ℕ} {θ L r : ℝ} (hn : 2 ≤ n)
    (hθ : 0 ≤ θ) (hL : θ ≤ L) (gap : Gap 1 E θ) (up : (E ^ 2).trace ≤ L ^ 2 + r)
    (h : v ⬝ᵥ (E ^ 2) *ᵥ v + θ * L * (v ⬝ᵥ (E ^ 0) *ᵥ v) < (θ + L) * (v ⬝ᵥ (E ^ 1) *ᵥ v)) :
    (E ^ n).trace ≤ L ^ n + θ ^ (n - 2) * r := by
  obtain ⟨j, j1, j2⟩ := exists_eig_between hE v hL h
  --> j : S;  j1 : θ < eig E j;  j2 : eig E j ≤ L
  rw [trace_pow_eq hE.1, ← add_sum_erase _ _ (mem_univ j)] at up ⊢
  --> up : eig E j ^ 2 + ∑ x ∈ univ.erase j, eig E x ^ 2 ≤ L ^ 2 + r
  --> ⊢ eig E j ^ n + ∑ x ∈ univ.erase j, eig E x ^ n ≤ L ^ n + θ ^ (n - 2) * r
  simp only [← pow_sub_mul_pow _ hn]
  --> ⊢ eig E j ^ (n - 2) * eig E j ^ 2 + ∑ x ∈ univ.erase j, eig E x ^ (n - 2) * eig E x ^ 2 ≤ L ^ (n - 2) * L ^ 2 + θ ^ (n - 2) * r
  have h1 : ∑ i ∈ univ.erase j, eig E i ^ (n - 2) * eig E i ^ 2 ≤ θ ^ (n - 2) * ∑ i ∈ univ.erase j, eig E i ^ 2 := by
    rw [mul_sum]
    --> ⊢ ∑ i ∈ univ.erase j, eig E i ^ (n - 2) * eig E i ^ 2 ≤ ∑ i ∈ univ.erase j, θ ^ (n - 2) * eig E i ^ 2
    gcongr with i hi
    --> i : S;  hi : i ∈ univ.erase j  ⊢ 0 ≤ eig E i
    exacts [eig_nonneg hE i, not_lt.1 fun hc => ne_of_mem_erase hi ((gap_one_iff hE.1).1 gap i hc j j1)]
  have h2 := pow_le_pow_left₀ (eig_nonneg hE j) j2
  --> h2 : ∀ (n : ℕ), eig E j ^ n ≤ L ^ n
  linarith only [h1, mul_le_mul_of_nonneg_left up (pow_nonneg hθ (n - 2)), mul_le_mul (h2 2)
    (sub_le_sub_right (h2 (n - 2)) _) (sub_nonneg.2 (pow_le_pow_left₀ hθ j1.le _)) (sq_nonneg L)]

theorem trace_le_of_temple {E : Matrix S S ℝ} (hE : E.PosSemidef) (v : S → ℝ) {m n : ℕ} {κ θ L ρ : ℝ}
    (hm : 1 ≤ m) (hn : m ≤ n) (hκ : 0 ≤ κ) (hρ : 0 ≤ ρ) (hθ : 0 ≤ θ) (hL : θ ≤ L)
    (lo : ∀ c, 1 ≤ c → κ ^ c ≤ (E ^ c).trace) (up : (E ^ m).trace ≤ min (κ ^ m + θ ^ m) (L ^ m + ρ ^ m))
    (h : v ⬝ᵥ (E ^ 2) *ᵥ v + θ * L * (v ⬝ᵥ (E ^ 0) *ᵥ v) < (θ + L) * (v ⬝ᵥ (E ^ 1) *ᵥ v)) :
    (E ^ n).trace ≤ L ^ n + ρ ^ n := by
  rw [le_min_iff] at up
  --> up : (E ^ m).trace ≤ κ ^ m + θ ^ m ∧ (E ^ m).trace ≤ L ^ m + ρ ^ m
  obtain ⟨j, j1, j2⟩ := exists_eig_between hE v hL h
  --> j : S;  j1 : θ < eig E j;  j2 : eig E j ≤ L
  have : Nonempty S := ⟨j⟩
  obtain ⟨i, hi⟩ := Finite.exists_max (eig E)
  --> i : S;  hi : ∀ (x : S), eig E x ≤ eig E i
  have k1 : κ ≤ eig E i := le_of_pow_le_mul_pow (C := Fintype.card S) (eig_nonneg hE i) 1 fun c hc =>
    (lo c hc).trans (by simpa [mul_comm] using ((topLe_iff hE.1).2 hi).trace_pow_add hE c 0)
  rw [trace_pow_eq hE.1, ← add_sum_erase _ _ (mem_univ i)] at up ⊢
  --> up : eig E i ^ m + ∑ x ∈ univ.erase i, eig E x ^ m ≤ κ ^ m + θ ^ m ∧ eig E i ^ m + ∑ x ∈ univ.erase i, eig E x ^ m ≤ L ^ m + ρ ^ m
  --> ⊢ eig E i ^ n + ∑ x ∈ univ.erase i, eig E x ^ n ≤ L ^ n + ρ ^ n
  have rest : ∑ j ∈ univ.erase i, eig E j ^ m ≤ θ ^ m := by linarith [pow_le_pow_left₀ hκ k1 m]
  obtain rfl : j = i := by
    by_contra hc
    --> hc : ¬j = i  ⊢ False
    exact (pow_lt_pow_left₀ j1 hθ (by omega)).not_ge
      ((single_le_sum (fun j _ => pow_nonneg (eig_nonneg hE j) m) (mem_erase.2 ⟨hc, mem_univ j⟩)).trans rest)
  --> ⊢ eig E j ^ n + ∑ x ∈ univ.erase j, eig E x ^ n ≤ L ^ n + ρ ^ n
  have s0 := sum_nonneg (s := univ.erase j) fun j _ => pow_nonneg (eig_nonneg hE j) m
  --> s0 : 0 ≤ ∑ i ∈ univ.erase j, eig E i ^ m
  obtain ⟨y, y0, hy⟩ : ∃ y, 0 ≤ y ∧ _ = y ^ m := ⟨_, rpow_nonneg s0 _, (rpow_inv_natCast_pow s0 (by omega)).symm⟩
  --> y : ℝ;  y0 : 0 ≤ y;  hy : ∑ i ∈ univ.erase j, eig E i ^ m = y ^ m
  grw [sum_pow_le_pow _ (eig_nonneg hE) y0 hm hn hy.le]
  --> ⊢ eig E j ^ n + y ^ n ≤ L ^ n + ρ ^ n
  rw [hy] at up rest
  --> rest : y ^ m ≤ θ ^ m;  up : eig E j ^ m + y ^ m ≤ κ ^ m + θ ^ m ∧ eig E j ^ m + y ^ m ≤ L ^ m + ρ ^ m
  exact pow_add_pow_le hm hn hρ y0 ((le_of_pow_le_pow_left₀ (by omega) hθ rest).trans j1.le) j2 up.2

/-- `M0`, `M1`, `M2` are moments of the row transfer matrix of `Z`, and `G b θ` says that it has gap `θ`. -/
structure Strip (G : ℕ → ℝ → Prop) (Z : ℕ → ℕ → ℝ) (M0 M1 M2 : ℕ → ℝ) : Prop where
  z2 : IsZ2 Z
  step {b c : ℕ} {f : ℝ} : 1 ≤ c → Z b c ≤ exp (b * c * f) →
    M1 b ≤ exp (b * f) * M0 b ∧ M2 b ≤ exp (b * f) * M1 b
  temple {b m n : ℕ} {κ θ L ρ : ℝ} : 1 ≤ m → m ≤ n → 0 ≤ κ → 0 ≤ ρ → 0 ≤ θ → θ ≤ L → (∀ c, 1 ≤ c → κ ^ c ≤ Z b c) →
    Z b m ≤ min (κ ^ m + θ ^ m) (L ^ m + ρ ^ m) → M2 b + θ * L * M0 b < (θ + L) * M1 b → Z b n ≤ L ^ n + ρ ^ n
  ring {b n : ℕ} {θ L r : ℝ} : 2 ≤ n → 0 ≤ θ → θ ≤ L → G b θ → Z b 2 ≤ L ^ 2 + r →
    M2 b + θ * L * M0 b < (θ + L) * M1 b → Z b n ≤ L ^ n + θ ^ (n - 2) * r

theorem strip (B : Bdry S) {K : S → S → ℝ} (hK : IsKer K) :
    Strip (fun b => Gap 1 (rowT 1 K b)) (Z2 1 K) (Z1 B.w1 (B.k1 K)) (Z1 (B.w2 K) (B.k2 K)) (Z1 (B.w3 K) (B.k3 K)) := by
  have tr := fun b c => Z2_eq_trace (w := 1) (c := c) (fun _ => zero_le_one) hK.nonneg b
  --> tr : ∀ (b c : ℕ), 1 ≤ c → Z2 1 K b c = (rowT 1 K b ^ c).trace
  refine ⟨isZ2_Z2 (fun _ => zero_le_one) hK, fun {b c f} hc h => ?_, fun {b m n κ θ L ρ} hm hn hκ hρ hθ hL lo up h => ?_,
    fun {b n θ L r} hn hθ hL gap up h => ?_⟩ <;>
    obtain ⟨v, e0, e1, e2⟩ := row_moments B hK b <;> have hE := rowT_psd 1 hK b
  --> b c : ℕ;  f : ℝ;  hc : 1 ≤ c;  h : Z2 1 K b c ≤ rexp (↑b * ↑c * f);  v : (Fin b → S) → ℝ
  --> e0 : Z1 B.w1 (B.k1 K) b = v ⬝ᵥ rowT 1 K b ^ 0 *ᵥ v
  --> e1 : Z1 (B.w2 K) (B.k2 K) b = v ⬝ᵥ rowT 1 K b ^ 1 *ᵥ v
  --> e2 : Z1 (B.w3 K) (B.k3 K) b = v ⬝ᵥ rowT 1 K b ^ 2 *ᵥ v;  hE : (rowT 1 K b).PosSemidef
  --> ⊢ Z1 (B.w2 K) (B.k2 K) b ≤ rexp (↑b * f) * Z1 B.w1 (B.k1 K) b ∧ Z1 (B.w3 K) (B.k3 K) b ≤ rexp (↑b * f) * Z1 (B.w2 K) (B.k2 K) b
  · rw [tr b c hc, mul_comm (b : ℝ), mul_assoc, exp_nat_mul] at h
    --> h : (rowT 1 K b ^ c).trace ≤ rexp (↑b * f) ^ c
    have := (topLe_of_trace hE (exp_pos _).le (by omega) h).form_pow_add hE 1
    --> this : ∀ (k : ℕ) (v : (Fin b → S) → ℝ), v ⬝ᵥ rowT 1 K b ^ (k + 1) *ᵥ v ≤ rexp (↑b * f) ^ 1 * v ⬝ᵥ rowT 1 K b ^ k *ᵥ v
    rw [pow_one] at this
    --> this : ∀ (k : ℕ) (v : (Fin b → S) → ℝ), v ⬝ᵥ rowT 1 K b ^ (k + 1) *ᵥ v ≤ rexp (↑b * f) * v ⬝ᵥ rowT 1 K b ^ k *ᵥ v
    rw [e0, e1, e2]
    --> ⊢ v ⬝ᵥ rowT 1 K b ^ 1 *ᵥ v ≤ rexp (↑b * f) * v ⬝ᵥ rowT 1 K b ^ 0 *ᵥ v ∧ v ⬝ᵥ rowT 1 K b ^ 2 *ᵥ v ≤ rexp (↑b * f) * v ⬝ᵥ rowT 1 K b ^ 1 *ᵥ v
    exact ⟨this 0 v, this 1 v⟩
  --> b m n : ℕ;  κ θ L ρ : ℝ;  hm : 1 ≤ m;  hn : m ≤ n;  hκ : 0 ≤ κ;  hρ : 0 ≤ ρ;  hθ : 0 ≤ θ;  hL : θ ≤ L
  --> lo : ∀ (c : ℕ), 1 ≤ c → κ ^ c ≤ Z2 1 K b c;  up : Z2 1 K b m ≤ min (κ ^ m + θ ^ m) (L ^ m + ρ ^ m)
  --> h : Z1 (B.w3 K) (B.k3 K) b + θ * L * Z1 B.w1 (B.k1 K) b < (θ + L) * Z1 (B.w2 K) (B.k2 K) b
  --> v : (Fin b → S) → ℝ;  e0 : Z1 B.w1 (B.k1 K) b = v ⬝ᵥ rowT 1 K b ^ 0 *ᵥ v
  --> e1 : Z1 (B.w2 K) (B.k2 K) b = v ⬝ᵥ rowT 1 K b ^ 1 *ᵥ v
  --> e2 : Z1 (B.w3 K) (B.k3 K) b = v ⬝ᵥ rowT 1 K b ^ 2 *ᵥ v;  hE : (rowT 1 K b).PosSemidef
  --> ⊢ Z2 1 K b n ≤ L ^ n + ρ ^ n
  · rw [tr _ _ (by omega)] at up ⊢
    --> up : (rowT 1 K b ^ m).trace ≤ min (κ ^ m + θ ^ m) (L ^ m + ρ ^ m)
    --> ⊢ (rowT 1 K b ^ n).trace ≤ L ^ n + ρ ^ n
    rw [e0, e1, e2] at h
    --> h : v ⬝ᵥ rowT 1 K b ^ 2 *ᵥ v + θ * L * v ⬝ᵥ rowT 1 K b ^ 0 *ᵥ v < (θ + L) * v ⬝ᵥ rowT 1 K b ^ 1 *ᵥ v
    exact trace_le_of_temple hE v hm hn hκ hρ hθ hL (fun c hc => tr b c hc ▸ lo c hc) up h
  --> b n : ℕ;  θ L r : ℝ;  hn : 2 ≤ n;  hθ : 0 ≤ θ;  hL : θ ≤ L;  gap : Gap 1 (rowT 1 K b) θ
  --> up : Z2 1 K b 2 ≤ L ^ 2 + r
  --> h : Z1 (B.w3 K) (B.k3 K) b + θ * L * Z1 B.w1 (B.k1 K) b < (θ + L) * Z1 (B.w2 K) (B.k2 K) b
  --> v : (Fin b → S) → ℝ;  e0 : Z1 B.w1 (B.k1 K) b = v ⬝ᵥ rowT 1 K b ^ 0 *ᵥ v
  --> e1 : Z1 (B.w2 K) (B.k2 K) b = v ⬝ᵥ rowT 1 K b ^ 1 *ᵥ v
  --> e2 : Z1 (B.w3 K) (B.k3 K) b = v ⬝ᵥ rowT 1 K b ^ 2 *ᵥ v;  hE : (rowT 1 K b).PosSemidef
  --> ⊢ Z2 1 K b n ≤ L ^ n + θ ^ (n - 2) * r
  · rw [tr _ _ (by omega)] at up ⊢
    --> up : (rowT 1 K b ^ 2).trace ≤ L ^ 2 + r  ⊢ (rowT 1 K b ^ n).trace ≤ L ^ n + θ ^ (n - 2) * r
    rw [e0, e1, e2] at h
    --> h : v ⬝ᵥ rowT 1 K b ^ 2 *ᵥ v + θ * L * v ⬝ᵥ rowT 1 K b ^ 0 *ᵥ v < (θ + L) * v ⬝ᵥ rowT 1 K b ^ 1 *ᵥ v
    exact trace_le_of_gap hE v hn hθ hL gap up h

end
end Potts.Two
end

section -- Two.Main
/-! The output of module Two (owner: helper3). -/
namespace Potts.Two
open Numerics Real

structure Bounds (t : Trial) (j : ℕ) : Prop where
  lo : ∀ k < 3, ∀ b c : ℕ, 1 ≤ b → 1 ≤ c → Real.exp (b * c * tw_lo j k) ≤ mom beta_val t t k b c
  up : ∀ k < 3, ∀ b c : ℕ, tw_bmin ≤ b → tw_bmin ≤ c →
    mom beta_val t t k b c ≤ Real.exp (b * c * tw_up j k b c)

variable {Z : ℕ → ℕ → ℝ} {j k b c s : ℕ}

section
variable {M : ℕ → ℝ} {l e θ ρ : ℝ} {p : ℕ} (h : Chain M l e θ p ρ)
include h

theorem Chain.up (hb : p ≤ b) : M b ≤ exp (b * l) + θ ^ (b - p) * ρ := h.decay le_rfl hb h.root

theorem Chain.up' (hb : p ≤ b) : M b ≤ exp (b * (35 * e)) + θ ^ (b - p) * ρ := by
  grw [h.up hb, (abs_le.1 h.small).2]

theorem Chain.rel (hb : 1 ≤ b) {l' x r : ℝ} (hl : |l'| ≤ 35 * e) (hx : l ≤ x + l')
    (hr : M b ≤ exp (b * l) + r) : M b ≤ (exp (b * x) + exp (b * (35 * e)) * r) * exp (b * l') := by
  have r0 : 0 ≤ r := by linarith [h.lo hb]
  rw [add_mul, mul_right_comm, ← exp_add, ← exp_add, ← mul_add, ← mul_add]
  --> ⊢ M b ≤ rexp (↑b * (x + l')) + rexp (↑b * (35 * e + l')) * r
  grw [hr, hx, ← show 0 ≤ 35 * e + l' by linarith [(abs_le.1 hl).1]]
  --> ⊢ rexp (↑b * (x + l')) + r ≤ rexp (↑b * (x + l')) + rexp (↑b * 0) * r
  simp

end

/-- What the claims say about the scaled slab model `Z`. -/
structure Inst (Z : ℕ → ℕ → ℝ) (j k : ℕ) where
  (M0 M1 M2 : ℕ → ℝ)
  (l0 l1 l2 d r : ℝ)
  G : ℕ → ℝ → Prop
  strip : Strip G Z M0 M1 M2
  ring : ∀ b < 12, 0 < cl_ring j k b 1 → G b (cl_ring j k b 0) ∧ Z b 2 ≤ cl_ring j k b 1
  c0 : Chain M0 l0 (tw_e j k) (cl_theta j k 0) (cl_pow j k 0) (cl_rest j k 0)
  c1 : Chain M1 l1 (tw_e j k) (cl_theta j k 1) (cl_pow j k 1) (cl_rest j k 1)
  c2 : Chain M2 l2 (tw_e j k) (cl_theta j k 2) (cl_pow j k 2) (cl_rest j k 2)
  hd : d ∈ Set.Icc (cl_y j k 1 0) (cl_y j k 1 1)
  hr : r ∈ Set.Icc (cl_y j k 2 0) (cl_y j k 2 1)
  low : tw_low j k ≤ l2 - l1
  up2 : l2 ≤ d - r + tw_g j k 2 * cl_y j k 4 1 + 6000 * tw_e j k ^ 2 + l1
  up0 : l0 ≤ tw_g j k 0 * r - d - cl_y j k 3 0 + 6000 * tw_e j k ^ 2 + l1

theorem SlabOk.inst {t : Trial} (hs : SlabOk t j k) (h : Facts_Two) (hj : j < tw_trials) (hk : k < 3) :
    Nonempty (Inst (fun b c => mom beta_val t t k b c * exp (b * c * tw_shift j k)) j k) := by
  obtain ⟨S, _, _, K, B, hK, hZ, Y, G⟩ := hs
  --> S : Type;  w✝¹ : Fintype S;  w✝ : DecidableEq S;  K : S → S → ℝ;  B : Bdry S;  hK : IsKer K
  --> hZ : ∀ (b c : ℕ), Z2 1 K b c = (cl_scale j k ^ 2) ^ (b * c) * mom beta_val t t k b c;  Y : YOk B K j k
  --> G : GapsOk B K j k
  obtain ⟨sc, he, hq, hθ⟩ := h.small j hj k hk
  --> sc : 0 < cl_scale j k;  he : tw_e j k ≤ 5e-5
  --> hq : ∀ q < 5, -tw_e j k ≤ cl_y j k q 0 ∧ cl_y j k q 1 ≤ tw_e j k
  --> hθ : ∀ n < 3, 0 ≤ cl_theta j k n ∧ cl_theta j k n ≤ 0.8 ∧ 1 ≤ cl_pow j k n
  have get {q x} (hx : Within B.y11 j k q x) (h5 : q < 5 := by norm_num) : ∃ r, x = r * B.y11 ∧
      r ∈ Set.Icc (cl_y j k q 0) (cl_y j k q 1) ∧ -tw_e j k ≤ r ∧ r ≤ tw_e j k := by
    have h1 := (le_div_iff₀ Y.pos).2 hx.1
    --> h1 : cl_y j k q 0 ≤ x / B.y11
    have h2 := (div_le_iff₀ Y.pos).2 hx.2
    --> h2 : x / B.y11 ≤ cl_y j k q 1
    exact ⟨_, (div_mul_cancel₀ _ Y.pos.ne').symm, ⟨h1, h2⟩, (hq q h5).1.trans h1, h2.trans (hq q h5).2⟩
  obtain ⟨a, ea, -, a1, a2⟩ := get Y.d1
  --> a : ℝ;  ea : B.y12 K - B.y11 = a * B.y11;  a1 : -tw_e j k ≤ a;  a2 : a ≤ tw_e j k
  obtain ⟨d, ed, hd, d1, d2⟩ := get Y.d2
  --> d : ℝ;  ed : B.y22 K - 2 * B.y12 K + B.y11 = d * B.y11
  --> hd : d ∈ Set.Icc (cl_y j k 1 0) (cl_y j k 1 1);  d1 : -tw_e j k ≤ d;  d2 : d ≤ tw_e j k
  obtain ⟨r, er, hr, r1, r2⟩ := get Y.r1
  --> r : ℝ;  er : B.res1 K = r * B.y11;  hr : r ∈ Set.Icc (cl_y j k 2 0) (cl_y j k 2 1)
  --> r1 : -tw_e j k ≤ r;  r2 : r ≤ tw_e j k
  obtain ⟨s, es, hs, s1, s2⟩ := get Y.r2
  --> s : ℝ;  es : B.res2 K = s * B.y11;  hs : s ∈ Set.Icc (cl_y j k 3 0) (cl_y j k 3 1)
  --> s1 : -tw_e j k ≤ s;  s2 : s ≤ tw_e j k
  obtain ⟨u, eu, hu, u1, u2⟩ := get Y.r3
  --> u : ℝ;  eu : B.res3 K = u * B.y11;  hu : u ∈ Set.Icc (cl_y j k 4 0) (cl_y j k 4 1)
  --> u1 : -tw_e j k ≤ u;  u2 : u ≤ tw_e j k
  obtain ⟨l0, lo0, up0, c0⟩ := exists_chain (w1_nonneg B) (k1_psd B hK) G.r1 (hθ 0 (by norm_num)) Y.pos he
    0 a er (by rw [y11_eq]; ring) (by rw [y12_eq]; /-> ⊢ B.y12 K = (1 + 0 + a) * B.y11 -/ linear_combination ea)
    (by simp only [abs_le]; /-> ⊢ (-(5 * tw_e j k) ≤ 0 ∧ 0 ≤ 5 * tw_e j k) ∧ (-(5 * tw_e j k) ≤ a ∧ a ≤ 5 * tw_e j k) ∧ -(5 * tw_e j k) ≤ r ∧ r ≤ 5 * tw_e j k -/ and_intros <;> linarith only [a1, a2, r1, r2])
  --> l0 : ℝ;  lo0 : a + r - 3000 * tw_e j k ^ 2 ≤ l0
  --> up0 : l0 ≤ a + 1 / (1 - cl_theta j k 0) * r + 3000 * tw_e j k ^ 2
  --> c0 : Chain (Z1 B.w1 (B.k1 K)) l0 (tw_e j k) (cl_theta j k 0) (cl_pow j k 0) (cl_rest j k 0)
  obtain ⟨l1, lo1, up1, c1⟩ := exists_chain (w2_nonneg B hK) (k2_psd B hK) G.r2 (hθ 1 (by norm_num)) Y.pos he
    a (a + d) es (by rw [y21_eq B hK]; linear_combination ea) (by rw [y22_eq B hK]; /-> ⊢ B.y22 K = (1 + a + (a + d)) * B.y11 -/ linear_combination 2 * ea + ed)
    (by simp only [abs_le]; /-> ⊢ (-(5 * tw_e j k) ≤ a ∧ a ≤ 5 * tw_e j k) ∧ (-(5 * tw_e j k) ≤ a + d ∧ a + d ≤ 5 * tw_e j k) ∧ -(5 * tw_e j k) ≤ s ∧ s ≤ 5 * tw_e j k -/ and_intros <;> linarith only [a1, a2, d1, d2, s1, s2])
  --> l1 : ℝ;  lo1 : a + d + s - 3000 * tw_e j k ^ 2 ≤ l1
  --> up1 : l1 ≤ a + d + 1 / (1 - cl_theta j k 1) * s + 3000 * tw_e j k ^ 2
  --> c1 : Chain (Z1 (B.w2 K) (B.k2 K)) l1 (tw_e j k) (cl_theta j k 1) (cl_pow j k 1) (cl_rest j k 1)
  rw [Bdry.res1, resid_eq (w1_nonneg B) _ _ (k1_psd B hK), y11_eq, y12_eq] at er
  --> er : wmom B.w1 (B.k1 K) B.v1 2 - 2 * B.y12 K + B.y11 = r * B.y11
  rw [Bdry.res2, resid_eq (w2_nonneg B hK) _ _ (k2_psd B hK), y21_eq B hK, y22_eq B hK] at es
  --> es : wmom (B.w2 K) (B.k2 K) B.v2 2 - 2 * B.y22 K + B.y12 K = s * B.y11
  obtain ⟨l2, lo2, up2, c2⟩ := exists_chain (w3_nonneg B hK) (k3_psd B hK) G.r3 (hθ 2 (by norm_num)) Y.pos he
    (2 * a + r) (a + 2 * d + s - r) eu (by rw [y31_eq B hK]; /-> ⊢ wmom B.w1 (B.k1 K) B.v1 2 = (1 + (2 * a + r)) * B.y11 -/ linear_combination 2 * ea + er)
    (by rw [y32_eq B hK]; /-> ⊢ wmom (B.w2 K) (B.k2 K) B.v2 2 = (1 + (2 * a + r) + (a + 2 * d + s - r)) * B.y11 -/ linear_combination 3 * ea + 2 * ed + es)
    (by simp only [abs_le]; /-> ⊢ (-(5 * tw_e j k) ≤ 2 * a + r ∧ 2 * a + r ≤ 5 * tw_e j k) ∧ (-(5 * tw_e j k) ≤ a + 2 * d + s - r ∧ a + 2 * d + s - r ≤ 5 * tw_e j k) ∧ -(5 * tw_e j k) ≤ u ∧ u ≤ 5 * tw_e j k -/ and_intros <;> linarith only [a1, a2, d1, d2, r1, r2, s1, s2, u1, u2])
  --> l2 : ℝ;  lo2 : a + 2 * d + s - r + u - 3000 * tw_e j k ^ 2 ≤ l2
  --> up2 : l2 ≤ a + 2 * d + s - r + 1 / (1 - cl_theta j k 2) * u + 3000 * tw_e j k ^ 2
  --> c2 : Chain (Z1 (B.w3 K) (B.k3 K)) l2 (tw_e j k) (cl_theta j k 2) (cl_pow j k 2) (cl_rest j k 2)
  have g {n} (hn : n < 3) : 1 ≤ 1 / (1 - cl_theta j k n) :=
    one_le_one_div (by linarith only [(hθ n hn).2.1]) (sub_le_self _ (hθ n hn).1)
  rw [show (fun b c => mom beta_val t t k b c * exp (b * c * tw_shift j k)) = Z2 1 K by
    ext b c
    --> b c : ℕ  ⊢ mom beta_val t t k b c * rexp (↑b * ↑c * tw_shift j k) = Z2 1 K b c
    rw [hZ, tw_shift, ← Nat.cast_mul, exp_nat_mul, exp_log (pow_pos sc 2), mul_comm]]
  --> ⊢ Nonempty (Inst (Z2 1 K) j k)
  refine ⟨_, _, _, l0, l1, l2, d, r, _, strip B hK, G.ring, c0, c1, c2, hd, hr, ?_, ?_, ?_⟩
  --> ⊢ tw_low j k ≤ l2 - l1
  all_goals simp only [tw_low, tw_g]
  --> ⊢ cl_y j k 1 0 - cl_y j k 2 1 + cl_y j k 4 0 - (1 / (1 - cl_theta j k 1) - 1) * cl_y j k 3 1 - 6000 * tw_e j k ^ 2 ≤ l2 - l1
  · linarith only [lo2, up1, hd.1, hr.2, hu.1,
      mul_le_mul_of_nonneg_left hs.2 (sub_nonneg.2 (g (n := 1) (by norm_num)))]
  --> ⊢ l2 ≤ d - r + 1 / (1 - cl_theta j k 2) * cl_y j k 4 1 + 6000 * tw_e j k ^ 2 + l1
  · linarith only [up2, lo1, mul_le_mul_of_nonneg_left hu.2 (zero_le_one.trans (g (n := 2) (by norm_num)))]
  --> ⊢ l0 ≤ 1 / (1 - cl_theta j k 0) * r - d - cl_y j k 3 0 + 6000 * tw_e j k ^ 2 + l1
  · linarith only [up0, lo1, hs.1]

theorem Inst.lo (I : Inst Z j k) (hb : 1 ≤ b) (hc : 1 ≤ c) : exp (b * c * tw_low j k) ≤ Z b c := by
  refine le_of_forall_gt_imp_ge_of_dense fun z hz => ?_
  --> z : ℝ;  hz : Z b c < z  ⊢ rexp (↑b * ↑c * tw_low j k) ≤ z
  obtain ⟨f, rfl⟩ : ∃ f, exp (b * c * f) = z := ⟨log z / (b * c), by
    --> ⊢ rexp (↑b * ↑c * (log z / (↑b * ↑c))) = z
    rw [mul_div_cancel₀ _ (by positivity), exp_log ((I.strip.z2.nonneg b c).trans_lt hz)]⟩
  --> ⊢ rexp (↑b * ↑c * tw_low j k) ≤ rexp (↑b * ↑c * f)
  obtain ⟨C, hC⟩ := I.c1.bigO
  --> C : ℝ;  hC : ∀ (b : ℕ), 1 ≤ b → I.M1 b ≤ C * rexp I.l1 ^ b
  have : exp I.l2 ≤ exp (f + I.l1) := le_of_pow_le_mul_pow (C := C) (exp_pos _).le b fun n hn => by
    --> n : ℕ;  hn : b ≤ n  ⊢ rexp I.l2 ^ n ≤ C * rexp (f + I.l1) ^ n
    rw [← exp_nat_mul]
    --> ⊢ rexp (↑n * I.l2) ≤ C * rexp (f + I.l1) ^ n
    grw [I.c2.lo (hb.trans hn), (I.strip.step hc (I.strip.z2.le_exp hb hc hn le_rfl hz.le)).2, hC n (hb.trans hn)]
    --> ⊢ rexp (↑n * f) * (C * rexp I.l1 ^ n) ≤ C * rexp (f + I.l1) ^ n
    rw [exp_nat_mul, exp_add, mul_pow, mul_left_comm]
  gcongr
  --> ⊢ tw_low j k ≤ f
  linarith [exp_le_exp.1 this, I.low]

theorem Inst.rest3 (I : Inst Z j k) (hs : 1 ≤ s) (hb : s ≤ b) (hp : ∀ n < 3, cl_pow j k n ≤ s)
    (pre : ∀ c, tw_bmin ≤ c → Z s c ≤ exp (s * c * (tw_pre j k s c + tw_shift j k))) :
    I.M2 b ≤ exp (b * I.l2) + tw_rest3 j k b s := by
  refine I.c2.decay (hp 2 (by norm_num)) hb ?_
  --> ⊢ I.M2 s ≤ rexp (↑s * I.l2) + tw_best j k s (rexp (↑s * (tw_pre j k s (tw_bmin + 999) + tw_shift j k))) (rexp (↑s * (35 * tw_e j k)))
  rw [tw_best, add_min]
  --> ⊢ I.M2 s ≤ min (rexp (↑s * I.l2) + tw_rest j k 2 s) (rexp (↑s * I.l2) + (rexp … * min (rexp (↑s * (35 * tw_e j k)) + tw_rest j k 1 s) (rexp (↑s * (tw_pre j k s (tw_bmin + 999) + tw_shift j k)) * (rexp (↑s * (35 * tw_e j k)) + tw_rest j k 0 s)) - 1 / rexp (↑s * (35 * tw_e j k))))
  refine le_min (I.c2.up (hp 2 (by norm_num))) ?_
  --> ⊢ I.M2 s ≤ rexp (↑s * I.l2) + …
  obtain ⟨h1, h2⟩ := I.strip.step (by omega) (pre (tw_bmin + 999) (by omega))
  --> h1 : I.M1 s ≤ rexp (↑s * (tw_pre j k s (tw_bmin + 999) + tw_shift j k)) * I.M0 s
  --> h2 : I.M2 s ≤ rexp (↑s * (tw_pre j k s (tw_bmin + 999) + tw_shift j k)) * I.M1 s
  grw [I.c0.up' (hp 0 (by norm_num))] at h1
  --> h1 : I.M1 s ≤ … * (rexp (↑s * (35 * tw_e j k)) + cl_theta j k 0 ^ (s - cl_pow j k 0) * cl_rest j k 0)
  grw [le_min (I.c1.up' (hp 1 (by norm_num))) h1] at h2
  --> h2 : I.M2 s ≤ … * min (rexp (↑s * (35 * tw_e j k)) + cl_theta j k 1 ^ (s - cl_pow j k 1) * cl_rest j k 1) (rexp (↑s * (tw_pre j k s (tw_bmin + 999) + tw_shift j k)) * (rexp (↑s * (35 * tw_e j k)) + cl_theta j k 0 ^ (s - cl_pow j k 0) * cl_rest j k 0))
  grw [← (abs_le.1 I.c2.small).1]
  --> ⊢ I.M2 s ≤ rexp (↑s * -(35 * tw_e j k)) + …
  rwa [mul_neg, exp_neg, one_div, add_sub_cancel]

theorem exp_ends {f : ℝ → ℝ} {y : ℕ → ℝ} {t C : ℝ} (ht : t ∈ Set.Icc (y 0) (y 1)) (hf : ConvexOn ℝ .univ f)
    (h : ∀ s < 2, f (y s) < C) : f t < C :=
  (hf.le_max_of_mem_Icc trivial trivial ht).trans_lt (max_lt (h 0 (by norm_num)) (h 1 (by norm_num)))

theorem convex_exp {f : ℝ → ℝ} (hf : ∀ x y a, f (a * x + (1 - a) * y) = a * f x + (1 - a) * f y) :
    ConvexOn ℝ .univ fun x => exp (f x) := by
  refine ⟨convex_univ, fun x _ y _ a b ha hb e => le_trans ?_ (convexOn_exp.2 trivial trivial ha hb e)⟩
  --> x : ℝ;  x✝¹ : x ∈ Set.univ;  y : ℝ;  x✝ : y ∈ Set.univ;  a b : ℝ;  ha : 0 ≤ a;  hb : 0 ≤ b
  --> e : a + b = 1  ⊢ (fun x => rexp (f x)) (a • x + b • y) ≤ rexp (a • f x + b • f y)
  simp only [smul_eq_mul, eq_sub_of_add_eq' e, hf, le_rfl]

theorem Inst.temple (I : Inst Z j k) (hb : 1 ≤ b) (hb' : cl_pow j k 0 ≤ b) {p C : ℝ} (hp : 0 ≤ p) (hC : 0 ≤ C)
    (h3 : I.M2 b ≤ exp (b * I.l2) + tw_rest3 j k b s)
    (h : ∀ u < 2, ∀ t < 2, tw_temple j k b s p (cl_y j k 1 u) (cl_y j k 2 t) < C) :
    I.M2 b + p * I.M0 b < C * I.M1 b := by
  have : tw_temple j k b s p I.d I.r < C := by
    refine exp_ends (f := (tw_temple j k b s p · I.r)) I.hd ?_ fun s hs => exp_ends I.hr ?_ (h s hs) <;>
      exact ((convex_exp fun _ _ _ => by ring).add ((convex_exp fun _ _ _ => by ring).smul hp)).add_const _
  grw [← I.c1.lo hb, I.c2.rel hb I.c1.small I.up2 h3, I.c0.rel hb I.c1.small I.up0 (I.c0.up hb')]
  --> ⊢ (rexp (↑b * (I.d - I.r + tw_g j k 2 * cl_y j k 4 1 + 6000 * tw_e j k ^ 2)) + rexp (↑b * (35 * tw_e j k)) * tw_rest3 j k b s) * rexp (↑b * I.l1) + p * ((rexp (↑b * (tw_g j k 0 * I.r - I.d - cl_y j k 3 0 + 6000 * tw_e j k ^ 2)) + rexp (↑b * (35 * tw_e j k)) * (cl_theta j k 0 ^ (b - cl_pow j k 0) * cl_rest j k 0)) * rexp (↑b * I.l1)) < C * rexp (↑b * I.l1)
  refine lt_of_eq_of_lt ?_ (mul_lt_mul_of_pos_right this (exp_pos _))
  --> ⊢ … = tw_temple j k b s p I.d I.r * rexp (↑b * I.l1)
  rw [tw_temple, tw_rest]; /-> ⊢ … = (rexp (↑b * (I.d - I.r + tw_g j k 2 * cl_y j k 4 1 + 6000 * tw_e j k ^ 2)) + p * rexp (↑b * (tw_g j k 0 * I.r - I.d - cl_y j k 3 0 + 6000 * tw_e j k ^ 2)) + rexp (↑b * (35 * tw_e j k)) * (tw_rest3 j k b s + p * (cl_theta j k 0 ^ (b - cl_pow j k 0) * cl_rest j k 0))) * rexp (↑b * I.l1) -/ ring

theorem Inst.up (I : Inst Z j k) (h : Facts_Two) (hj : j < tw_trials) (hk : k < 3)
    (pre : ∀ b, tw_bmin ≤ b → ∀ c, tw_bmin ≤ c → Z b c ≤ exp (b * c * (tw_pre j k b c + tw_shift j k)))
    (hb : tw_bmin ≤ b) (hc : tw_bmin ≤ c) : Z b c ≤ exp (b * c * (tw_one j k b c + tw_shift j k)) := by
  induction b using Nat.strong_induction_on generalizing c with | _ b ih
  --> ih : ∀ m < b, ∀ {c : ℕ}, tw_bmin ≤ m → tw_bmin ≤ c → Z m c ≤ rexp (↑m * ↑c * (tw_one j k m c + tw_shift j k))
  rw [tw_one, tw_row, min_def]
  --> ⊢ Z b c ≤ rexp (↑b * ↑c * ((if tw_use j k b c < tw_rows j k ∧ tw_w j k (tw_use j k b c) ≤ b ∧ tw_from j k (tw_use j k b c) ≤ c then if tw_pre j k b c ≤ log (tw_Z j k (tw_use j k b c) c) / (↑(tw_w j k (tw_use j k b c)) * ↑c) - tw_shift j k then tw_pre j k b c else log (tw_Z j k (tw_use j k b c) c) / (↑(tw_w j k (tw_use j k b c)) * ↑c) - tw_shift j k else tw_pre j k b c) + tw_shift j k))
  generalize tw_use j k b c = i
  --> i : ℕ
  --> ⊢ Z b c ≤ rexp (↑b * ↑c * ((if i < tw_rows j k ∧ tw_w j k i ≤ b ∧ tw_from j k i ≤ c then if tw_pre j k b c ≤ log (tw_Z j k i c) / (↑(tw_w j k i) * ↑c) - tw_shift j k then tw_pre j k b c else log (tw_Z j k i c) / (↑(tw_w j k i) * ↑c) - tw_shift j k else tw_pre j k b c) + tw_shift j k))
  split_ifs with h1
  --> h1 : i < tw_rows j k ∧ tw_w j k i ≤ b ∧ tw_from j k i ≤ c
  --> h✝ : tw_pre j k b c ≤ log (tw_Z j k i c) / (↑(tw_w j k i) * ↑c) - tw_shift j k
  --> ⊢ Z b c ≤ rexp (↑b * ↑c * (tw_pre j k b c + tw_shift j k))
  any_goals exact pre b hb c hc
  --> h1 : i < tw_rows j k ∧ tw_w j k i ≤ b ∧ tw_from j k i ≤ c
  --> h✝ : ¬tw_pre j k b c ≤ log (tw_Z j k i c) / (↑(tw_w j k i) * ↑c) - tw_shift j k
  --> ⊢ Z b c ≤ rexp (↑b * ↑c * (log (tw_Z j k i c) / (↑(tw_w j k i) * ↑c) - tw_shift j k + tw_shift j k))
  obtain ⟨s1, s2, s3, r0, t0, t1, tem, row⟩ := h.rows j hj k hk i h1.1
  --> s1 : tw_bmin ≤ tw_star j k i;  s2 : tw_star j k i ≤ tw_w j k i
  --> s3 : ∀ n < 3, cl_pow j k n ≤ tw_star j k i;  r0 : 0 ≤ tw_rs j k i;  t0 : 0 ≤ tw_th j k i
  --> t1 : tw_th j k i ≤ rexp (tw_x j k i)
  --> tem : ∀ s < 2, ∀ t < 2, tw_temple j k (tw_w j k i) (tw_star j k i) (tw_th j k i * rexp (tw_x j k i)) (cl_y j k 1 s) (cl_y j k 2 t) < tw_th j k i + rexp (tw_x j k i)
  have b2 := h.top.2.2.1
  --> b2 : 2 ≤ tw_bmin
  have m1 : 1 ≤ tw_w j k i := by omega
  have c1 : 1 ≤ c := by omega
  replace tem := I.temple m1 ((s3 0 (by norm_num)).trans s2) (by positivity) (by positivity)
    (I.rest3 (by omega) s2 s3 (pre _ s1)) tem
  --> tem : I.M2 (tw_w j k i) + tw_th j k i * rexp (tw_x j k i) * I.M0 (tw_w j k i) < (tw_th j k i + rexp (tw_x j k i)) * I.M1 (tw_w j k i)
  refine I.strip.z2.le_exp m1 c1 h1.2.1 le_rfl ?_
  --> ⊢ Z (tw_w j k i) c ≤ rexp (↑(tw_w j k i) * ↑c * …)
  grw [sub_add_cancel, mul_div_cancel₀ _ (by positivity), ← le_exp_log, tw_Z]
  --> ⊢ Z (tw_w j k i) c ≤ rexp (tw_x j k i) ^ c + tw_rs j k i ^ (c - tw_from j k i) * tw_amp j k i
  obtain ⟨-, w1, w2, e1, e2, g1, g2⟩ | ⟨f1, f2, amp, gap⟩ := row
  --> w1 : tw_w j k i < 12;  w2 : 0 < cl_ring j k (tw_w j k i) 1;  e1 : tw_from j k i = 2
  --> e2 : tw_rs j k i = tw_th j k i;  g1 : cl_ring j k (tw_w j k i) 0 = tw_th j k i
  --> g2 : cl_ring j k (tw_w j k i) 1 ≤ rexp (tw_x j k i) ^ 2 + tw_amp j k i
  · obtain ⟨gap, up⟩ := I.ring _ w1 w2
    --> gap : I.G (tw_w j k i) (cl_ring j k (tw_w j k i) 0)
    --> up : Z (tw_w j k i) 2 ≤ cl_ring j k (tw_w j k i) 1
    rw [e1, e2]
    --> ⊢ Z (tw_w j k i) c ≤ rexp (tw_x j k i) ^ c + tw_th j k i ^ (c - 2) * tw_amp j k i
    exact I.strip.ring (by omega) t0 t1 (g1 ▸ gap) (up.trans g2) tem
  --> f1 : tw_bmin ≤ tw_from j k i;  f2 : tw_from j k i < tw_w j k i
  --> amp : tw_rs j k i ^ tw_from j k i ≤ tw_amp j k i
  --> gap : rexp (↑(tw_from j k i) * ↑(tw_w j k i) * (tw_one j k (tw_from j k i) (tw_w j k i) + tw_shift j k)) ≤ min (rexp (↑(tw_w j k i) * tw_low j k) ^ tw_from j k i + tw_th j k i ^ tw_from j k i) (rexp (tw_x j k i) ^ tw_from j k i + tw_rs j k i ^ tw_from j k i)
  grw [← amp, pow_sub_mul_pow _ h1.2.2]
  --> ⊢ Z (tw_w j k i) c ≤ rexp (tw_x j k i) ^ c + tw_rs j k i ^ c
  refine I.strip.temple (by omega) h1.2.2 (exp_pos _).le r0 t0 t1 (fun n hn => ?_)
    ((I.strip.z2.comm ..).trans_le ((ih _ (by omega) f1 (by omega)).trans gap)) tem
  --> n : ℕ;  hn : 1 ≤ n  ⊢ rexp (↑(tw_w j k i) * tw_low j k) ^ n ≤ Z (tw_w j k i) n
  rw [← exp_nat_mul, mul_left_comm, ← mul_assoc]
  --> ⊢ rexp (↑(tw_w j k i) * ↑n * tw_low j k) ≤ Z (tw_w j k i) n
  exact I.lo m1 hn

theorem bounds (hβ : 0 ≤ beta_val) (h : Facts_Two) {t : Trial} {j : ℕ} (hj : j < tw_trials)
    (slab : ∀ k < 3, SlabOk t j k) (top : TopOk) : Bounds t j := by
  have I := fun k hk => ((slab k hk).inst h hj hk).some
  --> I : (k : ℕ) → k < 3 → Inst (fun b c => mom beta_val t t k b c * rexp (↑b * ↑c * tw_shift j k)) j k
  obtain ⟨t1, t2, t3, t4⟩ := h.top
  --> t1 : 1 ≤ cl_topb;  t2 : 1 ≤ cl_topc;  t3 : 2 ≤ tw_bmin;  t4 : tw_bmin < 12
  have step := fun k hk b c => (I k hk).up (b := b) (c := c) h hj hk
  --> step : ∀ k < 3, ∀ (b c : ℕ), (∀ (b : ℕ), tw_bmin ≤ b → ∀ (c : ℕ), tw_bmin ≤ c → mom beta_val t t k b c * rexp (↑b * ↑c * tw_shift j k) ≤ rexp (↑b * ↑c * (tw_pre j k b c + tw_shift j k))) → tw_bmin ≤ b → tw_bmin ≤ c → mom beta_val t t k b c * rexp (↑b * ↑c * tw_shift j k) ≤ rexp (↑b * ↑c * (tw_one j k b c + tw_shift j k))
  have crude k hk b c (hb : tw_bmin ≤ b) (hc : tw_bmin ≤ c) := (I k hk).strip.z2.le_exp
    (x := tw_crude j k + tw_shift j k) (by omega) one_le_two hb (t3.trans hc) (by
      --> k : ℕ;  hk : k < 3;  b c : ℕ;  hb : tw_bmin ≤ b;  hc : tw_bmin ≤ c
      --> ⊢ mom beta_val t t k tw_bmin 2 * rexp (↑tw_bmin * ↑2 * tw_shift j k) ≤ rexp (↑tw_bmin * ↑2 * (tw_crude j k + tw_shift j k))
      grw [tw_crude, sub_add_cancel, Nat.cast_ofNat, mul_div_cancel₀ _ (by positivity), ← le_exp_log]
      --> ⊢ mom beta_val t t k tw_bmin 2 * rexp (↑tw_bmin * 2 * tw_shift j k) ≤ cl_ring j k tw_bmin 1
      exact ((I k hk).ring _ t4 (h.root j hj k hk)).2)
  --> crude : ∀ k < 3, ∀ (b c : ℕ), tw_bmin ≤ b → tw_bmin ≤ c → mom beta_val t t k b c * rexp (↑b * ↑c * tw_shift j k) ≤ rexp (↑b * ↑c * (tw_crude j k + tw_shift j k))
  simp only [mul_add, exp_add, mul_le_mul_iff_left₀ (exp_pos _)] at step crude
  --> step : ∀ k < 3, ∀ (b c : ℕ), (∀ (b : ℕ), tw_bmin ≤ b → ∀ (c : ℕ), tw_bmin ≤ c → mom beta_val t t k b c ≤ rexp (↑b * ↑c * tw_pre j k b c)) → tw_bmin ≤ b → tw_bmin ≤ c → mom beta_val t t k b c ≤ rexp (↑b * ↑c * tw_one j k b c)
  --> crude : ∀ k < 3, ∀ (b c : ℕ), tw_bmin ≤ b → tw_bmin ≤ c → mom beta_val t t k b c ≤ rexp (↑b * ↑c * tw_crude j k)
  suffices up : ∀ k < 3, ∀ b c, tw_bmin ≤ b → tw_bmin ≤ c → mom beta_val t t k b c ≤ exp (b * c * tw_one j k b c) by
    --> up : ∀ k < 3, ∀ (b c : ℕ), tw_bmin ≤ b → tw_bmin ≤ c → mom beta_val t t k b c ≤ rexp (↑b * ↑c * tw_one j k b c)
    refine ⟨fun k hk b c hb hc => ?_, fun k hk b c hb hc => ?_⟩
    --> k : ℕ;  hk : k < 3;  b c : ℕ;  hb : 1 ≤ b;  hc : 1 ≤ c
    --> ⊢ rexp (↑b * ↑c * tw_lo j k) ≤ mom beta_val t t k b c
    · rw [tw_lo, mul_sub, exp_sub, div_le_iff₀ (exp_pos _)]
      --> ⊢ rexp (↑b * ↑c * tw_low j k) ≤ mom beta_val t t k b c * rexp (↑b * ↑c * tw_shift j k)
      exact (I k hk).lo hb hc
    --> k : ℕ;  hk : k < 3;  b c : ℕ;  hb : tw_bmin ≤ b;  hc : tw_bmin ≤ c
    --> ⊢ mom beta_val t t k b c ≤ rexp (↑b * ↑c * tw_up j k b c)
    rw [tw_up, min_def]
    --> ⊢ mom beta_val t t k b c ≤ rexp (↑b * ↑c * if tw_one j k b c ≤ tw_one j k c b then tw_one j k b c else tw_one j k c b)
    split_ifs
    --> h✝ : tw_one j k b c ≤ tw_one j k c b  ⊢ mom beta_val t t k b c ≤ rexp (↑b * ↑c * tw_one j k b c)
    · exact up k hk b c hb hc
    --> h✝ : ¬tw_one j k b c ≤ tw_one j k c b  ⊢ mom beta_val t t k b c ≤ rexp (↑b * ↑c * tw_one j k c b)
    · rw [(isZ2_mom t t hβ k).comm, mul_comm (b : ℝ)]
      --> ⊢ mom beta_val t t k c b ≤ rexp (↑c * ↑b * tw_one j k c b)
      exact up k hk c b hc hb
  intro k hk b c
  --> k : ℕ;  hk : k < 3;  b c : ℕ
  induction k using Nat.strong_induction_on generalizing b c with | _ k ih
  --> ih : ∀ m < k, m < 3 → ∀ (b c : ℕ), tw_bmin ≤ b → tw_bmin ≤ c → mom beta_val t t m b c ≤ rexp (↑b * ↑c * tw_one j m b c)
  refine step k hk b c fun b hb c hc => ?_
  --> hb : tw_bmin ≤ b;  hc : tw_bmin ≤ c  ⊢ mom beta_val t t k b c ≤ rexp (↑b * ↑c * tw_pre j k b c)
  rw [tw_pre, min_def, ← tw_one]
  --> ⊢ mom beta_val t t k b c ≤ rexp (↑b * ↑c * if k = 0 ∨ b < cl_topb ∨ c < cl_topc then tw_crude j k else if tw_crude j k ≤ tw_one j (k - 1) b c + cl_top then tw_crude j k else tw_one j (k - 1) b c + cl_top)
  split_ifs with h1
  --> h1 : k = 0 ∨ b < cl_topb ∨ c < cl_topc  ⊢ mom beta_val t t k b c ≤ rexp (↑b * ↑c * tw_crude j k)
  any_goals exact crude k hk b c hb hc
  --> h1 : ¬(k = 0 ∨ b < cl_topb ∨ c < cl_topc);  h✝ : ¬tw_crude j k ≤ tw_one j (k - 1) b c + cl_top
  --> ⊢ mom beta_val t t k b c ≤ rexp (↑b * ↑c * (tw_one j (k - 1) b c + cl_top))
  obtain ⟨k, rfl⟩ := Nat.exists_eq_add_one_of_ne_zero (n := k) (by omega)
  --> ih : ∀ m < k + 1, …;  hk : k + 1 < 3;  h1 : ¬(k + 1 = 0 ∨ b < cl_topb ∨ c < cl_topc)
  --> h✝ : ¬tw_crude j (k + 1) ≤ tw_one j (k + 1 - 1) b c + cl_top
  --> ⊢ mom beta_val t t (k + 1) b c ≤ rexp (↑b * ↑c * (tw_one j (k + 1 - 1) b c + cl_top))
  refine ((topLe_T_exp hβ t1 t2 (by omega) (by omega) top).form_pow_add (T_psd hβ b c) 1 k _).trans ?_
  --> ⊢ rexp (↑b * ↑c * cl_top) ^ 1 * t.vec b c ⬝ᵥ (T beta_val b c ^ k).mulVec (t.vec b c) ≤ …
  rw [pow_one, mul_add, exp_add, mul_comm]
  --> ⊢ … * rexp (↑b * ↑c * cl_top) ≤ rexp (↑b * ↑c * tw_one j (k + 1 - 1) b c) * rexp (↑b * ↑c * cl_top)
  exact mul_le_mul_of_nonneg_right (ih k (by omega) (by omega) b c hb hc) (exp_pos _).le

end Potts.Two
end

section -- Three.Rows
/-! Soundness of the level 3 certificate N/Three.py (owner: helper2). -/
namespace Potts.Three
open Finset Real Numerics

structure Input (P : Pair) : Prop where
  beta : Facts_Beta
  two : Facts_Two
  three : Facts_Three
  bounds : ∀ p < 2, Two.Bounds (P.t p) p
  top : Two.TopOk
  tori : B3.ToriOk
  lap : LapOk (P.t 1) 1

def ZOk (i : ℕ) : Prop := Z3 beta_val (th_a i) (th_b i) (th_c i) ≤ th_Z i

def SpecOk (i : ℕ) : Prop :=
  Top (eig (T beta_val (th_b i) (th_c i))) (th_T i 0) fun j => exp (th_b i * th_c i * th_X i (ph j))

variable {P : Pair} {p k a b c u v i m : ℕ} {L ε : ℝ}

theorem le_exp_rate {Z : ℕ → ℕ → ℝ} (h : IsZ2 Z) (hu : 1 ≤ u) (hv : 1 ≤ v) (hb : u ≤ b) (hc : v ≤ c) (hZ : Z u v ≤ L) :
    Z b c ≤ exp (b * c * (log L / (u * v))) :=
  h.le_exp hu hv hb hc (by grw [mul_div_cancel₀ _ (by positivity), hZ, ← le_exp_log])

theorem ZOk.of_eq (h : ZOk i) (ha : 1 ≤ a) (e : th_eq i a b c = 1) : Z3 beta_val a b c ≤ th_Z i := by
  obtain ⟨rfl, ⟨rfl, rfl⟩ | ⟨rfl, rfl⟩⟩ := (one_ne_zero.ite_eq_left_iff).1 e
  --> ha : 1 ≤ th_a i;  e : th_eq i (th_a i) (th_b i) (th_c i) = 1
  --> ⊢ Z3 beta_val (th_a i) (th_b i) (th_c i) ≤ th_Z i
  exacts [h, (Z3_comm23 _ ha ..).trans_le h]

namespace Input
variable (h : Input P)
include h

theorem hβ : 0 ≤ beta_val := le_trans (by norm_num) h.beta.range.1

theorem sizes : 2 ≤ tw_bmin ∧ tw_bmin ≤ th_lapb ∧ tw_bmin ≤ th_lapc ∧ th_lapb ≤ th_topb ∧ th_lapc ≤ th_topc ∧ tw_bmin < 999 := by
  have := h.two.top; have := h.three.lap; /-> this✝ : 1 ≤ cl_topb ∧ 1 ≤ cl_topc ∧ 2 ≤ tw_bmin ∧ tw_bmin < 12;  this : 2 ≤ tw_trials ∧ tw_bmin ≤ th_lapb ∧ tw_bmin ≤ th_lapc ∧ th_lapb ≤ th_topb ∧ th_lapc ≤ th_topc ∧ cl_topb ≤ th_topb ∧ cl_topc ≤ th_topc -/ omega

theorem top0 : TopLe (T beta_val th_topb th_topc) (exp (th_topb * th_topc * cl_top)) :=
  have := h.three.lap
  topLe_T_exp h.hβ h.two.top.1 h.two.top.2.1 (by omega) (by omega) h.top

theorem up (hb : tw_bmin ≤ b) (hc : tw_bmin ≤ c) (k : ℕ) (hk : k < 3) (p : ℕ) (hp : p < 2) :
    P.m beta_val p k b c ≤ th_U p k b c := (h.bounds p hp).up k hk b c hb hc

theorem step (hp : p < 2) (hk : 1 ≤ k) (lo : Rate (P.m beta_val p k) L) (a : ℕ) :
    Rate (P.m beta_val p (k + a)) (L + a * th_f p) := rate_of_large (isZ2_mom _ _ h.hβ _) fun m => by
  --> ⊢ ∃ n, m ≤ n ∧ rexp (↑n * ↑n * (L + ↑a * th_f p)) ≤ P.m beta_val p (k + a) n n
  obtain ⟨n, h1, h2⟩ := exists_ge_ge m 999
  --> n : ℕ;  h1 : m ≤ n;  h2 : 999 ≤ n
  have := h.sizes
  --> this : 2 ≤ tw_bmin ∧ tw_bmin ≤ th_lapb ∧ tw_bmin ≤ th_lapc ∧ th_lapb ≤ th_topb ∧ th_lapc ≤ th_topc ∧ tw_bmin < 999
  refine ⟨n, h1, le_trans ?_ (P.ratio (k := 1) h.hβ (exp_nonneg (n * n * th_f p)) le_rfl ?_ (by omega) a)⟩
  --> ⊢ rexp (↑n * ↑n * (L + ↑a * th_f p)) ≤ rexp (↑n * ↑n * th_f p) ^ a * P.m beta_val p k n n
  · grw [← lo n n (by omega) (by omega), ← exp_nat_mul, ← exp_add]
    --> ⊢ rexp (↑n * ↑n * (L + ↑a * th_f p)) ≤ rexp (↑a * (↑n * ↑n * th_f p) + ↑n * ↑n * L)
    exact exp_le_exp.2 (le_of_eq (by ring))
  --> ⊢ rexp (↑n * ↑n * th_f p) ^ 1 * P.m beta_val p 1 n n ≤ P.m beta_val p (1 + 1) n n
  · refine le_trans ?_ ((h.bounds p hp).lo 2 (by norm_num) n n (by omega) (by omega))
    --> ⊢ rexp (↑n * ↑n * th_f p) ^ 1 * P.m beta_val p 1 n n ≤ rexp (↑n * ↑n * tw_lo p 2)
    grw [Pair.m, (isZ2_mom _ _ h.hβ 1).le_exp (by norm_num) (by norm_num) h2 h2 (h.up (by omega) (by omega) 1 (by norm_num) p hp),
      pow_one, ← exp_add, th_f, ← mul_add, sub_add_cancel]

theorem rate (p : ℕ) (hp : p < 2) (k : ℕ) : Rate (P.m beta_val p k) (th_lo p k) := by
  unfold th_lo; split_ifs with hk
  --> hk : k < 2  ⊢ Rate (P.m beta_val p k) (tw_lo p k)
  · exact (h.bounds p hp).lo k (by omega)
  --> hk : ¬k < 2  ⊢ Rate (P.m beta_val p k) (tw_lo p 2 + ↑(k - 2) * th_f p)
  · simpa only [Nat.add_sub_of_le (not_lt.1 hk)] using h.step hp one_le_two ((h.bounds p hp).lo 2 (by norm_num)) (k - 2)

theorem lo (hb : 1 ≤ b) (hc : 1 ≤ c) (k p : ℕ) (hp : p < 2) : th_L p k b c ≤ P.m beta_val p k b c := h.rate p hp k b c hb hc

theorem near {b' c' : ℕ} (top : TopLe (T beta_val u v) (exp L)) (e : th_eps u v (exp L) k b c ≤ ε) (e1 : ε ≤ 1)
    (hs : th_lapb ≤ u ∧ th_lapc ≤ v ∧ u ≤ b ∧ v ≤ c ∧ b ≤ b' ∧ c ≤ c') : P.Near beta_val k b' c' ε := by
  obtain ⟨s1, s2, s3, -⟩ := h.sizes
  --> s1 : 2 ≤ tw_bmin;  s2 : tw_bmin ≤ th_lapb;  s3 : tw_bmin ≤ th_lapc
  obtain ⟨hu, hv, hb, hc, hb', hc'⟩ := hs
  --> hu : th_lapb ≤ u;  hv : th_lapc ≤ v;  hb : u ≤ b;  hc : v ≤ c;  hb' : b ≤ b';  hc' : c ≤ c'
  have y {b c} (hb : 2 ≤ b) (hc : 2 ≤ c) : P.y beta_val 0 b c ≤ exp (b * c * cl_lap 1) :=
    (isZ2_mom _ _ h.hβ 0).le_exp one_le_two one_le_two hb hc (h.lap.trans_eq (by norm_num))
  have x := le_exp_rate (isZ2_mom _ _ h.hβ 0) (by omega) (by omega) hu hv
    (P.lap_zero h.hβ (h.up s2 s3 0 three_pos) (y (by omega) (by omega)))
  --> x : mom beta_val (P.t 0) (P.t 1) 0 u v ≤ rexp (↑u * ↑v * (log √(th_U 0 0 th_lapb th_lapc * (th_U 1 0 th_lapb th_lapc + 29 * rexp (↑th_lapb * ↑th_lapc * cl_lap 1)) / 30) / (↑th_lapb * ↑th_lapc)))
  have L0 := pow_nonneg (exp_nonneg L) k
  --> L0 : 0 ≤ rexp L ^ k
  obtain ⟨x, y⟩ := P.lap_pow (U := th_del u v (exp L) k) h.hβ top (fun p hp => sub_le_sub
    (mul_le_mul_of_nonneg_left (h.up (by omega) (by omega) 0 three_pos p hp) L0) (h.lo (by omega) (by omega) k p hp))
    (mul_le_mul_of_nonneg_left x L0) (mul_le_mul_of_nonneg_left (y (by omega) (by omega)) L0)
  --> x : P.x beta_val k u v ≤ rexp L ^ k * … + √(th_del u v (rexp L) k 0 * (th_del u v (rexp L) k 1 + 29 * (rexp L ^ k * rexp (↑u * ↑v * cl_lap 1))) / 30)
  --> y : P.y beta_val k u v ≤ rexp L ^ k * rexp (↑u * ↑v * cl_lap 1) + th_del u v (rexp L) k 1 / 29
  have ext {t t' L} := le_exp_rate (L := L) (isZ2_mom t t' h.hβ k) (by omega) (by omega) (hb.trans hb') (hc.trans hc')
  --> ext : ∀ {t t' : Trial} {L : ℝ}, mom beta_val t t' k u v ≤ L → mom beta_val t t' k b' c' ≤ rexp (↑b' * ↑c' * (log L / (↑u * ↑v)))
  exact P.near_rate h.hβ (by omega) (by omega) hb' hc' (fun p hp => h.rate p hp k _ _ (by omega) (by omega)) (ext x) (ext y) e e1

theorem row (hi : i < th_rows) : ZOk i ∧ (cl_tori ≤ i → SpecOk i) := by
  induction i using Nat.strong_induction_on with | _ i ih
  --> ih : ∀ m < i, m < th_rows → ZOk m ∧ (cl_tori ≤ m → SpecOk m)
  by_cases hr : i < cl_tori
  --> hr : i < cl_tori
  · obtain ⟨e1, e2, e3, e⟩ := h.three.root i hr
    --> e1 : th_a i = cl_a i;  e2 : th_b i = cl_b i;  e3 : th_c i = cl_c i
    --> e : cl_Ud i + 30 * cl_Uo i ≤ th_Z i
    rw [ZOk, e1, e2, e3]
    --> ⊢ Z3 beta_val (cl_a i) (cl_b i) (cl_c i) ≤ th_Z i ∧ (cl_tori ≤ i → SpecOk i)
    exact ⟨(h.tori.z3 hr).trans e, by omega⟩
  --> hr : ¬i < cl_tori
  obtain ⟨src, eps, e1, hy, hg, tem, tt, len, ext⟩ := (h.three.rows i hi).resolve_left hr
  --> src : ∀ n < 2, th_src i n < i ∧ 1 ≤ th_len i n ∧ (th_eq (th_src i n) (th_len i n) (th_b i) (th_c i) = 1 ∨ th_eq (th_src i n) (th_b i) (th_len i n) (th_c i) = 1 ∨ th_eq (th_src i n) (th_c i) (th_b i) (th_len i n) = 1)
  --> eps : ∀ k < 3, th_near i k ≤ th_e i;  e1 : th_e i ≤ 1
  --> hy : ∀ p < 2, th_Y i p ^ 1 * th_hi i 1 p < th_li i 2 p
  --> tem : ∀ p < 2, th_T i 0 ≤ rexp (↑(th_b i) * ↑(th_c i) * th_X i p) ∧ th_T i 0 * th_hi i 0 p ≤ th_li i 1 p ∧ th_hi i 2 p - th_T i 0 * th_li i 1 p < rexp (↑(th_b i) * ↑(th_c i) * th_X i p) * (th_li i 1 p - th_T i 0 * th_hi i 0 p)
  --> tt : th_t i 1 ≤ th_t i 0;  len : th_len i 1 ≤ th_a i
  --> ext : th_sum i (th_a i) + (th_Z (th_src i 1) - th_sum i (th_len i 1)) * th_T i 1 ^ (th_a i - th_len i 1) ≤ th_Z i
  have := h.sizes
  --> this : 2 ≤ tw_bmin ∧ tw_bmin ≤ th_lapb ∧ tw_bmin ≤ th_lapc ∧ th_lapb ≤ th_topb ∧ th_lapc ≤ th_topc ∧ tw_bmin < 999
  have := h.three.size i hi
  --> this : 1 ≤ th_a i ∧ (i < cl_tori ∨ th_topb ≤ th_b i ∧ th_topc ≤ th_c i)
  have b1 : 1 ≤ th_b i := by omega
  have c1 : 1 ≤ th_c i := by omega
  have hE := T_psd h.hβ (th_b i) (th_c i)
  --> hE : (T beta_val (th_b i) (th_c i)).PosSemidef
  have hl := eig_nonneg hE
  --> hl : ∀ (i_1 : Plane (th_b i) (th_c i)), 0 ≤ eig (T beta_val (th_b i) (th_c i)) i_1
  have Z (n) (hn : n < 2) : ∑ j, eig (T beta_val (th_b i) (th_c i)) j ^ th_len i n ≤ th_Z (th_src i n) := by
    rw [← trace_pow_eq hE.1]
    --> ⊢ (T beta_val (th_b i) (th_c i) ^ th_len i n).trace ≤ th_Z (th_src i n)
    obtain ⟨lt, a1, e | e | e⟩ := src n hn <;> have := (ih _ lt (lt.trans hi)).1.of_eq (by assumption) e
    --> lt : th_src i n < i;  a1 : 1 ≤ th_len i n;  e : th_eq (th_src i n) (th_len i n) (th_b i) (th_c i) = 1
    --> this : Z3 beta_val (th_len i n) (th_b i) (th_c i) ≤ th_Z (th_src i n)
    exacts [this, (Z3_comm12 _ a1 b1 _).trans_le this, (Z3_comm13 _ a1 _ c1).trans_le this]
  have near (k) (hk : k < 3) : P.Near beta_val k (th_b i) (th_c i) (th_e i) := h.near h.top0 (eps k hk) e1 (by omega)
  have up := h.up (b := th_b i) (c := th_c i) (by omega) (by omega)
  --> up : ∀ k < 3, ∀ p < 2, P.m beta_val p k (th_b i) (th_c i) ≤ th_U p k (th_b i) (th_c i)
  have U (k hk) := (near k hk).up' (up k hk)
  --> U : ∀ k < 3, Up (P.u beta_val (th_b i) (th_c i)) (fun x => eig (T beta_val (th_b i) (th_c i)) x ^ k) fun i_1 => (1 + th_e i) * th_U (ph i_1) k (th_b i) (th_c i)
  have L (k hk) := (near k hk).lo' (h.lo b1 c1 k)
  --> L : ∀ k < 3, Lo (P.u beta_val (th_b i) (th_c i)) (fun x => eig (T beta_val (th_b i) (th_c i)) x ^ k) fun i_1 => (1 - th_e i) * th_L (ph i_1) k (th_b i) (th_c i)
  have e0 := (near 0 three_pos).nonneg
  --> e0 : 0 ≤ th_e i
  have Y0 (p) : 0 ≤ th_Y i p := exp_nonneg _
  have gap (n) (hn : n < 2) : #{j | th_T i n < eig (T beta_val (th_b i) (th_c i)) j} ≤ Fintype.card Idx + n := by
    obtain ⟨lt, a1, -⟩ := src 0 two_pos
    --> lt : th_src i 0 < i;  a1 : 1 ≤ th_len i 0
    rcases hg with ⟨hj, eb, ec, e, g⟩ | g
    --> hj : th_src i 0 < cl_tori;  eb : th_b i = cl_b (th_src i 0);  ec : th_c i = cl_c (th_src i 0)
    --> e : th_near i (cl_a (th_src i 0)) ≤ 1
    --> g : ∀ n < 2, cl_Ud (th_src i 0) - th_root i (th_src i 0) 0 + 30 * (cl_Uo (th_src i 0) - th_root i (th_src i 0) 1) ≤ 28 * th_T i n ^ cl_a (th_src i 0) ∧ cl_Ud (th_src i 0) - th_root i (th_src i 0) 0 + (cl_Uo (th_src i 0) - th_root i (th_src i 0) 1) ≤ (↑n + 1) * th_T i n ^ cl_a (th_src i 0)
    · have a1 := (h.three.size _ (lt.trans hi)).1.trans_eq (h.three.root _ hj).1
      --> a1 : 1 ≤ cl_a (th_src i 0)
      have N : P.Near beta_val _ (th_b i) (th_c i) _ := h.near h.top0 le_rfl e (by omega)
      --> N : P.Near beta_val (cl_a (th_src i 0)) (th_b i) (th_c i) (th_eps th_topb th_topc (rexp (↑th_topb * ↑th_topc * cl_top)) (cl_a (th_src i 0)) (th_b i) (th_c i))
      have N0 := add_pos_of_pos_of_nonneg one_pos N.nonneg
      --> N0 : 0 < 1 + th_eps th_topb th_topc (rexp (↑th_topb * ↑th_topc * cl_top)) (cl_a (th_src i 0)) (th_b i) (th_c i)
      rw [card_Idx]
      --> ⊢ #{j | th_T i n < eig (T beta_val (th_b i) (th_c i)) j} ≤ 31 + n
      refine N.gap (y := th_root i (th_src i 0)) h.hβ (by omega) (fun p hp => (h.rate p hp _).pos b1 c1)
        (fun p hp => ⟨div_nonneg (pow_nonneg (Y0 p) _) N0.le, ?_⟩) (by rw [eb, ec]; exact h.tori _ hj) (exp_nonneg _) (g n hn).1 (g n hn).2
      --> p : ℕ;  hp : p < 2
      --> ⊢ th_root i (th_src i 0) p * ((1 + th_eps th_topb th_topc (rexp (↑th_topb * ↑th_topc * cl_top)) (cl_a (th_src i 0)) (th_b i) (th_c i)) * P.m beta_val p (cl_a (th_src i 0)) (th_b i) (th_c i)) ≤ P.m beta_val p (cl_a (th_src i 0) + cl_a (th_src i 0)) (th_b i) (th_c i)
      rw [← mul_assoc, th_root, th_near, div_mul_cancel₀ _ N0.ne']
      --> ⊢ th_Y i p ^ cl_a (th_src i 0) * … ≤ …
      refine P.ratio (k := 1) h.hβ (Y0 p) le_rfl ?_ (by omega) _
      --> ⊢ th_Y i p ^ 1 * P.m beta_val p 1 (th_b i) (th_c i) ≤ P.m beta_val p (1 + 1) (th_b i) (th_c i)
      have := Y0 p
      --> this : 0 ≤ th_Y i p
      grw [up 1 (by norm_num) p hp, ← h.lo b1 c1 2 p hp]
      --> ⊢ th_Y i p ^ 1 * th_U p 1 (th_b i) (th_c i) ≤ th_L p 2 (th_b i) (th_c i)
      have := hy p hp
      --> this : th_Y i p ^ 1 * th_hi i 1 p < th_li i 2 p
      rw [th_hi, th_li] at this
      --> this : th_Y i p ^ 1 * ((1 + th_e i) * th_U p 1 (th_b i) (th_c i)) < (1 - th_e i) * th_L p 2 (th_b i) (th_c i)
      linarith [mul_nonneg e0 (mul_nonneg (Y0 p) (show 0 ≤ th_U p 1 (th_b i) (th_c i) from exp_nonneg _)),
        mul_nonneg e0 (show 0 ≤ th_L p 2 (th_b i) (th_c i) from exp_nonneg _)]
    --> g : ∀ n < 2, th_Z (th_src i 0) ≤ th_Y i 0 ^ th_len i 0 + 30 * th_Y i 1 ^ th_len i 0 + th_T i n ^ th_len i 0
    · exact le_add_right <| (low (a := 1) hl (U 1 (by norm_num)) (L 2 (by norm_num)) (fun j => Y0 (ph j))
        (fun _ => mul_nonneg (by positivity) (exp_nonneg _)) fun j => hy _ (ph_lt j)).gap (a := th_len i 0) hl (fun _ => Y0 _)
        (exp_nonneg _) (by omega) (by rw [sum_ph (th_Y i · ^ th_len i 0)]; /-> ⊢ ∑ j, … ^ th_len i 0 ≤ th_Y i 0 ^ th_len i 0 + 30 * th_Y i 1 ^ th_len i 0 + th_T i n ^ th_len i 0 -/ exact (Z 0 two_pos).trans (g n hn))
  have top : SpecOk i := temple (gap 0 two_pos) (exp_nonneg _) (U 0 three_pos) (L 1 (by norm_num)) (U 2 (by norm_num))
    fun j => tem _ (ph_lt j)
  have := top.ext hl (gap 1 one_lt_two) (exp_nonneg _) (exp_le_exp.2 (add_le_add le_rfl tt)) (Z 1 one_lt_two) len
  --> this : ∑ j, eig (T beta_val (th_b i) (th_c i)) j ^ th_a i ≤ ∑ i_1, rexp (↑(th_b i) * ↑(th_c i) * th_X i (ph i_1)) ^ th_a i + th_T i 0 ^ th_a i + (th_Z (th_src i 1) - (∑ i_1, rexp (↑(th_b i) * ↑(th_c i) * th_X i (ph i_1)) ^ th_len i 1 + th_T i 0 ^ th_len i 1)) * th_T i 1 ^ (th_a i - th_len i 1)
  simp only [← trace_pow_eq hE.1, fun a : ℕ => sum_ph fun p => exp (th_b i * th_c i * th_X i p) ^ a] at this
  --> this : (T beta_val (th_b i) (th_c i) ^ th_a i).trace ≤ rexp (↑(th_b i) * ↑(th_c i) * th_X i 0) ^ th_a i + 30 * rexp (↑(th_b i) * ↑(th_c i) * th_X i 1) ^ th_a i + th_T i 0 ^ th_a i + (th_Z (th_src i 1) - (rexp (↑(th_b i) * ↑(th_c i) * th_X i 0) ^ th_len i 1 + 30 * rexp (↑(th_b i) * ↑(th_c i) * th_X i 1) ^ th_len i 1 + th_T i 0 ^ th_len i 1)) * th_T i 1 ^ (th_a i - th_len i 1)
  exact ⟨this.trans ext, fun _ => top⟩

end Input
end Potts.Three
end

section -- Probe.Gauss
/-! Lattice sums of Gaussians. -/
namespace Potts.Probe
open Finset Matrix Real

theorem gauss_one {a δ : ℝ} (ha : 0 < a) (hδ : 0 < δ) (m : ℝ) (M : ℕ) :
    √a * ∑ j ∈ range M, exp (-a * (j * δ + m) ^ 2) ≤ exp (δ ^ 2 / 4 * a) * (√π / δ) := by
  have int := integrable_exp_neg_mul_sq ha
  --> int : MeasureTheory.Integrable (fun x => rexp (-a * x ^ 2)) MeasureTheory.volume
  have cell (x : ℝ) : δ * exp (-a * x ^ 2) ≤ exp (δ ^ 2 / 4 * a) * ∫ y in x - δ / 2..x + δ / 2, exp (-a * y ^ 2) := by
    rw [← intervalIntegral.integral_const_mul]
    --> ⊢ δ * rexp (-a * x ^ 2) ≤ ∫ (x : ℝ) in x - δ / 2..x + δ / 2, rexp (δ ^ 2 / 4 * a) * rexp (-a * x ^ 2)
    refine le_trans (le_of_eq ?_) (intervalIntegral.integral_mono_on
      (f := fun y => (1 + 2 * a * x ^ 2 - y * (2 * a * x)) * exp (-a * x ^ 2)) (by linarith)
      (Continuous.intervalIntegrable (by fun_prop) ..) (int.const_mul _).intervalIntegrable fun y hy => ?_)
    --> ⊢ δ * rexp (-a * x ^ 2) = ∫ (u : ℝ) in x - δ / 2..x + δ / 2, (1 + 2 * a * x ^ 2 - u * (2 * a * x)) * rexp (-a * x ^ 2)
    · rw [intervalIntegral.integral_mul_const, intervalIntegral.integral_sub (by simp)
        (Continuous.intervalIntegrable (by fun_prop) ..), intervalIntegral.integral_mul_const, integral_id,
        intervalIntegral.integral_const, smul_eq_mul]
      --> ⊢ δ * rexp (-a * x ^ 2) = ((x + δ / 2 - (x - δ / 2)) * (1 + 2 * a * x ^ 2) - ((x + δ / 2) ^ 2 - (x - δ / 2) ^ 2) / 2 * (2 * a * x)) * rexp (-a * x ^ 2)
      ring
    --> y : ℝ;  hy : y ∈ Set.Icc (x - δ / 2) (x + δ / 2)
    --> ⊢ (1 + 2 * a * x ^ 2 - y * (2 * a * x)) * rexp (-a * x ^ 2) ≤ rexp (δ ^ 2 / 4 * a) * rexp (-a * y ^ 2)
    · rw [← le_div_iff₀ (exp_pos _), ← Real.exp_add, ← exp_sub]
      --> ⊢ 1 + 2 * a * x ^ 2 - y * (2 * a * x) ≤ rexp (δ ^ 2 / 4 * a + -a * y ^ 2 - -a * x ^ 2)
      refine le_trans ?_ (add_one_le_exp _)
      --> ⊢ 1 + 2 * a * x ^ 2 - y * (2 * a * x) ≤ δ ^ 2 / 4 * a + -a * y ^ 2 - -a * x ^ 2 + 1
      linarith [mul_nonneg ha.le (mul_nonneg (sub_nonneg.2 hy.1) (sub_nonneg.2 hy.2))]
  have h := sum_le_sum (s := range M) fun j _ => cell (j * δ + m)
  --> h : ∑ i ∈ range M, δ * rexp (-a * (↑i * δ + m) ^ 2) ≤ ∑ i ∈ range M, rexp (δ ^ 2 / 4 * a) * ∫ (y : ℝ) in ↑i * δ + m - δ / 2..↑i * δ + m + δ / 2, rexp (-a * y ^ 2)
  have e (j : ℕ) : j * δ + m + δ / 2 = (j + 1 : ℕ) * δ + m - δ / 2 := by push_cast; /-> ⊢ ↑j * δ + m + δ / 2 = (↑j + 1) * δ + m - δ / 2 -/ ring
  simp only [← mul_sum, e] at h
  --> h : δ * ∑ i ∈ range M, rexp (-a * (↑i * δ + m) ^ 2) ≤ rexp (δ ^ 2 / 4 * a) * ∑ i ∈ range M, ∫ (y : ℝ) in ↑i * δ + m - δ / 2..↑(i + 1) * δ + m - δ / 2, rexp (-a * y ^ 2)
  rw [intervalIntegral.sum_integral_adjacent_intervals (a := fun j => j * δ + m - δ / 2)
    fun _ _ => int.intervalIntegrable, intervalIntegral.integral_of_le (by gcongr; simp)] at h
  --> h : … ≤ rexp (δ ^ 2 / 4 * a) * ∫ (x : ℝ) in Set.Ioc (↑0 * δ + m - δ / 2) (↑M * δ + m - δ / 2), rexp (-a * x ^ 2) ∂MeasureTheory.volume
  grw [MeasureTheory.setIntegral_le_integral int (.of_forall fun _ => exp_nonneg _)] at h
  --> h : δ * ∑ i ∈ range M, rexp (-a * (↑i * δ + m) ^ 2) ≤ rexp (δ ^ 2 / 4 * a) * ∫ (x : ℝ), rexp (-a * x ^ 2)
  rw [integral_gaussian, sqrt_div pi_pos.le, ← mul_div_assoc, le_div_iff₀ (by positivity)] at h
  --> h : (δ * ∑ i ∈ range M, rexp (-a * (↑i * δ + m) ^ 2)) * √a ≤ rexp (δ ^ 2 / 4 * a) * √π
  rw [← mul_div_assoc, le_div_iff₀ hδ]
  --> ⊢ (√a * ∑ j ∈ range M, rexp (-a * (↑j * δ + m) ^ 2)) * δ ≤ rexp (δ ^ 2 / 4 * a) * √π
  linarith

variable {G : Type} [Fintype G] {g : G → ℝ} {ε C : ℝ}

theorem schur_step {n : ℕ} {A : Matrix (Fin (n + 1)) (Fin (n + 1)) ℝ} (hA : A.PosDef) :
    ∃ (S : Matrix (Fin n) (Fin n) ℝ) (b : Fin n → ℝ), S.PosDef ∧ A.det = A 0 0 * S.det ∧
      A 0 0 + S.trace ≤ A.trace ∧ ∀ x v, Fin.cons x v ⬝ᵥ A *ᵥ Fin.cons x v = A 0 0 * (x + b ⬝ᵥ v) ^ 2 + v ⬝ᵥ S *ᵥ v := by
  have a0 : 0 < A 0 0 := hA.diag_pos
  have symm (i j) : A i j = A j i := hA.1.apply j i
  obtain ⟨b, hb⟩ : ∃ b : Fin n → ℝ, ∀ i, A i.succ 0 = b i * A 0 0 := ⟨_, fun i => (div_mul_cancel₀ _ a0.ne').symm⟩
  obtain ⟨S, hS⟩ : ∃ S : Matrix (Fin n) (Fin n) ℝ, ∀ i j, A i.succ j.succ = S i j + b i * (A 0 0 * b j) :=
    ⟨.of fun i j => _, fun i j => (sub_add_cancel _ _).symm⟩
  have form (x v) : Fin.cons x v ⬝ᵥ A *ᵥ Fin.cons x v = A 0 0 * (x + b ⬝ᵥ v) ^ 2 + v ⬝ᵥ S *ᵥ v := by
    simp only [dotProduct, mulVec, Fin.sum_univ_succ, Fin.cons_zero, Fin.cons_succ, symm 0 (Fin.succ _), hb, hS,
      add_mul, sum_add_distrib, mul_assoc, mul_left_comm _ (A 0 0), ← mul_sum, mul_add]
    --> ⊢ A 0 0 * (x * x) + A 0 0 * ∑ i, v i * (b i * x) + (A 0 0 * (x * ∑ i, b i * v i) + (∑ x, v x * ∑ x_1, S x x_1 * v x_1 + A 0 0 * ∑ i, v i * (b i * ∑ i, b i * v i))) = A 0 0 * (x + ∑ i, b i * v i) ^ 2 + ∑ x, v x * ∑ x_1, S x x_1 * v x_1
    simp only [← mul_assoc (v _) (b _), mul_comm (v _) (b _), ← sum_mul]
    --> ⊢ A 0 0 * (x * x) + A 0 0 * ((∑ i, b i * v i) * x) + (A 0 0 * (x * ∑ i, b i * v i) + (∑ x, v x * ∑ x_1, S x x_1 * v x_1 + A 0 0 * ((∑ i, b i * v i) * ∑ i, b i * v i))) = …
    ring
  refine ⟨S, b, .of_dotProduct_mulVec_pos (ext fun i j => ?_) fun v hv => ?_, ?_, ?_, form⟩
  --> i j : Fin n  ⊢ Sᴴ i j = S i j
  · change S j i = _
    --> ⊢ S j i = S i j
    linarith [hS i j, hS j i, symm i.succ j.succ]
  --> v : Fin n → ℝ;  hv : v ≠ 0  ⊢ 0 < star v ⬝ᵥ S *ᵥ v
  · have := hA.dotProduct_mulVec_pos (x := Fin.cons (-(b ⬝ᵥ v)) v) fun e => hv (congrArg Fin.tail e)
    --> this : 0 < star (Fin.cons (-(b ⬝ᵥ v)) v) ⬝ᵥ A *ᵥ Fin.cons (-(b ⬝ᵥ v)) v
    simpa [form] using this
  --> ⊢ A.det = A 0 0 * S.det
  · let B : Matrix (Fin (n + 1)) (Fin (n + 1)) ℝ := .of (Fin.cons (A 0) fun i => Fin.cons 0 (S i))
    rw [det_eq_of_forall_row_eq_smul_add_const (B := B) (Fin.cons 0 b) 0 rfl
      (by simp [Fin.forall_fin_succ, B, hb, hS, symm 0 (Fin.succ _), mul_comm]), det_succ_column_zero]
    --> ⊢ ∑ i, (-1) ^ ↑i * B i 0 * (B.submatrix i.succAbove Fin.succ).det = A 0 0 * S.det
    simp [Fin.sum_univ_succ, B, submatrix]
    --> ⊢ (of fun i j => S i j).det = S.det ∨ A 0 0 = 0
    exact .inl rfl
  --> ⊢ A 0 0 + S.trace ≤ A.trace
  · rw [trace, trace, Fin.sum_univ_succ]
    --> ⊢ A 0 0 + ∑ i, S.diag i ≤ A.diag 0 + ∑ i, A.diag i.succ
    exact add_le_add le_rfl (sum_le_sum fun i _ => show S i i ≤ A _ _ by
      linarith [hS i i, mul_nonneg a0.le (sq_nonneg (b i))])

theorem gauss_fin (hε : 0 ≤ ε) (hC : 0 ≤ C) (H : ∀ a > 0, ∀ m, √a * ∑ j, exp (-a * (g j + m) ^ 2) ≤ exp (ε * a) * C)
    {n : ℕ} {A : Matrix (Fin n) (Fin n) ℝ} (hA : A.PosDef) :
    √A.det * ∑ z : Fin n → G, exp (-((g ∘ z) ⬝ᵥ A *ᵥ (g ∘ z))) ≤ exp (ε * A.trace) * C ^ n := by
  induction n with
  --> A : Matrix (Fin 0) (Fin 0) ℝ
  --> ⊢ √A.det * ∑ z, rexp (-(g ∘ z ⬝ᵥ A *ᵥ g ∘ z)) ≤ rexp (ε * A.trace) * C ^ 0
  | zero => simp
  | succ n ih =>
    --> ih : ∀ {A : Matrix (Fin n) (Fin n) ℝ}, A.PosDef → √A.det * ∑ z, rexp (-(g ∘ z ⬝ᵥ A *ᵥ g ∘ z)) ≤ rexp (ε * A.trace) * C ^ n
    --> A : Matrix (Fin (n + 1)) (Fin (n + 1)) ℝ
    --> ⊢ √A.det * ∑ z, rexp (-(g ∘ z ⬝ᵥ A *ᵥ g ∘ z)) ≤ rexp (ε * A.trace) * C ^ (n + 1)
    obtain ⟨S, b, hS, h1, h2, h3⟩ := schur_step hA
    --> S : Matrix (Fin n) (Fin n) ℝ;  b : Fin n → ℝ;  hS : S.PosDef;  h1 : A.det = A 0 0 * S.det
    --> h2 : A 0 0 + S.trace ≤ A.trace
    --> h3 : ∀ (x : ℝ) (v : Fin n → ℝ), Fin.cons x v ⬝ᵥ A *ᵥ Fin.cons x v = A 0 0 * (x + b ⬝ᵥ v) ^ 2 + v ⬝ᵥ S *ᵥ v
    have a0 : 0 < A 0 0 := hA.diag_pos
    grw [← h2, mul_add, Real.exp_add, pow_succ', mul_mul_mul_comm, ← ih hS]
    --> ⊢ … ≤ rexp (ε * A 0 0) * C * (√S.det * ∑ z, rexp (-(g ∘ z ⬝ᵥ S *ᵥ g ∘ z)))
    rw [h1, sqrt_mul a0.le, ← (Fin.consEquiv fun _ => G).sum_comp, Fintype.sum_prod_type_right, mul_sum, mul_sum, mul_sum]
    --> ⊢ ∑ i, √(A 0 0) * √S.det * ∑ x, rexp (-(g ∘ (Fin.consEquiv fun x => G) (x, i) ⬝ᵥ A *ᵥ g ∘ (Fin.consEquiv fun x => G) (x, i))) ≤ ∑ i, rexp (ε * A 0 0) * C * (√S.det * rexp (-(g ∘ i ⬝ᵥ S *ᵥ g ∘ i)))
    refine sum_le_sum fun z _ => ?_
    --> z : Fin n → G;  x✝ : z ∈ univ
    --> ⊢ √(A 0 0) * √S.det * ∑ x, rexp (-(g ∘ (Fin.consEquiv fun x => G) (x, z) ⬝ᵥ A *ᵥ g ∘ (Fin.consEquiv fun x => G) (x, z))) ≤ rexp (ε * A 0 0) * C * (√S.det * rexp (-(g ∘ z ⬝ᵥ S *ᵥ g ∘ z)))
    grw [← H _ a0 (b ⬝ᵥ (g ∘ z))]
    --> ⊢ … ≤ (√(A 0 0) * ∑ j, rexp (-A 0 0 * (g j + b ⬝ᵥ g ∘ z) ^ 2)) * …
    simp only [Fin.consEquiv, Equiv.coe_fn_mk, Fin.comp_cons, h3, neg_add, Real.exp_add, ← sum_mul, neg_mul]
    --> ⊢ √(A 0 0) * √S.det * ((∑ i, rexp (-(A 0 0 * (g i + b ⬝ᵥ g ∘ z) ^ 2))) * rexp (-(g ∘ z ⬝ᵥ S *ᵥ g ∘ z))) ≤ (√(A 0 0) * ∑ x, rexp (-(A 0 0 * (g x + b ⬝ᵥ g ∘ z) ^ 2))) * …
    exact le_of_eq (by ring)

theorem gauss_sum (hε : 0 ≤ ε) (hC : 0 ≤ C) (H : ∀ a > 0, ∀ m, √a * ∑ j, exp (-a * (g j + m) ^ 2) ≤ exp (ε * a) * C)
    {κ : Type} [Fintype κ] [DecidableEq κ] {V : Matrix κ κ ℝ} (hV : Vᵀ * V = 1) {x : κ → ℝ} (hx : ∀ k, 0 ≤ x k) :
    ∑ z : κ → G, (∏ k, exp (-g (z k) ^ 2)) * exp (-∑ k, x k * (V k ⬝ᵥ (g ∘ z)) ^ 2) ≤
      ∏ k, C * exp (ε * (1 + x k) - log (1 + x k) / 2) := by
  have p (k) : 0 < 1 + x k := by linarith [hx k]
  have hA : (Vᵀ * diagonal (1 + x ·) * V).PosDef := (PosDef.diagonal p).conjTranspose_mul_mul_same
    fun u v e => by simpa [hV] using congrArg (Vᵀ *ᵥ ·) e
  have e := (Fintype.equivFin κ).symm
  --> e : Fin (Fintype.card κ) ≃ κ
  have h := gauss_fin hε hC H (hA.submatrix e.injective)
  --> h : √(((Vᵀ * diagonal fun x_1 => 1 + x x_1) * V).submatrix ⇑e ⇑e).det * ∑ z, rexp (-(g ∘ z ⬝ᵥ ((Vᵀ * diagonal fun x_1 => 1 + x x_1) * V).submatrix ⇑e ⇑e *ᵥ g ∘ z)) ≤ rexp (ε * (((Vᵀ * diagonal fun x_1 => 1 + x x_1) * V).submatrix ⇑e ⇑e).trace) * C ^ Fintype.card κ
  have tr (A : Matrix κ κ ℝ) : (A.submatrix e e).trace = A.trace := e.sum_comp A.diag
  rw [det_submatrix_equiv_self, tr, trace_mul_cycle, det_mul_comm, ← mul_assoc, mul_eq_one_comm.1 hV, one_mul,
    det_diagonal, trace_diagonal, ← exp_log (prod_pos fun k _ => p k), ← exp_half,
    log_prod fun k _ => (p k).ne', ← le_div_iff₀' (exp_pos _)] at h
  --> h : … ≤ rexp (ε * ∑ i, (1 + x i)) * C ^ Fintype.card κ / rexp ((∑ i, log (1 + x i)) / 2)
  rw [prod_mul_distrib, prod_const, card_univ, ← exp_sum, sum_sub_distrib, exp_sub, ← mul_sum, ← sum_div]
  --> ⊢ … ≤ C ^ Fintype.card κ * (rexp (ε * ∑ i, (1 + x i)) / rexp ((∑ i, log (1 + x i)) / 2))
  refine le_trans (Fintype.sum_equiv (e.symm.arrowCongr (.refl G)) _ _ fun z => ?_).le (h.trans_eq (by ring))
  --> z : κ → G
  --> ⊢ … = rexp (-(g ∘ (e.symm.arrowCongr (Equiv.refl G)) z ⬝ᵥ ((Vᵀ * diagonal fun x_1 => 1 + x x_1) * V).submatrix ⇑e ⇑e *ᵥ g ∘ (e.symm.arrowCongr (Equiv.refl G)) z))
  have k (A : Matrix κ κ ℝ) (v : κ → ℝ) : (v ∘ e) ⬝ᵥ A.submatrix e e *ᵥ (v ∘ e) = v ⬝ᵥ A *ᵥ v :=
    Fintype.sum_equiv e _ _ fun _ => congrArg _ (Fintype.sum_equiv e _ _ fun _ => rfl)
  refine Eq.trans ?_ (congrArg (fun x => exp (-x)) (k _ (g ∘ z)).symm)
  --> ⊢ … = rexp (-(g ∘ z ⬝ᵥ … *ᵥ g ∘ z))
  have n : (V *ᵥ (g ∘ z)) ⬝ᵥ (V *ᵥ (g ∘ z)) = ∑ k, g (z k) ^ 2 := by
    rw [dotProduct_mulVec, ← mulVec_transpose, mulVec_mulVec, hV, one_mulVec]
    --> ⊢ g ∘ z ⬝ᵥ g ∘ z = ∑ k, g (z k) ^ 2
    simp only [sq]; /-> ⊢ g ∘ z ⬝ᵥ g ∘ z = ∑ x, g (z x) * g (z x) -/ rfl
  rw [← exp_sum, ← Real.exp_add, sum_neg_distrib, ← n, ← mulVec_mulVec, ← mulVec_mulVec, dotProduct_mulVec _ Vᵀ,
    vecMul_transpose, ← neg_add]
  --> ⊢ rexp (-(V *ᵥ g ∘ z ⬝ᵥ V *ᵥ g ∘ z + ∑ k, x k * (V k ⬝ᵥ g ∘ z) ^ 2)) = rexp (-(V *ᵥ g ∘ z ⬝ᵥ (diagonal fun x_1 => 1 + x x_1) *ᵥ V *ᵥ g ∘ z))
  refine congrArg (fun x => exp (-x)) (sum_add_distrib.symm.trans (sum_congr rfl fun k _ => ?_))
  --> k : κ;  x✝ : k ∈ univ
  --> ⊢ (V *ᵥ g ∘ z) k * (V *ᵥ g ∘ z) k + x k * (V k ⬝ᵥ g ∘ z) ^ 2 = (V *ᵥ g ∘ z) k * ((diagonal fun x_1 => 1 + x x_1) *ᵥ V *ᵥ g ∘ z) k
  rw [mulVec_diagonal, mulVec]; /-> ⊢ (fun j => V k j) ⬝ᵥ g ∘ z * (fun j => V k j) ⬝ᵥ g ∘ z + x k * (V k ⬝ᵥ g ∘ z) ^ 2 = (fun j => V k j) ⬝ᵥ g ∘ z * ((1 + x k) * (fun j => V k j) ⬝ᵥ g ∘ z) -/ ring

end Potts.Probe
end

section -- Probe.Main
/-! What a test with Gaussian probes proves (owner: helper4).
`hP` is the field `chance` of the facts. It may be used any number of times: there is no union bound to pay. -/
namespace Potts.Probe
noncomputable section
open Finset Matrix Real Chance Numerics MeasureTheory

/-- Probe number `i`, whose coordinate `k` is numbered `e k`. -/
def probe {κ : Type} (n : ℕ) (e : κ → ℕ) (d : Draw) (i : ℕ) (k : κ) : ℝ := pb_z (part d i) (e k) n

theorem log_one_add_sum {ι : Type} (s : Finset ι) {x : ι → ℝ} (hx : ∀ i, 0 ≤ x i) :
    log (1 + ∑ i ∈ s, x i) ≤ ∑ i ∈ s, log (1 + x i) :=
  le_sum_of_subadditive_on_pred (fun x => log (1 + x)) (0 ≤ ·) (by simp) (fun x y hx hy => by
    --> ⊢ log (1 + (x + y)) ≤ log (1 + x) + log (1 + y)
    rw [← log_mul (by positivity) (by positivity)]
    --> ⊢ log (1 + (x + y)) ≤ log ((1 + x) * (1 + y))
    exact log_le_log (by positivity) (by linarith [mul_nonneg hx hy])) (fun _ _ => add_nonneg) x fun i _ => hx i

def Likely (u : ℝ) (P : Draw → Prop) : Prop := exp (-(u / 2)) ≤ law.real {d | P d}

theorem likely {P : Draw → Prop} (hP : (1 : ℝ) / 10 ^ 9 < law.real {d | P d}) : Likely 41.45 P := by
  refine le_trans ((le_log_iff_exp_le (by norm_num)).1 ?_) hP.le
  --> ⊢ -(41.45 / 2) ≤ log (1 / 10 ^ 9)
  rw [one_div, log_inv, log_pow, show (10 : ℝ) = 2 * 5 by norm_num, log_mul (by norm_num) (by norm_num)]
  --> ⊢ -(41.45 / 2) ≤ -(↑9 * (log 2 + log 5))
  push_cast
  --> ⊢ -(41.45 / 2) ≤ -(9 * (log 2 + log 5))
  linarith [log_two_lt_d9, log_five_lt_d9]

section
variable {P : Draw → Prop} {n : ℕ} {τ u : ℝ} (h : Facts_Probe) (hP : (1 : ℝ) / 10 ^ 9 < law.real {d | P d}) (hu : Likely u P) (hn : 0 < n)
include h hn

theorem laplace {κ : Type} [Fintype κ] [DecidableEq κ] {e : κ → ℕ} (he : e.Injective) {V : Matrix κ κ ℝ} (hV : Vᵀ * V = 1) {x : κ → ℝ} (hx : ∀ k, 0 ≤ x k) :
    ∑ z : κ → Fin (n * 134217728), law.real {d | ∀ k, pb_one (part d (e k)) n = z k} * exp (-∑ k, x k * (V k ⬝ᵥ fun l => z l * (16777216 * n : ℝ)⁻¹ - 4) ^ 2) ≤
      exp (∑ k, -(log (1 + x k) - x k / (2 ^ 49 * n ^ 2) - 1.2e-7) / 2) := by
  let δ : ℝ := (16777216 * n : ℝ)⁻¹
  have hδ : 0 < δ := by positivity
  let g (z : Fin (n * 134217728)) : ℝ := z * δ - 4
  let X (z : κ → Fin (n * 134217728)) := ∑ k, x k * (V k ⬝ᵥ (g ∘ z)) ^ 2
  let A (z : κ → Fin (n * 134217728)) (d : Draw) := ∀ k, pb_one (part d (e k)) n = z k
  change ∑ z, law.real {d | A z d} * exp (-X z) ≤ _
  --> ⊢ ∑ z, law.real {d | A z d} * rexp (-X z) ≤ rexp (∑ k, -(log (1 + x k) - x k / (2 ^ 49 * ↑n ^ 2) - 12e-8) / 2)
  have a (z) : law.real {d | A z d} ≤ (∏ _k : κ, 1.000000055 * δ / √π) * ∏ k, exp (-g (z k) ^ 2) :=
    (law_all he fun k d => pb_one d n = z k).trans
      ((prod_le_prod (fun _ _ => measureReal_nonneg) fun k _ => law_one h (z k).2).trans_eq prod_mul_distrib)
  refine (sum_le_sum fun z _ => mul_le_mul_of_nonneg_right (a z) (exp_nonneg _)).trans ?_
  --> ⊢ ∑ i, ((∏ _k, 1.000000055 * δ / √π) * ∏ k, rexp (-g (i k) ^ 2)) * rexp (-X i) ≤ …
  simp only [mul_assoc, ← mul_sum, X]
  --> ⊢ (∏ _k, 1.000000055 * δ / √π) * ∑ i, (∏ k, rexp (-g (i k) ^ 2)) * rexp (-∑ k, x k * (V k ⬝ᵥ g ∘ i) ^ 2) ≤ …
  grw [gauss_sum (ε := δ ^ 2 / 4) (C := √π / δ) (by positivity) (by positivity)
    (fun a ha m => by simpa only [sum_range, g, sub_add_eq_add_sub, add_sub_assoc] using gauss_one ha hδ (m - 4) _)
    hV hx, ← prod_mul_distrib, exp_sum]
  --> ⊢ ∏ x_1, 1.000000055 * δ / √π * (√π / δ * rexp (δ ^ 2 / 4 * (1 + x x_1) - log (1 + x x_1) / 2)) ≤ ∏ x_1, rexp (-(log (1 + x x_1) - x x_1 / (2 ^ 49 * ↑n ^ 2) - 12e-8) / 2)
  refine prod_le_prod (fun _ _ => by positivity) fun k _ => ?_
  --> k : κ;  x✝ : k ∈ univ
  --> ⊢ 1.000000055 * δ / √π * (√π / δ * rexp (δ ^ 2 / 4 * (1 + x k) - log (1 + x k) / 2)) ≤ rexp (-(log (1 + x k) - x k / (2 ^ 49 * ↑n ^ 2) - 12e-8) / 2)
  rw [← mul_assoc, show 1.000000055 * δ / √π * (√π / δ) = 5.5e-8 + 1 by field_simp; /-> ⊢ 1.000000055 = 55e-9 + 1 -/ norm_num,
    show x k / (2 ^ 49 * n ^ 2) = x k * δ ^ 2 / 2 by simp only [δ]; /-> ⊢ x k / (2 ^ 49 * ↑n ^ 2) = x k * (16777216 * ↑n)⁻¹ ^ 2 / 2 -/ ring]
  --> ⊢ (55e-9 + 1) * … ≤ rexp (-(log (1 + x k) - x k * δ ^ 2 / 2 - 12e-8) / 2)
  grw [add_one_le_exp, ← Real.exp_add, exp_le_exp]
  --> ⊢ 55e-9 + (δ ^ 2 / 4 * (1 + x k) - log (1 + x k) / 2) ≤ -(log (1 + x k) - x k * δ ^ 2 / 2 - 12e-8) / 2
  have : δ ^ 2 ≤ (16777216 * (1 : ℕ) : ℝ)⁻¹ ^ 2 := by simp only [δ]; gcongr; /-> ⊢ 1 ≤ n -/ exact hn
  norm_num at this
  --> this : δ ^ 2 ≤ 1 / 281474976710656
  linarith

section Joint
variable {ι : Type} [Fintype ι] {κ : ι → Type} [∀ i, Fintype (κ i)]
  {job : ι → ℕ} (hj : job.Injective) {e : ∀ i, κ i → ℕ} (he : ∀ i, (e i).Injective)
include hu hj he

/-- The determinant form, for any weights `x i` on any orthonormal bases `V i`. All the probes share one 41.45. -/
theorem logdet_le [∀ i, DecidableEq (κ i)] (V : ∀ i, Matrix (κ i) (κ i) ℝ) (hV : ∀ i, (V i)ᵀ * V i = 1)
    (x : ∀ i, κ i → ℝ) (hx : ∀ i k, 0 ≤ x i k)
    (H : ∀ d, P d → ∑ i, ∑ k, x i k * (V i k ⬝ᵥ probe n (e i) d (job i)) ^ 2 ≤ τ) :
    ∑ i, ∑ k, (log (1 + x i k) - x i k / (2 ^ 49 * n ^ 2) - 1.2e-7) ≤ 2 * τ + u := by
  classical
  let δ : ℝ := (16777216 * n : ℝ)⁻¹
  have hδ : 0 < δ := by positivity
  let g (z : Fin (n * 134217728)) : ℝ := z * δ - 4
  let X (i) (z : κ i → Fin (n * 134217728)) := ∑ k, x i k * (V i k ⬝ᵥ (g ∘ z)) ^ 2
  let A (i) (z : κ i → Fin (n * 134217728)) (d : Draw) := ∀ k, pb_one (part d (e i k)) n = z k
  have one (i) : ∑ z, law.real {d | A i z d} * exp (-X i z) ≤
      exp (∑ k, -(log (1 + x i k) - x i k / (2 ^ 49 * n ^ 2) - 1.2e-7) / 2) := laplace h hn (he i) (hV i) (hx i)
  have cover := law_cover (P := P) (fun (z : ∀ i, κ i → Fin (n * 134217728)) d =>
    ∑ i, X i (z i) ≤ τ ∧ ∀ i, A i (z i) (part d (job i)))
    fun d hd => ⟨fun i k => ⟨_, nat_lt hn (part d (job i)) (e i k)⟩, H d hd, fun _ _ => rfl⟩
  --> cover : law.real {d | P d} ≤ ∑ i, law.real {d | ∑ i_1, X i_1 (i i_1) ≤ τ ∧ ∀ (i_1 : ι), A i_1 (i i_1) (part d (job i_1))}
  replace cover : law.real {d | P d} ≤ exp τ * ∏ i, ∑ z, law.real {d | A i z d} * exp (-X i z) := by
    rw [Fintype.prod_sum, mul_sum]
    --> ⊢ law.real {d | P d} ≤ ∑ i, rexp τ * ∏ i_1, law.real {d | A i_1 (i i_1) d} * rexp (-X i_1 (i i_1))
    refine cover.trans (sum_le_sum fun z _ => ?_)
    --> z : (i : ι) → κ i → Fin (n * 134217728);  x✝ : z ∈ univ
    --> ⊢ law.real {d | ∑ i, X i (z i) ≤ τ ∧ ∀ (i : ι), A i (z i) (part d (job i))} ≤ rexp τ * ∏ i, law.real {d | A i (z i) d} * rexp (-X i (z i))
    by_cases k : ∑ i, X i (z i) ≤ τ <;> simp only [k, true_and, false_and]
    --> k : ∑ i, X i (z i) ≤ τ  ⊢ law.real {d | …} ≤ …
    · rw [prod_mul_distrib, mul_left_comm, ← exp_sum, ← Real.exp_add, sum_neg_distrib]
      --> ⊢ … ≤ (∏ x, law.real {d | A x (z x) d}) * rexp (τ + -∑ x, X x (z x))
      exact (law_all hj fun i => A i (z i)).trans (le_mul_of_one_le_right (by positivity) (one_le_exp (by linarith)))
    --> k : ¬∑ i, X i (z i) ≤ τ
    --> ⊢ law.real {d | False} ≤ rexp τ * ∏ i, law.real {d | A i (z i) d} * rexp (-X i (z i))
    · exact measureReal_empty.trans_le (by positivity)
  grw [prod_le_prod (fun _ _ => by positivity) fun i _ => one i, ← exp_sum, ← Real.exp_add] at cover
  --> cover : law.real {d | P d} ≤ rexp (τ + ∑ x_1, ∑ k, -(log (1 + x x_1 k) - x x_1 k / (2 ^ 49 * ↑n ^ 2) - 12e-8) / 2)
  have l := log_le_log (exp_pos _) (le_trans hu cover)
  --> l : log (rexp (-(u / 2))) ≤ log (rexp (τ + ∑ x_1, ∑ k, -(log (1 + x x_1 k) - x x_1 k / (2 ^ 49 * ↑n ^ 2) - 12e-8) / 2))
  simp only [log_exp, ← sum_div, sum_neg_distrib] at l
  --> l : -(u / 2) ≤ τ + (-∑ x_1, ∑ x_2, (log (1 + x x_1 x_2) - x x_1 x_2 / (2 ^ 49 * ↑n ^ 2) - 12e-8)) / 2
  linarith

/-- The same for the eigenvalues of `s • Q i`. -/
theorem logeig_le (Q : ∀ i, Matrix (κ i) (κ i) ℝ) (hQ : ∀ i, (Q i).PosSemidef) {s : ℝ} (hs : 0 ≤ s)
    (H : ∀ d, P d → ∑ i, probe n (e i) d (job i) ⬝ᵥ Q i *ᵥ probe n (e i) d (job i) ≤ τ) :
    ∑ i, (∑ k, log (1 + s * eig (Q i) k) - s * (Q i).trace / (2 ^ 49 * n ^ 2) - Fintype.card (κ i) * 1.2e-7) ≤
      2 * (s * τ) + u := by
  classical
  refine le_trans (le_of_eq (sum_congr rfl fun i _ => ?_)) (logdet_le h hu hn hj he (fun i => evec (Q i))
    (fun _ => evec_transpose_mul _) (fun i k => s * eig (Q i) k) (fun i k => mul_nonneg hs (eig_nonneg (hQ i) k))
    fun d hd => ?_)
  --> i : ι;  x✝ : i ∈ univ
  --> ⊢ … - ↑(Fintype.card (κ i)) * 12e-8 = ∑ k, (log (1 + s * eig (Q i) k) - s * eig (Q i) k / (2 ^ 49 * ↑n ^ 2) - 12e-8)
  · rw [← congrArg trace (pow_one (Q i)), trace_pow_eq (hQ i).1]
    --> ⊢ ∑ k, log (1 + s * eig (Q i) k) - (s * ∑ i_1, eig (Q i) i_1 ^ 1) / (2 ^ 49 * ↑n ^ 2) - ↑(Fintype.card (κ i)) * 12e-8 = …
    simp only [sum_sub_distrib, mul_sum, sum_div, sum_const, card_univ, nsmul_eq_mul, pow_one]
  --> d : Draw;  hd : P d
  --> ⊢ ∑ i, ∑ k, s * eig (Q i) k * (evec (Q i) k ⬝ᵥ probe n (e i) d (job i)) ^ 2 ≤ s * τ
  · simpa only [form_eq_sum_eig (hQ _).1, mul_sum, mul_assoc, sq] using mul_le_mul_of_nonneg_left (H d hd) hs

/-- With operator norms at most `M` (from `frob_le` on a polynomial, say), one probe for each matrix is nearly lossless.
The true value of the sum of the traces is about `2 τ`. -/
theorem traces_le (Q : ∀ i, Matrix (κ i) (κ i) ℝ) (hQ : ∀ i, (Q i).PosSemidef) {s M : ℝ} (hs : 0 ≤ s) (hM : 0 < M)
    (top : ∀ i, TopLe (Q i) M)
    (H : ∀ d, P d → ∑ i, probe n (e i) d (job i) ⬝ᵥ Q i *ᵥ probe n (e i) d (job i) ≤ τ) :
    (log (1 + s * M) / M - s / (2 ^ 49 * n ^ 2)) * ∑ i, (Q i).trace ≤
      2 * (s * τ) + u + 1.2e-7 * ∑ i, (Fintype.card (κ i) : ℝ) := by
  grw [← logeig_le h hu hn hj he Q hQ hs H, mul_sum, mul_sum, ← sum_add_distrib]
  --> ⊢ ∑ i, … * (Q i).trace ≤ ∑ x, (∑ k, log (1 + s * eig (Q x) k) - s * (Q x).trace / (2 ^ 49 * ↑n ^ 2) - ↑(Fintype.card (κ x)) * 12e-8 + 12e-8 * ↑(Fintype.card (κ x)))
  refine sum_le_sum fun i _ => ?_
  --> i : ι;  x✝ : i ∈ univ
  --> ⊢ … ≤ ∑ k, log (1 + s * eig (Q i) k) - s * (Q i).trace / (2 ^ 49 * ↑n ^ 2) - ↑(Fintype.card (κ i)) * 12e-8 + 12e-8 * ↑(Fintype.card (κ i))
  suffices log (1 + s * M) / M * (Q i).trace ≤ ∑ k, log (1 + s * eig (Q i) k) by linear_combination this
  classical
  rw [← congrArg trace (pow_one (Q i)), trace_pow_eq (hQ i).1, mul_sum]
  --> ⊢ ∑ i_1, log (1 + s * M) / M * eig (Q i) i_1 ^ 1 ≤ ∑ k, log (1 + s * eig (Q i) k)
  refine sum_le_sum fun k _ => ?_
  --> k : κ i;  x✝ : k ∈ univ  ⊢ log (1 + s * M) / M * eig (Q i) k ^ 1 ≤ log (1 + s * eig (Q i) k)
  have k0 := eig_nonneg (hQ i) k
  --> k0 : 0 ≤ eig (Q i) k
  have := log_le_log (by positivity) (rpow_one_add_le_one_add_mul_self (s := s * M) (p := eig (Q i) k / M)
    (by linarith [mul_nonneg hs hM.le]) (by positivity) ((div_le_one hM).2 ((topLe_iff (hQ i).1).1 (top i) k)))
  --> this : log ((1 + s * M) ^ (eig (Q i) k / M)) ≤ log (1 + eig (Q i) k / M * (s * M))
  rw [log_rpow (by positivity), mul_left_comm, div_mul_cancel₀ _ hM.ne'] at this
  --> this : eig (Q i) k / M * log (1 + s * M) ≤ log (1 + s * eig (Q i) k)
  linear_combination this

end Joint

variable {κ : Type} [Fintype κ] {e : κ → ℕ} (he : e.Injective) {job : ℕ → ℕ} (hj : job.Injective) {T m : ℕ}
  (hT : 0 < T) (hm : Fintype.card κ ≤ m) (hτ : 0 < τ) (fine : T * pb_L T m ≤ 10 ^ 13 * n ^ 2)
include hP he hj hT hm hτ fine

/-- Hutchinson. `fine` holds with `n = 1024` for `T = 1`, and with `n = 1` for `2 ≤ T`, if `m ≤ 10 ^ 6`. -/
theorem trace_le {Q : Matrix κ κ ℝ} (hQ : Q.PosSemidef)
    (H : ∀ d, P d → ∑ t ∈ range T, probe n e d (job t) ⬝ᵥ Q *ᵥ probe n e d (job t) ≤ τ) :
    Q.trace ≤ pb_L T m * τ := by
  classical
  unfold pb_L at fine ⊢
  --> fine : ↑T * (2 / ↑T * rexp (41.45 / ↑T + 1.01 + 12e-8 * ↑m)) ≤ 10 ^ 13 * ↑n ^ 2
  --> ⊢ Q.trace ≤ 2 / ↑T * rexp (41.45 / ↑T + 1.01 + 12e-8 * ↑m) * τ
  set D := exp _ with hD
  --> ⊢ Q.trace ≤ 2 / ↑T * D * τ
  have D0 : 0 < D := exp_pos _
  by_contra! k
  --> k : 2 / ↑T * D * τ < Q.trace  ⊢ False
  have t0 : 0 < Q.trace := lt_trans (by positivity) k
  have s0 : 0 ≤ D / Q.trace := by positivity
  have l := logeig_le h (likely hP) hn (hj.comp (Fin.val_injective (n := T))) (fun _ => he) (fun _ => Q) (fun _ => hQ) s0
    fun d hd => (sum_range _).ge.trans (H d hd)
  --> l : ∑ i, (∑ k, log (1 + D / Q.trace * eig Q k) - D / Q.trace * Q.trace / (2 ^ 49 * ↑n ^ 2) - ↑(Fintype.card κ) * 12e-8) ≤ 2 * (D / Q.trace * τ) + 41.45
  have l2 := log_one_add_sum univ fun k => mul_nonneg s0 (eig_nonneg hQ k)
  --> l2 : log (1 + ∑ i, D / Q.trace * eig Q i) ≤ ∑ i, log (1 + D / Q.trace * eig Q i)
  have tr := trace_pow_eq hQ.1 1
  --> tr : (Q ^ 1).trace = ∑ i, eig Q i ^ 1
  simp only [pow_one] at tr
  --> tr : Q.trace = ∑ x, eig Q x
  rw [← mul_sum, ← tr, div_mul_cancel₀ _ t0.ne'] at l2
  --> l2 : log (1 + D) ≤ ∑ i, log (1 + D / Q.trace * eig Q i)
  replace l2 := (log_exp _).ge.trans ((log_le_log D0 (by linarith)).trans l2)
  --> l2 : 41.45 / ↑T + 1.01 + 12e-8 * ↑m ≤ ∑ i, log (1 + D / Q.trace * eig Q i)
  have l3 : D / (2 ^ 49 * n ^ 2) ≤ 0.01 := by
    rw [← mul_assoc, mul_div_cancel₀ _ (by positivity)] at fine
    --> fine : 2 * D ≤ 10 ^ 13 * ↑n ^ 2
    rw [div_le_iff₀ (by positivity)]; /-> ⊢ D ≤ 1e-2 * (2 ^ 49 * ↑n ^ 2) -/ linarith
  have l4 : 2 * (D / Q.trace * τ) < T := by clear_value D; field_simp at k ⊢; /-> k : 2 * D * τ < ↑T * Q.trace  ⊢ 2 * D * τ < ↑T * Q.trace -/ exact k
  rw [sum_const, card_univ, Fintype.card_fin, nsmul_eq_mul, div_mul_cancel₀ _ t0.ne'] at l
  --> l : ↑T * (… - D / (2 ^ 49 * ↑n ^ 2) - ↑(Fintype.card κ) * 12e-8) ≤ 2 * (D / Q.trace * τ) + 41.45
  grw [← l2, l3, hm] at l
  --> l : ↑T * (41.45 / ↑T + 1.01 + 12e-8 * ↑m - 1e-2 - ↑m * 12e-8) ≤ 2 * (D / Q.trace * τ) + 41.45
  linarith [mul_div_cancel₀ 41.45 (show (T : ℝ) ≠ 0 by positivity)]

theorem frob_le {ι : Type} [Fintype ι] (B : Matrix ι κ ℝ)
    (H : ∀ d, P d → ∑ t ∈ range T, ∑ i, (B *ᵥ probe n e d (job t)) i ^ 2 ≤ τ) :
    ∑ i, ∑ k, B i k ^ 2 ≤ pb_L T m * τ := by
  simp only [sq] at H ⊢
  --> H : ∀ (d : Draw), P d → ∑ x ∈ range T, ∑ x_1, (B *ᵥ probe n e d (job x)) x_1 * (B *ᵥ probe n e d (job x)) x_1 ≤ τ
  --> ⊢ ∑ x, ∑ x_1, B x x_1 * B x x_1 ≤ pb_L T m * τ
  refine sum_comm.trans_le (trace_le h hP hn he hj hT hm hτ fine (posSemidef_conjTranspose_mul_self B) fun d hd => ?_)
  --> d : Draw;  hd : P d  ⊢ ∑ t ∈ range T, probe n e d (job t) ⬝ᵥ (Bᴴ * B) *ᵥ probe n e d (job t) ≤ τ
  simp only [← mulVec_mulVec, conjTranspose_eq_transpose_of_trivial, dotProduct_mulVec _ Bᵀ, vecMul_transpose]
  --> ⊢ ∑ x ∈ range T, B *ᵥ probe n e d (job x) ⬝ᵥ B *ᵥ probe n e d (job x) ≤ τ
  exact H d hd

end

/-- A test on a part of the draw. -/
theorem of_part {P : Draw → Prop} {ε : ℝ} (J : ℕ) (h : ε < law.real {d | P (part d J)}) : ε < law.real {d | P d} :=
  h.trans_le (by simpa using law_all (Function.injective_of_subsingleton fun _ : Unit => J) fun _ => P)

theorem hutch (h : Facts_Probe) {ι : Type} [Fintype ι] {n J T : ℕ} {τ : ℝ} (B : Matrix ι (Fin n) ℝ) (hn : n ≤ 1000000)
    (hT : 0 < T) (hT' : T ≤ 1000) (hP : (1 : ℝ) / 10 ^ 9 < law.real
      {d | ∑ t ∈ range T, ∑ i, (B *ᵥ fun k => pr_z (part (part d J) t) k) i ^ 2 ≤ T * τ}) :
    ∑ i, ∑ k, B i k ^ 2 ≤ pr_L T * τ := by
  replace hP := of_part (P := fun d => ∑ t ∈ range T, ∑ i, (B *ᵥ fun k => pr_z (part d t) k) i ^ 2 ≤ T * τ) J hP
  --> hP : 1 / 10 ^ 9 < law.real {d | ∑ t ∈ range T, ∑ i, (B *ᵥ fun k => pr_z (part d t) ↑k) i ^ 2 ≤ ↑T * τ}
  obtain ⟨d, hd⟩ := MeasureTheory.nonempty_of_measureReal_ne_zero (lt_trans (by norm_num) hP).ne'
  --> d : Draw;  hd : d ∈ {d | ∑ t ∈ range T, ∑ i, (B *ᵥ fun k => pr_z (part d t) ↑k) i ^ 2 ≤ ↑T * τ}
  have t0 : 0 ≤ T * τ := le_trans (by positivity) (show _ ≤ _ from hd)
  have f := h.fine (T - 1) (by omega)
  --> f : pr_L (T - 1 + 1) ≤ 5000000000000000000
  rw [Nat.sub_add_cancel hT, pr_L] at f
  --> f : pb_L T 1000000 * ↑T / 2 ≤ 5000000000000000000
  have L : 0 < pb_L T 1000000 := by unfold pb_L; /-> ⊢ 0 < 2 / ↑T * rexp (41.45 / ↑T + 1.01 + 12e-8 * ↑1000000) -/ positivity
  rw [pr_L, mul_div_assoc, mul_assoc, ← div_le_iff₀' L]
  --> ⊢ (∑ i, ∑ k, B i k ^ 2) / pb_L T 1000000 ≤ ↑T / 2 * τ
  refine le_of_forall_gt_imp_ge_of_dense fun x hx => (div_le_iff₀' L).2 ?_
  --> x : ℝ;  hx : ↑T / 2 * τ < x  ⊢ ∑ i, ∑ k, B i k ^ 2 ≤ pb_L T 1000000 * x
  refine frob_le (n := 1024) h hP (by norm_num) Fin.val_injective Function.injective_id hT
    ((Fintype.card_fin n).trans_le hn) (by linarith) (by push_cast; linarith) B fun d hd => ?_
  --> hd✝ : d✝ ∈ {d | ∑ t ∈ range T, ∑ i, (B *ᵥ fun k => pr_z (part d t) ↑k) i ^ 2 ≤ ↑T * τ}
  --> hd : ∑ t ∈ range T, ∑ i, (B *ᵥ fun k => pr_z (part d t) ↑k) i ^ 2 ≤ ↑T * τ
  --> ⊢ ∑ t ∈ range T, ∑ i, (B *ᵥ probe 1024 Fin.val d (id t)) i ^ 2 ≤ x
  have e (t) : (fun k : Fin n => pr_z (part d t) k) = √2 • probe 1024 Fin.val d (id t) := rfl
  simp only [e, mulVec_smul, Pi.smul_apply, smul_eq_mul, mul_pow, sq_sqrt zero_le_two, ← mul_sum] at hd
  --> hd : 2 * ∑ i ∈ range T, ∑ i_1, (B *ᵥ probe 1024 Fin.val d (id i)) i_1 ^ 2 ≤ ↑T * τ
  linarith

end
end Potts.Probe
end

section -- Res.Sector
/-! What the jobs and probes say about one sector. -/
namespace Potts.Res
noncomputable section
open Numerics Young Eng Matrix Finset

structure Ctx (s : ℕ) (K : Sig s → Sig s → ℝ) : Prop where
  ok : Eng.Ok s
  eng : Facts_Eng
  probe : Facts_Probe
  res : Facts_Res
  comp : Computes s K
  ker : IsKer (dKd K)
  diag : ∀ σ τ, dKd K σ τ ≤ kb_diag s σ.1 * kb_diag s τ.1
  four : ∀ τ, ∑ σ, dKd K σ τ ^ 4 = kb_four s τ.1

section
variable (w s b : ℕ)
def wv (k : Fin (eg_nc s b)) : ℝ := rs_w w s b k
def yv (i : ℕ) (k : Fin (eg_nc s b)) : ℝ := rs_y s b i k
def zz (i k : ℕ) : ℝ := eg_Ac s b k * rs_y s b i k
def As := diagonal (wv 0 s b)
def Zv (i : ℕ) := Gsec s b *ᵥ As s b *ᵥ yv s b i
def lowr (o n : ℕ) := low (range n) (fun i => yv s b (o + i)) fun i l => rs_c w s b (o + i) * yv s b (o + i) l
def Pw := if w = 2 then Gsec s b * As s b * Gsec s b * As s b * Gsec s b else Gsec s b * As s b * Gsec s b
def Ef (i h m j x : ℕ) : ℝ := NN s b (zz s b i) h m x j / rs_rx s h m x
  - ∑ al ∈ range (eg_na s h m), rs_g s h m x al * rs_g s h m (eg_row s (cd_r s h) m b j i) al
def BlockOk (i h m : ℕ) (E : ℕ → ℕ → ℝ) : Prop :=
  ∑ j ∈ range (yg_np (cd_r s h) b m), ∑ x ∈ range (eg_nrow s (cd_r s h) m), E j x ^ 2 ≤ rs_p 0 s b i h m ∧
  ∑ j ∈ range (yg_np (cd_r s h) b m), ∑ al ∈ range (eg_na s h m),
    (∑ x ∈ range (eg_nrow s (cd_r s h) m), rs_g s h m x al * E j x) ^ 2 ≤ rs_p 1 s b i h m
end

variable {s b w i o n : ℕ} {K : Sig s → Sig s → ℝ}

theorem wv_zero (k) : wv 0 s b k = eg_Ac s b k := by rw [wv, rs_w, if_pos rfl]
theorem wv_A : wv 0 s b = fun k => onK s (eg_A s) b k.1 := by ext; /-> x✝ : Fin (eg_nc s b)  ⊢ wv 0 s b x✝ = onK s (eg_A s) b ↑x✝ -/ rw [wv_zero, eg_Ac, onK]
theorem wv_K (w) : wv (w + 1) s b = fun k => onK s (fun h _ _ => kb_diag s h) b k.1 := by ext; /-> x✝ : Fin (eg_nc s b)  ⊢ wv (w + 1) s b x✝ = onK s (fun h x x_1 => kb_diag s h) b ↑x✝ -/ simp [wv, rs_w, rs_k, onK]
theorem Pw_zero : Pw 0 s b = Gsec s b * As s b * Gsec s b := by simp [Pw]
theorem Pw_one : Pw 1 s b = Pw 0 s b := by simp [Pw]
theorem Pw_two : Pw 2 s b = Pw 0 s b * As s b * Gsec s b := by simp [Pw]
theorem rs_add_eq (x y) : rs_add x y = sadd x y := by rw [rs_add, sadd]
theorem As_transpose : (As s b)ᵀ = As s b := diagonal_transpose _
theorem As_mulVec (v) : As s b *ᵥ v = fun k => eg_Ac s b k.1 * v k := funext (mulVec_diagonal _ _)

theorem lowr_transpose : (lowr w s b o n)ᵀ = lowr w s b o n := by
  ext; simp only [lowr, low, transpose_apply, of_apply]; /-> i✝ j✝ : Fin (eg_nc s b)  ⊢ ∑ x ∈ range n, yv s b (o + x) j✝ * (rs_c w s b (o + x) * yv s b (o + x) i✝) = ∑ x ∈ range n, yv s b (o + x) i✝ * (rs_c w s b (o + x) * yv s b (o + x) j✝) -/ exact sum_congr rfl fun _ _ => by ring

theorem lowr_mulVec (v k) : (lowr w s b 0 n *ᵥ v) k = ∑ i ∈ range n, rs_y s b i k * (rs_c w s b i * ∑ l, rs_y s b i l.1 * v l) := by
  simp only [mulVec, dotProduct, lowr, low, of_apply, zero_add, Finset.sum_mul, Finset.mul_sum, mul_assoc]
  --> ⊢ ∑ x, ∑ x_1 ∈ range n, yv s b x_1 k * (rs_c w s b x_1 * (yv s b x_1 x * v x)) = ∑ x ∈ range n, ∑ i, rs_y s b x ↑k * (rs_c w s b x * (rs_y s b x ↑i * v i))
  exact sum_comm

theorem trace_lowr (M) : trace (M * lowr w s b 0 n) = ∑ i ∈ range n, rs_c w s b i * (yv s b i ⬝ᵥ M *ᵥ yv s b i) := by
  simp only [trace, Matrix.diag, Matrix.mul_apply, mulVec, dotProduct, lowr, low, of_apply, zero_add, Finset.mul_sum,
    sum_comm (s := univ) (t := range n)]
  --> ⊢ ∑ y ∈ range n, ∑ x, ∑ x_1, M x x_1 * (yv s b y x_1 * (rs_c w s b y * yv s b y x)) = ∑ x ∈ range n, ∑ x_1, ∑ i, rs_c w s b x * (yv s b x x_1 * (M x_1 i * yv s b x i))
  congr! 3; /-> a✝² : x✝² ∈ range n;  x✝¹ : Fin (eg_nc s b);  a✝¹ : x✝¹ ∈ univ;  x✝ : Fin (eg_nc s b);  a✝ : x✝ ∈ univ  ⊢ M x✝¹ x✝ * (yv s b x✝² x✝ * (rs_c w s b x✝² * yv s b x✝² x✝¹)) = rs_c w s b x✝² * (yv s b x✝² x✝¹ * (M x✝¹ x✝ * yv s b x✝² x✝)) -/ ring

variable (C : Ctx s K) (hb : b < yg_S)
include C hb

theorem Ctx.wv_pos (w k) : 0 < wv w s b k := by
  obtain ⟨h, hh, m, hm, j, hj, al, ha, e⟩ := C.ok.exists_coord hb k.2
  --> h : ℕ;  hh : h < cd_nT s;  m : ℕ;  hm : m < yg_S;  j : ℕ;  hj : j < yg_np (cd_r s h) b m;  al : ℕ
  --> ha : al < eg_na s h m;  e : eg_k s b h m j + al = ↑k
  rw [wv, rs_w]
  --> ⊢ 0 < if w = 0 then eg_Ac s b ↑k else rs_k s b ↑k
  split_ifs
  --> h✝ : w = 0  ⊢ 0 < eg_Ac s b ↑k
  · exact A_pos ..
  --> h✝ : ¬w = 0  ⊢ 0 < rs_k s b ↑k
  · rw [rs_k, ← e, (C.ok.coord_dec hb hh hm hj ha).2.1]; /-> ⊢ 0 < kb_diag s h -/ exact ((C.res.ker s C.ok.lt).2 h hh).1

theorem Ctx.G_transpose : (Gsec s b)ᵀ = Gsec s b := by
  have := ((Two.G_psd (bdry s) C.ker).mul_mul_conjTranspose_same (Phi s)).1
  --> this : (Phi s * (bdry s).G (dKd K) * (Phi s)ᴴ).IsHermitian
  simp only [C.ok.G_eq C.comp, conjTranspose_eq_transpose_of_trivial, Matrix.mul_assoc] at this
  --> this : (Phi s * ((Phi s)ᵀ * (blk (cd_q s) (Gsec s) * (Phi s * (Phi s)ᵀ)))).IsHermitian
  rw [← Matrix.mul_assoc, C.ok.orth_Phi.1, one_mul, mul_one] at this
  --> this : (blk (cd_q s) (Gsec s)).IsHermitian
  obtain ⟨t, ht⟩ := (C.ok.top hb).nonempty C.ok.young
  --> t : List ℕ;  ht : t ∈ paths (cd_q s) (yg_sh (cd_q s) b)
  ext k l
  --> k l : Fin (eg_nc s b)  ⊢ (Gsec s b)ᵀ k l = Gsec s b k l
  replace := this.apply ⟨⟨b, hb⟩, k, t, ht⟩ ⟨⟨b, hb⟩, l, t, ht⟩
  --> this : star (blk (cd_q s) (Gsec s) ⟨⟨b, hb⟩, (l, ⟨t, ht⟩)⟩ ⟨⟨b, hb⟩, (k, ⟨t, ht⟩)⟩) = blk (cd_q s) (Gsec s) ⟨⟨b, hb⟩, (k, ⟨t, ht⟩)⟩ ⟨⟨b, hb⟩, (l, ⟨t, ht⟩)⟩
  rwa [star_trivial, blk_apply_eq, blk_apply_eq, if_pos rfl, if_pos rfl] at this

theorem Ctx.Pw_transpose : (Pw w s b)ᵀ = Pw w s b := by
  unfold Pw; /-> ⊢ (if w = 2 then Gsec s b * As s b * Gsec s b * As s b * Gsec s b else Gsec s b * As s b * Gsec s b)ᵀ = if w = 2 then Gsec s b * As s b * Gsec s b * As s b * Gsec s b else Gsec s b * As s b * Gsec s b -/ split_ifs <;> simp only [transpose_mul, C.G_transpose hb, As_transpose, mul_assoc]

theorem Ctx.exact {z N Z} (h : Exact s b z N Z) : Gsec s b *ᵥ (fun k => z k) = fun k => Z k.1 :=
  (C.ok.Gsec_mulVec C.comp hb z).trans (funext fun k => (h.z k k.2).symm)

theorem Ctx.probe_eq (d) : rs_probe s b d = ∑ w ∈ range 3, ∑ k, wv w s b k ^ 2 / wv 0 s b k / rs_tau w s b *
    ((Pw w s b - lowr w s b 0 (rs_nJ s b)) *ᵥ fun l => √(wv 0 s b l) * pr_z d l) k ^ 2 := by
  delta rs_probe
  extract_lets z1 zs1 N1 Z1 z2 zs2 N2 Z2 z3 zs3 N3 Z3 y p
  --> z1 zs1 : ℕ → ℝ;  N1 : ℕ → ℕ → ℕ → ℕ → ℝ;  Z1 z2 zs2 : ℕ → ℝ;  N2 : ℕ → ℕ → ℕ → ℕ → ℝ
  --> Z2 z3 zs3 : ℕ → ℝ;  N3 : ℕ → ℕ → ℕ → ℕ → ℝ;  Z3 : ℕ → ℝ;  y : ℕ → ℕ → ℝ;  p : ℕ → ℝ
  --> ⊢ ∑ w ∈ range 3, ∑ k ∈ range (eg_nc s b), rs_w w s b k ^ 2 / eg_Ac s b k / rs_tau w s b * ((if w = 2 then Z3 k else Z2 k) - ∑ i ∈ range (rs_nJ s b), y i k * (rs_c w s b i * p i)) ^ 2 = …
  have e1 : _ = fun k : Fin _ => Z1 k := C.exact hb (C.ok.real_run C.eng hb z1 (rs_probe.val1 s b zs1) fun _ => rs_probe.val1.eq_1 ..)
  --> e1 : (Gsec s b *ᵥ fun k => z1 ↑k) = fun k => Z1 ↑k
  have e2 : _ = fun k : Fin _ => Z2 k := C.exact hb (C.ok.real_run C.eng hb z2 (rs_probe.val2 s b zs2) fun _ => rs_probe.val2.eq_1 ..)
  --> e2 : (Gsec s b *ᵥ fun k => z2 ↑k) = fun k => Z2 ↑k
  have e3 : _ = fun k : Fin _ => Z3 k := C.exact hb (C.ok.real_run C.eng hb z3 (rs_probe.val3 s b zs3) fun _ => rs_probe.val3.eq_1 ..)
  --> e3 : (Gsec s b *ᵥ fun k => z3 ↑k) = fun k => Z3 ↑k
  clear_value Z3 Z2 Z1
  simp only [z1, z2, z3] at e1 e2 e3
  --> e1 : (Gsec s b *ᵥ fun k => √(eg_Ac s b ↑k) * pr_z d ↑k) = fun k => Z1 ↑k
  --> e2 : (Gsec s b *ᵥ fun k => eg_Ac s b ↑k * Z1 ↑k) = fun k => Z2 ↑k
  --> e3 : (Gsec s b *ᵥ fun k => eg_Ac s b ↑k * Z2 ↑k) = fun k => Z3 ↑k
  refine sum_congr rfl fun w _ => (sum_range _).trans (sum_congr rfl fun k _ => ?_)
  --> w : ℕ;  x✝¹ : w ∈ range 3;  k : Fin (eg_nc s b);  x✝ : k ∈ univ
  --> ⊢ rs_w w s b ↑k ^ 2 / eg_Ac s b ↑k / rs_tau w s b * ((if w = 2 then Z3 ↑k else Z2 ↑k) - ∑ i ∈ range (rs_nJ s b), y i ↑k * (rs_c w s b i * p i)) ^ 2 = …
  rw [sub_mulVec, Pi.sub_apply, lowr_mulVec, Pw]
  --> ⊢ … = … * (((if w = 2 then Gsec s b * As s b * Gsec s b * As s b * Gsec s b else Gsec s b * As s b * Gsec s b) *ᵥ fun l => √(wv 0 s b l) * pr_z d ↑l) k - ∑ i ∈ range (rs_nJ s b), rs_y s b i ↑k * (rs_c w s b i * ∑ l, rs_y s b i ↑l * (√(wv 0 s b l) * pr_z d ↑l))) ^ 2
  split_ifs <;> simp only [← mulVec_mulVec, wv_zero, As_mulVec, e1, e2, e3, p, sum_range (n := eg_nc s b)] <;> rfl

theorem Ctx.tail (hw : w < 3) : kk (wv w s b) (Pw w s b - lowr w s b 0 (rs_nJ s b)) ≤ rs_tail w s b := by
  obtain ⟨h1, h2, h3, h4⟩ := C.res.probe s C.ok.lt b hb
  --> h1 : 0 < rs_T s b;  h2 : rs_T s b ≤ 1000;  h3 : eg_nc s b ≤ 1000000;  h4 : ∀ w < 3, 0 < rs_tau w s b
  have hA := C.wv_pos hb 0
  --> hA : ∀ (k : Fin (eg_nc s b)), 0 < wv 0 s b k
  have pos (w : Fin 3) (k) : 0 ≤ wv w s b k ^ 2 / wv 0 s b k / rs_tau w s b := by
    have := hA k; have := h4 w w.2; /-> this✝ : 0 < wv 0 s b k;  this : 0 < rs_tau (↑w) s b -/ positivity
  have := Probe.hutch (J := 1000 * s + b) (τ := 1) C.probe (.of fun (x : Fin 3 × _) l =>
    √(wv x.1 s b x.2 ^ 2 / wv 0 s b x.2 / rs_tau x.1 s b) * ((Pw x.1 s b - lowr x.1 s b 0 (rs_nJ s b)) x.2 l * √(wv 0 s b l)))
    h3 h1 h2 (C.res.chance.trans_le (MeasureTheory.measureReal_mono fun d hd => by
      --> d : Chance.Draw
      --> hd : d ∈ {draw | (∀ b < yg_S, ∀ s < cd_n, ∑ t ∈ range (rs_T s b), rs_probe s b (Chance.part (Chance.part draw (1000 * s + b)) t) ≤ ↑(rs_T s b)) ∧ True}
      --> ⊢ d ∈ {d | ∑ t ∈ range (rs_T s b), ∑ i, ((of fun x l => √(wv (↑x.1) s b x.2 ^ 2 / wv 0 s b x.2 / rs_tau (↑x.1) s b) * ((Pw (↑x.1) s b - lowr (↑x.1) s b 0 (rs_nJ s b)) x.2 l * √(wv 0 s b l))) *ᵥ fun k => pr_z (Chance.part (Chance.part d (1000 * s + b)) t) ↑k) i ^ 2 ≤ ↑(rs_T s b) * 1}
      refine le_trans (le_of_eq (sum_congr rfl fun t _ => ?_)) ((hd.1 b hb s C.ok.lt).trans_eq (mul_one _).symm)
      --> t : ℕ;  x✝ : t ∈ range (rs_T s b)  ⊢ … = rs_probe s b (Chance.part (Chance.part d (1000 * s + b)) t)
      rw [C.probe_eq hb, sum_range, Fintype.sum_prod_type]
      --> ⊢ ∑ x, ∑ y, … (x, y) ^ 2 = ∑ i, ∑ k, wv (↑i) s b k ^ 2 / wv 0 s b k / rs_tau (↑i) s b * ((Pw (↑i) s b - lowr (↑i) s b 0 (rs_nJ s b)) *ᵥ fun l => √(wv 0 s b l) * pr_z … ↑l) k ^ 2
      simp only [mulVec, dotProduct, of_apply, mul_assoc, ← Finset.mul_sum, mul_pow, Real.sq_sqrt (pos _ _)]))
  --> this : ∑ i, ∑ k, of (fun x l => √(wv (↑x.1) s b x.2 ^ 2 / wv 0 s b x.2 / rs_tau (↑x.1) s b) * ((Pw (↑x.1) s b - lowr (↑x.1) s b 0 (rs_nJ s b)) x.2 l * √(wv 0 s b l))) i k ^ 2 ≤ pr_L (rs_T s b) * 1
  rw [Fintype.sum_prod_type, mul_one] at this
  --> this : ∑ x, ∑ y, ∑ k, of … (x, y) k ^ 2 ≤ pr_L (rs_T s b)
  replace := (single_le_sum (fun _ _ => by positivity) (mem_univ (Fin.mk w hw))).trans this
  --> this : ∑ y, ∑ k, of … (⟨w, hw⟩, y) k ^ 2 ≤ pr_L (rs_T s b)
  refine (kk_le hA (by rw [transpose_sub, C.Pw_transpose hb, lowr_transpose])).trans
    ((div_le_iff₀ (h4 w hw)).1 (le_of_eq_of_le ?_ this))
  --> ⊢ (∑ i, ∑ j, wv w s b i ^ 2 / wv 0 s b i * wv 0 s b j * … i j ^ 2) / rs_tau w s b = ∑ y, ∑ k, of (fun x l => √(wv (↑x.1) s b x.2 ^ 2 / wv 0 s b x.2 / rs_tau (↑x.1) s b) * ((Pw (↑x.1) s b - lowr (↑x.1) s b 0 (rs_nJ s b)) x.2 l * √(wv 0 s b l))) (⟨w, hw⟩, y) k ^ 2
  simp only [of_apply, mul_pow, Real.sq_sqrt (pos ⟨w, hw⟩ _), Real.sq_sqrt (hA _).le, sum_div]
  --> ⊢ ∑ x, ∑ i, wv w s b x ^ 2 / wv 0 s b x * wv 0 s b i * … x i ^ 2 / rs_tau w s b = ∑ x, ∑ k, wv w s b x ^ 2 / wv 0 s b x / rs_tau w s b * ((Pw w s b - lowr w s b 0 (rs_nJ s b)) x k ^ 2 * wv 0 s b k)
  congr! 2; /-> x✝¹ : Fin (eg_nc s b);  a✝¹ : x✝¹ ∈ univ;  x✝ : Fin (eg_nc s b);  a✝ : x✝ ∈ univ  ⊢ wv w s b x✝¹ ^ 2 / wv 0 s b x✝¹ * wv 0 s b x✝ * … x✝¹ x✝ ^ 2 / rs_tau w s b = wv w s b x✝¹ ^ 2 / wv 0 s b x✝¹ / rs_tau w s b * (… x✝¹ x✝ ^ 2 * wv 0 s b x✝) -/ ring

theorem Ctx.gram : kk (wv w s b) (lowr w s b o n) = rs_gram w s b o n := by
  rw [lowr, kk_low]
  --> ⊢ ∑ i ∈ range n, ∑ j ∈ range n, (∑ k, wv w s b k * (yv s b (o + i) k * yv s b (o + j) k)) * ∑ k, wv w s b k * (rs_c w s b (o + i) * yv s b (o + i) k * (rs_c w s b (o + j) * yv s b (o + j) k)) = rs_gram w s b o n
  refine sum_congr rfl fun i _ => sum_congr rfl fun j _ => ?_
  --> i : ℕ;  x✝¹ : i ∈ range n;  j : ℕ;  x✝ : j ∈ range n
  --> ⊢ … = rs_c w s b (o + i) * rs_c w s b (o + j) * (∑ k ∈ range (eg_nc s b), (fun i k => rs_y s b (o + i) k * √(rs_w w s b k)) i k * (fun i k => rs_y s b (o + i) k * √(rs_w w s b k)) j k) ^ 2
  have e (k) (x y : ℝ) : x * √(rs_w w s b k.1) * (y * √(rs_w w s b k.1)) = wv w s b k * (x * y) := by
    rw [← Real.mul_self_sqrt (C.wv_pos hb w k).le, wv]; /-> ⊢ x * √(rs_w w s b ↑k) * (y * √(rs_w w s b ↑k)) = √(rs_w w s b ↑k) * √(rs_w w s b ↑k) * (x * y) -/ ring
  simp only [sum_range, e, yv, mul_mul_mul_comm (rs_c ..) (rs_y ..), mul_left_comm _ (rs_c .. * _), ← Finset.mul_sum, sq]

theorem Ctx.rest (hw : w < 3) : kk (wv w s b) (Pw w s b - lowr w s b 0 (eg_nI s b)) ≤ rs_rest w s b := by
  rw [rs_rest, rs_add_eq]
  --> ⊢ … ≤ sadd (rs_tail w s b) (rs_gram w s b (eg_nI s b) (rs_nX s b))
  refine le_of_eq_of_le (congrArg _ ?_) ((kk_add (C.wv_pos hb w · |>.le) _ _).le (C.tail hb hw) (C.gram hb).le)
  --> ⊢ Pw w s b - lowr w s b 0 (eg_nI s b) = Pw w s b - lowr w s b 0 (rs_nJ s b) + lowr w s b (eg_nI s b) (rs_nX s b)
  ext; simp [lowr, low, rs_nJ, sum_range_add]; ring

theorem Ctx.job (hi : i < rs_nJ s b) : rs_mode i s b = ∑ k, wv 0 s b k * Zv s b i k *
      (Zv s b i k - (if i < eg_nI s b then rs_c 2 s b i else 0) * yv s b i k) ∧ (i < eg_nI s b →
    (∑ k, wv 1 s b k * yv s b i k ^ 2) * ∑ k, wv 1 s b k * (Zv s b i k - rs_c 2 s b i * yv s b i k) ^ 2 ≤ rs_e s b i ∧
    ∀ h < cd_nT s, ∀ m < yg_S, BlockOk s b i h m (Ef s b i h m)) := by
  have h := (C.res.mode s C.ok.lt b hb i hi).2
  --> h : rs_mode i s b ≠ 1
  have e : rs_mode i s b = rs_job s b i := by rw [rs_mode, if_pos hi]
  delta rs_job at e
  extract_lets z1 zs1 N1 Z1 block c at e
  --> z1 zs1 : ℕ → ℝ;  N1 : ℕ → ℕ → ℕ → ℕ → ℝ;  Z1 : ℕ → ℝ;  block : ℕ → ℕ → ℕ → ℕ → ℕ → ℕ;  c : ℝ
  --> e : rs_mode i s b = if eg_nI s b ≤ i ∨ (∑ k ∈ range (eg_nc s b), rs_k s b k * rs_y s b i k ^ 2) * ∑ k ∈ range (eg_nc s b), rs_k s b k * (Z1 k - c * rs_y s b i k) ^ 2 ≤ rs_e s b i ∧ ∀ h < cd_nT s, ∀ m < yg_S, block h m (eg_nrow s (cd_r s h) m) (yg_np (cd_r s h) b m) (eg_na s h m) = 1 then ∑ k ∈ range (eg_nc s b), eg_Ac s b k * Z1 k * (Z1 k - c * rs_y s b i k) else 1
  have X : Exact s b (zz s b i) N1 Z1 := C.ok.real_run C.eng hb z1 (rs_job.val1 s b zs1) fun _ => rs_job.val1.eq_1 ..
  clear_value Z1 N1
  rw [show Zv s b i = _ from (congrArg _ (As_mulVec _)).trans (C.exact hb X)]
  --> ⊢ rs_mode i s b = ∑ k, wv 0 s b k * (fun k => Z1 ↑k) k * ((fun k => Z1 ↑k) k - …) ∧ (i < eg_nI s b → (∑ k, wv 1 s b k * yv s b i k ^ 2) * ∑ k, wv 1 s b k * ((fun k => Z1 ↑k) k - rs_c 2 s b i * yv s b i k) ^ 2 ≤ rs_e s b i ∧ …)
  obtain ⟨h, e⟩ := (eq_ite_iff.1 e).resolve_right (h ·.2)
  --> h : eg_nI s b ≤ i ∨ (∑ k ∈ range (eg_nc s b), rs_k s b k * rs_y s b i k ^ 2) * ∑ k ∈ range (eg_nc s b), rs_k s b k * (Z1 k - c * rs_y s b i k) ^ 2 ≤ rs_e s b i ∧ ∀ h < cd_nT s, ∀ m < yg_S, block h m (eg_nrow s (cd_r s h) m) (yg_np (cd_r s h) b m) (eg_na s h m) = 1
  --> e : rs_mode i s b = ∑ k ∈ range (eg_nc s b), eg_Ac s b k * Z1 k * (Z1 k - c * rs_y s b i k)
  rw [sum_range] at e
  --> e : rs_mode i s b = ∑ i_1, eg_Ac s b ↑i_1 * Z1 ↑i_1 * (Z1 ↑i_1 - c * rs_y s b i ↑i_1)
  refine ⟨e, fun lt => ?_⟩
  --> lt : i < eg_nI s b
  --> ⊢ (∑ k, wv 1 s b k * yv s b i k ^ 2) * ∑ k, wv 1 s b k * ((fun k => Z1 ↑k) k - rs_c 2 s b i * yv s b i k) ^ 2 ≤ rs_e s b i ∧ ∀ h < cd_nT s, ∀ m < yg_S, BlockOk s b i h m (Ef s b i h m)
  obtain ⟨h1, h2⟩ := h.resolve_left lt.not_ge
  --> h1 : (∑ k ∈ range (eg_nc s b), rs_k s b k * rs_y s b i k ^ 2) * ∑ k ∈ range (eg_nc s b), rs_k s b k * (Z1 k - c * rs_y s b i k) ^ 2 ≤ rs_e s b i
  --> h2 : ∀ h < cd_nT s, ∀ m < yg_S, block h m (eg_nrow s (cd_r s h) m) (yg_np (cd_r s h) b m) (eg_na s h m) = 1
  rw [sum_range, sum_range, show c = _ from if_pos lt] at h1
  --> h1 : (∑ i_1, rs_k s b ↑i_1 * rs_y s b i ↑i_1 ^ 2) * ∑ i_1, rs_k s b ↑i_1 * (Z1 ↑i_1 - rs_r s b i ^ 2 * rs_y s b i ↑i_1) ^ 2 ≤ rs_e s b i
  refine ⟨h1, fun h hh m hm => ?_⟩
  --> h : ℕ;  hh : h < cd_nT s;  m : ℕ;  hm : m < yg_S
  simpa only [BlockOk, Ef, sum_range, X.n h hh m hm _ (Fin.is_lt _) _ (Fin.is_lt _)] using of_ite_one (h2 h hh m hm)

theorem Ctx.resid : kk (wv 1 s b) (lowr 2 s b 0 (eg_nI s b) - lowr 1 s b 0 (eg_nI s b) * As s b * Gsec s b) ≤ rs_sec 3 s b := by
  simp only [rs_sec, Nat.reduceEqDiff, if_true, if_false]
  --> ⊢ … ≤ (∑ i ∈ range (eg_nI s b), √(rs_e s b i)) ^ 2
  refine le_of_eq_of_le (congrArg _ ?_) (kk_low_le (C.wv_pos hb 1 · |>.le) _ (yv s b)
    (fun i k => rs_c 2 s b i * yv s b i k - Zv s b i k) (rs_e s b) fun i hi => ?_)
  --> ⊢ lowr 2 s b 0 (eg_nI s b) - … = low (range (eg_nI s b)) (yv s b) fun i k => rs_c 2 s b i * yv s b i k - Zv s b i k
  · ext k l
    --> k l : Fin (eg_nc s b)
    --> ⊢ (lowr 2 s b 0 (eg_nI s b) - …) k l = low (range (eg_nI s b)) (yv s b) (fun i k => …) k l
    rw [mul_assoc, Matrix.sub_apply, ← transpose_apply (_ * _), transpose_mul, transpose_mul, C.G_transpose hb, As_transpose, Matrix.mul_apply]
    --> ⊢ lowr 2 s b 0 (eg_nI s b) k l - ∑ j, (Gsec s b * As s b) l j * (lowr 1 s b 0 (eg_nI s b))ᵀ j k = …
    simp only [lowr, low, of_apply, transpose_apply, zero_add, mul_sub, sum_sub_distrib, Zv, mulVec_mulVec, sub_right_inj]
    --> ⊢ ∑ x, (Gsec s b * As s b) l x * ∑ x_1 ∈ range (eg_nI s b), yv s b x_1 k * (rs_c 1 s b x_1 * yv s b x_1 x) = ∑ x ∈ range (eg_nI s b), yv s b x k * ((Gsec s b * As s b) *ᵥ yv s b x) l
    simp only [mulVec, dotProduct, Finset.mul_sum]
    --> ⊢ ∑ x, ∑ i ∈ range (eg_nI s b), (Gsec s b * As s b) l x * (yv s b i k * (rs_c 1 s b i * yv s b i x)) = ∑ x ∈ range (eg_nI s b), ∑ i, yv s b x k * ((Gsec s b * As s b) l i * yv s b x i)
    rw [sum_comm]; congr! 2; /-> a✝¹ : x✝¹ ∈ range (eg_nI s b);  a✝ : x✝ ∈ univ  ⊢ (Gsec s b * As s b) l x✝ * (yv s b x✝¹ k * (rs_c 1 s b x✝¹ * yv s b x✝¹ x✝)) = yv s b x✝¹ k * ((Gsec s b * As s b) l x✝ * yv s b x✝¹ x✝) -/ simp [rs_c, mul_left_comm]
  --> i : ℕ;  hi : i < eg_nI s b
  --> ⊢ (∑ k, wv 1 s b k * yv s b i k ^ 2) * ∑ k, wv 1 s b k * (rs_c 2 s b i * yv s b i k - Zv s b i k) ^ 2 ≤ rs_e s b i
  · simpa only [sub_sq_comm (Zv ..)] using ((C.job hb (Nat.lt_add_right _ hi)).2 hi).1

theorem Ctx.value : kk (wv 0 s b) (Pw 0 s b) - 2 * trace (As s b * Gsec s b * As s b * lowr 2 s b 0 (eg_nI s b))
    = rs_sec 5 s b + kk (wv 0 s b) (Pw 0 s b - lowr 0 s b 0 (rs_nJ s b)) := by
  have sym {M : Matrix (Fin (eg_nc s b)) _ ℝ} (h : Mᵀ = M) (u v) : u ⬝ᵥ M *ᵥ v = M *ᵥ u ⬝ᵥ v := by
    rw [dotProduct_mulVec, ← mulVec_transpose, h]
  have e : ∑ i ∈ range (rs_nJ s b), rs_mode i s b = trace (As s b * Pw 0 s b * As s b * lowr 0 s b 0 (rs_nJ s b))
      - trace (As s b * Gsec s b * As s b * lowr 2 s b 0 (eg_nI s b)) := by
    rw [trace_lowr, trace_lowr, show range (eg_nI s b) = {i ∈ range (rs_nJ s b) | i < eg_nI s b} by ext; simp [rs_nJ]; /-> ⊢ a✝ < eg_nI s b → a✝ < eg_nI s b + rs_nX s b -/ omega,
      sum_filter, ← sum_sub_distrib]
    --> ⊢ … = ∑ x ∈ range (rs_nJ s b), (rs_c 0 s b x * yv s b x ⬝ᵥ (As s b * Pw 0 s b * As s b) *ᵥ yv s b x - if x < eg_nI s b then rs_c 2 s b x * yv s b x ⬝ᵥ (As s b * Gsec s b * As s b) *ᵥ yv s b x else 0)
    refine sum_congr rfl fun i hi => ?_
    --> i : ℕ;  hi : i ∈ range (rs_nJ s b)
    --> ⊢ rs_mode i s b = rs_c 0 s b i * yv s b i ⬝ᵥ (As s b * Pw 0 s b * As s b) *ᵥ yv s b i - if i < eg_nI s b then rs_c 2 s b i * yv s b i ⬝ᵥ (As s b * Gsec s b * As s b) *ᵥ yv s b i else 0
    rw [(C.job hb (mem_range.1 hi)).1, Pw, if_neg (show 0 ≠ 2 by omega)]
    --> ⊢ ∑ k, wv 0 s b k * Zv s b i k * (Zv s b i k - (if i < eg_nI s b then rs_c 2 s b i else 0) * yv s b i k) = rs_c 0 s b i * yv s b i ⬝ᵥ (As s b * (Gsec s b * As s b * Gsec s b) * As s b) *ᵥ yv s b i - …
    simp only [← mulVec_mulVec, ← Zv.eq_1, sym As_transpose (yv s b i), sym (C.G_transpose hb)]
    --> ⊢ … = rs_c 0 s b i * Zv s b i ⬝ᵥ As s b *ᵥ Zv s b i - if i < eg_nI s b then rs_c 2 s b i * As s b *ᵥ yv s b i ⬝ᵥ Zv s b i else 0
    simp only [As_mulVec, dotProduct, wv_zero, show rs_c 0 s b i = 1 from rfl]
    --> ⊢ ∑ x, eg_Ac s b ↑x * Zv s b i x * (Zv s b i x - … * yv s b i x) = 1 * ∑ x, Zv s b i x * (eg_Ac s b ↑x * Zv s b i x) - if i < eg_nI s b then rs_c 2 s b i * ∑ x, eg_Ac s b ↑x * yv s b i x * Zv s b i x else 0
    split_ifs <;> simp only [sub_zero, Finset.mul_sum, ← sum_sub_distrib] <;> congr! 1 <;> ring
  rw [kk_sub, lowr_transpose, C.gram hb, ← As]
  --> ⊢ … = rs_sec 5 s b + (kk (wv 0 s b) (Pw 0 s b) - 2 * (As s b * Pw 0 s b * As s b * lowr 0 s b 0 (rs_nJ s b)).trace + rs_gram 0 s b 0 (rs_nJ s b))
  simp only [rs_sec, Nat.reduceEqDiff, if_false, e]
  --> ⊢ … = 2 * (… - (As s b * Gsec s b * As s b * lowr 2 s b 0 (eg_nI s b)).trace) - rs_gram 0 s b 0 (rs_nJ s b) + (kk (wv 0 s b) (Pw 0 s b) - 2 * (As s b * Pw 0 s b * As s b * lowr 0 s b 0 (rs_nJ s b)).trace + rs_gram 0 s b 0 (rs_nJ s b))
  ring

end
end Potts.Res
end

section -- Res.Form
/-! Baxter's numbers in matrix form. -/
namespace Potts.Res
noncomputable section
open Numerics Young Eng Matrix Finset

section
variable {S : Type} [Fintype S] [DecidableEq S] (B : Bdry S) (K : S → S → ℝ)
def YY := B.G K * diagonal B.A * B.G K
def colK (σ : S) (a : B.Ω) : ℝ := K σ (B.s a)
def ind (σ : S) (a : B.Ω) : ℝ := if B.s a = σ then 1 else 0

theorem mdm {ι κ ν : Type} [Fintype κ] [DecidableEq κ] (P : Matrix ι κ ℝ) (w : κ → ℝ) (Q : Matrix κ ν ℝ) (i j) :
    (P * diagonal w * Q) i j = ∑ k, P i k * w k * Q k j := by
  rw [Matrix.mul_apply]; /-> ⊢ ∑ j_1, (P * diagonal w) i j_1 * Q j_1 j = ∑ k, P i k * w k * Q k j -/ simp only [mul_diagonal]

theorem res1_gen : B.res1 K = ∑ a, ∑ c, B.w1 (a, c) * (∑ b, B.G K a b * B.F c b * B.A b ^ 2 - B.v1 (a, c)) ^ 2 := by
  simp only [Bdry.res1, resid, Two.sum_mul_v1]
  --> ⊢ ∑ x, B.w1 x * (∑ a, B.k1 K x (a, a) * B.w1 (a, a) * B.A a ^ 2 - B.v1 x) ^ 2 = …
  simp only [Fintype.sum_prod_type, Bdry.k1, Bdry.w1, if_true, mul_one]

variable {K} (hK : IsKer K)
include hK

theorem G_tr : (B.G K)ᵀ = B.G K := (Two.G_psd B hK).1
theorem G_sym (a b) : B.G K a b = B.G K b a := congrFun₂ (G_tr B hK) b a
theorem YY_tr : (YY B K)ᵀ = YY B K := by simp [YY, G_tr B hK, mul_assoc]

theorem y22_form : B.y22 K = kk B.A (YY B K) := by
  have h (a) := (B.A_pos a).le
  --> h : ∀ (a : B.Ω), 0 ≤ B.A a
  rw [kk_tr, YY_tr B hK, Bdry.y22, show chan B.A (B.G K) = dsq B.A * B.G K * dsq B.A by ext; simp [chan, dsq], YY, ← dsq_mul h]
  --> ⊢ ((dsq B.A * B.G K * dsq B.A) ^ 4).trace = (dsq B.A * dsq B.A * (B.G K * (dsq B.A * dsq B.A) * B.G K) * (dsq B.A * dsq B.A) * (B.G K * (dsq B.A * dsq B.A) * B.G K)).trace
  simp only [pow_succ, pow_zero, one_mul, ← mul_assoc]
  --> ⊢ (dsq B.A * B.G K * dsq B.A * dsq B.A * B.G K * dsq B.A * dsq B.A * B.G K * dsq B.A * dsq B.A * B.G K * dsq B.A).trace = (dsq B.A * dsq B.A * B.G K * dsq B.A * dsq B.A * B.G K * dsq B.A * dsq B.A * B.G K * dsq B.A * dsq B.A * B.G K).trace
  rw [trace_mul_comm]; /-> ⊢ (dsq B.A * (… * B.G K)).trace = … -/ simp only [mul_assoc]

theorem y12_form : B.y12 K = trace (diagonal B.A * B.G K * diagonal B.A * (diagonal B.A * B.F * diagonal B.A)) := by
  rw [Bdry.y12, Fintype.sum_prod_type]
  --> ⊢ ∑ x, ∑ y, B.w2 K (x, y) * B.v2 (x, y) ^ 2 = …
  refine sum_congr rfl fun a _ => sum_congr rfl fun b _ => ?_
  --> a : B.Ω;  x✝¹ : a ∈ univ;  b : B.Ω;  x✝ : b ∈ univ
  --> ⊢ B.w2 K (a, b) * B.v2 (a, b) ^ 2 = (fun j => (diagonal B.A * B.G K * diagonal B.A) a j) b * (fun j => (diagonal B.A * B.F * diagonal B.A) j a) b
  simp [Bdry.w2, Bdry.v2, Bdry.G, Two.F_symm B b]; /-> ⊢ K (B.s a) (B.s b) * (B.A a * B.F a b * B.A b) ^ 2 = B.A a * (K (B.s a) (B.s b) * B.F a b) * B.A b * (B.A b * B.F a b * B.A a) -/ ring

theorem y12_form' : B.y12 K - B.y11 = ∑ a, ((∑ b, B.G K a b * B.F a b * B.A b ^ 2) - B.A a ^ 2) * B.A a ^ 2 := by
  simp only [Bdry.y12, Bdry.y11, Fintype.sum_prod_type, sub_mul, sum_sub_distrib, Finset.sum_mul, ← pow_add]
  --> ⊢ ∑ x, ∑ y, B.w2 K (x, y) * B.v2 (x, y) ^ 2 - ∑ a, B.A a ^ 4 = ∑ x, ∑ i, B.G K x i * B.F x i * B.A i ^ 2 * B.A x ^ 2 - ∑ x, B.A x ^ (2 + 2)
  congr! 3; simp [Bdry.w2, Bdry.v2, Bdry.G]; /-> x✝¹ : B.Ω;  a✝¹ : x✝¹ ∈ univ;  x✝ : B.Ω;  a✝ : x✝ ∈ univ  ⊢ K (B.s x✝¹) (B.s x✝) * (B.A x✝¹ * B.F x✝¹ x✝ * B.A x✝) ^ 2 = K (B.s x✝¹) (B.s x✝) * B.F x✝¹ x✝ * B.F x✝¹ x✝ * B.A x✝ ^ 2 * B.A x✝¹ ^ 2 -/ ring

theorem res2_form : B.res2 K = kn (fun a b => K (B.s a) (B.s b)) (YY B K * diagonal B.A * B.G K - diagonal B.A * B.F * diagonal B.A) := by
  simp only [Bdry.res2, resid, Fintype.sum_prod_type, kn, Matrix.sub_apply, mul_diagonal, diagonal_mul, YY, mdm, Finset.sum_mul]
  --> ⊢ ∑ x, ∑ y, B.w2 K (x, y) * (∑ x_1, ∑ y_1, B.k2 K (x, y) (x_1, y_1) * B.w2 K (x_1, y_1) * B.v2 (x_1, y_1) - B.v2 (x, y)) ^ 2 = ∑ x, ∑ x_1, K (B.s x) (B.s x_1) * (∑ x_2, ∑ i, B.G K x i * B.A i * B.G K i x_2 * B.A x_2 * B.G K x_2 x_1 - B.A x * B.F x x_1 * B.A x_1) ^ 2
  congr! 5 with a _ b _
  --> a : B.Ω;  a✝¹ : a ∈ univ;  b : B.Ω;  a✝ : b ∈ univ
  --> ⊢ ∑ x, ∑ y, B.k2 K (a, b) (x, y) * B.w2 K (x, y) * B.v2 (x, y) = ∑ x, ∑ i, B.G K a i * B.A i * B.G K i x * B.A x * B.G K x b
  rw [sum_comm]; congr! 2
  --> a✝¹ : x✝¹ ∈ univ;  a✝ : x✝ ∈ univ
  --> ⊢ B.k2 K (a, b) (x✝, x✝¹) * B.w2 K (x✝, x✝¹) * B.v2 (x✝, x✝¹) = B.G K a x✝ * B.A x✝ * B.G K x✝ x✝¹ * B.A x✝¹ * B.G K x✝¹ b
  rw [Bdry.k2, G_sym B hK b]; simp only [Bdry.w2, Bdry.v2, Bdry.G, of_apply]; /-> ⊢ K (B.s a) (B.s x✝) * B.F a x✝ * (K (B.s x✝¹) (B.s b) * B.F x✝¹ b) * K (B.s x✝) (B.s x✝¹) * (B.A x✝ * B.F x✝ x✝¹ * B.A x✝¹) = K (B.s a) (B.s x✝) * B.F a x✝ * B.A x✝ * (K (B.s x✝) (B.s x✝¹) * B.F x✝ x✝¹) * B.A x✝¹ * (K (B.s x✝¹) (B.s b) * B.F x✝¹ b) -/ ring

theorem res3_form : B.res3 K = ∑ σ, kk (colK B K σ) (YY B K * diagonal (colK B K σ) * (YY B K)ᵀ
    - diagonal B.A * B.F * diagonal (ind B σ) * (diagonal B.A * B.F)ᵀ) := by
  simp only [Bdry.res3, resid, Two.sum_mul_v3]
  --> ⊢ ∑ x, B.w3 K x * (∑ c, ∑ p, B.k3 K x (B.s c, p) * B.w3 K (B.s c, p) * (B.A p.1 * B.F c p.1 * (B.A p.2 * B.F c p.2)) - B.v3 x) ^ 2 = …
  simp only [Fintype.sum_prod_type, kk, kn, Matrix.sub_apply, transpose_apply, diagonal_mul, YY, mdm]
  congr! 6 with σ _ a _ b _
  --> σ : S;  a✝² : σ ∈ univ;  a : B.Ω;  a✝¹ : a ∈ univ;  b : B.Ω;  a✝ : b ∈ univ
  --> ⊢ ∑ x, ∑ x_1, ∑ x_2, B.k3 K (σ, a, b) (B.s x, x_1, x_2) * B.w3 K (B.s x, x_1, x_2) * (B.A x_1 * B.F x x_1 * (B.A x_2 * B.F x x_2)) = ∑ x, (∑ k, B.G K a k * B.A k * B.G K k x) * colK B K σ x * ∑ k, B.G K b k * B.A k * B.G K k x
  · simp only [Finset.sum_mul]; simp only [Finset.mul_sum]
    --> ⊢ … = ∑ x, ∑ x_1, ∑ i, B.G K a x_1 * B.A x_1 * B.G K x_1 x * colK B K σ x * (B.G K b i * B.A i * B.G K i x)
    congr! 3 with c
    --> c : B.Ω;  a✝² : c ∈ univ;  a✝¹ : x✝¹ ∈ univ;  a✝ : x✝ ∈ univ
    --> ⊢ B.k3 K (σ, a, b) (B.s c, x✝¹, x✝) * B.w3 K (B.s c, x✝¹, x✝) * (B.A x✝¹ * B.F c x✝¹ * (B.A x✝ * B.F c x✝)) = B.G K a x✝¹ * B.A x✝¹ * B.G K x✝¹ c * colK B K σ c * (B.G K b x✝ * B.A x✝ * B.G K x✝ c)
    simp only [Bdry.k3, Bdry.k2, Bdry.w3, Bdry.G, of_apply, colK, hK.symm (B.s c), Two.F_symm B c]; /-> ⊢ K σ (B.s c) * (K (B.s a) (B.s x✝¹) * B.F a x✝¹ * (K (B.s b) (B.s x✝) * B.F b x✝)) * (K (B.s x✝¹) (B.s c) * K (B.s x✝) (B.s c)) * (B.A x✝¹ * B.F x✝¹ c * (B.A x✝ * B.F x✝ c)) = K (B.s a) (B.s x✝¹) * B.F a x✝¹ * B.A x✝¹ * (K (B.s x✝¹) (B.s c) * B.F x✝¹ c) * K σ (B.s c) * (K (B.s b) (B.s x✝) * B.F b x✝ * B.A x✝ * (K (B.s x✝) (B.s c) * B.F x✝ c)) -/ ring
  --> σ : S;  a✝² : σ ∈ univ;  a : B.Ω;  a✝¹ : a ∈ univ;  b : B.Ω;  a✝ : b ∈ univ
  --> ⊢ B.v3 (σ, a, b) = ∑ x, B.A a * B.F a x * ind B σ x * (B.A b * B.F b x)
  · simp [Bdry.v3, ind]
end

variable {s : ℕ} {K : Sig s → Sig s → ℝ}

def BB (σ : Sig s) : Matrix (Om s) (Fib s σ.1) ℝ := .of fun a c => (bdry s).A a * (bdry s).F a ⟨σ, c⟩
def AA (σ : Sig s) := diagonal fun c : Fib s σ.1 => (bdry s).A ⟨σ, c⟩ ^ 2
def R1 (K : Sig s → Sig s → ℝ) (σ : Sig s) := (BB σ)ᵀ * diagonal (colK (bdry s) K σ) * BB σ - AA σ

theorem BB_eq (σ : Sig s) : BB σ = diagonal (bdry s).A * ((bdry s).fᵀ * floc s σ) := by
  ext; rw [diagonal_mul]; /-> i✝ : Om s;  j✝ : Fib s ↑σ.fst  ⊢ BB σ i✝ j✝ = (bdry s).A i✝ * ((bdry s).fᵀ * floc s σ) i✝ j✝ -/ rfl

theorem BB_mul (σ : Sig s) : diagonal (bdry s).A * (bdry s).F * diagonal (ind (bdry s) σ) * (diagonal (bdry s).A * (bdry s).F)ᵀ
    = BB σ * (BB σ)ᵀ := by
  ext a b
  --> a b : (bdry s).Ω  ⊢ (… * (diagonal (bdry s).A * (bdry s).F)ᵀ) a b = (BB σ * (BB σ)ᵀ) a b
  rw [mdm, Fintype.sum_sigma, Fintype.sum_eq_single σ fun τ h => by simp [ind, h]]
  --> ⊢ ∑ y, (diagonal (bdry s).A * (bdry s).F) a ⟨σ, y⟩ * ind (bdry s) σ ⟨σ, y⟩ * (diagonal (bdry s).A * (bdry s).F)ᵀ ⟨σ, y⟩ b = (BB σ * (BB σ)ᵀ) a b
  simp only [transpose_apply, diagonal_mul, ind, if_true, mul_one]; /-> ⊢ ∑ x, onOm s (eg_A s) a * (bdry s).F a ⟨σ, x⟩ * (onOm s (eg_A s) b * (bdry s).F b ⟨σ, x⟩) = (BB σ * (BB σ)ᵀ) a b -/ rfl

theorem R1_apply (σ : Sig s) (c e) : R1 K σ c e
    = ∑ b, (bdry s).G K ⟨σ, c⟩ b * (bdry s).F ⟨σ, e⟩ b * (bdry s).A b ^ 2 - (bdry s).v1 (⟨σ, c⟩, ⟨σ, e⟩) := by
  rw [R1, Matrix.sub_apply, mdm]
  --> ⊢ ∑ k, (BB σ)ᵀ c k * colK (bdry s) K σ k * BB σ k e - AA σ c e = …
  refine congrArg₂ _ (sum_congr rfl fun b _ => ?_) (by simp [AA, Bdry.v1, diagonal_apply])
  --> b : Om s;  x✝ : b ∈ univ
  --> ⊢ (BB σ)ᵀ c b * colK (bdry s) K σ b * BB σ b e = (bdry s).G K ⟨σ, c⟩ b * (bdry s).F ⟨σ, e⟩ b * (bdry s).A b ^ 2
  simp only [BB, transpose_apply, of_apply, colK, Bdry.G, Two.F_symm (bdry s) b]; /-> ⊢ onOm s (eg_A s) b * (bdry s).F ⟨σ, c⟩ b * K σ b.fst * (onOm s (eg_A s) b * (bdry s).F ⟨σ, e⟩ b) = K σ b.fst * (bdry s).F ⟨σ, c⟩ b * (bdry s).F ⟨σ, e⟩ b * onOm s (eg_A s) b ^ 2 -/ ring

theorem res1_form (hK : IsKer K) : (bdry s).res1 K = ∑ σ, fro (R1 K σ) := by
  rw [res1_gen, Fintype.sum_sigma]
  --> ⊢ ∑ x, ∑ y, ∑ c, (bdry s).w1 (⟨x, y⟩, c) * (∑ b, (bdry s).G K ⟨x, y⟩ b * (bdry s).F c b * (bdry s).A b ^ 2 - (bdry s).v1 (⟨x, y⟩, c)) ^ 2 = ∑ σ, fro (R1 K σ)
  refine sum_congr rfl fun σ _ => sum_congr rfl fun c _ => ?_
  --> σ : Sig s;  x✝¹ : σ ∈ univ;  c : Fib s ↑σ.fst;  x✝ : c ∈ univ
  --> ⊢ ∑ c_1, (bdry s).w1 (⟨σ, c⟩, c_1) * (∑ b, (bdry s).G K ⟨σ, c⟩ b * (bdry s).F c_1 b * (bdry s).A b ^ 2 - (bdry s).v1 (⟨σ, c⟩, c_1)) ^ 2 = ∑ j, R1 K σ c j ^ 2
  rw [Fintype.sum_sigma, Fintype.sum_eq_single σ fun τ h => by simp [Bdry.w1, h.symm]]
  --> ⊢ ∑ y, (bdry s).w1 (⟨σ, c⟩, ⟨σ, y⟩) * (∑ b, (bdry s).G K ⟨σ, c⟩ b * (bdry s).F ⟨σ, y⟩ b * (bdry s).A b ^ 2 - (bdry s).v1 (⟨σ, c⟩, ⟨σ, y⟩)) ^ 2 = ∑ j, R1 K σ c j ^ 2
  simp only [R1_apply, Bdry.w1, Bdry.k1, if_true, mul_one, one_mul]

theorem d1_form (hK : IsKer K) : (bdry s).y12 K - (bdry s).y11 = ∑ σ, trace (R1 K σ * AA σ) := by
  rw [y12_form' _ hK, Fintype.sum_sigma]
  --> ⊢ ∑ x, ∑ y, (∑ b, (bdry s).G K ⟨x, y⟩ b * (bdry s).F ⟨x, y⟩ b * (bdry s).A b ^ 2 - (bdry s).A ⟨x, y⟩ ^ 2) * (bdry s).A ⟨x, y⟩ ^ 2 = ∑ σ, (R1 K σ * AA σ).trace
  simp only [trace, Matrix.diag, AA, mul_diagonal, R1_apply, Bdry.v1, if_true]

theorem y11_form : ∑ σ : Sig s, fro (AA σ) = (bdry s).y11 := by
  rw [Bdry.y11, Fintype.sum_sigma (ι := Sig s)]
  --> ⊢ ∑ σ, fro (AA σ) = ∑ x, ∑ y, (bdry s).A ⟨x, y⟩ ^ 4
  simp [fro_eq, AA, ← pow_add]

theorem cross_form (hK : IsKer K) (M : Matrix (Om s) (Om s) ℝ) :
    ∑ σ, fro (dsq (colK (bdry s) K σ) * (M * diagonal (colK (bdry s) K σ) * BB σ))
      = kn (fun a b => K a.1 b.1) (M * diagonal (bdry s).A * (bdry s).G K) := by
  rw [kn, sum_comm, Fintype.sum_sigma (ι := Sig s)]
  --> ⊢ … = ∑ x, ∑ y, ∑ x_1, K x_1.fst ⟨x, y⟩.fst * … x_1 ⟨x, y⟩ ^ 2
  refine sum_congr rfl fun σ _ => sum_comm.trans ?_
  --> σ : Sig s;  x✝ : σ ∈ univ  ⊢ ∑ y, ∑ x, … x y ^ 2 = ∑ y, ∑ x, K x.fst ⟨σ, y⟩.fst * … x ⟨σ, y⟩ ^ 2
  simp only [dsq, diagonal_mul, mul_pow, colK, Real.sq_sqrt (hK.nonneg _ _), mdm, BB, Bdry.G, of_apply, hK.symm σ]
  --> ⊢ ∑ x, ∑ x_1, K x_1.fst σ * (∑ k, M x_1 k * K k.fst σ * (onOm s (eg_A s) k * (bdry s).F k ⟨σ, x⟩)) ^ 2 = ∑ x, ∑ x_1, K x_1.fst σ * (∑ k, M x_1 k * onOm s (eg_A s) k * (K k.fst σ * (bdry s).F k ⟨σ, x⟩)) ^ 2
  congr! 5; /-> x✝² : Fib s ↑σ.fst;  a✝² : x✝² ∈ univ;  x✝¹ : Om s;  a✝¹ : x✝¹ ∈ univ;  x✝ : Om s;  a✝ : x✝ ∈ univ  ⊢ M x✝¹ x✝ * K x✝.fst σ * (onOm s (eg_A s) x✝ * (bdry s).F x✝ ⟨σ, x✝²⟩) = M x✝¹ x✝ * onOm s (eg_A s) x✝ * (K x✝.fst σ * (bdry s).F x✝ ⟨σ, x✝²⟩) -/ ring

/-- From sectors to `Ω`. -/
def up (X : ∀ b, Matrix (Fin (eg_nc s b)) (Fin (eg_nc s b)) ℝ) := (Phi s)ᵀ * blk (cd_q s) X * Phi s

variable (X Y : ∀ b, Matrix (Fin (eg_nc s b)) (Fin (eg_nc s b)) ℝ)

theorem up_sub : up X - up Y = up fun b => X b - Y b := by
  simp only [up, ← blk_sub, Matrix.mul_sub, Matrix.sub_mul]

theorem up_transpose : (up X)ᵀ = up fun b => (X b)ᵀ := by
  simp only [up, transpose_mul, transpose_transpose, blk_transpose, Matrix.mul_assoc]

variable {X Y} (H : Eng.Ok s)
include H

theorem up_mul : up X * up Y = up fun b => X b * Y b := by
  simp only [up, ← blk_mul, Matrix.mul_assoc]
  --> ⊢ (Phi s)ᵀ * (blk (cd_q s) X * (Phi s * ((Phi s)ᵀ * (blk (cd_q s) Y * Phi s)))) = (Phi s)ᵀ * (blk (cd_q s) X * (blk (cd_q s) Y * Phi s))
  rw [← Matrix.mul_assoc (Phi s), H.orth_Phi.1, Matrix.one_mul]

theorem trace_up : trace (up X) = ∑ b ∈ range yg_S, yg_dim (cd_q s) b * trace (X b) := by
  rw [up, trace_mul_cycle, H.orth_Phi.1, one_mul]; /-> ⊢ (blk (cd_q s) X).trace = ∑ b ∈ range yg_S, ↑(yg_dim (cd_q s) b) * (X b).trace -/ exact H.trace_blk (r := 0) (by omega) X

theorem fro_up : fro (up X) = ∑ b ∈ range yg_S, yg_dim (cd_q s) b * fro (X b) := by
  simp only [fro_eq, up_transpose, up_mul H, trace_up H]

theorem diag_up (g) : diagonal (onOm s g) = up fun b => diagonal fun k => onK s g b k := H.diagonal_eq g

theorem kk_up (g) : kk (onOm s g) (up X) = ∑ b ∈ range yg_S, yg_dim (cd_q s) b * kk (fun k => onK s g b k.1) (X b) := by
  simp only [kk_tr, diag_up H, up_transpose, up_mul H, trace_up H]

theorem sum_fro_blk {c c' : ℕ → ℕ → ℕ} (X : ∀ h m, Matrix (Fin (c h m)) (Fin (c' h m)) ℝ) :
    ∑ σ : Sig s, fro (blk (cd_q s - cd_r s σ.1) (X σ.1)) = ∑ h ∈ range (cd_nT s), ∑ m ∈ range yg_S, eg_mult s h m * fro (X h m) := by
  simp only [fro_eq, blk_transpose, blk_mul]
  --> ⊢ ∑ x, (blk (cd_q s - cd_r s ↑x.fst) fun m => X (↑x.fst) m * (X (↑x.fst) m)ᵀ).trace = ∑ x ∈ range (cd_nT s), ∑ x_1 ∈ range yg_S, ↑(eg_mult s x x_1) * (X x x_1 * (X x x_1)ᵀ).trace
  exact H.sum_trace_blk fun h m => X h m * (X h m)ᵀ

end
end Potts.Res
end

section -- Res.Point
/-! The pointwise matrices `N = y K_σ yᵀ = g gᵀ + E`. -/
namespace Potts.Res
noncomputable section
open Numerics Young Eng Matrix Finset

section
variable (s h m : ℕ)
def yM := blk (cd_q s) (fun b => mat (eg_nI s b) (eg_nc s b) (rs_y s b)) * Phi s
def Rd := diagonal fun x : Rows s => rs_r s x.1 x.2.1
def gb := mat (eg_nrow s (cd_r s h) m) (eg_na s h m) (rs_g s h m)
def Nf (x y : ℕ) : ℝ := NN s (eg_rowa s (cd_r s h) m y) (zz s (eg_rowa s (cd_r s h) m y) (eg_rowi s (cd_r s h) m y))
  h m x (eg_rowj s (cd_r s h) m y) / rs_rx s h m x
def Nb := mat (eg_nrow s (cd_r s h) m) (eg_nrow s (cd_r s h) m) (Nf s h m)
def Eb := Nb s h m - gb s h m * (gb s h m)ᵀ
end

variable {s h m : ℕ} {K : Sig s → Sig s → ℝ}

abbrev Pt (σ : Sig s) := Loc (cd_q s - cd_r s σ.1) (eg_nrow s (cd_r s σ.1))
def gl (σ : Sig s) := rotI s σ * blk (cd_q s - cd_r s σ.1) (gb s σ.1)
def Nl (K : Sig s → Sig s → ℝ) (σ : Sig s) := yM s * diagonal (colK (bdry s) (dKd K) σ) * (yM s)ᵀ

theorem le_loc {w : ℕ} {x : ℕ → ℕ → ℝ} (hx : ∀ h < cd_nT s, ∀ m < yg_S, x h m ≤ rs_blk w s h m) :
    ∑ h ∈ range (cd_nT s), ∑ m ∈ range yg_S, eg_mult s h m * x h m ≤ rs_loc w s := by
  unfold rs_loc; gcongr with h hh m hm; /-> h : ℕ;  hh : h ∈ range (cd_nT s);  m : ℕ;  hm : m ∈ range yg_S  ⊢ x h m ≤ rs_blk w s h m -/ exact hx h (mem_range.1 hh) m (mem_range.1 hm)

variable (C : Ctx s K)
include C

theorem Ctx.r_ne (x : Rows s) : rs_r s x.1 x.2.1 ≠ 0 := (C.res.mode s C.ok.lt _ x.1.2 _ (Nat.lt_add_right _ x.2.1.2)).1.ne'

theorem Ctx.yM_apply (x ω) : yM s x ω = (bdry s).f x ω * (bdry s).A ω / rs_r s x.1 x.2.1 := by
  obtain ⟨σ, m, al, u⟩ := ω
  --> σ : Sig s;  m : Fin yg_S;  al : Fin (eg_na s ↑σ.fst ↑m);  u : Tab (cd_q s - cd_r s ↑σ.fst) ↑m
  --> ⊢ yM s x ⟨σ, ⟨m, (al, u)⟩⟩ = (bdry s).f x ⟨σ, ⟨m, (al, u)⟩⟩ * (bdry s).A ⟨σ, ⟨m, (al, u)⟩⟩ / rs_r s ↑x.fst ↑x.snd.1
  rw [C.ok.f_eq]
  --> ⊢ yM s x ⟨σ, ⟨m, (al, u)⟩⟩ = ((blk (cd_q s) fun a => mat (eg_nI s a) (eg_nc s a) (eg_fc s a)) * Phi s) x ⟨σ, ⟨m, (al, u)⟩⟩ * (bdry s).A ⟨σ, ⟨m, (al, u)⟩⟩ / rs_r s ↑x.fst ↑x.snd.1
  simp only [yM, C.ok.blk_mul_Phi, of_apply, lift_apply, Finset.sum_mul, sum_div, rs_y, if_pos x.2.1.2]
  refine sum_congr rfl fun j _ => ?_
  --> j : Fin (yg_np (cd_r s ↑σ.fst) ↑x.fst ↑m);  x✝ : j ∈ univ
  --> ⊢ rot s σ (↑x.fst) x.snd.2 ⟨m, (j, u)⟩ * (eg_sc s ↑x.fst ↑σ.fst ↑m * (eg_fc s (↑x.fst) (↑x.snd.1) (eg_k s ↑x.fst ↑σ.fst ↑m ↑j + ↑al) * eg_Ac s (↑x.fst) (eg_k s ↑x.fst ↑σ.fst ↑m ↑j + ↑al) / rs_r s ↑x.fst ↑x.snd.1)) = rot s σ (↑x.fst) x.snd.2 ⟨m, (j, u)⟩ * (eg_sc s ↑x.fst ↑σ.fst ↑m * eg_fc s (↑x.fst) (↑x.snd.1) (eg_k s ↑x.fst ↑σ.fst ↑m ↑j + ↑al)) * onOm s (eg_A s) ⟨σ, ⟨m, (al, u)⟩⟩ / rs_r s ↑x.fst ↑x.snd.1
  simp only [eg_Ac, onOm, C.ok.coord_dec x.1.2 σ.1.2 m.2 j.2 al.2]; /-> ⊢ … * (eg_sc s ↑x.fst ↑σ.fst ↑m * (… * eg_A s ↑σ.fst ↑m ↑al / rs_r s ↑x.fst ↑x.snd.1)) = … * eg_A s ↑σ.fst ↑m ↑al / rs_r s ↑x.fst ↑x.snd.1 -/ ring

theorem Ctx.zz_apply (x : Rows s) (ω) : lift s x.1 (zz s x.1 x.2.1) x.2.2 ω = yM s x ω * (bdry s).A ω := by
  obtain ⟨σ, m, al, u⟩ := ω
  --> σ : Sig s;  m : Fin yg_S;  al : Fin (eg_na s ↑σ.fst ↑m);  u : Tab (cd_q s - cd_r s ↑σ.fst) ↑m
  --> ⊢ lift s (↑x.fst) (zz s ↑x.fst ↑x.snd.1) x.snd.2 ⟨σ, ⟨m, (al, u)⟩⟩ = yM s x ⟨σ, ⟨m, (al, u)⟩⟩ * (bdry s).A ⟨σ, ⟨m, (al, u)⟩⟩
  simp only [yM, C.ok.blk_mul_Phi, of_apply, lift_apply, Finset.sum_mul, zz]
  --> ⊢ ∑ j, rot s σ (↑x.fst) x.snd.2 ⟨m, (j, u)⟩ * (eg_sc s ↑x.fst ↑σ.fst ↑m * (eg_Ac s (↑x.fst) (eg_k s ↑x.fst ↑σ.fst ↑m ↑j + ↑al) * rs_y s (↑x.fst) (↑x.snd.1) (eg_k s ↑x.fst ↑σ.fst ↑m ↑j + ↑al))) = ∑ i, rot s σ (↑x.fst) x.snd.2 ⟨m, (i, u)⟩ * (eg_sc s ↑x.fst ↑σ.fst ↑m * rs_y s (↑x.fst) (↑x.snd.1) (eg_k s ↑x.fst ↑σ.fst ↑m ↑i + ↑al)) * onOm s (eg_A s) ⟨σ, ⟨m, (al, u)⟩⟩
  refine sum_congr rfl fun j _ => ?_
  --> j : Fin (yg_np (cd_r s ↑σ.fst) ↑x.fst ↑m);  x✝ : j ∈ univ
  --> ⊢ … = rot s σ (↑x.fst) x.snd.2 ⟨m, (j, u)⟩ * (eg_sc s ↑x.fst ↑σ.fst ↑m * rs_y s (↑x.fst) (↑x.snd.1) (eg_k s ↑x.fst ↑σ.fst ↑m ↑j + ↑al)) * onOm s (eg_A s) ⟨σ, ⟨m, (al, u)⟩⟩
  simp only [eg_Ac, onOm, C.ok.coord_dec x.1.2 σ.1.2 m.2 j.2 al.2]; /-> ⊢ … * (eg_sc s ↑x.fst ↑σ.fst ↑m * (eg_A s ↑σ.fst ↑m ↑al * …)) = … * eg_A s ↑σ.fst ↑m ↑al -/ ring

theorem Ctx.gl_apply (σ : Sig s) (x c) : gl σ x c = rs_r s x.1 x.2.1 * floc s σ x c := by
  obtain ⟨m, al, u⟩ := c
  --> m : Fin yg_S;  al : Fin (eg_na s ↑σ.fst ↑m);  u : Tab (cd_q s - cd_r s ↑σ.fst) ↑m
  --> ⊢ gl σ x ⟨m, (al, u)⟩ = rs_r s ↑x.fst ↑x.snd.1 * floc s σ x ⟨m, (al, u)⟩
  unfold gl floc gb fblk
  --> ⊢ (rotI s σ * blk (cd_q s - cd_r s ↑σ.fst) fun m => mat (eg_nrow s (cd_r s ↑σ.fst) m) (eg_na s (↑σ.fst) m) (rs_g s (↑σ.fst) m)) x ⟨m, (al, u)⟩ = rs_r s ↑x.fst ↑x.snd.1 * (rotI s σ * blk (cd_q s - cd_r s ↑σ.fst) fun m => mat (eg_nrow s (cd_r s ↑σ.fst) m) (eg_na s (↑σ.fst) m) (eg_f s (↑σ.fst) m)) x ⟨m, (al, u)⟩
  simp only [C.ok.rotI_blk, mul_blk_apply (M := rot _ _ _), Finset.mul_sum, mat_apply]
  --> ⊢ ∑ i, rot s σ (↑x.fst) x.snd.2 ⟨m, (i, u)⟩ * rs_g s (↑σ.fst) (↑m) (eg_row s (cd_r s ↑σ.fst) ↑m ↑x.fst ↑i ↑x.snd.1) ↑al = ∑ i, rs_r s ↑x.fst ↑x.snd.1 * (rot s σ (↑x.fst) x.snd.2 ⟨m, (i, u)⟩ * eg_f s (↑σ.fst) (↑m) (eg_row s (cd_r s ↑σ.fst) ↑m ↑x.fst ↑i ↑x.snd.1) ↑al)
  refine sum_congr rfl fun j _ => ?_
  --> j : Fin (yg_np (cd_r s ↑σ.fst) ↑x.fst ↑m);  x✝ : j ∈ univ
  --> ⊢ rot s σ (↑x.fst) x.snd.2 ⟨m, (j, u)⟩ * rs_g s (↑σ.fst) (↑m) (eg_row s (cd_r s ↑σ.fst) ↑m ↑x.fst ↑j ↑x.snd.1) ↑al = rs_r s ↑x.fst ↑x.snd.1 * (rot s σ (↑x.fst) x.snd.2 ⟨m, (j, u)⟩ * eg_f s (↑σ.fst) (↑m) (eg_row s (cd_r s ↑σ.fst) ↑m ↑x.fst ↑j ↑x.snd.1) ↑al)
  simp only [rs_g, rs_rx, C.ok.row_dec (C.ok.arT σ.1.2) m.2 x.1.2 j.2 x.2.1.2]; /-> ⊢ … * (rs_r s ↑x.fst ↑x.snd.1 * …) = rs_r s ↑x.fst ↑x.snd.1 * (rot s σ (↑x.fst) x.snd.2 ⟨m, (j, u)⟩ * eg_f s (↑σ.fst) (↑m) (eg_row s (cd_r s ↑σ.fst) ↑m ↑x.fst ↑j ↑x.snd.1) ↑al) -/ ring

theorem Ctx.BB_eq (σ : Sig s) : BB σ = (yM s)ᵀ * gl σ := by
  ext a c
  --> a : Om s;  c : Fib s ↑σ.fst  ⊢ BB σ a c = ((yM s)ᵀ * gl σ) a c
  rw [Res.BB_eq, diagonal_mul, Matrix.mul_apply, Matrix.mul_apply, Finset.mul_sum]
  --> ⊢ ∑ i, (bdry s).A a * ((bdry s).fᵀ a i * floc s σ i c) = ∑ j, (yM s)ᵀ a j * gl σ j c
  refine sum_congr rfl fun x _ => ?_
  --> x : (bdry s).I;  x✝ : x ∈ univ
  --> ⊢ (bdry s).A a * ((bdry s).fᵀ a x * floc s σ x c) = (yM s)ᵀ a x * gl σ x c
  have := C.r_ne x
  --> this : rs_r s ↑x.fst ↑x.snd.1 ≠ 0
  rw [transpose_apply, transpose_apply, C.yM_apply, C.gl_apply]; /-> ⊢ (bdry s).A a * ((bdry s).f x a * floc s σ x c) = (bdry s).f x a * (bdry s).A a / rs_r s ↑x.fst ↑x.snd.1 * (rs_r s ↑x.fst ↑x.snd.1 * floc s σ x c) -/ field_simp

theorem Ctx.Nl_eq (σ : Sig s) : Nl K σ = rotI s σ * blk (cd_q s - cd_r s σ.1) (Nb s σ.1) * (rotI s σ)ᵀ := by
  ext x y
  --> x y : Loc (cd_q s) (eg_nI s)
  --> ⊢ Nl K σ x y = (rotI s σ * blk (cd_q s - cd_r s ↑σ.fst) (Nb s ↑σ.fst) * (rotI s σ)ᵀ) x y
  have e := congrArg (fun M => ((rs_r s x.1 x.2.1)⁻¹ • M) x y.2.2) (C.ok.sum_loc C.comp y.1.2 (zz s y.1 y.2.1) σ)
  --> e : ((rs_r s ↑x.fst ↑x.snd.1)⁻¹ • ∑ τ, dKd K σ τ • (floc s τ * (zloc s (↑y.fst) (zz s ↑y.fst ↑y.snd.1) τ)ᵀ)) x y.snd.2 = ((rs_r s ↑x.fst ↑x.snd.1)⁻¹ • (rotI s σ * blk (cd_q s - cd_r s ↑σ.fst) (Nblk s (↑y.fst) (zz s ↑y.fst ↑y.snd.1) ↑σ.fst) * (rot s σ ↑y.fst)ᵀ)) x y.snd.2
  refine .trans ?_ (e.trans ?_)
  --> ⊢ Nl K σ x y = ((rs_r s ↑x.fst ↑x.snd.1)⁻¹ • ∑ τ, dKd K σ τ • (floc s τ * (zloc s (↑y.fst) (zz s ↑y.fst ↑y.snd.1) τ)ᵀ)) x y.snd.2
  · rw [Nl, mdm, Fintype.sum_sigma]
    --> ⊢ ∑ x_1, ∑ y_1, yM s x ⟨x_1, y_1⟩ * colK (bdry s) (dKd K) σ ⟨x_1, y_1⟩ * (yM s)ᵀ ⟨x_1, y_1⟩ y = …
    simp only [Matrix.smul_apply, Matrix.sum_apply, Matrix.mul_apply, smul_eq_mul, Finset.mul_sum, transpose_apply]
    --> ⊢ ∑ x_1, ∑ y_1, … * yM s y ⟨x_1, y_1⟩ = ∑ x_1, ∑ i, (rs_r s ↑x.fst ↑x.snd.1)⁻¹ * (dKd K σ x_1 * (floc s x_1 x i * zloc s (↑y.fst) (zz s ↑y.fst ↑y.snd.1) x_1 y.snd.2 i))
    refine sum_congr rfl fun τ _ => sum_congr rfl fun c _ => ?_
    --> τ : Sig s;  x✝¹ : τ ∈ univ;  c : Fib s ↑τ.fst;  x✝ : c ∈ univ
    --> ⊢ yM s x ⟨τ, c⟩ * colK (bdry s) (dKd K) σ ⟨τ, c⟩ * yM s y ⟨τ, c⟩ = (rs_r s ↑x.fst ↑x.snd.1)⁻¹ * (dKd K σ τ * (floc s τ x c * zloc s (↑y.fst) (zz s ↑y.fst ↑y.snd.1) τ y.snd.2 c))
    rw [show zloc s y.1 (zz s y.1 y.2.1) τ y.2.2 c = _ from C.zz_apply y ⟨τ, c⟩, C.yM_apply x]
    --> ⊢ (bdry s).f x ⟨τ, c⟩ * (bdry s).A ⟨τ, c⟩ / rs_r s ↑x.fst ↑x.snd.1 * colK (bdry s) (dKd K) σ ⟨τ, c⟩ * yM s y ⟨τ, c⟩ = (rs_r s ↑x.fst ↑x.snd.1)⁻¹ * (dKd K σ τ * (floc s τ x c * (yM s y ⟨τ, c⟩ * (bdry s).A ⟨τ, c⟩)))
    simp only [colK, glue, of_apply]; /-> ⊢ floc s τ x c * onOm s (eg_A s) ⟨τ, c⟩ / rs_r s ↑x.fst ↑x.snd.1 * dKd K σ τ * yM s y ⟨τ, c⟩ = (rs_r s ↑x.fst ↑x.snd.1)⁻¹ * (dKd K σ τ * (floc s τ x c * (yM s y ⟨τ, c⟩ * onOm s (eg_A s) ⟨τ, c⟩))) -/ ring
  --> ⊢ ((rs_r s ↑x.fst ↑x.snd.1)⁻¹ • (rotI s σ * blk (cd_q s - cd_r s ↑σ.fst) (Nblk s (↑y.fst) (zz s ↑y.fst ↑y.snd.1) ↑σ.fst) * (rot s σ ↑y.fst)ᵀ)) x y.snd.2 = …
  unfold Nb Nblk
  --> ⊢ ((rs_r s ↑x.fst ↑x.snd.1)⁻¹ • ((rotI s σ * blk (cd_q s - cd_r s ↑σ.fst) fun m => mat (eg_nrow s (cd_r s ↑σ.fst) m) (yg_np (cd_r s ↑σ.fst) (↑y.fst) m) (NN s (↑y.fst) (zz s ↑y.fst ↑y.snd.1) (↑σ.fst) m)) * (rot s σ ↑y.fst)ᵀ)) x y.snd.2 = ((rotI s σ * blk (cd_q s - cd_r s ↑σ.fst) fun m => mat (eg_nrow s (cd_r s ↑σ.fst) m) (eg_nrow s (cd_r s ↑σ.fst) m) (Nf s (↑σ.fst) m)) * (rotI s σ)ᵀ) x y
  rw [C.ok.rotI_conj, Matrix.smul_apply, Matrix.mul_apply, C.ok.rotI_blk, ← Matrix.mul_apply, ← Matrix.smul_apply,
    ← Matrix.smul_mul, ← Matrix.mul_smul, blk_smul]
  refine congrArg (· ⬝ᵥ rot s σ y.1 y.2.2) (congrFun (congrArg (rot s σ x.1 * ·) (blk_congr fun m hm => ?_)) x.2.2)
  --> m : ℕ;  hm : m < yg_S
  --> ⊢ ((rs_r s ↑x.fst ↑x.snd.1)⁻¹ • mat (yg_np (cd_r s ↑σ.fst) (↑x.fst) m) (yg_np (cd_r s ↑σ.fst) (↑y.fst) m) fun j => NN s (↑y.fst) (zz s ↑y.fst ↑y.snd.1) (↑σ.fst) m (eg_row s (cd_r s ↑σ.fst) m (↑x.fst) j ↑x.snd.1)) = mat (yg_np (cd_r s ↑σ.fst) (↑x.fst) m) (yg_np (cd_r s ↑σ.fst) (↑y.fst) m) fun j k => Nf s (↑σ.fst) m (eg_row s (cd_r s ↑σ.fst) m (↑x.fst) j ↑x.snd.1) (eg_row s (cd_r s ↑σ.fst) m (↑y.fst) k ↑y.snd.1)
  ext j k
  --> j : Fin (yg_np (cd_r s ↑σ.fst) (↑x.fst) m);  k : Fin (yg_np (cd_r s ↑σ.fst) (↑y.fst) m)
  --> ⊢ … j k = mat (yg_np (cd_r s ↑σ.fst) (↑x.fst) m) (yg_np (cd_r s ↑σ.fst) (↑y.fst) m) (fun j k => …) j k
  simp only [Matrix.smul_apply, mat_apply, Nf, rs_rx, C.ok.row_dec (C.ok.arT σ.1.2) hm x.1.2 j.2 x.2.1.2,
    C.ok.row_dec (C.ok.arT σ.1.2) hm y.1.2 k.2 y.2.1.2, smul_eq_mul, inv_mul_eq_div]

theorem Ctx.fro_E (hh : h < cd_nT s) (hm : m < yg_S) : fro (Eb s h m) ≤ rs_P 0 s h m ∧ fro ((gb s h m)ᵀ * Eb s h m) ≤ rs_P 1 s h m := by
  have key (w) (φ : (ℕ → ℝ) → ℝ) (H : ∀ b < yg_S, ∀ i < eg_nI s b, ∑ j ∈ range (yg_np (cd_r s h) b m), φ (Ef s b i h m j) ≤ rs_p w s b i h m) :
      ∑ y ∈ range (eg_nrow s (cd_r s h) m), φ (fun x => Nf s h m x y - ∑ al ∈ range (eg_na s h m), rs_g s h m x al * rs_g s h m y al) ≤ rs_P w s h m := by
    rw [C.ok.sum_row (C.ok.arT hh) hm]
    --> ⊢ (∑ a ∈ range yg_S, ∑ j ∈ range (yg_np (cd_r s h) a m), ∑ i ∈ range (eg_nI s a), φ fun x => Nf s h m x (eg_row s (cd_r s h) m a j i) - ∑ al ∈ range (eg_na s h m), rs_g s h m x al * rs_g s h m (eg_row s (cd_r s h) m a j i) al) ≤ rs_P w s h m
    refine sum_le_sum fun b hb => sum_comm.trans_le (sum_le_sum fun i hi => ?_)
    --> b : ℕ;  hb : b ∈ range yg_S;  i : ℕ;  hi : i ∈ range (eg_nI s b)
    --> ⊢ (∑ x ∈ range (yg_np (cd_r s h) b m), φ fun x_1 => Nf s h m x_1 (eg_row s (cd_r s h) m b x i) - ∑ al ∈ range (eg_na s h m), rs_g s h m x_1 al * rs_g s h m (eg_row s (cd_r s h) m b x i) al) ≤ rs_p w s b i h m
    rw [mem_range] at hb hi
    --> hb : b < yg_S;  hi : i < eg_nI s b
    refine le_of_eq_of_le (sum_congr rfl fun j hj => ?_) (H b hb i hi)
    --> j : ℕ;  hj : j ∈ range (yg_np (cd_r s h) b m)
    --> ⊢ (φ fun x => Nf s h m x (eg_row s (cd_r s h) m b j i) - ∑ al ∈ range (eg_na s h m), rs_g s h m x al * rs_g s h m (eg_row s (cd_r s h) m b j i) al) = φ (Ef s b i h m j)
    simp only [Nf, C.ok.row_dec (C.ok.arT hh) hm hb (mem_range.1 hj) hi]; /-> ⊢ (φ fun x => NN s b (zz s b i) h m x j / rs_rx s h m x - …) = φ (Ef s b i h m j) -/ rfl
  have J (b hb i) (hi : i < eg_nI s b) := ((C.job hb (Nat.lt_add_right _ hi)).2 hi).2 h hh m hm
  --> J : ∀ b < yg_S, ∀ i < eg_nI s b, BlockOk s b i h m (Ef s b i h m)
  have h0 := key 0 (fun E => ∑ x ∈ range (eg_nrow s (cd_r s h) m), E x ^ 2) fun b hb i hi => (J b hb i hi).1
  --> h0 : ∑ y ∈ range (eg_nrow s (cd_r s h) m), ∑ x ∈ range (eg_nrow s (cd_r s h) m), (fun x => Nf s h m x y - ∑ al ∈ range (eg_na s h m), rs_g s h m x al * rs_g s h m y al) x ^ 2 ≤ rs_P 0 s h m
  have h1 := key 1 (fun E => ∑ al ∈ range (eg_na s h m), (∑ x ∈ range (eg_nrow s (cd_r s h) m), rs_g s h m x al * E x) ^ 2)
    fun b hb i hi => (J b hb i hi).2
  --> h1 : ∑ y ∈ range (eg_nrow s (cd_r s h) m), ∑ al ∈ range (eg_na s h m), (∑ x ∈ range (eg_nrow s (cd_r s h) m), rs_g s h m x al * (fun x => Nf s h m x y - ∑ al ∈ range (eg_na s h m), rs_g s h m x al * rs_g s h m y al) x) ^ 2 ≤ rs_P 1 s h m
  simp only [sum_range] at h0 h1
  --> h0 : ∑ i, ∑ i_1, (Nf s h m ↑i_1 ↑i - ∑ i_2, rs_g s h m ↑i_1 ↑i_2 * rs_g s h m ↑i ↑i_2) ^ 2 ≤ rs_P 0 s h m
  --> h1 : ∑ i, ∑ i_1, (∑ i_2, rs_g s h m ↑i_2 ↑i_1 * (Nf s h m ↑i_2 ↑i - ∑ i_3, rs_g s h m ↑i_2 ↑i_3 * rs_g s h m ↑i ↑i_3)) ^ 2 ≤ rs_P 1 s h m
  exact ⟨sum_comm.trans_le h0, sum_comm.trans_le h1⟩

theorem Ctx.fro_gE (hh : h < cd_nT s) (hm : m < yg_S) : fro (gb s h m) * fro ((gb s h m)ᵀ * Eb s h m) ≤ rs_blk 1 s h m :=
  (mul_le_mul_of_nonneg_left (C.fro_E hh hm).2 (fro_nonneg _)).trans_eq (by simp [rs_blk, fro, gb, sum_range])

theorem Ctx.cancel (σ : Sig s) {ι : Type} (M : Matrix (Pt σ) ι ℝ) : (rotI s σ)ᵀ * (rotI s σ * M) = M := by
  rw [← Matrix.mul_assoc, (C.ok.orth_rotI σ).2, Matrix.one_mul]

theorem Ctx.sum_NE : ∑ σ, fro (Nl K σ * (Nl K σ - gl σ * (gl σ)ᵀ)) ≤ sadd (rs_loc 0 s) (rs_loc 1 s) := by
  have h0 := (sum_fro_blk C.ok fun h m => Eb s h m * Eb s h m).trans_le <| le_loc (w := 0) fun h hh m hm =>
    (fro_mul _ _).trans ((mul_self_le_mul_self (fro_nonneg _) (C.fro_E hh hm).1).trans_eq (by rw [rs_blk, if_pos rfl, sq]))
  --> h0 : ∑ σ, fro (blk (cd_q s - cd_r s ↑σ.fst) fun m => Eb s (↑σ.fst) m * Eb s (↑σ.fst) m) ≤ rs_loc 0 s
  have h1 := (sum_fro_blk C.ok fun h m => gb s h m * ((gb s h m)ᵀ * Eb s h m)).trans_le <| le_loc fun h hh m hm =>
    (fro_mul _ _).trans (C.fro_gE hh hm)
  --> h1 : ∑ σ, fro (blk (cd_q s - cd_r s ↑σ.fst) fun m => gb s (↑σ.fst) m * ((gb s (↑σ.fst) m)ᵀ * Eb s (↑σ.fst) m)) ≤ rs_loc 1 s
  refine le_of_eq_of_le (sum_congr rfl fun σ _ => ?_) ((Tri.sum fun _ => fro_add _ _).le h0 h1)
  --> σ : Sig s;  x✝ : σ ∈ univ
  --> ⊢ … = fro ((blk (cd_q s - cd_r s ↑σ.fst) fun m => Eb s (↑σ.fst) m * Eb s (↑σ.fst) m) + blk (cd_q s - cd_r s ↑σ.fst) fun m => gb s (↑σ.fst) m * ((gb s (↑σ.fst) m)ᵀ * Eb s (↑σ.fst) m))
  have e (M : Matrix (Pt σ) (Pt σ) ℝ) : fro (rotI s σ * M * (rotI s σ)ᵀ) = fro M := by
    simp only [fro_eq, transpose_mul, transpose_transpose, Matrix.mul_assoc, C.cancel]
    --> ⊢ (rotI s σ * (M * (Mᵀ * (rotI s σ)ᵀ))).trace = (M * Mᵀ).trace
    rw [trace_mul_comm]; /-> ⊢ (M * (Mᵀ * (rotI s σ)ᵀ) * rotI s σ).trace = (M * Mᵀ).trace -/ simp only [Matrix.mul_assoc, (C.ok.orth_rotI σ).2, mul_one]
  refine .trans (congrArg fro ?_) (e _)
  --> ⊢ Nl K σ * (Nl K σ - gl σ * (gl σ)ᵀ) = rotI s σ * … * (rotI s σ)ᵀ
  simp only [← Matrix.mul_assoc (gb _ _ _), blk_add, ← add_mul, Eb, sub_add_cancel]
  --> ⊢ Nl K σ * (Nl K σ - gl σ * (gl σ)ᵀ) = (rotI s σ * blk (cd_q s - cd_r s ↑σ.fst) fun m => Nb s (↑σ.fst) m * (Nb s (↑σ.fst) m - gb s (↑σ.fst) m * (gb s (↑σ.fst) m)ᵀ)) * (rotI s σ)ᵀ
  simp only [← blk_mul, ← blk_sub, ← blk_transpose, C.Nl_eq, gl, transpose_mul, Matrix.mul_sub, Matrix.sub_mul, Matrix.mul_assoc, C.cancel]

theorem Ctx.sum_R1 : ∑ σ, fro (R1 (dKd K) σ) ≤ rs_res1 s := by
  rw [rs_res1, rs_add_eq]
  --> ⊢ ∑ σ, fro (R1 (dKd K) σ) ≤ sadd (rs_loc 1 s) (rs_loc 2 s)
  have h1 := (sum_fro_blk C.ok fun h m => (gb s h m)ᵀ * Eb s h m * gb s h m).trans_le <| le_loc fun h hh m hm =>
    (fro_mul _ _).trans ((mul_comm _ _).trans_le (C.fro_gE hh hm))
  --> h1 : ∑ σ, fro (blk (cd_q s - cd_r s ↑σ.fst) fun m => (gb s (↑σ.fst) m)ᵀ * Eb s (↑σ.fst) m * gb s (↑σ.fst) m) ≤ rs_loc 1 s
  have h2 := (sum_fro_blk C.ok fun h m => (gb s h m)ᵀ * gb s h m * ((gb s h m)ᵀ * gb s h m) - diagonal fun al => eg_A s h m al.1 ^ 2).trans_le <|
    le_loc (w := 2) fun h hh m hm => by simp [rs_blk, rs_R, fro, gb, sum_range, Matrix.mul_apply, diagonal_apply, Fin.val_inj]
  --> h2 : ∑ σ, fro (blk (cd_q s - cd_r s ↑σ.fst) fun m => (gb s (↑σ.fst) m)ᵀ * gb s (↑σ.fst) m * ((gb s (↑σ.fst) m)ᵀ * gb s (↑σ.fst) m) - diagonal fun al => eg_A s (↑σ.fst) m ↑al ^ 2) ≤ rs_loc 2 s
  refine le_of_eq_of_le (sum_congr rfl fun σ _ => congrArg fro ?_) ((Tri.sum fun _ => fro_add _ _).le h1 h2)
  --> σ : Sig s;  x✝ : σ ∈ univ
  --> ⊢ R1 (dKd K) σ = (blk (cd_q s - cd_r s ↑σ.fst) fun m => (gb s (↑σ.fst) m)ᵀ * Eb s (↑σ.fst) m * gb s (↑σ.fst) m) + blk (cd_q s - cd_r s ↑σ.fst) fun m => (gb s (↑σ.fst) m)ᵀ * gb s (↑σ.fst) m * ((gb s (↑σ.fst) m)ᵀ * gb s (↑σ.fst) m) - diagonal fun al => eg_A s (↑σ.fst) m ↑al ^ 2
  have e := congrArg ((gl σ)ᵀ * · * gl σ) (C.Nl_eq σ)
  --> e : (gl σ)ᵀ * Nl K σ * gl σ = (gl σ)ᵀ * (rotI s σ * blk (cd_q s - cd_r s ↑σ.fst) (Nb s ↑σ.fst) * (rotI s σ)ᵀ) * gl σ
  simp only [Nl, gl, transpose_mul, Matrix.mul_assoc, C.cancel] at e
  --> e : (blk (cd_q s - cd_r s ↑σ.fst) (gb s ↑σ.fst))ᵀ * ((rotI s σ)ᵀ * (yM s * (diagonal (colK (bdry s) (dKd K) σ) * ((yM s)ᵀ * (rotI s σ * blk (cd_q s - cd_r s ↑σ.fst) (gb s ↑σ.fst)))))) = (blk (cd_q s - cd_r s ↑σ.fst) (gb s ↑σ.fst))ᵀ * (… * blk (cd_q s - cd_r s ↑σ.fst) (gb s ↑σ.fst))
  simp only [← blk_mul, ← blk_sub, ← blk_transpose, blk_diagonal, R1, Eb, C.BB_eq, gl, transpose_mul, transpose_transpose,
    Matrix.mul_sub, Matrix.sub_mul, Matrix.mul_assoc, e, sub_add_sub_cancel]
  --> ⊢ (blk (cd_q s - cd_r s ↑σ.fst) (gb s ↑σ.fst))ᵀ * (blk (cd_q s - cd_r s ↑σ.fst) (Nb s ↑σ.fst) * blk (cd_q s - cd_r s ↑σ.fst) (gb s ↑σ.fst)) - AA σ = (blk (cd_q s - cd_r s ↑σ.fst) (gb s ↑σ.fst))ᵀ * (blk (cd_q s - cd_r s ↑σ.fst) (Nb s ↑σ.fst) * blk (cd_q s - cd_r s ↑σ.fst) (gb s ↑σ.fst)) - diagonal fun x => eg_A s ↑σ.fst ↑x.fst ↑x.snd.1 ^ 2
  rfl

end
end Potts.Res
end

section -- Res.Main
/-! `Two.YOk` for the engine's boundary states (helper7). -/
namespace Potts.Res
noncomputable section
open Numerics Young Eng Matrix Finset

variable {s j k : ℕ} {K : Sig s → Sig s → ℝ}

theorem le_tot {w : ℕ} {x : ℕ → ℝ} (hx : ∀ b < yg_S, x b ≤ rs_sec w s b) :
    ∑ b ∈ range yg_S, yg_dim (cd_q s) b * x b ≤ rs_tot w s := by
  unfold rs_tot; gcongr with b hb; /-> b : ℕ;  hb : b ∈ range yg_S  ⊢ x b ≤ rs_sec w s b -/ exact hx b (mem_range.1 hb)

theorem lowr_up (w : ℕ) : (yM s)ᵀ * diagonal (fun x : Rows s => rs_c w s x.1 x.2.1) * yM s = up fun b => lowr w s b 0 (eg_nI s b) := by
  rw [yM, transpose_mul, ← blk_diagonal fun b (i : Fin (eg_nI s b)) => rs_c w s b i, blk_transpose, ← Matrix.mul_assoc,
    Matrix.mul_assoc (Phi s)ᵀ, Matrix.mul_assoc (Phi s)ᵀ, blk_mul, blk_mul]
  --> ⊢ ((Phi s)ᵀ * blk (cd_q s) fun m => ((mat (eg_nI s m) (eg_nc s m) (rs_y s m))ᵀ * diagonal fun i => rs_c w s m ↑i) * mat (eg_nI s m) (eg_nc s m) (rs_y s m)) * Phi s = …
  refine congrArg up (funext fun b => Matrix.ext fun k l => ?_)
  --> b : ℕ;  k l : Fin (eg_nc s b)
  --> ⊢ (((mat (eg_nI s b) (eg_nc s b) (rs_y s b))ᵀ * diagonal fun i => rs_c w s b ↑i) * mat (eg_nI s b) (eg_nc s b) (rs_y s b)) k l = lowr w s b 0 (eg_nI s b) k l
  rw [mdm]; /-> ⊢ ∑ k_1, … k k_1 * rs_c w s b ↑k_1 * mat (eg_nI s b) (eg_nc s b) (rs_y s b) k_1 l = lowr w s b 0 (eg_nI s b) k l -/ simp [lowr, low, sum_range, yv, mul_assoc]

section
variable (C : Ctx s K)
include C

theorem Ctx.A_up : diagonal (bdry s).A = up (As s) := by unfold As; /-> ⊢ diagonal (bdry s).A = up fun b => diagonal (wv 0 s b) -/ simp only [wv_A, diag_up C.ok]
theorem Ctx.G_up : (bdry s).G (dKd K) = up (Gsec s) := C.ok.G_eq C.comp
theorem Ctx.Y_up : YY (bdry s) (dKd K) = up (Pw 0 s) := by rw [YY, C.A_up, C.G_up, up_mul C.ok, up_mul C.ok]; /-> ⊢ (up fun b => Gsec s b * As s b * Gsec s b) = up (Pw 0 s) -/ simp only [← Pw_zero]

theorem Ctx.v_up : diagonal (bdry s).A * (bdry s).F * diagonal (bdry s).A = up fun b => lowr 2 s b 0 (eg_nI s b) := by
  ext a b
  --> a b : (bdry s).Ω
  --> ⊢ (diagonal (bdry s).A * (bdry s).F * diagonal (bdry s).A) a b = up (fun b => lowr 2 s b 0 (eg_nI s b)) a b
  rw [← lowr_up, mdm, mul_diagonal, diagonal_mul, Bdry.F, Matrix.mul_apply, Finset.mul_sum, Finset.sum_mul]
  --> ⊢ ∑ i, (bdry s).A a * ((bdry s).fᵀ a i * (bdry s).f i b) * (bdry s).A b = ∑ k, (yM s)ᵀ a k * rs_c 2 s ↑k.fst ↑k.snd.1 * yM s k b
  refine sum_congr rfl fun x _ => ?_
  --> x : (bdry s).I;  x✝ : x ∈ univ
  --> ⊢ (bdry s).A a * ((bdry s).fᵀ a x * (bdry s).f x b) * (bdry s).A b = (yM s)ᵀ a x * rs_c 2 s ↑x.fst ↑x.snd.1 * yM s x b
  have := C.r_ne x
  --> this : rs_r s ↑x.fst ↑x.snd.1 ≠ 0
  simp only [transpose_apply, C.yM_apply, rs_c, if_true]; /-> ⊢ onOm s (eg_A s) a * (glue s (floc s) x a * glue s (floc s) x b) * onOm s (eg_A s) b = glue s (floc s) x a * onOm s (eg_A s) a / rs_r s ↑x.fst ↑x.snd.1 * rs_r s ↑x.fst ↑x.snd.1 ^ 2 * (glue s (floc s) x b * onOm s (eg_A s) b / rs_r s ↑x.fst ↑x.snd.1) -/ field_simp

theorem Ctx.kn_up {w X} (h : ∀ b < yg_S, kk (wv 1 s b) (X b) ≤ rs_sec w s b) : kn (fun a b => dKd K a.1 b.1) (up X) ≤ rs_tot w s := by
  simp only [wv_K 0] at h
  --> h : ∀ b < yg_S, kk (fun k => onK s (fun h x x_1 => kb_diag s h) b ↑k) (X b) ≤ rs_sec w s b
  refine le_trans ?_ ((kk_up C.ok fun h _ _ => kb_diag s h).trans_le (le_tot h))
  --> ⊢ kn (fun a b => dKd K a.fst b.fst) (up X) ≤ kk (onOm s fun h x x_1 => kb_diag s h) (up X)
  unfold kk kn; gcongr; /-> i : Om s;  a✝¹ : i ∈ univ;  j : Om s;  a✝ : j ∈ univ  ⊢ (fun a b => dKd K a.fst b.fst) i j ≤ (fun i j => onOm s (fun h x x_1 => kb_diag s h) i * onOm s (fun h x x_1 => kb_diag s h) j) i j -/ exact C.diag _ _

theorem Ctx.y11_eq : (bdry s).y11 = rs_tot 4 s := by
  refine (trace_diagonal _).symm.trans ((congrArg _ (diag_up C.ok fun h m al => eg_A s h m al ^ 4)).trans ((trace_up C.ok).trans ?_))
  --> ⊢ ∑ b ∈ range yg_S, ↑(yg_dim (cd_q s) b) * (diagonal fun k => onK s (fun h m al => eg_A s h m al ^ 4) b ↑k).trace = rs_tot 4 s
  simp [rs_tot, rs_sec, sum_range, onK, eg_Ac]

theorem Ctx.d2_eq : (bdry s).y22 (dKd K) - 2 * (bdry s).y12 (dKd K)
    = rs_tot 5 s + ∑ b ∈ range yg_S, yg_dim (cd_q s) b * kk (wv 0 s b) (Pw 0 s b - lowr 0 s b 0 (rs_nJ s b)) := by
  rw [y22_form _ C.ker, y12_form _ C.ker, C.v_up, C.Y_up, C.A_up, C.G_up]
  --> ⊢ kk (bdry s).A (up (Pw 0 s)) - 2 * (up (As s) * up (Gsec s) * up (As s) * up fun b => lowr 2 s b 0 (eg_nI s b)).trace = …
  simp only [up_mul C.ok, trace_up C.ok, kk_up C.ok, rs_tot, Finset.mul_sum, ← sum_sub_distrib, ← sum_add_distrib]
  --> ⊢ ∑ x ∈ range yg_S, (↑(yg_dim (cd_q s) x) * kk (fun k => onK s (eg_A s) x ↑k) (Pw 0 s x) - 2 * (↑(yg_dim (cd_q s) x) * (As s x * Gsec s x * As s x * lowr 2 s x 0 (eg_nI s x)).trace)) = ∑ x ∈ range yg_S, (↑(yg_dim (cd_q s) x) * rs_sec 5 s x + ↑(yg_dim (cd_q s) x) * kk (wv 0 s x) (Pw 0 s x - lowr 0 s x 0 (rs_nJ s x)))
  refine sum_congr rfl fun b hb => ?_
  --> b : ℕ;  hb : b ∈ range yg_S
  --> ⊢ ↑(yg_dim (cd_q s) b) * kk (fun k => onK s (eg_A s) b ↑k) (Pw 0 s b) - 2 * (↑(yg_dim (cd_q s) b) * (As s b * Gsec s b * As s b * lowr 2 s b 0 (eg_nI s b)).trace) = ↑(yg_dim (cd_q s) b) * rs_sec 5 s b + ↑(yg_dim (cd_q s) b) * kk (wv 0 s b) (Pw 0 s b - lowr 0 s b 0 (rs_nJ s b))
  rw [← mul_add, ← C.value (mem_range.1 hb), mul_sub, mul_left_comm, wv_A]

theorem Ctx.X_le : kn (fun a b => dKd K a.1 b.1) (up fun b => Pw 0 s b * As s b * Gsec s b - lowr 2 s b 0 (eg_nI s b)) ≤ rs_tot 2 s :=
  C.kn_up fun b hb => by simpa [rs_sec, wv_K, Pw_two] using C.rest (w := 2) hb (by omega)

theorem Ctx.res2_le : (bdry s).res2 (dKd K) ≤ rs_tot 2 s := by
  rw [res2_form _ C.ker, C.v_up, C.Y_up, C.A_up, C.G_up, up_mul C.ok, up_mul C.ok, up_sub]
  --> ⊢ kn (fun a b => dKd K ((bdry s).s a) ((bdry s).s b)) (up fun b => Pw 0 s b * As s b * Gsec s b - lowr 2 s b 0 (eg_nI s b)) ≤ rs_tot 2 s
  exact C.X_le

theorem Ctx.res3_le : (bdry s).res3 (dKd K) ≤ rs_res3 s := by
  obtain ⟨M, hM⟩ : ∃ M, M = YY (bdry s) (dKd K) - (yM s)ᵀ * yM s := ⟨_, rfl⟩
  have hT : Mᵀ = M := by simp [hM, YY_tr (bdry s) C.ker]
  have hU : M = up fun b => Pw 0 s b - lowr 1 s b 0 (eg_nI s b) := by
    rw [← up_sub, ← lowr_up, hM, C.Y_up]; /-> ⊢ up (Pw 0 s) - (yM s)ᵀ * yM s = up (Pw 0 s) - ((yM s)ᵀ * diagonal fun x => rs_c 1 s ↑x.fst ↑x.snd.1) * yM s -/ simp [rs_c]
  have h0 (σ a) : 0 ≤ colK (bdry s) (dKd K) σ a := C.ker.nonneg _ _
  rw [rs_res3, rs_three, show rs_add = sadd from rfl]
  --> ⊢ (bdry s).res3 (dKd K) ≤ sadd (sadd (sadd (rs_loc 0 s) (rs_loc 1 s)) (rs_C s * rs_tot 1 s)) (4 * (sadd (rs_tot 2 s) (rs_tot 3 s) + √(rs_C s * rs_tot 1 s) * √(sadd (rs_loc 0 s) (rs_loc 1 s))))
  refine le_of_eq_of_le ?_ (three (fun σ => dsq (colK (bdry s) (dKd K) σ) * M * dsq (colK (bdry s) (dKd K) σ))
    (fun σ => yM s * dsq (colK (bdry s) (dKd K) σ)) gl (by simp [hT, mul_assoc]) ?_ ?_ ?_)
  · rw [res3_form _ C.ker]
    refine sum_congr rfl fun σ _ => ?_
    --> σ : Sig s;  x✝ : σ ∈ univ  ⊢ (long)
    rw [kk_eq (h0 σ), BB_mul, C.BB_eq, YY_tr _ C.ker, ← dsq_mul (h0 σ), hM]
    simp [Matrix.mul_sub, Matrix.sub_mul, Matrix.mul_assoc]
  --> ⊢ ∑ σ, fro (yM s * dsq (colK (bdry s) (dKd K) σ) * (yM s * dsq (colK (bdry s) (dKd K) σ))ᵀ * (yM s * dsq (colK (bdry s) (dKd K) σ) * (yM s * dsq (colK (bdry s) (dKd K) σ))ᵀ - gl σ * (gl σ)ᵀ)) ≤ sadd (rs_loc 0 s) (rs_loc 1 s)
  · simpa only [Nl, ← dsq_mul (h0 _), transpose_mul, dsq_transpose, Matrix.mul_assoc] using C.sum_NE
  --> ⊢ ∑ σ, fro (dsq (colK (bdry s) (dKd K) σ) * M * dsq (colK (bdry s) (dKd K) σ) * (dsq (colK (bdry s) (dKd K) σ) * M * dsq (colK (bdry s) (dKd K) σ))) ≤ rs_C s * rs_tot 1 s
  · obtain ⟨h1, h2⟩ := C.res.ker s C.ok.lt
    --> h1 : 0 ≤ rs_C s;  h2 : ∀ h < cd_nT s, 0 < kb_diag s h ∧ kb_four s h ≤ rs_C s * kb_diag s h ^ 4
    refine (sum_four (X := rs_C s) (w := fun a : Om s => kb_diag s a.1.1) (colK (bdry s) (dKd K)) h0 (fun a => (h2 a.1.1 a.1.1.2).1)
      (fun a => by simpa only [colK, C.four] using (h2 a.1.1 a.1.1.2).2) M hT).trans (mul_le_mul_of_nonneg_left ?_ h1)
    --> ⊢ fro (((dsq fun a => kb_diag s ↑a.fst.fst) * M * dsq fun a => kb_diag s ↑a.fst.fst) * ((dsq fun a => kb_diag s ↑a.fst.fst) * M * dsq fun a => kb_diag s ↑a.fst.fst)) ≤ rs_tot 1 s
    rw [show dsq (fun a : Om s => kb_diag s a.1.1) = up fun b => dsq (wv 1 s b) by
      simp only [wv_K 0]; /-> ⊢ (dsq fun a => kb_diag s ↑a.fst.fst) = up fun b => dsq fun k => onK s (fun h x x_1 => kb_diag s h) b ↑k -/ exact diag_up C.ok fun h _ _ => √(kb_diag s h)]
    --> ⊢ fro (((up fun b => dsq (wv 1 s b)) * M * up fun b => dsq (wv 1 s b)) * ((up fun b => dsq (wv 1 s b)) * M * up fun b => dsq (wv 1 s b))) ≤ rs_tot 1 s
    simp only [hU, up_mul C.ok, fro_up C.ok]
    --> ⊢ ∑ b ∈ range yg_S, ↑(yg_dim (cd_q s) b) * fro (dsq (wv 1 s b) * (Pw 0 s b - lowr 1 s b 0 (eg_nI s b)) * dsq (wv 1 s b) * (dsq (wv 1 s b) * (Pw 0 s b - lowr 1 s b 0 (eg_nI s b)) * dsq (wv 1 s b))) ≤ rs_tot 1 s
    refine le_tot fun b hb => (fro_mul _ _).trans ((mul_self_le_mul_self (b := rs_rest 1 s b) (fro_nonneg _) ?_).trans_eq (by simp [rs_sec, sq]))
    --> b : ℕ;  hb : b < yg_S
    --> ⊢ fro (dsq (wv 1 s b) * (Pw 0 s b - lowr 1 s b 0 (eg_nI s b)) * dsq (wv 1 s b)) ≤ rs_rest 1 s b
    rw [← kk_eq (C.wv_pos hb 1 · |>.le), ← Pw_one]
    --> ⊢ kk (wv 1 s b) (Pw 1 s b - lowr 1 s b 0 (eg_nI s b)) ≤ rs_rest 1 s b
    exact C.rest (w := 1) hb (by omega)
  --> ⊢ ∑ σ, fro (dsq (colK (bdry s) (dKd K) σ) * M * dsq (colK (bdry s) (dKd K) σ) * (yM s * dsq (colK (bdry s) (dKd K) σ))ᵀ * gl σ) ≤ sadd (rs_tot 2 s) (rs_tot 3 s)
  · have e : M * diagonal (bdry s).A * (bdry s).G (dKd K) = (up fun b => Pw 0 s b * As s b * Gsec s b - lowr 2 s b 0 (eg_nI s b))
        + up fun b => lowr 2 s b 0 (eg_nI s b) - lowr 1 s b 0 (eg_nI s b) * As s b * Gsec s b := by
      rw [hU, C.A_up, C.G_up, up_mul C.ok, up_mul C.ok]
      --> ⊢ (up fun b => (Pw 0 s b - lowr 1 s b 0 (eg_nI s b)) * As s b * Gsec s b) = …
      simp only [sub_mul, ← up_sub, sub_add_sub_cancel]
    have := (kn_add (fun a b : Om s => C.ker.nonneg a.1 b.1) _ _).le C.X_le (C.kn_up fun b => C.resid)
    --> this : kn (fun a b => dKd K a.fst b.fst) ((up fun b => Pw 0 s b * As s b * Gsec s b - lowr 2 s b 0 (eg_nI s b)) + up fun b => lowr 2 s b 0 (eg_nI s b) - lowr 1 s b 0 (eg_nI s b) * As s b * Gsec s b) ≤ sadd (rs_tot 2 s) (rs_tot 3 s)
    rw [← e, ← cross_form C.ker] at this
    --> this : ∑ σ, fro (dsq (colK (bdry s) (dKd K) σ) * (M * diagonal (colK (bdry s) (dKd K) σ) * BB σ)) ≤ sadd (rs_tot 2 s) (rs_tot 3 s)
    simpa only [← dsq_mul (h0 _), C.BB_eq, transpose_mul, dsq_transpose, Matrix.mul_assoc] using this
end

theorem Ctx.yOk {K} (C : Ctx (3 * j + k) K) (hj : j < 2) (hk : k < 3) : Two.YOk (bdry (3 * j + k)) (dKd K) j k := by
  obtain ⟨pos, h0, h1, h2, h3, h4⟩ := of_ite_one (C.res.claim j hj k hk)
  --> pos : 0 < rs_tot 4 (3 * j + k)
  --> h0 : rs_in j k 0 (-(√(rs_res1 (3 * j + k)) * √(rs_tot 4 (3 * j + k)))) (√(rs_res1 (3 * j + k)) * √(rs_tot 4 (3 * j + k))) = 1
  --> h1 : rs_in j k 1 (rs_tot 5 (3 * j + k) + rs_tot 4 (3 * j + k)) (rs_tot 5 (3 * j + k) + rs_tot 0 (3 * j + k) + rs_tot 4 (3 * j + k)) = 1
  --> h2 : rs_in j k 2 0 (rs_res1 (3 * j + k)) = 1;  h3 : rs_in j k 3 0 (rs_tot 2 (3 * j + k)) = 1
  --> h4 : rs_in j k 4 0 (rs_res3 (3 * j + k)) = 1
  have W {q lo hi x} (h : rs_in j k q lo hi = 1) (h1 : lo ≤ x) (h2 : x ≤ hi) : Two.Within (bdry (3 * j + k)).y11 j k q x :=
    C.y11_eq ▸ ⟨(of_ite_one h).1.trans h1, h2.trans (of_ite_one h).2⟩
  have nn {S : Type} [Fintype S] {w : S → ℝ} {K v} (h : ∀ a, 0 ≤ w a) : 0 ≤ Potts.resid w K v :=
    sum_nonneg fun a _ => mul_nonneg (h a) (sq_nonneg _)
  have hA := (y11_form.trans C.y11_eq).le
  --> hA : ∑ σ, fro (AA σ) ≤ rs_tot 4 (3 * j + k)
  refine ⟨C.y11_eq ▸ pos, W h0 ?_ ?_, W h1 ?_ ?_, W h2 (nn (Two.w1_nonneg _)) ((res1_form C.ker).trans_le C.sum_R1),
    W h3 (nn (Two.w2_nonneg _ C.ker)) C.res2_le, W h4 (nn (Two.w3_nonneg _ C.ker)) C.res3_le⟩
  --> ⊢ -(√(rs_res1 (3 * j + k)) * √(rs_tot 4 (3 * j + k))) ≤ (bdry (3 * j + k)).y12 (dKd K) - (bdry (3 * j + k)).y11
  · rw [d1_form C.ker, neg_le]
    --> ⊢ -∑ σ, (R1 (dKd K) σ * AA σ).trace ≤ √(rs_res1 (3 * j + k)) * √(rs_tot 4 (3 * j + k))
    simpa using sum_tr_le _ (fun σ => -AA σ) C.sum_R1 (Y := rs_tot 4 (3 * j + k)) (by simpa [fro] using hA)
  --> ⊢ (bdry (3 * j + k)).y12 (dKd K) - (bdry (3 * j + k)).y11 ≤ √(rs_res1 (3 * j + k)) * √(rs_tot 4 (3 * j + k))
  · exact (d1_form C.ker).trans_le (sum_tr_le _ _ C.sum_R1 hA)
  --> ⊢ rs_tot 5 (3 * j + k) + rs_tot 4 (3 * j + k) ≤ (bdry (3 * j + k)).y22 (dKd K) - 2 * (bdry (3 * j + k)).y12 (dKd K) + (bdry (3 * j + k)).y11
  · rw [C.d2_eq, C.y11_eq, add_le_add_iff_right, le_add_iff_nonneg_right]
    --> ⊢ 0 ≤ ∑ b ∈ range yg_S, ↑(yg_dim (cd_q (3 * j + k)) b) * kk (wv 0 (3 * j + k) b) (Pw 0 (3 * j + k) b - lowr 0 (3 * j + k) b 0 (rs_nJ (3 * j + k) b))
    exact sum_nonneg fun b hb => mul_nonneg (Nat.cast_nonneg _) (kk_add (C.wv_pos (mem_range.1 hb) 0 · |>.le) _ 0).x0
  --> ⊢ (bdry (3 * j + k)).y22 (dKd K) - 2 * (bdry (3 * j + k)).y12 (dKd K) + (bdry (3 * j + k)).y11 ≤ rs_tot 5 (3 * j + k) + rs_tot 0 (3 * j + k) + rs_tot 4 (3 * j + k)
  · rw [C.d2_eq, C.y11_eq]; gcongr
    --> ⊢ ∑ b ∈ range yg_S, ↑(yg_dim (cd_q (3 * j + k)) b) * kk (wv 0 (3 * j + k) b) (Pw 0 (3 * j + k) b - lowr 0 (3 * j + k) b 0 (rs_nJ (3 * j + k) b)) ≤ rs_tot 0 (3 * j + k)
    exact le_tot fun b hb => C.tail hb (by omega)

theorem yOk (h : Circ.Ok (3 * j + k)) (yg : Facts_Young) (ix : Facts_EngIdx) (eg : Facts_Eng) (pr : Facts_Probe)
    (kb : Facts_KerBd) (rs : Facts_Res) (hj : j < 2) (hk : k < 3) : Two.YOk (bdry (3 * j + k)) (dKd (Circ.KS _)) j k :=
  have ⟨_, cd, _, lt⟩ := h
  Ctx.yOk ⟨⟨yg, cd, ix, lt⟩, eg, pr, rs, h.computes, h.isKer, h.le_diag, h.sum_four kb⟩ hj hk

end
end Potts.Res
end

section -- Root
/-! The (100) certificate up to its level 3 rows (owner: helper2). -/
namespace Potts
open Numerics

variable (be : Facts_Beta) (tr : Facts_TrialOk) (cd : Facts_CircData) (ci : Facts_Circ) (tie : Facts_CircTie)
  (yg : Facts_Young) (ix : Facts_EngIdx) (eg : Facts_Eng) (pr : Facts_Probe) (kb : Facts_KerBd) (rs : Facts_Res)
  (un : Facts_BUnit) (jb : Facts_BJob) (bd : Facts_BBd) (lp : Facts_BLap) (b3 : Facts_B3) (two : Facts_Two) (three : Facts_Three)
include be tr cd ci tie yg ix eg pr kb rs un jb bd lp b3 two three

theorem root : ∃ P, Three.Input P := by
  refine ⟨⟨fun p => Circ.trial tr (p % 2) (by omega), Circ.trial_isD tr 0 _ rfl, Circ.trial_isO tr 1 _⟩, be, two, three,
    fun p hp => ?_, B3.topOk be b3, B3.toriOk be b3, B1.lapOk tr cd ci tie un lp⟩
  --> p : ℕ;  hp : p < 2  ⊢ Two.Bounds ({ t := fun p => Circ.trial tr (p % 2) ⋯, d := ⋯, o := ⋯ }.t p) p
  simp only [Nat.mod_eq_of_lt hp]
  --> ⊢ Two.Bounds (Circ.trial tr p ⋯) p
  refine Two.bounds (le_trans (by norm_num) be.range.1) two (hp.trans_le three.lap.1) (fun k hk => ?_) (B3.topOk be b3)
  --> k : ℕ;  hk : k < 3  ⊢ Two.SlabOk (Circ.trial tr p ⋯) p k
  have h := Circ.ok tr cd ci tie hp hk
  --> h : Circ.Ok (3 * p + k)
  exact h.slabOk tie hp hk _ (Res.yOk h yg ix eg pr kb rs hp hk) (B1.gapsOk h tie yg ix un jb bd hp hk)

end Potts
end

section -- Link.Pure
/-! The finite-size hypotheses of `Link.Main`. -/
namespace Potts.Link

/-- One eigenvalue of `T β b c` carries nearly all of `Z3 β a b c`. -/
def PureD (β : ℝ) (a b c : ℕ) : Prop := Z3 β a b c ^ 2 ≤ (1 + 1e-8) * Z3 β (2 * a) b c

/-- At most 30 eigenvalues carry nearly all of `Z3 β a b c`, and every twist by a shift is costly. -/
def PureO (β : ℝ) (a b c : ℕ) : Prop :=
  Z3 β a b c ^ 2 ≤ 30 * (1 + 1e-8) * Z3 β (2 * a) b c ∧
    ∀ g : Col, g ≠ 0 → Ztw β (Equiv.addRight g) a b c ≤ 1e-8 * Z3 β a b c

end Potts.Link
end

section -- Link.Geo
/-! The torus as a graph; boxes of `ℤ³` inside it; marked layers. -/
namespace Potts.Link
noncomputable section
open Finset Problem

abbrev Tor (a b c : ℕ) := Fin a × Fin b × Fin c

variable {a b c n : ℕ} {β β' : ℝ}

def nb (e : Tor a b c × Fin 3) : Tor a b c :=
  ![(finRotate a e.1.1, e.1.2), (e.1.1, finRotate b e.1.2.1, e.1.2.2),
    (e.1.1, e.1.2.1, finRotate c e.1.2.2)] e.2

abbrev wt3 (β : ℝ) (a b c : ℕ) : (Tor a b c → Col) → ℝ := wG Prod.fst nb β

theorem wt3_eq (β : ℝ) (σ : Tor a b c → Col) : wt3 β a b c σ = ∏ x, W β (σ x) (σ (finRotate a x.1, x.2)) *
    (W β (σ x) (σ (x.1, finRotate b x.2.1, x.2.2)) * W β (σ x) (σ (x.1, x.2.1, finRotate c x.2.2))) := by
  rw [wt3, wG, Fintype.prod_prod_type]
  --> ⊢ ∏ x, ∏ y, W β (σ (x, y).1) (σ (nb (x, y))) = …
  exact prod_congr rfl fun x _ => (Fin.prod_univ_three _).trans (mul_assoc ..)

theorem Z3_eq_wt3 (β : ℝ) (ha : 1 ≤ a) (b c : ℕ) : Z3 β a b c = ∑ σ, wt3 β a b c σ := by
  simp only [wt3_eq, Z3_eq_sum β ha]

theorem ZG_top (β : ℝ) (ha : 1 ≤ a) (b c : ℕ) : ZG (wt3 β a b c) ⊤ = Z3 β a b c := by
  simp [ZG, Z3_eq_wt3 β ha]

theorem rot_val (i : Fin a) : (finRotate a i).1 = i.1 + 1 ∨ (finRotate a i).1 = 0 ∧ i.1 + 1 = a := by
  obtain ⟨n, rfl⟩ := Nat.exists_eq_succ_of_ne_zero i.pos.ne'
  --> n : ℕ;  i : Fin n.succ
  --> ⊢ ↑((finRotate n.succ) i) = ↑i + 1 ∨ ↑((finRotate n.succ) i) = 0 ∧ ↑i + 1 = n.succ
  rw [coe_finRotate]
  --> ⊢ (if i = Fin.last n then 0 else ↑i + 1) = ↑i + 1 ∨ (if i = Fin.last n then 0 else ↑i + 1) = 0 ∧ ↑i + 1 = n.succ
  split_ifs with h
  --> h : i = Fin.last n  ⊢ False ∨ 0 = 0 ∧ ↑i + 1 = n.succ
  · simp [h]
  --> h : ¬i = Fin.last n  ⊢ ↑i + 1 = ↑i + 1 ∨ False ∧ ↑i + 1 = n.succ
  · simp

/-! ### Boxes -/

def lift (y z : Tor a b c) : Site := ![z.1.1 - y.1.1, z.2.1.1 - y.2.1.1, z.2.2.1 - y.2.2.1]

theorem lift_inj (y : Tor a b c) : (lift y).Injective := fun z z' h => by
  --> ⊢ z = z'
  simpa [lift, Prod.ext_iff, Fin.ext_iff] using h

theorem lift_self (y : Tor a b c) : lift y y = 0 := by simp [lift]

theorem lift_surj (y : Tor a b c) (x : Site) (h : 0 ≤ x 0 + y.1.1 ∧ x 0 + y.1.1 < a ∧ 0 ≤ x 1 + y.2.1.1 ∧
    x 1 + y.2.1.1 < b ∧ 0 ≤ x 2 + y.2.2.1 ∧ x 2 + y.2.2.1 < c) : ∃ z, lift y z = x := by
  refine ⟨(⟨(x 0 + y.1.1).toNat, by omega⟩, ⟨(x 1 + y.2.1.1).toNat, by omega⟩,
    ⟨(x 2 + y.2.2.1).toNat, by omega⟩), funext fun i => ?_⟩
  --> i : Fin 3
  --> ⊢ lift y (⟨(x 0 + ↑↑y.1).toNat, ⋯⟩, ⟨(x 1 + ↑↑y.2.1).toNat, ⋯⟩, ⟨(x 2 + ↑↑y.2.2).toNat, ⋯⟩) i = x i
  fin_cases i <;> simp [lift, h]

/-- `y + x` lies strictly inside the fundamental domain. -/
def inside (y : Tor a b c) : Set Site := {x | 0 < x 0 + y.1.1 ∧ x 0 + y.1.1 < a ∧ 0 < x 1 + y.2.1.1 ∧
    x 1 + y.2.1.1 < b ∧ 0 < x 2 + y.2.2.1 ∧ x 2 + y.2.2.1 < c}

theorem mem_box {x : Site} : x ∈ Problem.box n ↔
    (-n ≤ x 0 ∧ x 0 ≤ n) ∧ (-n ≤ x 1 ∧ x 1 ≤ n) ∧ -n ≤ x 2 ∧ x 2 ≤ n := by
  simp [Problem.box, Fin.forall_fin_succ]

theorem lift_nb (y z : Tor a b c) (i : Fin 3) : lift y (nb (z, i)) = lift y z + Pi.single i 1 ∨
    lift y (nb (z, i)) ∉ inside y ∧ lift y z + Pi.single i 1 ∉ inside y := by
  have := rot_val z.1
  --> this : ↑((finRotate a) z.1) = ↑z.1 + 1 ∨ ↑((finRotate a) z.1) = 0 ∧ ↑z.1 + 1 = a
  have := rot_val z.2.1
  --> this : ↑((finRotate b) z.2.1) = ↑z.2.1 + 1 ∨ ↑((finRotate b) z.2.1) = 0 ∧ ↑z.2.1 + 1 = b
  have := rot_val z.2.2
  --> this : ↑((finRotate c) z.2.2) = ↑z.2.2 + 1 ∨ ↑((finRotate c) z.2.2) = 0 ∧ ↑z.2.2 + 1 = c
  fin_cases i <;>
    simp [-finRotate_apply, -Matrix.cons_add, -not_and, lift, nb, inside, funext_iff, Fin.forall_fin_succ] <;>
    omega

theorem weight_eq {y : Tor a b c} {Λ : Set Site} (h1 : Λ ⊆ Problem.box n) (h2 : Λ ⊆ inside y)
    {σ : Problem.box n → Col} (hσ : colour σ ∈ supp Λ) : weight β n σ =
      Real.exp (3 * β * (#(Problem.box (n + 1)) - Fintype.card (Tor a b c))) *
        wt3 β a b c (colour σ ∘ lift y) := by
  have hW (s t : Col) : W β s t = Real.exp (if s = t then β else 0) := by unfold W; /-> ⊢ (if s = t then Real.exp β else 1) = Real.exp (if s = t then β else 0) -/ split_ifs <;> simp
  simp only [weight, wG, hW, ← Real.exp_sum, ← Real.exp_add, Real.exp_eq_exp, Function.comp]
  --> ⊢ (∑ x ∈ Problem.box (n + 1), ∑ i, if colour σ x = colour σ (x + Pi.single i 1) then β else 0) = 3 * β * … + ∑ x, if colour σ (lift y x.1) = colour σ (lift y (nb x)) then β else 0
  generalize colour σ = τ at *
  --> τ : Site → Fin 30;  hσ : τ ∈ supp Λ
  --> ⊢ (∑ x ∈ Problem.box (n + 1), ∑ i, if τ x = τ (x + Pi.single i 1) then β else 0) = … + ∑ x, if τ (lift y x.1) = τ (lift y (nb x)) then β else 0
  have key (i : Fin 3) : ∑ z, ((if τ (lift y z) = τ (lift y (nb (z, i))) then β else 0) - β) =
      ∑ x ∈ Problem.box (n + 1), ((if τ x = τ (x + Pi.single i 1) then β else 0) - β) := by
    have e (z) : τ (lift y (nb (z, i))) = τ (lift y z + Pi.single i 1) := by
      rcases lift_nb y z i with h | h
      --> h : lift y (nb (z, i)) = lift y z + Pi.single i 1
      · rw [h]
      --> h : lift y (nb (z, i)) ∉ inside y ∧ lift y z + Pi.single i 1 ∉ inside y
      · rw [hσ _ fun k => h.1 (h2 k), hσ _ fun k => h.2 (h2 k)]
    have m (x) (h : (if τ x = τ (x + Pi.single i 1) then β else 0) - β ≠ 0) :
        x ∈ Problem.box (n + 1) ∧ ∃ z, lift y z = x := by
      obtain ⟨w, hw, d⟩ : ∃ w ∈ Λ, ∀ j, x j ≤ w j ∧ w j ≤ x j + 1 := by
        by_cases k : x ∈ Λ
        --> k : x ∈ Λ
        · exact ⟨x, k, by simp⟩
        --> k : x ∉ Λ
        refine ⟨x + Pi.single i 1, by_contra fun l => h (by simp [hσ _ k, hσ _ l]), fun j => ?_⟩
        --> j : Fin 3  ⊢ x j ≤ (x + Pi.single i 1) j ∧ (x + Pi.single i 1) j ≤ x j + 1
        by_cases e : j = i <;> simp [e]
      have k1 := mem_box.1 (h1 hw)
      --> k1 : (-↑n ≤ w 0 ∧ w 0 ≤ ↑n) ∧ (-↑n ≤ w 1 ∧ w 1 ≤ ↑n) ∧ -↑n ≤ w 2 ∧ w 2 ≤ ↑n
      have k2 : _ ∧ _ := h2 hw
      --> k2 : 0 < w 0 + ↑↑y.1 ∧ w 0 + ↑↑y.1 < ↑a ∧ 0 < w 1 + ↑↑y.2.1 ∧ w 1 + ↑↑y.2.1 < ↑b ∧ 0 < w 2 + ↑↑y.2.2 ∧ w 2 + ↑↑y.2.2 < ↑c
      have := d 0; have := d 1; have := d 2
      --> this✝¹ : x 0 ≤ w 0 ∧ w 0 ≤ x 0 + 1;  this✝ : x 1 ≤ w 1 ∧ w 1 ≤ x 1 + 1
      --> this : x 2 ≤ w 2 ∧ w 2 ≤ x 2 + 1
      exact ⟨mem_box.2 (by omega), lift_surj y x (by omega)⟩
    simp only [e]
    --> ⊢ ∑ x, ((if τ (lift y x) = τ (lift y x + Pi.single i 1) then β else 0) - β) = …
    refine sum_bij_ne_zero (fun z _ _ => lift y z) (fun z _ h => (m _ h).1)
      (fun _ _ _ _ _ _ h => lift_inj y h) (fun x _ h => ?_) fun _ _ _ => rfl
    --> x : Site;  x✝ : x ∈ Problem.box (n + 1);  h : (if τ x = τ (x + Pi.single i 1) then β else 0) - β ≠ 0
    --> ⊢ ∃ a_1, ∃ (_ : a_1 ∈ univ) (_ : (if τ (lift y a_1) = τ (lift y a_1 + Pi.single i 1) then β else 0) - β ≠ 0), lift y a_1 = x
    obtain ⟨z, rfl⟩ := (m x h).2
    --> z : Tor a b c;  x✝ : lift y z ∈ Problem.box (n + 1)
    --> h : (if τ (lift y z) = τ (lift y z + Pi.single i 1) then β else 0) - β ≠ 0
    --> ⊢ ∃ a_1, ∃ (_ : a_1 ∈ univ) (_ : …), lift y a_1 = lift y z
    exact ⟨z, mem_univ _, h, rfl⟩
  simp only [sum_sub_distrib, sum_const, nsmul_eq_mul, card_univ] at key
  --> key : ∀ (i : Fin 3), (∑ x, if τ (lift y x) = τ (lift y (nb (x, i))) then β else 0) - ↑(Fintype.card (Tor a b c)) * β = (∑ x ∈ Problem.box (n + 1), if τ x = τ (x + Pi.single i 1) then β else 0) - ↑(#(Problem.box (n + 1))) * β
  rw [Fintype.sum_prod_type_right, sum_comm, Fin.sum_univ_three, Fin.sum_univ_three]
  linarith [key 0, key 1, key 2]

open Classical in
def ZB (β : ℝ) (n : ℕ) (Λ : Set Site) : ℝ := ∑ σ, if colour σ ∈ supp Λ then weight β n σ else 0

theorem ZB_eq {y : Tor a b c} {Λ : Set Site} (h1 : Λ ⊆ Problem.box n) (h2 : Λ ⊆ inside y) : ZB β n Λ =
    Real.exp (3 * β * (#(Problem.box (n + 1)) - Fintype.card (Tor a b c))) *
      ZG (wt3 β a b c) (supp (lift y ⁻¹' Λ)) := by
  classical
  simp only [ZB, ZG, ← sum_filter, mul_sum]
  --> ⊢ ∑ a with colour a ∈ supp Λ, weight β n a = ∑ i with i ∈ supp (lift y ⁻¹' Λ), … * wt3 β a b c i
  refine sum_bij (fun σ _ => colour σ ∘ lift y) ?_ ?_ ?_ ?_ <;> simp only [mem_filter, mem_univ, true_and]
  --> ⊢ ∀ (a_1 : ↥(Problem.box n) → Fin 30), colour a_1 ∈ supp Λ → colour a_1 ∘ lift y ∈ supp (lift y ⁻¹' Λ)
  · exact fun σ h z => h _
  --> ⊢ ∀ (a₁ : ↥(Problem.box n) → Fin 30), colour a₁ ∈ supp Λ → ∀ (a₂ : ↥(Problem.box n) → Fin 30), colour a₂ ∈ supp Λ → colour a₁ ∘ lift y = colour a₂ ∘ lift y → a₁ = a₂
  · intro σ h τ k e
    --> σ : ↥(Problem.box n) → Fin 30;  h : colour σ ∈ supp Λ;  τ : ↥(Problem.box n) → Fin 30
    --> k : colour τ ∈ supp Λ;  e : colour σ ∘ lift y = colour τ ∘ lift y  ⊢ σ = τ
    funext x
    --> x : ↥(Problem.box n)  ⊢ σ x = τ x
    suffices colour σ x = colour τ x by simpa [colour] using this
    by_cases hx : x.1 ∈ Λ
    --> hx : ↑x ∈ Λ
    · have k2 : _ ∧ _ := h2 hx
      --> k2 : 0 < ↑x 0 + ↑↑y.1 ∧ ↑x 0 + ↑↑y.1 < ↑a ∧ 0 < ↑x 1 + ↑↑y.2.1 ∧ ↑x 1 + ↑↑y.2.1 < ↑b ∧ 0 < ↑x 2 + ↑↑y.2.2 ∧ ↑x 2 + ↑↑y.2.2 < ↑c
      obtain ⟨z, hz⟩ := lift_surj y x (by omega)
      --> z : Tor a b c;  hz : lift y z = ↑x
      exact hz ▸ congrFun e z
    --> hx : ↑x ∉ Λ
    · rw [h _ hx, k _ hx]
  --> ⊢ ∀ b_1 ∈ supp (lift y ⁻¹' Λ), ∃ a_2, ∃ (_ : colour a_2 ∈ supp Λ), colour a_2 ∘ lift y = b_1
  · intro τ h
    --> τ : Tor a b c → Col;  h : τ ∈ supp (lift y ⁻¹' Λ)
    --> ⊢ ∃ a_1, ∃ (_ : colour a_1 ∈ supp Λ), colour a_1 ∘ lift y = τ
    have k : Function.extend (lift y) τ 0 ∈ supp Λ := fun x hx => by
      --> x : Site;  hx : x ∉ Λ  ⊢ Function.extend (lift y) τ 0 x = 0
      by_cases e : ∃ z, lift y z = x
      --> e : ∃ z, lift y z = x
      · obtain ⟨z, rfl⟩ := e
        --> z : Tor a b c;  hx : lift y z ∉ Λ  ⊢ Function.extend (lift y) τ 0 (lift y z) = 0
        rw [(lift_inj y).extend_apply, h z hx]
      --> e : ¬∃ z, lift y z = x
      · exact Function.extend_apply' _ _ _ e
    have e : colour (n := n) (fun x => Function.extend (lift y) τ 0 x) = Function.extend (lift y) τ 0 :=
      funext fun x => dite_eq_left_iff.2 fun hx => (k x fun l => hx (h1 l)).symm
    exact ⟨_, e.symm ▸ k, by rw [e, Function.extend_comp (lift_inj y)]⟩
  --> ⊢ ∀ (a_1 : ↥(Problem.box n) → Fin 30), colour a_1 ∈ supp Λ → weight β n a_1 = … * wt3 β a b c (colour a_1 ∘ lift y)
  · exact fun σ h => weight_eq h1 h2 h

theorem ZB_div {y : Tor a b c} {Λ : Set Site} (h1 : Λ ⊆ Problem.box n) (h2 : Λ ⊆ inside y) :
    ZB β n (Λ \ {0}) / ZB β n Λ = mag (wt3 β a b c) (lift y ⁻¹' Λ) y := by
  rw [ZB_eq h1 h2, ZB_eq (fun _ h => h1 h.1) fun _ h => h2 h.1, mul_div_mul_left _ _ (Real.exp_ne_zero _), mag]
  --> ⊢ ZG (wt3 β a b c) (supp (lift y ⁻¹' (Λ \ {0}))) / ZG (wt3 β a b c) (supp (lift y ⁻¹' Λ)) = ZG (wt3 β a b c) (supp (lift y ⁻¹' Λ \ {y})) / ZG (wt3 β a b c) (supp (lift y ⁻¹' Λ))
  congr 3
  --> ⊢ lift y ⁻¹' (Λ \ {0}) = lift y ⁻¹' Λ \ {y}
  ext z
  --> z : Tor a b c  ⊢ z ∈ lift y ⁻¹' (Λ \ {0}) ↔ z ∈ lift y ⁻¹' Λ \ {y}
  simp [← lift_self y, (lift_inj y).eq_iff]

theorem sameColour_eq {y : Tor a b c} (h : ↑(Problem.box n) ⊆ inside y) :
    sameColour β n = mag (wt3 β a b c) (lift y ⁻¹' Problem.box n) y := by
  have e (σ : Problem.box n → Col) : colour σ ∈ supp (Problem.box n : Set Site) := fun x hx => dif_neg hx
  simp only [← ZB_div le_rfl h, ZB, mem_supp_diff, e, true_and, if_true, sameColour]

theorem box_subset {y : Tor a b c} (h : n < y.1.1 ∧ y.1.1 + n < a ∧ n < y.2.1.1 ∧ y.2.1.1 + n < b ∧
    n < y.2.2.1 ∧ y.2.2.1 + n < c) : ↑(Problem.box n) ⊆ inside y := fun x hx => by
  --> ⊢ x ∈ inside y
  have := mem_box.1 hx
  --> this : (-↑n ≤ x 0 ∧ x 0 ≤ ↑n) ∧ (-↑n ≤ x 1 ∧ x 1 ≤ ↑n) ∧ -↑n ≤ x 2 ∧ x 2 ≤ ↑n
  change _ ∧ _
  --> ⊢ 0 < x 0 + ↑↑y.1 ∧ x 0 + ↑↑y.1 < ↑a ∧ 0 < x 1 + ↑↑y.2.1 ∧ x 1 + ↑↑y.2.1 < ↑b ∧ 0 < x 2 + ↑↑y.2.2 ∧ x 2 + ↑↑y.2.2 < ↑c
  omega

/-- Pinning three planes orders every site at least as well as a large box does. -/
theorem sameColour_le (h0 : 0 ≤ β') (hβ : β' ≤ β) (y : Tor n n n) :
    sameColour β' n ≤ mag (wt3 β n n n) {z | 0 < z.1.1 ∧ 0 < z.2.1.1 ∧ 0 < z.2.2.1} y := by
  let m : Fin (2 * n + 2) := ⟨n + 1, by omega⟩
  have h1 : inside y ⊆ Problem.box n := fun x (hx : _ ∧ _) => mem_box.2 (by omega)
  have h2 : ↑(Problem.box n) ⊆ inside (m, m, m) := box_subset (by simp only [m]; /-> ⊢ n < n + 1 ∧ n + 1 + n < 2 * n + 2 ∧ n < n + 1 ∧ n + 1 + n < 2 * n + 2 ∧ n < n + 1 ∧ n + 1 + n < 2 * n + 2 -/ omega)
  have e : {z : Tor n n n | 0 < z.1.1 ∧ 0 < z.2.1.1 ∧ 0 < z.2.2.1} = lift y ⁻¹' inside y := by
    simp [inside, lift]
  rw [sameColour_eq h2, e, ← ZB_div h1 le_rfl, ZB_div h1 (h1.trans h2)]
  --> ⊢ mag (wt3 β' (2 * n + 2) (2 * n + 2) (2 * n + 2)) (lift (m, m, m) ⁻¹' ↑(Problem.box n)) (m, m, m) ≤ mag (wt3 β (2 * n + 2) (2 * n + 2) (2 * n + 2)) (lift (m, m, m) ⁻¹' inside y) (m, m, m)
  exact mag_mono _ _ h0 hβ (Set.preimage_mono h1) _

/-- The unnormalised probability that `x` and `y` have the same colour. -/
def two (β : ℝ) (x y : Tor a b c) : ℝ := ∑ σ, (if σ x = σ y then 1 else 0) * wt3 β a b c σ

theorem ZG_diff (β : ℝ) (x y : Tor a b c) : ZG (wt3 β a b c) (diffHom x y).ker = two β x y := by
  simp only [ZG_eq _ _ _ (mem_diffKer x y), two, boole_mul]

theorem le_sameColour (hβ : 0 ≤ β) {x y : Tor a b c} (hx : x.1.1 = 0) (h : ↑(Problem.box n) ⊆ inside y) :
    two β x y / Z3 β a b c ≤ sameColour β n := by
  rw [sameColour_eq h, ← ZG_diff, ← ZG_top β x.1.pos]
  --> ⊢ ZG (wt3 β a b c) (diffHom x y).ker / ZG (wt3 β a b c) ⊤ ≤ mag (wt3 β a b c) (lift y ⁻¹' ↑(Problem.box n)) y
  refine le_mag _ _ hβ le_rfl le_top le_top fun σ k l => (mem_diffKer ..).1 k ▸ l x fun m => ?_
  --> σ : Tor a b c → Col;  k : σ ∈ (diffHom x y).ker;  l : σ ∈ supp (lift y ⁻¹' ↑(Problem.box n))
  --> m : x ∈ lift y ⁻¹' ↑(Problem.box n)  ⊢ False
  simpa [lift, hx] using (h m).1

/-! ### Symmetries and layers -/

theorem sum_swap12 (β : ℝ) (F : (Tor a b c → Col) → ℝ) :
    ∑ σ, F σ * wt3 β a b c σ = ∑ σ : Tor b a c → Col, F (fun x => σ (x.2.1, x.1, x.2.2)) * wt3 β b a c σ := by
  let e : Tor a b c ≃ Tor b a c :=
    ⟨fun x => (x.2.1, x.1, x.2.2), fun x => (x.2.1, x.1, x.2.2), fun _ => rfl, fun _ => rfl⟩
  simp only [wt3_eq]
  --> ⊢ ∑ x, F x * ∏ x_1, W β (x x_1) (x ((finRotate a) x_1.1, x_1.2)) * (W β (x x_1) (x (x_1.1, (finRotate b) x_1.2.1, x_1.2.2)) * W β (x x_1) (x (x_1.1, x_1.2.1, (finRotate c) x_1.2.2))) = ∑ x, (F fun x_1 => x (x_1.2.1, x_1.1, x_1.2.2)) * ∏ x_1, W β (x x_1) (x ((finRotate b) x_1.1, x_1.2)) * (W β (x x_1) (x (x_1.1, (finRotate a) x_1.2.1, x_1.2.2)) * W β (x x_1) (x (x_1.1, x_1.2.1, (finRotate c) x_1.2.2)))
  exact Fintype.sum_equiv (e.arrowCongr (.refl _)) _ _ fun s =>
    congrArg _ (Fintype.prod_equiv e _ _ fun x => mul_left_comm ..)

theorem sum_swap23 (β : ℝ) (F : (Tor a b c → Col) → ℝ) :
    ∑ σ, F σ * wt3 β a b c σ = ∑ σ : Tor a c b → Col, F (fun x => σ (x.1, x.2.2, x.2.1)) * wt3 β a c b σ := by
  let e : Tor a b c ≃ Tor a c b := .prodCongr (.refl _) (.prodComm _ _)
  simp only [wt3_eq]
  --> ⊢ ∑ x, F x * ∏ x_1, W β (x x_1) (x ((finRotate a) x_1.1, x_1.2)) * (W β (x x_1) (x (x_1.1, (finRotate b) x_1.2.1, x_1.2.2)) * W β (x x_1) (x (x_1.1, x_1.2.1, (finRotate c) x_1.2.2))) = ∑ x, (F fun x_1 => x (x_1.1, x_1.2.2, x_1.2.1)) * ∏ x_1, W β (x x_1) (x ((finRotate a) x_1.1, x_1.2)) * (W β (x x_1) (x (x_1.1, (finRotate c) x_1.2.1, x_1.2.2)) * W β (x x_1) (x (x_1.1, x_1.2.1, (finRotate b) x_1.2.2)))
  exact Fintype.sum_equiv (e.arrowCongr (.refl _)) _ _ fun s =>
    congrArg _ (Fintype.prod_equiv e _ _ fun x => congrArg _ (mul_comm ..))

theorem sum_layers (β : ℝ) (F : (Tor a b c → Col) → ℝ) : ∑ σ, F σ * wt3 β a b c σ =
    ∑ s : Fin a → Plane b c, F (fun x => s x.1 x.2) * ∏ i, T β b c (s i) (s (finRotate a i)) := by
  rw [← (Equiv.curry (Fin a) (Fin b × Fin c) Col).symm.sum_comp]
  --> ⊢ ∑ i, F ((Equiv.curry (Fin a) (Fin b × Fin c) Col).symm i) * wt3 β a b c ((Equiv.curry (Fin a) (Fin b × Fin c) Col).symm i) = …
  refine sum_congr rfl fun s _ => congrArg _ (Eq.symm ?_)
  --> s : Fin a → Fin b × Fin c → Col;  x✝ : s ∈ univ
  --> ⊢ ∏ i, T β b c (s i) (s ((finRotate a) i)) = wt3 β a b c ((Equiv.curry (Fin a) (Fin b × Fin c) Col).symm s)
  simp only [T, chan, Matrix.of_apply, prod_mul_distrib]
  --> ⊢ ((∏ x, √(wt2 (W β) (s x))) * ∏ x, ∏ p, W β (s x p) (s ((finRotate a) x) p)) * ∏ x, √(wt2 (W β) (s ((finRotate a) x))) = …
  rw [Equiv.prod_comp (finRotate a) fun i => √(wt2 (W β) (s i)), mul_right_comm, ← prod_mul_distrib, wt3_eq,
    Fintype.prod_prod_type, mul_comm]
  simp only [Real.mul_self_sqrt (wt2_pos (W_pos β) _).le]
  simp only [wt2, prod_mul_distrib]; rfl

section Ring
variable {S : Type} [Fintype S] [DecidableEq S] (M : Matrix S S ℝ)

theorem path_mark (F : S → ℝ) (j : Fin n) (s t : S) :
    ∑ σ : Fin n → S, F (σ j) * ∏ i, M ((Fin.cons s σ : _ → S) i) ((Fin.snoc σ t : _ → S) i) =
      ∑ u, F u * ((M ^ (j.1 + 1)) s u * (M ^ (n - j)) u t) := by
  induction n generalizing s with
  --> j : Fin 0
  --> ⊢ ∑ σ, F (σ j) * ∏ i, M (Fin.cons s σ i) (Fin.snoc σ t i) = ∑ u, F u * ((M ^ (↑j + 1)) s u * (M ^ (0 - ↑j)) u t)
  | zero => exact j.elim0
  | succ n ih =>
    --> ih : ∀ (j : Fin n) (s : S), ∑ σ, F (σ j) * ∏ i, M (Fin.cons s σ i) (Fin.snoc σ t i) = ∑ u, F u * ((M ^ (↑j + 1)) s u * (M ^ (n - ↑j)) u t)
    --> j : Fin (n + 1)  ⊢ … = ∑ u, F u * ((M ^ (↑j + 1)) s u * (M ^ (n + 1 - ↑j)) u t)
    simp only [sum_fin_cons, ← Fin.cons_snoc_eq_snoc_cons, Fin.prod_univ_succ (n := n + 1),
      Fin.cons_zero, Fin.cons_succ, mul_left_comm _ (M s _), ← mul_sum]
    --> ⊢ ∑ x, M s x * ∑ i, F (Fin.cons x i j) * ∏ x_1, M (Fin.cons x i x_1) (Fin.snoc i t x_1) = …
    induction j using Fin.cases with
    --> ⊢ ∑ x, M s x * ∑ i, F (Fin.cons x i 0) * … = ∑ u, F u * ((M ^ (↑0 + 1)) s u * (M ^ (n + 1 - ↑0)) u t)
    | zero => simp [← mul_sum, ← pow_succ_apply, mul_left_comm]
    | succ j =>
      --> j : Fin n
      --> ⊢ ∑ x, M s x * ∑ i, F (Fin.cons x i j.succ) * … = ∑ u, F u * ((M ^ (↑j.succ + 1)) s u * (M ^ (n + 1 - ↑j.succ)) u t)
      simp only [Fin.cons_succ, ih, Fin.val_succ, pow_succ' M (j.1 + 1), Matrix.mul_apply, mul_sum, sum_mul,
        Nat.add_sub_add_right]
      --> ⊢ ∑ x, ∑ i, M s x * (F i * ((M ^ (↑j + 1)) x i * (M ^ (n - ↑j)) i t)) = ∑ x, ∑ i, F x * (M s i * (M ^ (↑j + 1)) i x * (M ^ (n - ↑j)) x t)
      exact sum_comm.trans (sum_congr rfl fun _ _ => sum_congr rfl fun _ _ => by ring)

theorem ring_mark (F : S → S → ℝ) {i : Fin a} (hi : i.1 = 0) (j : Fin a) :
    ∑ σ : Fin a → S, F (σ i) (σ j) * ∏ i, M (σ i) (σ (finRotate a i)) =
      ∑ s, ∑ u, F s u * ((M ^ j.1) s u * (M ^ (a - j)) u s) := by
  obtain ⟨n, rfl⟩ := Nat.exists_eq_add_one.2 i.pos
  --> n : ℕ;  i j : Fin (n + 1)
  --> ⊢ ∑ σ, F (σ i) (σ j) * ∏ i, M (σ i) (σ ((finRotate (n + 1)) i)) = ∑ s, ∑ u, F s u * ((M ^ ↑j) s u * (M ^ (n + 1 - ↑j)) u s)
  obtain rfl : i = 0 := Fin.ext hi
  --> ⊢ ∑ σ, F (σ 0) (σ j) * … = …
  rw [sum_fin_cons]
  --> ⊢ ∑ x, ∑ s, F (Fin.cons x s 0) (Fin.cons x s j) * ∏ i, M (Fin.cons x s i) (Fin.cons x s ((finRotate (n + 1)) i)) = …
  refine sum_congr rfl fun s _ => ?_
  --> s : S;  x✝ : s ∈ univ
  --> ⊢ ∑ s_1, F (Fin.cons s s_1 0) (Fin.cons s s_1 j) * ∏ i, M (Fin.cons s s_1 i) (Fin.cons s s_1 ((finRotate (n + 1)) i)) = …
  simp only [← fun σ : Fin n → S => congrFun (Fin.snoc_eq_cons_rotate σ s), Fin.cons_zero]
  --> ⊢ ∑ x, F s (Fin.cons s x j) * ∏ x_1, M (Fin.cons s x x_1) (Fin.snoc x s x_1) = …
  induction j using Fin.cases with
  --> ⊢ ∑ x, F s (Fin.cons s x 0) * … = ∑ u, F s u * ((M ^ ↑0) s u * (M ^ (n + 1 - ↑0)) u s)
  | zero => simp [← mul_sum, ← pow_succ_apply, Matrix.one_apply]
  --> j : Fin n
  --> ⊢ ∑ x, F s (Fin.cons s x j.succ) * … = ∑ u, F s u * ((M ^ ↑j.succ) s u * (M ^ (n + 1 - ↑j.succ)) u s)
  | succ j => simpa using path_mark M (F s) j s s

theorem ring_one (F : S → ℝ) (j : Fin a) :
    ∑ σ : Fin a → S, F (σ j) * ∏ i, M (σ i) (σ (finRotate a i)) = ∑ u, F u * (M ^ a) u u := by
  rw [ring_mark M (fun _ => F) (i := ⟨0, j.pos⟩) rfl j, sum_comm, ← pow_sub_mul_pow M j.2.le]
  --> ⊢ ∑ y, ∑ x, F y * ((M ^ ↑j) x y * (M ^ (a - ↑j)) y x) = ∑ u, F u * (M ^ (a - ↑j) * M ^ ↑j) u u
  simp only [Matrix.mul_apply, mul_sum, mul_comm]

end Ring
end
end Potts.Link
end

section -- Link.Dis
/-! A pure torus has no room for ordered phases. -/
namespace Potts.Link
noncomputable section
open Finset Problem Real

variable {a b c n : ℕ} {β β' h : ℝ}

def cnt (σ : Tor a b c → Col) : ℝ := ∑ x, if σ x = 0 then 1 else 0

/-- With a field `h` on colour 0. -/
def Zf (β h : ℝ) (a b c : ℕ) : ℝ := ∑ σ, exp (h * cnt σ) * wt3 β a b c σ

theorem Zf_pos : 0 < Zf β h a b c := sum_pos (fun _ _ => mul_pos (exp_pos _) (wG_pos ..)) univ_nonempty

theorem Zf_rot : Zf β h a b c = Zf β h b c a := by
  rw [Zf, sum_swap12, sum_swap23]
  --> ⊢ ∑ σ, rexp (h * cnt fun x => (fun x => σ (x.1, x.2.2, x.2.1)) (x.2.1, x.1, x.2.2)) * wt3 β b c a σ = Zf β h b c a
  refine sum_congr rfl fun σ _ => congrArg (fun x => exp (h * x) * _) ?_
  --> σ : Tor b c a → Col;  x✝ : σ ∈ univ
  --> ⊢ (cnt fun x => (fun x => σ (x.1, x.2.2, x.2.1)) (x.2.1, x.1, x.2.2)) = cnt σ
  exact Fintype.sum_equiv ((Equiv.prodComm _ _).trans (.prodAssoc _ _ _)) _ _ fun _ => rfl

theorem Zf_double (hβ : 0 ≤ β) (h : ℝ) (ha : 1 ≤ a) (b c : ℕ) :
    log (Zf β h b c (2 * a)) ≤ 2 * log (Zf β h a b c) := by
  have : PowSum (Zf β h · b c) := by
    refine (powSum_trace (chan_psd (fun s : Plane b c => exp (h * ∑ p, if s p = 0 then 1 else 0))
      (K := fun s t => T β b c s t) (T_psd hβ b c))).congr fun a ha => ?_
    --> ha✝ : 1 ≤ a✝
    --> ⊢ Zf β h a b c = ((chan (fun s => rexp (h * ∑ p, if s p = 0 then 1 else 0)) fun s t => T β b c s t) ^ a).trace
    rw [← Z1_eq_trace (fun _ => exp_nonneg _) _ ha, Zf, sum_layers]
    --> ⊢ ∑ s, rexp (h * cnt fun x => s x.1 x.2) * ∏ i, T β b c (s i) (s ((finRotate a) i)) = Z1 (fun x => rexp (h * ∑ p, if x p = 0 then 1 else 0)) (fun s t => T β b c s t) a
    refine sum_congr rfl fun σ _ => ?_
    --> σ : Fin a → Plane b c;  x✝ : σ ∈ univ
    --> ⊢ rexp (h * cnt fun x => σ x.1 x.2) * ∏ i, T β b c (σ i) (σ ((finRotate a) i)) = (∏ i, … (σ i)) * wt1 (fun s t => T β b c s t) σ
    rw [cnt, Fintype.sum_prod_type, mul_sum, exp_sum]; /-> ⊢ (∏ x, rexp (h * ∑ y, if σ (x, y).1 (x, y).2 = 0 then 1 else 0)) * … = … -/ rfl
  rw [← Zf_rot]
  --> ⊢ log (Zf β h (2 * a) b c) ≤ 2 * log (Zf β h a b c)
  simpa using log_le_log Zf_pos (this.mul_le ha one_le_two)

theorem sum_colour (β : ℝ) (x : Tor a b c) :
    ∑ σ, (if σ x = 0 then wt3 β a b c σ else 0) = Z3 β a b c / 30 := by
  have e (g : Col) : ∑ σ, (if σ x = 0 then wt3 β a b c σ else 0) = ∑ σ, if σ x = g then wt3 β a b c σ else 0 :=
    Fintype.sum_equiv (Equiv.addRight fun _ => g) _ _ fun σ => by simp [wG, W]
  have := Fintype.sum_congr _ _ e
  --> this : (∑ a_1, ∑ σ, if σ x = 0 then wt3 β a b c σ else 0) = ∑ a_1, ∑ σ, if σ x = a_1 then wt3 β a b c σ else 0
  rw [sum_const, sum_comm] at this
  --> this : (#univ • ∑ σ, if σ x = 0 then wt3 β a b c σ else 0) = ∑ y, ∑ x_1, if y x = x_1 then wt3 β a b c y else 0
  simp only [Fintype.sum_ite_eq] at this
  --> this : (#univ • ∑ σ, if σ x = 0 then wt3 β a b c σ else 0) = ∑ x, wt3 β a b c x
  rw [Z3_eq_wt3 β x.1.pos, ← this]
  --> ⊢ (∑ σ, if σ x = 0 then wt3 β a b c σ else 0) = (#univ • ∑ σ, if σ x = 0 then wt3 β a b c σ else 0) / 30
  simp

theorem Zf_le (β : ℝ) (hn : 1 ≤ n) (h0 : 0 ≤ h) {t : ℝ} (e : h * n ^ 3 = t) (ht : t ≤ 1) :
    log (Zf β h n n n) ≤ log (Z3 β n n n) + (1 + t) * t / 30 := by
  have k (σ : Tor n n n → Col) : exp (h * cnt σ) ≤ 1 + (1 + t) * h * cnt σ := by
    have h1 : 0 ≤ h * cnt σ := by unfold cnt; /-> ⊢ 0 ≤ h * ∑ x, if σ x = 0 then 1 else 0 -/ positivity
    have h2 : h * cnt σ ≤ t := e ▸ mul_le_mul_of_nonneg_left
      ((sum_le_card_nsmul _ _ 1 fun _ _ => by split_ifs <;> simp).trans_eq (by simp [pow_three])) h0
    linarith [(abs_le.1 (abs_exp_sub_one_sub_id_le ((abs_of_nonneg h1).trans_le (h2.trans ht)))).2,
      mul_le_mul_of_nonneg_left h2 h1]
  rw [log_le_iff_le_exp Zf_pos, exp_add, exp_log (Z3_pos β hn n n)]
  --> ⊢ Zf β h n n n ≤ Z3 β n n n * rexp ((1 + t) * t / 30)
  refine le_trans ?_ (mul_le_mul_of_nonneg_left (add_one_le_exp _) (Z3_pos β hn n n).le)
  --> ⊢ Zf β h n n n ≤ Z3 β n n n * ((1 + t) * t / 30 + 1)
  refine (sum_le_sum fun σ _ => mul_le_mul_of_nonneg_right (k σ) (wG_pos ..).le).trans_eq ?_
  --> ⊢ ∑ i, (1 + (1 + t) * h * cnt i) * wG Prod.fst nb β i = Z3 β n n n * ((1 + t) * t / 30 + 1)
  simp only [one_add_mul (_ * _), sum_add_distrib, mul_assoc, ← mul_sum, ← Z3_eq_wt3 β hn, cnt, sum_mul,
    boole_mul]
  --> ⊢ Z3 β n n n + (1 + t) * (h * ∑ i, ∑ x, if i x = 0 then wG Prod.fst nb β i else 0) = Z3 β n n n * ((1 + t) * t / 30 + 1)
  rw [sum_comm]
  --> ⊢ Z3 β n n n + (1 + t) * (h * ∑ y, ∑ x, if x y = 0 then wG Prod.fst nb β x else 0) = Z3 β n n n * ((1 + t) * t / 30 + 1)
  simp only [sum_colour]
  --> ⊢ Z3 β n n n + (1 + t) * (h * ∑ x, Z3 β n n n / 30) = Z3 β n n n * ((1 + t) * t / 30 + 1)
  simp [← e]; /-> ⊢ Z3 β n n n + (1 + h * ↑n ^ 3) * (h * (↑n * (↑n * ↑n) * (Z3 β n n n / 30))) = Z3 β n n n * ((1 + h * ↑n ^ 3) * (h * ↑n ^ 3) / 30 + 1) -/ ring

theorem le_Zf (hβ : 0 ≤ β) (hn : 1 ≤ n) (h0 : 0 ≤ h) {m : ℝ}
    (hm : ∀ y, m ≤ mag (wt3 β n n n) {z | 0 < z.1.1 ∧ 0 < z.2.1.1 ∧ 0 < z.2.2.1} y) :
    log (Z3 β n n n) + h * m * n ^ 3 ≤ log (Zf β h n n n) + 3 * n ^ 2 * log 30 := by
  classical
  set Λ : Set (Tor n n n) := {z | 0 < z.1.1 ∧ 0 < z.2.1.1 ∧ 0 < z.2.2.1}
  have pos : 0 < ZG (wt3 β n n n) (supp Λ) := ZG_pos (wG_pos _ _ _) _
  have h1 : Z3 β n n n ≤ ZG (wt3 β n n n) (supp Λ) * 30 ^ (n * n * 3) := by
    have : NeZero n := ⟨by omega⟩
    let ι (k : (Fin n × Fin n) × Fin 3) : Tor n n n := ![(0, k.1), (k.1.1, 0, k.1.2), (k.1.1, k.1.2, 0)] k.2
    have e : supp Λ = (AddMonoidHom.mk' (fun σ : Tor n n n → Col => σ ∘ ι) fun _ _ => rfl).ker := by
      ext σ
      --> σ : Tor n n n → Col  ⊢ σ ∈ supp Λ ↔ σ ∈ (AddMonoidHom.mk' (fun σ => σ ∘ ι) ⋯).ker
      simp [mem_supp, Λ, ι, funext_iff, Fin.forall_fin_succ, Fin.pos_iff_ne_zero]
      --> ⊢ (∀ (a a_1 b : Fin n), (¬a = 0 → ¬a_1 = 0 → b = 0) → σ (a, a_1, b) = 0) ↔ ∀ (a b : Fin n), σ (0, a, b) = 0 ∧ σ (a, 0, b) = 0 ∧ σ (a, b, 0) = 0
      clear * -
      grind
    --> e : supp Λ = (AddMonoidHom.mk' (fun σ => σ ∘ ι) ⋯).ker
    rw [e, ← ZG_top β hn]
    --> ⊢ ZG (wt3 β n n n) ⊤ ≤ ZG (wt3 β n n n) (AddMonoidHom.mk' (fun σ => σ ∘ ι) ⋯).ker * 30 ^ (n * n * 3)
    exact (ZG_le_ker _ _ hβ _).trans_eq (congrArg _ (by simp))
  have h2 : exp (h * m * n ^ 3) * ZG (wt3 β n n n) (supp Λ) ≤ Zf β h n n n := by
    have k := sum_le_sum (s := univ) fun y _ => (le_div_iff₀ pos).1 (hm y)
    --> k : ∑ i, m * ZG (wt3 β n n n) (supp Λ) ≤ ∑ i, ZG (wt3 β n n n) (supp (Λ \ {i}))
    simp only [ZG_eq _ _ _ (mem_supp_diff _ _), sum_const, card_univ, Fintype.card_prod, Fintype.card_fin,
      nsmul_eq_mul, ← pow_three, Nat.cast_pow] at k
    --> k : ↑n ^ 3 * (m * ZG (wt3 β n n n) (supp Λ)) ≤ ∑ x, ∑ σ, if σ ∈ supp Λ ∧ σ x = 0 then wt3 β n n n σ else 0
    rw [sum_comm, ← sub_nonneg] at k
    --> k : 0 ≤ (∑ y, ∑ x, if y ∈ supp Λ ∧ y x = 0 then wt3 β n n n y else 0) - ↑n ^ 3 * (m * ZG (wt3 β n n n) (supp Λ))
    refine (le_add_of_nonneg_right (mul_nonneg (exp_nonneg (h * m * n ^ 3)) (mul_nonneg h0 k))).trans ?_
    --> ⊢ … + rexp (h * m * ↑n ^ 3) * (h * ((∑ y, ∑ x, if y ∈ supp Λ ∧ y x = 0 then wt3 β n n n y else 0) - ↑n ^ 3 * (m * ZG (wt3 β n n n) (supp Λ)))) ≤ Zf β h n n n
    simp only [ZG, mul_sum, ← sum_sub_distrib, ← sum_add_distrib]
    --> ⊢ ∑ x, ((rexp (h * m * ↑n ^ 3) * if x ∈ supp Λ then wt3 β n n n x else 0) + rexp (h * m * ↑n ^ 3) * (h * ((∑ x_1, if x ∈ supp Λ ∧ x x_1 = 0 then wt3 β n n n x else 0) - ↑n ^ 3 * (m * if x ∈ supp Λ then wt3 β n n n x else 0)))) ≤ Zf β h n n n
    refine sum_le_sum fun σ _ => ?_
    --> σ : Tor n n n → Col;  x✝ : σ ∈ univ
    --> ⊢ (rexp (h * m * ↑n ^ 3) * if σ ∈ supp Λ then wt3 β n n n σ else 0) + rexp (h * m * ↑n ^ 3) * (h * ((∑ x, if σ ∈ supp Λ ∧ σ x = 0 then wt3 β n n n σ else 0) - ↑n ^ 3 * (m * if σ ∈ supp Λ then wt3 β n n n σ else 0))) ≤ rexp (h * cnt σ) * wt3 β n n n σ
    have w : 0 < wt3 β n n n σ := wG_pos ..
    by_cases hσ : σ ∈ supp Λ
    --> hσ : σ ∈ supp Λ
    · have := add_one_le_exp (h * cnt σ - h * m * n ^ 3)
      --> this : h * cnt σ - h * m * ↑n ^ 3 + 1 ≤ rexp (h * cnt σ - h * m * ↑n ^ 3)
      rw [exp_sub, le_div_iff₀ (exp_pos _)] at this
      --> this : (h * cnt σ - h * m * ↑n ^ 3 + 1) * rexp (h * m * ↑n ^ 3) ≤ rexp (h * cnt σ)
      have e : ∑ x, (if σ x = 0 then wt3 β n n n σ else 0) = cnt σ * wt3 β n n n σ := by
        simp only [cnt, sum_mul, boole_mul]
      simp only [hσ, true_and, if_true, e]
      --> ⊢ rexp (h * m * ↑n ^ 3) * wt3 β n n n σ + rexp (h * m * ↑n ^ 3) * (h * (cnt σ * wt3 β n n n σ - ↑n ^ 3 * (m * wt3 β n n n σ))) ≤ rexp (h * cnt σ) * wt3 β n n n σ
      linarith [mul_le_mul_of_nonneg_right this w.le]
    --> hσ : σ ∉ supp Λ
    · simp [hσ]; /-> ⊢ 0 ≤ rexp (h * cnt σ) * wt3 β n n n σ -/ positivity
  replace h1 := log_le_log (Z3_pos β hn n n) h1
  --> h1 : log (Z3 β n n n) ≤ log (ZG (wt3 β n n n) (supp Λ) * 30 ^ (n * n * 3))
  replace h2 := log_le_log (by positivity) h2
  --> h2 : log (rexp (h * m * ↑n ^ 3) * ZG (wt3 β n n n) (supp Λ)) ≤ log (Zf β h n n n)
  rw [log_mul (by positivity) (by positivity)] at h1 h2
  --> h1 : log (Z3 β n n n) ≤ log (ZG (wt3 β n n n) (supp Λ)) + log (30 ^ (n * n * 3))
  --> h2 : log (rexp (h * m * ↑n ^ 3)) + log (ZG (wt3 β n n n) (supp Λ)) ≤ log (Zf β h n n n)
  simp only [log_exp, log_pow, Nat.cast_mul, Nat.cast_ofNat] at h1 h2
  --> h1 : log (Z3 β n n n) ≤ log (ZG (wt3 β n n n) (supp Λ)) + ↑n * ↑n * 3 * log 30
  --> h2 : h * m * ↑n ^ 3 + log (ZG (wt3 β n n n) (supp Λ)) ≤ log (Zf β h n n n)
  linarith

theorem sector_one (hβ : 0 ≤ β) : Sector β 1 (Z3 β) :=
  ⟨hβ, one_pos, by norm_num, powSum_Z3 hβ, Z3_comm23 β, by simp, by simp⟩

theorem log_cube (hn : 1 ≤ n) {ε : ℝ}
    (H : ∀ b c, b = n ∨ b = 2 * n → c = n ∨ c = 2 * n → 1 * Z3 β n b c ^ 2 ≤ (1 + ε) * Z3 β (2 * n) b c) :
    8 * log (Z3 β n n n) ≤ log (Z3 β (2 * n) (2 * n) (2 * n)) + 7 * ε := by
  have k (b c : ℕ) (hb : b = n ∨ b = 2 * n) (hc : c = n ∨ c = 2 * n) :
      2 * log (Z3 β n b c) ≤ ε + log (Z3 β b c (2 * n)) := by
    have p := Z3_pos β (a := 2 * n) (by omega) b c
    --> p : 0 < Z3 β (2 * n) b c
    have := (H b c hb hc).trans (mul_le_mul_of_nonneg_right (add_comm ε 1 ▸ add_one_le_exp ε) p.le)
    --> this : 1 * Z3 β n b c ^ 2 ≤ rexp ε * Z3 β (2 * n) b c
    rw [Z3_comm23 β (a := b) (by omega), Z3_comm12 β (a := b) (by omega) (by omega)]
    --> ⊢ 2 * log (Z3 β n b c) ≤ ε + log (Z3 β (2 * n) b c)
    simpa [log_mul, p.ne'] using log_le_log (mul_pos one_pos (pow_pos (Z3_pos β hn b c) 2)) this
  linarith [k _ _ (.inl rfl) (.inl rfl), k _ _ (.inl rfl) (.inr rfl), k _ _ (.inr rfl) (.inr rfl)]

theorem not_ordered (h0 : 0 ≤ β') (hβ : β' ≤ β) (hn : 1 ≤ n)
    (H : ∀ b c, b = n ∨ b = 2 * n → c = n ∨ c = 2 * n → 1 * Z3 β n b c ^ 2 ≤ (1 + 1e-6) * Z3 β (2 * n) b c) :
    ¬Ordered β' := by
  rintro ⟨r, hr, hm⟩
  --> r : ℝ;  hr : 1 / 30 < r;  hm : ∀ (n : ℕ), r ≤ sameColour β' n  ⊢ False
  obtain ⟨t, t0, t1, t2⟩ : ∃ t : ℝ, 0 < t ∧ t ≤ 1 ∧ t ≤ r - 1 / 30 :=
    ⟨min 1 _, lt_min one_pos (sub_pos.2 hr), min_le_left .., min_le_right ..⟩
  obtain ⟨k, hk⟩ := exists_pow_lt_of_lt_one (x := t ^ 2 / 2) (y := 1 / 100) (by positivity) (by norm_num)
  --> k : ℕ;  hk : (1 / 100) ^ k < t ^ 2 / 2
  have hβ0 := h0.trans hβ
  --> hβ0 : 0 ≤ β
  set m := 2 ^ k * n
  have m1 : 1 ≤ m := Nat.mul_pos (by positivity) hn
  have m2 (j : ℕ) : 1 ≤ 2 ^ j * m := Nat.mul_pos (by positivity) m1
  obtain ⟨h, hh, e⟩ : ∃ h : ℝ, 0 < h ∧ h * m ^ 3 = t := ⟨t / m ^ 3, by positivity, by field_simp⟩
  have key (j : ℕ) : let N := 2 ^ j * m
      log (Zf β h N N N) + t ^ 2 / 2 ≤ log (Z3 β N N N) + h * N ^ 3 * ((1 + t) / 30 + t / 2) := by
    induction j with
    --> ⊢ let N := 2 ^ 0 * m; log (Zf β h N N N) + t ^ 2 / 2 ≤ log (Z3 β N N N) + h * ↑N ^ 3 * ((1 + t) / 30 + t / 2)
    | zero => simp only [pow_zero, one_mul, e]; /-> ⊢ log (Zf β h m m m) + t ^ 2 / 2 ≤ log (Z3 β m m m) + t * ((1 + t) / 30 + t / 2) -/ linarith [Zf_le β m1 hh.le e t1]
    | succ j ih =>
      --> ih : let N := 2 ^ j * m; log (Zf β h N N N) + t ^ 2 / 2 ≤ log (Z3 β N N N) + h * ↑N ^ 3 * ((1 + t) / 30 + t / 2)
      --> ⊢ let N := 2 ^ (j + 1) * m; …
      simp only [pow_succ' 2, mul_assoc 2] at ih ⊢
      --> ih : log (Zf β h (2 ^ j * m) (2 ^ j * m) (2 ^ j * m)) + t ^ 2 / 2 ≤ log (Z3 β (2 ^ j * m) (2 ^ j * m) (2 ^ j * m)) + h * ↑(2 ^ j * m) ^ 3 * ((1 + t) / 30 + t / 2)
      --> ⊢ log (Zf β h (2 * (2 ^ j * m)) (2 * (2 ^ j * m)) (2 * (2 ^ j * m))) + t ^ 2 / 2 ≤ log (Z3 β (2 * (2 ^ j * m)) (2 * (2 ^ j * m)) (2 * (2 ^ j * m))) + h * ↑(2 * (2 ^ j * m)) ^ 3 * ((1 + t) / 30 + t / 2)
      have := log_cube (m2 j) fun b c => (sector_one hβ0).iter hn H (k := j + k) (by rw [pow_add, mul_assoc])
      --> this : 8 * log (Z3 β (2 ^ j * m) (2 ^ j * m) (2 ^ j * m)) ≤ log (Z3 β (2 * (2 ^ j * m)) (2 * (2 ^ j * m)) (2 * (2 ^ j * m))) + 7 * (1 / 100 ^ (j + k))
      have d := Zf_double hβ0 h (m2 j)
      --> d : ∀ (b c : ℕ), log (Zf β h b c (2 * (2 ^ j * m))) ≤ 2 * log (Zf β h (2 ^ j * m) b c)
      have l : (1 : ℝ) / 100 ^ (j + k) ≤ (1 / 100) ^ k := by rw [one_div_pow]; /-> ⊢ 1 / 100 ^ (j + k) ≤ 1 / 100 ^ k -/ gcongr <;> norm_num
      generalize 2 ^ j * m = N at *
      --> N : ℕ;  ih : log (Zf β h N N N) + t ^ 2 / 2 ≤ log (Z3 β N N N) + h * ↑N ^ 3 * ((1 + t) / 30 + t / 2)
      --> this : 8 * log (Z3 β N N N) ≤ log (Z3 β (2 * N) (2 * N) (2 * N)) + 7 * (1 / 100 ^ (j + k))
      --> d : ∀ (b c : ℕ), log (Zf β h b c (2 * N)) ≤ 2 * log (Zf β h N b c)
      --> ⊢ log (Zf β h (2 * N) (2 * N) (2 * N)) + t ^ 2 / 2 ≤ log (Z3 β (2 * N) (2 * N) (2 * N)) + h * ↑(2 * N) ^ 3 * ((1 + t) / 30 + t / 2)
      push_cast
      --> ⊢ … ≤ log (Z3 β (2 * N) (2 * N) (2 * N)) + h * (2 * ↑N) ^ 3 * ((1 + t) / 30 + t / 2)
      linarith [d N N, d N (2 * N), d (2 * N) (2 * N)]
  obtain ⟨j, hj⟩ := pow_unbounded_of_one_lt (9 * log 30 / (h * t)) one_lt_two
  --> j : ℕ;  hj : 9 * log 30 / (h * t) < 2 ^ j
  have l := le_Zf hβ0 (m2 j) hh.le (m := 1 / 30 + t) fun y =>
    by linarith [hm (2 ^ j * m), sameColour_le h0 hβ y]
  --> l : log (Z3 β (2 ^ j * m) (2 ^ j * m) (2 ^ j * m)) + h * (1 / 30 + t) * ↑(2 ^ j * m) ^ 3 ≤ log (Zf β h (2 ^ j * m) (2 ^ j * m) (2 ^ j * m)) + 3 * ↑(2 ^ j * m) ^ 2 * log 30
  replace hj : _ < ((2 ^ j * m : ℕ) : ℝ) := hj.trans_le (mod_cast Nat.le_mul_of_pos_right _ m1)
  --> hj : 9 * log 30 / (h * t) < ↑(2 ^ j * m)
  specialize key j
  --> key : let N := 2 ^ j * m; log (Zf β h N N N) + t ^ 2 / 2 ≤ log (Z3 β N N N) + h * ↑N ^ 3 * ((1 + t) / 30 + t / 2)
  generalize 2 ^ j * m = N at *
  --> N : ℕ
  --> key : let N := N; log (Zf β h N N N) + t ^ 2 / 2 ≤ log (Z3 β N N N) + h * ↑N ^ 3 * ((1 + t) / 30 + t / 2)
  --> l : log (Z3 β N N N) + h * (1 / 30 + t) * ↑N ^ 3 ≤ log (Zf β h N N N) + 3 * ↑N ^ 2 * log 30
  --> hj : 9 * log 30 / (h * t) < ↑N
  rw [div_lt_iff₀ (by positivity)] at hj
  --> hj : 9 * log 30 < ↑N * (h * t)
  linarith [id key, mul_le_mul_of_nonneg_right hj.le (sq_nonneg (N : ℝ)), pow_pos t0 2,
    show 0 ≤ h * t * N ^ 3 by positivity]

end
end Potts.Link
end

section -- Link.Ord
/-! Thirty pure sectors give long-range order. -/
namespace Potts.Link
noncomputable section
open Finset Problem Matrix

variable {a b c n : ℕ} {β ε : ℝ}

/-- The trace over shift-invariant vectors. -/
def Zs (β : ℝ) (a b c : ℕ) : ℝ := (∑ g : Col, Ztw β (Equiv.addRight g) a b c) / 30

theorem powSum_Zs (hβ : 0 ≤ β) (b c : ℕ) : PowSum (Zs β · b c) := by
  let av (M : Matrix (Plane b c) (Plane b c) ℝ) : Matrix (Plane b c) (Plane b c) ℝ :=
    .of fun s t => (∑ g : Col, M s (Equiv.addRight g ∘ t)) / 30
  have mul (M) : M * av 1 = av M := by
    ext s t
    --> s t : Plane b c  ⊢ (M * av 1) s t = av M s t
    simp only [av, mul_apply, of_apply, ← mul_div_assoc, ← sum_div, mul_sum]
    --> ⊢ (∑ i, ∑ i_1, M s i * 1 i (⇑(Equiv.addRight i_1) ∘ t)) / 30 = (∑ g, M s (⇑(Equiv.addRight g) ∘ t)) / 30
    rw [sum_comm]
    --> ⊢ (∑ y, ∑ x, M s x * 1 x (⇑(Equiv.addRight y) ∘ t)) / 30 = (∑ g, M s (⇑(Equiv.addRight g) ∘ t)) / 30
    simp only [← mul_apply, mul_one]
  have symm (M : Matrix (Plane b c) (Plane b c) ℝ) (h : M.IsHermitian)
      (k : ∀ (g : Equiv.Perm Col) s t, M (g ∘ s) (g ∘ t) = M s t) : (av M)ᴴ = av M := by
    ext s t
    --> s t : Plane b c  ⊢ (av M)ᴴ s t = av M s t
    refine congrArg (· / (30 : ℝ)) (Fintype.sum_equiv (Equiv.neg Col) _ _ fun g => ?_)
    --> g : Col  ⊢ M t (⇑(Equiv.addRight g) ∘ s) = M s (⇑(Equiv.addRight ((Equiv.neg Col) g)) ∘ t)
    rw [← h.apply, ← k (.addRight g) s]
    --> ⊢ star (M (⇑(Equiv.addRight g) ∘ s) t) = M (⇑(Equiv.addRight g) ∘ s) (⇑(Equiv.addRight g) ∘ … ∘ t)
    simp [Function.comp_def]
  have h1 := symm 1 isHermitian_one fun g s t => by simp only [one_apply, g.injective.comp_left.eq_iff]
  --> h1 : (av 1)ᴴ = av 1
  have h2 : Commute (av 1) (T β b c) := by
    have := symm _ (T_psd hβ b c).1 (T_perm β)
    --> this : (av (T β b c))ᴴ = av (T β b c)
    rwa [← mul, conjTranspose_mul, h1, (T_psd hβ b c).1] at this
  have h3 : IsIdempotentElem (av 1) := by
    refine (mul _).trans (ext fun s t => ?_)
    --> s t : Plane b c  ⊢ av (av 1) s t = av 1 s t
    have e (g : Col) : av 1 s (Equiv.addRight g ∘ t) = av 1 s t := by
      simp only [av, of_apply]
      --> ⊢ (∑ g_1, 1 s (⇑(Equiv.addRight g_1) ∘ ⇑(Equiv.addRight g) ∘ t)) / 30 = (∑ g, 1 s (⇑(Equiv.addRight g) ∘ t)) / 30
      congr 1
      --> ⊢ ∑ g_1, 1 s (⇑(Equiv.addRight g_1) ∘ ⇑(Equiv.addRight g) ∘ t) = ∑ g, 1 s (⇑(Equiv.addRight g) ∘ t)
      refine Fintype.sum_equiv (Equiv.addLeft g) _ _ fun _ => ?_
      --> ⊢ 1 s (⇑(Equiv.addRight x✝) ∘ ⇑(Equiv.addRight g) ∘ t) = 1 s (⇑(Equiv.addRight ((Equiv.addLeft g) x✝)) ∘ t)
      exact congrArg _ (funext fun _ => add_assoc ..)
    change (∑ g, av 1 s _) / 30 = _
    --> ⊢ (∑ g, av 1 s (⇑(Equiv.addRight g) ∘ t)) / 30 = av 1 s t
    simp only [e]; /-> ⊢ (∑ x, av 1 s t) / 30 = av 1 s t -/ simp
  have := (T_psd hβ b c).conjTranspose_mul_mul_same (av 1)
  --> this : ((av 1)ᴴ * T β b c * av 1).PosSemidef
  rw [h1, h2, mul_assoc, h3] at this
  --> this : (T β b c * av 1).PosSemidef
  refine (powSum_trace this).congr fun n hn => ?_
  --> n : ℕ;  hn : 1 ≤ n  ⊢ Zs β n b c = ((T β b c * av 1) ^ n).trace
  rw [h2.symm.mul_pow, h3.pow_eq (by omega), mul]
  --> ⊢ Zs β n b c = (av (T β b c ^ n)).trace
  exact (congrArg (· / 30) sum_comm).trans (sum_div ..)

theorem Zs_eq (β : ℝ) (a b c : ℕ) :
    30 * Zs β a b c - Z3 β a b c = ∑ g ∈ univ.erase 0, Ztw β (Equiv.addRight g) a b c := by
  rw [sum_erase_eq_sub (mem_univ _), Zs, Equiv.addRight_zero, Ztw_one]; /-> ⊢ 30 * ((∑ g, Ztw β (Equiv.addRight g) a b c) / 30) - Z3 β a b c = ∑ x, Ztw β (Equiv.addRight x) a b c - Z3 β a b c -/ ring

theorem sector_Zs (hβ : 0 ≤ β) : Sector β 30 (Zs β) where
  hβ := hβ
  q_pos := by norm_num
  q_le := le_rfl
  powSum := powSum_Zs hβ
  comm ha b c := by simp only [Zs, (isZ2_Ztw hβ _ ha).comm b c]
  le ha b c := sub_nonneg.1 (Zs_eq β .. ▸ sum_nonneg fun _ _ => (Ztw_pos β _ ha b c).le)
  sq ha hb c := by
    --> ⊢ 30 * Zs β a✝ (2 * b✝) c - Z3 β a✝ (2 * b✝) c ≤ (30 * Zs β a✝ b✝ c - Z3 β a✝ b✝ c) ^ 2
    rw [Zs_eq, Zs_eq]
    --> ⊢ ∑ g ∈ univ.erase 0, Ztw β (Equiv.addRight g) a✝ (2 * b✝) c ≤ (∑ g ∈ univ.erase 0, Ztw β (Equiv.addRight g) a✝ b✝ c) ^ 2
    exact (sum_le_sum fun g _ => ((isZ2_Ztw hβ _ ha).left c).mul_le hb one_le_two).trans
      (sum_sq_le_sq_sum_of_nonneg fun _ _ => (Ztw_pos β _ ha _ c).le)

/-- The two-point function across the torus of length `2 * a`. -/
def pair (β : ℝ) (a : ℕ) (p q : Fin b × Fin c) : ℝ :=
  ∑ s : Plane b c, ∑ t : Plane b c, (if s p = t q then 1 else 0) * ((T β b c ^ a) s t * (T β b c ^ a) s t)

theorem two_long (hβ : 0 ≤ β) (ha : 1 ≤ a) (p q : Fin b × Fin c) :
    two (a := 2 * a) β (⟨0, by omega⟩, p) (⟨a, by omega⟩, q) = pair β a p q := by
  rw [two, sum_layers]
  --> ⊢ ∑ s, (if (fun x => s x.1 x.2) (⟨0, ⋯⟩, p) = (fun x => s x.1 x.2) (⟨a, ⋯⟩, q) then 1 else 0) * ∏ i, T β b c (s i) (s ((finRotate (2 * a)) i)) = pair β a p q
  refine (ring_mark _ (fun s t : Plane b c => if s p = t q then 1 else 0) rfl _).trans
    (sum_congr rfl fun s _ => sum_congr rfl fun t _ => ?_)
  --> s : Plane b c;  x✝¹ : s ∈ univ;  t : Plane b c;  x✝ : t ∈ univ
  --> ⊢ (if s p = t q then 1 else 0) * ((T β b c ^ ↑(⟨a, ⋯⟩, q).1) s t * (T β b c ^ (2 * a - ↑(⟨a, ⋯⟩, q).1)) t s) = (if s p = t q then 1 else 0) * ((T β b c ^ a) s t * (T β b c ^ a) s t)
  rw [show 2 * a - a = a by omega, ← ((T_psd hβ b c).pow a).1.apply t s]; /-> ⊢ (if s p = t q then 1 else 0) * ((T β b c ^ ↑(⟨a, ⋯⟩, q).1) s t * star ((T β b c ^ a) s t)) = … -/ rfl

theorem two_wide (β : ℝ) (i i' : Fin a) (j : Fin b) (k : Fin c) : two β (i, j, k) (i', j, k) =
    ∑ u : Plane a c, (if u (i, k) = u (i', k) then 1 else 0) * (T β a c ^ b) u u := by
  rw [two, sum_swap12, sum_layers]
  --> ⊢ ∑ s, (if (fun x => (fun x => s x.1 x.2) (x.2.1, x.1, x.2.2)) (i, j, k) = (fun x => (fun x => s x.1 x.2) (x.2.1, x.1, x.2.2)) (i', j, k) then 1 else 0) * ∏ i, T β a c (s i) (s ((finRotate b) i)) = …
  exact ring_one _ (fun u : Plane a c => if u (i, k) = u (i', k) then 1 else 0) j

theorem pair_swap (hβ : 0 ≤ β) (ha : 1 ≤ a) (j : Fin b) (k : Fin c) :
    pair β a (j, k) (j, k) = pair β a (k, j) (k, j) := by
  simp only [← two_long hβ ha]
  --> ⊢ two β (⟨0, ⋯⟩, j, k) (⟨a, ⋯⟩, j, k) = two β (⟨0, ⋯⟩, k, j) (⟨a, ⋯⟩, k, j)
  exact sum_swap23 β _

theorem pair_const (hβ : 0 ≤ β) (ha : 1 ≤ a) (p q : Fin b × Fin c) : pair β a p p = pair β a q q := by
  have e {b c} (j j' : Fin b) (k : Fin c) : pair β a (j, k) (j, k) = pair β a (k, j') (k, j') := by
    rw [pair_swap hβ ha k]
    --> ⊢ pair β a (j, k) (j, k) = pair β a (j', k) (j', k)
    simp only [← two_long hβ ha, two_wide]
  exact (e p.1 q.1 p.2).trans (e ..)

theorem pair_nonneg (p q : Fin b × Fin c) : 0 ≤ pair β a p q :=
  sum_nonneg fun _ _ => sum_nonneg fun _ _ => mul_nonneg (by positivity) (mul_self_nonneg _)

theorem pair_le (hβ : 0 ≤ β) (ha : 1 ≤ a) (p q r : Fin b × Fin c) : pair β a p q ≤ pair β a r r := by
  have h := ((T_psd hβ b c).pow a).hadamard ((T_psd hβ b c).pow a)
  --> h : ((T β b c ^ a) ⊙ (T β b c ^ a)).PosSemidef
  let v (p : Fin b × Fin c) (g : Col) (s : Plane b c) : ℝ := if s p = g then 1 else 0
  have e (p q) : ∑ g, v p g ⬝ᵥ ((T β b c ^ a) ⊙ (T β b c ^ a)) *ᵥ v q g = pair β a p q := by
    simp only [dotProduct, mulVec, mul_sum]
    --> ⊢ ∑ g, ∑ x, ∑ i, v p g x * (((T β b c ^ a) ⊙ (T β b c ^ a)) x i * v q g i) = pair β a p q
    exact sum_comm.trans (sum_congr rfl fun s _ => sum_comm.trans (sum_congr rfl fun t _ => by simp [v]))
  have := sum_nonneg (s := univ) fun g _ => form_nonneg h (v p g - v q g)
  --> this : 0 ≤ ∑ i, (v p i - v q i) ⬝ᵥ (T β b c ^ a) ⊙ (T β b c ^ a) *ᵥ (v p i - v q i)
  simp only [mulVec_sub, dotProduct_sub, sub_dotProduct, sum_sub_distrib, form_comm h.1 (v q _) (v p _), e,
    pair_const hβ ha p r, pair_const hβ ha q r] at this
  --> this : 0 ≤ pair β a r r - pair β a p q - (pair β a p q - pair β a r r)
  linarith

def corr (β : ℝ) (a : ℕ) (p : Fin b × Fin c) : ℝ := pair β a p p / Z3 β (2 * a) b c

/-- A costly twist forces a polynomially small correlation. -/
theorem corr_start (hβ : 0 ≤ β) (ha : 1 ≤ a) (p : Fin b × Fin c)
    (H : 30 * Zs β a b c ^ 2 ≤ (1 + ε) * Z3 β (2 * a) b c) :
    29 * (1 - ε) ≤ (b * c) ^ 2 * (30 * corr β a p - 1) := by
  have a2 : 1 ≤ 2 * a := by omega
  have h := twist_le (V := Tor (2 * a) b c) Prod.fst nb hβ
    (fun e => if e.2 = 0 ∧ e.1.1.1 + 1 = 2 * a then 1 else 0) (fun x => if a ≤ x.1.1 then 1 else 0)
    (fun p => (⟨0, a2⟩, p)) (fun p => (⟨a, by omega⟩, p)) ?_ ?_
  rotate_left
  --> ⊢ ∀ (e : Tor (2 * a) b c × Fin 3), (∀ (i : Fin b × Fin c), (⟨0, a2⟩, i) ≠ nb e) → (if e.2 = 0 ∧ ↑e.1.1 + 1 = 2 * a then 1 else 0) = 0
  iterate 2
    · rintro ⟨x, i⟩ h
      specialize h (nb (x, i)).2
      have := rot_val x.1
      clear H
      fin_cases i
      · simp [-finRotate_apply, nb, Fin.ext_iff] at h
        simp [-finRotate_apply, nb]
        grind
      all_goals simp [nb]
  --> h : 29 * (ZG (wG Prod.fst nb β) ⊤ - ∑ σ, ∏ e, W β (σ e.1) (σ (nb e) + if e.2 = 0 ∧ ↑e.1.1 + 1 = 2 * a then 1 else 0)) ≤ ∑ k, (30 * ZG (wG Prod.fst nb β) (diffHom (⟨0, a2⟩, k.1) (⟨a, ⋯⟩, k.2)).ker - ZG (wG Prod.fst nb β) ⊤)
  simp only [ZG_top β a2, ZG_diff, two_long hβ ha] at h
  --> h : 29 * (Z3 β (2 * a) b c - …) ≤ ∑ x, (30 * pair β a x.1 x.2 - Z3 β (2 * a) b c)
  replace h : 29 * (Z3 β (2 * a) b c - Ztw β (Equiv.addRight 1) (2 * a) b c) ≤
      (b * c) ^ 2 * (30 * pair β a p p - Z3 β (2 * a) b c) := by
    refine le_trans (le_of_eq ?_) (h.trans ((sum_le_card_nsmul _ _ (30 * pair β a p p - Z3 β (2 * a) b c)
      fun k _ => by linarith only [pair_le hβ ha k.1 k.2 p]).trans_eq (by simp [sq])))
    --> ⊢ … = 29 * (Z3 β (2 * a) b c - ∑ σ, ∏ e, W β (σ e.1) (σ (nb e) + if e.2 = 0 ∧ ↑e.1.1 + 1 = 2 * a then 1 else 0))
    rw [Ztw_eq_sum β _ a2]
    --> ⊢ 29 * (Z3 β (2 * a) b c - ∑ σ, ∏ x, W β (σ x) (if ↑x.1 + 1 = 2 * a then (Equiv.addRight 1) (σ ((finRotate (2 * a)) x.1, x.2)) else σ ((finRotate (2 * a)) x.1, x.2)) * (W β (σ x) (σ (x.1, (finRotate b) x.2.1, x.2.2)) * W β (σ x) (σ (x.1, x.2.1, (finRotate c) x.2.2)))) = …
    refine congrArg (fun x => 29 * (_ - x)) (sum_congr rfl fun σ _ => ?_)
    --> σ : Fin (2 * a) × Fin b × Fin c → Col;  x✝ : σ ∈ univ
    --> ⊢ ∏ x, W β (σ x) (if ↑x.1 + 1 = 2 * a then (Equiv.addRight 1) (σ ((finRotate (2 * a)) x.1, x.2)) else σ ((finRotate (2 * a)) x.1, x.2)) * (W β (σ x) (σ (x.1, (finRotate b) x.2.1, x.2.2)) * W β (σ x) (σ (x.1, x.2.1, (finRotate c) x.2.2))) = ∏ e, W β (σ e.1) (σ (nb e) + if e.2 = 0 ∧ ↑e.1.1 + 1 = 2 * a then 1 else 0)
    rw [Fintype.prod_prod_type (α₂ := Fin 3)]
    --> ⊢ … = ∏ x, ∏ y, W β (σ (x, y).1) (σ (nb (x, y)) + if (x, y).2 = 0 ∧ ↑(x, y).1.1 + 1 = 2 * a then 1 else 0)
    refine prod_congr rfl fun x _ => ?_
    --> x : Fin (2 * a) × Fin b × Fin c;  x✝ : x ∈ univ
    --> ⊢ W β (σ x) (if ↑x.1 + 1 = 2 * a then (Equiv.addRight 1) (σ ((finRotate (2 * a)) x.1, x.2)) else σ ((finRotate (2 * a)) x.1, x.2)) * (W β (σ x) (σ (x.1, (finRotate b) x.2.1, x.2.2)) * W β (σ x) (σ (x.1, x.2.1, (finRotate c) x.2.2))) = ∏ y, W β (σ (x, y).1) (σ (nb (x, y)) + if (x, y).2 = 0 ∧ ↑(x, y).1.1 + 1 = 2 * a then 1 else 0)
    split_ifs with k <;> simp [Fin.prod_univ_three, nb, k, mul_assoc]
  have h1 := single_le_sum (fun g _ => (Ztw_pos β (Equiv.addRight g) a2 b c).le)
    (show (1 : Col) ∈ univ.erase 0 by simp)
  --> h1 : Ztw β (Equiv.addRight 1) (2 * a) b c ≤ ∑ x ∈ univ.erase 0, Ztw β (Equiv.addRight x) (2 * a) b c
  rw [← Zs_eq] at h1
  --> h1 : Ztw β (Equiv.addRight 1) (2 * a) b c ≤ 30 * Zs β (2 * a) b c - Z3 β (2 * a) b c
  have Z := Z3_pos β a2 b c
  --> Z : 0 < Z3 β (2 * a) b c
  rw [← div_mul_cancel₀ (pair β a p p) Z.ne', ← corr] at h
  --> h : … ≤ (↑b * ↑c) ^ 2 * (30 * (corr β a p * Z3 β (2 * a) b c) - Z3 β (2 * a) b c)
  exact le_of_mul_le_mul_right (by linarith [(powSum_Zs hβ b c).mul_le ha one_le_two]) Z

theorem ratio_le {Q Q' Z Z' L : ℝ} (hZ : 0 < Z) (hZ' : 0 < Z') (hQ : 0 ≤ Q') (h1 : Z' ≤ L * Z)
    (h2 : L * Q - Q' ≤ ε * (L * Z)) : Q / Z - ε ≤ Q' / Z' := by
  refine le_trans ?_ (div_le_div_of_nonneg_left hQ hZ' h1)
  --> ⊢ Q / Z - ε ≤ Q' / (L * Z)
  rw [le_div_iff₀ (hZ'.trans_le h1), sub_mul, mul_left_comm, div_mul_cancel₀ _ hZ.ne']
  --> ⊢ L * Q - ε * (L * Z) ≤ Q'
  linarith

theorem psd_diff (hβ : 0 ≤ β) (ha : 1 ≤ a) (b c j k : ℕ) :
    (Zs β a b c ^ j • T β b c ^ (k * a) - T β b c ^ ((k + j) * a)).PosSemidef := by
  have h := T_psd hβ b c
  --> h : (T β b c).PosSemidef
  refine .of_dotProduct_mulVec_nonneg (((h.1.pow _).smul (.all _)).sub (h.1.pow _)) fun v => ?_
  --> v : Plane b c → ℝ
  --> ⊢ 0 ≤ star v ⬝ᵥ (Zs β a b c ^ j • T β b c ^ (k * a) - T β b c ^ ((k + j) * a)) *ᵥ v
  simpa [sub_mulVec, smul_mulVec, pow_mul'] using ((sector_Zs hβ).topLe ha b c).form_pow_add (h.pow a) j k v

theorem trace_diff (hβ : 0 ≤ β) (ha : 1 ≤ a) (H : 30 * Zs β a b c ^ 2 ≤ (1 + ε) * Z3 β (2 * a) b c) :
    (Zs β a b c • T β b c ^ a - T β b c ^ (2 * a)).PosSemidef ∧
      (Zs β a b c • T β b c ^ a - T β b c ^ (2 * a)).trace ≤ ε * Z3 β (2 * a) b c := by
  refine ⟨by simpa using psd_diff hβ ha b c 1 1, ?_⟩
  --> ⊢ (Zs β a b c • T β b c ^ a - T β b c ^ (2 * a)).trace ≤ ε * Z3 β (2 * a) b c
  rw [trace_sub, trace_smul, ← Z3, ← Z3, smul_eq_mul]
  --> ⊢ Zs β a b c * Z3 β a b c - Z3 β (2 * a) b c ≤ ε * Z3 β (2 * a) b c
  linarith [mul_le_mul_of_nonneg_left ((sector_Zs hβ).le ha b c) ((sector_Zs hβ).pos ha b c).le]

theorem corr_wide (hβ : 0 ≤ β) (hε : 0 ≤ ε) (ha : 1 ≤ a) (j : Fin b) (k : Fin c) (j' : Fin (2 * b))
    (H : 30 * Zs β b (2 * a) c ^ 2 ≤ (1 + ε) * Z3 β (2 * b) (2 * a) c) :
    corr β a (j, k) - ε ≤ corr β a (k, j') := by
  have a2 : 1 ≤ 2 * a := by omega
  obtain ⟨h1, h2⟩ := trace_diff hβ j.pos H
  --> h1 : (Zs β b (2 * a) c • T β (2 * a) c ^ b - T β (2 * a) c ^ (2 * b)).PosSemidef
  --> h2 : (Zs β b (2 * a) c • T β (2 * a) c ^ b - T β (2 * a) c ^ (2 * b)).trace ≤ ε * Z3 β (2 * b) (2 * a) c
  have h3 : Z3 β (2 * b) (2 * a) c ≤ Zs β b (2 * a) c * Z3 β b (2 * a) c := by
    simpa [Z3] using h1.trace_nonneg
  rw [corr, corr, pair_swap hβ ha k, Z3_comm23 β a2 c, Z3_comm12 β a2 j.pos, Z3_comm12 β a2 j'.pos]
  --> ⊢ pair β a (j, k) (j, k) / Z3 β b (2 * a) c - ε ≤ pair β a (j', k) (j', k) / Z3 β (2 * b) (2 * a) c
  refine ratio_le (Z3_pos β j.pos ..) (Z3_pos β j'.pos ..) (pair_nonneg ..) h3
    (le_trans ?_ (h2.trans (mul_le_mul_of_nonneg_left h3 hε)))
  --> ⊢ Zs β b (2 * a) c * pair β a (j, k) (j, k) - pair β a (j', k) (j', k) ≤ (Zs β b (2 * a) c • T β (2 * a) c ^ b - T β (2 * a) c ^ (2 * b)).trace
  simp only [← two_long hβ ha, two_wide, mul_sum, ← sum_sub_distrib]
  --> ⊢ ∑ x, (Zs β b (2 * a) c * ((if x (⟨0, ⋯⟩, k) = x (⟨a, ⋯⟩, k) then 1 else 0) * (T β (2 * a) c ^ b) x x) - (if x (⟨0, ⋯⟩, k) = x (⟨a, ⋯⟩, k) then 1 else 0) * (T β (2 * a) c ^ (2 * b)) x x) ≤ …
  refine sum_le_sum fun u _ => ?_
  --> u : Plane (2 * a) c;  x✝ : u ∈ univ
  --> ⊢ Zs β b (2 * a) c * ((if u (⟨0, ⋯⟩, k) = u (⟨a, ⋯⟩, k) then 1 else 0) * (T β (2 * a) c ^ b) u u) - (if u (⟨0, ⋯⟩, k) = u (⟨a, ⋯⟩, k) then 1 else 0) * (T β (2 * a) c ^ (2 * b)) u u ≤ ….diag u
  split_ifs
  --> h✝ : u (⟨0, ⋯⟩, k) = u (⟨a, ⋯⟩, k)
  --> ⊢ Zs β b (2 * a) c * (1 * (T β (2 * a) c ^ b) u u) - 1 * (T β (2 * a) c ^ (2 * b)) u u ≤ …
  · simp
  --> h✝ : ¬u (⟨0, ⋯⟩, k) = u (⟨a, ⋯⟩, k)
  --> ⊢ Zs β b (2 * a) c * (0 * (T β (2 * a) c ^ b) u u) - 0 * (T β (2 * a) c ^ (2 * b)) u u ≤ …
  · simpa using h1.diag_nonneg

theorem corr_long (hβ : 0 ≤ β) (ha : 1 ≤ a) (p : Fin b × Fin c)
    (H : 30 * Zs β a b c ^ 2 ≤ (1 + ε) * Z3 β (2 * a) b c) : corr β a p - 2 * ε ≤ corr β (2 * a) p := by
  obtain ⟨h1, h2⟩ := trace_diff hβ ha H
  --> h1 : (Zs β a b c • T β b c ^ a - T β b c ^ (2 * a)).PosSemidef
  --> h2 : (Zs β a b c • T β b c ^ a - T β b c ^ (2 * a)).trace ≤ ε * Z3 β (2 * a) b c
  refine ratio_le (L := Zs β a b c ^ 2) (Z3_pos β (by omega) ..) (Z3_pos β (by omega) ..) (pair_nonneg ..)
    (by simpa [Z3, ← mul_assoc] using (psd_diff hβ ha b c 2 2).trace_nonneg) ?_
  --> ⊢ Zs β a b c ^ 2 * pair β a p p - pair β (2 * a) p p ≤ 2 * ε * (Zs β a b c ^ 2 * Z3 β (2 * a) b c)
  have h3 := ((psd_diff hβ ha b c 1 0).smul ((sector_Zs hβ).pos ha b c).le).add (psd_diff hβ ha b c 2 0)
  --> h3 : (Zs β a b c • (Zs β a b c ^ 1 • T β b c ^ (0 * a) - T β b c ^ ((0 + 1) * a)) + (Zs β a b c ^ 2 • T β b c ^ (0 * a) - T β b c ^ ((0 + 2) * a))).PosSemidef
  have h4 := form_nonneg ((IsKer.delta.comp fun s : Plane b c => s p).psd.hadamard (h1.hadamard h3)) 1
  --> h4 : 0 ≤ 1 ⬝ᵥ (of fun s t => if s p = t p then 1 else 0) ⊙ ((Zs β a b c • T β b c ^ a - T β b c ^ (2 * a)) ⊙ (Zs β a b c • (Zs β a b c ^ 1 • T β b c ^ (0 * a) - T β b c ^ ((0 + 1) * a)) + (Zs β a b c ^ 2 • T β b c ^ (0 * a) - T β b c ^ ((0 + 2) * a)))) *ᵥ 1
  refine le_trans ((le_add_of_nonneg_right h4).trans_eq ?_)
    ((mul_le_mul_of_nonneg_left h2 (show 0 ≤ 2 * Zs β a b c ^ 2 by positivity)).trans_eq (by ring))
  --> ⊢ … + 1 ⬝ᵥ (of fun s t => if s p = t p then 1 else 0) ⊙ ((Zs β a b c • T β b c ^ a - T β b c ^ (2 * a)) ⊙ (Zs β a b c • (Zs β a b c ^ 1 • T β b c ^ (0 * a) - T β b c ^ ((0 + 1) * a)) + (Zs β a b c ^ 2 • T β b c ^ (0 * a) - T β b c ^ ((0 + 2) * a)))) *ᵥ 1 = 2 * Zs β a b c ^ 2 * (Zs β a b c • T β b c ^ a - T β b c ^ (2 * a)).trace
  simp only [pair, dotProduct, mulVec, trace, mul_sum, ← sum_sub_distrib, ← sum_add_distrib]
  --> ⊢ ∑ x, ∑ x_1, (Zs β a b c ^ 2 * ((if x p = x_1 p then 1 else 0) * ((T β b c ^ a) x x_1 * (T β b c ^ a) x x_1)) - (if x p = x_1 p then 1 else 0) * ((T β b c ^ (2 * a)) x x_1 * (T β b c ^ (2 * a)) x x_1) + 1 x * ((… ⊙ …) x x_1 * 1 x_1)) = ∑ i, 2 * Zs β a b c ^ 2 * ….diag i
  refine sum_congr rfl fun s _ => (Fintype.sum_eq_single s fun t ht => ?_).trans (by simp; /-> s : Plane b c;  x✝ : s ∈ univ  ⊢ Zs β a b c ^ 2 * ((T β b c ^ a) s s * (T β b c ^ a) s s) - (T β b c ^ (2 * a)) s s * (T β b c ^ (2 * a)) s s + (Zs β a b c * (T β b c ^ a) s s - (T β b c ^ (2 * a)) s s) * (Zs β a b c * (Zs β a b c - (T β b c ^ a) s s) + (Zs β a b c ^ 2 - (T β b c ^ (2 * a)) s s)) = 2 * Zs β a b c ^ 2 * (Zs β a b c * (T β b c ^ a) s s - (T β b c ^ (2 * a)) s s) -/ ring)
  --> s : Plane b c;  x✝ : s ∈ univ;  t : Plane b c;  ht : t ≠ s
  --> ⊢ Zs β a b c ^ 2 * ((if s p = t p then 1 else 0) * ((T β b c ^ a) s t * (T β b c ^ a) s t)) - (if s p = t p then 1 else 0) * ((T β b c ^ (2 * a)) s t * (T β b c ^ (2 * a)) s t) + 1 s * (… s t * 1 t) = 0
  by_cases e : s p = t p <;> simp [e, ht.symm]
  --> e : s p = t p
  --> ⊢ Zs β a b c ^ 2 * … - (T β b c ^ (2 * a)) s t * (T β b c ^ (2 * a)) s t + (Zs β a b c * (T β b c ^ a) s t - (T β b c ^ (2 * a)) s t) * (-(Zs β a b c * (T β b c ^ a) s t) + -(T β b c ^ (2 * a)) s t) = 0
  ring

theorem ordered (hβ : 0 ≤ β) (hn : 1 ≤ n)
    (H : ∀ b c, b = n ∨ b = 2 * n → c = n ∨ c = 2 * n → 30 * Zs β n b c ^ 2 ≤ (1 + 1e-6) * Z3 β (2 * n) b c) :
    Ordered β := by
  have G {k m b c} := @Sector.iter _ _ _ (sector_Zs hβ) _ hn H k m b c
  --> G : ∀ {k m b c : ℕ}, m = 2 ^ k * n → b = m ∨ b = 2 * m → c = m ∨ c = 2 * m → 30 * Zs β m b c ^ 2 ≤ (1 + 1 / 100 ^ k) * Z3 β (2 * m) b c
  have pos (k : ℕ) : 1 ≤ 2 ^ k * n := Nat.mul_pos (by positivity) hn
  let f (k : ℕ) : ℝ := corr β (2 ^ k * n) (⟨0, pos k⟩, ⟨0, pos k⟩) - 5 * (1 / 100 ^ k)
  have hf (k m) (e : m = 2 ^ k * n) (p : Fin m × Fin m) : f k = corr β m p - 5 * (1 / 100 ^ k) := by
    subst e
    --> p : Fin (2 ^ k * n) × Fin (2 ^ k * n)  ⊢ f k = corr β (2 ^ k * n) p - 5 * (1 / 100 ^ k)
    rw [corr, pair_const hβ (pos k) p]; /-> ⊢ f k = pair β (2 ^ k * n) ?m.218 ?m.218 / Z3 β (2 * (2 ^ k * n)) (2 ^ k * n) (2 ^ k * n) - 5 * (1 / 100 ^ k) -/ rfl
  have mono : Monotone f := monotone_nat_of_le_succ fun k => by
    --> k : ℕ  ⊢ f k ≤ f (k + 1)
    obtain ⟨m, e, hm⟩ : ∃ m, m = 2 ^ k * n ∧ 1 ≤ m := ⟨_, rfl, pos k⟩
    have i : Fin m := ⟨0, hm⟩
    have j : Fin (2 * m) := ⟨0, by omega⟩
    have hε : (0 : ℝ) ≤ 1 / 100 ^ k := by positivity
    rw [hf k m e (i, i), hf (k + 1) _ (by rw [e]; ring) (j, j), pow_succ, ← div_div]
    --> ⊢ corr β m (i, i) - 5 * (1 / 100 ^ k) ≤ corr β (2 * m) (j, j) - 5 * (1 / 100 ^ k / 100)
    linarith [corr_wide hβ hε hm i i j (G e (.inr rfl) (.inl rfl)),
      corr_wide hβ hε hm i j j (G e (.inr rfl) (.inr rfl)), corr_long hβ hm (j, j) (G e (.inr rfl) (.inr rfl))]
  obtain ⟨k, hk⟩ := exists_pow_lt_of_lt_one (x := (0.1 / n ^ 4 : ℝ)) (y := 2 ^ 4 / 100) (by positivity) (by norm_num)
  --> k : ℕ;  hk : (2 ^ 4 / 100) ^ k < 0.1 / ↑n ^ 4
  refine ⟨f k, ?_, fun N => ?_⟩
  --> ⊢ 1 / 30 < f k
  · obtain ⟨m, e, hm⟩ : ∃ m, m = 2 ^ k * n ∧ 1 ≤ m := ⟨_, rfl, pos k⟩
    have i : Fin m := ⟨0, hm⟩
    have h1 := corr_start hβ hm (i, i) (G e (.inl rfl) (.inl rfl))
    --> h1 : 29 * (1 - 1 / 100 ^ k) ≤ (↑m * ↑m) ^ 2 * (30 * corr β m (i, i) - 1)
    have h2 : (m : ℝ) ^ 4 * (1 / 100 ^ k) < 0.1 := by
      refine lt_of_eq_of_lt ?_ ((lt_div_iff₀ (by positivity)).1 hk)
      --> ⊢ ↑m ^ 4 * (1 / 100 ^ k) = (2 ^ 4 / 100) ^ k * ↑n ^ 4
      rw [e, div_pow, pow_right_comm]; push_cast; /-> ⊢ (2 ^ k * ↑n) ^ 4 * (1 / 100 ^ k) = (2 ^ k) ^ 4 / 100 ^ k * ↑n ^ 4 -/ ring
    have h3 : 1 / 100 ^ k ≤ (m : ℝ) ^ 4 * (1 / 100 ^ k) :=
      le_mul_of_one_le_left (by positivity) (one_le_pow₀ (mod_cast hm))
    rw [hf k m e (i, i)]
    --> ⊢ 1 / 30 < corr β m (i, i) - 5 * (1 / 100 ^ k)
    exact lt_of_mul_lt_mul_left (a := (m : ℝ) ^ 4) (by linarith) (by positivity)
  --> N : ℕ  ⊢ f k ≤ sameColour β N
  · obtain ⟨m, e, hm⟩ : ∃ m, m = 2 ^ (k + (2 * N + 2)) * n ∧ k + (2 * N + 2) < m :=
      ⟨_, rfl, Nat.lt_two_pow_self.trans_le (Nat.le_mul_of_pos_right _ hn)⟩
    refine (mono (Nat.le_add_right k (2 * N + 2))).trans ?_
    --> ⊢ f (k + (2 * N + 2)) ≤ sameColour β N
    rw [hf _ m e (⟨N + 1, by omega⟩, ⟨N + 1, by omega⟩), corr, ← two_long hβ (by omega)]
    --> ⊢ two β (⟨0, ⋯⟩, ⟨N + 1, ⋯⟩, ⟨N + 1, ⋯⟩) (⟨m, ⋯⟩, ⟨N + 1, ⋯⟩, ⟨N + 1, ⋯⟩) / Z3 β (2 * m) m m - 5 * (1 / 100 ^ (k + (2 * N + 2))) ≤ sameColour β N
    exact (sub_le_self _ (by positivity)).trans (le_sameColour hβ rfl (box_subset (by simp only; /-> ⊢ N < m ∧ m + N < 2 * m ∧ N < N + 1 ∧ N + 1 + N < m ∧ N < N + 1 ∧ N + 1 + N < m -/ omega)))

end
end Potts.Link
end

section -- Link.Main
/-! Purity at one scale decides the phase. -/
namespace Potts.Link

theorem lower_of_pure {β : ℝ} (hβ : 0 ≤ β) (hβ2 : β ≤ 2) {n : ℕ} (hn : 0 < n)
    (h : ∀ b c, b = n ∨ b = 2 * n → c = n ∨ c = 2 * n → PureD β n b c) : Lower β := by
  refine le_csInf (Set.insert_nonempty ..) ?_
  --> ⊢ ∀ b ∈ insert 2 {β | 0 ≤ β ∧ Problem.Ordered β}, β ≤ b
  rintro β' (rfl | ⟨h0, h1⟩)
  --> ⊢ β ≤ 2
  · exact hβ2
  --> β' : ℝ;  h0 : 0 ≤ β';  h1 : Problem.Ordered β'  ⊢ β ≤ β'
  refine le_of_not_gt fun k => not_ordered h0 k.le hn (fun b c hb hc => ?_) h1
  --> k : β' < β;  b c : ℕ;  hb : b = n ∨ b = 2 * n;  hc : c = n ∨ c = 2 * n
  --> ⊢ 1 * Z3 β n b c ^ 2 ≤ (1 + 1e-6) * Z3 β (2 * n) b c
  have : _ ≤ _ := h b c hb hc
  --> this : Z3 β n b c ^ 2 ≤ (1 + 1e-8) * Z3 β (2 * n) b c
  linarith [Z3_pos β (a := 2 * n) (by omega) b c]

theorem upper_of_pure {β : ℝ} (hβ : 0 ≤ β) {n : ℕ} (hn : 0 < n)
    (h : ∀ b c, b = n ∨ b = 2 * n → c = n ∨ c = 2 * n → PureO β n b c) : Upper β := by
  refine csInf_le (BddBelow.insert _ ⟨0, fun _ h => h.1⟩) (.inr ⟨hβ, ordered hβ hn fun b c hb hc => ?_⟩)
  --> b c : ℕ;  hb : b = n ∨ b = 2 * n;  hc : c = n ∨ c = 2 * n
  --> ⊢ 30 * Zs β n b c ^ 2 ≤ (1 + 1e-6) * Z3 β (2 * n) b c
  obtain ⟨h1, h2⟩ := h b c hb hc
  --> h1 : Z3 β n b c ^ 2 ≤ 30 * (1 + 1e-8) * Z3 β (2 * n) b c
  --> h2 : ∀ (g : Col), g ≠ 0 → Ztw β (Equiv.addRight g) n b c ≤ 1e-8 * Z3 β n b c
  have h3 := (Zs_eq β n b c).trans_le (Finset.sum_le_card_nsmul _ _ _ fun g k => h2 g (Finset.ne_of_mem_erase k))
  --> h3 : 30 * Zs β n b c - Z3 β n b c ≤ (Finset.univ.erase 0).card • (1e-8 * Z3 β n b c)
  rw [Finset.card_erase_of_mem (Finset.mem_univ _)] at h3
  --> h3 : 30 * Zs β n b c - Z3 β n b c ≤ (Finset.univ.card - 1) • (1e-8 * Z3 β n b c)
  norm_num at h3
  --> h3 : 30 * Zs β n b c ≤ 29 * (1 / 100000000 * Z3 β n b c) + Z3 β n b c
  have h4 : Zs β n b c ^ 2 ≤ ((1 + 3e-7) * Z3 β n b c / 30) ^ 2 :=
    pow_le_pow_left₀ ((sector_Zs hβ).pos hn b c).le (by linarith [Z3_pos β hn b c]) 2
  linarith [Z3_pos β (a := 2 * n) (by omega) b c]

end Potts.Link
end

section -- Three.Sharp
/-! From a gap at one cross-section to purity on a huge torus (owner: helper2).
The exact free energies `phi` of the vectors `T ^ (k / 2) ψ` replace the numerical bounds, so no width enters. -/
namespace Potts.Three
noncomputable section
open Finset Real

variable {β η θ ε X Y : ℝ} {ψ : ℕ → ℝ} {k n N a b c p q : ℕ} {P : Pair}

def Lows (β : ℝ) (n : ℕ) (ψ : ℕ → ℝ) : Prop :=
  ∀ b c, n ≤ b → n ≤ c → Low (eig (T β b c)) fun i => exp (b * c * ψ (ph i))

def Fit (β : ℝ) (ψ : ℕ → ℝ) (X Y : ℝ) (a b c : ℕ) : Prop :=
  Z3 β a b c ≤ ∑ i, exp (b * c * ψ (ph i)) ^ a + (exp (b * c * X) ^ a - exp (b * c * Y) ^ a)

theorem exp_rot (a b c : ℕ) (x : ℝ) : exp (c * a * x) ^ b = exp (b * c * x) ^ a := by
  rw [← exp_nat_mul, ← exp_nat_mul]; /-> ⊢ rexp (↑b * (↑c * ↑a * x)) = rexp (↑a * (↑b * ↑c * x)) -/ ring_nf

theorem Fit.all (h : Fit β ψ X Y k n n) (hβ : 0 ≤ β) (lo : Lows β n ψ) (hY : ∀ p < 2, ψ p ≤ Y) (hX : Y < X)
    (k1 : 1 ≤ k) (n1 : 1 ≤ n) (hk : k ≤ a) (ha : n ≤ a) (hb : n ≤ b) (hc : n ≤ c) : Fit β ψ X Y a b c := by
  have step {k a b c} (h : Fit β ψ X Y k b c) (k1 : 1 ≤ k) (hk : k ≤ a) (hb : n ≤ b) (hc : n ≤ c) : Fit β ψ X Y b c a := by
    have b1 := n1.trans hb
    --> b1 : 1 ≤ b
    have c1 := n1.trans hc
    --> c1 : 1 ≤ c
    simp only [Fit, exp_rot a b c]
    --> ⊢ Z3 β b c a ≤ ∑ x, rexp (↑b * ↑c * ψ (ph x)) ^ a + (rexp (↑b * ↑c * X) ^ a - rexp (↑b * ↑c * Y) ^ a)
    rw [Z3_comm23 β b1, Z3_comm12 β b1 (k1.trans hk)]
    --> ⊢ Z3 β a b c ≤ ∑ x, rexp (↑b * ↑c * ψ (ph x)) ^ a + (rexp (↑b * ↑c * X) ^ a - rexp (↑b * ↑c * Y) ^ a)
    rw [Fit] at h
    --> h : Z3 β k b c ≤ ∑ i, rexp (↑b * ↑c * ψ (ph i)) ^ k + (rexp (↑b * ↑c * X) ^ k - rexp (↑b * ↑c * Y) ^ k)
    rw [Z3, trace_pow_eq (T_psd hβ b c).1] at h ⊢
    --> h : ∑ i, eig (T β b c) i ^ k ≤ …  ⊢ ∑ i, eig (T β b c) i ^ a ≤ …
    exact (lo b c hb hc).sub (eig_nonneg (T_psd hβ b c)) (fun _ => exp_nonneg _) (fun i => by grw [hY _ (ph_lt i)])
      (exp_nonneg _) (by gcongr) (by omega) hk h
  exact step (step (step h k1 hk le_rfl le_rfl) n1 hb le_rfl ha) n1 hc ha hb

theorem Fit.dom (h : Fit β ψ (ψ q + η) (ψ q) a b c) (hq : q < 2) (h1 : a * (b * c) * η ≤ 0.1)
    (h2 : 5 ≤ a * (b * c) * (ψ q - ψ (1 - q))) : Z3 β a b c ≤ (1.45 + 29 * q) * exp (b * c * ψ q) ^ a := by
  have e1 : exp (b * c * (ψ q + η)) ^ a ≤ 1 / (1 - 0.1) * exp (b * c * ψ q) ^ a := by
    grw [← exp_bound_div_one_sub_of_interval (by norm_num) (by norm_num)]
    --> ⊢ rexp (↑b * ↑c * (ψ q + η)) ^ a ≤ rexp 0.1 * rexp (↑b * ↑c * ψ q) ^ a
    simp only [← exp_nat_mul, ← exp_add, exp_le_exp]; /-> ⊢ ↑a * (↑b * ↑c * (ψ q + η)) ≤ 0.1 + ↑a * (↑b * ↑c * ψ q) -/ linarith
  have e2 : 2.7182818283 ^ 5 * exp (b * c * ψ (1 - q)) ^ a ≤ exp (b * c * ψ q) ^ a := by
    grw [exp_one_gt_d9.le]
    --> ⊢ rexp 1 ^ 5 * rexp (↑b * ↑c * ψ (1 - q)) ^ a ≤ rexp (↑b * ↑c * ψ q) ^ a
    simp only [← exp_nat_mul, ← exp_add, exp_le_exp, Nat.cast_ofNat]; /-> ⊢ 5 * 1 + ↑a * (↑b * ↑c * ψ (1 - q)) ≤ ↑a * (↑b * ↑c * ψ q) -/ linarith
  have e3 := pow_pos (exp_pos (b * c * ψ q)) a
  --> e3 : 0 < rexp (↑b * ↑c * ψ q) ^ a
  rw [Fit, sum_ph fun p => exp (b * c * ψ p) ^ a] at h
  --> h : Z3 β a b c ≤ rexp (↑b * ↑c * ψ 0) ^ a + 30 * rexp (↑b * ↑c * ψ 1) ^ a + (rexp (↑b * ↑c * (ψ q + η)) ^ a - rexp (↑b * ↑c * ψ q) ^ a)
  interval_cases q <;> simp only [Nat.cast_zero, Nat.cast_one, Nat.sub_zero, Nat.sub_self] at e2 ⊢ <;> linarith

theorem Lows.pure (lo : Lows β n ψ) (hβ : 0 ≤ β) (hb : n ≤ b) (hc : n ≤ c) (hq : q < 2)
    (h : Z3 β a b c ≤ (1.45 + 29 * q) * exp (b * c * ψ q) ^ a) :
    Z3 β (32 * a) b c ^ 2 ≤ (29 * q + 1) * (1 + 1e-8) * Z3 β (2 * (32 * a)) b c := by
  obtain ⟨e, he⟩ := lo b c hb hc
  --> e : Idx ↪ Plane b c;  he : ∀ (i : Idx), (fun i => rexp (↑b * ↑c * ψ (ph i))) i ≤ eig (T β b c) (e i)
  obtain ⟨e', he'⟩ : ∃ e : Fin (29 * q + 1) ↪ Idx, ∀ i, ph (e i) = q := by
    interval_cases q
    --> hq : 0 < 2;  h : Z3 β a b c ≤ (1.45 + 29 * ↑0) * rexp (↑b * ↑c * ψ 0) ^ a
    --> ⊢ ∃ e, ∀ (i : Fin (29 * 0 + 1)), ph (e i) = 0
    exacts [⟨⟨fun _ => none, fun _ _ _ => by omega⟩, fun _ => rfl⟩, ⟨.some, fun _ => rfl⟩]
  have := Low.pure (Y := exp (b * c * ψ q)) (a := a) ⟨e'.trans e, fun i => le_of_eq_of_le (by simp only [he']) (he (e' i))⟩
    (eig_nonneg (T_psd hβ b c))
  --> this : 0 ≤ rexp (↑b * ↑c * ψ q) → ∑ j, eig (T β b c) j ^ a ≤ (↑(Fintype.card (Fin (29 * q + 1))) + 1 / 2) * rexp (↑b * ↑c * ψ q) ^ a → (∑ j, eig (T β b c) j ^ (32 * a)) ^ 2 ≤ ↑(Fintype.card (Fin (29 * q + 1))) * (1 + 1e-8) * ∑ j, eig (T β b c) j ^ (2 * (32 * a))
  simp only [← trace_pow_eq (T_psd hβ b c).1, Fintype.card_fin] at this
  --> this : 0 ≤ rexp (↑b * ↑c * ψ q) → (T β b c ^ a).trace ≤ (↑(29 * q + 1) + 1 / 2) * rexp (↑b * ↑c * ψ q) ^ a → (T β b c ^ (32 * a)).trace ^ 2 ≤ ↑(29 * q + 1) * (1 + 1e-8) * (T β b c ^ (2 * (32 * a))).trace
  push_cast at this
  --> this : 0 ≤ rexp (↑b * ↑c * ψ q) → (T β b c ^ a).trace ≤ (29 * ↑q + 1 + 1 / 2) * rexp (↑b * ↑c * ψ q) ^ a → (T β b c ^ (32 * a)).trace ^ 2 ≤ (29 * ↑q + 1) * (1 + 1e-8) * (T β b c ^ (2 * (32 * a))).trace
  exact this (exp_nonneg _) (h.trans (by gcongr ?_ * _; /-> ⊢ 1.45 + 29 * ↑q ≤ 29 * ↑q + 1 + 1 / 2 -/ linarith))

theorem Lows.twist (lo : Lows β n ψ) (hβ : 0 ≤ β) (hN : n ≤ N) (N1 : 1 ≤ N) (hb : 32 * N ≤ b) (hc : a ≤ c) (ha : N ≤ a)
    {g : Equiv.Perm Col} (h : Ztw β g a N a ≤ 1 / 2 * exp (N * a * ψ 1) ^ a) : Ztw β g a b c ≤ 1e-8 * Z3 β a b c := by
  have a1 := N1.trans ha
  --> a1 : 1 ≤ a
  obtain ⟨t, ht⟩ : ∃ t, N * a * t = log 2 := ⟨_, mul_div_cancel₀ _ (by positivity)⟩
  have t0 : 0 < t := pos_of_mul_pos_right (ht ▸ log_pos one_lt_two) (by positivity)
  have e (b c : ℕ) : exp (b * c * (a * ψ 1 - t)) = exp (b * c * ψ 1) ^ a / exp (b * c * t) := by
    rw [← exp_nat_mul, ← exp_sub]; /-> ⊢ rexp (↑b * ↑c * (↑a * ψ 1 - t)) = rexp (↑a * (↑b * ↑c * ψ 1) - ↑b * ↑c * t) -/ ring_nf
  have big : 2 ^ 32 ≤ exp (b * c * t) := by
    grw [← hb, ← hc, Nat.cast_mul, mul_assoc _ (N : ℝ), mul_assoc, ht, exp_nat_mul, exp_log two_pos]
  grw [(isZ2_Ztw hβ g a1).le_exp N1 a1 (by omega) hc (by rw [e, ht, exp_log two_pos]; linarith), e, ← big, Z3,
    trace_pow_eq (T_psd hβ b c).1, ← (lo b c (by omega) (by omega)).sum_le (eig_nonneg (T_psd hβ b c)) (fun _ => exp_nonneg _),
    sum_ph fun p => exp (b * c * ψ p) ^ a]
  --> ⊢ rexp (↑b * ↑c * ψ 1) ^ a / 2 ^ 32 ≤ 1e-8 * (rexp (↑b * ↑c * ψ 0) ^ a + 30 * rexp (↑b * ↑c * ψ 1) ^ a)
  linarith [pow_pos (exp_pos (b * c * ψ 0)) a, pow_pos (exp_pos (b * c * ψ 1)) a]

namespace Pair

def phi (P : Pair) (β : ℝ) (k p : ℕ) : ℝ := (fe (P.m β p (k + k)) - fe (P.m β p k)) / k

structure Good (P : Pair) (β : ℝ) (k n : ℕ) (η : ℝ) : Prop where
  hβ : 0 ≤ β
  k1 : 1 ≤ k
  n1 : 1 ≤ n
  pos : 0 < η
  small : n * n * (k * η) ≤ 0.001
  rate : ∀ p < 2, ∀ j, Rate (P.m β p j) (fe (P.m β p j))
  up : ∀ p < 2, ∀ j ≤ k + k, P.m β p j n n ≤ exp (n * n * (fe (P.m β p j) + k * η))
  near : ∀ b c, n ≤ b → n ≤ c → P.Near β k b c (n * n * (k * η)) ∧ P.Near β (k + k) b c (n * n * (k * η))

namespace Good
variable (G : P.Good β k n η)
include G

theorem fe_eq (p : ℕ) : fe (P.m β p (k + k)) = fe (P.m β p k) + k * P.phi β k p := by
  have := G.k1
  --> this : 1 ≤ k
  rw [phi, mul_div_cancel₀ _ (by positivity), add_sub_cancel]

theorem ratio (hp : p < 2) (hb : n ≤ b) (hc : n ≤ c) :
    exp (b * c * (P.phi β k p - η)) ^ k * P.m β p k b c ≤ P.m β p (k + k) b c := by
  refine le_trans ?_ (G.rate p hp _ b c (G.n1.trans hb) (G.n1.trans hc))
  --> ⊢ rexp (↑b * ↑c * (P.phi β k p - η)) ^ k * P.m β p k b c ≤ rexp (↑b * ↑c * fe (P.m β p (k + k)))
  grw [m, (isZ2_mom _ _ G.hβ k).le_exp G.n1 G.n1 hb hc (G.up p hp k (by omega)), G.fe_eq, ← exp_nat_mul, ← exp_add]
  --> ⊢ rexp (↑k * (↑b * ↑c * (P.phi β k p - η)) + ↑b * ↑c * (fe (P.m β p k) + ↑k * η)) ≤ rexp (↑b * ↑c * (fe (P.m β p k) + ↑k * P.phi β k p))
  exact exp_le_exp.2 (le_of_eq (by ring))

theorem lows : Lows β n (P.phi β k · - 4 * η) := fun b c hb hc => by
  --> ⊢ Low (eig (T β b c)) fun i => rexp (↑b * ↑c * (fun x => P.phi β k x - 4 * η) (ph i))
  have ⟨hβ, k1, n1, η0, small, rate, _, near⟩ := G
  --> hβ : 0 ≤ β;  k1 : 1 ≤ k;  n1 : 1 ≤ n;  η0 : 0 < η;  small : ↑n * ↑n * (↑k * η) ≤ 1e-3
  --> rate : ∀ p < 2, ∀ (j : ℕ), Rate (P.m β p j) (fe (P.m β p j))
  --> up✝ : ∀ p < 2, ∀ j ≤ k + k, P.m β p j n n ≤ rexp (↑n * ↑n * (fe (P.m β p j) + ↑k * η))
  --> near : ∀ (b c : ℕ), n ≤ b → n ≤ c → P.Near β k b c (↑n * ↑n * (↑k * η)) ∧ P.Near β (k + k) b c (↑n * ↑n * (↑k * η))
  have pos (i) := (rate _ (ph_lt i) k).pos (n1.trans hb) (n1.trans hc)
  --> pos : ∀ (i : Idx), 0 < P.m β (ph i) k b c
  have τ0 : 0 < n * n * (k * η) := by positivity
  refine low (eig_nonneg (T_psd hβ b c)) (near b c hb hc).1.up (near b c hb hc).2.lo (fun _ => exp_nonneg _)
    (fun i => mul_nonneg (by positivity) (pos i).le) fun i => ?_
  --> i : Idx
  --> ⊢ … ^ k * ((1 + ↑n * ↑n * (↑k * η)) * P.m β (ph i) k b c) < (1 - ↑n * ↑n * (↑k * η)) * P.m β (ph i) (k + k) b c
  have e : exp (b * c * (P.phi β k (ph i) - 4 * η)) ^ k * (3 * (n * n * (k * η)) + 1) ≤
      exp (b * c * (P.phi β k (ph i) - η)) ^ k := by
    grw [add_one_le_exp, ← exp_nat_mul, ← exp_nat_mul, ← exp_add, exp_le_exp, show (n * n : ℝ) ≤ b * c by gcongr]
    --> ⊢ ↑k * … + 3 * (↑b * ↑c * (↑k * η)) ≤ ↑k * (↑b * ↑c * (P.phi β k (ph i) - η))
    linarith
  generalize n * n * (k * η) = τ at e τ0 small
  --> τ : ℝ
  --> e : rexp (↑b * ↑c * (P.phi β k (ph i) - 4 * η)) ^ k * (3 * τ + 1) ≤ rexp (↑b * ↑c * (P.phi β k (ph i) - η)) ^ k
  --> τ0 : 0 < τ;  small : τ ≤ 1e-3
  --> ⊢ … * ((1 + τ) * P.m β (ph i) k b c) < (1 - τ) * P.m β (ph i) (k + k) b c
  have := pos i
  --> this : 0 < P.m β (ph i) k b c
  have : 0 ≤ 1 - τ := by linarith
  refine lt_of_lt_of_le ?_ (mul_le_mul_of_nonneg_left ((mul_le_mul_of_nonneg_right e (pos i).le).trans (G.ratio (ph_lt i) hb hc)) this)
  --> ⊢ … < (1 - τ) * (rexp (↑b * ↑c * (P.phi β k (ph i) - 4 * η)) ^ k * (3 * τ + 1) * P.m β (ph i) k b c)
  linarith [mul_pos (mul_pos τ0 (show 0 < 1 - 3 * τ by linarith))
    (mul_pos (pow_pos (exp_pos (b * c * (P.phi β k (ph i) - 4 * η))) k) (pos i))]

theorem fit (gap : #{j | θ < eig (T β n n) j} ≤ Fintype.card Idx) (hθ : 0 ≤ θ) (h0 : P.Near β 0 n n ε)
    (tail : ∀ p < 2, θ ^ k * ((1 + ε) * P.m β p 0 n n) ≤ n * n * (k * η) * P.m β p k n n) (ha : a ≤ k)
    (rest : θ ^ (k - a) * Z3 β a n n ≤ n * n * (k * η) * exp (n * n * Y) ^ k) (hY : ∀ p < 2, P.phi β k p ≤ Y) :
    Fit β (P.phi β k · - 4 * η) (Y - 4 * η + 256 * η) (Y - 4 * η) k n n := by
  have ⟨hβ, k1, n1, η0, small, rate, up, near⟩ := G
  --> hβ : 0 ≤ β;  k1 : 1 ≤ k;  n1 : 1 ≤ n;  η0 : 0 < η;  small : ↑n * ↑n * (↑k * η) ≤ 1e-3
  --> rate : ∀ p < 2, ∀ (j : ℕ), Rate (P.m β p j) (fe (P.m β p j))
  --> up : ∀ p < 2, ∀ j ≤ k + k, P.m β p j n n ≤ rexp (↑n * ↑n * (fe (P.m β p j) + ↑k * η))
  --> near : ∀ (b c : ℕ), n ≤ b → n ≤ c → P.Near β k b c (↑n * ↑n * (↑k * η)) ∧ P.Near β (k + k) b c (↑n * ↑n * (↑k * η))
  have pos (i) := (rate _ (ph_lt i) k).pos n1 n1
  --> pos : ∀ (i : Idx), 0 < P.m β (ph i) k n n
  have τ0 : 0 < n * n * (k * η) := by positivity
  have e (x t : ℝ) : exp (n * n * (x + t * η)) ^ k = exp (t * (n * n * (k * η))) * exp (n * n * x) ^ k := by
    simp only [← exp_nat_mul, ← exp_add]; /-> ⊢ rexp (↑k * (↑n * ↑n * (x + t * η))) = rexp (t * (↑n * ↑n * (↑k * η)) + ↑k * (↑n * ↑n * x)) -/ ring_nf
  have up2 (i) : P.m β (ph i) (k + k) n n ≤ exp (n * n * (k * η)) * (exp (n * n * P.phi β k (ph i)) ^ k * P.m β (ph i) k n n) := by
    grw [up _ (ph_lt i) _ le_rfl, ← rate _ (ph_lt i) k n n n1 n1, G.fe_eq, ← exp_nat_mul, ← exp_add, ← exp_add]
    --> ⊢ rexp (↑n * ↑n * (fe (P.m β (ph i) k) + ↑k * P.phi β k (ph i) + ↑k * η)) ≤ rexp (↑n * ↑n * (↑k * η) + (↑k * (↑n * ↑n * P.phi β k (ph i)) + ↑n * ↑n * fe (P.m β (ph i) k)))
    exact exp_le_exp.2 (le_of_eq (by ring))
  generalize n * n * (k * η) = τ at *
  --> τ : ℝ;  tail : ∀ p < 2, θ ^ k * ((1 + ε) * P.m β p 0 n n) ≤ τ * P.m β p k n n
  --> rest : θ ^ (k - a) * Z3 β a n n ≤ τ * rexp (↑n * ↑n * Y) ^ k;  small : τ ≤ 1e-3
  --> near : ∀ (b c : ℕ), n ≤ b → n ≤ c → P.Near β k b c τ ∧ P.Near β (k + k) b c τ;  τ0 : 0 < τ
  --> e : ∀ (x t : ℝ), rexp (↑n * ↑n * (x + t * η)) ^ k = rexp (t * τ) * rexp (↑n * ↑n * x) ^ k
  --> up2 : ∀ (i : Idx), P.m β (ph i) (k + k) n n ≤ rexp τ * (rexp (↑n * ↑n * P.phi β k (ph i)) ^ k * P.m β (ph i) k n n)
  have D0 (i) := mul_pos (show 0 < 1 - 2 * τ by linarith) (pos i)
  --> D0 : ∀ (i : Idx), 0 < (1 - 2 * τ) * P.m β (ph i) k n n
  have := top_sum (eig_nonneg (T_psd hβ n n)) gap hθ h0.up (near n n le_rfl le_rfl).1.lo D0
    (fun i => by linarith [tail _ (ph_lt i)]) ha
  --> this : ∑ j, eig (T β n n) j ^ k ≤ ∑ i, form (fun x => eig (T β n n) x ^ (k + k)) (P.u β n n i) / ((1 - 2 * τ) * P.m β (ph i) k n n) + θ ^ (k - a) * ∑ j, eig (T β n n) j ^ a
  simp only [← trace_pow_eq (T_psd hβ n n).1, P.form_u hβ] at this
  --> this : (T β n n ^ k).trace ≤ ∑ x, P.m β (ph x) (k + k) n n / ((1 - 2 * τ) * P.m β (ph x) k n n) + θ ^ (k - a) * (T β n n ^ a).trace
  refine this.trans ((add_le_add (sum_le_sum (g := fun i => exp (n * n * (P.phi β k (ph i) - 4 * η)) ^ k + 8 * τ * exp (n * n * Y) ^ k)
    fun i _ => ?_) rest).trans ?_)
  --> i : Idx;  x✝ : i ∈ univ
  --> ⊢ P.m β (ph i) (k + k) n n / ((1 - 2 * τ) * P.m β (ph i) k n n) ≤ rexp (↑n * ↑n * (P.phi β k (ph i) - 4 * η)) ^ k + 8 * τ * rexp (↑n * ↑n * Y) ^ k
  · rw [sub_eq_add_neg _ (4 * η), ← neg_mul, e]
    --> ⊢ … ≤ rexp (-4 * τ) * rexp (↑n * ↑n * P.phi β k (ph i)) ^ k + 8 * τ * rexp (↑n * ↑n * Y) ^ k
    grw [← hY _ (ph_lt i), ← add_one_le_exp (-4 * τ), div_le_iff₀ (D0 i), up2]
    --> ⊢ rexp τ * (… * P.m β (ph i) k n n) ≤ ((-4 * τ + 1) * rexp (↑n * ↑n * P.phi β k (ph i)) ^ k + 8 * τ * rexp (↑n * ↑n * P.phi β k (ph i)) ^ k) * ((1 - 2 * τ) * P.m β (ph i) k n n)
    linarith [mul_le_mul_of_nonneg_right (show exp τ ≤ (1 + 4 * τ) * (1 - 2 * τ) by
        linarith [Link.exp_sub_one_le τ0.le (by linarith), mul_le_mul_of_nonneg_left small τ0.le])
      (mul_pos (pow_pos (exp_pos (n * n * P.phi β k (ph i))) k) (pos i)).le]
  --> ⊢ ∑ i, (rexp (↑n * ↑n * (P.phi β k (ph i) - 4 * η)) ^ k + 8 * τ * rexp (↑n * ↑n * Y) ^ k) + τ * rexp (↑n * ↑n * Y) ^ k ≤ ∑ i, rexp (↑n * ↑n * (fun x => P.phi β k x - 4 * η) (ph i)) ^ k + (rexp (↑n * ↑n * (Y - 4 * η + 256 * η)) ^ k - rexp (↑n * ↑n * (Y - 4 * η)) ^ k)
  · rw [sum_add_distrib, sum_const, card_univ, card_Idx, add_assoc, add_le_add_iff_left, nsmul_eq_mul, Nat.cast_ofNat,
      show Y - 4 * η + 256 * η = Y + 252 * η by ring, e]
    --> ⊢ 31 * (8 * τ * rexp (↑n * ↑n * Y) ^ k) + τ * rexp (↑n * ↑n * Y) ^ k ≤ rexp (252 * τ) * rexp (↑n * ↑n * Y) ^ k - rexp (↑n * ↑n * (Y - 4 * η)) ^ k
    grw [← add_one_le_exp (252 * τ), show Y - 4 * η ≤ Y by linarith]
    --> ⊢ … ≤ (252 * τ + 1) * rexp (↑n * ↑n * Y) ^ k - rexp (↑n * ↑n * Y) ^ k
    linarith [mul_pos τ0 (pow_pos (exp_pos (n * n * Y)) k)]

theorem sep (top : Top (eig (T β n n)) θ fun i => exp (n * n * ψ (ph i))) (hq : q < 2)
    (h : ψ (1 - q) + 4 * η < P.phi β k q) : P.phi β k (1 - q) ≤ ψ (1 - q) + 4 * η := by
  obtain ⟨i, hi⟩ : ∃ i, ph i = 1 - q := by interval_cases q; /-> hq : 0 < 2;  h : ψ (1 - 0) + 4 * η < P.phi β k 0  ⊢ ∃ i, ph i = 1 - 0 -/ exacts [⟨some 0, rfl⟩, ⟨none, rfl⟩]
  obtain ⟨j, hj⟩ := top.sep (G.lows n n le_rfl le_rfl) i
  --> j : Idx;  hj : rexp (↑n * ↑n * (fun x => P.phi β k x - 4 * η) (ph j)) ≤ rexp (↑n * ↑n * ψ (ph i))
  have := G.n1
  --> this : 1 ≤ n
  rw [exp_le_exp, mul_le_mul_iff_right₀ (by positivity), hi] at hj
  --> hj : (fun x => P.phi β k x - 4 * η) (ph j) ≤ ψ (1 - q)
  obtain e | e : ph j = q ∨ ph j = 1 - q := by have := ph_lt j; /-> this : ph j < 2 -/ omega
  all_goals simp only [e] at hj; linarith

theorem phase (hq : q < 2) (β2 : β ≤ 2) (hk : k ≤ N) (hn : n ≤ N) (hY : ∀ p < 2, P.phi β k p ≤ P.phi β k q)
    (fit : Fit β (P.phi β k · - 4 * η) (P.phi β k q - 4 * η + 256 * η) (P.phi β k q - 4 * η) k n n)
    (h1 : N ^ 3 * η ≤ 9e-8) (h2 : 0.005 ≤ N ^ 3 * (P.phi β k q - P.phi β k (1 - q)))
    (near1 : P.Near β (32 * N) N (32 * N) 0.0005) (near2 : P.Near β (32 * N + 32 * N) N (32 * N) 0.0005) :
    (q = 0 → Lower β) ∧ (q = 1 → Upper β) := by
  have ⟨hβ, k1, n1, η0, _, rate, _, _⟩ := G
  --> hβ : 0 ≤ β;  k1 : 1 ≤ k;  n1 : 1 ≤ n;  η0 : 0 < η;  small✝ : ↑n * ↑n * (↑k * η) ≤ 1e-3
  --> rate : ∀ p < 2, ∀ (j : ℕ), Rate (P.m β p j) (fe (P.m β p j))
  --> up✝ : ∀ p < 2, ∀ j ≤ k + k, P.m β p j n n ≤ rexp (↑n * ↑n * (fe (P.m β p j) + ↑k * η))
  --> near✝ : ∀ (b c : ℕ), n ≤ b → n ≤ c → P.Near β k b c (↑n * ↑n * (↑k * η)) ∧ P.Near β (k + k) b c (↑n * ↑n * (↑k * η))
  have dom (b c) (hb : b = 32 * N ∨ b = 2 * (32 * N)) (hc : c = 32 * N ∨ c = 2 * (32 * N)) :=
    (fit.all (b := b) (c := c) hβ G.lows (fun p hp => sub_le_sub_right (hY p hp) _) (by linarith) k1 n1 hk hn
      (by omega) (by omega)).dom hq
      (by grw [show b ≤ 64 * N by omega, show c ≤ 64 * N by omega]; push_cast; /-> b c : ℕ;  hb : b = 32 * N ∨ b = 2 * (32 * N);  hc : c = 32 * N ∨ c = 2 * (32 * N)  ⊢ ↑N * (64 * ↑N * (64 * ↑N)) * (256 * η) ≤ 0.1 -/ linarith)
      (by rcases hb with rfl | rfl <;> rcases hc with rfl | rfl <;> push_cast <;> linarith only [h2])
  --> dom : ∀ (b c : ℕ), b = 32 * N ∨ b = 2 * (32 * N) → c = 32 * N ∨ c = 2 * (32 * N) → Z3 β N b c ≤ (1.45 + 29 * ↑q) * rexp (↑b * ↑c * (P.phi β k q - 4 * η)) ^ N
  have pure (b c hb hc) := G.lows.pure hβ (by omega) (by omega) hq (dom b c hb hc)
  --> pure : ∀ (b c : ℕ), b = 32 * N ∨ b = 2 * (32 * N) → c = 32 * N ∨ c = 2 * (32 * N) → Z3 β (32 * N) b c ^ 2 ≤ (29 * ↑q + 1) * (1 + 1e-8) * Z3 β (2 * (32 * N)) b c
  refine ⟨fun e => Link.lower_of_pure hβ β2 (n := 32 * N) (by omega) fun b c hb hc => (pure b c hb hc).trans_eq (by simp [e]),
    fun e => Link.upper_of_pure hβ (n := 32 * N) (by omega) fun b c hb hc => ⟨(pure b c hb hc).trans_eq (by norm_num [e]),
      fun g hg => G.lows.twist hβ hn (by omega) (by omega) (by omega) (by omega) ?_⟩⟩
  --> e : q = 1;  b c : ℕ;  hb : b = 32 * N ∨ b = 2 * (32 * N);  hc : c = 32 * N ∨ c = 2 * (32 * N)
  --> g : Col;  hg : g ≠ 0
  --> ⊢ Ztw β (Equiv.addRight g) (32 * N) N (32 * N) ≤ 1 / 2 * rexp (↑N * ↑(32 * N) * (P.phi β k 1 - 4 * η)) ^ (32 * N)
  subst e
  --> hq : 1 < 2;  hY : ∀ p < 2, P.phi β k p ≤ P.phi β k 1
  --> fit : Fit β (fun x => P.phi β k x - 4 * η) (P.phi β k 1 - 4 * η + 256 * η) (P.phi β k 1 - 4 * η) k n n
  --> h2 : 5e-3 ≤ ↑N ^ 3 * (P.phi β k 1 - P.phi β k (1 - 1))
  --> dom : ∀ (b c : ℕ), b = 32 * N ∨ b = 2 * (32 * N) → c = 32 * N ∨ c = 2 * (32 * N) → Z3 β N b c ≤ (1.45 + 29 * ↑1) * rexp (↑b * ↑c * (P.phi β k 1 - 4 * η)) ^ N
  --> pure : ∀ (b c : ℕ), b = 32 * N ∨ b = 2 * (32 * N) → c = 32 * N ∨ c = 2 * (32 * N) → Z3 β (32 * N) b c ^ 2 ≤ (29 * ↑1 + 1) * (1 + 1e-8) * Z3 β (2 * (32 * N)) b c
  have z := dom _ _ (.inl rfl) (.inl rfl)
  --> z : Z3 β N (32 * N) (32 * N) ≤ (1.45 + 29 * ↑1) * rexp (↑(32 * N) * ↑(32 * N) * (P.phi β k 1 - 4 * η)) ^ N
  rw [Z3_comm12 β (by omega) (by omega), exp_rot, Nat.cast_one] at z
  --> z : Z3 β (32 * N) N (32 * N) ≤ (1.45 + 29 * 1) * rexp (↑N * ↑(32 * N) * (P.phi β k 1 - 4 * η)) ^ (32 * N)
  have pos (p hp) := (rate p hp (32 * N)).pos (b := N) (c := 32 * N) (by omega) (by omega)
  --> pos : ∀ p < 2, 0 < P.m β p (32 * N) N (32 * N)
  have r := P.ratio hβ (exp_nonneg _) k1 (G.ratio hq hn (c := 32 * N) (by omega)) (n := 32 * N) (by omega) (32 * N)
  --> r : rexp (↑N * ↑(32 * N) * (P.phi β k 1 - η)) ^ (32 * N) * P.m β 1 (32 * N) N (32 * N) ≤ P.m β 1 (32 * N + 32 * N) N (32 * N)
  have m0 := pos 1 hq
  --> m0 : 0 < P.m β 1 (32 * N) N (32 * N)
  grw [show η ≤ 4 * η by linarith] at r
  --> r : rexp (↑N * ↑(32 * N) * (P.phi β k 1 - 4 * η)) ^ (32 * N) * P.m β 1 (32 * N) N (32 * N) ≤ …
  have L0 := pow_pos (exp_pos (N * (32 * N : ℕ) * (P.phi β k 1 - 4 * η))) (32 * N)
  --> L0 : 0 < rexp (↑N * ↑(32 * N) * (P.phi β k 1 - 4 * η)) ^ (32 * N)
  generalize exp _ ^ (32 * N) = L at z r L0 ⊢
  --> L : ℝ;  z : Z3 β (32 * N) N (32 * N) ≤ (1.45 + 29 * 1) * L
  --> r : L * P.m β 1 (32 * N) N (32 * N) ≤ P.m β 1 (32 * N + 32 * N) N (32 * N);  L0 : 0 < L
  --> ⊢ Ztw β (Equiv.addRight g) (32 * N) N (32 * N) ≤ 1 / 2 * L
  linarith [near1.twist (Y := 0.999 * L) hβ near2 pos (by linarith [mul_pos L0 m0]) (g := Equiv.addRight g) (by simpa using hg)]

end Good
end Pair
end
end Potts.Three
end

section -- Three.Main
/-! Soundness of the last step, N/ThreeEnd.py (owner: helper2). -/
namespace Potts.Three.Input
open Finset Real Numerics

variable {P : Pair} (h : Input P) (H : Facts_ThreeEnd)
include h H

theorem spec (m : ℕ) (hm : m < 3) : SpecOk (th_r m) := (h.row (H.last m hm).2).2 (H.last m hm).1

theorem sizes' : th_topb ≤ th_u ∧ th_topc ≤ th_v :=
  have := H.last 2 (by norm_num)
  (h.three.size _ this.2).2.resolve_left this.1.not_gt

theorem top' : TopLe (T beta_val th_u th_v) (exp (th_u * th_v * th_g)) := by
  have top := h.spec H 2 (by norm_num)
  --> top : SpecOk (th_r 2)
  have le (j : Idx) : exp (th_u * th_v * th_X (th_r 2) (ph j)) ≤ exp (th_u * th_v * th_g) := by
    gcongr; cases j; /-> ⊢ th_X (th_r 2) (ph none) ≤ th_g -/ exacts [le_max_left .., le_max_right ..]
  obtain ⟨e, he⟩ := top.emb
  --> e : Idx ↪ Plane (th_b (th_r 2)) (th_c (th_r 2))
  --> he : ∀ (i : Idx), th_T (th_r 2) 0 < eig (T beta_val (th_b (th_r 2)) (th_c (th_r 2))) (e i) ∧ eig (T beta_val (th_b (th_r 2)) (th_c (th_r 2))) (e i) ≤ rexp (↑(th_b (th_r 2)) * ↑(th_c (th_r 2)) * th_X (th_r 2) (ph i))
  exact (topLe_iff (T_psd h.hβ ..).1).2 (top.le ((he none).1.le.trans ((he none).2.trans (le none))) le)

theorem good (m : ℕ) (hm : m < 2) : P.Good beta_val th_k (th_n m) (th_eta m) := by
  obtain ⟨-, hu, hv, k1, η0, small, r0, hr, e1, e2, up⟩ := H.good m hm
  --> hu : th_u ≤ th_n m;  hv : th_v ≤ th_n m;  k1 : 1 ≤ th_k;  η0 : 0 < th_eta m;  small : th_tau m ≤ 1e-3
  --> r0 : 0 ≤ th_rate m;  hr : 2 * th_rate m ^ th_n m ≤ th_tau m
  --> e1 : th_far th_k (th_n m) (th_n m) ≤ th_tau m;  e2 : th_far (th_k + th_k) (th_n m) (th_n m) ≤ th_tau m
  --> up : ∀ c < 2 * th_n m + 1, c < th_n m ∨ ∀ p < 2, ∀ j < 2 * th_k + 1, rexp (↑th_u * ↑c * th_g) ^ j * th_U p 0 th_u c ≤ th_L p j th_u c * (1 + th_rate m ^ th_u)
  have := h.sizes
  --> this : 2 ≤ tw_bmin ∧ tw_bmin ≤ th_lapb ∧ tw_bmin ≤ th_lapc ∧ th_lapb ≤ th_topb ∧ th_lapc ≤ th_topc ∧ tw_bmin < 999
  have := h.sizes' H
  --> this : th_topb ≤ th_u ∧ th_topc ≤ th_v
  have τ1 : th_tau m ≤ 1 := small.trans (by norm_num)
  refine ⟨h.hβ, k1, by omega, η0, small, fun p hp j => (h.rate p hp j).best, fun p hp j hj => ?_,
    fun b c hb hc => ⟨h.near (h.top' H) e1 τ1 (by omega), h.near (h.top' H) e2 τ1 (by omega)⟩⟩
  --> p : ℕ;  hp : p < 2;  j : ℕ;  hj : j ≤ th_k + th_k
  --> ⊢ P.m beta_val p j (th_n m) (th_n m) ≤ rexp (↑(th_n m) * ↑(th_n m) * (fe (P.m beta_val p j) + ↑th_k * th_eta m))
  rw [mul_add]
  --> ⊢ P.m beta_val p j (th_n m) (th_n m) ≤ rexp (↑(th_n m) * ↑(th_n m) * fe (P.m beta_val p j) + ↑(th_n m) * ↑(th_n m) * (↑th_k * th_eta m))
  refine le_fe_add (isZ2_mom _ _ h.hβ j) (h.rate p hp j) r0 (by omega) hu hr small fun c h1 h2 =>
    le_trans ?_ ((up c (by omega)).resolve_left (by omega) p hp j (by omega))
  --> c : ℕ;  h1 : th_n m ≤ c;  h2 : c ≤ 2 * th_n m
  --> ⊢ P.m beta_val p j th_u c ≤ rexp (↑th_u * ↑c * th_g) ^ j * th_U p 0 th_u c
  grw [← h.up (by omega) (by omega) 0 three_pos p hp]
  --> ⊢ P.m beta_val p j th_u c ≤ rexp (↑th_u * ↑c * th_g) ^ j * P.m beta_val p 0 th_u c
  simpa only [zero_add] using!
    (topLe_T_exp h.hβ (by omega) (by omega) le_rfl (hv.trans h1) (h.top' H)).form_pow_add (T_psd h.hβ ..) j 0 ((P.t p).vec _ _)

theorem phase : (beta_num % 2 = 0 → Lower beta_val) ∧ (beta_num % 2 = 1 → Upper beta_val) := by
  have G := h.good H 1 one_lt_two
  --> G : P.Good beta_val th_k (th_n 1) (th_eta 1)
  have hq : th_q < 2 := Nat.mod_lt _ two_pos
  have k1 := G.k1
  --> k1 : 1 ≤ th_k
  have hf : th_f th_q ≤ P.phi beta_val th_k th_q := by
    have := (h.step hq k1 (G.rate _ hq _) th_k).le_fe
    --> this : fe (P.m beta_val th_q th_k) + ↑th_k * th_f th_q ≤ fe (P.m beta_val th_q (th_k + th_k))
    rwa [G.fe_eq, add_le_add_iff_left, mul_le_mul_iff_right₀ (by positivity)] at this
  have top := h.spec H 0 three_pos
  --> top : SpecOk (th_r 0)
  rw [SpecOk, (H.good 0 two_pos).1] at top
  --> top : Top (eig (T beta_val (th_b (th_r 0)) (th_n 0))) (th_T (th_r 0) 0) fun j => rexp (↑(th_b (th_r 0)) * ↑(th_n 0) * th_X (th_r 0) (ph j))
  have pos := pos_of_mul_pos_right (lt_of_lt_of_le (by norm_num) H.margin) (by positivity)
  --> pos : 0 < th_f th_q - (th_X (th_r 0) (1 - th_q) + 4 * th_eta 0)
  have sep := (h.good H 0 two_pos).sep top hq (by linarith)
  --> sep : P.phi beta_val th_k (1 - th_q) ≤ th_X (th_r 0) (1 - th_q) + 4 * th_eta 0
  have hY (p) (hp : p < 2) : P.phi beta_val th_k p ≤ P.phi beta_val th_k th_q := by
    obtain rfl | rfl : p = th_q ∨ p = 1 - th_q := by omega
    --> ⊢ P.phi beta_val th_k th_q ≤ P.phi beta_val th_k th_q
    all_goals linarith
  have gap := (h.spec H 1 (by norm_num)).gap
  --> gap : #{j | th_T (th_r 1) 0 < eig (T beta_val (th_b (th_r 1)) (th_c (th_r 1))) j} ≤ Fintype.card Idx
  have Z : _ ≤ _ := (h.row (H.last 1 (by norm_num)).2).1
  --> Z : Z3 beta_val (th_a (th_r 1)) (th_b (th_r 1)) (th_c (th_r 1)) ≤ th_Z (th_r 1)
  obtain ⟨e, hu, hv, -⟩ := H.good 1 one_lt_two
  --> e : th_c (th_r 1) = th_n 1;  hu : th_u ≤ th_n 1;  hv : th_v ≤ th_n 1
  rw [e] at gap Z
  --> gap : #{j | th_T (th_r 1) 0 < eig (T beta_val (th_b (th_r 1)) (th_n 1)) j} ≤ Fintype.card Idx
  --> Z : Z3 beta_val (th_a (th_r 1)) (th_b (th_r 1)) (th_n 1) ≤ th_Z (th_r 1)
  obtain ⟨tail, e0, ha, rest⟩ := H.fit
  --> tail : ∀ p < 2, th_T (th_r 1) 0 ^ th_k * (2 * th_U p 0 (th_n 1) (th_n 1)) ≤ th_tau 1 * th_L p th_k (th_n 1) (th_n 1)
  --> e0 : th_far 0 (th_n 1) (th_n 1) ≤ 1;  ha : th_a (th_r 1) ≤ th_k
  --> rest : th_T (th_r 1) 0 ^ (th_k - th_a (th_r 1)) * th_Z (th_r 1) ≤ th_tau 1 * rexp (↑(th_n 1) * ↑(th_n 1) * th_f th_q) ^ th_k
  obtain ⟨hk, hn, hη, e1, e2⟩ := H.huge
  --> hk : th_k ≤ th_N;  hn : th_n 1 ≤ th_N;  hη : ↑th_N ^ 3 * th_eta 1 ≤ 9e-8
  --> e1 : th_far (32 * th_N) th_N (32 * th_N) ≤ 5e-4
  --> e2 : th_far (32 * th_N + 32 * th_N) th_N (32 * th_N) ≤ 5e-4
  have := h.sizes
  --> this : 2 ≤ tw_bmin ∧ tw_bmin ≤ th_lapb ∧ tw_bmin ≤ th_lapc ∧ th_lapb ≤ th_topb ∧ th_lapc ≤ th_topc ∧ tw_bmin < 999
  have := h.sizes' H
  --> this : th_topb ≤ th_u ∧ th_topc ≤ th_v
  have := G.pos
  --> this : 0 < th_eta 1
  have θ0 : 0 ≤ th_T (th_r 1) 0 := exp_nonneg _
  refine G.phase (q := th_q) hq (h.beta.range.2.trans (by norm_num)) hk hn hY
    (G.fit gap θ0 (h.near (h.top' H) e0 le_rfl (by omega)) (fun p hp => ?_) ha ?_ hY) hη (H.margin.trans (by gcongr))
    (h.near (h.top' H) e1 (by norm_num) (by omega)) (h.near (h.top' H) e2 (by norm_num) (by omega))
  --> p : ℕ;  hp : p < 2
  --> ⊢ th_T (th_r 1) 0 ^ th_k * ((1 + 1) * P.m beta_val p 0 (th_n 1) (th_n 1)) ≤ ↑(th_n 1) * ↑(th_n 1) * (↑th_k * th_eta 1) * P.m beta_val p th_k (th_n 1) (th_n 1)
  · grw [h.up (by omega) (by omega) 0 three_pos p hp, ← h.lo G.n1 G.n1 _ p hp, one_add_one_eq_two]
    --> ⊢ th_T (th_r 1) 0 ^ th_k * (2 * th_U p 0 (th_n 1) (th_n 1)) ≤ … * th_L p th_k (th_n 1) (th_n 1)
    exact tail p hp
  --> ⊢ th_T (th_r 1) 0 ^ (th_k - th_a (th_r 1)) * Z3 beta_val (th_a (th_r 1)) (th_n 1) (th_n 1) ≤ ↑(th_n 1) * ↑(th_n 1) * (↑th_k * th_eta 1) * rexp (↑(th_n 1) * ↑(th_n 1) * P.phi beta_val th_k th_q) ^ th_k
  · grw [← hf]
    --> ⊢ … ≤ … * rexp (↑(th_n 1) * ↑(th_n 1) * th_f th_q) ^ th_k
    exact (mul_le_mul_of_nonneg_left Z (by positivity)).trans rest

end Potts.Three.Input
end

section -- Final
/-! v1 (owner: helper2). Hand-ins are made by offline/make.py; b.py proves the hypotheses by `assumption` and `root`. -/
namespace Potts
open Numerics

variable (h : ∃ P, Three.Input P) (last : Facts_ThreeEnd)
include h last

theorem final_upper : beta_num % 2 = 1 → Upper beta_val := (h.choose_spec.phase last).2
theorem final_lower : beta_num % 2 = 0 → Lower beta_val := (h.choose_spec.phase last).1

end Potts
end

section -- Three2.Block
/-! The 31 trial vectors and their overlaps: Three/Block.lean for `T2` (owner: helper2). -/
namespace Potts.Three
noncomputable section
open Finset Matrix Equiv

structure Pair2 where
  t : ℕ → Trial2
  d : (t 0).IsD
  o : (t 1).IsO

namespace Pair2
variable (P : Pair2) (β : ℝ)

def tr : Idx → Trial2
  | none => P.t 0
  | some i => (P.t 1).perm (Equiv.swap i 29)

def u (b c : ℕ) (i : Idx) (j : Plane b c) : ℝ := evec (T2 β b c) j ⬝ᵥ (P.tr i).vec b c
abbrev m (p : ℕ) := mom2 β (P.t p) (P.t p)
abbrev x := mom2 β (P.t 0) (P.t 1)
abbrev y := mom2 β (P.t 1) ((P.t 1).perm (Equiv.swap 0 29))

/-- The matrix of `k`-th moments is diagonal up to a relative error `ε`. -/
structure Near (k b c : ℕ) (ε : ℝ) : Prop where
  nonneg : 0 ≤ ε
  le_one : ε ≤ 1
  lo : Lo (P.u β b c) (eig (T2 β b c) · ^ k) fun i => (1 - ε) * P.m β (ph i) k b c
  up : Up (P.u β b c) (eig (T2 β b c) · ^ k) fun i => (1 + ε) * P.m β (ph i) k b c

variable {β} {k b c : ℕ} {ε X Y : ℝ} {U : ℕ → ℝ}

theorem vec_map (g : Perm Col) (i : Idx) (σ : Plane b c) :
    (P.tr (i.map g)).vec b c (g ∘ σ) = (P.tr i).vec b c σ := …  -- left out, as it's much like another proof

theorem mom_map (g : Perm Col) (i i' : Idx) :
    mom2 β (P.tr i) (P.tr i') k b c = mom2 β (P.tr (i.map g)) (P.tr (i'.map g)) k b c := by
  have e (i : Idx) : (P.tr (i.map g)).vec b c = ((P.tr i).perm g).vec b c :=
    funext <| g.surjective.comp_left.forall.2 fun σ => by rw [vec_map, Trial2.vec_perm]
  rw [← mom2_perm _ _ β g, mom2, mom2, e, e]

theorem tr_last : P.tr (some 29) = P.t 1 := by rw [tr, swap_self]; rfl

theorem mom_diag (i : Idx) : mom2 β (P.tr i) (P.tr i) k b c = P.m β (ph i) k b c := by
  rcases i with _ | i
  --> ⊢ mom2 β (P.tr none) (P.tr none) k b c = P.m β (ph none) k b c
  · rfl
  --> i : Col  ⊢ mom2 β (P.tr (some i)) (P.tr (some i)) k b c = P.m β (ph (some i)) k b c
  rw [P.mom_map (Equiv.swap i 29)]; /-> ⊢ mom2 β (P.tr (Option.map (⇑(Equiv.swap i 29)) (some i))) (P.tr (Option.map (⇑(Equiv.swap i 29)) (some i))) k b c = P.m β (ph (some i)) k b c -/ simp [tr_last]

theorem mom_none (i : Col) : mom2 β (P.tr none) (P.tr i) k b c = P.x β k b c := by
  rw [P.mom_map (Equiv.swap i 29), Option.map_some, swap_apply_left, tr_last]; /-> ⊢ mom2 β (P.tr (Option.map (⇑(Equiv.swap i 29)) none)) (P.t 1) k b c = P.x β k b c -/ rfl

theorem mom_some (i i' : Col) : mom2 β (P.tr i) (P.tr i') k b c =
    (if i' = i then P.m β 1 k b c - P.y β k b c else 0) + P.y β k b c := …  -- left out, as it's much like another proof

variable {P} in
theorem Near.lo' (h : P.Near β k b c ε) (hU : ∀ p < 2, U p ≤ P.m β p k b c) :
    Lo (P.u β b c) (eig (T2 β b c) · ^ k) fun i => (1 - ε) * U (ph i) :=
  h.lo.mono fun i => mul_le_mul_of_nonneg_left (hU _ (ph_lt i)) (sub_nonneg.2 h.le_one)

variable {P} in
theorem Near.up' (h : P.Near β k b c ε) (hU : ∀ p < 2, P.m β p k b c ≤ U p) :
    Up (P.u β b c) (eig (T2 β b c) · ^ k) fun i => (1 + ε) * U (ph i) := …  -- left out, as it's much like another proof


theorem form_u (i : Idx) : form (eig (T2 β b c) · ^ k) (P.u β b c i) = P.m β (ph i) k b c := by
  simp only [← mom_diag, mom2, form_pow_eq (T2_herm β b c), form, u, sq]

theorem form_comb (z : Idx → ℝ) : form (eig (T2 β b c) · ^ k) (comb (P.u β b c) z) =
    z none ^ 2 * P.m β 0 k b c + 2 * z none * (∑ i : Col, z i) * P.x β k b c +
      (∑ i : Col, z i ^ 2) * (P.m β 1 k b c - P.y β k b c) + (∑ i : Col, z i) ^ 2 * P.y β k b c := by
  trans ∑ i, ∑ i', z i * z i' * mom2 β (P.tr i) (P.tr i') k b c
  --> ⊢ … = ∑ i, ∑ i', z i * z i' * mom2 β (P.tr i) (P.tr i') k b c
  · simp only [mom2, form_pow_eq (T2_herm β b c), form, comb, u, sq, sum_mul_sum]
    --> ⊢ ∑ x, eig (T2 β b c) x ^ k * ∑ i, ∑ j, z i * evec (T2 β b c) x ⬝ᵥ (P.tr i).vec b c * (z j * evec (T2 β b c) x ⬝ᵥ (P.tr j).vec b c) = ∑ x, ∑ x_1, z x * z x_1 * ∑ i, eig (T2 β b c) i ^ k * (evec (T2 β b c) i ⬝ᵥ (P.tr x).vec b c * evec (T2 β b c) i ⬝ᵥ (P.tr x_1).vec b c)
    simp only [mul_sum]
    --> ⊢ ∑ x, ∑ x_1, ∑ i, eig (T2 β b c) x ^ k * (z x_1 * evec (T2 β b c) x ⬝ᵥ (P.tr x_1).vec b c * (z i * …)) = ∑ x, ∑ x_1, ∑ i, z x * z x_1 * (eig (T2 β b c) i ^ k * …)
    exact sum_comm.trans (sum_congr rfl fun i _ => sum_comm.trans
      (sum_congr rfl fun _ _ => sum_congr rfl fun _ _ => by ring))
  --> ⊢ ∑ i, ∑ i', z i * z i' * mom2 β (P.tr i) (P.tr i') k b c = …
  · simp only [Fintype.sum_option, mom2_symm (P.tr (some _)) (P.tr none) β, mom_none, mom_some, P.mom_diag none, ph,
      mul_add, mul_ite, mul_zero, sum_add_distrib, sum_ite_eq', mem_univ, if_true, ← sum_mul, ← mul_sum, sq]
    --> ⊢ z none * z none * P.m β 0 k b c + (∑ i, z (some i)) * z none * P.x β k b c + ((z none * ∑ i, z (some i)) * P.x β k b c + ((∑ i, z (some i) * z (some i)) * (P.m β 1 k b c - P.y β k b c) + ((∑ i, z (some i)) * ∑ i, z (some i)) * P.y β k b c)) = z none * z none * P.m β 0 k b c + … + (∑ x, z (some x) * z (some x)) * (P.m β 1 k b c - P.y β k b c) + ((∑ i, z (some i)) * ∑ i, z (some i)) * P.y β k b c
    ring

theorem near_of (hβ : 0 ≤ β) {A B : ℝ} (A0 : 0 ≤ A) (B0 : 0 ≤ B) (X0 : 0 ≤ X) (Y0 : 0 ≤ Y) (hA : A ^ 2 ≤ P.m β 0 k b c)
    (hB : B ^ 2 ≤ P.m β 1 k b c) (hX : P.x β k b c ≤ X * A * B) (hY : P.y β k b c ≤ Y * B ^ 2)
    (h : 5.5 * X + 29 * Y ≤ ε) (h1 : ε ≤ 1) : P.Near β k b c ε := …  -- left out, as it's much like another proof

theorem near_rate (hβ : 0 ≤ β) {b' c' : ℕ} (hb : 1 ≤ b) (hc : 1 ≤ c) (hb' : b ≤ b') (hc' : c ≤ c')
    (hU : ∀ p < 2, Real.exp (b' * c' * U p) ≤ P.m β p k b' c')
    (hX : P.x β k b' c' ≤ Real.exp (b' * c' * X)) (hY : P.y β k b' c' ≤ Real.exp (b' * c' * Y))
    (h : 5.5 * Real.exp (b * c * (X - (U 0 + U 1) / 2)) + 29 * Real.exp (b * c * (Y - U 1)) ≤ ε) (h1 : ε ≤ 1) :
    P.Near β k b' c' ε := …  -- left out, as it's much like another proof

theorem form_const (k b c : ℕ) (s : ℝ) : form (eig (T2 β b c) · ^ k) (comb (P.u β b c) (·.elim s 1)) =
    s ^ 2 * P.m β 0 k b c + 60 * s * P.x β k b c + 30 * (P.m β 1 k b c + 29 * P.y β k b c) := by
  simp [P.form_comb]; ring

theorem lap_zero (hU : ∀ p < 2, P.m β p 0 b c ≤ U p) (hY : P.y β 0 b c ≤ Y) :
    P.x β 0 b c ≤ √(U 0 * (U 1 + 29 * Y) / 30) := Pair.le_sqrt_of_quad fun s => by
  --> ⊢ 0 ≤ s ^ 2 * U 0 + 60 * s * P.x β 0 b c + 30 * (U 1 + 29 * Y)
  grw [← hU 0 two_pos, ← hU 1 one_lt_two, ← hY, ← P.form_const]
  --> ⊢ 0 ≤ form (fun x => eig (T2 β b c) x ^ 0) (comb (P.u β b c) fun x => Option.elim x s 1)
  exact sum_nonneg fun _ _ => by positivity

theorem lap_pow (hβ : 0 ≤ β) {L : ℝ} (hL : RadLe β b c L) (hU : ∀ p < 2, L ^ k * P.m β p 0 b c - P.m β p k b c ≤ U p)
    (hX : L ^ k * P.x β 0 b c ≤ X) (hY : L ^ k * P.y β 0 b c ≤ Y) :
    P.x β k b c ≤ X + √(U 0 * (U 1 + 29 * Y) / 30) ∧ P.y β k b c ≤ Y + U 1 / 29 := by
  have key (s : ℝ) := form_mono (g' := (L ^ k * eig (T2 β b c) · ^ 0)) (fun j =>
    (hL.pow k j).trans_eq (by simp)) (comb (P.u β b c) (·.elim s 1))
  --> key : ∀ (s : ℝ), form (fun j => eig (T2 β b c) j ^ k) (comb (P.u β b c) fun x => Option.elim x s 1) ≤ form (fun x => L ^ k * eig (T2 β b c) x ^ 0) (comb (P.u β b c) fun x => Option.elim x s 1)
  simp only [form_smul, P.form_const] at key
  --> key : ∀ (s : ℝ), s ^ 2 * P.m β 0 k b c + 60 * s * P.x β k b c + 30 * (P.m β 1 k b c + 29 * P.y β k b c) ≤ L ^ k * (s ^ 2 * P.m β 0 0 b c + 60 * s * P.x β 0 b c + 30 * (P.m β 1 0 b c + 29 * P.y β 0 b c))
  have h1 := hU 1 one_lt_two
  --> h1 : L ^ k * P.m β 1 0 b c - P.m β 1 k b c ≤ U 1
  refine ⟨?_, by linarith [key 0]⟩
  --> ⊢ P.x β k b c ≤ X + √(U 0 * (U 1 + 29 * Y) / 30)
  have : 0 ≤ P.y β k b c := (isRP_mom2 _ _ hβ k).nonneg b c
  grw [← hX, ← sub_le_iff_le_add']
  --> ⊢ P.x β k b c - L ^ k * P.x β 0 b c ≤ √(U 0 * (U 1 + 29 * Y) / 30)
  exact Pair.le_sqrt_of_quad fun s => by linarith [key (-s), mul_le_mul_of_nonneg_left (hU 0 two_pos) (sq_nonneg s)]

end Pair2
end
end Potts.Three
end

section -- Three2.Fe
/-! Three/Fe.lean without the symmetry between the two directions (owner: helper2). -/
namespace Potts.IsRP
open Real Three

variable {Z : ℕ → ℕ → ℝ} {s η r : ℝ} {p b c : ℕ} (h : IsRP Z)
include h

theorem swap : IsRP fun c b => Z b c := ⟨fun _ _ => h.nonneg .., h.right, h.left⟩

theorem rate (n : ℕ) (hn : ∀ m : ℕ, n < m → exp (m * m * s) ≤ Z m m) : Rate Z s := fun b c hb hc =>
  h.exp_le hb hc (by omega) (by omega) (hn (n + b + c) (by omega))

theorem thin (lo : Rate Z s) (hb : 1 ≤ b) (H : 0 ≤ r ∧ 1 ≤ p ∧ p ≤ c ∧ 2 * r ^ c ≤ η)
    (up : Z b p ≤ exp (b * p * s) * (1 + r ^ p)) : imp (Z b) c ≤ η := by
  refine (imp_le (h.right b) (exp_pos (b * s)) (fun m hm => ?_) H.1 H.2.1 H.2.2.1 ?_).trans H.2.2.2 <;>
    rw [← exp_nat_mul, mul_left_comm, ← mul_assoc]
  --> m : ℕ;  hm : 1 ≤ m  ⊢ rexp (↑b * ↑m * s) ≤ Z b m
  exacts [lo _ _ hb hm, up]

theorem thin' (lo : Rate Z s) (hc : 1 ≤ c) (H : 0 ≤ r ∧ 1 ≤ p ∧ p ≤ b ∧ 2 * r ^ b ≤ η)
    (up : Z p c ≤ exp (p * c * s) * (1 + r ^ p)) : imp (Z · c) b ≤ η :=
  h.swap.thin (fun c b hc hb => mul_comm (b : ℝ) c ▸ lo b c hb hc) hc H (mul_comm (p : ℝ) c ▸ up)

theorem le_fe_add (lo : Rate Z s) (hb : 1 ≤ b) (hc : 1 ≤ c) (hη : η ≤ 0.001)
    (H : ∀ m < 2, imp (Z ((m + 1) * b)) c ≤ η ∧ imp (Z · ((m + 1) * c)) b ≤ η) : Z b c ≤ exp (b * c * fe Z + η) := by
  obtain ⟨t, ht⟩ : ∃ t, b * c * t = log (Z b c) - η := ⟨_, mul_div_cancel₀ _ (by positivity)⟩
  have η0 := (imp_nonneg (h.right _) (fun _ => lo.pos (by omega)) hc).trans (H 0 two_pos).1
  --> η0 : 0 ≤ η
  have key (j : ℕ) : ∃ b c, j < b ∧ j < c ∧ (imp (Z b) c ≤ η ∧ imp (Z · c) b ≤ η) ∧
      (imp (Z (2 * b)) c ≤ η ∧ imp (Z · (2 * c)) b ≤ η) ∧ b * c * t ≤ log (Z b c) - η := by
    induction j with
    --> ⊢ ∃ b c, 0 < b ∧ 0 < c ∧ …
    | zero => exact ⟨b, c, hb, hc, by simpa using H 0 two_pos, H 1 one_lt_two, ht.le⟩
    | succ j ih =>
      --> ih : ∃ b c, j < b ∧ j < c ∧ (imp (Z b) c ≤ η ∧ imp (fun x => Z x c) b ≤ η) ∧ (imp (Z (2 * b)) c ≤ η ∧ imp (fun x => Z x (2 * c)) b ≤ η) ∧ ↑b * ↑c * t ≤ log (Z b c) - η
      --> ⊢ ∃ b c, j + 1 < b ∧ j + 1 < c ∧ …
      obtain ⟨b, c, hb, hc, ⟨h1, h2⟩, ⟨h3, h4⟩, h5⟩ := ih
      --> hb✝ : 1 ≤ b✝;  hc✝ : 1 ≤ c✝
      --> H : ∀ m < 2, imp (Z ((m + 1) * b✝)) c✝ ≤ η ∧ imp (fun x => Z x ((m + 1) * c✝)) b✝ ≤ η
      --> ht : ↑b✝ * ↑c✝ * t = log (Z b✝ c✝) - η;  hb : j < b;  hc : j < c;  h1 : imp (Z b) c ≤ η
      --> h2 : imp (fun x => Z x c) b ≤ η;  h5 : ↑b * ↑c * t ≤ log (Z b c) - η;  h3 : imp (Z (2 * b)) c ≤ η
      --> h4 : imp (fun x => Z x (2 * c)) b ≤ η
      have b1 : 1 ≤ b := by omega
      have c1 : 1 ≤ c := by omega
      have R (b) (hb : 1 ≤ b) := imp_double (h.right b) (fun _ => lo.pos hb) c1 hη
      --> R : ∀ (b : ℕ), 1 ≤ b → imp (Z b) c ≤ 3 * η → imp (Z b) (2 * c) ≤ η
      have L (c) (hc : 1 ≤ c) := imp_double (h.left c) (fun _ => (lo.pos · hc)) b1 hη
      --> L : ∀ (c : ℕ), 1 ≤ c → imp (fun x => Z x c) b ≤ 3 * η → imp (fun x => Z x c) (2 * b) ≤ η
      have h6 := R (2 * b) (by omega) (by linarith)
      --> h6 : imp (Z (2 * b)) (2 * c) ≤ η
      have h7 := L (2 * c) (by omega) (by linarith)
      --> h7 : imp (fun x => Z x (2 * c)) (2 * b) ≤ η
      have h8 := imp_nonneg (h.right b) (fun _ => lo.pos b1) (n := 2 * c) (by omega)
      --> h8 : 0 ≤ imp (Z b) (2 * c)
      have h9 := imp_nonneg (h.left c) (fun _ => (lo.pos · c1)) (n := 2 * b) (by omega)
      --> h9 : 0 ≤ imp (fun x => Z x c) (2 * b)
      refine ⟨2 * b, 2 * c, by omega, by omega, ⟨h6, h7⟩, ⟨R _ (by omega) ?_, L _ (by omega) ?_⟩, ?_⟩ <;>
        simp only [imp, Nat.cast_mul, Nat.cast_ofNat] at h1 h3 h4 h6 h7 h8 h9 ⊢ <;> linarith
  have : Rate Z t := fun b c hb hc => by
    --> hb✝ : 1 ≤ b✝;  hc✝ : 1 ≤ c✝
    --> H : ∀ m < 2, imp (Z ((m + 1) * b✝)) c✝ ≤ η ∧ imp (fun x => Z x ((m + 1) * c✝)) b✝ ≤ η
    --> ht : ↑b✝ * ↑c✝ * t = log (Z b✝ c✝) - η  ⊢ rexp (↑b * ↑c * t) ≤ Z b c
    obtain ⟨m, n, hm, hn, -, -, h3⟩ := key (b + c)
    --> m n : ℕ;  hm : b + c < m;  hn : b + c < n;  h3 : ↑m * ↑n * t ≤ log (Z m n) - η
    exact h.exp_le (b' := m) (c' := n) hb hc (by omega) (by omega) ((le_log_iff_exp_le (lo.pos (by omega) (by omega))).1 (by linarith))
  grw [← this.le_fe, ht, sub_add_cancel, exp_log (lo.pos hb hc)]

end Potts.IsRP
end

section -- Three2.Twist
/-! Even moments, twisted traces, and purity of straight tori (owner: helper2). -/
namespace Potts.Three
noncomputable section
open Finset Real Matrix

variable {β ε L Y : ℝ} {k a b c j n N : ℕ} {P : Pair2}

abbrev lam (β : ℝ) (b c : ℕ) (j : Plane b c) : ℝ := eig (T2 β b c) j ^ 2

theorem lam_nonneg (j) : 0 ≤ lam β b c j := sq_nonneg _

theorem rate_step {t : Trial2} (hβ : 0 ≤ β) (ha : 1 ≤ a)
    (h : ∀ m : ℕ, n < m → exp (m * m * Y) ^ a * mom2 β t t (2 * k) m m ≤ mom2 β t t (2 * (k + a)) m m)
    (hj : k + a ≤ j + 1) (lo : Rate (mom2 β t t (2 * j)) L) (d : ℕ) : Rate (mom2 β t t (2 * (j + d))) (L + d * Y) :=
  (isRP_mom2 _ _ hβ _).rate n fun m hm => by
    --> ⊢ rexp (↑m * ↑m * (L + ↑d * Y)) ≤ mom2 β t t (2 * (j + d)) m m
    have h := h m hm
    --> h : rexp (↑m * ↑m * Y) ^ a * mom2 β t t (2 * k) m m ≤ mom2 β t t (2 * (k + a)) m m
    have lo := lo m m (by omega) (by omega)
    --> lo : rexp (↑m * ↑m * L) ≤ mom2 β t t (2 * j) m m
    simp only [mom2, form_pow_eq (T2_herm ..), ← sq (_ ⬝ᵥ _), pow_mul (eig ..)] at h lo ⊢
    --> h : rexp (↑m * ↑m * Y) ^ a * ∑ x, (eig (T2 β m m) x ^ 2) ^ k * (evec (T2 β m m) x ⬝ᵥ t.vec m m) ^ 2 ≤ ∑ x, (eig (T2 β m m) x ^ 2) ^ (k + a) * (evec (T2 β m m) x ⬝ᵥ t.vec m m) ^ 2
    --> lo : rexp (↑m * ↑m * L) ≤ ∑ x, (eig (T2 β m m) x ^ 2) ^ j * (evec (T2 β m m) x ⬝ᵥ t.vec m m) ^ 2
    --> ⊢ rexp (↑m * ↑m * (L + ↑d * Y)) ≤ ∑ x, (eig (T2 β m m) x ^ 2) ^ (j + d) * (evec (T2 β m m) x ⬝ᵥ t.vec m m) ^ 2
    refine le_trans ?_ (ratio_mono lam_nonneg (exp_nonneg _) ha h hj d)
    --> ⊢ rexp (↑m * ↑m * (L + ↑d * Y)) ≤ rexp (↑m * ↑m * Y) ^ d * form (fun x => lam β m m x ^ j) fun j => evec (T2 β m m) j ⬝ᵥ t.vec m m
    grw [form, ← lo, ← exp_nat_mul, ← exp_add]
    --> ⊢ rexp (↑m * ↑m * (L + ↑d * Y)) ≤ rexp (↑d * (↑m * ↑m * Y) + ↑m * ↑m * L)
    exact exp_le_exp.2 (le_of_eq (by ring))

namespace Pair2.Near
variable (h : P.Near β (2 * k) b c ε)
include h

theorem lo2 : Lo (P.u β b c) (lam β b c · ^ k) fun i => (1 - ε) * P.m β (ph i) (2 * k) b c := by
  simpa only [pow_mul] using h.lo

theorem up2 : Up (P.u β b c) (lam β b c · ^ k) fun i => (1 + ε) * P.m β (ph i) (2 * k) b c := by
  simpa only [pow_mul] using h.up

theorem bessel (pos : 0 < (1 + ε) * P.m β 1 (2 * k) b c) (a : ℕ) (v) :
    ∑ i : Col, ((1 + ε) * P.m β 1 (2 * k) b c)⁻¹ * (v ⬝ᵥ T2 β b c ^ (k + a) *ᵥ (P.tr i).vec b c) ^ 2 ≤
      v ⬝ᵥ T2 β b c ^ (2 * a) *ᵥ v := by
  have U : Up (fun i j => P.u β b c i j * eig (T2 β b c) j ^ k) (fun _ => 1) _ := fun z => (h.up z).trans_eq
    (sum_congr rfl fun j _ => by simp only [comb, ← mul_assoc, ← sum_mul]; /-> z : Idx → ℝ;  j : Plane b c;  x✝ : j ∈ univ  ⊢ -eig (T2 β b c) j ^ (2 * k) * (∑ i, z i * P.u β b c i j) ^ 2 = -1 * ((∑ i, z i * P.u β b c i j) * eig (T2 β b c) j ^ k) ^ 2 -/ ring)
  --> U : Up (fun i j => P.u β b c i j * eig (T2 β b c) j ^ k) (fun x => 1) fun i => (1 + ε) * P.m β (ph i) (2 * k) b c
  have := Three.bessel U (fun _ => zero_le_one) (y := fun i => Option.elim i 0 fun _ => ((1 + ε) * P.m β 1 (2 * k) b c)⁻¹)
    (Option.forall.2 ⟨by simp, fun _ => ⟨inv_nonneg.2 pos.le, inv_mul_le_one⟩⟩) fun j => eig (T2 β b c) j ^ a * (evec (T2 β b c) j ⬝ᵥ v)
  --> this : (form (fun i => i.elim 0 fun x => ((1 + ε) * P.m β 1 (2 * k) b c)⁻¹) fun i => ∑ j, 1 * (P.u β b c i j * eig (T2 β b c) j ^ k * (eig (T2 β b c) j ^ a * evec (T2 β b c) j ⬝ᵥ v))) ≤ form (fun x => 1) fun j => eig (T2 β b c) j ^ a * evec (T2 β b c) j ⬝ᵥ v
  simp only [form, Fintype.sum_option, Option.elim, zero_mul, zero_add, form_pow_eq (T2_herm ..), u] at this ⊢
  --> this : ∑ x, ((1 + ε) * P.m β 1 (2 * k) b c)⁻¹ * (∑ j, 1 * (evec (T2 β b c) j ⬝ᵥ (P.tr (some x)).vec b c * eig (T2 β b c) j ^ k * …)) ^ 2 ≤ ∑ x, 1 * (eig (T2 β b c) x ^ a * evec (T2 β b c) x ⬝ᵥ v) ^ 2
  --> ⊢ ∑ x, ((1 + ε) * P.m β 1 (2 * k) b c)⁻¹ * (∑ i, eig (T2 β b c) i ^ (k + a) * (evec (T2 β b c) i ⬝ᵥ v * evec (T2 β b c) i ⬝ᵥ (P.tr (some x)).vec b c)) ^ 2 ≤ ∑ i, eig (T2 β b c) i ^ (2 * a) * (evec (T2 β b c) i ⬝ᵥ v * evec (T2 β b c) i ⬝ᵥ v)
  refine le_of_eq_of_le (sum_congr rfl fun _ _ => congrArg _ (congrArg (· ^ 2) ?_)) (this.trans_eq ?_) <;> exact sum_congr rfl fun _ _ => by ring

theorem diff (h2 : P.Near β (2 * (k + k)) b c ε) (Y0 : 0 ≤ Y) (k1 : 1 ≤ k) (ha : k ≤ a)
    (hY : Y ^ k * ((1 + ε) * P.m β 1 (2 * k) b c) ≤ (1 - ε) * P.m β 1 (2 * (k + k)) b c) {i i' : Col} (hi : i ≠ i') :
    2 * Y ^ a * ((1 + ε) * P.m β 1 (2 * k) b c) ≤ ∑ s, (T2 β b c ^ (k + a) *ᵥ ((P.tr i).vec b c - (P.tr i').vec b c)) s ^ 2 := by
  obtain ⟨d, rfl⟩ := Nat.exists_eq_add_of_le ha
  --> d : ℕ;  ha : k ≤ k + d
  --> ⊢ 2 * Y ^ (k + d) * ((1 + ε) * P.m β 1 (2 * k) b c) ≤ ∑ s, (T2 β b c ^ (k + (k + d)) *ᵥ …) s ^ 2
  let z : Idx → ℝ := Pi.single (some i) 1 - Pi.single (some i') 1
  have e (D) : form D z = D i + D i' := by simp [form, z, sq, mul_sub, Pi.single_apply, hi, hi.symm]
  have up := h.up2 z
  --> up : form (fun x => -(fun i => (1 + ε) * P.m β (ph i) (2 * k) b c) x) z ≤ form (fun x => -(fun x => lam β b c x ^ k) x) (comb (P.u β b c) z)
  have lo := h2.lo2 z
  --> lo : form (fun i => (1 - ε) * P.m β (ph i) (2 * (k + k)) b c) z ≤ form (fun x => lam β b c x ^ (k + k)) (comb (P.u β b c) z)
  simp only [e, form_neg, ph] at up lo
  --> up : -((1 + ε) * P.m β 1 (2 * k) b c) + -((1 + ε) * P.m β 1 (2 * k) b c) ≤ -form (fun x => lam β b c x ^ k) (comb (P.u β b c) z)
  --> lo : (1 - ε) * P.m β 1 (2 * (k + k)) b c + (1 - ε) * P.m β 1 (2 * (k + k)) b c ≤ …
  have := ratio_mono (k := k) (v := comb (P.u β b c) z) (lam_nonneg (β := β)) Y0 k1
    (by linarith [mul_le_mul_of_nonneg_left up (pow_nonneg Y0 k)]) (Nat.le_succ _) d
  --> this : Y ^ d * form (fun x => lam β b c x ^ (k + k)) (comb (P.u β b c) z) ≤ form (fun x => lam β b c x ^ (k + k + d)) (comb (P.u β b c) z)
  grw [← lo, ← hY] at this
  --> this : Y ^ d * (Y ^ k * ((1 + ε) * P.m β 1 (2 * k) b c) + Y ^ k * ((1 + ε) * P.m β 1 (2 * k) b c)) ≤ …
  refine le_of_eq_of_le (by ring) (this.trans_eq (.symm ?_))
  --> ⊢ … = form (fun x => lam β b c x ^ (k + k + d)) (comb (P.u β b c) z)
  simp only [sq ((_ *ᵥ _) _)]
  --> ⊢ ∑ x, … x * (T2 β b c ^ (k + (k + d)) *ᵥ ((P.tr (some i)).vec b c - (P.tr (some i')).vec b c)) x = …
  rw [← dotProduct, dot_eq_sum_eig (T2 β b c)]
  --> ⊢ ∑ i_1, evec (T2 β b c) i_1 ⬝ᵥ T2 β b c ^ (k + (k + d)) *ᵥ … * evec (T2 β b c) i_1 ⬝ᵥ T2 β b c ^ (k + (k + d)) *ᵥ … = …
  refine sum_congr rfl fun j _ => ?_
  --> j : Plane b c;  x✝ : j ∈ univ
  --> ⊢ evec (T2 β b c) j ⬝ᵥ … * evec (T2 β b c) j ⬝ᵥ … = … j * comb (P.u β b c) z j ^ 2
  simp [evec_dot_pow (T2_herm ..), comb, z, sub_mul, Pi.single_apply, u]; /-> ⊢ eig (T2 β b c) j ^ (k + (k + d)) * (evec (T2 β b c) j ⬝ᵥ (P.tr (some i)).vec b c - evec (T2 β b c) j ⬝ᵥ (P.tr (some i')).vec b c) * (eig (T2 β b c) j ^ (k + (k + d)) * (evec (T2 β b c) j ⬝ᵥ (P.tr (some i)).vec b c - evec (T2 β b c) j ⬝ᵥ (P.tr (some i')).vec b c)) = lam β b c j ^ (k + k + d) * (evec (T2 β b c) j ⬝ᵥ (P.tr (some i)).vec b c - evec (T2 β b c) j ⬝ᵥ (P.tr (some i')).vec b c) ^ 2 -/ ring

theorem twist (hβ : 0 ≤ β) (h2 : P.Near β (2 * (k + k)) b c ε) (pos : 0 < P.m β 1 (2 * k) b c) (Y0 : 0 ≤ Y) (k1 : 1 ≤ k) (ha : k ≤ a)
    (hY : Y ^ k * ((1 + ε) * P.m β 1 (2 * k) b c) ≤ (1 - ε) * P.m β 1 (2 * (k + k)) b c)
    {g : Equiv.Perm Col} (hg : ∀ i, g i ≠ i) (hn : g ^ n = 1) (b1 : 1 ≤ b) (hb : 2 * a * n ∣ b) :
    Ztw β g (2 * a) b c ≤ Zrot β a b c - 30 * Y ^ a := by
  have pos := mul_pos (add_pos_of_pos_of_nonneg one_pos h.nonneg) pos
  --> pos : 0 < (1 + ε) * P.m β 1 (2 * k) b c
  have e1 (j) (t : Trial2) (s) : (T2 β b c ^ j *ᵥ t.vec b c) (shift^[a] s) = (T2 β b c ^ j *ᵥ t.vec b c) s := by
    induction j generalizing t with
    --> ⊢ (T2 β b c ^ 0 *ᵥ t.vec b c) (shift^[a] s) = (T2 β b c ^ 0 *ᵥ t.vec b c) s
    | zero => simpa using congrFun (Function.iterate_invariant (funext t.vec_shift) a) s
    --> ih : ∀ (t : Trial2), (T2 β b c ^ j *ᵥ t.vec b c) (shift^[a] s) = (T2 β b c ^ j *ᵥ t.vec b c) s
    --> ⊢ (T2 β b c ^ (j + 1) *ᵥ t.vec b c) (shift^[a] s) = (T2 β b c ^ (j + 1) *ᵥ t.vec b c) s
    | succ j ih => rw [pow_succ, ← mulVec_mulVec, ← t.vec_step hβ, ih]
  have e2 (j : ℕ) (i : Col) (s) : (T2 β b c ^ j *ᵥ (P.tr (g i)).vec b c) (g ∘ s) = (T2 β b c ^ j *ᵥ (P.tr i).vec b c) s :=
    .symm (Fintype.sum_bijective _ g.bijective.comp_left _ _ fun r => .symm (congrArg₂ _ (T2_pow_perm ..) (P.vec_map g i r)))
  have e3 (s) : (T2 β b c ^ (2 * a)) (g ∘ s) (shift^[a] s) = _ := ((T2_herm ..).pow _).apply ..
  --> e3 : ∀ (s : Fin b × Fin c → Col), (T2 β b c ^ (2 * a)) (⇑g ∘ s) (shift^[a] s) = (T2 β b c ^ (2 * a)) (shift^[a] s) (⇑g ∘ s)
  have up := sum_le_sum (s := univ) fun s _ => h.bessel pos a (Pi.single (shift^[a] s) 1 - Pi.single (g ∘ s) 1)
  --> up : ∑ i, ∑ i_1, ((1 + ε) * P.m β 1 (2 * k) b c)⁻¹ * ((Pi.single (shift^[a] i) 1 - Pi.single (⇑g ∘ i) 1) ⬝ᵥ T2 β b c ^ (k + a) *ᵥ (P.tr (some i_1)).vec b c) ^ 2 ≤ ∑ i, (Pi.single (shift^[a] i) 1 - Pi.single (⇑g ∘ i) 1) ⬝ᵥ T2 β b c ^ (2 * a) *ᵥ (Pi.single (shift^[a] i) 1 - Pi.single (⇑g ∘ i) 1)
  have lo := sum_le_sum (s := univ) fun i _ => (le_inv_mul_iff₀' pos).2 (h.diff h2 Y0 k1 ha hY (hg i))
  --> lo : ∑ i, 2 * Y ^ a ≤ ∑ i, ((1 + ε) * P.m β 1 (2 * k) b c)⁻¹ * ∑ s, (T2 β b c ^ (k + a) *ᵥ ((P.tr (some (g i))).vec b c - (P.tr (some i)).vec b c)) s ^ 2
  rw [sum_comm, ← Equiv.sum_comp g] at up
  --> up : ∑ i, ∑ x, ((1 + ε) * P.m β 1 (2 * k) b c)⁻¹ * ((Pi.single (shift^[a] x) 1 - Pi.single (⇑g ∘ x) 1) ⬝ᵥ T2 β b c ^ (k + a) *ᵥ (P.tr (some (g i))).vec b c) ^ 2 ≤ …
  simp only [mulVec_sub, sub_dotProduct, single_one_dotProduct, e1, e2, mulVec_single_one, Pi.sub_apply, col_apply, e3,
    sum_sub_distrib, (shift_bij.iterate a).sum_comp fun s => (T2 β b c ^ (2 * a)) s s, mul_sum, sum_const, card_fin,
    g.bijective.comp_left.sum_comp fun s => (T2 β b c ^ (2 * a)) s s, nsmul_eq_mul, Nat.cast_ofNat] at up lo
  --> up : ∑ x, ∑ x_1, ((1 + ε) * P.m β 1 (2 * k) b c)⁻¹ * ((T2 β b c ^ (k + a) *ᵥ (P.tr (some (g x))).vec b c) x_1 - (T2 β b c ^ (k + a) *ᵥ (P.tr (some x)).vec b c) x_1) ^ 2 ≤ ∑ i, (T2 β b c ^ (2 * a)) i i - ∑ x, (T2 β b c ^ (2 * a)) (shift^[a] x) (⇑g ∘ x) - (∑ x, (T2 β b c ^ (2 * a)) (shift^[a] x) (⇑g ∘ x) - ∑ i, (T2 β b c ^ (2 * a)) i i)
  --> lo : 30 * (2 * Y ^ a) ≤ ∑ x, ∑ i, ((1 + ε) * P.m β 1 (2 * k) b c)⁻¹ * ((T2 β b c ^ (k + a) *ᵥ (P.tr (some (g x))).vec b c) i - (T2 β b c ^ (k + a) *ᵥ (P.tr (some x)).vec b c) i) ^ 2
  simp only [Ztw_eq_rot β hn (k1.trans ha) b1 hb, Zrot, trace, Matrix.diag]
  --> ⊢ ∑ s, (T2 β b c ^ (2 * a)) (shift^[a] s) (⇑g ∘ s) ≤ ∑ i, (T2 β b c ^ (2 * a)) i i - 30 * Y ^ a
  linarith

end Pair2.Near

theorem sector_pure {q w : ℝ} {U} (S : Link.Sector β q U) (N1 : 1 ≤ N) (hn : n = 30 * N) (w0 : 0 < w)
    (lo : q * w ^ 240 ≤ Z3 β (2 * n) (2 * (2 * n)) c) (up : ∀ i, 1 ≤ i → i ≤ 7 → U N (i * n) c ≤ (1 + 1e-9) * w ^ i)
    (hb : b = n ∨ b = 2 * n) : q * U n b c ^ 2 ≤ (1 + 1e-6) * Z3 β (2 * n) b c := by
  obtain ⟨i, j, rfl, i1, j1, e⟩ : ∃ i j, b = i * n ∧ 1 ≤ i ∧ 1 ≤ j ∧ i + j = 8 :=
    hb.elim (fun _ => ⟨1, 7, by omega⟩) fun _ => ⟨2, 6, by omega⟩
  --> ⊢ q * U n (i * n) c ^ 2 ≤ (1 + 1e-6) * Z3 β (2 * n) (i * n) c
  have n1 : 1 ≤ n := by omega
  have n2 : 1 ≤ 2 * n := by omega
  have up (i) (h1 : 1 ≤ i) (h2 : i ≤ 7) : U n (i * n) c ^ 2 ≤ (1 + 1e-7) * (w ^ i) ^ 60 := by
    have := S.pos n1 (i * n) c
    --> this : 0 < U n (i * n) c
    have := S.pos N1 (i * n) c
    --> this : 0 < U N (i * n) c
    grw [(congrArg (U · (i * n) c) hn).trans_le ((S.powSum _ c).mul_le N1 (by norm_num)), up i h1 h2, ← pow_mul, mul_pow]
    --> ⊢ (1 + 1e-9) ^ (30 * 2) * (w ^ i) ^ (30 * 2) ≤ (1 + 1e-7) * (w ^ i) ^ 60
    gcongr; /-> ⊢ (1 + 1e-9) ^ (30 * 2) ≤ 1 + 1e-7 -/ norm_num
  have q0 := S.q_pos
  --> q0 : 0 < q
  have := Z3_pos β n2 (i * n) c
  --> this : 0 < Z3 β (2 * n) (i * n) c
  have := ((isZ2_Z3 S.hβ n2).left c).sq_le (k := 2 * (2 * n)) (Nat.mul_pos i1 n1) (Nat.mul_pos j1 n1) (by rw [← add_mul, e]; /-> ⊢ 8 * n = 2 * (2 * (2 * n)) -/ ring)
  --> this : Z3 β (2 * n) (2 * (2 * n)) c ^ 2 ≤ Z3 β (2 * n) (i * n) c * Z3 β (2 * n) (j * n) c
  grw [← lo, S.le n2 (j * n), (S.powSum _ c).mul_le n1 one_le_two, up j j1 (by omega),
    show 240 = 30 * (i + j) by omega] at this
  --> this : (q * w ^ (30 * (i + j))) ^ 2 ≤ Z3 β (2 * n) (i * n) c * (q * ((1 + 1e-7) * (w ^ j) ^ 60))
  grw [up i i1 (by omega)]
  --> ⊢ q * ((1 + 1e-7) * (w ^ i) ^ 60) ≤ (1 + 1e-6) * Z3 β (2 * n) (i * n) c
  refine le_of_mul_le_mul_right ?_ (show 0 < q * (w ^ j) ^ 60 by positivity)
  --> ⊢ q * ((1 + 1e-7) * (w ^ i) ^ 60) * (q * (w ^ j) ^ 60) ≤ (1 + 1e-6) * Z3 β (2 * n) (i * n) c * (q * (w ^ j) ^ 60)
  rw [pow_mul', pow_add w] at this
  --> this : (q * (w ^ i * w ^ j) ^ 30) ^ 2 ≤ Z3 β (2 * n) (i * n) c * (q * ((1 + 1e-7) * (w ^ j) ^ 60))
  linarith [sq_nonneg (q * (w ^ i * w ^ j) ^ 30)]

end
end Potts.Three
end

section -- Three2.Mix
/-! Temple's bound for a sum of two disordered trials, and very high moments of imprecise trials (owner: lead). -/
namespace Potts.Three
noncomputable section
open Finset Real

variable {S : Type} [Fintype S] {β ε θ w Y R : ℝ} {k b c : ℕ} {g l : S → ℝ} {u v : Idx → S → ℝ} {D D' E Λ : Idx → ℝ} {P Q : Pair2}

def Nearly (u : Idx → S → ℝ) (g : S → ℝ) (ε : ℝ) (m : ℕ → ℝ) : Prop := Lo u g (fun i => (1 - ε) * m (ph i)) ∧ Up u g fun i => (1 + ε) * m (ph i)

def cross (g x y : S → ℝ) : ℝ := ∑ j, g j * (x j * y j)

def mixed (u v : Idx → S → ℝ) (w : ℝ) (i : Idx) (j : S) : ℝ := u i j + i.elim (w * v none j) fun _ => 0

theorem Lo.mix (h : Lo u g D) (h' : Lo v g D') (e : ∀ i : Col, v i = u i) (ho : ∀ i : Col, 2 * E i ≤ D i + D' i)
    (hd : E none + form g (u none) + w ^ 2 * form g (v none) ≤ 2 * (D none + w ^ 2 * D' none + w * cross g (u none) (v none))) : Lo (mixed u v w) g E := fun z => by
  --> ⊢ form E z ≤ form g (comb (mixed u v w) z)
  let y (x : ℝ) (i : Idx) := i.elim (2 * x * z none) (z ·)
  have a := add_le_add (h (y 1)) (h' (y w))
  --> a : form D (y 1) + form D' (y w) ≤ form g (comb u (y 1)) + form g (comb v (y w))
  have b : form g (comb u (y 1)) + form g (comb v (y w)) = 2 * (form g (comb (mixed u v w) z) +
      z none ^ 2 * (form g (u none) + w ^ 2 * form g (v none) - 2 * w * cross g (u none) (v none))) := by
    simp only [form, cross, mul_sum, ← sum_add_distrib, ← sum_sub_distrib]
    --> ⊢ ∑ x, (g x * comb u (y 1) x ^ 2 + g x * comb v (y w) x ^ 2) = ∑ i, 2 * (g i * comb (mixed u v w) z i ^ 2 + z none ^ 2 * (g i * u none i ^ 2 + w ^ 2 * (g i * v none i ^ 2) - 2 * w * (g i * (u none i * v none i))))
    exact sum_congr rfl fun j _ => by simp only [comb, Fintype.sum_option, y, mixed, Option.elim, e, add_zero]; /-> j : S;  x✝ : j ∈ univ  ⊢ g j * (2 * 1 * z none * u none j + ∑ x, z (some x) * u (some x) j) ^ 2 + g j * (2 * w * z none * v none j + ∑ x, z (some x) * u (some x) j) ^ 2 = 2 * (g j * (z none * (u none j + w * v none j) + ∑ x, z (some x) * u (some x) j) ^ 2 + z none ^ 2 * (g j * u none j ^ 2 + w ^ 2 * (g j * v none j ^ 2) - 2 * w * (g j * (u none j * v none j)))) -/ ring
  have c := sum_le_sum fun i (_ : i ∈ univ) => mul_le_mul_of_nonneg_right (ho i) (sq_nonneg (z i))
  --> c : ∑ i, 2 * E (some i) * z (some i) ^ 2 ≤ ∑ i, (D (some i) + D' (some i)) * z (some i) ^ 2
  have s (D z : Idx → ℝ) : form D z = _ := Fintype.sum_option _
  --> s : ∀ (D z : Idx → ℝ), form D z = D none * z none ^ 2 + ∑ i, D (some i) * z (some i) ^ 2
  rw [b] at a
  --> a : form D (y 1) + form D' (y w) ≤ 2 * (form g (comb (mixed u v w) z) + z none ^ 2 * (form g (u none) + w ^ 2 * form g (v none) - 2 * w * cross g (u none) (v none)))
  simp only [s, y, Option.elim, add_mul, sum_add_distrib, mul_assoc, ← mul_sum] at a c ⊢
  --> a : D none * (2 * (1 * z none)) ^ 2 + ∑ x, D (some x) * z (some x) ^ 2 + (D' none * (2 * (w * z none)) ^ 2 + ∑ x, D' (some x) * z (some x) ^ 2) ≤ 2 * (form g (comb (mixed u v w) z) + z none ^ 2 * (… - 2 * (w * cross g (u none) (v none))))
  --> c : 2 * ∑ i, E (some i) * z (some i) ^ 2 ≤ ∑ x, D (some x) * z (some x) ^ 2 + ∑ x, D' (some x) * z (some x) ^ 2
  --> ⊢ E none * z none ^ 2 + ∑ i, E (some i) * z (some i) ^ 2 ≤ form g (comb (mixed u v w) z)
  linarith only [a, c, mul_le_mul_of_nonneg_right hd (sq_nonneg (z none))]

theorem Pair2.Near.mix (h : P.Near β k b c (ε / 2)) (h' : Q.Near β k b c (ε / 2)) (e : Q.t 1 = P.t 1) (hβ : 0 ≤ β) (hw : 0 ≤ w) :
    Nearly (mixed (P.u β b c) (Q.u β b c) w) (eig (T2 β b c) · ^ k) ε fun p =>
      if p = 0 then P.m β 0 k b c + w ^ 2 * Q.m β 0 k b c + 2 * w * mom2 β (P.t 0) (Q.t 0) k b c else P.m β 1 k b c := by
  have o (i : Col) : Q.u β b c i = P.u β b c i := funext fun _ => by simp only [Pair2.u, tr, e]
  have x : mom2 β (P.t 0) (Q.t 0) k b c = cross (eig (T2 β b c) · ^ k) (P.u β b c none) (Q.u β b c none) := form_pow_eq (T2_herm ..) ..
  have n (g x y : Plane b c → ℝ) : cross (-g ·) x y = -cross g x y := by simp [cross]
  have p (t u) := mul_nonneg h.nonneg ((isRP_mom2 t u hβ k).nonneg b c)
  --> p : ∀ (t u : Trial2), 0 ≤ ε / 2 * mom2 β t u k b c
  refine ⟨h.lo.mix h'.lo o (fun _ => ?_) ?_, h.up.mix h'.up o (fun _ => ?_) ?_⟩
  --> x✝ : Col
  --> ⊢ 2 * ((1 - ε) * (fun p => …) (ph (some x✝))) ≤ (1 - ε / 2) * P.m β (ph (some x✝)) k b c + (1 - ε / 2) * Q.m β (ph (some x✝)) k b c
  all_goals
    simp only [form_neg, n, ← x, form_u, ph, m, e, one_ne_zero, reduceIte]
    linarith only [p (P.t 1) (P.t 1), mul_nonneg hw (p (P.t 0) (Q.t 0))]

theorem Top.least (h : Top l θ Λ) (hl : ∀ j, 0 ≤ l j) (hU : Up u (l · ^ k) D) (hL : Lo u (l · ^ (k + k)) D') :
    ∃ y, θ < y ∧ (∀ i, y ≤ Λ i) ∧ (∀ j, θ < l j → y ≤ l j) ∧ ∃ i, D' i ≤ y ^ k * D i := by
  classical
  obtain ⟨e, he⟩ := h.emb
  --> e : Idx ↪ S;  he : ∀ (i : Idx), θ < l (e i) ∧ l (e i) ≤ Λ i
  obtain ⟨j, hj, m⟩ := exists_min_image {j | θ < l j} l ⟨e none, by simp [he]⟩
  --> j : S;  hj : j ∈ {j | θ < l j};  m : ∀ x' ∈ {j | θ < l j}, l j ≤ l x'
  have c := (card_erase_lt_of_mem hj).trans_le h.gap
  --> c : #({j | θ < l j}.erase j) < Fintype.card Idx
  simp only [mem_filter_univ] at hj m
  --> hj : θ < l j;  m : ∀ (x' : S), θ < l x' → l j ≤ l x'
  refine ⟨l j, hj, fun i => (m _ (he i).1).trans (he i).2, m, ?_⟩
  --> ⊢ ∃ i, D' i ≤ l j ^ k * D i
  by_contra! H
  --> H : ∀ (i : Idx), l j ^ k * D i < D' i  ⊢ False
  refine c.not_ge ((hL.add (hU.smul (pow_nonneg (hl j) k))).count (fun i _ => by linarith [H i]) fun i hi => ?_)
  --> i : S;  hi : i ∉ {j | θ < l j}.erase j  ⊢ l i ^ (k + k) + l j ^ k * -(fun x => l x ^ k) i ≤ 0
  have : l i ≤ l j := not_lt.1 fun e => hi (mem_erase.2 ⟨mt (congrArg l) e.ne', by simpa using hj.trans e⟩)
  linarith [pow_add (l i) k k, mul_le_mul_of_nonneg_right (pow_le_pow_left₀ (hl i) this k) (pow_nonneg (hl i) k)]

theorem chord_le {x y : ℝ} (x0 : 0 ≤ x) (θ0 : 0 ≤ θ) (hy : θ ≤ y) (hR : x ≤ R) (h : x ≤ θ ∨ y ≤ x) (n : ℕ) :
    x ^ (n + 2) ≤ y ^ (n + 2) + (n + 2) * R ^ n * (x ^ 2 + y * (θ - x)) := by
  have y0 := θ0.trans hy
  --> y0 : 0 ≤ y
  obtain h | h := h
  --> h : x ≤ θ
  · exact le_add_of_le_of_nonneg (by grw [h, hy]) (by positivity [x0.trans hR, sub_nonneg.2 h])
  --> h : y ≤ x
  have d := sub_nonneg.2 h
  --> d : 0 ≤ x - y
  have := (le_abs_self _).trans (abs_pow_sub_pow_le x y (n + 1 + 1))
  --> this : x ^ (n + 1 + 1) - y ^ (n + 1 + 1) ≤ |x - y| * ↑(n + 1 + 1) * max |x| |y| ^ (n + 1 + 1 - 1)
  rw [abs_of_nonneg x0, abs_of_nonneg y0, abs_of_nonneg d, max_eq_left h, Nat.add_sub_cancel] at this
  --> this : x ^ (n + 1 + 1) - y ^ (n + 1 + 1) ≤ (x - y) * ↑(n + 1 + 1) * x ^ (n + 1)
  have R0 := x0.trans hR
  --> R0 : 0 ≤ R
  grw [← show x * (x - y) ≤ x ^ 2 + y * (θ - x) by linarith [mul_nonneg y0 θ0], ← hR]
  --> ⊢ x ^ (n + 2) ≤ y ^ (n + 2) + (↑n + 2) * x ^ n * (x * (x - y))
  push_cast at this
  --> this : x ^ (n + 1 + 1) - y ^ (n + 1 + 1) ≤ (x - y) * (↑n + 1 + 1) * x ^ (n + 1)
  linear_combination this

theorem Pair2.high (top : Top (lam β b c) θ Λ) (h : P.Near β (2 * k) b c ε) (h' : P.Near β (2 * (k + k)) b c ε) (hβ : 0 ≤ β) (θ0 : 0 ≤ θ)
    (hR : ∀ i, Λ i ≤ R) (hθ : θ ^ k ≤ ε * R ^ k) (i : Idx) (n : ℕ) :
    ∃ p < 2, P.m β p (2 * (k * (n + 2))) b c ≤ ((Λ i ^ k) ^ (n + 2) + 3 * ε * (n + 2) * (R ^ k) ^ (n + 2)) * P.m β p 0 b c := by
  obtain ⟨y, hy, le, gap, j, e⟩ := top.least lam_nonneg h.up2 h'.lo2
  --> y : ℝ;  hy : θ < y;  le : ∀ (i : Idx), y ≤ Λ i
  --> gap : ∀ (j : Plane b c), θ < lam β b c j → y ≤ lam β b c j;  j : Idx
  --> e : (1 - ε) * P.m β (ph j) (2 * (k + k)) b c ≤ y ^ k * ((1 + ε) * P.m β (ph j) (2 * k) b c)
  have y0 := θ0.trans hy.le
  --> y0 : 0 ≤ y
  have yR := (le i).trans (hR i)
  --> yR : y ≤ R
  have R0 := y0.trans yR
  --> R0 : 0 ≤ R
  have ε0 := h.nonneg
  --> ε0 : 0 ≤ ε
  have m0 (k) : 0 ≤ P.m β (ph j) k b c := (isRP_mom2 _ _ hβ k).nonneg b c
  have rad (j) := pow_le_pow_left₀ (lam_nonneg j) (top.le (hy.le.trans yR) hR j)
  --> rad : ∀ (j : Plane b c) (n : ℕ), lam β b c j ^ n ≤ R ^ n
  have f (k) : form (lam β b c · ^ k) (P.u β b c j) = P.m β (ph j) (2 * k) b c := by simp only [lam, ← pow_mul, form_u]
  have up (k) : P.m β (ph j) (2 * k) b c ≤ R ^ k * P.m β (ph j) 0 b c := by
    rw [← f, ← f 0, ← form_smul]; /-> ⊢ form (fun x => lam β b c x ^ k) (P.u β b c j) ≤ form (fun x => R ^ k * lam β b c x ^ 0) (P.u β b c j) -/ exact form_mono (by simp [rad]) _
  have := form_mono (g := (lam β b c · ^ (k * (n + 2)))) (g' := fun j => (y ^ k) ^ (n + 2) * lam β b c j ^ 0 +
      (n + 2) * (R ^ k) ^ n * (lam β b c j ^ (k + k) + -y ^ k * lam β b c j ^ k + y ^ k * θ ^ k * lam β b c j ^ 0)) (fun j => by
    --> e : (1 - ε) * P.m β (ph j✝) (2 * (k + k)) b c ≤ y ^ k * ((1 + ε) * P.m β (ph j✝) (2 * k) b c)
    --> m0 : ∀ (k : ℕ), 0 ≤ P.m β (ph j✝) k b c
    --> f : ∀ (k : ℕ), form (fun x => lam β b c x ^ k) (P.u β b c j✝) = P.m β (ph j✝) (2 * k) b c
    --> up : ∀ (k : ℕ), P.m β (ph j✝) (2 * k) b c ≤ R ^ k * P.m β (ph j✝) 0 b c;  j : Plane b c
    --> ⊢ lam β b c j ^ (k * (n + 2)) ≤ (y ^ k) ^ (n + 2) * lam β b c j ^ 0 + (↑n + 2) * (R ^ k) ^ n * (lam β b c j ^ (k + k) + -y ^ k * lam β b c j ^ k + y ^ k * θ ^ k * lam β b c j ^ 0)
    linear_combination chord_le (pow_nonneg (lam_nonneg j) k) (pow_nonneg θ0 k) (pow_le_pow_left₀ θ0 hy.le k) (rad j k)
      ((le_or_gt _ θ).imp (pow_le_pow_left₀ (lam_nonneg j) · k) fun e => pow_le_pow_left₀ y0 (gap j e) k) n) (P.u β b c j)
  --> this : form (fun x => lam β b c x ^ (k * (n + 2))) (P.u β b c j) ≤ form (fun j => (y ^ k) ^ (n + 2) * lam β b c j ^ 0 + (↑n + 2) * (R ^ k) ^ n * (lam β b c j ^ (k + k) + -y ^ k * lam β b c j ^ k + y ^ k * θ ^ k * lam β b c j ^ 0)) (P.u β b c j)
  simp only [form_add, form_smul, f, mul_zero] at this
  --> this : P.m β (ph j) (2 * (k * (n + 2))) b c ≤ (y ^ k) ^ (n + 2) * P.m β (ph j) 0 b c + (↑n + 2) * (R ^ k) ^ n * (P.m β (ph j) (2 * (k + k)) b c + -y ^ k * P.m β (ph j) (2 * k) b c + y ^ k * θ ^ k * P.m β (ph j) 0 b c)
  refine ⟨_, ph_lt j, ?_⟩
  --> ⊢ P.m β (ph j) (2 * (k * (n + 2))) b c ≤ … * P.m β (ph j) 0 b c
  have m1 := m0 0
  --> m1 : 0 ≤ P.m β (ph j) 0 b c
  have m2 := m0 (2 * k)
  --> m2 : 0 ≤ P.m β (ph j) (2 * k) b c
  grw [this, show P.m β (ph j) (2 * (k + k)) b c + -y ^ k * P.m β (ph j) (2 * k) b c ≤
    ε * (P.m β (ph j) (2 * (k + k)) b c + y ^ k * P.m β (ph j) (2 * k) b c) by linarith only [e], up, up k, hθ, ← le i, add_mul _ _ (P.m ..), add_le_add_iff_left, yR]
  --> ⊢ (↑n + 2) * (R ^ k) ^ n * (ε * (R ^ (k + k) * P.m β (ph j) 0 b c + R ^ k * (R ^ k * P.m β (ph j) 0 b c)) + R ^ k * (ε * R ^ k) * P.m β (ph j) 0 b c) ≤ … * P.m β (ph j) 0 b c
  exact le_of_eq (by ring)

end
end Potts.Three
end

section -- Three2.Sharp
/-! From a gap at one cross-section to purity on a huge torus: Three/Sharp.lean for `T2 ^ 2` (owner: helper2). -/
namespace Potts.Three
noncomputable section
open Finset Real

variable {β η θ ε X Y : ℝ} {ψ : ℕ → ℝ} {k n r N V a b c p q : ℕ} {P : Pair2}

def Lows2 (β : ℝ) (n r : ℕ) (ψ : ℕ → ℝ) : Prop := ∀ b c, n ≤ b → r ≤ c → Low (lam β b c) fun i => exp (b * c * ψ (ph i))

def fitZ (ψ : ℕ → ℝ) (X Y : ℝ) (V : ℕ) : ℝ := ∑ i, exp (V * ψ (ph i)) + (exp (V * X) - exp (V * Y))

theorem exp_vol (a b c : ℕ) (x : ℝ) : exp ((a * b * c : ℕ) * x) = exp (b * c * x) ^ a := by
  simp only [← exp_nat_mul, Nat.cast_mul, mul_assoc]

theorem fitZ_le (hq : q < 2) (h1 : V * η ≤ 2e-10) (h2 : 25 ≤ V * (ψ q - ψ (1 - q))) :
    fitZ ψ (ψ q + η) (ψ q) V ≤ (1 + 1e-9 + 29 * q) * exp (V * ψ q) := by
  have e1 : exp (V * (ψ q + η)) ≤ 1 / (1 - 2e-10) * exp (V * ψ q) := by
    grw [← exp_bound_div_one_sub_of_interval (by norm_num) (by norm_num), ← exp_add, exp_le_exp]; /-> ⊢ ↑V * (ψ q + η) ≤ 2e-10 + ↑V * ψ q -/ linarith
  have e2 : 2.7182818283 ^ 25 * exp (V * ψ (1 - q)) ≤ exp (V * ψ q) := by
    grw [exp_one_gt_d9.le, ← exp_nat_mul, ← exp_add, exp_le_exp, Nat.cast_ofNat]; /-> ⊢ 25 * 1 + ↑V * ψ (1 - q) ≤ ↑V * ψ q -/ linarith
  have e3 := exp_pos (V * ψ q)
  --> e3 : 0 < rexp (↑V * ψ q)
  rw [fitZ, sum_ph fun p => exp (V * ψ p)]
  --> ⊢ rexp (↑V * ψ 0) + 30 * rexp (↑V * ψ 1) + (rexp (↑V * (ψ q + η)) - rexp (↑V * ψ q)) ≤ …
  interval_cases q <;> simp only [Nat.cast_zero, Nat.cast_one, Nat.sub_zero, Nat.sub_self] at e2 ⊢ <;> linarith

theorem Lows2.le (lo : Lows2 β n r ψ) (hb : n ≤ b) (hc : r ≤ c) (hq : q < 2) (a : ℕ) :
    (1 + 29 * q) * exp ((a * b * c : ℕ) * ψ q) ≤ Zrot β a b c := by
  grw [Zrot_eq, ← (lo b c hb hc).sum_le lam_nonneg fun _ => exp_nonneg _, sum_ph fun p => exp (b * c * ψ p) ^ a, exp_vol]
  --> ⊢ (1 + 29 * ↑q) * rexp (↑b * ↑c * ψ q) ^ a ≤ rexp (↑b * ↑c * ψ 0) ^ a + 30 * rexp (↑b * ↑c * ψ 1) ^ a
  interval_cases q <;> norm_num <;> positivity

/-- The z-ring is lengthened by a detour through straight tori. -/
theorem Lows2.fit (lo : Lows2 β n r ψ) (h : Zrot β k n r ≤ fitZ ψ X Y (k * n * r)) (hβ : 0 ≤ β) (hY : ∀ p < 2, ψ p ≤ Y) (hX : Y < X)
    (hs : 1 ≤ k ∧ 1 ≤ n ∧ 1 ≤ r ∧ k ≤ b ∧ n ≤ b ∧ n ≤ c ∧ r ≤ c ∧ r ≤ a) (hr : r ∣ b) (hc : c ∣ b) :
    Zrot β a b (2 * c) ≤ fitZ ψ X Y (a * b * (2 * c)) := by
  have step {k a b c V} (h : Zrot β k b c ≤ fitZ ψ X Y V) (e : V = k * b * c) (hs : 1 ≤ k ∧ k ≤ a ∧ n ≤ b ∧ r ≤ c) :
      Zrot β a b c ≤ fitZ ψ X Y (a * b * c) := by
    simp only [e, fitZ, exp_vol, Zrot_eq] at h ⊢
    --> h : ∑ j, (eig (T2 β b c) j ^ 2) ^ k ≤ ∑ x, rexp (↑b * ↑c * ψ (ph x)) ^ k + (rexp (↑b * ↑c * X) ^ k - rexp (↑b * ↑c * Y) ^ k)
    --> ⊢ ∑ j, (eig (T2 β b c) j ^ 2) ^ a ≤ ∑ x, rexp (↑b * ↑c * ψ (ph x)) ^ a + (rexp (↑b * ↑c * X) ^ a - rexp (↑b * ↑c * Y) ^ a)
    exact (lo b c hs.2.2.1 hs.2.2.2).sub lam_nonneg (fun _ => exp_nonneg _) (fun i => by grw [hY _ (ph_lt i)])
      (exp_nonneg _) (by have : 0 < b := (by omega); have : 0 < c := (by omega); gcongr) (by omega) hs.2.1 h
  have h := step (a := 2 * b) h rfl (by omega)
  --> h : Zrot β (2 * b) n r ≤ fitZ ψ X Y (2 * b * n * r)
  rw [Zrot_comm β (by omega) (by omega)] at h
  --> h : Zrot β n (2 * b) r ≤ fitZ ψ X Y (2 * b * n * r)
  have h := (Z3_le_Zrot β (by omega) (by omega) (mul_dvd_mul_left 2 hc) r).trans (step h (by ring) (by omega))
  --> h : Z3 β (2 * c) (2 * b) r ≤ fitZ ψ X Y (c * (2 * b) * r)
  rw [Z3_comm13 β (by omega) _ (by omega)] at h
  --> h : Z3 β r (2 * b) (2 * c) ≤ fitZ ψ X Y (c * (2 * b) * r)
  exact step ((Zrot_le_Z3 hβ (by omega) (by omega) hr _).trans h) (by ring) (by omega)

namespace Pair2

def phi (P : Pair2) (β : ℝ) (k p : ℕ) : ℝ := (fe (P.m β p (2 * (k + k))) - fe (P.m β p (2 * k))) / k

structure Good (P : Pair2) (β : ℝ) (k n r : ℕ) (η : ℝ) : Prop where
  hβ : 0 ≤ β
  k1 : 1 ≤ k
  n1 : 1 ≤ n
  r1 : 1 ≤ r
  pos : 0 < η
  small : n * r * (k * η) ≤ 0.001
  rate : ∀ p < 2, ∀ j, Rate (P.m β p (2 * j)) (fe (P.m β p (2 * j)))
  up : ∀ p < 2, ∀ j, j = k ∨ j = k + k → P.m β p (2 * j) n r ≤ exp (n * r * (fe (P.m β p (2 * j)) + k * η))
  near : ∀ b c, n ≤ b → r ≤ c → P.Near β (2 * k) b c (n * r * (k * η)) ∧ P.Near β (2 * (k + k)) b c (n * r * (k * η))

namespace Good
variable (G : P.Good β k n r η)
include G

theorem fe_eq (p : ℕ) : fe (P.m β p (2 * (k + k))) = fe (P.m β p (2 * k)) + k * P.phi β k p := by
  have := G.k1
  --> this : 1 ≤ k
  rw [phi, mul_div_cancel₀ _ (by positivity), add_sub_cancel]

theorem ratio (hp : p < 2) (hb : n ≤ b) (hc : r ≤ c) :
    exp (b * c * (P.phi β k p - η)) ^ k * P.m β p (2 * k) b c ≤ P.m β p (2 * (k + k)) b c := by
  refine le_trans ?_ (G.rate p hp _ b c (G.n1.trans hb) (G.r1.trans hc))
  --> ⊢ rexp (↑b * ↑c * (P.phi β k p - η)) ^ k * P.m β p (2 * k) b c ≤ rexp (↑b * ↑c * fe (P.m β p (2 * (k + k))))
  grw [m, (isRP_mom2 _ _ G.hβ _).le_exp G.n1 G.r1 hb hc (G.up p hp k (by omega)), G.fe_eq, ← exp_nat_mul, ← exp_add]
  --> ⊢ rexp (↑k * (↑b * ↑c * (P.phi β k p - η)) + ↑b * ↑c * (fe (P.m β p (2 * k)) + ↑k * η)) ≤ rexp (↑b * ↑c * (fe (P.m β p (2 * k)) + ↑k * P.phi β k p))
  exact exp_le_exp.2 (le_of_eq (by ring))

theorem strict (hp : p < 2) (hb : n ≤ b) (hc : r ≤ c) : exp (b * c * (P.phi β k p - 4 * η)) ^ k *
    ((1 + n * r * (k * η)) * P.m β p (2 * k) b c) < (1 - n * r * (k * η)) * P.m β p (2 * (k + k)) b c := by
  have ⟨hβ, k1, n1, r1, η0, small, rate, _, _⟩ := G
  --> hβ : 0 ≤ β;  k1 : 1 ≤ k;  n1 : 1 ≤ n;  r1 : 1 ≤ r;  η0 : 0 < η;  small : ↑n * ↑r * (↑k * η) ≤ 1e-3
  --> rate : ∀ p < 2, ∀ (j : ℕ), Rate (P.m β p (2 * j)) (fe (P.m β p (2 * j)))
  --> up✝ : ∀ p < 2, ∀ (j : ℕ), j = k ∨ j = k + k → P.m β p (2 * j) n r ≤ rexp (↑n * ↑r * (fe (P.m β p (2 * j)) + ↑k * η))
  --> near✝ : ∀ (b c : ℕ), n ≤ b → r ≤ c → P.Near β (2 * k) b c (↑n * ↑r * (↑k * η)) ∧ P.Near β (2 * (k + k)) b c (↑n * ↑r * (↑k * η))
  have pos := (rate p hp k).pos (n1.trans hb) (r1.trans hc)
  --> pos : 0 < P.m β p (2 * k) b c
  have τ0 : 0 < n * r * (k * η) := by positivity
  have e : exp (b * c * (P.phi β k p - 4 * η)) ^ k * (3 * (n * r * (k * η)) + 1) ≤
      exp (b * c * (P.phi β k p - η)) ^ k := by
    grw [add_one_le_exp, ← exp_nat_mul, ← exp_nat_mul, ← exp_add, exp_le_exp, show (n * r : ℝ) ≤ b * c by gcongr]
    --> ⊢ ↑k * (↑b * ↑c * (P.phi β k p - 4 * η)) + 3 * (↑b * ↑c * (↑k * η)) ≤ ↑k * (↑b * ↑c * (P.phi β k p - η))
    linarith
  generalize n * r * (k * η) = τ at e τ0 small
  --> τ : ℝ
  --> e : rexp (↑b * ↑c * (P.phi β k p - 4 * η)) ^ k * (3 * τ + 1) ≤ rexp (↑b * ↑c * (P.phi β k p - η)) ^ k
  --> τ0 : 0 < τ;  small : τ ≤ 1e-3
  --> ⊢ … * ((1 + τ) * P.m β p (2 * k) b c) < (1 - τ) * P.m β p (2 * (k + k)) b c
  have : 0 ≤ 1 - τ := by linarith
  refine lt_of_lt_of_le ?_ (mul_le_mul_of_nonneg_left ((mul_le_mul_of_nonneg_right e pos.le).trans (G.ratio hp hb hc)) this)
  --> ⊢ … < (1 - τ) * (rexp (↑b * ↑c * (P.phi β k p - 4 * η)) ^ k * (3 * τ + 1) * P.m β p (2 * k) b c)
  linarith [mul_pos (mul_pos τ0 (show 0 < 1 - 3 * τ by linarith))
    (mul_pos (pow_pos (exp_pos (b * c * (P.phi β k p - 4 * η))) k) pos)]

theorem lows : Lows2 β n r (P.phi β k · - 4 * η) := fun b c hb hc =>
  have ⟨h1, h2⟩ := G.near b c hb hc
  low lam_nonneg h1.up2 h2.lo2 (fun _ => exp_nonneg _)
    (fun _ => mul_nonneg (add_nonneg zero_le_one h1.nonneg) ((isRP_mom2 _ _ G.hβ _).nonneg ..)) fun i => G.strict (ph_lt i) hb hc

theorem fit (gap : #{j | θ < lam β n r j} ≤ Fintype.card Idx) (hθ : 0 ≤ θ) (h0 : P.Near β (2 * 0) n r ε)
    (tail : ∀ p < 2, θ ^ k * ((1 + ε) * P.m β p (2 * 0) n r) ≤ n * r * (k * η) * P.m β p (2 * k) n r) (ha : a ≤ k)
    (rest : θ ^ (k - a) * Zrot β a n r ≤ n * r * (k * η) * exp (n * r * Y) ^ k) (hY : ∀ p < 2, P.phi β k p ≤ Y) :
    Zrot β k n r ≤ fitZ (P.phi β k · - 4 * η) (Y - 4 * η + 256 * η) (Y - 4 * η) (k * n * r) := by
  have ⟨hβ, k1, n1, r1, η0, small, rate, up, near⟩ := G
  --> hβ : 0 ≤ β;  k1 : 1 ≤ k;  n1 : 1 ≤ n;  r1 : 1 ≤ r;  η0 : 0 < η;  small : ↑n * ↑r * (↑k * η) ≤ 1e-3
  --> rate : ∀ p < 2, ∀ (j : ℕ), Rate (P.m β p (2 * j)) (fe (P.m β p (2 * j)))
  --> up : ∀ p < 2, ∀ (j : ℕ), j = k ∨ j = k + k → P.m β p (2 * j) n r ≤ rexp (↑n * ↑r * (fe (P.m β p (2 * j)) + ↑k * η))
  --> near : ∀ (b c : ℕ), n ≤ b → r ≤ c → P.Near β (2 * k) b c (↑n * ↑r * (↑k * η)) ∧ P.Near β (2 * (k + k)) b c (↑n * ↑r * (↑k * η))
  have pos (i) := (rate _ (ph_lt i) k).pos n1 r1
  --> pos : ∀ (i : Idx), 0 < P.m β (ph i) (2 * k) n r
  have τ0 : 0 < n * r * (k * η) := by positivity
  have e (x t : ℝ) : exp (n * r * (x + t * η)) ^ k = exp (t * (n * r * (k * η))) * exp (n * r * x) ^ k := by
    simp only [← exp_nat_mul, ← exp_add]; /-> ⊢ rexp (↑k * (↑n * ↑r * (x + t * η))) = rexp (t * (↑n * ↑r * (↑k * η)) + ↑k * (↑n * ↑r * x)) -/ ring_nf
  have up2 (i) : P.m β (ph i) (2 * (k + k)) n r ≤ exp (n * r * (k * η)) * (exp (n * r * P.phi β k (ph i)) ^ k * P.m β (ph i) (2 * k) n r) := by
    grw [up _ (ph_lt i) _ (.inr rfl), ← rate _ (ph_lt i) k n r n1 r1, G.fe_eq, ← exp_nat_mul, ← exp_add, ← exp_add]
    --> ⊢ rexp (↑n * ↑r * (fe (P.m β (ph i) (2 * k)) + ↑k * P.phi β k (ph i) + ↑k * η)) ≤ rexp (↑n * ↑r * (↑k * η) + (↑k * (↑n * ↑r * P.phi β k (ph i)) + ↑n * ↑r * fe (P.m β (ph i) (2 * k))))
    exact exp_le_exp.2 (le_of_eq (by ring))
  generalize n * r * (k * η) = τ at *
  --> τ : ℝ;  tail : ∀ p < 2, θ ^ k * ((1 + ε) * P.m β p (2 * 0) n r) ≤ τ * P.m β p (2 * k) n r
  --> rest : θ ^ (k - a) * Zrot β a n r ≤ τ * rexp (↑n * ↑r * Y) ^ k;  small : τ ≤ 1e-3
  --> near : ∀ (b c : ℕ), n ≤ b → r ≤ c → P.Near β (2 * k) b c τ ∧ P.Near β (2 * (k + k)) b c τ;  τ0 : 0 < τ
  --> e : ∀ (x t : ℝ), rexp (↑n * ↑r * (x + t * η)) ^ k = rexp (t * τ) * rexp (↑n * ↑r * x) ^ k
  --> up2 : ∀ (i : Idx), P.m β (ph i) (2 * (k + k)) n r ≤ rexp τ * …
  have D0 (i) := mul_pos (show 0 < 1 - 2 * τ by linarith) (pos i)
  --> D0 : ∀ (i : Idx), 0 < (1 - 2 * τ) * P.m β (ph i) (2 * k) n r
  have := top_sum lam_nonneg gap hθ h0.up2 (near n r le_rfl le_rfl).1.lo2 D0
    (fun i => by linarith [tail _ (ph_lt i)]) ha
  --> this : ∑ j, lam β n r j ^ k ≤ ∑ i, form (fun x => lam β n r x ^ (k + k)) (P.u β n r i) / ((1 - 2 * τ) * P.m β (ph i) (2 * k) n r) + θ ^ (k - a) * ∑ j, lam β n r j ^ a
  simp only [← Zrot_eq] at this
  --> this : Zrot β k n r ≤ … + θ ^ (k - a) * Zrot β a n r
  simp only [lam, ← pow_mul, P.form_u, fitZ, exp_vol] at this ⊢
  --> this : Zrot β k n r ≤ ∑ x, P.m β (ph x) (2 * (k + k)) n r / ((1 - 2 * τ) * P.m β (ph x) (2 * k) n r) + θ ^ (k - a) * Zrot β a n r
  --> ⊢ Zrot β k n r ≤ ∑ x, rexp (↑n * ↑r * (P.phi β k (ph x) - 4 * η)) ^ k + (rexp (↑n * ↑r * (Y - 4 * η + 256 * η)) ^ k - rexp (↑n * ↑r * (Y - 4 * η)) ^ k)
  refine this.trans ((add_le_add (sum_le_sum (g := fun i => exp (n * r * (P.phi β k (ph i) - 4 * η)) ^ k + 8 * τ * exp (n * r * Y) ^ k)
    fun i _ => ?_) rest).trans ?_)
  --> i : Idx;  x✝ : i ∈ univ
  --> ⊢ P.m β (ph i) (2 * (k + k)) n r / ((1 - 2 * τ) * P.m β (ph i) (2 * k) n r) ≤ rexp (↑n * ↑r * (P.phi β k (ph i) - 4 * η)) ^ k + 8 * τ * rexp (↑n * ↑r * Y) ^ k
  · rw [sub_eq_add_neg _ (4 * η), ← neg_mul, e]
    --> ⊢ … ≤ rexp (-4 * τ) * rexp (↑n * ↑r * P.phi β k (ph i)) ^ k + 8 * τ * rexp (↑n * ↑r * Y) ^ k
    grw [← hY _ (ph_lt i), ← add_one_le_exp (-4 * τ), div_le_iff₀ (D0 i), up2]
    --> ⊢ rexp τ * (… * P.m β (ph i) (2 * k) n r) ≤ ((-4 * τ + 1) * rexp (↑n * ↑r * P.phi β k (ph i)) ^ k + 8 * τ * rexp (↑n * ↑r * P.phi β k (ph i)) ^ k) * ((1 - 2 * τ) * P.m β (ph i) (2 * k) n r)
    linarith [mul_le_mul_of_nonneg_right (show exp τ ≤ (1 + 4 * τ) * (1 - 2 * τ) by
        linarith [Link.exp_sub_one_le τ0.le (by linarith), mul_le_mul_of_nonneg_left small τ0.le])
      (mul_pos (pow_pos (exp_pos (n * r * P.phi β k (ph i))) k) (pos i)).le]
  --> ⊢ ∑ i, (rexp (↑n * ↑r * (P.phi β k (ph i) - 4 * η)) ^ k + 8 * τ * rexp (↑n * ↑r * Y) ^ k) + τ * rexp (↑n * ↑r * Y) ^ k ≤ …
  · rw [sum_add_distrib, sum_const, card_univ, card_Idx, add_assoc, add_le_add_iff_left, nsmul_eq_mul, Nat.cast_ofNat,
      show Y - 4 * η + 256 * η = Y + 252 * η by ring, e]
    --> ⊢ 31 * (8 * τ * rexp (↑n * ↑r * Y) ^ k) + τ * rexp (↑n * ↑r * Y) ^ k ≤ rexp (252 * τ) * rexp (↑n * ↑r * Y) ^ k - rexp (↑n * ↑r * (Y - 4 * η)) ^ k
    grw [← add_one_le_exp (252 * τ), show Y - 4 * η ≤ Y by linarith]
    --> ⊢ … ≤ (252 * τ + 1) * rexp (↑n * ↑r * Y) ^ k - rexp (↑n * ↑r * Y) ^ k
    linarith [mul_pos τ0 (pow_pos (exp_pos (n * r * Y)) k)]

/-- A small cross-section bounds the very high moments, and so the smaller `phi`. -/
theorem sep {L : ℕ → ℝ} {d : ℕ} (hb : 1 ≤ b) (hc : 1 ≤ c) (lo : ∀ p < 2, Rate (P.m β p (2 * (k + k))) (L p)) (hq : q < 2) (hp : p < 2)
    (h : P.m β p (2 * (k + k + d)) b c < exp (b * c * (L p + d * (X - η)))) (hX : X ≤ P.phi β k q) :
    P.phi β k (1 - q) ≤ X := by
  refine le_of_not_ge fun hX' => ?_
  --> hX' : X ≤ P.phi β k (1 - q)  ⊢ False
  have R (p) (hp : p < 2) := rate_step (n := n + r) (Y := X - η) G.hβ G.k1 (fun m hm => by
    --> hp✝ : p✝ < 2;  h : P.m β p✝ (2 * (k + k + d)) b c < rexp (↑b * ↑c * (L p✝ + ↑d * (X - η)));  m : ℕ
    --> hm : n + r < m
    --> ⊢ rexp (↑m * ↑m * (X - η)) ^ k * mom2 β (P.t p) (P.t p) (2 * k) m m ≤ mom2 β (P.t p) (P.t p) (2 * (k + k)) m m
    have := (isRP_mom2 (P.t p) (P.t p) G.hβ (2 * k)).nonneg m m
    --> this : 0 ≤ mom2 β (P.t p) (P.t p) (2 * k) m m
    grw [show X ≤ P.phi β k p by obtain rfl | rfl : p = q ∨ p = 1 - q := (by omega) <;> assumption]
    --> ⊢ rexp (↑m * ↑m * (P.phi β k p - η)) ^ k * mom2 β (P.t p) (P.t p) (2 * k) m m ≤ …
    exact G.ratio hp (by omega) (by omega)) (Nat.le_succ _) (lo p hp) d b c hb hc
  --> R : ∀ p < 2, rexp (↑b * ↑c * (L p + ↑d * (X - η))) ≤ mom2 β (P.t p) (P.t p) (2 * (k + k + d)) b c
  exact h.not_ge (R p hp)

theorem phase (hq : q < 2) (β2 : β ≤ 2) (hk : k ≤ N) (hn : n ≤ N) (hr : r ∣ N) (hY : ∀ p < 2, P.phi β k p ≤ P.phi β k q)
    (fit : Zrot β k n r ≤ fitZ (P.phi β k · - 4 * η) (P.phi β k q - 4 * η + 256 * η) (P.phi β k q - 4 * η) (k * n * r))
    (h1 : N ^ 3 * η ≤ 1e-17) (h2 : 0.007 ≤ N ^ 3 * (P.phi β k q - P.phi β k (1 - q))) :
    (q = 0 → Lower β) ∧ (q = 1 → Upper β) := by
  have ⟨hβ, k1, n1, r1, η0, _, rate, _, near⟩ := G
  --> hβ : 0 ≤ β;  k1 : 1 ≤ k;  n1 : 1 ≤ n;  r1 : 1 ≤ r;  η0 : 0 < η;  small✝ : ↑n * ↑r * (↑k * η) ≤ 1e-3
  --> rate : ∀ p < 2, ∀ (j : ℕ), Rate (P.m β p (2 * j)) (fe (P.m β p (2 * j)))
  --> up✝ : ∀ p < 2, ∀ (j : ℕ), j = k ∨ j = k + k → P.m β p (2 * j) n r ≤ rexp (↑n * ↑r * (fe (P.m β p (2 * j)) + ↑k * η))
  --> near : ∀ (b c : ℕ), n ≤ b → r ≤ c → P.Near β (2 * k) b c (↑n * ↑r * (↑k * η)) ∧ P.Near β (2 * (k + k)) b c (↑n * ↑r * (↑k * η))
  have hr' := Nat.le_of_dvd (by omega) hr
  --> hr' : r ≤ N
  have key {t U} (S : Link.Sector β t U) (ht : t = 1 + 29 * q) (hU : ∀ b c, n ≤ b → r ≤ c → 60 * N ∣ b →
      U (2 * N) b c ≤ Zrot β N b c - 29 * q * exp (b * c * (P.phi β k q - 4 * η)) ^ N) (b c)
      (hb : b = 60 * N ∨ b = 2 * (60 * N)) (hc : c = 60 * N ∨ c = 2 * (60 * N)) :
      t * U (60 * N) b c ^ 2 ≤ (1 + 1e-6) * Z3 β (2 * (60 * N)) b c := by
    obtain ⟨c, rfl, dvd⟩ : ∃ c', c = 2 * c' ∧ c' ∣ 60 * N := hc.elim (fun _ => ⟨30 * N, by omega, 2, by omega⟩) (⟨_, ·, dvd_rfl⟩)
    --> ⊢ t * U (60 * N) b (2 * c) ^ 2 ≤ (1 + 1e-6) * Z3 β (2 * (60 * N)) b (2 * c)
    refine sector_pure (N := 2 * N) S (by omega) (by omega) (exp_pos (N * N * c * 120 * (P.phi β k q - 4 * η))) ?_ (fun i i1 i7 => ?_) hb
    --> ⊢ t * rexp (↑N * ↑N * ↑c * 120 * (P.phi β k q - 4 * η)) ^ 240 ≤ Z3 β (2 * (60 * N)) (2 * (2 * (60 * N))) (2 * c)
    · grw [← Zrot_le_Z3 hβ (by omega) (by omega) dvd_rfl, ← G.lows.le (by omega) (by omega) hq, ht, ← exp_nat_mul]
      --> ⊢ (1 + 29 * ↑q) * rexp (↑240 * …) ≤ (1 + 29 * ↑q) * rexp (↑(2 * (60 * N) * (2 * (60 * N)) * (2 * c)) * (P.phi β k q - 4 * η))
      exact le_of_eq (by push_cast; /-> ⊢ (1 + 29 * ↑q) * rexp (240 * …) = (1 + 29 * ↑q) * rexp (2 * (60 * ↑N) * (2 * (60 * ↑N)) * (2 * ↑c) * (P.phi β k q - 4 * η)) -/ ring_nf)
    --> i : ℕ;  i1 : 1 ≤ i;  i7 : i ≤ 7
    --> ⊢ U (2 * N) (i * (60 * N)) (2 * c) ≤ (1 + 1e-9) * rexp (↑N * ↑N * ↑c * 120 * (P.phi β k q - 4 * η)) ^ i
    have := Nat.le_mul_of_pos_left (60 * N) i1
    --> this : 60 * N ≤ i * (60 * N)
    grw [hU _ _ (by omega) (by omega) (dvd_mul_left ..), G.lows.fit fit hβ (fun p hp => sub_le_sub_right (hY p hp) _) (by linarith)
      (by omega) ((hr.mul_left _).mul_left i) (dvd.mul_left i), fitZ_le hq, ← exp_vol, ← exp_nat_mul]
    --> ⊢ (1 + 1e-9 + 29 * ↑q) * rexp (↑(N * (i * (60 * N)) * (2 * c)) * (P.phi β k q - 4 * η)) - 29 * ↑q * rexp (↑(N * (i * (60 * N)) * (2 * c)) * (P.phi β k q - 4 * η)) ≤ (1 + 1e-9) * rexp (↑i * …)
    · exact le_of_eq (by push_cast; /-> ⊢ (1 + 1e-9 + 29 * ↑q) * rexp (↑N * (↑i * (60 * ↑N)) * (2 * ↑c) * (P.phi β k q - 4 * η)) - 29 * ↑q * rexp (↑N * (↑i * (60 * ↑N)) * (2 * ↑c) * (P.phi β k q - 4 * η)) = … -/ ring_nf)
    --> ⊢ ↑(N * (i * (60 * N)) * (2 * c)) * (256 * η) ≤ 2e-10
    · grw [i7, show c ≤ 60 * N by omega]; push_cast; /-> ⊢ ↑N * (7 * (60 * ↑N)) * (2 * (60 * ↑N)) * (256 * η) ≤ 2e-10 -/ linarith
    --> ⊢ 25 ≤ ↑(N * (i * (60 * N)) * (2 * c)) * (P.phi β k q - 4 * η - (P.phi β k (1 - q) - 4 * η))
    · have : 0 ≤ P.phi β k q - P.phi β k (1 - q) := sub_nonneg.2 (hY _ (by omega))
      grw [sub_sub_sub_cancel_right, ← i1, ← show 30 * N ≤ c by omega]; push_cast; /-> ⊢ 25 ≤ ↑N * (1 * (60 * ↑N)) * (2 * (30 * ↑N)) * (P.phi β k q - P.phi β k (1 - q)) -/ linarith
  have z {b} (hb : n ≤ b) (h : 60 * N ∣ b) := Z3_le_Zrot β (k1.trans hk) (n1.trans hb) (.trans ⟨30, by ring⟩ h)
  --> z : ∀ {b : ℕ}, n ≤ b → 60 * N ∣ b → ∀ (c : ℕ), Z3 β (2 * N) b c ≤ Zrot β N b c
  constructor <;> rintro rfl
  --> hq : 0 < 2;  hY : ∀ p < 2, P.phi β k p ≤ P.phi β k 0
  --> fit : Zrot β k n r ≤ fitZ (fun x => P.phi β k x - 4 * η) (P.phi β k 0 - 4 * η + 256 * η) (P.phi β k 0 - 4 * η) (k * n * r)
  --> h2 : 7e-3 ≤ ↑N ^ 3 * (P.phi β k 0 - P.phi β k (1 - 0))
  --> key : ∀ {t : ℝ} {U : ℕ → ℕ → ℕ → ℝ}, Link.Sector β t U → t = 1 + 29 * ↑0 → (∀ (b c : ℕ), n ≤ b → r ≤ c → 60 * N ∣ b → U (2 * N) b c ≤ Zrot β N b c - 29 * ↑0 * rexp (↑b * ↑c * (P.phi β k 0 - 4 * η)) ^ N) → …
  --> ⊢ Lower β
  · refine le_csInf (Set.insert_nonempty ..) (Set.forall_mem_insert.2 ⟨β2, fun _ h => le_of_not_ge fun h' => ?_⟩)
    --> h : x✝ ∈ {β | 0 ≤ β ∧ Problem.Ordered β};  h' : x✝ ≤ β  ⊢ False
    exact Link.not_ordered h.1 h' (by omega) (key (Link.sector_one hβ) (by simp) fun b c hb _ h => by
      --> h✝ : x✝¹ ∈ {β | 0 ≤ β ∧ Problem.Ordered β};  h' : x✝¹ ≤ β;  b c : ℕ;  hb : n ≤ b;  x✝ : r ≤ c
      --> h : 60 * N ∣ b
      --> ⊢ Z3 β (2 * N) b c ≤ Zrot β N b c - 29 * ↑0 * rexp (↑b * ↑c * (P.phi β k 0 - 4 * η)) ^ N
      simpa using z hb h c) h.2
  --> hq : 1 < 2;  hY : ∀ p < 2, P.phi β k p ≤ P.phi β k 1
  --> fit : Zrot β k n r ≤ fitZ (fun x => P.phi β k x - 4 * η) (P.phi β k 1 - 4 * η + 256 * η) (P.phi β k 1 - 4 * η) (k * n * r)
  --> h2 : 7e-3 ≤ ↑N ^ 3 * (P.phi β k 1 - P.phi β k (1 - 1))
  --> key : ∀ {t : ℝ} {U : ℕ → ℕ → ℕ → ℝ}, Link.Sector β t U → t = 1 + 29 * ↑1 → (∀ (b c : ℕ), n ≤ b → r ≤ c → 60 * N ∣ b → U (2 * N) b c ≤ Zrot β N b c - 29 * ↑1 * rexp (↑b * ↑c * (P.phi β k 1 - 4 * η)) ^ N) → …
  --> ⊢ Upper β
  refine csInf_le (BddBelow.insert _ ⟨0, fun _ h => h.1⟩) (.inr ⟨hβ, Link.ordered hβ (by omega)
    (key (Link.sector_Zs hβ) (by norm_num) fun b c hb hc h => ?_)⟩)
  --> b c : ℕ;  hb : n ≤ b;  hc : r ≤ c;  h : 60 * N ∣ b
  --> ⊢ Link.Zs β (2 * N) b c ≤ Zrot β N b c - 29 * ↑1 * rexp (↑b * ↑c * (P.phi β k 1 - 4 * η)) ^ N
  have := (Link.Zs_eq β (2 * N) b c).trans_le (sum_le_card_nsmul _ _ _ fun g hg => (near b c hb hc).1.twist (n := 30) hβ
    (near b c hb hc).2 ((rate 1 hq k).pos (by omega) (by omega)) (exp_nonneg _) k1 hk (G.strict hq hb hc).le
    (by simpa using hg) (by simp [show 30 • g = 0 from card_nsmul_eq_zero (x := g)]) (by omega) (.trans ⟨1, by ring⟩ h))
  --> this : 30 * Link.Zs β (2 * N) b c - Z3 β (2 * N) b c ≤ #(univ.erase 0) • (Zrot β N b c - 30 * rexp (↑b * ↑c * (P.phi β k 1 - 4 * η)) ^ N)
  norm_num at this ⊢
  --> this : 30 * Link.Zs β (2 * N) b c ≤ 29 * … + Z3 β (2 * N) b c
  --> ⊢ Link.Zs β (2 * N) b c ≤ Zrot β N b c - 29 * rexp (↑b * ↑c * (P.phi β k 1 - 4 * η)) ^ N
  linarith [z hb h c]

end Good
end Pair2
end
end Potts.Three
end

section -- Three2.Iface
/-! What level 3 needs for each trial `j < t2_trials` (owner: helper2). -/
namespace Potts.Three
open Numerics Real

structure Bounds2 (t : Trial2) (φ : Lift.Share c2_n) (j : ℕ) : Prop where
  d : j % 2 = 0 → t.IsD
  o : j % 2 = 1 → t.IsO
  lo1 : ∀ b c : ℕ, 1 ≤ b → 1 ≤ c → exp (b * c * t2_lo j 1) ≤ mom2 beta_val t t 1 b c ∧ exp (b * c * φ.avg (t2_Lo (3 * j + 1))) ≤ mom2 beta_val t t 1 b c
  lo2 : t2_two j ≠ 0 → ∀ b c : ℕ, 1 ≤ b → 1 ≤ c → exp (b * c * t2_lo j 2) ≤ mom2 beta_val t t 2 b c ∧
    exp (b * c * φ.avg (t2_Lo (3 * j + 2))) ≤ mom2 beta_val t t 2 b c
  fine {k b c} : k < 3 → t2_fine j k b c = 1 → mom2 beta_val t t k b c ≤ exp (b * c * φ.avg (t2_Up j k b))
  up0 : ∀ b c, t2_bmin ≤ b → t2_cmin ≤ c → mom2 beta_val t t 0 b c ≤ exp (b * c * t2_up j 0 b c)
  up2 : ∀ b c, t2_bmin ≤ b → t2_cmin ≤ c → cl_topb ≤ b → cl_topc ≤ c → mom2 beta_val t t 2 b c ≤ exp (b * c * t2_up j 2 b c)
  lap : j % 2 = 1 → ∀ b c, t2_bmin ≤ b → t2_cmin ≤ c → mom2 beta_val t (t.perm (Equiv.swap 0 29)) 0 b c ≤ exp (b * c * t2_lap j)

structure Fine (t u : Trial2) (φ : Lift.Share c2_n) (j : ℕ) : Prop where
  lo {b c : ℕ} : c2_has (3 * j + 1) ≠ 0 → 1 ≤ b → 1 ≤ c → exp (b * c * φ.avg (t2_Lo (3 * j + 1))) ≤ mom2 beta_val t u 1 b c
  up {k b c} : k < 3 → t2_fine j k b c = 1 → mom2 beta_val t u k b c ≤ exp (b * c * φ.avg (t2_Up j k b))

end Potts.Three
end

section -- Three2.Main
/-! Soundness of the level 3 certificate N/Three2.py (owner: helper2). -/
namespace Potts.Three
open Finset Real Numerics

structure Input2 (t : ℕ → Trial2) (φ : Lift.Share c2_n) : Prop where
  root : ∃ P, Input P
  F : Facts_Three2
  bounds : ∀ j < t2_trials, (∀ i < c2_rads j, ∀ b c, c2_radb i ≤ b → c2_radc i ≤ c → RadLe beta_val b c (exp (b * c * c2_rad i))) →
    Fine (t (gt_j j 0)) (t (gt_j j 1)) φ j ∧ (t2_full j = 1 → Bounds2 (t j) φ j)

def Use (t : ℕ → Trial2) (φ : Lift.Share c2_n) (i : ℕ) : Prop := ∀ p < 2, Bounds2 (t (tq_j i p)) φ (tq_j i p) ∧ tq_j i p % 2 = p

structure RowOk (i : ℕ) : Prop where
  top : Top (lam beta_val (tq_b i) (tq_c i)) (tq_T i ^ 2) fun j => tq_top i (ph j) ^ 2
  Z : ∀ a, tq_len i ≤ a → Zrot beta_val a (tq_b i) (tq_c i) ≤ tq_Z i a

variable {t : ℕ → Trial2} {s : Trial2} {p k a b c u v i j m : ℕ} {L ε N f : ℝ} {φ : Lift.Share c2_n}

def Use.pair (H : Use t φ i) : Pair2 :=
  ⟨fun p => t (tq_j i p), (H 0 two_pos).1.d (H 0 two_pos).2, (H 1 one_lt_two).1.o (H 1 one_lt_two).2⟩

theorem RowOk.rad (h : RowOk i) : RadLe beta_val (tq_b i) (tq_c i) (exp (tq_b i * tq_c i * tq_G i)) := fun j => by
  --> ⊢ |eig (T2 beta_val (tq_b i) (tq_c i)) j| ≤ rexp (↑(tq_b i) * ↑(tq_c i) * tq_G i)
  have le (j : Idx) : tq_top i (ph j) ^ 2 ≤ exp (tq_b i * tq_c i * tq_G i) ^ 2 := by
    unfold tq_top; gcongr; cases j; /-> j : Plane (tq_b i) (tq_c i)  ⊢ tq_X i (ph none) ≤ tq_G i -/ exacts [le_max_left .., le_max_right ..]
  obtain ⟨e, he⟩ := h.top.emb
  --> e : Idx ↪ Plane (tq_b i) (tq_c i)
  --> he : ∀ (i_1 : Idx), tq_T i ^ 2 < lam beta_val (tq_b i) (tq_c i) (e i_1) ∧ lam beta_val (tq_b i) (tq_c i) (e i_1) ≤ tq_top i (ph i_1) ^ 2
  exact abs_le_of_sq_le_sq (h.top.le ((he none).1.le.trans ((he none).2.trans (le none))) le j) (exp_nonneg _)

theorem Z3_of_eq (β) (ha : 1 ≤ a) (hi : 1 ≤ i) (e : tq_eq a b c i u v = 1) : Z3 β a b c = Z3 β i u v := by
  have s {b c} (h : b = u ∧ c = v ∨ b = v ∧ c = u) : Z3 β i b c = Z3 β i u v := by
    obtain ⟨rfl, rfl⟩ | ⟨rfl, rfl⟩ := h
    --> e : tq_eq a b✝ c✝ i b c = 1  ⊢ Z3 β i b c = Z3 β i b c
    exacts [rfl, Z3_comm23 _ hi ..]
  obtain ⟨rfl, h⟩ | ⟨rfl, h⟩ | ⟨rfl, h⟩ := (one_ne_zero.ite_eq_left_iff).1 e <;> rw [← s h]
  --> h : a = u ∧ c = v ∨ a = v ∧ c = u;  hi : 1 ≤ b;  e : tq_eq a b c b u v = 1
  --> s : ∀ {b_1 c : ℕ}, b_1 = u ∧ c = v ∨ b_1 = v ∧ c = u → Z3 β b b_1 c = Z3 β b u v
  --> ⊢ Z3 β a b c = Z3 β b a c
  exacts [Z3_comm12 _ ha hi _, Z3_comm13 _ ha _ hi]

theorem rad_mom {β} (h : RadLe β u v (exp (u * v * L))) (hβ : 0 ≤ β) (hs : 1 ≤ u ∧ 1 ≤ v ∧ u ≤ b ∧ v ≤ c) :
    RadLe β b c (exp (b * c * L)) := by
  let t : Trial2 := ⟨Col, Unit, id, ⟨1, 1, 1, 1, 1⟩, fun _ => zero_le_one, fun _ => zero_le_one, .one, .one, fun _ _ => zero_le_one⟩
  have e : t.vec b c = 1 := by ext; /-> x✝ : Plane b c  ⊢ t.vec b c x✝ = 1 x✝ -/ simp [t, Trial2.vec, Bip.wt, wtz, wtt]
  obtain ⟨u1, v1, hb, hc⟩ := hs
  --> u1 : 1 ≤ u;  v1 : 1 ≤ v;  hb : u ≤ b;  hc : v ≤ c
  obtain ⟨x, hx⟩ : ∃ x, u * v * x = log (mom2 β t t 0 u v) := ⟨_, mul_div_cancel₀ _ (by positivity)⟩
  have ex (A : ℝ) (k : ℕ) : exp (A * (x + k * L)) = exp (A * x) * exp (A * L) ^ k := by rw [← exp_nat_mul, ← exp_add]; /-> ⊢ rexp (A * (x + ↑k * L)) = rexp (A * x + ↑k * (A * L)) -/ ring_nf
  refine radLe_of_traces (exp_nonneg _) le_rfl (exp (b * c * x)) fun n _ => ?_
  --> n : ℕ;  x✝ : 1 ≤ n  ⊢ Zrot β (1 * n) b c ≤ rexp (↑b * ↑c * x) * rexp (↑b * ↑c * L) ^ (2 * (1 * n))
  grw [← ex, ← (isRP_mom2 t t hβ (2 * (1 * n))).le_exp u1 v1 hb hc (by grw [h.mom2, ex, hx, ← le_exp_log, mul_comm]), mom2, e]
  --> ⊢ Zrot β (1 * n) b c ≤ 1 ⬝ᵥ (T2 β b c ^ (2 * (1 * n))).mulVec 1
  simp only [dotProduct, Matrix.mulVec, Pi.one_apply, one_mul, mul_one]
  --> ⊢ Zrot β n b c ≤ ∑ x, ∑ x_1, (T2 β b c ^ (2 * n)) x x_1
  exact sum_le_sum fun s hs => single_le_sum (fun r _ => Matrix.pow_apply_nonneg (A := T2 β b c) (fun _ _ => Bip.Ok.wt (M := twoPlanes β)
    ⟨fun _ => zero_le_one, fun _ => zero_le_one, isKer_W (by positivity), isKer_W (by positivity), fun _ _ => (W_pos ..).le⟩ ..) _ s r) hs

theorem Pair2.temple {β T u} {m : ℕ → ℕ → ℝ} {U L V X : ℕ → ℝ} (near : ∀ k < 3, Nearly u (eig (T2 β b c) · ^ k) ε (m k)) (e0 : 0 ≤ ε) (e1 : 0 ≤ 1 - ε)
    (gap : #{j | T ^ 2 < lam β b c j} ≤ Fintype.card Idx) (T0 : 0 ≤ T)
    (H : ∀ p < 2, m 0 p ≤ U p ∧ L p ≤ m 1 p ∧ m 2 p ≤ V p ∧ T ≤ X p ∧ T * ((1 + ε) * U p) ≤ (1 - ε) * L p ∧
      (1 + ε) * V p - T * ((1 - ε) * L p) < X p * ((1 - ε) * L p - T * ((1 + ε) * U p))) : Top (lam β b c) (T ^ 2) fun j => X (ph j) ^ 2 := by
  obtain ⟨e, he⟩ := (Three.temple ((card_le_card (monotone_filter_right _ fun j _ h => pow_lt_pow_left₀ h T0 two_ne_zero)).trans gap) T0
    ((near 0 three_pos).2.mono fun j => by beta_reduce; grw [(H _ (ph_lt j)).1]) ((near 1 (by simp)).1.mono fun j => by beta_reduce; /-> j : Idx  ⊢ (1 - ε) * L (ph j) ≤ (1 - ε) * m 1 (ph j) -/ grw [(H _ (ph_lt j)).2.1])
    ((near 2 (by simp)).2.mono fun j => by beta_reduce; grw [(H _ (ph_lt j)).2.2.1]) fun j => (H _ (ph_lt j)).2.2.2).emb
  --> e : Idx ↪ Plane b c;  he : ∀ (i : Idx), T < eig (T2 β b c) (e i) ∧ eig (T2 β b c) (e i) ≤ X (ph i)
  exact ⟨gap, e, fun j => ⟨pow_lt_pow_left₀ (he j).1 T0 two_ne_zero, pow_le_pow_left₀ (T0.trans (he j).1.le) (he j).2 2⟩⟩

theorem avg_sum (I : Finset ℕ) (v : ℕ → ℕ → ℝ) : φ.avg (∑ i ∈ I, v i ·) = ∑ i ∈ I, φ.avg (v i) := by
  simp only [Lift.Share.avg, mul_sum]; /-> ⊢ ∑ x ∈ range c2_n, ∑ i ∈ I, φ.φ x * v i x = ∑ i ∈ I, ∑ i_1 ∈ range c2_n, φ.φ i_1 * v i i_1 -/ exact sum_comm

theorem geo_sum {I : Finset ℕ} {x : ℕ → ℝ} {v : ℕ → ℕ → ℝ} (ne : I.Nonempty) (h : ∀ i, Lift.Geo φ (x i) (v i)) : Lift.Geo φ (∑ i ∈ I, x i) (∑ i ∈ I, v i ·) := by
  induction ne using Nonempty.cons_induction with
  --> i : ℕ  ⊢ Lift.Geo φ (∑ i ∈ {i}, x i) fun x => ∑ i ∈ {i}, v i x
  | singleton i => simpa only [sum_singleton] using h i
  --> i : ℕ;  h✝ : i ∉ I;  ih : Lift.Geo φ (∑ i ∈ I, x i) fun x => ∑ i ∈ I, v i x
  --> ⊢ Lift.Geo φ (∑ i ∈ cons i I h✝, x i) fun x => ∑ i ∈ cons i I h✝, v i x
  | cons i I _ _ ih => simpa only [sum_cons] using (h i).add ih

def Grows (s : Trial2) (f : ℝ) : Prop := ∀ ⦃k L⦄, Rate (mom2 beta_val s s (2 * k)) L → ∀ d : ℕ, Rate (mom2 beta_val s s (2 * (k + d))) (L + d * f)

def NormLe (s : Trial2) (N : ℝ) : Prop := mom2 beta_val s s 0 (tq_topb + 9999) (tq_topc + 9999) ≤ exp (↑(tq_topb + 9999) * ↑(tq_topc + 9999) * N)

namespace Input2
variable (h : Input2 t φ)
include h

theorem v1 : Input h.root.choose := h.root.choose_spec

theorem hβ : 0 ≤ beta_val := le_trans (by norm_num) h.v1.beta.range.1

theorem rad (hb : cl_topb ≤ b) (hc : cl_topc ≤ c) : RadLe beta_val b c (exp (b * c * cl_top)) :=
  (topLe_T_exp h.hβ h.v1.two.top.1 h.v1.two.top.2.1 hb hc h.v1.top).radLe h.hβ (h.v1.two.top.1.trans hb)

theorem norm (n : NormLe s N) (hm : tq_topb + tq_topc + 9999 < m) : mom2 beta_val s s 0 m m ≤ exp (m * m * N) := by
  apply (isRP_mom2 _ _ h.hβ 0).le_exp _ _ _ _ n <;> omega

theorem square (n : NormLe s N) (lo : Rate (mom2 beta_val s s 1) L) : Rate (mom2 beta_val s s 2) (N + 2 * (L - N)) :=
  (isRP_mom2 _ _ h.hβ 2).rate _ fun m hm => by
    --> ⊢ rexp (↑m * ↑m * (N + 2 * (L - N))) ≤ mom2 beta_val s s 2 m m
    replace n := h.norm n hm
    --> hm : tq_topb + tq_topc + 9999 < m;  n : mom2 beta_val s s 0 m m ≤ rexp (↑m * ↑m * N)
    have : mom2 beta_val s s 1 m m ^ 2 ≤ mom2 beta_val s s 0 m m * mom2 beta_val s s 2 m m := by
      simp only [mom2, form_pow_eq (T2_herm ..), ← sq]
      --> ⊢ (∑ x, eig (T2 beta_val m m) x ^ 1 * (evec (T2 beta_val m m) x ⬝ᵥ s.vec m m) ^ 2) ^ 2 ≤ (∑ x, eig (T2 beta_val m m) x ^ 0 * (evec (T2 beta_val m m) x ⬝ᵥ s.vec m m) ^ 2) * ∑ x, eig (T2 beta_val m m) x ^ 2 * (evec (T2 beta_val m m) x ⬝ᵥ s.vec m m) ^ 2
      exact sum_sq_le_sum_mul_sum_of_sq_le_mul _ (fun _ _ => by positivity) (fun _ _ => by positivity) fun _ _ => le_of_eq (by ring)
    have m2 := (isRP_mom2 s s h.hβ 2).nonneg m m
    --> m2 : 0 ≤ mom2 beta_val s s 2 m m
    grw [← lo m m (by omega) (by omega), n] at this
    --> this : rexp (↑m * ↑m * L) ^ 2 ≤ rexp (↑m * ↑m * N) * mom2 beta_val s s 2 m m
    exact le_of_mul_le_mul_left (le_of_eq_of_le (by simp only [sq, ← exp_add]; ring_nf) this) (exp_pos _)

theorem step (n : NormLe s N) (r : Rate (mom2 beta_val s s 2) (N + f)) : Grows s f := by
  refine fun _ _ => rate_step (k := 0) (n := tq_topb + tq_topc + 9999) h.hβ le_rfl (fun m hm => ?_) (Nat.le_add_left ..)
  --> x✝¹ m : ℕ;  hm : tq_topb + tq_topc + 9999 < m
  --> ⊢ rexp (↑m * ↑m * f) ^ 1 * mom2 beta_val s s (2 * 0) m m ≤ mom2 beta_val s s (2 * (0 + 1)) m m
  grw [← r m m (by omega) (by omega), h.norm n hm, pow_one, ← exp_add, ← mul_add, add_comm]

section
variable (B : Bounds2 s φ j)
include B

theorem normLe : NormLe s (tq_norm j) := by
  have := h.F.lap
  --> this : 1 ≤ tq_lapb ∧ 1 ≤ tq_lapc ∧ t2_bmin ≤ tq_lapb ∧ t2_cmin ≤ tq_lapc ∧ tq_lapb ≤ tq_topb ∧ tq_lapc ≤ tq_topc ∧ cl_topb ≤ tq_topb ∧ cl_topc ≤ tq_topc
  apply B.up0 <;> omega

theorem rate2 : Rate (mom2 beta_val s s 2) (tq_norm j + tq_f j) := by
  have := h.square (h.normLe B) (B.lo1 · · · · |>.1)
  --> this : Rate (mom2 beta_val s s 2) (tq_norm j + 2 * (t2_lo j 1 - tq_norm j))
  unfold tq_f; split_ifs with e
  --> e : t2_two j = 0  ⊢ Rate (mom2 beta_val s s 2) (tq_norm j + 2 * (t2_lo j 1 - tq_norm j))
  · exact this
  --> e : ¬t2_two j = 0
  --> ⊢ Rate (mom2 beta_val s s 2) (tq_norm j + max (2 * (t2_lo j 1 - tq_norm j)) (t2_lo j 2 - tq_norm j))
  rw [max_def]; split_ifs
  --> h✝ : 2 * (t2_lo j 1 - tq_norm j) ≤ t2_lo j 2 - tq_norm j
  --> ⊢ Rate (mom2 beta_val s s 2) (tq_norm j + (t2_lo j 2 - tq_norm j))
  exacts [by simpa only [add_sub_cancel] using! (B.lo2 e · · · · |>.1), this]

theorem rate (hk : k = 1 ∨ k % 2 = 0) : Rate (mom2 beta_val s s k) (tq_lo j k) := by
  unfold tq_lo; split_ifs with k0 k1
  --> k0 : k = 0  ⊢ Rate (mom2 beta_val s s k) (t2_lo j 1 - cl_top)
  · refine (isRP_mom2 _ _ h.hβ k).rate (cl_topb + cl_topc) fun m hm => ?_
    --> m : ℕ;  hm : cl_topb + cl_topc < m  ⊢ rexp (↑m * ↑m * (t2_lo j 1 - cl_top)) ≤ mom2 beta_val s s k m m
    have := (B.lo1 m m (by omega) (by omega)).1.trans ((h.rad (by omega) (by omega)).mom2 ..)
    --> this : rexp (↑m * ↑m * t2_lo j 1) ≤ rexp (↑m * ↑m * cl_top) ^ 1 * mom2 beta_val s s 0 m m
    rwa [k0, mul_sub, exp_sub, div_le_iff₀' (exp_pos _), ← pow_one (exp (_ * cl_top))]
  --> k0 : ¬k = 0;  k1 : k = 1  ⊢ Rate (mom2 beta_val s s k) (t2_lo j 1)
  · subst k1; /-> hk : 1 = 1 ∨ 1 % 2 = 0;  k0 : ¬1 = 0  ⊢ Rate (mom2 beta_val s s 1) (t2_lo j 1) -/ exact (B.lo1 · · · · |>.1)
  --> k0 : ¬k = 0;  k1 : ¬k = 1  ⊢ Rate (mom2 beta_val s s k) (tq_norm j + ↑(k / 2) * tq_f j)
  obtain ⟨d, rfl⟩ : ∃ d, k = 2 * (1 + d) := ⟨k / 2 - 1, by omega⟩
  --> ⊢ Rate (mom2 beta_val s s (2 * (1 + d))) (tq_norm j + ↑(2 * (1 + d) / 2) * tq_f j)
  simpa [add_mul, add_assoc] using h.step (h.normLe B) (h.rate2 B) (k := 1) (h.rate2 B) d

end

section
variable (hi : Use t φ i)

theorem lo (hk : k = 1 ∨ k % 2 = 0) (p) (hp : p < 2) : Rate (hi.pair.m beta_val p k) (tq_lo (tq_j i p) k) := h.rate (hi p hp).1 hk

theorem up (hs : tq_lapb ≤ b ∧ tq_lapc ≤ c) (p) (hp : p < 2) : hi.pair.m beta_val p 0 b c ≤ tq_U (tq_j i p) 0 b c :=
  have := h.F.lap
  (hi p hp).1.up0 b c (by omega) (by omega)

theorem near {b' c' : ℕ} (top : RadLe beta_val u v (exp L)) (e : tq_eps (tq_j i 0) (tq_j i 1) u v (exp L) k b c ≤ ε) (e1 : ε ≤ 1)
    (hs : (k = 1 ∨ k % 2 = 0) ∧ tq_topb ≤ u ∧ tq_topc ≤ v ∧ u ≤ b ∧ v ≤ c ∧ b ≤ b' ∧ c ≤ c') : hi.pair.Near beta_val k b' c' ε := by
  obtain ⟨b1, c1, s1, s2, s3, s4, -⟩ := h.F.lap
  --> b1 : 1 ≤ tq_lapb;  c1 : 1 ≤ tq_lapc;  s1 : t2_bmin ≤ tq_lapb;  s2 : t2_cmin ≤ tq_lapc
  --> s3 : tq_lapb ≤ tq_topb;  s4 : tq_lapc ≤ tq_topc
  obtain ⟨hk, hu, hv, hb, hc, hb', hc'⟩ := hs
  --> hk : k = 1 ∨ k % 2 = 0;  hu : tq_topb ≤ u;  hv : tq_topc ≤ v;  hb : u ≤ b;  hc : v ≤ c;  hb' : b ≤ b'
  --> hc' : c ≤ c'
  have y := (hi 1 one_lt_two).1.lap (hi 1 one_lt_two).2
  --> y : ∀ (b c : ℕ), t2_bmin ≤ b → t2_cmin ≤ c → mom2 beta_val (t (tq_j i 1)) ((t (tq_j i 1)).perm (Equiv.swap 0 29)) 0 b c ≤ rexp (↑b * ↑c * t2_lap (tq_j i 1))
  have ext {t t' k L u v b c} (hs : 1 ≤ u ∧ 1 ≤ v ∧ u ≤ b ∧ v ≤ c) (hZ : mom2 beta_val t t' k u v ≤ L) :
      mom2 beta_val t t' k b c ≤ exp (b * c * (log L / (u * v))) :=
    have ⟨hu, hv, hb, hc⟩ := hs
    (isRP_mom2 _ _ h.hβ k).le_exp hu hv hb hc (by grw [mul_div_cancel₀ _ (by positivity), hZ, ← le_exp_log])
  have x := ext (b := u) (c := v) (by omega) (hi.pair.lap_zero (h.up hi (by omega)) (y _ _ s1 s2))
  --> x : mom2 beta_val (hi.pair.t 0) (hi.pair.t 1) 0 u v ≤ rexp (↑u * ↑v * (log √(tq_U (tq_j i 0) 0 tq_lapb tq_lapc * (tq_U (tq_j i 1) 0 tq_lapb tq_lapc + 29 * rexp (↑tq_lapb * ↑tq_lapc * t2_lap (tq_j i 1))) / 30) / (↑tq_lapb * ↑tq_lapc)))
  have L0 := pow_nonneg (exp_nonneg L) k
  --> L0 : 0 ≤ rexp L ^ k
  obtain ⟨x, y⟩ := hi.pair.lap_pow (U := fun p => tq_del u v (exp L) k (tq_j i p)) h.hβ top (fun p hp => sub_le_sub
    (mul_le_mul_of_nonneg_left (h.up hi (by omega) p hp) L0) (h.lo hi hk p hp u v (by omega) (by omega)))
    (mul_le_mul_of_nonneg_left x L0) (mul_le_mul_of_nonneg_left (y _ _ (by omega) (by omega)) L0)
  --> x : hi.pair.x beta_val k u v ≤ rexp L ^ k * … + √(tq_del u v (rexp L) k (tq_j i 0) * (tq_del u v (rexp L) k (tq_j i 1) + 29 * (rexp L ^ k * rexp (↑u * ↑v * t2_lap (tq_j i 1)))) / 30)
  --> y : hi.pair.y beta_val k u v ≤ rexp L ^ k * rexp (↑u * ↑v * t2_lap (tq_j i 1)) + tq_del u v (rexp L) k (tq_j i 1) / 29
  exact hi.pair.near_rate h.hβ (by omega) (by omega) hb' hc' (fun p hp => h.lo hi hk p hp _ _ (by omega) (by omega))
    (ext (by omega) x) (ext (by omega) y) e e1

end

theorem known (hi : i < tq_rows) (ih : ∀ j < i, j < tq_rows → RowOk j) (hp : p < 2) (hj : j < t2_trials) (le : c2_rads j ≤ c2_rads (tq_j i p)) :
    Fine (t (gt_j j 0)) (t (gt_j j 1)) φ j ∧ (t2_full j = 1 → Bounds2 (t j) φ j) := by
  refine h.bounds j hj fun n hn b c hb hc => ?_
  --> n : ℕ;  hn : n < c2_rads j;  b c : ℕ;  hb : c2_radb n ≤ b;  hc : c2_radc n ≤ c
  --> ⊢ RadLe beta_val b c (rexp (↑b * ↑c * c2_rad n))
  obtain ⟨-, _, _, e⟩ | ⟨lt, _, _, e⟩ := h.F.rad i hi p hp n (hn.trans_le le) <;> intro j <;> grw [← e]
  --> hj : j✝ < t2_trials;  le : c2_rads j✝ ≤ c2_rads (tq_j i p);  hn : n < c2_rads j✝
  --> left✝¹ : cl_topb ≤ c2_radb n;  left✝ : cl_topc ≤ c2_radc n;  e : cl_top ≤ c2_rad n;  j : Plane b c
  --> ⊢ |eig (T2 beta_val b c) j| ≤ rexp (↑b * ↑c * cl_top)
  · exact h.rad (by omega) (by omega) j
  --> hj : j✝ < t2_trials;  le : c2_rads j✝ ≤ c2_rads (tq_j i p);  hn : n < c2_rads j✝;  lt : tq_rad n < i
  --> left✝¹ : tq_b (tq_rad n) ≤ c2_radb n;  left✝ : tq_c (tq_rad n) ≤ c2_radc n
  --> e : tq_G (tq_rad n) ≤ c2_rad n;  j : Plane b c
  --> ⊢ |eig (T2 beta_val b c) j| ≤ rexp (↑b * ↑c * tq_G (tq_rad n))
  have := And.intro h.F.lap (h.F.size _ (lt.trans hi))
  --> this : (1 ≤ tq_lapb ∧ 1 ≤ tq_lapc ∧ t2_bmin ≤ tq_lapb ∧ t2_cmin ≤ tq_lapc ∧ tq_lapb ≤ tq_topb ∧ tq_lapc ≤ tq_topc ∧ cl_topb ≤ tq_topb ∧ cl_topc ≤ tq_topc) ∧ 1 ≤ tq_len (tq_rad n) ∧ tq_topb ≤ tq_b (tq_rad n) ∧ tq_topc ≤ tq_c (tq_rad n)
  exact rad_mom (ih _ lt (lt.trans hi)).rad h.hβ (by omega) j

theorem use (hi : i < tq_rows) (ih : ∀ j < i, j < tq_rows → RowOk j) : Use t φ i := fun p hp =>
  have ⟨a, b, c⟩ := h.F.trial i hi p hp
  ⟨(h.known hi ih hp a le_rfl).2 b, c⟩

theorem row (hi : i < tq_rows) : RowOk i := by
  induction i using Nat.strong_induction_on with | _ i ih
  --> ih : ∀ m < i, m < tq_rows → RowOk m
  obtain ⟨eps, e1, hy, hg, tem, ext⟩ := h.F.rows i hi
  --> eps : ∀ k < 3, tq_eps (tq_j i 0) (tq_j i 1) tq_topb tq_topc (rexp (↑tq_topb * ↑tq_topc * cl_top)) k (tq_b i) (tq_c i) ≤ tq_e i
  --> e1 : tq_e i ≤ 1;  hy : ∀ p < 2, tq_Y i p ^ 1 * tq_hi i 0 p < tq_li i 2 p
  --> hg : tq_S i ≤ tq_Y i 0 ^ tq_len i + 30 * tq_Y i 1 ^ tq_len i + (tq_T i ^ 2) ^ tq_len i
  --> tem : ∀ p < 2, tq_T i ≤ tq_top i p ∧ tq_T i * tq_hi i 0 p ≤ tq_li i 1 p ∧ tq_hi i 2 p - tq_T i * tq_li i 1 p < tq_top i p * (tq_li i 1 p - tq_T i * tq_hi i 0 p)
  --> ext : tq_S i ≤ tq_Z i (tq_len i)
  have := h.F.lap
  --> this : 1 ≤ tq_lapb ∧ 1 ≤ tq_lapc ∧ t2_bmin ≤ tq_lapb ∧ t2_cmin ≤ tq_lapc ∧ tq_lapb ≤ tq_topb ∧ tq_lapc ≤ tq_topc ∧ cl_topb ≤ tq_topb ∧ cl_topc ≤ tq_topc
  obtain ⟨a1, _⟩ := h.F.size i hi
  --> a1 : 1 ≤ tq_len i;  right✝ : tq_topb ≤ tq_b i ∧ tq_topc ≤ tq_c i
  have b1 : 1 ≤ tq_b i := by omega
  have c1 : 1 ≤ tq_c i := by omega
  have Z : Zrot beta_val (tq_len i) (tq_b i) (tq_c i) ≤ tq_S i := by
    have z (d) := Zrot_le_Z3 h.hβ a1 b1 (Nat.dvd_of_mod_eq_zero d) (tq_c i)
    --> z : tq_b i % tq_len i = 0 → Zrot beta_val (tq_len i) (tq_b i) (tq_c i) ≤ Z3 beta_val (tq_len i) (2 * tq_b i) (tq_c i)
    obtain ⟨a0, hj, d, e⟩ | ⟨a0, lt, len, H⟩ := h.F.src i hi
    --> a0 : tq_a i = 0;  hj : tq_src i < th_rows;  d : tq_b i % tq_len i = 0
    --> e : tq_eq (tq_len i) (2 * tq_b i) (tq_c i) (th_a (tq_src i)) (th_b (tq_src i)) (th_c (tq_src i)) = 1
    · grw [tq_S, if_pos a0, z d, Z3_of_eq _ a1 (h.v1.three.size _ hj).1 e]
      --> ⊢ Z3 beta_val (th_a (tq_src i)) (th_b (tq_src i)) (th_c (tq_src i)) ≤ th_Z (tq_src i)
      exact (h.v1.row hj).1
    --> a0 : tq_a i ≠ 0;  lt : tq_src i < i;  len : tq_len (tq_src i) ≤ tq_a i
    --> H : tq_a i = tq_b i ∧ tq_b (tq_src i) = tq_len i ∧ tq_c (tq_src i) = tq_c i ∨ tq_b (tq_src i) % (2 * tq_a i) = 0 ∧ tq_b i % tq_len i = 0 ∧ tq_eq (tq_len i) (2 * tq_b i) (tq_c i) (2 * tq_a i) (tq_b (tq_src i)) (tq_c (tq_src i)) = 1
    have := h.F.size _ (lt.trans hi)
    --> this : 1 ≤ tq_len (tq_src i) ∧ tq_topb ≤ tq_b (tq_src i) ∧ tq_topc ≤ tq_c (tq_src i)
    grw [tq_S, if_neg a0, ← (ih _ lt (lt.trans hi)).Z _ len]
    --> ⊢ Zrot beta_val (tq_len i) (tq_b i) (tq_c i) ≤ Zrot beta_val (tq_a i) (tq_b (tq_src i)) (tq_c (tq_src i))
    obtain ⟨ea, eb, ec⟩ | ⟨d', d, e⟩ := H
    --> ea : tq_a i = tq_b i;  eb : tq_b (tq_src i) = tq_len i;  ec : tq_c (tq_src i) = tq_c i
    · rw [ea, eb, ec, Zrot_comm _ a1 b1]
    --> d' : tq_b (tq_src i) % (2 * tq_a i) = 0;  d : tq_b i % tq_len i = 0
    --> e : tq_eq (tq_len i) (2 * tq_b i) (tq_c i) (2 * tq_a i) (tq_b (tq_src i)) (tq_c (tq_src i)) = 1
    · grw [z d, Z3_of_eq _ a1 (by omega) e, Z3_le_Zrot _ (by omega) (by omega) (Nat.dvd_of_mod_eq_zero d')]
  rw [Zrot_eq] at Z
  --> Z : ∑ j, (eig (T2 beta_val (tq_b i) (tq_c i)) j ^ 2) ^ tq_len i ≤ tq_S i
  replace hi := h.use hi ih
  --> hi : Use t φ i
  have near (k) (hk : k < 3) : hi.pair.Near beta_val k (tq_b i) (tq_c i) (tq_e i) :=
    h.near hi (h.rad (by omega) (by omega)) (eps k hk) e1 (by omega)
  have U := (near 0 three_pos).up' (h.up hi (by omega))
  --> U : Up (hi.pair.u beta_val (tq_b i) (tq_c i)) (fun x => eig (T2 beta_val (tq_b i) (tq_c i)) x ^ 0) fun i_1 => (1 + tq_e i) * tq_U (tq_j i (ph i_1)) 0 (tq_b i) (tq_c i)
  have L := (near 2 (by simp)).lo' fun p hp => h.lo hi (by omega) p hp _ _ b1 c1
  --> L : Lo (hi.pair.u beta_val (tq_b i) (tq_c i)) (fun x => eig (T2 beta_val (tq_b i) (tq_c i)) x ^ 2) fun i_1 => (1 - tq_e i) * rexp (↑(tq_b i) * ↑(tq_c i) * tq_lo (tq_j i (ph i_1)) 2)
  have e0 := (near 0 three_pos).nonneg
  --> e0 : 0 ≤ tq_e i
  have Y0 (j) : 0 ≤ tq_Y i (ph j) := exp_nonneg _
  have T0 : 0 ≤ tq_T i := exp_nonneg _
  have gap := (low (k := 0) (a := 1) (D := fun j => tq_hi i 0 (ph j)) lam_nonneg (by simpa only [pow_zero] using! U)
    (by simpa only [zero_add, pow_one] using! L) Y0 (fun _ => mul_nonneg (by positivity) (exp_nonneg _))
    fun j => hy _ (ph_lt j)).gap (a := tq_len i) lam_nonneg Y0 (sq_nonneg (tq_T i)) (by omega) (Z.trans (by rwa [sum_ph (tq_Y i · ^ tq_len i)]))
  --> gap : #{j | tq_T i ^ 2 < lam beta_val (tq_b i) (tq_c i) j} ≤ Fintype.card Idx
  have top := Pair2.temple (m := fun k p => hi.pair.m beta_val p k (tq_b i) (tq_c i)) (fun k hk => ⟨(near k hk).lo, (near k hk).up⟩) e0 (sub_nonneg.2 e1) gap T0 fun p hp => ⟨h.up hi (by omega) p hp, h.lo hi (by simp) p hp _ _ b1 c1,
    (hi p hp).1.up2 _ _ (by omega) (by omega) (by omega) (by omega), tem p hp⟩
  --> top : Top (lam beta_val (tq_b i) (tq_c i)) (tq_T i ^ 2) fun j => tq_top i (ph j) ^ 2
  refine ⟨top, fun a ha => ?_⟩
  --> a : ℕ;  ha : tq_len i ≤ a  ⊢ Zrot beta_val a (tq_b i) (tq_c i) ≤ tq_Z i a
  simpa only [← Zrot_eq, fun a : ℕ => sum_ph fun p => (tq_top i p ^ 2) ^ a, tq_Z, sub_self, zero_mul, add_zero] using
    top.ext lam_nonneg (le_add_right gap) (sq_nonneg _) le_rfl (Z.trans ext) ha

theorem r_lt (m) (hm : m < 3 := by omega) : tq_r m < tq_rows := (h.F.last m hm).1

theorem sizes : (1 ≤ tq_lapb ∧ tq_lapb ≤ tq_topb ∧ tq_topb ≤ tq_B 2 ∧ tq_B 2 ≤ tq_B 0 ∧ tq_B 2 ≤ tq_B 1) ∧
    1 ≤ tq_lapc ∧ tq_lapc ≤ tq_topc ∧ tq_topc ≤ tq_C 2 ∧ tq_C 2 ≤ tq_C 0 ∧ tq_C 2 ≤ tq_C 1 := by
  have := And.intro h.F.lap <| And.intro (h.F.size _ (h.r_lt 2)) <| And.intro (h.F.last 0) (h.F.last 1)
  --> this : (1 ≤ tq_lapb ∧ 1 ≤ tq_lapc ∧ t2_bmin ≤ tq_lapb ∧ t2_cmin ≤ tq_lapc ∧ tq_lapb ≤ tq_topb ∧ tq_lapc ≤ tq_topc ∧ cl_topb ≤ tq_topb ∧ cl_topc ≤ tq_topc) ∧ (1 ≤ tq_len (tq_r 2) ∧ tq_topb ≤ tq_b (tq_r 2) ∧ tq_topc ≤ tq_c (tq_r 2)) ∧ (0 < 3 → tq_r 0 < tq_rows ∧ tq_B 2 ≤ tq_B 0 ∧ tq_C 2 ≤ tq_C 0) ∧ (1 < 3 → tq_r 1 < tq_rows ∧ tq_B 2 ≤ tq_B 1 ∧ tq_C 2 ≤ tq_C 1)
  unfold tq_B tq_C at *; omega

theorem rad2 : RadLe beta_val (tq_B 2) (tq_C 2) (exp (tq_B 2 * tq_C 2 * tq_g)) := (h.row (h.r_lt 2)).rad

theorem use0 : Use t φ (tq_r 0) := h.use (h.r_lt 0) fun _ _ => h.row

theorem good : h.use0.pair.Good beta_val tq_k (tq_B 1) (tq_C 1) tq_eta := by
  obtain ⟨k1, η0, small, e1, e2, up⟩ := h.F.good
  --> k1 : 1 ≤ tq_k;  η0 : 0 < tq_eta;  small : tq_tau ≤ 1e-3;  e1 : tq_far tq_k 1 ≤ tq_tau
  --> e2 : tq_far (tq_k + tq_k) 1 ≤ tq_tau
  --> up : ∀ p < 2, ∀ j < 2, ∀ m < 2, tq_pure 1 p ((j + 1) * tq_k) ((m + 1) * tq_B 1) (tq_thin 1) = 1 ∧ tq_pure 0 p ((j + 1) * tq_k) (tq_thin 0) ((m + 1) * tq_C 1) = 1
  have := h.sizes
  --> this : (1 ≤ tq_lapb ∧ tq_lapb ≤ tq_topb ∧ tq_topb ≤ tq_B 2 ∧ tq_B 2 ≤ tq_B 0 ∧ tq_B 2 ≤ tq_B 1) ∧ 1 ≤ tq_lapc ∧ tq_lapc ≤ tq_topc ∧ tq_topc ≤ tq_C 2 ∧ tq_C 2 ≤ tq_C 0 ∧ tq_C 2 ≤ tq_C 1
  have τ1 : tq_tau ≤ 1 := small.trans (by norm_num)
  have lo (k) := h.lo h.use0 (.inr (Nat.mul_mod_right 2 k))
  --> lo : ∀ (k p : ℕ), p < 2 → Rate (⋯.pair.m beta_val p (2 * k)) (tq_lo (tq_j (tq_r 0) p) (2 * k))
  have pure {m p k b c} (hp : p < 2) (e : tq_pure m p k b c = 1) :
      h.use0.pair.m beta_val p (2 * k) b c ≤ tq_L (tq_J p) (2 * k) b c * (1 + tq_rate m ^ tq_thin m) := by
    obtain ⟨hb, hc, e⟩ := one_ne_zero.ite_eq_left_iff.1 e
    --> hb : tq_B 2 ≤ b;  hc : tq_C 2 ≤ c
    --> e : rexp (↑b * ↑c * tq_g) ^ (2 * k) * tq_U (tq_J p) 0 b c ≤ tq_L (tq_J p) (2 * k) b c * (1 + tq_rate m ^ tq_thin m)
    grw [← e, Pair2.m, (rad_mom h.rad2 h.hβ (by omega)).mom2, ← Pair2.m, h.up _ (by omega) p hp, tq_J]
  refine ⟨h.hβ, k1, by omega, by omega, η0, small, fun p hp j => (lo j p hp).best, fun p hp j e => ?_,
    fun b c hb hc => ⟨h.near _ h.rad2 e1 τ1 (by omega), h.near _ h.rad2 e2 τ1 (by omega)⟩⟩
  --> p : ℕ;  hp : p < 2;  j : ℕ;  e : j = tq_k ∨ j = tq_k + tq_k
  --> ⊢ ⋯.pair.m beta_val p (2 * j) (tq_B 1) (tq_C 1) ≤ rexp (↑(tq_B 1) * ↑(tq_C 1) * (fe (⋯.pair.m beta_val p (2 * j)) + ↑tq_k * tq_eta))
  obtain ⟨j, hj, rfl⟩ : ∃ i < 2, j = (i + 1) * tq_k := e.elim (fun _ => ⟨0, by omega⟩) fun _ => ⟨1, by omega⟩
  --> ⊢ ⋯.pair.m beta_val p (2 * ((j + 1) * tq_k)) (tq_B 1) (tq_C 1) ≤ rexp (↑(tq_B 1) * ↑(tq_C 1) * (fe (⋯.pair.m beta_val p (2 * ((j + 1) * tq_k))) + ↑tq_k * tq_eta))
  rw [mul_add]
  --> ⊢ … ≤ rexp (↑(tq_B 1) * ↑(tq_C 1) * … + ↑(tq_B 1) * ↑(tq_C 1) * (↑tq_k * tq_eta))
  have R := isRP_mom2 (h.use0.pair.t p) (h.use0.pair.t p) h.hβ (2 * ((j + 1) * tq_k))
  --> R : IsRP (mom2 beta_val (⋯.pair.t p) (⋯.pair.t p) (2 * ((j + 1) * tq_k)))
  exact R.le_fe_add (lo _ p hp) (by omega) (by omega) small fun m hm =>
    ⟨R.thin (lo _ p hp) (Nat.mul_pos m.succ_pos (by omega)) h.F.thin1 (pure hp (up p hp j hj m hm).1),
      R.thin' (lo _ p hp) (Nat.mul_pos m.succ_pos (by omega)) h.F.thin0 (pure hp (up p hp j hj m hm).2)⟩

theorem grows : Grows (t (tq_J tq_q)) (φ.avg tq_F) := by
  have B := (h.use0 tq_q (Nat.mod_lt _ two_pos)).1
  --> B : Bounds2 (t (tq_j (tq_r 0) tq_q)) φ (tq_j (tq_r 0) tq_q)
  have n := B.fine three_pos h.F.fine.2.1
  --> n : mom2 beta_val (t (tq_j (tq_r 0) tq_q)) (t (tq_j (tq_r 0) tq_q)) 0 (tq_topb + 9999) (tq_topc + 9999) ≤ rexp (↑(tq_topb + 9999) * ↑(tq_topc + 9999) * φ.avg (t2_Up (tq_j (tq_r 0) tq_q) 0 (tq_topb + 9999)))
  refine h.step n ?_
  --> ⊢ Rate (mom2 beta_val (t (tq_J tq_q)) (t (tq_J tq_q)) 2) (φ.avg (t2_Up (tq_j (tq_r 0) tq_q) 0 (tq_topb + 9999)) + φ.avg tq_F)
  unfold tq_F
  --> ⊢ Rate … (… + φ.avg fun n => have j := tq_J tq_q; if tq_two * t2_two j = 0 then 2 * (t2_Lo (3 * j + 1) n - t2_Up j 0 (tq_topb + 9999) n) else t2_Lo (3 * j + 2) n - t2_Up j 0 (tq_topb + 9999) n)
  by_cases e : tq_two * t2_two (tq_J tq_q) = 0 <;> simp only [e, φ.lin, reduceIte]
  --> e : tq_two * t2_two (tq_J tq_q) = 0
  --> ⊢ Rate … (… + 2 * (φ.avg (t2_Lo (3 * tq_J tq_q + 1)) - φ.avg (t2_Up (tq_J tq_q) 0 (tq_topb + 9999))))
  exacts [h.square n (B.lo1 · · · · |>.2), by simpa only [tq_J, add_sub_cancel] using! (B.lo2 (right_ne_zero_of_mul e) · · · · |>.2)]

theorem near0 (k) (hk : k < 3) : h.use0.pair.Near beta_val k (tq_B 0) (tq_C 0) (tq_e (tq_r 0)) := by
  obtain ⟨eps, e0, -⟩ := h.F.rows _ (h.r_lt 0)
  --> eps : ∀ k < 3, tq_eps (tq_j (tq_r 0) 0) (tq_j (tq_r 0) 1) tq_topb tq_topc (rexp (↑tq_topb * ↑tq_topc * cl_top)) k (tq_b (tq_r 0)) (tq_c (tq_r 0)) ≤ tq_e (tq_r 0)
  --> e0 : tq_e (tq_r 0) ≤ 1
  have := And.intro h.F.lap h.sizes
  --> this : (1 ≤ tq_lapb ∧ 1 ≤ tq_lapc ∧ t2_bmin ≤ tq_lapb ∧ t2_cmin ≤ tq_lapc ∧ tq_lapb ≤ tq_topb ∧ tq_lapc ≤ tq_topc ∧ cl_topb ≤ tq_topb ∧ cl_topc ≤ tq_topc) ∧ (1 ≤ tq_lapb ∧ tq_lapb ≤ tq_topb ∧ tq_topb ≤ tq_B 2 ∧ tq_B 2 ≤ tq_B 0 ∧ tq_B 2 ≤ tq_B 1) ∧ 1 ≤ tq_lapc ∧ tq_lapc ≤ tq_topc ∧ tq_topc ≤ tq_C 2 ∧ tq_C 2 ≤ tq_C 0 ∧ tq_C 2 ≤ tq_C 1
  exact h.near (b := tq_B 0) (c := tq_C 0) _ (h.rad (by omega) (by omega)) (eps k hk) e0 (by omega)

theorem diag (hi : i < tq_rows) (hp : p < 2) : gt_j (tq_j i p) 0 = tq_j i p ∧ gt_j (tq_j i p) 1 = tq_j i p :=
  (one_ne_zero.ite_eq_left_iff.1 (h.F.trial i hi p hp).2.1).imp_right (·.1)

theorem family : ∃ (u : _) (m : ℕ → ℕ → ℝ), (∀ k < 3, Nearly u (eig (T2 beta_val (tq_B 0) (tq_C 0)) · ^ k) (tq_e (tq_r 0)) (m k)) ∧
    ∀ k, m k tq_q = mom2 beta_val (t (tq_J tq_q)) (t (tq_J tq_q)) k (tq_B 0) (tq_C 0) ∧
      m k (1 - tq_q) = ∑ i ∈ range tq_n, tq_W i * mom2 beta_val (t (gt_j (tq_pair i) 0)) (t (gt_j (tq_pair i) 1)) k (tq_B 0) (tq_C 0) := by
  obtain q | q : tq_q = 0 ∨ tq_q = 1 := Nat.mod_two_eq_zero_or_one _
  · exact ⟨_, fun k p => h.use0.pair.m beta_val p k (tq_B 0) (tq_C 0), fun k hk => ⟨(h.near0 k hk).lo, (h.near0 k hk).up⟩, fun k =>
      ⟨rfl, by simp [tq_n, tq_pair, q, tq_W, tq_J, h.diag (h.r_lt 0), Pair2.m, Use.pair]⟩⟩
  have H := h.F.parts.resolve_left (by omega)
  --> H : ∀ v < 2, tq_part v < tq_rows ∧ tq_j (tq_part v) 1 = tq_J 1 ∧ gt_j tq_mix v = tq_j (tq_part v) 0 ∧ ∀ k < 3, tq_eps (tq_j (tq_part v) 0) (tq_j (tq_part v) 1) tq_topb tq_topc (rexp (↑tq_topb * ↑tq_topc * cl_top)) k (tq_B 0) (tq_C 0) ≤ tq_e (tq_r 0) / 2
  have := And.intro h.F.lap h.sizes
  --> this : (1 ≤ tq_lapb ∧ 1 ≤ tq_lapc ∧ t2_bmin ≤ tq_lapb ∧ t2_cmin ≤ tq_lapc ∧ tq_lapb ≤ tq_topb ∧ tq_lapc ≤ tq_topc ∧ cl_topb ≤ tq_topb ∧ cl_topc ≤ tq_topc) ∧ (1 ≤ tq_lapb ∧ tq_lapb ≤ tq_topb ∧ tq_topb ≤ tq_B 2 ∧ tq_B 2 ≤ tq_B 0 ∧ tq_B 2 ≤ tq_B 1) ∧ 1 ≤ tq_lapc ∧ tq_lapc ≤ tq_topc ∧ tq_topc ≤ tq_C 2 ∧ tq_C 2 ≤ tq_C 0 ∧ tq_C 2 ≤ tq_C 1
  have N (v hv k hk) := h.near (b' := tq_B 0) (c' := tq_C 0) (h.use (H v hv).1 fun _ _ => h.row) (h.rad (by omega) (by omega)) ((H v hv).2.2.2 k hk)
    (by linarith [h.F.fine.1]) (by omega)
  --> N : ∀ (v : ℕ) (hv : v < 2), ∀ k < 3, ⋯.pair.Near beta_val k (tq_B 0) (tq_C 0) (tq_e (tq_r 0) / 2)
  obtain ⟨a, a1, a2, -⟩ := H 0 two_pos
  --> a : tq_part 0 < tq_rows;  a1 : tq_j (tq_part 0) 1 = tq_J 1;  a2 : gt_j tq_mix 0 = tq_j (tq_part 0) 0
  obtain ⟨b, b1, b2, -⟩ := H 1 one_lt_two
  --> b : tq_part 1 < tq_rows;  b1 : tq_j (tq_part 1) 1 = tq_J 1;  b2 : gt_j tq_mix 1 = tq_j (tq_part 1) 0
  exact ⟨_, _, fun k hk => (N 0 two_pos k hk).mix (N 1 one_lt_two k hk) (congrArg t (b1.trans a1.symm)) h.hβ (exp_nonneg tq_w), by
    simp [tq_n, tq_pair, q, tq_W, sum_range_succ, h.diag a, h.diag b, a1, a2, b2, Pair2.m, Use.pair]⟩

theorem top : ∃ X : ℕ → ℝ, Top (lam beta_val (tq_B 0) (tq_C 0)) (tq_T (tq_r 0) ^ 2) (fun j => X (ph j) ^ 2) ∧
    X (1 - tq_q) = exp (tq_A * (φ.avg tq_F / 2 - 2 * tq_gap)) ∧ X tq_q = tq_top (tq_r 0) tq_q := by
  obtain ⟨e1, -, fine⟩ := h.F.fine
  --> e1 : tq_e (tq_r 0) < 1
  --> fine : ∀ m < tq_n, tq_pair m < t2_trials ∧ c2_rads (tq_pair m) ≤ c2_rads (tq_J 0) ∧ c2_has (3 * tq_pair m + 1) ≠ 0 ∧ ∀ k < 2, t2_fine (tq_pair m) (2 * k) (tq_B 0) (tq_C 0) = 1
  have e0 := (h.near0 0 three_pos).nonneg
  --> e0 : 0 ≤ tq_e (tq_r 0)
  have := And.intro h.F.lap h.sizes
  --> this : (1 ≤ tq_lapb ∧ 1 ≤ tq_lapc ∧ t2_bmin ≤ tq_lapb ∧ t2_cmin ≤ tq_lapc ∧ tq_lapb ≤ tq_topb ∧ tq_lapc ≤ tq_topc ∧ cl_topb ≤ tq_topb ∧ cl_topc ≤ tq_topc) ∧ (1 ≤ tq_lapb ∧ tq_lapb ≤ tq_topb ∧ tq_topb ≤ tq_B 2 ∧ tq_B 2 ≤ tq_B 0 ∧ tq_B 2 ≤ tq_B 1) ∧ 1 ≤ tq_lapc ∧ tq_lapc ≤ tq_topc ∧ tq_topc ≤ tq_C 2 ∧ tq_C 2 ≤ tq_C 0 ∧ tq_C 2 ≤ tq_C 1
  rw [← sub_pos] at e1
  --> e1 : 0 < 1 - tq_e (tq_r 0)
  obtain ⟨u, m, near, hm⟩ := h.family
  --> u : Idx → Plane (tq_B 0) (tq_C 0) → ℝ;  m : ℕ → ℕ → ℝ
  --> near : ∀ k < 3, Nearly u (fun x => eig (T2 beta_val (tq_B 0) (tq_C 0)) x ^ k) (tq_e (tq_r 0)) (m k)
  --> hm : ∀ (k : ℕ), m k tq_q = mom2 beta_val (t (tq_J tq_q)) (t (tq_J tq_q)) k (tq_B 0) (tq_C 0) ∧ m k (1 - tq_q) = ∑ i ∈ range tq_n, tq_W i * mom2 beta_val (t (gt_j (tq_pair i) 0)) (t (gt_j (tq_pair i) 1)) k (tq_B 0) (tq_C 0)
  have F (i) (hi : i < tq_n) := (h.known (h.r_lt 0) (fun _ _ => h.row) two_pos (fine i hi).1 (fine i hi).2.1).1
  --> F : ∀ i < tq_n, Fine (t (gt_j (tq_pair i) 0)) (t (gt_j (tq_pair i) 1)) φ (tq_pair i)
  have W0 (i) : 0 < tq_W i := by unfold tq_W; /-> ⊢ 0 < if i = 0 then 1 else if i = 1 then rexp tq_w ^ 2 else 2 * rexp tq_w -/ positivity
  have P0 (i) : 0 < tq_P i := mul_pos (W0 i) (exp_pos _)
  have ne : (range tq_n).Nonempty := by simp [tq_n]
  have PP : 0 < tq_PP := sum_pos (fun _ _ => P0 _) ne
  let U k := ∑ i ∈ range tq_n, tq_W i * exp (tq_A * φ.avg (t2_Up (tq_pair i) k (tq_B 0)))
  let L := exp (φ.avg tq_l) * tq_PP
  have up (k) (hk : k < 2) : m (2 * k) (1 - tq_q) ≤ U (2 * k) := (hm _).2.trans_le <| sum_le_sum fun i hi =>
    mul_le_mul_of_nonneg_left ((F i (mem_range.1 hi)).up (by omega) ((fine i (mem_range.1 hi)).2.2.2 k hk)) (W0 i).le
  have low : L ≤ m 1 (1 - tq_q) := by
    rw [(hm _).2, ← le_div_iff₀ PP, sum_div, show φ.avg tq_l = _ from avg_sum ..]
    --> ⊢ rexp (∑ i ∈ range tq_n, φ.avg fun x => tq_P i / tq_PP * (tq_A * (t2_Lo (3 * tq_pair i + 1) x - t2_Lo (3 * tq_pair i + 1) 0))) ≤ ∑ i ∈ range tq_n, tq_W i * mom2 beta_val (t (gt_j (tq_pair i) 0)) (t (gt_j (tq_pair i) 1)) 1 (tq_B 0) (tq_C 0) / tq_PP
    simp only [φ.lin]
    --> ⊢ rexp (∑ x ∈ range tq_n, tq_P x / tq_PP * (tq_A * (φ.avg (t2_Lo (3 * tq_pair x + 1)) - t2_Lo (3 * tq_pair x + 1) 0))) ≤ …
    refine (convexOn_exp.map_sum_le (fun i _ => (div_pos (P0 i) PP).le) (by rw [← sum_div]; exact div_self PP.ne') fun _ _ => trivial).trans (sum_le_sum fun i hi => ?_)
    --> i : ℕ;  hi : i ∈ range tq_n
    --> ⊢ (tq_P i / tq_PP) • rexp (tq_A * (φ.avg (t2_Lo (3 * tq_pair i + 1)) - t2_Lo (3 * tq_pair i + 1) 0)) ≤ …
    have W0 := W0 i
    --> W0 : 0 < tq_W i
    grw [← (F i (mem_range.1 hi)).lo (fine i (mem_range.1 hi)).2.2.1 (by omega) (by omega), smul_eq_mul, tq_P, mul_sub, exp_sub, ← tq_A]
    --> ⊢ tq_W i * rexp (tq_A * t2_Lo (3 * tq_pair i + 1) 0) / tq_PP * (rexp (tq_A * φ.avg (t2_Lo (3 * tq_pair i + 1))) / rexp (tq_A * t2_Lo (3 * tq_pair i + 1) 0)) ≤ tq_W i * rexp (tq_A * φ.avg (t2_Lo (3 * tq_pair i + 1))) / tq_PP
    exact le_of_eq (by field_simp)
  have D (k) : Lift.Geo φ ((1 + tq_e (tq_r 0)) * U k / ((1 - tq_e (tq_r 0)) * L)) (tq_D k) := by
    rw [mul_div_mul_comm, ← div_div, sum_div]
    --> ⊢ Lift.Geo φ ((1 + tq_e (tq_r 0)) / (1 - tq_e (tq_r 0)) * ((∑ i ∈ range tq_n, tq_W i * rexp (tq_A * φ.avg (t2_Up (tq_pair i) k (tq_B 0))) / rexp (φ.avg tq_l)) / tq_PP)) (tq_D k)
    simp only [mul_div_assoc, ← exp_sub]
    --> ⊢ Lift.Geo φ (… * ((∑ x ∈ range tq_n, tq_W x * rexp (tq_A * φ.avg (t2_Up (tq_pair x) k (tq_B 0)) - φ.avg tq_l)) / tq_PP)) (tq_D k)
    exact .mul .const (.div (geo_sum ne fun i => .mul (.const (W0 i)) (.of_le (by simp only [φ.lin, le_rfl]))) PP)
  obtain ⟨a, b, c⟩ := (D 0).temple (c := tq_T (tq_r 0)) (D 2) (exp_pos _) fun n hn => one_ne_zero.ite_eq_left_iff.1 (h.F.temple n hn).2
  --> a : tq_T (tq_r 0) ≤ rexp (φ.avg fun n => tq_A * (tq_F n / 2 - 2 * tq_gap))
  --> b : tq_T (tq_r 0) * ((1 + tq_e (tq_r 0)) * U 0 / ((1 - tq_e (tq_r 0)) * L)) ≤ 1
  --> c : (1 + tq_e (tq_r 0)) * U 2 / ((1 - tq_e (tq_r 0)) * L) + tq_T (tq_r 0) * rexp (φ.avg fun n => tq_A * (tq_F n / 2 - 2 * tq_gap)) * ((1 + tq_e (tq_r 0)) * U 0 / ((1 - tq_e (tq_r 0)) * L)) < tq_T (tq_r 0) + rexp (φ.avg fun n => tq_A * (tq_F n / 2 - 2 * tq_gap))
  simp only [φ.lin] at a c
  --> a : tq_T (tq_r 0) ≤ rexp (tq_A * (φ.avg tq_F / 2 - 2 * tq_gap))
  --> c : … + tq_T (tq_r 0) * rexp (tq_A * (φ.avg tq_F / 2 - 2 * tq_gap)) * … < tq_T (tq_r 0) + rexp (tq_A * (φ.avg tq_F / 2 - 2 * tq_gap))
  let w (f : ℕ → ℝ) x p := if p = 1 - tq_q then x else f p
  refine ⟨w (tq_top (tq_r 0)) _, Pair2.temple (U := w (fun p => tq_U (tq_J p) 0 (tq_B 0) (tq_C 0)) (U 0)) (L := w (fun p => tq_L (tq_J p) 1 (tq_B 0) (tq_C 0)) L)
    (V := w (fun p => tq_U (tq_J p) 2 (tq_B 0) (tq_C 0)) (U 2)) near e0 e1.le (h.row (h.r_lt 0)).top.gap (exp_nonneg _) fun p hp => ?_, if_pos rfl, if_neg (by omega)⟩
  --> p : ℕ;  hp : p < 2  ⊢ (long)
  have B := (h.use0 p hp).1
  --> B : Bounds2 (t (tq_j (tq_r 0) p)) φ (tq_j (tq_r 0) p)  ⊢ (long)
  have lo := B.lo1 (tq_B 0) (tq_C 0) (by omega) (by omega)
  --> lo : rexp (↑(tq_B 0) * ↑(tq_C 0) * t2_lo (tq_j (tq_r 0) p) 1) ≤ mom2 beta_val (t (tq_j (tq_r 0) p)) (t (tq_j (tq_r 0) p)) 1 (tq_B 0) (tq_C 0) ∧ rexp (↑(tq_B 0) * ↑(tq_C 0) * φ.avg (t2_Lo (3 * tq_j (tq_r 0) p + 1))) ≤ mom2 beta_val (t (tq_j (tq_r 0) p)) (t (tq_j (tq_r 0) p)) 1 (tq_B 0) (tq_C 0)
  --> ⊢ (long)
  unfold w; split_ifs with e
  --> e : p = 1 - tq_q
  --> ⊢ m 0 p ≤ U 0 ∧ L ≤ m 1 p ∧ m 2 p ≤ U 2 ∧ tq_T (tq_r 0) ≤ … ∧ tq_T (tq_r 0) * ((1 + tq_e (tq_r 0)) * U 0) ≤ (1 - tq_e (tq_r 0)) * L ∧ (1 + tq_e (tq_r 0)) * U 2 - tq_T (tq_r 0) * ((1 - tq_e (tq_r 0)) * L) < rexp (tq_A * (φ.avg tq_F / 2 - 2 * tq_gap)) * ((1 - tq_e (tq_r 0)) * L - tq_T (tq_r 0) * ((1 + tq_e (tq_r 0)) * U 0))
  · subst e
    --> hp : 1 - tq_q < 2;  B : Bounds2 (t (tq_j (tq_r 0) (1 - tq_q))) φ (tq_j (tq_r 0) (1 - tq_q))
    --> lo : rexp (↑(tq_B 0) * ↑(tq_C 0) * t2_lo (tq_j (tq_r 0) (1 - tq_q)) 1) ≤ mom2 beta_val (t (tq_j (tq_r 0) (1 - tq_q))) (t (tq_j (tq_r 0) (1 - tq_q))) 1 (tq_B 0) (tq_C 0) ∧ rexp (↑(tq_B 0) * ↑(tq_C 0) * φ.avg (t2_Lo (3 * tq_j (tq_r 0) (1 - tq_q) + 1))) ≤ mom2 beta_val (t (tq_j (tq_r 0) (1 - tq_q))) (t (tq_j (tq_r 0) (1 - tq_q))) 1 (tq_B 0) (tq_C 0)
    --> ⊢ m 0 (1 - tq_q) ≤ U 0 ∧ L ≤ m 1 (1 - tq_q) ∧ m 2 (1 - tq_q) ≤ U 2 ∧ …
    have p : 0 < (1 - tq_e (tq_r 0)) * L := by positivity
    simp only [← mul_div_assoc, ← add_div, div_le_one p, div_lt_iff₀ p] at b c
    --> b : tq_T (tq_r 0) * ((1 + tq_e (tq_r 0)) * U 0) ≤ (1 - tq_e (tq_r 0)) * L
    --> c : (1 + tq_e (tq_r 0)) * U 2 + … * ((1 + tq_e (tq_r 0)) * U 0) < (tq_T (tq_r 0) + …) * ((1 - tq_e (tq_r 0)) * L)
    exact ⟨up 0 two_pos, low, up 1 one_lt_two, a, b, by linarith only [c]⟩
  --> e : ¬p = 1 - tq_q  ⊢ (long)
  obtain rfl : p = tq_q := by unfold tq_q at *; /-> hm : ∀ (k : ℕ), m k (beta_num % 2) = mom2 beta_val (t (tq_J (beta_num % 2))) (t (tq_J (beta_num % 2))) k (tq_B 0) (tq_C 0) ∧ m k (1 - beta_num % 2) = …;  up : ∀ k < 2, m (2 * k) (1 - beta_num % 2) ≤ U (2 * k);  low : L ≤ m 1 (1 - beta_num % 2);  e : ¬p = 1 - beta_num % 2  ⊢ p = beta_num % 2 -/ omega
  simp only [hm]
  exact ⟨B.up0 _ _ (by omega) (by omega), lo.1, by apply B.up2 <;> omega, (h.F.rows _ (h.r_lt 0)).2.2.2.2.1 _ hp⟩

theorem phase : (beta_num % 2 = 0 → Lower beta_val) ∧ (beta_num % 2 = 1 → Upper beta_val) := by
  have G := h.good
  --> G : ⋯.pair.Good beta_val tq_k (tq_B 1) (tq_C 1) tq_eta
  have := h.sizes
  --> this : (1 ≤ tq_lapb ∧ tq_lapb ≤ tq_topb ∧ tq_topb ≤ tq_B 2 ∧ tq_B 2 ≤ tq_B 0 ∧ tq_B 2 ≤ tq_B 1) ∧ 1 ≤ tq_lapc ∧ tq_lapc ≤ tq_topc ∧ tq_topc ≤ tq_C 2 ∧ tq_C 2 ≤ tq_C 0 ∧ tq_C 2 ≤ tq_C 1
  have hi := h.use0
  --> hi : Use t φ (tq_r 0)
  have hq : tq_q < 2 := Nat.mod_lt _ two_pos
  have k1 := G.k1
  --> k1 : 1 ≤ tq_k
  have η0 := G.pos
  --> η0 : 0 < tq_eta
  have hf {f} (g : Grows (t (tq_J tq_q)) f) : f ≤ hi.pair.phi beta_val tq_k tq_q := by
    have := Rate.le_fe (Z := hi.pair.m beta_val tq_q _) (g (G.rate _ hq tq_k) tq_k)
    --> this : fe (⋯.pair.m beta_val tq_q (2 * tq_k)) + ↑tq_k * f ≤ fe (hi.pair.m beta_val tq_q (2 * (tq_k + tq_k)))
    rwa [G.fe_eq, add_le_add_iff_left, mul_le_mul_iff_right₀ (by positivity)] at this
  obtain ⟨hk, hn, hr, hη, hg⟩ := h.F.huge
  --> hk : tq_k ≤ tq_N;  hn : tq_B 1 ≤ tq_N;  hr : tq_N % tq_C 1 = 0;  hη : ↑tq_N ^ 3 * tq_eta ≤ 1e-17
  --> hg : 7e-3 ≤ ↑tq_N ^ 3 * tq_gap
  have pos := pos_of_mul_pos_right (lt_of_lt_of_le (by norm_num) hg) (by positivity)
  --> pos : 0 < tq_gap
  obtain ⟨e1, e2, e3, ρ0, ρ, tail⟩ := h.F.leak
  --> e1 : tq_far tq_k 0 ≤ tq_leak;  e2 : tq_far (tq_k + tq_k) 0 ≤ tq_leak;  e3 : tq_leak ≤ 1
  --> ρ0 : 0 ≤ tq_over;  ρ : ∀ n < c2_n, 2 * tq_X (tq_r 0) tq_q - tq_over ≤ tq_F n
  --> tail : (tq_T (tq_r 0) ^ 2) ^ tq_k ≤ tq_leak * (tq_top (tq_r 0) tq_q ^ 2) ^ tq_k
  obtain ⟨X, top, e, e'⟩ := h.top
  --> X : ℕ → ℝ;  top : Top (lam beta_val (tq_B 0) (tq_C 0)) (tq_T (tq_r 0) ^ 2) fun j => X (ph j) ^ 2
  --> e : X (1 - tq_q) = rexp (tq_A * (φ.avg tq_F / 2 - 2 * tq_gap));  e' : X tq_q = tq_top (tq_r 0) tq_q
  have A0 : 0 < tq_A := mul_pos (Nat.cast_pos.2 (by omega)) (Nat.cast_pos.2 (by omega))
  have F := hf h.grows
  --> F : φ.avg tq_F ≤ hi.pair.phi beta_val tq_k tq_q
  have N := h.near (b' := tq_B 0) (c' := tq_C 0) hi h.rad2 e1 e3 (by omega)
  --> N : hi.pair.Near beta_val (2 * tq_k) (tq_B 0) (tq_C 0) tq_leak
  have ε0 := N.nonneg
  --> ε0 : 0 ≤ tq_leak
  have R : tq_top (tq_r 0) tq_q ^ 2 ≤ exp (tq_A * (φ.avg tq_F + tq_over)) := by
    grw [tq_top, show (tq_b _ * tq_c _ : ℝ) = tq_A from rfl, ← φ.ge ρ, sq, ← exp_add, sub_add_cancel, two_mul, mul_add]
  obtain ⟨i, ei⟩ : ∃ i, ph i = 1 - tq_q := by interval_cases tq_q; exacts [⟨some 0, rfl⟩, ⟨none, rfl⟩]
  obtain ⟨p, hp, high⟩ := Pair2.high (R := exp (tq_A * (φ.avg tq_F + tq_over))) top N (h.near hi h.rad2 e2 e3 (by omega)) h.hβ (sq_nonneg _) (fun i => by
    --> ei : ph i✝ = 1 - tq_q  ⊢ X (ph i) ^ 2 ≤ rexp (tq_A * (φ.avg tq_F + tq_over))
    obtain k | k : ph i = tq_q ∨ ph i = 1 - tq_q := by have := ph_lt i; /-> this : ph i < 2 -/ omega
    · rwa [k, e']
    rw [k, e, sq, ← exp_add, ← mul_add]; gcongr exp (_ * ?_); linarith) (by grw [tail, R]) i tq_d
  --> p : ℕ;  hp : p < 2
  --> high : hi.pair.m beta_val p (2 * (tq_k * (tq_d + 2))) (tq_B 0) (tq_C 0) ≤ (((X (ph i) ^ 2) ^ tq_k) ^ (tq_d + 2) + 3 * tq_leak * (↑tq_d + 2) * (rexp (tq_A * (φ.avg tq_F + tq_over)) ^ tq_k) ^ (tq_d + 2)) * hi.pair.m beta_val p 0 (tq_B 0) (tq_C 0)
  have sep := G.sep (b := tq_B 0) (c := tq_C 0) (d := tq_k * tq_d) (X := φ.avg tq_F - tq_gap) (by omega) (by omega) (h.lo hi (by omega)) hq hp (by
    --> ⊢ ⋯.pair.m beta_val p (2 * (tq_k + tq_k + tq_k * tq_d)) (tq_B 0) (tq_C 0) < rexp (↑(tq_B 0) * ↑(tq_C 0) * (tq_lo (tq_j (tq_r 0) p) (2 * (tq_k + tq_k)) + ↑(tq_k * tq_d) * (φ.avg tq_F - tq_gap - tq_eta)))
    have le (x) : (exp (tq_A * (φ.avg tq_F + x)) ^ tq_k) ^ (tq_d + 2) ≤ tq_high x * exp (tq_A * tq_k * tq_d * φ.avg tq_F) := by
      simp only [tq_high, ← exp_nat_mul, ← exp_add, exp_le_exp, Nat.cast_add, Nat.cast_ofNat]
      --> ⊢ (↑tq_d + 2) * (↑tq_k * (tq_A * (φ.avg tq_F + x))) ≤ tq_A * ↑tq_k * (2 * tq_M + (↑tq_d + 2) * x) + tq_A * ↑tq_k * ↑tq_d * φ.avg tq_F
      linear_combination 2 * tq_k * tq_A * φ.le (h.F.temple · · |>.1)
    refine ((mul_lt_mul_of_pos_right (h.F.sep p hp) (exp_pos (tq_A * tq_k * tq_d * φ.avg tq_F))).trans_le' ?_).trans_eq ?_
    --> ⊢ … ≤ (tq_high (-4 * tq_gap) + 3 * tq_leak * (↑tq_d + 2) * tq_high tq_over) * tq_U (tq_J p) 0 (tq_B 0) (tq_C 0) * rexp (tq_A * ↑tq_k * ↑tq_d * φ.avg tq_F)
    · have e : X (ph i) ^ 2 = exp (tq_A * (φ.avg tq_F + -4 * tq_gap)) := by rw [ei, e, sq, ← exp_add]; /-> ⊢ rexp (tq_A * (φ.avg tq_F / 2 - 2 * tq_gap) + tq_A * (φ.avg tq_F / 2 - 2 * tq_gap)) = … -/ ring_nf
      have U0 : 0 ≤ tq_U (tq_j (tq_r 0) p) 0 (tq_B 0) (tq_C 0) := exp_nonneg _
      grw [show tq_k + tq_k + tq_k * tq_d = tq_k * (tq_d + 2) by ring, high, e, h.up hi (by omega) p hp, le, le, tq_J]
      --> ⊢ (tq_high (-4 * tq_gap) * … + 3 * tq_leak * (↑tq_d + 2) * (tq_high tq_over * rexp (tq_A * ↑tq_k * ↑tq_d * φ.avg tq_F))) * tq_U (tq_j (tq_r 0) p) 0 (tq_B 0) (tq_C 0) ≤ (tq_high (-4 * tq_gap) + 3 * tq_leak * (↑tq_d + 2) * tq_high tq_over) * tq_U (tq_j (tq_r 0) p) 0 (tq_B 0) (tq_C 0) * rexp (tq_A * ↑tq_k * ↑tq_d * φ.avg tq_F)
      exact le_of_eq (by ring)
    --> ⊢ rexp (tq_A * (tq_lo (tq_J p) (2 * (tq_k + tq_k)) - ↑tq_k * (↑tq_d * (tq_gap + tq_eta)))) * rexp (tq_A * ↑tq_k * ↑tq_d * φ.avg tq_F) = …
    rw [← exp_add, tq_A, tq_J, Nat.cast_mul]; congr 1; ring) (by linarith)
  --> sep : ⋯.pair.phi beta_val tq_k (1 - tq_q) ≤ φ.avg tq_F - tq_gap
  have hY (p) (hp : p < 2) : hi.pair.phi beta_val tq_k p ≤ hi.pair.phi beta_val tq_k tq_q := by
    obtain rfl | rfl : p = tq_q ∨ p = 1 - tq_q := by omega
    --> ⊢ hi.pair.phi beta_val tq_k tq_q ≤ hi.pair.phi beta_val tq_k tq_q
    all_goals linarith
  obtain ⟨top, Z⟩ := h.row (h.r_lt 1)
  --> top : Top (lam beta_val (tq_b (tq_r 1)) (tq_c (tq_r 1))) (tq_T (tq_r 1) ^ 2) fun j => tq_top (tq_r 1) (ph j) ^ 2
  --> Z : ∀ (a : ℕ), tq_len (tq_r 1) ≤ a → Zrot beta_val a (tq_b (tq_r 1)) (tq_c (tq_r 1)) ≤ tq_Z (tq_r 1) a
  obtain ⟨tail, e0, ha, rest⟩ := h.F.fit
  --> tail : ∀ p < 2, (tq_T (tq_r 1) ^ 2) ^ tq_k * (2 * tq_U (tq_J p) 0 (tq_B 1) (tq_C 1)) ≤ tq_tau * tq_L (tq_J p) (2 * tq_k) (tq_B 1) (tq_C 1)
  --> e0 : tq_far 0 1 ≤ 1;  ha : tq_len (tq_r 1) ≤ tq_k
  --> rest : (tq_T (tq_r 1) ^ 2) ^ (tq_k - tq_len (tq_r 1)) * tq_Z (tq_r 1) (tq_len (tq_r 1)) ≤ tq_tau * rexp (↑(tq_B 1) * ↑(tq_C 1) * tq_f (tq_J tq_q)) ^ tq_k
  refine G.phase (q := tq_q) hq (h.v1.beta.range.2.trans (by norm_num)) hk hn (Nat.dvd_of_mod_eq_zero hr) hY
    (G.fit top.gap (sq_nonneg _) (h.near hi h.rad2 e0 le_rfl (by omega)) (fun p hp => ?_) ha ?_ hY) hη (hg.trans (by gcongr; /-> ⊢ tq_gap ≤ ⋯.pair.phi beta_val tq_k tq_q - ⋯.pair.phi beta_val tq_k (1 - tq_q) -/ linarith))
  --> hp✝ : p✝ < 2
  --> high : hi.pair.m beta_val p✝ (2 * (tq_k * (tq_d + 2))) (tq_B 0) (tq_C 0) ≤ … * hi.pair.m beta_val p✝ 0 (tq_B 0) (tq_C 0)
  --> ⊢ (tq_T (tq_r 1) ^ 2) ^ tq_k * ((1 + 1) * ⋯.pair.m beta_val p (2 * 0) (tq_B 1) (tq_C 1)) ≤ ↑(tq_B 1) * ↑(tq_C 1) * (↑tq_k * tq_eta) * ⋯.pair.m beta_val p (2 * tq_k) (tq_B 1) (tq_C 1)
  · grw [h.up hi (by omega) p hp, ← h.lo hi (by omega) p hp _ _ G.n1 G.r1, one_add_one_eq_two]
    --> ⊢ (tq_T (tq_r 1) ^ 2) ^ tq_k * (2 * tq_U (tq_j (tq_r 0) p) 0 (tq_B 1) (tq_C 1)) ≤ … * rexp (↑(tq_B 1) * ↑(tq_C 1) * tq_lo (tq_j (tq_r 0) p) (2 * tq_k))
    exact tail p hp
  --> ⊢ (tq_T (tq_r 1) ^ 2) ^ (tq_k - tq_len (tq_r 1)) * Zrot beta_val (tq_len (tq_r 1)) (tq_B 1) (tq_C 1) ≤ ↑(tq_B 1) * ↑(tq_C 1) * (↑tq_k * tq_eta) * rexp (↑(tq_B 1) * ↑(tq_C 1) * ⋯.pair.phi beta_val tq_k tq_q) ^ tq_k
  · grw [← hf (h.step (h.normLe (hi _ hq).1) (h.rate2 (hi _ hq).1))]
    --> ⊢ … ≤ … * rexp (↑(tq_B 1) * ↑(tq_C 1) * tq_f (tq_j (tq_r 0) tq_q)) ^ tq_k
    exact (mul_le_mul_of_nonneg_left (Z _ le_rfl) (by positivity)).trans rest

end Input2
end Potts.Three
end

section -- Two2.Spec
/-! The top term of a power sum; Temple at levels 1 and 2 (owner: helper5). -/
namespace Potts.Two2
noncomputable section
open Matrix Finset Numerics

variable {S S' : Type} {Z z : ℕ → ℝ} {L θ x lo r : ℝ} {I : Finset S} {l : S → ℝ} {b c n : ℕ} {up : Prop} {φ : Lift.Share c2_n}

structure Split (Z : ℕ → ℝ) (L : ℝ) (I : Finset S) (l : S → ℝ) : Prop where
  top : 0 ≤ L
  pos : ∀ j, 0 ≤ l j
  le : ∀ j, l j ≤ L
  eq : ∀ b, 1 ≤ b → Z b = L ^ b + ∑ j ∈ I, l j ^ b

namespace Split
variable (h : Split Z L I l)
include h

theorem rest (b : ℕ) : 0 ≤ ∑ j ∈ I, l j ^ b := sum_nonneg fun _ _ => pow_nonneg (h.pos _) _

theorem single {j} (hj : j ∈ I) (b : ℕ) : l j ^ b ≤ ∑ j ∈ I, l j ^ b := single_le_sum (fun j _ => pow_nonneg (h.pos j) b) hj

theorem rest_le (hθ : ∀ j ∈ I, l j ≤ θ) (b : ℕ) : ∑ j ∈ I, l j ^ b ≤ #I * θ ^ b :=
  (sum_le_sum fun j hj => pow_le_pow_left₀ (h.pos j) (hθ j hj) b).trans (by simp)

theorem le_card (hb : 1 ≤ b) : Z b ≤ (1 + #I) * L ^ b := by
  linarith [h.eq b hb, h.rest_le (fun j _ => h.le j) b]

theorem pow_le (hb : 1 ≤ b) : L ^ b ≤ Z b := by linarith [h.eq b hb, h.rest b]

theorem le_top (H : ∀ b, 1 ≤ b → lo ^ b ≤ Z b) : lo ≤ L :=
  le_of_pow_le_mul_pow h.top 1 fun b hb => (H b hb).trans (h.le_card hb)

theorem gapZ (hθ : 0 ≤ θ) : GapZ Z θ ↔ ∀ j ∈ I, l j ≤ θ := by
  have hL := h.top
  --> hL : 0 ≤ L
  have e (b) (hb : 1 ≤ b) := h.eq (2 * b) (by omega)
  --> e : ∀ (b : ℕ), 1 ≤ b → Z (2 * b) = L ^ (2 * b) + ∑ j ∈ I, l j ^ (2 * b)
  simp only [pow_mul'] at e
  --> e : ∀ (b : ℕ), 1 ≤ b → Z (2 * b) = (L ^ b) ^ 2 + ∑ x ∈ I, (l x ^ b) ^ 2
  refine ⟨fun ⟨C, H⟩ j hj => ?_, fun H => ⟨2 * #I, fun b hb => ?_⟩⟩
  --> x✝ : GapZ Z θ;  j : S;  hj : j ∈ I;  C : ℝ
  --> H : ∀ (b : ℕ), 1 ≤ b → Z b ^ 2 - Z (2 * b) ≤ C * (θ ^ b * Z b)
  · rcases hL.eq_or_lt with rfl | hL
    --> h : Split Z 0 I l;  hL : 0 ≤ 0
    --> e : ∀ (b : ℕ), 1 ≤ b → Z (2 * b) = (0 ^ b) ^ 2 + ∑ x ∈ I, (l x ^ b) ^ 2
    · exact (h.le j).trans hθ
    --> hL : 0 < L
    refine le_of_pow_le_mul_pow (C := |C| * (1 + #I)) hθ 1 fun b hb => le_of_mul_le_mul_right ?_ (pow_pos hL b)
    --> b : ℕ;  hb : 1 ≤ b  ⊢ l j ^ b * L ^ b ≤ |C| * (1 + ↑(#I)) * θ ^ b * L ^ b
    have := (pow_pos hL b).trans_le (h.pow_le hb)
    --> this : 0 < Z b
    have k := (H b hb).trans (by grw [le_abs_self C, h.le_card hb])
    --> k : Z b ^ 2 - Z (2 * b) ≤ |C| * (θ ^ b * ((1 + ↑(#I)) * L ^ b))
    rw [e b hb, h.eq b hb] at k
    --> k : (L ^ b + ∑ j ∈ I, l j ^ b) ^ 2 - ((L ^ b) ^ 2 + ∑ x ∈ I, (l x ^ b) ^ 2) ≤ …
    linarith [sum_sq_le_sq_sum_of_nonneg fun j (_ : j ∈ I) => pow_nonneg (h.pos j) b,
      mul_le_mul_of_nonneg_right (h.single hj b) (pow_pos hL b).le, mul_nonneg (h.rest b) (pow_pos hL b).le]
  --> H : ∀ j ∈ I, l j ≤ θ;  b : ℕ;  hb : 1 ≤ b  ⊢ Z b ^ 2 - Z (2 * b) ≤ 2 * ↑(#I) * (θ ^ b * Z b)
  · rw [e b hb, h.eq b hb]
    --> ⊢ (L ^ b + ∑ j ∈ I, l j ^ b) ^ 2 - ((L ^ b) ^ 2 + ∑ x ∈ I, (l x ^ b) ^ 2) ≤ 2 * ↑(#I) * (θ ^ b * (L ^ b + ∑ j ∈ I, l j ^ b))
    linarith [mul_le_mul_of_nonneg_right (h.rest_le H b) (add_nonneg (pow_nonneg hL b) (h.rest b)),
      pow_nonneg (h.rest b) 2, sum_nonneg fun j (_ : j ∈ I) => sq_nonneg (l j ^ b)]

theorem tail (hθ : ∀ j ∈ I, l j ≤ θ) (hn : 1 ≤ n) (hb : n ≤ b) : Z b ≤ L ^ b + θ ^ (b - n) * (Z n - L ^ n) := by
  rw [h.eq n hn, h.eq b (hn.trans hb), add_sub_cancel_left, mul_sum]
  --> ⊢ L ^ b + ∑ j ∈ I, l j ^ b ≤ L ^ b + ∑ i ∈ I, θ ^ (b - n) * l i ^ n
  gcongr with j hj
  --> j : S;  hj : j ∈ I  ⊢ l j ^ b ≤ θ ^ (b - n) * l j ^ n
  have := h.pos j
  --> this : 0 ≤ l j
  grw [← hθ j hj, pow_sub_mul_pow _ hb]

theorem gapZ_of_le (H : ∀ b, 1 ≤ b → lo ^ b ≤ Z b) (h0 : 0 ≤ lo) (hθ : 0 ≤ θ) (hn : 1 ≤ n) (e : Z n ≤ lo ^ n + θ ^ n) : GapZ Z θ :=
  (h.gapZ hθ).2 fun j hj => le_of_pow_le_pow_left₀ (n := n) (by omega) hθ (by
    --> ⊢ l j ^ n ≤ θ ^ n
    linarith [h.single hj n, h.eq n hn, pow_le_pow_left₀ h0 (h.le_top H) n])

end Split

theorem TailZ.scale (h : TailZ Z θ) (hx : 0 ≤ x) : TailZ (fun b => x ^ b * Z b) (x * θ) :=
  let ⟨_, h0, h, k⟩ := h
  ⟨_, mul_nonneg hx h0, fun b hb => by linear_combination x ^ b * h b hb, by linear_combination x ^ 3 * k⟩

variable [Fintype S] [Fintype S'] [DecidableEq S] {E : Matrix S S ℝ}

theorem exists_split (hE : E.PosSemidef) (e : ∀ b, 1 ≤ b → Z b = (E ^ b).trace) : ∃ L I, Split Z L I (eig E) ∧
    (∀ x, 0 ≤ x → (TopLe E x ↔ L ≤ x)) ∧ ∀ θ, Gap 1 E θ ↔ ∀ j ∈ I, eig E j ≤ θ := by
  simp only [trace_pow_eq hE.1, topLe_iff hE.1, gap_one_iff hE.1] at e ⊢
  --> e : ∀ (b : ℕ), 1 ≤ b → Z b = ∑ i, eig E i ^ b
  --> ⊢ ∃ L I, Split Z L I (eig E) ∧ (∀ (x : ℝ), 0 ≤ x → ((∀ (i : S), eig E i ≤ x) ↔ L ≤ x)) ∧ ∀ (θ : ℝ), (∀ (i : S), θ < eig E i → ∀ (j : S), θ < eig E j → i = j) ↔ ∀ j ∈ I, eig E j ≤ θ
  cases isEmpty_or_nonempty S
  --> h✝ : IsEmpty S
  · exact ⟨0, ∅, ⟨le_rfl, isEmptyElim, isEmptyElim, by simp +contextual [e, Nat.one_le_iff_ne_zero]⟩, by simp⟩
  --> h✝ : Nonempty S
  obtain ⟨i, hi⟩ := Finite.exists_max (eig E)
  --> i : S;  hi : ∀ (x : S), eig E x ≤ eig E i
  exact ⟨_, univ.erase i, ⟨eig_nonneg hE i, eig_nonneg hE, hi, by simpa⟩, by grind, by grind⟩

theorem _root_.Potts.PowSum.split (h : PowSum Z) : ∃ (S : Type) (L I : _) (l : S → ℝ), Split Z L I l := by
  classical
  obtain ⟨S, _, l, h0, e⟩ := h
  --> S : Type;  w✝ : Fintype S;  l : S → ℝ;  h0 : ∀ (i : S), 0 ≤ l i
  --> e : ∀ (n : ℕ), 1 ≤ n → Z n = ∑ i, l i ^ n
  obtain ⟨_, _, h, -⟩ := exists_split (Z := Z) (.diagonal h0) (by simpa [diagonal_pow])
  --> w✝¹ : ℝ;  w✝ : Finset S;  h : Split Z w✝¹ w✝ (eig (diagonal l))
  exact ⟨_, _, _, _, h⟩

abbrev lam (φ : Lift.Share c2_n) (s i : ℕ) := Real.exp (φ.avg (t2_Y s i))
def zz (φ : Lift.Share c2_n) (s c i : ℕ) := t2_z s i c (φ.avg (t2_Y s i))

section
variable {w : S → ℝ} {k : S → S → ℝ} (hw : ∀ s, 0 ≤ w s) (hk : (Matrix.of k).PosSemidef)
include hw hk

theorem pow_le_Z1 {v} (h0 : 0 ≤ x) (hv : 0 < v ⬝ᵥ v) (h : x * (v ⬝ᵥ v) ≤ v ⬝ᵥ chan w k *ᵥ v) (hc : 1 ≤ c) : x ^ c ≤ Z1 w k c := by
  obtain ⟨L, _, s, t, -⟩ := exists_split (chan_psd w hk) fun _ => Z1_eq_trace hw k
  --> L : ℝ;  w✝ : Finset S;  s : Split (Z1 w k) L w✝ (eig (chan w k))
  --> t : ∀ (x : ℝ), 0 ≤ x → (TopLe (chan w k) x ↔ L ≤ x)
  grw [← s.pow_le hc, ← le_of_mul_le_mul_right (h.trans ((t L s.top).2 le_rfl v)) hv]

theorem Rest.le (h : Rest w k z) (hθ : 0 ≤ z 0) (h0 : 0 ≤ x) (hx : TopLe (chan w k) x) :
    ∃ C ≥ 0, ∀ c, 2 ≤ c → Z1 w k c ≤ min (C * x ^ c) (x ^ c + z 0 ^ (c - 2) * z 1 ^ 2) := by
  obtain ⟨L, I, s, t, g⟩ := exists_split (chan_psd w hk) fun _ => Z1_eq_trace hw k
  --> L : ℝ;  I : Finset S;  s : Split (Z1 w k) L I (eig (chan w k))
  --> t : ∀ (x : ℝ), 0 ≤ x → (TopLe (chan w k) x ↔ L ≤ x)
  --> g : ∀ (θ : ℝ), Gap 1 (chan w k) θ ↔ ∀ j ∈ I, eig (chan w k) j ≤ θ
  have := s.top
  --> this : 0 ≤ L
  refine ⟨1 + #I, by positivity, fun c hc => ?_⟩
  --> c : ℕ;  hc : 2 ≤ c  ⊢ Z1 w k c ≤ min ((1 + ↑(#I)) * x ^ c) (x ^ c + z 0 ^ (c - 2) * z 1 ^ 2)
  grw [← (t x h0).1 hx, ← h.2, ← sub_le_self (Z1 w k 2) (sq_nonneg L)]
  --> ⊢ Z1 w k c ≤ min ((1 + ↑(#I)) * L ^ c) (L ^ c + z 0 ^ (c - 2) * (Z1 w k 2 - L ^ 2))
  exact le_min (s.le_card (by omega)) (s.tail ((g _).1 h.1) one_le_two hc)

theorem Rest.ritz {s i a} (h : Rest w k (c2_gap s i)) (H : Ritz w k a fun q => φ.avg (c2_y s i q))
    (f : 0 ≤ c2_gap s i 0 ∧ c2_gap s i 0 < 0.999 ∧ ∀ n < c2_n, 0 ≤ c2_y s i 0 n ∧ 0 ≤ c2_y s i 1 n ∧ t2_Y s i n ≤ t2_y s i) :
    ∃ C ≥ 0, ∀ c, 2 ≤ c → Z1 w k c / Real.exp a ^ c ≤ min (C * lam φ s i ^ c) (zz φ s c i) := by
  obtain ⟨ha, v, m, h1, h2, h3, h4, h5⟩ := H
  --> ha : -1e-3 ≤ a;  v : S → ℝ;  m : ℝ;  h1 : 0.999 ≤ m
  --> h2 : m ≤ Real.exp (a + (fun q => φ.avg (c2_y s i q)) 0);  h3 : v ⬝ᵥ v = 1
  --> h4 : v ⬝ᵥ chan w k *ᵥ v = m
  --> h5 : chan w k *ᵥ v ⬝ᵥ chan w k *ᵥ v ≤ m ^ 2 + (fun q => φ.avg (c2_y s i q)) 1
  obtain ⟨f1, f2, f⟩ := f
  --> f1 : 0 ≤ c2_gap s i 0;  f2 : c2_gap s i 0 < 0.999
  --> f : ∀ n < c2_n, 0 ≤ c2_y s i 0 n ∧ 0 ≤ c2_y s i 1 n ∧ t2_Y s i n ≤ t2_y s i
  have f3 := φ.ge (f · · |>.2.1)
  --> f3 : 0 ≤ φ.avg (c2_y s i 1)
  have e : 0.999 ≤ Real.exp (a + φ.avg (c2_y s i 0)) := by grw [← Real.add_one_le_exp]; /-> ⊢ 0.999 ≤ a + φ.avg (c2_y s i 0) + 1 -/ linarith [φ.ge (f · · |>.1)]
  replace ha : 0.999 ≤ Real.exp a := by linarith [Real.add_one_le_exp a]
  rw [← sub_pos] at f2
  --> f2 : 0 < 0.999 - c2_gap s i 0
  have hE := (chan_psd w hk).1
  --> hE : (chan w k).IsHermitian
  have t := h.1.temple (L := m + φ.avg (c2_y s i 1) / (0.999 - c2_gap s i 0)) hE v (by rw [h3]; linarith) (by
    --> ⊢ v ⬝ᵥ chan w k ^ 2 *ᵥ v - c2_gap s i 0 * v ⬝ᵥ chan w k *ᵥ v ≤ (m + φ.avg (c2_y s i 1) / (0.999 - c2_gap s i 0)) * (v ⬝ᵥ chan w k *ᵥ v - c2_gap s i 0 * v ⬝ᵥ v)
    rw [sq, ← mulVec_mulVec, form_comm hE, h3, h4]
    --> ⊢ chan w k *ᵥ v ⬝ᵥ chan w k *ᵥ v - c2_gap s i 0 * m ≤ … * (m - c2_gap s i 0 * 1)
    linarith [div_mul_cancel₀ (φ.avg (c2_y s i 1)) f2.ne', mul_le_mul_of_nonneg_left h1 (div_nonneg f3 f2.le)])
  --> t : TopLe (chan w k) (m + φ.avg (c2_y s i 1) / (0.999 - c2_gap s i 0))
  obtain ⟨C, C0, H⟩ := h.le (x := Real.exp a * lam φ s i) hw hk f1 (by positivity) (t.mono (by
    --> ⊢ m + φ.avg (c2_y s i 1) / (0.999 - c2_gap s i 0) ≤ Real.exp a * lam φ s i
    unfold lam t2_Y; simp only [φ.lin]
    --> ⊢ … ≤ Real.exp a * Real.exp (φ.avg (c2_y s i 0) + φ.avg (c2_y s i 1) / (0.999 - c2_gap s i 0) / 0.999)
    grw [← Real.exp_add, ← add_assoc, Real.exp_add, ← Real.add_one_le_exp (_ / _)]
    --> ⊢ … ≤ Real.exp (a + φ.avg (c2_y s i 0)) * (… + 1)
    linear_combination h2 + φ.avg (c2_y s i 1) / (0.999 - c2_gap s i 0) / 0.999 * e))
  --> C : ℝ;  C0 : C ≥ 0
  --> H : ∀ (c : ℕ), 2 ≤ c → Z1 w k c ≤ min (C * (Real.exp a * lam φ s i) ^ c) ((Real.exp a * lam φ s i) ^ c + c2_gap s i 0 ^ (c - 2) * c2_gap s i 1 ^ 2)
  refine ⟨C, C0, fun c hc => ?_⟩
  --> c : ℕ;  hc : 2 ≤ c
  grw [H c hc, ← min_div_div_right (by positivity), zz, t2_z, ha, mul_pow]
  --> ⊢ min (C * (Real.exp a ^ c * lam φ s i ^ c) / Real.exp a ^ c) ((Real.exp a ^ c * lam φ s i ^ c + c2_gap s i 0 ^ (c - 2) * c2_gap s i 1 ^ 2) / Real.exp a ^ c) ≤ min (C * lam φ s i ^ c) (Real.exp (φ.avg (t2_Y s i)) ^ c + c2_gap s i 0 ^ (c - 2) * c2_gap s i 1 ^ 2 / Real.exp a ^ c)
  exact le_of_eq (by congr 1 <;> field_simp)

end

/-- `Z b = Tr (T Tᵀ) ^ b`, and `z` bounds the moments of a pair of trial vectors. -/
def Hop (Z z : ℕ → ℝ) (up : Prop) : Prop :=
  ∃ (S S' : Type) (_ : Fintype S) (_ : Fintype S') (_ : DecidableEq S) (T : Matrix S S' ℝ) (u v : _),
    (∀ b, 1 ≤ b → Z b = ((T * Tᵀ) ^ b).trace) ∧ u ⬝ᵥ u ≤ z 0 ∧ v ⬝ᵥ v ≤ z 1 ∧ 1 ≤ u ⬝ᵥ T *ᵥ v ∧
    (up → Tᵀ *ᵥ u ⬝ᵥ Tᵀ *ᵥ u ≤ z 2 ∧ T *ᵥ v ⬝ᵥ T *ᵥ v ≤ z 3)

omit [DecidableEq S] in
theorem hop_sq (T : Matrix S S' ℝ) (u v) : (u ⬝ᵥ T *ᵥ v) ^ 2 ≤ u ⬝ᵥ (T * Tᵀ) *ᵥ u * (v ⬝ᵥ v) := by
  rw [← mulVec_mulVec, dotProduct_mulVec, dotProduct_mulVec, mulVec_transpose]
  --> ⊢ (u ᵥ* T ⬝ᵥ v) ^ 2 ≤ u ᵥ* T ⬝ᵥ u ᵥ* T * v ⬝ᵥ v
  simpa only [sq, dotProduct] using sum_mul_sq_le_sq_mul_sq univ (u ᵥ* T) v

theorem Hop.low (h : Hop Z z up) (hb : 1 ≤ b) (h0 : z 0 ≤ x) (h1 : z 1 ≤ r) : 1 ≤ Z b * (x * r) ^ b := by
  obtain ⟨_, _, _, _, _, T, u, v, e, hu, hv, h, -⟩ := h
  --> w✝⁴ w✝³ : Type;  w✝² : Fintype w✝⁴;  w✝¹ : Fintype w✝³;  w✝ : DecidableEq w✝⁴;  T : Matrix w✝⁴ w✝³ ℝ
  --> u : w✝⁴ → ℝ;  v : w✝³ → ℝ;  e : ∀ (b : ℕ), 1 ≤ b → Z b = ((T * Tᵀ) ^ b).trace;  hu : u ⬝ᵥ u ≤ z 0
  --> hv : v ⬝ᵥ v ≤ z 1;  h : 1 ≤ u ⬝ᵥ T *ᵥ v
  obtain ⟨L, _, s, t, -⟩ := exists_split (E := T * Tᵀ) (posSemidef_self_mul_conjTranspose T) e
  --> w✝³ : Fintype w✝⁵;  w✝¹ : DecidableEq w✝⁵;  T : Matrix w✝⁵ w✝⁴ ℝ;  u : w✝⁵ → ℝ;  v : w✝⁴ → ℝ;  L : ℝ
  --> w✝ : Finset w✝⁵;  s : Split Z L w✝ (eig (T * Tᵀ));  t : ∀ (x : ℝ), 0 ≤ x → (TopLe (T * Tᵀ) x ↔ L ≤ x)
  have := s.top
  --> this : 0 ≤ L
  have u0 := dot_self_nonneg u
  --> u0 : 0 ≤ u ⬝ᵥ u
  have v0 := dot_self_nonneg v
  --> v0 : 0 ≤ v ⬝ᵥ v
  have := (u0.trans hu).trans h0
  --> this : 0 ≤ x
  have := (v0.trans hv).trans h1
  --> this : 0 ≤ r
  grw [← s.pow_le hb, ← mul_pow]
  --> ⊢ 1 ≤ (L * (x * r)) ^ b
  refine one_le_pow₀ ((one_le_pow₀ (n := 2) h).trans ?_)
  --> ⊢ (u ⬝ᵥ T *ᵥ v) ^ 2 ≤ L * (x * r)
  grw [hop_sq, (t L s.top).2 le_rfl u, hu, h0, hv, h1, mul_assoc]

theorem Hop.row (h : Hop Z z up) (hu : up) (H : ∀ b, 1 ≤ b → lo ^ b ≤ Z b) (h0 : 0 ≤ lo) (g : GapZ Z (θ ^ 2)) (hθ : 0 < θ) (hx : θ ≤ x)
    (k : z 2 + z 3 + θ * x * (z 0 + z 1) < 2 * (θ + x)) (hn : 1 ≤ n) (hr : Z n ≤ lo ^ n + r) (hb : n ≤ b) :
    Z b ≤ (x ^ 2) ^ b + (θ ^ 2) ^ (b - n) * r := by
  obtain ⟨_, _, _, _, _, T, u, v, e, h1, h2, h3, h4⟩ := h
  --> w✝⁴ w✝³ : Type;  w✝² : Fintype w✝⁴;  w✝¹ : Fintype w✝³;  w✝ : DecidableEq w✝⁴;  T : Matrix w✝⁴ w✝³ ℝ
  --> u : w✝⁴ → ℝ;  v : w✝³ → ℝ;  e : ∀ (b : ℕ), 1 ≤ b → Z b = ((T * Tᵀ) ^ b).trace;  h1 : u ⬝ᵥ u ≤ z 0
  --> h2 : v ⬝ᵥ v ≤ z 1;  h3 : 1 ≤ u ⬝ᵥ T *ᵥ v;  h4 : up → Tᵀ *ᵥ u ⬝ᵥ Tᵀ *ᵥ u ≤ z 2 ∧ T *ᵥ v ⬝ᵥ T *ᵥ v ≤ z 3
  classical
  obtain ⟨L, _, s, t, g'⟩ := exists_split (E := T * Tᵀ) (posSemidef_self_mul_conjTranspose T) e
  --> w✝³ : Fintype w✝⁵;  w✝¹ : DecidableEq w✝⁵;  T : Matrix w✝⁵ w✝⁴ ℝ;  u : w✝⁵ → ℝ;  v : w✝⁴ → ℝ;  L : ℝ
  --> w✝ : Finset w✝⁵;  s : Split Z L w✝ (eig (T * Tᵀ));  t : ∀ (x : ℝ), 0 ≤ x → (TopLe (T * Tᵀ) x ↔ L ≤ x)
  --> g' : ∀ (θ : ℝ), Gap 1 (T * Tᵀ) θ ↔ ∀ j ∈ w✝, eig (T * Tᵀ) j ≤ θ
  rw [s.gapZ (sq_nonneg θ)] at g
  --> g : ∀ j ∈ w✝, eig (T * Tᵀ) j ≤ θ ^ 2
  suffices TopLe (T * Tᵀ) (x ^ 2) by
    --> this : TopLe (T * Tᵀ) (x ^ 2)
    have _ := s.top
    --> x✝ : 0 ≤ L
    grw [s.tail g hn hb, hr, s.le_top H, add_sub_cancel_left, (t _ (sq_nonneg x)).1 this]
  obtain ⟨j, hj⟩ := (g' _).2 g
  --> j : Fin 1 → w✝⁵ → ℝ
  --> hj : ∀ (v : w✝⁵ → ℝ), (∀ (i : Fin 1), j i ⬝ᵥ v = 0) → v ⬝ᵥ (T * Tᵀ) *ᵥ v ≤ θ ^ 2 * v ⬝ᵥ v
  have x0 := hθ.trans_le hx
  --> x0 : 0 < x
  have hE : (fromBlocks 0 T Tᵀ 0).IsHermitian := isHermitian_zero.fromBlocks rfl isHermitian_zero
  have ap (u v) : fromBlocks 0 T Tᵀ 0 *ᵥ Sum.elim u v = Sum.elim (T *ᵥ v) (Tᵀ *ᵥ u) := by simp [fromBlocks_mulVec]
  have tr (u v) : v ⬝ᵥ Tᵀ *ᵥ u = u ⬝ᵥ T *ᵥ v := by rw [dotProduct_mulVec, vecMul_transpose, dotProduct_comm]
  have gap : Gap 1 (fromBlocks 0 T Tᵀ 0) θ := ⟨fun i => Sum.elim (j i) 0, fun y hy => by
    --> y : w✝⁵ ⊕ w✝⁴ → ℝ;  hy : ∀ (i : Fin 1), (fun i => j i ⊕ᵥ 0) i ⬝ᵥ y = 0
    --> ⊢ y ⬝ᵥ fromBlocks 0 T Tᵀ 0 *ᵥ y ≤ θ * y ⬝ᵥ y
    obtain ⟨u, v, rfl⟩ : ∃ u v, Sum.elim u v = y := ⟨_, _, Sum.elim_comp_inl_inr y⟩
    --> ⊢ (u ⊕ᵥ v) ⬝ᵥ fromBlocks 0 T Tᵀ 0 *ᵥ (u ⊕ᵥ v) ≤ θ * (u ⊕ᵥ v) ⬝ᵥ (u ⊕ᵥ v)
    have := mul_le_mul_of_nonneg_right (hj u (by simpa using hy)) (dot_self_nonneg v)
    --> this : u ⬝ᵥ (T * Tᵀ) *ᵥ u * v ⬝ᵥ v ≤ θ ^ 2 * u ⬝ᵥ u * v ⬝ᵥ v
    simp only [ap, sumElim_dotProduct_sumElim, tr]
    --> ⊢ u ⬝ᵥ T *ᵥ v + u ⬝ᵥ T *ᵥ v ≤ θ * (u ⬝ᵥ u + v ⬝ᵥ v)
    refine le_of_pow_le_pow_left₀ two_ne_zero (mul_nonneg hθ.le (add_nonneg (dot_self_nonneg u) (dot_self_nonneg v))) ?_
    --> ⊢ (u ⬝ᵥ T *ᵥ v + u ⬝ᵥ T *ᵥ v) ^ 2 ≤ (θ * (u ⬝ᵥ u + v ⬝ᵥ v)) ^ 2
    linarith [hop_sq T u v, sq_nonneg (θ * (u ⬝ᵥ u - v ⬝ᵥ v))]⟩
  grw [← (h4 hu).1, ← (h4 hu).2, ← h1, ← h2, le_mul_of_one_le_right (add_pos hθ x0).le h3] at k
  --> k : Tᵀ *ᵥ u ⬝ᵥ Tᵀ *ᵥ u + T *ᵥ v ⬝ᵥ T *ᵥ v + θ * x * (u ⬝ᵥ u + v ⬝ᵥ v) < 2 * ((θ + x) * u ⬝ᵥ T *ᵥ v)
  have top := gap.temple (L := x) hE (Sum.elim u v) (by
    --> ⊢ θ * (u ⊕ᵥ v) ⬝ᵥ (u ⊕ᵥ v) < (u ⊕ᵥ v) ⬝ᵥ fromBlocks 0 T Tᵀ 0 *ᵥ (u ⊕ᵥ v)
    have := add_nonneg (dot_self_nonneg (T *ᵥ v - θ • u)) (dot_self_nonneg (Tᵀ *ᵥ u - θ • v))
    --> this : 0 ≤ (T *ᵥ v - θ • u) ⬝ᵥ (T *ᵥ v - θ • u) + (Tᵀ *ᵥ u - θ • v) ⬝ᵥ (Tᵀ *ᵥ u - θ • v)
    simp only [ap, sumElim_dotProduct_sumElim, tr u v, sub_dotProduct, dotProduct_sub, smul_dotProduct, dotProduct_smul,
      smul_eq_mul, dotProduct_comm (_ *ᵥ v) u, dotProduct_comm (_ *ᵥ u) v] at this ⊢
    --> this : 0 ≤ T *ᵥ v ⬝ᵥ T *ᵥ v - θ * u ⬝ᵥ T *ᵥ v - θ * (u ⬝ᵥ T *ᵥ v - θ * u ⬝ᵥ u) + (Tᵀ *ᵥ u ⬝ᵥ Tᵀ *ᵥ u - θ * u ⬝ᵥ T *ᵥ v - θ * (u ⬝ᵥ T *ᵥ v - θ * v ⬝ᵥ v))
    --> ⊢ θ * (u ⬝ᵥ u + v ⬝ᵥ v) < u ⬝ᵥ T *ᵥ v + u ⬝ᵥ T *ᵥ v
    exact lt_of_mul_lt_mul_left (by linarith) (sub_nonneg.2 hx)) (by
    --> ⊢ (u ⊕ᵥ v) ⬝ᵥ fromBlocks 0 T Tᵀ 0 ^ 2 *ᵥ (u ⊕ᵥ v) - θ * (u ⊕ᵥ v) ⬝ᵥ fromBlocks 0 T Tᵀ 0 *ᵥ (u ⊕ᵥ v) ≤ x * ((u ⊕ᵥ v) ⬝ᵥ fromBlocks 0 T Tᵀ 0 *ᵥ (u ⊕ᵥ v) - θ * (u ⊕ᵥ v) ⬝ᵥ (u ⊕ᵥ v))
    rw [sq, ← mulVec_mulVec, form_comm hE]
    --> ⊢ fromBlocks 0 T Tᵀ 0 *ᵥ (u ⊕ᵥ v) ⬝ᵥ fromBlocks 0 T Tᵀ 0 *ᵥ (u ⊕ᵥ v) - … ≤ …
    simp only [ap, sumElim_dotProduct_sumElim, tr u v]
    --> ⊢ T *ᵥ v ⬝ᵥ T *ᵥ v + Tᵀ *ᵥ u ⬝ᵥ Tᵀ *ᵥ u - θ * (u ⬝ᵥ T *ᵥ v + u ⬝ᵥ T *ᵥ v) ≤ x * (u ⬝ᵥ T *ᵥ v + u ⬝ᵥ T *ᵥ v - θ * (u ⬝ᵥ u + v ⬝ᵥ v))
    linarith)
  --> top : TopLe (fromBlocks 0 T Tᵀ 0) x
  intro u
  --> k : Tᵀ *ᵥ u✝ ⬝ᵥ Tᵀ *ᵥ u✝ + T *ᵥ v ⬝ᵥ T *ᵥ v + θ * x * (u✝ ⬝ᵥ u✝ + v ⬝ᵥ v) < 2 * ((θ + x) * u✝ ⬝ᵥ T *ᵥ v)
  --> h1 : u✝ ⬝ᵥ u✝ ≤ z 0;  h3 : 1 ≤ u✝ ⬝ᵥ T *ᵥ v
  --> h4 : up → Tᵀ *ᵥ u✝ ⬝ᵥ Tᵀ *ᵥ u✝ ≤ z 2 ∧ T *ᵥ v ⬝ᵥ T *ᵥ v ≤ z 3  ⊢ u ⬝ᵥ (T * Tᵀ) *ᵥ u ≤ x ^ 2 * u ⬝ᵥ u
  have := top (Sum.elim (x • u) (Tᵀ *ᵥ u))
  --> this : (x • u ⊕ᵥ Tᵀ *ᵥ u) ⬝ᵥ fromBlocks 0 T Tᵀ 0 *ᵥ (x • u ⊕ᵥ Tᵀ *ᵥ u) ≤ x * (x • u ⊕ᵥ Tᵀ *ᵥ u) ⬝ᵥ (x • u ⊕ᵥ Tᵀ *ᵥ u)
  simp only [ap, sumElim_dotProduct_sumElim, tr, smul_dotProduct, dotProduct_smul, smul_eq_mul, mulVec_mulVec] at this
  --> this : x * u ⬝ᵥ (T * Tᵀ) *ᵥ u + x * u ⬝ᵥ (T * Tᵀ) *ᵥ u ≤ x * (x * (x * u ⬝ᵥ u) + u ⬝ᵥ (T * Tᵀ) *ᵥ u)
  exact le_of_mul_le_mul_left (by linarith) x0

section
variable {A B : Type} [Fintype A] [Fintype B] [DecidableEq A] [DecidableEq B] {M : Bip A B} (P : Bdry A) (Q : Bdry B)

def bvec (M : Bip A B) (P : Bdry A) (c : ℕ) (s : Fin c → A) : ℝ :=
  √(M.zring s) * Two.push (fun (ω : Fin c → P.Ω) i => P.s (ω i)) (wt1 fun a b => P.F a b) s

variable (h : M.Ok)
include h

theorem bvec_dot (f : (Fin c → A) → ℝ) :
    bvec M P c ⬝ᵥ (fun s => √(M.zring s) * f s) = ∑ ω : Fin c → P.Ω, 
      M.zring (fun i => P.s (ω i)) * f (fun i => P.s (ω i)) * wt1 (fun a b => P.F a b) ω := by
  rw [← Two.sum_mul_push _ _ fun s => M.zring s * f s]
  --> ⊢ … = ∑ s, M.zring s * f s * Two.push (fun ω i => P.s (ω i)) (wt1 fun a b => P.F a b) s
  exact sum_congr rfl fun s _ => by rw [bvec, mul_mul_mul_comm, Real.mul_self_sqrt (h.zring s)]; /-> s : Fin c → A;  x✝ : s ∈ univ  ⊢ M.zring s * (… * f s) = M.zring s * f s * Two.push (fun ω i => P.s (ω i)) (wt1 fun a b => P.F a b) s -/ ring

theorem hop_bvec : M.hop c *ᵥ bvec M.swap Q c = fun s => √(M.zring s) *
    ∑ ω : Fin c → Q.Ω, (M.swap.zring (fun i => Q.s (ω i)) * ∏ i, M.Kt (s i) (Q.s (ω i))) * wt1 (fun a b => Q.F a b) ω := by
  ext s
  --> s : Fin c → A  ⊢ (M.hop c *ᵥ bvec M.swap Q c) s = …
  refine .trans ?_ (congrArg _ (bvec_dot Q h.swap fun r => ∏ i, M.Kt (s i) (r i)))
  --> ⊢ (M.hop c *ᵥ bvec M.swap Q c) s = √(M.zring s) * bvec M.swap Q c ⬝ᵥ fun s_1 => √(M.swap.zring s_1) * ∏ i, M.Kt (s i) (s_1 i)
  rw [dotProduct, mul_sum]
  --> ⊢ (M.hop c *ᵥ bvec M.swap Q c) s = ∑ i, √(M.zring s) * (bvec M.swap Q c i * (√(M.swap.zring i) * ∏ i_1, M.Kt (s i_1) (i i_1)))
  exact sum_congr rfl fun _ _ => by simp only [Bip.hop, of_apply]; /-> x✝¹ : Fin c → B;  x✝ : x✝¹ ∈ univ  ⊢ (√(M.zring s) * ∏ i, M.Kt (s i) (x✝¹ i)) * √(M.swap.zring x✝¹) * bvec M.swap Q c x✝¹ = √(M.zring s) * (bvec M.swap Q c x✝¹ * (√(M.swap.zring x✝¹) * ∏ i, M.Kt (s i) (x✝¹ i))) -/ ring

theorem hop_moments (e : M.wA = 1 ∧ M.wB = 1) (c : ℕ) : bvec M P c ⬝ᵥ bvec M P c = Z1 P.w1 (P.k1 M.KA) c ∧
    bvec M P c ⬝ᵥ M.hop c *ᵥ bvec M.swap Q c = Z1 (M.w2 P Q) (M.k2 P Q) c ∧
    M.hop c *ᵥ bvec M.swap Q c ⬝ᵥ M.hop c *ᵥ bvec M.swap Q c = Z1 (M.w3 Q) (M.k3 Q) c := by
  rw [hop_bvec Q h]
  refine ⟨(bvec_dot P h _).trans ?_, (bvec_dot P h _).trans ?_, (sum_congr rfl fun s _ => by
    --> s : Fin c → A;  x✝ : s ∈ univ
    --> ⊢ (fun s => √(M.zring s) * ∑ ω, ((M.swap.zring fun i => Q.s (ω i)) * ∏ i, M.Kt (s i) (Q.s (ω i))) * wt1 (fun a b => Q.F a b) ω) s * (fun s => √(M.zring s) * ∑ ω, ((M.swap.zring fun i => Q.s (ω i)) * ∏ i, M.Kt (s i) (Q.s (ω i))) * wt1 (fun a b => Q.F a b) ω) s = ?m.143 s
    rw [mul_mul_mul_comm, Real.mul_self_sqrt (h.zring s), sum_mul_sum]).trans ?_⟩
  --> ⊢ ∑ ω, ((M.zring fun i => P.s (ω i)) * Two.push (fun ω i => P.s (ω i)) (wt1 fun a b => P.F a b) fun i => P.s (ω i)) * wt1 (fun a b => P.F a b) ω = Z1 P.w1 (P.k1 M.KA) c
  all_goals
    simp only [Z1, sum_arrow_prod, Two.push, Pi.mul_apply, mul_sum, sum_mul]
    repeat refine sum_congr rfl fun _ _ => ?_
    simp only [wt1, Bdry.w1, Bdry.k1, Bip.w2, Bip.k2, Bip.w3, Bip.k3, Bdry.k2, Bdry.G, of_apply, prod_mul_distrib, Bip.zring,
      Bip.swap, e, Pi.one_apply, prod_const_one, Fintype.prod_boole, funext_iff, @eq_comm A, @eq_comm B]
  --> x✝³ : Fin c → P.Ω;  x✝² : x✝³ ∈ univ;  x✝¹ : Fin c → P.Ω;  x✝ : x✝¹ ∈ univ
  --> ⊢ ((1 * ∏ x, M.KA (P.s (x✝³ x)) (P.s (x✝³ ((finRotate c) x)))) * if ∀ (x : Fin c), P.s (x✝³ x) = P.s (x✝¹ x) then ∏ x, P.F (x✝¹ x) (x✝¹ ((finRotate c) x)) else 0) * ∏ x, P.F (x✝³ x) (x✝³ ((finRotate c) x)) = (if ∀ (i : Fin c), P.s (x✝³ i) = P.s (x✝¹ i) then 1 else 0) * (((∏ x, M.KA (P.s (x✝³ x)) (P.s (x✝³ ((finRotate c) x)))) * ∏ x, P.F (x✝³ x) (x✝³ ((finRotate c) x))) * ∏ x, P.F (x✝¹ x) (x✝¹ ((finRotate c) x)))
  · split_ifs <;> ring
  --> x✝³ : Fin c → P.Ω;  x✝² : x✝³ ∈ univ;  x✝¹ : Fin c → Q.Ω;  x✝ : x✝¹ ∈ univ  ⊢ (long)
  all_goals ring

end

theorem SlabOk.hop {A B : Type} [Fintype A] [Fintype B] [DecidableEq A] [DecidableEq B] {M : Bip A B} {P Q Z s}
    (h : SlabOk M P Q Z φ s) (F : Facts_Two2) (hs : s < t2_slabs) (h0 : c2_has s ≠ 0) : ∃ κ ∈ Set.Icc (φ.avg (t2_Kap s 0)) (φ.avg (t2_Kap s 1)),
    ∃ C ≥ 0, ∃ D ≥ 0, ∀ c, 2 ≤ c → ∃ z, Hop (fun b => Real.exp (-κ) ^ (b * c) * Z b c) z (c2_has s = 2) ∧
      z 0 ≤ C * lam φ s 0 ^ c ∧ z 1 ≤ D * lam φ s 1 ^ c ∧ ∀ i, z i ≤ zz φ s c i := by
  obtain ⟨a, b, l, l0, l1, H⟩ := h.strips
  --> a b l : ℝ;  l0 : φ.avg (c2_l s 0) ≤ l;  l1 : l ≤ φ.avg (c2_l s 1)
  --> H : M.Strips P Q (c2_has s = 2) a b l fun i q => φ.avg (c2_y s i q)
  obtain ⟨sc, f⟩ := (F.small s hs).resolve_left h0
  --> sc : 0 < c2_scale s
  --> f : ∀ i < 2 * c2_has s, 0 ≤ c2_gap s i 0 ∧ c2_gap s i 0 < 0.999 ∧ ∀ n < c2_n, 0 ≤ c2_y s i 0 n ∧ 0 ≤ c2_y s i 1 n ∧ t2_Y s i n ≤ t2_y s i
  obtain ⟨C, C0, hA⟩ := h.gaps.A.ritz (Two.w1_nonneg P) (Two.k1_psd P h.ok.KA) H.A (f 0 (by omega))
  --> C : ℝ;  C0 : C ≥ 0
  --> hA : ∀ (c : ℕ), 2 ≤ c → Z1 P.w1 (P.k1 M.KA) c / Real.exp a ^ c ≤ min (C * lam φ s 0 ^ c) (zz φ s c 0)
  obtain ⟨D, D0, hB⟩ := h.gaps.B.ritz (Two.w1_nonneg Q) (Two.k1_psd Q h.ok.KB) H.B (f 1 (by omega))
  --> D : ℝ;  D0 : D ≥ 0
  --> hB : ∀ (c : ℕ), 2 ≤ c → Z1 Q.w1 (Q.k1 M.KB) c / Real.exp b ^ c ≤ min (D * lam φ s 1 ^ c) (zz φ s c 1)
  refine ⟨2 * l - Real.log (c2_scale s), by unfold t2_Kap; simp [φ.lin, t2_ln, *], C, C0, D, D0, fun c hc => ?_⟩
  --> c : ℕ;  hc : 2 ≤ c
  --> ⊢ ∃ z, Hop (fun b => Real.exp (-(2 * l - Real.log (c2_scale s))) ^ (b * c) * Z b c) z (c2_has s = 2) ∧ …
  have m := hop_moments P Q h.ok h.one c
  --> m : bvec M P c ⬝ᵥ bvec M P c = Z1 P.w1 (P.k1 M.KA) c ∧ bvec M P c ⬝ᵥ M.hop c *ᵥ bvec M.swap Q c = Z1 (M.w2 P Q) (M.k2 P Q) c ∧ M.hop c *ᵥ bvec M.swap Q c ⬝ᵥ M.hop c *ᵥ bvec M.swap Q c = Z1 (M.w3 Q) (M.k3 Q) c
  have m' := hop_moments Q P h.ok.swap h.one.symm c
  --> m' : bvec M.swap Q c ⬝ᵥ bvec M.swap Q c = Z1 Q.w1 (Q.k1 M.swap.KA) c ∧ bvec M.swap Q c ⬝ᵥ M.swap.hop c *ᵥ bvec M.swap.swap P c = Z1 (M.swap.w2 Q P) (M.swap.k2 Q P) c ∧ M.swap.hop c *ᵥ bvec M.swap.swap P c ⬝ᵥ M.swap.hop c *ᵥ bvec M.swap.swap P c = Z1 (M.swap.w3 P) (M.swap.k3 P) c
  rw [show M.swap.hop c = (M.hop c)ᵀ by ext; simp only [Bip.hop, Bip.swap, transpose_apply, of_apply]; /-> i✝ : Fin c → B;  j✝ : Fin c → A  ⊢ (√({ wA := M.wB, wB := M.wA, KA := M.KB, KB := M.KA, Kt := fun y x => M.Kt x y }.zring i✝) * ∏ i, M.Kt (j✝ i) (i✝ i)) * √({ wA := M.wA, wB := M.wB, KA := M.KA, KB := M.KB, Kt := fun y x => M.Kt y x }.zring j✝) = (√(M.zring j✝) * ∏ i, M.Kt (j✝ i) (i✝ i)) * √({ wA := M.wB, wB := M.wA, KA := M.KB, KB := M.KA, Kt := fun y x => M.Kt x y }.zring i✝) -/ ring,
    show M.swap.swap = M from rfl] at m'
  --> m' : … ∧ bvec M.swap Q c ⬝ᵥ (M.hop c)ᵀ *ᵥ bvec M P c = … ∧ (M.hop c)ᵀ *ᵥ bvec M P c ⬝ᵥ (M.hop c)ᵀ *ᵥ bvec M P c = Z1 (M.swap.w3 P) (M.swap.k3 P) c
  refine ⟨fun i => if i < 2 then min ((if i = 0 then C else D) * lam φ s i ^ c) (zz φ s c i) else zz φ s c i, ⟨_, _, inferInstance, inferInstance, inferInstance,
    Real.exp (-l * c) • M.hop c, Real.exp (-a * c / 2) • bvec M P c, Real.exp (-b * c / 2) • bvec M.swap Q c, fun b hb => ?_,
    .trans (le_of_eq ?_) (hA c hc), .trans (le_of_eq ?_) (hB c hc), ?_, fun u => ⟨?_, ?_⟩⟩,
    min_le_left .., min_le_left .., by grind⟩
  --> H : M.Strips P Q (c2_has s = 2) a b✝ l fun i q => φ.avg (c2_y s i q)
  --> hB : ∀ (c : ℕ), 2 ≤ c → Z1 Q.w1 (Q.k1 M.KB) c / Real.exp b✝ ^ c ≤ min (D * lam φ s 1 ^ c) (zz φ s c 1)
  --> b : ℕ;  hb : 1 ≤ b
  --> ⊢ … b = ((Real.exp (-l * ↑c) • M.hop c * (Real.exp (-l * ↑c) • M.hop c)ᵀ) ^ b).trace
  on_goal 1 =>
    simp only [transpose_smul, Matrix.smul_mul, Matrix.mul_smul, smul_pow, trace_smul, ← h.ok.Z_eq_trace hb, h.eq]
    --> ⊢ … = Real.exp (-l * ↑c) ^ b • Real.exp (-l * ↑c) ^ b • (c2_scale s ^ (b * c) * Z b c)
    nth_rw 2 [← Real.exp_log sc]
  on_goal 4 =>
    --> ⊢ 1 ≤ Real.exp (-a * ↑c / 2) • bvec M P c ⬝ᵥ (Real.exp (-l * ↑c) • M.hop c) *ᵥ Real.exp (-b * ↑c / 2) • bvec M.swap Q c
    obtain ⟨v, h1, h2⟩ := H.AB
    --> v : P.Ω × Q.Ω → ℝ;  h1 : v ⬝ᵥ v = 1
    --> h2 : Real.exp ((a + b) / 2 + l) ≤ v ⬝ᵥ chan (M.w2 P Q) (M.k2 P Q) *ᵥ v
    refine ((one_le_div (by positivity)).2 (pow_le_Z1 (w := M.w2 P Q) (k := M.k2 P Q) (fun _ => h.ok.Kt ..) ((Two.G_psd P h.ok.KA).kronecker
      (Two.G_psd Q h.ok.KB)) (Real.exp_nonneg ((a + b) / 2 + l)) (h1 ▸ one_pos) (by rwa [h1, mul_one]) (one_le_two.trans hc))).trans_eq ?_
  on_goal 5 =>
    --> u : c2_has s = 2
    --> ⊢ (Real.exp (-l * ↑c) • M.hop c)ᵀ *ᵥ Real.exp (-a * ↑c / 2) • bvec M P c ⬝ᵥ (Real.exp (-l * ↑c) • M.hop c)ᵀ *ᵥ Real.exp (-a * ↑c / 2) • bvec M P c ≤ (fun i => if i < 2 then min ((if i = 0 then C else D) * lam φ s i ^ c) (zz φ s c i) else zz φ s c i) 2
    refine .trans (le_of_eq ?_) (((h.gaps.ABA u).ritz (fun _ => mul_nonneg (h.ok.Kt ..) (h.ok.Kt ..))
      (h.ok.KB.psd.kronecker (Two.k2_psd P h.ok.KA)) (H.ABA u) (f 2 (by omega))).choose_spec.2 c hc |>.trans (min_le_right ..))
  on_goal 6 =>
    --> u : c2_has s = 2
    --> ⊢ (Real.exp (-l * ↑c) • M.hop c) *ᵥ Real.exp (-b * ↑c / 2) • bvec M.swap Q c ⬝ᵥ (Real.exp (-l * ↑c) • M.hop c) *ᵥ Real.exp (-b * ↑c / 2) • bvec M.swap Q c ≤ (fun i => if i < 2 then min ((if i = 0 then C else D) * lam φ s i ^ c) (zz φ s c i) else zz φ s c i) 3
    refine .trans (le_of_eq ?_) (((h.gaps.BAB u).ritz (fun _ => mul_nonneg (h.ok.Kt ..) (h.ok.Kt ..))
      (h.ok.KA.psd.kronecker (Two.k2_psd Q h.ok.KB)) (H.BAB u) (f 3 (by omega))).choose_spec.2 c hc |>.trans (min_le_right ..))
  --> ⊢ … = Real.exp (-l * ↑c) ^ b • Real.exp (-l * ↑c) ^ b • (Real.exp (Real.log (c2_scale s)) ^ (b * c) * Z b c)
  all_goals
    simp only [transpose_smul, smul_mulVec, mulVec_smul, smul_dotProduct, dotProduct_smul, m, m', smul_eq_mul, ← mul_assoc,
      div_eq_inv_mul _ (Real.exp _), ← Real.exp_nat_mul, ← Real.exp_neg, ← Real.exp_add]
    congr 2
    push_cast; ring

end
end Potts.Two2
end

section -- Two2.Main
/-! The level 2 certificate (owner: helper5). -/
namespace Potts.Two2
noncomputable section
open Numerics Real

variable {t : ℕ → Trial2} {s j k b c m n : ℕ} {κ x : ℝ} {Z : ℕ → ℕ → ℝ} {φ : Lift.Share c2_n}

theorem beta_nonneg (Fb : Facts_Beta) : 0 ≤ beta_val := le_trans (by norm_num) Fb.range.1

theorem inst_eq (hk : k < 3) : inst t (3 * j + k) = mom2 beta_val (t (gt_j j 0)) (t (gt_j j 1)) k := by
  rw [inst, show (3 * j + k) / 3 = j by omega, show (3 * j + k) % 3 = k by omega]

theorem _root_.Potts.IsRP.le_log (h : IsRP Z) (H : Z m n ≤ x) (e : 1 ≤ m ∧ 1 ≤ n ∧ m ≤ b ∧ n ≤ c) :
    Z b c ≤ exp (b * c * (log x / (m * n))) := by
  obtain ⟨h1, h2, h3, h4⟩ := e
  --> h1 : 1 ≤ m;  h2 : 1 ≤ n;  h3 : m ≤ b;  h4 : n ≤ c
  refine h.le_exp h1 h2 h3 h4 ?_
  --> ⊢ Z m n ≤ rexp (↑m * ↑n * (log x / (↑m * ↑n)))
  grw [mul_div_cancel₀ _ (by positivity), H, ← le_exp_log]

theorem mixed_le {β L y} {t u : Trial2} (h : RadLe β b c L) (L0 : 0 ≤ L) (hx : mom2 β t t 0 b c ≤ exp x) (hy : mom2 β u u 0 b c ≤ exp y) :
    mom2 β t u k b c ≤ L ^ k * exp ((x + y) / 2) := by
  have : mom2 β t u k b c ^ 2 ≤ mom2 β t t (k * 2) b c * mom2 β u u 0 b c ∧ 0 ≤ mom2 β u u 0 b c := by
    simp only [mom2, form_pow_eq (T2_herm ..)]
    --> ⊢ (∑ i, eig (T2 β b c) i ^ k * (evec (T2 β b c) i ⬝ᵥ t.vec b c * evec (T2 β b c) i ⬝ᵥ u.vec b c)) ^ 2 ≤ (∑ i, eig (T2 β b c) i ^ (k * 2) * (evec (T2 β b c) i ⬝ᵥ t.vec b c * evec (T2 β b c) i ⬝ᵥ t.vec b c)) * ∑ i, eig (T2 β b c) i ^ 0 * (evec (T2 β b c) i ⬝ᵥ u.vec b c * evec (T2 β b c) i ⬝ᵥ u.vec b c) ∧ 0 ≤ ∑ i, eig (T2 β b c) i ^ 0 * (evec (T2 β b c) i ⬝ᵥ u.vec b c * evec (T2 β b c) i ⬝ᵥ u.vec b c)
    simp only [← sq, pow_mul]
    --> ⊢ … ≤ (∑ x, (eig (T2 β b c) x ^ k) ^ 2 * (evec (T2 β b c) x ⬝ᵥ t.vec b c) ^ 2) * ∑ x, eig (T2 β b c) x ^ 0 * (evec (T2 β b c) x ⬝ᵥ u.vec b c) ^ 2 ∧ 0 ≤ ∑ x, eig (T2 β b c) x ^ 0 * (evec (T2 β b c) x ⬝ᵥ u.vec b c) ^ 2
    exact ⟨Finset.sum_sq_le_sum_mul_sum_of_sq_le_mul _ (fun _ _ => by positivity) (fun _ _ => by positivity) fun _ _ => le_of_eq (by ring), by positivity⟩
  obtain ⟨e, _⟩ := this
  --> e : mom2 β t u k b c ^ 2 ≤ mom2 β t t (k * 2) b c * mom2 β u u 0 b c;  right✝ : 0 ≤ mom2 β u u 0 b c
  refine le_of_pow_le_pow_left₀ two_ne_zero (by positivity) ?_
  --> ⊢ mom2 β t u k b c ^ 2 ≤ (L ^ k * rexp ((x + y) / 2)) ^ 2
  grw [e, h.mom2, hx, hy, mul_pow, sq (exp _), ← exp_add, add_halves, exp_add, pow_mul, mul_assoc]

def unit (Z : ℕ → ℕ → ℝ) (κ : ℝ) (b c : ℕ) : ℝ := exp (-κ) ^ (b * c) * Z b c

theorem unit_eq : unit Z κ b c = Z b c / exp (b * c * κ) := by simp [unit, ← exp_nat_mul, div_eq_inv_mul, ← exp_neg]

theorem unit_le : unit Z κ b c ≤ exp (b * c * x) ↔ Z b c ≤ exp (b * c * (κ + x)) := by
  rw [unit_eq, div_le_iff₀' (exp_pos _), mul_add, exp_add]

structure Kap (Z : ℕ → ℕ → ℝ) (φ : Lift.Share c2_n) (s : ℕ) (κ : ℝ) : Prop extends Facts_Two2 where
  hs : s < t2_slabs
  rp : IsRP Z
  Ge : φ.avg (t2_Kap s 0) ≤ κ
  Le : κ ≤ φ.avg (t2_Kap s 1)
  Low : c2_has s ≠ 0 → ∀ c : ℕ, 1 ≤ c → ∀ b, 1 ≤ b → exp (c * -(φ.avg (t2_Y s 0) + φ.avg (t2_Y s 1))) ^ b ≤ unit Z κ b c
  hop : c2_has s ≠ 0 → ∀ c, 2 ≤ c → ∃ z, Hop (unit Z κ · c) z (c2_has s = 2) ∧ ∀ i, z i ≤ zz φ s c i

namespace Kap
variable (h : Kap Z φ s κ) (h0 : c2_has s ≠ 0)
include h

theorem ge : t2_kap s 0 ≤ κ := h.Ge.trans' (φ.ge fun n hn => by grw [t2_kap, t2_Kap, (h.cover s h.hs n hn).1])
theorem le : κ ≤ t2_kap s 1 := h.Le.trans (φ.le fun n hn => by grw [t2_kap, t2_Kap, (h.cover s h.hs n hn).2.2])

theorem y (i) (hi : i < 2 * c2_has s := by omega) : φ.avg (t2_Y s i) ≤ t2_y s i :=
  φ.le ((((h.small s h.hs).resolve_left (by omega)).2 i hi).2.2 · · |>.2.2)

theorem pair (i) (hi : i + 1 < 2 * c2_has s := by omega) :
    zz φ s c i + zz φ s c (i + 1) ≤ t2_pair s i c ∧ Lift.Geo φ ((zz φ s c i + zz φ s c (i + 1)) / 2) (t2_Pair s i c) := by
  have g (i) (hi : i < 2 * c2_has s) : Lift.Geo φ (zz φ s c i) fun n => t2_z s i c (t2_Y s i n) :=
    have := (((h.small s h.hs).resolve_left (by omega)).2 i hi).1
    .plus (.pow (.of_le le_rfl) c) (by positivity)
  refine ⟨?_, ((g i (by omega)).add (g _ hi)).div two_pos⟩
  --> ⊢ zz φ s c i + zz φ s c (i + 1) ≤ t2_pair s i c
  unfold zz t2_pair t2_z; /-> ⊢ rexp (φ.avg (t2_Y s i)) ^ c + c2_gap s i 0 ^ (c - 2) * c2_gap s i 1 ^ 2 / 0.999 ^ c + (rexp (φ.avg (t2_Y s (i + 1))) ^ c + c2_gap s (i + 1) 0 ^ (c - 2) * c2_gap s (i + 1) 1 ^ 2 / 0.999 ^ c) ≤ rexp (t2_y s i) ^ c + c2_gap s i 0 ^ (c - 2) * c2_gap s i 1 ^ 2 / 0.999 ^ c + (rexp (t2_y s (i + 1)) ^ c + c2_gap s (i + 1) 0 ^ (c - 2) * c2_gap s (i + 1) 1 ^ 2 / 0.999 ^ c) -/ grw [h.y i, h.y _ hi]

include h0

theorem low (hc : 1 ≤ c) (b) (hb : 1 ≤ b) : exp (c * t2_low s) ^ b ≤ unit Z κ b c := by grw [← h.Low h0 c hc b hb, h.y 0, h.y 1, t2_low]

theorem lo (hb : 1 ≤ b) (hc : 1 ≤ c) : exp (b * c * (t2_kap s 0 + t2_low s)) ≤ Z b c ∧ exp (b * c * φ.avg (t2_Lo s)) ≤ Z b c := by
  have := h.Low h0 c hc b hb
  --> this : rexp (↑c * -(φ.avg (t2_Y s 0) + φ.avg (t2_Y s 1))) ^ b ≤ unit Z κ b c
  rw [unit_eq, le_div_iff₀' (exp_pos _), ← exp_nat_mul, ← exp_add, ← mul_assoc, ← mul_add] at this
  --> this : rexp (↑b * ↑c * (κ + -(φ.avg (t2_Y s 0) + φ.avg (t2_Y s 1)))) ≤ Z b c
  unfold t2_Lo; simp only [φ.lin]
  --> ⊢ … ∧ rexp (↑b * ↑c * (φ.avg (t2_Kap s 0) - (φ.avg (t2_Y s 0) + φ.avg (t2_Y s 1)))) ≤ Z b c
  exact ⟨by grw [← this, h.ge, h.y 0, h.y 1, t2_low], by grw [← this, h.Ge]; /-> ⊢ rexp (↑b * ↑c * (κ - …)) ≤ rexp (↑b * ↑c * (κ + -(φ.avg (t2_Y s 0) + φ.avg (t2_Y s 1)))) -/ rfl⟩

end Kap

variable (Fb : Facts_Beta) (F : Facts_Two2) (H : Inputs t φ)
include Fb F H

theorem exists_kap (hs : s < t2_slabs) : ∃ κ, Kap (inst t s) φ s κ := by
  have rp : IsRP (inst t s) := isRP_mom2 _ _ (beta_nonneg Fb) _
  by_cases h0 : c2_has s = 0
  --> h0 : c2_has s = 0
  · exact ⟨_, F, hs, rp, le_rfl, φ.mono fun n hn => by grw [t2_Kap, t2_Kap, (F.cover s hs n hn).2.1], absurd h0, absurd h0⟩
  --> h0 : ¬c2_has s = 0
  obtain ⟨_, _, _, _, _, _, M, P, Q, h⟩ := (H s hs).2 h0
  --> w✝⁵ w✝⁴ : Type;  w✝³ : Fintype w✝⁵;  w✝² : Fintype w✝⁴;  w✝¹ : DecidableEq w✝⁵;  w✝ : DecidableEq w✝⁴
  --> M : Bip w✝⁵ w✝⁴;  P : Bdry w✝⁵;  Q : Bdry w✝⁴;  h : SlabOk M P Q (inst t s) φ s
  obtain ⟨κ, hκ, C, C0, D, D0, h⟩ := h.hop F hs h0
  --> κ : ℝ;  hκ : κ ∈ Set.Icc (φ.avg (t2_Kap s 0)) (φ.avg (t2_Kap s 1));  C : ℝ;  C0 : C ≥ 0;  D : ℝ
  --> D0 : D ≥ 0
  --> h : ∀ (c : ℕ), 2 ≤ c → ∃ z, Hop (fun b => rexp (-κ) ^ (b * c) * inst t s b c) z (c2_has s = 2) ∧ z 0 ≤ C * lam φ s 0 ^ c ∧ z 1 ≤ D * lam φ s 1 ^ c ∧ ∀ (i : ℕ), z i ≤ zz φ s c i
  refine ⟨κ, F, hs, rp, hκ.1, hκ.2, fun _ c hc b hb => ?_, fun _ c hc => (h c hc).imp fun _ h => ⟨h.1, h.2.2.2⟩⟩
  --> x✝ : c2_has s ≠ 0;  c : ℕ;  hc : 1 ≤ c;  b : ℕ;  hb : 1 ≤ b
  --> ⊢ rexp (↑c * -(φ.avg (t2_Y s 0) + φ.avg (t2_Y s 1))) ^ b ≤ unit (inst t s) κ b c
  replace rp : IsRP (unit _ κ) := rp.scale (exp_nonneg _)
  --> rp : IsRP (unit (inst t s) κ)
  refine le_of_pow_le_mul_pow (C := (C * D) ^ b) (rp.nonneg ..) 2 fun n hn => ?_
  --> n : ℕ;  hn : 2 ≤ n
  --> ⊢ (rexp (↑c * -(φ.avg (t2_Y s 0) + φ.avg (t2_Y s 1))) ^ b) ^ n ≤ (C * D) ^ b * unit (inst t s) κ b c ^ n
  obtain ⟨z, h, h1, h2, -⟩ := h (n * c) (Nat.mul_le_mul hn hc)
  --> z : ℕ → ℝ;  h : Hop (fun b => rexp (-κ) ^ (b * (n * c)) * inst t s b (n * c)) z (c2_has s = 2)
  --> h1 : z 0 ≤ C * lam φ s 0 ^ (n * c);  h2 : z 1 ≤ D * lam φ s 1 ^ (n * c)
  grw [← (rp.right b).mul_le hc (by omega), exp_nat_mul, exp_neg, exp_add, inv_pow, inv_pow, inv_pow,
    inv_le_iff_one_le_mul₀ (by positivity), h.low hb h1 h2, unit]
  --> ⊢ rexp (-κ) ^ (b * (n * c)) * inst t s b (n * c) * (C * lam φ s 0 ^ (n * c) * (D * lam φ s 1 ^ (n * c))) ^ b ≤ (C * D) ^ b * (rexp (-κ) ^ (b * (n * c)) * inst t s b (n * c)) * (((rexp (φ.avg (t2_Y s 0)) * rexp (φ.avg (t2_Y s 1))) ^ c) ^ b) ^ n
  exact le_of_eq (by ring)

omit Fb F in
theorem Kap.weyl {θ r g} (h : Kap (inst t s) φ s κ) (hc : 2 ≤ c) (e : t2_weyl s c θ r g = 1) :
    TailZ (unit (inst t s) κ · c) θ := by
  obtain ⟨h1, h5, h6, h7⟩ := Nat.one_ne_zero.ite_eq_left_iff.1 e
  --> h1 : c2_m s 1 ≠ 0;  h5 : c2_Z s 4 c ≤ (c2_ring s 5 0 ^ c / c2_Z s 6 c) ^ 3 + rexp g ^ 3
  --> h6 : 0 ≤ rexp (↑c * t2_kap s 0) * θ - rexp r * rexp g
  --> h7 : c2_Z s 0 c - 2 * rexp r * c2_ring s 1 0 ^ c + rexp r ^ 2 * c2_Z s 2 c ≤ (rexp (↑c * t2_kap s 0) * θ - rexp r * rexp g) ^ 2
  have : 0 ≤ θ := nonneg_of_mul_nonneg_right (le_trans (by positivity) (sub_nonneg.1 h6)) (exp_pos _)
  grw [h.ge] at h7
  --> h7 : … ≤ (rexp (↑c * κ) * θ - rexp r * rexp g) ^ 2
  grw [h.ge] at h6
  --> h6 : 0 ≤ rexp (↑c * κ) * θ - rexp r * rexp g
  convert ((H s h.hs).1.cut h1 c hc _ _ _ (exp_nonneg r) (exp_nonneg g) h6 h7 h5).scale (pow_nonneg (exp_nonneg (-κ)) c) using 1
  --> ⊢ (fun x => unit (inst t s) κ x c) = fun b => (rexp (-κ) ^ c) ^ b * inst t s b c
  · simp only [unit, pow_mul']
  --> ⊢ θ = rexp (-κ) ^ c * (rexp r * rexp g + (rexp (↑c * κ) * θ - rexp r * rexp g))
  · simp [exp_nat_mul, exp_neg]

def MinOk (Z : ℕ → ℕ → ℝ) (κ : ℝ) (j k n b c : ℕ) : Prop := t2_min j k b c n < 999 → unit Z κ b c ≤ exp (b * c * t2_min j k b c n)

def Temple (φ : Lift.Share c2_n) (s c : ℕ) (θ x : ℝ) : Prop := θ ≤ x ∧ zz φ s c 2 + zz φ s c 3 + θ * x * (zz φ s c 0 + zz φ s c 1) < 2 * (θ + x)

omit Fb in
theorem Kap.row (h : Kap (inst t s) φ s κ) (e : s = 3 * j + t2_k j n ∧ j < t2_trials ∧ n < t2_rows j ∧ 2 ≤ t2_rule j n ∧ t2_b j n ≤ b ∧ t2_c j n ≤ c)
    (ih : ∀ {b c}, MinOk (inst t s) κ j (t2_k j n) n b c) : c2_has s = 2 ∧ 0 < t2_th j n ∧ 0 ≤ t2_rest j n ∧ Temple φ s (t2_c j n) (t2_th j n) (exp (t2_x j n)) ∧
    ∀ x, Temple φ s (t2_c j n) (t2_th j n) (exp x) → unit (inst t s) κ b c ≤ exp (b * c * t2_row j n b x) := by
  obtain ⟨rfl, hj, hn, r, hb, hc⟩ := e
  --> h : Kap (inst t (3 * j + t2_k j n)) φ (3 * j + t2_k j n) κ
  --> ih : ∀ {b c : ℕ}, MinOk (inst t (3 * j + t2_k j n)) κ j (t2_k j n) n b c;  hj : j < t2_trials
  --> hn : n < t2_rows j;  r : 2 ≤ t2_rule j n;  hb : t2_b j n ≤ b;  hc : t2_c j n ≤ c
  --> ⊢ c2_has (3 * j + t2_k j n) = 2 ∧ 0 < t2_th j n ∧ 0 ≤ t2_rest j n ∧ Temple φ (3 * j + t2_k j n) (t2_c j n) (t2_th j n) (rexp (t2_x j n)) ∧ ∀ (x : ℝ), Temple φ (3 * j + t2_k j n) (t2_c j n) (t2_th j n) (rexp x) → unit (inst t (3 * j + t2_k j n)) κ b c ≤ rexp (↑b * ↑c * t2_row j n b x)
  obtain ⟨b1, c2, ok⟩ := Nat.one_ne_zero.ite_eq_left_iff.1 (F.rows j hj n hn)
  --> b1 : 1 ≤ t2_b j n;  c2 : 2 ≤ t2_c j n
  rw [if_neg (by omega), if_neg (by omega)] at ok
  obtain ⟨u, t0, tx, te, e⟩ := ok
  --> u : c2_has (3 * j + t2_k j n) = 2;  t0 : 0 < t2_th j n;  tx : t2_th j n ≤ rexp (t2_x j n)
  --> te : t2_pair (3 * j + t2_k j n) 2 (t2_c j n) + t2_th j n * rexp (t2_x j n) * t2_pair (3 * j + t2_k j n) 0 (t2_c j n) < 2 * (t2_th j n + rexp (t2_x j n))
  --> e : if t2_rule j n = 2 then t2_tail j n (t2_b j n) (t2_rest j n) = 1 ∧ t2_tail j n (t2_n j n) ((t2_th j n ^ 2) ^ t2_n j n) = 1 else t2_b j n = 3 ∧ (t2_th j n ^ 2) ^ 3 ≤ t2_rest j n ∧ t2_weyl (3 * j + t2_k j n) (t2_c j n) (t2_th j n ^ 2) (t2_rho j n) (t2_cut j n) = 1
  have rp : IsRP (unit _ κ) := h.rp.scale (exp_nonneg _)
  --> rp : IsRP (unit (inst t (3 * j + t2_k j n)) κ)
  have tail {b x} (e : t2_tail j n b x = 1) := (Nat.one_ne_zero.ite_eq_left_iff.1 e).imp_right fun e => (ih e.1).trans e.2
  --> tail : ∀ {b : ℕ} {x : ℝ}, t2_tail j n b x = 1 → 1 ≤ b ∧ unit (inst t (3 * j + t2_k j n)) κ b (t2_c j n) ≤ rexp (↑(t2_c j n) * t2_low (3 * j + t2_k j n)) ^ b + x
  obtain ⟨z, hop, hz⟩ := h.hop (by omega) _ c2
  --> z : ℕ → ℝ
  --> hop : Hop (fun x => unit (inst t (3 * j + t2_k j n)) κ x (t2_c j n)) z (c2_has (3 * j + t2_k j n) = 2)
  --> hz : ∀ (i : ℕ), z i ≤ zz φ (3 * j + t2_k j n) (t2_c j n) i
  have low := h.low (by omega) (one_le_two.trans c2)
  --> low : ∀ (b : ℕ), 1 ≤ b → rexp (↑(t2_c j n) * t2_low (3 * j + t2_k j n)) ^ b ≤ unit (inst t (3 * j + t2_k j n)) κ b (t2_c j n)
  obtain ⟨L, L0, low, e1, m, m1, e2⟩ : let Z := (unit (inst t (3 * j + t2_k j n)) κ · (t2_c j n))
      ∃ L, 0 ≤ L ∧ (∀ b, 1 ≤ b → L ^ b ≤ Z b) ∧ Z (t2_b j n) ≤ L ^ t2_b j n + t2_rest j n ∧ ∃ m, 1 ≤ m ∧ Z m ≤ L ^ m + (t2_th j n ^ 2) ^ m := by
    split_ifs at e
    --> h✝ : t2_rule j n = 2
    --> e : t2_tail j n (t2_b j n) (t2_rest j n) = 1 ∧ t2_tail j n (t2_n j n) ((t2_th j n ^ 2) ^ t2_n j n) = 1
    · exact ⟨_, exp_nonneg _, low, (tail e.1).2, _, tail e.2⟩
    --> h✝ : ¬t2_rule j n = 2
    --> e : t2_b j n = 3 ∧ (t2_th j n ^ 2) ^ 3 ≤ t2_rest j n ∧ t2_weyl (3 * j + t2_k j n) (t2_c j n) (t2_th j n ^ 2) (t2_rho j n) (t2_cut j n) = 1
    · obtain ⟨L, L0, low, k⟩ := h.weyl H c2 e.2.2
      --> L : ℝ;  L0 : 0 ≤ L
      --> low : ∀ (b : ℕ), 1 ≤ b → L ^ b ≤ (fun x => unit (inst t (3 * j + t2_k j n)) κ x (t2_c j n)) b
      --> k : (fun x => unit (inst t (3 * j + t2_k j n)) κ x (t2_c j n)) 3 ≤ L ^ 3 + (t2_th j n ^ 2) ^ 3
      exact ⟨L, L0, low, by grw [e.1, ← e.2.1]; exact k, 3, by omega, k⟩
  obtain ⟨_, _, _, _, sp⟩ := (rp.left (t2_c j n)).split
  --> w✝³ : Type;  w✝¹ : Finset w✝³;  w✝ : w✝³ → ℝ
  --> sp : Split (fun x => unit (inst t (3 * j + t2_k j n)) κ x (t2_c j n)) w✝² w✝¹ w✝
  refine ⟨u, t0, by linarith [low _ b1], ⟨tx, by grw [(h.pair 0).1, (h.pair 2).1]; exact te⟩, fun x ⟨tx, te⟩ => ?_⟩
  --> x : ℝ;  x✝ : Temple φ (3 * j + t2_k j n) (t2_c j n) (t2_th j n) (rexp x);  tx : t2_th j n ≤ rexp x
  --> te : zz φ (3 * j + t2_k j n) (t2_c j n) 2 + zz φ (3 * j + t2_k j n) (t2_c j n) 3 + t2_th j n * rexp x * (zz φ (3 * j + t2_k j n) (t2_c j n) 0 + zz φ (3 * j + t2_k j n) (t2_c j n) 1) < 2 * (t2_th j n + rexp x)
  grw [← hz, ← hz, ← hz, ← hz] at te
  --> te : z 2 + z 3 + t2_th j n * rexp x * (z 0 + z 1) < 2 * (t2_th j n + rexp x)
  exact rp.le_log (hop.row u low L0 (sp.gapZ_of_le low L0 (sq_nonneg _) m1 e2) t0 tx te b1 e1 hb) (by omega)

theorem min_ok (hj : j < t2_trials) (R : RadOk j) (hk : k < 3) (h : Kap (inst t (3 * j + k)) φ (3 * j + k) κ) :
    MinOk (inst t (3 * j + k)) κ j k n b c := by
  unfold MinOk
  --> ⊢ t2_min j k b c n < 999 → unit (inst t (3 * j + k)) κ b c ≤ rexp (↑b * ↑c * t2_min j k b c n)
  induction n generalizing j k κ b c with
  --> ⊢ t2_min j k b c 0 < 999 → unit (inst t (3 * j + k)) κ b c ≤ rexp (↑b * ↑c * t2_min j k b c 0)
  | zero => rw [t2_min]; norm_num
  | succ n ih => ?_
  --> ih : ∀ {j k b c : ℕ} {κ : ℝ}, j < t2_trials → RadOk j → k < 3 → Kap (inst t (3 * j + k)) φ (3 * j + k) κ → t2_min j k b c n < 999 → unit (inst t (3 * j + k)) κ b c ≤ rexp (↑b * ↑c * t2_min j k b c n)
  --> ⊢ t2_min j k b c (n + 1) < 999 → unit (inst t (3 * j + k)) κ b c ≤ rexp (↑b * ↑c * t2_min j k b c (n + 1))
  have hs := h.hs
  --> hs : 3 * j + k < t2_slabs
  rw [t2_min, if_neg n.succ_ne_zero, Nat.add_sub_cancel]
  refine min_rec' (fun p => p < 999 → _ ≤ exp (_ * p)) (ih hj R hk h) ?_
  split
  swap; /-> h✝ : ¬(n < t2_rows j ∧ t2_k j n = k ∧ t2_b j n ≤ b ∧ t2_c j n ≤ c)  ⊢ 1000 < 999 → unit (inst t (3 * j + k)) κ b c ≤ rexp (↑b * ↑c * 1000) -/ norm_num
  --> h✝ : n < t2_rows j ∧ t2_k j n = k ∧ t2_b j n ≤ b ∧ t2_c j n ≤ c  ⊢ (long)
  obtain ⟨hn, rfl, hb, hc⟩ := ‹_ ∧ _›
  --> hn : n < t2_rows j;  hk : t2_k j n < 3;  h : Kap (inst t (3 * j + t2_k j n)) φ (3 * j + t2_k j n) κ
  --> hs : 3 * j + t2_k j n < t2_slabs
  --> h✝ : n < t2_rows j ∧ t2_k j n = t2_k j n ∧ t2_b j n ≤ b ∧ t2_c j n ≤ c;  hb : t2_b j n ≤ b
  --> hc : t2_c j n ≤ c  ⊢ (long)
  obtain ⟨b1, c2, ok⟩ := Nat.one_ne_zero.ite_eq_left_iff.1 (F.rows j hj n hn)
  --> b1 : 1 ≤ t2_b j n;  c2 : 2 ≤ t2_c j n  ⊢ (long)
  split_ifs with r0 r1
  --> r0 : t2_rule j n = 0
  --> ⊢ t2_root (3 * j + t2_k j n) 0 c - t2_kap (3 * j + t2_k j n) 0 < 999 → unit (inst t (3 * j + t2_k j n)) κ b c ≤ rexp (↑b * ↑c * (t2_root (3 * j + t2_k j n) 0 c - t2_kap (3 * j + t2_k j n) 0))
  · rw [if_pos r0] at ok
    --> ok : c2_m (3 * j + t2_k j n) 0 = t2_b j n
    grw [unit_le, h.rp.le_log ((H _ hs).1.root (by omega) c (by omega)) (by omega), ← h.ge, add_sub_cancel]
    --> ⊢ … → rexp (↑b * ↑c * (log (c2_Z (3 * j + t2_k j n) 0 c) / (↑(c2_m (3 * j + t2_k j n) 0) * ↑c))) ≤ rexp (↑b * ↑c * t2_root (3 * j + t2_k j n) 0 c)
    exact fun _ => le_rfl
  --> r0 : ¬t2_rule j n = 0;  r1 : t2_rule j n = 1
  --> ⊢ t2_add j (t2_min (gt_j j 0) 0 b c n) (t2_min (gt_j j 1) 0 b c n) (↑(t2_k j n) * c2_rad (t2_n j n) - t2_kap (3 * j + t2_k j n) 0) < 999 → unit (inst t (3 * j + t2_k j n)) κ b c ≤ rexp (↑b * ↑c * t2_add j (t2_min (gt_j j 0) 0 b c n) (t2_min (gt_j j 1) 0 b c n) (↑(t2_k j n) * c2_rad (t2_n j n) - t2_kap (3 * j + t2_k j n) 0))
  · rw [if_neg r0, if_pos r1] at ok
    --> ok : t2_n j n < c2_rads j ∧ c2_radb (t2_n j n) ≤ t2_b j n ∧ c2_radc (t2_n j n) ≤ t2_c j n
    rw [t2_add]
    split_ifs with e
    swap; /-> e : ¬(t2_min (gt_j j 0) 0 b c n < 999 ∧ t2_min (gt_j j 1) 0 b c n < 999)  ⊢ 1000 < 999 → unit (inst t (3 * j + t2_k j n)) κ b c ≤ rexp (↑b * ↑c * 1000) -/ norm_num
    --> e : t2_min (gt_j j 0) 0 b c n < 999 ∧ t2_min (gt_j j 1) 0 b c n < 999
    --> ⊢ (t2_kap (3 * gt_j j 0) 1 + t2_min (gt_j j 0) 0 b c n + t2_kap (3 * gt_j j 1) 1 + t2_min (gt_j j 1) 0 b c n) / 2 + … < 999 → … ≤ rexp (↑b * ↑c * ((t2_kap (3 * gt_j j 0) 1 + t2_min (gt_j j 0) 0 b c n + t2_kap (3 * gt_j j 1) 1 + t2_min (gt_j j 1) 0 b c n) / 2 + …))
    have z {i} (hi : i < t2_trials ∧ c2_rads i ≤ c2_rads j ∧ gt_j i 0 = i ∧ gt_j i 1 = i) (e : t2_min i 0 b c n < 999) :
        mom2 beta_val (t i) (t i) 0 b c ≤ exp (b * c * (t2_kap (3 * i + 0) 1 + t2_min i 0 b c n)) := by
      obtain ⟨κ0, h0⟩ := exists_kap Fb F H (s := 3 * i + 0) (by have := F.size; /-> this : 3 * t2_trials ≤ t2_slabs ∧ 1 ≤ t2_bmin ∧ 2 ≤ t2_cmin ∧ 1 ≤ cl_topb ∧ 1 ≤ cl_topc  ⊢ 3 * i + 0 < t2_slabs -/ omega)
      --> κ0 : ℝ;  h0 : Kap (inst t (3 * i + 0)) φ (3 * i + 0) κ0
      grw [← h0.le, ← unit_le.1 (ih hi.1 (fun n hn => R n (by omega)) three_pos h0 e), inst_eq three_pos, hi.2.2.1, hi.2.2.2]
    rintro -
    --> ⊢ unit (inst t (3 * j + t2_k j n)) κ b c ≤ rexp (↑b * ↑c * ((t2_kap (3 * gt_j j 0) 1 + t2_min (gt_j j 0) 0 b c n + t2_kap (3 * gt_j j 1) 1 + t2_min (gt_j j 1) 0 b c n) / 2 + (↑(t2_k j n) * c2_rad (t2_n j n) - t2_kap (3 * j + t2_k j n) 0)))
    grw [unit_le, inst_eq hk, mixed_le (R _ ok.1 b c (by omega) (by omega)) (exp_nonneg _) (z (F.pairs j hj 0 two_pos) e.1)
      (z (F.pairs j hj 1 one_lt_two) e.2), ← h.ge, ← exp_nat_mul, ← exp_add, add_zero, add_zero]
    --> ⊢ rexp (↑(t2_k j n) * (↑b * ↑c * c2_rad (t2_n j n)) + (↑b * ↑c * (t2_kap (3 * gt_j j 0) 1 + t2_min (gt_j j 0) 0 b c n) + ↑b * ↑c * (t2_kap (3 * gt_j j 1) 1 + t2_min (gt_j j 1) 0 b c n)) / 2) ≤ rexp (↑b * ↑c * (t2_kap (3 * j + t2_k j n) 0 + …))
    exact exp_le_exp.2 (by linarith)
  --> r0 : ¬t2_rule j n = 0;  r1 : ¬t2_rule j n = 1
  --> ⊢ t2_row j n b (t2_x j n) < 999 → unit (inst t (3 * j + t2_k j n)) κ b c ≤ rexp (↑b * ↑c * t2_row j n b (t2_x j n))
  obtain ⟨-, -, -, e, r⟩ := h.row (j := j) (n := n) (b := b) (c := c) F H (by omega) (ih hj R hk h)
  --> e : Temple φ (3 * j + t2_k j n) (t2_c j n) (t2_th j n) (rexp (t2_x j n))
  --> r : ∀ (x : ℝ), Temple φ (3 * j + t2_k j n) (t2_c j n) (t2_th j n) (rexp x) → unit (inst t (3 * j + t2_k j n)) κ b c ≤ rexp (↑b * ↑c * t2_row j n b x)
  exact fun _ => r _ e

theorem fine (hj : j < t2_trials) (R : RadOk j) (hk : k < 3) (e : t2_fine j k b c = 1) : inst t (3 * j + k) b c ≤ exp (b * c * φ.avg (t2_Up j k b)) := by
  obtain ⟨κ, h⟩ := exists_kap Fb F H (s := 3 * j + k) (by have := F.size; /-> this : 3 * t2_trials ≤ t2_slabs ∧ 1 ≤ t2_bmin ∧ 2 ≤ t2_cmin ∧ 1 ≤ cl_topb ∧ 1 ≤ cl_topc  ⊢ 3 * j + k < t2_slabs -/ omega)
  --> κ : ℝ;  h : Kap (inst t (3 * j + k)) φ (3 * j + k) κ
  replace e := Nat.one_ne_zero.ite_eq_left_iff.1 e
  --> e : t2_pick j k < t2_rows j ∧ 2 ≤ t2_rule j (t2_pick j k) ∧ t2_k j (t2_pick j k) = k ∧ t2_b j (t2_pick j k) ≤ b ∧ t2_c j (t2_pick j k) ≤ c ∧ ∀ n < c2_n, t2_temple (t2_th j (t2_pick j k)) (t2_x j (t2_pick j k)) (t2_X j (3 * j + k) (t2_pick j k) n) (t2_Pair (3 * j + k) 0 (t2_c j (t2_pick j k)) n) (t2_Pair (3 * j + k) 2 (t2_c j (t2_pick j k)) n) = 1
  unfold t2_Up
  --> ⊢ inst t (3 * j + k) b c ≤ rexp (↑b * ↑c * φ.avg fun n => t2_Kap (3 * j + k) 1 n + t2_row j (t2_pick j k) b (t2_X j (3 * j + k) (t2_pick j k) n))
  generalize t2_pick j k = n at *
  --> n : ℕ
  --> e : n < t2_rows j ∧ 2 ≤ t2_rule j n ∧ t2_k j n = k ∧ t2_b j n ≤ b ∧ t2_c j n ≤ c ∧ ∀ n_1 < c2_n, t2_temple (t2_th j n) (t2_x j n) (t2_X j (3 * j + k) n n_1) (t2_Pair (3 * j + k) 0 (t2_c j n) n_1) (t2_Pair (3 * j + k) 2 (t2_c j n) n_1) = 1
  --> ⊢ inst t (3 * j + k) b c ≤ rexp (↑b * ↑c * φ.avg fun n_1 => t2_Kap (3 * j + k) 1 n_1 + t2_row j n b (t2_X j (3 * j + k) n n_1))
  obtain ⟨hn, _, rfl, _, _, e⟩ := e
  --> hn : n < t2_rows j;  left✝² : 2 ≤ t2_rule j n;  hk : t2_k j n < 3
  --> h : Kap (inst t (3 * j + t2_k j n)) φ (3 * j + t2_k j n) κ;  left✝¹ : t2_b j n ≤ b
  --> left✝ : t2_c j n ≤ c
  --> e : ∀ n_1 < c2_n, t2_temple (t2_th j n) (t2_x j n) (t2_X j (3 * j + t2_k j n) n n_1) (t2_Pair (3 * j + t2_k j n) 0 (t2_c j n) n_1) (t2_Pair (3 * j + t2_k j n) 2 (t2_c j n) n_1) = 1
  --> ⊢ inst t (3 * j + t2_k j n) b c ≤ rexp (↑b * ↑c * φ.avg fun n_1 => t2_Kap (3 * j + t2_k j n) 1 n_1 + t2_row j n b (t2_X j (3 * j + t2_k j n) n n_1))
  obtain ⟨u, t0, r0, -, r⟩ := h.row (j := j) (n := n) (b := b) (c := c) F H (by omega) (min_ok Fb F H hj R hk h)
  --> u : c2_has (3 * j + t2_k j n) = 2;  t0 : 0 < t2_th j n;  r0 : 0 ≤ t2_rest j n
  --> r : ∀ (x : ℝ), Temple φ (3 * j + t2_k j n) (t2_c j n) (t2_th j n) (rexp x) → unit (inst t (3 * j + t2_k j n)) κ b c ≤ rexp (↑b * ↑c * t2_row j n b x)
  obtain ⟨tx, -, te⟩ := (h.pair 0).2.temple (h.pair 2).2 t0 fun i hi => Nat.one_ne_zero.ite_eq_left_iff.1 (e i hi)
  --> tx : t2_th j n ≤ rexp (φ.avg (t2_X j (3 * j + t2_k j n) n))
  --> te : (zz φ (3 * j + t2_k j n) (t2_c j n) 2 + zz φ (3 * j + t2_k j n) (t2_c j n) (2 + 1)) / 2 + t2_th j n * rexp (φ.avg (t2_X j (3 * j + t2_k j n) n)) * ((zz φ (3 * j + t2_k j n) (t2_c j n) 0 + zz φ (3 * j + t2_k j n) (t2_c j n) (0 + 1)) / 2) < t2_th j n + rexp (φ.avg (t2_X j (3 * j + t2_k j n) n))
  grw [unit_le.1 (r _ ⟨tx, by linarith⟩), h.Le]
  --> ⊢ rexp (↑b * ↑c * (φ.avg (t2_Kap (3 * j + t2_k j n) 1) + t2_row j n b (φ.avg (t2_X j (3 * j + t2_k j n) n)))) ≤ …
  simp only [t2_row, φ.lin]
  --> ⊢ rexp (↑b * ↑c * (φ.avg (t2_Kap (3 * j + t2_k j n) 1) + log ((rexp … ^ 2) ^ b + (t2_th j n ^ 2) ^ (b - t2_b j n) * t2_rest j n) / (↑b * ↑(t2_c j n)))) ≤ rexp (↑b * ↑c * (φ.avg (t2_Kap (3 * j + t2_k j n) 1) + (φ.avg fun x => log ((rexp (t2_X j (3 * j + t2_k j n) n x) ^ 2) ^ b + (t2_th j n ^ 2) ^ (b - t2_b j n) * t2_rest j n)) / (↑b * ↑(t2_c j n))))
  gcongr
  --> ⊢ … ≤ φ.avg …
  exact Lift.Geo.log_le (.plus (.pow (.pow (.of_le le_rfl) 2) b) (by positivity)) (by positivity)

theorem bounds (hj : j < t2_trials) (R : RadOk j) (d : j % 2 = 0 → (t j).IsD) (o : j % 2 = 1 → (t j).IsO) :
    Three.Fine (t (gt_j j 0)) (t (gt_j j 1)) φ j ∧ (t2_full j = 1 → Three.Bounds2 (t j) φ j) := by
  have sz := F.size
  --> sz : 3 * t2_trials ≤ t2_slabs ∧ 1 ≤ t2_bmin ∧ 2 ≤ t2_cmin ∧ 1 ≤ cl_topb ∧ 1 ≤ cl_topc
  have kap (k) (hk : k < 3) := exists_kap Fb F H (s := 3 * j + k) (by omega)
  --> kap : ∀ k < 3, ∃ κ, Kap (inst t (3 * j + k)) φ (3 * j + k) κ
  refine ⟨⟨fun h0 hb hc => inst_eq (k := 1) (by omega) ▸ ((kap 1 (by omega)).choose_spec.lo h0 hb hc).2, fun hk e => inst_eq hk ▸ fine Fb F H hj R hk e⟩, fun full => ?_⟩
  --> full : t2_full j = 1  ⊢ Three.Bounds2 (t j) φ j
  obtain ⟨e0, e1, f1⟩ := Nat.one_ne_zero.ite_eq_left_iff.1 full
  --> e0 : gt_j j 0 = j;  e1 : gt_j j 1 = j;  f1 : c2_has (3 * j + 1) ≠ 0
  have inst_eq {k} (hk : k < 3) : inst t (3 * j + k) = mom2 beta_val (t j) (t j) k := by rw [inst_eq hk, e0, e1]
  have lo (k) (hk : k < 3) (h0 : c2_has (3 * j + k) ≠ 0) (b c : ℕ) (hb : 1 ≤ b) (hc : 1 ≤ c) := inst_eq hk ▸ (kap k hk).choose_spec.lo h0 hb hc
  --> lo : ∀ k < 3, c2_has (3 * j + k) ≠ 0 → ∀ (b c : ℕ), 1 ≤ b → 1 ≤ c → rexp (↑b * ↑c * (t2_kap (3 * j + k) 0 + t2_low (3 * j + k))) ≤ mom2 beta_val (t j) (t j) k b c ∧ rexp (↑b * ↑c * φ.avg (t2_Lo (3 * j + k))) ≤ mom2 beta_val (t j) (t j) k b c
  have up {k b c} (hk : k < 3) (e : t2_crude j k < 999) (hb : (if k = 0 then t2_bmin else cl_topb) ≤ b)
      (hc : (if k = 0 then t2_cmin else cl_topc) ≤ c) : mom2 beta_val (t j) (t j) k b c ≤ exp (b * c * t2_up j k b c) := by
    obtain ⟨κ, h⟩ := kap k hk
    --> κ : ℝ;  h : Kap (inst t (3 * j + k)) φ (3 * j + k) κ
    grw [t2_up, ← h.le, ← unit_le, ← inst_eq hk]
    --> ⊢ unit (inst t (3 * j + k)) κ b c ≤ rexp (↑b * ↑c * min (t2_min j k b c (t2_rows j)) (t2_crude j k))
    exact min_rec (p := fun p => _ ≤ exp (_ * p)) (fun l => min_ok Fb F H hj R hk h (l.trans_lt e)) fun _ =>
      (h.rp.scale (exp_nonneg _)).le_exp (by split <;> omega) (by split <;> omega) hb hc (min_ok Fb F H hj R hk h e)
  obtain ⟨f0, f2⟩ := (F.finite j hj).neg_resolve_left full
  --> f0 : t2_crude j 0 < 999;  f2 : t2_crude j 2 < 999
  refine ⟨d, o, lo 1 (by omega) f1, lo 2 (by omega), fun hk e => inst_eq hk ▸ fine Fb F H hj R hk e,
    fun _ _ => up three_pos f0, fun _ _ _ _ => up (by omega) f2, fun o b c hb hc => ?_⟩
  --> o : j % 2 = 1;  b c : ℕ;  hb : t2_bmin ≤ b;  hc : t2_cmin ≤ c
  --> ⊢ mom2 beta_val (t j) ((t j).perm (Equiv.swap 0 29)) 0 b c ≤ rexp (↑b * ↑c * t2_lap j)
  have := ((F.lap j hj).neg_resolve_left full).neg_resolve_left o
  --> this : c2_m (3 * j) 3 ≠ 0 ∧ c2_m (3 * j) 3 ≤ t2_bmin
  have l := (H (3 * j) (by omega)).1.lap (by omega) (by rwa [show 3 * j / 3 = j by omega]) this.1 t2_cmin (by omega)
  --> l : mom2 beta_val (t (3 * j / 3)) ((t (3 * j / 3)).perm (Equiv.swap 0 29)) 0 (c2_m (3 * j) 3) t2_cmin ≤ c2_Z (3 * j) 3 t2_cmin
  rw [show 3 * j / 3 = j by omega] at l
  --> l : mom2 beta_val (t j) ((t j).perm (Equiv.swap 0 29)) 0 (c2_m (3 * j) 3) t2_cmin ≤ c2_Z (3 * j) 3 t2_cmin
  exact (isRP_mom2 _ _ (beta_nonneg Fb) _).le_log l (by omega)

end
end Potts.Two2
end

section -- Lift.Par
/-! Parseval's identity over the sectors (owner: helper2). -/
namespace Potts.Lift
noncomputable section
open Numerics Young Matrix Finset Fast
open Res (fro fro_eq)

variable {s X e b : ℕ} {ι : Type} {M : Sig s X → Matrix ι (Rows s) ℝ}

abbrev Co := (_ : ℕ) × (_ : ℕ) × ℕ × ℕ

def keys (s X e h m : ℕ) := {x ∈ range (pg_nrow s (gt_r s X h) m) | mask s X e h m x = 1}

def coords (s X e b : ℕ) : Finset Co :=
  (range (gt_nT s X)).sigma fun h => (range yg_S).sigma fun m => keys s X e h m ×ˢ range (yg_np (gt_r s X h) b m)

def unitV (κ : Co) : Blk := fun h m j x => if κ = ⟨h, m, x, j⟩ then 1 else 0

def app (M : Sig s X → Matrix ι (Rows s) ℝ) (b : ℕ) (V : Blk) := ∑ τ, M τ * vec b V τ

theorem mask_eq_ite (h m x) : mask s X e h m x = if mask s X e h m x = 1 then 1 else 0 := by unfold mask atKey; /-> ⊢ (fun h a i => if pg_lo s e a ≤ i ∧ i < pg_hi s X e h a then 1 else 0) (pg_h e h) (pg_a s e (gt_r s X h) m x) (pg_i s e (gt_r s X h) m x) = if (fun h a i => if pg_lo s e a ≤ i ∧ i < pg_hi s X e h a then 1 else 0) (pg_h e h) (pg_a s e (gt_r s X h) m x) (pg_i s e (gt_r s X h) m x) = 1 then 1 else 0 -/ grind

def diaL (w : ℕ → ℕ → Vec) (τ : Sig s X) := diagonal fun x : Loc (gt_q s - gt_r s X τ.1) (pg_nrow s (gt_r s X τ.1)) => w τ.1 x.1 x.2.1

theorem dia_eq (w) (τ : Sig s X) : dia w τ = rotI τ * diaL w τ * (rotI τ)ᵀ := by
  rw [dia, loc, diaL, ← blk_diagonal fun m x => w τ.1 m x]
  --> ⊢ (rotI τ * blk (gt_q s - gt_r s X ↑τ.fst) fun m => mat (pg_nrow s (gt_r s X ↑τ.fst) m) (pg_nrow s (gt_r s X ↑τ.fst) m) fun x y => if x = y then w (↑τ.fst) m x else 0) * (rotI τ)ᵀ = (rotI τ * blk (gt_q s - gt_r s X ↑τ.fst) fun m => diagonal fun x => w (↑τ.fst) m ↑x) * (rotI τ)ᵀ
  congr; ext; /-> i✝ j✝ : Fin (pg_nrow s (gt_r s X ↑τ.fst) x✝)  ⊢ mat (pg_nrow s (gt_r s X ↑τ.fst) x✝) (pg_nrow s (gt_r s X ↑τ.fst) x✝) (fun x y => if x = y then w (↑τ.fst) x✝ x else 0) i✝ j✝ = diagonal (fun x => w (↑τ.fst) x✝ ↑x) i✝ j✝ -/ simp [diagonal, Fin.val_inj]

namespace Cls
variable (H : Cls s X) (hM : ∀ τ, M τ * dia (mask s X e) τ = M τ)
include H hM

theorem app_eq (V) : app M b V = ∑ κ ∈ coords s X e b, V κ.1 κ.2.1 κ.2.2.2 κ.2.2.1 • app M b (unitV κ) := by
  simp only [app, smul_sum, ← Matrix.mul_smul]
  --> ⊢ ∑ τ, M τ * vec b V τ = ∑ κ ∈ coords s X e b, ∑ x, M x * … • vec b (unitV κ) x
  refine .trans (sum_congr rfl fun τ _ => ?_) sum_comm
  --> τ : Sig s X;  x✝ : τ ∈ univ
  --> ⊢ M τ * vec b V τ = ∑ y ∈ coords s X e b, M τ * V y.fst y.snd.fst y.snd.snd.2 y.snd.snd.1 • vec b (unitV y) τ
  rw [← Matrix.mul_sum, vec_sum]
  --> ⊢ M τ * vec b V τ = M τ * vec b (fun h m x y => ∑ i ∈ coords s X e b, V i.fst i.snd.fst i.snd.snd.2 i.snd.snd.1 * unitV i h m x y) τ
  conv_lhs => rw [← hM, Matrix.mul_assoc, H.dia_vec]
  --> ⊢ M τ * vec b (fun h m j x => mask s X e h m x * V h m j x) τ = …
  unfold vec; congr 3
  --> ⊢ (blk (gt_q s - gt_r s X ↑τ.fst) fun m => mat (pg_nrow s (gt_r s X ↑τ.fst) m) (yg_np (gt_r s X ↑τ.fst) b m) fun x j => … (↑τ.fst) m j x) = blk (gt_q s - gt_r s X ↑τ.fst) fun m => mat (pg_nrow s (gt_r s X ↑τ.fst) m) (yg_np (gt_r s X ↑τ.fst) b m) fun x j => … (↑τ.fst) m j x
  refine blk_congr fun m hm => Matrix.ext fun x j => ?_
  --> m : ℕ;  hm : m < yg_S;  x : Fin (pg_nrow s (gt_r s X ↑τ.fst) m)
  --> j : Fin (yg_np (gt_r s X ↑τ.fst) b m)
  --> ⊢ mat (pg_nrow s (gt_r s X ↑τ.fst) m) (yg_np (gt_r s X ↑τ.fst) b m) (fun x j => …) x j = mat (pg_nrow s (gt_r s X ↑τ.fst) m) (yg_np (gt_r s X ↑τ.fst) b m) (fun x j => …) x j
  simp only [mat_apply]
  --> ⊢ mask s X e (↑τ.fst) m ↑x * V (↑τ.fst) m ↑j ↑x = ∑ i ∈ coords s X e b, … * unitV i (↑τ.fst) m ↑j ↑x
  rw [mask_eq_ite]
  --> ⊢ (if mask s X e (↑τ.fst) m ↑x = 1 then 1 else 0) * V (↑τ.fst) m ↑j ↑x = …
  simp [unitV, coords, keys, hm]

theorem parseval {N} {f : Sig s X → ℝ} (F : ∀ h, Fair N (f ⟨h, ·⟩)) (i) (w : ℕ → ℕ → Vec) (hc : ∀ h < gt_nT s X, ∀ m < yg_S, ∀ x ∈ keys s X e h m,
      ∑ b ∈ range yg_S, yg_np (gt_r s X h) b m * yg_dim (gt_q s) b = mult (gt_q s) (gt_r s X h) m) :
    ∑ τ, f τ * ∑ j, (M τ * dia w τ) i j ^ 2 ≤ ∑ b ∈ range yg_S, ∑ κ ∈ coords s X e b, w κ.1 κ.2.1 κ.2.2.1 ^ 2 *
      (ph_wt N (gt_r s X κ.1) (yg_sh (gt_q s) b) (yg_word (gt_q s) (gt_r s X κ.1) b κ.2.1 κ.2.2.2) *
        (yg_dim (gt_q s) b / mult (gt_q s) (gt_r s X κ.1) κ.2.1) * ∑ t, app M b (unitV κ) i t ^ 2) := by
  have sq {ν : Type} [Fintype ν] (A : Matrix ι ν ℝ) : ∑ j, A i j ^ 2 = (A * Aᵀ) i i := sum_congr rfl fun _ _ => sq _
  have h1 (τ : Sig s X) : ∑ j, (M τ * dia w τ) i j ^ 2 = ∑ j, (M τ * rotI τ * diaL (mask s X e * w) τ) i j ^ 2 := by
    conv_lhs => rw [← hM, Matrix.mul_assoc, H.dia_dia, dia_eq]
    --> ⊢ ∑ j, (M τ * (rotI τ * diaL (mask s X e * w) τ * (rotI τ)ᵀ)) i j ^ 2 = …
    simp only [sq, transpose_mul, transpose_transpose, Matrix.mul_assoc]
    --> ⊢ (M τ * (rotI τ * (diaL (mask s X e * w) τ * ((rotI τ)ᵀ * (rotI τ * ((diaL (mask s X e * w) τ)ᵀ * ((rotI τ)ᵀ * (M τ)ᵀ))))))) i i = (M τ * (rotI τ * (diaL (mask s X e * w) τ * ((diaL (mask s X e * w) τ)ᵀ * ((rotI τ)ᵀ * (M τ)ᵀ))))) i i
    rw [← Matrix.mul_assoc (rotI τ)ᵀ, (H.orth_rotI τ).2, Matrix.one_mul]
  have h2 (h : Fin (gt_nT s X)) (m : Fin yg_S) (x : Fin (pg_nrow s (gt_r s X h) m)) (b) (j : Fin (yg_np (gt_r s X h) b m)) (i t) : app M b (unitV ⟨h, m, x, j⟩) i t
      = ∑ y : (Fin (gt_r s X h) ↪ Fin (gt_q s)) × Tab (gt_q s - gt_r s X h) m, (M ⟨h, y.1⟩ * rotI ⟨h, y.1⟩) i ⟨m, x, y.2⟩ * rot y.1 b t ⟨m, j, y.2⟩ := by
    simp only [app, vec, ← Matrix.mul_assoc, Matrix.sum_apply, Matrix.mul_apply (N := _ᵀ), Fintype.sum_sigma, Fintype.sum_prod_type, mul_blk_apply]
    --> ⊢ ∑ x_1, ∑ x_2, ∑ x_3, ∑ x_4, ∑ x_5, (∑ x_6, (M ⟨x_1, x_2⟩ * rotI ⟨x_1, x_2⟩) i ⟨x_3, (x_6, x_5)⟩ * mat (pg_nrow s (gt_r s X ↑x_1) ↑x_3) (yg_np (gt_r s X ↑x_1) b ↑x_3) (fun x_7 j_1 => unitV ⟨↑h, ⟨↑m, (↑x, ↑j)⟩⟩ (↑x_1) (↑x_3) j_1 x_7) x_6 x_4) * (rot x_2 b)ᵀ ⟨x_3, (x_4, x_5)⟩ t = ∑ x_1, ∑ x_2, (M ⟨h, x_1⟩ * rotI ⟨h, x_1⟩) i ⟨m, (x, x_2)⟩ * rot x_1 b t ⟨m, (j, x_2)⟩
    simp [unitV, Fin.val_inj, ite_and]
  simp only [h1, coords, sum_sigma, sum_product]
  --> ⊢ ∑ x, f x * ∑ j, (M x * rotI x * diaL (mask s X e * w) x) i j ^ 2 ≤ ∑ b ∈ range yg_S, ∑ x ∈ range (gt_nT s X), ∑ x_1 ∈ range yg_S, ∑ x_2 ∈ keys s X e x x_1, ∑ x_3 ∈ range (yg_np (gt_r s X x) b x_1), w x x_1 x_2 ^ 2 * (ph_wt N (gt_r s X x) (yg_sh (gt_q s) b) (yg_word (gt_q s) (gt_r s X x) b x_1 x_3) * (↑(yg_dim (gt_q s) b) / ↑(mult (gt_q s) (gt_r s X x) x_1)) * ∑ t, app M b (unitV ⟨x, ⟨x_1, (x_2, x_3)⟩⟩) i t ^ 2)
  rw [sum_comm, Fintype.sum_sigma, sum_range]
  refine sum_le_sum fun h _ => ?_
  --> h : Fin (gt_nT s X);  x✝ : h ∈ univ
  --> ⊢ ∑ y, f ⟨h, y⟩ * ∑ j, (M ⟨h, y⟩ * rotI ⟨h, y⟩ * diaL (mask s X e * w) ⟨h, y⟩) i j ^ 2 ≤ ∑ x ∈ range yg_S, ∑ x_1 ∈ range yg_S, ∑ x_2 ∈ keys s X e (↑h) x_1, ∑ x_3 ∈ range (yg_np (gt_r s X ↑h) x x_1), w (↑h) x_1 x_2 ^ 2 * (ph_wt N (gt_r s X ↑h) (yg_sh (gt_q s) x) (yg_word (gt_q s) (gt_r s X ↑h) x x_1 x_3) * (↑(yg_dim (gt_q s) x) / ↑(mult (gt_q s) (gt_r s X ↑h) x_1)) * ∑ t, app M x (unitV ⟨↑h, ⟨x_1, (x_2, x_3)⟩⟩) i t ^ 2)
  simp only [Finset.mul_sum _ _ (f _), Fintype.sum_sigma, transpose_apply, diaL, Pi.mul_apply, mul_diagonal, Fintype.sum_prod_type]
  --> ⊢ ∑ x, ∑ x_1, ∑ x_2, ∑ i_1, f ⟨h, x⟩ * ((M ⟨h, x⟩ * rotI ⟨h, x⟩) i ⟨x_1, (x_2, i_1)⟩ * (mask s X e ↑h ↑x_1 ↑x_2 * w ↑h ↑x_1 ↑x_2)) ^ 2 ≤ …
  rw [sum_comm, sum_comm (s := range _), sum_range]
  refine sum_le_sum fun m _ => ?_
  --> m : Fin yg_S;  x✝ : m ∈ univ  ⊢ (long)
  dsimp +instances only
  rw [sum_comm, sum_comm (s := range _), keys, sum_filter, sum_range]
  refine sum_le_sum fun x _ => ?_
  --> x : Fin (pg_nrow s (gt_r s X ↑h) ↑m);  x✝ : x ∈ univ  ⊢ (long)
  split_ifs with k
  swap
  --> k : ¬mask s X e ↑h ↑m ↑x = 1
  --> ⊢ ∑ x_1, ∑ i_1, f ⟨h, x_1⟩ * ((M ⟨h, x_1⟩ * rotI ⟨h, x_1⟩) i ⟨m, (x, i_1)⟩ * (mask s X e ↑h ↑m ↑x * w ↑h ↑m ↑x)) ^ 2 ≤ 0
  · rw [mask_eq_ite, if_neg k]; /-> ⊢ ∑ x_1, ∑ i_1, f ⟨h, x_1⟩ * ((M ⟨h, x_1⟩ * rotI ⟨h, x_1⟩) i ⟨m, (x, i_1)⟩ * (0 * w ↑h ↑m ↑x)) ^ 2 ≤ 0 -/ simp
  --> k : mask s X e ↑h ↑m ↑x = 1
  --> ⊢ ∑ x_1, ∑ i_1, f ⟨h, x_1⟩ * ((M ⟨h, x_1⟩ * rotI ⟨h, x_1⟩) i ⟨m, (x, i_1)⟩ * (mask s X e ↑h ↑m ↑x * w ↑h ↑m ↑x)) ^ 2 ≤ ∑ x_1 ∈ range yg_S, ∑ x_2 ∈ range (yg_np (gt_r s X ↑h) x_1 ↑m), w ↑h ↑m ↑x ^ 2 * (ph_wt N (gt_r s X ↑h) (yg_sh (gt_q s) x_1) (yg_word (gt_q s) (gt_r s X ↑h) x_1 (↑m) x_2) * (↑(yg_dim (gt_q s) x_1) / ↑(mult (gt_q s) (gt_r s X ↑h) ↑m)) * ∑ t, app M x_1 (unitV ⟨↑h, ⟨↑m, (↑x, x_2)⟩⟩) i t ^ 2)
  have := (F h).le (H.qrT h.2) m (hc h h.2 m m.2 x (by simp [keys, k])) fun y => (M ⟨h, y.1⟩ * rotI ⟨h, y.1⟩) i ⟨m, x, y.2⟩
  --> this : ∑ y, f ⟨h, y.1⟩ * (M ⟨h, y.1⟩ * rotI ⟨h, y.1⟩) i ⟨m, (x, y.2)⟩ ^ 2 ≤ ∑ b ∈ range yg_S, ∑ j, ph_wt N (gt_r s X ↑h) (yg_sh (gt_q s) b) (yg_word (gt_q s) (gt_r s X ↑h) b ↑m ↑j) * (↑(yg_dim (gt_q s) b) / ↑(mult (gt_q s) (gt_r s X ↑h) ↑m)) * ∑ t, (∑ y, (M ⟨h, y.1⟩ * rotI ⟨h, y.1⟩) i ⟨m, (x, y.2)⟩ * rot y.1 b t ⟨m, (j, y.2)⟩) ^ 2
  simp only [← h2] at this
  --> this : ∑ x_1, f ⟨h, x_1.1⟩ * (M ⟨h, x_1.1⟩ * rotI ⟨h, x_1.1⟩) i ⟨m, (x, x_1.2)⟩ ^ 2 ≤ ∑ x_1 ∈ range yg_S, ∑ x_2, ph_wt N (gt_r s X ↑h) (yg_sh (gt_q s) x_1) (yg_word (gt_q s) (gt_r s X ↑h) x_1 ↑m ↑x_2) * (↑(yg_dim (gt_q s) x_1) / ↑(mult (gt_q s) (gt_r s X ↑h) ↑m)) * ∑ x_3, app M x_1 (unitV ⟨↑h, ⟨↑m, (↑x, ↑x_2)⟩⟩) i x_3 ^ 2
  simp only [← Finset.mul_sum, sum_range (n := yg_np ..)]
  --> ⊢ ∑ x_1, f ⟨h, x_1⟩ * ∑ i_1, … ≤ w ↑h ↑m ↑x ^ 2 * ∑ i_1 ∈ range yg_S, ∑ i_2, ph_wt N (gt_r s X ↑h) (yg_sh (gt_q s) i_1) (yg_word (gt_q s) (gt_r s X ↑h) i_1 ↑m ↑i_2) * (↑(yg_dim (gt_q s) i_1) / ↑(mult (gt_q s) (gt_r s X ↑h) ↑m)) * ∑ t, app M i_1 (unitV ⟨↑h, ⟨↑m, (↑x, ↑i_2)⟩⟩) i t ^ 2
  grw [← this, Fintype.sum_prod_type]
  --> ⊢ … ≤ w ↑h ↑m ↑x ^ 2 * ∑ x_1, ∑ y, f ⟨h, (x_1, y).1⟩ * (M ⟨h, (x_1, y).1⟩ * rotI ⟨h, (x_1, y).1⟩) i ⟨m, (x, (x_1, y).2)⟩ ^ 2
  simp only [k, Finset.mul_sum]
  --> ⊢ ∑ x_1, ∑ i_1, f ⟨h, x_1⟩ * (… * (1 * w ↑h ↑m ↑x)) ^ 2 ≤ ∑ x_1, ∑ i_1, w ↑h ↑m ↑x ^ 2 * (f ⟨h, x_1⟩ * (M ⟨h, x_1⟩ * rotI ⟨h, x_1⟩) i ⟨m, (x, i_1)⟩ ^ 2)
  gcongr 2; linarith

end Cls
end
end Potts.Lift
end

section -- Lift.Opr
/-! The stages and statistics of layer 1 in terms of `opr` (owner: helper2). -/
namespace Potts.Lift
noncomputable section
open Numerics Young Matrix Finset Fast
open Res (fro fro_eq)

variable {s X Y P n b k i : ℕ} {g : Witness}

theorem of_one {p : Prop} [Decidable p] (h : (if p then 1 else 0) = 1) : p := one_ne_zero.ite_eq_left_iff.1 h

abbrev Inp (s P : ℕ) := (i : Fin (ou_ni P)) × Sig s (jb_X P i)

section
variable (H : Spaces s) (wf : ∀ i < n + 1, tk_wf P i = 1)
include wf

@[elab_as_elim] theorem wf_ind {p : ℕ → Prop} (h0 : ∀ n < ou_ni P, jb_X P n < 3 → jb_op P n = 0 → p n) (step : ∀ n, jb_X P n < 3 → jb_X P (jb_a P n) < 3 →
    jb_op P n ≠ 0 ∧ jb_a P n < n ∧ jb_b P n < n ∧ (jb_op P n = 1 ∨ jb_X P (jb_a P n) = jb_X P n) ∧ (jb_op P n ≠ 2 ∨ jb_X P (jb_b P n) = jb_X P n) →
    p (jb_a P n) → p (jb_b P n) → p n) : p n := by
  induction n using Nat.strongRec with | _ n ih
  --> ih : ∀ m < n, (∀ i < m + 1, tk_wf P i = 1) → p m
  obtain ⟨x, h | h⟩ := of_one (wf n n.lt_succ_self)
  --> x : jb_X P n < 3;  h : n < ou_ni P ∧ jb_op P n = 0
  · exact h0 n h.1 x h.2
  --> x : jb_X P n < 3
  --> h : jb_op P n ≠ 0 ∧ jb_a P n < n ∧ jb_b P n < n ∧ (jb_op P n = 1 ∨ jb_X P (jb_a P n) = jb_X P n) ∧ (jb_op P n ≠ 2 ∨ jb_X P (jb_b P n) = jb_X P n)
  · exact step n x (of_one (wf _ (by omega))).1 h (ih _ h.2.1 fun _ _ => wf _ (by omega)) (ih _ h.2.2.1 fun _ _ => wf _ (by omega))

include H

theorem wf_cls (i) (hi : i < n + 1 := by omega) : Cls s (jb_X P i) := ⟨H, (of_one (wf i hi)).1⟩

theorem opr_mask (τ : Sig s (jb_X P i)) : ∀ X σ, opr g P i τ n X σ * dia (mask s (jb_X P i) (jb_e P i)) τ = opr g P i τ n X σ := by
  refine wf_ind wf (fun n _ x h X σ => ?_) fun n _ _ h a b X σ => ?_
  --> wf : ∀ i < n✝ + 1, tk_wf P i = 1;  x✝ : n < ou_ni P;  x : jb_X P n < 3;  h : jb_op P n = 0;  X : ℕ
  --> σ : Sig s X
  · obtain ⟨rfl, ⟨⟩⟩ | e := em (n = i ∧ (⟨X, σ⟩ : Sigma (Sig s)) = ⟨_, τ⟩)
    --> τ : Sig s (jb_X P n)
    --> ⊢ opr g P n τ n (jb_X P n) τ * dia (mask s (jb_X P n) (jb_e P n)) τ = opr g P n τ n (jb_X P n) τ
    · simpa [opr_zero h] using Cls.opr_fix ⟨H, x⟩ (g := g) (P := P) (σ := τ) (τ := τ) (i := n) n
    --> e : ¬(n = i ∧ ⟨X, σ⟩ = ⟨jb_X P i, τ⟩)
    · rw [opr]; simp [h, if_neg e]
  --> wf : ∀ i < n✝ + 1, tk_wf P i = 1;  x✝¹ : jb_X P n < 3;  x✝ : jb_X P (jb_a P n) < 3
  --> h : jb_op P n ≠ 0 ∧ jb_a P n < n ∧ jb_b P n < n ∧ (jb_op P n = 1 ∨ jb_X P (jb_a P n) = jb_X P n) ∧ (jb_op P n ≠ 2 ∨ jb_X P (jb_b P n) = jb_X P n)
  --> a : ∀ (X : ℕ) (σ : Sig s X), opr g P i τ (jb_a P n) X σ * dia (mask s (jb_X P i) (jb_e P i)) τ = opr g P i τ (jb_a P n) X σ
  --> b : ∀ (X : ℕ) (σ : Sig s X), opr g P i τ (jb_b P n) X σ * dia (mask s (jb_X P i) (jb_e P i)) τ = opr g P i τ (jb_b P n) X σ
  --> X : ℕ;  σ : Sig s X
  · rw [opr]; simp [h, mul_assoc, Finset.sum_mul, add_mul, a, b]

theorem opr_loc (pt : Fintype.card (Sig s 2) = 1) (τ : Sig s 2) : ∀ X < 3, ∃ M, ∀ σ, opr g P i τ n X σ = loc M σ := by
  refine wf_ind wf (fun n _ _ h X hX => ?_) fun n _ hY h a b X hX => ?_
  --> wf : ∀ i < n✝ + 1, tk_wf P i = 1;  x✝¹ : n < ou_ni P;  x✝ : jb_X P n < 3;  h : jb_op P n = 0;  X : ℕ
  --> hX : X < 3
  · obtain ⟨e, rfl⟩ | e := em (n = i ∧ X = 2)
    --> e : n = i;  hX : 2 < 3  ⊢ ∃ M, ∀ (σ : Sig s 2), opr g P i τ n 2 σ = loc M σ
    · exact ⟨_, fun σ => (opr_zero h σ).trans (if_pos ⟨e, Fintype.card_le_one_iff.1 pt.le ..⟩)⟩
    --> e : ¬(n = i ∧ X = 2)
    · exact ⟨_, fun σ => .symm (loc_zero.trans (by rw [opr]; /-> σ : Sig s X  ⊢ (long) -/ simp [h, e, ← and_assoc]))⟩
  --> wf : ∀ i < n✝ + 1, tk_wf P i = 1;  x✝ : jb_X P n < 3;  hY : jb_X P (jb_a P n) < 3
  --> h : jb_op P n ≠ 0 ∧ jb_a P n < n ∧ jb_b P n < n ∧ (jb_op P n = 1 ∨ jb_X P (jb_a P n) = jb_X P n) ∧ (jb_op P n ≠ 2 ∨ jb_X P (jb_b P n) = jb_X P n)
  --> a : ∀ X < 3, ∃ M, ∀ (σ : Sig s X), opr g P i τ (jb_a P n) X σ = loc M σ
  --> b : ∀ X < 3, ∃ M, ∀ (σ : Sig s X), opr g P i τ (jb_b P n) X σ = loc M σ;  X : ℕ;  hX : X < 3
  obtain ⟨⟨A, a⟩, ⟨B, b⟩, C, c⟩ := And.intro (a X hX) (And.intro (b X hX) (a _ hY))
  --> A : Blk;  a : ∀ (σ : Sig s X), opr g P i τ (jb_a P n) X σ = loc A σ;  B : Blk
  --> b : ∀ (σ : Sig s X), opr g P i τ (jb_b P n) X σ = loc B σ;  C : Blk
  --> c : ∀ (σ : Sig s (jb_X P (jb_a P n))), opr g P i τ (jb_a P n) (jb_X P (jb_a P n)) σ = loc C σ
  have K := Cls.mk H hX
  --> K : Cls s X
  obtain ⟨N, e⟩ := K.ker_loc ⟨H, hY⟩ C
  --> N : Blk;  e : ∀ (σ : Sig s X), ∑ τ, Ker s X (jb_X P (jb_a P n)) σ τ • loc C τ = loc N σ
  simp only [opr.eq_1 g P i τ n, h, if_true, if_false, a, b, c, e, loc_smul (M := B), loc_add, K.loc_mul]
  --> ⊢ ∃ M, ∀ (σ : Sig s X), (dia (mask s X (jb_e P n)) σ * if jb_op P n = 1 then loc N σ else if jb_op P n = 2 then loc (A + fun h m x y => (↑(jb_k P n) - 8) * B h m x y) σ else loc (fun h m x y => ∑ z ∈ range (pg_nrow s (gt_r s X h) m), opM s g X (jb_e P n) (jb_e P (jb_a P n)) (jb_op P n) (jb_k P n) h m x z * A h m z y) σ) = loc M σ
  split_ifs <;> exact ⟨_, fun _ => K.dia_mul⟩

theorem stage_eq (hb : b < yg_S) (Z : ℕ → ℕ → Blk) : ∀ X, jb_X P n = X → ∀ σ : Sig s X,
    vec b (stage s g P b Z n) σ = ∑ τ : Inp s P, opr g P τ.1 τ.2 n X σ * vec b (Z (jb_X P τ.1) (jb_e P τ.1)) τ.2 := by
  have e (n) := funext₃ fun h m j => funext (stage.eq_1 s g P b Z n h m j)
  refine wf_ind wf (fun n l hX h => ?_) (fun n hX hY h a c => ?_) <;> rintro _ rfl σ <;> rw [e] <;> have K := Cls.mk H hX
  --> wf : ∀ i < n✝ + 1, tk_wf P i = 1;  l : n < ou_ni P;  hX : jb_X P n < 3;  h : jb_op P n = 0
  --> σ : Sig s (jb_X P n);  K : Cls s (jb_X P n)  ⊢ (long)
  · rw [Fintype.sum_sigma, Fintype.sum_eq_single (Fin.mk n l) fun i k => by simp [opr.eq_1 _ _ _ _ n, h, Fin.val_ne_of_ne k.symm]]
    rw [Fintype.sum_eq_single σ fun τ k => by simp [opr_zero h, k.symm]]
    simp [opr_zero h, h, K.dia_vec]
  --> wf : ∀ i < n✝ + 1, tk_wf P i = 1;  hX : jb_X P n < 3;  hY : jb_X P (jb_a P n) < 3
  --> h : jb_op P n ≠ 0 ∧ jb_a P n < n ∧ jb_b P n < n ∧ (jb_op P n = 1 ∨ jb_X P (jb_a P n) = jb_X P n) ∧ (jb_op P n ≠ 2 ∨ jb_X P (jb_b P n) = jb_X P n)
  --> a : ∀ (X : ℕ), jb_X P (jb_a P n) = X → ∀ (σ : Sig s X), vec b (stage s g P b Z (jb_a P n)) σ = ∑ τ, opr g P (↑τ.fst) τ.snd (jb_a P n) X σ * vec b (Z (jb_X P ↑τ.fst) (jb_e P ↑τ.fst)) τ.snd
  --> c : ∀ (X : ℕ), jb_X P (jb_b P n) = X → ∀ (σ : Sig s X), vec b (stage s g P b Z (jb_b P n)) σ = ∑ τ, opr g P (↑τ.fst) τ.snd (jb_b P n) X σ * vec b (Z (jb_X P ↑τ.fst) (jb_e P ↑τ.fst)) τ.snd
  --> σ : Sig s (jb_X P n);  K : Cls s (jb_X P n)  ⊢ (long)
  simp only [opr.eq_1 g P _ _ n, h, if_true, if_false, Matrix.mul_assoc, ← Matrix.mul_sum]
  refine K.dia_vec.symm.trans (congrArg _ ?_)
  split_ifs
  --> h✝ : jb_op P n = 1
  --> ⊢ vec b (kerV s (jb_X P n) (jb_X P (jb_a P n)) b (stage s g P b Z (jb_a P n))) σ = ∑ x, (∑ x_1, Ker s (jb_X P n) (jb_X P (jb_a P n)) σ x_1 • opr g P (↑x.fst) x.snd (jb_a P n) (jb_X P (jb_a P n)) x_1) * vec b (Z (jb_X P ↑x.fst) (jb_e P ↑x.fst)) x.snd
  · simp only [K.vec_ker ⟨H, hY⟩ hb, a _ rfl, smul_sum, Matrix.sum_mul, smul_mul]; /-> ⊢ ∑ x, ∑ x_1, Ker s (jb_X P n) (jb_X P (jb_a P n)) σ x • (opr g P (↑x_1.fst) x_1.snd (jb_a P n) (jb_X P (jb_a P n)) x * vec b (Z (jb_X P ↑x_1.fst) (jb_e P ↑x_1.fst)) x_1.snd) = ∑ x, ∑ x_1, … • (… * …) -/ exact sum_comm
  --> h✝¹ : ¬jb_op P n = 1;  h✝ : jb_op P n = 2
  --> ⊢ vec b (stage s g P b Z (jb_a P n) + (↑(jb_k P n) - 8) • stage s g P b Z (jb_b P n)) σ = ∑ x, (opr g P (↑x.fst) x.snd (jb_a P n) (jb_X P n) σ + (↑(jb_k P n) - 8) • opr g P (↑x.fst) x.snd (jb_b P n) (jb_X P n) σ) * vec b (Z (jb_X P ↑x.fst) (jb_e P ↑x.fst)) x.snd
  · simp only [Matrix.add_mul, sum_add_distrib, smul_mul, ← smul_sum, ← a _ (by omega) σ, ← c _ (by omega) σ, vec_add]
  --> h✝¹ : ¬jb_op P n = 1;  h✝ : ¬jb_op P n = 2
  --> ⊢ vec b (locV s (jb_X P n) (opM s g (jb_X P n) (jb_e P n) (jb_e P (jb_a P n)) (jb_op P n) (jb_k P n)) (stage s g P b Z (jb_a P n))) σ = ∑ x, loc (opM s g (jb_X P n) (jb_e P n) (jb_e P (jb_a P n)) (jb_op P n) (jb_k P n)) σ * opr g P (↑x.fst) x.snd (jb_a P n) (jb_X P n) σ * vec b (Z (jb_X P ↑x.fst) (jb_e P ↑x.fst)) x.snd
  · simp only [← K.loc_vec, a _ (by omega) σ, Matrix.mul_sum, Matrix.mul_assoc]
end

def nrm (k : ℕ) (Γ : Sig s X → R s) := ts_root k (∑ σ, if k = 0 then trace (Γ σ) else fro (Γ σ))

open MatrixOrder in
theorem exists_dual (k) {Γ : Sig s X → R s} (h : ∀ σ, (Γ σ).PosSemidef) : ∃ C : Sig s X → R s, (k = 0 → C = 1) ∧
    ∑ σ, trace (C σ * Γ σ * (C σ)ᵀ) = nrm k Γ ∧ ∀ G : Sig s X → R s, ∑ σ, trace (C σ * G σ * (C σ)ᵀ) ≤ nrm k G := by
  obtain e | e := eq_or_ne k 0
  --> e : k = 0
  · use 1; /-> ⊢ (k = 0 → 1 = 1) ∧ ∑ σ, (1 σ * Γ σ * (1 σ)ᵀ).trace = nrm k Γ ∧ ∀ (G : Sig s X → R s), ∑ σ, (1 σ * G σ * (1 σ)ᵀ).trace ≤ nrm k G -/ simp [nrm, ts_root, e]
  --> e : k ≠ 0
  have this (σ) : ∃ C : R s, (√(∑ σ, fro (Γ σ)))⁻¹ • Γ σ = Cᵀ * C :=
    CStarAlgebra.nonneg_iff_eq_star_mul_self.1 ((h σ).smul (by positivity)).nonneg
  choose C hC using this
  --> C : Sig s X → R s;  hC : ∀ (σ : Sig s X), (√(∑ σ, fro (Γ σ)))⁻¹ • Γ σ = (C σ)ᵀ * C σ
  use C
  --> ⊢ (k = 0 → C = 1) ∧ ∑ σ, (C σ * Γ σ * (C σ)ᵀ).trace = nrm k Γ ∧ ∀ (G : Sig s X → R s), ∑ σ, (C σ * G σ * (C σ)ᵀ).trace ≤ nrm k G
  simp only [trace_mul_cycle _ _ _ᵀ, ← hC, nrm, ts_root, e, if_false, smul_mul, trace_smul, smul_eq_mul, ← Finset.mul_sum]
  --> ⊢ (False → C = 1) ∧ (√(∑ σ, fro (Γ σ)))⁻¹ * ∑ i, (Γ i * Γ i).trace = √(∑ σ, fro (Γ σ)) ∧ ∀ (G : Sig s X → R s), (√(∑ σ, fro (Γ σ)))⁻¹ * ∑ i, (Γ i * G i).trace ≤ √(∑ x, fro (G x))
  refine ⟨nofun, .trans ?_ Real.div_sqrt, fun G => inv_mul_le_of_le_mul₀ (by positivity) (by positivity) (Res.sum_tr_le _ _ le_rfl le_rfl)⟩
  --> ⊢ (√(∑ σ, fro (Γ σ)))⁻¹ * ∑ i, (Γ i * Γ i).trace = (∑ σ, fro (Γ σ)) / √(∑ σ, fro (Γ σ))
  simp only [inv_mul_eq_div, fro_eq, show ∀ σ, (Γ σ)ᵀ = Γ σ from fun σ => (h σ).1]

theorem gram_sq {α β : Type} (s : Finset α) (t : Finset β) (a : α → β → ℝ) :
    ∑ x ∈ t, ∑ y ∈ t, (∑ i ∈ s, a i x * a i y) ^ 2 = ∑ i ∈ s, ∑ j ∈ s, (∑ x ∈ t, a i x * a j x) ^ 2 := by
  simp only [sq, sum_mul_sum, ← sum_product' s s, ← sum_product' t t]
  --> ⊢ ∑ x ∈ t ×ˢ t, ∑ x_1 ∈ s ×ˢ s, a x_1.1 x.1 * a x_1.1 x.2 * (a x_1.2 x.1 * a x_1.2 x.2) = ∑ x ∈ s ×ˢ s, ∑ x_1 ∈ t ×ˢ t, a x.1 x_1.1 * a x.2 x_1.1 * (a x.1 x_1.2 * a x.2 x_1.2)
  rw [sum_comm]; congr! 2; /-> x✝¹ : α × α;  a✝¹ : x✝¹ ∈ s ×ˢ s;  x✝ : β × β;  a✝ : x✝ ∈ t ×ˢ t  ⊢ a x✝¹.1 x✝.1 * a x✝¹.1 x✝.2 * (a x✝¹.2 x✝.1 * a x✝¹.2 x✝.2) = a x✝¹.1 x✝.1 * a x✝¹.2 x✝.1 * (a x✝¹.1 x✝.2 * a x✝¹.2 x✝.2) -/ ring

theorem Cls.nrm_vec (H : Cls s X) (hb : b < yg_S) (c : ℕ → Vec) (V : ℕ → Blk) (hc : k = 0 → ∀ h m, c h m = 1) :
    nrm k (fun σ : Sig s X => ∑ z ∈ range n, have v := dia (fun h m _ => c h m) σ * vec b (V z) σ; v * vᵀ)
      = ts_root k (∑ h ∈ range (gt_nT s X), ∑ m ∈ range yg_S, mult (gt_q s) (gt_r s X h) m * c h m ^ 4 * blockStat s X b (min k 1) n V h m) := by
  have (σ : Sig s X) := loc_sum (σ := σ) (range n) fun _ => 1
  --> this : ∀ (σ : Sig s X) (M : ℕ → Blk), ∑ i ∈ range n, 1 • loc (M i) σ = loc (fun h m x y => ∑ i ∈ range n, 1 * M i h m x y) σ
  simp only [one_smul, one_mul] at this
  --> this : ∀ (σ : Sig s X) (M : ℕ → Blk), ∑ x ∈ range n, loc (M x) σ = loc (fun h m x y => ∑ x_1 ∈ range n, M x_1 h m x y) σ
  refine congrArg (ts_root k) ?_
  --> ⊢ (∑ σ, if k = 0 then trace ((fun σ => …) σ) else fro ((fun σ => ∑ z ∈ range n, have v := dia (fun h m x => c h m) σ * vec b (V z) σ; v * vᵀ) σ)) = ∑ h ∈ range (gt_nT s X), …
  obtain e | e := eq_or_ne k 0 <;> simp only [H.dia_vec, H.vec_mul hb, this, fro_eq, loc_t, H.loc_mul, e, if_true, if_false, H.trace_loc] <;>
    refine sum_congr rfl fun h _ => sum_congr rfl fun m _ => .trans (congrArg _ ?_) (mul_assoc ..).symm
  --> e : k = 0;  h : ℕ;  x✝¹ : h ∈ range (gt_nT s X);  m : ℕ;  x✝ : m ∈ range yg_S
  --> ⊢ ∑ x ∈ range (pg_nrow s (gt_r s X h) m), ∑ x_1 ∈ range n, ∑ j ∈ range (yg_np (gt_r s X h) b m), c h m * V x_1 h m j x * (c h m * V x_1 h m j x) = c h m ^ 4 * blockStat s X b (min 0 1) n V h m
  · simp [hc e, blockStat, gramV, sum_comm (s := range (pg_nrow ..))]
  --> e : k ≠ 0;  h : ℕ;  x✝¹ : h ∈ range (gt_nT s X);  m : ℕ;  x✝ : m ∈ range yg_S
  --> ⊢ ∑ x ∈ range (pg_nrow s (gt_r s X h) m), ∑ z ∈ range (pg_nrow s (gt_r s X h) m), (∑ x_1 ∈ range n, ∑ j ∈ range (yg_np (gt_r s X h) b m), c h m * V x_1 h m j x * (c h m * V x_1 h m j z)) * ∑ x_1 ∈ range n, ∑ j ∈ range (yg_np (gt_r s X h) b m), c h m * V x_1 h m j x * (c h m * V x_1 h m j z) = c h m ^ 4 * blockStat s X b (min k 1) n V h m
  have := gram_sq (range n ×ˢ range (yg_np (gt_r s X h) b m)) (range (pg_nrow s (gt_r s X h) m)) fun i => V i.1 h m i.2
  --> this : ∑ x ∈ range (pg_nrow s (gt_r s X h) m), ∑ y ∈ range (pg_nrow s (gt_r s X h) m), (∑ i ∈ range n ×ˢ range (yg_np (gt_r s X h) b m), V i.1 h m i.2 x * V i.1 h m i.2 y) ^ 2 = ∑ i ∈ range n ×ˢ range (yg_np (gt_r s X h) b m), ∑ j ∈ range n ×ˢ range (yg_np (gt_r s X h) b m), (∑ x ∈ range (pg_nrow s (gt_r s X h) m), V i.1 h m i.2 x * V j.1 h m j.2 x) ^ 2
  simp only [sum_product] at this
  --> this : ∑ x ∈ range (pg_nrow s (gt_r s X h) m), ∑ x_1 ∈ range (pg_nrow s (gt_r s X h) m), (∑ x_2 ∈ range n, ∑ x_3 ∈ range (yg_np (gt_r s X h) b m), V x_2 h m x_3 x * V x_2 h m x_3 x_1) ^ 2 = ∑ x ∈ range n, ∑ x_1 ∈ range (yg_np (gt_r s X h) b m), ∑ x_2 ∈ range n, ∑ x_3 ∈ range (yg_np (gt_r s X h) b m), (∑ x_4 ∈ range (pg_nrow s (gt_r s X h) m), V x h m x_1 x_4 * V x_2 h m x_3 x_4) ^ 2
  simp only [blockStat, gramV, show min k 1 ≠ 0 by omega, if_false, ← this, Finset.mul_sum (range (pg_nrow ..))]
  --> ⊢ … = ∑ x ∈ range (pg_nrow s (gt_r s X h) m), ∑ i ∈ range (pg_nrow s (gt_r s X h) m), c h m ^ 4 * (∑ x_1 ∈ range n, ∑ x_2 ∈ range (yg_np (gt_r s X h) b m), V x_1 h m x_2 x * V x_1 h m x_2 i) ^ 2
  congr! 2 with x _ y
  --> x : ℕ;  a✝¹ : x ∈ range (pg_nrow s (gt_r s X h) m);  y : ℕ;  a✝ : y ∈ range (pg_nrow s (gt_r s X h) m)
  --> ⊢ (∑ x_1 ∈ range n, ∑ j ∈ range (yg_np (gt_r s X h) b m), c h m * V x_1 h m j x * (c h m * V x_1 h m j y)) * ∑ x_1 ∈ range n, ∑ j ∈ range (yg_np (gt_r s X h) b m), c h m * V x_1 h m j x * (c h m * V x_1 h m j y) = c h m ^ 4 * (∑ x_1 ∈ range n, ∑ x_2 ∈ range (yg_np (gt_r s X h) b m), V x_1 h m x_2 x * V x_1 h m x_2 y) ^ 2
  simp only [mul_mul_mul_comm (c h m) (V _ h m _ _) (c h m), ← Finset.mul_sum]; /-> ⊢ (c h m * c h m * ∑ i ∈ range n, ∑ i_1 ∈ range (yg_np (gt_r s X h) b m), V i h m i_1 x * V i h m i_1 y) * (c h m * c h m * ∑ i ∈ range n, ∑ i_1 ∈ range (yg_np (gt_r s X h) b m), V i h m i_1 x * V i h m i_1 y) = … -/ ring

end
end Potts.Lift
end

section -- Probe.Ball
/-! The chance that `t` probes are all small is at most the volume of a ball. This beats Chernoff's bound by `√(π t)` (owner: helper2). -/
namespace Potts.Probe
open Finset Matrix Real Chance Numerics MeasureTheory
open ENNReal (ofReal)

variable {κ : Type} [Fintype κ] [DecidableEq κ] {t : ℕ} [NeZero t]

theorem ball_rest {y : κ → ℝ} (y0 : ∀ l, 0 ≤ y l) {a D : ℝ} (a1 : 0 < a) (D0 : 0 < D) (le : D ≤ a * ∏ l, (1 + y l)) :
    ∫⁻ v : Fin t → κ → ℝ, ∫⁻ u : Fin t → ℝ, ofReal (if a * ∑ i, u i ^ 2 + ∑ i, ∑ l, y l * v i l ^ 2 ≤ t / 2 then exp (-∑ i, ∑ l, v i l ^ 2) else 0)
      ≤ ofReal ((√π ^ (Fintype.card κ + 1) * √(t / 2 / D)) ^ t / Gamma (t / 2 + 1)) := by
  have t0 := NeZero.pos t
  --> t0 : 0 < t
  have p (l) : 0 < 1 + y l := by linarith [y0 l]
  have I : ∫ v : Fin t → κ → ℝ, ∏ i, ∏ l, exp (-(1 + y l) * v i l ^ 2) = (√π ^ Fintype.card κ / √(∏ l, (1 + y l))) ^ t := by
    rw [integral_fintype_prod_volume_eq_prod fun _ (v : κ → ℝ) => ∏ l, exp (-(1 + y l) * v l ^ 2), integral_fintype_prod_volume_eq_prod fun l v => exp (-(1 + y l) * v ^ 2)]
    --> ⊢ ∏ i, ∏ i, ∫ (x : ℝ), rexp (-(1 + y i) * x ^ 2) = (√π ^ Fintype.card κ / √(∏ l, (1 + y l))) ^ t
    simp only [integral_gaussian]; /-> ⊢ ∏ x, ∏ x, √(π / (1 + y x)) = (√π ^ Fintype.card κ / √(∏ l, (1 + y l))) ^ t -/ simp [pi_nonneg, sqrt_prod, (p _).le, div_pow]
  have P0 := prod_pos (s := univ) fun l _ => p l
  --> P0 : 0 < ∏ i, (1 + y i)
  generalize ∏ l, (1 + y l) = P at I le P0
  --> P : ℝ
  --> I : ∫ (v : Fin t → κ → ℝ), ∏ i, ∏ l, rexp (-(1 + y l) * v i l ^ 2) = (√π ^ Fintype.card κ / √P) ^ t
  --> le : D ≤ a * P;  P0 : 0 < P
  trans ∫⁻ v : Fin t → κ → ℝ, ofReal ((∏ i, ∏ l, exp (-(1 + y l) * v i l ^ 2)) * (√(t / 2 / a) ^ t * (√π ^ t / Gamma (t / 2 + 1))))
  --> ⊢ … ≤ ∫⁻ (v : Fin t → κ → ℝ), ofReal ((∏ i, ∏ l, rexp (-(1 + y l) * v i l ^ 2)) * (√(↑t / 2 / a) ^ t * (√π ^ t / Gamma (↑t / 2 + 1))))
  · refine lintegral_mono fun v => ?_
    --> v : Fin t → κ → ℝ  ⊢ ∫⁻ (u : Fin t → ℝ), … ≤ …
    simp only [← exp_sum, neg_mul, add_mul, one_mul, sum_neg_distrib, sum_add_distrib]
    --> ⊢ … ≤ ofReal (rexp (-(∑ x, ∑ x_1, v x x_1 ^ 2 + ∑ x, ∑ x_1, y x_1 * v x x_1 ^ 2)) * …)
    generalize ∑ i, ∑ l, y l * v i l ^ 2 = b, ∑ i, ∑ l, v i l ^ 2 = c
    --> b c : ℝ
    --> ⊢ ∫⁻ (u : Fin t → ℝ), ofReal (if a * ∑ i, u i ^ 2 + b ≤ ↑t / 2 then rexp (-c) else 0) ≤ ofReal (rexp (-(c + b)) * …)
    refine (lintegral_mono fun u => ?_).trans ((lintegral_indicator_const_le (WithLp.toLp 2 ⁻¹' Metric.closedBall 0 (√(t / 2 / a) * exp (-b / t))) (ofReal (exp (-c)))).trans_eq ?_)
    --> u : Fin t → ℝ
    --> ⊢ … ≤ (WithLp.toLp 2 ⁻¹' Metric.closedBall 0 (√(↑t / 2 / a) * rexp (-b / ↑t))).indicator (fun x => ofReal (rexp (-c))) u
    · split_ifs with h
      swap; /-> h : ¬a * ∑ i, u i ^ 2 + b ≤ ↑t / 2  ⊢ ofReal 0 ≤ … -/ simp
      --> h : a * ∑ i, u i ^ 2 + b ≤ ↑t / 2  ⊢ ofReal (rexp (-c)) ≤ …
      rw [Set.indicator_of_mem]
      --> ⊢ u ∈ WithLp.toLp 2 ⁻¹' Metric.closedBall 0 (√(↑t / 2 / a) * rexp (-b / ↑t))
      simp only [Set.mem_preimage, mem_closedBall_zero_iff, EuclideanSpace.norm_eq, norm_eq_abs, sq_abs]
      --> ⊢ √(∑ x, u x ^ 2) ≤ √(↑t / 2 / a) * rexp (-b / ↑t)
      grw [sqrt_le_left (by positivity), mul_pow, sq_sqrt (by positivity), ← Real.exp_nat_mul, ← add_one_le_exp]
      --> ⊢ ∑ x, u x ^ 2 ≤ ↑t / 2 / a * (↑2 * (-b / ↑t) + 1)
      field_simp; push_cast; /-> ⊢ (∑ x, u x ^ 2) * 2 * a ≤ -(2 * b) + ↑t -/ linarith
    --> ⊢ ofReal (rexp (-c)) * volume (WithLp.toLp 2 ⁻¹' Metric.closedBall 0 (√(↑t / 2 / a) * rexp (-b / ↑t))) = …
    rw [(PiLp.volume_preserving_toLp _).measure_preimage measurableSet_closedBall.nullMeasurableSet, EuclideanSpace.volume_closedBall, ← ENNReal.ofReal_pow, ← ENNReal.ofReal_mul,
      ← ENNReal.ofReal_mul, Fintype.card_fin, mul_pow, ← Real.exp_nat_mul, mul_div_cancel₀, neg_add, Real.exp_add] <;> first | positivity | (congr 1; ring)
  --> ⊢ ∫⁻ (v : Fin t → κ → ℝ), ofReal ((∏ i, ∏ l, rexp (-(1 + y l) * v i l ^ 2)) * (√(↑t / 2 / a) ^ t * (√π ^ t / Gamma (↑t / 2 + 1)))) ≤ …
  rw [← ofReal_integral_eq_lintegral_ofReal (.mul_const (.of_integral_ne_zero (by rw [I]; positivity)) _) (.of_forall fun _ => by positivity), integral_mul_const, I]
  --> ⊢ ofReal ((√π ^ Fintype.card κ / √P) ^ t * …) ≤ …
  grw [le]
  --> ⊢ … ≤ ofReal ((√π ^ (Fintype.card κ + 1) * √(↑t / 2 / (a * P))) ^ t / Gamma (↑t / 2 + 1))
  rw [← div_div, sqrt_div' _ P0.le]
  --> ⊢ … ≤ ofReal ((√π ^ (Fintype.card κ + 1) * (√(↑t / 2 / a) / √P)) ^ t / Gamma (↑t / 2 + 1))
  exact le_of_eq (congrArg _ (by ring))

variable {y : κ → ℝ} {D : ℝ} {V : Matrix κ κ ℝ} {k : κ}

theorem gauss_ball (y0 : ∀ l, 0 ≤ y l) (hk : 0 < y k) (D0 : 0 < D) (le : D ≤ y k * ∏ l : {l // l ≠ k}, (1 + y l)) (hV : Vᵀ * V = 1) :
    ∫⁻ x : Fin t → κ → ℝ, ofReal (if ∑ i, ∑ l, y l * (V l ⬝ᵥ x i) ^ 2 ≤ t / 2 then exp (-∑ i, ∑ l, x i l ^ 2) else 0)
      ≤ ofReal ((√π ^ Fintype.card κ * √(t / 2 / D)) ^ t / Gamma (t / 2 + 1)) := by
  have d : |V.det| = 1 := (abs_eq zero_le_one).2 (by simpa [mul_self_eq_one_iff] using congrArg det hV)
  have a : MeasurePreserving (toLin' V) := ⟨(toLin' V).continuous_on_pi.measurable, by simp [map_matrix_volume_pi_eq_smul_volume_pi (abs_ne_zero.1 (d.trans_ne one_ne_zero)), d]⟩
  have b : MeasurePreserving fun x : {l // l = k} → ℝ => x ⟨k, rfl⟩ := by convert! volume_preserving_funUnique {l // l = k} ℝ
  have c : MeasurePreserving (MeasurableEquiv.piEquivPiSubtypeProd (fun _ => ℝ) (· = k)) := by convert volume_preserving_piEquivPiSubtypeProd (fun _ => ℝ) (· = k)
  --> c : MeasurePreserving (⇑(MeasurableEquiv.piEquivPiSubtypeProd (fun x => ℝ) fun x => x = k)) volume volume
  have m := (volume_measurePreserving_arrowProdEquivProdArrow ..).comp (volume_preserving_pi fun _ : Fin t => ((b.prod (.id _)).comp c).comp a)
  --> m : MeasurePreserving (⇑(MeasurableEquiv.arrowProdEquivProdArrow ℝ ({ i // ¬i = k } → ℝ) (Fin t)) ∘ fun a i => ((Prod.map (fun x => x ⟨k, ⋯⟩) id ∘ ⇑(MeasurableEquiv.piEquivPiSubtypeProd (fun x => ℝ) fun x => x = k)) ∘ ⇑(toLin' V)) (a i)) volume volume
  have h := ball_rest (t := t) (fun l : {l // l ≠ k} => y0 l) hk D0 le
  --> h : ∫⁻ (v : Fin t → { l // l ≠ k } → ℝ) (u : Fin t → ℝ), ofReal (if y k * ∑ i, u i ^ 2 + ∑ i, ∑ l, y ↑l * v i l ^ 2 ≤ ↑t / 2 then rexp (-∑ i, ∑ l, v i l ^ 2) else 0) ≤ ofReal ((√π ^ (Fintype.card { l // l ≠ k } + 1) * √(↑t / 2 / D)) ^ t / Gamma (↑t / 2 + 1))
  have n (x) : ∑ l, x l ^ 2 = ∑ l, (V *ᵥ x) l ^ 2 := by
    simp only [sq, ← dotProduct.eq_1]; /-> ⊢ x ⬝ᵥ x = V *ᵥ x ⬝ᵥ V *ᵥ x -/ rw [dotProduct_mulVec, ← mulVec_transpose, mulVec_mulVec, hV, one_mulVec]
  rw [lintegral_lintegral_symm, ← Measure.volume_eq_prod, ← m.lintegral_comp, ← Fintype.card_option,
    Fintype.card_congr (Equiv.optionSubtypeNe k)] at h
  · refine le_trans (lintegral_mono fun x => ENNReal.ofReal_le_ofReal ?_) h
    --> x : Fin t → κ → ℝ  ⊢ (long)
    simp only [n (x _)]
    simp only [Fintype.sum_eq_add_sum_subtype_ne _ k, sum_add_distrib, ← mul_sum]
    split
    --> h✝ : y k * ∑ i, (V k ⬝ᵥ x i) ^ 2 + ∑ x_1, ∑ i, y ↑i * (V ↑i ⬝ᵥ x x_1) ^ 2 ≤ ↑t / 2  ⊢ (long)
    exacts [le_trans (exp_le_exp.2 (neg_le_neg (le_add_of_nonneg_left (by positivity)))) (if_pos ‹_›).ge, by positivity]
  on_goal 2 => apply Measurable.aemeasurable
  --> h : ∫⁻ (z : (Fin t → ℝ) × (Fin t → { l // l ≠ k } → ℝ)), ofReal (if y k * ∑ i, z.1 i ^ 2 + ∑ i, ∑ l, y ↑l * z.2 i l ^ 2 ≤ ↑t / 2 then rexp (-∑ i, ∑ l, z.2 i l ^ 2) else 0) ∂volume ≤ …
  --> ⊢ Measurable fun z => ofReal (if y k * ∑ i, z.1 i ^ 2 + ∑ i, ∑ l, y ↑l * z.2 i l ^ 2 ≤ ↑t / 2 then rexp (-∑ i, ∑ l, z.2 i l ^ 2) else 0)
  all_goals exact .ennreal_ofReal (.ite (measurableSet_le (by fun_prop) (by fun_prop)) (by fun_prop) (by fun_prop))

theorem cubes {N} {δ : ℝ} (δ0 : 0 < δ) {f : (Fin t → κ → Fin N) → ENNReal} {F : (Fin t → κ → ℝ) → ENNReal}
    (h : ∀ z x, (∀ i l, x i l ∈ Set.Ico (z i l * δ - 4) (z i l * δ - 4 + δ)) → f z ≤ F x) : (∑ z, f z) * (ofReal δ ^ Fintype.card κ) ^ t ≤ ∫⁻ x, F x := by
  let C (z : Fin t → κ → Fin N) := Set.univ.pi fun i => Set.univ.pi fun l => Set.Ico (z i l * δ - 4) (z i l * δ - 4 + δ)
  have m (z) : MeasurableSet (C z) := .univ_pi fun _ => .univ_pi (by simp)
  grw [← setLIntegral_le_lintegral (⋃ z, C z), lintegral_iUnion m fun a b ne => Set.disjoint_left.2 fun x p q => ne (funext₂ fun i l => ?_), tsum_fintype, sum_mul]
  --> ⊢ ∑ i, f i * (ofReal δ ^ Fintype.card κ) ^ t ≤ ∑ b, ∫⁻ (a : Fin t → κ → ℝ) in C b, F a ∂volume
  · exact sum_le_sum fun z _ => le_trans (by simp [C, volume_pi_pi]) (setLIntegral_mono' (m z) fun x hx => h z x (hx · ⟨⟩ · ⟨⟩))
  --> a b : Fin t → κ → Fin N;  ne : a ≠ b;  x : Fin t → κ → ℝ;  p : x ∈ C a;  q : x ∈ C b;  i : Fin t
  --> l : κ  ⊢ a i l = b i l
  obtain ⟨⟨⟩, ⟨⟩⟩ := And.intro (p i ⟨⟩ l ⟨⟩) (q i ⟨⟩ l ⟨⟩)
  --> left✝¹ : ↑↑(a i l) * δ - 4 ≤ x i l;  right✝¹ : x i l < ↑↑(a i l) * δ - 4 + δ
  --> left✝ : ↑↑(b i l) * δ - 4 ≤ x i l;  right✝ : x i l < ↑↑(b i l) * δ - 4 + δ
  apply le_antisymm <;> apply Nat.le_of_lt_add_one <;> rify <;> nlinarith

theorem small_ball (h : Facts_Probe) {e : κ → ℕ} (he : e.Injective) (y0 : ∀ l, 0 ≤ y l) (hk : 0 < y k) (D0 : 0 < D) (le : D ≤ y k * ∏ l : {l // l ≠ k}, (1 + y l)) (hV : Vᵀ * V = 1) {P : Draw → Prop}
    (H : ∀ d, P d → ∑ i : Fin t, ∑ l, y l * (1.001 * (V l ⬝ᵥ probe (2 ^ 37) e d i) ^ 2 + 2e-34 * Fintype.card κ) ≤ (t / 2 : ℝ)) :
    law.real {d | P d} ≤ (exp 6e-8 ^ Fintype.card κ * √(t / 2 / D)) ^ t / Gamma (t / 2 + 1) := by
  classical
  generalize hn : 2 ^ 37 = n at H
  --> n : ℕ;  hn : 2 ^ 37 = n
  --> H : ∀ (d : Draw), P d → ∑ i, ∑ l, y l * (1.001 * (V l ⬝ᵥ probe n e d ↑i) ^ 2 + 2e-34 * ↑(Fintype.card κ)) ≤ ↑t / 2
  let δ : ℝ := (16777216 * n : ℝ)⁻¹
  have hδ : δ = (2 ^ 61)⁻¹ := by norm_num [δ, ← hn]
  have δ0 : 0 < δ := by simp [hδ]
  let S (z : Fin t → κ → Fin (n * 134217728)) := ∑ i, ∑ l, y l * (1.001 * (V l ⬝ᵥ (fun k => (z i k * δ - 4 : ℝ))) ^ 2 + 2e-34 * Fintype.card κ) ≤ (t / 2 : ℝ)
  let A (z : κ → Fin (n * 134217728)) (d : Draw) := ∀ k, pb_one (part d (e k)) n = z k
  grw [law_cover (P := P) (fun z d => S z ∧ ∀ i, A (z i) (part d i)) fun d hd => ⟨fun i k => ⟨_, nat_lt (by omega) (part d i) (e k)⟩, H d hd, fun _ _ => rfl⟩]
  --> ⊢ ∑ i, law.real {d | S i ∧ ∀ (i_1 : Fin t), A (i i_1) (part d ↑i_1)} ≤ …
  have c := (cubes δ0 (f := fun z => ofReal (law.real {d | S z ∧ ∀ i, A (z i) (part d i)} / ((exp 6e-8 * δ / √π) ^ Fintype.card κ) ^ t))
    fun z x hx => ENNReal.ofReal_le_ofReal ?_).trans (gauss_ball y0 hk D0 le hV)
  --> c : (∑ z, ofReal (law.real {d | S z ∧ ∀ (i : Fin t), A (z i) (part d ↑i)} / ((rexp 6e-8 * δ / √π) ^ Fintype.card κ) ^ t)) * (ofReal δ ^ Fintype.card κ) ^ t ≤ ofReal ((√π ^ Fintype.card κ * √(↑t / 2 / D)) ^ t / Gamma (↑t / 2 + 1))
  · rw [← ENNReal.ofReal_sum_of_nonneg fun _ _ => by positivity, ← ENNReal.ofReal_pow, ← ENNReal.ofReal_pow, ← ENNReal.ofReal_mul, ENNReal.ofReal_le_ofReal_iff, ← sum_div,
      ← le_div_iff₀, div_le_iff₀] at c <;> try positivity
    --> c : ∑ i, law.real {d | S i ∧ ∀ (i_1 : Fin t), A (i i_1) (part d ↑i_1)} ≤ … / Gamma (↑t / 2 + 1) / (δ ^ Fintype.card κ) ^ t * ((rexp 6e-8 * δ / √π) ^ Fintype.card κ) ^ t
    exact c.trans_eq (by simp only [mul_pow, div_pow]; /-> ⊢ (√π ^ Fintype.card κ) ^ t * √(↑t / 2 / D) ^ t / Gamma (↑t / 2 + 1) / (δ ^ Fintype.card κ) ^ t * ((rexp 6e-8 ^ Fintype.card κ) ^ t * (δ ^ Fintype.card κ) ^ t / (√π ^ Fintype.card κ) ^ t) = (rexp 6e-8 ^ Fintype.card κ) ^ t * √(↑t / 2 / D) ^ t / Gamma (↑t / 2 + 1) -/ field_simp)
  --> z : Fin t → κ → Fin (n * 134217728);  x : Fin t → κ → ℝ
  --> hx : ∀ (i : Fin t) (l : κ), x i l ∈ Set.Ico (↑↑(z i l) * δ - 4) (↑↑(z i l) * δ - 4 + δ)
  --> ⊢ law.real {d | S z ∧ ∀ (i : Fin t), A (z i) (part d ↑i)} / ((rexp 6e-8 * δ / √π) ^ Fintype.card κ) ^ t ≤ if ∑ i, ∑ l, y l * (V l ⬝ᵥ x i) ^ 2 ≤ ↑t / 2 then rexp (-∑ i, ∑ l, x i l ^ 2) else 0
  by_cases s : S z <;> simp only [s, true_and, false_and]
  swap; simp; /-> s : ¬S z  ⊢ 0 ≤ if ∑ i, ∑ l, y l * (V l ⬝ᵥ x i) ^ 2 ≤ ↑t / 2 then rexp (-∑ i, ∑ l, x i l ^ 2) else 0 -/ positivity
  --> s : S z  ⊢ law.real {d | ∀ (i : Fin t), A (z i) (part d ↑i)} / … ≤ …
  rw [if_pos (le_trans ?_ s), div_le_iff₀' (by positivity)]
  --> ⊢ … ≤ … * rexp (-∑ i, ∑ l, x i l ^ 2)
  · refine (law_all Fin.val_injective fun i => A (z i)).trans (.trans (b := ∏ i, ∏ l, exp 6e-8 * δ / √π * exp (-x i l ^ 2)) ?_ (by simp [prod_mul_distrib, ← exp_sum, -prod_div_distrib]))
    --> ⊢ ∏ k, law.real {d | A (z k) d} ≤ ∏ i, ∏ l, rexp 6e-8 * δ / √π * rexp (-x i l ^ 2)
    gcongr with i
    --> i : Fin t;  a✝ : i ∈ univ  ⊢ law.real {d | A (z i) d} ≤ ∏ l, rexp 6e-8 * δ / √π * rexp (-x i l ^ 2)
    refine (law_all he fun k d => pb_one d n = z i k).trans (prod_le_prod (by simp) fun l _ => (law_one h (z i l).2).trans ?_)
    --> l : κ;  x✝ : l ∈ univ
    --> ⊢ 1.000000055 * (16777216 * ↑n)⁻¹ / √π * rexp (-(↑↑(z i l) * (16777216 * ↑n)⁻¹ - 4) ^ 2) ≤ …
    rw [mul_div_assoc, mul_div_assoc, mul_right_comm, mul_right_comm (exp _)]
    --> ⊢ 1.000000055 * … * ((16777216 * ↑n)⁻¹ / √π) ≤ rexp 6e-8 * rexp (-x i l ^ 2) * (δ / √π)
    refine mul_le_mul_of_nonneg_right ?_ (by positivity)
    --> ⊢ 1.000000055 * rexp (-(↑↑(z i l) * (16777216 * ↑n)⁻¹ - 4) ^ 2) ≤ rexp 6e-8 * rexp (-x i l ^ 2)
    grw [show (1.000000055 : ℝ) = 5.5e-8 + 1 by norm_num, add_one_le_exp, ← Real.exp_add, ← Real.exp_add, exp_le_exp]
    --> ⊢ 55e-9 + -(↑↑(z i l) * (16777216 * ↑n)⁻¹ - 4) ^ 2 ≤ 6e-8 + -x i l ^ 2
    have a : 0 ≤ z i l * δ ∧ z i l * δ ≤ 8 := ⟨by positivity, by grw [(z i l).2]; /-> ⊢ ↑(n * 134217728) * δ ≤ 8 -/ norm_num [hδ, ← hn]⟩
    change _ + -(_ * δ - 4) ^ 2 ≤ _
    --> ⊢ 55e-9 + -(↑↑(z i l) * δ - 4) ^ 2 ≤ 6e-8 + -x i l ^ 2
    obtain ⟨b, c⟩ := hx i l
    --> b : ↑↑(z i l) * δ - 4 ≤ x i l;  c : x i l < ↑↑(z i l) * δ - 4 + δ
    rw [hδ] at a b c ⊢
    --> a : 0 ≤ ↑↑(z i l) * (2 ^ 61)⁻¹ ∧ ↑↑(z i l) * (2 ^ 61)⁻¹ ≤ 8;  b : ↑↑(z i l) * (2 ^ 61)⁻¹ - 4 ≤ x i l
    --> c : x i l < ↑↑(z i l) * (2 ^ 61)⁻¹ - 4 + (2 ^ 61)⁻¹
    --> ⊢ 55e-9 + -(↑↑(z i l) * (2 ^ 61)⁻¹ - 4) ^ 2 ≤ 6e-8 + -x i l ^ 2
    nlinarith only [a.1, a.2, b, c]
  --> ⊢ ∑ i, ∑ l, y l * (V l ⬝ᵥ x i) ^ 2 ≤ ∑ i, ∑ l, y l * (1.001 * (V l ⬝ᵥ fun k => ↑↑(z i k) * δ - 4) ^ 2 + 2e-34 * ↑(Fintype.card κ))
  gcongr with i _ l
  --> i : Fin t;  a✝¹ : i ∈ univ;  l : κ;  a✝ : l ∈ univ  ⊢ 0 ≤ y l
  · exact y0 l
  --> i : Fin t;  a✝¹ : i ∈ univ;  l : κ;  a✝ : l ∈ univ
  --> ⊢ (V l ⬝ᵥ x i) ^ 2 ≤ 1.001 * (V l ⬝ᵥ fun k => ↑↑(z i k) * δ - 4) ^ 2 + 2e-34 * ↑(Fintype.card κ)
  have a := sum_mul_sq_le_sq_mul_sq univ (V l) fun k => x i k - (z i k * δ - 4)
  --> a : (∑ i_1, V l i_1 * (x i i_1 - (↑↑(z i i_1) * δ - 4))) ^ 2 ≤ (∑ i, V l i ^ 2) * ∑ i_1, (x i i_1 - (↑↑(z i i_1) * δ - 4)) ^ 2
  grw [show ∑ k, V l k ^ 2 = 1 by simpa [sq, Matrix.mul_apply] using congrFun₂ (show V * Vᵀ = 1 from mul_eq_one_comm.1 hV) l l,
    sum_le_sum fun k _ => pow_le_pow_left₀ (sub_nonneg.2 (hx i k).1) (sub_le_iff_le_add'.2 (hx i k).2.le) 2] at a
  --> a : (∑ i_1, V l i_1 * (x i i_1 - (↑↑(z i i_1) * δ - 4))) ^ 2 ≤ 1 * ∑ i, δ ^ 2
  simp only [mul_sub _ (x ..), sum_sub_distrib, ← dotProduct.eq_1, sum_const, card_univ, nsmul_eq_mul] at a
  --> a : (V l ⬝ᵥ x i - V l ⬝ᵥ fun i_1 => ↑↑(z i i_1) * δ - 4) ^ 2 ≤ 1 * (↑(Fintype.card κ) * δ ^ 2)
  generalize V l ⬝ᵥ (fun k => (z i k * δ - 4 : ℝ)) = b at a ⊢
  --> b : ℝ;  a : (V l ⬝ᵥ x i - b) ^ 2 ≤ 1 * (↑(Fintype.card κ) * δ ^ 2)
  --> ⊢ (V l ⬝ᵥ x i) ^ 2 ≤ 1.001 * b ^ 2 + 2e-34 * ↑(Fintype.card κ)
  rw [hδ] at a
  --> a : (V l ⬝ᵥ x i - b) ^ 2 ≤ 1 * (↑(Fintype.card κ) * (2 ^ 61)⁻¹ ^ 2)
  linarith only [a, sq_nonneg (V l ⬝ᵥ x i - 1.001 * b), (Fintype.card κ).cast_nonneg (α := ℝ)]

end Potts.Probe
end

section -- Lift.Share
/-! Independent tests share one failure probability (owner: helper2). -/
namespace Potts.Probe
open Finset Real Chance Numerics MeasureTheory Matrix

variable {P P' : Draw → Prop} {u p θ l lo k a b c x Y : ℝ} {n m T tr I R Z : ℕ}

theorem Likely.mono (h : Likely u P) (H : ∀ d, P d → P' d) : Likely u P' := le_trans h (measureReal_mono H)

def Part (P : Draw → Prop) (i : ℕ) (x : Draw) : Prop := ∃ d, P d ∧ part d i = x

theorem Likely.split (h : Likely (41.45 * p) P) (n) :
    ∃ φ : ℕ → ℝ, (∀ i, 0 ≤ φ i) ∧ ∑ i ∈ range n, φ i ≤ p ∧ ∀ i < n, Likely (41.45 * φ i) (Part P i) := by
  have le := le_trans (h.mono fun d h (i : Fin n) => show Part P i _ from ⟨d, h, rfl⟩) (law_all Fin.val_injective fun i : Fin n => Part P i)
  --> le : rexp (-(41.45 * p / 2)) ≤ ∏ k, law.real {d | Part P (↑k) d}
  have ne := prod_ne_zero_iff.1 ((exp_pos _).trans_le le).ne'
  --> ne : ∀ a ∈ univ, law.real {d | Part P (↑a) d} ≠ 0
  refine ⟨fun i => -log (law.real {d | Part P i d}) * (40 / 829), fun i => ?_, ?_, fun i hi => ?_⟩
  --> i : ℕ  ⊢ 0 ≤ (fun i => -log (law.real {d | Part P i d}) * (40 / 829)) i
  · exact mul_nonneg (neg_nonneg.2 (log_nonpos measureReal_nonneg measureReal_le_one)) (by norm_num)
  --> ⊢ ∑ i ∈ range n, (fun i => -log (law.real {d | Part P i d}) * (40 / 829)) i ≤ p
  · replace le := log_le_log (exp_pos _) le
    --> le : log (rexp (-(41.45 * p / 2))) ≤ log (∏ k, law.real {d | Part P (↑k) d})
    rw [log_exp, log_prod ne] at le
    --> le : -(41.45 * p / 2) ≤ ∑ i, log (law.real {d | Part P (↑i) d})
    rw [← sum_mul, sum_neg_distrib, sum_range]; /-> ⊢ (-∑ i, log (law.real {d | Part P (↑i) d})) * (40 / 829) ≤ p -/ linarith
  --> i : ℕ;  hi : i < n
  --> ⊢ Likely (41.45 * (fun i => -log (law.real {d | Part P i d}) * (40 / 829)) i) (Part P i)
  · exact (le_log_iff_exp_le (measureReal_nonneg.lt_of_ne' (ne ⟨i, hi⟩ (mem_univ _)))).1 (by linarith)

theorem Likely.share (h : Likely 41.45 P) (hn : 0 < n) : ∃ S : Lift.Share n, ∀ i < n, Likely (41.45 * S.φ i) (Part P i) := by
  obtain ⟨φ, h0, h1, h2⟩ := Likely.split (p := 1) (by rwa [mul_one]) n
  --> φ : ℕ → ℝ;  h0 : ∀ (i : ℕ), 0 ≤ φ i;  h1 : ∑ i ∈ range n, φ i ≤ 1
  --> h2 : ∀ i < n, Likely (41.45 * φ i) (Part P i)
  have : 0 ≤ (1 - ∑ i ∈ range n, φ i) / n := div_nonneg (sub_nonneg.2 h1) n.cast_nonneg
  exact ⟨⟨_, fun i => add_nonneg (h0 i) this, by simp [sum_add_distrib, mul_div_cancel₀, hn.ne']⟩,
    fun i hi => le_trans (exp_le_exp.2 (by linarith)) (h2 i hi)⟩

theorem ville {Z : Type} [Fintype Z] {p X : Z → ℝ} (p0 : ∀ z, 0 ≤ p z) (h1 : ∑ z, p z * exp (-X z) ≤ exp a) (h0 : ∑ z, p z ≤ exp (c + a))
    (S : (Fin T → Z) → Prop) [DecidablePred S] (H : ∀ z, S z → ∃ n, ∑ i, (if i.1 < n then X (z i) else c) ≤ b) :
    ∑ z, (if S z then ∏ i, p (z i) else 0) ≤ exp b * exp a ^ T := by
  induction T using Nat.strong_induction_on generalizing b with | _ T ih
  --> ih : ∀ m < T, ∀ {b : ℝ} (S : (Fin m → Z) → Prop) [inst : DecidablePred S], (∀ (z : Fin m → Z), S z → ∃ n, (∑ i, if ↑i < n then X (z i) else c) ≤ b) → (∑ z, if S z then ∏ i, p (z i) else 0) ≤ rexp b * rexp a ^ m
  by_cases l : T * c ≤ b
  --> l : ↑T * c ≤ b
  · grw [← sum_filter, sum_le_univ_sum_of_nonneg fun _ => prod_nonneg fun _ _ => p0 _, ← Fintype.sum_pow, pow_le_pow_left₀ (sum_nonneg fun _ _ => p0 _) h0, ← l,
      Real.exp_add, mul_pow, Real.exp_nat_mul]
  --> l : ¬↑T * c ≤ b
  obtain _ | T := T
  --> ih : ∀ m < 0, ∀ {b : ℝ} (S : (Fin m → Z) → Prop) [inst : DecidablePred S], (∀ (z : Fin m → Z), S z → ∃ n, (∑ i, if ↑i < n then X (z i) else c) ≤ b) → (∑ z, if S z then ∏ i, p (z i) else 0) ≤ rexp b * rexp a ^ m
  --> S : (Fin 0 → Z) → Prop;  H : ∀ (z : Fin 0 → Z), S z → ∃ n, (∑ i, if ↑i < n then X (z i) else c) ≤ b
  --> l : ¬↑0 * c ≤ b  ⊢ (∑ z, if S z then ∏ i, p (z i) else 0) ≤ rexp b * rexp a ^ 0
  · exact (sum_eq_zero fun z _ => if_neg fun h => l (by simpa using H z h)).trans_le (by positivity)
  --> ih : ∀ m < T + 1, …;  S : (Fin (T + 1) → Z) → Prop
  --> H : ∀ (z : Fin (T + 1) → Z), S z → ∃ n, (∑ i, if ↑i < n then X (z i) else c) ≤ b
  --> l : ¬↑(T + 1) * c ≤ b  ⊢ (∑ z, if S z then ∏ i, p (z i) else 0) ≤ rexp b * rexp a ^ (T + 1)
  rw [← (Fin.consEquiv fun _ => Z).sum_comp, Fintype.sum_prod_type, pow_succ]
  --> ⊢ (∑ x, ∑ y, if S ((Fin.consEquiv fun x => Z) (x, y)) then ∏ i, p ((Fin.consEquiv fun x => Z) (x, y) i) else 0) ≤ rexp b * (rexp a ^ T * rexp a)
  nth_grw 2 [← h1]
  --> ⊢ … ≤ rexp b * (rexp a ^ T * ∑ z, p z * rexp (-X z))
  simp only [mul_sum, Fin.prod_univ_succ, ← mul_ite_zero]
  --> ⊢ (∑ x, ∑ x_1, p ((Fin.consEquiv fun x => Z) (x, x_1) 0) * if S ((Fin.consEquiv fun x => Z) (x, x_1)) then ∏ i, p ((Fin.consEquiv fun x => Z) (x, x_1) i.succ) else 0) ≤ ∑ i, rexp b * (rexp a ^ T * (p i * rexp (-X i)))
  refine sum_le_sum fun y _ => .trans (mul_sum _ _ (p y)).ge ((mul_le_mul_of_nonneg_left (ih T (b := b + -X y) (by simp) (S <| Fin.cons y ·) fun z h => ?_) (p0 y)).trans_eq ?_)
  --> y : Z;  x✝ : y ∈ univ;  z : Fin T → Z;  h : S (Fin.cons y z)
  --> ⊢ ∃ n, (∑ i, if ↑i < n then X (z i) else c) ≤ b + -X y
  · obtain ⟨_ | n, h⟩ := H _ h
    --> h : (∑ i, if ↑i < 0 then X (Fin.cons y z i) else c) ≤ b
    exacts [(l (by simpa using h)).elim, ⟨n, by simpa [Fin.sum_univ_succ, add_comm (X y)] using h⟩]
  --> y : Z;  x✝ : y ∈ univ
  --> ⊢ p y * (rexp (b + -X y) * rexp a ^ T) = rexp b * (rexp a ^ T * (p y * rexp (-X y)))
  · rw [Real.exp_add]; /-> ⊢ p y * (rexp b * rexp (-X y) * rexp a ^ T) = rexp b * (rexp a ^ T * (p y * rexp (-X y))) -/ ring

def Stops (I R Z : ℕ) (c θ : ℝ) (f : ℕ → ℝ) := ∃ n, I ≤ n ∧ n ≤ R ∧ ∑ t ∈ range (n * Z), f t ≤ Z * sh_room R c n * θ / 2

variable (tr I R Z m c u) in
def Costs (Y : ℝ) := sh_cost tr R Z m c Y I ≤ u ∧ (0 < I → exp (-(u / 2)) ≤ sh_any tr R Z m c Y I)

theorem gam_eq (t) : sh_gam t = Gamma (t / 2 + 1) := by
  induction t using Nat.twoStepInduction <;> rw [sh_gam]
  --> ⊢ (if 0 = 0 then 1 else if 0 = 1 then √π / 2 else ↑0 / 2 * sh_gam (0 - 2)) = Gamma (↑0 / 2 + 1)
  · simp
  --> ⊢ (if 1 = 0 then 1 else if 1 = 1 then √π / 2 else ↑1 / 2 * sh_gam (1 - 2)) = Gamma (↑1 / 2 + 1)
  all_goals rw [Gamma_add_one (by positivity)]
  --> ⊢ (if 1 = 0 then 1 else if 1 = 1 then √π / 2 else ↑1 / 2 * sh_gam (1 - 2)) = ↑1 / 2 * Gamma (↑1 / 2)
  · simp [Gamma_one_half_eq, -one_div]; /-> ⊢ √π / 2 = 1 / 2 * √π -/ ring
  --> a✝¹ : sh_gam n✝ = Gamma (↑n✝ / 2 + 1);  a✝ : sh_gam (n✝ + 1) = Gamma (↑(n✝ + 1) / 2 + 1)
  --> ⊢ (if n✝ + 2 = 0 then 1 else if n✝ + 2 = 1 then √π / 2 else ↑(n✝ + 2) / 2 * sh_gam (n✝ + 2 - 2)) = ↑(n✝ + 2) / 2 * Gamma (↑(n✝ + 2) / 2)
  · simp [*, add_div]

theorem top_le_log (l : exp 1 ≤ x) (h : x ≤ b) (ha : a ≤ log b / b) : 2 * a * x ≤ log (x ^ 2) := by
  have := (le_div_iff₀ ((exp_pos _).trans_le l)).1 (ha.trans (log_div_self_antitoneOn l (l.trans h) h))
  --> this : a * x ≤ log x
  simpa [mul_assoc]

theorem line_le_log (x0 : 0 ≤ x) (h : x ≤ b) (a0 : 0 ≤ a) (a1 : a ≤ 0.3) (ha : a ≤ log b / b) : 2 * a * x - (a ^ 2 + a ^ 4) ≤ log (1 + x ^ 2) := by
  obtain l | l := le_total (exp 1) x
  --> l : rexp 1 ≤ x
  · exact (sub_le_self _ (by positivity)).trans ((top_le_log l h ha).trans (log_le_log (pow_pos ((exp_pos _).trans_le l) 2) (by simp)))
  --> l : x ≤ rexp 1
  grw [← le_log_one_add_of_nonneg (sq_nonneg x), le_div_iff₀ (by positivity)]
  --> ⊢ (2 * a * x - (a ^ 2 + a ^ 4)) * (x ^ 2 + 2) ≤ 2 * x ^ 2
  grw [exp_one_lt_d9.le] at l
  --> l : x ≤ 2.7182818286
  clear ha h
  have a2 : a ^ 2 ≤ 0.09 := by grw [a1]; /-> ⊢ 0.3 ^ 2 ≤ 9e-2 -/ norm_num
  have u := sub_nonneg.2 a1
  --> u : 0 ≤ 0.3 - a
  obtain k | k := le_total (x ^ 2) (2 * a ^ 2)
  --> k : x ^ 2 ≤ 2 * a ^ 2
  · nlinarith only [mul_nonneg (sq_nonneg (x - a * (x ^ 2 + 2) / 2)) zero_le_two, show 0 ≤ a ^ 2 * (x ^ 2 + 2) * (2 * a ^ 2 - x ^ 2) from mul_nonneg (by positivity) (sub_nonneg.2 k)]
  --> k : 2 * a ^ 2 ≤ x ^ 2
  obtain v | v := le_total x 0.7
  --> v : x ≤ 0.7
  · have d : 0 ≤ x - 1.41 * a := sub_nonneg.2 (le_of_sq_le_sq (by linarith [sq_nonneg a]) x0)
    have e : 0 ≤ 2 * x - a := by linarith
    nlinarith [show 0 ≤ (0.3 - a) * (2 * x - a) * x ^ 2 by positivity, show 0 ≤ a ^ 4 * x ^ 2 by positivity, mul_nonneg (sub_nonneg.2 a2) (sq_nonneg a),
      mul_nonneg (sub_nonneg.2 a2) (mul_nonneg a0 d), mul_nonneg (sub_nonneg.2 a2) (mul_nonneg d d), mul_nonneg (sub_nonneg.2 (mul_le_mul a1 v x0 (by norm_num))) (mul_nonneg d d), mul_nonneg a0 d]
  --> v : 0.7 ≤ x
  grw [show 2 * a * x - (a ^ 2 + a ^ 4) ≤ 0.6 * x - 0.09 by nlinarith [pow_nonneg a0 4]]
  --> ⊢ (0.6 * x - 9e-2) * (x ^ 2 + 2) ≤ 2 * x ^ 2
  nlinarith [mul_nonneg (sub_nonneg.2 l) (sq_nonneg (x - 0.7)), mul_nonneg (sub_nonneg.2 l) (sub_nonneg.2 v)]

theorem measurable_pb (n) : Measurable (pb_one · n) := by
  have c (t) : Measurable (pb_cell · t) := by
    induction t with
    --> ⊢ Measurable fun x => pb_cell x 0
    | zero => unfold pb_cell; /-> ⊢ Measurable fun x => have r := randint (part x 0) 0 (134217728 * 68719476736); if 0 = 0 then 0 else if r % 68719476736 < pb_acc (r / 68719476736) then r / 68719476736 else pb_cell (part x 1) (0 - 1) -/ simp
    | succ t ih =>
      --> ih : Measurable fun x => pb_cell x t  ⊢ Measurable fun x => pb_cell x (t + 1)
      unfold pb_cell
      --> ⊢ Measurable fun x => have r := randint (part x 0) 0 (134217728 * 68719476736); if t + 1 = 0 then 0 else if r % 68719476736 < pb_acc (r / 68719476736) then r / 68719476736 else pb_cell (part x 1) (t + 1 - 1)
      have k (F : ℕ → ℕ → ℕ) (N) : Measurable fun d => F (randint (part d 0) 0 N) (pb_cell (part d 1) t) :=
        (measurable_of_countable F.uncurry).comp (.prodMk (by fun_prop) (ih.comp (measurable_part 1)))
      exact k (fun r x => if t + 1 = 0 then 0 else if r % 68719476736 < pb_acc (r / 68719476736) then r / 68719476736 else x) _
  replace c := c 200
  --> c : Measurable fun x => pb_cell x 200
  unfold pb_one; /-> ⊢ Measurable fun x => n * pb_cell (part x 1) 200 + randint (part x 0) 0 n -/ fun_prop

section
variable {κ : Type} [Fintype κ] {e : κ → ℕ} {y : κ → ℝ} {V Q : Matrix κ κ ℝ}

def Big (tr : ℕ) (Y : ℝ) (y : κ → ℝ) := (∀ k, 0 ≤ y k) ∧ (if tr = 0 then ∑ k, y k else (∑ k, √(y k)) ^ 2) = Y

theorem Big.mul (h : Big tr Y y) (a0 : 0 ≤ a) : Big tr (a * Y) (a * y ·) := ⟨fun k => mul_nonneg a0 (h.1 k), by simp [← h.2, a0, ← mul_sum, mul_pow]⟩

theorem Big.sum (h : Big tr Y y) : ∑ k, y k ≤ Y := by
  rw [← h.2]; split
  --> h✝ : tr = 0  ⊢ ∑ k, y k ≤ ∑ k, y k
  exacts [le_rfl, le_trans (by simp [h.1]) (sum_sq_le_sq_sum_of_nonneg (by simp))]

theorem Big.root (h : Big tr Y y) (t : tr ≠ 0) : ∑ k, √(y k) = √Y := by rw [← h.2, if_neg t, sqrt_sq (by positivity)]

theorem Big.top (h : Big tr Y y) (t : tr ≠ 0) (k) : √(y k) ≤ max √Y 3 := le_max_of_le_left (h.root t ▸ single_le_sum (f := fun k => √(y k)) (by simp) (mem_univ k))

theorem Big.line (h : Big tr Y y) (t : tr ≠ 0) (hm : Fintype.card κ ≤ m) (b1 : 1 ≤ b) (top : ∀ k, √(y k) ≤ b) {f : κ → ℝ}
    (hf : ∀ k, f k = 1 + y k ∨ f k = y k ∧ 3 ≤ √(y k)) : sh_line m √Y b ≤ ∑ k, log (f k) := by
  unfold sh_line; extract_lets a
  --> a : ℝ  ⊢ 2 * a * √Y - ↑m * (a ^ 2 + a ^ 4) ≤ ∑ k, log (f k)
  have a0 : 0 ≤ a := by have := log_nonneg b1; /-> this : 0 ≤ log b -/ positivity
  refine le_trans (b := ∑ k, (2 * a * √(y k) - (a ^ 2 + a ^ 4))) (by grw [← hm, sum_sub_distrib, ← mul_sum, h.root t]; simp [mul_add]) (sum_le_sum fun k _ => ?_)
  --> k : κ;  x✝ : k ∈ univ  ⊢ 2 * a * √(y k) - (a ^ 2 + a ^ 4) ≤ log (f k)
  obtain e | ⟨e, l⟩ := hf k <;> rw [e] <;> nth_rw 2 [← sq_sqrt (h.1 k)]
  --> e : f k = 1 + y k  ⊢ 2 * a * √(y k) - (a ^ 2 + a ^ 4) ≤ log (1 + √(y k) ^ 2)
  · exact line_le_log (by simp) (top k) a0 (min_le_of_left_le (min_le_of_right_le (by norm_num))) (min_le_right ..)
  --> e : f k = y k;  l : 3 ≤ √(y k)  ⊢ 2 * a * √(y k) - (a ^ 2 + a ^ 4) ≤ log (√(y k) ^ 2)
  exact (sub_le_self _ (by positivity)).trans (top_le_log (exp_one_lt_three.le.trans l) (top k) (min_le_right ..))

theorem Big.det (h : Big tr Y y) (hm : Fintype.card κ ≤ m) : sh_det tr m Y ≤ ∑ k, log (1 + y k) := by
  rw [sh_det]; split_ifs with t
  --> t : tr = 0  ⊢ log (1 + Y) ≤ ∑ k, log (1 + y k)
  · rw [← h.2, if_pos t]; /-> ⊢ log (1 + ∑ k, y k) ≤ ∑ k, log (1 + y k) -/ exact log_one_add_sum _ h.1
  --> t : ¬tr = 0  ⊢ sh_line m (√Y) (max (√Y) 3) ≤ ∑ k, log (1 + y k)
  exact h.line t hm (by simp) (h.top t) fun _ => .inl rfl

theorem Big.slack (h : Big tr Y y) (hm : Fintype.card κ ≤ m) : ∑ k, log (1 + y k) - Y / 1e37 - m * 1.2e-7 ≤ ∑ k, (log (1 + y k) - y k / (2 ^ 49 * (2 ^ 37 : ℕ) ^ 2) - 1.2e-7) := by
  grw [← hm, ← h.sum, sum_sub_distrib, sum_sub_distrib, ← sum_div]
  --> ⊢ ∑ k, log (1 + y k) - (∑ k, y k) / 1e37 - ↑(Fintype.card κ) * 12e-8 ≤ ∑ x, log (1 + y x) - (∑ i, y i) / (2 ^ 49 * ↑(2 ^ 37) ^ 2) - ∑ x, 12e-8
  gcongr
  --> ⊢ 0 ≤ ∑ k, y k
  exacts [Fintype.sum_nonneg h.1, by norm_num, by simp]

variable [DecidableEq κ] (h : Facts_Probe) (he : e.Injective) (hm : Fintype.card κ ≤ m) (hV : Vᵀ * V = 1)
include h he

include hV in
theorem law_line (y0 : ∀ k, 0 ≤ y k) (hn : 0 < n) (h1 : l ≤ ∑ k, (log (1 + y k) - y k / (2 ^ 49 * n ^ 2) - 1.2e-7))
    (H : ∀ d, P d → ∃ i ≤ T, ∑ t ∈ range i, ∑ k, y k * (V k ⬝ᵥ probe n e d t) ^ 2 - i * (l / 2) ≤ b) : law.real {d | P d} ≤ exp b := by
  classical
  let X (z : κ → Fin (n * 134217728)) := ∑ k, y k * (V k ⬝ᵥ fun l => z l * (16777216 * n : ℝ)⁻¹ - 4) ^ 2 - l / 2
  let A (z : κ → Fin (n * 134217728)) (d : Draw) := ∀ k, pb_one (part d (e k)) n = z k
  let S (z : Fin T → _) := ∃ n, ∑ i, (if i.1 < n then X (z i) else 0) ≤ b
  refine (law_cover (fun z d => S z ∧ ∀ i, A (z i) (part d i)) fun d hd => ⟨fun i k => ⟨_, nat_lt hn (part d i) (e k)⟩, (H d hd).imp fun i h => le_of_eq_of_le ?_ h.2, fun _ _ => rfl⟩).trans
    ((sum_le_sum fun z _ => ?_).trans ((ville (a := 0) (p := fun z => law.real {d | A z d}) (fun _ => measureReal_nonneg) ?_ ?_ S fun _ => id).trans (by simp)))
  --> d : Draw;  hd : P d;  i : ℕ
  --> h : i ≤ T ∧ ∑ t ∈ range i, ∑ k, y k * (V k ⬝ᵥ probe n e d t) ^ 2 - ↑i * (l / 2) ≤ b
  --> ⊢ (∑ i_1, if ↑i_1 < i then X ((fun i k => ⟨pb_nat (part d ↑i) (e k) n, ⋯⟩) i_1) else 0) = ∑ t ∈ range i, ∑ k, y k * (V k ⬝ᵥ probe n e d t) ^ 2 - ↑i * (l / 2)
  · refine (sum_range fun t => if t < i then ∑ k, y k * (V k ⬝ᵥ probe n e d t) ^ 2 - l / 2 else 0).symm.trans ?_
    --> ⊢ (∑ i_1 ∈ range T, if i_1 < i then ∑ k, y k * (V k ⬝ᵥ probe n e d i_1) ^ 2 - l / 2 else 0) = …
    simp only [← mem_range, sum_ite_mem]; /-> ⊢ ∑ i ∈ range T ∩ range i, (∑ k, y k * (V k ⬝ᵥ probe n e d i) ^ 2 - l / 2) = … -/ simp [h.1, sum_add_distrib]
  --> z : Fin T → κ → Fin (n * 134217728);  x✝ : z ∈ univ
  --> ⊢ law.real {d | S z ∧ ∀ (i : Fin T), A (z i) (part d ↑i)} ≤ if S z then ∏ i, law.real {d | A (z i) d} else 0
  · split <;> simp only [*, true_and, false_and]
    --> h✝ : S z  ⊢ law.real {d | ∀ (i : Fin T), A (z i) (part d ↑i)} ≤ ∏ i, law.real {d | A (z i) d}
    exacts [law_all Fin.val_injective fun i => A (z i), measureReal_empty.le]
  --> ⊢ ∑ z, law.real {d | A z d} * rexp (-X z) ≤ rexp 0
  · simp only [X, neg_sub, sub_eq_neg_add (l / 2), Real.exp_add, ← mul_assoc, ← sum_mul]
    --> ⊢ (∑ i, law.real {d | A i d} * rexp (-∑ k, y k * (V k ⬝ᵥ fun l => ↑↑(i l) * (16777216 * ↑n)⁻¹ - 4) ^ 2)) * rexp (l / 2) ≤ rexp 0
    grw [laplace h hn he hV y0, ← Real.exp_add, ← sum_div, sum_neg_distrib, ← h1, neg_div, neg_add_cancel]
  --> ⊢ ∑ z, law.real {d | A z d} ≤ rexp (0 + 0)
  refine (sum_measureReal_le_measureReal_univ (fun z _ => ?_) fun a _ b _ ne => Set.disjoint_left.2 fun d p q => ne (funext fun k => Fin.ext ((p k).symm.trans (q k)))).trans (by simp)
  --> z : κ → Fin (n * 134217728);  x✝ : z ∈ univ  ⊢ MeasurableSet {d | A z d}
  exact (Measurable.forall fun k => ((measurable_pb n).comp (measurable_part _)).eq_const _).setOf

include hm

include hV in
theorem law_stop (hy : Big tr Y y) : law.real {d | Stops I R Z c 1 fun t => ∑ k, y k * (V k ⬝ᵥ probe (2 ^ 37) e d t) ^ 2} ≤ exp (-(sh_cost tr R Z m c Y I / 2)) := by
  unfold sh_cost; extract_lets s L
  --> s L : ℝ  ⊢ … ≤ rexp (-(↑Z * min (↑I * L - s * sh_room R c I) (↑R * (L - s)) / 2))
  have s0 : 0 ≤ s := le_max_left ..
  replace hy := hy.mul s0
  --> hy : Big tr (s * Y) fun x => s * y x
  refine law_line (l := L) (T := R * Z) h he hV hy.1 (by simp) (le_trans (by grw [← hy.det hm]; norm_num [L]) (hy.slack hm)) fun d ⟨i, a, b, l⟩ => ⟨i * Z, by gcongr, ?_⟩
  --> d : Draw;  x✝ : Stops I R Z c 1 fun t => ∑ k, y k * (V k ⬝ᵥ probe (2 ^ 37) e d t) ^ 2;  i : ℕ
  --> a : I ≤ i;  b : i ≤ R
  --> l : ∑ t ∈ range (i * Z), (fun t => ∑ k, y k * (V k ⬝ᵥ probe (2 ^ 37) e d t) ^ 2) t ≤ ↑Z * sh_room R c i * 1 / 2
  --> ⊢ ∑ t ∈ range (i * Z), ∑ k, s * y k * (V k ⬝ᵥ probe (2 ^ 37) e d t) ^ 2 - ↑(i * Z) * (L / 2) ≤ -…
  simp only [mul_assoc, ← mul_sum]
  --> ⊢ s * ∑ i ∈ range (i * Z), ∑ i_1, y i_1 * (V i_1 ⬝ᵥ probe (2 ^ 37) e d i) ^ 2 - ↑(i * Z) * (L / 2) ≤ …
  clear_value L s
  have : min (I * L - s * sh_room R c I) (R * (L - s)) ≤ i * L - s * sh_room R c i := by
    unfold sh_room; rify at a b
    --> a : ↑I ≤ ↑i;  b : ↑i ≤ ↑R
    --> ⊢ min (↑I * L - s * (↑R - c * (↑R - ↑I))) (↑R * (L - s)) ≤ ↑i * L - s * (↑R - c * (↑R - ↑i))
    obtain k | k := le_total L (s * c)
    --> k : L ≤ s * c
    exacts [min_le_of_right_le (by nlinarith only [b, k]), min_le_of_left_le (by nlinarith only [a, k])]
  grw [l, this]; push_cast; /-> ⊢ s * (↑Z * sh_room R c i * 1 / 2) - ↑i * ↑Z * (L / 2) ≤ -(↑Z * (↑i * L - s * sh_room R c i) / 2) -/ linarith

include hV in
theorem law_ball [NeZero n] (hy : Big tr Y y) (Y0 : 0 < Y)
    (H : ∀ d, P d → ∑ i : Fin n, ∑ l, y l * (1.001 * (V l ⬝ᵥ probe (2 ^ 37) e d i) ^ 2 + 2e-34 * Fintype.card κ) ≤ (n / 2 : ℝ)) : law.real {d | P d} ≤ sh_ball tr n m Y := by
  have p (k) : 0 < 1 + y k := by linarith [hy.1 k]
  rw [sh_ball]
  --> ⊢ law.real {d | P d} ≤ rexp (↑m * 6e-8) ^ n * max (√(↑n / 2 / if tr = 0 then Y else rexp (sh_det tr m Y)) ^ n / sh_gam n) (rexp (↑n / 2 * (1 + Y / 10000000000000000000000000000000000000 - if tr = 0 then 0.66 * Y else sh_line m (√Y) 3)))
  obtain ⟨k, hk⟩ | hk := exists_or_forall_not fun k => if tr = 0 then 1 ≤ y k else 3 ≤ √(y k)
  --> k : κ;  hk : if tr = 0 then 1 ≤ y k else 3 ≤ √(y k)
  · have k0 : 0 < y k := by split at hk; /-> h✝ : tr = 0;  hk : 1 ≤ y k -/ exacts [by linarith, sqrt_pos.1 (by linarith)]
    grw [← le_max_left, gam_eq, ← hm, ← mul_div_assoc, ← mul_pow]
    --> ⊢ law.real {d | P d} ≤ (rexp (↑(Fintype.card κ) * 6e-8) * …) ^ n / Gamma (↑n / 2 + 1)
    refine (small_ball h he hy.1 k0 (D := if tr = 0 then Y else exp (sh_det tr m Y)) (by positivity) ?_ hV H).trans (by norm_num [Real.exp_nat_mul])
    --> ⊢ (if tr = 0 then Y else rexp (sh_det tr m Y)) ≤ y k * ∏ l, (1 + y ↑l)
    split_ifs at hk ⊢ with t
    --> t : tr = 0;  hk : 1 ≤ y k  ⊢ Y ≤ y k * ∏ l, (1 + y ↑l)
    · have a := le_exp_of_log_le (log_one_add_sum univ fun l : {l // l ≠ k} => hy.1 l)
      --> a : 1 + ∑ i, y ↑i ≤ rexp (∑ i, log (1 + y ↑i))
      simp only [exp_sum, exp_log, p] at a
      --> a : 1 + ∑ i, y ↑i ≤ ∏ x, (1 + y ↑x)
      grw [← hy.2, if_pos t, Fintype.sum_eq_add_sum_subtype_ne _ k, ← a, mul_one_add, ← le_mul_of_one_le_left (sum_nonneg fun _ _ => hy.1 _) hk]
    --> t : ¬tr = 0;  hk : 3 ≤ √(y k)  ⊢ rexp (sh_det tr m Y) ≤ y k * ∏ l, (1 + y ↑l)
    grw [sh_det, if_neg t, hy.line t hm (by simp) (hy.top t) (f := fun l => if l = k then y k else 1 + y l) (by grind), Fintype.sum_eq_add_sum_subtype_ne _ k]
    --> ⊢ rexp (log (if k = k then y k else 1 + y k) + ∑ i, log (if ↑i = k then y k else 1 + y ↑i)) ≤ y k * ∏ l, (1 + y ↑l)
    simp [Real.exp_add, exp_sum, exp_log, p, k0, fun l : {l // l ≠ k} => l.2]
  --> hk : ∀ (a : κ), ¬if tr = 0 then 1 ≤ y a else 3 ≤ √(y a)
  grw [← le_max_right, ← Real.exp_nat_mul, ← Real.exp_add]
  --> ⊢ law.real {d | P d} ≤ rexp (↑n * (↑m * 6e-8) + ↑n / 2 * …)
  refine law_line (T := n) h he hV hy.1 (by simp) (hy.slack hm) fun d hd => ⟨n, le_rfl, ?_⟩
  --> d : Draw;  hd : P d
  --> ⊢ ∑ t ∈ range n, ∑ k, y k * (V k ⬝ᵥ probe (2 ^ 37) e d t) ^ 2 - ↑n * ((∑ k, log (1 + y k) - Y / 1e37 - ↑m * 12e-8) / 2) ≤ ↑n * (↑m * 6e-8) + …
  have a : (if tr = 0 then 0.66 * Y else sh_line m √Y 3) ≤ ∑ k, log (1 + y k) := by
    split_ifs at hk ⊢ with t
    swap; /-> t : ¬tr = 0;  hk : ∀ (a : κ), ¬3 ≤ √(y a)  ⊢ sh_line m (√Y) 3 ≤ ∑ k, log (1 + y k) -/ exact hy.line t hm (by simp) (fun k => le_of_not_ge (hk k)) fun _ => .inl rfl
    --> t : tr = 0;  hk : ∀ (a : κ), ¬1 ≤ y a  ⊢ 0.66 * Y ≤ ∑ k, log (1 + y k)
    rw [← hy.2, if_pos t, mul_sum]; gcongr with k
    --> k : κ;  a✝ : k ∈ univ  ⊢ 0.66 * y k ≤ log (1 + y k)
    have := hy.1 k
    --> this : 0 ≤ y k
    grw [← le_log_one_add_of_nonneg this, show y k + 2 ≤ 3 by linarith [hk k]]; /-> ⊢ 0.66 * y k ≤ 2 * y k / 3 -/ linarith
  have b : ∑ i : Fin n, ∑ k, y k * (V k ⬝ᵥ probe (2 ^ 37) e d i) ^ 2 ≤ n / 2 := (H d hd).trans' (by
    --> ⊢ ∑ i, ∑ k, y k * (V k ⬝ᵥ probe (2 ^ 37) e d ↑i) ^ 2 ≤ ∑ i, ∑ l, y l * (1.001 * (V l ⬝ᵥ probe (2 ^ 37) e d ↑i) ^ 2 + 2e-34 * ↑(Fintype.card κ))
    gcongr
    --> i : Fin n;  a✝¹ : i ∈ univ;  k : κ;  a✝ : k ∈ univ  ⊢ 0 ≤ y k
    exacts [hy.1 _, le_add_of_le_of_nonneg (le_mul_of_one_le_left (sq_nonneg _) (by norm_num)) (by positivity)])
  grw [sum_range, b, ← a]; norm_num; /-> ⊢ ↑n / 2 ≤ ↑n * (↑m * (3 / 50000000)) + ↑n / 2 * (… - if tr = 0 then 33 / 50 * Y else sh_line m (√Y) 3) + ↑n * (((if tr = 0 then 33 / 50 * Y else sh_line m (√Y) 3) - Y / 10000000000000000000000000000000000000 - ↑m * (3 / 25000000)) / 2) -/ linarith

theorem Likely.costs (hu : Likely u P) (hQ : Q.PosSemidef) (hy : Big tr x (eig Q)) (θ0 : 0 < θ) (Y0 : 0 < Y) (Z0 : 0 < Z) (hr : Y * θ ≤ x)
    (H : ∀ d, P d → Stops I R Z c θ fun t => probe (2 ^ 37) e d t ⬝ᵥ Q *ᵥ probe (2 ^ 37) e d t) : Costs u c m tr I R Z Y := by
  have x0 : 0 < x := lt_of_lt_of_le (by positivity) hr
  replace hy := div_mul_cancel₀ Y x0.ne' ▸ hy.mul (div_pos Y0 x0).le
  --> hy : Big tr Y fun x_1 => Y / x * eig Q x_1
  replace H (d) (hd : P d) : Stops I R Z c 1 fun t => ∑ k, Y / x * eig Q k * (evec Q k ⬝ᵥ probe (2 ^ 37) e d t) ^ 2 := (H d hd).imp fun n ⟨a, b, l⟩ => ⟨a, b, by
    --> d : Draw;  hd : P d;  n : ℕ
    --> x✝ : I ≤ n ∧ n ≤ R ∧ ∑ t ∈ range (n * Z), (fun t => probe (2 ^ 37) e d t ⬝ᵥ Q *ᵥ probe (2 ^ 37) e d t) t ≤ ↑Z * sh_room R c n * θ / 2
    --> a : I ≤ n;  b : n ≤ R
    --> l : ∑ t ∈ range (n * Z), (fun t => probe (2 ^ 37) e d t ⬝ᵥ Q *ᵥ probe (2 ^ 37) e d t) t ≤ ↑Z * sh_room R c n * θ / 2
    --> ⊢ ∑ t ∈ range (n * Z), (fun t => ∑ k, Y / x * eig Q k * (evec Q k ⬝ᵥ probe (2 ^ 37) e d t) ^ 2) t ≤ ↑Z * sh_room R c n * 1 / 2
    refine le_trans ?_ ((mul_le_mul (show Y / x ≤ θ⁻¹ by field_simp; exact hr) l (sum_nonneg fun _ _ => hQ.dotProduct_mulVec_nonneg _) (by positivity)).trans_eq (by field_simp))
    --> ⊢ … ≤ Y / x * ∑ t ∈ range (n * Z), (fun t => probe (2 ^ 37) e d t ⬝ᵥ Q *ᵥ probe (2 ^ 37) e d t) t
    simp only [form_eq_sum_eig hQ.1, mul_sum, mul_assoc, sq, le_rfl]⟩
  have S {I} := law_stop (I := I) (R := R) (Z := Z) (c := c) h he hm (evec_transpose_mul Q) hy
  --> S : ∀ {I : ℕ}, law.real {d | Stops I R Z c 1 fun t => ∑ k, Y / x * eig Q k * (evec Q k ⬝ᵥ probe (2 ^ 37) e d t) ^ 2} ≤ rexp (-(sh_cost tr R Z m c Y I / 2))
  refine ⟨by linarith [exp_le_exp.1 (le_trans (hu.mono H) S)], fun I0 => ?_⟩
  --> I0 : 0 < I  ⊢ rexp (-(u / 2)) ≤ sh_any tr R Z m c Y I
  rw [sh_any, sum_range]
  --> ⊢ rexp (-(u / 2)) ≤ ∑ i, if R < I + ↑i then 0 else if ↑i = 3 then rexp (-(sh_cost tr R Z m c Y (I + ↑i) / 2)) else sh_ball tr ((I + ↑i) * Z) m (1 / (1.001 * max (sh_room R c (I + ↑i) / ↑(I + ↑i)) 1e-2 + 4e-34 * ↑m * Y) * Y)
  let f (d t) := ∑ k, Y / x * eig Q k * (evec Q k ⬝ᵥ probe (2 ^ 37) e d t) ^ 2
  refine (le_trans hu (law_cover (fun (j : Fin 4) d => if R < I + j then False else if j.1 = 3 then Stops (I + j) R Z c 1 (f d)
    else ∑ t ∈ range ((I + j) * Z), f d t ≤ Z * sh_room R c (I + j) * 1 / 2) fun d hd => ?_)).trans (sum_le_sum fun j _ => ?_)
  --> d : Draw;  hd : P d
  --> ⊢ ∃ i, if R < I + ↑i then False else if ↑i = 3 then Stops (I + ↑i) R Z c 1 (f d) else ∑ t ∈ range ((I + ↑i) * Z), f d t ≤ ↑Z * sh_room R c (I + ↑i) * 1 / 2
  · obtain ⟨n, a, b, l⟩ := H d hd
    --> n : ℕ;  a : I ≤ n;  b : n ≤ R
    --> l : ∑ t ∈ range (n * Z), (fun t => ∑ k, Y / x * eig Q k * (evec Q k ⬝ᵥ probe (2 ^ 37) e d t) ^ 2) t ≤ ↑Z * sh_room R c n * 1 / 2
    use ⟨min (n - I) 3, by omega⟩
    --> ⊢ if R < I + ↑⟨min (n - I) 3, ⋯⟩ then False else if ↑⟨min (n - I) 3, ⋯⟩ = 3 then Stops (I + ↑⟨min (n - I) 3, ⋯⟩) R Z c 1 (f d) else ∑ t ∈ range ((I + ↑⟨min (n - I) 3, ⋯⟩) * Z), f d t ≤ ↑Z * sh_room R c (I + ↑⟨min (n - I) 3, ⋯⟩) * 1 / 2
    dsimp only; split_ifs
    --> h✝ : R < I + min (n - I) 3  ⊢ False
    exacts [by omega, ⟨n, by omega, b, l⟩, by rwa [show I + min (n - I) 3 = n by omega]]
  --> j : Fin 4;  x✝ : j ∈ univ
  --> ⊢ law.real {d | if R < I + ↑j then False else if ↑j = 3 then Stops (I + ↑j) R Z c 1 (f d) else ∑ t ∈ range ((I + ↑j) * Z), f d t ≤ ↑Z * sh_room R c (I + ↑j) * 1 / 2} ≤ if R < I + ↑j then 0 else if ↑j = 3 then rexp (-(sh_cost tr R Z m c Y (I + ↑j) / 2)) else sh_ball tr ((I + ↑j) * Z) m (1 / (1.001 * max (sh_room R c (I + ↑j) / ↑(I + ↑j)) 1e-2 + 4e-34 * ↑m * Y) * Y)
  split_ifs
  --> h✝ : R < I + ↑j  ⊢ law.real {d | False} ≤ 0
  · simp
  --> h✝¹ : ¬R < I + ↑j;  h✝ : ↑j = 3
  --> ⊢ law.real {d | Stops (I + ↑j) R Z c 1 (f d)} ≤ rexp (-(sh_cost tr R Z m c Y (I + ↑j) / 2))
  · exact S
  --> h✝¹ : ¬R < I + ↑j;  h✝ : ¬↑j = 3  ⊢ law.real {d | …} ≤ …
  have i0 : 0 < I + j := by omega
  generalize I + j = i at i0
  --> i : ℕ;  i0 : 0 < i
  --> ⊢ law.real {d | ∑ t ∈ range (i * Z), f d t ≤ ↑Z * sh_room R c i * 1 / 2} ≤ sh_ball tr (i * Z) m (1 / (1.001 * max (sh_room R c i / ↑i) 1e-2 + 4e-34 * ↑m * Y) * Y)
  have := NeZero.of_pos (mul_pos i0 Z0)
  --> this : NeZero (i * Z)
  refine law_ball h he hm (evec_transpose_mul Q) (hy.mul (by positivity)) (by positivity) fun d l => ?_
  --> d : Draw;  l : ∑ t ∈ range (i * Z), f d t ≤ ↑Z * sh_room R c i * 1 / 2
  --> ⊢ ∑ i_1, ∑ l, … * (Y / x * eig Q l) * (1.001 * (evec Q l ⬝ᵥ probe (2 ^ 37) e d ↑i_1) ^ 2 + 2e-34 * ↑(Fintype.card κ)) ≤ ↑(i * Z) / 2
  have r := (div_le_iff₀ (by positivity)).1 (le_max_left (sh_room R c i / i) 1e-2)
  --> r : sh_room R c i ≤ max (sh_room R c i / ↑i) 1e-2 * ↑i
  have k {n} (y : κ → ℝ) (v : Fin n → κ → ℝ) (a b c) : ∑ i, ∑ l, a * y l * (b * v i l + c) = a * (b * ∑ i, ∑ l, y l * v i l + n * (c * ∑ l, y l)) := by
    simp [mul_add, sum_add_distrib, mul_sum, mul_assoc, mul_left_comm, mul_comm]
  rw [sum_range] at l
  --> l : ∑ i_1, f d ↑i_1 ≤ ↑Z * sh_room R c i * 1 / 2
  grw [k, l, hy.sum, hm, one_div, inv_mul_le_iff₀ (by positivity)]
  --> ⊢ 1.001 * (↑Z * sh_room R c i * 1 / 2) + ↑(i * Z) * (2e-34 * ↑m * Y) ≤ … * (↑(i * Z) / 2)
  nth_grw 1 [r]
  --> ⊢ 1.001 * (↑Z * (max (sh_room R c i / ↑i) 1e-2 * ↑i) * 1 / 2) + ↑(i * Z) * (2e-34 * ↑m * Y) ≤ …
  norm_num; /-> ⊢ 1001 / 1000 * (↑Z * (max (sh_room R c i / ↑i) (1 / 100) * ↑i) / 2) + ↑i * ↑Z * (1 / 5000000000000000000000000000000000 * ↑m * Y) ≤ (1001 / 1000 * max (sh_room R c i / ↑i) (1 / 100) + 1 / 2500000000000000000000000000000000 * ↑m * Y) * (↑i * ↑Z / 2) -/ linarith

end

theorem Likely.fro_le {α ι ν : Type} [Fintype ι] [Fintype ν] {K : Finset α} {e : α → ℕ} (hu : Likely u P) (h : Facts_Probe) (he : Set.InjOn e K)
    (hm : #K ≤ m) (θ0 : 0 < θ) (Z0 : 0 < Z) (a0 : 0 ≤ a) (o : α → Matrix ι ν ℝ)
    (H : ∀ d, P d → Stops I R Z c θ fun t => a * Res.fro (∑ κ ∈ K, pb_z (Chance.part d t) (e κ) (2 ^ 37) • o κ))
    (r) (r1 : 1 ≤ r) (hr : r * θ ≤ ∑ κ ∈ K, a * Res.fro (o κ)) : Costs u c m 0 I R Z (r ^ 1) := by
  classical
  let B : Matrix (ι × ν) K ℝ := .of fun i κ => o κ i.1 i.2
  have hQ := (posSemidef_conjTranspose_mul_self B).smul a0
  --> hQ : (a • (Bᴴ * B)).PosSemidef
  refine hu.costs (κ := K) h he.injective (by simpa) hQ ⟨eig_nonneg hQ, if_pos rfl⟩ θ0 (by positivity) Z0 ?_ fun d hd => ?_
  --> ⊢ r ^ 1 * θ ≤ ∑ k, eig (a • (Bᴴ * B)) k
  · rw [pow_one]
    --> ⊢ r * θ ≤ ∑ k, eig (a • (Bᴴ * B)) k
    exact hr.trans_eq <| .trans (by simp [Res.fro, trace, Matrix.mul_apply, B, ← sum_attach K, sq, Fintype.sum_prod_type]) ((trace_pow_eq hQ.1 1).trans (by simp))
  --> d : Draw;  hd : P d
  --> ⊢ Stops I R Z c θ fun t => probe (2 ^ 37) ((↑K).domRestrict e) d t ⬝ᵥ (a • (Bᴴ * B)) *ᵥ probe (2 ^ 37) ((↑K).domRestrict e) d t
  convert H d hd using 2
  --> ⊢ probe (2 ^ 37) ((↑K).domRestrict e) d x✝ ⬝ᵥ (a • (Bᴴ * B)) *ᵥ probe (2 ^ 37) ((↑K).domRestrict e) d x✝ = a * Res.fro (∑ κ ∈ K, pb_z (part d x✝) (e κ) (2 ^ 37) • o κ)
  simp only [smul_mulVec, dotProduct_smul, ← mulVec_mulVec, dotProduct_mulVec _ Bᴴ]
  --> ⊢ a • (… ᵥ* Bᴴ ⬝ᵥ B *ᵥ …) = …
  simp [Res.fro, dotProduct, vecMul, mulVec, B, probe, Matrix.sum_apply, ← sum_attach K, sq, mul_comm (pb_z ..), Fintype.sum_prod_type]

theorem diag_le (B : Matrix (Fin n) (Fin n) ℝ) : ∑ i, |B i i| ≤ ∑ k, √(eig (Bᴴ * B) k) := by
  have e (i) : B i i = ∑ k, (B *ᵥ evec (Bᴴ * B) k) i * evec (Bᴴ * B) k i :=
    congrFun₂ (show B = B * (evec (Bᴴ * B))ᵀ * evec (Bᴴ * B) by rw [mul_assoc, evec_transpose_mul, mul_one]) i i
  grw [sum_le_sum fun i _ => (e i ▸ abs_sum_le_sum_abs .. : |B i i| ≤ ∑ k, |(B *ᵥ evec (Bᴴ * B) k) i * evec (Bᴴ * B) k i|), sum_comm]
  --> ⊢ ∑ y, ∑ x, |(B *ᵥ evec (Bᴴ * B) y) x * evec (Bᴴ * B) y x| ≤ ∑ k, √(eig (Bᴴ * B) k)
  refine sum_le_sum fun k _ => ?_
  --> k : Fin n;  x✝ : k ∈ univ  ⊢ ∑ x, |(B *ᵥ evec (Bᴴ * B) k) x * evec (Bᴴ * B) k x| ≤ √(eig (Bᴴ * B) k)
  have := (evec_dot (Bᴴ * B) k k).trans (if_pos rfl)
  --> this : evec (Bᴴ * B) k ⬝ᵥ evec (Bᴴ * B) k = 1
  simp only [abs_mul]
  --> ⊢ ∑ x, |(B *ᵥ evec (Bᴴ * B) k) x| * |evec (Bᴴ * B) k x| ≤ √(eig (Bᴴ * B) k)
  grw [sum_mul_le_sqrt_mul_sqrt, eig_eq_form (isHermitian_conjTranspose_mul_self B), ← mulVec_mulVec, dotProduct_mulVec]
  --> ⊢ √(∑ i, |(B *ᵥ evec (Bᴴ * B) k) i| ^ 2) * √(∑ i, |evec (Bᴴ * B) k i| ^ 2) ≤ √(evec (Bᴴ * B) k ᵥ* Bᴴ ⬝ᵥ B *ᵥ evec (Bᴴ * B) k)
  simp only [sq, abs_mul_abs_self, ← dotProduct.eq_1, this]; /-> ⊢ √(B *ᵥ evec (Bᴴ * B) k ⬝ᵥ B *ᵥ evec (Bᴴ * B) k) * √1 ≤ √(evec (Bᴴ * B) k ᵥ* Bᴴ ⬝ᵥ B *ᵥ evec (Bᴴ * B) k) -/ simp [vecMul_transpose]

theorem Likely.diag_le {e : Fin m → ℕ} (hu : Likely u P) (h : Facts_Probe) (he : e.Injective) (B : Matrix (Fin m) (Fin m) ℝ) (θ0 : 0 < θ) (Z0 : 0 < Z) (k : tr ≠ 0)
    (H : ∀ d, P d → Stops I R Z c θ fun t => ∑ i, (B *ᵥ probe (2 ^ 37) e d t) i ^ 2) (r) (r1 : 1 ≤ r) (hr : r * √θ ≤ ∑ i, |B i i|) :
    Costs u c m tr I R Z (r ^ (1 + min tr 1)) := by
  have hQ := posSemidef_conjTranspose_mul_self B
  --> hQ : (Bᴴ * B).PosSemidef
  refine hu.costs h he (by simp) hQ ⟨eig_nonneg hQ, if_neg k⟩ θ0 (by positivity) Z0 ?_ fun d hd => ?_
  --> ⊢ r ^ (1 + min tr 1) * θ ≤ (∑ k, √(eig (Bᴴ * B) k)) ^ 2
  · grw [← Probe.diag_le, ← hr, min_eq_right (by omega), mul_pow, sq_sqrt θ0.le]
  --> d : Draw;  hd : P d
  --> ⊢ Stops I R Z c θ fun t => probe (2 ^ 37) e d t ⬝ᵥ (Bᴴ * B) *ᵥ probe (2 ^ 37) e d t
  convert H d hd using 2
  --> ⊢ probe (2 ^ 37) e d x✝ ⬝ᵥ (Bᴴ * B) *ᵥ probe (2 ^ 37) e d x✝ = ∑ i, (B *ᵥ probe (2 ^ 37) e d x✝) i ^ 2
  simp [← mulVec_mulVec, dotProduct_mulVec _ Bᵀ, vecMul_transpose, sq]; /-> ⊢ B *ᵥ probe 137438953472 e d x✝ ⬝ᵥ B *ᵥ probe 137438953472 e d x✝ = ∑ x, (B *ᵥ probe 137438953472 e d x✝) x * (B *ᵥ probe 137438953472 e d x✝) x -/ rfl

theorem le_of_ok (ok : sh_ok tr I R Z m c θ l lo k a b n = 1) (θ0 : 0 < θ) (hl : θ ≤ l) (l0 : 0 ≤ lo) (k0 : 0 ≤ k) (a0 : 0 ≤ a)
    (ha : a ≤ p) (hb : p ≤ b) (H : ∀ r, 1 ≤ r → r * θ ≤ x → Costs (41.45 * p) c m tr I R Z (r ^ (1 + min tr 1))) : x ≤ l + lo * (exp (k * p) - 1) := by
  induction n generalizing a b with
  --> ok : sh_ok tr I R Z m c θ l lo k a b 0 = 1
  | zero => rw [sh_ok] at ok; simp at ok
  | succ n ih =>
    --> ih : ∀ {a b : ℝ}, sh_ok tr I R Z m c θ l lo k a b n = 1 → 0 ≤ a → a ≤ p → p ≤ b → x ≤ l + lo * (rexp (k * p) - 1)
    --> ok : sh_ok tr I R Z m c θ l lo k a b (n + 1) = 1
    rw [sh_ok] at ok
    set r := min ((l + lo * (exp (k * a) - 1)) / θ) _
    obtain h | ⟨h1, h2⟩ := or_assoc.2 (one_ne_zero.ite_eq_left_iff.1 ((if_neg n.succ_ne_zero).symm.trans ok))
    --> h : 41.45 * b < sh_cost tr R Z m c (r ^ (1 + min tr 1)) I ∨ (I + 2) * Z < 129 ∧ 0 < I ∧ sh_any tr R Z m c (r ^ (1 + min tr 1)) I < rexp (-(41.45 * b / 2))
    · grw [← ha]
      --> ⊢ x ≤ l + lo * (rexp (k * a) - 1)
      contrapose! h
      --> h : l + lo * (rexp (k * a) - 1) < x
      --> ⊢ sh_cost tr R Z m c (r ^ (1 + min tr 1)) I ≤ 41.45 * b ∧ ((I + 2) * Z < 129 → 0 < I → rexp (-(41.45 * b / 2)) ≤ sh_any tr R Z m c (r ^ (1 + min tr 1)) I)
      have r1 : 1 ≤ r := le_min (by grw [← a0, ← hl]; simp [θ0.ne']) (by split <;> norm_num)
      obtain ⟨u, v⟩ := H _ r1 (by unfold r; /-> ⊢ min ((l + lo * (rexp (k * a) - 1)) / θ) (if tr = 0 then 1000000000000000000000000000000 else 1000000000000000000) * θ ≤ x -/ grw [min_le_left, div_mul_cancel₀ _ θ0.ne', h])
      --> u : sh_cost tr R Z m c (r ^ (1 + min tr 1)) I ≤ 41.45 * p
      --> v : 0 < I → rexp (-(41.45 * p / 2)) ≤ sh_any tr R Z m c (r ^ (1 + min tr 1)) I
      exact ⟨u.trans (by gcongr), fun _ a => le_trans (by gcongr) (v a)⟩
    --> h1 : sh_ok tr I R Z m c θ l lo k a ((a + b) / 2) (n + 1 - 1) = 1
    --> h2 : sh_ok tr I R Z m c θ l lo k ((a + b) / 2) b (n + 1 - 1) = 1
    · exact (le_total ..).elim (ih h1 a0 ha) (ih h2 (by linarith) · hb)

theorem sum_le_exp {F l φ : ℕ → ℝ} (φ0 : ∀ i, 0 ≤ φ i) (hφ : ∑ i ∈ range n, φ i ≤ p) (hl : ∑ i ∈ range n, l i ≤ lo) (l0 : 0 ≤ lo)
    (k0 : 0 ≤ k) (h : ∀ i < n, F i ≤ l i + lo * (exp (k * φ i) - 1)) : ∑ i ∈ range n, F i ≤ lo * exp (k * p) := by
  have := le_sum_of_subadditive_on_pred (fun x => -(exp (k * x) - 1)) (0 ≤ ·) (by simp) (fun x y hx hy => by
    --> x y : ℝ;  hx : 0 ≤ x;  hy : 0 ≤ y
    --> ⊢ -(rexp (k * (x + y)) - 1) ≤ -(rexp (k * x) - 1) + -(rexp (k * y) - 1)
    rw [mul_add, Real.exp_add]
    --> ⊢ -(rexp (k * x) * rexp (k * y) - 1) ≤ -(rexp (k * x) - 1) + -(rexp (k * y) - 1)
    nlinarith [one_le_exp (mul_nonneg k0 hx), one_le_exp (mul_nonneg k0 hy)]) (fun _ _ => add_nonneg) φ (s := range n) fun i _ => φ0 i
  --> this : -(rexp (k * ∑ i ∈ range n, φ i) - 1) ≤ ∑ i ∈ range n, -(rexp (k * φ i) - 1)
  rw [sum_neg_distrib, neg_le_neg_iff] at this
  --> this : ∑ x ∈ range n, (rexp (k * φ x) - 1) ≤ rexp (k * ∑ i ∈ range n, φ i) - 1
  grw [sum_le_sum fun i hi => h i (mem_range.1 hi), sum_add_distrib, ← mul_sum, this, hφ]
  --> ⊢ ∑ x ∈ range n, l x + lo * (rexp (k * p) - 1) ≤ lo * rexp (k * p)
  linarith

end Potts.Probe
end

section -- Lift.Main
/-! From the tests to the norms (owner: helper2). -/
namespace Potts.Lift
noncomputable section
open Numerics Young Matrix Finset Fast Probe Chance
open Res (fro fro_eq)

variable {s X Y P n b k o e J : ℕ} {g : Witness} {d : Draw}

theorem inp_lt (d J t z X e h m j x) : ts_inp d J t z X e h m j x < 2 ^ 64 := (nat_lt (by simp) ..).trans_eq (by norm_num)

theorem floor_spec (x n p) : pb_floor x p (2 ^ n / 2) < p + 2 ^ n ∧ (pb_floor x p (2 ^ n / 2) + 1 < p + 2 ^ n → x ≤ (pb_floor x p (2 ^ n / 2) + 1 : ℕ)) := by
  induction n generalizing p with
  --> ⊢ pb_floor x p (2 ^ 0 / 2) < p + 2 ^ 0 ∧ (pb_floor x p (2 ^ 0 / 2) + 1 < p + 2 ^ 0 → x ≤ ↑(pb_floor x p (2 ^ 0 / 2) + 1))
  | zero => rw [pb_floor]; /-> ⊢ (if 2 ^ 0 / 2 = 0 then p else pb_floor x (if ↑(p + 2 ^ 0 / 2) < x then p + 2 ^ 0 / 2 else p) (2 ^ 0 / 2 / 2)) < p + 2 ^ 0 ∧ ((if 2 ^ 0 / 2 = 0 then p else pb_floor x (if ↑(p + 2 ^ 0 / 2) < x then p + 2 ^ 0 / 2 else p) (2 ^ 0 / 2 / 2)) + 1 < p + 2 ^ 0 → x ≤ ↑((if 2 ^ 0 / 2 = 0 then p else pb_floor x (if ↑(p + 2 ^ 0 / 2) < x then p + 2 ^ 0 / 2 else p) (2 ^ 0 / 2 / 2)) + 1)) -/ simp
  | succ n ih =>
    --> ih : ∀ (p : ℕ), pb_floor x p (2 ^ n / 2) < p + 2 ^ n ∧ (pb_floor x p (2 ^ n / 2) + 1 < p + 2 ^ n → x ≤ ↑(pb_floor x p (2 ^ n / 2) + 1))
    --> ⊢ pb_floor x p (2 ^ (n + 1) / 2) < p + 2 ^ (n + 1) ∧ (pb_floor x p (2 ^ (n + 1) / 2) + 1 < p + 2 ^ (n + 1) → x ≤ ↑(pb_floor x p (2 ^ (n + 1) / 2) + 1))
    rw [show 2 ^ (n + 1) / 2 = 2 ^ n by omega, pb_floor, if_neg (by simp)]
    --> ⊢ pb_floor x (if ↑(p + 2 ^ n) < x then p + 2 ^ n else p) (2 ^ n / 2) < p + 2 ^ (n + 1) ∧ (pb_floor x (if ↑(p + 2 ^ n) < x then p + 2 ^ n else p) (2 ^ n / 2) + 1 < p + 2 ^ (n + 1) → x ≤ ↑(pb_floor x (if ↑(p + 2 ^ n) < x then p + 2 ^ n else p) (2 ^ n / 2) + 1))
    split_ifs with h
    --> h : ↑(p + 2 ^ n) < x
    --> ⊢ pb_floor x (p + 2 ^ n) (2 ^ n / 2) < p + 2 ^ (n + 1) ∧ (pb_floor x (p + 2 ^ n) (2 ^ n / 2) + 1 < p + 2 ^ (n + 1) → x ≤ ↑(pb_floor x (p + 2 ^ n) (2 ^ n / 2) + 1))
    · exact ⟨(ih _).1.trans_le (by omega), fun _ => (ih _).2 (by omega)⟩
    --> h : ¬↑(p + 2 ^ n) < x
    --> ⊢ pb_floor x p (2 ^ n / 2) < p + 2 ^ (n + 1) ∧ (pb_floor x p (2 ^ n / 2) + 1 < p + 2 ^ (n + 1) → x ≤ ↑(pb_floor x p (2 ^ n / 2) + 1))
    exact ⟨(ih p).1.trans_le (by gcongr <;> simp), fun _ => (lt_or_ge ..).elim (ih p).2 fun l => (not_lt.1 h).trans (Nat.cast_le.2 l)⟩

theorem probes_le (h : JobOk g d J) (hk : k < ts_nt J) (z : 0 < ts_reps J ∧ 0 < ts_nz J ∧ 0 < ts_th J k) {f : ℕ → ℝ}
    (le : ∀ t, ∑ z ∈ range (ts_nz J), f (t * ts_nz J + z) ≤ ts_root (ou_kind (ts_P J) k) (stat g d J t k)) :
    Stops (ts_min J) (ts_reps J) (ts_nz J) (ts_fine J) (ts_th J k) fun t => 64.064 * yg_dim (gt_q (ts_s J)) (ts_b J) * f t := by
  obtain ⟨r0, z0, θ0⟩ := z
  --> r0 : 0 < ts_reps J;  z0 : 0 < ts_nz J;  θ0 : 0 < ts_th J k
  obtain ⟨n, x, near, top, ok⟩ := h k hk
  --> n : ℕ;  x : Vec;  near : ∀ (t : ℕ), stat g d J t k ≤ x t;  top : n ≤ ts_reps J
  --> ok : ts_ok J n (∑ t ∈ range n, ts_score J k (x t)) = 1
  obtain ⟨bot, ok⟩ := of_one ok
  --> bot : ts_min J ≤ n;  ok : ∑ t ∈ range n, ts_score J k (x t) + (ts_reps J - n) * ts_skip J ≤ 1000000
  refine ⟨n, bot, top, .trans (b := (∑ t ∈ range n, ts_score J k (x t) : ℕ) * (ts_reps J * ts_nz J * ts_th J k / 2000000)) ?_ ?_⟩
  swap
  --> ⊢ ↑(∑ t ∈ range n, ts_score J k (x t)) * (↑(ts_reps J) * ↑(ts_nz J) * ts_th J k / 2000000) ≤ ↑(ts_nz J) * sh_room (ts_reps J) (ts_fine J) n * ts_th J k / 2
  · rify [top] at ok ⊢
    --> ok : ∑ x_1 ∈ range n, ↑(ts_score J k (x x_1)) + (↑(ts_reps J) - ↑n) * ↑(ts_skip J) ≤ 1000000
    --> ⊢ (∑ x_1 ∈ range n, ↑(ts_score J k (x x_1))) * … ≤ …
    grw [le_sub_iff_add_le.2 ok, sh_room, ts_fine]; /-> ⊢ (1000000 - (↑(ts_reps J) - ↑n) * ↑(ts_skip J)) * … ≤ ↑(ts_nz J) * (↑(ts_reps J) - ↑(ts_skip J) * ↑(ts_reps J) / 1000000 * (↑(ts_reps J) - ↑n)) * ts_th J k / 2 -/ linarith
  --> ⊢ ∑ t ∈ range (n * ts_nz J), (fun t => …) t ≤ ↑(∑ t ∈ range n, ts_score J k (x t)) * (↑(ts_reps J) * ↑(ts_nz J) * ts_th J k / 2000000)
  rw [Nat.cast_sum, Finset.sum_mul, sum_range, sum_range, ← finProdFinEquiv.sum_comp, Fintype.sum_prod_type]
  --> ⊢ ∑ x, ∑ y, … * f ↑(finProdFinEquiv (x, y)) ≤ ∑ i, ↑(ts_score J k (x ↑i)) * …
  refine sum_le_sum fun t _ => ?_
  --> t : Fin n;  x✝ : t ∈ univ  ⊢ ∑ y, … * f ↑(finProdFinEquiv (t, y)) ≤ ↑(ts_score J k (x ↑t)) * …
  replace ok := (single_le_sum (by simp) (mem_range.2 t.2)).trans (le_of_add_le_left ok)
  --> ok : ts_score J k (x ↑t) ≤ 1000000
  simp only [finProdFinEquiv_apply_val]
  --> ⊢ ∑ x, … * f (↑x + ts_nz J * ↑t) ≤ …
  refine le_trans ?_ (mul_le_mul_of_nonneg_right ((floor_spec _ 20 0).2 (ok.trans_lt (by simp))) (by positivity))
  --> ⊢ … ≤ ts_sample J k (x ↑t) / (↑(ts_reps J) * ts_th J k) * 1000000 * …
  grw [ts_sample, ← (le t).trans (show _ ≤ ts_root (ou_kind (ts_P J) k) (x t) by unfold ts_root; split <;> grw [near]), ← Finset.mul_sum, sum_range]
  --> ⊢ … * ∑ i, f (↑i + ts_nz J * ↑t) ≤ (128.128 * ↑(yg_dim (gt_q (ts_s J)) (ts_b J)) / ↑(ts_nz J) * ∑ i, f (↑t * ts_nz J + ↑i)) / (↑(ts_reps J) * ts_th J k) * 1000000 * …
  simp only [add_comm, mul_comm t.1]
  --> ⊢ … ≤ (… * ∑ x, f (↑x + ts_nz J * ↑t)) / (↑(ts_reps J) * ts_th J k) * 1000000 * …
  apply le_of_eq; field_simp; /-> ⊢ (… * ∑ i, f (↑i + ts_nz J * ↑t)) * 2000000 = (↑(yg_dim (gt_q (ts_s J)) (ts_b J)) * ∑ i, f (↑i + ts_nz J * ↑t)) * 128.128 * 1000000 -/ ring

def inps (s P b : ℕ) := univ.sigma fun i : Fin (ou_ni P) => coords s (jb_X P i) (jb_e P i) b

theorem code_inj (F : Facts_TestOk) (hP : P < ou_n) :
    (inps s P b : Set ((_ : Fin (ou_ni P)) × Co)).InjOn fun κ => jb_X P κ.1 + 3 * ts_code s (jb_X P κ.1) b κ.2.1 κ.2.2.1 κ.2.2.2.2 κ.2.2.2.1 := by
  have key {a b n x y : ℕ} (e : a + n * x = b + n * y) (ha : a < n) (hb : b < n) : a = b ∧ x = y := by
    obtain rfl : x = y := by apply le_antisymm <;> nlinarith
    --> ⊢ a = b ∧ x = x
    omega
  rintro ⟨i, h, m, x, j⟩ u ⟨k, _, _, _, _⟩ v e
  --> i : Fin (ou_ni P);  h m x j : ℕ;  u : ⟨i, ⟨h, ⟨m, (x, j)⟩⟩⟩ ∈ ↑(inps s P b);  k : Fin (ou_ni P)
  --> v : ⟨k, ⟨fst✝², ⟨fst✝¹, (fst✝, snd✝)⟩⟩⟩ ∈ ↑(inps s P b)
  --> e : (fun κ => jb_X P ↑κ.fst + 3 * ts_code s (jb_X P ↑κ.fst) b κ.snd.fst κ.snd.snd.fst κ.snd.snd.snd.2 κ.snd.snd.snd.1) ⟨i, ⟨h, ⟨m, (x, j)⟩⟩⟩ = (fun κ => jb_X P ↑κ.fst + 3 * ts_code s (jb_X P ↑κ.fst) b κ.snd.fst κ.snd.snd.fst κ.snd.snd.snd.2 κ.snd.snd.snd.1) ⟨k, ⟨fst✝², ⟨fst✝¹, (fst✝, snd✝)⟩⟩⟩
  --> ⊢ ⟨i, ⟨h, ⟨m, (x, j)⟩⟩⟩ = ⟨k, ⟨fst✝², ⟨fst✝¹, (fst✝, snd✝)⟩⟩⟩
  obtain ⟨c, e⟩ := key e (F.inp P hP i i.2).1 (F.inp P hP k k.2).1
  --> c : jb_X P ↑⟨i, ⟨h, ⟨m, (x, j)⟩⟩⟩.fst = jb_X P ↑⟨k, ⟨fst✝², ⟨fst✝¹, (fst✝, snd✝)⟩⟩⟩.fst
  obtain rfl : i = k := StrictMono.injective (f := fun i : Fin _ => jb_X P i) (fun i k => (F.inp P hP k k.2).2 i) c
  --> ⊢ ⟨i, ⟨h, ⟨m, (x, j)⟩⟩⟩ = ⟨i, ⟨fst✝², ⟨fst✝¹, (fst✝, snd✝)⟩⟩⟩
  simp only [inps, mem_univ, true_and, coords, mem_coe, mem_sigma, mem_product, mem_range] at u v
  --> u : h < gt_nT s (jb_X P ↑i) ∧ m < yg_S ∧ x ∈ keys s (jb_X P ↑i) (jb_e P ↑i) h m ∧ j < yg_np (gt_r s (jb_X P ↑i) h) b m
  --> v : fst✝² < gt_nT s (jb_X P ↑i) ∧ fst✝¹ < yg_S ∧ fst✝ ∈ keys s (jb_X P ↑i) (jb_e P ↑i) fst✝² fst✝¹ ∧ snd✝ < yg_np (gt_r s (jb_X P ↑i) fst✝²) b fst✝¹
  obtain ⟨⟨⟩, e⟩ := key e u.1 v.1
  --> e✝¹ : (fun κ => jb_X P ↑κ.fst + 3 * ts_code s (jb_X P ↑κ.fst) b κ.snd.fst κ.snd.snd.fst κ.snd.snd.snd.2 κ.snd.snd.snd.1) ⟨i, ⟨h, ⟨m, (x, j)⟩⟩⟩ = (fun κ => jb_X P ↑κ.fst + 3 * ts_code s (jb_X P ↑κ.fst) b κ.snd.fst κ.snd.snd.fst κ.snd.snd.snd.2 κ.snd.snd.snd.1) ⟨i, ⟨h, ⟨fst✝¹, (fst✝, snd✝)⟩⟩⟩
  --> c : jb_X P ↑⟨i, ⟨h, ⟨m, (x, j)⟩⟩⟩.fst = jb_X P ↑⟨i, ⟨h, ⟨fst✝¹, (fst✝, snd✝)⟩⟩⟩.fst
  --> e✝ : ts_code s (jb_X P ↑⟨i, ⟨h, ⟨m, (x, j)⟩⟩⟩.fst) b ⟨i, ⟨h, ⟨m, (x, j)⟩⟩⟩.snd.fst ⟨i, ⟨h, ⟨m, (x, j)⟩⟩⟩.snd.snd.fst ⟨i, ⟨h, ⟨m, (x, j)⟩⟩⟩.snd.snd.snd.2 ⟨i, ⟨h, ⟨m, (x, j)⟩⟩⟩.snd.snd.snd.1 = ts_code s (jb_X P ↑⟨i, ⟨h, ⟨fst✝¹, (fst✝, snd✝)⟩⟩⟩.fst) b ⟨i, ⟨h, ⟨fst✝¹, (fst✝, snd✝)⟩⟩⟩.snd.fst ⟨i, ⟨h, ⟨fst✝¹, (fst✝, snd✝)⟩⟩⟩.snd.snd.fst ⟨i, ⟨h, ⟨fst✝¹, (fst✝, snd✝)⟩⟩⟩.snd.snd.snd.2 ⟨i, ⟨h, ⟨fst✝¹, (fst✝, snd✝)⟩⟩⟩.snd.snd.snd.1
  --> v : h < gt_nT s (jb_X P ↑i) ∧ fst✝¹ < yg_S ∧ fst✝ ∈ keys s (jb_X P ↑i) (jb_e P ↑i) h fst✝¹ ∧ snd✝ < yg_np (gt_r s (jb_X P ↑i) h) b fst✝¹
  --> ⊢ ⟨i, ⟨h, ⟨m, (x, j)⟩⟩⟩ = ⟨i, ⟨h, ⟨fst✝¹, (fst✝, snd✝)⟩⟩⟩
  obtain ⟨⟨⟩, e⟩ := key e u.2.1 v.2.1
  --> e✝² : (fun κ => jb_X P ↑κ.fst + 3 * ts_code s (jb_X P ↑κ.fst) b κ.snd.fst κ.snd.snd.fst κ.snd.snd.snd.2 κ.snd.snd.snd.1) ⟨i, ⟨h, ⟨m, (x, j)⟩⟩⟩ = (fun κ => jb_X P ↑κ.fst + 3 * ts_code s (jb_X P ↑κ.fst) b κ.snd.fst κ.snd.snd.fst κ.snd.snd.snd.2 κ.snd.snd.snd.1) ⟨i, ⟨h, ⟨m, (fst✝, snd✝)⟩⟩⟩
  --> c : jb_X P ↑⟨i, ⟨h, ⟨m, (x, j)⟩⟩⟩.fst = jb_X P ↑⟨i, ⟨h, ⟨m, (fst✝, snd✝)⟩⟩⟩.fst
  --> e✝¹ : ts_code s (jb_X P ↑⟨i, ⟨h, ⟨m, (x, j)⟩⟩⟩.fst) b ⟨i, ⟨h, ⟨m, (x, j)⟩⟩⟩.snd.fst ⟨i, ⟨h, ⟨m, (x, j)⟩⟩⟩.snd.snd.fst ⟨i, ⟨h, ⟨m, (x, j)⟩⟩⟩.snd.snd.snd.2 ⟨i, ⟨h, ⟨m, (x, j)⟩⟩⟩.snd.snd.snd.1 = ts_code s (jb_X P ↑⟨i, ⟨h, ⟨m, (fst✝, snd✝)⟩⟩⟩.fst) b ⟨i, ⟨h, ⟨m, (fst✝, snd✝)⟩⟩⟩.snd.fst ⟨i, ⟨h, ⟨m, (fst✝, snd✝)⟩⟩⟩.snd.snd.fst ⟨i, ⟨h, ⟨m, (fst✝, snd✝)⟩⟩⟩.snd.snd.snd.2 ⟨i, ⟨h, ⟨m, (fst✝, snd✝)⟩⟩⟩.snd.snd.snd.1
  --> v : h < gt_nT s (jb_X P ↑i) ∧ m < yg_S ∧ fst✝ ∈ keys s (jb_X P ↑i) (jb_e P ↑i) h m ∧ snd✝ < yg_np (gt_r s (jb_X P ↑i) h) b m
  --> e : ⟨i, ⟨h, ⟨m, (x, j)⟩⟩⟩.snd.snd.snd.2 + yg_np (gt_r s (jb_X P ↑⟨i, ⟨h, ⟨m, (x, j)⟩⟩⟩.fst) ⟨i, ⟨h, ⟨m, (x, j)⟩⟩⟩.snd.fst) b ⟨i, ⟨h, ⟨m, (x, j)⟩⟩⟩.snd.snd.fst * ⟨i, ⟨h, ⟨m, (x, j)⟩⟩⟩.snd.snd.snd.1 = ⟨i, ⟨h, ⟨m, (fst✝, snd✝)⟩⟩⟩.snd.snd.snd.2 + yg_np (gt_r s (jb_X P ↑⟨i, ⟨h, ⟨m, (fst✝, snd✝)⟩⟩⟩.fst) ⟨i, ⟨h, ⟨m, (fst✝, snd✝)⟩⟩⟩.snd.fst) b ⟨i, ⟨h, ⟨m, (fst✝, snd✝)⟩⟩⟩.snd.snd.fst * ⟨i, ⟨h, ⟨m, (fst✝, snd✝)⟩⟩⟩.snd.snd.snd.1
  --> ⊢ ⟨i, ⟨h, ⟨m, (x, j)⟩⟩⟩ = ⟨i, ⟨h, ⟨m, (fst✝, snd✝)⟩⟩⟩
  obtain ⟨⟨⟩, ⟨⟩⟩ := key e u.2.2.2 v.2.2.2
  --> e✝² : … = … ⟨i, ⟨h, ⟨m, (x, j)⟩⟩⟩
  --> c : jb_X P ↑⟨i, ⟨h, ⟨m, (x, j)⟩⟩⟩.fst = jb_X P ↑⟨i, ⟨h, ⟨m, (x, j)⟩⟩⟩.fst
  --> e✝¹ : … = ts_code s (jb_X P ↑⟨i, ⟨h, ⟨m, (x, j)⟩⟩⟩.fst) b ⟨i, ⟨h, ⟨m, (x, j)⟩⟩⟩.snd.fst ⟨i, ⟨h, ⟨m, (x, j)⟩⟩⟩.snd.snd.fst ⟨i, ⟨h, ⟨m, (x, j)⟩⟩⟩.snd.snd.snd.2 ⟨i, ⟨h, ⟨m, (x, j)⟩⟩⟩.snd.snd.snd.1
  --> v : h < gt_nT s (jb_X P ↑i) ∧ m < yg_S ∧ x ∈ keys s (jb_X P ↑i) (jb_e P ↑i) h m ∧ j < yg_np (gt_r s (jb_X P ↑i) h) b m
  --> e : … = ⟨i, ⟨h, ⟨m, (x, j)⟩⟩⟩.snd.snd.snd.2 + yg_np (gt_r s (jb_X P ↑⟨i, ⟨h, ⟨m, (x, j)⟩⟩⟩.fst) ⟨i, ⟨h, ⟨m, (x, j)⟩⟩⟩.snd.fst) b ⟨i, ⟨h, ⟨m, (x, j)⟩⟩⟩.snd.snd.fst * ⟨i, ⟨h, ⟨m, (x, j)⟩⟩⟩.snd.snd.snd.1
  --> ⊢ ⟨i, ⟨h, ⟨m, (x, j)⟩⟩⟩ = ⟨i, ⟨h, ⟨m, (x, j)⟩⟩⟩
  rfl

theorem keys_sub (h m) : keys s X e h m ⊆ range (tk_cnt s X e h m) := fun x => by
  --> ⊢ x ∈ keys s X e h m → x ∈ range (tk_cnt s X e h m)
  by_cases k : e < 2 <;> simp +contextual [keys, tk_cnt, mask, atKey, pg_h, pg_a, pg_i, k]

theorem card_coords : #(inps s P b) ≤ ∑ i ∈ range (ou_ni P), tk_dim s (jb_X P i) (jb_e P i) b := by
  simp only [inps, sum_range (n := ou_ni P), coords, tk_dim, card_sigma, card_product, card_range]
  --> ⊢ ∑ x, ∑ x_1 ∈ range (gt_nT s (jb_X P ↑x)), ∑ x_2 ∈ range yg_S, #(keys s (jb_X P ↑x) (jb_e P ↑x) x_1 x_2) * yg_np (gt_r s (jb_X P ↑x) x_1) b x_2 ≤ ∑ i, ∑ h ∈ range (gt_nT s (jb_X P ↑i)), ∑ m ∈ range yg_S, tk_cnt s (jb_X P ↑i) (jb_e P ↑i) h m * yg_np (gt_r s (jb_X P ↑i) h) b m
  gcongr
  --> x✝¹ : Fin (ou_ni P);  a✝² : x✝¹ ∈ univ;  a✝¹ : x✝ ∈ range (gt_nT s (jb_X P ↑x✝¹));  x : ℕ
  --> a✝ : x ∈ range yg_S
  --> ⊢ #(keys s (jb_X P ↑x✝¹) (jb_e P ↑x✝¹) x✝ x) ≤ tk_cnt s (jb_X P ↑x✝¹) (jb_e P ↑x✝¹) x✝ x
  exact (card_le_card (keys_sub ..)).trans (by simp)

/-- `x` is the squared norm of a matrix, and `f` bounds that of its products with the probes of a run. -/
inductive Probed (s P N : ℕ) (x : ℝ) (f : Draw → ℕ → Vec) : Prop
  | mk {ι : Type} [Fintype ι] (M : ∀ i, Sig s (jb_X P i) → Matrix ι (Rows s) ℝ) (w : ι → Inp s P → ℝ) (hw : ∀ y i h, Fair N (w y ⟨i, h, ·⟩))
    (hM : ∀ i τ, M i τ * dia (mask s (jb_X P i) (jb_e P i)) τ = M i τ)
    (le : ∀ d J t, ts_s J = s → ts_P J = P → ts_b J < yg_S →
      ∑ z ∈ range (ts_nz J), fro (∑ i : Fin (ou_ni P), app (M i) (ts_b J) (input d J t z (jb_X P i) (jb_e P i))) ≤ f d J t)
    (eq : ∑ τ, ∑ y, w y τ * ∑ j, (M τ.1 τ.2 * dia (atKey s (jb_X P τ.1) (jb_e P τ.1) (pg_wt s (ou_in P (jb_X P τ.1)))) τ.2) y j ^ 2 = x)

theorem Probed.add {x y f f'} : Probed s P n x f → Probed s P n y f' → Probed s P n (x + y) (f + f') := by
  rintro ⟨M, v, hv, a, b, rfl⟩ ⟨N, w, hw, c, d, rfl⟩
  --> ι✝¹ : Type;  M : (i : ℕ) → Sig s (jb_X P i) → Matrix ι✝¹ (Rows s) ℝ;  v : ι✝¹ → Inp s P → ℝ
  --> hv : ∀ (y : ι✝¹) (i : Fin (ou_ni P)) (h : Fin (gt_nT s (jb_X P ↑i))), Fair n fun x => v y ⟨i, ⟨h, x⟩⟩
  --> a : ∀ (i : ℕ) (τ : Sig s (jb_X P i)), M i τ * dia (mask s (jb_X P i) (jb_e P i)) τ = M i τ
  --> b : ∀ (d : Draw) (J t : ℕ), ts_s J = s → ts_P J = P → ts_b J < yg_S → ∑ z ∈ range (ts_nz J), fro (∑ i, app (M ↑i) (ts_b J) (input d J t z (jb_X P ↑i) (jb_e P ↑i))) ≤ f d J t
  --> ι✝ : Type;  N : (i : ℕ) → Sig s (jb_X P i) → Matrix ι✝ (Rows s) ℝ;  w : ι✝ → Inp s P → ℝ
  --> hw : ∀ (y : ι✝) (i : Fin (ou_ni P)) (h : Fin (gt_nT s (jb_X P ↑i))), Fair n fun x => w y ⟨i, ⟨h, x⟩⟩
  --> c : ∀ (i : ℕ) (τ : Sig s (jb_X P i)), N i τ * dia (mask s (jb_X P i) (jb_e P i)) τ = N i τ
  --> d : ∀ (d : Draw) (J t : ℕ), ts_s J = s → ts_P J = P → ts_b J < yg_S → ∑ z ∈ range (ts_nz J), fro (∑ i, app (N ↑i) (ts_b J) (input d J t z (jb_X P ↑i) (jb_e P ↑i))) ≤ f' d J t
  --> ⊢ Probed s P n (∑ τ, ∑ y, v y τ * ∑ j, (M (↑τ.fst) τ.snd * dia (atKey s (jb_X P ↑τ.fst) (jb_e P ↑τ.fst) (pg_wt s (ou_in P (jb_X P ↑τ.fst)))) τ.snd) y j ^ 2 + ∑ τ, ∑ y, w y τ * ∑ j, (N (↑τ.fst) τ.snd * dia (atKey s (jb_X P ↑τ.fst) (jb_e P ↑τ.fst) (pg_wt s (ou_in P (jb_X P ↑τ.fst)))) τ.snd) y j ^ 2) (f + f')
  have e {α β ν : Type} [Fintype α] [Fintype β] [Fintype ν] (A : Matrix (α ⊕ β) ν ℝ) : fro A = fro A.toRows₁ + fro A.toRows₂ := Fintype.sum_sum_type _
  refine ⟨fun i τ => fromRows (M i τ) (N i τ), Sum.elim v w, Sum.rec hv hw, by simp [a, c], fun _ J t h k l => (add_le_add (d _ J t h k l) (b _ J t h k l)).trans_eq' ?_ |>.trans_eq (add_comm ..),
    by simp [e, sum_add_distrib]⟩
  --> x✝ : Draw;  J t : ℕ;  h : ts_s J = s;  k : ts_P J = P;  l : ts_b J < yg_S
  --> ⊢ ∑ z ∈ range (ts_nz J), fro (∑ i, app (N ↑i) (ts_b J) (input x✝ J t z (jb_X P ↑i) (jb_e P ↑i))) + ∑ z ∈ range (ts_nz J), fro (∑ i, app (M ↑i) (ts_b J) (input x✝ J t z (jb_X P ↑i) (jb_e P ↑i))) = ∑ z ∈ range (ts_nz J), fro (∑ i, app (fun τ => (M (↑i) τ).fromRows (N (↑i) τ)) (ts_b J) (input x✝ J t z (jb_X P ↑i) (jb_e P ↑i)))
  rw [add_comm, ← sum_add_distrib]; congr! 1
  --> a✝ : x✝ ∈ range (ts_nz J)
  --> ⊢ fro (∑ i, app (M ↑i) (ts_b J) (input x✝¹ J t x✝ (jb_X P ↑i) (jb_e P ↑i))) + fro (∑ i, app (N ↑i) (ts_b J) (input x✝¹ J t x✝ (jb_X P ↑i) (jb_e P ↑i))) = fro (∑ i, app … (ts_b J) (input x✝¹ J t x✝ (jb_X P ↑i) (jb_e P ↑i)))
  rw [e]; /-> ⊢ … = fro ….toRows₁ + fro (∑ i, app (fun τ => (M (↑i) τ).fromRows (N (↑i) τ)) (ts_b J) (input x✝¹ J t x✝ (jb_X P ↑i) (jb_e P ↑i))).toRows₂ -/ congr 2 <;> ext <;> simp [app, Matrix.sum_apply]

theorem Probed.mono {x f f'} (h : ∀ d J t, ts_s J = s → ts_P J = P → f d J t = f' d J t) : Probed s P n x f → Probed s P n x f' := by
  rintro ⟨M, v, w, a, b, c⟩
  --> ι✝ : Type;  M : (i : ℕ) → Sig s (jb_X P i) → Matrix ι✝ (Rows s) ℝ;  v : ι✝ → Inp s P → ℝ
  --> w : ∀ (y : ι✝) (i : Fin (ou_ni P)) (h : Fin (gt_nT s (jb_X P ↑i))), Fair n fun x => v y ⟨i, ⟨h, x⟩⟩
  --> a : ∀ (i : ℕ) (τ : Sig s (jb_X P i)), M i τ * dia (mask s (jb_X P i) (jb_e P i)) τ = M i τ
  --> b : ∀ (d : Draw) (J t : ℕ), ts_s J = s → ts_P J = P → ts_b J < yg_S → ∑ z ∈ range (ts_nz J), fro (∑ i, app (M ↑i) (ts_b J) (input d J t z (jb_X P ↑i) (jb_e P ↑i))) ≤ f d J t
  --> c : ∑ τ, ∑ y, v y τ * ∑ j, (M (↑τ.fst) τ.snd * dia (atKey s (jb_X P ↑τ.fst) (jb_e P ↑τ.fst) (pg_wt s (ou_in P (jb_X P ↑τ.fst)))) τ.snd) y j ^ 2 = x
  exact ⟨M, v, w, a, fun d J t k l => h d J t k l ▸ b d J t k l, c⟩

variable (H : Spaces s) (F : Facts_TestOk) (Fp : Facts_Probe) (hP : P < ou_n) (ho : o < ou_no s P) {A : Draw → Prop} {p : ℝ}
  (hu : Likely (41.45 * p) (Probe.Part A (s * ou_n + P))) (p1 : p ≤ 1)
include H F

include hP ho hu p1 in
theorem cells_le {x : ℕ → ℝ} {n : ℕ → ℕ} (hn : ∀ b < yg_S, ∑ i ∈ range (ou_ni P), tk_dim s (jb_X P i) (jb_e P i) b = n b) (h0 : ∀ b, n b = 0 → x b = 0)
    (h : ∀ J < ts_n, ts_s J = s → ts_P J = P → ts_b J < yg_S → 0 < ts_reps J ∧ 0 < ts_nz J ∧ 0 < ts_th J o →
      ∀ u, Likely u (Probe.Part (Probe.Part A (s * ou_n + P)) (ts_b J)) →
      ∀ r, 1 ≤ r → r * (ts_root (ou_tr P) (ts_th J o) * max (tk_gain s P (ts_b J)) 1) ≤ x (ts_b J) → Costs u (ts_fine J) (n (ts_b J)) (ou_tr P) (ts_min J) (ts_reps J) (ts_nz J) (r ^ (1 + min (ou_tr P) 1))) :
    ∑ b ∈ range yg_S, x b ≤ ou_lo s P o * Real.exp (Real.log (ou_hi s P o / ou_lo s P o) * p) := by
  obtain ⟨l0, lh, tot, cell⟩ := F.cell P hP s H.hs o ho
  --> l0 : 0 < ou_lo s P o;  lh : ou_lo s P o ≤ ou_hi s P o
  --> tot : ∑ b ∈ range yg_S, tk_l (tk_J s P b) o ≤ ou_lo s P o
  --> cell : ∀ b < yg_S, tk_cell s P o b (tk_J s P b) (∑ i ∈ range (ou_ni P), tk_dim s (jb_X P i) (jb_e P i) b) = 1
  obtain ⟨φ, φ0, sum, hφ⟩ := hu.split yg_S
  --> φ : ℕ → ℝ;  φ0 : ∀ (i : ℕ), 0 ≤ φ i;  sum : ∑ i ∈ range yg_S, φ i ≤ p
  --> hφ : ∀ i < yg_S, Likely (41.45 * φ i) (Probe.Part (Probe.Part A (s * ou_n + P)) i)
  have k0 := Real.log_nonneg ((one_le_div l0).2 lh)
  --> k0 : 0 ≤ Real.log (ou_hi s P o / ou_lo s P o)
  refine sum_le_exp φ0 sum tot l0.le k0 fun b hb => ?_
  --> b : ℕ;  hb : b < yg_S
  --> ⊢ x b ≤ tk_l (tk_J s P b) o + ou_lo s P o * (Real.exp (Real.log (ou_hi s P o / ou_lo s P o) * φ b) - 1)
  replace cell := of_one (hn b hb ▸ cell b hb)
  generalize tk_J s P b = J at cell
  --> J : ℕ
  --> cell : 0 ≤ tk_l J o ∧ (n b = 0 ∨ J < ts_n ∧ ts_s J = s ∧ ts_P J = P ∧ ts_b J = b ∧ 0 < ts_reps J ∧ 0 < ts_nz J ∧ 0 < ts_th J o ∧ ts_root (ou_tr P) (ts_th J o) * max (tk_gain s P b) 1 ≤ tk_l J o ∧ sh_ok (ou_tr P) (ts_min J) (ts_reps J) (ts_nz J) (n b) (ts_fine J) (ts_root (ou_tr P) (ts_th J o) * max (tk_gain s P b) 1) (tk_l J o) (ou_lo s P o) (Real.log (ou_hi s P o / ou_lo s P o)) 0 1 30 = 1)
  --> ⊢ x b ≤ tk_l J o + ou_lo s P o * (Real.exp (Real.log (ou_hi s P o / ou_lo s P o) * φ b) - 1)
  obtain ⟨t0, z | ⟨hJ, s, P, rfl, r0, z0, θ0, θl, sh⟩⟩ := cell
  --> t0 : 0 ≤ tk_l J o;  z : n b = 0
  · grw [h0 b z, ← t0, ← φ0]; /-> ⊢ 0 ≤ 0 + ou_lo s P o * (Real.exp (Real.log (ou_hi s P o / ou_lo s P o) * 0) - 1) -/ simp
  --> H : Spaces s✝;  hP : P✝ < ou_n;  ho : o < ou_no s✝ P✝
  --> hu : Likely (41.45 * p) (Probe.Part A (s✝ * ou_n + P✝))
  --> hn : ∀ b < yg_S, ∑ i ∈ range (ou_ni P✝), tk_dim s✝ (jb_X P✝ i) (jb_e P✝ i) b = n b
  --> h : ∀ J < ts_n, ts_s J = s✝ → ts_P J = P✝ → ts_b J < yg_S → … → ∀ (u : ℝ), Likely u (Probe.Part (Probe.Part A (s✝ * ou_n + P✝)) (ts_b J)) → ∀ (r : ℝ), 1 ≤ r → r * (ts_root (ou_tr P✝) (ts_th J o) * max (tk_gain s✝ P✝ (ts_b J)) 1) ≤ x (ts_b J) → Costs u (ts_fine J) (n (ts_b J)) (ou_tr P✝) (ts_min J) (ts_reps J) (ts_nz J) (r ^ (1 + min (ou_tr P✝) 1))
  --> l0 : 0 < ou_lo s✝ P✝ o;  lh : ou_lo s✝ P✝ o ≤ ou_hi s✝ P✝ o
  --> tot : ∑ b ∈ range yg_S, tk_l (tk_J s✝ P✝ b) o ≤ ou_lo s✝ P✝ o
  --> hφ : ∀ i < yg_S, Likely (41.45 * φ i) (Probe.Part (Probe.Part A (s✝ * ou_n + P✝)) i)
  --> k0 : 0 ≤ Real.log (ou_hi s✝ P✝ o / ou_lo s✝ P✝ o);  t0 : 0 ≤ tk_l J o;  hJ : J < ts_n
  --> s : ts_s J = s✝;  P : ts_P J = P✝;  hb : ts_b J < yg_S;  r0 : 0 < ts_reps J;  z0 : 0 < ts_nz J
  --> θ0 : 0 < ts_th J o;  θl : ts_root (ou_tr P✝) (ts_th J o) * max (tk_gain s✝ P✝ (ts_b J)) 1 ≤ tk_l J o
  --> sh : sh_ok (ou_tr P✝) (ts_min J) (ts_reps J) (ts_nz J) (n (ts_b J)) (ts_fine J) (ts_root (ou_tr P✝) (ts_th J o) * max (tk_gain s✝ P✝ (ts_b J)) 1) (tk_l J o) (ou_lo s✝ P✝ o) (Real.log (ou_hi s✝ P✝ o / ou_lo s✝ P✝ o)) 0 1 30 = 1
  --> ⊢ x (ts_b J) ≤ tk_l J o + ou_lo s✝ P✝ o * (Real.exp (Real.log (ou_hi s✝ P✝ o / ou_lo s✝ P✝ o) * φ (ts_b J)) - 1)
  exact le_of_ok sh (by unfold ts_root; positivity) θl l0.le k0 le_rfl (φ0 _) (((single_le_sum (fun i _ => φ0 i) (mem_range.2 hb)).trans sum).trans p1)
    (h J hJ s P hb ⟨r0, z0, θ0⟩ _ (hφ _ hb))

include Fp

include hP ho hu p1 in
theorem job_le (tr : ou_tr P = 0) (ok : ∀ d, A d → ∀ J < ts_n, ts_s J = s → JobOk g d J) {x} (h : Probed s P (ou_N s P) x fun d J t => ts_root (ou_kind P o) (stat g d J t o)) :
    x ≤ ou_lo s P o * Real.exp (Real.log (ou_hi s P o / ou_lo s P o) * p) := by
  obtain @⟨ι, _, M, w, hw, hM, le, rfl⟩ := h
  --> ι : Type;  M : (i : ℕ) → Sig s (jb_X P i) → Matrix ι (Rows s) ℝ;  w : ι → Inp s P → ℝ
  --> hw : ∀ (y : ι) (i : Fin (ou_ni P)) (h : Fin (gt_nT s (jb_X P ↑i))), Fair (ou_N s P) fun x => w y ⟨i, ⟨h, x⟩⟩
  --> hM : ∀ (i : ℕ) (τ : Sig s (jb_X P i)), M i τ * dia (mask s (jb_X P i) (jb_e P i)) τ = M i τ
  --> le : ∀ (d : Draw) (J t : ℕ), ts_s J = s → ts_P J = P → ts_b J < yg_S → ∑ z ∈ range (ts_nz J), fro (∑ i, app (M ↑i) (ts_b J) (input d J t z (jb_X P ↑i) (jb_e P ↑i))) ≤ ts_root (ou_kind P o) (stat g d J t o)
  --> ⊢ ∑ τ, ∑ y, w y τ * ∑ j, (M (↑τ.fst) τ.snd * dia (atKey s (jb_X P ↑τ.fst) (jb_e P ↑τ.fst) (pg_wt s (ou_in P (jb_X P ↑τ.fst)))) τ.snd) y j ^ 2 ≤ …
  have K (i : Fin _) := Cls.mk H (F.inp P hP i i.2).1
  --> K : ∀ (i : Fin (ou_ni P)), Cls s (jb_X P ↑i)
  have B (i : Fin _) {h m} (hh hm) := (of_one (F.block P hP s H.hs o ho i i.2 h hh m hm)).resolve_left
  have lt {X e h m x} (k : x ∈ keys s X e h m) := mem_range.1 (keys_sub h m k)
  --> lt : ∀ {X e h m x : ℕ}, x ∈ keys s X e h m → x < tk_cnt s X e h m
  have path (i : Fin (ou_ni P)) {h m} (hh : h < gt_nT s (jb_X P i)) (hm : m < yg_S) (l : tk_cnt s (jb_X P i) (jb_e P i) h m ≠ 0) : tk_path s P (gt_r s (jb_X P i) h) m = 1 := by
    induction h using Nat.strong_induction_on with | _ h ih
    --> ih : ∀ m_1 < h, m_1 < gt_nT s (jb_X P ↑i) → tk_cnt s (jb_X P ↑i) (jb_e P ↑i) m_1 m ≠ 0 → tk_path s P (gt_r s (jb_X P ↑i) m_1) m = 1
    exact (B i hh hm l).2.1.elim (fun ⟨_, e, l⟩ => e ▸ ih _ (by omega) (by omega) l) id
  rw [Fintype.sum_sigma]
  --> ⊢ ∑ x, ∑ y, ∑ y_1, w y_1 ⟨x, y⟩ * ∑ j, (M ↑⟨x, y⟩.fst ⟨x, y⟩.snd * dia (atKey s (jb_X P ↑⟨x, y⟩.fst) (jb_e P ↑⟨x, y⟩.fst) (pg_wt s (ou_in P (jb_X P ↑⟨x, y⟩.fst)))) ⟨x, y⟩.snd) y_1 j ^ 2 ≤ …
  have par (i y) := (K i).parseval (N := ou_N s P) (hM i) (f := (w y ⟨i, ·⟩)) (hw y i) y (atKey s (jb_X P i) (jb_e P i) (pg_wt s (ou_in P (jb_X P i))))
    fun h hh m hm x hx => (B i hh hm (lt hx).ne_bot).1
  dsimp only
  --> ⊢ ∑ x, ∑ y, ∑ y_1, w y_1 ⟨x, y⟩ * ∑ j, (M (↑x) y * dia (atKey s (jb_X P ↑x) (jb_e P ↑x) (pg_wt s (ou_in P (jb_X P ↑x)))) y) y_1 j ^ 2 ≤ …
  refine le_trans (sum_le_sum fun i _ => le_of_eq_of_le (by exact sum_comm) (sum_le_sum (s := univ) fun y _ => par i y)) ?_
  simp only [sum_comm (γ := ι) (α := ℕ), sum_comm (γ := ι) (α := Co), ← Finset.mul_sum (ι := ι), ← Res.fro.eq_1]
  rw [sum_comm]
  simp only [sum_sigma' univ, ← inps.eq_1]
  refine cells_le H F hP ho hu p1 (fun _ _ => rfl) (fun b z => by rw [card_eq_zero.1 (Nat.le_zero.1 (card_coords.trans z.le)), sum_empty]) ?_
  rintro J hJ rfl rfl hb z u hu r r1 hr
  --> J : ℕ;  hJ : J < ts_n;  H : Spaces (ts_s J)
  --> ok : ∀ (d : Draw), A d → ∀ J_1 < ts_n, ts_s J_1 = ts_s J → JobOk g d J_1
  --> lt : ∀ {X e h m x : ℕ}, x ∈ keys (ts_s J) X e h m → x < tk_cnt (ts_s J) X e h m;  hP : ts_P J < ou_n
  --> tr : ou_tr (ts_P J) = 0;  ho : o < ou_no (ts_s J) (ts_P J)
  --> hu✝ : Likely (41.45 * p) (Probe.Part A (ts_s J * ou_n + ts_P J))
  --> M : (i : ℕ) → Sig (ts_s J) (jb_X (ts_P J) i) → Matrix ι (Rows (ts_s J)) ℝ
  --> w : ι → Inp (ts_s J) (ts_P J) → ℝ
  --> hw : ∀ (y : ι) (i : Fin (ou_ni (ts_P J))) (h : Fin (gt_nT (ts_s J) (jb_X (ts_P J) ↑i))), Fair (ou_N (ts_s J) (ts_P J)) fun x => w y ⟨i, ⟨h, x⟩⟩
  --> hM : ∀ (i : ℕ) (τ : Sig (ts_s J) (jb_X (ts_P J) i)), M i τ * dia (mask (ts_s J) (jb_X (ts_P J) i) (jb_e (ts_P J) i)) τ = M i τ
  --> le : ∀ (d : Draw) (J_1 t : ℕ), ts_s J_1 = ts_s J → ts_P J_1 = ts_P J → ts_b J_1 < yg_S → ∑ z ∈ range (ts_nz J_1), fro (∑ i, app (M ↑i) (ts_b J_1) (input d J_1 t z (jb_X (ts_P J) ↑i) (jb_e (ts_P J) ↑i))) ≤ ts_root (ou_kind (ts_P J) o) (stat g d J_1 t o)
  --> K : ∀ (i : Fin (ou_ni (ts_P J))), Cls (ts_s J) (jb_X (ts_P J) ↑i)
  --> path : ∀ (i : Fin (ou_ni (ts_P J))) {h m : ℕ}, h < gt_nT (ts_s J) (jb_X (ts_P J) ↑i) → m < yg_S → tk_cnt (ts_s J) (jb_X (ts_P J) ↑i) (jb_e (ts_P J) ↑i) h m ≠ 0 → tk_path (ts_s J) (ts_P J) (gt_r (ts_s J) (jb_X (ts_P J) ↑i) h) m = 1
  --> hb : ts_b J < yg_S;  z : 0 < ts_reps J ∧ 0 < ts_nz J ∧ 0 < ts_th J o;  u : ℝ
  --> hu : Likely u (Probe.Part (Probe.Part A (ts_s J * ou_n + ts_P J)) (ts_b J));  r : ℝ;  r1 : 1 ≤ r
  --> ⊢ Costs u (ts_fine J) (∑ i ∈ range (ou_ni (ts_P J)), tk_dim (ts_s J) (jb_X (ts_P J) i) (jb_e (ts_P J) i) (ts_b J)) (ou_tr (ts_P J)) (ts_min J) (ts_reps J) (ts_nz J) (r ^ (1 + min (ou_tr (ts_P J)) 1))
  have fs {ν : Type} [Fintype ν] (a : ℝ) (M : Matrix ι ν ℝ) : fro (a • M) = a ^ 2 * fro M := by simp [fro, mul_pow, Finset.mul_sum]
  simp only [tr, ts_root, if_true] at hr ⊢
  --> ⊢ Costs u (ts_fine J) … 0 (ts_min J) (ts_reps J) (ts_nz J) (r ^ (1 + min 0 1))
  refine hu.fro_le (a := 64.064 * yg_dim (gt_q (ts_s J)) (ts_b J)) Fp (code_inj F hP) card_coords z.2.2 z.2.1 (by positivity)
    (fun κ => (atKey (ts_s J) (jb_X (ts_P J) κ.1) (jb_e (ts_P J) κ.1) (pg_wt (ts_s J) (ts_pin (ts_P J) (jb_X (ts_P J) κ.1))) κ.2.1 κ.2.2.1 κ.2.2.2.1 / 8) • app (M κ.1) (ts_b J) (unitV κ.2))
    ?_ r r1 (le_of_mul_le_mul_right (((mul_assoc ..).trans_le hr).trans (.trans (sum_le_sum fun ⟨i, h, m, x, j⟩ u => ?_) (Finset.sum_mul ..).ge)) (by positivity))
  · rintro _ ⟨_, ⟨d, hd, rfl⟩, rfl⟩
    --> d : Draw;  hd : A d  ⊢ (long)
    refine probes_le (ok d hd J hJ rfl) ho z fun t => (le d J t rfl rfl hb).trans' (Eq.le <| (sum_congr rfl fun z _ => congrArg _ ((sum_sigma ..).trans (sum_congr rfl fun i _ =>
      .trans (sum_congr rfl fun κ _ => ?_) ((K i).app_eq (hM i) _).symm))))
    --> t z : ℕ;  x✝² : z ∈ range (ts_nz J);  i : Fin (ou_ni (ts_P J));  x✝¹ : i ∈ univ;  κ : Co
    --> x✝ : κ ∈ coords (ts_s J) (jb_X (ts_P J) ↑i) (jb_e (ts_P J) ↑i) (ts_b J)  ⊢ (long)
    simp only [smul_smul, input, ts_in, ts_inp, pb_z]
    congr 1; norm_num; ring
  --> hu : Likely u✝ (Probe.Part (Probe.Part A (ts_s J * ou_n + ts_P J)) (ts_b J))
  --> x✝ : (_ : Fin (ou_ni (ts_P J))) × Co;  i : Fin (ou_ni (ts_P J));  h m x j : ℕ
  --> u : ⟨i, ⟨h, ⟨m, (x, j)⟩⟩⟩ ∈ inps (ts_s J) (ts_P J) (ts_b J)  ⊢ (long)
  simp only [inps, mem_univ, true_and, coords, mem_sigma, mem_product, mem_range] at u
  --> u : h < gt_nT (ts_s J) (jb_X (ts_P J) ↑i) ∧ m < yg_S ∧ x ∈ keys (ts_s J) (jb_X (ts_P J) ↑i) (jb_e (ts_P J) ↑i) h m ∧ j < yg_np (gt_r (ts_s J) (jb_X (ts_P J) ↑i) h) (ts_b J) m
  --> ⊢ (long)
  have mk := (mem_filter.1 u.2.2.1).2
  --> mk : mask (ts_s J) (jb_X (ts_P J) ↑i) (jb_e (ts_P J) ↑i) h m x = 1  ⊢ (long)
  replace mk := one_ne_zero.ite_eq_left_iff.1 mk
  --> mk : pg_lo (ts_s J) (jb_e (ts_P J) ↑i) (pg_a (ts_s J) (jb_e (ts_P J) ↑i) (gt_r (ts_s J) (jb_X (ts_P J) ↑i) h) m x) ≤ pg_i (ts_s J) (jb_e (ts_P J) ↑i) (gt_r (ts_s J) (jb_X (ts_P J) ↑i) h) m x ∧ pg_i (ts_s J) (jb_e (ts_P J) ↑i) (gt_r (ts_s J) (jb_X (ts_P J) ↑i) h) m x < pg_hi (ts_s J) (jb_X (ts_P J) ↑i) (jb_e (ts_P J) ↑i) (pg_h (jb_e (ts_P J) ↑i) h) (pg_a (ts_s J) (jb_e (ts_P J) ↑i) (gt_r (ts_s J) (jb_X (ts_P J) ↑i) h) m x)
  --> ⊢ (long)
  have := mult_pos ((K i).qrT u.1) u.2.1
  --> this : 0 < mult (gt_q (ts_s J)) (gt_r (ts_s J) (jb_X (ts_P J) ↑i) h) m  ⊢ (long)
  rw [fs, ← mul_assoc, ← mul_assoc _ _ (fro _), mul_right_comm _ (fro _)]
  refine mul_le_mul_of_nonneg_right ?_ (Res.fro_nonneg _)
  have l := lt u.2.2.1
  --> l : x < tk_cnt (ts_s J) (jb_X (ts_P J) ↑i) (jb_e (ts_P J) ↑i) h m  ⊢ (long)
  have k := of_one (of_one (path i u.1 u.2.1 l.ne_bot) _ hb)
  dsimp only
  grw [k.symm.elim (· j u.2.2.2) fun h => (if_pos h.1).trans_le h.2, ← mul_assoc, ← mul_assoc, atKey,
    ((of_one ((B i u.1 u.2.1 l.ne_bot).2.2 x l)).resolve_left mk.1.not_gt).resolve_left mk.2.not_ge, atKey, ts_mult, ← mult]
  apply le_of_eq; field_simp; ring

omit F Fp in
theorem size_probed (wf : ∀ i < ou_stage P o + 1, tk_wf P i = 1) (w : Sig s (jb_X P (ou_stage P o)) → Inp s P → ℝ) (hw : ∀ σ i h, Fair n (w σ ⟨i, h, ·⟩)) {x}
    (hx : w = 1 ∧ size s (jb_X P (ou_stage P o)) g P o = x ∨ ou_kind P o = 0 ∧ ∑ τ, ∑ σ, w σ τ * fro (weighted g P o τ.1 τ.2 σ) = x) : Probed s P n x fun d J t =>
    have X := jb_X P (ou_stage P o)
    ts_root (ou_kind P o) (∑ h ∈ range (gt_nT s X), ∑ m ∈ range yg_S,
      mult (gt_q s) (gt_r s X h) m * ts_blk s P o h m ^ 4 * blockStat s X (ts_b J) (min (ou_kind P o) 1) (ts_nz J) (outW g d J t o) h m) := by
  let W (σ : Sig s (jb_X P (ou_stage P o))) (τ : Inp s P) := dia (fun h m _ => ts_blk s P o h m) σ * weighted g P o τ.1 τ.2 σ
  obtain ⟨C, one, eq, le⟩ := exists_dual (ou_kind P o) (Γ := fun σ => ∑ τ, W σ τ * (W σ τ)ᵀ) fun σ => posSemidef_sum _ fun τ _ => posSemidef_self_mul_conjTranspose _
  --> C : Sig s (jb_X P (ou_stage P o)) → R s;  one : ou_kind P o = 0 → C = 1
  --> eq : ∑ σ, ((C σ * ∑ τ, W σ τ * (W σ τ)ᵀ) * (C σ)ᵀ).trace = nrm (ou_kind P o) fun σ => ∑ τ, W σ τ * (W σ τ)ᵀ
  --> le : ∀ (G : Sig s (jb_X P (ou_stage P o)) → R s), ∑ σ, (C σ * G σ * (C σ)ᵀ).trace ≤ nrm (ou_kind P o) G
  let st {ν : Type} (v : Sig s (jb_X P (ou_stage P o)) → Matrix (Rows s) ν ℝ) : Matrix (_ × Rows s) ν ℝ := .of fun (σ, i) =>
    (C σ * (dia (fun h m _ => ts_blk s P o h m) σ * (dia (atKey s (jb_X P (ou_stage P o)) (jb_e P (ou_stage P o)) (pg_wt s (ou_out P o))) σ * v σ))) i
  have mul {ν : Type} (v : _ → R s) (N : Matrix (Rows s) ν ℝ) : st v * N = st (v · * N) := by simp only [st, ← Matrix.mul_assoc]; /-> ⊢ (of fun x => (C x.1 * dia (fun h m x => ts_blk s P o h m) x.1 * dia (atKey s (jb_X P (ou_stage P o)) (jb_e P (ou_stage P o)) (pg_wt s (ou_out P o))) x.1 * v x.1) x.2) * N = of fun x => (C x.1 * dia (fun h m x => ts_blk s P o h m) x.1 * dia (atKey s (jb_X P (ou_stage P o)) (jb_e P (ou_stage P o)) (pg_wt s (ou_out P o))) x.1 * v x.1 * N) x.2 -/ rfl
  have fr {ν : Type} [Fintype ν] (v : _ → Matrix (Rows s) ν ℝ) : fro (st v) = ∑ σ, fro
    (C σ * (dia (fun h m _ => ts_blk s P o h m) σ * (dia (atKey s (jb_X P (ou_stage P o)) (jb_e P (ou_stage P o)) (pg_wt s (ou_out P o))) σ * v σ))) :=
    Fintype.sum_prod_type _
  --> fr : ∀ {ν : Type} [inst : Fintype ν] (v : Sig s (jb_X P (ou_stage P o)) → Matrix (Rows s) ν ℝ), fro (st v) = ∑ σ, fro (C σ * (dia (fun h m x => ts_blk s P o h m) σ * (dia (atKey s (jb_X P (ou_stage P o)) (jb_e P (ou_stage P o)) (pg_wt s (ou_out P o))) σ * v σ)))
  refine ⟨fun i τ => st (opr g P i τ (ou_stage P o) _), (w ·.1), (hw ·.1), by simp only [mul, opr_mask H wf, implies_true], ?_, ?_⟩
  --> ⊢ ∀ (d : Draw) (J t : ℕ), ts_s J = s → ts_P J = P → ts_b J < yg_S → ∑ z ∈ range (ts_nz J), fro (∑ i, app (fun τ => st (opr g P (↑i) τ (ou_stage P o) (jb_X P (ou_stage P o)))) (ts_b J) (input d J t z (jb_X P ↑i) (jb_e P ↑i))) ≤ …
  · rintro d J t rfl rfl hb
    --> d : Draw;  J t : ℕ;  H : Spaces (ts_s J);  wf : ∀ i < ou_stage (ts_P J) o + 1, tk_wf (ts_P J) i = 1
    --> w : Sig (ts_s J) (jb_X (ts_P J) (ou_stage (ts_P J) o)) → Inp (ts_s J) (ts_P J) → ℝ
    --> hw : ∀ (σ : Sig (ts_s J) (jb_X (ts_P J) (ou_stage (ts_P J) o))) (i : Fin (ou_ni (ts_P J))) (h : Fin (gt_nT (ts_s J) (jb_X (ts_P J) ↑i))), Fair n fun x => w σ ⟨i, ⟨h, x⟩⟩
    --> hx : w = 1 ∧ size (ts_s J) (jb_X (ts_P J) (ou_stage (ts_P J) o)) g (ts_P J) o = x ∨ ou_kind (ts_P J) o = 0 ∧ ∑ τ, ∑ σ, w σ τ * fro (weighted g (ts_P J) o (↑τ.fst) τ.snd σ) = x
    --> W : Sig (ts_s J) (jb_X (ts_P J) (ou_stage (ts_P J) o)) → Inp (ts_s J) (ts_P J) → Matrix (Rows (ts_s J)) (Rows (ts_s J)) ℝ
    --> C : Sig (ts_s J) (jb_X (ts_P J) (ou_stage (ts_P J) o)) → R (ts_s J)
    --> one : ou_kind (ts_P J) o = 0 → C = 1
    --> eq : ∑ σ, ((C σ * ∑ τ, W σ τ * (W σ τ)ᵀ) * (C σ)ᵀ).trace = nrm (ou_kind (ts_P J) o) fun σ => ∑ τ, W σ τ * (W σ τ)ᵀ
    --> le : ∀ (G : Sig (ts_s J) (jb_X (ts_P J) (ou_stage (ts_P J) o)) → R (ts_s J)), ∑ σ, (C σ * G σ * (C σ)ᵀ).trace ≤ nrm (ou_kind (ts_P J) o) G
    --> st : {ν : Type} → (Sig (ts_s J) (jb_X (ts_P J) (ou_stage (ts_P J) o)) → Matrix (Rows (ts_s J)) ν ℝ) → Matrix (Sig (ts_s J) (jb_X (ts_P J) (ou_stage (ts_P J) o)) × Rows (ts_s J)) ν ℝ
    --> mul : ∀ {ν : Type} (v : Sig (ts_s J) (jb_X (ts_P J) (ou_stage (ts_P J) o)) → R (ts_s J)) (N : Matrix (Rows (ts_s J)) ν ℝ), st v * N = st fun x => v x * N
    --> fr : ∀ {ν : Type} [inst : Fintype ν] (v : Sig (ts_s J) (jb_X (ts_P J) (ou_stage (ts_P J) o)) → Matrix (Rows (ts_s J)) ν ℝ), fro (st v) = ∑ σ, fro (C σ * (dia (fun h m x => ts_blk (ts_s J) (ts_P J) o h m) σ * (dia (atKey (ts_s J) (jb_X (ts_P J) (ou_stage (ts_P J) o)) (jb_e (ts_P J) (ou_stage (ts_P J) o)) (pg_wt (ts_s J) (ou_out (ts_P J) o))) σ * v σ)))
    --> hb : ts_b J < yg_S  ⊢ (long)
    have K := wf_cls H wf (ou_stage (ts_P J) o)
    --> K : Cls (ts_s J) (jb_X (ts_P J) (ou_stage (ts_P J) o))  ⊢ (long)
    refine ((le _).trans_eq' ?_).trans_eq (K.nrm_vec hb (ts_blk (ts_s J) (ts_P J) o) _ fun e _ _ => if_pos e)
    --> ⊢ ∑ σ, ((C σ * ∑ z ∈ range (ts_nz J), have v := dia (fun h m x => ts_blk (ts_s J) (ts_P J) o h m) σ * vec (ts_b J) (outW g d J t o z) σ; v * vᵀ) * (C σ)ᵀ).trace = ∑ z ∈ range (ts_nz J), fro (∑ i, app (fun τ => st (opr g (ts_P J) (↑i) τ (ou_stage (ts_P J) o) (jb_X (ts_P J) (ou_stage (ts_P J) o)))) (ts_b J) (input d J t z (jb_X (ts_P J) ↑i) (jb_e (ts_P J) ↑i)))
    simp only [Matrix.mul_sum, Matrix.sum_mul, trace_sum]
    --> ⊢ ∑ x, ∑ i ∈ range (ts_nz J), (C x * (dia … x * vec (ts_b J) (outW g d J t o i) x * (dia (fun h m x => ts_blk (ts_s J) (ts_P J) o h m) x * vec (ts_b J) (outW g d J t o i) x)ᵀ) * (C x)ᵀ).trace = …
    refine sum_comm.trans (sum_congr rfl fun z _ => .trans (b := fro (st (vec (ts_b J) (output g d J t o z)))) ?_ (congrArg _ ?_))
    --> z : ℕ;  x✝ : z ∈ range (ts_nz J)
    --> ⊢ ∑ x, (C x * (… * vec (ts_b J) (outW g d J t o z) x * (… * vec (ts_b J) (outW g d J t o z) x)ᵀ) * (C x)ᵀ).trace = fro (st (vec (ts_b J) (output g d J t o z)))
    · rw [fr]; unfold outW; simp only [fro_eq, ← K.dia_vec, transpose_mul, Matrix.mul_assoc]; rfl
    --> z : ℕ;  x✝ : z ∈ range (ts_nz J)  ⊢ st (vec (ts_b J) (output g d J t o z)) = ∑ i, …
    ext ⟨σ, i⟩ x
    --> hx : w = 1 ∧ … = x✝¹ ∨ ou_kind (ts_P J) o = 0 ∧ … = x✝¹
    --> σ : Sig (ts_s J) (jb_X (ts_P J) (ou_stage (ts_P J) o));  i : Rows (ts_s J)
    --> x : Tab (gt_q (ts_s J)) (ts_b J)
    --> ⊢ st (vec (ts_b J) (output g d J t o z)) (σ, i) x = (∑ i, …) (σ, i) x
    simp only [app, mul]
    --> ⊢ … = (∑ i, ∑ x, st fun x_1 => opr g (ts_P J) (↑i) x (ou_stage (ts_P J) o) … x_1 * vec (ts_b J) … x) (σ, i) x
    simp [st, output, ts_stage, ts_z0, stage_eq H wf hb _ _ rfl, Matrix.mul_sum, Matrix.sum_apply, Fintype.sum_sigma (ι := Fin (ou_ni _))]
  --> ⊢ ∑ τ, ∑ y, w y.1 τ * ∑ j, (st (opr g P (↑τ.fst) τ.snd (ou_stage P o) (jb_X P (ou_stage P o))) * dia (atKey s (jb_X P ↑τ.fst) (jb_e P ↑τ.fst) (pg_wt s (ou_in P (jb_X P ↑τ.fst)))) τ.snd) y j ^ 2 = x
  obtain ⟨rfl, rfl⟩ | ⟨e, rfl⟩ := hx
  swap
  --> e : ou_kind P o = 0  ⊢ … = ∑ τ, ∑ σ, w σ τ * fro (weighted g P o (↑τ.fst) τ.snd σ)
  · simp only [mul]
    --> ⊢ ∑ x, ∑ x_1, w x_1.1 x * ∑ x_2, st (fun x_3 => opr g P (↑x.fst) x.snd (ou_stage P o) (jb_X P (ou_stage P o)) x_3 * dia (atKey s (jb_X P ↑x.fst) (jb_e P ↑x.fst) (pg_wt s (ou_in P (jb_X P ↑x.fst)))) x.snd) x_1 x_2 ^ 2 = …
    simp [Fintype.sum_prod_type, st, one e, ts_blk, e, (wf_cls H wf (ou_stage P o)).dia_type, weighted, fro, Finset.mul_sum, mul_assoc]
  --> hw : ∀ (σ : Sig s (jb_X P (ou_stage P o))) (i : Fin (ou_ni P)) (h : Fin (gt_nT s (jb_X P ↑i))), Fair n fun x => 1 σ ⟨i, ⟨h, x⟩⟩
  --> ⊢ ∑ τ, ∑ y, 1 y.1 τ * … = size s (jb_X P (ou_stage P o)) g P o
  refine .trans ?_ (eq.trans ?_)
  --> ⊢ … = ∑ σ, ((C σ * ∑ τ, W σ τ * (W σ τ)ᵀ) * (C σ)ᵀ).trace
  · simp only [Pi.one_apply, one_mul, ← Res.fro.eq_1, mul, fr]
    --> ⊢ ∑ x, ∑ σ, fro (C σ * (dia (fun h m x => ts_blk s P o h m) σ * (dia (atKey s (jb_X P (ou_stage P o)) (jb_e P (ou_stage P o)) (pg_wt s (ou_out P o))) σ * (opr g P (↑x.fst) x.snd (ou_stage P o) (jb_X P (ou_stage P o)) σ * dia (atKey s (jb_X P ↑x.fst) (jb_e P ↑x.fst) (pg_wt s (ou_in P (jb_X P ↑x.fst)))) x.snd)))) = …
    rw [sum_comm]
    --> ⊢ ∑ y, ∑ x, fro (C y * (dia (fun h m x => ts_blk s P o h m) y * (dia … y * (opr g P (↑x.fst) x.snd (ou_stage P o) (jb_X P (ou_stage P o)) y * …)))) = …
    simp only [W, univ_sigma_univ, weighted, fro_eq, Matrix.mul_sum, Matrix.sum_mul, trace_sum, transpose_mul, Matrix.mul_assoc]
  --> ⊢ (nrm (ou_kind P o) fun σ => ∑ τ, W σ τ * (W σ τ)ᵀ) = size s (jb_X P (ou_stage P o)) g P o
  by_cases e : ou_kind P o = 0 <;> simp [nrm, size, ts_root, W, ts_blk, e, blocked, piece, gram, sum_range, Fintype.sum_sigma (ι := Fin (ou_ni P)), sum_comm (γ := Fin (ou_ni P)),
    (wf_cls H wf (ou_stage P o)).dia_type, fro_eq]

include hP ho hu p1 in
theorem size_le (T : Facts_Test) (tr : ou_tr P = 0 ∧ ou_N s P = 0) (ok : ∀ d, A d → ∀ J < ts_n, ts_s J = s → JobOk g d J) :
    sizes s g P o ≤ ou_lo s P o * Real.exp (Real.log (ou_hi s P o / ou_lo s P o) * p) := by
  have b {o} (wf) := size_probed (g := g) (P := P) (o := o) H wf 1 (fun _ _ _ => (if_pos tr.2).mpr rfl) (.inl ⟨rfl, rfl⟩)
  --> b : ∀ {o : ℕ}, (∀ i < ou_stage P o + 1, tk_wf P i = 1) → Probed s P (ou_N s P) (size s (jb_X P (ou_stage P o)) g P o) fun d J t => have X := jb_X P (ou_stage P o); ts_root (ou_kind P o) (∑ h ∈ range (gt_nT s X), ∑ m ∈ range yg_S, ↑(mult (gt_q s) (gt_r s X h) m) * ts_blk s P o h m ^ 4 * blockStat s X (ts_b J) (min (ou_kind P o) 1) (ts_nz J) (outW g d J t o) h m)
  have a := b (F.wf P hP s H.hs o ho)
  --> a : Probed s P (ou_N s P) (size s (jb_X P (ou_stage P o)) g P o) fun d J t => have X := jb_X P (ou_stage P o); ts_root (ou_kind P o) (∑ h ∈ range (gt_nT s X), ∑ m ∈ range yg_S, ↑(mult (gt_q s) (gt_r s X h) m) * ts_blk s P o h m ^ 4 * blockStat s X (ts_b J) (min (ou_kind P o) 1) (ts_nz J) (outW g d J t o) h m)
  apply job_le H F Fp hP ho hu p1 tr.1 ok
  --> ⊢ Probed s P (ou_N s P) (sizes s g P o) fun d J t => ts_root (ou_kind P o) (stat g d J t o)
  unfold sizes; split_ifs with n
  --> n : ou_ni P = 2
  --> ⊢ Probed s P (ou_N s P) (size s (jb_X P (ou_stage P o)) g P o + size s (jb_X P (ou_stage P 1)) g P 1) …
  on_goal 1 => obtain ⟨e, wf⟩ := (F.two P hP s H.hs o ho).neg_resolve_left n; apply (a.add (b wf)).mono
  on_goal 2 => rw [add_zero]; have e := n; apply a.mono
  --> e : ou_kind P o = 0 ∧ ou_kind P 1 = 0 ∧ jb_X P (ou_stage P 1) = 2
  --> wf : ∀ n < ou_stage P 1 + 1, tk_wf P n = 1  ⊢ (long)
  all_goals
    rintro d J t rfl rfl
    simp [stat, ts_nT, n, sum_range_succ, sum_range (n := gt_nT ..), ts_bw, ts_r, ts_k, ts_h, ts_top, ts_stage, ts_kind, ts_zn, ts_mult, mult, e, T.point _ H.hs, ts_root, ts_blk]

include hP ho hu p1 in
theorem trace_le (T : Facts_Test) (pt : Fintype.card (Sig s 2) = 1) {u} (h : Traced s P o u) (τ : Sig s 2) (ok : ∀ d, A d → ∀ J < ts_n, ts_s J = s → JobOk g d J) :
    |trace (dia (atKey s 2 2 u) τ * opr g P 0 τ (ou_stage P o) 2 τ)| ≤ ou_lo s P o * Real.exp (Real.log (ou_hi s P o / ou_lo s P o) * p) := by
  have wf := F.wf P hP s H.hs o ho
  --> wf : ∀ n < ou_stage P o + 1, tk_wf P n = 1
  have K : Cls s 2 := ⟨H, by simp⟩
  have e := And.intro h.e (T.point s H.hs)
  --> e : (ou_tr P ≠ 0 ∧ ou_kind P o = 0 ∧ ou_ni P = 1 ∧ jb_X P 0 = 2 ∧ jb_e P 0 = 2 ∧ jb_X P (ou_stage P o) = 2 ∧ jb_e P (ou_stage P o) = 2) ∧ gt_nT s 2 = 1 ∧ gt_r s 2 0 = 0
  have one {M : Type} [AddCommMonoid M] (f : _ → M) : ∑ σ, f σ = f τ := Fintype.sum_eq_single τ fun _ h => (h (Fintype.card_le_one_iff.1 pt.le ..)).elim
  obtain ⟨N, hN⟩ := opr_loc (g := g) (i := 0) H wf pt τ 2 K.hX
  --> N : Blk;  hN : ∀ (σ : Sig s 2), opr g P 0 τ (ou_stage P o) 2 σ = loc N σ
  rw [hN, K.dia_mul, ← one fun τ => trace (loc _ τ), K.trace_loc]
  --> ⊢ |∑ h ∈ range (gt_nT s 2), ∑ m ∈ range yg_S, ↑(mult (gt_q s) (gt_r s 2 h) m) * ∑ x ∈ range (pg_nrow s (gt_r s 2 h) m), atKey s 2 2 u h m x * N h m x x| ≤ …
  simp only [e, sum_range_one, mult, prod_range_zero, one_mul, Nat.sub_zero]
  --> ⊢ |∑ x ∈ range yg_S, ↑(yg_dim (gt_q s) x) * ∑ x_1 ∈ range (pg_nrow s 0 x), atKey s 2 2 u 0 x x_1 * N 0 x x_1 x_1| ≤ …
  refine (abs_sum_le_sum_abs ..).trans (cells_le H F hP ho hu p1 (n := pg_nrow s 0) (fun b hb => by simp +contextual [e, tk_dim, tk_cnt, fun m h => T.path b hb m (mem_range.1 h), -mem_range, mem_range.2 hb]) (by simp +contextual) ?_)
  rintro J hJ hs rfl hb z v hu r r1 hr
  --> J : ℕ;  hJ : J < ts_n;  hs : ts_s J = s;  hP : ts_P J < ou_n;  ho : o < ou_no s (ts_P J)
  --> hu✝ : Likely (41.45 * p) (Probe.Part A (s * ou_n + ts_P J));  h : Traced s (ts_P J) o u
  --> wf : ∀ n < ou_stage (ts_P J) o + 1, tk_wf (ts_P J) n = 1
  --> e : (ou_tr (ts_P J) ≠ 0 ∧ ou_kind (ts_P J) o = 0 ∧ ou_ni (ts_P J) = 1 ∧ jb_X (ts_P J) 0 = 2 ∧ jb_e (ts_P J) 0 = 2 ∧ jb_X (ts_P J) (ou_stage (ts_P J) o) = 2 ∧ jb_e (ts_P J) (ou_stage (ts_P J) o) = 2) ∧ gt_nT s 2 = 1 ∧ gt_r s 2 0 = 0
  --> hN : ∀ (σ : Sig s 2), opr g (ts_P J) 0 τ (ou_stage (ts_P J) o) 2 σ = loc N σ;  hb : ts_b J < yg_S
  --> z : 0 < ts_reps J ∧ 0 < ts_nz J ∧ 0 < ts_th J o;  v : ℝ
  --> hu : Likely v (Probe.Part (Probe.Part A (s * ou_n + ts_P J)) (ts_b J));  r : ℝ;  r1 : 1 ≤ r
  --> hr : r * (ts_root (ou_tr (ts_P J)) (ts_th J o) * max (tk_gain s (ts_P J) (ts_b J)) 1) ≤ |↑(yg_dim (gt_q s) (ts_b J)) * ∑ x ∈ range (pg_nrow s 0 (ts_b J)), atKey s 2 2 u 0 (ts_b J) x * N 0 (ts_b J) x x|
  --> ⊢ Costs v (ts_fine J) (pg_nrow s 0 (ts_b J)) (ou_tr (ts_P J)) (ts_min J) (ts_reps J) (ts_nz J) (r ^ (1 + min (ou_tr (ts_P J)) 1))
  grw [← le_max_right, mul_one] at hr
  swap; unfold ts_root; have := z.2.2; /-> this : 0 < ts_th J o  ⊢ 0 ≤ if ou_tr (ts_P J) = 0 then ts_th J o else √(ts_th J o) -/ positivity
  --> hr : r * ts_root (ou_tr (ts_P J)) (ts_th J o) ≤ |↑(yg_dim (gt_q s) (ts_b J)) * ∑ x ∈ range (pg_nrow s 0 (ts_b J)), atKey s 2 2 u 0 (ts_b J) x * N 0 (ts_b J) x x|
  let b := ts_b J
  let w (G) := atKey s 2 2 (pg_wt s G) 0 b
  refine hu.diag_le Fp (e := fun x => 2 + 3 * ts_code s 2 b 0 b 0 x) (by simp [Function.Injective, ts_code, e, T.path, b, hb, Fin.val_inj, Nat.ne_zero_of_lt hb])
    (.of fun x y => yg_dim (gt_q s) b * (w (ou_out (ts_P J) o) x * w (ts_pin (ts_P J) 2) y) * N 0 b x y) z.2.2 z.2.1 e.1.1 ?_ r r1 ?_
  --> ⊢ ∀ (d : Draw), Probe.Part (Probe.Part A (s * ou_n + ts_P J)) (ts_b J) d → Stops (ts_min J) (ts_reps J) (ts_nz J) (ts_fine J) (ts_th J o) fun t => ∑ i, ((of fun x y => ↑(yg_dim (gt_q s) b) * (w (ou_out (ts_P J) o) ↑x * w (ts_pin (ts_P J) 2) ↑y) * N 0 b ↑x ↑y) *ᵥ probe (2 ^ 37) (fun x => 2 + 3 * ts_code s 2 b 0 b 0 ↑x) d t) i ^ 2
  · rintro _ ⟨_, ⟨d, hd, rfl⟩, rfl⟩
    --> d : Draw;  hd : A d
    --> ⊢ Stops (ts_min J) (ts_reps J) (ts_nz J) (ts_fine J) (ts_th J o) fun t => ∑ i, (… *ᵥ probe (2 ^ 37) … (part (part d (s * ou_n + ts_P J)) (ts_b J)) t) i ^ 2
    subst hs
    --> H : Spaces (ts_s J);  pt : Fintype.card (Sig (ts_s J) 2) = 1;  τ : Sig (ts_s J) 2
    --> ok : ∀ (d : Draw), A d → ∀ J_1 < ts_n, ts_s J_1 = ts_s J → JobOk g d J_1;  K : Cls (ts_s J) 2
    --> one : ∀ {M : Type} [inst : AddCommMonoid M] (f : Sig (ts_s J) 2 → M), ∑ σ, f σ = f τ
    --> ho : o < ou_no (ts_s J) (ts_P J);  hu✝ : Likely (41.45 * p) (Probe.Part A (ts_s J * ou_n + ts_P J))
    --> h : Traced (ts_s J) (ts_P J) o u;  e : … ∧ gt_nT (ts_s J) 2 = 1 ∧ gt_r (ts_s J) 2 0 = 0
    --> hN : ∀ (σ : Sig (ts_s J) 2), opr g (ts_P J) 0 τ (ou_stage (ts_P J) o) 2 σ = loc N σ
    --> hu : Likely v (Probe.Part (Probe.Part A (ts_s J * ou_n + ts_P J)) (ts_b J))
    --> hr : … ≤ |↑(yg_dim (gt_q (ts_s J)) (ts_b J)) * ∑ x ∈ range (pg_nrow (ts_s J) 0 (ts_b J)), atKey (ts_s J) 2 2 u 0 (ts_b J) x * N 0 (ts_b J) x x|
    --> ⊢ Stops (ts_min J) (ts_reps J) (ts_nz J) (ts_fine J) (ts_th J o) fun t => ∑ i, ((of fun x y => ↑(yg_dim (gt_q (ts_s J)) b) * … * N 0 b ↑x ↑y) *ᵥ probe (2 ^ 37) (fun x => 2 + 3 * ts_code (ts_s J) 2 b 0 b 0 ↑x) (part (part d (ts_s J * ou_n + ts_P J)) (ts_b J)) t) i ^ 2
    have eq (t z σ) : vec (s := ts_s J) (X := 2) b (output g d J t o z) σ = vec b (locV (ts_s J) 2 N (input d J t z 2 2)) σ := by
      rw [output, ts_stage, stage_eq H wf hb _ _ (by simp [e]), Fintype.sum_sigma,
        ← sum_range fun i => ∑ τ : Sig _ (jb_X (ts_P J) i), opr g _ i τ _ 2 σ * vec b (input d J t _ (jb_X _ i) (jb_e _ i)) τ, e.1.2.2.1, sum_range_one, e.1.2.2.2.1]
      --> ⊢ ∑ τ, opr g (ts_P J) 0 τ (ou_stage (ts_P J) o) 2 σ * vec b (input d J t (ts_z0 J o + z) 2 (jb_e (ts_P J) 0)) τ = …
      simp [one, hN, K.loc_vec, e, ts_z0, Fintype.card_le_one_iff.1 pt.le σ τ]
    refine (probes_le (ok d hd J hJ rfl) ho z (f := fun z => yg_dim (gt_q (ts_s J)) b * ∑ x ∈ range (pg_nrow (ts_s J) 0 b),
      (w (ou_out (ts_P J) o) x * locV (ts_s J) 2 N (input d J 0 z 2 2) 0 b 0 x) ^ 2) fun t => ?_).imp fun _ => .imp_right (.imp_right (le_trans (sum_le_sum fun z _ => ?_)))
    --> t : ℕ
    --> ⊢ ∑ z ∈ range (ts_nz J), ↑(yg_dim (gt_q (ts_s J)) b) * ∑ x ∈ range (pg_nrow (ts_s J) 0 b), (w (ou_out (ts_P J) o) x * locV (ts_s J) 2 N (input d J 0 (t * ts_nz J + z) 2 2) 0 b 0 x) ^ 2 ≤ ts_root (ou_kind (ts_P J) o) (stat g d J t o)
    · have n (V : ℕ → Blk) := K.nrm_vec (k := 0) (n := ts_nz J) hb 1 (fun z h m j x => atKey (ts_s J) 2 2 (pg_wt (ts_s J) (ou_out (ts_P J) o)) h m x * V z h m j x) (by simp)
      replace n := ((n (output g d J t o)).symm.trans (by simp only [← K.dia_vec, eq, b])).trans (n fun z => locV (ts_s J) 2 N (input d J t z 2 2))
      refine le_trans ?_ (n.ge.trans_eq (by unfold stat outW; simp [ts_nT, ts_r, ts_k, ts_h, ts_top, ts_kind, ts_stage, ts_bw, ts_blk, ts_zn, ts_out, ts_mult, mult, e]))
      --> ⊢ … ≤ ts_root 0 (∑ h ∈ range (gt_nT (ts_s J) 2), ∑ m ∈ range yg_S, ↑(mult (gt_q (ts_s J)) (gt_r (ts_s J) 2 h) m) * 1 h m ^ 4 * blockStat (ts_s J) 2 (ts_b J) (min 0 1) (ts_nz J) (fun z h m j x => atKey (ts_s J) 2 2 (pg_wt (ts_s J) (ou_out (ts_P J) o)) h m x * locV (ts_s J) 2 N (input d J t z 2 2) h m j x) h m)
      simp [ts_root, e, blockStat, gramV, ← sq]
      --> ⊢ … ≤ ∑ x ∈ range yg_S, ↑(mult (gt_q (ts_s J)) 0 x) * ∑ x_1 ∈ range (ts_nz J), ∑ x_2 ∈ range (yg_np 0 (ts_b J) x), ∑ x_3 ∈ range (pg_nrow (ts_s J) 0 x), (atKey (ts_s J) 2 2 … 0 x x_3 * locV (ts_s J) 2 N (input d J t x_1 2 2) 0 x x_2 x_3) ^ 2
      grw [← single_le_sum (fun _ _ => by positivity) (mem_range.2 hb)]
      --> ⊢ … ≤ ↑(mult (gt_q (ts_s J)) 0 (ts_b J)) * ∑ x ∈ range (ts_nz J), ∑ x_1 ∈ range (yg_np 0 (ts_b J) (ts_b J)), ∑ x_2 ∈ range (pg_nrow (ts_s J) 0 (ts_b J)), (atKey (ts_s J) 2 2 … 0 (ts_b J) x_2 * locV (ts_s J) 2 N (input d J t x 2 2) 0 (ts_b J) x_1 x_2) ^ 2
      simp [T.path, hb, mult, ← Finset.mul_sum, locV, input, ts_inp, b, w]
    --> z : ℕ;  x✝ : z ∈ range (x✝¹ * ts_nz J)
    --> ⊢ ∑ i, (… *ᵥ probe (2 ^ 37) … … z) i ^ 2 ≤ 64.064 * ↑(yg_dim (gt_q (ts_s J)) (ts_b J)) * (↑(yg_dim (gt_q (ts_s J)) b) * ∑ x ∈ range (pg_nrow (ts_s J) 0 b), (w (ou_out (ts_P J) o) x * locV (ts_s J) 2 N (input d J 0 z 2 2) 0 b 0 x) ^ 2)
    grw [← show (64 : ℝ) ≤ 64.064 by norm_num, sum_range, Finset.mul_sum, Finset.mul_sum]
    --> ⊢ … ≤ ∑ i, 64 * ↑(yg_dim (gt_q (ts_s J)) (ts_b J)) * (↑(yg_dim (gt_q (ts_s J)) b) * (w (ou_out (ts_P J) o) ↑i * locV (ts_s J) 2 N (input d J 0 z 2 2) 0 b 0 ↑i) ^ 2)
    refine sum_le_sum fun x _ => le_of_eq (.trans (b := (8 * yg_dim (gt_q (ts_s J)) b * w (ou_out (ts_P J) o) x * locV (ts_s J) 2 N (input d J 0 z 2 2) 0 b 0 x) ^ 2) ?_ (by ring))
    --> x✝¹ : z ∈ range (x✝² * ts_nz J);  x : Fin (pg_nrow (ts_s J) 0 (ts_b J));  x✝ : x ∈ univ
    --> ⊢ … x ^ 2 = (8 * ↑(yg_dim (gt_q (ts_s J)) b) * w (ou_out (ts_P J) o) ↑x * locV (ts_s J) 2 N (input d J 0 z 2 2) 0 b 0 ↑x) ^ 2
    simp only [locV, e, mulVec, dotProduct, Finset.mul_sum]
    --> ⊢ (∑ x_1, of (fun x y => …) x x_1 * probe (2 ^ 37) … … z x_1) ^ 2 = (∑ i ∈ range (pg_nrow (ts_s J) 0 b), … * (N 0 b (↑x) i * input d J 0 z 2 2 0 b 0 i)) ^ 2
    rw [sum_range]
    --> ⊢ … = (∑ i, … * (N 0 b ↑x ↑i * input d J 0 z 2 2 0 b 0 ↑i)) ^ 2
    refine congrArg (· ^ 2) (sum_congr rfl fun y _ => ?_)
    --> x✝² : z ∈ range (x✝³ * ts_nz J);  y : Fin (pg_nrow (ts_s J) 0 (ts_b J));  x✝ : y ∈ univ
    --> ⊢ of … x y * probe (2 ^ 37) … … z y = … * (N 0 b ↑x ↑y * input d J 0 z 2 2 0 b 0 ↑y)
    norm_num [input, ts_in, ts_inp, pb_z, probe, w, b]; ring
  --> ⊢ r * √(ts_th J o) ≤ ∑ i, |of (fun x y => ↑(yg_dim (gt_q s) b) * (w (ou_out (ts_P J) o) ↑x * w (ts_pin (ts_P J) 2) ↑y) * N 0 b ↑x ↑y) i i|
  grw [show √(ts_th J o) = ts_root _ _ from (if_neg e.1.1).symm, hr, sum_range, Finset.mul_sum, abs_sum_le_sum_abs]
  --> ⊢ ∑ i, |↑(yg_dim (gt_q s) (ts_b J)) * (atKey s 2 2 u 0 (ts_b J) ↑i * N 0 (ts_b J) ↑i ↑i)| ≤ …
  refine sum_le_sum fun x _ => ?_
  --> x : Fin (pg_nrow s 0 (ts_b J));  x✝ : x ∈ univ
  --> ⊢ |↑(yg_dim (gt_q s) (ts_b J)) * (atKey s 2 2 u 0 (ts_b J) ↑x * N 0 (ts_b J) ↑x ↑x)| ≤ |of … x x|
  simp only [of_apply, abs_mul _ (N ..), abs_mul (Nat.cast _), mul_assoc |_|]
  --> ⊢ |↑(yg_dim (gt_q s) (ts_b J))| * (|atKey s 2 2 u 0 (ts_b J) ↑x| * |N 0 (ts_b J) ↑x ↑x|) ≤ |↑(yg_dim (gt_q s) b)| * (|w (ou_out (ts_P J) o) ↑x * w (ts_pin (ts_P J) 2) ↑x| * |N 0 b ↑x ↑x|)
  gcongr _ * (?_ * _)
  --> ⊢ |atKey s 2 2 u 0 (ts_b J) ↑x| ≤ |w (ou_out (ts_P J) o) ↑x * w (ts_pin (ts_P J) 2) ↑x|
  exact (h.le b hb x x.2).trans (le_abs_self _)

omit H in
theorem bounds {N} (T : Facts_Test) (hN : gt_n * ou_n < N) (hA : (1 : ℝ) / 10 ^ 9 < law.real {d | A d}) :
    ∃ S : Share N, ∀ s g, Spaces s → (∀ d, A d → ∀ J < ts_n, ts_s J = s → JobOk g d J) → Bounds s g S := by
  refine ((likely hA).share hN.bot_lt).imp fun S hS s g H ok => ?_
  --> S : Share N;  hS : ∀ i < N, Likely (41.45 * S.φ i) (Probe.Part A i);  s : ℕ;  g : Witness
  --> H : Spaces s;  ok : ∀ (d : Draw), A d → ∀ J < ts_n, ts_s J = s → JobOk g d J
  have pt : Fintype.card (Sig s 2) = 1 := by
    simp only [Fintype.card_sigma, Fintype.card_embedding_eq, Fintype.card_fin]
    --> ⊢ ∑ x, (gt_q s).descFactorial (gt_r s 2 ↑x) = 1
    rw [← sum_range fun h => (gt_q s).descFactorial (gt_r s 2 h)]
    --> ⊢ ∑ i ∈ range (gt_nT s 2), (gt_q s).descFactorial (gt_r s 2 i) = 1
    simp [T.point s H.hs]
  have k {P o x} (hP : P < ou_n) (ho : o < ou_no s P) (x0 : 0 ≤ x) (h : ∀ {p}, Likely (41.45 * p) (Probe.Part A (s * ou_n + P)) → p ≤ 1 →
      x ≤ ou_lo s P o * Real.exp (Real.log (ou_hi s P o / ou_lo s P o) * p)) : Geo S x (ou_val s P o) := by
    obtain ⟨l0, lh, -⟩ := F.cell P hP s H.hs o ho
    --> l0 : 0 < ou_lo s P o;  lh : ou_lo s P o ≤ ou_hi s P o
    have l : s * ou_n + P < N := by nlinarith only [hP, hN, H.hs]
    exact .base l x0 l0 (l0.trans_le lh) (h (hS _ l) ((single_le_sum (fun i _ => S.nonneg i) (mem_range.2 l)).trans S.total.le))
  refine ⟨pt, fun P hP o ho tr => k hP ho (by unfold sizes size piece fro; positivity) (size_le H F Fp hP ho · · T tr ok), ?_,
    fun P hP o ho u h τ => k hP ho (abs_nonneg _) (trace_le H F Fp hP ho · · T pt h τ ok), fun P hP o ho X hX i τ => opr_loc H (F.wf P hP s H.hs o ho) pt τ X hX⟩
  --> ⊢ ∀ P < ou_n, ∀ o < ou_no s P, ou_tr P = 0 ∧ ou_kind P o = 0 ∧ ou_ni P = 1 → ∀ {X Y : ℕ}, jb_X P (ou_stage P o) = X → jb_X P 0 = Y → ∀ (f : Sig s X → Sig s Y → ℝ), (∀ (σ : Sig s X) (τ : Sig s Y), 0 ≤ f σ τ) → (∀ (σ : Sig s X) (h : Fin (gt_nT s Y)), Fair (ou_N s P) fun x => f σ ⟨h, x⟩) → Geo S (∑ σ, ∑ τ, f σ τ * fro (weighted g P o 0 τ σ)) (ou_val s P o)
  rintro P hP o ho e _ _ rfl rfl f f0 hf
  --> P : ℕ;  hP : P < ou_n;  o : ℕ;  ho : o < ou_no s P;  e : ou_tr P = 0 ∧ ou_kind P o = 0 ∧ ou_ni P = 1
  --> f : Sig s (jb_X P (ou_stage P o)) → Sig s (jb_X P 0) → ℝ
  --> f0 : ∀ (σ : Sig s (jb_X P (ou_stage P o))) (τ : Sig s (jb_X P 0)), 0 ≤ f σ τ
  --> hf : ∀ (σ : Sig s (jb_X P (ou_stage P o))) (h : Fin (gt_nT s (jb_X P 0))), Fair (ou_N s P) fun x => f σ ⟨h, x⟩
  refine k hP ho (sum_nonneg fun _ _ => sum_nonneg fun _ _ => mul_nonneg (f0 ..) (Res.fro_nonneg _)) fun a b => job_le H F Fp hP ho a b e.1 ok <|
    .mono ?_ (size_probed (g := g) H (F.wf P hP s H.hs o ho) (fun σ τ => f σ (cast (by congr; omega) τ.2)) ?_ (.inr ⟨e.2.1, ?_⟩))
  --> p✝ : ℝ;  a : Likely (41.45 * p✝) (Probe.Part A (s * ou_n + P));  b : p✝ ≤ 1
  --> ⊢ ∀ (d : Draw) (J t : ℕ), ts_s J = s → ts_P J = P → (have X := jb_X P (ou_stage P o); ts_root (ou_kind P o) (∑ h ∈ range (gt_nT s X), ∑ m ∈ range yg_S, ↑(mult (gt_q s) (gt_r s X h) m) * ts_blk s P o h m ^ 4 * blockStat s X (ts_b J) (min (ou_kind P o) 1) (ts_nz J) (outW g d J t o) h m)) = ts_root (ou_kind P o) (stat g d J t o)
  · rintro d J t rfl rfl
    --> d : Draw;  J t : ℕ;  H : Spaces (ts_s J)
    --> ok : ∀ (d : Draw), A d → ∀ J_1 < ts_n, ts_s J_1 = ts_s J → JobOk g d J_1
    --> pt : Fintype.card (Sig (ts_s J) 2) = 1
    --> k : ∀ {P o : ℕ} {x : ℝ}, P < ou_n → o < ou_no (ts_s J) P → 0 ≤ x → (∀ {p : ℝ}, Likely (41.45 * p) (Probe.Part A (ts_s J * ou_n + P)) → p ≤ 1 → x ≤ ou_lo (ts_s J) P o * Real.exp (Real.log (ou_hi (ts_s J) P o / ou_lo (ts_s J) P o) * p)) → Geo S x (ou_val (ts_s J) P o)
    --> hP : ts_P J < ou_n;  e : ou_tr (ts_P J) = 0 ∧ ou_kind (ts_P J) o = 0 ∧ ou_ni (ts_P J) = 1
    --> ho : o < ou_no (ts_s J) (ts_P J)
    --> f : Sig (ts_s J) (jb_X (ts_P J) (ou_stage (ts_P J) o)) → Sig (ts_s J) (jb_X (ts_P J) 0) → ℝ
    --> f0 : ∀ (σ : Sig (ts_s J) (jb_X (ts_P J) (ou_stage (ts_P J) o))) (τ : Sig (ts_s J) (jb_X (ts_P J) 0)), 0 ≤ f σ τ
    --> hf : ∀ (σ : Sig (ts_s J) (jb_X (ts_P J) (ou_stage (ts_P J) o))) (h : Fin (gt_nT (ts_s J) (jb_X (ts_P J) 0))), Fair (ou_N (ts_s J) (ts_P J)) fun x => f σ ⟨h, x⟩
    --> a : Likely (41.45 * p✝) (Probe.Part A (ts_s J * ou_n + ts_P J))
    --> ⊢ (have X := jb_X (ts_P J) (ou_stage (ts_P J) o); ts_root (ou_kind (ts_P J) o) (∑ h ∈ range (gt_nT (ts_s J) X), ∑ m ∈ range yg_S, ↑(mult (gt_q (ts_s J)) (gt_r (ts_s J) X h) m) * ts_blk (ts_s J) (ts_P J) o h m ^ 4 * blockStat (ts_s J) X (ts_b J) (min (ou_kind (ts_P J) o) 1) (ts_nz J) (outW g d J t o) h m)) = ts_root (ou_kind (ts_P J) o) (stat g d J t o)
    simp [stat, ts_nT, sum_range (n := gt_nT ..), ts_bw, ts_r, ts_k, ts_h, ts_top, ts_stage, ts_kind, ts_zn, ts_mult, mult, e, ts_root, ts_blk]
  --> p✝ : ℝ;  a : Likely (41.45 * p✝) (Probe.Part A (s * ou_n + P));  b : p✝ ≤ 1
  --> ⊢ ∀ (σ : Sig s (jb_X P (ou_stage P o))) (i : Fin (ou_ni P)) (h : Fin (gt_nT s (jb_X P ↑i))), Fair (ou_N s P) fun x => f σ (cast ⋯ ⟨i, ⟨h, x⟩⟩.snd)
  · rintro σ ⟨_ | _, _⟩
    --> σ : Sig s (jb_X P (ou_stage P o));  isLt✝ : 0 < ou_ni P
    --> ⊢ ∀ (h : Fin (gt_nT s (jb_X P ↑⟨0, isLt✝⟩))), Fair (ou_N s P) fun x => f σ (cast ⋯ ⟨⟨0, isLt✝⟩, ⟨h, x⟩⟩.snd)
    exacts [hf σ, by omega]
  --> p✝ : ℝ;  a : Likely (41.45 * p✝) (Probe.Part A (s * ou_n + P));  b : p✝ ≤ 1
  --> ⊢ ∑ τ, ∑ σ, f σ (cast ⋯ τ.snd) * fro (weighted g P o (↑τ.fst) τ.snd σ) = ∑ σ, …
  · rw [Fintype.sum_sigma, Fintype.sum_eq_single ⟨0, by omega⟩ fun i h => (h (Fin.ext (by simp; omega))).elim]
    --> ⊢ ∑ y, ∑ σ, f σ (cast ⋯ ⟨⟨0, ⋯⟩, y⟩.snd) * fro (weighted g P o ↑⟨⟨0, ⋯⟩, y⟩.fst ⟨⟨0, ⋯⟩, y⟩.snd σ) = …
    exact sum_comm

end
end Potts.Lift
end

section -- Ring.True
/-! Decoding units; the true bonds (owner: helper5). -/
namespace Potts.Rg
noncomputable section
open Finset Numerics Equiv Function BigOperators B1
open Circ2 (US uK ucol hue code)

set_option maxHeartbeats 100000

class Hyp : Prop where
  un : Facts_Unit
  vw : Facts_View
  tr : Facts_RgTrue
  re : Facts_RgReal
  ma : Facts_RgMach
  st : Facts_RgStep
  mo : Facts_RgModel

variable {b g i j k n p w J X Z : ℕ} {π : Perm Col} {y z : Y} {u v : Tup 5}

def two (u v : Tup 5) : Y := cat u fun l => v ⟨min l 4, by omega⟩
def tab (b : ℕ) (y : Y) : ℝ := rg_entry b (rk (rg_rsig b) y)
def tab2 (b : ℕ) (u v : Tup 5) : ℝ := tab b (two u v)
def ur (j : ℕ) (u : Tup 5) : ℕ := rk (rg_usig j) (fill u)
def uh (j : ℕ) (u : Tup 5) (i : ℕ) : ℕ :=
  if i < rg_ar j (ur j u) ∧ rg_rad (rg_usig j) (rg_slot j (ur j u) i) = 30 then 29 - (fill u (rg_slot j (ur j u) i)).1 else 30 - rg_usig j % 2
def gate (g j k : ℕ) (u v : Tup 5) : ℝ :=
  if g = 0 then 1 else gt_val (gt_id g (rg_ty j (ur j u)) (rg_ty k (ur k v)) (code (rg_ar j (ur j u)) (rg_ar k (ur k v)) (uh j u) (uh k v)))
def lift (π : Perm Col) (c : ℕ) : ℕ := if c < 30 then 29 - (π ⟨29 - c, by omega⟩).1 else c

theorem tab_nonneg : 0 ≤ tab b y := abs_nonneg _
theorem tab_nil (e : rg_len (rg_rsig b) = 0) : tab b y = rg_entry b 0 := by rw [tab, rk_nil e]
@[simp] theorem cat_fin (u : Tup n) (l : Fin n) : cat u y l = u l := dif_pos l.2
@[simp] theorem cat_add (u : Tup n) : cat u y (i + n) = y i := by simp [cat]
@[simp] theorem two_left (l : Fin 5) : two u v l = u l := cat_fin ..
@[simp] theorem two_right (l : Fin 5) : two u v (l + 5) = v l := by fin_cases l <;> rfl

@[simp] theorem lift_inj : lift π i = lift π j ↔ i = j := by
  have := (Fin.val_injective.comp π.injective).eq_iff (a := ⟨29 - i, by omega⟩) (b := ⟨29 - j, by omega⟩)
  --> this : (Fin.val ∘ ⇑π) ⟨29 - i, ⋯⟩ = (Fin.val ∘ ⇑π) ⟨29 - j, ⋯⟩ ↔ ⟨29 - i, ⋯⟩ = ⟨29 - j, ⋯⟩
  simp only [comp, Fin.mk.injEq] at this
  --> this : ↑(π ⟨29 - i, ⋯⟩) = ↑(π ⟨29 - j, ⋯⟩) ↔ 29 - i = 29 - j
  unfold lift; /-> ⊢ ((if i < 30 then 29 - ↑(π ⟨29 - i, ⋯⟩) else i) = if j < 30 then 29 - ↑(π ⟨29 - j, ⋯⟩) else j) ↔ i = j -/ split_ifs <;> omega

theorem lift_rev (c : Col) : lift π (29 - c) = 29 - (π c).1 := (if_pos (by omega)).trans (by simp [Nat.sub_sub_self c.is_le])

theorem lift_top (h : g % 2 = 1 → π 0 = 0) : lift π (30 - g % 2) = 30 - g % 2 := by
  rcases g.mod_two_eq_zero_or_one with e | e <;> simp [lift, e, h]

theorem Sim.hue (s : Sim (rg_usig j) π y (dg w ∘ rg_pos p)) (h : rg_len (rg_usig j) ≤ 5) (e : ∀ l : Fin 5, y l = u l) :
    rg_rank (rg_usig j) p w = ur j u ∧ ∀ i, rg_hue j p w i = lift π (uh j u i) := by
  replace s : Sim (rg_usig j) π (fill u) _ := ⟨s.fix, fun l => .live fun k => by
    --> l : ℕ;  k : rg_rad (rg_usig j) l ≠ 1  ⊢ Eqv π (rg_rad (rg_usig j) l) (fill u l) (?m.24 l)
    rw [fill, Rg.cat, dif_pos ((lt_len k).trans_le h), ← e]; /-> ⊢ Eqv π (rg_rad (rg_usig j) l) (y ↑⟨l, ⋯⟩) (?m.24 l) -/ exact s.eqv l⟩
  --> s : Sim (rg_usig j) π (fill u) (dg w ∘ rg_pos p)
  have r : _ = ur j u := rank_eq.trans s.rk.symm
  --> r : rg_rank (rg_usig j) p w = ur j u
  refine ⟨r, fun i => ?_⟩
  --> i : ℕ
  simp only [rg_hue, r, uh, apply_ite (lift π), lift_rev, lift_top s.fix]
  --> ⊢ (if i < rg_ar j (ur j u) ∧ rg_rad (rg_usig j) (rg_slot j (ur j u) i) = 30 then 29 - rg_dig w (rg_pos p (rg_slot j (ur j u) i)) else 30 - rg_usig j % 2) = if i < rg_ar j (ur j u) ∧ rg_rad (rg_usig j) (rg_slot j (ur j u) i) = 30 then 29 - ↑(π (fill u (rg_slot j (ur j u) i))) else 30 - rg_usig j % 2
  exact ite_congr rfl (fun k => by rw [(s.eqv _).eq k.2]; rfl) fun _ => rfl

theorem bond_eq (h : rg_isb b g n = 1) (e : b % 8 % 6 = 1) : tab2 b u v = |gate g (rg_view b 0) (rg_view b 1) u v * W (n * beta_val / 2) (u 0) (v 0) *
    if b % 8 = 1 then (rg_d (rg_view b 0) (ur (rg_view b 0) u)).exp * (rg_d (rg_view b 1) (ur (rg_view b 1) v)).exp else 1| := by
  obtain ⟨rfl, rfl, h1, h2⟩ := yes h
  --> h : rg_isb b (rg_gate b) (rg_potts b) = 1
  --> h1 : rg_potts b = 0 ∨ rg_rad (rg_rsig b) 0 = 30 ∧ rg_rad (rg_rsig b) 5 = 30
  --> h2 : ∀ e < 2, rg_len (rg_usig (rg_view b e)) ≤ 5 ∧ rg_sub (rg_usig (rg_view b e)) 0 (4 * e) (rg_rsig b) = 1
  --> ⊢ tab2 b u v = |gate (rg_gate b) (rg_view b 0) (rg_view b 1) u v * W (↑(rg_potts b) * beta_val / 2) (u 0) (v 0) * …|
  obtain ⟨-, π, s⟩ := rk_spec (rg_rsig b) (two u v)
  --> π : Perm Col;  s : Sim (rg_rsig b) π (two u v) (dg (can (rg_rsig b) (two u v)))
  have l := (s.sub (p := 0) (h2 0 two_pos).2).hue (h2 0 two_pos).1 two_left
  --> l : rg_rank (rg_usig (rg_view b 0)) 0 (can (rg_rsig b) (two u v)) = ur (rg_view b 0) u ∧ ∀ (i : ℕ), rg_hue (rg_view b 0) 0 (can (rg_rsig b) (two u v)) i = lift π (uh (rg_view b 0) u i)
  have r := (s.sub (p := 4) (h2 1 one_lt_two).2).hue (h2 1 one_lt_two).1 two_right
  --> r : rg_rank (rg_usig (rg_view b 1)) 4 (can (rg_rsig b) (two u v)) = ur (rg_view b 1) v ∧ ∀ (i : ℕ), rg_hue (rg_view b 1) 4 (can (rg_rsig b) (two u v)) i = lift π (uh (rg_view b 1) v i)
  rw [tab2, tab, rg_entry, if_neg (by omega), if_pos e, ← can]
  --> ⊢ |rg_bond b (can (rg_rsig b) (two u v))| = …
  simp only [rg_bond, l, r, lift_inj]
  refine congrArg abs (congrArg₂ _ (congrArg₂ _ rfl ?_) rfl)
  --> ⊢ (if rg_dig (can (rg_rsig b) (two u v)) 0 = rg_dig (can (rg_rsig b) (two u v)) 5 then Real.exp (↑(rg_potts b) * beta_val / 2) else 1) = …
  rcases h1 with h | h
  --> h : rg_potts b = 0
  · simp [h, W]
  --> h : rg_rad (rg_rsig b) 0 = 30 ∧ rg_rad (rg_rsig b) 5 = 30
  · exact if_congr (by rw [← π.injective.eq_iff, (s.eqv 0).eq (a := u 0) h.1, (s.eqv 5).eq (a := v 0) h.2, Fin.ext_iff]; rfl) rfl rfl

structure Un (j J X : ℕ) : Prop where
  lt : j < rg_nU
  hJ : rg_J j = J
  hX : rg_X j = X
  X2 : X < 2

/-- The tuple `u` of unit `j` decodes to `x`. -/
def Is (j : ℕ) (u : Tup 5) (x : US J X) : Prop := rg_ty j (ur j u) = x.1 ∧ ∀ i, uh j u i = hue x.2 i

variable [F : Hyp]

namespace Un
variable (h : Un j J X) {x : US J X}
include h

theorem ar (r) : rg_ar j r = un_ar J X (rg_ty j r) := by rw [rg_ar, h.hX, h.hJ, if_pos h.X2]

theorem facts : rg_len (rg_usig j) ≤ 5 ∧ rg_usig j % 2 = J % 2 ∧ (∀ x : US J X, 0 < rg_dup j x.1) ∧ ∀ u, rg_valid j (ur j u) (can (rg_usig j) (fill u)) = 1 := by
  obtain ⟨h, rfl, rfl, k⟩ := h
  --> h : j < rg_nU;  k : rg_X j < 2
  --> ⊢ rg_len (rg_usig j) ≤ 5 ∧ rg_usig j % 2 = rg_J j % 2 ∧ (∀ (x : US (rg_J j) (rg_X j)), 0 < rg_dup j ↑x.fst) ∧ …
  obtain ⟨a, b, c, d⟩ := (F.tr.unit j h).resolve_left k.not_ge
  --> a : rg_len (rg_usig j) ≤ 5;  b : rg_usig j % 2 = rg_J j % 2
  --> c : ∀ t < un_n (rg_J j) (rg_X j), 0 < rg_dup j t
  --> d : ∀ r < rg_size (rg_usig j), rg_valid j r (rg_unrank (rg_usig j) r) = 1
  exact ⟨a, b, fun x => c _ x.1.2, fun _ => d _ (rk_lt ..)⟩

theorem valid (u) : rg_ty j (ur j u) < un_n J X ∧ (X = 0 → uh j u (9 * un_sp J 0 (rg_ty j (ur j u))) = 29 - (fill u (rg_cpos j)).1) ∧
    ∀ i < un_ar J X (rg_ty j (ur j u)), rg_rad (rg_usig j) (rg_slot j (ur j u) i) = 30 ∧ ∀ l ≤ un_ar J X (rg_ty j (ur j u)), uh j u i = uh j u l → i = l := by
  obtain ⟨-, π, s⟩ := rk_spec (rg_usig j) (fill u)
  --> π : Perm Col;  s : Sim (rg_usig j) π (fill u) (dg (can (rg_usig j) (fill u)))
  have k := yes (h.facts.2.2.2 u)
  simp only [s.hue (p := 0) h.facts.1 (cat_fin u), lift_inj, h.hX, h.hJ, h.ar, ← imp_iff_not_or, Nat.lt_add_one_iff] at k
  --> k : rg_ty j (ur j u) < un_n J X ∧ (X = 0 → rg_rad (rg_usig j) (rg_cpos j) = 30 ∧ lift π (uh j u (9 * un_sp J 0 (rg_ty j (ur j u)))) = 29 - rg_dig (can (rg_usig j) (fill u)) (rg_cpos j)) ∧ ∀ i < un_ar J X (rg_ty j (ur j u)), rg_rad (rg_usig j) (rg_slot j (ur j u) i) = 30 ∧ ∀ l ≤ un_ar J X (rg_ty j (ur j u)), uh j u i = uh j u l → i = l
  exact ⟨k.1, fun e => lift_inj.1 ((k.2.1 e).2.trans (by rw [lift_rev, (s.eqv _).eq (k.2.1 e).1]; rfl)), k.2.2⟩

theorem uh_eq : uh j u i = if i < un_ar J X (rg_ty j (ur j u)) then 29 - (fill u (rg_slot j (ur j u) i)).1 else un_q J := by
  rw [uh, h.ar, h.facts.2.1]; /-> ⊢ (if i < un_ar J X (rg_ty j (ur j u)) ∧ rg_rad (rg_usig j) (rg_slot j (ur j u) i) = 30 then … else 30 - J % 2) = if i < un_ar J X (rg_ty j (ur j u)) then 29 - ↑(fill u (rg_slot j (ur j u) i)) else un_q J -/ exact if_congr (and_iff_left_of_imp fun k => ((h.valid u).2.2 i k).1) rfl rfl

theorem exists_is (u) : ∃ x : US J X, Is j u x := by
  obtain ⟨a, -, b⟩ := h.valid u
  --> a : rg_ty j (ur j u) < un_n J X
  --> b : ∀ i < un_ar J X (rg_ty j (ur j u)), rg_rad (rg_usig j) (rg_slot j (ur j u) i) = 30 ∧ ∀ l ≤ un_ar J X (rg_ty j (ur j u)), uh j u i = uh j u l → i = l
  refine ⟨⟨⟨_, a⟩, fun i => ⟨uh j u i, ?_⟩, fun i l e => Fin.ext ((b i i.2).2 l l.2.le (Fin.mk.inj e))⟩, rfl, fun i => ?_⟩
  --> i : Fin (un_ar J X ↑⟨rg_ty j (ur j u), a⟩)  ⊢ uh j u ↑i < un_q J
  · have := mt ((b i i.2).2 _ le_rfl) i.2.ne
    --> this : ¬uh j u ↑i = uh j u (un_ar J X (rg_ty j (ur j u)))
    simp only [h.uh_eq, i.2, lt_irrefl, if_true, if_false, un_q] at this ⊢; /-> this : ¬29 - ↑(fill u (rg_slot j (ur j u) ↑i)) = 30 - J % 2  ⊢ 29 - ↑(fill u (rg_slot j (ur j u) ↑i)) < 30 - J % 2 -/ omega
  --> i : ℕ
  --> ⊢ uh j u i = hue ⟨⟨rg_ty j (ur j u), a⟩, { toFun := fun i => ⟨uh j u ↑i, ⋯⟩, inj' := ⋯ }⟩.snd i
  · rw [hue]; split <;> rename_i k
    --> k : i < un_ar J X ↑⟨⟨rg_ty j (ur j u), a⟩, { toFun := fun i => ⟨uh j u ↑i, ⋯⟩, inj' := ⋯ }⟩.fst
    --> ⊢ uh j u i = Fast.clr (⇑⟨⟨rg_ty j (ur j u), a⟩, { toFun := fun i => ⟨uh j u ↑i, ⋯⟩, inj' := ⋯ }⟩.snd) i
    exacts [by rw [Fast.clr, dif_pos k]; rfl, h.uh_eq.trans (if_neg k)]

theorem gate (h' : Un k J Z) {y : US J Z} (a : Is j u x) (b : Is k v y) : gate (3 * J + 3 + (X + Z)) j k u v = uK x y := by
  rw [Rg.gate, if_neg (by omega), h.ar, h'.ar, a.1, b.1, Circ2.code_congr fun i hi l hl => Eq.congr ((a.2 i).trans (if_pos hi)) ((b.2 l).trans (if_pos hl))]; /-> ⊢ gt_val (gt_id (3 * J + 3 + (X + Z)) (↑x.fst) (↑y.fst) (code (un_ar J X ↑x.fst) (un_ar J Z ↑y.fst) (Fast.clr ⇑x.snd) (Fast.clr ⇑y.snd))) = uK x y -/ rfl

theorem col (a : Is j u x) (e : X = 0) : fill u (rg_cpos j) = (ucol x).rev := by
  have k := (h.valid u).2.1 e
  --> k : uh j u (9 * un_sp J 0 (rg_ty j (ur j u))) = 29 - ↑(fill u (rg_cpos j))
  subst e
  --> h : Un j J 0;  x : US J 0
  rw [a.1, a.2, hue] at k
  --> k : (if 9 * un_sp J 0 ↑x.fst < un_ar J 0 ↑x.fst then Fast.clr (⇑x.snd) (9 * un_sp J 0 ↑x.fst) else un_q J) = 29 - ↑(fill u (rg_cpos j))
  simp only [Fin.ext_iff, Fin.val_rev, ucol]
  --> ⊢ ↑(fill u (rg_cpos j)) = 30 - ((if un_sp J 0 ↑x.fst = 1 then 29 else Fast.clr (⇑x.snd) 0) + 1)
  have : un_q J = 30 - J % 2 := rfl
  obtain ⟨_, -, c | ⟨c, _⟩ | ⟨c, _⟩⟩ := Circ2.US_type F.un x
  --> left✝ : un_ar J 0 ↑x.fst ≤ 3;  c : 0 = 1
  · omega
  --> left✝ : un_ar J 0 ↑x.fst ≤ 3;  c : un_sp J 0 ↑x.fst = 1;  right✝ : J % 2 = 1
  all_goals simp [c] at k ⊢; split at k <;> omega

open Classical in
theorem dup (x : US J X) : 𝔼 u, (if Is j u x then 1 else 0) = rg_dup j x.1 := by
  obtain ⟨h5, e, -⟩ := h.facts
  --> h5 : rg_len (rg_usig j) ≤ 5;  e : rg_usig j % 2 = J % 2
  have a3 := (Circ2.US_type F.un x).1
  --> a3 : un_ar J X ↑x.fst ≤ 3
  have lt (i) : (x.2 i).1 < 30 - J % 2 := (x.2 i).2
  have H (i l) := @Circ2.clr_inj _ _ i l x.2
  --> H : ∀ (i l : ℕ), i < un_ar J X ↑x.fst → l < un_ar J X ↑x.fst → (Fast.clr (⇑x.snd) i = Fast.clr (⇑x.snd) l ↔ i = l)
  have L (i) : _ → _ < 30 - J % 2 := @Circ2.clr_lt _ _ i x.2
  --> L : ∀ i < un_ar J X ↑x.fst, Fast.clr (⇑x.snd) i < 30 - J % 2
  obtain ⟨π, hπ⟩ := Perm.exists_extending_pair (α := Fin (un_ar J X x.1 + J % 2)) (β := Col) (fun i => ⟨29 - hue x.2 i, by omega⟩)
    (fun i => ⟨un_ar J X x.1 + J % 2 - 1 - i, by omega⟩) (fun i l k => by
      --> i l : Fin (un_ar J X ↑x.fst + J % 2)
      --> k : (fun i => ⟨29 - hue x.snd ↑i, ⋯⟩) i = (fun i => ⟨29 - hue x.snd ↑i, ⋯⟩) l  ⊢ i = l
      have := H i l; have := L i; have := L l; have : un_q J = 30 - J % 2 := rfl
      simp only [Fin.mk.injEq, hue] at k; split_ifs at k <;> omega) fun i l k => by simp at k; /-> i l : Fin (un_ar J X ↑x.fst + J % 2);  k : un_ar J X ↑x.fst + J % 2 - 1 - ↑i = un_ar J X ↑x.fst + J % 2 - 1 - ↑l  ⊢ i = l -/ omega
  --> π : Perm Col
  --> hπ : ∀ (a : Fin (un_ar J X ↑x.fst + J % 2)), π ⟨29 - hue x.snd ↑a, ⋯⟩ = ⟨un_ar J X ↑x.fst + J % 2 - 1 - ↑a, ⋯⟩
  simp only [rg_dup, h.hJ, h.hX, e, rank_eq]
  refine Ok.master (π := π) (Ψ := fun z => (if rg_ty j (rk (rg_usig j) z) = x.1 ∧ ∏ i ∈ range (un_ar J X x.1),
    (if z (rg_slot j (rk (rg_usig j) z) i) = un_ar J X x.1 + J % 2 - 1 - i then 1 else 0) = 1 then 1 else 0 : ℕ)) (.of_le (by omega)) fun σ u z E k => ?_
  --> σ : Perm Col;  u : Tup 5;  z : Y;  E : Ext (un_ar J X ↑x.fst + J % 2) π σ
  --> k : ∀ (l : Fin 5), Eqv σ (rg_rad (rg_usig j) ↑l) (u l) (z ↑l)
  --> ⊢ (if Is j u x then 1 else 0) = ↑(if rg_ty j (rk (rg_usig j) z) = ↑x.fst ∧ (∏ i ∈ range (un_ar J X ↑x.fst), if ↑(z (rg_slot j (rk (rg_usig j) z) i)) = un_ar J X ↑x.fst + J % 2 - 1 - i then 1 else 0) = 1 then 1 else 0)
  replace E (i) := (E _ (by rw [hπ i]; dsimp; omega)).trans (hπ i)
  --> E : ∀ (i : Fin (un_ar J X ↑x.fst + J % 2)), σ ⟨29 - hue x.snd ↑i, ⋯⟩ = ⟨un_ar J X ↑x.fst + J % 2 - 1 - ↑i, ⋯⟩
  have s : Sim (rg_usig j) σ (fill u) z := ⟨fun o => by simpa [hue, un_q, ← e, o] using E ⟨un_ar J X x.1, by omega⟩,
    fun l => .live fun o => by rw [fill, cat, dif_pos ((lt_len o).trans_le h5)]; /-> l : ℕ;  o : rg_rad (rg_usig j) l ≠ 1  ⊢ Eqv σ (rg_rad (rg_usig j) l) (u ⟨l, ⋯⟩) (z l) -/ exact k ⟨l, _⟩⟩
  push_cast
  --> ⊢ (if Is j u x then 1 else 0) = if … then 1 else 0
  rw [← s.rk, ← ur]
  --> ⊢ (if Is j u x then 1 else 0) = if rg_ty j (ur j u) = ↑x.fst ∧ (∏ i ∈ range (un_ar J X ↑x.fst), if ↑(z (rg_slot j (ur j u) i)) = un_ar J X ↑x.fst + J % 2 - 1 - i then 1 else 0) = 1 then 1 else 0
  refine if_congr (and_congr_right fun t => ?_) rfl rfl
  --> t : rg_ty j (ur j u) = ↑x.fst  ⊢ (∀ (i : ℕ), uh j u i = hue x.snd i) ↔ …
  rw [prod_eq_one_iff]
  --> ⊢ (∀ (i : ℕ), uh j u i = hue x.snd i) ↔ ∀ i ∈ range (un_ar J X ↑x.fst), (if … then 1 else 0) = 1
  refine forall_congr' fun i => ?_
  --> i : ℕ  ⊢ uh j u i = hue x.snd i ↔ i ∈ range (un_ar J X ↑x.fst) → …
  by_cases c : i < un_ar J X x.1 <;> simp [h.uh_eq, t, hue, c]
  --> c : i < un_ar J X ↑x.fst  ⊢ 29 - ↑(fill u (rg_slot j (ur j u) i)) = Fast.clr (⇑x.snd) i ↔ …
  replace E := Fin.ext_iff.symm.trans (σ.injective.eq_iff' (a := fill u (rg_slot j (ur j u) i)) (E ⟨i, by omega⟩))
  --> E : ↑(σ (fill u (rg_slot j (ur j u) i))) = ↑⟨un_ar J X ↑x.fst + J % 2 - 1 - ↑⟨i, ⋯⟩, ⋯⟩ ↔ fill u (rg_slot j (ur j u) i) = ⟨29 - hue x.snd ↑⟨i, ⋯⟩, ⋯⟩
  rw [← (s.eqv _).eq ((h.valid u).2.2 i (t ▸ c)).1, E, Fin.ext_iff]
  --> ⊢ … ↔ ↑(fill u (rg_slot j (ur j u) i)) = ↑⟨29 - hue x.snd ↑⟨i, ⋯⟩, ⋯⟩
  have := L i c
  --> this : Fast.clr (⇑x.snd) i < 30 - J % 2
  simp only [hue, c, if_true]; /-> ⊢ … ↔ ↑(fill u (rg_slot j (ur j u) i)) = 29 - Fast.clr (⇑x.snd) i -/ omega

open Classical in
theorem cond {P : Prop} [Decidable P] (e : rg_rad (rg_usig j) 4 = if P then 30 else 1) (k : P → X = 0) (x : US J X) (c) :
    𝔼 u : Tup 4, (if Is j (Fin.snoc u c) x then 1 else 0) = rg_dup j x.1 * if P then if c = (ucol x).rev then 30 else 0 else 1 := by
  rw [← h.dup, expect_snoc (n := 4)]
  --> ⊢ … = (𝔼 c, 𝔼 u, if Is j (Fin.snoc u c) x then 1 else 0) * …
  split at e <;> rename_i p
  --> p : P;  e : rg_rad (rg_usig j) 4 = 30
  · have (c) (ne : c ≠ (ucol x).rev) : 𝔼 u : Tup 4, (if Is j (Fin.snoc u c) x then 1 else 0 : ℝ) = 0 :=
      expect_eq_zero fun u _ => if_neg fun a => ne (by rw [← h.col a (k p), rg_cpos, e]; /-> c : Fin 30;  ne : c ≠ Fin.rev (ucol x);  u : Tup 4;  x✝ : u ∈ univ;  a : Is j (Fin.snoc u c) x  ⊢ c = fill (Fin.snoc u c) (30 / 30 * 4) -/ rfl)
    rw [expect_eq (S := Col), Fintype.sum_eq_single _ this, if_pos p, dens, Fintype.card_fin]
    --> ⊢ … = ((↑30)⁻¹ * 𝔼 u, if Is j (Fin.snoc u (Fin.rev (ucol x))) x then 1 else 0) * …
    split <;> rename_i o
    --> o : c = Fin.rev (ucol x)
    --> ⊢ (𝔼 u, if Is j (Fin.snoc u c) x then 1 else 0) = ((↑30)⁻¹ * 𝔼 u, if Is j (Fin.snoc u (Fin.rev (ucol x))) x then 1 else 0) * 30
    exacts [by rw [o]; push_cast; ring, by rw [this c o, mul_zero]]
  --> p : ¬P;  e : rg_rad (rg_usig j) 4 = 1
  · rw [if_neg p, mul_one]
    --> ⊢ (𝔼 u, if Is j (Fin.snoc u c) x then 1 else 0) = 𝔼 c, 𝔼 u, if Is j (Fin.snoc u c) x then 1 else 0
    refine (Fintype.expect_const (ι := Col) _).symm.trans (expect_congr rfl fun d _ => expect_congr rfl fun u _ => if_congr ?_ rfl rfl)
    --> d : Col;  x✝¹ : d ∈ univ;  u : Tup 4;  x✝ : u ∈ univ  ⊢ Is j (Fin.snoc u c) x ↔ Is j (Fin.snoc u d) x
    have s : Sim (rg_usig j) 1 (fill (Fin.snoc u c)) (fill (Fin.snoc u d)) := .of_eq fun l hl => by
      --> l : ℕ;  hl : l < rg_len (rg_usig j)
      --> ⊢ rg_rad (rg_usig j) l = 1 ∨ fill (Fin.snoc u c) l = fill (Fin.snoc u d) l
      have := hl.trans_le h.facts.1
      --> this : l < 5
      interval_cases l
      --> hl : 0 < rg_len (rg_usig j);  this : 0 < 5
      --> ⊢ rg_rad (rg_usig j) 0 = 1 ∨ fill (Fin.snoc u c) 0 = fill (Fin.snoc u d) 0
      exacts [.inr rfl, .inr rfl, .inr rfl, .inr rfl, .inl e]
    have r : ur .. = ur .. := s.rk
    simp +contextual only [Is, uh, r, ← (s.eqv _).eq, Perm.one_apply]

end Un

theorem beta_nonneg : 0 ≤ beta_val := by unfold beta_val; positivity

theorem ker_eq (h : j < rg_nU) (e : rg_X j = 3 → rg_len (rg_rsig (8 * j + 1)) ≠ 0) : IsKer (tab2 (8 * j + 1)) ∧ ∀ u v, tab2 (8 * j + 1) u v =
    (rg_d j (ur j u)).exp * (gate (if rg_X j < 2 then 3 * rg_J j + 3 + (rg_X j + rg_X j) else 0) j j u v *
      W (rg_potts (8 * j + 1) * beta_val / 2) (u 0) (v 0)) * (rg_d j (ur j v)).exp := by
  obtain ⟨a, b, c⟩ := (F.tr.bond j h).resolve_left (not_and.2 e)
  --> a : rg_view (8 * j + 1) 0 = j;  b : rg_view (8 * j + 1) 1 = j
  --> c : rg_isb (8 * j + 1) (if rg_X j < 2 then 3 * rg_J j + 3 + (rg_X j + rg_X j) else 0) (rg_potts (8 * j + 1)) = 1
  have {K L : Tup 5 → Tup 5 → ℝ} (h : IsKer L) (e : ∀ u v, K u v = |L u v|) : IsKer K ∧ ∀ u v, K u v = L u v := by
    simpa [funext₂ e, abs_of_nonneg (h.nonneg ..)]
  refine this (.conj (.mul ?_ ((isKer_W (by positivity [beta_nonneg])).comp _)) fun _ => Real.exp_nonneg _) fun u v => ?_
  --> ⊢ IsKer (gate (if rg_X j < 2 then 3 * rg_J j + 3 + (rg_X j + rg_X j) else 0) j j)
  · split
    --> h✝ : rg_X j < 2  ⊢ IsKer (gate (3 * rg_J j + 3 + (rg_X j + rg_X j)) j j)
    · have k := Un.mk h rfl rfl ‹_›
      --> k : Un j (rg_J j) (rg_X j)
      choose x hx using k.exists_is
      --> x : Tup 5 → US (rg_J j) (rg_X j);  hx : ∀ (u : Tup 5), Is j u (x u)
      simpa only [funext₂ fun u v => k.gate k (hx u) (hx v)] using IsKer.comp ⟨Circ2.uK_nonneg F.un, Circ2.uK_psd F.un⟩ x
    --> h✝ : ¬rg_X j < 2  ⊢ IsKer (gate 0 j j)
    · exact .one
  --> u v : Tup 5  ⊢ tab2 (8 * j + 1) u v = |…|
  · rw [bond_eq c (by omega), a, b, if_pos (c := _ = 1) (by omega)]; /-> ⊢ |… * … * (Real.exp (rg_d j (ur j u)) * Real.exp (rg_d j (ur j v)))| = |Real.exp (rg_d j (ur j u)) * (gate (if rg_X j < 2 then 3 * rg_J j + 3 + (rg_X j + rg_X j) else 0) j j u v * W (↑(rg_potts (8 * j + 1)) * beta_val / 2) (u 0) (v 0)) * Real.exp (rg_d j (ur j v))| -/ exact congrArg _ (by ring)

theorem ker_psd (h : j < rg_nU) : PSD (tab2 (8 * j + 1)) :=
  by_cases (fun e => PSD.congr (IsKer.one.smul (@tab_nonneg (8 * j + 1) 0)).psd (by simp [tab2, tab_nil (b := 8 * j + 1) e])) fun e => (ker_eq h fun _ => e).1.psd

end
end Potts.Rg
end

section -- Ring.Real
/-! The dominating kernels (owner: helper5). -/
namespace Potts.Rg
noncomputable section
open Finset Numerics Function BigOperators B1
set_option maxHeartbeats 100000

variable {b c f g j k n : ℕ} {π : Equiv.Perm Col} {y z : Y} {u v u' v' : Tup 5} {x : ℝ}

def KK (k : ℕ) (u v : Tup 5) : ℝ := rg_D (k / 2) (rk (rg_ksig (k / 2)) (two u v)) + (1 - k % 2 : ℕ)
def KC (k : ℕ) (a b : Col) : ℝ := KK k (fun _ => a) fun _ => b
def take (y : Y) : Tup n := fun l => y l
def sqr (g : ℕ) (φ : ℕ → ℝ) (w : ℕ) : ℝ := cav g 5 (rg_top g w (rg_len g)) fun z =>
  φ (rk g (cat (n := 5) (take (dg w)) z)) * φ (rk g (cat (n := 5) (take (dg (w / rg_pw 5))) z))

theorem rk_two (h : rg_twice g = 1) (f : g % 2 = 1 → π 0 = 0)
    (H : ∀ l : Fin 5, Eqv π (rg_rad g l) (u l) (z l) ∧ Eqv π (rg_rad g l) (v l) (z (l + 5))) : rk g (two u v) = rk g z := by
  refine Sim.rk ⟨f, fun l => .live fun k => ?_⟩
  --> l : ℕ;  k : rg_rad g l ≠ 1  ⊢ Eqv π (rg_rad g l) (two u v l) (z l)
  obtain c | c := l.lt_or_ge 5
  --> c : l < 5
  · exact two_left ⟨l, c⟩ ▸ (H ⟨l, c⟩).1
  --> c : l ≥ 5
  obtain ⟨l, rfl⟩ := Nat.exists_eq_add_of_le c
  --> k : rg_rad g (5 + l) ≠ 1;  c : 5 + l ≥ 5  ⊢ Eqv π (rg_rad g (5 + l)) (two u v (5 + l)) (z (5 + l))
  have c : l < 5 := by have := (lt_len k).trans_le (yes h).1; /-> this : 5 + l < 10 -/ omega
  rw [(yes h).2.1 l c, add_comm, two_right ⟨l, c⟩]; /-> ⊢ Eqv π (rg_rad g l) (v ⟨l, c⟩) (z (l + 5)) -/ exact (H ⟨l, c⟩).2

theorem two_spec (h : rg_twice g = 1) (s : Sim g π (two u v) z) (l : Fin 5) :
    Eqv π (rg_rad g l) (u l) (z l) ∧ Eqv π (rg_rad g l) (v l) (z (l + 5)) :=
  ⟨by simpa using s.eqv l, by simpa [← (yes h).2.1 l l.2, add_comm 5] using s.eqv (l + 5)⟩

theorem ok_two (h : rg_twice g = 1) (e : n ≤ 5) : Ok g n (rg_top g (can g y) (rg_len g)) :=
  .of_le (add_le_add ((yes h).2.2 _ (rk_lt ..)) e)

theorem sqr_eq (h : rg_twice g = 1) (φ) : sqr g φ (can g (two u v)) = 𝔼 x, φ (rk g (two u x)) * φ (rk g (two v x)) := by
  refine ((rk_spec g _).2.choose_spec.master (ok_two h le_rfl) _ fun σ x z s e => ?_).symm
  --> σ : Equiv.Perm Col;  x : Tup 5;  z : Y;  s : Sim g σ (two u v) (dg (can g (two u v)))
  --> e : ∀ (l : Fin 5), Eqv σ (rg_rad g ↑l) (x l) (z ↑l)
  --> ⊢ … = φ (rk g (cat (take (dg (can g (two u v)))) z)) * φ (rk g (cat (take (dg (can g (two u v) / rg_pw 5))) z))
  refine congrArg₂ (φ · * φ ·) (rk_two h s.fix fun l => ?_) (rk_two h s.fix fun l => ?_) <;> rw [cat_fin, cat_add]
  --> l : Fin 5
  --> ⊢ Eqv σ (rg_rad g ↑l) (u l) (take (dg (can g (two u v))) l) ∧ Eqv σ (rg_rad g ↑l) (x l) (z ↑l)
  exacts [⟨(two_spec h s l).1, e l⟩, ⟨by simpa only [take, dg, dig_div] using (two_spec h s l).2, e l⟩]

theorem le_of_sq {S : Type} [Fintype S] [Nonempty S] (M : ℕ → S → S → ℝ) (h : ∀ l u v, M (l + 1) u v = 𝔼 x, M l u x * M l v x)
    (k : ∀ u v, |M n u v| ≤ 1) (a : S → ℝ) : 𝔼 u, 𝔼 v, a u * (a v * M 0 u v) ≤ 𝔼 u, a u * a u := by
  induction n generalizing M with
  | zero =>
    --> k : ∀ (u v : S), |M 0 u v| ≤ 1
    refine (expect_le_expect fun u _ => expect_le_expect (g := fun v => (a u * a u + a v * a v) / 2) fun v _ => ?_).trans
      (by simp [← expect_div, expect_add_distrib])
    --> u : S;  x✝¹ : u ∈ univ;  v : S;  x✝ : v ∈ univ  ⊢ a u * (a v * M 0 u v) ≤ (a u * a u + a v * a v) / 2
    linear_combination ((a u + a v) ^ 2 * (abs_le.1 (k u v)).2 + (a u - a v) ^ 2 * (abs_le.1 (k u v)).1) / 4
  | succ n ih =>
    --> ih : ∀ (M : ℕ → S → S → ℝ), (∀ (l : ℕ) (u v : S), M (l + 1) u v = 𝔼 x, M l u x * M l v x) → (∀ (u v : S), |M n u v| ≤ 1) → 𝔼 u, 𝔼 v, a u * (a v * M 0 u v) ≤ 𝔼 u, a u * a u
    --> k : ∀ (u v : S), |M (n + 1) u v| ≤ 1
    have e : 𝔼 x, (𝔼 u, a u * M 0 u x) ^ 2 = 𝔼 u, 𝔼 v, a u * (a v * M 1 u v) := by
      simp only [sq, expect_mul_expect]
      --> ⊢ 𝔼 i, 𝔼 i_1, 𝔼 j, a i_1 * M 0 i_1 i * (a j * M 0 j i) = 𝔼 u, 𝔼 v, a u * (a v * M 1 u v)
      simp only [h, mul_expect]
      --> ⊢ … = 𝔼 i, 𝔼 i_1, 𝔼 i_2, a i * (a i_1 * (M 0 i i_2 * M 0 i_1 i_2))
      exact (expect_comm ..).trans (expect_congr rfl fun _ _ => (expect_comm ..).trans (expect_congr rfl fun _ _ => expect_congr rfl fun _ _ => by ring))
    have := expect_le_expect (s := univ) fun x _ => two_mul_le_add_sq (a x) (𝔼 u, a u * M 0 u x)
    --> this : 𝔼 i, 2 * a i * 𝔼 u, a u * M 0 u i ≤ 𝔼 i, (a i ^ 2 + (𝔼 u, a u * M 0 u i) ^ 2)
    grw [expect_add_distrib, e, ih (fun l => M (l + 1)) (fun _ => h _) k] at this
    --> this : 𝔼 i, 2 * a i * 𝔼 u, a u * M 0 u i ≤ 𝔼 i, a i ^ 2 + 𝔼 u, a u * a u
    rw [expect_comm]
    --> ⊢ 𝔼 j, 𝔼 i, a i * (a j * M 0 i j) ≤ 𝔼 u, a u * a u
    conv_lhs => enter [2, v, 2, u]; rw [mul_left_comm]
    --> ⊢ 𝔼 v, 𝔼 u, a v * (a u * M 0 u v) ≤ 𝔼 u, a u * a u
    simp only [mul_assoc, ← mul_expect, sq] at this ⊢
    --> this : 2 * 𝔼 i, a i * 𝔼 u, a u * M 0 u i ≤ 𝔼 i, a i * a i + 𝔼 u, a u * a u
    --> ⊢ 𝔼 i, a i * 𝔼 i_1, a i_1 * M 0 i_1 i ≤ 𝔼 u, a u * a u
    linarith

theorem power_le (h : rg_twice g = 1) (e : rg_power g k c b x n = 1) (a : Tup 5 → ℝ) :
    𝔼 u, 𝔼 v, a u * (a v * rg_op g k c b x (can g (two u v))) ≤ 𝔼 u, a u * a u := by
  have z (i) : rg_power.sq g k c b x 0 i = rg_op g k c b x (rg_unrank g i) := by rw [rg_power.sq]; rfl
  simp only [can, ← z]
  --> ⊢ 𝔼 i, 𝔼 i_1, a i * (a i_1 * rg_power.sq g k c b x 0 (rk g (two i i_1))) ≤ 𝔼 u, a u * a u
  refine le_of_sq (fun l u v => rg_power.sq g k c b x l (rk g (two u v))) (fun l u v => ?_) (fun _ _ => (yes e).2 _ (rk_lt ..)) a
  --> l : ℕ;  u v : Tup 5
  --> ⊢ rg_power.sq g k c b x (l + 1) (rk g (two u v)) = 𝔼 x_1, rg_power.sq g k c b x l (rk g (two u x_1)) * rg_power.sq g k c b x l (rk g (two v x_1))
  rw [← sqr_eq h, rg_power.sq]
  simp only [l.succ_ne_zero, if_false, rank_eq, dg_cat]; rfl

theorem KK_congr (h : ∀ l : Fin 5, rg_rad (rg_ksig (k / 2)) l = 1 ∨ u l = u' l ∧ v l = v' l) (e : rg_twice (rg_ksig (k / 2)) = 1) :
    KK k u v = KK k u' v' := by
  rw [KK, KK, rk_two e (π := 1) fun _ => rfl]
  --> ⊢ ∀ (l : Fin 5), Eqv 1 (rg_rad (rg_ksig (k / 2)) ↑l) (u l) (two u' v' ↑l) ∧ Eqv 1 (rg_rad (rg_ksig (k / 2)) ↑l) (v l) (two u' v' (↑l + 5))
  intro l; /-> l : Fin 5 -/ constructor <;> exact .live fun k => .of_eq (by simp [(h l).resolve_left k])

theorem KC_eq (h : rg_spin (rg_ksig (k / 2)) = 1) : rg_D (k / 2) (rk (rg_ksig (k / 2)) y) + (1 - k % 2 : ℕ) = KC k (y 0) (y 5) := by
  rw [KC, KK, Sim.rk (.of_eq fun l hl => ?_)]
  --> l : ℕ;  hl : l < rg_len (rg_ksig (k / 2))
  --> ⊢ rg_rad (rg_ksig (k / 2)) l = 1 ∨ y l = two (fun x => y 0) (fun x => y 5) l
  obtain rfl | rfl | h := yes h l hl
  --> hl : 0 < rg_len (rg_ksig (k / 2))
  --> ⊢ rg_rad (rg_ksig (k / 2)) 0 = 1 ∨ y 0 = two (fun x => y 0) (fun x => y 5) 0
  exacts [.inr rfl, .inr rfl, .inl h]

theorem KK_even : KK (2 * j) = KK (2 * j + 1) + 1 := by ext; /-> x✝¹ x✝ : Tup 5  ⊢ KK (2 * j) x✝¹ x✝ = (KK (2 * j + 1) + 1) x✝¹ x✝ -/ simp [KK, Nat.mul_add_div]

theorem R_can {p} (e : rg_sub (rg_rsig b) 0 p g = 1) : rg_R b p (can g y) = tab b (y ∘ rg_pos p) := by rw [rg_R, rank_can e, tab]

theorem tab_five (h : rg_len (rg_rsig b) ≤ 5) (e : ∀ l : Fin 5, y l = u l) : tab b y = tab2 b u u := by
  rw [tab2, tab, tab, rk_congr fun l k => (e ⟨l, k.trans_le h⟩).trans (two_left _).symm]

theorem Eqv.mod {a b c d} (h : Eqv π f a b) (k : Eqv π f c d) : b % f = d % f ↔ a % f = c % f := by
  unfold Eqv at *; split_ifs at * with e
  --> e : f = 30;  h : π a = b;  k : π c = d
  exacts [by simp [e, ← h, ← k, Nat.mod_eq_of_lt, Fin.val_inj], by rw [h, k]]

def proj (g : ℕ) (u v : Tup 5) : ℕ := ∏ l : Fin 5, if u l % rg_rad g l = v l % rg_rad g l then rg_rad g l else 0

theorem expect_proj (φ : Tup 5 → ℝ) (h : ∀ v, (∀ l : Fin 5, Eqv 1 (rg_rad g l) (u l) (v l)) → φ u = φ v) : 𝔼 v, proj g u v * φ v = φ u := by
  have k {f} (h : 0 < f) (e : f ∣ 30) (a : ℕ) : ∑ c : Col, (if a % f = c % f then f else 0) = 30 := by
    rw [← sum_range fun c => if a % f = c % f then f else 0, ← Nat.div_mul_cancel e, sum_range_mul]
    --> ⊢ (∑ v ∈ range (30 / f), ∑ r ∈ range f, if a % f = (v * f + r) % f then f else 0) = 30 / f * f
    rw [sum_comm]; /-> ⊢ (∑ y ∈ range f, ∑ x ∈ range (30 / f), if a % f = (x * f + y) % f then f else 0) = 30 / f * f -/ rw [sum_eq_single_of_mem _ (mem_range.2 (a.mod_lt h))] <;> simp +contextual [Nat.mod_eq_of_lt, eq_comm]
  have : ∑ v, proj g u v = ∏ l : Fin 5, 30 := by rw [← prod_congr rfl fun (l : Fin 5) _ => k (rad_pos g l) (rad_dvd g l) (u l), Fintype.prod_sum]; /-> ⊢ ∑ v, proj g u v = ∑ x, ∏ i, if ↑(u i) % rg_rad g ↑i = ↑(x i) % rg_rad g ↑i then rg_rad g ↑i else 0 -/ simp only [proj]
  trans 𝔼 v, proj g u v * φ u
  --> ⊢ 𝔼 v, ↑(proj g u v) * φ v = 𝔼 v, ↑(proj g u v) * φ u
  · refine expect_congr rfl fun v _ => mul_eq_mul_left_iff.2 (or_iff_not_imp_right.2 fun e => (h v fun l => ?_).symm)
    --> v : Tup 5;  x✝ : v ∈ univ;  e : ¬↑(proj g u v) = 0;  l : Fin 5  ⊢ Eqv 1 (rg_rad g ↑l) (u l) (v l)
    have := (ite_ne_right_iff.1 (prod_ne_zero_iff.1 (Nat.cast_ne_zero.1 e) l (mem_univ l))).1
    --> this : ↑(u l) % rg_rad g ↑l = ↑(v l) % rg_rad g ↑l
    unfold Eqv; split
    --> h✝ : rg_rad g ↑l = 30  ⊢ 1 (u l) = v l
    exacts [by simpa [‹_ = 30›, Nat.mod_eq_of_lt, Fin.val_inj] using this, this]
  --> ⊢ 𝔼 v, ↑(proj g u v) * φ u = φ u
  · rw [← expect_mul, expect_eq, ← Nat.cast_sum, this]; /-> ⊢ dens (Tup 5) * ↑(∏ l, 30) * φ u = φ u -/ norm_num [dens]

theorem power_psd (h : rg_twice g = 1) (e : rg_power g k c b x n = 1) (a : Tup 5 → ℝ) :
    ∑ u, a u * ∑ v, a v * rg_op g k c b x (can g (two u v)) ≤ ∑ u, a u * ∑ v, a v * proj g u v := by
  have J {φ : Tup 5 → ℝ} (h : ∀ u v, (∀ l : Fin 5, Eqv 1 (rg_rad g l) (u l) (v l)) → φ u = φ v) : 𝔼 v, (∑ u, a u * proj g v u) * φ v = ∑ u, a u * φ u := by
    simp only [sum_mul, expect_sum_comm, mul_assoc, ← mul_expect]
    --> ⊢ ∑ x, a x * 𝔼 i, ↑(proj g i x) * φ i = ∑ u, a u * φ u
    exact sum_congr rfl fun u _ => by simp only [← expect_proj φ (h u), proj, eq_comm]
  have := power_le h e fun v => ∑ u, a u * proj g v u
  --> this : 𝔼 u, 𝔼 v, (∑ u_1, a u_1 * ↑(proj g u u_1)) * ((∑ u, a u * ↑(proj g v u)) * rg_op g k c b x (can g (two u v))) ≤ 𝔼 u, (∑ u_1, a u_1 * ↑(proj g u u_1)) * ∑ u_1, a u_1 * ↑(proj g u u_1)
  simp only [← mul_expect] at this
  --> this : 𝔼 i, (∑ u, a u * ↑(proj g i u)) * 𝔼 i_1, (∑ u, a u * ↑(proj g i_1 u)) * rg_op g k c b x (can g (two i i_1)) ≤ …
  rw [J, J] at this
  --> this : ∑ u, a u * 𝔼 i, (∑ u, a u * ↑(proj g i u)) * rg_op g k c b x (can g (two u i)) ≤ ∑ u, a u * ∑ u_1, a u_1 * ↑(proj g u u_1)
  · refine this.trans' (sum_le_sum fun u _ => (congrArg _ (J fun v w k => ?_)).ge)
    --> e : rg_power g k✝ c b x n = 1
    --> this : ∑ u, a u * 𝔼 i, (∑ u, a u * ↑(proj g i u)) * rg_op g k✝ c b x (can g (two u i)) ≤ …;  u : Tup 5
    --> x✝ : u ∈ univ;  v w : Tup 5;  k : ∀ (l : Fin 5), Eqv 1 (rg_rad g ↑l) (v l) (w l)
    --> ⊢ rg_op g k✝ c b x (can g (two u v)) = rg_op g k✝ c b x (can g (two u w))
    rw [can, can, rk_two h (π := 1) (z := two u w) (fun _ => rfl) (by simp [k, Eqv.of_eq])]
  --> this : ∑ u, a u * 𝔼 i, (∑ u, a u * ↑(proj g i u)) * rg_op g k c b x (can g (two u i)) ≤ …
  --> ⊢ ∀ (u v : Tup 5), (∀ (l : Fin 5), Eqv 1 (rg_rad g ↑l) (u l) (v l)) → ∑ u_1, a u_1 * ↑(proj g u u_1) = ∑ u, a u * ↑(proj g v u)
  · intro u v k; /-> e : rg_power g k✝ c b x n = 1;  this : ∑ u, a u * 𝔼 i, (∑ u, a u * ↑(proj g i u)) * rg_op g k✝ c b x (can g (two u i)) ≤ …;  u v : Tup 5;  k : ∀ (l : Fin 5), Eqv 1 (rg_rad g ↑l) (u l) (v l) -/ simp only [proj, (k _).mod (.of_eq rfl)]
  --> ⊢ ∀ (u v : Tup 5), (∀ (l : Fin 5), Eqv 1 (rg_rad g ↑l) (u l) (v l)) → 𝔼 i, (∑ u, a u * ↑(proj g i u)) * rg_op g k c b x (can g (two u i)) = 𝔼 i, (∑ u, a u * ↑(proj g i u)) * rg_op g k c b x (can g (two v i))
  · refine fun u v k => expect_congr rfl fun w _ => ?_
    --> e : rg_power g k✝ c b x n = 1
    --> this : 𝔼 i, (∑ u, a u * ↑(proj g i u)) * 𝔼 i_1, (∑ u, a u * ↑(proj g i_1 u)) * rg_op g k✝ c b x (can g (two i i_1)) ≤ …
    --> u v : Tup 5;  k : ∀ (l : Fin 5), Eqv 1 (rg_rad g ↑l) (u l) (v l);  w : Tup 5;  x✝ : w ∈ univ
    --> ⊢ (∑ u, a u * ↑(proj g w u)) * rg_op g k✝ c b x (can g (two u w)) = (∑ u, a u * ↑(proj g w u)) * rg_op g k✝ c b x (can g (two v w))
    rw [can, can, rk_two h (π := 1) (z := two v w) (fun _ => rfl) (by simp [k, Eqv.of_eq])]

theorem psd_of {S : Type} [Fintype S] {K : S → S → ℝ} (h : ∀ u v, K v u = K u v) (k : ∀ a : S → ℝ, 0 ≤ ∑ u, a u * ∑ v, K u v * a v) : PSD K :=
  .of_dotProduct_mulVec_nonneg (Matrix.ext h) k

variable [F : Hyp]

@[simp] theorem KK_zero : KK 0 = 1 := by ext; /-> x✝¹ x✝ : Tup 5  ⊢ KK 0 x✝¹ x✝ = 1 x✝¹ x✝ -/ simp [KK, rk_nil F.re.nil.2.1, F.re.nil.2.2.1]
@[simp] theorem tab2_nil (h : b < 2) : tab2 b u v = 1 := (tab_nil (F.re.nil.2.2.2 b h).1).trans (F.re.nil.2.2.2 b h).2

theorem KK_odd (h : j < rg_nU) : KK (2 * j + 1) = gram fun x u => √(dens (Tup 5)) * rg_data (8 * j + 5) (rk (rg_ksig j) (two u x)) := by
  ext u v
  --> u v : Tup 5
  --> ⊢ KK (2 * j + 1) u v = gram (fun x u => √(dens (Tup 5)) * rg_data (8 * j + 5) (rk (rg_ksig j) (two u x))) u v
  rw [gram, sum_congr rfl fun _ _ => mul_mul_mul_comm ..]
  --> ⊢ KK (2 * j + 1) u v = ∑ x, √(dens (Tup 5)) * √(dens (Tup 5)) * (… * rg_data (8 * j + 5) (rk (rg_ksig j) (two v x)))
  simp only [Real.mul_self_sqrt dens_nonneg, ← mul_sum, ← expect_eq, ← sqr_eq (F.re.sig j h).1]
  --> ⊢ KK (2 * j + 1) u v = sqr (rg_ksig j) (rg_data (8 * j + 5)) (can (rg_ksig j) (two u v))
  rw [KK, show (2 * j + 1) / 2 = j by omega, show 1 - (2 * j + 1) % 2 = 0 by omega]
  --> ⊢ rg_D j (rk (rg_ksig j) (two u v)) + ↑0 = sqr (rg_ksig j) (rg_data (8 * j + 5)) (can (rg_ksig j) (two u v))
  simp only [rg_D, rank_eq, dg_cat, Nat.cast_zero, add_zero]; rfl

theorem KK_psd (h : k / 2 < rg_nU) : PSD (KK k) := by
  obtain ⟨j, e⟩ := k.even_or_odd'
  --> j : ℕ;  e : k = 2 * j ∨ k = 2 * j + 1
  have : PSD (KK (2 * j + 1)) := by rw [KK_odd (by omega)]; /-> ⊢ PSD (gram fun x u => √(dens (Tup 5)) * rg_data (8 * j + 5) (rk (rg_ksig j) (two u x))) -/ exact psd_gram _
  rcases e with rfl | rfl
  --> h : 2 * j / 2 < rg_nU  ⊢ PSD (KK (2 * j))
  exacts [KK_even ▸ this.plus IsKer.one.psd, this]

theorem KK_null (h : j < rg_nU) (z) : let π (u : Tup 4) := tab (8 * j + 4) (cat u z)
    form (fun u v => KK (2 * j + 1) (take (cat u z)) (take (cat v z))) π π = 0 := by
  rw [KK_odd h]
  --> ⊢ let π := fun u => tab (8 * j + 4) (cat u z); form (fun u v => gram (fun x u => √(dens (Tup 5)) * rg_data (8 * j + 5) (rk (rg_ksig j) (two u x))) (take (cat u z)) (take (cat v z))) π π = 0
  refine (form_gram _ _ _).trans (sum_eq_zero fun x _ => mul_self_eq_zero.2 ?_)
  --> x : Tup 5;  x✝ : x ∈ univ  ⊢ ∑ s, … x (take (cat s z)) * tab (8 * j + 4) (cat s z) = 0
  obtain ⟨h5, sub, e⟩ := F.re.null j h
  --> h5 : rg_len (rg_rsig (8 * j + 4)) ≤ 5;  sub : rg_sub (rg_rsig (8 * j + 4)) 0 0 (rg_ksig j) = 1
  --> e : ∀ i < rg_size (rg_ksig j), rg_null j (rg_unrank (rg_ksig j) i) = 0
  obtain ⟨lt, π, s⟩ := rk_spec (rg_ksig j) (two (fun _ => z 0) x)
  --> lt : rk (rg_ksig j) (two (fun x => z 0) x) < rg_size (rg_ksig j);  π : Equiv.Perm Col
  --> s : Sim (rg_ksig j) π (two (fun x => z 0) x) (dg (can (rg_ksig j) (two (fun x => z 0) x)))
  replace e := e _ lt
  --> e : rg_null j (rg_unrank (rg_ksig j) (rk (rg_ksig j) (two (fun x => z 0) x))) = 0
  simp only [rg_null, rg_R, rank_eq, dg_cat, ← can.eq_1] at e
  have tw := (F.re.sig j h).1
  --> tw : rg_twice (rg_ksig j) = 1
  have ok := @ok_two _ 4 (two (fun _ => z 0) x) tw (by omega)
  --> ok : Ok (rg_ksig j) 4 (rg_top (rg_ksig j) (can (rg_ksig j) (two (fun x => z 0) x)) (rg_len (rg_ksig j)))
  generalize can _ _ = w at *
  --> w : ℕ;  s : Sim (rg_ksig j) π (two (fun x => z 0) x) (dg w)
  --> ok : Ok (rg_ksig j) 4 (rg_top (rg_ksig j) w (rg_len (rg_ksig j)))
  replace e := (s.master ok (Φ := fun u => tab (8 * j + 4) (cat u z) * rg_data (8 * j + 5) (rk (rg_ksig j) (two (take (cat u z)) x)))
    (fun y => let y := cat (n := 4) (take y) (dg (w / rg_pw 4)); tab (8 * j + 4) y * rg_data (8 * j + 5) (rk (rg_ksig j) y)) fun σ u y s k => ?_).trans e
  --> e : 𝔼 u, tab (8 * j + 4) (cat u z) * rg_data (8 * j + 5) (rk (rg_ksig j) (two (take (cat u z)) x)) = 0
  · simp [expect_eq, dens] at e
    --> e : ∑ u, tab (8 * j + 4) (cat u z) * rg_data (8 * j + 5) (rk (rg_ksig j) (two (take (cat u z)) x)) = 0
    rw [sum_congr rfl fun _ _ => mul_right_comm ..]
    --> ⊢ ∑ x_1, √(dens (Tup 5)) * tab (8 * j + 4) (cat x_1 z) * rg_data (8 * j + 5) (rk (rg_ksig j) (two (take (cat x_1 z)) x)) = 0
    simp only [mul_assoc, ← mul_sum, e, mul_zero]
  --> σ : Equiv.Perm Col;  u : Tup 4;  y : Y;  s : Sim (rg_ksig j) σ (two (fun x => z 0) x) (dg w)
  --> k : ∀ (l : Fin 4), Eqv σ (rg_rad (rg_ksig j) ↑l) (u l) (y ↑l)
  --> ⊢ tab (8 * j + 4) (cat u z) * rg_data (8 * j + 5) (rk (rg_ksig j) (two (take (cat u z)) x)) = let y := cat (take y) (dg (w / rg_pw 4)); tab (8 * j + 4) y * rg_data (8 * j + 5) (rk (rg_ksig j) y)
  have t : Sim (rg_ksig j) σ (two (take (cat u z)) x) (cat (n := 4) (take y) (dg (w / rg_pw 4))) := ⟨s.fix, fun
    | 0 => k 0 | 1 => k 1 | 2 => k 2 | 3 => k 3
    | l + 4 => by simp only [cat_add, dg, dig_div]; have := s.eqv (l + 4); /-> l : ℕ;  this : Eqv σ (rg_rad (rg_ksig j) (l + 4)) (two (fun x => z 0) x (l + 4)) (dg w (l + 4))  ⊢ Eqv σ (rg_rad (rg_ksig j) (l + 4)) (two (take (cat u z)) x (l + 4)) ⟨rg_dig w (l + 4), ⋯⟩ -/ cases l <;> exact this⟩
  simp only [tab, t.rk]
  --> ⊢ rg_entry (8 * j + 4) (rk (rg_rsig (8 * j + 4)) (cat u z)) * rg_data (8 * j + 5) (rk (rg_ksig j) (cat (take y) (dg (w / rg_pw 4)))) = rg_entry (8 * j + 4) (rk (rg_rsig (8 * j + 4)) (cat (take y) (dg (w / rg_pw 4)))) * rg_data (8 * j + 5) (rk (rg_ksig j) (cat (take y) (dg (w / rg_pw 4))))
  refine congrArg (· * _) (congrArg (rg_entry _) (.trans (rk_congr fun l hl => ?_) (t.sub sub).rk))
  --> l : ℕ;  hl : l < rg_len (rg_rsig (8 * j + 4))  ⊢ cat u z l = (two (take (cat u z)) x ∘ rg_pos 0) l
  exact (two_left (u := take (cat u z)) ⟨l, hl.trans_le h5⟩).symm

theorem tab_abs (h : j < rg_nU) (e : n = 1 ∨ n = 2) (u v : Tup 4) :
    tab (8 * j + 1 + n) (cat u (cat v z ∘ rg_pos 2)) = |KK (2 * j) (take (cat u z)) (take (cat v z)) ^ n| := by
  obtain ⟨a, b, c⟩ := F.re.sig j h
  --> a : rg_twice (rg_ksig j) = 1;  b : rg_rsig (8 * j + 2) = rg_ksig j
  --> c : rg_rsig (8 * j + 3) = rg_ksig j
  rw [tab, KK, Nat.mul_div_right _ two_pos, rk_two a (π := 1) (z := cat u (cat v z ∘ rg_pos 2)) fun _ => rfl]
  --> ⊢ rg_entry (8 * j + 1 + n) (rk (rg_rsig (8 * j + 1 + n)) (cat u (cat v z ∘ rg_pos 2))) = |(rg_D j (rk (rg_ksig j) (cat u (cat v z ∘ rg_pos 2))) + ↑(1 - 2 * j % 2)) ^ n|
  · rcases e with rfl | rfl <;> simp [rg_entry, add_assoc, b, c, Nat.mul_add_div]
  --> ⊢ ∀ (l : Fin 5), Eqv 1 (rg_rad (rg_ksig j) ↑l) (take (cat u z) l) (cat u (cat v z ∘ rg_pos 2) ↑l) ∧ Eqv 1 (rg_rad (rg_ksig j) ↑l) (take (cat v z) l) (cat u (cat v z ∘ rg_pos 2) (↑l + 5))
  · intro l; fin_cases l <;> exact ⟨.of_eq rfl, .of_eq rfl⟩

theorem eigen_nrm (hk : k / 2 < rg_nU) (hc : c / 2 < rg_nU) (s : rg_spin (rg_ksig (c / 2)) = 1) (h : rg_eigen k c b x n = 1) :
    Nrm 1 (fun u v => KK k u v * KC c (u 4) (v 4)) (av fun u => tab2 b u u) x := by
  obtain ⟨b0, h5, s1, s2, s3, e⟩ := yes h
  --> b0 : b ≠ 0;  h5 : rg_len (rg_rsig b) ≤ 5;  s1 : rg_sub (rg_rsig b) 0 0 (rg_ksig (k / 2)) = 1
  --> s2 : rg_sub (rg_rsig b) 0 4 (rg_ksig (k / 2)) = 1
  --> s3 : rg_sub (rg_ksig (c / 2)) 0 3 (rg_ksig (k / 2)) = 1;  e : rg_power (rg_ksig (k / 2)) k c b x n = 1
  have x0 := (yes e).1
  --> x0 : 0 < x
  refine ⟨(KK_psd hk).mul ((KK_psd hc).comp _), av_nonneg fun _ => tab_nonneg, x0.le, nofun, fun _ v => ?_, nofun⟩
  --> x✝ : 1 = 1;  v : Tup 5 → ℝ
  --> ⊢ form … ((av fun u => tab2 b u u) * v) ((av fun u => tab2 b u u) * v) ≤ x * ∑ s, av (fun u => tab2 b u u) s * v s ^ 2
  have := mul_le_mul_of_nonneg_left (power_le (F.re.sig _ hk).1 e fun u => √(tab2 b u u) * v u) x0.le
  --> this : x * 𝔼 u, 𝔼 v_1, √(tab2 b u u) * v u * (√(tab2 b v_1 v_1) * v v_1 * rg_op (rg_ksig (k / 2)) k c b x (can (rg_ksig (k / 2)) (two u v_1))) ≤ x * 𝔼 u, √(tab2 b u u) * v u * (√(tab2 b u u) * v u)
  have o (u v) : rg_op (rg_ksig (k / 2)) k c b x (can (rg_ksig (k / 2)) (two u v)) = √(tab2 b u u) * (KK k u v * KC c (u 4) (v 4)) * √(tab2 b v v) / x := by
    rw [rg_op, if_pos b0, R_can s1, R_can s2, tab_five (y := two u v ∘ rg_pos 0) h5 two_left, tab_five (y := two u v ∘ rg_pos 4) h5 two_right,
      rg_K, rg_K, rank_can s3, rank_can sub_refl, KC_eq s]; /-> ⊢ √(tab2 b u u) * ((rg_D (k / 2) (rk (rg_ksig (k / 2)) (two u v ∘ rg_pos 0)) + ↑(1 - k % 2)) * KC c ((two u v ∘ rg_pos 3) 0) ((two u v ∘ rg_pos 3) 5)) * √(tab2 b v v) / x = … -/ rfl
  rw [← funext fun u => Real.mul_self_sqrt (x := tab2 b u u) tab_nonneg]
  --> ⊢ form … ((av fun u => √(tab2 b u u) * √(tab2 b u u)) * v) ((av fun u => √(tab2 b u u) * √(tab2 b u u)) * v) ≤ x * ∑ s, av (fun u => √(tab2 b u u) * √(tab2 b u u)) s * v s ^ 2
  simp only [o, expect_eq, mul_sum, form, av, Pi.mul_apply] at this ⊢
  --> this : ∑ x_1, ∑ i, x * (dens (Tup 5) * (dens (Tup 5) * (√(tab2 b x_1 x_1) * v x_1 * (√(tab2 b i i) * v i * (√(tab2 b x_1 x_1) * (KK k x_1 i * KC c (x_1 4) (i 4)) * √(tab2 b i i) / x))))) ≤ ∑ i, x * (dens (Tup 5) * (√(tab2 b i i) * v i * (√(tab2 b i i) * v i)))
  --> ⊢ ∑ s, ∑ t, dens (Tup 5) * (√(tab2 b s s) * √(tab2 b s s)) * v s * (KK k s t * KC c (s 4) (t 4)) * (dens (Tup 5) * (√(tab2 b t t) * √(tab2 b t t)) * v t) ≤ ∑ i, x * (dens (Tup 5) * (√(tab2 b i i) * √(tab2 b i i)) * v i ^ 2)
  have k (a b c d e f : ℝ) : a * (b * b) * c * d * (a * (e * e) * f) ≤ x * (a * (a * (b * c * (e * f * (b * d * e / x))))) := by clear * - x0; field_simp; /-> ⊢ a ^ 2 * b ^ 2 * c * d * e ^ 2 * f ≤ a ^ 2 * b ^ 2 * c * d * e ^ 2 * f -/ rfl
  --> ⊢ ∑ s, ∑ t, … * (KK k✝ s t * KC c (s 4) (t 4)) * … ≤ …
  exact (sum_le_sum fun _ _ => sum_le_sum fun _ _ => k ..).trans (this.trans_eq (sum_congr rfl fun _ _ => by ring))

theorem dom_psd (h : j < rg_nU) : PSD fun u v => if rg_core j = 0 then KK (2 * j) u v * KC (2 * rg_C j) (u 4) (v 4) - tab2 (8 * j + 1) u v
    else KK (2 * j) u v - tab2 (8 * j + 1) u v * KC (2 * rg_C j) (u 0) (v 0) ^ 2 := by
  obtain ⟨a, b, c⟩ | ⟨hc, s1, s, s2, e⟩ := F.re.dom j h
  --> a : rg_C j = 0;  b : rg_len (rg_rsig (8 * j + 1)) = 0;  c : rg_entry (8 * j + 1) 0 = 1
  · simpa [a, KC, tab2, tab_nil b, c, @KK_even j] using KK_psd (k := 2 * j + 1) (by omega)
  --> hc : rg_C j < rg_nU;  s1 : rg_sub (rg_rsig (8 * j + 1)) 0 0 (rg_ksig j) = 1
  --> s : rg_spin (rg_ksig (rg_C j)) = 1
  --> s2 : rg_sub (rg_ksig (rg_C j)) 0 (if rg_core j = 0 then 3 else 0) (rg_ksig j) = 1
  --> e : rg_power (rg_ksig j) (2 * j) (2 * rg_C j) 0 (rg_scale j) (rg_steps j) = 1
  have tw := (F.re.sig j h).1
  --> tw : rg_twice (rg_ksig j) = 1
  have d (j) : 2 * j / 2 = j := by omega
  rw [← d (rg_C j)] at hc s s2
  --> hc : 2 * rg_C j / 2 < rg_nU;  s : rg_spin (rg_ksig (2 * rg_C j / 2)) = 1
  --> s2 : rg_sub (rg_ksig (2 * rg_C j / 2)) 0 (if rg_core j = 0 then 3 else 0) (rg_ksig j) = 1
  generalize hE : (fun u v : Tup 5 => if rg_core j = 0 then (_ : ℝ) else _) = E
  --> E : Tup 5 → Tup 5 → ℝ
  --> hE : (fun u v => if rg_core j = 0 then KK (2 * j) u v * KC (2 * rg_C j) (u 4) (v 4) - tab2 (8 * j + 1) u v else KK (2 * j) u v - tab2 (8 * j + 1) u v * KC (2 * rg_C j) (u 0) (v 0) ^ 2) = E
  --> ⊢ PSD E
  have o (u v) : rg_op (rg_ksig j) (2 * j) (2 * rg_C j) 0 (rg_scale j) (can (rg_ksig j) (two u v)) = proj (rg_ksig j) u v - E u v / rg_scale j := by
    obtain ⟨-, π, t⟩ := rk_spec (rg_ksig j) (two u v)
    --> π : Equiv.Perm Col;  t : Sim (rg_ksig j) π (two u v) (dg (can (rg_ksig j) (two u v)))
    refine congrArg₂ (fun (a : ℕ) b => a - b / rg_scale j) ((prod_range _).trans (prod_congr rfl fun l _ =>
      if_congr (add_comm l.1 5 ▸ (two_spec tw t l).1.mod (two_spec tw t l).2) rfl rfl)) ?_
    --> ⊢ (if rg_core (2 * j / 2) = 0 then rg_K (2 * j) 0 (can (rg_ksig j) (two u v)) * rg_K (2 * rg_C j) 3 (can (rg_ksig j) (two u v)) - rg_R (4 * (2 * j) + 1) 0 (can (rg_ksig j) (two u v)) else rg_K (2 * j) 0 (can (rg_ksig j) (two u v)) - rg_R (4 * (2 * j) + 1) 0 (can (rg_ksig j) (two u v)) * rg_K (2 * rg_C j) 0 (can (rg_ksig j) (two u v)) ^ 2) = E u v
    rw [← hE, rg_K, d, show 4 * (2 * j) = 8 * j by ring, R_can s1, rank_can sub_refl]
    split_ifs at s2 ⊢ with c <;> rw [rg_K, rank_can s2, KC_eq s] <;> simp only [c, KK, d] <;> rfl
  refine psd_of (fun u v => ?_) fun a => ?_
  --> u v : Tup 5  ⊢ E v u = E u v
  · have k {K : Tup 5 → _} (h : PSD K) (u v) : K v u = K u v := congr($(h.1.eq) u v)
    simp only [← hE, KC, k (KK_psd hc), k (KK_psd ((d j).trans_lt h)), k (ker_psd h)]
  --> a : Tup 5 → ℝ  ⊢ 0 ≤ ∑ u, a u * ∑ v, E u v * a v
  · have := power_psd tw e a
    --> this : ∑ u, a u * ∑ v, a v * rg_op (rg_ksig j) (2 * j) (2 * rg_C j) 0 (rg_scale j) (can (rg_ksig j) (two u v)) ≤ ∑ u, a u * ∑ v, a v * ↑(proj (rg_ksig j) u v)
    simp only [o, mul_sub, sum_sub_distrib, sub_le_self_iff, mul_div, ← sum_div, le_div_iff₀ (yes e).1, zero_mul, mul_comm _ (E ..)] at this
    --> this : 0 ≤ ∑ i, a i * ∑ i_1, E i i_1 * a i_1
    exact this

end
end Potts.Rg
end

section -- Ring.Mach
/-! What the tables of N.RgMach satisfy (owner: helper5). -/
namespace Potts.Rg
noncomputable section
open Finset Numerics Function BigOperators B1
set_option maxHeartbeats 100000

variable {d e k n p t : ℕ} {x x' z z' : ℝ} {y : Y}

def Cmp (d : ℕ) (x y : ℝ) : Prop := if d = 0 then y ≤ x else x ≤ y

namespace Cmp

theorem of_eq (h : x = z) : Cmp d x z := by simp [Cmp, h]
theorem trans (h : Cmp d x z) (k : Cmp d z z') : Cmp d x z' := by grind [Cmp]
theorem mul (h : Cmp d x z) (k : 0 ≤ x') : Cmp d (x' * x) (x' * z) := by cases d <;> exact mul_le_mul_of_nonneg_left h k

theorem expect {S : Type} [Fintype S] {f g : S → ℝ} (h : ∀ s, Cmp d (f s) (g s)) : Cmp d (𝔼 s, f s) (𝔼 s, g s) := by
  cases d <;> exact expect_le_expect fun s _ => h s

theorem prod {S : Type} {I : Finset S} {f g : S → ℝ} (h : ∀ s ∈ I, 0 ≤ f s ∧ 0 ≤ g s ∧ Cmp d (f s) (g s)) :
    0 ≤ I.prod f ∧ 0 ≤ I.prod g ∧ Cmp d (I.prod f) (I.prod g) := by
  choose a b c using h
  --> a : ∀ s ∈ I, 0 ≤ f s;  b : ∀ s ∈ I, 0 ≤ g s;  c : ∀ s ∈ I, Cmp d (f s) (g s)
  refine ⟨prod_nonneg a, prod_nonneg b, ?_⟩
  --> ⊢ Cmp d (I.prod f) (I.prod g)
  cases d
  --> c : ∀ s ∈ I, Cmp 0 (f s) (g s)  ⊢ Cmp 0 (I.prod f) (I.prod g)
  exacts [prod_le_prod b c, prod_le_prod a c]

end Cmp

theorem floor_spec (h : p ≤ x) (e : x ≤ p + 2 ^ k) : rg_floor x p (2 ^ k) ≤ x ∧ x ≤ rg_floor x p (2 ^ k) + 1 := by
  induction k generalizing p with
  --> e : x ≤ ↑p + 2 ^ 0  ⊢ ↑(rg_floor x p (2 ^ 0)) ≤ x ∧ x ≤ ↑(rg_floor x p (2 ^ 0)) + 1
  | zero => rw [rg_floor]; /-> ⊢ ↑(if 2 ^ 0 < 2 then p else rg_floor x (if ↑(p + 2 ^ 0 / 2) < x then p + 2 ^ 0 / 2 else p) (2 ^ 0 / 2)) ≤ x ∧ x ≤ ↑(if 2 ^ 0 < 2 then p else rg_floor x (if ↑(p + 2 ^ 0 / 2) < x then p + 2 ^ 0 / 2 else p) (2 ^ 0 / 2)) + 1 -/ simpa [h] using e
  | succ k ih =>
    --> ih : ∀ {p : ℕ}, ↑p ≤ x → x ≤ ↑p + 2 ^ k → ↑(rg_floor x p (2 ^ k)) ≤ x ∧ x ≤ ↑(rg_floor x p (2 ^ k)) + 1
    --> e : x ≤ ↑p + 2 ^ (k + 1)  ⊢ ↑(rg_floor x p (2 ^ (k + 1))) ≤ x ∧ x ≤ ↑(rg_floor x p (2 ^ (k + 1))) + 1
    rw [rg_floor, pow_succ, if_neg (by have := k.two_pow_pos; omega), Nat.mul_div_left _ two_pos]
    --> ⊢ ↑(rg_floor x (if ↑(p + 2 ^ k) < x then p + 2 ^ k else p) (2 ^ k)) ≤ x ∧ x ≤ ↑(rg_floor x (if ↑(p + 2 ^ k) < x then p + 2 ^ k else p) (2 ^ k)) + 1
    rw [pow_succ] at e
    --> e : x ≤ ↑p + 2 ^ k * 2
    apply ih <;> push_cast <;> split <;> linarith

theorem hi_spec (i) : rg_hi i ≤ Real.exp (i / 4096) ∧ Real.exp (i / 4096) ≤ rg_hi i + 1 := by
  refine floor_spec (by simp [Real.exp_nonneg]) ?_
  --> ⊢ Real.exp (↑i / 4096) ≤ ↑0 + 2 ^ (i / 2816 + 1)
  have : (i : ℝ) ≤ (i / 2816 + 1 : ℕ) * 2816 := by norm_cast; /-> ⊢ i ≤ (i / 2816 + 1) * 2816 -/ omega
  grw [Nat.cast_zero, zero_add, ← Real.le_log_iff_exp_le (by positivity), Real.log_pow, ← Real.log_two_gt_d9]
  --> ⊢ ↑i / 4096 ≤ ↑(i / 2816 + 1) * 0.6931471803
  linarith [i.cast_nonneg (α := ℝ)]

def EE (x : ℝ) : ℝ := (x / 67108864).exp

theorem EE_add : EE x * EE z = EE (x + z) := by simp only [EE, add_div, Real.exp_add]
theorem EE_le (h : x ≤ z) : EE x ≤ EE z := by unfold EE; /-> ⊢ Real.exp (x / 67108864) ≤ Real.exp (z / 67108864) -/ gcongr
theorem val_eq : rg_val n = EE (n - rg_B) := rfl

theorem div_spec (n) (h : 0 < k) : ((n / k : ℕ) * k : ℝ) ≤ n ∧ (n : ℝ) ≤ (n / k : ℕ) * k + k :=
  mod_cast ⟨Nat.div_mul_le_self .., (Nat.lt_div_mul_add h).le⟩

theorem ex_spec (n) : rg_ex n ≤ EE n ∧ EE (n - 5) ≤ rg_ex n + 7 := by
  obtain ⟨h1, h2⟩ := hi_spec (n / 16384)
  --> h1 : ↑(rg_hi (n / 16384)) ≤ Real.exp (↑(n / 16384) / 4096)
  --> h2 : Real.exp (↑(n / 16384) / 4096) ≤ ↑(rg_hi (n / 16384)) + 1
  have e : (n : ℝ) = 16384 * (n / 16384 : ℕ) + (n % 16384 : ℕ) ∧ (n % 16384 : ℕ) ≤ (16384 : ℝ) := by norm_cast; /-> ⊢ n = 16384 * (n / 16384) + n % 16384 ∧ n % 16384 ≤ 16384 -/ omega
  simp only [rg_ex, Nat.cast_add, e.1]
  --> ⊢ ↑(rg_hi (n / 16384)) + ↑(rg_hi (n / 16384) / 16384 * (n % 16384) / 4096) ≤ EE (16384 * ↑(n / 16384) + ↑(n % 16384)) ∧ EE (16384 * ↑(n / 16384) + ↑(n % 16384) - 5) ≤ ↑(rg_hi (n / 16384)) + ↑(rg_hi (n / 16384) / 16384 * (n % 16384) / 4096) + 7
  generalize n % 16384 = r, rg_hi _ = h at *
  --> r h : ℕ;  h1 : ↑h ≤ Real.exp (↑(n / 16384) / 4096);  h2 : Real.exp (↑(n / 16384) / 4096) ≤ ↑h + 1
  --> e : ↑n = 16384 * ↑(n / 16384) + ↑r ∧ ↑r ≤ 16384
  --> ⊢ ↑h + ↑(h / 16384 * r / 4096) ≤ EE (16384 * ↑(n / 16384) + ↑r) ∧ EE (16384 * ↑(n / 16384) + ↑r - 5) ≤ ↑h + ↑(h / 16384 * r / 4096) + 7
  generalize n / 16384 = i at *
  --> i : ℕ;  h1 : ↑h ≤ Real.exp (↑i / 4096);  h2 : Real.exp (↑i / 4096) ≤ ↑h + 1
  --> e : ↑n = 16384 * ↑i + ↑r ∧ ↑r ≤ 16384
  --> ⊢ ↑h + ↑(h / 16384 * r / 4096) ≤ EE (16384 * ↑i + ↑r) ∧ EE (16384 * ↑i + ↑r - 5) ≤ ↑h + ↑(h / 16384 * r / 4096) + 7
  obtain ⟨a1, a2⟩ := @div_spec 16384 h (by omega)
  --> a1 : ↑(h / 16384) * ↑16384 ≤ ↑h;  a2 : ↑h ≤ ↑(h / 16384) * ↑16384 + ↑16384
  obtain ⟨b1, b2⟩ := @div_spec 4096 (h / 16384 * r) (by omega)
  --> b1 : ↑(h / 16384 * r / 4096) * ↑4096 ≤ ↑(h / 16384 * r)
  --> b2 : ↑(h / 16384 * r) ≤ ↑(h / 16384 * r / 4096) * ↑4096 + ↑4096
  push_cast at a1 a2 b1 b2
  --> a1 : ↑(h / 16384) * 16384 ≤ ↑h;  a2 : ↑h ≤ ↑(h / 16384) * 16384 + 16384
  --> b1 : ↑(h / 16384 * r / 4096) * 4096 ≤ ↑(h / 16384) * ↑r
  --> b2 : ↑(h / 16384) * ↑r ≤ ↑(h / 16384 * r / 4096) * 4096 + 4096
  have r0 := r.cast_nonneg (α := ℝ)
  --> r0 : 0 ≤ ↑r
  have p : 0 < 1 + (r / 67108864 : ℝ) := by positivity
  have k := Real.exp_add (i / 4096) (Real.log (1 + r / 67108864))
  --> k : Real.exp (↑i / 4096 + Real.log (1 + ↑r / 67108864)) = Real.exp (↑i / 4096) * Real.exp (Real.log (1 + ↑r / 67108864))
  rw [Real.exp_log p] at k
  --> k : Real.exp (↑i / 4096 + Real.log (1 + ↑r / 67108864)) = Real.exp (↑i / 4096) * (1 + ↑r / 67108864)
  refine ⟨.trans ?_ (k.ge.trans (Real.exp_le_exp.2 ?_)), (Real.exp_le_exp.2 ?_).trans (k.trans_le ?_)⟩
  --> ⊢ ↑h + ↑(h / 16384 * r / 4096) ≤ Real.exp (↑i / 4096) * (1 + ↑r / 67108864)
  · grw [← h1]; /-> ⊢ ↑h + ↑(h / 16384 * r / 4096) ≤ ↑h * (1 + ↑r / 67108864) -/ linear_combination b1 / 4096 + r / 67108864 * a1
  --> ⊢ ↑i / 4096 + Real.log (1 + ↑r / 67108864) ≤ (16384 * ↑i + ↑r) / 67108864
  · linarith [Real.log_le_sub_one_of_pos p]
  --> ⊢ (16384 * ↑i + ↑r - 5) / 67108864 ≤ ↑i / 4096 + Real.log (1 + ↑r / 67108864)
  · have : (1 + r / 67108864 : ℝ)⁻¹ ≤ 1 - (r - 5) / 67108864 := (inv_le_iff_one_le_mul₀ p).2 (by nlinarith only [r0, e.2])
    linarith [Real.one_sub_inv_le_log_of_pos p]
  --> ⊢ Real.exp (↑i / 4096) * (1 + ↑r / 67108864) ≤ ↑h + ↑(h / 16384 * r / 4096) + 7
  · grw [h2]; /-> ⊢ (↑h + 1) * (1 + ↑r / 67108864) ≤ ↑h + ↑(h / 16384 * r / 4096) + 7 -/ linarith [mul_le_mul_of_nonneg_left a2 r0]

theorem log_spec {a b : Tup 4 → ℕ} (hd : d < 2) (h : 𝔼 u, (rg_ex (min (a u + b u - e) rg_cap) : ℝ) ∈ Set.Icc (n : ℝ) (n + (4 : ℕ)))
    (k : rg_log d e n ≠ 0) : Cmp d (𝔼 u, rg_val (a u) * rg_val (b u)) (rg_val (rg_log d e n)) := by
  simp only [rg_log] at k ⊢
  --> k : (if if d = 0 then rg_ex (rg_ln (n + 24 * d - 12) + d) + 12 ≤ n else n + 12 ≤ rg_ex (rg_ln (n + 24 * d - 12) + d) ∧ n + 4 < rg_ex rg_cap / 810000 then e + (rg_ln (n + 24 * d - 12) + d) + 10 * d - (rg_B + 5) else 0) ≠ 0
  --> ⊢ Cmp d (𝔼 u, rg_val (a u) * rg_val (b u)) (rg_val (if if d = 0 then rg_ex (rg_ln (n + 24 * d - 12) + d) + 12 ≤ n else n + 12 ≤ rg_ex (rg_ln (n + 24 * d - 12) + d) ∧ n + 4 < rg_ex rg_cap / 810000 then e + (rg_ln (n + 24 * d - 12) + d) + 10 * d - (rg_B + 5) else 0))
  generalize rg_ln _ + d = y at *
  --> y : ℕ
  --> k : (if if d = 0 then rg_ex y + 12 ≤ n else n + 12 ≤ rg_ex y ∧ n + 4 < rg_ex rg_cap / 810000 then e + y + 10 * d - (rg_B + 5) else 0) ≠ 0
  --> ⊢ Cmp d (𝔼 u, rg_val (a u) * rg_val (b u)) (rg_val (if if d = 0 then rg_ex y + 12 ≤ n else n + 12 ≤ rg_ex y ∧ n + 4 < rg_ex rg_cap / 810000 then e + y + 10 * d - (rg_B + 5) else 0))
  obtain ⟨c, k⟩ := ite_ne_right_iff.1 k
  --> c : if d = 0 then rg_ex y + 12 ≤ n else n + 12 ≤ rg_ex y ∧ n + 4 < rg_ex rg_cap / 810000
  --> k : e + y + 10 * d - (rg_B + 5) ≠ 0
  rw [if_pos c, val_eq, Nat.cast_sub (by omega)]
  --> ⊢ Cmp d (𝔼 u, rg_val (a u) * rg_val (b u)) (EE (↑(e + y + 10 * d) - ↑(rg_B + 5) - ↑rg_B))
  suffices Cmp d (𝔼 u, EE (a u + b u - e - 5 * d)) (EE (y + 5 * d - 5)) by
    --> this : Cmp d (𝔼 u, EE (↑(a u) + ↑(b u) - ↑e - 5 * ↑d)) (EE (↑y + 5 * ↑d - 5))
    convert this.mul (x' := EE (e + 5 * d - 2 * rg_B)) (Real.exp_nonneg _) using 1 <;> push_cast [mul_expect, val_eq, EE_add]
    --> ⊢ 𝔼 u, EE (↑(a u) - ↑rg_B + (↑(b u) - ↑rg_B)) = 𝔼 i, EE (↑e + 5 * ↑d - 2 * ↑rg_B + (↑(a i) + ↑(b i) - ↑e - 5 * ↑d))
    exacts [expect_congr rfl fun _ _ => congrArg _ (by ring), by ring_nf]
  obtain ⟨y1, y2⟩ := ex_spec y
  --> y1 : ↑(rg_ex y) ≤ EE ↑y;  y2 : EE (↑y - 5) ≤ ↑(rg_ex y) + 7
  obtain ⟨h1, h2⟩ := h
  --> h1 : ↑n ≤ 𝔼 u, ↑(rg_ex (min (a u + b u - e) rg_cap))
  --> h2 : 𝔼 u, ↑(rg_ex (min (a u + b u - e) rg_cap)) ≤ ↑n + ↑4
  have m {f g : Tup 4 → ℝ} (c) (h : ∀ u, f u ≤ g u + c) : 𝔼 u, f u ≤ 𝔼 u, g u + c := by grw [h, expect_add_distrib, Fintype.expect_const]
  interval_cases d <;> simp only [Cmp, Nat.cast_zero, mul_zero, sub_zero, add_zero, Nat.cast_one, mul_one, add_sub_cancel_right, one_ne_zero, ↓reduceIte] at c ⊢
  --> hd : 0 < 2
  --> k✝ : (if if 0 = 0 then rg_ex y + 12 ≤ n else n + 12 ≤ rg_ex y ∧ n + 4 < rg_ex rg_cap / 810000 then e + y + 10 * 0 - (rg_B + 5) else 0) ≠ 0
  --> k : e + y + 10 * 0 - (rg_B + 5) ≠ 0;  c : rg_ex y + 12 ≤ n
  --> ⊢ EE (↑y - 5) ≤ 𝔼 i, EE (↑(a i) + ↑(b i) - ↑e)
  · rify at c
    --> c : ↑(rg_ex y) + 12 ≤ ↑n
    refine le_of_add_le_add_right (a := 1) (le_trans (by linarith) (h1.trans (m 1 fun u => (ex_spec _).1.trans ?_)))
    --> u : Tup 4  ⊢ EE ↑(min (a u + b u - e) rg_cap) ≤ EE (↑(a u) + ↑(b u) - ↑e) + 1
    obtain o | o := le_total (a u + b u) e
    --> o : a u + b u ≤ e
    · simp [o, EE, Real.exp_nonneg]
    --> o : e ≤ a u + b u
    · exact (EE_le (by simp [o])).trans (lt_add_one _).le
  --> hd : 1 < 2
  --> k✝ : (if if 1 = 0 then rg_ex y + 12 ≤ n else n + 12 ≤ rg_ex y ∧ n + 4 < rg_ex rg_cap / 810000 then e + y + 10 * 1 - (rg_B + 5) else 0) ≠ 0
  --> k : e + y + 10 * 1 - (rg_B + 5) ≠ 0;  c : n + 12 ≤ rg_ex y ∧ n + 4 < rg_ex rg_cap / 810000
  --> ⊢ 𝔼 i, EE (↑(a i) + ↑(b i) - ↑e - 5) ≤ EE ↑y
  · have c1 : (n + 12 : ℝ) ≤ rg_ex y := mod_cast c.1
    refine (m 7 fun u => (EE_le ?_).trans (ex_spec _).2).trans ((add_le_add_left h2 7).trans (by push_cast; /-> ⊢ ↑n + 4 + 7 ≤ EE ↑y -/ linarith))
    --> u : Tup 4  ⊢ ↑(a u) + ↑(b u) - ↑e - 5 ≤ ↑(min (a u + b u - e) rg_cap) - 5
    grw [expect_eq, show dens (Tup 4) = 810000⁻¹ by norm_num [dens], inv_mul_le_iff₀ (by norm_num),
      ← single_le_sum (fun _ _ => Nat.cast_nonneg _) (mem_univ u)] at h2
    --> h2 : ↑(rg_ex (min (a u + b u - e) rg_cap)) ≤ 810000 * (↑n + ↑4)
    norm_cast at h2
    --> h2 : rg_ex (min (a u + b u - e) rg_cap) ≤ 810000 * (n + 4)
    rw [(min_choice ..).resolve_right fun o => by rw [o] at h2; omega, sub_le_sub_iff_right, sub_le_iff_le_add]
    --> ⊢ ↑(a u) + ↑(b u) ≤ ↑(a u + b u - e) + ↑e
    norm_cast; /-> ⊢ a u + b u ≤ a u + b u - e + e -/ omega

theorem round_spec (h : rg_round d x ≠ 0) : Cmp d x (rg_val (rg_round d x)) := by
  have := (ite_ne_right_iff.1 h).1
  --> this : rg_cmp d x (rg_val (rg_floor (67108864 * Real.log (x + 1e-30) + ↑rg_B + 1.02 * ↑d - 1e-2) 0 (2 * rg_B))) = 1
  rw [show rg_round d x = _ from if_pos this]; /-> ⊢ Cmp d x (rg_val (rg_floor (67108864 * Real.log (x + 1e-30) + ↑rg_B + 1.02 * ↑d - 1e-2) 0 (2 * rg_B))) -/ exact (yes this :)

def listSum (L : ℕ → ℕ → ℕ) (n a b c : ℕ) := (∑ i ∈ range (n / 3 + 1), ∑ j ∈ range 3,
  let u := rg_term (rg_list c + (3 * i + j)); u / 4294967296 * L (a + u % 65536) (b + u / 65536 % 65536)) / 810000

def keyed (g h : ℕ) (L : ℕ → ℕ → ℕ) (m a r b s c n : ℕ) :=
  if 0 = 0 ∧ c < rg_nK ∧ rg_key c 0 = g ∧ rg_key c 1 = h ∧ rg_key c 2 = m ∧ rg_key c 3 = r ∧ rg_key c 4 = s then n else nest g h L 4 m a r b s

theorem run_eq (p x) (h : rg_own p (x / 64) = t) {i w} (hi : x - 64 * rg_at t = i) (e : rg_unrank (rg_sig t) i = w) : ∃ e e' q c n n',
    let get y := if y < x then rg_run.val p y else 0
    let g k := rg_sig (rg_src t k)
    let m := rg_top (rg_sig t) w (rg_len (rg_sig t))
    let L e a b := rg_leaf e 0 (get a) (get b)
    let K e := keyed (g 0) (g 1) (L e) m (rg_addr t 0 w) (rg_read t 0 w 1) (rg_addr t 1 w) (rg_read t 1 w 1) c
    let N e := listSum (L e) (rg_N (g 0) 4 m) (rg_addr t 0 w) (rg_addr t 1 w) c
    let j := if rg_par t ≠ 0 ∧ rg_kind t < 2 then rg_rank (rg_sig t) (rg_par t) w else i
    rg_run.val p x = (if i < rg_size (rg_sig t) then if j < i then get (64 * rg_at t + j) else if rg_kind t < 2 ∨ rg_kind t = 6 then if rg_kind t < 2 then if m + rg_nc (g 0) 4 ≤ 15 then
      if rg_again e (K e n) = e then rg_log (rg_kind t) e (K e n) else rg_log (rg_kind t) e' (K e' n')
      else 0 else q else rg_point t w (get (rg_near t 0 w i)) (get (rg_near t 1 w i)) (get (rg_near t 2 w i)) else 0) ∧
    n = N e ∧ n' = N e' := by
  subst h e hi
  refine ⟨_, _, _, _, _, _, rg_run.val.eq_def p x, ?_, ?_⟩ <;> refine congrArg (· / 810000) (sum_congr rfl fun i _ => ?_) <;>
    simp only [le_refl, true_or, ↓reduceIte, ne_self_iff_false, false_and, or_false, Nat.div_one, sum_range_succ, sum_range_zero, zero_add, rg_leaf]

def num (t : ℕ) (y : Y) : ℕ := rg_run.val (rg_prog t) (64 * rg_at t + rk (rg_sig t) y)
def V (t : ℕ) (y : Y) : ℝ := rg_val (num t y)
abbrev via (t k : ℕ) (y : Y) : Y := y ∘ rg_pos (rg_pat t k)

theorem V_pos : 0 < V t y := Real.exp_pos _
theorem Sim.V {π z} (h : Sim (rg_sig t) π y z) : V t y = V t z := by simp only [Rg.V, num, h.rk]
theorem lt_nT (h : rg_kind t ≠ 99 := by omega) : t < rg_nT := (ite_ne_right_iff.1 h).1

variable [F : Hyp]

theorem read_eq (h : t < rg_nT) (hk : k < 3) (w e) : rg_read t k w e = rg_part (rg_sig (rg_src t k)) (rg_pat t k) w (rg_low t k) e := by
  obtain ⟨a, b⟩ := F.ma.fit t h k hk
  --> a : rg_len (rg_sig (rg_src t k)) ≤ 16;  b : ∀ i < 16, rg_pos (rg_pat t k) i < 32
  have X (i) (hi : i < 32) : let x := 128 * t + 32 * k + i; x / 128 = t ∧ x / 32 % 4 % 3 = k ∧ x % 32 = i := by dsimp only; /-> ⊢ (128 * t + 32 * k + i) / 128 = t ∧ (128 * t + 32 * k + i) / 32 % 4 % 3 = k ∧ (128 * t + 32 * k + i) % 32 = i -/ omega
  have Z := X 0 (by omega)
  --> Z : let x := 128 * t + 32 * k + 0; x / 128 = t ∧ x / 32 % 4 % 3 = k ∧ x % 32 = 0
  rw [add_zero] at Z
  --> Z : let x := 128 * t + 32 * k; x / 128 = t ∧ x / 32 % 4 % 3 = k ∧ x % 32 = 0
  simp only [rg_read, rg_part, rg_desc, Z, ↓reduceIte, Nat.zero_sub, add_zero]
  --> ⊢ rg_go (128 * t + 32 * k + (rg_len (rg_sig (rg_src t k)) - rg_low t k)) w e (17 * (rg_sig (rg_src t k) % 2)) = rg_scan (rg_sig (rg_src t k)) (rg_pat t k) w (rg_low t k) e (rg_len (rg_sig (rg_src t k)) - rg_low t k) (17 * (rg_sig (rg_src t k) % 2))
  generalize 17 * _ = s, e : rg_len _ - _ = i
  --> s i : ℕ;  e : rg_len (rg_sig (rg_src t k)) - rg_low t k = i
  --> ⊢ rg_go (128 * t + 32 * k + i) w e✝ s = rg_scan (rg_sig (rg_src t k)) (rg_pat t k) w (rg_low t k) e✝ i s
  replace e := e.ge
  --> e : i ≤ rg_len (rg_sig (rg_src t k)) - rg_low t k
  generalize hg : rg_sig _ = g, ho : rg_low t k = o at a e ⊢
  --> g o : ℕ;  hg : rg_sig (rg_src t k) = g;  ho : rg_low t k = o;  a : rg_len g ≤ 16
  --> e : i ≤ rg_len g - o  ⊢ rg_go (128 * t + 32 * k + i) w e✝ s = rg_scan g (rg_pat t k) w o e✝ i s
  induction i generalizing s with
  --> e : 0 ≤ rg_len g - o  ⊢ rg_go (128 * t + 32 * k + 0) w e✝ s = rg_scan g (rg_pat t k) w o e✝ 0 s
  | zero => rw [rg_go, rg_scan]; simp only [add_zero, Z, ↓reduceIte]
  | succ i ih => ?_
  --> ih : ∀ (s : ℕ), i ≤ rg_len g - o → rg_go (128 * t + 32 * k + i) w e✝ s = rg_scan g (rg_pat t k) w o e✝ i s
  --> e : i + 1 ≤ rg_len g - o
  --> ⊢ rg_go (128 * t + 32 * k + (i + 1)) w e✝ s = rg_scan g (rg_pat t k) w o e✝ (i + 1) s
  have l : i + 1 < 32 := by omega
  have D := rg_desc.eq_1 (128 * t + 32 * k + (i + 1))
  have := And.intro (b i (by omega)) (Nat.le_of_dvd (by omega) (rad_dvd g (o + i)))
  --> this : rg_pos (rg_pat t k) i < 32 ∧ rg_rad g (o + i) ≤ 30
  simp only [X _ l, hg, ho, Nat.add_sub_cancel, i.succ_ne_zero, show o + i < rg_len g by omega, ↓reduceIte] at D
  --> D : rg_desc (128 * t + 32 * k + (i + 1)) = 1024 * (32 * g + (o + i)) + 32 * rg_pos (rg_pat t k) i + rg_rad g (o + i)
  rw [rg_go, rg_scan]
  replace D : let d := rg_desc (128 * t + 32 * k + (i + 1)); d / 32 % 32 = rg_pos (rg_pat t k) i ∧ d % 32 = rg_rad g (o + i) ∧ d / 1024 = 32 * g + (o + i) := by dsimp only; /-> ⊢ … / 32 % 32 = rg_pos (rg_pat t k) i ∧ rg_desc (128 * t + 32 * k + (i + 1)) % 32 = rg_rad g (o + i) ∧ rg_desc (128 * t + 32 * k + (i + 1)) / 1024 = 32 * g + (o + i) -/ and_intros <;> omega
  have N : let x := 16 * (32 * g + (o + i)) + s % 16; x / 512 = g ∧ min (x / 16 % 32) 16 = o + i ∧ x % 16 = s % 16 := by dsimp only; /-> ⊢ (16 * (32 * g + (o + i)) + s % 16) / 512 = g ∧ min ((16 * (32 * g + (o + i)) + s % 16) / 16 % 32) 16 = o + i ∧ (16 * (32 * g + (o + i)) + s % 16) % 16 = s % 16 -/ omega
  simp only [X _ l, le_refl, true_or, ↓reduceIte, D, rg_NT, N, Nat.add_succ_sub_one, add_zero, ih _ (Nat.le_of_succ_le e)]; rfl

theorem Ok.keyed {g m} (ok : Ok g 4 m) (h L a r b s c) : let n := keyed g h L m a r b s c (listSum L (rg_N g 4 m) a b c)
    (Rg.cav g 4 m fun z => (L (a + Rg.sc g z 0 0 4 r) (b + Rg.sc h z 0 0 4 s) : ℕ)) ∈ Set.Icc (n : ℝ) (n + (4 : ℕ)) := by
  unfold Rg.keyed; split; swap; /-> h✝ : ¬(0 = 0 ∧ c < rg_nK ∧ rg_key c 0 = g ∧ rg_key c 1 = h ∧ rg_key c 2 = m ∧ rg_key c 3 = r ∧ rg_key c 4 = s)  ⊢ have n := Rg.nest g h L 4 m a r b s; … -/ exact ok.nest ..
  --> h✝ : 0 = 0 ∧ c < rg_nK ∧ rg_key c 0 = g ∧ rg_key c 1 = h ∧ rg_key c 2 = m ∧ rg_key c 3 = r ∧ rg_key c 4 = s
  --> ⊢ have n := listSum L (rg_N g 4 m) a b c; …
  obtain ⟨-, hc, e⟩ := ‹_ ∧ _›
  --> hc : c < rg_nK
  --> e : rg_key c 0 = g ∧ rg_key c 1 = h ∧ rg_key c 2 = m ∧ rg_key c 3 = r ∧ rg_key c 4 = s
  have T := F.ma.term c hc
  --> T : ∀ i < rg_N (rg_key c 0) 4 (rg_key c 2) + 3, rg_term (rg_list c + i) % 65536 = rg_field c i 0 ∧ rg_term (rg_list c + i) / 65536 % 65536 = rg_field c i 1 ∧ rg_term (rg_list c + i) / 4294967296 = rg_field c i 2
  simp only [rg_field, zero_add, Nat.reduceAdd, e, scan_eq, pos_zero, Nat.reduceLT, ↓reduceIte] at T
  --> T : ∀ i < rg_N g 4 m + 3, (rg_term (rg_list c + i) % 65536 = if rg_N g 4 m ≤ i then 0 else Rg.sc g (Rg.dg (rg_word g 4 m i)) 0 0 4 r) ∧ (… = if rg_N g 4 m ≤ i then 0 else Rg.sc h (Rg.dg (rg_word g 4 m i)) 0 0 4 s) ∧ … = if rg_N g 4 m ≤ i then 0 else rg_mult g 4 m i
  have D {n m : ℕ} (h : n = m) : (n / 30 ^ 4 : ℝ) ∈ Set.Icc ((m / 810000 : ℕ) : ℝ) ((m / 810000 : ℕ) + (4 : ℕ)) := by
    rw [h]; push_cast; /-> ⊢ ↑m / 30 ^ 4 ∈ Set.Icc (↑(m / 810000)) (↑(m / 810000) + 4) -/ constructor <;> linarith [@div_spec 810000 m (by omega)]
  simp only [Rg.cav, ← Nat.cast_mul, ← Nat.cast_sum, listSum, mul_comm 3]
  refine D (.trans (sum_subset_zero_on_sdiff (range_subset_range.2 (by omega)) (fun i h => ?_) fun i h => ?_)
    (sum_range_mul (fun i => let u := rg_term (rg_list c + i); u / 4294967296 * L (a + u % 65536) (b + u / 65536 % 65536)) ..))
  --> h✝ : 0 = 0 ∧ c < rg_nK ∧ rg_key c 0 = g ∧ rg_key c 1 = h✝¹ ∧ rg_key c 2 = m ∧ rg_key c 3 = r ∧ rg_key c 4 = s
  --> e : rg_key c 0 = g ∧ rg_key c 1 = h✝¹ ∧ rg_key c 2 = m ∧ rg_key c 3 = r ∧ rg_key c 4 = s
  --> T : ∀ i < rg_N g 4 m + 3, … ∧ (… = if rg_N g 4 m ≤ i then 0 else Rg.sc h✝¹ (Rg.dg (rg_word g 4 m i)) 0 0 4 s) ∧ …
  --> i : ℕ;  h : i ∈ range ((rg_N g 4 m / 3 + 1) * 3) \ range (rg_N g 4 m)
  --> ⊢ (let u := rg_term (rg_list c + i); u / 4294967296 * L (a + u % 65536) (b + u / 65536 % 65536)) = 0
  all_goals simp only [mem_sdiff, mem_range, ← not_le, not_not] at h; simp only [T i (by omega), h, ↓reduceIte, zero_mul]

abbrev both (t : ℕ) (y : Y) (u : Tup 4) := V (rg_src t 0) (cat u (via t 0 y)) * V (rg_src t 1) (cat u (via t 1 y))

theorem num_spec (h : t < rg_nT) (y) : num t y ≠ 0 ∧ (rg_kind t < 2 → Cmp (rg_kind t) (𝔼 u, both t y u) (V t y) ∨
    let z := y ∘ rg_pos (rg_par t); rg_par t ≠ 0 ∧ rk (rg_sig t) z < rk (rg_sig t) y ∧ num t y = num t z) ∧
    (¬(rg_kind t < 2 ∨ rg_kind t = 6) → let a k := num (rg_src t k) (via t k y); num t y = rg_point t (can (rg_sig t) y) (a 0) (a 1) (a 2)) := by
  obtain ⟨p, -, o⟩ := F.ma.own t h
  --> p : rg_prog t < rg_progs;  o : ∀ c < rg_size (rg_sig t) / 64 + 1, rg_own (rg_prog t) (rg_at t + c) = t
  obtain ⟨lt, π, s⟩ := rk_spec (rg_sig t) y
  --> lt : rk (rg_sig t) y < rg_size (rg_sig t);  π : Equiv.Perm Col
  --> s : Sim (rg_sig t) π y (dg (can (rg_sig t) y))
  have ne : num t y ≠ 0 := (yes ((F.ma.run _ (by omega)).resolve_left p.not_ge) t h).neg_resolve_left rfl _ lt
  obtain ⟨e, e', q, key, n, n', E⟩ := @run_eq t (rg_prog t) (64 * rg_at t + rk (rg_sig t) y) (by rw [Nat.mul_add_div, o] <;> omega) _ (can (rg_sig t) y) (Nat.add_sub_cancel_left ..) rfl
  --> e e' q key n n' : ℕ
  extract_lets get g m L K N j at E
  --> get g : ℕ → ℕ;  m : ℕ;  L : ℕ → ℕ → ℕ → ℕ;  K : ℕ → ℕ → ℕ;  N : ℕ → ℕ;  j : ℕ
  obtain ⟨E, rfl, rfl⟩ := E
  rw [if_pos lt, ← num] at E
  by_cases l : j < rk (rg_sig t) y
  --> l : j < rk (rg_sig t) y
  · have c := (ite_ne_right_iff.1 l.ne).1
    --> c : rg_par t ≠ 0 ∧ rg_kind t < 2
    rw [if_pos l] at E
    --> E : num t y = get (64 * rg_at t + j)
    rw [show j = _ from (if_pos c).trans (rank_can (((F.ma.sym t h).resolve_left c.2.not_ge).resolve_left c.1).1)] at E l
    --> E : num t y = get (64 * rg_at t + rk (rg_sig t) (y ∘ rg_pos (rg_par t)))
    --> l : rk (rg_sig t) (y ∘ rg_pos (rg_par t)) < rk (rg_sig t) y
    exact ⟨ne, fun _ => .inr ⟨c.1, l, E.trans (if_pos (Nat.add_lt_add_left l _))⟩, absurd (.inl c.2)⟩
  --> l : ¬j < rk (rg_sig t) y
  rw [if_neg l] at E
  have G (c : rg_kind t ≠ 7) (k) (hk : k < 3) (z) : get (64 * rg_at (rg_src t k) + rk (g k) z) = num (rg_src t k) z := by
    obtain ⟨a, b, -⟩ := (F.ma.src t h k hk).resolve_left c
    --> a : rg_prog (rg_src t k) = rg_prog t
    --> b : 64 * rg_at (rg_src t k) + rg_size (rg_sig (rg_src t k)) ≤ 64 * rg_at t
    rw [num, a]; /-> ⊢ … = rg_run.val (rg_prog t) (64 * rg_at (rg_src t k) + rk (rg_sig (rg_src t k)) z) -/ exact if_pos (Nat.lt_add_right _ (b.trans_lt' (Nat.add_lt_add_left (rk_lt ..) _)))
  have S (c k hk) := ((F.ma.src t h k hk).resolve_left c).2.2
  --> S : ¬rg_kind t = 7 → ∀ k < 3, rg_sub (rg_sig (rg_src t k)) (rg_low t k) (rg_pat t k) (rg_sig t) = 1
  refine ⟨ne, fun c => .inl ?_, fun c => ?_⟩
  --> c : rg_kind t < 2  ⊢ Cmp (rg_kind t) (𝔼 u, both t y u) (V t y)
  · rw [if_pos (.inl c), if_pos c] at E
    --> E : num t y = if m + rg_nc (g 0) 4 ≤ 15 then if rg_again e (K e (N e)) = e then rg_log (rg_kind t) e (K e (N e)) else rg_log (rg_kind t) e' (K e' (N e')) else 0
    obtain ⟨ok, ne⟩ := ite_ne_right_iff.1 (E ▸ ne)
    --> ok : m + rg_nc (g 0) 4 ≤ 15
    --> ne : (if rg_again e (K e (N e)) = e then rg_log (rg_kind t) e (K e (N e)) else rg_log (rg_kind t) e' (K e' (N e'))) ≠ 0
    rw [V, E, if_pos ok]
    --> ⊢ Cmp (rg_kind t) (𝔼 u, both t y u) (rg_val (if rg_again e (K e (N e)) = e then rg_log (rg_kind t) e (K e (N e)) else rg_log (rg_kind t) e' (K e' (N e'))))
    rw [← apply_ite fun e => rg_log (rg_kind t) e (K e (N e))] at ne ⊢
    --> ne : rg_log (rg_kind t) (if rg_again e (K e (N e)) = e then e else e') (K (if rg_again e (K e (N e)) = e then e else e') (N (if rg_again e (K e (N e)) = e then e else e'))) ≠ 0
    --> ⊢ Cmp (rg_kind t) (𝔼 u, both t y u) (rg_val (rg_log (rg_kind t) (if rg_again e (K e (N e)) = e then e else e') (K (if rg_again e (K e (N e)) = e then e else e') (N (if rg_again e (K e (N e)) = e then e else e')))))
    generalize ite (_ = e) e e' = e at ne ⊢
    --> E : num t y = if m + rg_nc (g 0) 4 ≤ 15 then if rg_again e✝ (K e✝ (N e✝)) = e✝ then rg_log (rg_kind t) e✝ (K e✝ (N e✝)) else rg_log (rg_kind t) e' (K e' (N e')) else 0
    --> ne : rg_log (rg_kind t) e (K e (N e)) ≠ 0
    --> ⊢ Cmp (rg_kind t) (𝔼 u, both t y u) (rg_val (rg_log (rg_kind t) e (K e (N e))))
    refine log_spec c (Set.mem_of_eq_of_mem (s.master ok _ fun σ u z s H => ?_) (Ok.keyed ok _ _ _ _ _ _ _)) ne
    --> σ : Equiv.Perm Col;  u : Tup 4;  z : Y;  s : Sim (rg_sig t) σ y (dg (can (rg_sig t) y))
    --> H : ∀ (l : Fin 4), Eqv σ (rg_rad (g 0) ↑l) (u l) (z ↑l)
    --> ⊢ ↑(rg_ex (min (num (rg_src t 0) (cat u (via t 0 y)) + num (rg_src t 1) (cat u (via t 1 y)) - e) rg_cap)) = ↑(L e (rg_addr t 0 (can (rg_sig t) y) + sc (g 0) z 0 0 4 (rg_read t 0 (can (rg_sig t) y) 1)) (rg_addr t 1 (can (rg_sig t) y) + sc (g 1) z 0 0 4 (rg_read t 1 (can (rg_sig t) y) 1)))
    have (k) (hk : k < 2) : get (rg_addr t k (can (rg_sig t) y) + sc (g k) z 0 0 4 (rg_read t k (can (rg_sig t) y) 1)) =
        num (rg_src t k) (cat u (via t k y)) := by
      replace S := S (by omega) k (by omega)
      --> S : rg_sub (rg_sig (rg_src t k)) (rg_low t k) (rg_pat t k) (rg_sig t) = 1
      have R := read_eq h (k := k) (by omega)
      --> R : ∀ (w e : ℕ), rg_read t k w e = rg_part (rg_sig (rg_src t k)) (rg_pat t k) w (rg_low t k) e
      rw [rg_low, if_pos ⟨hk, .inl c⟩] at S R
      --> S : rg_sub (rg_sig (rg_src t k)) 4 (rg_pat t k) (rg_sig t) = 1
      --> R : ∀ (w e : ℕ), rg_read t k w e = rg_part (rg_sig (rg_src t k)) (rg_pat t k) w 4 e
      rw [← G (by omega) k (by omega), (s.cat (v := fun l => z l) S fun l => (H l).or ?_).rk, rk_cat (yes S).2.1, rg_addr, R, R, add_assoc]
      --> l : Fin 4  ⊢ rg_rad (rg_sig (rg_src t k)) ↑l = 1 ∨ rg_rad (rg_sig (rg_src t k)) ↑l = rg_rad (g 0) ↑l
      interval_cases k
      --> hk : 0 < 2;  S : rg_sub (rg_sig (rg_src t 0)) 4 (rg_pat t 0) (rg_sig t) = 1
      --> R : ∀ (w e : ℕ), rg_read t 0 w e = rg_part (rg_sig (rg_src t 0)) (rg_pat t 0) w 4 e
      --> ⊢ rg_rad (rg_sig (rg_src t 0)) ↑l = 1 ∨ rg_rad (rg_sig (rg_src t 0)) ↑l = rg_rad (g 0) ↑l
      exacts [.inr rfl, (F.ma.rad t h l l.2).resolve_left c.not_ge]
    rw [← this 0 two_pos, ← this 1 one_lt_two]; /-> ⊢ ↑(rg_ex (min (get … + get … - e) rg_cap)) = ↑(L e (rg_addr t 0 (can (rg_sig t) y) + sc (g 0) z 0 0 4 (rg_read t 0 (can (rg_sig t) y) 1)) (rg_addr t 1 (can (rg_sig t) y) + sc (g 1) z 0 0 4 (rg_read t 1 (can (rg_sig t) y) 1))) -/ rfl
  --> c : ¬(rg_kind t < 2 ∨ rg_kind t = 6)
  --> ⊢ let a := fun k => num (rg_src t k) (via t k y); num t y = rg_point t (can (rg_sig t) y) (a 0) (a 1) (a 2)
  · rw [E, if_neg c]
    --> ⊢ let a := …; rg_point t (can (rg_sig t) y) (get (rg_near t 0 (can (rg_sig t) y) (rk (rg_sig t) y))) (get (rg_near t 1 (can (rg_sig t) y) (rk (rg_sig t) y))) (get (rg_near t 2 (can (rg_sig t) y) (rk (rg_sig t) y))) = …
    by_cases o : rg_kind t = 7
    --> o : rg_kind t = 7
    · simp [rg_point, o]
    --> o : ¬rg_kind t = 7
    have R (k) (hk : k < 3) : rg_near t k (can (rg_sig t) y) (rk (rg_sig t) y) = 64 * rg_at (rg_src t k) + rk (g k) (via t k y) := by
      replace S := S o k hk
      --> S : rg_sub (rg_sig (rg_src t k)) (rg_low t k) (rg_pat t k) (rg_sig t) = 1
      simp only [rg_near, rg_addr, read_eq h hk, rg_low, c, and_false, if_false] at S ⊢
      --> S : rg_sub (rg_sig (rg_src t k)) 0 (rg_pat t k) (rg_sig t) = 1
      --> ⊢ (if rg_pat t k = 0 ∧ rg_sig (rg_src t k) = rg_sig t then 64 * rg_at (rg_src t k) + rk (rg_sig t) y else 64 * rg_at (rg_src t k) + rg_part (rg_sig (rg_src t k)) (rg_pat t k) (can (rg_sig t) y) 0 0) = …
      split <;> rename_i e
      --> e : rg_pat t k = 0 ∧ rg_sig (rg_src t k) = rg_sig t
      --> ⊢ 64 * rg_at (rg_src t k) + rk (rg_sig t) y = 64 * rg_at (rg_src t k) + rk (g k) (via t k y)
      exacts [by simp only [g, via, e, pos_zero], congrArg _ (rank_can S)]
    simp only [R, G o, Nat.reduceLT]

theorem both_sym (c : rg_kind t < 2) (p : rg_par t ≠ 0) (P : rg_kind (rg_src t 0) = 8 → ∀ y, let a k := V (rg_src (rg_src t 0) k) (via (rg_src t 0) k y); V (rg_src t 0) y = a 0 * a 1)
    (u) : both t (y ∘ rg_pos (rg_par t)) u = both t y u := by
  obtain ⟨-, k, e, S⟩ := ((F.ma.sym t lt_nT).resolve_left c.not_ge).resolve_left p
  --> k : rg_kind (rg_src t 0) = 8;  e : rg_src t 1 = rg_src (rg_src t 0) 1
  --> S : ∀ k < 3, ∀ l < rg_len (rg_sig (rg_src (rg_src t 0) (min k 1))), rg_rad (rg_sig (rg_src (rg_src t 0) (min k 1))) l = 1 ∨ rg_lift (rg_par t) (rg_deep t k l) = rg_deep t (2 * k % 3) l
  have L (y p) : cat u (y ∘ rg_pos p) = cat u y ∘ rg_lift p := by ext l; /-> l : ℕ  ⊢ ↑(cat u (y ∘ rg_pos p) l) = ↑((cat u y ∘ rg_lift p) l) -/ by_cases h : l < 4 <;> simp [cat, rg_lift, h]
  have E (k hk) := (Sim.of_eq fun l h => (S k hk l h).imp_right (congrArg (cat u y))).V
  --> E : ∀ k < 3, (V (rg_src (rg_src t 0) (min k 1)) fun l => cat u y (rg_lift (rg_par t) (rg_deep t k l))) = V (rg_src (rg_src t 0) (min k 1)) fun l => cat u y (rg_deep t (2 * k % 3) l)
  simp only [both, P k, e, via, L, mul_assoc]
  exact congrArg₂ _ (E 0 three_pos) ((congrArg₂ _ (E 1 (by omega)) (E 2 (by omega))).trans (mul_comm ..))

theorem V_point (h : rg_kind t = k) (y) (hk : 2 ≤ k ∧ k < 11 ∧ k ≠ 6 := by omega) : let a k := V (rg_src t k) (via t k y)
    if k < 4 then Cmp (k % 2) (tab (rg_ref t) y) (V t y) else if k < 6 then Cmp (k % 2) (a 0) (tab (rg_ref t) y) else
    if k = 7 then V t y = 1 else if k = 8 then V t y = a 0 * a 1 else if k = 9 then a 0 ≤ a 1 * a 2 else
    a 0 + rg_tau t * |a 0 - a 1 * tab (rg_ref t) y| ≤ V t y := by
  obtain ⟨ne, -, e⟩ := num_spec (t := t) lt_nT y
  --> ne : num t y ≠ 0
  --> e : ¬(rg_kind t < 2 ∨ rg_kind t = 6) → have a := fun k => num (rg_src t k) (via t k y); num t y = rg_point t (can (rg_sig t) y) (a 0) (a 1) (a 2)
  simp only [V, e (by omega), rg_point, rg_test, h, R_can (F.ma.own t lt_nT).2.1, pos_zero] at ne ⊢
  clear e
  split_ifs at ne ⊢
  --> h✝ : k < 4;  ne : rg_round (k % 2) (tab (rg_ref t) y) ≠ 0
  --> ⊢ Cmp (k % 2) (tab (rg_ref t) y) (rg_val (rg_round (k % 2) (tab (rg_ref t) y)))
  · exact round_spec ne
  --> h✝¹ : ¬k < 4;  h✝ : k < 6
  --> ne : rg_cmp (k % 2) (rg_val (num (rg_src t 0) (via t 0 y))) (tab (rg_ref t) y) ≠ 0
  --> ⊢ Cmp (k % 2) (rg_val (num (rg_src t 0) (via t 0 y))) (tab (rg_ref t) y)
  · exact (ite_ne_right_iff.1 ne).1
  --> h✝² : ¬k < 4;  h✝¹ : ¬k < 6;  h✝ : k = 7;  ne : rg_B ≠ 0  ⊢ rg_val rg_B = 1
  · simp [rg_val]
  --> h✝³ : ¬k < 4;  h✝² : ¬k < 6;  h✝¹ : ¬k = 7;  h✝ : k = 8
  --> ne : num (rg_src t 0) (via t 0 y) + num (rg_src t 1) (via t 1 y) - rg_B ≠ 0
  --> ⊢ rg_val (num (rg_src t 0) (via t 0 y) + num (rg_src t 1) (via t 1 y) - rg_B) = rg_val (num (rg_src t 0) (via t 0 y)) * rg_val (num (rg_src t 1) (via t 1 y))
  · simp only [val_eq, EE_add, Nat.cast_sub (Nat.lt_of_sub_ne_zero ne).le]; push_cast; /-> ⊢ EE (↑(num (rg_src t 0) (via t 0 y)) + ↑(num (rg_src t 1) (via t 1 y)) - ↑rg_B - ↑rg_B) = EE (↑(num (rg_src t 0) (via t 0 y)) - ↑rg_B + (↑(num (rg_src t 1) (via t 1 y)) - ↑rg_B)) -/ ring_nf
  --> h✝⁴ : ¬k < 4;  h✝³ : ¬k < 6;  h✝² : ¬k = 7;  h✝¹ : ¬k = 8;  h✝ : k = 9
  --> ne : num (rg_src t 1) (via t 1 y) + num (rg_src t 2) (via t 2 y) + 1 - (num (rg_src t 0) (via t 0 y) + rg_B) ≠ 0
  --> ⊢ rg_val (num (rg_src t 0) (via t 0 y)) ≤ rg_val (num (rg_src t 1) (via t 1 y)) * rg_val (num (rg_src t 2) (via t 2 y))
  · have := Nat.le_of_lt_succ (Nat.lt_of_sub_ne_zero ne)
    --> this : num (rg_src t 0) (via t 0 y) + rg_B ≤ num (rg_src t 1) (via t 1 y) + num (rg_src t 2) (via t 2 y)
    rify at this
    --> this : ↑(num (rg_src t 0) (via t 0 y)) + ↑rg_B ≤ ↑(num (rg_src t 1) (via t 1 y)) + ↑(num (rg_src t 2) (via t 2 y))
    exact (EE_le (by linarith)).trans EE_add.ge
  --> h✝⁵ : ¬k < 4;  h✝⁴ : ¬k < 6;  h✝³ : ¬k = 7;  h✝² : ¬k = 8;  h✝¹ : ¬k = 9;  h✝ : k = 10
  --> ne : rg_round 1 (rg_val (num (rg_src t 0) (via t 0 y)) + rg_tau t * |rg_val (num (rg_src t 0) (via t 0 y)) - rg_val (num (rg_src t 1) (via t 1 y)) * tab (rg_ref t) y|) ≠ 0
  --> ⊢ rg_val (num (rg_src t 0) (via t 0 y)) + rg_tau t * |rg_val (num (rg_src t 0) (via t 0 y)) - rg_val (num (rg_src t 1) (via t 1 y)) * tab (rg_ref t) y| ≤ rg_val (rg_round 1 (rg_val (num (rg_src t 0) (via t 0 y)) + rg_tau t * |rg_val (num (rg_src t 0) (via t 0 y)) - rg_val (num (rg_src t 1) (via t 1 y)) * tab (rg_ref t) y|))
  · exact round_spec ne
  --> h✝⁵ : ¬k < 4;  h✝⁴ : ¬k < 6;  h✝³ : ¬k = 7;  h✝² : ¬k = 8;  h✝¹ : ¬k = 9;  h✝ : ¬k = 10
  --> ne : (num (rg_src t 0) (via t 0 y) + rg_par t * rg_B - num (rg_src t 1) (via t 1 y)) / rg_par t + 1 ≠ 0
  --> ⊢ rg_val (num (rg_src t 0) (via t 0 y)) + rg_tau t * |rg_val (num (rg_src t 0) (via t 0 y)) - rg_val (num (rg_src t 1) (via t 1 y)) * tab (rg_ref t) y| ≤ rg_val ((num (rg_src t 0) (via t 0 y) + rg_par t * rg_B - num (rg_src t 1) (via t 1 y)) / rg_par t + 1)
  · omega

theorem V_mean (h : rg_kind t = d) (hd : d < 2) (y) :
    Cmp d (𝔼 u : Tup 4, V (rg_src t 0) (cat u (via t 0 y)) * V (rg_src t 1) (cat u (via t 1 y))) (V t y) := by
  subst h
  --> hd : rg_kind t < 2
  --> ⊢ Cmp (rg_kind t) (𝔼 u, V (rg_src t 0) (cat u (via t 0 y)) * V (rg_src t 1) (cat u (via t 1 y))) (V t y)
  induction y using (measure (rk (rg_sig t))).wf.induction with | _ y ih => ?_
  --> ih : ∀ (y_1 : Y), WellFoundedRelation.rel y_1 y → Cmp (rg_kind t) (𝔼 u, V (rg_src t 0) (cat u (via t 0 y_1)) * V (rg_src t 1) (cat u (via t 1 y_1))) (V t y_1)
  refine ((num_spec (t := t) lt_nT y).2.1 hd).elim id fun ⟨p, l, e⟩ => ?_
  --> x✝ : have z := y ∘ rg_pos (rg_par t); rg_par t ≠ 0 ∧ rk (rg_sig t) z < rk (rg_sig t) y ∧ num t y = num t z
  --> p : rg_par t ≠ 0;  l : rk (rg_sig t) (y ∘ rg_pos (rg_par t)) < rk (rg_sig t) y
  --> e : num t y = num t (y ∘ rg_pos (rg_par t))
  exact (Cmp.of_eq (expect_congr rfl fun u _ => (both_sym hd p (V_point · ·) u).symm)).trans ((ih _ l).trans (.of_eq (congrArg rg_val e.symm)))

attribute [irreducible] V

end
end Potts.Rg
end

section -- Ring.Step
/-! Soundness of the rules of N.RgStep (owner: helper5). -/
namespace Potts.Rg
noncomputable section
open Finset Numerics Function BigOperators B1
set_option maxHeartbeats 100000

variable {N b c e f g j k n o p q s t u v x : ℕ} {y : Y}

def fac (f : ℕ) (y : Y) : ℝ := V (rg_tab f) (y ∘ rg_arg f)
def vw (y : Y) (u : ℕ) : Tup 5 := fun l => y (rg_tup u l)
def colm (y : Y) (c : ℕ) : Tup 16 := fun a => y (16 * c + a)
def wgt (s : ℕ) (y : Y) : ℝ := ∏ r ∈ range (8 + rg_wide s * 8), fac (rg_reg s r) y
def other (s : ℕ) (y : Y) : ℝ := ∏ r ∈ ((range (8 + rg_wide s * 8)).erase (rg_i s)).erase (rg_j s), fac (rg_reg s r) y
def Kr (N n : ℕ) (k : ℕ → ℕ) (y z : Tup N) : ℝ := ∏ u ∈ range n, KK (k u) (vw (fill y) u) (vw (fill z) u)

def Claim (q e : ℕ) (K : Tup N → Tup N → ℝ) (G : Y → ℝ) : Prop :=
  if e < 3 then ∀ Γ : Tup 16 → ℝ, (∀ c, 0 ≤ Γ c) → Cmp (rg_dir e) (𝔼 y : Tup N, Γ (colm (fill y) (rg_keep (q / 8))) * G (fill y))
    (𝔼 y : Tup N, Γ (colm (fill y) (rg_keep (q / 8))) * tab2 (rg_out q) (vw (fill y) (4 * rg_keep (q / 8) + 1)) (vw (fill y) (4 * rg_keep (q / 8) + 2)))
  else Nrm (if e = 4 then 2 else 1) (if e = 5 then K - 1 else K) (av fun y => G (fill y)) (rg_bound q)

def Holds (N s : ℕ) : Prop := Claim (rg_goal s) (rg_mode s) (Kr N (rg_wide s) (rg_ker s)) (wgt s)

theorem ite_same (k : ℕ → ℕ) (u) : (fun v => if v = u then k u else k v) = k := by grind
theorem fac_nonneg : 0 ≤ fac f y := V_pos.le
theorem other_nonneg : 0 ≤ other s y := prod_nonneg fun _ _ => fac_nonneg
theorem cat_pos (u : Tup 4) : cat u y ∘ rg_pos 1 = y := funext fun _ => cat_add u

theorem unif_slots {I : Type} [Fintype I] [DecidableEq I] (f : I → ℕ) (h : ∀ i j, f i < N ∧ (f i = f j → i = j)) :
    Unif fun (y : Tup N) i => fill y (f i) := by
  simp only [fill, cat, fun i => (h i i).1, dite_true]
  --> ⊢ Unif fun y i => y ⟨f i, ⋯⟩
  exact unif_sub fun i j e => (h i j).2 (Fin.mk.inj e)

theorem cat_nil (u : Tup 0) : cat u y = y := funext fun _ => cat_add u

variable [F : Hyp]

theorem V_one (h : rg_kind t = 7) (y) : V t y = 1 := V_point h y

theorem fits_eq (h : rg_fits s f t o p g = 1) (y) : fac f y = V t (cat (fun l : Fin o => y (rg_V s l)) ((y ∘ rg_arg g) ∘ rg_pos p)) := by
  obtain h | ⟨rfl, h⟩ := yes h
  --> h : rg_kind (rg_tab f) = 7 ∧ rg_kind t = 7
  · rw [fac, V_one h.1, V_one h.2]
  --> h✝ : rg_fits s f (rg_tab f) o p g = 1
  --> h : ∀ l < rg_len (rg_sig (rg_tab f)), rg_rad (rg_sig (rg_tab f)) l = 1 ∨ rg_arg f l = if l < o then rg_V s l else rg_arg g (rg_pos p (l - o))
  --> ⊢ fac f y = V (rg_tab f) (cat (fun l => y (rg_V s ↑l)) ((y ∘ rg_arg g) ∘ rg_pos p))
  exact Sim.V (.of_eq fun l k => (h l k).imp_right fun e => (congrArg y e).trans (apply_ite ..))

theorem on_eq (h : rg_on f b u v = 1) (y) : tab (rg_ref (rg_tab f)) (y ∘ rg_arg f) = tab2 b (vw y u) (vw y v) := by
  obtain ⟨rfl, h⟩ := yes h
  --> h✝ : rg_on f (rg_ref (rg_tab f)) u v = 1
  --> h : ∀ l < rg_len (rg_rsig (rg_ref (rg_tab f))), rg_rad (rg_rsig (rg_ref (rg_tab f))) l = 1 ∨ rg_arg f l = if l < 5 then rg_tup u l else rg_tup v (l - 5)
  --> ⊢ tab (rg_ref (rg_tab f)) (y ∘ rg_arg f) = tab2 (rg_ref (rg_tab f)) (vw y u) (vw y v)
  rw [tab2, tab, tab, Sim.rk (.of_eq fun l k => (h l k).imp_right fun e => ?_)]
  --> l : ℕ;  k : l < rg_len (rg_rsig (rg_ref (rg_tab f)))
  --> e : rg_arg f l = if l < 5 then rg_tup u l else rg_tup v (l - 5)
  --> ⊢ (y ∘ rg_arg f) l = two (vw y u) (vw y v) l
  simp only [two, cat, vw, comp, e, rg_tup]
  --> ⊢ y (if l < 5 then if l < 4 then 4 * u + l else 4 * rg_z u else if l - 5 < 4 then 4 * v + (l - 5) else 4 * rg_z v) = if h : l < 5 then y (if l < 4 then 4 * u + l else 4 * rg_z u) else y (if min (l - 5) 4 < 4 then 4 * v + min (l - 5) 4 else 4 * rg_z v)
  clear * -; grind

theorem Kr_split {k : ℕ → ℕ} (h : u < n) (c) : Kr N n (fun v => if v = u then c else k v) =
    Kr N n (fun v => if v = u then 0 else k v) * fun y z => KK c (vw (fill y) u) (vw (fill z) u) := by
  ext; simp only [Kr, Pi.mul_apply, ← prod_erase_mul _ _ (mem_range.2 h), if_true, KK_zero, Pi.one_apply, mul_one]
  --> x✝¹ x✝ : Tup N
  --> ⊢ (∏ x ∈ (range n).erase u, KK (if x = u then c else k x) (vw (fill x✝¹) x) (vw (fill x✝) x)) * KK c (vw (fill x✝¹) u) (vw (fill x✝) u) = (∏ x ∈ (range n).erase u, KK (if x = u then 0 else k x) (vw (fill x✝¹) x) (vw (fill x✝) x)) * KK c (vw (fill x✝¹) u) (vw (fill x✝) u)
  exact congrArg₂ _ (prod_congr rfl (by simp +contextual)) rfl

theorem norm_spec (h : rg_norm e j g t c = 1) (hj : j < rg_nU) : (e = 1 ∨ e = 2) ∧
    ∀ z, Nrm e (fun u v : Tup 4 => KK (2 * j) (take (cat u z)) (take (cat v z))) (av fun u => V g (cat u z)) (V t z) := by
  obtain ⟨h1, h2, h3, h4, h5, h6, h⟩ := yes h
  --> h1 : rg_is c 9 0 0 = 1;  h2 : rg_src c 2 = t
  --> h3 : (if e = 1 then rg_src (rg_src (rg_src c 0) 1) 0 else rg_src (rg_src (rg_src c 0) 1) 1) = g
  --> h4 : rg_is (if e = 1 then rg_src c 0 else rg_src (rg_src c 0) 1) 1 2 1 = 1
  --> h5 : rg_kind (rg_src (if e = 1 then rg_src c 0 else rg_src (rg_src c 0) 1) 0) = 3
  --> h6 : rg_ref (rg_src (if e = 1 then rg_src c 0 else rg_src (rg_src c 0) 1) 0) = 8 * j + 1 + e
  --> h : e = 1 ∧ rg_pat c 2 = 1 ∧ rg_is (rg_src (rg_src c 0) 1) 8 0 0 = 1 ∧ rg_src (rg_src (rg_src c 0) 1) 1 = rg_src c 1 ∨ e = 2 ∧ rg_pat c 2 = 0 ∧ rg_is (rg_src c 0) 1 0 0 = 1 ∧ rg_src c 1 = t ∧ rg_src (rg_src c 0) 0 = g
  have he := h.imp And.left And.left
  --> he : e = 1 ∨ e = 2
  refine ⟨he, fun z => ?_⟩
  --> z : Y
  have P := (KK_psd (k := 2 * j) (by omega)).comp fun u : Tup 4 => take (cat u z)
  --> P : PSD fun s t => KK (2 * j) (take (cat s z)) (take (cat t z))
  have p (t y) := (@V_pos t y).le
  --> p : ∀ (t : ℕ) (y : Y), 0 ≤ V t y
  have A (y) : V .. ≤ V .. * V .. := V_point (yes h1).1 y
  have B (v : Tup 4) := (expect_le_expect fun u _ => mul_le_mul_of_nonneg_right (show tab .. ≤ _ from V_point h5 _) (p ..)).trans (V_mean (yes h4).1 one_lt_two (cat v z))
  --> B : ∀ (v : Tup 4), 𝔼 i, tab (rg_ref (rg_src (if e = 1 then rg_src c 0 else rg_src (rg_src c 0) 1) 0)) (cat i (via (if e = 1 then rg_src c 0 else rg_src (rg_src c 0) 1) 0 (cat v z))) * V (rg_src (if e = 1 then rg_src c 0 else rg_src (rg_src c 0) 1) 1) (cat i (via (if e = 1 then rg_src c 0 else rg_src (rg_src c 0) 1) 1 (cat v z))) ≤ V (if e = 1 then rg_src c 0 else rg_src (rg_src c 0) 1) (cat v z)
  simp only [via, yes h1, yes h4, h2, h6, tab_abs hj he, cat_pos, pos_zero] at A B
  --> A : ∀ (y : Y), V (rg_src c 0) y ≤ V (rg_src c 1) y * V t (y ∘ rg_pos (rg_pat c 2))
  --> B : ∀ (v : Tup 4), 𝔼 i, |KK (2 * j) (take (cat i z)) (take (cat v z)) ^ e| * V … (cat i z) ≤ …
  obtain ⟨rfl, a, b, c⟩ | ⟨rfl, a, b, c, d⟩ := h <;> simp only [Nat.reduceEqDiff, ↓reduceIte] at B h3
  --> h1 : rg_is c✝ 9 0 0 = 1;  h2 : rg_src c✝ 2 = t
  --> A : ∀ (y : Y), V (rg_src c✝ 0) y ≤ V (rg_src c✝ 1) y * V t (y ∘ rg_pos (rg_pat c✝ 2))
  --> h : rg_norm 1 j g t c✝ = 1
  --> h4 : rg_is (if 1 = 1 then rg_src c✝ 0 else rg_src (rg_src c✝ 0) 1) 1 2 1 = 1
  --> h5 : rg_kind (rg_src (if 1 = 1 then rg_src c✝ 0 else rg_src (rg_src c✝ 0) 1) 0) = 3
  --> h6 : rg_ref (rg_src (if 1 = 1 then rg_src c✝ 0 else rg_src (rg_src c✝ 0) 1) 0) = 8 * j + 1 + 1
  --> he : 1 = 1 ∨ 1 = 2;  a : rg_pat c✝ 2 = 1;  b : rg_is (rg_src (rg_src c✝ 0) 1) 8 0 0 = 1
  --> c : rg_src (rg_src (rg_src c✝ 0) 1) 1 = rg_src c✝ 1
  --> B : ∀ (v : Tup 4), 𝔼 i, |… ^ 1| * V (rg_src (rg_src c✝ 0) 1) (cat i z) ≤ V (rg_src c✝ 0) (cat v z)
  --> h3 : rg_src (rg_src (rg_src c✝ 0) 1) 0 = g
  --> ⊢ Nrm 1 (fun u v => KK (2 * j) (take (cat u z)) (take (cat v z))) (av fun u => V g (cat u z)) (V t z)
  · refine schur P (av_nonneg fun _ => p ..) (p ..) (fun _ => V_pos) fun v => le_trans ?_ ((B v).trans ((A _).trans (by rw [a, cat_pos])))
    --> v : Tup 4
    --> ⊢ ∑ s, av (fun u => V g (cat u z)) s * (|KK (2 * j) (take (cat s z)) (take (cat v z))| * V (rg_src c✝ 1) (cat s z)) ≤ 𝔼 i, |KK (2 * j) (take (cat i z)) (take (cat v z)) ^ 1| * V (rg_src (rg_src c✝ 0) 1) (cat i z)
    have C (y) : V .. = V .. * V .. := V_point (yes b).1 y
    simp only [sum_av, C, via, yes b, h3, c, pos_zero, pow_one]
    --> ⊢ 𝔼 s, V g (cat s z) * … ≤ 𝔼 i, |…| * (V g (cat i z) * V (rg_src c✝ 1) (cat i z))
    exact expect_le_expect fun _ _ => (mul_left_comm ..).le
  --> h1 : rg_is c✝ 9 0 0 = 1;  h2 : rg_src c✝ 2 = t
  --> A : ∀ (y : Y), V (rg_src c✝ 0) y ≤ V (rg_src c✝ 1) y * V t (y ∘ rg_pos (rg_pat c✝ 2))
  --> h : rg_norm 2 j g t c✝ = 1
  --> h4 : rg_is (if 2 = 1 then rg_src c✝ 0 else rg_src (rg_src c✝ 0) 1) 1 2 1 = 1
  --> h5 : rg_kind (rg_src (if 2 = 1 then rg_src c✝ 0 else rg_src (rg_src c✝ 0) 1) 0) = 3
  --> h6 : rg_ref (rg_src (if 2 = 1 then rg_src c✝ 0 else rg_src (rg_src c✝ 0) 1) 0) = 8 * j + 1 + 2
  --> he : 2 = 1 ∨ 2 = 2;  a : rg_pat c✝ 2 = 0;  b : rg_is (rg_src c✝ 0) 1 0 0 = 1;  c : rg_src c✝ 1 = t
  --> d : rg_src (rg_src c✝ 0) 0 = g
  --> B : ∀ (v : Tup 4), 𝔼 i, |… ^ 2| * V (rg_src (rg_src (rg_src c✝ 0) 1) 1) (cat i z) ≤ V (rg_src (rg_src c✝ 0) 1) (cat v z)
  --> h3 : rg_src (rg_src (rg_src c✝ 0) 1) 1 = g
  --> ⊢ Nrm 2 (fun u v => KK (2 * j) (take (cat u z)) (take (cat v z))) (av fun u => V g (cat u z)) (V t z)
  · refine ⟨P, av_nonneg fun _ => p .., p .., nofun, nofun, fun _ => .trans ?_ (le_trans (V_mean (yes b).1 one_lt_two z) ((A z).trans (by rw [a, c, pos_zero, sq])))⟩
    --> x✝ : 2 = 2
    --> ⊢ form (… * fun u v => KK (2 * j) (take (cat u z)) (take (cat v z))) (av fun u => V g (cat u z)) (av fun u => V g (cat u z)) ≤ 𝔼 u, V (rg_src (rg_src c✝ 0) 0) (cat u (via (rg_src c✝ 0) 0 z)) * V (rg_src (rg_src c✝ 0) 1) (cat u (via (rg_src c✝ 0) 1 z))
    simp only [via, yes b, d, pos_zero]
    --> ⊢ … ≤ 𝔼 i, V g (cat i z) * V (rg_src (rg_src c✝ 0) 1) (cat i z)
    refine .trans ?_ (expect_le_expect fun v _ => mul_le_mul_of_nonneg_left (B v) (p ..))
    --> ⊢ … ≤ 𝔼 i, V g (cat i z) * 𝔼 i_1, |KK (2 * j) (take (cat i_1 z)) (take (cat i z)) ^ 2| * V (rg_src (rg_src (rg_src c✝ 0) 1) 1) (cat i_1 z)
    simp only [h3, expect_eq, mul_sum, form, av, abs_sq, Pi.mul_apply]
    --> ⊢ ∑ s, ∑ t, dens (Tup 4) * V g (cat s z) * (KK (2 * j) (take (cat s z)) (take (cat t z)) * KK (2 * j) (take (cat s z)) (take (cat t z))) * (dens (Tup 4) * V g (cat t z)) ≤ ∑ x, ∑ i, dens (Tup 4) * (V g (cat x z) * (dens (Tup 4) * (KK (2 * j) (take (cat i z)) (take (cat x z)) ^ 2 * V g (cat i z))))
    exact sum_comm.trans_le (sum_le_sum fun _ _ => sum_le_sum fun _ _ => le_of_eq (by ring))

structure Put (s : ℕ) (put : Tup N × Tup 4 → Tup N) : Prop where
  unif : Unif put
  new : ∀ x (l : Fin 4), fill (put x) (rg_V s l) = x.2 l
  old : ∀ {a}, rg_off4 s a = 1 → ∀ x, fill (put x) a = fill x.1 a
  arg : ∀ r < 8 + rg_wide s * 8, ∀ x, fill (put x) ∘ rg_arg (rg_reg (s + 1) r) = fill x.1 ∘ rg_arg (rg_reg (s + 1) r)
  other : ∀ x, other s (fill (put x)) = other s (fill x.1)

theorem free_spec (h : rg_free s n = 1) (t : rg_then s (s + 1) e u k = 1) (hn : n ≤ min N 384 := by omega) : ∃ put, @Put N s put := by
  obtain ⟨a, b⟩ := yes h
  --> a : ∀ l < 4, rg_V s l < n ∧ ∀ i < 4, rg_V s l ≠ rg_V s i ∨ l = i
  --> b : ∀ r < 8 + rg_wide (s + 1) * 8, ∀ l < rg_len (rg_sig (rg_tab (rg_reg (s + 1) r))), rg_off4 s (rg_arg (rg_reg (s + 1) r) l) = 1
  obtain ⟨-, -, g, -, -, t, -⟩ := yes t
  --> g : rg_goal (s + 1) = rg_goal s
  --> t : ∀ r < 8 + rg_wide s * 8, r = rg_i s ∨ r = rg_j s ∨ rg_reg (s + 1) r = rg_reg s r
  obtain ⟨put, h1, h2, h3⟩ := exists_put (S := Fin N) (f := fun l : Fin 4 => ⟨_, (a l l.2).1.trans_le (by omega)⟩)
    fun l i e => Fin.ext (((a l l.2).2 i i.2).neg_resolve_left (Fin.mk.inj e))
  --> put : (Fin N → Col) × (Fin 4 → Col) → Fin N → Col;  h1 : Unif put
  --> h2 : ∀ (x : (Fin N → Col) × (Fin 4 → Col)) (l : Fin 4), put x ⟨rg_V s ↑l, ⋯⟩ = x.2 l
  --> h3 : ∀ (x : (Fin N → Col) × (Fin 4 → Col)) (a_1 : Fin N), (¬∃ l, ⟨rg_V s ↑l, ⋯⟩ = a_1) → put x a_1 = x.1 a_1
  have old {a} (h : rg_off4 s a = 1) (x) : fill (put x) a = fill x.1 a :=
    dite_congr rfl (fun _ => h3 x _ fun ⟨l, e⟩ => yes h l l.2 (Fin.mk.inj e)) fun _ => rfl
  rw [rg_wide, g] at b
  --> b : ∀ r < 8 + rg_pairs (rg_goal s / 8) * 2 * 4 * 8, …
  have arg (r hr x) : fill (put x) ∘ rg_arg (rg_reg (s + 1) r) = fill x.1 ∘ rg_arg _ := funext fun l => old (by_cases (b r hr l) fun k =>
    if_pos fun i hi => by have := (a i hi).1; rw [rg_arg, if_neg k]; omega) x
  --> arg : ∀ r < 8 + rg_pairs (rg_goal s / 8) * 2 * 4 * 8, ∀ (x : (Fin N → Col) × (Fin 4 → Col)), fill (put x) ∘ rg_arg (rg_reg (s + 1) r) = fill x.1 ∘ rg_arg (rg_reg (s + 1) r)
  refine ⟨put, h1, fun x l => (dif_pos _).trans (h2 x l), old, arg, fun x => prod_congr rfl fun r hr => ?_⟩
  --> x : Tup N × Tup 4;  r : ℕ;  hr : r ∈ ((range (8 + rg_wide s * 8)).erase (rg_i s)).erase (rg_j s)
  --> ⊢ fac (rg_reg s r) (fill (put x)) = fac (rg_reg s r) (fill x.1)
  simp only [mem_erase, mem_range] at hr
  --> hr : r ≠ rg_j s ∧ r ≠ rg_i s ∧ r < 8 + rg_wide s * 8
  rw [← ((t r hr.2.2).resolve_left hr.2.1).resolve_left hr.1, fac, arg r hr.2.2, fac]

variable (hN : 384 ≤ N) (hs : s < rg_nS) (ih : ∀ x, s < x → x < rg_nS → Holds N x)
include hs

theorem prod_split (φ : ℕ → ℝ) : ∏ r ∈ range (8 + rg_wide s * 8), φ r =
    (∏ r ∈ ((range (8 + rg_wide s * 8)).erase (rg_i s)).erase (rg_j s), φ r) * (φ (rg_i s) * φ (rg_j s)) := by
  rw [← mul_assoc, mul_right_comm, prod_erase_mul, prod_erase_mul] <;> simp [F.st.reg s hs]

include ih

theorem then_spec (h : rg_then s x e u k = 1) : Claim (rg_goal s) e (Kr N (rg_wide s) fun v => if v = u then k else rg_ker s v)
    fun y => other s y * fac (rg_reg x (rg_i s)) y := by
  obtain ⟨a, b, g, rfl, j, r, k⟩ := yes h
  --> a : s < x;  b : x < rg_nS;  g : rg_goal x = rg_goal s;  h : rg_then s x (rg_mode x) u k✝ = 1
  --> j : rg_kind (rg_tab (rg_reg x (rg_j s))) = 7
  --> r : ∀ r < 8 + rg_wide s * 8, r = rg_i s ∨ r = rg_j s ∨ rg_reg x r = rg_reg s r
  --> k : ∀ v < rg_wide s, rg_ker x v = if v = u then k✝ else rg_ker s v
  --> ⊢ Claim (rg_goal s) (rg_mode x) (Kr N (rg_wide s) fun v => if v = u then k✝ else rg_ker s v) …
  have := ih x a b
  --> this : Holds N x
  rw [Holds, rg_wide, g] at this
  --> this : Claim (rg_goal s) (rg_mode x) (Kr N (rg_pairs (rg_goal s / 8) * 2 * 4) (rg_ker x)) (wgt x)
  convert this using 1 <;> ext
  --> x✝¹ x✝ : Tup N
  --> ⊢ Kr N (rg_wide s) (fun v => if v = u then k✝ else rg_ker s v) x✝¹ x✝ = Kr N (rg_pairs (rg_goal s / 8) * 2 * 4) (rg_ker x) x✝¹ x✝
  · exact prod_congr rfl fun v h => by rw [k v (mem_range.1 h)]
  --> x✝ : Y  ⊢ other s x✝ * fac (rg_reg x (rg_i s)) x✝ = wgt x x✝
  · rw [wgt, rg_wide, g, ← rg_wide, prod_split hs, show fac .. = _ from V_one j _, mul_one, other, prod_congr rfl fun i h => ?_]
    --> i : ℕ;  h : i ∈ ((range (8 + rg_wide s * 8)).erase (rg_i s)).erase (rg_j s)
    --> ⊢ fac (rg_reg s i) x✝ = fac (rg_reg x i) x✝
    simp only [mem_erase, mem_range] at h
    --> h : i ≠ rg_j s ∧ i ≠ rg_i s ∧ i < 8 + rg_wide s * 8
    rw [((r i h.2.2).resolve_left h.2.1).resolve_left h.1]

include hN

theorem plain_spec (h : rg_plain s (rg_reg (s + 1) (rg_i s)) = 1) : Holds N s := by
  obtain ⟨t, a, b, h⟩ := yes h
  --> t : rg_then s (s + 1) (rg_mode s) 0 (rg_ker s 0) = 1
  --> a : rg_fits s (rg_reg s (rg_i s)) (rg_src (rg_tab (rg_reg (s + 1) (rg_i s))) 0) (4 * rg_rule s) (rg_pat (rg_tab (rg_reg (s + 1) (rg_i s))) 0) (rg_reg (s + 1) (rg_i s)) = 1
  --> b : rg_fits s (rg_reg s (rg_j s)) (rg_src (rg_tab (rg_reg (s + 1) (rg_i s))) 1) (4 * rg_rule s) (rg_pat (rg_tab (rg_reg (s + 1) (rg_i s))) 1) (rg_reg (s + 1) (rg_i s)) = 1
  --> h : rg_rule s = 0 ∧ rg_kind (rg_tab (rg_reg (s + 1) (rg_i s))) = 8 ∨ rg_rule s = 1 ∧ rg_mode s < 3 ∧ rg_kind (rg_tab (rg_reg (s + 1) (rg_i s))) = rg_dir (rg_mode s) ∧ rg_free s 384 = 1 ∧ ∀ l < 4, rg_V s l / 16 ≠ rg_keep (rg_goal s / 8)
  have H := then_spec hs ih t
  --> H : Claim (rg_goal s) (rg_mode s) (Kr N (rg_wide s) fun v => if v = 0 then rg_ker s 0 else rg_ker s v) fun y => other s y * fac (rg_reg (s + 1) (rg_i s)) y
  rw [ite_same] at H
  --> H : Claim (rg_goal s) (rg_mode s) (Kr N (rg_wide s) (rg_ker s)) …
  rw [Holds, show wgt s = fun y => other s y * _ from funext fun _ => prod_split hs _]
  --> ⊢ Claim (rg_goal s) (rg_mode s) (Kr N (rg_wide s) (rg_ker s)) fun y => other s y * (fac (rg_reg s (rg_i s)) y * fac (rg_reg s (rg_j s)) y)
  obtain ⟨r, k⟩ | ⟨r, m, k, f, c⟩ := h <;> rw [r] at a b <;> simp only [fits_eq a, fits_eq b]
  --> h : rg_plain s (rg_reg (s + 1) (rg_i s)) = 1
  --> a : rg_fits s (rg_reg s (rg_i s)) … (4 * 0) … (rg_reg (s + 1) (rg_i s)) = 1
  --> b : rg_fits s (rg_reg s (rg_j s)) … (4 * 0) … (rg_reg (s + 1) (rg_i s)) = 1;  r : rg_rule s = 0
  --> k : rg_kind (rg_tab (rg_reg (s + 1) (rg_i s))) = 8  ⊢ (long)
  · convert H using 3; /-> x✝ : Y  ⊢ V (rg_src (rg_tab (rg_reg (s + 1) (rg_i s))) 0) (cat (fun l => x✝ (rg_V s ↑l)) ((x✝ ∘ rg_arg (rg_reg (s + 1) (rg_i s))) ∘ rg_pos (rg_pat (rg_tab (rg_reg (s + 1) (rg_i s))) 0))) * V (rg_src (rg_tab (rg_reg (s + 1) (rg_i s))) 1) (cat (fun l => x✝ (rg_V s ↑l)) ((x✝ ∘ rg_arg (rg_reg (s + 1) (rg_i s))) ∘ rg_pos (rg_pat (rg_tab (rg_reg (s + 1) (rg_i s))) 1))) = fac (rg_reg (s + 1) (rg_i s)) x✝ -/ exact Eq.symm (V_point k _)
  --> h : rg_plain s (rg_reg (s + 1) (rg_i s)) = 1
  --> a : rg_fits s (rg_reg s (rg_i s)) … (4 * 1) … (rg_reg (s + 1) (rg_i s)) = 1
  --> b : rg_fits s (rg_reg s (rg_j s)) … (4 * 1) … (rg_reg (s + 1) (rg_i s)) = 1;  r : rg_rule s = 1
  --> m : rg_mode s < 3;  k : rg_kind (rg_tab (rg_reg (s + 1) (rg_i s))) = rg_dir (rg_mode s)
  --> f : rg_free s 384 = 1;  c : ∀ l < 4, rg_V s l / 16 ≠ rg_keep (rg_goal s / 8)  ⊢ (long)
  obtain ⟨put, P⟩ := free_spec (N := N) f t
  --> put : Tup N × Tup 4 → Tup N;  P : Put s put  ⊢ (long)
  rw [Claim, if_pos m] at H ⊢
  --> H : ∀ (Γ : Tup 16 → ℝ), (∀ (c : Tup 16), 0 ≤ Γ c) → Cmp (rg_dir (rg_mode s)) (𝔼 y, Γ (colm (fill y) (rg_keep (rg_goal s / 8))) * (other s (fill y) * fac (rg_reg (s + 1) (rg_i s)) (fill y))) (𝔼 y, Γ (colm (fill y) (rg_keep (rg_goal s / 8))) * tab2 (rg_out (rg_goal s)) (vw (fill y) (4 * rg_keep (rg_goal s / 8) + 1)) (vw (fill y) (4 * rg_keep (rg_goal s / 8) + 2)))
  --> ⊢ (long)
  refine fun Γ h => .trans ?_ (H Γ h)
  --> Γ : Tup 16 → ℝ;  h : ∀ (c : Tup 16), 0 ≤ Γ c  ⊢ (long)
  have K (z) : colm (fill (put z)) (rg_keep (rg_goal s / 8)) = colm (fill z.1) _ := funext fun a => P.old (if_pos fun l h => by have := c l h; omega) z
  --> K : ∀ (z : Tup N × Tup 4), colm (fill (put z)) (rg_keep (rg_goal s / 8)) = colm (fill z.1) (rg_keep (rg_goal s / 8))
  --> ⊢ (long)
  rw [← P.unif, expect_prod]
  simp only [K, P.new, P.other, P.arg _ (F.st.reg s hs).1, ← mul_expect]
  exact .expect fun y => ((V_mean k (by grind only [rg_dir]) _).mul other_nonneg).mul (h _)

theorem remove_spec (h : rg_remove s (rg_reg (s + 1) (rg_i s)) u j = 1) : Holds N s := by
  obtain ⟨hu, k, t, f, o, a, b, c, h⟩ := yes h
  --> hu : u < rg_wide s;  k : rg_ker s u = 2 * j;  t : rg_then s (s + 1) (rg_mode s) u 0 = 1
  --> f : rg_free s 128 = 1;  o : rg_kind (rg_tab (rg_reg s (rg_j s))) = 7
  --> a : rg_fits s (rg_reg s (rg_i s)) (rg_tab (rg_reg s (rg_i s))) 4 0 (rg_reg (s + 1) (rg_i s)) = 1
  --> b : ∀ l < 5, rg_rad (rg_ksig j) l = 1 ∨ rg_tup u l = if l < 4 then rg_V s l else rg_arg (rg_reg (s + 1) (rg_i s)) (l - 4)
  --> c : ∀ v < rg_wide (s + 1), ∀ l < 5, rg_rad (rg_ksig (rg_ker (s + 1) v / 2)) l = 1 ∨ rg_off4 s (rg_tup v l) = 1
  obtain ⟨put, P⟩ := free_spec (N := N) f t
  --> put : Tup N × Tup 4 → Tup N;  P : Put s put
  have hj : j < rg_nU := by simpa [k] using F.st.ker s hs u hu
  have H := then_spec hs ih t
  --> H : Claim (rg_goal s) (rg_mode s) (Kr N (rg_wide s) fun v => if v = u then 0 else rg_ker s v) fun y => other s y * fac (rg_reg (s + 1) (rg_i s)) y
  obtain ⟨-, lt, g, -, -, -, t⟩ := yes t
  --> lt : s + 1 < rg_nS;  g : rg_goal (s + 1) = rg_goal s
  --> t : ∀ v < rg_wide s, rg_ker (s + 1) v = if v = u then 0 else rg_ker s v
  have w : rg_wide (s + 1) = rg_wide s := by simp only [rg_wide, g]
  have C : Cut put (Kr N (rg_wide s) fun v => if v = u then 0 else rg_ker s v) fun y => other s (fill y) := by
    refine ⟨P.unif, fun x y => prod_congr rfl fun v h => ?_, P.other, fun _ => other_nonneg⟩
    --> x y : Tup N × Tup 4;  v : ℕ;  h : v ∈ range (rg_wide s)
    --> ⊢ KK ((fun v => if v = u then 0 else rg_ker s v) v) (vw (fill (put x)) v) (vw (fill (put y)) v) = KK ((fun v => if v = u then 0 else rg_ker s v) v) (vw (fill x.1) v) (vw (fill y.1) v)
    simp only [← t v (mem_range.1 h)]
    --> ⊢ KK (rg_ker (s + 1) v) (vw (fill (put x)) v) (vw (fill (put y)) v) = KK (rg_ker (s + 1) v) (vw (fill x.1) v) (vw (fill y.1) v)
    rw [mem_range, ← w] at h
    --> h : v < rg_wide (s + 1)
    exact KK_congr (fun l => (c v h l l.2).imp_right fun e => ⟨P.old e x, P.old e y⟩) (F.re.sig _ (F.st.ker _ lt v h)).1
  have arg := P.arg _ (F.st.reg s hs).1
  --> arg : ∀ (x : Tup N × Tup 4), fill (put x) ∘ rg_arg (rg_reg (s + 1) (rg_i s)) = fill x.1 ∘ rg_arg (rg_reg (s + 1) (rg_i s))
  have K (k) (e : k / 2 = j) (y a a') := by
    let z := fill (n := N) y ∘ rg_arg (rg_reg (s + 1) (rg_i s))
    refine @KK_congr k (vw (fill (put (y, a))) u) (vw (fill (put (y, a'))) u) (take (cat a z)) (take (cat a' z))
      (e ▸ fun l => (b l l.2).imp_right fun e => ?_) (e ▸ (F.re.sig j hj).1)
    --> a a' : Tup 4;  l : Fin 5
    --> e : rg_tup u ↑l = if ↑l < 4 then rg_V s ↑l else rg_arg (rg_reg (s + 1) (rg_i s)) (↑l - 4)
    --> ⊢ vw (fill (put (y, a))) u l = take (cat a z) l ∧ vw (fill (put (y, a'))) u l = take (cat a' z) l
    simp only [vw, e, take, cat]; split_ifs with h
    --> h : ↑l < 4  ⊢ fill (put (y, a)) (rg_V s ↑l) = a ⟨↑l, h⟩ ∧ fill (put (y, a')) (rg_V s ↑l) = a' ⟨↑l, h⟩
    exacts [⟨P.new _ ⟨l, h⟩, P.new _ ⟨l, h⟩⟩, ⟨congrFun (arg _) _, congrFun (arg _) _⟩]
  --> K : ∀ (k : ℕ), k / 2 = j → ∀ (y : Tup N) (a a' : Tup 4), KK k (vw (fill (put (y, a))) u) (vw (fill (put (y, a'))) u) = KK k (take (cat a (fill y ∘ rg_arg (rg_reg (s + 1) (rg_i s))))) (take (cat a' (fill y ∘ rg_arg (rg_reg (s + 1) (rg_i s)))))
  rw [Holds, show wgt s = fun y => other s y * _ from funext fun _ => prod_split hs _,
    ← ite_same (rg_ker s) u, Kr_split hu, k]
  --> ⊢ Claim (rg_goal s) (rg_mode s) ((Kr N (rg_wide s) fun v => if v = u then 0 else rg_ker s v) * fun y z => KK (2 * j) (vw (fill y) u) (vw (fill z) u)) fun y => other s y * (fac (rg_reg s (rg_i s)) y * fac (rg_reg s (rg_j s)) y)
  simp only [show ∀ y, fac _ y = 1 from fun _ => V_one o _, mul_one]
  --> ⊢ Claim (rg_goal s) (rg_mode s) … fun y => other s y * fac (rg_reg s (rg_i s)) y
  obtain ⟨m, x, i, o, e, d, l⟩ | h := h
  --> m : rg_mode s = 5;  x : rg_then s (s + rg_aux s) 3 u (2 * j + 1) = 1
  --> i : rg_is (rg_tab (rg_reg (s + 1) (rg_i s))) 1 0 0 = 1
  --> o : rg_kind (rg_src (rg_tab (rg_reg (s + 1) (rg_i s))) 1) = 7
  --> e : rg_src (rg_src (rg_tab (rg_reg (s + 1) (rg_i s))) 0) 0 = rg_tab (rg_reg s (rg_i s))
  --> d : rg_fits s (rg_reg (s + rg_aux s) (rg_i s)) (rg_tab (rg_new (s + rg_aux s))) 4 0 (rg_reg (s + 1) (rg_i s)) = 1
  --> l : rg_label j (rg_src (rg_tab (rg_reg (s + 1) (rg_i s))) 0) (rg_tab (rg_new (s + rg_aux s))) = 1
  · replace x := then_spec hs ih x
    --> x : Claim (rg_goal s) 3 (Kr N (rg_wide s) fun v => if v = u then 2 * j + 1 else rg_ker s v) fun y => other s y * fac (rg_reg (s + rg_aux s) (rg_i s)) y
    rw [Kr_split hu] at x
    --> x : Claim (rg_goal s) 3 ((Kr N (rg_wide s) fun v => if v = u then 0 else rg_ker s v) * fun y z => KK (2 * j + 1) (vw (fill y) u) (vw (fill z) u)) …
    simp only [Claim, m, KK_even, Nat.reduceLT, Nat.reduceEqDiff, ↓reduceIte] at x H ⊢
    --> x : Nrm 1 … (av fun y => other s (fill y) * fac (rg_reg (s + rg_aux s) (rg_i s)) (fill y)) (rg_bound (rg_goal s))
    --> H : Nrm 1 (… - 1) (av fun y => other s (fill y) * fac (rg_reg (s + 1) (rg_i s)) (fill y)) (rg_bound (rg_goal s))
    --> ⊢ Nrm 1 ((… * fun y z => (KK (2 * j + 1) + 1) (vw (fill y) u) (vw (fill z) u)) - 1) (av fun y => other s (fill y) * fac (rg_reg s (rg_i s)) (fill y)) (rg_bound (rg_goal s))
    obtain ⟨l1, l2, r1, r2, s1, s2, τ⟩ := yes l
    --> l1 : rg_is (rg_src (rg_tab (rg_reg (s + 1) (rg_i s))) 0) 10 0 1 = 1
    --> l2 : rg_is (rg_tab (rg_new (s + rg_aux s))) 10 0 1 = 1
    --> r1 : rg_ref (rg_src (rg_tab (rg_reg (s + 1) (rg_i s))) 0) = 8 * j + 4
    --> r2 : rg_ref (rg_tab (rg_new (s + rg_aux s))) = 8 * j + 4
    --> s1 : rg_src (rg_tab (rg_new (s + rg_aux s))) 0 = rg_src (rg_src (rg_tab (rg_reg (s + 1) (rg_i s))) 0) 0
    --> s2 : rg_src (rg_tab (rg_new (s + rg_aux s))) 1 = rg_src (rg_src (rg_tab (rg_reg (s + 1) (rg_i s))) 0) 1
    --> τ : rg_par (rg_src (rg_tab (rg_reg (s + 1) (rg_i s))) 0) + rg_par (rg_tab (rg_new (s + rg_aux s))) = 1024
    have A (y) : _ ≤ V .. := V_point (yes l1).1 y
    have B (y) : _ ≤ V .. := V_point (yes l2).1 y
    have {a b} (h : rg_par a + rg_par b = 1024) : rg_tau a = (rg_tau b)⁻¹ := .trans (congrArg Real.exp (by rify at h; linarith)) (Real.exp_neg _)
    simp only [via, yes l1, yes l2, r1, r2, s1, s2, e, this τ, pos_zero] at A B
    --> A : ∀ (y : Y), V (rg_tab (rg_reg s (rg_i s))) y + (rg_tau (rg_tab (rg_new (s + rg_aux s))))⁻¹ * |V (rg_tab (rg_reg s (rg_i s))) y - V (rg_src (rg_src (rg_tab (rg_reg (s + 1) (rg_i s))) 0) 1) (y ∘ rg_pos 1) * tab (8 * j + 4) y| ≤ V (rg_src (rg_tab (rg_reg (s + 1) (rg_i s))) 0) y
    --> B : ∀ (y : Y), V (rg_tab (rg_reg s (rg_i s))) y + rg_tau (rg_tab (rg_new (s + rg_aux s))) * |V (rg_tab (rg_reg s (rg_i s))) y - V (rg_src (rg_src (rg_tab (rg_reg (s + 1) (rg_i s))) 0) 1) (y ∘ rg_pos 1) * tab (8 * j + 4) y| ≤ V (rg_tab (rg_new (s + rg_aux s))) y
    refine C.label (τ := rg_tau (rg_tab (rg_new (s + rg_aux s)))) ((KK_psd (by omega)).comp _) (fun _ => fac_nonneg) (Real.exp_pos _) H x fun y => ?_
    --> y : Tup N  ⊢ (long)
    simp only [K (2 * j + 1) (by omega), fits_eq a, fits_eq d, P.new, arg, pos_zero]
    refine ⟨_, _, KK_null hj _, .trans (expect_le_expect fun u _ => ?_) (V_mean (yes i).1 one_lt_two _), fun u => (B _).trans' (by rw [cat_pos])⟩
    --> h : rg_remove s (rg_reg (s + 1) (rg_i s)) u✝ j = 1;  hu : u✝ < rg_wide s;  k : rg_ker s u✝ = 2 * j
    --> t✝ : rg_then s (s + 1) (rg_mode s) u✝ 0 = 1;  b : ∀ l < 5, rg_rad (rg_ksig j) l = 1 ∨ rg_tup u✝ l = …
    --> t : ∀ v < rg_wide s, rg_ker (s + 1) v = if v = u✝ then 0 else rg_ker s v
    --> C : Cut put (Kr N (rg_wide s) fun v => if v = u✝ then 0 else rg_ker s v) fun y => other s (fill y)
    --> K : ∀ (k : ℕ), k / 2 = j → ∀ (y : Tup N) (a a' : Tup 4), KK k (vw (fill (put (y, a))) u✝) (vw (fill (put (y, a'))) u✝) = …
    --> x : Nrm 1 ((Kr N (rg_wide s) fun v => if v = u✝ then 0 else rg_ker s v) * fun y z => KK (2 * j + 1) (vw (fill y) u✝) (vw (fill z) u✝)) … (rg_bound (rg_goal s))
    --> H : Nrm 1 ((Kr N (rg_wide s) fun v => if v = u✝ then 0 else rg_ker s v) - 1) … (rg_bound (rg_goal s))
    --> u : Tup 4;  x✝ : u ∈ univ  ⊢ (long)
    rw [V_one o, mul_one, via, (yes i).2.1, pos_zero]; exact (A _).trans' (by rw [cat_pos])
  --> h : rg_norm (rg_mode s - 2) j (rg_tab (rg_reg s (rg_i s))) (rg_tab (rg_reg (s + 1) (rg_i s))) (rg_tab (rg_reg (s + 1) (rg_i s)) + rg_aux s) = 1
  · obtain ⟨m, h⟩ := norm_spec h hj
    --> m : rg_mode s - 2 = 1 ∨ rg_mode s - 2 = 2
    --> h : ∀ (z : Y), Nrm (rg_mode s - 2) (fun u v => KK (2 * j) (take (cat u z)) (take (cat v z))) (av fun u => V (rg_tab (rg_reg s (rg_i s))) (cat u z)) (V (rg_tab (rg_reg (s + 1) (rg_i s))) z)
    rw [Claim, if_neg (by omega), if_neg (c := _ = 5) (by omega), show ite .. = rg_mode s - 2 by split <;> omega] at H ⊢
    --> H : Nrm (rg_mode s - 2) … (av fun y => other s (fill y) * fac (rg_reg (s + 1) (rg_i s)) (fill y)) (rg_bound (rg_goal s))
    --> ⊢ Nrm (rg_mode s - 2) … (av fun y => other s (fill y) * fac (rg_reg s (rg_i s)) (fill y)) (rg_bound (rg_goal s))
    refine C.remove ((KK_psd (by omega)).comp _) (fun _ => fac_nonneg) H fun y => ?_
    --> y : Tup N
    --> ⊢ Nrm (rg_mode s - 2) (fun u_1 v => KK (2 * j) (vw (fill (put (y, u_1))) u) (vw (fill (put (y, v))) u)) (av fun u => fac (rg_reg s (rg_i s)) (fill (put (y, u)))) (fac (rg_reg (s + 1) (rg_i s)) (fill y))
    simp only [K (2 * j) (by omega), fits_eq a, P.new, arg]; /-> ⊢ Nrm (rg_mode s - 2) (fun u v => KK (2 * j) (take (cat u (fill y ∘ rg_arg (rg_reg (s + 1) (rg_i s))))) (take (cat v (fill y ∘ rg_arg (rg_reg (s + 1) (rg_i s)))))) (av fun u => V (rg_tab (rg_reg s (rg_i s))) (cat (fun l => u l) ((fill y ∘ rg_arg (rg_reg (s + 1) (rg_i s))) ∘ rg_pos 0))) … -/ exact h _

omit ih in
theorem last_spec (h : rg_last s f u = 1) : Holds N s := by
  obtain ⟨k, a, o, h⟩ := yes h
  --> k : rg_kind (rg_tab f) = 4 + rg_dir (rg_mode s)
  --> a : rg_fits s (rg_reg s (rg_i s)) (rg_src (rg_tab f) 0) 0 (rg_pat (rg_tab f) 0) f = 1
  --> o : ∀ r < 8 + rg_wide s * 8, r = rg_i s ∨ rg_kind (rg_tab (rg_reg s r)) = 7
  have C (y) : Cmp (rg_dir (rg_mode s)) (wgt s y) (tab (rg_ref (rg_tab f)) (y ∘ rg_arg f)) := by
    rw [wgt, prod_eq_single_of_mem _ (mem_range.2 (F.st.reg s hs).1) fun r h e => by exact V_one ((o r (mem_range.1 h)).resolve_left e) _, fits_eq a, cat_nil]
    --> ⊢ Cmp (rg_dir (rg_mode s)) (V (rg_src (rg_tab f) 0) ((y ∘ rg_arg f) ∘ rg_pos (rg_pat (rg_tab f) 0))) …
    have : rg_dir (rg_mode s) < 2 := by unfold rg_dir; /-> ⊢ (if rg_mode s = 1 then 0 else 1) < 2 -/ split <;> omega
    have e := V_point k (y ∘ rg_arg f)
    rwa [if_neg (by omega), if_pos (by omega), show _ % 2 = rg_dir (rg_mode s) by omega] at e
  have p := av_nonneg (g := fun y : Tup N => wgt s (fill y)) fun _ => prod_nonneg fun _ _ => fac_nonneg
  --> p : ∀ (s_1 : Tup N), 0 ≤ av (fun y => wgt s (fill y)) s_1
  unfold Holds Claim
  obtain ⟨m, b⟩ | ⟨-, m, k, n, b⟩ | ⟨m, hu, _, k, b, c, e⟩ := h
  --> m : rg_mode s < 3
  --> b : rg_on f (rg_out (rg_goal s)) (4 * rg_keep (rg_goal s / 8) + 1) (4 * rg_keep (rg_goal s / 8) + 2) = 1
  --> ⊢ (long)
  · exact (if_pos m).mpr fun Γ h => .expect fun y => (on_eq b _ ▸ C _).mul (h _)
  --> m : 3 ≤ rg_mode s;  k : ∀ v < rg_wide s, rg_ker s v = 0;  n : rg_len (rg_rsig (rg_ref (rg_tab f))) = 0
  --> b : (if rg_mode s = 5 then 0 else rg_entry (rg_ref (rg_tab f)) 0) ≤ rg_bound (rg_goal s)  ⊢ (long)
  · rw [if_neg m.not_gt, show Kr N (rg_wide s) (rg_ker s) = 1 from funext₂ fun _ _ => prod_eq_one (by simp +contextual [k])]
    --> ⊢ Nrm (if rg_mode s = 4 then 2 else 1) (if rg_mode s = 5 then 1 - 1 else 1) (av fun y => wgt s (fill y)) (rg_bound (rg_goal s))
    split at b <;> rename_i e
    --> e : rg_mode s = 5;  b : 0 ≤ rg_bound (rg_goal s)
    · rw [e]; /-> ⊢ Nrm (if 5 = 4 then 2 else 1) (if 5 = 5 then 1 - 1 else 1) (av fun y => wgt s (fill y)) (rg_bound (rg_goal s)) -/ exact top_zero (by simp) p b
    --> e : ¬rg_mode s = 5;  b : rg_entry (rg_ref (rg_tab f)) 0 ≤ rg_bound (rg_goal s)
    rw [rg_dir, if_neg (by omega)] at C
    --> C : ∀ (y : Y), Cmp 1 (wgt s y) (tab (rg_ref (rg_tab f)) (y ∘ rg_arg f))
    rw [if_neg e]
    --> ⊢ Nrm (if rg_mode s = 4 then 2 else 1) 1 (av fun y => wgt s (fill y)) (rg_bound (rg_goal s))
    exact ((nrm_const (abs_nonneg _)).anti p (av_le fun _ => le_of_le_of_eq (C _) (tab_nil n))).mono b
  --> m : rg_mode s = 3;  hu : u < rg_wide s;  left✝ : u < 32
  --> k : ∀ v < rg_wide s, v = u ∨ v = rg_z u ∨ rg_ker s v = 0;  b : rg_on f (rg_ref (rg_tab f)) u u = 1
  --> c : rg_spin (rg_ksig (rg_ker s (rg_z u) / 2)) = 1
  --> e : rg_eigen (rg_ker s u) (rg_ker s (rg_z u)) (rg_ref (rg_tab f)) (rg_bound (rg_goal s)) (rg_V s 1) = 1
  --> ⊢ (long)
  · have z : rg_z u < rg_wide s ∧ u ≠ rg_z u ∧ rg_z u < 32 := by unfold rg_wide rg_z at *; split <;> omega
    simp only [m, on_eq b] at C ⊢
    --> C : ∀ (y : Y), Cmp (rg_dir 3) (wgt s y) (tab2 (rg_ref (rg_tab f)) (vw y u) (vw y u))  ⊢ (long)
    replace e := eigen_nrm (F.st.ker s hs u hu) (F.st.ker s hs _ z.1) c e
    --> e : Nrm 1 (fun u_1 v => KK (rg_ker s u) u_1 v * KC (rg_ker s (rg_z u)) (u_1 4) (v 4)) (av fun u => tab2 (rg_ref (rg_tab f)) u u) (rg_bound (rg_goal s))
    --> ⊢ (long)
    refine (((unif_slots (fun l : Fin 5 => rg_tup u l) fun i j => ?_).nrm e.psd (fun _ => tab_nonneg) fun x y => ?_).2 e).anti p (av_le fun _ => C _)
    --> i j : Fin 5  ⊢ rg_tup u ↑i < N ∧ (rg_tup u ↑i = rg_tup u ↑j → i = j)
    · unfold rg_tup; /-> ⊢ (if ↑i < 4 then 4 * u + ↑i else 4 * rg_z u) < N ∧ (((if ↑i < 4 then 4 * u + ↑i else 4 * rg_z u) = if ↑j < 4 then 4 * u + ↑j else 4 * rg_z u) → i = j) -/ split_ifs <;> omega
    --> x y : Tup N
    --> ⊢ (if 3 = 5 then Kr N (rg_wide s) (rg_ker s) - 1 else Kr N (rg_wide s) (rg_ker s)) x y = (KK (rg_ker s u) (fun i => fill x (rg_tup u ↑i)) fun i => fill y (rg_tup u ↑i)) * KC (rg_ker s (rg_z u)) ((fun i => fill x (rg_tup u ↑i)) 4) ((fun i => fill y (rg_tup u ↑i)) 4)
    · exact (prod_eq_mul_of_mem _ _ (mem_range.2 hu) (mem_range.2 z.1) z.2.1 fun v h e => by
        --> v : ℕ;  h : v ∈ range (rg_wide s);  e : v ≠ u ∧ v ≠ rg_z u
        --> ⊢ KK (rg_ker s v) (vw (fill x) v) (vw (fill y) v) = 1
        simp [((k v (mem_range.1 h)).resolve_left e.1).resolve_left e.2]).trans (congrArg _ (KC_eq c))

omit ih hs in
theorem holds (s) (hs : s < rg_nS) : Holds N s := by
  have ih (x) (_ : s < x) := holds x
  --> ih : ∀ (x : ℕ), s < x → x < rg_nS → Holds N x
  have h := F.st.step s hs
  --> h : (if rg_rule s < 2 then rg_plain s (rg_reg (s + 1) (rg_i s)) else if rg_rule s = 2 then rg_remove s (rg_reg (s + 1) (rg_i s)) (rg_V s 0 / 4) (rg_ker s (rg_V s 0 / 4) / 2) else rg_last s (rg_aux s) (rg_V s 0 / 4)) = 1
  split_ifs at h
  --> h✝ : rg_rule s < 2;  h : rg_plain s (rg_reg (s + 1) (rg_i s)) = 1
  exacts [plain_spec hN hs ih h, remove_spec hN hs ih h, last_spec hN hs h]
termination_by rg_nS - s

end
end Potts.Rg
end

section -- Ring.Model
/-! Rings of columns, and what their goals prove (owner: helper5). -/
namespace Potts.Rg
noncomputable section
open Finset Numerics Function BigOperators B1
set_option maxHeartbeats 100000

abbrev Cl := Tup 16
@[irreducible] scoped instance finCl : Fintype Cl := .ofFinite _
abbrev Cf (m : ℕ) := Fin 2 → Fin m → Cl

variable {N a b c e k m n o p r s x : ℕ} {y : Y}

def un (c : Cl) (p : ℕ) : Tup 5 := vw (fill c) p
def pick (c d : Cl) (u : ℕ) : Tup 5 := un (if u < 4 then c else d) (u % 4)
/-- The weight (`e = 0`) or kernel of a column of type `x`. -/
def cU (x e : ℕ) (c d : Cl) : ℝ := ∏ p ∈ range 4, tab2 (8 * rg_unit x p + e) (un c p) (un d p)
def cD (x : ℕ) (c d : Cl) : ℝ := ∏ p ∈ range 4, KK (2 * rg_unit x p) (un c p) (un d p)
def cE (x : ℕ) (c d : Cl) : ℝ := ∏ p ∈ range 4, tab2 (rg_etab x p) (pick c d (rg_eu x p 0)) (pick c d (rg_eu x p 1))
def rU (n e : ℕ) (s t : Cf m) : ℝ := ∏ i : Fin m, ∏ h : Fin 2, cU (rg_col n i h) e (s h i) (t h i)
def rD (n : ℕ) (s t : Cf m) : ℝ := ∏ i : Fin m, ∏ h : Fin 2, cD (rg_col n i h) (s h i) (t h i)
def rE (n : ℕ) (s : Cf m) : ℝ := ∏ i : Fin m, ∏ h : Fin 2, cE (rg_link n i) (s 0 ⟨(i + h) % m, Nat.mod_lt _ i.pos⟩) (s 1 i)
def rW (m n : ℕ) (s : Cf m) : ℝ := rU n 0 s s * rE n s
def cfg (m : ℕ) (y : Y) (l : ℕ) : Cf m := fun h i => colm y ((l * 4 + i) * 2 + h)
def rF [NeZero m] (n : ℕ) (s : Cf m) : ℝ := ∏ p ∈ range 4, fac (rg_F n p) fun a => s (.ofNat 2 (a / 16)) (.ofNat m (a / 32)) (.ofNat 16 a)

theorem un_colm (h : p < 4) : vw y (c * 4 + p) = un (colm y c) p := by
  have k (l) : rg_tup p l < 16 ∧ rg_tup (c * 4 + p) l = 16 * c + rg_tup p l := by unfold rg_tup rg_z; /-> ⊢ (if l < 4 then 4 * p + l else 4 * if p % 4 = 0 then p + 3 else p / 4 * 4) < 16 ∧ (if l < 4 then 4 * (c * 4 + p) + l else 4 * if (c * 4 + p) % 4 = 0 then c * 4 + p + 3 else (c * 4 + p) / 4 * 4) = 16 * c + if l < 4 then 4 * p + l else 4 * if p % 4 = 0 then p + 3 else p / 4 * 4 -/ split_ifs <;> omega
  ext; /-> x✝ : Fin 5  ⊢ ↑(vw y (c * 4 + p) x✝) = ↑(un (colm y c) p x✝) -/ simp [un, vw, fill, cat, colm, k]

theorem cU_nonneg {c d} : 0 ≤ cU x e c d := prod_nonneg fun _ _ => tab_nonneg
theorem cE_nonneg {c d} : 0 ≤ cE x c d := prod_nonneg fun _ _ => tab_nonneg
theorem rW_nonneg (s) : 0 ≤ rW m n s := by
  apply mul_nonneg <;> refine prod_nonneg fun _ _ => prod_nonneg fun _ _ => ?_
  --> x✝³ : Fin m;  x✝² : x✝³ ∈ univ;  x✝¹ : Fin 2;  x✝ : x✝¹ ∈ univ
  --> ⊢ 0 ≤ cU (rg_col n ↑x✝³ ↑x✝¹) 0 (s x✝¹ x✝³) (s x✝¹ x✝³)
  exacts [cU_nonneg, cE_nonneg]

theorem expect_three {S : Type} [Fintype S] (φ : S → S → S → ℝ) : 𝔼 f : Fin 3 → S, φ (f 2) (f 1) (f 0) = 𝔼 a, 𝔼 b, 𝔼 c, φ a b c := by
  simp only [expect_snoc]; /-> ⊢ 𝔼 i, 𝔼 i_1, 𝔼 c, 𝔼 u, φ (Fin.snoc (Fin.snoc (Fin.snoc u c) i_1) i 2) (Fin.snoc (Fin.snoc (Fin.snoc u c) i_1) i 1) (Fin.snoc (Fin.snoc (Fin.snoc u c) i_1) i 0) = 𝔼 a, 𝔼 b, 𝔼 c, φ a b c -/ simp [Fin.snoc]

theorem unif_cfg (hN : 384 ≤ N) (h : m ≤ 4) (φ : Cf m → Cf m → Cf m → ℝ) :
    𝔼 y : Tup N, φ (cfg m (fill y) 0) (cfg m (fill y) 1) (cfg m (fill y) 2) = 𝔼 a, 𝔼 b, 𝔼 c, φ a b c := by
  rw [← expect_three, ← unif_equiv (B := Fin 3 → Cf m) (A := _ × _ → _) ⟨fun f l h i a => f (l, h, i, a), fun f x => f x.1 x.2.1 x.2.2.1 x.2.2.2, fun _ => rfl, fun _ => rfl⟩,
    ← unif_slots (N := N) (fun x : Fin 3 × Fin 2 × Fin m × Fin 16 => 16 * (((2 - x.1) * 4 + x.2.2.1) * 2 + x.2.1) + x.2.2.2)
    fun _ _ => by simp only [Prod.ext_iff]; /-> x✝¹ x✝ : Fin 3 × Fin 2 × Fin m × Fin 16  ⊢ 16 * (((2 - ↑x✝¹.1) * 4 + ↑x✝¹.2.2.1) * 2 + ↑x✝¹.2.1) + ↑x✝¹.2.2.2 < N ∧ (16 * (((2 - ↑x✝¹.1) * 4 + ↑x✝¹.2.2.1) * 2 + ↑x✝¹.2.1) + ↑x✝¹.2.2.2 = 16 * (((2 - ↑x✝.1) * 4 + ↑x✝.2.2.1) * 2 + ↑x✝.2.1) + ↑x✝.2.2.2 → x✝¹.1 = x✝.1 ∧ x✝¹.2.1 = x✝.2.1 ∧ x✝¹.2.2.1 = x✝.2.2.1 ∧ x✝¹.2.2.2 = x✝.2.2.2) -/ omega]
  exact expect_congr rfl fun _ _ => rfl

theorem form_mom {S : Type} [Fintype S] [Nonempty S] [DecidableEq S] {w : S → ℝ} {K} (hw : ∀ s, 0 ≤ w s) (hK : PSD K) (φ : S → ℝ) (he : e < 3) :
    (fun s => √(av w s) * φ s) ⬝ᵥ (chan (av w) K ^ e).mulVec (fun s => √(av w s) * φ s) = 𝔼 a, 𝔼 b, 𝔼 c,
      w a * if e = 0 then φ a ^ 2 else w b * (K a b * φ b * if e = 1 then φ a else w c * (K a c * φ c)) := by
  have E (φ ψ : S → ℝ) : (fun s => √(av w s) * φ s) ⬝ᵥ (fun s => √(av w s) * ψ s) = 𝔼 s, w s * (ψ s * φ s) :=
    .trans (sum_congr rfl fun s _ => by linear_combination φ s * ψ s * Real.sq_sqrt (av_nonneg hw s)) (sum_av ..)
  have M (φ : S → ℝ) : (chan (av w) K).mulVec (fun s => √(av w s) * φ s) = fun a => √(av w a) * 𝔼 s, w s * (K a s * φ s) :=
    funext fun a => by rw [← E, dotProduct, mul_sum]; /-> a : S  ⊢ (chan (av w) K).mulVec (fun s => √(av w s) * φ s) a = ∑ i, √(av w a) * (√(av w i) * φ i * (√(av w i) * K a i)) -/ exact sum_congr rfl fun _ _ => by simp only [chan, Matrix.of_apply]; /-> x✝ : x✝¹ ∈ univ  ⊢ √(av w a) * K a x✝¹ * √(av w x✝¹) * (√(av w x✝¹) * φ x✝¹) = √(av w a) * (√(av w x✝¹) * φ x✝¹ * (√(av w x✝¹) * K a x✝¹)) -/ ring
  interval_cases e
  on_goal 3 => rw [sq, ← Matrix.mulVec_mulVec, form_comm (chan_psd _ hK).1]
  --> he : 0 < 3
  --> ⊢ ((fun s => √(av w s) * φ s) ⬝ᵥ (chan (av w) K ^ 0).mulVec fun s => √(av w s) * φ s) = 𝔼 a, 𝔼 b, 𝔼 c, w a * if 0 = 0 then φ a ^ 2 else w b * (K a b * φ b * if 0 = 1 then φ a else w c * (K a c * φ c))
  all_goals simp [M, E, ← mul_expect, ← mul_assoc _ (K .. * _), ← expect_mul, sq]

theorem unif_cfg0 (hN : 384 ≤ N) (h : m ≤ 4) : Unif fun y : Tup N => cfg m (fill y) 0 :=
  fun φ => (unif_cfg hN h fun a _ _ => φ a).trans (by simp only [Fintype.expect_const])

theorem Unif.surj {A B : Type} [Fintype A] [Fintype B] {f : A → B} (h : Unif f) : f.Surjective := fun b => by
  --> ⊢ ∃ a, f a = b
  classical
  have := Nonempty.intro b
  --> this : Nonempty B
  by_contra! c; /-> c : ∀ (a : A), f a ≠ b  ⊢ False -/ simpa [c, expect_eq, dens] using (h (if · = b then 1 else 0)).symm

theorem below_prod {S I : Type} (s : Finset I) {K L : I → S → S → ℝ} (h : ∀ i, Below (K i) (L i)) :
    Below (fun a b => ∏ i ∈ s, K i a b) fun a b => ∏ i ∈ s, L i a b := by
  induction s using Finset.cons_induction with
  --> ⊢ Below (fun a b => ∏ i ∈ ∅, K i a b) fun a b => ∏ i ∈ ∅, L i a b
  | empty => exact PSD.below IsKer.one.psd
  --> i : I;  h✝ : i ∉ s;  ih : Below (fun a b => ∏ i ∈ s, K i a b) fun a b => ∏ i ∈ s, L i a b
  --> ⊢ Below (fun a b => ∏ i ∈ cons i s h✝, K i a b) fun a b => ∏ i ∈ cons i s h✝, L i a b
  | cons i s _ ih => simp only [prod_cons]; /-> ⊢ Below (fun a b => K i a b * ∏ i ∈ s, K i a b) fun a b => L i a b * ∏ i ∈ s, L i a b -/ exact ⟨(h i).1.mul ih.1, ((h i).kron ih).2.comp fun a => (a, a)⟩

variable [F : Hyp]

theorem column_below (h : rg_column x = 1) : Below (cU x 1) (cD x) := by
  obtain ⟨z, h⟩ := yes h
  --> z : rg_unit x 3 = 0
  --> h : ∀ p < 3, rg_unit x p < rg_nU ∧ (rg_core (rg_unit x p) = 1 - p ∨ rg_C (rg_unit x p) = 0) ∧ rg_C (rg_unit x p) = rg_C (rg_unit x 0)
  choose lt o e using h
  --> h : rg_column x = 1;  lt : ∀ p < 3, rg_unit x p < rg_nU
  --> o : ∀ p < 3, rg_core (rg_unit x p) = 1 - p ∨ rg_C (rg_unit x p) = 0
  --> e : ∀ p < 3, rg_C (rg_unit x p) = rg_C (rg_unit x 0)
  let C (c d : Cl) := KC (2 * rg_C (rg_unit x 0)) (c 0) (d 0)
  have T (p) (h : p < 3 := by omega) := (ker_psd (lt p h)).comp (un · p)
  --> T : ∀ (p : ℕ), autoParam (p < 3) column_below._auto_1_1 → PSD fun s t => tab2 (8 * rg_unit x p + 1) (un s p) (un t p)
  have K (p) (h : p < 3 := by omega) := (KK_psd (k := 2 * rg_unit x p) (by simpa using lt p h)).comp (un · p)
  --> K : ∀ (p : ℕ), autoParam (p < 3) column_below._auto_1_3 → PSD fun s t => KK (2 * rg_unit x p) (un s p) (un t p)
  have D (p) (h : p < 3 := by omega) : PSD fun c d => KK (2 * rg_unit x p) (un c p) (un d p) * (if p = 0 then 1 else C c d) -
      tab2 (8 * rg_unit x p + 1) (un c p) (un d p) * if p = 0 then C c d ^ 2 else 1 := ((dom_psd (lt p h)).comp (un · p)).congr fun c d => by
    --> p : ℕ;  h : p < 3;  c d : Cl  ⊢ (long)
    simp only [C, ← e p h]
    rcases o p h with o | o <;> rw [o]
    --> o : rg_core (rg_unit x p) = 1 - p  ⊢ (long)
    · interval_cases p <;> simp only [Nat.reduceSub, Nat.reduceEqDiff, ↓reduceIte, mul_one] <;> rfl
    --> o : rg_C (rg_unit x p) = 0  ⊢ (long)
    · simp [KC]
  refine ⟨(((T 0).mul (T 1)).mul (T 2)).congr fun _ _ => ?_, (((D 0).mul ((K 1).mul (K 2))).plus
    ((T 0).mul (((D 1).mul ((D 2).plus (T 2))).plus ((T 1).mul (D 2))))).congr fun _ _ => ?_⟩ <;> simp [cU, cD, prod_range_succ, z]
  --> x✝¹ x✝ : Cl  ⊢ (long)
  ring

/-- Goal `e` of model `n`, which has `m` pairs, is proved. -/
structure Goal (m n e : ℕ) : Prop where
  lt : n < rg_nM
  pairs : rg_pairs n = m
  root : rg_root (8 * n + e) < rg_nS
  he : e < 6 := by omega

namespace Goal
section
variable (g : Goal m n e)
include g

theorem rooted : rg_rooted n e = 1 := (F.st.root n g.lt e g.he).resolve_left g.root.not_ge
theorem le : m ≤ 4 := g.pairs ▸ (yes g.rooted).2.2.1

theorem below : Below (@rU m n 1) (rD n) := below_prod _ fun i => below_prod _ fun h =>
  have k := column_below ((yes g.rooted).2.2.2.2 i (i.2.trans_eq g.pairs.symm) h h.2).1
  ⟨k.1.comp fun s : Cf m => s h i, k.2.comp fun s : Cf m => s h i⟩

theorem claim (hN : 384 ≤ N) : Claim (8 * n + e) e (fun y z : Tup N => rD n (cfg m (fill y) 0) (cfg m (fill z) 0)) (wgt (rg_root (8 * n + e))) := by
  obtain ⟨a, b, -, -, c⟩ := yes g.rooted
  --> a : rg_goal (rg_root (8 * n + e)) = 8 * n + e;  b : rg_mode (rg_root (8 * n + e)) = e
  --> c : ∀ i < rg_pairs n, ∀ h < 2, rg_column (rg_col n i h) = 1 ∧ ∀ p < 4, rg_ker (rg_root (8 * n + e)) ((i * 2 + h) * 4 + p) = 2 * rg_unit (rg_col n i h) p ∧ ∀ k < 8, rg_has (8 * n + e) (((i * 2 + h) * 4 + p) * 8 + k) (rg_what n (if e < 3 then e else 0) i h p k) (rg_place n i h p k 0) (rg_place n i h p k 1) = 1
  have := holds hN _ g.root
  --> this : Holds N (rg_root (8 * n + e))
  rw [Holds, rg_wide, a, b, show (8 * n + e) / 8 = n by have := g.he; omega, g.pairs] at this
  --> this : Claim (8 * n + e) e (Kr N (m * 2 * 4) (rg_ker (rg_root (8 * n + e)))) (wgt (rg_root (8 * n + e)))
  refine Eq.subst (motive := (Claim _ _ · _)) (funext₂ fun y z => ?_) this
  --> y z : Tup N
  --> ⊢ Kr N (m * 2 * 4) (rg_ker (rg_root (8 * n + e))) y z = rD n (cfg m (fill y) 0) (cfg m (fill z) 0)
  rw [Kr, prod_range_mul, prod_range_mul, prod_range]
  --> ⊢ ∏ i, ∏ r ∈ range 2, ∏ r_1 ∈ range 4, KK (rg_ker (rg_root (8 * n + e)) ((↑i * 2 + r) * 4 + r_1)) (vw (fill y) ((↑i * 2 + r) * 4 + r_1)) (vw (fill z) ((↑i * 2 + r) * 4 + r_1)) = …
  refine prod_congr rfl fun i _ => (prod_range _).trans (prod_congr rfl fun h _ => prod_congr rfl fun p k => ?_)
  --> i : Fin m;  x✝¹ : i ∈ univ;  h : Fin 2;  x✝ : h ∈ univ;  p : ℕ;  k : p ∈ range 4
  --> ⊢ KK (rg_ker (rg_root (8 * n + e)) ((↑i * 2 + ↑h) * 4 + p)) (vw (fill y) ((↑i * 2 + ↑h) * 4 + p)) (vw (fill z) ((↑i * 2 + ↑h) * 4 + p)) = KK (2 * rg_unit (rg_col n ↑i ↑h) p) (un (cfg m (fill y) 0 h i) p) (un (cfg m (fill z) 0 h i) p)
  rw [mem_range] at k
  --> k : p < 4
  simp [((c i (i.2.trans_eq g.pairs.symm) h h.2).2 p k).1, un_colm k, cfg]

theorem cmp (y) : Cmp (rg_dir e) ((∏ r ∈ range (4 + 4), fac (rg_reg (rg_root (8 * n + e)) r) y) * ∏ k ∈ range 8, let l := (k + 1) / 3
    if l ≤ if e < 3 then e else 0 then if k % 3 = 1 then rE n (cfg m y l) else rU n (k % 3 / 2) (cfg m y (if k % 3 = 0 then l else 0)) (cfg m y l) else 1)
    (wgt (rg_root (8 * n + e)) y) := by
  obtain ⟨a, -, -, -, c⟩ := yes g.rooted
  --> a : rg_goal (rg_root (8 * n + e)) = 8 * n + e
  --> c : ∀ i < rg_pairs n, ∀ h < 2, rg_column (rg_col n i h) = 1 ∧ ∀ p < 4, rg_ker (rg_root (8 * n + e)) ((i * 2 + h) * 4 + p) = 2 * rg_unit (rg_col n i h) p ∧ ∀ k < 8, rg_has (8 * n + e) (((i * 2 + h) * 4 + p) * 8 + k) (rg_what n (if e < 3 then e else 0) i h p k) (rg_place n i h p k 0) (rg_place n i h p k 1) = 1
  obtain ⟨-, rfl, -, he⟩ := g
  --> he : e < 6
  --> ⊢ Cmp (rg_dir e) (… * ∏ k ∈ range 8, let l := (k + 1) / 3; if l ≤ if e < 3 then e else 0 then if k % 3 = 1 then rE n (cfg (rg_pairs n) y l) else rU n (k % 3 / 2) (cfg (rg_pairs n) y (if k % 3 = 0 then l else 0)) (cfg (rg_pairs n) y l) else 1) (wgt (rg_root (8 * n + e)) y)
  rw [wgt, prod_range_add _ 8, rg_wide, a, show (8 * n + e) / 8 = n by omega]
  --> ⊢ Cmp (rg_dir e) … ((∏ x ∈ range 8, fac (rg_reg (rg_root (8 * n + e)) x) y) * ∏ x ∈ range (rg_pairs n * 2 * 4 * 8), fac (rg_reg (rg_root (8 * n + e)) (8 + x)) y)
  simp only [prod_range_mul, ← mem_range] at c ⊢
  --> c : ∀ i ∈ range (rg_pairs n), ∀ h ∈ range 2, rg_column (rg_col n i h) = 1 ∧ ∀ p ∈ range 4, … ∧ ∀ k ∈ range 8, rg_has (8 * n + e) (((i * 2 + h) * 4 + p) * 8 + k) (rg_what n (if e ∈ range 3 then e else 0) i h p k) (rg_place n i h p k 0) (rg_place n i h p k 1) = 1
  --> ⊢ (long)
  have H {r b u v} (h : rg_has (8 * n + e) r b u v = 1) : Cmp (rg_dir e) (tab2 b (vw y u) (vw y v)) (fac (rg_reg (rg_root (8 * n + e)) (8 + r)) y) := by
    obtain ⟨a, b, c⟩ | ⟨a, b⟩ := yes h
    --> h : rg_has (8 * n + e) r b✝ u v = 1;  a : rg_kind (rg_tab (rg_reg (rg_root (8 * n + e)) (8 + r))) = 7
    --> b : rg_len (rg_rsig b✝) = 0;  c : rg_entry b✝ 0 = 1
    --> ⊢ Cmp (rg_dir e) (tab2 b✝ (vw y u) (vw y v)) (fac (rg_reg (rg_root (8 * n + e)) (8 + r)) y)
    · exact .of_eq (by rw [fac, V_one a, tab2, tab_nil b, c])
    --> h : rg_has (8 * n + e) r b✝ u v = 1
    --> a : rg_kind (rg_tab (rg_reg (rg_root (8 * n + e)) (8 + r))) = 2 + rg_dir ((8 * n + e) % 8)
    --> b : rg_on (rg_reg (rg_root (8 * n + e)) (8 + r)) b✝ u v = 1
    --> ⊢ Cmp (rg_dir e) (tab2 b✝ (vw y u) (vw y v)) (fac (rg_reg (rg_root (8 * n + e)) (8 + r)) y)
    rw [show (8 * n + e) % 8 = e by omega] at a
    --> a : rg_kind (rg_tab (rg_reg (rg_root (8 * n + e)) (8 + r))) = 2 + rg_dir e
    have : rg_dir e < 2 := by unfold rg_dir; /-> ⊢ (if e = 1 then 0 else 1) < 2 -/ split <;> omega
    rw [← on_eq b, fac]
    --> ⊢ Cmp (rg_dir e) (tab (rg_ref (rg_tab …)) (y ∘ rg_arg (rg_reg (rg_root (8 * n + e)) (8 + r)))) (V (rg_tab (rg_reg (rg_root (8 * n + e)) (8 + r))) (y ∘ rg_arg (rg_reg (rg_root (8 * n + e)) (8 + r))))
    generalize y ∘ _ = z
    --> z : ℕ → Col  ⊢ Cmp (rg_dir e) (tab … z) (V … z)
    have k := V_point a z
    rwa [if_pos (by omega), show _ % 2 = rg_dir e by omega] at k
  refine .mul (.trans (.of_eq ?_) (Cmp.prod fun i hi => Cmp.prod fun h hh => Cmp.prod fun p hp => Cmp.prod fun k hk =>
    ⟨tab_nonneg, fac_nonneg, H (((c i hi h hh).2 p hp).2 k hk)⟩).2.2) (prod_nonneg fun _ _ => fac_nonneg)
  simp only [prod_comm (t := range 8), mem_range, ← tab2.eq_1, rg_what]
  generalize ite (e < 3) e 0 = d
  --> d : ℕ  ⊢ (long)
  refine prod_congr rfl fun k _ => ?_
  --> k : ℕ;  x✝ : k ∈ range 8  ⊢ (long)
  by_cases o : (k + 1) / 3 ≤ d <;> simp only [o, if_true, if_false, tab2_nil two_pos, prod_const_one]
  --> o : (k + 1) / 3 ≤ d
  --> ⊢ (if k % 3 = 1 then rE n (cfg (rg_pairs n) y ((k + 1) / 3)) else rU n (k % 3 / 2) (cfg (rg_pairs n) y (if k % 3 = 0 then (k + 1) / 3 else 0)) (cfg (rg_pairs n) y ((k + 1) / 3))) = ∏ x ∈ range (rg_pairs n), ∏ x_1 ∈ range 2, ∏ x_2 ∈ range 4, tab2 (if k % 3 = 1 then rg_etab (rg_link n x) x_2 else 8 * rg_unit (rg_col n x x_1) x_2 + k % 3 / 2) (vw y (rg_place n x x_1 x_2 k 0)) (vw y (rg_place n x x_1 x_2 k 1))
  by_cases o : k % 3 = 1 <;> simp only [rg_place, o, if_true, if_false, rE, rU, prod_range (n := rg_pairs n), prod_range (n := 2)] <;>
    refine prod_congr rfl fun i _ => prod_congr rfl fun h _ => prod_congr rfl fun p hp => ?_
  --> o : k % 3 = 1;  i : Fin (rg_pairs n);  x✝¹ : i ∈ univ;  h : Fin 2;  x✝ : h ∈ univ;  p : ℕ
  --> hp : p ∈ range 4  ⊢ (long)
  · simp only [un_colm (Nat.mod_lt _ four_pos), pick]; congr 2 <;> split <;> rfl
  --> o : ¬k % 3 = 1;  i : Fin (rg_pairs n);  x✝¹ : i ∈ univ;  h : Fin 2;  x✝ : h ∈ univ;  p : ℕ
  --> hp : p ∈ range 4
  --> ⊢ tab2 (8 * rg_unit (rg_col n ↑i ↑h) p + k % 3 / 2) (un (cfg (rg_pairs n) y … h i) p) (un (cfg (rg_pairs n) y ((k + 1) / 3) h i) p) = tab2 (8 * rg_unit (rg_col n ↑i ↑h) p + k % 3 / 2) (vw y ((((if k % 3 = 0 then (k + 1) / 3 else 0 * ((k + 1) / 3)) * 4 + ↑i) * 2 + ↑h) * 4 + p)) (vw y ((((if k % 3 = 0 then (k + 1) / 3 else 1 * ((k + 1) / 3)) * 4 + ↑i) * 2 + ↑h) * 4 + p))
  · simp [un_colm (mem_range.1 hp), cfg]

theorem nrm (he : 4 ≤ e := by omega) : Nrm (if e = 4 then 2 else 1) (if e = 5 then rD n - 1 else rD n) (av (rW m n)) (rg_bound (8 * n + e)) := by
  obtain ⟨N, hN⟩ := exists_gt 384
  --> N : ℕ;  hN : 384 < N
  have h := g.claim hN.le
  --> h : Claim (8 * n + e) e (fun y z => rD n (cfg m (fill y) 0) (cfg m (fill z) 0)) (wgt (rg_root (8 * n + e)))
  have a := (yes g.rooted).2.2.2.1
  --> a : ∀ p < 4, if e < 3 then rg_moved (rg_reg (rg_root (8 * n + e)) p) (rg_F n p) (e - 1) = 1 ∧ rg_moved (rg_reg (rg_root (8 * n + e)) (4 + p)) (rg_F n p) e = 1 ∧ ∀ l < rg_len (rg_sig (rg_tab (rg_F n p))), rg_rad (rg_sig (rg_tab (rg_F n p))) l = 1 ∨ rg_arg (rg_F n p) l < 32 * rg_pairs n else rg_kind (rg_tab (rg_reg (rg_root (8 * n + e)) p)) = 7 ∧ rg_kind (rg_tab (rg_reg (rg_root (8 * n + e)) (4 + p))) = 7
  have c := g.cmp
  --> c : ∀ (y : Y), Cmp (rg_dir e) ((∏ r ∈ range (4 + 4), fac (rg_reg (rg_root (8 * n + e)) r) y) * ∏ k ∈ range 8, have l := (k + 1) / 3; if l ≤ if e < 3 then e else 0 then if k % 3 = 1 then rE n (cfg m y l) else rU n (k % 3 / 2) (cfg m y (if k % 3 = 0 then l else 0)) (cfg m y l) else 1) (wgt (rg_root (8 * n + e)) y)
  have u := unif_cfg0 hN.le g.le
  --> u : Unif fun y => cfg m (fill y) 0
  simp only [Claim, rg_dir, show ¬e < 3 ∧ ¬e = 1 by omega, if_false] at h a c
  --> h : Nrm (if e = 4 then 2 else 1) (if e = 5 then … - 1 else fun y z => rD n (cfg m (fill y) 0) (cfg m (fill z) 0)) (av fun y => wgt (rg_root (8 * n + e)) (fill y)) (rg_bound (8 * n + e))
  --> a : ∀ p < 4, rg_kind (rg_tab (rg_reg (rg_root (8 * n + e)) p)) = 7 ∧ rg_kind (rg_tab (rg_reg (rg_root (8 * n + e)) (4 + p))) = 7
  --> c : ∀ (y : Y), Cmp 1 (… * ∏ x ∈ range 8, if (x + 1) / 3 ≤ 0 then if x % 3 = 1 then rE n (cfg m y ((x + 1) / 3)) else rU n (x % 3 / 2) (cfg m y (if x % 3 = 0 then (x + 1) / 3 else 0)) (cfg m y ((x + 1) / 3)) else 1) (wgt (rg_root (8 * n + e)) y)
  obtain ⟨f, hf⟩ := u.surj.hasRightInverse
  --> f : Cf m → Tup N;  hf : RightInverse f fun y => cfg m (fill y) 0
  refine (u.nrm ((h.psd.comp f).congr fun _ _ => by split <;> simp [hf _]) rW_nonneg fun _ _ => by split <;> rfl).1
    (h.anti (av_nonneg fun _ => rW_nonneg _) (av_le fun _ => le_trans ?_ (c _)))
  --> x✝ : Tup N
  --> ⊢ rW m n (cfg m (fill x✝) 0) ≤ (∏ r ∈ range (4 + 4), fac (rg_reg (rg_root (8 * n + e)) r) (fill x✝)) * ∏ x ∈ range 8, if (x + 1) / 3 ≤ 0 then if x % 3 = 1 then rE n (cfg m (fill x✝) ((x + 1) / 3)) else rU n (x % 3 / 2) (cfg m (fill x✝) (if x % 3 = 0 then (x + 1) / 3 else 0)) (cfg m (fill x✝) ((x + 1) / 3)) else 1
  rw [prod_range_add _ 4, ← prod_mul_distrib, prod_eq_one (s := range 4) (by simp +contextual [fac, V_one, a])]
  --> ⊢ rW m n (cfg m (fill x✝) 0) ≤ 1 * …
  simp [prod_range_succ, rW]

theorem mom [NeZero m] (hN : 384 ≤ N) {Γ : Cl → ℝ} (h : ∀ c, 0 ≤ Γ c) (he : e < 3 := by omega) : Cmp (rg_dir e) (𝔼 y : Tup N, let s := cfg m (fill y)
    Γ (colm (fill y) (rg_keep n)) * (rF n (s (e - 1)) * rF n (s e) * (rW m n (s 0) * ∏ l ∈ range e, rU n 1 (s 0) (s (l + 1)) * rW m n (s (l + 1)))))
    (𝔼 y : Tup N, let c := colm (fill y) (rg_keep n); Γ c * tab2 (rg_out (8 * n + e)) (un c 1) (un c 2)) := by
  have k := (if_pos he).mp (g.claim hN) Γ h
  --> k : Cmp (rg_dir e) (𝔼 y, Γ (colm (fill y) (rg_keep ((8 * n + e) / 8))) * wgt (rg_root (8 * n + e)) (fill y)) (𝔼 y, Γ (colm (fill y) (rg_keep ((8 * n + e) / 8))) * tab2 (rg_out (8 * n + e)) (vw (fill y) (4 * rg_keep ((8 * n + e) / 8) + 1)) (vw (fill y) (4 * rg_keep ((8 * n + e) / 8) + 2)))
  have a := (yes g.rooted).2.2.2.1
  --> a : ∀ p < 4, if e < 3 then rg_moved (rg_reg (rg_root (8 * n + e)) p) (rg_F n p) (e - 1) = 1 ∧ rg_moved (rg_reg (rg_root (8 * n + e)) (4 + p)) (rg_F n p) e = 1 ∧ ∀ l < rg_len (rg_sig (rg_tab (rg_F n p))), rg_rad (rg_sig (rg_tab (rg_F n p))) l = 1 ∨ rg_arg (rg_F n p) l < 32 * rg_pairs n else rg_kind (rg_tab (rg_reg (rg_root (8 * n + e)) p)) = 7 ∧ rg_kind (rg_tab (rg_reg (rg_root (8 * n + e)) (4 + p))) = 7
  simp only [show (8 * n + e) / 8 = n by omega, mul_comm 4, un_colm, Nat.reduceLT, he, if_true, g.pairs] at k a
  --> k : Cmp (rg_dir e) (𝔼 i, Γ (colm (fill i) (rg_keep n)) * wgt (rg_root (8 * n + e)) (fill i)) (𝔼 i, Γ (colm (fill i) (rg_keep n)) * tab2 (rg_out (8 * n + e)) (un (colm (fill i) (rg_keep n)) 1) (un (colm (fill i) (rg_keep n)) 2))
  --> a : ∀ p < 4, … ∧ … ∧ ∀ l < rg_len (rg_sig (rg_tab (rg_F n p))), … ∨ rg_arg (rg_F n p) l < 32 * m
  have H {f o} (p) (hp : p ∈ range 4) (h : p < 4 → rg_moved f (rg_F n p) o = 1) (y) :
      (fac (rg_F n p) fun a => cfg m y o (.ofNat 2 (a / 16)) (.ofNat m (a / 32)) (.ofNat 16 a)) = fac f y := by
    rw [mem_range] at hp
    --> hp : p < 4
    rw [fac, fac, (yes (h hp)).1]
    --> ⊢ V (rg_tab (rg_F n p)) ((fun a => …) ∘ rg_arg (rg_F n p)) = V (rg_tab (rg_F n p)) (y ∘ rg_arg f)
    refine Sim.V (.of_eq fun l k => ((a p hp).2.2 l k).imp_right fun e => congrArg y ?_)
    --> g : Goal m n e✝;  he : e✝ < 3
    --> k✝ : Cmp (rg_dir e✝) (𝔼 i, Γ (colm (fill i) (rg_keep n)) * wgt (rg_root (8 * n + e✝)) (fill i)) (𝔼 i, Γ (colm (fill i) (rg_keep n)) * tab2 (rg_out (8 * n + e✝)) (un (colm (fill i) (rg_keep n)) 1) (un (colm (fill i) (rg_keep n)) 2))
    --> a : ∀ p < 4, rg_moved (rg_reg (rg_root (8 * n + e✝)) p) (rg_F n p) (e✝ - 1) = 1 ∧ rg_moved (rg_reg (rg_root (8 * n + e✝)) (4 + p)) (rg_F n p) e✝ = 1 ∧ …
    --> l : ℕ;  k : l < rg_len (rg_sig (rg_tab (rg_F n p)));  e : rg_arg (rg_F n p) l < 32 * m
    --> ⊢ 16 * ((o * 4 + ↑(Fin.ofNat m (rg_arg (rg_F n p) l / 32))) * 2 + ↑(Fin.ofNat 2 (rg_arg (rg_F n p) l / 16))) + ↑(Fin.ofNat 16 (rg_arg (rg_F n p) l)) = rg_arg f l
    simp only [(yes (h hp)).2 l k, Fin.val_ofNat]
    --> ⊢ 16 * ((o * 4 + rg_arg (rg_F n p) l / 32 % m) * 2 + rg_arg (rg_F n p) l / 16 % 2) + rg_arg (rg_F n p) l % 16 = 128 * o + rg_arg (rg_F n p) l
    rw [Nat.mod_eq_of_lt (b := m)] <;> omega
  refine .trans (.expect fun y => .mul (.trans (.of_eq (congrArg₂ _ ?_ ?_)) (g.cmp _)) (h _)) k
  --> y : Tup N
  --> ⊢ rF n (cfg m (fill y) (e - 1)) * rF n (cfg m (fill y) e) = ∏ r ∈ range (4 + 4), fac (rg_reg (rg_root (8 * n + e)) r) (fill y)
  · rw [prod_range_add _ 4]
    --> ⊢ … = (∏ x ∈ range 4, fac (rg_reg (rg_root (8 * n + e)) x) (fill y)) * ∏ x ∈ range 4, fac (rg_reg (rg_root (8 * n + e)) (4 + x)) (fill y)
    exact congrArg₂ _ (prod_congr rfl fun p h => H p h (a p · |>.1) _) (prod_congr rfl fun p h => H p h (a p · |>.2.1) _)
  --> y : Tup N
  --> ⊢ rW m n (cfg m (fill y) 0) * ∏ l ∈ range e, rU n 1 (cfg m (fill y) 0) (cfg m (fill y) (l + 1)) * rW m n (cfg m (fill y) (l + 1)) = ∏ k ∈ range 8, have l := (k + 1) / 3; if l ≤ if e < 3 then e else 0 then if k % 3 = 1 then rE n (cfg m (fill y) l) else rU n (k % 3 / 2) (cfg m (fill y) (if k % 3 = 0 then l else 0)) (cfg m (fill y) l) else 1
  · clear * - he; interval_cases e <;> simp [prod_range_succ, rW, mul_assoc]

end

theorem form [NeZero m] (h : rg_done (8 * n + e) = 1) (lt : n < rg_nM) (hm : rg_pairs n = m) (he : e < 3 := by omega) :
    let v (s) := √(av (rW m n) s) * rF n s
    Cmp (rg_dir e) (v ⬝ᵥ (chan (av (rW m n)) (rU n 1) ^ e).mulVec v) (rg_bound (8 * n + e)) := by
  obtain ⟨N, hN⟩ := exists_gt 384
  --> N : ℕ;  hN : 384 < N
  have g := Goal.mk lt hm (yes h).1
  --> g : Goal m n e
  refine .trans (.of_eq ?_) ((g.mom hN.le fun _ => zero_le_one).trans (.of_eq (by simp [tab2, tab_nil (yes h).2, rg_bound])))
  --> ⊢ ((fun s => √(av (rW m n) s) * rF n s) ⬝ᵥ … fun s => √(av (rW m n) s) * rF n s) = 𝔼 y, have s := cfg m (fill y); 1 * (rF n (s (e - 1)) * rF n (s e) * (rW m n (s 0) * ∏ l ∈ range e, rU n 1 (s 0) (s (l + 1)) * rW m n (s (l + 1))))
  rw [form_mom rW_nonneg g.below.1 _ he, ← unif_cfg hN.le g.le]
  --> ⊢ (𝔼 y, rW m n (cfg m (fill y) 0) * if e = 0 then rF n (cfg m (fill y) 0) ^ 2 else rW m n (cfg m (fill y) 1) * (rU n 1 (cfg m (fill y) 0) (cfg m (fill y) 1) * rF n (cfg m (fill y) 1) * if e = 1 then rF n (cfg m (fill y) 0) else rW m n (cfg m (fill y) 2) * (rU n 1 (cfg m (fill y) 0) (cfg m (fill y) 2) * rF n (cfg m (fill y) 2)))) = …
  refine expect_congr rfl fun _ _ => ?_
  --> x✝¹ : Tup N;  x✝ : x✝¹ ∈ univ
  --> ⊢ (rW m n (cfg m (fill x✝¹) 0) * if e = 0 then rF n (cfg m (fill x✝¹) 0) ^ 2 else rW m n (cfg m (fill x✝¹) 1) * (rU n 1 (cfg m (fill x✝¹) 0) (cfg m (fill x✝¹) 1) * rF n (cfg m (fill x✝¹) 1) * if e = 1 then rF n (cfg m (fill x✝¹) 0) else rW m n (cfg m (fill x✝¹) 2) * (rU n 1 (cfg m (fill x✝¹) 0) (cfg m (fill x✝¹) 2) * rF n (cfg m (fill x✝¹) 2)))) = have s := cfg m (fill x✝¹); …
  clear * - he; /-> ⊢ (rW m n (cfg m (fill x✝) 0) * if e = 0 then rF n (cfg m (fill x✝) 0) ^ 2 else rW m n (cfg m (fill x✝) 1) * (rU n 1 (cfg m (fill x✝) 0) (cfg m (fill x✝) 1) * rF n (cfg m (fill x✝) 1) * if e = 1 then rF n (cfg m (fill x✝) 0) else rW m n (cfg m (fill x✝) 2) * (rU n 1 (cfg m (fill x✝) 0) (cfg m (fill x✝) 2) * rF n (cfg m (fill x✝) 2)))) = have s := cfg m (fill x✝); … -/ interval_cases e <;> simp [prod_range_succ] <;> ring

end Goal

theorem ring_spec [NeZero m] (h : rg_ring s r m a b = 1) (hc : 2 ≤ c) : let Z := Z1 (av (rW m (rg_model s r))) (rU (rg_model s r) 1) c
    if r % 4 = 1 then 0 ≤ c2_ring s r 0 ∧ c2_ring s r 0 ^ c ≤ Z else Z ≤ c2_Z s r c := by
  obtain ⟨e, d0, d1, h⟩ := yes h
  --> e : rg_shape (rg_model s r) m (rg_cls s 1) a b = 1;  d0 : rg_done (8 * rg_model s r) = 1
  --> d1 : rg_done (8 * rg_model s r + 1) = 1
  generalize rg_model s r = n at *
  --> n : ℕ;  e : rg_shape n m (rg_cls s 1) a b = 1;  d0 : rg_done (8 * n) = 1
  --> d1 : rg_done (8 * n + 1) = 1  ⊢ let Z := Z1 (av (rW m n)) (rU n 1) c; …
  obtain ⟨lt, e, -⟩ := yes e
  --> lt : n < rg_nM;  e : rg_pairs n = m
  have m0 : _ ≤ _ := Goal.form (e := 0) d0 lt e
  --> m0 : ((fun s => √(av (rW m n) s) * rF n s) ⬝ᵥ (chan (av (rW m n)) (rU n 1) ^ 0).mulVec fun s => √(av (rW m n) s) * rF n s) ≤ rg_bound (8 * n + 0)
  have m1 : _ ≤ _ := Goal.form d1 lt e
  --> m1 : rg_bound (8 * n + 1) ≤ (fun s => √(av (rW m n) s) * rF n s) ⬝ᵥ (chan (av (rW m n)) (rU n 1) ^ 1).mulVec fun s => √(av (rW m n) s) * rF n s
  have m2 (h) : _ ≤ _ := Goal.form (e := 2) h lt e
  --> m2 : rg_done (8 * n + 2) = 1 → ((fun s => √(av (rW m n) s) * rF n s) ⬝ᵥ (chan (av (rW m n)) (rU n 1) ^ 2).mulVec fun s => √(av (rW m n) s) * rF n s) ≤ rg_bound (8 * n + 2)
  generalize (fun s => √(av (rW m n) s) * rF n s) = v at *
  --> v : Cf m → ℝ;  m0 : v ⬝ᵥ (chan (av (rW m n)) (rU n 1) ^ 0).mulVec v ≤ rg_bound (8 * n + 0)
  --> m1 : rg_bound (8 * n + 1) ≤ v ⬝ᵥ (chan (av (rW m n)) (rU n 1) ^ 1).mulVec v
  --> m2 : rg_done (8 * n + 2) = 1 → v ⬝ᵥ (chan (av (rW m n)) (rU n 1) ^ 2).mulVec v ≤ rg_bound (8 * n + 2)
  have b := (Goal.mk lt e (yes d1).1).below
  --> h✝ : rg_ring s r m a b✝ = 1;  e✝ : rg_shape n m (rg_cls s 1) a b✝ = 1;  b : Below (rU n 1) (rD n)
  have w := av_nonneg (@rW_nonneg m n)
  --> w : ∀ (s : Cf m), 0 ≤ av (rW m n) s
  simp only [pow_zero, pow_one, Matrix.one_mulVec, add_zero] at m0 m1 ⊢
  --> m0 : v ⬝ᵥ v ≤ rg_bound (8 * n)
  --> m1 : rg_bound (8 * n + 1) ≤ v ⬝ᵥ (chan (av (rW m n)) (rU n 1)).mulVec v
  --> ⊢ if r % 4 = 1 then 0 ≤ c2_ring s r 0 ∧ c2_ring s r 0 ^ c ≤ Z1 (av (rW m n)) (rU n 1) c else Z1 (av (rW m n)) (rU n 1) c ≤ c2_Z s r c
  split_ifs at h ⊢
  --> h✝ : r % 4 = 1
  --> h : 0 < rg_bound (8 * n + 1) ∧ 0 ≤ c2_ring s r 0 ∧ c2_ring s r 0 * rg_bound (8 * n) ≤ rg_bound (8 * n + 1)
  --> ⊢ 0 ≤ c2_ring s r 0 ∧ c2_ring s r 0 ^ c ≤ Z1 (av (rW m n)) (rU n 1) c
  · obtain ⟨h1, h2, h3⟩ := h
    --> h : rg_ring s r m a b✝ = 1;  h1 : 0 < rg_bound (8 * n + 1);  h2 : 0 ≤ c2_ring s r 0
    --> h3 : c2_ring s r 0 * rg_bound (8 * n) ≤ rg_bound (8 * n + 1)
    refine ⟨h2, Two2.pow_le_Z1 w b.1 h2 ((dot_self_nonneg v).lt_of_ne' fun e => ?_) (by grw [m0, h3, m1]) (by omega)⟩
    --> e : v ⬝ᵥ v = 0  ⊢ False
    rw [dotProduct_self_eq_zero.1 e, zero_dotProduct] at m1; /-> m1 : rg_bound (8 * n + 1) ≤ 0 -/ linarith
  --> h✝ : ¬r % 4 = 1
  --> h : rg_done (8 * n + 2) = 1 ∧ rg_root (8 * n + 4) < rg_nS ∧ rg_root (8 * n + 5) < rg_nS ∧ rg_bound (8 * n + 4) ≤ c2_ring s r 3 ∧ rg_bound (8 * n + 5) ≤ c2_ring s r 2 ∧ 0 ≤ c2_ring s r 1 ∧ c2_ring s r 2 * rg_bound (8 * n) < rg_bound (8 * n + 1) ∧ rg_bound (8 * n + 2) + c2_ring s r 2 * c2_ring s r 1 * rg_bound (8 * n) ≤ (c2_ring s r 2 + c2_ring s r 1) * rg_bound (8 * n + 1)
  --> ⊢ Z1 (av (rW m n)) (rU n 1) c ≤ c2_Z s r c
  obtain ⟨d2, r4, r5, h4, h5, h0, h1, h2⟩ := h
  --> h : rg_ring s r m a b✝ = 1;  d2 : rg_done (8 * n + 2) = 1;  r4 : rg_root (8 * n + 4) < rg_nS
  --> r5 : rg_root (8 * n + 5) < rg_nS;  h4 : rg_bound (8 * n + 4) ≤ c2_ring s r 3
  --> h5 : rg_bound (8 * n + 5) ≤ c2_ring s r 2;  h0 : 0 ≤ c2_ring s r 1
  --> h1 : c2_ring s r 2 * rg_bound (8 * n) < rg_bound (8 * n + 1)
  --> h2 : rg_bound (8 * n + 2) + c2_ring s r 2 * c2_ring s r 1 * rg_bound (8 * n) ≤ (c2_ring s r 2 + c2_ring s r 1) * rg_bound (8 * n + 1)
  have g := (Goal.mk lt e r5).nrm.mono h5
  --> g : Nrm (if 5 = 4 then 2 else 1) (if 5 = 5 then rD n - 1 else rD n) (av (rW m n)) (c2_ring s r 2)
  have R := rest_of_spec (f := id) (K := rU n 1) ⟨⟨1, g.pull id (fun _ _ => id) (by simp) fun _ => rfl⟩, (Goal.mk lt e r4).nrm.mono h4⟩ b 1 w (by simp) (by simp [Push])
  --> R : Gap 1 (chan (av (rW m n)) (rU n 1)) (c2_ring s r 2) ∧ Z1 (av (rW m n)) (rU n 1) 2 ≤ c2_ring s r 3 ^ 2
  have t := g.nonneg
  --> t : 0 ≤ c2_ring s r 2
  obtain ⟨_, -, k⟩ := Two2.Rest.le (z := fun q => c2_ring s r (q + 2)) w b.1 R t h0 (R.1.temple (chan_psd _ b.1).1 v (by grw [m0, ← m1]; /-> ⊢ c2_ring s r 2 * rg_bound (8 * n) < rg_bound (8 * n + 1) -/ exact h1)
    (by linear_combination h2 + m2 d2 + (c2_ring s r 2 + c2_ring s r 1) * m1 + c2_ring s r 2 * c2_ring s r 1 * m0))
  --> w✝ : ℝ
  --> k : ∀ (c : ℕ), 2 ≤ c → Z1 (av (rW m n)) (rU n 1) c ≤ min (w✝ * c2_ring s r 1 ^ c) (c2_ring s r 1 ^ c + c2_ring s r (0 + 2) ^ (c - 2) * c2_ring s r (1 + 2) ^ 2)
  exact (le_min_iff.1 (k c hc)).2

end
end Potts.Rg
end

section -- Ring.Cover
/-! Columns of tuples cover the columns of the slabs (owner: helper5). -/
namespace Potts.Rg
noncomputable section
open Finset Numerics Function BigOperators B1
set_option maxHeartbeats 100000

open Circ2 (US ucol look spin)
open Fast (Sig bare)

variable {j l s v x J X X' Z : ℕ} {u : Tup 5}

def Sees (x v : ℕ) (u : Tup 5) (σ : Sig s X) : Prop :=
  rg_ty (rg_unit x (v + 1)) (ur (rg_unit x (v + 1)) u) = gt_ty s X v σ.1 ∧ ∀ i, uh (rg_unit x (v + 1)) u i = look σ v i
def Dec (x : ℕ) (c : Cl) (σ : Sig s X) : Prop := (s % 3 + X = 3 → c 0 = (spin σ 2).rev) ∧ Sees x 0 (un c 1) σ ∧ Sees x 1 (un c 2) σ
def gam (x : ℕ) (c : Cl) : ℝ := ∏ p ∈ range 3, (rg_d (rg_unit x p) (ur (rg_unit x p) (un c p))).exp
def cB (x l : ℕ) : Bip Cl Cl := ⟨av fun c => cU x 0 c c, av fun c => cU l 0 c c, cU x 1, cU l 1, cE l⟩

theorem Is.eq {a b : US J X} (h : Is j u a) (k : Is j u b) : a = b := by
  obtain ⟨⟨t, _⟩, c⟩ := a
  --> t : ℕ;  isLt✝ : t < un_n J X;  c : Fin (un_ar J X ↑⟨t, isLt✝⟩) ↪ Fin (un_q J)
  --> h : Is j u ⟨⟨t, isLt✝⟩, c⟩  ⊢ ⟨⟨t, isLt✝⟩, c⟩ = b
  obtain rfl : t = _ := h.1.symm.trans k.1
  --> isLt✝ : ↑b.fst < un_n J X;  c : Fin (un_ar J X ↑⟨↑b.fst, isLt✝⟩) ↪ Fin (un_q J)
  --> h : Is j u ⟨⟨↑b.fst, isLt✝⟩, c⟩  ⊢ ⟨⟨↑b.fst, isLt✝⟩, c⟩ = b
  exact congrArg (Sigma.mk b.1) (Circ2.clr_ext fun i e => by simpa [Circ2.hue, e] using (h.2 i).symm.trans (k.2 i))

theorem tab2_weight (h : rg_len (rg_usig j) ≤ 5) : tab2 (8 * j) u u = |rg_weight j (ur j u)| := by
  rw [← tab_five (y := fill _) h (cat_fin _), tab, ← rg_usig, ← ur]; /-> ⊢ rg_entry (8 * j) (ur j u) = |rg_weight j (ur j u)| -/ simp [rg_entry]

theorem is_part (h : Circ2.Ok s X) {σ} (e) : Is (rg_unit x (v + 1)) u (h.part σ v Z e) ↔ Sees x v u σ := by
  simp only [Is, h.hue_part]; /-> ⊢ (rg_ty (rg_unit x (v + 1)) (ur (rg_unit x (v + 1)) u) = ↑(h.part σ v Z e).fst ∧ ∀ (i : ℕ), uh (rg_unit x (v + 1)) u i = look σ v i) ↔ Sees x v u σ -/ rfl

theorem push_inv {A B : Type} [Fintype A] [Fintype B] [DecidableEq B] (f : A → B) (p : B → ℝ) (h : ∀ b, 0 < p b)
    (e : ∀ b, p b = 𝔼 a, if f a = b then 1 else 0) : Push f (av fun a => (p (f a))⁻¹) 1 :=
  ((push_iff (a := av 1) (g := p).2 (by simp [e, expect_eq, av, ↓mul_sum])).mul p⁻¹).congr (by simp [av]) (by simp [(h _).ne'])

theorem expect_col (φ : Col → Tup 5 → Tup 5 → ℝ) : 𝔼 c : Cl, φ (c 0) (un c 1) (un c 2) = 𝔼 a, 𝔼 u : Tup 4, 𝔼 v : Tup 4, φ a (Fin.snoc u a) (Fin.snoc v a) := by
  have := expect_three fun a u v : Tup 4 => φ (a (.last 3)) (Fin.snoc u (a (.last 3))) (Fin.snoc v (a (.last 3)))
  --> this : 𝔼 f, φ (f 2 (Fin.last 3)) (Fin.snoc (f 1) (f 2 (Fin.last 3))) (Fin.snoc (f 0) (f 2 (Fin.last 3))) = 𝔼 a, 𝔼 b, 𝔼 c, φ (a (Fin.last 3)) (Fin.snoc b (a (Fin.last 3))) (Fin.snoc c (a (Fin.last 3)))
  rw [expect_snoc (n := 3)] at this
  --> this : … = 𝔼 c, 𝔼 u, 𝔼 b, 𝔼 c_1, φ (Fin.snoc u c (Fin.last 3)) (Fin.snoc b (Fin.snoc u c (Fin.last 3))) (Fin.snoc c_1 (Fin.snoc u c (Fin.last 3)))
  simp only [Fin.snoc_last, Fintype.expect_const] at this
  --> this : … = 𝔼 i, 𝔼 i_1, 𝔼 i_2, φ i (Fin.snoc i_1 i) (Fin.snoc i_2 i)
  rw [← this, ← unif_equiv (.curry ..), ← unif_slots (N := 16) (fun x : Fin 3 × Fin 4 => rg_tup (2 - x.1) (if x.1 = 2 then 3 - x.2.1 else x.2)) (by decide)]
  exact expect_congr (by congr!) fun c _ => (congrArg₂ _ (Fin.snoc_init_self (un c 1)) (Fin.snoc_init_self (un c 2))).symm

structure Cls (s X x : ℕ) : Prop where
  hs : s < gt_n
  hX : X < 2
  is : rg_isC s X x = 1

namespace Cls
variable [F : Hyp] (h : Cls s X x) (h' : Cls s X' l) (c d : Cl) (σ : Sig s X)
include h

theorem ok : Circ2.Ok s X := ⟨F.un, F.vw, h.hs, h.hX⟩

theorem unit (v Z) (e : v < 2 ∧ (X + v * (s % 3)) % 2 = Z := by omega) : Un (rg_unit x (v + 1)) (gt_j (s / 3) v) Z :=
  have k := (yes h.is).2.2.2.2 v e.1
  ⟨((yes (yes h.is).1).2 _ (by omega)).1, k.1, k.2.1.trans e.2, by omega⟩

theorem rad (hv : v < 2) : rg_rad (rg_usig (rg_unit x (v + 1))) 4 = if s % 3 + X = 0 then 30 else 1 := ((yes h.is).2.2.2.2 v hv).2.2

theorem exists_dec : ∃! σ : Sig s X, Dec x c σ := by
  have hX := h.hX
  --> hX : X < 2
  refine existsUnique_of_exists_of_unique ?_ fun _ _ a b => h.ok.sig_ext (k := rfl) (Prod.ext (((is_part h.ok (by omega)).2 a.2.1).eq ((is_part h.ok (by omega)).2 b.2.1))
    (((is_part h.ok (by omega)).2 a.2.2).eq ((is_part h.ok (by omega)).2 b.2.2))) fun e => Fin.rev_inj.1 ((a.1 e).symm.trans (b.1 e))
  --> ⊢ ∃ x_1, Dec x c x_1
  generalize k : (X + s % 3) % 2 = Z
  --> Z : ℕ;  k : (X + s % 3) % 2 = Z
  obtain ⟨a, ha⟩ := (h.unit 0 X).exists_is (un c 1)
  --> a : US (gt_j (s / 3) 0) X;  ha : Is (rg_unit x (0 + 1)) (un c 1) a
  obtain ⟨b, hb⟩ := (h.unit 1 Z).exists_is (un c 2)
  --> b : US (gt_j (s / 3) 1) Z;  hb : Is (rg_unit x (1 + 1)) (un c 2) b
  suffices ∃ σ, h.ok.ends Z k σ = (a, b) ∧ (s % 3 + X = 3 → c 0 = (spin σ 2).rev) by
    --> this : ∃ σ, ⋯.ends Z k σ = (a, b) ∧ (s % 3 + X = 3 → c 0 = Fin.rev (spin σ 2))
    obtain ⟨σ, ⟨⟩, e⟩ := this
    --> σ : Sig s X;  e : s % 3 + X = 3 → c 0 = Fin.rev (spin σ 2)
    --> ha : Is (rg_unit x (0 + 1)) (un c 1) (⋯.part σ 0 X ⋯)
    --> hb : Is (rg_unit x (1 + 1)) (un c 2) (⋯.part σ 1 Z ⋯)
    exact ⟨σ, e, (is_part h.ok (by omega)).1 ha, (is_part h.ok (by omega)).1 hb⟩
  obtain e | ⟨e, rfl, rfl⟩ | ⟨e, rfl, rfl⟩ : (s + X) % 3 ≠ 0 ∨ s % 3 = 0 ∧ X = 0 ∧ Z = 0 ∨ s % 3 = 2 ∧ X = 1 ∧ Z = 1 := by omega
  · exact (h.ok.ends_surj k e _).imp fun _ e => ⟨e, by omega⟩
  --> ⊢ ∃ σ, ⋯.ends 0 k σ = (a, b) ∧ (s % 3 + 0 = 3 → c 0 = Fin.rev (spin σ 2))
  · refine ((h.ok.ends_range e _).2 (Fin.rev_inj.1 ?_)).imp fun _ e => ⟨e, by omega⟩
    --> ⊢ Fin.rev (ucol (a, b).1) = Fin.rev (ucol (a, b).2)
    rw [← (h.unit 0 0).col ha rfl, ← (h.unit 1 0).col hb rfl, rg_cpos, rg_cpos, h.rad two_pos, h.rad one_lt_two, e]; /-> ⊢ fill (un c 1) ((if 0 + 0 = 0 then 30 else 1) / 30 * 4) = fill (un c 2) ((if 0 + 0 = 0 then 30 else 1) / 30 * 4) -/ rfl
  --> ⊢ ∃ σ, ⋯.ends 1 k σ = (a, b) ∧ (s % 3 + 1 = 3 → c 0 = Fin.rev (spin σ 2))
  · exact ((h.ok.three_bij e).2 (a, (c 0).rev, b)).imp (by simp +contextual)

def dec : Sig s X := (h.exists_dec c).choose

theorem dec_iff : h.dec c = σ ↔ Dec x c σ := (h.exists_dec c).choose_eq_iff

theorem sees (hv : v < 2) : Sees x v (un c (v + 1)) (h.dec c) := by
  have := ((h.dec_iff c _).1 rfl).2
  --> this : Sees x 0 (un c 1) (h.dec c) ∧ Sees x 1 (un c 2) (h.dec c)
  interval_cases v
  --> hv : 0 < 2  ⊢ Sees x 0 (un c (0 + 1)) (h.dec c)
  exacts [this.1, this.2]

theorem dup_pos (hv : v < 2) : 0 < rg_dup (rg_unit x (v + 1)) (gt_ty s X v σ.1) := (h.unit v _ ⟨hv, rfl⟩).facts.2.2.1 (h.ok.part σ v _ ⟨hv, rfl⟩)

theorem mass_pos : 0 < rg_mass s X := by unfold rg_mass; /-> ⊢ 0 < if s % 3 + X = 0 then 1 else if s % 3 + X = 3 then 900 else 30 -/ positivity
theorem pr_pos : 0 < rg_pr s X x σ.1 := mul_pos (mul_pos (h.dup_pos σ two_pos) (h.dup_pos σ one_lt_two)) (by positivity [h.mass_pos])

theorem push : Push h.dec (av fun c => (rg_pr s X x (h.dec c).1)⁻¹) 1 := by
  classical
  refine push_inv h.dec (rg_pr s X x ·.1) h.pr_pos fun σ => ?_
  --> σ : Sig s X  ⊢ rg_pr s X x ↑σ.fst = 𝔼 a, if h.dec a = σ then 1 else 0
  have k (v) (hv : v < 2) := (h.unit v _ ⟨hv, rfl⟩).cond (h.rad hv) (by interval_cases v <;> omega) (h.ok.part σ v _ ⟨hv, rfl⟩)
  --> k : ∀ (v : ℕ) (hv : v < 2) (c : Col), (𝔼 u, if Is (rg_unit x (v + 1)) (Fin.snoc u c) (⋯.part σ v ((X + v * (s % 3)) % 2) ⋯) then 1 else 0) = rg_dup (rg_unit x (v + 1)) ↑(⋯.part σ v ((X + v * (s % 3)) % 2) ⋯).fst * if s % 3 + X = 0 then if c = Fin.rev (ucol (⋯.part σ v ((X + v * (s % 3)) % 2) ⋯)) then 30 else 0 else 1
  simp only [is_part, Circ2.Ok.part_fst] at k
  --> k : ∀ (v : ℕ) (hv : v < 2) (c : Col), (𝔼 i, if Sees x v (Fin.snoc i c) σ then 1 else 0) = rg_dup (rg_unit x (v + 1)) (gt_ty s X v ↑σ.fst) * …
  refine .trans ?_ ((expect_col fun a u v => (if s % 3 + X = 3 → a = (spin σ 2).rev then 1 else 0) *
    ((if Sees x 0 u σ then 1 else 0) * if Sees x 1 v σ then 1 else 0)).symm.trans ?_)
  --> ⊢ rg_pr s X x ↑σ.fst = 𝔼 a, 𝔼 u, 𝔼 v, (if s % 3 + X = 3 → a = Fin.rev (spin σ 2) then 1 else 0) * ((if Sees x 0 (Fin.snoc u a) σ then 1 else 0) * if Sees x 1 (Fin.snoc v a) σ then 1 else 0)
  · simp only [← mul_expect, ← expect_mul, k _ two_pos, k _ one_lt_two, rg_pr, rg_mass]
    by_cases e : s % 3 + X = 0
    --> e : s % 3 + X = 0  ⊢ (long)
    · obtain ⟨o, rfl⟩ := Nat.add_eq_zero_iff.1 e
      --> o : s % 3 = 0;  h : Cls s 0 x;  σ : Sig s 0
      --> k : ∀ (v : ℕ) (hv : v < 2) (c : Col), … = rg_dup (rg_unit x (v + 1)) (gt_ty s 0 v ↑σ.fst) * if s % 3 + 0 = 0 then if c = Fin.rev (ucol (⋯.part σ v ((0 + v * (s % 3)) % 2) ⋯)) then 30 else 0 else 1
      --> e : s % 3 + 0 = 0  ⊢ (long)
      have t (v Z e) : ucol (h.ok.part σ v Z e) = ucol (h.ok.part σ 1 0) := by
        obtain ⟨rfl | rfl, rfl⟩ : (v = 0 ∨ v = 1) ∧ Z = 0 := by rw [o] at e; /-> e : v < 2 ∧ (0 + v * 0) % 2 = Z -/ omega
        --> ⊢ ucol (⋯.part σ 0 0 e) = ucol (⋯.part σ 1 0 ⋯)
        exacts [(h.ok.ends_range o _).1 ⟨σ, rfl⟩, rfl]
      generalize ucol (h.ok.part σ 1 0) = g at t
      --> g : Col  ⊢ (long)
      simp only [t]; simp [o, NNRat.smul_def]; /-> ⊢ rg_dup (rg_unit x 1) (gt_ty s 0 0 ↑σ.fst) * rg_dup (rg_unit x 2) (gt_ty s 0 1 ↑σ.fst) * 30 = 30⁻¹ * (rg_dup (rg_unit x 1) (gt_ty s 0 0 ↑σ.fst) * 30 * (rg_dup (rg_unit x 2) (gt_ty s 0 1 ↑σ.fst) * 30)) -/ ring
    --> e : ¬s % 3 + X = 0  ⊢ (long)
    · simp only [e, if_false]; split <;> simp [*, NNRat.smul_def]; /-> h✝ : s % 3 + X = 3  ⊢ rg_dup (rg_unit x 1) (gt_ty s X 0 ↑σ.fst) * rg_dup (rg_unit x 2) (gt_ty s X 1 ↑σ.fst) * (30 / 900) = 30⁻¹ * (rg_dup (rg_unit x 1) (gt_ty s X 0 ↑σ.fst) * rg_dup (rg_unit x 2) (gt_ty s X 1 ↑σ.fst)) -/ ring
  --> ⊢ 𝔼 c, (if s % 3 + X = 3 → c 0 = Fin.rev (spin σ 2) then 1 else 0) * ((if Sees x 0 (un c 1) σ then 1 else 0) * if Sees x 1 (un c 2) σ then 1 else 0) = 𝔼 a, if h.dec a = σ then 1 else 0
  · simp only [ite_zero_mul_ite_zero, h.dec_iff, Dec, mul_one]

theorem col (e) : fill (un c (v + 1)) (if s % 3 + X = 0 then 4 else 0) = (ucol (h.ok.part (h.dec c) v 0 e)).rev := by
  rw [← (h.unit v 0).col ((is_part h.ok (by omega)).2 (h.sees c e.1)) rfl, rg_cpos, h.rad e.1]; /-> ⊢ … = fill (un c (v + 1)) ((if s % 3 + X = 0 then 30 else 1) / 30 * 4) -/ split <;> rfl

theorem spin_eq (h2 : 2 ≤ v) (hv : v < s % 3 + 2) : un c (rg_su s X v) 0 = (spin (h.dec c) v).rev := by
  have hX := h.hX
  --> hX : X < 2
  rw [rg_su, if_neg h2.not_gt]; split <;> rename_i e
  --> e : s % 3 + X = 3  ⊢ un c 0 0 = Fin.rev (spin (h.dec c) v)
  · refine (((h.dec_iff c _).1 rfl).1 e).trans ?_
    --> ⊢ Fin.rev (spin (h.dec c) 2) = Fin.rev (spin (h.dec c) v)
    obtain rfl | rfl : v = 2 ∨ v = 3 := by omega
    --> ⊢ Fin.rev (spin (h.dec c) 2) = Fin.rev (spin (h.dec c) 2)
    · rfl
    --> ⊢ Fin.rev (spin (h.dec c) 2) = Fin.rev (spin (h.dec c) 3)
    obtain ⟨_, -⟩ | t | ⟨_, -⟩ := F.vw.tie s h.hs _ hX _ (h.dec c).1.2
    --> left✝ : s % 3 + X = 0
    exacts [by omega, by simp only [spin, (h.ok.look_eq _ (by omega) (by omega)).2 t.2], by omega]
  --> e : ¬s % 3 + X = 3  ⊢ un c (v + X - 1) 0 = Fin.rev (spin (h.dec c) v)
  · rw [h.ok.spin_eq _ v (v + X - 2) (by omega) (by obtain k | k : v + X = 2 ∨ v + X = 3 := (by omega) <;> rw [k] <;> omega), ← h.col, if_neg (by omega)]
    --> ⊢ un c (v + X - 1) 0 = fill (un c (v + X - 2 + 1)) 0
    exact congrArg (un c · 0) (by omega)

theorem fac_eq (hv : v < 4) : Circ2.fac (h.dec c) (h'.dec d) v = if v < 2 then gate (gt_gate s X X' v) (rg_unit x (v + 1)) (rg_unit l (v + 1)) (un c (v + 1)) (un d (v + 1))
    else W (gt_gate s X X' v * beta_val / 2) (un c (rg_su s X v) 0) (un d (rg_su s X' v) 0) := by
  split <;> rename_i e
  --> e : v < 2  ⊢ Circ2.fac (h.dec c) (h'.dec d) v = …
  · rw [h.ok.fac_unit h'.ok _ _ v _ _ ⟨e, rfl⟩ ⟨e, rfl⟩, gt_gate, if_pos e]
    --> ⊢ Circ2.uK (⋯.part (h.dec c) v ((X + v * (s % 3)) % 2) ⋯) (⋯.part (h'.dec d) v ((X' + v * (s % 3)) % 2) ⋯) = gate (3 * gt_j (s / 3) v + 3 + (gt_class s X v + gt_class s X' v)) (rg_unit x (v + 1)) (rg_unit l (v + 1)) (un c (v + 1)) (un d (v + 1))
    exact ((h.unit v _ ⟨e, rfl⟩).gate (h'.unit v _ ⟨e, rfl⟩) ((is_part h.ok ⟨e, rfl⟩).2 (h.sees c e)) ((is_part h'.ok ⟨e, rfl⟩).2 (h'.sees d e))).symm
  --> e : ¬v < 2  ⊢ Circ2.fac (h.dec c) (h'.dec d) v = …
  rw [not_lt] at e
  --> e : 2 ≤ v
  rw [h.ok.fac_spin h'.ok _ _ v e hv]
  --> ⊢ W … (spin (h.dec c) v) (spin (h'.dec d) v) = W (↑(gt_gate s X X' v) * beta_val / 2) (un c (rg_su s X v) 0) (un d (rg_su s X' v) 0)
  obtain k | k := v.lt_or_ge (s % 3 + 2)
  --> k : v < s % 3 + 2
  · simp only [h.spin_eq c e k, h'.spin_eq d e k, W, Fin.rev_inj]
  --> k : v ≥ s % 3 + 2
  · simp [gt_gate, e.not_gt, k, W]

theorem unit_X (hp : v < 3) : rg_unit x v < rg_nU ∧ rg_X (rg_unit x v) < 3 := by
  refine ⟨((yes (yes h.is).1).2 v hp).1, ?_⟩
  --> ⊢ rg_X (rg_unit x v) < 3
  obtain _ | v := v
  --> hp : 0 < 3  ⊢ rg_X (rg_unit x 0) < 3
  · rw [(yes h.is).2.1]; /-> ⊢ 2 < 3 -/ omega
  --> hp : v + 1 < 3  ⊢ rg_X (rg_unit x (v + 1)) < 3
  · rw [(h.unit v _ ⟨by omega, rfl⟩).hX]; /-> ⊢ (X + v * (s % 3)) % 2 < 3 -/ omega

theorem ker : cU x 1 c d = gam x c * bare s X X (h.dec c) (h.dec d) * gam x d := by
  obtain ⟨a, b, -, e, f⟩ := yes h.is
  --> a : rg_column x = 1;  b : rg_X (rg_unit x 0) = 2
  --> e : ∀ p < 3, rg_potts (8 * rg_unit x p + 1) = ∑ v ∈ range 2, if rg_su s X (v + 2) = p then gt_gate s X X (v + 2) else 0
  --> f : ∀ v < 2, rg_J (rg_unit x (v + 1)) = gt_j (s / 3) v ∧ rg_X (rg_unit x (v + 1)) = gt_class s X v ∧ rg_rad (rg_usig (rg_unit x (v + 1))) 4 = if s % 3 + X = 0 then 30 else 1
  have k (p) (hp : p < 3) := (ker_eq (h.unit_X hp).1 ((h.unit_X hp).2.ne · |>.elim)).2
  --> k : ∀ p < 3, ∀ (u v : Tup 5), tab2 (8 * rg_unit x p + 1) u v = Real.exp (rg_d (rg_unit x p) (ur (rg_unit x p) u)) * (gate (if rg_X (rg_unit x p) < 2 then 3 * rg_J (rg_unit x p) + 3 + (rg_X (rg_unit x p) + rg_X (rg_unit x p)) else 0) (rg_unit x p) (rg_unit x p) u v * W (↑(rg_potts (8 * rg_unit x p + 1)) * beta_val / 2) (u 0) (v 0)) * Real.exp (rg_d (rg_unit x p) (ur (rg_unit x p) v))
  have m (v) : gt_class s X v < 2 := Nat.mod_lt _ two_pos
  simp only [cU, gam, Circ2.bare_eq, le_refl, prod_range_succ, prod_range_zero, h.fac_eq, k, Nat.reduceLT, e, b, f, m, (yes a).1, ↓reduceIte, sum_range_succ, sum_range_zero, gt_gate, rg_su]
  have := h.hX
  --> this : X < 2  ⊢ (long)
  clear k m e f b a
  obtain k | k | k : s % 3 = 0 ∨ s % 3 = 1 ∨ s % 3 = 2 := by omega
  all_goals interval_cases X <;> simp [k, Circ2.Ok.W_zero, gate.eq_1 0] <;> ring

theorem weight : cU x 0 c c = gt_d s X (h.dec c).1 ^ 4 / rg_pr s X x (h.dec c).1 / gam x c ^ 2 := by
  obtain ⟨a, b, e, -⟩ := yes h.is
  --> a : rg_column x = 1;  b : rg_X (rg_unit x 0) = 2
  --> e : ∀ r < rg_size (rg_usig (rg_unit x 0)), rg_h (rg_unit x 0) r = rg_mass s X
  have k (v) (hv : v < 2) : tab2 (8 * rg_unit x (v + 1)) (un c (v + 1)) (un c (v + 1)) = gt_w (gt_j (s / 3) v) ((X + v * (s % 3)) % 2) (gt_ty s X v (h.dec c).1) /
      rg_dup (rg_unit x (v + 1)) (gt_ty s X v (h.dec c).1) / (rg_d (rg_unit x (v + 1)) (ur (rg_unit x (v + 1)) (un c (v + 1)))).exp ^ 2 := by
    have u := h.unit v _ ⟨hv, rfl⟩
    --> u : Un (rg_unit x (v + 1)) (gt_j (s / 3) v) ((X + v * (s % 3)) % 2)
    simpa [tab2_weight u.facts.1, Circ2.Ok.part_fst, rg_weight, u.hX, u.hJ, u.X2, (h.sees c hv).1] using
      div_nonneg (div_nonneg (Circ2.US_type F.un (h.ok.part (h.dec c) v _ ⟨hv, rfl⟩)).2.1 (h.dup_pos (h.dec c) hv).le) (sq_nonneg _)
  simp only [cU, gam, prod_range_succ, prod_range_zero, add_zero, k 0 two_pos, k 1 one_lt_two, (yes a).1, tab2_nil (b := 8 * 0) two_pos, h.ok.d_pow, rg_pr]
  obtain ⟨o, -, i⟩ := (F.tr.bond _ (h.unit_X three_pos).1).resolve_left (by omega)
  --> o : rg_view (8 * rg_unit x 0 + 1) 0 = rg_unit x 0
  --> i : rg_isb (8 * rg_unit x 0 + 1) (if rg_X (rg_unit x 0) < 2 then 3 * rg_J (rg_unit x 0) + 3 + (rg_X (rg_unit x 0) + rg_X (rg_unit x 0)) else 0) (rg_potts (8 * rg_unit x 0 + 1)) = 1
  --> ⊢ (long)
  simp [tab2_weight (o ▸ ((yes i).2.2.2 0 two_pos).1), rg_weight, b, e (ur _ _) (rk_lt ..), abs_div, abs_of_pos h.mass_pos]; field_simp

theorem bond (hv : v < 4) (e : rg_isE s X X' x l v = 1) : tab2 (rg_etab l v) (pick c d (rg_eu l v 0)) (pick c d (rg_eu l v 1)) =
    if gt_class s X v ≤ gt_class s X' v then Circ2.fac (h.dec c) (h'.dec d) v else Circ2.fac (h'.dec d) (h.dec c) v := by
  obtain ⟨b, e0, e1, e⟩ := yes e
  --> b : rg_etab l v % 8 = 7
  --> e0 : rg_eu l v (if gt_class s X v ≤ gt_class s X' v then 0 else 1) = rg_su s X v
  --> e1 : rg_eu l v (1 - if gt_class s X v ≤ gt_class s X' v then 0 else 1) = 4 + rg_su s X' v
  --> e : if v < 2 then rg_isb (rg_etab l v) (gt_gate s X X' v) 0 = 1 ∧ rg_view (rg_etab l v) (if gt_class s X v ≤ gt_class s X' v then 0 else 1) = rg_unit x (v + 1) ∧ rg_view (rg_etab l v) (1 - if gt_class s X v ≤ gt_class s X' v then 0 else 1) = rg_unit l (v + 1) else rg_isb (rg_etab l v) 0 (gt_gate s X X' v) = 1
  have k {X} (hX : X < 2) : rg_su s X v < 4 := by unfold rg_su; /-> ⊢ (if v < 2 then v + 1 else if s % 3 + X = 3 then 0 else v + X - 1) < 4 -/ split_ifs <;> omega
  rw [h.fac_eq h' _ _ hv, h'.fac_eq h _ _ hv, show gt_gate s X' X v = gt_gate s X X' v by clear * -; grind [gt_gate]]
  split_ifs at e0 e1 e ⊢ <;> first | rw [bond_eq e (by omega)] | rw [bond_eq e.1 (by omega)]
  --> h✝¹ : gt_class s X v ≤ gt_class s X' v;  e0 : rg_eu l v 0 = rg_su s X v
  --> e1 : rg_eu l v (1 - 0) = 4 + rg_su s X' v;  h✝ : v < 2
  --> e : … ∧ rg_view (rg_etab l v) 0 = rg_unit x (v + 1) ∧ rg_view (rg_etab l v) (1 - 0) = rg_unit l (v + 1)
  --> ⊢ (long)
  all_goals simp only [Nat.reduceSub] at e1 e; simp [b, e0, e1, pick, k, h.hX, h'.hX, Nat.mod_eq_of_lt, gate.eq_1 0, Circ2.Ok.W_zero, (W_pos ..).le, e]
  --> e1 : rg_eu l v 1 = 4 + rg_su s X' v;  e : … ∧ … ∧ rg_view (rg_etab l v) 1 = rg_unit l (v + 1)
  --> ⊢ |gate (gt_gate s X X' v) (rg_unit x (v + 1)) (rg_unit l (v + 1)) (un c (rg_su s X v)) (un d (rg_su s X' v))| = gate (gt_gate s X X' v) (rg_unit x (v + 1)) (rg_unit l (v + 1)) (un c (v + 1)) (un d (v + 1))
  all_goals
    have e : v < 2 := ‹_›
    simp only [rg_su, gt_gate, e, if_true, abs_eq_self]
    have p {X X' x l} (h : Cls s X x) (h' : Cls s X' l) (c d) := (Circ2.uK_nonneg F.un ..).trans ((h.unit v _ ⟨e, rfl⟩).gate (h'.unit v _ ⟨e, rfl⟩)
      ((is_part h.ok ⟨e, rfl⟩).2 (h.sees c e)) ((is_part h'.ok ⟨e, rfl⟩).2 (h'.sees d e))).ge
  --> e : v < 2
  --> p : ∀ {X X' x l : ℕ}, Cls s X x → Cls s X' l → ∀ (c d : Cl), 0 ≤ gate (3 * gt_j (s / 3) v + 3 + ((X + v * (s % 3)) % 2 + (X' + v * (s % 3)) % 2)) (rg_unit x (v + 1)) (rg_unit l (v + 1)) (un c (v + 1)) (un d (v + 1))
  --> ⊢ 0 ≤ gate (3 * gt_j (s / 3) v + 3 + (gt_class s X v + gt_class s X' v)) (rg_unit x (v + 1)) (rg_unit l (v + 1)) (un c (v + 1)) (un d (v + 1))
  exacts [p h h' c d, add_comm (gt_class ..) _ ▸ p h' h d c]

theorem cov {A : Type} [Fintype A] {e : Sig s X → A} {w K} (I : Circ2.Side e w K) : Cov (fun c => e (h.dec c)) (av fun c => cU x 0 c c) (cU x 1) w K := by
  refine ⟨gam x, fun _ _ => by rw [h.ker, I.K_eq], fun φ => .trans ?_ ((h.push fun σ => w (e σ) * φ (e σ)).trans
    (Fintype.sum_of_injective e I.inj _ _ (fun a k => by rw [not_not.1 (mt (I.surj a) k), zero_mul]) fun _ => one_mul _))⟩
  --> φ : A → ℝ
  --> ⊢ ∑ s_1, (fun s => av (fun c => cU x 0 c c) s * gam x s ^ 2) s_1 * φ ((fun c => e (h.dec c)) s_1) = ∑ s_1, av (fun c => (rg_pr s X x ↑(h.dec c).fst)⁻¹) s_1 * (w (e (h.dec s_1)) * φ (e (h.dec s_1)))
  exact sum_congr rfl fun c _ => by simp only [av, h.weight, I.w_eq, gam]; /-> c : Cl;  x✝ : c ∈ univ  ⊢ dens Cl * (w (e (h.dec c)) / rg_pr s X x ↑(h.dec c).fst / (∏ p ∈ range 3, Real.exp (rg_d (rg_unit x p) (ur (rg_unit x p) (un c p)))) ^ 2) * (∏ p ∈ range 3, Real.exp (rg_d (rg_unit x p) (ur (rg_unit x p) (un c p)))) ^ 2 * φ (e (h.dec c)) = dens Cl * (rg_pr s X x ↑(h.dec c).fst)⁻¹ * (w (e (h.dec c)) * φ (e (h.dec c))) -/ field_simp

attribute [irreducible] dec

end Cls

variable [F : Hyp]

theorem cls (hs : s < gt_n) (X) (hX : X < 2 := by omega) : Cls s X (rg_cls s X) := ⟨hs, hX, (F.mo.slab s hs X hX).1⟩

theorem Cls.link (h : Cls s X (rg_cls s X)) (h' : Cls s X' (rg_cls s X')) (e : X' = 1 - X) (c d) : cE (rg_cls s X') c d = bare s X X' (h.dec c) (h'.dec d) :=
  (prod_congr rfl fun v k => h.bond h' c d (mem_range.1 k) (e ▸ (F.mo.slab s h.hs X h.hX).2 v (mem_range.1 k))).trans (Circ2.bare_eq ..).symm

end
end Potts.Rg
end

section -- Ring.Root
/-! From rings of columns to `Two2.RingOk` (owner: helper5). -/
namespace Potts.Rg
noncomputable section
open Finset Numerics Function BigOperators B1
set_option maxHeartbeats 100000

open Matrix

variable {S : Type} [Fintype S] {a b c l m n r s x : ℕ}

theorem Z1_ring (M : Fin m → Bip S S) (z) (hz : ∀ i, (M i).zring (c := c) = z) (h : ∀ i σ, 0 ≤ z σ ∧ 0 ≤ (M i).swap.zring σ) :
    Z1 (fun s : Fin 2 → Fin m → S => ∏ i, (M i).wA (s 0 i) * (M i).wB (s 1 i) * ((M i).Kt (s 0 i) (s 1 i) * (M i).Kt (s 0 (finRotate m i)) (s 1 i)))
    (fun s t => ∏ i, (M i).KA (s 0 i) (t 0 i) * (M i).KB (s 1 i) (t 1 i)) c = ∑ σ : Fin m → _, ∏ i, ((M i).hop c * ((M i).hop c)ᵀ) (σ i) (σ (finRotate m i)) := by
  simp only [mul_apply, Fintype.prod_sum]
  --> ⊢ … = ∑ x, ∑ x_1, ∏ i, (M i).hop c (x i) (x_1 i) * ((M i).hop c)ᵀ (x_1 i) (x ((finRotate m) i))
  rw [← Fintype.sum_prod_type']
  --> ⊢ … = ∑ x, ∏ i, (M i).hop c (x.1 i) (x.2 i) * ((M i).hop c)ᵀ (x.2 i) (x.1 ((finRotate m) i))
  refine (Fintype.sum_bijective (fun p j => ![(p.1 · j), (p.2 · j)]) (bijective_iff_has_inverse.2 ⟨fun s => (fun i j => s j 0 i, fun i j => s j 1 i), fun _ => rfl,
    fun _ => funext₂ fun | _, 0 | _, 1 => rfl⟩) _ _ fun p => ?_).symm
  --> p : (Fin m → Fin c → S) × (Fin m → Fin c → S)
  --> ⊢ ∏ i, (M i).hop c (p.1 i) (p.2 i) * ((M i).hop c)ᵀ (p.2 i) (p.1 ((finRotate m) i)) = (∏ i, … ((fun j => ![fun x => p.1 x j, fun x => p.2 x j]) i)) * wt1 … fun j => ![fun x => p.1 x j, fun x => p.2 x j]
  trans ∏ i, √(z (p.1 i)) ^ 2 * √((M i).swap.zring (p.2 i)) ^ 2 * ∏ j, (M i).Kt (p.1 i j) (p.2 i j) * (M i).Kt (p.1 (finRotate m i) j) (p.2 i j)
  --> ⊢ … = ∏ i, √(z (p.1 i)) ^ 2 * √((M i).swap.zring (p.2 i)) ^ 2 * ∏ j, (M i).Kt (p.1 i j) (p.2 i j) * (M i).Kt (p.1 ((finRotate m) i) j) (p.2 i j)
  · simp only [Bip.hop, hz, transpose_apply, of_apply, prod_mul_distrib, prod_pow, Equiv.prod_comp (finRotate m) fun i => √(z (p.1 i))]; /-> ⊢ (((∏ x, √(z (p.1 x))) * ∏ x, ∏ i, (M x).Kt (p.1 x i) (p.2 x i)) * ∏ x, √((M x).swap.zring (p.2 x))) * (((∏ x, √(z (p.1 x))) * ∏ x, ∏ i, (M x).Kt (p.1 ((finRotate m) x) i) (p.2 x i)) * ∏ x, √((M x).swap.zring (p.2 x))) = (∏ x, √(z (p.1 x))) ^ 2 * (∏ x, √((M x).swap.zring (p.2 x))) ^ 2 * ((∏ x, ∏ i, (M x).Kt (p.1 x i) (p.2 x i)) * ∏ x, ∏ i, (M x).Kt (p.1 ((finRotate m) x) i) (p.2 x i)) -/ ring
  --> ⊢ ∏ i, √(z (p.1 i)) ^ 2 * √((M i).swap.zring (p.2 i)) ^ 2 * ∏ j, (M i).Kt (p.1 i j) (p.2 i j) * (M i).Kt (p.1 ((finRotate m) i) j) (p.2 i j) = …
  · rw [prod_congr rfl fun i _ => by rw [Real.sq_sqrt (h i _).1, Real.sq_sqrt (h i _).2, ← hz i]]
    --> ⊢ ∏ i, (M i).zring (p.1 i) * (M i).swap.zring (p.2 i) * … = …
    simp only [Bip.zring, wt1, Bip.swap, prod_mul_distrib, cons_val_zero, cons_val_one, prod_comm (γ := Fin m) (α := Fin c)]; ring

def LM (x l c : ℕ) := (cB x l).hop c * ((cB x l).hop c)ᵀ

theorem self_psd (A : Matrix S S ℝ) : (A * Aᵀ).PosSemidef := posSemidef_self_mul_conjTranspose _
theorem LM_psd : (LM x l c).PosSemidef := by rw [LM]; /-> ⊢ ((cB x l).hop c * ((cB x l).hop c)ᵀ).PosSemidef -/ exact self_psd _

theorem dens_Cf : dens (Cf m) = dens Cl ^ m * dens Cl ^ m := by
  rw [dens, dens, Fintype.card_fun, Fintype.card_fun]; generalize Fintype.card Cl = n; /-> n : ℕ  ⊢ (↑((n ^ Fintype.card (Fin m)) ^ Fintype.card (Fin 2)))⁻¹ = (↑n)⁻¹ ^ m * (↑n)⁻¹ ^ m -/ simp [sq]

theorem rW_eq (s : Cf m) : rW m n s = ∏ i, cU (rg_com n) 0 (s 0 i) (s 0 i) * cU (rg_link n i) 0 (s 1 i) (s 1 i) *
    (cE (rg_link n i) (s 0 i) (s 1 i) * cE (rg_link n i) (s 0 (finRotate m i)) (s 1 i)) := by
  simp [rW, rU, rE, ← prod_mul_distrib, ↓Fin.prod_univ_two, rg_col, Nat.mod_eq_of_lt, Fin.add_def]

theorem shape_Z (h : rg_shape n m x a b = 1) :
    Z1 (av (rW m n)) (rU n 1) c = ∑ σ : Fin m → _, ∏ i, LM x (if i.1 = 0 then a else b) c (σ i) (σ (finRotate m i)) := by
  obtain ⟨-, -, rfl, k⟩ := yes h
  --> k : ∀ i < m, rg_link n i = if i = 0 then a else b;  h : rg_shape n m (rg_com n) a b = 1
  --> ⊢ Z1 (av (rW m n)) (rU n 1) c = ∑ σ, ∏ i, LM (rg_com n) (if ↑i = 0 then a else b) c (σ i) (σ ((finRotate m) i))
  have p (x σ) : 0 ≤ (cB x 0).zring (c := c) σ := mul_nonneg (prod_nonneg fun _ _ => mul_nonneg dens_nonneg cU_nonneg) (wt1_nonneg (fun _ _ => cU_nonneg) _)
  simp only [← k _ (Fin.is_lt _), LM]
  --> ⊢ Z1 (av (rW m n)) (rU n 1) c = ∑ x, ∏ i, ((cB (rg_com n) (rg_link n ↑i)).hop c * ((cB (rg_com n) (rg_link n ↑i)).hop c)ᵀ) (x i) (x ((finRotate m) i))
  rw [← Z1_ring (fun i => cB (rg_com n) (rg_link n i)) (cB (rg_com n) 0).zring (fun _ => by ext; simp only [Bip.zring, cB]) fun i σ =>
    ⟨p _ σ, by simpa only [Bip.zring, Bip.swap, cB] using p (rg_link n i) σ⟩]
  --> ⊢ Z1 (av (rW m n)) (rU n 1) c = Z1 (fun s => ∏ i, (cB (rg_com n) (rg_link n ↑i)).wA (s 0 i) * (cB (rg_com n) (rg_link n ↑i)).wB (s 1 i) * ((cB (rg_com n) (rg_link n ↑i)).Kt (s 0 i) (s 1 i) * (cB (rg_com n) (rg_link n ↑i)).Kt (s 0 ((finRotate m) i)) (s 1 i))) (fun s t => ∏ i, (cB (rg_com n) (rg_link n ↑i)).KA (s 0 i) (t 0 i) * (cB (rg_com n) (rg_link n ↑i)).KB (s 1 i) (t 1 i)) c
  refine congrArg₂ (Z1 · · c) (funext fun s => ?_) (funext₂ fun s t => by simp [rU, ↓Fin.prod_univ_two, rg_col, cB])
  --> s : Cf m  ⊢ av (rW m n) s = …
  simp only [av, rW_eq, dens_Cf, cB, prod_mul_distrib, Fin.prod_const]; ring

theorem trace_two (A B : Matrix S S ℝ) : ∑ σ : Fin 2 → S, A (σ 0) (σ 1) * B (σ 1) (σ 0) = (A * B).trace :=
  ((finTwoArrowEquiv S).sum_comp fun p => A p.1 p.2 * B p.2 p.1).trans (Fintype.sum_prod_type _)

theorem trace_three (A B C : Matrix S S ℝ) : ∑ σ : Fin 3 → S, A (σ 0) (σ 1) * B (σ 1) (σ 2) * C (σ 2) (σ 0) = (A * (B * C)).trace := by
  simp [← (Fin.consEquiv fun _ => S).sum_comp, Fintype.sum_prod_type, trace, mul_apply, mul_sum, mul_assoc]; /-> ⊢ ∑ x, ∑ x_1, ∑ x_2, A x x_1 * (B x_1 (Fin.cons x ((Fin.consEquiv fun x => S) (x_1, (Fin.consEquiv fun x => S) (x_2, default))) 2) * C (Fin.cons x ((Fin.consEquiv fun x => S) (x_1, (Fin.consEquiv fun x => S) (x_2, default))) 2) x) = ∑ i, ∑ x, ∑ i_1, A i x * (B x i_1 * C i_1 i) -/ rfl

theorem mix_le [DecidableEq S] (A B : Matrix S S ℝ) (f : S → ℝ) (k : ℕ) : ∑ j, |∑ i, f i * ((evec A i ⬝ᵥ evec B j) * (evec A i ⬝ᵥ evec B j))| ^ k ≤ ∑ i, |f i| ^ k := by
  trans ∑ j, ∑ i, (evec A i ⬝ᵥ evec B j) * (evec A i ⬝ᵥ evec B j) * |f i| ^ k
  --> ⊢ … ≤ ∑ j, ∑ i, evec A i ⬝ᵥ evec B j * evec A i ⬝ᵥ evec B j * |f i| ^ k
  · gcongr with j
    --> j : S;  a✝ : j ∈ univ
    --> ⊢ |∑ i, f i * (evec A i ⬝ᵥ evec B j * evec A i ⬝ᵥ evec B j)| ^ k ≤ ∑ i, evec A i ⬝ᵥ evec B j * evec A i ⬝ᵥ evec B j * |f i| ^ k
    grw [abs_sum_le_sum_abs, ← Real.pow_arith_mean_le_arith_mean_pow _ _ _ (fun _ _ => mul_self_nonneg _) (by simp [← dot_eq_sum_eig, evec_dot]) fun _ _ => abs_nonneg _]
    --> ⊢ (∑ i, |…|) ^ k ≤ (∑ i, … * |f i|) ^ k
    simp [mul_comm]
  --> ⊢ ∑ j, ∑ i, evec A i ⬝ᵥ evec B j * evec A i ⬝ᵥ evec B j * |f i| ^ k ≤ ∑ i, |f i| ^ k
  · rw [sum_comm]; /-> ⊢ ∑ y, ∑ x, evec A y ⬝ᵥ evec B x * evec A y ⬝ᵥ evec B x * |f y| ^ k ≤ ∑ i, |f i| ^ k -/ simp [← sum_mul, dotProduct_comm (evec A _) (evec B _), ← dot_eq_sum_eig, evec_dot]

theorem cube_add {x y : S → ℝ} {X Y : ℝ} (hx : ∀ i, 0 ≤ x i) (hy : ∀ i, 0 ≤ y i) (hX : 0 ≤ X) (hY : 0 ≤ Y) (h : ∑ i, x i ^ 3 ≤ X ^ 3) (k : ∑ i, y i ^ 2 ≤ Y ^ 2) :
    ∑ i, (x i + y i) ^ 3 ≤ (X + Y) ^ 3 := by
  have a : ∑ i, x i ^ 2 * y i ≤ X ^ 2 * Y := le_of_pow_le_pow_left₀ two_ne_zero (by positivity) <| (sum_mul_sq_le_sq_mul_sq ..).trans <| by
    --> ⊢ (∑ i, (x i ^ 2) ^ 2) * ∑ i, y i ^ 2 ≤ (X ^ 2 * Y) ^ 2
    simp only [← pow_mul, mul_pow]; grw [k, sum_pow_le_pow _ hx hX (by omega) (by omega) h]; /-> ⊢ 0 ≤ ∑ x_1, x x_1 ^ (2 * 2) -/ exact sum_nonneg fun i _ => pow_nonneg (hx i) _
  have b : ∑ i, x i * y i ^ 2 ≤ X * Y ^ 2 := by
    grw [← k, mul_sum]; gcongr with i
    --> i : S;  a✝ : i ∈ univ  ⊢ x i ≤ X
    exact le_of_pow_le_pow_left₀ three_ne_zero hX (h.trans' (single_le_sum (fun i _ => pow_nonneg (hx i) 3) (mem_univ i)))
  have e (x y : ℝ) : (x + y) ^ 3 = x ^ 3 + 3 * (x ^ 2 * y + x * y ^ 2) + y ^ 3 := by ring
  simp only [e, sum_add_distrib, ← mul_sum]
  --> ⊢ ∑ x_1, x x_1 ^ 3 + 3 * (∑ x_1, x x_1 ^ 2 * y x_1 + ∑ x_1, x x_1 * y x_1 ^ 2) + ∑ x, y x ^ 3 ≤ X ^ 3 + 3 * (X ^ 2 * Y + X * Y ^ 2) + Y ^ 3
  grw [h, a, b, sum_pow_le_pow _ hy hY (by omega) (by omega) k]

omit [Fintype S] in
theorem sum_le_of_card [DecidableEq S] {a b : S → ℝ} (ha : ∀ i, 0 ≤ a i) (hb : ∀ i, 0 ≤ b i) (I J : Finset S) (h : ∀ t, #{i ∈ I | t < a i} ≤ #{j ∈ J | t < b j}) :
    ∑ i ∈ I, a i ^ 3 ≤ ∑ j ∈ J, b j ^ 3 := by
  induction I using induction_on_max_value a generalizing J with
  --> h : ∀ (t : ℝ), #({i ∈ ∅ | t < a i}) ≤ #({j ∈ J | t < b j})  ⊢ ∑ i ∈ ∅, a i ^ 3 ≤ ∑ j ∈ J, b j ^ 3
  | empty => exact sum_nonneg fun j _ => pow_nonneg (hb j) 3
  | insert i I hi m ih => ?_
  --> i : S;  hi : i ∉ I;  m : ∀ x ∈ I, a x ≤ a i
  --> ih : ∀ (J : Finset S), (∀ (t : ℝ), #({i ∈ I | t < a i}) ≤ #({j ∈ J | t < b j})) → ∑ i ∈ I, a i ^ 3 ≤ ∑ j ∈ J, b j ^ 3
  --> h : ∀ (t : ℝ), #({i ∈ insert i I | t < a i}) ≤ #({j ∈ J | t < b j})
  --> ⊢ ∑ i ∈ insert i I, a i ^ 3 ≤ ∑ j ∈ J, b j ^ 3
  have e (t) (k : t < a i) : ∃ j ∈ J, t < b j := filter_nonempty_iff.1 (card_pos.1 ((card_pos.2 ⟨i, by simpa⟩).trans_le (h t)))
  obtain ⟨j, hj, n⟩ := J.exists_max_image b ((e _ (sub_one_lt _)).imp fun _ h => h.1)
  --> j : S;  hj : j ∈ J;  n : ∀ x' ∈ J, b x' ≤ b j
  have le : a i ≤ b j := not_lt.1 fun k => (e _ k).elim fun l h => h.2.not_ge (n l h.1)
  grw [sum_insert hi, ← add_sum_erase _ _ hj, pow_le_pow_left₀ (ha i) le, ih (J.erase j) fun t => ?_]
  --> t : ℝ  ⊢ #({i ∈ I | t < a i}) ≤ #({j ∈ J.erase j | t < b j})
  by_cases k : t < a i
  --> k : t < a i
  · have := h t
    --> this : #({i ∈ insert i I | t < a i}) ≤ #({j ∈ J | t < b j})
    rw [filter_insert, if_pos k, card_insert_of_notMem (by simp [hi])] at this
    --> this : #({i ∈ I | t < a i}) + 1 ≤ #({j ∈ J | t < b j})
    rw [filter_erase, card_erase_of_mem (mem_filter.2 ⟨hj, k.trans_le le⟩)]; /-> ⊢ #({i ∈ I | t < a i}) ≤ #({j ∈ J | t < b j}) - 1 -/ omega
  --> k : ¬t < a i
  · rw [filter_false_of_mem fun l hl h => k (h.trans_le (m l hl))]; /-> ⊢ #∅ ≤ #({j ∈ J.erase j | t < b j}) -/ simp

/-- Mirsky's inequality for the cubes of all eigenvalues but the first. -/
theorem gap_weyl [DecidableEq S] [Inhabited S] {A B C : Matrix S S ℝ} {Z : ℕ → ℝ} (hZ : ∀ b, 1 ≤ b → Z b = (A ^ b).trace) (hA : A.PosSemidef) (hB : B.PosSemidef) (hC : C.PosSemidef) {ρ θ δ x y : ℝ}
    (hρ : 0 ≤ ρ) (hθ : 0 ≤ θ) (hδ : 0 ≤ δ) (hx : 0 ≤ x) (h1 : x ≤ (C * B ^ 2).trace) (h2 : (C * B ^ 1).trace ≤ y) (h3 : (B ^ 3).trace ≤ (x / y) ^ 3 + θ ^ 3)
    (h4 : (A ^ 2).trace - 2 * ρ * (A * B).trace + ρ ^ 2 * (B ^ 2).trace ≤ δ ^ 2) : Two2.TailZ Z (ρ * θ + δ) := by
  obtain ⟨i, hi⟩ := Finite.exists_max (eig B)
  --> i : S;  hi : ∀ (x : S), eig B x ≤ eig B i
  rw [trace_mul_comm, trace_pow_mul_eq hB.1] at h1 h2
  --> h1 : x ≤ ∑ i, eig B i ^ 2 * evec B i ⬝ᵥ C *ᵥ evec B i
  --> h2 : ∑ i, eig B i ^ 1 * evec B i ⬝ᵥ C *ᵥ evec B i ≤ y
  have p (i) : 0 ≤ eig B i ^ 1 * (evec B i ⬝ᵥ C *ᵥ evec B i) := mul_nonneg (pow_nonneg (eig_nonneg hB i) 1) (hC.dotProduct_mulVec_nonneg _)
  have hy := (sum_nonneg fun i _ => p i).trans h2
  --> hy : 0 ≤ y
  have hL := eig_nonneg hB i
  --> hL : 0 ≤ eig B i
  have k : x / y ≤ eig B i := div_le_of_le_mul₀ hy hL <| by
    --> ⊢ x ≤ eig B i * y
    grw [← h2, h1, mul_sum]
    --> ⊢ ∑ i, eig B i ^ 2 * evec B i ⬝ᵥ C *ᵥ evec B i ≤ ∑ i_1, eig B i * (eig B i_1 ^ 1 * evec B i_1 ⬝ᵥ C *ᵥ evec B i_1)
    exact sum_le_sum fun i _ => by linarith only [mul_le_mul_of_nonneg_right (hi i) (p i)]
  grw [k] at h3
  --> h3 : (B ^ 3).trace ≤ eig B i ^ 3 + θ ^ 3
  obtain ⟨j, hj⟩ := Finite.exists_max (eig A)
  --> j : S;  hj : ∀ (x : S), eig A x ≤ eig A j
  have hE := hA.1.sub (hB.smul hρ).1
  --> hE : (A - ρ • B).IsHermitian
  have hM := hA.1.sub ((posSemidef_vecMulVec_self_star (evec B i)).smul (mul_nonneg hρ hL)).1
  --> hM : (A - (ρ * eig B i) • vecMulVec (evec B i) (star (evec B i))).IsHermitian
  obtain ⟨M, hM, e⟩ : ∃ M : Matrix S S ℝ, M.IsHermitian ∧ ∀ v, v ⬝ᵥ M *ᵥ v = v ⬝ᵥ A *ᵥ v - ρ * eig B i * (evec B i ⬝ᵥ v) ^ 2 :=
    ⟨_, hM, fun v => by simp [sub_mulVec, smul_mulVec, vecMulVec_mulVec, dotProduct_comm v (evec B i), sq]⟩
  have b := (mix_le B M (fun l => ρ * (eig B l - if l = i then eig B i else 0)) 3).trans (c := (ρ * θ) ^ 3) (by
    --> ⊢ ∑ i_1, |ρ * (eig B i_1 - if i_1 = i then eig B i else 0)| ^ 3 ≤ (ρ * θ) ^ 3
    rw [trace_pow_eq hB.1, ← add_sum_erase _ _ (mem_univ i), add_le_add_iff_left] at h3
    --> h3 : ∑ x ∈ univ.erase i, eig B x ^ 3 ≤ θ ^ 3
    grw [mul_pow, ← h3, mul_sum, ← sum_erase (a := i) _ (by simp)]
    --> ⊢ ∑ x ∈ univ.erase i, |ρ * (eig B x - if x = i then eig B i else 0)| ^ 3 ≤ ∑ i ∈ univ.erase i, ρ ^ 3 * eig B i ^ 3
    exact sum_le_sum fun l hl => by rw [if_neg (ne_of_mem_erase hl), sub_zero, abs_of_nonneg (mul_nonneg hρ (eig_nonneg hB l)), mul_pow])
  --> b : ∑ j, |∑ i_1, ρ * (eig B i_1 - if i_1 = i then eig B i else 0) * (evec B i_1 ⬝ᵥ evec M j * evec B i_1 ⬝ᵥ evec M j)| ^ 3 ≤ (ρ * θ) ^ 3
  have d := (mix_le (A - ρ • B) M (eig (A - ρ • B)) 2).trans (h4.trans' (by
    --> ⊢ ∑ i, |eig (A - ρ • B) i| ^ 2 ≤ (A ^ 2).trace - 2 * ρ * (A * B).trace + ρ ^ 2 * (B ^ 2).trace
    simp only [sq_abs, ← trace_pow_eq hE]
    --> ⊢ ((A - ρ • B) ^ 2).trace ≤ (A ^ 2).trace - 2 * ρ * (A * B).trace + ρ ^ 2 * (B ^ 2).trace
    simp only [sq, sub_mul, mul_sub, trace_sub, Matrix.smul_mul, Matrix.mul_smul, trace_smul, smul_eq_mul, trace_mul_comm B A]; /-> ⊢ (A * A).trace - ρ * (A * B).trace - (ρ * (A * B).trace - ρ * (ρ * (B * B).trace)) ≤ (A * A).trace - 2 * ρ * (A * B).trace + ρ * ρ * (B * B).trace -/ linarith only []))
  --> d : ∑ j, |∑ i, eig (A - ρ • B) i * (evec (A - ρ • B) i ⬝ᵥ evec M j * evec (A - ρ • B) i ⬝ᵥ evec M j)| ^ 2 ≤ δ ^ 2
  refine ⟨_, eig_nonneg hA j, fun b hb => ?_, ?_⟩ <;> rw [hZ _ (by omega), trace_pow_eq hA.1]
  --> b : ℕ;  hb : 1 ≤ b  ⊢ eig A j ^ b ≤ ∑ i, eig A i ^ b
  · exact single_le_sum (fun l _ => pow_nonneg (eig_nonneg hA l) b) (mem_univ j)
  --> ⊢ ∑ i, eig A i ^ 3 ≤ eig A j ^ 3 + (ρ * θ + δ) ^ 3
  grw [← add_sum_erase _ _ (mem_univ j), ← cube_add (fun _ => abs_nonneg _) (fun _ => abs_nonneg _) (by positivity) hδ b d, add_le_add_iff_left]
  --> ⊢ ∑ x ∈ univ.erase j, eig A x ^ 3 ≤ ∑ i_1, (|∑ i_2, ρ * (eig B i_2 - if i_2 = i then eig B i else 0) * (evec B i_2 ⬝ᵥ evec M i_1 * evec B i_2 ⬝ᵥ evec M i_1)| + |∑ i, eig (A - ρ • B) i * (evec (A - ρ • B) i ⬝ᵥ evec M i_1 * evec (A - ρ • B) i ⬝ᵥ evec M i_1)|) ^ 3
  refine (sum_le_of_card (b := fun l => |eig M l|) (eig_nonneg hA) (fun _ => abs_nonneg _) _ univ fun t => ?_).trans (sum_le_sum fun l _ => ?_)
  --> t : ℝ  ⊢ #({i ∈ univ.erase j | t < eig A i}) ≤ #{j | t < |eig M j|}
  · obtain ⟨u, hu⟩ := (gap_iff_card (θ := t) hM).2 (card_le_card (monotone_filter_right _ fun l _ h => h.trans_le (le_abs_self _)))
    --> u : Fin #{l | t < |eig M l|} → S → ℝ
    --> hu : ∀ (v : S → ℝ), (∀ (i : Fin #{l | t < |eig M l|}), u i ⬝ᵥ v = 0) → v ⬝ᵥ M *ᵥ v ≤ t * v ⬝ᵥ v
    have := (gap_iff_card (θ := t) hA.1).1 ⟨vecCons (evec B i) u, fun v h => by simpa [e, show evec B i ⬝ᵥ v = 0 from h 0] using hu v fun l => h l.succ⟩
    --> this : #{i | t < eig A i} ≤ (#{l | t < |eig M l|}).succ
    by_cases h : t < eig A j
    --> h : t < eig A j
    · rw [filter_erase, card_erase_of_mem (by simpa)]; /-> ⊢ #{i | t < eig A i} - 1 ≤ #{j | t < |eig M j|} -/ omega
    --> h : ¬t < eig A j
    · rw [filter_false_of_mem fun l _ k => h (k.trans_le (hj l))]; /-> ⊢ #∅ ≤ #{j | t < |eig M j|} -/ simp
  --> l : S;  x✝ : l ∈ univ
  --> ⊢ |eig M l| ^ 3 ≤ (|∑ i_1, ρ * (eig B i_1 - if i_1 = i then eig B i else 0) * (evec B i_1 ⬝ᵥ evec M l * evec B i_1 ⬝ᵥ evec M l)| + |∑ i, eig (A - ρ • B) i * (evec (A - ρ • B) i ⬝ᵥ evec M l * evec (A - ρ • B) i ⬝ᵥ evec M l)|) ^ 3
  · grw [← abs_add_le, ← form_eq_sum_eig hE, eig_eq_form hM, e]
    --> ⊢ |evec M l ⬝ᵥ A *ᵥ evec M l - ρ * eig B i * (evec B i ⬝ᵥ evec M l) ^ 2| ^ 3 ≤ |… + evec M l ⬝ᵥ (A - ρ • B) *ᵥ evec M l| ^ 3
    simp only [mul_assoc, ← mul_sum, sub_mul, sum_sub_distrib, ← form_eq_sum_eig hB.1, ite_mul, zero_mul, Fintype.sum_ite_eq', sub_mulVec, smul_mulVec, dotProduct_sub, dotProduct_smul, smul_eq_mul]
    --> ⊢ |evec M l ⬝ᵥ A *ᵥ evec M l - ρ * (eig B i * (evec B i ⬝ᵥ evec M l) ^ 2)| ^ 3 ≤ |ρ * (evec M l ⬝ᵥ B *ᵥ evec M l - eig B i * (evec B i ⬝ᵥ evec M l * evec B i ⬝ᵥ evec M l)) + (evec M l ⬝ᵥ A *ᵥ evec M l - ρ * evec M l ⬝ᵥ B *ᵥ evec M l)| ^ 3
    exact (congrArg (|·| ^ 3) (by ring)).le

@[reducible] def tilt (t : Trial2) (τ : Col → ℝ) (h : ∀ c, 0 ≤ τ c) : Trial2 :=
  { t with M.Kt := fun x y => t.M.Kt x y * τ (t.col x), ok := { t.ok with Kt := fun _ _ => mul_nonneg (t.ok.Kt ..) (h _) } }

theorem le_tilt {β} (t τ h0) {g : Equiv.Perm Col} (hg : Involutive g) (h : ∀ c, 1 ≤ τ c * τ (g c)) : mom2 β t (t.perm g) 0 b c ≤ mom2 β (tilt t τ h0) t 0 b c := by
  let T (σ : Plane b c) := ∏ p, τ (σ p)
  have i : Involutive fun σ : Plane b c => g ∘ σ := fun _ => funext fun _ => hg _
  simp only [mom2, pow_zero, one_mulVec]
  --> ⊢ t.vec b c ⬝ᵥ (t.perm g).vec b c ≤ (tilt t τ h0).vec b c ⬝ᵥ t.vec b c
  trans t.vec b c ⬝ᵥ fun σ => T σ ^ 2 * t.vec b c σ
  --> ⊢ t.vec b c ⬝ᵥ (t.perm g).vec b c ≤ t.vec b c ⬝ᵥ fun σ => T σ ^ 2 * t.vec b c σ
  · have := sum_le_sum (s := univ) fun σ _ => show 2 * (t.vec b c σ * (t.perm g).vec b c σ) ≤
        t.vec b c σ * (T σ ^ 2 * t.vec b c σ) + t.vec b c (g ∘ σ) * (T (g ∘ σ) ^ 2 * t.vec b c (g ∘ σ)) by
      rw [← congrArg ((t.perm g).vec b c) (i σ), t.vec_perm]
      --> ⊢ 2 * (t.vec b c σ * t.vec b c ((fun σ => ⇑g ∘ σ) σ)) ≤ …
      have : 1 ≤ T σ * T (g ∘ σ) := (one_le_prod fun p _ => h (σ p)).trans prod_mul_distrib.le
      linarith [sq_nonneg (T σ * t.vec b c σ - T (g ∘ σ) * t.vec b c (g ∘ σ)), le_mul_of_one_le_right (mul_nonneg (t.vec_nonneg σ) (t.vec_nonneg (g ∘ σ))) this]
    --> this : ∑ i, 2 * (t.vec b c i * (t.perm g).vec b c i) ≤ ∑ i, (t.vec b c i * (T i ^ 2 * t.vec b c i) + t.vec b c (⇑g ∘ i) * (T (⇑g ∘ i) ^ 2 * t.vec b c (⇑g ∘ i)))
    rwa [sum_add_distrib, i.bijective.sum_comp fun σ => t.vec b c σ * (T σ ^ 2 * t.vec b c σ), ← mul_sum, ← two_mul, mul_le_mul_iff_right₀ two_pos] at this
  --> ⊢ (t.vec b c ⬝ᵥ fun σ => T σ ^ 2 * t.vec b c σ) ≤ (tilt t τ h0).vec b c ⬝ᵥ t.vec b c
  · rw [t.vec_dot, (tilt ..).vec_dot]
    --> ⊢ ∑ s, ∑ r, t.M.wt s r * (T (t.col ∘ s) ^ 2 * t.vec b c (t.col ∘ s)) ≤ ∑ s, ∑ r, (tilt t τ h0).M.wt s r * t.vec b c ((tilt t τ h0).col ∘ s)
    refine sum_le_sum fun s _ => sum_le_sum fun r _ => le_of_eq ?_
    --> s : Fin b × Fin c → t.A;  x✝¹ : s ∈ univ;  r : Fin b × Fin c → t.B;  x✝ : r ∈ univ
    --> ⊢ t.M.wt s r * (T (t.col ∘ s) ^ 2 * t.vec b c (t.col ∘ s)) = (tilt t τ h0).M.wt s r * t.vec b c ((tilt t τ h0).col ∘ s)
    simp only [T, Bip.wt, wtt, prod_mul_distrib, prod_fst_perm _ fun p => τ (t.col (s p)), Function.comp]; /-> ⊢ wtz t.M.wA t.M.KA s * ((∏ x, t.M.Kt (s x) (r x)) * ∏ x, t.M.Kt (s ((finRotate b) x.1, x.2)) (r x)) * wtz t.M.wB t.M.KB r * ((∏ x, τ (t.col (s x))) ^ 2 * t.vec b c (t.col ∘ s)) = wtz t.M.wA t.M.KA s * (((∏ x, t.M.Kt (s x) (r x)) * ∏ x, τ (t.col (s x))) * ((∏ x, t.M.Kt (s ((finRotate b) x.1, x.2)) (r x)) * ∏ x, τ (t.col (s x)))) * wtz t.M.wB t.M.KB r * t.vec b c (t.col ∘ s) -/ ring

variable [F : Hyp]

theorem ring_le (h : rg_ring s r m a a = 1) (hc : 2 ≤ c) (hm : 1 ≤ m := by omega) (hr : r % 4 ≠ 1 := by omega) : (LM (rg_cls s 1) a c ^ m).trace ≤ c2_Z s r c := by
  have := NeZero.of_pos (x := m) hm
  --> this : NeZero m
  simpa only [shape_Z (yes h).1, if_neg hr, ite_self, trace_pow_eq_wt1 _ hm] using ring_spec h hc

theorem le_ring (h : rg_ring s r 2 a b = 1) (hc : 2 ≤ c) (hr : r % 4 = 1 := by omega) :
    0 ≤ c2_ring s r 0 ∧ c2_ring s r 0 ^ c ≤ (LM (rg_cls s 1) a c * LM (rg_cls s 1) b c).trace := by
  simpa [shape_Z (yes h).1, hr, trace_two] using ring_spec h hc

theorem ring_test (h : rg_ring s 5 3 a b = 1) (k : rg_ring s 6 2 a b = 1) (hc : 2 ≤ c) :
    (0 ≤ c2_ring s 5 0 ∧ c2_ring s 5 0 ^ c ≤ (LM (rg_cls s 1) a c * LM (rg_cls s 1) b c ^ 2).trace) ∧ (LM (rg_cls s 1) a c * LM (rg_cls s 1) b c ^ 1).trace ≤ c2_Z s 6 c := by
  simpa [shape_Z (yes h).1, shape_Z (yes k).1, Fin.prod_univ_three, trace_two, trace_three, sq] using And.intro (ring_spec h hc) (ring_spec k hc)

theorem cB_ok (h : rg_column x = 1) (k : rg_column l = 1) : (cB x l).Ok := ⟨av_nonneg fun _ => cU_nonneg, av_nonneg fun _ => cU_nonneg,
  ⟨fun _ _ => cU_nonneg, (column_below h).1⟩, ⟨fun _ _ => cU_nonneg, (column_below k).1⟩, fun _ _ => cE_nonneg⟩

theorem bare_swap (x y) : Fast.bare s 1 0 y x = Fast.bare s 0 1 x y :=
  prod_congr rfl fun v _ => congrArg _ ((ite_not ..).symm.trans (if_congr (by unfold gt_class; omega) rfl rfl))

theorem inst_eq (hs : s < gt_n) (c b) (hb : 1 ≤ b) : Two2.inst (Circ2.trial F.un) s b c = (LM (rg_cls s 1) (rg_cls s 0) c ^ b).trace := by
  have A := cls hs 0
  --> A : Cls s 0 (rg_cls s 0)
  have B := cls hs 1
  --> B : Cls s 1 (rg_cls s 1)
  have H {S S' N e f} [Fintype S] [Fintype S'] (I : @Circ2.Iso s S S' N e f) : N.Z b c = (LM (rg_cls s 1) (rg_cls s 0) c ^ b).trace := by
    rw [LM, ← (cB_ok (yes B.is).1 (yes A.is).1).Z_eq_trace hb, ← N.Z_swap,
      Cov.Z (M := cB ..) (N := N.swap) (B.cov I.B) (A.cov I.A) fun _ _ => (B.link A rfl ..).trans ((bare_swap ..).trans (I.Kt ..))]
  obtain k | k | k : s % 3 = 0 ∨ s % 3 = 1 ∨ s % 3 = 2 := by omega
  all_goals simp only [Two2.inst, k, mom2_zero, mom2_one, mom2_two]
  --> ⊢ (slab0 (Circ2.trial ⋯ (gt_j (s / 3) 0)) (Circ2.trial ⋯ (gt_j (s / 3) 1))).Z b c = …
  exacts [H (A.ok.iso0 k), H (A.ok.iso1 k), H (A.ok.iso2 k)]

theorem ringOk (hs : s < gt_n) : Two2.RingOk (Circ2.trial F.un) s := by
  refine ⟨fun m c hc => ?_, fun m c hc ρ θ δ hρ hθ hδ h1 h2 => ?_, fun k f m c hc => ?_⟩
  --> m : c2_m s 0 ≠ 0;  c : ℕ;  hc : 2 ≤ c  ⊢ Two2.inst (Circ2.trial ⋯) s (c2_m s 0) c ≤ c2_Z s 0 c
  · exact (inst_eq hs _ _ (by omega)).trans_le (ring_le ((F.mo.plain s hs).resolve_left m) hc)
  --> m : c2_m s 1 ≠ 0;  c : ℕ;  hc : 2 ≤ c;  ρ θ δ : ℝ;  hρ : 0 ≤ ρ;  hθ : 0 ≤ θ;  hδ : 0 ≤ δ
  --> h1 : c2_Z s 0 c - 2 * ρ * c2_ring s 1 0 ^ c + ρ ^ 2 * c2_Z s 2 c ≤ δ ^ 2
  --> h2 : c2_Z s 4 c ≤ (c2_ring s 5 0 ^ c / c2_Z s 6 c) ^ 3 + θ ^ 3
  --> ⊢ Two2.TailZ (fun x => Two2.inst (Circ2.trial ⋯) s x c) (ρ * θ + δ)
  · obtain ⟨r0, r1, r2, r4, r5, r6, -⟩ := yes ((F.mo.cut s hs).resolve_left m)
    --> r0 : rg_ring s 0 2 (rg_cls s 0) (rg_cls s 0) = 1
    --> r1 : rg_ring s 1 2 (rg_cls s 0) (rg_link (rg_model s 2) 0) = 1
    --> r2 : rg_ring s 2 2 (rg_link (rg_model s 2) 0) (rg_link (rg_model s 2) 0) = 1
    --> r4 : rg_ring s 4 3 (rg_link (rg_model s 2) 0) (rg_link (rg_model s 2) 0) = 1
    --> r5 : rg_ring s 5 3 (rg_link (rg_model s 6) 0) (rg_link (rg_model s 2) 0) = 1
    --> r6 : rg_ring s 6 2 (rg_link (rg_model s 6) 0) (rg_link (rg_model s 2) 0) = 1
    obtain ⟨⟨x0, x⟩, y⟩ := ring_test r5 r6 hc
    --> y : (LM (rg_cls s 1) (rg_link (rg_model s 6) 0) c * LM (rg_cls s 1) (rg_link (rg_model s 2) 0) c ^ 1).trace ≤ c2_Z s 6 c
    --> x0 : 0 ≤ c2_ring s 5 0
    --> x : c2_ring s 5 0 ^ c ≤ (LM (rg_cls s 1) (rg_link (rg_model s 6) 0) c * LM (rg_cls s 1) (rg_link (rg_model s 2) 0) c ^ 2).trace
    exact (gap_weyl (inst_eq hs c) LM_psd LM_psd LM_psd hρ hθ hδ (pow_nonneg x0 c) x y
      ((ring_le r4 hc).trans h2) (by grw [ring_le r0 hc, ring_le r2 hc, ← (le_ring r1 hc).2, h1]))
  --> k : s % 6 = 3;  f : t2_full (s / 3) = 1;  m : c2_m s 3 ≠ 0;  c : ℕ;  hc : 2 ≤ c
  --> ⊢ mom2 beta_val (Circ2.trial ⋯ (s / 3)) ((Circ2.trial ⋯ (s / 3)).perm (Equiv.swap 0 29)) 0 (c2_m s 3) c ≤ c2_Z s 3 c
  obtain ⟨r, A, E, e, b1, b2, h⟩ := yes ((F.mo.lap s hs).resolve_left m)
  --> r : rg_ring s 3 (c2_m s 3) (rg_link (rg_model s 3) 0) (rg_link (rg_model s 3) 0) = 1
  --> A : rg_isC s 0 (rg_link (rg_model s 3) 0) = 1
  --> E : ∀ v < 3, rg_isE s 1 0 (rg_cls s 1) (rg_link (rg_model s 3) 0) v = 1
  --> e : rg_eu (rg_link (rg_model s 3) 0) 3 0 = 4
  --> b1 : rg_len (rg_rsig (rg_etab (rg_link (rg_model s 3) 0) 3)) = 1
  --> b2 : rg_rad (rg_rsig (rg_etab (rg_link (rg_model s 3) 0) 3)) 0 = 30
  --> h : ∀ w < 2, 1 ≤ rg_R (rg_etab (rg_link (rg_model s 3) 0) 3) 0 w * rg_R (rg_etab (rg_link (rg_model s 3) 0) 3) 0 1
  generalize rg_link .. = l at *
  --> l : ℕ;  r : rg_ring s 3 (c2_m s 3) l l = 1;  A : rg_isC s 0 l = 1
  --> E : ∀ v < 3, rg_isE s 1 0 (rg_cls s 1) l v = 1;  e : rg_eu l 3 0 = 4
  --> b1 : rg_len (rg_rsig (rg_etab l 3)) = 1;  b2 : rg_rad (rg_rsig (rg_etab l 3)) 0 = 30
  --> h : ∀ w < 2, 1 ≤ rg_R (rg_etab l 3) 0 w * rg_R (rg_etab l 3) 0 1
  replace A := Cls.mk hs two_pos A
  --> A : Cls s 0 l
  replace k : s % 3 = 0 := by omega
  have B := cls hs 1
  --> B : Cls s 1 (rg_cls s 1)
  have I := A.ok.iso0 k
  --> I : Circ2.Iso (slab0 (Circ2.trial ⋯ (gt_j (s / 3) 0)) (Circ2.trial ⋯ (gt_j (s / 3) 1))) (⋯.ends 0 ⋯) (⋯.ends 1 ⋯)
  suffices ∃ τ h, (∀ c, 1 ≤ τ c * τ (Equiv.swap 0 29 c)) ∧
      mom2 beta_val (tilt (Circ2.trial F.un (gt_j (s / 3) 0)) τ h) (Circ2.trial F.un (gt_j (s / 3) 1)) 0 (c2_m s 3) c ≤ c2_Z s 3 c by
    --> this : ∃ τ, ∃ (h : ∀ (c : Col), 0 ≤ τ c), (∀ (c : Col), 1 ≤ τ c * τ ((Equiv.swap 0 29) c)) ∧ mom2 beta_val (tilt (Circ2.trial ⋯ (gt_j (s / 3) 0)) τ h) (Circ2.trial ⋯ (gt_j (s / 3) 1)) 0 (c2_m s 3) c ≤ c2_Z s 3 c
    obtain ⟨τ, h, e, l⟩ := this
    --> r : rg_ring s 3 (c2_m s 3) l✝ l✝ = 1;  E : ∀ v < 3, rg_isE s 1 0 (rg_cls s 1) l✝ v = 1
    --> e✝ : rg_eu l✝ 3 0 = 4;  b1 : rg_len (rg_rsig (rg_etab l✝ 3)) = 1
    --> b2 : rg_rad (rg_rsig (rg_etab l✝ 3)) 0 = 30
    --> h✝ : ∀ w < 2, 1 ≤ rg_R (rg_etab l✝ 3) 0 w * rg_R (rg_etab l✝ 3) 0 1;  A : Cls s 0 l✝;  τ : Col → ℝ
    --> h : ∀ (c : Col), 0 ≤ τ c;  e : ∀ (c : Col), 1 ≤ τ c * τ ((Equiv.swap 0 29) c)
    --> l : mom2 beta_val (tilt (Circ2.trial ⋯ (gt_j (s / 3) 0)) τ h) (Circ2.trial ⋯ (gt_j (s / 3) 1)) 0 (c2_m s 3) c ≤ c2_Z s 3 c
    rw [(yes f).1, (yes f).2.1] at l
    --> l : mom2 beta_val (tilt (Circ2.trial ⋯ (s / 3)) τ h) (Circ2.trial ⋯ (s / 3)) 0 (c2_m s 3) c ≤ c2_Z s 3 c
    exact (le_tilt _ τ h (Equiv.swap_apply_self _ _) e).trans l
  refine ⟨fun c => rg_R (rg_etab l 3) 0 (min c.rev 1), fun _ => abs_nonneg _, fun c => ?_, .trans (le_of_eq ?_) (ring_le r hc)⟩
  --> hc : 2 ≤ c✝;  c : Col
  --> ⊢ 1 ≤ (fun c => rg_R (rg_etab l 3) 0 (min (↑(Fin.rev c)) 1)) c * (fun c => rg_R (rg_etab l 3) 0 (min (↑(Fin.rev c)) 1)) ((Equiv.swap 0 29) c)
  · obtain e | e : min c.rev.1 1 = 1 ∨ min (Equiv.swap 0 29 c).rev.1 1 = 1 := by revert c; /-> c : ℕ;  hc : 2 ≤ c  ⊢ ∀ (c : Col), min (↑(Fin.rev c)) 1 = 1 ∨ min (↑(Fin.rev ((Equiv.swap 0 29) c))) 1 = 1 -/ decide
    all_goals beta_reduce; rw [e]
    --> ⊢ 1 ≤ rg_R (rg_etab l 3) 0 1 * rg_R (rg_etab l 3) 0 (min (↑(Fin.rev ((Equiv.swap 0 29) c))) 1)
    exacts [(h _ (by omega)).trans (mul_comm ..).le, h _ (by omega)]
  --> ⊢ mom2 beta_val (tilt (Circ2.trial ⋯ (gt_j (s / 3) 0)) (fun c => rg_R (rg_etab l 3) 0 (min (↑(Fin.rev c)) 1)) ⋯) (Circ2.trial ⋯ (gt_j (s / 3) 1)) 0 (c2_m s 3) c = (LM (rg_cls s 1) l c ^ c2_m s 3).trace
  rw [LM, ← (cB_ok (yes B.is).1 (yes A.is).1).Z_eq_trace (by omega), mom2_zero, ← Bip.Z_swap]
  --> ⊢ (slab0 … (Circ2.trial ⋯ (gt_j (s / 3) 1))).swap.Z (c2_m s 3) c = (cB (rg_cls s 1) l).Z (c2_m s 3) c
  refine (congrFun₂ (Cov.Z (M := cB ..) (N := (slab0 (tilt ..) _).swap) (B.cov I.B) (A.cov I.A) fun c d => ?_) ..).symm
  --> hc : 2 ≤ c✝;  c d : Cl
  --> ⊢ (cB (rg_cls s 1) l).Kt c d = ….Kt (⋯.ends 1 ⋯ (B.dec c)) (⋯.ends 0 ⋯ (A.dec d))
  refine .trans ?_ ((congrArg (· * _) ((bare_swap ..).trans (I.Kt (A.dec d) (B.dec c)))).trans (mul_right_comm ..))
  --> ⊢ (cB (rg_cls s 1) l).Kt c d = Fast.bare s 1 0 (B.dec c) (A.dec d) * … ((Circ2.trial ⋯ (gt_j (s / 3) 0)).col (⋯.ends 0 ⋯ (A.dec d)).1)
  refine (prod_range_succ ..).trans (congrArg₂ _ ?_ ?_)
  --> ⊢ ∏ x ∈ range 3, tab2 (rg_etab l x) (pick c d (rg_eu l x 0)) (pick c d (rg_eu l x 1)) = Fast.bare s 1 0 (B.dec c) (A.dec d)
  · rw [Circ2.bare_eq, prod_range_succ _ 3, prod_congr rfl fun v h => B.bond A c d (by grind) (E v (mem_range.1 h))]
    --> ⊢ (∏ v ∈ range 3, if gt_class s 1 v ≤ gt_class s 0 v then Circ2.fac (B.dec c) (A.dec d) v else Circ2.fac (A.dec d) (B.dec c) v) = (∏ x ∈ range 3, if gt_class s 1 x ≤ gt_class s 0 x then Circ2.fac (B.dec c) (A.dec d) x else Circ2.fac (A.dec d) (B.dec c) x) * if gt_class s 1 3 ≤ gt_class s 0 3 then Circ2.fac (B.dec c) (A.dec d) 3 else Circ2.fac (A.dec d) (B.dec c) 3
    simp [B.fac_eq A (v := 3), A.fac_eq B (v := 3), gt_gate, k, W]
  --> ⊢ tab2 (rg_etab l 3) (pick c d (rg_eu l 3 0)) (pick c d (rg_eu l 3 1)) = …
  have o : d 0 = _ := .trans (by rw [k]; rfl) (A.col d (v := 0) (by omega))
  --> o : d 0 = Fin.rev (Circ2.ucol (⋯.part (A.dec d) 0 0 ⋯))
  simp only [tab2, tab, rg_R, rank_eq, e, ← o]
  --> ⊢ rg_entry (rg_etab l 3) (rk (rg_rsig (rg_etab l 3)) (two (pick c d 4) (pick c d (rg_eu l 3 1)))) = rg_entry (rg_etab l 3) (rk (rg_rsig (rg_etab l 3)) (dg (min (↑(d 0)) 1) ∘ rg_pos 0))
  rw [Sim.rk (π := .swap (d 0) (dg (min (d 0) 1) 0)) ⟨fun _ => ?_, fun i => .live fun k => ?_⟩]
  --> x✝ : rg_rsig (rg_etab l 3) % 2 = 1  ⊢ (Equiv.swap (d 0) (dg (min (↑(d 0)) 1) 0)) 0 = 0
  · generalize d 0 = c; revert c; /-> ⊢ ∀ (c : Col), (Equiv.swap c (dg (min (↑c) 1) 0)) 0 = 0 -/ decide
  --> i : ℕ;  k : rg_rad (rg_rsig (rg_etab l 3)) i ≠ 1
  --> ⊢ Eqv (Equiv.swap (d 0) (dg (min (↑(d 0)) 1) 0)) (rg_rad (rg_rsig (rg_etab l 3)) i) (two (pick c d 4) (pick c d (rg_eu l 3 1)) i) ((dg (min (↑(d 0)) 1) ∘ rg_pos 0) i)
  · obtain rfl := Nat.lt_one_iff.1 (b1 ▸ lt_len k)
    --> k : rg_rad (rg_rsig (rg_etab l 3)) 0 ≠ 1
    --> ⊢ Eqv … (rg_rad (rg_rsig (rg_etab l 3)) 0) (two (pick c d 4) (pick c d (rg_eu l 3 1)) 0) ((dg (min (↑(d 0)) 1) ∘ rg_pos 0) 0)
    exact (if_pos b2).mpr (Equiv.swap_apply_left (d 0) _)

end
end Potts.Rg
end

section -- Ring.Strip
/-! From chains of columns to `Two2.GapsOk` (owner: helper5). -/
namespace Potts.Rg
noncomputable section
open Finset Numerics Function BigOperators B1
set_option maxHeartbeats 100000

open Fast (Sig bare Ker)

variable {S M : Type} [Fintype S] [Fintype M] {g l n s t x X X' : ℕ}

theorem expect_cons (φ : (Fin (n + 1) → S) → ℝ) : 𝔼 u, φ u = 𝔼 c, 𝔼 u, φ (Matrix.vecCons c u) :=
  (unif_equiv (Fin.consEquiv _) φ).symm.trans (expect_prod _)

def turn (y : Cf n) : Cf n := ![fun i => y 0 (finRotate n i), y 1]

variable [F : Hyp]

theorem Cls.mean (h : Cls s X x) (φ : Sig s X → ℝ) : ∑ σ, φ σ = 𝔼 c, (rg_pr s X x (h.dec c).1)⁻¹ * φ (h.dec c) := by
  rw [← sum_av, h.push]; /-> ⊢ ∑ σ, φ σ = ∑ s_1, 1 s_1 * φ s_1 -/ simp

theorem Cls.matched (h : Cls s X x) (e : rg_reads s X x g = 1) (c) : rg_match s X x (h.dec c).1 (can g (two (un c 1) (un c 2))) = 1 := by
  obtain ⟨-, π, S⟩ := rk_spec g (two (un c 1) (un c 2))
  --> π : Equiv.Perm Col;  S : Sim g π (two (un c 1) (un c 2)) (dg (can g (two (un c 1) (un c 2))))
  generalize can .. = w at S ⊢
  --> w : ℕ;  S : Sim g π (two (un c 1) (un c 2)) (dg w)  ⊢ rg_match s X x (↑(h.dec c).fst) w = 1
  have k (v) (hv : v < 2) := (S.sub ((yes e).2 v hv)).hue (u := un c (v + 1)) (h.unit v _ ⟨hv, rfl⟩).facts.1 fun l => by interval_cases v <;> fin_cases l <;> rfl
  --> k : ∀ v < 2, rg_rank (rg_usig (rg_unit x (v + 1))) (5 * v) w = ur (rg_unit x (v + 1)) (un c (v + 1)) ∧ ∀ (i : ℕ), rg_hue (rg_unit x (v + 1)) (5 * v) w i = lift π (uh (rg_unit x (v + 1)) (un c (v + 1)) i)
  have C (p) (hp : p < max 6 (s % 3 + X + 4)) : rg_colour x w p = lift π (Circ2.look (h.dec c) (p / 3) (p % 3)) := by
    have := h.hX
    --> this : X < 2
    rw [rg_colour]; split
    --> h✝ : p < 6
    --> ⊢ rg_hue (rg_unit x (p / 3 + 1)) (5 * (p / 3)) w (p % 3) = lift π (Circ2.look (h.dec c) (p / 3) (p % 3))
    · rw [(k _ (by omega)).2, (h.sees c (by omega)).2]
    --> h✝ : ¬p < 6  ⊢ 29 - rg_dig w 4 = lift π (Circ2.look (h.dec c) (p / 3) (p % 3))
    obtain ⟨rfl, o⟩ : p = 6 ∧ s % 3 + X = 3 := by omega
    --> ⊢ 29 - rg_dig w 4 = lift π (Circ2.look (h.dec c) (6 / 3) (6 % 3))
    rw [← h.ok.spin_val _ le_rfl (by omega), ← Fin.rev_eq_iff.2 (((h.dec_iff c _).1 rfl).1 o), Fin.val_rev, Nat.succ_sub_succ, lift_rev,
      (S.eqv 4).eq (a := c 0) ((yes e).1.neg_resolve_left o)]; /-> ⊢ 29 - rg_dig w 4 = 29 - ↑(dg w 4) -/ rfl
  refine if_pos ⟨prod_eq_one fun v e => if_pos ((k v (mem_range.1 e)).1 ▸ (h.sees c (mem_range.1 e)).1), sum_congr rfl fun p a => sum_congr rfl fun r b => if_congr ?_ rfl rfl⟩
  --> p : ℕ;  a : p ∈ range (max 6 (s % 3 + X + 4));  r : ℕ;  b : r ∈ range p
  --> ⊢ rg_colour x w p = rg_colour x w r ↔ vw_at s X (p / 3) (↑(h.dec c).fst) (p % 3) = vw_at s X (r / 3) (↑(h.dec c).fst) (r % 3)
  rw [mem_range] at a b
  --> a : p < max 6 (s % 3 + X + 4);  b : r < p
  have := h.hX
  --> this : X < 2
  rw [C p a, C r (b.trans a), lift_inj, h.ok.look_eq] <;> omega

theorem empty_spec (h : rg_empty l = 1) : (∀ e < 2, cU l e = 1) ∧ ∀ c d, cE l c d = tab2 (rg_etab l 0) (un c 1) (un c 2) := by
  obtain ⟨a, b, c, d⟩ := yes h
  --> a : rg_eu l 0 0 = 1;  b : rg_eu l 0 1 = 2;  c : ∀ p < 4, rg_unit l p = 0
  --> d : ∀ p < 3, rg_etab l (p + 1) = 0
  exact ⟨fun e h => funext₂ fun _ _ => prod_eq_one (by simp +contextual [c, h]), by simp [cE, prod_range_succ, pick, a, b, d]⟩

theorem strip_rest (h : Cls s X (rg_cls s X)) (ht : t < 2) (H : rg_strip s X t n = 1) {P : Bdry (Sig s X)} (B : BdNorms P) {w : S → ℝ} {K} (w0 : ∀ z, 0 ≤ w z)
    (D : Cf (t + 1) → M) (μ γ : Cf (t + 1) → ℝ) (ω : M → ℝ) (p q : M → Sig s X) (f : P.Ω → P.Ω → M → S)
    (hD : ∀ y, p (D y) = h.dec (y 0 0) ∧ q (D y) = h.dec (turn y 0 0)) (hμ : ∀ φ : M → ℝ, ∑ u, φ u = 𝔼 y, μ y * φ (D y))
    (hω : ∀ φ : S → ℝ, ∑ a, ∑ b, ∑ u, (if P.s a = p u then if P.s b = q u then ω u * φ (f a b u) else 0 else 0) = ∑ z, w z * φ z)
    (hw : ∀ y, rW _ n y * γ y ^ 2 = μ y * ω (D y) * (cE (rg_link n 0) (y 0 0) (y 1 0) * gt_d s X (p (D y)).1 * (cE (rg_link n 0) (turn y 0 0) (y 1 0) * gt_d s X (q (D y)).1)))
    (hK : ∀ a b y a' b' y', P.s a = p (D y) ∧ P.s b = q (D y) → P.s a' = p (D y') ∧ P.s b' = q (D y') →
      gt_scale s (X + X) * c2_scale s ^ t * (P.F a a' * (P.F b b' * rU n 1 y y')) = γ y * K (f a b (D y)) (f a' b' (D y')) * γ y') :
    Two2.Rest w K (c2_gap s (X + 2 * t)) := by
  obtain ⟨sh, em, rd, kp, F1, sg, r0, r4, r5, h4, h5, H⟩ := yes H
  --> sh : rg_shape n (t + 1) (rg_cls s X) (rg_link n 0) (rg_cls s (1 - X)) = 1
  --> em : rg_empty (rg_link n 0) = 1
  --> rd : rg_reads s X (rg_cls s X) (rg_rsig (rg_etab (rg_link n 0) 0)) = 1;  kp : rg_keep n = 0
  --> F1 : ∀ p < 4, rg_kind (rg_tab (rg_F n p)) = 7
  --> sg : rg_rsig (rg_out (8 * n)) = rg_rsig (rg_etab (rg_link n 0) 0);  r0 : rg_root (8 * n) < rg_nS
  --> r4 : rg_root (8 * n + 4) < rg_nS;  r5 : rg_root (8 * n + 5) < rg_nS
  --> h4 : c2_fro s X ^ 2 * (gt_scale s (X + X) * c2_scale s ^ t * rg_bound (8 * n + 4)) ≤ c2_gap s (X + 2 * t) 1
  --> h5 : gt_scale s (X + X) * c2_scale s ^ t * rg_bound (8 * n + 5) ≤ c2_gap s (X + 2 * t) 0
  --> H : ∀ h < gt_nT s X, 0 < c2_op s X h ∧ 0 < gt_d s X h ∧ ∀ i < rg_size (rg_rsig (rg_etab (rg_link n 0) 0)), rg_match s X (rg_cls s X) h (rg_unrank (rg_rsig (rg_etab (rg_link n 0) 0)) i) ≠ 1 ∨ c2_op s X h ≤ rg_entry (rg_etab (rg_link n 0) 0) i * gt_d s X h ∧ gt_scale s (X + X) * c2_scale s ^ t * rg_entry (rg_out (8 * n)) i * rg_pr s X (rg_cls s X) h ≤ c2_gap s (X + 2 * t) 0 * c2_op s X h * c2_wt s X h
  obtain ⟨lt, m, -⟩ := yes sh
  --> lt : n < rg_nM;  m : rg_pairs n = t + 1
  obtain ⟨o, B⟩ := B
  --> o : P.I
  --> B : BdOk (fun x1 x2 => P.f x1 x2) (fun σ a => if P.s a = σ then 1 else 0) (fun x => c2_op s X ↑x.fst) (fun x => c2_fro s X * c2_op s X ↑x.fst) (fun x => c2_wt s X ↑x.fst) 1 o
  obtain ⟨κ, κ0, e⟩ : ∃ κ > 0, gt_scale s (X + X) * c2_scale s ^ t = κ ^ 2 := by
    have k (g) (e : g < 3 := by omega) := F.vw.scale s h.hs g e
    --> k : ∀ (g : ℕ), autoParam (g < 3) strip_rest._auto_1_1 → 0 < gt_scale s g
    have := h.hX
    --> this : X < 2
    refine ⟨_, ?_, (Real.sq_sqrt ?_).symm⟩ <;> unfold c2_scale <;> positivity [k 0, k 1, k 2, k (X + X)]
  simp only [e, (empty_spec em).2, hD] at h4 h5 H hK hw
  --> h4 : c2_fro s X ^ 2 * (κ ^ 2 * rg_bound (8 * n + 4)) ≤ c2_gap s (X + 2 * t) 1
  --> h5 : κ ^ 2 * rg_bound (8 * n + 5) ≤ c2_gap s (X + 2 * t) 0
  --> H : ∀ h < gt_nT s X, 0 < c2_op s X h ∧ 0 < gt_d s X h ∧ ∀ i < …, … ∨ … ∧ κ ^ 2 * rg_entry (rg_out (8 * n)) i * rg_pr s X (rg_cls s X) h ≤ …
  --> hK : ∀ (a b : P.Ω) (y : Cf (t + 1)) (a' b' : P.Ω) (y' : Cf (t + 1)), P.s a = h.dec (y 0 0) ∧ P.s b = h.dec (turn y 0 0) → P.s a' = h.dec (y' 0 0) ∧ P.s b' = h.dec (turn y' 0 0) → κ ^ 2 * … = …
  --> hw : ∀ (y : Cf (t + 1)), rW (t + 1) n y * γ y ^ 2 = μ y * ω (D y) * (tab2 (rg_etab (rg_link n 0) 0) (un (y 0 0) 1) (un (y 0 0) 2) * gt_d s X ↑(h.dec (y 0 0)).fst * (tab2 (rg_etab (rg_link n 0) 0) (un (turn y 0 0) 1) (un (turn y 0 0) 2) * gt_d s X ↑(h.dec (turn y 0 0)).fst))
  let ρ (c : Cl) := tab2 (rg_etab (rg_link n 0) 0) (un c 1) (un c 2) * gt_d s X (h.dec c).1
  have op (c) := (H _ (h.dec c).1.2).1
  --> op : ∀ (c : Cl), 0 < c2_op s X ↑(h.dec c).fst
  replace H (c) : _ ≤ ρ c ∧ _ := ((H _ (h.dec c).1.2).2.2 _ (rk_lt ..)).neg_resolve_left (h.matched rd c)
  --> H : ∀ (c : Cl), c2_op s X ↑(h.dec c).fst ≤ ρ c ∧ κ ^ 2 * rg_entry (rg_out (8 * n)) (rk (rg_rsig (rg_etab (rg_link n 0) 0)) (two (un c 1) (un c 2))) * rg_pr s X (rg_cls s X) ↑(h.dec c).fst ≤ c2_gap s (X + 2 * t) 0 * c2_op s X ↑(h.dec c).fst * c2_wt s X ↑(h.dec c).fst
  have ρ0 (c) := (op c).trans_le (H c).1
  --> ρ0 : ∀ (c : Cl), 0 < ρ c
  let g (y) := κ ^ 2 * av (rW (t + 1) n) y / (ρ (y 0 0) * ρ (turn y 0 0))
  have g0 (y) : 0 ≤ g y := div_nonneg (mul_nonneg (sq_nonneg _) (av_nonneg rW_nonneg _)) (mul_pos (ρ0 _) (ρ0 _)).le
  have le (y) : c2_op s X (h.dec (turn y 0 0)).1 * (c2_op s X (h.dec (y 0 0)).1 * g y) ≤ κ ^ 2 * av (rW _ n) y := by
    rw [mul_left_comm, ← mul_assoc]
    --> ⊢ c2_op s X ↑(h.dec (y 0 0)).fst * c2_op s X ↑(h.dec (turn y 0 0)).fst * g y ≤ κ ^ 2 * av (rW (t + 1) n) y
    exact (mul_le_mul_of_nonneg_right (mul_le_mul (H _).1 (H _).1 (op _).le (ρ0 _).le) (g0 y)).trans (mul_div_cancel₀ _ (mul_pos (ρ0 _) (ρ0 _)).ne').le
  --> le : ∀ (y : Cf (t + 1)), c2_op s X ↑(h.dec (turn y 0 0)).fst * (c2_op s X ↑(h.dec (y 0 0)).fst * g y) ≤ κ ^ 2 * av (rW (t + 1) n) y
  have G := Goal.mk lt m r5
  --> G : Goal (t + 1) n 5
  replace h5 := ((G.nrm.smul (sq_nonneg κ)).mono h5).anti (fun y => mul_nonneg (op _).le (mul_nonneg (op _).le (g0 y))) le
  --> h5 : Nrm (if 5 = 4 then 2 else 1) (if 5 = 5 then rD n - 1 else rD n) (fun y => c2_op s X ↑(h.dec (turn y 0 0)).fst * (c2_op s X ↑(h.dec (y 0 0)).fst * g y)) (c2_gap s (X + 2 * t) 0)
  replace h4 := (((Goal.mk lt m r4).nrm.smul (sq_nonneg κ)).smul (sq_nonneg _)).mono h4
  --> h4 : Nrm (if 4 = 4 then 2 else 1) (if 4 = 5 then rD n - 1 else rD n) (fun x => c2_fro s X ^ 2 * (κ ^ 2 * av (rW (t + 1) n) x)) (c2_gap s (X + 2 * t) 1)
  have i : Involutive (@turn (t + 1)) := fun y => by clear * - ht; ext h i : 2; /-> y : Cf (t + 1);  h : Fin 2;  i : Fin (t + 1)  ⊢ turn (turn y) h i = y h i -/ interval_cases t <;> fin_cases h <;> fin_cases i <;> rfl
  have sp := spec_ends (o := o) (r := (c2_op s X ·.1)) (c := fun σ : Sig s X => c2_gap s (X + 2 * t) 0 * c2_wt s X σ.1) ⟨B.frob, fun x e => (B.exc x e).imp fun _ => .imp_left fun k => by
      --> x : P.I → ℝ;  e : x o = 0;  x✝ : Sig s X → ℝ;  k : ∑ σ, c2_wt s X ↑σ.fst * x✝ σ ≤ 1 * ∑ i, x i ^ 2
      --> ⊢ ∑ σ, c2_gap s (X + 2 * t) 0 * c2_wt s X ↑σ.fst * x✝ σ ≤ c2_gap s (X + 2 * t) 0 * ∑ i, x i ^ 2
      simpa only [mul_assoc, ← mul_sum, one_mul] using mul_le_mul_of_nonneg_left k h5.nonneg⟩ (K := rD n) (fun y : Cf (t + 1) => h.dec (y 0 0)) i g0 (fun y => ?_) h5
    (h4.anti (fun y => mul_nonneg (mul_nonneg (g0 y) (B.frob _).nonneg) (B.frob _).nonneg) fun y => by linear_combination c2_fro s X ^ 2 * le y) fun Γ hΓ => ?_
  --> sp : Spec (kron (gram fun x1 x2 => P.f x1 x2) (kron (gram fun x1 x2 => P.f x1 x2) (rD n))) (fun z => (if P.s z.1 = h.dec (z.2.2 0 0) then 1 else 0) * ((if P.s z.2.1 = h.dec (turn z.2.2 0 0) then 1 else 0) * g z.2.2)) (c2_gap s (X + 2 * t) 0) (c2_gap s (X + 2 * t) 1)
  · refine rest_of_spec (f := fun z => f z.1 z.2.1 (D z.2.2)) sp ((psd_gram _).below.kron ((psd_gram _).below.kron G.below)) (γ ·.2.2 / κ) w0 (fun y z a b => ?_) fun φ => ?_
    --> y z : P.Ω × P.Ω × Cf (t + 1)
    --> a : (if P.s y.1 = h.dec (y.2.2 0 0) then 1 else 0) * ((if P.s y.2.1 = h.dec (turn y.2.2 0 0) then 1 else 0) * g y.2.2) ≠ 0
    --> b : (if P.s z.1 = h.dec (z.2.2 0 0) then 1 else 0) * ((if P.s z.2.1 = h.dec (turn z.2.2 0 0) then 1 else 0) * g z.2.2) ≠ 0
    --> ⊢ kron (gram fun x1 x2 => P.f x1 x2) (kron (gram fun x1 x2 => P.f x1 x2) (rU n 1)) y z = γ y.2.2 / κ * K (f y.1 y.2.1 (D y.2.2)) (f z.1 z.2.1 (D z.2.2)) * (γ z.2.2 / κ)
    · simp only [ite_mul, zero_mul, one_mul, ite_ne_right_iff] at a b
      --> a : P.s y.1 = h.dec (y.2.2 0 0) ∧ P.s y.2.1 = h.dec (turn y.2.2 0 0) ∧ g y.2.2 ≠ 0
      --> b : P.s z.1 = h.dec (z.2.2 0 0) ∧ P.s z.2.1 = h.dec (turn z.2.2 0 0) ∧ g z.2.2 ≠ 0
      field_simp
      --> ⊢ … * κ ^ 2 = γ y.2.2 * … * γ z.2.2
      exact .trans (mul_comm ..) ((hK _ _ _ _ _ _ ⟨a.1, a.2.1⟩ ⟨b.1, b.2.1⟩).trans (by ring))
    --> φ : S → ℝ
    --> ⊢ ∑ s_1, (fun s_2 => (if P.s s_2.1 = h.dec (s_2.2.2 0 0) then 1 else 0) * ((if P.s s_2.2.1 = h.dec (turn s_2.2.2 0 0) then 1 else 0) * g s_2.2.2) * (γ s_2.2.2 / κ) ^ 2) s_1 * φ ((fun z => f z.1 z.2.1 (D z.2.2)) s_1) = ∑ s, w s * φ s
    · simp only [← hω, hμ, hD, Fintype.sum_prod_type, ← sum_av]
      --> ⊢ ∑ x, ∑ x_1, ∑ x_2, (if P.s x = h.dec (x_2 0 0) then 1 else 0) * ((if P.s x_1 = h.dec (turn x_2 0 0) then 1 else 0) * g x_2) * (γ x_2 / κ) ^ 2 * φ (f x x_1 (D x_2)) = ∑ x, ∑ x_1, ∑ s_1, av μ s_1 * if P.s x = h.dec (s_1 0 0) then if P.s x_1 = h.dec (turn s_1 0 0) then ω (D s_1) * φ (f x x_1 (D s_1)) else 0 else 0
      refine sum_congr rfl fun a _ => sum_congr rfl fun b _ => sum_congr rfl fun y _ => ?_
      --> a : P.Ω;  x✝² : a ∈ univ;  b : P.Ω;  x✝¹ : b ∈ univ;  y : Cf (t + 1);  x✝ : y ∈ univ
      --> ⊢ (if P.s a = h.dec (y 0 0) then 1 else 0) * ((if P.s b = h.dec (turn y 0 0) then 1 else 0) * g y) * (γ y / κ) ^ 2 * φ (f a b (D y)) = av μ y * if P.s a = h.dec (y 0 0) then if P.s b = h.dec (turn y 0 0) then ω (D y) * φ (f a b (D y)) else 0 else 0
      split_ifs <;> simp only [g, av, zero_mul, mul_zero]
      --> h✝¹ : P.s a = h.dec (y 0 0);  h✝ : P.s b = h.dec (turn y 0 0)
      --> ⊢ 1 * (1 * (κ ^ 2 * (dens (Cf (t + 1)) * rW (t + 1) n y) / (ρ (y 0 0) * ρ (turn y 0 0)))) * (γ y / κ) ^ 2 * φ (f a b (D y)) = dens (Cf (t + 1)) * μ y * (ω (D y) * φ (f a b (D y)))
      rw [mul_assoc (dens _), ← mul_assoc (μ y), ← div_eq_of_eq_mul (mul_pos (ρ0 _) (ρ0 _)).ne' (hw y)]; /-> ⊢ … = dens (Cf (t + 1)) * (rW (t + 1) n y * γ y ^ 2 / (ρ (y 0 0) * ρ (turn y 0 0)) * φ (f a b (D y))) -/ field_simp
  --> y : Cf (t + 1)  ⊢ g (turn y) = g y
  · suffices rW _ n (turn y) = rW _ n y by simp only [g, av, i y, this]; /-> this : rW (t + 1) n (turn y) = rW (t + 1) n y  ⊢ κ ^ 2 * (dens (Cf (t + 1)) * rW (t + 1) n y) / (ρ (turn y 0 0) * ρ (y 0 0)) = κ ^ 2 * (dens (Cf (t + 1)) * rW (t + 1) n y) / (ρ (y 0 0) * ρ (turn y 0 0)) -/ ring
    --> ⊢ rW (t + 1) n (turn y) = rW (t + 1) n y
    clear * - ht; interval_cases t <;> simp [rW_eq, turn]; /-> ht : 1 < 2;  y : Cf (1 + 1)  ⊢ (long) -/ ring
  --> Γ : Sig s X → ℝ;  hΓ : ∀ (σ : Sig s X), 0 ≤ Γ σ
  --> ⊢ ∑ y, c2_op s X ↑(h.dec (turn y 0 0)).fst * g y * Γ (h.dec (y 0 0)) ≤ ∑ σ, c2_gap s (X + 2 * t) 0 * c2_wt s X ↑σ.fst * Γ σ
  obtain ⟨N, hN⟩ := exists_gt 384
  --> N : ℕ;  hN : 384 < N
  have k : _ ≤ _ := (Goal.mk (e := 0) lt m r0).mom hN.le fun c => div_nonneg (mul_nonneg (sq_nonneg κ) (hΓ (h.dec c))) (op c).le
  --> k : (𝔼 y, have s_1 := cfg (t + 1) (fill y); κ ^ 2 * Γ (h.dec (colm (fill y) (rg_keep n))) / c2_op s X ↑(h.dec (colm (fill y) (rg_keep n))).fst * (rF n (s_1 (0 - 1)) * rF n (s_1 0) * (rW (t + 1) n (s_1 0) * ∏ l ∈ range 0, rU n 1 (s_1 0) (s_1 (l + 1)) * rW (t + 1) n (s_1 (l + 1))))) ≤ 𝔼 y, have c := colm (fill y) (rg_keep n); κ ^ 2 * Γ (h.dec c) / c2_op s X ↑(h.dec c).fst * tab2 (rg_out (8 * n + 0)) (un c 1) (un c 2)
  have f1 (y : Cf (t + 1)) : rF n y = 1 := prod_eq_one fun p e => by rw [fac, V_one (F1 p (mem_range.1 e))]
  simp only [kp, f1, prod_range_zero, one_mul, mul_one] at k
  --> k : 𝔼 i, κ ^ 2 * Γ (h.dec (colm (fill i) 0)) / c2_op s X ↑(h.dec (colm (fill i) 0)).fst * rW (t + 1) n (cfg (t + 1) (fill i) 0) ≤ 𝔼 i, κ ^ 2 * Γ (h.dec (colm (fill i) 0)) / c2_op s X ↑(h.dec (colm (fill i) 0)).fst * tab2 (rg_out (8 * n + 0)) (un (colm (fill i) 0) 1) (un (colm (fill i) 0) 2)
  refine .trans ?_ ((unif_cfg0 hN.le G.le fun y => κ ^ 2 * Γ (h.dec (y 0 0)) / c2_op s X (h.dec (y 0 0)).1 * rW _ n y).ge.trans (k.trans ?_))
  --> ⊢ … ≤ 𝔼 s_1, κ ^ 2 * Γ (h.dec (s_1 0 0)) / c2_op s X ↑(h.dec (s_1 0 0)).fst * rW (t + 1) n s_1
  · rw [expect_eq, mul_sum]
    --> ⊢ … ≤ ∑ i, dens (Cf (t + 1)) * (κ ^ 2 * Γ (h.dec (i 0 0)) / c2_op s X ↑(h.dec (i 0 0)).fst * rW (t + 1) n i)
    refine sum_le_sum fun y _ => ?_
    --> y : Cf (t + 1);  x✝ : y ∈ univ
    --> ⊢ … ≤ dens (Cf (t + 1)) * (κ ^ 2 * Γ (h.dec (y 0 0)) / c2_op s X ↑(h.dec (y 0 0)).fst * rW (t + 1) n y)
    have := op (y 0 0)
    --> this : 0 < c2_op s X ↑(h.dec (y 0 0)).fst
    have := hΓ (h.dec (y 0 0))
    --> this : 0 ≤ Γ (h.dec (y 0 0))
    field_simp
    --> ⊢ … * c2_op s X ↑(h.dec (y 0 0)).fst ≤ Γ (h.dec (y 0 0)) * dens (Cf (t + 1)) * κ ^ 2 * rW (t + 1) n y
    linear_combination Γ (h.dec (y 0 0)) * (le y).trans_eq (congrArg _ (av.eq_1 ..))
  --> ⊢ 𝔼 i, κ ^ 2 * Γ (h.dec (colm (fill i) 0)) / c2_op s X ↑(h.dec (colm (fill i) 0)).fst * tab2 (rg_out (8 * n + 0)) (un (colm (fill i) 0) 1) (un (colm (fill i) 0) 2) ≤ …
  have u (φ : Cl → ℝ) : 𝔼 y : Tup N, φ (colm (fill y) 0) = 𝔼 c, φ c := (unif_cfg0 hN.le G.le fun y => φ (y 0 0)).trans (by
    --> φ : Cl → ℝ  ⊢ 𝔼 s, φ (s 0 0) = 𝔼 c, φ c
    simp only [expect_cons (S := Fin _ → Cl), expect_cons (S := Cl), Matrix.cons_val_zero, Fintype.expect_const])
  rw [h.mean, ← u]
  --> ⊢ … ≤ 𝔼 y, (rg_pr s X (rg_cls s X) ↑(h.dec (colm (fill y) 0)).fst)⁻¹ * (c2_gap s (X + 2 * t) 0 * c2_wt s X ↑(h.dec (colm (fill y) 0)).fst * Γ (h.dec (colm (fill y) 0)))
  refine expect_le_expect fun y _ => ?_
  --> y : Tup N;  x✝ : y ∈ univ
  --> ⊢ κ ^ 2 * Γ (h.dec (colm (fill y) 0)) / c2_op s X ↑(h.dec (colm (fill y) 0)).fst * tab2 (rg_out (8 * n + 0)) (un (colm (fill y) 0) 1) (un (colm (fill y) 0) 2) ≤ …
  generalize colm _ 0 = c
  --> c : Tup 16
  --> ⊢ κ ^ 2 * Γ (h.dec c) / c2_op s X ↑(h.dec c).fst * tab2 (rg_out (8 * n + 0)) (un c 1) (un c 2) ≤ (rg_pr s X (rg_cls s X) ↑(h.dec c).fst)⁻¹ * (c2_gap s (X + 2 * t) 0 * c2_wt s X ↑(h.dec c).fst * Γ (h.dec c))
  have := op c
  --> this : 0 < c2_op s X ↑(h.dec c).fst
  have := h.pr_pos (h.dec c)
  --> this : 0 < rg_pr s X (rg_cls s X) ↑(h.dec c).fst
  rw [tab2, tab, add_zero, sg]; field_simp
  --> ⊢ κ ^ 2 * Γ (h.dec c) * rg_entry (rg_out (8 * n)) (rk (rg_rsig (rg_etab (rg_link n 0) 0)) (two (un c 1) (un c 2))) * rg_pr s X (rg_cls s X) ↑(h.dec c).fst ≤ Γ (h.dec c) * c2_op s X ↑(h.dec c).fst * c2_gap s (X + 2 * t) 0 * c2_wt s X ↑(h.dec c).fst
  linear_combination (mul_le_mul_of_nonneg_left (H c).2 (hΓ (h.dec c)))

theorem Ker_nonneg (h : Circ2.Ok s X) (e : X + X' = 1) (x y) : 0 ≤ Ker s X X' x y := by
  obtain ⟨rfl, rfl⟩ | ⟨rfl, rfl⟩ := Nat.add_eq_one_iff.1 e
  --> h : Circ2.Ok s 0;  x : Sig s 0;  y : Sig s 1;  e : 0 + 1 = 1  ⊢ 0 ≤ Ker s 0 1 x y
  exacts [h.slab.1.Kt x y, (h.slab.1.Kt y x).trans (Circ2.Ker_swap ..).ge]

theorem Cls.gauge (h : Cls s X x) (k : 0 < c2_has s) : ∃ μ γ : Cl → ℝ, (∀ φ : Sig s X → ℝ, ∑ σ, φ σ = 𝔼 c, μ c * φ (h.dec c)) ∧
    (∀ c, cU x 0 c c * γ c ^ 2 = μ c * gt_d s X (h.dec c).1 ^ 2) ∧ ∀ c, gam x c = γ c * gt_d s X (h.dec c).1 := by
  have d (c) := ((yes (F.mo.strip s h.hs X h.hX 0 k)).2.2.2.2.2.2.2.2.2.2.2 _ (h.dec c).1.2).2.1.ne'
  --> d : ∀ (c : Cl), gt_d s X ↑(h.dec c).fst ≠ 0
  exact ⟨_, _, h.mean, fun c => by rw [h.weight, gam]; field_simp, fun c => (div_mul_cancel₀ _ (d c)).symm⟩

theorem strips (hs : s < gt_n) (e : X + X' = 1) {P : Bdry (Sig s X)} (B : BdNorms P) : let M : Bip _ _ := ⟨1, 1, Ker s X' X', Ker s X X, fun y x => Ker s X X' x y⟩
    (0 < c2_has s → Two2.Rest P.w1 (P.k1 (Ker s X X)) (c2_gap s X)) ∧ (1 < c2_has s → Two2.Rest (M.w3 P) (M.k3 P) (c2_gap s (X + 2))) := by
  have h := cls hs X
  --> h : Cls s X (rg_cls s X)
  have h' := cls hs X'
  --> h' : Cls s X' (rg_cls s X')
  refine ⟨fun k => ?_, fun k => ?_⟩ <;> have H := F.mo.strip s hs X h.hX _ k <;> generalize rg_model .. = n at H <;>
    obtain ⟨-, -, c, l⟩ := yes (yes H).1 <;> have em := (empty_spec (yes H).2.1).1 <;> obtain ⟨μ, γ, m, w, K⟩ := h.gauge (by omega)
  --> k : 0 < c2_has s;  n : ℕ;  H : rg_strip s X 0 n = 1;  c : rg_com n = rg_cls s X
  --> l : ∀ i < 0 + 1, rg_link n i = if i = 0 then rg_link n 0 else rg_cls s (1 - X)
  --> em : ∀ e < 2, cU (rg_link n 0) e = 1;  μ γ : Cl → ℝ
  --> m : ∀ (φ : Sig s X → ℝ), ∑ σ, φ σ = 𝔼 c, μ c * φ (h.dec c)
  --> w : ∀ (c : Cl), cU (rg_cls s X) 0 c c * γ c ^ 2 = μ c * gt_d s X ↑(h.dec c).fst ^ 2
  --> K : ∀ (c : Cl), gam (rg_cls s X) c = γ c * gt_d s X ↑(h.dec c).fst
  --> ⊢ Two2.Rest P.w1 (P.k1 (Ker s X X)) (c2_gap s X)
  · refine strip_rest h two_pos H B (fun _ => by unfold Bdry.w1; positivity) (fun y => h.dec (y 0 0)) (fun y => μ (y 0 0)) (fun y => γ (y 0 0)) 1 id id (fun a b _ => (a, b)) (fun _ => ⟨rfl, rfl⟩)
      (by simp [m, expect_cons (S := Fin _ → Cl), expect_cons (S := Cl)]) (by simp [Fintype.sum_prod_type, Bdry.w1, eq_comm]) (fun y => ?_) fun a b y a' b' z u v => ?_
    --> y : Cf (0 + 1)
    --> ⊢ rW (0 + 1) n y * γ (y 0 0) ^ 2 = μ (y 0 0) * 1 (h.dec (y 0 0)) * (cE (rg_link n 0) (y 0 0) (y 1 0) * gt_d s X ↑(id (h.dec (y 0 0))).fst * (cE (rg_link n 0) (turn y 0 0) (y 1 0) * gt_d s X ↑(id (h.dec (y 0 0))).fst))
    · simp [rW_eq, c, em, turn]; /-> ⊢ cU (rg_cls s X) 0 (y 0 0) (y 0 0) * (cE (rg_link n 0) (y 0 0) (y 1 0) * cE (rg_link n 0) (y 0 0) (y 1 0)) * γ (y 0 0) ^ 2 = μ (y 0 0) * (cE (rg_link n 0) (y 0 0) (y 1 0) * gt_d s X ↑(h.dec (y 0 0)).fst * (cE (rg_link n 0) (y 0 0) (y 1 0) * gt_d s X ↑(h.dec (y 0 0)).fst)) -/ linear_combination cE (rg_link n 0) (y 0 0) (y 1 0) ^ 2 * w (y 0 0)
    --> a b : P.Ω;  y : Cf (0 + 1);  a' b' : P.Ω;  z : Cf (0 + 1)
    --> u : P.s a = id (h.dec (y 0 0)) ∧ P.s b = id (h.dec (y 0 0))
    --> v : P.s a' = id (h.dec (z 0 0)) ∧ P.s b' = id (h.dec (z 0 0))
    --> ⊢ gt_scale s (X + X) * c2_scale s ^ 0 * (P.F a a' * (P.F b b' * rU n 1 y z)) = γ (y 0 0) * P.k1 (Ker s X X) (a, b) (a', b') * γ (z 0 0)
    · simp [rU, rg_col, c, em, h.ker, K, Bdry.k1, Bdry.G, Ker, h.hX, u, v]; /-> ⊢ gt_scale s (X + X) * (P.F a a' * (P.F b b' * (γ (y 0 0) * gt_d s X ↑(h.dec (y 0 0)).fst * bare s X X (h.dec (y 0 0)) (h.dec (z 0 0)) * (γ (z 0 0) * gt_d s X ↑(h.dec (z 0 0)).fst)))) = γ (y 0 0) * (gt_scale s (X + X) * gt_d s X ↑(h.dec (y 0 0)).fst * gt_d s X ↑(h.dec (z 0 0)).fst * bare s X X (h.dec (y 0 0)) (h.dec (z 0 0)) * P.F a a' * P.F b b') * γ (z 0 0) -/ ring
  --> k : 1 < c2_has s;  n : ℕ;  H : rg_strip s X 1 n = 1;  c : rg_com n = rg_cls s X
  --> l : ∀ i < 1 + 1, rg_link n i = if i = 0 then rg_link n 0 else rg_cls s (1 - X)
  --> em : ∀ e < 2, cU (rg_link n 0) e = 1;  μ γ : Cl → ℝ
  --> m : ∀ (φ : Sig s X → ℝ), ∑ σ, φ σ = 𝔼 c, μ c * φ (h.dec c)
  --> w : ∀ (c : Cl), cU (rg_cls s X) 0 c c * γ c ^ 2 = μ c * gt_d s X ↑(h.dec c).fst ^ 2
  --> K : ∀ (c : Cl), gam (rg_cls s X) c = γ c * gt_d s X ↑(h.dec c).fst
  --> ⊢ Two2.Rest (….w3 P) ({ wA := 1, wB := 1, KA := Ker s X' X', KB := Ker s X X, Kt := fun y x => Ker s X X' x y }.k3 P) (c2_gap s (X + 2))
  obtain ⟨μ', γ', m', w', K'⟩ := h'.gauge (by omega)
  --> μ' γ' : Cl → ℝ;  m' : ∀ (φ : Sig s X' → ℝ), ∑ σ, φ σ = 𝔼 c, μ' c * φ (h'.dec c)
  --> w' : ∀ (c : Cl), cU (rg_cls s X') 0 c c * γ' c ^ 2 = μ' c * gt_d s X' ↑(h'.dec c).fst ^ 2
  --> K' : ∀ (c : Cl), gam (rg_cls s X') c = γ' c * gt_d s X' ↑(h'.dec c).fst
  replace l : rg_link n 1 = rg_cls s X' := (l 1 one_lt_two).trans (congrArg (rg_cls s) (by omega))
  refine strip_rest h one_lt_two H B (fun _ => mul_nonneg (Ker_nonneg h.ok e ..) (Ker_nonneg h.ok e ..)) (fun y => (h.dec (y 0 0), h.dec (y 0 1), h'.dec (y 1 1))) (fun y => μ (y 0 0) * (μ (y 0 1) * μ' (y 1 1)))
    (fun y => gt_scale s 1 * γ (y 0 0) * γ (y 0 1) * γ' (y 1 1)) (fun u => Ker s X X' u.1 u.2.2 * Ker s X X' u.2.1 u.2.2) (·.1) (·.2.1) (fun a b u => (u.2.2, a, b))
    (fun _ => ⟨rfl, rfl⟩) (by simp [Fintype.sum_prod_type, m, m', expect_cons (S := Fin _ → Cl), expect_cons (S := Cl), mul_assoc, ← mul_expect])
    (by simp [Fintype.sum_prod_type, Bip.w3, sum_comm (γ := Sig s X') (α := P.Ω)]) (fun y => ?_) fun a b y a' b' z u v => ?_
  --> y : Cf (1 + 1)  ⊢ (long)
  · simp [rW_eq, c, l, em, turn, h.link h' (by omega), Ker, h.hX, h'.hX, e]
    linear_combination (norm := (rw [Fin.prod_univ_two]; ring)) (∏ i, gt_scale s 1 * cE (rg_link n 0) (y 0 i) (y 1 0) * bare s X X' (h.dec (y 0 i)) (h'.dec (y 1 1))) *
      congr($(w (y 0 0)) * $(w (y 0 1)) * $(w' (y 1 1)))
  --> a b : P.Ω;  y : Cf (1 + 1);  a' b' : P.Ω;  z : Cf (1 + 1)
  --> u : P.s a = (h.dec (y 0 0), h.dec (y 0 1), h'.dec (y 1 1)).1 ∧ P.s b = (h.dec (y 0 0), h.dec (y 0 1), h'.dec (y 1 1)).2.1
  --> v : P.s a' = (h.dec (z 0 0), h.dec (z 0 1), h'.dec (z 1 1)).1 ∧ P.s b' = (h.dec (z 0 0), h.dec (z 0 1), h'.dec (z 1 1)).2.1
  --> ⊢ gt_scale s (X + X) * c2_scale s ^ 1 * (P.F a a' * (P.F b b' * rU n 1 y z)) = gt_scale s 1 * γ (y 0 0) * γ (y 0 1) * γ' (y 1 1) * … P ((h.dec (y 0 0), h.dec (y 0 1), h'.dec (y 1 1)).2.2, a, b) ((h.dec (z 0 0), h.dec (z 0 1), h'.dec (z 1 1)).2.2, a', b') * (gt_scale s 1 * γ (z 0 0) * γ (z 0 1) * γ' (z 1 1))
  · have : c2_scale s = gt_scale s (X + X) * gt_scale s 1 ^ 2 * gt_scale s (X' + X') := by
      clear * - e; obtain ⟨rfl, rfl⟩ | ⟨rfl, rfl⟩ := Nat.add_eq_one_iff.1 e <;> rw [c2_scale]; /-> e : 1 + 0 = 1  ⊢ gt_scale s 0 * gt_scale s 1 ^ 2 * gt_scale s 2 = gt_scale s (1 + 1) * gt_scale s 1 ^ 2 * gt_scale s (0 + 0) -/ ring
    simp [rU, rg_col, c, l, em, h.ker, h'.ker, K, K', Bip.k3, Bdry.k2, Bdry.G, Ker, h.hX, h'.hX, u, v, this]; ring

theorem gapsOk (hs : s < gt_n) (h : c2_has s ≠ 0) {P Q} (hP : BdNorms P) (hQ : BdNorms Q) : Two2.GapsOk (Circ2.bip s) P Q s := by
  have a := strips (X' := 1) hs rfl hP
  --> a : have M := { wA := 1, wB := 1, KA := Ker s 1 1, KB := Ker s 0 0, Kt := fun y x => Ker s 0 1 x y }; (0 < c2_has s → Two2.Rest P.w1 (P.k1 (Ker s 0 0)) (c2_gap s 0)) ∧ (1 < c2_has s → Two2.Rest (M.w3 P) (M.k3 P) (c2_gap s (0 + 2)))
  have b := strips (X' := 0) hs rfl hQ
  --> b : have M := { wA := 1, wB := 1, KA := Ker s 0 0, KB := Ker s 1 1, Kt := fun y x => Ker s 1 0 x y }; (0 < c2_has s → Two2.Rest Q.w1 (Q.k1 (Ker s 1 1)) (c2_gap s 1)) ∧ (1 < c2_has s → Two2.Rest (M.w3 Q) (M.k3 Q) (c2_gap s (1 + 2)))
  simp only [Circ2.Ker_swap] at b
  --> b : … ∧ (1 < c2_has s → Two2.Rest ({ wA := 1, wB := 1, KA := Ker s 0 0, KB := Ker s 1 1, Kt := fun y x => Ker s 0 1 y x }.w3 Q) ({ wA := 1, wB := 1, KA := Ker s 0 0, KB := Ker s 1 1, Kt := fun y x => Ker s 0 1 y x }.k3 Q) (c2_gap s (1 + 2)))
  exact ⟨a.1 (by omega), b.1 (by omega), (a.2 ·.ge), (b.2 ·.ge)⟩

end
end Potts.Rg
end

section -- Final2
/-! v2 (owner: helper2). b.py proves the hypotheses by `assumption` and `root`. -/
namespace Potts
open Numerics MeasureTheory

variable (h : ∃ P, Three.Input P) (be : Facts_Beta) (two : Facts_Two2) (three : Facts_Three2) (run : Facts_Run)
  (un : Facts_Unit) (vw : Facts_View) (tr : Facts_RgTrue) (re : Facts_RgReal) (ma : Facts_RgMach) (rs : Facts_RgStep) (mo : Facts_RgModel) (bd : Facts_RgBd)
  (yg : Facts_Young) (sl : Facts_Slot) (nt : Facts_Net) (sp : Facts_Space) (fx : Facts_Fx) (dg : Facts_Dig) (fl : Facts_Flat) (st : Facts_Step)
  (ro : Facts_Rows) (so : Facts_StepOk) (ts : Facts_Test) (ok : Facts_TestOk) (pr : Facts_Probe) (bax : Facts_Bax) (km : Facts_KerMax) (ct : Facts_Cert)
include h be two three run un vw tr re ma rs mo bd yg sl nt sp fx dg fl st ro so ts ok pr bax km ct

theorem phase2 : (beta_num % 2 = 0 → Lower beta_val) ∧ (beta_num % 2 = 1 → Upper beta_val) := by
  obtain ⟨d, hd⟩ := nonempty_of_measureReal_ne_zero (lt_trans (by positivity) run.chance).ne'
  --> d : Chance.Draw;  hd : d ∈ {draw | nt_test draw = 0 ∧ fa_all draw = 0 ∧ True}
  obtain ⟨φ, B⟩ := Lift.bounds ok pr ts bax.size run.chance
  --> φ : Lift.Share c2_n
  --> B : ∀ (s : ℕ) (g : Fast.Witness), Fast.Spaces s → (∀ (d : Chance.Draw), nt_test d = 0 ∧ fa_all d = 0 ∧ True → ∀ J < ts_n, ts_s J = s → Fast.JobOk g d J) → Lift.Bounds s g φ
  refine Three.Input2.phase ⟨h, three, fun j hj r => Two2.bounds (φ := φ) be two (fun s hs => ?_) hj r (Circ2.trial_isD un j) fun _ => Circ2.trial_isO un j⟩
  --> j : ℕ;  hj : j < t2_trials
  --> r : ∀ i < c2_rads j, ∀ (b c : ℕ), c2_radb i ≤ b → c2_radc i ≤ c → RadLe beta_val b c (Real.exp (↑b * ↑c * c2_rad i))
  --> s : ℕ;  hs : s < t2_slabs
  --> ⊢ Two2.RingOk (Circ2.trial un) s ∧ (c2_has s ≠ 0 → ∃ A B x x_1 x_2 x_3 M P Q, Two2.SlabOk M P Q (Two2.inst (Circ2.trial un) s) φ s)
  replace hs := hs.trans_le run.size
  --> hs : s < gt_n
  have net := run.chance.trans_le (measureReal_mono (s₂ := {d | nt_test d = 0}) fun _ h => h.1)
  --> net : 1 / 10 ^ 9 < Chance.law.real {d | nt_test d = 0}
  have : Rg.Hyp := by constructor <;> with_reducible assumption
  have c : Fast.Ctx s := by constructor; exact ⟨⟨yg, sl, nt, net, hs⟩, sp⟩; /-> ⊢ Facts_Fx -/ all_goals with_reducible assumption
  refine ⟨Rg.ringOk hs, fun has => ?_⟩
  --> has : c2_has s ≠ 0  ⊢ ∃ A B x x_1 x_2 x_3 M P Q, Two2.SlabOk M P Q (Two2.inst (Circ2.trial un) s) φ s
  have N (X) (l : X < 2) := (Fast.all_ok c bd hd.2.1).1 has X ⟨c.1, by omega⟩ l
  --> N : ∀ X < 2, Rg.BdNorms ((Cert.wit s (Fast.wit s (Fast.decoded s))).bdry X)
  exact ⟨_, _, _, _, _, _, _, _, _, Cert.Ctx.slabOk ⟨c.1, B s _ c.1 fun d h => (Fast.all_ok c bd h.2.1).2, ⟨un, vw, hs, two_pos⟩, km, ct, has⟩ bax
    (Rg.gapsOk hs has (N 0 two_pos) (N 1 one_lt_two))⟩

theorem final_upper : beta_num % 2 = 1 → Upper beta_val := fun _ => by apply (phase2 ..).2 <;> with_reducible assumption
theorem final_lower : beta_num % 2 = 0 → Lower beta_val := fun _ => by apply (phase2 ..).1 <;> with_reducible assumption

end Potts
end
```
